# Lyapunov exponent of a periodic Lorentz gas: bounds proved in Lean

## Problem

A point moves in straight lines in the plane and bounces elastically off disks of radius 2/5, one centred at each point of the square lattice. The number is the positive Lyapunov exponent per collision, with the natural logarithm. It is defined here as the long-run mean of log(1 + τB), the log of the factor by which a narrow beam of curvature B widens in a free flight of length τ. The beam starts flat, from the invariant law of collisions: a uniform point of a disk's edge, at an angle φ to the normal with density cos(φ)/2.

## Result

The exact value is between 1.702553159340466907138118930920474 and 1.702553159340466907138118930920641. The gap is 9.8e-32 of its size. This result is probabilistic: some of the numerical facts use random numbers, and the proof shows that the chance of a false bound passing is at most 10⁻⁹.

## The claim in Lean 4

```lean
import Mathlib

namespace Problem

noncomputable section

def radius : ℝ := 2 / 5

/-- A beam that is leaving the disk at the origin from the point `radius * normal`. The plane is `ℂ`,
and `normal` and `velocity` are unit vectors. -/
structure Beam where
  normal : ℂ
  velocity : ℂ
  curvature : ℝ

def position (b : Beam) (t : ℝ) : ℂ := radius * b.normal + t * b.velocity

/-- The displacement of `z` from the nearest point of the lattice. -/
def offset (z : ℂ) : ℂ := ⟨z.re - round z.re, z.im - round z.im⟩

def flight (b : Beam) : ℝ := sInf {t : ℝ | 0 < t ∧ ‖offset (position b t)‖ ≤ radius}

/-- The beam just after its next collision, moved back to the disk at the origin. -/
def bounce (b : Beam) : Beam :=
  let n : ℂ := offset (position b (flight b)) / radius
  let cosine : ℝ := -(b.velocity.re * n.re + b.velocity.im * n.im)
  { normal := n
    velocity := b.velocity + 2 * cosine * n
    curvature := b.curvature / (1 + flight b * b.curvature) + 2 / (radius * cosine) }

def start (θ φ : ℝ) : Beam := ⟨⟨Real.cos θ, Real.sin θ⟩, ⟨Real.cos (θ + φ), Real.sin (θ + φ)⟩, 0⟩

def widening (b : Beam) : ℝ := Real.log (1 + flight b * b.curvature)

def meanWidening (k : ℕ) : ℝ :=
  (∫ θ in 0..2 * Real.pi, ∫ φ in -(Real.pi / 2)..Real.pi / 2,
    Real.cos φ * widening (bounce^[k] (start θ φ))) / (4 * Real.pi)

end

end Problem

noncomputable def value : ℝ :=
  Filter.limsup (fun n : ℕ => (∑ k ∈ Finset.range n, Problem.meanWidening k) / (n : ℝ)) Filter.atTop

def Lower (b : ℝ) : Prop := b ≤ value

def Upper (b : ℝ) : Prop := value ≤ b
```

## Numerical facts

The proof assumes some finite numerical facts, as the proposition `Facts`, with their definitions in the namespace `Numerics`. They were checked in ball arithmetic by a generated program, which isn't shown.

Some assertions are random. `Passes d` says that those hold for a draw `d` of independent uniform numbers, whose law is `Chance.law`. Of them, `Facts` says only that they hold with probability above 10⁻⁹.

## Proof

These are the proof's source modules, each compiled separately. Generated modules, and some other modules and declarations, are left out, often including the final theorem. Some of these lemmas weren't needed in the end, and some belong to baselines or tests with numerical facts of their own. Only the facts behind the result above were checked. Comments that start with `-->` or `/->` are Lean's own output: what is new in the first goal and its hypotheses before the next tactic, apart from very long entries. In them, … is a subterm that hasn't changed since that goal or hypothesis was last shown.

```lean
section -- L.Base.Est
/-! # Random upper estimates that add up over independent parts of the draw. -/

set_option autoImplicit false
set_option maxHeartbeats 100000

namespace L.Base

open Real MeasureTheory ProbabilityTheory Chance Finset
open scoped ENNReal

/-- `E exp (t - e) ≤ 1`, as an outer integral, so that `e` need not be measurable. -/
def Est (t : ℝ) (e : Draw → ℝ) : Prop :=
  ∃ W : Draw → ℝ≥0∞, Measurable W ∧ ∫⁻ d, W d ∂law ≤ 1 ∧ ∀ᵐ d ∂law, .ofReal (exp (t - e d)) ≤ W d

theorem Est.sum {n : ℕ} {t : ℕ → ℝ} {e : ℕ → Draw → ℝ} (h : ∀ i ∈ range n, Est (t i) (e i)) :
    Est (∑ i ∈ range n, t i) fun d => ∑ i ∈ range n, e i (part d i) := by
  have H i : ∃ W : Draw → ℝ≥0∞, Measurable W ∧ ∫⁻ d, W d ∂law ≤ 1 ∧
      (i ∈ range n → ∀ᵐ d ∂law, .ofReal (exp (t i - e i d)) ≤ W d) := by
    by_cases hi : i ∈ range n
    --> hi : i ∈ range n
    · exact (h i hi).imp fun W h => ⟨h.1, h.2.1, fun _ => h.2.2⟩
    --> hi : i ∉ range n
    · exact ⟨0, measurable_const, by simp, hi.elim⟩
  choose W h0 h1 h2 using H
  --> W : ℕ → Draw → ℝ≥0∞;  h0 : ∀ (i : ℕ), Measurable (W i);  h1 : ∀ (i : ℕ), ∫⁻ (d : Draw), W i d ∂law ≤ 1
  --> h2 : ∀ i ∈ range n, ∀ᵐ (d : Draw) ∂law, ENNReal.ofReal (rexp (t i - e i d)) ≤ W i d
  have hm i := (h0 i).comp (measurable_part i)
  --> hm : ∀ (i : ℕ), Measurable (W i ∘ fun x => part x i)
  refine ⟨fun d => ∏ i ∈ range n, W i (part d i), Finset.measurable_prod _ fun i _ => hm i, ?_, ?_⟩
  --> ⊢ ∫⁻ (d : Draw), (fun d => ∏ i ∈ range n, W i (part d i)) d ∂law ≤ 1
  · exact (lintegral_prod_eq_prod_lintegral_of_indepFun _ _ (indep_part.comp W h0) hm).trans_le
      (prod_le_one' fun i _ => ((law_part i).lintegral_comp (h0 i)).trans_le (h1 i))
  --> ⊢ ∀ᵐ (d : Draw) ∂law, ENNReal.ofReal (rexp (∑ i ∈ range n, t i - (fun d => ∑ i ∈ range n, e i (part d i)) d)) ≤ (fun d => ∏ i ∈ range n, W i (part d i)) d
  · filter_upwards [(range n).eventually_all.2 fun i hi => (law_part i).quasiMeasurePreserving.ae (h2 i hi)] with d hd
    --> d : Draw;  hd : ∀ i ∈ range n, ENNReal.ofReal (rexp (t i - e i (part d i))) ≤ W i (part d i)
    --> ⊢ ENNReal.ofReal (rexp (∑ i ∈ range n, t i - ∑ i ∈ range n, e i (part d i))) ≤ ∏ i ∈ range n, W i (part d i)
    rw [← sum_sub_distrib, exp_sum, ENNReal.ofReal_prod_of_nonneg fun _ _ => exp_nonneg _]
    --> ⊢ ∏ i ∈ range n, ENNReal.ofReal (rexp (t i - e i (part d i))) ≤ ∏ i ∈ range n, W i (part d i)
    exact prod_le_prod' hd

/-- One sample, with a guess `m`. -/
theorem Est.sample {X Y : Draw → ℝ} {m : ℝ} (hX : Measurable X) (hi : Integrable X law)
    (h : ∀ᵐ d ∂law, X d ≤ Y d) (hY : ∀ d, Y d - m < 1) :
    Est (∫ d, X d ∂law) fun d => m - log (1 - (Y d - m)) := by
  refine ⟨fun d => .ofReal (exp (∫ d, X d ∂law - m) * (1 + m - X d)),
    ((hX.const_sub _).const_mul _).ennreal_ofReal, ?_, h.mono fun d hd => ENNReal.ofReal_le_ofReal ?_⟩
  --> ⊢ ∫⁻ (d : Draw), (fun d => ENNReal.ofReal (rexp (∫ (d : Draw), X d ∂law - m) * (1 + m - X d))) d ∂law ≤ 1
  · rw [← ofReal_integral_eq_lintegral_ofReal (by exact ((integrable_const _).sub hi).const_mul _)
      (h.mono fun d hd => mul_nonneg (exp_nonneg _) (by linarith only [hd, hY d])),
      ENNReal.ofReal_le_one, integral_const_mul, integral_sub (integrable_const _) hi, integral_const,
      probReal_univ, one_smul, ← le_div_iff₀' (exp_pos _), one_div, ← exp_neg]
    --> ⊢ 1 + m - ∫ (a : Draw), X a ∂law ≤ rexp (-(∫ (d : Draw), X d ∂law - m))
    exact le_of_eq_of_le (by ring) (add_one_le_exp _)
  --> d : Draw;  hd : X d ≤ Y d
  --> ⊢ rexp (∫ (d : Draw), X d ∂law - (fun d => m - log (1 - (Y d - m))) d) ≤ rexp (∫ (d : Draw), X d ∂law - m) * (1 + m - X d)
  · rw [← sub_add, exp_add, exp_log (sub_pos.2 (hY d))]
    --> ⊢ rexp (∫ (d : Draw), X d ∂law - m) * (1 - (Y d - m)) ≤ rexp (∫ (d : Draw), X d ∂law - m) * (1 + m - X d)
    exact mul_le_mul_of_nonneg_left (by linarith only [hd]) (exp_nonneg _)

theorem Est.le {t c : ℝ} {e : Draw → ℝ} {P : Draw → Prop} (h : Est t e)
    (hp : (1 : ℝ) / 10 ^ 9 < law.real {d | P d}) (hc : ∀ d, P d → e d + 21 ≤ c) : t ≤ c := by
  obtain ⟨W, h0, h1, h2⟩ := h
  --> W : Draw → ℝ≥0∞;  h0 : Measurable W;  h1 : ∫⁻ (d : Draw), W d ∂law ≤ 1
  --> h2 : ∀ᵐ (d : Draw) ∂law, ENNReal.ofReal (rexp (t - e d)) ≤ W d
  by_contra! ht
  --> ht : c < t  ⊢ False
  have big : (10 : ℝ) ^ 9 ≤ exp 21 := le_trans (by norm_num)
    ((pow_le_pow_left₀ (by norm_num) exp_one_gt_d9.le 21).trans_eq (exp_one_pow 21))
  have h3 : law {d | P d} ≤ law {d | .ofReal (10 ^ 9) ≤ W d} := measure_mono_ae <| h2.mono fun d hd p =>
    (ENNReal.ofReal_le_ofReal (big.trans (exp_le_exp.2 (by linarith only [hc d p, ht])))).trans hd
  have h4 := ENNReal.toReal_mono ENNReal.one_ne_top
    (((mul_le_mul_right h3 _).trans (mul_meas_ge_le_lintegral h0 _)).trans h1)
  --> h4 : (ENNReal.ofReal (10 ^ 9) * law {d | P d}).toReal ≤ ENNReal.toReal 1
  rw [ENNReal.toReal_mul, ENNReal.toReal_ofReal (by positivity), ENNReal.toReal_one, ← Measure.real] at h4
  --> h4 : 10 ^ 9 * law.real {d | P d} ≤ 1
  linarith only [h4, hp]

noncomputable def box (f : ℝ × ℝ → ℝ) (a p v h : ℝ) : ℝ := ∫ x in a..a + v, ∫ y in p..p + h, f (x, y)

theorem integral_split {f : ℝ → ℝ} (hm : Measurable f) {C : ℝ} (hb : ∀ x, ‖f x‖ ≤ C) (a h : ℝ) (n : ℕ) :
    ∫ x in a..a + n * h, f x = ∑ i ∈ range n, ∫ x in a + i * h..a + i * h + h, f x := by
  simpa only [Nat.cast_zero, zero_mul, add_zero, Nat.cast_succ, add_one_mul, add_assoc] using
    (intervalIntegral.sum_integral_adjacent_intervals (a := fun i => a + i * h) (n := n) (μ := volume)
      fun _ _ => intervalIntegrable_const.mono_fun' hm.aestronglyMeasurable (.of_forall hb)).symm

variable {f : ℝ × ℝ → ℝ} {C a p v h : ℝ} (hm : Measurable f) (hb : ∀ x, ‖f x‖ ≤ C)
include hm hb

theorem Est.grid {n : ℕ} {e : ℕ → ℕ → Draw → ℝ}
    (H : ∀ i ∈ range n, ∀ j ∈ range n, Est (box f (a + i * v) (p + j * h) v h) (e i j)) :
    Est (box f a p (n * v) (n * h)) fun d => ∑ i ∈ range n, ∑ j ∈ range n, e i j (part (part d i) j) := by
  have m p q : Measurable fun x => ∫ y in p..q, f (x, y) :=
    (hm.stronglyMeasurable.integral_prod_right'.sub hm.stronglyMeasurable.integral_prod_right').measurable
  have b p q x := intervalIntegral.norm_integral_le_of_norm_le_const (a := p) (b := q) fun y _ => hb (x, y)
  --> b : ∀ (p q x : ℝ), ‖∫ (x_1 : ℝ) in p..q, f (x, x_1)‖ ≤ C * |q - p|
  convert Est.sum fun i hi => Est.sum (H i hi)
  --> ⊢ box f a p (↑n * v) (↑n * h) = ∑ i ∈ range n, ∑ i_1 ∈ range n, box f (a + ↑i * v) (p + ↑i_1 * h) v h
  rw [box, integral_split (m _ _) (b _ _)]
  --> ⊢ ∑ i ∈ range n, ∫ (x : ℝ) in a + ↑i * v..a + ↑i * v + v, ∫ (y : ℝ) in p..p + ↑n * h, f (x, y) = …
  simp only [fun x => integral_split (f := fun y => f (x, y)) (hm.comp measurable_prodMk_left) (fun _ => hb _) p h n]
  --> ⊢ ∑ x ∈ range n, ∫ (x : ℝ) in a + ↑x * v..a + ↑x * v + v, ∑ i ∈ range n, ∫ (y : ℝ) in p + ↑i * h..p + ↑i * h + h, f (x, y) = …
  exact sum_congr rfl fun i _ => intervalIntegral.integral_finsetSum fun j _ =>
    intervalIntegrable_const.mono_fun' (m _ _).aestronglyMeasurable (.of_forall (b _ _))

theorem Est.leaf {top m : ℝ} {g : ℝ → ℝ → ℝ} (v0 : 0 < v) (h0 : 0 < h) (ht : v * h * top - m < 1)
    (H : ∀ x ∈ Set.Ioo a (a + v), ∀ y ∈ Set.Ioo p (p + h), f (x, y) ≤ min (g x y) top) :
    Est (box f a p v h) fun d =>
      m - log (1 - (v * h * min (g (a + v * uniform d 0) (p + h * uniform d 1)) top - m)) := by
  have m0 := (measurable_uniform 0).prodMk (measurable_uniform 1)
  --> m0 : Measurable fun a => (uniform a 0, uniform a 1)
  have m1 : Measurable fun z : ℝ × ℝ => f (a + v * z.1, p + h * z.2) := hm.comp (by fun_prop)
  have e : ∫ d, v * h * f (a + v * uniform d 0, p + h * uniform d 1) ∂law = box f a p v h := by
    rw [integral_const_mul, ← integral_map m0.aemeasurable m1.aestronglyMeasurable,
      (indepFun_iff_map_prod_eq_prod_map_map (law_uniform 0).aemeasurable (law_uniform 1).aemeasurable).1
        (indep_uniform.indepFun zero_ne_one), (law_uniform 0).map_eq, (law_uniform 1).map_eq,
      integral_prod _ (.of_bound m1.aestronglyMeasurable C (.of_forall fun _ => hb _))]
    --> ⊢ v * h * ∫ (x : ℝ) in Set.Icc 0 1, ∫ (y : ℝ) in Set.Icc 0 1, f (a + v * (x, y).1, p + h * (x, y).2) ∂ℙ ∂ℙ = box f a p v h
    have (g : ℝ → ℝ) (a v : ℝ) : ∫ x in a..a + v, g x = v * ∫ x in Set.Icc 0 1, g (a + v * x) := by
      rw [integral_Icc_eq_integral_Ioc, ← intervalIntegral.integral_of_le zero_le_one,
        intervalIntegral.mul_integral_comp_add_mul, mul_zero, add_zero, mul_one]
    simp only [box, this, integral_const_mul, mul_assoc]
  have inside (j) (a : ℝ) {v : ℝ} (v0 : 0 < v) : ∀ᵐ d ∂law, a + v * uniform d j ∈ Set.Ioo a (a + v) := by
    have := law_uniform j
    --> this : MeasurePreserving (fun x => uniform x j) law (ℙ.restrict (Set.Icc 0 1))
    rw [← restrict_Ioo_eq_restrict_Icc] at this
    --> this : MeasurePreserving (fun x => uniform x j) law (ℙ.restrict (Set.Ioo 0 1))
    filter_upwards [this.quasiMeasurePreserving.ae (ae_restrict_mem measurableSet_Ioo)] with d hd
    --> d : Draw;  hd : uniform d j ∈ Set.Ioo 0 1
    simpa [v0] using hd
  have pos := (mul_pos v0 h0).le
  --> pos : 0 ≤ v * h
  rw [← e]
  --> ⊢ Est (∫ (d : Draw), v * h * f (a + v * uniform d 0, p + h * uniform d 1) ∂law) …
  refine .sample ((m1.comp m0).const_mul _)
    (.const_mul (.of_bound (m1.comp m0).aestronglyMeasurable C (.of_forall fun _ => hb _)) _) ?_
    fun d => (sub_le_sub_right (mul_le_mul_of_nonneg_left (min_le_right _ _) pos) _).trans_lt ht
  --> ⊢ ∀ᵐ (d : Draw) ∂law, … ≤ …
  filter_upwards [inside 0 a v0, inside 1 p h0] with d hx hy
  --> d : Draw;  hx : a + v * uniform d 0 ∈ Set.Ioo a (a + v);  hy : p + h * uniform d 1 ∈ Set.Ioo p (p + h)
  exact mul_le_mul_of_nonneg_left (H _ hx _ hy) pos

end L.Base
end

section -- L.Found.Ray
/-! # Outgoing rays, the first disk that a ray hits, the collision map `T`, and its symmetries. -/

set_option autoImplicit false

noncomputable section

namespace L

open Real

/-- The radius of the disks. -/
def r : ℝ := 2 / 5

theorem r_eq : r = 2 / 5 := rfl

theorem r_pos : 0 < r := by norm_num [r]

/-- A ray that leaves the disk at the origin: its direction `α`, and its impact parameter `p`. -/
abbrev Ray := Angle × ℝ

/-- `m · e^{iα}` -/
def ell (m : ℤ × ℤ) (α : Angle) : ℝ := m.1 * α.cos + m.2 * α.sin

/-- `det (m, e^{iα})` -/
def crs (m : ℤ × ℤ) (α : Angle) : ℝ := m.1 * α.sin - m.2 * α.cos

/-- The impact parameter `p_m` of a ray with respect to the disk at `m`. -/
def imp (m : ℤ × ℤ) (x : Ray) : ℝ := x.2 + crs m x.1

/-- The angle `β` with `p = r cos β`. -/
def betaOf (p : ℝ) : ℝ := arccos (p / r)

/-- `b = (r / 2) sin β` -/
def bOf (p : ℝ) : ℝ := √(r ^ 2 - p ^ 2) / 2

def dot2 (u v : ℤ × ℤ) : ℤ := u.1 * v.1 + u.2 * v.2

def det2 (u v : ℤ × ℤ) : ℤ := u.1 * v.2 - u.2 * v.1

/-- `m` is the first open disk that the ray enters. `L.Found.Jumps` makes this explicit. -/
structure Hits (m : ℤ × ℤ) (x : Ray) : Prop where
  src : |x.2| < r
  tgt : |imp m x| < r
  pos : 0 < ell m x.1
  first : ∀ v, |imp v x| < r → 0 < ell v x.1 → ell m x.1 ≤ ell v x.1

open Classical in
/-- The lattice jump of the flight. It is `0` exactly when `r ≤ |p|`. -/
def jump (x : Ray) : ℤ × ℤ := if h : ∃ m, Hits m x then h.choose else 0

/-- Fly to the disk at `m`, whatever is in the way, and bounce off it. -/
def step (m : ℤ × ℤ) (x : Ray) : Ray := (x.1 + ↑(2 * betaOf (imp m x)), imp m x)

/-- The collision map. -/
def T (x : Ray) : Ray := step (jump x) x

/-- The flight to the disk at `m`, run backwards. -/
def back (m : ℤ × ℤ) (x : Ray) : Ray := (x.1 + π, -imp m x)

/-- Time reversal: the same flight, run backwards. -/
def rev (x : Ray) : Ray := back (jump x) x

/-- The `ℓ` of the flight. -/
def len (x : Ray) : ℝ := ell (jump x) x.1

/-- The ray is tangent to no disk. -/
def Generic (x : Ray) : Prop := ∀ m, |imp m x| ≠ r

variable {m u v : ℤ × ℤ} {α : Angle} {x : Ray} {p β : ℝ}

/-! ## Linear forms -/

theorem ell_coe (m : ℤ × ℤ) (a : ℝ) : ell m a = m.1 * cos a + m.2 * sin a := rfl

theorem crs_coe (m : ℤ × ℤ) (a : ℝ) : crs m a = m.1 * sin a - m.2 * cos a := rfl

theorem imp_coe (m : ℤ × ℤ) (a p : ℝ) : imp m (a, p) = p + (m.1 * sin a - m.2 * cos a) := rfl

@[simp] theorem ell_zero : ell 0 α = 0 := by simp [ell]

@[simp] theorem crs_zero : crs 0 α = 0 := by simp [crs]

@[simp] theorem imp_zero : imp 0 x = x.2 := by simp [imp]

theorem ell_add : ell (u + v) α = ell u α + ell v α := by
  simp only [ell, Prod.fst_add, Prod.snd_add, Int.cast_add]; /-> ⊢ (↑u.1 + ↑v.1) * α.cos + (↑u.2 + ↑v.2) * α.sin = ↑u.1 * α.cos + ↑u.2 * α.sin + (↑v.1 * α.cos + ↑v.2 * α.sin) -/ ring

theorem crs_add : crs (u + v) α = crs u α + crs v α := by
  simp only [crs, Prod.fst_add, Prod.snd_add, Int.cast_add]; /-> ⊢ (↑u.1 + ↑v.1) * α.sin - (↑u.2 + ↑v.2) * α.cos = ↑u.1 * α.sin - ↑u.2 * α.cos + (↑v.1 * α.sin - ↑v.2 * α.cos) -/ ring

theorem ell_neg : ell (-v) α = -ell v α :=
  eq_neg_of_add_eq_zero_left (by rw [← ell_add, neg_add_cancel, ell_zero])

theorem crs_neg : crs (-v) α = -crs v α :=
  eq_neg_of_add_eq_zero_left (by rw [← crs_add, neg_add_cancel, crs_zero])

theorem ell_sub : ell (u - v) α = ell u α - ell v α :=
  eq_sub_of_add_eq (by rw [← ell_add, sub_add_cancel])

theorem crs_sub : crs (u - v) α = crs u α - crs v α :=
  eq_sub_of_add_eq (by rw [← crs_add, sub_add_cancel])

theorem ell_add_pi : ell m (α + π) = -ell m α := by
  rw [ell, ell, Angle.cos_add_pi, Angle.sin_add_pi]; /-> ⊢ ↑m.1 * -α.cos + ↑m.2 * -α.sin = -(↑m.1 * α.cos + ↑m.2 * α.sin) -/ ring

theorem crs_add_pi : crs m (α + π) = -crs m α := by
  rw [crs, crs, Angle.cos_add_pi, Angle.sin_add_pi]; /-> ⊢ ↑m.1 * -α.sin - ↑m.2 * -α.cos = -(↑m.1 * α.sin - ↑m.2 * α.cos) -/ ring

theorem dot2_eq (u v : ℤ × ℤ) (α : Angle) :
    (dot2 u v : ℝ) = ell u α * ell v α + crs u α * crs v α := by
  unfold dot2 ell crs; push_cast
  --> ⊢ ↑u.1 * ↑v.1 + ↑u.2 * ↑v.2 = (↑u.1 * α.cos + ↑u.2 * α.sin) * (↑v.1 * α.cos + ↑v.2 * α.sin) + (↑u.1 * α.sin - ↑u.2 * α.cos) * (↑v.1 * α.sin - ↑v.2 * α.cos)
  linear_combination (-(u.1 * v.1 + u.2 * v.2) : ℝ) * α.cos_sq_add_sin_sq

theorem det2_eq (u v : ℤ × ℤ) (α : Angle) :
    (det2 u v : ℝ) = crs u α * ell v α - crs v α * ell u α := by
  unfold det2 ell crs; push_cast
  --> ⊢ ↑u.1 * ↑v.2 - ↑u.2 * ↑v.1 = (↑u.1 * α.sin - ↑u.2 * α.cos) * (↑v.1 * α.cos + ↑v.2 * α.sin) - (↑v.1 * α.sin - ↑v.2 * α.cos) * (↑u.1 * α.cos + ↑u.2 * α.sin)
  linear_combination (u.2 * v.1 - u.1 * v.2 : ℝ) * α.cos_sq_add_sin_sq

theorem one_le_dot2_self (h : m ≠ 0) : 1 ≤ dot2 m m :=
  (add_nonneg (mul_self_nonneg m.1) (mul_self_nonneg m.2)).lt_of_ne' fun e =>
    h (Prod.ext_iff.2 (mul_self_add_mul_self_eq_zero.1 e))

/-- The chords that two disks cut from a line are at least `1 / 5` apart. -/
theorem chords_apart {h h' : ℝ} (huv : u ≠ v) (hl : ell u x.1 ≤ ell v x.1)
    (hu : h ^ 2 + imp u x ^ 2 ≤ r ^ 2) (hv : h' ^ 2 + imp v x ^ 2 ≤ r ^ 2) :
    ell u x.1 + h + h' + 1 / 5 ≤ ell v x.1 := by
  have h1 : (1 : ℝ) ≤ dot2 (v - u) (v - u) := mod_cast one_le_dot2_self (sub_ne_zero.2 huv.symm)
  rw [dot2_eq _ _ x.1, ell_sub, crs_sub, ← add_sub_add_left_eq_sub (crs v _) _ x.2, ← imp, ← imp] at h1
  --> h1 : 1 ≤ (ell v x.1 - ell u x.1) * (ell v x.1 - ell u x.1) + (imp v x - imp u x) * (imp v x - imp u x)
  by_contra! hc
  --> hc : ell v x.1 < ell u x.1 + h + h' + 1 / 5  ⊢ False
  have h2 := mul_self_lt_mul_self (sub_nonneg.2 hl) (show _ < h + h' + 1 / 5 by linarith only [hc])
  --> h2 : (ell v x.1 - ell u x.1) * (ell v x.1 - ell u x.1) < (h + h' + 1 / 5) * (h + h' + 1 / 5)
  rw [r_eq] at hu hv
  --> hu : h ^ 2 + imp u x ^ 2 ≤ (2 / 5) ^ 2;  hv : h' ^ 2 + imp v x ^ 2 ≤ (2 / 5) ^ 2
  linarith only [h1, h2, hu, hv, sq_nonneg (h - h'), sq_nonneg (imp u x + imp v x),
    sq_nonneg (h - 2 / 5), sq_nonneg (h' - 2 / 5), sq_nonneg (imp u x), sq_nonneg (imp v x)]

/-! ## `β` and `b` -/

theorem bOf_nonneg (p : ℝ) : 0 ≤ bOf p := div_nonneg (sqrt_nonneg _) zero_le_two

theorem bOf_pos (h : |p| < r) : 0 < bOf p :=
  half_pos (sqrt_pos.2 (sub_pos.2 (sq_lt_sq' (abs_lt.1 h).1 (abs_lt.1 h).2)))

theorem bOf_le (p : ℝ) : bOf p ≤ 1 / 5 := by
  have : √(r ^ 2 - p ^ 2) ≤ r := sqrt_le_iff.2 ⟨r_pos.le, sub_le_self _ (sq_nonneg p)⟩
  unfold bOf; /-> ⊢ √(r ^ 2 - p ^ 2) / 2 ≤ 1 / 5 -/ linarith only [this, r_eq]

theorem bOf_sq (h : |p| ≤ r) : (2 * bOf p) ^ 2 + p ^ 2 = r ^ 2 := by
  rw [bOf, mul_div_cancel₀ _ two_ne_zero,
    sq_sqrt (sub_nonneg.2 (sq_le_sq' (abs_le.1 h).1 (abs_le.1 h).2)), sub_add_cancel]

@[simp] theorem bOf_neg (p : ℝ) : bOf (-p) = bOf p := by rw [bOf, neg_sq, bOf]

theorem betaOf_neg (p : ℝ) : betaOf (-p) = π - betaOf p := by rw [betaOf, neg_div, arccos_neg, betaOf]

theorem cos_betaOf (h : |p| ≤ r) : cos (betaOf p) = p / r :=
  cos_arccos ((le_div_iff₀ r_pos).2 (by simpa using (abs_le.1 h).1)) ((div_le_one r_pos).2 (abs_le.1 h).2)

theorem sin_betaOf (p : ℝ) : sin (betaOf p) = 2 * bOf p / r := by
  rw [betaOf, sin_arccos, bOf, mul_div_cancel₀ _ two_ne_zero, div_pow,
    one_sub_div (pow_pos r_pos 2).ne', sqrt_div' _ (sq_nonneg r), sqrt_sq r_pos.le]

theorem betaOf_mem (h : |p| < r) : betaOf p ∈ Set.Ioo 0 π :=
  ⟨arccos_pos.2 ((div_lt_one r_pos).2 (abs_lt.1 h).2),
    arccos_lt_pi.2 ((lt_div_iff₀ r_pos).2 (by simpa using (abs_lt.1 h).1))⟩

theorem betaOf_cos (h : β ∈ Set.Icc 0 π) : betaOf (r * cos β) = β := by
  rw [betaOf, mul_div_cancel_left₀ _ r_pos.ne', arccos_cos h.1 h.2]

theorem bOf_eq_sin (p : ℝ) : bOf p = r / 2 * sin (betaOf p) := by rw [sin_betaOf, r_eq]; /-> ⊢ bOf p = 2 / 5 / 2 * (2 * bOf p / (2 / 5)) -/ ring

theorem bOf_cos (h : β ∈ Set.Icc 0 π) : bOf (r * cos β) = r / 2 * sin β := by
  rw [bOf_eq_sin, betaOf_cos h]

theorem abs_r_mul_cos_lt (h : β ∈ Set.Ioo 0 π) : |r * cos β| < r := by
  refine abs_lt_of_sq_lt_sq ?_ r_pos.le
  --> ⊢ (r * cos β) ^ 2 < r ^ 2
  rw [r_eq]
  --> ⊢ (2 / 5 * cos β) ^ 2 < (2 / 5) ^ 2
  linarith only [cos_sq_add_sin_sq β, pow_pos (sin_pos_of_mem_Ioo h) 2]

/-! ## The first disk -/

theorem Hits.ne_zero (h : Hits m x) : m ≠ 0 := by
  rintro rfl
  --> h : Hits 0 x  ⊢ False
  simpa using h.pos

theorem Hits.unique (hu : Hits u x) (hv : Hits v x) : u = v := by
  by_contra hne
  --> hne : ¬u = v  ⊢ False
  have := chords_apart hne (hu.first v hv.tgt hv.pos) (bOf_sq hu.tgt.le).le (bOf_sq hv.tgt.le).le
  --> this : ell u x.1 + 2 * bOf (imp u x) + 2 * bOf (imp v x) + 1 / 5 ≤ ell v x.1
  linarith only [this, hv.first u hu.tgt hu.pos, bOf_nonneg (imp u x), bOf_nonneg (imp v x)]

/-- Every flight has length at least `1 / 5`, even if other disks are in the way. -/
theorem flight_ge (h0 : |x.2| ≤ r) (h1 : |imp m x| ≤ r) (h : 0 < ell m x.1) :
    1 / 5 ≤ ell m x.1 - 2 * bOf x.2 - 2 * bOf (imp m x) := by
  have := chords_apart (u := 0) (v := m) (x := x) (h := 2 * bOf x.2) (by rintro rfl; /-> h1 : |imp 0 x| ≤ r;  h : 0 < ell 0 x.1  ⊢ False -/ simp at h)
    (by simpa using h.le) (by simpa using (bOf_sq h0).le) (bOf_sq h1).le
  --> this : ell 0 x.1 + 2 * bOf x.2 + 2 * bOf (imp m x) + 1 / 5 ≤ ell m x.1
  rw [ell_zero] at this
  --> this : 0 + 2 * bOf x.2 + 2 * bOf (imp m x) + 1 / 5 ≤ ell m x.1
  linarith only [this]

theorem Hits.jump_eq (h : Hits m x) : jump x = m := by
  have e : ∃ m, Hits m x := ⟨m, h⟩
  rw [jump, dif_pos e]
  --> ⊢ e.choose = m
  exact e.choose_spec.unique h

theorem Hits.T_eq (h : Hits m x) : T x = step m x := by rw [T, h.jump_eq]

theorem Hits.rev_eq (h : Hits m x) : rev x = back m x := by rw [rev, h.jump_eq]

theorem Hits.len_eq (h : Hits m x) : len x = ell m x.1 := by rw [len, h.jump_eq]

/-! ## Time reversal -/

theorem imp_back : imp v (back m x) = -imp (m + v) x := by
  simp only [imp, back, crs_add_pi, crs_add]; /-> ⊢ -(x.2 + crs m x.1) + -crs v x.1 = -(x.2 + (crs m x.1 + crs v x.1)) -/ ring

theorem imp_neg_back : imp (-m) (back m x) = -x.2 := by rw [imp_back, add_neg_cancel, imp_zero]

theorem ell_neg_back : ell (-m) (back m x).1 = ell m x.1 := by rw [back, ell_add_pi, ell_neg, neg_neg]

theorem back_back : back (-m) (back m x) = x := by
  rw [back, imp_neg_back, neg_neg, back, add_assoc, Angle.coe_pi_add_coe_pi, add_zero]

protected theorem Hits.back (h : Hits m x) : Hits (-m) (back m x) where
  src := (abs_neg _).trans_lt h.tgt
  tgt := by rw [imp_neg_back, abs_neg]; /-> ⊢ |x.2| < r -/ exact h.src
  pos := by rw [ell_neg_back]; /-> ⊢ 0 < ell m x.1 -/ exact h.pos
  first v h1 h2 := by
    --> ⊢ ell (-m) (back m x).1 ≤ ell v (back m x).1
    rw [imp_back, abs_neg] at h1
    --> h1 : |imp (m + v) x| < r
    rw [ell_neg_back]
    --> ⊢ ell m x.1 ≤ ell v (back m x).1
    rw [back, ell_add_pi] at h2 ⊢
    --> h2 : 0 < -ell v x.1  ⊢ ell m x.1 ≤ -ell v x.1
    have := h.first _ h1
    --> this : 0 < ell (m + v) x.1 → ell m x.1 ≤ ell (m + v) x.1
    rw [ell_add] at this
    --> this : 0 < ell m x.1 + ell v x.1 → ell m x.1 ≤ ell m x.1 + ell v x.1
    by_contra! hc
    --> hc : -ell v x.1 < ell m x.1  ⊢ False
    linarith only [h2, this (by linarith only [hc])]

theorem hits_back : Hits (-m) (back m x) ↔ Hits m x :=
  ⟨fun h => by simpa only [neg_neg, back_back] using h.back, .back⟩

theorem step_back_step : step (-v) (back v (step m x)) = back m x := by
  rw [step, imp_neg_back, betaOf_neg]
  --> ⊢ ((back v (step m x)).1 + ↑(2 * (π - betaOf (step m x).2)), -(step m x).2) = back m x
  simp only [back, step, mul_sub, Angle.coe_sub, Angle.coe_two_pi]
  --> ⊢ (x.1 + ↑(2 * betaOf (imp m x)) + ↑π + (0 - ↑(2 * betaOf (imp m x))), -imp m x) = (x.1 + ↑π, -imp m x)
  congr 1
  --> ⊢ x.1 + ↑(2 * betaOf (imp m x)) + ↑π + (0 - ↑(2 * betaOf (imp m x))) = x.1 + ↑π
  abel

/-! ## The symmetries of the square -/

/-- An element of `D4`. It sends `(1, 0)` to `u`, and the direction `α` to `θ + s α`. -/
structure Symm where
  u : ℤ × ℤ
  s : ℤ
  θ : ℝ
  cos_eq : cos θ = u.1 := by simp
  sin_eq : sin θ = u.2 := by simp
  s_eq : s = 1 ∨ s = -1 := by simp

namespace Symm

variable (g : Symm)

/-- The action on the lattice. -/
def lat (m : ℤ × ℤ) : ℤ × ℤ := (g.u.1 * m.1 - g.s * g.u.2 * m.2, g.u.2 * m.1 + g.s * g.u.1 * m.2)

/-- The action on directions. -/
def ang (α : Angle) : Angle := g.θ + g.s • α

/-- The action on rays. -/
def ray (x : Ray) : Ray := (g.ang x.1, g.s * x.2)

/-- The quarter turn, `(x, y) ↦ (-y, x)`. -/
def rot : Symm := { u := (0, 1), s := 1, θ := π / 2 }

/-- The half turn, `(x, y) ↦ (-x, -y)`. -/
def half : Symm := { u := (-1, 0), s := 1, θ := π }

/-- `(x, y) ↦ (x, -y)` -/
def negY : Symm := { u := (1, 0), s := -1, θ := 0 }

/-- `(x, y) ↦ (-x, y)` -/
def negX : Symm := { u := (-1, 0), s := -1, θ := π }

/-- `(x, y) ↦ (y, x)` -/
def swap : Symm := { u := (0, 1), s := -1, θ := π / 2 }

theorem s_sq : g.s ^ 2 = 1 := by rcases g.s_eq with h | h <;> rw [h] <;> rfl

theorem u_sq : g.u.1 ^ 2 + g.u.2 ^ 2 = 1 := by
  have := cos_sq_add_sin_sq g.θ
  --> this : cos g.θ ^ 2 + sin g.θ ^ 2 = 1
  rw [g.cos_eq, g.sin_eq] at this
  --> this : ↑g.u.1 ^ 2 + ↑g.u.2 ^ 2 = 1
  exact_mod_cast this

theorem abs_s_mul (p : ℝ) : |g.s * p| = |p| := by rcases g.s_eq with h | h <;> simp [h]

theorem bOf_s_mul (p : ℝ) : bOf (g.s * p) = bOf p := by rcases g.s_eq with h | h <;> simp [h]

theorem ang_coe (a : ℝ) : g.ang a = ↑(g.θ + g.s * a) := by simp [ang]

theorem ray_coe (a p : ℝ) : g.ray (a, p) = (↑(g.θ + g.s * a), g.s * p) := by rw [ray, ang_coe]

theorem cos_ang (α : Angle) : (g.ang α).cos = g.u.1 * α.cos - g.s * g.u.2 * α.sin := by
  rcases g.s_eq with h | h <;> simp [ang, h, Angle.cos_add, g.cos_eq, g.sin_eq]

theorem sin_ang (α : Angle) : (g.ang α).sin = g.u.2 * α.cos + g.s * g.u.1 * α.sin := by
  rcases g.s_eq with h | h <;> simp [ang, h, Angle.sin_add, g.cos_eq, g.sin_eq]

theorem ell_lat : ell (g.lat m) (g.ang α) = ell m α := by
  have hu : (g.u.1 : ℝ) ^ 2 + g.u.2 ^ 2 = 1 := mod_cast g.u_sq
  rw [← one_mul (ell m α), ← hu, ell, ell, cos_ang, sin_ang, lat]
  --> ⊢ ↑(g.u.1 * m.1 - g.s * g.u.2 * m.2, g.u.2 * m.1 + g.s * g.u.1 * m.2).1 * (↑g.u.1 * α.cos - ↑g.s * ↑g.u.2 * α.sin) + ↑(g.u.1 * m.1 - g.s * g.u.2 * m.2, g.u.2 * m.1 + g.s * g.u.1 * m.2).2 * (↑g.u.2 * α.cos + ↑g.s * ↑g.u.1 * α.sin) = (↑g.u.1 ^ 2 + ↑g.u.2 ^ 2) * (↑m.1 * α.cos + ↑m.2 * α.sin)
  rcases g.s_eq with h | h <;> rw [h] <;> push_cast <;> ring

theorem crs_lat : crs (g.lat m) (g.ang α) = g.s * crs m α := by
  have hu : (g.u.1 : ℝ) ^ 2 + g.u.2 ^ 2 = 1 := mod_cast g.u_sq
  rw [← one_mul (crs m α), ← hu, crs, crs, cos_ang, sin_ang, lat]
  --> ⊢ ↑(g.u.1 * m.1 - g.s * g.u.2 * m.2, g.u.2 * m.1 + g.s * g.u.1 * m.2).1 * (↑g.u.2 * α.cos + ↑g.s * ↑g.u.1 * α.sin) - ↑(g.u.1 * m.1 - g.s * g.u.2 * m.2, g.u.2 * m.1 + g.s * g.u.1 * m.2).2 * (↑g.u.1 * α.cos - ↑g.s * ↑g.u.2 * α.sin) = ↑g.s * ((↑g.u.1 ^ 2 + ↑g.u.2 ^ 2) * (↑m.1 * α.sin - ↑m.2 * α.cos))
  rcases g.s_eq with h | h <;> rw [h] <;> push_cast <;> ring

theorem ell_lat_ray : ell (g.lat m) (g.ray x).1 = ell m x.1 := g.ell_lat

theorem imp_lat : imp (g.lat m) (g.ray x) = g.s * imp m x := by rw [imp, ray, crs_lat, imp, mul_add]

theorem abs_ray_snd : |(g.ray x).2| = |x.2| := g.abs_s_mul _

/-- The inverse symmetry. -/
def inv : Symm where
  u := (g.u.1, -g.s * g.u.2)
  s := g.s
  θ := -g.s * g.θ
  cos_eq := by rcases g.s_eq with h | h <;> simp [h, g.cos_eq]
  sin_eq := by rcases g.s_eq with h | h <;> simp [h, g.sin_eq]
  s_eq := g.s_eq

theorem inv_lat_lat (m : ℤ × ℤ) : g.inv.lat (g.lat m) = m := by
  refine Prod.ext (.trans ?_ (one_mul _)) (.trans ?_ (one_mul _)) <;> rw [← g.u_sq] <;>
    rcases g.s_eq with h | h <;> simp only [lat, inv, h] <;> ring

theorem lat_inv_lat (m : ℤ × ℤ) : g.lat (g.inv.lat m) = m := …  -- left out, as it's much like another proof

theorem lat_bijective : Function.Bijective g.lat :=
  Function.bijective_iff_has_inverse.2 ⟨_, g.inv_lat_lat, g.lat_inv_lat⟩

@[simp] theorem lat_zero : g.lat 0 = 0 := by simp [lat]

theorem hits_lat : Hits (g.lat m) (g.ray x) ↔ Hits m x := by
  have e (m x) : Hits m x ↔ _ ∧ _ ∧ _ ∧ _ :=
    ⟨fun h => ⟨h.1, h.2, h.3, h.4⟩, fun h => ⟨h.1, h.2.1, h.2.2.1, h.2.2.2⟩⟩
  --> e : ∀ (m : ℤ × ℤ) (x : Ray), Hits m x ↔ |x.2| < r ∧ |imp m x| < r ∧ 0 < ell m x.1 ∧ ∀ (v : ℤ × ℤ), |imp v x| < r → 0 < ell v x.1 → ell m x.1 ≤ ell v x.1
  rw [e, g.lat_bijective.2.forall, e]
  --> ⊢ (|(g.ray x).2| < r ∧ |imp (g.lat m) (g.ray x)| < r ∧ 0 < ell (g.lat m) (g.ray x).1 ∧ ∀ (x_1 : ℤ × ℤ), |imp (g.lat x_1) (g.ray x)| < r → 0 < ell (g.lat x_1) (g.ray x).1 → ell (g.lat m) (g.ray x).1 ≤ ell (g.lat x_1) (g.ray x).1) ↔ |x.2| < r ∧ |imp m x| < r ∧ 0 < ell m x.1 ∧ ∀ (v : ℤ × ℤ), |imp v x| < r → 0 < ell v x.1 → ell m x.1 ≤ ell v x.1
  simp only [ell_lat_ray, imp_lat, abs_s_mul, abs_ray_snd]

theorem jump_ray : jump (g.ray x) = g.lat (jump x) := by
  by_cases h : ∃ m, Hits m x
  --> h : ∃ m, Hits m x
  · obtain ⟨m, h⟩ := h
    --> m : ℤ × ℤ;  h : Hits m x
    rw [h.jump_eq, (g.hits_lat.2 h).jump_eq]
  --> h : ¬∃ m, Hits m x
  · rw [jump, jump, dif_neg h, dif_neg, lat_zero]
    --> ⊢ ¬∃ m, Hits m (g.ray x)
    rw [g.lat_bijective.2.exists]
    --> ⊢ ¬∃ x_1, Hits (g.lat x_1) (g.ray x)
    simpa only [hits_lat] using h

theorem step_lat : step (g.lat m) (g.ray x) = g.ray (step m x) := by
  rw [step, imp_lat]
  --> ⊢ ((g.ray x).1 + ↑(2 * betaOf (↑g.s * imp m x)), ↑g.s * imp m x) = g.ray (step m x)
  simp only [ray, step, ang, smul_add, add_assoc]
  --> ⊢ (↑g.θ + (g.s • x.1 + ↑(2 * betaOf (↑g.s * imp m x))), ↑g.s * imp m x) = (↑g.θ + (g.s • x.1 + g.s • ↑(2 * betaOf (imp m x))), ↑g.s * imp m x)
  rcases g.s_eq with h | h <;> simp [h, betaOf_neg, mul_sub]

theorem back_lat : back (g.lat m) (g.ray x) = g.ray (back m x) := by
  rw [back, imp_lat]
  --> ⊢ ((g.ray x).1 + ↑π, -(↑g.s * imp m x)) = g.ray (back m x)
  simp only [ray, back, ang, smul_add, add_assoc]
  --> ⊢ (↑g.θ + (g.s • x.1 + ↑π), -(↑g.s * imp m x)) = (↑g.θ + (g.s • x.1 + g.s • ↑π), ↑g.s * -imp m x)
  rcases g.s_eq with h | h <;> simp [h]

theorem T_ray : T (g.ray x) = g.ray (T x) := by rw [T, jump_ray, step_lat, T]

theorem iterate_T_ray (k : ℕ) : T^[k] (g.ray x) = g.ray (T^[k] x) :=
  Function.Commute.iterate_left (g := g.ray) (fun _ => g.T_ray) k x

theorem rev_ray : rev (g.ray x) = g.ray (rev x) := by rw [rev, jump_ray, back_lat, rev]

theorem len_ray : len (g.ray x) = len x := by rw [len, jump_ray, ell_lat_ray, len]

end Symm

end L
end
end

section -- L.Found.Jumps
/-! # The list of jumps, and the explicit form of `Hits`. -/

set_option autoImplicit false

noncomputable section

namespace L

open Real

/-- The images under `D4` of `(n, 1)`, for `n ≥ 0`. -/
def IsJump (m : ℤ × ℤ) : Prop := m.1.natAbs = 1 ∨ m.2.natAbs = 1

instance : DecidablePred IsJump := fun _ => inferInstanceAs (Decidable (_ ∨ _))

/-- The Farey parent to the right of a jump that is not along an axis: `det2 (parR m) m = 1`. -/
def parR (m : ℤ × ℤ) : ℤ × ℤ :=
  if m.2.natAbs = 1 then (if 0 < m.1 * m.2 then (m.2, 0) else (m.1 + m.2, m.2))
  else if m.1 * m.2 < 0 then (0, -m.1) else (m.1, m.2 - m.1)

/-- The Farey parent to the left. -/
def parL (m : ℤ × ℤ) : ℤ × ℤ := m - parR m

variable {m a a' : ℤ × ℤ} {x : Ray}

theorem crs_sq_lt {u v : ℤ × ℤ} (hu : |imp u x| < r) (hv : |imp v x| < r) :
    crs (v - u) x.1 ^ 2 < (4 / 5) ^ 2 := by
  rw [abs_lt, imp, r_eq] at hu hv
  --> hu : -(2 / 5) < x.2 + crs u x.1 ∧ x.2 + crs u x.1 < 2 / 5
  --> hv : -(2 / 5) < x.2 + crs v x.1 ∧ x.2 + crs v x.1 < 2 / 5
  rw [crs_sub]
  --> ⊢ (crs v x.1 - crs u x.1) ^ 2 < (4 / 5) ^ 2
  exact sq_lt_sq' (by linarith only [hu.2, hv.1]) (by linarith only [hu.1, hv.2])

/-- A jump to a nearest neighbour has no miss constraint. -/
theorem hits_unit (hm : dot2 m m = 1) : Hits m x ↔ |x.2| < r ∧ |imp m x| < r ∧ 0 < ell m x.1 := by
  refine ⟨fun h => ⟨h.1, h.2, h.3⟩, fun ⟨h0, h1, h2⟩ => ⟨h0, h1, h2, fun v hv hl => ?_⟩⟩
  --> x✝ : |x.2| < r ∧ |imp m x| < r ∧ 0 < ell m x.1;  h0 : |x.2| < r;  h1 : |imp m x| < r
  --> h2 : 0 < ell m x.1;  v : ℤ × ℤ;  hv : |imp v x| < r;  hl : 0 < ell v x.1  ⊢ ell m x.1 ≤ ell v x.1
  have key {u v} (hu : |imp u x| < r) (hv : |imp v x| < r) (h : ell u x.1 < ell v x.1) :
      3 / 5 < ell v x.1 - ell u x.1 := by
    have h3 : (1 : ℝ) ≤ dot2 (v - u) (v - u) :=
      mod_cast one_le_dot2_self (sub_ne_zero.2 fun e => h.ne (e ▸ rfl))
    rw [dot2_eq _ _ x.1, ell_sub] at h3
    --> h3 : 1 ≤ (ell v x.1 - ell u x.1) * (ell v x.1 - ell u x.1) + crs (v - u) x.1 * crs (v - u) x.1
    exact lt_of_pow_lt_pow_left₀ 2 (sub_nonneg.2 h.le) (by linarith only [h3, crs_sq_lt hu hv])
  by_contra! hc
  --> hc : ell v x.1 < ell m x.1  ⊢ False
  have h3 := key (u := 0) (by simpa) hv (by simpa)
  --> h3 : 3 / 5 < ell v x.1 - ell 0 x.1
  have h4 := dot2_eq m m x.1
  --> h4 : ↑(dot2 m m) = ell m x.1 * ell m x.1 + crs m x.1 * crs m x.1
  rw [ell_zero] at h3
  --> h3 : 3 / 5 < ell v x.1 - 0
  rw [hm, Int.cast_one] at h4
  --> h4 : 1 = ell m x.1 * ell m x.1 + crs m x.1 * crs m x.1
  linarith only [h3, key hv h1 hc, h4, sq_nonneg (ell m x.1 - 1), sq_nonneg (crs m x.1)]

/-- A jump with Farey parents `a`, `a'` has exactly two miss constraints. -/
theorem hits_parents (hm : a + a' = m) (hdet : det2 a a' = 1) (hdot : 0 ≤ dot2 a a') :
    Hits m x ↔ |x.2| < r ∧ |imp m x| < r ∧ 0 < ell m x.1 ∧ r ≤ imp a x ∧ imp a' x ≤ -r := by
  subst hm
  --> ⊢ Hits (a + a') x ↔ |x.2| < r ∧ |imp (a + a') x| < r ∧ 0 < ell (a + a') x.1 ∧ r ≤ imp a x ∧ imp a' x ≤ -r
  have e : (det2 a a' : ℝ) = 1 := mod_cast hdet
  have d0 : (0 : ℝ) ≤ dot2 a a' := mod_cast hdot
  have d1 : (1 : ℝ) ≤ dot2 a a := mod_cast one_le_dot2_self (by rintro rfl; /-> hdet : det2 0 a' = 1;  hdot : 0 ≤ dot2 0 a';  e : ↑(det2 0 a') = 1;  d0 : 0 ≤ ↑(dot2 0 a')  ⊢ False -/ simp [det2] at hdet)
  have d2 : (1 : ℝ) ≤ dot2 a' a' := mod_cast one_le_dot2_self (by rintro rfl; /-> hdet : det2 a 0 = 1;  hdot : 0 ≤ dot2 a 0;  e : ↑(det2 a 0) = 1;  d0 : 0 ≤ ↑(dot2 a 0)  ⊢ False -/ simp [det2] at hdet)
  rw [det2_eq _ _ x.1] at e
  --> e : crs a x.1 * ell a' x.1 - crs a' x.1 * ell a x.1 = 1
  rw [dot2_eq _ _ x.1] at d0 d1 d2
  --> d0 : 0 ≤ ell a x.1 * ell a' x.1 + crs a x.1 * crs a' x.1
  --> d1 : 1 ≤ ell a x.1 * ell a x.1 + crs a x.1 * crs a x.1
  --> d2 : 1 ≤ ell a' x.1 * ell a' x.1 + crs a' x.1 * crs a' x.1
  constructor
  --> ⊢ Hits (a + a') x → |x.2| < r ∧ |imp (a + a') x| < r ∧ 0 < ell (a + a') x.1 ∧ r ≤ imp a x ∧ imp a' x ≤ -r
  · have key {p l l' c c' : ℝ} (e : c * l' - c' * l = 1) (d0 : 0 ≤ l * l' + c * c')
        (d1 : 1 ≤ l * l + c * c) (d2 : 1 ≤ l' * l' + c' * c') (h0 : |p| < r)
        (h1 : |p + (c + c')| < r) (h2 : 0 < l + l') : 0 < l ∧ 0 < l' ∧ -r < p + c ∧ p + c' < r := by
      rw [abs_lt] at h0 h1
      --> h0 : -r < p ∧ p < r;  h1 : -r < p + (c + c') ∧ p + (c + c') < r
      have c1 : -1 < c + c' := by linarith only [h0.2, h1.1, r_eq]
      have c2 : c + c' < 1 := by linarith only [h0.1, h1.2, r_eq]
      have h3 : 1 < l + l' :=
        lt_of_pow_lt_pow_left₀ 2 h2.le (by linarith only [sq_lt_sq' c1 c2, d0, d1, d2])
      have n0 : 0 ≤ (l + l') ^ 2 + (c + c') ^ 2 := by positivity
      have l0 : 0 < l := pos_of_mul_pos_left
        (by linarith only [mul_le_mul_of_nonneg_left (add_le_add d0 d1) h2.le, e, h3, c2,
          congrArg (· * (c + c')) e]) n0
      have l1 : 0 < l' := pos_of_mul_pos_left
        (by linarith only [mul_le_mul_of_nonneg_left (add_le_add d0 d2) h2.le, e, h3, c1,
          congrArg (· * (c + c')) e]) n0
      refine ⟨l0, l1, lt_of_mul_lt_mul_right ?_ h2.le, lt_of_mul_lt_mul_right ?_ h2.le⟩
      --> ⊢ -r * (l + l') < (p + c) * (l + l')
      · linarith only [e, mul_lt_mul_of_pos_right h0.1 l1, mul_lt_mul_of_pos_right h1.1 l0]
      --> ⊢ (p + c') * (l + l') < r * (l + l')
      · linarith only [e, mul_lt_mul_of_pos_right h0.2 l0, mul_lt_mul_of_pos_right h1.2 l1]
    intro h
    --> h : Hits (a + a') x
    obtain ⟨l0, l1, p0, p1⟩ := key e d0 d1 d2 h.src (crs_add ▸ h.tgt) (ell_add ▸ h.pos)
    --> l0 : 0 < ell a x.1;  l1 : 0 < ell a' x.1;  p0 : -r < x.2 + crs a x.1;  p1 : x.2 + crs a' x.1 < r
    refine ⟨h.1, h.2, h.3, not_lt.1 fun hc => ?_, not_lt.1 fun hc => ?_⟩
    --> hc : imp a x < r  ⊢ False
    · linarith only [l1, ell_add.ge.trans (h.first a (abs_lt.2 ⟨p0, hc⟩) l0)]
    --> hc : -r < imp a' x  ⊢ False
    · linarith only [l0, ell_add.ge.trans (h.first a' (abs_lt.2 ⟨hc, p1⟩) l1)]
  --> ⊢ |x.2| < r ∧ |imp (a + a') x| < r ∧ 0 < ell (a + a') x.1 ∧ r ≤ imp a x ∧ imp a' x ≤ -r → Hits (a + a') x
  · refine fun ⟨h0, h1, h2, h3, h4⟩ => ⟨h0, h1, h2, fun v hv hl => ?_⟩
    --> x✝ : |x.2| < r ∧ |imp (a + a') x| < r ∧ 0 < ell (a + a') x.1 ∧ r ≤ imp a x ∧ imp a' x ≤ -r
    --> h0 : |x.2| < r;  h1 : |imp (a + a') x| < r;  h2 : 0 < ell (a + a') x.1;  h3 : r ≤ imp a x
    --> h4 : imp a' x ≤ -r;  v : ℤ × ℤ;  hv : |imp v x| < r;  hl : 0 < ell v x.1
    --> ⊢ ell (a + a') x.1 ≤ ell v x.1
    rw [abs_lt] at h0 hv
    --> h0 : -r < x.2 ∧ x.2 < r;  hv : -r < imp v x ∧ imp v x < r
    rw [imp] at h3 h4 hv
    --> h3 : r ≤ x.2 + crs a x.1;  h4 : x.2 + crs a' x.1 ≤ -r
    --> hv : -r < x.2 + crs v x.1 ∧ x.2 + crs v x.1 < r
    have c0 : 0 ≤ crs a x.1 := by linarith only [h0.2, h3]
    have c1 : 0 ≤ -crs a' x.1 := by linarith only [h0.1, h4]
    have l0 : 0 ≤ ell a x.1 := by
      linarith only [mul_nonneg c0 d0, mul_nonneg c1 (zero_le_one.trans d1), congrArg (· * ell a x.1) e]
    have l1 : 0 ≤ ell a' x.1 := by
      linarith only [mul_nonneg c1 d0, mul_nonneg c0 (zero_le_one.trans d2), congrArg (· * ell a' x.1) e]
    have ec : crs v x.1 = det2 v a' * crs a x.1 + det2 a v * crs a' x.1 := by
      rw [det2_eq _ _ x.1, det2_eq _ _ x.1]; /-> ⊢ crs v x.1 = (crs v x.1 * ell a' x.1 - crs a' x.1 * ell v x.1) * crs a x.1 + (crs a x.1 * ell v x.1 - crs v x.1 * ell a x.1) * crs a' x.1 -/ linear_combination (-crs v x.1) * e
    have el : ell v x.1 = det2 v a' * ell a x.1 + det2 a v * ell a' x.1 := by
      rw [det2_eq _ _ x.1, det2_eq _ _ x.1]; /-> ⊢ ell v x.1 = (crs v x.1 * ell a' x.1 - crs a' x.1 * ell v x.1) * ell a x.1 + (crs a x.1 * ell v x.1 - crs v x.1 * ell a x.1) * ell a' x.1 -/ linear_combination (-ell v x.1) * e
    have split (i : ℤ) : (∀ {t : ℝ}, 0 ≤ t → i * t ≤ 0) ∨ ∀ {t : ℝ}, 0 ≤ t → t ≤ i * t :=
      (le_or_gt i 0).imp (fun h t ht => mul_nonpos_of_nonpos_of_nonneg (mod_cast h) ht)
        fun h t ht => le_mul_of_one_le_left ht (mod_cast h)
    rw [ell_add]
    --> ⊢ ell a x.1 + ell a' x.1 ≤ ell v x.1
    rcases split (det2 v a') with hi | hi <;> rcases split (det2 a v) with hj | hj
    --> hi : ∀ {t : ℝ}, 0 ≤ t → ↑(det2 v a') * t ≤ 0;  hj : ∀ {t : ℝ}, 0 ≤ t → ↑(det2 a v) * t ≤ 0
    · linarith only [hl, el, hi l0, hj l1]
    --> hi : ∀ {t : ℝ}, 0 ≤ t → ↑(det2 v a') * t ≤ 0;  hj : ∀ {t : ℝ}, 0 ≤ t → t ≤ ↑(det2 a v) * t
    · linarith only [hv.1, ec, h4, hi c0, hj c1]
    --> hi : ∀ {t : ℝ}, 0 ≤ t → t ≤ ↑(det2 v a') * t;  hj : ∀ {t : ℝ}, 0 ≤ t → ↑(det2 a v) * t ≤ 0
    · linarith only [hv.2, ec, h3, hi c0, hj c1]
    --> hi : ∀ {t : ℝ}, 0 ≤ t → t ≤ ↑(det2 v a') * t;  hj : ∀ {t : ℝ}, 0 ≤ t → t ≤ ↑(det2 a v) * t
    · linarith only [el, hi l0, hj l1]

/-- The jump `(n + 1, 1)`. -/
theorem hits_succ_one {n : ℤ} (hn : 0 ≤ n) : Hits (n + 1, 1) x ↔
    |x.2| < r ∧ |imp (n + 1, 1) x| < r ∧ 0 < ell (n + 1, 1) x.1 ∧ r ≤ imp (1, 0) x ∧ imp (n, 1) x ≤ -r :=
  hits_parents (by simp [add_comm]) (by simp [det2]) (by simpa [dot2])

theorem Symm.u_cases (g : Symm) : g.u = (1, 0) ∨ g.u = (0, 1) ∨ g.u = (-1, 0) ∨ g.u = (0, -1) := by
  have h := g.u_sq
  --> h : g.u.1 ^ 2 + g.u.2 ^ 2 = 1
  generalize g.u = u at h ⊢
  --> u : ℤ × ℤ;  h : u.1 ^ 2 + u.2 ^ 2 = 1  ⊢ u = (1, 0) ∨ u = (0, 1) ∨ u = (-1, 0) ∨ u = (0, -1)
  obtain ⟨i, j⟩ := u
  --> i j : ℤ;  h : (i, j).1 ^ 2 + (i, j).2 ^ 2 = 1
  --> ⊢ (i, j) = (1, 0) ∨ (i, j) = (0, 1) ∨ (i, j) = (-1, 0) ∨ (i, j) = (0, -1)
  obtain ⟨_, _⟩ := abs_le_of_sq_le_sq' (a := i) (by linarith only [h, sq_nonneg j]) zero_le_one
  --> left✝ : -1 ≤ i;  right✝ : i ≤ 1
  obtain ⟨_, _⟩ := abs_le_of_sq_le_sq' (a := j) (by linarith only [h, sq_nonneg i]) zero_le_one
  --> left✝ : -1 ≤ j;  right✝ : j ≤ 1
  revert h
  --> ⊢ (i, j).1 ^ 2 + (i, j).2 ^ 2 = 1 → (i, j) = (1, 0) ∨ (i, j) = (0, 1) ∨ (i, j) = (-1, 0) ∨ (i, j) = (0, -1)
  interval_cases i <;> interval_cases j <;> decide

theorem Symm.isJump_lat (g : Symm) : IsJump (g.lat m) ↔ IsJump m := by
  rcases g.u_cases with h | h | h | h <;> rcases g.s_eq with e | e <;> simp [IsJump, lat, h, e, or_comm]

/-- Every ray that leaves the disk hits another, and its jump is in the list. -/
theorem exists_hits (h : |x.2| < r) : ∃ m, IsJump m ∧ Hits m x := by
  have move (g : Symm) {x} (h : ∃ m, IsJump m ∧ Hits m (g.ray x)) : ∃ m, IsJump m ∧ Hits m x := by
    rw [g.lat_bijective.2.exists] at h
    --> h : ∃ x_1, IsJump (g.lat x_1) ∧ Hits (g.lat x_1) (g.ray x)
    simpa only [g.isJump_lat, g.hits_lat] using h
  have cs (g : Symm) (x : Ray) : (g.ray x).1.cos = _ := g.cos_ang x.1
  --> cs : ∀ (g : Symm) (x : Ray), (g.ray x).1.cos = ↑g.u.1 * x.1.cos - ↑g.s * ↑g.u.2 * x.1.sin
  have sn (g : Symm) (x : Ray) : (g.ray x).1.sin = _ := g.sin_ang x.1
  --> sn : ∀ (g : Symm) (x : Ray), (g.ray x).1.sin = ↑g.u.2 * x.1.cos + ↑g.s * ↑g.u.1 * x.1.sin
  wlog hs : 0 ≤ x.1.sin generalizing x
  --> this : ∀ {x : Ray}, |x.2| < r → 0 ≤ x.1.sin → ∃ m, IsJump m ∧ Hits m x;  hs : ¬0 ≤ x.1.sin
  · exact move .negY (this (by rwa [Symm.abs_ray_snd]) (by simpa [sn, Symm.negY] using le_of_not_ge hs))
  --> hs : 0 ≤ x.1.sin
  wlog hc : 0 ≤ x.1.cos generalizing x
  --> this : ∀ {x : Ray}, |x.2| < r → 0 ≤ x.1.sin → 0 ≤ x.1.cos → ∃ m, IsJump m ∧ Hits m x
  --> hc : ¬0 ≤ x.1.cos
  · exact move .negX (this (by rwa [Symm.abs_ray_snd]) (by simpa [sn, Symm.negX])
      (by simpa [cs, Symm.negX] using le_of_not_ge hc))
  --> hc : 0 ≤ x.1.cos
  wlog hsc : x.1.sin ≤ x.1.cos generalizing x
  --> this : ∀ {x : Ray}, |x.2| < r → 0 ≤ x.1.sin → 0 ≤ x.1.cos → x.1.sin ≤ x.1.cos → ∃ m, IsJump m ∧ Hits m x
  --> hsc : ¬x.1.sin ≤ x.1.cos
  · exact move .swap (this (by rwa [Symm.abs_ray_snd]) (by simpa [sn, Symm.swap])
      (by simpa [cs, Symm.swap]) (by simpa [sn, cs, Symm.swap] using le_of_not_ge hsc))
  --> hsc : x.1.sin ≤ x.1.cos
  clear move cs sn
  have sq := pow_le_pow_left₀ hs hsc 2
  --> sq : x.1.sin ^ 2 ≤ x.1.cos ^ 2
  have s1 : x.1.sin < 4 / 5 :=
    lt_of_pow_lt_pow_left₀ 2 (by norm_num) (by linarith only [sq, x.1.cos_sq_add_sin_sq])
  have c0 : 0 < x.1.cos := lt_of_pow_lt_pow_left₀ 2 hc (by linarith only [sq, x.1.cos_sq_add_sin_sq])
  obtain ⟨p0, p1⟩ := abs_lt.1 h
  --> p0 : -r < x.2;  p1 : x.2 < r
  have e0 : imp (1, 0) x = x.2 + x.1.sin := by simp [imp, crs]
  have e1 (n : ℤ) : imp (n, 1) x = x.2 + (n * x.1.sin - x.1.cos) := by simp [imp, crs]
  rcases lt_or_ge (imp (1, 0) x) r with h1 | h1
  --> h1 : imp (1, 0) x < r
  · exact ⟨(1, 0), .inl rfl, (hits_unit rfl).2
      ⟨h, abs_lt.2 ⟨by linarith only [e0, p0, hs], h1⟩, by simpa [ell]⟩⟩
  --> h1 : r ≤ imp (1, 0) x
  have s0 : 0 < x.1.sin := by linarith only [h1, e0, p1]
  rcases lt_or_ge (x.1.cos - r - x.2) 0 with h2 | h2
  --> h2 : x.1.cos - r - x.2 < 0
  · refine ⟨(0, 1), .inr rfl, (hits_unit rfl).2 ⟨h, ?_, by simpa [ell]⟩⟩
    --> ⊢ |imp (0, 1) x| < r
    rw [e1, Int.cast_zero]
    --> ⊢ |x.2 + (0 * x.1.sin - x.1.cos)| < r
    exact abs_lt.2 ⟨by linarith only [h2], by linarith only [p1, hc]⟩
  --> h2 : 0 ≤ x.1.cos - r - x.2
  obtain ⟨n, n0, n1, n2⟩ : ∃ n : ℤ, 0 ≤ n ∧ n * x.1.sin ≤ x.1.cos - r - x.2 ∧
      x.1.cos - r - x.2 < (n + 1) * x.1.sin :=
    ⟨_, Int.floor_nonneg.2 (div_nonneg h2 hs), (le_div_iff₀ s0).1 (Int.floor_le _),
      (div_lt_iff₀ s0).1 (Int.lt_floor_add_one _)⟩
  refine ⟨(n + 1, 1), .inr rfl, (hits_succ_one n0).2 ⟨h, ?_, ?_, h1, by linarith only [e1 n, n1]⟩⟩
  --> ⊢ |imp (n + 1, 1) x| < r
  · rw [e1, Int.cast_add, Int.cast_one]
    --> ⊢ |x.2 + ((↑n + 1) * x.1.sin - x.1.cos)| < r
    exact abs_lt.2 ⟨by linarith only [n2], by linarith only [n1, s1, r_eq]⟩
  --> ⊢ 0 < ell (n + 1, 1) x.1
  · dsimp only [ell]; /-> ⊢ 0 < ↑(n + 1) * x.1.cos + ↑1 * x.1.sin -/ positivity

theorem hits_jump (h : |x.2| < r) : Hits (jump x) x :=
  let ⟨_, _, hm⟩ := exists_hits h
  hm.jump_eq ▸ hm

theorem hits_iff_jump : Hits m x ↔ |x.2| < r ∧ jump x = m :=
  ⟨fun h => ⟨h.src, h.jump_eq⟩, fun h => h.2 ▸ hits_jump h.1⟩

theorem jump_of_le (h : r ≤ |x.2|) : jump x = 0 := dif_neg fun ⟨_, hm⟩ => hm.src.not_ge h

theorem Hits.isJump (h : Hits m x) : IsJump m :=
  let ⟨_, hj, hm⟩ := exists_hits h.src
  hm.unique h ▸ hj

theorem parR_add_parL (m : ℤ × ℤ) : parR m + parL m = m := add_sub_cancel _ _

theorem IsJump.parents (h : IsJump m) (h0 : m.1 * m.2 ≠ 0) :
    det2 (parR m) (parL m) = 1 ∧ 0 ≤ dot2 (parR m) (parL m) := by
  obtain ⟨i, j⟩ := m
  --> i j : ℤ;  h : IsJump (i, j);  h0 : (i, j).1 * (i, j).2 ≠ 0
  --> ⊢ det2 (parR (i, j)) (parL (i, j)) = 1 ∧ 0 ≤ dot2 (parR (i, j)) (parL (i, j))
  simp only [parL, parR, det2, dot2, Prod.fst_sub, Prod.snd_sub] at h0 ⊢
  --> h0 : i * j ≠ 0  ⊢ (long)
  by_cases hj : j.natAbs = 1
  --> hj : j.natAbs = 1  ⊢ (long)
  · rw [if_pos hj]
    --> ⊢ (if 0 < i * j then (j, 0) else (i + j, j)).1 * (j - (if 0 < i * j then (j, 0) else (i + j, j)).2) - (if 0 < i * j then (j, 0) else (i + j, j)).2 * (i - (if 0 < i * j then (j, 0) else (i + j, j)).1) = 1 ∧ 0 ≤ (if 0 < i * j then (j, 0) else (i + j, j)).1 * (i - (if 0 < i * j then (j, 0) else (i + j, j)).1) + (if 0 < i * j then (j, 0) else (i + j, j)).2 * (j - (if 0 < i * j then (j, 0) else (i + j, j)).2)
    obtain rfl | rfl : j = 1 ∨ j = -1 := by omega
    --> ⊢ (if 0 < i * 1 then (1, 0) else (i + 1, 1)).1 * (1 - (if 0 < i * 1 then (1, 0) else (i + 1, 1)).2) - (if 0 < i * 1 then (1, 0) else (i + 1, 1)).2 * (i - (if 0 < i * 1 then (1, 0) else (i + 1, 1)).1) = 1 ∧ 0 ≤ (if 0 < i * 1 then (1, 0) else (i + 1, 1)).1 * (i - (if 0 < i * 1 then (1, 0) else (i + 1, 1)).1) + (if 0 < i * 1 then (1, 0) else (i + 1, 1)).2 * (1 - (if 0 < i * 1 then (1, 0) else (i + 1, 1)).2)
    all_goals split <;> dsimp only <;> omega
  --> hj : ¬j.natAbs = 1  ⊢ (long)
  · rw [if_neg hj]
    --> ⊢ (if i * j < 0 then (0, -i) else (i, j - i)).1 * (j - (if i * j < 0 then (0, -i) else (i, j - i)).2) - (if i * j < 0 then (0, -i) else (i, j - i)).2 * (i - (if i * j < 0 then (0, -i) else (i, j - i)).1) = 1 ∧ 0 ≤ (if i * j < 0 then (0, -i) else (i, j - i)).1 * (i - (if i * j < 0 then (0, -i) else (i, j - i)).1) + (if i * j < 0 then (0, -i) else (i, j - i)).2 * (j - (if i * j < 0 then (0, -i) else (i, j - i)).2)
    obtain rfl | rfl : i = 1 ∨ i = -1 := Int.natAbs_eq_iff.1 (h.resolve_right hj)
    --> ⊢ (if 1 * j < 0 then (0, -1) else (1, j - 1)).1 * (j - (if 1 * j < 0 then (0, -1) else (1, j - 1)).2) - (if 1 * j < 0 then (0, -1) else (1, j - 1)).2 * (1 - (if 1 * j < 0 then (0, -1) else (1, j - 1)).1) = 1 ∧ 0 ≤ (if 1 * j < 0 then (0, -1) else (1, j - 1)).1 * (1 - (if 1 * j < 0 then (0, -1) else (1, j - 1)).1) + (if 1 * j < 0 then (0, -1) else (1, j - 1)).2 * (j - (if 1 * j < 0 then (0, -1) else (1, j - 1)).2)
    all_goals split <;> dsimp only <;> simp <;> omega

/-- The explicit form of `Hits`. -/
theorem hits_iff : Hits m x ↔ IsJump m ∧ |x.2| < r ∧ |imp m x| < r ∧ 0 < ell m x.1 ∧
    (m.1 * m.2 ≠ 0 → r ≤ imp (parR m) x ∧ imp (parL m) x ≤ -r) := by
  by_cases hj : IsJump m
  swap; /-> hj : ¬IsJump m -/ · exact iff_of_false (fun h => hj h.isJump) fun h => hj h.1
  --> hj : IsJump m
  rw [and_iff_right hj]
  --> ⊢ Hits m x ↔ …
  by_cases h0 : m.1 * m.2 = 0
  --> h0 : m.1 * m.2 = 0
  · simp only [h0, ne_eq, not_true, false_imp_iff, and_true]
    --> ⊢ Hits m x ↔ |x.2| < r ∧ |imp m x| < r ∧ 0 < ell m x.1
    apply hits_unit
    --> ⊢ dot2 m m = 1
    obtain h | h | h | h : m.1 = 1 ∨ m.1 = -1 ∨ m.2 = 1 ∨ m.2 = -1 := by unfold IsJump at hj; /-> hj : m.1.natAbs = 1 ∨ m.2.natAbs = 1 -/ omega
    all_goals simpa [dot2, h] using h0
  --> h0 : ¬m.1 * m.2 = 0
  · rw [imp_iff_right h0]
    --> ⊢ Hits m x ↔ |x.2| < r ∧ |imp m x| < r ∧ 0 < ell m x.1 ∧ r ≤ imp (parR m) x ∧ imp (parL m) x ≤ -r
    exact hits_parents (parR_add_parL m) (hj.parents h0).1 (hj.parents h0).2

theorem Generic.le_iff (h : Generic x) : r ≤ imp m x ↔ r < imp m x :=
  Ne.le_iff_lt fun e => h m (by rw [← e, abs_of_pos r_pos])

theorem Generic.le_neg_iff (h : Generic x) : imp m x ≤ -r ↔ imp m x < -r :=
  Ne.le_iff_lt fun e => h m (by rw [e, abs_neg, abs_of_pos r_pos])

/-- For a generic ray, and so almost everywhere, the miss constraints are strict. -/
theorem Generic.hits_iff (h : Generic x) : Hits m x ↔ IsJump m ∧ |x.2| < r ∧ |imp m x| < r ∧
    0 < ell m x.1 ∧ (m.1 * m.2 ≠ 0 → r < imp (parR m) x ∧ imp (parL m) x < -r) := by
  rw [L.hits_iff, h.le_iff, h.le_neg_iff]

theorem IsJump.exists_symm (h : IsJump m) : ∃ (g : Symm) (n : ℕ), g.lat (n, 1) = m := by
  obtain ⟨i, j⟩ := m
  --> i j : ℤ;  h : IsJump (i, j)  ⊢ ∃ g n, g.lat (↑n, 1) = (i, j)
  obtain rfl | rfl | rfl | rfl : j = 1 ∨ j = -1 ∨ i = 1 ∨ i = -1 := by unfold IsJump at h; /-> h : (i, j).1.natAbs = 1 ∨ (i, j).2.natAbs = 1 -/ omega
  --> ⊢ ∃ g n, g.lat (↑n, 1) = (i, 1)
  · obtain ⟨n, rfl | rfl⟩ := i.eq_nat_or_neg
    --> n : ℕ;  h : IsJump (↑n, 1)  ⊢ ∃ g n_1, g.lat (↑n_1, 1) = (↑n, 1)
    · exact ⟨{ u := (1, 0), s := 1, θ := 0 }, n, by simp [Symm.lat]⟩
    --> n : ℕ;  h : IsJump (-↑n, 1)  ⊢ ∃ g n_1, g.lat (↑n_1, 1) = (-↑n, 1)
    · exact ⟨.negX, n, by simp [Symm.lat, Symm.negX]⟩
  --> ⊢ ∃ g n, g.lat (↑n, 1) = (i, -1)
  · obtain ⟨n, rfl | rfl⟩ := i.eq_nat_or_neg
    --> n : ℕ;  h : IsJump (↑n, -1)  ⊢ ∃ g n_1, g.lat (↑n_1, 1) = (↑n, -1)
    · exact ⟨.negY, n, by simp [Symm.lat, Symm.negY]⟩
    --> n : ℕ;  h : IsJump (-↑n, -1)  ⊢ ∃ g n_1, g.lat (↑n_1, 1) = (-↑n, -1)
    · exact ⟨.half, n, by simp [Symm.lat, Symm.half]⟩
  --> ⊢ ∃ g n, g.lat (↑n, 1) = (1, j)
  · obtain ⟨n, rfl | rfl⟩ := j.eq_nat_or_neg
    --> n : ℕ;  h : IsJump (1, ↑n)  ⊢ ∃ g n_1, g.lat (↑n_1, 1) = (1, ↑n)
    · exact ⟨.swap, n, by simp [Symm.lat, Symm.swap]⟩
    --> n : ℕ;  h : IsJump (1, -↑n)  ⊢ ∃ g n_1, g.lat (↑n_1, 1) = (1, -↑n)
    · exact ⟨{ u := (0, -1), s := 1, θ := -(π / 2) }, n, by simp [Symm.lat]⟩
  --> ⊢ ∃ g n, g.lat (↑n, 1) = (-1, j)
  · obtain ⟨n, rfl | rfl⟩ := j.eq_nat_or_neg
    --> n : ℕ;  h : IsJump (-1, ↑n)  ⊢ ∃ g n_1, g.lat (↑n_1, 1) = (-1, ↑n)
    · exact ⟨.rot, n, by simp [Symm.lat, Symm.rot]⟩
    --> n : ℕ;  h : IsJump (-1, -↑n)  ⊢ ∃ g n_1, g.lat (↑n_1, 1) = (-1, -↑n)
    · exact ⟨{ u := (0, -1), s := -1, θ := -(π / 2) }, n, by simp [Symm.lat]⟩

/-! ## `T` and `rev` are bijections of `|p| < r` -/

theorem abs_T_lt (h : |x.2| < r) : |(T x).2| < r := (hits_jump h).tgt

theorem abs_iterate_T_lt (h : |x.2| < r) (k : ℕ) : |(T^[k] x).2| < r :=
  Function.Iterate.rec (fun x : Ray => |x.2| < r) h (fun _ => abs_T_lt) k

theorem abs_rev_lt (h : |x.2| < r) : |(rev x).2| < r := (hits_jump h).back.src

theorem rev_snd : (rev x).2 = -(T x).2 := rfl

theorem jump_rev : jump (rev x) = -jump x := by
  rcases lt_or_ge |x.2| r with h | h
  --> h : |x.2| < r
  · exact (hits_jump h).back.jump_eq
  --> h : r ≤ |x.2|
  · rw [rev, jump_of_le h, jump_of_le (by simpa [back]), neg_zero]

@[simp] theorem rev_rev : rev (rev x) = x := by rw [rev, jump_rev, rev, back_back]

theorem len_rev : len (rev x) = len x := by rw [len, jump_rev, rev, ell_neg_back, len]

theorem T_rev_T : T (rev (T x)) = rev x := by rw [T, jump_rev]; /-> ⊢ step (-jump (T x)) (rev (T x)) = rev x -/ exact step_back_step

theorem T_rev_snd : (T (rev x)).2 = -x.2 := by rw [← neg_eq_iff_eq_neg, ← rev_snd, rev_rev]

/-- The orbit of `rev (T^[n] x)` retraces flights `n, n - 1, …, 0` of the orbit of `x`. -/
theorem iterate_T_rev {j k n : ℕ} (h : j + k = n) : T^[j] (rev (T^[n] x)) = rev (T^[k] x) := by
  rw [← h, Function.iterate_add_apply]
  --> ⊢ T^[j] (rev (T^[j] (T^[k] x))) = rev (T^[k] x)
  clear h
  induction j with
  --> ⊢ T^[0] (rev (T^[0] (T^[k] x))) = rev (T^[k] x)
  | zero => rfl
  --> ih : T^[j] (rev (T^[j] (T^[k] x))) = rev (T^[k] x)
  --> ⊢ T^[j + 1] (rev (T^[j + 1] (T^[k] x))) = rev (T^[k] x)
  | succ j ih => rw [Function.iterate_succ_apply, Function.iterate_succ_apply', T_rev_T, ih]

theorem T_bijective : Function.Bijective T :=
  Function.bijective_iff_has_inverse.2 ⟨fun x => rev (T (rev x)), fun x => by simp [T_rev_T],
    fun x => by simp [T_rev_T]⟩

end L
end
end

section -- L.Found.Measure
/-! # The law `mu = dα dp / (4 π r)`, and its invariance under `T`, `rev` and `D4`. -/

set_option autoImplicit false
set_option maxHeartbeats 100000

noncomputable section

namespace L

open Real MeasureTheory Set
open scoped ENNReal

instance fact_two_pi_pos : Fact (0 < 2 * π) := ⟨two_pi_pos⟩

instance angleMeasureSpace : MeasureSpace Angle := AddCircle.measureSpace (2 * π)

instance angle_borelSpace : BorelSpace Angle := (inferInstance : BorelSpace (AddCircle (2 * π)))

instance angle_compactSpace : CompactSpace Angle := (inferInstance : CompactSpace (AddCircle (2 * π)))

instance angle_secondCountable : SecondCountableTopology Angle := inferInstance

instance angle_measurableAdd₂ : MeasurableAdd₂ Angle := inferInstance

instance angle_isAddHaarMeasure : (volume : Measure Angle).IsAddHaarMeasure :=
  (inferInstance : (volume : Measure (AddCircle (2 * π))).IsAddHaarMeasure)

instance angle_isFiniteMeasure : IsFiniteMeasure (volume : Measure Angle) := inferInstance

instance angle_isNegInvariant : (volume : Measure Angle).IsNegInvariant := inferInstance

theorem volume_angle : volume (univ : Set Angle) = .ofReal (2 * π) := AddCircle.measure_univ (2 * π)

theorem measurePreserving_angle_coe (t : ℝ) :
    MeasurePreserving ((↑) : ℝ → Angle) (volume.restrict (Ioc t (t + 2 * π))) volume :=
  AddCircle.measurePreserving_mk (2 * π) t

theorem lintegral_angle (t : ℝ) (f : Angle → ℝ≥0∞) : ∫⁻ α, f α = ∫⁻ a in Ioc t (t + 2 * π), f a :=
  (AddCircle.lintegral_preimage (2 * π) t f).symm

theorem integral_angle (t : ℝ) (f : Angle → ℝ) : ∫ α, f α = ∫ a in t..t + 2 * π, f a :=
  (AddCircle.intervalIntegral_preimage (2 * π) t f).symm

/-- The invariant law of collisions. -/
def mu : Measure Ray := ENNReal.ofReal (4 * π * r)⁻¹ • volume.restrict {x | |x.2| < r}

theorem mu_eq_prod : mu = ENNReal.ofReal (4 * π * r)⁻¹ • volume.prod (volume.restrict (Ioo (-r) r)) := by
  rw [← Measure.restrict_univ (μ := (volume : Measure Angle)), Measure.prod_restrict, univ_prod]
  --> ⊢ mu = ENNReal.ofReal (4 * π * r)⁻¹ • (volume.prod volume).restrict (Prod.snd ⁻¹' Ioo (-r) r)
  simp only [mu, abs_lt]
  --> ⊢ ENNReal.ofReal (4 * π * r)⁻¹ • volume.restrict {x | -r < x.2 ∧ x.2 < r} = …
  rfl

theorem four_pi_r_pos : 0 < 4 * π * r := mul_pos (by positivity) r_pos

instance isProbabilityMeasure_mu : IsProbabilityMeasure mu := by
  constructor
  --> ⊢ mu univ = 1
  rw [mu_eq_prod, Measure.smul_apply, ← univ_prod_univ, Measure.prod_prod, volume_angle,
    Measure.restrict_apply_univ, volume_Ioo, smul_eq_mul, ← ENNReal.ofReal_mul two_pi_pos.le,
    ← ENNReal.ofReal_mul (inv_pos.2 four_pi_r_pos).le, ENNReal.ofReal_eq_one,
    inv_mul_eq_one₀ four_pi_r_pos.ne']
  --> ⊢ 4 * π * r = 2 * π * (r - -r)
  ring

theorem lintegral_mu (f : Ray → ℝ≥0∞) :
    ∫⁻ x, f x ∂mu = .ofReal (4 * π * r)⁻¹ * ∫⁻ x in {x | |x.2| < r}, f x :=
  lintegral_smul_measure _ _

theorem lintegral_mu_eq (t : ℝ) {f : Ray → ℝ≥0∞} (hf : Measurable f) :
    ∫⁻ x, f x ∂mu = .ofReal (4 * π * r)⁻¹ * ∫⁻ p in Ioo (-r) r, ∫⁻ a in Ioc t (t + 2 * π), f (a, p) := by
  rw [mu_eq_prod, lintegral_smul_measure, lintegral_prod_symm' _ hf, smul_eq_mul]
  --> ⊢ ENNReal.ofReal (4 * π * r)⁻¹ * ∫⁻ (y : ℝ) in Ioo (-r) r, ∫⁻ (x : Angle), f (x, y) ∂volume = …
  simp only [lintegral_angle t]

theorem integrable_mu_iff {f : Ray → ℝ} :
    Integrable f mu ↔ Integrable f (volume.prod (volume.restrict (Ioo (-r) r))) := by
  rw [mu_eq_prod]
  --> ⊢ Integrable f (ENNReal.ofReal (4 * π * r)⁻¹ • volume.prod (volume.restrict (Ioo (-r) r))) ↔ …
  exact integrable_smul_measure (ENNReal.ofReal_pos.2 (inv_pos.2 four_pi_r_pos)).ne' ENNReal.ofReal_ne_top

theorem integral_mu (f : Ray → ℝ) :
    ∫ x, f x ∂mu = (∫ x, f x ∂volume.prod (volume.restrict (Ioo (-r) r))) / (4 * π * r) := by
  rw [mu_eq_prod, integral_smul_measure, ENNReal.toReal_ofReal (inv_pos.2 four_pi_r_pos).le,
    smul_eq_mul, inv_mul_eq_div]

theorem integral_Ioo_r (f : ℝ → ℝ) : ∫ p in Ioo (-r) r, f p = ∫ p in -r..r, f p := by
  rw [intervalIntegral.integral_of_le (neg_le_self r_pos.le), integral_Ioc_eq_integral_Ioo]

theorem integral_mu_eq (t : ℝ) {f : Ray → ℝ} (hf : Integrable f mu) :
    ∫ x, f x ∂mu = (∫ p in -r..r, ∫ a in t..t + 2 * π, f (a, p)) / (4 * π * r) := by
  rw [integral_mu, integral_prod_symm _ (integrable_mu_iff.1 hf)]
  --> ⊢ (∫ (y : ℝ) in Ioo (-r) r, ∫ (x : Angle), f (x, y)) / (4 * π * r) = …
  simp only [integral_angle t, integral_Ioo_r]

theorem integral_mu_eq' (t : ℝ) {f : Ray → ℝ} (hf : Integrable f mu) :
    ∫ x, f x ∂mu = (∫ a in t..t + 2 * π, ∫ p in -r..r, f (a, p)) / (4 * π * r) := by
  rw [integral_mu, integral_prod _ (integrable_mu_iff.1 hf)]
  --> ⊢ (∫ (x : Angle), ∫ (y : ℝ) in Ioo (-r) r, f (x, y)) / (4 * π * r) = …
  simp only [integral_angle t, integral_Ioo_r]

/-! ## Measurability -/

@[fun_prop] theorem continuous_ell (m : ℤ × ℤ) : Continuous (ell m) :=
  (continuous_const.mul Angle.continuous_cos).add (continuous_const.mul Angle.continuous_sin)

@[fun_prop] theorem continuous_crs (m : ℤ × ℤ) : Continuous (crs m) :=
  (continuous_const.mul Angle.continuous_sin).sub (continuous_const.mul Angle.continuous_cos)

@[fun_prop] theorem continuous_imp (m : ℤ × ℤ) : Continuous (imp m) :=
  continuous_snd.add (continuous_crs m).fst'

@[fun_prop] theorem continuous_betaOf : Continuous betaOf :=
  continuous_arccos.comp (continuous_id.div_const r)

@[fun_prop] theorem continuous_bOf : Continuous bOf := by unfold bOf; /-> ⊢ Continuous fun p => √(r ^ 2 - p ^ 2) / 2 -/ fun_prop

@[fun_prop] theorem continuous_step (m : ℤ × ℤ) : Continuous (step m) := by unfold step; /-> ⊢ Continuous fun x => (x.1 + ↑(2 * betaOf (imp m x)), imp m x) -/ fun_prop

@[fun_prop] theorem continuous_back (m : ℤ × ℤ) : Continuous (back m) := by unfold back; /-> ⊢ Continuous fun x => (x.1 + ↑π, -imp m x) -/ fun_prop

theorem measurableSet_abs_snd_lt : MeasurableSet {x : Ray | |x.2| < r} :=
  measurableSet_lt measurable_snd.abs measurable_const

@[fun_prop] theorem measurable_hits (m : ℤ × ℤ) : Measurable (Hits m) := by
  have h v := (continuous_imp v).measurable
  --> h : ∀ (v : ℤ × ℤ), Measurable (imp v)
  rw [show Hits m = _ from funext fun x => propext hits_iff]
  --> ⊢ Measurable fun x => IsJump m ∧ |x.2| < r ∧ |imp m x| < r ∧ 0 < ell m x.1 ∧ (m.1 * m.2 ≠ 0 → r ≤ imp (parR m) x ∧ imp (parL m) x ≤ -r)
  exact measurable_const.and <| (measurable_snd.abs.lt measurable_const).and <|
    ((h m).abs.lt measurable_const).and <| (measurable_const.lt (continuous_ell m).fst'.measurable).and <|
    measurable_const.imp <| (measurable_const.le' (h _)).and ((h _).le' measurable_const)

theorem measurableSet_hits (m : ℤ × ℤ) : MeasurableSet {x | Hits m x} := (measurable_hits m).setOf

@[fun_prop] theorem measurable_jump : Measurable jump := by
  refine measurable_to_countable' fun m => ?_
  --> m : ℤ × ℤ  ⊢ MeasurableSet (jump ⁻¹' {m})
  have : jump ⁻¹' {m} = {x | Hits m x} ∪ {_x | 0 = m} \ {x | |x.2| < r} := by
    ext x
    --> x : Ray  ⊢ x ∈ jump ⁻¹' {m} ↔ x ∈ {x | Hits m x} ∪ {_x | 0 = m} \ {x | |x.2| < r}
    rcases lt_or_ge |x.2| r with h | h
    --> h : |x.2| < r
    · simp [hits_iff_jump, h]
    --> h : r ≤ |x.2|
    · simp [hits_iff_jump, h.not_gt, jump_of_le h]
  exact this ▸ (measurableSet_hits m).union (.diff (.const _) measurableSet_abs_snd_lt)

theorem measurable_of_jump {β : Type*} [MeasurableSpace β] {f : ℤ × ℤ → Ray → β}
    (hf : ∀ m, Measurable (f m)) : Measurable fun x => f (jump x) x :=
  (measurable_from_prod_countable_right (f := fun q => f q.1 q.2) hf).comp
    (measurable_jump.prodMk measurable_id)

@[fun_prop] theorem measurable_T : Measurable T :=
  measurable_of_jump fun m => (continuous_step m).measurable

@[fun_prop] theorem measurable_rev : Measurable rev :=
  measurable_of_jump fun m => (continuous_back m).measurable

@[fun_prop] theorem measurable_len : Measurable len :=
  measurable_of_jump fun m => (continuous_ell m).fst'.measurable

/-! ## Invariance -/

theorem iUnion_hits : ⋃ m, {x | Hits m x} = {x | |x.2| < r} :=
  subset_antisymm (iUnion_subset fun _ _ => Hits.src) fun _ h => mem_iUnion.2 ⟨_, hits_jump h⟩

theorem pairwise_disjoint_hits : Pairwise (Function.onFun Disjoint fun m => {x | Hits m x}) :=
  fun _ _ h => disjoint_left.2 fun _ hu hv => h (Hits.unique hu hv)

theorem restrict_eq_sum_hits (ν : Measure Ray) :
    ν.restrict {x | |x.2| < r} = .sum fun m => ν.restrict {x | Hits m x} := by
  rw [← iUnion_hits, Measure.restrict_iUnion pairwise_disjoint_hits measurableSet_hits]

theorem volumePreserving_turn {f : ℝ → Angle} (hf : Measurable f) {g : ℝ → ℝ}
    (hg : MeasurePreserving g volume volume) :
    MeasurePreserving (fun x : Ray => (x.1 + f x.2, g x.2)) volume volume :=
  Measure.measurePreserving_swap.comp <| .comp (f := Prod.swap)
    (hg.skew_product (g := fun p α => α + f p) (measurable_snd.add (hf.comp measurable_fst))
      (.of_forall fun _ => map_add_right_eq_self _ _)) Measure.measurePreserving_swap

theorem volumePreserving_fly (m : ℤ × ℤ) :
    MeasurePreserving (fun x : Ray => (x.1, imp m x)) volume volume :=
  (MeasurePreserving.id volume).skew_product (g := fun α p => p + crs m α)
    (continuous_imp m).measurable (.of_forall fun _ => map_add_right_eq_self _ _)

theorem volumePreserving_step (m : ℤ × ℤ) : MeasurePreserving (step m) volume volume :=
  have h := volumePreserving_turn (f := fun p => ↑(2 * betaOf p))
    (Angle.continuous_coe.measurable.comp (continuous_betaOf.measurable.const_mul 2)) (.id _)
  (h.comp (volumePreserving_fly m) :)

theorem volumePreserving_back (m : ℤ × ℤ) : MeasurePreserving (back m) volume volume :=
  (volumePreserving_turn (f := fun _ => π) measurable_const (Measure.measurePreserving_neg _)).comp
    (volumePreserving_fly m)

theorem Symm.volumePreserving_ray (g : Symm) : MeasurePreserving g.ray volume volume := by
  refine .prod (f := g.ang) (g := fun p : ℝ => g.s * p) (μa := volume) (μc := volume) (μd := volume)
    ((measurePreserving_add_left volume (g.θ : Angle)).comp (f := (g.s • ·)) ?_) ?_
  --> ⊢ MeasurePreserving (fun x => g.s • x) volume volume
  all_goals
    rcases g.s_eq with h | h <;>
      simp only [h, one_smul, neg_smul, Int.cast_one, Int.cast_neg, neg_mul, one_mul]
    exacts [.id _, Measure.measurePreserving_neg _]

theorem measurePreserving_mu {f : Ray → Ray} (hf : MeasurePreserving f volume volume)
    (h : ∀ x, |(f x).2| = |x.2|) : MeasurePreserving f mu mu := by
  refine .smul_measure ?_ _
  --> ⊢ MeasurePreserving f (volume.restrict {x | |x.2| < r}) (volume.restrict {x | |x.2| < r})
  simpa only [preimage_ofPred_eq, h] using hf.restrict_preimage measurableSet_abs_snd_lt

theorem Symm.measurePreserving_ray (g : Symm) : MeasurePreserving g.ray mu mu :=
  measurePreserving_mu g.volumePreserving_ray fun _ => g.abs_ray_snd

theorem measurePreserving_rev : MeasurePreserving rev mu mu := by
  refine .smul_measure ⟨measurable_rev, ?_⟩ _
  --> ⊢ Measure.map rev (volume.restrict {x | |x.2| < r}) = volume.restrict {x | |x.2| < r}
  rw [restrict_eq_sum_hits, Measure.map_sum measurable_rev.aemeasurable]
  --> ⊢ (Measure.sum fun i => Measure.map rev (volume.restrict {x | Hits i x})) = Measure.sum fun m => volume.restrict {x | Hits m x}
  refine .trans (congrArg _ (funext fun m => ?_)) (Measure.sum_comp_equiv (.neg _) _)
  --> m : ℤ × ℤ
  --> ⊢ Measure.map rev (volume.restrict {x | Hits m x}) = ((fun m => volume.restrict {x | Hits m x}) ∘ ⇑(Equiv.neg (ℤ × ℤ))) m
  have := ((volumePreserving_back m).restrict_preimage (measurableSet_hits (-m))).map_eq
  --> this : Measure.map (back m) (volume.restrict (back m ⁻¹' {x | Hits (-m) x})) = volume.restrict {x | Hits (-m) x}
  simp only [preimage_ofPred_eq, hits_back] at this
  --> this : Measure.map (back m) (volume.restrict {a | Hits m a}) = volume.restrict {x | Hits (-m) x}
  exact (Measure.map_congr (ae_restrict_of_forall_mem (measurableSet_hits m) fun _ => Hits.rev_eq)).trans this

theorem measurePreserving_T : MeasurePreserving T mu mu := by
  have := volumePreserving_turn (f := fun p => ↑(2 * betaOf (-p)) - π)
    ((Angle.continuous_coe.measurable.comp
      ((continuous_betaOf.measurable.comp measurable_neg).const_mul 2)).sub_const _)
    (Measure.measurePreserving_neg _)
  --> this : MeasurePreserving (fun x => (x.1 + (↑(2 * betaOf (-x.2)) - ↑π), -x.2)) volume volume
  convert (measurePreserving_mu this fun _ => abs_neg _).comp measurePreserving_rev using 1
  --> ⊢ T = (fun x => (x.1 + (↑(2 * betaOf (-x.2)) - ↑π), -x.2)) ∘ rev
  funext x
  --> x : Ray  ⊢ T x = ((fun x => (x.1 + (↑(2 * betaOf (-x.2)) - ↑π), -x.2)) ∘ rev) x
  simp only [T, step, Function.comp, rev, back, neg_neg, add_add_sub_cancel]

theorem Symm.inv_ray_ray (g : Symm) (x : Ray) : g.inv.ray (g.ray x) = x := by
  rcases g.s_eq with h | h <;> simp [ray, ang, inv, h]

theorem Symm.ray_inv_ray (g : Symm) (x : Ray) : g.ray (g.inv.ray x) = x := by
  rcases g.s_eq with h | h <;> simp [ray, ang, inv, h]

theorem Symm.measurableEmbedding_ray (g : Symm) : MeasurableEmbedding g.ray :=
  MeasurableEquiv.measurableEmbedding ⟨⟨_, _, g.inv_ray_ray, g.ray_inv_ray⟩,
    g.volumePreserving_ray.1, g.inv.volumePreserving_ray.1⟩

theorem measurableEmbedding_rev : MeasurableEmbedding rev :=
  (MeasurableEquiv.ofInvolutive rev (fun _ => rev_rev) measurable_rev).measurableEmbedding

/-- `T` with its inverse. -/
def equivT : Ray ≃ᵐ Ray where
  toFun := T
  invFun x := rev (T (rev x))
  left_inv x := by simp only [T_rev_T, rev_rev]
  right_inv x := by simp only [T_rev_T, rev_rev]
  measurable_toFun := measurable_T
  measurable_invFun := measurable_rev.comp (measurable_T.comp measurable_rev)

theorem measurableEmbedding_iterate_T : ∀ k, MeasurableEmbedding T^[k]
  | 0 => .id
  | k + 1 => (measurableEmbedding_iterate_T k).comp equivT.measurableEmbedding

theorem integral_comp_iterate_T (f : Ray → ℝ) (k : ℕ) : ∫ x, f (T^[k] x) ∂mu = ∫ x, f x ∂mu :=
  (measurePreserving_T.iterate k).integral_comp (measurableEmbedding_iterate_T k) f

theorem lintegral_comp_iterate_T (f : Ray → ℝ≥0∞) (k : ℕ) : ∫⁻ x, f (T^[k] x) ∂mu = ∫⁻ x, f x ∂mu :=
  (measurePreserving_T.iterate k).lintegral_comp_emb (measurableEmbedding_iterate_T k) f

theorem integral_comp_rev (f : Ray → ℝ) : ∫ x, f (rev x) ∂mu = ∫ x, f x ∂mu :=
  measurePreserving_rev.integral_comp measurableEmbedding_rev f

theorem lintegral_comp_rev (f : Ray → ℝ≥0∞) : ∫⁻ x, f (rev x) ∂mu = ∫⁻ x, f x ∂mu :=
  measurePreserving_rev.lintegral_comp_emb measurableEmbedding_rev f

theorem Symm.integral_comp (g : Symm) (f : Ray → ℝ) : ∫ x, f (g.ray x) ∂mu = ∫ x, f x ∂mu :=
  g.measurePreserving_ray.integral_comp g.measurableEmbedding_ray f

theorem Symm.lintegral_comp (g : Symm) (f : Ray → ℝ≥0∞) : ∫⁻ x, f (g.ray x) ∂mu = ∫⁻ x, f x ∂mu :=
  g.measurePreserving_ray.lintegral_comp_emb g.measurableEmbedding_ray f

theorem integrable_comp_iterate_T {f : Ray → ℝ} (hf : Integrable f mu) (k : ℕ) :
    Integrable (fun x => f (T^[k] x)) mu :=
  (measurePreserving_T.iterate k).integrable_comp_of_integrable hf

/-! ## Almost every ray -/

theorem ae_abs_snd_lt : ∀ᵐ x ∂mu, |x.2| < r :=
  Measure.ae_smul_measure (ae_restrict_mem measurableSet_abs_snd_lt) _

theorem ae_volume_generic : ∀ᵐ x, Generic x := by
  have h : ∀ᵐ p : ℝ, |p| ≠ r := by
    filter_upwards [volume.ae_ne r, volume.ae_ne (-r)] with p h1 h2 h
    --> p : ℝ;  h1 : p ≠ r;  h2 : p ≠ -r;  h : |p| = r  ⊢ False
    exact ((abs_eq r_pos.le).1 h).elim h1 h2
  exact ae_all_iff.2 fun m =>
    (Measure.quasiMeasurePreserving_snd.comp (volumePreserving_fly m).quasiMeasurePreserving).ae h

theorem ae_generic : ∀ᵐ x ∂mu, ∀ k, Generic (T^[k] x) :=
  ae_all_iff.2 fun k => (measurePreserving_T.iterate k).quasiMeasurePreserving.ae
    (Measure.ae_smul_measure (ae_restrict_of_ae ae_volume_generic) _)

/-- An expectation splits according to the first jump. -/
theorem lintegral_mu_hits (f : ℤ × ℤ → Ray → ℝ≥0∞) :
    ∫⁻ x, f (jump x) x ∂mu = .ofReal (4 * π * r)⁻¹ * ∑' m, ∫⁻ x in {x | Hits m x}, f m x := by
  rw [lintegral_mu, restrict_eq_sum_hits, lintegral_sum_measure]
  --> ⊢ ENNReal.ofReal (4 * π * r)⁻¹ * ∑' (i : ℤ × ℤ), ∫⁻ (a : Ray) in {x | Hits i x}, f (jump a) a ∂volume = …
  exact congrArg _ (tsum_congr fun m => setLIntegral_congr_fun (measurableSet_hits m)
    fun x h => by rw [Hits.jump_eq h])

end L
end
end

section -- L.Found.Det
/-! # The tridiagonal determinants `D`, and the terms `F = log (1 + G)` of the series.

Flight `k` has projected jump `ℓ k`, and joins collisions `k` and `k + 1`.
The window `i n` is the `n` flights `i, …, i + n - 1`, with collisions `i, …, i + n`. -/

set_option autoImplicit false
set_option maxHeartbeats 100000

namespace L

open Finset

section Ring

variable {𝕜 𝕜' : Type*} [CommRing 𝕜] [CommRing 𝕜'] (ℓ b : ℕ → 𝕜) (i n : ℕ)

/-- The diagonal entry of flight `k`. -/
def dg (k : ℕ) : 𝕜 := ℓ k - b k - b (k + 1)

/-- The length of flight `k`. -/
def tau (k : ℕ) : 𝕜 := ℓ k - 2 * b k - 2 * b (k + 1)

/-- The determinant, on the `n` flights from `i`, of the matrix with diagonal `dg` and off-diagonal `b`. -/
def D : ℕ → 𝕜
  | 0 => 1
  | 1 => dg ℓ b i
  | n + 2 => dg ℓ b (i + n + 1) * D (n + 1) - b (i + n + 1) ^ 2 * D n

@[simp] theorem D_zero : D ℓ b i 0 = 1 := rfl

@[simp] theorem D_one : D ℓ b i 1 = dg ℓ b i := rfl

theorem D_right :
    D ℓ b i (n + 2) = dg ℓ b (i + n + 1) * D ℓ b i (n + 1) - b (i + n + 1) ^ 2 * D ℓ b i n := rfl

theorem D_left :
    D ℓ b i (n + 2) = dg ℓ b i * D ℓ b (i + 1) (n + 1) - b (i + 1) ^ 2 * D ℓ b (i + 2) n := by
  induction n using Nat.twoStepInduction with
  --> ⊢ D ℓ b i (0 + 2) = dg ℓ b i * D ℓ b (i + 1) (0 + 1) - b (i + 1) ^ 2 * D ℓ b (i + 2) 0
  | zero => simp only [D]; /-> ⊢ dg ℓ b (i + 0 + 1) * dg ℓ b i - b (i + 0 + 1) ^ 2 * 1 = dg ℓ b i * dg ℓ b (i + 1) - b (i + 1) ^ 2 * 1 -/ ring
  --> ⊢ D ℓ b i (1 + 2) = dg ℓ b i * D ℓ b (i + 1) (1 + 1) - b (i + 1) ^ 2 * D ℓ b (i + 2) 1
  | one => simp only [D]; /-> ⊢ dg ℓ b (i + 1 + 1) * (dg ℓ b (i + 0 + 1) * dg ℓ b i - b (i + 0 + 1) ^ 2 * 1) - b (i + 1 + 1) ^ 2 * dg ℓ b i = dg ℓ b i * (dg ℓ b (i + 1 + 0 + 1) * dg ℓ b (i + 1) - b (i + 1 + 0 + 1) ^ 2 * 1) - b (i + 1) ^ 2 * dg ℓ b (i + 2) -/ ring
  | more n h0 h1 =>
    --> h0 : D ℓ b i (n + 2) = dg ℓ b i * D ℓ b (i + 1) (n + 1) - b (i + 1) ^ 2 * D ℓ b (i + 2) n
    --> h1 : D ℓ b i (n + 1 + 2) = dg ℓ b i * D ℓ b (i + 1) (n + 1 + 1) - b (i + 1) ^ 2 * D ℓ b (i + 2) (n + 1)
    --> ⊢ D ℓ b i (n + 2 + 2) = dg ℓ b i * D ℓ b (i + 1) (n + 2 + 1) - b (i + 1) ^ 2 * D ℓ b (i + 2) (n + 2)
    rw [D_right, h0, h1, D_right ℓ b _ (n + 1), D_right ℓ b (i + 2),
      show i + 1 + (n + 1) = i + (n + 2) by omega, show i + 2 + n = i + (n + 2) by omega]
    ring

/-- The Desnanot-Jacobi identity. -/
theorem D_cross : D ℓ b i (n + 1) * D ℓ b (i + 1) (n + 1) =
    D ℓ b i (n + 2) * D ℓ b (i + 1) n + (∏ k ∈ range (n + 1), b (i + k + 1)) ^ 2 := by
  induction n with
  --> ⊢ D ℓ b i (0 + 1) * D ℓ b (i + 1) (0 + 1) = D ℓ b i (0 + 2) * D ℓ b (i + 1) 0 + (∏ k ∈ range (0 + 1), b (i + k + 1)) ^ 2
  | zero => simp only [D, zero_add, prod_range_one]; /-> ⊢ dg ℓ b i * dg ℓ b (i + 1) = (dg ℓ b (i + 0 + 1) * dg ℓ b i - b (i + 0 + 1) ^ 2 * 1) * 1 + b (i + 0 + 1) ^ 2 -/ ring
  | succ n ih =>
    --> ih : D ℓ b i (n + 1) * D ℓ b (i + 1) (n + 1) = D ℓ b i (n + 2) * D ℓ b (i + 1) n + (∏ k ∈ range (n + 1), b (i + k + 1)) ^ 2
    --> ⊢ D ℓ b i (n + 1 + 1) * D ℓ b (i + 1) (n + 1 + 1) = D ℓ b i (n + 1 + 2) * D ℓ b (i + 1) (n + 1) + (∏ k ∈ range (n + 1 + 1), b (i + k + 1)) ^ 2
    rw [prod_range_succ, D_right ℓ b i (n + 1), D_right ℓ b (i + 1), show i + 1 + n = i + (n + 1) by omega]
    --> ⊢ D ℓ b i (n + 1 + 1) * (dg ℓ b (i + (n + 1) + 1) * D ℓ b (i + 1) (n + 1) - b (i + (n + 1) + 1) ^ 2 * D ℓ b (i + 1) n) = (dg ℓ b (i + (n + 1) + 1) * D ℓ b i (n + 1 + 1) - b (i + (n + 1) + 1) ^ 2 * D ℓ b i (n + 1)) * D ℓ b (i + 1) (n + 1) + ((∏ x ∈ range (n + 1), b (i + x + 1)) * b (i + (n + 1) + 1)) ^ 2
    linear_combination b (i + (n + 1) + 1) ^ 2 * ih

theorem map_D (f : 𝕜 →+* 𝕜') : f (D ℓ b i n) = D (fun k => f (ℓ k)) (fun k => f (b k)) i n := by
  induction n using Nat.twoStepInduction <;> simp only [D, dg, map_one, map_sub, map_mul, map_pow, *]

variable {ℓ b i n} {ℓ' b' : ℕ → 𝕜} {j : ℕ}

/-- `D` depends only on its window. -/
theorem D_congr (hℓ : ∀ k < n, ℓ (i + k) = ℓ' (j + k)) (hb : ∀ k ≤ n, b (i + k) = b' (j + k)) :
    D ℓ b i n = D ℓ' b' j n := by
  have hd (k) (h : k < n) : dg ℓ b (i + k) = dg ℓ' b' (j + k) := by
    rw [dg, hℓ k h, hb k h.le, add_assoc, hb _ h]; /-> ⊢ ℓ' (j + k) - b' (j + k) - b' (j + k.succ) = dg ℓ' b' (j + k) -/ rfl
  suffices ∀ k ≤ n, D ℓ b i k = D ℓ' b' j k from this n le_rfl
  intro k h
  --> k : ℕ;  h : k ≤ n
  induction k using Nat.twoStepInduction with
  --> h : 0 ≤ n  ⊢ D ℓ b i 0 = D ℓ' b' j 0
  | zero => rfl
  --> h : 1 ≤ n  ⊢ D ℓ b i 1 = D ℓ' b' j 1
  | one => exact hd 0 h
  --> h0 : k ≤ n → D ℓ b i k = D ℓ' b' j k;  h1 : k + 1 ≤ n → D ℓ b i (k + 1) = D ℓ' b' j (k + 1)
  --> h : k + 2 ≤ n  ⊢ D ℓ b i (k + 2) = D ℓ' b' j (k + 2)
  | more k h0 h1 => rw [D_right, h0 (by omega), h1 (by omega), add_assoc, hd _ h, hb _ (by omega)]; /-> ⊢ dg ℓ' b' (j + (k + 1)) * D ℓ' b' j (k + 1) - b' (j + (k + 1)) ^ 2 * D ℓ' b' j k = D ℓ' b' j (k + 2) -/ rfl

/-- `D` is unchanged when its window is reversed. -/
theorem D_reverse (hℓ : ∀ k k', i ≤ k → j ≤ k' → k + k' + 1 = i + j + n → ℓ k = ℓ' k')
    (hb : ∀ k k', i ≤ k → j ≤ k' → k + k' = i + j + n → b k = b' k') : D ℓ b i n = D ℓ' b' j n := by
  induction n using Nat.twoStepInduction generalizing j with
  --> hℓ : ∀ (k k' : ℕ), i ≤ k → j ≤ k' → k + k' + 1 = i + j + 0 → ℓ k = ℓ' k'
  --> hb : ∀ (k k' : ℕ), i ≤ k → j ≤ k' → k + k' = i + j + 0 → b k = b' k'  ⊢ D ℓ b i 0 = D ℓ' b' j 0
  | zero => rfl
  --> hℓ : ∀ (k k' : ℕ), i ≤ k → j ≤ k' → k + k' + 1 = i + j + 1 → ℓ k = ℓ' k'
  --> hb : ∀ (k k' : ℕ), i ≤ k → j ≤ k' → k + k' = i + j + 1 → b k = b' k'  ⊢ D ℓ b i 1 = D ℓ' b' j 1
  | one => rw [D_one, D_one, dg, dg, hℓ _ j, hb _ (j + 1), hb _ j, sub_right_comm] <;> omega
  | more n h0 h1 =>
    --> h0 : ∀ {j : ℕ}, (∀ (k k' : ℕ), i ≤ k → j ≤ k' → k + k' + 1 = i + j + n → ℓ k = ℓ' k') → (∀ (k k' : ℕ), i ≤ k → j ≤ k' → k + k' = i + j + n → b k = b' k') → D ℓ b i n = D ℓ' b' j n
    --> h1 : ∀ {j : ℕ}, (∀ (k k' : ℕ), i ≤ k → j ≤ k' → k + k' + 1 = i + j + (n + 1) → ℓ k = ℓ' k') → (∀ (k k' : ℕ), i ≤ k → j ≤ k' → k + k' = i + j + (n + 1) → b k = b' k') → D ℓ b i (n + 1) = D ℓ' b' j (n + 1)
    --> hℓ : ∀ (k k' : ℕ), i ≤ k → j ≤ k' → k + k' + 1 = i + j + (n + 2) → ℓ k = ℓ' k'
    --> hb : ∀ (k k' : ℕ), i ≤ k → j ≤ k' → k + k' = i + j + (n + 2) → b k = b' k'
    --> ⊢ D ℓ b i (n + 2) = D ℓ' b' j (n + 2)
    rw [D_right, D_left, dg, dg, hℓ _ j, hb _ (j + 1), hb _ j, sub_right_comm, @h0 (j + 2), @h1 (j + 1)]
    --> ⊢ ∀ (k k' : ℕ), i ≤ k → j + 1 ≤ k' → k + k' + 1 = i + (j + 1) + (n + 1) → ℓ k = ℓ' k'
    iterate 2
      · intros; apply hℓ <;> omega
      · intros; apply hb <;> omega
    --> ⊢ i ≤ i + n + 1 + 1
    all_goals omega

@[fun_prop] theorem measurable_D {X : Type*} [MeasurableSpace X] {ℓ b : X → ℕ → ℝ} (hℓ : Measurable ℓ)
    (hb : Measurable b) (i n : ℕ) : Measurable fun x => D (ℓ x) (b x) i n := by
  have hd k : Measurable fun x => dg (ℓ x) (b x) k := (hℓ.eval.sub hb.eval).sub hb.eval
  induction n using Nat.twoStepInduction with
  --> ⊢ Measurable fun x => D (ℓ x) (b x) i 0
  | zero => exact measurable_const
  --> ⊢ Measurable fun x => D (ℓ x) (b x) i 1
  | one => exact hd i
  --> h0 : Measurable fun x => D (ℓ x) (b x) i n;  h1 : Measurable fun x => D (ℓ x) (b x) i (n + 1)
  --> ⊢ Measurable fun x => D (ℓ x) (b x) i (n + 2)
  | more n h0 h1 => exact ((hd _).mul h1).sub ((hb.eval.pow_const 2).mul h0)

end Ring

section Field

variable {𝕜 𝕜' : Type*} [Field 𝕜] [Field 𝕜'] (ℓ b : ℕ → 𝕜) (i n : ℕ)

/-- `F = log (1 + G)`. It is `0` for windows of fewer than two flights. -/
def G : ℕ → 𝕜
  | 0 | 1 => 0
  | n + 2 => (∏ k ∈ range (n + 1), b (i + k + 1)) ^ 2 / (D ℓ b i (n + 2) * D ℓ b (i + 1) n)

@[simp] theorem G_zero : G ℓ b i 0 = 0 := rfl

@[simp] theorem G_one : G ℓ b i 1 = 0 := rfl

theorem G_add_two : G ℓ b i (n + 2) =
    (∏ k ∈ range (n + 1), b (i + k + 1)) ^ 2 / (D ℓ b i (n + 2) * D ℓ b (i + 1) n) := rfl

/-- The pivot of flight `i + n`, when the elimination starts from flight `i`. -/
def piv : 𝕜 := D ℓ b i (n + 1) / D ℓ b i n

@[simp] theorem piv_zero : piv ℓ b i 0 = dg ℓ b i := div_one _

theorem map_G (f : 𝕜 →+* 𝕜') : f (G ℓ b i n) = G (fun k => f (ℓ k)) (fun k => f (b k)) i n := by
  rcases n with _ | _ | n <;> simp only [G, map_zero, map_div₀, map_mul, map_pow, map_prod, map_D]

@[norm_cast] theorem ofReal_D (ℓ b : ℕ → ℝ) (i n : ℕ) :
    ((D ℓ b i n : ℝ) : ℂ) = D (fun k => (ℓ k : ℂ)) (fun k => b k) i n := map_D ℓ b i n Complex.ofRealHom

@[norm_cast] theorem ofReal_G (ℓ b : ℕ → ℝ) (i n : ℕ) :
    ((G ℓ b i n : ℝ) : ℂ) = G (fun k => (ℓ k : ℂ)) (fun k => b k) i n := map_G ℓ b i n Complex.ofRealHom

variable {ℓ b i n} {ℓ' b' : ℕ → 𝕜} {j : ℕ}

theorem piv_succ (h : D ℓ b i (n + 1) ≠ 0) :
    piv ℓ b i (n + 1) = dg ℓ b (i + n + 1) - b (i + n + 1) ^ 2 / piv ℓ b i n := by
  rw [piv, D_right, sub_div, mul_div_cancel_right₀ _ h, piv, div_div_eq_mul_div]

theorem one_add_G (h0 : D ℓ b i (n + 2) ≠ 0) (h1 : D ℓ b (i + 1) n ≠ 0) : 1 + G ℓ b i (n + 2) =
    D ℓ b i (n + 1) * D ℓ b (i + 1) (n + 1) / (D ℓ b i (n + 2) * D ℓ b (i + 1) n) := by
  rw [G_add_two, one_add_div (mul_ne_zero h0 h1), D_cross]

/-- One more flight on the right. -/
theorem G_right (h0 : D ℓ b i (n + 2) ≠ 0) (h1 : D ℓ b (i + 1) n ≠ 0) (h2 : D ℓ b i (n + 1) ≠ 0) :
    G ℓ b i (n + 3) = b (i + n + 2) ^ 2 * D ℓ b i (n + 1) / D ℓ b i (n + 3) *
      (G ℓ b i (n + 2) / (1 + G ℓ b i (n + 2))) := by
  rw [one_add_G h0 h1, G_add_two, G_add_two, div_div_div_cancel_right₀ (mul_ne_zero h0 h1),
    prod_range_succ _ (n + 1), ← mul_div_mul_left _ _ h2, show i + (n + 1) + 1 = i + n + 2 from rfl]
  --> ⊢ D ℓ b i (n + 1) * ((∏ x ∈ range (n + 1), b (i + x + 1)) * b (i + n + 2)) ^ 2 / (D ℓ b i (n + 1) * (D ℓ b i (n + 1 + 2) * D ℓ b (i + 1) (n + 1))) = … * ((∏ k ∈ range (n + 1), b (i + k + 1)) ^ 2 / (D ℓ b i (n + 1) * D ℓ b (i + 1) (n + 1)))
  ring

theorem G_congr (hℓ : ∀ k < n, ℓ (i + k) = ℓ' (j + k)) (hb : ∀ k ≤ n, b (i + k) = b' (j + k)) :
    G ℓ b i n = G ℓ' b' j n := by
  rcases n with _ | _ | n
  --> hℓ : ∀ k < 0, ℓ (i + k) = ℓ' (j + k);  hb : ∀ k ≤ 0, b (i + k) = b' (j + k)
  --> ⊢ G ℓ b i 0 = G ℓ' b' j 0
  · rfl
  --> hℓ : ∀ k < 0 + 1, ℓ (i + k) = ℓ' (j + k);  hb : ∀ k ≤ 0 + 1, b (i + k) = b' (j + k)
  --> ⊢ G ℓ b i (0 + 1) = G ℓ' b' j (0 + 1)
  · rfl
  --> hℓ : ∀ k < n + 1 + 1, ℓ (i + k) = ℓ' (j + k);  hb : ∀ k ≤ n + 1 + 1, b (i + k) = b' (j + k)
  --> ⊢ G ℓ b i (n + 1 + 1) = G ℓ' b' j (n + 1 + 1)
  refine congrArg₂ (· ^ 2 / ·) (prod_congr rfl fun k h => hb (k + 1) (by rw [mem_range] at h; /-> k : ℕ;  h : k < n + 1  ⊢ k + 1 ≤ n + 1 + 1 -/ omega))
    (congrArg₂ _ (D_congr hℓ hb) (D_congr (fun k h => ?_) fun k h => ?_))
  --> k : ℕ;  h : k < n  ⊢ ℓ (i + 1 + k) = ℓ' (j + 1 + k)
  · rw [add_assoc, add_assoc, hℓ _ (by omega)]
  --> k : ℕ;  h : k ≤ n  ⊢ b (i + 1 + k) = b' (j + 1 + k)
  · rw [add_assoc, add_assoc, hb _ (by omega)]

theorem G_reverse (hℓ : ∀ k k', i ≤ k → j ≤ k' → k + k' + 1 = i + j + n → ℓ k = ℓ' k')
    (hb : ∀ k k', i ≤ k → j ≤ k' → k + k' = i + j + n → b k = b' k') : G ℓ b i n = G ℓ' b' j n := by
  rcases n with _ | _ | n
  --> hℓ : ∀ (k k' : ℕ), i ≤ k → j ≤ k' → k + k' + 1 = i + j + 0 → ℓ k = ℓ' k'
  --> hb : ∀ (k k' : ℕ), i ≤ k → j ≤ k' → k + k' = i + j + 0 → b k = b' k'  ⊢ G ℓ b i 0 = G ℓ' b' j 0
  · rfl
  --> hℓ : ∀ (k k' : ℕ), i ≤ k → j ≤ k' → k + k' + 1 = i + j + (0 + 1) → ℓ k = ℓ' k'
  --> hb : ∀ (k k' : ℕ), i ≤ k → j ≤ k' → k + k' = i + j + (0 + 1) → b k = b' k'
  --> ⊢ G ℓ b i (0 + 1) = G ℓ' b' j (0 + 1)
  · rfl
  --> hℓ : ∀ (k k' : ℕ), i ≤ k → j ≤ k' → k + k' + 1 = i + j + (n + 1 + 1) → ℓ k = ℓ' k'
  --> hb : ∀ (k k' : ℕ), i ≤ k → j ≤ k' → k + k' = i + j + (n + 1 + 1) → b k = b' k'
  --> ⊢ G ℓ b i (n + 1 + 1) = G ℓ' b' j (n + 1 + 1)
  refine congrArg₂ (· ^ 2 / ·) ((prod_congr rfl fun k h => ?_).trans (prod_range_reflect _ _))
    (congrArg₂ _ (D_reverse hℓ hb) (D_reverse ?_ ?_))
  --> k : ℕ;  h : k ∈ range (n + 1)  ⊢ b (i + k + 1) = b' (j + (n + 1 - 1 - k) + 1)
  · rw [mem_range] at h; /-> h : k < n + 1 -/ apply hb <;> omega
  --> ⊢ ∀ (k k' : ℕ), i + 1 ≤ k → j + 1 ≤ k' → k + k' + 1 = i + 1 + (j + 1) + n → ℓ k = ℓ' k'
  · intros; /-> a✝² : i + 1 ≤ k✝;  a✝¹ : j + 1 ≤ k'✝;  a✝ : k✝ + k'✝ + 1 = i + 1 + (j + 1) + n  ⊢ ℓ k✝ = ℓ' k'✝ -/ apply hℓ <;> omega
  --> ⊢ ∀ (k k' : ℕ), i + 1 ≤ k → j + 1 ≤ k' → k + k' = i + 1 + (j + 1) + n → b k = b' k'
  · intros; /-> a✝² : i + 1 ≤ k✝;  a✝¹ : j + 1 ≤ k'✝;  a✝ : k✝ + k'✝ = i + 1 + (j + 1) + n  ⊢ b k✝ = b' k'✝ -/ apply hb <;> omega

end Field

/-! ## Real sequences -/

/-- The term of the series that belongs to the `n` flights from `i`. It is `0` for `n < 2`. -/
noncomputable def F (ℓ b : ℕ → ℝ) (i n : ℕ) : ℝ := Real.log (1 + G ℓ b i n)

/-- Diagonal dominance on a window. It allows `b < 0`. Every true orbit has it, by `Tame.of_tau`. -/
def Tame (ℓ b : ℕ → ℝ) (i n : ℕ) : Prop := ∀ k, i ≤ k → k < i + n →
  |b k| ≤ 1 / 5 ∧ |b (k + 1)| ≤ 1 / 5 ∧ 1 / 5 + |b k| + |b (k + 1)| ≤ dg ℓ b k

/-- `F` shrinks by this factor when its window grows across collision `k + 1`, in either direction.
For `b ≥ 0` it is `b² / (τ τ' + b (τ + τ'))`, by `damp_eq`. -/
noncomputable def damp (ℓ b : ℕ → ℝ) (k : ℕ) : ℝ :=
  b (k + 1) ^ 2 / ((dg ℓ b k - |b k|) * (dg ℓ b (k + 1) - |b (k + 2)|) - b (k + 1) ^ 2)

variable {ℓ b ℓ' b' : ℕ → ℝ} {i j k n : ℕ}

@[simp] theorem F_zero : F ℓ b i 0 = 0 := by simp [F]

@[simp] theorem F_one : F ℓ b i 1 = 0 := by simp [F]

theorem F_congr (hℓ : ∀ k < n, ℓ (i + k) = ℓ' (j + k)) (hb : ∀ k ≤ n, b (i + k) = b' (j + k)) :
    F ℓ b i n = F ℓ' b' j n := by rw [F, F, G_congr hℓ hb]

theorem F_reverse (hℓ : ∀ k k', i ≤ k → j ≤ k' → k + k' + 1 = i + j + n → ℓ k = ℓ' k')
    (hb : ∀ k k', i ≤ k → j ≤ k' → k + k' = i + j + n → b k = b' k') : F ℓ b i n = F ℓ' b' j n := by
  rw [F, F, G_reverse hℓ hb]

@[fun_prop] theorem measurable_F {X : Type*} [MeasurableSpace X] {ℓ b : X → ℕ → ℝ} (hℓ : Measurable ℓ)
    (hb : Measurable b) (i n : ℕ) : Measurable fun x => F (ℓ x) (b x) i n := by
  refine (Measurable.const_add ?_ 1).log
  --> ⊢ Measurable fun x => G (ℓ x) (b x) i n
  rcases n with _ | _ | n
  --> ⊢ Measurable fun x => G (ℓ x) (b x) i 0
  · exact measurable_const
  --> ⊢ Measurable fun x => G (ℓ x) (b x) i (0 + 1)
  · exact measurable_const
  --> ⊢ Measurable fun x => G (ℓ x) (b x) i (n + 1 + 1)
  · exact ((Finset.measurable_prod _ fun _ _ => hb.eval).pow_const 2).div
      ((measurable_D hℓ hb _ _).mul (measurable_D hℓ hb _ _))

theorem damp_eq (h0 : 0 ≤ b k) (h2 : 0 ≤ b (k + 2)) : damp ℓ b k =
    b (k + 1) ^ 2 / (tau ℓ b k * tau ℓ b (k + 1) + b (k + 1) * (tau ℓ b k + tau ℓ b (k + 1))) := by
  rw [damp, abs_of_nonneg h0, abs_of_nonneg h2, dg, dg, tau, tau]
  --> ⊢ b (k + 1) ^ 2 / ((ℓ k - b k - b (k + 1) - b k) * (ℓ (k + 1) - b (k + 1) - b (k + 1 + 1) - b (k + 2)) - b (k + 1) ^ 2) = b (k + 1) ^ 2 / ((ℓ k - 2 * b k - 2 * b (k + 1)) * (ℓ (k + 1) - 2 * b (k + 1) - 2 * b (k + 1 + 1)) + b (k + 1) * (ℓ k - 2 * b k - 2 * b (k + 1) + (ℓ (k + 1) - 2 * b (k + 1) - 2 * b (k + 1 + 1))))
  exact congrArg _ (by ring)

namespace Tame

theorem of_tau (hb : ∀ k, i ≤ k → k ≤ i + n → 0 ≤ b k ∧ b k ≤ 1 / 5)
    (hτ : ∀ k, i ≤ k → k < i + n → 1 / 5 ≤ tau ℓ b k) : Tame ℓ b i n := fun k h0 h1 => by
  --> ⊢ |b k| ≤ 1 / 5 ∧ |b (k + 1)| ≤ 1 / 5 ∧ 1 / 5 + |b k| + |b (k + 1)| ≤ dg ℓ b k
  have b0 := hb k h0 h1.le
  --> b0 : 0 ≤ b k ∧ b k ≤ 1 / 5
  have b1 := hb (k + 1) (by omega) h1
  --> b1 : 0 ≤ b (k + 1) ∧ b (k + 1) ≤ 1 / 5
  have t := hτ k h0 h1
  --> t : 1 / 5 ≤ tau ℓ b k
  rw [abs_of_nonneg b0.1, abs_of_nonneg b1.1, dg]
  --> ⊢ b k ≤ 1 / 5 ∧ b (k + 1) ≤ 1 / 5 ∧ 1 / 5 + b k + b (k + 1) ≤ ℓ k - b k - b (k + 1)
  rw [tau] at t
  --> t : 1 / 5 ≤ ℓ k - 2 * b k - 2 * b (k + 1)
  exact ⟨b0.2, b1.2, by linarith only [t]⟩

theorem mono (h : Tame ℓ b i n) (j k : ℕ) (hjk : i ≤ j ∧ j + k ≤ i + n := by omega) : Tame ℓ b j k :=
  fun l h0 h1 => h l (hjk.1.trans h0) (h1.trans_le hjk.2)

theorem reverse (h : Tame ℓ b i n) (hℓ : ∀ k k', i ≤ k → j ≤ k' → k + k' + 1 = i + j + n → ℓ k = ℓ' k')
    (hb : ∀ k k', i ≤ k → j ≤ k' → k + k' = i + j + n → b k = b' k') : Tame ℓ' b' j n := fun k h0 h1 => by
  --> ⊢ |b' k| ≤ 1 / 5 ∧ |b' (k + 1)| ≤ 1 / 5 ∧ 1 / 5 + |b' k| + |b' (k + 1)| ≤ dg ℓ' b' k
  obtain ⟨l, h2, h3⟩ : ∃ l, i ≤ l ∧ l + k + 1 = i + j + n := ⟨i + j + n - (k + 1), by omega⟩
  have := h l h2 (by omega)
  --> this : |b l| ≤ 1 / 5 ∧ |b (l + 1)| ≤ 1 / 5 ∧ 1 / 5 + |b l| + |b (l + 1)| ≤ dg ℓ b l
  rw [dg, hℓ l k h2 h0 h3, hb l (k + 1) h2 (by omega) h3, hb _ k (by omega) h0 (by omega),
    sub_right_comm, add_right_comm] at this
  --> this : |b' (k + 1)| ≤ 1 / 5 ∧ |b' k| ≤ 1 / 5 ∧ 1 / 5 + |b' k| + |b' (k + 1)| ≤ ℓ' k - b' k - b' (k + 1)
  exact and_left_comm.1 this

theorem piv_bounds (h : Tame ℓ b i (n + 1)) : 0 < D ℓ b i (n + 1) ∧
    dg ℓ b (i + n) - |b (i + n)| ≤ piv ℓ b i n ∧ piv ℓ b i n ≤ dg ℓ b (i + n) := by
  have pos {k} (hk : k ≤ n) : |b (i + k + 1)| < dg ℓ b (i + k) - |b (i + k)| := by
    linarith only [(h (i + k) (by omega) (by omega)).2.2]
  clear h
  induction n with
  | zero =>
    --> pos : ∀ {k : ℕ}, k ≤ 0 → |b (i + k + 1)| < dg ℓ b (i + k) - |b (i + k)|
    --> ⊢ 0 < D ℓ b i (0 + 1) ∧ dg ℓ b (i + 0) - |b (i + 0)| ≤ piv ℓ b i 0 ∧ piv ℓ b i 0 ≤ dg ℓ b (i + 0)
    have := sub_le_self (dg ℓ b i) (abs_nonneg (b i))
    --> this : dg ℓ b i - |b i| ≤ dg ℓ b i
    rw [piv_zero]
    --> ⊢ 0 < D ℓ b i (0 + 1) ∧ dg ℓ b (i + 0) - |b (i + 0)| ≤ dg ℓ b i ∧ dg ℓ b i ≤ dg ℓ b (i + 0)
    exact ⟨((abs_nonneg _).trans_lt (pos le_rfl)).trans_le this, this, le_rfl⟩
  | succ n ih =>
    --> ih : (∀ {k : ℕ}, k ≤ n → |b (i + k + 1)| < dg ℓ b (i + k) - |b (i + k)|) → 0 < D ℓ b i (n + 1) ∧ dg ℓ b (i + n) - |b (i + n)| ≤ piv ℓ b i n ∧ piv ℓ b i n ≤ dg ℓ b (i + n)
    --> pos : ∀ {k : ℕ}, k ≤ n + 1 → |b (i + k + 1)| < dg ℓ b (i + k) - |b (i + k)|
    --> ⊢ 0 < D ℓ b i (n + 1 + 1) ∧ dg ℓ b (i + (n + 1)) - |b (i + (n + 1))| ≤ piv ℓ b i (n + 1) ∧ piv ℓ b i (n + 1) ≤ dg ℓ b (i + (n + 1))
    obtain ⟨h0, h1, -⟩ := ih fun hk => pos (by omega)
    --> h0 : 0 < D ℓ b i (n + 1);  h1 : dg ℓ b (i + n) - |b (i + n)| ≤ piv ℓ b i n
    have h2 := (pos n.le_succ).trans_le h1
    --> h2 : |b (i + n + 1)| < piv ℓ b i n
    have h3 := (abs_nonneg _).trans_lt h2
    --> h3 : 0 < piv ℓ b i n
    have h4 : dg ℓ b (i + n + 1) - |b (i + n + 1)| ≤ piv ℓ b i (n + 1) := by
      rw [piv_succ h0.ne', sub_le_sub_iff_left, div_le_iff₀ h3, ← sq_abs, sq]
      --> ⊢ |b (i + n + 1)| * |b (i + n + 1)| ≤ |b (i + n + 1)| * piv ℓ b i n
      exact mul_le_mul_of_nonneg_left h2.le (abs_nonneg _)
    exact ⟨(div_pos_iff_of_pos_right h0).1 (((abs_nonneg _).trans_lt (pos le_rfl)).trans_le h4), h4,
      (piv_succ h0.ne').trans_le (sub_le_self _ (div_nonneg (sq_nonneg _) h3.le))⟩

theorem D_pos (h : Tame ℓ b i n) : 0 < D ℓ b i n := by
  cases n
  --> h : Tame ℓ b i 0  ⊢ 0 < D ℓ b i 0
  exacts [one_pos, h.piv_bounds.1]

theorem le_piv (h : Tame ℓ b i (n + 1)) : 1 / 5 + |b (i + n + 1)| ≤ piv ℓ b i n := by
  linarith only [(h (i + n) (by omega) (by omega)).2.2, h.piv_bounds.2.1]

theorem piv_pos (h : Tame ℓ b i (n + 1)) : 0 < piv ℓ b i n := lt_of_lt_of_le (by positivity) h.le_piv

theorem G_nonneg (h : Tame ℓ b i n) : 0 ≤ G ℓ b i n := by
  rcases n with _ | _ | n
  --> h : Tame ℓ b i 0  ⊢ 0 ≤ G ℓ b i 0
  exacts [le_rfl, le_rfl, div_nonneg (sq_nonneg _) (mul_pos h.D_pos (h.mono (i + 1) n).D_pos).le]

theorem F_nonneg (h : Tame ℓ b i n) : 0 ≤ F ℓ b i n :=
  Real.log_nonneg (le_add_of_nonneg_right h.G_nonneg)

theorem F_le_G (h : Tame ℓ b i n) : F ℓ b i n ≤ G ℓ b i n :=
  (Real.log_le_sub_one_of_pos (add_pos_of_pos_of_nonneg one_pos h.G_nonneg)).trans_eq
    (add_sub_cancel_left _ _)

theorem le_F (h : Tame ℓ b i n) : G ℓ b i n / (1 + G ℓ b i n) ≤ F ℓ b i n := by
  have h1 := add_pos_of_pos_of_nonneg one_pos h.G_nonneg
  --> h1 : 0 < 1 + G ℓ b i n
  refine le_trans ?_ (Real.one_sub_inv_le_log_of_pos h1)
  --> ⊢ G ℓ b i n / (1 + G ℓ b i n) ≤ 1 - (1 + G ℓ b i n)⁻¹
  rw [← one_div, one_sub_div h1.ne', add_sub_cancel_left]

theorem F_eq_piv (h : Tame ℓ b i (n + 2)) :
    F ℓ b i (n + 2) = Real.log (piv ℓ b (i + 1) n) - Real.log (piv ℓ b i (n + 1)) := by
  rw [← Real.log_div (h.mono (i + 1) (n + 1)).piv_pos.ne' h.piv_pos.ne', F,
    one_add_G h.D_pos.ne' (h.mono (i + 1) n).D_pos.ne', piv, piv, div_div_div_eq, mul_comm,
    mul_comm (D ℓ b i _)]

theorem piv_le_piv (h : Tame ℓ b i (n + 2)) : piv ℓ b i (n + 1) ≤ piv ℓ b (i + 1) n :=
  (Real.log_le_log_iff h.piv_pos (h.mono (i + 1) (n + 1)).piv_pos).1
    (sub_nonneg.1 (h.F_nonneg.trans_eq h.F_eq_piv))

theorem damp_bounds (h : Tame ℓ b k 2) : 0 ≤ damp ℓ b k ∧ damp ℓ b k ≤ 1 / 3 ∧
    ∀ ρ, dg ℓ b k - |b k| ≤ ρ → b (k + 1) ^ 2 / (ρ * dg ℓ b (k + 1) - b (k + 1) ^ 2) ≤ damp ℓ b k := by
  obtain ⟨-, h0, h1⟩ := h k le_rfl (by omega)
  --> h0 : |b (k + 1)| ≤ 1 / 5;  h1 : 1 / 5 + |b k| + |b (k + 1)| ≤ dg ℓ b k
  obtain ⟨-, -, h2⟩ := h (k + 1) (by omega) (by omega)
  --> h2 : 1 / 5 + |b (k + 1)| + |b (k + 1 + 1)| ≤ dg ℓ b (k + 1)
  have h3 := abs_nonneg (b (k + 1))
  --> h3 : 0 ≤ |b (k + 1)|
  have h4 : 0 ≤ 1 / 5 + |b (k + 1)| := by positivity
  replace h1 : 1 / 5 + |b (k + 1)| ≤ dg ℓ b k - |b k| := by linarith only [h1]
  replace h2 : 1 / 5 + |b (k + 1)| ≤ dg ℓ b (k + 1) - |b (k + 2)| := by linarith only [h2]
  have h5 := mul_le_mul h1 h2 h4 (h4.trans h1)
  --> h5 : (1 / 5 + |b (k + 1)|) * (1 / 5 + |b (k + 1)|) ≤ (dg ℓ b k - |b k|) * (dg ℓ b (k + 1) - |b (k + 2)|)
  have h6 := sq_abs (b (k + 1))
  --> h6 : |b (k + 1)| ^ 2 = b (k + 1) ^ 2
  have pos : 0 < (dg ℓ b k - |b k|) * (dg ℓ b (k + 1) - |b (k + 2)|) - b (k + 1) ^ 2 := by
    linarith only [h3, h5, h6]
  refine ⟨div_nonneg (sq_nonneg _) pos.le, (div_le_iff₀ pos).2 ?_, fun ρ hρ => ?_⟩
  --> ⊢ b (k + 1) ^ 2 ≤ 1 / 3 * ((dg ℓ b k - |b k|) * (dg ℓ b (k + 1) - |b (k + 2)|) - b (k + 1) ^ 2)
  · linarith only [h0, h5, h6, mul_le_mul_of_nonneg_left h0 h3]
  --> ρ : ℝ;  hρ : dg ℓ b k - |b k| ≤ ρ
  · exact div_le_div_of_nonneg_left (sq_nonneg _) pos (sub_le_sub_right
      (mul_le_mul hρ (sub_le_self _ (abs_nonneg _)) (h4.trans h2) ((h4.trans h1).trans hρ)) _)

theorem damp_le (h : Tame ℓ b k 2) : damp ℓ b k ≤ 1 / 3 := h.damp_bounds.2.1

theorem F_two_le (h : Tame ℓ b i 2) : F ℓ b i 2 ≤ damp ℓ b i :=
  h.F_le_G.trans (le_trans (by simp [G, D, mul_comm]) (h.damp_bounds.2.2 _ (sub_le_self _ (abs_nonneg _))))

theorem G_right_le (h : Tame ℓ b i (n + 3)) :
    G ℓ b i (n + 3) ≤ damp ℓ b (i + n + 1) * F ℓ b i (n + 2) := by
  have h1 := (h.mono i (n + 1)).D_pos.ne'
  --> h1 : D ℓ b i (n + 1) ≠ 0
  have h2 := h.mono i (n + 2)
  --> h2 : Tame ℓ b i (n + 2)
  have h3 := h2.G_nonneg
  --> h3 : 0 ≤ G ℓ b i (n + 2)
  obtain ⟨d0, -, d1⟩ := (h.mono (i + n + 1) 2).damp_bounds
  --> d0 : 0 ≤ damp ℓ b (i + n + 1)
  --> d1 : ∀ (ρ : ℝ), dg ℓ b (i + n + 1) - |b (i + n + 1)| ≤ ρ → b (i + n + 1 + 1) ^ 2 / (ρ * dg ℓ b (i + n + 1 + 1) - b (i + n + 1 + 1) ^ 2) ≤ damp ℓ b (i + n + 1)
  rw [G_right h2.D_pos.ne' (h.mono (i + 1) n).D_pos.ne' h1]
  --> ⊢ b (i + n + 2) ^ 2 * D ℓ b i (n + 1) / D ℓ b i (n + 3) * (G ℓ b i (n + 2) / (1 + G ℓ b i (n + 2))) ≤ …
  refine mul_le_mul (le_of_eq_of_le ?_ (d1 _ h2.piv_bounds.2.1)) h2.le_F (by positivity) d0
  --> ⊢ … = b (i + n + 1 + 1) ^ 2 / (piv ℓ b i (n + 1) * dg ℓ b (i + n + 1 + 1) - b (i + n + 1 + 1) ^ 2)
  rw [← div_div_eq_mul_div, D_right, sub_div, mul_div_cancel_right₀ _ h1, mul_div_assoc, mul_comm]
  --> ⊢ b (i + n + 2) ^ 2 / (D ℓ b i (n + 1 + 1) / D ℓ b i (n + 1) * dg ℓ b (i + (n + 1) + 1) - b (i + (n + 1) + 1) ^ 2) = …
  rfl

/-- Decay under extension to the right. -/
theorem F_right_le (h : Tame ℓ b i (n + 3)) : F ℓ b i (n + 3) ≤ damp ℓ b (i + n + 1) * F ℓ b i (n + 2) :=
  h.F_le_G.trans h.G_right_le

/-- Decay under extension to the left. -/
theorem F_left_le (h : Tame ℓ b i (n + 3)) : F ℓ b i (n + 3) ≤ damp ℓ b i * F ℓ b (i + 1) (n + 2) := by
  obtain ⟨ℓ', hℓ⟩ : ∃ ℓ' : ℕ → ℝ, ∀ k k', k + k' = i + n + 2 → ℓ k = ℓ' k' :=
    ⟨fun k => ℓ (i + n + 2 - k), fun k k' e => congrArg ℓ (by omega)⟩
  obtain ⟨b', hb⟩ : ∃ b' : ℕ → ℝ, ∀ k k', k + k' = i + n + 3 → b k = b' k' :=
    ⟨fun k => b (i + n + 3 - k), fun k k' e => congrArg b (by omega)⟩
  have e {j m} (e : j + m = i + n + 3) : F ℓ b j m = F ℓ' b' 0 m :=
    F_reverse (fun k k' _ _ _ => hℓ k k' (by omega)) fun k k' _ _ _ => hb k k' (by omega)
  rw [@e i (n + 3) rfl, @e (i + 1) (n + 2) (by omega)]
  --> ⊢ F ℓ' b' 0 (n + 3) ≤ damp ℓ b i * F ℓ' b' 0 (n + 2)
  refine (h.reverse (j := 0) (fun k k' _ _ _ => hℓ k k' (by omega))
    fun k k' _ _ _ => hb k k' (by omega)).F_right_le.trans_eq (congrArg (· * _) ?_)
  --> ⊢ damp ℓ' b' (0 + n + 1) = damp ℓ b i
  simp only [damp, dg, zero_add, hℓ i (n + 2) rfl, hℓ (i + 1) (n + 1) (by omega), hb i (n + 3) rfl,
    hb (i + 1) (n + 2) (by omega), hb (i + 2) (n + 1) (by omega)]
  --> ⊢ b' (n + 1 + 1) ^ 2 / ((ℓ' (n + 1) - b' (n + 1) - b' (n + 1 + 1) - |b' (n + 1)|) * (ℓ' (n + 1 + 1) - b' (n + 1 + 1) - b' (n + 1 + 1 + 1) - |b' (n + 1 + 2)|) - b' (n + 1 + 1) ^ 2) = b' (n + 2) ^ 2 / ((ℓ' (n + 2) - b' (n + 3) - b' (n + 2) - |b' (n + 3)|) * (ℓ' (n + 1) - b' (n + 2) - b' (n + 1) - |b' (n + 1)|) - b' (n + 2) ^ 2)
  exact congrArg _ (by ring)

/-- Decay under extension by `a` flights to the left and `c` to the right. -/
theorem F_extend_le {a c : ℕ} (h : Tame ℓ b i (n + a + c + 2)) :
    F ℓ b i (n + a + c + 2) ≤ (1 / 3) ^ (a + c) * F ℓ b (i + a) (n + 2) := by
  induction c with
  | succ c ih =>
    --> ih : Tame ℓ b i (n + a + c + 2) → F ℓ b i (n + a + c + 2) ≤ (1 / 3) ^ (a + c) * F ℓ b (i + a) (n + 2)
    --> h : Tame ℓ b i (n + a + (c + 1) + 2)
    --> ⊢ F ℓ b i (n + a + (c + 1) + 2) ≤ (1 / 3) ^ (a + (c + 1)) * F ℓ b (i + a) (n + 2)
    have h1 := h.mono i (n + a + c + 2)
    --> h1 : Tame ℓ b i (n + a + c + 2)
    rw [← add_assoc a, pow_succ', mul_assoc]
    --> ⊢ F ℓ b i (n + a + (c + 1) + 2) ≤ 1 / 3 * ((1 / 3) ^ (a + c) * F ℓ b (i + a) (n + 2))
    exact h.F_right_le.trans (mul_le_mul (h.mono (i + (n + a + c) + 1) 2).damp_le (ih h1) h1.F_nonneg (by norm_num))
  | zero =>
    --> h : Tame ℓ b i (n + a + 0 + 2)  ⊢ F ℓ b i (n + a + 0 + 2) ≤ (1 / 3) ^ (a + 0) * F ℓ b (i + a) (n + 2)
    induction a generalizing i with
    --> h : Tame ℓ b i (n + 0 + 0 + 2)  ⊢ F ℓ b i (n + 0 + 0 + 2) ≤ (1 / 3) ^ (0 + 0) * F ℓ b (i + 0) (n + 2)
    | zero => simp
    | succ a ih =>
      --> ih : ∀ {i : ℕ}, Tame ℓ b i (n + a + 0 + 2) → F ℓ b i (n + a + 0 + 2) ≤ (1 / 3) ^ (a + 0) * F ℓ b (i + a) (n + 2)
      --> h : Tame ℓ b i (n + (a + 1) + 0 + 2)
      --> ⊢ F ℓ b i (n + (a + 1) + 0 + 2) ≤ (1 / 3) ^ (a + 1 + 0) * F ℓ b (i + (a + 1)) (n + 2)
      have h1 := h.mono (i + 1) (n + a + 2)
      --> h1 : Tame ℓ b (i + 1) (n + a + 2)
      rw [add_zero (a + 1), pow_succ', mul_assoc, ← add_assoc i, add_right_comm i]
      --> ⊢ F ℓ b i (n + (a + 1) + 0 + 2) ≤ 1 / 3 * ((1 / 3) ^ a * F ℓ b (i + 1 + a) (n + 2))
      exact h.F_left_le.trans (mul_le_mul (h.mono i 2).damp_le (ih h1) h1.F_nonneg (by norm_num))

theorem F_le_pow (h : Tame ℓ b i n) : F ℓ b i n ≤ 3 * (1 / 3) ^ n := by
  rcases n with _ | _ | n
  --> h : Tame ℓ b i 0  ⊢ F ℓ b i 0 ≤ 3 * (1 / 3) ^ 0
  · simp
  --> h : Tame ℓ b i (0 + 1)  ⊢ F ℓ b i (0 + 1) ≤ 3 * (1 / 3) ^ (0 + 1)
  · simp
  --> h : Tame ℓ b i (n + 1 + 1)  ⊢ F ℓ b i (n + 1 + 1) ≤ 3 * (1 / 3) ^ (n + 1 + 1)
  have h1 := (h.mono i (0 + 0 + n + 2)).F_extend_le
  --> h1 : F ℓ b i (0 + 0 + n + 2) ≤ (1 / 3) ^ (0 + n) * F ℓ b (i + 0) (0 + 2)
  have h2 := h.mono i 2
  --> h2 : Tame ℓ b i 2
  simp only [zero_add] at h1
  --> h1 : F ℓ b i (n + 2) ≤ (1 / 3) ^ n * F ℓ b (i + 0) 2
  refine (h1.trans (mul_le_mul_of_nonneg_left (h2.F_two_le.trans h2.damp_le) (by positivity))).trans_eq ?_
  --> ⊢ (1 / 3) ^ n * (1 / 3) = 3 * (1 / 3) ^ (n + 1 + 1)
  ring

end Tame

end L
end

section -- L.Found.Orbit
/-! # The sequences `m`, `ℓ`, `b` along an orbit, and the integrands `d0` and `Fn`. -/

set_option autoImplicit false
set_option maxHeartbeats 100000

noncomputable section

namespace L

open Real MeasureTheory Set

/-- The jump of flight `k`, which is the ray `T^[k] x` and joins collisions `k` and `k + 1`. -/
def mSeq (x : Ray) (k : ℕ) : ℤ × ℤ := jump (T^[k] x)

/-- The `ℓ` of flight `k`. -/
def lSeq (x : Ray) (k : ℕ) : ℝ := len (T^[k] x)

/-- The `b` of collision `k`. -/
def bSeq (x : Ray) (k : ℕ) : ℝ := bOf (T^[k] x).2

/-- `ℓ₀ - b₀ - b₁` -/
def d0 (x : Ray) : ℝ := len x - bOf x.2 - bOf (T x).2

/-- `F` on the first `n` flights of the orbit. -/
def Fn (n : ℕ) (x : Ray) : ℝ := F (lSeq x) (bSeq x) 0 n

variable {x : Ray} {m : ℤ × ℤ} {i j k n : ℕ}

theorem iterate_T_add : T^[k] (T^[i] x) = T^[i + k] x := by rw [add_comm, Function.iterate_add_apply]

theorem mSeq_iterate : mSeq (T^[i] x) k = mSeq x (i + k) := congrArg jump iterate_T_add

theorem lSeq_iterate : lSeq (T^[i] x) k = lSeq x (i + k) := congrArg len iterate_T_add

theorem bSeq_iterate : bSeq (T^[i] x) k = bSeq x (i + k) := by rw [bSeq, iterate_T_add, bSeq]

theorem dg_orbit : dg (lSeq x) (bSeq x) k = d0 (T^[k] x) := by
  rw [dg, d0, lSeq, bSeq, bSeq, Function.iterate_succ_apply']

theorem tau_orbit :
    tau (lSeq x) (bSeq x) k = len (T^[k] x) - 2 * bOf (T^[k] x).2 - 2 * bOf (T (T^[k] x)).2 := by
  rw [tau, lSeq, bSeq, bSeq, Function.iterate_succ_apply']

theorem D_orbit : D (lSeq x) (bSeq x) i n = D (lSeq (T^[i] x)) (bSeq (T^[i] x)) 0 n :=
  D_congr (fun _ _ => by rw [lSeq_iterate, zero_add]) fun _ _ => by rw [bSeq_iterate, zero_add]

theorem F_orbit : F (lSeq x) (bSeq x) i n = Fn n (T^[i] x) :=
  F_congr (fun _ _ => by rw [lSeq_iterate, zero_add]) fun _ _ => by rw [bSeq_iterate, zero_add]

theorem bSeq_pos (h : |x.2| < r) (k : ℕ) : 0 < bSeq x k := bOf_pos (abs_iterate_T_lt h k)

theorem tau_orbit_ge (h : |x.2| < r) (k : ℕ) : 1 / 5 ≤ tau (lSeq x) (bSeq x) k :=
  have H := hits_jump (abs_iterate_T_lt h k)
  (flight_ge H.src.le H.tgt.le H.pos).trans_eq tau_orbit.symm

theorem tame_orbit (h : |x.2| < r) (i n : ℕ) : Tame (lSeq x) (bSeq x) i n :=
  .of_tau (fun _ _ _ => ⟨bOf_nonneg _, bOf_le _⟩) fun k _ _ => tau_orbit_ge h k

theorem d0_ge (h : |x.2| < r) : 1 / 5 ≤ d0 x :=
  (le_add_of_nonneg_right (abs_nonneg _)).trans ((tame_orbit h 0 1).le_piv.trans_eq (piv_zero ..))

theorem d0_pos (h : |x.2| < r) : 0 < d0 x := lt_of_lt_of_le (by norm_num) (d0_ge h)

@[simp] theorem Fn_zero : Fn 0 x = 0 := F_zero

@[simp] theorem Fn_one : Fn 1 x = 0 := F_one

theorem Fn_nonneg (h : |x.2| < r) (n : ℕ) : 0 ≤ Fn n x := (tame_orbit h 0 n).F_nonneg

theorem Fn_le_pow (h : |x.2| < r) (n : ℕ) : Fn n x ≤ 3 * (1 / 3) ^ n := (tame_orbit h 0 n).F_le_pow

/-- Decay under extension by `a` flights to the left and `c` to the right. -/
theorem Fn_extend_le (h : |x.2| < r) (n a c : ℕ) :
    Fn (n + a + c + 2) x ≤ (1 / 3) ^ (a + c) * Fn (n + 2) (T^[a] x) :=
  (tame_orbit h 0 _).F_extend_le.trans_eq (by rw [F_orbit, zero_add])

/-! ## Symmetries -/

theorem Symm.mSeq_ray (g : Symm) : mSeq (g.ray x) k = g.lat (mSeq x k) := by
  rw [mSeq, iterate_T_ray, jump_ray, mSeq]

theorem Symm.lSeq_ray (g : Symm) : lSeq (g.ray x) = lSeq x :=
  funext fun k => by rw [lSeq, iterate_T_ray, len_ray, lSeq]

theorem Symm.bSeq_ray (g : Symm) : bSeq (g.ray x) = bSeq x :=
  funext fun k => by rw [bSeq, iterate_T_ray, ray, bOf_s_mul, bSeq]

theorem Symm.d0_ray (g : Symm) : d0 (g.ray x) = d0 x :=
  congrArg₂ (dg · · 0) (g.lSeq_ray (x := x)) (g.bSeq_ray (x := x))

theorem Symm.Fn_ray (g : Symm) : Fn n (g.ray x) = Fn n x := by rw [Fn, lSeq_ray, bSeq_ray, Fn]

theorem mSeq_rev (h : j + k = n) : mSeq (rev (T^[n] x)) j = -mSeq x k := by
  rw [mSeq, iterate_T_rev h, jump_rev, mSeq]

theorem lSeq_rev (h : j + k = n) : lSeq (rev (T^[n] x)) j = lSeq x k := by
  rw [lSeq, iterate_T_rev h, len_rev, lSeq]

theorem iterate_T_rev_snd (h : j + k = n + 1) : (T^[j] (rev (T^[n] x))).2 = -(T^[k] x).2 := by
  rw [← T_rev_snd, ← iterate_T_rev h, ← Function.iterate_succ_apply' T j, Function.iterate_succ_apply,
    Function.iterate_succ_apply', T_rev_T]

theorem bSeq_rev (h : j + k = n + 1) : bSeq (rev (T^[n] x)) j = bSeq x k := by
  rw [bSeq, iterate_T_rev_snd h, bOf_neg, bSeq]

theorem d0_rev : d0 (rev x) = d0 x := by
  rw [d0, len_rev, T_rev_snd, rev_snd, bOf_neg, bOf_neg, sub_right_comm, d0]

/-- `rev ∘ T^[n]` reverses the first `n + 1` flights. -/
theorem Fn_rev : Fn (n + 1) (rev (T^[n] x)) = Fn (n + 1) x :=
  F_reverse (fun _ _ _ _ _ => lSeq_rev (by omega)) fun _ _ _ _ _ => bSeq_rev (by omega)

/-! ## Integrability -/

@[fun_prop] theorem measurable_mSeq : Measurable mSeq :=
  measurable_pi_lambda _ fun k => measurable_jump.comp (measurable_T.iterate k)

@[fun_prop] theorem measurable_lSeq : Measurable lSeq :=
  measurable_pi_lambda _ fun k => measurable_len.comp (measurable_T.iterate k)

@[fun_prop] theorem measurable_bSeq : Measurable bSeq :=
  measurable_pi_lambda _ fun k => continuous_bOf.measurable.comp (measurable_T.iterate k).snd

@[fun_prop] theorem measurable_d0 : Measurable d0 := measurable_D measurable_lSeq measurable_bSeq 0 1

@[fun_prop] theorem measurable_Fn (n : ℕ) : Measurable (Fn n) :=
  measurable_F measurable_lSeq measurable_bSeq 0 n

theorem integrable_mu_of_bounds {f g : Ray → ℝ} {c : ℝ} (hf : Measurable f) (hg : Integrable g mu)
    (h : ∀ x : Ray, |x.2| < r → c ≤ f x ∧ f x ≤ g x) : Integrable f mu :=
  integrable_of_le_of_le hf.aestronglyMeasurable (ae_abs_snd_lt.mono fun x hx => (h x hx).1)
    (ae_abs_snd_lt.mono fun x hx => (h x hx).2) (integrable_const c) hg

theorem integrable_Fn (n : ℕ) : Integrable (Fn n) mu :=
  integrable_mu_of_bounds (measurable_Fn n) (integrable_const _) fun _ h => ⟨Fn_nonneg h n, Fn_le_pow h n⟩

/-- Long flights are nearly parallel to an axis. -/
theorem Hits.ell_mul_le (h : Hits m x) : |ell m x.1 * x.1.sin| ≤ 9 / 5 ∨ |ell m x.1 * x.1.cos| ≤ 9 / 5 := by
  have hc : |crs m x.1| ≤ 4 / 5 := by
    have := abs_sub (imp m x) x.2
    --> this : |imp m x - x.2| ≤ |imp m x| + |x.2|
    rw [show imp m x - x.2 = _ from add_sub_cancel_left _ _] at this
    --> this : |crs m x.1| ≤ |imp m x| + |x.2|
    linarith only [this, h.src, h.tgt, r_eq]
  have key {i : ℤ} (hi : i.natAbs = 1) {t u : ℝ} (ht : t ^ 2 ≤ 1) (e : u = i + crs m x.1 * t) : |u| ≤ 9 / 5 := by
    have h1 := abs_add_le (i : ℝ) (crs m x.1 * t)
    --> h1 : |↑i + crs m x.1 * t| ≤ |↑i| + |crs m x.1 * t|
    rw [← e, abs_mul, ← Int.cast_abs, ← Nat.cast_natAbs, hi, Nat.cast_one] at h1
    --> h1 : |u| ≤ 1 + |crs m x.1| * |t|
    linarith only [h1, hc, mul_le_of_le_one_right (abs_nonneg (crs m x.1)) ((sq_le_one_iff_abs_le_one t).1 ht)]
  have e := x.1.cos_sq_add_sin_sq
  --> e : x.1.cos ^ 2 + x.1.sin ^ 2 = 1
  refine h.isJump.symm.imp (fun hi => key hi (t := x.1.cos) ?_ ?_) fun hi => key hi (t := -x.1.sin) ?_ ?_
  --> hi : m.2.natAbs = 1  ⊢ x.1.cos ^ 2 ≤ 1
  · linarith only [e, sq_nonneg x.1.sin]
  --> hi : m.2.natAbs = 1  ⊢ ell m x.1 * x.1.sin = ↑m.2 + crs m x.1 * x.1.cos
  · rw [ell, crs]; /-> ⊢ (↑m.1 * x.1.cos + ↑m.2 * x.1.sin) * x.1.sin = ↑m.2 + (↑m.1 * x.1.sin - ↑m.2 * x.1.cos) * x.1.cos -/ linear_combination m.2 * e
  --> hi : m.1.natAbs = 1  ⊢ (-x.1.sin) ^ 2 ≤ 1
  · linarith only [e, sq_nonneg x.1.cos]
  --> hi : m.1.natAbs = 1  ⊢ ell m x.1 * x.1.cos = ↑m.1 + crs m x.1 * -x.1.sin
  · rw [ell, crs]; /-> ⊢ (↑m.1 * x.1.cos + ↑m.2 * x.1.sin) * x.1.cos = ↑m.1 + (↑m.1 * x.1.sin - ↑m.2 * x.1.cos) * -x.1.sin -/ linear_combination m.1 * e

theorem integrable_log_d0 : Integrable (fun x => log (d0 x)) mu := by
  have lift {f : Angle → ℝ} (hf : Continuous f)
      (h : IntervalIntegrable (fun a : ℝ => log (f a)) volume 0 (0 + 2 * π)) :
      Integrable (fun x : Ray => log (f x.1)) mu :=
    integrable_mu_iff.2 ((((measurePreserving_angle_coe 0).integrable_comp
      hf.measurable.log.aestronglyMeasurable).1 h.1).comp_fst _)
  have ne (θ : Angle) : ∀ᵐ x ∂mu, x.1 ≠ θ := by
    have : volume (Metric.closedBall θ 0) = _ := AddCircle.volume_closedBall (2 * π) 0
    --> this : volume (Metric.closedBall θ 0) = ENNReal.ofReal (min (2 * π) (2 * 0))
    rw [mu_eq_prod]
    --> ⊢ ∀ᵐ (x : Ray) ∂ENNReal.ofReal (4 * π * r)⁻¹ • volume.prod (volume.restrict (Ioo (-r) r)), x.1 ≠ θ
    exact Measure.ae_smul_measure (Measure.quasiMeasurePreserving_fst.ae (p := (· ≠ θ))
      (by simpa [ae_iff] using this)) _
  refine integrable_of_le_of_le measurable_d0.log.aestronglyMeasurable
    (ae_abs_snd_lt.mono fun x h => log_le_log (by norm_num) (d0_ge h)) ?_ (integrable_const _)
    (((integrable_const (log (9 / 5))).sub (lift Angle.continuous_sin intervalIntegrable_log_sin)).sub
      (lift Angle.continuous_cos intervalIntegrable_log_cos))
  --> ⊢ (fun x => log (d0 x)) ≤ᵐ[mu] ((fun x => log (9 / 5)) - fun x => log x.1.sin) - fun x => log x.1.cos
  filter_upwards [ae_abs_snd_lt, ne 0, ne π, ne (π / 2 : ℝ), ne (-π / 2 : ℝ)] with x h n0 n1 n2 n3
  --> x : Ray;  h : |x.2| < r;  n0 : x.1 ≠ 0;  n1 : x.1 ≠ ↑π;  n2 : x.1 ≠ ↑(π / 2);  n3 : x.1 ≠ ↑(-π / 2)
  --> ⊢ log (d0 x) ≤ (((fun x => log (9 / 5)) - fun x => log x.1.sin) - fun x => log x.1.cos) x
  have key {s c : ℝ} (hs : s ≠ 0) (e : c ^ 2 + s ^ 2 = 1) (H : |len x * s| ≤ 9 / 5) :
      log (d0 x) ≤ log (9 / 5) - log s - log c := by
    have hl : d0 x ≤ len x := (sub_le_self _ (bOf_nonneg _)).trans (sub_le_self _ (bOf_nonneg _))
    have h0 := ((d0_pos h).trans_le hl).ne'
    --> h0 : len x ≠ 0
    have h1 := log_le_log (abs_pos.2 (mul_ne_zero h0 hs)) H
    --> h1 : log |len x * s| ≤ log (9 / 5)
    have h2 := log_nonpos (abs_nonneg c) ((sq_le_one_iff_abs_le_one c).1 (by linarith only [e, sq_nonneg s]))
    --> h2 : log |c| ≤ 0
    rw [log_abs] at h1 h2
    --> h1 : log (len x * s) ≤ log (9 / 5);  h2 : log c ≤ 0
    linarith only [h1, h2, log_mul h0 hs, log_le_log (d0_pos h) hl]
  have e := x.1.cos_sq_add_sin_sq
  --> e : x.1.cos ^ 2 + x.1.sin ^ 2 = 1
  rcases (hits_jump h).ell_mul_le with H | H
  --> H : |ell (jump x) x.1 * x.1.sin| ≤ 9 / 5
  · exact key (Angle.sin_ne_zero_iff.2 ⟨n0, n1⟩) e H
  --> H : |ell (jump x) x.1 * x.1.cos| ≤ 9 / 5
  · exact (key (fun c => (Angle.cos_eq_zero_iff.1 c).elim n2 n3) ((add_comm _ _).trans e) H).trans_eq
      (sub_right_comm ..)

theorem integral_log_bOf : ∫ x, log (bOf x.2) ∂mu = -(1 + log (5 / 2)) := by
  have e : EqOn (fun p => log (bOf p)) (fun p => (log (r + p) + log (r - p)) / 2 - log 2) (Ioo (-r) r) := by
    intro p h
    --> p : ℝ;  h : p ∈ Ioo (-r) r
    --> ⊢ (fun p => log (bOf p)) p = (fun p => (log (r + p) + log (r - p)) / 2 - log 2) p
    have h0 : 0 < r + p := by linarith only [h.1]
    have h1 := sub_pos.2 h.2
    --> h1 : 0 < r - p
    dsimp only
    --> ⊢ log (bOf p) = (log (r + p) + log (r - p)) / 2 - log 2
    rw [bOf, sq_sub_sq, log_div (by positivity) two_ne_zero, log_sqrt (by positivity), log_mul h0.ne' h1.ne']
  have i0 : IntervalIntegrable (fun p => log (r + p)) volume (-r) r := by
    simpa using (intervalIntegral.intervalIntegrable_log' (a := 0) (b := r + r)).comp_add_left r
  have i1 : IntervalIntegrable (fun p => log (r - p)) volume (-r) r := by
    simpa using (intervalIntegral.intervalIntegrable_log' (b := 0) (a := r + r)).comp_sub_left r
  have l : log (5 / 2) = log 2 - log (r + r) := by rw [← log_div] <;> norm_num [r]
  rw [integral_mu, integral_fun_snd fun p => log (bOf p), setIntegral_congr_fun measurableSet_Ioo e,
    integral_Ioo_r, intervalIntegral.integral_sub ((i0.add i1).div_const 2) intervalIntegrable_const,
    intervalIntegral.integral_div, intervalIntegral.integral_add i0 i1,
    intervalIntegral.integral_comp_add_left, intervalIntegral.integral_comp_sub_left, integral_log,
    integral_log, intervalIntegral.integral_const, Measure.real, volume_angle,
    ENNReal.toReal_ofReal two_pi_pos.le, div_eq_iff four_pi_r_pos.ne', l, sub_neg_eq_add, smul_eq_mul, smul_eq_mul]
  --> ⊢ 2 * π * (((r + r) * log (r + r) - (r + -r) * log (r + -r) - (r + r) + (r + -r) + ((r + r) * log (r + r) - (r - r) * log (r - r) - (r + r) + (r - r))) / 2 - (r + r) * log 2) = -(1 + (log 2 - log (r + r))) * (4 * π * r)
  ring

theorem integrable_log_bOf : Integrable (fun x : Ray => log (bOf x.2)) mu :=
  .of_integral_ne_zero (by rw [integral_log_bOf, neg_ne_zero]; /-> ⊢ 1 + log (5 / 2) ≠ 0 -/ positivity)

end L
end
end

section -- L.Found.Beam
/-! # `T` is `Problem.bounce`, and `mu` is the law of `Problem.start`. -/

set_option autoImplicit false
set_option maxHeartbeats 100000

noncomputable section

namespace L.Found

open Real MeasureTheory Set Problem

/-- `(s + i p) e^{iα}` -/
def pt (α : Angle) (s p : ℝ) : ℂ := ⟨s * α.cos - p * α.sin, s * α.sin + p * α.cos⟩

/-- The beam of curvature `B` along the ray `x`. -/
def beam (x : Ray) (B : ℝ) : Beam := ⟨pt x.1 (2 * bOf x.2) x.2 / r, ⟨x.1.cos, x.1.sin⟩, B⟩

/-- The curvature just after collision `k`. -/
def curv (ℓ b : ℕ → ℝ) : ℕ → ℝ
  | 0 => 0
  | k + 1 => curv ℓ b k / (1 + tau ℓ b k * curv ℓ b k) + 1 / b (k + 1)

variable {x : Ray} {m : ℤ × ℤ} {B : ℝ}

theorem radius_eq : radius = r := rfl

theorem norm_pt_le {α : Angle} {s p : ℝ} : ‖pt α s p‖ ≤ r ↔ s ^ 2 + p ^ 2 ≤ r ^ 2 := by
  rw [Complex.norm_def, sqrt_le_left r_pos.le, pt, Complex.normSq_mk, iff_iff_eq]
  --> ⊢ ((s * α.cos - p * α.sin) * (s * α.cos - p * α.sin) + (s * α.sin + p * α.cos) * (s * α.sin + p * α.cos) ≤ r ^ 2) = (s ^ 2 + p ^ 2 ≤ r ^ 2)
  congr 1
  --> ⊢ … = s ^ 2 + p ^ 2
  linear_combination (s ^ 2 + p ^ 2) * α.cos_sq_add_sin_sq

theorem position_sub (v : ℤ × ℤ) (t : ℝ) :
    position (beam x B) t - ⟨v.1, v.2⟩ = pt x.1 (2 * bOf x.2 + t - ell v x.1) (imp v x) := by
  rw [position, beam, radius_eq, mul_div_cancel₀ _ (Complex.ofReal_ne_zero.2 r_pos.ne')]
  --> ⊢ pt x.1 (2 * bOf x.2) x.2 + ↑t * { normal := pt x.1 (2 * bOf x.2) x.2 / ↑r, velocity := { re := x.1.cos, im := x.1.sin }, curvature := B }.velocity - { re := ↑v.1, im := ↑v.2 } = …
  apply Complex.ext <;> simp only [pt, ell, imp, crs, Complex.sub_re, Complex.sub_im, Complex.add_re,
    Complex.add_im, Complex.re_ofReal_mul, Complex.im_ofReal_mul]
  --> ⊢ 2 * bOf x.2 * x.1.cos - x.2 * x.1.sin + t * x.1.cos - ↑v.1 = (2 * bOf x.2 + t - (↑v.1 * x.1.cos + ↑v.2 * x.1.sin)) * x.1.cos - (x.2 + (↑v.1 * x.1.sin - ↑v.2 * x.1.cos)) * x.1.sin
  · linear_combination v.1 * x.1.cos_sq_add_sin_sq
  --> ⊢ 2 * bOf x.2 * x.1.sin + x.2 * x.1.cos + t * x.1.sin - ↑v.2 = (2 * bOf x.2 + t - (↑v.1 * x.1.cos + ↑v.2 * x.1.sin)) * x.1.sin + (x.2 + (↑v.1 * x.1.sin - ↑v.2 * x.1.cos)) * x.1.cos
  · linear_combination v.2 * x.1.cos_sq_add_sin_sq

theorem offset_eq {z w : ℂ} {i j : ℤ} (e : z - ⟨i, j⟩ = w) (h : ‖w‖ ≤ r) : offset z = w := by
  have key {t : ℝ} {i : ℤ} (h : |t - i| ≤ r) : round t = i := by
    rw [abs_le, r_eq] at h
    --> h : -(2 / 5) ≤ t - ↑i ∧ t - ↑i ≤ 2 / 5
    rw [round_eq, Int.floor_eq_iff]
    --> ⊢ ↑i ≤ t + 1 / 2 ∧ t + 1 / 2 < ↑i + 1
    exact ⟨by linarith only [h.1], by linarith only [h.2]⟩
  subst e
  --> h : ‖z - { re := ↑i, im := ↑j }‖ ≤ r  ⊢ offset z = z - { re := ↑i, im := ↑j }
  rw [offset, key ((Complex.abs_re_le_norm _).trans h), key ((Complex.abs_im_le_norm _).trans h)]
  --> ⊢ { re := z.re - ↑i, im := z.im - ↑j } = z - { re := ↑i, im := ↑j }
  rfl

theorem offset_hit (h : Hits m x) :
    offset (position (beam x B) (ell m x.1 - 2 * bOf x.2 - 2 * bOf (imp m x))) =
      pt x.1 (-(2 * bOf (imp m x))) (imp m x) :=
  offset_eq ((position_sub m _).trans (congrArg (pt _ · _) (by ring)))
    (by rw [norm_pt_le, neg_sq, bOf_sq h.tgt.le])

theorem flight_beam (h : Hits m x) (hg : Generic x) :
    flight (beam x B) = ell m x.1 - 2 * bOf x.2 - 2 * bOf (imp m x) := by
  have e0 := bOf_sq h.src.le
  --> e0 : (2 * bOf x.2) ^ 2 + x.2 ^ 2 = r ^ 2
  have e1 := bOf_sq h.tgt.le
  --> e1 : (2 * bOf (imp m x)) ^ 2 + imp m x ^ 2 = r ^ 2
  refine IsLeast.csInf_eq ⟨⟨lt_of_lt_of_le (by norm_num) (flight_ge h.src.le h.tgt.le h.pos), ?_⟩, ?_⟩
  --> ⊢ ‖offset (position (beam x B) (ell m x.1 - 2 * bOf x.2 - 2 * bOf (imp m x)))‖ ≤ radius
  · rw [offset_hit h, radius_eq, norm_pt_le, neg_sq, e1]
  --> ⊢ … ∈ lowerBounds {t | 0 < t ∧ ‖offset (position (beam x B) t)‖ ≤ radius}
  rintro t ⟨t0, ht⟩
  --> t : ℝ;  t0 : 0 < t;  ht : ‖offset (position (beam x B) t)‖ ≤ radius
  --> ⊢ ell m x.1 - 2 * bOf x.2 - 2 * bOf (imp m x) ≤ t
  obtain ⟨v, hv⟩ : ∃ v : ℤ × ℤ, offset (position (beam x B) t) = position (beam x B) t - ⟨v.1, v.2⟩ :=
    ⟨(round (position (beam x B) t).re, round (position (beam x B) t).im), rfl⟩
  rw [hv, position_sub, radius_eq, norm_pt_le] at ht
  --> ht : (2 * bOf x.2 + t - ell v x.1) ^ 2 + imp v x ^ 2 ≤ r ^ 2
  have v0 : v ≠ 0 := by
    rintro rfl
    --> ht : (2 * bOf x.2 + t - ell 0 x.1) ^ 2 + imp 0 x ^ 2 ≤ r ^ 2
    --> hv : offset (position (beam x B) t) = position (beam x B) t - { re := ↑0.1, im := ↑0.2 }  ⊢ False
    rw [ell_zero, imp_zero] at ht
    --> ht : (2 * bOf x.2 + t - 0) ^ 2 + x.2 ^ 2 ≤ r ^ 2
    linarith only [ht, e0, mul_pos t0 t0, mul_pos t0 (bOf_pos h.src)]
  have hl := h.first v ((abs_le_of_sq_le_sq (le_of_add_le_of_nonneg_right ht (sq_nonneg _))
    r_pos.le).lt_of_ne (hg v)) <| not_le.1 fun hc => by
      --> hc : ell v x.1 ≤ 0  ⊢ False
      have := chords_apart (h' := 2 * bOf x.2) v0 (by rwa [ell_zero]) ht (by rw [imp_zero, e0])
      --> this : ell v x.1 + (2 * bOf x.2 + t - ell v x.1) + 2 * bOf x.2 + 1 / 5 ≤ ell 0 x.1
      rw [ell_zero] at this
      --> this : ell v x.1 + (2 * bOf x.2 + t - ell v x.1) + 2 * bOf x.2 + 1 / 5 ≤ 0
      linarith only [this, t0, bOf_nonneg x.2]
  --> hl : ell m x.1 ≤ ell v x.1
  rw [← neg_sq] at ht
  --> ht : (-(2 * bOf x.2 + t - ell v x.1)) ^ 2 + imp v x ^ 2 ≤ r ^ 2
  rcases eq_or_ne m v with rfl | hne
  --> ht : (-(2 * bOf x.2 + t - ell m x.1)) ^ 2 + imp m x ^ 2 ≤ r ^ 2
  --> hv : offset (position (beam x B) t) = position (beam x B) t - { re := ↑m.1, im := ↑m.2 };  v0 : m ≠ 0
  --> hl : ell m x.1 ≤ ell m x.1
  · rw [← e1, add_le_add_iff_right] at ht
    --> ht : (-(2 * bOf x.2 + t - ell m x.1)) ^ 2 ≤ (2 * bOf (imp m x)) ^ 2
    linarith only [le_of_sq_le_sq ht (mul_nonneg zero_le_two (bOf_nonneg _))]
  --> hne : m ≠ v
  · linarith only [chords_apart hne hl e1.le ht, bOf_nonneg (imp m x)]

theorem bounce_beam (h : Hits m x) (hg : Generic x) :
    bounce (beam x B) = beam (step m x) (B / (1 + flight (beam x B) * B) + 1 / bOf (imp m x)) := by
  have e := (eq_div_iff r_pos.ne').1 (cos_betaOf h.tgt.le)
  --> e : cos (betaOf (imp m x)) * r = imp m x
  have hc : -(x.1.cos * (pt x.1 (-(2 * bOf (imp m x))) (imp m x) / r).re +
      x.1.sin * (pt x.1 (-(2 * bOf (imp m x))) (imp m x) / r).im) = sin (betaOf (imp m x)) := by
    rw [sin_betaOf, Complex.div_ofReal_re, Complex.div_ofReal_im, pt]
    --> ⊢ -(x.1.cos * ({ re := -(2 * bOf (imp m x)) * x.1.cos - imp m x * x.1.sin, im := -(2 * bOf (imp m x)) * x.1.sin + imp m x * x.1.cos }.re / r) + x.1.sin * ({ re := -(2 * bOf (imp m x)) * x.1.cos - imp m x * x.1.sin, im := -(2 * bOf (imp m x)) * x.1.sin + imp m x * x.1.cos }.im / r)) = 2 * bOf (imp m x) / r
    linear_combination 2 * bOf (imp m x) / r * x.1.cos_sq_add_sin_sq
  rw [bounce, flight_beam h hg, offset_hit h, radius_eq]
  simp only [beam, hc]
  simp only [step, bOf_eq_sin (imp m x)]
  generalize betaOf (imp m x) = β at e ⊢
  --> β : ℝ;  e : cos β * r = imp m x  ⊢ (long)
  simp only [← e, Beam.mk.injEq, Complex.ext_iff, Complex.div_ofReal_re, Complex.div_ofReal_im, pt,
    Angle.cos_add, Angle.sin_add, Angle.cos_coe, Angle.sin_coe, sin_two_mul, cos_two_mul, cos_sq',
    Complex.add_re, Complex.add_im, ← Complex.ofReal_ofNat, ← Complex.ofReal_mul,
    Complex.re_ofReal_mul, Complex.im_ofReal_mul, r_eq]
  refine ⟨⟨?_, ?_⟩, ⟨by ring, by ring⟩, congrArg _ (by ring)⟩
  --> ⊢ (-(2 * (2 / 5 / 2 * sin β)) * x.1.cos - cos β * (2 / 5) * x.1.sin) / (2 / 5) = (2 * (2 / 5 / 2 * sin β) * (x.1.cos * (2 * (1 - sin β ^ 2) - 1) - x.1.sin * (2 * sin β * cos β)) - cos β * (2 / 5) * (x.1.sin * (2 * (1 - sin β ^ 2) - 1) + x.1.cos * (2 * sin β * cos β))) / (2 / 5)
  · linear_combination 2 * x.1.cos * sin β * cos_sq_add_sin_sq β
  --> ⊢ (-(2 * (2 / 5 / 2 * sin β)) * x.1.sin + cos β * (2 / 5) * x.1.cos) / (2 / 5) = (2 * (2 / 5 / 2 * sin β) * (x.1.sin * (2 * (1 - sin β ^ 2) - 1) + x.1.cos * (2 * sin β * cos β)) + cos β * (2 / 5) * (x.1.cos * (2 * (1 - sin β ^ 2) - 1) - x.1.sin * (2 * sin β * cos β))) / (2 / 5)
  · linear_combination 2 * x.1.sin * sin β * cos_sq_add_sin_sq β

theorem flight_iterate (h : |x.2| < r) (hg : ∀ k, Generic (T^[k] x)) (k : ℕ) :
    flight (beam (T^[k] x) B) = tau (lSeq x) (bSeq x) k :=
  (flight_beam (hits_jump (abs_iterate_T_lt h k)) (hg k)).trans tau_orbit.symm

theorem bounce_iterate (h : |x.2| < r) (hg : ∀ k, Generic (T^[k] x)) (k : ℕ) :
    bounce^[k] (beam x 0) = beam (T^[k] x) (curv (lSeq x) (bSeq x) k) := by
  induction k with
  --> ⊢ bounce^[0] (beam x 0) = beam (T^[0] x) (curv (lSeq x) (bSeq x) 0)
  | zero => rfl
  | succ k ih =>
    --> ih : bounce^[k] (beam x 0) = beam (T^[k] x) (curv (lSeq x) (bSeq x) k)
    --> ⊢ bounce^[k + 1] (beam x 0) = beam (T^[k + 1] x) (curv (lSeq x) (bSeq x) (k + 1))
    rw [Function.iterate_succ_apply', ih, bounce_beam (hits_jump (abs_iterate_T_lt h k)) (hg k),
      flight_iterate h hg, curv, bSeq, Function.iterate_succ_apply']
    --> ⊢ beam (step (jump (T^[k] x)) (T^[k] x)) (curv (lSeq x) (bSeq x) k / (1 + tau (lSeq x) (bSeq x) k * curv (lSeq x) (bSeq x) k) + 1 / bOf (imp (jump (T^[k] x)) (T^[k] x))) = beam (T (T^[k] x)) (curv (lSeq x) (bSeq x) k / (1 + tau (lSeq x) (bSeq x) k * curv (lSeq x) (bSeq x) k) + 1 / bOf (T (T^[k] x)).2)
    rfl

theorem start_eq (θ : ℝ) {φ : ℝ} (h : φ ∈ Icc (-(π / 2)) (π / 2)) :
    start θ φ = beam (↑(θ + φ), -(r * sin φ)) 0 := by
  have e := bOf_cos (β := π / 2 - φ) ⟨sub_nonneg.2 h.2, by linarith only [h.1]⟩
  --> e : bOf (r * cos (π / 2 - φ)) = r / 2 * sin (π / 2 - φ)
  rw [cos_pi_div_two_sub, sin_pi_div_two_sub] at e
  --> e : bOf (r * sin φ) = r / 2 * cos φ
  rw [beam, bOf_neg, e, start]
  --> ⊢ { normal := { re := cos θ, im := sin θ }, velocity := { re := cos (θ + φ), im := sin (θ + φ) }, curvature := 0 } = { normal := pt (↑(θ + φ), -(r * sin φ)).1 (2 * (r / 2 * cos φ)) (↑(θ + φ), -(r * sin φ)).2 / ↑r, velocity := { re := (↑(θ + φ), -(r * sin φ)).1.cos, im := (↑(θ + φ), -(r * sin φ)).1.sin }, curvature := 0 }
  refine congrArg (Beam.mk · _ _) ?_
  --> ⊢ { re := cos θ, im := sin θ } = …
  conv_lhs => rw [← add_sub_cancel_right θ φ, cos_sub, sin_sub]
  --> ⊢ { re := cos (θ + φ) * cos φ + sin (θ + φ) * sin φ, im := sin (θ + φ) * cos φ - cos (θ + φ) * sin φ } = …
  simp only [Complex.ext_iff, Complex.div_ofReal_re, Complex.div_ofReal_im, pt, Angle.cos_coe,
    Angle.sin_coe, r_eq]
  --> ⊢ … = (2 * (2 / 5 / 2 * cos φ) * cos (θ + φ) - -(2 / 5 * sin φ) * sin (θ + φ)) / (2 / 5) ∧ … = (2 * (2 / 5 / 2 * cos φ) * sin (θ + φ) + -(2 / 5 * sin φ) * cos (θ + φ)) / (2 / 5)
  constructor <;> ring

theorem integral_start (f : Beam → ℝ) (hf : Integrable (fun x => f (beam x 0)) mu) :
    (∫ θ in 0..2 * π, ∫ φ in -(π / 2)..π / 2, cos φ * f (start θ φ)) / (4 * π) = ∫ x, f (beam x 0) ∂mu := by
  have hS := measurePreserving_mu (volumePreserving_turn (f := fun p => arcsin (p / r))
    (Angle.continuous_coe.measurable.comp (measurable_arcsin.comp (measurable_div_const r)))
    (Measure.measurePreserving_neg _)) fun _ => abs_neg _
  --> hS : MeasurePreserving (fun x => (x.1 + ↑(arcsin (x.2 / r)), -x.2)) mu mu
  rw [← hS.map_eq, integral_map hS.aemeasurable (hS.map_eq.symm ▸ hf.1)]
  --> ⊢ … = ∫ (x : Ray), f (beam (x.1 + ↑(arcsin (x.2 / r)), -x.2) 0) ∂mu
  refine .trans ?_ (integral_mu_eq' 0 (hS.integrable_comp_of_integrable hf)).symm
  --> ⊢ … = (∫ (a : ℝ) in 0..0 + 2 * π, ∫ (p : ℝ) in -r..r, ((fun x => f (beam x 0)) ∘ fun x => (x.1 + ↑(arcsin (x.2 / r)), -x.2)) (↑a, p)) / (4 * π * r)
  rw [zero_add, mul_comm _ r, ← div_div _ r, ← intervalIntegral.integral_div r]
  --> ⊢ … = (∫ (x : ℝ) in 0..2 * π, (∫ (p : ℝ) in -r..r, … (↑x, p)) / r) / (4 * π)
  congr 2 with θ
  --> θ : ℝ  ⊢ … = (∫ (p : ℝ) in -r..r, … (↑θ, p)) / r
  have sub (g : ℝ → ℝ) : ∫ p in -r..r, g p = ∫ φ in -(π / 2)..π / 2, g (r * sin φ) * (r * cos φ) := by
    have := intervalIntegral.integral_comp_mul_deriv_of_deriv_nonneg (g := g) (a := -(π / 2)) (b := π / 2)
      (by fun_prop) (fun φ _ => (hasDerivAt_sin φ).const_mul r) fun φ h => by
        --> φ : ℝ;  h : φ ∈ Ioo (min (-(π / 2)) (π / 2)) (max (-(π / 2)) (π / 2))  ⊢ 0 ≤ r * cos φ
        rw [min_eq_left (neg_le_self pi_div_two_pos.le), max_eq_right (neg_le_self pi_div_two_pos.le)] at h
        --> h : φ ∈ Ioo (-(π / 2)) (π / 2)
        exact (mul_pos r_pos (cos_pos_of_mem_Ioo h)).le
    --> this : ∫ (x : ℝ) in -(π / 2)..π / 2, (g ∘ fun y => r * sin y) x * (r * cos x) = ∫ (u : ℝ) in r * sin (-(π / 2))..r * sin (π / 2), g u
    simpa only [sin_neg, sin_pi_div_two, mul_neg, mul_one, Function.comp] using this.symm
  rw [sub, ← intervalIntegral.integral_div]
  --> ⊢ … = ∫ (x : ℝ) in -(π / 2)..π / 2, … (↑θ, r * sin x) * (r * cos x) / r
  refine intervalIntegral.integral_congr fun φ h => ?_
  --> φ : ℝ;  h : φ ∈ uIcc (-(π / 2)) (π / 2)
  --> ⊢ cos φ * f (start θ φ) = … (↑θ, r * sin φ) * (r * cos φ) / r
  rw [uIcc_of_le (neg_le_self pi_div_two_pos.le)] at h
  --> h : φ ∈ Icc (-(π / 2)) (π / 2)
  simp only [Function.comp, start_eq θ h, mul_div_cancel_left₀ _ r_pos.ne', arcsin_sin' h, Angle.coe_add]
  --> ⊢ cos φ * f (beam (↑θ + ↑φ, -(r * sin φ)) 0) = f (beam (↑θ + ↑φ, -(r * sin φ)) 0) * (r * cos φ) / r
  rw [eq_div_iff r_pos.ne']
  --> ⊢ cos φ * f (beam (↑θ + ↑φ, -(r * sin φ)) 0) * r = f (beam (↑θ + ↑φ, -(r * sin φ)) 0) * (r * cos φ)
  ring

end L.Found
end
end

section -- L.Found.Value
/-! # The series for `value`. -/

set_option autoImplicit false
set_option maxHeartbeats 100000

noncomputable section

namespace L

open Real MeasureTheory Filter Topology
open scoped ENNReal

namespace Found

theorem log_widening {ℓ b : ℕ → ℝ} (h : ∀ n, Tame ℓ b 1 n) (hb : ∀ k, 0 < b k) (n : ℕ) :
    log (1 + tau ℓ b (n + 2) * curv ℓ b (n + 2)) = log (piv ℓ b 1 (n + 1) - b (n + 3)) -
      log (piv ℓ b 1 n - b (n + 2)) + log (piv ℓ b 1 n) - log (b (n + 2)) := by
  have hp n := (h (n + 1)).piv_pos.ne'
  --> hp : ∀ (n : ℕ), piv ℓ b 1 n ≠ 0
  have hs n : piv ℓ b 1 n - b (n + 2) ≠ 0 := by
    have := (h (n + 1)).le_piv
    --> this : 1 / 5 + |b (1 + n + 1)| ≤ piv ℓ b 1 n
    rw [add_comm 1 n, abs_of_pos (hb _)] at this
    --> this : 1 / 5 + b (n + 1 + 1) ≤ piv ℓ b 1 n
    exact ne_of_gt (by linarith only [this])
  replace hb k := (hb k).ne'
  --> hb : ∀ (k : ℕ), b k ≠ 0
  have fly n (e : curv ℓ b (n + 2) = piv ℓ b 1 n / (piv ℓ b 1 n - b (n + 2)) / b (n + 2)) :
      1 + tau ℓ b (n + 2) * curv ℓ b (n + 2) = (piv ℓ b 1 (n + 1) - b (n + 3)) * curv ℓ b (n + 2) := by
    rw [e, piv_succ (h _).D_pos.ne', show 1 + n + 1 = n + 2 by omega, dg, tau]
    --> ⊢ 1 + (ℓ (n + 2) - 2 * b (n + 2) - 2 * b (n + 2 + 1)) * (piv ℓ b 1 n / (piv ℓ b 1 n - b (n + 2)) / b (n + 2)) = (ℓ (n + 2) - b (n + 2) - b (n + 2 + 1) - b (n + 2) ^ 2 / piv ℓ b 1 n - b (n + 3)) * (piv ℓ b 1 n / (piv ℓ b 1 n - b (n + 2)) / b (n + 2))
    field [hp n, hs n, hb (n + 2)]
  have hit n (c0 : curv ℓ b (n + 1) ≠ 0)
      (e : 1 + tau ℓ b (n + 1) * curv ℓ b (n + 1) = (piv ℓ b 1 n - b (n + 2)) * curv ℓ b (n + 1)) :
      curv ℓ b (n + 2) = piv ℓ b 1 n / (piv ℓ b 1 n - b (n + 2)) / b (n + 2) := by
    rw [curv, e]
    --> ⊢ curv ℓ b (n + 1) / ((piv ℓ b 1 n - b (n + 2)) * curv ℓ b (n + 1)) + 1 / b (n + 1 + 1) = …
    field [hs n, hb (n + 2)]
  have e n : curv ℓ b (n + 2) = piv ℓ b 1 n / (piv ℓ b 1 n - b (n + 2)) / b (n + 2) := by
    induction n with
    | zero =>
      --> ⊢ curv ℓ b (0 + 2) = piv ℓ b 1 0 / (piv ℓ b 1 0 - b (0 + 2)) / b (0 + 2)
      refine hit 0 (by simp [curv, hb]) ?_
      --> ⊢ 1 + tau ℓ b (0 + 1) * curv ℓ b (0 + 1) = (piv ℓ b 1 0 - b (0 + 2)) * curv ℓ b (0 + 1)
      simp only [curv, zero_div, zero_add, piv_zero, dg, tau]
      --> ⊢ 1 + (ℓ 1 - 2 * b 1 - 2 * b (1 + 1)) * (1 / b 1) = (ℓ 1 - b 1 - b (1 + 1) - b 2) * (1 / b 1)
      field [hb 1]
    --> ih : curv ℓ b (n + 2) = piv ℓ b 1 n / (piv ℓ b 1 n - b (n + 2)) / b (n + 2)
    --> ⊢ curv ℓ b (n + 1 + 2) = piv ℓ b 1 (n + 1) / (piv ℓ b 1 (n + 1) - b (n + 1 + 2)) / b (n + 1 + 2)
    | succ n ih => exact hit _ (ih ▸ div_ne_zero (div_ne_zero (hp n) (hs n)) (hb _)) (fly n ih)
  have h1 := div_ne_zero (hp n) (hs n)
  --> h1 : piv ℓ b 1 n / (piv ℓ b 1 n - b (n + 2)) ≠ 0
  rw [fly n (e n), e, log_mul (hs _) (div_ne_zero h1 (hb _)), log_div h1 (hb _), log_div (hp n) (hs n)]
  --> ⊢ log (piv ℓ b 1 (n + 1) - b (n + 1 + 2)) + (log (piv ℓ b 1 n) - log (piv ℓ b 1 n - b (n + 2)) - log (b (n + 2))) = …
  ring

/-- Used with `t = 0` and `t = 1`. -/
def lp (t : ℝ) (n : ℕ) (x : Ray) : ℝ := log (piv (lSeq x) (bSeq x) 0 n - t * bSeq x (n + 1))

variable {t : ℝ} {x : Ray} {n : ℕ}

theorem lp_T : lp t n (T^[1] x) = log (piv (lSeq x) (bSeq x) 1 n - t * bSeq x (n + 2)) := by
  rw [lp, piv, ← D_orbit, ← D_orbit]
  --> ⊢ log (D (lSeq x) (bSeq x) 1 (n + 1) / D (lSeq x) (bSeq x) 1 n - t * bSeq (T^[1] x) (n + 1)) = …
  rfl

theorem lp_bounds (ht : t ∈ unitInterval) (h : |x.2| < r) :
    (log (1 / 5) ≤ lp t n x ∧ lp t n x ≤ log (d0 (T^[n] x))) ∧ lp t (n + 1) x ≤ lp t n (T^[1] x) := by
  have low n : 1 / 5 ≤ piv (lSeq x) (bSeq x) 0 n - t * bSeq x (n + 1) := by
    have := (tame_orbit h 0 (n + 1)).le_piv
    --> this : 1 / 5 + |bSeq x (0 + n + 1)| ≤ piv (lSeq x) (bSeq x) 0 n
    rw [zero_add, abs_of_pos (bSeq_pos h _)] at this
    --> this : 1 / 5 + bSeq x (n + 1) ≤ piv (lSeq x) (bSeq x) 0 n
    linarith only [this, mul_le_of_le_one_left (bSeq_pos h (n + 1)).le ht.2]
  have pos : (0 : ℝ) < 1 / 5 := by norm_num
  have up := (tame_orbit h 0 (n + 1)).piv_bounds.2.2
  --> up : piv (lSeq x) (bSeq x) 0 n ≤ dg (lSeq x) (bSeq x) (0 + n)
  rw [zero_add, dg_orbit] at up
  --> up : piv (lSeq x) (bSeq x) 0 n ≤ d0 (T^[n] x)
  rw [lp_T]
  --> ⊢ … ∧ lp t (n + 1) x ≤ log (piv (lSeq x) (bSeq x) 1 n - t * bSeq x (n + 2))
  exact ⟨⟨log_le_log pos (low n),
    log_le_log (pos.trans_le (low n)) ((sub_le_self _ (mul_nonneg ht.1 (bOf_nonneg _))).trans up)⟩,
    log_le_log (pos.trans_le (low _)) (sub_le_sub_right (tame_orbit h 0 _).piv_le_piv _)⟩

theorem integrable_lp (ht : t ∈ unitInterval) (n : ℕ) : Integrable (lp t n) mu :=
  have hD := measurable_D measurable_lSeq measurable_bSeq 0
  integrable_mu_of_bounds (((hD _).div (hD _)).sub (measurable_bSeq.eval.const_mul t)).log
    (integrable_comp_iterate_T integrable_log_d0 n) fun _ h => (lp_bounds ht h).1

theorem tendsto_lp (ht : t ∈ unitInterval) : ∃ a, Tendsto (fun n => ∫ x, lp t n x ∂mu) atTop (𝓝 a) := by
  refine ⟨_, tendsto_atTop_ciInf (antitone_nat_of_succ_le fun n => ?_)
    ⟨∫ _, log (1 / 5) ∂mu, Set.forall_mem_range.2 fun n => ?_⟩⟩
  --> n : ℕ  ⊢ ∫ (x : Ray), lp t (n + 1) x ∂mu ≤ ∫ (x : Ray), lp t n x ∂mu
  · rw [← integral_comp_iterate_T (lp t n) 1]
    --> ⊢ ∫ (x : Ray), lp t (n + 1) x ∂mu ≤ ∫ (x : Ray), lp t n (T^[1] x) ∂mu
    exact integral_mono_ae (integrable_lp ht _) (integrable_comp_iterate_T (integrable_lp ht _) 1)
      (ae_abs_snd_lt.mono fun _ h => (lp_bounds ht h).2)
  --> n : ℕ  ⊢ ∫ (x : Ray), log (1 / 5) ∂mu ≤ ∫ (x : Ray), lp t n x ∂mu
  · exact integral_mono_ae (integrable_const _) (integrable_lp ht _)
      (ae_abs_snd_lt.mono fun _ h => (lp_bounds ht h).1.1)

theorem meanWidening_eq (n : ℕ) : Problem.meanWidening (n + 2) =
    ∫ x, lp 1 (n + 1) x ∂mu - ∫ x, lp 1 n x ∂mu + ∫ x, lp 0 n x ∂mu + (1 + log (5 / 2)) := by
  have e : (fun x => Problem.widening (Problem.bounce^[n + 2] (beam x 0))) =ᵐ[mu]
      fun x => (lp 1 (n + 1) - lp 1 n + lp 0 n) (T^[1] x) - log (bOf (T^[n + 2] x).2) := by
    filter_upwards [ae_abs_snd_lt, ae_generic] with x h hg
    --> x : Ray;  h : |x.2| < r;  hg : ∀ (k : ℕ), Generic (T^[k] x)
    --> ⊢ Problem.widening (Problem.bounce^[n + 2] (beam x 0)) = (lp 1 (n + 1) - lp 1 n + lp 0 n) (T^[1] x) - log (bOf (T^[n + 2] x).2)
    rw [bounce_iterate h hg, Problem.widening, flight_iterate h hg]
    --> ⊢ log (1 + tau (lSeq x) (bSeq x) (n + 2) * (beam (T^[n + 2] x) (curv (lSeq x) (bSeq x) (n + 2))).curvature) = …
    simp only [Pi.add_apply, Pi.sub_apply, lp_T, one_mul, zero_mul, sub_zero]
    --> ⊢ … = log (piv (lSeq x) (bSeq x) 1 (n + 1) - bSeq x (n + 1 + 2)) - log (piv (lSeq x) (bSeq x) 1 n - bSeq x (n + 2)) + log (piv (lSeq x) (bSeq x) 1 n) - log (bOf (T^[n + 2] x).2)
    exact log_widening (tame_orbit h 1) (bSeq_pos h) n
  have i0 := integrable_lp unitInterval.zero_mem n
  --> i0 : Integrable (lp 0 n) mu
  have i1 := integrable_lp unitInterval.one_mem
  --> i1 : ∀ (n : ℕ), Integrable (lp 1 n) mu
  have i2 := (i1 (n + 1)).sub (i1 n)
  --> i2 : Integrable (lp 1 (n + 1) - lp 1 n) mu
  have i3 := integrable_comp_iterate_T (i2.add i0) 1
  --> i3 : Integrable (fun x => (lp 1 (n + 1) - lp 1 n + lp 0 n) (T^[1] x)) mu
  have i4 := integrable_comp_iterate_T integrable_log_bOf (n + 2)
  --> i4 : Integrable (fun x => log (bOf (T^[n + 2] x).2)) mu
  rw [Problem.meanWidening, integral_start (fun b => Problem.widening (Problem.bounce^[n + 2] b))
    ((i3.sub i4).congr e.symm), integral_congr_ae e, integral_sub i3 i4, integral_comp_iterate_T,
    integral_comp_iterate_T fun x => log (bOf x.2), integral_log_bOf, sub_neg_eq_add,
    integral_add' i2 i0, integral_sub' (i1 _) (i1 _)]

theorem sum_integral_Fn (n : ℕ) :
    ∑ k ∈ Finset.range (n + 2), ∫ x, Fn k x ∂mu = ∫ x, log (d0 x) ∂mu - ∫ x, lp 0 n x ∂mu := by
  induction n with
  --> ⊢ ∑ k ∈ Finset.range (0 + 2), ∫ (x : Ray), Fn k x ∂mu = ∫ (x : Ray), log (d0 x) ∂mu - ∫ (x : Ray), lp 0 0 x ∂mu
  | zero => simp [Finset.sum_range_succ, lp, dg_orbit]
  | succ n ih =>
    --> ih : ∑ k ∈ Finset.range (n + 2), ∫ (x : Ray), Fn k x ∂mu = ∫ (x : Ray), log (d0 x) ∂mu - ∫ (x : Ray), lp 0 n x ∂mu
    --> ⊢ ∑ k ∈ Finset.range (n + 1 + 2), ∫ (x : Ray), Fn k x ∂mu = ∫ (x : Ray), log (d0 x) ∂mu - ∫ (x : Ray), lp 0 (n + 1) x ∂mu
    have e : Fn (n + 2) =ᵐ[mu] fun x => lp 0 n (T^[1] x) - lp 0 (n + 1) x := by
      filter_upwards [ae_abs_snd_lt] with x h
      --> x : Ray;  h : |x.2| < r  ⊢ Fn (n + 2) x = lp 0 n (T^[1] x) - lp 0 (n + 1) x
      rw [lp_T, lp, zero_mul, sub_zero, sub_zero]
      --> ⊢ Fn (n + 2) x = log (piv (lSeq x) (bSeq x) 1 n) - log (piv (lSeq x) (bSeq x) 0 (n + 1))
      exact (tame_orbit h 0 _).F_eq_piv
    have i0 := integrable_lp unitInterval.zero_mem
    --> i0 : ∀ (n : ℕ), Integrable (lp 0 n) mu
    rw [Finset.sum_range_succ, ih, integral_congr_ae e,
      integral_sub (integrable_comp_iterate_T (i0 n) 1) (i0 _), integral_comp_iterate_T, sub_add_sub_cancel]

end Found

theorem integral_Fn_nonneg (n : ℕ) : 0 ≤ ∫ x, Fn n x ∂mu :=
  integral_nonneg_of_ae (ae_abs_snd_lt.mono fun _ h => Fn_nonneg h n)

theorem hasSum_integral_Fn :
    HasSum (fun n => ∫ x, Fn n x ∂mu) (1 + log (5 / 2) + ∫ x, log (d0 x) ∂mu - value) := by
  obtain ⟨a, ha⟩ := Found.tendsto_lp unitInterval.zero_mem
  --> a : ℝ;  ha : Tendsto (fun n => ∫ (x : Ray), Found.lp 0 n x ∂mu) atTop (𝓝 a)
  obtain ⟨s, hs⟩ := Found.tendsto_lp unitInterval.one_mem
  --> s : ℝ;  hs : Tendsto (fun n => ∫ (x : Ray), Found.lp 1 n x ∂mu) atTop (𝓝 s)
  have hw := ((((tendsto_add_atTop_iff_nat 1).2 hs).sub hs).add ha).add_const (1 + log (5 / 2))
  --> hw : Tendsto (fun x => ∫ (x_1 : Ray), Found.lp 1 (x + 1) x_1 ∂mu - ∫ (x_1 : Ray), Found.lp 1 x x_1 ∂mu + ∫ (x_1 : Ray), Found.lp 0 x x_1 ∂mu + (1 + log (5 / 2))) atTop (𝓝 (s - s + a + (1 + log (5 / 2))))
  simp only [← Found.meanWidening_eq, tendsto_add_atTop_iff_nat] at hw
  --> hw : Tendsto Problem.meanWidening atTop (𝓝 (s - s + a + (1 + log (5 / 2))))
  have hv := hw.cesaro.limsup_eq
  --> hv : limsup (fun n => (↑n)⁻¹ * ∑ i ∈ Finset.range n, Problem.meanWidening i) atTop = s - s + a + (1 + log (5 / 2))
  simp only [inv_mul_eq_div] at hv
  --> hv : limsup (fun n => (∑ i ∈ Finset.range n, Problem.meanWidening i) / ↑n) atTop = s - s + a + (1 + log (5 / 2))
  rw [hasSum_iff_tendsto_nat_of_nonneg integral_Fn_nonneg, ← tendsto_add_atTop_iff_nat 2, value, hv]
  --> ⊢ Tendsto (fun n => ∑ i ∈ Finset.range (n + 2), ∫ (x : Ray), Fn i x ∂mu) atTop (𝓝 (… - (s - s + a + (1 + log (5 / 2)))))
  simp only [Found.sum_integral_Fn]
  --> ⊢ Tendsto (fun n => ∫ (x : Ray), log (d0 x) ∂mu - ∫ (x : Ray), Found.lp 0 n x ∂mu) atTop …
  convert ha.const_sub _ using 2
  --> ⊢ … - (s - s + a + (1 + log (5 / 2))) = ∫ (x : Ray), log (d0 x) ∂mu - a
  ring

/-- The series for the Lyapunov exponent. Its terms `n = 0, 1` vanish. -/
theorem value_eq : value = 1 + log (5 / 2) + ∫ x, log (d0 x) ∂mu - ∑' n, ∫ x, Fn n x ∂mu := by
  rw [hasSum_integral_Fn.tsum_eq, sub_sub_cancel]

/-- `Σₙ E Fₙ` in `ℝ≥0∞`. -/
def sumF : ℝ≥0∞ := ∑' n, ∫⁻ x, .ofReal (Fn n x) ∂mu

theorem lintegral_Fn (n : ℕ) : ∫⁻ x, .ofReal (Fn n x) ∂mu = .ofReal (∫ x, Fn n x ∂mu) :=
  (ofReal_integral_eq_lintegral_ofReal (integrable_Fn n) (ae_abs_snd_lt.mono fun _ h => Fn_nonneg h n)).symm

theorem sumF_eq : sumF = .ofReal (∑' n, ∫ x, Fn n x ∂mu) := by
  rw [ENNReal.ofReal_tsum_of_nonneg integral_Fn_nonneg hasSum_integral_Fn.summable]
  --> ⊢ sumF = ∑' (n : ℕ), ENNReal.ofReal (∫ (x : Ray), Fn n x ∂mu)
  exact tsum_congr lintegral_Fn

theorem sumF_ne_top : sumF ≠ ⊤ := sumF_eq ▸ ENNReal.ofReal_ne_top

theorem value_eq_sumF : value = 1 + log (5 / 2) + ∫ x, log (d0 x) ∂mu - sumF.toReal := by
  rw [sumF_eq, ENNReal.toReal_ofReal (tsum_nonneg integral_Fn_nonneg), value_eq]

end L
end
end

section -- L.Base.Octant
/-! # `value` as the integral of a bounded function over one octant of directions. -/

set_option autoImplicit false
set_option maxHeartbeats 100000

noncomputable section

namespace L.Base

open Real MeasureTheory

theorem integral_octant {f : Ray → ℝ} (hf : Integrable f mu) (hs : ∀ (g : Symm) x, f (g.ray x) = f x) :
    ∫ x, f x ∂mu = (∫ a in 0..π / 4, ∫ p in -r..r, f (a, p)) * (5 / π) := by
  set u := fun a : ℝ => ∫ p in -r..r, f (a, p) with hu
  --> ⊢ ∫ (x : Ray), f x ∂mu = intervalIntegral u 0 (π / 4) volume * (5 / π)
  have i0 := (measurePreserving_angle_coe (-π)).integrable_comp_of_integrable
    (integrable_mu_iff.1 hf).integral_prod_left
  --> i0 : Integrable ((fun x => ∫ (y : ℝ) in Set.Ioo (-r) r, f (x, y)) ∘ Angle.coe) (volume.restrict (Set.Ioc (-π) (-π + 2 * π)))
  simp only [integral_Ioo_r] at i0
  --> i0 : Integrable ((fun x => ∫ (y : ℝ) in -r..r, f (x, y)) ∘ Angle.coe) (volume.restrict (Set.Ioc (-π) (-π + 2 * π)))
  have i1 := Function.Periodic.intervalIntegrable (f := u) (fun a => by simp [hu]) two_pi_pos.ne'
    ((intervalIntegrable_iff_integrableOn_Ioc_of_le (le_add_of_nonneg_right two_pi_pos.le)).2 i0)
  --> i1 : ∀ (a₁ a₂ : ℝ), IntervalIntegrable u volume a₁ a₂
  have mirror (g : Symm) (e : g.s = -1) (a b c d) (h : g.θ - b = c ∧ g.θ - a = d) :
      ∫ x in c..d, u x = ∫ x in a..b, u x := by
    rw [← h.1, ← h.2, ← intervalIntegral.integral_comp_sub_left]
    --> ⊢ ∫ (x : ℝ) in a..b, u (g.θ - x) = ∫ (x : ℝ) in a..b, u x
    congr 1 with x
    --> x : ℝ  ⊢ u (g.θ - x) = u x
    simp only [hu, ← hs g (x, _), g.ray_coe, e, Int.cast_neg, Int.cast_one, neg_one_mul, sub_eq_add_neg]
    --> ⊢ ∫ (p : ℝ) in -r..r, f (↑(g.θ + -x), p) = ∫ (p : ℝ) in -r..r, f (↑(g.θ + -x), -p)
    rw [intervalIntegral.integral_comp_neg fun p => f (_, p), neg_neg]
  have split a b c := (intervalIntegral.integral_add_adjacent_intervals (i1 a b) (i1 b c)).symm
  --> split : ∀ (a b c : ℝ), ∫ (x : ℝ) in a..c, u x = (∫ (x : ℝ) in a..b, u x) + ∫ (x : ℝ) in b..c, u x
  rw [integral_mu_eq' (-π) hf, ← hu, show -π + 2 * π = π by ring, split (-π) 0,
    mirror .negY rfl 0 π (-π) 0 (by simp [Symm.negY]), split 0 (π / 2) π,
    mirror .negX rfl 0 (π / 2) (π / 2) π ⟨sub_half π, sub_zero π⟩, split 0 (π / 4) (π / 2),
    mirror .swap rfl 0 (π / 4) (π / 4) (π / 2) ⟨by rw [Symm.swap]; ring, sub_zero _⟩, r_eq]
  --> ⊢ (((∫ (x : ℝ) in 0..π / 4, u x) + ∫ (x : ℝ) in 0..π / 4, u x) + ((∫ (x : ℝ) in 0..π / 4, u x) + ∫ (x : ℝ) in 0..π / 4, u x) + (((∫ (x : ℝ) in 0..π / 4, u x) + ∫ (x : ℝ) in 0..π / 4, u x) + ((∫ (x : ℝ) in 0..π / 4, u x) + ∫ (x : ℝ) in 0..π / 4, u x))) / (4 * π * (2 / 5)) = …
  ring

def tailF (x : Ray) (k : ℕ) : ℝ := ∑' n, Fn (n + k) x

variable {x : Ray}

theorem summable_Fn (h : |x.2| < r) (k : ℕ) : Summable fun n => Fn (n + k) x :=
  (summable_nat_add_iff k).2 <| .of_nonneg_of_le (Fn_nonneg h) (Fn_le_pow h)
    ((summable_geometric_of_lt_one (by norm_num) (by norm_num)).mul_left 3)

theorem tailF_eq (h : |x.2| < r) (k : ℕ) : tailF x k = Fn k x + tailF x (k + 1) := by
  simp only [tailF, (summable_Fn h k).tsum_eq_zero_add, zero_add, add_assoc, add_comm 1]

theorem tailF_nonneg (h : |x.2| < r) (k : ℕ) : 0 ≤ tailF x k := tsum_nonneg fun _ => Fn_nonneg h _

theorem tailF_le (h : |x.2| < r) (k : ℕ) : tailF x (k + 3) ≤ Fn (k + 2) x ∧ tailF x (k + 2) ≤ 1 / 2 := by
  have h1 : tailF x (k + 3) ≤ (1 / 3) ^ 1 * tailF x (k + 2) :=
    hasSum_le (fun n => Fn_extend_le h (n + k) 0 1) (summable_Fn h (k + 3)).hasSum
      ((summable_Fn h (k + 2)).hasSum.mul_left _)
  have h2 := pow_le_pow_of_le_one (a := (1 / 3 : ℝ)) (by norm_num) (by norm_num) (Nat.le_add_left 2 k)
  --> h2 : (1 / 3) ^ (k + 2) ≤ (1 / 3) ^ 2
  constructor <;> linarith only [h1, h2, tailF_eq h (k + 2), Fn_nonneg h (k + 2), Fn_le_pow h (k + 2)]

def clamped (x : Ray) : ℝ := if |x.2| < r then min (log (d0 x)) 50 - tailF x 2 else 0

theorem measurable_clamped : Measurable clamped :=
  .ite measurableSet_abs_snd_lt ((measurable_d0.log.min measurable_const).sub
    (.tsum fun _ => measurable_Fn _)) measurable_const

theorem abs_clamped_le (x : Ray) : |clamped x| ≤ 50 := by
  unfold clamped
  --> ⊢ |if |x.2| < r then min (log (d0 x)) 50 - tailF x 2 else 0| ≤ 50
  split_ifs with h
  --> h : |x.2| < r  ⊢ |min (log (d0 x)) 50 - tailF x 2| ≤ 50
  · have : -4 ≤ min (log (d0 x)) 50 := le_min (le_trans (by norm_num)
      ((one_sub_inv_le_log_of_pos (by norm_num)).trans (log_le_log (by norm_num) (d0_ge h)))) (by norm_num)
    exact abs_le.2 ⟨by linarith only [this, (tailF_le h 0).2], (sub_le_self _ (tailF_nonneg h 2)).trans (min_le_right _ _)⟩
  --> h : ¬|x.2| < r  ⊢ |0| ≤ 50
  · simp

theorem log_d0_le {a p : ℝ} (ha : a ∈ Set.Ioc 0 (π / 4)) (h : |p| < r) :
    log (d0 (a, p)) - 50 ≤ a ^ (-1 / 2 : ℝ) / 2 ^ 33 := by
  have a0 := ha.1
  --> a0 : 0 < a
  have a1 : a ≤ 1 := by linarith only [ha.2, pi_le_four]
  have H := hits_jump (x := (a, p)) h
  --> H : Hits (jump (↑a, p)) (↑a, p)
  have key {t} (ht : a / 2 ≤ t) (hl : |len (a, p) * t| ≤ 9 / 5) : d0 (a, p) * (a / 2) ≤ 2 :=
    (mul_le_mul ((sub_le_self _ (bOf_nonneg _)).trans (sub_le_self _ (bOf_nonneg _))) ht (half_pos a0).le
      H.pos.le).trans ((le_of_abs_le hl).trans (by norm_num))
  have h1 := log_le_log (mul_pos (d0_pos H.src) (half_pos a0)) <| H.ell_mul_le.elim
    (key (t := sin a) (by linarith only [sin_gt_sub_cube a0, pow_le_of_le_one a0.le a1 three_ne_zero, a0]))
    (key (t := cos a) (by linarith only [@one_sub_sq_div_two_le_cos a, pow_le_one₀ (n := 2) a0.le a1, a1]))
  --> h1 : log (d0 (↑a, p) * (a / 2)) ≤ log 2
  have h2 := log_le_self (x := a ^ (-1 / 2 : ℝ) / 2 ^ 34) (by positivity)
  --> h2 : log (a ^ (-1 / 2) / 2 ^ 34) ≤ a ^ (-1 / 2) / 2 ^ 34
  rw [log_mul (d0_pos H.src).ne' (half_pos a0).ne', log_div a0.ne' two_ne_zero] at h1
  --> h1 : log (d0 (↑a, p)) + (log a - log 2) ≤ log 2
  rw [log_div (by positivity) (by positivity), log_rpow a0, log_pow, Nat.cast_ofNat] at h2
  --> h2 : -1 / 2 * log a - 34 * log 2 ≤ a ^ (-1 / 2) / 2 ^ 34
  linarith only [h1, h2, log_two_lt_d9]

theorem value_octant :
    value - (1 + log (5 / 2) + (∫ a in 0..π / 4, ∫ p in -r..r, clamped (a, p)) * (5 / π)) ∈ Set.Icc 0 1e-9 := by
  set ex := fun x => max 0 (log (d0 x) - 50)
  have i0 : Integrable clamped mu := .of_bound measurable_clamped.aestronglyMeasurable 50 (.of_forall abs_clamped_le)
  have i1 : Integrable ex mu := (integrable_const 0).sup (integrable_log_d0.sub (integrable_const _))
  have i2 : Integrable (fun x => clamped x + ex x) mu := i0.add i1
  have e := hasSum_integral_Fn.unique <| hasSum_integral_of_dominated_convergence
    (f := fun x => log (d0 x) - (clamped x + ex x)) (fun n _ => 3 * (1 / 3) ^ n) (fun n => (integrable_Fn n).1)
    (fun n => ae_abs_snd_lt.mono fun _ h => (abs_of_nonneg (Fn_nonneg h n)).trans_le (Fn_le_pow h n))
    (.of_forall fun _ => (summable_geometric_of_lt_one (by norm_num) (by norm_num)).mul_left 3)
    (integrable_const _) <| ae_abs_snd_lt.mono fun x h => (summable_Fn h 0).hasSum_iff.2 <| by
      --> x : Ray;  h : |x.2| < r  ⊢ ∑' (b : ℕ), Fn (b + 0) x = log (d0 x) - (clamped x + ex x)
      rw [← tailF, tailF_eq h, tailF_eq h, clamped, if_pos h]
      --> ⊢ Fn 0 x + (Fn (0 + 1) x + tailF x (0 + 1 + 1)) = log (d0 x) - (min (log (d0 x)) 50 - tailF x 2 + ex x)
      rcases le_total (log (d0 x)) 50 with c | c <;> simp [ex, c]
  --> e : 1 + log (5 / 2) + ∫ (x : Ray), log (d0 x) ∂mu - value = ∫ (a : Ray), log (d0 a) - (clamped a + ex a) ∂mu
  have h0 : 0 ≤ ∫ x, ex x ∂mu := integral_nonneg fun _ => le_max_left _ _
  suffices ∫ x, ex x ∂mu ≤ 1e-9 by
    --> this : ∫ (x : Ray), ex x ∂mu ≤ 1e-9
    rw [integral_sub integrable_log_d0 i2, integral_add i0 i1] at e
    --> e : … = ∫ (a : Ray), log (d0 a) ∂mu - (∫ (a : Ray), clamped a ∂mu + ∫ (a : Ray), ex a ∂mu)
    rw [← integral_octant i0 fun g x => by simp only [clamped, tailF, g.abs_ray_snd, g.d0_ray, g.Fn_ray]]
    --> ⊢ value - (1 + log (5 / 2) + ∫ (x : Ray), clamped x ∂mu) ∈ Set.Icc 0 1e-9
    constructor <;> linarith only [e, h0, this]
  have h1 : ‖∫ a in 0..π / 4, ∫ p in -r..r, ex (a, p)‖ ≤ ∫ a in 0..π / 4, a ^ (-1 / 2 : ℝ) / 2 ^ 33 := by
    refine intervalIntegral.norm_integral_le_of_norm_le (by positivity) (.of_forall fun a ha => ?_)
      ((intervalIntegral.intervalIntegrable_rpow' (by norm_num)).div_const _)
    --> a : ℝ;  ha : a ∈ Set.Ioc 0 (π / 4)  ⊢ ‖∫ (p : ℝ) in -r..r, ex (↑a, p)‖ ≤ a ^ (-1 / 2) / 2 ^ 33
    have pos : 0 ≤ a ^ (-1 / 2 : ℝ) / 2 ^ 33 := by have := ha.1; /-> this : 0 < a -/ positivity
    rw [← integral_Ioo_r]
    --> ⊢ ‖∫ (p : ℝ) in Set.Ioo (-r) r, ex (↑a, p)‖ ≤ a ^ (-1 / 2) / 2 ^ 33
    exact (norm_setIntegral_le_of_norm_le_const measure_Ioo_lt_top fun p h =>
      (norm_of_nonneg (le_max_left _ _)).trans_le (max_le pos (log_d0_le ha (abs_lt.2 h)))).trans
      (mul_le_of_le_one_right pos (by norm_num [r]))
  have h2 := rpow_le_one (x := π / 4) (z := -1 / 2 + 1) (by positivity) (by linarith only [pi_le_four]) (by norm_num)
  --> h2 : (π / 4) ^ (-1 / 2 + 1) ≤ 1
  rw [intervalIntegral.integral_div, integral_rpow (by norm_num), zero_rpow (by norm_num)] at h1
  --> h1 : ‖∫ (a : ℝ) in 0..π / 4, ∫ (p : ℝ) in -r..r, ex (↑a, p)‖ ≤ ((π / 4) ^ (-1 / 2 + 1) - 0) / (-1 / 2 + 1) / 2 ^ 33
  rw [integral_octant i1 fun g x => by simp only [ex, g.d0_ray], ← mul_div_assoc, div_le_iff₀ pi_pos]
  --> ⊢ (∫ (a : ℝ) in 0..π / 4, ∫ (p : ℝ) in -r..r, ex (↑a, p)) * 5 ≤ 1e-9 * π
  rw [show (-1 / 2 + 1 : ℝ) = 1 / 2 by norm_num] at h1 h2
  --> h1 : ‖∫ (a : ℝ) in 0..π / 4, ∫ (p : ℝ) in -r..r, ex (↑a, p)‖ ≤ ((π / 4) ^ (1 / 2) - 0) / (1 / 2) / 2 ^ 33
  --> h2 : (π / 4) ^ (1 / 2) ≤ 1
  linarith only [le_of_abs_le h1, h2, pi_gt_three]

end L.Base
end
end

section -- L.Base.Lower.Main
set_option autoImplicit false
set_option maxHeartbeats 100000

namespace L.Base

open Real Numerics Chance

theorem side : 0 < theta ∧ kappa = 0 ∨ theta < 0 ∧ kappa = 1 := by norm_num [theta, kappa]

def code (j : ℕ) : ℤ × ℤ := if j = 0 then (1, 0) else ((j - 1 : ℕ), 1)

variable {x z : Ray} {j : ℕ} {c s p : ℝ}

theorem impact_eq : impact j z.1.cos z.1.sin z.2 = imp (code j) z := by
  cases j <;> simp [impact, code, imp, crs]

theorem along_eq : along j z.1.cos z.1.sin = ell (code j) z.1 := by cases j <;> simp [along, code, ell]

theorem half_eq : Numerics.half p = bOf p := by
  rw [Numerics.half, bOf, show (0.16 : ℝ) = r ^ 2 by norm_num [r], sq p]; /-> ⊢ √(r ^ 2 - p * p) * 0.5 = √(r ^ 2 - p * p) / 2 -/ ring

theorem hits_code (h : |z.2| < r) (H : 0 < slack j z.1.sin z.2 (imp (code j) z) (ell (code j) z.1)) :
    Hits (code j) z := by
  rw [slack, show (0.4 : ℝ) = r by norm_num [r]] at H
  --> H : 0 < if j < 2 then min (r - |imp (code j) z|) (ell (code j) z.1) else min (min (r - |imp (code j) z|) (ell (code j) z.1)) (min z.2 (-imp (code j) z) + z.1.sin - r)
  split_ifs at H with hj <;> simp only [← min_add_add_right, lt_min_iff, sub_pos] at H
  --> hj : j < 2;  H : |imp (code j) z| < r ∧ 0 < ell (code j) z.1
  · exact (hits_unit (by interval_cases j <;> rfl)).2 ⟨h, H⟩
  --> hj : ¬j < 2
  --> H : (|imp (code j) z| < r ∧ 0 < ell (code j) z.1) ∧ r < z.2 + z.1.sin ∧ r < -imp (code j) z + z.1.sin
  obtain ⟨n, rfl⟩ := Nat.exists_eq_add_of_le' (not_lt.1 hj)
  --> n : ℕ;  hj : ¬n + 2 < 2
  --> H : (|imp (code (n + 2)) z| < r ∧ 0 < ell (code (n + 2)) z.1) ∧ r < z.2 + z.1.sin ∧ r < -imp (code (n + 2)) z + z.1.sin
  --> ⊢ Hits (code (n + 2)) z
  refine (hits_succ_one n.cast_nonneg).2 ⟨h, H.1.1, H.1.2, by simpa [imp, crs] using H.2.1.le, ?_⟩
  --> ⊢ imp (↑n, 1) z ≤ -r
  have := H.2.2
  --> this : r < -imp (code (n + 2)) z + z.1.sin
  simp [imp, crs, code] at this ⊢
  --> this : r < z.1.cos - (↑n + 1) * z.1.sin + -z.2 + z.1.sin  ⊢ z.2 + (↑n * z.1.sin - z.1.cos) ≤ -r
  linarith only [this]

/-- Up to symmetry, `x` has direction `(c, s)` and impact parameter `p`. -/
def Rep (x : Ray) (c s p : ℝ) : Prop :=
  ∃ z : Ray, z.1.cos = c ∧ z.1.sin = s ∧ z.2 = p ∧ |z.2| < r ∧ lSeq z = lSeq x ∧ bSeq z = bSeq x

theorem Rep.symm (g : Symm) (h : Rep x c s p) :
    Rep x (g.u.1 * c - g.s * g.u.2 * s) (g.u.2 * c + g.s * g.u.1 * s) (g.s * p) := by
  obtain ⟨z, rfl, rfl, rfl, h⟩ := h
  --> z : Ray;  h : |z.2| < r ∧ lSeq z = lSeq x ∧ bSeq z = bSeq x
  --> ⊢ Rep x (↑g.u.1 * z.1.cos - ↑g.s * ↑g.u.2 * z.1.sin) (↑g.u.2 * z.1.cos + ↑g.s * ↑g.u.1 * z.1.sin) (↑g.s * z.2)
  exact ⟨g.ray z, g.cos_ang _, g.sin_ang _, rfl, by rwa [g.abs_ray_snd, g.lSeq_ray, g.bSeq_ray]⟩

theorem Rep.fold (h : Rep x c s p) :
    Rep x (max |c| |s|) (min |c| |s|) (Numerics.flip |c| |s| (Numerics.flip c 0 (Numerics.flip s 0 p))) := by
  replace h : Rep x c |s| (Numerics.flip s 0 p) := by
    rw [Numerics.flip]; split_ifs with e
    --> e : s < 0  ⊢ Rep x c |s| (-p)
    · simpa [Symm.negY, abs_of_neg e] using h.symm .negY
    --> e : ¬s < 0  ⊢ Rep x c |s| p
    · rwa [abs_of_nonneg (not_lt.1 e)]
  replace h : Rep x |c| |s| (Numerics.flip c 0 (Numerics.flip s 0 p)) := by
    rw [Numerics.flip]; split_ifs with e
    --> e : c < 0  ⊢ Rep x |c| |s| (-Numerics.flip s 0 p)
    · simpa [Symm.negX, abs_of_neg e] using h.symm .negX
    --> e : ¬c < 0  ⊢ Rep x |c| |s| (Numerics.flip s 0 p)
    · rwa [abs_of_nonneg (not_lt.1 e)]
  rw [Numerics.flip]; split_ifs with e
  --> e : |c| < |s|  ⊢ Rep x (max |c| |s|) (min |c| |s|) (-Numerics.flip c 0 (Numerics.flip s 0 p))
  · simpa [Symm.swap, e.le] using h.symm .swap
  --> e : ¬|c| < |s|  ⊢ Rep x (max |c| |s|) (min |c| |s|) (Numerics.flip c 0 (Numerics.flip s 0 p))
  · simpa [not_lt.1 e] using h

theorem rep_next (H : Hits (code j) z) (hl : lSeq z = lSeq x) (hb : bSeq z = bSeq x) :
    let q := imp (code j) z
    let b := bSeq x 1
    Rep (T x) (z.1.cos * (1 - 50 * (b * b)) - z.1.sin * (25 * b * q))
      (z.1.sin * (1 - 50 * (b * b)) + z.1.cos * (25 * b * q)) q := by
  rw [show bSeq x 1 = bOf (step (code j) z).2 by rw [← hb, ← H.T_eq]; /-> ⊢ bSeq z 1 = bOf (T z).2 -/ rfl]
  --> ⊢ let q := imp (code j) z; let b := bOf (step (code j) z).2; …
  refine ⟨T z, ?_, ?_, by rw [H.T_eq]; rfl, abs_T_lt H.src, funext fun k => congrFun hl (k + 1),
    funext fun k => congrFun hb (k + 1)⟩ <;>
    simp only [H.T_eq, step, Angle.cos_add, Angle.sin_add, Angle.cos_coe, Angle.sin_coe, sin_two_mul,
      cos_two_mul, cos_sq'] <;> rw [cos_betaOf H.tgt.le, sin_betaOf, r_eq] <;> ring

def Good (v t : ℝ) : Prop := 0 < v ∧ theta * log v ≤ theta * t

theorem good_stop {u t : ℝ} (hu : 0 ≤ u) (h0 : 0 ≤ t) (h1 : t ≤ log (1 + u)) : Good (1 + kappa * u) t := by
  rcases side with ⟨h, e⟩ | ⟨h, e⟩
  --> h : 0 < theta;  e : kappa = 0
  · simp [Good, e, h, h0]
  --> h : theta < 0;  e : kappa = 1
  · rw [e, one_mul]
    --> ⊢ Good (1 + u) t
    exact ⟨by positivity, mul_le_mul_of_nonpos_left h1 h.le⟩

theorem Good.mul {u v t : ℝ} (hu : 0 < u) (h : Good v t) : Good (u * v) (log u + t) :=
  ⟨mul_pos hu h.1, by rw [log_mul hu.ne' h.1.ne']; /-> ⊢ theta * (log u + log v) ≤ theta * (log u + t) -/ linarith only [h.2]⟩

theorem rest_good (hx : |x.2| < r) (k n : ℕ) (tol : ℝ) {c s p b h : ℝ} (eb : b = bSeq x (n + 1))
    (R : Rep (T (T^[n] x)) (c * (1 - 50 * (b * b)) - s * (25 * b * p)) (s * (1 - 50 * (b * b)) + c * (25 * b * p)) p)
    (hh : h * (b * b / piv (lSeq x) (bSeq x) 0 n) / piv (lSeq x) (bSeq x) 0 (n + 1) = G (lSeq x) (bSeq x) 0 (n + 2)) :
    Good (rest k tol c s p b (piv (lSeq x) (bSeq x) 0 n) h) (tailF x (n + 2)) := by
  induction k using Nat.strong_induction_on generalizing n c s p b h with | _ k ih
  --> ih : ∀ m < k, ∀ (n : ℕ) {c s p b h : ℝ}, b = bSeq x (n + 1) → Rep (T (T^[n] x)) (c * (1 - 50 * (b * b)) - s * (25 * b * p)) (s * (1 - 50 * (b * b)) + c * (25 * b * p)) p → h * (b * b / piv (lSeq x) (bSeq x) 0 n) / piv (lSeq x) (bSeq x) 0 (n + 1) = G (lSeq x) (bSeq x) 0 (n + 2) → Good (rest m tol c s p b (piv (lSeq x) (bSeq x) 0 n) h) (tailF x (n + 2))
  have fail := good_stop zero_le_one (tailF_nonneg hx _) ((tailF_le hx n).2.trans
    (by rw [one_add_one_eq_two]; /-> ⊢ 1 / 2 ≤ log 2 -/ linarith only [log_two_gt_d9]))
  --> fail : Good (1 + kappa * 1) (tailF x (n + 2))
  rw [mul_one] at fail
  --> fail : Good (1 + kappa) (tailF x (n + 2))
  obtain _ | k := k
  --> ih : ∀ m < 0, ∀ (n : ℕ) {c s p b h : ℝ}, b = bSeq x (n + 1) → Rep (T (T^[n] x)) (c * (1 - 50 * (b * b)) - s * (25 * b * p)) (s * (1 - 50 * (b * b)) + c * (25 * b * p)) p → h * (b * b / piv (lSeq x) (bSeq x) 0 n) / piv (lSeq x) (bSeq x) 0 (n + 1) = G (lSeq x) (bSeq x) 0 (n + 2) → Good (rest m tol c s p b (piv (lSeq x) (bSeq x) 0 n) h) (tailF x (n + 2))
  --> ⊢ Good (rest 0 tol c s p b (piv (lSeq x) (bSeq x) 0 n) h) (tailF x (n + 2))
  · rwa [rest, if_pos rfl]
  --> ih : ∀ m < k + 1, …
  --> ⊢ Good (rest (k + 1) tol c s p b (piv (lSeq x) (bSeq x) 0 n) h) (tailF x (n + 2))
  obtain ⟨z, e0, e1, e2, hz, hl, hb⟩ := R.fold
  --> z : Ray
  --> e0 : z.1.cos = max |c * (1 - 50 * (b * b)) - s * (25 * b * p)| |s * (1 - 50 * (b * b)) + c * (25 * b * p)|
  --> e1 : z.1.sin = min |c * (1 - 50 * (b * b)) - s * (25 * b * p)| |s * (1 - 50 * (b * b)) + c * (25 * b * p)|
  --> e2 : z.2 = Numerics.flip |c * (1 - 50 * (b * b)) - s * (25 * b * p)| |s * (1 - 50 * (b * b)) + c * (25 * b * p)| (Numerics.flip (c * (1 - 50 * (b * b)) - s * (25 * b * p)) 0 (Numerics.flip (s * (1 - 50 * (b * b)) + c * (25 * b * p)) 0 p))
  --> hz : |z.2| < r;  hl : lSeq z = lSeq (T (T^[n] x));  hb : bSeq z = bSeq (T (T^[n] x))
  rw [← Function.iterate_succ_apply' T] at hl hb
  --> hl : lSeq z = lSeq (T^[n.succ] x);  hb : bSeq z = bSeq (T^[n.succ] x)
  rw [rest]
  simp only [← e0, ← e1, ← e2, impact_eq, along_eq, half_eq]
  generalize pick z.1.cos z.1.sin z.2 = j
  --> j : ℕ  ⊢ (long)
  refine iteInduction (motive := (Good · _)) (fun _ => fail) fun _ =>
    iteInduction (motive := (Good · _)) (fun _ => fail) fun H => ?_
  --> x✝ : ¬k + 1 = 0;  H : ¬slack j z.1.sin z.2 (imp (code j) z) (ell (code j) z.1) ≤ 0  ⊢ (long)
  replace H := hits_code hz (not_le.1 H)
  --> H : Hits (code j) z  ⊢ (long)
  have R := rep_next H hl hb
  --> R : have q := imp (code j) z; have b := bSeq (T^[n.succ] x) 1; Rep (T (T^[n.succ] x)) (z.1.cos * (1 - 50 * (b * b)) - z.1.sin * (25 * b * q)) (z.1.sin * (1 - 50 * (b * b)) + z.1.cos * (25 * b * q)) q
  --> ⊢ (long)
  have el : ell (code j) z.1 = lSeq x (n + 1) := H.len_eq.symm.trans (congrFun hl 0)
  have eb2 : bOf (imp (code j) z) = bSeq x (n + 2) := H.jump_eq ▸ (congrFun hb 1).trans bSeq_iterate
  have hD i n := (tame_orbit hx i n).D_pos.ne'
  --> hD : ∀ (i n : ℕ), D (lSeq x) (bSeq x) i n ≠ 0  ⊢ (long)
  have ep := piv_succ (hD 0 (n + 1))
  --> ep : piv (lSeq x) (bSeq x) 0 (n + 1) = dg (lSeq x) (bSeq x) (0 + n + 1) - bSeq x (0 + n + 1) ^ 2 / piv (lSeq x) (bSeq x) 0 n
  --> ⊢ (long)
  rw [zero_add, dg, sq, ← eb] at ep
  --> ep : piv (lSeq x) (bSeq x) 0 (n + 1) = lSeq x (n + 1) - b - bSeq x (n + 1 + 1) - b * b / piv (lSeq x) (bSeq x) 0 n
  --> ⊢ (long)
  have g0 := (tame_orbit hx 0 (n + 2)).G_nonneg
  --> g0 : 0 ≤ G (lSeq x) (bSeq x) 0 (n + 2)  ⊢ (long)
  rw [bSeq_iterate] at R
  --> R : have q := imp (code j) z; have b := bSeq x (n.succ + 1); …  ⊢ (long)
  rw [el, eb2, ← ep, hh, tailF_eq hx]
  --> ⊢ Good ((1 + G (lSeq x) (bSeq x) 0 (n + 2)) * if G (lSeq x) (bSeq x) 0 (n + 2) < tol then 1 + kappa * G (lSeq x) (bSeq x) 0 (n + 2) else rest (k + 1 - 1) tol z.1.cos z.1.sin (imp (code j) z) (bSeq x (n + 2)) (piv (lSeq x) (bSeq x) 0 (n + 1)) (G (lSeq x) (bSeq x) 0 (n + 2) / (1 + G (lSeq x) (bSeq x) 0 (n + 2)))) (Fn (n + 2) x + tailF x (n + 2 + 1))
  refine .mul (by positivity) (iteInduction (motive := (Good · _))
    (fun _ => good_stop g0 (tailF_nonneg hx _) (tailF_le hx n).1) fun _ => ih k k.lt_succ_self (n + 1) rfl R ?_)
  --> x✝ : ¬G (lSeq x) (bSeq x) 0 (n + 2) < tol
  --> ⊢ G (lSeq x) (bSeq x) 0 (n + 2) / (1 + G (lSeq x) (bSeq x) 0 (n + 2)) * (bSeq x (n + 2) * bSeq x (n + 2) / piv (lSeq x) (bSeq x) 0 (n + 1)) / piv (lSeq x) (bSeq x) 0 (n + 1 + 1) = G (lSeq x) (bSeq x) 0 (n + 1 + 2)
  rw [G_right (hD _ _) (hD _ _) (hD _ _), zero_add, piv, piv]
  --> ⊢ … * (bSeq x (n + 2) * bSeq x (n + 2) / (D (lSeq x) (bSeq x) 0 (n + 1 + 1) / D (lSeq x) (bSeq x) 0 (n + 1))) / (D (lSeq x) (bSeq x) 0 (n + 1 + 1 + 1) / D (lSeq x) (bSeq x) 0 (n + 1 + 1)) = bSeq x (n + 2) ^ 2 * D (lSeq x) (bSeq x) 0 (n + 1) / D (lSeq x) (bSeq x) 0 (n + 3) * (G (lSeq x) (bSeq x) 0 (n + 2) / (1 + G (lSeq x) (bSeq x) 0 (n + 2)))
  field [hD 0 (n + 2)]

theorem point_ge (hx : |x.2| < r) (tol : ℝ) : theta * clamped x ≤ point tol x.1.cos x.1.sin x.2 := by
  simp only [point, impact_eq, along_eq, half_eq]
  split_ifs with H
  --> H : slack (pick x.1.cos x.1.sin x.2) x.1.sin x.2 (imp (code (pick x.1.cos x.1.sin x.2)) x) (ell (code (pick x.1.cos x.1.sin x.2)) x.1) ≤ 0
  --> ⊢ theta * clamped x ≤ |theta| * 50
  · grw [le_abs_self (_ * _), abs_mul, abs_clamped_le]
  --> H : ¬slack (pick x.1.cos x.1.sin x.2) x.1.sin x.2 (imp (code (pick x.1.cos x.1.sin x.2)) x) (ell (code (pick x.1.cos x.1.sin x.2)) x.1) ≤ 0
  --> ⊢ theta * clamped x ≤ theta * (min (log (ell (code (pick x.1.cos x.1.sin x.2)) x.1 - bOf x.2 - bOf (imp (code (pick x.1.cos x.1.sin x.2)) x))) 50 - log (rest 40 tol x.1.cos x.1.sin (imp (code (pick x.1.cos x.1.sin x.2)) x) (bOf (imp (code (pick x.1.cos x.1.sin x.2)) x)) (ell (code (pick x.1.cos x.1.sin x.2)) x.1 - bOf x.2 - bOf (imp (code (pick x.1.cos x.1.sin x.2)) x)) 1))
  replace H := hits_code hx (not_le.1 H)
  --> H : Hits (code (pick x.1.cos x.1.sin x.2)) x
  have := (rest_good hx 40 0 tol (h := 1) rfl (rep_next H rfl rfl) (by
    --> ⊢ 1 * (bSeq x (0 + 1) * bSeq x (0 + 1) / piv (lSeq x) (bSeq x) 0 0) / piv (lSeq x) (bSeq x) 0 (0 + 1) = G (lSeq x) (bSeq x) 0 (0 + 2)
    simp only [G, piv, zero_add, D_zero, Finset.prod_range_one]
    --> ⊢ 1 * (bSeq x 1 * bSeq x 1 / (D (lSeq x) (bSeq x) 0 1 / 1)) / (D (lSeq x) (bSeq x) 0 (1 + 1) / D (lSeq x) (bSeq x) 0 1) = bSeq x 1 ^ 2 / (D (lSeq x) (bSeq x) 0 2 * 1)
    have := (tame_orbit hx 0 1).D_pos.ne'
    --> this : D (lSeq x) (bSeq x) 0 1 ≠ 0
    field)).2
  --> this : theta * log (rest 40 tol x.1.cos x.1.sin (imp (code (pick x.1.cos x.1.sin x.2)) x) (bSeq x (0 + 1)) (piv (lSeq x) (bSeq x) 0 0) 1) ≤ theta * tailF x (0 + 2)
  rw [← H.jump_eq] at this ⊢
  --> this : theta * log (rest 40 tol x.1.cos x.1.sin (imp (jump x) x) (bSeq x (0 + 1)) (piv (lSeq x) (bSeq x) 0 0) 1) ≤ theta * tailF x (0 + 2)
  --> ⊢ theta * clamped x ≤ theta * (min (log (ell (jump x) x.1 - bOf x.2 - bOf (imp (jump x) x))) 50 - log (rest 40 tol x.1.cos x.1.sin (imp (jump x) x) (bOf (imp (jump x) x)) (ell (jump x) x.1 - bOf x.2 - bOf (imp (jump x) x)) 1))
  rw [piv_zero] at this
  --> this : theta * log (rest 40 tol x.1.cos x.1.sin (imp (jump x) x) (bSeq x (0 + 1)) (dg (lSeq x) (bSeq x) 0) 1) ≤ theta * tailF x (0 + 2)
  rw [clamped, if_pos hx, mul_sub, mul_sub]
  --> ⊢ theta * min (log (d0 x)) 50 - theta * tailF x 2 ≤ theta * … - theta * …
  exact sub_le_sub_left this _

theorem bOf_near {p q : ℝ} (hp : |p| < r) (hq : |q| < r) (h : |p - q| ≤ 0.0004) : bOf p ≤ bOf q + 0.009 := by
  have h1 := mul_le_mul h ((abs_add_le _ _).trans (add_lt_add hp hq).le) (abs_nonneg _) (by norm_num)
  --> h1 : |p - q| * |p + q| ≤ 4e-4 * (r + r)
  rw [← abs_mul, r_eq] at h1
  --> h1 : |(p - q) * (p + q)| ≤ 4e-4 * (2 / 5 + 2 / 5)
  have := bOf_nonneg q
  --> this : 0 ≤ bOf q
  exact le_of_sq_le_sq (by linarith only [neg_le_of_abs_le h1, bOf_sq hp.le, bOf_sq hq.le, this]) (by positivity)

theorem top_ge {w : ℝ} (hx : |x.2| < r) (hp : |p| < r) (h0 : |x.1.cos - c| ≤ w) (h1 : |x.1.sin - s| ≤ w)
    (h2 : |x.2 - p| ≤ w) (H : (j + 2 : ℕ) * w < min 0.0004 (slack j s p (impact j c s p) (along j c s))) :
    theta * clamped x ≤ theta * min (log (along j c s - bOf p - bOf (impact j c s p))) 50 + |theta| * (0.1 + kappa * 0.5) := by
  have w0 := (abs_nonneg _).trans h0
  --> w0 : 0 ≤ w
  have w1 := mul_nonneg j.cast_nonneg w0
  --> w1 : 0 ≤ ↑j * w
  rw [abs_le] at h0 h1 h2
  --> h0 : -w ≤ x.1.cos - c ∧ x.1.cos - c ≤ w;  h1 : -w ≤ x.1.sin - s ∧ x.1.sin - s ≤ w
  --> h2 : -w ≤ x.2 - p ∧ x.2 - p ≤ w
  obtain ⟨hq, hl, hj⟩ : |imp (code j) x - impact j c s p| ≤ (j + 2) * w ∧ |ell (code j) x.1 - along j c s| ≤ (j + 2) * w ∧
      imp (code j) x - impact j c s p ≤ ((j - 1 : ℕ) + 2) * w := by
    rw [← impact_eq, ← along_eq, abs_le, abs_le]
    --> ⊢ (-((↑j + 2) * w) ≤ impact j x.1.cos x.1.sin x.2 - impact j c s p ∧ impact j x.1.cos x.1.sin x.2 - impact j c s p ≤ (↑j + 2) * w) ∧ (-((↑j + 2) * w) ≤ along j x.1.cos x.1.sin - along j c s ∧ along j x.1.cos x.1.sin - along j c s ≤ (↑j + 2) * w) ∧ impact j x.1.cos x.1.sin x.2 - impact j c s p ≤ (↑(j - 1) + 2) * w
    rcases j with _ | n <;> simp only [impact, along, if_true, Nat.succ_ne_zero, if_false] <;> push_cast
    --> H : ↑(0 + 2) * w < min 4e-4 (slack 0 s p (impact 0 c s p) (along 0 c s));  w1 : 0 ≤ ↑0 * w
    --> ⊢ (-((0 + 2) * w) ≤ x.2 + x.1.sin - (p + s) ∧ x.2 + x.1.sin - (p + s) ≤ (0 + 2) * w) ∧ (-((0 + 2) * w) ≤ x.1.cos - c ∧ x.1.cos - c ≤ (0 + 2) * w) ∧ x.2 + x.1.sin - (p + s) ≤ (0 + 2) * w
    · and_intros <;> linarith only [h0.1, h0.2, h1.1, h1.2, h2.1, h2.2]
    --> n : ℕ;  H : ↑(n + 1 + 2) * w < min 4e-4 (slack (n + 1) s p (impact (n + 1) c s p) (along (n + 1) c s))
    --> w1 : 0 ≤ ↑(n + 1) * w
    --> ⊢ (-((↑n + 1 + 2) * w) ≤ x.2 + (↑n * x.1.sin - x.1.cos) - (p + (↑n * s - c)) ∧ x.2 + (↑n * x.1.sin - x.1.cos) - (p + (↑n * s - c)) ≤ (↑n + 1 + 2) * w) ∧ (-((↑n + 1 + 2) * w) ≤ ↑n * x.1.cos + x.1.sin - (↑n * c + s) ∧ ↑n * x.1.cos + x.1.sin - (↑n * c + s) ≤ (↑n + 1 + 2) * w) ∧ x.2 + (↑n * x.1.sin - x.1.cos) - (p + (↑n * s - c)) ≤ (↑n + 2) * w
    · have m {a b : ℝ} (h : a ≤ b) := mul_le_mul_of_nonneg_left h n.cast_nonneg
      --> m : ∀ {a b : ℝ}, a ≤ b → ↑n * a ≤ ↑n * b
      and_intros <;> linarith only [h0.1, h0.2, h1.1, h1.2, h2.1, h2.2, m h0.1, m h0.2, m h1.1, m h1.2]
  generalize impact j c s p = q at *
  --> q : ℝ;  H : ↑(j + 2) * w < min 4e-4 (slack j s p q (along j c s))
  --> hq : |imp (code j) x - q| ≤ (↑j + 2) * w;  hj : imp (code j) x - q ≤ (↑(j - 1) + 2) * w
  --> ⊢ theta * clamped x ≤ theta * min (log (along j c s - bOf p - bOf q)) 50 + |theta| * (0.1 + kappa * 0.5)
  generalize along j c s = l at *
  --> l : ℝ;  hl : |ell (code j) x.1 - l| ≤ (↑j + 2) * w;  H : ↑(j + 2) * w < min 4e-4 (slack j s p q l)
  --> ⊢ theta * clamped x ≤ theta * min (log (l - bOf p - bOf q)) 50 + |theta| * (0.1 + kappa * 0.5)
  push_cast at H
  --> H : (↑j + 2) * w < min 4e-4 (slack j s p q l)
  obtain ⟨small, H⟩ := lt_min_iff.1 H
  --> small : (↑j + 2) * w < 4e-4;  H : (↑j + 2) * w < slack j s p q l
  have ha := (abs_sub_abs_le_abs_sub _ _).trans hq
  --> ha : |imp (code j) x| - |q| ≤ (↑j + 2) * w
  have nq := hq.trans small.le
  --> nq : |imp (code j) x - q| ≤ 4e-4
  have np : |x.2 - p| ≤ 0.0004 := by linarith only [abs_le.2 h2, w0, w1, small]
  rw [abs_le] at hq hl
  --> hq : -((↑j + 2) * w) ≤ imp (code j) x - q ∧ imp (code j) x - q ≤ (↑j + 2) * w
  --> hl : -((↑j + 2) * w) ≤ ell (code j) x.1 - l ∧ ell (code j) x.1 - l ≤ (↑j + 2) * w
  obtain ⟨q0, H⟩ : |q| < r ∧ 0 < slack j x.1.sin x.2 (imp (code j) x) (ell (code j) x.1) := by
    rw [slack] at H ⊢
    --> H : (↑j + 2) * w < if j < 2 then min (0.4 - |q|) l else min (min (0.4 - |q|) l) (min p (-q) + s - 0.4)
    --> ⊢ |q| < r ∧ 0 < if j < 2 then min (0.4 - |imp (code j) x|) (ell (code j) x.1) else min (min (0.4 - |imp (code j) x|) (ell (code j) x.1)) (min x.2 (-imp (code j) x) + x.1.sin - 0.4)
    rw [r_eq]
    --> ⊢ |q| < 2 / 5 ∧ …
    split_ifs at H ⊢ <;> simp only [← min_add_add_right, lt_min_iff, lt_sub_iff_add_lt] at H ⊢
    on_goal 2 => rw [Nat.cast_pred (by omega)] at hj
    --> h✝ : j < 2;  H : (↑j + 2) * w + |q| < 0.4 ∧ (↑j + 2) * w < l
    --> ⊢ |q| < 2 / 5 ∧ 0 + |imp (code j) x| < 0.4 ∧ 0 < ell (code j) x.1
    all_goals and_intros <;> linarith
  replace H := hits_code hx H
  --> H : Hits (code j) x
  have e : d0 x = ell (code j) x.1 - bOf x.2 - bOf (imp (code j) x) := by rw [d0, H.len_eq, H.T_eq, step]
  have d1 := d0_ge hx
  --> d1 : 1 / 5 ≤ d0 x
  have up : l - bOf p - bOf q ≤ d0 x + 0.02 := by
    linarith only [e, bOf_near hx hp np, bOf_near H.tgt q0 nq, hl.1, small]
  rw [abs_sub_comm] at np nq
  --> nq : |q - imp (code j) x| ≤ 4e-4;  np : |p - x.2| ≤ 4e-4
  have lo : d0 x - 0.0184 ≤ l - bOf p - bOf q := by
    linarith only [e, bOf_near hp hx np, bOf_near q0 H.tgt nq, hl.2, small]
  generalize l - bOf p - bOf q = d at up lo
  --> d : ℝ;  up : d ≤ d0 x + 2e-2;  lo : d0 x - 184e-4 ≤ d
  --> ⊢ theta * clamped x ≤ theta * min (log d) 50 + |theta| * (0.1 + kappa * 0.5)
  have key {a b : ℝ} (ha : 0 < a) (hb : 0 < b) (h : a ≤ 1.105 * b) : log a - log b ≤ 0.1 := by
    rw [← log_div ha.ne' hb.ne', log_le_iff_le_exp (div_pos ha hb)]
    --> ⊢ a / b ≤ rexp 0.1
    exact ((div_le_iff₀ hb).2 h).trans (le_trans (by norm_num) (quadratic_le_exp_of_nonneg (by norm_num)))
  have dp : 0 < d := by linarith only [lo, d1]
  have k := abs_le.1 <| (abs_min_sub_min_le_max (log (d0 x)) 50 (log d) 50).trans <| max_le (abs_sub_le_iff.2
    ⟨key (d0_pos hx) dp (by linarith only [lo, d1]), key dp (d0_pos hx) (by linarith only [up, d1])⟩) (by norm_num)
  --> k : -0.1 ≤ min (log (d0 x)) 50 - min (log d) 50 ∧ min (log (d0 x)) 50 - min (log d) 50 ≤ 0.1
  rw [clamped, if_pos hx]
  --> ⊢ theta * (min (log (d0 x)) 50 - tailF x 2) ≤ theta * min (log d) 50 + |theta| * (0.1 + kappa * 0.5)
  rcases side with ⟨h, e⟩ | ⟨h, e⟩
  --> h : 0 < theta;  e : kappa = 0
  · rw [abs_of_pos h, ← mul_add]
    --> ⊢ theta * (min (log (d0 x)) 50 - tailF x 2) ≤ theta * (min (log d) 50 + (0.1 + kappa * 0.5))
    exact mul_le_mul_of_nonneg_left (by linarith only [e, k.2, tailF_nonneg hx 2]) h.le
  --> h : theta < 0;  e : kappa = 1
  · rw [abs_of_neg h, neg_mul_comm, ← mul_add]
    --> ⊢ theta * (min (log (d0 x)) 50 - tailF x 2) ≤ theta * (min (log d) 50 + -(0.1 + kappa * 0.5))
    exact mul_le_mul_of_nonpos_left (by linarith only [e, k.1, (tailF_le hx 0).2]) h.le

noncomputable def target (x : ℝ × ℝ) : ℝ := theta * clamped (x.1, x.2)

theorem measurable_target : Measurable target :=
  (measurable_clamped.comp (Angle.continuous_coe.measurable.prodMap measurable_id)).const_mul _

theorem norm_target_le (x : ℝ × ℝ) : ‖target x‖ ≤ |theta| * 50 := by
  grw [target, norm_eq_abs, abs_mul, abs_clamped_le]

theorem ratio_pos : 0 < ratio := by unfold ratio; /-> ⊢ 0 < π / 3.2 -/ positivity

theorem leaf_est {a h top mid : ℝ} (h0 : 0 < h) (p0 : -r ≤ p) (p1 : p + h ≤ r)
    (H : ∀ x ∈ Set.Ioo a (a + ratio * h), ∀ y ∈ Set.Ioo p (p + h), target (x, y) ≤ top) :
    Est (box target a p (ratio * h) h) fun d => leaf d a p h top mid :=
  .leaf (g := fun x y => point _ (cos x) (sin x) y) measurable_target norm_target_le (mul_pos ratio_pos h0) h0
    (sub_lt_comm.1 (lt_max_of_lt_right (by norm_num))) fun x hx y hy =>
    le_min (point_ge (x := (x, y)) (abs_lt.2 ⟨p0.trans_lt hy.1, hy.2.trans_le p1⟩) _) (H x hx y hy)

theorem sub_cell {n : ℕ} {w : ℝ} (hj : j ∈ Finset.range n) (w0 : 0 < w) (p0 : -r ≤ p) (p1 : p + n * w ≤ r) :
    -r ≤ p + j * w ∧ p + j * w + w ≤ r := by
  have : (j + 1 : ℝ) ≤ n := mod_cast Finset.mem_range.1 hj
  constructor <;> linarith only [p0, p1, mul_nonneg j.cast_nonneg w0.le, mul_le_mul_of_nonneg_right this w0.le]

theorem cell_est (k : ℕ) {a h : ℝ} (h0 : 0 < h) (hp : -r ≤ p ∧ p + h ≤ r) :
    Est (box target a p (ratio * h) h) fun d => cell d k a p h := by
  induction k using Nat.strong_induction_on generalizing a p h with | _ k ih
  --> ih : ∀ m < k, ∀ {p a h : ℝ}, 0 < h → -r ≤ p ∧ p + h ≤ r → Est (box target a p (ratio * h) h) fun d => cell d m a p h
  obtain ⟨p0, p1⟩ := hp
  --> p0 : -r ≤ p;  p1 : p + h ≤ r
  unfold cell
  simp only [half_eq]
  split_ifs with H hk
  · refine leaf_est h0 p0 p1 fun x hx y hy => ?_
    --> x : ℝ;  hx : x ∈ Set.Ioo a (a + ratio * h);  y : ℝ;  hy : y ∈ Set.Ioo p (p + h)
    --> ⊢ target (x, y) ≤ theta * min (log (along (pick (cos (a + ratio * (h * 0.5))) (sin (a + ratio * (h * 0.5))) (p + h * 0.5)) (cos (a + ratio * (h * 0.5))) (sin (a + ratio * (h * 0.5))) - bOf (p + h * 0.5) - bOf (impact (pick (cos (a + ratio * (h * 0.5))) (sin (a + ratio * (h * 0.5))) (p + h * 0.5)) (cos (a + ratio * (h * 0.5))) (sin (a + ratio * (h * 0.5))) (p + h * 0.5)))) 50 + |theta| * (0.1 + kappa * 0.5)
    rw [target]
    --> ⊢ theta * clamped (↑(x, y).1, (x, y).2) ≤ …
    have r1 : ratio * h ≤ h := mul_le_of_le_one_left h0.le (div_le_one_of_le₀ (by linarith only [pi_lt_d2]) (by norm_num))
    have n : |x - (a + ratio * (h * 0.5))| ≤ h * 0.5 := abs_le.2 ⟨by linarith only [hx.1, r1], by linarith only [hx.2, r1]⟩
    exact top_ge (x := (x, y)) (p := p + h * 0.5) (abs_lt.2 ⟨p0.trans_lt hy.1, hy.2.trans_le p1⟩)
      (abs_lt.2 ⟨by linarith only [p0, h0], by linarith only [p1, h0]⟩) ((abs_cos_sub_cos_le _ _).trans n)
      ((abs_sin_sub_sin_le _ _).trans n) (abs_le.2 ⟨by linarith only [hy.1], by linarith only [hy.2]⟩) H
  --> hk : k = 0
  --> ⊢ Est (box target a p (ratio * h) h) fun d => leaf d a p h (|theta| * 50) (point 1 (cos (a + ratio * (h * 0.5))) (sin (a + ratio * (h * 0.5))) (p + h * 0.5))
  · exact leaf_est h0 p0 p1 fun x _ y _ => (le_norm_self _).trans (norm_target_le (x, y))
  --> hk : ¬k = 0
  --> ⊢ Est (box target a p (ratio * h) h) fun d => ∑ i ∈ Finset.range 2, ∑ n ∈ Finset.range 2, cell (part (part d i) n) (k - 1) (a + ↑i * (ratio * (h * 0.5))) (p + ↑n * (h * 0.5)) (h * 0.5)
  have e : (2 : ℕ) * (h * 0.5) = h := by ring
  have w0 : 0 < h * 0.5 := by positivity
  have := Est.grid (a := a) (v := ratio * (h * 0.5)) (n := 2) measurable_target norm_target_le
    fun i _ j hj => ih (k - 1) (Nat.sub_one_lt hk) w0 (sub_cell hj w0 p0 (e.symm ▸ p1))
  --> this : Est (box target a p (↑2 * (ratio * (h * 0.5))) (↑2 * (h * 0.5))) fun d => ∑ i ∈ Finset.range 2, ∑ j ∈ Finset.range 2, cell (part (part d i) j) (k - 1) (a + ↑i * (ratio * (h * 0.5))) (p + ↑j * (h * 0.5)) (h * 0.5)
  rwa [mul_left_comm, e] at this

theorem total_est : Est (theta * ∫ a in 0..π / 4, ∫ p in -r..r, clamped (a, p)) fun d =>
    ∑ i ∈ .range grid, ∑ n ∈ .range grid, cell (part (part d i) n) 5 (i * (ratio * width)) (-0.4 + n * width) width := by
  have e : grid * width = 0.8 := by norm_num [grid, width]
  have w0 : 0 < width := by norm_num [grid, width]
  have := Est.grid (a := 0) (p := -0.4) (v := ratio * width) (n := grid) measurable_target norm_target_le
    fun i _ j hj => cell_est 5 w0 (sub_cell hj w0 (by norm_num [r]) (by norm_num [r, e]))
  --> this : Est (box target 0 (-0.4) (↑grid * (ratio * width)) (↑grid * width)) fun d => ∑ i ∈ Finset.range grid, ∑ j ∈ Finset.range grid, cell (part (part d i) j) 5 (0 + ↑i * (ratio * width)) (-0.4 + ↑j * width) width
  simp only [zero_add, box, target, intervalIntegral.integral_const_mul] at this
  --> this : Est (theta * ∫ (x : ℝ) in 0..↑grid * (ratio * width), ∫ (x_1 : ℝ) in -0.4..-0.4 + ↑grid * width, clamped (↑x, x_1)) fun d => ∑ x ∈ Finset.range grid, ∑ x_1 ∈ Finset.range grid, cell (part (part d x) x_1) 5 (↑x * (ratio * width)) (-0.4 + ↑x_1 * width) width
  rw [mul_left_comm, e, show ratio * 0.8 = π / 4 by rw [ratio]; ring, show (-0.4 + 0.8 : ℝ) = 0.4 by norm_num] at this
  --> this : Est (theta * ∫ (x : ℝ) in 0..π / 4, ∫ (x_1 : ℝ) in -0.4..0.4, clamped (↑x, x_1)) …
  rwa [show r = 0.4 by norm_num [r]]

-- Left out here: 25 repetitive declarations (side, code, impact_eq, …, total_est).
end L.Base
noncomputable section
namespace L
open Real

inductive Letter
  | stop
  | turn (τ : ℤ)
  | axis
  | quad (k : ℤ)
  deriving DecidableEq

namespace Letter

def neg : Letter → Letter
  | turn τ => turn (-τ)
  | quad k => quad (-k)
  | l => l

instance instNeg : InvolutiveNeg Letter where
  neg := neg
  neg_neg l := by cases l <;> simp [neg]

def isFlight : Letter → Bool
  | axis | quad _ => true
  | _ => false

def isTurn : Letter → Bool
  | turn _ => true
  | _ => false

/-- 0 stop, 1 turn 0, 2 axis, 3 quad 0, 4..9 turn 1, -1, 2, -2, 3, -3, 10.. quad 1, -1, 2, -2, … -/
def ofCode (c : ℕ) : Letter :=
  if c = 0 then stop else if c = 1 then turn 0 else if c = 2 then axis else if c = 3 then quad 0
  else if c < 10 then turn (if c % 2 = 0 then c / 2 - 1 else 1 - c / 2)
  else quad (if c % 2 = 0 then c / 2 - 4 else 4 - c / 2)

/-- The jump of a flight is `(cA, cB)` in the frame of its sector. -/
def cA : Letter → ℝ
  | quad k => (2 + |(k : ℝ)|) / √2
  | _ => 1

def cB : Letter → ℝ
  | quad k => k / √2
  | _ => 0

def size (l : Letter) : ℝ := √(l.cA ^ 2 + l.cB ^ 2)

def dir (l : Letter) : ℝ := arctan (l.cB / l.cA)

/-- `ℓ = size * cos (u - dir)`. -/
def along (l : Letter) (u : ℝ) : ℝ := l.cA * cos u + l.cB * sin u

/-- `size * sin (u - dir)`. -/
def across (l : Letter) (u : ℝ) : ℝ := l.cA * sin u - l.cB * cos u

/-- The variable at a position, as a function of its two neighbours. -/
def map : Letter → ℝ → ℝ → ℝ
  | stop, a, b => (a + b) / 2
  | turn τ, a, b => τ * π / 8 + (a + b) / 2
  | l, a, b => l.dir + arcsin (r * (sin a + sin b) / l.size)

end Letter

abbrev Word := List Letter

def negW (w : Word) : Word := w.map (-·)

/-- The letters have positions `1, …, w.length`. The pins have positions `0` and `w.length + 1`. -/
def nth (w : Word) (i : ℕ) : Letter := (.stop :: w).getD i .stop

/-- The word whose codes are `f (p + 1), …, f (p + n)`. -/
def wordOf (f : ℕ → ℕ) (p n : ℕ) : Word := (List.range n).map fun i => .ofCode (f (p + (i + 1)))

/-- Flights and turns alternate. For `p = 0` the left pin is a collision, for `p = 1` a flight. -/
def Shape (p : ℕ) (w : Word) : Prop := ∀ i, 0 < i → i ≤ w.length →
  if (i + p) % 2 = 1 then (nth w i).isFlight else (nth w i).isTurn

structure IsWord (w : Word) : Prop where
  shape : Shape 0 w
  odd : w.length % 2 = 1
  turn : ∀ i τ, nth w (i + 1) = .turn τ →
    -3 ≤ τ ∧ τ ≤ 3 ∧ (τ % 2 = 0 ↔ (nth w i = .axis ↔ nth w (i + 2) = .axis))

def IsTrack (w : Word) (v : ℕ → ℝ) : Prop :=
  ∀ i < w.length, v (i + 1) = (nth w (i + 1)).map (v i) (v (i + 2))

/-- The track with pins `y` and `x`. It exists and is unique if `Shape p w`. -/
def trk (w : Word) (y x : ℝ) : ℕ → ℝ :=
  Classical.epsilon fun v => IsTrack w v ∧ v 0 = y ∧ ∀ i, w.length < i → v i = x

/-! ## Cuts, seen from a closed left end -/

inductive Cut
  | level (i : ℕ) (c : ℝ)
  | miss (i : ℕ) (up : Bool) (K : ℕ)

def missRes (K : ℕ) (φ u : ℝ) : ℝ := r * (1 + sin φ) - sin (π / 4 + u) + K * cos (π / 4 + u)

namespace Cut

def pos : Cut → ℕ
  | level i _ | miss i _ _ => i

def res : Cut → (ℕ → ℝ) → ℝ
  | level i c, v => v i - c
  | miss i true K, v => missRes K (v (i - 1)) (v i)
  | miss i false K, v => -missRes K (-v (i - 1)) (-v i)

def neg : Cut → Cut
  | level i c => level i (-c)
  | miss i up K => miss i (!up) K

/-- The code is `512 * K + 2 * pos + up`. So 0 and 1 are the default lower and upper cuts. -/
def ofCode (c : ℕ) : Cut :=
  if c / 2 % 2 = 0 then level (c / 2 % 256) (if c % 2 = 1 then π / 2 else -(π / 2))
  else miss (c / 2 % 256) (c % 2 = 1) (c / 512)

def On (c : Cut) (v : ℕ → ℝ) : Prop := c.res v = 0 ∧ ∀ j, 2 * j < c.pos → |v (2 * j)| ≤ π / 2

open Classical in
/-- The side of the cut on which `v 0` lies. The first violated hit before the cut overrules `res`. -/
def side (c : Cut) (v : ℕ → ℝ) : ℝ :=
  if h : ∃ j, 2 * j < c.pos ∧ π / 2 < |v (2 * j)| then sign (v (2 * Nat.find h)) else sign (c.res v)

end Cut

/-- The constraint of the letter `l` at position `i`. For `axis` it always holds. -/
def siteCut (l : Letter) (i : ℕ) (up : Bool) : Cut :=
  match l with
  | .quad k => .miss i up (if up then k else -k).toNat
  | _ => .level i (if up then π / 2 else -(π / 2))

def Adm (w : Word) (v : ℕ → ℝ) : Prop := ∀ i ≤ w.length + 1,
  (siteCut (nth w i) i true).res v < 0 ∧ 0 < (siteCut (nth w i) i false).res v

/-- The signed indicator of `lo < v 0 < hi`. -/
def strip (lo hi : Cut) (v : ℕ → ℝ) : ℝ := (lo.side v - hi.side v) / 2

/-- The left pin that puts the track on the cut. There is at most one. -/
def edge (w : Word) (c : Cut) (x : ℝ) : ℝ := Classical.epsilon fun y => c.On (trk w y x)

/-! ## Kernels -/

def ellAt (p : ℕ) (w : Word) (v : ℕ → ℝ) (k : ℕ) : ℝ :=
  (nth w (2 * k + p + 1)).along (v (2 * k + p + 1))

def bAt (p : ℕ) (v : ℕ → ℝ) (k : ℕ) : ℝ := cos (v (2 * k + p)) / 5

/-- For a word: `dα dp = jac * dy dx`. -/
def jac (w : Word) (y x : ℝ) : ℝ :=
  let v := trk w y x
  let n := (w.length + 1) / 2
  4 * (∏ k ∈ Finset.range (n + 1), bAt 0 v k) /
    D (ellAt 0 w v) (fun k => if k = 0 ∨ k = n then 0 else bAt 0 v k) 0 n

def dens (w : Word) (y x : ℝ) : ℝ :=
  jac w y x * F (ellAt 0 w (trk w y x)) (bAt 0 (trk w y x)) 0 ((w.length + 1) / 2)

/-- This and the next three are for an open core `[turn, flight, …, turn]`. -/
def coreDet (w : Word) (y x : ℝ) : ℝ := D (ellAt 1 w (trk w y x)) (bAt 1 (trk w y x)) 0 (w.length / 2)

/-- `dα dp = rho * dy dx`. -/
def rho (w : Word) (y x : ℝ) : ℝ :=
  (∏ k ∈ Finset.range (w.length / 2 + 1), bAt 1 (trk w y x) k) / coreDet w y x

/-- `(∂ v (w.length - 1) / ∂ y) * (∂ v 2 / ∂ x)`. -/
def qq (w : Word) (y x : ℝ) : ℝ :=
  (∏ k ∈ Finset.range (w.length / 2), bAt 1 (trk w y x) k * bAt 1 (trk w y x) (k + 1)) / coreDet w y x ^ 2

/-- `∂ v 2 / ∂ y`. -/
def slp (w : Word) (y x : ℝ) : ℝ :=
  if w.length < 2 then 0 else
    bAt 1 (trk w y x) 0 * D (ellAt 1 w (trk w y x)) (bAt 1 (trk w y x)) 1 (w.length / 2 - 1) / coreDet w y x

/-! ## Integrals -/

def fan : Set ℝ := Set.Ioo (-(π / 2)) (π / 2)

open Classical in
def trueVal (w : Word) : ℝ :=
  ∫ z in fan ×ˢ fan, (if IsWord w ∧ Adm w (trk w z.1 z.2) then 1 else 0) * dens w z.1 z.2

/-- The integral over a signed quadrilateral. `lo'` and `hi'` are cuts of `w.reverse`. -/
def quadVal (w : Word) (lo hi lo' hi' : Cut) : ℝ :=
  ∫ z in fan ×ˢ fan, strip lo hi (trk w z.1 z.2) * strip lo' hi' (trk w.reverse z.2 z.1) * dens w z.1 z.2

end L
end
end

section -- L.Spec.Sys
/-! # Items, nodes, paths, surrogates, and the variational sum `Q`. See ./DESIGN.md, sections 4 and 5. -/

noncomputable section
namespace L
open Real Finset

/-- A centre, the half-width of the real interval, and the radius of the middle disc. -/
structure Pin where
  (c h R : ℝ)

def Pin.neg (P : Pin) : Pin := ⟨-P.c, P.h, P.R⟩

def Pin.avg (P : Pin) (f : ℝ → ℝ) : ℝ := (∫ t in 0..π, f (P.c + P.h * cos t)) / π

/-- A bound on the indices of all surrogates. -/
def ord : ℕ := 128

/-- A surrogate past. It attaches to the left of every open core that starts with its node's core,
which has `len` letters and the pins `row` (left) and `col` (right). -/
structure Sur where
  len : ℕ
  (row col : Pin)
  Z : ℕ → ℕ → ℕ → ℝ

/-- The moment of `κ ^ (n + 1)`. -/
def Sur.mom (S : Sur) (w : Word) (y x : ℝ) (n : ℕ) : ℝ :=
  let x' := trk w y x (S.len + 1)
  ∑ m ∈ range ord, ∑ j ∈ range ord, ∑ i ∈ range ord,
    S.Z i j m * (Polynomial.Chebyshev.T ℝ i).eval ((y - S.row.c) / S.row.h) * ((x' - S.col.c) / S.col.R) ^ j *
      (m.choose n * (slp w y x - slp (w.take S.len) y x') ^ (m - n))

def mom (S : List Sur) (w : Word) (y x : ℝ) (n : ℕ) : ℝ := (S.map (·.mom w y x n)).sum

/-- The moments that the closed left end of `w` presents to the open core `w.tail`. -/
def closedMom (w : Word) (y x : ℝ) (n : ℕ) : ℝ :=
  let v := trk w y x
  let p := ellAt 0 w v 0 - bAt 0 v 1 * (1 + slp w.tail (v 1) x)
  2 * bAt 0 v 0 / p * (bAt 0 v 1 / (p - bAt 0 v 0)) ^ (n + 1)

def pairing (w : Word) (y x : ℝ) (A B : ℕ → ℝ) : ℝ :=
  rho w y x * ∑ n ∈ range ord, qq w y x ^ (n + 1) / (n + 1) * A n * B n

def densOO (w : Word) (S S' : List Sur) (y x : ℝ) : ℝ :=
  pairing w y x (mom S w y x) (mom S' w.reverse x y)

def densCO (w : Word) (S' : List Sur) (y x : ℝ) : ℝ :=
  pairing w.tail (trk w y x 1) x (closedMom w y x) (mom S' w.tail.reverse x (trk w y x 1))

def valOO (w : Word) (P P' : Pin) (S S' : List Sur) : ℝ :=
  P'.avg fun x => P.avg fun y => densOO w S S' y x

def valCO (w : Word) (lo hi : Cut) (P' : Pin) (S' : List Sur) : ℝ :=
  P'.avg fun x => ∫ y in edge w lo x..edge w hi x, densCO w S' y x

/-- A trapezoid of a word. -/
def valCC (w : Word) (lo hi : Cut) (a b : ℝ) : ℝ :=
  ∫ x in a..b, ∫ y in edge w lo x..edge w hi x, dens w y x

/-- Items come in fours: `4 t` and its reverse, its negative, and its reversed negative. -/
def irev (i : ℕ) : ℕ := if i % 2 = 0 then i + 1 else i - 1

def ineg (i : ℕ) : ℕ := if i / 2 % 2 = 0 then i + 2 else i - 2

/-- Items `i < N` and nodes `ν < M`. All fields describe the LEFT end. The right end is that of the reverse. -/
structure Sys where
  (N M : ℕ)
  core : ℕ → Word
  coef : ℕ → ℝ
  closed : ℕ → Bool
  (lo hi : ℕ → Cut)
  pin : ℕ → Pin
  /-- The nodes that are proper prefixes of the item. -/
  nodes : ℕ → List ℕ
  ncore : ℕ → Word
  npin : ℕ → Pin
  (nrev nneg : ℕ → ℕ)
  /-- The items of which the node is a proper prefix. -/
  items : ℕ → List ℕ

structure Route where
  coef : ℝ
  first : ℕ
  word : Word
  last : ℕ

namespace Sys
variable (S : Sys) (Z : ℕ → ℕ → ℕ → ℕ → ℝ)

structure ItemOK (i : ℕ) : Prop where
  core_rev : S.core (irev i) = (S.core i).reverse
  core_neg : S.core (ineg i) = negW (S.core i)
  core_ne : S.core i ≠ []
  shape : Shape (if S.closed i then 0 else 1) (S.core i)
  coef_rev : S.coef (irev i) = S.coef i
  coef_neg : S.coef (ineg i) = S.coef i
  closed_neg : S.closed (ineg i) = S.closed i
  of_closed : S.closed i → S.closed (irev i) = false ∧ S.nodes i = [] ∧
    S.lo (ineg i) = (S.hi i).neg ∧ S.hi (ineg i) = (S.lo i).neg
  of_open : S.closed i = false → S.pin (ineg i) = (S.pin i).neg
  nodup : (S.nodes i).Nodup
  of_mem : ∀ ν ∈ S.nodes i, ν < S.M ∧ i ∈ S.items ν ∧ S.nneg ν ∈ S.nodes (ineg i) ∧
    S.ncore ν <+: S.core i ∧ S.npin ν = S.pin i

structure NodeOK (ν : ℕ) : Prop where
  rev_lt : S.nrev ν < S.M
  neg_lt : S.nneg ν < S.M
  rev_rev : S.nrev (S.nrev ν) = ν
  neg_neg : S.nneg (S.nneg ν) = ν
  rev_neg : S.nrev (S.nneg ν) = S.nneg (S.nrev ν)
  core_rev : S.ncore (S.nrev ν) = (S.ncore ν).reverse
  core_neg : S.ncore (S.nneg ν) = negW (S.ncore ν)
  shape : Shape 1 (S.ncore ν)
  odd : (S.ncore ν).length % 2 = 1
  pin_neg : S.npin (S.nneg ν) = (S.npin ν).neg
  nodup : (S.items ν).Nodup
  of_mem : ∀ i ∈ S.items ν, i < S.N ∧ ν ∈ S.nodes i

structure OK : Prop where
  four : S.N % 4 = 0
  item : ∀ i < S.N, S.ItemOK i
  node : ∀ ν < S.M, S.NodeOK ν

/-- The chains of `m + 1` items whose first item is closed on the left. -/
def routes : ℕ → List Route
  | 0 => ((List.range S.N).filter S.closed).map fun i => ⟨S.coef i, i, S.core i, i⟩
  | m + 1 => (routes m).flatMap fun p => (S.nodes (irev p.last)).flatMap fun μ =>
      (S.items (S.nrev μ)).map fun j => ⟨p.coef * S.coef j, p.first, p.word ++ (S.core j).drop (S.ncore μ).length, j⟩

def full (m : ℕ) : List Route := (S.routes m).filter fun p => S.closed (irev p.last)

def term (p : Route) : ℝ :=
  p.coef * quadVal p.word (S.lo p.first) (S.hi p.first) (S.lo (irev p.last)) (S.hi (irev p.last))

def Converges : Prop := Summable fun m => ((S.full m).map fun p => |S.term p|).sum

def total : ℝ := ∑' m, ((S.full m).map S.term).sum

def sur (ν : ℕ) : Sur := ⟨(S.ncore ν).length, S.npin ν, S.npin (S.nrev ν), Z ν⟩

def surs (i : ℕ) : List Sur := (S.nodes i).map (S.sur Z)

def itemVal (i : ℕ) : ℝ :=
  if S.closed i then valCO (S.core i) (S.lo i) (S.hi i) (S.pin (irev i)) (S.surs Z (irev i))
  else if S.closed (irev i) then valCO (S.core (irev i)) (S.lo (irev i)) (S.hi (irev i)) (S.pin i) (S.surs Z i)
  else valOO (S.core i) (S.pin i) (S.pin (irev i)) (S.surs Z i) (S.surs Z (irev i))

def nodeVal (ν : ℕ) : ℝ := valOO (S.ncore ν) (S.npin ν) (S.npin (S.nrev ν)) [S.sur Z ν] [S.sur Z (S.nrev ν)]

def Q : ℝ := ∑ i ∈ range S.N, S.coef i * S.itemVal Z i - ∑ ν ∈ range S.M, S.nodeVal Z ν

end Sys
end L
end
end

section -- L.Cert.Inst
/-! # The system that the certificate describes. -/

noncomputable section
namespace L
open Numerics

def pinOf (p : ℕ) : Pin := ⟨pin_c p / 2 ^ 60 - 4, pin_h p / 2 ^ 60, pin_R p / 2 ^ 60⟩

def cert : Sys where
  N := it_count
  M := nd_count
  core i := wordOf ct_let (it_ptr i) (it_len i)
  coef i := (it_coef i - 4) / 4
  closed i := it_closed i ≠ 0
  lo i := .ofCode (it_lo i)
  hi i := .ofCode (it_hi i)
  pin i := pinOf (it_pin i)
  nodes i := (List.range (it_deg i)).map fun k => it_node (it_first i + k)
  ncore ν := wordOf ct_let (nd_ptr ν) (nd_len ν)
  npin ν := pinOf (nd_pin ν)
  nrev := nd_rev
  nneg := nd_neg
  items ν := (List.range (nd_deg ν)).map fun k => nd_item (nd_first ν + k)

def ccWord (t : ℕ) : Word := wordOf ct_let (cc_ptr (2 * t)) (cc_len t)

def ccVal (t : ℕ) : ℝ := cc_true t * trueVal (ccWord t) - cc_model t *
  quadVal (ccWord t) (.ofCode (cc_lo (2 * t))) (.ofCode (cc_hi (2 * t)))
    (.ofCode (cc_lo (2 * t + 1))) (.ofCode (cc_hi (2 * t + 1)))

def ccSum : ℝ := ∑ t ∈ Finset.range cc_count, cc_mult t * ccVal t

/-- What helper5's verifier proves, and everyone else may assume. -/
structure CertOK : Prop where
  sys : cert.OK
  pin_eq : ∀ i < it_count, ∀ ν ∈ cert.nodes i, nd_pin ν = it_pin i
  item_t : ∀ i < it_count, it_closed i = 0 → pin_t (it_pin (ineg i)) = pin_t (it_pin i)
  node_t : ∀ ν < nd_count, pin_t (nd_pin (nd_neg ν)) = pin_t (nd_pin ν)
  cc : ∀ t < cc_count, IsWord (ccWord t) ∧ wordOf ct_let (cc_ptr (2 * t + 1)) (cc_len t) = (ccWord t).reverse

end L
end
end

section -- L.Wiener.Basic
/-! # The Wiener norm (the sum of the absolute Taylor coefficients) of real functions on `(-1, 1)ⁿ`.

`WLe f R`: `‖f‖ ≤ R`.  `WBall f c R`: `‖f - c‖ ≤ R`.  `WGe f m`: `‖f - c‖ ≤ c - m` for some `c`.
The norm is defined by duality, which makes all closure properties easy. `L.Wiener.Coef` has the coefficients. -/

set_option autoImplicit false
set_option maxHeartbeats 100000

noncomputable section
namespace L.Wiener
open Finset Filter Topology MeasureTheory

/-- The open unit cube, with its monomials. -/
class Dom (X : Type) where
  Inside : X → Prop
  Monom : (X → ℝ) → Prop
  one : Monom fun _ => 1
  mul {f g : X → ℝ} : Monom f → Monom g → Monom fun x => f x * g x
  le {f : X → ℝ} {x : X} : Monom f → Inside x → |f x| ≤ 1

export Dom (Inside Monom)

instance domReal : Dom ℝ where
  Inside x := |x| < 1
  Monom f := ∃ n : ℕ, f = (· ^ n)
  one := ⟨0, by simp⟩
  mul := by rintro _ _ ⟨n, rfl⟩ ⟨m, rfl⟩; /-> n m : ℕ  ⊢ ∃ n_1, (fun x => (fun x => x ^ n) x * (fun x => x ^ m) x) = fun x => x ^ n_1 -/ exact ⟨n + m, by simp only [pow_add]⟩
  le := by rintro _ x ⟨n, rfl⟩ h; /-> x : ℝ;  n : ℕ;  h : |x| < 1  ⊢ |(fun x => x ^ n) x| ≤ 1 -/ exact (abs_pow x n).trans_le (pow_le_one₀ (abs_nonneg x) h.le)

variable {X Y Z : Type} [Dom X] [Dom Y] [Dom Z]

instance domProd : Dom (X × Y) where
  Inside z := Inside z.1 ∧ Inside z.2
  Monom f := ∃ a b, Monom a ∧ Monom b ∧ f = fun z => a z.1 * b z.2
  one := ⟨_, _, Dom.one, Dom.one, by simp⟩
  mul := by
    --> ⊢ ∀ {f g : X × Y → ℝ}, (∃ a b, Monom a ∧ Monom b ∧ f = fun z => a z.1 * b z.2) → (∃ a b, Monom a ∧ Monom b ∧ g = fun z => a z.1 * b z.2) → ∃ a b, Monom a ∧ Monom b ∧ (fun x => f x * g x) = fun z => a z.1 * b z.2
    rintro _ _ ⟨a, b, ha, hb, rfl⟩ ⟨c, d, hc, hd, rfl⟩
    --> a : X → ℝ;  b : Y → ℝ;  ha : Monom a;  hb : Monom b;  c : X → ℝ;  d : Y → ℝ;  hc : Monom c
    --> hd : Monom d
    --> ⊢ ∃ a_1 b_1, Monom a_1 ∧ Monom b_1 ∧ (fun x => (fun z => a z.1 * b z.2) x * (fun z => c z.1 * d z.2) x) = fun z => a_1 z.1 * b_1 z.2
    exact ⟨_, _, Dom.mul ha hc, Dom.mul hb hd, funext fun _ => mul_mul_mul_comm ..⟩
  le := by
    --> ⊢ ∀ {f : X × Y → ℝ} {x : X × Y}, (∃ a b, Monom a ∧ Monom b ∧ f = fun z => a z.1 * b z.2) → Inside x.1 ∧ Inside x.2 → |f x| ≤ 1
    rintro _ x ⟨a, b, ha, hb, rfl⟩ h
    --> x : X × Y;  a : X → ℝ;  b : Y → ℝ;  ha : Monom a;  hb : Monom b;  h : Inside x.1 ∧ Inside x.2
    --> ⊢ |(fun z => a z.1 * b z.2) x| ≤ 1
    exact (abs_mul _ _).trans_le (mul_le_one₀ (Dom.le ha h.1) (abs_nonneg _) (Dom.le hb h.2))

theorem inside_iff {t : ℝ} : Inside t ↔ |t| < 1 := .rfl

theorem inside_zero : Inside (0 : ℝ) := abs_zero.trans_lt one_pos

/-- A finite signed measure. -/
structure Probe (X : Type) [Dom X] where
  ι : Type
  s : Finset ι
  w : ι → ℝ
  p : ι → X
  inside : ∀ i, Inside (p i)

def Probe.ev (φ : Probe X) (f : X → ℝ) : ℝ := ∑ i ∈ φ.s, φ.w i * f (φ.p i)

def Probe.Le (φ : Probe X) (C : ℝ) : Prop := ∀ m, Monom m → |φ.ev m| ≤ C

structure WLe (f : X → ℝ) (R : ℝ) : Prop where
  le : ∀ (φ : Probe X) (C : ℝ), φ.Le C → |φ.ev f| ≤ C * R

structure WBall (f : X → ℝ) (c R : ℝ) : Prop where
  dist : WLe (fun x => f x - c) R

structure WGe (f : X → ℝ) (m : ℝ) : Prop where
  ball : ∃ c, WBall f c (c - m)

/-- The maps that may be substituted: each coordinate has norm `≤ 1`, and is not a constant `±1`. -/
structure WMap (g : X → Y) : Prop where
  inside : ∀ {x}, Inside x → Inside (g x)
  monom : ∀ m, Monom m → WLe (fun x => m (g x)) 1

variable {f g : X → ℝ} {R S c d m n : ℝ} {x : X} {ι : Type*} {F : ι → X → ℝ} {B : ι → ℝ}

namespace WLe

theorem nonneg (h : WLe f R) : 0 ≤ R := by
  simpa [Probe.ev] using h.le ⟨Empty, ∅, 0, nofun, nofun⟩ 1 (by simp [Probe.Le, Probe.ev])

theorem mono (h : WLe f R) (e : R ≤ S) : WLe f S :=
  ⟨fun φ C hC => (h.le φ C hC).trans (mul_le_mul_of_nonneg_left e ((abs_nonneg _).trans (hC _ Dom.one)))⟩

protected theorem congr (h : WLe f R) (e : ∀ x, Inside x → g x = f x) : WLe g R :=
  ⟨fun φ C hC => by simpa only [Probe.ev, e _ (φ.inside _)] using h.le φ C hC⟩

theorem cast (h : WLe f R) (e : ∀ x, Inside x → g x = f x := by intros; ring)
    (e' : R ≤ S := by first | exact le_rfl | exact le_of_eq (by ring1) | linarith) : WLe g S := (h.congr e).mono e'

protected theorem abs_le (h : WLe f R) (hx : Inside x) : |f x| ≤ R := by
  simpa [Probe.ev] using h.le ⟨Unit, {()}, 1, fun _ => x, fun _ => hx⟩ 1 fun m hm => by
    --> m : X → ℝ;  hm : Monom m
    --> ⊢ |{ ι := Unit, s := {()}, w := 1, p := fun x_1 => x, inside := ⋯ }.ev m| ≤ 1
    simpa [Probe.ev] using Dom.le hm hx

theorem of_monom (h : Monom f) : WLe f 1 := ⟨fun _ C hC => (hC f h).trans (mul_one C).ge⟩

theorem one : WLe (fun _ : X => 1) 1 := of_monom Dom.one

protected theorem id : WLe (fun t : ℝ => t) 1 := of_monom ⟨1, by simp⟩

theorem add (hf : WLe f R) (hg : WLe g S) : WLe (fun x => f x + g x) (R + S) := ⟨fun φ C hC => by
  --> ⊢ |φ.ev fun x => f x + g x| ≤ C * (R + S)
  simp only [Probe.ev, mul_add, sum_add_distrib]
  --> ⊢ |∑ x ∈ φ.s, φ.w x * f (φ.p x) + ∑ x ∈ φ.s, φ.w x * g (φ.p x)| ≤ C * R + C * S
  exact (abs_add_le _ _).trans (add_le_add (hf.le φ C hC) (hg.le φ C hC))⟩

theorem const (c : ℝ) : WLe (fun _ : X => c) |c| := ⟨fun φ C hC => by
  --> ⊢ |φ.ev fun x => c| ≤ C * |c|
  simpa only [Probe.ev, ← sum_mul, abs_mul, mul_one] using mul_le_mul_of_nonneg_right (hC _ Dom.one) (abs_nonneg c)⟩

theorem const' (h : 0 ≤ c) : WLe (fun _ : X => c) c := (const c).mono (abs_of_nonneg h).le

theorem zero : WLe (fun _ : X => 0) 0 := const' le_rfl

theorem mul (hf : WLe f R) (hg : WLe g S) : WLe (fun x => f x * g x) (R * S) := ⟨fun φ C hC => by
  --> ⊢ |φ.ev fun x => f x * g x| ≤ C * (R * S)
  have e (a b : X → ℝ) : Probe.ev {φ with w := fun i => φ.w i * a (φ.p i)} b = φ.ev fun x => a x * b x := by
    simp only [Probe.ev, mul_assoc]
  rw [← e, ← mul_assoc]
  --> ⊢ |{ ι := φ.ι, s := φ.s, w := fun i => φ.w i * f (φ.p i), p := φ.p, inside := ⋯ }.ev g| ≤ C * R * S
  refine hg.le _ _ fun a ha => ?_
  --> a : X → ℝ;  ha : Monom a
  --> ⊢ |{ ι := φ.ι, s := φ.s, w := fun i => φ.w i * f (φ.p i), p := φ.p, inside := ⋯ }.ev a| ≤ C * R
  simp only [e, mul_comm (f _)]
  --> ⊢ |φ.ev fun x => a x * f x| ≤ C * R
  rw [← e]
  --> ⊢ |{ ι := φ.ι, s := φ.s, w := fun i => φ.w i * a (φ.p i), p := φ.p, inside := ⋯ }.ev f| ≤ C * R
  exact hf.le _ _ fun b hb => e a b ▸ hC _ (Dom.mul ha hb)⟩

theorem const_mul (h : WLe f R) (c : ℝ) : WLe (fun x => c * f x) (|c| * R) := (const c).mul h

theorem mul_const (h : WLe f R) (c : ℝ) : WLe (fun x => f x * c) (R * |c|) := h.mul (const c)

theorem div_const (h : WLe f R) (hc : 0 ≤ c) : WLe (fun x => f x / c) (R / c) := h.mul (const' (inv_nonneg.2 hc))

theorem neg (h : WLe f R) : WLe (fun x => -f x) R := by simpa using h.const_mul (-1)

theorem sub (hf : WLe f R) (hg : WLe g S) : WLe (fun x => f x - g x) (R + S) := hf.add hg.neg

theorem pow (h : WLe f R) (k : ℕ) : WLe (fun x => f x ^ k) (R ^ k) := by
  induction k with
  --> ⊢ WLe (fun x => f x ^ 0) (R ^ 0)
  | zero => simpa using one
  --> ih : WLe (fun x => f x ^ k) (R ^ k)  ⊢ WLe (fun x => f x ^ (k + 1)) (R ^ (k + 1))
  | succ k ih => simpa only [pow_succ] using ih.mul h

protected theorem sum {s : Finset ι} (h : ∀ i ∈ s, WLe (F i) (B i)) : WLe (fun x => ∑ i ∈ s, F i x) (∑ i ∈ s, B i) := by
  induction s using cons_induction with
  --> h : ∀ i ∈ ∅, WLe (F i) (B i)  ⊢ WLe (fun x => ∑ i ∈ ∅, F i x) (∑ i ∈ ∅, B i)
  | empty => exact zero
  --> i : ι;  hi : i ∉ s;  ih : (∀ i ∈ s, WLe (F i) (B i)) → WLe (fun x => ∑ i ∈ s, F i x) (∑ i ∈ s, B i)
  --> h : ∀ i_1 ∈ cons i s hi, WLe (F i_1) (B i_1)
  --> ⊢ WLe (fun x => ∑ i ∈ cons i s hi, F i x) (∑ i ∈ cons i s hi, B i)
  | cons i s hi ih => rw [forall_mem_cons] at h; /-> h : WLe (F i) (B i) ∧ ∀ x ∈ s, WLe (F x) (B x) -/ simpa only [sum_cons] using h.1.add (ih h.2)

protected theorem prod {s : Finset ι} (h : ∀ i ∈ s, WLe (F i) (B i)) : WLe (fun x => ∏ i ∈ s, F i x) (∏ i ∈ s, B i) := by
  induction s using cons_induction with
  --> h : ∀ i ∈ ∅, WLe (F i) (B i)  ⊢ WLe (fun x => ∏ i ∈ ∅, F i x) (∏ i ∈ ∅, B i)
  | empty => exact one
  --> i : ι;  hi : i ∉ s;  ih : (∀ i ∈ s, WLe (F i) (B i)) → WLe (fun x => ∏ i ∈ s, F i x) (∏ i ∈ s, B i)
  --> h : ∀ i_1 ∈ cons i s hi, WLe (F i_1) (B i_1)
  --> ⊢ WLe (fun x => ∏ i ∈ cons i s hi, F i x) (∏ i ∈ cons i s hi, B i)
  | cons i s hi ih => rw [forall_mem_cons] at h; simpa only [prod_cons] using h.1.mul (ih h.2)

theorem list_sum {s : List ι} (h : ∀ i ∈ s, WLe (F i) (B i)) : WLe (fun x => (s.map (F · x)).sum) (s.map B).sum := by
  induction s with
  --> h : ∀ i ∈ [], WLe (F i) (B i)
  --> ⊢ WLe (fun x => (List.map (fun x_1 => F x_1 x) []).sum) (List.map B []).sum
  | nil => exact zero
  --> i : ι
  --> ih : (∀ i ∈ s, WLe (F i) (B i)) → WLe (fun x => (List.map (fun x_1 => F x_1 x) s).sum) (List.map B s).sum
  --> h : ∀ i_1 ∈ i :: s, WLe (F i_1) (B i_1)
  --> ⊢ WLe (fun x => (List.map (fun x_1 => F x_1 x) (i :: s)).sum) (List.map B (i :: s)).sum
  | cons i s ih => rw [List.forall_mem_cons] at h; exact h.1.add (ih h.2)

theorem of_tendsto {l : Filter ι} [l.NeBot] (h : ∀ᶠ i in l, WLe (F i) (B i)) (hB : Tendsto B l (𝓝 R))
    (hF : ∀ x, Inside x → Tendsto (F · x) l (𝓝 (f x))) : WLe f R := ⟨fun φ C hC =>
  le_of_tendsto_of_tendsto (tendsto_finsetSum _ fun i _ => (hF _ (φ.inside i)).const_mul _).abs (hB.const_mul C)
    (h.mono fun _ h => h.le φ C hC)⟩

theorem of_hasSum (h : ∀ i, WLe (F i) (B i)) (hB : HasSum B R) (hF : ∀ x, Inside x → HasSum (F · x) (f x)) : WLe f R :=
  of_tendsto (.of_forall fun _ => .sum fun i _ => h i) hB hF

protected theorem summable (h : ∀ i, WLe (F i) (B i)) (hB : Summable B) (hx : Inside x) : Summable (F · x) :=
  hB.of_norm_bounded fun i => (h i).abs_le hx

protected theorem tsum (h : ∀ i, WLe (F i) (B i)) (hB : HasSum B R) : WLe (fun x => ∑' i, F i x) R :=
  of_hasSum h hB fun _ hx => (WLe.summable h hB.summable hx).hasSum

protected theorem integral [MeasurableSpace ι] {μ : Measure ι} (h : ∀ᵐ i ∂μ, WLe (F i) (B i)) (hB : Integrable B μ)
    (hF : ∀ x, Inside x → AEStronglyMeasurable (F · x) μ) : WLe (fun x => ∫ i, F i x ∂μ) (∫ i, B i ∂μ) := ⟨fun φ C hC => by
  --> ⊢ |φ.ev fun x => ∫ (i : ι), F i x ∂μ| ≤ C * ∫ (i : ι), B i ∂μ
  simp only [Probe.ev, ← integral_const_mul]
  --> ⊢ |∑ x ∈ φ.s, ∫ (a : ι), φ.w x * F a (φ.p x) ∂μ| ≤ ∫ (a : ι), C * B a ∂μ
  rw [← integral_finsetSum _ fun k _ =>
    (hB.mono' (hF _ (φ.inside k)) (h.mono fun _ h => h.abs_le (φ.inside k))).const_mul _]
  --> ⊢ |∫ (a : ι), ∑ i ∈ φ.s, φ.w i * F a (φ.p i) ∂μ| ≤ ∫ (a : ι), C * B a ∂μ
  exact norm_integral_le_of_norm_le (G := ℝ) (hB.const_mul C) (h.mono fun _ h => h.le φ C hC)⟩

theorem interval {F : ℝ → X → ℝ} (h : ∀ s ∈ Set.uIoc c d, WLe (F s) R)
    (hF : ∀ x, Inside x → IntervalIntegrable (F · x) volume c d) : WLe (fun x => ∫ s in c..d, F s x) (R * |d - c|) :=
  ⟨fun φ C hC => by
    --> ⊢ |φ.ev fun x => ∫ (s : ℝ) in c..d, F s x| ≤ C * (R * |d - c|)
    simp only [Probe.ev, ← intervalIntegral.integral_const_mul, ← mul_assoc]
    --> ⊢ |∑ x ∈ φ.s, ∫ (x_1 : ℝ) in c..d, φ.w x * F x_1 (φ.p x)| ≤ C * R * |d - c|
    rw [← intervalIntegral.integral_finsetSum fun k _ => (hF _ (φ.inside k)).const_mul _]
    --> ⊢ |∫ (x : ℝ) in c..d, ∑ i ∈ φ.s, φ.w i * F x (φ.p i)| ≤ C * R * |d - c|
    exact intervalIntegral.norm_integral_le_of_norm_le_const (E := ℝ) fun s hs => (h s hs).le φ C hC⟩

/-- The mean value inequality. -/
theorem of_deriv {F F' : ℝ → X → ℝ} {B B' : ℝ → ℝ} (h : ∀ s ∈ Set.Icc (0 : ℝ) 1, WLe (F' s) (B' s) ∧
    HasDerivAt B (B' s) s ∧ ∀ x, Inside x → HasDerivAt (F · x) (F' s x) s) :
    WLe (fun x => F 1 x - F 0 x) (B 1 - B 0) := ⟨fun φ C hC => by
  --> ⊢ |φ.ev fun x => F 1 x - F 0 x| ≤ C * (B 1 - B 0)
  have h1 s hs : HasDerivAt (fun s => φ.ev fun x => F s x - F 0 x) (φ.ev (F' s)) s :=
    .fun_sum fun i _ => (((h s hs).2.2 _ (φ.inside i)).sub_const _).const_mul _
  have h2 s hs := ((h s hs).2.1.sub_const (B 0)).const_mul C
  --> h2 : ∀ s ∈ Set.Icc 0 1, HasDerivAt (fun y => C * (B y - B 0)) (C * B' s) s
  exact image_norm_le_of_norm_deriv_right_le_deriv_boundary' (HasDerivAt.continuousOn h1)
    (fun s hs => (h1 s ⟨hs.1, hs.2.le⟩).hasDerivWithinAt) (by simp [Probe.ev]) (HasDerivAt.continuousOn h2)
    (fun s hs => (h2 s ⟨hs.1, hs.2.le⟩).hasDerivWithinAt) (fun s hs => (h s ⟨hs.1, hs.2.le⟩).1.le φ C hC)
    ⟨zero_le_one, le_rfl⟩⟩

theorem lipschitz {Φ Φ' : ℝ → ℝ} (h : WLe (fun x => f x - g x) R)
    (H : ∀ s ∈ Set.Icc (0 : ℝ) 1, WLe (fun x => Φ' (g x + s * (f x - g x))) S ∧
      ∀ x, Inside x → HasDerivAt Φ (Φ' (g x + s * (f x - g x))) (g x + s * (f x - g x))) :
    WLe (fun x => Φ (f x) - Φ (g x)) (S * R) := by
  simpa using of_deriv (F := fun s x => Φ (g x + s * (f x - g x))) fun s hs => ⟨(H s hs).1.mul h,
    hasDerivAt_mul_const _, fun x hx => ((H s hs).2 x hx).comp s ((hasDerivAt_mul_const _).const_add _)⟩

theorem comp {g : Y → X} (h : WLe f R) (hg : WMap g) : WLe (fun y => f (g y)) R := ⟨fun φ C hC =>
  h.le ⟨φ.ι, φ.s, φ.w, fun i => g (φ.p i), fun i => hg.inside (φ.inside i)⟩ C fun a ha =>
    ((hg.monom a ha).le φ C hC).trans (mul_one C).le⟩

theorem wmap' (h : WLe f 1) (H : ∀ x, Inside x → |f x| < 1) : WMap f :=
  ⟨H _, by rintro _ ⟨k, rfl⟩; /-> k : ℕ  ⊢ WLe (fun x => (fun x => x ^ k) (f x)) 1 -/ simpa using h.pow k⟩

theorem wmap (h : WLe f R) (H : R < 1) : WMap f := (h.mono H.le).wmap' fun _ hx => (h.abs_le hx).trans_lt H

theorem ball (h : WLe f R) : WBall f 0 R := ⟨by simpa⟩

theorem inv_one_sub (h : WLe f R) (H : R < 1) : WLe (fun x => (1 - f x)⁻¹) (1 - R)⁻¹ :=
  of_hasSum h.pow (hasSum_geometric_of_lt_one h.nonneg H) fun _ hx =>
    hasSum_geometric_of_abs_lt_one ((h.abs_le hx).trans_lt H)

theorem sin (h : WLe f R) : WLe (fun x => (f x).sin) R.sinh :=
  of_hasSum (fun k => (((h.pow _).const_mul _).mono (by simp)).div_const (Nat.cast_nonneg _)) R.hasSum_sinh
    fun x _ => (f x).hasSum_sin

theorem cos_sub_one (h : WLe f R) : WLe (fun x => (f x).cos - 1) (R.cosh - 1) := by
  have e (a : ℝ) := (hasSum_nat_add_iff' 1).2 a.hasSum_cos
  --> e : ∀ (a : ℝ), HasSum (fun n => (-1) ^ (n + 1) * a ^ (2 * (n + 1)) / ↑(2 * (n + 1)).factorial) (Real.cos a - ∑ i ∈ range 1, (-1) ^ i * a ^ (2 * i) / ↑(2 * i).factorial)
  have e' := (hasSum_nat_add_iff' 1).2 R.hasSum_cosh
  --> e' : HasSum (fun n => R ^ (2 * (n + 1)) / ↑(2 * (n + 1)).factorial) (Real.cosh R - ∑ i ∈ range 1, R ^ (2 * i) / ↑(2 * i).factorial)
  simp only [sum_range_one, mul_zero, pow_zero, Nat.factorial_zero, Nat.cast_one, div_one, mul_one] at e e'
  --> e : ∀ (a : ℝ), HasSum (fun n => (-1) ^ (n + 1) * a ^ (2 * (n + 1)) / ↑(2 * (n + 1)).factorial) (Real.cos a - 1)
  --> e' : HasSum (fun n => R ^ (2 * (n + 1)) / ↑(2 * (n + 1)).factorial) (Real.cosh R - 1)
  exact of_hasSum (fun k => (((h.pow _).const_mul ((-1) ^ (k + 1))).mono (by simp)).div_const (Nat.cast_nonneg _))
    e' fun x _ => e (f x)

theorem exp_sub_one (h : WLe f R) : WLe (fun x => (f x).exp - 1) (R.exp - 1) := by
  have e (a : ℝ) := (hasSum_nat_add_iff' 1).2 (NormedSpace.expSeries_div_hasSum_exp a)
  --> e : ∀ (a : ℝ), HasSum (fun n => a ^ (n + 1) / ↑(n + 1).factorial) (NormedSpace.exp a - ∑ i ∈ range 1, a ^ i / ↑i.factorial)
  simpa [Real.exp_eq_exp_ℝ] using of_hasSum (fun k => (h.pow _).div_const (Nat.cast_nonneg _)) (e R) fun x _ => e (f x)

end WLe

theorem isSeqClosed_wle (g : X → ℝ) (R : ℝ) : IsSeqClosed {f : X → ℝ | WLe (fun x => f x - g x) R} := fun _ _ h H =>
  WLe.of_tendsto (.of_forall h) tendsto_const_nhds fun x _ => (H.apply_nhds x).sub_const _

theorem isSeqClosed_wball (c R : ℝ) : IsSeqClosed {f : X → ℝ | WBall f c R} := fun _ _ h H =>
  ⟨isSeqClosed_wle _ R (fun k => (h k).dist) H⟩

namespace WMap

protected theorem id : WMap fun x : X => x := ⟨id, fun _ => .of_monom⟩

theorem const (h : Inside x) : WMap fun _ : Y => x := ⟨fun _ => h, fun _ ha => (WLe.const _).mono (Dom.le ha h)⟩

theorem fst : WMap fun z : X × Y => z.1 := ⟨And.left, fun a ha => .of_monom ⟨a, _, ha, Dom.one, by simp⟩⟩

theorem snd : WMap fun z : X × Y => z.2 := ⟨And.right, fun a ha => .of_monom ⟨_, a, Dom.one, ha, by simp⟩⟩

theorem prod {f : X → Y} {g : X → Z} (hf : WMap f) (hg : WMap g) : WMap fun x => (f x, g x) :=
  ⟨fun h => ⟨hf.inside h, hg.inside h⟩, by
    --> ⊢ ∀ (m : Y × Z → ℝ), Monom m → WLe (fun x => m (f x, g x)) 1
    rintro _ ⟨a, b, ha, hb, rfl⟩; /-> a : Y → ℝ;  b : Z → ℝ;  ha : Monom a;  hb : Monom b  ⊢ WLe (fun x => (fun z => a z.1 * b z.2) (f x, g x)) 1 -/ simpa using (hf.monom a ha).mul (hg.monom b hb)⟩

theorem comp {f : Y → Z} {g : X → Y} (hf : WMap f) (hg : WMap g) : WMap fun x => f (g x) :=
  ⟨hf.inside ∘ hg.inside, fun a ha => (hf.monom a ha).comp hg⟩

theorem wle (h : WMap f) : WLe f 1 := WLe.id.comp h

theorem pow (h : WMap f) (k : ℕ) : WLe (fun x => f x ^ k) 1 := h.monom _ ⟨k, rfl⟩

theorem ball (h : WMap f) (c : ℝ) (hR : 0 ≤ R) : WBall (fun x => c + R * f x) c R := ⟨((WLe.const' hR).mul h.wle).cast⟩

end WMap

namespace WBall

theorem nonneg (h : WBall f c R) : 0 ≤ R := h.dist.nonneg

protected theorem abs_le (h : WBall f c R) (hx : Inside x) : |f x - c| ≤ R := h.dist.abs_le hx

theorem mono (h : WBall f c R) (e : R ≤ S) : WBall f c S := ⟨h.dist.mono e⟩

theorem move (h : WBall f c R) (e : R + |c - d| ≤ S) : WBall f d S := ⟨(h.dist.add (.const (c - d))).cast⟩

theorem cast (h : WBall f c R) (e : ∀ x, Inside x → g x - d = f x - c := by intros; ring)
    (e' : R ≤ S := by first | exact le_rfl | exact le_of_eq (by ring1) | linarith) : WBall g d S := ⟨h.dist.cast e e'⟩

protected theorem congr (h : WBall f c R) (e : ∀ x, Inside x → g x = f x) : WBall g c R :=
  h.cast fun x hx => by rw [e x hx]

theorem wle (h : WBall f c R) : WLe f (|c| + R) := ((WLe.const c).add h.dist).cast

theorem wge (h : WBall f c R) : WGe f (c - R) := ⟨c, h.cast⟩

theorem const (c : ℝ) : WBall (fun _ : X => c) c 0 := ⟨WLe.zero.cast⟩

protected theorem id (c : ℝ) (hR : 0 ≤ R) : WBall (fun t : ℝ => c + R * t) c R := WMap.id.ball c hR

theorem add (hf : WBall f c R) (hg : WBall g d S) : WBall (fun x => f x + g x) (c + d) (R + S) :=
  ⟨(hf.dist.add hg.dist).cast⟩

theorem neg (h : WBall f c R) : WBall (fun x => -f x) (-c) R := ⟨h.dist.neg.cast⟩

theorem sub (hf : WBall f c R) (hg : WBall g d S) : WBall (fun x => f x - g x) (c - d) (R + S) := hf.add hg.neg

theorem mul (hf : WBall f c R) (hg : WBall g d S) : WBall (fun x => f x * g x) (c * d) (|c| * S + R * (|d| + S)) :=
  ⟨((hg.dist.const_mul c).add (hf.dist.mul hg.wle)).cast⟩

theorem const_add (h : WBall f c R) (d : ℝ) : WBall (fun x => d + f x) (d + c) R := h.cast

theorem add_const (h : WBall f c R) (d : ℝ) : WBall (fun x => f x + d) (c + d) R := h.cast

theorem sub_const (h : WBall f c R) (d : ℝ) : WBall (fun x => f x - d) (c - d) R := h.cast

theorem const_mul (h : WBall f c R) (d : ℝ) : WBall (fun x => d * f x) (d * c) (|d| * R) := ⟨(h.dist.const_mul d).cast⟩

theorem const_mul' (h : WBall f c R) (hd : 0 ≤ d) : WBall (fun x => d * f x) (d * c) (d * R) := by
  simpa only [abs_of_nonneg hd] using h.const_mul d

theorem div_const (h : WBall f c R) (hd : 0 ≤ d) : WBall (fun x => f x / d) (c / d) (R / d) :=
  ⟨(h.dist.div_const hd).cast⟩

theorem segment' {s : ℝ} (hf : WBall f c R) (hg : WBall g d S) (hs : s ∈ Set.Icc (0 : ℝ) 1) :
    WBall (fun x => f x + s * (g x - f x)) (c + s * (d - c)) (R + s * (S - R)) :=
  ((hf.const_mul' (sub_nonneg.2 hs.2)).add (hg.const_mul' hs.1)).cast

protected theorem segment {s : ℝ} (hf : WBall f c R) (hg : WBall g c R) (hs : s ∈ Set.Icc (0 : ℝ) 1) :
    WBall (fun x => f x + s * (g x - f x)) c R := (hf.segment' hg hs).cast

theorem sin (h : WBall f c R) : WBall (fun x => (f x).sin) c.sin (|c.cos| * R.sinh + |c.sin| * (R.cosh - 1)) :=
  ⟨((h.dist.sin.const_mul _).add (h.dist.cos_sub_one.const_mul _)).congr fun x _ => by
    --> ⊢ Real.sin (f x) - Real.sin c = Real.cos c * Real.sin (f x - c) + Real.sin c * (Real.cos (f x - c) - 1)
    have := Real.sin_add c (f x - c); rw [add_sub_cancel] at this; /-> this : Real.sin (f x) = Real.sin c * Real.cos (f x - c) + Real.cos c * Real.sin (f x - c) -/ linear_combination this⟩

theorem cos (h : WBall f c R) : WBall (fun x => (f x).cos) c.cos (|c.sin| * R.sinh + |c.cos| * (R.cosh - 1)) := by
  simpa only [Real.sin_add_pi_div_two, Real.cos_add_pi_div_two, abs_neg] using (h.add_const (Real.pi / 2)).sin

theorem exp (h : WBall f c R) : WBall (fun x => (f x).exp) c.exp ((c + R).exp - c.exp) :=
  ⟨by simpa only [mul_sub, ← Real.exp_add, add_sub_cancel, mul_one] using (WLe.const' c.exp_nonneg).mul h.dist.exp_sub_one⟩

theorem inv_le (h : WBall f c R) (H : R < c) : WLe (fun x => (f x)⁻¹) (c - R)⁻¹ := by
  have hc := h.nonneg.trans_lt H
  --> hc : 0 < c
  have e a : (1 - a / c)⁻¹ / c = (c - a)⁻¹ := by rw [one_sub_div hc.ne', inv_div, div_div_cancel_left' hc.ne']
  simpa only [e, neg_sub, sub_sub_cancel] using ((h.dist.neg.div_const hc.le).inv_one_sub ((div_lt_one hc).2 H)).div_const hc.le

theorem pos (h : WBall f c R) (H : R < c) (hx : Inside x) : 0 < f x := by linarith only [H, (abs_le.1 (h.abs_le hx)).1]

theorem inv (h : WBall f c R) (H : R < c) : WBall (fun x => (f x)⁻¹) c⁻¹ (R / (c - R) / c) :=
  have hc := h.nonneg.trans_lt H
  ⟨((h.dist.neg.mul (h.inv_le H)).div_const hc.le).congr fun x hx => by have := h.pos H hx; field_simp; /-> this : 0 < f x  ⊢ c - f x = -(f x - c) -/ ring⟩

/-- A majorant of `Φ'` integrates to a majorant of `Φ`. -/
theorem of_deriv {Φ Φ' M M' : ℝ → ℝ} (h : WBall f c R) (H : ∀ S ≤ R, ∀ g : X → ℝ, WBall g c S →
    WLe (fun x => Φ' (g x)) (M' S) ∧ HasDerivAt M (M' S) S ∧ ∀ x, Inside x → HasDerivAt Φ (Φ' (g x)) (g x)) :
    WBall (fun x => Φ (f x)) (Φ c) (M R - M 0) := ⟨by
  --> ⊢ WLe (fun x => Φ (f x) - Φ c) (M R - M 0)
  simpa using WLe.of_deriv (F := fun s x => Φ (c + s * (f x - c))) (B := fun s => M (s * R)) fun s hs =>
    have h1 := H (s * R) (mul_le_of_le_one_left h.nonneg hs.2) (fun x => c + s * (f x - c)) (h.const_mul' hs.1).cast
    ⟨h1.1.mul h.dist, h1.2.1.comp s (hasDerivAt_mul_const _), fun x hx =>
      (h1.2.2 x hx).comp s ((hasDerivAt_mul_const _).const_add _)⟩⟩

theorem log (h : WBall f c R) (H : R < c) : WBall (fun x => (f x).log) c.log (c.log - (c - R).log) := by
  refine (h.of_deriv (Φ' := (·⁻¹)) (M := fun S => -(c - S).log) fun S hS g hg =>
    ⟨hg.inv_le (hS.trans_lt H), ?_, fun x hx => Real.hasDerivAt_log (hg.pos (hS.trans_lt H) hx).ne'⟩).mono (by simp)
  --> S : ℝ;  hS : S ≤ R;  g : X → ℝ;  hg : WBall g c S
  --> ⊢ HasDerivAt (fun S => -Real.log (c - S)) (c - S)⁻¹ S
  simpa [neg_div] using (((hasDerivAt_id' S).const_sub c).log (sub_pos.2 (hS.trans_lt H)).ne').fun_neg

theorem inv_sqrt_le (h : WBall f c R) (H : R < c) : WLe (fun x => 1 / √(f x)) (1 / √(c - R)) := by
  have e {a : ℝ} (h : 0 < a) : 1 / √a = (-(a.log / 2)).exp := by rw [Real.exp_neg, Real.exp_half, Real.exp_log h, one_div]
  refine ((h.log H).div_const zero_le_two).neg.exp.wle.cast (fun x hx => e (h.pos H hx)) ?_
  --> ⊢ |Real.exp (-(Real.log c / 2))| + (Real.exp (-(Real.log c / 2) + (Real.log c - Real.log (c - R)) / 2) - Real.exp (-(Real.log c / 2))) ≤ 1 / √(c - R)
  rw [e (sub_pos.2 H), Real.abs_exp, add_sub_cancel]
  --> ⊢ Real.exp (-(Real.log c / 2) + (Real.log c - Real.log (c - R)) / 2) ≤ Real.exp (-(Real.log (c - R) / 2))
  exact (congrArg _ (by ring)).le

theorem sqrt (h : WBall f c R) (H : R < c) : WBall (fun x => √(f x)) √c (√c - √(c - R)) := by
  refine (h.of_deriv (Φ' := fun a => 1 / (2 * √a)) (M := fun S => -√(c - S)) fun S hS g hg =>
    ⟨((hg.inv_sqrt_le (hS.trans_lt H)).div_const zero_le_two).congr fun _ _ => by ring, ?_,
      fun x hx => Real.hasDerivAt_sqrt (hg.pos (hS.trans_lt H) hx).ne'⟩).mono (by simp)
  --> S : ℝ;  hS : S ≤ R;  g : X → ℝ;  hg : WBall g c S
  --> ⊢ HasDerivAt (fun S => -√(c - S)) (1 / √(c - S) / 2) S
  exact (((hasDerivAt_id' S).const_sub c).sqrt (sub_pos.2 (hS.trans_lt H)).ne').neg.congr_deriv (by ring)

theorem darcsin (h : WLe f R) (H : R < 1) : WLe (fun x => 1 / √(1 - f x ^ 2)) (1 / √(1 - R ^ 2)) :=
  inv_sqrt_le ⟨(h.pow 2).neg.cast⟩ (pow_lt_one₀ h.nonneg H two_ne_zero)

theorem hasDerivAt_arcsin (H : |c| < 1) : HasDerivAt Real.arcsin (1 / √(1 - c ^ 2)) c :=
  Real.hasDerivAt_arcsin (abs_lt.1 H).1.ne' (abs_lt.1 H).2.ne

theorem arcsin (h : WBall f c R) (H : |c| + R < 1) :
    WBall (fun x => (f x).arcsin) c.arcsin ((|c| + R).arcsin - Real.arcsin |c|) := by
  simpa using h.of_deriv (Φ' := fun a => 1 / √(1 - a ^ 2)) (M := fun S => (|c| + S).arcsin) fun S hS g hg =>
    have h1 : |c| + S < 1 := by linarith only [H, hS]
    ⟨darcsin hg.wle h1, (hasDerivAt_arcsin ((abs_of_nonneg hg.wle.nonneg).trans_lt h1)).comp_const_add _ _,
      fun x hx => hasDerivAt_arcsin ((hg.wle.abs_le hx).trans_lt h1)⟩

end WBall

theorem WLe.sin_sub (h : WLe (fun x => f x - g x) S) (hf : WBall f c R) (hg : WBall g c R) :
    WLe (fun x => (f x).sin - (g x).sin) ((|c.cos| * R.cosh + |c.sin| * R.sinh) * S) :=
  h.lipschitz fun _ hs => ⟨(hg.segment hf hs).cos.wle.mono (le_of_eq (by ring)), fun _ _ => Real.hasDerivAt_sin _⟩

theorem WLe.cos_sub (h : WLe (fun x => f x - g x) S) (hf : WBall f c R) (hg : WBall g c R) :
    WLe (fun x => (f x).cos - (g x).cos) ((|c.sin| * R.cosh + |c.cos| * R.sinh) * S) :=
  h.lipschitz (Φ' := fun a => -a.sin) fun _ hs =>
    ⟨(hg.segment hf hs).sin.wle.neg.mono (le_of_eq (by ring)), fun _ _ => Real.hasDerivAt_cos _⟩

theorem WLe.arcsin_sub (h : WLe (fun x => f x - g x) S) (hf : WLe f R) (hg : WLe g R) (H : R < 1) :
    WLe (fun x => (f x).arcsin - (g x).arcsin) (1 / √(1 - R ^ 2) * S) :=
  h.lipschitz (Φ' := fun a => 1 / √(1 - a ^ 2)) fun _ hs =>
    have h1 := (hg.ball.segment hf.ball hs).wle.mono (S := R) (by simp)
    ⟨WBall.darcsin h1 H, fun _ hx => WBall.hasDerivAt_arcsin ((h1.abs_le hx).trans_lt H)⟩

namespace WGe

theorem mono (h : WGe f m) (e : n ≤ m) : WGe f n := let ⟨c, h⟩ := h; ⟨c, h.mono (sub_le_sub_left e c)⟩

protected theorem congr (h : WGe f m) (e : ∀ x, Inside x → g x = f x) : WGe g m := let ⟨c, h⟩ := h; ⟨c, h.congr e⟩

theorem le (h : WGe f m) (hx : Inside x) : m ≤ f x := let ⟨c, h⟩ := h; by linarith only [(abs_le.1 (h.abs_le hx)).1]

theorem const (c : ℝ) : WGe (fun _ : X => c) c := ⟨c, (WBall.const c).cast⟩

theorem add (hf : WGe f m) (hg : WGe g n) : WGe (fun x => f x + g x) (m + n) :=
  let ⟨c, hf⟩ := hf; let ⟨d, hg⟩ := hg; ⟨c + d, (hf.add hg).cast⟩

theorem sub (hf : WGe f m) (hg : WLe g R) : WGe (fun x => f x - g x) (m - R) :=
  let ⟨c, hf⟩ := hf; ⟨c, (hf.sub hg.ball).cast⟩

theorem const_mul (h : WGe f m) (hd : 0 ≤ d) : WGe (fun x => d * f x) (d * m) :=
  let ⟨c, h⟩ := h; ⟨d * c, (h.const_mul' hd).cast⟩

theorem inv (h : WGe f m) (H : 0 < m) : WLe (fun x => (f x)⁻¹) m⁻¹ :=
  let ⟨c, h⟩ := h; sub_sub_cancel c m ▸ h.inv_le (sub_lt_self c H)

end WGe

theorem WLe.div (hf : WLe f R) (hg : WGe g m) (H : 0 < m) : WLe (fun x => f x / g x) (R / m) := hf.mul (hg.inv H)

theorem WLe.log_one_sub (h : WLe f R) (H : R < 1) : WLe (fun x => (1 - f x).log) (-(1 - R).log) := by
  simpa using (WBall.log (f := fun x => 1 - f x) ⟨h.neg.cast⟩ H).dist

end L.Wiener
end
end

section -- L.Wiener.Coef
/-! # Taylor coefficients, derivatives, fixed points and inverses. -/

set_option autoImplicit false
set_option maxHeartbeats 50000

noncomputable section
namespace L.Wiener
open Finset Filter Topology MeasureTheory

def coef (f : ℝ → ℝ) (n : ℕ) : ℝ := iteratedDeriv n f 0 / n.factorial

variable {X : Type} [Dom X] {f g : ℝ → ℝ} {u ψ : X → ℝ} {R S θ ρ t p c d : ℝ} {a : ℕ → ℝ}

theorem coef_eq (h : ∀ t, Inside t → HasSum (fun n => a n * t ^ n) (f t)) : coef f = a := by
  have H : HasFPowerSeriesAt f (.ofScalars ℝ a) 0 := hasFPowerSeriesAt_iff.2 <|
    (eventually_abs_sub_lt 0 one_pos).mono fun t ht => by simpa [mul_comm] using h t (sub_zero t ▸ ht :)
  exact FormalMultilinearSeries.ofScalars_series_injective ℝ ℝ (H.analyticAt.hasFPowerSeriesAt.eq_formalMultilinearSeries H)

@[simp] theorem coef_zero : coef f 0 = f 0 := by simp [coef]

@[simp] theorem coef_one : coef f 1 = deriv f 0 := by simp [coef]

theorem dual_pi {ι : Type} (l : StrongDual ℝ (ι → ℝ)) : ∃ (s : Finset ι) (w : ι → ℝ), ∀ v, l v = ∑ i ∈ s, w i * v i := by
  classical
  have h := (l.continuous.tendsto 0).eventually_lt_const (lt_add_one _)
  --> h : ∀ᶠ (a : ι → ℝ) in 𝓝 0, l a < l 0 + 1
  rw [nhds_pi] at h
  --> h : ∀ᶠ (a : ι → ℝ) in Filter.pi fun i => 𝓝 (0 i), l a < l 0 + 1
  obtain ⟨s, U, hU, h⟩ := mem_pi'.1 h
  --> s : Finset ι;  U : ι → Set ℝ;  hU : ∀ (i : ι), U i ∈ 𝓝 (0 i)
  --> h : (↑s).pi U ⊆ {x | (fun a => l a < l 0 + 1) x}
  have H (v : ι → ℝ) (hv : ∀ i ∈ s, v i = 0) : l v = 0 := by_contra fun e => by
    --> v : ι → ℝ;  hv : ∀ i ∈ s, v i = 0;  e : ¬l v = 0  ⊢ False
    simpa [e] using @h ((l v)⁻¹ • v) fun i hi => by simpa [hv i hi] using mem_of_mem_nhds (hU i)
  refine ⟨s, fun i => l (Pi.single i 1), fun v => ?_⟩
  --> v : ι → ℝ  ⊢ l v = ∑ i ∈ s, (fun i => l (Pi.single i 1)) i * v i
  have := H (v - ∑ i ∈ s, v i • Pi.single i 1) fun i hi => by simp [Pi.single_apply, hi]
  --> this : l (v - ∑ i ∈ s, v i • Pi.single i 1) = 0
  rw [l.map_sub, sub_eq_zero] at this
  --> this : l v = l (∑ i ∈ s, v i • Pi.single i 1)
  simpa [mul_comm] using this

namespace WLe

theorem exists_series {ι : Type} [DecidableEq ι] {m : ι → X → ℝ} (h : WLe u R) (hm : ∀ g, Monom g → ∃ n, g = m n)
    (hs : ∀ t, Inside t → Summable (|m · t|)) :
    ∃ a : ι → ℝ, (∀ s, ∑ n ∈ s, |a n| ≤ R) ∧ ∀ t, Inside t → HasSum (fun n => a n * m n t) (u t) := by
  obtain rfl | hR := h.nonneg.eq_or_lt
  --> h : WLe u 0
  --> ⊢ ∃ a, (∀ (s : Finset ι), ∑ n ∈ s, |a n| ≤ 0) ∧ ∀ (t : X), Inside t → HasSum (fun n => a n * m n t) (u t)
  · exact ⟨0, by simp, fun t ht => by simp [abs_nonpos_iff.1 (h.abs_le ht)]⟩
  --> hR : 0 < R
  let K := {a : ι → ℝ | ∀ s, ∑ n ∈ s, |a n| ≤ R}
  let T (a : ι → ℝ) (t : {t : X // Inside t}) := ∑' n, a n * m n t.1
  have h1 {a} (ha : a ∈ K) (n) : |a n| ≤ R := by simpa using ha {n}
  have h2 (t : X) (n a) (ha : a ∈ K) : ‖a n * m n t‖ ≤ R * |m n t| := by grw [Real.norm_eq_abs, abs_mul, h1 ha]
  have h3 (t : {t : X // Inside t}) := (hs t.1 t.2).mul_left R
  --> h3 : ∀ (t : { t // Inside t }), Summable fun i => R * |m i ↑t|
  have h4 {a} (ha : a ∈ K) (t) := (h3 t).of_norm_bounded (h2 t · a ha)
  --> h4 : ∀ {a : ι → ℝ}, a ∈ K → ∀ (t : { t // Inside t }), Summable fun x => a x * m x ↑t
  have hK : IsCompact K := (isCompact_univ_pi fun _ => isCompact_Icc).of_isClosed_subset
    (by simp only [K, Set.setOf_forall]; /-> ⊢ IsClosed (⋂ i, {x | ∑ n ∈ i, |x n| ≤ R}) -/ exact isClosed_iInter fun s => isClosed_le (by fun_prop) continuous_const)
    fun a ha n _ => abs_le.1 (h1 ha n)
  have hT : ContinuousOn T K := continuousOn_pi.2 fun t => continuousOn_tsum (fun n => by fun_prop) (h3 t) (h2 t)
  have hC : Convex ℝ (T '' K) := by
    rintro _ ⟨a, ha, rfl⟩ _ ⟨b, hb, rfl⟩ p q hp hq e
    --> a : ι → ℝ;  ha : a ∈ K;  b : ι → ℝ;  hb : b ∈ K;  p q : ℝ;  hp : 0 ≤ p;  hq : 0 ≤ q;  e : p + q = 1
    --> ⊢ p • T a + q • T b ∈ T '' K
    refine ⟨fun n => p * a n + q * b n, fun s => ?_, funext fun t => ?_⟩
    --> s : Finset ι  ⊢ ∑ n ∈ s, |(fun n => p * a n + q * b n) n| ≤ R
    · grw [abs_add_le]
      --> ⊢ ∑ n ∈ s, (|p * a n| + |q * b n|) ≤ R
      simp only [abs_mul, sum_add_distrib, ← mul_sum]
      --> ⊢ |p| * ∑ i ∈ s, |a i| + |q| * ∑ i ∈ s, |b i| ≤ R
      grw [ha s, hb s, abs_of_nonneg hp, abs_of_nonneg hq, ← add_mul, e, one_mul]
    --> t : { t // Inside t }  ⊢ T (fun n => p * a n + q * b n) t = (p • T a + q • T b) t
    · simp only [T, add_mul, mul_assoc]
      --> ⊢ ∑' (n : ι), (p * (a n * m n ↑t) + q * (b n * m n ↑t)) = ((p • fun t => ∑' (n : ι), a n * m n ↑t) + q • fun t => ∑' (n : ι), b n * m n ↑t) t
      exact (((h4 ha t).hasSum.mul_left p).add ((h4 hb t).hasSum.mul_left q)).tsum_eq
  suffices (fun t => u t.1) ∈ T '' K from
    let ⟨a, ha, e⟩ := this; ⟨a, ha, fun t ht => (h4 ha ⟨t, ht⟩).hasSum_iff.2 (congrFun e _)⟩
  --> ⊢ (fun t => u ↑t) ∈ T '' K
  by_contra hf
  --> hf : (fun t => u ↑t) ∉ T '' K  ⊢ False
  obtain ⟨l, b, hb, hf⟩ := geometric_hahn_banach_closed_point hC (hK.image_of_continuousOn hT).isClosed hf
  --> l : StrongDual ℝ ({ t // Inside t } → ℝ);  b : ℝ;  hb : ∀ a ∈ T '' K, l a < b
  --> hf : b < l fun t => u ↑t
  obtain ⟨s, w, e⟩ := dual_pi l
  --> s : Finset { t // Inside t };  w : { t // Inside t } → ℝ
  --> e : ∀ (v : { t // Inside t } → ℝ), l v = ∑ i ∈ s, w i * v i
  refine hf.not_ge (e _ ▸ le_of_abs_le ((h.le ⟨_, s, w, (·.1), (·.2)⟩ _ ?_).trans (div_mul_cancel₀ b hR.ne').le))
  --> ⊢ { ι := { t // Inside t }, s := s, w := w, p := fun x => ↑x, inside := ⋯ }.Le (b / R)
  intro g hg
  --> g : X → ℝ;  hg : Monom g
  --> ⊢ |{ ι := { t // Inside t }, s := s, w := w, p := fun x => ↑x, inside := ⋯ }.ev g| ≤ b / R
  obtain ⟨n, rfl⟩ := hm g hg
  --> n : ι;  hg : Monom (m n)
  --> ⊢ |{ ι := { t // Inside t }, s := s, w := w, p := fun x => ↑x, inside := ⋯ }.ev (m n)| ≤ b / R
  have H c (hc : |c| ≤ R) : (∑ i ∈ s, w i * m n i.1) * c ≤ b := by
    refine le_trans ?_ (hb _ ⟨fun k => if k = n then c else 0, fun s => ?_, rfl⟩).le
    --> ⊢ (∑ i ∈ s, w i * m n ↑i) * c ≤ l (T fun k => if k = n then c else 0)
    · simp [e, T, sum_mul, mul_assoc, mul_comm c]
    --> e : ∀ (v : { t // Inside t } → ℝ), l v = ∑ i ∈ s✝, w i * v i;  s : Finset ι
    --> ⊢ ∑ n_1 ∈ s, |(fun k => if k = n then c else 0) n_1| ≤ R
    · simp only [apply_ite abs, abs_zero, sum_ite_eq']; split_ifs; /-> h✝ : n ∈ s  ⊢ |c| ≤ R -/ exacts [hc, hR.le]
  rw [le_div_iff₀ hR, ← abs_of_pos hR, ← abs_mul, abs_le', ← mul_neg]
  --> ⊢ … * R ≤ b ∧ { ι := { t // Inside t }, s := s, w := w, p := fun x => ↑x, inside := ⋯ }.ev (m n) * -R ≤ b
  exact ⟨H _ (abs_of_pos hR).le, H _ (by rw [abs_neg, abs_of_pos hR])⟩

theorem exists_coef (h : WLe f R) :
    ∃ a : ℕ → ℝ, (∀ s, ∑ n ∈ s, |a n| ≤ R) ∧ ∀ t, Inside t → HasSum (fun n => a n * t ^ n) (f t) :=
  h.exists_series (fun _ => id) fun _ ht => (summable_geometric_of_abs_lt_one ht).abs

protected theorem hasSum (h : WLe f R) (ht : Inside t) : HasSum (fun n => coef f n * t ^ n) (f t) :=
  let ⟨_, _, H⟩ := h.exists_coef; coef_eq H ▸ H t ht

theorem sum_coef_le (h : WLe f R) (s : Finset ℕ) : ∑ n ∈ s, |coef f n| ≤ R :=
  let ⟨_, h, H⟩ := h.exists_coef; coef_eq H ▸ h s

theorem coef_le (h : WLe f R) (n : ℕ) : |coef f n| ≤ R := by simpa using h.sum_coef_le {n}

theorem summable_coef (h : WLe f R) : Summable fun n => |coef f n| := summable_of_sum_le (fun _ => abs_nonneg _) h.sum_coef_le

theorem tsum_coef_le (h : WLe f R) : ∑' n, |coef f n| ≤ R := h.summable_coef.tsum_le_of_sum_le h.sum_coef_le

/-- The norm is additive over orders. -/
theorem taylor (h : WLe f R) (hu : WMap u) (hρ : WLe u ρ) (N : ℕ) :
    WLe (fun x => f (u x) - ∑ n ∈ range N, coef f n * u x ^ n) ((R - ∑ n ∈ range N, |coef f n|) * ρ ^ N) := by
  refine (of_hasSum (F := fun n x => coef f (n + N) * u x ^ (n + N))
    (fun n => (((hu.pow n).mul (hρ.pow N)).const_mul (coef f (n + N))).cast)
    (((hasSum_nat_add_iff' N).2 h.summable_coef.hasSum).mul_right (ρ ^ N))
    fun x hx => ((hasSum_nat_add_iff' N).2 (h.hasSum (hu.inside hx)) :)).mono ?_
  --> ⊢ (∑' (b : ℕ), |coef f b| - ∑ i ∈ range N, |coef f i|) * ρ ^ N ≤ (R - ∑ n ∈ range N, |coef f n|) * ρ ^ N
  exact mul_le_mul_of_nonneg_right (sub_le_sub_right h.tsum_coef_le _) (hρ.pow N).nonneg

theorem of_coef_le (h : WLe f R) (H : ∀ N, ∑ n ∈ range N, |coef f n| ≤ S) : WLe f S :=
  (of_hasSum (fun n => ((WMap.id.pow n).const_mul _).mono (mul_one _).le) h.summable_coef.hasSum fun _ => h.hasSum).mono
    (h.summable_coef.tsum_le_of_sum_range_le H)

theorem eventually_inside (ht : Inside t) : ∀ᶠ s in 𝓝 t, Inside s := (continuous_abs.tendsto t).eventually_lt_const ht

protected theorem continuousAt (h : WLe f R) (ht : Inside t) : ContinuousAt f t :=
  ((continuousOn_tsum (s := {t | Inside t}) (fun n => by fun_prop) h.summable_coef fun n _ ht =>
    (((WMap.id.pow n).const_mul (coef f n)).abs_le ht).trans (mul_one _).le).congr
      fun _ ht => (h.hasSum ht).tsum_eq.symm).continuousAt (eventually_inside ht)

theorem exists_slope (h : WLe f R) (hp : Inside p) : ∃ q : ℝ → ℝ, WLe q ((R - |f p|) / (1 - |p|)) ∧
    HasDerivAt f (q p) p ∧ ∀ t, Inside t → f t - f p = q t * (t - p) := by
  have h1 n : WLe (fun t => coef f n * ∑ i ∈ range n, p ^ i * t ^ (n - 1 - i))
      ((|coef f n| - |coef f n * p ^ n|) / (1 - |p|)) := by
    refine ((WLe.sum fun i _ => (WMap.id.pow _).const_mul _).const_mul _).mono (le_of_eq ?_)
    --> ⊢ |coef f n| * ∑ i ∈ range n, |p ^ i| * 1 = (|coef f n| - |coef f n * p ^ n|) / (1 - |p|)
    simp only [mul_one, abs_mul, abs_pow]
    --> ⊢ |coef f n| * ∑ x ∈ range n, |p| ^ x = (|coef f n| - |coef f n| * |p| ^ n) / (1 - |p|)
    rw [eq_div_iff (sub_pos.2 hp).ne', mul_assoc, geom_sum_mul_neg, mul_one_sub]
  have h2 := (h.hasSum hp).summable.abs.hasSum
  --> h2 : HasSum (fun x => |coef f x * p ^ x|) (∑' (b : ℕ), |coef f b * p ^ b|)
  have h3 := (h.summable_coef.hasSum.sub h2).div_const (1 - |p|)
  --> h3 : HasSum (fun i => (|coef f i| - |coef f i * p ^ i|) / (1 - |p|)) ((∑' (b : ℕ), |coef f b| - ∑' (b : ℕ), |coef f b * p ^ b|) / (1 - |p|))
  have hq := WLe.tsum h1 h3
  --> hq : WLe (fun x => ∑' (i : ℕ), coef f i * ∑ i_1 ∈ range i, p ^ i_1 * x ^ (i - 1 - i_1)) ((∑' (b : ℕ), |coef f b| - ∑' (b : ℕ), |coef f b * p ^ b|) / (1 - |p|))
  have e t (ht : Inside t) := ((h.hasSum ht).sub (h.hasSum hp)).unique
    (((WLe.summable h1 h3.summable ht).hasSum.mul_right (t - p)).congr_fun fun n => by
      --> t : ℝ;  ht : Inside t;  n : ℕ
      --> ⊢ coef f n * t ^ n - coef f n * p ^ n = (coef f n * ∑ i ∈ range n, p ^ i * t ^ (n - 1 - i)) * (t - p)
      linear_combination coef f n * geom_sum₂_mul p t n)
  --> e : ∀ (t : ℝ), Inside t → f t - f p = (∑' (b : ℕ), coef f b * ∑ i ∈ range b, p ^ i * t ^ (b - 1 - i)) * (t - p)
  refine ⟨_, hq.mono (div_le_div_of_nonneg_right (sub_le_sub h.tsum_coef_le
    ((h.hasSum hp).norm_le_of_bounded h2 fun _ => le_rfl)) (sub_pos.2 hp).le), ?_, e⟩
  --> ⊢ HasDerivAt f (∑' (i : ℕ), coef f i * ∑ i_1 ∈ range i, p ^ i_1 * p ^ (i - 1 - i_1)) p
  refine hasDerivAt_iff_tendsto_slope.2 (((hq.continuousAt hp).mono_left nhdsWithin_le_nhds).congr' ?_)
  --> ⊢ (fun x => ∑' (i : ℕ), coef f i * ∑ i_1 ∈ range i, p ^ i_1 * x ^ (i - 1 - i_1)) =ᶠ[𝓝[≠] p] slope f p
  filter_upwards [nhdsWithin_le_nhds (eventually_inside hp), self_mem_nhdsWithin] with t ht hn
  --> t : ℝ;  ht : Inside t;  hn : t ∈ {p}ᶜ
  --> ⊢ ∑' (i : ℕ), coef f i * ∑ i_1 ∈ range i, p ^ i_1 * t ^ (i - 1 - i_1) = slope f p t
  rw [slope_def_field, e t ht, mul_div_cancel_right₀ _ (sub_ne_zero.2 hn)]

protected theorem hasDerivAt (h : WLe f R) (hp : Inside p) : HasDerivAt f (deriv f p) p :=
  let ⟨_, _, H, _⟩ := h.exists_slope hp; H.differentiableAt.hasDerivAt

theorem abs_deriv_le (h : WLe f R) (hp : Inside p) : |deriv f p| ≤ (R - |f p|) / (1 - |p|) :=
  let ⟨_, h, H, _⟩ := h.exists_slope hp; H.deriv ▸ h.abs_le hp

theorem abs_sub_le (h : WLe f R) (hp : Inside p) (ht : Inside t) : |f t - f p| ≤ (R - |f p|) / (1 - |p|) * |t - p| := by
  obtain ⟨q, h, -, e⟩ := h.exists_slope hp
  --> q : ℝ → ℝ;  h : WLe q ((R - |f p|) / (1 - |p|));  e : ∀ (t : ℝ), Inside t → f t - f p = q t * (t - p)
  grw [e t ht, abs_mul, h.abs_le ht]

theorem rate_le (hθ : θ < 1) (hp : Inside p) : (θ - |p|) / (1 - |p|) ≤ θ :=
  (div_le_iff₀ (sub_pos.2 hp)).2 (by linarith only [mul_le_of_le_one_left (abs_nonneg p) hθ.le])

theorem contract (h : WLe f θ) (hθ : θ < 1) (hp : Inside p) (e : f p = p) (ht : Inside t) : |f t - p| ≤ θ * |t - p| := by
  have := h.abs_sub_le hp ht
  --> this : |f t - f p| ≤ (θ - |f p|) / (1 - |p|) * |t - p|
  grw [e, rate_le hθ hp] at this
  --> this : |f t - p| ≤ θ * |t - p|
  exact this

theorem exists_fixed (h : WLe f θ) (hθ : θ < 1) : ∃ p, Inside p ∧ f p = p :=
  have H {t} (ht : t ∈ Set.Icc (-θ) θ) : Inside t := (abs_le.2 ht).trans_lt hθ
  let ⟨p, hp, e⟩ := exists_mem_Icc_isFixedPt_of_mapsTo (fun _ ht => (h.continuousAt (H ht)).continuousWithinAt)
    (neg_le_self h.nonneg) fun _ ht => abs_le.1 (h.abs_le (H ht))
  ⟨p, H hp, e⟩

/-- The implicit function theorem. -/
theorem implicit {F : ℝ × X → ℝ} (h : WLe F θ) (hθ : θ < 1) :
    ∃ u : X → ℝ, WLe u θ ∧ ∀ x, Inside x → F (u x, x) = u x ∧ ∀ t, Inside t → F (t, x) = t → t = u x := by
  have h1 {x : X} (hx : Inside x) := h.comp (WMap.id.prod (.const hx))
  --> h1 : ∀ {x : X}, Inside x → WLe (fun y => F (y, x)) θ
  choose! u hu e using fun x hx => (@h1 x hx).exists_fixed hθ
  --> u : X → ℝ;  hu : ∀ (x : X), Inside x → Inside (u x);  e : ∀ (x : X), Inside x → F (u x, x) = u x
  have h2 k : ∃ v : X → ℝ, WLe v θ ∧ ∀ x, Inside x → |v x - u x| ≤ θ ^ k := by
    induction k with
    --> ⊢ ∃ v, WLe v θ ∧ ∀ (x : X), Inside x → |v x - u x| ≤ θ ^ 0
    | zero => exact ⟨_, zero.mono h.nonneg, fun x hx => by simpa using le_of_lt (hu x hx)⟩
    | succ k ih =>
      --> ih : ∃ v, WLe v θ ∧ ∀ (x : X), Inside x → |v x - u x| ≤ θ ^ k
      --> ⊢ ∃ v, WLe v θ ∧ ∀ (x : X), Inside x → |v x - u x| ≤ θ ^ (k + 1)
      obtain ⟨v, hv, H⟩ := ih
      --> v : X → ℝ;  hv : WLe v θ;  H : ∀ (x : X), Inside x → |v x - u x| ≤ θ ^ k
      refine ⟨_, h.comp ((hv.wmap hθ).prod .id), fun x hx => pow_succ' θ k ▸ ?_⟩
      --> x : X;  hx : Inside x  ⊢ |F (v x, x) - u x| ≤ θ * θ ^ k
      exact ((h1 hx).contract hθ (hu x hx) (e x hx) ((hv.wmap hθ).inside hx)).trans
        (mul_le_mul_of_nonneg_left (H x hx) h.nonneg)
  choose v hv H using h2
  --> v : ℕ → X → ℝ;  hv : ∀ (k : ℕ), WLe (v k) θ;  H : ∀ (k : ℕ) (x : X), Inside x → |v k x - u x| ≤ θ ^ k
  refine ⟨u, of_tendsto (.of_forall hv) tendsto_const_nhds fun x hx => tendsto_sub_nhds_zero_iff.1
    (squeeze_zero_norm (H · x hx) (tendsto_pow_atTop_nhds_zero_of_lt_one h.nonneg hθ)),
    fun x hx => ⟨e x hx, fun t ht e' => by_contra fun hn => ?_⟩⟩
  --> x : X;  hx : Inside x;  t : ℝ;  ht : Inside t;  e' : F (t, x) = t;  hn : ¬t = u x  ⊢ False
  exact ((h1 hx).contract hθ (hu x hx) (e x hx) ht).not_gt (e'.symm ▸ mul_lt_of_lt_one_left (abs_sub_pos.2 hn) hθ)

/-- A function that is within `R` of the line `c + d t` has an inverse on the ball of radius `S < |d| - R`. -/
theorem inverse (h : WLe (fun t => f t - c - d * t) R) (hψ : WBall ψ c S) (H : R + S < |d|) :
    ∃ u : X → ℝ, WLe u ((R + S) / |d|) ∧ ∀ x, Inside x → f (u x) = ψ x := by
  have hd := (add_nonneg h.nonneg hψ.nonneg).trans_lt H
  --> hd : 0 < |d|
  obtain ⟨u, hu, e⟩ := ((((hψ.dist.comp .snd).sub (h.comp .fst)).mul_const d⁻¹).mono
    (by rw [abs_inv, add_comm]; rfl)).implicit ((div_lt_one hd).2 H)
  --> u : X → ℝ;  hu : WLe u ((R + S) / |d|)
  --> e : ∀ (x : X), Inside x → (ψ (u x, x).2 - c - (f (u x, x).1 - c - d * (u x, x).1)) * d⁻¹ = u x ∧ ∀ (t : ℝ), Inside t → (ψ (t, x).2 - c - (f (t, x).1 - c - d * (t, x).1)) * d⁻¹ = t → t = u x
  exact ⟨u, hu, fun x hx => by linear_combination -(mul_inv_eq_iff_eq_mul₀ (abs_pos.1 hd)).1 (e x hx).1⟩

end WLe

theorem WBall.recentre (h : WBall f c R) : WBall f (f 0) (R - |f 0 - c|) := ⟨by simpa using h.dist.taylor .id .id 1⟩

theorem WBall.comp (h : WBall f c R) (hu : WMap u) : WBall (fun x => f (u x)) c R := ⟨h.dist.comp hu⟩

/-- The Schwarz lemma. -/
theorem WBall.schwarz (h : WBall f c R) (hu : WMap u) (hρ : WLe u ρ) :
    WBall (fun x => f (u x)) (f 0) ((R - |f 0 - c|) * ρ) := ⟨by simpa using h.dist.taylor hu hρ 1⟩

theorem WBall.nonlinear (h : WBall f c R) (hd : HasDerivAt f d 0) (hu : WMap u) (hρ : WLe u ρ) :
    WLe (fun x => f (u x) - f 0 - d * u x) ((R - |d|) * ρ ^ 2) := by
  refine (h.dist.taylor hu hρ 2).cast (fun x _ => ?_) (mul_le_mul_of_nonneg_right (sub_le_sub_left ?_ _) (sq_nonneg _))
  --> x : X;  x✝ : Inside x
  --> ⊢ f (u x) - f 0 - d * u x = f (u x) - c - ∑ n ∈ range 2, coef (fun x => f x - c) n * u x ^ n
  · simp only [sum_range_succ, sum_range_zero, coef_zero, coef_one, (hd.sub_const c).deriv]; /-> ⊢ f (u x) - f 0 - d * u x = f (u x) - c - (0 + (f 0 - c) * u x ^ 0 + d * u x ^ 1) -/ ring
  --> ⊢ |d| ≤ ∑ n ∈ range 2, |coef (fun x => f x - c) n|
  · simp [sum_range_succ, hd.deriv]

theorem WBall.inverse (h : WBall f c R) (hd : HasDerivAt f d 0) (hψ : WBall ψ (f 0) S) (h0 : 0 < ρ) (h1 : ρ < 1)
    (H : (R - |d|) * ρ ^ 2 + S < |d| * ρ) :
    ∃ u : X → ℝ, WLe u (((R - |d|) * ρ ^ 2 + S) / |d|) ∧ ∀ x, Inside x → f (u x) = ψ x := by
  have h2 : WLe (fun t => ρ * t) ρ := ((WLe.const' h0.le).mul .id).cast
  have e : |d * ρ| = |d| * ρ := by rw [abs_mul, abs_of_pos h0]
  obtain ⟨u, hu, H⟩ := WLe.inverse (f := fun t => f (ρ * t)) (d := d * ρ)
    ((h.nonlinear hd (h2.wmap h1) h2).congr fun _ _ => by ring) hψ (e ▸ H)
  --> u : X → ℝ;  hu : WLe u (((R - |d|) * ρ ^ 2 + S) / |d * ρ|)
  --> H : ∀ (x : X), Inside x → f (ρ * u x) = ψ x
  exact ⟨_, ((WLe.const' h0.le).mul hu).mono (by rw [e, ← div_div, mul_div_cancel₀ _ h0.ne']), H⟩

theorem WMap.const_mul (hu : WMap u) (h : |c| ≤ 1) : WMap fun x => c * u x :=
  ((hu.wle.const_mul c).mono (by rwa [mul_one])).wmap' fun _ hx =>
    (abs_mul _ _).trans_lt (mul_lt_one_of_nonneg_of_lt_one_right h (abs_nonneg _) (hu.inside hx))

/-- A smaller disc. -/
theorem WLe.shrink (h : WLe (fun t => f (c + R * t)) S) (H : |ρ| ≤ R) : WLe (fun t => f (c + ρ * t)) S := by
  have h0 := (abs_nonneg _).trans H
  --> h0 : 0 ≤ R
  refine (h.comp (WMap.id.const_mul (c := ρ / R) ?_)).congr fun t _ => ?_
  --> ⊢ |ρ / R| ≤ 1
  · rw [abs_div, abs_of_nonneg h0]; /-> ⊢ |ρ| / R ≤ 1 -/ exact div_le_one_of_le₀ H h0
  --> t : ℝ;  x✝ : Inside t  ⊢ f (c + ρ * t) = f (c + R * (ρ / R * t))
  · rw [← mul_assoc, mul_div_cancel_of_imp' fun e : R = 0 => abs_nonpos_iff.1 (e ▸ H)]

/-- Substitution of a ball that lies strictly inside the disc. -/
theorem WLe.comp_ball (h : WLe (fun t => f (c + R * t)) S) (hu : WBall u c ρ) (H : ρ < R) : WLe (fun x => f (u x)) S :=
  have h0 := hu.nonneg.trans_lt H
  (h.comp ((hu.dist.div_const h0.le).wmap ((div_lt_one h0).2 H))).congr fun x _ => by
    --> ⊢ f (u x) = f (c + R * ((u x - c) / R))
    rw [mul_div_cancel₀ _ h0.ne', add_sub_cancel]

end L.Wiener
end
end

section -- L.Wiener.Trace
/-! # Linearity of coefficients, and the trace formula. -/

set_option autoImplicit false
set_option maxHeartbeats 50000

noncomputable section
namespace L.Wiener
open Finset Filter Topology MeasureTheory

variable {X Ω ι : Type} [Dom X] [MeasurableSpace Ω] {f g : ℝ → ℝ} {R S θ p I J : ℝ} {B : ι → ℝ}

theorem coef_congr (h : ∀ t, Inside t → f t = g t) (n : ℕ) : coef f n = coef g n :=
  congrArg (· / _) (EventuallyEq.iteratedDeriv_eq n ((WLe.eventually_inside inside_zero).mono h))

theorem coef_const_mul (c : ℝ) (n : ℕ) : coef (fun t => c * f t) n = c * coef f n := by
  rw [coef, iteratedDeriv_const_mul_field, mul_div_assoc, coef]

theorem hasSum_coef {F : ι → ℝ → ℝ} (h : ∀ i, WLe (F i) (B i)) (hB : Summable B)
    (H : ∀ t, Inside t → HasSum (F · t) (f t)) (n : ℕ) : HasSum (fun i => coef (F i) n) (coef f n) := by
  have h1 n := (hB.of_norm_bounded (f := fun i => coef (F i) n) fun i => (h i).coef_le n).hasSum
  --> h1 : ∀ (n : ℕ), HasSum (fun i => coef (F i) n) (∑' (b : ι), coef (F b) n)
  rw [coef_eq (f := f) (a := fun n => ∑' i, coef (F i) n) fun t ht => ?_]
  --> ⊢ HasSum (fun i => coef (F i) n) ((fun n => ∑' (i : ι), coef (F i) n) n)
  · exact h1 n
  --> t : ℝ;  ht : Inside t  ⊢ HasSum (fun n => (∑' (i : ι), coef (F i) n) * t ^ n) (f t)
  have h2 : Summable fun a : ι × ℕ => coef (F a.1) a.2 * t ^ a.2 :=
    (hB.mul_of_nonneg (summable_geometric_of_lt_one (abs_nonneg t) ht) (fun i => (h i).nonneg)
      fun _ => by positivity).of_norm_bounded fun a => by grw [Real.norm_eq_abs, abs_mul, (h _).coef_le, abs_pow]
  rw [(H t ht).unique (h2.hasSum.prod_fiberwise fun i => (h i).hasSum ht)]
  --> ⊢ HasSum (fun n => (∑' (i : ι), coef (F i) n) * t ^ n) (∑' (b : ι × ℕ), coef (F b.1) b.2 * t ^ b.2)
  exact ((Equiv.prodComm ℕ ι).hasSum_iff.2 h2.hasSum).prod_fiberwise fun n => (h1 n).mul_right (t ^ n)

theorem coef_sum {F : ι → ℝ → ℝ} {s : Finset ι} (h : ∀ i ∈ s, WLe (F i) (B i)) :
    coef (fun t => ∑ i ∈ s, F i t) = fun n => ∑ i ∈ s, coef (F i) n :=
  coef_eq fun t ht => by simpa only [sum_mul] using hasSum_sum fun i hi => (h i hi).hasSum ht

namespace WLe

theorem coef_sub (hf : WLe f R) (hg : WLe g S) : coef (fun t => f t - g t) = fun n => coef f n - coef g n :=
  coef_eq fun t ht => by simpa only [sub_mul] using (hf.hasSum ht).sub (hg.hasSum ht)

theorem coef_succ (h : WLe f R) (c : ℝ) (n : ℕ) : coef (fun t => c + f t * t) (n + 1) = coef f n :=
  congrFun (coef_eq (a := fun n => n.casesOn c (coef f)) fun t ht => (hasSum_nat_add_iff' 1).1 <| by
    --> ⊢ HasSum (fun n => Nat.casesOn (n + 1) c (coef f) * t ^ (n + 1)) (c + f t * t - ∑ i ∈ range 1, Nat.casesOn i c (coef f) * t ^ i)
    simpa [pow_succ, mul_assoc] using (h.hasSum ht).mul_right t) (n + 1)

theorem slice {F : ℝ → X → ℝ} (h : WLe (fun z : ℝ × X => F z.1 z.2) R) {x : X} (hx : Inside x) : WLe (F · x) R :=
  h.comp (WMap.id.prod (.const hx))

theorem probe {F : ℝ → X → ℝ} {φ : Probe X} {C : ℝ} (h : WLe (fun z : ℝ × X => F z.1 z.2) R) (hC : φ.Le C) :
    WLe (fun t => φ.ev (F t)) (C * R) := ⟨fun ψ D hD => by
  --> ⊢ |ψ.ev fun t => φ.ev (F t)| ≤ D * (C * R)
  have e (G : ℝ × X → ℝ) : Probe.ev (X := ℝ × X) ⟨_, ψ.s ×ˢ φ.s, fun i => ψ.w i.1 * φ.w i.2, fun i => (ψ.p i.1, φ.p i.2),
      fun i => by exact ⟨ψ.inside _, φ.inside _⟩⟩ G = ψ.ev fun t => φ.ev fun x => G (t, x) := by
    simp only [Probe.ev, sum_product, mul_sum, mul_assoc]
  rw [← mul_assoc, ← e fun z => F z.1 z.2]
  --> ⊢ |{ ι := ψ.ι × φ.ι, s := ψ.s ×ˢ φ.s, w := fun i => ψ.w i.1 * φ.w i.2, p := fun i => (ψ.p i.1, φ.p i.2), inside := ⋯ }.ev fun z => F z.1 z.2| ≤ D * C * R
  refine h.le _ _ ?_
  --> ⊢ ….Le (D * C)
  rintro _ ⟨a, b, ha, hb, rfl⟩
  --> a : ℝ → ℝ;  b : X → ℝ;  ha : Monom a;  hb : Monom b  ⊢ |….ev fun z => a z.1 * b z.2| ≤ D * C
  refine le_trans ?_ (mul_le_mul (hD a ha) (hC b hb) (abs_nonneg _) ((abs_nonneg _).trans (hD a ha)))
  --> ⊢ … ≤ |ψ.ev a| * |φ.ev b|
  simp only [Probe.ev, ← abs_mul, sum_mul_sum, sum_product, mul_mul_mul_comm, le_rfl]⟩

theorem coef_left {F : ℝ → X → ℝ} (h : WLe (fun z : ℝ × X => F z.1 z.2) R) (n : ℕ) : WLe (fun x => coef (F · x) n) R := by
  refine ⟨fun φ C hC => ?_⟩
  --> φ : Probe X;  C : ℝ;  hC : φ.Le C  ⊢ |φ.ev fun x => coef (fun x_1 => F x_1 x) n| ≤ C * R
  simpa only [Probe.ev, coef_sum fun i _ => (h.slice (φ.inside i)).const_mul (φ.w i), coef_const_mul] using (h.probe hC).coef_le n

theorem coef_comm {F : ℝ → ℝ → ℝ} (h : WLe (fun z : ℝ × ℝ => F z.1 z.2) R) (i j : ℕ) :
    coef (fun s => coef (F · s) i) j = coef (fun t => coef (F t) j) i := by
  have h' : WLe (fun z : ℝ × ℝ => flip F z.1 z.2) R := h.comp (WMap.snd.prod .fst)
  revert j
  --> ⊢ ∀ (j : ℕ), coef (fun s => coef (fun x => F x s) i) j = coef (fun t => coef (F t) j) i
  refine congrFun (coef_eq fun s hs => ?_)
  --> s : ℝ;  hs : Inside s
  --> ⊢ HasSum (fun n => coef (fun t => coef (F t) n) i * s ^ n) (coef (fun x => F x s) i)
  simpa only [mul_comm _ (s ^ _), coef_const_mul, Function.flip_def] using hasSum_coef (fun j => (h'.coef_left j).mul_const (s ^ j))
    ((summable_geometric_of_abs_lt_one hs).abs.mul_left R) (fun t ht => (h'.slice ht).hasSum hs) i

/-- The trace formula. -/
theorem trace (hf : WLe f R) (hg : WLe g θ) (hθ : θ < 1) (hp : Inside p) (e : g p = p) :
    HasSum (fun n => coef (fun t => f t * g t ^ n) n) (f p / (1 - deriv g p)) := by
  obtain ⟨q, hq, hd, eq⟩ := hg.exists_slope hp
  --> q : ℝ → ℝ;  hq : WLe q ((θ - |g p|) / (1 - |p|));  hd : HasDerivAt g (q p) p
  --> eq : ∀ (t : ℝ), Inside t → g t - g p = q t * (t - p)
  rw [e] at hq eq
  --> hq : WLe q ((θ - |p|) / (1 - |p|));  eq : ∀ (t : ℝ), Inside t → g t - p = q t * (t - p)
  replace hq := hq.mono (rate_le hθ hp)
  --> hq : WLe q θ
  have h0 := hg.nonneg
  --> h0 : 0 ≤ θ
  have h1 := (WGe.const 1).sub hq
  --> h1 : WGe (fun x => 1 - q x) (1 - θ)
  obtain ⟨u, S, hu, eu⟩ : ∃ u S, WLe u S ∧ ∀ t, f t / (1 - q t) = u t := ⟨_, _, hf.div h1 (sub_pos.2 hθ), fun _ => rfl⟩
  obtain ⟨D, hD, -, eD⟩ := hu.exists_slope hp
  --> D : ℝ → ℝ;  hD : WLe D ((S - |u p|) / (1 - |p|))
  --> eD : ∀ (t : ℝ), Inside t → u t - u p = D t * (t - p)
  generalize (S - |u p|) / (1 - |p|) = C at hD
  --> C : ℝ;  hD : WLe D C
  have hn n := hu.mul (hg.pow n)
  --> hn : ∀ (n : ℕ), WLe (fun x => u x * g x ^ n) (S * θ ^ n)
  have H (n : ℕ) : ∃ D, WLe D (C * θ ^ n + S * (n * θ ^ n)) ∧ (∀ t, Inside t → u t * g t ^ n - u p * g p ^ n = D t * (t - p)) ∧
      u p - ∑ k ∈ range n, coef (fun t => f t * g t ^ k) k = coef (fun t => u p * g p ^ n + D t * t) n := by
    induction n with
    --> ⊢ ∃ D, WLe D (C * θ ^ 0 + S * (↑0 * θ ^ 0)) ∧ (∀ (t : ℝ), Inside t → u t * g t ^ 0 - u p * g p ^ 0 = D t * (t - p)) ∧ u p - ∑ k ∈ range 0, coef (fun t => f t * g t ^ k) k = coef (fun t => u p * g p ^ 0 + D t * t) 0
    | zero => exact ⟨D, by simpa, by simpa, by simp⟩
    | succ n ih =>
      --> ih : ∃ D, WLe D (C * θ ^ n + S * (↑n * θ ^ n)) ∧ (∀ (t : ℝ), Inside t → u t * g t ^ n - u p * g p ^ n = D t * (t - p)) ∧ u p - ∑ k ∈ range n, coef (fun t => f t * g t ^ k) k = coef (fun t => u p * g p ^ n + D t * t) n
      --> ⊢ ∃ D, WLe D (C * θ ^ (n + 1) + S * (↑(n + 1) * θ ^ (n + 1))) ∧ (∀ (t : ℝ), Inside t → u t * g t ^ (n + 1) - u p * g p ^ (n + 1) = D t * (t - p)) ∧ u p - ∑ k ∈ range (n + 1), coef (fun t => f t * g t ^ k) k = coef (fun t => u p * g p ^ (n + 1) + D t * t) (n + 1)
      obtain ⟨D, hD, eD, ih⟩ := ih
      --> eD✝ : ∀ (t : ℝ), Inside t → u t - u p = D✝ t * (t - p);  hD✝ : WLe D✝ C
      --> hD : WLe D (C * θ ^ n + S * (↑n * θ ^ n))
      --> eD : ∀ (t : ℝ), Inside t → u t * g t ^ n - u p * g p ^ n = D t * (t - p)
      --> ih : u p - ∑ k ∈ range n, coef (fun t => f t * g t ^ k) k = coef (fun t => u p * g p ^ n + D t * t) n
      have hE := (((const p).mono (e ▸ hg.abs_le hp)).mul hD).add (hq.mul (hn n))
      --> hE : WLe (fun x => p * D x + q x * (u x * g x ^ n)) (θ * (C * θ ^ n + S * (↑n * θ ^ n)) + θ * (S * θ ^ n))
      refine ⟨_, hE.mono (le_of_eq (by push_cast; ring)), fun t ht => ?_, ?_⟩
      --> t : ℝ;  ht : Inside t
      --> ⊢ u t * g t ^ (n + 1) - u p * g p ^ (n + 1) = (p * D t + q t * (u t * g t ^ n)) * (t - p)
      · linear_combination p * eD t ht + u t * g t ^ n * eq t ht - u p * g p ^ n * e
      --> ⊢ … = coef (fun t => u p * g p ^ (n + 1) + (p * D t + q t * (u t * g t ^ n)) * t) (n + 1)
      rw [sum_range_succ, ← sub_sub, ih, hE.coef_succ, ← congrFun (((const _).add (hD.mul .id)).coef_sub (hf.mul (hg.pow n))) n]
      --> ⊢ coef (fun t => u p * g p ^ n + D t * t - f t * g t ^ n) n = coef (fun x => p * D x + q x * (u x * g x ^ n)) n
      refine coef_congr (fun t ht => ?_) n
      --> t : ℝ;  ht : Inside t  ⊢ u p * g p ^ n + D t * t - f t * g t ^ n = p * D t + q t * (u t * g t ^ n)
      linear_combination -eD t ht - g t ^ n * (div_eq_iff ((sub_pos.2 hθ).trans_le (h1.le ht)).ne').1 (eu t)
  rw [hd.deriv, eu, (((summable_geometric_of_lt_one h0 hθ).mul_left R).of_norm_bounded
    fun n => by exact (hf.mul (hg.pow n)).coef_le n).hasSum_iff_tendsto_nat, tendsto_iff_norm_sub_tendsto_zero]
  --> ⊢ Tendsto (fun e => ‖∑ i ∈ range e, coef (fun t => f t * g t ^ i) i - u p‖) atTop (𝓝 0)
  have t1 := tendsto_pow_atTop_nhds_zero_of_lt_one h0 hθ
  --> t1 : Tendsto (fun n => θ ^ n) atTop (𝓝 0)
  have t2 := (t1.const_mul S).add ((t1.const_mul C).add ((tendsto_self_mul_const_pow_of_lt_one h0 hθ).const_mul S))
  --> t2 : Tendsto (fun x => S * θ ^ x + (C * θ ^ x + S * (↑x * θ ^ x))) atTop (𝓝 (S * 0 + (C * 0 + S * 0)))
  simp only [mul_zero, add_zero] at t2
  --> t2 : Tendsto (fun x => S * θ ^ x + (C * θ ^ x + S * (↑x * θ ^ x))) atTop (𝓝 0)
  refine squeeze_zero (fun _ => norm_nonneg _) (fun n => ?_) t2
  --> n : ℕ
  --> ⊢ ‖∑ i ∈ range n, coef (fun t => f t * g t ^ i) i - u p‖ ≤ S * θ ^ n + (C * θ ^ n + S * (↑n * θ ^ n))
  obtain ⟨D, hD, -, e⟩ := H n
  --> eD : ∀ (t : ℝ), Inside t → u t - u p = D✝ t * (t - p);  hD✝ : WLe D✝ C
  --> hD : WLe D (C * θ ^ n + S * (↑n * θ ^ n))
  --> e : u p - ∑ k ∈ range n, coef (fun t => f t * g t ^ k) k = coef (fun t => u p * g p ^ n + D t * t) n
  rw [norm_sub_rev, e]
  --> ⊢ ‖coef (fun t => u p * g p ^ n + D t * t) n‖ ≤ S * θ ^ n + (C * θ ^ n + S * (↑n * θ ^ n))
  exact (((const _).mono ((hn n).abs_le hp)).add ((hD.mul .id).mono (mul_one _).le)).coef_le n

end WLe

structure Avg (μ : Measure Ω) (f : Ω → ℝ) (I : ℝ) : Prop where
  int : Integrable f μ
  eq : ∫ s, f s ∂μ = I

namespace Avg
variable {μ : Measure Ω} {u v : Ω → ℝ} {F : ι → Ω → ℝ} {A : ι → ℝ}

protected theorem congr (h : Avg μ u I) (e : ∀ᵐ s ∂μ, u s = v s) : Avg μ v I :=
  ⟨h.int.congr e, (integral_congr_ae e).symm.trans h.eq⟩

theorem const_mul (h : Avg μ u I) (c : ℝ) : Avg μ (fun s => c * u s) (c * I) :=
  ⟨h.int.const_mul c, by rw [integral_const_mul, h.eq]⟩

theorem add (h : Avg μ u I) (h' : Avg μ v J) : Avg μ (fun s => u s + v s) (I + J) :=
  ⟨h.int.add h'.int, by rw [integral_add h.int h'.int, h.eq, h'.eq]⟩

theorem sub (h : Avg μ u I) (h' : Avg μ v J) : Avg μ (fun s => u s - v s) (I - J) :=
  ⟨h.int.sub h'.int, by rw [integral_sub h.int h'.int, h.eq, h'.eq]⟩

theorem list_sum {l : List ι} (h : ∀ i ∈ l, Avg μ (F i) (A i)) : Avg μ (fun s => (l.map (F · s)).sum) (l.map A).sum := by
  induction l with
  --> h : ∀ i ∈ [], Avg μ (F i) (A i)
  --> ⊢ Avg μ (fun s => (List.map (fun x => F x s) []).sum) (List.map A []).sum
  | nil => exact ⟨integrable_zero .., integral_zero ..⟩
  --> i : ι;  s : List ι
  --> ih : (∀ i ∈ s, Avg μ (F i) (A i)) → Avg μ (fun s_1 => (List.map (fun x => F x s_1) s).sum) (List.map A s).sum
  --> h : ∀ i_1 ∈ i :: s, Avg μ (F i_1) (A i_1)
  --> ⊢ Avg μ (fun s_1 => (List.map (fun x => F x s_1) (i :: s)).sum) (List.map A (i :: s)).sum
  | cons i s ih => rw [List.forall_mem_cons] at h; /-> h : Avg μ (F i) (A i) ∧ ∀ x ∈ s, Avg μ (F x) (A x) -/ exact h.1.add (ih h.2)

variable [IsFiniteMeasure μ] [Countable ι]

protected theorem hasSum (h : ∀ i, Avg μ (F i) (A i)) (H : ∀ᵐ s ∂μ, ∀ i, |F i s| ≤ B i) (hB : Summable B) :
    HasSum A (∫ s, ∑' i, F i s ∂μ) := by
  simpa only [(h _).eq] using hasSum_integral_of_dominated_convergence (fun i _ => B i) (fun i => (h i).int.1)
    (fun i => H.mono fun _ h => h i) (.of_forall fun _ => hB) (integrable_const _)
    (H.mono fun _ h => (hB.of_norm_bounded h).hasSum)

protected theorem tsum (h : ∀ i, Avg μ (F i) (A i)) (H : ∀ᵐ s ∂μ, ∀ i, |F i s| ≤ B i) (hB : Summable B) :
    Avg μ (fun s => ∑' i, F i s) (∑' i, A i) :=
  ⟨.of_bound (aestronglyMeasurable_of_tendsto_ae atTop (fun s => aestronglyMeasurable_fun_sum s fun i _ => (h i).int.1)
    (H.mono fun s h => (hB.of_norm_bounded (f := (F · s)) h).hasSum)) _ (H.mono fun _ h => tsum_of_norm_bounded hB.hasSum h),
    (Avg.hasSum h H hB).tsum_eq.symm⟩

protected theorem coef {F : Ω → ℝ → ℝ} (h : ∀ t, Inside t → Avg μ (F · t) (f t)) (H : ∀ᵐ s ∂μ, WLe (F s) R) (n : ℕ) :
    Avg μ (fun s => coef (F s) n) (coef f n) := by
  have hm n : Integrable (fun s => coef (F s) n) μ := by
    refine .of_bound ?_ R (H.mono fun _ h => h.coef_le n)
    --> ⊢ AEStronglyMeasurable (fun s => coef (F s) n) μ
    induction n using Nat.strong_induction_on with | _ n ih =>
    --> ih : ∀ m < n, AEStronglyMeasurable (fun s => coef (F s) m) μ
    obtain ⟨t, -, h0, ht⟩ := exists_seq_strictAnti_tendsto' (zero_lt_one' ℝ)
    --> t : ℕ → ℝ;  h0 : ∀ (n : ℕ), t n ∈ Set.Ioo 0 1;  ht : Tendsto t atTop (𝓝 0)
    have h1 k : Inside (t k) := (abs_of_pos (h0 k).1).trans_lt (h0 k).2
    refine aestronglyMeasurable_of_tendsto_ae atTop (fun k => ((h _ (h1 k)).int.1.sub (aestronglyMeasurable_fun_sum _
      fun j hj => (ih j (mem_range.1 hj)).mul_const (t k ^ j))).mul_const (t k ^ n)⁻¹) (H.mono fun s h => ?_)
    --> s : Ω;  h : WLe (F s) R
    --> ⊢ Tendsto (fun n_1 => ((fun x => F x (t n_1)) - fun a => ∑ i ∈ range n, coef (F a) i * t n_1 ^ i) s * (t n_1 ^ n)⁻¹) atTop (𝓝 (coef (F s) n))
    refine tendsto_sub_nhds_zero_iff.1 (squeeze_zero_norm (fun k => ?_) (mul_zero R ▸ ht.const_mul R))
    --> k : ℕ
    --> ⊢ ‖((fun x => F x (t k)) - fun a => ∑ i ∈ range n, coef (F a) i * t k ^ i) s * (t k ^ n)⁻¹ - coef (F s) n‖ ≤ R * t k
    have h2 := (h0 k).1
    --> h2 : 0 < t k
    have := (h.taylor (.const (h1 k)) (.const' h2.le) (n + 1)).abs_le inside_zero
    --> this : |F s (t k) - ∑ n ∈ range (n + 1), coef (F s) n * t k ^ n| ≤ (R - ∑ n ∈ range (n + 1), |coef (F s) n|) * t k ^ (n + 1)
    grw [sub_le_self R (by positivity), sum_range_succ, ← sub_sub, pow_succ', ← mul_assoc] at this
    --> this : |F s (t k) - ∑ x ∈ range n, coef (F s) x * t k ^ x - coef (F s) n * t k ^ n| ≤ R * t k * t k ^ n
    rwa [← div_eq_mul_inv, div_sub' (by positivity), norm_div, Real.norm_of_nonneg (pow_pos h2 n).le,
      div_le_iff₀ (pow_pos h2 n), mul_comm (_ ^ n)]
  refine ⟨hm n, congrFun (coef_eq (a := fun n => ∫ s, coef (F s) n ∂μ) fun t ht => ?_).symm n⟩
  --> t : ℝ;  ht : Inside t  ⊢ HasSum (fun n => (∫ (s : Ω), coef (F s) n ∂μ) * t ^ n) (f t)
  rw [← ((h t ht).congr (H.mono fun _ h => (h.hasSum ht).tsum_eq.symm)).eq]
  --> ⊢ HasSum (fun n => (∫ (s : Ω), coef (F s) n ∂μ) * t ^ n) (∫ (s : Ω), ∑' (b : ℕ), coef (F s) b * t ^ b ∂μ)
  exact Avg.hasSum (fun n => ⟨(hm n).mul_const _, integral_mul_const ..⟩)
    (H.mono fun _ h n => by grw [abs_mul, h.coef_le]) ((summable_geometric_of_abs_lt_one ht).abs.mul_left R)

end Avg
end L.Wiener
end
end

section -- L.Chain.Mob
/-! # Möbius maps of slopes, and their action on moments. -/

set_option autoImplicit false
set_option maxHeartbeats 50000

noncomputable section
namespace L.Chain
open Wiener Finset

def kap (s t : ℝ) : ℝ := s / (1 - s * t)

def bin (m n : ℕ) (s : ℝ) : ℝ := m.choose n * s ^ (m - n)

def aff (s q : ℝ) (A : ℕ → ℝ) (m : ℕ) : ℝ := ∑ n ∈ range (m + 1), q ^ (n + 1) / (n + 1) * A n * bin m n s

def gen (s d : ℝ) (m : ℕ) : ℝ := ((s + d) ^ (m + 1) - s ^ (m + 1)) / (m + 1)

/-- The coefficient of `κ ^ (k + 1)` in `gen s (q * kap κ t) m`. -/
def mob (t s q : ℝ) (k m : ℕ) : ℝ := aff s q (bin k · t) m

section
variable {s t q s' t' q' κ σ : ℝ} {k m n : ℕ}

theorem sum_cast {f g : ℕ → ℝ} (h : HasSum f s) (e : ∀ i, g i = f i) (e' : t = s) : HasSum g t := e' ▸ h.congr_fun e

theorem den_ge (hs : |s| ≤ 1) (ht : |t| ≤ 1 / 2) : 1 / 2 ≤ 1 - s * t := by
  grw [le_abs_self (s * t), abs_mul, hs, ht]; /-> ⊢ 1 / 2 ≤ 1 - 1 * (1 / 2) -/ norm_num

theorem den_ne (hs : |s| ≤ 1) (ht : |t| ≤ 1 / 2) : 1 - s * t ≠ 0 := (one_half_pos.trans_le (den_ge hs ht)).ne'

theorem den_ne' (hs : |s| ≤ 1 / 2) (ht : |t| ≤ 1 / 2) : 1 - s * t ≠ 0 := den_ne (hs.trans one_half_lt_one.le) ht

theorem den_ne_of_lt (h : |s| < 1) : 1 - s ≠ 0 := (sub_pos.2 (lt_of_abs_lt h)).ne'

theorem kap_den (q : ℝ) (h : 1 - κ * t ≠ 0) (h' : 1 - s * t' ≠ 0) :
    1 - κ * (t + q * kap t' s) = (1 - κ * t) * (1 - (s + q * kap κ t) * t') / (1 - s * t') := by
  rw [eq_div_iff h', kap, kap, mul_comm t']
  --> ⊢ (1 - κ * (t + q * (t' / (1 - s * t')))) * (1 - s * t') = (1 - κ * t) * (1 - (s + q * (κ / (1 - κ * t))) * t')
  linear_combination q * t' * div_mul_cancel₀ κ h - q * κ * div_mul_cancel₀ t' h'

theorem kap_add (h : 1 - s * t ≠ 0) (h' : 1 - (s + q) * t ≠ 0) :
    kap (s + q) t = kap s t + q / ((1 - (s + q) * t) * (1 - s * t)) := by
  rw [← sub_eq_iff_eq_add', kap, kap, div_sub_div _ _ h' h]; /-> ⊢ ((s + q) * (1 - s * t) - (1 - (s + q) * t) * s) / ((1 - (s + q) * t) * (1 - s * t)) = … -/ exact congrArg (· / _) (by ring)

theorem kap_comp (h : 1 - κ * t ≠ 0) (h' : 1 - s * t' ≠ 0) (H : 1 - (s + q * kap κ t) * t' ≠ 0) :
    kap (s + q * kap κ t) t' = kap s t' + q / (1 - s * t') ^ 2 * kap κ (t + q * kap t' s) := by
  rw [kap_add h' H, add_right_inj, kap.eq_1 κ (t + _), kap_den q h h']
  --> ⊢ q * kap κ t / ((1 - (s + q * kap κ t) * t') * (1 - s * t')) = q / (1 - s * t') ^ 2 * (κ / ((1 - κ * t) * (1 - (s + q * kap κ t) * t') / (1 - s * t')))
  generalize 1 - (s + q * kap κ t) * t' = a, 1 - s * t' = b at *
  --> a b : ℝ;  h' : b ≠ 0;  H : a ≠ 0  ⊢ q * kap κ t / (a * b) = q / b ^ 2 * (κ / ((1 - κ * t) * a / b))
  rw [kap]; /-> ⊢ q * (κ / (1 - κ * t)) / (a * b) = q / b ^ 2 * (κ / ((1 - κ * t) * a / b)) -/ field_simp

theorem one_sub_kap (h : 1 - s * t ≠ 0) (t' : ℝ) : 1 - kap s t * (t' - t) = (1 - s * t') / (1 - s * t) := by
  rw [kap]; field_simp; /-> ⊢ 1 - s * t - s * (t' - t) = 1 - s * t' -/ ring

theorem kap_kap (h : 1 - s * t ≠ 0) (t' : ℝ) : kap (kap s t) (t' - t) = kap s t' := by
  rw [kap, one_sub_kap h, kap, div_div_div_cancel_right₀ h, kap]

theorem abs_kap_lt (hs : |s| ≤ 1 / 2) (ht : |t| ≤ 1 / 2) (ht' : |t'| ≤ 1 / 2) : |kap s t * (t' - t)| < 1 := by
  have : 3 / 4 ≤ |1 - s * t| := by grw [← abs_sub_abs_le_abs_sub, abs_mul, hs, ht]; /-> ⊢ 3 / 4 ≤ |1| - 1 / 2 * (1 / 2) -/ norm_num
  grw [kap, abs_mul, abs_div, ← this, abs_sub, hs, ht, ht']; /-> ⊢ 1 / 2 / (3 / 4) * (1 / 2 + 1 / 2) < 1 -/ norm_num

theorem bin_of_lt (h : m < n) : bin m n s = 0 := by simp [bin, Nat.choose_eq_zero_of_lt h]

theorem sum_bin (m : ℕ) (σ s : ℝ) : ∑ n ∈ range (m + 1), σ ^ n * bin m n s = (σ + s) ^ m := by
  rw [add_pow]; /-> ⊢ ∑ n ∈ range (m + 1), σ ^ n * bin m n s = ∑ m_1 ∈ range (m + 1), σ ^ m_1 * s ^ (m - m_1) * ↑(m.choose m_1) -/ exact sum_congr rfl fun n _ => by rw [bin]; /-> n : ℕ;  x✝ : n ∈ range (m + 1)  ⊢ σ ^ n * (↑(m.choose n) * s ^ (m - n)) = σ ^ n * s ^ (m - n) * ↑(m.choose n) -/ ring

theorem aff_eq {A : ℕ → ℝ} (h : m < k) : aff s q A m = ∑ n ∈ range k, q ^ (n + 1) / (n + 1) * A n * bin m n s :=
  (eventually_constant_sum (fun n hn => by rw [bin_of_lt hn, mul_zero]) h).symm

theorem mob_comm : mob t s q k m = mob s t q m k := by
  rw [mob, mob, aff_eq (k := k + m + 1) (by omega), aff_eq (k := k + m + 1) (by omega)]
  --> ⊢ ∑ n ∈ range (k + m + 1), q ^ (n + 1) / (↑n + 1) * bin k n t * bin m n s = ∑ n ∈ range (k + m + 1), q ^ (n + 1) / (↑n + 1) * bin m n s * bin k n t
  exact sum_congr rfl fun n _ => mul_right_comm ..

theorem succ_mul_bin (m n : ℕ) (s : ℝ) : (m + 1) * bin m n s = (n + 1) * bin (m + 1) (n + 1) s := by
  have := congrArg (Nat.cast (R := ℝ)) (Nat.add_one_mul_choose_eq m n)
  --> this : ↑((m + 1) * m.choose n) = ↑((m + 1).choose (n + 1) * (n + 1))
  push_cast at this
  --> this : (↑m + 1) * ↑(m.choose n) = ↑((m + 1).choose (n + 1)) * (↑n + 1)
  rw [bin, bin, Nat.add_sub_add_right]; /-> ⊢ (↑m + 1) * (↑(m.choose n) * s ^ (m - n)) = (↑n + 1) * (↑((m + 1).choose (n + 1)) * s ^ (m - n)) -/ linear_combination s ^ (m - n) * this

theorem succ_mul_aff {A : ℕ → ℝ} : (m + 1) * aff s q A m = ∑ n ∈ range (m + 1), q ^ (n + 1) * A n * bin (m + 1) (n + 1) s := by
  rw [aff, mul_sum]; /-> ⊢ ∑ i ∈ range (m + 1), (↑m + 1) * (q ^ (i + 1) / (↑i + 1) * A i * bin m i s) = … -/ exact sum_congr rfl fun n _ => by rw [mul_left_comm, succ_mul_bin]; /-> n : ℕ;  x✝ : n ∈ range (m + 1)  ⊢ q ^ (n + 1) / (↑n + 1) * A n * ((↑n + 1) * bin (m + 1) (n + 1) s) = q ^ (n + 1) * A n * bin (m + 1) (n + 1) s -/ field_simp

theorem aff_pow : aff s q (fun n => κ ^ (n + 1)) m = gen s (q * κ) m := by
  rw [gen, eq_div_iff m.cast_add_one_ne_zero, mul_comm, succ_mul_aff, add_comm s, ← sum_bin, sum_range_succ' _ (m + 1)]
  --> ⊢ ∑ n ∈ range (m + 1), q ^ (n + 1) * κ ^ (n + 1) * bin (m + 1) (n + 1) s = ∑ k ∈ range (m + 1), (q * κ) ^ (k + 1) * bin (m + 1) (k + 1) s + (q * κ) ^ 0 * bin (m + 1) 0 s - s ^ (m + 1)
  simp [bin, mul_pow]

theorem hasSum_bin (h : |κ * t| < 1) (n : ℕ) : HasSum (fun k => κ ^ (k + 1) * bin k n t) (kap κ t ^ (n + 1)) := by
  rw [← hasSum_nat_add_iff' n, sum_eq_zero fun k hk => by rw [bin_of_lt (mem_range.1 hk), mul_zero], sub_zero, kap,
    div_pow, ← mul_one_div]
  --> ⊢ HasSum (fun n_1 => κ ^ (n_1 + n + 1) * bin (n_1 + n) n t) (κ ^ (n + 1) * (1 / (1 - κ * t) ^ (n + 1)))
  exact ((hasSum_choose_mul_geometric_of_norm_lt_one n (r := κ * t) h).mul_left _).congr_fun fun k => by
    --> k : ℕ  ⊢ κ ^ (k + n + 1) * bin (k + n) n t = κ ^ (n + 1) * (↑((k + n).choose n) * (κ * t) ^ k)
    rw [bin, Nat.add_sub_cancel]; /-> ⊢ κ ^ (k + n + 1) * (↑((k + n).choose n) * t ^ k) = κ ^ (n + 1) * (↑((k + n).choose n) * (κ * t) ^ k) -/ ring

theorem hasSum_mob (h : |κ * t| < 1) (s q : ℝ) (m : ℕ) :
    HasSum (fun k => κ ^ (k + 1) * mob t s q k m) (gen s (q * kap κ t) m) := by
  simp only [← aff_pow, mob, aff, mul_sum]
  --> ⊢ HasSum (fun k => ∑ i ∈ range (m + 1), κ ^ (k + 1) * (q ^ (i + 1) / (↑i + 1) * bin k i t * bin m i s)) (∑ x ∈ range (m + 1), q ^ (x + 1) / (↑x + 1) * kap κ t ^ (x + 1) * bin m x s)
  exact hasSum_sum fun n _ => (((hasSum_bin h n).mul_left _).mul_right _).congr_fun fun k => by ring

theorem abs_mul_lt (h : |κ * t| < 1) (hs : |s| ≤ κ) : |s * t| < 1 := by grw [abs_mul, hs, le_abs_self κ, ← abs_mul]; /-> ⊢ |κ * t| < 1 -/ exact h

theorem coef_gen (h0 : 0 ≤ κ) (h : |κ * t| < 1) :
    coef (fun u => gen s (q * kap (κ * u) t) m) (k + 1) = κ ^ (k + 1) * mob t s q k m :=
  congrFun (coef_eq (a := fun k => k.casesOn 0 fun k => κ ^ (k + 1) * mob t s q k m) fun u hu => (hasSum_nat_add_iff' 1).1 <| by
    --> ⊢ HasSum (fun n => (Nat.casesOn (n + 1) 0 fun k => κ ^ (k + 1) * mob t s q k m) * u ^ (n + 1)) (gen s (q * kap (κ * u) t) m - ∑ i ∈ range 1, (Nat.casesOn i 0 fun k => κ ^ (k + 1) * mob t s q k m) * u ^ i)
    simpa [mul_pow, mul_right_comm] using
      hasSum_mob (abs_mul_lt h ((((WLe.const' h0).mul .id).abs_le hu).trans (mul_one κ).le)) s q m) (k + 1)

theorem wle_kap {X : Type} [Dom X] {f g : X → ℝ} (hf : WLe f s) (hg : WLe g t) (h : s * t < 1) :
    WLe (fun x => kap (f x) (g x)) (kap s t) := hf.div ((WGe.const 1).sub (hf.mul hg)) (sub_pos.2 h)

theorem mob_comp (h : |s * t'| < 1) (t q s' q' : ℝ) (k n : ℕ) :
    HasSum (fun m : ℕ => (m + 1) * mob t s q k m * mob t' s' q' m n)
      (mob (t + q * kap t' s) (s' + q' * kap s t') (q' * (q / (1 - s * t') ^ 2)) k n) := by
  have c1 t : ∀ᶠ ε : ℝ in nhds 0, |ε * t| < 1 := ((continuous_mul_const t).abs.tendsto 0).eventually_lt_const (by simp)
  have c2 : ContinuousAt (fun ε => |(|s| + |q| * kap ε |t|) * t'|) 0 := by unfold kap; /-> ⊢ ContinuousAt (fun ε => |(|s| + |q| * (ε / (1 - ε * |t|))) * t'|) 0 -/ fun_prop (disch := simp)
  obtain ⟨ε, h0, h1, h2, h3⟩ := ((c1 t).and ((c1 (t + q * kap t' s)).and
    (c2.eventually_lt_const (u := 1) (by simpa [kap] using h)))).exists_gt
  --> ε : ℝ;  h0 : 0 < ε;  h1 : |ε * t| < 1;  h2 : |ε * (t + q * kap t' s)| < 1
  --> h3 : |(|s| + |q| * kap ε |t|) * t'| < 1
  have hε : WLe (fun u => ε * u) ε := ((WLe.const' h0.le).mul .id).cast
  have hφ := (WLe.const s).add ((wle_kap hε (.const t) (by rwa [abs_mul, abs_of_pos h0] at h1)).const_mul q)
  --> hφ : WLe (fun x => s + q * kap (ε * x) t) (|s| + |q| * kap ε |t|)
  have H := hasSum_coef (F := fun (m : ℕ) u => (m + 1) * mob t' s' q' m n * gen s (q * kap (ε * u) t) m)
    (f := fun u => gen (s' + q' * kap s t') (q' * (q / (1 - s * t') ^ 2) * kap (ε * u) (t + q * kap t' s)) n)
    (fun m => ?_) ((hasSum_mob h3 s' q' n).summable.abs.add (hasSum_mob h s' q' n).summable.abs) (fun u hu => ?_) (k + 1)
  --> H : HasSum (fun i => coef (fun u => (↑i + 1) * mob t' s' q' i n * gen s (q * kap (ε * u) t) i) (k + 1)) (coef (fun u => gen (s' + q' * kap s t') (q' * (q / (1 - s * t') ^ 2) * kap (ε * u) (t + q * kap t' s)) n) (k + 1))
  · simp only [coef_const_mul, coef_gen h0.le h1, coef_gen h0.le h2] at H
    --> H : HasSum (fun i => (↑i + 1) * mob t' s' q' i n * (ε ^ (k + 1) * mob t s q k i)) (ε ^ (k + 1) * mob (t + q * kap t' s) (s' + q' * kap s t') (q' * (q / (1 - s * t') ^ 2)) k n)
    exact (hasSum_mul_left_iff (pow_pos h0 (k + 1)).ne').1 (H.congr_fun fun m => by ring)
  --> m : ℕ
  --> ⊢ WLe (fun u => (↑m + 1) * mob t' s' q' m n * gen s (q * kap (ε * u) t) m) (|(|s| + |q| * kap ε |t|) ^ (m + 1) * mob t' s' q' m n| + |s ^ (m + 1) * mob t' s' q' m n|)
  · refine (((hφ.pow (m + 1)).mul_const (mob t' s' q' m n)).sub (.const _)).cast (fun u _ => ?_) (add_le_add ?_ le_rfl)
    --> u : ℝ;  x✝ : Inside u
    --> ⊢ … = (s + q * kap (ε * u) t) ^ (m + 1) * mob t' s' q' m n - s ^ (m + 1) * mob t' s' q' m n
    · rw [gen]; /-> ⊢ (↑m + 1) * mob t' s' q' m n * (((s + q * kap (ε * u) t) ^ (m + 1) - s ^ (m + 1)) / (↑m + 1)) = … -/ field_simp
    --> ⊢ (|s| + |q| * kap ε |t|) ^ (m + 1) * |mob t' s' q' m n| ≤ …
    · rw [abs_mul, abs_of_nonneg (hφ.pow _).nonneg]
  --> u : ℝ;  hu : Inside u
  --> ⊢ HasSum (fun x => (↑x + 1) * mob t' s' q' x n * gen s (q * kap (ε * u) t) x) (gen (s' + q' * kap s t') (q' * (q / (1 - s * t') ^ 2) * kap (ε * u) (t + q * kap t' s)) n)
  · have h4 := abs_mul_lt h3 (hφ.abs_le hu)
    --> h4 : |(s + q * kap (ε * u) t) * t'| < 1
    refine sum_cast ((hasSum_mob h4 s' q' n).sub (hasSum_mob h s' q' n)) (fun m => ?_) ?_
    --> m : ℕ
    --> ⊢ (↑m + 1) * mob t' s' q' m n * gen s (q * kap (ε * u) t) m = (s + q * kap (ε * u) t) ^ (m + 1) * mob t' s' q' m n - s ^ (m + 1) * mob t' s' q' m n
    · rw [gen]; field_simp
    --> ⊢ gen (s' + q' * kap s t') … n = gen s' (q' * kap (s + q * kap (ε * u) t) t') n - gen s' (q' * kap s t') n
    · rw [kap_comp (den_ne_of_lt (abs_mul_lt h1 (hε.abs_le hu))) (den_ne_of_lt h) (den_ne_of_lt h4), gen, gen, gen,
        ← sub_div, sub_sub_sub_cancel_right, mul_add q', add_assoc, mul_assoc]

theorem wle_mob {X : Type} [Dom X] {T S Q W : X → ℝ} {γ : ℝ} (hT : WLe T t) (hS : WLe S s) (hQ : WLe Q q)
    (hW : WLe (fun x => W x * Q x) γ) (k m : ℕ) : WLe (fun x => W x * mob (T x) (S x) (Q x) k m)
      (γ * ∑ n ∈ range (m + 1), q ^ n / (n + 1) * bin k n t * bin m n s) := by
  have H {S : X → ℝ} {s} (h : WLe S s) (m n) : WLe (fun x => bin m n (S x)) (bin m n s) :=
    (WLe.const' (Nat.cast_nonneg _)).mul (h.pow _)
  refine (hW.mul (.sum fun n _ => (((hQ.pow n).div_const n.cast_add_one_pos.le).mul (H hT k n)).mul (H hS m n))).congr
    fun x _ => ?_
  --> x : X;  x✝ : Inside x
  --> ⊢ W x * mob (T x) (S x) (Q x) k m = W x * Q x * ∑ i ∈ range (m + 1), Q x ^ i / (↑i + 1) * bin k i (T x) * bin m i (S x)
  rw [mob, aff, mul_sum, mul_sum]; /-> ⊢ ∑ i ∈ range (m + 1), W x * (Q x ^ (i + 1) / (↑i + 1) * bin k i (T x) * bin m i (S x)) = ∑ i ∈ range (m + 1), W x * Q x * (Q x ^ i / (↑i + 1) * bin k i (T x) * bin m i (S x)) -/ exact sum_congr rfl fun n _ => by ring

theorem sum_bin_bin_le {σ' : ℝ} (ht : 0 ≤ t) (hs : 0 ≤ s) (h : 0 ≤ σ) (h' : 0 ≤ σ') :
    ∑ n ∈ range (m + 1), (σ * σ') ^ n / (n + 1) * bin k n t * bin m n s ≤ (σ + t) ^ k * (σ' + s) ^ m := by
  rw [← sum_bin m, mul_sum]
  --> ⊢ … ≤ ∑ i ∈ range (m + 1), (σ + t) ^ k * (σ' ^ i * bin m i s)
  refine sum_le_sum fun n _ => ?_
  --> n : ℕ;  x✝ : n ∈ range (m + 1)
  --> ⊢ (σ * σ') ^ n / (↑n + 1) * bin k n t * bin m n s ≤ (σ + t) ^ k * (σ' ^ n * bin m n s)
  have h1 : σ ^ n * bin k n t ≤ (σ + t) ^ k := by
    obtain hn | hn := k.lt_or_ge n
    --> hn : k < n
    · rw [bin_of_lt hn, mul_zero]; /-> ⊢ 0 ≤ (σ + t) ^ k -/ positivity
    --> hn : k ≥ n
    · rw [← sum_bin]
      --> ⊢ σ ^ n * bin k n t ≤ ∑ n ∈ range (k + 1), σ ^ n * bin k n t
      exact single_le_sum (f := fun n => σ ^ n * bin k n t) (fun _ _ => by rw [bin]; positivity) (mem_range_succ_iff.2 hn)
  unfold bin at *
  --> h1 : σ ^ n * (↑(k.choose n) * t ^ (k - n)) ≤ (σ + t) ^ k
  --> ⊢ (σ * σ') ^ n / (↑n + 1) * (↑(k.choose n) * t ^ (k - n)) * (↑(m.choose n) * s ^ (m - n)) ≤ (σ + t) ^ k * (σ' ^ n * (↑(m.choose n) * s ^ (m - n)))
  grw [← h1, div_le_self (by positivity) (by simp)]
  --> ⊢ (σ * σ') ^ n * (↑(k.choose n) * t ^ (k - n)) * (↑(m.choose n) * s ^ (m - n)) ≤ σ ^ n * (↑(k.choose n) * t ^ (k - n)) * …
  exact le_of_eq (by ring)

end
variable {t t' σ : ℝ}

/-- The scattering matrix of a core: `slp`, `slpR`, `trn` and `trnR`. -/
@[ext] structure Sc where
  (t s m m' : ℝ)

namespace Sc
variable (A B : Sc)

def q : ℝ := A.m * A.m'

@[simps] def rev : Sc := ⟨A.s, A.t, A.m', A.m⟩

def sl (σ : ℝ) : ℝ := A.s + A.q * kap σ A.t

def wt (σ : ℝ) : ℝ := A.m / (1 - σ * A.t)

/-- Gluing along one turn. -/
def glue : Sc := ⟨A.rev.sl B.t, B.sl A.s, A.m * B.wt A.s, B.m' * A.rev.wt B.t⟩

def OK : Prop := ∀ σ c, |σ| ≤ c → 1 / 2 ≤ c → c ≤ 1 → |A.sl σ| ≤ c ∧ |A.rev.sl σ| ≤ c

def ker (t s : ℝ) (k n : ℕ) : ℝ := A.m * mob (A.t - t) (A.s - s) A.q k n

/-- What the unit moment `k` of a node of slope `t₀` becomes, beyond `A`, for a node of slope `t`. -/
def mom (t₀ t : ℝ) (k m : ℕ) : ℝ :=
  (m + 1) * (A.m / (1 - A.s * t) * mob (A.rev.sl t - t₀) (kap A.s t) (A.q / (1 - A.s * t) ^ 2) k m)

@[simp] theorem rev_q : A.rev.q = A.q := mul_comm ..

@[simp] theorem rev_rev : A.rev.rev = A := rfl

@[simp] theorem sl_zero : A.sl 0 = A.s := by simp [sl, kap]

theorem rev_glue : (A.glue B).rev = B.rev.glue A.rev := rfl

theorem glue_q : (A.glue B).q = B.q * (A.q / (1 - A.s * B.t) ^ 2) := by
  simp only [glue, q, wt, rev, mul_comm B.t]; generalize 1 - A.s * B.t = d; /-> d : ℝ  ⊢ A.m * (B.m / d) * (B.m' * (A.m' / d)) = B.m * B.m' * (A.m * A.m' / d ^ 2) -/ ring

theorem glue_t : (A.glue B).t = A.t + A.q * kap B.t A.s := by simp [glue, sl]

variable {A B}

namespace OK

protected theorem rev (h : A.OK) : A.rev.OK := fun σ c a b d => (h σ c a b d).symm

theorem half (h : A.OK) (hσ : |σ| ≤ 1 / 2) : |A.sl σ| ≤ 1 / 2 := (h σ _ hσ le_rfl one_half_lt_one.le).1

theorem one (h : A.OK) (hσ : |σ| ≤ 1) : |A.sl σ| ≤ 1 := (h σ _ hσ one_half_lt_one.le le_rfl).1

protected theorem s (h : A.OK) : |A.s| ≤ 1 / 2 := A.sl_zero ▸ h.half (by simp)

protected theorem t (h : A.OK) : |A.t| ≤ 1 / 2 := h.rev.s

theorem den_glue (h : A.OK) (h' : B.OK) (hσ : |σ| ≤ 1) :
    1 - σ * (A.glue B).t = (1 - σ * A.t) * (1 - A.sl σ * B.t) / (1 - A.s * B.t) := by
  rw [glue_t]; /-> ⊢ 1 - σ * (A.t + A.q * kap B.t A.s) = (1 - σ * A.t) * (1 - A.sl σ * B.t) / (1 - A.s * B.t) -/ exact kap_den _ (den_ne hσ h.t) (den_ne' h.s h'.t)

theorem sl_glue (h : A.OK) (h' : B.OK) (hσ : |σ| ≤ 1) : (A.glue B).sl σ = B.sl (A.sl σ) := by
  rw [sl, sl, sl, kap_comp (den_ne hσ h.t) (den_ne' h.s h'.t) (den_ne (h.one hσ) h'.t), glue_q, glue_t, mul_add,
    ← add_assoc, mul_assoc]; /-> ⊢ (A.glue B).s + B.q * (A.q / (1 - A.s * B.t) ^ 2 * kap σ (A.t + A.q * kap B.t A.s)) = B.s + B.q * kap A.s B.t + B.q * (A.q / (1 - A.s * B.t) ^ 2 * kap σ (A.t + A.q * kap B.t A.s)) -/ rfl

theorem wt_glue (h : A.OK) (h' : B.OK) (hσ : |σ| ≤ 1) : (A.glue B).wt σ = A.wt σ * B.wt (A.sl σ) := by
  have := den_ne' h.s h'.t
  --> this : 1 - A.s * B.t ≠ 0
  rw [wt, den_glue h h' hσ]; simp only [glue, wt]; /-> ⊢ A.m * (B.m / (1 - A.s * B.t)) / ((1 - σ * A.t) * (1 - A.sl σ * B.t) / (1 - A.s * B.t)) = A.m / (1 - σ * A.t) * (B.m / (1 - A.sl σ * B.t)) -/ field_simp

protected theorem glue (h : A.OK) (h' : B.OK) : (A.glue B).OK := fun σ c a b d => by
  --> ⊢ |(A.glue B).sl σ| ≤ c ∧ |(A.glue B).rev.sl σ| ≤ c
  rw [rev_glue, sl_glue h h' (a.trans d), sl_glue h'.rev h.rev (a.trans d)]
  --> ⊢ |B.sl (A.sl σ)| ≤ c ∧ |A.rev.sl (B.rev.sl σ)| ≤ c
  exact ⟨(h' _ c (h σ c a b d).1 b d).1, (h _ c (h' σ c a b d).2 b d).2⟩

theorem hasSum_ker (h : A.OK) (h' : B.OK) (ht : |t| ≤ 1 / 2) (t₀ s : ℝ) (k n : ℕ) :
    HasSum (fun m => A.mom t₀ t k m * B.ker t s m n) ((1 - kap A.s t * (B.t - t)) * (A.glue B).ker t₀ s k n) := by
  have h1 := den_ne' h.s ht
  --> h1 : 1 - A.s * t ≠ 0
  have h2 := den_ne' h.s h'.t
  --> h2 : 1 - A.s * B.t ≠ 0
  have := (mob_comp (abs_kap_lt h.s ht h'.t) (A.rev.sl t - t₀) (A.q / (1 - A.s * t) ^ 2) (B.s - s) B.q k n).mul_left
    (A.m / (1 - A.s * t) * B.m)
  --> this : HasSum (fun i => A.m / (1 - A.s * t) * B.m * ((↑i + 1) * mob (A.rev.sl t - t₀) (kap A.s t) (A.q / (1 - A.s * t) ^ 2) k i * mob (B.t - t) (B.s - s) B.q i n)) (A.m / (1 - A.s * t) * B.m * mob (A.rev.sl t - t₀ + A.q / (1 - A.s * t) ^ 2 * kap (B.t - t) (kap A.s t)) (B.s - s + B.q * kap (kap A.s t) (B.t - t)) (B.q * (A.q / (1 - A.s * t) ^ 2 / (1 - kap A.s t * (B.t - t)) ^ 2)) k n)
  rw [ker, ← mul_assoc]
  --> ⊢ HasSum … ((1 - kap A.s t * (B.t - t)) * (A.glue B).m * mob ((A.glue B).t - t₀) ((A.glue B).s - s) (A.glue B).q k n)
  refine sum_cast this (fun m => ?_) (congrArg₂ _ ?_ ?_)
  --> m : ℕ
  --> ⊢ A.mom t₀ t k m * B.ker t s m n = A.m / (1 - A.s * t) * B.m * ((↑m + 1) * mob (A.rev.sl t - t₀) (kap A.s t) (A.q / (1 - A.s * t) ^ 2) k m * mob (B.t - t) (B.s - s) B.q m n)
  · rw [mom, ker]; /-> ⊢ (↑m + 1) * (A.m / (1 - A.s * t) * …) * (B.m * mob (B.t - t) (B.s - s) B.q m n) = A.m / (1 - A.s * t) * B.m * ((↑m + 1) * mob (A.rev.sl t - t₀) (kap A.s t) (A.q / (1 - A.s * t) ^ 2) k m * mob (B.t - t) (B.s - s) B.q m n) -/ ring
  --> ⊢ (1 - kap A.s t * (B.t - t)) * (A.glue B).m = A.m / (1 - A.s * t) * B.m
  · simp only [one_sub_kap h1, glue, wt]; /-> ⊢ (1 - A.s * B.t) / (1 - A.s * t) * (A.m * (B.m / (1 - A.s * B.t))) = A.m / (1 - A.s * t) * B.m -/ field_simp
  --> ⊢ … = mob (A.rev.sl t - t₀ + A.q / (1 - A.s * t) ^ 2 * kap (B.t - t) (kap A.s t)) (B.s - s + B.q * kap (kap A.s t) (B.t - t)) (B.q * (A.q / (1 - A.s * t) ^ 2 / (1 - kap A.s t * (B.t - t)) ^ 2)) k n
  rw [kap_kap h1, kap, mul_comm (B.t - t), one_sub_kap h1, glue_q, glue_t]
  --> ⊢ mob (A.t + A.q * kap B.t A.s - t₀) ((A.glue B).s - s) (B.q * (A.q / (1 - A.s * B.t) ^ 2)) k n = mob (A.rev.sl t - t₀ + A.q / (1 - A.s * t) ^ 2 * ((B.t - t) / ((1 - A.s * B.t) / (1 - A.s * t)))) (B.s - s + B.q * kap A.s B.t) (B.q * (A.q / (1 - A.s * t) ^ 2 / ((1 - A.s * B.t) / (1 - A.s * t)) ^ 2)) k n
  congr 1
  --> ⊢ A.t + A.q * kap B.t A.s - t₀ = A.rev.sl t - t₀ + …
  · simp only [sl, kap, rev_q, rev_s, rev_t, mul_comm _ A.s]
    --> ⊢ A.t + A.q * (B.t / (1 - A.s * B.t)) - t₀ = A.t + A.q * (t / (1 - A.s * t)) - t₀ + …
    generalize ha : 1 - A.s * t = a, hb : 1 - A.s * B.t = b at *
    --> a b : ℝ;  ha : 1 - A.s * t = a;  hb : 1 - A.s * B.t = b;  h1 : a ≠ 0;  h2 : b ≠ 0
    --> this : HasSum (fun i => A.m / a * B.m * ((↑i + 1) * mob (A.rev.sl t - t₀) (kap A.s t) (A.q / a ^ 2) k i * mob (B.t - t) (B.s - s) B.q i n)) (A.m / a * B.m * mob (A.rev.sl t - t₀ + A.q / a ^ 2 * kap (B.t - t) (kap A.s t)) … (B.q * (A.q / a ^ 2 / (1 - kap A.s t * (B.t - t)) ^ 2)) k n)
    --> ⊢ A.t + A.q * (B.t / b) - t₀ = A.t + A.q * (t / a) - t₀ + A.q / a ^ 2 * ((B.t - t) / (b / a))
    field_simp; subst ha hb; ring
  --> ⊢ (A.glue B).s - s = B.s - s + B.q * kap A.s B.t
  · exact add_sub_right_comm ..
  --> ⊢ B.q * (A.q / (1 - A.s * B.t) ^ 2) = B.q * (A.q / (1 - A.s * t) ^ 2 / ((1 - A.s * B.t) / (1 - A.s * t)) ^ 2)
  · field_simp

end OK
end Sc

/-- A closed past at a flight: its Jacobian, its own slope, and the slopes with and without its first flight. -/
structure Past where
  (m s a b : ℝ)

namespace Past
variable (P R : Past) {A B : Sc}

def push (A : Sc) : Past := ⟨P.m * A.wt P.s, A.sl P.s, A.sl P.a, A.sl P.b⟩

def mom (t : ℝ) (n : ℕ) : ℝ := P.m / (1 - P.s * t) * (kap P.a t ^ (n + 1) - kap P.b t ^ (n + 1))

def out (s : ℝ) (n : ℕ) : ℝ := P.m * (((P.a - s) ^ (n + 1) - (P.b - s) ^ (n + 1)) / (n + 1))

def meet : ℝ := P.m * R.m / (1 - P.s * R.s) *
  ((1 - P.a * R.b).log + (1 - P.b * R.a).log - (1 - P.a * R.a).log - (1 - P.b * R.b).log)

structure OK : Prop where
  s : |P.s| ≤ 1 / 2
  a : |P.a| ≤ 1 / 2
  b : |P.b| ≤ 1 / 2

variable {P R}

theorem OK.push (h : P.OK) (hA : A.OK) : (P.push A).OK := ⟨hA.half h.s, hA.half h.a, hA.half h.b⟩

theorem OK.push_glue (h : P.OK) (hA : A.OK) (hB : B.OK) : P.push (A.glue B) = (P.push A).push B := by
  have H {σ : ℝ} (h : |σ| ≤ 1 / 2) := h.trans one_half_lt_one.le
  --> H : ∀ {σ : ℝ}, |σ| ≤ 1 / 2 → |σ| ≤ 1
  simp only [Past.push, hA.wt_glue hB, hA.sl_glue hB, H h.s, H h.a, H h.b, mul_assoc]

theorem OK.hasSum_ker (h : P.OK) (hB : B.OK) (ht : |t| ≤ 1 / 2) (s : ℝ) (n : ℕ) :
    HasSum (fun m => P.mom t m * B.ker t s m n) ((1 - kap P.s t * (B.t - t)) * (P.push B).out s n) := by
  have H {σ} (h : |σ| ≤ 1 / 2) := kap_kap (den_ne' h ht) B.t ▸ hasSum_mob (abs_kap_lt h ht hB.t) (B.s - s) B.q n
  --> H : ∀ {σ : ℝ}, |σ| ≤ 1 / 2 → HasSum (fun k => kap σ t ^ (k + 1) * mob (B.t - t) (B.s - s) B.q k n) (gen (B.s - s) (B.q * kap σ B.t) n)
  have := den_ne' h.s hB.t
  --> this : 1 - P.s * B.t ≠ 0
  refine sum_cast (((H h.a).sub (H h.b)).mul_left (P.m / (1 - P.s * t) * B.m)) (fun m => ?_) ?_
  --> m : ℕ
  --> ⊢ P.mom t m * B.ker t s m n = P.m / (1 - P.s * t) * B.m * (kap P.a t ^ (m + 1) * mob (B.t - t) (B.s - s) B.q m n - kap P.b t ^ (m + 1) * mob (B.t - t) (B.s - s) B.q m n)
  · rw [mom, Sc.ker]; /-> ⊢ P.m / (1 - P.s * t) * (kap P.a t ^ (m + 1) - kap P.b t ^ (m + 1)) * (B.m * mob (B.t - t) (B.s - s) B.q m n) = … -/ ring
  --> ⊢ (1 - kap P.s t * (B.t - t)) * (P.push B).out s n = P.m / (1 - P.s * t) * B.m * (gen (B.s - s) (B.q * kap P.a B.t) n - gen (B.s - s) (B.q * kap P.b B.t) n)
  · simp only [gen, ← sub_div, sub_sub_sub_cancel_right, sub_add_eq_add_sub, one_sub_kap (den_ne' h.s ht), out,
      Past.push, Sc.sl, Sc.wt, ← mul_assoc]
    --> ⊢ (1 - P.s * B.t) / (1 - P.s * t) * P.m * (B.m / (1 - P.s * B.t)) * (((B.s + B.q * kap P.a B.t - s) ^ (n + 1) - (B.s + B.q * kap P.b B.t - s) ^ (n + 1)) / (↑n + 1)) = P.m / (1 - P.s * t) * B.m * (((B.s + B.q * kap P.a B.t - s) ^ (n + 1) - (B.s + B.q * kap P.b B.t - s) ^ (n + 1)) / (↑n + 1))
    exact congrArg (· * _) (by field_simp)

theorem OK.hasSum_out (h : P.OK) (h' : R.OK) (ht : |t| ≤ 1 / 2) :
    HasSum (fun n => R.mom t n * P.out t n) ((1 - kap R.s t * (P.s - t)) * P.meet R) := by
  have H {p r} (hp : |p| ≤ 1 / 2) (hr : |r| ≤ 1 / 2) :
      HasSum (fun n : ℕ => kap r t ^ (n + 1) * (p - t) ^ (n + 1) / (n + 1)) ((1 - r * t).log - (1 - p * r).log) := by
    simpa only [mul_pow, one_sub_kap (den_ne' hr ht), mul_comm r p, Real.log_div (den_ne' hp hr) (den_ne' hr ht), neg_sub]
      using Real.hasSum_pow_div_log_of_abs_lt_one (abs_kap_lt hr ht hp)
  refine sum_cast (((((H h.a h'.a).add (H h.b h'.b)).sub (H h.a h'.b)).sub (H h.b h'.a)).mul_left (P.m * R.m / (1 - R.s * t))) (fun m => ?_) ?_
  --> m : ℕ
  --> ⊢ R.mom t m * P.out t m = P.m * R.m / (1 - R.s * t) * (kap R.a t ^ (m + 1) * (P.a - t) ^ (m + 1) / (↑m + 1) + kap R.b t ^ (m + 1) * (P.b - t) ^ (m + 1) / (↑m + 1) - kap R.b t ^ (m + 1) * (P.a - t) ^ (m + 1) / (↑m + 1) - kap R.a t ^ (m + 1) * (P.b - t) ^ (m + 1) / (↑m + 1))
  · rw [mom, out]; /-> ⊢ R.m / (1 - R.s * t) * (kap R.a t ^ (m + 1) - kap R.b t ^ (m + 1)) * (P.m * (((P.a - t) ^ (m + 1) - (P.b - t) ^ (m + 1)) / (↑m + 1))) = … -/ ring
  --> ⊢ (1 - kap R.s t * (P.s - t)) * P.meet R = P.m * R.m / (1 - R.s * t) * (Real.log (1 - R.a * t) - Real.log (1 - P.a * R.a) + (Real.log (1 - R.b * t) - Real.log (1 - P.b * R.b)) - (Real.log (1 - R.b * t) - Real.log (1 - P.a * R.b)) - (Real.log (1 - R.a * t) - Real.log (1 - P.b * R.a)))
  · rw [one_sub_kap (den_ne' h'.s ht), meet, ← mul_assoc, mul_comm P.s, div_mul_div_cancel₀' (den_ne' h'.s h.s)]; /-> ⊢ P.m * R.m / (1 - R.s * t) * (Real.log (1 - P.a * R.b) + Real.log (1 - P.b * R.a) - Real.log (1 - P.a * R.a) - Real.log (1 - P.b * R.b)) = … -/ ring

theorem OK.meet_push (h : P.OK) (h' : R.OK) (hA : A.OK) (e : t * A.m = t' * A.m') :
    t' * P.meet (R.push A.rev) = t * (P.push A).meet R := by
  have H {p r} (hp : |p| ≤ 1 / 2) (hr : |r| ≤ 1 / 2) :
      1 - p * A.rev.sl r = (1 - p * A.t) * (1 - A.sl p * r) / (1 - A.s * r) := by
    rw [Sc.sl, A.rev_q]; /-> ⊢ 1 - p * (A.rev.s + A.q * kap r A.rev.t) = (1 - p * A.t) * (1 - A.sl p * r) / (1 - A.s * r) -/ exact kap_den _ (den_ne' hp hA.t) (den_ne' hA.s hr)
  have H' {p r} (hp : |p| ≤ 1 / 2) (hr : |r| ≤ 1 / 2) :
      (1 - p * A.rev.sl r).log = (1 - p * A.t).log + (1 - A.sl p * r).log - (1 - A.s * r).log := by
    rw [H hp hr, Real.log_div (mul_ne_zero _ _) (den_ne' hA.s hr), Real.log_mul]
    --> ⊢ 1 - p * A.t ≠ 0
    all_goals first | exact den_ne' hp hA.t | exact den_ne' (hA.half hp) hr
  simp only [meet, Past.push, H', h.a, h.b, h'.a, h'.b, ← mul_assoc]
  refine congrArg₂ _ ?_ (by ring)
  --> ⊢ t' * (P.m * R.m * A.rev.wt R.s / (1 - P.s * A.rev.sl R.s)) = t * (P.m * A.wt P.s * R.m / (1 - A.sl P.s * R.s))
  have := den_ne' hA.s h'.s
  --> this : 1 - A.s * R.s ≠ 0
  simp only [H h.s h'.s, Sc.wt, Sc.rev_m, Sc.rev_t, mul_comm R.s]
  --> ⊢ t' * (P.m * R.m * (A.m' / (1 - A.s * R.s)) / ((1 - P.s * A.t) * (1 - A.sl P.s * R.s) / (1 - A.s * R.s))) = t * (P.m * (A.m / (1 - P.s * A.t)) * R.m / (1 - A.sl P.s * R.s))
  generalize 1 - P.s * A.t = a, 1 - A.sl P.s * R.s = b
  --> a b : ℝ
  --> ⊢ t' * (P.m * R.m * (A.m' / (1 - A.s * R.s)) / (a * b / (1 - A.s * R.s))) = t * (P.m * (A.m / a) * R.m / b)
  field_simp
  --> ⊢ t' * P.m * R.m * A.m' / (a * b) = P.m * R.m * t * A.m / (a * b)
  linear_combination -P.m * R.m / (a * b) * e

end Past
end L.Chain
end
end

section -- L.Track.Letter
/-! # The equation of one letter. -/

set_option autoImplicit false
set_option maxHeartbeats 100000

noncomputable section
namespace L
open Real

/-- The `b` of a collision at the angle `φ`. It is negative beyond grazing. -/
def bb (φ : ℝ) : ℝ := cos φ / 5

theorem bAt_eq (p : ℕ) (v : ℕ → ℝ) (k : ℕ) : bAt p v k = bb (v (2 * k + p)) := rfl

@[simp] theorem bb_neg (φ : ℝ) : bb (-φ) = bb φ := by rw [bb, cos_neg, bb]

theorem abs_bb_le (φ : ℝ) : |bb φ| ≤ 1 / 5 := by grw [bb, abs_div, abs_cos_le_one, Nat.abs_ofNat]

theorem bb_pos {φ : ℝ} (h : |φ| < π / 2) : 0 < bb φ := div_pos (cos_pos_of_mem_Ioo (abs_lt.1 h)) (by norm_num)

theorem bb_nonneg {φ : ℝ} (h : |φ| ≤ π / 2) : 0 ≤ bb φ :=
  div_nonneg (cos_nonneg_of_mem_Icc (abs_le.1 h)) (by norm_num)

@[fun_prop] theorem continuous_bb : Continuous bb := continuous_cos.div_const 5

theorem mem_fan {φ : ℝ} : φ ∈ fan ↔ |φ| < π / 2 := abs_lt.symm

namespace Letter

/-- The partial derivative of `l.map a b` in `a`. The one in `b` is `l.dmap b a`. -/
def dmap (l : Letter) (a b : ℝ) : ℝ := if l.isFlight then 2 * bb a / l.along (l.map a b) else 1 / 2

variable (l : Letter) (k : ℤ) (u a b : ℝ)

@[simp] theorem neg_stop : -stop = stop := rfl
@[simp] theorem neg_axis : -axis = axis := rfl
@[simp] theorem neg_turn : -turn k = turn (-k) := rfl
@[simp] theorem neg_quad : -quad k = quad (-k) := rfl
@[simp] theorem isFlight_neg : (-l).isFlight = l.isFlight := by cases l <;> rfl
@[simp] theorem isTurn_neg : (-l).isTurn = l.isTurn := by cases l <;> rfl
@[simp] theorem neg_eq_axis : -l = axis ↔ l = axis := neg_eq_iff_eq_neg
@[simp] theorem cA_neg : (-l).cA = l.cA := by cases l <;> simp [cA]
@[simp] theorem cB_neg : (-l).cB = -l.cB := by cases l <;> simp [cB, neg_div]
@[simp] theorem size_neg : (-l).size = l.size := by simp [size]
@[simp] theorem dir_neg : (-l).dir = -l.dir := by simp [dir, neg_div]
@[simp] theorem along_neg : (-l).along (-u) = l.along u := by simp [along]
@[simp] theorem across_neg : (-l).across (-u) = -l.across u := by simp [across, neg_add_eq_sub]
@[simp] theorem size_axis : axis.size = 1 := by simp [size, cA, cB]
@[simp] theorem dir_axis : axis.dir = 0 := by simp [dir, cB]
@[simp] theorem along_axis : axis.along u = cos u := by simp [along, cA, cB]
@[simp] theorem across_axis : axis.across u = sin u := by simp [across, cA, cB]

theorem isTurn_iff {l : Letter} : l.isTurn ↔ ∃ τ, l = turn τ := by cases l <;> simp [isTurn]

theorem isFlight_iff {l : Letter} : l.isFlight ↔ l = axis ∨ ∃ k, l = quad k := by cases l <;> simp [isFlight]

theorem not_isFlight {l : Letter} (h : l.isTurn) : ¬l.isFlight := by cases l <;> simp_all [isTurn, isFlight]

theorem map_turn : (turn k).map a b = k * π / 8 + (a + b) / 2 := rfl

theorem map_flight {l : Letter} (h : l.isFlight) (a b : ℝ) :
    l.map a b = l.dir + arcsin (r * (sin a + sin b) / l.size) := by cases l <;> cases h <;> rfl

theorem map_comm : l.map a b = l.map b a := by cases l <;> simp only [map, add_comm a, add_comm (sin a)]

@[simp] protected theorem map_neg : (-l).map (-a) (-b) = -l.map a b := by
  by_cases h : l.isFlight
  --> h : l.isFlight = true
  · rw [map_flight h, map_flight (by simpa), dir_neg, size_neg, sin_neg, sin_neg, ← neg_add, mul_neg, neg_div,
      arcsin_neg, neg_add]
  --> h : ¬l.isFlight = true
  · cases l <;> first | exact (h rfl).elim | (simp only [neg_stop, neg_turn, map, Int.cast_neg]; ring)

theorem one_le_cA : 1 ≤ l.cA := by
  cases l <;> try exact le_rfl
  --> k✝ : ℤ  ⊢ 1 ≤ (quad k✝).cA
  exact (one_le_div (by positivity)).2 (le_add_of_le_of_nonneg (sqrt_le_iff.2 (by norm_num)) (abs_nonneg _))

theorem abs_cB_lt : |l.cB| < l.cA := by
  cases l <;> simp only [cA, cB, abs_zero, zero_lt_one]
  --> k✝ : ℤ  ⊢ |↑k✝ / √2| < (2 + |↑k✝|) / √2
  rw [abs_div, abs_of_nonneg (sqrt_nonneg 2)]
  --> ⊢ |↑k✝| / √2 < (2 + |↑k✝|) / √2
  exact div_lt_div_of_pos_right (lt_add_of_pos_left _ two_pos) (by positivity)

theorem size_sq : l.size ^ 2 = l.cA ^ 2 + l.cB ^ 2 := sq_sqrt (by positivity)

theorem size_quad : (quad k).size = √((1 + |(k : ℝ)|) ^ 2 + 1) := by
  rw [size, cA, cB, div_pow, div_pow, sq_sqrt zero_le_two, ← sq_abs (k : ℝ)]
  --> ⊢ √((2 + |↑k|) ^ 2 / 2 + |↑k| ^ 2 / 2) = √((1 + |↑k|) ^ 2 + 1)
  exact congrArg _ (by ring)

theorem one_le_size : 1 ≤ l.size := l.one_le_cA.trans (le_sqrt_of_sq_le (le_add_of_nonneg_right (sq_nonneg _)))

theorem size_pos : 0 < l.size := one_pos.trans_le l.one_le_size

theorem size_mul_cos_dir : l.size * cos l.dir = l.cA := by
  have h := one_pos.trans_le l.one_le_cA
  --> h : 0 < l.cA
  rw [dir, cos_arctan, div_pow, one_add_div (by positivity), sqrt_div' _ (sq_nonneg _), sqrt_sq h.le, ← size,
    one_div_div, mul_div_cancel₀ _ l.size_pos.ne']

theorem size_mul_sin_dir : l.size * sin l.dir = l.cB := by
  rw [dir, ← tan_mul_cos (cos_arctan_pos _).ne', tan_arctan, ← dir, mul_left_comm, size_mul_cos_dir,
    div_mul_cancel₀ _ (one_pos.trans_le l.one_le_cA).ne']

theorem abs_dir_lt : |l.dir| < π / 4 := by
  have h := one_pos.trans_le l.one_le_cA
  --> h : 0 < l.cA
  rw [abs_lt, ← arctan_one, ← arctan_neg, dir, arctan_lt_arctan_iff, arctan_lt_arctan_iff, ← abs_lt, abs_div,
    abs_of_pos h, div_lt_one h]
  --> ⊢ |l.cB| < l.cA
  exact l.abs_cB_lt

theorem along_eq : l.along u = l.size * cos (u - l.dir) := by
  rw [along, cos_sub, ← size_mul_cos_dir, ← size_mul_sin_dir]; /-> ⊢ l.size * cos l.dir * cos u + l.size * sin l.dir * sin u = l.size * (cos u * cos l.dir + sin u * sin l.dir) -/ ring

theorem across_eq : l.across u = l.size * sin (u - l.dir) := by
  rw [across, sin_sub, ← size_mul_cos_dir, ← size_mul_sin_dir]; /-> ⊢ l.size * cos l.dir * sin u - l.size * sin l.dir * cos u = l.size * (sin u * cos l.dir - cos u * sin l.dir) -/ ring

theorem along_sq_add_across_sq : l.along u ^ 2 + l.across u ^ 2 = l.size ^ 2 := by
  rw [along_eq, across_eq]; /-> ⊢ (l.size * cos (u - l.dir)) ^ 2 + (l.size * sin (u - l.dir)) ^ 2 = l.size ^ 2 -/ linear_combination l.size ^ 2 * cos_sq_add_sin_sq (u - l.dir)

theorem abs_sum_le : |r * (sin a + sin b)| ≤ 4 / 5 := by
  grw [abs_mul, abs_add_le, abs_sin_le_one, abs_sin_le_one]; /-> ⊢ |r| * (1 + 1) ≤ 4 / 5 -/ norm_num [r]

/-- The argument of the `arcsin` in `map`. -/
theorem abs_arg_le : |r * (sin a + sin b) / l.size| ≤ 4 / 5 := by
  rw [abs_div, abs_of_pos l.size_pos]
  --> ⊢ |r * (sin a + sin b)| / l.size ≤ 4 / 5
  exact (div_le_self (abs_nonneg _) l.one_le_size).trans (abs_sum_le a b)

theorem arg_mem : -1 < r * (sin a + sin b) / l.size ∧ r * (sin a + sin b) / l.size < 1 :=
  abs_lt.1 ((l.abs_arg_le a b).trans_lt (by norm_num))

variable {l u a b} {a' b' e : ℝ}

theorem across_map (h : l.isFlight) (a b : ℝ) : l.across (l.map a b) = r * (sin a + sin b) := by
  rw [across_eq, map_flight h, add_sub_cancel_left, sin_arcsin (l.arg_mem a b).1.le (l.arg_mem a b).2.le,
    mul_div_cancel₀ _ l.size_pos.ne']

theorem along_map (h : l.isFlight) (a b : ℝ) :
    l.along (l.map a b) = √(l.size ^ 2 - (r * (sin a + sin b)) ^ 2) := by
  rw [← across_map h, ← l.along_sq_add_across_sq (l.map a b), add_sub_cancel_right, sqrt_sq]
  --> ⊢ 0 ≤ l.along (l.map a b)
  rw [along_eq, map_flight h, add_sub_cancel_left]
  --> ⊢ 0 ≤ l.size * cos (arcsin (r * (sin a + sin b) / l.size))
  exact mul_nonneg l.size_pos.le (cos_arcsin_nonneg _)

theorem along_map_ge' (h : l.isFlight) (a b : ℝ) :
    l.size - 4 / 5 + 2 * |bb a| + 2 * |bb b| ≤ l.along (l.map a b) := by
  have h1 := mul_le_mul_of_nonneg_left (add_le_add (abs_bb_le a) (abs_bb_le b))
    (show 0 ≤ l.size - 4 / 5 by linarith only [l.one_le_size])
  --> h1 : (l.size - 4 / 5) * (|bb a| + |bb b|) ≤ (l.size - 4 / 5) * (1 / 5 + 1 / 5)
  have e a : 25 * |bb a| ^ 2 + sin a ^ 2 = 1 := by rw [sq_abs, bb]; /-> ⊢ 25 * (cos a / 5) ^ 2 + sin a ^ 2 = 1 -/ linear_combination cos_sq_add_sin_sq a
  rw [along_map h, r_eq]
  --> ⊢ l.size - 4 / 5 + 2 * |bb a| + 2 * |bb b| ≤ √(l.size ^ 2 - (2 / 5 * (sin a + sin b)) ^ 2)
  exact le_sqrt_of_sq_le (by linarith only [h1, e a, e b, sq_nonneg (|bb a| - |bb b|), sq_nonneg (sin a - sin b)])

theorem along_map_ge (h : l.isFlight) (a b : ℝ) : 1 / 5 + 2 * |bb a| + 2 * |bb b| ≤ l.along (l.map a b) := by
  linarith only [along_map_ge' h a b, l.one_le_size]

theorem along_map_pos (h : l.isFlight) (a b : ℝ) : 0 < l.along (l.map a b) :=
  lt_of_lt_of_le (by positivity) (along_map_ge h a b)

theorem abs_map_sub_dir_le (h : l.isFlight) (a b : ℝ) : |l.map a b - l.dir| ≤ 1 := by
  have h1 := abs_le.1 (l.abs_arg_le a b)
  --> h1 : -(4 / 5) ≤ r * (sin a + sin b) / l.size ∧ r * (sin a + sin b) / l.size ≤ 4 / 5
  have key {t} (ht : t ≤ 4 / 5) : arcsin t ≤ 1 :=
    (arcsin_le_iff_le_sin' ⟨by linarith only [pi_pos], by linarith only [pi_gt_three]⟩).2
      (by linarith only [ht, sin_gt_sub_cube one_pos])
  rw [map_flight h, add_sub_cancel_left, abs_le', ← arcsin_neg]
  --> ⊢ arcsin (r * (sin a + sin b) / l.size) ≤ 1 ∧ arcsin (-(r * (sin a + sin b) / l.size)) ≤ 1
  exact ⟨key h1.2, key (neg_le.1 h1.1)⟩

theorem eq_map_iff (h : l.isFlight) :
    u = l.map a b ↔ l.across u = r * (sin a + sin b) ∧ |u - l.dir| ≤ π / 2 := by
  refine ⟨fun e => e ▸ ⟨across_map h a b, (abs_map_sub_dir_le h a b).trans one_le_pi_div_two⟩, fun ⟨e, hu⟩ => ?_⟩
  --> x✝ : l.across u = r * (sin a + sin b) ∧ |u - l.dir| ≤ π / 2;  e : l.across u = r * (sin a + sin b)
  --> hu : |u - l.dir| ≤ π / 2  ⊢ u = l.map a b
  rw [map_flight h, ← e, across_eq, mul_div_cancel_left₀ _ l.size_pos.ne', arcsin_sin' (abs_le.1 hu), add_sub_cancel]

theorem eq_map_of_along (h : l.isFlight) (he : l.across u = r * (sin a + sin b)) (hl : 0 ≤ l.along u)
    (hu : |u| ≤ π) : u = l.map a b := by
  refine (eq_map_iff h).2 ⟨he, not_lt.1 fun hc => hl.not_gt ?_⟩
  --> hc : π / 2 < |u - l.dir|  ⊢ l.along u < 0
  rw [along_eq, ← cos_abs]
  --> ⊢ l.size * cos |u - l.dir| < 0
  exact mul_neg_of_pos_of_neg l.size_pos (cos_neg_of_pi_div_two_lt_of_lt hc
    (by linarith only [abs_sub u l.dir, hu, l.abs_dir_lt, pi_pos]))

theorem abs_sub_le_sin (ha : |a| ≤ 1) (hb : |b| ≤ 1) : |a - b| ≤ 2 * |sin a - sin b| := by
  wlog h : b < a generalizing a b
  --> this : ∀ {a b : ℝ}, |a| ≤ 1 → |b| ≤ 1 → b < a → |a - b| ≤ 2 * |sin a - sin b|;  h : ¬b < a
  · rcases (not_lt.1 h).eq_or_lt with rfl | h
    --> hb : |a| ≤ 1;  h : ¬a < a  ⊢ |a - a| ≤ 2 * |sin a - sin a|
    · simp
    --> h : a < b
    · rw [abs_sub_comm, abs_sub_comm (sin a)]; /-> ⊢ |b - a| ≤ 2 * |sin b - sin a| -/ exact this hb ha h
  --> h : b < a
  obtain ⟨c, hc, e⟩ := exists_hasDerivAt_eq_slope sin cos h continuousOn_sin fun c _ => hasDerivAt_sin c
  --> c : ℝ;  hc : c ∈ Set.Ioo b a;  e : cos c = (sin a - sin b) / (a - b)
  have h1 := sq_le_sq' ((abs_le.1 hb).1.trans hc.1.le) (hc.2.le.trans (abs_le.1 ha).2)
  --> h1 : c ^ 2 ≤ 1 ^ 2
  have h2 : 1 / 2 ≤ cos c := by linarith only [h1, @one_sub_sq_div_two_le_cos c]
  rw [e, le_div_iff₀ (sub_pos.2 h)] at h2
  --> h2 : 1 / 2 * (a - b) ≤ sin a - sin b
  linarith only [h2, abs_of_pos (sub_pos.2 h), le_abs_self (sin a - sin b)]

/-- The residual of a flight can be measured without `arcsin`. -/
theorem abs_sub_map_le (h : l.isFlight) (hu : |u - l.dir| ≤ 1) :
    |u - l.map a b| ≤ 2 * |sin (u - l.dir) - r * (sin a + sin b) / l.size| := by
  rw [← across_map h, across_eq, mul_div_cancel_left₀ _ l.size_pos.ne', ← sub_sub_sub_cancel_right u _ l.dir]
  --> ⊢ |u - l.dir - (l.map a b - l.dir)| ≤ 2 * |sin (u - l.dir) - sin (l.map a b - l.dir)|
  exact abs_sub_le_sin hu (abs_map_sub_dir_le h a b)

theorem hasFDerivAt_map {E : Type*} [NormedAddCommGroup E] [NormedSpace ℝ E] (l : Letter) {f g : E → ℝ}
    {f' g' : E →L[ℝ] ℝ} {z : E} (hf : HasFDerivAt f f' z) (hg : HasFDerivAt g g' z) :
    HasFDerivAt (fun z => l.map (f z) (g z)) (l.dmap (f z) (g z) • f' + l.dmap (g z) (f z) • g') z := by
  by_cases h : l.isFlight
  --> h : l.isFlight = true
  · have := ((hasDerivAt_arcsin (l.arg_mem _ _).1.ne' (l.arg_mem _ _).2.ne).comp_hasFDerivAt z
      (((hf.sin.add hg.sin).const_mul r).mul_const l.size⁻¹)).const_add l.dir
    --> this : HasFDerivAt (fun x => l.dir + (arcsin ∘ fun y => r * ((fun x => sin (f x)) + fun x => sin (g x)) y * l.size⁻¹) x) ((1 / √(1 - (r * (sin (f z) + sin (g z)) / l.size) ^ 2)) • l.size⁻¹ • r • (cos (f z) • f' + cos (g z) • g')) z
    simp only [dmap, if_pos h, map_comm l (g z), along_eq]
    --> ⊢ HasFDerivAt (fun z => l.map (f z) (g z)) ((2 * bb (f z) / (l.size * cos (l.map (f z) (g z) - l.dir))) • f' + (2 * bb (g z) / (l.size * cos (l.map (f z) (g z) - l.dir))) • g') z
    simp only [map_flight h, add_sub_cancel_left, cos_arcsin]
    --> ⊢ HasFDerivAt (fun z => l.dir + arcsin (r * (sin (f z) + sin (g z)) / l.size)) ((2 * bb (f z) / (l.size * √(1 - (r * (sin (f z) + sin (g z)) / l.size) ^ 2))) • f' + (2 * bb (g z) / (l.size * √(1 - (r * (sin (f z) + sin (g z)) / l.size) ^ 2))) • g') z
    refine this.congr_fderiv ?_
    --> ⊢ (1 / …) • l.size⁻¹ • r • (cos (f z) • f' + cos (g z) • g') = (2 * bb (f z) / …) • f' + (2 * bb (g z) / (l.size * √(1 - (r * (sin (f z) + sin (g z)) / l.size) ^ 2))) • g'
    generalize √_ = s
    --> s : ℝ  ⊢ (1 / s) • … = (2 * bb (f z) / (l.size * s)) • f' + (2 * bb (g z) / (l.size * s)) • g'
    rw [bb, bb, r_eq]
    --> ⊢ (1 / s) • l.size⁻¹ • (2 / 5) • (cos (f z) • f' + cos (g z) • g') = (2 * (cos (f z) / 5) / (l.size * s)) • f' + (2 * (cos (g z) / 5) / (l.size * s)) • g'
    module
  --> h : ¬l.isFlight = true
  · have := ((hf.add hg).mul_const 2⁻¹).congr_fderiv (smul_add _ _ _)
    --> this : HasFDerivAt (fun y => (f + g) y * 2⁻¹) (2⁻¹ • f' + 2⁻¹ • g') z
    simp only [dmap, if_neg h, one_div]
    --> ⊢ HasFDerivAt (fun z => l.map (f z) (g z)) (2⁻¹ • f' + 2⁻¹ • g') z
    cases l
    --> h : ¬stop.isFlight = true  ⊢ HasFDerivAt (fun z => stop.map (f z) (g z)) (2⁻¹ • f' + 2⁻¹ • g') z
    exacts [this, this.const_add _, (h rfl).elim, (h rfl).elim]

theorem hasDerivAt_map (l : Letter) {f g : ℝ → ℝ} {f' g' s : ℝ} (hf : HasDerivAt f f' s) (hg : HasDerivAt g g' s) :
    HasDerivAt (fun s => l.map (f s) (g s)) (l.dmap (f s) (g s) * f' + l.dmap (g s) (f s) * g') s := by
  simpa using (l.hasFDerivAt_map hf.hasFDerivAt hg.hasFDerivAt).hasDerivAt

@[fun_prop] theorem continuous_map {X : Type*} [TopologicalSpace X] (l : Letter) {f g : X → ℝ}
    (hf : Continuous f) (hg : Continuous g) : Continuous fun z => l.map (f z) (g z) :=
  (continuous_iff_continuousAt.2 fun z : ℝ × ℝ => (l.hasFDerivAt_map hasFDerivAt_fst hasFDerivAt_snd).continuousAt).comp₂ hf hg

@[fun_prop] theorem continuous_along (l : Letter) : Continuous l.along := by unfold along; /-> ⊢ Continuous fun u => l.cA * cos u + l.cB * sin u -/ fun_prop

/-- The mean value theorem. -/
theorem map_sub_map (l : Letter) (a b a' b' : ℝ) : ∃ t ∈ Set.Ioo (0 : ℝ) 1, l.map a' b' - l.map a b =
    l.dmap (a + t * (a' - a)) (b + t * (b' - b)) * (a' - a) +
      l.dmap (b + t * (b' - b)) (a + t * (a' - a)) * (b' - b) := by
  have H t := l.hasDerivAt_map ((hasDerivAt_mul_const (x := t) (a' - a)).const_add a)
    ((hasDerivAt_mul_const (b' - b)).const_add b)
  --> H : ∀ (t : ℝ), HasDerivAt (fun s => l.map (a + s * (a' - a)) (b + s * (b' - b))) (l.dmap (a + t * (a' - a)) (b + t * (b' - b)) * (a' - a) + l.dmap (b + t * (b' - b)) (a + t * (a' - a)) * (b' - b)) t
  obtain ⟨t, ht, e⟩ := exists_hasDerivAt_eq_slope _ _ one_pos (HasDerivAt.continuousOn fun t _ => H t) fun t _ => H t
  --> t : ℝ;  ht : t ∈ Set.Ioo 0 1
  --> e : l.dmap (a + t * (a' - a)) (b + t * (b' - b)) * (a' - a) + l.dmap (b + t * (b' - b)) (a + t * (a' - a)) * (b' - b) = (l.map (a + 1 * (a' - a)) (b + 1 * (b' - b)) - l.map (a + 0 * (a' - a)) (b + 0 * (b' - b))) / (1 - 0)
  exact ⟨t, ht, by simp [e]⟩

theorem abs_dmap_add_le (h : l.isFlight) (a b : ℝ) : |l.dmap a b| + |l.dmap b a| ≤ 4 / 5 / l.size := by
  have h0 := along_map_pos h a b
  --> h0 : 0 < l.along (l.map a b)
  simp only [dmap, if_pos h, map_comm l b, abs_div, abs_mul, abs_two, abs_of_pos h0]
  --> ⊢ 2 * |bb a| / l.along (l.map a b) + 2 * |bb b| / l.along (l.map a b) ≤ 4 / 5 / l.size
  rw [← add_div, div_le_div_iff₀ h0 l.size_pos]
  --> ⊢ (2 * |bb a| + 2 * |bb b|) * l.size ≤ 4 / 5 * l.along (l.map a b)
  linarith only [along_map_ge' h a b, mul_le_mul_of_nonneg_left (add_le_add (abs_bb_le a) (abs_bb_le b))
    (show 0 ≤ l.size - 4 / 5 by linarith only [l.one_le_size])]

theorem abs_dmap_mul_le (l : Letter) (a b : ℝ) (ha : |a'| ≤ e) (hb : |b'| ≤ e) :
    |l.dmap a b * a' + l.dmap b a * b'| ≤ (if l.isFlight then 4 / 5 / l.size else 1) * e := by
  grw [abs_add_le, abs_mul, abs_mul, ha, hb, ← add_mul]
  --> ⊢ (|l.dmap a b| + |l.dmap b a|) * e ≤ (if l.isFlight = true then 4 / 5 / l.size else 1) * e
  refine mul_le_mul_of_nonneg_right ?_ ((abs_nonneg _).trans ha)
  --> ⊢ |l.dmap a b| + |l.dmap b a| ≤ if l.isFlight = true then 4 / 5 / l.size else 1
  split_ifs with h
  --> h : l.isFlight = true  ⊢ |l.dmap a b| + |l.dmap b a| ≤ 4 / 5 / l.size
  · exact abs_dmap_add_le h a b
  --> h : ¬l.isFlight = true  ⊢ |l.dmap a b| + |l.dmap b a| ≤ 1
  · norm_num [dmap, h]

theorem abs_map_sub_le (l : Letter) (ha : |a - a'| ≤ e) (hb : |b - b'| ≤ e) :
    |l.map a b - l.map a' b'| ≤ (if l.isFlight then 4 / 5 / l.size else 1) * e := by
  obtain ⟨t, -, e⟩ := l.map_sub_map a' b' a b
  --> ha : |a - a'| ≤ e✝;  hb : |b - b'| ≤ e✝;  t : ℝ
  --> e : l.map a b - l.map a' b' = l.dmap (a' + t * (a - a')) (b' + t * (b - b')) * (a - a') + l.dmap (b' + t * (b - b')) (a' + t * (a - a')) * (b - b')
  --> ⊢ |l.map a b - l.map a' b'| ≤ (if l.isFlight = true then 4 / 5 / l.size else 1) * e✝
  exact e ▸ l.abs_dmap_mul_le _ _ ha hb

theorem map_le_map_iff (h : l.isFlight) : l.map a b ≤ l.map a' b' ↔ sin a + sin b ≤ sin a' + sin b' := by
  rw [map_flight h, map_flight h, add_le_add_iff_left, strictMonoOn_arcsin.le_iff_le (Set.Ioo_subset_Icc_self (l.arg_mem a b))
    (Set.Ioo_subset_Icc_self (l.arg_mem a' b')), div_le_div_iff_of_pos_right l.size_pos, mul_le_mul_iff_right₀ r_pos]

end Letter
end L
end
end

section -- L.Track.List
/-! # Positions, shapes and sub-cores of words. -/

set_option autoImplicit false
set_option maxHeartbeats 100000

noncomputable section
namespace L

/-- The core strictly between the positions `a < c`. Its position `i` is `w`'s position `a + i`. -/
def subW (w : Word) (a c : ℕ) : Word := (w.take (c - 1)).drop a

/-- An open core `[turn, flight, …, turn]`. -/
structure IsCore (w : Word) : Prop where
  shape : Shape 1 w
  odd : w.length % 2 = 1

variable {w w' : Word} {l : Letter} {i j k n p a c : ℕ} {f : ℕ → ℕ}

@[simp] theorem nth_zero : nth w 0 = .stop := rfl
@[simp] theorem nth_cons_one : nth (l :: w) 1 = l := rfl
@[simp] theorem nth_cons_add_two : nth (l :: w) (i + 2) = nth w (i + 1) := rfl
@[simp] theorem length_negW : (negW w).length = w.length := List.length_map _
@[simp] theorem negW_nil : negW [] = [] := rfl
@[simp] theorem negW_cons : negW (l :: w) = -l :: negW w := rfl
@[simp] theorem negW_negW : negW (negW w) = w := by simp [negW]
@[simp] theorem negW_append : negW (w ++ w') = negW w ++ negW w' := List.map_append
theorem negW_reverse : negW w.reverse = (negW w).reverse := List.map_reverse
theorem negW_take : negW (w.take k) = (negW w).take k := List.map_take
theorem negW_drop : negW (w.drop k) = (negW w).drop k := List.map_drop
theorem negW_tail : negW w.tail = (negW w).tail := List.map_tail
@[simp] theorem length_wordOf : (wordOf f p n).length = n := by simp [wordOf]

theorem nth_succ : nth w (i + 1) = w[i]?.getD .stop := rfl

theorem nth_succ_of_lt (h : i < w.length) : nth w (i + 1) = w[i] := by simp [nth_succ, h]

theorem nth_of_length_lt (h : w.length < i) : nth w i = .stop := List.getD_eq_default _ _ h

theorem word_ext (h : w.length = w'.length) (H : ∀ i < w.length, nth w (i + 1) = nth w' (i + 1)) : w = w' :=
  List.ext_getElem h fun i h h' => by rw [← nth_succ_of_lt, ← nth_succ_of_lt, H i h]

@[simp] theorem nth_negW : nth (negW w) i = -nth w i := List.getD_map (.stop :: w) .stop (-·)

theorem nth_reverse (h : i + j = w.length + 1) : nth w.reverse i = nth w j := by
  rcases i with _ | i
  --> h : 0 + j = List.length w + 1  ⊢ nth (List.reverse w) 0 = nth w j
  · exact (nth_of_length_lt (by omega)).symm
  --> h : i + 1 + j = List.length w + 1  ⊢ nth (List.reverse w) (i + 1) = nth w j
  rcases j with _ | j
  --> h : i + 1 + 0 = List.length w + 1  ⊢ nth (List.reverse w) (i + 1) = nth w 0
  · exact nth_of_length_lt (by rw [List.length_reverse]; /-> ⊢ List.length w < i + 1 -/ omega)
  --> h : i + 1 + (j + 1) = List.length w + 1  ⊢ nth (List.reverse w) (i + 1) = nth w (j + 1)
  rw [nth_succ, nth_succ, List.getElem?_reverse' (j := j) (by omega)]

theorem nth_take (h : i ≤ k) : nth (w.take k) i = nth w i := by
  cases i
  --> h : 0 ≤ k  ⊢ nth (List.take k w) 0 = nth w 0
  exacts [rfl, congrArg (Option.getD · _) (List.getElem?_take_of_lt h)]

theorem nth_drop (h : 0 < i) : nth (w.drop k) i = nth w (k + i) := by
  cases i
  --> h : 0 < 0  ⊢ nth (List.drop k w) 0 = nth w (k + 0)
  exacts [(lt_irrefl _ h).elim, congrArg (Option.getD · _) List.getElem?_drop]

theorem nth_tail : nth w.tail (i + 1) = nth w (i + 2) := by cases w <;> rfl

theorem nth_append_left (h : i ≤ w.length) : nth (w ++ w') i = nth w i := by
  rw [← nth_take h, List.take_left]

theorem nth_append_right (h : 0 < i) : nth (w ++ w') (w.length + i) = nth w' i := by
  rw [← nth_drop h, List.drop_left]

theorem nth_wordOf (h0 : 0 < i) (h : i ≤ n) : nth (wordOf f p n) i = .ofCode (f (p + i)) := by
  obtain ⟨i, rfl⟩ := Nat.exists_eq_add_one.2 h0
  --> h0 : 0 < i + 1;  h : i + 1 ≤ n  ⊢ nth (wordOf f p n) (i + 1) = Letter.ofCode (f (p + (i + 1)))
  simp [nth_succ, wordOf, Nat.lt_of_succ_le h]

theorem take_wordOf (h : k ≤ n) : (wordOf f p n).take k = wordOf f p k := by rw [wordOf, ← List.map_take, List.take_range, min_eq_left h, wordOf]

theorem drop_wordOf : (wordOf f p n).drop k = wordOf f (p + k) (n - k) :=
  List.ext_getElem (by simp) fun i _ _ => by simp [wordOf, add_assoc]

theorem length_subW (h : a < c) (hc : c ≤ w.length + 1) : a + (subW w a c).length + 1 = c := by
  rw [subW, List.length_drop, List.length_take]; /-> ⊢ a + (min (c - 1) (List.length w) - a) + 1 = c -/ omega

theorem nth_subW (h0 : 0 < i) (h : a + i < c) : nth (subW w a c) i = nth w (a + i) := by
  rw [subW, nth_drop h0, nth_take (by omega)]

@[simp] theorem subW_zero : subW w 0 (k + 1) = w.take k := rfl

@[simp] theorem subW_length : subW w a (w.length + 1) = w.drop a := by simp [subW]

theorem subW_subW (h : a + j ≤ c) : subW (subW w a c) i j = subW w (a + i) (a + j) :=
  List.ext_getElem (by simp only [subW, List.length_drop, List.length_take]; omega) fun i _ _ => by
    --> ⊢ (subW (subW w a c) i✝ j)[i] = (subW w (a + i✝) (a + j))[i]
    simp [subW, add_assoc]

theorem subW_reverse (ha : a + j = w.length + 1) (hc : c + i = w.length + 1) :
    subW w.reverse i j = (subW w a c).reverse := by
  refine List.ext_getElem (by simp only [subW, List.length_drop, List.length_take, List.length_reverse]; /-> ⊢ min (j - 1) (List.length w) - i = min (c - 1) (List.length w) - a -/ omega)
    fun k h _ => ?_
  --> k : ℕ;  h : k < List.length (subW (List.reverse w) i j);  x✝ : k < (List.reverse (subW w a c)).length
  --> ⊢ (subW (List.reverse w) i j)[k] = (List.reverse (subW w a c))[k]
  simp only [subW, List.length_drop, List.length_take, List.length_reverse, List.getElem_drop, List.getElem_take,
    List.getElem_reverse] at h ⊢
  --> h : k < min (j - 1) (List.length w) - i
  --> ⊢ w[List.length w - 1 - (i + k)] = w[a + (min (c - 1) (List.length w) - a - 1 - k)]
  congr 1; /-> ⊢ List.length w - 1 - (i + k) = a + (min (c - 1) (List.length w) - a - 1 - k) -/ omega

theorem subW_negW : subW (negW w) a c = negW (subW w a c) := by rw [subW, subW, negW_drop, negW_take]

theorem subW_split (ha : a < k) (hk : k < c) (hc : c ≤ w.length + 1) :
    subW w a c = subW w a k ++ nth w k :: subW w k c := by
  obtain ⟨k, rfl⟩ := Nat.exists_eq_add_one.2 ha.pos
  --> ha : a < k + 1;  hk : k + 1 < c  ⊢ subW w a c = subW w a (k + 1) ++ nth w (k + 1) :: subW w (k + 1) c
  have h : k < (w.take (c - 1)).length := by rw [List.length_take]; /-> ⊢ k < min (c - 1) (List.length w) -/ omega
  rw [subW, ← List.take_append_drop k (w.take _), List.drop_eq_getElem_cons h, List.take_take, min_eq_left (by omega),
    List.drop_append_of_le_length (by rw [List.length_take]; omega), List.getElem_take, ← nth_succ_of_lt]
  --> ⊢ List.drop a (List.take k w) ++ nth w (k + 1) :: List.drop (k + 1) (List.take (c - 1) w) = …
  rfl

namespace Shape

theorem cast (h : Shape p w) (q : ℕ) (e : p % 2 = q % 2 := by omega) : Shape q w := fun i h0 h1 => by
  --> ⊢ if (i + q) % 2 = 1 then (nth w i).isFlight = true else (nth w i).isTurn = true
  rw [Nat.add_mod, ← e, ← Nat.add_mod]; /-> ⊢ if (i + p) % 2 = 1 then (nth w i).isFlight = true else (nth w i).isTurn = true -/ exact h i h0 h1

theorem isFlight (h : Shape p w) (i : ℕ) (hi : 0 < i ∧ i ≤ w.length ∧ (i + p) % 2 = 1 := by omega) :
    (nth w i).isFlight := by simpa only [hi.2.2, if_true] using h i hi.1 hi.2.1

theorem isTurn (h : Shape p w) (i : ℕ) (hi : 0 < i ∧ i ≤ w.length ∧ (i + p) % 2 = 0 := by omega) :
    (nth w i).isTurn := by simpa only [hi.2.2, zero_ne_one, if_false] using h i hi.1 hi.2.1

theorem isFlight_iff (h : Shape p w) (h0 : 0 < i) (h1 : i ≤ w.length) : (nth w i).isFlight ↔ (i + p) % 2 = 1 :=
  ⟨fun hf => by_contra fun _ => Letter.not_isFlight (h.isTurn i) hf, fun _ => h.isFlight i⟩

protected theorem neg (h : Shape p w) : Shape p (negW w) := by simpa [Shape] using h

protected theorem reverse (h : Shape p w) : Shape (p + w.length + 1) w.reverse := fun i h0 h1 => by
  --> ⊢ if (i + (p + List.length w + 1)) % 2 = 1 then (nth (List.reverse w) i).isFlight = true else (nth (List.reverse w) i).isTurn = true
  rw [List.length_reverse] at h1
  --> h1 : i ≤ List.length w
  rw [nth_reverse (j := w.length + 1 - i) (by omega)]
  --> ⊢ if … then (nth w (List.length w + 1 - i)).isFlight = true else (nth w (List.length w + 1 - i)).isTurn = true
  split_ifs
  --> h✝ : (i + (p + List.length w + 1)) % 2 = 1  ⊢ (nth w (List.length w + 1 - i)).isFlight = true
  exacts [h.isFlight _, h.isTurn _]

protected theorem take (h : Shape p w) (k : ℕ) : Shape p (w.take k) := fun i h0 h1 => by
  --> ⊢ if (i + p) % 2 = 1 then (nth (List.take k w) i).isFlight = true else (nth (List.take k w) i).isTurn = true
  rw [List.length_take, le_min_iff] at h1
  --> h1 : i ≤ k ∧ i ≤ List.length w
  rw [nth_take h1.1]
  --> ⊢ if (i + p) % 2 = 1 then (nth w i).isFlight = true else (nth w i).isTurn = true
  exact h i h0 h1.2

protected theorem drop (h : Shape p w) (k : ℕ) : Shape (p + k) (w.drop k) := fun i h0 h1 => by
  --> ⊢ if (i + (p + k)) % 2 = 1 then (nth (List.drop k w) i).isFlight = true else (nth (List.drop k w) i).isTurn = true
  rw [List.length_drop] at h1
  --> h1 : i ≤ List.length w - k
  rw [nth_drop h0]
  --> ⊢ if (i + (p + k)) % 2 = 1 then (nth w (k + i)).isFlight = true else (nth w (k + i)).isTurn = true
  split_ifs
  --> h✝ : (i + (p + k)) % 2 = 1  ⊢ (nth w (k + i)).isFlight = true
  exacts [h.isFlight _, h.isTurn _]

protected theorem tail (h : Shape p w) : Shape (p + 1) w.tail := List.drop_one ▸ h.drop 1

protected theorem subW (h : Shape p w) (a c : ℕ) : Shape (p + a) (subW w a c) := (h.take _).drop a

theorem isCore_subW (h : Shape p w) (a c : ℕ)
    (H : a < c ∧ c ≤ w.length + 1 ∧ (a + p) % 2 = 1 ∧ (c + p) % 2 = 1 := by omega) : IsCore (subW w a c) :=
  have := length_subW H.1 H.2.1
  ⟨(h.subW a c).cast 1, by omega⟩

end Shape

@[simp] theorem shape_nil : Shape p [] := fun _ h0 h1 => (h0.not_ge h1).elim

theorem shape_cons : Shape p (l :: w) ↔ (if p % 2 = 0 then l.isFlight else l.isTurn : Bool) ∧ Shape (p + 1) w := by
  refine ⟨fun h => ⟨?_, h.tail⟩, fun ⟨hl, h⟩ i h0 h1 => ?_⟩
  --> h : Shape p (l :: w)  ⊢ (if p % 2 = 0 then l.isFlight else l.isTurn) = true
  · have := List.length_cons (a := l) (as := w)
    --> this : (l :: w).length = List.length w + 1
    split_ifs
    --> h✝ : p % 2 = 0  ⊢ l.isFlight = true
    exacts [h.isFlight 1, h.isTurn 1]
  --> x✝ : (if p % 2 = 0 then l.isFlight else l.isTurn) = true ∧ Shape (p + 1) w;  i : ℕ;  h0 : 0 < i
  --> h1 : i ≤ (l :: w).length;  hl : (if p % 2 = 0 then l.isFlight else l.isTurn) = true
  --> h : Shape (p + 1) w
  --> ⊢ if (i + p) % 2 = 1 then (nth (l :: w) i).isFlight = true else (nth (l :: w) i).isTurn = true
  rw [List.length_cons] at h1
  --> h1 : i ≤ List.length w + 1
  rcases i with _ | _ | i
  --> h0 : 0 < 0;  h1 : 0 ≤ List.length w + 1
  --> ⊢ if (0 + p) % 2 = 1 then (nth (l :: w) 0).isFlight = true else (nth (l :: w) 0).isTurn = true
  · omega
  --> h0 : 0 < 0 + 1;  h1 : 0 + 1 ≤ List.length w + 1
  --> ⊢ if (0 + 1 + p) % 2 = 1 then (nth (l :: w) (0 + 1)).isFlight = true else (nth (l :: w) (0 + 1)).isTurn = true
  · simpa only [show (0 + 1 + p) % 2 = 1 ↔ p % 2 = 0 by omega, Bool.ite_eq_true_distrib] using! hl
  --> h0 : 0 < i + 1 + 1;  h1 : i + 1 + 1 ≤ List.length w + 1
  --> ⊢ if (i + 1 + 1 + p) % 2 = 1 then (nth (l :: w) (i + 1 + 1)).isFlight = true else (nth (l :: w) (i + 1 + 1)).isTurn = true
  · split_ifs
    --> h✝ : (i + 1 + 1 + p) % 2 = 1  ⊢ (nth (l :: w) (i + 1 + 1)).isFlight = true
    exacts [h.isFlight (i + 1), h.isTurn (i + 1)]

theorem shape_append : Shape p (w ++ w') ↔ Shape p w ∧ Shape (p + w.length) w' := by
  induction w generalizing p with
  --> ⊢ Shape p ([] ++ w') ↔ Shape p [] ∧ Shape (p + [].length) w'
  | nil => simp
  --> l : Letter;  w : List Letter;  ih : ∀ {p : ℕ}, Shape p (w ++ w') ↔ Shape p w ∧ Shape (p + w.length) w'
  --> ⊢ Shape p (l :: w ++ w') ↔ Shape p (l :: w) ∧ Shape (p + (l :: w).length) w'
  | cons l w ih => simp only [List.cons_append, shape_cons, ih, and_assoc, List.length_cons, add_assoc, add_comm 1]

protected theorem IsCore.neg (h : IsCore w) : IsCore (negW w) := ⟨h.1.neg, by simpa using h.2⟩

protected theorem IsCore.reverse (h : IsCore w) : IsCore w.reverse :=
  have := h.2
  ⟨h.1.reverse.cast 1, by simpa⟩

theorem isCore_single (τ : ℤ) : IsCore [.turn τ] := ⟨by simp [shape_cons, Letter.isTurn], rfl⟩

theorem IsCore.append (h : IsCore w) (hl : l.isFlight) (h' : IsCore w') : IsCore (w ++ l :: w') := by
  have h1 := h.2
  --> h1 : List.length w % 2 = 1
  have h2 := h'.2
  --> h2 : List.length w' % 2 = 1
  exact ⟨shape_append.2 ⟨h.1, shape_cons.2 ⟨by rwa [if_pos (by omega)], h'.1.cast _⟩⟩,
    by rw [List.length_append, List.length_cons]; /-> ⊢ (List.length w + (List.length w' + 1)) % 2 = 1 -/ omega⟩

theorem IsCore.cons (τ : ℤ) (hl : l.isFlight) (h : IsCore w) : IsCore (.turn τ :: l :: w) :=
  (isCore_single τ).append hl h

@[elab_as_elim] theorem IsCore.induction {P : ∀ w, IsCore w → Prop} (single : ∀ τ, P _ (isCore_single τ))
    (cons : ∀ τ l w (hl : l.isFlight) (h : IsCore w), P w h → P (.turn τ :: l :: w) (h.cons τ hl)) {w : Word}
    (h : IsCore w) : P w h := by
  obtain ⟨τ, e⟩ := Letter.isTurn_iff.1 (have := h.2; h.1.isTurn 1)
  --> τ : ℤ;  e : nth w 1 = Letter.turn τ
  match w, h, e with
  --> x✝ : IsCore [Letter.turn τ]  ⊢ P [Letter.turn τ] x✝
  | [_], _, rfl => exact single τ
  | _ :: l :: w, h, rfl =>
    --> h✝ : IsCore w✝;  e : nth w✝ 1 = Letter.turn τ;  l : Letter;  w : List Letter
    --> h : IsCore (Letter.turn τ :: l :: w)  ⊢ P (Letter.turn τ :: l :: w) h
    have h' : IsCore w := ⟨(h.1.drop 2).cast 1, (Nat.add_mod_right _ 2).symm.trans h.2⟩
    exact cons τ l w (h.1.isFlight 2 (by simp)) h' (IsCore.induction single cons h')

protected theorem IsWord.neg (h : IsWord w) : IsWord (negW w) :=
  ⟨h.1.neg, by simpa using h.2, fun i τ e => by
    --> ⊢ -3 ≤ τ ∧ τ ≤ 3 ∧ (τ % 2 = 0 ↔ (nth (negW w) i = Letter.axis ↔ nth (negW w) (i + 2) = Letter.axis))
    rw [nth_negW, neg_eq_iff_eq_neg] at e
    --> e : nth w (i + 1) = -Letter.turn τ
    obtain ⟨h0, h1, h2⟩ := h.3 i _ e
    --> h0 : -3 ≤ -τ;  h1 : -τ ≤ 3;  h2 : -τ % 2 = 0 ↔ (nth w i = Letter.axis ↔ nth w (i + 2) = Letter.axis)
    simp only [nth_negW, Letter.neg_eq_axis, ← h2]
    --> ⊢ -3 ≤ τ ∧ τ ≤ 3 ∧ (τ % 2 = 0 ↔ -τ % 2 = 0)
    omega⟩

theorem lt_length_of_nth (h : nth w (i + 1) ≠ .stop) : i < w.length := not_lt.1 (mt nth_of_length_lt h)

protected theorem IsWord.reverse (h : IsWord w) : IsWord w.reverse :=
  ⟨have := h.2; h.1.reverse.cast 0, by simpa using h.2, fun i τ e => by
    --> ⊢ -3 ≤ τ ∧ τ ≤ 3 ∧ (τ % 2 = 0 ↔ (nth (List.reverse w) i = Letter.axis ↔ nth (List.reverse w) (i + 2) = Letter.axis))
    obtain ⟨j, hj⟩ := Nat.exists_eq_add_of_lt (lt_length_of_nth (e.trans_ne nofun))
    --> j : ℕ;  hj : (List.reverse w).length = i + j + 1
    rw [List.length_reverse] at hj
    --> hj : List.length w = i + j + 1
    rw [nth_reverse (j := j + 1) (by omega)] at e
    --> e : nth w (j + 1) = Letter.turn τ
    rw [nth_reverse (j := j + 2) (by omega), nth_reverse (j := j) (by omega), @iff_comm (nth w _ = _)]
    --> ⊢ -3 ≤ τ ∧ τ ≤ 3 ∧ (τ % 2 = 0 ↔ (nth w j = Letter.axis ↔ nth w (j + 2) = Letter.axis))
    exact h.3 j τ e⟩

protected theorem IsWord.subW (h : IsWord w) (a c : ℕ)
    (H : a < c ∧ c ≤ w.length + 1 ∧ a % 2 = 0 ∧ c % 2 = 0 := by omega) : IsWord (subW w a c) := by
  have hl := length_subW H.1 H.2.1
  --> hl : a + List.length (subW w a c) + 1 = c
  have hs := (h.1.subW a c).cast 0
  --> hs : Shape 0 (subW w a c)
  refine ⟨hs, by omega, fun i τ e => ?_⟩
  --> i : ℕ;  τ : ℤ;  e : nth (subW w a c) (i + 1) = Letter.turn τ
  --> ⊢ -3 ≤ τ ∧ τ ≤ 3 ∧ (τ % 2 = 0 ↔ (nth (subW w a c) i = Letter.axis ↔ nth (subW w a c) (i + 2) = Letter.axis))
  have hi := lt_length_of_nth (e.trans_ne nofun)
  --> hi : i < List.length (subW w a c)
  have := (hs.isFlight_iff i.succ_pos hi).not.1 (by rw [e]; /-> ⊢ ¬(Letter.turn τ).isFlight = true -/ nofun)
  --> this : ¬(i.succ + 0) % 2 = 1
  rw [nth_subW (by omega) (by omega)] at e ⊢
  --> e : nth w (a + (i + 1)) = Letter.turn τ
  --> ⊢ -3 ≤ τ ∧ τ ≤ 3 ∧ (τ % 2 = 0 ↔ (nth w (a + i) = Letter.axis ↔ nth (subW w a c) (i + 2) = Letter.axis))
  rw [nth_subW (by omega) (by omega)]
  --> ⊢ -3 ≤ τ ∧ τ ≤ 3 ∧ (τ % 2 = 0 ↔ (nth w (a + i) = Letter.axis ↔ nth w (a + (i + 2)) = Letter.axis))
  exact h.3 (a + i) τ e

end L
end
end

section -- L.Track.Basic
/-! # Tracks: existence, uniqueness, invariant sets, errors, sub-cores and symmetries. -/

set_option autoImplicit false
set_option maxHeartbeats 100000

noncomputable section
namespace L
open Filter Topology

/-! ## Any contracting chain of equations (tracks, linearised tracks, clamped tracks) -/

/-- Equation `i` is Lipschitz in the sup norm, with constant `4 / 5` if `i + p` is odd and otherwise `1`. -/
def Contracts (p n : ℕ) (f : ℕ → ℝ → ℝ → ℝ) : Prop := ∀ i < n, ∀ {a b a' b' e : ℝ}, |a - a'| ≤ e → |b - b'| ≤ e →
  |f (i + 1) a b - f (i + 1) a' b'| ≤ (if (i + 1 + p) % 2 = 1 then 4 / 5 else 1) * e

/-- `IsTrack w` is `Solves w.length fun i => (nth w i).map`, by definition. -/
def Solves (n : ℕ) (f : ℕ → ℝ → ℝ → ℝ) (v : ℕ → ℝ) : Prop := ∀ i < n, v (i + 1) = f (i + 1) (v i) (v (i + 2))

def jacobi (n : ℕ) (f : ℕ → ℝ → ℝ → ℝ) (v : ℕ → ℝ) : ℕ → ℝ
  | 0 => v 0
  | i + 1 => if i < n then f (i + 1) (v i) (v (i + 2)) else v (i + 1)

variable {p n i j k a c : ℕ} {f : ℕ → ℝ → ℝ → ℝ} {v v' : ℕ → ℝ} {w w' : Word} {l : Letter} {y x y' x' e : ℝ}

namespace Contracts

/-- With weights `10` at collisions and `9` at flights, each sweep contracts by `9 / 10`. -/
theorem iterate_near (h : Contracts p n f) (h0 : v 0 = v' 0) (h1 : v (n + 1) = v' (n + 1)) :
    ∃ C, ∀ k, ∀ i ≤ n + 1, |(jacobi n f)^[k] v i - (jacobi n f)^[k] v' i| ≤
      (if (i + p) % 2 = 1 then 9 else 10) * C * (9 / 10) ^ k := by
  obtain ⟨C, hC⟩ := ((Set.finite_Iic (n + 1)).image fun i => |v i - v' i|).bddAbove
  --> C : ℝ;  hC : C ∈ upperBounds ((fun i => |v i - v' i|) '' Set.Iic (n + 1))
  replace hC := Set.forall_mem_image.1 hC
  --> hC : ∀ ⦃x : ℕ⦄, x ∈ Set.Iic (n + 1) → |v x - v' x| ≤ C
  have C0 := (abs_nonneg _).trans (@hC 0 (Nat.zero_le _))
  --> C0 : 0 ≤ C
  refine ⟨C, fun k => ?_⟩
  --> k : ℕ  ⊢ ∀ i ≤ n + 1, …
  have pins k : (jacobi n f)^[k] v 0 = (jacobi n f)^[k] v' 0 ∧ (jacobi n f)^[k] v (n + 1) = (jacobi n f)^[k] v' (n + 1) := by
    induction k with
    --> ⊢ (jacobi n f)^[0] v 0 = (jacobi n f)^[0] v' 0 ∧ (jacobi n f)^[0] v (n + 1) = (jacobi n f)^[0] v' (n + 1)
    | zero => exact ⟨h0, h1⟩
    --> ih : (jacobi n f)^[k] v 0 = (jacobi n f)^[k] v' 0 ∧ (jacobi n f)^[k] v (n + 1) = (jacobi n f)^[k] v' (n + 1)
    --> ⊢ (jacobi n f)^[k + 1] v 0 = (jacobi n f)^[k + 1] v' 0 ∧ (jacobi n f)^[k + 1] v (n + 1) = (jacobi n f)^[k + 1] v' (n + 1)
    | succ k ih => simpa only [Function.iterate_succ_apply', jacobi, lt_irrefl, if_false] using ih
  induction k with
  --> ⊢ ∀ i ≤ n + 1, |(jacobi n f)^[0] v i - (jacobi n f)^[0] v' i| ≤ … * (9 / 10) ^ 0
  | zero => intro i hi; dsimp only [Function.iterate_zero_apply]; /-> i : ℕ;  hi : i ≤ n + 1  ⊢ |v i - v' i| ≤ (if (i + p) % 2 = 1 then 9 else 10) * C * (9 / 10) ^ 0 -/ split_ifs <;> linarith only [hC hi, C0]
  | succ k ih =>
    --> ih : ∀ i ≤ n + 1, |(jacobi n f)^[k] v i - (jacobi n f)^[k] v' i| ≤ (if (i + p) % 2 = 1 then 9 else 10) * C * (9 / 10) ^ k
    --> ⊢ ∀ i ≤ n + 1, |(jacobi n f)^[k + 1] v i - (jacobi n f)^[k + 1] v' i| ≤ … * (9 / 10) ^ (k + 1)
    rintro (_ | i) hi
    --> hi : 0 ≤ n + 1
    --> ⊢ |(jacobi n f)^[k + 1] v 0 - (jacobi n f)^[k + 1] v' 0| ≤ (if (0 + p) % 2 = 1 then 9 else 10) * C * (9 / 10) ^ (k + 1)
    · rw [(pins _).1, sub_self, abs_zero]; /-> ⊢ 0 ≤ (if (0 + p) % 2 = 1 then 9 else 10) * C * (9 / 10) ^ (k + 1) -/ positivity
    --> i : ℕ;  hi : i + 1 ≤ n + 1
    --> ⊢ |(jacobi n f)^[k + 1] v (i + 1) - (jacobi n f)^[k + 1] v' (i + 1)| ≤ (if (i + 1 + p) % 2 = 1 then 9 else 10) * C * (9 / 10) ^ (k + 1)
    rcases (Nat.le_of_succ_le_succ hi).eq_or_lt with rfl | hi
    --> h : Contracts p i f;  h1 : v (i + 1) = v' (i + 1)
    --> hC : ∀ ⦃x : ℕ⦄, x ∈ Set.Iic (i + 1) → |v x - v' x| ≤ C
    --> pins : ∀ (k : ℕ), (jacobi i f)^[k] v 0 = (jacobi i f)^[k] v' 0 ∧ (jacobi i f)^[k] v (i + 1) = (jacobi i f)^[k] v' (i + 1)
    --> ih : ∀ i_1 ≤ i + 1, |(jacobi i f)^[k] v i_1 - (jacobi i f)^[k] v' i_1| ≤ (if (i_1 + p) % 2 = 1 then 9 else 10) * C * (9 / 10) ^ k
    --> hi : i + 1 ≤ i + 1  ⊢ |(jacobi i f)^[k + 1] v (i + 1) - (jacobi i f)^[k + 1] v' (i + 1)| ≤ …
    · rw [(pins _).2, sub_self, abs_zero]; /-> ⊢ 0 ≤ (if (i + 1 + p) % 2 = 1 then 9 else 10) * C * (9 / 10) ^ (k + 1) -/ positivity
    --> hi : i < n
    have h2 := ih (i + 2) (by omega)
    --> h2 : |(jacobi n f)^[k] v (i + 2) - (jacobi n f)^[k] v' (i + 2)| ≤ (if (i + 2 + p) % 2 = 1 then 9 else 10) * C * (9 / 10) ^ k
    rw [add_right_comm i 2, Nat.add_mod_right] at h2
    --> h2 : … ≤ (if (i + p) % 2 = 1 then 9 else 10) * C * (9 / 10) ^ k
    simp only [Function.iterate_succ_apply', jacobi, if_pos hi]
    --> ⊢ |f (i + 1) ((jacobi n f)^[k] v i) ((jacobi n f)^[k] v (i + 2)) - f (i + 1) ((jacobi n f)^[k] v' i) ((jacobi n f)^[k] v' (i + 2))| ≤ …
    refine (h i hi (ih i (by omega)) h2).trans ?_
    --> ⊢ (if (i + 1 + p) % 2 = 1 then 4 / 5 else 1) * ((if (i + p) % 2 = 1 then 9 else 10) * C * (9 / 10) ^ k) ≤ …
    have : 0 ≤ C * (9 / 10) ^ k := by positivity
    rw [pow_succ]
    --> ⊢ … ≤ … * ((9 / 10) ^ k * (9 / 10))
    split_ifs <;> first | omega | linarith only [this]

theorem exists_tendsto (h : Contracts p n f) (v' : ℕ → ℝ) : ∃ v, (Solves n f v ∧ v 0 = v' 0 ∧ ∀ i, n < i → v i = v' i) ∧
    ∀ i, Tendsto (fun k => (jacobi n f)^[k] v' i) atTop (𝓝 (v i)) := by
  obtain ⟨C, hC⟩ := h.iterate_near (v := v') (v' := jacobi n f v') rfl (if_neg (lt_irrefl n)).symm
  --> C : ℝ
  --> hC : ∀ (k i : ℕ), i ≤ n + 1 → |(jacobi n f)^[k] v' i - (jacobi n f)^[k] (jacobi n f v') i| ≤ (if (i + p) % 2 = 1 then 9 else 10) * C * (9 / 10) ^ k
  have pin i (hi : i = 0 ∨ n < i) : Tendsto (fun k => (jacobi n f)^[k] v' i) atTop (𝓝 (v' i)) := by
    refine tendsto_const_nhds.congr (Function.Iterate.rec (fun v : ℕ → ℝ => v' i = v i) rfl fun v e => e.trans ?_)
    --> v : ℕ → ℝ;  e : v' i = v i  ⊢ v i = jacobi n f v i
    cases i
    --> hi : 0 = 0 ∨ n < 0;  e : v' 0 = v 0  ⊢ v 0 = jacobi n f v 0
    exacts [rfl, (if_neg (by omega)).symm]
  have ex i : ∃ t, Tendsto (fun k => (jacobi n f)^[k] v' i) atTop (𝓝 t) := by
    rcases lt_or_ge n i with hi | hi
    --> hi : n < i
    · exact ⟨_, pin i (.inr hi)⟩
    --> hi : i ≤ n
    · exact cauchySeq_tendsto_of_complete (cauchySeq_of_le_geometric (9 / 10) _ (by norm_num) fun k => hC k i (by omega))
  choose v hv using ex
  --> v : ℕ → ℝ;  hv : ∀ (i : ℕ), Tendsto (fun k => (jacobi n f)^[k] v' i) atTop (𝓝 (v i))
  refine ⟨v, ⟨fun i hi => ?_, tendsto_nhds_unique (hv 0) (pin 0 (.inl rfl)),
    fun i hi => tendsto_nhds_unique (hv i) (pin i (.inr hi))⟩, hv⟩
  --> i : ℕ;  hi : i < n  ⊢ v (i + 1) = f (i + 1) (v i) (v (i + 2))
  have hc : Continuous fun z : ℝ × ℝ => f (i + 1) z.1 z.2 :=
    (LipschitzWith.of_dist_le' fun z z' => h i hi (le_max_left _ _) (le_max_right _ _)).continuous
  refine tendsto_nhds_unique ((tendsto_add_atTop_iff_nat 1).2 (hv _)) ?_
  --> ⊢ Tendsto (fun n_1 => (jacobi n f)^[n_1 + 1] v' (i + 1)) atTop (𝓝 (f (i + 1) (v i) (v (i + 2))))
  simp only [Function.iterate_succ_apply', jacobi, if_pos hi]
  --> ⊢ Tendsto (fun n_1 => f (i + 1) ((jacobi n f)^[n_1] v' i) ((jacobi n f)^[n_1] v' (i + 2))) atTop (𝓝 (f (i + 1) (v i) (v (i + 2))))
  exact (hc.tendsto _).comp ((hv i).prodMk_nhds (hv (i + 2)))

theorem exists_solves (h : Contracts p n f) (y x : ℝ) : ∃ v, Solves n f v ∧ v 0 = y ∧ ∀ i, n < i → v i = x :=
  let ⟨v, H, _⟩ := h.exists_tendsto fun i => if i = 0 then y else x
  ⟨v, H.1, H.2.1, fun i hi => (H.2.2 i hi).trans (if_neg hi.pos.ne')⟩

theorem unique (h : Contracts p n f) (hv : Solves n f v) (hv' : Solves n f v') (h0 : v 0 = v' 0)
    (h1 : v (n + 1) = v' (n + 1)) (hi : i ≤ n + 1) : v i = v' i := by
  have fix {v} (hv : Solves n f v) : jacobi n f v = v := by
    ext (_ | i)
    --> ⊢ jacobi n f v 0 = v 0
    exacts [rfl, ite_eq_right_iff.2 fun hi => (hv i hi).symm]
  obtain ⟨C, hC⟩ := h.iterate_near h0 h1
  --> C : ℝ
  --> hC : ∀ (k i : ℕ), i ≤ n + 1 → |(jacobi n f)^[k] v i - (jacobi n f)^[k] v' i| ≤ (if (i + p) % 2 = 1 then 9 else 10) * C * (9 / 10) ^ k
  simp only [Function.iterate_fixed (fix hv), Function.iterate_fixed (fix hv')] at hC
  --> hC : ∀ (k i : ℕ), i ≤ n + 1 → |v i - v' i| ≤ (if (i + p) % 2 = 1 then 9 else 10) * C * (9 / 10) ^ k
  have := ge_of_tendsto' ((tendsto_pow_atTop_nhds_zero_of_lt_one (by norm_num) (by norm_num)).const_mul _) (hC · i hi)
  --> this : |v i - v' i| ≤ (if (i + p) % 2 = 1 then 9 else 10) * C * 0
  rwa [mul_zero, abs_nonpos_iff, sub_eq_zero] at this

/-- The iteration converges from any start with the right pins. -/
theorem tendsto (h : Contracts p n f) (hv : Solves n f v) (h0 : v' 0 = v 0) (h1 : v' (n + 1) = v (n + 1))
    (hi : i ≤ n + 1) : Tendsto (fun k => (jacobi n f)^[k] v' i) atTop (𝓝 (v i)) := by
  obtain ⟨u, hu, H⟩ := h.exists_tendsto v'
  --> u : ℕ → ℝ;  hu : Solves n f u ∧ u 0 = v' 0 ∧ ∀ (i : ℕ), n < i → u i = v' i
  --> H : ∀ (i : ℕ), Tendsto (fun k => (jacobi n f)^[k] v' i) atTop (𝓝 (u i))
  exact h.unique hu.1 hv (hu.2.1.trans h0) ((hu.2.2 _ n.lt_succ_self).trans h1) hi ▸ H i

/-- A family of solutions lies in any nonempty invariant sets that are closed under pointwise limits. -/
theorem family_mem (h : Contracts p n f) {ι : Type*} {V : ι → ℕ → ℝ} (hV : ∀ z, Solves n f (V z))
    {S : ℕ → Set (ι → ℝ)} (h0 : (V · 0) ∈ S 0) (h1 : (V · (n + 1)) ∈ S (n + 1))
    (hS : ∀ i < n, IsSeqClosed (S (i + 1)) ∧ (S (i + 1)).Nonempty ∧
      ∀ A ∈ S i, ∀ B ∈ S (i + 2), (fun z => f (i + 1) (A z) (B z)) ∈ S (i + 1))
    (hi : i ≤ n + 1) : (V · i) ∈ S i := by
  have ex j : ∃ A, (j ≤ n + 1 → A ∈ S j) ∧ (j = 0 ∨ n < j → A = (V · j)) := by
    rcases j with _ | j
    --> ⊢ ∃ A, (0 ≤ n + 1 → A ∈ S 0) ∧ (0 = 0 ∨ n < 0 → A = fun x => V x 0)
    · exact ⟨_, fun _ => h0, fun _ => rfl⟩
    --> ⊢ ∃ A, (j + 1 ≤ n + 1 → A ∈ S (j + 1)) ∧ (j + 1 = 0 ∨ n < j + 1 → A = fun x => V x (j + 1))
    rcases lt_or_ge j n with hj | hj
    --> hj : j < n
    · exact (hS j hj).2.1.imp fun A hA => ⟨fun _ => hA, by omega⟩
    --> hj : n ≤ j
    · exact ⟨_, fun _ => by rwa [show j = n by omega], fun _ => rfl⟩
  choose A hA hp using ex
  --> A : ℕ → ι → ℝ;  hA : ∀ j ≤ n + 1, A j ∈ S j;  hp : ∀ (j : ℕ), j = 0 ∨ n < j → A j = fun x => V x j
  have inv k : ∀ j ≤ n + 1, (fun z => (jacobi n f)^[k] (A · z) j) ∈ S j := by
    induction k with
    --> ⊢ ∀ j ≤ n + 1, (fun z => (jacobi n f)^[0] (fun x => A x z) j) ∈ S j
    | zero => exact hA
    | succ k ih =>
      --> ih : ∀ j ≤ n + 1, (fun z => (jacobi n f)^[k] (fun x => A x z) j) ∈ S j
      --> ⊢ ∀ j ≤ n + 1, (fun z => (jacobi n f)^[k + 1] (fun x => A x z) j) ∈ S j
      rintro (_ | j) hj <;> simp only [Function.iterate_succ_apply', jacobi]
      --> hj : 0 ≤ n + 1  ⊢ (fun z => (jacobi n f)^[k] (fun x => A x z) 0) ∈ S 0
      · exact ih 0 hj
      --> j : ℕ;  hj : j + 1 ≤ n + 1
      --> ⊢ (fun z => if j < n then f (j + 1) ((jacobi n f)^[k] (fun x => A x z) j) ((jacobi n f)^[k] (fun x => A x z) (j + 2)) else (jacobi n f)^[k] (fun x => A x z) (j + 1)) ∈ S (j + 1)
      split_ifs with c
      --> c : j < n  ⊢ (fun z => …) ∈ S (j + 1)
      exacts [(hS j c).2.2 _ (ih _ (by omega)) _ (ih _ (by omega)), ih _ hj]
  rcases i with _ | i
  --> hi : 0 ≤ n + 1  ⊢ (fun x => V x 0) ∈ S 0
  · exact h0
  --> hi : i + 1 ≤ n + 1  ⊢ (fun x => V x (i + 1)) ∈ S (i + 1)
  rcases (Nat.le_of_succ_le_succ hi).eq_or_lt with rfl | c
  --> h : Contracts p i f;  hV : ∀ (z : ι), Solves i f (V z);  h1 : (fun x => V x (i + 1)) ∈ S (i + 1)
  --> hS : ∀ i_1 < i, IsSeqClosed (S (i_1 + 1)) ∧ (S (i_1 + 1)).Nonempty ∧ ∀ A ∈ S i_1, ∀ B ∈ S (i_1 + 2), (fun z => f (i_1 + 1) (A z) (B z)) ∈ S (i_1 + 1)
  --> hA : ∀ j ≤ i + 1, A j ∈ S j;  hp : ∀ (j : ℕ), j = 0 ∨ i < j → A j = fun x => V x j
  --> inv : ∀ (k j : ℕ), j ≤ i + 1 → (fun z => (jacobi i f)^[k] (fun x => A x z) j) ∈ S j
  --> hi : i + 1 ≤ i + 1
  · exact h1
  --> c : i < n
  exact (hS i c).1 (inv · _ hi) (tendsto_pi_nhds.2 fun z =>
    h.tendsto (hV z) (congrFun (hp 0 (.inl rfl)) z) (congrFun (hp _ (.inr n.lt_succ_self)) z) hi)

/-- Interval iteration. -/
theorem mem (h : Contracts p n f) (hv : Solves n f v) {S : ℕ → Set ℝ} (h0 : v 0 ∈ S 0) (h1 : v (n + 1) ∈ S (n + 1))
    (hS : ∀ i < n, IsClosed (S (i + 1)) ∧ (S (i + 1)).Nonempty ∧ ∀ a ∈ S i, ∀ b ∈ S (i + 2), f (i + 1) a b ∈ S (i + 1))
    (hi : i ≤ n + 1) : v i ∈ S i :=
  h.family_mem (ι := Unit) (fun _ => hv) (S := fun i => (· ()) ⁻¹' S i) h0 h1 (fun i hi =>
    let ⟨c, ⟨a, ha⟩, H⟩ := hS i hi
    ⟨(c.preimage (continuous_apply _)).isSeqClosed, ⟨fun _ => a, ha⟩, fun _ hA _ hB => H _ hA _ hB⟩) hi

/-- Residuals to errors, with one bound `E i` for each position. -/
theorem error_le' (h : Contracts p n f) (hv : Solves n f v) {E : ℕ → ℝ} (h0 : |v' 0 - v 0| ≤ E 0)
    (h1 : |v' (n + 1) - v (n + 1)| ≤ E (n + 1)) (hE : ∀ i < n, 0 ≤ E (i + 1) ∧
      |v' (i + 1) - f (i + 1) (v' i) (v' (i + 2))| +
        (if (i + 1 + p) % 2 = 1 then 4 / 5 else 1) * max (E i) (E (i + 2)) ≤ E (i + 1))
    (hi : i ≤ n + 1) : |v' i - v i| ≤ E i := by
  refine Metric.mem_closedBall'.1 (h.mem hv (S := fun i => Metric.closedBall (v' i) (E i)) (Metric.mem_closedBall'.2 h0)
    (Metric.mem_closedBall'.2 h1) (fun i hi => ⟨Metric.isClosed_closedBall, Metric.nonempty_closedBall.2 (hE i hi).1, ?_⟩) hi)
  --> hi✝ : i✝ ≤ n + 1;  hi : i < n
  --> ⊢ ∀ a ∈ Metric.closedBall (v' i) (E i), ∀ b ∈ Metric.closedBall (v' (i + 2)) (E (i + 2)), f (i + 1) a b ∈ Metric.closedBall (v' (i + 1)) (E (i + 1))
  simp only [Metric.mem_closedBall']
  --> ⊢ ∀ (a : ℝ), dist (v' i) a ≤ E i → ∀ (b : ℝ), dist (v' (i + 2)) b ≤ E (i + 2) → dist (v' (i + 1)) (f (i + 1) a b) ≤ E (i + 1)
  exact fun a ha b hb => (_root_.abs_sub_le _ _ _).trans
    (add_le_of_add_le_left (hE i hi).2 (h i hi (le_max_of_le_left ha) (le_max_of_le_right hb)))

/-- Residuals `εf` at flights and `εt` at turns, and errors `e` at the pins. -/
theorem error_le (h : Contracts p n f) (hv : Solves n f v) {εf εt : ℝ} (h0 : |v' 0 - v 0| ≤ e)
    (h1 : |v' (n + 1) - v (n + 1)| ≤ e) (ht : 0 ≤ εt) (he : 5 * εf + 4 * εt ≤ e)
    (hε : ∀ i < n, |v' (i + 1) - f (i + 1) (v' i) (v' (i + 2))| ≤ if (i + 1 + p) % 2 = 1 then εf else εt)
    (hi : i ≤ n + 1) : |v' i - v i| ≤ e + εt := by
  have le i : e ≤ if (i + p) % 2 = 1 then e else e + εt := by split_ifs <;> linarith only [ht]
  refine (h.error_le' hv (E := fun i => if (i + p) % 2 = 1 then e else e + εt) (h0.trans (le _)) (h1.trans (le _))
    (fun i hi => ⟨((abs_nonneg _).trans h0).trans (le _), ?_⟩) hi).trans (by split_ifs <;> linarith only [ht])
  --> hi✝ : i✝ ≤ n + 1;  hi : i < n
  --> ⊢ |v' (i + 1) - f (i + 1) (v' i) (v' (i + 2))| + (if (i + 1 + p) % 2 = 1 then 4 / 5 else 1) * max (if (i + p) % 2 = 1 then e else e + εt) (if (i + 2 + p) % 2 = 1 then e else e + εt) ≤ if (i + 1 + p) % 2 = 1 then e else e + εt
  grw [hε i hi, add_right_comm i 2, Nat.add_mod_right, max_self]
  --> ⊢ ((if (i + 1 + p) % 2 = 1 then εf else εt) + … * if (i + p) % 2 = 1 then e else e + εt) ≤ …
  split_ifs <;> first | omega | linarith only [he]

/-- The maximum principle. -/
theorem abs_sub_le (h : Contracts p n f) (hv : Solves n f v) (hv' : Solves n f v') (h0 : |v 0 - v' 0| ≤ e)
    (h1 : |v (n + 1) - v' (n + 1)| ≤ e) (hi : i ≤ n + 1) : |v i - v' i| ≤ e :=
  add_zero e ▸ h.error_le hv' (εf := 0) h0 h1 le_rfl (by linarith only [(abs_nonneg _).trans h0])
    (fun i hi => by simp [hv i hi]) hi

end Contracts

/-! ## Tracks -/

/-- So `hw.contracts.error_le (hw.isTrack y x)`, `hw.contracts.family_mem`, … apply to `trk`. -/
theorem Shape.contracts (hw : Shape p w) : Contracts p w.length fun i => (nth w i).map := by
  intro i hi a b a' b' e ha hb
  --> i : ℕ;  hi : i < List.length w;  a b a' b' e : ℝ;  ha : |a - a'| ≤ e;  hb : |b - b'| ≤ e
  --> ⊢ |(fun i => (nth w i).map) (i + 1) a b - (fun i => (nth w i).map) (i + 1) a' b'| ≤ (if (i + 1 + p) % 2 = 1 then 4 / 5 else 1) * e
  refine (Letter.abs_map_sub_le _ ha hb).trans (mul_le_mul_of_nonneg_right ?_ ((abs_nonneg _).trans ha))
  --> ⊢ (if (nth w (i + 1)).isFlight = true then 4 / 5 / (nth w (i + 1)).size else 1) ≤ if (i + 1 + p) % 2 = 1 then 4 / 5 else 1
  simp only [hw.isFlight_iff i.succ_pos hi]
  --> ⊢ (if (i.succ + p) % 2 = 1 then 4 / 5 / (nth w (i + 1)).size else 1) ≤ if (i + 1 + p) % 2 = 1 then 4 / 5 else 1
  split_ifs
  --> h✝ : (i.succ + p) % 2 = 1  ⊢ 4 / 5 / (nth w (i + 1)).size ≤ 4 / 5
  exacts [div_le_self (by norm_num) (Letter.one_le_size _), le_rfl]

namespace IsTrack

theorem congr (h : IsTrack w v) (e : ∀ i ≤ w.length + 1, v' i = v i) : IsTrack w v' := fun i hi => by
  --> ⊢ v' (i + 1) = (nth w (i + 1)).map (v' i) (v' (i + 2))
  rw [e, e, e, h i hi] <;> omega

protected theorem neg (h : IsTrack w v) : IsTrack (negW w) (-v) := fun i hi => by simp [h i (by simpa using hi)]

protected theorem reverse (h : IsTrack w v) : IsTrack w.reverse fun i => v (w.length + 1 - i) := fun i hi => by
  --> ⊢ (fun i => v (List.length w + 1 - i)) (i + 1) = (nth (List.reverse w) (i + 1)).map ((fun i => v (List.length w + 1 - i)) i) ((fun i => v (List.length w + 1 - i)) (i + 2))
  obtain ⟨j, hj⟩ := Nat.exists_eq_add_of_lt (hi.trans_eq List.length_reverse)
  --> j : ℕ;  hj : List.length w = i + j + 1
  rw [nth_reverse (j := j + 1) (by omega), Letter.map_comm]
  --> ⊢ … = (nth w (j + 1)).map … ((fun i => v (List.length w + 1 - i)) i)
  dsimp only
  --> ⊢ v (List.length w + 1 - (i + 1)) = (nth w (j + 1)).map (v (List.length w + 1 - (i + 2))) (v (List.length w + 1 - i))
  convert h j (by omega) using 3 <;> omega

protected theorem take (h : IsTrack w v) (k : ℕ) : IsTrack (w.take k) v := fun i hi => by
  --> ⊢ v (i + 1) = (nth (List.take k w) (i + 1)).map (v i) (v (i + 2))
  rw [List.length_take, lt_min_iff] at hi
  --> hi : i < k ∧ i < List.length w
  rw [nth_take hi.1, h i hi.2]

protected theorem drop (h : IsTrack w v) (k : ℕ) : IsTrack (w.drop k) fun i => v (k + i) := fun i hi => by
  --> ⊢ (fun i => v (k + i)) (i + 1) = (nth (List.drop k w) (i + 1)).map ((fun i => v (k + i)) i) ((fun i => v (k + i)) (i + 2))
  rw [nth_drop i.succ_pos]
  --> ⊢ (fun i => v (k + i)) (i + 1) = (nth w (k + i.succ)).map ((fun i => v (k + i)) i) ((fun i => v (k + i)) (i + 2))
  exact h (k + i) (by rw [List.length_drop] at hi; /-> hi : i < List.length w - k  ⊢ k + i < List.length w -/ omega)

protected theorem subW (h : IsTrack w v) (a c : ℕ) : IsTrack (subW w a c) fun i => v (a + i) := (h.take _).drop a

theorem turn_eq (h : IsTrack w v) {τ : ℤ} (e : nth w (i + 1) = .turn τ) :
    v (i + 1) = τ * Real.pi / 8 + (v i + v (i + 2)) / 2 := by
  rw [h i (lt_length_of_nth (e.trans_ne nofun)), e]; /-> ⊢ (Letter.turn τ).map (v i) (v (i + 2)) = ↑τ * Real.pi / 8 + (v i + v (i + 2)) / 2 -/ rfl

theorem flight_eq (h : IsTrack w v) (e : (nth w (i + 1)).isFlight) :
    v (i + 1) = (nth w (i + 1)).map (v i) (v (i + 2)) := h i (lt_length_of_nth fun c => by rw [c] at e; /-> e : Letter.stop.isFlight = true  ⊢ False -/ cases e)

theorem across_eq (h : IsTrack w v) (e : (nth w (i + 1)).isFlight) :
    (nth w (i + 1)).across (v (i + 1)) = r * (Real.sin (v i) + Real.sin (v (i + 2))) := by
  rw [h.flight_eq e, Letter.across_map e]

theorem along_ge (h : IsTrack w v) (e : (nth w (i + 1)).isFlight) :
    1 / 5 + 2 * |bb (v i)| + 2 * |bb (v (i + 2))| ≤ (nth w (i + 1)).along (v (i + 1)) :=
  h.flight_eq e ▸ Letter.along_map_ge e _ _

/-- Two tracks that agree at the positions `k` and `k + 1` glue. -/
theorem append (h : IsTrack w v) (h' : IsTrack w' v') (e0 : v w.length = v' 0) (e1 : v (w.length + 1) = v' 1) :
    IsTrack (w ++ w') fun i => if i ≤ w.length then v i else v' (i - w.length) := fun i hi => by
  --> ⊢ (fun i => if i ≤ List.length w then v i else v' (i - List.length w)) (i + 1) = (nth (w ++ w') (i + 1)).map ((fun i => if i ≤ List.length w then v i else v' (i - List.length w)) i) ((fun i => if i ≤ List.length w then v i else v' (i - List.length w)) (i + 2))
  have a {i} (hi : i ≤ w.length + 1) : (if i ≤ w.length then v i else v' (i - w.length)) = v i :=
    ite_eq_left_iff.2 fun c => by rw [show i = w.length + 1 by omega, e1, Nat.add_sub_cancel_left]
  have b j : (if w.length + j ≤ w.length then v (w.length + j) else v' (w.length + j - w.length)) = v' j := by
    cases j <;> simp [e0]
  dsimp only
  --> ⊢ (if i + 1 ≤ List.length w then v (i + 1) else v' (i + 1 - List.length w)) = (nth (w ++ w') (i + 1)).map (if i ≤ List.length w then v i else v' (i - List.length w)) (if i + 2 ≤ List.length w then v (i + 2) else v' (i + 2 - List.length w))
  rcases lt_or_ge i w.length with c | c
  --> c : i < List.length w
  · rw [a, a, a, nth_append_left c, h i c] <;> omega
  --> c : List.length w ≤ i
  obtain ⟨j, rfl⟩ := Nat.exists_eq_add_of_le c
  --> j : ℕ;  hi : List.length w + j < List.length (w ++ w');  c : List.length w ≤ List.length w + j
  --> ⊢ (if List.length w + j + 1 ≤ List.length w then v (List.length w + j + 1) else v' (List.length w + j + 1 - List.length w)) = (nth (w ++ w') (List.length w + j + 1)).map (if List.length w + j ≤ List.length w then v (List.length w + j) else v' (List.length w + j - List.length w)) (if List.length w + j + 2 ≤ List.length w then v (List.length w + j + 2) else v' (List.length w + j + 2 - List.length w))
  rw [add_assoc, add_assoc, b, b, b, nth_append_right j.succ_pos, h' j (by simpa using hi)]

end IsTrack

namespace Shape

theorem trk_spec (hw : Shape p w) (y x : ℝ) :
    IsTrack w (trk w y x) ∧ trk w y x 0 = y ∧ ∀ i, w.length < i → trk w y x i = x :=
  Classical.epsilon_spec (hw.contracts.exists_solves y x)

theorem isTrack (hw : Shape p w) (y x : ℝ) : IsTrack w (trk w y x) := (hw.trk_spec y x).1

theorem trk_zero (hw : Shape p w) : trk w y x 0 = y := (hw.trk_spec y x).2.1

theorem trk_of_lt (hw : Shape p w) (h : w.length < i) : trk w y x i = x := (hw.trk_spec y x).2.2 i h

theorem trk_last (hw : Shape p w) : trk w y x (w.length + 1) = x := hw.trk_of_lt (Nat.lt_succ_self _)

/-- Uniqueness. -/
theorem trk_eq (hw : Shape p w) (hv : IsTrack w v) (hi : i ≤ w.length + 1) : trk w (v 0) (v (w.length + 1)) i = v i :=
  hw.contracts.unique (hw.isTrack _ _) hv hw.trk_zero hw.trk_last hi

theorem abs_trk_sub_le (hw : Shape p w) (hy : |y - y'| ≤ e) (hx : |x - x'| ≤ e) (i : ℕ) :
    |trk w y x i - trk w y' x' i| ≤ e := by
  rcases lt_or_ge w.length i with c | c
  --> c : List.length w < i
  · rwa [hw.trk_of_lt c, hw.trk_of_lt c]
  --> c : i ≤ List.length w
  exact hw.contracts.abs_sub_le (hw.isTrack _ _) (hw.isTrack _ _) (by rwa [hw.trk_zero, hw.trk_zero])
    (by rwa [hw.trk_last, hw.trk_last]) (by omega)

theorem lipschitz_trk (hw : Shape p w) (i : ℕ) : LipschitzWith 1 fun z : ℝ × ℝ => trk w z.1 z.2 i :=
  .mk_one fun _ _ => hw.abs_trk_sub_le (le_max_left _ _) (le_max_right _ _) i

theorem continuous_trk (hw : Shape p w) {Z : Type*} [TopologicalSpace Z] {Y X : Z → ℝ} (hY : Continuous Y)
    (hX : Continuous X) (i : ℕ) : Continuous fun z => trk w (Y z) (X z) i := (hw.lipschitz_trk i).continuous.comp₂ hY hX

theorem trk_neg (hw : Shape p w) (y x : ℝ) : trk (negW w) (-y) (-x) = -trk w y x := by
  ext i
  --> i : ℕ  ⊢ trk (negW w) (-y) (-x) i = (-trk w y x) i
  rcases lt_or_ge w.length i with c | c
  --> c : List.length w < i
  · rw [Pi.neg_apply, hw.trk_of_lt c, hw.neg.trk_of_lt (by simpa)]
  --> c : i ≤ List.length w
  simpa [hw.trk_zero, hw.trk_last] using hw.neg.trk_eq (hw.isTrack y x).neg (i := i) (by rw [length_negW]; /-> ⊢ i ≤ List.length w + 1 -/ omega)

theorem trk_reverse (hw : Shape p w) (h : i + j = w.length + 1) : trk w.reverse x y i = trk w y x j := by
  have := hw.reverse.trk_eq (hw.isTrack y x).reverse (i := i) (by rw [List.length_reverse]; omega)
  --> this : trk (List.reverse w) (trk w y x (List.length w + 1 - 0)) (trk w y x (List.length w + 1 - ((List.reverse w).length + 1))) i = trk w y x (List.length w + 1 - i)
  rwa [List.length_reverse, Nat.sub_self, Nat.sub_zero, hw.trk_zero, hw.trk_last, ← h, Nat.add_sub_cancel_left] at this

theorem trk_subW (hw : Shape p w) (hv : IsTrack w v) (a c i : ℕ)
    (H : a < c ∧ c ≤ w.length + 1 ∧ a + i ≤ c := by omega) : trk (subW w a c) (v a) (v c) i = v (a + i) := by
  have e := length_subW H.1 H.2.1
  --> e : a + List.length (subW w a c) + 1 = c
  simpa only [← add_assoc, e, add_zero] using (hw.subW a c).trk_eq (hv.subW a c) (i := i) (by omega)

theorem trk_take (hw : Shape p w) (hi : i ≤ k + 1) : trk (w.take k) y (trk w y x (k + 1)) i = trk w y x i := by
  rcases le_total k w.length with c | c
  --> c : k ≤ List.length w
  · simpa only [subW_zero, hw.trk_zero, zero_add] using hw.trk_subW (hw.isTrack y x) 0 (k + 1) i
  --> c : List.length w ≤ k
  · rw [List.take_of_length_le c, hw.trk_of_lt (Nat.lt_succ_of_le c)]

theorem trk_drop (hw : Shape p w) (hk : k ≤ w.length) (i : ℕ) :
    trk (w.drop k) (trk w y x k) x i = trk w y x (k + i) := by
  rcases le_or_gt (k + i) w.length with c | c
  --> c : k + i ≤ List.length w
  · simpa only [subW_length, hw.trk_last] using hw.trk_subW (hw.isTrack y x) k (w.length + 1) i
  --> c : List.length w < k + i
  · rw [hw.trk_of_lt c, (hw.drop k).trk_of_lt (by rw [List.length_drop]; /-> ⊢ List.length w - k < i -/ omega)]

theorem trk_cons (hw : Shape p (l :: w)) (i : ℕ) : trk w (trk (l :: w) y x 1) x i = trk (l :: w) y x (i + 1) :=
  add_comm 1 i ▸ hw.trk_drop (k := 1) (Nat.succ_pos _) i

theorem trk_append_left (hw : Shape p (w ++ w')) (hi : i ≤ w.length + 1) :
    trk w y (trk (w ++ w') y x (w.length + 1)) i = trk (w ++ w') y x i := by
  rw [← hw.trk_take hi, List.take_left]

theorem trk_append_right (hw : Shape p (w ++ w')) (i : ℕ) :
    trk w' (trk (w ++ w') y x w.length) x i = trk (w ++ w') y x (w.length + i) := by
  rw [← hw.trk_drop (by simp), List.drop_left]

/-- The track of `w` passes through `y'` at `a` and `x'` at `k + 1` if a prefix and an overlapping suffix say so. -/
theorem trk_glue (hw : Shape p w) (ha : a ≤ k) (hk : k ≤ w.length) :
    trk (w.take k) y x' a = y' ∧ trk (w.drop a) y' x (k + 1 - a) = x' ↔
      trk w y x a = y' ∧ trk w y x (k + 1) = x' := by
  constructor
  swap
  --> ⊢ … → trk (List.take k w) y x' a = y' ∧ trk (List.drop a w) y' x (k + 1 - a) = x'
  · rintro ⟨rfl, rfl⟩
    --> ⊢ trk (List.take k w) y (trk w y x (k + 1)) a = trk w y x a ∧ trk (List.drop a w) (trk w y x a) x (k + 1 - a) = trk w y x (k + 1)
    exact ⟨hw.trk_take (by omega), by rw [hw.trk_drop (by omega), Nat.add_sub_cancel' (by omega)]⟩
  --> ⊢ trk (List.take k w) y x' a = y' ∧ trk (List.drop a w) y' x (k + 1 - a) = x' → trk w y x a = y' ∧ trk w y x (k + 1) = x'
  rintro ⟨e0, e1⟩
  --> e0 : trk (List.take k w) y x' a = y';  e1 : trk (List.drop a w) y' x (k + 1 - a) = x'
  have h0 := hw.take k
  --> h0 : Shape p (List.take k w)
  have h1 := hw.drop a
  --> h1 : Shape (p + a) (List.drop a w)
  have l0 := List.length_take_of_le hk
  --> l0 : (List.take k w).length = k
  have l1 := List.length_drop (i := a) (l := w)
  --> l1 : (List.drop a w).length = List.length w - a
  have mid j (hj : a + j ≤ k + 1) : trk (w.take k) y x' (a + j) = trk (w.drop a) y' x j := by
    have s := h1.trk_subW (h1.isTrack y' x) 0 (k + 1 - a) j
    --> s : trk (subW (List.drop a w) 0 (k + 1 - a)) (trk (List.drop a w) y' x 0) (trk (List.drop a w) y' x (k + 1 - a)) j = trk (List.drop a w) y' x (0 + j)
    rw [h1.trk_zero, e1, zero_add] at s
    --> s : trk (subW (List.drop a w) 0 (k + 1 - a)) y' x' j = trk (List.drop a w) y' x j
    rw [← s, ← h0.trk_subW (h0.isTrack y x') a (k + 1) j, e0, h0.trk_of_lt (by omega), ← subW_zero, ← subW_length,
      subW_subW, subW_subW, zero_add, zero_add, add_zero, Nat.add_sub_cancel'] <;> omega
  obtain ⟨u, u0, u1⟩ : ∃ u : ℕ → ℝ, (∀ i ≤ k + 1, u i = trk (w.take k) y x' i) ∧ ∀ j, u (a + j) = trk (w.drop a) y' x j :=
    ⟨fun i => if i < a then trk (w.take k) y x' i else trk (w.drop a) y' x (i - a),
      fun i hi => ite_eq_left_iff.2 fun c => by rw [← mid, Nat.add_sub_cancel'] <;> omega, by simp⟩
  have hu : IsTrack w u := fun i hi => by
    --> i : ℕ;  hi : i < List.length w  ⊢ u (i + 1) = (nth w (i + 1)).map (u i) (u (i + 2))
    rcases lt_or_ge i k with c | c
    --> c : i < k
    · rw [u0, u0, u0, h0.isTrack y x' i, nth_take c] <;> omega
    --> c : k ≤ i
    obtain ⟨j, rfl⟩ := Nat.exists_eq_add_of_le (ha.trans c)
    --> j : ℕ;  hi : a + j < List.length w;  c : k ≤ a + j
    --> ⊢ u (a + j + 1) = (nth w (a + j + 1)).map (u (a + j)) (u (a + j + 2))
    rw [add_assoc, add_assoc, u1, u1, u1, h1.isTrack y' x j (by omega), nth_drop j.succ_pos]
  have e i (hi : i ≤ k + 1) : trk w y x i = trk (w.take k) y x' i := by
    rw [← u0 i hi, ← hw.trk_eq hu, u0 0, h0.trk_zero, show w.length + 1 = a + ((w.drop a).length + 1) by omega, u1,
      h1.trk_last] <;> omega
  exact ⟨(e a (by omega)).trans e0, (e _ le_rfl).trans (h0.trk_of_lt (by omega))⟩

/-- So all of `L.Found.Det` applies: `(hw.tame hv 0 n).D_pos`, `.F_nonneg`, `.F_right_le`, … -/
theorem tame (hw : Shape p w) (hv : IsTrack w v) (i n : ℕ) (H : n = 0 ∨ 2 * (i + n) + p ≤ w.length + 1 := by omega) :
    Tame (ellAt p w v) (bAt p v) i n := fun k h0 h1 => by
  --> ⊢ |bAt p v k| ≤ 1 / 5 ∧ |bAt p v (k + 1)| ≤ 1 / 5 ∧ 1 / 5 + |bAt p v k| + |bAt p v (k + 1)| ≤ dg (ellAt p w v) (bAt p v) k
  have := hv.along_ge (hw.isFlight (2 * k + p + 1))
  --> this : 1 / 5 + 2 * |bb (v (2 * k + p))| + 2 * |bb (v (2 * k + p + 2))| ≤ (nth w (2 * k + p + 1)).along (v (2 * k + p + 1))
  simp only [dg, ellAt, bAt_eq, show 2 * (k + 1) + p = 2 * k + p + 2 by omega]
  --> ⊢ |bb (v (2 * k + p))| ≤ 1 / 5 ∧ |bb (v (2 * k + p + 2))| ≤ 1 / 5 ∧ 1 / 5 + |bb (v (2 * k + p))| + |bb (v (2 * k + p + 2))| ≤ (nth w (2 * k + p + 1)).along (v (2 * k + p + 1)) - bb (v (2 * k + p)) - bb (v (2 * k + p + 2))
  exact ⟨abs_bb_le _, abs_bb_le _, by
    --> ⊢ 1 / 5 + |bb (v (2 * k + p))| + |bb (v (2 * k + p + 2))| ≤ (nth w (2 * k + p + 1)).along (v (2 * k + p + 1)) - bb (v (2 * k + p)) - bb (v (2 * k + p + 2))
    linarith only [this, le_abs_self (bb (v (2 * k + p))), le_abs_self (bb (v (2 * k + p + 2)))]⟩

end Shape
end L
end
end

section -- L.Track.Kernel
/-! # Kernels of cores: pivot recursion, bounds, symmetries, continuity.

On an open core of length `n`, perturbations of the pins `y`, `x` move the flights next to them by
`δ (v 2) = slp δy + trnR δx` and `δ (v (n - 1)) = trn δy + slpR δx`. -/

set_option autoImplicit false
set_option maxHeartbeats 100000

noncomputable section
namespace L
open Finset

def trn (w : Word) (y x : ℝ) : ℝ := (∏ k ∈ range (w.length / 2), bAt 1 (trk w y x) k) / coreDet w y x

def trnR (w : Word) (y x : ℝ) : ℝ := trn w.reverse x y

def slpR (w : Word) (y x : ℝ) : ℝ := slp w.reverse x y

/-- The kernel `K` of the sub-core between the positions `a` and `c` of the track `v`. -/
def seg (K : Word → ℝ → ℝ → ℝ) (w : Word) (v : ℕ → ℝ) (a c : ℕ) : ℝ := K (subW w a c) (v a) (v c)

/-- The pivot of the flight `m`, if the flights before and after it have the slopes `s` and `t`.
The slope is `0` at an open pin, and `-1` beyond a closed pin. -/
def pvt (w : Word) (v : ℕ → ℝ) (m : ℕ) (s t : ℝ) : ℝ :=
  (nth w m).along (v m) - bb (v (m - 1)) * (1 + s) - bb (v (m + 1)) * (1 + t)

/-- `a < c` are flights of the track `v`, or open pins. -/
structure Seg (w : Word) (v : ℕ → ℝ) (a c : ℕ) : Prop where
  shape : Shape (a + 1) w
  track : IsTrack w v
  idx : a < c ∧ c ≤ w.length + 1 ∧ a % 2 = c % 2

variable {p n a c m : ℕ} {v : ℕ → ℝ} {w : Word} {l : Letter} {y x s t : ℝ} {K : Word → ℝ → ℝ → ℝ}

theorem Shape.seg (hw : Shape p w) (hv : IsTrack w v) (a c : ℕ)
    (H : a < c ∧ c ≤ w.length + 1 ∧ (a + p) % 2 = 1 ∧ (c + p) % 2 = 1 := by omega) : Seg w v a c :=
  ⟨hw.cast _, hv, by omega⟩

theorem Seg.move (h : Seg w v a c) (i j : ℕ) (H : a < c ∧ c ≤ w.length + 1 ∧ a % 2 = c % 2 →
    i < j ∧ j ≤ w.length + 1 ∧ (i + (a + 1)) % 2 = 1 ∧ (j + (a + 1)) % 2 = 1 := by omega) : Seg w v i j :=
  h.shape.seg h.track i j (H h.idx)

theorem Seg.isCore (h : Seg w v a c) : IsCore (subW w a c) := have := h.idx; h.shape.isCore_subW a c

theorem Seg.trk (h : Seg w v a c) (i : ℕ) (H : a + i ≤ c) : trk (subW w a c) (v a) (v c) i = v (a + i) :=
  h.shape.trk_subW h.track a c i ⟨h.idx.1, h.idx.2.1, H⟩

theorem IsCore.seg (h : IsCore w) (y x : ℝ) : Seg w (trk w y x) 0 (w.length + 1) :=
  have := h.odd; h.shape.seg (h.shape.isTrack y x) _ _

theorem Shape.seg_drop (hw : Shape p w) : L.seg K w (trk w y x) a (w.length + 1) = K (w.drop a) (trk w y x a) x := by
  rw [L.seg, subW_length, hw.trk_last]

theorem Shape.seg_tail (hw : Shape p w) : L.seg K w (trk w y x) 1 (w.length + 1) = K w.tail (trk w y x 1) x := by
  rw [hw.seg_drop, List.drop_one]

theorem Shape.seg_take (hw : Shape p w) : L.seg K w (trk w y x) 0 (n + 1) = K (w.take n) y (trk w y x (n + 1)) := by
  rw [L.seg, subW_zero, hw.trk_zero]

theorem Shape.seg_all (hw : Shape p w) : L.seg K w (trk w y x) 0 (w.length + 1) = K w y x := by
  rw [hw.seg_drop, hw.trk_zero]; /-> ⊢ K (List.drop 0 w) y x = K w y x -/ rfl

theorem IsTrack.pvt_ge (hv : IsTrack w v) (e : (nth w m).isFlight) (s t : ℝ) :
    1 / 5 + |bb (v (m - 1))| * (2 - |1 + s|) + |bb (v (m + 1))| * (2 - |1 + t|) ≤ pvt w v m s t := by
  rcases m with _ | m
  --> e : (nth w 0).isFlight = true
  --> ⊢ 1 / 5 + |bb (v (0 - 1))| * (2 - |1 + s|) + |bb (v (0 + 1))| * (2 - |1 + t|) ≤ pvt w v 0 s t
  · cases e
  --> e : (nth w (m + 1)).isFlight = true
  --> ⊢ 1 / 5 + |bb (v (m + 1 - 1))| * (2 - |1 + s|) + |bb (v (m + 1 + 1))| * (2 - |1 + t|) ≤ pvt w v (m + 1) s t
  have h a b : a * b ≤ |a| * |b| := (le_abs_self _).trans_eq (abs_mul (a : ℝ) b)
  rw [pvt, Nat.add_sub_cancel]
  --> ⊢ 1 / 5 + |bb (v m)| * (2 - |1 + s|) + … ≤ (nth w (m + 1)).along (v (m + 1)) - bb (v m) * (1 + s) - bb (v (m + 1 + 1)) * (1 + t)
  linarith only [hv.along_ge e, h (bb (v m)) (1 + s), h (bb (v (m + 2))) (1 + t)]

theorem le_two_sub_abs (h : |s| + t ≤ 1) : t ≤ 2 - |1 + s| := by linarith only [h, abs_add_le 1 s, abs_one (α := ℝ)]

theorem IsTrack.pvt_ge' (hv : IsTrack w v) (e : (nth w m).isFlight) (hs : |s| ≤ 1) (ht : |t| ≤ 1) :
    1 / 5 ≤ pvt w v m s t := by
  grw [← hv.pvt_ge e, ← le_two_sub_abs (t := 0) (by simpa), ← le_two_sub_abs (t := 0) (by simpa)]
  --> ⊢ 1 / 5 ≤ 1 / 5 + |bb (v (m - 1))| * 0 + |bb (v (m + 1))| * 0
  simp

/-! ## Symmetries -/

theorem IsCore.coreDet_pos (h : IsCore w) (y x : ℝ) : 0 < coreDet w y x :=
  (h.shape.tame (h.shape.isTrack y x) _ _).D_pos

theorem Shape.ellAt_reverse (hw : Shape p w) (h : 2 * (a + c + n) + 1 = w.length) :
    ellAt n w.reverse (trk w.reverse x y) a = ellAt n w (trk w y x) c :=
  congrArg₂ Letter.along (nth_reverse (by omega)) (hw.trk_reverse (by omega))

theorem Shape.bAt_reverse (hw : Shape p w) (h : 2 * (a + c + n) = w.length + 1) :
    bAt n (trk w.reverse x y) a = bAt n (trk w y x) c := congrArg bb (hw.trk_reverse (by omega))

theorem IsCore.D_rev (h : IsCore w) (e : a + c + n = w.length / 2) :
    D (ellAt 1 w.reverse (trk w.reverse x y)) (bAt 1 (trk w.reverse x y)) a n =
      D (ellAt 1 w (trk w y x)) (bAt 1 (trk w y x)) c n :=
  have := h.odd
  D_reverse (fun _ _ _ _ _ => h.1.ellAt_reverse (by omega)) fun _ _ _ _ _ => h.1.bAt_reverse (by omega)

theorem IsCore.coreDet_reverse (h : IsCore w) : coreDet w.reverse x y = coreDet w y x := by
  rw [coreDet, List.length_reverse]; /-> ⊢ D (ellAt 1 (List.reverse w) (trk (List.reverse w) x y)) (bAt 1 (trk (List.reverse w) x y)) 0 (List.length w / 2) = coreDet w y x -/ exact h.D_rev (zero_add _)

theorem IsCore.trnR_eq (h : IsCore w) :
    trnR w y x = (∏ k ∈ range (w.length / 2), bAt 1 (trk w y x) (k + 1)) / coreDet w y x := by
  have := h.odd
  --> this : List.length w % 2 = 1
  rw [trnR, trn, h.coreDet_reverse, List.length_reverse, ← prod_range_reflect]
  --> ⊢ (∏ j ∈ range (List.length w / 2), bAt 1 (trk (List.reverse w) x y) (List.length w / 2 - 1 - j)) / coreDet w y x = …
  exact congrArg (· / _) (prod_congr rfl fun k hk => h.1.bAt_reverse (by rw [mem_range] at hk; /-> k : ℕ;  hk : k < List.length w / 2  ⊢ 2 * (List.length w / 2 - 1 - k + (k + 1) + 1) = List.length w + 1 -/ omega))

theorem IsCore.rho_eq_trn (h : IsCore w) (y x : ℝ) : rho w y x = bb (trk w y x w.length) * trn w y x := by
  rw [rho, prod_range_succ_comm, mul_div_assoc, bAt_eq, show 2 * (w.length / 2) + 1 = w.length by have := h.2; omega, trn]

theorem IsCore.rho_eq_trnR (h : IsCore w) (y x : ℝ) : rho w y x = bb (trk w y x 1) * trnR w y x := by
  rw [h.trnR_eq, rho, prod_range_succ', mul_comm, mul_div_assoc]; /-> ⊢ bAt 1 (trk w y x) 0 * ((∏ k ∈ range (List.length w / 2), bAt 1 (trk w y x) (k + 1)) / coreDet w y x) = bb (trk w y x 1) * ((∏ k ∈ range (List.length w / 2), bAt 1 (trk w y x) (k + 1)) / coreDet w y x) -/ rfl

theorem IsCore.qq_eq (h : IsCore w) (y x : ℝ) : qq w y x = trn w y x * trnR w y x := by
  rw [h.trnR_eq, trn, div_mul_div_comm, ← prod_mul_distrib, qq, sq]

theorem IsCore.rho_reverse (h : IsCore w) (y x : ℝ) : rho w.reverse x y = rho w y x := by
  rw [h.reverse.rho_eq_trn, h.rho_eq_trnR, List.length_reverse, h.1.trk_reverse rfl, trnR]

theorem IsCore.qq_reverse (h : IsCore w) (y x : ℝ) : qq w.reverse x y = qq w y x := by
  rw [h.reverse.qq_eq, h.qq_eq, trnR, List.reverse_reverse, mul_comm, trnR]

namespace Shape

theorem ellAt_neg (hw : Shape p w) : ellAt n (negW w) (trk (negW w) (-y) (-x)) = ellAt n w (trk w y x) := by
  ext; /-> ⊢ ellAt n (negW w) (trk (negW w) (-y) (-x)) x✝ = ellAt n w (trk w y x) x✝ -/ simp [ellAt, hw.trk_neg]

theorem bAt_neg (hw : Shape p w) : bAt n (trk (negW w) (-y) (-x)) = bAt n (trk w y x) := by
  ext; /-> ⊢ bAt n (trk (negW w) (-y) (-x)) x✝ = bAt n (trk w y x) x✝ -/ simp [bAt, hw.trk_neg]

theorem rho_neg (hw : Shape p w) : rho (negW w) (-y) (-x) = rho w y x := by
  simp only [rho, coreDet, hw.ellAt_neg, hw.bAt_neg, length_negW]

theorem qq_neg (hw : Shape p w) : qq (negW w) (-y) (-x) = qq w y x := by
  simp only [qq, coreDet, hw.ellAt_neg, hw.bAt_neg, length_negW]

theorem slp_neg (hw : Shape p w) : slp (negW w) (-y) (-x) = slp w y x := by
  simp only [slp, coreDet, hw.ellAt_neg, hw.bAt_neg, length_negW]

theorem trn_neg (hw : Shape p w) : trn (negW w) (-y) (-x) = trn w y x := by
  simp only [trn, coreDet, hw.ellAt_neg, hw.bAt_neg, length_negW]

theorem jac_neg (hw : Shape p w) : jac (negW w) (-y) (-x) = jac w y x := by
  simp only [jac, hw.ellAt_neg, hw.bAt_neg, length_negW]

theorem dens_neg (hw : Shape p w) : dens (negW w) (-y) (-x) = dens w y x := by
  simp only [dens, hw.jac_neg, hw.ellAt_neg, hw.bAt_neg, length_negW]

theorem closedMom_neg (hw : Shape p w) : closedMom (negW w) (-y) (-x) = closedMom w y x := by
  ext
  --> ⊢ closedMom (negW w) (-y) (-x) x✝ = closedMom w y x x✝
  simp only [closedMom, hw.ellAt_neg, hw.bAt_neg]
  rw [hw.trk_neg, Pi.neg_apply, ← negW_tail, hw.tail.slp_neg]

theorem jac_reverse (hw : Shape 0 w) (odd : w.length % 2 = 1) : jac w.reverse x y = jac w y x := by
  simp only [jac, List.length_reverse]
  rw [← prod_range_reflect]
  exact congrArg₂ (4 * · / ·) (prod_congr rfl fun k hk => hw.bAt_reverse (by rw [mem_range] at hk; /-> k : ℕ;  hk : k < (List.length w + 1) / 2 + 1  ⊢ 2 * ((List.length w + 1) / 2 + 1 - 1 - k + k + 0) = List.length w + 1 -/ omega))
    (D_reverse (fun _ _ _ _ _ => hw.ellAt_reverse (by omega))
      fun _ _ _ _ _ => if_congr (by omega) rfl (hw.bAt_reverse (by omega)))

theorem dens_reverse (hw : Shape 0 w) (odd : w.length % 2 = 1) : dens w.reverse x y = dens w y x := by
  rw [dens, hw.jac_reverse odd, List.length_reverse]
  --> ⊢ jac w y x * F (ellAt 0 (List.reverse w) (trk (List.reverse w) x y)) (bAt 0 (trk (List.reverse w) x y)) 0 ((List.length w + 1) / 2) = dens w y x
  exact congrArg _ (F_reverse (fun _ _ _ _ _ => hw.ellAt_reverse (by omega)) fun _ _ _ _ _ => hw.bAt_reverse (by omega))

end Shape

/-! ## The recursion. `L.Track.Deriv` has the general splitting at any flight. -/

theorem D_left_div {ℓ b : ℕ → ℝ} (h : D ℓ b (m + 1) n ≠ 0) : D ℓ b m (n + 1) / D ℓ b (m + 1) n =
    dg ℓ b m - b (m + 1) * if n = 0 then 0 else b (m + 1) * D ℓ b (m + 1 + 1) (n - 1) / D ℓ b (m + 1) n := by
  rcases n with _ | n
  --> h : D ℓ b (m + 1) 0 ≠ 0
  --> ⊢ D ℓ b m (0 + 1) / D ℓ b (m + 1) 0 = dg ℓ b m - b (m + 1) * if 0 = 0 then 0 else b (m + 1) * D ℓ b (m + 1 + 1) (0 - 1) / D ℓ b (m + 1) 0
  · simp
  --> h : D ℓ b (m + 1) (n + 1) ≠ 0
  --> ⊢ D ℓ b m (n + 1 + 1) / D ℓ b (m + 1) (n + 1) = dg ℓ b m - b (m + 1) * if n + 1 = 0 then 0 else b (m + 1) * D ℓ b (m + 1 + 1) (n + 1 - 1) / D ℓ b (m + 1) (n + 1)
  rw [D_left, if_neg n.succ_ne_zero, Nat.add_sub_cancel]; /-> ⊢ (dg ℓ b m * D ℓ b (m + 1) (n + 1) - b (m + 1) ^ 2 * D ℓ b (m + 2) n) / D ℓ b (m + 1) (n + 1) = dg ℓ b m - b (m + 1) * (b (m + 1) * D ℓ b (m + 1 + 1) n / D ℓ b (m + 1) (n + 1)) -/ field

theorem D_right_div {ℓ b : ℕ → ℝ} (h : D ℓ b m n ≠ 0) : D ℓ b m (n + 1) / D ℓ b m n =
    dg ℓ b (m + n) - b (m + n) * if n = 0 then 0 else b (m + n) * D ℓ b m (n - 1) / D ℓ b m n := by
  rcases n with _ | n
  --> h : D ℓ b m 0 ≠ 0
  --> ⊢ D ℓ b m (0 + 1) / D ℓ b m 0 = dg ℓ b (m + 0) - b (m + 0) * if 0 = 0 then 0 else b (m + 0) * D ℓ b m (0 - 1) / D ℓ b m 0
  · simp
  --> h : D ℓ b m (n + 1) ≠ 0
  --> ⊢ D ℓ b m (n + 1 + 1) / D ℓ b m (n + 1) = dg ℓ b (m + (n + 1)) - b (m + (n + 1)) * if n + 1 = 0 then 0 else b (m + (n + 1)) * D ℓ b m (n + 1 - 1) / D ℓ b m (n + 1)
  rw [D_right, if_neg n.succ_ne_zero, Nat.add_sub_cancel, add_assoc]; /-> ⊢ (dg ℓ b (m + (n + 1)) * D ℓ b m (n + 1) - b (m + (n + 1)) ^ 2 * D ℓ b m n) / D ℓ b m (n + 1) = dg ℓ b (m + (n + 1)) - b (m + (n + 1)) * (b (m + (n + 1)) * D ℓ b m n / D ℓ b m (n + 1)) -/ field

namespace Seg

theorem rho_eq_trn (h : Seg w v a c) : seg rho w v a c = bb (v (c - 1)) * seg trn w v a c := by
  have e := length_subW h.idx.1 h.idx.2.1
  --> e : a + List.length (subW w a c) + 1 = c
  rw [seg, h.isCore.rho_eq_trn, h.trk _ (by omega), Nat.eq_sub_of_add_eq e, seg]

theorem rho_eq_trnR (h : Seg w v a c) : seg rho w v a c = bb (v (a + 1)) * seg trnR w v a c := by
  rw [seg, h.isCore.rho_eq_trnR, h.trk _ h.idx.1, seg]

theorem qq_eq (h : Seg w v a c) : seg qq w v a c = seg trn w v a c * seg trnR w v a c := h.isCore.qq_eq _ _

/-- The kernels in terms of any sequences `ℓ`, `b` whose window `i n` is the segment. -/
theorem eq_D (h : Seg w v a c) {ℓ b : ℕ → ℝ} (i : ℕ) (hn : c = a + 2 * n + 2)
    (hℓ : ∀ k j, a < j ∧ j < c ∧ j + 2 * i = a + 2 * k + 2 → ℓ k = (nth w j).along (v j))
    (hb : ∀ k j, a < j ∧ j < c ∧ j + 2 * i = a + 2 * k + 1 → b k = bb (v j)) : D ℓ b i n ≠ 0 ∧
    seg slp w v a c = (if n = 0 then 0 else b i * D ℓ b (i + 1) (n - 1) / D ℓ b i n) ∧
    seg slpR w v a c = (if n = 0 then 0 else b (i + n) * D ℓ b i (n - 1) / D ℓ b i n) ∧
    seg trn w v a c = (∏ k ∈ range n, b (i + k)) / D ℓ b i n ∧
    seg trnR w v a c = (∏ k ∈ range n, b (i + k + 1)) / D ℓ b i n := by
  have e := length_subW h.idx.1 h.idx.2.1
  --> e : a + List.length (subW w a c) + 1 = c
  have H := h.isCore
  --> H : IsCore (subW w a c)
  have el k (hk : k < n) : ellAt 1 (subW w a c) (L.trk (subW w a c) (v a) (v c)) k = ℓ (i + k) := by
    rw [ellAt, h.trk, nth_subW, hℓ] <;> omega
  have eb k (hk : k ≤ n) : bAt 1 (L.trk (subW w a c) (v a) (v c)) k = b (i + k) := by
    rw [bAt_eq, h.trk, hb] <;> omega
  unfold seg
  --> ⊢ D ℓ b i n ≠ 0 ∧ (slp (subW w a c) (v a) (v c) = …) ∧ (slpR (subW w a c) (v a) (v c) = …) ∧ trn (subW w a c) (v a) (v c) = … ∧ trnR (subW w a c) (v a) (v c) = …
  generalize subW w a c = u at *
  --> u : Word;  e : a + List.length u + 1 = c;  H : IsCore u
  --> el : ∀ k < n, ellAt 1 u (L.trk u (v a) (v c)) k = ℓ (i + k)
  --> eb : ∀ k ≤ n, bAt 1 (L.trk u (v a) (v c)) k = b (i + k)
  --> ⊢ D ℓ b i n ≠ 0 ∧ (slp u (v a) (v c) = …) ∧ (slpR u (v a) (v c) = …) ∧ trn u (v a) (v c) = … ∧ trnR u (v a) (v c) = …
  have en : u.length / 2 = n := by omega
  have eD j m (_ : j + m ≤ n) : D (ellAt 1 u (L.trk u (v a) (v c))) (bAt 1 (L.trk u (v a) (v c))) j m = D ℓ b (i + j) m :=
    D_congr (fun k _ => by rw [el, add_assoc]; omega) fun k _ => by rw [eb, add_assoc]; /-> j m : ℕ;  x✝¹ : j + m ≤ n;  k : ℕ;  x✝ : k ≤ m  ⊢ j + k ≤ n -/ omega
  have ec : coreDet u (v a) (v c) = D ℓ b i n := by rw [coreDet, en]; /-> ⊢ D (ellAt 1 u (L.trk u (v a) (v c))) (bAt 1 (L.trk u (v a) (v c))) 0 n = D ℓ b i n -/ exact eD 0 n (by omega)
  rw [slp, slpR, slp, trn, H.trnR_eq, H.coreDet_reverse, List.length_reverse, en, ec]
  refine ⟨ec ▸ (H.coreDet_pos _ _).ne', if_ctx_congr (by omega) (fun _ => rfl) fun _ => ?_,
    if_ctx_congr (by omega) (fun _ => rfl) fun _ => ?_, congrArg (· / _) (prod_congr rfl fun k hk => eb k (mem_range_le hk)),
    congrArg (· / _) (prod_congr rfl fun k hk => eb (k + 1) (mem_range.1 hk))⟩
  --> x✝ : ¬n = 0
  --> ⊢ bAt 1 (L.trk u (v a) (v c)) 0 * D (ellAt 1 u (L.trk u (v a) (v c))) (bAt 1 (L.trk u (v a) (v c))) 1 (n - 1) / D ℓ b i n = …
  · rw [eb, eD, add_zero] <;> omega
  --> x✝ : ¬n = 0
  --> ⊢ bAt 1 (L.trk (List.reverse u) (v c) (v a)) 0 * D (ellAt 1 (List.reverse u) (L.trk (List.reverse u) (v c) (v a))) (bAt 1 (L.trk (List.reverse u) (v c) (v a))) 1 (n - 1) / D ℓ b i n = …
  · rw [H.1.bAt_reverse (c := n), H.D_rev (c := 0), eb, eD, add_zero] <;> omega

theorem single (h : Seg w v a (a + 2)) : seg slp w v a (a + 2) = 0 ∧ seg slpR w v a (a + 2) = 0 ∧
    seg trn w v a (a + 2) = 1 ∧ seg trnR w v a (a + 2) = 1 ∧ seg qq w v a (a + 2) = 1 ∧
    seg rho w v a (a + 2) = bb (v (a + 1)) := by
  have := h.eq_D (n := 0) (ℓ := 0) (b := fun _ => bb (v (a + 1))) 0 rfl (by omega) fun _ _ _ => by congr 2; /-> x✝ : a < x✝¹ ∧ x✝¹ < a + 2 ∧ x✝¹ + 2 * 0 = a + 2 * x✝² + 1  ⊢ a + 1 = x✝¹ -/ omega
  simp [h.qq_eq, h.rho_eq_trnR, this.2]

/-- One more flight on the left. -/
theorem cons (h : Seg w v a c) (hc : a + 2 < c) :
    let P := pvt w v (a + 2) 0 (seg slp w v (a + 2) c)
    seg slp w v a c = bb (v (a + 1)) / P ∧
    seg slpR w v a c = seg slpR w v (a + 2) c + bb (v (a + 3)) / P * seg qq w v (a + 2) c ∧
    seg trn w v a c = bb (v (a + 1)) / P * seg trn w v (a + 2) c ∧
    seg trnR w v a c = bb (v (a + 3)) / P * seg trnR w v (a + 2) c ∧
    seg qq w v a c = bb (v (a + 1)) / P * (bb (v (a + 3)) / P) * seg qq w v (a + 2) c ∧
    seg rho w v a c = bb (v (a + 1)) / P * seg rho w v (a + 2) c := by
  have hi := h.idx
  --> hi : a < c ∧ c ≤ List.length w + 1 ∧ a % 2 = c % 2
  obtain ⟨n, hn⟩ : ∃ n, c = a + 2 + 2 * n + 2 := ⟨(c - a) / 2 - 2, by omega⟩
  obtain ⟨ℓ, hℓ⟩ : ∃ ℓ : ℕ → ℝ, ∀ k j, j = a + 2 * k + 2 → ℓ k = (nth w j).along (v j) :=
    ⟨fun k => (nth w (a + 2 * k + 2)).along (v (a + 2 * k + 2)), by simp⟩
  obtain ⟨b, hb⟩ : ∃ b : ℕ → ℝ, ∀ k j, j = a + 2 * k + 1 → b k = bb (v j) := ⟨fun k => bb (v (a + 2 * k + 1)), by simp⟩
  have h' := h.move (a + 2) c
  --> h' : Seg w v (a + 2) c
  obtain ⟨d0, e1, e2, e3, e4⟩ := h.eq_D (n := n + 1) 0 (by omega) (fun k j e => hℓ k j e.2.2) fun k j e => hb k j e.2.2
  --> d0 : D ℓ b 0 (n + 1) ≠ 0
  --> e1 : seg slp w v a c = if n + 1 = 0 then 0 else b 0 * D ℓ b (0 + 1) (n + 1 - 1) / D ℓ b 0 (n + 1)
  --> e2 : seg slpR w v a c = if n + 1 = 0 then 0 else b (0 + (n + 1)) * D ℓ b 0 (n + 1 - 1) / D ℓ b 0 (n + 1)
  --> e3 : seg trn w v a c = (∏ k ∈ range (n + 1), b (0 + k)) / D ℓ b 0 (n + 1)
  --> e4 : seg trnR w v a c = (∏ k ∈ range (n + 1), b (0 + k + 1)) / D ℓ b 0 (n + 1)
  obtain ⟨d1, f1, f2, f3, f4⟩ := h'.eq_D 1 hn (fun k j _ => hℓ k j (by omega)) fun k j _ => hb k j (by omega)
  --> d1 : D ℓ b 1 n ≠ 0
  --> f1 : seg slp w v (a + 2) c = if n = 0 then 0 else b 1 * D ℓ b (1 + 1) (n - 1) / D ℓ b 1 n
  --> f2 : seg slpR w v (a + 2) c = if n = 0 then 0 else b (1 + n) * D ℓ b 1 (n - 1) / D ℓ b 1 n
  --> f3 : seg trn w v (a + 2) c = (∏ k ∈ range n, b (1 + k)) / D ℓ b 1 n
  --> f4 : seg trnR w v (a + 2) c = (∏ k ∈ range n, b (1 + k + 1)) / D ℓ b 1 n
  have eP : pvt w v (a + 2) 0 (seg slp w v (a + 2) c) = D ℓ b 0 (n + 1) / D ℓ b 1 n := by
    rw [D_left_div d1, ← f1, dg, pvt, ← hℓ 0 _ rfl, ← hb 0 (a + 2 - 1) rfl, ← hb 1 _ rfl]; /-> ⊢ ℓ 0 - b 0 * (1 + 0) - b 1 * (1 + seg slp w v (a + 2) c) = ℓ 0 - b 0 - b (0 + 1) - b (0 + 1) * seg slp w v (a + 2) c -/ ring
  simp only [h.qq_eq, h'.qq_eq, h.rho_eq_trn, h'.rho_eq_trn, eP, e1, e2, e3, e4, f2, f3, f4, ← hb 0 (a + 1) rfl,
    ← hb 1 (a + 3) rfl, if_neg n.succ_ne_zero, Nat.add_sub_cancel, prod_range_succ', zero_add, add_comm 1]
  refine ⟨by field, ?_, by field, by field, by field, by field⟩
  --> ⊢ b (n + 1) * D ℓ b 0 n / D ℓ b 0 (n + 1) = (if n = 0 then 0 else b (n + 1) * D ℓ b 1 (n - 1) / D ℓ b 1 n) + b 1 / (D ℓ b 0 (n + 1) / D ℓ b 1 n) * ((∏ x ∈ range n, b (x + 1)) / D ℓ b 1 n * ((∏ x ∈ range n, b (x + 1 + 1)) / D ℓ b 1 n))
  rcases n with _ | n
  --> hn : c = a + 2 + 2 * 0 + 2;  d0 : D ℓ b 0 (0 + 1) ≠ 0
  --> e1 : seg slp w v a c = if 0 + 1 = 0 then 0 else b 0 * D ℓ b (0 + 1) (0 + 1 - 1) / D ℓ b 0 (0 + 1)
  --> e2 : seg slpR w v a c = if 0 + 1 = 0 then 0 else b (0 + (0 + 1)) * D ℓ b 0 (0 + 1 - 1) / D ℓ b 0 (0 + 1)
  --> e3 : seg trn w v a c = (∏ k ∈ range (0 + 1), b (0 + k)) / D ℓ b 0 (0 + 1)
  --> e4 : seg trnR w v a c = (∏ k ∈ range (0 + 1), b (0 + k + 1)) / D ℓ b 0 (0 + 1);  d1 : D ℓ b 1 0 ≠ 0
  --> f1 : seg slp w v (a + 2) c = if 0 = 0 then 0 else b 1 * D ℓ b (1 + 1) (0 - 1) / D ℓ b 1 0
  --> f2 : seg slpR w v (a + 2) c = if 0 = 0 then 0 else b (1 + 0) * D ℓ b 1 (0 - 1) / D ℓ b 1 0
  --> f3 : seg trn w v (a + 2) c = (∏ k ∈ range 0, b (1 + k)) / D ℓ b 1 0
  --> f4 : seg trnR w v (a + 2) c = (∏ k ∈ range 0, b (1 + k + 1)) / D ℓ b 1 0
  --> eP : pvt w v (a + 2) 0 (seg slp w v (a + 2) c) = D ℓ b 0 (0 + 1) / D ℓ b 1 0
  --> ⊢ b (0 + 1) * D ℓ b 0 0 / D ℓ b 0 (0 + 1) = (if 0 = 0 then 0 else b (0 + 1) * D ℓ b 1 (0 - 1) / D ℓ b 1 0) + b 1 / (D ℓ b 0 (0 + 1) / D ℓ b 1 0) * ((∏ x ∈ range 0, b (x + 1)) / D ℓ b 1 0 * ((∏ x ∈ range 0, b (x + 1 + 1)) / D ℓ b 1 0))
  · simp
  --> hn : c = a + 2 + 2 * (n + 1) + 2;  d0 : D ℓ b 0 (n + 1 + 1) ≠ 0
  --> e1 : seg slp w v a c = if n + 1 + 1 = 0 then 0 else b 0 * D ℓ b (0 + 1) (n + 1 + 1 - 1) / D ℓ b 0 (n + 1 + 1)
  --> e2 : seg slpR w v a c = if n + 1 + 1 = 0 then 0 else b (0 + (n + 1 + 1)) * D ℓ b 0 (n + 1 + 1 - 1) / D ℓ b 0 (n + 1 + 1)
  --> e3 : seg trn w v a c = (∏ k ∈ range (n + 1 + 1), b (0 + k)) / D ℓ b 0 (n + 1 + 1)
  --> e4 : seg trnR w v a c = (∏ k ∈ range (n + 1 + 1), b (0 + k + 1)) / D ℓ b 0 (n + 1 + 1)
  --> d1 : D ℓ b 1 (n + 1) ≠ 0
  --> f1 : seg slp w v (a + 2) c = if n + 1 = 0 then 0 else b 1 * D ℓ b (1 + 1) (n + 1 - 1) / D ℓ b 1 (n + 1)
  --> f2 : seg slpR w v (a + 2) c = if n + 1 = 0 then 0 else b (1 + (n + 1)) * D ℓ b 1 (n + 1 - 1) / D ℓ b 1 (n + 1)
  --> f3 : seg trn w v (a + 2) c = (∏ k ∈ range (n + 1), b (1 + k)) / D ℓ b 1 (n + 1)
  --> f4 : seg trnR w v (a + 2) c = (∏ k ∈ range (n + 1), b (1 + k + 1)) / D ℓ b 1 (n + 1)
  --> eP : pvt w v (a + 2) 0 (seg slp w v (a + 2) c) = D ℓ b 0 (n + 1 + 1) / D ℓ b 1 (n + 1)
  --> ⊢ b (n + 1 + 1) * D ℓ b 0 (n + 1) / D ℓ b 0 (n + 1 + 1) = (if n + 1 = 0 then 0 else b (n + 1 + 1) * D ℓ b 1 (n + 1 - 1) / D ℓ b 1 (n + 1)) + b 1 / (D ℓ b 0 (n + 1 + 1) / D ℓ b 1 (n + 1)) * ((∏ x ∈ range (n + 1), b (x + 1)) / D ℓ b 1 (n + 1) * ((∏ x ∈ range (n + 1), b (x + 1 + 1)) / D ℓ b 1 (n + 1)))
  have e := D_cross ℓ b 0 n
  --> e : D ℓ b 0 (n + 1) * D ℓ b (0 + 1) (n + 1) = D ℓ b 0 (n + 2) * D ℓ b (0 + 1) n + (∏ k ∈ range (n + 1), b (0 + k + 1)) ^ 2
  have q := (prod_range_succ (fun k => b (k + 1)) (n + 1)).symm.trans (prod_range_succ' _ _)
  --> q : (∏ x ∈ range (n + 1), b (x + 1)) * b (n + 1 + 1) = (∏ k ∈ range (n + 1), b (k + 1 + 1)) * b (0 + 1)
  simp only [zero_add] at e
  --> e : D ℓ b 0 (n + 1) * D ℓ b 1 (n + 1) = D ℓ b 0 (n + 2) * D ℓ b 1 n + (∏ x ∈ range (n + 1), b (x + 1)) ^ 2
  rw [if_neg n.succ_ne_zero, Nat.add_sub_cancel]
  --> ⊢ … = b (n + 1 + 1) * D ℓ b 1 n / D ℓ b 1 (n + 1) + …
  field_simp
  --> ⊢ b (n + 1 + 1) * D ℓ b 0 (n + 1) * D ℓ b 1 (n + 1) = b (n + 1 + 1) * D ℓ b 0 (n + 1 + 1) * D ℓ b 1 n + (b 1 * ∏ x ∈ range (n + 1), b (x + 1)) * ∏ x ∈ range (n + 1), b (x + 1 + 1)
  linear_combination b (n + 1 + 1) * e + (∏ k ∈ range (n + 1), b (k + 1)) * q

/-- Induction from the right pin leftwards. -/
@[elab_as_elim] theorem induction {P : ∀ a, Seg w v a c → Prop} (single : ∀ a (h : Seg w v a c), a + 2 = c → P a h)
    (cons : ∀ a (h : Seg w v a c) (h' : Seg w v (a + 2) c), P _ h' → P a h) {a : ℕ} (h : Seg w v a c) : P a h := by
  have hi := h.idx
  --> hi : a < c ∧ c ≤ List.length w + 1 ∧ a % 2 = c % 2
  by_cases e : a + 2 = c
  --> e : a + 2 = c
  · exact single a h e
  --> e : ¬a + 2 = c
  · exact cons a h (h.move _ _) (induction single cons _)
termination_by c - a

theorem pvt_ge_left (h : Seg w v a c) (ha : 0 < a) (H : |seg slp w v a c| + |seg trnR w v a c| ≤ 1) (s : ℝ) :
    1 / 5 + |bb (v (a - 1))| * (2 - |1 + s|) + |seg rho w v a c| ≤ pvt w v a s (seg slp w v a c) := by
  have hi := h.idx
  --> hi : a < c ∧ c ≤ List.length w + 1 ∧ a % 2 = c % 2
  grw [← h.track.pvt_ge (h.shape.isFlight a), ← le_two_sub_abs H, h.rho_eq_trnR, abs_mul]

theorem bounds (h : Seg w v a c) : |seg slp w v a c| ≤ 1 / 2 ∧ |seg slp w v a c| + |seg trnR w v a c| ≤ 1 ∧
    |seg trn w v a c| ≤ (1 / 2) ^ ((c - a - 1) / 2) := by
  induction h using Seg.induction with
  --> e : a + 2 = c
  | single a h e => subst e; /-> h : Seg w v a (a + 2)  ⊢ |seg slp w v a (a + 2)| ≤ 1 / 2 ∧ |seg slp w v a (a + 2)| + |seg trnR w v a (a + 2)| ≤ 1 ∧ |seg trn w v a (a + 2)| ≤ (1 / 2) ^ ((a + 2 - a - 1) / 2) -/ simp [h.single]
  | cons a h h' ih =>
    --> h' : Seg w v (a + 2) c
    --> ih : |seg slp w v (a + 2) c| ≤ 1 / 2 ∧ |seg slp w v (a + 2) c| + |seg trnR w v (a + 2) c| ≤ 1 ∧ |seg trn w v (a + 2) c| ≤ (1 / 2) ^ ((c - (a + 2) - 1) / 2)
    have hi := h'.idx
    --> hi : a + 2 < c ∧ c ≤ List.length w + 1 ∧ (a + 2) % 2 = c % 2
    obtain ⟨e1, -, e2, e3, -⟩ := h.cons hi.1
    --> e1 : seg slp w v a c = bb (v (a + 1)) / pvt w v (a + 2) 0 (seg slp w v (a + 2) c)
    --> e2 : seg trn w v a c = bb (v (a + 1)) / pvt w v (a + 2) 0 (seg slp w v (a + 2) c) * seg trn w v (a + 2) c
    --> e3 : seg trnR w v a c = bb (v (a + 3)) / pvt w v (a + 2) 0 (seg slp w v (a + 2) c) * seg trnR w v (a + 2) c
    have hP := h'.pvt_ge_left (by omega) ih.2.1 0
    --> hP : 1 / 5 + |bb (v (a + 2 - 1))| * (2 - |1 + 0|) + |seg rho w v (a + 2) c| ≤ pvt w v (a + 2) 0 (seg slp w v (a + 2) c)
    rw [add_zero, abs_one, h'.rho_eq_trnR, Nat.add_one_sub_one] at hP
    --> hP : 1 / 5 + |bb (v (a + 1))| * (2 - 1) + |bb (v (a + 2 + 1)) * seg trnR w v (a + 2) c| ≤ …
    rw [e1, e2, e3, show (c - a - 1) / 2 = (c - (a + 2) - 1) / 2 + 1 by omega, pow_succ', div_mul_eq_mul_div, abs_mul]
    --> ⊢ |bb (v (a + 1)) / pvt w v (a + 2) 0 (seg slp w v (a + 2) c)| ≤ 1 / 2 ∧ |bb (v (a + 1)) / pvt w v (a + 2) 0 (seg slp w v (a + 2) c)| + |bb (v (a + 3)) * seg trnR w v (a + 2) c / pvt w v (a + 2) 0 (seg slp w v (a + 2) c)| ≤ 1 ∧ |bb (v (a + 1)) / pvt w v (a + 2) 0 (seg slp w v (a + 2) c)| * |seg trn w v (a + 2) c| ≤ 1 / 2 * (1 / 2) ^ ((c - (a + 2) - 1) / 2)
    generalize pvt w v _ _ _ = P at hP
    --> P : ℝ;  hP : 1 / 5 + |bb (v (a + 1))| * (2 - 1) + |bb (v (a + 2 + 1)) * seg trnR w v (a + 2) c| ≤ P
    --> ⊢ |bb (v (a + 1)) / P| ≤ 1 / 2 ∧ |bb (v (a + 1)) / P| + |… / P| ≤ 1 ∧ |bb (v (a + 1)) / P| * |seg trn w v (a + 2) c| ≤ …
    generalize bb (v (a + 3)) * _ = ρ at hP ⊢
    --> ρ : ℝ;  hP : 1 / 5 + |bb (v (a + 1))| * (2 - 1) + |ρ| ≤ P
    --> ⊢ |bb (v (a + 1)) / P| ≤ 1 / 2 ∧ |bb (v (a + 1)) / P| + |ρ / P| ≤ 1 ∧ …
    have P0 : 0 < P := lt_of_lt_of_le (by positivity) hP
    have : |bb (v (a + 1))| / P ≤ 1 / 2 := (div_le_iff₀ P0).2 (by linarith only [hP, abs_nonneg ρ, abs_bb_le (v (a + 1))])
    rw [abs_div, abs_div, abs_of_pos P0, ← add_div, div_le_one P0]
    --> ⊢ |bb (v (a + 1))| / P ≤ 1 / 2 ∧ |bb (v (a + 1))| + |ρ| ≤ P ∧ |bb (v (a + 1))| / P * |seg trn w v (a + 2) c| ≤ …
    exact ⟨this, by linarith only [hP], mul_le_mul this ih.2.2 (abs_nonneg _) (by norm_num)⟩

end Seg

/-! ## Bounds. For a segment use `h.isCore`. -/

namespace IsCore

theorem abs_slp_le (h : IsCore w) (y x : ℝ) : |slp w y x| ≤ 1 / 2 := by
  simpa only [h.1.seg_all] using (h.seg y x).bounds.1

theorem abs_slpR_le (h : IsCore w) (y x : ℝ) : |slpR w y x| ≤ 1 / 2 := h.reverse.abs_slp_le x y

theorem abs_slp_add_abs_trnR_le (h : IsCore w) (y x : ℝ) : |slp w y x| + |trnR w y x| ≤ 1 := by
  simpa only [h.1.seg_all] using (h.seg y x).bounds.2.1

theorem abs_slpR_add_abs_trn_le (h : IsCore w) (y x : ℝ) : |slpR w y x| + |trn w y x| ≤ 1 := by
  simpa only [trnR, slpR, List.reverse_reverse] using h.reverse.abs_slp_add_abs_trnR_le x y

theorem abs_trn_le (h : IsCore w) (y x : ℝ) : |trn w y x| ≤ (1 / 2) ^ (w.length / 2) := by
  simpa only [h.1.seg_all] using! (h.seg y x).bounds.2.2

theorem abs_qq_le (h : IsCore w) (y x : ℝ) : |qq w y x| ≤ (1 / 4) ^ (w.length / 2) := by
  grw [h.qq_eq, abs_mul, h.abs_trn_le, trnR, h.reverse.abs_trn_le, List.length_reverse, ← mul_pow]
  --> ⊢ (1 / 2 * (1 / 2)) ^ (List.length w / 2) ≤ (1 / 4) ^ (List.length w / 2)
  norm_num

end IsCore

/-! ## Closed ends -/

theorem Shape.closedMom_eq (hw : Shape 0 w) : closedMom w y x n =
    2 * bb y / pvt w (trk w y x) 1 (-1) (slp w.tail (trk w y x 1) x) *
      (bb (trk w y x 2) / pvt w (trk w y x) 1 0 (slp w.tail (trk w y x 1) x)) ^ (n + 1) := by
  simp only [closedMom, pvt, ellAt, bAt_eq, Nat.reduceAdd, Nat.reduceSub, hw.trk_zero, add_neg_cancel,
    mul_zero, sub_zero, add_zero, mul_one, sub_right_comm _ (bb y)]

/-- The pivot of the left pin of a segment dominates `rho`. -/
theorem Seg.abs_rho_le_left (h : Seg w v a c) (ha : 0 < a) (hs : |s| ≤ 1) :
    1 / 5 + |seg rho w v a c| ≤ pvt w v a s (seg slp w v a c) := by
  grw [← h.pvt_ge_left ha h.bounds.2.1, ← le_two_sub_abs (t := 0) (by simpa), mul_zero, add_zero]

theorem Seg.abs_rho_le_right (h : Seg w v a c) (hc : c ≤ w.length) (ht : |t| ≤ 1) :
    1 / 5 + |seg rho w v a c| ≤ pvt w v c (seg slpR w v a c) t := by
  have hi := h.idx
  --> hi : a < c ∧ c ≤ List.length w + 1 ∧ a % 2 = c % 2
  grw [← h.track.pvt_ge (h.shape.isFlight c), h.rho_eq_trn, abs_mul, seg, seg,
    ← le_two_sub_abs (h.isCore.abs_slpR_add_abs_trn_le _ _), ← le_two_sub_abs (t := 0) (by simpa), mul_zero, add_zero]

theorem Seg.closed_eq (h : Seg w v 1 w.length) (hn : w.length = 2 * n + 3) (s : ℝ) {b : ℕ → ℝ}
    (hb : ∀ k, b k = bAt 0 (L.trk w (v 0) (v (w.length + 1))) k * if k = 0 ∨ k = n + 2 then 1 + s else 1) :
    let ℓ := ellAt 0 w (L.trk w (v 0) (v (w.length + 1)))
    D ℓ b 1 n ≠ 0 ∧ pvt w v 1 s (seg slp w v 1 w.length) = D ℓ b 0 (n + 1) / D ℓ b 1 n ∧
    pvt w v w.length (seg slpR w v 1 w.length) s = D ℓ b 1 (n + 1) / D ℓ b 1 n ∧
    seg rho w v 1 w.length = (∏ k ∈ range (n + 1), b (0 + k + 1)) / D ℓ b 1 n := by
  intro ℓ
  --> ℓ : ℕ → ℝ
  --> ⊢ D ℓ b 1 n ≠ 0 ∧ pvt w v 1 s (seg slp w v 1 (List.length w)) = D ℓ b 0 (n + 1) / D ℓ b 1 n ∧ pvt w v (List.length w) (seg slpR w v 1 (List.length w)) s = D ℓ b 1 (n + 1) / D ℓ b 1 n ∧ seg rho w v 1 (List.length w) = (∏ k ∈ range (n + 1), b (0 + k + 1)) / D ℓ b 1 n
  have el k j (e : j ≤ w.length ∧ j = 2 * k + 1) : ℓ k = (nth w j).along (v j) := by
    rw [← h.shape.trk_eq h.track (by omega), e.2]; /-> ⊢ ℓ k = (nth w (2 * k + 1)).along (L.trk w (v 0) (v (List.length w + 1)) (2 * k + 1)) -/ rfl
  have eb k j (e : j ≤ w.length + 1 ∧ j = 2 * k) : b k = bb (v j) * if k = 0 ∨ k = n + 2 then 1 + s else 1 := by
    rw [← h.shape.trk_eq h.track e.1, e.2, hb]; /-> ⊢ (bAt 0 (L.trk w (v 0) (v (List.length w + 1))) k * …) = bb (L.trk w (v 0) (v (List.length w + 1)) (2 * k)) * if k = 0 ∨ k = n + 2 then 1 + s else 1 -/ rfl
  have ei k j (e : 1 < j ∧ j < w.length ∧ j + 2 * 1 = 1 + 2 * k + 1) : b k = bb (v j) := by
    rw [eb k j, if_neg, mul_one] <;> omega
  obtain ⟨d, e1, e2, -, e3⟩ := h.eq_D (n := n) 1 (by omega) (fun k j _ => el k j (by omega)) ei
  --> d : D ℓ b 1 n ≠ 0
  --> e1 : seg slp w v 1 (List.length w) = if n = 0 then 0 else b 1 * D ℓ b (1 + 1) (n - 1) / D ℓ b 1 n
  --> e2 : seg slpR w v 1 (List.length w) = if n = 0 then 0 else b (1 + n) * D ℓ b 1 (n - 1) / D ℓ b 1 n
  --> e3 : seg trnR w v 1 (List.length w) = (∏ k ∈ range n, b (1 + k + 1)) / D ℓ b 1 n
  refine ⟨d, ?_, ?_, ?_⟩
  --> ⊢ pvt w v 1 s (seg slp w v 1 (List.length w)) = D ℓ b 0 (n + 1) / D ℓ b 1 n
  · rw [D_left_div d, ← e1, dg, el 0 1, eb 0 0, ei _ 2, if_pos, pvt] <;> first | omega | ring_nf
  --> ⊢ pvt w v (List.length w) (seg slpR w v 1 (List.length w)) s = D ℓ b 1 (n + 1) / D ℓ b 1 n
  · rw [D_right_div d, ← e2, dg, el _ w.length, ei _ (w.length - 1), eb _ (w.length + 1), if_pos, pvt] <;>
      first | omega | ring
  --> ⊢ seg rho w v 1 (List.length w) = (∏ k ∈ range (n + 1), b (0 + k + 1)) / D ℓ b 1 n
  · rw [h.rho_eq_trnR, e3, prod_range_succ', ← ei 1 _ (by omega), ← mul_div_assoc, mul_comm]
    --> ⊢ (∏ k ∈ range n, b (1 + k + 1)) * b 1 / D ℓ b 1 n = (∏ k ∈ range n, b (0 + (k + 1) + 1)) * b (0 + 0 + 1) / D ℓ b 1 n
    simp only [zero_add, add_comm 1]

/-- A word of `n ≥ 3` letters, in terms of the open core between its first and last flights. -/
theorem Seg.jac_eq (h : Seg w v 1 w.length) : jac w (v 0) (v (w.length + 1)) =
    4 * bb (v 0) * bb (v (w.length + 1)) * seg rho w v 1 w.length /
      (pvt w v 1 (-1) (seg slp w v 1 w.length) * pvt w v w.length (seg slpR w v 1 w.length) (-1) -
        seg rho w v 1 w.length ^ 2) := by
  obtain ⟨n, hn⟩ : ∃ n, w.length = 2 * n + 3 := ⟨w.length / 2 - 1, by have := h.idx; /-> this : 1 < List.length w ∧ List.length w ≤ List.length w + 1 ∧ 1 % 2 = List.length w % 2  ⊢ List.length w = 2 * (List.length w / 2 - 1) + 3 -/ omega⟩
  obtain ⟨d, e1, e2, e3⟩ := h.closed_eq hn (-1)
    (b := fun k => if k = 0 ∨ k = n + 2 then 0 else bAt 0 (L.trk w (v 0) (v (w.length + 1))) k) (by simp)
  --> d : D (ellAt 0 w (L.trk w (v 0) (v (List.length w + 1)))) (fun k => if k = 0 ∨ k = n + 2 then 0 else bAt 0 (L.trk w (v 0) (v (List.length w + 1))) k) 1 n ≠ 0
  --> e1 : pvt w v 1 (-1) (seg slp w v 1 (List.length w)) = D (ellAt 0 w (L.trk w (v 0) (v (List.length w + 1)))) (fun k => if k = 0 ∨ k = n + 2 then 0 else bAt 0 (L.trk w (v 0) (v (List.length w + 1))) k) 0 (n + 1) / D (ellAt 0 w (L.trk w (v 0) (v (List.length w + 1)))) (fun k => if k = 0 ∨ k = n + 2 then 0 else bAt 0 (L.trk w (v 0) (v (List.length w + 1))) k) 1 n
  --> e2 : pvt w v (List.length w) (seg slpR w v 1 (List.length w)) (-1) = D (ellAt 0 w (L.trk w (v 0) (v (List.length w + 1)))) (fun k => if k = 0 ∨ k = n + 2 then 0 else bAt 0 (L.trk w (v 0) (v (List.length w + 1))) k) 1 (n + 1) / D (ellAt 0 w (L.trk w (v 0) (v (List.length w + 1)))) (fun k => if k = 0 ∨ k = n + 2 then 0 else bAt 0 (L.trk w (v 0) (v (List.length w + 1))) k) 1 n
  --> e3 : seg rho w v 1 (List.length w) = (∏ k ∈ range (n + 1), if 0 + k + 1 = 0 ∨ 0 + k + 1 = n + 2 then 0 else bAt 0 (L.trk w (v 0) (v (List.length w + 1))) (0 + k + 1)) / D (ellAt 0 w (L.trk w (v 0) (v (List.length w + 1)))) (fun k => if k = 0 ∨ k = n + 2 then 0 else bAt 0 (L.trk w (v 0) (v (List.length w + 1))) k) 1 n
  rw [e1, e2, e3, div_mul_div_comm, D_cross, div_pow, ← sq, ← sub_div, add_sub_cancel_right, sq,
    mul_div_mul_right _ _ d, ← mul_div_assoc, div_div_div_cancel_right₀ d,
    prod_congr rfl fun k hk => if_neg (by rw [mem_range] at hk; omega), jac, show (w.length + 1) / 2 = n + 2 by omega,
    prod_range_succ, prod_range_succ', bAt_eq, bAt_eq, h.shape.trk_zero, h.shape.trk_of_lt (by omega)]
  simp only [zero_add]
  exact congrArg (· / _) (by ring)

theorem Seg.dens_eq (h : Seg w v 1 w.length) : dens w (v 0) (v (w.length + 1)) =
    jac w (v 0) (v (w.length + 1)) * -Real.log (1 - seg rho w v 1 w.length ^ 2 /
      (pvt w v 1 0 (seg slp w v 1 w.length) * pvt w v w.length (seg slpR w v 1 w.length) 0)) := by
  obtain ⟨n, hn⟩ : ∃ n, w.length = 2 * n + 3 := ⟨w.length / 2 - 1, by have := h.idx; omega⟩
  obtain ⟨d, e1, e2, e3⟩ := h.closed_eq hn 0 (b := bAt 0 (L.trk w (v 0) (v (w.length + 1)))) (by simp)
  --> d : D (ellAt 0 w (L.trk w (v 0) (v (List.length w + 1)))) (bAt 0 (L.trk w (v 0) (v (List.length w + 1)))) 1 n ≠ 0
  --> e1 : pvt w v 1 0 (seg slp w v 1 (List.length w)) = D (ellAt 0 w (L.trk w (v 0) (v (List.length w + 1)))) (bAt 0 (L.trk w (v 0) (v (List.length w + 1)))) 0 (n + 1) / D (ellAt 0 w (L.trk w (v 0) (v (List.length w + 1)))) (bAt 0 (L.trk w (v 0) (v (List.length w + 1)))) 1 n
  --> e2 : pvt w v (List.length w) (seg slpR w v 1 (List.length w)) 0 = D (ellAt 0 w (L.trk w (v 0) (v (List.length w + 1)))) (bAt 0 (L.trk w (v 0) (v (List.length w + 1)))) 1 (n + 1) / D (ellAt 0 w (L.trk w (v 0) (v (List.length w + 1)))) (bAt 0 (L.trk w (v 0) (v (List.length w + 1)))) 1 n
  --> e3 : seg rho w v 1 (List.length w) = (∏ k ∈ range (n + 1), bAt 0 (L.trk w (v 0) (v (List.length w + 1))) (0 + k + 1)) / D (ellAt 0 w (L.trk w (v 0) (v (List.length w + 1)))) (bAt 0 (L.trk w (v 0) (v (List.length w + 1)))) 1 n
  have t := (h.shape.cast 0).tame (h.shape.isTrack (v 0) (v (w.length + 1))) 0 (n + 2)
  --> t : Tame (ellAt 0 w (L.trk w (v 0) (v (List.length w + 1)))) (bAt 0 (L.trk w (v 0) (v (List.length w + 1)))) 0 (n + 2)
  rw [e1, e2, e3, div_mul_div_comm, ← sq, div_pow, div_div_div_cancel_right₀ (pow_ne_zero 2 d),
    one_sub_div (mul_pos (t.mono _ _).D_pos (t.mono _ _).D_pos).ne', ← Real.log_inv, inv_div, dens,
    show (w.length + 1) / 2 = n + 2 by omega, F, one_add_G t.D_pos.ne' d, D_cross, add_sub_cancel_right]

theorem dens_of_length_le (h : w.length ≤ 2) : dens w y x = 0 := by
  obtain e | e : (w.length + 1) / 2 = 0 ∨ (w.length + 1) / 2 = 1 := by omega
  all_goals simp [dens, e]

theorem Shape.jacDet_pos (hw : Shape 0 w) (hv : IsTrack w v) (h : 2 * n ≤ w.length + 1) :
    0 < D (ellAt 0 w v) (fun k => if k = 0 ∨ k = n then 0 else bAt 0 v k) 0 n := by
  refine Tame.D_pos fun k _ _ => ?_
  --> k : ℕ;  x✝¹ : 0 ≤ k;  x✝ : k < 0 + n
  --> ⊢ |…| ≤ 1 / 5 ∧ |if k + 1 = 0 ∨ k + 1 = n then 0 else bAt 0 v (k + 1)| ≤ 1 / 5 ∧ 1 / 5 + |if k = 0 ∨ k = n then 0 else bAt 0 v k| + |if k + 1 = 0 ∨ k + 1 = n then 0 else bAt 0 v (k + 1)| ≤ dg (ellAt 0 w v) (fun k => if k = 0 ∨ k = n then 0 else bAt 0 v k) k
  have e k : |if k = 0 ∨ k = n then 0 else bAt 0 v k| ≤ |bAt 0 v k| := by split_ifs <;> simp
  have : 1 / 5 + 2 * |bAt 0 v k| + 2 * |bAt 0 v (k + 1)| ≤ ellAt 0 w v k := hv.along_ge (hw.isFlight (2 * k + 1))
  refine ⟨(e _).trans (abs_bb_le _), (e _).trans (abs_bb_le _), ?_⟩
  --> ⊢ 1 / 5 + |if k = 0 ∨ k = n then 0 else bAt 0 v k| + |if k + 1 = 0 ∨ k + 1 = n then 0 else bAt 0 v (k + 1)| ≤ dg (ellAt 0 w v) (fun k => if k = 0 ∨ k = n then 0 else bAt 0 v k) k
  rw [dg]
  --> ⊢ … ≤ (ellAt 0 w v k - …) - if k + 1 = 0 ∨ k + 1 = n then 0 else bAt 0 v (k + 1)
  linarith only [this, e k, e (k + 1), le_of_abs_le (e k), le_of_abs_le (e (k + 1))]

theorem Shape.jac_nonneg (hw : Shape 0 w) (h : ∀ k, 2 * k ≤ w.length + 1 → |trk w y x (2 * k)| ≤ Real.pi / 2) :
    0 ≤ jac w y x :=
  div_nonneg (mul_nonneg zero_le_four (prod_nonneg fun k hk => bb_nonneg (h k (by rw [mem_range] at hk; /-> hk : k < (List.length w + 1) / 2 + 1  ⊢ 2 * k ≤ List.length w + 1 -/ omega))))
    (hw.jacDet_pos (hw.isTrack y x) (by omega)).le

theorem Shape.dens_nonneg (hw : Shape 0 w) (h : ∀ k, 2 * k ≤ w.length + 1 → |trk w y x (2 * k)| ≤ Real.pi / 2) :
    0 ≤ dens w y x := mul_nonneg (hw.jac_nonneg h) (hw.tame (hw.isTrack y x) _ _).F_nonneg

/-! ## Continuity -/

variable {Z : Type*} [TopologicalSpace Z] {Y X : Z → ℝ}

theorem continuous_D {ℓ b : Z → ℕ → ℝ} (hℓ : ∀ k, Continuous (ℓ · k)) (hb : ∀ k, Continuous (b · k)) (i n : ℕ) :
    Continuous fun z => D (ℓ z) (b z) i n := by
  have hd k : Continuous fun z => dg (ℓ z) (b z) k := ((hℓ k).sub (hb k)).sub (hb _)
  induction n using Nat.twoStepInduction with
  --> ⊢ Continuous fun z => D (ℓ z) (b z) i 0
  | zero => exact continuous_const
  --> ⊢ Continuous fun z => D (ℓ z) (b z) i 1
  | one => exact hd i
  --> h0 : Continuous fun z => D (ℓ z) (b z) i n;  h1 : Continuous fun z => D (ℓ z) (b z) i (n + 1)
  --> ⊢ Continuous fun z => D (ℓ z) (b z) i (n + 2)
  | more n h0 h1 => exact ((hd _).mul h1).sub (((hb _).pow 2).mul h0)

theorem Shape.continuous_bAt (hw : Shape p w) (hY : Continuous Y) (hX : Continuous X) (k : ℕ) :
    Continuous fun z => bAt p (trk w (Y z) (X z)) k := continuous_bb.comp (hw.continuous_trk hY hX _)

theorem Shape.continuous_ellAt (hw : Shape p w) (hY : Continuous Y) (hX : Continuous X) (k : ℕ) :
    Continuous fun z => ellAt p w (trk w (Y z) (X z)) k := (Letter.continuous_along _).comp (hw.continuous_trk hY hX _)

protected theorem Shape.continuous_D (hw : Shape p w) (hY : Continuous Y) (hX : Continuous X) {i n : ℕ} :
    Continuous fun z => D (ellAt p w (trk w (Y z) (X z))) (bAt p (trk w (Y z) (X z))) i n :=
  continuous_D (hw.continuous_ellAt hY hX) (hw.continuous_bAt hY hX) i n

theorem Shape.coreDet_ne (hw : Shape 1 w) : coreDet w y x ≠ 0 := (hw.tame (hw.isTrack y x) _ _).D_pos.ne'

theorem Shape.continuous_rho (hw : Shape 1 w) (hY : Continuous Y) (hX : Continuous X) :
    Continuous fun z => rho w (Y z) (X z) :=
  (continuous_finsetProd _ fun k _ => hw.continuous_bAt hY hX k).div (hw.continuous_D hY hX) fun _ => hw.coreDet_ne

theorem Shape.continuous_qq (hw : Shape 1 w) (hY : Continuous Y) (hX : Continuous X) :
    Continuous fun z => qq w (Y z) (X z) :=
  (continuous_finsetProd _ fun k _ => (hw.continuous_bAt hY hX k).mul (hw.continuous_bAt hY hX (k + 1))).div
    ((hw.continuous_D hY hX).pow 2) fun _ => pow_ne_zero 2 hw.coreDet_ne

theorem Shape.continuous_slp (hw : Shape 1 w) (hY : Continuous Y) (hX : Continuous X) :
    Continuous fun z => slp w (Y z) (X z) :=
  continuous_const.if_const _ (((hw.continuous_bAt hY hX 0).mul (hw.continuous_D hY hX)).div (hw.continuous_D hY hX)
    fun _ => hw.coreDet_ne)

theorem Shape.continuous_trn (hw : Shape 1 w) (hY : Continuous Y) (hX : Continuous X) :
    Continuous fun z => trn w (Y z) (X z) :=
  (continuous_finsetProd _ fun k _ => hw.continuous_bAt hY hX k).div (hw.continuous_D hY hX) fun _ => hw.coreDet_ne

theorem Shape.continuous_jac (hw : Shape 0 w) (hY : Continuous Y) (hX : Continuous X) :
    Continuous fun z => jac w (Y z) (X z) :=
  ((continuous_finsetProd _ fun k _ => hw.continuous_bAt hY hX k).const_mul 4).div
    (continuous_D (hw.continuous_ellAt hY hX) (fun k => continuous_const.if_const _ (hw.continuous_bAt hY hX k)) _ _)
    fun _ => (hw.jacDet_pos (hw.isTrack _ _) (by omega)).ne'

theorem Shape.continuous_dens (hw : Shape 0 w) (hY : Continuous Y) (hX : Continuous X) :
    Continuous fun z => dens w (Y z) (X z) := by
  refine (hw.continuous_jac hY hX).mul ?_
  --> ⊢ Continuous fun z => F (ellAt 0 w (trk w (Y z) (X z))) (bAt 0 (trk w (Y z) (X z))) 0 ((List.length w + 1) / 2)
  have t z := hw.tame (hw.isTrack (Y z) (X z)) 0 ((w.length + 1) / 2)
  --> t : ∀ (z : Z), Tame (ellAt 0 w (trk w (Y z) (X z))) (bAt 0 (trk w (Y z) (X z))) 0 ((List.length w + 1) / 2)
  generalize (w.length + 1) / 2 = n at t
  --> n : ℕ;  t : ∀ (z : Z), Tame (ellAt 0 w (trk w (Y z) (X z))) (bAt 0 (trk w (Y z) (X z))) 0 n
  --> ⊢ Continuous fun z => F (ellAt 0 w (trk w (Y z) (X z))) (bAt 0 (trk w (Y z) (X z))) 0 n
  refine (Continuous.const_add ?_ 1).log fun z => (add_pos_of_pos_of_nonneg one_pos (t z).G_nonneg).ne'
  --> ⊢ Continuous fun z => G (ellAt 0 w (trk w (Y z) (X z))) (bAt 0 (trk w (Y z) (X z))) 0 n
  rcases n with _ | _ | n
  --> t : ∀ (z : Z), Tame (ellAt 0 w (trk w (Y z) (X z))) (bAt 0 (trk w (Y z) (X z))) 0 0
  --> ⊢ Continuous fun z => G (ellAt 0 w (trk w (Y z) (X z))) (bAt 0 (trk w (Y z) (X z))) 0 0
  · exact continuous_const
  --> t : ∀ (z : Z), Tame (ellAt 0 w (trk w (Y z) (X z))) (bAt 0 (trk w (Y z) (X z))) 0 (0 + 1)
  --> ⊢ Continuous fun z => G (ellAt 0 w (trk w (Y z) (X z))) (bAt 0 (trk w (Y z) (X z))) 0 (0 + 1)
  · exact continuous_const
  --> t : ∀ (z : Z), Tame (ellAt 0 w (trk w (Y z) (X z))) (bAt 0 (trk w (Y z) (X z))) 0 (n + 1 + 1)
  --> ⊢ Continuous fun z => G (ellAt 0 w (trk w (Y z) (X z))) (bAt 0 (trk w (Y z) (X z))) 0 (n + 1 + 1)
  exact ((continuous_finsetProd _ fun k _ => hw.continuous_bAt hY hX _).pow 2).div
    ((hw.continuous_D hY hX).mul (hw.continuous_D hY hX)) fun z => (mul_pos (t z).D_pos ((t z).mono _ _).D_pos).ne'

theorem Shape.continuous_closedMom (hw : Shape 0 w) (ht : IsCore w.tail) (hY : Continuous Y) (hX : Continuous X)
    (n : ℕ) : Continuous fun z => closedMom w (Y z) (X z) n := by
  have h0 := ht.odd
  --> h0 : (List.tail w).length % 2 = 1
  rw [List.length_tail] at h0
  --> h0 : (List.length w - 1) % 2 = 1
  have hv := hw.continuous_trk hY hX
  --> hv : ∀ (i : ℕ), Continuous fun z => trk w (Y z) (X z) i
  have hs := ht.1.continuous_slp (hv 1) hX
  --> hs : Continuous fun z => slp (List.tail w) (trk w (Y z) (X z) 1) (X z)
  have key (s : ℝ) (h : |s| ≤ 1) {f : Z → ℝ} (hf : Continuous f) :
      Continuous fun z => f z / pvt w (trk w (Y z) (X z)) 1 s (slp w.tail (trk w (Y z) (X z) 1) (X z)) :=
    hf.div (((hw.continuous_ellAt hY hX 0).sub ((hw.continuous_bAt hY hX 0).mul_const _)).sub
      ((hw.continuous_bAt hY hX 1).mul (hs.const_add 1))) fun z => ne_of_gt (lt_of_lt_of_le (by norm_num)
      ((hw.isTrack _ _).pvt_ge' (hw.isFlight 1) h ((ht.abs_slp_le _ _).trans (by norm_num))))
  simp only [hw.closedMom_eq]
  --> ⊢ Continuous fun z => 2 * bb (Y z) / pvt w (trk w (Y z) (X z)) 1 (-1) (slp (List.tail w) (trk w (Y z) (X z) 1) (X z)) * (bb (trk w (Y z) (X z) 2) / pvt w (trk w (Y z) (X z)) 1 0 (slp (List.tail w) (trk w (Y z) (X z) 1) (X z))) ^ (n + 1)
  exact (key _ (by simp) ((continuous_bb.comp hY).const_mul 2)).mul ((key _ (by simp) (continuous_bb.comp (hv 2))).pow _)

end L
end
end

section -- L.Track.Deriv
/-! # Linearised tracks, derivatives in the pins, and the splitting of a core at a flight. -/

set_option autoImplicit false
set_option maxHeartbeats 100000

noncomputable section
namespace L
open Filter Topology

/-- `δ` solves the equations linearised at `v`. -/
def IsLin (w : Word) (v δ : ℕ → ℝ) : Prop := ∀ i < w.length,
  δ (i + 1) = (nth w (i + 1)).dmap (v i) (v (i + 2)) * δ i + (nth w (i + 1)).dmap (v (i + 2)) (v i) * δ (i + 2)

/-- The derivative of `trk w y x` in the direction `(y', x')`. -/
def dtrk (w : Word) (y x y' x' : ℝ) : ℕ → ℝ :=
  Classical.epsilon fun δ => IsLin w (trk w y x) δ ∧ δ 0 = y' ∧ ∀ i, w.length < i → δ i = x'

/-- The form `dα ∧ dp`, read at the positions `i` and `i + 1`. -/
def wronsk (p : ℕ) (v δ δ' : ℕ → ℝ) (i : ℕ) : ℝ :=
  2 * bb (v (i + (i + p) % 2)) * (δ i * δ' (i + 1) - δ (i + 1) * δ' i)

/-- `dα dp = area * dy dx`, for any kind of pins. -/
def area (p : ℕ) (w : Word) (y x : ℝ) : ℝ := 2 * bb (trk w y x (p % 2)) * dtrk w y x 0 1 1

variable {p i a c m : ℕ} {v δ δ' : ℕ → ℝ} {w : Word} {y x y' x' s t : ℝ}

namespace Shape

theorem contracts_lin (hw : Shape p w) (v : ℕ → ℝ) : Contracts p w.length fun i a b =>
    (nth w i).dmap (v (i - 1)) (v (i + 1)) * a + (nth w i).dmap (v (i + 1)) (v (i - 1)) * b := by
  intro i hi a b a' b' e ha hb
  --> i : ℕ;  hi : i < List.length w;  a b a' b' e : ℝ;  ha : |a - a'| ≤ e;  hb : |b - b'| ≤ e
  --> ⊢ |(fun i a b => …) (i + 1) a b - (fun i a b => (nth w i).dmap (v (i - 1)) (v (i + 1)) * a + (nth w i).dmap (v (i + 1)) (v (i - 1)) * b) (i + 1) a' b'| ≤ (if (i + 1 + p) % 2 = 1 then 4 / 5 else 1) * e
  rw [add_sub_add_comm, ← mul_sub, ← mul_sub]
  --> ⊢ |(nth w (i + 1)).dmap (v (i + 1 - 1)) (v (i + 1 + 1)) * (a - a') + (nth w (i + 1)).dmap (v (i + 1 + 1)) (v (i + 1 - 1)) * (b - b')| ≤ …
  refine (Letter.abs_dmap_mul_le _ _ _ ha hb).trans (mul_le_mul_of_nonneg_right ?_ ((abs_nonneg _).trans ha))
  --> ⊢ (if (nth w (i + 1)).isFlight = true then 4 / 5 / (nth w (i + 1)).size else 1) ≤ if (i + 1 + p) % 2 = 1 then 4 / 5 else 1
  simp only [hw.isFlight_iff i.succ_pos hi]
  --> ⊢ (if (i.succ + p) % 2 = 1 then 4 / 5 / (nth w (i + 1)).size else 1) ≤ if (i + 1 + p) % 2 = 1 then 4 / 5 else 1
  split_ifs
  --> h✝ : (i.succ + p) % 2 = 1  ⊢ 4 / 5 / (nth w (i + 1)).size ≤ 4 / 5
  exacts [div_le_self (by norm_num) (Letter.one_le_size _), le_rfl]

theorem dtrk_spec (hw : Shape p w) (y x y' x' : ℝ) : IsLin w (trk w y x) (dtrk w y x y' x') ∧
    dtrk w y x y' x' 0 = y' ∧ ∀ i, w.length < i → dtrk w y x y' x' i = x' :=
  Classical.epsilon_spec ((hw.contracts_lin _).exists_solves y' x')

theorem isLin (hw : Shape p w) (y x y' x' : ℝ) : IsLin w (trk w y x) (dtrk w y x y' x') := (hw.dtrk_spec ..).1

theorem dtrk_zero (hw : Shape p w) : dtrk w y x y' x' 0 = y' := (hw.dtrk_spec ..).2.1

theorem dtrk_last (hw : Shape p w) : dtrk w y x y' x' (w.length + 1) = x' :=
  (hw.dtrk_spec ..).2.2 _ (Nat.lt_succ_self _)

theorem dtrk_eq (hw : Shape p w) (h : IsLin w (trk w y x) δ) (hi : i ≤ w.length + 1) :
    dtrk w y x (δ 0) (δ (w.length + 1)) i = δ i :=
  (hw.contracts_lin _).unique (hw.isLin _ _ _ _) h hw.dtrk_zero hw.dtrk_last hi

theorem dtrk_of_lt (hw : Shape p w) (h : w.length < i) : dtrk w y x y' x' i = x' := (hw.dtrk_spec ..).2.2 i h

theorem dtrk_linear (hw : Shape p w) (y x y' x' : ℝ) (i : ℕ) :
    dtrk w y x y' x' i = dtrk w y x 1 0 i * y' + dtrk w y x 0 1 i * x' := by
  rcases lt_or_ge w.length i with c | c
  --> c : List.length w < i
  · simp [hw.dtrk_of_lt c]
  --> c : i ≤ List.length w
  simpa [hw.dtrk_zero, hw.dtrk_last] using hw.dtrk_eq (y := y) (x := x)
    (δ := fun i => dtrk w y x 1 0 i * y' + dtrk w y x 0 1 i * x')
    (fun i hi => by linear_combination y' * hw.isLin y x 1 0 i hi + x' * hw.isLin y x 0 1 i hi) (Nat.le_succ_of_le c)

theorem abs_dtrk_le (hw : Shape p w) (hy : |y'| ≤ s) (hx : |x'| ≤ s) (i : ℕ) : |dtrk w y x y' x' i| ≤ s := by
  rcases lt_or_ge w.length i with c | c
  --> c : List.length w < i
  · rwa [hw.dtrk_of_lt c]
  --> c : i ≤ List.length w
  simpa using (hw.contracts_lin _).abs_sub_le (v' := 0) (e := s) (hw.isLin y x y' x') (by simp [Solves])
    (by simpa [hw.dtrk_zero]) (by simpa [hw.dtrk_last]) (Nat.le_succ_of_le c)

theorem hasFDerivAt_trk (hw : Shape p w) (z : ℝ × ℝ) (i : ℕ) : HasFDerivAt (fun z : ℝ × ℝ => trk w z.1 z.2 i)
    (dtrk w z.1 z.2 1 0 i • .fst ℝ ℝ ℝ + dtrk w z.1 z.2 0 1 i • .snd ℝ ℝ ℝ : ℝ × ℝ →L[ℝ] ℝ) z := by
  rcases lt_or_ge w.length i with c | c
  --> c : List.length w < i
  · simpa [hw.dtrk_of_lt c, hw.trk_of_lt c] using hasFDerivAt_snd
  --> c : i ≤ List.length w
  let A (i : ℕ) : ℝ × ℝ →L[ℝ] ℝ := dtrk w z.1 z.2 1 0 i • .fst ℝ ℝ ℝ + dtrk w z.1 z.2 0 1 i • .snd ℝ ℝ ℝ
  let V (h : ℝ × ℝ) (i : ℕ) := trk w z.1 z.2 i + A i h
  have hV i : HasFDerivAt (V · i) (A i) 0 := (A i).hasFDerivAt.const_add _
  have V0 i : V 0 i = trk w z.1 z.2 i := by simp [V]
  let R (j : ℕ) (h : ℝ × ℝ) := |V h (j + 1) - (nth w (j + 1)).map (V h j) (V h (j + 2))|
  have res j (hj : j ∈ Finset.range w.length) : R j =o[𝓝 0] fun h => h := by
    rw [Finset.mem_range] at hj
    --> hj : j < List.length w
    have := (((hV (j + 1)).sub ((nth w (j + 1)).hasFDerivAt_map (hV j) (hV (j + 2)))).congr_fderiv (g' := 0) (by
      --> ⊢ A (j + 1) - ((nth w (j + 1)).dmap (V 0 j) (V 0 (j + 2)) • A j + (nth w (j + 1)).dmap (V 0 (j + 2)) (V 0 j) • A (j + 2)) = 0
      simp only [V0, A, hw.isLin _ _ _ _ j hj]; module)).isLittleO.abs_left
    --> this : (fun x => |((fun x => V x (j + 1)) - fun z => (nth w (j + 1)).map (V z j) (V z (j + 2))) x - ((fun x => V x (j + 1)) - fun z => (nth w (j + 1)).map (V z j) (V z (j + 2))) 0 - 0 (x - 0)|) =o[𝓝 0] fun x' => x' - 0
    simpa only [Pi.sub_apply, V0, ← hw.isTrack _ _ j hj, sub_self, sub_zero, zero_apply] using this
  refine hasFDerivAt_iff_isLittleO_nhds_zero.2 (Asymptotics.IsBigO.trans_isLittleO
    (.of_bound 10 (.of_forall fun h => ?_)) (Asymptotics.IsLittleO.fun_sum res))
  --> h : ℝ × ℝ
  --> ⊢ ‖trk w (z + h).1 (z + h).2 i - trk w z.1 z.2 i - … h‖ ≤ 10 * ‖∑ c ∈ Finset.range (List.length w), R c h‖
  have S0 : 0 ≤ ∑ j ∈ .range w.length, R j h := Finset.sum_nonneg fun _ _ => abs_nonneg _
  rw [Real.norm_of_nonneg S0, sub_sub, norm_sub_rev]
  --> ⊢ ‖trk w z.1 z.2 i + … - trk w (z + h).1 (z + h).2 i‖ ≤ 10 * ∑ j ∈ Finset.range (List.length w), R j h
  refine (hw.contracts.error_le (hw.isTrack _ _) (v' := V h) (εf := ∑ j ∈ .range w.length, R j h) ?_ ?_ S0 le_rfl
    (fun j hj => ?_) (Nat.le_succ_of_le c)).trans_eq (by ring)
  --> ⊢ |V h 0 - trk w (z + h).1 (z + h).2 0| ≤ 5 * … + 4 * ∑ j ∈ Finset.range (List.length w), R j h
  · exact le_trans (b := 0) (by simp [V, A, hw.trk_zero, hw.dtrk_zero]) (by positivity)
  --> ⊢ |V h (List.length w + 1) - trk w (z + h).1 (z + h).2 (List.length w + 1)| ≤ 5 * … + 4 * ∑ j ∈ Finset.range (List.length w), R j h
  · exact le_trans (b := 0) (by simp [V, A, hw.trk_last, hw.dtrk_last]) (by positivity)
  --> j : ℕ;  hj : j < List.length w
  --> ⊢ |V h (j + 1) - (nth w (j + 1)).map (V h j) (V h (j + 2))| ≤ if (j + 1 + p) % 2 = 1 then … else ∑ j ∈ Finset.range (List.length w), R j h
  · rw [ite_self]
    --> ⊢ |V h (j + 1) - (nth w (j + 1)).map (V h j) (V h (j + 2))| ≤ ∑ j ∈ Finset.range (List.length w), R j h
    exact Finset.single_le_sum (f := (R · h)) (fun _ _ => abs_nonneg _) (Finset.mem_range.2 hj)

theorem hasDerivAt_trk (hw : Shape p w) {Y X : ℝ → ℝ} (hY : HasDerivAt Y y' s) (hX : HasDerivAt X x' s) (i : ℕ) :
    HasDerivAt (fun s => trk w (Y s) (X s) i) (dtrk w (Y s) (X s) y' x' i) s := by
  rw [hw.dtrk_linear]
  --> ⊢ HasDerivAt (fun s => trk w (Y s) (X s) i) (dtrk w (Y s) (X s) 1 0 i * y' + dtrk w (Y s) (X s) 0 1 i * x') s
  exact ((hw.hasFDerivAt_trk _ i).comp_hasDerivAt s (hY.prodMk hX) :)

end Shape

namespace IsLin

theorem turn_eq (h : IsLin w v δ) (e : (nth w (i + 1)).isTurn) : δ (i + 1) = (δ i + δ (i + 2)) / 2 := by
  rw [h i (lt_length_of_nth fun c => by rw [c] at e; /-> e : Letter.stop.isTurn = true;  c : nth w (i + 1) = Letter.stop  ⊢ False -/ cases e)]
  --> ⊢ (nth w (i + 1)).dmap (v i) (v (i + 2)) * δ i + (nth w (i + 1)).dmap (v (i + 2)) (v i) * δ (i + 2) = (δ i + δ (i + 2)) / 2
  simp only [Letter.dmap, if_neg (Letter.not_isFlight e)]
  --> ⊢ 1 / 2 * δ i + 1 / 2 * δ (i + 2) = (δ i + δ (i + 2)) / 2
  ring

theorem flight_eq (h : IsLin w v δ) (hv : IsTrack w v) (e : (nth w (i + 1)).isFlight) :
    (nth w (i + 1)).along (v (i + 1)) * δ (i + 1) = 2 * bb (v i) * δ i + 2 * bb (v (i + 2)) * δ (i + 2) := by
  rw [h i (lt_length_of_nth fun c => by rw [c] at e; cases e), hv.flight_eq e]
  --> ⊢ (nth w (i + 1)).along ((nth w (i + 1)).map (v i) (v (i + 2))) * ((nth w (i + 1)).dmap (v i) (v (i + 2)) * δ i + (nth w (i + 1)).dmap (v (i + 2)) (v i) * δ (i + 2)) = …
  simp only [Letter.dmap, if_pos e, Letter.map_comm _ (v (i + 2))]
  --> ⊢ … * (2 * bb (v i) / (nth w (i + 1)).along ((nth w (i + 1)).map (v i) (v (i + 2))) * δ i + 2 * bb (v (i + 2)) / (nth w (i + 1)).along ((nth w (i + 1)).map (v i) (v (i + 2))) * δ (i + 2)) = …
  field [(Letter.along_map_pos e (v i) (v (i + 2))).ne']

/-- The equation of a flight, with the slopes `s` and `t` moved to the left. -/
theorem pvt_mul (h : IsLin w v δ) (hv : IsTrack w v) (e : (nth w m).isFlight) (s t : ℝ) : pvt w v m s t * δ m =
    bb (v (m - 1)) * (2 * δ (m - 1) - (1 + s) * δ m) + bb (v (m + 1)) * (2 * δ (m + 1) - (1 + t) * δ m) := by
  rcases m with _ | m
  --> e : (nth w 0).isFlight = true
  --> ⊢ pvt w v 0 s t * δ 0 = bb (v (0 - 1)) * (2 * δ (0 - 1) - (1 + s) * δ 0) + bb (v (0 + 1)) * (2 * δ (0 + 1) - (1 + t) * δ 0)
  · cases e
  --> e : (nth w (m + 1)).isFlight = true
  --> ⊢ pvt w v (m + 1) s t * δ (m + 1) = bb (v (m + 1 - 1)) * (2 * δ (m + 1 - 1) - (1 + s) * δ (m + 1)) + bb (v (m + 1 + 1)) * (2 * δ (m + 1 + 1) - (1 + t) * δ (m + 1))
  rw [pvt, Nat.add_sub_cancel]
  --> ⊢ ((nth w (m + 1)).along (v (m + 1)) - bb (v m) * (1 + s) - bb (v (m + 1 + 1)) * (1 + t)) * δ (m + 1) = bb (v m) * (2 * δ m - (1 + s) * δ (m + 1)) + …
  linear_combination h.flight_eq hv e

theorem scatter (h : IsLin w v δ) (S : Seg w v a c) :
    δ (a + 2) = seg slp w v a c * δ a + seg trnR w v a c * δ c ∧
    δ (c - 2) = seg trn w v a c * δ a + seg slpR w v a c * δ c := by
  induction S using Seg.induction with
  --> e : a + 2 = c
  | single a S e => subst e; /-> S : Seg w v a (a + 2)  ⊢ δ (a + 2) = seg slp w v a (a + 2) * δ a + seg trnR w v a (a + 2) * δ (a + 2) ∧ δ (a + 2 - 2) = seg trn w v a (a + 2) * δ a + seg slpR w v a (a + 2) * δ (a + 2) -/ simp [S.single]
  | cons a S S' ih =>
    --> S' : Seg w v (a + 2) c
    --> ih : δ (a + 2 + 2) = seg slp w v (a + 2) c * δ (a + 2) + seg trnR w v (a + 2) c * δ c ∧ δ (c - 2) = seg trn w v (a + 2) c * δ (a + 2) + seg slpR w v (a + 2) c * δ c
    have hi := S'.idx
    --> hi : a + 2 < c ∧ c ≤ List.length w + 1 ∧ (a + 2) % 2 = c % 2
    obtain ⟨e1, e2, e3, e4, -⟩ := S.cons hi.1
    --> e1 : seg slp w v a c = bb (v (a + 1)) / pvt w v (a + 2) 0 (seg slp w v (a + 2) c)
    --> e2 : seg slpR w v a c = seg slpR w v (a + 2) c + bb (v (a + 3)) / pvt w v (a + 2) 0 (seg slp w v (a + 2) c) * seg qq w v (a + 2) c
    --> e3 : seg trn w v a c = bb (v (a + 1)) / pvt w v (a + 2) 0 (seg slp w v (a + 2) c) * seg trn w v (a + 2) c
    --> e4 : seg trnR w v a c = bb (v (a + 3)) / pvt w v (a + 2) 0 (seg slp w v (a + 2) c) * seg trnR w v (a + 2) c
    have e : δ (a + 2) = seg slp w v a c * δ a + seg trnR w v a c * δ c := by
      have P0 := ne_of_gt (lt_of_lt_of_le (a := 0) (by positivity) (S'.abs_rho_le_left (s := 0) (by omega) (by simp)))
      --> P0 : pvt w v (a + 2) 0 (seg slp w v (a + 2) c) ≠ 0
      apply mul_left_cancel₀ P0
      --> ⊢ pvt w v (a + 2) 0 (seg slp w v (a + 2) c) * δ (a + 2) = pvt w v (a + 2) 0 (seg slp w v (a + 2) c) * (seg slp w v a c * δ a + seg trnR w v a c * δ c)
      rw [h.pvt_mul S.track (S.shape.isFlight _), Nat.add_one_sub_one, h.turn_eq (S.shape.isTurn (a + 1)),
        h.turn_eq (S.shape.isTurn (a + 2 + 1)), ih.1, e1, e4]
      --> ⊢ bb (v (a + 1)) * (2 * ((δ a + δ (a + 2)) / 2) - (1 + 0) * δ (a + 2)) + bb (v (a + 2 + 1)) * (2 * ((δ (a + 2) + (seg slp w v (a + 2) c * δ (a + 2) + seg trnR w v (a + 2) c * δ c)) / 2) - (1 + seg slp w v (a + 2) c) * δ (a + 2)) = … * (bb (v (a + 1)) / … * δ a + bb (v (a + 3)) / pvt w v (a + 2) 0 (seg slp w v (a + 2) c) * seg trnR w v (a + 2) c * δ c)
      field
    refine ⟨e, ?_⟩
    --> ⊢ δ (c - 2) = seg trn w v a c * δ a + seg slpR w v a c * δ c
    rw [ih.2, e, e1, e2, e3, e4, S'.qq_eq]
    ring

theorem from_right (h : IsLin w v δ) (S : Seg w v a c) :
    bb (v (a + 1)) * (2 * δ (a + 1) - (1 + seg slp w v a c) * δ a) = seg rho w v a c * δ c := by
  have hi := S.idx
  --> hi : a < c ∧ c ≤ List.length w + 1 ∧ a % 2 = c % 2
  rw [h.turn_eq (S.shape.isTurn _), (h.scatter S).1, S.rho_eq_trnR]; /-> ⊢ bb (v (a + 1)) * (2 * ((δ a + (seg slp w v a c * δ a + seg trnR w v a c * δ c)) / 2) - (1 + seg slp w v a c) * δ a) = bb (v (a + 1)) * seg trnR w v a c * δ c -/ ring

theorem from_left (h : IsLin w v δ) (S : Seg w v a c) :
    bb (v (c - 1)) * (2 * δ (c - 1) - (1 + seg slpR w v a c) * δ c) = seg rho w v a c * δ a := by
  have hi := S.idx
  --> hi : a < c ∧ c ≤ List.length w + 1 ∧ a % 2 = c % 2
  obtain ⟨c, rfl⟩ := Nat.exists_eq_add_of_le' (show 2 ≤ c by omega)
  --> S : Seg w v a (c + 2);  hi : a < c + 2 ∧ c + 2 ≤ List.length w + 1 ∧ a % 2 = (c + 2) % 2
  --> ⊢ bb (v (c + 2 - 1)) * (2 * δ (c + 2 - 1) - (1 + seg slpR w v a (c + 2)) * δ (c + 2)) = seg rho w v a (c + 2) * δ a
  rw [S.rho_eq_trn, Nat.add_one_sub_one, h.turn_eq (S.shape.isTurn _), show δ c = _ from (h.scatter S).2]; /-> ⊢ bb (v (c + 1)) * (2 * ((seg trn w v a (c + 2) * δ a + seg slpR w v a (c + 2) * δ (c + 2) + δ (c + 2)) / 2) - …) = bb (v (c + 1)) * seg trn w v a (c + 2) * δ a -/ ring

/-- The flight `a`, between a collision and the flight `c`. -/
theorem closed_left (h : IsLin w v δ) (S : Seg w v a c) (ha : 0 < a) :
    pvt w v a (-1) (seg slp w v a c) * δ a = 2 * bb (v (a - 1)) * δ (a - 1) + seg rho w v a c * δ c := by
  have hi := S.idx
  --> hi : a < c ∧ c ≤ List.length w + 1 ∧ a % 2 = c % 2
  rw [h.pvt_mul S.track (S.shape.isFlight _), h.from_right S]; /-> ⊢ bb (v (a - 1)) * (2 * δ (a - 1) - (1 + -1) * δ a) + seg rho w v a c * δ c = … -/ ring

theorem closed_right (h : IsLin w v δ) (S : Seg w v a c) (hc : c ≤ w.length) :
    pvt w v c (seg slpR w v a c) (-1) * δ c = seg rho w v a c * δ a + 2 * bb (v (c + 1)) * δ (c + 1) := by
  have hi := S.idx
  --> hi : a < c ∧ c ≤ List.length w + 1 ∧ a % 2 = c % 2
  rw [h.pvt_mul S.track (S.shape.isFlight _), h.from_left S]; /-> ⊢ seg rho w v a c * δ a + bb (v (c + 1)) * (2 * δ (c + 1) - (1 + -1) * δ c) = … -/ ring

/-- The flight `m`, between the flights `a` and `c`. -/
theorem middle (h : IsLin w v δ) (S : Seg w v a m) (S' : Seg w v m c) :
    pvt w v m (seg slpR w v a m) (seg slp w v m c) * δ m = seg rho w v a m * δ a + seg rho w v m c * δ c := by
  have hi := And.intro S.idx S'.idx
  --> hi : (a < m ∧ m ≤ List.length w + 1 ∧ a % 2 = m % 2) ∧ m < c ∧ c ≤ List.length w + 1 ∧ m % 2 = c % 2
  rw [h.pvt_mul S.track (S.shape.isFlight _), h.from_left S, h.from_right S']

theorem wronsk_eq (h : IsLin w v δ) (h' : IsLin w v δ') (hw : Shape p w) (hv : IsTrack w v) (hi : i ≤ w.length) :
    wronsk p v δ δ' i = wronsk p v δ δ' 0 := by
  induction i with
  --> hi : 0 ≤ List.length w  ⊢ wronsk p v δ δ' 0 = wronsk p v δ δ' 0
  | zero => rfl
  | succ i ih =>
    --> ih : i ≤ List.length w → wronsk p v δ δ' i = wronsk p v δ δ' 0;  hi : i + 1 ≤ List.length w
    --> ⊢ wronsk p v δ δ' (i + 1) = wronsk p v δ δ' 0
    rw [← ih (by omega), wronsk, wronsk]
    --> ⊢ 2 * bb (v (i + 1 + (i + 1 + p) % 2)) * (δ (i + 1) * δ' (i + 1 + 1) - δ (i + 1 + 1) * δ' (i + 1)) = 2 * bb (v (i + (i + p) % 2)) * (δ i * δ' (i + 1) - δ (i + 1) * δ' i)
    rcases Nat.mod_two_eq_zero_or_one (i + p) with e | e
    --> e : (i + p) % 2 = 0
    · rw [e, show (i + 1 + p) % 2 = 1 by omega, add_zero]
      --> ⊢ 2 * bb (v (i + 1 + 1)) * … = 2 * bb (v i) * …
      linear_combination δ' (i + 1) * h.flight_eq hv (hw.isFlight (i + 1)) - δ (i + 1) * h'.flight_eq hv (hw.isFlight (i + 1))
    --> e : (i + p) % 2 = 1
    · rw [e, show (i + 1 + p) % 2 = 0 by omega, add_zero, h.turn_eq (hw.isTurn (i + 1)), h'.turn_eq (hw.isTurn (i + 1))]
      --> ⊢ 2 * bb (v (i + 1)) * ((δ i + δ (i + 2)) / 2 * δ' (i + 1 + 1) - δ (i + 1 + 1) * ((δ' i + δ' (i + 2)) / 2)) = 2 * bb (v (i + 1)) * (δ i * ((δ' i + δ' (i + 2)) / 2) - (δ i + δ (i + 2)) / 2 * δ' i)
      ring

end IsLin

theorem Seg.pvt_ge (S : Seg w v a m) (S' : Seg w v m c) : 1 / 5 ≤ pvt w v m (seg slpR w v a m) (seg slp w v m c) :=
  have hi := And.intro S.idx S'.idx
  S.track.pvt_ge' (S.shape.isFlight _) ((S.isCore.abs_slpR_le _ _).trans (by norm_num))
    (S'.bounds.1.trans (by norm_num))

theorem Seg.exists_lin (S : Seg w v a c) (s t : ℝ) : ∃ δ, IsLin (subW w a c) (v <| a + ·) δ ∧ δ 0 = s ∧ δ (c - a) = t :=
  have := length_subW S.idx.1 S.idx.2.1
  ((S.isCore.1.contracts_lin (v <| a + ·)).exists_solves s t).imp fun _ h => ⟨h.1, h.2.1, h.2.2 _ (by omega)⟩

theorem seg_subW {K : Word → ℝ → ℝ → ℝ} (h : a + m ≤ c) :
    seg K (subW w a c) (v <| a + ·) i m = seg K w v (a + i) (a + m) := by rw [seg, subW_subW h, seg]

theorem pvt_subW (h0 : 0 < m) (h : a + m < c) : pvt (subW w a c) (v <| a + ·) m s t = pvt w v (a + m) s t := by
  rw [pvt, nth_subW h0 h, ← Nat.add_sub_assoc h0]; /-> ⊢ (nth w (a + m)).along (v (a + m)) - bb (v (a + m - Nat.succ 0)) * (1 + s) - bb (v (a + (m + 1))) * (1 + t) = pvt w v (a + m) s t -/ rfl

/-- Splitting at the flight `m`. With `Seg.single` this also gives the recursions from either end. -/
theorem Seg.split (S : Seg w v a m) (S' : Seg w v m c) :
    let P := pvt w v m (seg slpR w v a m) (seg slp w v m c)
    seg slp w v a c = seg slp w v a m + bb (v (m - 1)) / P * seg qq w v a m ∧
    seg slpR w v a c = seg slpR w v m c + bb (v (m + 1)) / P * seg qq w v m c ∧
    seg trn w v a c = seg trn w v a m * (bb (v (m - 1)) / P) * seg trn w v m c ∧
    seg trnR w v a c = seg trnR w v a m * (bb (v (m + 1)) / P) * seg trnR w v m c ∧
    seg qq w v a c = seg qq w v a m * (bb (v (m - 1)) / P * (bb (v (m + 1)) / P)) * seg qq w v m c ∧
    seg rho w v a c = seg rho w v a m * seg rho w v m c / P := by
  intro P
  --> P : ℝ  ⊢ (long)
  have hi := And.intro S.idx S'.idx
  --> hi : (a < m ∧ m ≤ List.length w + 1 ∧ a % 2 = m % 2) ∧ m < c ∧ c ≤ List.length w + 1 ∧ m % 2 = c % 2
  --> ⊢ (long)
  have P0 : P ≠ 0 := ne_of_gt (lt_of_lt_of_le (by norm_num) (S.pvt_ge S'))
  have key (s t : ℝ) : ∃ μ, μ = (seg rho w v a m * s + seg rho w v m c * t) / P ∧
      seg slp w v a c * s + seg trnR w v a c * t = seg slp w v a m * s + seg trnR w v a m * μ ∧
      seg trn w v a c * s + seg slpR w v a c * t = seg trn w v m c * μ + seg slpR w v m c * t := by
    have W := S.move a c
    --> W : Seg w v a c
    have := length_subW W.idx.1 W.idx.2.1
    --> this : a + List.length (subW w a c) + 1 = c
    obtain ⟨δ, h, rfl, rfl⟩ := W.exists_lin s t
    --> δ : ℕ → ℝ;  h : IsLin (subW w a c) (fun x => v (a + x)) δ
    --> ⊢ ∃ μ, μ = (seg rho w v a m * δ 0 + seg rho w v m c * δ (c - a)) / P ∧ seg slp w v a c * δ 0 + seg trnR w v a c * δ (c - a) = seg slp w v a m * δ 0 + seg trnR w v a m * μ ∧ seg trn w v a c * δ 0 + seg slpR w v a c * δ (c - a) = seg trn w v m c * μ + seg slpR w v m c * δ (c - a)
    have A := W.isCore.1.seg (S.track.subW a c) 0 (m - a)
    --> A : Seg (subW w a c) (fun i => v (a + i)) 0 (m - a)
    have B := A.move (m - a) (c - a)
    --> B : Seg (subW w a c) (fun i => v (a + i)) (m - a) (c - a)
    have C := h.scatter (A.move 0 (c - a))
    --> C : δ (0 + 2) = seg slp (subW w a c) (fun x => v (a + x)) 0 (c - a) * δ 0 + seg trnR (subW w a c) (fun x => v (a + x)) 0 (c - a) * δ (c - a) ∧ δ (c - a - 2) = seg trn (subW w a c) (fun x => v (a + x)) 0 (c - a) * δ 0 + seg slpR (subW w a c) (fun x => v (a + x)) 0 (c - a) * δ (c - a)
    refine ⟨δ (m - a), ?_⟩
    --> ⊢ δ (m - a) = … ∧ … = seg slp w v a m * δ 0 + seg trnR w v a m * δ (m - a) ∧ … = seg trn w v m c * δ (m - a) + seg slpR w v m c * δ (c - a)
    rw [eq_div_iff P0, mul_comm]
    --> ⊢ P * δ (m - a) = seg rho w v a m * δ 0 + seg rho w v m c * δ (c - a) ∧ …
    simpa (disch := omega) only [seg_subW, pvt_subW, Nat.add_sub_cancel', add_zero] using
      And.intro (h.middle A B) (And.intro (C.1.symm.trans (h.scatter A).1) (C.2.symm.trans (h.scatter B).2))
  obtain ⟨_, rfl, e1, e3⟩ := key 1 0
  --> e1 : seg slp w v a c * 1 + seg trnR w v a c * 0 = seg slp w v a m * 1 + seg trnR w v a m * ((seg rho w v a m * 1 + seg rho w v m c * 0) / P)
  --> e3 : seg trn w v a c * 1 + seg slpR w v a c * 0 = seg trn w v m c * ((seg rho w v a m * 1 + seg rho w v m c * 0) / P) + seg slpR w v m c * 0
  --> ⊢ (long)
  obtain ⟨_, rfl, e4, e2⟩ := key 0 1
  --> e4 : seg slp w v a c * 0 + seg trnR w v a c * 1 = seg slp w v a m * 0 + seg trnR w v a m * ((seg rho w v a m * 0 + seg rho w v m c * 1) / P)
  --> e2 : seg trn w v a c * 0 + seg slpR w v a c * 1 = seg trn w v m c * ((seg rho w v a m * 0 + seg rho w v m c * 1) / P) + seg slpR w v m c * 1
  --> ⊢ (long)
  simp only [mul_one, mul_zero, add_zero, zero_add] at e1 e2 e3 e4
  --> e1 : seg slp w v a c = seg slp w v a m + seg trnR w v a m * (seg rho w v a m / P)
  --> e2 : seg slpR w v a c = seg trn w v m c * (seg rho w v m c / P) + seg slpR w v m c
  --> e3 : seg trn w v a c = seg trn w v m c * (seg rho w v a m / P)
  --> e4 : seg trnR w v a c = seg trnR w v a m * (seg rho w v m c / P)  ⊢ (long)
  rw [(S.move a c).qq_eq, (S.move a c).rho_eq_trn, e1, e2, e3, e4, S.qq_eq, S'.qq_eq, S.rho_eq_trn, ← mul_assoc (bb _),
    ← S'.rho_eq_trn, S'.rho_eq_trnR]
  and_intros <;> ring

theorem Shape.wronsk_eq_area (hw : Shape p w) (hi : i ≤ w.length) :
    wronsk p (trk w y x) (dtrk w y x 1 0) (dtrk w y x 0 1) i = area p w y x := by
  rw [(hw.isLin y x 1 0).wronsk_eq (hw.isLin y x 0 1) hw (hw.isTrack y x) hi]
  --> ⊢ wronsk p (trk w y x) (dtrk w y x 1 0) (dtrk w y x 0 1) 0 = area p w y x
  simp [wronsk, area, hw.dtrk_zero]

theorem IsCore.area_eq (h : IsCore w) : area 1 w y x = rho w y x := by
  have := (h.1.isLin y x 0 1).from_right (h.seg y x)
  --> this : bb (trk w y x (0 + 1)) * (2 * dtrk w y x 0 1 (0 + 1) - (1 + L.seg slp w (trk w y x) 0 (List.length w + 1)) * dtrk w y x 0 1 0) = L.seg rho w (trk w y x) 0 (List.length w + 1) * dtrk w y x 0 1 (List.length w + 1)
  rw [h.1.dtrk_zero, h.1.dtrk_last, h.1.seg_all, h.1.seg_all] at this
  --> this : bb (trk w y x (0 + 1)) * (2 * dtrk w y x 0 1 (0 + 1) - (1 + slp w y x) * 0) = rho w y x * 1
  rw [area]
  --> ⊢ 2 * bb (trk w y x (1 % 2)) * dtrk w y x 0 1 1 = rho w y x
  linear_combination this

theorem Shape.area_eq_of_open (hw : Shape 0 w) (ht : IsCore w.tail) : area 0 w y x =
    2 * bb y / pvt w (trk w y x) 1 (-1) (slp w.tail (trk w y x 1) x) * rho w.tail (trk w y x 1) x := by
  have h0 := ht.odd
  --> h0 : (List.tail w).length % 2 = 1
  rw [List.length_tail] at h0
  --> h0 : (List.length w - 1) % 2 = 1
  have S := hw.seg (hw.isTrack y x) 1 (w.length + 1)
  --> S : Seg w (trk w y x) 1 (List.length w + 1)
  have e := (hw.isLin y x 0 1).closed_left S one_pos
  --> e : pvt w (trk w y x) 1 (-1) (L.seg slp w (trk w y x) 1 (List.length w + 1)) * dtrk w y x 0 1 1 = 2 * bb (trk w y x (1 - 1)) * dtrk w y x 0 1 (1 - 1) + L.seg rho w (trk w y x) 1 (List.length w + 1) * dtrk w y x 0 1 (List.length w + 1)
  have P0 := ne_of_gt (lt_of_lt_of_le (a := 0) (by positivity) (S.abs_rho_le_left (s := -1) one_pos (by simp)))
  --> P0 : pvt w (trk w y x) 1 (-1) (L.seg slp w (trk w y x) 1 (List.length w + 1)) ≠ 0
  simp only [hw.seg_tail, Nat.sub_self, hw.dtrk_zero, hw.dtrk_last, mul_zero, zero_add, mul_one] at e P0
  --> e : pvt w (trk w y x) 1 (-1) (slp (List.tail w) (trk w y x 1) x) * dtrk w y x 0 1 1 = rho (List.tail w) (trk w y x 1) x
  --> P0 : pvt w (trk w y x) 1 (-1) (slp (List.tail w) (trk w y x 1) x) ≠ 0
  rw [← e, area, Nat.zero_mod, hw.trk_zero]
  --> ⊢ 2 * bb y * dtrk w y x 0 1 1 = … * (pvt w (trk w y x) 1 (-1) (slp (List.tail w) (trk w y x 1) x) * dtrk w y x 0 1 1)
  field

theorem Shape.area_eq_jac (hw : Shape 0 w) (odd : w.length % 2 = 1) : area 0 w y x = jac w y x := by
  have hv := hw.isTrack y x
  --> hv : IsTrack w (trk w y x)
  have h := hw.isLin y x 0 1
  --> h : IsLin w (trk w y x) (dtrk w y x 0 1)
  rw [area, Nat.zero_mod]
  --> ⊢ 2 * bb (trk w y x 0) * dtrk w y x 0 1 1 = jac w y x
  rcases eq_or_ne w.length 1 with e | e
  --> e : List.length w = 1
  · have := h.flight_eq hv (hw.isFlight (0 + 1))
    --> this : (nth w (0 + 1)).along (trk w y x (0 + 1)) * dtrk w y x 0 1 (0 + 1) = 2 * bb (trk w y x 0) * dtrk w y x 0 1 0 + 2 * bb (trk w y x (0 + 2)) * dtrk w y x 0 1 (0 + 2)
    rw [hw.dtrk_zero, hw.dtrk_of_lt (i := 0 + 2) (by omega)] at this
    --> this : … = 2 * bb (trk w y x 0) * 0 + 2 * bb (trk w y x (0 + 2)) * 1
    rw [jac, eq_div_iff (hw.jacDet_pos hv (by omega)).ne', e]
    --> ⊢ … * D (ellAt 0 w (trk w y x)) (fun k => if k = 0 ∨ k = (1 + 1) / 2 then 0 else bAt 0 (trk w y x) k) 0 ((1 + 1) / 2) = 4 * ∏ k ∈ Finset.range ((1 + 1) / 2 + 1), bAt 0 (trk w y x) k
    simp [dg, Finset.prod_range_succ, ellAt, bAt_eq]
    --> ⊢ … * (nth w 1).along (trk w y x 1) = 4 * (bb (trk w y x 0) * bb (trk w y x 2))
    linear_combination 2 * bb (trk w y x 0) * this
  --> e : List.length w ≠ 1
  have S := hw.seg hv 1 w.length
  --> S : Seg w (trk w y x) 1 (List.length w)
  have e0 := S.jac_eq
  --> e0 : jac w (trk w y x 0) (trk w y x (List.length w + 1)) = 4 * bb (trk w y x 0) * bb (trk w y x (List.length w + 1)) * L.seg rho w (trk w y x) 1 (List.length w) / (pvt w (trk w y x) 1 (-1) (L.seg slp w (trk w y x) 1 (List.length w)) * pvt w (trk w y x) (List.length w) (L.seg slpR w (trk w y x) 1 (List.length w)) (-1) - L.seg rho w (trk w y x) 1 (List.length w) ^ 2)
  have e1 := h.closed_left S one_pos
  --> e1 : pvt w (trk w y x) 1 (-1) (L.seg slp w (trk w y x) 1 (List.length w)) * dtrk w y x 0 1 1 = 2 * bb (trk w y x (1 - 1)) * dtrk w y x 0 1 (1 - 1) + L.seg rho w (trk w y x) 1 (List.length w) * dtrk w y x 0 1 (List.length w)
  have e2 := h.closed_right S le_rfl
  --> e2 : pvt w (trk w y x) (List.length w) (L.seg slpR w (trk w y x) 1 (List.length w)) (-1) * dtrk w y x 0 1 (List.length w) = L.seg rho w (trk w y x) 1 (List.length w) * dtrk w y x 0 1 1 + 2 * bb (trk w y x (List.length w + 1)) * dtrk w y x 0 1 (List.length w + 1)
  have lt {a b : ℝ} (h : 1 / 5 + a ≤ b) : a < b := by linarith only [h]
  have P0 := mul_lt_mul'' (lt (S.abs_rho_le_left (s := -1) one_pos (by simp)))
    (lt (S.abs_rho_le_right (t := -1) le_rfl (by simp))) (abs_nonneg _) (abs_nonneg _)
  --> P0 : |L.seg rho w (trk w y x) 1 (List.length w)| * |L.seg rho w (trk w y x) 1 (List.length w)| < pvt w (trk w y x) 1 (-1) (L.seg slp w (trk w y x) 1 (List.length w)) * pvt w (trk w y x) (List.length w) (L.seg slpR w (trk w y x) 1 (List.length w)) (-1)
  rw [← sq, sq_abs, ← sub_pos] at P0
  --> P0 : 0 < … - L.seg rho w (trk w y x) 1 (List.length w) ^ 2
  simp only [Nat.sub_self, hw.dtrk_zero, hw.dtrk_last, hw.trk_zero, hw.trk_last] at e0 e1 e2 ⊢
  --> e0 : jac w y x = 4 * bb y * bb x * … / …;  e1 : … = 2 * bb y * 0 + …;  e2 : … = … + 2 * bb x * 1
  --> ⊢ 2 * bb y * dtrk w y x 0 1 1 = jac w y x
  rw [e0, eq_div_iff P0.ne']
  --> ⊢ 2 * bb y * dtrk w y x 0 1 1 * (pvt w (trk w y x) 1 (-1) (L.seg slp w (trk w y x) 1 (List.length w)) * pvt w (trk w y x) (List.length w) (L.seg slpR w (trk w y x) 1 (List.length w)) (-1) - L.seg rho w (trk w y x) 1 (List.length w) ^ 2) = 4 * bb y * bb x * L.seg rho w (trk w y x) 1 (List.length w)
  generalize pvt w _ w.length _ _ = A at e2 ⊢
  --> A : ℝ;  e2 : A * dtrk w y x 0 1 (List.length w) = …  ⊢ 2 * bb y * dtrk w y x 0 1 1 * (… * A - …) = …
  linear_combination 2 * bb y * (A * e1 + L.seg rho w (trk w y x) 1 w.length * e2)

end L
end
end

section -- L.Chain.Seg
/-! # Scattering matrices and pasts along a track. -/

set_option autoImplicit false
set_option maxHeartbeats 50000

noncomputable section
namespace L.Chain

def scw (w : Word) (y x : ℝ) : Sc := ⟨slp w y x, slpR w y x, trn w y x, trnR w y x⟩

def sc (w : Word) (y x : ℝ) (a c : ℕ) : Sc := scw (subW w a c) (trk w y x a) (trk w y x c)

def ini (w : Word) (v : ℕ → ℝ) : Past :=
  ⟨2 * bb (v 0) / pvt w v 1 (-1) 0, bb (v 2) / pvt w v 1 (-1) 0, bb (v 2) / pvt w v 1 0 0, 0⟩

def past (w : Word) (y x : ℝ) (c : ℕ) : Past := (ini w (trk w y x)).push (sc w y x 1 c)

/-- `δ (c - 2) / δ c`, if the left pin is fixed. -/
def own (p : ℕ) (w : Word) (y x : ℝ) (c : ℕ) : ℝ := if p = 0 then (past w y x c).s else (sc w y x 0 c).s

variable {p a c m i j : ℕ} {w w' A : Word} {y x s t : ℝ} {v : ℕ → ℝ}

theorem scw_reverse : scw w.reverse x y = (scw w y x).rev := by simp [scw, slpR, trnR, Sc.rev]

theorem sc_eq : sc w y x a c = ⟨seg slp w (trk w y x) a c, seg slpR w (trk w y x) a c, seg trn w (trk w y x) a c,
    seg trnR w (trk w y x) a c⟩ := rfl

theorem sc_all (hw : Shape p w) : sc w y x 0 (w.length + 1) = scw w y x := by
  rw [sc, subW_length, hw.trk_zero, hw.trk_last]; /-> ⊢ scw (List.drop 0 w) y x = scw w y x -/ rfl

theorem trk_prefix (hw : Shape p w) (h : w' <+: w) (hi : i ≤ w'.length + 1 := by omega) :
    trk w' y (trk w y x (w'.length + 1)) i = trk w y x i := by
  obtain ⟨_, rfl⟩ := h; /-> w✝ : List Letter;  hw : Shape p (w' ++ w✝)  ⊢ trk w' y (trk (w' ++ w✝) y x (List.length w' + 1)) i = trk (w' ++ w✝) y x i -/ exact hw.trk_append_left hi

theorem sc_prefix (hw : Shape p w) (h : w' <+: w) (a c : ℕ) (H : a ≤ c ∧ c ≤ w'.length + 1 := by omega) :
    sc w' y (trk w y x (w'.length + 1)) a c = sc w y x a c := by
  rw [sc, trk_prefix hw h (H.1.trans H.2), trk_prefix hw h H.2]
  --> ⊢ scw (subW w' a c) (trk w y x a) (trk w y x c) = sc w y x a c
  obtain ⟨_, rfl⟩ := h
  --> w✝ : List Letter;  hw : Shape p (w' ++ w✝)
  --> ⊢ scw (subW w' a c) (trk (w' ++ w✝) y x a) (trk (w' ++ w✝) y x c) = sc (w' ++ w✝) y x a c
  rw [sc, subW, subW, List.take_append_of_le_length (by omega)]

theorem sc_suffix (hw : Shape p (A ++ w)) (a c : ℕ) (H : 0 < c := by omega) :
    sc w (trk (A ++ w) y x A.length) x a c = sc (A ++ w) y x (A.length + a) (A.length + c) := by
  simp only [sc, hw.trk_append_right, subW, Nat.add_sub_assoc H, List.take_length_add_append, List.drop_length_add_append]

theorem sc_reverse (hw : Shape p w) (i j a c : ℕ) (H : j + a = w.length + 1 ∧ i + c = w.length + 1 := by omega) :
    sc w.reverse x y i j = (sc w y x a c).rev := by
  rw [sc, hw.trk_reverse H.1, hw.trk_reverse H.2, subW_reverse (a := a) (c := c) (by omega) (by omega), scw_reverse, sc]

theorem pvt_eq : pvt w v m s t = pvt w v m s 0 - bb (v (m + 1)) * t := by unfold pvt; /-> ⊢ (nth w m).along (v m) - bb (v (m - 1)) * (1 + s) - bb (v (m + 1)) * (1 + t) = (nth w m).along (v m) - bb (v (m - 1)) * (1 + s) - bb (v (m + 1)) * (1 + 0) - bb (v (m + 1)) * t -/ ring

theorem sc_single (hw : Shape p w) (a : ℕ) (H : a < w.length ∧ (a + p) % 2 = 1 := by omega) :
    sc w y x a (a + 2) = ⟨0, 0, 1, 1⟩ := by
  simp only [sc_eq, (hw.seg (hw.isTrack y x) a (a + 2)).single]

def flt (t s : ℝ) : Sc := ⟨t, s, t, s⟩

theorem sc_flight (hw : Shape p w) (a : ℕ) (H : a + 2 < w.length ∧ (a + p) % 2 = 1 := by omega) :
    sc w y x a (a + 2 + 2) = flt (bb (trk w y x (a + 1)) / pvt w (trk w y x) (a + 2) 0 0)
      (bb (trk w y x (a + 3)) / pvt w (trk w y x) (a + 2) 0 0) := by
  have := (hw.seg (hw.isTrack y x) a (a + 2 + 2)).cons (by omega)
  simp only [sc_eq, this, (hw.seg (hw.isTrack y x) (a + 2) (a + 2 + 2)).single, mul_one, zero_add, flt]

theorem sc_glue (hw : Shape p w) (a m c : ℕ)
    (H : a ≤ m ∧ m < c ∧ c ≤ w.length + 1 ∧ (a + p) % 2 = 1 ∧ (m + p) % 2 = 1 ∧ (c + p) % 2 = 1 := by omega) :
    sc w y x a c = (sc w y x a (m + 2)).glue (sc w y x m c) := by
  obtain rfl | h := H.1.eq_or_lt
  --> H : a ≤ a ∧ a < c ∧ c ≤ List.length w + 1 ∧ (a + p) % 2 = 1 ∧ (a + p) % 2 = 1 ∧ (c + p) % 2 = 1
  --> ⊢ sc w y x a c = (sc w y x a (a + 2)).glue (sc w y x a c)
  · simp [sc_single hw a, Sc.glue, Sc.sl, Sc.wt, Sc.q, kap]
  --> h : a < m
  have hv := hw.isTrack y x
  --> hv : IsTrack w (trk w y x)
  have S := hw.seg hv a m
  --> S : Seg w (trk w y x) a m
  have S1 := hw.seg hv m c
  --> S1 : Seg w (trk w y x) m c
  have S2 := hw.seg hv m (m + 2)
  --> S2 : Seg w (trk w y x) m (m + 2)
  have h1 := (S.pvt_ge S1).trans_lt' (c := 0) (by norm_num)
  --> h1 : 0 < pvt w (trk w y x) m (seg slpR w (trk w y x) a m) (seg slp w (trk w y x) m c)
  have h2 := (S.pvt_ge S2).trans_lt' (c := 0) (by norm_num)
  --> h2 : 0 < pvt w (trk w y x) m (seg slpR w (trk w y x) a m) (seg slp w (trk w y x) m (m + 2))
  simp only [sc_eq, S.split S1, S.split S2, S2.single, S.qq_eq, S1.qq_eq, Sc.glue, Sc.sl, Sc.wt, Sc.q, kap, Sc.rev,
    zero_add, mul_one] at h2 ⊢
  --> h2 : 0 < pvt w (trk w y x) m (seg slpR w (trk w y x) a m) 0  ⊢ (long)
  generalize seg slp _ _ m c = T at *
  --> T : ℝ;  h1 : 0 < pvt w (trk w y x) m (seg slpR w (trk w y x) a m) T  ⊢ (long)
  have e := @pvt_eq m w (seg slpR w (trk w y x) a m) T (trk w y x)
  --> e : pvt w (trk w y x) m (seg slpR w (trk w y x) a m) T = pvt w (trk w y x) m (seg slpR w (trk w y x) a m) 0 - bb (trk w y x (m + 1)) * T
  --> ⊢ (long)
  generalize pvt _ _ _ _ 0 = Q, pvt _ _ _ _ T = P, bb (trk w y x (m + 1)) = b at *
  --> Q P b : ℝ;  h2 : 0 < Q;  h1 : 0 < P;  e : P = Q - b * T  ⊢ (long)
  rw [mul_comm T, div_mul_eq_mul_div b Q T, one_sub_div h2.ne', ← e]
  congr 1 <;> field_simp
  --> ⊢ (seg slp w (trk w y x) a m * P + bb (trk w y x (m - 1)) * seg trn w (trk w y x) a m * seg trnR w (trk w y x) a m) * Q = P * (seg slp w (trk w y x) a m * Q + bb (trk w y x (m - 1)) * seg trn w (trk w y x) a m * seg trnR w (trk w y x) a m) + bb (trk w y x (m - 1)) * seg trn w (trk w y x) a m * seg trnR w (trk w y x) a m * b * T
  rw [e]; /-> ⊢ (seg slp w (trk w y x) a m * (Q - b * T) + …) * Q = (Q - b * T) * … + … -/ ring

theorem abs_div_pvt (hv : IsTrack w v) (e : (nth w m).isFlight) (hs : |1 + s| ≤ 1) :
    |bb (v (m - 1)) / pvt w v m s 0| ≤ 1 / 2 ∧ 2 * |bb (v (m + 1)) / pvt w v m s 0| + |bb (v (m - 1)) / pvt w v m s 0| ≤ 1 ∧
      2 * |bb (v (m - 1)) / pvt w v m s 0| + |bb (v (m + 1)) / pvt w v m s 0| ≤ 1 := by
  have h := hv.pvt_ge e s 0
  --> h : 1 / 5 + |bb (v (m - 1))| * (2 - |1 + s|) + |bb (v (m + 1))| * (2 - |1 + 0|) ≤ pvt w v m s 0
  grw [hs] at h
  --> h : 1 / 5 + |bb (v (m - 1))| * (2 - 1) + |bb (v (m + 1))| * (2 - |1 + 0|) ≤ pvt w v m s 0
  norm_num at h
  --> h : 1 / 5 + |bb (v (m - 1))| + |bb (v (m + 1))| ≤ pvt w v m s 0
  have h0 := h.trans_lt' (c := 0) (by positivity)
  --> h0 : 0 < pvt w v m s 0
  simp only [abs_div, abs_of_pos h0, ← mul_div_assoc, ← add_div, div_le_iff₀ h0]
  --> ⊢ |bb (v (m - 1))| ≤ 1 / 2 * pvt w v m s 0 ∧ 2 * |bb (v (m + 1))| + |bb (v (m - 1))| ≤ 1 * pvt w v m s 0 ∧ 2 * |bb (v (m - 1))| + |bb (v (m + 1))| ≤ 1 * pvt w v m s 0
  and_intros <;> linarith only [h, abs_bb_le (v (m - 1)), abs_bb_le (v (m + 1)), abs_nonneg (bb (v (m + 1)))]

theorem flt_sl (h : 1 - y * t ≠ 0) : (flt t s).sl y = s / (1 - y * t) := by
  rw [eq_div_iff h]; simp only [Sc.sl, flt, Sc.q, kap]; /-> ⊢ (s + t * s * (y / (1 - y * t))) * (1 - y * t) = s -/ linear_combination t * s * div_mul_cancel₀ y h

theorem flt_ok (h : 2 * |s| + |t| ≤ 1) (h' : 2 * |t| + |s| ≤ 1) : (flt t s).OK := fun σ c h1 h2 h3 =>
  have H {s t : ℝ} (h : 2 * |s| + |t| ≤ 1) (h' : 2 * |t| + |s| ≤ 1) : |(flt t s).sl σ| ≤ c := by
    have h4 := den_ne (t := t) (h1.trans h3) (by linarith only [h', abs_nonneg s])
    --> h4 : 1 - σ * t ≠ 0
    grw [flt_sl h4, abs_div, div_le_iff₀ (abs_pos.2 h4), ← h2, ← abs_sub_abs_le_abs_sub, abs_mul, h1, h3, abs_one]
    --> ⊢ |s| ≤ 1 / 2 * (1 - 1 * |t|)
    linarith only [h]
  ⟨H h h', H h' h⟩

theorem sc_ok (hw : Shape p w) (y x : ℝ) (a c : ℕ)
    (H : a < c ∧ c ≤ w.length + 1 ∧ (a + p) % 2 = 1 ∧ (c + p) % 2 = 1 := by omega) : (sc w y x a c).OK := by
  induction hw.seg (hw.isTrack y x) a c using Seg.induction with
  --> h✝ : Seg w (trk w y x) a c;  e : a + 2 = c
  | single a _ e => rw [← e, sc_single hw a]; intro σ c h _ _; /-> h✝ : Seg w (trk w y x) a c✝;  e : a + 2 = c✝;  H : a < c✝ ∧ c✝ ≤ List.length w + 1 ∧ (a + p) % 2 = 1 ∧ (c✝ + p) % 2 = 1;  σ c : ℝ;  h : |σ| ≤ c;  a✝¹ : 1 / 2 ≤ c;  a✝ : c ≤ 1  ⊢ |{ t := 0, s := 0, m := 1, m' := 1 }.sl σ| ≤ c ∧ |{ t := 0, s := 0, m := 1, m' := 1 }.rev.sl σ| ≤ c -/ simpa [Sc.sl, Sc.q, kap]
  | cons a _ S ih =>
    --> h✝ : Seg w (trk w y x) a c;  S : Seg w (trk w y x) (a + 2) c
    --> ih : a + 2 < c ∧ c ≤ List.length w + 1 ∧ (a + 2 + p) % 2 = 1 ∧ (c + p) % 2 = 1 → (sc w y x (a + 2) c).OK
    have := S.idx.1
    --> this : a + 2 < c
    have h := (abs_div_pvt (s := 0) (hw.isTrack y x) (hw.isFlight (a + 2)) (by simp)).2
    --> h : 2 * |bb (trk w y x (a + 2 + 1)) / pvt w (trk w y x) (a + 2) 0 0| + |bb (trk w y x (a + 2 - 1)) / pvt w (trk w y x) (a + 2) 0 0| ≤ 1 ∧ 2 * |bb (trk w y x (a + 2 - 1)) / pvt w (trk w y x) (a + 2) 0 0| + |bb (trk w y x (a + 2 + 1)) / pvt w (trk w y x) (a + 2) 0 0| ≤ 1
    rw [sc_glue hw a (a + 2) c, sc_flight hw a]
    --> ⊢ ((flt (bb (trk w y x (a + 1)) / pvt w (trk w y x) (a + 2) 0 0) (bb (trk w y x (a + 3)) / pvt w (trk w y x) (a + 2) 0 0)).glue (sc w y x (a + 2) c)).OK
    exact (flt_ok h.1 h.2).glue (ih (by omega))

theorem ini_ok (hw : Shape 0 w) (y x : ℝ) (H : 0 < w.length := by omega) : (ini w (trk w y x)).OK := by
  have H {s} (h : |1 + s| ≤ 1) : |bb (trk w y x 2) / pvt w (trk w y x) 1 s 0| ≤ 1 / 2 := by
    linarith only [le_of_add_le_of_nonneg_left (abs_div_pvt (hw.isTrack y x) (hw.isFlight 1) h).2.1 (abs_nonneg _)]
  exact ⟨H (by simp), H (by simp), by simp [ini]⟩

theorem past_ok (hw : Shape 0 w) (y x : ℝ) (c : ℕ) (H : 1 < c ∧ c ≤ w.length + 1 ∧ c % 2 = 1 := by omega) :
    (past w y x c).OK := (ini_ok hw y x).push (sc_ok hw y x 1 c)

theorem past_push (hw : Shape 0 w) (a c : ℕ) (H : a < c ∧ c ≤ w.length + 1 ∧ a % 2 = 1 ∧ c % 2 = 1 := by omega) :
    past w y x c = (past w y x (a + 2)).push (sc w y x a c) := by
  rw [past, sc_glue hw 1 a c, (ini_ok hw y x).push_glue (sc_ok hw y x _ _) (sc_ok hw y x _ _), past]

theorem past_prefix (hw : Shape p w) (h : w' <+: w) (c : ℕ) (H : 1 < c ∧ c ≤ w'.length + 1 := by omega) :
    past w' y (trk w y x (w'.length + 1)) c = past w y x c := by
  have : nth w' 1 = nth w 1 := by obtain ⟨_, rfl⟩ := h; /-> w✝ : List Letter;  hw : Shape p (w' ++ w✝)  ⊢ nth w' 1 = nth (w' ++ w✝) 1 -/ rw [nth_append_left (by omega)]
  simp only [past, ini, pvt, sc_prefix hw h 1 c, trk_prefix hw h (i := 0), trk_prefix hw h (i := 1), trk_prefix hw h (i := 2),
    Nat.reduceAdd, Nat.reduceSub, this]

theorem own_prefix (hw : Shape p w) (h : w' <+: w) (c : ℕ) (H : 1 < c ∧ c ≤ w'.length + 1 := by omega) :
    own p w' y (trk w y x (w'.length + 1)) c = own p w y x c := by
  rw [own, past_prefix hw h c, sc_prefix hw h 0 c, own]

theorem own_push (hw : Shape p w) (a c : ℕ)
    (H : p ≤ 1 ∧ a < c ∧ c ≤ w.length + 1 ∧ (a + p) % 2 = 1 ∧ (c + p) % 2 = 1 := by omega) :
    own p w y x c = (sc w y x a c).sl (own p w y x (a + 2)) := by
  obtain rfl | rfl := Nat.le_one_iff_eq_zero_or_eq_one.1 H.1
  --> hw : Shape 0 w;  H : 0 ≤ 1 ∧ a < c ∧ c ≤ List.length w + 1 ∧ (a + 0) % 2 = 1 ∧ (c + 0) % 2 = 1
  --> ⊢ own 0 w y x c = (sc w y x a c).sl (own 0 w y x (a + 2))
  · exact congrArg Past.s (past_push hw a c)
  --> hw : Shape 1 w;  H : 1 ≤ 1 ∧ a < c ∧ c ≤ List.length w + 1 ∧ (a + 1) % 2 = 1 ∧ (c + 1) % 2 = 1
  --> ⊢ own 1 w y x c = (sc w y x a c).sl (own 1 w y x (a + 2))
  · exact congrArg Sc.s (sc_glue hw 0 a c)

theorem own_le (hw : Shape p w) (y x : ℝ) (c : ℕ) (H : p ≤ 1 ∧ 1 < c ∧ c ≤ w.length + 1 ∧ (c + p) % 2 = 1 := by omega) :
    |own p w y x c| ≤ 1 / 2 := by
  obtain rfl | rfl := Nat.le_one_iff_eq_zero_or_eq_one.1 H.1
  --> hw : Shape 0 w;  H : 0 ≤ 1 ∧ 1 < c ∧ c ≤ List.length w + 1 ∧ (c + 0) % 2 = 1
  --> ⊢ |own 0 w y x c| ≤ 1 / 2
  exacts [(past_ok hw y x c).s, (sc_ok hw y x 0 c).s]

theorem pvt_ne (hw : Shape 0 w) (y x : ℝ) (m : ℕ) (H : m ≤ w.length ∧ m % 2 = 1) (hs : |s| ≤ 1) (ht : |t| ≤ 1) :
    pvt w (trk w y x) m s t ≠ 0 := (((hw.isTrack y x).pvt_ge' (hw.isFlight m) hs ht).trans_lt' (by norm_num)).ne'

theorem hasDerivAt_row (hw : Shape p w) (y x : ℝ) (a : ℕ)
    (H : p ≤ 1 ∧ a ≤ w.length ∧ (a + p) % 2 = 1 ∧ (w.length + p) % 2 = 0 := by omega) : HasDerivAt (trk w y · a)
      (kap (own p w y x (a + 2)) (sc w y x a (w.length + 1)).t * (sc w y x a (w.length + 1)).m') x := by
  refine (hw.hasDerivAt_trk (hasDerivAt_const x y) (hasDerivAt_id' x) a).congr_deriv ?_
  --> ⊢ dtrk w y x 0 1 a = … * (sc w y x a (List.length w + 1)).m'
  obtain ⟨h, h0, h1⟩ := hw.dtrk_spec y x 0 1
  --> h : IsLin w (trk w y x) (dtrk w y x 0 1);  h0 : dtrk w y x 0 1 0 = 0
  --> h1 : ∀ (i : ℕ), List.length w < i → dtrk w y x 0 1 i = 1
  generalize dtrk w y x 0 1 = δ at *
  --> δ : ℕ → ℝ;  h : IsLin w (trk w y x) δ;  h0 : δ 0 = 0;  h1 : ∀ (i : ℕ), List.length w < i → δ i = 1
  --> ⊢ δ a = kap (own p w y x (a + 2)) (sc w y x a (List.length w + 1)).t * (sc w y x a (List.length w + 1)).m'
  have hv := hw.isTrack y x
  --> hv : IsTrack w (trk w y x)
  have K {s} a c (H : a < c ∧ c ≤ w.length + 1 ∧ (a + p) % 2 = 1 ∧ (c + p) % 2 = 1) (hs : |s| ≤ 1 / 2)
      (e : δ a = s * δ (a + 2)) : δ a = kap s (sc w y x a c).t * (sc w y x a c).m' * δ c := by
    rw [kap, mul_assoc, div_mul_eq_mul_div, eq_div_iff (den_ne' hs (sc_ok hw y x a c H).t), sc_eq]
    --> ⊢ δ a * (1 - s * { t := seg slp w (trk w y x) a c, s := seg slpR w (trk w y x) a c, m := seg trn w (trk w y x) a c, m' := seg trnR w (trk w y x) a c }.t) = s * ({ t := seg slp w (trk w y x) a c, s := seg slpR w (trk w y x) a c, m := seg trn w (trk w y x) a c, m' := seg trnR w (trk w y x) a c }.m' * δ c)
    linear_combination e + s * (h.scatter (hw.seg hv a c H)).1
  rw [K a (w.length + 1) (by omega) (own_le hw y x (a + 2)), h1 _ (by omega), mul_one]
  --> ⊢ δ a = own p w y x (a + 2) * δ (a + 2)
  obtain rfl | rfl := Nat.le_one_iff_eq_zero_or_eq_one.1 H.1
  --> hw : Shape 0 w;  H : 0 ≤ 1 ∧ a ≤ List.length w ∧ (a + 0) % 2 = 1 ∧ (List.length w + 0) % 2 = 0
  --> K : ∀ {s : ℝ} (a c : ℕ), a < c ∧ c ≤ List.length w + 1 ∧ (a + 0) % 2 = 1 ∧ (c + 0) % 2 = 1 → …
  --> ⊢ δ a = own 0 w y x (a + 2) * δ (a + 2)
  · refine (h.scatter (hw.seg hv 1 (a + 2))).2.trans ?_
    --> ⊢ seg trn w (trk w y x) 1 (a + 2) * δ 1 + seg slpR w (trk w y x) 1 (a + 2) * δ (a + 2) = own 0 w y x (a + 2) * δ (a + 2)
    rw [K 1 (a + 2) (by omega) (ini_ok hw y x).s]
    --> ⊢ seg trn w (trk w y x) 1 (a + 2) * (kap (ini w (trk w y x)).s (sc w y x 1 (a + 2)).t * (sc w y x 1 (a + 2)).m' * δ (a + 2)) + … = own 0 w y x (a + 2) * δ (a + 2)
    · simp only [own, if_true, past, Past.push, Sc.sl, Sc.q, sc_eq]; /-> ⊢ seg trn w (trk w y x) 1 (a + 2) * (kap (ini w (trk w y x)).s (seg slp w (trk w y x) 1 (a + 2)) * seg trnR w (trk w y x) 1 (a + 2) * δ (a + 2)) + … = (seg slpR w (trk w y x) 1 (a + 2) + seg trn w (trk w y x) 1 (a + 2) * seg trnR w (trk w y x) 1 (a + 2) * kap (ini w (trk w y x)).s (seg slp w (trk w y x) 1 (a + 2))) * δ (a + 2) -/ ring
    --> ⊢ δ 1 = (ini w (trk w y x)).s * δ (1 + 2)
    have S := hw.seg hv 1 (1 + 2)
    --> S : Seg w (trk w y x) 1 (1 + 2)
    rw [ini, div_mul_eq_mul_div, eq_div_iff (pvt_ne hw y x 1 (by omega) (by simp) (by simp)), mul_comm]
    --> ⊢ pvt w (trk w y x) 1 (-1) 0 * δ 1 = bb (trk w y x 2) * δ (1 + 2)
    simpa only [S.single, h0, mul_zero, zero_add] using h.closed_left S one_pos
  --> hw : Shape 1 w;  H : 1 ≤ 1 ∧ a ≤ List.length w ∧ (a + 1) % 2 = 1 ∧ (List.length w + 1) % 2 = 0
  --> K : ∀ {s : ℝ} (a c : ℕ), a < c ∧ c ≤ List.length w + 1 ∧ (a + 1) % 2 = 1 ∧ (c + 1) % 2 = 1 → …
  --> ⊢ δ a = own 1 w y x (a + 2) * δ (a + 2)
  · simpa [h0, own, sc_eq] using (h.scatter (hw.seg hv 0 (a + 2))).2

theorem row_contracts (hw : IsCore w) (y x x' : ℝ) (a : ℕ) (H : a ≤ w.length ∧ a % 2 = 0 := by omega) :
    |trk w y x a - trk w y x' a| ≤ 2 / 3 * |x - x'| := by
  obtain ⟨hw, _⟩ := hw
  --> hw : Shape 1 w;  odd✝ : List.length w % 2 = 1
  refine convex_univ.norm_image_sub_le_of_norm_hasDerivWithin_le (fun x _ => (hasDerivAt_row hw y x a).hasDerivWithinAt)
    (fun x _ => ?_) trivial trivial
  --> x✝ : x ∈ Set.univ
  --> ⊢ ‖kap (own 1 w y x (a + 2)) (sc w y x a (List.length w + 1)).t * (sc w y x a (List.length w + 1)).m'‖ ≤ 2 / 3
  have h {s t : ℝ} (hs : |s| ≤ 1 / 2) (ht : |t| ≤ 1 / 2) : |kap s t| ≤ 2 / 3 := by
    have : 3 / 4 ≤ |1 - s * t| := by grw [← abs_sub_abs_le_abs_sub, abs_mul, hs, ht]; norm_num
    grw [kap, abs_div, ← this, hs]; /-> ⊢ 1 / 2 / (3 / 4) ≤ 2 / 3 -/ norm_num
  exact (abs_mul _ _).trans_le ((mul_le_of_le_one_right (abs_nonneg _) (le_of_add_le_of_nonneg_right
    ((hw.isCore_subW a _).abs_slp_add_abs_trnR_le _ _) (abs_nonneg _))).trans (h (own_le hw y x _) (sc_ok hw y x _ _).t))

theorem meet_ini {S : Sc} {b b' e e' P Q P' Q' ρ : ℝ} (hS : S.OK) (h : Past.OK ⟨2 * e / P, b / P, b / Q, 0⟩)
    (h' : Past.OK ⟨2 * e' / P', b' / P', b' / Q', 0⟩) (e1 : ρ = b' * S.m) (e2 : ρ = b * S.m') (hP : P ≠ 0) (hQ : Q ≠ 0)
    (hP' : P' ≠ 0) (hQ' : Q' ≠ 0) : 4 * e * e' * ρ / ((P - b * S.t) * (P' - b' * S.s) - ρ ^ 2) *
      -Real.log (1 - ρ ^ 2 / ((Q - b * S.t) * (Q' - b' * S.s))) =
      b' * (Past.push ⟨2 * e / P, b / P, b / Q, 0⟩ S).meet ⟨2 * e' / P', b' / P', b' / Q', 0⟩ := by
  have k1 {P : ℝ} (h : P ≠ 0) (b t) : P - b * t = P * (1 - b / P * t) := by field_simp
  have k2 {P P'} (h : P ≠ 0) (h' : P' ≠ 0) (H : |b / P| ≤ 1 / 2) : (P - b * S.t) * (P' - b' * S.s) - ρ ^ 2 =
      (P - b * S.t) * P' * (1 - S.sl (b / P) * (b' / P')) := by
    have := k1 h _ _ ▸ mul_ne_zero h (den_ne' H hS.t)
    --> this : P - b * S.t ≠ 0
    rw [Sc.sl, kap, div_div, ← k1 h, Sc.q]
    --> ⊢ … = (P - b * S.t) * P' * (1 - (S.s + S.m * S.m' * (b / (P - b * S.t))) * (b' / P'))
    field_simp
    --> ⊢ (P - b * S.t) * (P' - b' * S.s) - ρ ^ 2 = (P - b * S.t) * P' - b' * ((P - b * S.t) * S.s + b * S.m * S.m')
    linear_combination -ρ * e1 - b' * S.m * e2
  have n1 := k1 hQ _ _ ▸ mul_ne_zero (mul_ne_zero hQ (den_ne' h.a hS.t)) hQ'
  --> n1 : (Q - b * S.t) * Q' ≠ 0
  have n2 := den_ne' h'.a hS.s
  --> n2 : 1 - { m := 2 * e' / P', s := b' / P', a := b' / Q', b := 0 }.a * S.s ≠ 0
  rw [one_sub_div (by rw [k1 hQ', ← mul_assoc]; exact mul_ne_zero n1 n2), k2 hP hP' h.s, k2 hQ hQ' h.a, k1 hQ',
    ← mul_assoc _ Q', mul_div_mul_left _ _ n1, Real.log_div (den_ne' (hS.half h.a) h'.a) n2, k1 hP, e1]
  --> ⊢ 4 * e * e' * (b' * S.m) / (P * (1 - b / P * S.t) * P' * (1 - S.sl (b / P) * (b' / P'))) * -(Real.log (1 - S.sl ….a * ….a) - Real.log (1 - { m := 2 * e' / P', s := b' / P', a := b' / Q', b := 0 }.a * S.s)) = b' * ({ m := 2 * e / P, s := b / P, a := b / Q, b := 0 }.push S).meet { m := 2 * e' / P', s := b' / P', a := b' / Q', b := 0 }
  simp only [Past.meet, Past.push, Sc.wt, Sc.sl_zero, mul_zero, zero_mul, sub_zero, Real.log_one, mul_comm S.s]
  --> ⊢ … * -(Real.log (1 - S.sl (b / Q) * (b' / Q')) - Real.log (1 - b' / Q' * S.s)) = b' * (2 * e / P * (S.m / (1 - b / P * S.t)) * (2 * e' / P') / (1 - S.sl (b / P) * (b' / P')) * (0 + Real.log (1 - b' / Q' * S.s) - Real.log (1 - S.sl (b / Q) * (b' / Q'))))
  generalize 1 - b / P * S.t = d, 1 - S.sl (b / P) * (b' / P') = d'
  --> d d' : ℝ
  --> ⊢ 4 * e * e' * (b' * S.m) / (P * d * P' * d') * … = b' * (2 * e / P * (S.m / d) * (2 * e' / P') / d' * …)
  ring

theorem dens_eq_meet (hw : Shape 0 w) (a j : ℕ) (H : w.length % 2 = 1 ∧ a % 2 = 1 ∧ a + j + 1 = w.length := by omega) :
    dens w y x = bb (trk w y x (a + 1)) * (past w y x (a + 2)).meet (past w.reverse x y (j + 2)) := by
  have hv := hw.isTrack y x
  --> hv : IsTrack w (trk w y x)
  have S := hw.seg hv a w.length
  --> S : Seg w (trk w y x) a (List.length w)
  have S1 := hw.seg hv 1 w.length
  --> S1 : Seg w (trk w y x) 1 (List.length w)
  have hr := ini_ok (hw.reverse.cast 0) x y (by rw [List.length_reverse]; /-> ⊢ 0 < List.length w -/ omega)
  --> hr : (ini (List.reverse w) (trk (List.reverse w) x y)).OK
  rw [past.eq_1 w.reverse, sc_reverse hw 1 _ a w.length, (past_ok hw y x _).meet_push hr (sc_ok hw y x _ _)
    (S.rho_eq_trn.symm.trans S.rho_eq_trnR), ← past_push hw a _]
  --> ⊢ dens w y x = bb (trk w y x (List.length w - 1)) * (past w y x (List.length w)).meet (ini (List.reverse w) (trk (List.reverse w) x y))
  have e := S1.dens_eq
  --> e : dens w (trk w y x 0) (trk w y x (List.length w + 1)) = jac w (trk w y x 0) (trk w y x (List.length w + 1)) * -Real.log (1 - seg rho w (trk w y x) 1 (List.length w) ^ 2 / (pvt w (trk w y x) 1 0 (seg slp w (trk w y x) 1 (List.length w)) * pvt w (trk w y x) (List.length w) (seg slpR w (trk w y x) 1 (List.length w)) 0))
  rw [S1.jac_eq, hw.trk_zero, hw.trk_last] at e
  --> e : dens w y x = 4 * bb y * bb x * … / (pvt w (trk w y x) 1 (-1) … * pvt w (trk w y x) (List.length w) … (-1) - seg rho w (trk w y x) 1 (List.length w) ^ 2) * -Real.log (1 - seg rho w (trk w y x) 1 (List.length w) ^ 2 / (pvt w (trk w y x) 1 0 (seg slp w (trk w y x) 1 (List.length w)) * pvt w (trk w y x) (List.length w) (seg slpR w (trk w y x) 1 (List.length w)) 0))
  have e1 s : pvt w.reverse (trk w.reverse x y) 1 s 0 = pvt w (trk w y x) w.length 0 s := by
    rw [pvt, nth_reverse (add_comm _ _), hw.trk_reverse (add_comm _ _), hw.trk_reverse (i := 1 - 1) (zero_add _),
      hw.trk_reverse (i := 1 + 1) (j := w.length - 1) (by omega), sub_right_comm, pvt]
  have hS := sc_ok hw y x 1 w.length
  --> hS : (sc w y x 1 (List.length w)).OK
  have e2 s t : pvt w (trk w y x) w.length s t = pvt w (trk w y x) w.length 0 t - bb (trk w y x (w.length - 1)) * s := by
    unfold pvt; /-> ⊢ (nth w (List.length w)).along (trk w y x (List.length w)) - bb (trk w y x (List.length w - 1)) * (1 + s) - bb (trk w y x (List.length w + 1)) * (1 + t) = (nth w (List.length w)).along (trk w y x (List.length w)) - bb (trk w y x (List.length w - 1)) * (1 + 0) - bb (trk w y x (List.length w + 1)) * (1 + t) - … -/ ring
  have h1 := (ini_ok hw y x)
  --> h1 : (ini w (trk w y x)).OK
  rw [e, pvt_eq (m := 1) (s := -1), pvt_eq (m := 1) (s := 0), e2 _ (-1), e2 _ 0]
  simp only [past, ini, e1, hw.trk_reverse (i := 2) (j := w.length - 1) (by omega), hw.trk_zero, hw.reverse.trk_zero] at hr h1 ⊢
  --> hr : { m := 2 * bb x / pvt w (trk w y x) (List.length w) 0 (-1), s := bb (trk w y x (List.length w - 1)) / pvt w (trk w y x) (List.length w) 0 (-1), a := bb (trk w y x (List.length w - 1)) / pvt w (trk w y x) (List.length w) 0 0, b := 0 }.OK
  --> h1 : { m := 2 * bb y / pvt w (trk w y x) 1 (-1) 0, s := bb (trk w y x 2) / pvt w (trk w y x) 1 (-1) 0, a := bb (trk w y x 2) / pvt w (trk w y x) 1 0 0, b := 0 }.OK
  --> ⊢ (long)
  have := meet_ini hS h1 hr S1.rho_eq_trn S1.rho_eq_trnR
  refine this ?_ ?_ ?_ ?_ <;> exact pvt_ne hw y x _ (by omega) (by simp) (by simp)

end L.Chain
end
end

section -- L.Chain.Ten
/-! # Tensors of families of curves, and their pairing through an analytic kernel. -/

set_option autoImplicit false
set_option maxHeartbeats 50000

noncomputable section
namespace L.Chain
open Wiener MeasureTheory

/-- `A (m, i)` is the `m`-th weight times the `i`-th power of the row variable, as a function of the column variable. -/
abbrev Ten := ℕ × ℕ → ℝ → ℝ

def TLe (A : Ten) (n : ℝ) : Prop := ∃ B, HasSum B n ∧ ∀ a, WLe (A a) (B a)

def TFin (A : Ten) : Prop := ∃ n, TLe A n

variable {X Y Ω ι : Type} [Dom X] [Dom Y] [MeasurableSpace Ω]

structure TAvg (μ : Measure Ω) (F : Ω → Ten) (A : Ten) : Prop where
  avg : ∀ a t, Inside t → Avg μ (F · a t) (A a t)
  le : ∃ B, Summable B ∧ ∀ᵐ s ∂μ, ∀ a, WLe (F s a) (B a)

def curve (U : ℝ → ℝ) (M : ℕ → ℝ → ℝ) : Ten := fun a t => M a.1 t * U t ^ a.2

structure IsCurve (U : ℝ → ℝ) (M : ℕ → ℝ → ℝ) (θ : ℝ) (B : ℕ → ℝ) : Prop where
  lt : θ < 1
  sum : Summable B
  row : WLe U θ
  mom : ∀ m, WLe (M m) (B m)

/-- The pairing with the transversal curve `V`, whose weights are `w`. -/
def tr (A : Ten) (V : ℝ → ℝ) (w : ℕ → ℝ → ℝ) : ℝ := ∑' a, coef (fun t => w a.1 t * A a (V t)) a.2

structure Ker where
  (u v : ℝ → ℝ → ℝ)
  w : ℕ → ℕ → ℝ → ℝ → ℝ

structure Ker.Le (K : Ker) (γ : ℝ) : Prop where
  u : WMap fun z : ℝ × ℝ => K.u z.1 z.2
  v : WMap fun z : ℝ × ℝ => K.v z.1 z.2
  w : ∀ m m', WLe (fun z : ℝ × ℝ => K.w m m' z.1 z.2) γ

def Ker.rev (K : Ker) : Ker := ⟨fun s t => K.v t s, fun s t => K.u t s, fun m m' s t => K.w m' m t s⟩

def Ker.out (K : Ker) (A : Ten) (m' : ℕ) (s : ℝ) : ℝ := tr A (K.u · s) (K.w · m' · s)

def Ker.bil (K : Ker) (A A' : Ten) : ℝ :=
  ∑' b, coef (fun s => tr A (K.u · s) fun m t => K.w m b.1 t s * A' b (K.v t s)) b.2

variable {A A' A'' : Ten} {n n' γ θ θ' p p' : ℝ} {U U' V ω : ℝ → ℝ} {M M' w : ℕ → ℝ → ℝ} {B B' : ℕ → ℝ} {K : Ker}
  {μ : Measure Ω} [IsFiniteMeasure μ] {F : Ω → Ten}

namespace TLe

theorem nonneg (h : TLe A n) : 0 ≤ n := let ⟨_, h, H⟩ := h; h.nonneg fun a => (H a).nonneg

theorem add (h : TLe A n) (h' : TLe A' n') : TLe (A + A') (n + n') :=
  let ⟨_, h, H⟩ := h; let ⟨_, h', H'⟩ := h'; ⟨_, h.add h', fun a => (H a).add (H' a)⟩

theorem smul (h : TLe A n) (c : ℝ) : TLe (c • A) (|c| * n) :=
  let ⟨_, h, H⟩ := h; ⟨_, h.mul_left _, fun a => (H a).const_mul c⟩

theorem zero (h : 0 ≤ n) : TLe 0 n := ⟨_, hasSum_ite_eq 0 n, fun a => WLe.zero.mono (by positivity)⟩

theorem mono (h : TLe A n) (e : n ≤ n') : TLe A n' := by simpa using h.add (zero (sub_nonneg.2 e))

protected theorem congr (h : TLe A n) (e : ∀ a t, Inside t → A' a t = A a t) : TLe A' n :=
  let ⟨_, h, H⟩ := h; ⟨_, h, fun a => (H a).congr (e a)⟩

end TLe

theorem TFin.add (h : TFin A) (h' : TFin A') : TFin (A + A') := ⟨_, h.choose_spec.add h'.choose_spec⟩

theorem TFin.smul (h : TFin A) (c : ℝ) : TFin (c • A) := ⟨_, h.choose_spec.smul c⟩

theorem TFin.sub (h : TFin A) (h' : TFin A') : TFin (A - A') := by simpa [sub_eq_add_neg] using h.add (h'.smul (-1))

theorem TFin.zero : TFin 0 := ⟨0, .zero le_rfl⟩

theorem TFin.sum {F : ι → Ten} {s : Finset ι} (h : ∀ i ∈ s, TFin (F i)) : TFin (∑ i ∈ s, F i) :=
  s.sum_induction _ _ (fun _ _ => TFin.add) .zero h

theorem TAvg.fin (h : TAvg μ F A) : TFin A :=
  let ⟨B, hB, H⟩ := h.le
  ⟨_, _, hB.hasSum.mul_left (μ.real .univ), fun a => (WLe.integral (H.mono fun _ h => h a) (integrable_const (B a))
    fun t ht => (h.avg a t ht).int.1).cast (fun t ht => (h.avg a t ht).eq.symm) (integral_const _).le⟩

theorem IsCurve.wle (h : IsCurve U M θ B) (a : ℕ × ℕ) : WLe (curve U M a) (B a.1 * θ ^ a.2) :=
  (h.mom _).mul (h.row.pow _)

theorem IsCurve.summable (h : IsCurve U M θ B) : Summable fun a : ℕ × ℕ => B a.1 * θ ^ a.2 :=
  h.sum.mul_of_nonneg (summable_geometric_of_lt_one h.row.nonneg h.lt) (fun m => (h.mom m).nonneg) (pow_nonneg h.row.nonneg)

theorem IsCurve.fin (h : IsCurve U M θ B) : TFin (curve U M) := ⟨_, _, h.summable.hasSum, h.wle⟩

theorem IsCurve.mul (h : IsCurve U M θ B) (hω : WLe ω n) : IsCurve U (fun m t => ω t * M m t) θ fun m => n * B m :=
  ⟨h.lt, h.sum.mul_left n, h.row, fun m => hω.mul (h.mom m)⟩

theorem wle_tr {B : ℕ × ℕ → ℝ} {V : ℝ → X → ℝ} {w : ℕ → ℝ → X → ℝ} (hB : HasSum B n) (h : ∀ a, WLe (A a) (B a))
    (hV : WMap fun z : ℝ × X => V z.1 z.2) (hw : ∀ m, WLe (fun z : ℝ × X => w m z.1 z.2) γ) :
    WLe (fun x => tr A (V · x) (w · · x)) (γ * n) :=
  .tsum (fun a => .coef_left (F := fun t x => w a.1 t x * A a (V t x)) ((hw _).mul ((h a).comp hV)) _) (hB.mul_left γ)

theorem IsCurve.tr_eq (h : IsCurve U M θ B) (hV : WMap V) (hw : ∀ m, WLe (w m) γ) (hp : Inside p) (e : U (V p) = p) :
    tr (curve U M) V w = (∑' m, w m p * M m (V p)) / (1 - deriv (fun t => U (V t)) p) := by
  rw [tr, ((h.summable.mul_left γ).of_norm_bounded fun a => by exact ((hw _).mul ((h.wle a).comp hV)).coef_le _).tsum_prod,
    ← tsum_div_const]
  --> ⊢ ∑' (b : ℕ) (c : ℕ), coef (fun t => w (b, c).1 t * curve U M (b, c) (V t)) (b, c).2 = ∑' (x : ℕ), w x p * M x (V p) / (1 - deriv (fun t => U (V t)) p)
  simp only [curve, ← mul_assoc]
  --> ⊢ ∑' (b : ℕ) (c : ℕ), coef (fun t => w b t * M b (V t) * U (V t) ^ c) c = …
  exact tsum_congr fun m => (((hw m).mul ((h.mom m).comp hV)).trace (h.row.comp hV) h.lt hp e).tsum_eq

theorem wmap_slice (hp : Inside p) : WMap fun t : ℝ => (t, p) := WMap.id.prod (.const hp)

theorem Ker.smul_left (c : ℝ) : K.bil (c • A) A' = c * K.bil A A' := by
  simp only [bil, tr, Pi.smul_apply, smul_eq_mul, mul_left_comm _ c, coef_const_mul, tsum_mul_left]

theorem Ker.zero_left : K.bil 0 A' = 0 := by simpa using K.smul_left (A := 0) 0

namespace Ker.Le

protected theorem rev (h : K.Le γ) : K.rev.Le γ :=
  have s : WMap fun z : ℝ × ℝ => (z.2, z.1) := WMap.snd.prod .fst
  ⟨h.v.comp s, h.u.comp s, fun m m' => (h.w m' m).comp s⟩

protected theorem out (h : K.Le γ) (hA : TLe A n) (m : ℕ) : WLe (K.out A m) (γ * n) :=
  let ⟨_, hB, H⟩ := hA; wle_tr hB H h.u (h.w · m)

theorem inner {B : ℕ × ℕ → ℝ} (h : K.Le γ) (hB : HasSum B n) (H : ∀ a, WLe (A a) (B a)) (hω : WLe ω n') (k : ℕ) :
    WLe (fun s => tr A (K.u · s) fun m t => K.w m k t s * ω (K.v t s)) (n * γ * n') :=
  (wle_tr (w := fun m t s => K.w m k t s * ω (K.v t s)) hB H h.u fun m => (h.w m k).mul (hω.comp h.v)).cast

theorem abs_le (h : K.Le γ) (hA : TLe A n) (hA' : TLe A' n') : |K.bil A A'| ≤ n * γ * n' :=
  let ⟨_, hB, H⟩ := hA; let ⟨_, hB', H'⟩ := hA'
  tsum_of_norm_bounded (E := ℝ) (hB'.mul_left _) fun b => (h.inner hB H (H' b) _).coef_le _

protected theorem hasSum (h : K.Le γ) (hA : TFin A) (hA' : TFin A') : HasSum (fun c : (ℕ × ℕ) × ℕ × ℕ =>
    coef (fun s => coef (fun t => K.w c.2.1 c.1.1 t s * A' c.1 (K.v t s) * A c.2 (K.u t s)) c.2.2) c.1.2) (K.bil A A') := by
  obtain ⟨n, B, hB, H⟩ := hA
  --> n : ℝ;  B : ℕ × ℕ → ℝ;  hB : HasSum B n;  H : ∀ (a : ℕ × ℕ), WLe (A a) (B a)
  obtain ⟨n', B', hB', H'⟩ := hA'
  --> n' : ℝ;  B' : ℕ × ℕ → ℝ;  hB' : HasSum B' n';  H' : ∀ (a : ℕ × ℕ), WLe (A' a) (B' a)
  have h1 (b a : ℕ × ℕ) := WLe.coef_left (F := fun t s => K.w a.1 b.1 t s * A' b (K.v t s) * A a (K.u t s))
    (((h.w _ _).mul ((H' b).comp h.v)).mul ((H a).comp h.u)) a.2
  --> h1 : ∀ (b a : ℕ × ℕ), WLe (fun x => coef (fun x_1 => K.w a.1 b.1 x_1 x * A' b (K.v x_1 x) * A a (K.u x_1 x)) a.2) (γ * B' b * B a)
  have h2 := summable_mul_of_summable_norm (R := ℝ) (hB'.mul_left γ).summable.norm hB.summable.norm
  --> h2 : Summable fun x => γ * B' x.1 * B x.2
  have K {f : (ℕ × ℕ) × ℕ × ℕ → ℝ} (h : Summable f) := h.tsum_prod ▸ h.hasSum
  --> h : K✝.Le γ
  --> h1 : ∀ (b a : ℕ × ℕ), WLe (fun x => coef (fun x_1 => K✝.w a.1 b.1 x_1 x * A' b (K✝.v x_1 x) * A a (K✝.u x_1 x)) a.2) (γ * B' b * B a)
  --> K : ∀ {f : (ℕ × ℕ) × ℕ × ℕ → ℝ}, Summable f → HasSum f (∑' (b : ℕ × ℕ) (c : ℕ × ℕ), f (b, c))
  --> ⊢ HasSum (fun c => coef (fun s => coef (fun t => K✝.w c.2.1 c.1.1 t s * A' c.1 (K✝.v t s) * A c.2 (K✝.u t s)) c.2.2) c.1.2) (K✝.bil A A')
  simp only [bil, tr, ← fun b => (hasSum_coef (h1 b) (hB.mul_left _).summable
    (fun s hs => (WLe.summable (h1 b) (hB.mul_left _).summable hs).hasSum) b.2).tsum_eq]
  --> ⊢ HasSum … (∑' (b : ℕ × ℕ) (b_1 : ℕ × ℕ), coef (fun x => coef (fun x_1 => K✝.w b_1.1 b.1 x_1 x * A' b (K✝.v x_1 x) * A b_1 (K✝.u x_1 x)) b_1.2) b.2)
  exact K (h2.of_norm_bounded fun c => (h1 c.1 c.2).coef_le c.1.2)

theorem symm (h : K.Le γ) (hA : TFin A) (hA' : TFin A') : K.rev.bil A' A = K.bil A A' := by
  refine (h.rev.hasSum hA' hA).unique (((Equiv.prodComm _ _).hasSum_iff.2 (h.hasSum hA hA')).congr_fun fun (a, b) => ?_)
  --> x✝ : (ℕ × ℕ) × ℕ × ℕ;  a b : ℕ × ℕ
  --> ⊢ coef (fun s => coef (fun t => K.rev.w (a, b).2.1 (a, b).1.1 t s * A (a, b).1 (K.rev.v t s) * A' (a, b).2 (K.rev.u t s)) (a, b).2.2) (a, b).1.2 = ((fun c => coef (fun s => coef (fun t => K.w c.2.1 c.1.1 t s * A' c.1 (K.v t s) * A c.2 (K.u t s)) c.2.2) c.1.2) ∘ ⇑(Equiv.prodComm (ℕ × ℕ) (ℕ × ℕ))) (a, b)
  obtain ⟨n, B, -, H⟩ := hA
  --> n : ℝ;  B : ℕ × ℕ → ℝ;  H : ∀ (a : ℕ × ℕ), WLe (A a) (B a)
  obtain ⟨n', B', -, H'⟩ := hA'
  --> n' : ℝ;  B' : ℕ × ℕ → ℝ;  H' : ∀ (a : ℕ × ℕ), WLe (A' a) (B' a)
  simp only [Ker.rev, Function.comp, Equiv.prodComm_apply, Prod.swap, mul_right_comm _ (A _ _)]
  --> ⊢ coef (fun s => coef (fun t => K.w a.1 b.1 s t * A' b (K.v s t) * A a (K.u s t)) b.2) a.2 = coef (fun s => coef (fun t => K.w a.1 b.1 t s * A' b (K.v t s) * A a (K.u t s)) a.2) b.2
  exact .symm (WLe.coef_comm (((h.w _ _).mul ((H' b).comp h.v)).mul ((H a).comp h.u)) _ _)

theorem avg (h : K.Le γ) (hF : TAvg μ F A) (hA' : TFin A') : Avg μ (fun s => K.bil (F s) A') (K.bil A A') := by
  obtain ⟨B, hB, H⟩ := hF.le
  --> B : ℕ × ℕ → ℝ;  hB : Summable B;  H : ∀ᵐ (s : Ω) ∂μ, ∀ (a : ℕ × ℕ), WLe (F s a) (B a)
  obtain ⟨n', B', hB', H'⟩ := hA'
  --> n' : ℝ;  B' : ℕ × ℕ → ℝ;  hB' : HasSum B' n';  H' : ∀ (a : ℕ × ℕ), WLe (A' a) (B' a)
  have h1 := H.mono fun _ H b => h.inner hB.hasSum H (H' b) b.1
  --> h1 : ∀ᵐ (x : Ω) ∂μ, ∀ (b : ℕ × ℕ), WLe (fun s => tr (F x) (fun x => K.u x s) fun m t => K.w m b.1 t s * A' b (K.v t s)) ((∑' (b : ℕ × ℕ), B b) * γ * B' b)
  refine .tsum (fun b => .coef (fun s hs => ?_) (h1.mono fun _ h => h b) _) (h1.mono fun _ h b => (h b).coef_le _)
    (hB'.mul_left _).summable
  --> b : ℕ × ℕ;  s : ℝ;  hs : Inside s
  --> ⊢ Avg μ (fun x => tr (F x) (fun x => K.u x s) fun m t => K.w m b.1 t s * A' b (K.v t s)) (tr A (fun x => K.u x s) fun m t => K.w m b.1 t s * A' b (K.v t s))
  have h2 := H.mono fun _ H a => (((h.w a.1 b.1).mul ((H' b).comp h.v)).mul ((H a).comp h.u)).comp (wmap_slice hs)
  --> h2 : ∀ᵐ (x : Ω) ∂μ, ∀ (a : ℕ × ℕ), WLe (fun y => K.w a.1 b.1 (y, s).1 (y, s).2 * A' b (K.v (y, s).1 (y, s).2) * F x a (K.u (y, s).1 (y, s).2)) (γ * B' b * B a)
  exact .tsum (fun a => .coef (fun t ht => (hF.avg a _ (h.u.inside (x := (t, s)) ⟨ht, hs⟩)).const_mul _)
    (h2.mono fun _ h => h a) _) (h2.mono fun _ h a => (h a).coef_le _) (hB.mul_left _)

theorem add_left (h : K.Le γ) (hA : TFin A) (hA' : TFin A') (hA'' : TFin A'') :
    K.bil (A + A') A'' = K.bil A A'' + K.bil A' A'' := by
  obtain ⟨n, B, hB, H⟩ := hA
  --> n : ℝ;  B : ℕ × ℕ → ℝ;  hB : HasSum B n;  H : ∀ (a : ℕ × ℕ), WLe (A a) (B a)
  obtain ⟨n', B', hB', H'⟩ := hA'
  --> n' : ℝ;  B' : ℕ × ℕ → ℝ;  hB' : HasSum B' n';  H' : ∀ (a : ℕ × ℕ), WLe (A' a) (B' a)
  have : TAvg .count (cond · A A') (A + A') := ⟨fun a t _ => ⟨.of_finite, by simp⟩, _, (hB.add hB').summable,
    .of_forall (Bool.rec (fun a => (H' a).mono (le_add_of_nonneg_left (H a).nonneg))
      fun a => (H a).mono (le_add_of_nonneg_right (H' a).nonneg))⟩
  simpa using (h.avg this hA'').eq.symm

theorem sum_left {F : ι → Ten} {s : Finset ι} (h : K.Le γ) (hF : ∀ i ∈ s, TFin (F i)) (hA : TFin A) :
    K.bil (∑ i ∈ s, F i) A = ∑ i ∈ s, K.bil (F i) A := by
  induction s using Finset.cons_induction with
  --> hF : ∀ i ∈ ∅, TFin (F i)  ⊢ K.bil (∑ i ∈ ∅, F i) A = ∑ i ∈ ∅, K.bil (F i) A
  | empty => exact K.zero_left
  | cons i s _ ih =>
    --> i : ι;  h✝ : i ∉ s;  ih : (∀ i ∈ s, TFin (F i)) → K.bil (∑ i ∈ s, F i) A = ∑ i ∈ s, K.bil (F i) A
    --> hF : ∀ i_1 ∈ Finset.cons i s h✝, TFin (F i_1)
    --> ⊢ K.bil (∑ i ∈ Finset.cons i s h✝, F i) A = ∑ i ∈ Finset.cons i s h✝, K.bil (F i) A
    rw [Finset.forall_mem_cons] at hF
    --> hF : TFin (F i) ∧ ∀ x ∈ s, TFin (F x)
    rw [s.sum_cons, s.sum_cons, h.add_left hF.1 (.sum hF.2) hA, ih hF.2]

/-- A curve crosses the kernel as the curve `V`. -/
theorem cross (h : K.Le γ) (hc : IsCurve U M θ B) : ∃ V, WMap V ∧
    (∀ t s, Inside t → Inside s → U (K.u t s) = t → V s = K.v t s) ∧
    ∀ A, TFin A → K.bil (curve U M) A = tr A V (K.out (curve U M)) := by
  obtain ⟨η, hη, e⟩ := (hc.row.comp h.u).implicit hc.lt
  --> η : ℝ → ℝ;  hη : WLe η θ
  --> e : ∀ (x : ℝ), Inside x → U (K.u (η x, x).1 (η x, x).2) = η x ∧ ∀ (t : ℝ), Inside t → U (K.u (t, x).1 (t, x).2) = t → t = η x
  replace hη := hη.wmap hc.lt
  --> hη : WMap η
  refine ⟨_, h.v.comp (hη.prod .id), fun t s ht hs H => by rw [(e s hs).2 t ht H],
    fun A ⟨_, _, _, H⟩ => tsum_congr fun b => coef_congr (fun s hs => ?_) _⟩
  --> A : Ten;  x✝ : TFin A;  w✝ : ℕ × ℕ → ℝ;  left✝ : HasSum w✝ w✝¹;  H : ∀ (a : ℕ × ℕ), WLe (A a) (w✝ a)
  --> b : ℕ × ℕ;  s : ℝ;  hs : Inside s
  --> ⊢ (tr (curve U M) (fun x => K.u x s) fun m t => K.w m b.1 t s * A b (K.v t s)) = K.out (curve U M) b.1 s * A b ((fun x => K.v (η x, x).1 (η x, x).2) s)
  have h1 := wmap_slice hs
  --> h1 : WMap fun t => (t, s)
  rw [Ker.out, hc.tr_eq (h.u.comp h1) (fun m => ((h.w m b.1).mul ((H b).comp h.v)).comp h1) (hη.inside hs) (e s hs).1,
    hc.tr_eq (h.u.comp h1) (fun m => (h.w m b.1).comp h1) (hη.inside hs) (e s hs).1, div_mul_eq_mul_div, ← tsum_mul_right]
  --> ⊢ (∑' (m : ℕ), K.w m b.1 (η s, s).1 (η s, s).2 * A b (K.v (η s, s).1 (η s, s).2) * M m (K.u (η s, s).1 (η s, s).2)) / (1 - deriv (fun t => U (K.u (t, s).1 (t, s).2)) (η s)) = (∑' (x : ℕ), K.w x b.1 (η s, s).1 (η s, s).2 * M x (K.u (η s, s).1 (η s, s).2) * …) / (1 - deriv (fun t => U (K.u (t, s).1 (t, s).2)) (η s))
  simp only [mul_right_comm _ (A _ _)]

theorem eq_zero (h : K.Le γ) (hc : IsCurve U M θ B) (hc' : IsCurve U' M' θ' B') (hp : Inside p) (hp' : Inside p')
    (e : U (K.u p p') = p) (e' : U' (K.v p p') = p') (H : ∀ m, M m (K.u p p') = 0) : K.bil (curve U M) (curve U' M') = 0 := by
  obtain ⟨V, hV, h1, h2⟩ := h.rev.cross hc'
  --> V : ℝ → ℝ;  hV : WMap V
  --> h1 : ∀ (t s : ℝ), Inside t → Inside s → U' (K.rev.u t s) = t → V s = K.rev.v t s
  --> h2 : ∀ (A : Ten), TFin A → K.rev.bil (curve U' M') A = tr A V (K.rev.out (curve U' M'))
  replace h1 : V p = K.u p p' := h1 p' p hp' hp e'
  rw [← h.symm hc.fin hc'.fin, h2 _ hc.fin, hc.tr_eq hV (h.rev.out hc'.fin.choose_spec) hp (h1 ▸ e)]
  --> ⊢ (∑' (m : ℕ), K.rev.out (curve U' M') m p * M m (V p)) / (1 - deriv (fun t => U (V t)) p) = 0
  simp [h1, H]

end Ker.Le
end L.Chain
end
end

section -- L.Chain.Link
/-! # The middle conditions, their gluing, and the kernel of a chain. -/

set_option autoImplicit false
set_option maxHeartbeats 50000

noncomputable section
namespace L.Chain
open Wiener

/-- `τ` bounds the slope beyond the pin. A tensor attached on this side has the weights `k ^ m * μ_m`. -/
structure Side extends Pin where
  (τ k : ℝ)

def Side.pt (P : Side) (t : ℝ) : ℝ := P.c + P.R * t

def Side.nm (P : Side) (y : ℝ) : ℝ := (y - P.c) / P.R

structure Side.OK (P : Side) : Prop where
  h : 0 < P.h
  lt : P.h < P.R
  τ0 : 0 ≤ P.τ
  τ1 : P.τ ≤ 1
  k : 0 < P.k

structure Node where
  core : Word
  (l r : Side)

@[simps] def Node.rev (N : Node) : Node := ⟨N.core.reverse, N.r, N.l⟩

@[simp] theorem Node.rev_rev (N : Node) : N.rev.rev = N := by simp [rev]

structure Fam (P P' : Side) (Y X T : ℝ × ℝ → ℝ) : Prop where
  y : WBall Y P.c P.R
  x : WBall X P'.c P'.R
  t : WLe T P'.τ

def Node.Gain (N : Node) (g : ℝ) : Prop := ∀ {Y X : ℝ × ℝ → ℝ}, WBall Y N.l.c N.l.R → WBall X N.r.c N.r.R →
  WLe (fun z => rho N.core (Y z) (X z) * qq N.core (Y z) (X z)) g

structure Node.Half (N : Node) : Prop where
  core : IsCore N.core
  l : N.l.OK
  gain : ∃ g, N.Gain g
  bound : ∃ σ t, 0 ≤ σ ∧ σ + σ ^ 2 * N.r.τ ≤ N.l.k ∧ N.l.τ * (N.l.k + t) < 1 ∧ ∀ {Y X T}, Fam N.l N.r Y X T →
    WLe (fun z => (scw N.core (Y z) (X z)).t) t ∧
    WLe (fun z => (scw N.core (Y z) (X z)).q / (1 - T z * (scw N.core (Y z) (X z)).s)) (σ ^ 2)

structure Node.OK (N : Node) : Prop extends N.Half where
  back : N.rev.Half

/-- The probability with which a moment survives a chain. -/
structure Node.Rate (N : Node) (p : ℝ) : Prop where
  pos : 0 < p
  le : 0 ≤ 1 - p
  inv : p⁻¹ ≤ N.l.k * N.r.τ + 1

def pr (p : ℝ) (m n : ℕ) : ℝ := p ^ n * bin m n (1 - p)

abbrev Gain (N : Node) (w : Word) (N' : Node) := Node.Gain ⟨w, N.l, N'.r⟩

def Node.off (N : Node) (w : Word) : ℕ := w.length - N.core.length

/-- `δ (a + 2) / δ a`, if the slope of the right pin is `T`. -/
def tsl (w : Word) (y x T : ℝ) (a : ℕ) : ℝ := (sc w y x a (w.length + 1)).rev.sl T

def Sc.lead (A : Sc) (T : ℝ) : ℝ × ℝ := (A.m / (1 - A.s * T), A.q / (1 - A.s * T) ^ 2)

/-- The factors of `trn` and `qq` that belong to the flights up to `a`. -/
def lead (w : Word) (y x T : ℝ) (a : ℕ) : ℝ × ℝ := (sc w y x 0 (a + 2)).lead (tsl w y x T a)

structure Half (N : Node) (w : Word) (N' : Node) (γ : ℝ) : Prop where
  ok : N.OK
  core : IsCore w
  pre : N.core <+: w
  ball : ∃ ε > 0, ∀ {Y X : ℝ × ℝ → ℝ}, ∀ δ ≥ 0, WBall Y N.l.c N.l.R → WBall X N'.r.c (N'.r.R - δ) →
    WBall (fun z => trk w (Y z) (X z) (N.core.length + 1)) N.r.c (N.r.R - ε * δ)
  bound : ∀ {Y X T}, Fam N.l N'.r Y X T → WLe (fun z => tsl w (Y z) (X z) (T z) (N.core.length - 1)) N.r.τ ∧
    WLe (fun z => (lead w (Y z) (X z) (T z) (N'.off w)).2) 1 ∧
    WLe (fun z => (lead w (Y z) (X z) (T z) (N'.off w)).1 * (lead w (Y z) (X z) (T z) (N'.off w)).2) γ

/-- The core `w` starts with `N` and ends with `N'`. -/
structure Link (N : Node) (w : Word) (N' : Node) (γ γ' : ℝ) : Prop extends Half N w N' γ where
  back : Half N'.rev w.reverse N.rev γ'

def Node.row (N : Node) (w : Word) (y t : ℝ) : ℝ := N.l.nm (trk w y (N.r.pt t) (N.off w))

def Node.col (N : Node) (w : Word) (y x : ℝ) : ℝ := N.r.nm (trk w y x (N.core.length + 1))

def kern (N : Node) (w : Word) (N' : Node) (y x : ℝ) (m m' : ℕ) : ℝ := bb (trk w y x w.length) *
  (sc w y x 0 (w.length + 1)).ker (sc w y x 0 (N.core.length + 1)).t (sc w y x (N'.off w) (w.length + 1)).s m m' /
    (N.l.k ^ m * N'.r.k ^ m')

def ker (N : Node) (w : Word) (N' : Node) : Ker :=
  ⟨fun t s => N.col w (N.l.pt t) (N'.r.pt s), fun t s => N'.row w (N.l.pt t) s,
    fun m m' t s => kern N w N' (N.l.pt t) (N'.r.pt s) m m'⟩

variable {D : Type} [Dom D] {P P' : Side} {N M N' : Node} {w w' A : Word} {γ γ' β β' g y x t c ρ : ℝ}
  {Y X T : ℝ × ℝ → ℝ} {u : D → ℝ} {p : ℕ}

theorem Side.OK.R (h : P.OK) : 0 < P.R := h.h.trans h.lt

theorem Side.OK.pt_nm (h : P.OK) (y : ℝ) : P.pt (P.nm y) = y := by rw [pt, nm, mul_div_cancel₀ _ h.R.ne', add_sub_cancel]

theorem Side.OK.nm_pt (h : P.OK) (t : ℝ) : P.nm (P.pt t) = t := by
  rw [pt, nm, add_sub_cancel_left, mul_div_cancel_left₀ _ h.R.ne']

theorem Side.OK.ball (h : P.OK) (hu : WMap u) : WBall (fun z => P.pt (u z)) P.c P.R := hu.ball _ h.R.le

theorem Side.OK.inside (h : P.OK) : Inside (P.nm y) ↔ |y - P.c| < P.R := by
  rw [inside_iff, nm, abs_div, abs_of_pos h.R, div_lt_one h.R]

theorem Side.OK.fam (h : P'.OK) (hY : WBall Y P.c P.R) (hX : WBall X P'.c P'.R) : Fam P P' Y X fun _ => 0 :=
  ⟨hY, hX, WLe.zero.mono h.τ0⟩

theorem Node.OK.rev (h : N.OK) : N.rev.OK := ⟨h.2, N.rev_rev.symm ▸ h.1⟩

theorem Node.OK.r (h : N.OK) : N.r.OK := h.2.l

theorem Node.Gain.rev (h : N.Gain g) (hN : IsCore N.core) : N.rev.Gain g := fun hY hX => by
  --> ⊢ WLe (fun z => rho N.rev.core (Y✝ z) (X✝ z) * qq N.rev.core (Y✝ z) (X✝ z)) g
  simpa only [rev_core, hN.rho_reverse, hN.qq_reverse] using h hX hY

theorem Node.OK.rate (h : N.OK) : ∃ p, N.Rate p ∧ (N.l.k * p) ^ 2 * N.r.τ ≤ N.l.k * (1 - p) ∧ ∀ {Y X T}, Fam N.l N.r Y X T →
    WLe (fun z => (scw N.core (Y z) (X z)).q / (1 - T z * (scw N.core (Y z) (X z)).s)) ((N.l.k * p) ^ 2) := by
  obtain ⟨σ, t, h0, h1, -, H⟩ := h.bound
  --> σ t : ℝ;  h0 : 0 ≤ σ;  h1 : σ + σ ^ 2 * N.r.τ ≤ N.l.k
  --> H : ∀ {Y X T : ℝ × ℝ → ℝ}, Fam N.l N.r Y X T → WLe (fun z => (scw N.core (Y z) (X z)).t) t ∧ WLe (fun z => (scw N.core (Y z) (X z)).q / (1 - T z * (scw N.core (Y z) (X z)).s)) (σ ^ 2)
  have hk := h.l.k; have hτ := h.r.τ0
  --> hk : 0 < N.l.k;  hτ : 0 ≤ N.r.τ
  let p := max (σ / N.l.k) (N.l.k * N.r.τ + 1)⁻¹
  have hp : 0 < p := by positivity
  have e : (N.l.k * p) ^ 2 * N.r.τ ≤ N.l.k * (1 - p) := by
    obtain e | e : p = _ ∨ p = _ := max_choice ..
    --> e : p = σ / N.l.k
    · rw [e, mul_one_sub, mul_div_cancel₀ _ hk.ne']; /-> ⊢ σ ^ 2 * N.r.τ ≤ N.l.k - σ -/ linarith only [h1]
    --> e : p = (N.l.k * N.r.τ + 1)⁻¹
    · rw [e]; field_simp; /-> ⊢ N.l.k * N.r.τ ≤ (N.l.k * N.r.τ + 1) * (N.l.k * N.r.τ + 1 - 1) -/ linarith only [sq_nonneg (N.l.k * N.r.τ)]
  exact ⟨p, ⟨hp, nonneg_of_mul_nonneg_right (le_trans (by positivity) e) hk, inv_le_of_inv_le₀ (by positivity) le_sup_right⟩, e,
    fun F => (H F).2.mono (pow_le_pow_left₀ h0 ((div_le_iff₀' hk).1 le_sup_left) 2)⟩

theorem Node.Rate.nonneg (h : N.Rate t) (m n : ℕ) : 0 ≤ pr t m n := by cases h; rw [pr, bin]; /-> pos✝ : 0 < t;  le✝ : 0 ≤ 1 - t;  inv✝ : t⁻¹ ≤ N.l.k * N.r.τ + 1  ⊢ 0 ≤ t ^ n * (↑(m.choose n) * (1 - t) ^ (m - n)) -/ positivity

theorem hasSum_pr (t : ℝ) (m : ℕ) : HasSum (pr t m) 1 :=
  sum_cast (hasSum_sum_of_ne_finset_zero (f := pr t m) (s := .range (m + 1)) fun n h => by rw [pr, bin_of_lt (by simpa using h), mul_zero])
    (fun _ => rfl) (by simp [pr, sum_bin])

theorem Node.Rate.sum_le (h : N.Rate t) (m s) : ∑ n ∈ s, pr t m n ≤ 1 := sum_le_hasSum _ (fun _ _ => h.nonneg _ _) (hasSum_pr t m)

theorem Node.Rate.le_one (h : N.Rate t) (m n) : pr t m n ≤ 1 := by simpa using h.sum_le m {n}

@[simp] theorem Node.off_append : N.off (A ++ N.core) = A.length := by simp [off]

@[simp] theorem Node.off_self : N.off N.core = 0 := Nat.sub_self _

theorem Node.off_add (h : N.core <:+ w) : N.off (A ++ w) = A.length + N.off w := by
  rw [off, List.length_append, Nat.add_sub_assoc h.length_le, off]

theorem Sc.OK.lead_glue {A B : Sc} (h : A.OK) (h' : B.OK) (ht : |t| ≤ 1) :
    (A.glue B).lead t = A.lead (B.rev.sl t) * B.lead t := by
  have e : 1 - (A.glue B).s * t = (1 - B.s * t) * (1 - A.s * B.rev.sl t) / (1 - A.s * B.t) := by
    simp only [mul_comm (Sc.s _)]; /-> ⊢ 1 - t * (A.glue B).s = (1 - t * B.s) * (1 - B.rev.sl t * A.s) / (1 - B.t * A.s) -/ exact h'.rev.den_glue h.rev ht
  have := den_ne' h.s h'.t
  --> this : 1 - A.s * B.t ≠ 0
  rw [Sc.lead, e, glue_q]
  --> ⊢ ((A.glue B).m / ((1 - B.s * t) * (1 - A.s * B.rev.sl t) / (1 - A.s * B.t)), B.q * (A.q / (1 - A.s * B.t) ^ 2) / ((1 - B.s * t) * (1 - A.s * B.rev.sl t) / (1 - A.s * B.t)) ^ 2) = A.lead (B.rev.sl t) * B.lead t
  simp only [Sc.lead, glue, wt, Prod.mk_mul_mk]
  --> ⊢ (A.m * (B.m / (1 - A.s * B.t)) / …, …) = (A.m / (1 - A.s * B.rev.sl t) * (B.m / (1 - B.s * t)), A.q / (1 - A.s * B.rev.sl t) ^ 2 * (B.q / (1 - B.s * t) ^ 2))
  generalize 1 - B.s * t = a, 1 - A.s * B.rev.sl t = b, 1 - A.s * B.t = c at *
  --> a b c : ℝ;  e : 1 - (A.glue B).s * t = a * b / c;  this : c ≠ 0
  --> ⊢ (A.m * (B.m / c) / (a * b / c), B.q * (A.q / c ^ 2) / (a * b / c) ^ 2) = (A.m / b * (B.m / a), A.q / b ^ 2 * (B.q / a ^ 2))
  congr 1 <;> field_simp

@[simp] theorem tsl_zero {a : ℕ} : tsl w y x 0 a = (sc w y x a (w.length + 1)).t := Sc.sl_zero _

theorem tsl_glue (hw : Shape p w) (ht : |t| ≤ 1) (a m : ℕ)
    (H : a ≤ m ∧ m ≤ w.length ∧ (a + p) % 2 = 1 ∧ (m + p) % 2 = 1 ∧ (w.length + p) % 2 = 0 := by omega) :
    tsl w y x t a = (sc w y x a (m + 2)).rev.sl (tsl w y x t m) := by
  rw [tsl, sc_glue hw a m _]; /-> ⊢ ((sc w y x a (m + 2)).glue (sc w y x m (List.length w + 1))).rev.sl t = … -/ exact (sc_ok hw y x m _).rev.sl_glue (sc_ok hw y x a _).rev ht

theorem tsl_suffix (hw : Shape p (A ++ w)) (a : ℕ) :
    tsl w (trk (A ++ w) y x A.length) x t a = tsl (A ++ w) y x t (A.length + a) := by
  rw [tsl, sc_suffix hw _ _, tsl, List.length_append]; /-> ⊢ (sc (A ++ w) y x (List.length A + a) (List.length A + (List.length w + 1))).rev.sl t = (sc (A ++ w) y x (List.length A + a) (List.length A + List.length w + 1)).rev.sl t -/ rfl

theorem tsl_prefix (hw : IsCore w) (h : w' <+: w) (ht : |t| ≤ 1) (a : ℕ)
    (H : w'.length % 2 = 1 ∧ a < w'.length ∧ a % 2 = 0 := by omega) :
    tsl w' y (trk w y x (w'.length + 1)) (tsl w y x t (w'.length - 1)) a = tsl w y x t a := by
  have := hw.odd; have := h.length_le
  --> this✝ : List.length w % 2 = 1;  this : List.length w' ≤ List.length w
  rw [tsl_glue hw.1 ht a (w'.length - 1), tsl, sc_prefix hw.1 h _ _, show w'.length - 1 + 2 = w'.length + 1 by omega]

theorem Half.ball' (h : Half N w N' γ) (hY : WBall Y N.l.c N.l.R) (hX : WBall X N'.r.c N'.r.R) :
    WBall (fun z => trk w (Y z) (X z) (N.core.length + 1)) N.r.c N.r.R :=
  let ⟨_, _, H⟩ := h.ball; (H 0 le_rfl hY (hX.mono (by simp))).mono (by simp)

theorem Node.OK.half (h : N.OK) : Chain.Half N N.core N 1 := by
  obtain ⟨hw, _⟩ := h.core
  --> hw : Shape 1 N.core;  odd✝ : List.length N.core % 2 = 1
  refine ⟨h, h.core, List.prefix_rfl, ⟨1, one_pos, fun δ _ _ hX => by simpa [hw.trk_last]⟩, fun F => ?_⟩
  --> Y✝ X✝ T✝ : ℝ × ℝ → ℝ;  F : Fam N.l N.r Y✝ X✝ T✝
  --> ⊢ WLe (fun z => tsl N.core (Y✝ z) (X✝ z) (T✝ z) (List.length N.core - 1)) N.r.τ ∧ WLe (fun z => (lead N.core (Y✝ z) (X✝ z) (T✝ z) (N.off N.core)).2) 1 ∧ WLe (fun z => (lead N.core (Y✝ z) (X✝ z) (T✝ z) (N.off N.core)).1 * (lead N.core (Y✝ z) (X✝ z) (T✝ z) (N.off N.core)).2) 1
  have e : N.core.length + 1 = N.core.length - 1 + 2 := by omega
  simp [lead, tsl, e, sc_single hw 0, sc_single hw (N.core.length - 1), Sc.lead, Sc.sl, Sc.q, kap, F.t, WLe.one]

theorem Node.OK.link (h : N.OK) : Link N N.core N 1 1 := ⟨h.half, h.rev.half⟩

theorem split_core (h : IsCore w) (h' : IsCore N.core) (hs : N.core <:+ w) :
    rho w y x = (lead w y x 0 (N.off w)).1 * rho N.core (trk w y x (N.off w)) x ∧
    qq w y x = (lead w y x 0 (N.off w)).2 * qq N.core (trk w y x (N.off w)) x := by
  obtain ⟨A, rfl⟩ := hs
  --> A : List Letter;  h : IsCore (A ++ N.core)
  --> ⊢ rho (A ++ N.core) y x = (lead (A ++ N.core) y x 0 (N.off (A ++ N.core))).1 * rho N.core (trk (A ++ N.core) y x (N.off (A ++ N.core))) x ∧ qq (A ++ N.core) y x = (lead (A ++ N.core) y x 0 (N.off (A ++ N.core))).2 * qq N.core (trk (A ++ N.core) y x (N.off (A ++ N.core))) x
  have := h.2; have := h'.2; have l := @List.length_append _ A N.core
  --> this✝ : (A ++ N.core).length % 2 = 1;  this : List.length N.core % 2 = 1
  --> l : (A ++ N.core).length = A.length + List.length N.core
  have e := sc_glue (y := y) (x := x) h.1 0 A.length ((A ++ N.core).length + 1)
  --> e : sc (A ++ N.core) y x 0 ((A ++ N.core).length + 1) = (sc (A ++ N.core) y x 0 (A.length + 2)).glue (sc (A ++ N.core) y x A.length ((A ++ N.core).length + 1))
  have k := sc_suffix (y := y) (x := x) h.1 0 (N.core.length + 1)
  --> k : sc N.core (trk (A ++ N.core) y x A.length) x 0 (List.length N.core + 1) = sc (A ++ N.core) y x (A.length + 0) (A.length + (List.length N.core + 1))
  rw [sc_all h'.1, ← add_assoc, ← l, add_zero] at k
  --> k : scw N.core (trk (A ++ N.core) y x A.length) x = sc (A ++ N.core) y x A.length ((A ++ N.core).length + 1)
  rw [sc_all h.1, ← k] at e
  --> e : scw (A ++ N.core) y x = … (scw N.core (trk (A ++ N.core) y x A.length) x)
  rw [N.off_append, h.rho_eq_trn, h'.rho_eq_trn, h.qq_eq, h'.qq_eq, lead, tsl_zero, ← k]
  refine ⟨(congrArg (_ * Sc.m ·) e).trans ?_, ((congrArg Sc.q e).trans (Sc.glue_q _ _)).trans (mul_comm ..)⟩
  --> ⊢ bb (trk (A ++ N.core) y x (A ++ N.core).length) * ((sc (A ++ N.core) y x 0 (A.length + 2)).glue (scw N.core (trk (A ++ N.core) y x A.length) x)).m = ((sc (A ++ N.core) y x 0 (A.length + 2)).lead (scw N.core (trk (A ++ N.core) y x A.length) x).t).1 * (bb (trk N.core (trk (A ++ N.core) y x A.length) x (List.length N.core)) * trn N.core (trk (A ++ N.core) y x A.length) x)
  simp only [h.1.trk_append_right, l, Sc.glue, Sc.wt, Sc.lead, scw]
  ring

theorem wball_of_contracts {Φ : D → ℝ → ℝ} (h : ∀ z t, |Φ z t - u z| ≤ 2 / 3 * |t - u z|) (hR : 0 ≤ ρ)
    (H : ∀ f, WBall f c ρ → WBall (fun z => Φ z (f z)) c ρ) : WBall u c ρ := by
  refine isSeqClosed_wball c ρ (x := fun k z => (Φ z)^[k] c) (Nat.rec ((WBall.const c).mono hR) fun k ih => ?_)
    (tendsto_pi_nhds.2 fun z => tendsto_sub_nhds_zero_iff.1 (squeeze_zero_norm (fun k =>
      le_geom (u := fun k => |(Φ z)^[k] c - u z|) (c := 2 / 3) (by norm_num) k fun k _ => ?_) ?_))
  --> k : ℕ;  ih : (fun z => (Φ z)^[k] c) ∈ {f | WBall f c ρ}
  --> ⊢ (fun z => (Φ z)^[k.succ] c) ∈ {f | WBall f c ρ}
  · simp only [Function.iterate_succ_apply']; /-> ⊢ (fun z => Φ z ((Φ z)^[k] c)) ∈ {f | WBall f c ρ} -/ exact H _ ih
  --> z : D;  k✝ k : ℕ;  x✝ : k < k✝  ⊢ |(Φ z)^[k + 1] c - u z| ≤ 2 / 3 * |(Φ z)^[k] c - u z|
  · rw [Function.iterate_succ_apply']; /-> ⊢ |Φ z ((Φ z)^[k] c) - u z| ≤ 2 / 3 * |(Φ z)^[k] c - u z| -/ exact h _ _
  --> z : D  ⊢ Filter.Tendsto (fun k => (2 / 3) ^ k * |(Φ z)^[0] c - u z|) Filter.atTop (nhds 0)
  · simpa using (tendsto_pow_atTop_nhds_zero_of_lt_one (r := (2 / 3 : ℝ)) (by norm_num) (by norm_num)).mul_const _

namespace Link

protected theorem rev (h : Link N w N' γ γ') : Link N'.rev w.reverse N.rev γ' γ := ⟨h.2, by simpa using h.1⟩

theorem ok' (h : Link N w N' γ γ') : N'.OK := N'.rev_rev ▸ h.2.ok.rev

theorem suf (h : Link N w N' γ γ') : N'.core <:+ w := List.reverse_prefix.1 h.2.pre

theorem len (h : Link N w N' γ γ') : w.length % 2 = 1 ∧ N.core.length % 2 = 1 ∧ N'.core.length % 2 = 1 ∧
    N.core.length ≤ w.length ∧ N'.off w + N'.core.length = w.length :=
  ⟨h.core.2, h.ok.core.2, h.ok'.core.2, h.pre.length_le, Nat.sub_add_cancel h.suf.length_le⟩

theorem trk_rev (h : Link N w N' γ γ') : trk w.reverse x y (N'.rev.core.length + 1) = trk w y x (N'.off w) :=
  h.core.1.trk_reverse (by have := h.len; simp; /-> this : List.length w % 2 = 1 ∧ List.length N.core % 2 = 1 ∧ List.length N'.core % 2 = 1 ∧ List.length N.core ≤ List.length w ∧ N'.off w + List.length N'.core = List.length w  ⊢ List.length N'.core + 1 + N'.off w = List.length w + 1 -/ omega)

theorem ball_row (h : Link N w N' γ γ') (hY : WBall Y N.l.c N.l.R) (hX : WBall X N'.r.c N'.r.R) :
    WBall (fun z => trk w (Y z) (X z) (N'.off w)) N'.l.c N'.l.R := (h.2.ball' hX hY).congr fun _ _ => h.trk_rev.symm

theorem isCore (h : Link N (A ++ M.core) M γ γ') (h' : Link M w N' β β') : IsCore (A ++ w) := by
  have h1 := h.len; have := h'.len
  --> h1 : List.length (A ++ M.core) % 2 = 1 ∧ List.length N.core % 2 = 1 ∧ List.length M.core % 2 = 1 ∧ List.length N.core ≤ List.length (A ++ M.core) ∧ M.off (A ++ M.core) + List.length M.core = List.length (A ++ M.core)
  --> this : List.length w % 2 = 1 ∧ List.length M.core % 2 = 1 ∧ List.length N'.core % 2 = 1 ∧ List.length M.core ≤ List.length w ∧ N'.off w + List.length N'.core = List.length w
  rw [List.length_append] at h1
  --> h1 : (List.length A + List.length M.core) % 2 = 1 ∧ List.length N.core % 2 = 1 ∧ List.length M.core % 2 = 1 ∧ List.length N.core ≤ List.length A + List.length M.core ∧ … = List.length A + List.length M.core
  exact ⟨shape_append.2 ⟨(shape_append.1 h.core.1).1, h'.core.1.cast _⟩, by rw [List.length_append]; /-> ⊢ (List.length A + List.length w) % 2 = 1 -/ omega⟩

theorem ball_mid (h : Link N (A ++ M.core) M γ γ') (h' : Link M w N' β β') (hY : WBall Y N.l.c N.l.R) (hX : WBall X N'.r.c N'.r.R) :
    WBall (fun z => trk (A ++ w) (Y z) (X z) A.length) M.l.c M.l.R := by
  have hw := (h.isCore h').1
  --> hw : Shape 1 (A ++ w)
  have hp := (List.prefix_append_right_inj A).2 h'.pre
  --> hp : A ++ M.core <+: A ++ w
  have l1 := h.len; have l2 := h'.len
  --> l1 : List.length (A ++ M.core) % 2 = 1 ∧ List.length N.core % 2 = 1 ∧ List.length M.core % 2 = 1 ∧ List.length N.core ≤ List.length (A ++ M.core) ∧ M.off (A ++ M.core) + List.length M.core = List.length (A ++ M.core)
  --> l2 : List.length w % 2 = 1 ∧ List.length M.core % 2 = 1 ∧ List.length N'.core % 2 = 1 ∧ List.length M.core ≤ List.length w ∧ N'.off w + List.length N'.core = List.length w
  have l3 := @List.length_append _ A w; have l4 := @List.length_append _ A M.core
  --> l3 : (A ++ w).length = List.length A + List.length w
  --> l4 : (A ++ M.core).length = List.length A + List.length M.core
  refine wball_of_contracts (Φ := fun z t => trk (A ++ M.core) (Y z) (trk w t (X z) (M.core.length + 1)) _)
    (fun z t => ?_) h'.ok.l.R.le fun f hf => h.ball_row hY (h'.ball' hf hX)
  --> z : ℝ × ℝ;  t : ℝ
  --> ⊢ |trk (A ++ M.core) (Y z) (trk w t (X z) (List.length M.core + 1)) (M.off (A ++ M.core)) - …| ≤ 2 / 3 * |t - trk (A ++ w) (Y z) (X z) (List.length A)|
  nth_rw 1 [M.off_append, ← trk_prefix hw hp]
  --> ⊢ |trk (A ++ M.core) (Y z) … (List.length A) - trk (A ++ M.core) (Y z) (trk (A ++ w) (Y z) (X z) ((A ++ M.core).length + 1)) (List.length A)| ≤ …
  grw [row_contracts h.core _ _ _ _, l4, add_assoc, ← hw.trk_append_right, h'.core.1.abs_trk_sub_le le_rfl (by simp)]

theorem bound_mid (h : Link N (A ++ M.core) M γ γ') (h' : Link M w N' β β') (F : Fam N.l N'.r Y X T) :
    WLe (fun z => tsl (A ++ w) (Y z) (X z) (T z) (N.core.length - 1)) N.r.τ ∧ WLe (fun z => (lead (A ++ w) (Y z) (X z) (T z) A.length).2) 1 ∧
    WLe (fun z => (lead (A ++ w) (Y z) (X z) (T z) A.length).1 * (lead (A ++ w) (Y z) (X z) (T z) A.length).2) γ := by
  have hc := h.isCore h'
  --> hc : IsCore (A ++ w)
  have hw := hc.1
  --> hw : Shape 1 (A ++ w)
  have hp := (List.prefix_append_right_inj A).2 h'.pre
  --> hp : A ++ M.core <+: A ++ w
  have l1 := h.len; have l2 := h'.len
  --> l1 : List.length (A ++ M.core) % 2 = 1 ∧ List.length N.core % 2 = 1 ∧ List.length M.core % 2 = 1 ∧ List.length N.core ≤ List.length (A ++ M.core) ∧ M.off (A ++ M.core) + List.length M.core = List.length (A ++ M.core)
  --> l2 : List.length w % 2 = 1 ∧ List.length M.core % 2 = 1 ∧ List.length N'.core % 2 = 1 ∧ List.length M.core ≤ List.length w ∧ N'.off w + List.length N'.core = List.length w
  have l3 := @List.length_append _ A w; have l4 := @List.length_append _ A M.core
  --> l3 : (A ++ w).length = List.length A + List.length w
  --> l4 : (A ++ M.core).length = List.length A + List.length M.core
  have K := h.ball_mid h' F.y F.x
  --> K : WBall (fun z => trk (A ++ w) (Y z) (X z) (List.length A)) M.l.c M.l.R
  obtain ⟨a1, -⟩ := h'.bound ⟨K, F.x, F.t⟩
  --> a1 : WLe (fun z => tsl w (trk (A ++ w) (Y z) (X z) (List.length A)) (X z) (T z) (List.length M.core - 1)) M.r.τ
  obtain ⟨b1, b2, b3⟩ := h.bound ⟨F.y, h'.ball' K F.x, a1⟩
  --> b1 : WLe (fun z => tsl (A ++ M.core) (Y z) (trk w (trk (A ++ w) (Y z) (X z) (List.length A)) (X z) (List.length M.core + 1)) (tsl w (trk (A ++ w) (Y z) (X z) (List.length A)) (X z) (T z) (List.length M.core - 1)) (List.length N.core - 1)) N.r.τ
  --> b2 : WLe (fun z => (lead (A ++ M.core) (Y z) (trk w (trk (A ++ w) (Y z) (X z) (List.length A)) (X z) (List.length M.core + 1)) (tsl w (trk (A ++ w) (Y z) (X z) (List.length A)) (X z) (T z) (List.length M.core - 1)) (M.off (A ++ M.core))).2) 1
  simp only [hw.trk_append_right, tsl_suffix hw, ← add_assoc, ← Nat.add_sub_assoc (show 1 ≤ M.core.length by omega), ← l4,
    M.off_append] at b1 b2 b3
  --> b1 : WLe (fun z => tsl (A ++ M.core) (Y z) (trk (A ++ w) (Y z) (X z) ((A ++ M.core).length + 1)) (tsl (A ++ w) (Y z) (X z) (T z) ((A ++ M.core).length - 1)) (List.length N.core - 1)) N.r.τ
  --> b2 : WLe (fun z => (lead (A ++ M.core) (Y z) (trk (A ++ w) (Y z) (X z) ((A ++ M.core).length + 1)) (tsl (A ++ w) (Y z) (X z) (T z) ((A ++ M.core).length - 1)) (List.length A)).2) 1
  --> b3 : WLe (fun z => (lead (A ++ M.core) (Y z) (trk (A ++ w) (Y z) (X z) ((A ++ M.core).length + 1)) (tsl (A ++ w) (Y z) (X z) (T z) ((A ++ M.core).length - 1)) (List.length A)).1 * (lead (A ++ M.core) (Y z) (trk (A ++ w) (Y z) (X z) ((A ++ M.core).length + 1)) (tsl (A ++ w) (Y z) (X z) (T z) ((A ++ M.core).length - 1)) (List.length A)).2) γ
  have ht {z} (hz : Inside z) := (F.t.abs_le hz).trans h'.ok'.r.τ1
  --> ht : ∀ {z : ℝ × ℝ}, Inside z → |T z| ≤ 1
  refine ⟨b1.congr fun z hz => (tsl_prefix hc hp (ht hz) _).symm, b2.congr fun z hz => ?_, b3.congr fun z hz => ?_⟩ <;>
    rw [lead, lead, tsl_prefix hc hp (ht hz) _, sc_prefix hw hp _ _]

theorem half_trans (h : Link N (A ++ M.core) M γ γ') (h' : Link M w N' β β') : Half N (A ++ w) N' (γ * β) := by
  have hc := h.isCore h'
  --> hc : IsCore (A ++ w)
  have hw := hc.1
  --> hw : Shape 1 (A ++ w)
  have hp := (List.prefix_append_right_inj A).2 h'.pre
  --> hp : A ++ M.core <+: A ++ w
  have l1 := h.len; have l2 := h'.len
  --> l1 : List.length (A ++ M.core) % 2 = 1 ∧ List.length N.core % 2 = 1 ∧ List.length M.core % 2 = 1 ∧ List.length N.core ≤ List.length (A ++ M.core) ∧ M.off (A ++ M.core) + List.length M.core = List.length (A ++ M.core)
  --> l2 : List.length w % 2 = 1 ∧ List.length M.core % 2 = 1 ∧ List.length N'.core % 2 = 1 ∧ List.length M.core ≤ List.length w ∧ N'.off w + List.length N'.core = List.length w
  have l3 := @List.length_append _ A w; have l4 := @List.length_append _ A M.core
  --> l3 : (A ++ w).length = List.length A + List.length w
  --> l4 : (A ++ M.core).length = List.length A + List.length M.core
  refine ⟨h.ok, hc, h.pre.trans hp, ?_, @fun Y X T F => ?_⟩
  --> ⊢ ∃ ε > 0, ∀ {Y X : ℝ × ℝ → ℝ}, ∀ δ ≥ 0, WBall Y N.l.c N.l.R → WBall X N'.r.c (N'.r.R - δ) → WBall (fun z => trk (A ++ w) (Y z) (X z) (List.length N.core + 1)) N.r.c (N.r.R - ε * δ)
  · obtain ⟨ε, h0, H⟩ := h.ball
    --> ε : ℝ;  h0 : ε > 0
    --> H : ∀ {Y X : ℝ × ℝ → ℝ}, ∀ δ ≥ 0, WBall Y N.l.c N.l.R → WBall X M.r.c (M.r.R - δ) → WBall (fun z => trk (A ++ M.core) (Y z) (X z) (List.length N.core + 1)) N.r.c (N.r.R - ε * δ)
    obtain ⟨ε', h0', H'⟩ := h'.ball
    --> ε' : ℝ;  h0' : ε' > 0
    --> H' : ∀ {Y X : ℝ × ℝ → ℝ}, ∀ δ ≥ 0, WBall Y M.l.c M.l.R → WBall X N'.r.c (N'.r.R - δ) → WBall (fun z => trk w (Y z) (X z) (List.length M.core + 1)) M.r.c (M.r.R - ε' * δ)
    refine ⟨ε * ε', mul_pos h0 h0', fun δ hδ hY hX => ?_⟩
    --> Y✝ X✝ : ℝ × ℝ → ℝ;  δ : ℝ;  hδ : δ ≥ 0;  hY : WBall Y✝ N.l.c N.l.R;  hX : WBall X✝ N'.r.c (N'.r.R - δ)
    --> ⊢ WBall (fun z => trk (A ++ w) (Y✝ z) (X✝ z) (List.length N.core + 1)) N.r.c (N.r.R - ε * ε' * δ)
    refine (H _ (by positivity) hY (H' δ hδ (h.ball_mid h' hY (hX.mono (sub_le_self _ hδ))) hX)).cast fun z _ => ?_
    --> z : ℝ × ℝ;  x✝ : Inside z
    --> ⊢ … - N.r.c = trk (A ++ M.core) (Y✝ z) (trk w (trk (A ++ w) (Y✝ z) (X✝ z) (List.length A)) (X✝ z) (List.length M.core + 1)) (List.length N.core + 1) - N.r.c
    rw [hw.trk_append_right, ← add_assoc, ← l4, trk_prefix hw hp]
  --> Y X T : ℝ × ℝ → ℝ;  F : Fam N.l N'.r Y X T
  --> ⊢ WLe (fun z => tsl (A ++ w) (Y z) (X z) (T z) (List.length N.core - 1)) N.r.τ ∧ WLe (fun z => (lead (A ++ w) (Y z) (X z) (T z) (N'.off (A ++ w))).2) 1 ∧ WLe (fun z => (lead (A ++ w) (Y z) (X z) (T z) (N'.off (A ++ w))).1 * (lead (A ++ w) (Y z) (X z) (T z) (N'.off (A ++ w))).2) (γ * β)
  obtain ⟨-, a2, a3⟩ := h'.bound ⟨h.ball_mid h' F.y F.x, F.x, F.t⟩
  --> a2 : WLe (fun z => (lead w (trk (A ++ w) (Y z) (X z) (List.length A)) (X z) (T z) (N'.off w)).2) 1
  --> a3 : WLe (fun z => (lead w (trk (A ++ w) (Y z) (X z) (List.length A)) (X z) (T z) (N'.off w)).1 * (lead w (trk (A ++ w) (Y z) (X z) (List.length A)) (X z) (T z) (N'.off w)).2) β
  obtain ⟨b1, b2, b3⟩ := h.bound_mid h' F
  --> b1 : WLe (fun z => tsl (A ++ w) (Y z) (X z) (T z) (List.length N.core - 1)) N.r.τ
  --> b2 : WLe (fun z => (lead (A ++ w) (Y z) (X z) (T z) (List.length A)).2) 1
  --> b3 : WLe (fun z => (lead (A ++ w) (Y z) (X z) (T z) (List.length A)).1 * (lead (A ++ w) (Y z) (X z) (T z) (List.length A)).2) γ
  have ht {z} (hz : Inside z) := (F.t.abs_le hz).trans h'.ok'.r.τ1
  --> ht : ∀ {z : ℝ × ℝ}, Inside z → |T z| ≤ 1
  have e {y x t} (ht : |t| ≤ 1) : lead (A ++ w) y x t (N'.off (A ++ w)) = lead (A ++ w) y x t A.length *
      lead w (trk (A ++ w) y x A.length) x t (N'.off w) := by
    rw [lead, lead, lead, tsl_suffix hw, sc_suffix hw _ _, N'.off_add h'.suf,
      sc_glue hw 0 A.length _, tsl_glue hw ht A.length (A.length + N'.off w)]
    exact (sc_ok hw y x _ _).lead_glue (sc_ok hw y x _ _) ((sc_ok hw y x _ _).rev.one ht)
  exact ⟨b1, (b2.mul a2).cast fun z hz => congrArg _ (e (ht hz)),
    (b3.mul a3).congr fun z hz => by rw [e (ht hz)]; /-> z : ℝ × ℝ;  hz : Inside z  ⊢ (long) -/ exact mul_mul_mul_comm ..⟩

protected theorem trans (h : Link N (A ++ M.core) M γ γ') (h' : Link M w N' β β') : Link N (A ++ w) N' (γ * β) (β' * γ') := by
  refine ⟨h.half_trans h', ?_⟩
  --> ⊢ Half N'.rev (List.reverse (A ++ w)) N.rev (β' * γ')
  obtain ⟨B, rfl⟩ := h'.pre
  --> B : List Letter;  h' : Link M (M.core ++ B) N' β β'
  --> ⊢ Half N'.rev (List.reverse (A ++ (M.core ++ B))) N.rev (β' * γ')
  simpa using half_trans (A := B.reverse) (by simpa using h'.rev) h.rev

theorem ker_rev (h : Link N w N' γ γ') : ker N'.rev w.reverse N.rev = (ker N w N').rev := by
  have l := h.len
  --> l : List.length w % 2 = 1 ∧ List.length N.core % 2 = 1 ∧ List.length N'.core % 2 = 1 ∧ List.length N.core ≤ List.length w ∧ N'.off w + List.length N'.core = List.length w
  have hw := h.core.1
  --> hw : Shape 1 w
  have e : N.rev.off w.reverse = w.length - N.core.length := by simp [Node.off]
  unfold ker Node.row
  simp only [Ker.rev, Node.col, h.trk_rev, e]
  simp only [kern, Node.rev_core, Node.rev_l, Node.rev_r, List.length_reverse, e, sc_reverse hw 0 (w.length + 1) 0 (w.length + 1),
    sc_reverse hw 0 (N'.core.length + 1) (N'.off w) (w.length + 1), hw.trk_reverse (i := w.length) rfl,
    sc_reverse hw (w.length - N.core.length) (w.length + 1) 0 (N.core.length + 1), Sc.ker, ← mul_assoc, Sc.rev_q,
    hw.trk_reverse (i := w.length - N.core.length) (j := N.core.length + 1) (by omega)]
  refine congrArg _ (funext₃ fun _ _ _ => funext fun _ => ?_)
  --> x✝³ x✝² : ℕ  ⊢ (long)
  rw [mob_comm, mul_comm (_ ^ _), sc_all hw]
  exact congrArg (· * _ / _) ((h.core.rho_eq_trnR _ _).symm.trans (h.core.rho_eq_trn _ _))

theorem shrinks (h : Link N w N' γ γ') (hR : ρ < N.l.R) : ∃ θ < 1, ∀ y, |y - N.l.c| ≤ ρ → WLe (N'.row w y) θ := by
  obtain ⟨ε, h0, H⟩ := h.2.ball
  --> ε : ℝ;  h0 : ε > 0
  --> H : ∀ {Y X : ℝ × ℝ → ℝ}, ∀ δ ≥ 0, WBall Y N'.rev.l.c N'.rev.l.R → WBall X N.rev.r.c (N.rev.r.R - δ) → WBall (fun z => trk (List.reverse w) (Y z) (X z) (List.length N'.rev.core + 1)) N'.rev.r.c (N'.rev.r.R - ε * δ)
  refine ⟨_, (div_lt_one h.ok'.l.R).2 (sub_lt_self _ (mul_pos h0 (sub_pos.2 hR))), fun y hy => ?_⟩
  --> y : ℝ;  hy : |y - N.l.c| ≤ ρ  ⊢ WLe (N'.row w y) ((N'.l.R - ε * (N.l.R - ρ)) / N'.l.R)
  exact (((H _ (sub_pos.2 hR).le (h.ok'.r.ball .fst) ((WBall.const y).move (by simpa))).dist.div_const h.ok'.l.R.le).comp
    (wmap_slice inside_zero)).congr fun _ _ => by rw [h.trk_rev]; /-> x✝ : Inside x✝¹  ⊢ N'.row w y x✝¹ = (trk w y (N'.r.pt (x✝¹, 0).1) (N'.off w) - N'.rev.r.c) / N'.l.R -/ rfl

theorem wmap_v (h : Link N w N' γ γ') : WMap fun z : ℝ × ℝ => (ker N w N').v z.1 z.2 := by
  refine (((h.ball_row (h.ok.l.ball .fst) (h.ok'.r.ball .snd)).dist.div_const h.ok'.l.R.le).mono
    (div_self_le_one _)).wmap' fun z hz => ?_
  --> z : ℝ × ℝ;  hz : Inside z  ⊢ |(trk w (N.l.pt z.1) (N'.r.pt z.2) (N'.off w) - N'.l.c) / N'.l.R| < 1
  obtain ⟨θ, hθ, H⟩ := h.shrinks (h.ok.l.inside.1 ((h.ok.l.nm_pt z.1).symm ▸ hz.1))
  --> θ : ℝ;  hθ : θ < 1;  H : ∀ (y : ℝ), |y - N.l.c| ≤ |N.l.pt z.1 - N.l.c| → WLe (N'.row w y) θ
  exact ((H _ le_rfl).abs_le hz.2).trans_lt hθ

theorem wmap_u (h : Link N w N' γ γ') : WMap fun z : ℝ × ℝ => (ker N w N').u z.1 z.2 :=
  ((h.ker_rev ▸ h.rev.wmap_v).comp (WMap.snd.prod .fst) :)

theorem sc_pre (h : Link N w N' γ γ') : sc w y x 0 (N.core.length + 1) = scw N.core y (trk w y x (N.core.length + 1)) := by
  rw [← sc_prefix h.core.1 h.pre _ _, sc_all h.ok.core.1]

theorem sc_suf (h : Link N w N' γ γ') : sc w y x (N'.off w) (w.length + 1) = scw N'.core (trk w y x (N'.off w)) x := by
  rw [sc, subW_length, h.core.1.trk_last, List.suffix_iff_eq_drop.1 h.suf]; /-> ⊢ scw (List.drop (N'.off w) w) (trk w y x (N'.off w)) x = scw (List.drop (List.length w - List.length N'.core) w) (trk w y x (N'.off w)) x -/ rfl

theorem gain_trans (h : Link N (A ++ M.core) M γ γ') (h' : Link M w N' β β') (hg : Gain M w N' g) : Gain N (A ++ w) N' (γ * g) :=
  fun hY hX => ((h.bound_mid h' (h'.ok'.r.fam hY hX)).2.2.mul (hg (h.ball_mid h' hY hX) hX)).congr fun z _ => by
    simp only [split_core (N := ⟨w, M.l, M.l⟩) (h.isCore h') h'.core ⟨A, rfl⟩, Node.off_append (N := ⟨w, _, _⟩)]; ring

theorem gain (h : Link N w N' γ γ') (hg : N'.Gain g) : Gain N w N' (γ * g) := by
  obtain ⟨A, rfl⟩ := h.suf; /-> A : List Letter;  h : Link N (A ++ N'.core) N' γ γ'  ⊢ Gain N (A ++ N'.core) N' (γ * g) -/ exact h.gain_trans h.ok'.link hg

theorem wle_t (h : Link N w N' γ γ') (hY : WBall Y N.l.c N.l.R) (hX : WBall X N'.r.c N'.r.R) : ∃ p, N.Rate p ∧
    WLe (fun z => qq w (Y z) (X z)) ((N.l.k * p) ^ 2) ∧
    WLe (fun z => (sc w (Y z) (X z) 0 (w.length + 1)).t - (sc w (Y z) (X z) 0 (N.core.length + 1)).t) (N.l.k * (1 - p)) := by
  obtain ⟨p, h0, h1, H⟩ := h.ok.rate
  --> p : ℝ;  h0 : N.Rate p;  h1 : (N.l.k * p) ^ 2 * N.r.τ ≤ N.l.k * (1 - p)
  --> H : ∀ {Y X T : ℝ × ℝ → ℝ}, Fam N.l N.r Y X T → WLe (fun z => (scw N.core (Y z) (X z)).q / (1 - T z * (scw N.core (Y z) (X z)).s)) ((N.l.k * p) ^ 2)
  have l := h.len
  --> l : List.length w % 2 = 1 ∧ List.length N.core % 2 = 1 ∧ List.length N'.core % 2 = 1 ∧ List.length N.core ≤ List.length w ∧ N'.off w + List.length N'.core = List.length w
  refine ⟨p, h0, ((h.2.bound (h.ok.l.fam hX hY)).2.1.mul (H (h.ok.r.fam hY (h.ball' hY hX)))).cast fun z _ => ?_, ?_⟩
  --> z : ℝ × ℝ;  x✝ : Inside z
  --> ⊢ qq w (Y z) (X z) = (lead (List.reverse w) (X z) (Y z) 0 (N.rev.off (List.reverse w))).2 * ((scw N.core (Y z) (trk w (Y z) (X z) (List.length N.core + 1))).q / (1 - 0 * (scw N.core (Y z) (trk w (Y z) (X z) (List.length N.core + 1))).s))
  · rw [← h.core.qq_reverse, (split_core h.2.core h.ok.2.core h.rev.suf).2, ← h.rev.trk_rev, zero_mul, sub_zero, div_one, N.rev_rev,
      w.reverse_reverse]
    --> ⊢ … * qq N.rev.core … (Y z) = (lead (List.reverse w) (X z) (Y z) 0 (N.rev.off (List.reverse w))).2 * ….q
    exact congrArg _ ((h.ok.core.qq_reverse _ _).trans (h.ok.core.qq_eq _ _))
  --> ⊢ WLe (fun z => (sc w (Y z) (X z) 0 (List.length w + 1)).t - (sc w (Y z) (X z) 0 (List.length N.core + 1)).t) (N.l.k * (1 - p))
  have hT := (h.bound (h.ok'.r.fam hY hX)).1
  --> hT : WLe (fun z => tsl w (Y z) (X z) 0 (List.length N.core - 1)) N.r.τ
  refine ((H ⟨hY, h.ball' hY hX, hT⟩).mul hT).cast (fun z _ => ?_) h1
  --> z : ℝ × ℝ;  x✝ : Inside z
  --> ⊢ … = (scw N.core (Y z) (trk w (Y z) (X z) (List.length N.core + 1))).q / (1 - tsl w (Y z) (X z) 0 (List.length N.core - 1) * (scw N.core (Y z) (trk w (Y z) (X z) (List.length N.core + 1))).s) * tsl w (Y z) (X z) 0 (List.length N.core - 1)
  rw [sc_glue h.core.1 0 (N.core.length - 1) _, show N.core.length - 1 + 2 = N.core.length + 1 by omega, Sc.glue_t,
    h.sc_pre, tsl_zero, kap]
  ring

theorem wle_w (h : Link N w N' γ γ') (hg : Gain N w N' g) : ∃ p p', N.Rate p ∧ N'.rev.Rate p' ∧ ∀ m m',
    WLe (fun z : ℝ × ℝ => (ker N w N').w m m' z.1 z.2) (g * ∑ n ∈ .range (m' + 1), pr p m n * pr p' m' n / (n + 1)) := by
  have hY := h.ok.l.ball (.fst (Y := ℝ))
  --> hY : WBall (fun z => N.l.pt z.1) N.l.c N.l.R
  have hX := h.ok'.r.ball (.snd (X := ℝ))
  --> hX : WBall (fun z => N'.r.pt z.2) N'.r.c N'.r.R
  obtain ⟨p, h0, h1, h2⟩ := h.wle_t hY hX
  --> p : ℝ;  h0 : N.Rate p;  h1 : WLe (fun z => qq w (N.l.pt z.1) (N'.r.pt z.2)) ((N.l.k * p) ^ 2)
  --> h2 : WLe (fun z => (sc w (N.l.pt z.1) (N'.r.pt z.2) 0 (List.length w + 1)).t - (sc w (N.l.pt z.1) (N'.r.pt z.2) 0 (List.length N.core + 1)).t) (N.l.k * (1 - p))
  obtain ⟨p', h0', h1', h2'⟩ := h.rev.wle_t hX hY
  --> p' : ℝ;  h0' : N'.rev.Rate p'
  --> h1' : WLe (fun z => qq (List.reverse w) (N'.r.pt z.2) (N.l.pt z.1)) ((N'.rev.l.k * p') ^ 2)
  --> h2' : WLe (fun z => (sc (List.reverse w) (N'.r.pt z.2) (N.l.pt z.1) 0 ((List.reverse w).length + 1)).t - (sc (List.reverse w) (N'.r.pt z.2) (N.l.pt z.1) 0 (List.length N'.rev.core + 1)).t) (N'.rev.l.k * (1 - p'))
  have l := h.len
  --> l : List.length w % 2 = 1 ∧ List.length N.core % 2 = 1 ∧ List.length N'.core % 2 = 1 ∧ List.length N.core ≤ List.length w ∧ N'.off w + List.length N'.core = List.length w
  simp only [h.core.qq_reverse, Node.rev_core, Node.rev_l, List.length_reverse, sc_reverse h.core.1 0 (w.length + 1) 0 (w.length + 1),
    sc_reverse h.core.1 0 (N'.core.length + 1) (N'.off w) (w.length + 1)] at h1' h2'
  --> h1' : WLe (fun z => qq w (N.l.pt z.1) (N'.r.pt z.2)) ((N'.r.k * p') ^ 2)
  --> h2' : WLe (fun z => (sc w (N.l.pt z.1) (N'.r.pt z.2) 0 (List.length w + 1)).rev.t - (sc w (N.l.pt z.1) (N'.r.pt z.2) (N'.off w) (List.length w + 1)).rev.t) (N'.r.k * (1 - p'))
  have := h0.1; have := h0'.1; have := h.ok.l.k; have := h.ok'.r.k
  --> this✝² : 0 < p;  this✝¹ : 0 < p';  this✝ : 0 < N.l.k;  this : 0 < N'.r.k
  have hq : WLe _ (N.l.k * p * (N'.r.k * p')) := (le_total (N.l.k * p) (N'.r.k * p')).elim
    (fun _ => h1.mono (by rw [sq]; gcongr 1)) fun _ => h1'.mono (by rw [sq]; /-> x✝ : N'.r.k * p' ≤ N.l.k * p  ⊢ N'.r.k * p' * (N'.r.k * p') ≤ N.l.k * p * (N'.r.k * p') -/ gcongr 1)
  --> hq : WLe (fun z => qq w (N.l.pt z.1) (N'.r.pt z.2)) (N.l.k * p * (N'.r.k * p'))
  refine ⟨p, p', h0, h0', fun m m' => ((wle_mob h2 h2' hq (hg hY hX) m m').div_const (c := N.l.k ^ m * N'.r.k ^ m')
    (by positivity)).cast (fun z _ => ?_) (le_of_eq ?_)⟩
  --> m m' : ℕ;  z : ℝ × ℝ;  x✝ : Inside z  ⊢ (long)
  · simp only [ker, kern, Sc.ker, sc_all h.core.1, h.core.rho_eq_trn, h.core.qq_eq, mul_assoc]; rfl
  --> m m' : ℕ
  --> ⊢ (g * ∑ n ∈ Finset.range (m' + 1), (N.l.k * p * (N'.r.k * p')) ^ n / (↑n + 1) * bin m n (N.l.k * (1 - p)) * bin m' n (N'.r.k * (1 - p'))) / (N.l.k ^ m * N'.r.k ^ m') = g * …
  have e (k p : ℝ) m n : (k * p) ^ n * bin m n (k * (1 - p)) = k ^ m * pr p m n := by
    obtain h | h := m.lt_or_ge n
    --> h : m < n
    · simp [pr, bin_of_lt h]
    --> h : m ≥ n
    · simp only [pr, bin, mul_pow, ← pow_sub_mul_pow k h]; /-> ⊢ k ^ n * p ^ n * (↑(m.choose n) * (k ^ (m - n) * (1 - p) ^ (m - n))) = k ^ (m - n) * k ^ n * (p ^ n * (↑(m.choose n) * (1 - p) ^ (m - n))) -/ ring
  rw [mul_div_assoc, Finset.sum_div]
  --> ⊢ g * ∑ i ∈ Finset.range (m' + 1), (N.l.k * p * (N'.r.k * p')) ^ i / (↑i + 1) * bin m i (N.l.k * (1 - p)) * bin m' i (N'.r.k * (1 - p')) / (N.l.k ^ m * N'.r.k ^ m') = …
  congr! 2 with n
  --> n : ℕ;  a✝ : n ∈ Finset.range (m' + 1)
  --> ⊢ (N.l.k * p * (N'.r.k * p')) ^ n / (↑n + 1) * bin m n (N.l.k * (1 - p)) * bin m' n (N'.r.k * (1 - p')) / (N.l.k ^ m * N'.r.k ^ m') = pr p m n * pr p' m' n / (↑n + 1)
  rw [div_eq_iff (by positivity)]
  --> ⊢ … = pr p m n * pr p' m' n / (↑n + 1) * (N.l.k ^ m * N'.r.k ^ m')
  linear_combination congr($(e N.l.k p m n) * $(e N'.r.k p' m' n)) / (n + 1)

theorem gain_nonneg (h : Link N w N' γ γ') (hg : Gain N w N' g) : 0 ≤ g := (hg (h.ok.l.ball .fst) (h.ok'.r.ball .fst)).nonneg

protected theorem le (h : Link N w N' γ γ') (hg : N'.Gain g) : (ker N w N').Le (γ * g) :=
  let ⟨_, _, k, k', H⟩ := h.wle_w (h.gain hg)
  ⟨h.wmap_u, h.wmap_v, fun m m' => (H m m').mono <| mul_le_of_le_one_right (h.gain_nonneg (h.gain hg)) <|
    (Finset.sum_le_sum fun n _ => by have := k'.nonneg m' n; grw [k.le_one, one_mul, div_le_self this (by simp)]).trans (k'.sum_le m' _)⟩

theorem fin (h : Link N w N' γ γ') : (ker N w N').Le (γ * h.ok'.gain.choose) := h.le h.ok'.gain.choose_spec

end Link
end L.Chain
end
end

section -- L.Wiener.Quad
/-! # Errors of quadrature rules on `[-1, 1]`, for functions with a Wiener bound on the disc of radius `ρ > 1`.
For the interval `c ± h` and the radius `R ≥ |h| ρ`, apply them to `hf.rescale _ _`. -/

set_option autoImplicit false
set_option maxHeartbeats 50000

noncomputable section
namespace L.Wiener
open Finset Real MeasureTheory

def cheb (k : ℤ) (u : ℝ) : ℝ := (Polynomial.Chebyshev.T ℝ k).eval u

/-- `P.avg f` is `cavg fun u => f (P.c + P.h * u)`. -/
def cavg (f : ℝ → ℝ) : ℝ := (∫ t in 0..π, f (cos t)) / π

def cnode (M k : ℕ) : ℝ := cos ((2 * k + 1) / (2 * M) * π)

def csum (M : ℕ) (f : ℝ → ℝ) : ℝ := (∑ k ∈ range M, f (cnode M k)) / M

variable {f g : ℝ → ℝ} {u ρ ε B c h R a : ℝ} {i k : ℤ} {M N : ℕ} {Λ Λ' : (ℝ → ℝ) → ℝ}

@[simp] theorem cheb_zero : cheb 0 u = 1 := by simp [cheb]

@[simp] theorem cheb_one : cheb 1 u = u := by simp [cheb]

@[simp] theorem cheb_neg : cheb (-k) = cheb k := by ext; /-> x✝ : ℝ  ⊢ cheb (-k) x✝ = cheb k x✝ -/ simp [cheb]

theorem cheb_natAbs : cheb k.natAbs = cheb k := by ext; /-> x✝ : ℝ  ⊢ cheb (↑k.natAbs) x✝ = cheb k x✝ -/ rw [cheb, Polynomial.Chebyshev.T_natAbs, cheb]

theorem cheb_cos (k : ℤ) (t : ℝ) : cheb k (cos t) = cos (k * t) := Polynomial.Chebyshev.T_real_cos t k

theorem cheb_cosh (k : ℤ) (t : ℝ) : cheb k (cosh t) = cosh (k * t) := Polynomial.Chebyshev.T_real_cosh t k

theorem cheb_mul (i k : ℤ) (u : ℝ) : cheb i u * cheb k u = (cheb (k + i) u + cheb (k - i) u) / 2 := by
  have := congrArg (Polynomial.eval u) (Polynomial.Chebyshev.T_mul_T ℝ k i)
  --> this : Polynomial.eval u (2 * Polynomial.Chebyshev.T ℝ k * Polynomial.Chebyshev.T ℝ i) = Polynomial.eval u (Polynomial.Chebyshev.T ℝ (k + i) + Polynomial.Chebyshev.T ℝ (k - i))
  simp only [Polynomial.eval_mul, Polynomial.eval_add, Polynomial.eval_ofNat] at this
  --> this : 2 * Polynomial.eval u (Polynomial.Chebyshev.T ℝ k) * Polynomial.eval u (Polynomial.Chebyshev.T ℝ i) = Polynomial.eval u (Polynomial.Chebyshev.T ℝ (k + i)) + Polynomial.eval u (Polynomial.Chebyshev.T ℝ (k - i))
  unfold cheb; /-> ⊢ Polynomial.eval u (Polynomial.Chebyshev.T ℝ i) * Polynomial.eval u (Polynomial.Chebyshev.T ℝ k) = (Polynomial.eval u (Polynomial.Chebyshev.T ℝ (k + i)) + Polynomial.eval u (Polynomial.Chebyshev.T ℝ (k - i))) / 2 -/ linear_combination this / 2

theorem abs_cheb_le (k : ℤ) (h : |u| ≤ 1) : |cheb k u| ≤ 1 := Polynomial.Chebyshev.abs_eval_T_real_le_one k h

theorem one_le_cheb (k : ℤ) (h : 1 ≤ ρ) : 1 ≤ cheb k ρ := Polynomial.Chebyshev.one_le_eval_T_real k h

theorem cheb_pos (k : ℤ) (h : 1 ≤ ρ) : 0 < cheb k ρ := one_pos.trans_le (one_le_cheb k h)

@[fun_prop] theorem continuous_cheb (k : ℤ) : Continuous (cheb k) := Polynomial.continuous _

theorem cheb_le_cheb (hk : i.natAbs ≤ k.natAbs) (h : 1 ≤ u) (h' : u ≤ ρ) : cheb i u ≤ cheb k ρ := by
  have e := cosh_arcosh (h.trans h')
  --> e : cosh (arcosh ρ) = ρ
  rw [← cosh_arcosh h, ← e] at h' ⊢
  --> h' : cosh (arcosh u) ≤ cosh (arcosh ρ)  ⊢ cheb i (cosh (arcosh u)) ≤ cheb k (cosh (arcosh ρ))
  rw [cheb_cosh, cheb_cosh, cosh_le_cosh, abs_mul, abs_mul]
  --> ⊢ |↑i| * |arcosh u| ≤ |↑k| * |arcosh ρ|
  exact mul_le_mul (by zify at hk; exact_mod_cast hk) (cosh_le_cosh.1 h') (abs_nonneg _) (abs_nonneg _)

theorem pow_add_le_cheb (ha : 0 < a) (h : (a + a⁻¹) / 2 ≤ ρ) (n : ℕ) : (a ^ n + (a ^ n)⁻¹) / 2 ≤ cheb n ρ := by
  have := cheb_le_cheb (i := n) le_rfl (one_le_cosh _) ((cosh_log ha).trans_le h)
  --> this : cheb (↑n) (cosh (log a)) ≤ cheb (↑n) ρ
  rwa [cheb_cosh, Int.cast_natCast, ← log_pow, cosh_log (pow_pos ha n)] at this

theorem WLe.rescale (hf : WLe (fun t => f (c + R * t)) B) (hρ : 1 < ρ) (H : |h| * ρ ≤ R) :
    WLe (fun t => f (c + h * (ρ * t))) B := by
  simpa only [mul_assoc] using hf.shrink (ρ := h * ρ) (by rwa [abs_mul, abs_of_pos (one_pos.trans hρ)])

/-- `Λ` is a finite signed measure on `[-1, 1]`. -/
structure IsMeas (Λ : (ℝ → ℝ) → ℝ) : Prop where
  hasSum : ∀ {ι : Type} [Countable ι] {g : ι → ℝ → ℝ} {a : ι → ℝ} {f : ℝ → ℝ}, (∀ n, Continuous (g n)) →
    (∀ n u, |u| ≤ 1 → |g n u| ≤ 1) → Summable a → (∀ u, |u| ≤ 1 → HasSum (fun n => a n * g n u) (f u)) →
      HasSum (fun n => a n * Λ (g n)) (Λ f)

namespace IsMeas

theorem eval (h : |u| ≤ 1) : IsMeas fun f => f u := ⟨fun _ _ _ H => H u h⟩

theorem sub (h : IsMeas Λ) (h' : IsMeas Λ') : IsMeas fun f => Λ f - Λ' f :=
  ⟨fun a b c d => by simpa only [mul_sub] using (h.hasSum a b c d).sub (h'.hasSum a b c d)⟩

theorem const_mul (h : IsMeas Λ) (w : ℝ) : IsMeas fun f => w * Λ f :=
  ⟨fun a b c d => by simpa only [mul_left_comm w] using (h.hasSum a b c d).mul_left w⟩

theorem div_const (h : IsMeas Λ) (w : ℝ) : IsMeas fun f => Λ f / w := by simpa only [inv_mul_eq_div] using h.const_mul w⁻¹

protected theorem sum {ι : Type*} {s : Finset ι} {Λ : ι → (ℝ → ℝ) → ℝ} (h : ∀ i ∈ s, IsMeas (Λ i)) :
    IsMeas fun f => ∑ i ∈ s, Λ i f :=
  ⟨fun a b c d => by simpa only [mul_sum] using hasSum_sum fun i hi => (h i hi).hasSum a b c d⟩

theorem interval (hg : Continuous g) (h : ∀ t ∈ Set.uIoc a c, |g t| ≤ 1) : IsMeas fun f => ∫ t in a..c, f (g t) := ⟨by
  --> ⊢ ∀ {ι : Type} [Countable ι] {g_1 : ι → ℝ → ℝ} {a_1 : ι → ℝ} {f : ℝ → ℝ}, (∀ (n : ι), Continuous (g_1 n)) → (∀ (n : ι) (u : ℝ), |u| ≤ 1 → |g_1 n u| ≤ 1) → Summable a_1 → (∀ (u : ℝ), |u| ≤ 1 → HasSum (fun n => a_1 n * g_1 n u) (f u)) → HasSum (fun n => a_1 n * ∫ (t : ℝ) in a..c, g_1 n (g t)) (∫ (t : ℝ) in a..c, f (g t))
  intro ι _ G b f hc h1 hb H
  --> ι : Type;  G : ι → ℝ → ℝ;  b : ι → ℝ;  f : ℝ → ℝ;  hc : ∀ (n : ι), Continuous (G n)
  --> h1 : ∀ (n : ι) (u : ℝ), |u| ≤ 1 → |G n u| ≤ 1;  hb : Summable b
  --> H : ∀ (u : ℝ), |u| ≤ 1 → HasSum (fun n => b n * G n u) (f u)
  --> ⊢ HasSum (fun n => b n * ∫ (t : ℝ) in a..c, G n (g t)) (∫ (t : ℝ) in a..c, f (g t))
  simp only [← intervalIntegral.integral_const_mul]
  --> ⊢ HasSum (fun n => ∫ (x : ℝ) in a..c, b n * G n (g x)) (∫ (t : ℝ) in a..c, f (g t))
  exact intervalIntegral.hasSum_integral_of_dominated_convergence (fun n _ => |b n|)
    (fun n => (((hc n).comp hg).const_mul _).aestronglyMeasurable)
    (fun n => .of_forall fun t ht => (abs_mul _ _).trans_le (mul_le_of_le_one_right (abs_nonneg _) (h1 n _ (h t ht))))
    (.of_forall fun _ _ => hb.abs) intervalIntegrable_const (.of_forall fun t ht => H _ (h t ht))⟩

theorem cheb_mul (h : IsMeas Λ) (n : ℕ) (i k : ℤ) : Λ (fun u => cheb i u * cheb k u * u ^ n) =
    (Λ (fun u => cheb (k + i) u * u ^ n) + Λ fun u => cheb (k - i) u * u ^ n) / 2 := by
  refine ((h.hasSum (g := fun b u => cheb (cond b (k + i) (k - i)) u * u ^ n) (a := fun _ => 2⁻¹) (fun _ => by fun_prop)
    (fun _ u hu => ?_) .of_finite fun u _ => Summable.of_finite.hasSum_iff.2 ?_).unique (hasSum_fintype _)).trans ?_
  --> x✝ : Bool;  u : ℝ;  hu : |u| ≤ 1  ⊢ |cheb (bif x✝ then k + i else k - i) u * u ^ n| ≤ 1
  · grw [abs_mul, abs_cheb_le _ hu, abs_pow, hu, one_pow, one_mul]
  --> u : ℝ;  x✝ : |u| ≤ 1
  --> ⊢ ∑' (b : Bool), 2⁻¹ * (cheb (bif b then k + i else k - i) u * u ^ n) = cheb i u * cheb k u * u ^ n
  all_goals simp only [tsum_fintype, Fintype.sum_bool, cond, Wiener.cheb_mul]; ring

theorem succ_le (h : IsMeas Λ) (n : ℕ) (k : ℤ) : |Λ fun u => cheb k u * u ^ (n + 1)| ≤
    (|Λ fun u => cheb (k + 1) u * u ^ n| + |Λ fun u => cheb (k - 1) u * u ^ n|) / 2 := by
  grw [show (fun u => cheb k u * u ^ (n + 1)) = fun u => cheb 1 u * cheb k u * u ^ n by ext; rw [cheb_one]; /-> x✝ : ℝ  ⊢ cheb k x✝ * x✝ ^ (n + 1) = x✝ * cheb k x✝ * x✝ ^ n -/ ring,
    h.cheb_mul, abs_div, abs_two, abs_add_le]

/-- The Chebyshev coefficients of `f` have `∑ |c k| * cheb k ρ ≤ B`. -/
theorem abs_le (h : IsMeas Λ) (hρ : 1 < ρ) (H : ∀ k : ℕ, |Λ (cheb k)| ≤ ε * cheb k ρ) (hf : WLe (fun t => f (ρ * t)) B) :
    |Λ f| ≤ ε * B := by
  have h0 := one_pos.trans hρ
  --> h0 : 0 < ρ
  have h1 (n : ℕ) : ∀ k, |Λ fun u => cheb k u * u ^ n| ≤ ε * cheb k ρ * ρ ^ n := by
    induction n with intro k
    --> k : ℤ  ⊢ |Λ fun u => cheb k u * u ^ 0| ≤ ε * cheb k ρ * ρ ^ 0
    | zero => simpa only [cheb_natAbs, pow_zero, mul_one] using H k.natAbs
    | succ n ih =>
      --> ih : ∀ (k : ℤ), |Λ fun u => cheb k u * u ^ n| ≤ ε * cheb k ρ * ρ ^ n;  k : ℤ
      --> ⊢ |Λ fun u => cheb k u * u ^ (n + 1)| ≤ ε * cheb k ρ * ρ ^ (n + 1)
      grw [h.succ_le, ih, ih]
      --> ⊢ (ε * cheb (k + 1) ρ * ρ ^ n + ε * cheb (k - 1) ρ * ρ ^ n) / 2 ≤ ε * cheb k ρ * ρ ^ (n + 1)
      linear_combination ε * ρ ^ n * (@cheb_one ρ * cheb k ρ - Wiener.cheb_mul 1 k ρ)
  have h2 := h.hasSum (f := f) (g := fun n u => u ^ n) (a := fun n => coef (fun t => f (ρ * t)) n / ρ ^ n)
    continuous_pow (fun n u hu => by grw [abs_pow, hu, one_pow])
    (hf.summable_coef.of_norm_bounded fun n => by
      --> n : ℕ  ⊢ ‖coef (fun t => f (ρ * t)) n / ρ ^ n‖ ≤ |coef (fun t => f (ρ * t)) n|
      simpa [abs_of_pos h0] using div_le_self (abs_nonneg _) (one_le_pow₀ hρ.le))
    fun u hu => by
      --> u : ℝ;  hu : |u| ≤ 1  ⊢ HasSum (fun n => coef (fun t => f (ρ * t)) n / ρ ^ n * u ^ n) (f u)
      simpa only [mul_div_cancel₀ _ h0.ne', div_pow, mul_comm_div] using
        hf.hasSum (t := u / ρ) (by rw [inside_iff, abs_div, abs_of_pos h0, div_lt_one h0]; /-> ⊢ |u| < ρ -/ exact hu.trans_lt hρ)
  --> h2 : HasSum (fun n => coef (fun t => f (ρ * t)) n / ρ ^ n * Λ fun u => u ^ n) (Λ f)
  refine (h2.norm_le_of_bounded (hf.summable_coef.hasSum.mul_left ε) fun n => ?_).trans
    (mul_le_mul_of_nonneg_left hf.tsum_coef_le (by simpa using (abs_nonneg _).trans (H 0)))
  --> n : ℕ  ⊢ ‖coef (fun t => f (ρ * t)) n / ρ ^ n * Λ fun u => u ^ n‖ ≤ ε * |coef (fun t => f (ρ * t)) n|
  have := h1 n 0
  --> this : |Λ fun u => cheb 0 u * u ^ n| ≤ ε * cheb 0 ρ * ρ ^ n
  simp only [cheb_zero, one_mul, mul_one] at this
  --> this : |Λ fun u => u ^ n| ≤ ε * ρ ^ n
  grw [norm_eq_abs, abs_mul, this, abs_div, abs_pow, abs_of_pos h0]
  --> ⊢ |coef (fun t => f (ρ * t)) n| / ρ ^ n * (ε * ρ ^ n) ≤ ε * |coef (fun t => f (ρ * t)) n|
  exact le_of_eq (by field_simp)

theorem abs_le' (h : IsMeas Λ) (hρ : 1 < ρ) (hε : 0 ≤ ε) (N : ℕ) (H : ∀ k < N, |Λ (cheb k)| ≤ ε)
    (H' : ∀ k ≥ N, |Λ (cheb k)| ≤ c) (hf : WLe (fun t => f (ρ * t)) B) : |Λ f| ≤ (ε + c / cheb N ρ) * B := by
  have h0 := cheb_pos N hρ.le
  --> h0 : 0 < cheb (↑N) ρ
  have hc := div_nonneg ((abs_nonneg _).trans (H' N le_rfl)) h0.le
  --> hc : 0 ≤ c / cheb (↑N) ρ
  refine h.abs_le hρ (fun k => ?_) hf
  --> k : ℕ  ⊢ |Λ (cheb ↑k)| ≤ (ε + c / cheb (↑N) ρ) * cheb (↑k) ρ
  obtain hk | hk := k.lt_or_ge N
  --> hk : k < N
  · grw [H k hk, ← one_le_cheb k hρ.le, ← hc]; /-> ⊢ ε ≤ (ε + 0) * 1 -/ simp
  --> hk : k ≥ N
  · grw [H' k hk, ← cheb_le_cheb (i := N) (k := k) hk hρ.le le_rfl, ← hε]; /-> ⊢ c ≤ (0 + c / cheb (↑N) ρ) * cheb (↑N) ρ -/ simp [h0.ne']

end IsMeas

theorem isMeas_cavg : IsMeas cavg := (IsMeas.interval continuous_cos fun _ _ => abs_cos_le_one _).div_const _

theorem isMeas_csum (M : ℕ) : IsMeas (csum M) := (IsMeas.sum fun _ _ => .eval (abs_cos_le_one _)).div_const _

theorem IsMeas.mul_cheb (h : IsMeas Λ) (i : ℤ) : IsMeas fun f => Λ fun u => cheb i u * f u :=
  ⟨fun hc h1 ha H => h.hasSum (fun n => (continuous_cheb i).mul (hc n))
    (fun n u hu => by grw [abs_mul, abs_cheb_le i hu, h1 n u hu, one_mul]) ha
    fun u hu => by simpa only [mul_left_comm] using (H u hu).mul_left (cheb i u)⟩

theorem IsMeas.cheb_mul_le (h : IsMeas Λ) (i k : ℤ) :
    |Λ fun u => cheb i u * cheb k u| ≤ (|Λ (cheb (k + i))| + |Λ (cheb (k - i))|) / 2 := by
  have := h.cheb_mul 0 i k
  --> this : (Λ fun u => cheb i u * cheb k u * u ^ 0) = ((Λ fun u => cheb (k + i) u * u ^ 0) + Λ fun u => cheb (k - i) u * u ^ 0) / 2
  simp only [pow_zero, mul_one] at this
  --> this : (Λ fun u => cheb i u * cheb k u) = ((Λ fun u => cheb (k + i) u) + Λ fun u => cheb (k - i) u) / 2
  grw [this, abs_div, abs_two, abs_add_le]

theorem cavg_cheb (k : ℤ) : cavg (cheb k) = if k = 0 then 1 else 0 := by
  split_ifs with h
  --> h : k = 0  ⊢ cavg (cheb k) = 1
  · simp [cavg, h]
  --> h : ¬k = 0  ⊢ cavg (cheb k) = 0
  · simp [cavg, cheb_cos, intervalIntegral.integral_comp_mul_left cos (Int.cast_ne_zero.2 h)]

theorem csum_cheb (M : ℕ) (k : ℤ) : |cavg (cheb k) - csum M (cheb k)| ≤ if k.natAbs < 2 * M then 0 else 1 := by
  obtain rfl | h := eq_or_ne k 0
  --> ⊢ |cavg (cheb 0) - csum M (cheb 0)| ≤ if Int.natAbs 0 < 2 * M then 0 else 1
  · obtain rfl | h := M.eq_zero_or_pos <;> simp [cavg_cheb, csum, ne_of_gt, *]
  --> h : k ≠ 0
  rw [cavg_cheb, if_neg h, zero_sub, abs_neg, csum]
  --> ⊢ |(∑ k_1 ∈ range M, cheb k (cnode M k_1)) / ↑M| ≤ if k.natAbs < 2 * M then 0 else 1
  split_ifs with H
  --> H : k.natAbs < 2 * M  ⊢ |(∑ k_1 ∈ range M, cheb k (cnode M k_1)) / ↑M| ≤ 0
  · simpa [Polynomial.Chebyshev.sumZeroes, or_comm, cheb, cnode] using
      Polynomial.Chebyshev.sumZeroes_T_of_not_dvd (n := M) fun e => h (Int.eq_zero_of_dvd_of_natAbs_lt_natAbs e H)
  --> H : ¬k.natAbs < 2 * M  ⊢ |(∑ k_1 ∈ range M, cheb k (cnode M k_1)) / ↑M| ≤ 1
  · grw [abs_div, abs_sum_le_sum_abs, sum_le_sum fun j _ => abs_cheb_le (u := cnode M j) k (abs_cos_le_one _)]
    --> ⊢ (∑ i ∈ range M, 1) / |↑M| ≤ 1
    simp [div_self_le_one]

theorem WLe.cavg_le (hf : WLe (fun t => f (ρ * t)) B) (hρ : 1 < ρ) (i : ℕ) :
    |cavg fun u => cheb i u * f u| ≤ (if i = 0 then 1 else 1 / 2) / cheb i ρ * B := by
  have H (k : ℕ) : |cavg fun u => cheb i u * cheb k u| ≤ if k = i then if i = 0 then 1 else 1 / 2 else 0 := by
    grw [isMeas_cavg.cheb_mul_le, cavg_cheb, cavg_cheb]
    --> ⊢ (|if ↑k + ↑i = 0 then 1 else 0| + |if ↑k - ↑i = 0 then 1 else 0|) / 2 ≤ …
    split_ifs <;> first | omega | norm_num
  refine ((isMeas_cavg.mul_cheb i).abs_le' hρ le_rfl i (fun k hk => (H k).trans (if_neg hk.ne).le)
    (fun k _ => (H k).trans ?_) hf).trans (by rw [zero_add])
  --> k : ℕ;  x✝ : k ≥ i  ⊢ (if k = i then if i = 0 then 1 else 1 / 2 else 0) ≤ if i = 0 then 1 else 1 / 2
  split_ifs <;> norm_num

/-- The Gauss-Chebyshev rule, against `cheb i`. -/
theorem WLe.csum_le (hf : WLe (fun t => f (ρ * t)) B) (hρ : 1 < ρ) (i M : ℕ) :
    |cavg (fun u => cheb i u * f u) - csum M fun u => cheb i u * f u| ≤ B / cheb (2 * M - i : ℕ) ρ := by
  have h := isMeas_cavg.sub (isMeas_csum M)
  --> h : IsMeas fun f => cavg f - csum M f
  refine ((h.mul_cheb i).abs_le' (c := 1) hρ le_rfl (2 * M - i) ?_ ?_ hf).trans (le_of_eq (by ring))
  --> ⊢ ∀ k < 2 * M - i, |(cavg fun u => cheb (↑i) u * cheb (↑k) u) - csum M fun u => cheb (↑i) u * cheb (↑k) u| ≤ 0
  all_goals
    intro k hk
    grw [h.cheb_mul_le, csum_cheb, csum_cheb]
    split_ifs <;> first | omega | norm_num

theorem integral_cheb (k : ℕ) : ∫ u in -1..1, cheb k u = if k % 2 = 0 then 2 / (1 - (k : ℝ) ^ 2) else 0 := by
  obtain rfl | h := eq_or_ne k 1
  --> ⊢ ∫ (u : ℝ) in -1..1, cheb (↑1) u = if 1 % 2 = 0 then 2 / (1 - ↑1 ^ 2) else 0
  · simp
  --> h : k ≠ 1
  have h0 : 1 - (k : ℝ) ^ 2 ≠ 0 := sub_ne_zero.2 (Ne.symm (by norm_cast; /-> ⊢ ¬k ^ 2 = 1 -/ simpa))
  have e := intervalIntegral.integral_comp_mul_deriv (a := π) (b := 0) (fun t _ => hasDerivAt_cos t) (by fun_prop)
    (continuous_cheb k)
  --> e : ∫ (x : ℝ) in π..0, (cheb ↑k ∘ cos) x * -sin x = ∫ (x : ℝ) in cos π..cos 0, cheb (↑k) x
  rw [cos_pi, cos_zero, intervalIntegral.integral_eq_sub_of_hasDerivAt
    (f := fun t => (cos (k * t) * cos t + k * (sin (k * t) * sin t)) / (1 - (k : ℝ) ^ 2))] at e
  --> e : (cos (↑k * 0) * cos 0 + ↑k * (sin (↑k * 0) * sin 0)) / (1 - ↑k ^ 2) - (cos (↑k * π) * cos π + ↑k * (sin (↑k * π) * sin π)) / (1 - ↑k ^ 2) = ∫ (x : ℝ) in -1..1, cheb (↑k) x
  · rw [← e]
    --> ⊢ (cos (↑k * 0) * cos 0 + ↑k * (sin (↑k * 0) * sin 0)) / (1 - ↑k ^ 2) - (cos (↑k * π) * cos π + ↑k * (sin (↑k * π) * sin π)) / (1 - ↑k ^ 2) = …
    obtain h | h := k.mod_two_eq_zero_or_one <;> simp [cos_nat_mul_pi, neg_one_pow_eq_pow_mod_two k, h]
    --> h : k % 2 = 0  ⊢ (1 - ↑k ^ 2)⁻¹ - -1 / (1 - ↑k ^ 2) = 2 / (1 - ↑k ^ 2)
    ring
  --> e : ∫ (x : ℝ) in π..0, (cheb ↑k ∘ cos) x * -sin x = ∫ (x : ℝ) in -1..1, cheb (↑k) x
  --> ⊢ ∀ x ∈ Set.uIcc π 0, HasDerivAt (fun t => (cos (↑k * t) * cos t + ↑k * (sin (↑k * t) * sin t)) / (1 - ↑k ^ 2)) ((cheb ↑k ∘ cos) x * -sin x) x
  · intro t _
    --> t : ℝ;  a✝ : t ∈ Set.uIcc π 0  ⊢ HasDerivAt … ((cheb ↑k ∘ cos) t * -sin t) t
    have h1 := hasDerivAt_const_mul (x := t) (k : ℝ)
    --> h1 : HasDerivAt (fun y => ↑k * y) (↑k) t
    refine (((h1.cos.mul (hasDerivAt_cos t)).add ((h1.sin.mul (hasDerivAt_sin t)).const_mul _)).div_const _).congr_deriv ?_
    --> ⊢ (-sin (↑k * t) * ↑k * cos t + cos (↑k * t) * -sin t + ↑k * (cos (↑k * t) * ↑k * sin t + sin (↑k * t) * cos t)) / (1 - ↑k ^ 2) = (cheb ↑k ∘ cos) t * -sin t
    rw [div_eq_iff h0, Function.comp, cheb_cos, Int.cast_natCast]; /-> ⊢ … + … = cos (↑k * t) * -sin t * (1 - ↑k ^ 2) -/ ring
  --> e : ∫ (x : ℝ) in π..0, (cheb ↑k ∘ cos) x * -sin x = ∫ (x : ℝ) in -1..1, cheb (↑k) x
  --> ⊢ IntervalIntegrable (fun x => (cheb ↑k ∘ cos) x * -sin x) volume π 0
  · exact Continuous.intervalIntegrable (by fun_prop) _ _

/-- A rule that is exact, up to `δ`, below the degree `2 M`. -/
structure IsGauss (M : ℕ) (x w : ℕ → ℝ) (δ : ℝ) : Prop where
  pos : 0 < M
  node : ∀ k < M, |x k| ≤ 1
  weight : ∀ k < M, 0 ≤ w k
  exact : ∀ j < 2 * M, |(∫ u in -1..1, cheb j u) - ∑ k ∈ range M, w k * cheb j (x k)| ≤ δ

theorem IsGauss.sum_le {x w : ℕ → ℝ} (h : IsGauss M x w ε) : ∑ k ∈ range M, w k ≤ 2 + ε := by
  have := (abs_le.1 (h.exact 0 (mul_pos two_pos h.pos))).1
  --> this : -ε ≤ (∫ (u : ℝ) in -1..1, cheb (↑0) u) - ∑ k ∈ range M, w k * cheb (↑0) (x k)
  norm_num at this; /-> this : ∑ x ∈ range M, w x ≤ 2 + ε -/ exact this

theorem IsGauss.abs_le {x w : ℕ → ℝ} (h : IsGauss M x w ε) (hε : ε ≤ 1 / 3) (hρ : 1 < ρ) (hf : WLe (fun t => f (ρ * t)) B) :
    |(∫ u in -1..1, f u) - ∑ k ∈ range M, w k * f (x k)| ≤ (ε + 3 / cheb (2 * M : ℕ) ρ) * B := by
  refine ((IsMeas.interval continuous_id fun t ht => ?_).sub
    (.sum fun k hk => (IsMeas.eval (h.node k (mem_range.1 hk))).const_mul (w k))).abs_le' hρ
    ((abs_nonneg _).trans (h.exact 0 (mul_pos two_pos h.pos))) (2 * M) h.exact (fun j hj => ?_) hf
  --> t : ℝ;  ht : t ∈ Set.uIoc (-1) 1  ⊢ |id t| ≤ 1
  · rw [Set.uIoc_of_le (by norm_num)] at ht; /-> ht : t ∈ Set.Ioc (-1) 1 -/ exact _root_.abs_le.2 ⟨ht.1.le, ht.2⟩
  --> j : ℕ;  hj : j ≥ 2 * M
  --> ⊢ |(∫ (t : ℝ) in -1..1, cheb (↑j) (id t)) - ∑ i ∈ range M, w i * cheb (↑j) (x i)| ≤ 3
  have h1 : |∑ k ∈ range M, w k * cheb j (x k)| ≤ 2 + ε := (norm_sum_le_of_le (E := ℝ) _ fun k hk => by
    --> k : ℕ;  hk : k ∈ range M  ⊢ ‖w k * cheb (↑j) (x k)‖ ≤ w k
    rw [mem_range] at hk
    --> hk : k < M
    grw [norm_eq_abs, abs_mul, abs_cheb_le _ (h.node k hk), mul_one, abs_of_nonneg (h.weight k hk)]).trans h.sum_le
  have h2 : (2 : ℝ) ^ 2 ≤ j ^ 2 := by have := h.pos; gcongr; norm_cast; /-> this : 0 < M  ⊢ 2 ≤ j -/ omega
  have h3 : |∫ u in -1..1, cheb j u| ≤ 2 / 3 := by
    rw [integral_cheb]; split_ifs
    --> h✝ : j % 2 = 0  ⊢ |2 / (1 - ↑j ^ 2)| ≤ 2 / 3
    · rw [abs_div, abs_two]; gcongr; /-> ⊢ 3 ≤ |1 - ↑j ^ 2| -/ linarith only [h2, neg_le_abs (1 - (j : ℝ) ^ 2)]
    --> h✝ : ¬j % 2 = 0  ⊢ |0| ≤ 2 / 3
    · norm_num
  exact (abs_sub _ _).trans ((add_le_add h3 h1).trans (by linarith only [hε]))

end L.Wiener
end
end

section -- L.Chain.Line
/-! # The tensor of a line `y = const`, and how it crosses a chain. -/

set_option autoImplicit false
set_option maxHeartbeats 100000

noncomputable section
namespace L.Chain
open Wiener Finset

/-- The moments that a left end presents to the flight `a` of the track `trk w y x`. -/
abbrev Mom := (w : Word) → (a : ℕ) → (y x : ℝ) → ℕ → ℝ

def cmom : Mom := fun w a y x => (past w y x (a + 2)).mom (sc w y x a (w.length + 1)).t

def zf (S : Sur) (y x : ℝ) (m : ℕ) : ℝ :=
  ∑ j ∈ range ord, ∑ i ∈ range ord, S.Z i j m * cheb i ((y - S.row.c) / S.row.h) * ((x - S.col.c) / S.col.R) ^ j

def smom (S : Sur) : Mom := fun w a y x m => ∑ k ∈ range ord, zf S y (trk w y x (S.len + 1)) k *
  (sc w y x 0 (a + 2)).mom (sc w y x 0 (S.len + 1)).t (sc w y x a (w.length + 1)).t k m

def Sc.out (B : Sc) (f : ℕ → ℝ) (s : ℝ) (n : ℕ) : ℝ := B.m * aff (B.s - s) B.q f n

namespace Node
variable (N : Node) (w : Word) (μ : Mom)

@[simps] def sur (Z : ℕ → ℕ → ℕ → ℝ) : Sur := ⟨N.core.length, N.l.toPin, N.r.toPin, Z⟩

def wts (y : ℝ) (m : ℕ) (t : ℝ) : ℝ := N.l.k ^ m * μ w (N.off w) y (N.r.pt t) m

def line (y : ℝ) : Ten := curve (N.row w y) (N.wts w μ y)

abbrev flat (Z : ℕ → ℕ → ℕ → ℝ) : ℝ → Ten := N.line N.core (smom (N.sur Z))

abbrev Good (θ : ℝ) (B : ℕ → ℝ) (y : ℝ) : Prop := IsCurve (N.row w y) (N.wts w μ y) θ B

def far (y : ℝ) (o : ℝ → ℝ → ℕ → ℝ) (m : ℕ) (t : ℝ) : ℝ := bb (trk w y (N.r.pt t) w.length) *
  o (N.r.pt t) (sc w y (N.r.pt t) (N.off w) (w.length + 1)).s m / N.r.k ^ m

/-- `Λ` pairs a future with the line `y` of `w`. -/
structure Sees (y : ℝ) (o : ℝ → ℝ → ℕ → ℝ) (Λ : Ten → ℝ) : Prop where
  map : WMap (N.row w y)
  le : ∃ γ, ∀ m, WLe (N.far w y o m) γ
  eq : ∀ {F}, TFin F → Λ F = tr F (N.row w y) (N.far w y o)

end Node

variable {N M N' : Node} {w A A' : Word} {γ γ' β β' y x t s θ : ℝ} {p n : ℕ} {B f : ℕ → ℝ} {μ : Mom} {S : Sur}
  {Z : ℕ → ℕ → ℕ → ℝ} {o : ℝ → ℝ → ℕ → ℝ} {Λ : Ten → ℝ} {ω ω' : ℕ → ℝ → ℝ}

theorem trk_mid (hw : Shape p (A ++ w)) :
    trk w (trk (A ++ w) y x A.length) x (A'.length + 1) = trk (A ++ w) y x ((A ++ A').length + 1) := by
  rw [hw.trk_append_right, List.length_append]; /-> ⊢ trk (A ++ w) y x (List.length A + (List.length A' + 1)) = trk (A ++ w) y x (List.length A + List.length A' + 1) -/ rfl

theorem sc_mid (hw : Shape p (A ++ w)) :
    sc w (trk (A ++ w) y x A.length) x 0 (A'.length + 1) = sc (A ++ w) y x A.length ((A ++ A').length + 1) := by
  rw [sc_suffix hw _ _, List.length_append]; /-> ⊢ sc (A ++ w) y x (List.length A + 0) (List.length A + (List.length A' + 1)) = sc (A ++ w) y x (List.length A) (List.length A + List.length A' + 1) -/ rfl

theorem Node.OK.fixed_iff (h : M.OK) (hw : Shape p (A ++ w)) (hp : M.core <+: w) :
    M.row (A ++ M.core) y (M.col w (M.l.pt t) x) = t ↔ t = M.l.nm (trk (A ++ w) y x A.length) := by
  have hq := (List.prefix_append_right_inj A).2 hp
  --> hq : A ++ M.core <+: A ++ w
  rw [row, col, h.r.pt_nm, off_append]
  --> ⊢ M.l.nm (trk (A ++ M.core) y (trk w (M.l.pt t) x (List.length M.core + 1)) (List.length A)) = t ↔ …
  refine ⟨fun e => ?_, fun e => by rw [e, h.l.pt_nm, trk_mid hw, trk_prefix hw hq (by simp; /-> e : t = M.l.nm (trk (A ++ w) y x (List.length A))  ⊢ List.length A ≤ List.length A + List.length M.core + 1 -/ omega)]⟩
  --> e : M.l.nm (trk (A ++ M.core) y (trk w (M.l.pt t) x (List.length M.core + 1)) (List.length A)) = t
  --> ⊢ t = M.l.nm (trk (A ++ w) y x (List.length A))
  have := hw.trk_glue (a := A.length) (y := y) (x := x) (y' := M.l.pt t) (x' := trk w (M.l.pt t) x (M.core.length + 1))
    (by simp) hq.length_le
  --> this : trk (List.take (A ++ M.core).length (A ++ w)) y (trk w (M.l.pt t) x (List.length M.core + 1)) (List.length A) = M.l.pt t ∧ trk (List.drop (List.length A) (A ++ w)) (M.l.pt t) x ((A ++ M.core).length + 1 - List.length A) = trk w (M.l.pt t) x (List.length M.core + 1) ↔ trk (A ++ w) y x (List.length A) = M.l.pt t ∧ trk (A ++ w) y x ((A ++ M.core).length + 1) = trk w (M.l.pt t) x (List.length M.core + 1)
  rw [← List.prefix_iff_eq_take.1 hq] at this
  --> this : trk (A ++ M.core) y … (List.length A) = M.l.pt t ∧ … ↔ …
  rw [(this.1 ⟨(h.l.pt_nm _).symm.trans (congrArg _ e), by simp [add_assoc]⟩).1, h.l.nm_pt]

theorem Node.OK.tr_line (h : M.OK) (hw : Shape p (A ++ w)) (hp : M.core <+: w) (hc : IsCurve (M.row (A ++ M.core) y) ω' θ B)
    (hV : WMap fun t => M.col w (M.l.pt t) x) (hω : ∀ m, WLe (ω m) γ) (q : ℕ)
    (H : p ≤ 1 ∧ (A.length + p) % 2 = 1 ∧ w.length % 2 = q := by omega) :
    letI v := trk (A ++ w) y x
    letI t := (sc (A ++ w) y x A.length ((A ++ M.core).length + 1)).t
    Inside (M.l.nm (v A.length)) ∧ tr (curve (M.row (A ++ M.core) y) ω') (fun t => M.col w (M.l.pt t) x) ω =
      (∑' m, ω m (M.l.nm (v A.length)) * ω' m (M.r.nm (v ((A ++ M.core).length + 1)))) /
        (1 - kap (own p (A ++ w) y x (A.length + 2)) t * (own q w.reverse x (v A.length) (w.length + 1) - t)) := by
  obtain ⟨t, ht, e⟩ := (hc.row.comp hV).exists_fixed hc.lt
  --> t : ℝ;  ht : Inside t;  e : M.row (A ++ M.core) y (M.col w (M.l.pt t) x) = t
  obtain rfl := (h.fixed_iff hw hp).1 e
  --> ht : Inside (M.l.nm (trk (A ++ w) y x (List.length A)))
  --> e : M.row (A ++ M.core) y (M.col w (M.l.pt (M.l.nm (trk (A ++ w) y x (List.length A)))) x) = M.l.nm (trk (A ++ w) y x (List.length A))
  refine ⟨ht, (hc.tr_eq hV hω ht e).trans (congrArg₂ _ (by simp only [col, h.l.pt_nm, trk_mid hw])
    (congrArg _ (HasDerivAt.deriv ?_)))⟩
  --> ⊢ HasDerivAt (fun t => M.row (A ++ M.core) y (M.col w (M.l.pt t) x)) (… * …) (M.l.nm (trk (A ++ w) y x (List.length A)))
  have hq := (List.prefix_append_right_inj A).2 hp
  --> hq : A ++ M.core <+: A ++ w
  have l := h.core.odd; have l1 := w.length_reverse; have l2 := @List.length_append _ A M.core
  --> l : List.length M.core % 2 = 1;  l1 : (List.reverse w).length = List.length w
  --> l2 : (A ++ M.core).length = List.length A + List.length M.core
  obtain ⟨a, ha⟩ := Nat.exists_eq_add_of_le' hp.length_le
  --> a : ℕ;  ha : List.length w = a + List.length M.core
  have h1 := (shape_append.1 hw).2
  --> h1 : Shape (p + List.length A) w
  have h2 := h1.reverse.cast q
  --> h2 : Shape q (List.reverse w)
  have d1 := (hasDerivAt_row h2 x (trk (A ++ w) y x A.length) a).comp_of_eq _
    ((hasDerivAt_const_mul M.l.R).const_add M.l.c) (h.l.pt_nm _).symm
  --> d1 : HasDerivAt ((fun x_1 => trk (List.reverse w) x x_1 a) ∘ fun x => M.l.c + M.l.R * x) (kap (own q (List.reverse w) x (trk (A ++ w) y x (List.length A)) (a + 2)) (sc (List.reverse w) x (trk (A ++ w) y x (List.length A)) a ((List.reverse w).length + 1)).t * (sc (List.reverse w) x (trk (A ++ w) y x (List.length A)) a ((List.reverse w).length + 1)).m' * M.l.R) (M.l.nm (trk (A ++ w) y x (List.length A)))
  have d2 := (hasDerivAt_row (List.prefix_iff_eq_take.1 hq ▸ hw.take _) y _ A.length).comp _ d1
  simp only [Function.comp_def, ← Side.pt.eq_1, h.l.pt_nm, h1.trk_reverse (i := a) (j := M.core.length + 1) (by omega),
    trk_mid hw, own_prefix hw hq (A.length + 2), sc_prefix hw hq A.length ((A ++ M.core).length + 1)] at d2
  simp only [row, col, h.r.pt_nm, off_append]
  --> ⊢ HasDerivAt (fun t => M.l.nm (trk (A ++ M.core) y (trk w (M.l.pt t) x (List.length M.core + 1)) (List.length A))) … …
  refine ((d2.sub_const _).div_const _).congr_deriv ((div_eq_iff h.l.R.ne').2 ?_)
  rw [own_push h2 a (w.length + 1), l1, sc_reverse h1 _ _ 0 (M.core.length + 1), sc_mid hw]
  simp only [Sc.sl, Sc.q, Sc.rev]; ring

theorem den_kap (hs : |s| ≤ 1 / 2) (ht : |t| ≤ 1 / 2) (h : |x| ≤ 1 / 2) : (1 - kap s t * (x - t)) * y / (1 - kap s t * (x - t)) = y :=
  mul_div_cancel_left₀ _ (den_ne_of_lt (abs_kap_lt hs ht h))

theorem Link.sees (h : Link M w N' γ γ') (hw : Shape p (A ++ w)) (H : p ≤ 1 ∧ (A.length + p) % 2 = 1)
    (hc : M.Good (A ++ M.core) μ θ B y) (e : ∀ x s n,
      letI t := (sc (A ++ w) y x A.length ((A ++ M.core).length + 1)).t
      letI K := sc (A ++ w) y x A.length ((A ++ w).length + 1)
      K.OK → |t| ≤ 1 / 2 → HasSum (fun m => μ (A ++ M.core) A.length y (trk (A ++ w) y x ((A ++ M.core).length + 1)) m *
        K.ker t s m n) ((1 - kap (own p (A ++ w) y x (A.length + 2)) t * (K.t - t)) * o x s n)) :
    N'.Sees (A ++ w) y o ((ker M w N').bil (M.line (A ++ M.core) μ y)) := by
  have l := h.len; have l1 := @List.length_append _ A w; have l2 := @List.length_append _ A M.core
  --> l : List.length w % 2 = 1 ∧ List.length M.core % 2 = 1 ∧ List.length N'.core % 2 = 1 ∧ List.length M.core ≤ List.length w ∧ N'.off w + List.length N'.core = List.length w
  --> l1 : (A ++ w).length = List.length A + List.length w
  --> l2 : (A ++ M.core).length = List.length A + List.length M.core
  obtain ⟨V, hV, e1, e2⟩ := h.fin.cross hc
  --> V : ℝ → ℝ;  hV : WMap V
  --> e1 : ∀ (t s : ℝ), Inside t → Inside s → M.row (A ++ M.core) y ((ker M w N').u t s) = t → V s = (ker M w N').v t s
  --> e2 : ∀ (A_1 : Ten), TFin A_1 → (ker M w N').bil (curve (M.row (A ++ M.core) y) (M.wts (A ++ M.core) μ y)) A_1 = tr A_1 V ((ker M w N').out (curve (M.row (A ++ M.core) y) (M.wts (A ++ M.core) μ y)))
  have K {s} (hs : Inside s) n := h.ok.tr_line (x := N'.r.pt s) hw h.pre hc (h.fin.u.comp (wmap_slice hs))
    (fun m => (h.fin.w m n).comp (wmap_slice hs)) 1
  have k1 s (hs : Inside s) : N'.row (A ++ w) y s = V s := by
    rw [e1 _ s (K hs 0).1 hs ((h.ok.fixed_iff hw h.pre).2 rfl)]
    --> ⊢ N'.row (A ++ w) y s = (ker M w N').v (M.l.nm (trk (A ++ w) y (N'.r.pt s) (List.length A))) s
    simp only [ker, Node.row, h.ok.l.pt_nm, hw.trk_append_right, N'.off_add h.suf]
  have k2 n s (hs : Inside s) : N'.far (A ++ w) y o n s = (ker M w N').out (M.line (A ++ M.core) μ y) n s := by
    have h1 := sc_ok hw y (N'.r.pt s) A.length ((A ++ w).length + 1)
    --> h1 : (sc (A ++ w) y (N'.r.pt s) (List.length A) (List.length (A ++ w) + 1)).OK
    have h2 := (sc_ok hw y (N'.r.pt s) A.length ((A ++ M.core).length + 1)).t
    --> h2 : |(sc (A ++ w) y (N'.r.pt s) (List.length A) (List.length (A ++ M.core) + 1)).t| ≤ 1 / 2
    refine .trans ?_ (K hs n).2.symm
    rw [own.eq_1 1, if_neg one_ne_zero, sc_reverse h.core.1 _ _ 0 (w.length + 1), sc_mid hw]
    refine (den_kap (own_le hw y _ _) h2 h1.t).symm.trans (congrArg (· / _) (sum_cast ((e _
      (sc (A ++ w) y (N'.r.pt s) (N'.off (A ++ w)) ((A ++ w).length + 1)).s n h1 h2).mul_left
      (bb (trk (A ++ w) y (N'.r.pt s) (A ++ w).length) / N'.r.k ^ n)) (fun m => ?_) (by rw [Node.far]; ring)).tsum_eq.symm)
    --> m : ℕ  ⊢ (long)
    simp only [ker, kern, Node.wts, h.ok.l.pt_nm, h.ok.r.pt_nm, sc_mid hw, M.off_append]
    rw [sc_suffix hw _ _, N'.off_add h.suf, hw.trk_append_right, ← add_assoc, ← l1]
    field [h.ok.l.k.ne']
  exact ⟨(hV.wle.congr k1).wmap' fun s hs => k1 s hs ▸ hV.inside hs, ⟨_, fun n => (h.fin.out hc.fin.choose_spec n).congr (k2 n)⟩,
    fun hF => (e2 _ hF).trans (tsum_congr fun a => coef_congr (fun s hs => by rw [k1 s hs, k2 _ s hs]; rfl) _)⟩

theorem Link.sees_closed (h : Link M w N' γ γ') (hw : Shape 0 (A ++ w)) (H : A.length % 2 = 1)
    (hc : M.Good (A ++ M.core) cmom θ B y) : N'.Sees (A ++ w) y (fun x => (past (A ++ w) y x ((A ++ w).length + 1)).out)
      ((ker M w N').bil (M.line (A ++ M.core) cmom y)) := h.sees hw (by omega) hc fun x s n hK ht => by
  have l := h.len; have l1 := @List.length_append _ A w; have l2 := @List.length_append _ A M.core
  --> l : List.length w % 2 = 1 ∧ List.length M.core % 2 = 1 ∧ List.length N'.core % 2 = 1 ∧ List.length M.core ≤ List.length w ∧ N'.off w + List.length N'.core = List.length w
  --> l1 : (A ++ w).length = List.length A + List.length w
  --> l2 : (A ++ M.core).length = List.length A + List.length M.core  ⊢ (long)
  have hq := (List.prefix_append_right_inj A).2 h.pre
  --> hq : A ++ M.core <+: A ++ w  ⊢ (long)
  rw [cmom, past_prefix hw hq _, sc_prefix hw hq _ _, past_push hw A.length ((A ++ w).length + 1)]
  exact (past_ok hw y x _).hasSum_ker hK ht s n

theorem mom_eq (hw : Shape p w) : S.mom w y x = fun n => ∑ k ∈ range ord,
    zf S y (trk w y x (S.len + 1)) k * bin k n ((sc w y x 0 (w.length + 1)).t - (sc w y x 0 (S.len + 1)).t) := by
  ext; /-> ⊢ S.mom w y x x✝ = ∑ k ∈ range ord, zf S y (trk w y x (S.len + 1)) k * bin k x✝ … -/ simp only [Sur.mom, zf, sum_mul, sc_eq, hw.seg_take, List.take_length, hw.trk_last, bin, cheb]

theorem Link.sees_sur (h0 : Link N (A ++ M.core) M β β') (h : Link M w N' γ γ') (hc : M.Good (A ++ M.core) (smom (N.sur Z)) θ B y) :
    N'.Sees (A ++ w) y (fun x => (sc (A ++ w) y x 0 ((A ++ w).length + 1)).out ((N.sur Z).mom (A ++ w) y x))
      ((ker M w N').bil (M.line (A ++ M.core) (smom (N.sur Z)) y)) := by
  have l := h.len; have l0 := h0.len; have l1 := @List.length_append _ A w; have l2 := @List.length_append _ A M.core
  --> l : List.length w % 2 = 1 ∧ List.length M.core % 2 = 1 ∧ List.length N'.core % 2 = 1 ∧ List.length M.core ≤ List.length w ∧ N'.off w + List.length N'.core = List.length w
  --> l0 : List.length (A ++ M.core) % 2 = 1 ∧ List.length N.core % 2 = 1 ∧ List.length M.core % 2 = 1 ∧ List.length N.core ≤ List.length (A ++ M.core) ∧ M.off (A ++ M.core) + List.length M.core = List.length (A ++ M.core)
  --> l1 : (A ++ w).length = List.length A + List.length w
  --> l2 : (A ++ M.core).length = List.length A + List.length M.core
  have hq := (List.prefix_append_right_inj A).2 h.pre
  --> hq : A ++ M.core <+: A ++ w
  have hw := (h0.isCore h).1
  --> hw : Shape 1 (A ++ w)
  refine h.sees hw (by omega) hc fun x s n hK ht => ?_
  --> x s : ℝ;  n : ℕ;  hK : (sc (A ++ w) y x (List.length A) (List.length (A ++ w) + 1)).OK
  --> ht : |(sc (A ++ w) y x (List.length A) (List.length (A ++ M.core) + 1)).t| ≤ 1 / 2  ⊢ (long)
  unfold smom
  rw [mom_eq hw, N.sur_len, trk_prefix hw hq, sc_prefix hw hq _ _, sc_prefix hw hq _ _, sc_prefix hw hq _ _]
  simp only [sum_mul, mul_assoc]
  refine sum_cast (hasSum_sum fun k _ => ((sc_ok hw y x 0 _).hasSum_ker hK ht _ s k n).mul_left _) (fun _ => rfl) ?_
  simp only [← sc_glue hw 0 A.length ((A ++ w).length + 1), Sc.out, Sc.ker, mob, aff, mul_sum, sum_mul, own, one_ne_zero, if_false]
  exact sum_comm.trans (sum_congr rfl fun _ _ => sum_congr rfl fun _ _ => by ring)

theorem wle_zf {X : ℝ × ℝ → ℝ} (h : N.OK) (hy : |y - N.l.c| ≤ N.l.h) (hX : WBall X N.r.c N.r.R) (m : ℕ) :
    WLe (fun z => zf (N.sur Z) y (X z) m) (∑ j ∈ range ord, ∑ i ∈ range ord, |Z i j m|) :=
  .sum fun j _ => .sum fun i _ => ((((WLe.const _).mono (abs_cheb_le _ (by
    --> ⊢ |(y - (N.sur Z).row.c) / (N.sur Z).row.h| ≤ 1
    rwa [N.sur_row, abs_div, abs_of_pos h.l.h, div_le_one h.l.h]))).const_mul _).mul
      ((hX.dist.div_const h.r.R.le).pow j)).mono (by simp [h.r.R.ne'])

theorem Link.wle_s {Y X : ℝ × ℝ → ℝ} (h : Link N w M γ γ') (hY : WBall Y N.l.c N.l.R) (hX : WBall X M.r.c M.r.R) :
    WLe (fun z => (sc w (Y z) (X z) 0 (M.off w + 2)).s) M.l.τ := (h.2.bound (h.ok.l.fam hX hY)).1.congr fun z _ => by
  --> ⊢ (sc w (Y z) (X z) 0 (M.off w + 2)).s = tsl (List.reverse w) (X z) (Y z) 0 (List.length M.rev.core - 1)
  have l := h.len
  --> l : List.length w % 2 = 1 ∧ List.length N.core % 2 = 1 ∧ List.length M.core % 2 = 1 ∧ List.length N.core ≤ List.length w ∧ M.off w + List.length M.core = List.length w
  rw [tsl_zero, M.rev_core, List.length_reverse, List.length_reverse, sc_reverse h.core.1 _ _ 0 (M.off w + 2)]; /-> ⊢ (sc w (Y z) (X z) 0 (M.off w + 2)).s = (sc w (Y z) (X z) 0 (M.off w + 2)).rev.t -/ rfl

theorem Link.good (h : Link N w M γ γ') (Z) : ∃ θ B, ∀ y, |y - N.l.c| ≤ N.l.h → M.Good w (smom (N.sur Z)) θ B y := by
  obtain ⟨θ, hθ, H⟩ := h.shrinks h.ok.l.lt
  --> θ : ℝ;  hθ : θ < 1;  H : ∀ (y : ℝ), |y - N.l.c| ≤ N.l.h → WLe (M.row w y) θ
  obtain ⟨_, t, -, -, h1, h2⟩ := h.ok'.bound
  --> t : ℝ;  h1 : M.l.τ * (M.l.k + t) < 1
  --> h2 : ∀ {Y X T : ℝ × ℝ → ℝ}, Fam M.l M.r Y X T → WLe (fun z => (scw M.core (Y z) (X z)).t) t ∧ WLe (fun z => (scw M.core (Y z) (X z)).q / (1 - T z * (scw M.core (Y z) (X z)).s)) (w✝ ^ 2)
  have ⟨_, _, hτ, _, hk⟩ := h.ok'.l
  --> h✝ : 0 < M.l.h;  lt✝ : M.l.h < M.l.R;  hτ : 0 ≤ M.l.τ;  τ1✝ : M.l.τ ≤ 1;  hk : 0 < M.l.k
  have h3 : M.l.τ * t < 1 := by linarith only [h1, mul_nonneg hτ hk.le]
  obtain ⟨σ, h0, h4⟩ := exists_pos_mul_lt (a := 1 - M.l.k * kap M.l.τ t) (by
    --> ⊢ 0 < 1 - M.l.k * kap M.l.τ t
    rw [sub_pos, kap, ← mul_div_assoc, div_lt_one (sub_pos.2 h3)]; linarith only [h1]) M.l.k
  --> σ : ℝ;  h0 : 0 < σ;  h4 : M.l.k * σ < 1 - M.l.k * kap M.l.τ t
  have h5 : 0 ≤ kap M.l.τ t := div_nonneg hτ (sub_pos.2 h3).le
  refine ⟨θ, _, fun y hy => ⟨hθ, (summable_choose_mul_geometric_of_norm_lt_one 1 (r := M.l.k * (σ + kap M.l.τ t)) (by
    --> y : ℝ;  hy : |y - N.l.c| ≤ N.l.h  ⊢ ‖M.l.k * (σ + kap M.l.τ t)‖ < 1
    rw [Real.norm_of_nonneg (by positivity)]; linarith only [h4])).mul_left
    (∑ k ∈ range ord, (∑ j ∈ range ord, ∑ i ∈ range ord, |Z i j k|) * γ * (σ⁻¹ + N.l.k) ^ k), H y hy, fun m => ?_⟩⟩
  --> y : ℝ;  hy : |y - N.l.c| ≤ N.l.h;  m : ℕ
  --> ⊢ WLe (M.wts w (smom (N.sur Z)) y m) ((∑ k ∈ range ord, (∑ j ∈ range ord, ∑ i ∈ range ord, |Z i j k|) * γ * (σ⁻¹ + N.l.k) ^ k) * (↑((m + 1).choose 1) * (M.l.k * (σ + kap M.l.τ t)) ^ m))
  have hY : WBall (fun _ : ℝ × ℝ => y) N.l.c N.l.R := (WBall.const y).move (by linarith only [hy, h.ok.l.lt])
  --> hY : WBall (fun x => y) N.l.c N.l.R
  have hX := h.ok'.r.ball (.fst (Y := ℝ))
  --> hX : WBall (fun z => M.r.pt z.1) M.r.c M.r.R
  obtain ⟨σ', h6, -, a1⟩ := h.wle_t hY hX
  --> σ' : ℝ;  h6 : N.Rate σ'
  --> a1 : WLe (fun z => (sc w y (M.r.pt z.1) 0 (List.length w + 1)).t - (sc w y (M.r.pt z.1) 0 (List.length N.core + 1)).t) (N.l.k * (1 - σ'))
  obtain ⟨-, a2, a3⟩ := h.bound (h.ok'.r.fam hY hX)
  --> a2 : WLe (fun z => (lead w y (M.r.pt z.1) 0 (M.off w)).2) 1
  --> a3 : WLe (fun z => (lead w y (M.r.pt z.1) 0 (M.off w)).1 * (lead w y (M.r.pt z.1) 0 (M.off w)).2) γ
  have a4 k := (wle_mob (a1.mono (mul_le_of_le_one_right h.ok.l.k.le (sub_le_self _ h6.1.le))) (wle_kap (h.wle_s hY hX) (h2 (h.ok'.r.fam (h.ball_row hY hX) hX)).1 h3)
    (a2.mono (inv_mul_cancel₀ h0.ne').ge) a3 k m).mono
    (mul_le_mul_of_nonneg_left (sum_bin_bin_le h.ok.l.k.le h5 (by positivity) h0.le) a3.nonneg)
  --> a4 : ∀ (k : ℕ), WLe (fun x => (lead w y (M.r.pt x.1) 0 (M.off w)).1 * mob ((sc w y (M.r.pt x.1) 0 (List.length w + 1)).t - (sc w y (M.r.pt x.1) 0 (List.length N.core + 1)).t) (kap (sc w y (M.r.pt x.1) 0 (M.off w + 2)).s (scw M.core (trk w y (M.r.pt x.1) (M.off w)) (M.r.pt x.1)).t) (lead w y (M.r.pt x.1) 0 (M.off w)).2 k m) (γ * ((σ⁻¹ + N.l.k) ^ k * (σ + kap M.l.τ t) ^ m))
  refine (((WLe.const' (pow_pos hk m).le).mul (.sum (s := range ord) fun k _ => (wle_zf (Z := Z) h.ok hy (h.ball' hY hX) k).mul
    ((WLe.const' m.cast_add_one_pos.le).mul (a4 k)))).comp (wmap_slice inside_zero)).cast (fun t _ => ?_) ?_
  --> h1 : M.l.τ * (M.l.k + t✝) < 1;  h2 : ∀ {Y X T : ℝ × ℝ → ℝ}, Fam M.l M.r Y X T → WLe … t✝ ∧ …
  --> h3 : M.l.τ * t✝ < 1;  h4 : M.l.k * σ < 1 - M.l.k * kap M.l.τ t✝;  h5 : 0 ≤ kap M.l.τ t✝
  --> a4 : ∀ (k : ℕ), WLe … (γ * ((σ⁻¹ + N.l.k) ^ k * (σ + kap M.l.τ t✝) ^ m));  x✝ : Inside t  ⊢ (long)
  · have l := h.len
    --> l : List.length w % 2 = 1 ∧ List.length N.core % 2 = 1 ∧ List.length M.core % 2 = 1 ∧ List.length N.core ≤ List.length w ∧ M.off w + List.length M.core = List.length w
    --> ⊢ (long)
    simp only [sc_glue h.core.1 0 (M.off w) (w.length + 1), ← h.sc_suf, lead, tsl_zero]; rfl
  --> ⊢ M.l.k ^ m * ∑ i ∈ range ord, (∑ j ∈ range ord, ∑ i_1 ∈ range ord, |Z i_1 j i|) * ((↑m + 1) * (γ * ((σ⁻¹ + N.l.k) ^ i * (σ + kap M.l.τ t) ^ m))) ≤ … * …
  · rw [mul_sum, sum_mul, Nat.choose_one_right, Nat.cast_succ, mul_pow]
    --> ⊢ ∑ i ∈ range ord, M.l.k ^ m * (… * …) ≤ ∑ i ∈ range ord, (∑ j ∈ range ord, ∑ i_1 ∈ range ord, |Z i_1 j i|) * γ * (σ⁻¹ + N.l.k) ^ i * ((↑m + 1) * (M.l.k ^ m * (σ + kap M.l.τ t) ^ m))
    exact (sum_congr rfl fun _ _ => by ring).le

theorem Node.OK.smom_self (h : N.OK) (m : ℕ) : smom (N.sur Z) N.core 0 y x m = if m < ord then zf (N.sur Z) y x m else 0 := by
  have ⟨hw, _⟩ := h.core
  --> hw : Shape 1 N.core;  odd✝ : List.length N.core % 2 = 1
  have e k n : bin k n 0 = if k = n then 1 else 0 := by
    obtain h | h | h := lt_trichotomy k n
    --> h : k < n
    exacts [(bin_of_lt h).trans (if_neg h.ne).symm, by simp [bin, h], by simp [bin, h.ne', Nat.sub_eq_zero_iff_le, h]]
  simp [smom, sc_single hw 0, hw.trk_last, Sc.mom, Sc.sl, Sc.q, kap, mob, aff, e, m.cast_add_one_ne_zero]

theorem Node.OK.flat_eq (h : N.OK) : N.flat Z y = fun a t => N.l.k ^ a.1 *
    (if a.1 < ord then zf (N.sur Z) y (N.r.pt t) a.1 else 0) * N.l.nm y ^ a.2 := by
  ext; /-> x✝¹ : ℕ × ℕ  ⊢ N.flat Z y x✝¹ x✝ = (N.l.k ^ x✝¹.1 * if x✝¹.1 < ord then zf (N.sur Z) y (N.r.pt x✝) x✝¹.1 else 0) * N.l.nm y ^ x✝¹.2 -/ rw [flat, line, curve, wts, row, off_self, h.smom_self, h.core.1.trk_zero]

theorem Node.OK.row_self (h : N.OK) : N.row N.core y t = N.l.nm y := by rw [row, off_self, h.core.1.trk_zero]

theorem Node.Sees.flat (H : N.Sees w y o Λ) (h : N.OK) (hx : |x - N.r.c| ≤ N.r.h) : Λ (N.rev.flat Z x) = ∑ m ∈ range ord,
    bb (trk w y x w.length) * o x (sc w y x (N.off w) (w.length + 1)).s m * zf (N.rev.sur Z) x (trk w y x (N.off w)) m := by
  obtain ⟨θ, B, hc⟩ := h.rev.link.good Z
  --> θ : ℝ;  B : ℕ → ℝ
  --> hc : ∀ (y : ℝ), |y - N.rev.l.c| ≤ N.rev.l.h → N.rev.Good N.rev.core (smom (N.rev.sur Z)) θ B y
  have e t : N.rev.row N.rev.core x t = N.r.nm x := h.rev.row_self
  refine ((H.eq (hc x hx).fin).trans ((hc x hx).tr_eq H.map H.le.choose_spec (h.r.inside.2 (hx.trans_lt h.r.lt)) (e _))).trans ?_
  --> ⊢ (∑' (m : ℕ), N.far w y o m (N.r.nm x) * N.rev.wts N.rev.core (smom (N.rev.sur Z)) x m (N.row w y (N.r.nm x))) / (1 - deriv (fun t => N.rev.row N.rev.core x (N.row w y t)) (N.r.nm x)) = …
  simp only [e, deriv_const, sub_zero, div_one, wts, off_self, h.rev.smom_self]
  --> ⊢ ∑' (m : ℕ), N.far w y o m (N.r.nm x) * (N.rev.l.k ^ m * if m < ord then zf (N.rev.sur Z) x (N.rev.r.pt (N.row w y (N.r.nm x))) m else 0) = …
  refine (tsum_eq_sum fun m hm => by rw [if_neg (mt mem_range.2 hm), mul_zero, mul_zero]).trans (sum_congr rfl fun m hm => ?_)
  --> m : ℕ;  hm : m ∈ range ord
  --> ⊢ N.far w y o m (N.r.nm x) * (N.rev.l.k ^ m * if m < ord then zf (N.rev.sur Z) x (N.rev.r.pt (N.row w y (N.r.nm x))) m else 0) = bb (trk w y x (List.length w)) * o x (sc w y x (N.off w) (List.length w + 1)).s m * zf (N.rev.sur Z) x (trk w y x (N.off w)) m
  rw [if_pos (mem_range.1 hm), far, row, rev_l, rev_r, h.l.pt_nm, h.r.pt_nm, ← mul_assoc, div_mul_cancel₀ _ (pow_pos h.r.k m).ne']

theorem pairing_eq (hw : IsCore w) (h : N.core.length ≤ w.length) : pairing w y x f ((N.rev.sur Z).mom w.reverse x y) =
    ∑ m ∈ range ord, bb (trk w y x w.length) * (sc w y x 0 (w.length + 1)).out f (sc w y x (N.off w) (w.length + 1)).s m *
      zf (N.rev.sur Z) x (trk w y x (N.off w)) m := by
  have : N.off w + (N.rev.sur Z).len = w.length := by simp [Node.off, h]
  rw [mom_eq hw.1.reverse, w.length_reverse, hw.1.trk_reverse (j := N.off w) (by omega), sc_reverse hw.1 _ _ 0 (w.length + 1),
    sc_reverse hw.1 _ _ (N.off w) (w.length + 1), pairing, hw.rho_eq_trn, hw.qq_eq, sc_all hw.1]
  --> ⊢ bb (trk w y x (List.length w)) * trn w y x * ∑ n ∈ range ord, (trn w y x * trnR w y x) ^ (n + 1) / (↑n + 1) * f n * ∑ k ∈ range ord, zf (N.rev.sur Z) x (trk w y x (N.off w)) k * bin k n ((scw w y x).rev.t - ….rev.t) = ∑ m ∈ range ord, bb (trk w y x (List.length w)) * (scw w y x).out f (sc w y x (N.off w) (List.length w + 1)).s m * …
  simp only [mul_sum]
  --> ⊢ ∑ x_1 ∈ range ord, ∑ i ∈ range ord, … * ((trn w y x * trnR w y x) ^ (x_1 + 1) / (↑x_1 + 1) * f x_1 * (zf (N.rev.sur Z) x (trk w y x (N.off w)) i * bin i x_1 …)) = …
  refine sum_comm.trans (sum_congr rfl fun m hm => ?_)
  --> m : ℕ;  hm : m ∈ range ord
  --> ⊢ ∑ x_1 ∈ range ord, … * (… * (… * bin m x_1 ((scw w y x).rev.t - (sc w y x (N.off w) (List.length w + 1)).rev.t))) = bb (trk w y x (List.length w)) * (scw w y x).out f (sc w y x (N.off w) (List.length w + 1)).s m * zf (N.rev.sur Z) x (trk w y x (N.off w)) m
  simp only [Sc.out, aff_eq (mem_range.1 hm), mul_sum, sum_mul, scw, Sc.q, Sc.rev]
  --> ⊢ ∑ x_1 ∈ range ord, … * (… * (… * bin m x_1 (slpR w y x - …))) = ∑ i ∈ range ord, bb (trk w y x (List.length w)) * (trn w y x * ((trn w y x * trnR w y x) ^ (i + 1) / (↑i + 1) * f i * bin m i (slpR w y x - (sc w y x (N.off w) (List.length w + 1)).s))) * …
  exact sum_congr rfl fun _ _ => by ring

theorem Past.out_push (P : Past) (K : Sc) : (P.push K).out = K.out (P.mom K.t) := by
  ext s n
  --> s : ℝ;  n : ℕ  ⊢ (P.push K).out s n = K.out (P.mom K.t) s n
  have : aff (K.s - s) K.q (P.mom K.t) n = P.m / (1 - P.s * K.t) *
      (gen (K.s - s) (K.q * kap P.a K.t) n - gen (K.s - s) (K.q * kap P.b K.t) n) := by
    simp only [← aff_pow, aff, ← sum_sub_distrib, mul_sum, mom]
    --> ⊢ ∑ n_1 ∈ range (n + 1), K.q ^ (n_1 + 1) / (↑n_1 + 1) * (P.m / (1 - P.s * K.t) * (kap P.a K.t ^ (n_1 + 1) - kap P.b K.t ^ (n_1 + 1))) * bin n n_1 (K.s - s) = ∑ i ∈ range (n + 1), P.m / (1 - P.s * K.t) * (K.q ^ (i + 1) / (↑i + 1) * kap P.a K.t ^ (i + 1) * bin n i (K.s - s) - K.q ^ (i + 1) / (↑i + 1) * kap P.b K.t ^ (i + 1) * bin n i (K.s - s))
    exact sum_congr rfl fun _ _ => by ring
  simp only [Sc.out, this, gen, out, push, Sc.sl, Sc.wt, sub_add_eq_add_sub]; /-> ⊢ P.m * (K.m / (1 - P.s * K.t)) * (((K.s + K.q * kap P.a K.t - s) ^ (n + 1) - (K.s + K.q * kap P.b K.t - s) ^ (n + 1)) / (↑n + 1)) = K.m * (P.m / (1 - P.s * K.t) * (((K.s + K.q * kap P.a K.t - s) ^ (n + 1) - (K.s - s) ^ (n + 1)) / (↑n + 1) - ((K.s + K.q * kap P.b K.t - s) ^ (n + 1) - (K.s - s) ^ (n + 1)) / (↑n + 1))) -/ ring

theorem closedMom_eq_ini (hw : Shape 0 w) (h : 0 < w.length) :
    closedMom w y x = (ini w (trk w y x)).mom (sc w y x 1 (w.length + 1)).t := by
  have e {s : ℝ} (hs : |s| ≤ 1) t : pvt w (trk w y x) 1 s 0 * (1 - bb (trk w y x 2) / pvt w (trk w y x) 1 s 0 * t) =
      pvt w (trk w y x) 1 s t := by rw [pvt_eq (t := t)]; /-> ⊢ … = pvt w (trk w y x) 1 s 0 - bb (trk w y x (1 + 1)) * t -/ field [pvt_ne (t := 0) hw y x 1 (by omega) hs (by simp)]
  ext; /-> x✝ : ℕ  ⊢ closedMom w y x x✝ = (ini w (trk w y x)).mom (sc w y x 1 (List.length w + 1)).t x✝ -/ simp [hw.closedMom_eq, Past.mom, ini, kap, div_div, e, sc_eq, hw.seg_tail, hw.trk_zero]

theorem pairing_closed (hw : Shape 0 w) (H : w.length % 2 = 0 ∧ N.core.length < w.length) :
    pairing w.tail (trk w y x 1) x (closedMom w y x) ((N.rev.sur Z).mom w.tail.reverse x (trk w y x 1)) =
    ∑ m ∈ range ord, bb (trk w y x w.length) * (past w y x (w.length + 1)).out (sc w y x (N.off w) (w.length + 1)).s m *
      zf (N.rev.sur Z) x (trk w y x (N.off w)) m := by
  rw [closedMom_eq_ini hw (by omega), past, Past.out_push]
  --> ⊢ pairing (List.tail w) (trk w y x 1) x ((ini w (trk w y x)).mom (sc w y x 1 (List.length w + 1)).t) … = ∑ m ∈ range ord, bb (trk w y x (List.length w)) * (sc w y x 1 (List.length w + 1)).out ((ini w (trk w y x)).mom (sc w y x 1 (List.length w + 1)).t) … m * …
  obtain _ | ⟨l, w⟩ := w
  --> hw : Shape 0 [];  H : [].length % 2 = 0 ∧ List.length N.core < [].length
  --> ⊢ pairing [].tail (trk [] y x 1) x ((ini [] (trk [] y x)).mom (sc [] y x 1 ([].length + 1)).t) ((N.rev.sur Z).mom [].tail.reverse x (trk [] y x 1)) = ∑ m ∈ range ord, bb (trk [] y x [].length) * (sc [] y x 1 ([].length + 1)).out ((ini [] (trk [] y x)).mom (sc [] y x 1 ([].length + 1)).t) (sc [] y x (N.off []) ([].length + 1)).s m * zf (N.rev.sur Z) x (trk [] y x (N.off [])) m
  · cases H.2
  --> l : Letter;  w : List Letter;  hw : Shape 0 (l :: w)
  --> H : (l :: w).length % 2 = 0 ∧ List.length N.core < (l :: w).length  ⊢ (long)
  rw [List.length_cons] at H
  --> H : (w.length + 1) % 2 = 0 ∧ List.length N.core < w.length + 1  ⊢ (long)
  have e a := sc_suffix (A := [l]) (y := y) (x := x) hw a (w.length + 1)
  --> e : ∀ (a : ℕ), sc w (trk ([l] ++ w) y x [l].length) x a (w.length + 1) = sc ([l] ++ w) y x ([l].length + a) ([l].length + (w.length + 1))
  --> ⊢ (long)
  simp only [List.singleton_append, List.length_singleton, add_comm 1] at e
  --> e : ∀ (a : ℕ), sc w (trk (l :: w) y x 1) x a (w.length + 1) = sc (l :: w) y x (a + 1) (w.length + 1 + 1)
  --> ⊢ (long)
  rw [List.tail_cons, pairing_eq (w := w) ⟨hw.tail, by omega⟩ (by omega), e, e, hw.trk_cons, hw.trk_cons,
    show N.off (l :: w) = N.off w + 1 from Nat.succ_sub (by omega)]
  rfl

theorem Node.Sees.closed (H : N.rev.Sees w.reverse x (fun y => (past w.reverse x y (w.length + 1)).out) Λ) (h : N.OK)
    (hw : Shape 0 (A ++ w)) (hp : N.core <+: w) (hc : N.Good (A ++ N.core) cmom θ B y) (l : A.length % 2 = 1 ∧ w.length % 2 = 0) :
    Inside (N.r.nm (trk (A ++ w) y x ((A ++ N.core).length + 1))) ∧ Λ (N.line (A ++ N.core) cmom y) = dens (A ++ w) y x := by
  have h1 := (shape_append.1 hw).2
  --> h1 : Shape (0 + List.length A) w
  have l0 := h.core.2; have l1 := @List.length_append _ A w; have l2 := @List.length_append _ A N.core
  --> l0 : List.length N.core % 2 = 1;  l1 : (A ++ w).length = List.length A + List.length w
  --> l2 : (A ++ N.core).length = List.length A + List.length N.core
  have l3 : N.rev.off w.reverse + N.core.length = w.length := by simp [off, hp.length_le]
  have l4 := (A ++ w).length_reverse; have l5 := w.length_reverse
  --> l4 : (List.reverse (A ++ w)).length = List.length (A ++ w)
  --> l5 : (List.reverse w).length = List.length w
  have e : N.rev.row w.reverse x = fun t => N.col w (N.l.pt t) x := funext fun t => congrArg N.r.nm (h1.trk_reverse (by omega))
  obtain ⟨k1, k2⟩ := h.tr_line hw hp hc (e ▸ H.map) H.le.choose_spec 0
  --> k1 : Inside (N.l.nm (trk (A ++ w) y x (List.length A)))
  refine ⟨by simpa only [e, col, h.l.pt_nm, trk_mid hw] using H.map.inside k1, ((H.eq hc.fin).trans (e ▸ k2)).trans ?_⟩
  have hr := hw.reverse.cast 0
  --> hr : Shape 0 (List.reverse (A ++ w))  ⊢ (long)
  have e1 := past_prefix (w' := w.reverse) (y := x) (x := y) hr (by simp) (w.length + 1)
  --> e1 : past (List.reverse w) x (trk (List.reverse (A ++ w)) x y ((List.reverse w).length + 1)) (List.length w + 1) = past (List.reverse (A ++ w)) x y (List.length w + 1)
  --> ⊢ (long)
  rw [hw.trk_reverse (j := A.length) (by omega)] at e1
  --> e1 : past (List.reverse w) x (trk (A ++ w) y x (List.length A)) (List.length w + 1) = …  ⊢ (long)
  have p1 := past_ok hw y x (A.length + 2)
  --> p1 : (past (A ++ w) y x (List.length A + 2)).OK  ⊢ (long)
  have p2 := past_ok hr x y (w.length + 1)
  --> p2 : (past (List.reverse (A ++ w)) x y (List.length w + 1)).OK  ⊢ (long)
  have ht := (sc_ok hw y x A.length ((A ++ N.core).length + 1)).t
  --> ht : |(sc (A ++ w) y x (List.length A) (List.length (A ++ N.core) + 1)).t| ≤ 1 / 2  ⊢ (long)
  rw [own.eq_1 0 w.reverse, e1, ← hw.dens_reverse (by omega), dens_eq_meet hr (w.length - 1) A.length,
    show w.length - 1 + 2 = w.length + 1 by omega, hw.trk_reverse (j := A.length + 1) (by omega), List.reverse_reverse]
  refine .trans (congrArg (· / _) (sum_cast ((p2.hasSum_out p1 ht).mul_left _) (fun m => ?_) (mul_left_comm ..)).tsum_eq)
    (den_kap p1.s ht p2.s)
  --> m : ℕ  ⊢ (long)
  rw [far, wts, rev_r, h.l.pt_nm, h.r.pt_nm, e1, sc_reverse h1 _ _ 0 (N.core.length + 1), sc_mid hw, Sc.rev_s, off_append, cmom,
    past_prefix hw (by simpa) _, sc_prefix hw (by simpa) _ _, h1.trk_reverse (j := 1) (by omega), hw.trk_append_right]
  field [h.l.k.ne']

end L.Chain
end
end

section -- L.Chain.Mean
/-! # Means of lines. Surrogates, and `valOO`. -/

set_option autoImplicit false
set_option maxHeartbeats 100000

noncomputable section
namespace L.Chain
open Wiener MeasureTheory Set

def unit : Measure ℝ := volume.restrict (Ioc 0 1)

instance unit_prob : IsProbabilityMeasure unit := ⟨by simp [unit]⟩

def mean (F : ℝ → Ten) : Ten := fun a t => ∫ s, F s a t ∂unit

def Side.at (P : Side) (s : ℝ) : ℝ := P.c + P.h * (Real.pi * s).cos

/-- The surrogate `Z` of `N`, seen from the other end `M` of `w`. -/
def Node.push (N : Node) (w : Word) (M : Node) (Z : ℕ → ℕ → ℕ → ℝ) : Ten :=
  mean fun s => M.line w (smom (N.sur Z)) (N.l.at s)

abbrev Node.ten (N : Node) : (ℕ → ℕ → ℕ → ℝ) → Ten := N.push N.core N

/-- `T` at `N`, followed by `A`, acts like `T'` at `M`. -/
structure Pushes (N : Node) (T : Ten) (A : Word) (M : Node) (T' : Ten) : Prop where
  fin : TFin T
  fin' : TFin T'
  eq : ∀ {w N' β β' F}, Link M w N' β β' → TFin F → (ker M w N').bil T' F = (ker N (A ++ w) N').bil T F

def Avg₂ (F : ℝ → ℝ → ℝ) (I : ℝ) : Prop := ∃ f, Avg unit f I ∧ ∀ s, Avg unit (F s) (f s)

variable {ι : Type} {N M N' : Node} {P : Side} {w A : Word} {γ γ' β β' y x θ I J : ℝ} {p : ℕ} {B : ℕ → ℝ}
  {Z : ℕ → ℕ → ℕ → ℝ} {T T' F F' : Ten} {f g : ℝ → ℝ}

theorem tavg_curve {U : ℝ → ℝ → ℝ} {ω : ℝ → ℕ → ℝ → ℝ} (h : ∀ s ∈ Icc 0 1, IsCurve (U s) (ω s) θ B)
    (hm : ∀ a t, Measurable fun s => curve (U s) (ω s) a t) :
    TAvg unit (fun s => curve (U s) (ω s)) (mean fun s => curve (U s) (ω s)) :=
  have H : ∀ᵐ s ∂unit, IsCurve (U s) (ω s) θ B := ae_restrict_of_forall_mem measurableSet_Ioc fun s hs => h s ⟨hs.1.le, hs.2⟩
  ⟨fun a t ht => ⟨.of_bound (hm a t).aestronglyMeasurable _ (H.mono fun _ h => (h.wle a).abs_le ht), rfl⟩,
    _, (h 0 (by simp)).summable, H.mono fun _ h => h.wle⟩

theorem avg_unique (h : Avg unit f I) (h' : Avg unit g J) (e : ∀ s, f s = g s) : I = J := by rw [← h.eq, ← h'.eq, funext e]

theorem Side.OK.at (h : P.OK) (s : ℝ) : |P.at s - P.c| ≤ P.h := by
  grw [Side.at, add_sub_cancel_left, abs_mul, Real.abs_cos_le_one, mul_one, abs_of_pos h.h]

theorem Side.avg_eq (P : Side) (f : ℝ → ℝ) : P.avg f = ∫ s, f (P.at s) ∂unit := by
  rw [unit, ← intervalIntegral.integral_of_le zero_le_one]
  --> ⊢ P.avg f = ∫ (x : ℝ) in 0..1, f (P.at x)
  exact ((intervalIntegral.integral_comp_mul_left (fun t => f (P.c + P.h * t.cos)) Real.pi_ne_zero).trans
    (by simp [Pin.avg, inv_mul_eq_div])).symm

theorem Avg₂.eq {F : ℝ → ℝ → ℝ} (h : Avg₂ F I) : ∫ s, ∫ t, F s t ∂unit ∂unit = I := by
  obtain ⟨f, h, H⟩ := h; /-> f : ℝ → ℝ;  h : Avg unit f I;  H : ∀ (s : ℝ), Avg unit (F s) (f s) -/ simp only [(H _).eq, h.eq]

theorem Avg₂.list_sum {F : ι → ℝ → ℝ → ℝ} {I : ι → ℝ} {l : List ι} (h : ∀ i ∈ l, Avg₂ (F i) (I i)) :
    Avg₂ (fun s t => (l.map (F · s t)).sum) (l.map I).sum := by
  choose! f h H using h
  --> f : ι → ℝ → ℝ;  h : ∀ i ∈ l, Avg unit (f i) (I i);  H : ∀ i ∈ l, ∀ (s : ℝ), Avg unit (F i s) (f i s)
  exact ⟨_, .list_sum h, fun s => .list_sum (H · · s)⟩

theorem measurable_sc (hw : Shape p w) (x : ℝ) (a c : ℕ)
    (H : a < c ∧ c ≤ w.length + 1 ∧ (a + p) % 2 = 1 ∧ (c + p) % 2 = 1 := by omega) :
    ∃ t s m m' : ℝ → ℝ, Measurable t ∧ Measurable s ∧ Measurable m ∧ Measurable m' ∧ ∀ y, sc w y x a c = ⟨t y, s y, m y, m' y⟩ :=
  have h := hw.isCore_subW a c H
  have k := hw.continuous_trk continuous_id (continuous_const (y := x))
  ⟨_, _, _, _, (h.1.continuous_slp (k a) (k c)).measurable, (h.reverse.1.continuous_slp (k c) (k a)).measurable,
    (h.1.continuous_trn (k a) (k c)).measurable, (h.reverse.1.continuous_trn (k c) (k a)).measurable, fun _ => rfl⟩

theorem measurable_trk (hw : Shape p w) (x : ℝ) : ∃ v : ℝ → ℕ → ℝ, Measurable v ∧ ∀ y, trk w y x = v y :=
  ⟨_, (continuous_pi (hw.continuous_trk continuous_id continuous_const)).measurable, fun _ => rfl⟩

theorem Link.tavg (h : Link N w M γ γ') (Z) : TAvg unit (fun s => M.line w (smom (N.sur Z)) (N.l.at s)) (N.push w M Z) := by
  obtain ⟨θ, B, H⟩ := h.good Z
  --> θ : ℝ;  B : ℕ → ℝ;  H : ∀ (y : ℝ), |y - N.l.c| ≤ N.l.h → M.Good w (smom (N.sur Z)) θ B y
  refine tavg_curve (fun s _ => H _ (h.ok.l.at s)) fun a t => ?_
  --> a : ℕ × ℕ;  t : ℝ
  --> ⊢ Measurable fun s => curve (M.row w (N.l.at s)) (M.wts w (smom (N.sur Z)) (N.l.at s)) a t
  have l := h.len
  --> l : List.length w % 2 = 1 ∧ List.length N.core % 2 = 1 ∧ List.length M.core % 2 = 1 ∧ List.length N.core ≤ List.length w ∧ M.off w + List.length M.core = List.length w
  obtain ⟨_, _, _, _, _, _, _, _, e1⟩ := measurable_sc h.core.1 (M.r.pt t) 0 (M.off w + 2)
  --> w✝³ w✝² w✝¹ w✝ : ℝ → ℝ;  left✝³ : Measurable w✝³;  left✝² : Measurable w✝²;  left✝¹ : Measurable w✝¹
  --> left✝ : Measurable w✝
  --> e1 : ∀ (y : ℝ), sc w y (M.r.pt t) 0 (M.off w + 2) = { t := w✝³ y, s := w✝² y, m := w✝¹ y, m' := w✝ y }
  obtain ⟨_, _, _, _, _, -, -, -, e2⟩ := measurable_sc h.core.1 (M.r.pt t) 0 (N.core.length + 1)
  --> left✝⁴ : Measurable w✝⁷;  left✝³ : Measurable w✝⁶;  left✝² : Measurable w✝⁵;  left✝¹ : Measurable w✝⁴
  --> e1 : ∀ (y : ℝ), sc w y (M.r.pt t) 0 (M.off w + 2) = { t := w✝⁷ y, s := w✝⁶ y, m := w✝⁵ y, m' := w✝⁴ y }
  --> e2 : ∀ (y : ℝ), sc w y (M.r.pt t) 0 (List.length N.core + 1) = { t := w✝³ y, s := w✝² y, m := w✝¹ y, m' := w✝ y }
  obtain ⟨_, _, _, _, _, -, -, -, e3⟩ := measurable_sc h.core.1 (M.r.pt t) (M.off w) (w.length + 1)
  --> left✝⁵ : Measurable w✝¹¹;  left✝⁴ : Measurable w✝¹⁰;  left✝³ : Measurable w✝⁹
  --> left✝² : Measurable w✝⁸
  --> e1 : ∀ (y : ℝ), sc w y (M.r.pt t) 0 (M.off w + 2) = { t := w✝¹¹ y, s := w✝¹⁰ y, m := w✝⁹ y, m' := w✝⁸ y }
  --> e2 : ∀ (y : ℝ), sc w y (M.r.pt t) 0 (List.length N.core + 1) = { t := w✝⁷ y, s := w✝⁶ y, m := w✝⁵ y, m' := w✝⁴ y }
  --> e3 : ∀ (y : ℝ), sc w y (M.r.pt t) (M.off w) (List.length w + 1) = { t := w✝³ y, s := w✝² y, m := w✝¹ y, m' := w✝ y }
  obtain ⟨_, _, e⟩ := measurable_trk h.core.1 (M.r.pt t)
  --> left✝⁶ : Measurable w✝¹²
  --> e1 : ∀ (y : ℝ), sc w y (M.r.pt t) 0 (M.off w + 2) = { t := w✝¹² y, s := w✝¹¹ y, m := w✝¹⁰ y, m' := w✝⁹ y }
  --> e2 : ∀ (y : ℝ), sc w y (M.r.pt t) 0 (List.length N.core + 1) = { t := w✝⁸ y, s := w✝⁷ y, m := w✝⁶ y, m' := w✝⁵ y }
  --> e3 : ∀ (y : ℝ), … = { t := w✝⁴ y, s := w✝³ y, m := w✝² y, m' := w✝¹ y };  w✝ : ℝ → ℕ → ℝ
  --> e : ∀ (y : ℝ), trk w y (M.r.pt t) = w✝ y
  simp only [curve, Node.wts, Node.row, smom, N.sur_len, e1, e2, e3, e, zf, Sc.mom, mob, aff, bin, kap, Sc.sl, Sc.q, Sc.rev,
    Side.nm, Side.at]
  fun_prop

theorem Link.pushes_line (h : Link N (A ++ M.core) M γ γ') (Z) (hy : |y - N.l.c| ≤ N.l.h) :
    Pushes N (N.flat Z y) A M (M.line (A ++ M.core) (smom (N.sur Z)) y) :=
  let ⟨_, _, H⟩ := h.good Z
  let ⟨_, _, H0⟩ := h.ok.link.good Z
  ⟨(H0 y hy).fin, (H y hy).fin, fun h' hF => ((h.sees_sur h' (H y hy)).eq hF).trans
    ((Link.sees_sur (A := []) h.ok.link (h.trans h') (H0 y hy)).eq hF).symm⟩

theorem Node.OK.fin_flat (h : N.OK) (Z s) : TFin (N.flat Z (N.l.at s)) := let ⟨_, _, H⟩ := h.link.good Z; (H _ (h.l.at s)).fin

theorem Link.pushes (h : Link N (A ++ M.core) M γ γ') (Z) : Pushes N (N.ten Z) A M (N.push (A ++ M.core) M Z) :=
  ⟨(h.ok.link.tavg Z).fin, (h.tavg Z).fin, fun h' hF => avg_unique (h'.fin.avg (h.tavg Z) hF)
    ((h.trans h').fin.avg (h.ok.link.tavg Z) hF) fun s => (h.pushes_line Z (h.ok.l.at s)).eq h' hF⟩

namespace Pushes

theorem smul (H : Pushes N T A M T') (c : ℝ) : Pushes N (c • T) A M (c • T') :=
  ⟨H.fin.smul c, H.fin'.smul c, fun h hF => by rw [Ker.smul_left, Ker.smul_left, H.eq h hF]⟩

theorem add (h : Link N (A ++ M.core) M γ γ') (H : Pushes N T A M T') (H' : Pushes N F A M F') : Pushes N (T + F) A M (T' + F') :=
  ⟨H.fin.add H'.fin, H.fin'.add H'.fin', fun h' hF => by
    --> ⊢ (ker M w✝ N'✝).bil (T' + F') F✝ = (ker N (A ++ w✝) N'✝).bil (T + F) F✝
    rw [h'.fin.add_left H.fin' H'.fin' hF, (h.trans h').fin.add_left H.fin H'.fin hF, H.eq h' hF, H'.eq h' hF]⟩

theorem sum {T T' : ι → Ten} {s : Finset ι} (h : Link N (A ++ M.core) M γ γ') (H : ∀ i ∈ s, Pushes N (T i) A M (T' i)) :
    Pushes N (∑ i ∈ s, T i) A M (∑ i ∈ s, T' i) :=
  ⟨.sum (H · · |>.fin), .sum (H · · |>.fin'), fun h' hF => by
    --> ⊢ (ker M w✝ N'✝).bil (∑ i ∈ s, T' i) F✝ = (ker N (A ++ w✝) N'✝).bil (∑ i ∈ s, T i) F✝
    rw [h'.fin.sum_left (H · · |>.fin') hF, (h.trans h').fin.sum_left (H · · |>.fin) hF]
    --> ⊢ ∑ i ∈ s, (ker M w✝ N'✝).bil (T' i) F✝ = ∑ i ∈ s, (ker N (A ++ w✝) N'✝).bil (T i) F✝
    exact s.sum_congr rfl (H · · |>.eq h' hF)⟩

end Pushes

theorem Link.symm (h : Link N w N' γ γ') (hT : TFin T) (hF : TFin F) : (ker N'.rev w.reverse N.rev).bil F T = (ker N w N').bil T F :=
  h.ker_rev ▸ h.fin.symm hT hF

theorem Link.avg_right (h : Link N w N' γ γ') (hT : TFin T) (Z) :
    Avg unit (fun s => (ker N w N').bil T (N'.rev.flat Z (N'.r.at s))) ((ker N w N').bil T (N'.rev.ten Z)) := by
  have H := h.2.ok.link
  --> H : Link N'.rev N'.rev.core N'.rev 1 1
  rw [← h.symm hT (H.tavg Z).fin]
  --> ⊢ Avg unit … ((ker N'.rev (List.reverse w) N.rev).bil (N'.rev.push N'.rev.core N'.rev Z) T)
  exact (h.rev.fin.avg (H.tavg Z) hT).congr (.of_forall fun s => h.symm hT (h.2.ok.fin_flat Z s))

theorem pairing_mom {S : ι → Sur} {l : List ι} {w' : Word} {y' x' : ℝ} :
    pairing w y x B (mom (l.map S) w' y' x') = (l.map fun i => pairing w y x B ((S i).mom w' y' x')).sum := by
  induction l <;> simp_all [pairing, mom, mul_add, Finset.sum_add_distrib]

theorem pairing_comm (B' : ℕ → ℝ) : pairing w y x B B' = pairing w y x B' B := by simp only [pairing, mul_right_comm _ (B _)]

theorem valOO_eq {L R : ι → Node} {Z : ι → ℕ → ℕ → ℕ → ℝ} {l l' : List ι} {P P' : Pin}
    (h : ∀ i ∈ l, ∀ j ∈ l', (L i).l.toPin = P ∧ (R j).r.toPin = P' ∧ ∃ γ γ', Link (L i) w (R j) γ γ') :
    valOO w P P' (l.map fun i => (L i).sur (Z i)) (l'.map fun j => (R j).rev.sur (Z j)) =
      (l'.map fun j => (l.map fun i => (ker (L i) w (R j)).bil ((L i).ten (Z i)) ((R j).rev.ten (Z j))).sum).sum := by
  simp only [valOO, Side.avg_eq ⟨_, 0, 0⟩, densOO, pairing_mom]
  --> ⊢ ∫ (s : ℝ), ∫ (s_1 : ℝ), (List.map (fun i => pairing w ({ toPin := P, τ := 0, k := 0 }.at s_1) ({ toPin := P', τ := 0, k := 0 }.at s) (mom … w ({ toPin := P, τ := 0, k := 0 }.at s_1) ({ toPin := P', τ := 0, k := 0 }.at s)) (((R i).rev.sur (Z i)).mom (List.reverse w) ({ toPin := P', τ := 0, k := 0 }.at s) ({ toPin := P, τ := 0, k := 0 }.at s_1))) l').sum ∂unit ∂unit = …
  simp only [pairing_comm (B := mom _ w _ _), pairing_mom]
  --> ⊢ ∫ (s : ℝ), ∫ (s_1 : ℝ), (List.map (fun i => (List.map (fun i_1 => pairing w … … … (((L i_1).sur (Z i_1)).mom w ({ toPin := P, τ := 0, k := 0 }.at s_1) ({ toPin := P', τ := 0, k := 0 }.at s))) l).sum) l').sum ∂unit ∂unit = …
  refine Avg₂.eq (.list_sum fun j hj => .list_sum fun i hi => ?_)
  --> j : ι;  hj : j ∈ l';  i : ι;  hi : i ∈ l
  --> ⊢ Avg₂ (fun s s_1 => pairing w … … (((R j).rev.sur (Z j)).mom (List.reverse w) … …) (((L i).sur (Z i)).mom w … …)) ((ker (L i) w (R j)).bil ((L i).ten (Z i)) ((R j).rev.ten (Z j)))
  obtain ⟨rfl, rfl, _, _, h⟩ := h i hi j hj
  --> h✝ : ∀ i_1 ∈ l, ∀ j_1 ∈ l', (L i_1).l.toPin = (L i).l.toPin ∧ (R j_1).r.toPin = (R j).r.toPin ∧ ∃ γ γ', Link (L i_1) w (R j_1) γ γ'
  --> w✝¹ w✝ : ℝ;  h : Link (L i) w (R j) w✝¹ w✝
  --> ⊢ Avg₂ (fun s s_1 => pairing w ({ toPin := (L i).l.toPin, τ := 0, k := 0 }.at s_1) ({ toPin := (R j).r.toPin, τ := 0, k := 0 }.at s) (((R j).rev.sur (Z j)).mom (List.reverse w) ({ toPin := (R j).r.toPin, τ := 0, k := 0 }.at s) ({ toPin := (L i).l.toPin, τ := 0, k := 0 }.at s_1)) (((L i).sur (Z i)).mom w ({ toPin := (L i).l.toPin, τ := 0, k := 0 }.at s_1) ({ toPin := (R j).r.toPin, τ := 0, k := 0 }.at s))) …
  obtain ⟨_, _, H⟩ := h.ok.link.good (Z i)
  --> h : Link (L i) w (R j) w✝³ w✝²;  w✝ : ℕ → ℝ
  --> H : ∀ (y : ℝ), |y - (L i).l.c| ≤ (L i).l.h → (L i).Good (L i).core (smom ((L i).sur (Z i))) w✝¹ w✝ y
  refine ⟨_, h.avg_right (h.ok.link.tavg _).fin _, fun s => ?_⟩
  --> s : ℝ
  --> ⊢ Avg unit (… s) ((ker (L i) w (R j)).bil ((L i).push (L i).core (L i) (Z i)) ((R j).rev.flat (Z j) ((R j).r.at s)))
  refine (h.fin.avg (h.ok.link.tavg _) (h.2.ok.fin_flat _ s)).congr (.of_forall fun t => ?_)
  --> t : ℝ
  --> ⊢ (ker (L i) w (R j)).bil ((L i).line (L i).core (smom ((L i).sur (Z i))) ((L i).l.at t)) ((R j).rev.flat (Z j) ((R j).rev.l.at s)) = … s t
  beta_reduce
  --> ⊢ … = pairing w (… t) … (((R j).rev.sur (Z j)).mom (List.reverse w) … (… t)) (((L i).sur (Z i)).mom w (… t) …)
  rw [pairing_comm, pairing_eq h.core h.suf.length_le]
  exact (Link.sees_sur (A := []) h.ok.link h (H _ (h.ok.l.at t))).flat h.ok' (h.ok'.r.at s)

end L.Chain
end
end

section -- L.Geo.Graze
/-! # One flight: the rays that graze a disk, and the linear relations between residuals. -/

set_option autoImplicit false
set_option maxHeartbeats 100000

noncomputable section
namespace L.Geo
open Real Letter

/-- `a` compares with `b` as `c` does with `d`. -/
structure Like (a b c d : ℝ) : Prop where
  le : a ≤ b ↔ c ≤ d
  ge : b ≤ a ↔ d ≤ c

variable {a b c d e f a' b' c' u : ℝ} {l : Letter}

namespace Like

theorem lt (h : Like a b c d) : a < b ↔ c < d := lt_iff_lt_of_le_iff_le h.ge
theorem gt (h : Like a b c d) : b < a ↔ d < c := lt_iff_lt_of_le_iff_le h.le
theorem eq (h : Like a b c d) : a = b ↔ c = d := by rw [le_antisymm_iff, h.le, h.ge, le_antisymm_iff]
theorem symm (h : Like a b c d) : Like c d a b := ⟨h.1.symm, h.2.symm⟩
theorem swap (h : Like a b c d) : Like b a d c := ⟨h.2, h.1⟩
theorem trans (h : Like a b c d) (h' : Like c d e f) : Like a b e f := ⟨h.1.trans h'.1, h.2.trans h'.2⟩

theorem of_sub (h : a - b = c - d) : Like a b c d :=
  ⟨by rw [← sub_nonpos, h, sub_nonpos], by rw [← sub_nonneg, h, sub_nonneg]⟩

theorem congr (h : Like a b c d) (h1 : a' - b' = a - b) (h2 : c - d = e - f) : Like a' b' e f :=
  (of_sub h1).trans (h.trans (of_sub h2))

theorem of_imp (h1 : a < b → c < d) (h2 : b < a → d < c) (h3 : a = b → c = d) : Like a b c d :=
  ⟨⟨fun h => h.eq_or_lt.elim (h3 · |>.le) (h1 · |>.le), le_imp_le_of_lt_imp_lt h2⟩,
    ⟨fun h => h.eq_or_lt'.elim (h3 · |>.ge) (h2 · |>.le), le_imp_le_of_lt_imp_lt h1⟩⟩

theorem add (h : Like a b e f) (h' : Like c d e f) : Like (a + c) (b + d) e f :=
  symm <| of_imp (fun k => add_lt_add (h.lt.2 k) (h'.lt.2 k)) (fun k => add_lt_add (h.gt.2 k) (h'.gt.2 k))
    fun k => congrArg₂ _ (h.eq.2 k) (h'.eq.2 k)

theorem sign (h : Like a b c d) : Real.sign (a - b) = Real.sign (c - d) := by
  simp only [Real.sign, sub_neg, sub_pos, h.lt, h.gt]

theorem of_near (h : |a - b - (c - d)| ≤ 4 / 5 * |a - b|) : Like a b c d := by
  obtain ⟨h1, h2⟩ := abs_le.1 h
  --> h1 : -(4 / 5 * |a - b|) ≤ a - b - (c - d);  h2 : a - b - (c - d) ≤ 4 / 5 * |a - b|
  refine of_imp (fun k => ?_) (fun k => ?_) fun k => ?_
  --> k : a < b  ⊢ c < d
  · linarith only [k, h1, abs_of_neg (sub_neg.2 k)]
  --> k : b < a  ⊢ d < c
  · linarith only [k, h2, abs_of_pos (sub_pos.2 k)]
  --> k : a = b  ⊢ c = d
  · rwa [k, sub_self, abs_zero, mul_zero, abs_nonpos_iff, zero_sub, neg_eq_zero, sub_eq_zero] at h

end Like

theorem like_sin (ha : |a| ≤ π / 2) (hb : |b| ≤ π / 2) : Like (sin a) (sin b) a b :=
  ⟨strictMonoOn_sin.le_iff_le (abs_le.1 ha) (abs_le.1 hb), strictMonoOn_sin.le_iff_le (abs_le.1 hb) (abs_le.1 ha)⟩

theorem like_mul (h : 0 < c) : Like (c * a) (c * b) a b := ⟨mul_le_mul_iff_right₀ h, mul_le_mul_iff_right₀ h⟩

theorem like_map_map (h : l.isFlight) : Like (l.map a c) (l.map a' c) (sin a) (sin a') :=
  ⟨(map_le_map_iff h).trans (add_le_add_iff_right _), (map_le_map_iff h).trans (add_le_add_iff_right _)⟩

theorem like_map (h : l.isFlight) (hu : |u - l.dir| ≤ π / 2) (a c : ℝ) :
    Like u (l.map a c) (l.across u) (r * (sin a + sin c)) := by
  rw [← across_map h, across_eq, across_eq]
  --> ⊢ Like u (l.map a c) (l.size * sin (u - l.dir)) (l.size * sin (l.map a c - l.dir))
  exact ((like_mul l.size_pos).trans (like_sin hu ((abs_map_sub_dir_le h a c).trans one_le_pi_div_two))).symm.congr
    (sub_sub_sub_cancel_right _ _ _).symm rfl

theorem like_quad (hu : |u| ≤ π / 4) (k : ℤ) (a c : ℝ) :
    Like u ((quad k).map a c) ((quad k).across u) (r * (sin a + sin c)) :=
  like_map rfl (by linarith only [abs_sub u (quad k).dir, hu, (quad k).abs_dir_lt]) a c

theorem abs_flight_sub_le (h : l.isFlight) (ha : |a - a'| ≤ e) (hc : |c - c'| ≤ e) :
    |l.map a c - l.map a' c'| ≤ 4 / 5 * e := (l.abs_map_sub_le ha hc).trans <|
  mul_le_mul_of_nonneg_right ((if_pos h).trans_le (div_le_self (by norm_num) l.one_le_size)) ((abs_nonneg _).trans ha)

theorem abs_flight_sub_le' (h : l.isFlight) (a a' c : ℝ) : |l.map a c - l.map a' c| ≤ 4 / 5 * |a - a'| :=
  abs_flight_sub_le h le_rfl (by simp)

theorem across_quad_eq (k : ℤ) (u : ℝ) :
    (quad k).across u = (1 + (-k).toNat) * sin (π / 4 + u) - (1 + k.toNat) * cos (π / 4 + u) := by
  have h1 : |(k : ℝ)| = k.toNat + (-k).toNat := by
    rw [← Nat.cast_add, Int.toNat_add_toNat_neg_eq_natAbs, Nat.cast_natAbs, Int.cast_abs]
  have h2 := congrArg (Int.cast (R := ℝ)) k.toNat_sub_toNat_neg
  --> h2 : ↑(↑k.toNat - ↑(-k).toNat) = ↑k
  rw [Int.cast_sub, Int.cast_natCast, Int.cast_natCast] at h2
  --> h2 : ↑k.toNat - ↑(-k).toNat = ↑k
  rw [across, cA, cB, sin_add, cos_add, sin_pi_div_four, cos_pi_div_four, sqrt_div_self, h1, ← h2]
  --> ⊢ (2 + (↑k.toNat + ↑(-k).toNat)) / √2 * sin u - (↑k.toNat - ↑(-k).toNat) / √2 * cos u = (1 + ↑(-k).toNat) * ((√2)⁻¹ * cos u + (√2)⁻¹ * sin u) - (1 + ↑k.toNat) * ((√2)⁻¹ * cos u - (√2)⁻¹ * sin u)
  ring

theorem abs_quad_lt (k : ℤ) (a c : ℝ) : |(quad k).map a c| < π / 4 := by
  have key k a c : (quad k).map a c < π / 4 := by
    rw [(like_quad (abs_of_pos (by positivity)).le k a c).gt, across_quad_eq, show π / 4 + π / 4 = π / 2 by ring,
      sin_pi_div_two, cos_pi_div_two]
    --> ⊢ r * (sin a + sin c) < (1 + ↑(-k).toNat) * 1 - (1 + ↑k.toNat) * 0
    linarith only [le_of_abs_le (abs_sum_le a c), (-k).toNat.cast_nonneg (α := ℝ)]
  exact max_lt (key k a c) (Letter.map_neg _ a c ▸ key (-k) _ _)

/-- The direction, in the frame of a quad, of the ray that leaves at the angle `a` and grazes the disk `(1, K)`. -/
def graze : ℕ → ℝ → ℝ
  | 0, a => axis.map a (π / 2) - π / 4
  | K + 1, a => (quad K).map a (π / 2)

theorem like_graze (hu : |u| ≤ π / 4) (K : ℕ) (a : ℝ) : Like u (graze K a) 0 (missRes K a u) := by
  rcases K with _ | K
  --> ⊢ Like u (graze 0 a) 0 (missRes 0 a u)
  · refine (like_map (l := axis) (u := π / 4 + u) rfl ?_ a (π / 2)).congr (by rw [graze]; ring) ?_
    --> ⊢ |π / 4 + u - axis.dir| ≤ π / 2
    · rw [dir_axis, sub_zero]
      --> ⊢ |π / 4 + u| ≤ π / 2
      linarith only [abs_add_le (π / 4) u, hu, abs_of_pos (show 0 < π / 4 by positivity)]
    --> ⊢ axis.across (π / 4 + u) - r * (sin a + sin (π / 2)) = 0 - missRes 0 a u
    · rw [missRes, across_axis, sin_pi_div_two]; push_cast; /-> ⊢ sin (π / 4 + u) - r * (sin a + 1) = 0 - (r * (1 + sin a) - sin (π / 4 + u) + 0 * cos (π / 4 + u)) -/ ring
  --> ⊢ Like u (graze (K + 1) a) 0 (missRes (K + 1) a u)
  · refine (like_quad hu K a (π / 2)).congr rfl ?_
    --> ⊢ (quad ↑K).across u - r * (sin a + sin (π / 2)) = 0 - missRes (K + 1) a u
    rw [missRes, across_quad_eq, sin_pi_div_two, Int.toNat_natCast, Int.toNat_neg_natCast]; push_cast; /-> ⊢ (1 + 0) * sin (π / 4 + u) - (1 + ↑K) * cos (π / 4 + u) - r * (sin a + 1) = 0 - (r * (1 + sin a) - sin (π / 4 + u) + (↑K + 1) * cos (π / 4 + u)) -/ ring

theorem like_graze' (hu : |u| ≤ π / 4) (K : ℕ) (a : ℝ) : Like u (-graze K a) (missRes K a (-u)) 0 :=
  (like_graze ((abs_neg u).trans_le hu) K a).swap.congr (by ring) rfl

theorem abs_graze_le (K : ℕ) (a : ℝ) : |graze K a| ≤ π / 4 := by
  rcases K with _ | K
  --> ⊢ |graze 0 a| ≤ π / 4
  · refine abs_le.2 ⟨le_sub_iff_add_le.2 ?_, by
      --> ⊢ graze 0 a ≤ π / 4
      linarith only [le_of_abs_le (abs_map_sub_dir_le (l := axis) rfl a (π / 2)), dir_axis, graze.eq_1 a, two_le_pi]⟩
    --> ⊢ -(π / 4) + π / 4 ≤ axis.map a (π / 2)
    rw [neg_add_cancel, (like_map rfl (by simpa using pi_div_two_pos.le) _ _).le, across_axis, sin_zero, sin_pi_div_two]
    --> ⊢ 0 ≤ r * (sin a + 1)
    exact mul_nonneg r_pos.le (neg_le_iff_add_nonneg.1 (neg_one_le_sin a))
  --> ⊢ |graze (K + 1) a| ≤ π / 4
  · exact (abs_quad_lt ..).le

theorem abs_graze_sub_le (K : ℕ) (a a' : ℝ) : |graze K a - graze K a'| ≤ 4 / 5 * |a - a'| := by
  cases K <;> simp only [graze, sub_sub_sub_cancel_right] <;> exact abs_flight_sub_le' rfl ..

theorem graze_le_graze (K : ℕ) (h : sin a ≤ sin a') : graze K a ≤ graze K a' := by
  cases K <;> simp only [graze, sub_le_sub_iff_right] <;> exact (like_map_map rfl).le.2 h

theorem like_missRes (K : ℕ) (u : ℝ) : Like (missRes K a u) (missRes K a' u) (sin a) (sin a') :=
  (like_mul r_pos).congr (by unfold missRes; ring) rfl

/-- The same miss, seen from the two ends. -/
theorem missRes_sub (k : ℤ) (a u c : ℝ) :
    missRes k.toNat a u - missRes (-k).toNat (-c) (-u) = r * (sin a + sin c) - (quad k).across u := by
  rw [missRes, missRes, across_quad_eq, show π / 4 + -u = π / 2 - (π / 4 + u) by ring, sin_pi_div_two_sub,
    cos_pi_div_two_sub, sin_neg]
  --> ⊢ r * (1 + sin a) - sin (π / 4 + u) + ↑k.toNat * cos (π / 4 + u) - (r * (1 + -sin c) - cos (π / 4 + u) + ↑(-k).toNat * sin (π / 4 + u)) = r * (sin a + sin c) - ((1 + ↑(-k).toNat) * sin (π / 4 + u) - (1 + ↑k.toNat) * cos (π / 4 + u))
  ring

/-- The two misses of a flight. -/
theorem missRes_add (K : ℕ) (a u : ℝ) : missRes 0 a u + missRes (K + 1) (-a) (-u) = missRes K (π / 2) (-u) := by
  unfold missRes
  --> ⊢ r * (1 + sin a) - sin (π / 4 + u) + ↑0 * cos (π / 4 + u) + (r * (1 + sin (-a)) - sin (π / 4 + -u) + ↑(K + 1) * cos (π / 4 + -u)) = r * (1 + sin (π / 2)) - sin (π / 4 + -u) + ↑K * cos (π / 4 + -u)
  rw [show π / 4 + -u = π / 2 - (π / 4 + u) by ring, cos_pi_div_two_sub, sin_neg, sin_pi_div_two]
  --> ⊢ … + (r * (1 + -sin a) - sin (π / 2 - (π / 4 + u)) + ↑(K + 1) * sin (π / 4 + u)) = r * (1 + 1) - sin (π / 2 - (π / 4 + u)) + ↑K * sin (π / 4 + u)
  push_cast; /-> ⊢ r * (1 + sin a) - sin (π / 4 + u) + 0 * cos (π / 4 + u) + (… + (↑K + 1) * sin (π / 4 + u)) = … -/ ring

theorem missRes_add_neg (hu : |u| ≤ π / 4) (a : ℝ) : missRes 0 a u + missRes 0 (-a) (-u) < 0 := by
  have h := mul_le_mul_of_nonneg_left (cos_le_cos_of_nonneg_of_le_pi (abs_nonneg u) (by linarith only [pi_pos]) hu)
    (sqrt_nonneg 2)
  --> h : √2 * cos (π / 4) ≤ √2 * cos |u|
  simp only [missRes, sin_add, sin_neg, cos_neg, sin_pi_div_four, cos_pi_div_four, cos_abs, Nat.cast_zero] at h ⊢
  --> h : √2 * (√2 / 2) ≤ √2 * cos u
  --> ⊢ r * (1 + sin a) - (√2 / 2 * cos u + √2 / 2 * sin u) + 0 * cos (π / 4 + u) + (r * (1 + -sin a) - (√2 / 2 * cos u + √2 / 2 * -sin u) + 0 * cos (π / 4 + -u)) < 0
  linarith only [h, r_eq, mul_self_sqrt zero_le_two]

end L.Geo
end
end

section -- L.Geo.Cut
/-! # Cuts: symmetries, the theorems U and U2, and localisation. Nothing here needs admissibility. -/

set_option autoImplicit false
set_option maxHeartbeats 100000

noncomputable section
namespace L
open Real MeasureTheory Set Geo

/-- `c` is a level at a collision, a miss of one of the letters, or any miss on an open right pin. -/
def Cut.Fits (w : Word) : Cut → Prop
  | .level i a => i % 2 = 0 ∧ i ≤ w.length ∧ |a| ≤ π / 2
  | .miss i up K => i % 2 = 1 ∧ (i = w.length + 1 ∨ siteCut (nth w i) i up = .miss i up K)

/-- The cut `c` of the word `w` comes before the cut `c'` of `w.reverse`. -/
structure Compat (w : Word) (c c' : Cut) : Prop where
  shape : Shape 0 w
  odd : w.length % 2 = 1
  left : c.Fits w
  right : c'.Fits w.reverse
  order : c.pos + c'.pos ≤ w.length ∨ ∃ i j up, i + j = w.length + 1 ∧ c = .miss i up 0 ∧ c' = .miss j up 0

variable {w w' : Word} {c c' lo hi lo' hi' : Cut} {v v' : ℕ → ℝ} {i j m : ℕ} {up : Bool} {l : Letter}
  {y x e e' a b a' b' : ℝ}

@[simp] theorem pos_siteCut : (siteCut l i up).pos = i := by cases l <;> rfl

theorem siteCut_neg : siteCut (-l) i (!up) = (siteCut l i up).neg := by
  cases l <;> cases up <;> simp [siteCut, Cut.neg]

theorem Geo.abs_sign_le (a : ℝ) : |sign a| ≤ 1 := by rcases sign_apply_eq a with h | h | h <;> simp [h]

@[fun_prop] theorem Geo.measurable_sign : Measurable Real.sign :=
  .ite measurableSet_Iio measurable_const (.ite measurableSet_Ioi measurable_const measurable_const)

namespace Cut

@[simp] theorem pos_neg : c.neg.pos = c.pos := by cases c <;> rfl

@[simp] protected theorem neg_neg : c.neg.neg = c := by cases c <;> simp [neg]

@[simp] theorem res_neg : c.neg.res (-v) = -c.res v := by
  rcases c with _ | ⟨_, _ | _, _⟩ <;> simp [neg, res, neg_add_eq_sub]

@[simp] theorem on_neg : c.neg.On (-v) ↔ c.On v := by simp [On]

theorem side_map (f : ℝ → ℝ) (hp : c.pos = c'.pos) (h : ∀ i < c'.pos, |v i| = |v' i| ∧ sign (v i) = f (sign (v' i)))
    (hr : sign (c.res v) = f (sign (c'.res v'))) : c.side v = f (c'.side v') := by
  have e j : 2 * j < c.pos ∧ π / 2 < |v (2 * j)| ↔ 2 * j < c'.pos ∧ π / 2 < |v' (2 * j)| :=
    hp ▸ and_congr_right fun k => by rw [(h _ (hp ▸ k)).1]
  unfold side
  --> ⊢ (if h : ∃ j, 2 * j < c.pos ∧ π / 2 < |v (2 * j)| then (v (2 * Nat.find h)).sign else (c.res v).sign) = f (if h : ∃ j, 2 * j < c'.pos ∧ π / 2 < |v' (2 * j)| then (v' (2 * Nat.find h)).sign else (c'.res v').sign)
  split <;> rename_i k <;> rw [exists_congr e] at k
  --> k✝ : ∃ j, 2 * j < c.pos ∧ π / 2 < |v (2 * j)|;  k : ∃ a, 2 * a < c'.pos ∧ π / 2 < |v' (2 * a)|
  --> ⊢ (v (2 * Nat.find k✝)).sign = …
  · rw [dif_pos k, Nat.find_congr' (hq := k) (e _), (h _ (Nat.find_spec k).1).2]
  --> k : ¬∃ a, 2 * a < c'.pos ∧ π / 2 < |v' (2 * a)|  ⊢ (c.res v).sign = …
  · rw [dif_neg k, hr]

@[simp] theorem side_neg : c.neg.side (-v) = -c.side v :=
  side_map _ pos_neg (fun _ _ => ⟨abs_neg _, Real.sign_neg⟩) (by rw [res_neg, Real.sign_neg])

theorem res_congr (h : ∀ i ≤ c.pos, v i = v' i) : c.res v = c.res v' := by
  have h1 := h _ le_rfl
  --> h1 : v c.pos = v' c.pos
  have h2 := h _ (Nat.sub_le _ 1)
  --> h2 : v (c.pos - 1) = v' (c.pos - 1)
  rcases c with _ | ⟨_, _ | _, _⟩ <;> rw [pos] at h1 h2 <;> simp only [res, h1, h2]

theorem on_congr (h : ∀ i ≤ c.pos, v i = v' i) : c.On v ↔ c.On v' :=
  and_congr (by rw [res_congr h]) (forall₂_congr fun _ k => by rw [h _ k.le])

theorem side_congr (h : ∀ i ≤ c.pos, v i = v' i) : c.side v = c.side v' :=
  side_map id rfl (fun i k => h i k.le ▸ ⟨rfl, rfl⟩) (congrArg _ (res_congr h))

theorem side_of_hits (h : ∀ j, 2 * j < c.pos → |v (2 * j)| ≤ π / 2) : c.side v = sign (c.res v) :=
  dif_neg fun ⟨j, h1, h2⟩ => (h j h1).not_gt h2

@[simp] theorem side_level_zero : (level 0 a).side v = sign (v 0 - a) := side_of_hits nofun

@[simp] theorem on_level_zero : (level 0 a).On v ↔ v 0 = a := by simp [On, res, pos, sub_eq_zero]

theorem abs_side_le (c : Cut) (v : ℕ → ℝ) : |c.side v| ≤ 1 := by unfold side; /-> ⊢ |if h : ∃ j, 2 * j < c.pos ∧ π / 2 < |v (2 * j)| then (v (2 * Nat.find h)).sign else (c.res v).sign| ≤ 1 -/ split <;> exact abs_sign_le _

theorem continuous_res (c : Cut) : Continuous c.res := by
  rcases c with _ | ⟨_, _ | _, _⟩ <;> unfold res missRes <;> dsimp only <;> fun_prop

theorem isClosed_on (c : Cut) : IsClosed {v | c.On v} := by
  simp only [On, ofPred_and, ofPred_forall]
  --> ⊢ IsClosed ({a | c.res a = 0} ∩ ⋂ i, ⋂ (_ : 2 * i < c.pos), {x | |x (2 * i)| ≤ π / 2})
  exact (isClosed_eq c.continuous_res continuous_const).inter
    (isClosed_biInter fun _ _ => isClosed_le (continuous_apply _).abs continuous_const)

@[fun_prop] theorem measurable_side (c : Cut) : Measurable c.side := by
  classical
  have h j : Measurable fun v : ℕ → ℝ => 2 * j < c.pos ∧ π / 2 < |v (2 * j)| := by fun_prop
  exact Measurable.dite (s := {v : ℕ → ℝ | ∃ j, 2 * j < c.pos ∧ π / 2 < |v (2 * j)|})
    (Measurable.find (fun j => (measurable_sign.comp (measurable_pi_apply (2 * j))).comp measurable_subtype_coe)
      (fun j => ((h j).comp measurable_subtype_coe).setOf) (·.2))
    ((measurable_sign.comp c.continuous_res.measurable).comp measurable_subtype_coe) (Measurable.exists h).setOf

end Cut

theorem strip_neg : strip hi.neg lo.neg (-v) = strip lo hi v := by rw [strip, Cut.side_neg, Cut.side_neg, neg_sub_neg, strip]

theorem abs_strip_le (lo hi : Cut) (v : ℕ → ℝ) : |strip lo hi v| ≤ 1 := by
  grw [strip, abs_div, abs_sub, Cut.abs_side_le, Cut.abs_side_le]; /-> ⊢ (1 + 1) / |2| ≤ 1 -/ norm_num

theorem measurable_strip (lo hi : Cut) : Measurable (strip lo hi) :=
  (lo.measurable_side.sub hi.measurable_side).div_const 2

theorem adm_congr (h : ∀ i ≤ w.length + 1, v i = v' i) : Adm w v ↔ Adm w v' := forall₂_congr fun i hi => by
  --> ⊢ (siteCut (nth w i) i true).res v < 0 ∧ 0 < (siteCut (nth w i) i false).res v ↔ (siteCut (nth w i) i true).res v' < 0 ∧ 0 < (siteCut (nth w i) i false).res v'
  simp only [Cut.res_congr (c := siteCut _ i _) fun j hj => h j ((hj.trans_eq pos_siteCut).trans hi)]

theorem adm_neg : Adm (negW w) (-v) ↔ Adm w v := forall_congr' fun i => by
  --> ⊢ i ≤ List.length (negW w) + 1 → (siteCut (nth (negW w) i) i true).res (-v) < 0 ∧ 0 < (siteCut (nth (negW w) i) i false).res (-v) ↔ i ≤ List.length w + 1 → (siteCut (nth w i) i true).res v < 0 ∧ 0 < (siteCut (nth w i) i false).res v
  rw [length_negW, nth_negW, show siteCut _ _ true = _ from siteCut_neg (up := false),
    show siteCut (-_) _ false = _ from siteCut_neg (up := true), Cut.res_neg, Cut.res_neg, neg_pos, neg_lt_zero, and_comm]

/-- A miss of the reverse word is the opposite miss of the word. -/
theorem Shape.res_reverse {p : ℕ} {k : ℤ} (hw : Shape p w) (h : i + j = w.length + 1) (e : nth w i = .quad k) (up : Bool) :
    (siteCut (.quad k) j up).res (trk w.reverse x y) = -(siteCut (.quad k) i (!up)).res (trk w y x) := by
  rcases i with _ | i
  --> h : 0 + j = List.length w + 1;  e : nth w 0 = Letter.quad k
  --> ⊢ … = -(siteCut (Letter.quad k) 0 !up).res (trk w y x)
  · cases e
  --> h : i + 1 + j = List.length w + 1;  e : nth w (i + 1) = Letter.quad k
  --> ⊢ … = -(siteCut (Letter.quad k) (i + 1) !up).res (trk w y x)
  have hi := lt_length_of_nth (e.trans_ne nofun)
  --> hi : i < List.length w
  have h1 := e ▸ (hw.isTrack y x).across_eq (i := i) (by rw [e]; /-> ⊢ (Letter.quad k).isFlight = true -/ rfl)
  --> h1 : (Letter.quad k).across (trk w y x (i + 1)) = r * (sin (trk w y x i) + sin (trk w y x (i + 2)))
  generalize hv : trk w y x = v at h1
  --> v : ℕ → ℝ;  hv : trk w y x = v
  --> h1 : (Letter.quad k).across (v (i + 1)) = r * (sin (v i) + sin (v (i + 2)))
  --> ⊢ (siteCut (Letter.quad k) j up).res (trk (List.reverse w) x y) = -(siteCut (Letter.quad k) (i + 1) !up).res v
  have e1 : trk w.reverse x y j = v (i + 1) := hv ▸ hw.trk_reverse (by omega)
  have e2 : trk w.reverse x y (j - 1) = v (i + 2) := hv ▸ hw.trk_reverse (by omega)
  cases up <;> simp only [siteCut, Cut.res, e1, e2, Bool.not_true, Bool.not_false, Bool.false_eq_true, if_true, if_false,
    Nat.add_sub_cancel]
  --> ⊢ -missRes (-k).toNat (-v (i + 2)) (-v (i + 1)) = -missRes k.toNat (v i) (v (i + 1))
  · linarith only [h1, missRes_sub k (v i) (v (i + 1)) (v (i + 2))]
  --> ⊢ missRes k.toNat (v (i + 2)) (v (i + 1)) = - -missRes (-k).toNat (-v i) (-v (i + 1))
  · linarith only [h1, missRes_sub k (v (i + 2)) (v (i + 1)) (v i)]

theorem Shape.adm_reverse {p : ℕ} (hw : Shape p w) : Adm w.reverse (trk w.reverse x y) ↔ Adm w (trk w y x) := by
  have key {p w y x} (hw : Shape p w) (h : Adm w (trk w y x)) : Adm w.reverse (trk w.reverse x y) := fun j hj => by
    --> hw✝ : Shape p✝ w✝;  h : Adm w (trk w y x);  j : ℕ;  hj : j ≤ (List.reverse w).length + 1
    --> ⊢ (siteCut (nth (List.reverse w) j) j true).res (trk (List.reverse w) x y) < 0 ∧ 0 < (siteCut (nth (List.reverse w) j) j false).res (trk (List.reverse w) x y)
    obtain ⟨i, hi⟩ := Nat.le.dest (List.length_reverse ▸ hj)
    --> i : ℕ;  hi : j + i = List.length w + 1
    replace h := h i (by omega)
    --> h : (siteCut (nth w i) i true).res (trk w y x) < 0 ∧ 0 < (siteCut (nth w i) i false).res (trk w y x)
    rw [nth_reverse hi]
    --> ⊢ (siteCut (nth w i) j true).res (trk (List.reverse w) x y) < 0 ∧ 0 < (siteCut (nth w i) j false).res (trk (List.reverse w) x y)
    cases e : nth w i <;> rw [e] at h
    case quad => simpa only [hw.res_reverse ((add_comm _ _).trans hi) e, neg_pos, neg_lt_zero] using! h.symm
    --> h : (siteCut Letter.stop i true).res (trk w y x) < 0 ∧ 0 < (siteCut Letter.stop i false).res (trk w y x)
    --> e : nth w i = Letter.stop
    --> ⊢ (siteCut Letter.stop j true).res (trk (List.reverse w) x y) < 0 ∧ 0 < (siteCut Letter.stop j false).res (trk (List.reverse w) x y)
    all_goals simpa only [siteCut, Cut.res, hw.trk_reverse hi] using h
  exact ⟨fun h => w.reverse_reverse ▸ key hw.reverse h, key hw⟩

namespace Geo

theorem measurableSet_square : MeasurableSet (fan ×ˢ fan) := measurableSet_Ioo.prod measurableSet_Ioo

theorem integral_square_neg (f : ℝ × ℝ → ℝ) : ∫ z in fan ×ˢ fan, f (-z) = ∫ z in fan ×ˢ fan, f z := by
  simp only [← integral_indicator measurableSet_square]
  --> ⊢ ∫ (x : ℝ × ℝ), (fan ×ˢ fan).indicator (fun z => f (-z)) x ∂volume = ∫ (x : ℝ × ℝ), (fan ×ˢ fan).indicator f x ∂volume
  rw [← integral_neg_eq_self]
  --> ⊢ ∫ (x : ℝ × ℝ), (fan ×ˢ fan).indicator (fun z => f (-z)) (-x) ∂volume = …
  simp only [indicator, mem_prod, mem_fan, Prod.fst_neg, Prod.snd_neg, abs_neg, neg_neg]

theorem integrable_square {f g : ℝ × ℝ → ℝ} (hf : Measurable f) (h : ∀ z, |f z| ≤ a) (hg : Continuous g) :
    IntegrableOn (fun z => f z * g z) (fan ×ˢ fan) :=
  Integrable.bdd_mul ((hg.continuousOn.integrableOn_compact (isCompact_Icc.prod isCompact_Icc)).mono_set
    (prod_mono Ioo_subset_Icc_self Ioo_subset_Icc_self)) hf.aestronglyMeasurable (.of_forall h)

theorem continuous_trk₂ {p : ℕ} (hw : Shape p w) : Continuous fun z : ℝ × ℝ => trk w z.1 z.2 :=
  continuous_pi (hw.continuous_trk continuous_fst continuous_snd)

theorem integral_sign_sub (ha : |a| ≤ π / 2) (hb : |b| ≤ π / 2) (f : ℝ → ℝ) :
    ∫ y in fan, (sign (y - a) - sign (y - b)) / 2 * f y = ∫ y in a..b, f y := by
  wlog h : a ≤ b generalizing a b
  --> this : ∀ {a b : ℝ}, |a| ≤ π / 2 → |b| ≤ π / 2 → a ≤ b → ∫ (y : ℝ) in fan, ((y - a).sign - (y - b).sign) / 2 * f y = ∫ (y : ℝ) in a..b, f y
  --> h : ¬a ≤ b
  · rw [intervalIntegral.integral_symm, ← this hb ha (le_of_not_ge h), ← integral_neg]
    --> ⊢ … = ∫ (a_1 : ℝ) in fan, -(((a_1 - b).sign - (a_1 - a).sign) / 2 * f a_1)
    exact congrArg _ (funext fun y => by ring)
  --> h : a ≤ b
  rw [intervalIntegral.integral_of_le h, integral_Ioc_eq_integral_Ioo,
    ← inter_eq_right.2 (Ioo_subset_Ioo (abs_le.1 ha).1 (abs_le.1 hb).2), ← setIntegral_indicator measurableSet_Ioo]
  --> ⊢ … = ∫ (x : ℝ) in Ioo (-(π / 2)) (π / 2), (Ioo a b).indicator f x ∂volume
  refine setIntegral_congr_ae measurableSet_Ioo ?_
  --> ⊢ ∀ᵐ (x : ℝ), x ∈ fan → ((x - a).sign - (x - b).sign) / 2 * f x = (Ioo a b).indicator f x
  filter_upwards [Measure.ae_ne _ a, Measure.ae_ne _ b] with y h1 h2 _
  --> y : ℝ;  h1 : y ≠ a;  h2 : y ≠ b;  a✝ : y ∈ fan
  --> ⊢ ((y - a).sign - (y - b).sign) / 2 * f y = (Ioo a b).indicator f y
  rcases h1.lt_or_gt with h1 | h1
  --> h1 : y < a
  · simp [sign_of_neg, h1, h1.trans_le h, h1.not_gt]
  --> h1 : a < y
  · rcases h2.lt_or_gt with h2 | h2 <;> simp [sign_of_neg, sign_of_pos, h1, h2, h2.not_gt]

end Geo

theorem trueVal_of_not_isWord (h : ¬IsWord w) : trueVal w = 0 := by simp [trueVal, h]

theorem Shape.siteCut_even (hw : Shape 0 w) (h : i % 2 = 0) :
    siteCut (nth w i) j up = .level j (if up then π / 2 else -(π / 2)) := by
  rcases i with _ | i
  --> h : 0 % 2 = 0  ⊢ siteCut (nth w 0) j up = Cut.level j (if up = true then π / 2 else -(π / 2))
  · rfl
  --> h : (i + 1) % 2 = 0
  --> ⊢ siteCut (nth w (i + 1)) j up = Cut.level j (if up = true then π / 2 else -(π / 2))
  cases e : nth w (i + 1) <;> try rfl
  --> k✝ : ℤ;  e : nth w (i + 1) = Letter.quad k✝
  --> ⊢ siteCut (Letter.quad k✝) j up = Cut.level j (if up = true then π / 2 else -(π / 2))
  have := lt_length_of_nth (e.trans_ne nofun)
  --> this : i < List.length w
  cases e ▸ hw.isTurn (i + 1)

theorem Adm.hit (h : Adm w v) (hw : Shape 0 w) (hj : 2 * j ≤ w.length + 1) : |v (2 * j)| < π / 2 := by
  simpa only [hw.siteCut_even (Nat.mul_mod_right 2 j), Cut.res, sub_pos, sub_neg, abs_lt] using! (h _ hj).symm

theorem trueVal_nonneg (w : Word) : 0 ≤ trueVal w := integral_nonneg fun z => by
  --> ⊢ 0 z ≤ (if IsWord w ∧ Adm w (trk w z.1 z.2) then 1 else 0) * dens w z.1 z.2
  split_ifs with h
  --> h : IsWord w ∧ Adm w (trk w z.1 z.2)  ⊢ 0 z ≤ 1 * dens w z.1 z.2
  · exact mul_nonneg zero_le_one (h.1.shape.dens_nonneg fun _ k => (h.2.hit h.1.shape k).le)
  --> h : ¬(IsWord w ∧ Adm w (trk w z.1 z.2))  ⊢ 0 z ≤ 0 * dens w z.1 z.2
  · exact (zero_mul _).ge

theorem trueVal_neg (w : Word) : trueVal (negW w) = trueVal w := by
  by_cases h : IsWord w
  --> h : IsWord w
  · rw [trueVal, ← integral_square_neg]
    --> ⊢ ∫ (z : ℝ × ℝ) in fan ×ˢ fan, (if IsWord (negW w) ∧ Adm (negW w) (trk (negW w) (-z).1 (-z).2) then 1 else 0) * dens (negW w) (-z).1 (-z).2 = trueVal w
    refine congrArg _ (funext fun z => congrArg₂ _ ?_ h.shape.dens_neg)
    --> z : ℝ × ℝ  ⊢ … = if IsWord w ∧ Adm w (trk w z.1 z.2) then 1 else 0
    congr 1
    --> ⊢ (IsWord (negW w) ∧ Adm (negW w) (trk (negW w) (-z).1 (-z).2)) = (IsWord w ∧ Adm w (trk w z.1 z.2))
    simp only [h, h.neg, Prod.fst_neg, Prod.snd_neg, h.shape.trk_neg, adm_neg]
  --> h : ¬IsWord w
  · rw [trueVal_of_not_isWord h, trueVal_of_not_isWord fun k => h (@negW_negW w ▸ k.neg)]

theorem trueVal_reverse (w : Word) : trueVal w.reverse = trueVal w := by
  by_cases h : IsWord w
  --> h : IsWord w
  · refine (setIntegral_prod_swap ..).symm.trans (congrArg _ (funext fun z => congrArg₂ _ ?_ (h.shape.dens_reverse h.odd)))
    --> z : ℝ × ℝ
    --> ⊢ (if IsWord (List.reverse w) ∧ Adm (List.reverse w) (trk (List.reverse w) z.swap.1 z.swap.2) then 1 else 0) = if IsWord w ∧ Adm w (trk w z.1 z.2) then 1 else 0
    congr 1
    --> ⊢ (IsWord (List.reverse w) ∧ …) = (IsWord w ∧ Adm w (trk w z.1 z.2))
    simp only [h, h.reverse, Prod.fst_swap, Prod.snd_swap, h.shape.adm_reverse]
  --> h : ¬IsWord w
  · rw [trueVal_of_not_isWord h, trueVal_of_not_isWord fun k => h (w.reverse_reverse ▸ k.reverse)]

namespace Shape

theorem quadVal_neg (hw : Shape 0 w) : quadVal (negW w) hi.neg lo.neg hi'.neg lo'.neg = quadVal w lo hi lo' hi' := by
  rw [quadVal, ← integral_square_neg, ← negW_reverse]
  --> ⊢ ∫ (z : ℝ × ℝ) in fan ×ˢ fan, strip hi.neg lo.neg (trk (negW w) (-z).1 (-z).2) * strip hi'.neg lo'.neg (trk (negW (List.reverse w)) (-z).2 (-z).1) * dens (negW w) (-z).1 (-z).2 = quadVal w lo hi lo' hi'
  simp only [quadVal, Prod.fst_neg, Prod.snd_neg, hw.trk_neg, hw.reverse.trk_neg, hw.dens_neg, strip_neg]

theorem quadVal_reverse (hw : Shape 0 w) (odd : w.length % 2 = 1) :
    quadVal w.reverse lo' hi' lo hi = quadVal w lo hi lo' hi' :=
  (setIntegral_prod_swap ..).symm.trans <| congrArg _ <| funext fun z => by
    --> ⊢ strip lo' hi' (trk (List.reverse w) z.swap.1 z.swap.2) * strip lo hi (trk (List.reverse w).reverse z.swap.2 z.swap.1) * dens (List.reverse w) z.swap.1 z.swap.2 = strip lo hi (trk w z.1 z.2) * strip lo' hi' (trk (List.reverse w) z.2 z.1) * dens w z.1 z.2
    rw [hw.dens_reverse odd, List.reverse_reverse, mul_comm (strip ..)]; /-> ⊢ strip lo hi (trk w z.swap.2 z.swap.1) * … * dens w z.swap.2 z.swap.1 = … -/ rfl

theorem integrable_mul_dens (hw : Shape 0 w) {f g : (ℕ → ℝ) → ℝ} (hf : Measurable f) (hg : Measurable g)
    (f1 : ∀ v, |f v| ≤ 1) (g1 : ∀ v, |g v| ≤ 1) :
    IntegrableOn (fun z : ℝ × ℝ => f (trk w z.1 z.2) * g (trk w.reverse z.2 z.1) * dens w z.1 z.2) (fan ×ˢ fan) :=
  integrable_square ((hf.comp (continuous_trk₂ hw).measurable).mul
    (hg.comp ((continuous_trk₂ hw.reverse).comp continuous_swap).measurable))
    (fun _ => (abs_mul ..).trans_le (mul_le_one₀ (f1 _) (abs_nonneg _) (g1 _)))
    (hw.continuous_dens continuous_fst continuous_snd)

theorem integrable_quad (hw : Shape 0 w) (lo hi lo' hi' : Cut) : IntegrableOn (fun z : ℝ × ℝ =>
    strip lo hi (trk w z.1 z.2) * strip lo' hi' (trk w.reverse z.2 z.1) * dens w z.1 z.2) (fan ×ˢ fan) :=
  hw.integrable_mul_dens (measurable_strip _ _) (measurable_strip _ _) (abs_strip_le _ _) (abs_strip_le _ _)

theorem fits_siteCut (hw : Shape 0 w) (hi : i ≤ w.length) (h : nth w i ≠ .axis) : (siteCut (nth w i) i up).Fits w := by
  rcases i.mod_two_eq_zero_or_one with e | e
  --> e : i % 2 = 0
  · rw [hw.siteCut_even e]
    --> ⊢ Cut.Fits w (Cut.level i (if up = true then π / 2 else -(π / 2)))
    exact ⟨e, hi, by split <;> simp only [abs_neg, abs_of_pos pi_div_two_pos, le_refl]⟩
  --> e : i % 2 = 1
  · obtain ⟨k, hk⟩ := (Letter.isFlight_iff.1 (hw.isFlight i)).resolve_left h
    --> k : ℤ;  hk : nth w i = Letter.quad k
    rw [hk]
    --> ⊢ Cut.Fits w (siteCut (Letter.quad k) i up)
    exact ⟨e, .inr (by rw [hk]; /-> ⊢ siteCut (Letter.quad k) i up = Cut.miss i up (if up = true then k else -k).toNat -/ rfl)⟩

end Shape

namespace Geo

theorem shrink_map (h : |b - b'| ≤ |l.map a b - l.map a' b'|) : |l.map a b - l.map a' b'| ≤ |a - a'| ∧
    ((l.isFlight → |a| ≤ π / 2 ∧ |a'| ≤ π / 2) → Like (l.map a b) (l.map a' b') a a') := by
  by_cases hl : l.isFlight
  --> hl : l.isFlight = true
  · refine ⟨not_lt.1 fun k => ?_, fun k => (Like.of_near ?_).trans ((like_map_map (c := b) hl).trans (like_sin (k hl).1 (k hl).2))⟩
    --> k : |a - a'| < |l.map a b - l.map a' b'|  ⊢ False
    · linarith only [abs_flight_sub_le hl k.le h, k, abs_nonneg (a - a')]
    --> k : l.isFlight = true → |a| ≤ π / 2 ∧ |a'| ≤ π / 2
    --> ⊢ |l.map a b - l.map a' b' - (l.map a b - l.map a' b)| ≤ 4 / 5 * |l.map a b - l.map a' b'|
    · grw [← h, sub_sub_sub_cancel_left, l.map_comm, l.map_comm a', abs_flight_sub_le' hl]
  --> hl : ¬l.isFlight = true
  · have e : l.map a b - l.map a' b' = (a - a' + (b - b')) / 2 := by
      cases l <;> first | exact (hl rfl).elim | (simp only [Letter.map]; ring)
    refine ⟨?_, fun _ => (Like.of_near ?_).trans (like_mul one_half_pos)⟩
    --> ⊢ |l.map a b - l.map a' b'| ≤ |a - a'|
    · rw [e, abs_div, abs_two] at h ⊢
      --> h : |b - b'| ≤ |a - a' + (b - b')| / 2  ⊢ |a - a' + (b - b')| / 2 ≤ |a - a'|
      linarith only [h, abs_add_le (a - a') (b - b')]
    --> x✝ : l.isFlight = true → |a| ≤ π / 2 ∧ |a'| ≤ π / 2
    --> ⊢ |l.map a b - l.map a' b' - (1 / 2 * a - 1 / 2 * a')| ≤ 4 / 5 * |l.map a b - l.map a' b'|
    · rw [abs_le] at h ⊢
      --> h : -|l.map a b - l.map a' b'| ≤ b - b' ∧ b - b' ≤ |l.map a b - l.map a' b'|
      --> ⊢ -(4 / 5 * |l.map a b - l.map a' b'|) ≤ … ∧ l.map a b - l.map a' b' - (1 / 2 * a - 1 / 2 * a') ≤ 4 / 5 * |l.map a b - l.map a' b'|
      constructor <;> linarith only [e, h.1, h.2]

/-- The difference of two tracks shrinks from the position `m` to the next. -/
structure Shr (w : Word) (v v' : ℕ → ℝ) (m : ℕ) : Prop where
  shape : Shape 0 w
  left : IsTrack w v
  right : IsTrack w v'
  len : m ≤ w.length
  le : |v (m + 1) - v' (m + 1)| ≤ |v m - v' m|

theorem shr_trk (hw : Shape 0 w) (hm : m ≤ w.length)
    (h : |trk w y x (m + 1) - trk w e e' (m + 1)| ≤ |trk w y x m - trk w e e' m|) : Shr w (trk w y x) (trk w e e') m :=
  ⟨hw, hw.isTrack _ _, hw.isTrack _ _, hm, h⟩

theorem shr_or (hw : Shape 0 w) (odd : w.length % 2 = 1) (h : i + j = w.length) (y x e e' : ℝ) :
    Shr w (trk w y x) (trk w e e') i ∨ Shr w.reverse (trk w.reverse x y) (trk w.reverse e' e) j :=
  (le_total _ _).imp (shr_trk hw (by omega)) fun k => shr_trk (hw.reverse.cast 0) (by rw [List.length_reverse]; omega) <| by
    --> ⊢ |trk (List.reverse w) x y (j + 1) - trk (List.reverse w) e' e (j + 1)| ≤ |trk (List.reverse w) x y j - trk (List.reverse w) e' e j|
    simpa only [hw.trk_reverse (i := j) (j := i + 1) (by omega), hw.trk_reverse (i := j + 1) (j := i) (by omega)]

namespace Shr

theorem step (h : Shr w v v' (m + 1)) : Shr w v v' m ∧
    ((m % 2 = 0 → |v m| ≤ π / 2 ∧ |v' m| ≤ π / 2) → Like (v (m + 1)) (v' (m + 1)) (v m) (v' m)) := by
  have k := shrink_map (h.left m h.len ▸ h.right m h.len ▸ h.le)
  --> k : |(nth w (m + 1)).map (v m) (v (m + 1 + 1)) - (nth w (m + 1)).map (v' m) (v' (m + 1 + 1))| ≤ |v m - v' m| ∧ (((nth w (m + 1)).isFlight = true → |v m| ≤ π / 2 ∧ |v' m| ≤ π / 2) → Like ((nth w (m + 1)).map (v m) (v (m + 1 + 1))) ((nth w (m + 1)).map (v' m) (v' (m + 1 + 1))) (v m) (v' m))
  rw [← h.left m h.len, ← h.right m h.len, h.shape.isFlight_iff m.succ_pos h.len] at k
  --> k : |v (m + 1) - v' (m + 1)| ≤ |v m - v' m| ∧ (((m.succ + 0) % 2 = 1 → |v m| ≤ π / 2 ∧ |v' m| ≤ π / 2) → Like (v (m + 1)) (v' (m + 1)) (v m) (v' m))
  exact ⟨⟨h.1, h.2, h.3, Nat.le_of_succ_le h.4, k.1⟩, fun e => k.2 fun _ => e (by omega)⟩

theorem mono (h : Shr w v v' m) (hi : i ≤ m) : Shr w v v' i := Nat.decreasingInduction (fun _ _ h => h.step.1) h hi

theorem like (h : Shr w v v' m) (H : ∀ j, 2 * j < m → |v (2 * j)| ≤ π / 2 ∧ |v' (2 * j)| ≤ π / 2) :
    Like (v m) (v' m) (v 0) (v' 0) := by
  induction m with
  --> h : Shr w v v' 0;  H : ∀ (j : ℕ), 2 * j < 0 → |v (2 * j)| ≤ π / 2 ∧ |v' (2 * j)| ≤ π / 2
  --> ⊢ Like (v 0) (v' 0) (v 0) (v' 0)
  | zero => exact .of_sub rfl
  | succ m ih =>
    --> ih : Shr w v v' m → (∀ (j : ℕ), 2 * j < m → |v (2 * j)| ≤ π / 2 ∧ |v' (2 * j)| ≤ π / 2) → Like (v m) (v' m) (v 0) (v' 0)
    --> h : Shr w v v' (m + 1);  H : ∀ (j : ℕ), 2 * j < m + 1 → |v (2 * j)| ≤ π / 2 ∧ |v' (2 * j)| ≤ π / 2
    --> ⊢ Like (v (m + 1)) (v' (m + 1)) (v 0) (v' 0)
    refine (h.step.2 fun e => ?_).trans (ih h.step.1 fun j k => H j (Nat.le.step k))
    --> e : m % 2 = 0  ⊢ |v m| ≤ π / 2 ∧ |v' m| ≤ π / 2
    obtain ⟨j, rfl⟩ := Nat.dvd_of_mod_eq_zero e
    --> j : ℕ
    --> ih : Shr w v v' (2 * j) → (∀ (j_1 : ℕ), 2 * j_1 < 2 * j → |v (2 * j_1)| ≤ π / 2 ∧ |v' (2 * j_1)| ≤ π / 2) → Like (v (2 * j)) (v' (2 * j)) (v 0) (v' 0)
    --> h : Shr w v v' (2 * j + 1)
    --> H : ∀ (j_1 : ℕ), 2 * j_1 < 2 * j + 1 → |v (2 * j_1)| ≤ π / 2 ∧ |v' (2 * j_1)| ≤ π / 2
    --> e : 2 * j % 2 = 0  ⊢ |v (2 * j)| ≤ π / 2 ∧ |v' (2 * j)| ≤ π / 2
    exact H j (lt_add_one _)

theorem side_eq_of_hits (h : Shr w v v' m) (hm : c.pos ≤ m + 1) (on : c.On v')
    (H : (∀ j, 2 * j < c.pos → |v (2 * j)| ≤ π / 2 ∧ |v' (2 * j)| ≤ π / 2) → Like (c.res v) 0 (v 0) (v' 0)) :
    c.side v = sign (v 0 - v' 0) := by
  unfold Cut.side
  --> ⊢ (if h : ∃ j, 2 * j < c.pos ∧ π / 2 < |v (2 * j)| then (v (2 * Nat.find h)).sign else (c.res v).sign) = (v 0 - v' 0).sign
  split_ifs with k
  --> k : ∃ j, 2 * j < c.pos ∧ π / 2 < |v (2 * j)|  ⊢ (v (2 * Nat.find k)).sign = (v 0 - v' 0).sign
  · obtain ⟨h1, h2⟩ := Nat.find_spec k
    --> h1 : 2 * Nat.find k < c.pos;  h2 : π / 2 < |v (2 * Nat.find k)|
    have h3 := abs_le.1 (on.2 _ h1)
    --> h3 : -(π / 2) ≤ v' (2 * Nat.find k) ∧ v' (2 * Nat.find k) ≤ π / 2
    rw [← ((h.mono (Nat.le_of_lt_succ (h1.trans_le hm))).like fun j hj =>
      ⟨not_lt.1 fun e => Nat.find_min k (by omega) ⟨hj.trans h1, e⟩, on.2 j (hj.trans h1)⟩).sign]
    --> ⊢ (v (2 * Nat.find k)).sign = (v (2 * Nat.find k) - v' (2 * Nat.find k)).sign
    rcases lt_abs.1 h2 with h2 | h2
    --> h2 : π / 2 < v (2 * Nat.find k)
    · rw [sign_of_pos, sign_of_pos] <;> linarith only [h2, h3.1, h3.2]
    --> h2 : π / 2 < -v (2 * Nat.find k)
    · rw [sign_of_neg, sign_of_neg] <;> linarith only [h2, h3.1, h3.2]
  --> k : ¬∃ j, 2 * j < c.pos ∧ π / 2 < |v (2 * j)|  ⊢ (c.res v).sign = (v 0 - v' 0).sign
  · rw [← (H fun j hj => ⟨not_lt.1 fun e => k ⟨j, hj, e⟩, on.2 j hj⟩).sign, sub_zero]

theorem side_eq (h : Shr w v v' c.pos) (hc : c.Fits w) (on : c.On v') : c.side v = sign (v 0 - v' 0) := by
  refine h.side_eq_of_hits (Nat.le_succ _) on fun H => .trans ?_ (h.like H)
  --> H : ∀ (j : ℕ), 2 * j < c.pos → |v (2 * j)| ≤ π / 2 ∧ |v' (2 * j)| ≤ π / 2
  --> ⊢ Like (c.res v) 0 (v c.pos) (v' c.pos)
  obtain ⟨i, a⟩ | ⟨_ | i, up, K⟩ := c
  --> i : ℕ;  a : ℝ;  h : Shr w v v' (Cut.level i a).pos;  hc : Cut.Fits w (Cut.level i a)
  --> on : (Cut.level i a).On v'
  --> H : ∀ (j : ℕ), 2 * j < (Cut.level i a).pos → |v (2 * j)| ≤ π / 2 ∧ |v' (2 * j)| ≤ π / 2
  --> ⊢ Like ((Cut.level i a).res v) 0 (v (Cut.level i a).pos) (v' (Cut.level i a).pos)
  · exact .of_sub ((sub_zero _).trans (congrArg (v i - ·) (sub_eq_zero.1 on.1).symm))
  --> up : Bool;  K : ℕ;  h : Shr w v v' (Cut.miss 0 up K).pos;  hc : Cut.Fits w (Cut.miss 0 up K)
  --> on : (Cut.miss 0 up K).On v'
  --> H : ∀ (j : ℕ), 2 * j < (Cut.miss 0 up K).pos → |v (2 * j)| ≤ π / 2 ∧ |v' (2 * j)| ≤ π / 2
  --> ⊢ Like ((Cut.miss 0 up K).res v) 0 (v (Cut.miss 0 up K).pos) (v' (Cut.miss 0 up K).pos)
  · cases hc.1
  --> up : Bool;  K i : ℕ;  h : Shr w v v' (Cut.miss (i + 1) up K).pos
  --> hc : Cut.Fits w (Cut.miss (i + 1) up K);  on : (Cut.miss (i + 1) up K).On v'
  --> H : ∀ (j : ℕ), 2 * j < (Cut.miss (i + 1) up K).pos → |v (2 * j)| ≤ π / 2 ∧ |v' (2 * j)| ≤ π / 2
  --> ⊢ Like ((Cut.miss (i + 1) up K).res v) 0 (v (Cut.miss (i + 1) up K).pos) (v' (Cut.miss (i + 1) up K).pos)
  have key {k a b c a' b' c'} (e : b = (Letter.quad k).map a c) (e' : b' = (Letter.quad k).map a' c')
      (h : |c - c'| ≤ |b - b'|) (on : missRes k.toNat a' b' = 0) : Like (missRes k.toNat a b) 0 b b' := by
    have L {a b c} (e : b = (Letter.quad k).map a c) : Like b (-graze (-k).toNat (-c)) (missRes k.toNat a b) 0 :=
      (like_graze' (e ▸ (abs_quad_lt ..).le) _ _).congr rfl <| by
        --> e✝ : b✝ = (Letter.quad k).map a✝ c✝;  h : |c✝ - c'| ≤ |b✝ - b'|
        --> ⊢ missRes (-k).toNat (-c) (-b) - 0 = missRes k.toNat a b - 0
        linarith only [missRes_sub k a b c, e ▸ Letter.across_map (l := .quad k) rfl a c]
    refine (L e).symm.trans (Like.of_near ?_).symm
    --> ⊢ |b - b' - (b - -graze (-k).toNat (-c))| ≤ 4 / 5 * |b - b'|
    grw [← h, sub_sub_sub_cancel_left, (L e').eq.2 on, neg_sub_neg, abs_graze_sub_le, neg_sub_neg]
  have e := hc.2.resolve_left (Nat.lt_succ_of_le h.len).ne
  --> e : siteCut (nth w (i + 1)) (i + 1) up = Cut.miss (i + 1) up K
  have e1 := h.left i h.len
  --> e1 : v (i + 1) = (nth w (i + 1)).map (v i) (v (i + 2))
  have e2 := h.right i h.len
  --> e2 : v' (i + 1) = (nth w (i + 1)).map (v' i) (v' (i + 2))
  generalize nth w (i + 1) = l at e e1 e2
  --> l : Letter;  e : siteCut l (i + 1) up = Cut.miss (i + 1) up K
  --> e1 : v (i + 1) = l.map (v i) (v (i + 2));  e2 : v' (i + 1) = l.map (v' i) (v' (i + 2))
  cases l <;> cases e
  --> k✝ : ℤ;  e1 : v (i + 1) = (Letter.quad k✝).map (v i) (v (i + 2))
  --> e2 : v' (i + 1) = (Letter.quad k✝).map (v' i) (v' (i + 2))
  --> h : Shr w v v' (Cut.miss (i + 1) up (if up = true then k✝ else -k✝).toNat).pos
  --> hc : Cut.Fits w (Cut.miss (i + 1) up (if up = true then k✝ else -k✝).toNat)
  --> on : (Cut.miss (i + 1) up (if up = true then k✝ else -k✝).toNat).On v'
  --> H : ∀ (j : ℕ), 2 * j < (Cut.miss (i + 1) up (if up = true then k✝ else -k✝).toNat).pos → …
  --> ⊢ Like ((Cut.miss (i + 1) up (if up = true then k✝ else -k✝).toNat).res v) 0 (v (Cut.miss (i + 1) up (if up = true then k✝ else -k✝).toNat).pos) (v' (Cut.miss (i + 1) up (if up = true then k✝ else -k✝).toNat).pos)
  cases up
  --> h : Shr w v v' (Cut.miss (i + 1) false (if false = true then k✝ else -k✝).toNat).pos
  --> hc : Cut.Fits w (Cut.miss (i + 1) false (if false = true then k✝ else -k✝).toNat)
  --> on : (Cut.miss (i + 1) false (if false = true then k✝ else -k✝).toNat).On v'
  --> H : ∀ (j : ℕ), 2 * j < (Cut.miss (i + 1) false (if false = true then k✝ else -k✝).toNat).pos → …
  --> ⊢ Like ((Cut.miss (i + 1) false (if false = true then k✝ else -k✝).toNat).res v) 0 (v (Cut.miss (i + 1) false (if false = true then k✝ else -k✝).toNat).pos) (v' (Cut.miss (i + 1) false (if false = true then k✝ else -k✝).toNat).pos)
  · have N {k a b c} (e : b = (Letter.quad k).map a c) : -b = (Letter.quad (-k)).map (-a) (-c) := e ▸ (Letter.map_neg ..).symm
    exact (key (N e1) (N e2) (by simpa only [← neg_sub', abs_neg] using! h.le) (neg_eq_zero.1 on.1)).swap.congr
      ((sub_zero _).trans (zero_sub _).symm) (neg_sub_neg ..)
  --> h : Shr w v v' (Cut.miss (i + 1) true (if true = true then k✝ else -k✝).toNat).pos
  --> hc : Cut.Fits w (Cut.miss (i + 1) true (if true = true then k✝ else -k✝).toNat)
  --> on : (Cut.miss (i + 1) true (if true = true then k✝ else -k✝).toNat).On v'
  --> H : ∀ (j : ℕ), 2 * j < (Cut.miss (i + 1) true (if true = true then k✝ else -k✝).toNat).pos → …
  --> ⊢ Like ((Cut.miss (i + 1) true (if true = true then k✝ else -k✝).toNat).res v) 0 (v (Cut.miss (i + 1) true (if true = true then k✝ else -k✝).toNat).pos) (v' (Cut.miss (i + 1) true (if true = true then k✝ else -k✝).toNat).pos)
  · exact key e1 e2 h.le on.1

theorem side_miss {K : ℕ} (h : Shr w v v' (2 * j)) (on : (Cut.miss (2 * j + 1) up K).On v')
    (H : Like ((Cut.miss (2 * j + 1) up K).res v) 0 (sin (v (2 * j))) (sin (v' (2 * j)))) :
    (Cut.miss (2 * j + 1) up K).side v = sign (v 0 - v' 0) :=
  h.side_eq_of_hits le_rfl on fun k => (H.trans ((k j (lt_add_one _)).elim like_sin)).trans (h.like fun j e => k j (Nat.le.step e))

end Shr

theorem like_of_neg (h : Like e 0 (sin (-a)) (sin (-a'))) : Like (-e) 0 (sin a) (sin a') :=
  h.swap.congr (by ring) (by rw [sin_neg, sin_neg, neg_sub_neg])

/-- U2 for the two misses of one flight. -/
theorem like_or_like {k : ℤ} (hk : k.toNat = 0) (h : e = (Letter.quad k).map a b) (h' : e' = (Letter.quad k).map a' b')
    (ha : missRes 0 a' e' = 0) (hb : missRes 0 b' e' = 0) :
    Like (missRes 0 a e) 0 (sin a) (sin a') ∨ Like (missRes 0 b e) 0 (sin b) (sin b') := by
  have E {e a b} (h : e = (Letter.quad k).map a b) : |e| ≤ π / 4 ∧ missRes 0 b e = missRes (-k).toNat (-a) (-e) :=
    ⟨h ▸ (abs_quad_lt ..).le, by linarith only [hk ▸ missRes_sub k b e a, h ▸ Letter.across_map (l := .quad k) rfl a b]⟩
  have S : Like e e' (missRes 0 a e + missRes 0 b e) 0 := by
    have z : missRes 0 a' e' + missRes 0 b' e' = 0 := by rw [ha, hb, add_zero]
    rw [(E h').2] at z
    --> z : missRes 0 a' e' + missRes (-k).toNat (-a') (-e') = 0
    rw [(E h).2]
    --> ⊢ Like e e' (missRes 0 a e + missRes (-k).toNat (-a) (-e)) 0
    generalize (-k).toNat = K at z
    --> K : ℕ;  z : missRes 0 a' e' + missRes K (-a') (-e') = 0
    --> ⊢ Like e e' (missRes 0 a e + missRes K (-a) (-e)) 0
    cases K
    --> z : missRes 0 a' e' + missRes 0 (-a') (-e') = 0  ⊢ Like e e' (missRes 0 a e + missRes 0 (-a) (-e)) 0
    · exact ((missRes_add_neg (E h').1 _).ne z).elim
    --> z : missRes 0 a' e' + missRes (n✝ + 1) (-a') (-e') = 0
    --> ⊢ Like e e' (missRes 0 a e + missRes (n✝ + 1) (-a) (-e)) 0
    rw [missRes_add] at z ⊢
    --> z : missRes n✝ (π / 2) (-e') = 0  ⊢ Like e e' (missRes n✝ (π / 2) (-e)) 0
    exact (like_graze' (E h').1 _ _).eq.2 z ▸ like_graze' (E h).1 _ _
  have T {a a'} (ha : missRes 0 a' e' = 0) (H : Like e e' (missRes 0 a e) 0) : Like (missRes 0 a e) 0 (sin a) (sin a') :=
    H.symm.trans <| ((H.symm.add ((like_graze (E h').1 _ _).eq.2 ha.symm ▸ like_graze (E h).1 0 a').symm).symm.congr rfl
      (by ring)).trans (like_missRes 0 e)
  have U {p q : ℝ} (k : |q| ≤ |p|) (z : p + q = 0 → p = 0) : Like (p + q) 0 p 0 :=
    .of_imp (fun _ => not_le.1 fun n => by linarith [abs_of_nonneg n, neg_abs_le q])
      (fun _ => not_le.1 fun n => by linarith [abs_of_nonpos n, le_abs_self q]) z
  by_cases z : e = e'
  --> z : e = e'
  · exact .inl (ha ▸ z ▸ like_missRes 0 e)
  --> z : ¬e = e'
  refine (le_total _ _).imp (fun k => T ha (S.trans (U k (S.eq.2 · |> z |>.elim)))) fun k => ?_
  --> hk : k✝.toNat = 0;  h : e = (Letter.quad k✝).map a b;  h' : e' = (Letter.quad k✝).map a' b'
  --> E : ∀ {e a b : ℝ}, e = (Letter.quad k✝).map a b → |e| ≤ π / 4 ∧ missRes 0 b e = missRes (-k✝).toNat (-a) (-e)
  --> k : |missRes 0 a e| ≤ |missRes 0 b e|  ⊢ Like (missRes 0 b e) 0 (sin b) (sin b')
  rw [add_comm] at S
  --> S : Like e e' (missRes 0 b e + missRes 0 a e) 0
  exact T hb (S.trans (U k (S.eq.2 · |> z |>.elim)))

end Geo

namespace Cut.Fits

theorem pos_le (h : c.Fits w) : c.pos ≤ w.length + 1 := by
  cases c
  --> i✝ : ℕ;  c✝ : ℝ;  h : Fits w (level i✝ c✝)  ⊢ (level i✝ c✝).pos ≤ List.length w + 1
  · exact h.2.1.step
  --> i✝ : ℕ;  up✝ : Bool;  K✝ : ℕ;  h : Fits w (miss i✝ up✝ K✝)
  --> ⊢ (miss i✝ up✝ K✝).pos ≤ List.length w + 1
  · exact h.2.elim (·.le) fun e => not_lt.1 fun k => by cases nth_of_length_lt (Nat.lt_of_succ_lt k) ▸ e

protected theorem neg (h : c.Fits w) : c.neg.Fits (negW w) := by
  cases c
  --> i✝ : ℕ;  c✝ : ℝ;  h : Fits w (level i✝ c✝)  ⊢ Fits (negW w) (level i✝ c✝).neg
  · simpa only [Fits, neg, length_negW, abs_neg]
  --> i✝ : ℕ;  up✝ : Bool;  K✝ : ℕ;  h : Fits w (miss i✝ up✝ K✝)  ⊢ Fits (negW w) (miss i✝ up✝ K✝).neg
  · exact ⟨h.1, h.2.imp (by simp) fun e => by rw [nth_negW, siteCut_neg, e]; /-> e : siteCut (nth w i✝) i✝ up✝ = miss i✝ up✝ K✝  ⊢ (miss i✝ up✝ K✝).neg = miss i✝ (!up✝) K✝ -/ rfl⟩

theorem of_prefix (h : c.Fits w) (hp : w' <+: w) (hc : c.pos ≤ w'.length + 1) (even : w'.length % 2 = 0) :
    c.Fits w' := by
  obtain ⟨s, rfl⟩ := hp
  --> s : List Letter;  h : Fits (w' ++ s) c
  cases c <;> rw [pos] at hc <;> obtain ⟨h1, h2⟩ := h
  --> i✝ : ℕ;  c✝ : ℝ;  hc : i✝ ≤ List.length w' + 1;  h1 : i✝ % 2 = 0
  --> h2 : i✝ ≤ (w' ++ s).length ∧ |c✝| ≤ π / 2  ⊢ Fits w' (level i✝ c✝)
  · exact ⟨h1, by omega, h2.2⟩
  --> i✝ : ℕ;  up✝ : Bool;  K✝ : ℕ;  hc : i✝ ≤ List.length w' + 1;  h1 : i✝ % 2 = 1
  --> h2 : i✝ = (w' ++ s).length + 1 ∨ siteCut (nth (w' ++ s) i✝) i✝ up✝ = miss i✝ up✝ K✝
  --> ⊢ Fits w' (miss i✝ up✝ K✝)
  · refine ⟨h1, or_iff_not_imp_left.2 fun k => ?_⟩
    --> k : ¬i✝ = List.length w' + 1  ⊢ siteCut (nth w' i✝) i✝ up✝ = miss i✝ up✝ K✝
    rw [nth_append_left (by omega), List.length_append] at h2
    --> h2 : i✝ = List.length w' + s.length + 1 ∨ siteCut (nth w' i✝) i✝ up✝ = miss i✝ up✝ K✝
    exact h2.resolve_left (by omega)

theorem abs_le (hc : c.Fits w) (hw : Shape 0 w) (h : c.On (trk w e x)) : |e| ≤ π / 2 := by
  rw [← hw.trk_zero (y := e) (x := x)]
  --> ⊢ |trk w e x 0| ≤ π / 2
  obtain ⟨_ | i, a⟩ | ⟨_ | i, up, K⟩ := c
  --> a : ℝ;  hc : Fits w (level 0 a);  h : (level 0 a).On (trk w e x)
  exacts [on_level_zero.1 h ▸ hc.2.2, h.2 0 i.succ_pos, (nomatch hc.1), h.2 0 i.succ_pos]

/-- **U**. The right pin may be open or closed. -/
theorem side_eq (hc : c.Fits w) (hw : Shape 0 w) (h : c.On (trk w e x)) (y : ℝ) :
    c.side (trk w y x) = sign (y - e) := by
  have S : Shr w (trk w y x) (trk w e x) w.length := shr_trk hw le_rfl (by simp [hw.trk_last])
  suffices _ = sign (trk w y x 0 - trk w e x 0) by rwa [hw.trk_zero, hw.trk_zero] at this
  --> ⊢ c.side (trk w y x) = (trk w y x 0 - trk w e x 0).sign
  obtain k | k := Nat.of_le_succ hc.pos_le
  --> k : c.pos ≤ List.length w
  · exact (S.mono k).side_eq hc h
  --> k : c.pos = (List.length w).succ
  obtain _ | ⟨i, up, K⟩ := c
  --> i✝ : ℕ;  hc : Fits w (level i✝ c✝);  h : (level i✝ c✝).On (trk w e x)
  --> k : (level i✝ c✝).pos = (List.length w).succ
  --> ⊢ (level i✝ c✝).side (trk w y x) = (trk w y x 0 - trk w e x 0).sign
  · exact ((Nat.lt_succ_of_le hc.2.1).ne k).elim
  --> i : ℕ;  up : Bool;  K : ℕ;  hc : Fits w (miss i up K);  h : (miss i up K).On (trk w e x)
  --> k : (miss i up K).pos = (List.length w).succ
  --> ⊢ (miss i up K).side (trk w y x) = (trk w y x 0 - trk w e x 0).sign
  obtain ⟨j, rfl⟩ := Nat.odd_iff.2 hc.1
  --> j : ℕ;  hc : Fits w (miss (2 * j + 1) up K);  h : (miss (2 * j + 1) up K).On (trk w e x)
  --> k : (miss (2 * j + 1) up K).pos = (List.length w).succ
  --> ⊢ (miss (2 * j + 1) up K).side (trk w y x) = (trk w y x 0 - trk w e x 0).sign
  have E : trk w e x (2 * j + 1) = trk w y x (2 * j + 1) := (hw.trk_of_lt k.ge).trans (hw.trk_of_lt k.ge).symm
  have T {a a'} (z : missRes K a' (trk w e x (2 * j + 1)) = 0) := z ▸ @like_missRes a a' K (trk w e x (2 * j + 1))
  --> T : ∀ {a a' : ℝ}, missRes K a' (trk w e x (2 * j + 1)) = 0 → Like (missRes K a (trk w e x (2 * j + 1))) 0 (sin a) (sin a')
  refine (S.mono (Nat.succ_inj.1 k).le).side_miss h ?_
  --> ⊢ Like ((miss (2 * j + 1) up K).res (trk w y x)) 0 (sin (trk w y x (2 * j))) (sin (trk w e x (2 * j)))
  cases up <;> rw [res, ← E]
  --> hc : Fits w (miss (2 * j + 1) false K);  h : (miss (2 * j + 1) false K).On (trk w e x)
  --> k : (miss (2 * j + 1) false K).pos = (List.length w).succ
  --> ⊢ Like (-missRes K (-trk w y x (2 * j + 1 - 1)) (-trk w e x (2 * j + 1))) 0 (sin (trk w y x (2 * j))) (sin (trk w e x (2 * j)))
  · exact like_of_neg (neg_eq_zero.1 h.1 ▸ like_missRes K _)
  --> hc : Fits w (miss (2 * j + 1) true K);  h : (miss (2 * j + 1) true K).On (trk w e x)
  --> k : (miss (2 * j + 1) true K).pos = (List.length w).succ
  --> ⊢ Like (missRes K (trk w y x (2 * j + 1 - 1)) (trk w e x (2 * j + 1))) 0 (sin (trk w y x (2 * j))) (sin (trk w e x (2 * j)))
  · exact T h.1

theorem eq_of_on (hc : c.Fits w) (hw : Shape 0 w) (h : c.On (trk w e x)) (h' : c.On (trk w y x)) : y = e := by
  rw [← sub_eq_zero, ← Real.sign_eq_zero_iff, ← hc.side_eq hw h, side_of_hits h'.2, h'.1, Real.sign_zero]

theorem edge_eq (hc : c.Fits w) (hw : Shape 0 w) (h : c.On (trk w e x)) : edge w c x = e :=
  hc.eq_of_on hw h (Classical.epsilon_spec (p := fun y => c.On (trk w y x)) ⟨e, h⟩)

theorem edge_neg (hc : c.Fits w) (hw : Shape 0 w) (h : ∃ e, c.On (trk w e x)) :
    edge (negW w) c.neg (-x) = -edge w c x := by
  obtain ⟨e, h⟩ := h
  --> e : ℝ;  h : c.On (trk w e x)
  rw [hc.edge_eq hw h]
  --> ⊢ edge (negW w) c.neg (-x) = -e
  exact hc.neg.edge_eq hw.neg (by rwa [hw.trk_neg, on_neg])

theorem continuousOn_edge (hc : c.Fits w) (hw : Shape 0 w) : ContinuousOn (edge w c) {x | ∃ e, c.On (trk w e x)} := by
  refine fun x _ => tendsto_nhds.2 fun t ht hx => eventually_nhdsWithin_iff.2 ?_
  --> x : ℝ;  x✝ : x ∈ {x | ∃ e, c.On (trk w e x)};  t : Set ℝ;  ht : IsOpen t;  hx : edge w c x ∈ t
  --> ⊢ ∀ᶠ (x : ℝ) in nhds x, x ∈ {x | ∃ e, c.On (trk w e x)} → edge w c x ∈ t
  refine (((isCompact_Icc (a := -(π / 2)) (b := π / 2)).diff ht).eventually_forall_of_forall_eventually
    (P := fun x e => ¬c.On (trk w e x)) fun e he => ?_).mono fun x H ⟨e, h⟩ => ?_
  --> e : ℝ;  he : e ∈ Icc (-(π / 2)) (π / 2) \ t  ⊢ ∀ᶠ (z : ℝ × ℝ) in nhds (x, e), ¬c.On (trk w z.2 z.1)
  · exact (c.isClosed_on.preimage ((continuous_trk₂ hw).comp continuous_swap)).compl_mem_nhds
      fun h => he.2 (hc.edge_eq (e := e) (x := x) hw h ▸ hx)
  --> x✝¹ : x✝² ∈ {x | ∃ e, c.On (trk w e x)};  hx : edge w c x✝² ∈ t
  --> H : ∀ y ∈ Icc (-(π / 2)) (π / 2) \ t, ¬c.On (trk w y x);  e : ℝ;  h : c.On (trk w e x)
  · exact hc.edge_eq hw h ▸ by_contra fun k => H e ⟨_root_.abs_le.1 (hc.abs_le hw h), k⟩ h

/-- An edge, as a continuous function of any parameter. -/
theorem exists_fun (hc : c.Fits w) (hw : Shape 0 w) {X : ℝ → ℝ} {s t : Set ℝ} (hX : ContinuousOn X s)
    (h : ∀ y ∈ s, ∃ e ∈ t, c.On (trk w e (X y))) : ∃ E, ContinuousOn E s ∧ ∀ y ∈ s, E y ∈ t ∧ c.On (trk w (E y) (X y)) :=
  ⟨_, (hc.continuousOn_edge hw).comp' hX fun y k => (h y k).imp fun _ => And.right,
    fun y k => let ⟨_, k⟩ := h y k; by rwa [hc.edge_eq hw k.2]⟩

theorem exists_fixed (hc : c.Fits w) (hw : Shape 0 w) {X : ℝ → ℝ} (hab : a ≤ b) (hX : ContinuousOn X (Icc a b))
    (h : ∀ y ∈ Icc a b, ∃ e ∈ Icc a b, c.On (trk w e (X y))) : ∃ y ∈ Icc a b, c.On (trk w y (X y)) := by
  obtain ⟨E, h1, h2⟩ := hc.exists_fun hw hX h
  --> E : ℝ → ℝ;  h1 : ContinuousOn E (Icc a b)
  --> h2 : ∀ y ∈ Icc a b, E y ∈ Icc a b ∧ c.On (trk w (E y) (X y))
  obtain ⟨y, hy, e⟩ := exists_mem_Icc_isFixedPt_of_mapsTo h1 hab fun y k => (h2 y k).1
  --> y : ℝ;  hy : y ∈ Icc a b;  e : Function.IsFixedPt E y
  exact ⟨y, hy, by simpa only [e.eq] using (h2 y hy).2⟩

end Cut.Fits

theorem Shape.integral_strip (hw : Shape 0 w) (hl : lo.Fits w) (hh : hi.Fits w) (ha : lo.On (trk w a x))
    (hb : hi.On (trk w b x)) (f : ℝ → ℝ) : ∫ y in fan, strip lo hi (trk w y x) * f y = ∫ y in a..b, f y := by
  simp only [strip, hl.side_eq hw ha, hh.side_eq hw hb, integral_sign_sub (hl.abs_le hw ha) (hh.abs_le hw hb)]

/-- An edge of a prefix gives an edge of the word. -/
theorem Shape.exists_on_of_prefix (hw : Shape 0 w) (hp : w' <+: w) (hc : c.Fits w') (hab : a ≤ b)
    (h : ∀ y ∈ Icc a b, ∃ e ∈ Icc a b, c.On (trk w' e (trk w y x (w'.length + 1)))) :
    ∃ e ∈ Icc a b, c.On (trk w e x) := by
  obtain ⟨s, rfl⟩ := hp
  --> s : List Letter;  hw : Shape 0 (w' ++ s)
  --> h : ∀ y ∈ Icc a b, ∃ e ∈ Icc a b, c.On (trk w' e (trk (w' ++ s) y x (List.length w' + 1)))
  --> ⊢ ∃ e ∈ Icc a b, c.On (trk (w' ++ s) e x)
  obtain ⟨y, hy, h⟩ := hc.exists_fixed (shape_append.1 hw).1 hab (hw.continuous_trk continuous_id' continuous_const _).continuousOn h
  --> y : ℝ;  hy : y ∈ Icc a b;  h : c.On (trk w' y (trk (w' ++ s) y x (List.length w' + 1)))
  exact ⟨y, hy, (Cut.on_congr fun _ k => hw.trk_append_left (k.trans hc.pos_le)).1 h⟩

namespace Compat

protected theorem symm (h : Compat w c c') : Compat w.reverse c' c := by
  obtain ⟨h1, h2, h3, h4, h5⟩ := h
  --> h1 : Shape 0 w;  h2 : List.length w % 2 = 1;  h3 : Cut.Fits w c;  h4 : Cut.Fits (List.reverse w) c'
  --> h5 : c.pos + c'.pos ≤ List.length w ∨ ∃ i j up, i + j = List.length w + 1 ∧ c = Cut.miss i up 0 ∧ c' = Cut.miss j up 0
  have := w.length_reverse
  --> this : (List.reverse w).length = List.length w
  exact ⟨h1.reverse.cast 0, by omega, h4, by rwa [w.reverse_reverse],
    h5.imp (by omega) fun ⟨i, j, up, _, k⟩ => ⟨j, i, up, by omega, k.symm⟩⟩

/-- **U2**. -/
theorem side_eq_or (h : Compat w c c') (h1 : c.On (trk w e e')) (h2 : c'.On (trk w.reverse e' e)) (y x : ℝ) :
    c.side (trk w y x) = sign (y - e) ∨ c'.side (trk w.reverse x y) = sign (x - e') := by
  obtain ⟨hw, odd, f1, f2, k⟩ := h
  --> hw : Shape 0 w;  odd : List.length w % 2 = 1;  f1 : Cut.Fits w c;  f2 : Cut.Fits (List.reverse w) c'
  --> k : c.pos + c'.pos ≤ List.length w ∨ ∃ i j up, i + j = List.length w + 1 ∧ c = Cut.miss i up 0 ∧ c' = Cut.miss j up 0
  suffices _ = sign (trk w y x 0 - trk w e e' 0) ∨ _ = sign (trk w.reverse x y 0 - trk w.reverse e' e 0) by
    --> this : ?m.23 = (trk w y x 0 - trk w e e' 0).sign ∨ ?m.34 = (trk (List.reverse w) x y 0 - trk (List.reverse w) e' e 0).sign
    simpa only [hw.trk_zero, hw.reverse.trk_zero]
  --> ⊢ c.side (trk w y x) = (trk w y x 0 - trk w e e' 0).sign ∨ c'.side (trk (List.reverse w) x y) = (trk (List.reverse w) x y 0 - trk (List.reverse w) e' e 0).sign
  have S i j (h : i + j = w.length) := shr_or hw odd h y x e e'
  --> S : ∀ (i j : ℕ), i + j = List.length w → Shr w (trk w y x) (trk w e e') i ∨ Shr (List.reverse w) (trk (List.reverse w) x y) (trk (List.reverse w) e' e) j
  obtain k | ⟨i, j, up, k, rfl, rfl⟩ := k
  --> k : c.pos + c'.pos ≤ List.length w
  · exact (S _ (w.length - c.pos) (by omega)).imp (·.side_eq f1 h1) fun s => (s.mono (by omega)).side_eq f2 h2
  --> i j : ℕ;  up : Bool;  k : i + j = List.length w + 1;  h1 : (Cut.miss i up 0).On (trk w e e')
  --> f1 : Cut.Fits w (Cut.miss i up 0);  h2 : (Cut.miss j up 0).On (trk (List.reverse w) e' e)
  --> f2 : Cut.Fits (List.reverse w) (Cut.miss j up 0)
  --> ⊢ (Cut.miss i up 0).side (trk w y x) = (trk w y x 0 - trk w e e' 0).sign ∨ (Cut.miss j up 0).side (trk (List.reverse w) x y) = …
  obtain ⟨i, rfl⟩ := Nat.odd_iff.2 f1.1
  --> k : 2 * i + 1 + j = List.length w + 1;  h1 : (Cut.miss (2 * i + 1) up 0).On (trk w e e')
  --> f1 : Cut.Fits w (Cut.miss (2 * i + 1) up 0)
  --> ⊢ (Cut.miss (2 * i + 1) up 0).side (trk w y x) = (trk w y x 0 - trk w e e' 0).sign ∨ …
  obtain ⟨j, rfl⟩ := Nat.odd_iff.2 f2.1
  --> h2 : (Cut.miss (2 * j + 1) up 0).On (trk (List.reverse w) e' e)
  --> f2 : Cut.Fits (List.reverse w) (Cut.miss (2 * j + 1) up 0)
  --> k : 2 * i + 1 + (2 * j + 1) = List.length w + 1
  --> ⊢ … ∨ (Cut.miss (2 * j + 1) up 0).side (trk (List.reverse w) x y) = …
  obtain s | s2 := S (2 * i + 1) (2 * j) (by omega)
  --> s : Shr w (trk w y x) (trk w e e') (2 * i + 1)
  · exact .inl (s.side_eq (c := .miss ..) f1 h1)
  --> s2 : Shr (List.reverse w) (trk (List.reverse w) x y) (trk (List.reverse w) e' e) (2 * j)
  obtain s1 | s := S (2 * i) (2 * j + 1) (by omega)
  swap; /-> s : Shr (List.reverse w) (trk (List.reverse w) x y) (trk (List.reverse w) e' e) (2 * j + 1) -/ · exact .inr (s.side_eq (c := .miss ..) f2 h2)
  --> s1 : Shr w (trk w y x) (trk w e e') (2 * i)
  refine Or.imp (s1.side_miss h1) (s2.side_miss h2) ?_
  --> ⊢ Like ((Cut.miss (2 * i + 1) up 0).res (trk w y x)) 0 (sin (trk w y x (2 * i))) (sin (trk w e e' (2 * i))) ∨ Like ((Cut.miss (2 * j + 1) up 0).res (trk (List.reverse w) x y)) 0 (sin (trk (List.reverse w) x y (2 * j))) (sin (trk (List.reverse w) e' e (2 * j)))
  have E := f1.2.resolve_left (by omega)
  --> E : siteCut (nth w (2 * i + 1)) (2 * i + 1) up = Cut.miss (2 * i + 1) up 0
  have e1 := s1.left (2 * i) (by omega)
  --> e1 : trk w y x (2 * i + 1) = (nth w (2 * i + 1)).map (trk w y x (2 * i)) (trk w y x (2 * i + 2))
  have e2 := s1.right (2 * i) (by omega)
  --> e2 : trk w e e' (2 * i + 1) = (nth w (2 * i + 1)).map (trk w e e' (2 * i)) (trk w e e' (2 * i + 2))
  replace h2 := h2.1
  --> h2 : (Cut.miss (2 * j + 1) up 0).res (trk (List.reverse w) e' e) = 0
  generalize nth w (2 * i + 1) = l at E e1 e2
  --> l : Letter;  E : siteCut l (2 * i + 1) up = Cut.miss (2 * i + 1) up 0
  --> e1 : trk w y x (2 * i + 1) = l.map (trk w y x (2 * i)) (trk w y x (2 * i + 2))
  --> e2 : trk w e e' (2 * i + 1) = l.map (trk w e e' (2 * i)) (trk w e e' (2 * i + 2))
  cases l <;> injection E
  --> k✝ : ℤ;  e1 : trk w y x (2 * i + 1) = (Letter.quad k✝).map (trk w y x (2 * i)) (trk w y x (2 * i + 2))
  --> e2 : trk w e e' (2 * i + 1) = (Letter.quad k✝).map (trk w e e' (2 * i)) (trk w e e' (2 * i + 2))
  --> i_eq✝ : 2 * i + 1 = 2 * i + 1;  up_eq✝ : up = up;  K_eq✝ : (if up = true then k✝ else -k✝).toNat = 0
  rename_i E
  --> E : (if up = true then k✝ else -k✝).toNat = 0
  cases up <;> simp only [Cut.res, Nat.add_sub_cancel, hw.trk_reverse (i := 2 * j) (j := 2 * i + 2) (by omega),
    hw.trk_reverse ((add_comm _ _).trans k)] at h2 ⊢
  --> h1 : (Cut.miss (2 * i + 1) false 0).On (trk w e e');  f1 : Cut.Fits w (Cut.miss (2 * i + 1) false 0)
  --> f2 : Cut.Fits (List.reverse w) (Cut.miss (2 * j + 1) false 0);  up_eq✝ : false = false
  --> E : (if false = true then k✝ else -k✝).toNat = 0
  --> h2 : -missRes 0 (-trk w e e' (2 * i + 2)) (-trk w e e' (2 * i + 1)) = 0
  --> ⊢ Like (-missRes 0 (-trk w y x (2 * i)) (-trk w y x (2 * i + 1))) 0 (sin (trk w y x (2 * i))) (sin (trk w e e' (2 * i))) ∨ Like (-missRes 0 (-trk w y x (2 * i + 2)) (-trk w y x (2 * i + 1))) 0 (sin (trk w y x (2 * i + 2))) (sin (trk w e e' (2 * i + 2)))
  · have N {k a b c} (e : b = (Letter.quad k).map a c) : -b = (Letter.quad (-k)).map (-a) (-c) := e ▸ (Letter.map_neg ..).symm
    exact (like_or_like E (N e1) (N e2) (neg_eq_zero.1 h1.1) (neg_eq_zero.1 h2)).imp like_of_neg like_of_neg
  --> h1 : (Cut.miss (2 * i + 1) true 0).On (trk w e e');  f1 : Cut.Fits w (Cut.miss (2 * i + 1) true 0)
  --> f2 : Cut.Fits (List.reverse w) (Cut.miss (2 * j + 1) true 0);  up_eq✝ : true = true
  --> E : (if true = true then k✝ else -k✝).toNat = 0
  --> h2 : missRes 0 (trk w e e' (2 * i + 2)) (trk w e e' (2 * i + 1)) = 0
  --> ⊢ Like (missRes 0 (trk w y x (2 * i)) (trk w y x (2 * i + 1))) 0 (sin (trk w y x (2 * i))) (sin (trk w e e' (2 * i))) ∨ Like (missRes 0 (trk w y x (2 * i + 2)) (trk w y x (2 * i + 1))) 0 (sin (trk w y x (2 * i + 2))) (sin (trk w e e' (2 * i + 2)))
  · exact like_or_like E e1 e2 h1.1 h2

theorem exists_corner (h : Compat w c c') (hab : a ≤ b) (h1 : ∀ x ∈ Icc a' b', ∃ y ∈ Icc a b, c.On (trk w y x))
    (h2 : ∀ y ∈ Icc a b, ∃ x ∈ Icc a' b', c'.On (trk w.reverse x y)) :
    ∃ y ∈ Icc a b, ∃ x ∈ Icc a' b', c.On (trk w y x) ∧ c'.On (trk w.reverse x y) :=
  let ⟨X, hX, k⟩ := h.right.exists_fun h.symm.shape continuousOn_id h2
  let ⟨y, hy, on⟩ := h.left.exists_fixed h.shape hab hX fun y hy => h1 _ (k y hy).1
  ⟨y, hy, X y, (k y hy).1, on, (k y hy).2⟩

end Compat

/-- **Loc**. If the four edges cross a box, then the quadrilateral lies in it. -/
theorem mem_box_of_strip (h : ∀ c ∈ [lo, hi], ∀ c' ∈ [lo', hi'], Compat w c c') (hab : a ≤ b)
    (h1 : ∀ c ∈ [lo, hi], ∀ x ∈ Icc a' b', ∃ y ∈ Icc a b, c.On (trk w y x))
    (h2 : ∀ c' ∈ [lo', hi'], ∀ y ∈ Icc a b, ∃ x ∈ Icc a' b', c'.On (trk w.reverse x y))
    (hs : strip lo hi (trk w y x) * strip lo' hi' (trk w.reverse x y) ≠ 0) : y ∈ Icc a b ∧ x ∈ Icc a' b' := by
  have S {y a b e : ℝ} (he : e ∈ Icc a b) (hy : y ∉ Icc a b) : sign (y - e) = sign (y - a) := by
    rcases not_and_or.1 hy with k | k
    --> k : ¬a ≤ y
    · rw [sign_of_neg, sign_of_neg] <;> linarith only [k, he.1]
    --> k : ¬y ≤ b
    · rw [sign_of_pos, sign_of_pos] <;> linarith only [k, he.1, he.2]
  have N {lo hi v} (h : strip lo hi v ≠ 0) (s) : ∃ c ∈ [lo, hi], c.side v ≠ s := by
    contrapose! h
    --> h : ∀ c ∈ [lo, hi], c.side v = s  ⊢ strip lo hi v = 0
    rw [strip, h lo (.head _), h hi (.tail _ (.head _)), sub_self, zero_div]
  obtain ⟨c, hc, n1⟩ := N (left_ne_zero_of_mul hs) (sign (y - a))
  --> c : Cut;  hc : c ∈ [lo, hi];  n1 : c.side (trk w y x) ≠ (y - a).sign
  obtain ⟨c', hc', n2⟩ := N (right_ne_zero_of_mul hs) (sign (x - a'))
  --> c' : Cut;  hc' : c' ∈ [lo', hi'];  n2 : c'.side (trk (List.reverse w) x y) ≠ (x - a').sign
  replace h := h c hc c' hc'
  --> h : Compat w c c'
  have Y {e} (he : e ∈ Icc a b) (k : _ = sign (y - e)) := by_contra fun hy => n1 (k.trans (S he hy))
  --> Y : ∀ {e : ℝ}, e ∈ Icc a b → c.side (trk w y x) = (y - e).sign → y ∈ Icc a b
  have X {e} (he : e ∈ Icc a' b') (k : _ = sign (x - e)) := by_contra fun hy => n2 (k.trans (S he hy))
  --> X : ∀ {e : ℝ}, e ∈ Icc a' b' → c'.side (trk (List.reverse w) x y) = (x - e).sign → x ∈ Icc a' b'
  have E : y ∈ Icc a b ↔ x ∈ Icc a' b' :=
    ⟨fun k => let ⟨_, he, on⟩ := h2 c' hc' y k; X he (h.right.side_eq h.symm.shape on x),
      fun k => let ⟨_, he, on⟩ := h1 c hc x k; Y he (h.left.side_eq h.shape on y)⟩
  obtain ⟨e, he, e', he', o1, o2⟩ := h.exists_corner hab (h1 c hc) (h2 c' hc')
  --> e : ℝ;  he : e ∈ Icc a b;  e' : ℝ;  he' : e' ∈ Icc a' b';  o1 : c.On (trk w e e')
  --> o2 : c'.On (trk (List.reverse w) e' e)
  simpa only [E, or_self, and_self] using (h.side_eq_or o1 o2 y x).imp (Y he) (X he')

end L
end
end

section -- L.Chain.Strip
/-! # The tensor of a strip. `valCO` and `quadVal`. -/

set_option autoImplicit false
set_option maxHeartbeats 100000

noncomputable section
namespace L.Chain
open Wiener MeasureTheory Set

def Node.band (M : Node) (w : Word) (Y Y' : ℝ → ℝ) : Ten := fun a t => ∫ y in Y t..Y' t, M.line w cmom y a t

def Node.edge (M : Node) (w : Word) (c : Cut) (t : ℝ) : ℝ := L.edge w c (M.r.pt t)

abbrev Node.strip (M : Node) (w : Word) (lo hi : Cut) : Ten := M.band w (M.edge w lo) (M.edge w hi)

abbrev Node.Along (M : Node) (w : Word) (θ : ℝ) (B : ℕ → ℝ) (Y : ℝ → ℝ) : Prop :=
  IsCurve (fun t => M.row w (Y t) t) (fun m t => M.wts w cmom (Y t) m t) θ B

/-- The graph of `Y` lies in a good ball, and among the good lines `a ≤ y ≤ b`. -/
structure Graph (M : Node) (w : Word) (a b : ℝ) (Y : ℝ → ℝ) : Prop where
  shape : Shape 0 w
  len : w.length % 2 = 0 ∧ M.off w % 2 = 1
  good : ∃ θ B, ∀ y ∈ Icc a b, M.Good w cmom θ B y
  mem : ∀ {t}, Inside t → Y t ∈ Icc a b
  ball : ∃ y ρ θ B, WBall Y y ρ ∧ ∀ Y, WBall Y y ρ → M.Along w θ B Y

structure Edge (M : Node) (w : Word) (a b : ℝ) (c : Cut) : Prop extends Graph M w a b (M.edge w c) where
  fits : c.Fits w
  on : ∀ {t}, Inside t → c.On (trk w (M.edge w c t) (M.r.pt t))

variable {ι : Type} {M M' : Node} {w W A A' : Word} {γ γ' y y' x x' a b a' b' θ C p p' : ℝ} {B : ℕ → ℝ} {T T' F : Ten}
  {Y Y' Y₀ U U' : ℝ → ℝ} {ω ω' : ℕ → ℝ → ℝ} {K : Ker} {c c' lo hi lo' hi' : Cut}

theorem IsCurve.congr (h : IsCurve U ω θ B) (e : ∀ t, Inside t → U' t = U t ∧ ∀ m, ω' m t = ω m t) : IsCurve U' ω' θ B :=
  ⟨h.lt, h.sum, h.row.congr (e · · |>.1), fun m => (h.mom m).congr (e · · |>.2 m)⟩

theorem integral_unit (f : ℝ → ℝ) (a b : ℝ) : ∫ y in a..b, f y = ∫ s, (b - a) * f (a + s * (b - a)) ∂unit := by
  rw [integral_const_mul, unit, ← intervalIntegral.integral_of_le zero_le_one]
  --> ⊢ ∫ (y : ℝ) in a..b, f y = (b - a) * ∫ (x : ℝ) in 0..1, f (a + x * (b - a))
  simp [mul_comm _ (b - a)]

namespace Graph

protected theorem const (h : Graph M w a b Y) (hy : y ∈ Icc a b) : Graph M w a b fun _ => y :=
  let ⟨θ, B, H⟩ := h.good
  ⟨h.shape, h.len, h.good, fun _ => hy, y, 0, θ, B, .const y, fun _ hY => (H y hy).congr fun _ ht => by
    --> ⊢ M.row w (x✝¹ x✝) x✝ = M.row w y x✝ ∧ ∀ (m : ℕ), M.wts w cmom (x✝¹ x✝) m x✝ = M.wts w cmom y m x✝
    simp [sub_eq_zero.1 (abs_nonpos_iff.1 (hY.abs_le ht))]⟩

theorem measurable (h : Graph M w a b Y) (i t) : Measurable fun y => M.line w cmom y i t := by
  have := h.len; have : M.off w ≤ w.length := Nat.sub_le ..
  obtain ⟨_, _, _, _, _, _, _, _, e1⟩ := measurable_sc h.shape (M.r.pt t) 1 (M.off w + 2)
  --> left✝³ : Measurable w✝³;  left✝² : Measurable w✝²;  left✝¹ : Measurable w✝¹;  left✝ : Measurable w✝
  --> e1 : ∀ (y : ℝ), sc w y (M.r.pt t) 1 (M.off w + 2) = { t := w✝³ y, s := w✝² y, m := w✝¹ y, m' := w✝ y }
  obtain ⟨_, _, _, _, _, -, -, -, e2⟩ := measurable_sc h.shape (M.r.pt t) (M.off w) (w.length + 1)
  --> left✝⁴ : Measurable w✝⁷;  left✝³ : Measurable w✝⁶;  left✝² : Measurable w✝⁵;  left✝¹ : Measurable w✝⁴
  --> e1 : ∀ (y : ℝ), sc w y (M.r.pt t) 1 (M.off w + 2) = { t := w✝⁷ y, s := w✝⁶ y, m := w✝⁵ y, m' := w✝⁴ y }
  --> e2 : ∀ (y : ℝ), sc w y (M.r.pt t) (M.off w) (List.length w + 1) = { t := w✝³ y, s := w✝² y, m := w✝¹ y, m' := w✝ y }
  obtain ⟨_, _, e⟩ := measurable_trk h.shape (M.r.pt t)
  --> left✝⁵ : Measurable w✝⁸
  --> e1 : ∀ (y : ℝ), sc w y (M.r.pt t) 1 (M.off w + 2) = { t := w✝⁸ y, s := w✝⁷ y, m := w✝⁶ y, m' := w✝⁵ y }
  --> e2 : ∀ (y : ℝ), … = { t := w✝⁴ y, s := w✝³ y, m := w✝² y, m' := w✝¹ y };  w✝ : ℝ → ℕ → ℝ
  --> e : ∀ (y : ℝ), trk w y (M.r.pt t) = w✝ y
  simp only [Node.line, curve, Node.wts, Node.row, cmom, past, Past.mom, Past.push, ini, pvt, e1, e2, e, kap, Sc.sl, Sc.q, Sc.wt, Side.nm]
  fun_prop

theorem tavg (h : Graph M w a b Y₀) (hC : WLe (fun t => Y' t - Y t) C)
    (H : ∀ s ∈ Icc 0 1, M.Along w θ B fun t => Y t + s * (Y' t - Y t)) :
    TAvg unit (fun s => curve (fun t => M.row w (Y t + s * (Y' t - Y t)) t)
      fun m t => (Y' t - Y t) * M.wts w cmom (Y t + s * (Y' t - Y t)) m t) (M.band w Y Y') := by
  convert tavg_curve (fun s hs => (H s hs).mul hC) fun i t => ?_
  --> ⊢ M.band w Y Y' = mean fun s => curve (fun t => M.row w ((fun t => Y t + s * (Y' t - Y t)) t) t) fun m t => (Y' t - Y t) * M.wts w cmom ((fun t => Y t + s * (Y' t - Y t)) t) m t
  · ext; rw [Node.band, integral_unit]; /-> x✝¹ : ℕ × ℕ  ⊢ ∫ (s : ℝ), (Y' x✝ - Y x✝) * M.line w cmom (Y x✝ + s * (Y' x✝ - Y x✝)) x✝¹ x✝ ∂unit = mean (fun s => …) x✝¹ x✝ -/ simp only [mean, Node.line, curve, mul_assoc]
  --> i : ℕ × ℕ;  t : ℝ
  --> ⊢ Measurable fun s => curve (fun t => M.row w ((fun t => Y t + s * (Y' t - Y t)) t) t) (fun m t => (Y' t - Y t) * M.wts w cmom ((fun t => Y t + s * (Y' t - Y t)) t) m t) i t
  · simp only [curve, mul_assoc]; /-> ⊢ Measurable fun s => (Y' t - Y t) * (M.wts w cmom (Y t + s * (Y' t - Y t)) i.1 t * M.row w (Y t + s * (Y' t - Y t)) t ^ i.2) -/ exact ((h.measurable i t).comp (by fun_prop)).const_mul _

theorem tavg_const (h : Graph M w a b Y) (hy : y ∈ Icc a b) (hy' : y' ∈ Icc a b) :
    TAvg unit (fun s => (y' - y) • M.line w cmom (y + s * (y' - y))) (M.band w (fun _ => y) fun _ => y') := by
  obtain ⟨θ, B, H⟩ := h.good
  --> θ : ℝ;  B : ℕ → ℝ;  H : ∀ y ∈ Icc a b, M.Good w cmom θ B y
  convert h.tavg (Y := fun _ => y) (Y' := fun _ => y') (.const _) fun s hs => H _ ((convex_Icc a b).add_smul_sub_mem hy hy' hs)
  --> ⊢ (y' - y) • M.line w cmom (y + x✝ * (y' - y)) = curve (fun t => M.row w (y + x✝ * (y' - y)) t) fun m t => (y' - y) * M.wts w cmom (y + x✝ * (y' - y)) m t
  ext; /-> x✝¹ : ℕ × ℕ  ⊢ ((y' - y) • M.line w cmom (y + x✝² * (y' - y))) x✝¹ x✝ = curve (fun t => M.row w (y + x✝² * (y' - y)) t) (fun m t => (y' - y) * M.wts w cmom (y + x✝² * (y' - y)) m t) x✝¹ x✝ -/ exact (mul_assoc ..).symm

theorem sliver (h : Graph M w a b Y) (hp : Inside p) : TFin (M.band w (fun _ => Y p) Y) ∧ ∀ {K : Ker} {γ F}, K.Le γ → TFin F →
    (∀ {U ω θ B}, IsCurve U ω θ B → U p = M.row w (Y p) p → (∀ m, ω m p = 0) → K.bil (curve U ω) F = 0) →
      K.bil (M.band w (fun _ => Y p) Y) F = 0 := by
  obtain ⟨y, ρ, θ, B, hY, H⟩ := h.ball
  --> y ρ θ : ℝ;  B : ℕ → ℝ;  hY : WBall Y y ρ;  H : ∀ (Y : ℝ → ℝ), WBall Y y ρ → M.Along w θ B Y
  have h1 : WBall (fun _ : ℝ => Y p) y ρ := ⟨(WLe.const _).mono (hY.abs_le hp)⟩
  --> h1 : WBall (fun x => Y p) y ρ
  have h2 s hs := H _ (h1.segment (s := s) hY hs)
  --> h2 : ∀ s ∈ Icc 0 1, M.Along w θ B fun x => Y p + s * (Y x - Y p)
  have h3 := h.tavg (hY.sub h1).wle h2
  --> h3 : TAvg unit (fun s => curve (fun t => M.row w (Y p + s * (Y t - Y p)) t) fun m t => (Y t - Y p) * M.wts w cmom (Y p + s * (Y t - Y p)) m t) (M.band w (fun t => Y p) Y)
  exact ⟨h3.fin, fun hK hF e => (hK.avg h3 hF).eq ▸ setIntegral_eq_zero_of_forall_eq_zero fun s hs =>
    e ((h2 s ⟨hs.1.le, hs.2⟩).mul (hY.sub h1).wle) (by simp) (by simp)⟩

theorem band_eq (h : Graph M w a b Y) (h' : Graph M w a b Y') (h0 : Graph M w a b Y₀) (i t) (ht : Inside t) :
    M.band w Y Y' i t = (M.band w Y₀ Y' - M.band w Y₀ Y) i t := by
  obtain ⟨θ, B, H⟩ := h.good
  --> θ : ℝ;  B : ℕ → ℝ;  H : ∀ y ∈ Icc a b, M.Good w cmom θ B y
  have H {Y} (k : Graph M w a b Y) : IntervalIntegrable (M.line w cmom · i t) volume (Y₀ t) (Y t) :=
    ((Measure.integrableOn_of_bounded measure_Icc_lt_top.ne (h.measurable i t).aestronglyMeasurable
      (ae_restrict_of_forall_mem measurableSet_Icc fun y hy => ((H y hy).wle i).abs_le ht)).mono_set
      (uIcc_subset_Icc (h0.mem ht) (k.mem ht))).intervalIntegrable
  exact (intervalIntegral.integral_interval_sub_left (H h') (H h)).symm

theorem fin (h : Graph M w a b Y) (h' : Graph M w a b Y') : TFin (M.band w Y Y') := by
  have H {Y Y' Y₀} (h : Graph M w a b Y) (h' : Graph M w a b Y') (h0 : Graph M w a b Y₀) (f : TFin (M.band w Y₀ Y))
    (f' : TFin (M.band w Y₀ Y')) : TFin (M.band w Y Y') := ⟨_, (f'.sub f).choose_spec.congr (h.band_eq h' h0)⟩
  have m := h.mem inside_zero
  --> m : Y 0 ∈ Icc a b
  have m' := h'.mem inside_zero
  --> m' : Y' 0 ∈ Icc a b
  exact H h h' (h.const m) (h.sliver inside_zero).1 (H (h.const m) h' (h.const m') (h.tavg_const m' m).fin (h'.sliver inside_zero).1)

theorem bil_eq (h : Graph M w a b Y) (h' : Graph M w a b Y') (h0 : Graph M w a b Y₀) (hK : K.Le γ) (hF : TFin F) :
    K.bil (M.band w Y Y') F = K.bil (M.band w Y₀ Y') F - K.bil (M.band w Y₀ Y) F := by
  rw [← sub_add_cancel (M.band w Y₀ Y') (M.band w Y₀ Y), hK.add_left ((h0.fin h').sub (h0.fin h)) (h0.fin h) hF, add_sub_cancel_right]
  --> ⊢ K.bil (M.band w Y Y') F = K.bil (M.band w Y₀ Y' - M.band w Y₀ Y) F
  exact tsum_congr fun _ => coef_congr (fun s hs => tsum_congr fun _ => coef_congr (fun t ht =>
    congrArg _ (h.band_eq h' h0 _ _ (hK.u.inside (x := (t, s)) ⟨ht, hs⟩))) _) _

theorem avg_const (h : Graph M w a b Y) (hy : y ∈ Icc a b) (hy' : y' ∈ Icc a b) (hK : K.Le γ) (hF : TFin F) :
    Avg unit (fun s => (y' - y) * K.bil (M.line w cmom (y + s * (y' - y))) F) (K.bil (M.band w (fun _ => y) fun _ => y') F) := by
  simpa only [K.smul_left] using hK.avg (h.tavg_const hy hy') hF

theorem straighten (h : Graph M w a b Y) (h' : Graph M w a b Y') (hy : y ∈ Icc a b) (hy' : y' ∈ Icc a b) (hK : K.Le γ) (hF : TFin F)
    (e : K.bil (M.band w (fun _ => y) Y) F = 0) (e' : K.bil (M.band w (fun _ => y') Y') F = 0) :
    K.bil (M.band w Y Y') F = K.bil (M.band w (fun _ => y) fun _ => y') F := by
  linarith only [e, e', h.bil_eq h' (h.const hy) hK hF, (h.const hy').bil_eq h' (h.const hy) hK hF]

end Graph

theorem valCO_eq {R : ι → Node} {Z : ι → ℕ → ℕ → ℕ → ℝ} {l : List ι} {P : Pin} (hl : ∀ j ∈ l, (R j).r.toPin = P ∧ (R j).OK ∧
    (R j).core <:+ w ∧ ∃ a b, ∀ c ∈ [lo, hi], Edge (R j) w a b c) : valCO w lo hi P (l.map fun j => (R j).rev.sur (Z j)) =
      (l.map fun j => (ker (R j) (R j).core (R j)).bil ((R j).strip w lo hi) ((R j).rev.ten (Z j))).sum := by
  simp only [valCO, Side.avg_eq ⟨_, 0, 0⟩, integral_unit, densCO, pairing_mom, ← List.sum_map_mul_left]
  refine Avg₂.eq (.list_sum fun j hj => ?_)
  --> j : ι;  hj : j ∈ l  ⊢ (long)
  obtain ⟨rfl, h, ⟨A, rfl⟩, a, b, H⟩ := hl j hj
  --> h : (R j).OK;  A : List Letter
  --> hl : ∀ j_1 ∈ l, (R j_1).r.toPin = (R j).r.toPin ∧ (R j_1).OK ∧ (R j_1).core <:+ A ++ (R j).core ∧ ∃ a b, ∀ c ∈ [lo, hi], Edge (R j_1) (A ++ (R j).core) a b c
  --> a b : ℝ;  H : ∀ c ∈ [lo, hi], Edge (R j) (A ++ (R j).core) a b c  ⊢ (long)
  generalize R j = M at *
  --> M : Node;  h : M.OK
  --> hl : ∀ j ∈ l, (R j).r.toPin = M.r.toPin ∧ (R j).OK ∧ (R j).core <:+ A ++ M.core ∧ ∃ a b, ∀ c ∈ [lo, hi], Edge (R j) (A ++ M.core) a b c
  --> H : ∀ c ∈ [lo, hi], Edge M (A ++ M.core) a b c  ⊢ (long)
  have h1 := (H lo (by simp)).1
  --> h1 : Graph M (A ++ M.core) a b (M.edge (A ++ M.core) lo)  ⊢ (long)
  have h2 := (H hi (by simp)).1
  --> h2 : Graph M (A ++ M.core) a b (M.edge (A ++ M.core) hi)  ⊢ (long)
  refine ⟨_, h.link.avg_right (h1.fin h2) _, fun s => ?_⟩
  --> s : ℝ  ⊢ (long)
  obtain ⟨_, _, hc⟩ := h.rev.link.good (Z j)
  --> w✝ : ℕ → ℝ
  --> hc : ∀ (y : ℝ), |y - M.rev.l.c| ≤ M.rev.l.h → M.rev.Good M.rev.core (smom (M.rev.sur (Z j))) w✝¹ w✝ y
  --> ⊢ (long)
  obtain ⟨_, _, hg⟩ := h1.good
  --> hc : ∀ (y : ℝ), |y - M.rev.l.c| ≤ M.rev.l.h → M.rev.Good M.rev.core (smom (M.rev.sur (Z j))) w✝³ w✝² y
  --> hg : ∀ y ∈ Icc a b, M.Good (A ++ M.core) cmom w✝¹ w✝ y  ⊢ (long)
  replace hc := hc _ (h.r.at s)
  --> hc : M.rev.Good M.rev.core (smom (M.rev.sur (Z j))) w✝³ w✝² (M.r.at s)  ⊢ (long)
  have hs := h.r.inside.2 ((h.r.at s).trans_lt h.r.lt)
  --> hs : Inside (M.r.nm (M.r.at s))  ⊢ (long)
  have e t s : (ker M M.core M).u t s = s := (congrArg _ h.core.1.trk_last).trans (h.r.nm_pt s)
  have K {Y} (k : Graph M (A ++ M.core) a b Y) := (k.sliver hs).2 h.link.fin hc.fin fun hU _ e0 =>
    h.link.fin.eq_zero hU hc ((hU.row.wmap hU.lt).inside hs) hs (by rw [e]) h.rev.row_self (by rwa [e])
  --> K : ∀ {Y : ℝ → ℝ}, Graph M (A ++ M.core) a b Y → (ker M M.core M).bil (M.band (A ++ M.core) (fun x => Y (M.r.nm (M.r.at s))) Y) (curve (M.rev.row M.rev.core (M.r.at s)) (M.rev.wts M.rev.core (smom (M.rev.sur (Z j))) (M.r.at s))) = 0
  --> ⊢ (long)
  have k := h1.avg_const (h1.mem hs) (h2.mem hs) h.link.fin hc.fin
  rw [← h1.straighten h2 (h1.mem hs) (h2.mem hs) h.link.fin hc.fin (K h1) (K h2)] at k
  refine k.congr (ae_restrict_of_forall_mem measurableSet_Ioc fun t ht => ?_)
  --> t : ℝ;  ht : t ∈ Ioc 0 1  ⊢ (long)
  have l := h1.len
  --> hj : j ∈ l✝;  hl : ∀ j ∈ l✝, …;  l : (A ++ M.core).length % 2 = 0 ∧ M.off (A ++ M.core) % 2 = 1
  --> ⊢ (long)
  rw [M.off_append] at l
  --> l : (A ++ M.core).length % 2 = 0 ∧ A.length % 2 = 1  ⊢ (long)
  refine (congrArg _ ((h.link.sees_closed h1.shape l.2 (hg _ ((convex_Icc a b).add_smul_sub_mem (h1.mem hs) (h2.mem hs)
    ⟨ht.1.le, ht.2⟩))).flat h (h.r.at s))).trans ?_
  simp only [pairing_closed (N := M) h1.shape ⟨l.1, by rw [List.length_append]; omega⟩, Node.edge, h.r.pt_nm]
  rfl

theorem edge_level (hw : Shape 0 w) : M.edge w (.level 0 y) = fun _ => y := by
  ext; /-> ⊢ M.edge w (Cut.level 0 y) x✝ = y -/ simp only [Node.edge, edge, Cut.on_level_zero, hw.trk_zero, Classical.epsilon_singleton]

theorem Edge.level (h : Edge M w a b c) (hy : y ∈ Icc a b) (h1 : |y| ≤ Real.pi / 2) : Edge M w a b (.level 0 y) :=
  ⟨edge_level h.shape ▸ h.const hy, ⟨rfl, Nat.zero_le _, h1⟩, by simp [edge_level h.shape, h.shape.trk_zero]⟩

/-- The word `W` is a chain `w` with two closed ends. -/
structure Joint (W A : Word) (M : Node) (w : Word) (M' : Node) (A' : Word) (γ γ' : ℝ) : Prop where
  link : Link M w M'.rev γ γ'
  eq : W = A ++ (w ++ A'.reverse)
  shape : Shape 0 W
  odd : A.length % 2 = 1 ∧ A'.length % 2 = 1

namespace Joint
variable (h : Joint W A M w M' A' γ γ')
include h

theorem len : W.length % 2 = 1 := by have := h.odd; have := h.link.len; simp [h.eq]; /-> this✝ : List.length A % 2 = 1 ∧ List.length A' % 2 = 1;  this : List.length w % 2 = 1 ∧ List.length M.core % 2 = 1 ∧ List.length M'.rev.core % 2 = 1 ∧ List.length M.core ≤ List.length w ∧ M'.rev.off w + List.length M'.rev.core = List.length w  ⊢ (List.length A + (List.length w + List.length A')) % 2 = 1 -/ omega

protected theorem symm : Joint W.reverse A' M' w.reverse M A γ' γ :=
  have := h.len; ⟨M'.rev_rev ▸ h.link.rev, by simp [h.eq], h.shape.reverse.cast 0, h.odd.symm⟩

theorem pre : A ++ M.core <+: W := h.eq ▸ (List.prefix_append_right_inj A).2 (h.link.pre.trans (w.prefix_append _))

theorem bil_symm (hT : TFin T) (hF : TFin F) : (ker M' w.reverse M.rev).bil F T = (ker M w M'.rev).bil T F := by
  rw [← h.link.symm hT hF, M'.rev_rev]

theorem lines (hY : Graph M (A ++ M.core) a b Y) (hY' : Graph M' (A' ++ M'.core) a' b' Y') (hy : y ∈ Icc a b) (hx : x ∈ Icc a' b') :
    Inside (M.r.nm (trk W y x ((A ++ M.core).length + 1))) ∧
    (ker M w M'.rev).bil (M.line (A ++ M.core) cmom y) (M'.line (A' ++ M'.core) cmom x) = dens W y x := by
  obtain ⟨_, _, H⟩ := hY.good
  --> w✝ : ℕ → ℝ;  H : ∀ y ∈ Icc a b, M.Good (A ++ M.core) cmom w✝¹ w✝ y
  obtain ⟨_, _, H'⟩ := hY'.good
  --> H : ∀ y ∈ Icc a b, M.Good (A ++ M.core) cmom w✝³ w✝² y
  --> H' : ∀ y ∈ Icc a' b', M'.Good (A' ++ M'.core) cmom w✝¹ w✝ y
  obtain rfl := h.eq
  --> h : Joint (A ++ (w ++ List.reverse A')) A M w M' A' γ γ'
  --> ⊢ Inside (M.r.nm (trk (A ++ (w ++ List.reverse A')) y x (List.length (A ++ M.core) + 1))) ∧ … = dens (A ++ (w ++ List.reverse A')) y x
  refine (Node.Sees.closed ?_ h.link.ok h.shape (by simpa using h.pre) (H y hy) ?_).imp_right
    (h.bil_symm (H y hy).fin (H' x hx).fin).symm.trans
  --> ⊢ M.rev.Sees (List.reverse (w ++ List.reverse A')) x (fun y => (past (List.reverse (w ++ List.reverse A')) x y (List.length (w ++ List.reverse A') + 1)).out) ((ker M' (List.reverse w) M.rev).bil (curve (M'.row (A' ++ M'.core) x) (M'.wts (A' ++ M'.core) cmom x)))
  · simpa [add_comm] using! h.symm.link.sees_closed (shape_append.1 (by simpa using h.symm.shape)).1 h.odd.2 (H' x hx)
  --> ⊢ List.length A % 2 = 1 ∧ List.length (w ++ List.reverse A') % 2 = 0
  · have := h.odd; have := h.link.len; simp; /-> this✝ : List.length A % 2 = 1 ∧ List.length A' % 2 = 1;  this : List.length w % 2 = 1 ∧ List.length M.core % 2 = 1 ∧ List.length M'.rev.core % 2 = 1 ∧ List.length M.core ≤ List.length w ∧ M'.rev.off w + List.length M'.rev.core = List.length w  ⊢ List.length A % 2 = 1 ∧ (List.length w + List.length A') % 2 = 0 -/ omega

theorem point (y x : ℝ) : letI t := M.r.nm (trk W y x ((A ++ M.core).length + 1))
    (ker M w M'.rev).u (M.row (A ++ M.core) y t) (M'.row (A' ++ M'.core) x (M'.r.nm (trk W.reverse x y ((A' ++ M'.core).length + 1)))) = t := by
  have h1 := h.link.ok; have h2 := h.symm.link.ok
  --> h1 : M.OK;  h2 : M'.OK
  simp only [ker, Node.col, Node.row, M'.rev_r, h1.l.pt_nm, h1.r.pt_nm, h2.l.pt_nm, h2.r.pt_nm, Node.off_append]
  --> ⊢ M.r.nm (trk w (trk (A ++ M.core) y … (List.length A)) (trk (A' ++ M'.core) x … (List.length A')) (List.length M.core + 1)) = …
  obtain rfl := h.eq
  --> h : Joint (A ++ (w ++ List.reverse A')) A M w M' A' γ γ'
  --> ⊢ M.r.nm (trk w (trk (A ++ M.core) y (trk (A ++ (w ++ List.reverse A')) y x (List.length (A ++ M.core) + 1)) (List.length A)) (trk (A' ++ M'.core) x (trk (List.reverse (A ++ (w ++ List.reverse A'))) x y (List.length (A' ++ M'.core) + 1)) (List.length A')) (List.length M.core + 1)) = M.r.nm (trk (A ++ (w ++ List.reverse A')) y x (List.length (A ++ M.core) + 1))
  rw [trk_prefix h.shape h.pre (by simp; omega), trk_prefix h.symm.shape h.symm.pre (by simp; /-> ⊢ List.length A' ≤ List.length A' + List.length M'.core + 1 -/ omega),
    h.shape.trk_reverse (j := (A ++ w).length + 1) (by simp; omega), ← trk_mid h.shape,
    (shape_append.1 h.shape).2.trk_append_left (by simp [h.link.pre.length_le]), trk_mid h.shape]

theorem sliver (hc : Edge M (A ++ M.core) a b c) (hY' : Graph M' (A' ++ M'.core) a' b' Y') (hy : y ∈ Icc a b) (hx : x ∈ Icc a' b')
    (on : c.On (trk W y x)) (hF : TFin F) (H : letI t := M.r.nm (trk W y x ((A ++ M.core).length + 1))
      ∀ {U ω θ B}, IsCurve U ω θ B → U t = M.row (A ++ M.core) y t → (∀ m, ω m t = 0) → (ker M w M'.rev).bil (curve U ω) F = 0) :
    (ker M w M'.rev).bil (M.band (A ++ M.core) (fun _ => y) (M.edge (A ++ M.core) c)) F = 0 := by
  have := hc.sliver (h.lines hc.1 hY' hy hx).1
  rw [Node.edge, h.link.ok.r.pt_nm, hc.fits.edge_eq hc.shape
    ((Cut.on_congr fun _ k => trk_prefix h.shape h.pre (k.trans hc.fits.pos_le)).2 on)] at this
  exact this.2 h.link.fin hF H

theorem sliver_curve (hc : Edge M (A ++ M.core) a b c) (hY' : Graph M' (A' ++ M'.core) a' b' Y') (hy : y ∈ Icc a b)
    (hx : x ∈ Icc a' b') (on : c.On (trk W y x)) (hU : IsCurve U ω θ B)
    (e : letI t := M'.r.nm (trk W.reverse x y ((A' ++ M'.core).length + 1)); U t = M'.row (A' ++ M'.core) x t) :
    (ker M w M'.rev).bil (M.band (A ++ M.core) (fun _ => y) (M.edge (A ++ M.core) c)) (curve U ω) = 0 := by
  have e1 := h.point y x
  --> e1 : (ker M w M'.rev).u (M.row (A ++ M.core) y (M.r.nm (trk W y x (List.length (A ++ M.core) + 1)))) (M'.row (A' ++ M'.core) x (M'.r.nm (trk (List.reverse W) x y (List.length (A' ++ M'.core) + 1)))) = M.r.nm (trk W y x (List.length (A ++ M.core) + 1))
  have e2 := h.symm.point x y
  --> e2 : (ker M' (List.reverse w) M.rev).u (M'.row (A' ++ M'.core) x (M'.r.nm (trk (List.reverse W) x y (List.length (A' ++ M'.core) + 1)))) (M.row (A ++ M.core) y (M.r.nm (trk (List.reverse W).reverse y x (List.length (A ++ M.core) + 1)))) = M'.r.nm (trk (List.reverse W) x y (List.length (A' ++ M'.core) + 1))
  rw [show ker M' _ _ = _ from M'.rev_rev ▸ h.link.ker_rev, W.reverse_reverse] at e2
  --> e2 : (ker M w M'.rev).rev.u … (M.row (A ++ M.core) y (M.r.nm (trk W y x (List.length (A ++ M.core) + 1)))) = …
  exact h.sliver hc hY' hy hx on hU.fin fun hV e' e0 => h.link.fin.eq_zero hV hU
    (e' ▸ (hV.row.wmap hV.lt).inside (h.lines hc.1 hY' hy hx).1) (e ▸ (hU.row.wmap hU.lt).inside (h.symm.lines hY' hc.1 hx hy).1)
    ((congrArg _ e1).trans e') ((congrArg U e2).trans e) (by rwa [e1])

theorem strip_line (h1 : Edge M (A ++ M.core) a b lo) (h2 : Edge M (A ++ M.core) a b hi) (f1 : lo.Fits W) (f2 : hi.Fits W)
    (hY' : Graph M' (A' ++ M'.core) a' b' Y') (hx : x ∈ Icc a' b') : (∃ y ∈ Icc a b, lo.On (trk W y x)) ∧
    (ker M' w.reverse M.rev).bil (M'.line (A' ++ M'.core) cmom x) (M.strip (A ++ M.core) lo hi) =
      ∫ y in fan, strip lo hi (trk W y x) * dens W y x := by
  have E {c} (hc : Edge M (A ++ M.core) a b c) := h.shape.exists_on_of_prefix (x := x) h.pre hc.fits
    (nonempty_Icc.1 ⟨_, hc.mem inside_zero⟩) fun y hy => have k := (h.lines hc.1 hY' hy hx).1
      ⟨_, hc.mem k, by simpa only [h.link.ok.r.pt_nm] using hc.on k⟩
  --> E : ∀ {c : Cut}, Edge M (A ++ M.core) a b c → ∃ e ∈ Icc a b, c.On (trk W e x)
  obtain ⟨y, hy, o1⟩ := E h1
  --> y : ℝ;  hy : y ∈ Icc a b;  o1 : lo.On (trk W y x)
  obtain ⟨y', hy', o2⟩ := E h2
  --> y' : ℝ;  hy' : y' ∈ Icc a b;  o2 : hi.On (trk W y' x)
  obtain ⟨_, _, H⟩ := hY'.good
  --> w✝ : ℕ → ℝ;  H : ∀ y ∈ Icc a' b', M'.Good (A' ++ M'.core) cmom w✝¹ w✝ y
  have hF : TFin (M'.line _ _ x) := (H x hx).fin
  --> hF : TFin (M'.line (A' ++ M'.core) cmom x)
  rw [h.bil_symm (h1.fin h2.1) hF, h1.straighten h2.1 hy hy' h.link.fin hF (h.sliver_curve h1 hY' hy hx o1 (H x hx) rfl)
    (h.sliver_curve h2 hY' hy' hx o2 (H x hx) rfl), h.shape.integral_strip f1 f2 o1 o2, integral_unit,
    ← (h1.avg_const hy hy' h.link.fin hF).eq]
  --> ⊢ (∃ y ∈ Icc a b, lo.On (trk W y x)) ∧ ∫ (s : ℝ), (y' - y) * (ker M w M'.rev).bil (M.line (A ++ M.core) cmom (y + s * (y' - y))) (M'.line (A' ++ M'.core) cmom x) ∂unit = ∫ (s : ℝ), (y' - y) * dens W (y + s * (y' - y)) x ∂unit
  exact ⟨E h1, setIntegral_congr_fun measurableSet_Ioc fun s hs =>
    congrArg _ (h.lines h1.1 hY' ((convex_Icc a b).add_smul_sub_mem hy hy' ⟨hs.1.le, hs.2⟩) hx).2⟩

def Eqn (_ : Joint W A M w M' A' γ γ') (a b a' b' : ℝ) (lo hi lo' hi' : Cut) : Prop :=
  Edge M (A ++ M.core) a b lo ∧ Edge M (A ++ M.core) a b hi ∧ Edge M' (A' ++ M'.core) a' b' lo' ∧ Edge M' (A' ++ M'.core) a' b' hi' ∧
    (ker M w M'.rev).bil (M.strip (A ++ M.core) lo hi) (M'.strip (A' ++ M'.core) lo' hi') = quadVal W lo hi lo' hi'

theorem levels (h1 : Edge M (A ++ M.core) a b lo) (h2 : Edge M (A ++ M.core) a b hi) (f1 : lo.Fits W) (f2 : hi.Fits W)
    (h3 : Edge M' (A' ++ M'.core) a' b' (.level 0 x)) (h4 : Edge M' (A' ++ M'.core) a' b' (.level 0 x')) :
    h.Eqn a b a' b' lo hi (.level 0 x) (.level 0 x') := by
  refine ⟨h1, h2, h3, h4, ?_⟩
  --> ⊢ (ker M w M'.rev).bil (M.strip (A ++ M.core) lo hi) (M'.strip (A' ++ M'.core) (Cut.level 0 x) (Cut.level 0 x')) = quadVal W lo hi (Cut.level 0 x) (Cut.level 0 x')
  have m3 := h3.mem inside_zero
  --> m3 : M'.edge (A' ++ M'.core) (Cut.level 0 x) 0 ∈ Icc a' b'
  have m4 := h4.mem inside_zero
  --> m4 : M'.edge (A' ++ M'.core) (Cut.level 0 x') 0 ∈ Icc a' b'
  have hI := h.shape.integrable_quad lo hi (.level 0 x) (.level 0 x')
  --> hI : IntegrableOn (fun z => strip lo hi (trk W z.1 z.2) * strip (Cut.level 0 x) (Cut.level 0 x') (trk (List.reverse W) z.2 z.1) * dens W z.1 z.2) (fan ×ˢ fan) volume
  rw [IntegrableOn, Measure.volume_eq_prod, ← Measure.prod_restrict] at hI
  --> hI : Integrable … ((volume.restrict fan).prod (volume.restrict fan))
  rw [← h.bil_symm (h1.fin h2.1) (h3.fin h4.1), quadVal, Measure.volume_eq_prod, ← Measure.prod_restrict, integral_prod_symm _ hI]
  --> ⊢ (ker M' (List.reverse w) M.rev).bil (M'.band (A' ++ M'.core) (M'.edge (A' ++ M'.core) (Cut.level 0 x)) (M'.edge (A' ++ M'.core) (Cut.level 0 x'))) (M.band (A ++ M.core) (M.edge (A ++ M.core) lo) (M.edge (A ++ M.core) hi)) = ∫ (y : ℝ) (x_1 : ℝ) in fan, strip lo hi (trk W (x_1, y).1 (x_1, y).2) * strip (Cut.level 0 x) (Cut.level 0 x') (trk (List.reverse W) (x_1, y).2 (x_1, y).1) * dens W (x_1, y).1 (x_1, y).2
  simp only [edge_level h3.shape, mul_left_comm (strip lo hi _), strip.eq_1 (.level ..), Cut.side_level_zero, h.symm.shape.trk_zero,
    mul_assoc, integral_const_mul] at m3 m4 ⊢
  --> m3 : x ∈ Icc a' b';  m4 : x' ∈ Icc a' b'
  --> ⊢ (ker M' (List.reverse w) M.rev).bil (M'.band (A' ++ M'.core) (fun x_1 => x) fun x => x') … = ∫ (y : ℝ) in fan, ((y - x).sign - (y - x').sign) / 2 * ∫ (a : ℝ) in fan, strip lo hi (trk W a y) * dens W a y
  rw [Geo.integral_sign_sub h3.fits.2.2 h4.fits.2.2, integral_unit, ← (h3.avg_const m3 m4 h.symm.link.fin (h1.fin h2.1)).eq]
  --> ⊢ ∫ (s : ℝ), (x' - x) * (ker M' (List.reverse w) M.rev).bil (M'.line (A' ++ M'.core) cmom (x + s * (x' - x))) … ∂unit = ∫ (s : ℝ), (x' - x) * ∫ (a : ℝ) in fan, strip lo hi (trk W a (x + s * (x' - x))) * dens W a (x + s * (x' - x)) ∂unit
  exact setIntegral_congr_fun measurableSet_Ioc fun s hs =>
    congrArg _ (h.strip_line h1 h2 f1 f2 h3.1 ((convex_Icc a' b').add_smul_sub_mem m3 m4 ⟨hs.1.le, hs.2⟩)).2

variable {h}

theorem Eqn.symm (H : h.Eqn a b a' b' lo hi lo' hi') : h.symm.Eqn a' b' a b lo' hi' lo hi :=
  let ⟨h1, h2, h3, h4, e⟩ := H
  ⟨h3, h4, h1, h2, by rw [h.bil_symm (h1.fin h2.1) (h3.fin h4.1), h.shape.quadVal_reverse h.len, e]⟩

variable (h) in
theorem Eqn.symm' (H : h.symm.Eqn a' b' a b lo' hi' lo hi) : h.Eqn a b a' b' lo hi lo' hi' := by
  simpa only [Eqn, List.reverse_reverse] using H.symm

theorem Eqn.sub (H : h.Eqn a b a' b' c lo lo' hi') (H' : h.Eqn a b a' b' c hi lo' hi') : h.Eqn a b a' b' lo hi lo' hi' := by
  obtain ⟨h0, h1, h3, h4, e⟩ := H
  --> h0 : Edge M (A ++ M.core) a b c;  h1 : Edge M (A ++ M.core) a b lo
  --> h3 : Edge M' (A' ++ M'.core) a' b' lo';  h4 : Edge M' (A' ++ M'.core) a' b' hi'
  --> e : (ker M w M'.rev).bil (M.strip (A ++ M.core) c lo) (M'.strip (A' ++ M'.core) lo' hi') = quadVal W c lo lo' hi'
  obtain ⟨-, h2, -, -, e'⟩ := H'
  --> h2 : Edge M (A ++ M.core) a b hi
  --> e' : (ker M w M'.rev).bil (M.strip (A ++ M.core) c hi) (M'.strip (A' ++ M'.core) lo' hi') = quadVal W c hi lo' hi'
  refine ⟨h1, h2, h3, h4, ?_⟩
  --> ⊢ (ker M w M'.rev).bil (M.strip (A ++ M.core) lo hi) (M'.strip (A' ++ M'.core) lo' hi') = quadVal W lo hi lo' hi'
  rw [h1.bil_eq h2.1 h0.1 h.link.fin (h3.fin h4.1), e, e']
  --> ⊢ quadVal W c hi lo' hi' - quadVal W c lo lo' hi' = quadVal W lo hi lo' hi'
  exact (integral_sub (h.shape.integrable_quad ..) (h.shape.integrable_quad ..)).symm.trans
    (congrArg _ (funext fun _ => by unfold strip; /-> x✝ : ℝ × ℝ  ⊢ (long) -/ ring))

theorem quadVal_eq (H : ∀ c ∈ [lo, hi], Edge M (A ++ M.core) a b c) (H' : ∀ c ∈ [lo', hi'], Edge M' (A' ++ M'.core) a' b' c)
    (hC : ∀ c ∈ [lo, hi], ∀ c' ∈ [lo', hi'], Compat W c c') :
    (ker M w M'.rev).bil (M.strip (A ++ M.core) lo hi) (M'.strip (A' ++ M'.core) lo' hi') = quadVal W lo hi lo' hi' := by
  have E {M w a b c} (h : Edge M w a b c) : ∃ y, Edge M w a b (.level 0 y) :=
    ⟨_, h.level (h.mem inside_zero) (h.fits.abs_le h.shape (h.on inside_zero))⟩
  have G {M w a b y W} (h : Edge M w a b (.level 0 y)) : (Cut.level 0 y).Fits W := ⟨rfl, Nat.zero_le _, h.fits.2.2⟩
  obtain ⟨y0, h0⟩ := E (H lo (.head _))
  --> y0 : ℝ;  h0 : Edge M (A ++ M.core) a b (Cut.level 0 y0)
  obtain ⟨x0, h0'⟩ := E (H' lo' (.head _))
  --> x0 : ℝ;  h0' : Edge M' (A' ++ M'.core) a' b' (Cut.level 0 x0)
  suffices K : ∀ c ∈ [lo, hi], ∀ c' ∈ [lo', hi'], h.Eqn a b a' b' (.level 0 y0) c (.level 0 x0) c' from
    have K c' hc := ((K lo (by simp) c' hc).sub (K hi (by simp) c' hc)).symm
    (((K lo' (by simp)).sub (K hi' (by simp))).symm' h).2.2.2.2
  intro c hc c' hc'
  --> c : Cut;  hc : c ∈ [lo, hi];  c' : Cut;  hc' : c' ∈ [lo', hi']
  replace hC := hC c hc c' hc'; replace hc := H c hc; replace hc' := H' c' hc'
  --> hC : Compat W c c';  hc : Edge M (A ++ M.core) a b c;  hc' : Edge M' (A' ++ M'.core) a' b' c'
  obtain ⟨y, hy, x, hx, o, o'⟩ := hC.exists_corner (nonempty_Icc.1 ⟨_, hc.mem inside_zero⟩)
    (fun x hx => (h.strip_line hc hc hC.left hC.left hc'.1 hx).1) fun y hy => (h.symm.strip_line hc' hc' hC.right hC.right hc.1 hy).1
  --> y : ℝ;  hy : y ∈ Icc a b;  x : ℝ;  hx : x ∈ Icc a' b';  o : c.On (trk W y x)
  --> o' : c'.On (trk (List.reverse W) x y)
  have h1 := hc.level hy (hC.left.abs_le h.shape o)
  --> h1 : Edge M (A ++ M.core) a b (Cut.level 0 y)
  have h1' := hc'.level hx (hC.right.abs_le h.symm.shape o')
  --> h1' : Edge M' (A' ++ M'.core) a' b' (Cut.level 0 x)
  refine ((h.levels h0 hc (G h0) hC.left h1' h0').symm.sub
    (((h.symm.levels h1' hc' (G h1') hC.right h1 h0).symm' h).sub ⟨h1, hc, h1', hc', ?_⟩).symm).symm' h
  --> ⊢ (ker M w M'.rev).bil (M.strip (A ++ M.core) (Cut.level 0 y) c) (M'.strip (A' ++ M'.core) (Cut.level 0 x) c') = quadVal W (Cut.level 0 y) c (Cut.level 0 x) c'
  have f := (hc.const hy).fin hc.1
  --> f : TFin (M.band (A ++ M.core) (fun x => y) (M.edge (A ++ M.core) c))
  have f' := (hc'.const hx).fin hc'.1
  --> f' : TFin (M'.band (A' ++ M'.core) (fun x_1 => x) (M'.edge (A' ++ M'.core) c'))
  rw [Node.strip, Node.strip, edge_level hc.shape, edge_level hc'.shape,
    h.sliver hc hc'.1 hy hx o f' fun hU e _ => (h.bil_symm hU.fin f').symm.trans
      (h.symm.sliver_curve hc' hc.1 hx hy o' hU (by rwa [W.reverse_reverse]))]
  --> ⊢ 0 = quadVal W (Cut.level 0 y) c (Cut.level 0 x) c'
  refine (setIntegral_eq_zero_of_forall_eq_zero fun z _ => ?_).symm
  --> z : ℝ × ℝ;  x✝ : z ∈ fan ×ˢ fan
  --> ⊢ strip (Cut.level 0 y) c (trk W z.1 z.2) * strip (Cut.level 0 x) c' (trk (List.reverse W) z.2 z.1) * dens W z.1 z.2 = 0
  obtain e | e := hC.side_eq_or o o' z.1 z.2 <;> simp [strip, e, h.shape.trk_zero, h.symm.shape.trk_zero]

end Joint
end L.Chain
end
end

section -- L.Chain.Norm
/-! # A norm of tensors: ℓ¹ in the column, sup in the row, and nearly ℓ² in the moment. -/

set_option autoImplicit false
set_option maxHeartbeats 200000

noncomputable section
namespace L.Chain
open Wiener Finset Filter

def coef₂ (F : ℝ × ℝ → ℝ) (n : ℕ × ℕ) : ℝ := coef (fun s => coef (fun t => F (t, s)) n.2) n.1

def nrm (p : ℝ) (n : ℕ) (β : ℕ → ℝ) : ℝ := √(∑ l ∈ range n, (∑ m ∈ range n, β m * pr p m l) ^ 2 / (l + 1))

def NLe (N : Node) (A : Ten) (a : ℝ) : Prop := ∀ p, N.Rate p → ∀ᶠ n in atTop, ∃ b : ℕ → ℕ → ℝ,
  (∀ m < n, ∀ i < n, ∀ j, |coef (A (m, i)) j| ≤ b m j) ∧ ∑ j ∈ range n, nrm p n (b · j) ≤ a

variable {ι : Type} {N N' : Node} {w : Word} {γ γ' a a' g p p' R : ℝ} {A A' : Ten} {β β' : ℕ → ℝ} {n : ℕ} {G : ℝ × ℝ → ℝ}

theorem coef_monom (c : ℝ) (n : ℕ) : coef (fun t => c * t ^ n) = fun k => if k = n then c else 0 :=
  coef_eq fun t _ => (hasSum_ite_eq n _).congr_fun (by simp +contextual)

theorem hasSum_coef₂ {F : ι → ℝ × ℝ → ℝ} {c : ι → ℝ} (h : ∀ i, WLe (F i) R) (hc : Summable (|c ·|))
    (H : ∀ z, Inside z → HasSum (fun i => c i * F i z) (G z)) (n) : HasSum (fun i => c i * coef₂ (F i) n) (coef₂ G n) := by
  replace h i := (h i).const_mul (c i)
  --> h : ∀ (i : ι), WLe (fun x => c i * F i x) (|c i| * R)
  simpa only [coef_const_mul] using! hasSum_coef (fun i => WLe.coef_left (F := fun t s => c i * F i (t, s)) (h i) n.2) (hc.mul_right R)
    (fun s hs => hasSum_coef (fun i => (h i).comp (wmap_slice hs)) (hc.mul_right R) (fun t ht => H (t, s) ⟨ht, hs⟩) _) n.1

theorem sum_coef₂_le (h : WLe G R) (s) : ∑ n ∈ s, |coef₂ G n| ≤ R := by
  obtain ⟨a, h1, h2⟩ := h.exists_series (m := fun (n : ℕ × ℕ) z => z.2 ^ n.1 * z.1 ^ n.2)
    (by rintro _ ⟨_, _, ⟨i, rfl⟩, ⟨j, rfl⟩, rfl⟩; exact ⟨(j, i), funext fun _ => mul_comm ..⟩) fun z hz =>
    by have := (summable_geometric_of_abs_lt_one hz.2).norm.mul_norm (summable_geometric_of_abs_lt_one hz.1).norm; /-> z : ℝ × ℝ;  hz : Inside z;  this : Summable fun x => ‖z.2 ^ x.1 * z.1 ^ x.2‖  ⊢ Summable fun x => |z.2 ^ x.1 * z.1 ^ x.2| -/ exact this
  --> a : ℕ × ℕ → ℝ;  h1 : ∀ (s : Finset (ℕ × ℕ)), ∑ n ∈ s, |a n| ≤ R
  --> h2 : ∀ (t : ℝ × ℝ), Inside t → HasSum (fun n => a n * (t.2 ^ n.1 * t.1 ^ n.2)) (G t)
  convert h1 s with n
  --> n : ℕ × ℕ;  a✝ : n ∈ s  ⊢ coef₂ G n = a n
  refine (hasSum_coef₂ (fun n => (WMap.snd.pow _).mul (WMap.fst.pow _)) (summable_of_sum_le (fun _ => abs_nonneg _) h1) h2 n).unique
    ((hasSum_ite_eq n _).congr_fun fun k => ?_)
  --> k : ℕ × ℕ  ⊢ a k * coef₂ (fun x => x.2 ^ k.1 * x.1 ^ k.2) n = if k = n then a n else 0
  by_cases e : n.2 = k.2 <;> simp only [coef₂, coef_monom, e, if_true, if_false]
  --> e : n.2 = k.2  ⊢ a k * coef (fun s => s ^ k.1) n.1 = if k = n then a n else 0
  · rw [funext fun s : ℝ => (one_mul (s ^ k.1)).symm, coef_monom]; /-> ⊢ a k * (fun k_1 => if k_1 = k.1 then 1 else 0) n.1 = if k = n then a n else 0 -/ grind
  --> e : ¬n.2 = k.2  ⊢ a k * coef (fun s => 0) n.1 = if k = n then a n else 0
  · simp [coef, Prod.ext_iff, Ne.symm e]

theorem nrm_mul_nrm : ∑ m' ∈ range n, ∑ m ∈ range n, β' m' * β m * ∑ l ∈ range (m' + 1), pr p m l * pr p' m' l / (l + 1) ≤
    nrm p' n β' * nrm p n β := by
  rw [nrm, nrm, ← Real.sqrt_mul (by positivity), sum_congr rfl fun m' h => sum_congr rfl fun m _ => congrArg _ <|
    sum_subset (range_mono (mem_range.1 h)) fun l _ k => by simp [pr, bin_of_lt (m := m') (n := l) (by simpa using k)]]
  --> ⊢ ∑ m' ∈ range n, ∑ m ∈ range n, β' m' * β m * ∑ x ∈ range n, pr p m x * pr p' m' x / (↑x + 1) ≤ √((∑ l ∈ range n, (∑ m ∈ range n, β' m * pr p' m l) ^ 2 / (↑l + 1)) * ∑ l ∈ range n, (∑ m ∈ range n, β m * pr p m l) ^ 2 / (↑l + 1))
  simp only [mul_sum _ _ (β' _ * _)]
  --> ⊢ ∑ x ∈ range n, ∑ x_1 ∈ range n, ∑ i ∈ range n, β' x * β x_1 * (pr p x_1 i * pr p' x i / (↑i + 1)) ≤ …
  rw [sum_comm_cycle]
  --> ⊢ ∑ z ∈ range n, ∑ x ∈ range n, ∑ y ∈ range n, β' x * β y * (pr p y z * pr p' x z / (↑z + 1)) ≤ …
  refine Real.le_sqrt_of_sq_le (sum_sq_le_sum_mul_sum_of_sq_le_mul _ (fun _ _ => by positivity) (fun _ _ => by positivity) fun l _ => ?_)
  --> l : ℕ;  x✝ : l ∈ range n
  --> ⊢ (∑ x ∈ range n, ∑ y ∈ range n, β' x * β y * (pr p y l * pr p' x l / (↑l + 1))) ^ 2 ≤ … * ((∑ m ∈ range n, β m * pr p m l) ^ 2 / (↑l + 1))
  rw [div_mul_div_comm, ← mul_pow, ← sq, ← div_pow, sum_mul_sum]
  --> ⊢ … ≤ ((∑ i ∈ range n, ∑ j ∈ range n, β' i * pr p' i l * (β j * pr p j l)) / (↑l + 1)) ^ 2
  simp only [sum_div]
  --> ⊢ … ≤ (∑ x ∈ range n, ∑ i ∈ range n, β' x * pr p' x l * (β i * pr p i l) / (↑l + 1)) ^ 2
  exact le_of_eq (by congr! 3; /-> a✝¹ : x✝¹ ∈ range n;  a✝ : x✝ ∈ range n  ⊢ β' x✝¹ * β x✝ * (pr p x✝ l * pr p' x✝¹ l / (↑l + 1)) = β' x✝¹ * pr p' x✝¹ l * (β x✝ * pr p x✝ l) / (↑l + 1) -/ ring)

theorem tendsto_square {s : ℕ → Finset ι} (h : Tendsto s atTop atTop) : Tendsto (fun n => s n ×ˢ s n) atTop atTop :=
  (tendsto_finset_prod_atTop.comp ((h.prod_atTop h).comp tendsto_atTop_diagonal) :)

theorem Link.abs_le (h : Link N w N' γ γ') (hg : Gain N w N' g) (hA : TFin A) (hA' : TFin A') (H : NLe N A a) (H' : NLe N'.rev A' a') :
    |(ker N w N').bil A A'| ≤ g * (a' * a) := by
  obtain ⟨p, p', hp, hp', hw⟩ := h.wle_w hg
  --> p p' : ℝ;  hp : N.Rate p;  hp' : N'.rev.Rate p'
  --> hw : ∀ (m m' : ℕ), WLe (fun z => (ker N w N').w m m' z.1 z.2) (g * ∑ n ∈ range (m' + 1), pr p m n * pr p' m' n / (↑n + 1))
  have g0 := h.gain_nonneg hg
  --> g0 : 0 ≤ g
  have hK := h.fin
  --> hK : (ker N w N').Le (γ * ⋯.choose)
  generalize ker N w N' = K at *
  --> K : Ker
  --> hw : ∀ (m m' : ℕ), WLe (fun z => K.w m m' z.1 z.2) (g * ∑ n ∈ range (m' + 1), pr p m n * pr p' m' n / (↑n + 1))
  --> hK : K.Le (γ * ⋯.choose)  ⊢ |K.bil A A'| ≤ g * (a' * a)
  have box : Tendsto (fun n => range n ×ˢ range n) atTop atTop := tendsto_square tendsto_finset_range
  refine le_of_tendsto' (Tendsto.abs ((Equiv.prodProdProdComm ..).hasSum_iff.2 (hK.hasSum hA hA'))) fun s => ?_
  --> s : Finset ((ℕ × ℕ) × ℕ × ℕ)
  --> ⊢ |∑ b ∈ s, ((fun c => coef (fun s => coef (fun t => K.w c.2.1 c.1.1 t s * A' c.1 (K.v t s) * A c.2 (K.u t s)) c.2.2) c.1.2) ∘ ⇑(Equiv.prodProdProdComm ℕ ℕ ℕ ℕ)) b| ≤ g * (a' * a)
  obtain ⟨-, _, -, hB⟩ := hA
  --> w✝ : ℕ × ℕ → ℝ;  hB : ∀ (a : ℕ × ℕ), WLe (A a) (w✝ a)
  obtain ⟨-, _, -, hB'⟩ := hA'
  --> hB : ∀ (a : ℕ × ℕ), WLe (A a) (w✝¹ a);  hB' : ∀ (a : ℕ × ℕ), WLe (A' a) (w✝ a)
  have W (m j : ℕ × ℕ) := (hw m.2 m.1).mul ((hK.v.pow j.1).mul (hK.u.pow j.2))
  --> W : ∀ (m j : ℕ × ℕ), WLe (fun x => K.w m.2 m.1 x.1 x.2 * (K.v x.1 x.2 ^ j.1 * K.u x.1 x.2 ^ j.2)) ((g * ∑ n ∈ range (m.1 + 1), pr p m.2 n * pr p' m.1 n / (↑n + 1)) * (1 * 1))
  have E (m i : ℕ × ℕ) := hasSum_coef₂ (G := fun z => K.w m.2 m.1 z.1 z.2 * A' (m.1, i.1) (K.v z.1 z.2) * A (m.2, i.2) (K.u z.1 z.2))
    (W m) (Summable.mul_norm (R := ℝ) (hB' (m.1, i.1)).summable_coef (hB (m.2, i.2)).summable_coef) (fun z hz => by
      --> m i : ℕ × ℕ;  z : ℝ × ℝ;  hz : Inside z
      --> ⊢ HasSum (fun i_1 => coef (A' (m.1, i.1)) i_1.1 * coef (A (m.2, i.2)) i_1.2 * (K.w m.2 m.1 z.1 z.2 * (K.v z.1 z.2 ^ i_1.1 * K.u z.1 z.2 ^ i_1.2))) (K.w m.2 m.1 z.1 z.2 * A' (m.1, i.1) (K.v z.1 z.2) * A (m.2, i.2) (K.u z.1 z.2))
      have a := (hB' (m.1, i.1)).hasSum (hK.v.inside hz); have b := (hB (m.2, i.2)).hasSum (hK.u.inside hz)
      --> H : NLe N A a✝
      --> a : HasSum (fun n => coef (A' (m.1, i.1)) n * K.v z.1 z.2 ^ n) (A' (m.1, i.1) (K.v z.1 z.2))
      --> b : HasSum (fun n => coef (A (m.2, i.2)) n * K.u z.1 z.2 ^ n) (A (m.2, i.2) (K.u z.1 z.2))
      have := a.mul b (summable_mul_of_summable_norm a.summable.norm b.summable.norm :)
      --> this : HasSum (fun x => coef (A' (m.1, i.1)) x.1 * K.v z.1 z.2 ^ x.1 * (coef (A (m.2, i.2)) x.2 * K.u z.1 z.2 ^ x.2)) (A' (m.1, i.1) (K.v z.1 z.2) * A (m.2, i.2) (K.u z.1 z.2))
      rw [mul_assoc]; exact (this.mul_left _).congr_fun fun _ => by ring) i
  --> E : ∀ (m i : ℕ × ℕ), HasSum (fun i_1 => coef (A' (m.1, i.1)) i_1.1 * coef (A (m.2, i.2)) i_1.2 * coef₂ (fun x => K.w m.2 m.1 x.1 x.2 * (K.v x.1 x.2 ^ i_1.1 * K.u x.1 x.2 ^ i_1.2)) i) (coef₂ (fun z => K.w m.2 m.1 z.1 z.2 * A' (m.1, i.1) (K.v z.1 z.2) * A (m.2, i.2) (K.u z.1 z.2)) i)
  refine le_of_tendsto (Tendsto.comp (hasSum_sum (s := s) fun c _ => E c.1 c.2) box).abs ?_
  --> ⊢ ∀ᶠ (c : ℕ) in atTop, |((fun s_1 => ∑ b ∈ s_1, (fun b => ∑ i ∈ s, coef (A' (i.1.1, i.2.1)) b.1 * coef (A (i.1.2, i.2.2)) b.2 * coef₂ (fun x => K.w i.1.2 i.1.1 x.1 x.2 * (K.v x.1 x.2 ^ b.1 * K.u x.1 x.2 ^ b.2)) i.2) b) ∘ fun n => range n ×ˢ range n) c| ≤ g * (a' * a)
  filter_upwards [H p hp, H' p' hp', (tendsto_square box).eventually_ge_atTop s] with n ⟨b, hb, ha⟩ ⟨b', hb', ha'⟩ hs
  --> n : ℕ;  b : ℕ → ℕ → ℝ;  hb : ∀ m < n, ∀ i < n, ∀ (j : ℕ), |coef (A (m, i)) j| ≤ b m j
  --> ha : (∑ j ∈ range n, nrm p n fun x => b x j) ≤ a;  b' : ℕ → ℕ → ℝ
  --> hb' : ∀ m < n, ∀ i < n, ∀ (j : ℕ), |coef (A' (m, i)) j| ≤ b' m j
  --> ha' : (∑ j ∈ range n, nrm p' n fun x => b' x j) ≤ a'
  --> hs : s ⊆ (range n ×ˢ range n) ×ˢ range n ×ˢ range n
  --> ⊢ |((fun s_1 => ∑ b ∈ s_1, …) ∘ fun n => range n ×ˢ range n) n| ≤ g * (a' * a)
  have n0 p (β : ℕ → _) : 0 ≤ ∑ j ∈ range n, nrm p n (β j) := sum_nonneg fun _ _ => Real.sqrt_nonneg _
  grw [← mul_le_mul ha' ha (n0 _ _) ((n0 _ _).trans ha'), sum_mul_sum, ← sum_product', mul_sum]
  --> ⊢ … ≤ ∑ i ∈ range n ×ˢ range n, g * ((nrm p' n fun x => b' x i.1) * nrm p n fun x => b x i.2)
  refine norm_sum_le_of_le (E := ℝ) _ fun j _ => ?_
  --> j : ℕ × ℕ;  x✝ : j ∈ (fun n => range n ×ˢ range n) n
  --> ⊢ ‖∑ i ∈ s, coef (A' (i.1.1, i.2.1)) j.1 * coef (A (i.1.2, i.2.2)) j.2 * coef₂ (fun x => K.w i.1.2 i.1.1 x.1 x.2 * (K.v x.1 x.2 ^ j.1 * K.u x.1 x.2 ^ j.2)) i.2‖ ≤ g * ((nrm p' n fun x => b' x j.1) * nrm p n fun x => b x j.2)
  grw [← nrm_mul_nrm, ← sum_product', mul_sum, norm_sum_le, sum_le_sum_of_subset_of_nonneg hs fun _ _ _ => norm_nonneg _]
  --> ⊢ ∑ i ∈ (range n ×ˢ range n) ×ˢ range n ×ˢ range n, ‖…‖ ≤ ∑ i ∈ range n ×ˢ range n, g * (b' i.1 j.1 * b i.2 j.2 * ∑ l ∈ range (i.1 + 1), pr p i.2 l * pr p' i.1 l / (↑l + 1))
  refine (sum_product ..).trans_le (sum_le_sum fun m hm => ?_)
  --> m : ℕ × ℕ;  hm : m ∈ range n ×ˢ range n
  --> ⊢ ∑ y ∈ range n ×ˢ range n, ‖coef (A' ((m, y).1.1, (m, y).2.1)) j.1 * coef (A ((m, y).1.2, (m, y).2.2)) j.2 * coef₂ (fun x => K.w (m, y).1.2 (m, y).1.1 x.1 x.2 * …) (m, y).2‖ ≤ g * (b' m.1 j.1 * b m.2 j.2 * ∑ l ∈ range (m.1 + 1), pr p m.2 l * pr p' m.1 l / (↑l + 1))
  simp only [mem_product, mem_range] at hm
  --> hm : m.1 < n ∧ m.2 < n
  have := (abs_nonneg _).trans (hb _ hm.2 _ hm.2 j.2); have := (abs_nonneg _).trans (hb' _ hm.1 _ hm.2 j.1)
  --> this✝ : 0 ≤ b m.2 j.2;  this : 0 ≤ b' m.1 j.1
  simp only [mul_one] at W
  --> W : ∀ (m j : ℕ × ℕ), WLe … …
  grw [mul_left_comm g, ← sum_coef₂_le (W m j) (range n ×ˢ range n), mul_sum]
  --> ⊢ … ≤ ∑ i ∈ range n ×ˢ range n, b' m.1 j.1 * b m.2 j.2 * |coef₂ (fun x => K.w m.2 m.1 x.1 x.2 * (K.v x.1 x.2 ^ j.1 * K.u x.1 x.2 ^ j.2)) i|
  refine sum_le_sum fun i hi => ?_
  --> i : ℕ × ℕ;  hi : i ∈ range n ×ˢ range n
  --> ⊢ ‖coef (A' ((m, i).1.1, (m, i).2.1)) j.1 * coef (A ((m, i).1.2, (m, i).2.2)) j.2 * coef₂ (fun x => K.w (m, i).1.2 (m, i).1.1 x.1 x.2 * …) (m, i).2‖ ≤ …
  simp only [mem_product, mem_range] at hi
  --> hi : i.1 < n ∧ i.2 < n
  grw [Real.norm_eq_abs, abs_mul, abs_mul, hb _ hm.2 _ hi.2, hb' _ hm.1 _ hi.1]

theorem Node.Rate.nrm_le_sum (h : N.Rate p) (H : ∀ m, 0 ≤ β m) : nrm p n β ≤ ∑ m ∈ range n, β m := by
  have h0 := (range n).sum_nonneg fun m _ => H m
  --> h0 : 0 ≤ ∑ i ∈ range n, β i
  refine Real.sqrt_le_iff.2 ⟨h0, (sum_le_sum (g := fun l => (∑ m ∈ range n, β m) * ∑ m ∈ range n, β m * pr p m l) fun l _ => ?_).trans ?_⟩
  --> l : ℕ;  x✝ : l ∈ range n
  --> ⊢ (∑ m ∈ range n, β m * pr p m l) ^ 2 / (↑l + 1) ≤ (∑ m ∈ range n, β m) * ∑ m ∈ range n, β m * pr p m l
  · grw [div_le_self (sq_nonneg _) (by simp), sq]
    --> ⊢ (∑ m ∈ range n, β m * pr p m l) * ∑ m ∈ range n, β m * pr p m l ≤ …
    exact mul_le_mul_of_nonneg_right (sum_le_sum fun m _ => mul_le_of_le_one_right (H m) (h.le_one _ _))
      (sum_nonneg fun m _ => mul_nonneg (H m) (h.nonneg _ _))
  --> ⊢ ∑ i ∈ range n, (∑ m ∈ range n, β m) * ∑ m ∈ range n, β m * pr p m i ≤ (∑ m ∈ range n, β m) ^ 2
  rw [← mul_sum, sum_comm, sq]
  --> ⊢ (∑ m ∈ range n, β m) * ∑ y ∈ range n, ∑ x ∈ range n, β y * pr p y x ≤ (∑ m ∈ range n, β m) * ∑ m ∈ range n, β m
  gcongr with m
  --> m : ℕ;  a✝ : m ∈ range n  ⊢ ∑ x ∈ range n, β m * pr p m x ≤ β m
  exact (mul_sum ..).ge.trans (mul_le_of_le_one_right (H m) (h.sum_le _ _))

theorem Node.Rate.nrm_le (h : N.Rate p) (H : p⁻¹ ≤ a) : nrm p n β ≤ √(a * ∑ m ∈ range n, min 1 (a / (m + 1)) * β m ^ 2) := by
  have h0 := h.1; have a0 := (inv_pos.2 h0).trans_le H
  --> h0 : 0 < p;  a0 : 0 < a
  have h1 l : ∑ m ∈ range n, pr p m l ≤ a := le_trans (sum_le_hasSum _ (fun _ _ => h.nonneg _ _) (sum_cast
    ((hasSum_bin (κ := 1) (t := 1 - p) (by simpa [abs_of_nonneg h.2]) l).mul_left (p ^ l)) (by simp [pr]) (by simp [kap]; field))) H
  have h2 m : ∑ l ∈ range n, pr p m l / (l + 1) ≤ min 1 (a / (m + 1)) := by
    refine le_min ((sum_le_sum fun l _ => div_le_self (h.nonneg _ _) (by simp)).trans (h.sum_le m _)) ?_
    --> ⊢ ∑ l ∈ range n, pr p m l / (↑l + 1) ≤ a / (↑m + 1)
    grw [← H, ← mul_one (p⁻¹ / _)]
    --> ⊢ ∑ l ∈ range n, pr p m l / (↑l + 1) ≤ p⁻¹ / (↑m + 1) * 1
    refine le_trans ?_ (mul_le_mul_of_nonneg_left (h.sum_le (m + 1) ((range n).map (addRightEmbedding 1))) (by positivity))
    --> ⊢ ∑ l ∈ range n, pr p m l / (↑l + 1) ≤ p⁻¹ / (↑m + 1) * ∑ n ∈ Finset.map (addRightEmbedding 1) (range n), pr p (m + 1) n
    rw [sum_map, mul_sum]
    --> ⊢ ∑ l ∈ range n, pr p m l / (↑l + 1) ≤ ∑ i ∈ range n, p⁻¹ / (↑m + 1) * pr p (m + 1) ((addRightEmbedding 1) i)
    refine (sum_congr rfl fun l _ => ?_).le
    --> l : ℕ;  x✝ : l ∈ range n
    --> ⊢ pr p m l / (↑l + 1) = p⁻¹ / (↑m + 1) * pr p (m + 1) ((addRightEmbedding 1) l)
    simp only [pr, addRightEmbedding_apply, pow_succ]; field_simp; /-> ⊢ bin m l (1 - p) * (↑m + 1) = (↑l + 1) * bin (m + 1) (l + 1) (1 - p) -/ linear_combination succ_mul_bin m l (1 - p)
  grw [nrm, ← h2]
  --> ⊢ √(∑ l ∈ range n, (∑ m ∈ range n, β m * pr p m l) ^ 2 / (↑l + 1)) ≤ √(a * ∑ m ∈ range n, (∑ l ∈ range n, pr p m l / (↑l + 1)) * β m ^ 2)
  simp only [sum_mul _ _ (β _ ^ 2)]
  --> ⊢ … ≤ √(a * ∑ x ∈ range n, ∑ i ∈ range n, pr p x i / (↑i + 1) * β x ^ 2)
  rw [sum_comm, mul_sum]
  --> ⊢ … ≤ √(∑ i ∈ range n, a * ∑ x ∈ range n, pr p x i / (↑i + 1) * β x ^ 2)
  gcongr with l
  --> l : ℕ;  a✝ : l ∈ range n
  --> ⊢ (∑ m ∈ range n, β m * pr p m l) ^ 2 / (↑l + 1) ≤ a * ∑ x ∈ range n, pr p x l / (↑l + 1) * β x ^ 2
  have k m (_ : m ∈ range n) := mul_nonneg (h.nonneg m l) (sq_nonneg (β m))
  --> k : ∀ m ∈ range n, 0 ≤ pr p m l * β m ^ 2
  have := sum_nonneg k
  --> this : 0 ≤ ∑ i ∈ range n, pr p i l * β i ^ 2
  simp only [div_mul_eq_mul_div, ← sum_div]
  --> ⊢ (∑ m ∈ range n, β m * pr p m l) ^ 2 / (↑l + 1) ≤ a * ((∑ i ∈ range n, pr p i l * β i ^ 2) / (↑l + 1))
  grw [sum_sq_le_sum_mul_sum_of_sq_le_mul _ (fun m _ => h.nonneg m l) k fun _ _ => le_of_eq (by ring), h1, mul_div_assoc]

/-- The first `n` functions have a common majorant of norm `a`. -/
def Seq (n : ℕ) (F : ℕ → ℝ → ℝ) (a : ℝ) : Prop :=
  ∃ b : ℕ → ℝ, 0 ≤ b ∧ (∀ s, ∑ j ∈ s, b j ≤ a) ∧ ∀ i < n, WLe (F i) a ∧ ∀ j, |coef (F i) j| ≤ b j

namespace Seq
variable {F F' : ℕ → ℝ → ℝ} {f : ℝ → ℝ}

theorem atom (h : WLe f R) (H : ∀ i, |β i| ≤ a) : Seq n (fun i t => β i * f t) (a * R) :=
  have := (abs_nonneg _).trans (H 0); have := h.nonneg
  ⟨(a * |coef f ·|), fun _ => by dsimp; positivity, fun s => by grw [← mul_sum, h.sum_coef_le],
    fun i _ => ⟨(h.const_mul _).mono (by grw [H]), fun j => by grw [coef_const_mul, abs_mul, H]⟩⟩

theorem cast (h : Seq n F a) (e : ∀ i < n, ∀ t, Inside t → F' i t = F i t) (e' : a ≤ a') : Seq n F' a' :=
  let ⟨b, h0, h1, h2⟩ := h
  ⟨b, h0, fun s => (h1 s).trans e', fun i k => ⟨(h2 i k).1.cast (e i k) e', fun j => coef_congr (e i k) j ▸ (h2 i k).2 j⟩⟩

theorem add (h : Seq n F a) (h' : Seq n F' a') : Seq n (fun i t => F i t + F' i t) (a + a') :=
  let ⟨b, h0, h1, h2⟩ := h; let ⟨b', k0, k1, k2⟩ := h'
  ⟨b + b', add_nonneg h0 k0, fun s => sum_add_distrib.trans_le (add_le_add (h1 s) (k1 s)), fun i k => have H := (h2 i k).1.add (k2 i k).1
    ⟨H, fun j => by
      --> ⊢ |coef ((fun i t => F i t + F' i t) i) j| ≤ (b + b') j
      have := congrFun (H.coef_sub (k2 i k).1) j
      --> this : coef (fun t => F i t + F' i t - F' i t) j = coef (fun x => F i x + F' i x) j - coef (F' i) j
      simp only [add_sub_cancel_right, eq_sub_iff_add_eq] at this
      --> this : coef (fun t => F i t) j + coef (F' i) j = coef (fun x => F i x + F' i x) j
      grw [← this, abs_add_le, (h2 i k).2, (k2 i k).2]; /-> ⊢ b j + b' j ≤ (b + b') j -/ rfl⟩⟩

theorem sum {F : ι → ℕ → ℝ → ℝ} {a : ι → ℝ} {s : Finset ι} (H : ∀ k ∈ s, Seq n (F k) (a k)) :
    Seq n (fun i t => ∑ k ∈ s, F k i t) (∑ k ∈ s, a k) := by
  induction s using Finset.cons_induction with
  --> H : ∀ k ∈ ∅, Seq n (F k) (a k)  ⊢ Seq n (fun i t => ∑ k ∈ ∅, F k i t) (∑ k ∈ ∅, a k)
  | empty => simpa using atom (β := 0) .zero fun _ => abs_zero.le
  --> i : ι;  h✝ : i ∉ s
  --> ih : (∀ k ∈ s, Seq n (F k) (a k)) → Seq n (fun i t => ∑ k ∈ s, F k i t) (∑ k ∈ s, a k)
  --> H : ∀ k ∈ cons i s h✝, Seq n (F k) (a k)
  --> ⊢ Seq n (fun i_1 t => ∑ k ∈ cons i s h✝, F k i_1 t) (∑ k ∈ cons i s h✝, a k)
  | cons i s _ ih => rw [Finset.forall_mem_cons] at H; /-> H : Seq n (F i) (a i) ∧ ∀ x ∈ s, Seq n (F x) (a x) -/ simpa only [s.sum_cons] using H.1.add (ih H.2)

theorem of_wle (H : ∀ i, WLe (F i) (β i)) : Seq n F (∑ i ∈ range n, β i) :=
  (sum (s := range n) fun k _ => atom (β := fun i => if i = k then 1 else 0) (a := 1) (H k) fun _ => by split <;> simp).cast
    (by simp +contextual) (by simp)

theorem succ (h : Seq n (F <| · + 1) a) (e : F 0 = fun _ => 0) : Seq (n + 1) F a :=
  let ⟨b, h0, h1, h2⟩ := h
  ⟨b, h0, h1, Nat.forall_lt_succ_left.2 ⟨e ▸ ⟨WLe.zero.mono (h1 ∅), by simpa [coef]⟩, h2⟩⟩

end Seq

theorem NLe.of_seq (H : ∀ᶠ n in atTop, ∃ β, (∀ m, Seq n (A ⟨m, ·⟩) (β m)) ∧ (range n).sum β ≤ a) : NLe N A a :=
  fun p hp => H.mono fun n ⟨β, H, e⟩ => by
    --> ⊢ ∃ b, (∀ m < n, ∀ i < n, ∀ (j : ℕ), |coef (A (m, i)) j| ≤ b m j) ∧ (∑ j ∈ range n, nrm p n fun x => b x j) ≤ a
    choose b h0 h1 h2 using H
    --> H : ∀ᶠ (n : ℕ) in atTop, ∃ β, (∀ (m : ℕ), Seq n (fun x => A (m, x)) (β m)) ∧ (range n).sum β ≤ a
    --> b : ℕ → ℕ → ℝ;  h0 : ∀ (m : ℕ), 0 ≤ b m;  h1 : ∀ (m : ℕ) (s : Finset ℕ), ∑ j ∈ s, b m j ≤ β m
    --> h2 : ∀ (m i : ℕ), i < n → WLe ((fun x => A (m, x)) i) (β m) ∧ ∀ (j : ℕ), |coef ((fun x => A (m, x)) i) j| ≤ b m j
    exact ⟨b, fun m _ i k => (h2 m i k).2, by grw [sum_le_sum fun j _ => hp.nrm_le_sum (h0 · j), sum_comm, h1, e]⟩

theorem TLe.nle (h : TLe A a) : NLe N A a :=
  let ⟨_, h, H⟩ := h
  .of_seq (.of_forall fun _ => ⟨_, fun m => .of_wle (H ⟨m, ·⟩), (sum_product ..).ge.trans (sum_le_hasSum _ (fun _ _ => (H _).nonneg) h)⟩)

end L.Chain
end
end

section -- L.Chain.Small
/-! # The bidual of `NLe`. Unlike `NLe`, it passes through an item at the cost of its gain. -/

set_option autoImplicit false
set_option maxHeartbeats 200000

noncomputable section
namespace L.Chain
open Wiener

structure Pol (P : Node → Ten → ℝ → Prop) (N : Node) (T : Ten) (a : ℝ) : Prop where
  fin : TFin T
  nonneg : 0 ≤ a
  le : ∀ {w N' γ γ' g F c}, Link N w N' γ γ' → Gain N w N' g → TFin F → 0 ≤ c → P N'.rev F c → |(ker N w N').bil T F| ≤ g * (c * a)

abbrev Small := Pol (Pol NLe)

abbrev Agree (T T' : Ten) : Prop := ∀ a t, Inside t → T a t = T' a t

variable {ι : Type} {P : Node → Ten → ℝ → Prop} {N M : Node} {w A : Word} {γ γ' a b g : ℝ} {T T' : Ten}

theorem Half.nonneg (h : Half N w M γ) (hM : M.r.OK) : 0 ≤ γ := (h.bound (hM.fam (h.ok.l.ball .fst) (hM.ball .fst))).2.2.nonneg

namespace Pol

theorem of (H : P N T a) (h : TFin T) (h0 : 0 ≤ a) : Pol (Pol P) N T a :=
  ⟨h, h0, fun k hg f _ K => k.symm h f ▸ (K.le k.rev (Node.Gain.rev hg k.core) h h0 (by rwa [N.rev_rev])).trans_eq (by ring)⟩

theorem abs_le (H : Small N T a) (H' : Small M.rev T' b) (h : Link N w M γ γ') (hg : M.Gain g) : |(ker N w M).bil T T'| ≤ γ * g * (b * a) :=
  H.le h (h.gain hg) H'.1 H'.2 ⟨H'.1, H'.2, fun h hg f n K => H'.le h hg f n ⟨f, n, fun h hg f' _ => h.abs_le hg f f' K⟩⟩

theorem zero : Pol P N 0 0 := ⟨.zero, le_rfl, by simp [Ker.zero_left]⟩

theorem cast (H : Pol P N T a) (e : Agree T' T) (k : a ≤ b := by rfl) : Pol P N T' b :=
  ⟨⟨_, H.1.choose_spec.congr e⟩, H.2.trans k, fun h hg f n K => by
    --> ⊢ |(ker N w✝ N'✝).bil T' F✝| ≤ g✝ * (c✝ * b)
    have := h.gain_nonneg hg
    --> this : 0 ≤ g✝
    grw [← k, ← H.le h hg f n K]
    --> ⊢ |(ker N w✝ N'✝).bil T' F✝| ≤ |(ker N w✝ N'✝).bil T F✝|
    exact (congrArg _ (tsum_congr fun _ => coef_congr (fun s hs => tsum_congr fun _ => coef_congr (fun t ht =>
      congrArg _ (e _ _ (h.wmap_u.inside (x := (t, s)) ⟨ht, hs⟩))) _) _)).le⟩

theorem mono (H : Pol P N T a) (k : a ≤ b) : Pol P N T b := H.cast (fun _ _ _ => rfl) k

theorem add (H : Pol P N T a) (H' : Pol P N T' b) : Pol P N (T + T') (a + b) :=
  ⟨H.1.add H'.1, add_nonneg H.2 H'.2, fun h hg f n K => by
    --> ⊢ |(ker N w✝ N'✝).bil (T + T') F✝| ≤ g✝ * (c✝ * (a + b))
    grw [h.fin.add_left H.1 H'.1 f, abs_add_le, H.le h hg f n K, H'.le h hg f n K, mul_add, mul_add]⟩

theorem smul (H : Pol P N T a) (c : ℝ) : Pol P N (c • T) (|c| * a) :=
  ⟨H.1.smul c, mul_nonneg (abs_nonneg c) H.2, fun h hg f n K => by grw [Ker.smul_left, abs_mul, H.le h hg f n K]; /-> ⊢ |c| * (g✝ * (c✝ * a)) ≤ g✝ * (c✝ * (|c| * a)) -/ linarith only⟩

theorem sum {T : ι → Ten} {a : ι → ℝ} {s : Finset ι} (H : ∀ i ∈ s, Pol P N (T i) (a i)) : Pol P N (∑ i ∈ s, T i) (∑ i ∈ s, a i) := by
  induction s using Finset.cons_induction with
  --> H : ∀ i ∈ ∅, Pol P N (T i) (a i)  ⊢ Pol P N (∑ i ∈ ∅, T i) (∑ i ∈ ∅, a i)
  | empty => exact zero
  --> i : ι;  h✝ : i ∉ s;  ih : (∀ i ∈ s, Pol P N (T i) (a i)) → Pol P N (∑ i ∈ s, T i) (∑ i ∈ s, a i)
  --> H : ∀ i_1 ∈ Finset.cons i s h✝, Pol P N (T i_1) (a i_1)
  --> ⊢ Pol P N (∑ i ∈ Finset.cons i s h✝, T i) (∑ i ∈ Finset.cons i s h✝, a i)
  | cons i s _ ih => rw [Finset.forall_mem_cons] at H; /-> H : Pol P N (T i) (a i) ∧ ∀ x ∈ s, Pol P N (T x) (a x) -/ simpa only [s.sum_cons] using H.1.add (ih H.2)

theorem push (H : Pol P N T a) (h : Link N (A ++ M.core) M γ γ') (e : Pushes N T A M T') : Pol P M T' (γ * a) :=
  ⟨e.fin', mul_nonneg (h.nonneg h.ok'.r) H.2, fun k hg f n K => e.eq k f ▸ (H.le (h.trans k) (h.gain_trans k hg) f n K).trans_eq (by ring)⟩

end Pol

theorem TLe.small (H : TLe T a) : Small N T a := .of H.nle ⟨_, H⟩ H.nonneg

end L.Chain
end
end

section -- L.Chain.Band
/-! # A strip that is covered by panels. -/

set_option autoImplicit false
set_option maxHeartbeats 200000

noncomputable section
namespace L.Chain
open Wiener Finset MeasureTheory

structure Node.Ball (M : Node) (w : Word) (y ρ θ : ℝ) (B : ℕ → ℝ) (S : ℝ) : Prop where
  lt : θ < 1
  sum : ∃ s, HasSum B s ∧ s * (1 - θ)⁻¹ ≤ S
  le : ∀ {Y : ℝ × ℝ → ℝ}, WBall Y y ρ → WLe (fun z => M.row w (Y z) z.2) θ ∧ ∀ m, WLe (fun z => M.wts w cmom (Y z) m z.2) (B m)

def panel (Y Y' : ℝ → ℝ) (n p : ℕ) (s t : ℝ) : ℝ := (2 * p + 1 + s) / (2 * n) * (Y' t - Y t) + Y t

structure Band (M : Node) (w : Word) (Y Y' : ℝ → ℝ) (n : ℕ) (ρ : ℝ) (S : ℕ → ℝ) : Prop where
  shape : Shape 0 w
  len : w.length % 2 = 0 ∧ M.off w % 2 = 1
  pos : n ≠ 0
  lt : 1 < ρ
  ball : ∀ p < n, ∃ y R θ B, M.Ball w y R θ B (S p) ∧ ∀ {s : ℝ × ℝ → ℝ}, WLe s ρ → WBall (fun z => panel Y Y' n p (s z) z.2) y R

variable {M : Node} {w : Word} {Y Y' : ℝ → ℝ} {n K : ℕ} {y ρ θ s ε C : ℝ} {B S ω x : ℕ → ℝ}

theorem Node.Ball.along (h : M.Ball w y ρ θ B s) (Y) (k : WBall Y y ρ) : M.Along w θ B Y :=
  have k := h.le (k.comp .snd); have u := (WMap.const inside_zero).prod (.id (X := ℝ))
  ⟨h.1, h.2.choose_spec.1.summable, (k.1.comp u :), fun m => ((k.2 m).comp u :)⟩

theorem Band.graph (h : Band M w Y Y' n ρ S) : ∃ a b, Graph M w a b Y ∧ Graph M w a b Y' := by
  obtain ⟨n, rfl⟩ := Nat.exists_eq_add_one_of_ne_zero h.pos
  --> h : Band M w Y Y' (n + 1) ρ S
  choose! y R θ B h1 h2 using h.ball
  --> y R θ : ℕ → ℝ;  B : ℕ → ℕ → ℝ;  h1 : ∀ p < n + 1, M.Ball w (y p) (R p) (θ p) (B p) (S p)
  --> h2 : ∀ p < n + 1, ∀ {s : ℝ × ℝ → ℝ}, WLe s ρ → WBall (fun z => panel Y Y' (n + 1) p (s z) z.2) (y p) (R p)
  replace h2 p (k : p < n + 1) s (e : |s| = 1) : WBall (panel Y Y' (n + 1) p s) (y p) (R p) := by
    have := (@h2 p k (fun _ => s) ((WLe.const s).mono (e.trans_le h.lt.le))).dist.comp ((WMap.const inside_zero).prod (.id (X := ℝ))); /-> this : WLe (fun y_1 => panel Y Y' (n + 1) p s (0, y_1).2 - y p) (R p) -/ exact ⟨this⟩
  have G p (k : p < n + 1) z (e : z ∈ Set.Icc (y p - R p) (y p + R p)) : M.Good w cmom _ _ z := (h1 p k).along (fun _ => z) ⟨(WLe.const _).mono (abs_le.2 ⟨by linarith [e.1], by linarith [e.2]⟩)⟩
  --> G : ∀ p < n + 1, ∀ z ∈ Set.Icc (y p - R p) (y p + R p), M.Good w cmom (θ p) (B p) z
  have H p (k : p < n + 1) : ∃ a b, (∃ θ B, ∀ y ∈ Set.Icc a b, M.Good w cmom θ B y) ∧ ∀ q ≤ p, a ≤ y q - R q ∧ y q + R q ≤ b := by
    induction p with
    --> k : 0 < n + 1
    --> ⊢ ∃ a b, (∃ θ B, ∀ y ∈ Set.Icc a b, M.Good w cmom θ B y) ∧ ∀ q ≤ 0, a ≤ y q - R q ∧ y q + R q ≤ b
    | zero => exact ⟨_, _, ⟨_, _, G 0 k⟩, by simp⟩
    | succ p ih =>
      --> ih : p < n + 1 → ∃ a b, (∃ θ B, ∀ y ∈ Set.Icc a b, M.Good w cmom θ B y) ∧ ∀ q ≤ p, a ≤ y q - R q ∧ y q + R q ≤ b
      --> k : p + 1 < n + 1
      --> ⊢ ∃ a b, (∃ θ B, ∀ y ∈ Set.Icc a b, M.Good w cmom θ B y) ∧ ∀ q ≤ p + 1, a ≤ y q - R q ∧ y q + R q ≤ b
      obtain ⟨a, b, ⟨θ', B', H⟩, e⟩ := ih (by omega)
      --> a b : ℝ;  e : ∀ q ≤ p, a ≤ y q - R q ∧ y q + R q ≤ b;  θ' : ℝ;  B' : ℕ → ℝ
      --> H : ∀ y ∈ Set.Icc a b, M.Good w cmom θ' B' y
      have e0 := e p le_rfl
      --> e0 : a ≤ y p - R p ∧ y p + R p ≤ b
      have e1 := abs_le.1 ((h2 p (by omega) 1 abs_one).abs_le inside_zero)
      --> e1 : -R p ≤ panel Y Y' (n + 1) p 1 0 - y p ∧ panel Y Y' (n + 1) p 1 0 - y p ≤ R p
      have e2 := abs_le.1 ((h2 _ k (-1) (by simp)).abs_le inside_zero)
      --> e2 : -R (p + 1) ≤ panel Y Y' (n + 1) (p + 1) (-1) 0 - y (p + 1) ∧ panel Y Y' (n + 1) (p + 1) (-1) 0 - y (p + 1) ≤ R (p + 1)
      rw [show panel Y Y' (n + 1) (p + 1) (-1) 0 = panel Y Y' (n + 1) p 1 0 by unfold panel; push_cast; ring] at e2
      --> e2 : -R (p + 1) ≤ panel Y Y' (n + 1) p 1 0 - y (p + 1) ∧ panel Y Y' (n + 1) p 1 0 - y (p + 1) ≤ R (p + 1)
      have c := H (y p) (by constructor <;> linarith); have d := G _ k (y (p + 1)) (by constructor <;> linarith)
      --> c : M.Good w cmom θ' B' (y p);  d : M.Good w cmom (θ (p + 1)) (B (p + 1)) (y (p + 1))
      refine ⟨min a (y (p + 1) - R (p + 1)), max b (y (p + 1) + R (p + 1)), ⟨max θ' (θ (p + 1)), B' + B (p + 1), fun z hz => ?_⟩, by clear * - e; /-> ⊢ ∀ q ≤ p + 1, min a (y (p + 1) - R (p + 1)) ≤ y q - R q ∧ y q + R q ≤ max b (y (p + 1) + R (p + 1)) -/ grind⟩
      --> z : ℝ;  hz : z ∈ Set.Icc (min a (y (p + 1) - R (p + 1))) (max b (y (p + 1) + R (p + 1)))
      --> ⊢ M.Good w cmom (max θ' (θ (p + 1))) (B' + B (p + 1)) z
      exact Or.elim (by clear * - e0 e1 e2 hz; grind) (fun e => ⟨max_lt c.1 d.1, c.2.add d.2, (H z e).3.mono le_sup_left,
        fun m => ((H z e).4 m).mono (le_add_of_nonneg_right (d.4 m).nonneg)⟩) fun e => ⟨max_lt c.1 d.1, c.2.add d.2,
        (G _ k z e).3.mono le_sup_right, fun m => ((G _ k z e).4 m).mono (le_add_of_nonneg_left (c.4 m).nonneg)⟩
  obtain ⟨a, b, H, e⟩ := H n n.lt_succ_self
  --> a b : ℝ;  H : ∃ θ B, ∀ y ∈ Set.Icc a b, M.Good w cmom θ B y
  --> e : ∀ q ≤ n, a ≤ y q - R q ∧ y q + R q ≤ b
  have G p k s hs : Graph M w a b _ := ⟨h.1, h.2, H, fun ht => by
    --> p : ℕ;  k : p < n + 1;  s : ℝ;  hs : |s| = 1;  ht : Inside t✝
    --> ⊢ panel Y Y' (n + 1) p s t✝ ∈ Set.Icc a b
    have := abs_le.1 ((h2 p k s hs).abs_le ht); have := e p (by omega); constructor <;> linarith, _, _, _, _, h2 p k s hs, (h1 p k).along⟩
  --> G : ∀ p < n + 1, ∀ (s : ℝ), |s| = 1 → Graph M w a b (panel Y Y' (n + 1) p s)
  exact ⟨a, b, by convert G 0 (by simp) (-1) (by simp); ext; simp [panel], by convert G n (by simp) 1 abs_one; ext; simp [panel]; /-> ⊢ Y' x✝ = (2 * ↑n + 1 + 1) / (2 * (↑n + 1)) * (Y' x✝ - Y x✝) + Y x✝ -/ field⟩

theorem sum_divMod (f : ℕ → ℕ → ℝ) : ∑ l ∈ range (n * K), f (l / K) (l % K) = ∑ p ∈ range n, ∑ k ∈ range K, f p k := by
  simp only [sum_range, ← Fintype.sum_prod_type']
  exact finProdFinEquiv.symm.sum_comp fun l : Fin n × Fin K => f l.1 l.2

def IsRule (K : ℕ) (ω x : ℕ → ℝ) (ρ ε : ℝ) : Prop :=
  ∀ {f : ℝ → ℝ} {B}, WLe (fun t => f (ρ * t)) B → |(∫ u in -1..1, f u) - ∑ k ∈ range K, ω k * f (x k)| ≤ ε * B

theorem inside_div (h : 1 < ρ) (k : s ∈ Set.uIcc (-1) 1) : Inside (s / ρ) := by
  rw [inside_iff, abs_div, abs_of_pos (one_pos.trans h), div_lt_one (one_pos.trans h)]; /-> ⊢ |s| < ρ -/ exact (abs_le.2 (by simpa using k)).trans_lt h

theorem isRule_zero (h : 1 < ρ) : IsRule 0 0 0 ρ (2 * 1) := fun {f B} k => by
  --> ⊢ |(∫ (u : ℝ) in -1..1, f u) - ∑ k ∈ range 0, 0 k * f (0 k)| ≤ 2 * 1 * B
  have := intervalIntegral.norm_integral_le_of_norm_le_const (E := ℝ) fun _ e => k.abs_le (inside_div h (Set.uIoc_subset_uIcc e))
  --> this : ‖∫ (x : ℝ) in -1..1, f (ρ * (x / ρ))‖ ≤ B * |1 - -1|
  norm_num [mul_div_cancel₀ _ (one_pos.trans h).ne'] at this ⊢; /-> this : |∫ (x : ℝ) in -1..1, f x| ≤ B * 2  ⊢ |∫ (u : ℝ) in -1..1, f u| ≤ 2 * B -/ linarith

def Node.lane (M : Node) (w : Word) (Y Y' : ℝ → ℝ) (n K : ℕ) (ω x : ℕ → ℝ) (l : ℕ) : Ten := fun a t =>
  (Y' t - Y t) / (2 * n) * (ω (l % K) * M.line w cmom (panel Y Y' n (l / K) (x (l % K)) t) a t)

theorem Band.tle (h : Band M w Y Y' n ρ S) (hC : WLe (fun t => (Y' t - Y t) / (2 * n)) C) (H : IsRule K ω x ρ ε) :
    Small M (M.band w Y Y' - ∑ l ∈ range (n * K), M.lane w Y Y' n K ω x l) (C * ε * ∑ p ∈ range n, S p) := by
  obtain ⟨a, b, g, g'⟩ := h.graph
  --> a b : ℝ;  g : Graph M w a b Y;  g' : Graph M w a b Y'
  have h0 := one_pos.trans h.lt; have n0 := h.pos
  --> h0 : 0 < ρ;  n0 : n ≠ 0
  have E {F : ℝ → ℝ → ℝ} {B} (k : WLe (fun z : ℝ × ℝ => F (ρ * z.1) z.2) B) :
      WLe (fun t => (∫ u in -1..1, F u t) - ∑ k ∈ range K, ω k * F (x k) t) (ε * B) := ⟨fun φ C hC => by
    --> hC✝ : WLe (fun t => (Y' t - Y t) / (2 * ↑n)) C✝;  F : ℝ → ℝ → ℝ;  B : ℝ
    --> k : WLe (fun z => F (ρ * z.1) z.2) B;  φ : Probe ℝ;  hC : φ.Le C
    --> ⊢ |φ.ev fun t => (∫ (u : ℝ) in -1..1, F u t) - ∑ k ∈ range K, ω k * F (x k) t| ≤ C * (ε * B)
    grw [mul_left_comm, ← H (f := (φ.ev <| F ·)) (k.probe (F := (F <| ρ * ·)) hC)]
    --> ⊢ … ≤ |(∫ (u : ℝ) in -1..1, φ.ev (F u)) - ∑ k ∈ range K, ω k * φ.ev (F (x k))|
    simp only [Probe.ev]
    --> ⊢ |∑ x_1 ∈ φ.s, φ.w x_1 * ((∫ (u : ℝ) in -1..1, F u (φ.p x_1)) - ∑ k ∈ range K, ω k * F (x k) (φ.p x_1))| ≤ |(∫ (u : ℝ) in -1..1, ∑ i ∈ φ.s, φ.w i * F u (φ.p i)) - ∑ k ∈ range K, ω k * ∑ i ∈ φ.s, φ.w i * F (x k) (φ.p i)|
    rw [intervalIntegral.integral_finsetSum]
    --> ⊢ … ≤ |(∑ i ∈ φ.s, ∫ (x : ℝ) in -1..1, φ.w i * F x (φ.p i)) - …|
    · simp [mul_sub, mul_sum, sum_comm (s := range K), mul_left_comm]
    --> ⊢ ∀ i ∈ φ.s, IntervalIntegrable (fun u => φ.w i * F u (φ.p i)) volume (-1) 1
    refine fun i _ => .const_mul (ContinuousOn.intervalIntegrable fun u hu => ContinuousAt.continuousWithinAt ?_) _
    --> i : φ.ι;  x✝ : i ∈ φ.s;  u : ℝ;  hu : u ∈ Set.uIcc (-1) 1  ⊢ ContinuousAt (fun u => F u (φ.p i)) u
    have := ((k.comp (wmap_slice (φ.inside i))).continuousAt (t := u / ρ) (by
      --> ⊢ Inside (u / ρ)
      rw [inside_iff, abs_div, abs_of_pos h0, div_lt_one h0]; exact (abs_le.2 (by simpa using hu)).trans_lt h.lt)).comp (f := (· / ρ)) (by fun_prop)
    --> this : ContinuousAt ((fun y => F (ρ * (y, φ.p i).1) (y, φ.p i).2) ∘ fun x => x / ρ) u
    simpa only [Function.comp_def, mul_div_cancel₀ _ h0.ne'] using this⟩
  choose! y R θ B h1 h2 using h.ball
  --> y R θ : ℕ → ℝ;  B : ℕ → ℕ → ℝ;  h1 : ∀ p < n, M.Ball w (y p) (R p) (θ p) (B p) (S p)
  --> h2 : ∀ p < n, ∀ {s : ℝ × ℝ → ℝ}, WLe s ρ → WBall (fun z => panel Y Y' n p (s z) z.2) (y p) (R p)
  refine (Pol.sum (s := range n) (a := (C * ε * S ·)) (T := fun p a t => (Y' t - Y t) / (2 * n) * ((∫ u in -1..1, M.line w cmom (panel Y Y' n p u t) a t) -
    ∑ k ∈ range K, ω k * M.line w cmom (panel Y Y' n p (x k) t) a t)) fun p k => ?_).cast (fun i t ht => ?_) (mul_sum ..).ge
  --> p : ℕ;  k : p ∈ range n
  --> ⊢ Pol (Pol NLe) M (fun a t => (Y' t - Y t) / (2 * ↑n) * ((∫ (u : ℝ) in -1..1, M.line w cmom (panel Y Y' n p u t) a t) - ∑ k ∈ range K, ω k * M.line w cmom (panel Y Y' n p (x k) t) a t)) (C * ε * S p)
  · rw [mem_range] at k
    --> k : p < n
    have ⟨hθ, ⟨s, hs, e⟩, G⟩ := h1 p k
    --> hθ : θ p < 1;  s : ℝ;  hs : HasSum (B p) s;  e : s * (1 - θ p)⁻¹ ≤ S p
    --> G : ∀ {Y : ℝ × ℝ → ℝ}, WBall Y (y p) (R p) → WLe (fun z => M.row w (Y z) z.2) (θ p) ∧ ∀ (m : ℕ), WLe (fun z => M.wts w cmom (Y z) m z.2) (B p m)
    have := h2 p k (((WLe.const' h0.le).mul WMap.fst.wle).mono (mul_one _).le)
    --> this : WBall (fun z => panel Y Y' n p (ρ * z.1) z.2) (y p) (R p)
    replace G := G this
    --> G : WLe (fun z => M.row w (panel Y Y' n p (ρ * z.1) z.2) z.2) (θ p) ∧ ∀ (m : ℕ), WLe (fun z => M.wts w cmom (panel Y Y' n p (ρ * z.1) z.2) m z.2) (B p m)
    refine (TLe.small ⟨_, ((hs.mul (hasSum_geometric_of_lt_one G.1.nonneg hθ) ((h1 p k).along _ ((WBall.const _).mono this.nonneg)).summable).mul_left ε).mul_left C,
      fun a => hC.mul (E ((G.2 a.1).mul (G.1.pow a.2)))⟩).mono ?_
    --> ⊢ C * (ε * (s * (1 - θ p)⁻¹)) ≤ C * ε * S p
    have := hC.nonneg; have := mul_one ε ▸ (E (F := fun _ _ => 1) .one).nonneg
    --> this✝ : 0 ≤ C;  this : 0 ≤ ε
    grw [e, mul_assoc]
  --> i : ℕ × ℕ;  t : ℝ;  ht : Inside t
  --> ⊢ … i t = (∑ i ∈ range n, fun a t => (Y' t - Y t) / (2 * ↑n) * ((∫ (u : ℝ) in -1..1, M.line w cmom (panel Y Y' n i u t) a t) - ∑ k ∈ range K, ω k * M.line w cmom (panel Y Y' n i (x k) t) a t)) i t
  obtain ⟨θ, B, G⟩ := g.good
  --> h1 : ∀ p < n, M.Ball w (y p) (R p) (θ✝ p) (B✝ p) (S p);  θ : ℝ;  B : ℕ → ℝ
  --> G : ∀ y ∈ Set.Icc a b, M.Good w cmom θ B y
  have m p (k : p ≤ n) := (convex_Icc a b).add_smul_sub_mem (t := (p / n : ℝ)) (g.mem ht) (g'.mem ht) ⟨by positivity, by grw [k, div_self_le_one]⟩
  --> m : ∀ p ≤ n, Y t + (↑p / ↑n) • (Y' t - Y t) ∈ Set.Icc a b
  have := intervalIntegral.sum_integral_adjacent_intervals (μ := volume) (a := fun p => Y t + (p / n : ℝ) • (Y' t - Y t)) fun p k =>
    ((Measure.integrableOn_of_bounded measure_Icc_lt_top.ne (g.measurable i t).aestronglyMeasurable
      (ae_restrict_of_forall_mem measurableSet_Icc fun y hy => ((G y hy).wle i).abs_le ht)).mono_set (Set.uIcc_subset_Icc (m p k.le) (m _ k))).intervalIntegrable
  --> this : ∑ k ∈ range n, ∫ (x : ℝ) in Y t + (↑k / ↑n) • (Y' t - Y t)..Y t + (↑(k + 1) / ↑n) • (Y' t - Y t), M.line w cmom x i t = ∫ (x : ℝ) in Y t + (↑0 / ↑n) • (Y' t - Y t)..Y t + (↑n / ↑n) • (Y' t - Y t), M.line w cmom x i t
  simp [n0] at this
  --> this : ∑ x ∈ range n, ∫ (x : ℝ) in Y t + ↑x / ↑n * (Y' t - Y t)..Y t + (↑x + 1) / ↑n * (Y' t - Y t), M.line w cmom x i t = ∫ (x : ℝ) in Y t..Y' t, M.line w cmom x i t
  simp only [Pi.sub_apply, Finset.sum_apply, Node.band, Node.lane, ← this, ← mul_sum, mul_sub, sum_sub_distrib, ← sum_divMod]
  rw [mul_sum (range n)]
  congr! 2 with p
  --> p : ℕ;  a✝ : p ∈ range n
  --> ⊢ ∫ (y : ℝ) in Y t + (↑p / ↑n * Y' t - ↑p / ↑n * Y t)..Y t + ((↑p + 1) / ↑n * Y' t - (↑p + 1) / ↑n * Y t), M.line w cmom y i t = (Y' t - Y t) / (2 * ↑n) * ∫ (u : ℝ) in -1..1, M.line w cmom (panel Y Y' n p u t) i t
  refine .trans ?_ ((intervalIntegral.mul_integral_comp_mul_add (f := (M.line w cmom · i t)) (a := -1) (b := 1) _ (panel Y Y' n p 0 t)).symm.trans (congrArg _ ?_)) <;> unfold panel
  --> ⊢ … = ∫ (x : ℝ) in (Y' t - Y t) / (2 * ↑n) * -1 + ((2 * ↑p + 1 + 0) / (2 * ↑n) * (Y' t - Y t) + Y t)..(Y' t - Y t) / (2 * ↑n) * 1 + ((2 * ↑p + 1 + 0) / (2 * ↑n) * (Y' t - Y t) + Y t), M.line w cmom x i t
  exacts [by congr 1 <;> field, by congr! 3; /-> ⊢ (Y' t - Y t) / (2 * ↑n) * x✝ + … = (2 * ↑p + 1 + x✝) / (2 * ↑n) * (Y' t - Y t) + Y t -/ ring]

end L.Chain
end
end

section -- L.Chain.Path
/-! # Sums over paths of open items. A path is `ν, w, μ`, where `w` starts with the node `ν`, and `w.reverse` with `μ`. -/

set_option autoImplicit false
set_option maxHeartbeats 50000

noncomputable section
namespace L.Chain
open Finset

abbrev Obs := ℕ → Word → ℕ → ℝ

section
variable (S : Sys) (c : ℕ → ℝ) (m : ℕ) (F : Obs)

def steps (μ : ℕ) : Finset ((_ : ℕ) × ℕ) := (S.items (S.nrev μ)).toFinset.sigma fun j => (S.nodes (irev j)).toFinset

def rest (j μ : ℕ) : Word := (S.core j).drop (S.ncore μ).length

def stepR : Obs := fun ν w μ => ∑ s ∈ steps S μ, c s.1 * F ν (w ++ rest S s.1 μ) s.2

def stepL : Obs := fun ν w μ => ∑ s ∈ steps S ν, c s.1 * F s.2 ((rest S s.1 ν).reverse ++ w) μ

def paths : ℝ := ∑ ν ∈ range S.M, (stepR S c)^[m] F ν (S.ncore ν) (S.nrev ν)

def ends (μ : ℕ) : Finset ℕ := {j ∈ (S.items (S.nrev μ)).toFinset | S.closed (irev j)}

end
variable {S : Sys} {c : ℕ → ℝ} {m j ν μ : ℕ} {F : Obs}

@[simp] theorem irev_irev : irev (irev j) = j := by unfold irev; /-> ⊢ (if (if j % 2 = 0 then j + 1 else j - 1) % 2 = 0 then (if j % 2 = 0 then j + 1 else j - 1) + 1 else (if j % 2 = 0 then j + 1 else j - 1) - 1) = j -/ split_ifs <;> omega

theorem mem_steps {s} : s ∈ steps S μ ↔ s.1 ∈ S.items (S.nrev μ) ∧ s.2 ∈ S.nodes (irev s.1) := by simp [steps]

theorem mem_ends : j ∈ ends S μ ↔ j ∈ S.items (S.nrev μ) ∧ S.closed (irev j) := by simp [ends]

theorem paths_succ : paths S c (m + 1) F = paths S c m (stepR S c F) := rfl

theorem paths_add {G : Obs} : paths S c m (F + G) = paths S c m F + paths S c m G := by
  induction m generalizing F G with
  --> ⊢ paths S c 0 (F + G) = paths S c 0 F + paths S c 0 G
  | zero => exact sum_add_distrib
  --> ih : ∀ {F G : Obs}, paths S c m (F + G) = paths S c m F + paths S c m G
  --> ⊢ paths S c (m + 1) (F + G) = paths S c (m + 1) F + paths S c (m + 1) G
  | succ m ih => simp only [paths_succ, ← ih]; congr; ext; /-> x✝¹ : Word  ⊢ stepR S c (F + G) x✝² x✝¹ x✝ = (stepR S c F + stepR S c G) x✝² x✝¹ x✝ -/ simp [stepR, mul_add, sum_add_distrib]

variable (h : S.OK)
include h

theorem irev_lt (hj : j < S.N) : irev j < S.N := by have := h.four; unfold irev; /-> this : S.N % 4 = 0  ⊢ (if j % 2 = 0 then j + 1 else j - 1) < S.N -/ split_ifs <;> omega

theorem core_eq (hμ : μ < S.M) (hj : j ∈ S.items (S.nrev μ)) : j < S.N ∧ S.nrev μ ∈ S.nodes j ∧
    S.core j = (S.ncore μ).reverse ++ rest S j μ ∧ S.core (irev j) = (rest S j μ).reverse ++ S.ncore μ := by
  obtain ⟨h1, h2⟩ := (h.node _ (h.node μ hμ).rev_lt).of_mem j hj
  --> h1 : j < S.N;  h2 : S.nrev μ ∈ S.nodes j
  obtain ⟨w, e⟩ := ((h.item j h1).of_mem _ h2).2.2.2.1
  --> w : List Letter;  e : S.ncore (S.nrev μ) ++ w = S.core j
  simp [h1, h2, (h.item j h1).core_rev, rest, ← e, (h.node μ hμ).core_rev]

theorem sum_irev (f : ℕ → ℝ) : ∑ j ∈ range S.N, f (irev j) = ∑ j ∈ range S.N, f j := by
  apply sum_nbij' irev irev <;> simp +contextual [irev_lt h]

theorem sum_nrev (f : ℕ → ℝ) : ∑ ν ∈ range S.M, f (S.nrev ν) = ∑ ν ∈ range S.M, f ν := by
  apply sum_nbij' S.nrev S.nrev <;> simp +contextual [fun ν k => (h.node ν k).rev_lt, fun ν k => (h.node ν k).rev_rev]

theorem sum_items (f : ℕ → ℕ → ℝ) :
    ∑ ν ∈ range S.M, ∑ j ∈ (S.items ν).toFinset, f ν j = ∑ j ∈ range S.N, ∑ ν ∈ (S.nodes j).toFinset, f ν j :=
  sum_comm' fun ν j => by
    --> ⊢ ν ∈ range S.M ∧ j ∈ (S.items ν).toFinset ↔ ν ∈ (S.nodes j).toFinset ∧ j ∈ range S.N
    simp only [mem_range, List.mem_toFinset]
    --> ⊢ ν < S.M ∧ j ∈ S.items ν ↔ ν ∈ S.nodes j ∧ j < S.N
    exact ⟨fun k => ((h.node ν k.1).of_mem j k.2).symm, fun k => ((h.item j k.2).of_mem ν k.1).imp_right (·.1)⟩

theorem sum_steps (f : ℕ → ℕ → ℕ → ℝ) : ∑ ν ∈ range S.M, ∑ s ∈ steps S (S.nrev ν), f ν s.1 s.2 =
    ∑ j ∈ range S.N, ∑ ν ∈ (S.nodes j).toFinset, ∑ μ ∈ (S.nodes (irev j)).toFinset, f ν j μ :=
  .trans (sum_congr rfl fun ν k => by rw [steps, sum_sigma, (h.node ν (mem_range.1 k)).rev_rev]) (sum_items h _)

theorem sum_steps_rev (f : ℕ → ℕ → ℕ → ℝ) : ∑ ν ∈ range S.M, ∑ s ∈ steps S (S.nrev ν), f ν s.1 s.2 =
    ∑ ν ∈ range S.M, ∑ s ∈ steps S ν, f s.2 (irev s.1) (S.nrev ν) := by
  rw [sum_steps h, ← sum_irev h, ← sum_nrev h, sum_congr rfl fun j _ => sum_comm]
  --> ⊢ ∑ j ∈ range S.N, ∑ y ∈ (S.nodes (irev (irev j))).toFinset, ∑ x ∈ (S.nodes (irev j)).toFinset, f x (irev j) y = ∑ ν ∈ range S.M, ∑ s ∈ steps S (S.nrev ν), f s.snd (irev s.fst) (S.nrev (S.nrev ν))
  simp only [irev_irev]
  --> ⊢ ∑ x ∈ range S.N, ∑ x_1 ∈ (S.nodes x).toFinset, ∑ x_2 ∈ (S.nodes (irev x)).toFinset, f x_2 (irev x) x_1 = …
  exact (sum_steps h _).symm.trans (sum_congr rfl fun ν k => by rw [(h.node ν (mem_range.1 k)).rev_rev])

theorem paths_one : paths S c 1 F = ∑ ν ∈ range S.M, ∑ s ∈ steps S (S.nrev ν), c s.1 * F ν (S.core s.1) s.2 :=
  sum_congr rfl fun ν k => sum_congr rfl fun s hs => by
    --> ⊢ c s.fst * F ν (S.ncore ν ++ rest S s.fst (S.nrev ν)) s.snd = c s.fst * F ν (S.core s.fst) s.snd
    have k := h.node ν (mem_range.1 k)
    --> k : S.NodeOK ν
    rw [(core_eq h k.rev_lt (mem_steps.1 hs).1).2.2.1, k.core_rev, List.reverse_reverse]

theorem paths_stepL : paths S S.coef m (stepL S S.coef F) = paths S S.coef (m + 1) F := by
  induction m generalizing F with
  | zero =>
    --> ⊢ paths S S.coef 0 (stepL S S.coef F) = paths S S.coef (0 + 1) F
    rw [paths_one h, sum_steps_rev h fun ν j μ => S.coef j * F ν (S.core j) μ]
    --> ⊢ paths S S.coef 0 (stepL S S.coef F) = ∑ ν ∈ range S.M, ∑ s ∈ steps S ν, S.coef (irev s.fst) * F s.snd (S.core (irev s.fst)) (S.nrev ν)
    refine sum_congr rfl fun ν k => sum_congr rfl fun s hs => ?_
    --> ν : ℕ;  k : ν ∈ range S.M;  s : (_ : ℕ) × ℕ;  hs : s ∈ steps S ν
    --> ⊢ S.coef s.fst * F s.snd (List.reverse (rest S s.fst ν) ++ S.ncore ν) (S.nrev ν) = …
    obtain ⟨hj, -, -, e⟩ := core_eq h (mem_range.1 k) (mem_steps.1 hs).1
    --> hj : s.fst < S.N;  e : S.core (irev s.fst) = List.reverse (rest S s.fst ν) ++ S.ncore ν
    rw [e, (h.item _ hj).coef_rev]
  | succ m ih =>
    --> ih : ∀ {F : Obs}, paths S S.coef m (stepL S S.coef F) = paths S S.coef (m + 1) F
    --> ⊢ paths S S.coef (m + 1) (stepL S S.coef F) = paths S S.coef (m + 1 + 1) F
    refine .trans (congrArg (paths S _ m) (funext₃ fun _ _ _ => ?_)) ih
    --> x✝¹ : Word
    --> ⊢ stepR S S.coef (stepL S S.coef F) x✝² x✝¹ x✝ = stepL S S.coef (stepR S S.coef F) x✝² x✝¹ x✝
    simp only [stepR, stepL, mul_sum, List.append_assoc]
    --> ⊢ ∑ s ∈ steps S x✝, ∑ i ∈ steps S x✝², S.coef s.fst * (S.coef i.fst * F i.snd (List.reverse (rest S i.fst x✝²) ++ (x✝¹ ++ rest S s.fst x✝)) s.snd) = ∑ x ∈ steps S x✝², ∑ i ∈ steps S x✝, S.coef x.fst * (S.coef i.fst * F x.snd (List.reverse (rest S x.fst x✝²) ++ (x✝¹ ++ rest S i.fst x✝)) i.snd)
    exact sum_comm.trans (sum_congr rfl fun _ _ => sum_congr rfl fun _ _ => mul_left_comm ..)

theorem paths_rev : paths S S.coef m (fun ν w μ => F μ w.reverse ν) = paths S S.coef m F := by
  induction m generalizing F with
  --> ⊢ (paths S S.coef 0 fun ν w μ => F μ (List.reverse w) ν) = paths S S.coef 0 F
  | zero => exact .trans (sum_congr rfl fun ν k => by have k := h.node ν (mem_range.1 k); simp [k.rev_rev, k.core_rev]) (sum_nrev h _)
  --> ih : ∀ {F : Obs}, (paths S S.coef m fun ν w μ => F μ (List.reverse w) ν) = paths S S.coef m F
  --> ⊢ (paths S S.coef (m + 1) fun ν w μ => F μ (List.reverse w) ν) = paths S S.coef (m + 1) F
  | succ m ih => rw [paths_succ, ← paths_stepL h, ← @ih (stepL _ _ F)]; congr; ext; /-> x✝¹ : Word  ⊢ stepR S S.coef (fun ν w μ => F μ (List.reverse w) ν) x✝² x✝¹ x✝ = stepL S S.coef F x✝ (List.reverse x✝¹) x✝² -/ simp only [stepR, stepL, List.reverse_append]

theorem last_lt {p : Route} (hp : p ∈ S.routes m) : p.last < S.N := by
  induction m generalizing p with simp only [Sys.routes, List.mem_flatMap, List.mem_map, List.mem_filter, List.mem_range] at hp
  --> hp : ∃ a, (a < S.N ∧ S.closed a = true) ∧ { coef := S.coef a, first := a, word := S.core a, last := a } = p
  | zero => obtain ⟨i, k, rfl⟩ := hp; /-> i : ℕ;  k : i < S.N ∧ S.closed i = true  ⊢ { coef := S.coef i, first := i, word := S.core i, last := i }.last < S.N -/ exact k.1
  | succ m ih =>
    --> ih : ∀ {p : Route}, p ∈ S.routes m → p.last < S.N
    --> hp : ∃ a ∈ S.routes m, ∃ a_1 ∈ S.nodes (irev a.last), ∃ a_2 ∈ S.items (S.nrev a_1), { coef := a.coef * S.coef a_2, first := a.first, word := a.word ++ List.drop (List.length (S.ncore a_1)) (S.core a_2), last := a_2 } = p
    obtain ⟨p, hp, μ, hμ, j, hj, rfl⟩ := hp
    --> hp : p ∈ S.routes m;  μ : ℕ;  hμ : μ ∈ S.nodes (irev p.last);  j : ℕ;  hj : j ∈ S.items (S.nrev μ)
    --> ⊢ { coef := p.coef * S.coef j, first := p.first, word := p.word ++ List.drop (List.length (S.ncore μ)) (S.core j), last := j }.last < S.N
    exact (core_eq h ((h.item _ (irev_lt h (ih hp))).of_mem μ hμ).1 hj).1

theorem sum_routes_succ (φ : ℝ →*₀ ℝ) (F : Obs) : ((S.routes (m + 1)).map fun p => φ p.coef * F p.first p.word p.last).sum =
    ((S.routes m).map fun p => φ p.coef * ∑ μ ∈ (S.nodes (irev p.last)).toFinset,
      ∑ j ∈ (S.items (S.nrev μ)).toFinset, φ (S.coef j) * F p.first (p.word ++ rest S j μ) j).sum := by
  simp only [Sys.routes, List.flatMap_def, List.map_flatten, List.sum_flatten, List.map_map, Function.comp_def, mul_sum, map_mul, mul_assoc]
  refine congrArg _ (List.map_congr_left fun p hp => ?_)
  --> p : Route;  hp : p ∈ S.routes m
  --> ⊢ (List.map (fun x => (List.map (fun x_1 => φ p.coef * (φ (S.coef x_1) * F p.first (p.word ++ List.drop (List.length (S.ncore x)) (S.core x_1)) x_1)) (S.items (S.nrev x))).sum) (S.nodes (irev p.last))).sum = ∑ x ∈ (S.nodes (irev p.last)).toFinset, ∑ i ∈ (S.items (S.nrev x)).toFinset, φ p.coef * (φ (S.coef i) * F p.first (p.word ++ rest S i x) i)
  have k := h.item _ (irev_lt h (last_lt h hp))
  --> k : S.ItemOK (irev p.last)
  exact (List.sum_toFinset _ k.nodup).symm.trans (sum_congr rfl fun μ hμ =>
    (List.sum_toFinset _ (h.node _ (h.node μ (k.of_mem μ (List.mem_toFinset.1 hμ)).1).rev_lt).nodup).symm)

theorem sum_routes (φ : ℝ →*₀ ℝ) (F : Obs) :
    ((S.routes m).map fun p => φ p.coef * ∑ μ ∈ (S.nodes (irev p.last)).toFinset, F p.first p.word μ).sum =
    paths S (φ <| S.coef ·) m fun ν w μ => ∑ i ∈ ends S ν, φ (S.coef i) * F (irev i) ((rest S i ν).reverse ++ w) μ := by
  induction m generalizing F with
  | zero =>
    --> ⊢ (List.map … (S.routes 0)).sum = paths S (fun x => φ (S.coef x)) 0 …
    rw [Sys.routes, List.map_map, ← List.sum_toFinset _ (List.nodup_range.filter _), List.toFinset_filter, List.toFinset_range,
      sum_filter, ← sum_irev h]
    --> ⊢ (∑ j ∈ range S.N, if S.closed (irev j) = true then (… ∘ fun i => { coef := S.coef i, first := i, word := S.core i, last := i }) (irev j) else 0) = …
    simp only [Function.comp, irev_irev, mul_sum, ite_sum_zero, ← sum_items h]
    --> ⊢ (∑ ν ∈ range S.M, ∑ j ∈ (S.items ν).toFinset, if S.closed (irev j) = true then φ (S.coef (irev j)) * F (irev j) (S.core (irev j)) ν else 0) = …
    refine (sum_nrev h _).symm.trans (sum_congr rfl fun ν k => .trans (sum_congr rfl fun j hj => ?_) (sum_filter ..).symm)
    --> ν : ℕ;  k : ν ∈ range S.M;  j : ℕ;  hj : j ∈ (S.items (S.nrev ν)).toFinset
    --> ⊢ (if S.closed (irev j) = true then φ (S.coef (irev j)) * F (irev j) (S.core (irev j)) (S.nrev ν) else 0) = if S.closed (irev j) = true then φ (S.coef j) * F (irev j) (List.reverse (rest S j ν) ++ S.ncore ν) (S.nrev ν) else 0
    obtain ⟨hj, -, -, e⟩ := core_eq h (mem_range.1 k) (List.mem_toFinset.1 hj)
    --> hj : j < S.N;  e : S.core (irev j) = List.reverse (rest S j ν) ++ S.ncore ν
    rw [e, (h.item _ hj).coef_rev]
  | succ m ih =>
    --> ih : ∀ (F : Obs), (List.map (fun p => φ p.coef * ∑ μ ∈ (S.nodes (irev p.last)).toFinset, F p.first p.word μ) (S.routes m)).sum = paths S (fun x => φ (S.coef x)) m fun ν w μ => ∑ i ∈ ends S ν, φ (S.coef i) * F (irev i) (List.reverse (rest S i ν) ++ w) μ
    --> ⊢ (List.map … (S.routes (m + 1))).sum = paths S (fun x => φ (S.coef x)) (m + 1) …
    rw [sum_routes_succ h φ fun i w j => ∑ μ ∈ (S.nodes (irev j)).toFinset, F i w μ, ih fun i w μ => ∑ j ∈ (S.items (S.nrev μ)).toFinset,
      φ (S.coef j) * ∑ κ ∈ (S.nodes (irev j)).toFinset, F i (w ++ rest S j μ) κ, paths_succ]
    --> ⊢ (paths S (fun x => φ (S.coef x)) m fun ν w μ => ∑ i ∈ ends S ν, φ (S.coef i) * ∑ j ∈ (S.items (S.nrev μ)).toFinset, φ (S.coef j) * ∑ κ ∈ (S.nodes (irev j)).toFinset, F (irev i) (List.reverse (rest S i ν) ++ w ++ rest S j μ) κ) = paths S (fun x => φ (S.coef x)) m (stepR S (fun x => φ (S.coef x)) …)
    congr; ext
    --> x✝¹ : Word
    --> ⊢ ∑ i ∈ ends S x✝², φ (S.coef i) * ∑ j ∈ (S.items (S.nrev x✝)).toFinset, φ (S.coef j) * ∑ κ ∈ (S.nodes (irev j)).toFinset, F (irev i) (List.reverse (rest S i x✝²) ++ x✝¹ ++ rest S j x✝) κ = stepR S (fun x => φ (S.coef x)) (fun ν w μ => …) x✝² x✝¹ x✝
    simp only [stepR, mul_sum, sum_comm (t := ends ..), steps, sum_sigma, List.append_assoc, mul_left_comm]

theorem sum_full (φ : ℝ →*₀ ℝ) (F : Obs) : ((S.full (m + 1)).map fun p => φ (p.coef * F p.first p.word (irev p.last))).sum =
    paths S (φ <| S.coef ·) m fun ν w μ => ∑ i ∈ ends S ν, φ (S.coef i) *
      ∑ j ∈ ends S μ, φ (S.coef j) * φ (F (irev i) ((rest S i ν).reverse ++ w ++ rest S j μ) (irev j)) := by
  refine .trans ?_ (sum_routes h φ fun i w μ => ∑ j ∈ ends S μ, φ (S.coef j) * φ (F i (w ++ rest S j μ) (irev j)))
  --> ⊢ … = (List.map (fun p => φ p.coef * ∑ μ ∈ (S.nodes (irev p.last)).toFinset, ∑ j ∈ ends S μ, φ (S.coef j) * φ (F p.first (p.word ++ rest S j μ) (irev j))) (S.routes m)).sum
  simpa [List.sum_map_ite, sum_filter, ends, Sys.full] using
    sum_routes_succ (m := m) h φ fun i w j => if S.closed (irev j) then φ (F i w (irev j)) else 0

theorem full_zero : S.full 0 = [] := List.filter_eq_nil_iff.2 <| List.forall_mem_map.2 fun i hi => by
  --> ⊢ ¬S.closed (irev { coef := S.coef i, first := i, word := S.core i, last := i }.last) = true
  rw [List.mem_filter, List.mem_range] at hi
  --> hi : i < S.N ∧ S.closed i = true
  simpa using ((h.item i hi.1).of_closed hi.2).1

end L.Chain
end
end

section -- L.Chain.Total
/-! # The variational bound `|total - Q| ≤ ∑ x * b`. -/

set_option autoImplicit false
set_option maxHeartbeats 100000

noncomputable section
namespace L.Chain
open Finset Filter

/-- A system with its surrogates, the slope bounds and weights of its nodes, and the backward gain `γ j ν` of each item
to each of its prefixes. -/
structure Net extends Sys where
  Z : ℕ → ℕ → ℕ → ℕ → ℝ
  (τ k : ℕ → ℝ)
  γ : ℕ → ℕ → ℝ

namespace Net
variable (S : Net)

def side (ν : ℕ) : Side := ⟨S.npin ν, S.τ ν, S.k ν⟩

def nd (ν : ℕ) : Node := ⟨S.ncore ν, S.side ν, S.side (S.nrev ν)⟩

def z (ν : ℕ) : Ten := (S.nd ν).ten (S.Z ν)

def start (j ν : ℕ) : Ten := (S.nd ν).strip (S.core (irev j)) (S.lo (irev j)) (S.hi (irev j))

def src (ν : ℕ) : Ten := ∑ j ∈ ends S.toSys ν, S.coef j • S.start j ν

def cz (ν : ℕ) : Ten := ∑ s ∈ steps S.toSys ν, S.coef s.1 • (S.nd s.2).push (S.core (irev s.1)) (S.nd ν) (S.Z s.2)

def res : ℕ → Ten := S.src + S.cz - S.z

structure Mid : Prop where
  ok : S.OK
  node : ∀ ν < S.M, (S.nd ν).OK
  half : ∀ j < S.N, ∀ ν ∈ S.nodes j, ∀ μ ∈ S.nodes (irev j), Half (S.nd ν) (S.core j) (S.nd μ).rev (S.γ (irev j) μ)
  edge : ∀ j < S.N, S.closed j → ∀ μ ∈ S.nodes (irev j), ∃ a b, ∀ c ∈ [S.lo j, S.hi j], Edge (S.nd μ).rev (S.core j) a b c
  compat : ∀ m, ∀ p ∈ S.full m, ∀ c ∈ [S.lo p.first, S.hi p.first], ∀ c' ∈ [S.lo (irev p.last), S.hi (irev p.last)],
    Compat p.word c c'

def Super (a x : ℕ → ℝ) : Prop :=
  ∀ ν < S.M, 0 < a ν ∧ 0 ≤ x ν ∧ a ν + ∑ s ∈ steps S.toSys ν, |S.coef s.1| * S.γ s.1 (S.nrev ν) * x s.2 ≤ x ν

structure Valid (ν : ℕ) (w : Word) (μ : ℕ) (γ γ' : ℝ) : Prop where
  lt : ν < S.M
  lt' : μ < S.M
  link : Link (S.nd ν) w (S.nd μ).rev γ γ'
  route : ∀ i ∈ ends S.toSys ν, ∃ m c j, ⟨c, irev i, (rest S.toSys i ν).reverse ++ w, j⟩ ∈ S.routes m ∧ μ ∈ S.nodes (irev j)

def pair (T F : ℕ → Ten) : Obs := fun ν w μ => (ker (S.nd ν) w (S.nd μ).rev).bil (T ν) (F μ)

def Bdd (ν μ : ℕ) (f : Word → ℝ) : Prop := (f ·.1) =O[𝓟 {z : Word × ℝ × ℝ | S.Valid ν z.1 μ z.2.1 z.2.2}] (·.2.1)

abbrev Field (T : ℕ → Ten) : Prop := ∀ ν < S.M, TFin (T ν)

namespace Mid
variable {S} {ν μ i j m : ℕ} {w : Word} {γ γ' : ℝ} {a b c x y : ℕ → ℝ} {F G : Obs} {T T' : ℕ → Ten} (h : S.Mid)
include h

theorem nd_rev (hν : ν < S.M) : S.nd (S.nrev ν) = (S.nd ν).rev := by
  rw [nd, (h.ok.node ν hν).rev_rev, (h.ok.node ν hν).core_rev]; /-> ⊢ { core := List.reverse (S.ncore ν), l := S.side (S.nrev ν), r := S.side ν } = (S.nd ν).rev -/ rfl

theorem link (hj : j < S.N) (hν : ν ∈ S.nodes j) (hμ : μ ∈ S.nodes (irev j)) :
    Link (S.nd ν) (S.core j) (S.nd μ).rev (S.γ (irev j) μ) (S.γ j ν) :=
  ⟨h.half j hj ν hν μ hμ, by simpa [(h.ok.item j hj).core_rev] using h.half _ (irev_lt h.ok hj) μ hμ ν (by simpa)⟩

theorem step {s} (hν : ν < S.M) (hs : s ∈ steps S.toSys ν) : s.2 < S.M ∧
    Link (S.nd s.2) ((rest S.toSys s.1 ν).reverse ++ (S.nd ν).core) (S.nd ν) (S.γ s.1 (S.nrev ν)) (S.γ (irev s.1) s.2) := by
  rw [mem_steps] at hs
  --> hs : s.fst ∈ S.items (S.nrev ν) ∧ s.snd ∈ S.nodes (irev s.fst)
  obtain ⟨hj, k, e, -⟩ := core_eq h.ok hν hs.1
  --> hj : s.fst < S.N;  k : S.nrev ν ∈ S.nodes s.fst
  --> e : S.core s.fst = List.reverse (S.ncore ν) ++ rest S.toSys s.fst ν
  exact ⟨((h.ok.item _ (irev_lt h.ok hj)).of_mem _ hs.2).1, by simpa [e, h.nd_rev hν] using! (h.link hj k hs.2).rev⟩

theorem pushes {s} (hν : ν < S.M) (hs : s ∈ steps S.toSys ν) : Pushes (S.nd s.2) (S.z s.2) (rest S.toSys s.1 ν).reverse (S.nd ν)
    ((S.nd s.2).push (S.core (irev s.1)) (S.nd ν) (S.Z s.2)) := (core_eq h.ok hν (mem_steps.1 hs).1).2.2.2 ▸ (h.step hν hs).2.pushes _

theorem edges (hν : ν < S.M) (hj : j ∈ ends S.toSys ν) :
    ∃ a b, ∀ c ∈ [S.lo (irev j), S.hi (irev j)], Edge (S.nd ν) (S.core (irev j)) a b c := by
  rw [mem_ends] at hj
  --> hj : j ∈ S.items (S.nrev ν) ∧ S.closed (irev j) = true
  obtain ⟨k, k', -⟩ := core_eq h.ok hν hj.1
  --> k : j < S.N;  k' : S.nrev ν ∈ S.nodes j
  simpa only [h.nd_rev hν, Node.rev_rev] using h.edge _ (irev_lt h.ok k) hj.2 (S.nrev ν) (by simpa)

theorem fin_start (hν : ν < S.M) (hj : j ∈ ends S.toSys ν) : TFin (S.start j ν) :=
  let ⟨_, _, H⟩ := h.edges hν hj; (H _ (by simp)).fin (H _ (by simp)).1

theorem fin_z : S.Field S.z := fun ν hν => ((h.node ν hν).link.tavg _).fin

theorem fin_src : S.Field S.src := fun _ hν => .sum fun _ hj => (h.fin_start hν hj).smul _

theorem fin_cz : S.Field S.cz := fun _ hν => .sum fun _ hs => (h.pushes hν hs).fin'.smul _

theorem fin_res : S.Field S.res := fun ν hν => ((h.fin_src ν hν).add (h.fin_cz ν hν)).sub (h.fin_z ν hν)

theorem valid_zero (hν : ν < S.M) : S.Valid ν (S.ncore ν) (S.nrev ν) 1 1 := by
  refine ⟨hν, (h.ok.node ν hν).rev_lt, by simpa [h.nd_rev hν] using! (h.node ν hν).link, fun i hi => ?_⟩
  --> i : ℕ;  hi : i ∈ ends S.toSys ν
  --> ⊢ ∃ m c j, { coef := c, first := irev i, word := List.reverse (rest S.toSys i ν) ++ S.ncore ν, last := j } ∈ S.routes m ∧ S.nrev ν ∈ S.nodes (irev j)
  rw [mem_ends] at hi
  --> hi : i ∈ S.items (S.nrev ν) ∧ S.closed (irev i) = true
  obtain ⟨k, _, -, e⟩ := core_eq h.ok hν hi.1
  --> k : i < S.N;  left✝ : S.nrev ν ∈ S.nodes i
  --> e : S.core (irev i) = List.reverse (rest S.toSys i ν) ++ S.ncore ν
  exact ⟨0, S.coef (irev i), irev i, List.mem_map.2 ⟨irev i, by simp [irev_lt h.ok k, hi], by rw [e]⟩, by simpa⟩

theorem valid_succ {s} (V : S.Valid ν w μ γ γ') (hs : s ∈ steps S.toSys μ) :
    S.Valid ν (w ++ rest S.toSys s.1 μ) s.2 (γ * S.γ (irev s.1) s.2) (S.γ s.1 (S.nrev μ) * γ') := by
  obtain ⟨k, H⟩ := h.step V.lt' hs
  --> k : s.snd < S.M
  --> H : Link (S.nd s.snd) (List.reverse (rest S.toSys s.fst μ) ++ (S.nd μ).core) (S.nd μ) (S.γ s.fst (S.nrev μ)) (S.γ (irev s.fst) s.snd)
  have := V.link.rev
  --> this : Link (S.nd μ).rev.rev (List.reverse w) (S.nd ν).rev γ' γ
  rw [Node.rev_rev] at this
  --> this : Link (S.nd μ) (List.reverse w) (S.nd ν).rev γ' γ
  refine ⟨V.lt, k, by simpa using (H.trans this).rev, fun i hi => ?_⟩
  --> i : ℕ;  hi : i ∈ ends S.toSys ν
  --> ⊢ ∃ m c j, { coef := c, first := irev i, word := List.reverse (rest S.toSys i ν) ++ (w ++ rest S.toSys s.fst μ), last := j } ∈ S.routes m ∧ s.snd ∈ S.nodes (irev j)
  obtain ⟨m, c, j, h1, h2⟩ := V.route i hi
  --> m : ℕ;  c : ℝ;  j : ℕ
  --> h1 : { coef := c, first := irev i, word := List.reverse (rest S.toSys i ν) ++ w, last := j } ∈ S.routes m
  --> h2 : μ ∈ S.nodes (irev j)
  rw [mem_steps] at hs
  --> hs : s.fst ∈ S.items (S.nrev μ) ∧ s.snd ∈ S.nodes (irev s.fst)
  exact ⟨m + 1, c * S.coef s.1, _, List.mem_flatMap_of_mem h1 (List.mem_flatMap_of_mem h2
    (List.mem_map.2 ⟨_, hs.1, by simp [rest]⟩)), hs.2⟩

theorem paths_congr (H : ∀ {ν w μ γ γ'}, S.Valid ν w μ γ γ' → F ν w μ = G ν w μ) : paths S.toSys c m F = paths S.toSys c m G := by
  induction m generalizing F G with
  --> ⊢ paths S.toSys c 0 F = paths S.toSys c 0 G
  | zero => exact sum_congr rfl fun ν hν => H (h.valid_zero (mem_range.1 hν))
  --> ih : ∀ {F G : Obs}, (∀ {ν : ℕ} {w : Word} {μ : ℕ} {γ γ' : ℝ}, S.Valid ν w μ γ γ' → F ν w μ = G ν w μ) → paths S.toSys c m F = paths S.toSys c m G
  --> ⊢ paths S.toSys c (m + 1) F = paths S.toSys c (m + 1) G
  | succ m ih => exact ih fun V => sum_congr rfl fun s hs => congrArg _ (H (h.valid_succ V hs))

theorem sum_le (hx : S.Super a x) (hc : ∀ j, |c j| = |S.coef j|) (hy : ∀ μ < S.M, 0 ≤ y μ)
    (H : ∀ {ν w μ γ γ'}, S.Valid ν w μ γ γ' → |F ν w μ| ≤ y μ * (γ * a ν)) (n : ℕ) :
    ∑ m ∈ range n, |paths S.toSys c m F| ≤ ∑ ν ∈ range S.M, x ν * y (S.nrev ν) := by
  induction n generalizing F y with
  --> ⊢ ∑ m ∈ range 0, |paths S.toSys c m F| ≤ ∑ ν ∈ range S.M, x ν * y (S.nrev ν)
  | zero => exact sum_nonneg fun ν k => mul_nonneg (hx ν (mem_range.1 k)).2.1 (hy _ (h.ok.node ν (mem_range.1 k)).rev_lt)
  | succ n ih =>
    --> ih : ∀ {y : ℕ → ℝ} {F : Obs}, (∀ μ < S.M, 0 ≤ y μ) → (∀ {ν : ℕ} {w : Word} {μ : ℕ} {γ γ' : ℝ}, S.Valid ν w μ γ γ' → |F ν w μ| ≤ y μ * (γ * a ν)) → ∑ m ∈ range n, |paths S.toSys c m F| ≤ ∑ ν ∈ range S.M, x ν * y (S.nrev ν)
    --> ⊢ ∑ m ∈ range (n + 1), |paths S.toSys c m F| ≤ ∑ ν ∈ range S.M, x ν * y (S.nrev ν)
    refine (sum_range_succ' ..).trans_le ((add_le_add (@ih (fun μ => ∑ s ∈ steps S.toSys μ, |S.coef s.1| * S.γ (irev s.1) s.2 * y s.2) _
      (fun μ hμ => sum_nonneg fun s hs => ?_) fun V => ?_) (abs_sum_le_sum_abs ..)).trans ?_)
    --> μ : ℕ;  hμ : μ < S.M;  s : (_ : ℕ) × ℕ;  hs : s ∈ steps S.toSys μ
    --> ⊢ 0 ≤ |S.coef s.fst| * S.γ (irev s.fst) s.snd * y s.snd
    · obtain ⟨k, H⟩ := h.step hμ hs
      --> k : s.snd < S.M
      --> H : Link (S.nd s.snd) (List.reverse (rest S.toSys s.fst μ) ++ (S.nd μ).core) (S.nd μ) (S.γ s.fst (S.nrev μ)) (S.γ (irev s.fst) s.snd)
      have := hy _ k; have := H.2.nonneg H.ok.l; /-> this✝ : 0 ≤ y s.snd;  this : 0 ≤ S.γ (irev s.fst) s.snd -/ positivity
    --> w✝ : Word;  γ✝ γ'✝ : ℝ;  V : S.Valid ν✝ w✝ μ✝ γ✝ γ'✝
    --> ⊢ |stepR S.toSys c F ν✝ w✝ μ✝| ≤ (∑ s ∈ steps S.toSys μ✝, |S.coef s.fst| * S.γ (irev s.fst) s.snd * y s.snd) * (γ✝ * a ν✝)
    · refine (norm_sum_le_of_le (E := ℝ) _ fun s hs => ?_).trans (sum_mul ..).ge
      --> s : (_ : ℕ) × ℕ;  hs : s ∈ steps S.toSys μ✝
      --> ⊢ ‖c s.fst * F ν✝ (w✝ ++ rest S.toSys s.fst μ✝) s.snd‖ ≤ … * (γ✝ * a ν✝)
      grw [Real.norm_eq_abs, abs_mul, H (h.valid_succ V hs), hc]; /-> ⊢ |S.coef s.fst| * (y s.snd * (γ✝ * S.γ (irev s.fst) s.snd * a ν✝)) ≤ … -/ exact le_of_eq (by ring)
    --> ⊢ ∑ ν ∈ range S.M, x ν * ∑ s ∈ steps S.toSys (S.nrev ν), |S.coef s.fst| * S.γ (irev s.fst) s.snd * y s.snd + ∑ i ∈ range S.M, |(stepR S.toSys c)^[0] F i (S.ncore i) (S.nrev i)| ≤ ∑ ν ∈ range S.M, x ν * y (S.nrev ν)
    simp only [mul_sum]
    --> ⊢ ∑ x_1 ∈ range S.M, ∑ i ∈ steps S.toSys (S.nrev x_1), x x_1 * (|S.coef i.fst| * S.γ (irev i.fst) i.snd * y i.snd) + … ≤ ∑ ν ∈ range S.M, x ν * y (S.nrev ν)
    rw [sum_steps_rev h.ok fun ν j μ => x ν * (|S.coef j| * S.γ (irev j) μ * y μ), ← sum_add_distrib]
    --> ⊢ ∑ x_1 ∈ range S.M, (∑ s ∈ steps S.toSys x_1, x s.snd * (|S.coef (irev s.fst)| * S.γ (irev (irev s.fst)) (S.nrev x_1) * y (S.nrev x_1)) + |(stepR S.toSys c)^[0] F x_1 (S.ncore x_1) (S.nrev x_1)|) ≤ ∑ ν ∈ range S.M, x ν * y (S.nrev ν)
    refine sum_le_sum fun ν k => ?_
    --> ν : ℕ;  k : ν ∈ range S.M
    --> ⊢ ∑ s ∈ steps S.toSys ν, x s.snd * (|S.coef (irev s.fst)| * S.γ (irev (irev s.fst)) (S.nrev ν) * y (S.nrev ν)) + |(stepR S.toSys c)^[0] F ν (S.ncore ν) (S.nrev ν)| ≤ x ν * y (S.nrev ν)
    rw [mem_range] at k
    --> k : ν < S.M
    have := hy _ (h.ok.node ν k).rev_lt
    --> this : 0 ≤ y (S.nrev ν)
    grw [← (hx ν k).2.2, Function.iterate_zero_apply, H (h.valid_zero k), add_mul, sum_mul, add_comm]
    --> ⊢ y (S.nrev ν) * (1 * a ν) + … ≤ a ν * y (S.nrev ν) + ∑ i ∈ steps S.toSys ν, |S.coef i.fst| * S.γ i.fst (S.nrev ν) * x i.snd * y (S.nrev ν)
    refine (congrArg₂ _ (by ring) (sum_congr rfl fun s hs => ?_)).le
    --> s : (_ : ℕ) × ℕ;  hs : s ∈ steps S.toSys ν
    --> ⊢ … = |S.coef s.fst| * S.γ s.fst (S.nrev ν) * x s.snd * y (S.nrev ν)
    rw [irev_irev, (h.ok.item _ (core_eq h.ok k (mem_steps.1 hs).1).1).coef_rev]; /-> ⊢ x s.snd * (… * y (S.nrev ν)) = |S.coef s.fst| * S.γ s.fst (S.nrev ν) * x s.snd * y (S.nrev ν) -/ ring

theorem summable (hx : S.Super a x) (hc : ∀ j, |c j| = |S.coef j|) (H : ∀ ν < S.M, ∀ μ < S.M, S.Bdd ν μ (F ν · μ)) :
    Summable fun m => paths S.toSys c m F := by
  choose! C H using fun ν k μ k' => Asymptotics.isBigO_principal.1 (H ν k μ k')
  --> C : ℕ → ℕ → ℝ
  --> H : ∀ ν < S.M, ∀ μ < S.M, ∀ x ∈ {z | S.Valid ν z.1 μ z.2.1 z.2.2}, ‖(fun x => F ν x μ) x.1‖ ≤ C ν μ * ‖x.2.1‖
  refine .of_abs (summable_of_sum_range_le (fun _ => abs_nonneg _)
    (h.sum_le (y := fun μ => ∑ ν ∈ range S.M, |C ν μ / a ν|) hx hc (fun _ _ => by positivity) @fun ν w μ γ γ' V => ?_))
  --> ν : ℕ;  w : Word;  μ : ℕ;  γ γ' : ℝ;  V : S.Valid ν w μ γ γ'
  --> ⊢ |F ν w μ| ≤ (∑ ν ∈ range S.M, |C ν μ / a ν|) * (γ * a ν)
  have h1 := V.link.nonneg V.link.ok'.r; have h2 := (hx ν V.lt).1
  --> h1 : 0 ≤ γ;  h2 : 0 < a ν
  grw [← single_le_sum (fun _ _ => abs_nonneg _) (mem_range.2 V.lt), ← le_abs_self (_ / _)]
  --> ⊢ |F ν w μ| ≤ C ν μ / a ν * (γ * a ν)
  exact (H ν V.lt μ V.lt' (w, γ, γ') V).trans_eq (by rw [Real.norm_of_nonneg h1]; /-> ⊢ C ν μ * γ = C ν μ / a ν * (γ * a ν) -/ field)

theorem bdd {T F : Ten} (hμ : μ < S.M) (hT : TFin T) (hF : TFin F) : S.Bdd ν μ fun w => (ker (S.nd ν) w (S.nd μ).rev).bil T F := by
  obtain ⟨g, hg⟩ := (h.node μ hμ).2.gain
  --> g : ℝ;  hg : (S.nd μ).rev.Gain g
  obtain ⟨a, ha⟩ := hT
  --> a : ℝ;  ha : TLe T a
  obtain ⟨b, hb⟩ := hF
  --> b : ℝ;  hb : TLe F b
  exact .of_bound (a * g * b) fun _ V => ((V.link.le hg).abs_le ha hb).trans_eq (by
    --> x✝ : Word × ℝ × ℝ;  V : x✝ ∈ {z | S.Valid ν z.1 μ z.2.1 z.2.2}
    --> ⊢ a * (x✝.2.1 * g) * b = a * g * b * ‖x✝.2.1‖
    rw [Real.norm_of_nonneg (V.link.nonneg V.link.ok'.r)]; /-> ⊢ a * (x✝.2.1 * g) * b = a * g * b * x✝.2.1 -/ ring)

theorem quad_eq (V : S.Valid ν w μ γ γ') (hi : i ∈ ends S.toSys ν) (hj : j ∈ ends S.toSys μ) :
    S.pair (S.start i) (S.start j) ν w μ = quadVal ((rest S.toSys i ν).reverse ++ w ++ rest S.toSys j μ)
      (S.lo (irev i)) (S.hi (irev i)) (S.lo (irev j)) (S.hi (irev j)) := by
  obtain ⟨_, _, H⟩ := h.edges V.lt hi
  --> H : ∀ c ∈ [S.lo (irev i), S.hi (irev i)], Edge (S.nd ν) (S.core (irev i)) w✝¹ w✝ c
  obtain ⟨_, _, H'⟩ := h.edges V.lt' hj
  --> H : ∀ c ∈ [S.lo (irev i), S.hi (irev i)], Edge (S.nd ν) (S.core (irev i)) w✝³ w✝² c
  --> H' : ∀ c ∈ [S.lo (irev j), S.hi (irev j)], Edge (S.nd μ) (S.core (irev j)) w✝¹ w✝ c
  obtain ⟨m, c, k, h1, h2⟩ := V.route i hi
  --> m : ℕ;  c : ℝ;  k : ℕ
  --> h1 : { coef := c, first := irev i, word := List.reverse (rest S.toSys i ν) ++ w, last := k } ∈ S.routes m
  --> h2 : μ ∈ S.nodes (irev k)
  rw [mem_ends] at hi hj
  --> hi : i ∈ S.items (S.nrev ν) ∧ S.closed (irev i) = true
  --> hj : j ∈ S.items (S.nrev μ) ∧ S.closed (irev j) = true
  have C := h.compat (m + 1) _ (List.mem_filter_of_mem (List.mem_flatMap_of_mem h1
    (List.mem_flatMap_of_mem h2 (List.mem_map_of_mem hj.1))) hj.2)
  simp only [pair, start, (core_eq h.ok V.lt hi.1).2.2.2, (core_eq h.ok V.lt' hj.1).2.2.2] at H H' ⊢
  --> H : ∀ c ∈ [S.lo (irev i), S.hi (irev i)], Edge (S.nd ν) (List.reverse (rest S.toSys i ν) ++ S.ncore ν) w✝³ w✝² c
  --> H' : ∀ c ∈ [S.lo (irev j), S.hi (irev j)], Edge (S.nd μ) (List.reverse (rest S.toSys j μ) ++ S.ncore μ) w✝¹ w✝ c
  --> ⊢ (ker (S.nd ν) w (S.nd μ).rev).bil ((S.nd ν).strip (List.reverse (rest S.toSys i ν) ++ S.ncore ν) (S.lo (irev i)) (S.hi (irev i))) ((S.nd μ).strip (List.reverse (rest S.toSys j μ) ++ S.ncore μ) (S.lo (irev j)) (S.hi (irev j))) = …
  exact Joint.quadVal_eq (h := ⟨V.link, by simp [rest], (C _ (.head _) _ (.head _)).shape,
    by simpa [Node.off, nd] using And.intro (H _ (.head _)).len.2 (H' _ (.head _)).len.2⟩) H H' C

theorem converges (hx : S.Super a x) : S.Converges := by
  refine (summable_nat_add_iff 1).1 (.congr (h.summable hx (fun _ => abs_abs _) fun ν hν μ hμ => ?_)
    fun m => (sum_full h.ok absHom fun i w j => quadVal w (S.lo i) (S.hi i) (S.lo j) (S.hi j)).symm)
  --> ν : ℕ;  hν : ν < S.M;  μ : ℕ;  hμ : μ < S.M
  --> ⊢ S.Bdd ν μ fun x => ∑ i ∈ ends S.toSys ν, absHom (S.coef i) * ∑ j ∈ ends S.toSys μ, absHom (S.coef j) * absHom (quadVal (List.reverse (rest S.toSys i ν) ++ x ++ rest S.toSys j μ) (S.lo (irev i)) (S.hi (irev i)) (S.lo (irev j)) (S.hi (irev j)))
  exact .fun_sum fun i hi => .const_mul_left (.fun_sum fun j hj => .const_mul_left
    ((h.bdd hμ (h.fin_start hν hi) (h.fin_start hμ hj)).congr' (fun _ V => h.quad_eq V hi hj) .rfl).abs_left _) _

theorem total_eq (hx : S.Super a x) : HasSum (paths S.toSys S.coef · (S.pair S.src S.src)) S.total := by
  have H := ((h.converges hx).of_norm_bounded (f := fun m => ((S.full m).map S.term).sum) fun m => by
    --> m : ℕ  ⊢ ‖(List.map S.term (S.full m)).sum‖ ≤ (List.map (fun p => |S.term p|) (S.full m)).sum
    simpa using! norm_multiset_sum_le ((S.full m).map S.term : Multiset ℝ)).hasSum
  --> H : HasSum (fun m => (List.map S.term (S.full m)).sum) (∑' (b : ℕ), (List.map S.term (S.full b)).sum)
  rw [← hasSum_nat_add_iff' 1] at H
  --> H : HasSum (fun n => (List.map S.term (S.full (n + 1))).sum) (∑' (b : ℕ), (List.map S.term (S.full b)).sum - ∑ i ∈ range 1, (List.map S.term (S.full i)).sum)
  refine sum_cast H (fun m => .trans (h.paths_congr fun V => ?_)
    (sum_full h.ok (.id ℝ) fun i w j => quadVal w (S.lo i) (S.hi i) (S.lo j) (S.hi j)).symm) (by simp [full_zero h.ok, Sys.total])
  --> m ν✝ : ℕ;  w✝ : Word;  μ✝ : ℕ;  γ✝ γ'✝ : ℝ;  V : S.Valid ν✝ w✝ μ✝ γ✝ γ'✝
  --> ⊢ S.pair S.src S.src ν✝ w✝ μ✝ = ∑ i ∈ ends S.toSys ν✝, (MonoidWithZeroHom.id ℝ) (S.coef i) * ∑ j ∈ ends S.toSys μ✝, (MonoidWithZeroHom.id ℝ) (S.coef j) * (MonoidWithZeroHom.id ℝ) (quadVal (List.reverse (rest S.toSys i ν✝) ++ w✝ ++ rest S.toSys j μ✝) (S.lo (irev i)) (S.hi (irev i)) (S.lo (irev j)) (S.hi (irev j)))
  refine (V.link.fin.sum_left (fun _ k => (h.fin_start V.lt k).smul _) (h.fin_src _ V.lt')).trans (sum_congr rfl fun i hi => ?_)
  --> i : ℕ;  hi : i ∈ ends S.toSys ν✝
  --> ⊢ (ker (S.nd ν✝) w✝ (S.nd μ✝).rev).bil (S.coef i • S.start i ν✝) (S.src μ✝) = …
  have f := h.fin_start V.lt hi
  --> f : TFin (S.start i ν✝)
  rw [Ker.smul_left, ← V.link.symm f (h.fin_src _ V.lt'), src, V.link.rev.fin.sum_left (fun _ k => (h.fin_start V.lt' k).smul _) f]
  --> ⊢ S.coef i * ∑ i_1 ∈ ends S.toSys μ✝, (ker (S.nd μ✝).rev.rev (List.reverse w✝) (S.nd ν✝).rev).bil (S.coef i_1 • S.start i_1 μ✝) (S.start i ν✝) = …
  exact congrArg _ (sum_congr rfl fun j hj => by rw [Ker.smul_left, V.link.symm f (h.fin_start V.lt' hj), ← h.quad_eq V hi hj]; /-> j : ℕ;  hj : j ∈ ends S.toSys μ✝  ⊢ S.coef j * (ker (S.nd ν✝) w✝ (S.nd μ✝).rev).bil (S.start i ν✝) (S.start j μ✝) = (MonoidWithZeroHom.id ℝ) (S.coef j) * (MonoidWithZeroHom.id ℝ) (S.pair (S.start i) (S.start j) ν✝ w✝ μ✝) -/ rfl)

theorem symm (hT : S.Field T) (hT' : S.Field T') : paths S.toSys S.coef m (S.pair T T') = paths S.toSys S.coef m (S.pair T' T) :=
  .trans (h.paths_congr fun V => by rw [pair, ← V.link.symm (hT _ V.lt) (hT' _ V.lt'), Node.rev_rev, pair]) (paths_rev h.ok)

theorem res_left (hT : S.Field T) : paths S.toSys S.coef m (S.pair S.res T) + paths S.toSys S.coef m (S.pair S.z T) =
    paths S.toSys S.coef m (S.pair S.src T) + paths S.toSys S.coef (m + 1) (S.pair S.z T) := by
  rw [← paths_stepL h.ok, ← paths_add, ← paths_add]
  --> ⊢ paths S.toSys S.coef m (S.pair S.res T + S.pair S.z T) = paths S.toSys S.coef m (S.pair S.src T + stepL S.toSys S.coef (S.pair S.z T))
  refine h.paths_congr @fun ν w μ _ _ ⟨hν, hμ, H, _⟩ => ?_
  --> ν : ℕ;  w : Word;  μ : ℕ;  x✝² x✝¹ : ℝ;  x✝ : S.Valid ν w μ x✝² x✝¹;  hν : ν < S.M;  hμ : μ < S.M
  --> H : Link (S.nd ν) w (S.nd μ).rev x✝² x✝¹
  --> route✝ : ∀ i ∈ ends S.toSys ν, ∃ m c j, { coef := c, first := irev i, word := List.reverse (rest S.toSys i ν) ++ w, last := j } ∈ S.routes m ∧ μ ∈ S.nodes (irev j)
  --> ⊢ (S.pair S.res T + S.pair S.z T) ν w μ = (S.pair S.src T + stepL S.toSys S.coef (S.pair S.z T)) ν w μ
  have f := hT μ hμ
  --> f : TFin (T μ)
  refine (H.fin.add_left (h.fin_res ν hν) (h.fin_z ν hν) f).symm.trans ?_
  --> ⊢ (ker (S.nd ν) w (S.nd μ).rev).bil (S.res ν + S.z ν) (T μ) = …
  rw [res, Pi.sub_apply, sub_add_cancel, Pi.add_apply, H.fin.add_left (h.fin_src ν hν) (h.fin_cz ν hν) f, cz,
    H.fin.sum_left (fun _ hs => (h.pushes hν hs).fin'.smul _) f]
  --> ⊢ (ker (S.nd ν) w (S.nd μ).rev).bil (S.src ν) (T μ) + ∑ i ∈ steps S.toSys ν, (ker (S.nd ν) w (S.nd μ).rev).bil (S.coef i.fst • (S.nd i.snd).push (S.core (irev i.fst)) (S.nd ν) (S.Z i.snd)) (T μ) = …
  exact congrArg _ (sum_congr rfl fun s hs => by rw [Ker.smul_left, (h.pushes hν hs).eq H f, pair])

theorem hasSum_res {I : ℝ} (hx : S.Super a x) (hT : S.Field T) (H : HasSum (paths S.toSys S.coef · (S.pair S.src T)) I) :
    HasSum (paths S.toSys S.coef · (S.pair T S.res)) (I - paths S.toSys S.coef 0 (S.pair T S.z)) := by
  obtain ⟨J, hJ⟩ := h.summable (F := S.pair S.z T) hx (fun _ => rfl) fun ν hν μ hμ => h.bdd hμ (h.fin_z ν hν) (hT μ hμ)
  --> J : ℝ;  hJ : HasSum (fun m => paths S.toSys S.coef m (S.pair S.z T)) J
  have := (hasSum_nat_add_iff' 1).2 hJ
  --> this : HasSum (fun n => paths S.toSys S.coef (n + 1) (S.pair S.z T)) (J - ∑ i ∈ range 1, paths S.toSys S.coef i (S.pair S.z T))
  exact sum_cast ((H.add this).sub hJ) (fun m => by rw [h.symm hT h.fin_res, ← h.res_left hT, add_sub_cancel_right])
    (by rw [sum_range_one, h.symm hT h.fin_z]; /-> ⊢ I - paths S.toSys S.coef 0 (S.pair S.z T) = I + (J - paths S.toSys S.coef 0 (S.pair S.z T)) - J -/ ring)

theorem valCO (hj : j < S.N) (hc : S.closed (irev j)) : valCO (S.core (irev j)) (S.lo (irev j)) (S.hi (irev j)) (S.pin j) (S.surs S.Z j) =
    ∑ ν ∈ (S.nodes j).toFinset, S.pair (S.start j) S.z (S.nrev ν) (S.ncore ν).reverse ν := by
  have k := h.ok.item j hj
  --> k : S.ItemOK j
  rw [List.sum_toFinset _ k.nodup]
  --> ⊢ … = (List.map (fun ν => …) (S.nodes j)).sum
  have := valCO_eq (R := fun ν => (S.nd ν).rev) (Z := S.Z) fun ν hν => have H := k.of_mem ν hν
    ⟨H.2.2.2.2, (h.node ν H.1).rev, k.core_rev ▸ H.2.2.2.1.reverse, h.edge _ (irev_lt h.ok hj) hc ν (by simpa)⟩
  --> this : L.valCO (S.core (irev j)) (S.lo (irev j)) (S.hi (irev j)) (S.pin j) (List.map (fun j => (S.nd j).rev.rev.sur (S.Z j)) (S.nodes j)) = (List.map (fun j_1 => (ker (S.nd j_1).rev (S.nd j_1).rev.core (S.nd j_1).rev).bil ((S.nd j_1).rev.strip (S.core (irev j)) (S.lo (irev j)) (S.hi (irev j))) ((S.nd j_1).rev.rev.ten (S.Z j_1))) (S.nodes j)).sum
  simp only [Node.rev_rev] at this
  --> this : L.valCO (S.core (irev j)) (S.lo (irev j)) (S.hi (irev j)) (S.pin j) (List.map (fun j => (S.nd j).sur (S.Z j)) (S.nodes j)) = (List.map (fun j_1 => … … ((S.nd j_1).ten (S.Z j_1))) (S.nodes j)).sum
  exact this.trans (congrArg _ (List.map_congr_left fun ν hν => by rw [pair, start, h.nd_rev (k.of_mem ν hν).1]; /-> ν : ℕ;  hν : ν ∈ S.nodes j  ⊢ (ker (S.nd ν).rev (S.nd ν).rev.core (S.nd ν).rev).bil ((S.nd ν).rev.strip (S.core (irev j)) (S.lo (irev j)) (S.hi (irev j))) ((S.nd ν).ten (S.Z ν)) = (ker (S.nd ν).rev (List.reverse (S.ncore ν)) (S.nd ν).rev).bil ((S.nd ν).rev.strip (S.core (irev j)) (S.lo (irev j)) (S.hi (irev j))) (S.z ν) -/ rfl))

theorem valOO {l l' : List ℕ} {P P' : Pin} (H : ∀ ν ∈ l, ∀ μ ∈ l', S.npin ν = P ∧ S.npin μ = P' ∧ ∃ γ γ', Link (S.nd ν) w (S.nd μ).rev γ γ') :
    valOO w P P' (l.map (S.sur S.Z)) (l'.map (S.sur S.Z)) = (l'.map fun μ => (l.map (S.pair S.z S.z · w μ)).sum).sum := by
  simpa only [Node.rev_rev] using! valOO_eq (L := S.nd) (R := fun ν => (S.nd ν).rev) (Z := S.Z) H

theorem Q_eq : S.Q S.Z = 2 * paths S.toSys S.coef 0 (S.pair S.src S.z) + paths S.toSys S.coef 1 (S.pair S.z S.z) -
    paths S.toSys S.coef 0 (S.pair S.z S.z) := by
  refine congrArg₂ _ ?_ (sum_congr rfl fun ν k => (h.valOO (l := [ν]) (l' := [S.nrev ν])
    (by simpa using ⟨_, _, (h.valid_zero (mem_range.1 k)).link⟩)).trans (by simp))
  --> ⊢ ∑ i ∈ range S.N, S.coef i * S.itemVal S.Z i = …
  let u j := ∑ ν ∈ (S.nodes j).toFinset, if S.closed (irev j) then S.coef j * S.pair (S.start j) S.z (S.nrev ν) (S.ncore ν).reverse ν else 0
  have e : paths S.toSys S.coef 0 (S.pair S.src S.z) = ∑ j ∈ range S.N, u j := by
    refine (sum_nrev h.ok _).symm.trans (.trans (sum_congr rfl fun ν k => ?_) (sum_items h.ok _))
    --> ν : ℕ;  k : ν ∈ range S.M
    --> ⊢ (stepR S.toSys S.coef)^[0] (S.pair S.src S.z) (S.nrev ν) (S.ncore (S.nrev ν)) (S.nrev (S.nrev ν)) = ∑ j ∈ (S.items ν).toFinset, if S.closed (irev j) = true then S.coef j * S.pair (S.start j) S.z (S.nrev ν) (List.reverse (S.ncore ν)) ν else 0
    have k := h.ok.node ν (mem_range.1 k)
    --> k : S.NodeOK ν
    have V := h.valid_zero k.rev_lt
    --> V : S.Valid (S.nrev ν) (S.ncore (S.nrev ν)) (S.nrev (S.nrev ν)) 1 1
    refine (V.link.fin.sum_left (fun _ k => (h.fin_start V.lt k).smul _) (h.fin_z _ V.lt')).trans ?_
    --> ⊢ ∑ i ∈ ends S.toSys (S.nrev ν), (ker (S.nd (S.nrev ν)) (S.ncore (S.nrev ν)) (S.nd (S.nrev (S.nrev ν))).rev).bil (S.coef i • S.start i (S.nrev ν)) (S.z (S.nrev (S.nrev ν))) = …
    simp only [ends, sum_filter, k.rev_rev, k.core_rev, Ker.smul_left, pair]
  rw [paths_one h.ok, sum_steps h.ok fun ν j μ => S.coef j * S.pair S.z S.z ν (S.core j) μ, e, two_mul]
  --> ⊢ … = ∑ j ∈ range S.N, u j + ∑ j ∈ range S.N, u j + ∑ j ∈ range S.N, ∑ ν ∈ (S.nodes j).toFinset, ∑ μ ∈ (S.nodes (irev j)).toFinset, S.coef j * S.pair S.z S.z ν (S.core j) μ
  nth_rw 1 [← sum_irev h.ok u, ← sum_add_distrib, ← sum_add_distrib]
  --> ⊢ … = ∑ x ∈ range S.N, (u (irev x) + u x + ∑ ν ∈ (S.nodes x).toFinset, ∑ μ ∈ (S.nodes (irev x)).toFinset, S.coef x * S.pair S.z S.z ν (S.core x) μ)
  refine sum_congr rfl fun j hj => ?_
  --> j : ℕ;  hj : j ∈ range S.N
  --> ⊢ S.coef j * S.itemVal S.Z j = u (irev j) + u j + ∑ ν ∈ (S.nodes j).toFinset, ∑ μ ∈ (S.nodes (irev j)).toFinset, S.coef j * S.pair S.z S.z ν (S.core j) μ
  rw [mem_range] at hj
  --> hj : j < S.N
  have k := h.ok.item j hj
  --> k : S.ItemOK j
  unfold Sys.itemVal u
  split <;> rename_i h1
  --> h1 : S.closed j = true
  --> ⊢ S.coef j * L.valCO (S.core j) (S.lo j) (S.hi j) (S.pin (irev j)) (S.surs S.Z (irev j)) = ((∑ ν ∈ (S.nodes (irev j)).toFinset, if S.closed (irev (irev j)) = true then S.coef (irev j) * S.pair (S.start (irev j)) S.z (S.nrev ν) (List.reverse (S.ncore ν)) ν else 0) + ∑ ν ∈ (S.nodes j).toFinset, if S.closed (irev j) = true then S.coef j * S.pair (S.start j) S.z (S.nrev ν) (List.reverse (S.ncore ν)) ν else 0) + …
  · simpa [k.of_closed h1, h1, k.coef_rev, mul_sum] using congrArg (S.coef j * ·) (h.valCO (irev_lt h.ok hj) (by simpa))
  --> h1 : ¬S.closed j = true  ⊢ (long)
  split <;> rename_i h2
  --> h2 : S.closed (irev j) = true
  --> ⊢ S.coef j * L.valCO (S.core (irev j)) (S.lo (irev j)) (S.hi (irev j)) (S.pin j) (S.surs S.Z j) = (∑ ν ∈ (S.nodes (irev j)).toFinset, if S.closed (irev (irev j)) = true then S.coef (irev j) * S.pair (S.start (irev j)) S.z (S.nrev ν) (List.reverse (S.ncore ν)) ν else 0) + ∑ x ∈ (S.nodes j).toFinset, S.coef j * S.pair (S.start j) S.z (S.nrev x) (List.reverse (S.ncore x)) x + …
  · simp [(h.ok.item _ (irev_lt h.ok hj)).of_closed h2, h.valCO hj h2, mul_sum]
  --> h2 : ¬S.closed (irev j) = true
  --> ⊢ S.coef j * L.valOO (S.core j) (S.pin j) (S.pin (irev j)) (S.surs S.Z j) (S.surs S.Z (irev j)) = (∑ ν ∈ (S.nodes (irev j)).toFinset, if S.closed (irev (irev j)) = true then S.coef (irev j) * S.pair (S.start (irev j)) S.z (S.nrev ν) (List.reverse (S.ncore ν)) ν else 0) + ∑ x ∈ (S.nodes j).toFinset, 0 + …
  rw [Sys.surs, Sys.surs, h.valOO fun ν hν μ hμ => ⟨(k.of_mem ν hν).2.2.2.2, ((h.ok.item _ (irev_lt h.ok hj)).of_mem μ hμ).2.2.2.2,
    _, _, h.link hj hν hμ⟩, sum_comm]
  --> ⊢ S.coef j * (List.map (fun μ => (List.map (fun x => S.pair S.z S.z x (S.core j) μ) (S.nodes j)).sum) (S.nodes (irev j))).sum = … + ∑ y ∈ (S.nodes (irev j)).toFinset, ∑ x ∈ (S.nodes j).toFinset, S.coef j * S.pair S.z S.z x (S.core j) y
  simp [h1, ← List.sum_toFinset _ k.nodup, ← List.sum_toFinset _ (h.ok.item _ (irev_lt h.ok hj)).nodup, mul_sum]

theorem main (hx : S.Super a x) (hc : ∀ ν < S.M, (S.nd ν).Gain (c ν)) (H : ∀ ν < S.M, 0 < b ν ∧ Small (S.nd ν) (S.res ν) (b ν)) :
    |S.total - S.Q S.Z| ≤ ∑ ν ∈ range S.M, x ν * (c ν * b (S.nrev ν) ^ 2 / a (S.nrev ν)) := by
  have h1 := h.hasSum_res hx h.fin_res (h.hasSum_res hx h.fin_src (h.total_eq hx))
  --> h1 : HasSum (fun x => paths S.toSys S.coef x (S.pair S.res S.res)) (S.total - paths S.toSys S.coef 0 (S.pair S.src S.z) - paths S.toSys S.coef 0 (S.pair S.res S.z))
  let F : Obs := fun ν w μ => S.pair S.res S.res ν w μ * ((b μ / a μ) ^ 2 / ((b μ / a μ) ^ 2 + (b ν / a ν) ^ 2))
  have e m : paths S.toSys S.coef m (S.pair S.res S.res) = paths S.toSys S.coef m (F + F) := by
    nth_rw 1 [paths_add, ← paths_rev (F := F) h.ok, ← paths_add]
    --> ⊢ … = paths S.toSys S.coef m ((fun ν w μ => F μ (List.reverse w) ν) + F)
    refine h.paths_congr fun V => ?_
    --> w✝ : Word;  γ✝ γ'✝ : ℝ;  V : S.Valid ν✝ w✝ μ✝ γ✝ γ'✝
    --> ⊢ S.pair S.res S.res ν✝ w✝ μ✝ = ((fun ν w μ => F μ (List.reverse w) ν) + F) ν✝ w✝ μ✝
    have := (H _ V.lt).1; have := (hx _ V.lt).1
    --> this✝ : 0 < b ν✝;  this : 0 < a ν✝
    have e := V.link.symm (h.fin_res _ V.lt) (h.fin_res _ V.lt')
    --> e : (ker (S.nd μ✝).rev.rev (List.reverse w✝) (S.nd ν✝).rev).bil (S.res μ✝) (S.res ν✝) = (ker (S.nd ν✝) w✝ (S.nd μ✝).rev).bil (S.res ν✝) (S.res μ✝)
    rw [Node.rev_rev] at e
    --> e : (ker (S.nd μ✝) (List.reverse w✝) (S.nd ν✝).rev).bil (S.res μ✝) (S.res ν✝) = …
    simp only [F, pair, Pi.add_apply, e]
    --> ⊢ (ker (S.nd ν✝) w✝ (S.nd μ✝).rev).bil (S.res ν✝) (S.res μ✝) = (ker (S.nd ν✝) w✝ (S.nd μ✝).rev).bil (S.res ν✝) (S.res μ✝) * ((b ν✝ / a ν✝) ^ 2 / ((b ν✝ / a ν✝) ^ 2 + (b μ✝ / a μ✝) ^ 2)) + (ker (S.nd ν✝) w✝ (S.nd μ✝).rev).bil (S.res ν✝) (S.res μ✝) * ((b μ✝ / a μ✝) ^ 2 / ((b μ✝ / a μ✝) ^ 2 + (b ν✝ / a ν✝) ^ 2))
    rw [← mul_add, add_comm (_ ^ 2), ← add_div, add_comm, div_self (by positivity), mul_one]
  have G {μ} (k : μ < S.M) : (S.nd μ).rev.Gain (c (S.nrev μ)) := h.nd_rev k ▸ hc _ (h.ok.node μ k).rev_lt
  have c0 {μ} (k : μ < S.M) := (h.node μ k).rev.link.gain_nonneg (G k)
  --> c0 : ∀ {μ : ℕ}, μ < S.M → 0 ≤ c (S.nrev μ)
  simp only [e] at h1
  --> h1 : HasSum (fun x => paths S.toSys S.coef x (F + F)) …
  refine (congrArg _ (by linear_combination h.res_left (m := 0) h.fin_z - h.Q_eq)).trans_le
    (le_of_tendsto' h1.tendsto_sum_nat.abs fun n => (abs_sum_le_sum_abs ..).trans
      ((h.sum_le (y := fun μ => c (S.nrev μ) * b μ ^ 2 / a μ) hx (fun _ => rfl) (fun μ k => ?_) (fun V => ?_) n).trans_eq
        (sum_congr rfl fun ν k => by rw [(h.ok.node ν (mem_range.1 k)).rev_rev])))
  --> n μ : ℕ;  k : μ < S.M  ⊢ 0 ≤ c (S.nrev μ) * b μ ^ 2 / a μ
  · have := c0 k; have := (hx μ k).1; /-> this✝ : 0 ≤ c (S.nrev μ);  this : 0 < a μ -/ positivity
  --> n ν✝ : ℕ;  w✝ : Word;  μ✝ : ℕ;  γ✝ γ'✝ : ℝ;  V : S.Valid ν✝ w✝ μ✝ γ✝ γ'✝
  --> ⊢ |(F + F) ν✝ w✝ μ✝| ≤ c (S.nrev μ✝) * b μ✝ ^ 2 / a μ✝ * (γ✝ * a ν✝)
  obtain ⟨_, k⟩ := H _ V.lt
  --> left✝ : 0 < b ν✝;  k : Small (S.nd ν✝) (S.res ν✝) (b ν✝)
  obtain ⟨_, k'⟩ := H _ V.lt'
  --> left✝ : 0 < b μ✝;  k' : Small (S.nd μ✝) (S.res μ✝) (b μ✝)
  have := c0 V.lt'; have := (hx _ V.lt).1; have := (hx _ V.lt').1; have := V.link.nonneg V.link.ok'.r
  --> this✝² : 0 ≤ c (S.nrev μ✝);  this✝¹ : 0 < a ν✝;  this✝ : 0 < a μ✝;  this : 0 ≤ γ✝
  simp only [F, pair, Pi.add_apply, ← mul_add]
  --> ⊢ |(ker (S.nd ν✝) w✝ (S.nd μ✝).rev).bil (S.res ν✝) (S.res μ✝) * ((b μ✝ / a μ✝) ^ 2 / ((b μ✝ / a μ✝) ^ 2 + (b ν✝ / a ν✝) ^ 2) + (b μ✝ / a μ✝) ^ 2 / ((b μ✝ / a μ✝) ^ 2 + (b ν✝ / a ν✝) ^ 2))| ≤ …
  grw [abs_mul, k.abs_le (by rwa [Node.rev_rev]) V.link (G V.lt'), abs_of_pos (by positivity), ← two_mul_le_add_sq]
  --> ⊢ γ✝ * c (S.nrev μ✝) * (b μ✝ * b ν✝) * ((b μ✝ / a μ✝) ^ 2 / (2 * (b μ✝ / a μ✝) * (b ν✝ / a ν✝)) + (b μ✝ / a μ✝) ^ 2 / (2 * (b μ✝ / a μ✝) * (b ν✝ / a ν✝))) ≤ …
  exact le_of_eq (by field)

end Mid
end Net
end L.Chain
end
end

section -- L.Chain.Neg
/-! # Negation of all letters and variables. -/

set_option autoImplicit false
set_option maxHeartbeats 200000

noncomputable section
namespace L.Chain
open Wiener Finset

@[simps] def Side.neg (P : Side) : Side := ⟨⟨-P.c, P.h, P.R⟩, P.τ, P.k⟩

@[simps] def Node.neg (N : Node) : Node := ⟨negW N.core, N.l.neg, N.r.neg⟩

@[simps] def tneg : Ten →ₗ[ℝ] Ten where
  toFun T a t := (-1) ^ a.2 * T a (-t)
  map_add' _ _ := funext₂ fun _ _ => mul_add ..
  map_smul' _ _ := funext₂ fun _ _ => mul_left_comm ..

variable {P P' : Side} {N M : Node} {w : Word} {γ γ' a b g t y x θ : ℝ} {T F : Ten} {p i j ν : ℕ} {μ μ' : Mom} {Y : ℝ → ℝ}
  {B : ℕ → ℝ} {c lo hi : Cut} {Z Z' : ℕ → ℕ → ℕ → ℝ}

theorem inside_neg (h : Inside t) : Inside (-t) := (abs_neg t).trans_lt h

theorem wmap_neg : WMap fun t : ℝ => -t := WLe.id.neg.wmap' fun _ => inside_neg

@[simp] theorem Node.neg_neg : N.neg.neg = N := by simp [neg, Side.neg]

theorem Node.neg_rev : N.neg.rev = N.rev.neg := by simp [neg, rev, negW_reverse]

@[simp] theorem Node.off_neg : N.neg.off (negW w) = N.off w := by simp [off]

@[simp] theorem Side.pt_neg : P.neg.pt t = -P.pt (-t) := by simp [pt, add_comm]

@[simp] theorem Side.nm_neg : P.neg.nm (-y) = -P.nm y := by simp only [nm, neg]; /-> ⊢ (-y - -P.c) / P.R = -((y - P.c) / P.R) -/ ring

@[simp] theorem tneg_tneg : tneg (tneg T) = T := by ext; /-> x✝¹ : ℕ × ℕ;  x✝ : ℝ  ⊢ tneg (tneg T) x✝¹ x✝ = T x✝¹ x✝ -/ simp [← mul_assoc, ← mul_pow]

theorem scw_neg (hw : Shape p w) : scw (negW w) (-y) (-x) = scw w y x := by
  simp only [scw, slpR, trnR, ← negW_reverse, hw.slp_neg, hw.trn_neg, hw.reverse.slp_neg, hw.reverse.trn_neg]

theorem sc_neg (hw : Shape p w) : sc (negW w) (-y) (-x) i j = sc w y x i j := by
  rw [sc, hw.trk_neg, subW_negW]; /-> ⊢ scw (negW (subW w i j)) ((-trk w y x) i) ((-trk w y x) j) = sc w y x i j -/ exact scw_neg (hw.subW _ _)

theorem cmom_neg (hw : Shape p w) (i y x) : cmom (negW w) i (-y) (-x) = cmom w i y x := by simp [cmom, past, ini, pvt, sc_neg hw, hw.trk_neg]

theorem Fam.neg {Y X T} (h : Fam P.neg P'.neg Y X T) : Fam P P' (-Y ·) (-X ·) T := ⟨by simpa using h.1.neg, by simpa using h.2.neg, h.3⟩

theorem Node.Gain.neg (h : N.Gain g) (hw : Shape p N.core) : N.neg.Gain g := fun hY hX => by
  --> ⊢ WLe (fun z => rho N.neg.core (Y✝ z) (X✝ z) * qq N.neg.core (Y✝ z) (X✝ z)) g
  exact (h (_root_.neg_neg N.l.c ▸ hY.neg) (_root_.neg_neg N.r.c ▸ hX.neg)).congr fun _ _ => by rw [← hw.rho_neg, ← hw.qq_neg]; /-> x✝¹ : ℝ × ℝ;  x✝ : Inside x✝¹  ⊢ rho N.neg.core (Y✝ x✝¹) (X✝ x✝¹) * qq N.neg.core (Y✝ x✝¹) (X✝ x✝¹) = rho (negW N.core) (- -Y✝ x✝¹) (- -X✝ x✝¹) * qq (negW N.core) (- -Y✝ x✝¹) (- -X✝ x✝¹) -/ simp

theorem Node.Half.neg (h : N.Half) : N.neg.Half :=
  let ⟨hw, ⟨a, b, c, d, e⟩, ⟨g, hg⟩, σ, t, h0, h1, h2, H⟩ := h
  ⟨hw.neg, ⟨a, b, c, d, e⟩, ⟨g, Gain.neg hg hw.1⟩, σ, t, h0, h1, h2, fun F => by simpa [← scw_neg hw.1] using H F.neg⟩

theorem Node.OK.neg (h : N.OK) : N.neg.OK := ⟨h.1.neg, N.neg_rev ▸ h.2.neg⟩

theorem Half.neg (h : Half N w M γ) : Half N.neg (negW w) M.neg γ := by
  have hw := h.core.1
  --> hw : Shape 1 w
  have e y x := (sc_neg (y := y) (x := x) (i := ·) (j := ·) hw |>.symm)
  --> e : ∀ (y x : ℝ) (x1 x2 : ℕ), sc w y x x1 x2 = sc (negW w) (-y) (-x) x1 x2
  refine ⟨h.ok.neg, h.core.neg, h.pre.map _, h.ball.imp fun ε H => ⟨H.1, fun δ k hY hX => ?_⟩,
    fun F => by simpa [tsl, lead, e] using h.bound F.neg⟩
  --> ε : ℝ
  --> H : ε > 0 ∧ ∀ {Y X : ℝ × ℝ → ℝ}, ∀ δ ≥ 0, WBall Y N.l.c N.l.R → WBall X M.r.c (M.r.R - δ) → WBall (fun z => trk w (Y z) (X z) (List.length N.core + 1)) N.r.c (N.r.R - ε * δ)
  --> Y✝ X✝ : ℝ × ℝ → ℝ;  δ : ℝ;  k : δ ≥ 0;  hY : WBall Y✝ N.neg.l.c N.neg.l.R
  --> hX : WBall X✝ M.neg.r.c (M.neg.r.R - δ)
  --> ⊢ WBall (fun z => trk (negW w) (Y✝ z) (X✝ z) (List.length N.neg.core + 1)) N.neg.r.c (N.neg.r.R - ε * δ)
  exact (H.2 δ k (neg_neg N.l.c ▸ hY.neg) (neg_neg M.r.c ▸ hX.neg)).neg.congr fun _ _ => by
    --> x✝¹ : ℝ × ℝ;  x✝ : Inside x✝¹
    --> ⊢ trk (negW w) (Y✝ x✝¹) (X✝ x✝¹) (List.length N.neg.core + 1) = -trk w (-Y✝ x✝¹) (-X✝ x✝¹) (List.length N.core + 1)
    rw [← Pi.neg_apply (trk _ _ _), ← hw.trk_neg]; /-> ⊢ … = trk (negW w) (- -Y✝ x✝¹) (- -X✝ x✝¹) (List.length N.core + 1) -/ simp

theorem coef_neg (f : ℝ → ℝ) (n : ℕ) : coef (fun t => f (-t)) n = (-1) ^ n * coef f n := by
  simp [coef, iteratedDeriv_comp_neg, mul_div_assoc]

theorem bil_neg (hw : Shape p w) : (ker N.neg (negW w) M.neg).bil (tneg T) (tneg F) = (ker N w M).bil T F := by
  have e {f g : ℝ → ℝ} {n} (h : ∀ t, f t = (-1) ^ n * g (-t)) : coef f n = coef g n := by
    simp [funext h, coef_const_mul, coef_neg g, ← mul_assoc, ← mul_pow]
  refine tsum_congr fun b => e fun s => .trans (tsum_congr fun a => .trans (e fun t => ?_) (coef_const_mul ..)) tsum_mul_left
  --> b : ℕ × ℕ;  s : ℝ;  a : ℕ × ℕ;  t : ℝ
  --> ⊢ (fun m t => (ker N.neg (negW w) M.neg).w m b.1 t s * tneg F b ((ker N.neg (negW w) M.neg).v t s)) a.1 t * tneg T a ((fun x => (ker N.neg (negW w) M.neg).u x s) t) = (-1) ^ a.2 * ((-1) ^ b.2 * ((fun m t => (ker N w M).w m b.1 t (-s) * F b ((ker N w M).v t (-s))) a.1 (-t) * T a ((fun x => (ker N w M).u x (-s)) (-t))))
  simp [ker, kern, Node.row, Node.col, hw.trk_neg, sc_neg hw]; ring

theorem TFin.neg (h : TFin T) : TFin (tneg T) :=
  let ⟨_, _, h, H⟩ := h; ⟨_, _, h, fun a => (((H a).comp wmap_neg).const_mul ((-1) ^ a.2)).mono (by simp)⟩

theorem pol_neg {P : Node → Ten → ℝ → Prop} (k : ∀ {N T a}, P N T a → P N.neg (tneg T) a) (H : Pol P N T a) : Pol P N.neg (tneg T) a :=
  ⟨H.1.neg, H.2, fun h hg f n K => by
    --> ⊢ |(ker N.neg w✝ N'✝).bil (tneg T) F✝| ≤ g✝ * (c✝ * a)
    rw [← N.neg_neg] at H
    --> H : Pol P N.neg.neg T a
    rw [← bil_neg h.core.1, tneg_tneg]
    --> ⊢ |(ker N.neg.neg (negW w✝) N'✝.neg).bil T (tneg F✝)| ≤ g✝ * (c✝ * a)
    exact H.le ⟨h.1.neg, by simpa only [← Node.neg_rev, negW_reverse] using h.2.neg⟩ (Node.Gain.neg hg h.core.1) f.neg n (Node.neg_rev ▸ k K)⟩

theorem Pol.neg (H : Small N T a) : Small N.neg (tneg T) a := pol_neg (pol_neg fun H p ⟨a, b, c⟩ => by
  --> ⊢ ∀ᶠ (n : ℕ) in Filter.atTop, ∃ b, (∀ m < n, ∀ i < n, ∀ (j : ℕ), |coef (tneg T✝ (m, i)) j| ≤ b m j) ∧ (∑ j ∈ range n, nrm p n fun x => b x j) ≤ a✝
  simpa [tneg, coef_const_mul, coef_neg] using H p ⟨a, b, c⟩) H

theorem line_neg (hw : Shape p w) (e : ∀ i y x, μ' (negW w) i (-y) (-x) = μ w i y x) : M.neg.line (negW w) μ' (-y) = tneg (M.line w μ y) := by
  ext; simp [Node.line, curve, Node.row, Node.wts, e, hw.trk_neg]; /-> x✝¹ : ℕ × ℕ  ⊢ M.l.k ^ x✝¹.1 * μ w (M.off w) y (M.r.pt (-x✝)) x✝¹.1 * (-M.l.nm (trk w y (M.r.pt (-x✝)) (M.off w))) ^ x✝¹.2 = (-1) ^ x✝¹.2 * (M.l.k ^ x✝¹.1 * μ w (M.off w) y (M.r.pt (-x✝)) x✝¹.1 * M.l.nm (trk w y (M.r.pt (-x✝)) (M.off w)) ^ x✝¹.2) -/ ring

theorem Edge.edge_neg (h : Edge M w a b c) (ht : Inside t) : M.neg.edge (negW w) c.neg t = -M.edge w c (-t) := by
  simpa [Node.edge] using h.fits.edge_neg h.shape ⟨_, h.on (inside_neg ht)⟩

theorem Edge.neg (h : Edge M w a b c) : Edge M.neg (negW w) (-b) (-a) c.neg := by
  have e {t} := h.edge_neg (t := t)
  --> e : ∀ {t : ℝ}, Inside t → M.neg.edge (negW w) c.neg t = -M.edge w c (-t)
  obtain ⟨⟨hw, l, ⟨θ, B, h1⟩, h2, y, ρ, θ', B', h3, h4⟩, h5, h6⟩ := h
  --> h5 : Cut.Fits w c;  h6 : ∀ {t : ℝ}, Inside t → c.On (trk w (M.edge w c t) (M.r.pt t));  hw : Shape 0 w
  --> l : List.length w % 2 = 0 ∧ M.off w % 2 = 1;  h2 : ∀ {t : ℝ}, Inside t → M.edge w c t ∈ Set.Icc a b
  --> θ : ℝ;  B : ℕ → ℝ;  h1 : ∀ y ∈ Set.Icc a b, M.Good w cmom θ B y;  y ρ θ' : ℝ;  B' : ℕ → ℝ
  --> h3 : WBall (M.edge w c) y ρ;  h4 : ∀ (Y : ℝ → ℝ), WBall Y y ρ → M.Along w θ' B' Y
  have K {θ B Y} (H : M.Along w θ B fun t => -Y (-t)) : M.neg.Along (negW w) θ B Y :=
    .congr ⟨H.1, H.2, (H.3.comp wmap_neg).neg, fun m => (H.4 m).comp wmap_neg⟩ fun t _ => by
      --> h1 : ∀ y ∈ Set.Icc a b, M.Good w cmom θ✝ B✝ y;  Y : ℝ → ℝ;  H : M.Along w θ B fun t => -Y (-t);  t : ℝ
      --> x✝ : Inside t
      --> ⊢ M.neg.row (negW w) (Y t) t = -M.row w ((fun t => -Y (-t)) (-t)) (-t) ∧ ∀ (m : ℕ), M.neg.wts (negW w) cmom (Y t) m t = M.wts w cmom ((fun t => -Y (-t)) (-t)) m (-t)
      obtain ⟨y, e⟩ := neg_surjective (Y t)
      --> h3 : WBall (M.edge w c) y✝ ρ;  h4 : ∀ (Y : ℝ → ℝ), WBall Y y✝ ρ → M.Along w θ' B' Y;  e : -y = Y t
      simp [← e, Node.row, Node.wts, cmom_neg hw, hw.trk_neg]
  exact ⟨⟨hw.neg, by simpa, ⟨θ, B, fun y k => K (h1 _ (Set.neg_mem_Icc_iff.2 k))⟩, fun ht => by simpa [e ht] using (h2 (inside_neg ht)).symm,
    -y, ρ, θ', B', (h3.comp wmap_neg).neg.congr @e, fun Y k => K (h4 _ (by simpa using (k.comp wmap_neg).neg))⟩, h5.neg,
    fun ht => by simpa [e ht, hw.trk_neg] using h6 (inside_neg ht)⟩

theorem push_neg (hw : Shape p w) (e : ∀ i j m, Z' i j m = (-1) ^ (i + j) * Z i j m) : N.neg.push (negW w) M.neg Z' = tneg (N.push w M Z) := by
  have k y x m : zf (N.neg.sur Z') (-y) (-x) m = zf (N.sur Z) y x m := sum_congr rfl fun j _ => sum_congr rfl fun i _ => by
    --> y x : ℝ;  m j : ℕ;  x✝¹ : j ∈ range ord;  i : ℕ;  x✝ : i ∈ range ord
    --> ⊢ (N.neg.sur Z').Z i j m * cheb (↑i) ((-y - (N.neg.sur Z').row.c) / (N.neg.sur Z').row.h) * ((-x - (N.neg.sur Z').col.c) / (N.neg.sur Z').col.R) ^ j = (N.sur Z).Z i j m * cheb (↑i) ((y - (N.sur Z).row.c) / (N.sur Z).row.h) * ((x - (N.sur Z).col.c) / (N.sur Z).col.R) ^ j
    change Z' i j m * cheb i (N.l.toPin.neg.c |> ((-y - ·) · / N.l.h)) * N.r.neg.nm (-x) ^ j = Z i j m * _ * N.r.nm x ^ j
    --> ⊢ Z' i j m * cheb (↑i) ((fun x => (fun x => -y - x) x / N.l.h) N.l.neg.c) * N.r.neg.nm (-x) ^ j = Z i j m * … * N.r.nm x ^ j
    simp only [Pin.neg, ← neg_sub', neg_div, cheb, Polynomial.Chebyshev.T_eval_neg, Int.cast_negOnePow_natCast, e, Side.nm_neg, neg_pow (Side.nm _ _), pow_add]
    --> ⊢ (-1) ^ i * (-1) ^ j * Z i j m * ((-1) ^ i * Polynomial.eval ((y - N.l.c) / N.l.h) (Polynomial.Chebyshev.T ℝ ↑i)) * ((-1) ^ j * N.r.nm x ^ j) = Z i j m * Polynomial.eval … (Polynomial.Chebyshev.T ℝ ↑i) * N.r.nm x ^ j
    obtain a | a := neg_one_pow_eq_or ℝ i <;> obtain b | b := neg_one_pow_eq_or ℝ j <;> simp [a, b]
  have l s : N.neg.l.at s = -N.l.at (1 - s) := by simp [Side.at, mul_sub, add_comm]
  ext a t
  --> a : ℕ × ℕ;  t : ℝ  ⊢ N.neg.push (negW w) M.neg Z' a t = tneg (N.push w M Z) a t
  simp only [Node.push, mean, l, line_neg (μ := smom (N.sur Z)) (μ' := smom (N.neg.sur Z')) hw (by unfold smom; simp [k, sc_neg hw, hw.trk_neg]),
    tneg_apply, unit, ← intervalIntegral.integral_of_le zero_le_one]
  --> ⊢ ∫ (s : ℝ) in 0..1, (-1) ^ a.2 * M.line w (smom (N.sur Z)) (N.l.at (1 - s)) a (-t) = (-1) ^ a.2 * ∫ (s : ℝ) in 0..1, M.line w (smom (N.sur Z)) (N.l.at s) a (-t)
  simp [intervalIntegral.integral_comp_sub_left fun s => M.line w (smom (N.sur Z)) (N.l.at s) a (-t)]

@[simp] theorem ineg_ineg : ineg (ineg j) = j := by unfold ineg; /-> ⊢ (if (if j / 2 % 2 = 0 then j + 2 else j - 2) / 2 % 2 = 0 then (if j / 2 % 2 = 0 then j + 2 else j - 2) + 2 else (if j / 2 % 2 = 0 then j + 2 else j - 2) - 2) = j -/ split_ifs <;> omega

theorem irev_ineg : irev (ineg j) = ineg (irev j) := by unfold ineg irev; /-> ⊢ (if (if j / 2 % 2 = 0 then j + 2 else j - 2) % 2 = 0 then (if j / 2 % 2 = 0 then j + 2 else j - 2) + 1 else (if j / 2 % 2 = 0 then j + 2 else j - 2) - 1) = if (if j % 2 = 0 then j + 1 else j - 1) / 2 % 2 = 0 then (if j % 2 = 0 then j + 1 else j - 1) + 2 else (if j % 2 = 0 then j + 1 else j - 1) - 2 -/ split_ifs <;> omega

theorem ineg_lt {S : Sys} (h : S.OK) (hj : j < S.N) : ineg j < S.N := by have := h.1; unfold ineg; /-> this : S.N % 4 = 0  ⊢ (if j / 2 % 2 = 0 then j + 2 else j - 2) < S.N -/ split <;> omega

namespace Net
variable (S : Net)

def part (j ν : ℕ) : Ten :=
  if S.closed (irev j) then S.start j ν else ∑ μ ∈ (S.nodes (irev j)).toFinset, (S.nd μ).push (S.core (irev j)) (S.nd ν) (S.Z μ)

structure Symm : Prop extends S.Mid where
  nd_neg : ∀ ν < S.M, S.nd (S.nneg ν) = (S.nd ν).neg
  z_neg : ∀ ν < S.M, ∀ i j m, S.Z (S.nneg ν) i j m = (-1) ^ (i + j) * S.Z ν i j m

variable {S}

theorem res_eq (h : S.OK) (hν : ν < S.M) : S.res ν = ∑ j ∈ (S.items (S.nrev ν)).toFinset, S.coef j • S.part j ν - S.z ν := by
  simp only [res, Pi.sub_apply, Pi.add_apply, src, cz, ends, steps, sum_filter, sum_sigma, ← sum_add_distrib, part]
  --> ⊢ ∑ x ∈ (S.items (S.nrev ν)).toFinset, ((if S.closed (irev x) = true then S.coef x • S.start x ν else 0) + ∑ x_1 ∈ (S.nodes (irev x)).toFinset, S.coef x • (S.nd x_1).push (S.core (irev x)) (S.nd ν) (S.Z x_1)) - S.z ν = (∑ j ∈ (S.items (S.nrev ν)).toFinset, S.coef j • if S.closed (irev j) = true then S.start j ν else ∑ μ ∈ (S.nodes (irev j)).toFinset, (S.nd μ).push (S.core (irev j)) (S.nd ν) (S.Z μ)) - S.z ν
  congr! 2 with j hj
  --> j : ℕ;  hj : j ∈ (S.items (S.nrev ν)).toFinset
  --> ⊢ (if S.closed (irev j) = true then S.coef j • S.start j ν else 0) + ∑ x ∈ (S.nodes (irev j)).toFinset, S.coef j • (S.nd x).push (S.core (irev j)) (S.nd ν) (S.Z x) = …
  split
  --> h✝ : S.closed (irev j) = true  ⊢ S.coef j • S.start j ν + … = S.coef j • S.start j ν
  · simp [(h.item _ (irev_lt h (core_eq h hν (List.mem_toFinset.1 hj)).1)).of_closed ‹_›]
  --> h✝ : ¬S.closed (irev j) = true  ⊢ 0 + … = S.coef j • …
  · rw [smul_sum, zero_add]

theorem Symm.part (h : S.Symm) (hν : ν < S.M) (hj : j ∈ S.items (S.nrev ν)) : Agree (S.part (ineg j) (S.nneg ν)) (tneg (S.part j ν)) := by
  have l := irev_lt h.ok (core_eq h.ok hν hj).1
  --> l : irev j < S.N
  have k := h.ok.item _ l
  --> k : S.ItemOK (irev j)
  intro a t ht
  --> a : ℕ × ℕ;  t : ℝ;  ht : Inside t  ⊢ S.part (ineg j) (S.nneg ν) a t = tneg (S.part j ν) a t
  simp only [Net.part, start, irev_ineg, k.closed_neg, k.core_neg, h.nd_neg ν hν]
  split
  --> h✝ : S.closed (irev j) = true
  --> ⊢ (S.nd ν).neg.strip (negW (S.core (irev j))) (S.lo (ineg (irev j))) (S.hi (ineg (irev j))) a t = tneg ((S.nd ν).strip (S.core (irev j)) (S.lo (irev j)) (S.hi (irev j))) a t
  · obtain ⟨_, _, H⟩ := h.edges hν (mem_ends.2 ⟨hj, ‹_›⟩)
    --> H : ∀ c ∈ [S.lo (irev j), S.hi (irev j)], Edge (S.nd ν) (S.core (irev j)) w✝¹ w✝ c
    simp only [List.forall_mem_cons] at H
    --> H : Edge (S.nd ν) (S.core (irev j)) w✝¹ w✝ (S.lo (irev j)) ∧ Edge (S.nd ν) (S.core (irev j)) w✝¹ w✝ (S.hi (irev j)) ∧ ∀ x ∈ [], Edge (S.nd ν) (S.core (irev j)) w✝¹ w✝ x
    simp only [k.of_closed ‹_›, tneg_apply, Node.band, H.1.edge_neg ht, H.2.1.edge_neg ht]
    --> ⊢ ∫ (y : ℝ) in -(S.nd ν).edge (S.core (irev j)) (S.hi (irev j)) (-t)..-(S.nd ν).edge (S.core (irev j)) (S.lo (irev j)) (-t), (S.nd ν).neg.line (negW (S.core (irev j))) cmom y a t = (-1) ^ a.2 * ∫ (y : ℝ) in (S.nd ν).edge (S.core (irev j)) (S.lo (irev j)) (-t)..(S.nd ν).edge (S.core (irev j)) (S.hi (irev j)) (-t), (S.nd ν).line (S.core (irev j)) cmom y a (-t)
    rw [← intervalIntegral.integral_comp_neg]
    --> ⊢ ∫ (x : ℝ) in …..…, (S.nd ν).neg.line (negW (S.core (irev j))) cmom (-x) a t = (-1) ^ a.2 * ∫ (y : ℝ) in (S.nd ν).edge (S.core (irev j)) (S.lo (irev j)) (-t)..(S.nd ν).edge (S.core (irev j)) (S.hi (irev j)) (-t), …
    simp [line_neg k.shape (cmom_neg k.shape)]
  --> h✝ : ¬S.closed (irev j) = true
  --> ⊢ (∑ x ∈ (S.nodes (ineg (irev j))).toFinset, (S.nd x).push (negW (S.core (irev j))) (S.nd ν).neg (S.Z x)) a t = tneg (∑ μ ∈ (S.nodes (irev j)).toFinset, (S.nd μ).push (S.core (irev j)) (S.nd ν) (S.Z μ)) a t
  rw [map_sum]
  --> ⊢ … = (∑ x ∈ (S.nodes (irev j)).toFinset, tneg ((S.nd x).push (S.core (irev j)) (S.nd ν) (S.Z x))) a t
  refine congrArg (α := Ten) (· a t) (.symm (sum_nbij' S.nneg S.nneg ?_ ?_ ?_ ?_ ?_)) <;> simp only [List.mem_toFinset] <;> intro μ m
  --> μ : ℕ;  m : μ ∈ S.nodes (irev j)  ⊢ S.nneg μ ∈ S.nodes (ineg (irev j))
  all_goals first | have m := k.of_mem μ m | have m := (h.ok.item _ (ineg_lt h.ok l)).of_mem μ m
  --> m : μ < S.M ∧ irev j ∈ S.items μ ∧ S.nneg μ ∈ S.nodes (ineg (irev j)) ∧ S.ncore μ <+: S.core (irev j) ∧ S.npin μ = S.pin (irev j)
  exacts [m.2.2.1, by simpa using m.2.2.1, (h.ok.node μ m.1).neg_neg, (h.ok.node μ m.1).neg_neg, by rw [h.nd_neg μ m.1, push_neg k.shape (h.z_neg μ m.1)]]

theorem mem_items_neg (h : S.OK) (hν : ν < S.M) (hj : j ∈ S.items ν) : ineg j ∈ S.items (S.nneg ν) :=
  have k := (h.node ν hν).of_mem j hj
  ((h.item _ (ineg_lt h k.1)).of_mem _ ((h.item j k.1).of_mem ν k.2).2.2.1).2.1

theorem Symm.res (h : S.Symm) (hν : ν < S.M) (H : Small (S.nd ν) (S.res ν) a) : Small (S.nd (S.nneg ν)) (S.res (S.nneg ν)) a := by
  have k := h.ok.node ν hν
  --> k : S.NodeOK ν
  have k' := h.ok.node _ k.rev_lt
  --> k' : S.NodeOK (S.nrev ν)
  rw [res_eq h.ok k.neg_lt, z, h.nd_neg ν hν, Node.ten, Node.neg_core, push_neg (h.node ν hν).core.1 (h.z_neg ν hν), k.rev_neg]
  --> ⊢ Small (S.nd ν).neg (∑ j ∈ (S.items (S.nneg (S.nrev ν))).toFinset, S.coef j • S.part j (S.nneg ν) - tneg ((S.nd ν).push (S.nd ν).core (S.nd ν) (S.Z ν))) a
  refine H.neg.cast fun a t ht => ?_
  --> H : Small (S.nd ν) (S.res ν) a✝;  a : ℕ × ℕ;  t : ℝ;  ht : Inside t  ⊢ … a t = tneg (S.res ν) a t
  rw [res_eq h.ok hν, map_sub, map_sum]
  --> ⊢ … = (∑ x ∈ (S.items (S.nrev ν)).toFinset, tneg (S.coef x • S.part x ν) - tneg (S.z ν)) a t
  simp only [Pi.sub_apply, Finset.sum_apply, map_smul, Pi.smul_apply]
  --> ⊢ ∑ x ∈ …, S.coef x • S.part x (S.nneg ν) a t - tneg … a t = ∑ x ∈ (S.items (S.nrev ν)).toFinset, S.coef x • tneg (S.part x ν) a t - tneg (S.z ν) a t
  refine congrArg (· - _) (.symm (sum_nbij' ineg ineg ?_ ?_ (by simp) (by simp) ?_)) <;> simp only [List.mem_toFinset] <;> intro j m
  --> j : ℕ;  m : j ∈ S.items (S.nrev ν)  ⊢ ineg j ∈ S.items (S.nneg (S.nrev ν))
  exacts [mem_items_neg h.ok k.rev_lt m, by simpa [k'.neg_neg] using mem_items_neg h.ok k'.neg_lt m,
    by rw [h.part hν m a t ht, (h.ok.item j (k'.of_mem j m).1).coef_neg]]

end Net
end L.Chain
end
end

section -- L.Chain.Rows
/-! # Tensors with finitely many Chebyshev rows, and their distance to surrogates and curves. -/

set_option autoImplicit false
set_option maxHeartbeats 200000

noncomputable section
namespace L.Chain
open Wiener Finset Filter

def wn (f : ℝ → ℝ) : ℝ := ∑' n, |coef f n|

def Side.mo (P : Side) (i : ℤ) (n : ℕ) : ℝ := (P.h / P.R) ^ n * cavg fun u => cheb i u * u ^ n

/-- The Chebyshev coefficients of `(P.h / P.R * u) ^ n`. -/
def Side.cc (P : Side) (i n : ℕ) : ℝ := 2 ^ min i 1 * P.mo i n

def Side.poly (P : Side) (n : ℕ) (c : ℕ → ℕ → ℕ → ℝ) : Ten := fun a t =>
  ∑ i ∈ range n, P.cc i a.2 * (P.k ^ a.1 * ∑ j ∈ range n, c a.1 i j * t ^ j)

def Near (N : Node) (T : Ten) (c : ℕ → ℕ → ℕ → ℝ) (a : ℝ) : Prop := ∀ᶠ n in atTop, Small N (T - N.l.poly n c) a

variable {P : Side} {N M : Node} {f U : ℝ → ℝ} {R a b θ φ γ γ' : ℝ} {n I J K : ℕ} {c c' Z : ℕ → ℕ → ℕ → ℝ} {T T' : Ten} {ω : ℕ → ℝ} {w : Word}

theorem sum_cut (h : I ≤ n) (e : ∀ i, ¬i < I → ω i = 0) : ∑ i ∈ range n, ω i = ∑ i ∈ range I, ω i :=
  (sum_subset (range_mono h) fun i _ k => e i (mt mem_range.2 k)).symm

theorem wn_nonneg (f) : 0 ≤ wn f := tsum_nonneg fun _ => abs_nonneg _

theorem wle_wn (h : WLe f R) : WLe f (wn f) := h.of_coef_le fun _ => h.summable_coef.sum_le_tsum _ fun _ _ => abs_nonneg _

theorem wn_le (h : WLe f R) : wn f ≤ R := h.tsum_coef_le

theorem wle_poly (c : ℕ → ℝ) (s) : WLe (fun t => ∑ j ∈ s, c j * t ^ j) (∑ j ∈ s, |c j|) := .sum fun _ _ => ((WMap.id.pow _).const_mul _).mono (mul_one _).le

theorem wle_cheb (h : WLe U R) (i) : WLe (fun t => cheb i (U t)) (wn fun t => cheb i (U t)) :=
  wle_wn ((WLe.sum fun n _ => (h.pow n).const_mul _).congr fun _ _ => Polynomial.eval_eq_sum_range _)

namespace Side

theorem mo_zero (i) : P.mo i 0 = if i = 0 then 1 else 0 := by simpa [mo] using cavg_cheb i

theorem mo_succ (i n) : P.mo i (n + 1) = P.h / P.R * ((P.mo (i + 1) n + P.mo (i - 1) n) / 2) := by
  have := isMeas_cavg.cheb_mul n 1 i
  --> this : (cavg fun u => cheb 1 u * cheb i u * u ^ n) = ((cavg fun u => cheb (i + 1) u * u ^ n) + cavg fun u => cheb (i - 1) u * u ^ n) / 2
  simp only [cheb_one, mul_rotate _ (cheb i _), mul_assoc (cheb i _), ← pow_succ] at this
  --> this : (cavg fun u => cheb i u * u ^ (n + 1)) = …
  simp only [mo, this]; /-> ⊢ (P.h / P.R) ^ (n + 1) * (((cavg fun u => cheb (i + 1) u * u ^ n) + cavg fun u => cheb (i - 1) u * u ^ n) / 2) = P.h / P.R * ((((P.h / P.R) ^ n * cavg fun u => cheb (i + 1) u * u ^ n) + (P.h / P.R) ^ n * cavg fun u => cheb (i - 1) u * u ^ n) / 2) -/ ring

theorem darboux (I n : ℕ) (u : ℝ) : ∑ i ∈ range (I + 1), P.cc i (n + 1) * cheb i u =
    P.h / P.R * (u * ∑ i ∈ range (I + 1), P.cc i n * cheb i u - P.mo I n * cheb (I + 1 : ℕ) u + P.mo (I + 1 : ℕ) n * cheb I u) := by
  induction I with
  --> ⊢ ∑ i ∈ range (0 + 1), P.cc i (n + 1) * cheb (↑i) u = P.h / P.R * (u * ∑ i ∈ range (0 + 1), P.cc i n * cheb (↑i) u - P.mo (↑0) n * cheb (↑(0 + 1)) u + P.mo (↑(0 + 1)) n * cheb (↑0) u)
  | zero => simp [cc, mo_succ, show P.mo (-1) n = P.mo 1 n by rw [mo, mo, cheb_neg], mul_comm]
  | succ I ih =>
    --> ih : ∑ i ∈ range (I + 1), P.cc i (n + 1) * cheb (↑i) u = P.h / P.R * (u * ∑ i ∈ range (I + 1), P.cc i n * cheb (↑i) u - P.mo (↑I) n * cheb (↑(I + 1)) u + P.mo (↑(I + 1)) n * cheb (↑I) u)
    --> ⊢ ∑ i ∈ range (I + 1 + 1), P.cc i (n + 1) * cheb (↑i) u = P.h / P.R * (u * ∑ i ∈ range (I + 1 + 1), P.cc i n * cheb (↑i) u - P.mo (↑(I + 1)) n * cheb (↑(I + 1 + 1)) u + P.mo (↑(I + 1 + 1)) n * cheb (↑(I + 1)) u)
    have := cheb_mul 1 (I + 1) u
    --> this : cheb 1 u * cheb (↑I + 1) u = (cheb (↑I + 1 + 1) u + cheb (↑I + 1 - 1) u) / 2
    simp only [sum_range_succ _ (I + 1), ih]
    --> ⊢ P.h / P.R * (u * ∑ i ∈ range (I + 1), P.cc i n * cheb (↑i) u - P.mo (↑I) n * cheb (↑(I + 1)) u + P.mo (↑(I + 1)) n * cheb (↑I) u) + P.cc (I + 1) (n + 1) * cheb (↑(I + 1)) u = P.h / P.R * (u * (∑ i ∈ range (I + 1), P.cc i n * cheb (↑i) u + P.cc (I + 1) n * cheb (↑(I + 1)) u) - … + …)
    simp only [cc, mo_succ, Nat.cast_succ, add_sub_cancel_right, cheb_one, min_eq_right (Nat.le_add_left 1 I)] at this ⊢
    --> this : u * cheb (↑I + 1) u = (cheb (↑I + 1 + 1) u + cheb (↑I) u) / 2  ⊢ (long)
    linear_combination -2 * (P.h / P.R) * P.mo (I + 1) n * this

namespace OK
variable (h : P.OK)
include h

protected theorem cos (t : ℝ) : |P.c + P.h * t.cos - P.c| ≤ P.h := by simpa only [Side.at, mul_div_cancel₀ _ Real.pi_ne_zero] using h.at (t / Real.pi)

theorem one_lt : 1 < P.R / P.h := (one_lt_div h.h).2 h.lt

theorem mo_mem (n i) : 0 ≤ P.mo i n ∧ P.mo i n ≤ (P.h / P.R) ^ n ∧ (n < i → P.mo i n = 0) := by
  induction n generalizing i with
  --> ⊢ 0 ≤ P.mo i 0 ∧ P.mo i 0 ≤ (P.h / P.R) ^ 0 ∧ (↑0 < i → P.mo i 0 = 0)
  | zero => rw [mo_zero]; /-> ⊢ (0 ≤ if i = 0 then 1 else 0) ∧ (if i = 0 then 1 else 0) ≤ (P.h / P.R) ^ 0 ∧ (↑0 < i → (if i = 0 then 1 else 0) = 0) -/ split <;> simp [*]
  | succ n ih =>
    --> ih : ∀ (i : ℤ), 0 ≤ P.mo i n ∧ P.mo i n ≤ (P.h / P.R) ^ n ∧ (↑n < i → P.mo i n = 0)
    --> ⊢ 0 ≤ P.mo i (n + 1) ∧ P.mo i (n + 1) ≤ (P.h / P.R) ^ (n + 1) ∧ (↑(n + 1) < i → P.mo i (n + 1) = 0)
    obtain ⟨_, a, b⟩ := ih (i + 1)
    --> left✝ : 0 ≤ P.mo (i + 1) n;  a : P.mo (i + 1) n ≤ (P.h / P.R) ^ n
    --> b : ↑n < i + 1 → P.mo (i + 1) n = 0
    obtain ⟨_, c, d⟩ := ih (i - 1)
    --> left✝ : 0 ≤ P.mo (i - 1) n;  c : P.mo (i - 1) n ≤ (P.h / P.R) ^ n
    --> d : ↑n < i - 1 → P.mo (i - 1) n = 0
    have := h.h; have := h.R
    --> this✝ : 0 < P.h;  this : 0 < P.R
    rw [mo_succ]
    --> ⊢ 0 ≤ P.h / P.R * ((P.mo (i + 1) n + P.mo (i - 1) n) / 2) ∧ P.h / P.R * ((P.mo (i + 1) n + P.mo (i - 1) n) / 2) ≤ (P.h / P.R) ^ (n + 1) ∧ (↑(n + 1) < i → P.h / P.R * ((P.mo (i + 1) n + P.mo (i - 1) n) / 2) = 0)
    exact ⟨by positivity, by grw [a, c, add_self_div_two, pow_succ'], fun _ => by simp [b (by omega), d (by omega)]⟩

theorem cc_nonneg (i n) : 0 ≤ P.cc i n := mul_nonneg (by positivity) (h.mo_mem _ _).1

theorem scale {Λ : (ℝ → ℝ) → ℝ} (H : ∀ {f B}, WLe (fun t => f (P.R / P.h * t)) B → |Λ f| ≤ a * B) : |(P.h / P.R) ^ n * Λ (· ^ n)| ≤ a := by
  have := h.h; have := h.R
  --> this✝ : 0 < P.h;  this : 0 < P.R
  grw [abs_mul, H (f := (· ^ n)) (((WLe.const' (by positivity)).mul .id).pow n), abs_of_pos (by positivity), mul_left_comm, ← mul_pow]
  --> ⊢ a * (P.h / P.R * (P.R / P.h * 1)) ^ n ≤ a
  field_simp; /-> ⊢ a * 1 ^ n ≤ a -/ simp

theorem cc_le (i n : ℕ) : |P.cc i n| ≤ 1 / cheb i (P.R / P.h) := by
  grw [cc, abs_mul, mo, h.scale (·.cavg_le h.one_lt i)]
  --> ⊢ |2 ^ min i 1| * ((if i = 0 then 1 else 1 / 2) / cheb (↑i) (P.R / P.h)) ≤ 1 / cheb (↑i) (P.R / P.h)
  cases i <;> simp [← mul_div_assoc]

theorem mo_le (i n : ℕ) : |P.mo i n| ≤ 1 / cheb i (P.R / P.h) := by
  grw [← h.cc_le i n, cc, abs_mul, ← le_abs_self (2 ^ _), ← one_le_pow₀ one_le_two, one_mul]

theorem sum_cc_le (I n) : ∑ i ∈ range I, P.cc i n * cheb i (P.R / P.h) ≤ 1 := by
  refine (sum_le_sum_of_subset_of_nonneg (range_mono (show I ≤ max n I + 1 by omega))
    fun _ _ _ => mul_nonneg (h.cc_nonneg _ _) (cheb_pos _ h.one_lt.le).le).trans_eq ?_
  --> ⊢ ∑ i ∈ range (max n I + 1), P.cc i n * cheb (↑i) (P.R / P.h) = 1
  have k := le_max_left n I
  --> k : n ≤ max n I
  generalize max n I = I at k
  --> k : n ≤ I  ⊢ ∑ i ∈ range (I + 1), P.cc i n * cheb (↑i) (P.R / P.h) = 1
  induction n with
  --> k : 0 ≤ I  ⊢ ∑ i ∈ range (I + 1), P.cc i 0 * cheb (↑i) (P.R / P.h) = 1
  | zero => simp [cc, mo_zero]
  | succ n ih =>
    --> ih : n ≤ I → ∑ i ∈ range (I + 1), P.cc i n * cheb (↑i) (P.R / P.h) = 1;  k : n + 1 ≤ I
    --> ⊢ ∑ i ∈ range (I + 1), P.cc i (n + 1) * cheb (↑i) (P.R / P.h) = 1
    rw [darboux, ih (by omega), (h.mo_mem _ _).2.2 (by omega), (h.mo_mem _ _).2.2 (by omega)]; /-> ⊢ P.h / P.R * (P.R / P.h * 1 - 0 * cheb (↑(I + 1)) (P.R / P.h) + 0 * cheb (↑I) (P.R / P.h)) = 1 -/ field [h.h.ne', h.R.ne']

theorem fin_poly (H : ∀ m i j, ¬m < K → c m i j = 0) : TFin (P.poly n c) := by
  refine ⟨_, _, (summable_sum fun i _ => ?_).hasSum, fun a => .sum fun i _ => ((wle_poly _ _).const_mul _).const_mul _⟩
  --> i : ℕ;  x✝ : i ∈ range n
  --> ⊢ Summable fun a => |P.cc i a.2| * (|P.k ^ a.1| * ∑ j ∈ range n, |c a.1 i j|)
  simp only [mul_comm |P.cc _ _|]
  --> ⊢ Summable fun a => (|P.k ^ a.1| * ∑ j ∈ range n, |c a.1 i j|) * |P.cc i a.2|
  exact .mul_of_nonneg (f := fun m => |P.k ^ m| * ∑ j ∈ range n, |c m i j|) (g := (|P.cc i ·|))
    (summable_of_ne_finset_zero (s := range K) (by simp +contextual [H])) ((((summable_geometric_of_lt_one (div_pos h.h h.R).le
      ((div_lt_one h.R).2 h.lt)).of_nonneg_of_le (h.mo_mem · _ |>.1) (h.mo_mem · _ |>.2.1)).mul_left _).abs) (fun _ => by dsimp; positivity) fun _ => abs_nonneg _

theorem seq_tail (hU : WLe U R) (hθ : R * (P.h / P.R) < 1) (hf : WLe f a) :
    Seq n (fun n t => f t * ((P.h / P.R * U t) ^ n - ∑ i ∈ range (I + 1), P.cc i n * cheb i (U t)))
      (a * ((1 / cheb I (P.R / P.h) * wn (cheb (I + 1 : ℕ) <| U ·) + 1 / cheb (I + 1 : ℕ) (P.R / P.h) * wn (cheb I <| U ·)) *
        (P.h / P.R) * (1 - R * (P.h / P.R))⁻¹)) := by
  have h0 := WLe.const' (X := ℝ) (div_pos h.h h.R).le
  --> h0 : WLe (fun x => P.h / P.R) (P.h / P.R)
  have h1 := sub_pos.2 hθ
  --> h1 : 0 < 1 - R * (P.h / P.R)
  induction n generalizing f a with
  | zero =>
    --> ⊢ Seq 0 (fun n t => f t * ((P.h / P.R * U t) ^ n - ∑ i ∈ range (I + 1), P.cc i n * cheb (↑i) (U t))) (a * (((1 / cheb (↑I) (P.R / P.h) * wn fun x => cheb (↑(I + 1)) (U x)) + 1 / cheb (↑(I + 1)) (P.R / P.h) * wn fun x => cheb (↑I) (U x)) * (P.h / P.R) * (1 - R * (P.h / P.R))⁻¹))
    have k i f := mul_nonneg ((abs_nonneg _).trans (h.mo_le i 0)) (wn_nonneg f)
    --> k : ∀ (i : ℕ) (f : ℝ → ℝ), 0 ≤ 1 / cheb (↑i) (P.R / P.h) * wn f
    exact (Seq.of_wle fun _ => .zero).cast nofun (mul_nonneg hf.nonneg (mul_nonneg (mul_nonneg (add_nonneg (k _ _) (k _ _)) h0.nonneg) (inv_pos.2 h1).le))
  | succ n ih =>
    --> ih : ∀ {f : ℝ → ℝ} {a : ℝ}, WLe f a → Seq n (fun n t => f t * ((P.h / P.R * U t) ^ n - ∑ i ∈ range (I + 1), P.cc i n * cheb (↑i) (U t))) (a * (((1 / cheb (↑I) (P.R / P.h) * wn fun x => cheb (↑(I + 1)) (U x)) + 1 / cheb (↑(I + 1)) (P.R / P.h) * wn fun x => cheb (↑I) (U x)) * (P.h / P.R) * (1 - R * (P.h / P.R))⁻¹))
    --> ⊢ Seq (n + 1) … …
    refine .succ (((ih (hf.mul (hU.mul h0))).add ((Seq.atom ((hf.mul h0).mul (wle_cheb hU (I + 1 : ℕ))) (h.mo_le I)).add
      (.atom ((hf.mul h0).mul (wle_cheb hU I)).neg (h.mo_le (I + 1))))).cast (fun _ _ _ _ => by rw [darboux]; ring) (le_of_eq ?_)) (by simp [cc, mo_zero])
    --> ⊢ a * (R * (P.h / P.R)) * … + (1 / cheb (↑I) (P.R / P.h) * (a * (P.h / P.R) * wn fun t => cheb (↑(I + 1)) (U t)) + 1 / cheb (↑(I + 1)) (P.R / P.h) * (a * (P.h / P.R) * wn fun t => cheb (↑I) (U t))) = a * (((1 / cheb (↑I) (P.R / P.h) * wn fun x => cheb (↑(I + 1)) (U x)) + 1 / cheb (↑(I + 1)) (P.R / P.h) * wn fun x => cheb (↑I) (U x)) * (P.h / P.R) * (1 - R * (P.h / P.R))⁻¹)
    generalize P.h / P.R = x, 1 / cheb I (P.R / P.h) = y, 1 / cheb (I + 1 : ℕ) (P.R / P.h) = z at h1
    --> x y z : ℝ;  h1 : 0 < 1 - R * x
    --> ⊢ a * (R * x) * (((y * wn fun x => cheb (↑(I + 1)) (U x)) + z * wn fun x => cheb (↑I) (U x)) * x * (1 - R * x)⁻¹) + (y * (a * x * wn fun t => cheb (↑(I + 1)) (U t)) + z * (a * x * wn fun t => cheb (↑I) (U t))) = a * (((y * wn fun x => cheb (↑(I + 1)) (U x)) + z * wn fun x => cheb (↑I) (U x)) * x * (1 - R * x)⁻¹)
    field

end OK
end Side

namespace Near

theorem of (H : Small N T a) : Near N T 0 a := .of_forall fun _ => H.cast (by simp [Agree, Side.poly])

theorem add (H : Near N T c a) (H' : Near N T' c' b) : Near N (T + T') (c + c') (a + b) := H.mp <| H'.mono fun _ h' h =>
  (h.add h').cast fun _ _ _ => by simp only [Side.poly, Pi.add_apply, Pi.sub_apply, add_mul, mul_add, sum_add_distrib]; ring

theorem mono (H : Near N T c a) (k : a ≤ b) : Near N T c b := Eventually.mono H fun _ h => h.mono k

theorem sum {ι : Type} {T : ι → Ten} {c : ι → ℕ → ℕ → ℕ → ℝ} {a : ι → ℝ} {s : Finset ι} (H : ∀ i ∈ s, Near N (T i) (c i) (a i)) :
    Near N (∑ i ∈ s, T i) (∑ i ∈ s, c i) (∑ i ∈ s, a i) := by
  induction s using Finset.cons_induction with
  --> H : ∀ i ∈ ∅, Near N (T i) (c i) (a i)  ⊢ Near N (∑ i ∈ ∅, T i) (∑ i ∈ ∅, c i) (∑ i ∈ ∅, a i)
  | empty => exact of .zero
  --> i : ι;  h✝ : i ∉ s
  --> ih : (∀ i ∈ s, Near N (T i) (c i) (a i)) → Near N (∑ i ∈ s, T i) (∑ i ∈ s, c i) (∑ i ∈ s, a i)
  --> H : ∀ i_1 ∈ cons i s h✝, Near N (T i_1) (c i_1) (a i_1)
  --> ⊢ Near N (∑ i ∈ cons i s h✝, T i) (∑ i ∈ cons i s h✝, c i) (∑ i ∈ cons i s h✝, a i)
  | cons i s _ ih => simp only [sum_cons, forall_mem_cons] at H ⊢; /-> H : Near N (T i) (c i) (a i) ∧ ∀ x ∈ s, Near N (T x) (c x) (a x)  ⊢ Near N (T i + ∑ i ∈ s, T i) (c i + ∑ i ∈ s, c i) (a i + ∑ i ∈ s, a i) -/ exact H.1.add (ih H.2)

theorem small {b : ℕ → ℕ → ℝ} (H : Near N T c a) (h : N.l.OK) (hc : ∀ m i j, ¬(m < K ∧ i < I ∧ j < J) → c m i j = 0) (hφ : N.l.k * N.r.τ + 1 ≤ φ)
    (h0 : ∀ m j, 0 ≤ b m j) (hb : ∀ m < K, ∀ i < I, ∀ j < J, |c m i j| / cheb i (N.l.R / N.l.h) ≤ b m j) :
    Small N T (a + ∑ j ∈ range J, √(φ * ∑ m ∈ range K, min 1 (φ / (m + 1)) * (N.l.k ^ m * b m j) ^ 2)) := by
  obtain ⟨n, H⟩ := H.exists
  --> n : ℕ;  H : Small N (T - N.l.poly n c) a
  have hk := h.k
  --> hk : 0 < N.l.k
  refine (H.add (.of (T := N.l.poly n c) (fun p hp => (eventually_ge_atTop (K + J)).mono fun L hL => ?_)
    (h.fin_poly (K := K) fun _ _ _ _ => hc _ _ _ (by omega)) ?_)).cast (fun _ _ _ => by simp) le_rfl
  swap; /-> ⊢ 0 ≤ ∑ j ∈ range J, √(φ * ∑ m ∈ range K, min 1 (φ / (↑m + 1)) * (N.l.k ^ m * b m j) ^ 2) -/ positivity
  --> p : ℝ;  hp : N.Rate p;  L : ℕ;  hL : K + J ≤ L
  --> ⊢ ∃ b_1, (∀ m < L, ∀ i < L, ∀ (j : ℕ), |coef (N.l.poly n c (m, i)) j| ≤ b_1 m j) ∧ (∑ j ∈ range L, nrm p L fun x => b_1 x j) ≤ …
  refine ⟨fun m j => N.l.k ^ m * if m < K ∧ j < J then b m j else 0, fun m _ l _ j => ?_, ?_⟩
  --> m : ℕ;  x✝¹ : m < L;  l : ℕ;  x✝ : l < L;  j : ℕ
  --> ⊢ |coef (N.l.poly n c (m, l)) j| ≤ (fun m j => N.l.k ^ m * if m < K ∧ j < J then b m j else 0) m j
  · have := h0 m j
    --> this : 0 ≤ b m j
    unfold Side.poly; dsimp only
    --> ⊢ |coef (fun t => ∑ i ∈ range n, N.l.cc i l * (N.l.k ^ m * ∑ j ∈ range n, c m i j * t ^ j)) j| ≤ …
    grw [coef_sum fun i _ => ((wle_poly _ _).const_mul _).const_mul _, ← mul_le_of_le_one_left (b := _ * ite ..) (by positivity) (h.sum_cc_le n l), sum_mul]
    --> ⊢ |(fun n_1 => ∑ i ∈ range n, coef (fun x => N.l.cc i l * (N.l.k ^ m * ∑ j ∈ range n, c m i j * x ^ j)) n_1) j| ≤ ∑ i ∈ range n, N.l.cc i l * cheb (↑i) (N.l.R / N.l.h) * (N.l.k ^ m * if m < K ∧ j < J then b m j else 0)
    refine norm_sum_le_of_le (E := ℝ) _ fun i _ => ?_
    --> i : ℕ;  x✝ : i ∈ range n  ⊢ ‖coef … j‖ ≤ …
    have k := h.cc_nonneg i l; have k' := cheb_pos i h.one_lt.le
    --> k : 0 ≤ N.l.cc i l;  k' : 0 < cheb (↑i) (N.l.R / N.l.h)
    simp only [coef_const_mul (N.l.cc _ _), coef_const_mul (_ ^ m), coef_sum fun j _ => (WMap.id.pow j).const_mul (c m i j), coef_monom, sum_ite_eq]
    --> ⊢ ‖N.l.cc i l * (N.l.k ^ m * if j ∈ range n then c m i j else 0)‖ ≤ …
    rw [Real.norm_eq_abs, abs_mul, abs_mul, abs_of_nonneg k, abs_of_pos (pow_pos hk m), mul_assoc, mul_left_comm (cheb _ _)]
    --> ⊢ N.l.cc i l * (N.l.k ^ m * |if j ∈ range n then c m i j else 0|) ≤ N.l.cc i l * (N.l.k ^ m * (cheb (↑i) (N.l.R / N.l.h) * if m < K ∧ j < J then b m j else 0))
    gcongr
    --> ⊢ |if j ∈ range n then c m i j else 0| ≤ cheb (↑i) (N.l.R / N.l.h) * if m < K ∧ j < J then b m j else 0
    by_cases e : m < K ∧ i < I ∧ j < J
    --> e : m < K ∧ i < I ∧ j < J
    · grw [if_pos (And.intro e.1 e.2.2), ← hb m e.1 i e.2.1 j e.2.2, mul_div_cancel₀ _ k'.ne']; /-> ⊢ |if j ∈ range n then c m i j else 0| ≤ |c m i j| -/ split <;> simp
    --> e : ¬(m < K ∧ i < I ∧ j < J)
    · rw [hc m i j e, ite_self, abs_zero]; /-> ⊢ 0 ≤ cheb (↑i) (N.l.R / N.l.h) * if m < K ∧ j < J then b m j else 0 -/ positivity
  --> ⊢ (∑ j ∈ range L, nrm p L fun x => (fun m j => N.l.k ^ m * if m < K ∧ j < J then b m j else 0) x j) ≤ …
  grw [hp.nrm_le (hp.3.trans hφ), sum_cut (I := J) (by omega) fun j k => by simp [k]]
  --> ⊢ ∑ i ∈ range J, √(φ * ∑ m ∈ range L, min 1 (φ / (↑m + 1)) * … m i ^ 2) ≤ …
  refine sum_le_sum fun j hj => Real.sqrt_le_sqrt (congrArg _ ?_).le
  --> j : ℕ;  hj : j ∈ range J  ⊢ ∑ m ∈ range L, min 1 (φ / (↑m + 1)) * … m j ^ 2 = …
  rw [sum_cut (I := K) (by omega) fun j k => by simp [k]]
  --> ⊢ ∑ i ∈ range K, min 1 (φ / (↑i + 1)) * … i j ^ 2 = …
  exact sum_congr rfl fun m hm => by simp [mem_range.1 hm, mem_range.1 hj]

theorem of_rows (h : N.l.OK) (hT : TFin T) (H0 : Small N T' a) (hc : ∀ m i j, ¬m < K → c m i j = 0)
    (e : ∀ a t, T' a t = if a.1 < K then 0 else T a t) (H : ∀ m ∈ range K, ∀ᶠ n in atTop, ∀ L, Seq L ((T - N.l.poly n c) ⟨m, ·⟩) (ω m)) :
    Near N T c (a + ∑ m ∈ range K, ω m) := ((range K).eventually_all.2 H).mono fun n H => by
  --> ⊢ Small N (T - N.l.poly n c) (a + ∑ m ∈ range K, ω m)
  refine (H0.add (.of (.of_seq ((eventually_ge_atTop K).mono fun L hL => ⟨fun m => if m ∈ range K then ω m else 0, fun m => ?_, ?_⟩))
    ((hT.sub (h.fin_poly (n := n) hc)).sub H0.1) (sum_nonneg fun m k => (H m k 0).choose_spec.2.1 ∅))).cast fun _ _ _ => by simp
  --> L : ℕ;  hL : K ≤ L;  m : ℕ
  --> ⊢ Seq L (fun x => (T - N.l.poly n c - T') (m, x)) ((fun m => if m ∈ range K then ω m else 0) m)
  · beta_reduce; split <;> rename_i k
    --> k : m ∈ range K  ⊢ Seq L (fun x => (T - N.l.poly n c - T') (m, x)) (ω m)
    exacts [(H m k L).cast (by simp [e, mem_range.1 k]) le_rfl, (Seq.of_wle fun _ => .zero).cast (by simp [e, Side.poly, hc, mt mem_range.2 k]) (by simp)]
  --> L : ℕ;  hL : K ≤ L  ⊢ (∑ m ∈ range L, if m ∈ range K then ω m else 0) ≤ ∑ i ∈ range K, ω i
  rw [sum_ite_mem, inter_eq_right.2 (range_mono hL)]

theorem curve {x : ℕ → ℝ → ℝ} (h : N.l.OK) (hU : WLe U R) (hθ : R * (N.l.h / N.l.R) < 1) (hx : ∀ m, WLe (x m) (wn (x m)))
    (hS : ∀ n, ∑ m ∈ range n, N.l.k ^ m * wn (x (K + m)) ≤ a) (I : ℕ) (len : ℕ → ℕ → ℕ) (c : ℕ → ℕ → ℕ → ℝ) :
    letI g := (1 - R * (N.l.h / N.l.R))⁻¹
    letI ω (i : ℕ) := 1 / cheb i (N.l.R / N.l.h)
    Near N (curve (N.l.h / N.l.R * U ·) fun m t => N.l.k ^ m * x m t) (fun m i j => if m < K ∧ i < I + 1 ∧ j < len m i then c m i j else 0)
      (N.l.k ^ K * a * g + ∑ m ∈ range K, N.l.k ^ m * (wn (x m) * ((ω I * wn (cheb (I + 1 : ℕ) <| U ·) + ω (I + 1) * wn (cheb I <| U ·)) * (N.l.h / N.l.R) * g) +
        ∑ i ∈ range (I + 1), ω i * wn fun t => x m t * cheb i (U t) - ∑ j ∈ range (len m i), c m i j * t ^ j)) := by
  have hk m := WLe.const' (X := ℝ) (pow_pos h.k m).le
  --> hk : ∀ (m : ℕ), WLe (fun x => N.l.k ^ m) (N.l.k ^ m)
  have hV : WLe (N.l.h / N.l.R * U ·) (R * (N.l.h / N.l.R)) := (hU.mul (.const' (div_pos h.h h.R).le)).cast
  have h0 m := ((hk m).mul (hx (K + m))).nonneg
  --> h0 : ∀ (m : ℕ), 0 ≤ N.l.k ^ m * wn (x (K + m))
  have s := summable_of_sum_range_le h0 hS
  --> s : Summable fun n => N.l.k ^ n * wn (x (K + n))
  have s' : HasSum (fun m => if m < K then 0 else N.l.k ^ m * wn (x m)) _ := (hasSum_nat_add_iff K).1
    ((s.hasSum.mul_left (N.l.k ^ K)).congr_fun (by simp [add_comm, pow_add, mul_assoc]))
  --> s' : HasSum (fun m => if m < K then 0 else N.l.k ^ m * wn (x m)) (N.l.k ^ K * ∑' (b : ℕ), N.l.k ^ b * wn (x (K + b)) + ∑ i ∈ range K, if i < K then 0 else N.l.k ^ i * wn (x i))
  have C : IsCurve _ (fun m t => if m < K then 0 else N.l.k ^ m * x m t) _ _ :=
    ⟨hθ, s'.summable, hV, fun m => by split; /-> m : ℕ;  h✝ : m < K  ⊢ WLe (fun t => 0) 0 -/ exacts [.zero, (hk m).mul (hx m)]⟩
  --> C : IsCurve (fun x => N.l.h / N.l.R * U x) (fun m t => if m < K then 0 else N.l.k ^ m * x m t) (R * (N.l.h / N.l.R)) fun m => if m < K then 0 else N.l.k ^ m * wn (x m)
  refine of_rows h (IsCurve.fin ⟨hθ, s'.summable.congr_atTop ((eventually_ge_atTop K).mono fun _ k => if_neg k.not_gt), hV, fun m => (hk m).mul (hx m)⟩)
    ((TLe.small ⟨_, s'.mul (hasSum_geometric_of_lt_one hV.nonneg hθ) C.summable, C.wle⟩).mono ?_) (by simp +contextual [-not_lt]) (by simp [Chain.curve]) fun m hm => ?_
  --> ⊢ (N.l.k ^ K * ∑' (b : ℕ), N.l.k ^ b * wn (x (K + b)) + ∑ i ∈ range K, if i < K then 0 else N.l.k ^ i * wn (x i)) * (1 - R * (N.l.h / N.l.R))⁻¹ ≤ …
  · rw [sum_eq_zero fun _ k => if_pos (mem_range.1 k), add_zero]
    --> ⊢ (N.l.k ^ K * …) * (1 - R * (N.l.h / N.l.R))⁻¹ ≤ …
    have := sub_pos.2 hθ; have := h.k
    --> this✝ : 0 < 1 - R * (N.l.h / N.l.R);  this : 0 < N.l.k
    grw [s.tsum_le_of_sum_range_le hS]
  --> m : ℕ;  hm : m ∈ range K
  --> ⊢ ∀ᶠ (n : ℕ) in atTop, ∀ (L : ℕ), Seq L (fun x_1 => (… - N.l.poly n fun m i j => …) (m, x_1)) (N.l.k ^ m * …)
  filter_upwards [eventually_ge_atTop (I + 1), (range (I + 1)).eventually_all.2 fun i _ => eventually_ge_atTop (len m i)] with n k k' L
  --> n : ℕ;  k : I + 1 ≤ n;  k' : ∀ i ∈ range (I + 1), len m i ≤ n;  L : ℕ
  --> ⊢ Seq L … (N.l.k ^ m * (wn (x m) * (((1 / cheb (↑I) (N.l.R / N.l.h) * wn fun x => cheb (↑(I + 1)) (U x)) + 1 / cheb (↑(I + 1)) (N.l.R / N.l.h) * wn fun x => cheb (↑I) (U x)) * (N.l.h / N.l.R) * (1 - R * (N.l.h / N.l.R))⁻¹) + ∑ i ∈ range (I + 1), 1 / cheb (↑i) (N.l.R / N.l.h) * …))
  refine ((h.seq_tail (I := I) hU hθ ((hk m).mul (hx m))).add (.sum (s := range (I + 1)) fun i _ => .atom
    ((hk m).mul (wle_wn (((hx m).mul (wle_cheb hU i)).sub (wle_poly (c m i) (range (len m i)))))) (h.cc_le i))).cast (fun l _ t _ => ?_) (le_of_eq ?_)
  --> l : ℕ;  x✝¹ : l < L;  t : ℝ;  x✝ : Inside t
  --> ⊢ … (m, l) t = N.l.k ^ m * x m t * ((N.l.h / N.l.R * U t) ^ l - ∑ i ∈ range (I + 1), N.l.cc i l * cheb (↑i) (U t)) + ∑ k ∈ range (I + 1), N.l.cc k l * (N.l.k ^ m * (x m t * cheb (↑k) (U t) - ∑ j ∈ range (len m k), c m k j * t ^ j))
  · rw [Pi.sub_apply, Pi.sub_apply, Side.poly, sum_cut k (fun _ k => by simp [k]), mul_sub, sub_add, mul_sum, ← sum_sub_distrib]
    refine congrArg _ (sum_congr rfl fun i hi => ?_)
    --> i : ℕ;  hi : i ∈ range (I + 1)
    --> ⊢ N.l.cc i (m, l).2 * (N.l.k ^ (m, l).1 * ∑ j ∈ range n, (if (m, l).1 < K ∧ i < I + 1 ∧ j < len (m, l).1 i then c (m, l).1 i j else 0) * t ^ j) = N.l.k ^ m * x m t * (N.l.cc i l * cheb (↑i) (U t)) - N.l.cc i l * (N.l.k ^ m * (x m t * cheb (↑i) (U t) - ∑ j ∈ range (len m i), c m i j * t ^ j))
    rw [sum_cut (k' i hi) (by simp +contextual [-not_lt]), sum_congr rfl fun j hj => by rw [if_pos ⟨mem_range.1 hm, mem_range.1 hi, mem_range.1 hj⟩]]
    --> ⊢ N.l.cc i (m, l).2 * (N.l.k ^ (m, l).1 * ∑ j ∈ range (len m i), c (m, l).1 i j * t ^ j) = …
    ring
  --> ⊢ N.l.k ^ m * wn (x m) * … + ∑ k ∈ range (I + 1), 1 / cheb (↑k) (N.l.R / N.l.h) * (N.l.k ^ m * wn fun x_1 => x m x_1 * cheb (↑k) (U x_1) - ∑ j ∈ range (len m k), c m k j * x_1 ^ j) = N.l.k ^ m * (wn (x m) * (((1 / cheb (↑I) (N.l.R / N.l.h) * wn fun x => cheb (↑(I + 1)) (U x)) + 1 / cheb (↑(I + 1)) (N.l.R / N.l.h) * wn fun x => cheb (↑I) (U x)) * (N.l.h / N.l.R) * (1 - R * (N.l.h / N.l.R))⁻¹) + …)
  rw [mul_add (_ ^ m), mul_sum, mul_assoc]; /-> ⊢ N.l.k ^ m * (wn (x m) * …) + … = N.l.k ^ m * (wn (x m) * …) + ∑ i ∈ range (I + 1), N.l.k ^ m * (1 / cheb (↑i) (N.l.R / N.l.h) * …) -/ simp only [mul_left_comm (_ ^ m)]

end Near

def Side.lam (P : Side) (Z : ℕ → ℕ → ℕ → ℝ) (Λ : ℕ → (ℝ → ℝ) → ℝ) : Ten := fun a t => ∑ j ∈ range ord, ∑ i ∈ range ord,
  (P.h / P.R) ^ a.2 * Λ i (fun u => cheb i u * u ^ a.2) * ((if a.1 ∈ range ord then P.k ^ a.1 else 0) * (Z i j a.1 * t ^ j))

namespace Node.OK
variable (h : N.OK)
include h

theorem flat_lam : N.flat Z (N.l.c + N.l.h * a) = N.l.lam Z fun _ f => f a := by
  ext _ t
  --> x✝ : ℕ × ℕ;  t : ℝ  ⊢ N.flat Z (N.l.c + N.l.h * a) x✝ t = N.l.lam Z (fun x f => f a) x✝ t
  simp only [h.flat_eq, Side.lam, mem_range, zf, Side.nm, sur, Side.pt, add_sub_cancel_left, mul_div_cancel_left₀ _ h.l.h.ne', mul_div_cancel_left₀ _ h.r.R.ne']
  --> ⊢ (N.l.k ^ x✝.1 * if x✝.1 < ord then ∑ x ∈ range ord, ∑ x_1 ∈ range ord, Z x_1 x x✝.1 * cheb (↑x_1) a * t ^ x else 0) * (N.l.h * a / N.l.R) ^ x✝.2 = ∑ x ∈ range ord, ∑ x_1 ∈ range ord, (N.l.h / N.l.R) ^ x✝.2 * (cheb (↑x_1) a * a ^ x✝.2) * ((if x✝.1 < ord then N.l.k ^ x✝.1 else 0) * (Z x_1 x x✝.1 * t ^ x))
  split
  --> h✝ : x✝.1 < ord
  --> ⊢ (N.l.k ^ x✝.1 * …) * (N.l.h * a / N.l.R) ^ x✝.2 = ∑ x ∈ range ord, ∑ x_1 ∈ range ord, … * (N.l.k ^ x✝.1 * (Z x_1 x x✝.1 * t ^ x))
  · simp only [mul_sum, sum_mul]; congr! 2; /-> h✝ : x✝².1 < ord;  x✝¹ : ℕ;  a✝¹ : x✝¹ ∈ range ord;  x✝ : ℕ;  a✝ : x✝ ∈ range ord  ⊢ N.l.k ^ x✝².1 * (Z x✝ x✝¹ x✝².1 * cheb (↑x✝) a * t ^ x✝¹) * (N.l.h * a / N.l.R) ^ x✝².2 = (N.l.h / N.l.R) ^ x✝².2 * (cheb (↑x✝) a * a ^ x✝².2) * (N.l.k ^ x✝².1 * (Z x✝ x✝¹ x✝².1 * t ^ x✝¹)) -/ ring
  --> h✝ : ¬x✝.1 < ord
  --> ⊢ N.l.k ^ x✝.1 * 0 * (N.l.h * a / N.l.R) ^ x✝.2 = ∑ x ∈ range ord, ∑ x_1 ∈ range ord, … * (0 * (Z x_1 x x✝.1 * t ^ x))
  · simp

theorem ten_lam : N.ten Z = N.l.lam Z fun _ => cavg := by
  refine funext₂ fun a t => (N.l.avg_eq (N.flat Z · a t)).symm.trans ?_
  --> a : ℕ × ℕ;  t : ℝ  ⊢ (N.l.avg fun x => N.flat Z x a t) = N.l.lam Z (fun x => cavg) a t
  simp only [Pin.avg, h.flat_lam, Side.lam, cavg, ← sum_product']
  rw [intervalIntegral.integral_finsetSum fun _ _ => Continuous.intervalIntegrable (by fun_prop) _ _, sum_div]
  congr! 1
  --> a✝ : x✝ ∈ range ord ×ˢ range ord
  --> ⊢ (∫ (x : ℝ) in 0..Real.pi, (N.l.h / N.l.R) ^ a.2 * (cheb (↑x✝.2) (Real.cos x) * Real.cos x ^ a.2) * ((if a.1 ∈ range ord then N.l.k ^ a.1 else 0) * (Z x✝.2 x✝.1 a.1 * t ^ x✝.1))) / Real.pi = (N.l.h / N.l.R) ^ a.2 * ((∫ (t : ℝ) in 0..Real.pi, cheb (↑x✝.2) (Real.cos t) * Real.cos t ^ a.2) / Real.pi) * ((if a.1 ∈ range ord then N.l.k ^ a.1 else 0) * (Z x✝.2 x✝.1 a.1 * t ^ x✝.1))
  rw [intervalIntegral.integral_mul_const, intervalIntegral.integral_const_mul]; /-> ⊢ ((N.l.h / N.l.R) ^ a.2 * ∫ (x : ℝ) in 0..Real.pi, cheb (↑x✝.2) (Real.cos x) * Real.cos x ^ a.2) * … / Real.pi = … -/ ring

theorem near_ten (hZ : ∀ m i j, ¬(m < ord ∧ i < ord ∧ j < ord) → Z i j m = 0) : Near N (-N.ten Z) (fun m i j => -Z i j m / 2 ^ min i 1) 0 :=
  (eventually_ge_atTop ord).mono fun n k => Pol.zero.cast fun a t _ => sub_eq_zero.2 <| by
    --> ⊢ (-N.ten Z) a t = N.l.poly n (fun m i j => -Z i j m / 2 ^ min i 1) a t
    simp only [Side.poly, h.ten_lam, Pi.neg_apply, Side.lam, mul_sum, ← sum_neg_distrib, mem_range]
    --> ⊢ ∑ x ∈ range ord, ∑ x_1 ∈ range ord, -(((N.l.h / N.l.R) ^ a.2 * cavg fun u => cheb (↑x_1) u * u ^ a.2) * ((if a.1 < ord then N.l.k ^ a.1 else 0) * (Z x_1 x a.1 * t ^ x))) = ∑ x ∈ range n, ∑ i ∈ range n, N.l.cc x a.2 * (N.l.k ^ a.1 * (-Z x i a.1 / 2 ^ min x 1 * t ^ i))
    rw [sum_cut k fun i e => by simp [hZ _ i, e], sum_comm]
    --> ⊢ ∑ y ∈ range ord, ∑ x ∈ range ord, -(((N.l.h / N.l.R) ^ a.2 * cavg fun u => cheb (↑y) u * u ^ a.2) * (… * (Z y x a.1 * t ^ x))) = ∑ i ∈ range ord, ∑ i_1 ∈ range n, N.l.cc i a.2 * (N.l.k ^ a.1 * (-Z i i_1 a.1 / 2 ^ min i 1 * t ^ i_1))
    refine sum_congr rfl fun i _ => .trans (sum_congr rfl fun j _ => ?_) (sum_cut k fun j e => by simp [hZ _ i j, e]).symm
    --> i : ℕ;  x✝¹ : i ∈ range ord;  j : ℕ;  x✝ : j ∈ range ord
    --> ⊢ -(((N.l.h / N.l.R) ^ a.2 * cavg fun u => cheb (↑i) u * u ^ a.2) * (… * (Z i j a.1 * t ^ j))) = N.l.cc i a.2 * (N.l.k ^ a.1 * (-Z i j a.1 / 2 ^ min i 1 * t ^ j))
    split
    --> h✝ : a.1 < ord  ⊢ -(… * (N.l.k ^ a.1 * (Z i j a.1 * t ^ j))) = …
    · rw [Side.cc, Side.mo]; /-> ⊢ … = 2 ^ min i 1 * ((N.l.h / N.l.R) ^ a.2 * cavg fun u => cheb (↑i) u * u ^ a.2) * … -/ field
    --> h✝ : ¬a.1 < ord  ⊢ -(… * (0 * (Z i j a.1 * t ^ j))) = …
    · simp [hZ a.1 i j (by omega)]

theorem small_alias (hω : ∀ i, (if i < K then 1 / cheb (2 * K - i : ℕ) (N.l.R / N.l.h) else (if i = 0 then 1 else 1 / 2) / cheb i (N.l.R / N.l.h)) ≤ ω i) :
    Small N (N.ten Z + ∑ l ∈ range K, (-1 / K : ℝ) • N.flat (fun i => if i < K then Z i else 0) (N.l.c + N.l.h * cnode K l))
      (∑ m ∈ range ord, ∑ j ∈ range ord, ∑ i ∈ range ord, ω i * (N.l.k ^ m * |Z i j m|)) := by
  have hk := h.l.k
  --> hk : 0 < N.l.k
  let Λ i f := cavg f - if i < K then csum K f else 0
  have H i n : |(N.l.h / N.l.R) ^ n * Λ i fun u => cheb i u * u ^ n| ≤ ω i := by
    refine (h.l.scale (Λ := fun f => Λ i fun u => cheb i u * f u) fun hf => ?_).trans (hω i)
    --> f✝ : ℝ → ℝ;  B✝ : ℝ;  hf : WLe (fun t => f✝ (N.l.R / N.l.h * t)) B✝
    --> ⊢ |Λ i fun u => cheb (↑i) u * f✝ u| ≤ (if i < K then 1 / cheb (↑(2 * K - i)) (N.l.R / N.l.h) else (if i = 0 then 1 else 1 / 2) / cheb (↑i) (N.l.R / N.l.h)) * B✝
    unfold Λ; split
    --> h✝ : i < K  ⊢ |(cavg fun u => cheb (↑i) u * f✝ u) - csum K fun u => cheb (↑i) u * f✝ u| ≤ … * B✝
    exacts [(hf.csum_le h.l.one_lt i K).trans_eq (by ring), (sub_zero (cavg _)).symm ▸ hf.cavg_le h.l.one_lt i]
  have S n m := Seq.sum (n := n) (s := range ord) fun j _ => .sum (s := range ord) fun i _ =>
    .atom ((WLe.const' (c := if m ∈ range ord then N.l.k ^ m else 0) (by positivity)).mul ((WMap.id.pow j).const_mul (Z i j m))) (H i)
  --> S : ∀ (n m : ℕ), Seq n (fun i t => ∑ k ∈ range ord, ∑ k_1 ∈ range ord, ((N.l.h / N.l.R) ^ i * Λ k_1 fun u => cheb (↑k_1) u * u ^ i) * ((if m ∈ range ord then N.l.k ^ m else 0) * (Z k_1 k m * t ^ k))) (∑ k ∈ range ord, ∑ k_1 ∈ range ord, ω k_1 * ((if m ∈ range ord then N.l.k ^ m else 0) * (|Z k_1 k m| * 1)))
  obtain ⟨_, _, G⟩ := h.link.good fun i => if i < K then Z i else 0
  --> w✝¹ : ℝ
  --> G : ∀ (y : ℝ), |y - N.l.c| ≤ N.l.h → N.Good N.core (smom (N.sur fun i => if i < K then Z i else 0)) w✝¹ w✝ y
  refine .of (.of_seq ((eventually_ge_atTop ord).mono fun n k => ⟨_, fun m => (S n m).cast (fun l _ t _ => ?_) le_rfl, ?_⟩))
    ((h.link.tavg Z).fin.add (.sum fun l _ => (G _ (h.l.cos _)).fin.smul _)) (sum_nonneg fun _ _ => sum_nonneg fun _ _ => sum_nonneg fun i _ => ?_)
  --> n : ℕ;  k : ord ≤ n;  m l : ℕ;  x✝¹ : l < n;  t : ℝ;  x✝ : Inside t
  --> ⊢ … (m, l) t = ∑ k ∈ range ord, ∑ k_1 ∈ range ord, ((N.l.h / N.l.R) ^ l * Λ k_1 fun u => cheb (↑k_1) u * u ^ l) * ((if m ∈ range ord then N.l.k ^ m else 0) * (Z k_1 k m * t ^ k))
  · simp only [h.ten_lam, h.flat_lam, Pi.add_apply, Finset.sum_apply, Pi.smul_apply, Side.lam, smul_sum, sum_comm (s := range K), ← sum_add_distrib, Λ]
    congr! 2 with j _ i
    --> j : ℕ;  a✝¹ : j ∈ range ord;  i : ℕ;  a✝ : i ∈ range ord  ⊢ (long)
    by_cases e : i < K <;> simp only [e, if_true, if_false, csum, sub_eq_add_neg, mul_add, add_mul]
    --> e : i < K  ⊢ (long)
    · simp only [sum_div, ← sum_neg_distrib, mul_sum, sum_mul, smul_eq_mul]; congr! 2; /-> a✝ : x✝ ∈ range K  ⊢ -1 / ↑K * ((N.l.h / N.l.R) ^ l * (cheb (↑i) (cnode K x✝) * cnode K x✝ ^ l) * (… * (Z i j m * t ^ j))) = (N.l.h / N.l.R) ^ l * -(cheb (↑i) (cnode K x✝) * cnode K x✝ ^ l / ↑K) * ((if m ∈ range ord then N.l.k ^ m else 0) * (Z i j m * t ^ j)) -/ ring
    --> e : ¬i < K  ⊢ (long)
    · simp
  --> n : ℕ;  k : ord ≤ n
  --> ⊢ ∑ m ∈ range n, ∑ k ∈ range ord, ∑ k_1 ∈ range ord, ω k_1 * ((if m ∈ range ord then N.l.k ^ m else 0) * (|Z k_1 k m| * 1)) ≤ ∑ m ∈ range ord, …
  · exact ((sum_cut k fun m e => by simp [e]).trans (sum_congr rfl fun m e => by simp only [if_pos e, mul_one])).le
  --> x✝³ : x✝⁴ ∈ range ord;  x✝¹ : x✝² ∈ range ord;  i : ℕ;  x✝ : i ∈ range ord
  --> ⊢ 0 ≤ ω i * (N.l.k ^ x✝⁴ * |Z i x✝² x✝⁴|)
  · have := (abs_nonneg _).trans (H i 0); /-> this : 0 ≤ ω i -/ positivity

end Node.OK

theorem Link.small_alias {Z'} (h : Link N w M γ γ') (H : Small N (N.ten Z + ∑ l ∈ range K, b • N.flat Z' (N.l.c + N.l.h * cnode K l)) a) :
    Small M (N.push w M Z + ∑ l ∈ range K, b • M.line w (smom (N.sur Z')) (N.l.c + N.l.h * cnode K l)) (γ * a) := by
  obtain ⟨A, rfl⟩ := h.suf
  --> A : List Letter;  h : Link N (A ++ M.core) M γ γ'
  --> ⊢ Small M (N.push (A ++ M.core) M Z + ∑ l ∈ range K, b • M.line (A ++ M.core) (smom (N.sur Z')) (N.l.c + N.l.h * cnode K l)) (γ * a)
  exact H.push h ((h.pushes Z).add h (.sum h fun l _ => (h.pushes_line Z' (h.ok.l.cos _)).smul b))

end L.Chain
end
end

section -- L.Chain.Run
/-! # The recurrences that carry the moments of a left end along a track. -/

set_option autoImplicit false
set_option maxHeartbeats 200000

noncomputable section
namespace L.Chain
open Wiener Finset

/-- A track, with the slope `T` beyond its open right pin. -/
structure Run where
  p : ℕ
  w : Word
  (y x T : ℝ)

def xm (κ K W Q : ℝ) (F : ℕ → ℝ) : ℕ → ℕ → ℝ
  | 0, l => if l = 0 then 0 else W * Q ^ l * F (l - 1)
  | m + 1, l => xm κ K W Q F m l * (if l = 0 then κ else K) + xm κ K W Q F m (l + 1)

section
variable {κ K W Q : ℝ} {F : ℕ → ℝ} {m l n : ℕ}

theorem xm_zero (h : ∀ l ≥ n, F l = 0) (k : n < l) : xm κ K W Q F m l = 0 := by
  induction m generalizing l with
  --> ⊢ xm κ K W Q F 0 l = 0
  | zero => simp [xm, h (l - 1) (by omega)]
  --> ih : ∀ {l : ℕ}, n < l → xm κ K W Q F m l = 0  ⊢ xm κ K W Q F (m + 1) l = 0
  | succ m ih => simp [xm, ih k, ih k.step]

theorem xm_open : xm K K W Q F m l = ∑ i ∈ range (m + 1), m.choose i * (xm K K W Q F 0 (l + i) * K ^ (m - i)) := by
  induction m generalizing l with
  --> ⊢ xm K K W Q F 0 l = ∑ i ∈ range (0 + 1), ↑(Nat.choose 0 i) * (xm K K W Q F 0 (l + i) * K ^ (0 - i))
  | zero => simp
  | succ m ih =>
    --> ih : ∀ {l : ℕ}, xm K K W Q F m l = ∑ i ∈ range (m + 1), ↑(m.choose i) * (xm K K W Q F 0 (l + i) * K ^ (m - i))
    --> ⊢ xm K K W Q F (m + 1) l = ∑ i ∈ range (m + 1 + 1), ↑((m + 1).choose i) * (xm K K W Q F 0 (l + i) * K ^ (m + 1 - i))
    rw [sum_choose_succ_mul fun i j => xm K K W Q F 0 (l + i) * K ^ j, xm, ih, ih, ite_self, sum_mul]
    --> ⊢ ∑ i ∈ range (m + 1), ↑(m.choose i) * (xm K K W Q F 0 (l + i) * K ^ (m - i)) * K + ∑ i ∈ range (m + 1), ↑(m.choose i) * (xm K K W Q F 0 (l + 1 + i) * K ^ (m - i)) = ∑ i ∈ range (m + 1), ↑(m.choose i) * … + ∑ i ∈ range (m + 1), ↑(m.choose i) * (xm K K W Q F 0 (l + (i + 1)) * K ^ (m - i))
    congr! 2 with i k
    --> i : ℕ;  k : i ∈ range (m + 1)
    --> ⊢ ↑(m.choose i) * (xm K K W Q F 0 (l + i) * K ^ (m - i)) * K = ↑(m.choose i) * (xm K K W Q F 0 (l + i) * K ^ (m + 1 - i))
    · rw [Nat.succ_sub (mem_range_succ_iff.1 k), pow_succ]; /-> ⊢ … = ↑(m.choose i) * (xm K K W Q F 0 (l + i) * (K ^ (m - i) * K)) -/ ring
    --> a✝ : x✝ ∈ range (m + 1)
    --> ⊢ ↑(m.choose x✝) * (xm K K W Q F 0 (l + 1 + x✝) * K ^ (m - x✝)) = ↑(m.choose x✝) * (xm K K W Q F 0 (l + (x✝ + 1)) * K ^ (m - x✝))
    · rw [add_right_comm]; /-> ⊢ ↑(m.choose x✝) * (xm K K W Q F 0 (l + x✝ + 1) * K ^ (m - x✝)) = … -/ rfl

theorem xm_closed : xm (Q + K) K W Q (0 ^ ·) m 0 = W * ((Q + K) ^ m - K ^ m) ∧ xm (Q + K) K W Q (0 ^ ·) m 1 = W * Q * K ^ m := by
  induction m with
  --> ⊢ xm (Q + K) K W Q (fun x => 0 ^ x) 0 0 = W * ((Q + K) ^ 0 - K ^ 0) ∧ xm (Q + K) K W Q (fun x => 0 ^ x) 0 1 = W * Q * K ^ 0
  | zero => simp [xm]
  --> ih : xm (Q + K) K W Q (fun x => 0 ^ x) m 0 = W * ((Q + K) ^ m - K ^ m) ∧ xm (Q + K) K W Q (fun x => 0 ^ x) m 1 = W * Q * K ^ m
  --> ⊢ xm (Q + K) K W Q (fun x => 0 ^ x) (m + 1) 0 = W * ((Q + K) ^ (m + 1) - K ^ (m + 1)) ∧ xm (Q + K) K W Q (fun x => 0 ^ x) (m + 1) 1 = W * Q * K ^ (m + 1)
  | succ m ih => simp [xm, ih, xm_zero (F := (0 ^ ·)) (fun l _ => zero_pow (by omega)) Nat.one_lt_two]; /-> ⊢ W * ((Q + K) ^ m - K ^ m) * (Q + K) + W * Q * K ^ m = … ∧ W * Q * K ^ m * K = W * Q * K ^ (m + 1) -/ constructor <;> ring

end

namespace Run
variable (R : Run) (a : ℕ)

abbrev v := trk R.w R.y R.x

abbrev t := tsl R.w R.y R.x R.T

def s := bb (R.v (a + 1)) / pvt R.w R.v a 0 (R.t a)

def W := (if R.p = 0 then (past R.w R.y R.x (a + 2)).m else (sc R.w R.y R.x 0 (a + 2)).m) / (1 - own R.p R.w R.y R.x (a + 2) * R.t a)

def K := kap (if R.p = 0 then (past R.w R.y R.x (a + 2)).b else (sc R.w R.y R.x 0 (a + 2)).s) (R.t a)

def Q := if R.p = 0 then kap (past R.w R.y R.x (a + 2)).a (R.t a) - R.K a else (lead R.w R.y R.x R.T a).2

structure OK : Prop where
  shape : Shape R.p R.w
  len : R.p ≤ 1 ∧ 0 < R.w.length ∧ (R.w.length + R.p) % 2 = 0
  le : |R.T| ≤ 1

namespace OK
variable {R} (h : R.OK) (a : ℕ)
include h

theorem t_last (e : a + 1 = R.w.length) : R.t a = R.T := by
  have := h.len; /-> this : R.p ≤ 1 ∧ 0 < List.length R.w ∧ (List.length R.w + R.p) % 2 = 0 -/ simp [t, tsl, ← e, sc_single h.1 a, Sc.sl, Sc.q, kap]

theorem t_le (H : a < R.w.length ∧ (a + R.p) % 2 = 1) : |R.t a| ≤ 1 := have := h.len; (sc_ok h.1 _ _ _ _).rev.one h.le

theorem step (H : a + 2 < R.w.length ∧ (a + R.p) % 2 = 1) : R.t a = bb (R.v (a + 1)) / pvt R.w R.v (a + 2) 0 (R.t (a + 2)) ∧
    R.W (a + 2) = R.W a * R.t a ∧ R.Q (a + 2) = R.Q a * (R.t a * R.s (a + 2)) ∧ R.K (a + 2) = R.K a * (R.t a * R.s (a + 2)) + R.s (a + 2) := by
  have ⟨hw, _, hT⟩ := h
  --> hw : Shape R.p R.w;  len✝ : R.p ≤ 1 ∧ 0 < List.length R.w ∧ (List.length R.w + R.p) % 2 = 0
  --> hT : |R.T| ≤ 1
  have h1 := h.t_le a (by omega); have h2 := h.t_le (a + 2) (by omega)
  --> h1 : |R.t a| ≤ 1;  h2 : |R.t (a + 2)| ≤ 1
  have hF := sc_ok hw R.y R.x a (a + 2 + 2)
  --> hF : (sc R.w R.y R.x a (a + 2 + 2)).OK
  have e : R.t a = Sc.sl _ (R.t (a + 2)) := tsl_glue hw hT a (a + 2)
  --> e : R.t a = (sc R.w R.y R.x a (a + 2 + 2)).rev.sl (R.t (a + 2))
  have e' := sc_flight (y := R.y) (x := R.x) hw a
  --> e' : sc R.w R.y R.x a (a + 2 + 2) = flt (bb (trk R.w R.y R.x (a + 1)) / pvt R.w (trk R.w R.y R.x) (a + 2) 0 0) (bb (trk R.w R.y R.x (a + 3)) / pvt R.w (trk R.w R.y R.x) (a + 2) 0 0)
  have P : pvt R.w R.v (a + 2) 0 (R.t (a + 2)) = pvt R.w R.v (a + 2) 0 0 * (1 - R.t (a + 2) * (bb (R.v (a + 3)) / pvt R.w R.v (a + 2) 0 0)) := by
    have : _ ≤ pvt R.w R.v _ 0 0 := (hw.isTrack R.y R.x).pvt_ge' (hw.isFlight (a + 2)) (by simp) (by simp)
    --> this : 1 / 5 ≤ pvt R.w R.v (a + 2) 0 0
    rw [pvt_eq]; /-> ⊢ pvt R.w R.v (a + 2) 0 0 - bb (R.v (a + 2 + 1)) * R.t (a + 2) = … -/ field
  simp only [s, P, ← div_div]
  generalize bb (R.v (a + 1)) / _ = t, bb (R.v (a + 3)) / _ = s at e'
  --> t s : ℝ;  e' : sc R.w R.y R.x a (a + 2 + 2) = flt t s
  --> ⊢ R.t a = t / (1 - R.t (a + 2) * s) ∧ R.W (a + 2) = R.W a * R.t a ∧ R.Q (a + 2) = R.Q a * (R.t a * (s / (1 - R.t (a + 2) * s))) ∧ R.K (a + 2) = R.K a * (R.t a * (s / (1 - R.t (a + 2) * s))) + s / (1 - R.t (a + 2) * s)
  rw [e'] at hF e
  --> e : R.t a = (flt t s).rev.sl (R.t (a + 2));  hF : (flt t s).OK
  have n : 1 - _ * s ≠ 0 := den_ne h2 hF.s
  --> n : 1 - R.t (a + 2) * s ≠ 0
  replace e : R.t a = t / (1 - _ * s) := e.trans (flt_sl n)
  --> e : R.t a = t / (1 - R.t (a + 2) * s)
  have E {σ} (k : |σ| ≤ 1 / 2) : (flt t s).wt σ / (1 - (flt t s).sl σ * R.t (a + 2)) = R.t a / (1 - σ * R.t a) ∧
      kap ((flt t s).sl σ) (R.t (a + 2)) = kap σ (R.t a) * (R.t a * (s / (1 - R.t (a + 2) * s))) + s / (1 - R.t (a + 2) * s) ∧
      s / (1 - σ * t) / (1 - (flt t s).sl σ * R.t (a + 2)) = s / (1 - R.t (a + 2) * s) / (1 - σ * R.t a) := by
    have n1 : 1 - σ * t ≠ 0 := den_ne' k hF.t
    have n2 := mul_comm σ _ ▸ den_ne h1 k
    --> n2 : 1 - σ * R.t a ≠ 0
    have e : 1 - s / (1 - σ * t) * R.t (a + 2) = (1 - σ * R.t a) * (1 - R.t (a + 2) * s) / (1 - σ * t) := by rw [e]; /-> ⊢ 1 - s / (1 - σ * t) * R.t (a + 2) = (1 - σ * (t / (1 - R.t (a + 2) * s))) * (1 - R.t (a + 2) * s) / (1 - σ * t) -/ grind only
    simp only [kap, flt_sl n1, e]
    --> ⊢ (flt t s).wt σ / ((1 - σ * R.t a) * (1 - R.t (a + 2) * s) / (1 - σ * t)) = R.t a / (1 - σ * R.t a) ∧ s / (1 - σ * t) / ((1 - σ * R.t a) * (1 - R.t (a + 2) * s) / (1 - σ * t)) = σ / (1 - σ * R.t a) * … + s / (1 - R.t (a + 2) * s) ∧ s / (1 - σ * t) / ((1 - σ * R.t a) * (1 - R.t (a + 2) * s) / (1 - σ * t)) = …
    change t / (1 - σ * t) / _ = _ ∧ _
    --> ⊢ t / (1 - σ * t) / … = R.t a / (1 - σ * R.t a) ∧ …
    generalize 1 - σ * t = x, 1 - R.t (a + 2) * s = y at *
    --> x y : ℝ;  n : y ≠ 0;  e✝ : R.t a = t / y;  n1 : x ≠ 0
    --> e : 1 - s / x * R.t (a + 2) = (1 - σ * R.t a) * y / x
    --> ⊢ t / x / ((1 - σ * R.t a) * y / x) = R.t a / (1 - σ * R.t a) ∧ s / x / ((1 - σ * R.t a) * y / x) = σ / (1 - σ * R.t a) * (R.t a * (s / y)) + s / y ∧ s / x / ((1 - σ * R.t a) * y / x) = s / y / (1 - σ * R.t a)
    refine ⟨by rw [‹R.t a = _›] at n2 ⊢; field, ?_, ?_⟩ <;> field
  refine ⟨e, ?_⟩
  --> ⊢ R.W (a + 2) = R.W a * R.t a ∧ R.Q (a + 2) = R.Q a * (R.t a * (s / (1 - R.t (a + 2) * s))) ∧ R.K (a + 2) = R.K a * (R.t a * (s / (1 - R.t (a + 2) * s))) + s / (1 - R.t (a + 2) * s)
  by_cases k : R.p = 0 <;> simp only [W, Q, K, own, k, if_true, if_false]
  --> k : R.p = 0  ⊢ (long)
  · have ⟨a1, a2, a3⟩ := past_ok (k ▸ hw) R.y R.x (a + 2)
    --> a1 : |(past R.w R.y R.x (a + 2)).s| ≤ 1 / 2;  a2 : |(past R.w R.y R.x (a + 2)).a| ≤ 1 / 2
    --> a3 : |(past R.w R.y R.x (a + 2)).b| ≤ 1 / 2  ⊢ (long)
    simp only [past_push (k ▸ hw) a (a + 2 + 2), e', Past.push, mul_div_assoc, E a1, E a2, E a3]
    exact ⟨by ring, by ring, trivial⟩
  --> k : ¬R.p = 0
  --> ⊢ (sc R.w R.y R.x 0 (a + 2 + 2)).m / (1 - (sc R.w R.y R.x 0 (a + 2 + 2)).s * R.t (a + 2)) = (sc R.w R.y R.x 0 (a + 2)).m / (1 - (sc R.w R.y R.x 0 (a + 2)).s * R.t a) * R.t a ∧ (lead R.w R.y R.x R.T (a + 2)).2 = (lead R.w R.y R.x R.T a).2 * … ∧ kap (sc R.w R.y R.x 0 (a + 2 + 2)).s (R.t (a + 2)) = kap (sc R.w R.y R.x 0 (a + 2)).s (R.t a) * … + s / (1 - R.t (a + 2) * s)
  obtain ⟨a1, a2, a3⟩ := E (sc_ok hw R.y R.x 0 (a + 2)).s
  --> a1 : (flt t s).wt (sc R.w R.y R.x 0 (a + 2)).s / (1 - (flt t s).sl (sc R.w R.y R.x 0 (a + 2)).s * R.t (a + 2)) = R.t a / (1 - (sc R.w R.y R.x 0 (a + 2)).s * R.t a)
  --> a2 : kap ((flt t s).sl (sc R.w R.y R.x 0 (a + 2)).s) (R.t (a + 2)) = kap (sc R.w R.y R.x 0 (a + 2)).s (R.t a) * (R.t a * (s / (1 - R.t (a + 2) * s))) + s / (1 - R.t (a + 2) * s)
  --> a3 : s / (1 - (sc R.w R.y R.x 0 (a + 2)).s * t) / (1 - (flt t s).sl (sc R.w R.y R.x 0 (a + 2)).s * R.t (a + 2)) = s / (1 - R.t (a + 2) * s) / (1 - (sc R.w R.y R.x 0 (a + 2)).s * R.t a)
  simp only [lead, sc_glue hw 0 a (a + 2 + 2), e', Sc.lead, Sc.glue_q]
  simp only [Sc.glue, Sc.wt, flt, Sc.q, div_eq_mul_inv, ← inv_pow] at a1 a3 ⊢
  --> a1 : t * (1 - (sc R.w R.y R.x 0 (a + 2)).s * t)⁻¹ * (1 - { t := t, s := s, m := t, m' := s }.sl (sc R.w R.y R.x 0 (a + 2)).s * R.t (a + 2))⁻¹ = R.t a * …⁻¹
  --> a3 : s * …⁻¹ * (1 - { t := t, s := s, m := t, m' := s }.sl (sc R.w R.y R.x 0 (a + 2)).s * R.t (a + 2))⁻¹ = s * (1 - R.t (a + 2) * s)⁻¹ * …⁻¹
  --> ⊢ (long)
  generalize sc R.w R.y R.x 0 (a + 2) = A at *
  --> A : Sc;  a2 : kap ((flt t s).sl A.s) (R.t (a + 2)) = kap A.s (R.t a) * … + s / (1 - R.t (a + 2) * s)
  --> a1 : t * (1 - A.s * t)⁻¹ * (1 - … A.s * R.t (a + 2))⁻¹ = R.t a * (1 - A.s * R.t a)⁻¹
  --> a3 : s * (1 - A.s * t)⁻¹ * (1 - … A.s * R.t (a + 2))⁻¹ = s * (1 - R.t (a + 2) * s)⁻¹ * (1 - A.s * R.t a)⁻¹
  --> ⊢ (long)
  exact ⟨by linear_combination A.m * a1, by linear_combination A.m * A.m' * congr($a1 * $a3), a2⟩

theorem opened (e : R.p = 1) : R.W 0 = 1 ∧ R.Q 0 = 1 ∧ R.K 0 = 0 := by
  have := h.len; simp [W, Q, K, e, own, lead, Sc.lead, Sc.q, kap, sc_single h.1 0]

theorem closed (e : R.p = 0) : letI P := pvt R.w R.v 1 (-1) (R.t 1)
    R.W 1 = 2 * (bb (R.v 0) / P) ∧ R.Q 1 = R.s 1 ∧ R.K 1 = 0 ∧ R.s 1 = bb (R.v 2) / P / (1 - bb (R.v 0) / P) := by
  have := h.len
  --> this : R.p ≤ 1 ∧ 0 < List.length R.w ∧ (List.length R.w + R.p) % 2 = 0
  have k s t := pvt_ne (s := s) (t := t) (e ▸ h.1) R.y R.x 1 (by omega)
  --> k : ∀ (s t : ℝ), |s| ≤ 1 → |t| ≤ 1 → pvt R.w (trk R.w R.y R.x) 1 s t ≠ 0
  have E {s t : ℝ} (hs : |s| ≤ 1) (ht : |t| ≤ 1) b : pvt R.w R.v 1 s t * (1 - b / pvt R.w R.v 1 s t) = pvt R.w R.v 1 s t - b := by
    rw [mul_one_sub, mul_div_cancel₀ _ (k _ _ hs ht)]
  simp [W, Q, K, s, e, own, past, Past.push, ini, Sc.sl, Sc.wt, Sc.q, kap, sc_single h.1 1, div_div, div_mul_eq_mul_div, E, h.t_le 1 (by omega)]
  --> ⊢ 2 * bb (trk R.w R.y R.x 0) / (pvt R.w R.v 1 (-1) 0 - bb (trk R.w R.y R.x 2) * R.t 1) = … ∧ bb (trk R.w R.y R.x 2) / (pvt R.w R.v 1 0 0 - bb (trk R.w R.y R.x 2) * R.t 1) = bb (R.v 2) / pvt R.w R.v 1 0 (R.t 1) ∧ bb (R.v 2) / pvt R.w R.v 1 0 (R.t 1) = bb (R.v 2) / (pvt R.w R.v 1 (-1) (R.t 1) - bb (R.v 0))
  simp only [pvt, v]; ring_nf; /-> ⊢ True ∧ True ∧ True -/ simp

theorem delta (e : R.p = 1) (e' : R.T = 0) (H : a < R.w.length ∧ a % 2 = 0) :
    (sc R.w R.y R.x 0 (R.w.length + 1)).t - (sc R.w R.y R.x 0 (a + 2)).t = R.Q a * R.t a / (R.K a * R.t a + 1) := by
  have := h.len
  --> this : R.p ≤ 1 ∧ 0 < List.length R.w ∧ (List.length R.w + R.p) % 2 = 0
  have k := den_ne' (sc_ok h.1 R.y R.x 0 (a + 2)).s (sc_ok h.1 R.y R.x a (R.w.length + 1)).t
  --> k : 1 - (sc R.w R.y R.x 0 (a + 2)).s * (sc R.w R.y R.x a (List.length R.w + 1)).t ≠ 0
  simp only [sc_glue h.1 0 a (R.w.length + 1), Sc.glue_t, Q, K, t, e, e', lead, Sc.lead, tsl_zero, kap, one_ne_zero, if_false]
  grind only

end OK
end Run

variable {w : Word} {y x : ℝ} {a m : ℕ} {S : Sur}

theorem cmom_eq : letI R : Run := ⟨0, w, y, x, 0⟩; cmom w a y x m = R.W a * ((R.Q a + R.K a) ^ (m + 1) - R.K a ^ (m + 1)) := by
  simp [cmom, Past.mom, Run.W, Run.Q, Run.K, Run.t, own]

theorem smom_eq {ι : Type} {S : ι → Sur} {s : Finset ι} (hw : IsCore w) (H : a < w.length ∧ a % 2 = 0) : letI R : Run := ⟨1, w, y, x, 0⟩
    ∀ c, xm (R.K a) (R.K a) (c * R.W a) (R.Q a) (fun n => ∑ i ∈ s, (S i).mom w y x n) (m + 1) 0 = ∑ i ∈ s, c * smom (S i) w a y x m := by
  intro c
  --> c : ℝ
  have := hw.2
  --> this : List.length w % 2 = 1
  rw [xm_open, sum_range_succ']
  simp only [xm, smom, Sc.mom, mob, mul_left_comm (m + 1 : ℝ), succ_mul_aff]
  simp [mom_eq hw.1, sc_glue hw.1 0 a (w.length + 1), mul_sum, sum_mul, sum_comm (s := range (m + 1)), Run.W, Run.Q, Run.K, Run.t, own, lead, Sc.lead, Sc.glue, bin]
  congr! 3; /-> x✝² : ι;  a✝² : x✝² ∈ s;  a✝¹ : x✝¹ ∈ range ord;  a✝ : x✝ ∈ range (m + 1)  ⊢ (long) -/ ring

end L.Chain
end
end

section -- L.Geo.Aim
/-! # The clamped equations, and the gap of a site between a past curve and a future curve.

A curve `F` gives each variable the value that the next one should take. -/

set_option autoImplicit false
set_option maxHeartbeats 100000

noncomputable section
namespace L.Geo
open Real Letter

def cl (a : ℝ) : ℝ := max (-(π / 2)) (min (π / 2) a)

/-- The lower bound on the variable of a letter, given the variable before. -/
def bar : Letter → ℝ → ℝ
  | quad k, a => graze k.toNat a
  | _, _ => -(π / 2)

/-- If the two bounds conflict, the nearer disk wins. -/
def wall (l : Letter) (a : ℝ) : ℝ := min (-graze 0 (-a)) (bar l a)

def cmap (l : Letter) (a c : ℝ) : ℝ := max (wall l a) (min (-wall (-l) (-a)) (l.map a c))

def aim1 (l : Letter) (F : ℝ → ℝ) (a : ℝ) : ℝ := Classical.epsilon fun b => b = cmap l (cl a) (F b)

def aim (x : ℝ) (w : Word) : ℝ → ℝ := w.foldr aim1 fun _ => cl x

def ng (F : ℝ → ℝ) (a : ℝ) : ℝ := -F (-a)

structure Nice (F : ℝ → ℝ) : Prop where
  mono : Monotone F
  lt : ∀ a {e}, 0 < e → F (a + e) < F a + e
  abs_le : ∀ a, |F a| ≤ π / 2

/-- The tangent direction `ϑ` that meets the curve `F`, at the site that bounds it from below. -/
def th (F : ℝ → ℝ) : Letter → ℝ
  | quad k => if k < 0 then aim1 (quad (k + 1)) F (-(π / 2)) else aim1 axis (fun b => F (b + π / 4)) (-(π / 2)) + π / 4
  | turn τ => F (-(π / 2)) + (τ * π / 8 + π / 2)
  | axis => 1
  | .stop => 0

def thr (l : Letter) (F : ℝ → ℝ) : Bool → ℝ
  | false => th F l
  | true => th (ng F) (-l)

def gap1 (l : Letter) (P F : ℝ → ℝ) (up : Bool) : ℝ := thr l P up + thr l F (up ^^ l.isFlight)

structure Step (l : Letter) (a b c : ℝ) : Prop where
  eq : b = l.map a c
  lo : bar l a ≤ b
  hi : bar (-l) (-a) ≤ -b

def slack (l : Letter) (a b : ℝ) : Bool → ℝ
  | false => b - bar l a
  | true => -b - bar (-l) (-a)

def Crosses (f : ℝ → ℝ) (t : ℝ) : Prop := ∃ x y, f x < t ∧ t < f y

/-- The earlier of the two misses of a long flight. -/
def First (l : Letter) (up : Bool) : Prop := ∃ k, l = quad k ∧ (if up then k else -k) < 0

variable {a b c e f g a' b' c' x x' : ℝ} {l : Letter} {k : ℤ} {P F G : ℝ → ℝ} {w : Word} {up : Bool}

theorem cl_eq (h : |a| ≤ π / 2) : cl a = a := by rw [cl, min_eq_right (abs_le.1 h).2, max_eq_right (abs_le.1 h).1]

theorem abs_cl_le (a : ℝ) : |cl a| ≤ π / 2 :=
  abs_le.2 ⟨le_max_left .., max_le (neg_le_self pi_div_two_pos.le) (min_le_left ..)⟩

theorem abs_top : |π / 2| ≤ π / 2 := (abs_of_pos pi_div_two_pos).le

theorem abs_bot : |-(π / 2)| ≤ π / 2 := (abs_neg _).trans_le abs_top

theorem max_min_neg (h : a ≤ -b) (c : ℝ) : max b (min (-a) (-c)) = -max a (min (-b) c) := by
  rw [max_min_distrib_left a, max_eq_right h, ← max_neg_neg (-b), neg_neg, min_neg_neg]

theorem cl_neg (a : ℝ) : cl (-a) = -cl a := by
  simpa only [neg_neg] using! max_min_neg (neg_le_neg (neg_le_self pi_div_two_pos.le)) a

theorem max_le_add (h : a ≤ a' + e) (h' : b ≤ b' + e) : max a b ≤ max a' b' + e :=
  (max_le_max h h').trans_eq (max_add_add_right ..)

theorem min_le_add (h : a ≤ a' + e) (h' : b ≤ b' + e) : min a b ≤ min a' b' + e :=
  (min_le_min h h').trans_eq (min_add_add_right ..)

theorem neg_le_add (h : a ≤ a' + e) : -a' ≤ -a + e := by linarith only [h]

theorem cl_le_add (he : 0 ≤ e) (h : a ≤ a' + e) : cl a ≤ cl a' + e :=
  max_le_add (le_add_of_nonneg_right he) (min_le_add (le_add_of_nonneg_right he) h)

/-- `a ≤ a' + e`, for two angles between `-π / 2` and `π / 2`. -/
structure Near (a a' e : ℝ) : Prop where
  left : |a| ≤ π / 2
  right : |a'| ≤ π / 2
  le : a ≤ a' + e

theorem Near.neg (h : Near a a' e) : Near (-a') (-a) e := ⟨(abs_neg _).trans_le h.2, (abs_neg _).trans_le h.1, neg_le_add h.3⟩

theorem flight_le_add (hl : l.isFlight) (ha : Near a a' e) (hc : Near c c' f) (h0 : 0 ≤ g) (h1 : e ≤ 5 / 4 * g)
    (h2 : f ≤ 5 / 4 * g) : l.map a c ≤ l.map a' c' + g := by
  have key {a a' e} (h : Near a a' e) (h1 : e ≤ 5 / 4 * g) : ∃ m, sin a ≤ sin m ∧ |m - a'| ≤ 5 / 4 * g := by
    rcases le_total a a' with k | k
    --> k : a ≤ a'
    · exact ⟨a', (like_sin h.1 h.2).le.2 k, by rw [sub_self, abs_zero]; /-> ⊢ 0 ≤ 5 / 4 * g -/ positivity⟩
    --> k : a' ≤ a
    · exact ⟨a, le_rfl, (abs_of_nonneg (sub_nonneg.2 k)).trans_le ((sub_le_iff_le_add'.2 h.3).trans h1)⟩
  obtain ⟨m, m1, m2⟩ := key ha h1
  --> m : ℝ;  m1 : sin a ≤ sin m;  m2 : |m - a'| ≤ 5 / 4 * g
  obtain ⟨n, n1, n2⟩ := key hc h2
  --> n : ℝ;  n1 : sin c ≤ sin n;  n2 : |n - c'| ≤ 5 / 4 * g
  linarith only [(map_le_map_iff hl).2 (add_le_add m1 n1), le_of_abs_le (abs_flight_sub_le hl m2 n2)]

theorem graze_le_add (K : ℕ) (ha : Near a a' e) (h0 : 0 ≤ g) (h1 : e ≤ 5 / 4 * g) : graze K a ≤ graze K a' + g := by
  have key l hl := flight_le_add (l := l) hl ha ⟨abs_top, abs_top, (add_zero _).ge⟩ h0 h1 (by positivity)
  --> key : ∀ (l : Letter), l.isFlight = true → l.map a (π / 2) ≤ l.map a' (π / 2) + g
  cases K
  --> ⊢ graze 0 a ≤ graze 0 a' + g
  exacts [(sub_le_sub_right (key axis rfl) _).trans_eq (add_sub_right_comm ..), key (quad _) rfl]

theorem bar_le_add (l : Letter) (ha : Near a a' e) (h0 : 0 ≤ g) (h1 : e ≤ 5 / 4 * g) : bar l a ≤ bar l a' + g := by
  cases l
  case quad => exact graze_le_add _ ha h0 h1
  --> ⊢ bar stop a ≤ bar stop a' + g
  all_goals exact le_add_of_nonneg_right h0

theorem map_le_add (l : Letter) (ha : Near a a' e) (hc : Near c c' f) (h0 : 0 ≤ g) (h1 : e ≤ 5 / 4 * g)
    (h2 : f ≤ 5 / 4 * g) (h3 : e + f ≤ 2 * g) : l.map a c ≤ l.map a' c' + g := by
  have : (a + c) / 2 ≤ (a' + c') / 2 + g := by linarith only [ha.3, hc.3, h3]
  cases l
  --> ⊢ stop.map a c ≤ stop.map a' c' + g
  exacts [this, (add_le_add le_rfl this).trans (add_assoc ..).ge, flight_le_add rfl ha hc h0 h1 h2,
    flight_le_add rfl ha hc h0 h1 h2]

theorem cmap_le_add (l : Letter) (ha : Near a a' e) (hc : Near c c' f) (h0 : 0 ≤ g) (h1 : e ≤ 5 / 4 * g)
    (h2 : f ≤ 5 / 4 * g) (h3 : e + f ≤ 2 * g) : cmap l a c ≤ cmap l a' c' + g :=
  have W {a a'} l (ha : Near a a' e) := min_le_add (neg_le_add (graze_le_add 0 ha.neg h0 h1)) (bar_le_add l ha h0 h1)
  max_le_add (W _ ha) (min_le_add (neg_le_add (W _ ha.neg)) (map_le_add l ha hc h0 h1 h2 h3))

theorem cmap_lt_add (l : Letter) (ha : Near a a' e) (hc : |c| ≤ π / 2) (hc' : |c'| ≤ π / 2) (h : c < c' + e) (he : 0 < e) :
    cmap l a c < cmap l a' c' + e := by
  obtain ⟨f, h1, h2⟩ := exists_between (max_lt (sub_lt_iff_lt_add'.2 h) (mul_lt_of_lt_one_left he (show 3 / 5 < 1 by norm_num)))
  --> f : ℝ;  h1 : max (c - c') (3 / 5 * e) < f;  h2 : f < e
  rw [max_lt_iff, sub_lt_iff_lt_add'] at h1
  --> h1 : c < c' + f ∧ 3 / 5 * e < f
  refine (cmap_le_add l (g := (e + f) / 2) ha ⟨hc, hc', h1.1.le⟩ ?_ ?_ ?_ ?_).trans_lt ?_ <;> linarith only [h1.2, h2]

theorem abs_graze_lt (K : ℕ) (a : ℝ) : |graze K a| < π / 2 := by linarith only [abs_graze_le K a, pi_pos]

theorem le_bar (l : Letter) (a : ℝ) : -(π / 2) ≤ bar l a := by
  cases l
  --> ⊢ -(π / 2) ≤ bar stop a
  exacts [le_rfl, le_rfl, le_rfl, (abs_lt.1 (abs_graze_lt ..)).1.le]

theorem le_wall (l : Letter) (a : ℝ) : -(π / 2) ≤ wall l a :=
  le_min (neg_le_neg (abs_lt.1 (abs_graze_lt ..)).2.le) (le_bar l a)

theorem wall_le (l : Letter) (a : ℝ) : wall l a ≤ -wall (-l) (-a) := by
  obtain h | h : bar l a ≤ graze 0 a ∨ bar (-l) (-a) ≤ graze 0 (-a) := by
    cases l
    case quad k => exact Or.imp (congrArg (graze · a) · |>.le) (congrArg (graze · (-a)) · |>.le) (by omega)
    --> ⊢ bar stop a ≤ graze 0 a ∨ bar (-stop) (-a) ≤ graze 0 (-a)
    all_goals exact .inl (le_bar (quad 0) a)
  · exact (min_le_right ..).trans (h.trans (le_neg.1 ((min_le_left ..).trans_eq (by rw [neg_neg]))))
  · exact (min_le_left ..).trans (neg_le_neg ((min_le_right ..).trans h))

theorem cmap_neg (l : Letter) (a c : ℝ) : cmap (-l) (-a) (-c) = -cmap l a c := by
  rw [cmap, neg_neg, neg_neg, Letter.map_neg, max_min_neg (wall_le l a), cmap]

theorem cmap_le (l : Letter) (a c : ℝ) : cmap l a c ≤ -wall (-l) (-a) := max_le (wall_le l a) (min_le_left ..)

theorem abs_cmap_le (l : Letter) (a c : ℝ) : |cmap l a c| ≤ π / 2 :=
  abs_le.2 ⟨le_max_of_le_left (le_wall l a), (cmap_le ..).trans (neg_le.1 (le_wall ..))⟩

@[simp] theorem ng_ng : ng (ng F) = F := by ext; /-> x✝ : ℝ  ⊢ ng (ng F) x✝ = F x✝ -/ simp [ng]

@[simp] theorem ng_neg : ng F (-a) = -F a := by simp [ng]

namespace Nice

theorem le (h : Nice F) (he : 0 ≤ e) (ha : a ≤ a' + e) : F a ≤ F a' + e :=
  (h.mono ha).trans (he.eq_or_lt.elim (fun k => by simp [← k]) (h.lt _ · |>.le))

protected theorem ng (h : Nice F) : Nice (ng F) :=
  ⟨fun _ _ k => neg_le_neg (h.mono (neg_le_neg k)), fun a e k => by
    --> ⊢ ng F (a + e) < ng F a + e
    have := h.lt (-(a + e)) k
    --> this : F (-(a + e) + e) < F (-(a + e)) + e
    rw [neg_add, neg_add_cancel_right] at this
    --> this : F (-a) < F (-a + -e) + e
    rw [ng, ng, neg_add]
    --> ⊢ -F (-a + -e) < -F (-a) + e
    linarith only [this], fun _ => (abs_neg _).trans_le (h.abs_le _)⟩

theorem shift (h : Nice F) (c : ℝ) : Nice fun b => F (b + c) :=
  ⟨fun _ _ k => h.mono (add_le_add k le_rfl), fun a e k => add_right_comm a c e ▸ h.lt _ k, fun _ => h.abs_le _⟩

theorem like_cl (h : Nice F) (l : Letter) (a b : ℝ) : Like b (aim1 l F a) b (cmap l (cl a) (F b)) := by
  have C : ContractingWith (4 / 5) fun b => cmap l (cl a) (F b) := ⟨by norm_num, .of_le_add_mul _ fun b b' => by
    --> b' : ℝ  ⊢ cmap l (cl a) (F b) ≤ cmap l (cl a) (F b') + ↑(4 / 5) * dist b b'
    have := @dist_nonneg _ _ b b'
    --> this : 0 ≤ dist b b'
    apply cmap_le_add l ⟨abs_cl_le a, abs_cl_le a, (add_zero _).ge⟩
      ⟨h.3 _, h.3 _, h.le this (sub_le_iff_le_add'.1 (le_abs_self _))⟩ <;> push_cast <;> linarith only [this]⟩
  have e : aim1 l F a = cmap l (cl a) (F (aim1 l F a)) :=
    Classical.epsilon_spec (p := fun b => b = cmap l (cl a) (F b)) ⟨_, C.fixedPoint_isFixedPt.symm⟩
  refine .of_near ?_
  --> ⊢ |b - aim1 l F a - (b - cmap l (cl a) (F b))| ≤ 4 / 5 * |b - aim1 l F a|
  rw [sub_sub_sub_cancel_left]
  --> ⊢ |cmap l (cl a) (F b) - aim1 l F a| ≤ 4 / 5 * |b - aim1 l F a|
  nth_rw 1 [e]
  --> ⊢ |cmap l (cl a) (F b) - cmap l (cl a) (F (aim1 l F a))| ≤ 4 / 5 * |b - aim1 l F a|
  exact C.2.dist_le_mul _ _

theorem like (h : Nice F) (l : Letter) (ha : |a| ≤ π / 2) (b : ℝ) : Like b (aim1 l F a) b (cmap l a (F b)) := by
  simpa only [cl_eq ha] using h.like_cl l a b

theorem aim1_le_add (h : Nice F) (h' : Nice G) (he : 0 ≤ e) (H : ∀ b, F (b + e) ≤ G b + e) (ha : a ≤ a' + e) :
    aim1 l F a ≤ aim1 l G a' + e := by
  refine (h.like_cl ..).ge.2 (le_of_le_of_eq ?_ (congrArg (· + e) ((h'.like_cl ..).eq.1 rfl).symm))
  --> ⊢ cmap l (cl a) (F (aim1 l G a' + e)) ≤ cmap l (cl a') (G (aim1 l G a')) + e
  apply cmap_le_add l ⟨abs_cl_le _, abs_cl_le _, cl_le_add he ha⟩ ⟨h.3 _, h'.3 _, H _⟩ he <;> linarith only [he]

theorem aim1_le (h : Nice F) (h' : Nice G) (H : F ≤ G) (ha : a ≤ a') : aim1 l F a ≤ aim1 l G a' := by
  simpa only [add_zero] using h.aim1_le_add h' le_rfl (by simpa only [add_zero]) (by rwa [add_zero])

protected theorem aim1 (h : Nice F) (l : Letter) : Nice (aim1 l F) := by
  have E a := (h.like_cl l a _).eq.1 rfl
  --> E : ∀ (a : ℝ), aim1 l F a = cmap l (cl a) (F (aim1 l F a))
  refine ⟨fun _ _ => h.aim1_le h le_rfl, fun a e he => (h.like_cl ..).gt.2 ?_, fun a => E a ▸ abs_cmap_le ..⟩
  --> a e : ℝ;  he : 0 < e  ⊢ cmap l (cl (a + e)) (F (aim1 l F a + e)) < aim1 l F a + e
  exact (cmap_lt_add l ⟨abs_cl_le _, abs_cl_le _, cl_le_add he.le le_rfl⟩ (h.3 _) (h.3 _) (h.lt _ he) he).trans_eq (by rw [← E])

theorem aim1_ng (h : Nice F) (l : Letter) : aim1 (-l) (ng F) = ng (aim1 l F) := funext <| neg_surjective.forall.2 fun a => by
  --> ⊢ aim1 (-l) (ng F) (-a) = ng (aim1 l F) (-a)
  rw [eq_comm, (h.ng.like_cl ..).eq, ng_neg, ng_neg, cl_neg, cmap_neg, neg_inj, ← (h.like_cl ..).eq]

theorem th_le_add (h : Nice F) (h' : Nice G) (he : 0 ≤ e) (H : ∀ b, F (b + e) ≤ G b + e) (l : Letter) :
    th F l ≤ th G l + e := by
  have k {a : ℝ} : a ≤ a + e := le_add_of_nonneg_right he
  have A {a b c : ℝ} (h : a ≤ b + e) : a + c ≤ b + c + e := by linarith only [h]
  cases l <;> unfold th <;> dsimp only
  case quad =>
    --> k✝ : ℤ
    --> ⊢ (if k✝ < 0 then aim1 (quad (k✝ + 1)) F (-(π / 2)) else aim1 axis (fun b => F (b + π / 4)) (-(π / 2)) + π / 4) ≤ (if k✝ < 0 then aim1 (quad (k✝ + 1)) G (-(π / 2)) else aim1 axis (fun b => G (b + π / 4)) (-(π / 2)) + π / 4) + e
    split
    --> h✝ : k✝ < 0  ⊢ aim1 (quad (k✝ + 1)) F (-(π / 2)) ≤ aim1 (quad (k✝ + 1)) G (-(π / 2)) + e
    exacts [h.aim1_le_add h' he H k, A ((h.shift _).aim1_le_add (h'.shift _) he (fun b => add_right_comm b _ e ▸ H _) k)]
  --> ⊢ 0 ≤ 0 + e
  exacts [k, A ((h.mono k).trans (H _)), k]

end Nice

theorem nice_const (h : |x| ≤ π / 2) : Nice fun _ => x := ⟨monotone_const, fun _ _ => lt_add_of_pos_right _, fun _ => h⟩

theorem nice_aim (x : ℝ) : ∀ w, Nice (aim x w)
  | [] => nice_const (abs_cl_le x)
  | l :: w => (nice_aim x w).aim1 l

theorem aim_le_add (he : 0 ≤ e) (h : x ≤ x' + e) : ∀ w b, aim x w (b + e) ≤ aim x' w b + e
  | [], _ => cl_le_add he h
  | _ :: w, _ => (nice_aim x w).aim1_le_add (nice_aim x' w) he (aim_le_add he h w) le_rfl

theorem aim_neg (x : ℝ) : ∀ w, aim (-x) (negW w) = ng (aim x w)
  | [] => funext fun _ => cl_neg x
  | l :: w => (congrArg (aim1 _) (aim_neg x w)).trans ((nice_aim x w).aim1_ng l)

theorem aim_cl (x : ℝ) : aim (cl x) = aim x := by unfold aim; /-> ⊢ (fun w => List.foldr aim1 (fun x_1 => cl (cl x)) w) = fun w => List.foldr aim1 (fun x_1 => cl x) w -/ rw [cl_eq (abs_cl_le x)]

theorem thr_neg : thr (-l) (ng F) (!up) = thr l F up := by cases up <;> simp [thr]

theorem gap1_neg : gap1 (-l) (ng P) (ng F) (!up) = gap1 l P F up := by
  rw [gap1, isFlight_neg, Bool.not_xor, thr_neg, thr_neg, gap1]

theorem gap1_not : gap1 l P F (!up) = gap1 (-l) (ng P) (ng F) up := by rw [← gap1_neg, Bool.not_not]

theorem cmap_eq_cl (h : ∀ k, l ≠ quad k) (a c : ℝ) : cmap l a c = cl (l.map a c) := by
  have W a : wall axis a = -(π / 2) := (le_wall ..).antisymm' (min_le_right ..)
  have : cmap l a c = max (wall axis a) (min (-wall axis (-a)) (l.map a c)) := by
    cases l
    --> h : ∀ (k : ℤ), stop ≠ quad k
    --> ⊢ cmap stop a c = max (wall axis a) (min (-wall axis (-a)) (stop.map a c))
    exacts [rfl, rfl, rfl, (h _ rfl).elim]
  rw [this, W, W, neg_neg, cl]

theorem abs_axis_lt (a c : ℝ) : |axis.map a c| < π / 2 := by
  have := abs_map_sub_dir_le (l := axis) rfl a c
  --> this : |axis.map a c - axis.dir| ≤ 1
  rw [dir_axis, sub_zero] at this
  --> this : |axis.map a c| ≤ 1
  linarith only [this, pi_gt_three]

theorem cmap_axis (a c : ℝ) : cmap axis a c = axis.map a c := (cmap_eq_cl (by nofun) a c).trans (cl_eq (abs_axis_lt a c).le)

theorem graze_zero_le (a : ℝ) : graze 0 a ≤ -graze 0 (-a) := by
  have h := abs_graze_le 0 a
  --> h : |graze 0 a| ≤ π / 4
  exact (like_graze' h _ _).le.2 (by linarith only [missRes_add_neg h a, (like_graze h _ _).eq.1 rfl])

theorem cmap_quad (hk : k ≤ 0) (a c : ℝ) :
    cmap (quad k) a c = max (graze 0 a) (min (-graze (-k).toNat (-a)) ((quad k).map a c)) := by
  rw [cmap, wall, wall, neg_quad, bar, bar, Int.toNat_of_nonpos hk, min_eq_right (graze_zero_le a), ← max_neg_neg,
    neg_neg, neg_neg, max_min_distrib_left, ← max_assoc, max_self, ← max_min_distrib_left]

theorem Like.max (h : Like b a e 0) (h' : Like b c f 0) : Like b (max a c) (min e f) 0 :=
  ⟨by rw [le_max_iff, min_le_iff, h.le, h'.le], by rw [max_le_iff, le_min_iff, h.ge, h'.ge]⟩

theorem Like.min (h : Like b a e 0) (h' : Like b c f 0) : Like b (min a c) (e ⊔ f) 0 :=
  ⟨by rw [max_le_iff, le_min_iff, h.le, h'.le], by rw [le_max_iff, min_le_iff, h.ge, h'.ge]⟩

theorem like_quad' (hb : |b| ≤ π / 4) (k : ℤ) (a c : ℝ) :
    Like b ((quad k).map a c) (missRes (-k).toNat (-c) (-b)) (missRes k.toNat a b) :=
  (like_quad hb k a c).congr rfl (by linarith only [missRes_sub k a b c])

theorem like_cmap (hk : k ≤ 0) (hb : |b| ≤ π / 4) (a c : ℝ) : Like b (cmap (quad k) a c) (min (-missRes k.toNat a b)
    (max (missRes (-k).toNat (-a) (-b)) (missRes (-k).toNat (-c) (-b) - missRes k.toNat a b))) 0 := by
  rw [cmap_quad hk, ← Int.toNat_of_nonpos hk]
  --> ⊢ Like b (max (graze k.toNat a) (min (-graze (-k).toNat (-a)) ((quad k).map a c))) … 0
  exact ((like_graze hb _ _).congr rfl (by ring)).max ((like_graze' hb _ _).min ((like_quad' hb ..).congr rfl (sub_zero _).symm))

theorem abs_cmap_quad_le (k : ℤ) (a c : ℝ) : |cmap (quad k) a c| ≤ π / 4 :=
  have W k a : -(π / 4) ≤ wall (quad k) a := le_min (neg_le_neg (abs_le.1 (abs_graze_le ..)).2) (abs_le.1 (abs_graze_le ..)).1
  abs_le.2 ⟨le_max_of_le_left (W ..), (cmap_le ..).trans (neg_le.1 (W ..))⟩

theorem Nice.like_th (h : Nice F) (hb : |b| ≤ π / 4) (k : ℤ) (a : ℝ) : Like b (th F (quad k))
    (if k < 0 then max (missRes k.toNat a b + missRes (-k).toNat (-a) (-b)) (missRes (-k).toNat (-F b) (-b))
      else missRes (-k).toNat (-F b) (-b)) 0 := by
  have N l : Letter.map l (-(π / 2)) (F b) = -(-l).map (-F b) (π / 2) := by rw [← Letter.map_neg, neg_neg, neg_neg, map_comm]
  rw [th]
  --> ⊢ Like b (if k < 0 then aim1 (quad (k + 1)) F (-(π / 2)) else aim1 axis (fun b => F (b + π / 4)) (-(π / 2)) + π / 4) … 0
  split_ifs with hk
  --> hk : k < 0  ⊢ Like b (aim1 (quad (k + 1)) F (-(π / 2))) (max … (missRes (-k).toNat (-F b) (-b))) 0
  · obtain ⟨K, e, e'⟩ : ∃ K : ℕ, (-k).toNat = K + 1 ∧ -(k + 1) = K := ⟨(-(k + 1)).toNat, by omega⟩
    have G K a : graze 0 (-(π / 2)) ≤ -graze K a := by
      simpa [graze.eq_1, Letter.map] using le_of_abs_le (abs_graze_le K a)
    refine (h.like _ abs_bot b).trans ?_
    --> ⊢ Like b (cmap (quad (k + 1)) (-(π / 2)) (F b)) … 0
    rw [cmap_quad hk, N, neg_quad, e, e', neg_neg, Int.toNat_of_nonpos hk.le, missRes_add, ← graze, max_eq_right (le_min (G ..) (G ..))]
    --> ⊢ Like b (min (-graze (↑K).toNat (π / 2)) (-graze K.succ (-F b))) (max (missRes K (π / 2) (-b)) (missRes (K + 1) (-F b) (-b))) 0
    exact (like_graze' hb ..).min (like_graze' hb ..)
  --> hk : ¬k < 0
  --> ⊢ Like b (aim1 axis (fun b => F (b + π / 4)) (-(π / 2)) + π / 4) (missRes (-k).toNat (-F b) (-b)) 0
  · refine (((h.shift (π / 4)).like axis abs_bot (b - π / 4)).congr (by ring) ?_).trans (like_graze' hb ..)
    --> ⊢ b - π / 4 - cmap axis (-(π / 2)) (F (b - π / 4 + π / 4)) = b - -graze (-k).toNat (-F b)
    rw [Int.toNat_of_nonpos (by omega), graze, sub_add_cancel, cmap_axis, N, neg_axis]
    --> ⊢ b - π / 4 - -axis.map (-F b) (π / 2) = b - -(axis.map (-F b) (π / 2) - π / 4)
    ring

theorem Nice.like_th' (h : Nice P) (hb : |b| ≤ π / 4) (k : ℤ) : Like (-b) (th (ng P) (quad (-k)))
    (if 0 < k then max (missRes (-k).toNat (-P b) (-b) + missRes k.toNat (P b) b) (missRes k.toNat (P b) b)
      else missRes k.toNat (P b) b) 0 := by
  simpa only [ng_neg, neg_neg, neg_lt_zero] using h.ng.like_th ((abs_neg b).trans_le hb) (-k) (-P b)

theorem step_quad (hb : |b| ≤ π / 4) : Step (quad k) a b c ↔
    missRes (-k).toNat (-c) (-b) = missRes k.toNat a b ∧ missRes k.toNat a b ≤ 0 ∧ missRes (-k).toNat (-a) (-b) ≤ 0 := by
  rw [← (like_quad' hb ..).eq, ← (like_graze hb ..).ge, ← (like_graze' hb ..).le, le_neg]
  --> ⊢ Step (quad k) a b c ↔ b = (quad k).map a c ∧ graze k.toNat a ≤ b ∧ graze (-k).toNat (-a) ≤ -b
  exact ⟨fun h => ⟨h.1, h.2, h.3⟩, fun h => ⟨h.1, h.2.1, h.2.2⟩⟩

namespace Step

protected theorem neg (h : Step l a b c) : Step (-l) (-a) (-b) (-c) :=
  ⟨by rw [h.1, Letter.map_neg], h.3, by simpa only [neg_neg] using h.2⟩

theorem abs_le (h : Step l a b c) : |b| ≤ π / 2 :=
  _root_.abs_le.2 ⟨(le_bar ..).trans h.2, neg_le_neg_iff.1 ((le_bar ..).trans h.3)⟩

theorem abs_quad (h : Step (quad k) a b c) : |b| ≤ π / 4 := h.1 ▸ (abs_quad_lt ..).le

protected theorem symm (h : Step l a b c) : Step l c b a := by
  have e := h.1.trans (map_comm ..)
  --> e : b = l.map c a
  cases l
  case quad k =>
    --> k : ℤ;  h : Step (quad k) a b c;  e : b = (quad k).map c a  ⊢ Step (quad k) c b a
    obtain ⟨h1, h2, h3⟩ := (step_quad h.abs_quad).1 h
    --> h1 : missRes (-k).toNat (-c) (-b) = missRes k.toNat a b;  h2 : missRes k.toNat a b ≤ 0
    --> h3 : missRes (-k).toNat (-a) (-b) ≤ 0
    rw [(like_quad' h.abs_quad ..).eq] at e
    --> e : missRes (-k).toNat (-a) (-b) = missRes k.toNat c b
    exact (step_quad h.abs_quad).2 ⟨e, e.ge.trans h3, h1.trans_le h2⟩
  --> h : Step stop a b c;  e : b = stop.map c a  ⊢ Step stop c b a
  all_goals exact ⟨e, h.2, h.3⟩

theorem eq_cmap (h : Step l a b c) : b = cmap l a c := by
  rw [cmap, wall, wall, ← h.1, min_eq_right (le_neg.1 (min_le_of_right_le h.3)), max_eq_right (min_le_of_right_le h.2)]

/-- On a true orbit the gap has the sign of the constraint. -/
theorem like_gap (h : Step l (P b) b (F b)) (hP : Nice P) (hF : Nice F) (hl : l ≠ .stop) (up : Bool) :
    Like (gap1 l P F up) 0 (slack l (P b) b (up ^^ l.isFlight)) 0 := by
  suffices key : ∀ {l P F b}, Step l (P b) b (F b) → Nice P → Nice F → l ≠ .stop →
      Like (gap1 l P F l.isFlight) 0 b (bar l (P b)) by
    --> key : ∀ {l : Letter} {P F : ℝ → ℝ} {b : ℝ}, Step l (P b) b (F b) → Nice P → Nice F → l ≠ stop → Like (gap1 l P F l.isFlight) 0 b (bar l (P b))
    obtain rfl | rfl := up.eq_or_eq_not l.isFlight
    --> ⊢ Like (gap1 l P F l.isFlight) 0 (slack l (P b) b (l.isFlight ^^ l.isFlight)) 0
    · exact (key h hP hF hl).congr rfl (by simp [slack])
    --> ⊢ Like (gap1 l P F !l.isFlight) 0 (slack l (P b) b (!l.isFlight ^^ l.isFlight)) 0
    · exact (key (b := -b) (by simpa only [ng_neg] using h.neg) hP.ng hF.ng (mt neg_eq_iff_eq_neg.1 hl)).congr
        (by rw [gap1_not, isFlight_neg]) (by simp [slack])
  rintro (_ | τ | _ | k) P F b h hP hF hl
  --> h✝ : Step l (P✝ b✝) b✝ (F✝ b✝);  hP✝ : Nice P✝;  hF✝ : Nice F✝;  h : Step stop (P b) b (F b)
  --> hl : stop ≠ stop  ⊢ Like (gap1 stop P F stop.isFlight) 0 b (bar stop (P b))
  · exact (hl rfl).elim
  --> h✝ : Step l (P✝ b✝) b✝ (F✝ b✝);  hP✝ : Nice P✝;  hF✝ : Nice F✝;  τ : ℤ
  --> h : Step (turn τ) (P b) b (F b);  hl : turn τ ≠ stop
  --> ⊢ Like (gap1 (turn τ) P F (turn τ).isFlight) 0 b (bar (turn τ) (P b))
  · have e := h.1
    --> e : b = (turn τ).map (P b) (F b)
    rw [map_turn] at e
    --> e : b = ↑τ * π / 8 + (P b + F b) / 2
    change Like (P _ + _ + (F _ + _)) _ _ (-(π / 2))
    --> ⊢ Like (P (-(π / 2)) + (↑τ * π / 8 + π / 2) + (F (-(π / 2)) + (↑τ * π / 8 + π / 2))) 0 b (-(π / 2))
    refine .symm (.of_imp (h.2.not_gt · |>.elim) (fun k => ?_) fun k => by subst k; /-> h✝ : Step l (P✝ b) b (F✝ b);  h : Step (turn τ) (P (-(π / 2))) (-(π / 2)) (F (-(π / 2)));  e : -(π / 2) = ↑τ * π / 8 + (P (-(π / 2)) + F (-(π / 2))) / 2  ⊢ P (-(π / 2)) + (↑τ * π / 8 + π / 2) + (F (-(π / 2)) + (↑τ * π / 8 + π / 2)) = 0 -/ linarith only [e])
    --> k : -(π / 2) < b  ⊢ 0 < P (-(π / 2)) + (↑τ * π / 8 + π / 2) + (F (-(π / 2)) + (↑τ * π / 8 + π / 2))
    have h1 := hP.lt (-(π / 2)) (sub_pos.2 k)
    --> h1 : P (-(π / 2) + (b - -(π / 2))) < P (-(π / 2)) + (b - -(π / 2))
    have h2 := hF.lt (-(π / 2)) (sub_pos.2 k)
    --> h2 : F (-(π / 2) + (b - -(π / 2))) < F (-(π / 2)) + (b - -(π / 2))
    rw [add_sub_cancel] at h1 h2
    --> h1 : P b < P (-(π / 2)) + (b - -(π / 2));  h2 : F b < F (-(π / 2)) + (b - -(π / 2))
    linarith only [h1, h2, e]
  --> h✝ : Step l (P✝ b✝) b✝ (F✝ b✝);  hP✝ : Nice P✝;  hF✝ : Nice F✝;  h : Step axis (P b) b (F b)
  --> hl : axis ≠ stop  ⊢ Like (gap1 axis P F axis.isFlight) 0 b (bar axis (P b))
  · have h1 : (0 : ℝ) < 1 + 1 := by norm_num
    have h2 : -(π / 2) < b := h.1 ▸ (abs_lt.1 (abs_axis_lt ..)).1
    exact ⟨iff_of_false h1.not_ge h2.not_ge, iff_of_true h1.le h2.le⟩
  --> h✝ : Step l (P✝ b✝) b✝ (F✝ b✝);  hP✝ : Nice P✝;  hF✝ : Nice F✝;  k : ℤ
  --> h : Step (quad k) (P b) b (F b);  hl : quad k ≠ stop
  --> ⊢ Like (gap1 (quad k) P F (quad k).isFlight) 0 b (bar (quad k) (P b))
  · have hb := h.abs_quad
    --> hb : |b| ≤ π / 4
    obtain ⟨h1, h2, h3⟩ := (step_quad hb).1 h
    --> h1 : missRes (-k).toNat (-F b) (-b) = missRes k.toNat (P b) b;  h2 : missRes k.toNat (P b) b ≤ 0
    --> h3 : missRes (-k).toNat (-P b) (-b) ≤ 0
    have X := hP.like_th' hb k
    --> X : Like (-b) (th (ng P) (quad (-k))) (if 0 < k then max (missRes (-k).toNat (-P b) (-b) + missRes k.toNat (P b) b) (missRes k.toNat (P b) b) else missRes k.toNat (P b) b) 0
    have Y := hF.like_th hb k (P b)
    --> Y : Like b (th F (quad k)) (if k < 0 then max (missRes k.toNat (P b) b + missRes (-k).toNat (-P b) (-b)) (missRes (-k).toNat (-F b) (-b)) else missRes (-k).toNat (-F b) (-b)) 0
    rw [max_eq_right (add_le_of_nonpos_left h3), ite_self] at X
    --> X : Like (-b) (th (ng P) (quad (-k))) (missRes k.toNat (P b) b) 0
    rw [h1, max_eq_right (add_le_of_nonpos_right h3), ite_self] at Y
    --> Y : Like b (th F (quad k)) (missRes k.toNat (P b) b) 0
    exact neg_add_cancel b ▸ (X.add Y).swap.trans (like_graze hb ..).symm

end Step

/-- If both gaps are nonnegative, then the clamp does nothing. -/
theorem step_of_gap (hP : Nice P) (hF : Nice F) (e : b = cmap l (P b) (F b)) (hl : l ≠ .stop)
    (h : ∀ up, 0 ≤ gap1 l P F up) : Step l (P b) b (F b) := by
  obtain ⟨b1, b2⟩ := abs_le.1 ((congrArg abs e).trans_le (abs_cmap_le ..))
  --> b1 : -(π / 2) ≤ b;  b2 : b ≤ π / 2
  rcases l with _ | τ | _ | k
  --> e : b = cmap stop (P b) (F b);  hl : stop ≠ stop;  h : ∀ (up : Bool), 0 ≤ gap1 stop P F up
  --> ⊢ Step stop (P b) b (F b)
  · exact (hl rfl).elim
  --> τ : ℤ;  e : b = cmap (turn τ) (P b) (F b);  hl : turn τ ≠ stop
  --> h : ∀ (up : Bool), 0 ≤ gap1 (turn τ) P F up  ⊢ Step (turn τ) (P b) b (F b)
  · refine ⟨?_, b1, neg_le_neg b2⟩
    --> ⊢ b = (turn τ).map (P b) (F b)
    rw [cmap_eq_cl (by nofun), cl, map_turn] at e
    --> e : b = max (-(π / 2)) (min (π / 2) (↑τ * π / 8 + (P b + F b) / 2))
    have h1 : 0 ≤ P _ + _ + (F _ + _) := h false
    --> h1 : 0 ≤ P (-(π / 2)) + (↑τ * π / 8 + π / 2) + (F (-(π / 2)) + (↑τ * π / 8 + π / 2))
    have h2 : 0 ≤ ng P _ + _ + (ng F _ + _) := h true
    --> h2 : 0 ≤ ng P (-(π / 2)) + (↑(-τ) * π / 8 + π / 2) + (ng F (-(π / 2)) + (↑(-τ) * π / 8 + π / 2))
    rw [ng_neg, ng_neg, Int.cast_neg] at h2
    --> h2 : 0 ≤ -P (π / 2) + (-↑τ * π / 8 + π / 2) + (-F (π / 2) + (-↑τ * π / 8 + π / 2))
    rw [map_turn]
    --> ⊢ b = ↑τ * π / 8 + (P b + F b) / 2
    refine le_antisymm ((le_max_iff.1 e.le).elim (fun k => ?_) fun k => (le_min_iff.1 k).2)
      ((min_le_iff.1 (max_le_iff.1 e.ge).2).elim (fun k => ?_) id)
    --> k : b ≤ -(π / 2)  ⊢ b ≤ ↑τ * π / 8 + (P b + F b) / 2
    · rw [k.antisymm b1]; /-> ⊢ -(π / 2) ≤ ↑τ * π / 8 + (P (-(π / 2)) + F (-(π / 2))) / 2 -/ linarith only [h1]
    --> k : π / 2 ≤ b  ⊢ ↑τ * π / 8 + (P b + F b) / 2 ≤ b
    · rw [b2.antisymm k]; /-> ⊢ ↑τ * π / 8 + (P (π / 2) + F (π / 2)) / 2 ≤ π / 2 -/ linarith only [h2]
  --> e : b = cmap axis (P b) (F b);  hl : axis ≠ stop;  h : ∀ (up : Bool), 0 ≤ gap1 axis P F up
  --> ⊢ Step axis (P b) b (F b)
  · exact ⟨e.trans (cmap_axis ..), b1, neg_le_neg b2⟩
  --> k : ℤ;  e : b = cmap (quad k) (P b) (F b);  hl : quad k ≠ stop
  --> h : ∀ (up : Bool), 0 ≤ gap1 (quad k) P F up  ⊢ Step (quad k) (P b) b (F b)
  clear hl b1 b2
  wlog hk : k ≤ 0 generalizing k P F b
  --> this : ∀ {b : ℝ} {P F : ℝ → ℝ}, Nice P → Nice F → ∀ (k : ℤ), b = cmap (quad k) (P b) (F b) → (∀ (up : Bool), 0 ≤ gap1 (quad k) P F up) → k ≤ 0 → Step (quad k) (P b) b (F b)
  --> hk : ¬k ≤ 0
  · simpa only [neg_quad, ng_neg, neg_neg] using (@this (-b) _ _ hP.ng hF.ng (-k)
      (by rw [ng_neg, ng_neg, ← neg_quad, cmap_neg, ← e]) (fun _ => (h _).trans_eq gap1_not) (by omega)).neg
  --> hk : k ≤ 0
  have hb := (congrArg abs e).trans_le (abs_cmap_quad_le ..)
  --> hb : |b| ≤ π / 4
  have key {P F b k} (hP : Nice P) (hF : Nice F) (hb : |b| ≤ π / 4) (h : 0 ≤ th (ng P) (quad (-k)) + th F (quad k)) x :=
    (hF.like_th hb k (P b)).le.1 (by linarith only [h, (hP.like_th' hb k).ge.2 x])
  --> key : ∀ {P F : ℝ → ℝ} {b : ℝ} {k : ℤ}, Nice P → Nice F → |b| ≤ π / 4 → 0 ≤ th (ng P) (quad (-k)) + th F (quad k) → (0 ≤ if 0 < k then max (missRes (-k).toNat (-P b) (-b) + missRes k.toNat (P b) b) (missRes k.toNat (P b) b) else missRes k.toNat (P b) b) → (if k < 0 then max (missRes k.toNat (P b) b + missRes (-k).toNat (-P b) (-b)) (missRes (-k).toNat (-F b) (-b)) else missRes (-k).toNat (-F b) (-b)) ≤ 0
  have h1 := key hP hF hb (h true)
  --> h1 : (0 ≤ if 0 < k then max (missRes (-k).toNat (-P b) (-b) + missRes k.toNat (P b) b) (missRes k.toNat (P b) b) else missRes k.toNat (P b) b) → (if k < 0 then max (missRes k.toNat (P b) b + missRes (-k).toNat (-P b) (-b)) (missRes (-k).toNat (-F b) (-b)) else missRes (-k).toNat (-F b) (-b)) ≤ 0
  have h2 := key hP.ng hF.ng ((abs_neg b).trans_le hb) (k := -k) ((h false).trans_eq (gap1_not (up := true)))
  --> h2 : (0 ≤ if 0 < -k then max (missRes (- -k).toNat (-ng P (-b)) (- -b) + missRes (-k).toNat (ng P (-b)) (-b)) (missRes (-k).toNat (ng P (-b)) (-b)) else missRes (-k).toNat (ng P (-b)) (-b)) → (if -k < 0 then max (missRes (-k).toNat (ng P (-b)) (-b) + missRes (- -k).toNat (-ng P (-b)) (- -b)) (missRes (- -k).toNat (-ng F (-b)) (- -b)) else missRes (- -k).toNat (-ng F (-b)) (- -b)) ≤ 0
  rw [(like_cmap hk hb ..).eq] at e
  --> e : min (-missRes k.toNat (P b) b) (max (missRes (-k).toNat (-P b) (-b)) (missRes (-k).toNat (-F b) (-b) - missRes k.toNat (P b) b)) = 0
  have m := (missRes_sub k (P b) b (F b)).trans (add_comm (sin (F b)) _ ▸ missRes_sub k (F b) b (P b)).symm
  --> m : missRes k.toNat (P b) b - missRes (-k).toNat (-F b) (-b) = missRes k.toNat (F b) b - missRes (-k).toNat (-P b) (-b)
  simp only [ng_neg, neg_neg, neg_pos, neg_lt_zero, hk.not_gt, if_false] at h1 h2
  --> h1 : 0 ≤ missRes k.toNat (P b) b → …
  --> h2 : (0 ≤ if k < 0 then max (missRes k.toNat (P b) b + missRes (-k).toNat (-P b) (-b)) (missRes (-k).toNat (-P b) (-b)) else missRes (-k).toNat (-P b) (-b)) → missRes k.toNat (F b) b ≤ 0
  rw [step_quad hb]
  --> ⊢ missRes (-k).toNat (-F b) (-b) = missRes k.toNat (P b) b ∧ missRes k.toNat (P b) b ≤ 0 ∧ missRes (-k).toNat (-P b) (-b) ≤ 0
  generalize missRes _ (P b) _ = G, missRes _ (-P b) _ = H, missRes _ (F b) _ = H', missRes _ (-F b) _ = G' at *
  --> G H H' G' : ℝ;  e : min (-G) (max H (G' - G)) = 0;  m : G - G' = H' - H
  --> h1 : 0 ≤ G → (if k < 0 then max (G + H) G' else G') ≤ 0
  --> h2 : (0 ≤ if k < 0 then max (G + H) H else H) → H' ≤ 0  ⊢ G' = G ∧ G ≤ 0 ∧ H ≤ 0
  clear * - h1 h2 e m
  grind only [min_def, max_def]

/-- If the target can be missed on both sides, then the step is strictly admissible. -/
theorem step_of_crosses {F : ℝ → ℝ → ℝ} (hF : ∀ x, Nice (F x)) (ha : |a| ≤ π / 2) (e : b = aim1 l (F x) a)
    (h : Crosses (fun x => aim1 l (F x) a) b) :
    Step l a b (F x b) ∧ (∀ d, 0 < slack l a b d) ∧ Crosses (F · b) (F x b) := by
  obtain ⟨x1, x2, h1, h2⟩ := h
  --> x1 x2 : ℝ;  h1 : (fun x => aim1 l (F x) a) x1 < b;  h2 : b < (fun x => aim1 l (F x) a) x2
  rw [((hF _).like l ha b).eq] at e
  --> e : b = cmap l a (F x b)
  rw [((hF _).like l ha b).gt] at h1
  --> h1 : cmap l a (F x1 b) < b
  rw [((hF _).like l ha b).lt] at h2
  --> h2 : b < cmap l a (F x2 b)
  have M {x x'} : cmap l a (F x b) < cmap l a (F x' b) → F x b < F x' b := lt_imp_lt_of_le_imp_le fun k => by
    --> e : b = cmap l a (F x✝ b);  x' : ℝ;  k : F x' b ≤ F x b  ⊢ cmap l a (F x' b) ≤ cmap l a (F x b)
    simpa using cmap_le_add l ⟨ha, ha, (add_zero _).ge⟩ ⟨(hF _).3 _, (hF _).3 _, k.trans (add_zero _).ge⟩ le_rfl
  have w1 := (max_lt_iff.1 h1).1
  --> w1 : wall l a < b
  have w2 := h2.trans_le (cmap_le ..)
  --> w2 : b < -wall (-l) (-a)
  have B {l a b} (w1 : wall l a < b) (w2 : wall (-l) (-a) < -b) : bar l a < b := by
    refine (min_lt_iff.1 w1).elim (fun w4 => ?_) id
    --> w4 : -graze 0 (-a) < b
    have w3 := (graze_zero_le a).trans_lt w4
    --> w3 : graze 0 a < b
    cases l
    case quad k =>
      --> e : b✝ = cmap l a✝ (F x b✝);  h1 : cmap l a✝ (F x1 b✝) < b✝;  h2 : b✝ < cmap l a✝ (F x2 b✝)
      --> M : ∀ {x x' : ℝ}, cmap l a✝ (F x b✝) < cmap l a✝ (F x' b✝) → F x b✝ < F x' b✝;  w1✝ : wall l a✝ < b✝
      --> w2✝ : b✝ < -wall (-l) (-a✝);  k : ℤ;  w1 : wall (quad k) a < b;  w2 : wall (-quad k) (-a) < -b
      --> ⊢ bar (quad k) a < b
      obtain z | z : k.toNat = 0 ∨ (-k).toNat = 0 := by omega
      · rwa [bar, z]
      · rw [wall, neg_neg, neg_quad, bar, z, min_lt_iff, neg_lt_neg_iff, lt_neg] at w2
        --> w2 : b < graze 0 a ∨ b < -graze 0 (-a)
        exact (w2.elim w3.not_gt w4.not_gt).elim
    --> e : b✝ = cmap l a✝ (F x b✝);  h1 : cmap l a✝ (F x1 b✝) < b✝;  h2 : b✝ < cmap l a✝ (F x2 b✝)
    --> M : ∀ {x x' : ℝ}, cmap l a✝ (F x b✝) < cmap l a✝ (F x' b✝) → F x b✝ < F x' b✝;  w1✝ : wall l a✝ < b✝
    --> w2✝ : b✝ < -wall (-l) (-a✝);  w1 : wall stop a < b;  w2 : wall (-stop) (-a) < -b  ⊢ bar stop a < b
    all_goals exact (le_bar (quad 0) a).trans_lt w3
  have b1 := B w1 (lt_neg.1 w2)
  --> b1 : bar l a < b
  have b2 := B (lt_neg.1 w2) (by simpa only [neg_neg])
  --> b2 : bar (-l) (-a) < -b
  exact ⟨⟨le_antisymm (le_min_iff.1 ((le_max_iff.1 e.le).resolve_left w1.not_ge)).2
    ((min_le_iff.1 (max_le_iff.1 e.ge).2).resolve_left w2.not_ge), b1.le, b2.le⟩,
    Bool.forall_bool.2 ⟨sub_pos.2 b1, sub_pos.2 b2⟩, x1, x2, M (h1.trans_eq e), M (e.symm.trans_lt h2)⟩

theorem step_turn (e : gap1 (turn k) P F false = 0) : Step (turn k) (P (-(π / 2))) (-(π / 2)) (F (-(π / 2))) :=
  ⟨by rw [map_turn]; linarith only [show P _ + _ + (F _ + _) = 0 from e], le_rfl, neg_le_neg (abs_le.1 abs_top).1⟩

theorem Nice.abs_th_le (hF : Nice F) (k : ℤ) : |th F (quad k)| ≤ π / 4 := by
  rw [th]
  --> ⊢ |if k < 0 then aim1 (quad (k + 1)) F (-(π / 2)) else aim1 axis (fun b => F (b + π / 4)) (-(π / 2)) + π / 4| ≤ π / 4
  split
  --> h✝ : k < 0  ⊢ |aim1 (quad (k + 1)) F (-(π / 2))| ≤ π / 4
  · exact (hF.like _ abs_bot _).eq.1 rfl ▸ abs_cmap_quad_le ..
  --> h✝ : ¬k < 0  ⊢ |aim1 axis (fun b => F (b + π / 4)) (-(π / 2)) + π / 4| ≤ π / 4
  · rw [((hF.shift _).like _ abs_bot _).eq.1 rfl, cmap_axis, ← abs_neg, neg_add', ← Letter.map_neg, neg_neg, map_comm]
    --> ⊢ |(-axis).map (-F (aim1 axis (fun b => F (b + π / 4)) (-(π / 2)) + π / 4)) (π / 2) - π / 4| ≤ π / 4
    exact abs_graze_le 0 _

/-- The tangent ray at a zero of a gap that changes sign with the past. -/
theorem exists_tangent {P : ℝ → ℝ → ℝ} (hP : ∀ y, Nice (P y)) (hF : Nice F) (e : gap1 l (P x) F up = 0)
    (h : Crosses (fun y => gap1 l (P y) F up) 0) :
    ∃ b, b = cmap l (P x b) (F b) ∧ Crosses (P · b) (P x b) ∧ (First l up ∨ 0 < gap1 l (P x) F (!up)) := by
  wlog k : up = l.isFlight generalizing l P F up
  --> this : ∀ {l : Letter} {F : ℝ → ℝ} {up : Bool} {P : ℝ → ℝ → ℝ}, (∀ (y : ℝ), Nice (P y)) → Nice F → gap1 l (P x) F up = 0 → Crosses (fun y => gap1 l (P y) F up) 0 → up = l.isFlight → ∃ b, b = cmap l (P x b) (F b) ∧ Crosses (fun x => P x b) (P x b) ∧ (First l up ∨ 0 < gap1 l (P x) F !up)
  --> k : ¬up = l.isFlight
  · obtain ⟨b, h1, ⟨y1, y2, h2⟩, h3⟩ := @this (-l) _ (!up) _ (fun y => (hP y).ng) hF.ng (gap1_neg.trans e)
      (by simpa only [gap1_neg]) (by rwa [isFlight_neg, Bool.not_eq_iff])
    --> b : ℝ;  h1 : b = cmap (-l) (ng (P x) b) (ng F b)
    --> h3 : First (-l) !up ∨ 0 < gap1 (-l) (ng (P x)) (ng F) !!up;  y1 y2 : ℝ
    --> h2 : (fun x => ng (P x) b) y1 < ng (P x) b ∧ ng (P x) b < (fun x => ng (P x) b) y2
    refine ⟨-b, ?_, ⟨y2, y1, h2.symm.imp neg_lt_neg_iff.1 neg_lt_neg_iff.1⟩, h3.imp (fun ⟨k, e, h⟩ => ?_) (·.trans_eq gap1_neg)⟩
    --> ⊢ -b = cmap l (P x (-b)) (F (-b))
    · simpa only [← cmap_neg, ng, neg_neg] using congrArg (-·) h1
    --> x✝ : First (-l) !up;  k : ℤ;  e : -l = quad k;  h : (if (!up) = true then k else -k) < 0
    --> ⊢ First l up
    · exact ⟨-k, neg_eq_iff_eq_neg.1 e, by cases up <;> simpa using h⟩
  --> k : up = l.isFlight
  subst k
  --> e : gap1 l (P x) F l.isFlight = 0;  h : Crosses (fun y => gap1 l (P y) F l.isFlight) 0
  --> ⊢ ∃ b, b = cmap l (P x b) (F b) ∧ Crosses (fun x => P x b) (P x b) ∧ (First l l.isFlight ∨ 0 < gap1 l (P x) F !l.isFlight)
  obtain ⟨y1, y2, h1, h2⟩ := h
  --> y1 y2 : ℝ;  h1 : (fun y => gap1 l (P y) F l.isFlight) y1 < 0
  --> h2 : 0 < (fun y => gap1 l (P y) F l.isFlight) y2
  rw [← e] at h1 h2
  --> h1 : (fun y => gap1 l (P y) F l.isFlight) y1 < gap1 l (P x) F l.isFlight
  --> h2 : gap1 l (P x) F l.isFlight < (fun y => gap1 l (P y) F l.isFlight) y2
  replace h1 := lt_of_add_lt_add_right h1
  --> h1 : thr l (P y1) l.isFlight < thr l (P x) l.isFlight
  replace h2 := lt_of_add_lt_add_right h2
  --> h2 : thr l (P x) l.isFlight < thr l (P y2) l.isFlight
  rcases l with _ | τ | _ | k
  --> e : gap1 stop (P x) F stop.isFlight = 0
  --> h1 : thr stop (P y1) stop.isFlight < thr stop (P x) stop.isFlight
  --> h2 : thr stop (P x) stop.isFlight < thr stop (P y2) stop.isFlight
  --> ⊢ ∃ b, b = cmap stop (P x b) (F b) ∧ Crosses (fun x => P x b) (P x b) ∧ (First stop stop.isFlight ∨ 0 < gap1 stop (P x) F !stop.isFlight)
  · exact (lt_irrefl _ h1).elim
  --> τ : ℤ;  e : gap1 (turn τ) (P x) F (turn τ).isFlight = 0
  --> h1 : thr (turn τ) (P y1) (turn τ).isFlight < thr (turn τ) (P x) (turn τ).isFlight
  --> h2 : thr (turn τ) (P x) (turn τ).isFlight < thr (turn τ) (P y2) (turn τ).isFlight
  --> ⊢ ∃ b, b = cmap (turn τ) (P x b) (F b) ∧ Crosses (fun x => P x b) (P x b) ∧ (First (turn τ) (turn τ).isFlight ∨ 0 < gap1 (turn τ) (P x) F !(turn τ).isFlight)
  · have S := step_turn e
    --> S : Step (turn τ) (P x (-(π / 2))) (-(π / 2)) (F (-(π / 2)))
    exact ⟨_, S.eq_cmap, ⟨y1, y2, lt_of_add_lt_add_right h1, lt_of_add_lt_add_right h2⟩,
      .inr ((S.like_gap (hP x) hF nofun _).gt.2 (sub_pos.2 (neg_lt_neg (neg_lt_self pi_div_two_pos))))⟩
  --> e : gap1 axis (P x) F axis.isFlight = 0
  --> h1 : thr axis (P y1) axis.isFlight < thr axis (P x) axis.isFlight
  --> h2 : thr axis (P x) axis.isFlight < thr axis (P y2) axis.isFlight
  --> ⊢ ∃ b, b = cmap axis (P x b) (F b) ∧ Crosses (fun x => P x b) (P x b) ∧ (First axis axis.isFlight ∨ 0 < gap1 axis (P x) F !axis.isFlight)
  · exact (lt_irrefl _ h1).elim
  --> k : ℤ;  e : gap1 (quad k) (P x) F (quad k).isFlight = 0
  --> h1 : thr (quad k) (P y1) (quad k).isFlight < thr (quad k) (P x) (quad k).isFlight
  --> h2 : thr (quad k) (P x) (quad k).isFlight < thr (quad k) (P y2) (quad k).isFlight
  --> ⊢ ∃ b, b = cmap (quad k) (P x b) (F b) ∧ Crosses (fun x => P x b) (P x b) ∧ (First (quad k) (quad k).isFlight ∨ 0 < gap1 (quad k) (P x) F !(quad k).isFlight)
  have hb := hF.abs_th_le k
  --> hb : |th F (quad k)| ≤ π / 4
  replace e := eq_neg_of_add_eq_zero_left e
  --> e : thr (quad k) (P x) (quad k).isFlight = -thr (quad k) F ((quad k).isFlight ^^ (quad k).isFlight)
  have Y a := (hF.like_th hb k a).eq.1 rfl
  --> Y : ∀ (a : ℝ), (if k < 0 then max (missRes k.toNat a (th F (quad k)) + missRes (-k).toNat (-a) (-th F (quad k))) (missRes (-k).toNat (-F (th F (quad k))) (-th F (quad k))) else missRes (-k).toNat (-F (th F (quad k))) (-th F (quad k))) = 0
  change _ = -th F (quad k) at e
  --> e : thr (quad k) (P x) (quad k).isFlight = -th F (quad k)
  generalize th F (quad k) = b at e hb Y
  --> b : ℝ;  e : thr (quad k) (P x) (quad k).isFlight = -b;  hb : |b| ≤ π / 4
  --> Y : ∀ (a : ℝ), (if k < 0 then max (missRes k.toNat a b + missRes (-k).toNat (-a) (-b)) (missRes (-k).toNat (-F b) (-b)) else missRes (-k).toNat (-F b) (-b)) = 0
  rw [e] at h1 h2
  --> h2 : -b < thr (quad k) (P y2) (quad k).isFlight;  h1 : thr (quad k) (P y1) (quad k).isFlight < -b
  replace Y := Y (P x b)
  --> Y : (if k < 0 then max (missRes k.toNat (P x b) b + missRes (-k).toNat (-P x b) (-b)) (missRes (-k).toNat (-F b) (-b)) else missRes (-k).toNat (-F b) (-b)) = 0
  replace h1 := ((hP _).like_th' hb k).gt.1 h1
  --> h1 : 0 < if 0 < k then max (missRes (-k).toNat (-P y1 b) (-b) + missRes k.toNat (P y1 b) b) (missRes k.toNat (P y1 b) b) else missRes k.toNat (P y1 b) b
  replace h2 := ((hP _).like_th' hb k).lt.1 h2
  --> h2 : (if 0 < k then max (missRes (-k).toNat (-P y2 b) (-b) + missRes k.toNat (P y2 b) b) (missRes k.toNat (P y2 b) b) else missRes k.toNat (P y2 b) b) < 0
  replace e := ((hP _).like_th' hb k).eq.1 e.symm
  --> e : (if 0 < k then max (missRes (-k).toNat (-P x b) (-b) + missRes k.toNat (P x b) b) (missRes k.toNat (P x b) b) else missRes k.toNat (P x b) b) = 0
  have C a : missRes (-k).toNat (-a) (-b) + missRes k.toNat a b =
      missRes (-k).toNat (-P x b) (-b) + missRes k.toNat (P x b) b := by simp only [missRes, sin_neg]; /-> ⊢ r * (1 + -sin a) - sin (π / 4 + -b) + ↑(-k).toNat * cos (π / 4 + -b) + (r * (1 + sin a) - sin (π / 4 + b) + ↑k.toNat * cos (π / 4 + b)) = r * (1 + -sin (P x b)) - sin (π / 4 + -b) + ↑(-k).toNat * cos (π / 4 + -b) + (r * (1 + sin (P x b)) - sin (π / 4 + b) + ↑k.toNat * cos (π / 4 + b)) -/ ring
  rw [C] at h1 h2
  --> h1 : 0 < if 0 < k then max (missRes (-k).toNat (-P x b) (-b) + missRes k.toNat (P x b) b) (missRes k.toNat (P y1 b) b) else missRes k.toNat (P y1 b) b
  --> h2 : (if 0 < k then max (missRes (-k).toNat (-P x b) (-b) + missRes k.toNat (P x b) b) (missRes k.toNat (P y2 b) b) else missRes k.toNat (P y2 b) b) < 0
  obtain ⟨z, z1, z2, H⟩ : missRes k.toNat (P x b) b = 0 ∧ 0 < missRes k.toNat (P y1 b) b ∧
      missRes k.toNat (P y2 b) b < 0 ∧ (¬k < 0 → missRes (-k).toNat (-P x b) (-b) + missRes k.toNat (P x b) b < 0) := by
    split_ifs at e h1 h2 with hk
    --> hk : 0 < k
    --> e : max (missRes (-k).toNat (-P x b) (-b) + missRes k.toNat (P x b) b) (missRes k.toNat (P x b) b) = 0
    --> h1 : 0 < max (missRes (-k).toNat (-P x b) (-b) + missRes k.toNat (P x b) b) (missRes k.toNat (P y1 b) b)
    --> h2 : max (missRes (-k).toNat (-P x b) (-b) + missRes k.toNat (P x b) b) (missRes k.toNat (P y2 b) b) < 0
    · obtain ⟨h2, h3⟩ := max_lt_iff.1 h2
      --> h2 : missRes (-k).toNat (-P x b) (-b) + missRes k.toNat (P x b) b < 0
      --> h3 : missRes k.toNat (P y2 b) b < 0
      exact ⟨((max_eq_iff.1 e).resolve_left (h2.ne ·.1)).1, (lt_max_iff.1 h1).resolve_left h2.not_gt, h3, fun _ => h2⟩
    --> hk : ¬0 < k;  e : missRes k.toNat (P x b) b = 0;  h1 : 0 < missRes k.toNat (P y1 b) b
    --> h2 : missRes k.toNat (P y2 b) b < 0
    · exact ⟨e, h1, h2, fun _ => by rw [show k = 0 by omega, add_comm]; /-> x✝ : ¬k < 0  ⊢ missRes (Int.toNat 0) (P x b) b + missRes (-0).toNat (-P x b) (-b) < 0 -/ exact missRes_add_neg hb _⟩
  have M y y' := ((like_missRes k.toNat b).trans (like_sin ((hP y).3 b) ((hP y').3 b))).lt.1
  --> M : ∀ (y y' : ℝ), missRes k.toNat (P y b) b < missRes k.toNat (P y' b) b → P y b < P y' b
  refine ⟨b, and_left_comm.1 ⟨⟨y2, y1, M _ _ (z2.trans_eq z.symm), M _ _ (z.trans_lt z1)⟩, ?_⟩⟩
  --> ⊢ b = cmap (quad k) (P x b) (F b) ∧ …
  rw [z] at Y H
  --> Y : (if k < 0 then max (0 + missRes (-k).toNat (-P x b) (-b)) (missRes (-k).toNat (-F b) (-b)) else missRes (-k).toNat (-F b) (-b)) = 0
  --> H : ¬k < 0 → missRes (-k).toNat (-P x b) (-b) + 0 < 0
  split_ifs at Y with hk
  --> hk : k < 0;  Y : max (0 + missRes (-k).toNat (-P x b) (-b)) (missRes (-k).toNat (-F b) (-b)) = 0
  · exact ⟨(like_cmap hk.le hb ..).eq.2 (by rw [zero_add] at Y; rw [z, sub_zero, Y, neg_zero, min_self]), .inl ⟨k, rfl, hk⟩⟩
  --> hk : ¬k < 0;  Y : missRes (-k).toNat (-F b) (-b) = 0
  rw [add_zero] at H
  --> H : ¬k < 0 → missRes (-k).toNat (-P x b) (-b) < 0
  have S := (step_quad hb).2 ⟨Y.trans z.symm, z.le, (H hk).le⟩
  --> S : Step (quad k) (P x b) b (F b)
  exact ⟨S.eq_cmap, .inr ((S.like_gap (hP x) hF nofun _).gt.2 (sub_pos.2 (lt_neg.1 ((like_graze' hb ..).lt.2 (H hk)))))⟩

/-- The curves meet in a true step, which is tangent at the site `up`. -/
structure Tan (l : Letter) (up : Bool) (P F : ℝ → ℝ) (b : ℝ) : Prop where
  past : Nice P
  future : Nice F
  step : Step l (P b) b (F b)
  gap : gap1 l P F up = 0

variable {P₁ P₂ F₁ F₂ : ℝ → ℝ}

theorem Nice.tangent_of_le (hF : Nice F) (hG : Nice G) (h : F ≤ G)
    (e : missRes (-k).toNat (-G (th G (quad k))) (-th G (quad k)) = 0) (hb : b = th F (quad k)) (a : ℝ) :
    missRes (-k).toNat (-F b) (-b) = 0 ∧ (k ≤ 0 → missRes k.toNat a b + missRes (-k).toNat (-a) (-b) ≤ 0) := by
  have b1 : |b| ≤ π / 4 := hb ▸ hF.abs_th_le k
  have Y := (hG.like_th b1 k a).eq
  --> Y : b = th G (quad k) ↔ (if k < 0 then max (missRes k.toNat a b + missRes (-k).toNat (-a) (-b)) (missRes (-k).toNat (-G b) (-b)) else missRes (-k).toNat (-G b) (-b)) = 0
  rw [(hF.like_th b1 k a).eq] at hb
  --> hb : (if k < 0 then max (missRes k.toNat a b + missRes (-k).toNat (-a) (-b)) (missRes (-k).toNat (-F b) (-b)) else missRes (-k).toNat (-F b) (-b)) = 0
  split_ifs at hb Y with hk
  swap; /-> hk : ¬k < 0;  hb : missRes (-k).toNat (-F b) (-b) = 0;  Y : b = th G (quad k) ↔ missRes (-k).toNat (-G b) (-b) = 0 -/ · exact ⟨hb, fun _ => by rw [show k = 0 by omega]; /-> x✝ : k ≤ 0  ⊢ missRes (Int.toNat 0) a b + missRes (-0).toNat (-a) (-b) ≤ 0 -/ exact (missRes_add_neg b1 _).le⟩
  --> hk : k < 0
  --> hb : max (missRes k.toNat a b + missRes (-k).toNat (-a) (-b)) (missRes (-k).toNat (-F b) (-b)) = 0
  --> Y : b = th G (quad k) ↔ … = 0
  obtain ⟨h1, h2⟩ := max_le_iff.1 hb.le
  --> h1 : missRes k.toNat a b + missRes (-k).toNat (-a) (-b) ≤ 0;  h2 : missRes (-k).toNat (-F b) (-b) ≤ 0
  refine ⟨(max_eq_iff.1 hb).elim (fun z => ?_) (·.1), fun _ => h1⟩
  --> z : missRes k.toNat a b + missRes (-k).toNat (-a) (-b) = 0 ∧ missRes (-k).toNat (-F b) (-b) ≤ missRes k.toNat a b + missRes (-k).toNat (-a) (-b)
  --> ⊢ missRes (-k).toNat (-F b) (-b) = 0
  have M := ((like_missRes (-k).toNat (-b)).trans
    (like_sin ((abs_neg _).trans_le (hG.3 b)) ((abs_neg _).trans_le (hF.3 b)))).le.2 (neg_le_neg (h b))
  --> M : missRes (-k).toNat (-G b) (-b) ≤ missRes (-k).toNat (-F b) (-b)
  rw [← Y.2 ((max_eq_left (M.trans z.2)).trans z.1)] at e
  --> e : missRes (-k).toNat (-G b) (-b) = 0
  exact h2.antisymm (e.ge.trans M)

theorem ng_le_ng (h : F ≤ G) : ng G ≤ ng F := fun _ => neg_le_neg (h _)

namespace Tan

protected theorem neg (h : Tan l up P F b) : Tan (-l) (!up) (ng P) (ng F) (-b) :=
  ⟨h.1.ng, h.2.ng, by simpa only [ng_neg] using h.3.neg, gap1_neg.trans h.4⟩

protected theorem symm (h : Tan l up P F b) : Tan l (up ^^ l.isFlight) F P b :=
  ⟨h.2, h.1, h.3.symm, by simpa [gap1, add_comm] using h.4⟩

theorem tangent (h : Tan (quad k) true P F b) : missRes (-k).toNat (-F (th F (quad k))) (-th F (quad k)) = 0 := by
  have hb := h.3.abs_quad
  --> hb : |b| ≤ π / 4
  have z := (like_graze hb ..).eq.1 (sub_eq_zero.1 ((h.3.like_gap h.1 h.2 nofun true).eq.1 h.4))
  --> z : 0 = missRes k.toNat (P b) b
  obtain ⟨h1, -, h2⟩ := (step_quad hb).1 h.3
  --> h1 : missRes (-k).toNat (-F b) (-b) = missRes k.toNat (P b) b
  --> h2 : missRes (-k).toNat (-P b) (-b) ≤ 0
  rw [← (h.2.like_th hb k (P b)).eq.2 (by rw [h1, ← z, zero_add, max_eq_right h2, ite_self]), h1, z]

theorem between (h1 : Tan l up P₁ F₁ b) (h2 : Tan l up P₂ F₂ b') (hl : l ≠ .stop) (hP : Nice P) (hF : Nice F)
    (e : gap1 l P F up = 0) (f1 : F₁ ≤ F) (f2 : F ≤ F₂) (p1 : P₁ ≤ P ∨ P₂ ≤ P) (p2 : P ≤ P₂ ∨ P ≤ P₁) :
    ∃ b, Tan l up P F b := by
  wlog k : up = l.isFlight generalizing l up P F P₁ F₁ P₂ F₂ b b'
  --> this : ∀ {b b' : ℝ} {l : Letter} {P F : ℝ → ℝ} {up : Bool} {P₁ P₂ F₁ F₂ : ℝ → ℝ}, Tan l up P₁ F₁ b → Tan l up P₂ F₂ b' → l ≠ stop → Nice P → Nice F → gap1 l P F up = 0 → F₁ ≤ F → F ≤ F₂ → P₁ ≤ P ∨ P₂ ≤ P → P ≤ P₂ ∨ P ≤ P₁ → up = l.isFlight → ∃ b, Tan l up P F b
  --> k : ¬up = l.isFlight
  · obtain ⟨b, h⟩ := this h2.neg h1.neg (mt neg_eq_iff_eq_neg.1 hl) hP.ng hF.ng (gap1_neg.trans e) (ng_le_ng f2)
      (ng_le_ng f1) (p2.imp ng_le_ng ng_le_ng) (p1.imp ng_le_ng ng_le_ng) (by rwa [isFlight_neg, Bool.not_eq_iff])
    --> h1 : Tan l up P₁ F₁ b✝;  h : Tan (-l) (!up) (ng P) (ng F) b
    exact ⟨-b, by simpa only [neg_neg, ng_ng, Bool.not_not] using h.neg⟩
  --> k : up = l.isFlight
  subst k
  --> h1 : Tan l l.isFlight P₁ F₁ b;  h2 : Tan l l.isFlight P₂ F₂ b';  e : gap1 l P F l.isFlight = 0
  --> ⊢ ∃ b, Tan l l.isFlight P F b
  rcases l with _ | τ | _ | k
  --> hl : stop ≠ stop;  h1 : Tan stop stop.isFlight P₁ F₁ b;  h2 : Tan stop stop.isFlight P₂ F₂ b'
  --> e : gap1 stop P F stop.isFlight = 0  ⊢ ∃ b, Tan stop stop.isFlight P F b
  · exact (hl rfl).elim
  --> τ : ℤ;  hl : turn τ ≠ stop;  h1 : Tan (turn τ) (turn τ).isFlight P₁ F₁ b
  --> h2 : Tan (turn τ) (turn τ).isFlight P₂ F₂ b';  e : gap1 (turn τ) P F (turn τ).isFlight = 0
  --> ⊢ ∃ b, Tan (turn τ) (turn τ).isFlight P F b
  · exact ⟨_, hP, hF, step_turn e, e⟩
  --> hl : axis ≠ stop;  h1 : Tan axis axis.isFlight P₁ F₁ b;  h2 : Tan axis axis.isFlight P₂ F₂ b'
  --> e : gap1 axis P F axis.isFlight = 0  ⊢ ∃ b, Tan axis axis.isFlight P F b
  · exact ((add_pos one_pos one_pos).ne' e).elim
  --> k : ℤ;  hl : quad k ≠ stop;  h1 : Tan (quad k) (quad k).isFlight P₁ F₁ b
  --> h2 : Tan (quad k) (quad k).isFlight P₂ F₂ b';  e : gap1 (quad k) P F (quad k).isFlight = 0
  --> ⊢ ∃ b, Tan (quad k) (quad k).isFlight P F b
  obtain ⟨Q, G, c, h, p⟩ : ∃ Q G c, Tan (quad k) true Q G c ∧ Q ≤ P := p1.elim (⟨_, _, _, h1, ·⟩) (⟨_, _, _, h2, ·⟩)
  have X := hP.ng.tangent_of_le h.1.ng (ng_le_ng p) h.symm.neg.tangent (neg_eq_of_add_eq_zero_left e) (-P (th F (quad k)))
  --> X : missRes (- -k).toNat (-ng P (-thr (quad k) F ((quad k).isFlight ^^ (quad k).isFlight))) (- -thr (quad k) F ((quad k).isFlight ^^ (quad k).isFlight)) = 0 ∧ (-k ≤ 0 → missRes (-k).toNat (-P (th F (quad k))) (-thr (quad k) F ((quad k).isFlight ^^ (quad k).isFlight)) + missRes (- -k).toNat (- -P (th F (quad k))) (- -thr (quad k) F ((quad k).isFlight ^^ (quad k).isFlight)) ≤ 0)
  have Y := hF.tangent_of_le h2.2 f2 h2.tangent rfl (P (th F (quad k)))
  --> Y : missRes (-k).toNat (-F (th F (quad k))) (-th F (quad k)) = 0 ∧ (k ≤ 0 → missRes k.toNat (P (th F (quad k))) (th F (quad k)) + missRes (-k).toNat (-P (th F (quad k))) (-th F (quad k)) ≤ 0)
  simp only [ng_neg, neg_neg, isFlight, Bool.xor_self, thr] at X
  --> X : missRes k.toNat (P (th F (quad k))) (th F (quad k)) = 0 ∧ (-k ≤ 0 → missRes (-k).toNat (-P (th F (quad k))) (-th F (quad k)) + missRes k.toNat (P (th F (quad k))) (th F (quad k)) ≤ 0)
  refine ⟨_, hP, hF, (step_quad (hF.abs_th_le k)).2 ⟨Y.1.trans X.1.symm, X.1.le, ?_⟩, e⟩
  --> ⊢ missRes (-k).toNat (-P (th F (quad k))) (-th F (quad k)) ≤ 0
  rcases le_total k 0 with hk | hk
  --> hk : k ≤ 0
  · linarith only [X.1, Y.2 hk]
  --> hk : 0 ≤ k
  · linarith only [X.1, X.2 (neg_nonpos.2 hk)]

theorem cone (h : Tan l up P F b) (h' : Tan l up P₂ F₂ b') (hl : l ≠ .stop) (f : F ≤ F₂) :
    b ≤ b' ∧ b' - b ≤ F₂ b' - F b := by
  have key {P F b Q G c e} (h : Tan l up P F b) (h' : Tan l up Q G c) (he : 0 ≤ e) (k : F b ≤ G c + e) :
      b ≤ c + 4 / 5 * e := by
    have Z {P F b} (h : Tan l up P F b) := (h.3.symm.like_gap h.2 h.1 hl _).eq.1 h.symm.4
    --> Z : ∀ {P F : ℝ → ℝ} {b : ℝ}, Tan l up P F b → slack l (F b) b (up ^^ l.isFlight ^^ l.isFlight) = 0
    have N : Near _ _ _ := ⟨h.2.3 b, h'.2.3 c, k⟩
    --> N : Near (F b) (G c) e
    have B {a a'} l (N : Near a a' e) := bar_le_add l (g := 4 / 5 * e) N (by positivity) (by linarith only)
    --> B : ∀ {a a' : ℝ} (l : Letter), Near a a' e → bar l a ≤ bar l a' + 4 / 5 * e
    generalize (up ^^ _ ^^ _) = d at Z
    --> d : Bool;  Z : ∀ {P F : ℝ → ℝ} {b : ℝ}, Tan l up P F b → slack l (F b) b d = 0
    cases d <;> simp only [slack] at Z
    --> Z : ∀ {P F : ℝ → ℝ} {b : ℝ}, Tan l up P F b → b - bar l (F b) = 0
    · linarith only [Z h, Z h', B l N]
    --> Z : ∀ {P F : ℝ → ℝ} {b : ℝ}, Tan l up P F b → -b - bar (-l) (-F b) = 0
    · linarith only [Z h, Z h', B (-l) N.neg]
  have k : b ≤ b' := not_lt.1 fun k => by
    --> k : b' < b  ⊢ False
    linarith only [k, key h h' (sub_pos.2 k).le ((f b).trans (h'.2.le (sub_pos.2 k).le (add_sub_cancel ..).ge))]
  have c := (f b).trans (h'.2.1 k)
  --> c : F b ≤ F₂ b'
  exact ⟨k, by linarith only [k, key h' h (sub_nonneg.2 c) (add_sub_cancel ..).ge]⟩

end Tan

/-- Above a true step, in the unstable cone, the lower clamp does nothing. -/
theorem Step.above (h : Step l a' b' c') (e : b = cmap l a c) (ha : Near a' a 0) (hc : Near c' c 0)
    (hb : a - a' ≤ b - b') : bar l a ≤ b ∧ b ≤ l.map a c ∧ b - b' ≤ c - c' := by
  have N : Near a a' (b - b') := ⟨ha.2, ha.1, sub_le_iff_le_add'.1 hb⟩
  have p : b' ≤ b := by linarith only [ha.3, hb]
  have B := bar_le_add l (g := 4 / 5 * (b - b')) N (by linarith only [p]) (by linarith only)
  --> B : bar l a ≤ bar l a' + 4 / 5 * (b - b')
  refine ⟨by linarith only [B, h.2, p], (le_max_iff.1 e.le).elim (fun k => ?_) (le_min_iff.1 · |>.2), not_lt.1 fun k => ?_⟩
  --> k : b ≤ wall l a  ⊢ b ≤ l.map a c
  · linarith only [(le_min_iff.1 k).2, B, h.1, h.2, map_le_add l ha hc le_rfl (by simp) (by simp) (by simp)]
  --> k : c - c' < b - b'  ⊢ False
  · linarith only [e, h.eq_cmap, cmap_lt_add l N hc.2 hc.1 (sub_lt_iff_lt_add'.1 k) (by linarith only [k, hc.3])]

end L.Geo
end
end

section -- L.Geo.Gap
/-! # The pruning front: a track is admissible iff all the gaps `A y + B x` are positive. -/

set_option autoImplicit false
set_option maxHeartbeats 100000

noncomputable section
namespace L.Geo
open Real Letter Set

/-- The coordinate that grows into the allowed side of a bound of direction `d`. -/
def sg (d : Bool) (x : ℝ) : ℝ := bif d then -x else x

/-- The variable at `i + 1` that aims at the right pin `x`, as a function of the variable at `i`. -/
def nxt (w : Word) (i : ℕ) (x : ℝ) : ℝ → ℝ := aim x (w.drop i)

def prv (w : Word) (i : ℕ) : ℝ → ℝ → ℝ := nxt w.reverse (w.length - i)

/-- The threshold of the right half-word of a site, which is a bound of direction `d` on `x`. -/
def fut (w : Word) (i : ℕ) (d : Bool) (x : ℝ) : ℝ :=
  if w.length < i then π / 2 + sg d x else thr (nth w i) (nxt w i x) d

def gap (w : Word) (i : ℕ) (up : Bool) (y x : ℝ) : ℝ :=
  fut w.reverse (w.length + 1 - i) up y + fut w i (up ^^ (nth w i).isFlight) x

def site (w : Word) (i : ℕ) (up : Bool) : Cut := siteCut (nth w i) i up

/-- Weak admissibility. -/
structure WAdm (w : Word) (y x : ℝ) : Prop where
  word : IsWord w
  gap : ∀ i up, 0 ≤ gap w i up y x

structure Run (w : Word) (y x : ℝ) : Prop where
  word : IsWord w
  left : |y| ≤ π / 2
  right : |x| ≤ π / 2
  step : ∀ i < w.length, Step (nth w (i + 1)) (trk w y x i) (trk w y x (i + 1)) (trk w y x (i + 2))

/-- The weakly admissible part of the curve of a site. -/
structure Arc (w : Word) (i : ℕ) (up : Bool) (y x : ℝ) : Prop where
  adm : WAdm w y x
  gap : gap w i up y x = 0

variable {w : Word} {i j : ℕ} {up d : Bool} {a b e y x y' x' y₁ x₁ y₂ x₂ : ℝ}

theorem sg_not : sg (!d) x = -sg d x := by cases d <;> simp [sg]
theorem sg_neg : sg d (-x) = -sg d x := by cases d <;> rfl
theorem sg_sub : sg d (x - y) = sg d x - sg d y := by cases d; /-> ⊢ sg false (x - y) = sg false x - sg false y -/ exacts [rfl, neg_sub' ..]
theorem sg_sign : sg d (sign x) = sign (sg d x) := by cases d; /-> ⊢ sg false x.sign = (sg false x).sign -/ exacts [rfl, Real.sign_neg.symm]
theorem sg_sg : sg d (sg d x) = x := by cases d; /-> ⊢ sg false (sg false x) = x -/ exacts [rfl, neg_neg x]
theorem sg_zero : sg d 0 = 0 := by cases d; /-> ⊢ sg false 0 = 0 -/ exacts [rfl, neg_zero]
theorem sg_inj (h : sg d x = sg d y) : x = y := by rw [← @sg_sg d x, h, sg_sg]
theorem abs_sg : |sg d x| = |x| := by cases d; /-> ⊢ |sg false x| = |x| -/ exacts [rfl, abs_neg x]

theorem abs_le_iff_sg : |x| ≤ a ↔ ∀ d, 0 ≤ a + sg d x := by
  simp only [abs_le, Bool.forall_bool, ← neg_le_iff_add_nonneg', sg, cond, neg_le_neg_iff]

theorem abs_lt_iff_sg : |x| < a ↔ ∀ d, 0 < a + sg d x := by
  simp only [abs_lt, Bool.forall_bool, ← neg_lt_iff_pos_add', sg, cond, neg_lt_neg_iff]

theorem nice_nxt : Nice (nxt w i x) := nice_aim ..

theorem nice_prv : Nice (prv w i x) := nice_aim ..

theorem nxt_eq (h : i < w.length) : nxt w i x = aim1 (nth w (i + 1)) (nxt w (i + 1) x) := by
  rw [nxt, List.drop_eq_getElem_cons h, nth_succ_of_lt h]; /-> ⊢ aim x (w[i] :: List.drop (i + 1) w) = aim1 w[i] (nxt w (i + 1) x) -/ rfl

theorem nxt_length : nxt w w.length x a = cl x := by rw [nxt, List.drop_length]; /-> ⊢ aim x [] a = cl x -/ rfl

theorem nxt_mono (h : x ≤ x') : nxt w i x ≤ nxt w i x' := fun b => by
  --> ⊢ nxt w i x b ≤ nxt w i x' b
  simpa only [add_zero] using! aim_le_add le_rfl (h.trans (add_zero _).ge) (w.drop i) b

theorem prv_zero : prv w 0 y a = cl y := by rw [prv, Nat.sub_zero, ← w.length_reverse, nxt_length]

theorem prv_succ (h : i < w.length) : prv w (i + 1) y = aim1 (nth w (i + 1)) (prv w i y) := by
  rw [prv, nxt_eq (by rw [w.length_reverse]; omega), nth_reverse (j := i + 1) (by omega), prv]
  --> ⊢ aim1 (nth w (i + 1)) (nxt (List.reverse w) (List.length w - (i + 1) + 1) y) = aim1 (nth w (i + 1)) (nxt (List.reverse w) (List.length w - i) y)
  congr 2; /-> ⊢ List.length w - (i + 1) + 1 = List.length w - i -/ omega

theorem nth_ne_stop (hw : IsWord w) (h : i < w.length) : nth w (i + 1) ≠ .stop := fun e => by
  --> ⊢ False
  simpa [e, isFlight, isTurn] using hw.shape _ i.succ_pos h

theorem fut_le_add (he : 0 ≤ e) (h : sg d x ≤ sg d x' + e) : fut w i d x ≤ fut w i d x' + e := by
  unfold fut
  --> ⊢ (if List.length w < i then π / 2 + sg d x else thr (nth w i) (nxt w i x) d) ≤ (if List.length w < i then π / 2 + sg d x' else thr (nth w i) (nxt w i x') d) + e
  split
  --> h✝ : List.length w < i  ⊢ π / 2 + sg d x ≤ π / 2 + sg d x' + e
  · linarith only [h]
  --> h✝ : ¬List.length w < i  ⊢ thr (nth w i) (nxt w i x) d ≤ thr (nth w i) (nxt w i x') d + e
  cases d <;> simp only [thr, nxt, ← aim_neg] <;> exact (nice_aim ..).th_le_add (nice_aim ..) he (aim_le_add he h _) _

theorem fut_mono (h : sg d x ≤ sg d x') : fut w i d x ≤ fut w i d x' :=
  (fut_le_add le_rfl (h.trans (add_zero _).ge)).trans (add_zero _).le

@[fun_prop] theorem continuous_fut : Continuous (fut w i d) := (LipschitzWith.of_le_add fun x x' =>
  fut_le_add dist_nonneg (by rw [← sub_le_iff_le_add', ← sg_sub]; exact le_of_abs_le abs_sg.le)).continuous

@[fun_prop] theorem continuous_gap {Z : Type*} [TopologicalSpace Z] {Y X : Z → ℝ} (hY : Continuous Y) (hX : Continuous X) :
    Continuous fun z => gap w i up (Y z) (X z) := (continuous_fut.comp hY).add (continuous_fut.comp hX)

theorem gap_mono (hy : sg up y ≤ sg up y') (hx : sg (up ^^ (nth w i).isFlight) x ≤ sg (up ^^ (nth w i).isFlight) x') :
    gap w i up y x ≤ gap w i up y' x' := add_le_add (fut_mono hy) (fut_mono hx)

theorem fut_neg : fut (negW w) i (!d) (-x) = fut w i d x := by
  rw [fut, length_negW, sg_not, sg_neg, neg_neg, nth_negW, nxt, ← negW_drop, aim_neg, thr_neg]; /-> ⊢ (if List.length w < i then π / 2 + sg d x else thr (nth w i) (aim x (List.drop i w)) d) = fut w i d x -/ rfl

theorem gap_neg : gap (negW w) i (!up) (-y) (-x) = gap w i up y x := by
  rw [gap, ← negW_reverse, fut_neg, Bool.not_xor, fut_neg, length_negW, nth_negW, isFlight_neg, gap]

theorem gap_reverse (h : i + j = w.length + 1) : gap w.reverse j (up ^^ (nth w i).isFlight) x y = gap w i up y x := by
  rw [gap, gap, nth_reverse ((add_comm ..).trans h), w.length_reverse, ← h, add_comm]; /-> ⊢ fut (List.reverse w) j (up ^^ (nth w i).isFlight ^^ (nth w i).isFlight) y + fut (List.reverse w).reverse (i + j - j) (up ^^ (nth w i).isFlight) x = fut (List.reverse w) (i + j - i) up y + fut w i (up ^^ (nth w i).isFlight) x -/ simp

theorem gap_reverse' (h : i + j = w.length + 1) : gap w.reverse j d x y = gap w i (d ^^ (nth w i).isFlight) y x := by
  simp [← gap_reverse h]

theorem gap_last (h : w.length < i) : gap w i up y x = π / 2 + sg up x := by
  rw [gap, Nat.sub_eq_zero_of_le h, nth_of_length_lt h, fut, fut, if_pos h]
  --> ⊢ (if (List.reverse w).length < 0 then π / 2 + sg up y else thr (nth (List.reverse w) 0) (nxt (List.reverse w) 0 y) up) + (π / 2 + sg (up ^^ stop.isFlight) x) = π / 2 + sg up x
  cases up <;> exact zero_add _

theorem gap_zero : gap w 0 up y x = π / 2 + sg up y := by
  rw [← gap_reverse (zero_add _), gap_last (by simp)]; /-> ⊢ π / 2 + sg (up ^^ (nth w 0).isFlight) y = π / 2 + sg up y -/ cases up <;> rfl

theorem gap_succ (h : i < w.length) : gap w (i + 1) up y x = gap1 (nth w (i + 1)) (prv w i y) (nxt w (i + 1) x) up := by
  rw [gap, Nat.add_sub_add_right, fut, fut, w.length_reverse, if_neg, if_neg, nth_reverse (j := i + 1), gap1, prv] <;> omega

theorem Step.prv_eq {c : ℝ} (h : Step (nth w (i + 1)) (prv w i y b) b c) (hi : i < w.length) (hc : |c| ≤ π / 2) :
    prv w (i + 1) y c = b := prv_succ hi ▸ ((nice_prv.like _ hc b).eq.2 h.symm.eq_cmap).symm

theorem like_slack (hw : IsWord w) (h : i < w.length) (up : Bool) :
    Like (slack (nth w (i + 1)) (trk w y x i) (trk w y x (i + 1)) (up ^^ (nth w (i + 1)).isFlight)) 0
      (sg up ((site w (i + 1) up).res (trk w y x))) 0 := by
  have e := hw.shape.isTrack y x i h
  --> e : trk w y x (i + 1) = (nth w (i + 1)).map (trk w y x i) (trk w y x (i + 2))
  rw [site]
  --> ⊢ Like … 0 (sg up ((siteCut (nth w (i + 1)) (i + 1) up).res (trk w y x))) 0
  generalize nth w _ = l, trk w y x = v at e
  --> l : Letter;  v : ℕ → ℝ;  e : v (i + 1) = l.map (v i) (v (i + 2))
  --> ⊢ Like (slack l (v i) (v (i + 1)) (up ^^ l.isFlight)) 0 (sg up ((siteCut l (i + 1) up).res v)) 0
  cases l
  case quad k =>
    --> k : ℤ;  e : v (i + 1) = (quad k).map (v i) (v (i + 2))
    --> ⊢ Like (slack (quad k) (v i) (v (i + 1)) (up ^^ (quad k).isFlight)) 0 (sg up ((siteCut (quad k) (i + 1) up).res v)) 0
    have hb := (congrArg abs e).trans_le (abs_quad_lt ..).le
    --> hb : |v (i + 1)| ≤ π / 4
    cases up
    --> ⊢ Like (slack (quad k) (v i) (v (i + 1)) (false ^^ (quad k).isFlight)) 0 (sg false ((siteCut (quad k) (i + 1) false).res v)) 0
    · exact (like_graze' hb (-k).toNat (-v i)).swap.congr (by simp [slack, isFlight, bar]; ring) (by simp [sg, siteCut, Cut.res])
    --> ⊢ Like (slack (quad k) (v i) (v (i + 1)) (true ^^ (quad k).isFlight)) 0 (sg true ((siteCut (quad k) (i + 1) true).res v)) 0
    · exact (like_graze hb ..).congr (sub_zero _) ((zero_sub _).trans (sub_zero _).symm)
  case axis =>
    --> e : v (i + 1) = axis.map (v i) (v (i + 2))
    --> ⊢ Like (slack axis (v i) (v (i + 1)) (up ^^ axis.isFlight)) 0 (sg up ((siteCut axis (i + 1) up).res v)) 0
    obtain ⟨h1, h2⟩ := abs_lt.1 ((congrArg abs e).trans_lt (abs_axis_lt ..))
    --> h1 : -(π / 2) < v (i + 1);  h2 : v (i + 1) < π / 2
    have P {a b : ℝ} (h1 : 0 < a) (h2 : 0 < b) : Like a 0 b 0 := ⟨iff_of_false h1.not_ge h2.not_ge, iff_of_true h1.le h2.le⟩
    cases up
    --> ⊢ Like (slack axis (v i) (v (i + 1)) (false ^^ axis.isFlight)) 0 (sg false ((siteCut axis (i + 1) false).res v)) 0
    exacts [P (sub_pos.2 (neg_lt_neg h2)) (sub_pos.2 h1), P (sub_pos.2 h1) (neg_pos.2 (sub_neg.2 h2))]
  --> e : v (i + 1) = stop.map (v i) (v (i + 2))
  --> ⊢ Like (slack stop (v i) (v (i + 1)) (up ^^ stop.isFlight)) 0 (sg up ((siteCut stop (i + 1) up).res v)) 0
  all_goals cases up; exacts [.of_sub rfl, .of_sub (congrArg (· - 0) (neg_sub' (v _) (π / 2)).symm)]

theorem gap_eq_res (hw : IsWord w) (h : i = 0 ∨ w.length < i) : gap w i up y x = sg up ((site w i up).res (trk w y x)) := by
  have E v : π / 2 + sg up (v i) = sg up ((siteCut .stop i up).res v) := by
    cases up <;> simp [sg, siteCut, Cut.res] <;> ring
  obtain rfl | h := h
  --> E : ∀ (v : ℕ → ℝ), π / 2 + sg up (v 0) = sg up ((siteCut stop 0 up).res v)
  --> ⊢ gap w 0 up y x = sg up ((site w 0 up).res (trk w y x))
  · rw [gap_zero, site, nth_zero, ← E, hw.shape.trk_zero]
  --> h : List.length w < i
  · rw [gap_last h, site, nth_of_length_lt h, ← E, hw.shape.trk_of_lt h]

namespace Run

theorem abs_le (h : Run w y x) : ∀ i, |trk w y x i| ≤ π / 2
  | 0 => h.1.shape.trk_zero.symm ▸ h.2
  | i + 1 => (lt_or_ge i w.length).elim (h.4 i · |>.abs_le) fun k => (h.1.shape.trk_of_lt (Nat.lt_succ_of_le k)).symm ▸ h.3

theorem nxt_trk (h : Run w y x) (hi : i ≤ w.length) : nxt w i x (trk w y x i) = trk w y x (i + 1) := by
  induction hi using Nat.decreasingInduction with
  --> ⊢ nxt w (List.length w) x (trk w y x (List.length w)) = trk w y x (List.length w + 1)
  | self => rw [nxt_length, cl_eq h.3, h.1.shape.trk_last]
  --> hi : i < List.length w;  ih : nxt w (i + 1) x (trk w y x (i + 1)) = trk w y x (i + 1 + 1)
  | of_succ i hi ih => rw [nxt_eq hi, eq_comm, (nice_nxt.like _ (h.abs_le i) _).eq, ih, ← (h.4 i hi).eq_cmap]

theorem prv_trk (h : Run w y x) (hi : i ≤ w.length) : prv w i y (trk w y x (i + 1)) = trk w y x i := by
  induction i with
  --> hi : 0 ≤ List.length w  ⊢ prv w 0 y (trk w y x (0 + 1)) = trk w y x 0
  | zero => rw [prv_zero, cl_eq h.2, h.1.shape.trk_zero]
  --> ih : i ≤ List.length w → prv w i y (trk w y x (i + 1)) = trk w y x i;  hi : i + 1 ≤ List.length w
  --> ⊢ prv w (i + 1) y (trk w y x (i + 1 + 1)) = trk w y x (i + 1)
  | succ i ih => exact ((ih (Nat.le_of_succ_le hi)).symm ▸ h.4 i hi).prv_eq hi (h.abs_le _)

theorem loc (h : Run w y x) (hi : i < w.length) : Step (nth w (i + 1)) (prv w i y (trk w y x (i + 1))) (trk w y x (i + 1))
    (nxt w (i + 1) x (trk w y x (i + 1))) := by rw [h.nxt_trk hi, h.prv_trk hi.le]; /-> ⊢ Step (nth w (i + 1)) (trk w y x i) (trk w y x (i + 1)) (trk w y x (i.succ + 1)) -/ exact h.4 i hi

theorem like (h : Run w y x) (i : ℕ) (up : Bool) : Like (gap w i up y x) 0 (sg up ((site w i up).res (trk w y x))) 0 := by
  by_cases k : i = 0 ∨ w.length < i
  --> k : i = 0 ∨ List.length w < i
  · exact gap_eq_res h.1 k ▸ .of_sub rfl
  --> k : ¬(i = 0 ∨ List.length w < i)
  obtain _ | i := i
  --> k : ¬(0 = 0 ∨ List.length w < 0)  ⊢ Like (gap w 0 up y x) 0 (sg up ((site w 0 up).res (trk w y x))) 0
  · exact (k (.inl rfl)).elim
  --> k : ¬(i + 1 = 0 ∨ List.length w < i + 1)
  --> ⊢ Like (gap w (i + 1) up y x) 0 (sg up ((site w (i + 1) up).res (trk w y x))) 0
  have hi : i < w.length := by omega
  exact gap_succ hi ▸ ((h.loc hi).like_gap nice_prv nice_nxt (nth_ne_stop h.1 hi) up).trans
    ((h.prv_trk hi.le).symm ▸ like_slack h.1 hi up)

end Run

theorem run_of_res (hw : IsWord w) (h : ∀ i up, 0 ≤ sg up ((site w i up).res (trk w y x))) : Run w y x := by
  refine ⟨hw, abs_le_iff_sg.2 fun d => ?_, abs_le_iff_sg.2 fun d => ?_, fun i hi => ?_⟩
  --> d : Bool  ⊢ 0 ≤ π / 2 + sg d y
  · exact (h 0 d).trans ((gap_eq_res hw (.inl rfl)).ge.trans gap_zero.le)
  --> d : Bool  ⊢ 0 ≤ π / 2 + sg d x
  · exact (h _ d).trans ((gap_eq_res hw (.inr (lt_add_one _))).ge.trans (gap_last (lt_add_one _)).le)
  --> i : ℕ;  hi : i < List.length w
  --> ⊢ Step (nth w (i + 1)) (trk w y x i) (trk w y x (i + 1)) (trk w y x (i + 2))
  have S d := (like_slack hw hi (d ^^ (nth w (i + 1)).isFlight)).ge.2 (h ..)
  --> S : ∀ (d : Bool), 0 ≤ slack (nth w (i + 1)) (trk w y x i) (trk w y x (i + 1)) (d ^^ (nth w (i + 1)).isFlight ^^ (nth w (i + 1)).isFlight)
  simp only [Bool.xor_assoc, Bool.xor_self, Bool.xor_false] at S
  --> S : ∀ (d : Bool), 0 ≤ slack (nth w (i + 1)) (trk w y x i) (trk w y x (i + 1)) d
  exact ⟨hw.shape.isTrack y x i hi, sub_nonneg.1 (S false), sub_nonneg.1 (S true)⟩

theorem WAdm.run (h : WAdm w y x) : Run w y x := by
  have hy := abs_le_iff_sg.2 fun d => (h.2 0 d).trans_eq gap_zero
  --> hy : |y| ≤ π / 2
  have hx := abs_le_iff_sg.2 fun d => (h.2 _ d).trans_eq (gap_last (lt_add_one _))
  --> hx : |x| ≤ π / 2
  obtain ⟨z, rfl, hz⟩ : ∃ z : ℕ → ℝ, z 0 = y ∧ ∀ i, nxt w i x (z i) = z (i + 1) :=
    ⟨Nat.rec y (nxt w · x), rfl, fun _ => rfl⟩
  --> ⊢ Run w (z 0) x
  have S i (hi : i < w.length) (e : prv w i (z 0) (z (i + 1)) = z i) := step_of_gap (b := z (i + 1)) nice_prv nice_nxt
    ((nice_nxt.like _ (nice_prv.3 _) _).eq.1 (by rw [e, ← nxt_eq hi, hz])) (nth_ne_stop h.1 hi) fun up => gap_succ hi ▸ h.2 _ up
  --> S : ∀ i < List.length w, prv w i (z 0) (z (i + 1)) = z i → Step (nth w (i + 1)) (prv w i (z 0) (z (i + 1))) (z (i + 1)) (nxt w (i + 1) x (z (i + 1)))
  have E i (hi : i ≤ w.length) : prv w i (z 0) (z (i + 1)) = z i := by
    induction i with
    --> hi : 0 ≤ List.length w  ⊢ prv w 0 (z 0) (z (0 + 1)) = z 0
    | zero => rw [prv_zero, cl_eq hy]
    --> ih : i ≤ List.length w → prv w i (z 0) (z (i + 1)) = z i;  hi : i + 1 ≤ List.length w
    --> ⊢ prv w (i + 1) (z 0) (z (i + 1 + 1)) = z (i + 1)
    | succ i ih => exact hz (i + 1) ▸ (S i hi (ih (Nat.le_of_succ_le hi))).prv_eq hi (nice_nxt.3 _)
  replace S i (hi : i < w.length) : Step (nth w (i + 1)) (z i) (z (i + 1)) (z (i + 2)) := by
    simpa only [E i hi.le, hz] using S i hi (E i hi.le)
  have T i := h.1.shape.trk_eq (i := i) fun i hi => (S i hi).1
  --> T : ∀ i ≤ List.length w + 1, trk w (z 0) (z (List.length w + 1)) i = z i
  rw [← hz, nxt_length, cl_eq hx] at T
  --> T : ∀ i ≤ List.length w + 1, trk w (z 0) x i = z i
  exact ⟨h.1, hy, hx, fun i hi => by simpa (disch := omega) only [T] using S i hi⟩

theorem wadm_of_res (hw : IsWord w) (h : ∀ i up, 0 ≤ sg up ((site w i up).res (trk w y x))) : WAdm w y x :=
  ⟨hw, fun i up => ((run_of_res hw h).like i up).ge.2 (h i up)⟩

theorem forall_res_of_le {Φ : ℝ → Prop} (hw : IsWord w) (h : ∀ i ≤ w.length + 1, ∀ up, Φ (sg up ((site w i up).res (trk w y x))))
    (i : ℕ) (up : Bool) : Φ (sg up ((site w i up).res (trk w y x))) := by
  refine (le_total ..).elim (h i · up) fun k => ?_
  --> k : List.length w + 1 ≤ i
  rw [← gap_eq_res hw (.inr k), gap_last k, ← @gap_last w _ _ y _ (lt_add_one _), gap_eq_res hw (.inr (lt_add_one _))]
  --> ⊢ Φ (sg up ((site w (List.length w + 1) up).res (trk w y x)))
  exact h _ le_rfl up

/-- **The pruning front.** -/
theorem adm_iff_gap (hw : IsWord w) : Adm w (trk w y x) ↔ ∀ i up, 0 < gap w i up y x := by
  refine ⟨fun h i up => ?_, fun h i _ => ?_⟩
  --> h : Adm w (trk w y x);  i : ℕ;  up : Bool
  · have H := forall_res_of_le (Φ := (0 < ·)) hw fun i hi => Bool.forall_bool.2 ⟨(h i hi).2, neg_pos.2 (h i hi).1⟩
    --> H : ∀ (i : ℕ) (up : Bool), 0 < sg up ((site w i up).res (trk w y x))
    exact ((run_of_res hw (H · · |>.le)).like i up).gt.2 (H i up)
  --> h : ∀ (i : ℕ) (up : Bool), 0 < gap w i up y x;  i : ℕ;  x✝ : i ≤ List.length w + 1
  --> ⊢ (siteCut (nth w i) i true).res (trk w y x) < 0 ∧ 0 < (siteCut (nth w i) i false).res (trk w y x)
  · have H up := ((WAdm.run ⟨hw, (h · · |>.le)⟩).like i up).gt.1 (h i up)
    --> H : ∀ (up : Bool), 0 < sg up ((site w i up).res (trk w y x))
    exact ⟨neg_pos.1 (H true), H false⟩

theorem gap_pos_of_crosses (hw : IsWord w) (hi : i ≤ w.length) (e : prv w i y (nxt w i x a) = a)
    (h : Crosses (nxt w i · a) (nxt w i x a)) (hj : i < j) : 0 < gap w j up y x := by
  induction hi using Nat.decreasingInduction generalizing a with
  | self =>
    --> e : prv w (List.length w) y (nxt w (List.length w) x a) = a
    --> h : Crosses (fun x => nxt w (List.length w) x a) (nxt w (List.length w) x a);  hj : List.length w < j
    obtain ⟨x1, x2, h1, h2⟩ := h
    --> x1 x2 : ℝ;  h1 : (fun x => nxt w (List.length w) x a) x1 < nxt w (List.length w) x a
    --> h2 : nxt w (List.length w) x a < (fun x => nxt w (List.length w) x a) x2
    simp only [nxt_length] at h1 h2
    --> h1 : cl x1 < cl x;  h2 : cl x < cl x2
    replace h1 := (lt_max_iff.1 ((le_max_left ..).trans_lt h1)).resolve_left (lt_irrefl _)
    --> h1 : -(π / 2) < min (π / 2) x
    replace h2 := (max_lt_iff.1 (h2.trans_le (le_of_abs_le (abs_cl_le _)))).2
    --> h2 : min (π / 2) x < π / 2
    exact gap_last hj ▸ abs_lt_iff_sg.1 (abs_lt.2 ⟨(lt_min_iff.1 h1).2, (min_lt_iff.1 h2).resolve_left (lt_irrefl _)⟩) up
  | of_succ i hi ih =>
    --> hi : i < List.length w
    --> ih : ∀ {a : ℝ}, prv w (i + 1) y (nxt w (i + 1) x a) = a → Crosses (fun x => nxt w (i + 1) x a) (nxt w (i + 1) x a) → i + 1 < j → 0 < gap w j up y x
    obtain ⟨S, h1, h2⟩ := step_of_crosses (@nice_nxt w _) (e ▸ nice_prv.3 _ : |a| ≤ _) (congrFun (nxt_eq hi) a)
      (by simpa only [nxt_eq hi] using h : Crosses _ (nxt w i x a))
    --> S : Step (nth w (i + 1)) a (nxt w i x a) (nxt w (i + 1) x (nxt w i x a))
    --> h1 : ∀ (d : Bool), 0 < slack (nth w (i + 1)) a (nxt w i x a) d
    --> h2 : Crosses (fun x_1 => nxt w (i + 1) x_1 (nxt w i x a)) (nxt w (i + 1) x (nxt w i x a))
    generalize nxt w i x a = b at e S h1 h2
    --> b : ℝ;  e : prv w i y b = a;  S : Step (nth w (i + 1)) a b (nxt w (i + 1) x b)
    --> h1 : ∀ (d : Bool), 0 < slack (nth w (i + 1)) a b d
    --> h2 : Crosses (fun x => nxt w (i + 1) x b) (nxt w (i + 1) x b)
    subst e
    --> h : Crosses (fun x => nxt w i x (prv w i y b)) (nxt w i x (prv w i y b))
    --> S : Step (nth w (i + 1)) (prv w i y b) b (nxt w (i + 1) x b)
    --> h1 : ∀ (d : Bool), 0 < slack (nth w (i + 1)) (prv w i y b) b d
    obtain rfl | hj := Nat.eq_or_lt_of_le hj
    --> ih : ∀ {a : ℝ}, … → … → i + 1 < i.succ → 0 < gap w i.succ up y x;  hj : i < i.succ
    --> ⊢ 0 < gap w i.succ up y x
    · exact gap_succ hi ▸ (S.like_gap nice_prv nice_nxt (nth_ne_stop hw hi) up).gt.2 (h1 _)
    --> hj : i.succ < j
    · exact ih (S.prv_eq hi (nice_nxt.3 _)) h2 hj

/-- On an edge, all the earlier constraints hold strictly. -/
theorem gap_pos_of_edge (hw : IsWord w) (e : gap w i up y x = 0) (h : Crosses (gap w i up · x) 0) :
    (∀ j < i, ∀ d, 0 < gap w j d y x) ∧ (First (nth w i) up ∨ 0 < gap w i (!up) y x) := by
  obtain _ | i := i
  --> e : gap w 0 up y x = 0;  h : Crosses (fun x_1 => gap w 0 up x_1 x) 0
  --> ⊢ (∀ j < 0, ∀ (d : Bool), 0 < gap w j d y x) ∧ (First (nth w 0) up ∨ 0 < gap w 0 (!up) y x)
  · rw [gap_zero] at e ⊢
    --> e : π / 2 + sg up y = 0
    --> ⊢ (∀ j < 0, ∀ (d : Bool), 0 < gap w j d y x) ∧ (First (nth w 0) up ∨ 0 < π / 2 + sg (!up) y)
    exact ⟨nofun, .inr (by linarith only [e, @sg_not up y, pi_pos])⟩
  --> e : gap w (i + 1) up y x = 0;  h : Crosses (fun x_1 => gap w (i + 1) up x_1 x) 0
  --> ⊢ (∀ j < i + 1, ∀ (d : Bool), 0 < gap w j d y x) ∧ (First (nth w (i + 1)) up ∨ 0 < gap w (i + 1) (!up) y x)
  have hi : i < w.length := not_le.1 fun k => by
    --> k : List.length w ≤ i  ⊢ False
    obtain ⟨_, _, h⟩ := h
    --> h : (fun x_1 => gap w (i + 1) up x_1 x) w✝¹ < 0 ∧ 0 < (fun x_1 => gap w (i + 1) up x_1 x) w✝
    simp only [gap_last (Nat.lt_succ_of_le k)] at h
    --> h : π / 2 + sg up x < 0 ∧ 0 < π / 2 + sg up x
    exact h.1.not_gt h.2
  simp only [gap_succ hi] at e h ⊢
  --> e : gap1 (nth w (i + 1)) (prv w i y) (nxt w (i + 1) x) up = 0
  --> h : Crosses (fun x_1 => gap1 (nth w (i + 1)) (prv w i x_1) (nxt w (i + 1) x) up) 0
  --> ⊢ … ∧ (First (nth w (i + 1)) up ∨ 0 < gap1 (nth w (i + 1)) (prv w i y) (nxt w (i + 1) x) !up)
  obtain ⟨b, h1, h2, h3⟩ := exists_tangent (@nice_prv w i) nice_nxt e h
  --> b : ℝ;  h1 : b = cmap (nth w (i + 1)) (prv w i y b) (nxt w (i + 1) x b)
  --> h2 : Crosses (fun x => prv w i x b) (prv w i y b)
  --> h3 : First (nth w (i + 1)) up ∨ 0 < gap1 (nth w (i + 1)) (prv w i y) (nxt w (i + 1) x) !up
  refine ⟨fun j hj d => ?_, h3⟩
  --> j : ℕ;  hj : j < i + 1;  d : Bool  ⊢ 0 < gap w j d y x
  rw [← gap_reverse (j := w.length + 1 - j) (by omega)]
  --> ⊢ 0 < gap (List.reverse w) (List.length w + 1 - j) (d ^^ (nth w j).isFlight) x y
  refine gap_pos_of_crosses hw.reverse (by simp) ?_ h2 (by omega)
  --> ⊢ prv (List.reverse w) (List.length w - i) x (nxt (List.reverse w) (List.length w - i) y b) = b
  rw [prv, w.reverse_reverse, w.length_reverse, Nat.sub_sub_self hi.le, nxt_eq hi]
  --> ⊢ aim1 (nth w (i + 1)) (nxt w (i + 1) x) (nxt (List.reverse w) (List.length w - i) y b) = b
  exact ((nice_nxt.like _ (nice_prv.3 _) _).eq.2 h1).symm

theorem gap_nonneg_of_cone (h1 : Run w y₁ x₁) (h2 : Run w y₂ x₂) (x1 : x₁ ≤ x) (x2 : x ≤ x₂) (hi : i ≤ w.length)
    (e : prv w i y (nxt w i x a) = a) (c1 : trk w y₁ x₁ i ≤ a ∧ a - trk w y₁ x₁ i ≤ nxt w i x a - trk w y₁ x₁ (i + 1))
    (c2 : a ≤ trk w y₂ x₂ i ∧ trk w y₂ x₂ i - a ≤ trk w y₂ x₂ (i + 1) - nxt w i x a) (hj : i < j) :
    0 ≤ gap w j up y x := by
  induction hi using Nat.decreasingInduction generalizing a with
  --> e : prv w (List.length w) y (nxt w (List.length w) x a) = a
  --> c1 : trk w y₁ x₁ (List.length w) ≤ a ∧ a - trk w y₁ x₁ (List.length w) ≤ nxt w (List.length w) x a - trk w y₁ x₁ (List.length w + 1)
  --> c2 : a ≤ trk w y₂ x₂ (List.length w) ∧ trk w y₂ x₂ (List.length w) - a ≤ trk w y₂ x₂ (List.length w + 1) - nxt w (List.length w) x a
  --> hj : List.length w < j
  | self => exact gap_last hj ▸ abs_le_iff_sg.1 (abs_le.2 ⟨(abs_le.1 h1.3).1.trans x1, x2.trans (abs_le.1 h2.3).2⟩) up
  | of_succ i hi ih =>
    --> hi : i < List.length w
    --> ih : ∀ {a : ℝ}, prv w (i + 1) y (nxt w (i + 1) x a) = a → trk w y₁ x₁ (i + 1) ≤ a ∧ a - trk w y₁ x₁ (i + 1) ≤ nxt w (i + 1) x a - trk w y₁ x₁ (i + 1 + 1) → a ≤ trk w y₂ x₂ (i + 1) ∧ trk w y₂ x₂ (i + 1) - a ≤ trk w y₂ x₂ (i + 1 + 1) - nxt w (i + 1) x a → i + 1 < j → 0 ≤ gap w j up y x
    have ha : |a| ≤ _ := e ▸ nice_prv.3 _
    --> ha : |a| ≤ π / 2
    have E := (nice_nxt.like _ ha _).eq.1 (congrFun (nxt_eq (x := x) hi) a)
    --> E : nxt w i x a = cmap (nth w (i + 1)) a (nxt w (i + 1) x (nxt w i x a))
    generalize nxt w i x a = b at e E c1 c2
    --> b : ℝ;  e : prv w i y b = a;  E : b = cmap (nth w (i + 1)) a (nxt w (i + 1) x b)
    --> c1 : trk w y₁ x₁ i ≤ a ∧ a - trk w y₁ x₁ i ≤ b - trk w y₁ x₁ (i + 1)
    --> c2 : a ≤ trk w y₂ x₂ i ∧ trk w y₂ x₂ i - a ≤ trk w y₂ x₂ (i + 1) - b
    have b1 := sub_nonneg.1 ((sub_nonneg.2 c1.1).trans c1.2)
    --> b1 : trk w y₁ x₁ (i + 1) ≤ b
    have b2 := sub_nonneg.1 ((sub_nonneg.2 c2.1).trans c2.2)
    --> b2 : b ≤ trk w y₂ x₂ (i + 1)
    have N {x x' b b'} (hx : x ≤ x') (hb : b ≤ b') : Near (nxt w (i + 1) x b) (nxt w (i + 1) x' b') 0 :=
      ⟨nice_nxt.3 _, nice_nxt.3 _, (nxt_mono hx b).trans ((nice_nxt.1 hb).trans (add_zero _).ge)⟩
    obtain ⟨p1, p2, p3⟩ := (h1.4 i hi).above E ⟨h1.abs_le _, ha, c1.1.trans (add_zero _).ge⟩ (h1.nxt_trk hi ▸ N x1 b1) c1.2
    --> p1 : bar (nth w (i + 1)) a ≤ b;  p2 : b ≤ (nth w (i + 1)).map a (nxt w (i + 1) x b)
    --> p3 : b - trk w y₁ x₁ (i + 1) ≤ nxt w (i + 1) x b - trk w y₁ x₁ (i + 2)
    obtain ⟨q1, q2, q3⟩ := (h2.4 i hi).neg.above ((congrArg _ E).trans (cmap_neg ..).symm)
      (.neg ⟨ha, h2.abs_le _, c2.1.trans (add_zero _).ge⟩) (.neg (h2.nxt_trk hi ▸ N x2 b2)) (by simpa only [neg_sub_neg] using c2.2)
    --> q1 : bar (-nth w (i + 1)) (-a) ≤ -b;  q2 : -b ≤ (-nth w (i + 1)).map (-a) (-nxt w (i + 1) x b)
    --> q3 : -b - -trk w y₂ x₂ (i + 1) ≤ -nxt w (i + 1) x b - -trk w y₂ x₂ (i + 2)
    simp only [Letter.map_neg, neg_le_neg_iff, neg_sub_neg] at q2 q3
    --> q2 : (nth w (i + 1)).map a (nxt w (i + 1) x b) ≤ b
    --> q3 : trk w y₂ x₂ (i + 1) - b ≤ trk w y₂ x₂ (i + 2) - nxt w (i + 1) x b
    have S := Step.mk (p2.antisymm q2) p1 q1
    --> S : Step (nth w (i + 1)) a b (nxt w (i + 1) x b)
    subst e
    --> ha : |prv w i y b| ≤ π / 2;  E : b = cmap (nth w (i + 1)) (prv w i y b) (nxt w (i + 1) x b)
    --> c1 : trk w y₁ x₁ i ≤ prv w i y b ∧ prv w i y b - trk w y₁ x₁ i ≤ b - trk w y₁ x₁ (i + 1)
    --> c2 : prv w i y b ≤ trk w y₂ x₂ i ∧ trk w y₂ x₂ i - prv w i y b ≤ trk w y₂ x₂ (i + 1) - b
    --> p1 : bar (nth w (i + 1)) (prv w i y b) ≤ b
    --> p2 : b ≤ (nth w (i + 1)).map (prv w i y b) (nxt w (i + 1) x b)
    --> q1 : bar (-nth w (i + 1)) (-prv w i y b) ≤ -b
    --> q2 : (nth w (i + 1)).map (prv w i y b) (nxt w (i + 1) x b) ≤ b
    --> S : Step (nth w (i + 1)) (prv w i y b) b (nxt w (i + 1) x b)
    obtain rfl | hj := Nat.eq_or_lt_of_le hj
    --> ih : ∀ {a : ℝ}, … → … → … → i + 1 < i.succ → 0 ≤ gap w i.succ up y x;  hj : i < i.succ
    --> ⊢ 0 ≤ gap w i.succ up y x
    · exact gap_succ hi ▸ (S.like_gap nice_prv nice_nxt (nth_ne_stop h1.1 hi) up).ge.2
        (Bool.rec (sub_nonneg.2 p1) (sub_nonneg.2 q1) (up ^^ _))
    --> hj : i.succ < j
    · exact ih (S.prv_eq hi (nice_nxt.3 _)) ⟨b1, p3⟩ ⟨b2, q3⟩ hj

theorem forall_gap_of_le (h : ∀ i j, i + j = w.length + 1 → ∀ up, 0 ≤ gap w i up y x) (i : ℕ) (up : Bool) :
    0 ≤ gap w i up y x :=
  (le_total ..).elim (fun k => h i _ (Nat.add_sub_cancel' k) up) fun k =>
    (h _ 0 rfl up).trans ((gap_last (lt_add_one _)).trans (gap_last k).symm).le

protected theorem WAdm.reverse (h : WAdm w y x) : WAdm w.reverse x y := ⟨h.1.reverse, forall_gap_of_le fun i j e _ =>
  (h.2 ..).trans (gap_reverse' (by rwa [add_comm j, ← w.length_reverse])).ge⟩

theorem WAdm.side_nonneg (h : WAdm w y x) (i : ℕ) (up : Bool) (e : (site w i up).side (trk w y x) = sign (a - b)) :
    sg up b ≤ sg up a := not_lt.1 fun k => by
  --> ⊢ False
  replace e := congrArg (sg up) e
  --> e : sg up ((site w i up).side (trk w y x)) = sg up (a - b).sign
  rw [Cut.side_of_hits fun _ _ => h.run.abs_le _, sg_sign, sg_sign, sg_sub, sign_of_neg (sub_neg.2 k), Real.sign,
    if_neg ((h.run.like i up).ge.1 (h.2 i up)).not_gt] at e
  --> e : (if 0 < sg up ((site w i up).res (trk w y x)) then 1 else 0) = -1
  split at e <;> norm_num at e

theorem WAdm.on_iff (h : WAdm w y x) : (site w i up).On (trk w y x) ↔ Geo.gap w i up y x = 0 := by
  rw [(h.run.like i up).eq, Cut.On, and_iff_left fun _ _ => h.run.abs_le _, ← abs_eq_zero, ← @abs_sg up, abs_eq_zero]

theorem gap_axis (h : nth w i = axis) : 0 < gap w i up y x := by
  obtain _ | i := i
  --> h : nth w 0 = axis  ⊢ 0 < gap w 0 up y x
  · cases h
  --> h : nth w (i + 1) = axis  ⊢ 0 < gap w (i + 1) up y x
  rw [gap_succ (lt_length_of_nth (h.trans_ne nofun)), h]
  --> ⊢ 0 < gap1 axis (prv w i y) (nxt w (i + 1) x) up
  cases up <;> exact add_pos one_pos one_pos

namespace Arc

protected theorem reverse (h : Arc w i up y x) (e : i + j = w.length + 1) :
    Arc w.reverse j (up ^^ (nth w i).isFlight) x y := ⟨h.1.reverse, (gap_reverse e).trans h.2⟩

theorem side_eq (h : Arc w i up e x) (hi : i ≤ w.length) (y : ℝ) : (site w i up).side (trk w y x) = sign (y - e) :=
  (h.1.1.shape.fits_siteCut hi fun k => (gap_axis k).ne' h.2).side_eq h.1.1.shape (h.1.on_iff.2 h.2) y

theorem unique (h : Arc w i up e x) (h' : Arc w i up y x) (hi : i ≤ w.length) : y = e := by
  rw [← sub_eq_zero, ← Real.sign_eq_zero_iff, ← h.side_eq hi, h'.side_eq hi, sub_self, Real.sign_zero]

theorem eq_of_zero (h : Arc w 0 up y x) : y = sg up (-(π / 2)) := by
  rw [← eq_neg_of_add_eq_zero_right (gap_zero.symm.trans h.2), sg_sg]

theorem eq_of_last (h : Arc w i up y x) (hi : w.length < i) : x = sg up (-(π / 2)) := by
  rw [← eq_neg_of_add_eq_zero_right ((gap_last hi).symm.trans h.2), sg_sg]

theorem later (h1 : Arc w i up y₁ x₁) (h2 : Arc w i up y₂ x₂) (hy : y ∈ uIcc y₁ y₂) (hx : x ∈ uIcc x₁ x₂)
    (e : Geo.gap w i up y x = 0) (hj : i ≤ j) : 0 ≤ Geo.gap w j d y x := by
  have A {a b c : ℝ} (h : a ∈ uIcc b c) (hb : |b| ≤ π / 2) (hc : |c| ≤ π / 2) : |a| ≤ π / 2 :=
    abs_le.2 (uIcc_subset_Icc (abs_le.1 hb) (abs_le.1 hc) h)
  wlog k : x₁ ≤ x₂ generalizing y₁ x₁ y₂ x₂
  --> this : ∀ {y₁ x₁ y₂ x₂ : ℝ}, Arc w i up y₁ x₁ → Arc w i up y₂ x₂ → y ∈ uIcc y₁ y₂ → x ∈ uIcc x₁ x₂ → x₁ ≤ x₂ → 0 ≤ Geo.gap w j d y x
  --> k : ¬x₁ ≤ x₂
  · exact this h2 h1 (uIcc_comm y₁ _ ▸ hy) (uIcc_comm x₁ _ ▸ hx) (le_of_not_ge k)
  --> k : x₁ ≤ x₂
  have r1 := h1.1.run
  --> r1 : Run w y₁ x₁
  have r2 := h2.1.run
  --> r2 : Run w y₂ x₂
  obtain hi | hi := lt_or_ge w.length i
  --> hi : List.length w < i
  · exact gap_last (hi.trans_le hj) ▸ abs_le_iff_sg.1 (A hx r1.3 r2.3) d
  --> hi : i ≤ List.length w
  obtain ⟨x1, x2⟩ := uIcc_of_le k ▸ hx
  --> x1 : x₁ ≤ x;  x2 : x ≤ x₂
  obtain _ | i := i
  --> e : Geo.gap w 0 up y x = 0;  hj : 0 ≤ j;  h1 : Arc w 0 up y₁ x₁;  h2 : Arc w 0 up y₂ x₂
  --> hi : 0 ≤ List.length w
  · obtain rfl := h1.eq_of_zero.trans h2.eq_of_zero.symm
    --> hy : y ∈ uIcc y₁ y₁;  r2 : Run w y₁ x₂;  h2 : Arc w 0 up y₁ x₂
    obtain rfl : y = y₁ := by simpa using hy
    obtain _ | j := j
    --> hj : 0 ≤ 0  ⊢ 0 ≤ Geo.gap w 0 d y x
    · exact gap_zero ▸ abs_le_iff_sg.1 r1.2 d
    --> hj : 0 ≤ j + 1  ⊢ 0 ≤ Geo.gap w (j + 1) d y x
    refine gap_nonneg_of_cone (a := y) r1 r2 x1 x2 hi (prv_zero.trans (cl_eq r1.2)) ?_ ?_ j.succ_pos
    --> ⊢ trk w y x₁ 0 ≤ y ∧ y - trk w y x₁ 0 ≤ nxt w 0 x y - trk w y x₁ (0 + 1)
    · rw [← r1.nxt_trk hi, r1.1.shape.trk_zero, sub_self]; /-> ⊢ y ≤ y ∧ 0 ≤ nxt w 0 x y - nxt w 0 x₁ y -/ exact ⟨le_rfl, sub_nonneg.2 (nxt_mono x1 _)⟩
    --> ⊢ y ≤ trk w y x₂ 0 ∧ trk w y x₂ 0 - y ≤ trk w y x₂ (0 + 1) - nxt w 0 x y
    · rw [← r2.nxt_trk hi, r1.1.shape.trk_zero, sub_self]; /-> ⊢ y ≤ y ∧ 0 ≤ nxt w 0 x₂ y - nxt w 0 x y -/ exact ⟨le_rfl, sub_nonneg.2 (nxt_mono x2 _)⟩
  --> e : Geo.gap w (i + 1) up y x = 0;  hj : i + 1 ≤ j;  h1 : Arc w (i + 1) up y₁ x₁
  --> h2 : Arc w (i + 1) up y₂ x₂;  hi : i + 1 ≤ List.length w
  have T {y x} (h : Arc w (i + 1) up y x) := Tan.mk nice_prv nice_nxt (h.1.run.loc hi) ((gap_succ hi).symm.trans h.2)
  --> T : ∀ {y x : ℝ}, Arc w (i + 1) up y x → Tan (nth w (i + 1)) up (prv w i y) (nxt w (i + 1) x) (trk w y x (i + 1))
  have hl := nth_ne_stop r1.1 hi
  --> hl : nth w (i + 1) ≠ stop
  obtain ⟨b, t⟩ := (T h1).between (T h2) hl nice_prv nice_nxt ((gap_succ hi).symm.trans e) (nxt_mono x1) (nxt_mono x2)
    ((min_le_iff.1 hy.1).imp nxt_mono nxt_mono) ((le_max_iff.1 hy.2).symm.imp nxt_mono nxt_mono)
  --> b : ℝ;  t : Tan (nth w (i + 1)) up (prv w i y) (nxt w (i + 1) x) b
  obtain rfl | hj := hj.eq_or_lt
  --> hj : i + 1 ≤ i + 1  ⊢ 0 ≤ Geo.gap w (i + 1) d y x
  · exact gap_succ hi ▸ (t.3.like_gap t.1 t.2 hl d).ge.2 (Bool.rec (sub_nonneg.2 t.3.2) (sub_nonneg.2 t.3.3) (d ^^ _))
  --> hj : i + 1 < j
  exact gap_nonneg_of_cone r1 r2 x1 x2 hi (t.3.prv_eq hi (t.2.3 _)) (r1.nxt_trk hi ▸ (T h1).cone t hl (nxt_mono x1))
    (r2.nxt_trk hi ▸ t.cone (T h2) hl (nxt_mono x2)) hj

theorem between (h1 : Arc w i up y₁ x₁) (h2 : Arc w i up y₂ x₂) (hy : y ∈ uIcc y₁ y₂) (hx : x ∈ uIcc x₁ x₂)
    (e : Geo.gap w i up y x = 0) (hi : i ≤ w.length + 1) : Arc w i up y x := by
  obtain ⟨i', hi⟩ := Nat.le.dest hi
  --> i' : ℕ;  hi : i + i' = List.length w + 1
  refine ⟨⟨h1.1.1, forall_gap_of_le fun j j' hj d => (le_total i j).elim (h1.later h2 hy hx e) fun k => ?_⟩, e⟩
  --> j j' : ℕ;  hj : j + j' = List.length w + 1;  d : Bool;  k : j ≤ i  ⊢ 0 ≤ Geo.gap w j d y x
  exact gap_reverse hj ▸ (h1.reverse hi).later (h2.reverse hi) hx hy ((gap_reverse hi).trans e) (by omega)

theorem exists_left (h1 : Arc w i up y₁ x₁) (h2 : Arc w i up y₂ x₂) (hx : x ∈ uIcc x₁ x₂) (hi : i ≤ w.length + 1) :
    ∃ y ∈ uIcc y₁ y₂, Arc w i up y x := by
  have M {x₁ x₂ y₁ y₂} (h1 : Arc w i up y₁ x₁) (h2 : Arc w i up y₂ x₂) (k : _ ∧ _) :
      Geo.gap w i up y₂ x ≤ 0 ∧ 0 ≤ Geo.gap w i up y₁ x :=
    ⟨(gap_mono le_rfl k.1).trans h2.2.le, h1.2.ge.trans (gap_mono le_rfl k.2)⟩
  obtain ⟨y, hy, e⟩ := intermediate_value_uIcc (continuous_gap continuous_id' continuous_const).continuousOn <|
    mem_uIcc.2 <| .imp (M h2 h1) (M h1 h2) <| by
      --> ⊢ sg (up ^^ (nth w i).isFlight) x ≤ sg (up ^^ (nth w i).isFlight) x₁ ∧ sg (up ^^ (nth w i).isFlight) x₂ ≤ sg (up ^^ (nth w i).isFlight) x ∨ sg (up ^^ (nth w i).isFlight) x ≤ sg (up ^^ (nth w i).isFlight) x₂ ∧ sg (up ^^ (nth w i).isFlight) x₁ ≤ sg (up ^^ (nth w i).isFlight) x
      cases up ^^ _
      --> ⊢ sg false x ≤ sg false x₁ ∧ sg false x₂ ≤ sg false x ∨ sg false x ≤ sg false x₂ ∧ sg false x₁ ≤ sg false x
      · exact (mem_uIcc.1 hx).symm.imp .symm .symm
      --> ⊢ sg true x ≤ sg true x₁ ∧ sg true x₂ ≤ sg true x ∨ sg true x ≤ sg true x₂ ∧ sg true x₁ ≤ sg true x
      · simpa only [sg, cond, neg_le_neg_iff] using mem_uIcc.1 hx
  --> y : ℝ;  hy : y ∈ uIcc y₁ y₂;  e : (fun z => Geo.gap w i up z x) y = 0
  exact ⟨y, hy, h1.between h2 hy hx e hi⟩

theorem anti (h1 : Arc w i up y₁ x₁) (h2 : Arc w i up y₂ x₂) (hi : i ≤ w.length)
    (h : sg (up ^^ (nth w i).isFlight) x₁ ≤ sg (up ^^ (nth w i).isFlight) x₂) : sg up y₂ ≤ sg up y₁ :=
  (le_total ..).elim id fun k => (congrArg _ ((h1.between h2 left_mem_uIcc right_mem_uIcc
    (((gap_mono k le_rfl).trans h2.2.le).antisymm (h1.2.ge.trans (gap_mono le_rfl h))) hi.step).unique h2 hi)).le

theorem anti' (h1 : Arc w i up y₁ x₁) (h2 : Arc w i up y₂ x₂) (e : i + j = w.length + 1) (hj : j ≤ w.length)
    (h : sg up y₁ ≤ sg up y₂) : sg (up ^^ (nth w i).isFlight) x₂ ≤ sg (up ^^ (nth w i).isFlight) x₁ :=
  (h1.reverse e).anti (h2.reverse e) (by simpa) (by simpa [nth_reverse ((add_comm ..).trans e)])

end Arc
end L.Geo
end
end

section -- L.Geo.Region
/-! # Green's formula for the admissible region.

Each arc has two constants `kapL`, `kapR`, for its forms `y = e x` and `x = e y`. Where two arcs or the two forms
of one arc join, these add up to `jointVal`, except for half of `trueVal` at the two extreme values of `x`. -/

set_option autoImplicit false
set_option maxHeartbeats 100000

noncomputable section
namespace L.Geo
open Real Set MeasureTheory

def BM (f : ℝ × ℝ → ℝ) : Prop := Measurable f ∧ ∃ C, ∀ z, |f z| ≤ C

def mass (w : Word) (f : ℝ × ℝ → ℝ) : ℝ := ∫ z in fan ×ˢ fan, f z * dens w z.1 z.2

def sl (w : Word) (c : Cut) (z : ℝ × ℝ) : ℝ := c.side (trk w z.1 z.2)

def sr (w : Word) (c : Cut) (z : ℝ × ℝ) : ℝ := c.side (trk w.reverse z.2 z.1)

def cornerVal (w : Word) (c c' : Cut) : ℝ := mass w (sl w c * sr w c') / 4

def jointVal (w : Word) (c c' : Cut) (y x : ℝ) : ℝ :=
  cornerVal w c (.level 0 x) + cornerVal w (.level 0 y) c' - cornerVal w (.level 0 y) (.level 0 x)

def ind (w : Word) (up : Bool) : ℝ × ℝ → ℝ := {z | ∀ i, 0 ≤ gap w i up z.1 z.2}.indicator 1

/-- The side of the top or the bottom of the slice. -/
def env (w : Word) (up : Bool) (z : ℝ × ℝ) : ℝ := 2 * ind w false z * (bif up then 1 - ind w true z else 1) - 1

def envVal (w : Word) (up : Bool) (x : ℝ) : ℝ := mass w (env w up * sr w (.level 0 x)) / 4

def arcPt (w : Word) (i : ℕ) (up : Bool) : ℝ × ℝ := Classical.epsilon fun z => Arc w i up z.1 z.2

def kapL (w : Word) (i : ℕ) (up : Bool) : ℝ :=
  cornerVal w (site w i up) (.level 0 (arcPt w i up).2) - envVal w up (arcPt w i up).2

/-- `(j, d)` is a site of the reverse. -/
def kapR (w : Word) (j : ℕ) (d : Bool) : ℝ :=
  let z := arcPt w.reverse j d
  cornerVal w (.level 0 z.2) (site w.reverse j d) - cornerVal w (.level 0 z.2) (.level 0 z.1) +
    envVal w (d ^^ (nth w.reverse j).isFlight) z.1

variable {w : Word} {i j : ℕ} {up d : Bool} {a b e y x y₁ x₁ y₂ x₂ : ℝ} {f g : ℝ × ℝ → ℝ} {c c' : Cut}

theorem BM.add : BM f → BM g → BM (f + g)
  | ⟨h, _, k⟩, ⟨h', _, k'⟩ => ⟨h.add h', _, fun z => (abs_add_le ..).trans (add_le_add (k z) (k' z))⟩

theorem BM.sub : BM f → BM g → BM (f - g)
  | ⟨h, _, k⟩, ⟨h', _, k'⟩ => ⟨h.sub h', _, fun z => (abs_sub ..).trans (add_le_add (k z) (k' z))⟩

theorem BM.mul : BM f → BM g → BM (f * g)
  | ⟨h, _, k⟩, ⟨h', _, k'⟩ => ⟨h.mul h', _, fun z => norm_mul_le_of_le (α := ℝ) (k z) (k' z)⟩

theorem bm_const (a : ℝ) : BM fun _ => a := ⟨measurable_const, _, fun _ => le_rfl⟩

theorem bm_sl (hw : Shape 0 w) : BM (sl w c) :=
  ⟨c.measurable_side.comp (continuous_trk₂ hw).measurable, _, fun _ => c.abs_side_le _⟩

theorem bm_sr (hw : Shape 0 w) : BM (sr w c) :=
  ⟨c.measurable_side.comp ((continuous_trk₂ hw.reverse).comp continuous_swap).measurable, _, fun _ => c.abs_side_le _⟩

theorem bm_ind : BM (ind w up) :=
  ⟨measurable_const.indicator (ofPred_forall _ ▸ .iInter fun _ => measurableSet_le measurable_const
    (continuous_gap continuous_fst continuous_snd).measurable), |1|, fun _ => norm_indicator_le_norm_self (E := ℝ) ..⟩

theorem bm_env : BM (env w up) := (((bm_const 2).mul bm_ind).mul (by
  --> ⊢ BM fun z => bif up then 1 - ind w true z else 1
  cases up; exacts [bm_const 1, (bm_const 1).sub bm_ind])).sub (bm_const 1)

theorem BM.integrable (h : BM f) (hw : Shape 0 w) : IntegrableOn (fun z => f z * dens w z.1 z.2) (fan ×ˢ fan) :=
  h.2.elim fun _ k => integrable_square h.1 k (hw.continuous_dens continuous_fst continuous_snd)

theorem mass_add (hw : Shape 0 w) (hf : BM f) (hg : BM g) : mass w (f + g) = mass w f + mass w g := by
  simpa only [← add_mul] using! integral_add (hf.integrable hw) (hg.integrable hw)

theorem mass_sub (hw : Shape 0 w) (hf : BM f) (hg : BM g) : mass w (f - g) = mass w f - mass w g := by
  simpa only [← sub_mul] using! integral_sub (hf.integrable hw) (hg.integrable hw)

theorem mass_congr (h : ∀ᵐ z, f z = g z) : mass w f = mass w g :=
  setIntegral_congr_ae measurableSet_square (h.mono fun _ k _ => congrArg (· * _) k)

theorem mass_mul (a : ℝ) (f : ℝ × ℝ → ℝ) : mass w (fun z => a * f z) = a * mass w f := by
  simp only [mass, mul_assoc, integral_const_mul]

theorem ae_ne_ne (y x : ℝ) : ∀ᵐ z : ℝ × ℝ, z.1 ≠ y ∧ z.2 ≠ x :=
  (Measure.quasiMeasurePreserving_fst.ae (Measure.ae_ne _ y)).and (Measure.quasiMeasurePreserving_snd.ae (Measure.ae_ne _ x))

theorem sl_level (hw : Shape 0 w) (z : ℝ × ℝ) : sl w (.level 0 y) z = sign (z.1 - y) := by
  rw [sl, Cut.side_level_zero, hw.trk_zero]

theorem sr_level (hw : Shape 0 w) (z : ℝ × ℝ) : sr w (.level 0 x) z = sign (z.2 - x) := by
  rw [sr, Cut.side_level_zero, hw.reverse.trk_zero]

local macro "mass_linear " hw:term " at " h:ident : tactic => `(tactic| simp (maxDischargeDepth := 9) only
  [mass_add $hw, mass_sub $hw, BM.add, BM.sub, BM.mul, bm_sl $hw, bm_sr $hw, bm_env] at $h:ident)

theorem quadVal_eq_corners (hw : Shape 0 w) (lo hi lo' hi' : Cut) : quadVal w lo hi lo' hi' =
    cornerVal w lo lo' - cornerVal w lo hi' - cornerVal w hi lo' + cornerVal w hi hi' := by
  have h : mass w (sl w lo * sr w lo' - sl w lo * sr w hi' - sl w hi * sr w lo' + sl w hi * sr w hi') =
      4 * quadVal w lo hi lo' hi' := .trans (congrArg _ (funext fun z => by dsimp [sl, sr, strip]; ring)) (mass_mul ..)
  mass_linear hw at h
  --> h : mass w (sl w lo * sr w lo') - mass w (sl w lo * sr w hi') - mass w (sl w hi * sr w lo') + mass w (sl w hi * sr w hi') = 4 * quadVal w lo hi lo' hi'
  unfold cornerVal; /-> ⊢ quadVal w lo hi lo' hi' = mass w (sl w lo * sr w lo') / 4 - mass w (sl w lo * sr w hi') / 4 - mass w (sl w hi * sr w lo') / 4 + mass w (sl w hi * sr w hi') / 4 -/ linarith only [h]

theorem _root_.L.Compat.jointVal_eq (h : Compat w c c') (h1 : c.On (trk w y x)) (h2 : c'.On (trk w.reverse x y)) :
    jointVal w c c' y x = cornerVal w c c' := by
  have : quadVal w c (.level 0 y) c' (.level 0 x) = 0 := setIntegral_eq_zero_of_forall_eq_zero fun z _ => by
    --> z : ℝ × ℝ;  x✝ : z ∈ fan ×ˢ fan
    --> ⊢ strip c (Cut.level 0 y) (trk w z.1 z.2) * strip c' (Cut.level 0 x) (trk (List.reverse w) z.2 z.1) * dens w z.1 z.2 = 0
    rcases h.side_eq_or h1 h2 z.1 z.2 with k | k <;> simp [strip, k, h.1.trk_zero, h.1.reverse.trk_zero]
  rw [jointVal]; /-> ⊢ cornerVal w c (Cut.level 0 x) + cornerVal w (Cut.level 0 y) c' - cornerVal w (Cut.level 0 y) (Cut.level 0 x) = cornerVal w c c' -/ linarith only [this, quadVal_eq_corners h.1 c (.level 0 y) c' (.level 0 x)]

theorem ae_not_arc (w : Word) : ∀ᵐ z : ℝ × ℝ, ∀ i up, ¬Arc w i up z.1 z.2 := by
  refine ae_all_iff.2 fun i => ae_all_iff.2 fun up => ?_
  --> i : ℕ;  up : Bool  ⊢ ∀ᵐ (a : ℝ × ℝ), ¬Arc w i up a.1 a.2
  by_cases k : i = 0 ∨ w.length < i
  --> k : i = 0 ∨ List.length w < i
  · exact (ae_ne_ne ..).mono fun z n h => k.elim (fun k => n.1 (k ▸ h).eq_of_zero) fun k => n.2 (h.eq_of_last k)
  --> k : ¬(i = 0 ∨ List.length w < i)
  refine (Measure.ae_prod_iff_ae_ae ?_).2 (.of_forall fun y => Subsingleton.countable (s := {x | Arc w i up y x})
    (fun _ h _ h' => ?_) |>.ae_notMem _)
  --> ⊢ MeasurableSet {x | ¬Arc w i up x.1 x.2}
  · have M i up := (@continuous_gap w i up (ℝ × ℝ) _ _ _ continuous_fst continuous_snd).measurable
    --> M : ∀ (i : ℕ) (up : Bool), Measurable fun z => gap w i up z.1 z.2
    have E y x : Arc w i up y x ↔ _ ∧ _ ∧ _ := ⟨fun h => ⟨h.1.1, h.1.2, h.2⟩, fun h => ⟨⟨h.1, h.2.1⟩, h.2.2⟩⟩
    --> E : ∀ (y x : ℝ), Arc w i up y x ↔ IsWord w ∧ (∀ (i : ℕ) (up : Bool), 0 ≤ gap w i up y x) ∧ gap w i up y x = 0
    simp only [E]
    --> ⊢ MeasurableSet {x | ¬(IsWord w ∧ (∀ (i : ℕ) (up : Bool), 0 ≤ gap w i up x.1 x.2) ∧ gap w i up x.1 x.2 = 0)}
    exact (measurable_const.and (.and (.forall fun _ => .forall fun _ => measurable_const.le' (M ..)) ((M ..).eq_const _))).not.setOf
  --> y x✝¹ : ℝ;  h : x✝¹ ∈ {x | Arc w i up y x};  x✝ : ℝ;  h' : x✝ ∈ {x | Arc w i up y x}  ⊢ x✝¹ = x✝
  · have e : i + (w.length + 1 - i) = w.length + 1 := by omega
    exact (Arc.reverse h' e).unique (Arc.reverse h e) (by rw [w.length_reverse]; /-> ⊢ List.length w + 1 - i ≤ List.length w -/ omega)

theorem ind_eq_one (h : ∀ i, 0 ≤ gap w i up y x) : ind w up (y, x) = 1 := by rw [ind, indicator_of_mem]; /-> ⊢ 1 (y, x) = 1 -/ exacts [rfl, h]

theorem ind_eq_zero (h : ¬∀ i, 0 ≤ gap w i up y x) : ind w up (y, x) = 0 := indicator_of_notMem (by exact h) _

theorem ind_mul_ind (hw : IsWord w) (h : ¬WAdm w y x) : ind w false (y, x) * ind w true (y, x) = 0 :=
  mul_eq_zero.2 <| .imp ind_eq_zero ind_eq_zero <| not_and_or.1 fun k => h ⟨hw, fun i => Bool.rec (k.1 i) (k.2 i)⟩

theorem trueVal_eq_mass (hw : IsWord w) : trueVal w = mass w (ind w false * ind w true) :=
  mass_congr <| (ae_not_arc w).mono fun (y, x) n => by
    --> ⊢ (if IsWord w ∧ Adm w (trk w (y, x).1 (y, x).2) then 1 else 0) = (ind w false * ind w true) (y, x)
    by_cases h : WAdm w y x
    --> h : WAdm w y x
    · rw [if_pos ⟨hw, (adm_iff_gap hw).2 fun i up => (h.2 i up).lt_of_ne' fun k => n i up ⟨h, k⟩⟩, Pi.mul_apply,
        ind_eq_one (h.2 · _), ind_eq_one (h.2 · _), mul_one]
    --> h : ¬WAdm w y x
    · exact (if_neg fun k => h ⟨hw, ((adm_iff_gap hw).1 k.2 · · |>.le)⟩).trans (ind_mul_ind hw h).symm

theorem sign_cases (h1 : y ≠ y₁) (h2 : y ≠ y₂) : (∀ e ∈ uIcc y₁ y₂, sign (y - e) = sign (y - y₁)) ∨
    y ∈ uIcc y₁ y₂ ∧ sign (y - y₁) = sign (y₂ - y₁) ∧ sign (y - y₂) = -sign (y₂ - y₁) := by
  have P {a b : ℝ} (h : a < b) := sign_of_pos (sub_pos.2 h)
  --> P : ∀ {a b : ℝ}, a < b → (b - a).sign = 1
  have N {a b : ℝ} (h : a < b) := sign_of_neg (sub_neg.2 h)
  --> N : ∀ {a b : ℝ}, a < b → (a - b).sign = -1
  rcases h1.lt_or_gt with h1 | h1 <;> rcases h2.lt_or_gt with h2 | h2
  --> h1 : y < y₁;  h2 : y < y₂
  · exact .inl fun e k => by rw [N h1, N ((lt_min h1 h2).trans_le k.1)]
  --> h1 : y < y₁;  h2 : y₂ < y
  · exact .inr ⟨mem_uIcc_of_ge h2.le h1.le, by simp [N h1, P h2, N (h2.trans h1)]⟩
  --> h1 : y₁ < y;  h2 : y < y₂
  · exact .inr ⟨mem_uIcc_of_le h1.le h2.le, by simp [P h1, N h2, P (h1.trans h2)]⟩
  --> h1 : y₁ < y;  h2 : y₂ < y
  · exact .inl fun e k => by rw [P h1, P (k.2.trans_lt (max_lt h1 h2))]

theorem WAdm.ind_eq (h : WAdm w e x) (k : sg up e ≤ sg up y) : ind w up (y, x) = 1 :=
  ind_eq_one fun i => (h.2 i up).trans (gap_mono k le_rfl)

namespace Arc

theorem env_eq (h : Arc w i up e x) (hi : i ≤ w.length) (y : ℝ) : env w up (y, x) = sign (y - e) ∨ y = e := by
  have Z (k : sg up y < sg up e) := ind_mul_ind h.1.1 fun n => (n.side_nonneg _ _ (h.side_eq hi y)).not_gt k
  --> Z : sg up y < sg up e → ind w false (y, x) * ind w true (y, x) = 0
  refine (ne_or_eq ..).imp_left fun k => ?_
  --> k : y ≠ e  ⊢ env w up (y, x) = (y - e).sign
  rcases k.lt_or_gt with k | k
  --> k : y < e
  · have E := h.1.ind_eq (up := true) (neg_le_neg k.le)
    --> E : ind w true (y, x) = 1
    rw [E, mul_one] at Z
    --> Z : sg up y < sg up e → ind w false (y, x) = 0
    rw [sign_of_neg (sub_neg.2 k), env, E]
    --> ⊢ (2 * ind w false (y, x) * bif up then 1 - 1 else 1) - 1 = -1
    cases up
    --> h : Arc w i false e x;  Z : sg false y < sg false e → ind w false (y, x) = 0
    --> ⊢ (2 * ind w false (y, x) * bif false then 1 - 1 else 1) - 1 = -1
    · simp [Z k]
    --> h : Arc w i true e x;  Z : sg true y < sg true e → ind w false (y, x) = 0
    --> ⊢ (2 * ind w false (y, x) * bif true then 1 - 1 else 1) - 1 = -1
    · simp
  --> k : e < y
  · have E := h.1.ind_eq (up := false) k.le
    --> E : ind w false (y, x) = 1
    rw [E, one_mul] at Z
    --> Z : sg up y < sg up e → ind w true (y, x) = 0
    rw [sign_of_pos (sub_pos.2 k), env, E]
    --> ⊢ (2 * 1 * bif up then 1 - ind w true (y, x) else 1) - 1 = 1
    cases up
    --> h : Arc w i false e x;  Z : sg false y < sg false e → ind w true (y, x) = 0
    --> ⊢ (2 * 1 * bif false then 1 - ind w true (y, x) else 1) - 1 = 1
    · norm_num
    --> h : Arc w i true e x;  Z : sg true y < sg true e → ind w true (y, x) = 0
    --> ⊢ (2 * 1 * bif true then 1 - ind w true (y, x) else 1) - 1 = 1
    · norm_num [Z (neg_lt_neg k)]

theorem env_eq' (h : Arc w i up e x) (hi : i ≤ w.length) (n : ¬Arc w i up y x) : env w up (y, x) = sign (y - e) :=
  (h.env_eq hi y).resolve_right fun k => n (k ▸ h)

theorem at_arcPt (h : Arc w i up y x) : Arc w i up (arcPt w i up).1 (arcPt w i up).2 :=
  Classical.epsilon_spec (p := fun z : ℝ × ℝ => Arc w i up z.1 z.2) ⟨(y, x), h⟩

theorem kapL_eq (h1 : Arc w i up y₁ x₁) (hi : i ≤ w.length) :
    kapL w i up = cornerVal w (site w i up) (.level 0 x₁) - envVal w up x₁ := by
  have h2 := h1.at_arcPt
  --> h2 : Arc w i up (arcPt w i up).1 (arcPt w i up).2
  have hw := h1.1.1.shape
  --> hw : Shape 0 w
  unfold kapL cornerVal envVal
  --> ⊢ mass w (sl w (site w i up) * sr w (Cut.level 0 (arcPt w i up).2)) / 4 - mass w (env w up * sr w (Cut.level 0 (arcPt w i up).2)) / 4 = mass w (sl w (site w i up) * sr w (Cut.level 0 x₁)) / 4 - mass w (env w up * sr w (Cut.level 0 x₁)) / 4
  generalize (arcPt ..).1 = y₂, (arcPt ..).2 = x₂ at h2
  --> y₂ x₂ : ℝ;  h2 : Arc w i up y₂ x₂
  --> ⊢ mass w (sl w (site w i up) * sr w (Cut.level 0 x₂)) / 4 - mass w (env w up * sr w (Cut.level 0 x₂)) / 4 = …
  suffices h : mass w (sl w (site w i up) * sr w (.level 0 x₁) - env w up * sr w (.level 0 x₁)) =
      mass w (sl w (site w i up) * sr w (.level 0 x₂) - env w up * sr w (.level 0 x₂)) by
    --> h : mass w (sl w (site w i up) * sr w (Cut.level 0 x₁) - env w up * sr w (Cut.level 0 x₁)) = mass w (sl w (site w i up) * sr w (Cut.level 0 x₂) - env w up * sr w (Cut.level 0 x₂))
    mass_linear hw at h
    --> h : mass w (sl w (site w i up) * sr w (Cut.level 0 x₁)) - mass w (env w up * sr w (Cut.level 0 x₁)) = mass w (sl w (site w i up) * sr w (Cut.level 0 x₂)) - mass w (env w up * sr w (Cut.level 0 x₂))
    linarith only [h]
  apply mass_congr
  --> ⊢ ∀ᵐ (z : ℝ × ℝ), … z = … z
  filter_upwards [ae_not_arc w, ae_ne_ne y₁ x₁, ae_ne_ne y₂ x₂] with (y, x) n n1 n2
  --> y x : ℝ;  n : ∀ (i : ℕ) (up : Bool), ¬Arc w i up (y, x).1 (y, x).2
  --> n1 : (y, x).1 ≠ y₁ ∧ (y, x).2 ≠ x₁;  n2 : (y, x).1 ≠ y₂ ∧ (y, x).2 ≠ x₂  ⊢ … (y, x) = … (y, x)
  simp only [Pi.sub_apply, Pi.mul_apply, sr_level hw]
  --> ⊢ sl w (site w i up) (y, x) * (x - x₁).sign - env w up (y, x) * (x - x₁).sign = sl w (site w i up) (y, x) * (x - x₂).sign - env w up (y, x) * (x - x₂).sign
  obtain k | ⟨k, -⟩ := sign_cases n1.2 n2.2
  --> k : ∀ e ∈ uIcc x₁ x₂, ((y, x).2 - e).sign = ((y, x).2 - x₁).sign
  · rw [k _ right_mem_uIcc]
  --> k : (y, x).2 ∈ uIcc x₁ x₂
  obtain ⟨e, -, h⟩ := h1.exists_left h2 k hi.step
  --> e : ℝ;  h : Arc w i up e (y, x).2
  rw [sl, h.side_eq hi, h.env_eq' hi (n _ _), sub_self, sub_self]

theorem sign_eq (h1 : Arc w i up y₁ x₁) (h2 : Arc w i up y₂ x₂) (e : i + j = w.length + 1) (hi : i ≤ w.length)
    (hj : j ≤ w.length) : sign (y₂ - y₁) = sg up (sg (up ^^ (nth w i).isFlight) (-1)) * sign (x₂ - x₁) := by
  have h := (Like.mk ⟨h2.anti' h1 e hj, h1.anti h2 hi⟩ ⟨h1.anti' h2 e hj, h2.anti h1 hi⟩).sign
  --> h : (sg up y₂ - sg up y₁).sign = (sg (up ^^ (nth w i).isFlight) x₁ - sg (up ^^ (nth w i).isFlight) x₂).sign
  simp only [← sg_sub, ← sg_sign] at h
  --> h : sg up (y₂ - y₁).sign = sg (up ^^ (nth w i).isFlight) (x₁ - x₂).sign
  rw [← @sg_sg up (sign (y₂ - _)), h, ← neg_sub, Real.sign_neg]
  --> ⊢ sg up (sg (up ^^ (nth w i).isFlight) (-(x₂ - x₁).sign)) = …
  cases up ^^ _ <;> cases up <;> simp [sg]

theorem of_reverse (h : Arc w.reverse j d x y) (e : i + j = w.length + 1) :
    Arc w i (d ^^ (nth w.reverse j).isFlight) y x := by
  simpa only [w.reverse_reverse] using h.reverse (j := i) (by rw [w.length_reverse, add_comm, e])

theorem kapR_eq (h1 : Arc w.reverse j d x₁ y₁) (hj : j ≤ w.length) : kapR w j d = cornerVal w (.level 0 y₁) (site w.reverse j d) -
    cornerVal w (.level 0 y₁) (.level 0 x₁) + envVal w (d ^^ (nth w.reverse j).isFlight) x₁ := by
  have h2 := h1.at_arcPt
  --> h2 : Arc (List.reverse w) j d (arcPt (List.reverse w) j d).1 (arcPt (List.reverse w) j d).2
  have hw := w.reverse_reverse ▸ h1.1.1.reverse.shape
  --> hw : Shape 0 w
  obtain ⟨i, E⟩ := Nat.exists_eq_add_of_le' hj.step
  --> i : ℕ;  E : (List.length w).succ = i + j
  have hj' := hj.trans w.length_reverse.ge
  --> hj' : j ≤ (List.reverse w).length
  simp only [kapR, cornerVal, envVal]
  generalize (arcPt ..).1 = x₂, (arcPt ..).2 = y₂ at h2
  --> x₂ y₂ : ℝ;  h2 : Arc (List.reverse w) j d x₂ y₂
  --> ⊢ mass w (sl w (Cut.level 0 y₂) * sr w (site (List.reverse w) j d)) / 4 - mass w (sl w (Cut.level 0 y₂) * sr w (Cut.level 0 x₂)) / 4 + mass w (env w … * sr w (Cut.level 0 x₂)) / 4 = mass w (sl w (Cut.level 0 y₁) * sr w (site (List.reverse w) j d)) / 4 - mass w (sl w (Cut.level 0 y₁) * sr w (Cut.level 0 x₁)) / 4 + mass w (env w (d ^^ (nth (List.reverse w) j).isFlight) * sr w (Cut.level 0 x₁)) / 4
  have R {y x} (h : Arc w.reverse j d x y) := h.of_reverse E.symm
  --> R : ∀ {y x : ℝ}, Arc (List.reverse w) j d x y → Arc w i (d ^^ (nth (List.reverse w) j).isFlight) y x
  generalize (d ^^ _) = up at R
  --> up : Bool;  R : ∀ {y x : ℝ}, Arc (List.reverse w) j d x y → Arc w i up y x
  --> ⊢ … + mass w (env w up * sr w (Cut.level 0 x₂)) / 4 = … + mass w (env w up * sr w (Cut.level 0 x₁)) / 4
  let f y x := sl w (.level 0 y) * sr w (site w.reverse j d) - sl w (.level 0 y) * sr w (.level 0 x) + env w up * sr w (.level 0 x)
  suffices h : mass w (f y₁ x₁) = mass w (f y₂ x₂) by
    --> h : mass w (f y₁ x₁) = mass w (f y₂ x₂)
    unfold f at h
    --> h : mass w (sl w (Cut.level 0 y₁) * sr w (site (List.reverse w) j d) - sl w (Cut.level 0 y₁) * sr w (Cut.level 0 x₁) + env w up * sr w (Cut.level 0 x₁)) = mass w (sl w (Cut.level 0 y₂) * sr w (site (List.reverse w) j d) - sl w (Cut.level 0 y₂) * sr w (Cut.level 0 x₂) + env w up * sr w (Cut.level 0 x₂))
    mass_linear hw at h
    --> h : mass w (sl w (Cut.level 0 y₁) * sr w (site (List.reverse w) j d)) - mass w (sl w (Cut.level 0 y₁) * sr w (Cut.level 0 x₁)) + mass w (env w up * sr w (Cut.level 0 x₁)) = mass w (sl w (Cut.level 0 y₂) * sr w (site (List.reverse w) j d)) - mass w (sl w (Cut.level 0 y₂) * sr w (Cut.level 0 x₂)) + mass w (env w up * sr w (Cut.level 0 x₂))
    linarith only [h]
  apply mass_congr
  --> ⊢ ∀ᵐ (z : ℝ × ℝ), f y₁ x₁ z = f y₂ x₂ z
  filter_upwards [ae_not_arc w, ae_ne_ne y₁ x₁, ae_ne_ne y₂ x₂] with (y, x) n n1 n2
  --> y x : ℝ;  n : ∀ (i : ℕ) (up : Bool), ¬Arc w i up (y, x).1 (y, x).2
  --> n1 : (y, x).1 ≠ y₁ ∧ (y, x).2 ≠ x₁;  n2 : (y, x).1 ≠ y₂ ∧ (y, x).2 ≠ x₂
  --> ⊢ f y₁ x₁ (y, x) = f y₂ x₂ (y, x)
  simp only [f, Pi.sub_apply, Pi.add_apply, Pi.mul_apply, sr_level hw, sl_level hw]
  --> ⊢ (y - y₁).sign * sr w (site (List.reverse w) j d) (y, x) - (y - y₁).sign * (x - x₁).sign + env w up (y, x) * (x - x₁).sign = (y - y₂).sign * sr w (site (List.reverse w) j d) (y, x) - (y - y₂).sign * (x - x₂).sign + env w up (y, x) * (x - x₂).sign
  dsimp only at n n1 n2
  --> n : ∀ (i : ℕ) (up : Bool), ¬Arc w i up y x;  n1 : y ≠ y₁ ∧ x ≠ x₁;  n2 : y ≠ y₂ ∧ x ≠ x₂
  obtain kx | ⟨kx, x1, x2⟩ := sign_cases n1.2 n2.2
  --> kx : ∀ e ∈ uIcc x₁ x₂, (x - e).sign = (x - x₁).sign
  · rw [kx _ right_mem_uIcc]
    --> ⊢ … = … - (y - y₂).sign * (x - x₁).sign + env w up (y, x) * (x - x₁).sign
    obtain ky | ⟨ky, -⟩ := sign_cases n1.1 n2.1
    --> ky : ∀ e ∈ uIcc y₁ y₂, (y - e).sign = (y - y₁).sign
    · rw [ky _ right_mem_uIcc]
    --> ky : y ∈ uIcc y₁ y₂
    obtain ⟨e, k, h⟩ := h1.exists_left h2 ky hj'.step
    --> e : ℝ;  k : e ∈ uIcc x₁ x₂;  h : Arc (List.reverse w) j d e y
    rw [sr, h.side_eq hj', kx e k, sub_self, sub_self]
  --> kx : x ∈ uIcc x₁ x₂;  x1 : (x - x₁).sign = (x₂ - x₁).sign;  x2 : (x - x₂).sign = -(x₂ - x₁).sign
  have hi : i ≤ w.length := not_lt.1 fun k => n1.2 <| by
    --> k : List.length w < i  ⊢ x = x₁
    rwa [(R h2).eq_of_last k, ← (R h1).eq_of_last k, uIcc_self] at kx
  obtain ⟨e, k, h⟩ := (R h1).exists_left (R h2) kx hi.step
  --> e : ℝ;  k : e ∈ uIcc y₁ y₂;  h : Arc w i up e x
  rw [h.env_eq' hi (n _ _), x1, x2]
  --> ⊢ … - (y - y₁).sign * (x₂ - x₁).sign + (y - e).sign * (x₂ - x₁).sign = … - (y - y₂).sign * -(x₂ - x₁).sign + (y - e).sign * -(x₂ - x₁).sign
  obtain ky | ⟨ky, y1, y2⟩ := sign_cases n1.1 n2.1
  --> ky : ∀ e ∈ uIcc y₁ y₂, (y - e).sign = (y - y₁).sign
  · rw [ky _ right_mem_uIcc, ky e k, sub_add_cancel, sub_add_cancel]
  --> ky : y ∈ uIcc y₁ y₂;  y1 : (y - y₁).sign = (y₂ - y₁).sign;  y2 : (y - y₂).sign = -(y₂ - y₁).sign
  obtain ⟨e', -, h'⟩ := h1.exists_left h2 ky hj'.step
  --> e' : ℝ;  h' : Arc (List.reverse w) j d e' y
  rw [sr, h'.side_eq hj', y1, y2, (R h1).sign_eq (R h2) E.symm hi hj, h.sign_eq (R h') E.symm hi hj, ← neg_sub e', Real.sign_neg]
  ring

/-- A vertex between the top and the bottom is extreme in `x`. -/
theorem extreme (h : Arc w i up y₁ x₁) (h' : Arc w.reverse j d x₁ y₁) (hc : Compat w (site w i up) (site w.reverse j d))
    (hj : j ≤ w.length) (e : (d ^^ (nth w.reverse j).isFlight) = !up) (k : WAdm w y x) : sg d x₁ ≤ sg d x := by
  refine (hc.side_eq_or (h.1.on_iff.2 h.2) (h'.1.on_iff.2 h'.2) y x).elim (fun s => ?_) (k.reverse.side_nonneg _ _)
  --> s : (site w i up).side (trk w y x) = (y - y₁).sign
  replace s := neg_le_neg (k.side_nonneg _ _ s)
  --> s : -sg up y ≤ -sg up y₁
  rw [← sg_not, ← sg_not, ← e] at s
  --> s : sg (d ^^ (nth (List.reverse w) j).isFlight) y ≤ sg (d ^^ (nth (List.reverse w) j).isFlight) y₁
  refine (le_total ..).elim id fun t => ?_
  --> t : sg d x ≤ sg d x₁
  have z := Arc.mk k.reverse (((gap_mono t s).trans h'.2.le).antisymm (k.reverse.2 ..))
  --> z : Arc (List.reverse w) j d x y
  exact z.anti h' (hj.trans w.length_reverse.ge) s

/-- **Green's formula**, at one joint. -/
theorem jointVal_eq (h : Arc w i up y x) (h' : Arc w.reverse j d x y) (hi : i ≤ w.length) (hj : j ≤ w.length)
    (hc : (d ^^ (nth w.reverse j).isFlight) = up ∨ Compat w (site w i up) (site w.reverse j d)) :
    jointVal w (site w i up) (site w.reverse j d) y x = kapL w i up + kapR w j d +
      if (d ^^ (nth w.reverse j).isFlight) = up then 0 else sg up (sg d (trueVal w / 2)) := by
  have hw := h.1.1.shape
  --> hw : Shape 0 w
  rw [h.kapL_eq hi, h'.kapR_eq hj, jointVal]
  --> ⊢ cornerVal w (site w i up) (Cut.level 0 x) + cornerVal w (Cut.level 0 y) (site (List.reverse w) j d) - cornerVal w (Cut.level 0 y) (Cut.level 0 x) = cornerVal w (site w i up) (Cut.level 0 x) - envVal w up x + (cornerVal w (Cut.level 0 y) (site (List.reverse w) j d) - cornerVal w (Cut.level 0 y) (Cut.level 0 x) + envVal w … x) + if (d ^^ (nth (List.reverse w) j).isFlight) = up then 0 else sg up (sg d (trueVal w / 2))
  split_ifs with e
  --> e : (d ^^ (nth (List.reverse w) j).isFlight) = up
  --> ⊢ cornerVal w (site w i up) (Cut.level 0 x) + cornerVal w (Cut.level 0 y) (site (List.reverse w) j d) - cornerVal w (Cut.level 0 y) (Cut.level 0 x) = cornerVal w (site w i up) (Cut.level 0 x) - envVal w up x + (cornerVal w (Cut.level 0 y) (site (List.reverse w) j d) - cornerVal w (Cut.level 0 y) (Cut.level 0 x) + envVal w (d ^^ (nth (List.reverse w) j).isFlight) x) + 0
  · rw [e]; /-> ⊢ … = … + (… + envVal w up x) + 0 -/ ring
  --> e : ¬(d ^^ (nth (List.reverse w) j).isFlight) = up  ⊢ … = … + sg up (sg d (trueVal w / 2))
  have X {y x} := h.extreme (y := y) (x := x) h' (hc.resolve_left e) hj (Bool.eq_not.2 e)
  --> X : ∀ {y x_1 : ℝ}, WAdm w y x_1 → sg d x ≤ sg d x_1
  suffices k : mass w (env w false * sr w (.level 0 x) - env w true * sr w (.level 0 x)) = sg d 2 * trueVal w by
    --> k : mass w (env w false * sr w (Cut.level 0 x) - env w true * sr w (Cut.level 0 x)) = sg d 2 * trueVal w
    mass_linear hw at k
    --> k : mass w (env w false * sr w (Cut.level 0 x)) - mass w (env w true * sr w (Cut.level 0 x)) = sg d 2 * trueVal w
    rw [Bool.eq_not.2 e]
    --> ⊢ … = … + (… + envVal w (!up) x) + sg up (sg d (trueVal w / 2))
    cases up <;> cases d <;> dsimp only [envVal, sg, cond, not] at k ⊢ <;> linarith only [k]
  rw [trueVal_eq_mass h.1.1, ← mass_mul]
  --> ⊢ … = mass w fun z => sg d 2 * (ind w false * ind w true) z
  refine mass_congr ((ae_ne_ne y x).mono fun (y', x') n => ?_)
  --> x✝ : ℝ × ℝ;  y' x' : ℝ;  n : (y', x').1 ≠ y ∧ (y', x').2 ≠ x
  --> ⊢ … (y', x') = sg d 2 * (ind w false * ind w true) (y', x')
  simp only [Pi.sub_apply, Pi.mul_apply, sr_level hw, env, cond]
  --> ⊢ (2 * ind w false (y', x') * 1 - 1) * (x' - x).sign - (2 * ind w false (y', x') * (1 - ind w true (y', x')) - 1) * (x' - x).sign = sg d 2 * (ind w false (y', x') * ind w true (y', x'))
  by_cases k : WAdm w y' x'
  --> k : WAdm w y' x'
  · rw [← @sg_sg d (sign _), sg_sign, sg_sub, sign_of_pos (sub_pos.2 ((X k).lt_of_ne' (mt sg_inj n.2)))]
    --> ⊢ (2 * ind w false (y', x') * 1 - 1) * sg d 1 - … * sg d 1 = …
    cases d <;> dsimp only [sg, cond] <;> ring
  --> k : ¬WAdm w y' x'
  · linear_combination (2 * sign (x' - x) - sg d 2) * ind_mul_ind h.1.1 k

end Arc

theorem _root_.L.Shape.valCC_eq_quadVal (hw : Shape 0 w) (ha : |a| ≤ π / 2) (hb : |b| ≤ π / 2)
    (hl : c.Fits w) (hh : c'.Fits w) (h : ∀ x ∈ uIcc a b, (∃ y, c.On (trk w y x)) ∧ ∃ y, c'.On (trk w y x)) :
    valCC w c c' a b = quadVal w c c' (.level 0 a) (.level 0 b) := by
  have I := hw.integrable_quad c c' (.level 0 a) (.level 0 b)
  --> I : IntegrableOn (fun z => strip c c' (trk w z.1 z.2) * strip (Cut.level 0 a) (Cut.level 0 b) (trk (List.reverse w) z.2 z.1) * dens w z.1 z.2) (fan ×ˢ fan) volume
  rw [IntegrableOn, Measure.volume_eq_prod, ← Measure.prod_restrict] at I
  --> I : Integrable … ((volume.restrict fan).prod (volume.restrict fan))
  rw [quadVal, Measure.volume_eq_prod, ← Measure.prod_restrict, integral_prod_symm _ I]
  --> ⊢ valCC w c c' a b = ∫ (y : ℝ) (x : ℝ) in fan, strip c c' (trk w (x, y).1 (x, y).2) * strip (Cut.level 0 a) (Cut.level 0 b) (trk (List.reverse w) (x, y).2 (x, y).1) * dens w (x, y).1 (x, y).2
  simp only [mul_comm (strip c c' _), mul_assoc, strip.eq_1 (.level ..), Cut.side_level_zero, hw.reverse.trk_zero, integral_const_mul]
  --> ⊢ valCC w c c' a b = ∫ (y : ℝ) in fan, ((y - a).sign - (y - b).sign) / 2 * ∫ (a : ℝ) in fan, dens w a y * strip c c' (trk w a y)
  refine (intervalIntegral.integral_congr fun x k => ?_).trans (integral_sign_sub ha hb _).symm
  --> x : ℝ;  k : x ∈ uIcc a b
  --> ⊢ ∫ (y : ℝ) in edge w c x..edge w c' x, dens w y x = ∫ (a : ℝ) in fan, dens w a x * strip c c' (trk w a x)
  obtain ⟨⟨_, h1⟩, _, h2⟩ := h x k
  --> h1 : c.On (trk w w✝¹ x);  h2 : c'.On (trk w w✝ x)
  simp only [hl.edge_eq hw h1, hh.edge_eq hw h2, ← hw.integral_strip hl hh h1 h2, mul_comm]

end L.Geo
end
end

section -- L.Geo.Main
/-! # The types of sites, and the theorems N, Compat and R. -/

set_option autoImplicit false
set_option maxHeartbeats 100000

noncomputable section
namespace L
open Geo Real Set

/-- These are properties of a whole word and a site. Free sites are `Sure`. The site `(i, up)`
is ER if `EL w.reverse (w.length + 1 - i) (up ^^ (nth w i).isFlight)`. -/
structure Sure (w : Word) (i : ℕ) (up : Bool) : Prop where
  out : ∀ y x, 0 < gap w i up y x

structure Never (w : Word) (i : ℕ) (up : Bool) : Prop where
  out : ∀ y x, gap w i up y x < 0

structure EL (w : Word) (i : ℕ) (up : Bool) : Prop where
  pos : 0 < i
  out : ∃ y y', ∀ x, gap w i up y x < 0 ∧ 0 < gap w i up y' x

/-- `c` is a default cut, or the cut of an `EL` site. -/
def IsEdge (w : Word) (c : Cut) : Prop := ∃ i up, (i = 0 ∨ EL w i up) ∧ c = siteCut (nth w i) i up

variable {w : Word} {i j : ℕ} {up d : Bool} {τ : ℤ} {c c' : Cut} {y x : ℝ}

theorem Geo.gap_negW : gap (negW w) i (!up) y x = gap w i up (-y) (-x) := by rw [← @gap_neg w, neg_neg, neg_neg]

theorem sure_neg : Sure (negW w) i (!up) ↔ Sure w i up :=
  ⟨fun h => ⟨fun _ _ => (h.1 ..).trans_eq gap_neg⟩, fun h => ⟨fun _ _ => (h.1 ..).trans_eq gap_negW.symm⟩⟩

theorem never_neg : Never (negW w) i (!up) ↔ Never w i up :=
  ⟨fun h => ⟨fun _ _ => gap_neg.symm.trans_lt (h.1 ..)⟩, fun h => ⟨fun _ _ => gap_negW.trans_lt (h.1 ..)⟩⟩

theorem el_neg : EL (negW w) i (!up) ↔ EL w i up :=
  ⟨fun ⟨p, y, y', h⟩ => ⟨p, -y, -y', fun x => by simpa only [gap_negW, neg_neg] using h (-x)⟩,
    fun ⟨p, y, y', h⟩ => ⟨p, -y, -y', fun x => by simpa only [gap_negW, neg_neg] using h (-x)⟩⟩

theorem sure_reverse (h : i + j = w.length + 1) : Sure w.reverse j (up ^^ (nth w i).isFlight) ↔ Sure w i up :=
  ⟨fun k => ⟨fun _ _ => gap_reverse h ▸ k.1 ..⟩, fun k => ⟨fun _ _ => gap_reverse h ▸ k.1 ..⟩⟩

theorem never_reverse (h : i + j = w.length + 1) : Never w.reverse j (up ^^ (nth w i).isFlight) ↔ Never w i up :=
  ⟨fun k => ⟨fun _ _ => gap_reverse h ▸ k.1 ..⟩, fun k => ⟨fun _ _ => gap_reverse h ▸ k.1 ..⟩⟩

theorem EL.site (h : EL w i up) : 0 < i ∧ i ≤ w.length ∧ nth w i ≠ .axis :=
  let ⟨p, _, _, h⟩ := h
  ⟨p, not_lt.1 fun k => ((h 0).1.trans (h 0).2).ne (by rw [gap_last k, gap_last k]), fun k => (h 0).1.not_gt (gap_axis k)⟩

theorem sure_axis (h : nth w i = .axis) : Sure w i up := ⟨fun _ _ => gap_axis h⟩

theorem IsWord.sure_free (hw : IsWord w) (h : nth w (i + 1) = .turn τ) (hτ : -1 ≤ τ ∨ τ = -2 ∧ nth w i ≠ .axis) :
    Sure w (i + 1) false := by
  have hi := lt_length_of_nth (h.trans_ne nofun)
  --> hi : i < List.length w
  have odd := hw.odd
  --> odd : List.length w % 2 = 1
  have even := (hw.shape.isFlight_iff i.succ_pos hi).not.1 (by rw [h]; nofun)
  --> even : ¬(i.succ + 0) % 2 = 1
  have key {F} (hF : Nice F) {l : Letter} (hl : l.isFlight) : (if l = .axis then -1 else -(π / 4)) < aim1 l F (-(π / 2)) := by
    obtain rfl | ⟨k, rfl⟩ := Letter.isFlight_iff.1 hl
    --> hl : Letter.axis.isFlight = true
    --> ⊢ (if Letter.axis = Letter.axis then -1 else -(π / 4)) < aim1 Letter.axis F (-(π / 2))
    · rw [(hF.like _ abs_bot _).lt, cmap_axis, if_pos rfl, (like_map rfl (by simpa using one_le_pi_div_two) ..).lt,
        Letter.across_axis, sin_neg]
      --> ⊢ -sin 1 < r * (sin (-(π / 2)) + sin (F (-1)))
      exact lt_of_lt_of_le (by linarith only [sin_gt_sub_cube one_pos]) (abs_le.1 (Letter.abs_sum_le ..)).1
    --> k : ℤ;  hl : (Letter.quad k).isFlight = true
    --> ⊢ (if Letter.quad k = Letter.axis then -1 else -(π / 4)) < aim1 (Letter.quad k) F (-(π / 2))
    rw [(hF.like _ abs_bot _).lt, if_neg nofun]
    --> ⊢ -(π / 4) < cmap (Letter.quad k) (-(π / 2)) (F (-(π / 4)))
    refine lt_max_of_lt_right (lt_min (neg_lt_neg (min_lt_of_right_lt ?_)) (abs_lt.1 (abs_quad_lt ..)).1)
    --> ⊢ bar (-Letter.quad k) (- -(π / 2)) < π / 4
    rw [Letter.neg_quad, bar, (like_graze (abs_of_pos (by positivity)).le ..).gt, missRes, show π / 4 + π / 4 = π / 2 by ring]
    --> ⊢ r * (1 + sin (- -(π / 2))) - sin (π / 2) + ↑(-k).toNat * cos (π / 2) < 0
    norm_num [r]
  obtain _ | i := i
  --> h : nth w (0 + 1) = Letter.turn τ;  hτ : -1 ≤ τ ∨ τ = -2 ∧ nth w 0 ≠ Letter.axis
  --> hi : 0 < List.length w;  even : ¬(Nat.succ 0 + 0) % 2 = 1  ⊢ Sure w (0 + 1) false
  · omega
  --> h : nth w (i + 1 + 1) = Letter.turn τ;  hτ : -1 ≤ τ ∨ τ = -2 ∧ nth w (i + 1) ≠ Letter.axis
  --> hi : i + 1 < List.length w;  even : ¬((i + 1).succ + 0) % 2 = 1  ⊢ Sure w (i + 1 + 1) false
  refine ⟨fun y x => ?_⟩
  --> y x : ℝ  ⊢ 0 < gap w (i + 1 + 1) false y x
  rw [gap_succ hi, h, prv_succ (by omega), nxt_eq (by omega)]
  --> ⊢ 0 < gap1 (Letter.turn τ) (aim1 (nth w (i + 1)) (prv w i y)) (aim1 (nth w (i + 1 + 1 + 1)) (nxt w (i + 1 + 1 + 1) x)) false
  refine lt_of_le_of_lt ?_ (add_lt_add (add_lt_add_left (key nice_prv (hw.shape.isFlight _)) _)
    (add_lt_add_left (key nice_nxt (hw.shape.isFlight _)) _))
  --> ⊢ 0 ≤ (if nth w (i + 1) = Letter.axis then -1 else -(π / 4)) + (↑τ * π / 8 + π / 2) + ((if nth w (i + 1 + 1 + 1) = Letter.axis then -1 else -(π / 4)) + (↑τ * π / 8 + π / 2))
  obtain hτ | ⟨rfl, n⟩ := hτ
  --> hτ : -1 ≤ τ
  · have := mul_le_mul_of_nonneg_right (show (-1 : ℝ) ≤ τ from mod_cast hτ) pi_pos.le
    --> this : -1 * π ≤ ↑τ * π
    split_ifs <;> linarith only [this, pi_gt_three]
  --> n : nth w (i + 1) ≠ Letter.axis;  h : nth w (i + 1 + 1) = Letter.turn (-2)
  --> ⊢ 0 ≤ … + (↑(-2) * π / 8 + π / 2) + (… + (↑(-2) * π / 8 + π / 2))
  · rw [if_neg n, if_neg (mt ((hw.turn _ _ h).2.2.1 rfl).2 n)]
    --> ⊢ 0 ≤ -(π / 4) + (↑(-2) * π / 8 + π / 2) + (-(π / 4) + (↑(-2) * π / 8 + π / 2))
    push_cast; /-> ⊢ 0 ≤ -(π / 4) + (-2 * π / 8 + π / 2) + (-(π / 4) + (-2 * π / 8 + π / 2)) -/ linarith only

/-- **N**. -/
theorem Never.not_adm (h : Never w i up) (hw : IsWord w) (y x : ℝ) : ¬Adm w (trk w y x) :=
  fun k => (h.1 y x).not_gt ((adm_iff_gap hw).1 k i up)

theorem Never.trueVal_eq (h : Never w i up) : trueVal w = 0 :=
  MeasureTheory.setIntegral_eq_zero_of_forall_eq_zero fun z _ => by rw [if_neg fun k => h.not_adm k.1 _ _ k.2, zero_mul]

namespace Geo

theorem edge_le (h : i = 0 ∨ EL w i up) : i ≤ w.length := h.elim (·.trans_le bot_le) (·.site.2.1)

theorem edge_crosses (h : i = 0 ∨ EL w i up) : ∃ y y', ∀ x, gap w i up y x < 0 ∧ 0 < gap w i up y' x :=
  h.elim (fun k => ⟨sg up (-π), sg up 0, by simp [k, gap_zero, sg_sg, pi_pos]⟩) (·.2)

theorem edge_before (hw : IsWord w) (h : i = 0 ∨ EL w i up) (e : gap w i up y x = 0) :
    (∀ j < i, ∀ d, 0 < gap w j d y x) ∧ (First (nth w i) up ∨ 0 < gap w i (!up) y x) :=
  let ⟨_, _, h⟩ := edge_crosses h
  gap_pos_of_edge hw e ⟨_, _, h x⟩

theorem exists_zero {f : ℝ → ℝ} (hf : Continuous f) (h : f y ≤ 0) (h' : 0 ≤ f x) : ∃ e ∈ uIcc y x, f e = 0 :=
  intermediate_value_uIcc hf.continuousOn (mem_uIcc_of_le h h')

theorem gap_between {a b : ℝ} (ha : gap w i up a x = 0) (hb : gap w i up b x = 0) (h : y ∈ uIcc a b) :
    gap w i up y x = 0 := by
  have M {a b} (ha : gap w i up a x = 0) (hb : gap w i up b x = 0) (k : _ ∧ _) : gap w i up y x = 0 :=
    ((gap_mono k.1 le_rfl).trans ha.le).antisymm (hb.ge.trans (gap_mono k.2 le_rfl))
  refine Or.elim ?_ (M ha hb) (M hb ha)
  --> ⊢ sg up y ≤ sg up a ∧ sg up b ≤ sg up y ∨ sg up y ≤ sg up b ∧ sg up a ≤ sg up y
  cases up
  --> ha : gap w i false a x = 0;  hb : gap w i false b x = 0
  --> M : ∀ {a b : ℝ}, gap w i false a x = 0 → gap w i false b x = 0 → sg false y ≤ sg false a ∧ sg false b ≤ sg false y → gap w i false y x = 0
  --> ⊢ sg false y ≤ sg false a ∧ sg false b ≤ sg false y ∨ sg false y ≤ sg false b ∧ sg false a ≤ sg false y
  · exact (mem_uIcc.1 h).symm.imp .symm .symm
  --> ha : gap w i true a x = 0;  hb : gap w i true b x = 0
  --> M : ∀ {a b : ℝ}, gap w i true a x = 0 → gap w i true b x = 0 → sg true y ≤ sg true a ∧ sg true b ≤ sg true y → gap w i true y x = 0
  --> ⊢ sg true y ≤ sg true a ∧ sg true b ≤ sg true y ∨ sg true y ≤ sg true b ∧ sg true a ≤ sg true y
  · simpa only [sg, cond, neg_le_neg_iff] using mem_uIcc.1 h

theorem edges_meet (h : i = 0 ∨ EL w i up) (h' : j = 0 ∨ EL w.reverse j d) :
    ∃ y x, gap w i up y x = 0 ∧ gap w.reverse j d x y = 0 := by
  obtain ⟨a, b, h⟩ := edge_crosses h
  --> a b : ℝ;  h : ∀ (x : ℝ), gap w i up a x < 0 ∧ 0 < gap w i up b x
  obtain ⟨a', b', h'⟩ := edge_crosses h'
  --> a' b' : ℝ;  h' : ∀ (x : ℝ), gap (List.reverse w) j d a' x < 0 ∧ 0 < gap (List.reverse w) j d b' x
  have : CompactSpace (uIcc a b) := isCompact_iff_compactSpace.1 isCompact_uIcc
  choose E E1 E2 using fun x => exists_zero (continuous_gap continuous_id' continuous_const) (h x).1.le (h x).2.le
  --> E : ℝ → ℝ;  E1 : ∀ (x : ℝ), E x ∈ uIcc a b;  E2 : ∀ (x : ℝ), gap w i up (E x) x = 0
  have C {t : Set ℝ} (ht : IsClosed t) : IsClosed
      (Prod.snd '' {z : uIcc a b × ℝ | gap w i up z.1 z.2 = 0 ∧ gap w.reverse j d z.2 z.1 ∈ t}) :=
    isClosedMap_snd_of_compactSpace _ ((isClosed_eq (by fun_prop) continuous_const).inter (ht.preimage (by fun_prop)))
  obtain ⟨x, -, ⟨⟨y1, _⟩, h1, rfl⟩, ⟨y2, _⟩, h2, rfl⟩ := isPreconnected_closed_iff.1 isPreconnected_univ _ _
    (C (isClosed_Iic (a := 0))) (C (isClosed_Ici (a := 0)))
    (fun x _ => (le_total _ (0 : ℝ)).imp (⟨(⟨_, E1 x⟩, x), ⟨E2 x, ·⟩, rfl⟩) (⟨(⟨_, E1 x⟩, x), ⟨E2 x, ·⟩, rfl⟩))
    ⟨_, trivial, (⟨_, E1 _⟩, _), ⟨E2 _, (h' _).1.le⟩, rfl⟩ ⟨_, trivial, (⟨_, E1 _⟩, _), ⟨E2 _, (h' _).2.le⟩, rfl⟩
  --> y1 y2 : ↑(uIcc a b)
  --> h2 : (y2, snd✝) ∈ {z | gap w i up (↑z.1) z.2 = 0 ∧ gap (List.reverse w) j d z.2 ↑z.1 ∈ Ici 0}
  --> h1 : (y1, (y2, snd✝).2) ∈ {z | gap w i up (↑z.1) z.2 = 0 ∧ gap (List.reverse w) j d z.2 ↑z.1 ∈ Iic 0}
  obtain ⟨y, k, e⟩ := exists_zero (continuous_gap continuous_const continuous_id') h1.2 h2.2
  --> y : ℝ;  k : y ∈ uIcc ↑(y1, (y2, snd✝).2).1 ↑(y2, snd✝).1
  --> e : gap (List.reverse w) j d (y1, (y2, snd✝).2).2 y = 0
  exact ⟨y, _, gap_between h1.1 h2.1 k, e⟩

/-- On one left edge, all the constraints up to either left edge hold. -/
theorem edge_nonneg (hw : IsWord w) {e : Bool → ℕ} (he : ∀ up, e up = 0 ∨ EL w (e up) up) (h : gap w (e up) up y x = 0)
    (hi : i ≤ e d) : 0 ≤ gap w i d y x := by
  have key {y} (h : gap w (e d) d y x = 0) : 0 ≤ gap w i d y x :=
    hi.eq_or_lt.elim (· ▸ h.ge) ((edge_before hw (he d) h).1 i · d |>.le)
  obtain rfl | rfl := up.eq_or_eq_not d
  --> hi : i ≤ e up;  key : ∀ {y : ℝ}, gap w (e up) up y x = 0 → 0 ≤ gap w i up y x  ⊢ 0 ≤ gap w i up y x
  · exact key h
  --> h : gap w (e !d) (!d) y x = 0
  obtain ⟨_, _, k⟩ := edge_crosses (he d)
  --> k : ∀ (x : ℝ), gap w (e d) d w✝¹ x < 0 ∧ 0 < gap w (e d) d w✝ x
  obtain ⟨y', -, h'⟩ := exists_zero (continuous_gap continuous_id' continuous_const) (k x).1.le (k x).2.le
  --> y' : ℝ;  h' : gap w (e d) d y' x = 0
  refine (key h').trans (gap_mono (le_of_not_ge fun k => ?_) le_rfl)
  --> k : sg d y ≤ sg d y'  ⊢ False
  have n1 := ((gap_mono k le_rfl).trans h'.le).not_gt
  --> n1 : ¬0 < gap w (e d) d y x
  have n2 := ((gap_mono (y := y') (by rwa [sg_not, sg_not, neg_le_neg_iff]) le_rfl).trans h.le).not_gt
  --> n2 : ¬0 < gap w (e !d) (!d) y' x
  obtain ⟨p1, q1⟩ := edge_before hw (he _) h
  --> p1 : ∀ j < e !d, ∀ (d : Bool), 0 < gap w j d y x
  --> q1 : First (nth w (e !d)) !d ∨ 0 < gap w (e !d) (!!d) y x
  obtain ⟨p2, q2⟩ := edge_before hw (he _) h'
  --> p2 : ∀ j < e d, ∀ (d : Bool), 0 < gap w j d y' x
  --> q2 : First (nth w (e d)) d ∨ 0 < gap w (e d) (!d) y' x
  have E := (not_lt.1 (mt (p2 _ · _) n2)).antisymm (not_lt.1 (mt (p1 _ · _) n1))
  --> E : e d = e !d
  rw [← E] at q1 n2
  --> n2 : ¬0 < gap w (e d) (!d) y' x;  q1 : First (nth w (e d)) !d ∨ 0 < gap w (e d) (!!d) y x
  rw [Bool.not_not] at q1
  --> q1 : First (nth w (e d)) !d ∨ 0 < gap w (e d) d y x
  obtain ⟨k, e1, k1⟩ := q1.resolve_right n1
  --> k : ℤ;  e1 : nth w (e d) = Letter.quad k;  k1 : (if (!d) = true then k else -k) < 0
  obtain ⟨_, e2, k2⟩ := q2.resolve_right n2
  --> k✝¹ : ∀ (x : ℝ), gap w (e d) d w✝² x < 0 ∧ 0 < gap w (e d) d w✝¹ x;  e2 : nth w (e d) = Letter.quad w✝
  --> k2 : (if d = true then w✝ else -w✝) < 0
  cases e1.symm.trans e2
  --> e2 : nth w (e d) = Letter.quad k;  k2 : (if d = true then k else -k) < 0
  cases d
  --> hi : i ≤ e false;  key : ∀ {y : ℝ}, gap w (e false) false y x = 0 → 0 ≤ gap w i false y x
  --> h : gap w (e !false) (!false) y x = 0
  --> k✝ : ∀ (x : ℝ), gap w (e false) false w✝¹ x < 0 ∧ 0 < gap w (e false) false w✝ x
  --> h' : gap w (e false) false y' x = 0;  k : sg false y ≤ sg false y'
  --> n1 : ¬0 < gap w (e false) false y x;  n2 : ¬0 < gap w (e false) (!false) y' x
  --> p1 : ∀ j < e !false, ∀ (d : Bool), 0 < gap w j d y x
  --> q1 : First (nth w (e false)) !false ∨ 0 < gap w (e false) false y x
  --> p2 : ∀ j < e false, ∀ (d : Bool), 0 < gap w j d y' x
  --> q2 : First (nth w (e false)) false ∨ 0 < gap w (e false) (!false) y' x;  E : e false = e !false
  --> e1 : nth w (e false) = Letter.quad k✝¹;  k1 : (if (!false) = true then k✝¹ else -k✝¹) < 0
  --> e2 : nth w (e false) = Letter.quad k✝¹;  k2 : (if false = true then k✝¹ else -k✝¹) < 0
  exacts [k1.not_gt (neg_lt_zero.1 k2), k2.not_gt (neg_lt_zero.1 k1)]

end Geo

theorem IsEdge.fits (h : IsEdge w c) (hw : IsWord w) : c.Fits w :=
  let ⟨_, _, h, e⟩ := h
  e ▸ hw.shape.fits_siteCut (edge_le h) (h.elim (by rintro rfl; nofun) (·.site.2.2))

theorem IsEdge.compat (h : IsEdge w c) (h' : IsEdge w.reverse c') (hw : IsWord w) : Compat w c c' := by
  refine ⟨hw.1, hw.2, h.fits hw, h'.fits hw.reverse, (le_or_gt ..).imp_right fun k => ?_⟩
  --> k : List.length w < c.pos + c'.pos
  --> ⊢ ∃ i j up, i + j = List.length w + 1 ∧ c = Cut.miss i up 0 ∧ c' = Cut.miss j up 0
  obtain ⟨i, up, h, rfl⟩ := h
  --> i : ℕ;  up : Bool;  h : i = 0 ∨ EL w i up;  k : List.length w < (siteCut (nth w i) i up).pos + c'.pos
  --> ⊢ ∃ i_1 j up_1, i_1 + j = List.length w + 1 ∧ siteCut (nth w i) i up = Cut.miss i_1 up_1 0 ∧ c' = Cut.miss j up_1 0
  obtain ⟨j, d, h', rfl⟩ := h'
  --> j : ℕ;  d : Bool;  h' : j = 0 ∨ EL (List.reverse w) j d
  --> k : List.length w < (siteCut (nth w i) i up).pos + (siteCut (nth (List.reverse w) j) j d).pos
  --> ⊢ ∃ i_1 j_1 up_1, i_1 + j_1 = List.length w + 1 ∧ … ∧ siteCut (nth (List.reverse w) j) j d = Cut.miss j_1 up_1 0
  rw [pos_siteCut, pos_siteCut] at k
  --> k : List.length w < i + j
  have hi := edge_le h
  --> hi : i ≤ List.length w
  have hj := w.length_reverse ▸ edge_le h'
  --> hj : j ≤ List.length w
  obtain ⟨y, x, z, z'⟩ := edges_meet h h'
  --> y x : ℝ;  z : gap w i up y x = 0;  z' : gap (List.reverse w) j d x y = 0
  obtain ⟨p, q⟩ := edge_before hw h z
  --> p : ∀ j < i, ∀ (d : Bool), 0 < gap w j d y x;  q : First (nth w i) up ∨ 0 < gap w i (!up) y x
  have q' := (edge_before hw.reverse h' z').2
  --> q' : First (nth (List.reverse w) j) d ∨ 0 < gap (List.reverse w) j (!d) x y
  have E : i + j = w.length + 1 := by_contra fun _ =>
    (p (w.length + 1 - j) (by omega) _).ne' ((gap_reverse' (by omega)).symm.trans z')
  obtain rfl | rfl := d.eq_or_eq_not (up ^^ (nth w i).isFlight)
  --> h' : j = 0 ∨ EL (List.reverse w) j (up ^^ (nth w i).isFlight)
  --> z' : gap (List.reverse w) j (up ^^ (nth w i).isFlight) x y = 0
  --> q' : First (nth (List.reverse w) j) (up ^^ (nth w i).isFlight) ∨ 0 < gap (List.reverse w) j (!(up ^^ (nth w i).isFlight)) x y
  --> ⊢ ∃ i_1 j_1 up_1, i_1 + j_1 = List.length w + 1 ∧ … ∧ siteCut (nth (List.reverse w) j) j (up ^^ (nth w i).isFlight) = Cut.miss j_1 up_1 0
  · obtain ⟨y, _, h⟩ := edge_crosses h
    --> z : gap w i up y✝ x = 0;  p : ∀ j < i, ∀ (d : Bool), 0 < gap w j d y✝ x
    --> q : First (nth w i) up ∨ 0 < gap w i (!up) y✝ x
    --> z' : gap (List.reverse w) j (up ^^ (nth w i).isFlight) x y✝ = 0
    --> q' : … ∨ 0 < gap (List.reverse w) j (!(up ^^ (nth w i).isFlight)) x y✝
    --> h : ∀ (x : ℝ), gap w i up y x < 0 ∧ 0 < gap w i up w✝ x
    obtain ⟨_, x, h'⟩ := edge_crosses h'
    --> z : gap w i up y✝ x✝ = 0;  p : ∀ j < i, ∀ (d : Bool), 0 < gap w j d y✝ x✝
    --> q : First (nth w i) up ∨ 0 < gap w i (!up) y✝ x✝
    --> z' : gap (List.reverse w) j (up ^^ (nth w i).isFlight) x✝ y✝ = 0
    --> q' : … ∨ 0 < gap (List.reverse w) j (!(up ^^ (nth w i).isFlight)) x✝ y✝
    --> h : ∀ (x : ℝ), gap w i up y x < 0 ∧ 0 < gap w i up w✝¹ x
    --> h' : ∀ (x_1 : ℝ), gap (List.reverse w) j (up ^^ (nth w i).isFlight) w✝ x_1 < 0 ∧ 0 < gap (List.reverse w) j (up ^^ (nth w i).isFlight) x x_1
    exact ((h x).1.not_gt (gap_reverse E ▸ (h' y).2)).elim
  --> h' : j = 0 ∨ EL (List.reverse w) j !(up ^^ (nth w i).isFlight)
  --> z' : gap (List.reverse w) j (!(up ^^ (nth w i).isFlight)) x y = 0
  --> q' : First (nth (List.reverse w) j) !(up ^^ (nth w i).isFlight) ∨ 0 < gap (List.reverse w) j (!!(up ^^ (nth w i).isFlight)) x y
  --> ⊢ ∃ i_1 j_1 up_1, i_1 + j_1 = List.length w + 1 ∧ … ∧ (siteCut (nth (List.reverse w) j) j !(up ^^ (nth w i).isFlight)) = Cut.miss j_1 up_1 0
  rw [← Bool.not_xor, gap_reverse E] at z'
  --> z' : gap w i (!up) y x = 0
  rw [nth_reverse ((add_comm ..).trans E)] at q' ⊢
  --> q' : First (nth w i) !(up ^^ (nth w i).isFlight) ∨ 0 < gap (List.reverse w) j (!!(up ^^ (nth w i).isFlight)) x y
  --> ⊢ ∃ i_1 j_1 up_1, i_1 + j_1 = List.length w + 1 ∧ … ∧ (siteCut (nth w i) j !(up ^^ (nth w i).isFlight)) = Cut.miss j_1 up_1 0
  rw [Bool.not_not, gap_reverse E] at q'
  --> q' : First (nth w i) !(up ^^ (nth w i).isFlight) ∨ 0 < gap w i up y x
  obtain ⟨k, e, k1⟩ := q.resolve_right z'.not_gt
  --> k : ℤ;  e : nth w i = Letter.quad k;  k1 : (if up = true then k else -k) < 0
  have := Int.toNat_of_nonpos k1.le
  --> this : (if up = true then k else -k).toNat = 0
  exact ⟨i, j, up, E, by simp only [e, siteCut, Letter.isFlight, Bool.xor_true, Bool.not_not, this, and_self]⟩

/-- **R**. `e up` is the position of the left edge in the direction `up`, and `e' up` that of the reverse word.
The sites before an edge of the same direction need no type. -/
theorem IsWord.trueVal_eq_quadVal (hw : IsWord w) {e e' : Bool → ℕ} (he : ∀ up, e up = 0 ∨ EL w (e up) up)
    (he' : ∀ up, e' up = 0 ∨ EL w.reverse (e' up) up)
    (h : ∀ i j up, i + j = w.length + 1 → e up < i → e' (up ^^ (nth w i).isFlight) < j → Sure w i up) :
    let c up := siteCut (nth w (e up)) (e up) up
    let c' up := siteCut (nth w.reverse (e' up)) (e' up) up
    trueVal w = quadVal w (c false) (c true) (c' false) (c' true) := by
  intro c c'
  --> c c' : Bool → Cut  ⊢ trueVal w = quadVal w (c false) (c true) (c' false) (c' true)
  have key up d : cornerVal w (c up) (c' d) = kapL w (e up) up + kapR w (e' d) d +
      if (d ^^ (nth w.reverse (e' d)).isFlight) = up then 0 else sg up (sg d (trueVal w / 2)) := by
    obtain ⟨y, x, z, z'⟩ := edges_meet (he up) (he' d)
    --> y x : ℝ;  z : gap w (e up) up y x = 0;  z' : gap (List.reverse w) (e' d) d x y = 0
    have A : WAdm w y x := ⟨hw, forall_gap_of_le fun i j E _ => (le_or_gt ..).elim (edge_nonneg hw he z) fun hi =>
      (le_or_gt ..).elim (gap_reverse E ▸ edge_nonneg hw.reverse he' z' ·) fun hj => ((h i j _ E hi hj).1 y x).le⟩
    have C := IsEdge.compat ⟨_, _, he up, rfl⟩ ⟨_, _, he' d, rfl⟩ hw
    --> C : Compat w (siteCut (nth w (e up)) (e up) up) (siteCut (nth (List.reverse w) (e' d)) (e' d) d)
    exact (C.jointVal_eq (A.on_iff.2 z) (A.reverse.on_iff.2 z')).symm.trans
      (Arc.jointVal_eq ⟨A, z⟩ ⟨A.reverse, z'⟩ (edge_le (he _)) (w.length_reverse ▸ edge_le (he' _)) (.inr C))
  simp only [quadVal_eq_corners hw.shape, key]
  cases false ^^ _ <;> cases true ^^ _ <;> simp only [sg, cond, reduceCtorEq, if_true, if_false] <;> ring

end L
end
end

section -- L.Comb.Defs
/-! # The interface of the decision tree. See TreeDataNum.py. -/

set_option autoImplicit false

noncomputable section
namespace L.Comb
open Numerics

/-- Turns that no word has get the rank 0, which is in no block. -/
def rank : Letter → ℕ
  | .turn τ => if τ ≤ 3 then (4 + τ).toNat else 0
  | .stop => 8
  | .quad k => max 9 (min 2147483639 (1073741824 + k).toNat)
  | .axis => 2147483648

def Has (b : ℕ) (l : Letter) : Prop := bk_lo b ≤ rank l ∧ rank l ≤ bk_hi b

/-- The window of the node `t` occurs in `w`, with its mark at the position `i`. -/
structure Match (t : ℕ) (w : Word) (i : ℕ) : Prop where
  lt : t < tr_count
  word : IsWord w
  pos : 0 < i
  le : i ≤ w.length
  has : ∃ s, s + tr_mark t = i ∧ s + tr_len t ≤ w.length ∧ ∀ j ≤ tr_len t + 1, Has (tr_at t j) (nth w (s + j))

def imgW (g : Bool × Bool) (w : Word) : Word := (if g.1 then List.reverse else id) (if g.2 then negW w else w)

def Dropped (w : Word) : Prop := ∃ g t i, tr_kind t = 8 ∧ Match t (imgW g w) i

/-- What the verifier proves about the tree. Anyone may assume it. -/
structure TreeOK : Prop where
  has_letter : ∀ c < bk_top, ∀ l, Has c l ↔ l = .ofCode c
  root : ∀ w i, IsWord w → 0 < i → i ≤ w.length → Match 0 w i
  parent : ∀ u < tr_count, u ≠ 0 → tr_par u < u ∧ ∃ k < tr_deg (tr_par u), u = tr_first (tr_par u) + k
  child : ∀ t < tr_count, ∀ k < tr_deg t, t < tr_first t + k ∧ tr_first t + k < tr_count ∧ tr_par (tr_first t + k) = t
  match_iff : ∀ u < tr_count, u ≠ 0 → ∀ w i, Match u w i ↔
    Match (tr_par u) w i ∧ ∃ j ≤ w.length + 1, j + 128 = i + tr_off (tr_par u) ∧ Has (tr_blk u) (nth w j)
  /-- The nodes that match at one position form a path. -/
  path : ∀ t u w i, Match t w i → Match u w i → t < u → ∃ k < tr_deg t, tr_first t + k ≤ u ∧ Match (tr_first t + k) w i
  leaf : ∀ t < tr_count, tr_deg t ≠ 0 → tr_kind t = 0 ∨ tr_kind t = 6

/-- What helper4 proves about the leaves. -/
structure WitOK : Prop where
  sure : ∀ t w i, Match t w i → tr_kind t = 1 → Sure w i (nth w i).isFlight
  never : ∀ t w i, Match t w i → tr_kind t = 7 → Never w i (nth w i).isFlight
  el : ∀ t w i, Match t w i → tr_kind t = 3 → EL w i (nth w i).isFlight
  er : ∀ t w i, Match t w i → tr_kind t = 4 → EL w.reverse (w.length + 1 - i) false

/-- What the verifier proves from `WitOK`, besides `CertOK`. Anyone may assume it. -/
structure CutsOK : Prop where
  fits : ∀ i < it_count, cert.closed i → ∀ c ∈ [cert.lo i, cert.hi i], c.Fits (cert.core i)
  word : ∀ m, ∀ p ∈ cert.full m, IsWord p.word
  route : ∀ m, ∀ p ∈ cert.full m, ∀ c ∈ [cert.lo p.first, cert.hi p.first],
    ∀ c' ∈ [cert.lo (irev p.last), cert.hi (irev p.last)], Compat p.word c c'
  cc : ∀ t < cc_count, cc_model t ≠ 0 → ∀ c ∈ [Cut.ofCode (cc_lo (2 * t)), .ofCode (cc_hi (2 * t))],
    ∀ c' ∈ [Cut.ofCode (cc_lo (2 * t + 1)), .ofCode (cc_hi (2 * t + 1))], Compat (ccWord t) c c'

def T2 : Prop := Summable trueVal → cert.Converges →
  ∑' w, trueVal w = cert.total + ccSum + ∑' w, {w | Dropped w}.indicator trueVal w

end L.Comb
end
end

section -- L.Comb.Block
/-! # The tree of blocks. -/

set_option autoImplicit false
set_option maxHeartbeats 100000

noncomputable section
namespace L.Comb
open Numerics

class BlockOK : Prop where
  facts : BlockNum_facts

@[ext] structure Blk where
  val : ℕ
  le : val ≤ bk_last

attribute [coe] Blk.val

instance Blk.instCoe : CoeOut Blk ℕ := ⟨Blk.val⟩

def blk (n : ℕ) : Blk := ⟨bk_clip n, min_le_right _ _⟩

/-- `0` is stop. -/
instance Blk.instZero : Zero Blk := ⟨⟨0, Nat.zero_le _⟩⟩

instance Blk.instTop : Top Blk := ⟨blk bk_top⟩

instance Blk.instNeg : Neg Blk := ⟨fun b => blk (bk_neg b)⟩

instance Blk.instPreorder : Preorder Blk where
  le c b := bk_lo b ≤ bk_lo c ∧ bk_hi c ≤ bk_hi b
  le_refl _ := ⟨le_rfl, le_rfl⟩
  le_trans _ _ _ h k := ⟨k.1.trans h.1, h.2.trans k.2⟩

def Blk.par (b : Blk) : Blk := blk (bk_par b)

def Blk.sort (b : Blk) : ℕ := bk_sort (bk_lo b)

def Blk.depth (b : Blk) : ℕ := bk_lo b + (bk_hi bk_top - bk_hi b)

def Blk.Atom (b : Blk) : Prop := ¬(bk_top ≤ b.val ∧ b.val + 2 ≤ bk_last)

variable {a b c : Blk} {l : Letter}

theorem clip_eq (n : ℕ) : bk_clip n = blk n := rfl
@[simp] theorem blk_val : blk b = b := Blk.ext (min_eq_left b.2)
theorem val_blk {n : ℕ} (h : n ≤ bk_last) : (blk n).val = n := min_eq_left h
theorem val_inj : a.val = b.val ↔ a = b := Blk.ext_iff.symm
@[simp] theorem val_zero : (0 : Blk).val = 0 := rfl
theorem val_eq_zero : b.val = 0 ↔ b = 0 := val_inj (b := 0)
theorem le_def : c ≤ b ↔ bk_lo b ≤ bk_lo c ∧ bk_hi c ≤ bk_hi b := .rfl

theorem sort_cases (x : ℕ) : x < 8 ∧ bk_sort x = 0 ∨ x = 8 ∧ bk_sort x = 1 ∨
    8 < x ∧ x < 2147483648 ∧ bk_sort x = 2 ∨ 2147483648 ≤ x ∧ bk_sort x = 3 := by
  unfold bk_sort; /-> ⊢ x < 8 ∧ (if x < 9 then x / 8 else if x < 2147483648 then 2 else 3) = 0 ∨ x = 8 ∧ (if x < 9 then x / 8 else if x < 2147483648 then 2 else 3) = 1 ∨ 8 < x ∧ x < 2147483648 ∧ (if x < 9 then x / 8 else if x < 2147483648 then 2 else 3) = 2 ∨ 2147483648 ≤ x ∧ (if x < 9 then x / 8 else if x < 2147483648 then 2 else 3) = 3 -/ split_ifs <;> omega

variable [H : BlockOK]

theorem top_facts : bk_top % 2 = 0 ∧ 10 ≤ bk_top ∧ bk_top ≤ 268435456 ∧ bk_top + 2 ≤ bk_last :=
  have ⟨a, b, c, d, _⟩ := H.1.1; ⟨a, b, c, d⟩

theorem top_eq : bk_top = (⊤ : Blk).val := (val_blk (by have := top_facts; omega)).symm

theorem val_eq_top : b.val = bk_top ↔ b = ⊤ := by rw [top_eq, val_inj]

theorem par_eq (b : Blk) : bk_par b = b.par :=
  (val_blk (le_self_add.trans (H.1.2.2.1 b (Nat.lt_succ_of_le b.2)).2.1)).symm

theorem neg_eq (b : Blk) : bk_neg b = (-b).val := (val_blk (H.1.2.2.1 b (Nat.lt_succ_of_le b.2)).2.2.1).symm

structure Blk.OK (b : Blk) : Prop where
  inner : ¬b.par.Atom
  neg_neg : - -b = b
  par_neg : (-b).par = -b.par
  sort_neg : (-b).sort = b.sort
  le_par : b ≤ b.par
  lo_le : bk_lo b ≤ bk_hi b
  key : bk_base b.par ≤ bk_base b ∧ bk_end b ≤ bk_end b.par
  step : bk_step b 3458764513820540928 ≤ bk_end b ∧ bk_end b ≤ 3458764513820540928
  ne : b ≠ ⊤ → ¬b.par ≤ b ∧ b.sort = bk_sort (bk_hi b) ∧ (∃ j < bk_deg b.par, bk_kid b.par j = b) ∧
    ∀ j < bk_deg b.par, bk_kid b.par j = b ∨ bk_hi (bk_kid b.par j) < bk_lo b ∨ bk_hi b < bk_lo (bk_kid b.par j)

theorem Blk.ok (b : Blk) : b.OK := by
  have h := H.1.2.2.1 b (Nat.lt_succ_of_le b.2)
  simp only [par_eq, neg_eq, val_inj, val_eq_top] at h
  obtain ⟨h1, h2, -, h3, h4, h5, h6, h7, h8, h9, k1, k2, k3, k⟩ := h
  --> h1 : bk_top ≤ ↑b.par;  h2 : ↑b.par + 2 ≤ bk_last;  h3 : - -b = b;  h4 : (-b).par = -b.par
  --> h5 : bk_sort (bk_lo ↑(-b)) = bk_sort (bk_lo ↑b);  h6 : bk_lo ↑b.par ≤ bk_lo ↑b
  --> h7 : bk_lo ↑b ≤ bk_hi ↑b;  h8 : bk_hi ↑b ≤ bk_hi ↑b.par;  h9 : bk_base ↑b.par ≤ bk_base ↑b
  --> k1 : bk_end ↑b ≤ bk_end ↑b.par;  k2 : bk_step (↑b) 3458764513820540928 ≤ bk_end ↑b
  --> k3 : bk_end ↑b ≤ 3458764513820540928
  --> k : b = ⊤ ∨ bk_hi ↑b + bk_lo ↑b.par < bk_hi ↑b.par + bk_lo ↑b ∧ bk_sort (bk_lo ↑b) = bk_sort (bk_hi ↑b) ∧ (∑ x ∈ Finset.range (bk_deg ↑b.par), if bk_kid (↑b.par) x = ↑b then 1 else 0) ≠ 0 ∧ ∀ j < bk_deg ↑b.par, bk_kid (↑b.par) j = ↑b ∨ bk_hi (bk_kid (↑b.par) j) < bk_lo ↑b ∨ bk_hi ↑b < bk_lo (bk_kid (↑b.par) j)
  refine ⟨not_not.2 ⟨h1, h2⟩, h3, h4, h5, ⟨h6, h8⟩, h7, ⟨h9, k1⟩, ⟨k2, k3⟩, fun hb => ?_⟩
  --> hb : b ≠ ⊤
  --> ⊢ ¬b.par ≤ b ∧ b.sort = bk_sort (bk_hi ↑b) ∧ (∃ j < bk_deg ↑b.par, bk_kid (↑b.par) j = ↑b) ∧ ∀ j < bk_deg ↑b.par, bk_kid (↑b.par) j = ↑b ∨ bk_hi (bk_kid (↑b.par) j) < bk_lo ↑b ∨ bk_hi ↑b < bk_lo (bk_kid (↑b.par) j)
  obtain ⟨k4, k5, k6, k7⟩ := k.resolve_left hb
  --> k4 : bk_hi ↑b + bk_lo ↑b.par < bk_hi ↑b.par + bk_lo ↑b;  k5 : bk_sort (bk_lo ↑b) = bk_sort (bk_hi ↑b)
  --> k6 : (∑ x ∈ Finset.range (bk_deg ↑b.par), if bk_kid (↑b.par) x = ↑b then 1 else 0) ≠ 0
  --> k7 : ∀ j < bk_deg ↑b.par, bk_kid (↑b.par) j = ↑b ∨ bk_hi (bk_kid (↑b.par) j) < bk_lo ↑b ∨ bk_hi ↑b < bk_lo (bk_kid (↑b.par) j)
  obtain ⟨j, hj, e⟩ := Finset.exists_ne_zero_of_sum_ne_zero k6
  --> j : ℕ;  hj : j ∈ Finset.range (bk_deg ↑b.par);  e : (if bk_kid (↑b.par) j = ↑b then 1 else 0) ≠ 0
  exact ⟨fun h => k4.not_ge (add_le_add h.2 h.1), k5, ⟨j, Finset.mem_range.1 hj, (ite_ne_right_iff.1 e).1⟩, k7⟩

instance Blk.instInvolutiveNeg : InvolutiveNeg Blk := ⟨fun b => b.ok.neg_neg⟩

theorem le_par : b ≤ b.par := b.ok.le_par
@[simp] theorem par_neg : (-b).par = -b.par := b.ok.par_neg
@[simp] theorem sort_neg : (-b).sort = b.sort := b.ok.sort_neg
@[simp] theorem par_zero : (0 : Blk).par = ⊤ := congrArg blk H.1.1.2.2.2.2.1
@[simp] theorem par_top : (⊤ : Blk).par = ⊤ := by rw [Blk.par, ← top_eq, H.1.1.2.2.2.2.2.1]; /-> ⊢ blk bk_top = ⊤ -/ rfl
theorem par_ne (h : b ≠ ⊤) : b.par ≠ b := fun e => (b.ok.ne h).1 e.le
@[simp] theorem neg_top : -(⊤ : Blk) = ⊤ := by_contra fun h => par_ne h (by simp)
@[simp] theorem neg_eq_top : -b = ⊤ ↔ b = ⊤ := by rw [neg_eq_iff_eq_neg, neg_top]
@[simp] theorem top_ne_zero : (⊤ : Blk) ≠ 0 := by rw [Ne, ← val_eq_zero, ← top_eq]; have := top_facts; /-> this : bk_top % 2 = 0 ∧ 10 ≤ bk_top ∧ bk_top ≤ 268435456 ∧ bk_top + 2 ≤ bk_last  ⊢ ¬bk_top = 0 -/ omega
@[simp] theorem zero_ne_top : (0 : Blk) ≠ ⊤ := top_ne_zero.symm
theorem span_top : bk_lo (⊤ : Blk) = 1 ∧ bk_hi (⊤ : Blk) = 2147483648 :=
  have h := H.1.1.2.2.2.2.2.2; top_eq ▸ ⟨h.1, h.2.1⟩

@[elab_as_elim] theorem Blk.ind {P : Blk → Prop} (top : P ⊤) (par : ∀ b, b ≠ ⊤ → P b.par → P b) (b : Blk) : P b := by
  have : Finite Blk := .of_injective (fun b => (⟨b, Nat.lt_succ_of_le b.2⟩ : Fin _)) fun _ _ h => Blk.ext (Fin.mk.inj h)
  induction b using WellFoundedGT.induction with | _ b ih
  --> ih : ∀ (y : Blk), b < y → P y
  by_cases h : b = ⊤
  --> h : b = ⊤
  exacts [h ▸ top, par b h (ih _ (le_par.lt_of_not_ge (b.ok.ne h).1))]

instance Blk.instOrderTop : OrderTop Blk := ⟨Blk.ind le_rfl fun _ _ => le_par.trans⟩

theorem le_iterate (k : ℕ) : c ≤ Blk.par^[k] c := Function.id_le_iterate_of_id_le (fun _ => le_par) k c

/-- Blocks that meet are nested. -/
theorem laminar (h : bk_lo b ≤ bk_hi c ∧ bk_lo c ≤ bk_hi b) : (∃ k, Blk.par^[k] c = b) ∨ b < c := by
  induction b using Blk.ind with
  --> h : bk_lo ↑⊤ ≤ bk_hi ↑c ∧ bk_lo ↑c ≤ bk_hi ↑⊤  ⊢ (∃ k, Blk.par^[k] c = ⊤) ∨ ⊤ < c
  | top => exact .inl (c.ind ⟨0, rfl⟩ fun _ _ ⟨k, e⟩ => ⟨k + 1, e⟩)
  | par b hb ih =>
    --> hb : b ≠ ⊤
    --> ih : bk_lo ↑b.par ≤ bk_hi ↑c ∧ bk_lo ↑c ≤ bk_hi ↑b.par → (∃ k, Blk.par^[k] c = b.par) ∨ b.par < c
    have lt := le_par.lt_of_not_ge (b.ok.ne hb).1
    --> lt : b < b.par
    obtain ⟨k, e⟩ | e := ih ⟨le_par.1.trans h.1, h.2.trans le_par.2⟩
    swap; /-> e : b.par < c -/ exact .inr (lt.trans e)
    --> k : ℕ;  e : Blk.par^[k] c = b.par
    induction k with
    --> e : Blk.par^[0] c = b.par
    | zero => exact .inr (lt.trans_eq e.symm)
    | succ k ih =>
      --> ih : Blk.par^[k] c = b.par → (∃ k, Blk.par^[k] c = b) ∨ b < c;  e : Blk.par^[k + 1] c = b.par
      rw [Function.iterate_succ_apply'] at e
      --> e : (Blk.par^[k] c).par = b.par
      by_cases ht : Blk.par^[k] c = ⊤
      --> ht : Blk.par^[k] c = ⊤
      · exact ih (by rw [← e, ht, par_top])
      --> ht : ¬Blk.par^[k] c = ⊤
      obtain ⟨j, hj, hk⟩ := ((Blk.ok _).ne ht).2.2.1
      --> j : ℕ;  hj : j < bk_deg ↑(Blk.par^[k] c).par;  hk : bk_kid (↑(Blk.par^[k] c).par) j = ↑(Blk.par^[k] c)
      rw [e] at hj hk
      --> hj : j < bk_deg ↑b.par;  hk : bk_kid (↑b.par) j = ↑(Blk.par^[k] c)
      have := (b.ok.ne hb).2.2.2 j hj
      --> this : bk_kid (↑b.par) j = ↑b ∨ bk_hi (bk_kid (↑b.par) j) < bk_lo ↑b ∨ bk_hi ↑b < bk_lo (bk_kid (↑b.par) j)
      have ⟨_, _⟩ := le_iterate (c := c) k
      --> left✝ : bk_lo ↑(Blk.par^[k] c) ≤ bk_lo ↑c;  right✝ : bk_hi ↑c ≤ bk_hi ↑(Blk.par^[k] c)
      rw [hk] at this
      --> this : ↑(Blk.par^[k] c) = ↑b ∨ bk_hi ↑(Blk.par^[k] c) < bk_lo ↑b ∨ bk_hi ↑b < bk_lo ↑(Blk.par^[k] c)
      exact .inl ⟨k, Blk.ext (by omega)⟩

theorem exists_iterate (h : c ≤ b) : ∃ k, Blk.par^[k] c = b :=
  (laminar ⟨h.1.trans c.ok.lo_le, c.ok.lo_le.trans h.2⟩).resolve_right h.not_gt

theorem le_ind {P : Blk → Prop} (h : c ≤ b) (h0 : P c) (par : ∀ a, c ≤ a → P a → P a.par) : P b := by
  obtain ⟨k, rfl⟩ := exists_iterate h
  --> k : ℕ;  h : c ≤ Blk.par^[k] c  ⊢ P (Blk.par^[k] c)
  exact (Function.Iterate.rec (fun a => c ≤ a ∧ P a) ⟨le_rfl, h0⟩ (fun a h => ⟨h.1.trans le_par, par a h.1 h.2⟩) k).2

theorem par_le (h : c ≤ b) (ne : c ≠ b) : c.par ≤ b := by
  obtain ⟨_ | k, rfl⟩ := exists_iterate h
  --> h : c ≤ Blk.par^[0] c;  ne : c ≠ Blk.par^[0] c  ⊢ c.par ≤ Blk.par^[0] c
  exacts [(ne rfl).elim, le_iterate k]

@[simp] theorem top_le : ⊤ ≤ b ↔ b = ⊤ := ⟨fun h => le_ind (P := (· = ⊤)) h rfl fun _ _ e => e ▸ par_top, Eq.ge⟩

theorem ne_top_of_le (h : c ≤ b) (hb : b ≠ ⊤) : c ≠ ⊤ := fun e => hb (top_le.1 (e ▸ h))

theorem depth_par (h : b ≠ ⊤) : b.par.depth < b.depth := by
  have h1 := (b.ok.ne h).1
  --> h1 : ¬b.par ≤ b
  have ⟨_, _⟩ := le_par (b := b)
  --> left✝ : bk_lo ↑b.par ≤ bk_lo ↑b;  right✝ : bk_hi ↑b ≤ bk_hi ↑b.par
  have := (le_top (a := b.par)).2
  --> this : bk_hi ↑b.par ≤ bk_hi ↑⊤
  simp only [Blk.depth, top_eq, le_def] at *
  --> h1 : ¬(bk_lo ↑b ≤ bk_lo ↑b.par ∧ bk_hi ↑b.par ≤ bk_hi ↑b)
  --> ⊢ bk_lo ↑b.par + (bk_hi ↑⊤ - bk_hi ↑b.par) < bk_lo ↑b + (bk_hi ↑⊤ - bk_hi ↑b)
  omega

theorem Blk.Atom.eq (hb : b.Atom) (h : c ≤ b) : c = b :=
  le_ind (P := fun b => b.Atom → c = b) h (fun _ => rfl) (fun a _ _ h => (a.ok.inner h).elim) hb

theorem atom_of_lt (h : b.val < bk_top) : b.Atom := fun k => h.not_ge k.1

theorem Blk.Atom.ne_top (h : b.Atom) : b ≠ ⊤ := fun e => (Blk.ok ⊤).inner (by rwa [par_top, ← e])

theorem letter_facts (h : b.val < bk_top) : bk_lo b = bk_rank b ∧ bk_hi b = bk_rank b ∧
    (-b).val = if b.val < 4 then b.val else b + 1 - 2 * (b % 2) := neg_eq b ▸ H.1.2.1 b h

theorem zero_lt_top : (0 : Blk).val < bk_top := lt_of_lt_of_le (by simp) top_facts.2.1

@[simp] theorem le_zero : c ≤ 0 ↔ c = 0 := ⟨(atom_of_lt zero_lt_top).eq, Eq.le⟩
@[simp] theorem neg_stop : -(0 : Blk) = 0 := Blk.ext (letter_facts zero_lt_top).2.2
@[simp] theorem neg_eq_stop : -b = 0 ↔ b = 0 := by rw [neg_eq_iff_eq_neg, neg_stop]
@[simp] theorem par_ne_zero : b.par ≠ 0 := fun e => b.ok.inner (e ▸ atom_of_lt zero_lt_top)

theorem eq_zero_iff (h : c ≤ b) (hb : b ≠ ⊤) : c = 0 ↔ b = 0 :=
  ⟨by rintro rfl; by_contra e; simpa [hb] using par_le h (Ne.symm e), fun e => le_zero.1 (e ▸ h)⟩

@[simp] theorem neg_le_neg_blk : -c ≤ -b ↔ c ≤ b := by
  have {c b : Blk} (h : c ≤ b) : -c ≤ -b := le_ind (P := (-c ≤ -·)) h le_rfl fun _ _ h => par_neg ▸ h.trans le_par
  exact ⟨fun h => by simpa using this h, this⟩

theorem sort_rank {x : ℕ} (hb : b ≠ ⊤) (h1 : bk_lo b ≤ x) (h2 : x ≤ bk_hi b) : bk_sort x = b.sort := by
  have m {x y} (h : x ≤ y) : bk_sort x ≤ bk_sort y := by have := sort_cases x; have := sort_cases y; /-> this✝ : x < 8 ∧ bk_sort x = 0 ∨ x = 8 ∧ bk_sort x = 1 ∨ 8 < x ∧ x < 2147483648 ∧ bk_sort x = 2 ∨ 2147483648 ≤ x ∧ bk_sort x = 3;  this : y < 8 ∧ bk_sort y = 0 ∨ y = 8 ∧ bk_sort y = 1 ∨ 8 < y ∧ y < 2147483648 ∧ bk_sort y = 2 ∨ 2147483648 ≤ y ∧ bk_sort y = 3 -/ omega
  exact le_antisymm ((m h2).trans (b.ok.ne hb).2.1.ge) (m h1)

theorem sort_eq (h : c ≤ b) (hb : b ≠ ⊤) : c.sort = b.sort := sort_rank hb h.1 (c.ok.lo_le.trans h.2)

/-! ## Letters -/

def code : Letter → ℕ
  | .stop => 0
  | .axis => 2
  | .turn τ => if τ = 0 then 1 else (if τ.natAbs ≤ 3 then 2 * τ.natAbs + 2 else bk_top) + if τ < 0 then 1 else 0
  | .quad k => if k = 0 then 3 else 2 * k.natAbs + 8 + if k < 0 then 1 else 0

/-- The least block that has the letter. -/
def enc (l : Letter) : Blk :=
  ⟨if code l < bk_top then code l else bk_last - 1 + code l % 2, by have := top_facts; /-> this : bk_top % 2 = 0 ∧ 10 ≤ bk_top ∧ bk_top ≤ 268435456 ∧ bk_top + 2 ≤ bk_last  ⊢ (if code l < bk_top then code l else bk_last - 1 + code l % 2) ≤ bk_last -/ split_ifs <;> omega⟩

theorem atom_enc : (enc l).Atom := by simp only [Blk.Atom, enc]; /-> ⊢ ¬((bk_top ≤ if code l < bk_top then code l else bk_last - 1 + code l % 2) ∧ (if code l < bk_top then code l else bk_last - 1 + code l % 2) + 2 ≤ bk_last) -/ split_ifs <;> omega

@[simp] theorem enc_ne_top : enc l ≠ ⊤ := atom_enc.ne_top

theorem code_neg : code (-l) = if code l < 4 then code l else code l + 1 - 2 * (code l % 2) := by
  have := top_facts
  --> this : bk_top % 2 = 0 ∧ 10 ≤ bk_top ∧ bk_top ≤ 268435456 ∧ bk_top + 2 ≤ bk_last
  rcases l with _ | k | _ | k <;> try rfl
  --> k : ℤ
  --> ⊢ code (-Letter.turn k) = if code (Letter.turn k) < 4 then code (Letter.turn k) else code (Letter.turn k) + 1 - 2 * (code (Letter.turn k) % 2)
  all_goals
    rcases lt_trichotomy k 0 with h | rfl | h <;> try rfl
    all_goals
      simp only [code, Letter.neg_turn, Letter.neg_quad, neg_eq_zero, Int.natAbs_neg, neg_lt_zero, h, h.ne, h.ne',
        h.not_gt, if_true, if_false]
      split_ifs <;> omega

theorem rank_big {n : ℕ} (h : 10 ≤ n) :
    bk_rank n = if n % 2 = 0 then min (1073741820 + n / 2) 2147483639 else max (1073741828 - n / 2) 9 := by
  have k {m} (k : m < 10) : n ≠ m := (k.trans_le h).ne'
  rw [bk_rank, if_neg (k ?_), if_neg (k ?_), if_neg (k ?_), if_neg (k ?_), if_neg h.not_gt] <;> decide

theorem rank_ne (n : ℕ) : bk_rank n ≠ 0 ∧ (n < 268435456 → bk_rank n ≠ 9 ∧ bk_rank n ≠ 2147483639) := by
  obtain h | h := lt_or_ge n 10
  --> h : n < 10
  · revert n; simp only [bk_rank]; decide
  --> h : 10 ≤ n
  rw [rank_big h]; /-> ⊢ (if n % 2 = 0 then min (1073741820 + n / 2) 2147483639 else max (1073741828 - n / 2) 9) ≠ 0 ∧ (n < 268435456 → (if n % 2 = 0 then min (1073741820 + n / 2) 2147483639 else max (1073741828 - n / 2) 9) ≠ 9 ∧ (if n % 2 = 0 then min (1073741820 + n / 2) 2147483639 else max (1073741828 - n / 2) 9) ≠ 2147483639) -/ split <;> omega

theorem code_ofCode (n : ℕ) : code (.ofCode n) = n ∧ rank (.ofCode n) = bk_rank n := by
  obtain h | h := lt_or_ge n 10
  --> h : n < 10
  · interval_cases n <;> exact ⟨rfl, rfl⟩
  --> h : 10 ≤ n
  have k {m} (k : m < 10) : n ≠ m := (k.trans_le h).ne'
  rw [rank_big h, Letter.ofCode, if_neg (k ?_), if_neg (k ?_), if_neg (k ?_), if_neg (k ?_), if_neg h.not_gt] <;> try decide
  --> ⊢ code (Letter.quad (if n % 2 = 0 then ↑n / 2 - 4 else 4 - ↑n / 2)) = n ∧ rank (Letter.quad (if n % 2 = 0 then ↑n / 2 - 4 else 4 - ↑n / 2)) = if n % 2 = 0 then min (1073741820 + n / 2) 2147483639 else max (1073741828 - n / 2) 9
  split <;> rw [code, rank, if_neg (by omega)]
  --> h✝ : n % 2 = 0
  --> ⊢ (2 * (↑n / 2 - 4).natAbs + 8 + if ↑n / 2 - 4 < 0 then 1 else 0) = n ∧ max 9 (min 2147483639 (1073741824 + (↑n / 2 - 4)).toNat) = min (1073741820 + n / 2) 2147483639
  exacts [by rw [if_neg] <;> omega, by rw [if_pos] <;> omega]

theorem eq_of_rank {n : ℕ} (hn : n < bk_top) (h : rank l = bk_rank n) : l = .ofCode n := by
  have k := (rank_ne n).imp_right (· (hn.trans_le top_facts.2.2.1))
  --> k : bk_rank n ≠ 0 ∧ bk_rank n ≠ 9 ∧ bk_rank n ≠ 2147483639
  have e := (code_ofCode n).2
  --> e : rank (Letter.ofCode n) = bk_rank n
  generalize bk_rank n = x at h k e
  --> x : ℕ;  h : rank l = x;  k : x ≠ 0 ∧ x ≠ 9 ∧ x ≠ 2147483639;  e : rank (Letter.ofCode n) = x
  suffices ∀ l, rank l = x → (if x < 8 then .turn (x - 4) else if x = 8 then .stop
    else if x = 2147483648 then .axis else .quad (x - 1073741824)) = l from (this _ h).symm.trans (this _ e)
  --> ⊢ ∀ (l : Letter), rank l = x → (if x < 8 then Letter.turn (↑x - 4) else if x = 8 then Letter.stop else if x = 2147483648 then Letter.axis else Letter.quad (↑x - 1073741824)) = l
  clear * - k
  rintro (_ | τ | _ | τ) e <;> rw [rank] at e
  --> e : 8 = x  ⊢ … = Letter.stop
  · subst e; /-> k : 8 ≠ 0 ∧ 8 ≠ 9 ∧ 8 ≠ 2147483639  ⊢ (if 8 < 8 then Letter.turn (↑8 - 4) else if 8 = 8 then Letter.stop else if 8 = 2147483648 then Letter.axis else Letter.quad (↑8 - 1073741824)) = Letter.stop -/ rfl
  --> τ : ℤ;  e : (if τ ≤ 3 then (4 + τ).toNat else 0) = x  ⊢ … = Letter.turn τ
  · rw [if_pos, Letter.turn.injEq] <;> split at e <;> omega
  --> e : 2147483648 = x  ⊢ … = Letter.axis
  · subst e; /-> k : 2147483648 ≠ 0 ∧ 2147483648 ≠ 9 ∧ 2147483648 ≠ 2147483639  ⊢ (if 2147483648 < 8 then Letter.turn (↑2147483648 - 4) else if 2147483648 = 8 then Letter.stop else if 2147483648 = 2147483648 then Letter.axis else Letter.quad (↑2147483648 - 1073741824)) = Letter.axis -/ rfl
  --> τ : ℤ;  e : max 9 (min 2147483639 (1073741824 + τ).toNat) = x  ⊢ … = Letter.quad τ
  · have : 9 < x ∧ x ≠ 2147483648 ∧ x - 1073741824 = τ := by omega
    clear e k
    rw [if_neg (by omega), if_neg (by omega), if_neg this.2.1, this.2.2]

theorem rank_code : rank l = bk_rank (code l) ∨ rank l = 0 ∧ bk_top ≤ code l := by
  rcases l with _ | k | _ | k
  --> ⊢ rank Letter.stop = bk_rank (code Letter.stop) ∨ rank Letter.stop = 0 ∧ bk_top ≤ code Letter.stop
  · exact .inl rfl
  --> k : ℤ
  --> ⊢ rank (Letter.turn k) = bk_rank (code (Letter.turn k)) ∨ rank (Letter.turn k) = 0 ∧ bk_top ≤ code (Letter.turn k)
  · by_cases h : -3 ≤ k ∧ k ≤ 3
    --> h : -3 ≤ k ∧ k ≤ 3
    · obtain ⟨_, _⟩ := h; /-> left✝ : -3 ≤ k;  right✝ : k ≤ 3 -/ interval_cases k <;> exact .inl rfl
    --> h : ¬(-3 ≤ k ∧ k ≤ 3)
    refine .inr ⟨ite_eq_right_iff.2 (by omega), ?_⟩
    --> ⊢ bk_top ≤ code (Letter.turn k)
    rw [code, if_neg (by omega), if_neg (by omega)]; /-> ⊢ bk_top ≤ bk_top + if k < 0 then 1 else 0 -/ exact Nat.le_add_right ..
  --> ⊢ rank Letter.axis = bk_rank (code Letter.axis) ∨ rank Letter.axis = 0 ∧ bk_top ≤ code Letter.axis
  · exact .inl rfl
  --> k : ℤ
  --> ⊢ rank (Letter.quad k) = bk_rank (code (Letter.quad k)) ∨ rank (Letter.quad k) = 0 ∧ bk_top ≤ code (Letter.quad k)
  obtain rfl | h := eq_or_ne k 0
  --> ⊢ rank (Letter.quad 0) = bk_rank (code (Letter.quad 0)) ∨ rank (Letter.quad 0) = 0 ∧ bk_top ≤ code (Letter.quad 0)
  · exact .inl rfl
  --> h : k ≠ 0
  have ⟨le, e⟩ : 10 ≤ code (.quad k) ∧ code (.quad k) / 2 = k.natAbs + 4 ∧ (code (.quad k) % 2 = 0 ↔ 0 ≤ k) := by
    rw [code, if_neg h]; /-> ⊢ (10 ≤ 2 * k.natAbs + 8 + if k < 0 then 1 else 0) ∧ (2 * k.natAbs + 8 + if k < 0 then 1 else 0) / 2 = k.natAbs + 4 ∧ ((2 * k.natAbs + 8 + if k < 0 then 1 else 0) % 2 = 0 ↔ 0 ≤ k) -/ split <;> omega
  left; simp only [rank_big le, e, rank]; clear le e; /-> ⊢ max 9 (min 2147483639 (1073741824 + k).toNat) = if 0 ≤ k then min (1073741820 + (k.natAbs + 4)) 2147483639 else max (1073741828 - (k.natAbs + 4)) 9 -/ split <;> omega

theorem has_enc (h : rank l ≠ 0) : Has (enc l) l := by
  simp only [Has, enc, rank_code.resolve_right (h ·.1)]
  --> ⊢ bk_lo (if code l < bk_top then code l else bk_last - 1 + code l % 2) ≤ bk_rank (code l) ∧ bk_rank (code l) ≤ bk_hi (if code l < bk_top then code l else bk_last - 1 + code l % 2)
  generalize code l = n
  --> n : ℕ
  --> ⊢ bk_lo (if n < bk_top then n else bk_last - 1 + n % 2) ≤ bk_rank n ∧ bk_rank n ≤ bk_hi (if n < bk_top then n else bk_last - 1 + n % 2)
  split_ifs with hc
  --> hc : n < bk_top  ⊢ bk_lo n ≤ bk_rank n ∧ bk_rank n ≤ bk_hi n
  · simp only [H.1.2.1 _ hc, le_rfl, and_self]
  --> hc : ¬n < bk_top  ⊢ bk_lo (bk_last - 1 + n % 2) ≤ bk_rank n ∧ bk_rank n ≤ bk_hi (bk_last - 1 + n % 2)
  obtain ⟨t0, t1, -, t3, -, -, -, -, -, h1, h2, h3, h4⟩ := H.1.1
  --> t0 : bk_top % 2 = 0;  t1 : 10 ≤ bk_top;  t3 : bk_top + 2 ≤ bk_last;  h1 : bk_lo bk_last = 9
  --> h2 : bk_hi bk_last = bk_rank (bk_top + 1);  h3 : bk_lo (bk_last - 1) = bk_rank bk_top
  --> h4 : bk_hi (bk_last - 1) = 2147483639
  rw [not_lt] at hc
  --> hc : bk_top ≤ n
  rw [rank_big (t1.trans hc)]
  --> ⊢ (bk_lo (bk_last - 1 + n % 2) ≤ if n % 2 = 0 then min (1073741820 + n / 2) 2147483639 else max (1073741828 - n / 2) 9) ∧ (if n % 2 = 0 then min (1073741820 + n / 2) 2147483639 else max (1073741828 - n / 2) 9) ≤ bk_hi (bk_last - 1 + n % 2)
  rcases Nat.mod_two_eq_zero_or_one n with k | k <;> rw [k]
  --> k : n % 2 = 0
  --> ⊢ (bk_lo (bk_last - 1 + 0) ≤ if 0 = 0 then min (1073741820 + n / 2) 2147483639 else max (1073741828 - n / 2) 9) ∧ (if 0 = 0 then min (1073741820 + n / 2) 2147483639 else max (1073741828 - n / 2) 9) ≤ bk_hi (bk_last - 1 + 0)
  · rw [add_zero, h3, h4, rank_big t1, if_pos t0, if_pos rfl]; /-> ⊢ min (1073741820 + bk_top / 2) 2147483639 ≤ min (1073741820 + n / 2) 2147483639 ∧ min (1073741820 + n / 2) 2147483639 ≤ 2147483639 -/ exact ⟨by gcongr, min_le_right ..⟩
  --> k : n % 2 = 1
  --> ⊢ (bk_lo (bk_last - 1 + 1) ≤ if 1 = 0 then min (1073741820 + n / 2) 2147483639 else max (1073741828 - n / 2) 9) ∧ (if 1 = 0 then min (1073741820 + n / 2) 2147483639 else max (1073741828 - n / 2) 9) ≤ bk_hi (bk_last - 1 + 1)
  rw [Nat.sub_add_cancel (Nat.zero_lt_of_lt t3), h1, h2, rank_big t1.step]
  --> ⊢ (9 ≤ …) ∧ … ≤ if bk_top.succ % 2 = 0 then min (1073741820 + bk_top.succ / 2) 2147483639 else max (1073741828 - bk_top.succ / 2) 9
  clear h h1 h2 h3 h4
  rw [if_neg one_ne_zero, if_neg (by omega)]
  --> ⊢ 9 ≤ max (1073741828 - n / 2) 9 ∧ max (1073741828 - n / 2) 9 ≤ max (1073741828 - bk_top.succ / 2) 9
  exact ⟨le_max_right .., max_le_max_right _ (by omega)⟩

theorem has_iff (h : rank l ≠ 0) : Has b l ↔ enc l ≤ b := by
  have e := has_enc h
  --> e : Has (↑(enc l)) l
  refine ⟨fun k => ?_, fun k => ⟨k.1.trans e.1, e.2.trans k.2⟩⟩
  --> k : Has (↑b) l  ⊢ enc l ≤ b
  obtain ⟨n, rfl⟩ | k := laminar ⟨k.1.trans e.2, e.1.trans k.2⟩
  --> n : ℕ;  k : Has (↑(Blk.par^[n] (enc l))) l  ⊢ enc l ≤ Blk.par^[n] (enc l)
  exacts [le_iterate n, (atom_enc.eq k.le).ge]

theorem has_letter {n : ℕ} (h : n < bk_top) : Has n l ↔ l = .ofCode n := by
  simp only [Has, H.1.2.1 _ h, ← ge_antisymm_iff]
  --> ⊢ rank l = bk_rank n ↔ l = Letter.ofCode n
  exact ⟨eq_of_rank h, fun e => e ▸ (code_ofCode n).2⟩

theorem enc_eq (h : b.val < bk_top) : enc l = b ↔ l = .ofCode b := by
  have := top_facts
  --> this : bk_top % 2 = 0 ∧ 10 ≤ bk_top ∧ bk_top ≤ 268435456 ∧ bk_top + 2 ≤ bk_last
  rw [← val_inj, enc]
  --> ⊢ ↑{ val := if code l < bk_top then code l else bk_last - 1 + code l % 2, le := ⋯ } = ↑b ↔ l = Letter.ofCode ↑b
  refine ⟨fun e => eq_of_rank h ?_, fun e => by simp only [e, code_ofCode, h, if_true]⟩
  --> e : ↑{ val := if code l < bk_top then code l else bk_last - 1 + code l % 2, le := ⋯ } = ↑b
  --> ⊢ rank l = bk_rank ↑b
  replace e : code l = b := by dsimp only at e; /-> e : (if code l < bk_top then code l else bk_last - 1 + code l % 2) = ↑b -/ split_ifs at e <;> omega
  exact e ▸ rank_code.resolve_right (by omega)

@[simp] theorem enc_eq_zero : enc l = 0 ↔ l = .stop := enc_eq zero_lt_top

@[simp] theorem enc_stop : enc .stop = 0 := enc_eq_zero.2 rfl

@[simp] theorem enc_neg : enc (-l) = -enc l := by
  obtain ⟨t0, t1, -, t3, -, -, -, -, h1, -⟩ := H.1.1
  --> t0 : bk_top % 2 = 0;  t1 : 10 ≤ bk_top;  t3 : bk_top + 2 ≤ bk_last;  h1 : bk_neg bk_last + 1 = bk_last
  have h2 := (H.1.2.2.1 _ (lt_add_one _)).2.2.2.1
  --> h2 : bk_neg (bk_neg bk_last) = bk_last
  replace h1 := Nat.eq_sub_of_add_eq h1
  --> h1 : bk_neg bk_last = bk_last - 1
  rw [h1] at h2
  --> h2 : bk_neg (bk_last - 1) = bk_last
  have k := code_neg (l := l)
  --> k : code (-l) = if code l < 4 then code l else code l + 1 - 2 * (code l % 2)
  simp only [← val_inj, ← neg_eq, enc]
  --> ⊢ (if code (-l) < bk_top then code (-l) else bk_last - 1 + code (-l) % 2) = bk_neg (if code l < bk_top then code l else bk_last - 1 + code l % 2)
  by_cases h : code l < bk_top
  --> h : code l < bk_top
  · rw [if_pos h, (H.1.2.1 _ h).2.2, ← k, if_pos]; /-> ⊢ code (-l) < bk_top -/ split_ifs at k <;> omega
  --> h : ¬code l < bk_top
  rw [if_neg (by omega)] at k
  --> k : code (-l) = code l + 1 - 2 * (code l % 2)
  rw [if_neg h, if_neg (by omega)]
  --> ⊢ bk_last - 1 + code (-l) % 2 = bk_neg (bk_last - 1 + code l % 2)
  rcases Nat.mod_two_eq_zero_or_one (code l) with e | e <;> rw [e]
  --> e : code l % 2 = 0  ⊢ bk_last - 1 + code (-l) % 2 = bk_neg (bk_last - 1 + 0)
  · rw [add_zero]; /-> ⊢ bk_last - 1 + code (-l) % 2 = bk_neg (bk_last - 1) -/ omega
  --> e : code l % 2 = 1  ⊢ bk_last - 1 + code (-l) % 2 = bk_neg (bk_last - 1 + 1)
  · rw [Nat.sub_add_cancel (by omega)]; /-> ⊢ bk_last - 1 + code (-l) % 2 = bk_neg bk_last -/ omega

end L.Comb
end
end

section -- L.Comb.Window
/-! # Windows: lists of blocks, and how they shrink. -/

set_option autoImplicit false
set_option maxHeartbeats 100000

noncomputable section
namespace L.Comb
open Numerics

instance Blk.instDecidableEq : DecidableEq Blk := Classical.decEq _

def win (a : Blk) (m : List Blk) (b : Blk) : List Blk := a :: m ++ [b]

def negL (W : List Blk) : List Blk := W.map (-·)

def cutL : List Blk → List Blk
  | [] => []
  | b :: W => if b = ⊤ then W else b.par :: W

def cutR (W : List Blk) : List Blk := (cutL W.reverse).reverse

def Suf (V W : List Blk) : Prop := ∃ k, cutL^[k] W = V

def Pre (V W : List Blk) : Prop := Suf V.reverse W.reverse

def size (W : List Blk) : ℕ := (W.map (·.depth + 1)).sum

/-- The block at a position, which is `⊤` outside the window. -/
def pt : List Blk → ℤ → Blk
  | [], _ => ⊤
  | a :: W, i => if i = 0 then a else pt W (i - 1)

variable [BlockOK] {a b c a' b' : Blk} {U V W m m' : List Blk} {i j : ℤ}

@[simp] theorem reverse_win : (win a m b).reverse = win b m.reverse a := by simp [win]
@[simp] theorem negL_win : negL (win a m b) = win (-a) (negL m) (-b) := by simp [win, negL]
@[simp] theorem length_win : (win a m b).length = m.length + 2 := by simp [win]
@[simp] theorem win_inj : win a m b = win a' m' b' ↔ a = a' ∧ m = m' ∧ b = b' := by simp [win]
@[simp] theorem negL_negL : negL (negL W) = W := by simp [negL]
@[simp] theorem length_negL : (negL W).length = W.length := List.length_map _
theorem negL_reverse : negL W.reverse = (negL W).reverse := List.map_reverse
theorem negL_eq : negL V = W ↔ V = negL W := Function.Involutive.eq_iff fun _ => negL_negL
@[simp] theorem cutL_top : cutL (⊤ :: W) = W := if_pos rfl
theorem cutL_cons (h : a ≠ ⊤) : cutL (a :: W) = a.par :: W := if_neg h
theorem cutL_win (h : a ≠ ⊤) : cutL (win a m b) = win a.par m b := if_neg h
@[simp] theorem cutR_top : cutR (W ++ [⊤]) = W := by simp [cutR]
theorem cutR_concat (h : b ≠ ⊤) : cutR (W ++ [b]) = W ++ [b.par] := by simp [cutR, cutL_cons h]
theorem cutR_win (h : b ≠ ⊤) : cutR (win a m b) = win a m b.par := cutR_concat h
theorem cutL_append (h : V ≠ []) : cutL (V ++ W) = cutL V ++ W := by
  obtain ⟨a, V, rfl⟩ := List.exists_cons_of_ne_nil h
  --> a : Blk;  h : a :: V ≠ []  ⊢ cutL (a :: V ++ W) = cutL (a :: V) ++ W
  exact (apply_ite (· ++ W) (a = ⊤) V (a.par :: V)).symm

theorem size_cutL (h : W ≠ []) : size (cutL W) < size W := by
  obtain ⟨a, W, rfl⟩ := List.exists_cons_of_ne_nil h
  --> a : Blk;  h : a :: W ≠ []  ⊢ size (cutL (a :: W)) < size (a :: W)
  by_cases e : a = ⊤
  --> e : a = ⊤
  · simp [e, size]
  --> e : ¬a = ⊤
  · simpa [cutL_cons e, size] using depth_par e

@[simp] theorem size_reverse : size W.reverse = size W := by simp [size]

theorem suf_refl : Suf W W := ⟨0, rfl⟩
theorem suf_cutL : Suf (cutL W) W := ⟨1, rfl⟩

theorem Suf.trans : Suf U V → Suf V W → Suf U W := by
  rintro ⟨k, rfl⟩ ⟨n, rfl⟩; /-> k n : ℕ  ⊢ Suf (cutL^[k] (cutL^[n] W)) W -/ exact ⟨k + n, Function.iterate_add_apply ..⟩

theorem Suf.ind {P : List Blk → Prop} (h : Suf V W) (h0 : P W) (top : ∀ U, P (⊤ :: U) → P U)
    (par : ∀ a U, P (a :: U) → P (a.par :: U)) : P V := by
  obtain ⟨k, rfl⟩ := h
  --> k : ℕ  ⊢ P (cutL^[k] W)
  refine Function.Iterate.rec P h0 (fun U h => ?_) k
  --> U : List Blk;  h : P U  ⊢ P (cutL U)
  rcases U with _ | ⟨a, U⟩
  --> h : P []  ⊢ P (cutL [])
  · exact h
  --> a : Blk;  h : P (a :: U)  ⊢ P (cutL (a :: U))
  rw [cutL]; split_ifs with e
  --> e : a = ⊤  ⊢ P U
  exacts [top _ (e ▸ h), par _ _ h]

theorem Suf.of_ne (h : Suf V W) (ne : V ≠ W) : Suf V (cutL W) := by
  obtain ⟨_ | k, rfl⟩ := h
  --> ne : cutL^[0] W ≠ W  ⊢ Suf (cutL^[0] W) (cutL W)
  exacts [(ne rfl).elim, ⟨k, rfl⟩]

theorem suf_of_le (h : c ≤ a) : Suf (a :: W) (c :: W) := by
  refine le_ind (P := fun a => Suf (a :: W) (c :: W)) h suf_refl fun a _ => Suf.trans ?_
  --> h : c ≤ a✝  ⊢ Suf (a.par :: W) (a :: W)
  by_cases e : a = ⊤
  --> e : a = ⊤
  exacts [⟨0, by simp [e]⟩, ⟨1, cutL_cons e⟩]

theorem suf_append : Suf W (V ++ W) := by
  induction V with
  --> ⊢ Suf W ([] ++ W)
  | nil => exact suf_refl
  --> a : Blk;  ih : Suf W (V ++ W)  ⊢ Suf W (a :: V ++ W)
  | cons a V ih => exact ih.trans (.trans (V := ⊤ :: (V ++ W)) ⟨1, cutL_top⟩ (suf_of_le le_top))

theorem nil_suf : Suf [] W := W.append_nil ▸ suf_append

theorem suf_iff : Suf (a :: m) W ↔ ∃ P c, W = P ++ c :: m ∧ c ≤ a := by
  refine ⟨fun h => h.ind (P := fun V => ∀ Q a m, V = Q ++ a :: m → ∃ P c, W = P ++ c :: m ∧ c ≤ a)
    (fun Q a _ e => ⟨Q, a, e, le_rfl⟩) (fun U h Q a m e => h (⊤ :: Q) a m (e ▸ rfl)) ?_ [] a m rfl,
    fun ⟨_, _, e, h⟩ => e ▸ (suf_of_le h).trans suf_append⟩
  --> h : Suf (a :: m) W
  --> ⊢ ∀ (a : Blk) (U : List Blk), (∀ (Q : List Blk) (a_1 : Blk) (m : List Blk), a :: U = Q ++ a_1 :: m → ∃ P c, W = P ++ c :: m ∧ c ≤ a_1) → ∀ (Q : List Blk) (a_2 : Blk) (m : List Blk), a.par :: U = Q ++ a_2 :: m → ∃ P c, W = P ++ c :: m ∧ c ≤ a_2
  rintro b U h (_ | ⟨_, Q⟩) a m ⟨⟩
  --> b : Blk;  U : List Blk
  --> h : ∀ (Q : List Blk) (a : Blk) (m : List Blk), b :: U = Q ++ a :: m → ∃ P c, W = P ++ c :: m ∧ c ≤ a
  --> ⊢ ∃ P c, W = P ++ c :: U ∧ c ≤ b.par
  · obtain ⟨P, c, e, k⟩ := h [] _ _ rfl
    --> P : List Blk;  c : Blk;  e : W = P ++ c :: U;  k : c ≤ b
    exact ⟨P, c, e, k.trans le_par⟩
  --> h✝ : Suf (a✝ :: m✝) W;  b : Blk;  Q : List Blk
  --> h : ∀ (Q_1 : List Blk) (a_1 : Blk) (m_1 : List Blk), b :: Q.append (a :: m) = Q_1 ++ a_1 :: m_1 → ∃ P c, W = P ++ c :: m_1 ∧ c ≤ a_1
  --> ⊢ ∃ P c, W = P ++ c :: m ∧ c ≤ a
  · exact h (b :: Q) _ _ rfl

theorem Suf.append (h : Suf V W) (U : List Blk) : Suf (V ++ U) (W ++ U) := by
  rcases V with _ | ⟨a, V⟩
  --> h : Suf [] W  ⊢ Suf ([] ++ U) (W ++ U)
  · exact suf_append
  --> a : Blk;  h : Suf (a :: V) W  ⊢ Suf (a :: V ++ U) (W ++ U)
  obtain ⟨P, c, rfl, k⟩ := suf_iff.1 h
  --> P : List Blk;  c : Blk;  k : c ≤ a;  h : Suf (a :: V) (P ++ c :: V)
  --> ⊢ Suf (a :: V ++ U) (P ++ c :: V ++ U)
  exact suf_iff.2 ⟨P, c, by simp, k⟩

theorem suf_append_iff (h : V ≠ []) : Suf (V ++ U) (W ++ U) ↔ Suf V W := by
  obtain ⟨a, V, rfl⟩ := List.exists_cons_of_ne_nil h
  --> a : Blk;  h : a :: V ≠ []  ⊢ Suf (a :: V ++ U) (W ++ U) ↔ Suf (a :: V) W
  rw [List.cons_append, suf_iff, suf_iff]
  --> ⊢ (∃ P c, W ++ U = P ++ c :: (V ++ U) ∧ c ≤ a) ↔ ∃ P c, W = P ++ c :: V ∧ c ≤ a
  simp only [← List.cons_append, ← List.append_assoc, List.append_cancel_right_eq]

theorem Suf.size_lt (h : Suf V W) (ne : V ≠ W) : size V < size W := by
  obtain ⟨k, e⟩ := h
  --> k : ℕ;  e : cutL^[k] W = V
  induction k generalizing W with
  --> e : cutL^[0] W = V
  | zero => exact (ne e.symm).elim
  | succ k ih =>
    --> ih : ∀ {W : List Blk}, V ≠ W → cutL^[k] W = V → size V < size W;  e : cutL^[k + 1] W = V
    by_cases h : W = []
    --> h : W = []
    · subst h; /-> ne : V ≠ [];  e : cutL^[k + 1] [] = V  ⊢ size V < size [] -/ exact ih ne e
    --> h : ¬W = []
    by_cases k : V = cutL W
    --> ih : ∀ {W : List Blk}, V ≠ W → cutL^[k✝] W = V → size V < size W;  e : cutL^[k✝ + 1] W = V
    --> k : V = cutL W
    exacts [k ▸ size_cutL h, (ih k e).trans (size_cutL h)]

theorem Suf.antisymm (h : Suf V W) (k : Suf W V) : V = W :=
  by_contra fun e => (h.size_lt e).not_gt (k.size_lt (Ne.symm e))

theorem pre_refl : Pre W W := suf_refl
theorem nil_pre : Pre [] W := nil_suf
theorem pre_reverse : Pre V.reverse W.reverse ↔ Suf V W := by simp [Pre]
theorem pre_cutR : Pre (cutR W) W := ⟨1, (List.reverse_reverse _).symm⟩
theorem Pre.trans : Pre U V → Pre V W → Pre U W := Suf.trans
theorem Pre.of_ne (h : Pre V W) (ne : V ≠ W) : Pre V (cutR W) := by simpa [Pre, cutR] using Suf.of_ne h (by simpa)
theorem Pre.size_lt (h : Pre V W) (ne : V ≠ W) : size V < size W := by simpa using Suf.size_lt h (by simpa)

theorem pre_iff : Pre (m ++ [b]) W ↔ ∃ P c, W = m ++ c :: P ∧ c ≤ b := by
  rw [List.reverse_surjective.exists]; /-> ⊢ Pre (m ++ [b]) W ↔ ∃ x c, W = m ++ c :: x.reverse ∧ c ≤ b -/ simp [Pre, suf_iff, List.reverse_eq_iff]

theorem pre_append_iff (h : V ≠ []) : Pre (U ++ V) (U ++ W) ↔ Pre V W := by
  simpa [Pre] using suf_append_iff (V := V.reverse) (by simpa)

theorem pre_of_le (h : c ≤ b) : Pre (m ++ [b]) (m ++ [c]) := pre_iff.2 ⟨[], c, rfl, h⟩

theorem Suf.neg (h : Suf V W) : Suf (negL V) (negL W) :=
  h.ind (P := fun V => Suf (negL V) _) suf_refl (fun _ => (suf_append (V := [_])).trans)
    fun _ _ => (suf_of_le (neg_le_neg_blk.2 le_par)).trans

theorem Pre.neg (h : Pre V W) : Pre (negL V) (negL W) := by simpa only [Pre, negL_reverse] using Suf.neg h

open Classical in
theorem Suf.tele {s : Finset ℕ} {F : ℕ → List Blk} {c : ℕ → ℝ} (Ψ : List Blk → ℝ) (h : Suf V U)
    (step : ∀ W, Suf V W → V ≠ W → Suf W U → ∑ e ∈ s, (if F e = W then c e else 0) = Ψ W - Ψ (cutL W)) :
    ∑ e ∈ s, (if (Suf V (F e) ∧ V ≠ F e) ∧ Suf (F e) U then c e else 0) = Ψ U - Ψ V := by
  induction U using WellFounded.induction (measure size).wf with | _ U ih
  --> ih : ∀ (y : List Blk), WellFoundedRelation.rel y U → Suf V y → (∀ (W : List Blk), Suf V W → V ≠ W → Suf W y → (∑ e ∈ s, if F e = W then c e else 0) = Ψ W - Ψ (cutL W)) → (∑ e ∈ s, if (Suf V (F e) ∧ V ≠ F e) ∧ Suf (F e) y then c e else 0) = Ψ y - Ψ V
  by_cases e : V = U
  --> e : V = U
  · rw [e, sub_self]; /-> ⊢ (∑ e ∈ s, if (Suf U (F e) ∧ U ≠ F e) ∧ Suf (F e) U then c e else 0) = 0 -/ exact Finset.sum_eq_zero fun _ _ => if_neg fun k => k.1.2 (k.1.1.antisymm k.2)
  --> e : ¬V = U
  have lt : size (cutL U) < size U := size_cutL fun k => Nat.not_lt_zero _ (k ▸ h.size_lt e : size V < size [])
  rw [← sub_add_sub_cancel _ (Ψ (cutL U)), ← step U h e suf_refl,
    ← ih _ lt (h.of_ne e) fun W a b k => step W a b (k.trans suf_cutL), ← Finset.sum_add_distrib]
  --> ⊢ … = ∑ x ∈ s, ((if F x = U then c x else 0) + if (Suf V (F x) ∧ V ≠ F x) ∧ Suf (F x) (cutL U) then c x else 0)
  refine Finset.sum_congr rfl fun j _ => ?_
  --> j : ℕ;  x✝ : j ∈ s
  --> ⊢ (if (Suf V (F j) ∧ V ≠ F j) ∧ Suf (F j) U then c j else 0) = (if F j = U then c j else 0) + if (Suf V (F j) ∧ V ≠ F j) ∧ Suf (F j) (cutL U) then c j else 0
  by_cases k : F j = U
  --> k : F j = U
  · rw [k, if_pos ⟨⟨h, e⟩, suf_refl⟩, if_pos rfl, if_neg fun k => lt.ne (congrArg _ (suf_cutL.antisymm k.2)), add_zero]
  --> k : ¬F j = U
  · rw [if_neg k, zero_add]
    --> ⊢ (if (Suf V (F j) ∧ V ≠ F j) ∧ Suf (F j) U then c j else 0) = if (Suf V (F j) ∧ V ≠ F j) ∧ Suf (F j) (cutL U) then c j else 0
    exact if_congr (and_congr_right' ⟨(·.of_ne k), (·.trans suf_cutL)⟩) rfl rfl

/-! ## Positions -/

theorem pt_out (h : i < 0 ∨ W.length ≤ i) : pt W i = ⊤ := by
  induction W generalizing i with
  --> h : i < 0 ∨ ↑[].length ≤ i  ⊢ pt [] i = ⊤
  | nil => rfl
  --> a : Blk;  ih : ∀ {i : ℤ}, i < 0 ∨ ↑W.length ≤ i → pt W i = ⊤;  h : i < 0 ∨ ↑(a :: W).length ≤ i
  --> ⊢ pt (a :: W) i = ⊤
  | cons a W ih => rw [List.length_cons] at h; /-> h : i < 0 ∨ ↑(W.length + 1) ≤ i -/ rw [pt, if_neg (by omega), ih (by omega)]

theorem pt_in (h : pt W i ≠ ⊤) : 0 ≤ i ∧ i < W.length := by have := mt pt_out h; /-> this : ¬(i < 0 ∨ ↑W.length ≤ i) -/ omega

theorem pt_nat {k : ℕ} (h : k < W.length) : pt W k = W[k] := by
  induction W generalizing k with
  --> h : k < [].length  ⊢ pt [] ↑k = [][k]
  | nil => cases h
  | cons a W ih =>
    --> a : Blk;  ih : ∀ {k : ℕ} (h : k < W.length), pt W ↑k = W[k];  h : k < (a :: W).length
    --> ⊢ pt (a :: W) ↑k = (a :: W)[k]
    rcases k with _ | k
    --> h : 0 < (a :: W).length  ⊢ pt (a :: W) ↑0 = (a :: W)[0]
    · rfl
    --> h : k + 1 < (a :: W).length  ⊢ pt (a :: W) ↑(k + 1) = (a :: W)[k + 1]
    rw [pt, if_neg (by omega), Nat.cast_succ, add_sub_cancel_right]; /-> ⊢ pt W ↑k = (a :: W)[k + 1] -/ exact ih _

theorem pt_append : pt (V ++ W) i = if i < V.length then pt V i else pt W (i - V.length) := by
  induction V generalizing i with
  --> ⊢ pt ([] ++ W) i = if i < ↑[].length then pt [] i else pt W (i - ↑[].length)
  | nil => simpa [pt, eq_comm] using fun h => pt_out (W := W) (i := i) (.inl h)
  | cons a V ih =>
    --> a : Blk;  ih : ∀ {i : ℤ}, pt (V ++ W) i = if i < ↑V.length then pt V i else pt W (i - ↑V.length)
    --> ⊢ pt (a :: V ++ W) i = if i < ↑(a :: V).length then pt (a :: V) i else pt W (i - ↑(a :: V).length)
    simp only [List.cons_append, pt, ih, List.length_cons, Nat.cast_succ, sub_lt_iff_lt_add, sub_sub, add_comm (1 : ℤ)]
    --> ⊢ (if i = 0 then a else if i < ↑V.length + 1 then pt V (i - 1) else pt W (i - (↑V.length + 1))) = if i < ↑V.length + 1 then if i = 0 then a else pt V (i - 1) else pt W (i - (↑V.length + 1))
    split_ifs <;> first | rfl | omega

theorem pt_reverse : pt W.reverse i = pt W (W.length - 1 - i) := by
  by_cases h : i < 0 ∨ W.length ≤ i
  --> h : i < 0 ∨ ↑W.length ≤ i
  · rw [pt_out (by simpa), pt_out (by omega)]
  --> h : ¬(i < 0 ∨ ↑W.length ≤ i)
  lift i to ℕ using by omega
  --> i : ℕ;  h : ¬(↑i < 0 ∨ ↑W.length ≤ ↑i)  ⊢ pt W.reverse ↑i = pt W (↑W.length - 1 - ↑i)
  rw [pt_nat (by rw [List.length_reverse]; omega), List.getElem_reverse, ← pt_nat]
  --> ⊢ pt W ↑(W.length - 1 - i) = pt W (↑W.length - 1 - ↑i)
  congr 1; /-> ⊢ ↑(W.length - 1 - i) = ↑W.length - 1 - ↑i -/ omega

@[simp] theorem pt_negL : pt (negL W) i = -pt W i := by
  induction W generalizing i with
  --> ⊢ pt (negL []) i = -pt [] i
  | nil => exact neg_top.symm
  --> a : Blk;  ih : ∀ {i : ℤ}, pt (negL W) i = -pt W i  ⊢ pt (negL (a :: W)) i = -pt (a :: W) i
  | cons a W ih => rw [pt, apply_ite Neg.neg, ← ih]; /-> ⊢ pt (negL (a :: W)) i = if i = 0 then -a else pt (negL W) (i - 1) -/ rfl

theorem pt_win : pt (win a m b) i = if i = 0 then a else if i = m.length + 1 then b else pt m (i - 1) := by
  simp only [win, List.cons_append, pt, pt_append]
  --> ⊢ (if i = 0 then a else if i - 1 < ↑m.length then pt m (i - 1) else if i - 1 - ↑m.length = 0 then b else ⊤) = …
  split_ifs <;> first | rfl | omega | exact (pt_out (by omega)).symm

theorem Suf.pt_le (h : Suf V W) : V.length ≤ W.length ∧ ∀ i, pt W (W.length - i) ≤ pt V (V.length - i) := by
  refine h.ind (P := fun V => V.length ≤ W.length ∧ ∀ i, pt W (W.length - i) ≤ pt V (V.length - i))
    ⟨le_rfl, fun _ => le_rfl⟩ (fun U h => ⟨Nat.le_of_succ_le h.1, fun i => (h.2 i).trans ?_⟩)
    fun a U h => ⟨h.1, fun i => (h.2 i).trans ?_⟩ <;> simp only [pt, List.length_cons] <;> split_ifs
  --> U : List Blk
  --> h : (⊤ :: U).length ≤ W.length ∧ ∀ (i : ℤ), pt W (↑W.length - i) ≤ pt (⊤ :: U) (↑(⊤ :: U).length - i)
  --> i : ℤ;  h✝ : ↑(U.length + 1) - i = 0  ⊢ ⊤ ≤ pt U (↑U.length - i)
  exacts [(pt_out (by omega)).ge, (congrArg _ (by omega)).le, le_par, le_rfl]

theorem Pre.pt_le (h : Pre V W) (i : ℤ) : pt W i ≤ pt V i := by
  simpa [pt_reverse] using (Suf.pt_le h).2 (i + 1)

theorem Pre.length_le (h : Pre V W) : V.length ≤ W.length := by simpa using (Suf.pt_le h).1

/-! ## Windows in the pool -/

def letAt (q : ℕ) : Blk := ⟨cb_let q, min_le_right _ _⟩

def mid (p n : ℕ) : List Blk := (List.range n).map fun i => letAt (p + i + 1)

variable {p n k : ℕ}

theorem let_eq (q : ℕ) : cb_let q = letAt q := rfl
@[simp] theorem length_mid : (mid p n).length = n := by simp [mid]
@[simp] theorem mid_zero : mid p 0 = [] := rfl
theorem mid_succ : mid p (n + 1) = mid p n ++ [letAt (p + n + 1)] := by simp [mid, List.range_succ]
theorem mid_add : mid p (n + k) = mid p n ++ mid (p + n) k := by simp [mid, List.range_add, add_assoc]
theorem mid_cons : mid p (n + 1) = letAt (p + 1) :: mid (p + 1) n := add_comm 1 n ▸ mid_add

theorem pt_mid (h : k < n) : pt (mid p n) k = letAt (p + k + 1) := by rw [pt_nat (by simpa)]; /-> ⊢ (mid p n)[k] = letAt (p + k + 1) -/ simp [mid]

theorem get_eq (z : ℕ) : cb_get p n a b z = pt (win a (mid p n) b) (z - 128) := by
  rw [cb_get, pt_win, length_mid, top_eq]
  --> ⊢ (if z ≤ 128 then if z < 128 then ↑⊤ else ↑a else if z - 128 ≤ n then cb_let (p + (z - 128)) else if z - 129 = n then ↑b else ↑⊤) = ↑(if ↑z - 128 = 0 then a else if ↑z - 128 = ↑n + 1 then b else pt (mid p n) (↑z - 128 - 1))
  split_ifs <;> first | with_reducible rfl | omega | rw [pt_out (by rw [length_mid]; omega)] | skip
  --> h✝³ : ¬z ≤ 128;  h✝² : z - 128 ≤ n;  h✝¹ : ¬↑z - 128 = 0;  h✝ : ¬↑z - 128 = ↑n + 1
  --> ⊢ cb_let (p + (z - 128)) = ↑(pt (mid p n) (↑z - 128 - 1))
  rw [show (z : ℤ) - 128 - 1 = (z - 129 : ℕ) by omega, pt_mid (by omega)]
  --> ⊢ cb_let (p + (z - 128)) = ↑(letAt (p + (z - 129) + 1))
  exact congrArg cb_let (by omega)

/-! ## Small windows -/

class SmallOK : Prop where
  facts : WalkNum_facts

def state : List Blk → ℕ
  | [] => 1
  | a :: W => sm_next (state W) (sm_class a)

def Large (W : List Blk) : Prop := state W = 0

variable [S : SmallOK]

theorem class_facts (b : Blk) : sm_class b < sm_classes ∧ sm_class (-b).val = sm_cneg (sm_class b) ∧
    (sm_class b.par = sm_class b ∨ sm_class b.par = sm_cpar (sm_class b)) := by
  simpa only [neg_eq, par_eq] using S.1.1.2.2.2.2.2.1 b (Nat.lt_succ_of_le b.2)

theorem start_facts (b : Blk) : sm_next 0 (sm_class b) = 0 ∧ sm_prev 1 (sm_class b) = state [b] ∧
    ∀ c < sm_classes, sm_next (state [b]) c ≠ 0 := S.1.1.2.2.2.2.2.2.1 _ (class_facts b).1

theorem state_lt : ∀ W, state W < sm_states
  | [] => S.1.1.1
  | a :: W => (S.1.1.2.2.2.2.2.2.2 _ (state_lt W) _ (class_facts a).1).2.1

theorem state_facts (a : Blk) (W : List Blk) : state (⊤ :: W) = state W ∧ state (a :: W) < sm_states ∧
    (Large (a :: W) ∨ sm_next (state W) (sm_cpar (sm_class a)) ≠ 0) ∧
    sm_neg (state (a :: W)) = sm_next (sm_neg (state W)) (sm_cneg (sm_class a)) ∧
    sm_rev (state (a :: W)) = sm_prev (sm_rev (state W)) (sm_class a) ∧
    ∀ d < sm_classes, sm_prev (state (a :: W)) d = sm_next (sm_prev (state W) d) (sm_class a) := by
  rw [state, ← top_eq]; /-> ⊢ sm_next (state W) (sm_class bk_top) = state W ∧ … -/ exact S.1.1.2.2.2.2.2.2.2 _ (state_lt W) _ (class_facts a).1

@[simp] theorem large_negL : Large (negL W) ↔ Large W := by
  have e W : state (negL W) = sm_neg (state W) := by
    induction W with
    --> ⊢ state (negL []) = sm_neg (state [])
    | nil => exact S.1.1.2.2.1.symm
    --> a : Blk;  ih : state (negL W) = sm_neg (state W)  ⊢ state (negL (a :: W)) = sm_neg (state (a :: W))
    | cons a W ih => rw [(state_facts a W).2.2.2.1, ← ih, ← (class_facts a).2.1]; /-> ⊢ state (negL (a :: W)) = sm_next (state (negL W)) (sm_class ↑(-a)) -/ rfl
  have k W (h : Large W) : Large (negL W) := by rw [Large, e, h]; /-> ⊢ sm_neg 0 = 0 -/ exact S.1.1.2.1
  exact ⟨fun h => by simpa using k _ h, k W⟩

@[simp] theorem large_reverse : Large W.reverse ↔ Large W := by
  have c W (b : Blk) : state (W ++ [b]) = sm_prev (state W) (sm_class b) := by
    induction W with
    --> ⊢ state ([] ++ [b]) = sm_prev (state []) (sm_class ↑b)
    | nil => exact (start_facts b).2.1.symm
    --> a : Blk;  ih : state (W ++ [b]) = sm_prev (state W) (sm_class ↑b)
    --> ⊢ state (a :: W ++ [b]) = sm_prev (state (a :: W)) (sm_class ↑b)
    | cons a W ih => rw [(state_facts a W).2.2.2.2.2 _ (class_facts b).1, ← ih]; /-> ⊢ state (a :: W ++ [b]) = sm_next (state (W ++ [b])) (sm_class ↑a) -/ rfl
  have e W : state W.reverse = sm_rev (state W) := by
    induction W with
    --> ⊢ state [].reverse = sm_rev (state [])
    | nil => exact S.1.1.2.2.2.2.1.symm
    --> a : Blk;  ih : state W.reverse = sm_rev (state W)  ⊢ state (a :: W).reverse = sm_rev (state (a :: W))
    | cons a W ih => rw [(state_facts a W).2.2.2.2.1, ← ih, List.reverse_cons, c]
  have k W (h : Large W) : Large W.reverse := by rw [Large, e, h]; /-> ⊢ sm_rev 0 = 0 -/ exact S.1.1.2.2.2.1
  exact ⟨fun h => by simpa using k _ h, k W⟩

@[simp] theorem large_top : Large (⊤ :: W) ↔ Large W := by rw [Large, (state_facts ⊤ W).1, Large]

@[simp] theorem large_concat_top : Large (W ++ [⊤]) ↔ Large W := by rw [← large_reverse, List.reverse_concat]; /-> ⊢ Large (⊤ :: W.reverse) ↔ Large W -/ simp

theorem Large.suf (hV : Large V) (h : Suf V W) : Large W := by
  refine h.ind (P := fun V => Large V → Large W) id (by simp) (fun a U h k => h ?_) hV
  --> a : Blk;  U : List Blk;  h : Large (a :: U) → Large W;  k : Large (a.par :: U)  ⊢ Large (a :: U)
  rcases (class_facts a).2.2 with e | e <;> rw [Large, state, e] at k
  --> k : sm_next (state U) (sm_class ↑a) = 0;  e : sm_class ↑a.par = sm_class ↑a
  exacts [k, (state_facts a U).2.2.1.neg_resolve_right k]

theorem Large.pre (hV : Large V) (h : Pre V W) : Large W := large_reverse.1 ((large_reverse.2 hV).suf h)

theorem Large.eq_win (h : Large W) : ∃ a m b, m ≠ [] ∧ W = win a m b := by
  have k a b : ¬Large [a, b] := (start_facts b).2.2 _ (class_facts a).1
  rcases W.eq_nil_or_concat' with rfl | ⟨_ | ⟨a, _ | ⟨c, m⟩⟩, b, rfl⟩
  --> h : Large []  ⊢ ∃ a m b, m ≠ [] ∧ [] = win a m b
  exacts [(k ⊤ ⊤ (by simpa)).elim, (k ⊤ b (by simpa)).elim, (k a b h).elim, ⟨a, c :: m, b, nofun, rfl⟩]

theorem small_eq : cb_small p n a b = 0 ↔ Large (win a (mid p n) b) := by
  suffices ∀ W, cb_run p n (state W) = state (mid p n ++ W) from Eq.congr_left (congrArg (sm_next · _) (this [b]))
  --> ⊢ ∀ (W : List Blk), cb_run p n (state W) = state (mid p n ++ W)
  induction n with intro W
  --> W : List Blk  ⊢ cb_run p 0 (state W) = state (mid p 0 ++ W)
  | zero => rw [cb_run]; /-> ⊢ (if 0 = 0 ∨ state W = 0 then state W else cb_run p (0 - 1) (sm_next (state W) (sm_class (cb_let (p + 0))))) = state (mid p 0 ++ W) -/ simp
  | succ n ih =>
    --> ih : ∀ (W : List Blk), cb_run p n (state W) = state (mid p n ++ W);  W : List Blk
    --> ⊢ cb_run p (n + 1) (state W) = state (mid p (n + 1) ++ W)
    by_cases h : Large W
    --> h : Large W
    · rw [cb_run, if_pos (.inr h), h, h.suf suf_append]
    --> h : ¬Large W
    · rw [cb_run, if_neg (by simpa), mid_succ, List.append_assoc, ← ih]; /-> ⊢ cb_run p (n + 1 - 1) (sm_next (state W) (sm_class (cb_let (p + (n + 1))))) = cb_run p n (state ([letAt (p + n + 1)] ++ W)) -/ rfl

end L.Comb
end
end

section -- L.Comb.Grammar
/-! # The grammar of words, in terms of blocks. -/

set_option autoImplicit false
set_option maxHeartbeats 100000

noncomputable section
namespace L.Comb
open Numerics

def Ok (x y z : Blk) : Prop := y.Atom ∧ y ≠ 0 ∧ cb_gram x y z = 1

/-- The windows of words are legal. -/
def Legal (W : List Blk) : Prop :=
  ∀ i j k : ℤ, 0 ≤ i ∧ j = i + 1 ∧ k = i + 2 ∧ k < W.length → Ok (pt W i) (pt W j) (pt W k)

theorem ite_one {p : Prop} {_ : Decidable p} : (if p then 1 else 0 : ℕ) = 1 ↔ p := by simp

theorem ite_and_one {p : Prop} {_ : Decidable p} {n : ℕ} : (if p then n else 0) = 1 ↔ p ∧ n = 1 := by
  split_ifs <;> simp [*]

theorem ite_or_one {p : Prop} {_ : Decidable p} {n : ℕ} : (if p then 1 else n) = 1 ↔ p ∨ n = 1 := by
  split_ifs <;> simp [*]

theorem ite_not_one {p : Prop} {_ : Decidable p} {n : ℕ} : (if p then 0 else n) = 1 ↔ ¬p ∧ n = 1 := by
  split_ifs <;> simp [*]

variable [H : BlockOK] {a b x y z x' z' : Blk} {U V W m : List Blk} {w : Word} {l : Letter} {n : ℕ}

def full (w : Word) : List Blk := win 0 (w.map enc) 0

@[simp] theorem length_full : (full w).length = w.length + 2 := by simp [full]
theorem full_reverse : full w.reverse = (full w).reverse := by simp [full]
theorem map_enc_negW : (negW w).map enc = negL (w.map enc) := by simp [negW, negL]
theorem full_negW : full (negW w) = negL (full w) := by simp [full, map_enc_negW]

theorem map_enc_inj {w' : Word} (h : ∀ c ∈ w'.map enc, c.val < bk_top) (e : w.map enc = w'.map enc) : w' = w := by
  induction w' generalizing w with
  --> h : ∀ c ∈ List.map enc [], ↑c < bk_top;  e : List.map enc w = List.map enc []  ⊢ [] = w
  | nil => exact (List.map_eq_nil_iff.1 e).symm
  | cons l w' ih =>
    --> l : Letter;  w' : List Letter
    --> ih : ∀ {w : Word}, (∀ c ∈ List.map enc w', ↑c < bk_top) → List.map enc w = List.map enc w' → w' = w
    --> h : ∀ c ∈ List.map enc (l :: w'), ↑c < bk_top;  e : List.map enc w = List.map enc (l :: w')
    --> ⊢ l :: w' = w
    obtain ⟨k, w, rfl, a, b⟩ := List.map_eq_cons_iff.1 e
    --> k : Letter;  w : List Letter;  e : List.map enc (k :: w) = List.map enc (l :: w');  a : enc k = enc l
    --> b : List.map enc w = List.map enc w'  ⊢ l :: w' = k :: w
    rw [List.map_cons, List.forall_mem_cons] at h
    --> h : ↑(enc l) < bk_top ∧ ∀ x ∈ List.map enc w', ↑x < bk_top
    rw [ih h.2 b, (enc_eq h.1).1 a, ← (enc_eq h.1).1 rfl]

theorem pt_full (n : ℕ) {i : ℤ} (h : i = n ∧ n ≤ w.length + 1 := by omega) : pt (full w) i = enc (nth w n) := by
  obtain ⟨rfl, h⟩ := h
  --> h : n ≤ List.length w + 1  ⊢ pt (full w) ↑n = enc (nth w n)
  rw [full, pt_win, List.length_map]
  --> ⊢ (if ↑n = 0 then 0 else if ↑n = ↑(List.length w) + 1 then 0 else pt (List.map enc w) (↑n - 1)) = enc (nth w n)
  split_ifs with a b
  --> a : ↑n = 0  ⊢ 0 = enc (nth w n)
  · simp [Int.natCast_eq_zero.1 a]
  --> a : ¬↑n = 0;  b : ↑n = ↑(List.length w) + 1  ⊢ 0 = enc (nth w n)
  · rw [nth_of_length_lt (by omega), enc_stop]
  --> a : ¬↑n = 0;  b : ¬↑n = ↑(List.length w) + 1  ⊢ pt (List.map enc w) (↑n - 1) = enc (nth w n)
  obtain ⟨n, rfl⟩ := Nat.exists_eq_add_one.2 (by omega : 0 < n)
  --> h : n + 1 ≤ List.length w + 1;  a : ¬↑(n + 1) = 0;  b : ¬↑(n + 1) = ↑(List.length w) + 1
  --> ⊢ pt (List.map enc w) (↑(n + 1) - 1) = enc (nth w (n + 1))
  rw [Nat.cast_succ, add_sub_cancel_right, pt_nat (by rw [List.length_map]; omega), List.getElem_map, nth_succ_of_lt]

theorem gram_iff : cb_gram x y z = 1 ↔ (x = ⊤ ∨ x.sort / 2 ≠ y.sort / 2) ∧ (z = ⊤ ∨ z.sort / 2 ≠ y.sort / 2) ∧
    (x = ⊤ ∨ z = ⊤ ∨ y.sort ≠ 0 ∨ (x.sort + z.sort + (y / 2 - 1)) % 2 = 0) := by
  simp only [cb_gram, ite_one, val_eq_top, Blk.sort]

theorem Ok.symm (h : Ok x y z) : Ok z y x :=
  have ⟨a, b, c⟩ := gram_iff.1 h.2.2
  ⟨h.1, h.2.1, gram_iff.2 ⟨b, a, by rwa [or_left_comm, add_comm z.sort]⟩⟩

theorem Ok.mono (h : Ok x y z) (k : x ≤ x') : Ok x' y z := by
  rw [Ok, gram_iff] at h ⊢
  --> h : y.Atom ∧ y ≠ 0 ∧ (x = ⊤ ∨ x.sort / 2 ≠ y.sort / 2) ∧ (z = ⊤ ∨ z.sort / 2 ≠ y.sort / 2) ∧ (x = ⊤ ∨ z = ⊤ ∨ y.sort ≠ 0 ∨ (x.sort + z.sort + (↑y / 2 - 1)) % 2 = 0)
  --> ⊢ y.Atom ∧ y ≠ 0 ∧ (x' = ⊤ ∨ x'.sort / 2 ≠ y.sort / 2) ∧ (z = ⊤ ∨ z.sort / 2 ≠ y.sort / 2) ∧ (x' = ⊤ ∨ z = ⊤ ∨ y.sort ≠ 0 ∨ (x'.sort + z.sort + (↑y / 2 - 1)) % 2 = 0)
  by_cases e : x' = ⊤
  --> e : x' = ⊤
  · exact ⟨h.1, h.2.1, .inl e, h.2.2.2.1, .inl e⟩
  --> e : ¬x' = ⊤
  · simpa only [e, ne_top_of_le k e, sort_eq k e] using h

theorem Ok.anti (h : Ok x y z) (k : x' ≤ x) (e : x ≠ ⊤) : Ok x' y z := by
  simpa only [Ok, gram_iff, e, ne_top_of_le k e, sort_eq k e] using h

theorem Blk.Atom.lt_top (h : y.Atom) (k : y.sort = 0) : y.val < bk_top := by
  obtain ⟨t0, t1, -, -, -, -, -, -, -, h1, -, h2, -⟩ := H.1.1
  --> t0 : bk_top % 2 = 0;  t1 : 10 ≤ bk_top;  h1 : bk_lo bk_last = 9
  --> h2 : bk_lo (bk_last - 1) = bk_rank bk_top
  simp (disch := omega) only [bk_rank, if_neg, if_pos] at h2
  --> h2 : bk_lo (bk_last - 1) = min (1073741820 + bk_top / 2) 2147483639
  have := y.2
  --> this : ↑y ≤ bk_last
  by_contra e
  --> e : ¬↑y < bk_top  ⊢ False
  obtain e | e : y.val = bk_last ∨ y.val = bk_last - 1 := by rw [Blk.Atom] at h; /-> h : ¬(bk_top ≤ ↑y ∧ ↑y + 2 ≤ bk_last) -/ omega
  all_goals have s := sort_cases (bk_lo y); rw [← Blk.sort, k, e] at s; omega

theorem Ok.neg (h : Ok x y z) : Ok (-x) (-y) (-z) := by
  simp only [Ok, gram_iff, neg_eq_top, sort_neg, Ne, neg_eq_stop] at h ⊢
  --> h : y.Atom ∧ ¬y = 0 ∧ (x = ⊤ ∨ ¬x.sort / 2 = y.sort / 2) ∧ (z = ⊤ ∨ ¬z.sort / 2 = y.sort / 2) ∧ (x = ⊤ ∨ z = ⊤ ∨ ¬y.sort = 0 ∨ (x.sort + z.sort + (↑y / 2 - 1)) % 2 = 0)
  --> ⊢ (-y).Atom ∧ ¬y = 0 ∧ (x = ⊤ ∨ ¬x.sort / 2 = y.sort / 2) ∧ (z = ⊤ ∨ ¬z.sort / 2 = y.sort / 2) ∧ (x = ⊤ ∨ z = ⊤ ∨ ¬y.sort = 0 ∨ (x.sort + z.sort + (↑(-y) / 2 - 1)) % 2 = 0)
  obtain ⟨a, b, c, d, e⟩ := h
  --> a : y.Atom;  b : ¬y = 0;  c : x = ⊤ ∨ ¬x.sort / 2 = y.sort / 2;  d : z = ⊤ ∨ ¬z.sort / 2 = y.sort / 2
  --> e : x = ⊤ ∨ z = ⊤ ∨ ¬y.sort = 0 ∨ (x.sort + z.sort + (↑y / 2 - 1)) % 2 = 0
  have k (h : y.val < bk_top) : (-y).val / 2 = y / 2 := by rw [(letter_facts h).2.2]; /-> ⊢ (if ↑y < 4 then ↑y else ↑y + 1 - 2 * (↑y % 2)) / 2 = ↑y / 2 -/ split_ifs <;> omega
  refine ⟨?_, b, c, d, e.imp_right (.imp_right ?_)⟩
  --> ⊢ (-y).Atom
  · obtain ⟨t0, -, -, -, -, -, -, -, h1, -⟩ := H.1.1
    --> t0 : bk_top % 2 = 0;  h1 : bk_neg bk_last + 1 = bk_last
    have h2 := (H.1.2.2.1 _ (lt_add_one _)).2.2.2.1
    --> h2 : bk_neg (bk_neg bk_last) = bk_last
    have h3 := congrArg (a₁ := y.val) (a₂ := bk_last) bk_neg
    --> h3 : ↑y = bk_last → bk_neg ↑y = bk_neg bk_last
    have h4 := congrArg (a₁ := y.val) (a₂ := bk_neg bk_last) bk_neg
    --> h4 : ↑y = bk_neg bk_last → bk_neg ↑y = bk_neg (bk_neg bk_last)
    have := y.2
    --> this : ↑y ≤ bk_last
    simp only [Blk.Atom, ← neg_eq] at a k ⊢
    --> a : ¬(bk_top ≤ ↑y ∧ ↑y + 2 ≤ bk_last);  k : ↑y < bk_top → bk_neg ↑y / 2 = ↑y / 2
    --> ⊢ ¬(bk_top ≤ bk_neg ↑y ∧ bk_neg ↑y + 2 ≤ bk_last)
    clear c d e; omega
  --> ⊢ ¬y.sort = 0 ∨ (x.sort + z.sort + (↑y / 2 - 1)) % 2 = 0 → …
  · by_cases h : y.sort = 0
    --> h : y.sort = 0
    exacts [k (a.lt_top h) ▸ id, fun _ => .inl h]

theorem Legal.reverse (h : Legal W) : Legal W.reverse := fun i j k e => by
  --> ⊢ Ok (pt W.reverse i) (pt W.reverse j) (pt W.reverse k)
  simp only [pt_reverse, List.length_reverse] at e ⊢
  --> e : 0 ≤ i ∧ j = i + 1 ∧ k = i + 2 ∧ k < ↑W.length
  --> ⊢ Ok (pt W (↑W.length - 1 - i)) (pt W (↑W.length - 1 - j)) (pt W (↑W.length - 1 - k))
  exact (h _ _ _ (by omega)).symm

theorem Legal.neg (h : Legal W) : Legal (negL W) := fun i j k e => by
  --> ⊢ Ok (pt (negL W) i) (pt (negL W) j) (pt (negL W) k)
  simp only [pt_negL, length_negL] at e ⊢
  --> e : 0 ≤ i ∧ j = i + 1 ∧ k = i + 2 ∧ k < ↑W.length  ⊢ Ok (-pt W i) (-pt W j) (-pt W k)
  exact (h _ _ _ e).neg

theorem Legal.letter (h : Legal (win a m b)) (hx : x ∈ m) : x.Atom ∧ x ≠ 0 := by
  obtain ⟨i, hi, rfl⟩ := List.getElem_of_mem hx
  --> i : ℕ;  hi : i < m.length;  hx : m[i] ∈ m  ⊢ m[i].Atom ∧ m[i] ≠ 0
  have k := h i (i + 1) (i + 2) (by rw [length_win]; /-> ⊢ 0 ≤ ↑i ∧ ↑i + 1 = ↑i + 1 ∧ ↑i + 2 = ↑i + 2 ∧ ↑i + 2 < ↑(m.length + 2) -/ omega)
  --> k : Ok (pt (win a m b) ↑i) (pt (win a m b) (↑i + 1)) (pt (win a m b) (↑i + 2))
  rw [pt_win (i := i + 1), if_neg (by omega), if_neg (by omega), add_sub_cancel_right, pt_nat hi] at k
  --> k : Ok (pt (win a m b) ↑i) m[i] (pt (win a m b) (↑i + 2))
  exact ⟨k.1, k.2.1⟩

theorem Legal.suf (h : Legal W) (s : Suf V W) : Legal V := by
  refine s.ind h (fun U h i j k e => ?_) fun a U h i j k e => ?_
  --> U : List Blk;  h : Legal (⊤ :: U);  i j k : ℤ;  e : 0 ≤ i ∧ j = i + 1 ∧ k = i + 2 ∧ k < ↑U.length
  --> ⊢ Ok (pt U i) (pt U j) (pt U k)
  · have := h (i + 1) (j + 1) (k + 1) (by rw [List.length_cons]; /-> ⊢ 0 ≤ i + 1 ∧ j + 1 = i + 1 + 1 ∧ k + 1 = i + 1 + 2 ∧ k + 1 < ↑(U.length + 1) -/ omega)
    --> this : Ok (pt (⊤ :: U) (i + 1)) (pt (⊤ :: U) (j + 1)) (pt (⊤ :: U) (k + 1))
    simpa (disch := omega) only [pt, if_neg, add_sub_cancel_right]
  --> a : Blk;  U : List Blk;  h : Legal (a :: U);  i j k : ℤ
  --> e : 0 ≤ i ∧ j = i + 1 ∧ k = i + 2 ∧ k < ↑(a.par :: U).length
  --> ⊢ Ok (pt (a.par :: U) i) (pt (a.par :: U) j) (pt (a.par :: U) k)
  · have := h i j k e
    --> this : Ok (pt (a :: U) i) (pt (a :: U) j) (pt (a :: U) k)
    simp only [pt, if_neg (by omega : j ≠ 0), if_neg (by omega : k ≠ 0)] at this ⊢
    --> this : Ok (if i = 0 then a else pt U (i - 1)) (pt U (j - 1)) (pt U (k - 1))
    --> ⊢ Ok (if i = 0 then a.par else pt U (i - 1)) (pt U (j - 1)) (pt U (k - 1))
    exact this.mono (by split_ifs; /-> h✝ : i = 0  ⊢ a ≤ a.par -/ exacts [le_par, le_rfl])

theorem Legal.pre (h : Legal W) (s : Pre V W) : Legal V := V.reverse_reverse ▸ (h.reverse.suf s).reverse

theorem pt_ne_top (h : ⊤ ∉ W) {i : ℤ} (hi : 0 ≤ i ∧ i < W.length := by omega) : pt W i ≠ ⊤ := by
  lift i to ℕ using hi.1
  --> i : ℕ;  hi : 0 ≤ ↑i ∧ ↑i < ↑W.length  ⊢ pt W ↑i ≠ ⊤
  rw [pt_nat (by omega)]
  --> ⊢ W[i] ≠ ⊤
  exact ne_of_mem_of_not_mem (List.getElem_mem _) h

theorem Legal.glue (hV : Legal V) (hU : Legal U) (tV : ⊤ ∉ V) (tU : ⊤ ∉ U) (p : Pre V W) (s : Suf U W)
    (len : W.length + 2 ≤ V.length + U.length) : Legal W := by
  intro i j k e
  --> i j k : ℤ;  e : 0 ≤ i ∧ j = i + 1 ∧ k = i + 2 ∧ k < ↑W.length  ⊢ Ok (pt W i) (pt W j) (pt W k)
  have key V (h : Legal V) (t : ⊤ ∉ V) (d : ℤ) (le : ∀ i, pt W i ≤ pt V (i - d)) (hd : d ≤ i ∧ k - d < V.length) :
      Ok (pt W i) (pt W j) (pt W k) := by
    have h := h (i - d) (j - d) (k - d) (by omega)
    --> h : Ok (pt V (i - d)) (pt V (j - d)) (pt V (k - d))
    rw [h.1.eq (le j)]
    --> ⊢ Ok (pt W i) (pt V (j - d)) (pt W k)
    exact ((h.anti (le i) (pt_ne_top t)).symm.anti (le k) (pt_ne_top t)).symm
  by_cases h : k < V.length
  --> h : k < ↑V.length
  · exact key V hV tV 0 (by simpa using p.pt_le) (by omega)
  --> h : ¬k < ↑V.length
  · exact key U hU tU (W.length - U.length) (fun i => by convert s.pt_le.2 (W.length - i) using 2 <;> omega) (by omega)

def sortOf : Letter → ℕ | .turn _ => 0 | .stop => 1 | .quad _ => 2 | .axis => 3

theorem sort_enc (h : rank l ≠ 0) : (enc l).sort = sortOf l := by
  rw [← sort_rank enc_ne_top (has_enc h).1 (has_enc h).2]
  --> ⊢ bk_sort (rank l) = sortOf l
  have := sort_cases (rank l)
  --> this : rank l < 8 ∧ bk_sort (rank l) = 0 ∨ rank l = 8 ∧ bk_sort (rank l) = 1 ∨ 8 < rank l ∧ rank l < 2147483648 ∧ bk_sort (rank l) = 2 ∨ 2147483648 ≤ rank l ∧ bk_sort (rank l) = 3
  cases l <;> simp only [rank, sortOf] at h this ⊢ <;> (try split_ifs at h this ⊢) <;> omega

theorem ok_enc {x y z : Letter} (hx : rank x ≠ 0) (hy : rank y ≠ 0) (hz : rank z ≠ 0) :
    Ok (enc x) (enc y) (enc z) ↔ y ≠ .stop ∧ x.isFlight ≠ y.isFlight ∧ z.isFlight ≠ y.isFlight ∧
      ∀ τ, y = .turn τ → (τ % 2 = 0 ↔ (x = .axis ↔ z = .axis)) := by
  have e {l} (h : rank l ≠ 0) : (enc l).sort / 2 = l.isFlight.toNat := by rw [sort_enc h]; /-> ⊢ sortOf l / 2 = l.isFlight.toNat -/ cases l <;> simp [Letter.isFlight, sortOf]
  simp only [Ok, gram_iff, atom_enc, enc_ne_top, Ne, enc_eq_zero, false_or, true_and, e hx, e hy, e hz,
    (by decide : ∀ a b : Bool, a.toNat = b.toNat ↔ a = b)]
  --> ⊢ ¬y = Letter.stop ∧ ¬x.isFlight = y.isFlight ∧ ¬z.isFlight = y.isFlight ∧ (¬(enc y).sort = 0 ∨ ((enc x).sort + (enc z).sort + (↑(enc y) / 2 - 1)) % 2 = 0) ↔ ¬y = Letter.stop ∧ ¬x.isFlight = y.isFlight ∧ ¬z.isFlight = y.isFlight ∧ …
  refine and_congr_right' (and_congr_right fun h1 => and_congr_right fun h2 => ?_)
  --> h1 : ¬x.isFlight = y.isFlight;  h2 : ¬z.isFlight = y.isFlight  ⊢ ¬(enc y).sort = 0 ∨ … ↔ …
  rw [sort_enc hy]
  --> ⊢ ¬sortOf y = 0 ∨ … ↔ …
  rcases y with _ | τ | _ | _
  case turn =>
    --> τ : ℤ;  hy : rank (Letter.turn τ) ≠ 0;  h1 : ¬x.isFlight = (Letter.turn τ).isFlight
    --> h2 : ¬z.isFlight = (Letter.turn τ).isFlight
    --> ⊢ ¬sortOf (Letter.turn τ) = 0 ∨ ((enc x).sort + (enc z).sort + (↑(enc (Letter.turn τ)) / 2 - 1)) % 2 = 0 ↔ ∀ (τ_1 : ℤ), Letter.turn τ = Letter.turn τ_1 → (τ_1 % 2 = 0 ↔ (x = Letter.axis ↔ z = Letter.axis))
    have k : (enc (.turn τ)).val / 2 - 1 = τ.natAbs := by
      have := top_facts
      --> this : bk_top % 2 = 0 ∧ 10 ≤ bk_top ∧ bk_top ≤ 268435456 ∧ bk_top + 2 ≤ bk_last
      rw [rank, ite_ne_right_iff] at hy
      --> hy : τ ≤ 3 ∧ (4 + τ).toNat ≠ 0
      have : τ.natAbs ≤ 3 := by omega
      simp only [enc, code, if_pos this]; /-> ⊢ (if (if τ = 0 then 1 else 2 * τ.natAbs + 2 + if τ < 0 then 1 else 0) < bk_top then if τ = 0 then 1 else 2 * τ.natAbs + 2 + if τ < 0 then 1 else 0 else bk_last - 1 + (if τ = 0 then 1 else 2 * τ.natAbs + 2 + if τ < 0 then 1 else 0) % 2) / 2 - 1 = τ.natAbs -/ split_ifs <;> omega
    rw [k, sort_enc hx, sort_enc hz]
    --> ⊢ ¬sortOf (Letter.turn τ) = 0 ∨ (sortOf x + sortOf z + τ.natAbs) % 2 = 0 ↔ …
    cases x <;> (try exact (h1 rfl).elim) <;> cases z <;> (try exact (h2 rfl).elim) <;> simp [sortOf] <;> omega
  --> hy : rank Letter.stop ≠ 0;  h1 : ¬x.isFlight = Letter.stop.isFlight
  --> h2 : ¬z.isFlight = Letter.stop.isFlight
  --> ⊢ ¬sortOf Letter.stop = 0 ∨ ((enc x).sort + (enc z).sort + (↑(enc Letter.stop) / 2 - 1)) % 2 = 0 ↔ ∀ (τ : ℤ), Letter.stop = Letter.turn τ → …
  all_goals simp [sortOf]

theorem rank_nth (h : IsWord w) (n : ℕ) : rank (nth w n) ≠ 0 := by
  rcases n with _ | n
  --> ⊢ rank (nth w 0) ≠ 0
  · simp [rank]
  --> ⊢ rank (nth w (n + 1)) ≠ 0
  have k := fun τ e => (h.3 n τ e).imp_right And.left
  --> k : ∀ (τ : ℤ), nth w (n + 1) = Letter.turn τ → -3 ≤ τ ∧ τ ≤ 3
  generalize nth w (n + 1) = l at k
  --> l : Letter;  k : ∀ (τ : ℤ), l = Letter.turn τ → -3 ≤ τ ∧ τ ≤ 3  ⊢ rank l ≠ 0
  cases l <;> simp only [rank] <;> first | omega | (have := k _ rfl; rw [if_pos this.2]; omega)

theorem isFlight_nth (h : IsWord w) (hn : n ≤ w.length + 1) : (nth w n).isFlight ↔ n % 2 = 1 := by
  rcases n with _ | n
  --> hn : 0 ≤ List.length w + 1  ⊢ (nth w 0).isFlight = true ↔ 0 % 2 = 1
  · simp [Letter.isFlight]
  --> hn : n + 1 ≤ List.length w + 1  ⊢ (nth w (n + 1)).isFlight = true ↔ (n + 1) % 2 = 1
  obtain e | e := hn.eq_or_lt
  --> e : n + 1 = List.length w + 1
  · rw [nth_of_length_lt e.ge]; /-> ⊢ Letter.stop.isFlight = true ↔ (n + 1) % 2 = 1 -/ exact iff_of_false nofun (by have := h.2; /-> this : List.length w % 2 = 1  ⊢ ¬(n + 1) % 2 = 1 -/ omega)
  --> e : n + 1 < List.length w + 1
  · exact h.1.isFlight_iff n.succ_pos (by omega)

theorem legal_full_iff : Legal (full w) ↔ ∀ i < w.length, Ok (enc (nth w i)) (enc (nth w (i + 1))) (enc (nth w (i + 2))) := by
  simp only [Legal, length_full]
  --> ⊢ (∀ (i j k : ℤ), 0 ≤ i ∧ j = i + 1 ∧ k = i + 2 ∧ k < ↑(List.length w + 2) → Ok (pt (full w) i) (pt (full w) j) (pt (full w) k)) ↔ …
  refine ⟨fun h i hi => ?_, fun h i j k e => ?_⟩
  --> h : ∀ (i j k : ℤ), 0 ≤ i ∧ j = i + 1 ∧ k = i + 2 ∧ k < ↑(List.length w + 2) → Ok (pt (full w) i) (pt (full w) j) (pt (full w) k)
  --> i : ℕ;  hi : i < List.length w
  · have := h i (i + 1) (i + 2) (by omega)
    --> this : Ok (pt (full w) ↑i) (pt (full w) (↑i + 1)) (pt (full w) (↑i + 2))
    rwa [pt_full i, pt_full (i + 1), pt_full (i + 2)] at this
  --> h : ∀ i < List.length w, Ok (enc (nth w i)) (enc (nth w (i + 1))) (enc (nth w (i + 2)));  i j k : ℤ
  --> e : 0 ≤ i ∧ j = i + 1 ∧ k = i + 2 ∧ k < ↑(List.length w + 2)
  --> ⊢ Ok (pt (full w) i) (pt (full w) j) (pt (full w) k)
  · lift i to ℕ using e.1
    --> i : ℕ;  e : 0 ≤ ↑i ∧ j = ↑i + 1 ∧ k = ↑i + 2 ∧ k < ↑(List.length w + 2)
    --> ⊢ Ok (pt (full w) ↑i) (pt (full w) j) (pt (full w) k)
    rw [pt_full i, pt_full (i + 1), pt_full (i + 2)]
    --> ⊢ Ok (enc (nth w i)) (enc (nth w (i + 1))) (enc (nth w (i + 2)))
    exact h i (by omega)

theorem legal_full (h : IsWord w) : Legal (full w) := legal_full_iff.2 fun i hi => by
  --> ⊢ Ok (enc (nth w i)) (enc (nth w (i + 1))) (enc (nth w (i + 2)))
  rw [ok_enc (rank_nth h _) (rank_nth h _) (rank_nth h _)]
  --> ⊢ nth w (i + 1) ≠ Letter.stop ∧ (nth w i).isFlight ≠ (nth w (i + 1)).isFlight ∧ (nth w (i + 2)).isFlight ≠ (nth w (i + 1)).isFlight ∧ ∀ (τ : ℤ), nth w (i + 1) = Letter.turn τ → (τ % 2 = 0 ↔ (nth w i = Letter.axis ↔ nth w (i + 2) = Letter.axis))
  refine ⟨fun e => by simpa [e, Letter.isFlight, Letter.isTurn] using h.1 (i + 1) i.succ_pos hi, ?_, ?_, fun τ e => (h.3 i τ e).2.2⟩
  --> ⊢ (nth w i).isFlight ≠ (nth w (i + 1)).isFlight
  all_goals rw [Ne, Bool.eq_iff_iff, isFlight_nth h, isFlight_nth h] <;> omega

theorem Legal.isWord (h : Legal (full w)) (ne : w ≠ []) (lt : ∀ c ∈ w.map enc, c.val < bk_top) : IsWord w := by
  have r i : rank (nth w i) ≠ 0 := by
    intro e
    --> e : rank (nth w i) = 0  ⊢ False
    rcases i with _ | i
    --> e : rank (nth w 0) = 0
    · cases e
    --> e : rank (nth w (i + 1)) = 0
    have hi : i < w.length := lt_length_of_nth fun k => by rw [k] at e; /-> e : rank Letter.stop = 0;  k : nth w (i + 1) = Letter.stop -/ cases e
    have h1 := lt _ (List.mem_map_of_mem (nth_succ_of_lt hi ▸ List.getElem_mem hi))
    --> h1 : ↑(enc (nth w (i + 1))) < bk_top
    have h2 := rank_code (l := nth w (i + 1))
    --> h2 : rank (nth w (i + 1)) = bk_rank (code (nth w (i + 1))) ∨ rank (nth w (i + 1)) = 0 ∧ bk_top ≤ code (nth w (i + 1))
    have := top_facts
    --> this : bk_top % 2 = 0 ∧ 10 ≤ bk_top ∧ bk_top ≤ 268435456 ∧ bk_top + 2 ≤ bk_last
    simp only [enc, e, (rank_ne _).1.symm, false_or] at h1 h2
    --> h1 : (if code (nth w (i + 1)) < bk_top then code (nth w (i + 1)) else bk_last - 1 + code (nth w (i + 1)) % 2) < bk_top
    --> h2 : True ∧ bk_top ≤ code (nth w (i + 1))
    split_ifs at h1 <;> omega
  simp only [legal_full_iff, ok_enc (r _) (r _) (r _)] at h
  --> h : ∀ i < List.length w, nth w (i + 1) ≠ Letter.stop ∧ (nth w i).isFlight ≠ (nth w (i + 1)).isFlight ∧ (nth w (i + 2)).isFlight ≠ (nth w (i + 1)).isFlight ∧ ∀ (τ : ℤ), nth w (i + 1) = Letter.turn τ → (τ % 2 = 0 ↔ (nth w i = Letter.axis ↔ nth w (i + 2) = Letter.axis))
  have f i (hi : i ≤ w.length + 1) : (nth w i).isFlight ↔ i % 2 = 1 := by
    induction i with
    --> hi : 0 ≤ List.length w + 1  ⊢ (nth w 0).isFlight = true ↔ 0 % 2 = 1
    | zero => simp [Letter.isFlight]
    | succ i ih =>
      --> ih : i ≤ List.length w + 1 → ((nth w i).isFlight = true ↔ i % 2 = 1);  hi : i + 1 ≤ List.length w + 1
      --> ⊢ (nth w (i + 1)).isFlight = true ↔ (i + 1) % 2 = 1
      have e : (nth w (i + 1)).isFlight ≠ (nth w i).isFlight := by
        cases i
        --> ih : 0 ≤ List.length w + 1 → ((nth w 0).isFlight = true ↔ 0 % 2 = 1);  hi : 0 + 1 ≤ List.length w + 1
        --> ⊢ (nth w (0 + 1)).isFlight ≠ (nth w 0).isFlight
        exacts [(h 0 (List.length_pos_iff.2 ne)).2.1.symm, (h _ (by omega)).2.2.1]
      rw [Bool.eq_not_of_ne e, Bool.not_iff_not, ih (by omega)]; /-> ⊢ ¬i % 2 = 1 ↔ (i + 1) % 2 = 1 -/ omega
  refine ⟨fun i h0 hi => ?_, ?_, fun i τ e => and_assoc.1 ⟨?_, (h i (lt_length_of_nth (e.trans_ne nofun))).2.2.2 τ e⟩⟩
  --> i : ℕ;  h0 : 0 < i;  hi : i ≤ List.length w
  --> ⊢ if (i + 0) % 2 = 1 then (nth w i).isFlight = true else (nth w i).isTurn = true
  · obtain ⟨i, rfl⟩ := Nat.exists_eq_add_one.2 h0
    --> h0 : 0 < i + 1;  hi : i + 1 ≤ List.length w
    --> ⊢ if (i + 1 + 0) % 2 = 1 then (nth w (i + 1)).isFlight = true else (nth w (i + 1)).isTurn = true
    have := (h i hi).1
    --> this : nth w (i + 1) ≠ Letter.stop
    simp only [add_zero, ← f (i + 1) (by omega)]
    --> ⊢ if (nth w (i + 1)).isFlight = true then (nth w (i + 1)).isFlight = true else (nth w (i + 1)).isTurn = true
    generalize nth w (i + 1) = l at this
    --> l : Letter;  this : l ≠ Letter.stop
    --> ⊢ if l.isFlight = true then l.isFlight = true else l.isTurn = true
    cases l <;> first | exact (this rfl).elim | exact rfl
  --> ⊢ List.length w % 2 = 1
  · have := (f _ le_rfl).not.1 (by rw [nth_of_length_lt (lt_add_one _)]; /-> ⊢ ¬Letter.stop.isFlight = true -/ nofun)
    --> this : ¬(List.length w + 1) % 2 = 1
    omega
  --> i : ℕ;  τ : ℤ;  e : nth w (i + 1) = Letter.turn τ  ⊢ -3 ≤ τ ∧ τ ≤ 3
  · have := r (i + 1)
    --> this : rank (nth w (i + 1)) ≠ 0
    rw [e, rank, ite_ne_right_iff] at this; /-> this : τ ≤ 3 ∧ (4 + τ).toNat ≠ 0 -/ omega

end L.Comb
end
end

section -- L.Comb.Tree
/-! # Walks in the decision tree. -/

set_option autoImplicit false
set_option maxHeartbeats 100000

noncomputable section
namespace L.Comb
open Numerics

def ta (t : ℕ) : Blk := blk (tr_left t)
def tb (t : ℕ) : Blk := blk (tr_right t)
def twin (t : ℕ) : List Blk := win (ta t) (mid (tr_ptr t) (tr_len t)) (tb t)
def pat (t : ℕ) (j : ℤ) : Blk := pt (twin t) (tr_mark t + j)
def off (t : ℕ) : ℤ := tr_off t - 128
def tblk (t : ℕ) : Blk := ⟨tr_blk t, min_le_right _ _⟩
def Kid (t u : ℕ) : Prop := ∃ k < tr_deg t, u = tr_first t + k
def Fit (t : ℕ) (x : ℤ → Blk) : Prop := t < tr_count ∧ ∀ j, x j ≤ pat t j
def Ends (t : ℕ) (x : ℤ → Blk) : Prop := Fit t x ∧ ∀ u, Kid t u → ¬x (off t) ≤ tblk u
def isMiss (t : ℕ) : Bool := 8 < bk_lo (pat t 0)
def ng {α : Type} [Neg α] (s : Bool) (b : α) : α := bif s then -b else b

/-- The window seen from the position `i`, reversed if `r` and negated if `s`. -/
def look (W : List Blk) (r s : Bool) (i j : ℤ) : Blk := ng s (pt W (i + ng r j))

def Below (x y : ℤ → Blk) (n : ℤ) : Prop :=
  ∃ j, n ≤ j ∧ bk_hi (x j) < bk_lo (y j) ∧ ∀ i, n ≤ i → i < j → x i = y i ∧ (x i).Atom

def Letters (p n : ℕ) : Prop := ∀ i < n, ct_let (p + i + 1) = letAt (p + i + 1) ∧
  letAt (p + i + 1) ≠ 0 ∧ (letAt (p + i + 1)).val < bk_top

structure NodeFacts (t : ℕ) : Prop where
  mark : tr_mark t ≤ 128 ∧ tr_mark t ≤ tr_len t + 1 ∧ tr_len t < tr_mark t + 128
  kind : tr_kind t ≤ 8 ∧ (tr_deg t = 0 ∨ tr_kind t % 6 = 0)
  stop : (ta t ≠ 0 ∨ tr_mark t ≠ 0) ∧ (tb t ≠ 0 ∨ tr_mark t ≤ tr_len t)
  top : tr_len t = 0 ∨ ta t ≠ ⊤ ∧ tb t ≠ ⊤
  closed : (ta t = 0 ∨ tr_kind t ≠ 3 ∧ tr_kind t ≠ 5) ∧ (tb t = 0 ∨ tr_kind t ≠ 4 ∧ tr_kind t ≠ 5) ∧
    (ta t = 0 ∨ tb t = 0 ∨ tr_kind t ≠ 6)
  ends : tr_left t = ta t ∧ tr_right t = tb t
  letters : Letters (tr_ptr t) (tr_len t)
  kid : ∀ u, Kid t u → t < u ∧ u < tr_count ∧ tr_par u = t
  apart : ∀ u v c, Kid t u → Kid t v → c ≤ tblk u → c ≤ tblk v → ¬u < v

structure ChildFacts (t : ℕ) : Prop where
  mark : pat t 0 ≠ ⊤
  lt : tr_par t < t
  kid : Kid (tr_par t) t
  ne_top : tblk t ≠ ⊤
  le : tblk t ≤ pat (tr_par t) (off (tr_par t))
  pat_eq : ∀ j, pat t j = if j = off (tr_par t) then tblk t else pat (tr_par t) j
  split : tr_deg t ≠ 0 → ¬(pat t (off t)).Atom ∧ ∃ d : ℤ, (d = 1 ∨ d = -1) ∧
    (off t = 0 ∨ pat t (off t + d) ≠ 0 ∧ pat t (off t + d) ≠ ⊤) ∧ ∀ c ≠ ⊤, c.par = pat t (off t) →
      (∃ u, Kid t u ∧ c ≤ tblk u) ∨ off t ≠ 0 ∧ ∀ y ≤ pat t (off t + d), ¬Ok (pat t (off t + 2 * d)) y c
  void : tr_deg t = 0 → tr_kind t % 6 = 0 → ∃ z, 6 < tr_kind (cb_hinted (tr_ptr t) (tr_len t) (ta t) (tb t) z)
  mirror : tr_kind t = 2 → Below (pat t) (fun j => ng (isMiss t) (pat t (-j))) 0

class TreeFacts : Prop where
  root : 0 < tr_count ∧ tr_len 0 = 0 ∧ ta 0 = ⊤ ∧ tb 0 = ⊤ ∧ tr_kind 0 = 0 ∧ tr_off 0 = 128 ∧ tr_first 0 = 1 ∧
    tr_deg 0 = 2 ∧ bk_lo (tblk 1) = 9 ∧ bk_hi (tblk 1) = 2147483639 ∧ bk_lo (tblk 2) = 1 ∧ bk_hi (tblk 2) = 2
  node : ∀ {t}, t < tr_count → NodeFacts t
  child : ∀ {t}, t < tr_count → t ≠ 0 → ChildFacts t

@[simp] theorem ng_false {α : Type} [Neg α] (b : α) : ng false b = b := rfl
@[simp] theorem ng_true {α : Type} [Neg α] (b : α) : ng true b = -b := rfl

@[simp] theorem ng_ng {α : Type} [InvolutiveNeg α] (r s : Bool) (b : α) : ng r (ng s b) = ng (r ^^ s) b := by
  cases r <;> cases s <;> simp

variable [BlockOK] {a b c : Blk} {W m : List Blk} {w : Word} {t u p n : ℕ} {x y : ℤ → Blk} {r s : Bool} {i j : ℤ}

@[simp] theorem ng_le : ng s c ≤ ng s b ↔ c ≤ b := by cases s <;> simp
@[simp] theorem ng_eq_top : ng s b = ⊤ ↔ b = ⊤ := by cases s <;> simp
@[simp] theorem ng_eq_zero : ng s b = 0 ↔ b = 0 := by cases s <;> simp
@[simp] theorem look_zero : look W r s i 0 = ng s (pt W i) := by cases r <;> simp [look]

theorem ng_eq : (if s.toNat = 0 then c else bk_neg c : ℕ) = (ng s c).val := by cases s <;> simp [neg_eq]

theorem get_nat {k : ℕ} : cb_get p n a b (k + 128) = pt (win a (mid p n) b) k := by simp [get_eq]

theorem look_negL : look (negL W) r s i = look W r (!s) i := by funext j; /-> j : ℤ  ⊢ look (negL W) r s i j = look W r (!s) i j -/ cases s <;> simp [look]

theorem look_reverse : look W.reverse r s i = look W (!r) s (W.length - 1 - i) := by
  funext j; rw [look, pt_reverse, look]; congr 2; /-> j : ℤ  ⊢ ↑W.length - 1 - (i + ng r j) = ↑W.length - 1 - i + ng (!r) j -/ cases r <;> simp <;> ring

theorem Fit.mono (h : Fit t y) (k : x ≤ y) : Fit t x := ⟨h.1, k.trans h.2⟩

theorem pick_spec (t : ℕ) (c : Blk) : tr_pick (tr_first t) (tr_deg t) (bk_lo c) (bk_hi c) ∈
    {u | Kid t u ∧ c ≤ tblk u ∨ u = 0 ∧ ∀ u, Kid t u → ¬c ≤ tblk u} := by
  set S := {u | Kid t u ∧ c ≤ tblk u ∨ u = 0 ∧ ∀ u, Kid t u → ¬c ≤ tblk u}
  --> ⊢ tr_pick (tr_first t) (tr_deg t) (bk_lo ↑c) (bk_hi ↑c) ∈ S
  let P k u := k ≤ tr_deg t → (∀ j < k, ¬c ≤ tblk (tr_first t + j)) → u ∈ S
  have stop {k} (e : tr_deg t ≤ k) : P k 0 := fun _ h => .inr ⟨rfl, fun _ ⟨j, a, b⟩ => b ▸ h j (a.trans_le e)⟩
  have step k {u} (ih : P (k + 1) u) :
      P k (if tr_deg t = k then 0 else if tr_has (tr_first t + k) (bk_lo c) (bk_hi c) = 1 then tr_first t + k else u) :=
    fun le h => ite_mem.2 ⟨fun e => stop e.le le h, fun e => ite_mem.2 ⟨fun a => .inl ⟨⟨k, le.lt_of_ne' e, rfl⟩, le_def.2 (ite_one.1 a)⟩,
      fun a => ih (le.lt_of_ne' e) (Nat.forall_lt_succ_right.2 ⟨h, fun b => a (ite_one.2 (le_def.1 b))⟩)⟩⟩
  exact step 0 (step 1 (step 2 (stop (Nat.le_of_lt_succ (Nat.mod_lt _ four_pos))))) (Nat.zero_le _) nofun

theorem exists_kid (h : c ≤ b) (ne : c ≠ b) : ∃ a ≠ ⊤, c ≤ a ∧ a.par = b := by
  refine (le_ind (P := fun b => c = b ∨ ∃ a ≠ ⊤, c ≤ a ∧ a.par = b) h (.inl rfl) fun a k ih => ?_).resolve_left ne
  --> a : Blk;  k : c ≤ a;  ih : c = a ∨ ∃ a_1, a_1 ≠ ⊤ ∧ c ≤ a_1 ∧ a_1.par = a
  --> ⊢ c = a.par ∨ ∃ a_1, a_1 ≠ ⊤ ∧ c ≤ a_1 ∧ a_1.par = a.par
  by_cases e : a = ⊤
  --> e : a = ⊤
  exacts [by subst e; rwa [par_top], .inr ⟨a, e, k, rfl⟩]

theorem inner_full (h : pt (full w) i ≠ ⊤) (k : pt (full w) i ≠ 0) : 0 < i ∧ i ≤ w.length := by
  have := pt_in h
  --> this : 0 ≤ i ∧ i < ↑(full w).length
  rw [length_full] at this
  --> this : 0 ≤ i ∧ i < ↑(List.length w + 2)
  rw [full, pt_win, List.length_map, ite_ne_left_iff, ne_comm, ite_ne_left_iff] at k
  --> k : ¬i = 0 ∧ ¬i = ↑(List.length w) + 1 ∧ 0 ≠ pt (List.map enc w) (i - 1)
  omega

variable [T : TreeFacts]

theorem pat_root : pat 0 j = ⊤ := by simp [pat, twin, T.root, win, pt]

theorem fit_root : Fit 0 x := ⟨T.root.1, fun _ => pat_root ▸ le_top⟩

theorem ne_root (h : tr_kind t ≠ 0) : t ≠ 0 := fun e => h (e ▸ T.root.2.2.2.2.1)

theorem fit_iff (h : u < tr_count) (ne : u ≠ 0) : Fit u x ↔ Fit (tr_par u) x ∧ x (off (tr_par u)) ≤ tblk u := by
  have c := T.child h ne
  --> c : ChildFacts u
  simp only [Fit, h, c.lt.trans h, true_and, c.pat_eq]
  --> ⊢ (∀ (j : ℤ), x j ≤ if j = off (tr_par u) then tblk u else pat (tr_par u) j) ↔ (∀ (j : ℤ), x j ≤ pat (tr_par u) j) ∧ x (off (tr_par u)) ≤ tblk u
  refine ⟨fun k => ⟨fun j => (k j).trans ?_, (k _).trans (if_pos rfl).le⟩, fun k j => ?_⟩ <;> split_ifs with e
  --> k : ∀ (j : ℤ), x j ≤ if j = off (tr_par u) then tblk u else pat (tr_par u) j;  j : ℤ
  --> e : j = off (tr_par u)  ⊢ tblk u ≤ pat (tr_par u) j
  exacts [e ▸ c.le, le_rfl, e ▸ k.2, k.1 j]

theorem Fit.le_par (ht : Fit t x) (hu : Fit u x) (lt : t < u) : t ≤ tr_par u := by
  induction u using Nat.strong_induction_on generalizing t with | _ u iu
  --> iu : ∀ m < u, ∀ {t : ℕ}, Fit t x → Fit m x → t < m → t ≤ tr_par m
  induction t using Nat.strong_induction_on with | _ t it
  --> it : ∀ m < t, Fit m x → m < u → m ≤ tr_par u
  by_contra! k
  --> k : tr_par u < t  ⊢ False
  have ct := T.child ht.1 k.ne_bot
  --> ct : ChildFacts t
  have cu := T.child hu.1 lt.ne_bot
  --> cu : ChildFacts u
  obtain ⟨t1, t2⟩ := (fit_iff ht.1 k.ne_bot).1 ht
  --> t1 : Fit (tr_par t) x;  t2 : x (off (tr_par t)) ≤ tblk t
  obtain ⟨u1, u2⟩ := (fit_iff hu.1 lt.ne_bot).1 hu
  --> u1 : Fit (tr_par u) x;  u2 : x (off (tr_par u)) ≤ tblk u
  have e := (it _ ct.lt t1 (ct.lt.trans lt)).antisymm (iu t lt u1 ht k)
  --> e : tr_par t = tr_par u
  exact (T.node u1.1).apart t u _ (e ▸ ct.kid) cu.kid (e ▸ t2) u2 lt

theorem Fit.path (ht : Fit t x) (hu : Fit u x) (lt : t < u) : ∃ v ≤ u, Kid t v ∧ Fit v x ∧ x (off t) ≤ tblk v := by
  induction u using Nat.strong_induction_on with | _ u ih
  --> ih : ∀ m < u, Fit m x → t < m → ∃ v ≤ m, Kid t v ∧ Fit v x ∧ x (off t) ≤ tblk v
  have c := T.child hu.1 lt.ne_bot
  --> c : ChildFacts u
  obtain ⟨u1, u2⟩ := (fit_iff hu.1 lt.ne_bot).1 hu
  --> u1 : Fit (tr_par u) x;  u2 : x (off (tr_par u)) ≤ tblk u
  obtain rfl | k := (ht.le_par hu lt).eq_or_lt
  --> ht : Fit (tr_par u) x
  --> ih : ∀ m < u, Fit m x → tr_par u < m → ∃ v ≤ m, Kid (tr_par u) v ∧ Fit v x ∧ x (off (tr_par u)) ≤ tblk v
  --> lt : tr_par u < u  ⊢ ∃ v ≤ u, Kid (tr_par u) v ∧ Fit v x ∧ x (off (tr_par u)) ≤ tblk v
  · exact ⟨u, le_rfl, c.kid, hu, u2⟩
  --> k : t < tr_par u
  · exact (ih _ c.lt u1 k).imp fun _ => And.imp_left (·.trans c.lt.le)

theorem Ends.le (h : Ends t x) (hu : Fit u x) : u ≤ t :=
  not_lt.1 fun lt => have ⟨v, _, a, _, b⟩ := h.1.path hu lt; h.2 v a b

theorem Ends.unique (h : Ends t x) (k : Ends u x) : u = t := (h.le k.1).antisymm (k.le h.1)

theorem Fit.kid (h : Fit t x) (k : Kid t u) (le : x (off t) ≤ tblk u) : t < u ∧ Fit u x := by
  obtain ⟨a, b, rfl⟩ := (T.node h.1).kid u k
  --> b : u < tr_count;  h : Fit (tr_par u) x;  k : Kid (tr_par u) u;  le : x (off (tr_par u)) ≤ tblk u
  --> a : tr_par u < u  ⊢ tr_par u < u ∧ Fit u x
  exact ⟨a, (fit_iff b a.ne_bot).2 ⟨h, le⟩⟩

theorem exists_ends (x : ℤ → Blk) : ∃ t, Ends t x := by
  obtain ⟨t, h, k⟩ := BddAbove.exists_isGreatest_of_nonempty (S := {t | Fit t x}) ⟨_, fun _ h => h.1.le⟩ ⟨0, fit_root⟩
  --> t : ℕ;  h : t ∈ {t | Fit t x};  k : t ∈ upperBounds {t | Fit t x}
  exact ⟨t, h, fun u a b => (Fit.kid h a b).1.not_ge (k (Fit.kid h a b).2)⟩

theorem Fit.ends (h : Fit t x) (k : tr_kind t % 6 ≠ 0) : Ends t x :=
  ⟨h, fun _ ⟨_, _, _⟩ => by have := (T.node h.1).kind; /-> this : tr_kind t ≤ 8 ∧ (tr_deg t = 0 ∨ tr_kind t % 6 = 0)  ⊢ ¬x (off t) ≤ tblk x✝¹ -/ omega⟩

theorem Ends.change (h : Ends t x) (k : Ends u y) (le : x ≤ y) (F : ℕ → ℕ)
    (H : ∀ v, Fit v x → ¬Fit v y → F v = F (tr_par v)) : F t = F u := by
  have ut := h.le (k.1.mono le)
  --> ut : u ≤ t
  replace h := h.1
  --> h : Fit t x
  induction t using Nat.strong_induction_on with | _ t ih
  --> ih : ∀ m < t, u ≤ m → Fit m x → F m = F u
  obtain rfl | lt := ut.eq_or_lt
  --> ih : ∀ m < u, u ≤ m → Fit m x → F m = F u;  ut : u ≤ u;  h : Fit u x  ⊢ F u = F u
  · rfl
  --> lt : u < t
  rw [H t h fun e => (k.le e).not_gt lt]
  --> ⊢ F (tr_par t) = F u
  exact ih _ (T.child h.1 lt.ne_bot).lt ((k.1.mono le).le_par h lt) ((fit_iff h.1 lt.ne_bot).1 h).1

theorem Fit.walk {i : ℕ} (h : Fit t (look (win a (mid p n) b) r s i)) :
    Ends (cb_walk p n a b i r.toNat s.toNat t) (look (win a (mid p n) b) r s i) := by
  set x := look (win a (mid p n) b) r s i
  --> ⊢ Ends (cb_walk p n (↑a) (↑b) i r.toNat s.toNat t) x
  suffices ∀ f t, Fit t x → tr_count ≤ f + t → Ends (cb_down f t p n a b i r.toNat s.toNat) x from this _ t h le_self_add
  --> ⊢ ∀ (f t : ℕ), Fit t x → tr_count ≤ f + t → Ends (cb_down f t p n (↑a) (↑b) i r.toNat s.toNat) x
  intro f
  --> f : ℕ  ⊢ ∀ (t : ℕ), Fit t x → tr_count ≤ f + t → Ends (cb_down f t p n (↑a) (↑b) i r.toNat s.toNat) x
  induction f with intro t h k
  --> h✝ : Fit t✝ x;  k : tr_count ≤ 0 + t  ⊢ Ends (cb_down 0 t p n (↑a) (↑b) i r.toNat s.toNat) x
  | zero => have := h.1; /-> this : t < tr_count -/ omega
  | succ f ih =>
    --> h✝ : Fit t✝ x
    --> ih : ∀ (t : ℕ), Fit t x → tr_count ≤ f + t → Ends (cb_down f t p n (↑a) (↑b) i r.toNat s.toNat) x
    --> k : tr_count ≤ f + 1 + t  ⊢ Ends (cb_down (f + 1) t p n (↑a) (↑b) i r.toNat s.toNat) x
    have e1 : ((i + if r.toNat = 0 then tr_word t % 256 else 256 - tr_word t % 256 : ℕ) : ℤ) - 128 = i + ng r (off t) := by
      cases r <;> simp [off, tr_off] <;> omega
    rw [cb_down, get_eq, e1, ng_eq, ← tr_first, ← tr_deg, ← bk_lo, ← bk_hi, ← look]
    --> ⊢ Ends (if tr_pick (tr_first t) (tr_deg t) (bk_lo ↑(look (win a (mid p n) b) r s (↑i) (off t))) (bk_hi ↑(look (win a (mid p n) b) r s (↑i) (off t))) = 0 ∨ f + 1 = 0 then t else cb_down (f + 1 - 1) (tr_pick (tr_first t) (tr_deg t) (bk_lo ↑(look (win a (mid p n) b) r s (↑i) (off t))) (bk_hi ↑(look (win a (mid p n) b) r s (↑i) (off t)))) p n (↑a) (↑b) i r.toNat s.toNat) x
    obtain ⟨h1, h2⟩ | ⟨h1, h2⟩ := pick_spec t (x (off t))
    --> h1 : Kid t (tr_pick (tr_first t) (tr_deg t) (bk_lo ↑(x (off t))) (bk_hi ↑(x (off t))))
    --> h2 : x (off t) ≤ tblk (tr_pick (tr_first t) (tr_deg t) (bk_lo ↑(x (off t))) (bk_hi ↑(x (off t))))
    · obtain ⟨lt, h⟩ := h.kid h1 h2
      --> lt : t < tr_pick (tr_first t) (tr_deg t) (bk_lo ↑(x (off t))) (bk_hi ↑(x (off t)))
      --> h : Fit (tr_pick (tr_first t) (tr_deg t) (bk_lo ↑(x (off t))) (bk_hi ↑(x (off t)))) x
      simp only [x] at lt h ⊢
      --> lt : t < tr_pick (tr_first t) (tr_deg t) (bk_lo ↑(look (win a (mid p n) b) r s (↑i) (off t))) (bk_hi ↑(look (win a (mid p n) b) r s (↑i) (off t)))
      --> h : Fit (tr_pick (tr_first t) (tr_deg t) (bk_lo ↑(look (win a (mid p n) b) r s (↑i) (off t))) (bk_hi ↑(look (win a (mid p n) b) r s (↑i) (off t)))) (look (win a (mid p n) b) r s ↑i)
      --> ⊢ Ends … (look (win a (mid p n) b) r s ↑i)
      rw [if_neg (by omega)]; /-> ⊢ Ends (cb_down (f + 1 - 1) … p n (↑a) (↑b) i r.toNat s.toNat) (look (win a (mid p n) b) r s ↑i) -/ exact ih _ h (by omega)
    --> h1 : tr_pick (tr_first t) (tr_deg t) (bk_lo ↑(x (off t))) (bk_hi ↑(x (off t))) = 0
    --> h2 : ∀ (u : ℕ), Kid t u → ¬x (off t) ≤ tblk u
    · rw [if_pos (.inl h1)]; /-> ⊢ Ends t x -/ exact ⟨h, h2⟩

theorem start_spec (e : x 0 = c) : Fit (cb_start c) x ∧ (cb_start c = 0 → Ends 0 x) := by
  have h : Ends (cb_start c) (look (win c (mid 0 0) ⊤) false false (0 : ℕ)) := by
    rw [cb_start, top_eq]; /-> ⊢ Ends (cb_down tr_count 0 0 0 (↑c) (↑⊤) 0 0 0) (look (win c (mid 0 0) ⊤) false false ↑0) -/ exact fit_root.walk (r := false) (s := false)
  refine ⟨h.1.mono fun j => ?_, fun k => ⟨fit_root, by simpa [k, e, off, T.root, pt_win] using h.2⟩⟩
  --> j : ℤ  ⊢ x j ≤ look (win c (mid 0 0) ⊤) false false (↑0) j
  by_cases k : j = 0 <;> simp [look, win, pt, k, e]

theorem hinted_fit (z : ℕ) : ∃ r s i, Fit (cb_hinted p n a b z) (look (win a (mid p n) b) r s i) := by
  simp only [cb_hinted, Nat.mod_two_of_bodd, get_nat, ng_eq]
  --> ⊢ ∃ r s i, Fit (cb_walk p n (↑a) (↑b) (z / 4) z.bodd.toNat (z / 2).bodd.toNat (cb_start ↑(ng (z / 2).bodd (pt (win a (mid p n) b) ↑(z / 4))))) (look (win a (mid p n) b) r s i)
  exact ⟨_, _, _, (start_spec look_zero).1.walk.1⟩

theorem stop_twin (h : t < tr_count) (e : pt (twin t) j = 0) : j = 0 ∧ ta t = 0 ∨ j = tr_len t + 1 ∧ tb t = 0 := by
  rw [twin, pt_win, length_mid] at e
  --> e : (if j = 0 then ta t else if j = ↑(tr_len t) + 1 then tb t else pt (mid (tr_ptr t) (tr_len t)) (j - 1)) = 0
  split_ifs at e with a b
  --> a : j = 0;  e : ta t = 0
  · exact .inl ⟨a, e⟩
  --> a : ¬j = 0;  b : j = ↑(tr_len t) + 1;  e : tb t = 0
  · exact .inr ⟨b, e⟩
  --> a : ¬j = 0;  b : ¬j = ↑(tr_len t) + 1;  e : pt (mid (tr_ptr t) (tr_len t)) (j - 1) = 0
  have k := pt_in (e ▸ zero_ne_top)
  --> k : 0 ≤ j - 1 ∧ j - 1 < ↑(mid (tr_ptr t) (tr_len t)).length
  rw [length_mid] at k
  --> k : 0 ≤ j - 1 ∧ j - 1 < ↑(tr_len t)
  lift j - 1 to ℕ using k.1 with i
  --> i : ℕ;  e : pt (mid (tr_ptr t) (tr_len t)) ↑i = 0;  k : 0 ≤ ↑i ∧ ↑i < ↑(tr_len t)
  exact (((T.node h).letters i (by omega)).2.1 (by rwa [pt_mid (by omega)] at e)).elim

theorem Fit.mark (h : Fit t (look W r s i)) (ne : t ≠ 0) : pt W i ≠ ⊤ ∧ pt W i ≠ 0 := by
  have a := (T.child h.1 ne).mark
  --> a : pat t 0 ≠ ⊤
  refine ⟨by simpa using ne_top_of_le (h.2 0) a, fun e => ?_⟩
  --> e : pt W i = 0  ⊢ False
  obtain ⟨k1, k2⟩ := (T.node h.1).stop
  --> k1 : ta t ≠ 0 ∨ tr_mark t ≠ 0;  k2 : tb t ≠ 0 ∨ tr_mark t ≤ tr_len t
  obtain ⟨_, e⟩ | ⟨_, e⟩ := stop_twin h.1 ((eq_zero_iff (h.2 0) a).1 (by simpa))
  --> left✝ : ↑(tr_mark t) + 0 = 0;  e : ta t = 0
  · have := k1.neg_resolve_left e; /-> this : tr_mark t ≠ 0 -/ omega
  --> left✝ : ↑(tr_mark t) + 0 = ↑(tr_len t) + 1;  e : tb t = 0
  · have := k2.neg_resolve_left e; /-> this : tr_mark t ≤ tr_len t -/ omega

theorem Fit.inner (h : Fit t (look (full w) r s i)) (ne : t ≠ 0) : 0 < i ∧ i ≤ w.length :=
  inner_full (h.mark ne).1 (h.mark ne).2

/-- On a word, a walk that leaves the root ends in a leaf. -/
theorem Ends.leaf (h : Ends t (look (full w) false false i)) (hw : IsWord w) (ne : t ≠ 0) : tr_deg t = 0 := by
  by_contra k
  --> k : ¬tr_deg t = 0  ⊢ False
  obtain ⟨na, d, hd, hy, cover⟩ := (T.child h.1.1 ne).split k
  --> na : ¬(pat t (off t)).Atom;  d : ℤ;  hd : d = 1 ∨ d = -1
  --> hy : off t = 0 ∨ pat t (off t + d) ≠ 0 ∧ pat t (off t + d) ≠ ⊤
  --> cover : ∀ (c : Blk), c ≠ ⊤ → c.par = pat t (off t) → (∃ u, Kid t u ∧ c ≤ tblk u) ∨ off t ≠ 0 ∧ ∀ y ≤ pat t (off t + d), ¬Ok (pat t (off t + 2 * d)) y c
  have le : ∀ j, pt (full w) (i + j) ≤ pat t j := h.1.2
  have i0 := h.1.inner ne
  --> i0 : 0 < i ∧ i ≤ ↑(List.length w)
  have i1 := hy.imp_right fun ⟨a, b⟩ => inner_full (ne_top_of_le (le _) b) ((eq_zero_iff (le _) b).not.2 a)
  --> i1 : off t = 0 ∨ 0 < i + (off t + d) ∧ i + (off t + d) ≤ ↑(List.length w)
  obtain ⟨c, c1, c2, c3⟩ := exists_kid (le (off t)) fun e => na <| by
    --> e : pt (full w) (i + off t) = pat t (off t)  ⊢ (pat t (off t)).Atom
    rw [← e, pt_full (i + off t).toNat]; /-> ⊢ (enc (nth w (i + off t).toNat)).Atom -/ exact atom_enc
  --> c : Blk;  c1 : c ≠ ⊤;  c2 : pt (full w) (i + off t) ≤ c;  c3 : c.par = pat t (off t)
  obtain ⟨u, a, b⟩ | ⟨a, b⟩ := cover c c1 c3
  --> u : ℕ;  a : Kid t u;  b : c ≤ tblk u
  · exact h.2 u a (c2.trans b)
  --> a : off t ≠ 0;  b : ∀ y ≤ pat t (off t + d), ¬Ok (pat t (off t + 2 * d)) y c
  refine b _ (le _) (.mono (.symm (.mono ?_ c2)) (le _))
  --> ⊢ Ok (pt (full w) (i + off t)) (pt (full w) (i + (off t + d))) (pt (full w) (i + (off t + 2 * d)))
  have := length_full (w := w)
  --> this : (full w).length = List.length w + 2
  rcases hd with hd | hd
  --> hd : d = 1
  exacts [legal_full hw _ _ _ (by omega), (legal_full hw _ _ _ (by omega)).symm]

theorem at_eq (h : t < tr_count) (hn : n ≤ tr_len t + 1) : tr_at t n = pt (twin t) n := by
  rw [tr_at, twin, pt_win, length_mid, (T.node h).ends.1, (T.node h).ends.2]
  --> ⊢ (if n = 0 then ↑(ta t) else if n ≤ tr_len t then ct_let (tr_ptr t + n) else ↑(tb t)) = ↑(if ↑n = 0 then ta t else if ↑n = ↑(tr_len t) + 1 then tb t else pt (mid (tr_ptr t) (tr_len t)) (↑n - 1))
  split_ifs <;> first | rfl | omega | skip
  --> h✝³ : ¬n = 0;  h✝² : n ≤ tr_len t;  h✝¹ : ¬↑n = 0;  h✝ : ¬↑n = ↑(tr_len t) + 1
  --> ⊢ ct_let (tr_ptr t + n) = ↑(pt (mid (tr_ptr t) (tr_len t)) (↑n - 1))
  obtain ⟨n, rfl⟩ := Nat.exists_eq_add_one.2 (by omega : 0 < n)
  --> hn : n + 1 ≤ tr_len t + 1;  h✝³ : ¬n + 1 = 0;  h✝² : n + 1 ≤ tr_len t;  h✝¹ : ¬↑(n + 1) = 0
  --> h✝ : ¬↑(n + 1) = ↑(tr_len t) + 1
  --> ⊢ ct_let (tr_ptr t + (n + 1)) = ↑(pt (mid (tr_ptr t) (tr_len t)) (↑(n + 1) - 1))
  rw [Nat.cast_succ, add_sub_cancel_right, pt_mid ‹_›]
  --> ⊢ ct_let (tr_ptr t + (n + 1)) = ↑(letAt (tr_ptr t + n + 1))
  exact ((T.node h).letters n ‹_›).1

theorem match_iff : Match t w n ↔ (IsWord w ∧ 0 < n ∧ n ≤ w.length) ∧ Fit t (look (full w) false false n) := by
  have len : (twin t).length = tr_len t + 2 := by simp [twin]
  constructor
  --> ⊢ Match t w n → (IsWord w ∧ 0 < n ∧ n ≤ List.length w) ∧ Fit t (look (full w) false false ↑n)
  · rintro ⟨lt, hw, h0, h1, s, rfl, h2, h⟩
    --> lt : t < tr_count;  hw : IsWord w;  s : ℕ;  h0 : 0 < s + tr_mark t
    --> h1 : s + tr_mark t ≤ List.length w;  h2 : s + tr_len t ≤ List.length w
    --> h : ∀ j ≤ tr_len t + 1, Has (tr_at t j) (nth w (s + j))
    --> ⊢ (IsWord w ∧ 0 < s + tr_mark t ∧ s + tr_mark t ≤ List.length w) ∧ Fit t (look (full w) false false ↑(s + tr_mark t))
    refine ⟨⟨hw, h0, h1⟩, lt, fun j => ?_⟩
    --> j : ℤ  ⊢ look (full w) false false (↑(s + tr_mark t)) j ≤ pat t j
    by_cases e : pat t j = ⊤
    --> e : pat t j = ⊤
    · exact e ▸ le_top
    --> e : ¬pat t j = ⊤
    have k := pt_in e
    --> k : 0 ≤ ↑(tr_mark t) + j ∧ ↑(tr_mark t) + j < ↑(twin t).length
    change pt _ (_ + j) ≤ pt _ _
    --> ⊢ pt (full w) (↑(s + tr_mark t) + j) ≤ pt (twin t) (↑(tr_mark t) + j)
    lift tr_mark t + j to ℕ using k.1 with i hi
    --> i : ℕ;  hi : ↑i = ↑(tr_mark t) + j;  k : 0 ≤ ↑i ∧ ↑i < ↑(twin t).length
    --> ⊢ pt (full w) (↑(s + tr_mark t) + j) ≤ pt (twin t) ↑i
    rw [pt_full (s + i), ← has_iff (rank_nth hw _), ← at_eq lt (by omega)]
    --> ⊢ Has (tr_at t i) (nth w (s + i))
    exact h i (by omega)
  --> ⊢ (IsWord w ∧ 0 < n ∧ n ≤ List.length w) ∧ Fit t (look (full w) false false ↑n) → Match t w n
  · rintro ⟨⟨hw, h0, h1⟩, lt, h⟩
    --> hw : IsWord w;  h0 : 0 < n;  h1 : n ≤ List.length w;  lt : t < tr_count
    --> h : ∀ (j : ℤ), look (full w) false false (↑n) j ≤ pat t j
    replace h (j : ℤ) : pt (full w) (n + (j - tr_mark t)) ≤ pt (twin t) j := by simpa [pat, look] using h (j - tr_mark t)
    have := (T.node lt).mark
    --> this : tr_mark t ≤ 128 ∧ tr_mark t ≤ tr_len t + 1 ∧ tr_len t < tr_mark t + 128
    have := (T.node lt).top.imp_right fun k => And.intro (pt_in (ne_top_of_le (h 0) k.1))
      (pt_in (ne_top_of_le (h (tr_len t + 1)) (by rw [twin, pt_win, if_neg (by omega)]; /-> k : ta t ≠ ⊤ ∧ tb t ≠ ⊤  ⊢ (if ↑(tr_len t) + 1 = ↑(mid (tr_ptr t) (tr_len t)).length + 1 then tb t else pt (mid (tr_ptr t) (tr_len t)) (↑(tr_len t) + 1 - 1)) ≠ ⊤ -/ simpa using k.2)))
    --> this : tr_len t = 0 ∨ (0 ≤ ↑n + (0 - ↑(tr_mark t)) ∧ ↑n + (0 - ↑(tr_mark t)) < ↑(full w).length) ∧ 0 ≤ ↑n + (↑(tr_len t) + 1 - ↑(tr_mark t)) ∧ ↑n + (↑(tr_len t) + 1 - ↑(tr_mark t)) < ↑(full w).length
    rw [length_full] at this
    --> this : tr_len t = 0 ∨ (0 ≤ ↑n + (0 - ↑(tr_mark t)) ∧ ↑n + (0 - ↑(tr_mark t)) < ↑(List.length w + 2)) ∧ … ∧ … < ↑(List.length w + 2)
    refine ⟨lt, hw, h0, h1, n - tr_mark t, by omega, by omega, fun j hj => ?_⟩
    --> j : ℕ;  hj : j ≤ tr_len t + 1  ⊢ Has (tr_at t j) (nth w (n - tr_mark t + j))
    rw [at_eq lt hj, has_iff (rank_nth hw _)]
    --> ⊢ enc (nth w (n - tr_mark t + j)) ≤ pt (twin t) ↑j
    exact (pt_full _).ge.trans (h j)

theorem treeOK : TreeOK where
  has_letter _ h _ := has_letter h
  root _ _ a b c := match_iff.2 ⟨⟨a, b, c⟩, fit_root⟩
  parent _ h k := ⟨(T.child h k).lt, (T.child h k).kid⟩
  child _ h k hk := (T.node h).kid _ ⟨k, hk, rfl⟩
  match_iff u h k w i := by
    --> ⊢ Match u w i ↔ Match (tr_par u) w i ∧ ∃ j ≤ List.length w + 1, j + 128 = i + tr_off (tr_par u) ∧ Has (tr_blk u) (nth w j)
    rw [match_iff, match_iff, and_assoc (b := Fit _ _)]
    --> ⊢ (IsWord w ∧ 0 < i ∧ i ≤ List.length w) ∧ Fit u (look (full w) false false ↑i) ↔ (IsWord w ∧ 0 < i ∧ i ≤ List.length w) ∧ Fit (tr_par u) (look (full w) false false ↑i) ∧ …
    refine and_congr_right fun hw => ?_
    --> hw : IsWord w ∧ 0 < i ∧ i ≤ List.length w
    --> ⊢ Fit u (look (full w) false false ↑i) ↔ Fit (tr_par u) (look (full w) false false ↑i) ∧ ∃ j ≤ List.length w + 1, j + 128 = i + tr_off (tr_par u) ∧ Has (tr_blk u) (nth w j)
    have e := fit_iff (x := look (full w) false false i) h k
    --> e : Fit u (look (full w) false false ↑i) ↔ Fit (tr_par u) (look (full w) false false ↑i) ∧ look (full w) false false (↑i) (off (tr_par u)) ≤ tblk u
    change _ ↔ _ ∧ pt _ (i + off _) ≤ _ at e
    --> e : … ↔ … ∧ pt (full w) (↑i + off (tr_par u)) ≤ tblk u
    simp only [show tr_blk u = tblk u from rfl, has_iff (rank_nth hw.1 _), e, off]
    --> ⊢ … ∧ pt (full w) (↑i + (↑(tr_off (tr_par u)) - 128)) ≤ tblk u ↔ Fit (tr_par u) (look (full w) false false ↑i) ∧ ∃ j ≤ List.length w + 1, j + 128 = i + tr_off (tr_par u) ∧ enc (nth w j) ≤ tblk u
    refine and_congr_right' ⟨fun le => ?_, fun ⟨j, _, _, le⟩ => by rwa [pt_full j]⟩
    --> le : pt (full w) (↑i + (↑(tr_off (tr_par u)) - 128)) ≤ tblk u
    --> ⊢ ∃ j ≤ List.length w + 1, j + 128 = i + tr_off (tr_par u) ∧ enc (nth w j) ≤ tblk u
    have := pt_in (ne_top_of_le le (T.child h k).ne_top)
    --> this : 0 ≤ ↑i + (↑(tr_off (tr_par u)) - 128) ∧ ↑i + (↑(tr_off (tr_par u)) - 128) < ↑(full w).length
    rw [length_full] at this
    --> this : 0 ≤ ↑i + (↑(tr_off (tr_par u)) - 128) ∧ ↑i + (↑(tr_off (tr_par u)) - 128) < ↑(List.length w + 2)
    exact ⟨i + tr_off (tr_par u) - 128, by omega, by omega, (pt_full _).ge.trans le⟩
  path t u w i a b lt := by
    --> ⊢ ∃ k < tr_deg t, tr_first t + k ≤ u ∧ Match (tr_first t + k) w i
    rw [match_iff] at a b
    --> a : (IsWord w ∧ 0 < i ∧ i ≤ List.length w) ∧ Fit t (look (full w) false false ↑i)
    --> b : (IsWord w ∧ 0 < i ∧ i ≤ List.length w) ∧ Fit u (look (full w) false false ↑i)
    obtain ⟨_, le, ⟨k, hk, rfl⟩, h, -⟩ := a.2.path b.2 lt
    --> k : ℕ;  hk : k < tr_deg t;  le : tr_first t + k ≤ u
    --> h : Fit (tr_first t + k) (look (full w) false false ↑i)
    exact ⟨k, hk, le, match_iff.2 ⟨a.1, h⟩⟩
  leaf _ h _ := by have := (T.node h).kind; /-> this : tr_kind x✝¹ ≤ 8 ∧ (tr_deg x✝¹ = 0 ∨ tr_kind x✝¹ % 6 = 0)  ⊢ tr_kind x✝¹ = 0 ∨ tr_kind x✝¹ = 6 -/ omega

end L.Comb
end
end

section -- L.Comb.Model
/-! # The model: what a window sees. -/

set_option autoImplicit false
set_option maxHeartbeats 100000

noncomputable section
namespace L.Comb
open Numerics

def near (t : ℕ) (r : Bool) : Blk := bif r then tb t else ta t
def reach (t : ℕ) (r : Bool) : ℕ := bif r then tr_len t + 1 - tr_mark t else tr_mark t
def img (r s : Bool) (W : List Blk) : List Blk := (bif r then List.reverse else id) (bif s then negL W else W)

def level (t : ℕ) (r d : Bool) : ℕ :=
  if tr_kind t < 5 then if tr_kind t = 3 + r.toNat ∧ d = (!r && isMiss t) then reach t r else 0
  else if tr_kind t = 5 then 256 else if near t r = 0 then 257 else if ta t = 0 ∨ tb t = 0 then 0 else 258

@[irreducible] def lev (W : List Blk) (d : Bool) : ℕ := sSup {n | ∃ t r s i, Ends t (look W r s i) ∧ level t r (d ^^ s) = n}

/-- `K = 0`. -/
def Dead (W : List Blk) : Prop := ∃ t r s i, Fit t (look W r s i) ∧ 6 < tr_kind t ∧ ta t ≠ 0 ∧ tb t ≠ 0

/-- Zero, or the positions of the two edges. -/
abbrev Strip := Option (Bool → ℕ)

def Strip.pos (e : Strip) : Bool → ℕ := e.getD 0
def Strip.flip (e : Strip) : Strip := e.map (· ∘ not)
def new (W : List Blk) : Strip := if 257 ≤ lev W false then none else lev W

open Classical in
def old (a : Blk) (m : List Blk) (b : Blk) : Strip := if Large (win a.par m b.par) then new (win a m b.par) else none

variable [BlockOK] {a b c : Blk} {V W m : List Blk} {w : Word} {t n : ℕ} {r s d : Bool} {i j : ℤ}

theorem exists_lev [T : TreeFacts] (W : List Blk) (d : Bool) :
    IsGreatest {n | ∃ t r s i, Ends t (look W r s i) ∧ level t r (d ^^ s) = n} (lev W d) ∧ lev W d ≤ 258 := by
  rw [lev]
  --> ⊢ IsGreatest … (sSup {n | ∃ t r s i, Ends t (look W r s i) ∧ level t r (d ^^ s) = n}) ∧ sSup {n | ∃ t r s i, Ends t (look W r s i) ∧ level t r (d ^^ s) = n} ≤ 258
  have b : 258 ∈ upperBounds {n | ∃ t r s i, Ends t (look W r s i) ∧ level t r (d ^^ s) = n} := by
    rintro _ ⟨t, r, s, i, h, rfl⟩
    --> t : ℕ;  r s : Bool;  i : ℤ;  h : Ends t (look W r s i)  ⊢ level t r (d ^^ s) ≤ 258
    have := (T.node h.1.1).mark
    --> this : tr_mark t ≤ 128 ∧ tr_mark t ≤ tr_len t + 1 ∧ tr_len t < tr_mark t + 128
    rw [level, reach, Bool.cond_eq_ite]; /-> ⊢ (if tr_kind t < 5 then if tr_kind t = 3 + r.toNat ∧ (d ^^ s) = (!r && isMiss t) then if r = true then tr_len t + 1 - tr_mark t else tr_mark t else 0 else if tr_kind t = 5 then 256 else if near t r = 0 then 257 else if ta t = 0 ∨ tb t = 0 then 0 else 258) ≤ 258 -/ split_ifs <;> omega
  obtain ⟨t, h⟩ := exists_ends (look W d d 0)
  --> t : ℕ;  h : Ends t (look W d d 0)
  have m := Nat.sSup_mem ⟨_, by exact ⟨t, _, _, _, h, rfl⟩⟩ ⟨_, b⟩
  --> m : sSup {n | ∃ t r s i, Ends t (look W r s i) ∧ level t r (d ^^ s) = n} ∈ {n | ∃ t r s i, Ends t (look W r s i) ∧ level t r (d ^^ s) = n}
  exact ⟨⟨m, fun _ => le_csSup ⟨_, b⟩⟩, b m⟩

theorem Fit.shift (h : Fit t (look V r s i)) (le : ∀ k, pt W (j + k) ≤ pt V k) : Fit t (look W r s (j + i)) :=
  h.mono fun _ => ng_le.2 (add_assoc j i _ ▸ le _)

theorem Fit.pre (h : Fit t (look V r s i)) (p : Pre V W) : Fit t (look W r s i) := h.mono fun _ => ng_le.2 (p.pt_le _)

@[simp] theorem dead_reverse : Dead W.reverse ↔ Dead W := by
  have k W : Dead W.reverse → Dead W := fun ⟨t, _, _, _, h⟩ => ⟨t, _, _, _, look_reverse ▸ h⟩
  exact ⟨k W, fun h => k _ (by simpa)⟩

@[simp] theorem dead_negL : Dead (negL W) ↔ Dead W := by
  have k W : Dead (negL W) → Dead W := fun ⟨t, _, _, _, h⟩ => ⟨t, _, _, _, look_negL ▸ h⟩
  exact ⟨k W, fun h => k _ (by simpa)⟩

theorem Dead.pre : Dead V → Pre V W → Dead W := fun ⟨t, _, _, _, h, k⟩ p => ⟨t, _, _, _, h.pre p, k⟩

theorem Dead.suf (h : Dead V) (p : Suf V W) : Dead W := dead_reverse.1 ((dead_reverse.2 h).pre (pre_reverse.2 p))

theorem Legal.stop (h : Legal W) (e : pt W j = 0) : j = 0 ∨ j = W.length - 1 := by
  have := pt_in (e ▸ zero_ne_top)
  --> this : 0 ≤ j ∧ j < ↑W.length
  by_contra k
  --> k : ¬(j = 0 ∨ j = ↑W.length - 1)  ⊢ False
  exact (h (j - 1) j (j + 1) (by omega)).2.1 e

theorem img_win : img r s (win a m b) = win (ng s (bif r then b else a)) (img r s m) (ng s (bif r then a else b)) := by
  cases r <;> cases s <;> simp [img]

@[simp] theorem length_img : (img r s W).length = W.length := by cases r <;> cases s <;> simp [img]

theorem pt_img : pt (img r s W) i = ng s (pt W (bif r then W.length - 1 - i else i)) := by
  cases r <;> cases s <;> simp [img, pt_reverse]

@[simp] theorem pt_last : pt (win a m b) (m.length + 1) = b := by rw [pt_win, if_neg (by omega), if_pos rfl]

variable [T : TreeFacts]

theorem Ends.le_lev (h : Ends t (look W r s i)) (d : Bool) : level t r (d ^^ s) ≤ lev W d :=
  (exists_lev W d).1.2 ⟨_, _, _, _, h, rfl⟩

theorem level_cases (h : t < tr_count) (e : level t r d = n) : n = 0 ∨ n = 258 ∧ 6 < tr_kind t ∧ ta t ≠ 0 ∧ tb t ≠ 0 ∨
    near t r = 0 ∧ (n = 257 ∧ 5 < tr_kind t ∨ n = 256 ∧ tr_kind t = 5 ∧ near t (!r) = 0 ∨
      n ≤ 128 ∧ n = reach t r ∧ tr_kind t = 3 + r.toNat ∧ d = (!r && isMiss t)) := by
  obtain ⟨a, b, c⟩ := (T.node h).closed
  --> a : ta t = 0 ∨ tr_kind t ≠ 3 ∧ tr_kind t ≠ 5;  b : tb t = 0 ∨ tr_kind t ≠ 4 ∧ tr_kind t ≠ 5
  --> c : ta t = 0 ∨ tb t = 0 ∨ tr_kind t ≠ 6
  have k r (h : tr_kind t = 3 + r.toNat ∨ tr_kind t = 5) : near t r = 0 := by
    cases r
    --> e : level t r d = n;  h : tr_kind t = 3 + false.toNat ∨ tr_kind t = 5  ⊢ near t false = 0
    exacts [a.resolve_right fun k => h.elim k.1 k.2, b.resolve_right fun k => h.elim k.1 k.2]
  rw [level] at e
  --> e : (if tr_kind t < 5 then if tr_kind t = 3 + r.toNat ∧ d = (!r && isMiss t) then reach t r else 0 else if tr_kind t = 5 then 256 else if near t r = 0 then 257 else if ta t = 0 ∨ tb t = 0 then 0 else 258) = n
  split_ifs at e with h1 h2 h2 h3 h4 <;> subst e
  --> h1 : tr_kind t < 5;  h2 : tr_kind t = 3 + r.toNat ∧ d = (!r && isMiss t)
  --> ⊢ reach t r = 0 ∨ reach t r = 258 ∧ 6 < tr_kind t ∧ ta t ≠ 0 ∧ tb t ≠ 0 ∨ near t r = 0 ∧ (reach t r = 257 ∧ 5 < tr_kind t ∨ reach t r = 256 ∧ tr_kind t = 5 ∧ (near t !r) = 0 ∨ reach t r ≤ 128 ∧ reach t r = reach t r ∧ …)
  · refine .inr (.inr ⟨k r (.inl h2.1), .inr (.inr ⟨?_, rfl, h2⟩)⟩)
    --> ⊢ reach t r ≤ 128
    have := (T.node h).mark
    --> this : tr_mark t ≤ 128 ∧ tr_mark t ≤ tr_len t + 1 ∧ tr_len t < tr_mark t + 128
    cases r <;> simp only [reach, cond] <;> omega
  --> h1 : tr_kind t < 5;  h2 : ¬(tr_kind t = 3 + r.toNat ∧ d = (!r && isMiss t))
  --> ⊢ 0 = 0 ∨ 0 = 258 ∧ 6 < tr_kind t ∧ ta t ≠ 0 ∧ tb t ≠ 0 ∨ near t r = 0 ∧ (0 = 257 ∧ 5 < tr_kind t ∨ 0 = 256 ∧ tr_kind t = 5 ∧ (near t !r) = 0 ∨ 0 ≤ 128 ∧ 0 = reach t r ∧ …)
  · exact .inl rfl
  --> h1 : ¬tr_kind t < 5;  h2 : tr_kind t = 5
  --> ⊢ 256 = 0 ∨ 256 = 258 ∧ 6 < tr_kind t ∧ ta t ≠ 0 ∧ tb t ≠ 0 ∨ near t r = 0 ∧ (256 = 257 ∧ 5 < tr_kind t ∨ 256 = 256 ∧ tr_kind t = 5 ∧ (near t !r) = 0 ∨ 256 ≤ 128 ∧ 256 = reach t r ∧ …)
  · exact .inr (.inr ⟨k r (.inr h2), .inr (.inl ⟨rfl, h2, k _ (.inr h2)⟩)⟩)
  --> h1 : ¬tr_kind t < 5;  h2 : ¬tr_kind t = 5;  h3 : near t r = 0
  --> ⊢ 257 = 0 ∨ 257 = 258 ∧ 6 < tr_kind t ∧ ta t ≠ 0 ∧ tb t ≠ 0 ∨ near t r = 0 ∧ (257 = 257 ∧ 5 < tr_kind t ∨ 257 = 256 ∧ tr_kind t = 5 ∧ (near t !r) = 0 ∨ 257 ≤ 128 ∧ 257 = reach t r ∧ …)
  · exact .inr (.inr ⟨h3, .inl ⟨rfl, by omega⟩⟩)
  --> h1 : ¬tr_kind t < 5;  h2 : ¬tr_kind t = 5;  h3 : ¬near t r = 0;  h4 : ta t = 0 ∨ tb t = 0
  --> ⊢ 0 = 0 ∨ 0 = 258 ∧ 6 < tr_kind t ∧ ta t ≠ 0 ∧ tb t ≠ 0 ∨ near t r = 0 ∧ (0 = 257 ∧ 5 < tr_kind t ∨ 0 = 256 ∧ tr_kind t = 5 ∧ (near t !r) = 0 ∨ 0 ≤ 128 ∧ 0 = reach t r ∧ …)
  · exact .inl rfl
  --> h1 : ¬tr_kind t < 5;  h2 : ¬tr_kind t = 5;  h3 : ¬near t r = 0;  h4 : ¬(ta t = 0 ∨ tb t = 0)
  --> ⊢ 258 = 0 ∨ 258 = 258 ∧ 6 < tr_kind t ∧ ta t ≠ 0 ∧ tb t ≠ 0 ∨ near t r = 0 ∧ (258 = 257 ∧ 5 < tr_kind t ∨ 258 = 256 ∧ tr_kind t = 5 ∧ (near t !r) = 0 ∨ 258 ≤ 128 ∧ 258 = reach t r ∧ …)
  · exact .inr (.inl ⟨rfl, by have := (or_assoc.2 c).resolve_left h4; omega, not_or.1 h4⟩)

theorem lev_le_lev (h : 256 ≤ lev W d) (d' : Bool) : lev W d ≤ lev W d' := by
  obtain ⟨t, r, s, i, k, e⟩ := (exists_lev W d).1.1
  --> t : ℕ;  r s : Bool;  i : ℤ;  k : Ends t (look W r s i);  e : level t r (d ^^ s) = lev W d
  have : ¬tr_kind t < 5 := by obtain _ | ⟨_, _, -⟩ | ⟨-, _ | ⟨_, _, -⟩ | ⟨_, -⟩⟩ := level_cases k.1.1 e <;> omega
  simpa only [← e, level, if_neg this] using k.le_lev d'

theorem Fit.ends_of_kill (h : Fit t (look W r s i)) (k : 6 < tr_kind t) : Ends t (look W r s i) :=
  h.ends (by have := (T.node h.1).kind.1; /-> this : tr_kind t ≤ 8  ⊢ tr_kind t % 6 ≠ 0 -/ omega)

theorem dead_iff (d : Bool) : Dead W ↔ lev W d = 258 := by
  refine ⟨fun ⟨t, r, s, i, h, k, a, b⟩ => (exists_lev W d).2.antisymm (.trans ?_ ((h.ends_of_kill k).le_lev d)), fun h => ?_⟩
  --> x✝ : Dead W;  t : ℕ;  r s : Bool;  i : ℤ;  h : Fit t (look W r s i);  k : 6 < tr_kind t;  a : ta t ≠ 0
  --> b : tb t ≠ 0  ⊢ 258 ≤ level t r (d ^^ s)
  · rw [level, if_neg (by omega), if_neg (by omega), if_neg (by cases r <;> assumption), if_neg (not_or.2 ⟨a, b⟩)]
  --> h : lev W d = 258  ⊢ Dead W
  obtain ⟨t, r, s, i, k, e⟩ := (exists_lev W d).1.1
  --> t : ℕ;  r s : Bool;  i : ℤ;  k : Ends t (look W r s i);  e : level t r (d ^^ s) = lev W d
  obtain _ | ⟨-, a⟩ | ⟨-, _ | ⟨_, -⟩ | ⟨_, -⟩⟩ := level_cases k.1.1 e <;> first | exact ⟨t, r, s, i, k.1, a⟩ | omega

theorem new_eq_none (d : Bool) : new W = none ↔ 257 ≤ lev W d := by
  simp only [new, ite_eq_left_iff, reduceCtorEq, imp_false, not_not]
  --> ⊢ 257 ≤ lev W false ↔ 257 ≤ lev W d
  constructor <;> exact fun h => h.trans (lev_le_lev (by omega) _)

theorem Dead.new (h : Dead W) : new W = none := (new_eq_none false).2 (by rw [(dead_iff _).1 h]; /-> ⊢ 257 ≤ 258 -/ omega)

theorem new_cases (W : List Blk) : new W = none ∨ new W = lev W ∧ ∀ d, lev W d ≤ 256 := by
  refine or_iff_not_imp_left.2 fun h => ⟨if_neg ((new_eq_none _).not.1 h), fun d => ?_⟩
  --> h : ¬new W = none;  d : Bool
  rw [new_eq_none d] at h; /-> h : ¬257 ≤ lev W d -/ omega

theorem new_negL : new (negL W) = (new W).flip := by
  have e : lev (negL W) = lev W ∘ not := by
    funext d
    --> d : Bool  ⊢ lev (negL W) d = (lev W ∘ not) d
    simp only [lev, look_negL, Function.comp]
    --> ⊢ sSup {n | ∃ t r s i, Ends t (look W r (!s) i) ∧ level t r (d ^^ s) = n} = sSup {n | ∃ t r s i, Ends t (look W r s i) ∧ level t r (!d ^^ s) = n}
    congr! 5; refine exists_congr fun r => ?_
    --> x✝¹ x✝ : ℕ;  r : Bool
    --> ⊢ (∃ s i, Ends x✝ (look W r (!s) i) ∧ level x✝ r (d ^^ s) = x✝¹) ↔ ∃ s i, Ends x✝ (look W r s i) ∧ level x✝ r (!d ^^ s) = x✝¹
    rw [Bool.involutive_not.surjective.exists]; /-> ⊢ (∃ x i, Ends x✝ (look W r (!!x) i) ∧ level x✝ r (d ^^ !x) = x✝¹) ↔ … -/ simp
  obtain h | ⟨h, k⟩ := new_cases W <;> rw [h, new, e]
  --> h : new W = none
  --> ⊢ (if 257 ≤ (lev W ∘ not) false then none else some (lev W ∘ not)) = Strip.flip none
  exacts [if_pos ((new_eq_none _).1 h), if_neg (k _).not_gt]

@[simp] theorem new_concat_top : new (W ++ [⊤]) = new W := by
  have e i : pt (W ++ [⊤]) i = pt W i := by simpa [pt_append, pt, eq_comm] using fun h => pt_out (W := W) (i := i) (.inr h)
  unfold new lev look; simp only [e]

theorem dead_cons (h : a = ⊤ ∨ a = 0) : Dead (a :: W) ↔ Dead W := by
  refine ⟨fun ⟨t, r, s, i, f, k⟩ => ⟨t, r, s, i - 1, ⟨f.1, fun j => ?_⟩, k⟩, (·.suf (suf_append (V := [a])))⟩
  --> x✝ : Dead (a :: W);  t : ℕ;  r s : Bool;  i : ℤ;  f : Fit t (look (a :: W) r s i)
  --> k : 6 < tr_kind t ∧ ta t ≠ 0 ∧ tb t ≠ 0;  j : ℤ  ⊢ look W r s (i - 1) j ≤ pat t j
  have le := f.2 j
  --> le : look (a :: W) r s i j ≤ pat t j
  rw [look, pt] at le
  --> le : ng s (if i + ng r j = 0 then a else pt W (i + ng r j - 1)) ≤ pat t j
  split_ifs at le
  swap; /-> h✝ : ¬i + ng r j = 0;  le : ng s (pt W (i + ng r j - 1)) ≤ pat t j -/ rwa [look, sub_add_eq_add_sub]
  --> h✝ : i + ng r j = 0;  le : ng s a ≤ pat t j
  refine le_top.trans_eq (.symm <| by_contra fun e => ?_)
  --> e : ¬pat t j = ⊤  ⊢ False
  have := (eq_zero_iff le e).1 (ng_eq_zero.2 (h.resolve_left (ng_eq_top.not.1 (ne_top_of_le le e))))
  --> this : pat t j = 0
  exact (stop_twin f.1 this).elim (k.2.1 ·.2) (k.2.2 ·.2)

theorem fit_look : Fit t (look W r s i) ↔ t < tr_count ∧ ∀ k, pt W (i - reach t r + k) ≤ pt (img r s (twin t)) k := by
  refine and_congr_right fun h => ?_
  --> h : t < tr_count
  --> ⊢ (∀ (j : ℤ), look W r s i j ≤ pat t j) ↔ ∀ (k : ℤ), pt W (i - ↑(reach t r) + k) ≤ pt (img r s (twin t)) k
  have m := (T.node h).mark.2.1
  --> m : tr_mark t ≤ tr_len t + 1
  have e : Function.Surjective fun k : ℤ => ng r (k - reach t r) := fun j => ⟨ng r j + reach t r, by simp⟩
  rw [e.forall]
  --> ⊢ (∀ (x : ℤ), look W r s i (ng r (x - ↑(reach t r))) ≤ pat t (ng r (x - ↑(reach t r)))) ↔ …
  refine forall_congr' fun k => ?_
  --> k : ℤ  ⊢ look W r s i (ng r (k - ↑(reach t r))) ≤ pat t (ng r (k - ↑(reach t r))) ↔ …
  rw [← ng_le (s := s), pt_img, look, pat]
  --> ⊢ ng s (ng s (pt W (i + ng r (ng r (k - ↑(reach t r)))))) ≤ ng s (pt (twin t) (↑(tr_mark t) + ng r (k - ↑(reach t r)))) ↔ pt W (i - ↑(reach t r) + k) ≤ ng s (pt (twin t) (bif r then ↑(twin t).length - 1 - k else k))
  simp only [ng_ng, Bool.xor_self, ng_false]
  --> ⊢ pt W (i + (k - ↑(reach t r))) ≤ … ↔ …
  congr! 2
  --> ⊢ i + (k - ↑(reach t r)) = i - ↑(reach t r) + k
  · ring
  --> ⊢ pt (twin t) … = pt (twin t) …
  · congr 1; cases r <;> simp [reach, twin, m]; /-> e : Function.Surjective fun k => ng true (k - ↑(reach t true))  ⊢ ↑(tr_mark t) + (↑(tr_len t) + 1 - ↑(tr_mark t) - k) = ↑(tr_len t) + 2 - 1 - k -/ ring

theorem Fit.closed (h : Fit t (look W r s i)) (hW : Legal W) (e : near t r = 0) : i = reach t r ∧ pt W 0 = 0 := by
  have k : pt W (i - reach t r) = 0 := by
    have := (fit_look.1 h).2 0
    --> this : pt W (i - ↑(reach t r) + 0) ≤ pt (img r s (twin t)) 0
    rwa [twin, img_win, ← near, ng_eq_zero.2 e, add_zero, pt_win, if_pos rfl, le_zero] at this
  have m := h.mark (by rintro rfl; /-> h : Fit 0 (look W r s i);  e : near 0 r = 0;  k : pt W (i - ↑(reach 0 r)) = 0  ⊢ False -/ cases r <;> simp [near, T.root] at e)
  --> m : pt W i ≠ ⊤ ∧ pt W i ≠ 0
  have := pt_in m.1
  --> this : 0 ≤ i ∧ i < ↑W.length
  have : i - reach t r ≠ i := fun e => m.2 (e ▸ k)
  obtain rfl : i = reach t r := by have := hW.stop k; /-> this : i - ↑(reach t r) = 0 ∨ i - ↑(reach t r) = ↑W.length - 1 -/ omega
  --> ⊢ ↑(reach t r) = ↑(reach t r) ∧ pt W 0 = 0
  exact ⟨rfl, by simpa using k⟩

theorem new_open (hW : Legal (win a m b)) (ha : a ≠ 0) (h : ¬Dead (win a m b)) : new (win a m b) = some 0 := by
  suffices lev (win a m b) = 0 by simp [new, this]
  funext d
  --> d : Bool  ⊢ lev (win a m b) d = 0 d
  obtain ⟨t, r, s, i, k, e⟩ := (exists_lev (win a m b) d).1.1
  --> t : ℕ;  r s : Bool;  i : ℤ;  k : Ends t (look (win a m b) r s i)
  --> e : level t r (d ^^ s) = lev (win a m b) d
  obtain e | e | e := level_cases k.1.1 e
  --> e : lev (win a m b) d = 0
  exacts [e, (h ((dead_iff d).2 e.1)).elim, (ha (k.1.closed hW e.1).2).elim]

/-- A node that needs both ends of a window has that window. -/
theorem Fit.eq_img (h : Fit t (look (win a m b) r s i)) (ha : ¬Fit t (look (win a.par m b) r s i))
    (hb : ¬Fit t (look (win a m b.par) r s i)) (hm : m ≠ []) : win a m b = img r s (twin t) := by
  have N := T.node h.1
  --> N : NodeFacts t
  simp only [fit_look, h.1, true_and, not_forall] at h ha hb
  --> h : ∀ (k : ℤ), pt (win a m b) (i - ↑(reach t r) + k) ≤ pt (img r s (twin t)) k
  --> ha : ∃ x, ¬pt (win a.par m b) (i - ↑(reach t r) + x) ≤ pt (img r s (twin t)) x
  --> hb : ∃ x, ¬pt (win a m b.par) (i - ↑(reach t r) + x) ≤ pt (img r s (twin t)) x
  obtain ⟨j, ha⟩ := ha
  --> j : ℤ;  ha : ¬pt (win a.par m b) (i - ↑(reach t r) + j) ≤ pt (img r s (twin t)) j
  obtain ⟨k, hb⟩ := hb
  --> k : ℤ;  hb : ¬pt (win a m b.par) (i - ↑(reach t r) + k) ≤ pt (img r s (twin t)) k
  have len : (twin t).length = tr_len t + 2 := by simp [twin]
  have inner (k : ℤ) (hk : 0 < k ∧ k ≤ tr_len t) : (pt (twin t) k).Atom := by
    rw [twin, pt_win, length_mid, if_neg (by omega), if_neg (by omega)]
    --> ⊢ (pt (mid (tr_ptr t) (tr_len t)) (k - 1)).Atom
    lift k - 1 to ℕ using by omega with n hn
    --> n : ℕ;  hn : ↑n = k - 1  ⊢ (pt (mid (tr_ptr t) (tr_len t)) ↑n).Atom
    exact pt_mid (by omega : n < tr_len t) ▸ atom_of_lt (N.letters n (by omega)).2.2
  have atom (k : ℤ) (hk : 0 < k ∧ k ≤ tr_len t) c (le : c ≤ pt (img r s (twin t)) k) : c = pt (img r s (twin t)) k := by
    rw [pt_img, ← ng_le (s := s), ng_ng, Bool.xor_self] at le
    --> le : ng s c ≤ ng false (pt (twin t) (bif r then ↑(twin t).length - 1 - k else k))
    rw [pt_img, ← (inner _ (by cases r <;> simp only [cond] <;> omega)).eq le]; /-> ⊢ c = ng s (ng s c) -/ simp
  have top (k : ℤ) (hk : tr_len t ≠ 0 ∧ (k = 0 ∨ k = tr_len t + 1)) : pt (img r s (twin t)) k ≠ ⊤ := by
    have := N.top.resolve_left hk.1
    --> this : ta t ≠ ⊤ ∧ tb t ≠ ⊤
    rw [twin, img_win, pt_win, length_img, length_mid]
    --> ⊢ (if k = 0 then ng s (bif r then tb t else ta t) else if k = ↑(tr_len t) + 1 then ng s (bif r then ta t else tb t) else pt (img r s (mid (tr_ptr t) (tr_len t))) (k - 1)) ≠ ⊤
    split_ifs <;> first | omega | cases r <;> simp [this]
  rw [← length_img (r := r) (s := s)] at len
  --> len : (img r s (twin t)).length = tr_len t + 2
  generalize img r s (twin t) = V, i - reach t r = o at *
  --> V : List Blk;  o : ℤ;  h : ∀ (k : ℤ), pt (win a m b) (o + k) ≤ pt V k
  --> ha : ¬pt (win a.par m b) (o + j) ≤ pt V j;  hb : ¬pt (win a m b.par) (o + k) ≤ pt V k
  --> len : V.length = tr_len t + 2;  atom : ∀ (k : ℤ), 0 < k ∧ k ≤ ↑(tr_len t) → ∀ c ≤ pt V k, c = pt V k
  --> top : ∀ (k : ℤ), tr_len t ≠ 0 ∧ (k = 0 ∨ k = ↑(tr_len t) + 1) → pt V k ≠ ⊤  ⊢ win a m b = V
  have key {c v : Blk} (h : c ≤ v) (k : ¬c.par ≤ v) : c = v := by_contra fun e => k (par_le h e)
  have j1 := pt_in fun e : pt V j = ⊤ => ha (e ▸ le_top)
  --> j1 : 0 ≤ j ∧ j < ↑V.length
  have k1 := pt_in fun e : pt V k = ⊤ => hb (e ▸ le_top)
  --> k1 : 0 ≤ k ∧ k < ↑V.length
  have j2 : o + j = 0 ∧ a = pt V j := by
    have := h j
    --> this : pt (win a m b) (o + j) ≤ pt V j
    rw [pt_win] at this ha
    --> ha : ¬(if o + j = 0 then a.par else if o + j = ↑m.length + 1 then b else pt m (o + j - 1)) ≤ pt V j
    --> this : (if o + j = 0 then a else if o + j = ↑m.length + 1 then b else pt m (o + j - 1)) ≤ pt V j
    by_cases e : o + j = 0
    --> e : o + j = 0
    · rw [if_pos e] at this ha; /-> ha : ¬a.par ≤ pt V j;  this : a ≤ pt V j -/ exact ⟨e, key this ha⟩
    --> e : ¬o + j = 0
    · rw [if_neg e] at this ha; /-> ha : ¬(if o + j = ↑m.length + 1 then b else pt m (o + j - 1)) ≤ pt V j;  this : (if o + j = ↑m.length + 1 then b else pt m (o + j - 1)) ≤ pt V j -/ exact (ha this).elim
  have k2 : o + k = m.length + 1 ∧ b = pt V k := by
    have := h k
    --> this : pt (win a m b) (o + k) ≤ pt V k
    rw [pt_win] at this hb
    --> hb : ¬(if o + k = 0 then a else if o + k = ↑m.length + 1 then b.par else pt m (o + k - 1)) ≤ pt V k
    --> this : (if o + k = 0 then a else if o + k = ↑m.length + 1 then b else pt m (o + k - 1)) ≤ pt V k
    split_ifs at this hb <;> first | exact (hb this).elim | exact ⟨‹_›, key this hb⟩
  obtain ⟨j2, j3⟩ := j2
  --> j2 : o + j = 0;  j3 : a = pt V j
  obtain ⟨k2, k3⟩ := k2
  --> k2 : o + k = ↑m.length + 1;  k3 : b = pt V k
  have m0 := List.length_pos_iff.2 hm
  --> m0 : 0 < m.length
  have o1 := pt_in (ne_top_of_le (h 0) (top _ (by omega)))
  --> o1 : 0 ≤ o + 0 ∧ o + 0 < ↑(win a m b).length
  have o2 := pt_in (ne_top_of_le (h (tr_len t + 1)) (top _ (by omega)))
  --> o2 : 0 ≤ o + (↑(tr_len t) + 1) ∧ o + (↑(tr_len t) + 1) < ↑(win a m b).length
  have := length_win (a := a) (m := m) (b := b)
  --> this : (win a m b).length = m.length + 2
  obtain ⟨rfl, rfl, rfl⟩ : o = 0 ∧ j = 0 ∧ k = m.length + 1 := by omega
  refine List.ext_getElem (by omega) fun n _ _ => ?_
  --> n : ℕ;  x✝¹ : n < (win a m b).length;  x✝ : n < V.length  ⊢ (win a m b)[n] = V[n]
  rw [← pt_nat, ← pt_nat]
  --> ⊢ pt (win a m b) ↑n = pt V ↑n
  obtain e | e | e : (n : ℤ) = 0 ∨ (n : ℤ) = m.length + 1 ∨ 0 < (n : ℤ) ∧ (n : ℤ) ≤ tr_len t := by omega
  exacts [e ▸ j3, e ▸ pt_last.trans k3, atom n e _ (by simpa using h n)]

def Changes (t : ℕ) : Prop := t < tr_count ∧ t ≠ 0 ∧ level t ≠ level (tr_par t)

theorem exists_changes (hW : Legal (win a m b)) (hm : m ≠ []) (live : ¬Dead (win a.par m b))
    (ne : new (win a m b) ≠ new (win a m b.par)) : ∃ t r s, Changes t ∧ win a m b = img r s (twin t) := by
  by_contra! H
  --> H : ∀ (t : ℕ) (r s : Bool), Changes t → win a m b ≠ img r s (twin t)  ⊢ False
  have key {t u r s i} d (h : Ends t (look (win a m b) r s i)) (k : Ends u (look (win a m b.par) r s i)) :
      level t r d = level u r d := by
    refine h.change k (fun _ => ng_le.2 ((pre_of_le le_par).pt_le _)) (level · r d) fun v f nf => by_contra fun e => ?_
    --> v : ℕ;  f : Fit v (look (win a m b) r s i);  nf : ¬Fit v (look (win a m b.par) r s i)
    --> e : ¬level v r d = level (tr_par v) r d  ⊢ False
    have v0 : v ≠ 0 := fun e => nf (e ▸ fit_root)
    refine H v r s ⟨f.1, v0, fun k => e (k ▸ rfl)⟩ (f.eq_img (fun g => e ?_) nf hm)
    --> g : Fit v (look (win a.par m b) r s i)  ⊢ level v r d = level (tr_par v) r d
    have zero {v} (g : Fit v (look (win a.par m b) r s i)) : level v r d = 0 := by
      obtain e | e | e := level_cases g.1 (rfl : level v r d = _)
      --> e : level v r d = 0
      exacts [e, (live ⟨_, _, _, _, g, e.2⟩).elim, (par_ne_zero (g.closed (hW.suf (suf_of_le le_par)) e.1).2).elim]
    exact (zero g).trans (zero ((fit_iff g.1 v0).1 g).1).symm
  suffices lev (win a m b) = lev (win a m b.par) from ne (by rw [new, this, new])
  unfold lev
  --> ⊢ (fun d => sSup {n | ∃ t r s i, Ends t (look (win a m b) r s i) ∧ level t r (d ^^ s) = n}) = fun d => sSup {n | ∃ t r s i, Ends t (look (win a m b.par) r s i) ∧ level t r (d ^^ s) = n}
  refine funext fun d => congrArg sSup (Set.ext fun n => ⟨?_, ?_⟩) <;> rintro ⟨t, r, s, i, h, rfl⟩
  --> d : Bool;  t : ℕ;  r s : Bool;  i : ℤ;  h : Ends t (look (win a m b) r s i)
  --> ⊢ level t r (d ^^ s) ∈ {n | ∃ t r s i, Ends t (look (win a m b.par) r s i) ∧ level t r (d ^^ s) = n}
  · exact (exists_ends _).imp fun _ k => ⟨r, s, i, k, (key _ h k).symm⟩
  --> d : Bool;  t : ℕ;  r s : Bool;  i : ℤ;  h : Ends t (look (win a m b.par) r s i)
  --> ⊢ level t r (d ^^ s) ∈ {n | ∃ t r s i, Ends t (look (win a m b) r s i) ∧ level t r (d ^^ s) = n}
  · exact (exists_ends _).imp fun _ k => ⟨r, s, i, k, key _ k h⟩

end L.Comb
end
end

section -- L.Comb.Truth
/-! # The model is right on regular words. -/

set_option autoImplicit false
set_option maxHeartbeats 100000

noncomputable section
namespace L.Comb
open Numerics
open scoped Classical

def cutAt (w : Word) (c : ℕ × Bool) : Cut := siteCut (nth w c.1) c.1 c.2

def twoStrips (w : Word) : Strip → Strip → ℝ
  | some e, some e' => quadVal w (cutAt w (e false, false)) (cutAt w (e true, true))
    (cutAt w.reverse (e' false, false)) (cutAt w.reverse (e' true, true))
  | _, _ => 0

def Killed (W : List Blk) : Prop := new W = none ∨ new W.reverse = none

def Regular (m : List Blk) : Prop := Killed (win 0 m 0) ∧ (old 0 m 0 = none ∨ old 0 m.reverse 0 = none) ∨
  new (win 0 m 0) = old 0 m 0 ∧ new (win 0 m.reverse 0) = old 0 m.reverse 0

variable [BlockOK] {a b : Blk} {W m : List Blk} {w : Word} {t u n k : ℕ} {r s r' s' d : Bool} {i j : ℤ} {e e' : Strip}

def model (w : Word) : ℝ := twoStrips w (old 0 (w.map enc) 0) (old 0 (w.map enc).reverse 0)

def defect (w : Word) : ℝ := (if Killed (full w) then 0 else trueVal w) - model w

@[simp] theorem flip_eq_none : e.flip = none ↔ e = none := Option.map_eq_none_iff
@[simp] theorem pos_flip : e.flip.pos d = e.pos (!d) := by cases e <;> rfl

theorem quad_eq_zero (h : e = none ∨ e' = none) : twoStrips w e e' = 0 := by
  rcases h with rfl | rfl
  --> ⊢ twoStrips w none e' = 0
  exacts [rfl, by cases e <;> rfl]

theorem look_img : look (img r s W) r' s' i = look W (r ^^ r') (s ^^ s') (bif r then W.length - 1 - i else i) := by
  cases r <;> cases s <;> simp [img, look_reverse, look_negL]

theorem full_imgW : full (imgW (r, s) w) = img r s (full w) := by
  cases r <;> cases s <;> simp [img, imgW, full_reverse, full_negW]

theorem isWord_imgW (h : IsWord w) : IsWord (imgW (r, s) w) := by
  cases r <;> cases s
  --> ⊢ IsWord (imgW (false, false) w)
  exacts [h, h.neg, h.reverse, h.neg.reverse]

theorem Below.mono {x y x' y' : ℤ → Blk} (h : Below x y i) (a : x' ≤ x) (b : y' ≤ y) : Below x' y' i :=
  h.imp fun j ⟨h0, h1, h⟩ => ⟨h0, (a j).2.trans_lt (h1.trans_le (b j).1), fun i h0 h1 =>
    have ⟨e, k⟩ := h i h0 h1
    k.eq (a i) ▸ ⟨(k.eq (e ▸ b i)).symm, k⟩⟩

theorem Below.asymm {x y : ℤ → Blk} : Below x y i → ¬Below y x i := by
  rintro ⟨j, j0, j1, hj⟩ ⟨k, k0, k1, hk⟩
  --> j : ℤ;  j0 : i ≤ j;  j1 : bk_hi ↑(x j) < bk_lo ↑(y j)
  --> hj : ∀ (i_1 : ℤ), i ≤ i_1 → i_1 < j → x i_1 = y i_1 ∧ (x i_1).Atom;  k : ℤ;  k0 : i ≤ k
  --> k1 : bk_hi ↑(y k) < bk_lo ↑(x k);  hk : ∀ (i_1 : ℤ), i ≤ i_1 → i_1 < k → y i_1 = x i_1 ∧ (y i_1).Atom
  --> ⊢ False
  rcases lt_trichotomy j k with h | rfl | h
  --> h : j < k
  · exact j1.not_ge ((hk j j0 h).1 ▸ (Blk.ok _).lo_le)
  --> k0 : i ≤ j;  k1 : bk_hi ↑(y j) < bk_lo ↑(x j)
  --> hk : ∀ (i_1 : ℤ), i ≤ i_1 → i_1 < j → y i_1 = x i_1 ∧ (y i_1).Atom
  · have := (x j).ok.lo_le; have := (y j).ok.lo_le; /-> this✝ : bk_lo ↑(x j) ≤ bk_hi ↑(x j);  this : bk_lo ↑(y j) ≤ bk_hi ↑(y j) -/ omega
  --> h : k < j
  · exact k1.not_ge ((hj k k0 h).1 ▸ (Blk.ok _).lo_le)

variable [T : TreeFacts]

theorem Fit.trans (h : Fit t (look W r s i)) (k : Fit u (look (twin t) r' s' j)) : ∃ r s i, Fit u (look W r s i) := by
  refine ⟨r ^^ r', s ^^ s', _, Fit.shift (i := bif r then (twin t).length - 1 - j else j) ?_ (fit_look.1 h).2⟩
  --> ⊢ Fit u (look (img r s (twin t)) (r ^^ r') (s ^^ s') (bif r then ↑(twin t).length - 1 - j else j))
  cases r <;> simpa [look_img]

theorem Fit.isMiss (h : Fit t (look (full w) r s n)) (hw : IsWord w) (ne : t ≠ 0) : isMiss t = (nth w n).isFlight := by
  have := h.inner ne
  --> this : 0 < ↑n ∧ ↑n ≤ ↑(List.length w)
  have e := sort_eq (h.2 0) (T.child h.1 ne).mark
  --> e : (look (full w) r s (↑n) 0).sort = (pat t 0).sort
  rw [look_zero, pt_full n, show ∀ b : Blk, (ng s b).sort = b.sort by cases s <;> simp, sort_enc (rank_nth hw _), Blk.sort] at e
  --> e : sortOf (nth w n) = bk_sort (bk_lo ↑(pat t 0))
  have := sort_cases (bk_lo (pat t 0))
  --> this : bk_lo ↑(pat t 0) < 8 ∧ bk_sort (bk_lo ↑(pat t 0)) = 0 ∨ bk_lo ↑(pat t 0) = 8 ∧ bk_sort (bk_lo ↑(pat t 0)) = 1 ∨ 8 < bk_lo ↑(pat t 0) ∧ bk_lo ↑(pat t 0) < 2147483648 ∧ bk_sort (bk_lo ↑(pat t 0)) = 2 ∨ 2147483648 ≤ bk_lo ↑(pat t 0) ∧ bk_sort (bk_lo ↑(pat t 0)) = 3
  generalize nth w n = l at e
  --> l : Letter;  e : sortOf l = bk_sort (bk_lo ↑(pat t 0))  ⊢ Comb.isMiss t = l.isFlight
  cases l <;> rw [sortOf] at e <;> first | exact decide_eq_true (by omega) | exact decide_eq_false (by omega)

theorem Ends.claims₀ (h : Ends t (look (full w) false false n)) (G : WitOK) (hw : IsWord w) (hn : 0 < n ∧ n ≤ w.length) :
    Match t w n ∧ (tr_kind t = 1 ∨ t = 0 → Sure w n (nth w n).isFlight) := by
  have m := match_iff.2 ⟨⟨hw, hn⟩, h.1⟩
  --> m : Match t w n
  refine ⟨m, or_imp.2 ⟨G.sure _ _ _ m, ?_⟩⟩
  --> ⊢ t = 0 → Sure w n (nth w n).isFlight
  rintro rfl
  --> h : Ends 0 (look (full w) false false ↑n);  m : Match 0 w n
  have k j (hj : j < 2) : ¬Has (tblk (1 + j)) (nth w n) := by
    rw [has_iff (rank_nth hw _), ← pt_full (i := n) n]
    --> ⊢ ¬pt (full w) ↑n ≤ tblk (1 + j)
    simpa [off, T.root] using h.2 (1 + j) ⟨j, by simp [T.root, hj]⟩
  have k1 := k 0 two_pos
  --> k1 : ¬Has (↑(tblk (1 + 0))) (nth w n)
  have k2 := k 1 one_lt_two
  --> k2 : ¬Has (↑(tblk (1 + 1))) (nth w n)
  simp only [Has, Nat.reduceAdd, T.root] at k1 k2
  --> k1 : ¬(9 ≤ rank (nth w n) ∧ rank (nth w n) ≤ 2147483639)
  --> k2 : ¬(1 ≤ rank (nth w n) ∧ rank (nth w n) ≤ 2)
  have k3 := rank_nth hw n
  --> k3 : rank (nth w n) ≠ 0
  obtain ⟨n, rfl⟩ := Nat.exists_eq_add_one.2 hn.1
  --> hn : 0 < n + 1 ∧ n + 1 ≤ List.length w;  h : Ends 0 (look (full w) false false ↑(n + 1))
  --> m : Match 0 w (n + 1);  k : ∀ j < 2, ¬Has (↑(tblk (1 + j))) (nth w (n + 1))
  --> k1 : ¬(9 ≤ rank (nth w (n + 1)) ∧ rank (nth w (n + 1)) ≤ 2147483639)
  --> k2 : ¬(1 ≤ rank (nth w (n + 1)) ∧ rank (nth w (n + 1)) ≤ 2);  k3 : rank (nth w (n + 1)) ≠ 0
  --> ⊢ Sure w (n + 1) (nth w (n + 1)).isFlight
  rcases e : nth w (n + 1) with _ | τ | _ | k <;> rw [e, rank] at k1 k2 k3
  --> k1 : ¬(9 ≤ 8 ∧ 8 ≤ 2147483639);  k2 : ¬(1 ≤ 8 ∧ 8 ≤ 2);  k3 : 8 ≠ 0;  e : nth w (n + 1) = Letter.stop
  --> ⊢ Sure w (n + 1) Letter.stop.isFlight
  · exact ((legal_full_iff.1 (legal_full hw) n hn.2).2.1 (enc_eq_zero.2 e)).elim
  --> τ : ℤ;  k3 : (if τ ≤ 3 then (4 + τ).toNat else 0) ≠ 0
  --> k2 : ¬((1 ≤ if τ ≤ 3 then (4 + τ).toNat else 0) ∧ (if τ ≤ 3 then (4 + τ).toNat else 0) ≤ 2)
  --> k1 : ¬((9 ≤ if τ ≤ 3 then (4 + τ).toNat else 0) ∧ (if τ ≤ 3 then (4 + τ).toNat else 0) ≤ 2147483639)
  --> e : nth w (n + 1) = Letter.turn τ  ⊢ Sure w (n + 1) (Letter.turn τ).isFlight
  · exact hw.sure_free e (.inl (by split_ifs at k2 k3 <;> omega))
  --> k1 : ¬(9 ≤ 2147483648 ∧ 2147483648 ≤ 2147483639);  k2 : ¬(1 ≤ 2147483648 ∧ 2147483648 ≤ 2)
  --> k3 : 2147483648 ≠ 0;  e : nth w (n + 1) = Letter.axis  ⊢ Sure w (n + 1) Letter.axis.isFlight
  · exact sure_axis e
  --> k : ℤ;  k3 : max 9 (min 2147483639 (1073741824 + k).toNat) ≠ 0
  --> k2 : ¬(1 ≤ max 9 (min 2147483639 (1073741824 + k).toNat) ∧ max 9 (min 2147483639 (1073741824 + k).toNat) ≤ 2)
  --> k1 : ¬(9 ≤ max 9 (min 2147483639 (1073741824 + k).toNat) ∧ max 9 (min 2147483639 (1073741824 + k).toNat) ≤ 2147483639)
  --> e : nth w (n + 1) = Letter.quad k  ⊢ Sure w (n + 1) (Letter.quad k).isFlight
  · omega

theorem Ends.claims (h : Ends t (look (full w) r s n)) (G : WitOK) (hw : IsWord w) (hn : 0 < n ∧ n ≤ w.length)
    (hd : (d ^^ s) = (!r && (nth w n).isFlight)) : (tr_kind t = 1 ∨ t = 0 → Sure w n d) ∧ (tr_kind t = 7 → Never w n d) ∧
      (tr_kind t = 3 + r.toNat → EL w n d) ∧ (t ≠ 0 → tr_deg t = 0) := by
  wlog hs : s = false generalizing w s d
  --> this : ∀ {w : Word} {s d : Bool}, Ends t (look (full w) r s ↑n) → IsWord w → 0 < n ∧ n ≤ List.length w → (d ^^ s) = (!r && (nth w n).isFlight) → s = false → (tr_kind t = 1 ∨ t = 0 → Sure w n d) ∧ (tr_kind t = 7 → Never w n d) ∧ (tr_kind t = 3 + r.toNat → EL w n d) ∧ (t ≠ 0 → tr_deg t = 0)
  --> hs : ¬s = false
  · have := @this (negW w) false (!d) (by simpa [full_negW, look_negL, hs] using h) hw.neg (by simpa) (by simpa [hs] using hd) rfl
    --> this : (tr_kind t = 1 ∨ t = 0 → Sure (negW w) n !d) ∧ (tr_kind t = 7 → Never (negW w) n !d) ∧ (tr_kind t = 3 + r.toNat → EL (negW w) n !d) ∧ (t ≠ 0 → tr_deg t = 0)
    rwa [sure_neg, never_neg, el_neg] at this
  --> hs : s = false
  subst hs
  --> h : Ends t (look (full w) r false ↑n);  hd : (d ^^ false) = (!r && (nth w n).isFlight)
  rw [Bool.xor_false] at hd
  --> hd : d = (!r && (nth w n).isFlight)
  subst hd
  --> ⊢ (tr_kind t = 1 ∨ t = 0 → Sure w n (!r && (nth w n).isFlight)) ∧ (tr_kind t = 7 → Never w n (!r && (nth w n).isFlight)) ∧ (tr_kind t = 3 + r.toNat → EL w n (!r && (nth w n).isFlight)) ∧ (t ≠ 0 → tr_deg t = 0)
  cases r
  --> h : Ends t (look (full w) false false ↑n)
  --> ⊢ (tr_kind t = 1 ∨ t = 0 → Sure w n (!false && (nth w n).isFlight)) ∧ (tr_kind t = 7 → Never w n (!false && (nth w n).isFlight)) ∧ (tr_kind t = 3 + false.toNat → EL w n (!false && (nth w n).isFlight)) ∧ (t ≠ 0 → tr_deg t = 0)
  · have ⟨m, k⟩ := h.claims₀ G hw hn
    --> m : Match t w n;  k : tr_kind t = 1 ∨ t = 0 → Sure w n (nth w n).isFlight
    exact ⟨k, G.never _ _ _ m, G.el _ _ _ m, h.leaf hw⟩
  --> h : Ends t (look (full w) true false ↑n)
  --> ⊢ (tr_kind t = 1 ∨ t = 0 → Sure w n (!true && (nth w n).isFlight)) ∧ (tr_kind t = 7 → Never w n (!true && (nth w n).isFlight)) ∧ (tr_kind t = 3 + true.toNat → EL w n (!true && (nth w n).isFlight)) ∧ (t ≠ 0 → tr_deg t = 0)
  obtain ⟨j, hj⟩ := Nat.le.dest (Nat.le_add_right_of_le (k := 1) hn.2)
  --> j : ℕ;  hj : n + j = List.length w + 1
  replace h : Ends t (look (full w.reverse) false false j) := by
    rwa [full_reverse, look_reverse, length_full, show ((w.length + 2 : ℕ) : ℤ) - 1 - j = n by omega]
  have := List.length_reverse (as := w)
  --> this : (List.reverse w).length = List.length w
  have ⟨m, k⟩ := h.claims₀ G hw.reverse (by omega)
  --> m : Match t (List.reverse w) j
  --> k : tr_kind t = 1 ∨ t = 0 → Sure (List.reverse w) j (nth (List.reverse w) j).isFlight
  have k2 := G.never _ _ _ m
  --> k2 : tr_kind t = 7 → Never (List.reverse w) j (nth (List.reverse w) j).isFlight
  rw [nth_reverse (j := n) (by omega), ← Bool.false_xor (Letter.isFlight _)] at k k2
  --> k : tr_kind t = 1 ∨ t = 0 → Sure (List.reverse w) j (false ^^ (nth w n).isFlight)
  --> k2 : tr_kind t = 7 → Never (List.reverse w) j (false ^^ (nth w n).isFlight)
  exact ⟨(sure_reverse hj).1 ∘ k, (never_reverse hj).1 ∘ k2, by simpa [← hj] using G.er _ _ _ m, h.leaf hw.reverse⟩

theorem Ends.claims' (h : Ends t (look (full w) r s i)) (G : WitOK) (hw : IsWord w) (ne : t ≠ 0) :
    (tr_kind t = 7 → trueVal w = 0) ∧ (tr_kind t % 6 = 0 → ∃ t r s i, Fit t (look (full w) r s i) ∧ 6 < tr_kind t) := by
  have hn := h.1.inner ne
  --> hn : 0 < i ∧ i ≤ ↑(List.length w)
  lift i to ℕ using hn.1.le
  --> i : ℕ;  h : Ends t (look (full w) r s ↑i);  hn : 0 < ↑i ∧ ↑i ≤ ↑(List.length w)
  obtain ⟨-, a, -, b⟩ := h.claims (d := (!r && (nth w i).isFlight) ^^ s) G hw (by omega) (by simp)
  --> a : tr_kind t = 7 → Never w i (!r && (nth w i).isFlight ^^ s);  b : t ≠ 0 → tr_deg t = 0
  refine ⟨fun k => (a k).trueVal_eq, fun k => ?_⟩
  --> k : tr_kind t % 6 = 0  ⊢ ∃ t r s i, Fit t (look (full w) r s i) ∧ 6 < tr_kind t
  obtain ⟨z, k⟩ := (T.child h.1.1 ne).void (b ne) k
  --> z : ℕ;  k : 6 < tr_kind (cb_hinted (tr_ptr t) (tr_len t) (↑(ta t)) (↑(tb t)) z)
  obtain ⟨_, _, _, f⟩ : ∃ r s i, Fit _ (look (twin t) r s i) := hinted_fit z
  --> f : Fit (cb_hinted (tr_ptr t) (tr_len t) (↑(ta t)) (↑(tb t)) z) (look (twin t) w✝² w✝¹ w✝)
  obtain ⟨_, _, _, f⟩ := h.1.trans f
  --> f✝ : Fit (cb_hinted (tr_ptr t) (tr_len t) (↑(ta t)) (↑(tb t)) z) (look (twin t) w✝⁵ w✝⁴ w✝³)
  --> f : Fit (cb_hinted (tr_ptr t) (tr_len t) (↑(ta t)) (↑(tb t)) z) (look (full w) w✝² w✝¹ w✝)
  exact ⟨_, _, _, _, f, k⟩

theorem Ends.reverse (h : Ends t (look W r s i)) (e : W.length - 1 - j = i) : Ends t (look W.reverse (!r) s j) := by
  rwa [look_reverse, Bool.not_not, e]

theorem Ends.killed (h : Ends t (look W r s i)) (k : 5 < tr_kind t) : Killed W := by
  have a := h.le_lev false
  --> a : level t r (false ^^ s) ≤ lev W false
  have b := (h.reverse (sub_sub_cancel _ _)).le_lev false
  --> b : level t (!r) (false ^^ s) ≤ lev W.reverse false
  rw [level, if_neg k.not_gt, if_neg k.ne'] at a b
  --> a : (if near t r = 0 then 257 else if ta t = 0 ∨ tb t = 0 then 0 else 258) ≤ lev W false
  --> b : (if (near t !r) = 0 then 257 else if ta t = 0 ∨ tb t = 0 then 0 else 258) ≤ lev W.reverse false
  rw [Killed, new_eq_none false, new_eq_none false]
  --> ⊢ 257 ≤ lev W false ∨ 257 ≤ lev W.reverse false
  refine Or.imp (le_trans · a) (le_trans · b) ?_
  --> ⊢ (257 ≤ if near t r = 0 then 257 else if ta t = 0 ∨ tb t = 0 then 0 else 258) ∨ 257 ≤ if (near t !r) = 0 then 257 else if ta t = 0 ∨ tb t = 0 then 0 else 258
  cases r <;> dsimp only [near, cond, not] <;> by_cases a : ta t = 0 <;> by_cases b : tb t = 0 <;> simp [a, b]

theorem kept_eq (G : WitOK) (hw : IsWord w) : trueVal w - {w | Dropped w}.indicator trueVal w = model w + defect w := by
  rw [defect, add_sub_cancel]
  --> ⊢ trueVal w - {w | Dropped w}.indicator trueVal w = if Killed (full w) then 0 else trueVal w
  by_cases h : w ∈ {w | Dropped w}
  --> h : w ∈ {w | Dropped w}
  · rw [Set.indicator_of_mem h, sub_self, if_pos]
    --> ⊢ Killed (full w)
    obtain ⟨⟨r, s⟩, t, i, k, m⟩ := h
    --> r s : Bool;  t i : ℕ;  k : tr_kind t = 8;  m : Match t (imgW (r, s) w) i
    rw [match_iff, full_imgW, look_img] at m
    --> m : (IsWord (imgW (r, s) w) ∧ 0 < i ∧ i ≤ List.length (imgW (r, s) w)) ∧ Fit t (look (full w) (r ^^ false) (s ^^ false) (bif r then ↑(full w).length - 1 - ↑i else ↑i))
    exact (m.2.ends_of_kill (by omega)).killed (by omega)
  --> h : w ∉ {w | Dropped w}
  rw [Set.indicator_of_notMem h, sub_zero, right_eq_ite_iff]
  --> ⊢ Killed (full w) → trueVal w = 0
  intro k
  --> k : Killed (full w)
  have key W (k : new W = none) : ∃ t r s i, Ends t (look W r s i) ∧ 5 < tr_kind t := by
    rw [new_eq_none false] at k
    --> k : 257 ≤ lev W false
    obtain ⟨t, r, s, i, h, e⟩ := (exists_lev W false).1.1
    --> t : ℕ;  r s : Bool;  i : ℤ;  h : Ends t (look W r s i);  e : level t r (false ^^ s) = lev W false
    refine ⟨t, r, s, i, h, ?_⟩
    --> ⊢ 5 < tr_kind t
    obtain _ | ⟨-, _, -⟩ | ⟨-, _ | ⟨_, -⟩ | ⟨_, -⟩⟩ := level_cases h.1.1 e <;> omega
  obtain ⟨t, r, s, i, f, k⟩ := k.elim (key _) fun k => have ⟨t, _, _, _, h⟩ := key _ k; ⟨t, _, _, _, look_reverse ▸ h⟩
  --> t : ℕ;  r s : Bool;  i : ℤ;  f : Ends t (look (full w) r s i);  k : 5 < tr_kind t
  obtain ⟨t, r, s, i, f, k⟩ := (by omega : tr_kind t % 6 = 0 ∨ 6 < tr_kind t).elim
    (f.claims' G hw (ne_root k.ne_bot)).2 fun k => ⟨t, r, s, i, f.1, k⟩
  --> f✝ : Ends t✝ (look (full w) r✝ s✝ i✝);  k✝ : 5 < tr_kind t✝;  f : Fit t (look (full w) r s i)
  --> k : 6 < tr_kind t
  refine ((f.ends_of_kill k).claims' G hw (ne_root k.ne_bot)).1 (by_contra fun _ => h ?_)
  --> x✝ : ¬tr_kind t = 7  ⊢ w ∈ {w | Dropped w}
  obtain ⟨j, f⟩ : ∃ j, Fit t (look (full (imgW (r, s) w)) false false j) :=
    ⟨bif r then (full w).length - 1 - i else i, by cases r <;> simpa [full_imgW, look_img]⟩
  have hn := f.inner (ne_root k.ne_bot)
  --> hn : 0 < j ∧ j ≤ ↑(List.length (imgW (r, s) w))
  lift j to ℕ using hn.1.le
  --> j : ℕ;  f : Fit t (look (full (imgW (r, s) w)) false false ↑j)
  --> hn : 0 < ↑j ∧ ↑j ≤ ↑(List.length (imgW (r, s) w))
  exact ⟨_, t, j, by have := (T.node f.1).kind.1; omega, match_iff.2 ⟨⟨isWord_imgW hw, by omega⟩, f⟩⟩

theorem Pre.el (p : Pre W (full w)) (G : WitOK) (hw : IsWord w) (h : lev W d < 256) : lev W d = 0 ∨ EL w (lev W d) d := by
  obtain ⟨t, r, s, i, f, e⟩ := (exists_lev W d).1.1
  --> t : ℕ;  r s : Bool;  i : ℤ;  f : Ends t (look W r s i);  e : level t r (d ^^ s) = lev W d
  obtain _ | ⟨_, -⟩ | ⟨c, _ | ⟨_, -⟩ | ⟨-, e, k, hd⟩⟩ := level_cases f.1.1 e <;> try (left; omega)
  --> c : near t r = 0;  e : lev W d = reach t r;  k : tr_kind t = 3 + r.toNat
  --> hd : (d ^^ s) = (!r && isMiss t)
  obtain ⟨rfl, -⟩ := f.1.closed ((legal_full hw).pre p) c
  --> f : Ends t (look W r s ↑(reach t r))
  have := r.toNat_le
  --> this : r.toNat ≤ 1
  replace f := (f.1.pre p).ends (by omega)
  --> f : Ends t (look (full w) r s ↑(reach t r))
  have ne : t ≠ 0 := ne_root (by omega)
  exact .inr (e ▸ (f.claims G hw (mod_cast f.1.inner ne) (f.1.isMiss hw ne ▸ hd)).2.2.1 k)

theorem Legal.lev_ne (hW : Legal (win a m b)) (hb : b ≠ 0) : lev (win a m b) d ≠ 256 := by
  obtain ⟨t, r, s, i, f, e⟩ := (exists_lev (win a m b) d).1.1
  --> t : ℕ;  r s : Bool;  i : ℤ;  f : Ends t (look (win a m b) r s i)
  --> e : level t r (d ^^ s) = lev (win a m b) d
  obtain _ | ⟨_, -⟩ | ⟨-, _ | ⟨-, -, c⟩ | ⟨_, -⟩⟩ := level_cases f.1.1 e <;> try omega
  --> c : (near t !r) = 0
  have := ((f.reverse (sub_sub_cancel _ _)).1.closed hW.reverse c).2
  --> this : pt (win a m b).reverse 0 = 0
  rw [reverse_win] at this
  --> this : pt (win b m.reverse a) 0 = 0
  exact (hb this).elim

theorem Pre.isEdge_new (p : Pre (win 0 m b) (full w)) (G : WitOK) (hw : IsWord w) (hb : b ≠ 0) :
    IsEdge w (cutAt w ((new (win 0 m b)).pos d, d)) := by
  refine ⟨_, _, ?_, rfl⟩
  --> ⊢ ((new (win 0 m b)).pos d, d).1 = 0 ∨ EL w ((new (win 0 m b)).pos d, d).1 ((new (win 0 m b)).pos d, d).2
  obtain h | ⟨h, k⟩ := new_cases (win 0 m b) <;> rw [h]
  --> h : new (win 0 m b) = none
  --> ⊢ (Strip.pos none d, d).1 = 0 ∨ EL w (Strip.pos none d, d).1 (Strip.pos none d, d).2
  exacts [.inl rfl, p.el G hw ((k d).lt_of_ne (((legal_full hw).pre p).lev_ne hb))]

theorem Pre.isEdge_old (p : Pre (win 0 m b) (full w)) (G : WitOK) (hw : IsWord w) :
    IsEdge w (cutAt w ((old 0 m b).pos d, d)) := by
  rw [old]; split_ifs
  --> h✝ : Large (win (Blk.par 0) m b.par)  ⊢ IsEdge w (cutAt w ((new (win 0 m b.par)).pos d, d))
  exacts [((pre_of_le le_par).trans p).isEdge_new G hw par_ne_zero, ⟨_, _, .inl rfl, rfl⟩]

theorem Ends.edge_le (h : Ends t (look (full w) r s n)) (hw : IsWord w) (hd : (d ^^ s) = (!r && (nth w n).isFlight))
    (k : tr_kind t = 3 + r.toNat) : n ≤ lev (full w) d := by
  have le := h.le_lev d
  --> le : level t r (d ^^ s) ≤ lev (full w) d
  have := r.toNat_le
  --> this : r.toNat ≤ 1
  rw [level, if_pos (by omega), if_pos ⟨k, h.1.isMiss hw (ne_root (by omega)) ▸ hd⟩] at le
  --> le : reach t r ≤ lev (full w) d
  obtain ⟨a, b, -⟩ := (T.node h.1.1).closed
  --> a : ta t = 0 ∨ tr_kind t ≠ 3 ∧ tr_kind t ≠ 5;  b : tb t = 0 ∨ tr_kind t ≠ 4 ∧ tr_kind t ≠ 5
  refine (Int.ofNat_inj.1 (h.1.closed (legal_full hw) ?_).1).trans_le le
  --> ⊢ near t r = 0
  cases r
  --> h : Ends t (look (full w) false s ↑n);  hd : (d ^^ s) = (!false && (nth w n).isFlight)
  --> k : tr_kind t = 3 + false.toNat;  le : reach t false ≤ lev (full w) d;  this : false.toNat ≤ 1
  --> ⊢ near t false = 0
  exacts [a.resolve_right (·.1 k), b.resolve_right (·.1 k)]

theorem trueVal_eq_quad (G : WitOK) (hw : IsWord w) (h : ∀ d, lev (full w) d < 256) (h' : ∀ d, lev (full w.reverse) d < 256) :
    trueVal w = twoStrips w (lev (full w)) (lev (full w.reverse)) := by
  refine hw.trueVal_eq_quadVal (e := lev (full w)) (e' := lev (full w.reverse)) (fun d => pre_refl.el G hw (h d)) (fun d => pre_refl.el G hw.reverse (h' d))
    fun i j d e hi hj => by_contra fun ns => ?_
  --> i j : ℕ;  d : Bool;  e : i + j = List.length w + 1;  hi : lev (full w) d < i
  --> hj : lev (full (List.reverse w)) (d ^^ (nth w i).isFlight) < j;  ns : ¬Sure w i d  ⊢ False
  have live : ¬Killed (full w) := by
    rw [Killed, new_eq_none d, new_eq_none d, ← full_reverse]; have := h d; have := h' d; /-> this✝ : lev (full w) d < 256;  this : lev (full (List.reverse w)) d < 256  ⊢ ¬(257 ≤ lev (full w) d ∨ 257 ≤ lev (full (List.reverse w)) d) -/ omega
  let x r := look (full w) r (d ^^ (!r && (nth w i).isFlight)) i
  suffices ∀ r, Below (x r) (x (!r)) 0 from (this false).asymm (this true)
  intro r
  --> r : Bool
  obtain ⟨t, f⟩ := exists_ends (x r)
  --> t : ℕ;  f : Ends t (x r)
  obtain ⟨k1, ne⟩ := not_or.1 (mt (f.claims G hw (by omega) (by simp)).1 ns)
  --> k1 : ¬tr_kind t = 1;  ne : ¬t = 0
  have k0 : tr_kind t % 6 ≠ 0 := fun k =>
    have ⟨_, _, _, _, f, k⟩ := (f.claims' G hw ne).2 k; live ((f.ends_of_kill k).killed k.le)
  have k6 := mt f.killed live
  --> k6 : ¬5 < tr_kind t
  have k5 : tr_kind t ≠ 5 := fun k => (h d).not_ge (by simpa [level, k] using f.le_lev d)
  have k3 := mt (f.edge_le hw (by simp)) hi.not_ge
  --> k3 : ¬tr_kind t = 3 + r.toNat
  have k4 := mt ((full_reverse ▸ f.reverse (j := j) (by rw [length_full]; omega)).edge_le hw.reverse
    (by rw [nth_reverse (j := i) (by omega)]; cases r <;> cases d <;> simp)) hj.not_ge
  --> k4 : ¬tr_kind t = 3 + (!r).toNat
  refine ((T.child f.1.1 ne).mirror (by cases r <;> simp at k3 k4 <;> omega)).mono f.1.2 fun k => ?_
  --> k : ℤ  ⊢ x (!r) k ≤ (fun j => ng (isMiss t) (pat t (-j))) k
  refine le_trans (le_of_eq ?_) (ng_le.2 (f.1.2 (-k)))
  --> ⊢ x (!r) k = ng (isMiss t) (x r (-k))
  rw [f.1.isMiss hw ne]
  --> ⊢ x (!r) k = ng (nth w i).isFlight (x r (-k))
  simp only [x, look, ng_ng]
  --> ⊢ ng (d ^^ !!r && (nth w i).isFlight) (pt (full w) (↑i + ng (!r) k)) = ng ((nth w i).isFlight ^^ (d ^^ !r && (nth w i).isFlight)) (pt (full w) (↑i + ng r (-k)))
  cases r <;> cases d <;> simp

theorem Regular.defect_eq (h : Regular (w.map enc)) (G : WitOK) (hw : IsWord w) : defect w = 0 := by
  rw [defect, model, sub_eq_zero]
  --> ⊢ (if Killed (full w) then 0 else trueVal w) = twoStrips w (old 0 (List.map enc w) 0) (old 0 (List.map enc w).reverse 0)
  obtain ⟨a, b⟩ | ⟨a, b⟩ := h
  --> a : Killed (win 0 (List.map enc w) 0)
  --> b : old 0 (List.map enc w) 0 = none ∨ old 0 (List.map enc w).reverse 0 = none
  · rw [quad_eq_zero b]; /-> ⊢ (if Killed (full w) then 0 else trueVal w) = 0 -/ exact if_pos a
  --> a : new (win 0 (List.map enc w) 0) = old 0 (List.map enc w) 0
  --> b : new (win 0 (List.map enc w).reverse 0) = old 0 (List.map enc w).reverse 0
  have key {w} (hw : IsWord w) (a : new (full w) = old 0 (w.map enc) 0) (k : new (full w) ≠ none) :
      old 0 (w.map enc) 0 = lev (full w) ∧ ∀ d, lev (full w) d < 256 := by
    obtain ⟨e, le⟩ := (new_cases _).resolve_left k
    --> e : new (full w) = some (lev (full w));  le : ∀ (d : Bool), lev (full w) d ≤ 256
    refine ⟨a ▸ e, fun d => (le d).lt_of_ne ?_⟩
    --> d : Bool  ⊢ lev (full w) d ≠ 256
    rw [e, old, new] at a
    --> a : some (lev (full w)) = if Large (win (Blk.par 0) (List.map enc w) (Blk.par 0)) then if 257 ≤ lev (win 0 (List.map enc w) (Blk.par 0)) false then none else some (lev (win 0 (List.map enc w) (Blk.par 0))) else none
    split_ifs at a
    --> h✝¹ : Large (win (Blk.par 0) (List.map enc w) (Blk.par 0))
    --> h✝ : ¬257 ≤ lev (win 0 (List.map enc w) (Blk.par 0)) false
    --> a : some (lev (full w)) = some (lev (win 0 (List.map enc w) (Blk.par 0)))
    exact Option.some.inj a ▸ ((legal_full hw).pre (pre_of_le le_par)).lev_ne par_ne_zero
  rw [← List.map_reverse] at b ⊢
  --> b : new (win 0 (List.map enc (List.reverse w)) 0) = old 0 (List.map enc (List.reverse w)) 0
  --> ⊢ … = twoStrips w (old 0 (List.map enc w) 0) (old 0 (List.map enc (List.reverse w)) 0)
  split_ifs with k <;> rw [Killed, ← full_reverse] at k
  --> k : new (full w) = none ∨ new (full (List.reverse w)) = none
  --> ⊢ 0 = twoStrips w (old 0 (List.map enc w) 0) (old 0 (List.map enc (List.reverse w)) 0)
  · exact (quad_eq_zero (a ▸ b ▸ k)).symm
  --> k : ¬(new (full w) = none ∨ new (full (List.reverse w)) = none)
  --> ⊢ trueVal w = twoStrips w (old 0 (List.map enc w) 0) (old 0 (List.map enc (List.reverse w)) 0)
  obtain ⟨a, h⟩ := key hw a (not_or.1 k).1
  --> a : old 0 (List.map enc w) 0 = some (lev (full w));  h : ∀ (d : Bool), lev (full w) d < 256
  obtain ⟨b, h'⟩ := key hw.reverse b (not_or.1 k).2
  --> b : old 0 (List.map enc (List.reverse w)) 0 = some (lev (full (List.reverse w)))
  --> h' : ∀ (d : Bool), lev (full (List.reverse w)) d < 256
  rw [a, b, trueVal_eq_quad G hw h h']

@[simp] theorem killed_reverse : Killed W.reverse ↔ Killed W := by simp [Killed, or_comm]
@[simp] theorem killed_negL : Killed (negL W) ↔ Killed W := by simp [Killed, ← negL_reverse, new_negL]

variable [SmallOK]

theorem old_neg : old (-a) (negL m) (-b) = (old a m b).flip := by
  unfold old
  --> ⊢ (if Large (win (-a).par (negL m) (-b).par) then new (win (-a) (negL m) (-b).par) else none) = (if Large (win a.par m b.par) then new (win a m b.par) else none).flip
  simp only [par_neg, ← negL_win, large_negL, new_negL, apply_ite Strip.flip]; /-> ⊢ (if Large (win a.par m b.par) then (new (win a m b.par)).flip else none) = if Large (win a.par m b.par) then (new (win a m b.par)).flip else Strip.flip none -/ rfl

theorem old_negL : old 0 (negL m) 0 = (old 0 m 0).flip := by rw [← old_neg, neg_stop]

theorem defect_imgW (hw : IsWord w) : defect (imgW (r, s) w) = defect w := by
  have rev {w} (hw : IsWord w) : defect w.reverse = defect w := by
    unfold defect
    --> ⊢ (if Killed (full (List.reverse w)) then 0 else trueVal (List.reverse w)) - model (List.reverse w) = (if Killed (full w) then 0 else trueVal w) - model w
    simp only [model, full_reverse, killed_reverse, trueVal_reverse, List.map_reverse, List.reverse_reverse]
    --> ⊢ … - twoStrips (List.reverse w) (old 0 (List.map enc w).reverse 0) (old 0 (List.map enc w) 0) = (if Killed (full w) then 0 else trueVal w) - twoStrips w (old 0 (List.map enc w) 0) (old 0 (List.map enc w).reverse 0)
    cases old 0 (w.map enc) 0 <;> cases old 0 (w.map enc).reverse 0 <;> simp [twoStrips, hw.1.quadVal_reverse hw.2]
  have neg : defect (negW w) = defect w := by
    unfold defect
    --> ⊢ (if Killed (full (negW w)) then 0 else trueVal (negW w)) - model (negW w) = (if Killed (full w) then 0 else trueVal w) - model w
    simp only [model, full_negW, killed_negL, trueVal_neg, map_enc_negW, ← negL_reverse, old_negL]
    --> ⊢ … - twoStrips (negW w) (old 0 (List.map enc w) 0).flip (old 0 (List.map enc w).reverse 0).flip = (if Killed (full w) then 0 else trueVal w) - twoStrips w (old 0 (List.map enc w) 0) (old 0 (List.map enc w).reverse 0)
    cases old 0 (w.map enc) 0 <;> cases old 0 (w.map enc).reverse 0 <;>
      simp [twoStrips, Strip.flip, ← hw.1.quadVal_neg, cutAt, ← siteCut_neg, ← negW_reverse]
  cases r <;> cases s
  --> ⊢ defect (imgW (false, false) w) = defect w
  exacts [rfl, neg, rev hw, (rev hw.neg).trans neg]

end L.Comb
end
end

section -- L.Comb.Index
/-! # Entries, nodes, and their coefficients. -/

set_option autoImplicit false
set_option maxHeartbeats 100000

noncomputable section
namespace L.Comb
open Numerics
open scoped Classical

section
variable {e n : ℕ}

theorem irev_cases (e : ℕ) : e % 2 = 0 ∧ irev e = e + 1 ∨ e % 2 = 1 ∧ irev e + 1 = e := by unfold irev; /-> ⊢ e % 2 = 0 ∧ (if e % 2 = 0 then e + 1 else e - 1) = e + 1 ∨ e % 2 = 1 ∧ (if e % 2 = 0 then e + 1 else e - 1) + 1 = e -/ split_ifs <;> omega
theorem ineg_cases (e : ℕ) : e % 4 < 2 ∧ ineg e = e + 2 ∨ 2 ≤ e % 4 ∧ ineg e + 2 = e := by unfold ineg; /-> ⊢ e % 4 < 2 ∧ (if e / 2 % 2 = 0 then e + 2 else e - 2) = e + 2 ∨ 2 ≤ e % 4 ∧ (if e / 2 % 2 = 0 then e + 2 else e - 2) + 2 = e -/ split_ifs <;> omega
@[simp] theorem irev_irev : irev (irev e) = e := by have := irev_cases e; have := irev_cases (irev e); omega
@[simp] theorem ineg_ineg : ineg (ineg e) = e := by have := ineg_cases e; have := ineg_cases (ineg e); omega
theorem irev_div : irev e / 4 = e / 4 := by have := irev_cases e; /-> this : e % 2 = 0 ∧ irev e = e + 1 ∨ e % 2 = 1 ∧ irev e + 1 = e -/ omega
theorem ineg_div : ineg e / 4 = e / 4 := by have := ineg_cases e; /-> this : e % 4 < 2 ∧ ineg e = e + 2 ∨ 2 ≤ e % 4 ∧ ineg e + 2 = e -/ omega
theorem irev_lt (h : n % 4 = 0) : irev e < n ↔ e < n := by have := @irev_div e; /-> this : irev e / 4 = e / 4 -/ omega
theorem ineg_lt (h : n % 4 = 0) : ineg e < n ↔ e < n := by have := @ineg_div e; /-> this : ineg e / 4 = e / 4 -/ omega

theorem irev_ineg : irev (ineg e) = ineg (irev e) := by
  have := irev_cases e; have := ineg_cases e; have := irev_cases (ineg e); have := ineg_cases (irev e); omega

theorem sum_irev (h : n % 4 = 0) (F : ℕ → ℝ) : ∑ e ∈ .range n, F (irev e) = ∑ e ∈ .range n, F e :=
  Finset.sum_bijective irev (Function.Involutive.bijective fun _ => irev_irev) (by simp [irev_lt h]) fun _ _ => rfl

theorem sum_ineg (h : n % 4 = 0) (F : ℕ → ℝ) : ∑ e ∈ .range n, F (ineg e) = ∑ e ∈ .range n, F e :=
  Finset.sum_bijective ineg (Function.Involutive.bijective fun _ => ineg_ineg) (by simp [ineg_lt h]) fun _ _ => rfl

theorem four_ind {P : ℕ → Prop} (h : n % 4 = 0) (he : e < n) (j : ℕ) (hj : j / 4 = e / 4) (base : P j)
    (rev : ∀ e < n, P e → P (irev e)) (neg : ∀ e < n, P e → P (ineg e)) : P e := by
  have k j (hj : j / 2 = e / 2) (b : P j) : P e := by
    obtain rfl | rfl : j = e ∨ irev j = e := by have := irev_cases j; /-> this : j % 2 = 0 ∧ irev j = j + 1 ∨ j % 2 = 1 ∧ irev j + 1 = j -/ omega
    --> ⊢ P j
    exacts [b, rev j (by omega) b]
  obtain a | a : j / 2 = e / 2 ∨ ineg j / 2 = e / 2 := by have := ineg_cases j; /-> this : j % 4 < 2 ∧ ineg j = j + 2 ∨ 2 ≤ j % 4 ∧ ineg j + 2 = j -/ omega
  exacts [k _ a base, k _ a (neg j (by omega) base)]

end

def ea (e : ℕ) : Blk := blk (en_blk e)
def emid (e : ℕ) : List Blk := mid (en_ptr e) (en_len e)
def ewin (e : ℕ) : List Blk := win (ea e) (emid e) (ea (irev e))
def eoff (i : ℕ) : ℕ := it_ptr i - en_ptr i
def na (v : ℕ) : Blk := blk (nd_blk v)
def nmid (v : ℕ) : List Blk := mid (nd_wptr v) (nd_wlen v)
def nwin (v : ℕ) : List Blk := win (na v) (nmid v) (na (nd_rev v))
def noff (v : ℕ) : ℕ := nd_ptr v - nd_wptr v
def cutOf (c : ℕ) : ℕ × Bool := (c / 2 % 256, c % 2 = 1)
def icode (i : ℕ) (d : Bool) : ℕ := bif d then it_hi i else it_lo i
def ecut (e : ℕ) (d : Bool) : ℕ × Bool := if e < it_count ∧ it_closed e ≠ 0 then cutOf (icode e d) else (0, d)
def ecoef (e : ℕ) : ℕ := if e < it_count then it_coef e else cc_mult ((e - it_count) / 4) + 4
def wt (f : ℕ × Bool → ℝ) (e : ℕ) : ℝ := (ecoef e - 4) / 4 * (f (ecut e false) - f (ecut e true))
def listed (f : ℕ × Bool → ℝ) (W : List Blk) : ℝ := ∑ e ∈ .range en_count, if ewin e = W then wt f e else 0

def str (f : ℕ × Bool → ℝ) : Strip → ℝ
  | none => 0
  | some e => f (e false, false) - f (e true, true)

def Ready (a : Blk) (m : List Blk) (b : Blk) : Prop :=
  Large (win a.par m b) ∧ ¬Dead (win a.par m b) ∧ (a = 0 ∨ Large (win a m b.par))

def Balanced (a : Blk) (m : List Blk) (b : Blk) : Prop := Ready a m b ∧ (a = 0 ∨ ¬Dead (win a m b.par)) ∧
  ∀ f, listed f (win a m b) = str f (new (win a m b)) - str f (old a m b)

def Null (a : Blk) (m : List Blk) (b : Blk) : Prop := b ≠ 0 → Ready a m b → new (win a m b) = old a m b

def Good (a : Blk) (m : List Blk) (b : Blk) : Prop :=
  (∃ e < en_count, ewin e = win a m b) ∨ Null a m b ∧ Null b m.reverse a ∧ (a = 0 → b = 0 → m.length = 1 ∨ Regular m)

class SymFacts : Prop where
  four : it_count % 4 = 0
  rev : ∀ {e}, e < en_count → emid (irev e) = (emid e).reverse
  neg : ∀ {e}, e < en_count → ea (ineg e) = -ea e ∧ emid (ineg e) = negL (emid e)

class CoefFacts : Prop where
  proper : ∀ {e}, e < en_count → Legal (ewin e) ∧ ⊤ ∉ ewin e ∧ emid e ≠ [] ∧ ∀ c ∈ emid e, c.val < bk_top
  coef : ∀ {e}, e < en_count → ea (irev e) ≠ 0 → Balanced (ea e) (emid e) (ea (irev e))
  changes : ∀ {t}, Changes t → tr_len t ≠ 0 → Legal (twin t) → Good (ta t) (mid (tr_ptr t) (tr_len t)) (tb t)
  small : ∀ {a m b}, Legal (win a m b) → m ≠ [] → a ≠ ⊤ → b ≠ ⊤ → ¬Large (win a.par m b.par) → ¬Dead (win a m b) → Good a m b

variable [BlockOK] [SmallOK] [TreeFacts] [Y : SymFacts] {a b a' b' : Blk} {W m m' : List Blk} {e i : ℕ} {f : ℕ × Bool → ℝ}

theorem en_four : en_count % 4 = 0 := (Nat.add_mul_mod_self_left ..).trans Y.four

theorem lt_en (h : e < it_count) : e < en_count := Nat.lt_add_right _ h
theorem rev_item (h : i < it_count) : irev i < it_count := (irev_lt Y.four).2 h
theorem neg_item (h : i < it_count) : ineg i < it_count := (ineg_lt Y.four).2 h

theorem ewin_rev (h : e < en_count) : ewin (irev e) = (ewin e).reverse := by simp [ewin, Y.rev h]

theorem ewin_neg (h : e < en_count) : ewin (ineg e) = negL (ewin e) := by
  simp [ewin, Y.neg h, irev_ineg, Y.neg ((irev_lt en_four).2 h)]

theorem dead_stop : Dead (win 0 m b) ↔ Dead (win ⊤ m b) := (dead_cons (.inr rfl)).trans (dead_cons (.inl rfl)).symm

theorem Dead.old (h : Dead (win a m b.par)) : old a m b = none := ite_eq_right_iff.2 fun _ => h.new

theorem dead_flip : Dead (win b m.reverse a) ↔ Dead (win a m b) := by rw [← reverse_win, dead_reverse]

theorem large_flip : Large (win b m.reverse a) ↔ Large (win a m b) := by rw [← reverse_win, large_reverse]

theorem ready_neg : Ready (-a) (negL m) (-b) ↔ Ready a m b := by
  simp only [Ready, par_neg, ← negL_win, large_negL, dead_negL, neg_eq_stop]

theorem Null.neg (h : Null a m b) : Null (-a) (negL m) (-b) := fun hb r => by
  --> ⊢ new (win (-a) (negL m) (-b)) = old (-a) (negL m) (-b)
  rw [← negL_win, new_negL, old_neg, h (neg_eq_stop.not.1 hb) (ready_neg.1 r)]

theorem Ready.flip (h : Ready a m b) (hW : Legal (win a m b)) (ha : a ≠ 0) (hb : b ≠ 0) (k : ¬Dead (win a m b.par)) :
    Ready b m.reverse a ∧ new (win b m.reverse a) = new (win a m b) ∧ old b m.reverse a = old a m b := by
  have hR := reverse_win ▸ hW.reverse
  --> hR : Legal (win b m.reverse a)
  refine ⟨⟨large_flip.2 (h.2.2.resolve_left ha), dead_flip.not.2 k, .inr (large_flip.2 h.1)⟩, ?_, ?_⟩
  --> ⊢ new (win b m.reverse a) = new (win a m b)
  · by_cases d : Dead (win a m b)
    --> d : Dead (win a m b)
    · rw [d.new, (dead_flip.2 d).new]
    --> d : ¬Dead (win a m b)
    · rw [new_open hW ha d, new_open hR hb (dead_flip.not.2 d)]
  --> ⊢ old b m.reverse a = old a m b
  · rw [old, old, large_flip, new_open (hW.pre (pre_of_le le_par)) ha k,
      new_open (hR.pre (pre_of_le le_par)) hb (dead_flip.not.2 h.2.1)]

theorem Null.good (h : Null a m b) (hW : Legal (win a m b)) (hb : b ≠ 0) : Good a m b := by
  refine .inr ⟨h, fun ha r => ?_, fun _ e => (hb e).elim⟩
  --> ha : a ≠ 0;  r : Ready b m.reverse a  ⊢ new (win b m.reverse a) = old b m.reverse a
  by_cases d : Dead (win b m.reverse a.par)
  --> d : Dead (win b m.reverse a.par)
  · exact (d.pre (pre_of_le le_par)).new.trans d.old.symm
  --> d : ¬Dead (win b m.reverse a.par)
  have k := r.flip (reverse_win ▸ hW.reverse) hb ha d
  --> k : Ready a m.reverse.reverse b ∧ new (win a m.reverse.reverse b) = new (win b m.reverse a) ∧ old a m.reverse.reverse b = old b m.reverse a
  rw [List.reverse_reverse] at k
  --> k : Ready a m b ∧ new (win a m b) = new (win b m.reverse a) ∧ old a m b = old b m.reverse a
  rw [← k.2.1, ← k.2.2, h hb k.1]

theorem Good.reverse : Good a m b → Good b m.reverse a :=
  Or.imp (fun ⟨e, h, k⟩ => ⟨_, (irev_lt en_four).2 h, by rw [ewin_rev h, k, reverse_win]⟩) fun ⟨h, k, r⟩ =>
    ⟨k, by simpa, fun b a => by
      --> ⊢ m.reverse.length = 1 ∨ Regular m.reverse
      rw [Regular, List.reverse_reverse, List.length_reverse]
      --> ⊢ m.length = 1 ∨ Killed (win 0 m.reverse 0) ∧ (old 0 m.reverse 0 = none ∨ old 0 m 0 = none) ∨ new (win 0 m.reverse 0) = old 0 m.reverse 0 ∧ new (win 0 m 0) = old 0 m 0
      exact (r a b).imp_right (.imp (.imp (reverse_win ▸ killed_reverse.2 ·) .symm) .symm)⟩

theorem Good.neg : Good a m b → Good (-a) (negL m) (-b) :=
  Or.imp (fun ⟨e, h, k⟩ => ⟨_, (ineg_lt en_four).2 h, by rw [ewin_neg h, k, negL_win]⟩) fun ⟨h, k, r⟩ =>
    ⟨h.neg, negL_reverse ▸ k.neg, fun a b => by
      --> ⊢ (negL m).length = 1 ∨ Regular (negL m)
      have e m : win 0 (negL m) 0 = negL (win 0 m 0) := by simp
      simp only [Regular, ← negL_reverse, e, killed_negL, old_negL, new_negL, flip_eq_none, length_negL]
      --> ⊢ m.length = 1 ∨ Killed (win 0 m 0) ∧ (old 0 m 0 = none ∨ old 0 m.reverse 0 = none) ∨ (new (win 0 m 0)).flip = (old 0 m 0).flip ∧ (new (win 0 m.reverse 0)).flip = (old 0 m.reverse 0).flip
      exact (r (neg_eq_stop.1 a) (neg_eq_stop.1 b)).imp_right (.imp_right (.imp (congrArg _) (congrArg _)))⟩

theorem Good.img {r s : Bool} (h : Legal (win a' m' b') → Good a' m' b') (e : win a m b = img r s (win a' m' b'))
    (hW : Legal (win a m b)) : Good a m b := by
  obtain ⟨rfl, rfl, rfl⟩ := win_inj.1 (e.trans img_win)
  --> e : win (ng s (bif r then b' else a')) (Comb.img r s m') (ng s (bif r then a' else b')) = Comb.img r s (win a' m' b')
  --> hW : Legal (win (ng s (bif r then b' else a')) (Comb.img r s m') (ng s (bif r then a' else b')))
  --> ⊢ Good (ng s (bif r then b' else a')) (Comb.img r s m') (ng s (bif r then a' else b'))
  cases r <;> cases s
  --> e : win (ng false (bif false then b' else a')) (Comb.img false false m') (ng false (bif false then a' else b')) = Comb.img false false (win a' m' b')
  --> hW : Legal (win (ng false (bif false then b' else a')) (Comb.img false false m') (ng false (bif false then a' else b')))
  --> ⊢ Good (ng false (bif false then b' else a')) (Comb.img false false m') (ng false (bif false then a' else b'))
  exacts [h hW, (h (by simpa [Comb.img] using hW.neg)).neg, (h (by simpa [Comb.img] using hW.reverse)).reverse,
    (h (by simpa [Comb.img] using hW.reverse.neg)).neg.reverse]

theorem suf_win : Suf (win a m b) (win a' m' b') ↔ b = b' ∧ Suf (a :: m) (a' :: m') := by
  refine ⟨fun h => ?_, fun ⟨e, h⟩ => e ▸ h.append _⟩
  --> h : Suf (win a m b) (win a' m' b')  ⊢ b = b' ∧ Suf (a :: m) (a' :: m')
  obtain ⟨P, c, e, -⟩ := suf_iff.1 h
  --> P : List Blk;  c : Blk;  e : win a' m' b' = P ++ c :: m.append [b]
  obtain rfl := (List.append_singleton_inj.1 (e.trans (P.append_assoc (c :: m) [b]).symm)).2
  --> h : Suf (win a m b') (win a' m' b');  e : win a' m' b' = P ++ c :: m.append [b']
  --> ⊢ b' = b' ∧ Suf (a :: m) (a' :: m')
  exact ⟨rfl, (suf_append_iff (List.cons_ne_nil _ _)).1 h⟩

theorem Legal.eq_of_suf (hW : Legal (win a' m' b)) (h : Suf (win 0 m b) (win a' m' b)) : a' = 0 ∧ m' = m := by
  obtain ⟨_ | ⟨_, P⟩, c, ⟨⟩, k⟩ := suf_iff.1 (suf_win.1 h).2
  --> k : a' ≤ 0;  hW : Legal (win a' m b);  h : Suf (win 0 m b) (win a' m b)  ⊢ a' = 0 ∧ m = m
  exacts [⟨le_zero.1 k, rfl⟩, ((hW.letter (by simp)).2 (le_zero.1 k)).elim]

variable [C : CoefFacts]

theorem Legal.good (hW : Legal (win a m b)) (hm : m ≠ []) (ha : a ≠ ⊤) (hb : b ≠ ⊤) : Good a m b := by
  have cc (d : Dead (win a m b)) : a = 0 → b = 0 → m.length = 1 ∨ Regular m := by
    rintro rfl rfl; /-> ha hb : 0 ≠ ⊤;  hW : Legal (win 0 m 0);  d : Dead (win 0 m 0) -/ exact .inr <| .inl ⟨.inl d.new, .inr (Dead.old (by rwa [dead_flip, par_zero, ← dead_stop]))⟩
  by_cases l : Large (win a.par m b.par)
  swap
  --> l : ¬Large (win a.par m b.par)
  · by_cases d : Dead (win a m b)
    --> d : Dead (win a m b)
    · exact .inr ⟨fun _ _ => d.new.trans (if_neg l).symm,
        fun _ _ => (dead_flip.2 d).new.trans (if_neg (large_flip.not.2 l)).symm, cc d⟩
    --> d : ¬Dead (win a m b)
    · exact C.small hW hm ha hb l d
  --> l : Large (win a.par m b.par)
  by_contra g
  --> g : ¬Good a m b  ⊢ False
  have key {a m b} (hW : Legal (win a m b)) (hm : m ≠ []) (l : Large (win a.par m b.par)) (g : ¬Good a m b)
      (d : ¬Dead (win a.par m b)) : new (win a m b) = old a m b := by
    rw [old, if_pos l]
    --> ⊢ new (win a m b) = new (win a m b.par)
    by_contra ne
    --> ne : ¬new (win a m b) = new (win a m b.par)  ⊢ False
    obtain ⟨t, r, s, c, e⟩ := exists_changes hW hm d ne
    --> t : ℕ;  r s : Bool;  c : Changes t;  e : win a m b = img r s (twin t)
    exact g (.img (C.changes c fun k => hm (by simpa [twin, k] using congrArg List.length e)) e hW)
  have k := key hW hm l g
  --> k : ¬Dead (win a.par m b) → new (win a m b) = old a m b
  have k' := key (reverse_win ▸ hW.reverse) (by simpa) (large_flip.2 l) fun h => g (by simpa using h.reverse)
  --> k' : ¬Dead (win b.par m.reverse a) → new (win b m.reverse a) = old b m.reverse a
  refine g (.inr ⟨fun _ r => k r.2.1, fun _ r => k' r.2.1, by_cases cc ?_⟩)
  --> ⊢ ¬Dead (win a m b) → a = 0 → b = 0 → m.length = 1 ∨ Regular m
  rintro d rfl rfl
  --> ha hb : 0 ≠ ⊤;  hW : Legal (win 0 m 0)
  --> cc : Dead (win 0 m 0) → 0 = 0 → 0 = 0 → m.length = 1 ∨ Regular m
  --> l : Large (win (Blk.par 0) m (Blk.par 0));  g : ¬Good 0 m 0
  --> k : ¬Dead (win (Blk.par 0) m 0) → new (win 0 m 0) = old 0 m 0
  --> k' : ¬Dead (win (Blk.par 0) m.reverse 0) → new (win 0 m.reverse 0) = old 0 m.reverse 0
  --> d : ¬Dead (win 0 m 0)
  exact .inr <| .inr ⟨k (by rwa [par_zero, ← dead_stop]), k' (by rwa [par_zero, ← dead_stop, dead_flip])⟩

theorem listed_eq_zero (h : ∀ e < en_count, ewin e ≠ W) : listed f W = 0 :=
  Finset.sum_eq_zero fun e he => if_neg (h e (Finset.mem_range.1 he))

theorem listed_top (h : ⊤ ∈ W) : listed f W = 0 := listed_eq_zero fun _ he e => (C.proper he).2.1 (e ▸ h)

theorem Legal.listed_eq (hW : Legal (win a m b)) (ha : a ≠ ⊤) (hb : b ≠ ⊤) (b0 : b ≠ 0) :
    listed f (win a m b) = if Ready a m b then str f (new (win a m b)) - str f (old a m b) else 0 := by
  by_cases h : ∃ e < en_count, ewin e = win a m b
  --> h : ∃ e < en_count, ewin e = win a m b
  · obtain ⟨e, he, k⟩ := h
    --> e : ℕ;  he : e < en_count;  k : ewin e = win a m b
    obtain ⟨rfl, rfl, rfl⟩ := win_inj.1 k
    --> ha : ea e ≠ ⊤;  hb : ea (irev e) ≠ ⊤;  b0 : ea (irev e) ≠ 0
    --> hW : Legal (win (ea e) (emid e) (ea (irev e)));  k : ewin e = win (ea e) (emid e) (ea (irev e))
    --> ⊢ listed f (win (ea e) (emid e) (ea (irev e))) = if Ready (ea e) (emid e) (ea (irev e)) then str f (new (win (ea e) (emid e) (ea (irev e)))) - str f (old (ea e) (emid e) (ea (irev e))) else 0
    rw [if_pos (C.coef he b0).1, (C.coef he b0).2.2]
  --> h : ¬∃ e < en_count, ewin e = win a m b
  rw [listed_eq_zero (by simpa using h), right_eq_ite_iff]
  --> ⊢ Ready a m b → 0 = str f (new (win a m b)) - str f (old a m b)
  intro r
  --> r : Ready a m b
  obtain ⟨_, _, _, hm, e⟩ := r.1.eq_win
  --> hm : w✝¹ ≠ [];  e : win a.par m b = win w✝² w✝¹ w✝
  rw [((hW.good ((win_inj.1 e).2.1 ▸ hm) ha hb).resolve_left h).1 b0 r, sub_self]

/-- The weights of the cuts at an end, if `K` is the sum over all continuations of an open end. -/
def atEnd (f : ℕ × Bool → ℝ) (K : ℝ) (a : Blk) : ℕ × Bool → ℝ := if a = 0 then f else fun c => bif c.2 then 0 else K

/-- The sum over the items that extend a large window to the left, inside a given closed window. -/
theorem sum_extend (hX : Legal (win 0 m' b)) (hb : b ≠ ⊤) (b0 : b ≠ 0) (a0 : a ≠ 0) (s : Suf (win a m b) (win 0 m' b))
    (l : Large (win a m b)) (d : ¬Dead (win a m b)) {K : ℝ} (hK : K = str f (new (win 0 m' b.par))) :
    ∑ e ∈ .range en_count, (if (Suf (win a m b) (ewin e) ∧ win a m b ≠ ewin e) ∧ Suf (ewin e) (win 0 m' b)
      then wt (atEnd f K (ea e)) e else 0) = str f (new (win 0 m' b)) - if Large (win a m b.par) then K else 0 := by
  let Ψ W := if pt W 0 = 0 then str f (new W) else if Large (cutR W) ∧ ¬Dead W then K else 0
  have hΨ a m : Ψ (win a m b) = if a = 0 then str f (new (win a m b)) else
      if Large (win a m b.par) ∧ ¬Dead (win a m b) then K else 0 := by rw [← cutR_win hb]; /-> ⊢ Ψ (win a m b) = if a = 0 then str f (new (win a m b)) else if Large (cutR (win a m b)) ∧ ¬Dead (win a m b) then K else 0 -/ rfl
  refine (s.tele Ψ fun W s1 ne s2 => ?_).trans (by simp [hΨ, a0, d])
  --> W : List Blk;  s1 : Suf (win a m b) W;  ne : win a m b ≠ W;  s2 : Suf W (win 0 m' b)
  --> ⊢ (∑ e ∈ Finset.range en_count, if ewin e = W then wt (atEnd f K (ea e)) e else 0) = Ψ W - Ψ (cutL W)
  have l2 := l.suf (s1.of_ne ne)
  --> l2 : Large (cutL W)
  obtain ⟨c, u, b, hu, rfl⟩ := (l.suf s1).eq_win
  --> hX : Legal (win 0 m' b✝);  hb : b✝ ≠ ⊤;  b0 : b✝ ≠ 0;  s : Suf (win a m b✝) (win 0 m' b✝)
  --> l : Large (win a m b✝);  d : ¬Dead (win a m b✝);  hK : K = str f (new (win 0 m' b✝.par))
  --> hΨ : ∀ (a : Blk) (m : List Blk), Ψ (win a m b✝) = if a = 0 then str f (new (win a m b✝)) else if Large (win a m b✝.par) ∧ ¬Dead (win a m b✝) then K else 0
  --> c : Blk;  u : List Blk;  hu : u ≠ [];  s1 : Suf (win a m b✝) (win c u b);  ne : win a m b✝ ≠ win c u b
  --> s2 : Suf (win c u b) (win 0 m' b✝);  l2 : Large (cutL (win c u b))
  --> ⊢ (∑ e ∈ Finset.range en_count, if ewin e = win c u b then wt (atEnd f K (ea e)) e else 0) = Ψ (win c u b) - Ψ (cutL (win c u b))
  obtain rfl := (suf_win.1 s2).1
  --> hX : Legal (win 0 m' b);  hb : b ≠ ⊤;  b0 : b ≠ 0;  s : Suf (win a m b) (win 0 m' b)
  --> l : Large (win a m b);  d : ¬Dead (win a m b);  hK : K = str f (new (win 0 m' b.par))
  --> hΨ : ∀ (a : Blk) (m : List Blk), Ψ (win a m b) = if a = 0 then str f (new (win a m b)) else if Large (win a m b.par) ∧ ¬Dead (win a m b) then K else 0
  --> s1 : Suf (win a m b) (win c u b);  ne : win a m b ≠ win c u b;  s2 : Suf (win c u b) (win 0 m' b)
  have hW := hX.suf s2
  --> hW : Legal (win c u b)
  trans listed (atEnd f K c) (win c u b)
  --> ⊢ … = listed (atEnd f K c) (win c u b)
  · exact Finset.sum_congr rfl fun e _ => ite_congr rfl (fun k => by rw [(win_inj.1 k).1]) fun _ => rfl
  --> ⊢ listed (atEnd f K c) (win c u b) = Ψ (win c u b) - Ψ (cutL (win c u b))
  by_cases hc : c = ⊤
  --> hc : c = ⊤
  · subst hc
    --> l2 : Large (cutL (win ⊤ u b));  s1 : Suf (win a m b) (win ⊤ u b);  ne : win a m b ≠ win ⊤ u b
    --> s2 : Suf (win ⊤ u b) (win 0 m' b);  hW : Legal (win ⊤ u b)
    --> ⊢ listed (atEnd f K ⊤) (win ⊤ u b) = Ψ (win ⊤ u b) - Ψ (cutL (win ⊤ u b))
    have : pt (u ++ [b]) 0 ≠ 0 := (hW 0 1 2 (by have := List.length_pos_iff.2 hu; rw [length_win]; omega)).2.1
    rw [listed_top (W := win ⊤ u b) List.mem_cons_self, hΨ]
    --> ⊢ 0 = (if ⊤ = 0 then str f (new (win ⊤ u b)) else if Large (win ⊤ u b.par) ∧ ¬Dead (win ⊤ u b) then K else 0) - Ψ (cutL (win ⊤ u b))
    simp [win, Ψ, this, cutR_concat hb, dead_cons]
  --> hc : ¬c = ⊤
  rw [cutL_win hc] at l2 ⊢
  --> l2 : Large (win c.par u b)  ⊢ listed (atEnd f K c) (win c u b) = Ψ (win c u b) - Ψ (win c.par u b)
  rw [hW.listed_eq hc hb b0, hΨ, hΨ, if_neg par_ne_zero, old, atEnd]
  --> ⊢ (if Ready c u b then str (if c = 0 then f else fun c => bif c.2 then 0 else K) (new (win c u b)) - str (if c = 0 then f else fun c => bif c.2 then 0 else K) (if Large (win c.par u b.par) then new (win c u b.par) else none) else 0) = (if c = 0 then str f (new (win c u b)) else if Large (win c u b.par) ∧ ¬Dead (win c u b) then K else 0) - if Large (win c.par u b.par) ∧ ¬Dead (win c.par u b) then K else 0
  by_cases d1 : Dead (win c.par u b)
  --> d1 : Dead (win c.par u b)
  · have d2 : Dead (win c u b) := d1.suf (suf_of_le le_par)
    simp [Ready, d1, d2, d2.new, str]
  --> d1 : ¬Dead (win c.par u b)
  by_cases c0 : c = 0
  --> c0 : c = 0
  · subst c0
    --> l2 : Large (win (Blk.par 0) u b);  s1 : Suf (win a m b) (win 0 u b);  ne : win a m b ≠ win 0 u b
    --> s2 : Suf (win 0 u b) (win 0 m' b);  hW : Legal (win 0 u b);  hc : ¬0 = ⊤
    --> d1 : ¬Dead (win (Blk.par 0) u b)  ⊢ (long)
    obtain ⟨-, rfl⟩ := hX.eq_of_suf s2
    --> hu : m' ≠ [];  l2 : Large (win (Blk.par 0) m' b);  s1 : Suf (win a m b) (win 0 m' b)
    --> ne : win a m b ≠ win 0 m' b;  s2 : Suf (win 0 m' b) (win 0 m' b);  hW : Legal (win 0 m' b)
    --> d1 : ¬Dead (win (Blk.par 0) m' b)  ⊢ (long)
    rw [if_pos ⟨l2, d1, .inl rfl⟩, apply_ite (str _)]
    simp only [d1, hK, if_true, not_false_eq_true, and_true]; /-> ⊢ (str f (new (win 0 m' b)) - if Large (win (Blk.par 0) m' b.par) then str f (new (win 0 m' b.par)) else str f none) = str f (new (win 0 m' b)) - if Large (win (Blk.par 0) m' b.par) then str f (new (win 0 m' b.par)) else 0 -/ rfl
  --> c0 : ¬c = 0
  by_cases l1 : Large (win c u b.par)
  swap
  --> l1 : ¬Large (win c u b.par)
  · simp [Ready, c0, l1, mt (Large.suf (V := win c.par u b.par) · (suf_of_le le_par)) l1]
  --> l1 : Large (win c u b.par)
  rw [if_pos ⟨l2, d1, .inr l1⟩, if_neg c0, if_neg c0, apply_ite (str _)]
  --> ⊢ (str (fun c => bif c.2 then 0 else K) (new (win c u b)) - if Large (win c.par u b.par) then str (fun c => bif c.2 then 0 else K) (new (win c u b.par)) else str (fun c => bif c.2 then 0 else K) none) = (if … then K else 0) - …
  congr 1
  --> ⊢ … = if … then K else 0
  · by_cases d2 : Dead (win c u b)
    --> d2 : Dead (win c u b)
    · simp [d2, d2.new, str]
    --> d2 : ¬Dead (win c u b)
    · simp [d2, new_open hW c0 d2, str, l1]
  --> ⊢ (if Large (win c.par u b.par) then … else …) = …
  by_cases d2 : Dead (win c u b.par)
  --> d2 : Dead (win c u b.par)
  · simp [d2.new, hK, (d2.suf (suf_win.2 ⟨rfl, (suf_win.1 s2).2⟩)).new, str]
  --> d2 : ¬Dead (win c u b.par)
  · simp [new_open (hW.pre (pre_of_le le_par)) c0 d2, str, d1]

/-- The sum over the left items of a live word. -/
theorem sum_start (hX : Legal (win 0 m 0)) (d : ¬Dead (win 0 m 0)) :
    ∑ e ∈ .range en_count, (if Pre (ewin e) (win 0 m ⊤) then wt f e else 0) = str f (old 0 m 0) := by
  let Ψ W := if Large (cutL W) then str f (new W) else 0
  have small (W : List Blk) (h : W.length ≤ 2) : Ψ W = 0 := if_neg fun l => by
    --> W : List Blk;  h : W.length ≤ 2;  l : Large (cutL W)  ⊢ False
    obtain ⟨_, _, _, k, rfl⟩ := (l.suf suf_cutL).eq_win
    --> w✝² w✝ : Blk;  k : w✝¹ ≠ [];  h : (win w✝² w✝¹ w✝).length ≤ 2;  l : Large (cutL (win w✝² w✝¹ w✝))
    exact k (by simpa using h)
  have hΨ m b : Ψ (win 0 m (.par b)) = str f (old 0 m b) := by rw [old, apply_ite (str f), ← cutL_win zero_ne_top]; /-> ⊢ Ψ (win 0 m b.par) = if Large (cutL (win 0 m b.par)) then str f (new (win 0 m b.par)) else str f none -/ rfl
  convert (nil_suf (W := (win 0 m ⊤).reverse)).tele (s := .range en_count) (F := fun e => (ewin e).reverse) (c := wt f)
    (Ψ ·.reverse) (List.reverse_surjective.forall.2 fun W _ _ (p : Pre _ _) => ?_) using 3
  --> x✝ : ℕ;  a✝ : x✝ ∈ Finset.range en_count
  --> ⊢ Pre (ewin x✝) (win 0 m ⊤) ↔ (Suf [] (ewin x✝).reverse ∧ [] ≠ (ewin x✝).reverse) ∧ Suf (ewin x✝).reverse (win 0 m ⊤).reverse
  · simp [nil_suf, Pre, ewin, win]
  --> ⊢ str f (old 0 m 0) = Ψ (win 0 m ⊤).reverse.reverse - Ψ [].reverse
  · simp [← hΨ, small []]
  --> W : List Blk;  x✝¹ : Suf [] W.reverse;  x✝ : [] ≠ W.reverse;  p : Pre W (win 0 m ⊤)
  --> ⊢ (∑ e ∈ Finset.range en_count, if (ewin e).reverse = W.reverse then wt f e else 0) = Ψ W.reverse.reverse - Ψ (cutL W.reverse).reverse
  simp only [List.reverse_inj, List.reverse_reverse]
  --> ⊢ (∑ x ∈ Finset.range en_count, if ewin x = W then wt f x else 0) = Ψ W - Ψ (cutL W.reverse).reverse
  change listed f W = Ψ W - Ψ (cutR W)
  by_cases len : W.length ≤ 2
  --> len : W.length ≤ 2
  · rw [small _ len, small _ (pre_cutR.length_le.trans len), sub_self]
    --> ⊢ listed f W = 0
    exact listed_eq_zero fun e he k => (C.proper he).2.2.1 (by simpa [← k, ewin] using len)
  --> len : ¬W.length ≤ 2
  rcases W.eq_nil_or_concat' with rfl | ⟨_ | ⟨a, u⟩, b, rfl⟩ <;> try simp at len; done
  --> a : Blk;  u : List Blk;  b : Blk;  x✝¹ : Suf [] (a :: u ++ [b]).reverse
  --> x✝ : [] ≠ (a :: u ++ [b]).reverse;  p : Pre (a :: u ++ [b]) (win 0 m ⊤)
  --> len : ¬(a :: u ++ [b]).length ≤ 2
  --> ⊢ listed f (a :: u ++ [b]) = Ψ (a :: u ++ [b]) - Ψ (cutR (a :: u ++ [b]))
  obtain rfl : 0 = a := by obtain ⟨_, _, e, -⟩ := pre_iff.1 p; /-> e : win 0 m ⊤ = a :: u ++ w✝ :: w✝¹ -/ exact (List.cons.inj e).1
  --> ⊢ listed f (0 :: u ++ [b]) = Ψ (0 :: u ++ [b]) - Ψ (cutR (0 :: u ++ [b]))
  by_cases hb : b = ⊤
  --> hb : b = ⊤
  · simp only [hb, listed_top List.mem_concat_self, Ψ, cutL_append (List.cons_ne_nil _ _), large_concat_top, new_concat_top,
      cutR_top, sub_self]
  --> hb : ¬b = ⊤
  have q : Pre (win 0 m ⊤) (win 0 m 0) := pre_of_le le_top
  rw [← win] at p ⊢
  --> p : Pre (win 0 u b) (win 0 m ⊤)  ⊢ listed f (win 0 u b) = Ψ (win 0 u b) - Ψ (cutR (win 0 u b))
  have b0 : b ≠ 0 := by
    rintro rfl
    --> x✝¹ : Suf [] (0 :: u ++ [0]).reverse;  x✝ : [] ≠ (0 :: u ++ [0]).reverse
    --> p : Pre (win 0 u 0) (win 0 m ⊤);  len : ¬(0 :: u ++ [0]).length ≤ 2;  hb : ¬0 = ⊤  ⊢ False
    have k := le_zero.1 ((p.pt_le _).trans pt_last.le)
    --> k : pt (win 0 m ⊤) (↑u.length + 1) = 0
    have := (hX.pre q).stop k
    --> this : ↑u.length + 1 = 0 ∨ ↑u.length + 1 = ↑(win 0 m ⊤).length - 1
    rw [length_win] at this
    --> this : ↑u.length + 1 = 0 ∨ ↑u.length + 1 = ↑(m.length + 2) - 1
    simp [(by omega : u.length = m.length)] at k
  rw [(hX.pre (p.trans q)).listed_eq zero_ne_top hb b0, cutR_win hb, hΨ]
  --> ⊢ (if Ready 0 u b then str f (new (win 0 u b)) - str f (old 0 u b) else 0) = Ψ (win 0 u b) - str f (old 0 u b)
  replace d := dead_stop.not.1 (mt (·.pre (p.trans q)) d)
  --> d : ¬Dead (win ⊤ u b)
  by_cases l : Large (win ⊤ u b)
  --> l : Large (win ⊤ u b)
  · simp [Ψ, cutL_win, Ready, l, d]
  --> l : ¬Large (win ⊤ u b)
  · simp [Ψ, cutL_win, Ready, l, old, mt (Large.pre (V := win ⊤ u b.par) · (pre_of_le le_par)) l, str]

end L.Comb
end
end

section -- L.Comb.Eval
/-! # The subroutines of the verifier. -/

set_option autoImplicit false
set_option maxHeartbeats 100000

noncomputable section
namespace L.Comb
open Numerics
open scoped Classical

def unpack (x : ℕ) (d : Bool) : ℕ := bif d then x / 512 else x % 512
def dec (x : ℕ) : Strip := if 131841 ≤ x then none else unpack x
def Ext (V W : List Blk) : Prop := Pre V W ∧ V ≠ W

variable [BlockOK] {a b c a' b' : Blk} {W m m' : List Blk} {p q n k t x y e : ℕ} {r s d : Bool}

theorem unpack_join : unpack (cb_join x y) d = max (unpack x d) (unpack y d) := by
  cases d <;> simp only [unpack, cb_join, cond] <;> omega

@[simp] theorem unpack_zero : unpack 0 d = 0 := by cases d <;> rfl

theorem dec_eq_none : dec x = none ↔ 131841 ≤ x := by simp [dec]

theorem dec_min : dec (min x 131841) = dec x := by
  rcases le_total x 131841 with h | h <;> simp [dec, h]

theorem same_iff : cb_same p q n = 1 ↔ mid p n = mid q n := by
  induction n with rw [cb_same]
  --> ⊢ (if 0 = 0 ∨ p = q then 1 else if cb_let (p + 0) = cb_let (q + 0) then cb_same p q (0 - 1) else 0) = 1 ↔ mid p 0 = mid q 0
  | zero => simp
  | succ n ih =>
    --> ih : cb_same p q n = 1 ↔ mid p n = mid q n
    --> ⊢ (if n + 1 = 0 ∨ p = q then 1 else if cb_let (p + (n + 1)) = cb_let (q + (n + 1)) then cb_same p q (n + 1 - 1) else 0) = 1 ↔ mid p (n + 1) = mid q (n + 1)
    rw [ite_or_one, ite_and_one, Nat.add_sub_cancel, ih]
    --> ⊢ (n + 1 = 0 ∨ p = q) ∨ … ∧ mid p n = mid q n ↔ mid p (n + 1) = mid q (n + 1)
    by_cases h : p = q <;> simp [h, mid_succ, let_eq, val_inj, and_comm, add_assoc]

theorem pre_win : Pre (win a m b) (win a' m' b') ↔ a = a' ∧ m <+: m' ∧ pt (win a' m' b') (m.length + 1) ≤ b := by
  refine ⟨fun h => ?_, fun ⟨e, ⟨D, k⟩, h⟩ => ?_⟩
  --> h : Pre (win a m b) (win a' m' b')  ⊢ a = a' ∧ m <+: m' ∧ pt (win a' m' b') (↑m.length + 1) ≤ b
  · obtain ⟨P, c, e, -⟩ := pre_iff.1 h
    --> P : List Blk;  c : Blk;  e : win a' m' b' = a :: m ++ c :: P
    obtain ⟨rfl, k⟩ := List.cons.inj e
    --> k : m'.append [b'] = m.append (c :: P);  h : Pre (win a' m b) (win a' m' b')
    --> e : win a' m' b' = a' :: m ++ c :: P  ⊢ a' = a' ∧ m <+: m' ∧ pt (win a' m' b') (↑m.length + 1) ≤ b
    exact ⟨rfl, List.prefix_of_prefix_length_le ⟨_, k.symm⟩ ⟨_, rfl⟩ (by simpa using h.length_le), (h.pt_le _).trans pt_last.le⟩
  --> x✝ : a = a' ∧ m <+: m' ∧ pt (win a' m' b') (↑m.length + 1) ≤ b;  e : a = a';  D : List Blk
  --> k : m ++ D = m';  h : pt (win a' m' b') (↑m.length + 1) ≤ b  ⊢ Pre (win a m b) (win a' m' b')
  subst e k
  --> x✝ : a = a ∧ m <+: m ++ D ∧ pt (win a (m ++ D) b') (↑m.length + 1) ≤ b
  --> h : pt (win a (m ++ D) b') (↑m.length + 1) ≤ b  ⊢ Pre (win a m b) (win a (m ++ D) b')
  obtain ⟨c, P, e⟩ := List.exists_cons_of_ne_nil (D.concat_ne_nil b')
  --> c : Blk;  P : List Blk;  e : D ++ [b'] = c :: P
  rw [show win a (m ++ D) b' = a :: m ++ c :: P by simp [win, e]] at h ⊢
  --> h : pt (a :: m ++ c :: P) (↑m.length + 1) ≤ b  ⊢ Pre (win a m b) (a :: m ++ c :: P)
  rw [pt_append] at h
  --> h : (if ↑m.length + 1 < ↑(a :: m).length then pt (a :: m) (↑m.length + 1) else pt (c :: P) (↑m.length + 1 - ↑(a :: m).length)) ≤ b
  exact pre_iff.2 ⟨P, c, rfl, by simpa [pt] using h⟩

theorem mid_prefix : mid p n <+: mid q k ↔ n ≤ k ∧ mid p n = mid q n := by
  have e (h : n ≤ k) : mid q n <+: mid q k := by obtain ⟨_, rfl⟩ := Nat.le.dest h; /-> h : n ≤ n + w✝  ⊢ mid q n <+: mid q (n + w✝) -/ exact ⟨_, mid_add.symm⟩
  refine ⟨fun h => ?_, fun h => h.2 ▸ e h.1⟩
  --> h : mid p n <+: mid q k  ⊢ n ≤ k ∧ mid p n = mid q n
  have le : n ≤ k := by simpa using h.length_le
  exact ⟨le, (List.prefix_of_prefix_length_le h (e le) (by simp)).eq_of_length (by simp)⟩

theorem rel_eq : cb_rel p n a b q k a' b' = if Pre (win a (mid p n) b) (win a' (mid q k) b') then
    if win a (mid p n) b = win a' (mid q k) b' then 1 else 2 else 0 := by
  refine ite_congr (propext ?_) (fun h => if_congr ?_ rfl rfl) fun _ => rfl
  --> ⊢ ↑a = ↑a' ∧ n ≤ k ∧ bk_lo ↑b ≤ bk_lo (if n < k then cb_let (q + n + 1) else ↑b') ∧ bk_hi (if n < k then cb_let (q + n + 1) else ↑b') ≤ bk_hi ↑b ∧ cb_same p q n = 1 ↔ …
  · rw [pre_win, mid_prefix, same_iff, val_inj, and_assoc, length_mid, pt_win, if_neg (c := _ = _) (by omega), length_mid]
    --> ⊢ a = a' ∧ n ≤ k ∧ … ∧ … ∧ mid p n = mid q n ↔ a = a' ∧ n ≤ k ∧ mid p n = mid q n ∧ (if ↑n + 1 = ↑k + 1 then b' else pt (mid q k) (↑n + 1 - 1)) ≤ b
    refine and_congr_right' (and_congr_right fun h => and_assoc.symm.trans (and_comm.trans (and_congr_right' ?_)))
    --> h : n ≤ k
    --> ⊢ bk_lo ↑b ≤ bk_lo (if n < k then cb_let (q + n + 1) else ↑b') ∧ bk_hi (if n < k then cb_let (q + n + 1) else ↑b') ≤ bk_hi ↑b ↔ (if ↑n + 1 = ↑k + 1 then b' else pt (mid q k) (↑n + 1 - 1)) ≤ b
    obtain rfl | h := h.eq_or_lt
    --> h : n ≤ n
    --> ⊢ bk_lo ↑b ≤ bk_lo (if n < n then cb_let (q + n + 1) else ↑b') ∧ bk_hi (if n < n then cb_let (q + n + 1) else ↑b') ≤ bk_hi ↑b ↔ (if ↑n + 1 = ↑n + 1 then b' else pt (mid q n) (↑n + 1 - 1)) ≤ b
    · simp [le_def]
    --> h : n < k
    · simp [le_def, h, h.ne, pt_mid, let_eq]
  --> h : Pre (win a (mid p n) b) (win a' (mid q k) b')
  --> ⊢ n = k ∧ ↑b = ↑b' ↔ win a (mid p n) b = win a' (mid q k) b'
  · rw [pre_win, mid_prefix] at h
    --> h : a = a' ∧ (n ≤ k ∧ mid p n = mid q n) ∧ pt (win a' (mid q k) b') (↑(mid p n).length + 1) ≤ b
    rw [win_inj, val_inj, and_iff_right h.1]
    --> ⊢ n = k ∧ b = b' ↔ mid p n = mid q k ∧ b = b'
    exact and_congr_left' ⟨(· ▸ h.2.1.2), fun e => by simpa using congrArg List.length e⟩

theorem rel_one : en_rel p n a b e = 1 ↔ ewin e = win a (mid p n) b := by
  refine (rel_eq (a' := ea e) (b' := ea (irev e))).congr_left.trans (.trans (b := _ = ewin e) ?_ eq_comm)
  --> ⊢ (if Pre (win a (mid p n) b) (win (ea e) (mid (en_ptr e) (en_len e)) (ea (irev e))) then if win a (mid p n) b = win (ea e) (mid (en_ptr e) (en_len e)) (ea (irev e)) then 1 else 2 else 0) = 1 ↔ win a (mid p n) b = ewin e
  by_cases h : win a (mid p n) b = ewin e
  --> h : win a (mid p n) b = ewin e
  · exact iff_of_true ((if_pos (h ▸ pre_refl)).trans (if_pos h)) h
  --> h : ¬win a (mid p n) b = ewin e
  · exact iff_of_false (fun k => nomatch (if_neg h).symm.trans (ite_and_one.1 k).2) h

theorem rel_two : cb_rel p n a b q k a' b' = 2 ↔ Ext (win a (mid p n) b) (win a' (mid q k) b') := by
  rw [rel_eq, Ext]; /-> ⊢ (if Pre (win a (mid p n) b) (win a' (mid q k) b') then if win a (mid p n) b = win a' (mid q k) b' then 1 else 2 else 0) = 2 ↔ Pre (win a (mid p n) b) (win a' (mid q k) b') ∧ win a (mid p n) b ≠ win a' (mid q k) b' -/ split_ifs <;> simp only [*, Ne] <;> simp

theorem images_spec (h : ok_images p q k n = 1) : mid q n = (mid p n).reverse ∧ mid k n = negL (mid p n) := by
  simp only [ok_images, ite_one, let_eq, neg_eq, val_inj] at h
  --> h : ∀ i < n, letAt (q + (n - i)) = letAt (p + i + 1) ∧ letAt (k + i + 1) = -letAt (p + i + 1)
  constructor <;> refine List.ext_getElem (by simp) fun i hi _ => ?_ <;> rw [length_mid] at hi
  --> i : ℕ;  hi✝ : i < (mid q n).length;  hi : i < n;  x✝ : i < (mid p n).reverse.length
  --> ⊢ (mid q n)[i] = (mid p n).reverse[i]
  · simp [mid, ← (h (n - 1 - i) (by omega)).1]; congr 1; /-> ⊢ q + i + 1 = q + (n - (n - 1 - i)) -/ omega
  --> i : ℕ;  hi✝ : i < (mid k n).length;  hi : i < n;  x✝ : i < (negL (mid p n)).length
  --> ⊢ (mid k n)[i] = (negL (mid p n))[i]
  · simp [mid, negL, (h i hi).2]

theorem gramAt_eq : cb_gramAt p n a b k =
    cb_gram (pt (win a (mid p n) b) (k - 1)) (pt (win a (mid p n) b) k) (pt (win a (mid p n) b) (k + 1)) := by
  simp only [cb_gramAt, get_eq]; /-> ⊢ cb_gram ↑(pt (win a (mid p n) b) (↑(k + 127) - 128)) ↑(pt (win a (mid p n) b) (↑(k + 128) - 128)) ↑(pt (win a (mid p n) b) (↑(k + 129) - 128)) = … -/ congr 3 <;> omega

theorem letAt_eq (h : q < 1099511627776) (k : ct_let q < bk_top) : (letAt q).val = ct_let q := by
  rw [← let_eq, cb_let, if_pos h]; /-> ⊢ bk_clip (ct_let q) = ct_let q -/ exact val_blk (by have := top_facts; /-> this : bk_top % 2 = 0 ∧ 10 ≤ bk_top ∧ bk_top ≤ 268435456 ∧ bk_top + 2 ≤ bk_last  ⊢ ct_let q ≤ bk_last -/ omega)

theorem letters_spec (h : ok_letters p n = 1) : Letters p n := fun i hi => by
  --> ⊢ ct_let (p + i + 1) = ↑(letAt (p + i + 1)) ∧ letAt (p + i + 1) ≠ 0 ∧ ↑(letAt (p + i + 1)) < bk_top
  obtain ⟨_, h⟩ := ite_one.1 h
  --> left✝ : p + n < 1099511627776;  h : ∀ i < n, ct_let (p + i + 1) ≠ 0 ∧ ct_let (p + i + 1) < bk_top
  rw [Ne, ← val_eq_zero, letAt_eq (by omega) (h i hi).2]; /-> ⊢ ct_let (p + i + 1) = ct_let (p + i + 1) ∧ ¬ct_let (p + i + 1) = 0 ∧ ct_let (p + i + 1) < bk_top -/ exact ⟨rfl, h i hi⟩

def Proper (a : Blk) (m : List Blk) (b : Blk) : Prop := Legal (win a m b) ∧ ⊤ ∉ win a m b ∧ ∀ c ∈ m, c.val < bk_top

theorem grammar_spec (h : ok_grammar p n a b = 1) : Proper a (mid p n) b := by
  simp only [ok_grammar, ite_one, Ne, val_eq_top, gramAt_eq] at h
  --> h : ¬a = ⊤ ∧ ¬b = ⊤ ∧ ok_letters p n = 1 ∧ ∀ i < n, cb_gram ↑(pt (win a (mid p n) b) (↑(i + 1) - 1)) ↑(pt (win a (mid p n) b) ↑(i + 1)) ↑(pt (win a (mid p n) b) (↑(i + 1) + 1)) = 1
  obtain ⟨ha, hb, l, g⟩ := h
  --> ha : ¬a = ⊤;  hb : ¬b = ⊤;  l : ok_letters p n = 1
  --> g : ∀ i < n, cb_gram ↑(pt (win a (mid p n) b) (↑(i + 1) - 1)) ↑(pt (win a (mid p n) b) ↑(i + 1)) ↑(pt (win a (mid p n) b) (↑(i + 1) + 1)) = 1
  replace l := letters_spec l
  --> l : Letters p n
  have lt : ∀ c ∈ mid p n, c.val < bk_top := List.forall_mem_map.2 fun i hi => (l i (List.mem_range.1 hi)).2.2
  refine ⟨?_, by simpa [win, Ne.symm ha, Ne.symm hb] using fun k => (atom_of_lt (lt _ k)).ne_top rfl, lt⟩
  --> ⊢ Legal (win a (mid p n) b)
  rintro i _ _ ⟨i0, rfl, rfl, hi⟩
  --> i : ℤ;  i0 : 0 ≤ i;  hi : i + 2 < ↑(win a (mid p n) b).length
  --> ⊢ Ok (pt (win a (mid p n) b) i) (pt (win a (mid p n) b) (i + 1)) (pt (win a (mid p n) b) (i + 2))
  lift i to ℕ using i0
  --> i : ℕ;  hi : ↑i + 2 < ↑(win a (mid p n) b).length
  --> ⊢ Ok (pt (win a (mid p n) b) ↑i) (pt (win a (mid p n) b) (↑i + 1)) (pt (win a (mid p n) b) (↑i + 2))
  replace hi : i < n := by simpa using hi
  refine and_assoc.1 ⟨?_, by simpa [add_assoc] using g i hi⟩
  --> ⊢ (pt (win a (mid p n) b) (↑i + 1)).Atom ∧ pt (win a (mid p n) b) (↑i + 1) ≠ 0
  rw [pt_win, length_mid, if_neg (by omega), if_neg (by omega), add_sub_cancel_right, pt_mid hi]
  --> ⊢ (letAt (p + i + 1)).Atom ∧ letAt (p + i + 1) ≠ 0
  exact (l i hi).2.symm.imp_left atom_of_lt

theorem pat_eq : tr_pat t k = pat t (k - 128) := (get_eq (a := ta t) (b := tb t) _).trans (by simp [pat, twin, add_sub_assoc])

variable [T : TreeFacts]

theorem unpack_val (h : t < tr_count) (r s d : Bool) : unpack (cb_val t r.toNat s.toNat) d = level t r (d ^^ s) := by
  have m := (T.node h).mark
  --> m : tr_mark t ≤ 128 ∧ tr_mark t ≤ tr_len t + 1 ∧ tr_len t < tr_mark t + 128
  have e1 : (if r.toNat = 0 then tr_a t else tr_b t) = near t r := by cases r <;> rfl
  have := r.toNat_le
  --> this : r.toNat ≤ 1
  rw [cb_val, e1, level]
  simp only [show tr_a t = ta t from rfl, show tr_b t = tb t from rfl, val_eq_zero]
  rcases lt_trichotomy (tr_kind t) 5 with k | k | k
  --> k : tr_kind t < 5  ⊢ (long)
  · by_cases e : tr_kind t = 3 + r.toNat
    swap; /-> e : ¬tr_kind t = 3 + r.toNat  ⊢ (long) -/ simp [k, k.ne, k.not_gt, e]
    --> e : tr_kind t = 3 + r.toNat  ⊢ (long)
    by_cases k : 8 < bk_lo (pat t 0) <;> cases r <;> simp [e, pat_eq, isMiss, k, reach] <;>
      cases s <;> cases d <;> simp [unpack] <;> omega
  --> k : tr_kind t = 5  ⊢ (long)
  all_goals
    simp (disch := omega) only [if_neg, if_pos, apply_ite (unpack · d)]
    cases d <;> rfl

def Starts (t : ℕ) (x : ℤ → Blk) : Prop := Fit t x ∧ (t = 0 → ∃ u, Ends u x ∧ tr_kind u < 3)

theorem starts_start (x : ℤ → Blk) : Starts (cb_start (x 0)) x := (start_spec rfl).imp_right fun h k => ⟨0, h k, by simp [T.root]⟩

theorem starts_jump (x : ℤ → Blk) : Starts (cb_jump (x (-1)) (x 0) (x 1)) x := by
  refine iteInduction (motive := (Starts · x)) (fun _ => ?_) fun _ => starts_start x
  --> x✝ : ↑(x 0) < 32  ⊢ Starts (cb_triple (1024 * ↑(x 0) + 32 * min (↑(x (-1))) 31 + min (↑(x 1)) 31)) x
  have near (b : Blk) : ∃ a : Blk, cb_near (min b.val 31) = a ∧ b ≤ a := by
    obtain h | h := lt_or_ge b.val 31
    --> h : ↑b < 31
    exacts [⟨b, by simp [cb_near, h.le, h.ne, clip_eq]⟩, ⟨⊤, by simp [cb_near, h, top_eq]⟩]
  obtain ⟨a, ea, la⟩ := near (x (-1))
  --> a : Blk;  ea : cb_near (min (↑(x (-1))) 31) = ↑a;  la : x (-1) ≤ a
  obtain ⟨b, eb, lb⟩ := near (x 1)
  --> b : Blk;  eb : cb_near (min (↑(x 1)) 31) = ↑b;  lb : x 1 ≤ b
  have := And.intro (min_le_right (x (-1)).val 31) (min_le_right (x 1).val 31)
  --> this : min (↑(x (-1))) 31 ≤ 31 ∧ min (↑(x 1)) 31 ≤ 31
  generalize min (x (-1)).val 31 = u, min (x 1).val 31 = v at *
  --> u v : ℕ;  ea : cb_near u = ↑a;  eb : cb_near v = ↑b;  this : u ≤ 31 ∧ v ≤ 31
  --> ⊢ Starts (cb_triple (1024 * ↑(x 0) + 32 * u + v)) x
  generalize hk : _ + v = k
  --> k : ℕ;  hk : 1024 * ↑(x 0) + 32 * u + v = k  ⊢ Starts (cb_triple k) x
  obtain ⟨e1, e2, e3⟩ : k / 1024 = x 0 ∧ k / 32 % 32 = u ∧ k % 32 = v := by omega
  simp only [cb_triple, e1, e2, e3, ea, eb, clip_eq, blk_val, let_eq, Ne, val_inj]
  --> ⊢ Starts (if ¬letAt (1099511627775 + ↑(x 0) + 1) = x 0 ∨ cb_walk (1099511627775 + ↑(x 0)) 1 (↑a) (↑b) 1 0 0 0 = 0 then cb_start ↑(x 0) else if tr_kind (cb_walk (1099511627775 + ↑(x 0)) 1 (↑a) (↑b) 1 0 0 0) = 1 ∨ tr_kind (cb_walk (1099511627775 + ↑(x 0)) 1 (↑a) (↑b) 1 0 0 0) = 2 then 0 else cb_walk (1099511627775 + ↑(x 0)) 1 (↑a) (↑b) 1 0 0 0) x
  generalize 1099511627775 + _ = p
  --> p : ℕ
  --> ⊢ Starts (if ¬letAt (p + 1) = x 0 ∨ cb_walk p 1 (↑a) (↑b) 1 0 0 0 = 0 then cb_start ↑(x 0) else if tr_kind (cb_walk p 1 (↑a) (↑b) 1 0 0 0) = 1 ∨ tr_kind (cb_walk p 1 (↑a) (↑b) 1 0 0 0) = 2 then 0 else cb_walk p 1 (↑a) (↑b) 1 0 0 0) x
  refine iteInduction (motive := (Starts · x)) (fun _ => starts_start x) fun e => ?_
  --> e : ¬(¬letAt (p + 1) = x 0 ∨ cb_walk p 1 (↑a) (↑b) 1 0 0 0 = 0)
  --> ⊢ Starts (if … then 0 else cb_walk p 1 (↑a) (↑b) 1 0 0 0) x
  rw [not_or, not_not] at e
  --> e : letAt (p + 1) = x 0 ∧ ¬cb_walk p 1 (↑a) (↑b) 1 0 0 0 = 0
  have f := fit_root.walk (p := p) (n := 1) (a := a) (b := b) (r := false) (s := false) (i := 1)
  --> f : Ends (cb_walk p 1 (↑a) (↑b) 1 false.toNat false.toNat 0) (look (win a (mid p 1) b) false false ↑1)
  have g : Fit (cb_walk p 1 a b 1 0 0 0) x := f.1.mono fun j => by
    --> j : ℤ  ⊢ x j ≤ look (win a (mid p 1) b) false false (↑1) j
    change _ ≤ pt [a, letAt (p + 1), b] (1 + j)
    --> ⊢ x j ≤ pt [a, letAt (p + 1), b] (1 + j)
    simp only [pt, e.1]; split_ifs
    --> h✝ : 1 + j = 0  ⊢ x j ≤ a
    exacts [(by omega : -1 = j) ▸ la, (by omega : 0 = j) ▸ le_rfl, (by omega : 1 = j) ▸ lb, le_top]
  split_ifs
  --> h✝ : tr_kind (cb_walk p 1 (↑a) (↑b) 1 0 0 0) = 1 ∨ tr_kind (cb_walk p 1 (↑a) (↑b) 1 0 0 0) = 2
  --> ⊢ Starts 0 x
  exacts [⟨fit_root, fun _ => ⟨_, g.ends (by omega), by omega⟩⟩, ⟨g, (e.2 · |>.elim)⟩]

theorem unpack_eval (h d : Bool) : unpack (cb_eval p n a b h.toNat) d = lev (img h false (win a (mid p n) b)) d := by
  refine eq_of_forall_ge_iff fun M => ?_
  --> M : ℕ  ⊢ unpack (cb_eval p n (↑a) (↑b) h.toNat) d ≤ M ↔ lev (img h false (win a (mid p n) b)) d ≤ M
  set W := win a (mid p n) b
  --> ⊢ unpack (cb_eval p n (↑a) (↑b) h.toNat) d ≤ M ↔ lev (img h false W) d ≤ M
  let P (i : ℤ) s r := ∀ t, Ends t (look W r s i) → level t (h ^^ r) (d ^^ s) ≤ M
  have zero {t r d} (h : tr_kind t < 3) : level t r d ≤ M := by rw [level, if_pos (by omega), if_neg (by omega)]; /-> ⊢ 0 ≤ M -/ omega
  have skip {t r s i} (k : Starts t (look W r s i)) (e : t = 0) : P i s r := fun _ f => have ⟨_, g, k⟩ := k.2 e; g.unique f ▸ zero k
  have image {t r s} {i : ℕ} (k : Starts t (look W r s i)) v :
      unpack (if t = 0 then v else cb_image p n a b h.toNat i r.toNat s.toNat t v) d ≤ M ↔ unpack v d ≤ M ∧ P i s r := by
    split_ifs with e
    --> e : t = 0  ⊢ unpack v d ≤ M ↔ unpack v d ≤ M ∧ P (↑i) s r
    · exact (and_iff_left (skip k e)).symm
    --> e : ¬t = 0
    --> ⊢ unpack (cb_image p n (↑a) (↑b) h.toNat i r.toNat s.toNat t v) d ≤ M ↔ unpack v d ≤ M ∧ P (↑i) s r
    have f := k.1.walk
    --> f : Ends (cb_walk p n (↑a) (↑b) i r.toNat s.toNat t) (look (win a (mid p n) b) r s ↑i)
    rw [cb_image, unpack_join, max_le_iff, (by decide : ∀ h r : Bool, (h.toNat + r.toNat) % 2 = (h ^^ r).toNat), unpack_val f.1.1]
    --> ⊢ unpack v d ≤ M ∧ level (cb_walk p n (↑a) (↑b) i r.toNat s.toNat t) (h ^^ r) (d ^^ s) ≤ M ↔ unpack v d ≤ M ∧ P (↑i) s r
    exact and_congr_right' ⟨fun a t g => f.unique g ▸ a, (· _ f)⟩
  have site (i : ℕ) x : ∃ y, (unpack y d ≤ M ↔ unpack x d ≤ M ∧ ∀ s r, P i s r) ∧
      cb_sites p n a b h.toNat i x = if i = 0 then y else cb_sites p n a b h.toNat (i - 1) y := by
    refine ⟨_, ?_, cb_sites.eq_1 ..⟩
    --> ⊢ unpack (if cb_quiet (cb_get p n (↑a) (↑b) (i + 128)) = 1 then x else cb_site p n (↑a) (↑b) h.toNat i (cb_get p n (↑a) (↑b) (i + 128)) x) d ≤ M ↔ …
    simp only [get_nat, cb_quiet, ite_one, neg_eq]
    --> ⊢ unpack (if cb_start ↑(pt (win a (mid p n) b) ↑i) = 0 ∧ cb_start ↑(-pt (win a (mid p n) b) ↑i) = 0 then x else cb_site p n (↑a) (↑b) h.toNat i (↑(pt (win a (mid p n) b) ↑i)) x) d ≤ M ↔ …
    split_ifs with e
    --> e : cb_start ↑(pt (win a (mid p n) b) ↑i) = 0 ∧ cb_start ↑(-pt (win a (mid p n) b) ↑i) = 0
    --> ⊢ unpack x d ≤ M ↔ unpack x d ≤ M ∧ ∀ (s r : Bool), P (↑i) s r
    · exact (and_iff_left fun s r => skip (starts_start _) (by cases s <;> simp [e, W])).symm
    --> e : ¬(cb_start ↑(pt (win a (mid p n) b) ↑i) = 0 ∧ cb_start ↑(-pt (win a (mid p n) b) ↑i) = 0)
    --> ⊢ unpack (cb_site p n (↑a) (↑b) h.toNat i (↑(pt (win a (mid p n) b) ↑i)) x) d ≤ M ↔ …
    replace image r s := image (starts_jump (look W r s i))
    --> image : ∀ (r s : Bool) (v : ℕ), unpack (if cb_jump ↑(look W r s (↑i) (-1)) ↑(look W r s (↑i) 0) ↑(look W r s (↑i) 1) = 0 then v else cb_image p n (↑a) (↑b) h.toNat i r.toNat s.toNat (cb_jump ↑(look W r s (↑i) (-1)) ↑(look W r s (↑i) 0) ↑(look W r s (↑i) 1)) v) d ≤ M ↔ unpack v d ≤ M ∧ P (↑i) s r
    simp only [Bool.forall_bool, look, ng, cond, Bool.toNat, neg_neg, neg_zero, add_zero, W] at image ⊢
    --> ⊢ unpack (cb_site p n (↑a) (↑b) (match h with | true => 1 | false => 0) i (↑(pt (win a (mid p n) b) ↑i)) x) d ≤ M ↔ unpack x d ≤ M ∧ (P (↑i) false false ∧ P (↑i) false true) ∧ P (↑i) true false ∧ P (↑i) true true
    simp only [cb_site, cb_both, get_eq, neg_eq, Nat.cast_add, Nat.cast_ofNat, add_sub_assoc, Int.reduceSub, image, and_assoc]
  have sites i x : unpack (cb_sites p n a b h.toNat i x) d ≤ M ↔ unpack x d ≤ M ∧ ∀ j < i + 1, ∀ s r, P j s r := by
    induction i using Nat.strong_induction_on generalizing x with | _ i ih
    --> ih : ∀ m < i, ∀ (x : ℕ), unpack (cb_sites p n (↑a) (↑b) h.toNat m x) d ≤ M ↔ unpack x d ≤ M ∧ ∀ j < m + 1, ∀ (s r : Bool), P (↑j) s r
    obtain ⟨y, k, e⟩ := site i x
    --> y : ℕ;  k : unpack y d ≤ M ↔ unpack x d ≤ M ∧ ∀ (s r : Bool), P (↑i) s r
    --> e : cb_sites p n (↑a) (↑b) h.toNat i x = if i = 0 then y else cb_sites p n (↑a) (↑b) h.toNat (i - 1) y
    rw [e, Nat.forall_lt_succ_right, and_left_comm, ← k, and_comm]
    --> ⊢ unpack (if i = 0 then y else cb_sites p n (↑a) (↑b) h.toNat (i - 1) y) d ≤ M ↔ unpack y d ≤ M ∧ ∀ m < i, ∀ (s r : Bool), P (↑m) s r
    cases i
    --> ih : ∀ m < 0, ∀ (x : ℕ), unpack (cb_sites p n (↑a) (↑b) h.toNat m x) d ≤ M ↔ unpack x d ≤ M ∧ ∀ j < m + 1, ∀ (s r : Bool), P (↑j) s r
    --> k : unpack y d ≤ M ↔ unpack x d ≤ M ∧ ∀ (s r : Bool), P (↑0) s r
    --> e : cb_sites p n (↑a) (↑b) h.toNat 0 x = if 0 = 0 then y else cb_sites p n (↑a) (↑b) h.toNat (0 - 1) y
    --> ⊢ unpack (if 0 = 0 then y else cb_sites p n (↑a) (↑b) h.toNat (0 - 1) y) d ≤ M ↔ unpack y d ≤ M ∧ ∀ m < 0, ∀ (s r : Bool), P (↑m) s r
    exacts [(and_iff_left nofun).symm, ih _ (lt_add_one _) _]
  trans ∀ i s r, P i s r
  --> ⊢ unpack (cb_eval p n (↑a) (↑b) h.toNat) d ≤ M ↔ ∀ (i : ℤ) (s r : Bool), P i s r
  · refine (sites _ _).trans ⟨fun k i s r t f => (eq_or_ne t 0).elim (· ▸ zero (by simp [T.root])) fun e => ?_, fun k => ⟨by simp, fun _ _ => k _⟩⟩
    --> k : unpack 0 d ≤ M ∧ ∀ j < n + 1 + 1, ∀ (s r : Bool), P (↑j) s r;  i : ℤ;  s r : Bool;  t : ℕ
    --> f : Ends t (look W r s i);  e : t ≠ 0  ⊢ level t (h ^^ r) (d ^^ s) ≤ M
    have := pt_in (f.1.mark e).1
    --> this : 0 ≤ i ∧ i < ↑W.length
    rw [length_win, length_mid] at this
    --> this : 0 ≤ i ∧ i < ↑(n + 2)
    lift i to ℕ using this.1
    --> i : ℕ;  f : Ends t (look W r s ↑i);  this : 0 ≤ ↑i ∧ ↑i < ↑(n + 2)
    exact k.2 i (by omega) s r t f
  --> ⊢ (∀ (i : ℤ) (s r : Bool), P i s r) ↔ lev (img h false W) d ≤ M
  refine ⟨fun k => ?_, fun k i s r t f => (Ends.le_lev (i := bif h then W.length - 1 - i else i) ?_ d).trans k⟩
  --> k : ∀ (i : ℤ) (s r : Bool), P i s r  ⊢ lev (img h false W) d ≤ M
  · obtain ⟨t, r, s, i, f, e⟩ := (exists_lev (img h false W) d).1.1
    --> t : ℕ;  r s : Bool;  i : ℤ;  f : Ends t (look (img h false W) r s i)
    --> e : level t r (d ^^ s) = lev (img h false W) d
    rw [look_img] at f
    --> f : Ends t (look W (h ^^ r) (false ^^ s) (bif h then ↑W.length - 1 - i else i))
    cases h <;> simpa [← e] using k _ _ _ _ f
  --> k : lev (img h false W) d ≤ M;  i : ℤ;  s r : Bool;  t : ℕ;  f : Ends t (look W r s i)
  --> ⊢ Ends t (look (img h false W) (h ^^ r) s (bif h then ↑W.length - 1 - i else i))
  · cases h <;> simpa [look_img]

theorem dec_spec (h : ∀ d, unpack x d = lev W d) : dec x = new W ∧ (x = 132354 ↔ Dead W) := by
  have a := @lev_le_lev _ W true _ (d' := false)
  --> a : 256 ≤ lev W true → lev W true ≤ lev W false
  have b := @lev_le_lev _ W false _ (d' := true)
  --> b : 256 ≤ lev W false → lev W false ≤ lev W true
  simp only [new, dead_iff false, ← funext h, unpack, cond] at a b ⊢
  --> a : 256 ≤ x / 512 → x / 512 ≤ x % 512;  b : 256 ≤ x % 512 → x % 512 ≤ x / 512
  --> ⊢ (dec x = if 257 ≤ x % 512 then none else some (unpack x)) ∧ (x = 132354 ↔ x % 512 = 258)
  exact ⟨if_congr (by omega) rfl rfl, by omega⟩

theorem eval_left : dec (cb_eval p n a b 0) = new (win a (mid p n) b) ∧ (cb_eval p n a b 0 = 132354 ↔ Dead (win a (mid p n) b)) :=
  dec_spec (unpack_eval false)

theorem eval_right : dec (cb_eval p n a b 1) = new (win b (mid p n).reverse a) ∧
    (cb_eval p n a b 1 = 132354 ↔ Dead (win b (mid p n).reverse a)) := reverse_win ▸ dec_spec (unpack_eval true)

variable [SmallOK] [SymFacts]

theorem dec_old : dec (cb_old p n a b 0) = old a (mid p n) b ∧ dec (cb_old p n a b 1) = old b (mid p n).reverse a := by
  simp only [cb_old, old, par_eq, ite_not, small_eq, large_flip, apply_ite dec, dec_min, eval_left, eval_right]
  exact ⟨rfl, rfl⟩

theorem dec_new : (cb_new p n a b ≠ 132354 ↔ Ready a (mid p n) b) ∧
    (Ready a (mid p n) b → dec (cb_new p n a b) = new (win a (mid p n) b)) := by
  have e x : min x 131841 ≠ 132354 := by omega
  have k := eval_left (p := p) (n := n) (a := a) (b := b)
  --> k : dec (cb_eval p n (↑a) (↑b) 0) = new (win a (mid p n) b) ∧ (cb_eval p n (↑a) (↑b) 0 = 132354 ↔ Dead (win a (mid p n) b))
  simp only [cb_new, Ready, par_eq, Ne, small_eq, eval_left, val_eq_zero]
  generalize cb_eval p n a b 0 = x at k
  --> x : ℕ;  k : dec x = new (win a (mid p n) b) ∧ (x = 132354 ↔ Dead (win a (mid p n) b))  ⊢ (long)
  split_ifs with h1 h2 h3
  --> h1 : Large (win a.par (mid p n) b);  h2 : a = 0
  --> ⊢ (¬x = 132354 ↔ Large (win a.par (mid p n) b) ∧ ¬Dead (win a.par (mid p n) b) ∧ (a = 0 ∨ Large (win a (mid p n) b.par))) ∧ (Large (win a.par (mid p n) b) ∧ ¬Dead (win a.par (mid p n) b) ∧ (a = 0 ∨ Large (win a (mid p n) b.par)) → dec x = new (win a (mid p n) b))
  · subst h2; /-> k : dec x = new (win 0 (mid p n) b) ∧ (x = 132354 ↔ Dead (win 0 (mid p n) b));  h1 : Large (win (Blk.par 0) (mid p n) b)  ⊢ (¬x = 132354 ↔ Large (win (Blk.par 0) (mid p n) b) ∧ ¬Dead (win (Blk.par 0) (mid p n) b) ∧ (0 = 0 ∨ Large (win 0 (mid p n) b.par))) ∧ (Large (win (Blk.par 0) (mid p n) b) ∧ ¬Dead (win (Blk.par 0) (mid p n) b) ∧ (0 = 0 ∨ Large (win 0 (mid p n) b.par)) → dec x = new (win 0 (mid p n) b)) -/ simp_all [dead_stop]
  --> h1 : Large (win a.par (mid p n) b);  h2 : ¬a = 0
  --> h3 : ¬Large (win a (mid p n) b.par) ∨ Dead (win a.par (mid p n) b)
  --> ⊢ (¬132354 = 132354 ↔ Large (win a.par (mid p n) b) ∧ ¬Dead (win a.par (mid p n) b) ∧ (a = 0 ∨ Large (win a (mid p n) b.par))) ∧ (Large (win a.par (mid p n) b) ∧ ¬Dead (win a.par (mid p n) b) ∧ (a = 0 ∨ Large (win a (mid p n) b.par)) → dec 132354 = new (win a (mid p n) b))
  · simp only [not_true, false_iff]; /-> ⊢ ¬(Large (win a.par (mid p n) b) ∧ …) ∧ … -/ tauto
  --> h1 : Large (win a.par (mid p n) b);  h2 : ¬a = 0
  --> h3 : ¬(¬Large (win a (mid p n) b.par) ∨ Dead (win a.par (mid p n) b))
  --> ⊢ (¬min x 131841 = 132354 ↔ Large (win a.par (mid p n) b) ∧ ¬Dead (win a.par (mid p n) b) ∧ (a = 0 ∨ Large (win a (mid p n) b.par))) ∧ (Large (win a.par (mid p n) b) ∧ ¬Dead (win a.par (mid p n) b) ∧ (a = 0 ∨ Large (win a (mid p n) b.par)) → dec (min x 131841) = new (win a (mid p n) b))
  all_goals simp_all [dec_min]

theorem candidate_spec (h : ok_candidate p n a b = 1) (hW : Legal (win a (mid p n) b)) : Good a (mid p n) b := by
  have flip (h : Null b (mid p n).reverse a) (ha : a ≠ 0) : Good a (mid p n) b := by
    simpa using (h.good (reverse_win ▸ hW.reverse) ha).reverse
  simp only [ok_candidate, ite_one, Ne, val_eq_zero, par_eq, small_eq, cb_listed, ite_and_one, rel_one] at h
  obtain ⟨hb, h⟩ | ⟨ha, h⟩ | h | h := h
  --> right✝ : True;  hb : ¬b = 0;  h : ¬Large (win a.par (mid p n) b)
  · exact Null.good (fun _ r => (h r.1).elim) hW hb
  --> right✝ : True;  ha : ¬a = 0;  h : ¬Large (win a (mid p n) b.par)
  · exact flip (fun _ r => (h (large_flip.1 r.1)).elim) ha
  --> right✝ : True;  h : ix_entry p n ↑a ↑b < en_count ∧ ewin (ix_entry p n ↑a ↑b) = win a (mid p n) b
  · exact .inl ⟨_, h⟩
  --> right✝ : True
  --> h : (if ¬b = 0 then cb_stays p n (↑a) (↑b) 0 (cb_new p n ↑a ↑b) else if ¬a = 0 then cb_stays p n (↑a) (↑b) 1 (cb_eval p n (↑a) (↑b) 1) else if n = 1 then 1 else cb_regular (cb_eval p n (↑a) (↑b) 0) (cb_eval p n (↑a) (↑b) 1) (cb_old p n (↑a) (↑b) 0) (cb_old p n (↑a) (↑b) 1)) = 1
  by_cases hb : b = 0
  swap
  --> hb : ¬b = 0
  · refine Null.good (fun _ r => ?_) hW hb
    --> x✝ : b ≠ 0;  r : Ready a (mid p n) b  ⊢ new (win a (mid p n) b) = old a (mid p n) b
    rw [if_pos hb] at h
    --> h : cb_stays p n (↑a) (↑b) 0 (cb_new p n ↑a ↑b) = 1
    rw [← dec_new.2 r, (ite_one.1 h).resolve_left (dec_new.1.2 r), dec_old.1]
  --> hb : b = 0
  rw [ite_not, if_pos hb] at h
  --> h : (if ¬a = 0 then … else …) = 1
  by_cases ha : a = 0
  swap
  --> ha : ¬a = 0
  · refine flip (fun _ r => ?_) ha
    --> x✝ : a ≠ 0;  r : Ready b (mid p n).reverse a
    --> ⊢ new (win b (mid p n).reverse a) = old b (mid p n).reverse a
    rw [if_pos ha, cb_stays, ite_one, eval_right.2] at h
    --> h : Dead (win b (mid p n).reverse a) ∨ cb_eval p n (↑a) (↑b) 1 = cb_old p n (↑a) (↑b) 1
    rw [← eval_right.1, h.resolve_left (by simpa [hb, dead_stop] using r.2.1), dec_old.2]
  --> ha : a = 0
  rw [ite_not, if_pos ha, ite_or_one, cb_regular, ite_one] at h
  --> h : n = 1 ∨ 131841 ≤ max (cb_eval p n (↑a) (↑b) 0) (cb_eval p n (↑a) (↑b) 1) ∧ 131841 ≤ max (cb_old p n (↑a) (↑b) 0) (cb_old p n (↑a) (↑b) 1) ∨ cb_eval p n (↑a) (↑b) 0 = cb_old p n (↑a) (↑b) 0 ∧ cb_eval p n (↑a) (↑b) 1 = cb_old p n (↑a) (↑b) 1
  subst ha hb
  --> hW : Legal (win 0 (mid p n) 0);  flip : Null 0 (mid p n).reverse 0 → 0 ≠ 0 → Good 0 (mid p n) 0
  --> h : n = 1 ∨ 131841 ≤ max (cb_eval p n (↑0) (↑0) 0) (cb_eval p n (↑0) (↑0) 1) ∧ 131841 ≤ max (cb_old p n (↑0) (↑0) 0) (cb_old p n (↑0) (↑0) 1) ∨ cb_eval p n (↑0) (↑0) 0 = cb_old p n (↑0) (↑0) 0 ∧ cb_eval p n (↑0) (↑0) 1 = cb_old p n (↑0) (↑0) 1
  --> ⊢ Good 0 (mid p n) 0
  refine .inr ⟨nofun, nofun, fun _ _ => ?_⟩
  --> x✝¹ x✝ : 0 = 0  ⊢ (mid p n).length = 1 ∨ Regular (mid p n)
  simp only [Regular, Killed, reverse_win, ← eval_left.1, ← eval_right.1, ← dec_old.1, ← dec_old.2, dec_eq_none, ← le_max_iff, length_mid]
  --> ⊢ n = 1 ∨ 131841 ≤ max (cb_eval p n (↑0) (↑0) 0) (cb_eval p n (↑0) (↑0) 1) ∧ 131841 ≤ max (cb_old p n (↑0) (↑0) 0) (cb_old p n (↑0) (↑0) 1) ∨ dec (cb_eval p n (↑0) (↑0) 0) = dec (cb_old p n (↑0) (↑0) 0) ∧ dec (cb_eval p n (↑0) (↑0) 1) = dec (cb_old p n (↑0) (↑0) 1)
  exact h.imp_right (.imp_right (.imp (congrArg _) (congrArg _)))

theorem prune_spec (h : cb_prune p n a b = 1) : a = ⊤ ∧ Large (win a (mid p n) b) ∨ Dead (win a (mid p n) b) := by
  refine (ite_one.1 h).imp (.imp val_eq_top.1 small_eq.1) fun h => ?_
  --> h : cb_val (cb_killer p n (↑a) (↑b) (cb_small p n ↑a ↑b + 1)) 0 0 = 132354
  --> ⊢ Dead (win a (mid p n) b)
  obtain ⟨r, s, i, f⟩ : ∃ r s i, Fit (cb_killer p n a b (cb_small p n a b + 1)) _ := hinted_fit _
  --> r s : Bool;  i : ℤ
  --> f : Fit (cb_killer p n (↑a) (↑b) (cb_small p n ↑a ↑b + 1)) (look (win a (mid p n) b) r s i)
  have e : level _ _ _ = 258 := (unpack_val f.1 false false false).symm.trans (congrArg (· % 512) h)
  --> e : level (cb_killer p n (↑a) (↑b) (cb_small p n ↑a ↑b + 1)) false (false ^^ false) = 258
  obtain _ | ⟨-, k⟩ | ⟨-, _ | ⟨_, -⟩ | ⟨_, -⟩⟩ := level_cases f.1 e <;> first | exact ⟨_, r, s, i, f, k⟩ | omega

end L.Comb
end
end

section -- L.Comb.Check
/-! # The checks on the tree and on the small windows. -/

set_option autoImplicit false
set_option maxHeartbeats 100000

noncomputable section
namespace L.Comb
open Numerics
open scoped Classical

class Checked : Prop where
  facts : VerifyNum_facts

variable [BlockOK] {a b c : Blk} {U W m : List Blk} {p n k t e f : ℕ}

theorem mirror_spec (h : ok_mirror t f = 1) (hf : f ≤ 128) : Below (pat t) (fun j => ng (isMiss t) (pat t (-j))) (128 - f) := by
  induction f using Nat.strong_induction_on with | _ f ih
  --> ih : ∀ m < f, ok_mirror t m = 1 → m ≤ 128 → Below (pat t) (fun j => ng (isMiss t) (pat t (-j))) (128 - ↑m)
  have e1 : tr_pat t (256 - f) = pat t (128 - f) := by rw [pat_eq]; congr 2; /-> ⊢ ↑(256 - f) - 128 = 128 - ↑f -/ omega
  have e2 : (if 8 < bk_lo (tr_pat t 128) then bk_neg (tr_pat t f) else tr_pat t f) = (ng (isMiss t) (pat t (-(128 - f)))).val := by
    simp [pat_eq, ng, isMiss, neg_eq, Bool.cond_eq_ite, apply_ite Blk.val]
  rw [ok_mirror, e1, e2, ite_or_one, ite_and_one] at h
  --> h : bk_hi ↑(pat t (128 - ↑f)) < bk_lo ↑(ng (isMiss t) (pat t (-(128 - ↑f)))) ∨ (f ≠ 0 ∧ ↑(pat t (128 - ↑f)) = ↑(ng (isMiss t) (pat t (-(128 - ↑f)))) ∧ ↑(pat t (128 - ↑f)) < bk_top) ∧ ok_mirror t (f - 1) = 1
  obtain h | ⟨⟨_, e, lt⟩, h⟩ := h
  --> h : bk_hi ↑(pat t (128 - ↑f)) < bk_lo ↑(ng (isMiss t) (pat t (-(128 - ↑f))))
  · exact ⟨_, le_rfl, h, fun _ a b => (a.not_gt b).elim⟩
  --> h : ok_mirror t (f - 1) = 1;  left✝ : f ≠ 0
  --> e : ↑(pat t (128 - ↑f)) = ↑(ng (isMiss t) (pat t (-(128 - ↑f))));  lt : ↑(pat t (128 - ↑f)) < bk_top
  obtain ⟨j, _, h, k⟩ := ih _ (by omega) h (by omega)
  --> j : ℤ;  left✝ : 128 - ↑(f - 1) ≤ j
  --> h : bk_hi ↑(pat t j) < bk_lo ↑((fun j => ng (isMiss t) (pat t (-j))) j)
  --> k : ∀ (i : ℤ), 128 - ↑(f - 1) ≤ i → i < j → pat t i = (fun j => ng (isMiss t) (pat t (-j))) i ∧ (pat t i).Atom
  refine ⟨j, by omega, h, fun i a b => ?_⟩
  --> i : ℤ;  a : 128 - ↑f ≤ i;  b : i < j
  --> ⊢ pat t i = (fun j => ng (isMiss t) (pat t (-j))) i ∧ (pat t i).Atom
  obtain rfl | a := a.eq_or_lt
  --> a : 128 - ↑f ≤ 128 - ↑f;  b : 128 - ↑f < j
  --> ⊢ pat t (128 - ↑f) = (fun j => ng (isMiss t) (pat t (-j))) (128 - ↑f) ∧ (pat t (128 - ↑f)).Atom
  exacts [⟨Blk.ext e, atom_of_lt lt⟩, k i (by omega) b]

theorem node_spec (h : ok_tree t = 1) : NodeFacts t := by
  obtain ⟨h, e1, e2, l, kid, -⟩ := ite_one.1 h
  --> h : tr_mark t ≤ 128 ∧ tr_mark t ≤ tr_len t + 1 ∧ tr_len t < tr_mark t + 128 ∧ tr_kind t ≤ 8 ∧ (tr_deg t = 0 ∨ tr_kind t % 6 = 0) ∧ (tr_a t ≠ 0 ∨ tr_mark t ≠ 0) ∧ (tr_b t ≠ 0 ∨ tr_mark t ≤ tr_len t) ∧ (tr_len t = 0 ∨ tr_a t ≠ bk_top ∧ tr_b t ≠ bk_top) ∧ (tr_a t = 0 ∨ tr_kind t ≠ 3 ∧ tr_kind t ≠ 5) ∧ (tr_b t = 0 ∨ tr_kind t ≠ 4 ∧ tr_kind t ≠ 5) ∧ (tr_a t = 0 ∨ tr_b t = 0 ∨ tr_kind t ≠ 6)
  --> e1 : tr_left t = tr_a t;  e2 : tr_right t = tr_b t;  l : ok_letters (tr_ptr t) (tr_len t) = 1
  --> kid : ∀ j < tr_deg t, t < tr_first t ∧ tr_first t + j < tr_count ∧ tr_par (tr_first t + j) = t ∧ ∀ i < j, bk_hi (tr_blk (tr_first t + i)) < bk_lo (tr_blk (tr_first t + j)) ∨ bk_hi (tr_blk (tr_first t + j)) < bk_lo (tr_blk (tr_first t + i))
  simp only [show tr_a t = ta t from rfl, show tr_b t = tb t from rfl, Ne, val_eq_zero, val_eq_top] at h
  --> h : tr_mark t ≤ 128 ∧ tr_mark t ≤ tr_len t + 1 ∧ tr_len t < tr_mark t + 128 ∧ tr_kind t ≤ 8 ∧ (tr_deg t = 0 ∨ tr_kind t % 6 = 0) ∧ (¬ta t = 0 ∨ ¬tr_mark t = 0) ∧ (¬tb t = 0 ∨ tr_mark t ≤ tr_len t) ∧ (tr_len t = 0 ∨ ¬ta t = ⊤ ∧ ¬tb t = ⊤) ∧ (ta t = 0 ∨ ¬tr_kind t = 3 ∧ ¬tr_kind t = 5) ∧ (tb t = 0 ∨ ¬tr_kind t = 4 ∧ ¬tr_kind t = 5) ∧ (ta t = 0 ∨ tb t = 0 ∨ ¬tr_kind t = 6)
  obtain ⟨m1, m2, m3, k1, k2, s1, s2, top, cl⟩ := h
  --> h : ok_tree t = 1;  m1 : tr_mark t ≤ 128;  m2 : tr_mark t ≤ tr_len t + 1
  --> m3 : tr_len t < tr_mark t + 128;  k1 : tr_kind t ≤ 8;  k2 : tr_deg t = 0 ∨ tr_kind t % 6 = 0
  --> s1 : ¬ta t = 0 ∨ ¬tr_mark t = 0;  s2 : ¬tb t = 0 ∨ tr_mark t ≤ tr_len t
  --> top : tr_len t = 0 ∨ ¬ta t = ⊤ ∧ ¬tb t = ⊤
  --> cl : (ta t = 0 ∨ ¬tr_kind t = 3 ∧ ¬tr_kind t = 5) ∧ (tb t = 0 ∨ ¬tr_kind t = 4 ∧ ¬tr_kind t = 5) ∧ (ta t = 0 ∨ tb t = 0 ∨ ¬tr_kind t = 6)
  refine ⟨⟨m1, m2, m3⟩, ⟨k1, k2⟩, ⟨s1, s2⟩, top, cl, ⟨e1, e2⟩, letters_spec l, ?_, ?_⟩ <;> clear k2 s1 s2 top cl
  --> ⊢ ∀ (u : ℕ), Kid t u → t < u ∧ u < tr_count ∧ tr_par u = t
  · rintro _ ⟨j, hj, rfl⟩
    --> j : ℕ;  hj : j < tr_deg t
    --> ⊢ t < tr_first t + j ∧ tr_first t + j < tr_count ∧ tr_par (tr_first t + j) = t
    obtain ⟨a, b, c, -⟩ := kid j hj
    --> a : t < tr_first t;  b : tr_first t + j < tr_count;  c : tr_par (tr_first t + j) = t
    exact ⟨by omega, b, c⟩
  --> ⊢ ∀ (u v : ℕ) (c : Blk), Kid t u → Kid t v → c ≤ tblk u → c ≤ tblk v → ¬u < v
  · rintro _ _ c ⟨i, -, rfl⟩ ⟨j, hj, rfl⟩ a b lt
    --> c : Blk;  i j : ℕ;  hj : j < tr_deg t;  a : c ≤ tblk (tr_first t + i);  b : c ≤ tblk (tr_first t + j)
    --> lt : tr_first t + i < tr_first t + j  ⊢ False
    have := (kid j hj).2.2.2 i (by omega)
    --> this : bk_hi (tr_blk (tr_first t + i)) < bk_lo (tr_blk (tr_first t + j)) ∨ bk_hi (tr_blk (tr_first t + j)) < bk_lo (tr_blk (tr_first t + i))
    have := c.ok.lo_le
    --> this : bk_lo ↑c ≤ bk_hi ↑c
    simp only [le_def, tblk] at a b; /-> a : bk_lo (tr_blk (tr_first t + i)) ≤ bk_lo ↑c ∧ bk_hi ↑c ≤ bk_hi (tr_blk (tr_first t + i));  b : bk_lo (tr_blk (tr_first t + j)) ≤ bk_lo ↑c ∧ bk_hi ↑c ≤ bk_hi (tr_blk (tr_first t + j)) -/ omega

theorem child_spec (h : ok_tree t = 1) (ne : t ≠ 0) : ChildFacts t := by
  have := (node_spec h).mark.1
  --> this : tr_mark t ≤ 128
  obtain ⟨top, r, split, void, mirror⟩ := (ite_one.1 h).2.2.2.2.2.resolve_left ne
  --> top : tr_pat t 128 ≠ bk_top
  --> r : ok_refines t (tr_par t) (tr_ptr t) (tr_len t) (tr_a t) (tr_b t) (tr_ptr (tr_par t)) (tr_len (tr_par t)) (tr_a (tr_par t)) (tr_b (tr_par t)) = 1
  --> split : tr_deg t = 0 ∨ ok_split t = 1
  --> void : tr_deg t ≠ 0 ∨ tr_kind t % 6 ≠ 0 ∨ 6 < tr_kind (cb_killer (tr_ptr t) (tr_len t) (tr_a t) (tr_b t) 0)
  --> mirror : tr_kind t ≠ 2 ∨ ok_mirror t 128 = 1
  obtain ⟨lt, k1, k2, nt, l1, l2, s1, s2, o1, o2, e, -⟩ := ite_one.1 r
  --> lt : tr_par t < t;  k1 : tr_first (tr_par t) ≤ t;  k2 : t < tr_first (tr_par t) + tr_deg (tr_par t)
  --> nt : tr_blk t ≠ bk_top;  l1 : bk_lo (tr_pat (tr_par t) (tr_off (tr_par t))) ≤ bk_lo (tr_blk t)
  --> l2 : bk_hi (tr_blk t) ≤ bk_hi (tr_pat (tr_par t) (tr_off (tr_par t)))
  --> s1 : tr_mark (tr_par t) + 128 - tr_mark t ≤ 128
  --> s2 : tr_len (tr_par t) + 128 ≤ tr_len t + (tr_mark (tr_par t) + 128 - tr_mark t)
  --> o1 : 128 ≤ tr_mark t + tr_off (tr_par t);  o2 : tr_mark t + tr_off (tr_par t) ≤ tr_len t + 129
  --> e : ∀ j < tr_len t + 2, cb_get (tr_ptr t) (tr_len t) (tr_a t) (tr_b t) (j + 128) = if j + 128 = tr_mark t + tr_off (tr_par t) then tr_blk t else cb_get (tr_ptr (tr_par t)) (tr_len (tr_par t)) (tr_a (tr_par t)) (tr_b (tr_par t)) (j + (tr_mark (tr_par t) + 128 - tr_mark t))
  rw [pat_eq] at top l1 l2
  --> top : ↑(pat t (↑128 - 128)) ≠ bk_top
  --> l1 : bk_lo ↑(pat (tr_par t) (↑(tr_off (tr_par t)) - 128)) ≤ bk_lo (tr_blk t)
  --> l2 : bk_hi (tr_blk t) ≤ bk_hi ↑(pat (tr_par t) (↑(tr_off (tr_par t)) - 128))
  refine ⟨val_eq_top.not.1 top, lt, ⟨t - tr_first (tr_par t), by omega⟩, val_eq_top.not.1 nt, ⟨l1, l2⟩, fun j => ?_, fun d => ?_,
    fun a b => ⟨_, (void.neg_resolve_left a).neg_resolve_left b⟩, fun k => mirror_spec (mirror.neg_resolve_left k) le_rfl⟩
  --> j : ℤ  ⊢ pat t j = if j = off (tr_par t) then tblk t else pat (tr_par t) j
  · clear split void mirror
    have len t : (twin t).length = tr_len t + 2 := by simp [twin]
    rw [pat, pat, off]
    --> ⊢ pt (twin t) (↑(tr_mark t) + j) = if j = ↑(tr_off (tr_par t)) - 128 then tblk t else pt (twin (tr_par t)) (↑(tr_mark (tr_par t)) + j)
    by_cases k : tr_mark t + j < 0 ∨ (twin t).length ≤ tr_mark t + j <;> have := len t
    --> k : ↑(tr_mark t) + j < 0 ∨ ↑(twin t).length ≤ ↑(tr_mark t) + j;  this : (twin t).length = tr_len t + 2
    · rw [pt_out k, if_neg (by omega), pt_out (by rw [len]; /-> ⊢ ↑(tr_mark (tr_par t)) + j < 0 ∨ ↑(tr_len (tr_par t) + 2) ≤ ↑(tr_mark (tr_par t)) + j -/ omega)]
    --> k : ¬(↑(tr_mark t) + j < 0 ∨ ↑(twin t).length ≤ ↑(tr_mark t) + j)
    --> this : (twin t).length = tr_len t + 2
    lift tr_mark t + j to ℕ using by omega with i hi
    --> i : ℕ;  hi : ↑i = ↑(tr_mark t) + j;  k : ¬(↑i < 0 ∨ ↑(twin t).length ≤ ↑i)  ⊢ pt (twin t) ↑i = …
    refine Blk.ext (get_nat.symm.trans ((e i (by omega)).trans ?_))
    --> ⊢ (if i + 128 = tr_mark t + tr_off (tr_par t) then tr_blk t else cb_get (tr_ptr (tr_par t)) (tr_len (tr_par t)) (tr_a (tr_par t)) (tr_b (tr_par t)) (i + (tr_mark (tr_par t) + 128 - tr_mark t))) = ↑(if j = ↑(tr_off (tr_par t)) - 128 then tblk t else …)
    rw [apply_ite Blk.val]
    --> ⊢ … = if j = ↑(tr_off (tr_par t)) - 128 then ↑(tblk t) else ↑(pt (twin (tr_par t)) (↑(tr_mark (tr_par t)) + j))
    exact if_congr (by omega) rfl ((get_eq (a := ta _) (b := tb _) _).trans (congrArg (pt _ · |>.val) (by omega)))
  --> d : tr_deg t ≠ 0
  --> ⊢ ¬(pat t (off t)).Atom ∧ ∃ d, (d = 1 ∨ d = -1) ∧ (off t = 0 ∨ pat t (off t + d) ≠ 0 ∧ pat t (off t + d) ≠ ⊤) ∧ ∀ (c : Blk), c ≠ ⊤ → c.par = pat t (off t) → (∃ u, Kid t u ∧ c ≤ tblk u) ∨ off t ≠ 0 ∧ ∀ y ≤ pat t (off t + d), ¬Ok (pat t (off t + 2 * d)) y c
  replace split := ite_one.1 (split.resolve_left d)
  clear * - split
  obtain ⟨d, hd, e⟩ : ∃ d : ℤ, (d = 1 ∨ d = -1) ∧
      ∀ k ≤ 2, ((if tr_off t < 128 then tr_off t + k else tr_off t - k : ℕ) : ℤ) - 128 = off t + k * d := by
    by_cases k : tr_off t < 128 <;> simp only [k, if_true, if_false, off]
    --> k : tr_off t < 128
    --> ⊢ ∃ d, (d = 1 ∨ d = -1) ∧ ∀ k ≤ 2, ↑(tr_off t + k) - 128 = ↑(tr_off t) - 128 + ↑k * d
    exacts [⟨1, .inl rfl, by omega⟩, ⟨-1, .inr rfl, by omega⟩]
  simp only [pat_eq, e 1 one_le_two, e 2 le_rfl, Nat.cast_one, one_mul, Ne, val_eq_zero, val_eq_top,
    show tr_off t = 128 ↔ off t = 0 by rw [off]; omega] at split
  obtain ⟨a1, a2, y, k⟩ := split
  --> a1 : bk_top ≤ ↑(pat t (↑(tr_off t) - 128));  a2 : ↑(pat t (↑(tr_off t) - 128)) + 2 ≤ bk_last
  --> y : off t = 0 ∨ ¬pat t (off t + d) = 0 ∧ ¬pat t (off t + d) = ⊤ ∧ (↑(pat t (off t + d)) < bk_top ∨ pat t (off t + ↑2 * d) = ⊤)
  --> k : ∀ j < bk_deg ↑(pat t (↑(tr_off t) - 128)), ¬tr_pick (tr_first t) (tr_deg t) (bk_lo (bk_kid (↑(pat t (↑(tr_off t) - 128))) j)) (bk_hi (bk_kid (↑(pat t (↑(tr_off t) - 128))) j)) = 0 ∨ ¬off t = 0 ∧ ¬cb_gram (↑(pat t (off t + ↑2 * d))) (↑(pat t (off t + d))) (bk_kid (↑(pat t (↑(tr_off t) - 128))) j) = 1
  refine ⟨not_not.2 ⟨a1, a2⟩, d, hd, y.imp_right (.imp_right (·.1)), fun c hc e => ?_⟩
  --> c : Blk;  hc : c ≠ ⊤;  e : c.par = pat t (off t)
  obtain ⟨j, hj, e⟩ := e ▸ (c.ok.ne hc).2.2.1
  --> j : ℕ;  hj : j < bk_deg ↑(pat t (off t));  e : bk_kid (↑(pat t (off t))) j = ↑c
  replace k := k j hj
  --> k : ¬tr_pick (tr_first t) (tr_deg t) (bk_lo (bk_kid (↑(pat t (↑(tr_off t) - 128))) j)) (bk_hi (bk_kid (↑(pat t (↑(tr_off t) - 128))) j)) = 0 ∨ ¬off t = 0 ∧ ¬cb_gram (↑(pat t (off t + ↑2 * d))) (↑(pat t (off t + d))) (bk_kid (↑(pat t (↑(tr_off t) - 128))) j) = 1
  rw [← off, e] at k
  --> k : ¬tr_pick (tr_first t) (tr_deg t) (bk_lo ↑c) (bk_hi ↑c) = 0 ∨ ¬off t = 0 ∧ ¬cb_gram ↑(pat t (off t + ↑2 * d)) ↑(pat t (off t + d)) ↑c = 1
  refine k.imp (fun k => ⟨_, (pick_spec t c).resolve_right (k ·.1)⟩) fun k => ⟨k.1, fun x le ⟨_, _, g⟩ => k.2 ?_⟩
  --> k : ¬off t = 0 ∧ ¬cb_gram ↑(pat t (off t + ↑2 * d)) ↑(pat t (off t + d)) ↑c = 1;  x : Blk
  --> le : x ≤ pat t (off t + d);  x✝ : Ok (pat t (off t + 2 * d)) x c;  left✝¹ : x.Atom;  left✝ : x ≠ 0
  --> g : cb_gram ↑(pat t (off t + 2 * d)) ↑x ↑c = 1
  --> ⊢ cb_gram ↑(pat t (off t + ↑2 * d)) ↑(pat t (off t + d)) ↑c = 1
  obtain ⟨-, nt, a | a⟩ := y.resolve_left k.1
  --> nt : ¬pat t (off t + d) = ⊤;  a : ↑(pat t (off t + d)) < bk_top
  · exact (atom_of_lt a).eq le ▸ g
  --> nt : ¬pat t (off t + d) = ⊤;  a : pat t (off t + ↑2 * d) = ⊤
  · exact gram_iff.2 ⟨.inl a, sort_eq le nt ▸ (gram_iff.1 g).2.1, .inl a⟩

variable [V : Checked]

instance treeFacts : TreeFacts where
  root := have ⟨a, b, c, d, e⟩ := V.1.1; ⟨a, b, val_eq_top.1 c, val_eq_top.1 d, e⟩
  node h := node_spec (V.1.2.1 _ h)
  child h := child_spec (V.1.2.1 _ h)

theorem entry_spec (h : e < en_count) : (en_rank e < en_count ∧ nd_item e < en_count ∧ nd_item (en_rank e) = e ∧ en_rank (nd_item e) = e) ∧
    ix_key (e - 1) ≤ ix_key e ∧ en_len e ≠ 0 ∧ ea (ineg e) = -ea e ∧ en_len (irev e) = en_len e ∧ en_len (ineg e) = en_len e ∧
    ok_images (en_ptr e) (en_ptr (irev e)) (en_ptr (ineg e)) (en_len e) = 1 :=
  have ⟨a, b, c, d, s, n, l, k, x, i⟩ := ite_one.1 (V.1.2.2.2.2.2.1.2 e h)
  ⟨⟨a, b, c, d⟩, s, n, Blk.ext (x.trans (neg_eq (ea e))), l, k, i⟩

instance symFacts : SymFacts where
  four := V.1.2.2.2.2.2.1.1
  rev h := have ⟨l, _, i⟩ := (entry_spec h).2.2.2.2; (congrArg _ l).trans (images_spec i).1
  neg h := have ⟨a, _, l, i⟩ := (entry_spec h).2.2.2; ⟨a, (congrArg _ l).trans (images_spec i).2⟩

theorem proper_entry (h : e < en_count) [SmallOK] : Proper (ea e) (emid e) (ea (irev e)) := by
  have := en_four
  --> this : en_count % 4 = 0
  refine four_ind (P := fun e => Legal (ewin e) ∧ ⊤ ∉ ewin e ∧ ∀ c ∈ emid e, c.val < bk_top) en_four h (4 * (e / 4)) (by omega)
    (grammar_spec (V.1.2.2.2.2.2.2.2.2.2.2.1 _ (by omega))) (fun e h k => ?_) fun e h k => ?_
  --> h✝ : e✝ < en_count;  k : Legal (ewin e) ∧ ⊤ ∉ ewin e ∧ ∀ c ∈ emid e, ↑c < bk_top
  --> ⊢ Legal (ewin (irev e)) ∧ ⊤ ∉ ewin (irev e) ∧ ∀ c ∈ emid (irev e), ↑c < bk_top
  · rw [ewin_rev h, SymFacts.rev h]; /-> ⊢ Legal (ewin e).reverse ∧ ⊤ ∉ (ewin e).reverse ∧ ∀ c ∈ (emid e).reverse, ↑c < bk_top -/ exact k.imp .reverse (by simp only [List.mem_reverse, imp_self])
  --> h✝ : e✝ < en_count;  k : Legal (ewin e) ∧ ⊤ ∉ ewin e ∧ ∀ c ∈ emid e, ↑c < bk_top
  --> ⊢ Legal (ewin (ineg e)) ∧ ⊤ ∉ ewin (ineg e) ∧ ∀ c ∈ emid (ineg e), ↑c < bk_top
  rw [ewin_neg h, (SymFacts.neg h).2]
  --> ⊢ Legal (negL (ewin e)) ∧ ⊤ ∉ negL (ewin e) ∧ ∀ c ∈ negL (emid e), ↑c < bk_top
  refine ⟨k.1.neg, by simpa [negL] using k.2.1, List.forall_mem_map.2 fun c hc => ?_⟩
  --> c : Blk;  hc : c ∈ emid e  ⊢ ↑(-c) < bk_top
  have lt := k.2.2 c hc
  --> lt : ↑c < bk_top
  have := top_facts
  --> this : bk_top % 2 = 0 ∧ 10 ≤ bk_top ∧ bk_top ≤ 268435456 ∧ bk_top + 2 ≤ bk_last
  rw [(letter_facts lt).2.2]; /-> ⊢ (if ↑c < 4 then ↑c else ↑c + 1 - 2 * (↑c % 2)) < bk_top -/ split_ifs <;> omega

def smid (k : ℕ) : List Blk := mid (sm_ptr k) (sm_len k)
def Visit (k : ℕ) (a b : Blk) : Prop := ∃ f, ok_visit f k (sm_ptr k) (sm_len k) a b = 1
def Live (W : List Blk) : Prop := Legal W ∧ ¬Dead W

theorem Live.pre (h : Live W) (p : Pre U W) : Live U := ⟨h.1.pre p, mt (·.pre p) h.2⟩

variable [SmallOK]

theorem Visit.step (h : Visit k a b) (L : Live (win a (smid k) b)) (s : a = ⊤ → ¬Large (win a (smid k) b)) :
    (a ≠ ⊤ → b ≠ ⊤ → Good a (smid k) b) ∧ (a = ⊤ → b.Atom ∧ b ≠ 0 → ∃ j < 4 * sm_count, smid j = smid k ++ [b]) ∧
    ∀ c ≠ ⊤, (c.par = b → (a ≠ ⊤ → sm_flat b = 0) → ¬Large (win a.par (smid k) b) → Visit k a c) ∧
      (c.par = a → b = ⊤ → smid k ≠ [] → k % 4 = 0 → sm_flat a = 0 → ¬Large (win a (smid k) b) → Visit k c b) := by
  obtain ⟨f, h⟩ := h
  --> f : ℕ;  h : ok_visit f k (sm_ptr k) (sm_len k) ↑a ↑b = 1
  rw [ok_visit, ite_not_one, ite_or_one, mul_eq_one, mul_eq_one, ok_window, ite_one] at h
  obtain ⟨-, (⟨_, h⟩ | h) | h⟩ := h
  --> left✝ : sm_len k ≠ 0
  --> h : cb_gramAt (sm_ptr k) (sm_len k) (↑a) (↑b) (if ↑b = bk_top then 1 else sm_len k) ≠ 1
  · refine (h (gramAt_eq.trans (L.1 _ _ _ ?_).2.2)).elim
    --> ⊢ 0 ≤ ↑(if ↑b = bk_top then 1 else sm_len k) - 1 ∧ ↑(if ↑b = bk_top then 1 else sm_len k) = ↑(if ↑b = bk_top then 1 else sm_len k) - 1 + 1 ∧ ↑(if ↑b = bk_top then 1 else sm_len k) + 1 = ↑(if ↑b = bk_top then 1 else sm_len k) - 1 + 2 ∧ ↑(if ↑b = bk_top then 1 else sm_len k) + 1 < ↑(win a (smid k) b).length
    rw [length_win, smid, length_mid]; /-> ⊢ … ∧ … ∧ … ∧ … < ↑(sm_len k + 2) -/ split_ifs <;> omega
  --> h : cb_prune (sm_ptr k) (sm_len k) ↑a ↑b = 1
  · exact ((prune_spec h).elim (not_and.2 s) L.2).elim
  simp only [Ne, val_eq_top, val_eq_zero, par_eq, small_eq, or_iff_not_imp_left, Finset.prod_eq_one_iff, Finset.mem_range] at h
  obtain ⟨⟨h1, h2⟩, h3⟩ := h
  --> h3 : ∀ i < if b = ⊤ ∧ ¬sm_len k = 0 ∧ k % 4 = 0 ∧ sm_flat ↑a = 0 ∧ ¬Large (win a (mid (sm_ptr k) (sm_len k)) b) then bk_deg ↑a else 0, ok_visit (f - 1) k (sm_ptr k) (sm_len k) (bk_kid (↑a) i) ↑b = 1
  --> h1 : ¬b = ⊤ → if ¬a = ⊤ then ok_candidate (sm_ptr k) (sm_len k) ↑a ↑b = 1 else ¬b = 0 → ¬(bk_top ≤ ↑b ∧ ↑b + 2 ≤ bk_last) → ok_child (sm_ptr k) (sm_len k) (↑b) (sm_child k ↑b) = 1
  --> h2 : ∀ i < if ¬bk_deg ↑b = 0 ∧ (¬a = ⊤ → sm_flat ↑b = 0) ∧ ¬Large (win a.par (mid (sm_ptr k) (sm_len k)) b) then bk_deg ↑b else 0, ok_visit (f - 1) k (sm_ptr k) (sm_len k) (↑a) (bk_kid (↑b) i) = 1
  refine ⟨fun ha hb => candidate_spec ((if_pos ha).mp (h1 hb)) L.1, fun ha hb => ?_, fun c hc => ?_⟩
  --> ha : a = ⊤;  hb : b.Atom ∧ b ≠ 0  ⊢ ∃ j < 4 * sm_count, smid j = smid k ++ [b]
  · obtain ⟨lt, n, e, s⟩ := ite_one.1 ((if_neg (not_not.2 ha)).mp (h1 hb.1.ne_top) hb.2 hb.1)
    --> lt : sm_child k ↑b < 4 * sm_count;  n : sm_len (sm_child k ↑b) = sm_len k + 1
    --> e : cb_let (sm_ptr (sm_child k ↑b) + sm_len k + 1) = ↑b
    --> s : cb_same (sm_ptr (sm_child k ↑b)) (sm_ptr k) (sm_len k) = 1
    exact ⟨_, lt, by rw [smid, n, mid_succ, same_iff.1 s, Blk.ext (x := letAt _) e]; /-> ⊢ mid (sm_ptr k) (sm_len k) ++ [b] = smid k ++ [b] -/ rfl⟩
  --> c : Blk;  hc : c ≠ ⊤
  obtain ⟨j, hj, e⟩ := (c.ok.ne hc).2.2.1
  --> j : ℕ;  hj : j < bk_deg ↑c.par;  e : bk_kid (↑c.par) j = ↑c
  constructor <;> rintro rfl
  --> L : Live (win a (smid k) c.par);  s : a = ⊤ → ¬Large (win a (smid k) c.par)
  --> h3 : ∀ i < if c.par = ⊤ ∧ ¬sm_len k = 0 ∧ k % 4 = 0 ∧ sm_flat ↑a = 0 ∧ ¬Large (win a (mid (sm_ptr k) (sm_len k)) c.par) then bk_deg ↑a else 0, ok_visit (f - 1) k (sm_ptr k) (sm_len k) (bk_kid (↑a) i) ↑c.par = 1
  --> h1 : ¬c.par = ⊤ → if ¬a = ⊤ then ok_candidate (sm_ptr k) (sm_len k) ↑a ↑c.par = 1 else ¬c.par = 0 → ¬(bk_top ≤ ↑c.par ∧ ↑c.par + 2 ≤ bk_last) → ok_child (sm_ptr k) (sm_len k) (↑c.par) (sm_child k ↑c.par) = 1
  --> h2 : ∀ i < if ¬bk_deg ↑c.par = 0 ∧ (¬a = ⊤ → sm_flat ↑c.par = 0) ∧ ¬Large (win a.par (mid (sm_ptr k) (sm_len k)) c.par) then bk_deg ↑c.par else 0, ok_visit (f - 1) k (sm_ptr k) (sm_len k) (↑a) (bk_kid (↑c.par) i) = 1
  --> ⊢ (a ≠ ⊤ → sm_flat ↑c.par = 0) → ¬Large (win a.par (smid k) c.par) → Visit k a c
  exacts [fun f s => ⟨_, e ▸ h2 j (by rwa [if_pos ⟨hj.ne_bot, f, s⟩])⟩,
    fun hb ne k4 f s => ⟨_, e ▸ h3 j (by rwa [if_pos ⟨hb, mt (congrArg (mid _)) ne, k4, f, s⟩])⟩]

theorem flat_spec (b : Blk) : sm_flat b.par = 0 ∨ (sm_flat b ≠ 0 ∧ b.val ≠ 0) ∧ sm_class (bk_par b) = sm_class b :=
  have ⟨z, h⟩ := V.1.2.2.2.2.2.2.2.2.2.2.2.1
  (h b (Nat.lt_succ_of_le b.2)).imp (par_eq b ▸ ·) (.imp_left fun k => ⟨k, fun e => k (e.symm ▸ z)⟩)

theorem flat_par (h : sm_flat b = 0) : sm_flat b.par = 0 := (flat_spec b).resolve_right (·.1.1 h)

theorem Visit.right (h : Visit k a ⊤) (f : a ≠ ⊤ → sm_flat b.par = 0) (L : Live (win a (smid k) b))
    (s : ¬Large (win a.par (smid k) b.par)) : Visit k a b := by
  induction b using Blk.ind with
  --> f : a ≠ ⊤ → sm_flat ↑⊤.par = 0;  L : Live (win a (smid k) ⊤);  s : ¬Large (win a.par (smid k) ⊤.par)
  --> ⊢ Visit k a ⊤
  | top => exact h
  | par b hb ih =>
    --> hb : b ≠ ⊤
    --> ih : (a ≠ ⊤ → sm_flat ↑b.par.par = 0) → Live (win a (smid k) b.par) → ¬Large (win a.par (smid k) b.par.par) → Visit k a b.par
    replace L := L.pre (pre_of_le le_par)
    --> L : Live (a :: smid k ++ [b.par])
    exact (((ih (flat_par ∘ f) L (mt (·.pre (pre_of_le le_par)) s)).step L fun e => by simpa [e] using s).2.2 b hb).1 rfl f s

theorem string_spec (h : k < 4 * sm_count) : smid (irev k) = (smid k).reverse ∧ smid (ineg k) = negL (smid k) ∧ Visit k ⊤ ⊤ :=
  have ⟨r, s, i, v⟩ := ite_one.1 (V.1.2.2.1.2.2 k h)
  ⟨(congrArg _ r).trans (images_spec i).1, (congrArg _ s).trans (images_spec i).2, _, top_eq ▸ v⟩

theorem exists_string (L : Live (win ⊤ m ⊤)) (s : ¬Large (win ⊤ m ⊤)) : ∃ k < 4 * sm_count, smid k = m := by
  induction m using List.reverseRecOn with
  --> L : Live (win ⊤ [] ⊤);  s : ¬Large (win ⊤ [] ⊤)  ⊢ ∃ k < 4 * sm_count, smid k = []
  | nil => exact ⟨0, mul_pos four_pos V.1.2.2.1.1, congrArg (mid _) V.1.2.2.1.2.1⟩
  | append_singleton m b ih =>
    --> b : Blk;  ih : Live (win ⊤ m ⊤) → ¬Large (win ⊤ m ⊤) → ∃ k < 4 * sm_count, smid k = m
    --> L : Live (win ⊤ (m ++ [b]) ⊤);  s : ¬Large (win ⊤ (m ++ [b]) ⊤)
    --> ⊢ ∃ k < 4 * sm_count, smid k = m ++ [b]
    have p : Pre (win ⊤ m b) (win ⊤ (m ++ [b]) ⊤) := pre_iff.2 ⟨[⊤], b, by simp [win], le_rfl⟩
    have small {c} (le : b ≤ c) : ¬Large (win ⊤ m c) := mt (·.pre ((pre_of_le le).trans p)) s
    obtain ⟨k, hk, rfl⟩ := ih ((L.pre p).pre (pre_of_le le_top)) (small le_top)
    --> k : ℕ;  hk : k < 4 * sm_count
    --> ih : Live (win ⊤ (smid k) ⊤) → ¬Large (win ⊤ (smid k) ⊤) → ∃ k_1 < 4 * sm_count, smid k_1 = smid k
    --> L : Live (win ⊤ (smid k ++ [b]) ⊤);  s : ¬Large (win ⊤ (smid k ++ [b]) ⊤)
    --> p : Pre (win ⊤ (smid k) b) (win ⊤ (smid k ++ [b]) ⊤)
    --> small : ∀ {c : Blk}, b ≤ c → ¬Large (win ⊤ (smid k) c)
    --> ⊢ ∃ k_1 < 4 * sm_count, smid k_1 = smid k ++ [b]
    exact (((string_spec hk).2.2.right (absurd rfl) (L.pre p) (by simpa using small le_par)).step (L.pre p) fun _ => small le_rfl).2.1 rfl
      (L.1.letter (by simp))

theorem visit_left (hk : k < 4 * sm_count) (k4 : k % 4 = 0) (ne : smid k ≠ []) (L : Live (win a (smid k) ⊤))
    (f : sm_flat a.par = 0) (s : ¬Large (win a.par (smid k) ⊤)) : Visit k a ⊤ := by
  induction a using Blk.ind with
  --> L : Live (win ⊤ (smid k) ⊤);  f : sm_flat ↑⊤.par = 0;  s : ¬Large (win ⊤.par (smid k) ⊤)
  --> ⊢ Visit k ⊤ ⊤
  | top => exact (string_spec hk).2.2
  | par a ha ih =>
    --> ha : a ≠ ⊤
    --> ih : Live (win a.par (smid k) ⊤) → sm_flat ↑a.par.par = 0 → ¬Large (win a.par.par (smid k) ⊤) → Visit k a.par ⊤
    replace L : Live (win a.par _ _) := ⟨L.1.suf (suf_of_le le_par), mt (·.suf (suf_of_le le_par)) L.2⟩
    --> L : Live (win a.par (smid k) ⊤)
    exact (((ih L (flat_par f) (mt (·.suf (suf_of_le le_par)) s)).step L fun _ => s).2.2 a ha).2 rfl rfl ne k4 f s

def AllGood (m : List Blk) : Prop := ∀ a b, m ≠ [] ∧ a ≠ ⊤ ∧ b ≠ ⊤ → Live (win a m b) → ¬Large (win a.par m b.par) → Good a m b

theorem allGood (m : List Blk) : AllGood m := fun a b ne L s => by
  --> ⊢ Good a m b
  have mono {P : List Blk → Prop} (p : ∀ {U W}, P U → Pre U W → P W) (s : ∀ {U W}, P U → Suf U W → P W) {a b}
    (h : P (win ⊤ m ⊤)) : P (win a m b) := s (p h (pre_of_le le_top)) (suf_of_le le_top)
  obtain ⟨k, hk, rfl⟩ := exists_string ⟨(L.1.pre (pre_of_le le_top)).suf (suf_of_le le_top), mt (mono .pre .suf) L.2⟩ (mt (mono .pre .suf) s)
  --> k : ℕ;  hk : k < 4 * sm_count;  ne : smid k ≠ [] ∧ a ≠ ⊤ ∧ b ≠ ⊤;  L : Live (win a (smid k) b)
  --> s : ¬Large (win a.par (smid k) b.par)
  --> mono : ∀ {P : List Blk → Prop}, … → … → ∀ {a b : Blk}, P (win ⊤ (smid k) ⊤) → P (win a (smid k) b)
  --> ⊢ Good a (smid k) b
  refine four_ind (P := (AllGood <| smid ·)) (by omega) hk (4 * (k / 4)) (by omega) (fun a b ne L s => ?_) (fun k hk h => ?_)
    (fun k hk h => ?_) a b ne L s
  --> ne✝ : smid k ≠ [] ∧ a✝ ≠ ⊤ ∧ b✝ ≠ ⊤;  L✝ : Live (win a✝ (smid k) b✝)
  --> s✝ : ¬Large (win a✝.par (smid k) b✝.par);  ne : smid (4 * (k / 4)) ≠ [] ∧ a ≠ ⊤ ∧ b ≠ ⊤
  --> L : Live (win a (smid (4 * (k / 4))) b);  s : ¬Large (win a.par (smid (4 * (k / 4))) b.par)
  --> ⊢ Good a (smid (4 * (k / 4))) b
  · have s' := small_eq.not.2 s
    --> s' : ¬cb_small (sm_ptr (4 * (k / 4))) (sm_len (4 * (k / 4))) ↑a.par ↑b.par = 0
    simp only [← par_eq, cb_small] at s'
    --> s' : ¬sm_next (cb_run (sm_ptr (4 * (k / 4))) (sm_len (4 * (k / 4))) (sm_next 1 (sm_class (bk_par ↑b)))) (sm_class (bk_par ↑a)) = 0
    obtain ⟨f, e⟩ | fa := (flat_spec a).symm
    --> f : sm_flat ↑a ≠ 0 ∧ ↑a ≠ 0;  e : sm_class (bk_par ↑a) = sm_class ↑a
    · exact candidate_spec (ite_one.2 (.inr (.inl ⟨f.2, by rwa [e] at s'⟩))) L.1
    --> fa : sm_flat ↑a.par = 0
    obtain ⟨f, e⟩ | fb := (flat_spec b).symm
    --> f : sm_flat ↑b ≠ 0 ∧ ↑b ≠ 0;  e : sm_class (bk_par ↑b) = sm_class ↑b
    · exact candidate_spec (ite_one.2 (.inl ⟨f.2, by rwa [e] at s'⟩)) L.1
    --> fb : sm_flat ↑b.par = 0
    have v := visit_left (by omega) (by omega) ne.1 (L.pre (pre_of_le le_top)) fa (mt (·.pre (pre_of_le le_top)) s)
    --> v : Visit (4 * (k / 4)) a ⊤
    exact ((v.right (fun _ => fb) L s).step L (ne.2.1 · |>.elim)).1 ne.2.1 ne.2.2
  --> hk✝ : k✝ < 4 * sm_count;  ne : smid k✝ ≠ [] ∧ a ≠ ⊤ ∧ b ≠ ⊤;  L : Live (win a (smid k✝) b)
  --> s : ¬Large (win a.par (smid k✝) b.par)
  --> mono : ∀ {P : List Blk → Prop}, … → … → ∀ {a b : Blk}, P (win ⊤ (smid k✝) ⊤) → P (win a (smid k✝) b)
  --> h : AllGood (smid k)  ⊢ AllGood (smid (irev k))
  · rw [(string_spec hk).1]
    --> ⊢ AllGood (smid k).reverse
    exact fun a b ne L s => (h b a (ne.imp (by simp) .symm) ⟨by simpa using L.1.reverse, dead_flip.not.1 L.2⟩ (large_flip.not.1 s)).reverse
  --> hk✝ : k✝ < 4 * sm_count;  ne : smid k✝ ≠ [] ∧ a ≠ ⊤ ∧ b ≠ ⊤;  L : Live (win a (smid k✝) b)
  --> s : ¬Large (win a.par (smid k✝) b.par)
  --> mono : ∀ {P : List Blk → Prop}, … → … → ∀ {a b : Blk}, P (win ⊤ (smid k✝) ⊤) → P (win a (smid k✝) b)
  --> h : AllGood (smid k)  ⊢ AllGood (smid (ineg k))
  · rw [(string_spec hk).2.1]
    --> ⊢ AllGood (negL (smid k))
    refine neg_surjective.forall₂.2 fun a b ne L s => ?_
    --> ne✝ : smid k✝ ≠ [] ∧ a✝ ≠ ⊤ ∧ b✝ ≠ ⊤;  L✝ : Live (win a✝ (smid k✝) b✝)
    --> s✝ : ¬Large (win a✝.par (smid k✝) b✝.par);  ne : negL (smid k) ≠ [] ∧ -a ≠ ⊤ ∧ -b ≠ ⊤
    --> L : Live (win (-a) (negL (smid k)) (-b));  s : ¬Large (win (-a).par (negL (smid k)) (-b).par)
    --> ⊢ Good (-a) (negL (smid k)) (-b)
    simp only [par_neg, ← negL_win, large_negL, Live, dead_negL] at L s
    --> L : Legal (negL (win a (smid k) b)) ∧ ¬Dead (win a (smid k) b);  s : ¬Large (win a.par (smid k) b.par)
    exact (h a b (by simpa [negL] using ne) ⟨by simpa using L.1.neg, L.2⟩ s).neg

theorem Changes.good (h : Changes t) (ne : tr_len t ≠ 0) : Legal (twin t) → Good (ta t) (mid (tr_ptr t) (tr_len t)) (tb t) := by
  have r := ((ite_one.1 (V.1.2.1 _ h.1)).2.2.2.2.2.resolve_left h.2.1).2.1
  --> r : ok_refines t (tr_par t) (tr_ptr t) (tr_len t) (tr_a t) (tr_b t) (tr_ptr (tr_par t)) (tr_len (tr_par t)) (tr_a (tr_par t)) (tr_b (tr_par t)) = 1
  refine candidate_spec (((ite_one.1 r).2.2.2.2.2.2.2.2.2.2.2.resolve_left fun e => h.2.2 (funext₂ fun r d => ?_)).resolve_left ne)
  --> e : cb_val t 0 0 = cb_val (tr_par t) 0 0 ∧ cb_val t 1 0 = cb_val (tr_par t) 1 0;  r d : Bool
  --> ⊢ level t r d = level (tr_par t) r d
  rw [← d.xor_false, ← unpack_val h.1, ← unpack_val ((treeFacts.child h.1 h.2.1).lt.trans h.1)]
  --> ⊢ unpack (cb_val t r.toNat false.toNat) d = unpack (cb_val (tr_par t) r.toNat false.toNat) d
  cases r
  --> r : ok_refines t (tr_par t) (tr_ptr t) (tr_len t) (tr_a t) (tr_b t) (tr_ptr (tr_par t)) (tr_len (tr_par t)) (tr_a (tr_par t)) (tr_b (tr_par t)) = 1
  --> ⊢ unpack (cb_val t false.toNat false.toNat) d = unpack (cb_val (tr_par t) false.toNat false.toNat) d
  exacts [congrArg (unpack · d) e.1, congrArg (unpack · d) e.2]

end L.Comb
end
end

section -- L.Comb.Route
/-! # The sum over the routes of a word is its model. -/

set_option autoImplicit false
set_option maxHeartbeats 100000

noncomputable section
namespace L.Comb
open Numerics
open scoped Classical

class CoreFacts [BlockOK] : Prop where
  sys : cert.OK
  closed : ∀ {i}, i < it_count → (cert.closed i ↔ ea i = 0)
  word : ∀ {e}, e < en_count → it_count ≤ e → ea e = 0
  item : ∀ {i}, i < it_count → eoff i + it_len i + eoff (irev i) = en_len i ∧
    (cert.core i).map enc = ((emid i).drop (eoff i)).take (it_len i) ∧ (ea i = 0 → eoff i = 0)
  node : ∀ {v}, v < nd_count → nwin (nd_rev v) = (nwin v).reverse ∧ noff v + nd_len v + noff (nd_rev v) = nd_wlen v ∧ na v ≠ ⊤
  link : ∀ {i v}, i < it_count → v ∈ cert.nodes i → Ext (nwin v) (ewin i) ∧ Large (nwin v) ∧ noff v = eoff i
  inj : ∀ {i}, i < it_count → ((cert.nodes i).map nwin).Nodup

def Overlaps (i : ℕ) : Prop := ∀ a m, ea (irev i) ≠ 0 → a ≠ ⊤ → Suf (a :: m) ((ea i).par :: emid i) →
  Large (win a m (ea (irev i))) → ∀ j < it_count, Ext (win a m (ea (irev i))) (ewin j) →
    ∃ v ∈ cert.nodes (irev i), nwin (nd_rev v) = win a m (ea (irev i)) ∧ j ∈ cert.items (nd_rev v)

def rest (i : ℕ) : List Blk := (emid i).drop (eoff i + it_len i)

def extend (p : Route) (v j : ℕ) : Route := ⟨p.coef * cert.coef j, p.first, p.word ++ (cert.core j).drop (cert.ncore v).length, j⟩

/-- The sum over the continuations of an item that is a prefix of the closed window `Y`. -/
def cont (g : ℕ × Bool → ℝ) (j : ℕ) (Y : List Blk) : ℝ :=
  if ea (irev j) = 0 then g (ecut (irev j) false) - g (ecut (irev j) true) else str g (new (cutL Y).reverse)

variable [BlockOK] [SmallOK] [TreeFacts] [Y : SymFacts] [R : CoreFacts] {a b : Blk} {m T : List Blk} {i j v n : ℕ}
  {f g : ℕ × Bool → ℝ} {p : Route} {w : Word}

def gmid (p : Route) : List Blk := p.word.map enc ++ rest p.last
def gwin (p : Route) : List Blk := win 0 (gmid p) (ea (irev p.last))

theorem ecut_open (h : i < it_count) (k : ea i ≠ 0) (d : Bool) : ecut i d = (0, d) :=
  if_neg fun e => k ((R.closed h).1 (decide_eq_true e.2))

theorem node_lt (h : i < it_count) (hv : v ∈ cert.nodes i) : v < nd_count ∧ nd_rev v < nd_count :=
  have lt := ((R.sys.item i h).of_mem v hv).1
  ⟨lt, (R.sys.node v lt).rev_lt⟩

theorem node_suf (h : i < it_count) (hv : v ∈ cert.nodes (irev i)) :
    nwin (nd_rev v) = win (na (nd_rev v)) (nmid (nd_rev v)) (ea (irev i)) ∧
      Suf (na (nd_rev v) :: nmid (nd_rev v)) ((ea i).par :: emid i) ∧ Large (nwin (nd_rev v)) := by
  obtain ⟨⟨p, ne⟩, l, -⟩ := R.link (rev_item h) hv
  --> p : Pre (nwin v) (ewin (irev i));  ne : nwin v ≠ ewin (irev i);  l : Large (nwin v)
  have e := (R.node (node_lt (rev_item h) hv).1).1
  --> e : nwin (nd_rev v) = (nwin v).reverse
  replace p := p.of_ne ne
  --> p : Pre (nwin v) (cutR (ewin (irev i)))
  simp only [Pre, cutR, ewin_rev (lt_en h), List.reverse_reverse, ← e] at p
  --> p : Suf (nwin (nd_rev v)) (cutL (ewin i))
  have : Suf (cutL (ewin i)) (win (ea i).par (emid i) (ea (irev i))) := by
    by_cases k : ea i = ⊤
    --> k : ea i = ⊤
    · rw [ewin, k, par_top]; /-> ⊢ Suf (cutL (win ⊤ (emid i) (ea (irev i)))) (win ⊤ (emid i) (ea (irev i))) -/ exact suf_cutL
    --> k : ¬ea i = ⊤
    · exact ⟨0, (cutL_win k).symm⟩
  replace p := suf_win.1 (p.trans this)
  --> p : na (nd_rev (nd_rev v)) = ea (irev i) ∧ Suf (na (nd_rev v) :: nmid (nd_rev v)) ((ea i).par :: emid i)
  exact ⟨congrArg _ p.1, p.2, e ▸ large_reverse.2 l⟩

theorem glue (h : p.last < it_count) (hv : v ∈ cert.nodes (irev p.last)) (hj : j ∈ cert.items (nd_rev v)) : j < it_count ∧
    ∃ D, emid j = nmid (nd_rev v) ++ D ∧ gmid (extend p v j) = gmid p ++ D ∧ Ext [ea (irev p.last)] (D ++ [ea (irev j)]) := by
  obtain ⟨e, s, -⟩ := node_suf h hv
  --> e : nwin (nd_rev v) = win (na (nd_rev v)) (nmid (nd_rev v)) (ea (irev p.last))
  --> s : Suf (na (nd_rev v) :: nmid (nd_rev v)) ((ea p.last).par :: emid p.last)
  obtain ⟨v1, v2⟩ := node_lt (rev_item h) hv
  --> v1 : v < nd_count;  v2 : nd_rev v < nd_count
  obtain ⟨lt, mem⟩ := (R.sys.node _ v2).of_mem j hj
  --> lt : j < cert.N;  mem : nd_rev v ∈ cert.nodes j
  obtain ⟨⟨pre, ne⟩, -, o1⟩ := R.link lt mem
  --> pre : Pre (nwin (nd_rev v)) (ewin j);  ne : nwin (nd_rev v) ≠ ewin j;  o1 : noff (nd_rev v) = eoff j
  rw [e] at pre ne
  --> pre : Pre (win (na (nd_rev v)) (nmid (nd_rev v)) (ea (irev p.last))) (ewin j)
  --> ne : win (na (nd_rev v)) (nmid (nd_rev v)) (ea (irev p.last)) ≠ ewin j
  obtain ⟨P, c, k, -⟩ := pre_iff.1 pre
  --> P : List Blk;  c : Blk;  k : ewin j = na (nd_rev v) :: nmid (nd_rev v) ++ c :: P
  obtain ⟨k0, k⟩ := List.cons.inj k
  --> k0 : ea j = na (nd_rev v);  k : (emid j).append [ea (irev j)] = (nmid (nd_rev v)).append (c :: P)
  obtain ⟨D, hD⟩ : nmid (nd_rev v) <+: emid j :=
    List.prefix_of_prefix_length_le ⟨_, k.symm⟩ ⟨_, rfl⟩ (by simpa [ewin] using pre.length_le)
  simp only [ewin, win, k0, ← hD, ← List.cons_append, List.append_assoc] at pre ne
  --> pre : Pre (na (nd_rev v) :: nmid (nd_rev v) ++ [ea (irev p.last)]) (na (nd_rev v) :: nmid (nd_rev v) ++ (D ++ [ea (irev j)]))
  --> ne : na (nd_rev v) :: nmid (nd_rev v) ++ [ea (irev p.last)] ≠ na (nd_rev v) :: nmid (nd_rev v) ++ (D ++ [ea (irev j)])
  refine ⟨lt, D, hD.symm, ?_, (pre_append_iff (List.cons_ne_nil _ _)).1 pre, fun e => ne (e ▸ rfl)⟩
  --> ⊢ gmid (extend p v j) = gmid p ++ D
  obtain ⟨Q, hQ⟩ : nmid (nd_rev v) <:+ emid p.last := by
    obtain ⟨_ | ⟨_, P⟩, c, k, -⟩ := suf_iff.1 s
    --> k✝¹ : ewin j = na (nd_rev v) :: nmid (nd_rev v) ++ c✝ :: P
    --> k✝ : (emid j).append [ea (irev j)] = (nmid (nd_rev v)).append (c✝ :: P)
    --> k : (ea p.last).par :: emid p.last = [] ++ c :: nmid (nd_rev v)
    exacts [⟨[], (List.cons.inj k).2.symm⟩, ⟨P ++ [c], by simp [(List.cons.inj k).2]⟩]
  have o2 := (R.link (rev_item h) hv).2.2
  --> o2 : noff v = eoff (irev p.last)
  have l1 := (R.item h).1
  --> l1 : eoff p.last + it_len p.last + eoff (irev p.last) = en_len p.last
  have l2 := (R.node v1).2.1
  --> l2 : noff v + nd_len v + noff (nd_rev v) = nd_wlen v
  have l3 : nd_wlen (nd_rev v) = nd_wlen v := by simpa [nwin, nmid] using congrArg List.length (R.node v1).1
  have l4 : Q.length + nd_wlen (nd_rev v) = en_len p.last := by simpa [nmid, emid] using congrArg List.length hQ
  have l5 := ((R.sys.item j lt).of_mem _ mem).2.2.2.1.length_le
  --> l5 : List.length (cert.ncore (nd_rev v)) ≤ List.length (cert.core j)
  rw [show cert.ncore (nd_rev v) = _ from (R.sys.node v v1).core_rev, List.length_reverse] at l5
  --> l5 : List.length (cert.ncore v) ≤ List.length (cert.core j)
  simp only [gmid, extend, List.map_append, List.append_assoc, List.map_drop]
  --> ⊢ List.map enc p.word ++ (List.drop (List.length (cert.ncore v)) (List.map enc (cert.core j)) ++ rest j) = List.map enc p.word ++ (rest p.last ++ D)
  rw [← List.drop_append_of_le_length (by rwa [List.length_map]), (R.item lt).2.1, rest, ← List.drop_drop,
    List.take_append_drop, List.drop_drop, ← hD, show (cert.ncore v).length = nd_len v from length_wordOf,
    List.drop_append_of_le_length (by rw [nmid, length_mid]; omega), rest, ← hQ,
    show eoff p.last + it_len p.last = Q.length + (eoff j + nd_len v) by omega, List.drop_length_add_append]

variable [C : CoefFacts]

theorem ea_ne_top (h : i < it_count) : ea i ≠ ⊤ := ne_of_mem_of_not_mem List.mem_cons_self (C.proper (lt_en h)).2.1

theorem sum_cont (O : Overlaps i) (h : i < it_count) (b0 : ea (irev i) ≠ 0) (hX : Legal (win (ea i) (emid i ++ T) 0))
    (pre : Pre [ea (irev i)] (T ++ [0])) :
    ((cert.nodes (irev i)).map fun v => ((cert.items (nd_rev v)).map fun j =>
      if Pre (ewin j) (win (na (nd_rev v)) (nmid (nd_rev v) ++ T) 0)
      then cert.coef j * cont g j (win (na (nd_rev v)) (nmid (nd_rev v) ++ T) 0) else 0).sum).sum =
    cont g i (win (ea i) (emid i ++ T) 0) := by
  have r := (C.coef (lt_en h) b0).1
  --> r : Ready (ea i) (emid i) (ea (irev i))
  let G U j := if Pre (ewin j) (U ++ T ++ [0]) then cert.coef j * cont g j (U ++ T ++ [0]) else 0
  let F v := na (nd_rev v) :: nmid (nd_rev v)
  let Ψ U := if Large (U ++ [ea (irev i)]) then str g (new (U ++ T ++ [0]).reverse) else 0
  rw [← List.sum_toFinset _ (R.sys.item _ (rev_item h)).nodup]
  --> ⊢ ∑ v ∈ (cert.nodes (irev i)).toFinset, … = …
  refine .trans (Finset.sum_congr rfl fun v hv => (if_pos ⟨⟨nil_suf, nofun⟩, (node_suf h (List.mem_toFinset.1 hv)).2.1⟩).symm)
    (((nil_suf (W := (ea i).par :: emid i)).tele (F := F) (c := fun v => ((cert.items (nd_rev v)).map (G (F v))).sum) Ψ ?_).trans ?_)
  swap
  --> ⊢ Ψ ((ea i).par :: emid i) - Ψ [] = cont g i (win (ea i) (emid i ++ T) 0)
  · rw [cont, if_neg b0, cutL_win (ea_ne_top h), show Ψ [] = 0 from if_neg fun l => by simpa [win] using l.eq_win, sub_zero]
    --> ⊢ Ψ ((ea i).par :: emid i) = str g (new (win (ea i).par (emid i ++ T) 0).reverse)
    exact if_pos r.1
  --> ⊢ ∀ (W : List Blk), Suf [] W → [] ≠ W → Suf W ((ea i).par :: emid i) → (∑ e ∈ (cert.nodes (irev i)).toFinset, if F e = W then (List.map (G (F e)) (cert.items (nd_rev e))).sum else 0) = Ψ W - Ψ (cutL W)
  rintro (_ | ⟨a, m⟩) - ne s
  --> ne : [] ≠ [];  s : Suf [] ((ea i).par :: emid i)
  --> ⊢ (∑ e ∈ (cert.nodes (irev i)).toFinset, if F e = [] then … else 0) = Ψ [] - Ψ (cutL [])
  · exact (ne rfl).elim
  --> a : Blk;  m : List Blk;  ne : [] ≠ a :: m;  s : Suf (a :: m) ((ea i).par :: emid i)
  --> ⊢ (∑ e ∈ (cert.nodes (irev i)).toFinset, if F e = a :: m then … else 0) = Ψ (a :: m) - Ψ (cutL (a :: m))
  have mem {v} (hv : v ∈ (cert.nodes (irev i)).toFinset) : F v = a :: m ↔ nwin (nd_rev v) = win a m (ea (irev i)) := by
    simp [F, (node_suf h (List.mem_toFinset.1 hv)).1]
  by_cases ha : a = ⊤
  --> ha : a = ⊤
  · rw [Finset.sum_eq_zero fun v hv => if_neg fun e =>
      (R.node (node_lt (rev_item h) (List.mem_toFinset.1 hv)).2).2.2 ((List.cons.inj e).1.trans ha)]
    --> ⊢ 0 = Ψ (a :: m) - Ψ (cutL (a :: m))
    simp only [ha, cutL_top, Ψ, List.cons_append, large_top, List.reverse_cons, new_concat_top, sub_self]
  --> ha : ¬a = ⊤
  rw [cutL_cons ha]
  --> ⊢ … = Ψ (a :: m) - Ψ (a.par :: m)
  by_cases l : Large (win a m (ea (irev i)))
  swap
  --> l : ¬Large (win a m (ea (irev i)))
  · rw [Finset.sum_eq_zero fun v hv => if_neg fun e => l ((mem hv).1 e ▸ (node_suf h (List.mem_toFinset.1 hv)).2.2),
      show Ψ (a :: m) = 0 from if_neg l, show Ψ (a.par :: m) = 0 from if_neg fun k => l (k.suf (suf_of_le le_par)), sub_self]
  --> l : Large (win a m (ea (irev i)))
  have s' := s.trans (suf_of_le le_par)
  --> s' : Suf (a :: m) (ea i :: emid i)
  have a0 : a ≠ 0 := by
    rintro rfl
    --> ne : [] ≠ 0 :: m;  s : Suf (0 :: m) ((ea i).par :: emid i)
    --> mem : ∀ {v : ℕ}, v ∈ (cert.nodes (irev i)).toFinset → (F v = 0 :: m ↔ nwin (nd_rev v) = win 0 m (ea (irev i)))
    --> ha : ¬0 = ⊤;  l : Large (win 0 m (ea (irev i)));  s' : Suf (0 :: m) (ea i :: emid i)  ⊢ False
    exact par_ne_zero (((C.proper (lt_en h)).1.suf (suf_of_le le_par)).eq_of_suf (s.append _)).1
  have lt {j} (hj : j < en_count) (k : Ext (win a m (ea (irev i))) (ewin j)) : j < it_count := not_le.1 fun le => by
    --> j : ℕ;  hj : j < en_count;  k : Ext (win a m (ea (irev i))) (ewin j);  le : it_count ≤ j  ⊢ False
    obtain ⟨_, _, e, -⟩ := pre_iff.1 k.1
    --> e : ewin j = a :: m ++ w✝ :: w✝¹
    exact a0 ((List.cons.inj e).1 ▸ R.word hj le)
  replace O j hj k := O a m b0 ha s l j (lt hj k) k
  --> O : ∀ j < en_count, Ext (win a m (ea (irev i))) (ewin j) → ∃ v ∈ cert.nodes (irev i), nwin (nd_rev v) = win a m (ea (irev i)) ∧ j ∈ cert.items (nd_rev v)
  trans ∑ j ∈ .range en_count with Ext (win a m (ea (irev i))) (ewin j), G (a :: m) j
  --> ⊢ … = ∑ j ∈ Finset.range en_count with Ext (win a m (ea (irev i))) (ewin j), G (a :: m) j
  · rw [← Finset.sum_filter, Finset.sum_congr rfl (g := fun v => ∑ j ∈ (cert.items (nd_rev v)).toFinset, G (a :: m) j),
      ← Finset.sum_biUnion]
    --> ⊢ ∑ x ∈ {a_1 ∈ (cert.nodes (irev i)).toFinset | F a_1 = a :: m}.biUnion fun v => (cert.items (nd_rev v)).toFinset, G (a :: m) x = …
    · congr 1; ext j
      --> j : ℕ  ⊢ (j ∈ …) ↔ j ∈ {j ∈ Finset.range en_count | …}
      simp only [Finset.mem_biUnion, Finset.mem_filter, Finset.mem_range]
      --> ⊢ (∃ a_1, (a_1 ∈ (cert.nodes (irev i)).toFinset ∧ F a_1 = a :: m) ∧ j ∈ (cert.items (nd_rev a_1)).toFinset) ↔ j < en_count ∧ …
      refine ⟨fun ⟨v, ⟨hv, e⟩, hj⟩ => ?_, fun ⟨hj, k⟩ => (O j hj k).imp fun v ⟨hv, e, hj⟩ => ?_⟩
      --> x✝ : ∃ a_1, (a_1 ∈ (cert.nodes (irev i)).toFinset ∧ F a_1 = a :: m) ∧ j ∈ (cert.items (nd_rev a_1)).toFinset
      --> v : ℕ;  hv : v ∈ (cert.nodes (irev i)).toFinset;  e : F v = a :: m
      --> hj : j ∈ (cert.items (nd_rev v)).toFinset  ⊢ j < en_count ∧ Ext (win a m (ea (irev i))) (ewin j)
      · obtain ⟨lt, k⟩ := (R.sys.node _ (node_lt (rev_item h) (List.mem_toFinset.1 hv)).2).of_mem j (List.mem_toFinset.1 hj)
        --> lt : j < cert.N;  k : nd_rev v ∈ cert.nodes j
        exact ⟨lt_en lt, (mem hv).1 e ▸ (R.link lt k).1⟩
      --> x✝¹ : j < en_count ∧ Ext (win a m (ea (irev i))) (ewin j);  hj✝ : j < en_count
      --> k : Ext (win a m (ea (irev i))) (ewin j);  v : ℕ
      --> x✝ : v ∈ cert.nodes (irev i) ∧ nwin (nd_rev v) = win a m (ea (irev i)) ∧ j ∈ cert.items (nd_rev v)
      --> hv : v ∈ cert.nodes (irev i);  e : nwin (nd_rev v) = win a m (ea (irev i))
      --> hj : j ∈ cert.items (nd_rev v)
      --> ⊢ (v ∈ (cert.nodes (irev i)).toFinset ∧ F v = a :: m) ∧ j ∈ (cert.items (nd_rev v)).toFinset
      · rw [← List.mem_toFinset] at hv hj; /-> hv : v ∈ (cert.nodes (irev i)).toFinset;  hj : j ∈ (cert.items (nd_rev v)).toFinset -/ exact ⟨⟨hv, (mem hv).2 e⟩, hj⟩
    --> ⊢ (↑({a_1 ∈ (cert.nodes (irev i)).toFinset | F a_1 = a :: m})).PairwiseDisjoint fun v => (cert.items (nd_rev v)).toFinset
    · intro u hu v hv ne
      --> u : ℕ;  hu : u ∈ ↑({a_1 ∈ (cert.nodes (irev i)).toFinset | F a_1 = a :: m});  v : ℕ
      --> hv : v ∈ ↑({a_1 ∈ (cert.nodes (irev i)).toFinset | F a_1 = a :: m});  ne : u ≠ v
      --> ⊢ Function.onFun Disjoint (fun v => (cert.items (nd_rev v)).toFinset) u v
      rw [Finset.mem_coe, Finset.mem_filter] at hu hv
      --> hu : u ∈ (cert.nodes (irev i)).toFinset ∧ F u = a :: m
      --> hv : v ∈ (cert.nodes (irev i)).toFinset ∧ F v = a :: m
      have e := ((mem hu.1).1 hu.2).trans ((mem hv.1).1 hv.2).symm
      --> e : nwin (nd_rev u) = nwin (nd_rev v)
      rw [List.mem_toFinset] at hu hv
      --> hu : u ∈ cert.nodes (irev i) ∧ F u = a :: m;  hv : v ∈ cert.nodes (irev i) ∧ F v = a :: m
      rw [(R.node (node_lt (rev_item h) hu.1).1).1, (R.node (node_lt (rev_item h) hv.1).1).1, List.reverse_inj] at e
      --> e : nwin u = nwin v
      exact (ne (List.inj_on_of_nodup_map (R.inj (rev_item h)) hu.1 hv.1 e)).elim
    --> ⊢ ∀ x ∈ {a_1 ∈ (cert.nodes (irev i)).toFinset | F a_1 = a :: m}, (List.map (G (F x)) (cert.items (nd_rev x))).sum = ∑ j ∈ (cert.items (nd_rev x)).toFinset, G (a :: m) j
    · intro v hv
      --> v : ℕ;  hv : v ∈ {a_1 ∈ (cert.nodes (irev i)).toFinset | F a_1 = a :: m}
      --> ⊢ (List.map (G (F v)) (cert.items (nd_rev v))).sum = ∑ j ∈ (cert.items (nd_rev v)).toFinset, G (a :: m) j
      rw [Finset.mem_filter, List.mem_toFinset] at hv
      --> hv : v ∈ cert.nodes (irev i) ∧ F v = a :: m
      rw [hv.2, List.sum_toFinset _ (R.sys.node _ (node_lt (rev_item h) hv.1).2).nodup]
  --> ⊢ ∑ j ∈ Finset.range en_count with Ext (win a m (ea (irev i))) (ewin j), G (a :: m) j = Ψ (a :: m) - Ψ (a.par :: m)
  have hY : Legal (win a (m ++ T) 0) := hX.suf ((s'.append T).append [0])
  have key := sum_extend (f := g) (m := m.reverse) (reverse_win ▸ hY.reverse) ha a0 b0
    (by rw [← reverse_win, ← reverse_win, ← Pre, win, win, ← List.cons_append, List.append_assoc]; /-> ⊢ Pre (a :: m ++ [ea (irev i)]) (a :: m ++ (T ++ [0])) -/ exact (pre_append_iff (List.cons_ne_nil _ _)).2 pre)
    (large_flip.2 l) (fun d => r.2.1 ((dead_flip.1 d).suf (s.append _))) rfl
  --> key : (∑ e ∈ Finset.range en_count, if (Suf (win (ea (irev i)) m.reverse a) (ewin e) ∧ win (ea (irev i)) m.reverse a ≠ ewin e) ∧ Suf (ewin e) (win 0 (m ++ T).reverse a) then wt (atEnd g (str g (new (win 0 (m ++ T).reverse a.par))) (ea e)) e else 0) = str g (new (win 0 (m ++ T).reverse a)) - if Large (win (ea (irev i)) m.reverse a.par) then str g (new (win 0 (m ++ T).reverse a.par)) else 0
  rw [← sum_irev en_four] at key
  --> key : (∑ e ∈ Finset.range en_count, if (Suf (win (ea (irev i)) m.reverse a) (ewin (irev e)) ∧ win (ea (irev i)) m.reverse a ≠ ewin (irev e)) ∧ Suf (ewin (irev e)) (win 0 (m ++ T).reverse a) then wt (atEnd g … (ea (irev e))) (irev e) else 0) = …
  simp only [← reverse_win, large_reverse] at key
  --> key : (∑ x ∈ Finset.range en_count, if (Suf (win a m (ea (irev i))).reverse (ewin (irev x)) ∧ (win a m (ea (irev i))).reverse ≠ ewin (irev x)) ∧ Suf (ewin (irev x)) (win a (m ++ T) 0).reverse then wt (atEnd g (str g (new (win a.par (m ++ T) 0).reverse)) (ea (irev x))) (irev x) else 0) = str g (new (win a (m ++ T) 0).reverse) - if Large (win a.par m (ea (irev i))) then str g (new (win a.par (m ++ T) 0).reverse) else 0
  rw [show Ψ (a :: m) = _ from if_pos l]
  --> ⊢ … = str g (new (a :: m ++ T ++ [0]).reverse) - Ψ (a.par :: m)
  refine .trans ?_ key
  --> ⊢ … = ∑ x ∈ Finset.range en_count, if (Suf (win a m (ea (irev i))).reverse (ewin (irev x)) ∧ (win a m (ea (irev i))).reverse ≠ ewin (irev x)) ∧ Suf (ewin (irev x)) (win a (m ++ T) 0).reverse then wt (atEnd g (str g (new (win a.par (m ++ T) 0).reverse)) (ea (irev x))) (irev x) else 0
  rw [Finset.sum_filter]
  --> ⊢ (∑ a_1 ∈ Finset.range en_count, if Ext (win a m (ea (irev i))) (ewin a_1) then G (a :: m) a_1 else 0) = …
  refine Finset.sum_congr rfl fun j hj => ?_
  --> j : ℕ;  hj : j ∈ Finset.range en_count
  --> ⊢ (if Ext (win a m (ea (irev i))) (ewin j) then G (a :: m) j else 0) = if (Suf (win a m (ea (irev i))).reverse (ewin (irev j)) ∧ (win a m (ea (irev i))).reverse ≠ ewin (irev j)) ∧ Suf (ewin (irev j)) (win a (m ++ T) 0).reverse then wt (atEnd g … (ea (irev j))) (irev j) else 0
  rw [Finset.mem_range] at hj
  --> hj : j < en_count
  rw [← ite_and]
  --> ⊢ (if … ∧ Pre (ewin j) (a :: m ++ T ++ [0]) then cert.coef j * cont g j (a :: m ++ T ++ [0]) else 0) = …
  refine ite_congr (by simp only [ewin_rev hj, Ext, Pre, Ne, List.reverse_inj]; rfl) (fun k => ?_) fun _ => rfl
  --> k : (Suf (win a m (ea (irev i))).reverse (ewin (irev j)) ∧ (win a m (ea (irev i))).reverse ≠ ewin (irev j)) ∧ Suf (ewin (irev j)) (win a (m ++ T) 0).reverse
  --> ⊢ cert.coef j * cont g j (a :: m ++ T ++ [0]) = wt (atEnd g (str g (new (win a.par (m ++ T) 0).reverse)) (ea (irev j))) (irev j)
  rw [ewin_rev hj, Ne, List.reverse_inj] at k
  --> k : (Suf (win a m (ea (irev i))).reverse (ewin j).reverse ∧ ¬win a m (ea (irev i)) = ewin j) ∧ Suf (ewin j).reverse (win a (m ++ T) 0).reverse
  replace hj := lt hj k.1
  --> hj : j < it_count
  rw [wt, ecoef, if_pos (rev_item hj), ← (R.sys.item j hj).coef_rev, cont, atEnd, ← cutL_win ha]
  congr 1
  --> ⊢ (if ea (irev j) = 0 then g (ecut (irev j) false) - g (ecut (irev j) true) else str g (new (cutL (a :: m ++ T ++ [0])).reverse)) = (if ea (irev j) = 0 then g else fun c => bif c.2 then 0 else str g (new (cutL (win a (m ++ T) 0)).reverse)) (ecut (irev j) false) - (if ea (irev j) = 0 then g else fun c => bif c.2 then 0 else str g (new (cutL (win a (m ++ T) 0)).reverse)) (ecut (irev j) true)
  split_ifs with e
  --> e : ea (irev j) = 0
  --> ⊢ g (ecut (irev j) false) - g (ecut (irev j) true) = g (ecut (irev j) false) - g (ecut (irev j) true)
  · rfl
  --> e : ¬ea (irev j) = 0  ⊢ … = (fun c => …) (ecut (irev j) false) - (fun c => …) (ecut (irev j) true)
  · simp only [ecut_open (rev_item hj) e, cond, sub_zero]; /-> ⊢ str g (new (cutL (a :: m ++ T ++ [0])).reverse) = str g (new (cutL (win a (m ++ T) 0)).reverse) -/ rfl

structure Inv (n : ℕ) (p : Route) : Prop where
  first : p.first < it_count ∧ cert.closed p.first
  last : p.last < it_count
  pre : Pre (ewin p.first) (gwin p)
  suf : Suf (ea p.last :: emid p.last) (0 :: gmid p)
  legal : Legal (gwin p)
  letters : ∀ c ∈ gmid p, c.val < bk_top
  size : n ≤ size (gwin p)

theorem gmid_start (h : i < it_count) (k : ea i = 0) (c : ℝ) : gmid ⟨c, i, cert.core i, i⟩ = emid i := by
  simp [gmid, rest, (R.item h).2.1, (R.item h).2.2 k]

theorem Inv.extend (h : Inv n p) (hv : v ∈ cert.nodes (irev p.last)) (hj : j ∈ cert.items (nd_rev v)) :
    Pre (gwin p) (gwin (extend p v j)) ∧ Inv (n + 1) (extend p v j) := by
  obtain ⟨lt, D, e1, e2, pre, ne⟩ := glue h.last hv hj
  --> lt : j < it_count;  D : List Blk;  e1 : emid j = nmid (nd_rev v) ++ D
  --> e2 : gmid (Comb.extend p v j) = gmid p ++ D;  pre : Pre [ea (irev p.last)] (D ++ [ea (irev j)])
  --> ne : [ea (irev p.last)] ≠ D ++ [ea (irev j)]
  have e : gwin (Comb.extend p v j) = 0 :: gmid p ++ (D ++ [ea (irev j)]) := by rw [gwin, e2]; /-> ⊢ win 0 (gmid p ++ D) (ea (irev (Comb.extend p v j).last)) = 0 :: gmid p ++ (D ++ [ea (irev j)]) -/ simp [win, Comb.extend]
  replace pre : Pre (gwin p) (gwin (Comb.extend p v j)) := e ▸ (pre_append_iff (List.cons_ne_nil _ _)).2 pre
  have suf : Suf (ea j :: emid j) (0 :: gmid (Comb.extend p v j)) := by
    obtain ⟨_, _, k, -⟩ := pre_iff.1 (R.link lt ((R.sys.node _ (node_lt (rev_item h.last) hv).2).of_mem j hj).2).1.1
    --> w✝ : Blk;  k : ewin j = na (nd_rev v) :: nmid (nd_rev v) ++ w✝ :: w✝¹
    rw [e1, e2, (List.cons.inj k).1]
    --> ⊢ Suf (na (nd_rev v) :: (nmid (nd_rev v) ++ D)) (0 :: (gmid p ++ D))
    exact (((node_suf h.last hv).2.1.trans (suf_of_le le_par)).trans h.suf).append D
  obtain ⟨j1, j2, -, j3⟩ := C.proper (lt_en lt)
  --> j1 : Legal (ewin j);  j2 : ⊤ ∉ ewin j;  j3 : ∀ c ∈ emid j, ↑c < bk_top
  refine ⟨pre, h.first, lt, h.pre.trans pre, suf, h.legal.glue j1 ?_ j2 pre (suf.append _) ?_, ?_,
    h.size.trans_lt (pre.size_lt fun k => ne (List.append_cancel_left (k.trans e)))⟩
  --> ⊢ ⊤ ∉ gwin p
  · simpa [gwin, win, (ea_ne_top (rev_item h.last)).symm] using fun k => (atom_of_lt (h.letters _ k)).ne_top rfl
  --> ⊢ (gwin (Comb.extend p v j)).length + 2 ≤ (gwin p).length + (ewin j).length
  · simp only [gwin, ewin, length_win, e1, e2, List.length_append]; /-> ⊢ (gmid p).length + D.length + 2 + 2 ≤ (gmid p).length + 2 + ((nmid (nd_rev v)).length + D.length + 2) -/ omega
  --> ⊢ ∀ c ∈ gmid (Comb.extend p v j), ↑c < bk_top
  · exact e2 ▸ List.forall_mem_append.2 ⟨h.letters, (List.forall_mem_append.1 (e1 ▸ j3)).2⟩

theorem inv_routes (h : p ∈ cert.routes n) : Inv n p := by
  induction n generalizing p with simp only [Sys.routes, List.mem_map, List.mem_flatMap, List.mem_filter, List.mem_range] at h
  | zero =>
    --> h : ∃ a, (a < cert.N ∧ cert.closed a = true) ∧ { coef := cert.coef a, first := a, word := cert.core a, last := a } = p
    --> ⊢ Inv 0 p
    obtain ⟨i, h, rfl⟩ := h
    --> i : ℕ;  h : i < cert.N ∧ cert.closed i = true
    --> ⊢ Inv 0 { coef := cert.coef i, first := i, word := cert.core i, last := i }
    have k := (R.closed h.1).1 h.2
    --> k : ea i = 0
    have e : ewin i = gwin ⟨cert.coef i, i, cert.core i, i⟩ := by rw [gwin, gmid_start h.1 k, ewin, k]
    have c := C.proper (lt_en h.1)
    --> c : Legal (ewin i) ∧ ⊤ ∉ ewin i ∧ emid i ≠ [] ∧ ∀ c ∈ emid i, ↑c < bk_top
    exact ⟨h, h.1, e ▸ pre_refl, ⟨0, by rw [gmid_start h.1 k, k]; rfl⟩, e ▸ c.1, (gmid_start h.1 k _).symm ▸ c.2.2.2, Nat.zero_le _⟩
  | succ n ih =>
    --> ih : ∀ {p : Route}, p ∈ cert.routes n → Inv n p
    --> h : ∃ a ∈ cert.routes n, ∃ a_1 ∈ cert.nodes (irev a.last), ∃ a_2 ∈ cert.items (cert.nrev a_1), { coef := a.coef * cert.coef a_2, first := a.first, word := a.word ++ List.drop (List.length (cert.ncore a_1)) (cert.core a_2), last := a_2 } = p
    --> ⊢ Inv (n + 1) p
    obtain ⟨p, h, v, hv, j, hj, rfl⟩ := h
    --> h : p ∈ cert.routes n;  v : ℕ;  hv : v ∈ cert.nodes (irev p.last);  j : ℕ
    --> hj : j ∈ cert.items (cert.nrev v)
    --> ⊢ Inv (n + 1) { coef := p.coef * cert.coef j, first := p.first, word := p.word ++ List.drop (List.length (cert.ncore v)) (cert.core j), last := j }
    exact ((ih h).extend hv hj).2

theorem inv_full (h : p ∈ cert.full n) : Inv n p ∧ ea (irev p.last) = 0 ∧ gmid p = p.word.map enc ∧ gwin p = full p.word := by
  obtain ⟨h, k⟩ := List.mem_filter.1 h
  --> h : p ∈ cert.routes n;  k : cert.closed (irev p.last) = true
  replace h := inv_routes h
  --> h : Inv n p
  rw [R.closed (rev_item h.last)] at k
  --> k : ea (irev p.last) = 0
  have e : gmid p = p.word.map enc := by simp [gmid, rest, emid, ← (R.item h.last).1, (R.item (rev_item h.last)).2.2 k]
  exact ⟨h, k, e, by rw [gwin, e, k, full]⟩

theorem isWord_full (h : p ∈ cert.full n) : IsWord p.word := by
  obtain ⟨h, -, e, k⟩ := inv_full h
  --> h : Inv n p;  e : gmid p = List.map enc p.word;  k : gwin p = full p.word
  refine (k ▸ h.legal).isWord (fun e => (C.proper (lt_en h.first.1)).2.2.1 ?_) (e ▸ h.letters)
  --> e : p.word = []  ⊢ emid p.first = []
  simpa [k, e, ewin] using h.pre.length_le

theorem Legal.eq_of_pre (hW : Legal (win a m b)) (h : Pre (win a T 0) (win a m b)) : b = 0 ∧ m = T := by
  rw [Pre, reverse_win, reverse_win] at h
  --> h : Suf (win 0 T.reverse a) (win b m.reverse a)
  exact ((reverse_win ▸ hW.reverse).eq_of_suf h).imp_right List.reverse_inj.1

/-- The sum over the completions of a route to the word `m`. -/
def worth (f g : ℕ × Bool → ℝ) (m : List Blk) (p : Route) : ℝ := (f (ecut p.first false) - f (ecut p.first true)) * p.coef *
  if Pre (gwin p) (win 0 m 0) then cont g p.last (win (ea p.last) (emid p.last ++ m.drop (gmid p).length) 0) else 0

theorem Pre.split (h : Pre (win a T b) (win 0 m 0)) : a = 0 ∧ ∃ D, m = T ++ D ∧ Pre [b] (D ++ [0]) := by
  obtain ⟨P, c, e, -⟩ := pre_iff.1 h
  --> P : List Blk;  c : Blk;  e : win 0 m 0 = a :: T ++ c :: P
  obtain ⟨rfl, k⟩ := List.cons.inj e
  --> k : m.append [0] = T.append (c :: P);  h : Pre (win 0 T b) (win 0 m 0)
  --> e : win 0 m 0 = 0 :: T ++ c :: P  ⊢ 0 = 0 ∧ ∃ D, m = T ++ D ∧ Pre [b] (D ++ [0])
  obtain ⟨D, rfl⟩ : T <+: m := List.prefix_of_prefix_length_le ⟨_, k.symm⟩ ⟨_, rfl⟩ (by simpa using h.length_le)
  --> ⊢ 0 = 0 ∧ ∃ D_1, T ++ D = T ++ D_1 ∧ Pre [b] (D_1 ++ [0])
  exact ⟨rfl, D, rfl, (pre_append_iff (U := 0 :: T) (List.cons_ne_nil _ _)).1 (by simpa [win] using h)⟩

theorem Inv.sum_worth (h : Inv n p) (O : Overlaps p.last) (hX : Legal (win 0 m 0)) (k : ¬cert.closed (irev p.last)) :
    ((cert.nodes (irev p.last)).map fun v => ((cert.items (nd_rev v)).map fun j => worth f g m (Comb.extend p v j)).sum).sum =
      worth f g m p := by
  conv_rhs => rw [worth]
  --> ⊢ … = (f (ecut p.first false) - f (ecut p.first true)) * p.coef * if Pre (gwin p) (win 0 m 0) then cont g p.last (win (ea p.last) (emid p.last ++ List.drop (gmid p).length m) 0) else 0
  split_ifs with q
  swap
  --> q : ¬Pre (gwin p) (win 0 m 0)
  --> ⊢ (List.map (fun v => (List.map (fun j => worth f g m (Comb.extend p v j)) (cert.items (nd_rev v))).sum) (cert.nodes (irev p.last))).sum = (f (ecut p.first false) - f (ecut p.first true)) * p.coef * 0
  · rw [mul_zero]
    --> ⊢ (List.map (fun v => (List.map (fun j => worth f g m (Comb.extend p v j)) (cert.items (nd_rev v))).sum) (cert.nodes (irev p.last))).sum = 0
    refine List.sum_eq_zero (List.forall_mem_map.2 fun v hv => List.sum_eq_zero (List.forall_mem_map.2 fun j hj => ?_))
    --> v : ℕ;  hv : v ∈ cert.nodes (irev p.last);  j : ℕ;  hj : j ∈ cert.items (nd_rev v)
    --> ⊢ worth f g m (Comb.extend p v j) = 0
    rw [worth, if_neg (mt (h.extend hv hj).1.trans q), mul_zero]
  --> q : Pre (gwin p) (win 0 m 0)
  --> ⊢ (List.map (fun v => (List.map (fun j => worth f g m (Comb.extend p v j)) (cert.items (nd_rev v))).sum) (cert.nodes (irev p.last))).sum = (f (ecut p.first false) - f (ecut p.first true)) * p.coef * cont g p.last (win (ea p.last) (emid p.last ++ List.drop (gmid p).length m) 0)
  obtain ⟨-, T, rfl, pre⟩ := q.split
  --> T : List Blk;  pre : Pre [ea (irev p.last)] (T ++ [0]);  hX : Legal (win 0 (gmid p ++ T) 0)
  --> q : Pre (gwin p) (win 0 (gmid p ++ T) 0)
  --> ⊢ (List.map (fun v => (List.map (fun j => worth f g (gmid p ++ T) (Comb.extend p v j)) (cert.items (nd_rev v))).sum) (cert.nodes (irev p.last))).sum = … * cont g p.last (win (ea p.last) (emid p.last ++ List.drop (gmid p).length (gmid p ++ T)) 0)
  rw [List.drop_left, ← sum_cont O h.last ((R.closed (rev_item h.last)).not.1 k) (hX.suf ((h.suf.append T).append [0])) pre]
  --> ⊢ … = … * (List.map (fun v => (List.map (fun j => if Pre (ewin j) (win (na (nd_rev v)) (nmid (nd_rev v) ++ T) 0) then cert.coef j * cont g j (win (na (nd_rev v)) (nmid (nd_rev v) ++ T) 0) else 0) (cert.items (nd_rev v))).sum) (cert.nodes (irev p.last))).sum
  simp only [← List.sum_map_mul_left]
  --> ⊢ … = (List.map (fun b => (List.map (fun b_1 => … * if Pre (ewin b_1) (win (na (nd_rev b)) (nmid (nd_rev b) ++ T) 0) then cert.coef b_1 * cont g b_1 (win (na (nd_rev b)) (nmid (nd_rev b) ++ T) 0) else 0) (cert.items (nd_rev b))).sum) (cert.nodes (irev p.last))).sum
  refine congrArg _ (List.map_congr_left fun v hv => congrArg _ (List.map_congr_left fun j hj => ?_))
  --> v : ℕ;  hv : v ∈ cert.nodes (irev p.last);  j : ℕ;  hj : j ∈ cert.items (nd_rev v)
  --> ⊢ … = … * if Pre (ewin j) (win (na (nd_rev v)) (nmid (nd_rev v) ++ T) 0) then cert.coef j * cont g j (win (na (nd_rev v)) (nmid (nd_rev v) ++ T) 0) else 0
  obtain ⟨lt, D, e1, e2, -⟩ := glue h.last hv hj
  --> lt : j < it_count;  D : List Blk;  e1 : emid j = nmid (nd_rev v) ++ D
  --> e2 : gmid (Comb.extend p v j) = gmid p ++ D
  obtain ⟨_, _, e0, -⟩ := pre_iff.1 (R.link lt ((R.sys.node _ (node_lt (rev_item h.last) hv).2).of_mem j hj).2).1.1
  --> w✝ : Blk;  e0 : ewin j = na (nd_rev v) :: nmid (nd_rev v) ++ w✝ :: w✝¹
  have e a U b : Pre (win a (U ++ D) b) (win a (U ++ T) 0) ↔ Pre (D ++ [b]) (T ++ [0]) := by
    simp only [win, ← List.cons_append, List.append_assoc]; /-> ⊢ Pre (a :: U ++ (D ++ [b])) (a :: U ++ (T ++ [0])) ↔ Pre (D ++ [b]) (T ++ [0]) -/ exact pre_append_iff (by simp)
  rw [worth, gwin, e2, ewin]
  simp only [Comb.extend, e1, (List.cons.inj e0).1, e]
  --> ⊢ (… * (p.coef * cert.coef j) * if Pre (D ++ [ea (irev j)]) (T ++ [0]) then cont g j (win (na (nd_rev v)) (nmid (nd_rev v) ++ D ++ List.drop (gmid p ++ D).length (gmid p ++ T)) 0) else 0) = (f (ecut p.first false) - f (ecut p.first true)) * p.coef * if Pre (D ++ [ea (irev j)]) (T ++ [0]) then … else 0
  split_ifs with pre
  --> pre : Pre (D ++ [ea (irev j)]) (T ++ [0])  ⊢ … * … = … * (cert.coef j * …)
  · obtain ⟨-, T, rfl, -⟩ := ((e 0 [] _).2 pre).split
    --> pre✝ : Pre [ea (irev p.last)] ([] ++ D ++ T ++ [0]);  hX : Legal (win 0 (gmid p ++ ([] ++ D ++ T)) 0)
    --> q : Pre (gwin p) (win 0 (gmid p ++ ([] ++ D ++ T)) 0)
    --> e : ∀ (a : Blk) (U : List Blk) (b : Blk), Pre (win a (U ++ D) b) (win a (U ++ ([] ++ D ++ T)) 0) ↔ Pre (D ++ [b]) ([] ++ D ++ T ++ [0])
    --> pre : Pre (D ++ [ea (irev j)]) ([] ++ D ++ T ++ [0])
    --> ⊢ … * cont g j (win (na (nd_rev v)) (nmid (nd_rev v) ++ D ++ List.drop (gmid p ++ D).length (gmid p ++ ([] ++ D ++ T))) 0) = … * (cert.coef j * cont g j (win (na (nd_rev v)) (nmid (nd_rev v) ++ ([] ++ D ++ T)) 0))
    simp [mul_assoc]
  --> pre : ¬Pre (D ++ [ea (irev j)]) (T ++ [0])
  --> ⊢ (f (ecut p.first false) - f (ecut p.first true)) * (p.coef * cert.coef j) * 0 = (f (ecut p.first false) - f (ecut p.first true)) * p.coef * 0
  · simp only [mul_zero]

theorem sum_worth_zero (hX : Legal (win 0 m 0)) :
    ((cert.routes 0).map (worth f g m)).sum = str f (old 0 m 0) * str g (old 0 m.reverse 0) := by
  have q : Pre (win 0 m ⊤) (win 0 m 0) := pre_of_le le_top
  trans (∑ e ∈ .range en_count, if Pre (ewin e) (win 0 m ⊤) then wt f e else 0) * str g (new (win 0 m.reverse ⊤))
  swap
  --> ⊢ (∑ e ∈ Finset.range en_count, if Pre (ewin e) (win 0 m ⊤) then wt f e else 0) * str g (new (win 0 m.reverse ⊤)) = …
  · by_cases d : Dead (win 0 m 0)
    --> d : Dead (win 0 m 0)
    · rw [dead_stop, ← dead_flip] at d; /-> d : Dead (win 0 m.reverse ⊤) -/ simp [old, d.new, str]
    --> d : ¬Dead (win 0 m 0)
    · rw [sum_start hX d, old, old, large_flip]; /-> ⊢ str f (if Large (win (Blk.par 0) m (Blk.par 0)) then new (win 0 m (Blk.par 0)) else none) * str g (new (win 0 m.reverse ⊤)) = str f (if Large (win (Blk.par 0) m (Blk.par 0)) then new (win 0 m (Blk.par 0)) else none) * str g (if Large (win (Blk.par 0) m (Blk.par 0)) then new (win 0 m.reverse (Blk.par 0)) else none) -/ split_ifs <;> simp [str]
  --> ⊢ … = (∑ e ∈ Finset.range en_count, if Pre (ewin e) (win 0 m ⊤) then wt f e else 0) * str g (new (win 0 m.reverse ⊤))
  rw [Sys.routes, List.map_map, ← List.sum_toFinset _ (List.nodup_range.filter _), Finset.sum_mul]
  --> ⊢ (List.filter cert.closed (List.range cert.N)).toFinset.sum (worth f g m ∘ fun i => { coef := cert.coef i, first := i, word := cert.core i, last := i }) = ∑ i ∈ Finset.range en_count, (if Pre (ewin i) (win 0 m ⊤) then wt f i else 0) * str g (new (win 0 m.reverse ⊤))
  refine Finset.sum_subset_zero_on_sdiff (fun i h => ?_) (fun i h => ?_) fun i h => ?_ <;>
    simp only [Finset.mem_sdiff, List.mem_toFinset, List.mem_filter, List.mem_range, Finset.mem_range] at h ⊢
  --> i : ℕ;  h : i < cert.N ∧ cert.closed i = true  ⊢ i < en_count
  · exact lt_en h.1
  --> i : ℕ;  h : i < en_count ∧ ¬(i < cert.N ∧ cert.closed i = true)
  --> ⊢ (if Pre (ewin i) (win 0 m ⊤) then wt f i else 0) * str g (new (win 0 m.reverse ⊤)) = 0
  · rw [if_neg, zero_mul]
    --> ⊢ ¬Pre (ewin i) (win 0 m ⊤)
    intro pre
    --> pre : Pre (ewin i) (win 0 m ⊤)  ⊢ False
    have e := (pre.trans q).split.1
    --> e : ea i = 0
    have lt : i < it_count := by
      rw [← irev_lt Y.four, ← not_le]
      --> ⊢ ¬it_count ≤ irev i
      intro le
      --> le : it_count ≤ irev i  ⊢ False
      rw [ewin, e, R.word ((irev_lt en_four).2 h.1) le] at pre
      --> pre : Pre (win 0 (emid i) 0) (win 0 m ⊤)
      exact top_ne_zero ((hX.pre q).eq_of_pre pre).1
    exact h.2 ⟨lt, (R.closed lt).2 e⟩
  --> i : ℕ;  h : i < cert.N ∧ cert.closed i = true
  --> ⊢ (worth f g m ∘ fun i => { coef := cert.coef i, first := i, word := cert.core i, last := i }) i = (if Pre (ewin i) (win 0 m ⊤) then wt f i else 0) * str g (new (win 0 m.reverse ⊤))
  have a0 := (R.closed h.1).1 h.2
  --> a0 : ea i = 0
  have b0 : ea (irev i) ≠ 0 := by rw [Ne, ← R.closed (rev_item h.1), ((R.sys.item i h.1).of_closed h.2).1]; /-> ⊢ ¬false = true -/ nofun
  rw [Function.comp, worth, gwin, gmid_start h.1 a0, ewin]
  simp only [a0]
  --> ⊢ ((f (ecut i false) - f (ecut i true)) * cert.coef i * if Pre (win 0 (emid i) (ea (irev i))) (win 0 m 0) then cont g i (win 0 (emid i ++ List.drop (emid i).length m) 0) else 0) = (if Pre (win 0 (emid i) (ea (irev i))) (win 0 m ⊤) then wt f i else 0) * str g (new (win 0 m.reverse ⊤))
  by_cases pre : Pre (win 0 (emid i) (ea (irev i))) (win 0 m 0)
  --> pre : Pre (win 0 (emid i) (ea (irev i))) (win 0 m 0)
  · rw [if_pos pre, if_pos (by simpa [cutR_win] using pre.of_ne (by simp [b0])), cont, if_neg b0, cutL_win zero_ne_top,
      reverse_win, par_zero, wt, ecoef, if_pos (c := i < it_count) h.1, mul_comm _ (cert.coef i)]
    --> ⊢ cert.coef i * … * str g (new (win 0 ….reverse ⊤)) = (↑(it_coef i) - 4) / 4 * (f (ecut i false) - f (ecut i true)) * str g (new (win 0 m.reverse ⊤))
    obtain ⟨-, T, rfl, -⟩ := pre.split
    --> T : List Blk;  hX : Legal (win 0 (emid i ++ T) 0)
    --> q : Pre (win 0 (emid i ++ T) ⊤) (win 0 (emid i ++ T) 0)
    --> pre : Pre (win 0 (emid i) (ea (irev i))) (win 0 (emid i ++ T) 0)
    --> ⊢ … * str g (new (win 0 (emid i ++ List.drop (emid i).length (emid i ++ T)).reverse ⊤)) = … * str g (new (win 0 (emid i ++ T).reverse ⊤))
    rw [List.drop_left]; /-> ⊢ … * … = (↑(it_coef i) - 4) / 4 * (f (ecut i false) - f (ecut i true)) * str g (new (win 0 (emid i ++ T).reverse ⊤)) -/ rfl
  --> pre : ¬Pre (win 0 (emid i) (ea (irev i))) (win 0 m 0)
  · rw [if_neg pre, if_neg (mt (·.trans q) pre), mul_zero, zero_mul]

theorem full_ne (h : p ∈ cert.full n) (k : size (full w) < n) : p.word ≠ w := by
  obtain ⟨h, -, -, e⟩ := inv_full h
  --> h : Inv n p;  e : gwin p = full p.word
  rintro rfl; /-> k : size (full p.word) < n  ⊢ False -/ exact k.not_ge (e ▸ h.size)

/-- The Goulden–Jackson identity. -/
theorem sum_full (O : ∀ i < it_count, Overlaps i) (hw : IsWord w) (f g : ℕ × Bool → ℝ) :
    ∑ n ∈ .range (size (full w) + 1), ((cert.full n).map fun p => (if p.word = w then p.coef else 0) *
      ((f (ecut p.first false) - f (ecut p.first true)) * (g (ecut (irev p.last) false) - g (ecut (irev p.last) true)))).sum =
    str f (old 0 (w.map enc) 0) * str g (old 0 (w.map enc).reverse 0) := by
  have hX := legal_full hw
  --> hX : Legal (full w)
  let S n := ((cert.routes n).map (worth f g (w.map enc))).sum
  refine (Finset.sum_congr rfl fun n _ => ?_).trans ((Finset.sum_range_sub' S _).trans ?_)
  swap
  --> ⊢ S 0 - S (size (full w) + 1) = str f (old 0 (List.map enc w) 0) * str g (old 0 (List.map enc w).reverse 0)
  · rw [← sum_worth_zero hX]
    --> ⊢ S 0 - S (size (full w) + 1) = (List.map (worth f g (List.map enc w)) (cert.routes 0)).sum
    refine sub_eq_self.2 (List.sum_eq_zero (List.forall_mem_map.2 fun p h => mul_eq_zero_of_right _ (if_neg fun pre => ?_)))
    --> p : Route;  h : p ∈ cert.routes (size (full w) + 1);  pre : Pre (gwin p) (win 0 (List.map enc w) 0)
    --> ⊢ False
    have lt : size (full w) < _ := (inv_routes h).size
    --> lt : size (full w) < size (gwin p)
    exact lt.not_gt (pre.size_lt fun e => lt.ne' (congrArg _ e))
  --> n : ℕ;  x✝ : n ∈ Finset.range (size (full w) + 1)  ⊢ … = S n - S (n + 1)
  trans ((cert.full n).map (worth f g (w.map enc))).sum
  --> ⊢ … = (List.map (worth f g (List.map enc w)) (cert.full n)).sum
  · refine congrArg _ (List.map_congr_left fun p h => ?_)
    --> p : Route;  h : p ∈ cert.full n  ⊢ … = worth f g (List.map enc w) p
    obtain ⟨h, b0, e1, e2⟩ := inv_full h
    --> h : Inv n p;  b0 : ea (irev p.last) = 0;  e1 : gmid p = List.map enc p.word
    --> e2 : gwin p = full p.word
    have e : Pre (full p.word) (full w) ↔ p.word = w :=
      ⟨fun k => map_enc_inj (e1 ▸ h.letters) (hX.eq_of_pre k).2, fun e => e ▸ pre_refl⟩
    rw [worth, cont, if_pos b0, e2, ← full, e]
    --> ⊢ … = (f (ecut p.first false) - f (ecut p.first true)) * p.coef * if p.word = w then g (ecut (irev p.last) false) - g (ecut (irev p.last) true) else 0
    split_ifs <;> ring
  --> ⊢ (List.map (worth f g (List.map enc w)) (cert.full n)).sum = S n - S (n + 1)
  rw [eq_sub_iff_add_eq]
  --> ⊢ (List.map (worth f g (List.map enc w)) (cert.full n)).sum + S (n + 1) = S n
  simp only [S, Sys.full, Sys.routes]
  have h p (h : p ∈ cert.routes n) := inv_routes h
  --> h : ∀ p ∈ cert.routes n, Inv n p  ⊢ (long)
  generalize cert.routes n = l at h
  --> l : List Route;  h : ∀ p ∈ l, Inv n p  ⊢ (long)
  induction l with
  --> h : ∀ p ∈ [], Inv n p  ⊢ (long)
  | nil => simp
  | cons p l ih =>
    --> p : Route;  h : ∀ p_1 ∈ p :: l, Inv n p_1  ⊢ (long)
    rw [List.forall_mem_cons] at h
    --> h : Inv n p ∧ ∀ x ∈ l, Inv n x  ⊢ (long)
    rw [List.map_cons, List.sum_cons, ← ih h.2, List.flatMap_cons, List.map_append, List.sum_append, List.filter_cons]
    split_ifs with k
    --> k : cert.closed (irev p.last) = true  ⊢ (long)
    · simp [((R.sys.item _ (rev_item h.1.last)).of_closed k).2.1, add_assoc]
    --> k : ¬cert.closed (irev p.last) = true  ⊢ (long)
    · rw [add_left_comm, ← h.1.sum_worth (O _ h.1.last) hX k, List.map_flatMap, List.flatMap_def, List.sum_flatten]
      simp only [List.map_map]; rfl

end L.Comb
end
end

section -- L.Comb.Core
/-! # The checks on items and nodes. -/

set_option autoImplicit false
set_option maxHeartbeats 100000

noncomputable section
namespace L.Comb
open Numerics
open scoped Classical

structure Link (v : ℕ) (W : List Blk) (w : Word) (o pin r s : ℕ) : Prop where
  lt : v < nd_count
  ext : Ext (nwin v) W
  core : cert.ncore v <+: w
  eq : noff v = o ∧ nd_pin v = pin ∧ nd_first v ≤ r ∧ s ≤ nd_first v + nd_deg v

abbrev ItemLink (v i : ℕ) : Prop := Link v (ewin i) (cert.core i) (eoff i) (it_pin i) (en_rank i) (en_rank i + 1)

structure NodeRaw (v : ℕ) : Prop where
  sym : nd_rev v < nd_count ∧ nd_neg v < nd_count ∧ nd_rev (nd_rev v) = v ∧ nd_rev (nd_neg v) = nd_neg (nd_rev v)
  len : nd_wlen (nd_rev v) = nd_wlen v ∧ nd_wlen (nd_neg v) = nd_wlen v ∧
    ok_images (nd_wptr v) (nd_wptr (nd_rev v)) (nd_wptr (nd_neg v)) (nd_wlen v) = 1
  core : nd_wptr v + noff v = nd_ptr v ∧ noff v + nd_len v + noff (nd_rev v) = nd_wlen v ∧ noff (nd_neg v) = noff v ∧
    ok_core (nd_ptr v) (nd_len v) 0 = 1
  blk : na (nd_neg v) = -na v ∧ na v ≠ ⊤
  misc : nd_neg (nd_neg v) = v ∧ nd_len v % 2 = 1 ∧ ok_pins (nd_pin v) (nd_pin (nd_neg v)) = 1 ∧ nd_first v + nd_deg v ≤ en_count
  large : nd_par v = v → Large (nwin v)
  link : nd_par v ≠ v → ok_link (nd_par v) (nd_wptr v) (nd_wlen v) (na v) (na (nd_rev v)) (noff v) (nd_len v) (nd_pin v)
    (nd_first v) (nd_first v + nd_deg v) = 1

theorem ofCode_irev (c : ℕ) : Cut.ofCode (irev c) = (Cut.ofCode c).neg := by
  have e : irev c / 2 = c / 2 ∧ irev c / 512 = c / 512 ∧ (irev c % 2 = 1 ↔ ¬c % 2 = 1) := by have := irev_cases c; /-> this : c % 2 = 0 ∧ irev c = c + 1 ∨ c % 2 = 1 ∧ irev c + 1 = c -/ omega
  simp only [Cut.ofCode, e]
  --> ⊢ (if c / 2 % 2 = 0 then Cut.level (c / 2 % 256) (if ¬c % 2 = 1 then Real.pi / 2 else -(Real.pi / 2)) else Cut.miss (c / 2 % 256) (decide ¬c % 2 = 1) (c / 512)) = (if c / 2 % 2 = 0 then Cut.level (c / 2 % 256) (if c % 2 = 1 then Real.pi / 2 else -(Real.pi / 2)) else Cut.miss (c / 2 % 256) (decide (c % 2 = 1)) (c / 512)).neg
  split_ifs <;> simp [Cut.neg, -Nat.mod_two_not_eq_one]

theorem pins_spec {p q : ℕ} (h : ok_pins p q = 1) : pinOf q = (pinOf p).neg ∧ pin_t q = pin_t p := by
  obtain ⟨c, h, r, t⟩ := ite_one.1 h
  --> c : pin_c q + pin_c p = 9223372036854775808;  h : pin_h q = pin_h p;  r : pin_R q = pin_R p
  --> t : pin_t q = pin_t p
  replace c : (pin_c q + pin_c p : ℝ) = 2 ^ 63 := mod_cast c
  simp only [pinOf, Pin.neg, h, r, t, Pin.mk.injEq, and_true]
  --> ⊢ ↑(pin_c q) / 2 ^ 60 - 4 = -(↑(pin_c p) / 2 ^ 60 - 4)
  linear_combination c / 2 ^ 60

variable [BlockOK] {a b : Blk} {U W : List Blk} {w : Word} {p q n k o r s x pin i j v : ℕ}

theorem mid_sub (h : o + k ≤ n) : ((mid p n).drop o).take k = mid (p + o) k := by
  obtain ⟨_, rfl⟩ := Nat.le.dest h
  --> h : o + k ≤ o + k + w✝  ⊢ List.take k (List.drop o (mid p (o + k + w✝))) = mid (p + o) k
  simp [mid_add]

theorem core_spec (h : ok_core p n s = 1) : Shape (s + 1) (wordOf ct_let p n) ∧ ∀ w, wordOf ct_let p n = w ↔ w.map enc = mid p n := by
  obtain ⟨_, h⟩ := ite_one.1 h
  --> left✝ : p + n < 1099511627776;  h : ∀ i < n, cb_type (ct_let (p + i + 1)) = (i + s) % 2
  have ne i (hi : i < n) : ¬(ct_let (p + i + 1) = 0 ∨ bk_top ≤ ct_let (p + i + 1)) := fun k => by
    --> i : ℕ;  hi : i < n;  k : ct_let (p + i + 1) = 0 ∨ bk_top ≤ ct_let (p + i + 1)  ⊢ False
    have := (if_pos k).symm.trans (h i hi); /-> this : 2 = (i + s) % 2 -/ omega
  have k i (hi : i ∈ List.range n) : (letAt (p + i + 1)).val < bk_top ∧ enc (.ofCode (ct_let (p + i + 1))) = letAt (p + i + 1) := by
    rw [List.mem_range] at hi
    --> hi : i < n
    have lt := not_le.1 (not_or.1 (ne i hi)).2
    --> lt : ct_let (p + i + 1) < bk_top
    have e := letAt_eq (by omega) lt
    --> e : ↑(letAt (p + i + 1)) = ct_let (p + i + 1)
    exact ⟨e ▸ lt, (enc_eq (e ▸ lt)).2 (e ▸ rfl)⟩
  have e : (wordOf ct_let p n).map enc = mid p n := List.map_map.trans (List.map_congr_left fun i hi => (k i hi).2)
  refine ⟨fun i h0 hi => ?_, fun w => e ▸ ⟨(· ▸ rfl), map_enc_inj (e ▸ List.forall_mem_map.2 fun i hi => (k i hi).1)⟩⟩
  --> i : ℕ;  h0 : 0 < i;  hi : i ≤ List.length (wordOf ct_let p n)
  --> ⊢ if (i + (s + 1)) % 2 = 1 then (nth (wordOf ct_let p n) i).isFlight = true else (nth (wordOf ct_let p n) i).isTurn = true
  rw [length_wordOf] at hi
  --> hi : i ≤ n
  rw [nth_wordOf h0 hi]
  --> ⊢ if (i + (s + 1)) % 2 = 1 then (Letter.ofCode (ct_let (p + i))).isFlight = true else (Letter.ofCode (ct_let (p + i))).isTurn = true
  obtain ⟨i, rfl⟩ := Nat.exists_eq_add_one.2 h0
  --> h0 : 0 < i + 1;  hi : i + 1 ≤ n
  --> ⊢ if (i + 1 + (s + 1)) % 2 = 1 then (Letter.ofCode (ct_let (p + (i + 1)))).isFlight = true else (Letter.ofCode (ct_let (p + (i + 1)))).isTurn = true
  replace ne := ne i hi
  --> ne : ¬(ct_let (p + i + 1) = 0 ∨ bk_top ≤ ct_let (p + i + 1))
  replace h := (if_neg ne).symm.trans (h i hi)
  --> h : (if ct_let (p + i + 1) / 2 = 1 ∨ 10 ≤ ct_let (p + i + 1) then 1 else 0) = (i + s) % 2
  rw [add_assoc] at h ne
  --> ne : ¬(ct_let (p + (i + 1)) = 0 ∨ bk_top ≤ ct_let (p + (i + 1)))
  --> h : (if ct_let (p + (i + 1)) / 2 = 1 ∨ 10 ≤ ct_let (p + (i + 1)) then 1 else 0) = (i + s) % 2
  rw [(by omega : (i + 1 + (s + 1)) % 2 = (i + s) % 2), ← h]
  --> ⊢ if (if ct_let (p + (i + 1)) / 2 = 1 ∨ 10 ≤ ct_let (p + (i + 1)) then 1 else 0) = 1 then … else …
  replace ne := (not_or.1 ne).1
  --> ne : ¬ct_let (p + (i + 1)) = 0
  generalize ct_let _ = c at ne
  --> c : ℕ;  ne : ¬c = 0
  --> ⊢ if (if c / 2 = 1 ∨ 10 ≤ c then 1 else 0) = 1 then (Letter.ofCode c).isFlight = true else (Letter.ofCode c).isTurn = true
  obtain k | k := lt_or_ge c 10
  --> k : c < 10
  · revert ne; revert c; /-> k : ∀ i ∈ List.range n, ↑(letAt (p + i + 1)) < bk_top ∧ enc (Letter.ofCode (ct_let (p + i + 1))) = letAt (p + i + 1)  ⊢ ∀ c < 10, ¬c = 0 → … -/ decide
  --> k : 10 ≤ c
  obtain ⟨c, rfl⟩ := Nat.exists_eq_add_of_le' k
  --> ne : ¬c + 10 = 0;  k : 10 ≤ c + 10
  --> ⊢ if (if (c + 10) / 2 = 1 ∨ 10 ≤ c + 10 then 1 else 0) = 1 then (Letter.ofCode (c + 10)).isFlight = true else (Letter.ofCode (c + 10)).isTurn = true
  rw [if_pos (if_pos (.inr k))]; /-> ⊢ (Letter.ofCode (c + 10)).isFlight = true -/ rfl

theorem map_core (h : ok_core p n s = 1) : (wordOf ct_let p n).map enc = mid p n := ((core_spec h).2 _).1 rfl

theorem core_images {N : ℕ} {rev neg p n o q k s : ℕ → ℕ} (h : v < N)
    (sym : rev v < N ∧ neg v < N ∧ rev (rev v) = v ∧ rev (neg v) = neg (rev v))
    (len : n (rev v) = n v ∧ n (neg v) = n v ∧ ok_images (p v) (p (rev v)) (p (neg v)) (n v) = 1)
    (core : ∀ v < N, p v + o v = q v ∧ o v + k v + o (rev v) = n v ∧ o (neg v) = o v ∧ ok_core (q v) (k v) (s v) = 1) :
    wordOf ct_let (q (rev v)) (k (rev v)) = (wordOf ct_let (q v) (k v)).reverse ∧
      wordOf ct_let (q (neg v)) (k (neg v)) = negW (wordOf ct_let (q v) (k v)) := by
  obtain ⟨_, _, _, c⟩ := core v h
  --> left✝² : p v + o v = q v;  left✝¹ : o v + k v + o (rev v) = n v;  left✝ : o (neg v) = o v
  --> c : ok_core (q v) (k v) (s v) = 1
  obtain ⟨_, r, _, cr⟩ := core _ sym.1
  --> left✝¹ : p (rev v) + o (rev v) = q (rev v);  r : o (rev v) + k (rev v) + o (rev (rev v)) = n (rev v)
  --> left✝ : o (neg (rev v)) = o (rev v);  cr : ok_core (q (rev v)) (k (rev v)) (s (rev v)) = 1
  obtain ⟨_, s, -, cs⟩ := core _ sym.2.1
  --> core : ∀ v < N, p v + o v = q v ∧ o v + k v + o (rev v) = n v ∧ o (neg v) = o v ∧ ok_core (q v) (k v) (s✝ v) = 1
  --> c : ok_core (q v) (k v) (s✝ v) = 1;  cr : ok_core (q (rev v)) (k (rev v)) (s✝ (rev v)) = 1
  --> left✝ : p (neg v) + o (neg v) = q (neg v);  s : o (neg v) + k (neg v) + o (rev (neg v)) = n (neg v)
  --> cs : ok_core (q (neg v)) (k (neg v)) (s✝ (neg v)) = 1
  simp only [sym.2.2, len.1, len.2.1] at r s
  --> r : o (rev v) + k (rev v) + o v = n v;  s : o (neg v) + k (neg v) + o (neg (rev v)) = n v
  have img := ite_one.1 len.2.2
  --> img : ∀ i < n v, cb_let (p (rev v) + (n v - i)) = cb_let (p v + i + 1) ∧ cb_let (p (neg v) + i + 1) = bk_neg (cb_let (p v + i + 1))
  have ⟨kr, ks⟩ : k (rev v) = k v ∧ k (neg v) = k v := by omega
  rw [(core_spec cr).2, (core_spec cs).2, List.map_reverse, map_enc_negW, map_core c, kr, ks]
  --> ⊢ (mid (q v) (k v)).reverse = mid (q (rev v)) (k v) ∧ negL (mid (q v) (k v)) = mid (q (neg v)) (k v)
  clear h sym len core c cr cs r s kr ks
  --> s : ℕ → ℕ
  refine (images_spec (ite_one.2 fun i hi => ?_)).imp .symm .symm
  --> i : ℕ;  hi : i < k v
  --> ⊢ cb_let (q (rev v) + (k v - i)) = cb_let (q v + i + 1) ∧ cb_let (q (neg v) + i + 1) = bk_neg (cb_let (q v + i + 1))
  obtain ⟨j, e⟩ := Nat.le.dest hi.le
  --> j : ℕ;  e : i + j = k v
  have := img (o v + i) (by omega)
  --> this : cb_let (p (rev v) + (n v - (o v + i))) = cb_let (p v + (o v + i) + 1) ∧ cb_let (p (neg v) + (o v + i) + 1) = bk_neg (cb_let (p v + (o v + i) + 1))
  rw [Nat.sub_eq_of_eq_add (c := o (rev v) + j) (by omega)] at this
  --> this : cb_let (p (rev v) + (o (rev v) + j)) = cb_let (p v + (o v + i) + 1) ∧ …
  rw [← e, Nat.add_sub_cancel_left]
  --> ⊢ cb_let (q (rev v) + j) = cb_let (q v + i + 1) ∧ cb_let (q (neg v) + i + 1) = bk_neg (cb_let (q v + i + 1))
  simpa only [← Nat.add_assoc, ‹_ = q v›, ‹_ = q (rev v)›, (by omega : p (neg v) + o v = q (neg v))] using this

theorem Ext.trans {X : List Blk} (h : Ext U W) (k : Ext W X) : Ext U X :=
  ⟨h.1.trans k.1, fun e => ((h.1.size_lt h.2).trans (k.1.size_lt k.2)).ne (e ▸ rfl)⟩

variable [SmallOK] [V : Checked]

theorem nodeRaw (h : v < nd_count) : NodeRaw v :=
  have ⟨r, s, rr, ss, rs, lr, ls, a, i, p, o, os, k, c, pin, le, top, e⟩ := ite_one.1 (V.1.2.2.2.1 v h)
  ⟨⟨r, s, rr, rs⟩, ⟨lr, ls, i⟩, ⟨p, o, os, c⟩, ⟨Blk.ext (a.trans (neg_eq (na v))), val_eq_top.not.1 top⟩, ⟨ss, k, pin, le⟩,
    fun k => small_eq.1 ((if_pos k).mp e), fun k => (if_neg k).mp e⟩

theorem link_spec (h : ok_link v p n a b o k pin r s = 1) (e : p + o = q) (c : ok_core q k x = 1) :
    Link v (win a (mid p n) b) (wordOf ct_let q k) o pin r s := by
  obtain ⟨lt, rel, ho, le, h⟩ := ite_one.1 h
  --> lt : v < nd_count;  rel : cb_rel (nd_wptr v) (nd_wlen v) (nd_a v) (nd_a (nd_rev v)) p n ↑a ↑b = 2
  --> ho : nd_off v = o;  le : nd_len v ≤ k
  --> h : nd_pin v = pin ∧ nd_first v ≤ r ∧ s ≤ nd_first v + nd_deg v
  replace rel : Ext (nwin v) _ := rel_two.1 rel
  --> rel : Ext (nwin v) (win a (mid p n) b)
  obtain ⟨e1, e2, -, cv⟩ := (nodeRaw lt).core
  --> e1 : nd_wptr v + noff v = nd_ptr v;  e2 : noff v + nd_len v + noff (nd_rev v) = nd_wlen v
  --> cv : ok_core (nd_ptr v) (nd_len v) 0 = 1
  replace e2 := Nat.le.intro e2
  --> e2 : noff v + nd_len v ≤ nd_wlen v
  refine ⟨lt, rel, List.prefix_iff_eq_take.2 (((core_spec cv).2 _).2 ?_), ho, h⟩
  --> ⊢ List.map enc (List.take (List.length (cert.ncore v)) (wordOf ct_let q k)) = mid (nd_ptr v) (nd_len v)
  rw [show (cert.ncore v).length = _ from length_wordOf, List.map_take, map_core c, ← e1, ← mid_sub e2, (mid_prefix.1 (pre_win.1 rel.1).2.1).2, mid_sub e2, ← e, ← ho]
  --> ⊢ List.take (nd_len v) (mid (p + nd_off v) k) = mid (p + noff v) (nd_len v)
  exact mid_sub (o := 0) (by omega)

theorem nwin_images (h : v < nd_count) : nwin (nd_rev v) = (nwin v).reverse ∧ nwin (nd_neg v) = negL (nwin v) := by
  have r := nodeRaw h
  --> r : NodeRaw v
  simp [nwin, nmid, r.sym, r.len, images_spec r.len.2.2, r.blk, (nodeRaw r.sym.1).blk]

structure ItemRaw (i : ℕ) : Prop where
  core : en_ptr i + eoff i = it_ptr i ∧ eoff i + it_len i + eoff (irev i) = en_len i ∧ eoff (ineg i) = eoff i ∧
    ok_core (it_ptr i) (it_len i) (it_closed i) = 1
  ne : it_len i ≠ 0
  coef : it_coef (irev i) = it_coef i ∧ it_coef (ineg i) = it_coef i
  closed : it_closed i = if ea i = 0 then 1 else 0
  pin : it_closed i = 0 → ok_pins (it_pin i) (it_pin (ineg i)) = 1
  cut : it_closed i ≠ 0 → it_closed (irev i) = 0 ∧ eoff i = 0 ∧ it_deg i = 0 ∧ it_len i % 2 = 0 ∧
    it_lo (ineg i) = irev (it_hi i) ∧ it_hi (ineg i) = irev (it_lo i)
  mem : ∀ v ∈ cert.nodes i, ItemLink v i ∧ Large (nwin v) ∧ nd_neg v ∈ cert.nodes (ineg i)
  nodup : ((cert.nodes i).map nwin).Nodup

theorem itemRaw (h : i < it_count) : ItemRaw i := by
  obtain ⟨p, o, os, ne, cr, cs, ds, cl, c, e, par, last⟩ := ite_one.1 (V.1.2.2.2.2.2.2.1 i h)
  --> p : en_ptr i + en_off i = it_ptr i;  o : en_off i + it_len i + en_off (cb_rev i) = en_len i
  --> os : en_off (cb_neg i) = en_off i;  ne : it_len i ≠ 0;  cr : it_coef (cb_rev i) = it_coef i
  --> cs : it_coef (cb_neg i) = it_coef i;  ds : it_deg (cb_neg i) = it_deg i
  --> cl : it_closed i = if en_a i = 0 then 1 else 0;  c : ok_core (it_ptr i) (it_len i) (it_closed i) = 1
  --> e : if it_closed i = 0 then ok_pins (it_pin i) (it_pin (cb_neg i)) = 1 else it_closed (cb_rev i) = 0 ∧ en_off i = 0 ∧ it_deg i = 0 ∧ it_len i % 2 = 0 ∧ it_lo (cb_neg i) = cb_rev (it_hi i) ∧ it_hi (cb_neg i) = cb_rev (it_lo i)
  --> par : ∀ j < it_deg i, it_node (it_first (cb_neg i) + j) = nd_neg (it_node (it_first i + j)) ∧ nd_par (it_node (it_first i + j)) = it_node (it_first i + (j - 1)) ∧ (j = 0 ∨ it_node (it_first i + (j - 1)) ≠ it_node (it_first i + j))
  --> last : it_deg i = 0 ∨ ok_link (it_node (it_first i + (it_deg i - 1))) (en_ptr i) (en_len i) (en_a i) (en_a (cb_rev i)) (en_off i) (it_len i) (it_pin i) (en_rank i) (en_rank i + 1) = 1
  let N j := it_node (it_first i + j)
  have key n j (hj : j + n + 1 = it_deg i) : ItemLink (N j) i ∧ ∀ k < it_deg i, j < k → Ext (nwin (N j)) (nwin (N k)) := by
    clear cl e
    induction n generalizing j with
    --> hj : j + 0 + 1 = it_deg i
    | zero => exact ⟨(by omega : it_deg i - 1 = j) ▸ link_spec (last.resolve_left (by omega)) p c, by omega⟩
    | succ n ih =>
      --> ih : ∀ (j : ℕ), j + n + 1 = it_deg i → ItemLink (N j) i ∧ ∀ k < it_deg i, j < k → Ext (nwin (N j)) (nwin (N k))
      --> hj : j + (n + 1) + 1 = it_deg i
      obtain ⟨l, k⟩ := ih (j + 1) (by omega)
      --> l : ItemLink (N (j + 1)) i;  k : ∀ k < it_deg i, j + 1 < k → Ext (nwin (N (j + 1))) (nwin (N k))
      obtain ⟨-, e, ne⟩ := par (j + 1) (by omega)
      --> e : nd_par (it_node (it_first i + (j + 1))) = it_node (it_first i + (j + 1 - 1))
      --> ne : j + 1 = 0 ∨ it_node (it_first i + (j + 1 - 1)) ≠ it_node (it_first i + (j + 1))
      have r := nodeRaw l.lt
      --> r : NodeRaw (N (j + 1))
      have s := link_spec (r.link (e.trans_ne (ne.resolve_left nofun))) r.core.1 r.core.2.2.2
      --> s : Link (nd_par (N (j + 1))) (win (na (N (j + 1))) (mid (nd_wptr (N (j + 1))) (nd_wlen (N (j + 1)))) (na (nd_rev (N (j + 1))))) (wordOf ct_let (nd_ptr (N (j + 1))) (nd_len (N (j + 1)))) (noff (N (j + 1))) (nd_pin (N (j + 1))) (nd_first (N (j + 1))) (nd_first (N (j + 1)) + nd_deg (N (j + 1)))
      rw [e] at s
      --> s : Link (it_node (it_first i + (j + 1 - 1))) … … (noff (N (j + 1))) (nd_pin (N (j + 1))) (nd_first (N (j + 1))) …
      refine ⟨⟨s.lt, s.ext.trans l.ext, s.core.trans l.core, s.eq.1.trans l.eq.1, s.eq.2.1.trans l.eq.2.1,
        s.eq.2.2.1.trans l.eq.2.2.1, l.eq.2.2.2.trans s.eq.2.2.2⟩, fun x hx lt => ?_⟩
      --> x : ℕ;  hx : x < it_deg i;  lt : j < x  ⊢ Ext (nwin (N j)) (nwin (N x))
      obtain rfl | lt := Nat.eq_or_lt_of_le lt
      --> hx : j.succ < it_deg i;  lt : j < j.succ  ⊢ Ext (nwin (N j)) (nwin (N j.succ))
      exacts [s.ext, s.ext.trans (k x hx lt)]
  replace key j (hj : j < it_deg i) := (Nat.exists_eq_add_of_lt hj).elim fun n e => key n j e.symm
  --> key : ∀ j < it_deg i, ItemLink (N j) i ∧ ∀ k < it_deg i, j < k → Ext (nwin (N j)) (nwin (N k))
  refine ⟨⟨p, o, os, c⟩, ne, ⟨cr, cs⟩, cl.trans (if_congr (val_eq_zero (b := ea i)) rfl rfl), fun k => (if_pos k).mp e,
    fun k => (if_neg k).mp e, List.forall_mem_map.2 fun j hj => ?_, ?_⟩
  --> j : ℕ;  hj : j ∈ List.range (it_deg i)
  --> ⊢ ItemLink (it_node (it_first i + j)) i ∧ Large (nwin (it_node (it_first i + j))) ∧ nd_neg (it_node (it_first i + j)) ∈ cert.nodes (ineg i)
  · rw [List.mem_range] at hj
    --> hj : j < it_deg i
    have l := (nodeRaw (key 0 hj.pos).1.lt).large (par 0 hj.pos).2.1
    --> l : Large (nwin (N 0))
    exact ⟨(key j hj).1, j.eq_zero_or_pos.elim (· ▸ l) fun lt => l.pre ((key 0 hj.pos).2 j hj lt).1,
      List.mem_map.2 ⟨j, List.mem_range.2 (hj.trans_eq ds.symm), (par j hj).1⟩⟩
  --> ⊢ (List.map nwin (cert.nodes i)).Nodup
  · refine List.pairwise_map.2 (List.pairwise_map.2 (List.pairwise_lt_range.imp_of_mem fun a b lt => ?_))
    --> a : a✝ ∈ List.range (it_deg i);  b : b✝ ∈ List.range (it_deg i);  lt : a✝ < b✝
    --> ⊢ nwin (it_node (it_first i + a✝)) ≠ nwin (it_node (it_first i + b✝))
    exact ((key _ (List.mem_range.1 a)).2 _ (List.mem_range.1 b) lt).2

theorem closed_eq (h : i < it_count) : it_closed i = 0 ↔ ea i ≠ 0 := by simp [(itemRaw h).closed]

theorem mem_items (h : i < it_count) (hv : v ∈ cert.nodes i) : v < nd_count ∧ i ∈ cert.items v := by
  obtain ⟨lt, -, -, -, -, a, b⟩ := ((itemRaw h).mem v hv).1
  --> lt : v < nd_count;  a : nd_first v ≤ en_rank i;  b : en_rank i + 1 ≤ nd_first v + nd_deg v
  obtain ⟨k, e⟩ := Nat.le.dest a
  --> k : ℕ;  e : nd_first v + k = en_rank i
  exact ⟨lt, List.mem_map.2 ⟨k, List.mem_range.2 (by omega), e ▸ (entry_spec (lt_en h)).1.2.2.1⟩⟩

/-- The converse, by counting. -/
theorem mem_nodes (h : v < nd_count) (hi : i ∈ cert.items v) : i < it_count ∧ v ∈ cert.nodes i := by
  let S n (f : ℕ → List ℕ) := (Finset.range n).sigma fun i => (f i).toFinset
  obtain ⟨⟨_, _⟩, k, ⟨⟩⟩ := Finset.surj_on_of_inj_on_of_card_le (s := S it_count cert.nodes) (t := S nd_count cert.items)
    (fun x _ => ⟨x.2, x.1⟩) (by simpa [S] using fun x : (_ : ℕ) × ℕ => mem_items (i := x.1) (v := x.2))
    (by rintro ⟨⟩ ⟨⟩ _ _ ⟨⟩; rfl) (by
      --> ⊢ (S nd_count cert.items).card ≤ (S it_count cert.nodes).card
      simp only [S, Finset.card_sigma]
      --> ⊢ ∑ a ∈ Finset.range nd_count, (cert.items a).toFinset.card ≤ ∑ a ∈ Finset.range it_count, (cert.nodes a).toFinset.card
      refine le_trans (Finset.sum_le_sum fun v _ => ?_) (V.1.2.2.2.2.1.trans_le (Finset.sum_le_sum fun i h => ?_))
      --> h : v✝ < nd_count;  hi : i ∈ cert.items v✝;  x✝ : v ∈ Finset.range nd_count
      --> ⊢ (cert.items v).toFinset.card ≤ nd_deg v
      · exact (List.toFinset_card_le _).trans (by simp [cert])
      --> hi : i✝ ∈ cert.items v;  h : i ∈ Finset.range it_count  ⊢ it_deg i ≤ (cert.nodes i).toFinset.card
      · rw [List.toFinset_card_of_nodup ((itemRaw (Finset.mem_range.1 h)).nodup.of_map _)]; simp [cert]) ⟨v, i⟩ (by simp [S, h, hi])
  --> k : ⟨fst✝, snd✝⟩ ∈ S it_count cert.nodes;  h : ⟨fst✝, snd✝⟩.snd < nd_count
  --> hi : ⟨fst✝, snd✝⟩.fst ∈ cert.items ⟨fst✝, snd✝⟩.snd
  --> ⊢ ⟨fst✝, snd✝⟩.fst < it_count ∧ ⟨fst✝, snd✝⟩.snd ∈ cert.nodes ⟨fst✝, snd✝⟩.fst
  simpa [S] using k

theorem closed_neg (h : i < it_count) : it_closed (ineg i) = it_closed i := by
  simp [(itemRaw h).closed, (itemRaw (neg_item h)).closed, SymFacts.neg (lt_en h)]

theorem sysOK : cert.OK where
  four := SymFacts.four
  item i (h : i < it_count) := by
    --> ⊢ cert.ItemOK i
    have r := itemRaw h
    --> r : ItemRaw i
    obtain ⟨a, b⟩ := core_images h ⟨rev_item h, neg_item h, irev_irev, irev_ineg⟩ (entry_spec (lt_en h)).2.2.2.2 fun _ h => (itemRaw h).core
    --> a : wordOf ct_let (it_ptr (irev i)) (it_len (irev i)) = List.reverse (wordOf ct_let (it_ptr i) (it_len i))
    --> b : wordOf ct_let (it_ptr (ineg i)) (it_len (ineg i)) = negW (wordOf ct_let (it_ptr i) (it_len i))
    refine ⟨a, b, by simpa [cert, wordOf] using r.ne, (core_spec r.core.2.2.2).1.cast _ ?_, by simp only [cert, r.coef],
      by simp only [cert, r.coef], by simp only [cert, closed_neg h], fun k => by simp [cert, r.cut (of_decide_eq_true k), ofCode_irev],
      fun k => (pins_spec (r.pin (not_not.1 (of_decide_eq_false k)))).1, r.nodup.of_map _, fun v hv => ?_⟩
    --> ⊢ (it_closed i + 1) % 2 = (if cert.closed i = true then 0 else 1) % 2
    · by_cases k : ea i = 0 <;> simp [cert, r.closed, k]
    --> v : ℕ;  hv : v ∈ cert.nodes i
    --> ⊢ v < cert.M ∧ i ∈ cert.items v ∧ cert.nneg v ∈ cert.nodes (ineg i) ∧ cert.ncore v <+: cert.core i ∧ cert.npin v = cert.pin i
    · obtain ⟨l, -, n⟩ := r.mem v hv
      --> l : ItemLink v i;  n : nd_neg v ∈ cert.nodes (ineg i)
      exact and_assoc.1 ⟨mem_items h hv, n, l.core, congrArg pinOf l.eq.2.1⟩
  node v (h : v < nd_count) := by
    --> ⊢ cert.NodeOK v
    have r := nodeRaw h
    --> r : NodeRaw v
    obtain ⟨a, b⟩ := core_images (s := 0) h r.sym r.len fun _ h => (nodeRaw h).core
    --> a : wordOf ct_let (nd_ptr (nd_rev v)) (nd_len (nd_rev v)) = List.reverse (wordOf ct_let (nd_ptr v) (nd_len v))
    --> b : wordOf ct_let (nd_ptr (nd_neg v)) (nd_len (nd_neg v)) = negW (wordOf ct_let (nd_ptr v) (nd_len v))
    obtain ⟨ss, odd, pin, le⟩ := r.misc
    --> ss : nd_neg (nd_neg v) = v;  odd : nd_len v % 2 = 1;  pin : ok_pins (nd_pin v) (nd_pin (nd_neg v)) = 1
    --> le : nd_first v + nd_deg v ≤ en_count
    refine ⟨r.sym.1, r.sym.2.1, r.sym.2.2.1, ss, r.sym.2.2.2, a, b, (core_spec r.core.2.2.2).1, by simpa [cert], (pins_spec pin).1,
      List.nodup_range.map_on fun x hx y hy e => ?_, fun _ => mem_nodes h⟩
    --> x : ℕ;  hx : x ∈ List.range (nd_deg v);  y : ℕ;  hy : y ∈ List.range (nd_deg v)
    --> e : nd_item (nd_first v + x) = nd_item (nd_first v + y)  ⊢ x = y
    have k {x} (hx : x ∈ List.range (nd_deg v)) := (entry_spec ((Nat.add_lt_add_left (List.mem_range.1 hx) _).trans_le le)).1.2.2.2
    --> k : ∀ {x : ℕ}, x ∈ List.range (nd_deg v) → en_rank (nd_item (nd_first v + x)) = nd_first v + x
    exact Nat.add_left_cancel ((k hx).symm.trans (e ▸ k hy))

theorem exists_word (h : i < en_count) (le : it_count ≤ i) : ∃ t < cc_count, (it_count + 4 * t) / 4 = i / 4 :=
  ⟨(i - it_count) / 4, by have := SymFacts.four; rw [en_count] at h; /-> h : i < it_count + 4 * cc_count;  this : it_count % 4 = 0  ⊢ (i - it_count) / 4 < cc_count ∧ (it_count + 4 * ((i - it_count) / 4)) / 4 = i / 4 -/ omega⟩

instance coreFacts : CoreFacts where
  sys := sysOK
  closed h := by simp [cert, closed_eq h]
  word h le := by
    --> ⊢ ea e✝ = 0
    obtain ⟨t, ht, e⟩ := exists_word h le
    --> t : ℕ;  ht : t < cc_count;  e : (it_count + 4 * t) / 4 = e✝ / 4
    obtain ⟨a, b, -⟩ := ite_one.1 (V.1.2.2.2.2.2.2.2.2.2.1 t ht)
    --> a : en_a (it_count + 4 * t) = 0;  b : en_a (it_count + 4 * t + 1) = 0
    refine (four_ind (P := fun e => ea e = 0 ∧ ea (irev e) = 0) en_four h _ e ⟨Blk.ext a, ?_⟩ (fun _ _ k => by simp [k]) fun _ h k => ?_).1
    --> ⊢ ea (irev (it_count + 4 * t)) = 0
    · rw [irev, if_pos (by have := SymFacts.four; omega)]; /-> ⊢ ea (it_count + 4 * t + 1) = 0 -/ exact Blk.ext b
    --> h : x✝ < en_count;  k : ea x✝ = 0 ∧ ea (irev x✝) = 0  ⊢ ea (ineg x✝) = 0 ∧ ea (irev (ineg x✝)) = 0
    · simp [irev_ineg, SymFacts.neg h, SymFacts.neg ((irev_lt en_four).2 h), k]
  item h := by
    --> ⊢ eoff i✝ + it_len i✝ + eoff (irev i✝) = en_len i✝ ∧ List.map enc (cert.core i✝) = List.take (it_len i✝) (List.drop (eoff i✝) (emid i✝)) ∧ (ea i✝ = 0 → eoff i✝ = 0)
    obtain ⟨p, o, -, c⟩ := (itemRaw h).core
    --> p : en_ptr i✝ + eoff i✝ = it_ptr i✝;  o : eoff i✝ + it_len i✝ + eoff (irev i✝) = en_len i✝
    --> c : ok_core (it_ptr i✝) (it_len i✝) (it_closed i✝) = 1
    exact ⟨o, (map_core c).trans (p ▸ mid_sub (Nat.le.intro o)).symm, fun k => ((itemRaw h).cut ((closed_eq h).1 · k)).2.1⟩
  node h := ⟨(nwin_images h).1, (nodeRaw h).core.2.1, (nodeRaw h).blk.2⟩
  link h hv := have ⟨l, k, _⟩ := (itemRaw h).mem _ hv; ⟨l.ext, k, l.eq.1⟩
  inj h := (itemRaw h).nodup

theorem two_ind {P : ℕ → Prop} (h : i < it_count) (base : ∀ i < it_count, i % 4 < 2 → P i)
    (neg : ∀ i < it_count, P (ineg i) → P i) : P i :=
  (lt_or_ge _ 2).elim (base i h) fun _ => neg i h (base _ (neg_item h) (by have := ineg_cases i; /-> this : i % 4 < 2 ∧ ineg i = i + 2 ∨ 2 ≤ i % 4 ∧ ineg i + 2 = i  ⊢ ineg i % 4 < 2 -/ omega))

end L.Comb
end
end

section -- L.Comb.Overlap
/-! # The sorted index, and the search for overlaps. -/

set_option autoImplicit false
set_option maxHeartbeats 100000

noncomputable section
namespace L.Comb
open Numerics
open scoped Classical

def fold (m : List Blk) (z : ℕ) : ℕ := m.foldr (fun c => bk_step c.val) z
def sortKey (a : Blk) (m : List Blk) (z : ℕ) : ℕ := bk_key a (pt m 0) (fold m z)

variable [BlockOK] [SmallOK] [V : Checked] {a b c : Blk} {m P : List Blk} {p n e f r d s x y lo hi : ℕ}

theorem key_mid (h : n ≠ 0) : bk_key a (cb_let (p + 1)) (fold (mid p n) x) = sortKey a (mid p n) x := by
  rw [sortKey, ← Nat.cast_zero, pt_mid (by omega)]; /-> ⊢ bk_key (↑a) (cb_let (p + 1)) (fold (mid p n) x) = bk_key (↑a) (↑(letAt (p + 0 + 1))) (fold (mid p n) x) -/ rfl

theorem key_entry (h : e < en_count) : en_key e = sortKey (ea e) (emid e) (bk_base (ea (irev e))) := by
  have k p n z : cb_fold p n z = fold (mid p n) z := by
    induction n generalizing z with rw [cb_fold]
    --> ⊢ (if 0 = 0 then z else cb_fold p (0 - 1) (bk_step (cb_let (p + 0)) z)) = fold (mid p 0) z
    | zero => rfl
    --> ih : ∀ (z : ℕ), cb_fold p n z = fold (mid p n) z
    --> ⊢ (if n + 1 = 0 then z else cb_fold p (n + 1 - 1) (bk_step (cb_let (p + (n + 1))) z)) = fold (mid p (n + 1)) z
    | succ n ih => rw [mid_succ, fold, List.foldr_append]; /-> ⊢ … = List.foldr (fun c => bk_step ↑c) (List.foldr (fun c => bk_step ↑c) z [letAt (p + n + 1)]) (mid p n) -/ exact ih _
  rw [en_key, cb_key, k]; /-> ⊢ bk_key (en_a e) (cb_let (en_ptr e + 1)) (fold (mid (en_ptr e) (en_len e)) (bk_base (en_a (cb_rev e)))) = … -/ exact key_mid (a := ea e) (entry_spec h).2.2.1

theorem key_mono (h : x ≤ y) : sortKey a m x ≤ sortKey a m y := by
  unfold sortKey bk_key; gcongr
  --> ⊢ fold m x ≤ fold m y
  exact m.rec h fun _ _ ih => Nat.add_le_add_left (Nat.div_le_div_right ih) _

theorem Pre.key (p : Pre (win a m b) (ewin e)) (h : e < en_count) (ne : m ≠ []) :
    sortKey a m (bk_base b) ≤ en_key e ∧ en_key e ≤ sortKey a m (bk_end b) := by
  obtain ⟨P, c, k, le⟩ := pre_iff.1 p
  --> P : List Blk;  c : Blk;  k : ewin e = a :: m ++ c :: P;  le : c ≤ b
  obtain ⟨rfl, ⟨D, hD⟩, -⟩ := pre_win.1 p
  --> p : Pre (win (ea e) m b) (ewin e);  k : ewin e = ea e :: m ++ c :: P;  D : List Blk
  --> hD : m ++ D = emid e
  --> ⊢ sortKey (ea e) m (bk_base ↑b) ≤ en_key e ∧ en_key e ≤ sortKey (ea e) m (bk_end ↑b)
  have bound P (c : Blk) : fold (c :: P) 0 ≤ bk_end c := by
    induction P generalizing c with refine le_trans (Nat.add_le_add_left (Nat.div_le_div_right ?_) _) c.ok.step.1
    --> k : ewin e = ea e :: m ++ c✝ :: P  ⊢ List.foldr (fun c => bk_step ↑c) 0 [] ≤ 3458764513820540928
    | nil => exact Nat.zero_le _
    --> le : c✝¹ ≤ b;  k : ewin e = ea e :: m ++ c✝¹ :: P✝;  ih : ∀ (c : Blk), fold (c :: P) 0 ≤ bk_end ↑c
    --> ⊢ List.foldr (fun c => bk_step ↑c) 0 (c✝ :: P) ≤ 3458764513820540928
    | cons c P ih => exact (ih _).trans (Blk.ok _).step.2
  have : en_key e = sortKey (ea e) m (fold (c :: P) 0) := by
    rw [key_entry h, ← hD, ← show D ++ [ea (irev e)] = c :: P by simpa [ewin, win, ← hD] using k]
    --> ⊢ sortKey (ea e) (m ++ D) (bk_base ↑(ea (irev e))) = sortKey (ea e) m (fold (D ++ [ea (irev e)]) 0)
    simp [sortKey, fold, pt_append, bk_step, List.length_pos_iff.2 ne]
  rw [this]
  --> ⊢ sortKey (ea e) m (bk_base ↑b) ≤ sortKey (ea e) m (fold (c :: P) 0) ∧ sortKey (ea e) m (fold (c :: P) 0) ≤ sortKey (ea e) m (bk_end ↑b)
  exact And.imp key_mono key_mono <| le_ind (P := fun b => bk_base b ≤ _ ∧ _ ≤ bk_end b) le ⟨le_self_add, bound P c⟩
    fun b _ k => ⟨b.ok.key.1.trans k.1, k.2.trans b.ok.key.2⟩

theorem sorted (x y : ℕ) (h : x ≤ y) (lt : y < en_count) : ix_key x ≤ ix_key y := by
  induction h with
  --> lt : x < en_count  ⊢ ix_key x ≤ ix_key x
  | refl => rfl
  --> a✝ : x.le m✝;  ih : m✝ < en_count → ix_key x ≤ ix_key m✝;  lt : m✝.succ < en_count
  --> ⊢ ix_key x ≤ ix_key m✝.succ
  | step _ ih => exact (ih (by omega)).trans (entry_spec lt).2.1

theorem range_spec (h : ok_range p n a b lo hi r d = 1) (he : e < en_count) (k : Ext (win a (mid p n) b) (ewin e))
    (l : lo ≤ en_key e ∧ en_key e ≤ hi) : e ∈ (List.range d).map fun k => nd_item (r + k) := by
  obtain ⟨le, h1, h2⟩ := ite_one.1 h
  --> le : r ≤ en_count;  h1 : ok_below p n (↑a) (↑b) lo r = 1
  --> h2 : ok_above p n (↑a) (↑b) hi (en_count - (r + d)) = 1
  obtain ⟨x, hx, rfl⟩ : ∃ x < en_count, nd_item x = e := ⟨_, (entry_spec he).1.1, (entry_spec he).1.2.2.1⟩
  --> ⊢ nd_item x ∈ List.map (fun k => nd_item (r + k)) (List.range d)
  replace k : en_rel p n a b (nd_item x) = 2 := rel_two.2 k
  rw [← ix_key] at l
  --> l : lo ≤ ix_key x ∧ ix_key x ≤ hi
  have key r (le : r ≤ en_count) : (ok_below p n a b lo r = 1 → r ≤ x) ∧ (ok_above p n a b hi r = 1 → x + r < en_count) := by
    induction r with
    --> h : ok_range p n (↑a) (↑b) lo hi r d = 1;  h1 : ok_below p n (↑a) (↑b) lo r = 1
    --> h2 : ok_above p n (↑a) (↑b) hi (en_count - (r + d)) = 1;  le : 0 ≤ en_count
    --> ⊢ (ok_below p n (↑a) (↑b) lo 0 = 1 → 0 ≤ x) ∧ (ok_above p n (↑a) (↑b) hi 0 = 1 → x + 0 < en_count)
    | zero => omega
    | succ r ih =>
      --> ih : r ≤ en_count → (ok_below p n (↑a) (↑b) lo r = 1 → r ≤ x) ∧ (ok_above p n (↑a) (↑b) hi r = 1 → x + r < en_count)
      --> le : r + 1 ≤ en_count
      --> ⊢ (ok_below p n (↑a) (↑b) lo (r + 1) = 1 → r + 1 ≤ x) ∧ (ok_above p n (↑a) (↑b) hi (r + 1) = 1 → x + (r + 1) < en_count)
      rw [ok_below, ok_above]
      --> ⊢ ((if r + 1 = 0 ∨ ix_key (r + 1 - 1) < lo then 1 else if en_rel p n (↑a) (↑b) (nd_item (r + 1 - 1)) = 2 then 0 else ok_below p n (↑a) (↑b) lo (r + 1 - 1)) = 1 → r + 1 ≤ x) ∧ ((if r + 1 = 0 ∨ hi < ix_key (en_count - (r + 1)) then 1 else if en_rel p n (↑a) (↑b) (nd_item (en_count - (r + 1))) = 2 then 0 else ok_above p n (↑a) (↑b) hi (r + 1 - 1)) = 1 → x + (r + 1) < en_count)
      simp only [ite_or_one, ite_not_one, Nat.add_sub_cancel]
      --> ⊢ ((r + 1 = 0 ∨ ix_key r < lo) ∨ ¬en_rel p n (↑a) (↑b) (nd_item r) = 2 ∧ ok_below p n (↑a) (↑b) lo r = 1 → r + 1 ≤ x) ∧ ((r + 1 = 0 ∨ hi < ix_key (en_count - (r + 1))) ∨ ¬… ∧ ok_above p n (↑a) (↑b) hi r = 1 → x + (r + 1) < en_count)
      have e y (h : x = y) : en_rel p n a b (nd_item y) = 2 := h ▸ k
      replace ih := ih (by omega)
      --> ih : (ok_below p n (↑a) (↑b) lo r = 1 → r ≤ x) ∧ (ok_above p n (↑a) (↑b) hi r = 1 → x + r < en_count)
      constructor
      --> ⊢ … → r + 1 ≤ x
      · have := sorted x r; have := e r; have := ih.1; /-> this✝¹ : x ≤ r → r < en_count → ix_key x ≤ ix_key r;  this✝ : x = r → en_rel p n (↑a) (↑b) (nd_item r) = 2;  this : ok_below p n (↑a) (↑b) lo r = 1 → r ≤ x -/ omega
      --> ⊢ … → x + (r + 1) < en_count
      · have := sorted (en_count - (r + 1)) x; have := e (en_count - (r + 1)); have := ih.2; /-> this✝¹ : en_count - (r + 1) ≤ x → x < en_count → ix_key (en_count - (r + 1)) ≤ ix_key x;  this✝ : x = en_count - (r + 1) → en_rel p n (↑a) (↑b) (nd_item (en_count - (r + 1))) = 2;  this : ok_above p n (↑a) (↑b) hi r = 1 → x + r < en_count -/ omega
  obtain ⟨j, rfl⟩ := Nat.le.dest ((key r le).1 h1)
  --> j : ℕ;  hx : r + j < en_count;  he : nd_item (r + j) < en_count
  --> l : lo ≤ ix_key (r + j) ∧ ix_key (r + j) ≤ hi;  k : en_rel p n (↑a) (↑b) (nd_item (r + j)) = 2
  --> key : ∀ r_1 ≤ en_count, (ok_below p n (↑a) (↑b) lo r_1 = 1 → r_1 ≤ r + j) ∧ (ok_above p n (↑a) (↑b) hi r_1 = 1 → r + j + r_1 < en_count)
  --> ⊢ nd_item (r + j) ∈ List.map (fun k => nd_item (r + k)) (List.range d)
  have := (key _ (Nat.sub_le ..)).2 h2
  --> this : r + j + (en_count - (r + d)) < en_count
  exact List.mem_map_of_mem (List.mem_range.2 (by omega))

theorem chain_spec (h : ok_chain f e p n c b (state (mid p n ++ [b])) lo hi = 1) (le : c ≤ a) (ha : a ≠ ⊤)
    (l : Large (win a (mid p n) b)) : ok_lookup e p n a b (bk_key a (cb_let (p + 1)) lo) (bk_key a (cb_let (p + 1)) hi) = 1 := by
  induction f using Nat.strong_induction_on generalizing c with | _ f ih
  --> ih : ∀ m < f, ∀ {c : Blk}, ok_chain m e p n (↑c) (↑b) (state (mid p n ++ [b])) lo hi = 1 → c ≤ a → ok_lookup e p n (↑a) (↑b) (bk_key (↑a) (cb_let (p + 1)) lo) (bk_key (↑a) (cb_let (p + 1)) hi) = 1
  rw [ok_chain, ite_or_one, ite_and_one, val_eq_top, par_eq] at h
  --> h : (c = ⊤ ∨ state (mid p n ++ [b]) ≠ 0 ∧ sm_next (state (mid p n ++ [b])) (sm_class ↑c) ≠ 0) ∨ (f ≠ 0 ∧ ok_lookup e p n (↑c) (↑b) (bk_key (↑c) (cb_let (p + 1)) lo) (bk_key (↑c) (cb_let (p + 1)) hi) = 1) ∧ ok_chain (f - 1) e p n (↑c.par) (↑b) (state (mid p n ++ [b])) lo hi = 1
  obtain ⟨⟨_, k⟩, h⟩ := h.resolve_left (not_or.2 ⟨ne_top_of_le le ha, (·.2 (l.suf (suf_of_le le)))⟩)
  --> h : ok_chain (f - 1) e p n (↑c.par) (↑b) (state (mid p n ++ [b])) lo hi = 1;  left✝ : f ≠ 0
  --> k : ok_lookup e p n (↑c) (↑b) (bk_key (↑c) (cb_let (p + 1)) lo) (bk_key (↑c) (cb_let (p + 1)) hi) = 1
  exact (eq_or_ne c a).elim (· ▸ k) fun ne => ih _ (by omega) h (par_le le ne)

theorem suffixes_spec (k : c :: mid p s = P ++ a :: m)
    (h : ok_suffixes s e p n c b (state (mid (p + s) n ++ [b])) (fold (mid (p + s) n) lo) (fold (mid (p + s) n) hi) = 1) :
    ∃ q k, m ++ mid (p + s) n = mid q k ∧
      ok_chain bk_last e q k a b (state (mid q k ++ [b])) (fold (mid q k) lo) (fold (mid q k) hi) = 1 := by
  induction m using List.reverseRecOn generalizing s n with rw [ok_suffixes, ite_not_one, not_not, ite_or_one] at h
  | nil =>
    --> k : c :: mid p s = P ++ [a]  ⊢ ∃ q k, [] ++ mid (p + s) n = mid q k ∧ …
    refine ⟨_, _, rfl, ?_⟩
    --> ⊢ ok_chain bk_last e (p + s) n (↑a) (↑b) (state (mid (p + s) n ++ [b])) (fold (mid (p + s) n) lo) (fold (mid (p + s) n) hi) = 1
    cases s
    --> k : c :: mid p 0 = P ++ [a]
    --> ⊢ ok_chain bk_last e (p + 0) n (↑a) (↑b) (state (mid (p + 0) n ++ [b])) (fold (mid (p + 0) n) lo) (fold (mid (p + 0) n) hi) = 1
    · exact ((List.append_singleton_inj (as := [])).1 k).2 ▸ h.1
    --> k : c :: mid p (n✝ + 1) = P ++ [a]
    --> ⊢ ok_chain bk_last e (p + (n✝ + 1)) n (↑a) (↑b) (state (mid (p + (n✝ + 1)) n ++ [b])) (fold (mid (p + (n✝ + 1)) n) lo) (fold (mid (p + (n✝ + 1)) n) hi) = 1
    · rw [mid_succ, ← List.cons_append, List.append_singleton_inj] at k; /-> k : c :: mid p n✝ = P ∧ letAt (p + n✝ + 1) = a -/ exact k.2 ▸ h.1
  | append_singleton m x ih =>
    --> x : Blk
    --> ih : ∀ {n s : ℕ}, c :: mid p s = P ++ a :: m → ok_suffixes s e p n (↑c) (↑b) (state (mid (p + s) n ++ [b])) (fold (mid (p + s) n) lo) (fold (mid (p + s) n) hi) = 1 → ∃ q k, m ++ mid (p + s) n = mid q k ∧ ok_chain bk_last e q k (↑a) (↑b) (state (mid q k ++ [b])) (fold (mid q k) lo) (fold (mid q k) hi) = 1
    --> k : c :: mid p s = P ++ a :: (m ++ [x])  ⊢ ∃ q k, m ++ [x] ++ mid (p + s) n = mid q k ∧ …
    rcases s with _ | s
    --> k : c :: mid p 0 = P ++ a :: (m ++ [x])  ⊢ ∃ q k, m ++ [x] ++ mid (p + 0) n = mid q k ∧ …
    · simpa +arith using congrArg List.length k
    --> k : c :: mid p (s + 1) = P ++ a :: (m ++ [x])  ⊢ ∃ q k, m ++ [x] ++ mid (p + (s + 1)) n = mid q k ∧ …
    simp only [mid_succ, ← List.cons_append, ← List.append_assoc, List.append_singleton_inj] at k
    --> k : c :: mid p s = P ++ a :: m ∧ letAt (p + s + 1) = x
    replace ih := ih (n := n + 1) k.1
    --> ih : ok_suffixes s e p (n + 1) (↑c) (↑b) (state (mid (p + s) (n + 1) ++ [b])) (fold (mid (p + s) (n + 1)) lo) (fold (mid (p + s) (n + 1)) hi) = 1 → ∃ q k, m ++ mid (p + s) (n + 1) = mid q k ∧ …
    rw [mid_cons] at ih
    --> ih : ok_suffixes s e p (n + 1) (↑c) (↑b) (state (letAt (p + s + 1) :: mid (p + s + 1) n ++ [b])) (fold (letAt (p + s + 1) :: mid (p + s + 1) n) lo) (fold (letAt (p + s + 1) :: mid (p + s + 1) n) hi) = 1 → ∃ q k, m ++ letAt (p + s + 1) :: mid (p + s + 1) n = mid q k ∧ …
    rw [List.append_assoc, ← k.2]
    --> ⊢ ∃ q k, m ++ ([letAt (p + s + 1)] ++ mid (p + (s + 1)) n) = mid q k ∧ …
    exact ih (h.2.resolve_left nofun)

theorem overlaps (i : ℕ) (h : i < it_count) : Overlaps i := by
  refine two_ind h (fun i h i4 a m b0 ha s l j hj k => ?_) fun i h O a m b0 ha s l j hj k => ?_
  --> h✝ : i✝ < it_count;  i4 : i % 4 < 2;  a : Blk;  m : List Blk;  b0 : ea (irev i) ≠ 0;  ha : a ≠ ⊤
  --> s : Suf (a :: m) ((ea i).par :: emid i);  l : Large (win a m (ea (irev i)));  j : ℕ
  --> hj : j < it_count;  k : Ext (win a m (ea (irev i))) (ewin j)
  --> ⊢ ∃ v ∈ cert.nodes (irev i), nwin (nd_rev v) = win a m (ea (irev i)) ∧ j ∈ cert.items (nd_rev v)
  · have o := (ite_or_one.1 ((V.1.2.2.2.2.2.2.2.1 i h).resolve_left i4.not_ge)).resolve_left (val_eq_zero.not.2 b0)
    --> o : ok_suffixes (en_len i) (cb_rev i) (en_ptr i) 0 (bk_par (en_a i)) (en_a (cb_rev i)) (sm_next 1 (sm_class (en_a (cb_rev i)))) (bk_base (en_a (cb_rev i))) (bk_end (en_a (cb_rev i))) = 1
    obtain ⟨P, c, e, le⟩ := suf_iff.1 s
    --> P : List Blk;  c : Blk;  e : (ea i).par :: emid i = P ++ c :: m;  le : c ≤ a
    obtain ⟨p, n, e, o⟩ := suffixes_spec (n := 0) (b := ea (irev i)) e (by rw [← par_eq]; /-> ⊢ ok_suffixes (en_len i) ?m.114 (en_ptr i) 0 (bk_par ↑(ea i)) (↑(ea (irev i))) (state (mid (en_ptr i + en_len i) 0 ++ [ea (irev i)])) (fold (mid (en_ptr i + en_len i) 0) ?m.116) (fold (mid (en_ptr i + en_len i) 0) ?m.117) = 1 -/ exact o)
    --> p n : ℕ;  e : m ++ mid (en_ptr i + en_len i) 0 = mid p n
    --> o : ok_chain bk_last (cb_rev i) p n (↑c) (↑(ea (irev i))) (state (mid p n ++ [ea (irev i)])) (fold (mid p n) (bk_base (en_a (cb_rev i)))) (fold (mid p n) (bk_end (en_a (cb_rev i)))) = 1
    obtain rfl := m.append_nil.symm.trans e
    --> s : Suf (a :: mid p n) ((ea i).par :: emid i);  l : Large (win a (mid p n) (ea (irev i)))
    --> k : Ext (win a (mid p n) (ea (irev i))) (ewin j);  e✝ : (ea i).par :: emid i = P ++ c :: mid p n
    --> e : mid p n ++ mid (en_ptr i + en_len i) 0 = mid p n
    --> ⊢ ∃ v ∈ cert.nodes (irev i), nwin (nd_rev v) = win a (mid p n) (ea (irev i)) ∧ j ∈ cert.items (nd_rev v)
    have ne : mid p n ≠ [] := have ⟨_, _, _, ne, e⟩ := l.eq_win; (win_inj.1 e).2.1 ▸ ne
    replace o := chain_spec o le ha l
    --> o : ok_lookup (cb_rev i) p n (↑a) (↑(ea (irev i))) (bk_key (↑a) (cb_let (p + 1)) …) (bk_key (↑a) (cb_let (p + 1)) …) = 1
    simp only [key_mid (mt (congrArg (mid p)) ne), ok_lookup] at o
    have r {r d} h := range_spec (r := r) (d := d) h (lt_en hj) k (k.1.key (lt_en hj) ne)
    --> r : ∀ {r d : ℕ}, ok_range p n (↑a) (↑(ea (irev i))) (sortKey a (mid p n) (bk_base ↑(ea (irev i)))) (sortKey a (mid p n) (bk_end ↑(ea (irev i)))) r d = 1 → j ∈ List.map (fun k => nd_item (r + k)) (List.range d)
    split_ifs at o with lt
    swap; /-> lt : ¬ix_node (cb_rev i) n ↑a < it_deg (cb_rev i);  o : ok_range p n (↑a) (↑(ea (irev i))) (sortKey a (mid p n) (bk_base (en_a (cb_rev i)))) (sortKey a (mid p n) (bk_end (en_a (cb_rev i)))) (ix_find (sortKey a (mid p n) (bk_base (en_a (cb_rev i))))) 0 = 1 -/ cases r o
    --> lt : ix_node (cb_rev i) n ↑a < it_deg (cb_rev i)
    --> o : ok_found p n (↑a) (↑(ea (irev i))) (sortKey a (mid p n) (bk_base (en_a (cb_rev i)))) (sortKey a (mid p n) (bk_end (en_a (cb_rev i)))) (nd_rev (it_node (it_first (cb_rev i) + ix_node (cb_rev i) n ↑a))) = 1
    obtain ⟨hn, ha, o⟩ := ite_one.1 o
    --> hn : nd_wlen (nd_rev (it_node (it_first (cb_rev i) + ix_node (cb_rev i) n ↑a))) = n
    --> ha : nd_a (nd_rev (it_node (it_first (cb_rev i) + ix_node (cb_rev i) n ↑a))) = ↑a
    --> o : ok_range p n (↑a) (↑(ea (irev i))) … … (nd_first …) (nd_deg (nd_rev (it_node (it_first (cb_rev i) + ix_node (cb_rev i) n ↑a)))) = 1
    have mem : _ ∈ cert.nodes (irev i) := List.mem_map_of_mem (List.mem_range.2 lt)
    --> mem : it_node (it_first (irev i) + ix_node (cb_rev i) n ↑a) ∈ cert.nodes (irev i)
    obtain ⟨e, s', -⟩ := node_suf h mem
    --> e : nwin (nd_rev (it_node (it_first (irev i) + ix_node (cb_rev i) n ↑a))) = win (na (nd_rev (it_node (it_first (irev i) + ix_node (cb_rev i) n ↑a)))) (nmid (nd_rev (it_node (it_first (irev i) + ix_node (cb_rev i) n ↑a)))) (ea (irev i))
    --> s' : Suf (na (nd_rev (it_node (it_first (irev i) + ix_node (cb_rev i) n ↑a))) :: nmid (nd_rev (it_node (it_first (irev i) + ix_node (cb_rev i) n ↑a)))) ((ea i).par :: emid i)
    refine ⟨_, mem, e.trans (win_inj.2 ⟨Blk.ext ha, ?_, rfl⟩), r o⟩
    --> ⊢ nmid (nd_rev (it_node (it_first (irev i) + ix_node (cb_rev i) n ↑a))) = mid p n
    obtain ⟨_, _, e, -⟩ := suf_iff.1 s
    --> e : (ea i).par :: emid i = w✝¹ ++ w✝ :: mid p n
    obtain ⟨_, _, e', -⟩ := suf_iff.1 s'
    --> e : (ea i).par :: emid i = w✝³ ++ w✝² :: mid p n
    --> e' : (ea i).par :: emid i = w✝¹ ++ w✝ :: nmid (nd_rev (it_node (it_first (irev i) + ix_node (cb_rev i) n ↑a)))
    exact (List.cons.inj (List.append_inj_right' (e'.symm.trans e) (by simpa [nmid]))).2
  --> h✝ : i✝ < it_count;  O : Overlaps (ineg i);  a : Blk;  m : List Blk;  b0 : ea (irev i) ≠ 0
  --> ha : a ≠ ⊤;  s : Suf (a :: m) ((ea i).par :: emid i);  l : Large (win a m (ea (irev i)));  j : ℕ
  --> hj : j < it_count;  k : Ext (win a m (ea (irev i))) (ewin j)
  --> ⊢ ∃ v ∈ cert.nodes (irev i), nwin (nd_rev v) = win a m (ea (irev i)) ∧ j ∈ cert.items (nd_rev v)
  have e := (SymFacts.neg (lt_en (rev_item h))).1
  --> e : ea (ineg (irev i)) = -ea (irev i)
  simp only [Overlaps, irev_ineg, e, SymFacts.neg (lt_en h), par_neg] at O
  --> O : ∀ (a : Blk) (m : List Blk), -ea (irev i) ≠ 0 → a ≠ ⊤ → Suf (a :: m) (-(ea i).par :: negL (emid i)) → Large (win a m (-ea (irev i))) → ∀ j < it_count, Ext (win a m (-ea (irev i))) (ewin j) → ∃ v ∈ cert.nodes (ineg (irev i)), nwin (nd_rev v) = win a m (-ea (irev i)) ∧ j ∈ cert.items (nd_rev v)
  replace O := O (-a) (negL m) (by simpa) (by simpa) s.neg
  --> O : Large (win (-a) (negL m) (-ea (irev i))) → ∀ j < it_count, Ext (win (-a) (negL m) (-ea (irev i))) (ewin j) → ∃ v ∈ cert.nodes (ineg (irev i)), nwin (nd_rev v) = win (-a) (negL m) (-ea (irev i)) ∧ j ∈ cert.items (nd_rev v)
  rw [← negL_win] at O
  --> O : Large (negL (win a m (ea (irev i)))) → ∀ j < it_count, Ext (negL (win a m (ea (irev i)))) (ewin j) → ∃ v ∈ cert.nodes (ineg (irev i)), nwin (nd_rev v) = negL (win a m (ea (irev i))) ∧ j ∈ cert.items (nd_rev v)
  obtain ⟨v, hv, e, mem⟩ := O (large_negL.2 l) _ (neg_item hj) (ewin_neg (lt_en hj) ▸ k.imp .neg (mt (by rw [negL_eq, negL_negL]; /-> ⊢ win a m (ea (irev i)) = ewin j → win a m (ea (irev i)) = ewin j -/ exact id)))
  --> v : ℕ;  hv : v ∈ cert.nodes (ineg (irev i));  e : nwin (nd_rev v) = negL (win a m (ea (irev i)))
  --> mem : ineg j ∈ cert.items (nd_rev v)
  obtain ⟨lt, -, hv, -⟩ := (sysOK.item _ (neg_item (rev_item h))).of_mem v hv
  --> lt : v < cert.M;  hv : cert.nneg v ∈ cert.nodes (ineg (ineg (irev i)))
  obtain ⟨lt, -, -, r⟩ := (nodeRaw lt).sym
  --> lt : nd_rev v < nd_count;  r : nd_rev (nd_neg v) = nd_neg (nd_rev v)
  replace mem := ((itemRaw (neg_item hj)).mem _ (mem_nodes lt mem).2).2.2
  --> mem : nd_neg (nd_rev v) ∈ cert.nodes (ineg (ineg j))
  rw [ineg_ineg] at hv mem
  --> hv : cert.nneg v ∈ cert.nodes (irev i);  mem : nd_neg (nd_rev v) ∈ cert.nodes j
  exact ⟨nd_neg v, hv, r ▸ ⟨by rw [(nwin_images lt).2, e, negL_negL], (mem_items hj mem).2⟩⟩

end L.Comb
end
end

section -- L.Comb.Coef
/-! # The checks on coefficients and cuts. -/

set_option autoImplicit false
set_option maxHeartbeats 100000

noncomputable section
namespace L.Comb
open Numerics
open scoped Classical

def pair (c : ℕ) : ℕ × Bool := (c / 2, c % 2 = 1)
def Among (X Y : Strip) (c : ℕ × Bool) : Prop := X.pos c.2 = c.1 ∨ Y.pos c.2 = c.1

section
variable {c x e : ℕ}

theorem pair_inj : pair x = pair c ↔ x = c := by simp only [pair, Prod.mk.injEq, decide_eq_decide]; /-> ⊢ x / 2 = c / 2 ∧ (x % 2 = 1 ↔ c % 2 = 1) ↔ x = c -/ omega

theorem pair_mod : pair (c % 512) = cutOf c := by simp only [pair, cutOf, Prod.mk.injEq, decide_eq_decide]; /-> ⊢ c % 512 / 2 = c / 2 % 256 ∧ (c % 512 % 2 = 1 ↔ c % 2 = 1) -/ omega

theorem cutOf_irev : cutOf (irev c) = (cutOf c).map id not := by
  have := irev_cases c
  --> this : c % 2 = 0 ∧ irev c = c + 1 ∨ c % 2 = 1 ∧ irev c + 1 = c
  simp only [cutOf, Prod.map, id, ← decide_not, Prod.mk.injEq, decide_eq_decide]; /-> ⊢ irev c / 2 % 256 = c / 2 % 256 ∧ (irev c % 2 = 1 ↔ ¬c % 2 = 1) -/ omega

theorem pair_cut (d : Bool) : pair (cb_cut x d.toNat) = ((dec x).pos d, d) := by
  by_cases h : 131841 ≤ x <;> cases d <;> simp [pair, cb_cut, dec, Strip.pos, unpack, h, Nat.mul_add_div]

theorem pair_entry (d : Bool) : pair (en_cut e d.toNat) = ecut e d := by
  rw [en_cut, apply_ite pair, pair_mod]; /-> ⊢ (if e < it_count ∧ it_closed e ≠ 0 then cutOf (if d.toNat = 0 then it_lo e else it_hi e) else pair d.toNat) = ecut e d -/ cases d <;> rfl

theorem cut_iff : (dec x).pos (pair c).2 = (pair c).1 ↔ c = cb_cut x (c % 2) := by
  rw [show c % 2 = (pair c).2.toNat by rcases c.mod_two_eq_zero_or_one with h | h <;> simp [pair, h], ← pair_inj (x := c), pair_cut]
  --> ⊢ (dec x).pos (pair c).2 = (pair c).1 ↔ pair c = ((dec x).pos (pair c).2, (pair c).2)
  simp [Prod.ext_iff, eq_comm]

end

variable [BlockOK] [SmallOK] [V : Checked] {W : List Blk} {i j e c x y : ℕ}

def Coded (W : List Blk) (c : ℕ) : Prop :=
  ∀ l, rank l ≠ 0 → enc l ≤ pt W (cutOf c).1 → Cut.ofCode c = siteCut l (cutOf c).1 (cutOf c).2

theorem code_spec (h : ok_code e c = 1) : Coded (ewin e) c := fun l r le => by
  --> ⊢ Cut.ofCode c = siteCut l (cutOf c).1 (cutOf c).2
  obtain ⟨a, b⟩ := (has_iff r).2 le
  --> a : bk_lo ↑(pt (ewin e) ↑(cutOf c).1) ≤ rank l;  b : rank l ≤ bk_hi ↑(pt (ewin e) ↑(cutOf c).1)
  replace h := ite_one.1 h
  rw [show cb_get _ _ (en_a e) (en_a (cb_rev e)) (c / 2 % 256 + 128) = pt (ewin e) (cutOf c).1 from get_nat (a := ea e) (b := ea _)] at h
  generalize pt _ _ = x at *
  --> x : Blk;  le : enc l ≤ x;  a : bk_lo ↑x ≤ rank l;  b : rank l ≤ bk_hi ↑x
  --> h : if c / 2 % 2 = 0 then bk_hi ↑x ≤ 8 else 9 ≤ bk_lo ↑x ∧ bk_hi ↑x < 2147483648 ∧ c < 274877906944 ∧ if c % 2 = 1 then bk_lo ↑x - 1073741824 = c / 512 ∧ bk_hi ↑x - 1073741824 = c / 512 else 1073741824 - bk_lo ↑x = c / 512 ∧ 1073741824 - bk_hi ↑x = c / 512
  simp only [Cut.ofCode, cutOf]
  --> ⊢ (if c / 2 % 2 = 0 then Cut.level (c / 2 % 256) (if c % 2 = 1 then Real.pi / 2 else -(Real.pi / 2)) else Cut.miss (c / 2 % 256) (decide (c % 2 = 1)) (c / 512)) = siteCut l (c / 2 % 256) (decide (c % 2 = 1))
  by_cases k : c / 2 % 2 = 0 <;> simp only [k, if_true, if_false] at h ⊢ <;> cases l <;> rw [rank] at a b <;>
    simp only [siteCut, decide_eq_true_eq, Cut.miss.injEq, true_and]
  --> k : c / 2 % 2 = 0;  h : bk_hi ↑x ≤ 8;  k✝ : ℤ;  r : rank (Letter.quad k✝) ≠ 0
  --> le : enc (Letter.quad k✝) ≤ x;  a : bk_lo ↑x ≤ max 9 (min 2147483639 (1073741824 + k✝).toNat)
  --> b : max 9 (min 2147483639 (1073741824 + k✝).toNat) ≤ bk_hi ↑x
  --> ⊢ … = Cut.miss (c / 2 % 256) (decide (c % 2 = 1)) (if c % 2 = 1 then k✝ else -k✝).toNat
  all_goals (try split_ifs at a h ⊢) <;> omega

theorem balance_spec (he : e < en_count) (h : ok_balance e x y = 1)
    (S : ∀ j < en_count, ewin j = ewin e → ∀ d, Among (dec x) (dec y) (ecut j d)) (f : ℕ × Bool → ℝ) :
    listed f (ewin e) = str f (dec x) - str f (dec y) := by
  replace h := ite_one.1 h
  generalize ix_find (en_key e + 1) - _ = k at h
  --> k : ℕ
  --> h : ix_find (en_key e) + k ≤ en_count ∧ (ix_find (en_key e) = 0 ∨ ix_key (ix_find (en_key e) - 1) < en_key e) ∧ (ix_find (en_key e) + k = en_count ∨ en_key e < ix_key (ix_find (en_key e) + k)) ∧ ∀ d < 2, cb_side e x y (ix_find (en_key e)) k (cb_cut x d) 0 = cb_side e x y (ix_find (en_key e)) k (cb_cut x d) 1 ∧ cb_side e x y (ix_find (en_key e)) k (cb_cut y d) 0 = cb_side e x y (ix_find (en_key e)) k (cb_cut y d) 1
  generalize ix_find _ = r at h
  --> r : ℕ
  --> h : r + k ≤ en_count ∧ (r = 0 ∨ ix_key (r - 1) < en_key e) ∧ (r + k = en_count ∨ en_key e < ix_key (r + k)) ∧ ∀ d < 2, cb_side e x y r k (cb_cut x d) 0 = cb_side e x y r k (cb_cut x d) 1 ∧ cb_side e x y r k (cb_cut y d) 0 = cb_side e x y r k (cb_cut y d) 1
  obtain ⟨le, h1, h2, h⟩ := h
  --> le : r + k ≤ en_count;  h1 : r = 0 ∨ ix_key (r - 1) < en_key e
  --> h2 : r + k = en_count ∨ en_key e < ix_key (r + k)
  --> h : ∀ d < 2, cb_side e x y r k (cb_cut x d) 0 = cb_side e x y r k (cb_cut x d) 1 ∧ cb_side e x y r k (cb_cut y d) 0 = cb_side e x y r k (cb_cut y d) 1
  have sum f : listed f (ewin e) = ∑ j ∈ .range k, if ewin (nd_item (r + j)) = ewin e then wt f (nd_item (r + j)) else 0 := by
    have E {j} (hj : j ∈ Finset.range k) := (entry_spec ((Nat.add_lt_add_left (Finset.mem_range.1 hj) r).trans_le le)).1.2
    --> E : ∀ {j : ℕ}, j ∈ Finset.range k → nd_item (r + j) < en_count ∧ nd_item (en_rank (r + j)) = r + j ∧ en_rank (nd_item (r + j)) = r + j
    refine (Finset.sum_of_injOn (fun j => nd_item (r + j)) (fun _ a _ b e => ?_) (fun _ a => Finset.mem_range.2 (E a).1)
      (fun j hj ne => if_neg fun w => ne ?_) fun _ _ => rfl).symm
    --> he : e✝ < en_count
    --> S : ∀ j < en_count, ewin j = ewin e✝ → ∀ (d : Bool), Among (dec x) (dec y) (ecut j d)
    --> h1 : r = 0 ∨ ix_key (r - 1) < en_key e✝;  h2 : r + k = en_count ∨ en_key e✝ < ix_key (r + k)
    --> h : ∀ d < 2, cb_side e✝ x y r k (cb_cut x d) 0 = cb_side e✝ x y r k (cb_cut x d) 1 ∧ cb_side e✝ x y r k (cb_cut y d) 0 = cb_side e✝ x y r k (cb_cut y d) 1
    --> a : x✝¹ ∈ ↑(Finset.range k);  b : x✝ ∈ ↑(Finset.range k)
    --> e : (fun j => nd_item (r + j)) x✝¹ = (fun j => nd_item (r + j)) x✝  ⊢ x✝¹ = x✝
    · exact Nat.add_left_cancel ((E a).2.2.symm.trans ((congrArg _ e).trans (E b).2.2))
    --> j : ℕ;  hj : j ∈ Finset.range en_count;  ne : j ∉ (fun j => nd_item (r + j)) '' ↑(Finset.range k)
    --> w : ewin j = ewin e  ⊢ j ∈ (fun j => nd_item (r + j)) '' ↑(Finset.range k)
    rw [Finset.mem_range] at hj
    --> hj : j < en_count
    obtain ⟨_, -, a, -⟩ := (entry_spec hj).1
    --> left✝ : en_rank j < en_count;  a : nd_item (en_rank j) = j
    have : ix_key (en_rank j) = en_key e := by simp only [ix_key, a, key_entry hj, key_entry he, win_inj.1 w]
    have := sorted (en_rank j) (r - 1)
    --> this : en_rank j ≤ r - 1 → r - 1 < en_count → ix_key (en_rank j) ≤ ix_key (r - 1)
    have := sorted (r + k) (en_rank j)
    --> this : r + k ≤ en_rank j → en_rank j < en_count → ix_key (r + k) ≤ ix_key (en_rank j)
    exact ⟨en_rank j - r, Finset.mem_range.2 (by omega), .trans (congrArg nd_item (by omega)) a⟩
  let D f := listed f (ewin e) - (str f (dec x) - str f (dec y))
  have step f {c} (h : cb_side e x y r k c 0 = cb_side e x y r k c 1) : D f = D (Function.update f (pair c) 0) := by
    obtain ⟨u, cast, hg⟩ : ∃ u : ℕ → ℝ, (∀ z n, (if z = c then n else 0 : ℕ) = n * u z) ∧
        ∀ z, Function.update f (pair c) 0 (pair z) = f (pair z) - f (pair c) * u z :=
      ⟨Pi.single c 1, by simp [Pi.single_apply], fun z => by by_cases k : z = c <;> simp [k, pair_inj]⟩
    generalize Function.update f _ _ = g at hg
    --> g : ℕ × Bool → ℝ;  hg : ∀ (z : ℕ), g (pair z) = f (pair z) - f (pair c) * u z  ⊢ D f = D g
    have mass j : (if ewin j = ewin e then wt f j else 0) =
        (if ewin j = ewin e then wt g j else 0) + f (pair c) / 4 * (cb_mass e j c 0 - cb_mass e j c 1) := by
      simp only [cb_mass, show en_rel _ _ (en_a e) (en_a (cb_rev e)) j = 1 ↔ ewin j = ewin e from rel_one (a := ea e) (b := ea _)]
      --> ⊢ … = … + f (pair c) / 4 * (↑(if ewin j = ewin e then (if en_cut j 0 = c then en_coef j else 0) + if en_cut j (1 - 0) = c then 4 else 0 else 0) - ↑(if ewin j = ewin e then (if en_cut j 1 = c then en_coef j else 0) + if en_cut j (1 - 1) = c then 4 else 0 else 0))
      by_cases k : ewin j = ewin e <;>
        simp only [k, if_true, if_false, wt, ← pair_entry, hg, Nat.cast_add, cast, Bool.toNat, cond, show en_coef = ecoef from rfl] <;> ring
    have strip x : str f (dec x) = str g (dec x) + f (pair c) / 4 *
        ((if x < 131841 ∧ cb_cut x 0 = c then 4 else 0 : ℕ) - (if x < 131841 ∧ cb_cut x 1 = c then 4 else 0 : ℕ)) := by
      obtain k | k := le_or_gt 131841 x
      --> le : r + k✝ ≤ en_count;  h2 : r + k✝ = en_count ∨ en_key e < ix_key (r + k✝)
      --> h✝ : ∀ d < 2, cb_side e x✝ y r k✝ (cb_cut x✝ d) 0 = cb_side e x✝ y r k✝ (cb_cut x✝ d) 1 ∧ cb_side e x✝ y r k✝ (cb_cut y d) 0 = cb_side e x✝ y r k✝ (cb_cut y d) 1
      --> sum : ∀ (f : ℕ × Bool → ℝ), listed f (ewin e) = ∑ j ∈ Finset.range k✝, …
      --> h : cb_side e x✝ y r k✝ c 0 = cb_side e x✝ y r k✝ c 1;  k : 131841 ≤ x
      · simp [dec, k, k.not_gt, str]
      --> le : r + k✝ ≤ en_count;  h2 : r + k✝ = en_count ∨ en_key e < ix_key (r + k✝)
      --> h✝ : ∀ d < 2, cb_side e x✝ y r k✝ (cb_cut x✝ d) 0 = cb_side e x✝ y r k✝ (cb_cut x✝ d) 1 ∧ cb_side e x✝ y r k✝ (cb_cut y d) 0 = cb_side e x✝ y r k✝ (cb_cut y d) 1
      --> sum : ∀ (f : ℕ × Bool → ℝ), listed f (ewin e) = ∑ j ∈ Finset.range k✝, …
      --> h : cb_side e x✝ y r k✝ c 0 = cb_side e x✝ y r k✝ c 1;  k : x < 131841
      have e d := pair_cut (x := x) d
      --> he : e✝ < en_count
      --> S : ∀ j < en_count, ewin j = ewin e✝ → ∀ (d : Bool), Among (dec x✝) (dec y) (ecut j d)
      --> h1 : r = 0 ∨ ix_key (r - 1) < en_key e✝;  h2 : r + k✝ = en_count ∨ en_key e✝ < ix_key (r + k✝)
      --> h✝ : ∀ d < 2, cb_side e✝ x✝ y r k✝ (cb_cut x✝ d) 0 = cb_side e✝ x✝ y r k✝ (cb_cut x✝ d) 1 ∧ cb_side e✝ x✝ y r k✝ (cb_cut y d) 0 = cb_side e✝ x✝ y r k✝ (cb_cut y d) 1
      --> sum : ∀ (f : ℕ × Bool → ℝ), listed f (ewin e✝) = ∑ j ∈ Finset.range k✝, if ewin (nd_item (r + j)) = ewin e✝ then wt f (nd_item (r + j)) else 0
      --> h : cb_side e✝ x✝ y r k✝ c 0 = cb_side e✝ x✝ y r k✝ c 1
      --> mass : ∀ (j : ℕ), (if ewin j = ewin e✝ then wt f j else 0) = (if ewin j = ewin e✝ then wt g j else 0) + f (pair c) / 4 * (↑(cb_mass e✝ j c 0) - ↑(cb_mass e✝ j c 1))
      --> e : ∀ (d : Bool), pair (cb_cut x d.toNat) = ((dec x).pos d, d)
      rw [dec, if_neg k.not_ge] at e ⊢
      --> e : ∀ (d : Bool), pair (cb_cut x d.toNat) = (Strip.pos (some (unpack x)) d, d)
      --> ⊢ str f (some (unpack x)) = str g (some (unpack x)) + …
      simp only [k, true_and, cast, str, ← show ∀ d, _ = (unpack x d, d) from e, hg, Bool.toNat, cond]; /-> ⊢ f (pair (cb_cut x 0)) - f (pair (cb_cut x 1)) = f (pair (cb_cut x 0)) - f (pair c) * u (cb_cut x 0) - (f (pair (cb_cut x 1)) - f (pair c) * u (cb_cut x 1)) + f (pair c) / 4 * (↑4 * u (cb_cut x 0) - ↑4 * u (cb_cut x 1)) -/ ring
    simp only [← Nat.cast_inj (R := ℝ) (m := cb_side ..)] at h
    --> h : ↑(cb_side e x y r k c 0) = ↑(cb_side e x y r k c 1)
    simp only [cb_side, Nat.cast_add, Nat.cast_sum] at h
    --> h : ∑ x ∈ Finset.range k, ↑(cb_mass e (nd_item (r + x)) c 0) + ↑(if x < 131841 ∧ cb_cut x (1 - 0) = c then 4 else 0) + ↑(if y < 131841 ∧ cb_cut y 0 = c then 4 else 0) = ∑ x ∈ Finset.range k, ↑(cb_mass e (nd_item (r + x)) c 1) + ↑(if x < 131841 ∧ cb_cut x (1 - 1) = c then 4 else 0) + ↑(if y < 131841 ∧ cb_cut y 1 = c then 4 else 0)
    simp only [D, sum, mass, strip, Finset.sum_add_distrib, ← Finset.mul_sum, Finset.sum_sub_distrib]
    linear_combination f (pair c) / 4 * h
  replace step f (d : Bool) := (step f (h _ d.toNat_lt).1).trans (step _ (h _ d.toNat_lt).2)
  --> step : ∀ (f : ℕ × Bool → ℝ) (d : Bool), D f = D (Function.update (Function.update f (pair (cb_cut x d.toNat)) 0) (pair (cb_cut y d.toNat)) 0)
  refine sub_eq_zero.1 ((step f false).trans ((step _ true).trans ?_))
  --> ⊢ D (Function.update (Function.update (Function.update (Function.update f (pair (cb_cut x false.toNat)) 0) (pair (cb_cut y false.toNat)) 0) (pair (cb_cut x true.toNat)) 0) (pair (cb_cut y true.toNat)) 0) = 0
  suffices ∀ g, (∀ c, Among (dec x) (dec y) c → g c = 0) → D g = 0 from this _ <| by
    --> this : ∀ (g : ℕ × Bool → ℝ), (∀ (c : ℕ × Bool), Among (dec x) (dec y) c → g c = 0) → D g = 0
    --> ⊢ ∀ (c : ℕ × Bool), Among (dec x) (dec y) c → Function.update … (pair (cb_cut y true.toNat)) 0 c = 0
    rintro ⟨_, _ | _⟩ (k | k) <;> simp [k, pair_cut, Function.update_apply, -Bool.toNat_true, -Bool.toNat_false]
  --> ⊢ ∀ (g : ℕ × Bool → ℝ), (∀ (c : ℕ × Bool), Among (dec x) (dec y) c → g c = 0) → D g = 0
  intro g k
  --> le : r + k✝ ≤ en_count;  h2 : r + k✝ = en_count ∨ en_key e < ix_key (r + k✝)
  --> h : ∀ d < 2, cb_side e x y r k✝ (cb_cut x d) 0 = cb_side e x y r k✝ (cb_cut x d) 1 ∧ cb_side e x y r k✝ (cb_cut y d) 0 = cb_side e x y r k✝ (cb_cut y d) 1
  --> sum : ∀ (f : ℕ × Bool → ℝ), listed f (ewin e) = ∑ j ∈ Finset.range k✝, …;  g : ℕ × Bool → ℝ
  --> k : ∀ (c : ℕ × Bool), Among (dec x) (dec y) c → g c = 0
  have z X (k : ∀ d, g (X.pos d, d) = 0) : str g X = 0 := by
    cases X
    --> k : ∀ (d : Bool), g (Strip.pos none d, d) = 0  ⊢ str g none = 0
    exacts [rfl, sub_eq_zero.2 ((k _).trans (k _).symm)]
  simp only [D, z _ fun d => k (_, d) (.inl rfl), z _ fun d => k (_, d) (.inr rfl), sub_zero]
  --> ⊢ listed g (ewin e) = 0
  exact Finset.sum_eq_zero fun j hj => ite_eq_right_iff.2 fun w => by simp [wt, k _ (S j (Finset.mem_range.1 hj) w _)]

def Edge (i c : ℕ) : Prop :=
  Among (new (ewin i)) (old (ea i) (emid i) (ea (irev i))) (cutOf c) ∧ (cutOf c).1 ≤ it_len i + 1 ∧ Coded (ewin i) c

theorem coef_spec (h : ok_coef i = 1) : ∃ x y, dec x = new (ewin i) ∧ dec y = old (ea i) (emid i) (ea (irev i)) ∧
    Ready (ea i) (emid i) (ea (irev i)) ∧ ok_balance i x y = 1 ∧
    if it_closed i = 0 then min x y < 131841 else ok_edge i x y (it_lo i) = 1 ∧ ok_edge i x y (it_hi i) = 1 :=
  have ⟨_, r, h⟩ := ite_one.1 h
  have r : Ready (ea i) (emid i) (ea (irev i)) := dec_new.1.1 r
  ⟨_, _, dec_new.2 r, dec_old.1, r, h⟩

theorem coef_checked (h : i < it_count) (i4 : i % 4 < 2) (k : it_closed (irev i) = 0) :
    ok_coef i = 1 ∨ it_closed i = 0 ∧ ok_coef (irev i) = 1 := by
  have := SymFacts.four
  --> this : it_count % 4 = 0
  have c := V.1.2.2.2.2.2.2.2.2.1 (i / 4) (by omega)
  --> c : ok_coef (if it_closed (4 * (i / 4) + 1) = 0 then 4 * (i / 4) else 4 * (i / 4) + 1) = 1
  obtain _ | _ := irev_cases i
  --> h✝ : i % 2 = 0 ∧ irev i = i + 1
  · rw [(by omega : 4 * (i / 4) + 1 = irev i), if_pos k, (by omega : 4 * (i / 4) = i)] at c; /-> c : ok_coef i = 1 -/ exact .inl c
  --> h✝ : i % 2 = 1 ∧ irev i + 1 = i
  · rw [(by omega : 4 * (i / 4) + 1 = i), (by omega : 4 * (i / 4) = irev i)] at c
    --> c : ok_coef (if it_closed i = 0 then irev i else i) = 1
    split_ifs at c with k
    --> k : it_closed i = 0;  c : ok_coef (irev i) = 1
    exacts [.inr ⟨k, c⟩, .inl c]

theorem edge_item (h : i < it_count) : it_closed i ≠ 0 → ∀ d, Edge i (icode i d) := by
  refine two_ind (P := fun i => it_closed i ≠ 0 → ∀ d, Edge i (icode i d)) h (fun i h i4 k d => ?_) fun i h ih k d => ?_
  --> h✝ : i✝ < it_count;  i4 : i % 4 < 2;  k : it_closed i ≠ 0;  d : Bool
  · obtain ⟨x, y, ex, ey, -, -, c⟩ := coef_spec ((coef_checked h i4 ((itemRaw h).cut k).1).resolve_right (k ·.1))
    --> x y : ℕ;  ex : dec x = new (ewin i);  ey : dec y = old (ea i) (emid i) (ea (irev i))
    --> c : if it_closed i = 0 then min x y < 131841 else ok_edge i x y (it_lo i) = 1 ∧ ok_edge i x y (it_hi i) = 1
    rw [if_neg k] at c
    --> c : ok_edge i x y (it_lo i) = 1 ∧ ok_edge i x y (it_hi i) = 1
    obtain ⟨a, le, c⟩ := ite_one.1 (d.rec c.1 c.2 : ok_edge i x y (icode i d) = 1)
    --> a : icode i d % 512 = cb_cut x (icode i d % 2) ∨ icode i d % 512 = cb_cut y (icode i d % 2)
    --> le : icode i d / 2 % 256 ≤ it_len i + 1;  c : ok_code i (icode i d) = 1
    refine ⟨?_, le, code_spec c⟩
    --> ⊢ Among (new (ewin i)) (old (ea i) (emid i) (ea (irev i))) (cutOf (icode i d))
    rwa [← ex, ← ey, ← pair_mod, Among, cut_iff, cut_iff, Nat.mod_mod_of_dvd _ (by simp)]
  --> h✝ : i✝ < it_count;  ih : it_closed (ineg i) ≠ 0 → ∀ (d : Bool), Edge (ineg i) (icode (ineg i) d)
  --> k : it_closed i ≠ 0;  d : Bool
  obtain ⟨a, le, c⟩ := ih (closed_neg h ▸ k) (!d)
  --> a : Among (new (ewin (ineg i))) (old (ea (ineg i)) (emid (ineg i)) (ea (irev (ineg i)))) (cutOf (icode (ineg i) !d))
  --> le : (cutOf (icode (ineg i) !d)).1 ≤ it_len (ineg i) + 1
  --> c : Coded (ewin (ineg i)) (icode (ineg i) !d)
  have e : icode (ineg i) (!d) = irev (icode i d) := by cases d <;> simp [icode, (itemRaw h).cut k]
  simp only [e, Among, Coded, cutOf_irev, ewin_neg (lt_en h), irev_ineg, SymFacts.neg (lt_en h), SymFacts.neg (lt_en (rev_item h)),
    new_negL, old_neg, ofCode_irev] at a le c
  --> a : (new (ewin i)).flip.pos (Prod.map id not (cutOf (icode i d))).2 = (Prod.map id not (cutOf (icode i d))).1 ∨ (old (ea i) (emid i) (ea (irev i))).flip.pos (Prod.map id not (cutOf (icode i d))).2 = (Prod.map id not (cutOf (icode i d))).1
  --> le : (Prod.map id not (cutOf (icode i d))).1 ≤ it_len (ineg i) + 1
  --> c : ∀ (l : Letter), rank l ≠ 0 → enc l ≤ pt (negL (ewin i)) ↑(Prod.map id not (cutOf (icode i d))).1 → (Cut.ofCode (icode i d)).neg = siteCut l (Prod.map id not (cutOf (icode i d))).1 (Prod.map id not (cutOf (icode i d))).2
  refine ⟨by simpa using! a, le.trans (by simpa [cert] using (congrArg List.length (sysOK.item i h).core_neg).le), fun l r le => ?_⟩
  --> l : Letter;  r : rank l ≠ 0;  le : enc l ≤ pt (ewin i) ↑(cutOf (icode i d)).1
  --> ⊢ Cut.ofCode (icode i d) = siteCut l (cutOf (icode i d)).1 (cutOf (icode i d)).2
  have r : rank (-l) ≠ 0 := by cases l <;> first | exact r | simp [rank] at r ⊢ <;> omega
  simpa [siteCut_neg] using congrArg Cut.neg (c _ r (by simpa))

theorem Balanced.flip (h : i < it_count) (k : it_closed i = 0) (k' : it_closed (irev i) = 0)
    (B : Balanced (ea i) (emid i) (ea (irev i))) : Balanced (ea (irev i)) (emid i).reverse (ea i) := by
  rw [closed_eq h] at k
  --> k : ea i ≠ 0
  rw [closed_eq (rev_item h)] at k'
  --> k' : ea (irev i) ≠ 0
  obtain ⟨r, a, b⟩ := B.1.flip (proper_entry (lt_en h)).1 k k' (B.2.1.resolve_left k)
  --> r : Ready (ea (irev i)) (emid i).reverse (ea i)
  --> a : new (win (ea (irev i)) (emid i).reverse (ea i)) = new (win (ea i) (emid i) (ea (irev i)))
  --> b : old (ea (irev i)) (emid i).reverse (ea i) = old (ea i) (emid i) (ea (irev i))
  refine ⟨r, .inr (dead_flip.not.2 B.1.2.1), fun f => ?_⟩
  --> f : ℕ × Bool → ℝ
  --> ⊢ listed f (win (ea (irev i)) (emid i).reverse (ea i)) = str f (new (win (ea (irev i)) (emid i).reverse (ea i))) - str f (old (ea (irev i)) (emid i).reverse (ea i))
  rw [a, b, ← B.2.2, listed, ← sum_irev en_four]
  --> ⊢ (∑ e ∈ Finset.range en_count, if ewin (irev e) = win (ea (irev i)) (emid i).reverse (ea i) then wt f (irev e) else 0) = listed f (win (ea i) (emid i) (ea (irev i)))
  refine Finset.sum_congr rfl fun j hj => ?_
  --> j : ℕ;  hj : j ∈ Finset.range en_count
  --> ⊢ (if ewin (irev j) = … then wt f (irev j) else 0) = if ewin j = win (ea i) (emid i) (ea (irev i)) then wt f j else 0
  rw [Finset.mem_range] at hj
  --> hj : j < en_count
  refine ite_congr (by rw [ewin_rev hj, ← reverse_win, List.reverse_inj]) (fun e => ?_) fun _ => rfl
  --> e : ewin j = win (ea i) (emid i) (ea (irev i))  ⊢ wt f (irev j) = wt f j
  obtain ⟨a, -, b⟩ := win_inj.1 e
  --> a : ea j = ea i;  b : ea (irev j) = ea (irev i)
  replace hj := not_le.1 (mt (coreFacts.word hj) (a ▸ k))
  --> hj : j < it_count
  simp only [wt, ecut_open hj (a ▸ k), ecut_open (rev_item hj) (b ▸ k'), ecoef, hj, rev_item hj, if_true, (itemRaw hj).coef]

theorem Balanced.neg {a b : Blk} (B : Balanced a W b) : Balanced (-a) (negL W) (-b) := by
  refine ⟨ready_neg.2 B.1, by simpa only [par_neg, ← negL_win, dead_negL, neg_eq_stop] using B.2.1, fun f => ?_⟩
  --> f : ℕ × Bool → ℝ
  --> ⊢ listed f (win (-a) (negL W) (-b)) = str f (new (win (-a) (negL W) (-b))) - str f (old (-a) (negL W) (-b))
  let g (c : ℕ × Bool) := -f (c.map id not)
  have e X : str f (.flip X) = str g X := by cases X <;> simp [str, Strip.flip, g, neg_add_eq_sub]
  rw [← negL_win, new_negL, old_neg, e, e, ← B.2.2, listed, ← sum_ineg en_four]
  --> ⊢ (∑ e ∈ Finset.range en_count, if ewin (ineg e) = negL (win a W b) then wt f (ineg e) else 0) = listed g (win a W b)
  refine Finset.sum_congr rfl fun j hj => if_congr (by rw [ewin_neg (Finset.mem_range.1 hj), negL_eq, negL_negL]) ?_ rfl
  --> j : ℕ;  hj : j ∈ Finset.range en_count  ⊢ wt f (ineg j) = wt g j
  simp only [wt, ecut, ecoef, ineg_lt SymFacts.four, g, neg_sub_neg]
  by_cases h : j < it_count
  --> h : j < it_count  ⊢ (long)
  · by_cases k : it_closed j = 0 <;> simp [h, closed_neg h, k, (itemRaw h).coef, icode, (itemRaw h).cut, cutOf_irev]
  --> h : ¬j < it_count  ⊢ (long)
  · simp [h, show (ineg j - it_count) / 4 = (j - it_count) / 4 by have := SymFacts.four; have := @ineg_div j; /-> this✝ : it_count % 4 = 0;  this : ineg j / 4 = j / 4 -/ omega]

theorem lt_item (h : j < en_count) (k : ea (irev j) ≠ 0) : j < it_count :=
  (irev_lt SymFacts.four).1 (not_le.1 (mt (coreFacts.word ((irev_lt en_four).2 h)) k))

theorem balanced_spec (h : i < it_count) (k : it_closed (irev i) = 0) (c : ok_coef i = 1) : Balanced (ea i) (emid i) (ea (irev i)) := by
  obtain ⟨x, y, ex, ey, r, b, c⟩ := coef_spec c
  --> x y : ℕ;  ex : dec x = new (ewin i);  ey : dec y = old (ea i) (emid i) (ea (irev i))
  --> r : Ready (ea i) (emid i) (ea (irev i));  b : ok_balance i x y = 1
  --> c : if it_closed i = 0 then min x y < 131841 else ok_edge i x y (it_lo i) = 1 ∧ ok_edge i x y (it_hi i) = 1
  refine ⟨r, or_iff_not_imp_left.2 fun a d => ?_, fun f => ex ▸ ey ▸ balance_spec (lt_en h) b (fun j hj e d => ?_) f⟩
  --> a : ¬ea i = 0;  d : Dead (win (ea i) (emid i) (ea (irev i)).par)  ⊢ False
  · rw [if_pos ((closed_eq h).2 a)] at c
    --> c : min x y < 131841
    exact c.not_ge (le_min (dec_eq_none.1 (ex.trans (d.pre (pre_of_le le_par)).new)) (dec_eq_none.1 (ey.trans d.old)))
  --> f : ℕ × Bool → ℝ;  j : ℕ;  hj : j < en_count;  e : ewin j = ewin i;  d : Bool
  --> ⊢ Among (dec x) (dec y) (ecut j d)
  rw [closed_eq (rev_item h)] at k
  --> k : ea (irev i) ≠ 0
  simp only [ex, ey, ← e, win_inj.1 e.symm] at k ⊢
  --> k : ea (irev j) ≠ 0  ⊢ Among (new (ewin j)) (old (ea j) (emid j) (ea (irev j))) (ecut j d)
  have lt := lt_item hj k
  --> lt : j < it_count
  by_cases a : ea j = 0
  --> a : ea j = 0
  · have c := (closed_eq lt).not_left.2 a
    --> c : ¬it_closed j = 0
    rw [ecut, if_pos ⟨lt, c⟩]; /-> ⊢ Among (new (ewin j)) (old (ea j) (emid j) (ea (irev j))) (cutOf (icode j d)) -/ exact (edge_item lt c d).1
  --> a : ¬ea j = 0
  rw [ecut_open lt a]
  --> ⊢ Among (new (ewin j)) (old (ea j) (emid j) (ea (irev j))) (0, d)
  by_cases k : Dead (ewin j)
  --> k : Dead (ewin j)
  exacts [.inl (k.new ▸ rfl), .inl (congrArg (Strip.pos · d) (new_open (proper_entry hj).1 a k))]

instance coefFacts : CoefFacts where
  proper h := have ⟨a, b, c⟩ := proper_entry h; ⟨a, b, by simpa [emid, mid] using (entry_spec h).2.2.1, c⟩
  changes := Changes.good
  small hW hm ha hb l d := allGood _ _ _ ⟨hm, ha, hb⟩ ⟨hW, d⟩ l
  coef h k := by
    --> ⊢ Balanced (ea e✝) (emid e✝) (ea (irev e✝))
    replace h := lt_item h k
    --> h : e✝ < it_count
    refine two_ind (P := fun i => it_closed (irev i) = 0 → Balanced (ea i) (emid i) (ea (irev i))) h (fun i h i4 k => ?_)
      (fun i h ih k => ?_) ((closed_eq (rev_item h)).2 k)
    --> h : i < it_count;  i4 : i % 4 < 2;  k : it_closed (irev i) = 0
    --> ⊢ Balanced (ea i) (emid i) (ea (irev i))
    · obtain c | ⟨a, c⟩ := coef_checked h i4 k
      --> c : ok_coef i = 1
      · exact balanced_spec h k c
      --> a : it_closed i = 0;  c : ok_coef (irev i) = 1
      · simpa [SymFacts.rev (lt_en h)] using (balanced_spec (rev_item h) (by simpa) c).flip (rev_item h) k (by simpa)
    --> h : i < it_count
    --> ih : it_closed (irev (ineg i)) = 0 → Balanced (ea (ineg i)) (emid (ineg i)) (ea (irev (ineg i)))
    --> k : it_closed (irev i) = 0  ⊢ Balanced (ea i) (emid i) (ea (irev i))
    · rw [irev_ineg, closed_neg (rev_item h)] at ih
      --> ih : it_closed (irev i) = 0 → Balanced (ea (ineg i)) (emid (ineg i)) (ea (ineg (irev i)))
      simpa [SymFacts.neg (lt_en h), SymFacts.neg (lt_en (rev_item h))] using (ih k).neg

end L.Comb
end
end

section -- L.Comb.Total
/-! # The results: `certOK`, `cutsOK` and `t2`. -/

set_option autoImplicit false
set_option maxHeartbeats 100000

noncomputable section
namespace L.Comb
open Numerics
open scoped Classical

def Cuts (w : Word) (lo hi : ℕ) (c : Bool → ℕ × Bool) : Prop :=
  Cut.ofCode lo = cutAt w (c false) ∧ Cut.ofCode hi = cutAt w (c true) ∧ (WitOK → ∀ d, IsEdge w (cutAt w (c d)))

theorem Cuts.isEdge {w lo hi c} (h : Cuts w lo hi c) (G : WitOK) : ∀ c ∈ [Cut.ofCode lo, .ofCode hi], IsEdge w c := by
  simp [h.1, h.2.1, h.2.2 G]

theorem sum_quarters (F : ℕ → ℝ) (n : ℕ) : ∑ j ∈ .range (4 * n), F (j / 4) / 4 = ∑ t ∈ .range n, F t := by
  induction n with
  --> ⊢ ∑ j ∈ Finset.range (4 * 0), F (j / 4) / 4 = ∑ t ∈ Finset.range 0, F t
  | zero => rfl
  --> ih : ∑ j ∈ Finset.range (4 * n), F (j / 4) / 4 = ∑ t ∈ Finset.range n, F t
  --> ⊢ ∑ j ∈ Finset.range (4 * (n + 1)), F (j / 4) / 4 = ∑ t ∈ Finset.range (n + 1), F t
  | succ n ih => simp [Nat.mul_succ, Finset.sum_range_succ, ih, Nat.mul_add_div]; /-> ⊢ ∑ t ∈ Finset.range n, F t + F n / 4 + F n / 4 + F n / 4 + F n / 4 = ∑ t ∈ Finset.range n, F t + F n -/ ring

theorem hasSum_words (F : Route → ℝ) (l : List Route) :
    HasSum (fun w => (l.map fun p => if p.word = w then F p else 0).sum) (l.map F).sum :=
  l.rec hasSum_zero fun p _ => HasSum.add (by simpa only [eq_comm] using hasSum_ite_eq p.word (F p))

variable [BlockOK] [SmallOK] [V : Checked] {W : List Blk} {w : Word} {i j e c x n t : ℕ} {p : Route}

theorem Coded.eq (h : Coded W c) (p : Pre W (full w)) (hw : IsWord w) : Cut.ofCode c = cutAt w (cutOf c) := by
  refine h _ (rank_nth hw _) (le_trans ?_ (p.pt_le _))
  --> ⊢ enc (nth w (cutOf c).1) ≤ pt (full w) ↑(cutOf c).1
  by_cases e : (cutOf c).1 ≤ w.length + 1
  --> e : (cutOf c).1 ≤ List.length w + 1
  · exact (pt_full _).ge
  --> e : ¬(cutOf c).1 ≤ List.length w + 1
  · rw [pt_out (by rw [length_full]; omega)]; /-> ⊢ enc (nth w (cutOf c).1) ≤ ⊤ -/ exact le_top

theorem Pre.cuts (p : Pre (ewin i) (full w)) (hw : IsWord w) (h : i < it_count) : Cuts w (it_lo i) (it_hi i) (ecut i) := by
  have a := p.split.1
  --> a : ea i = 0
  have k := (closed_eq h).not_left.2 a
  --> k : ¬it_closed i = 0
  have E := edge_item h k
  --> E : ∀ (d : Bool), Edge i (icode i d)
  rw [show ecut i = _ from funext fun _ => if_pos ⟨h, k⟩]
  --> ⊢ Cuts w (it_lo i) (it_hi i) fun x => cutOf (icode i x)
  refine ⟨(E false).2.2.eq p hw, (E true).2.2.eq p hw, fun G d => ?_⟩
  --> G : WitOK;  d : Bool  ⊢ IsEdge w (cutAt w ((fun x => cutOf (icode i x)) d))
  have e := (E d).1
  --> e : Among (new (ewin i)) (old (ea i) (emid i) (ea (irev i))) (cutOf (icode i d))
  rw [ewin, a] at p e
  --> p : Pre (win 0 (emid i) (ea (irev i))) (full w)
  --> e : Among (new (win 0 (emid i) (ea (irev i)))) (old 0 (emid i) (ea (irev i))) (cutOf (icode i d))
  rw [cutAt]
  --> ⊢ IsEdge w (siteCut (nth w ((fun x => cutOf (icode i x)) d).1) ((fun x => cutOf (icode i x)) d).1 ((fun x => cutOf (icode i x)) d).2)
  rcases e with e | e <;> rw [← e]
  --> e : (new (win 0 (emid i) (ea (irev i)))).pos (cutOf (icode i d)).2 = (cutOf (icode i d)).1
  --> ⊢ IsEdge w (siteCut (nth w ((new (win 0 (emid i) (ea (irev i)))).pos (cutOf (icode i d)).2)) ((new (win 0 (emid i) (ea (irev i)))).pos (cutOf (icode i d)).2) ((fun x => cutOf (icode i x)) d).2)
  exacts [p.isEdge_new G hw ((closed_eq (rev_item h)).1 ((itemRaw h).cut k).1), p.isEdge_old G hw]

theorem cuts_full (h : p ∈ cert.full n) : Cuts p.word (it_lo p.first) (it_hi p.first) (ecut p.first) ∧
    Cuts p.word.reverse (it_lo (irev p.last)) (it_hi (irev p.last)) (ecut (irev p.last)) := by
  obtain ⟨I, -, -, e⟩ := inv_full h
  --> I : Inv n p;  e : gwin p = full p.word
  refine ⟨(e ▸ I.pre).cuts (isWord_full h) I.first.1, Pre.cuts ?_ (isWord_full h).reverse (rev_item I.last)⟩
  --> ⊢ Pre (ewin (irev p.last)) (full (List.reverse p.word))
  rw [ewin_rev (lt_en I.last), full_reverse, pre_reverse, ← e]
  --> ⊢ Suf (ewin p.last) (gwin p)
  exact I.suf.append _

theorem Edge.fits (E : Edge i c) (h : i < it_count) (k : cert.closed i) : (Cut.ofCode c).Fits (cert.core i) := by
  obtain ⟨-, le, E⟩ := E
  --> le : (cutOf c).1 ≤ it_len i + 1;  E : Coded (ewin i) c
  obtain ⟨-, o, -, _, -⟩ := (itemRaw h).cut (of_decide_eq_true k)
  --> o : eoff i = 0;  left✝ : it_len i % 2 = 0
  have len : (cert.core i).length = _ := length_wordOf
  --> len : List.length (cert.core i) = it_len i
  have s := (sysOK.item i h).shape
  --> s : Shape (if cert.closed i = true then 0 else 1) (cert.core i)
  rw [if_pos k] at s
  --> s : Shape 0 (cert.core i)
  simp only [Coded, Cut.ofCode, cutOf] at le E ⊢
  --> le : c / 2 % 256 ≤ it_len i + 1
  --> E : ∀ (l : Letter), rank l ≠ 0 → enc l ≤ pt (ewin i) ↑(c / 2 % 256) → (if c / 2 % 2 = 0 then Cut.level (c / 2 % 256) (if c % 2 = 1 then Real.pi / 2 else -(Real.pi / 2)) else Cut.miss (c / 2 % 256) (decide (c % 2 = 1)) (c / 512)) = siteCut l (c / 2 % 256) (decide (c % 2 = 1))
  --> ⊢ Cut.Fits (cert.core i) (if c / 2 % 2 = 0 then Cut.level (c / 2 % 256) (if c % 2 = 1 then Real.pi / 2 else -(Real.pi / 2)) else Cut.miss (c / 2 % 256) (decide (c % 2 = 1)) (c / 512))
  by_cases e : c / 2 % 2 = 0 <;> simp only [e, if_true, if_false] at E ⊢
  --> e : c / 2 % 2 = 0;  E : ∀ (l : Letter), rank l ≠ 0 → enc l ≤ pt (ewin i) ↑(c / 2 % 256) → … = …
  --> ⊢ Cut.Fits (cert.core i) (Cut.level (c / 2 % 256) (if c % 2 = 1 then Real.pi / 2 else -(Real.pi / 2)))
  · exact ⟨by omega, by omega, by split <;> simp only [abs_neg, abs_of_pos Real.pi_div_two_pos, le_rfl]⟩
  --> e : ¬c / 2 % 2 = 0;  E : ∀ (l : Letter), rank l ≠ 0 → enc l ≤ pt (ewin i) ↑(c / 2 % 256) → … = …
  --> ⊢ Cut.Fits (cert.core i) (Cut.miss (c / 2 % 256) (decide (c % 2 = 1)) (c / 512))
  refine ⟨by omega, le.eq_or_lt.imp (len ▸ id) fun _ => (E _ ?_ ?_).symm⟩
  --> x✝ : c / 2 % 256 < it_len i + 1  ⊢ rank (nth (cert.core i) (c / 2 % 256)) ≠ 0
  · obtain e | ⟨_, e⟩ := Letter.isFlight_iff.1 (s.isFlight (c / 2 % 256)) <;> simp [e, rank]
  --> x✝ : c / 2 % 256 < it_len i + 1  ⊢ enc (nth (cert.core i) (c / 2 % 256)) ≤ pt (ewin i) ↑(c / 2 % 256)
  obtain ⟨n, hn⟩ := Nat.exists_eq_add_one.2 (by omega : 0 < c / 2 % 256)
  --> n : ℕ;  hn : c / 2 % 256 = n + 1
  obtain ⟨_, e, -⟩ := coreFacts.item h
  --> left✝ : eoff i + it_len i + eoff (irev i) = en_len i
  --> e : List.map enc (cert.core i) = List.take (it_len i) (List.drop (eoff i) (emid i))
  have : (emid i).length = _ := length_mid
  --> this : (emid i).length = en_len i
  rw [hn, ewin, pt_win, if_neg (by omega), if_neg (by omega), Nat.cast_succ, add_sub_cancel_right, pt_nat (by omega),
    nth_succ_of_lt (by omega), List.getElem_map_rev enc]
  --> ⊢ (List.map enc (cert.core i))[n] ≤ (emid i)[n]
  simp [e, o, -List.getElem_map]

theorem cuts_spec (h : ok_cuts e j x = 1) (k : ewin e = full w) (hw : IsWord w) (o : dec x = old 0 (w.map enc) 0) :
    Cuts w (cc_lo j) (cc_hi j) fun d => ((dec x).pos d, d) := by
  obtain ⟨a, b, c, d⟩ := ite_one.1 h
  --> a : cc_lo j % 512 = cb_cut x 0;  b : cc_hi j % 512 = cb_cut x 1;  c : ok_code e (cc_lo j) = 1
  --> d : ok_code e (cc_hi j) = 1
  have p : Pre (ewin e) (full w) := k ▸ pre_refl
  rw [Cuts, (code_spec c).eq p hw, (code_spec d).eq p hw, ← pair_mod, ← pair_mod, a, b]
  --> ⊢ cutAt w (pair (cb_cut x 0)) = cutAt w ((dec x).pos false, false) ∧ cutAt w (pair (cb_cut x 1)) = cutAt w ((dec x).pos true, true) ∧ (WitOK → ∀ (d : Bool), IsEdge w (cutAt w ((dec x).pos d, d)))
  exact ⟨congrArg _ (pair_cut false), congrArg _ (pair_cut true), fun G _ => o ▸ pre_refl.isEdge_old G hw⟩

def cls (e : ℕ) : ℕ := e / 4 - it_count / 4
def mass (W : List Blk) : ℝ := ∑ e ∈ .range en_count, if ewin e = W then cc_mult (cls e) / 4 else 0

theorem ne_full (h : i < it_count) : ewin i ≠ full w := fun e =>
  (closed_eq (rev_item h)).1 ((itemRaw h).cut ((closed_eq h).not_left.2 (win_inj.1 e).1)).1 (win_inj.1 e).2.2

theorem word_spec (h : t < cc_count) : (IsWord (ccWord t) ∧ wordOf ct_let (cc_ptr (2 * t + 1)) (cc_len t) = (ccWord t).reverse) ∧
    ewin (it_count + 4 * t) = full (ccWord t) ∧ mass (full (ccWord t)) = 1 ∧ defect (ccWord t) = ccVal t ∧
    (cc_model t ≠ 0 → ∃ c c', Cuts (ccWord t) (cc_lo (2 * t)) (cc_hi (2 * t)) c ∧
      Cuts (ccWord t).reverse (cc_lo (2 * t + 1)) (cc_hi (2 * t + 1)) c') := by
  obtain ⟨a, b, p, q, n, c, c', bal, tr, mo⟩ := ite_one.1 (V.1.2.2.2.2.2.2.2.2.2.1 t h)
  --> a : en_a (it_count + 4 * t) = 0;  b : en_a (it_count + 4 * t + 1) = 0
  --> p : cc_ptr (2 * t) = en_ptr (it_count + 4 * t)
  --> q : cc_ptr (2 * t + 1) = en_ptr (it_count + 4 * t + 1);  n : cc_len t = en_len (it_count + 4 * t)
  --> c : ok_core (en_ptr (it_count + 4 * t)) (en_len (it_count + 4 * t)) 1 = 1
  --> c' : ok_core (en_ptr (it_count + 4 * t + 1)) (en_len (it_count + 4 * t)) 1 = 1
  --> bal : ok_balance (it_count + 4 * t) 0 131841 = 1
  --> tr : cc_true t = if max (cb_eval (en_ptr (it_count + 4 * t)) (en_len (it_count + 4 * t)) 0 0 0) (cb_eval (en_ptr (it_count + 4 * t)) (en_len (it_count + 4 * t)) 0 0 1) < 131841 then 1 else 0
  have four := SymFacts.four
  --> four : it_count % 4 = 0
  have lt : it_count + 4 * t < en_count := by rw [en_count]; /-> ⊢ it_count + 4 * t < it_count + 4 * cc_count -/ omega
  have r : irev (it_count + 4 * t) = _ := if_pos (by omega)
  --> r : irev (it_count + 4 * t) = it_count + 4 * t + 1
  generalize it_count + 4 * t = e at *
  --> e : ℕ;  a : en_a e = 0;  b : en_a (e + 1) = 0;  p : cc_ptr (2 * t) = en_ptr e
  --> q : cc_ptr (2 * t + 1) = en_ptr (e + 1);  n : cc_len t = en_len e
  --> c : ok_core (en_ptr e) (en_len e) 1 = 1;  c' : ok_core (en_ptr (e + 1)) (en_len e) 1 = 1
  --> bal : ok_balance e 0 131841 = 1
  --> tr : cc_true t = if max (cb_eval (en_ptr e) (en_len e) 0 0 0) (cb_eval (en_ptr e) (en_len e) 0 0 1) < 131841 then 1 else 0
  --> mo : if max (cb_old (en_ptr e) (en_len e) 0 0 0) (cb_old (en_ptr e) (en_len e) 0 0 1) < 131841 then cc_model t = 1 ∧ ok_cuts e (2 * t) (cb_old (en_ptr e) (en_len e) 0 0 0) = 1 ∧ ok_cuts (e + 1) (2 * t + 1) (cb_old (en_ptr e) (en_len e) 0 0 1) = 1 else cc_model t = 0
  --> lt : e < en_count;  r : irev e = e + 1  ⊢ … ∧ ewin e = full (ccWord t) ∧ …
  rw [← r] at b q c' mo
  --> b : en_a (irev e) = 0;  q : cc_ptr (2 * t + 1) = en_ptr (irev e)
  --> c' : ok_core (en_ptr (irev e)) (en_len e) 1 = 1
  --> mo : if … then cc_model t = 1 ∧ … ∧ ok_cuts (irev e) (2 * t + 1) … = 1 else cc_model t = 0
  have m : (ccWord t).map enc = emid e := by rw [ccWord, p, n]; /-> ⊢ List.map enc (wordOf ct_let (en_ptr e) (en_len e)) = emid e -/ exact map_core c
  have k : ewin e = full (ccWord t) := win_inj.2 ⟨Blk.ext a, m.symm, Blk.ext b⟩
  obtain ⟨l, -, ne, top⟩ := CoefFacts.proper lt
  --> l : Legal (ewin e);  ne : emid e ≠ [];  top : ∀ c ∈ emid e, ↑c < bk_top
  rw [← m] at ne top
  --> ne : List.map enc (ccWord t) ≠ [];  top : ∀ c ∈ List.map enc (ccWord t), ↑c < bk_top
  have hw := (k ▸ l).isWord (by simpa using ne) top
  --> hw : IsWord (ccWord t)
  refine ⟨⟨hw, ?_⟩, k, ?_, ?_⟩
  --> ⊢ wordOf ct_let (cc_ptr (2 * t + 1)) (cc_len t) = List.reverse (ccWord t)
  · rw [q, n, (core_spec c').2, List.map_reverse, m, (images_spec (entry_spec lt).2.2.2.2.2.2).1]; /-> ⊢ (emid e).reverse = (mid (en_ptr e) (en_len e)).reverse -/ rfl
  --> ⊢ mass (full (ccWord t)) = 1
  · have nl {j} (w : ewin j = ewin e) : ¬j < it_count := (ne_full · (w.trans k))
    refine .trans (Finset.sum_congr rfl fun j _ => ite_congr (by rw [k]) (fun w => ?_) fun _ => rfl)
      ((balance_spec lt bal (fun j _ w d => ?_) fun c => bif c.2 then 0 else 1).trans (by simp [dec, str]))
    --> j : ℕ;  x✝ : j ∈ Finset.range en_count;  w : ewin j = ewin e
    --> ⊢ ↑(cc_mult (cls j)) / 4 = wt (fun c => bif c.2 then 0 else 1) j
    · simp [wt, ecoef, ecut, nl w, cls, show (j - it_count) / 4 = j / 4 - it_count / 4 by omega]
    --> j : ℕ;  x✝ : j < en_count;  w : ewin j = ewin e;  d : Bool  ⊢ Among (dec 0) (dec 131841) (ecut j d)
    · simp [Among, ecut, nl w, dec, Strip.pos]
  --> ⊢ defect (ccWord t) = ccVal t ∧ (cc_model t ≠ 0 → ∃ c c', Cuts (ccWord t) (cc_lo (2 * t)) (cc_hi (2 * t)) c ∧ Cuts (List.reverse (ccWord t)) (cc_lo (2 * t + 1)) (cc_hi (2 * t + 1)) c')
  have o := dec_old (p := en_ptr e) (n := en_len e) (a := 0) (b := 0)
  --> o : dec (cb_old (en_ptr e) (en_len e) (↑0) (↑0) 0) = old 0 (mid (en_ptr e) (en_len e)) 0 ∧ dec (cb_old (en_ptr e) (en_len e) (↑0) (↑0) 1) = old 0 (mid (en_ptr e) (en_len e)).reverse 0
  rw [← emid, ← m] at o
  --> o : … = old 0 (List.map enc (ccWord t)) 0 ∧ … = old 0 (List.map enc (ccWord t)).reverse 0
  have : (if Killed (full (ccWord t)) then 0 else trueVal (ccWord t)) = cc_true t * trueVal (ccWord t) := by
    simp only [tr, Killed, full, m, emid, reverse_win, ← eval_left.1, ← eval_right.1, dec_eq_none, ← le_max_iff, ← not_le, ite_not, val_zero]
    --> ⊢ (if 131841 ≤ max (cb_eval (en_ptr e) (en_len e) 0 0 0) (cb_eval (en_ptr e) (en_len e) 0 0 1) then 0 else trueVal (ccWord t)) = ↑(if 131841 ≤ max (cb_eval (en_ptr e) (en_len e) 0 0 0) (cb_eval (en_ptr e) (en_len e) 0 0 1) then 0 else 1) * trueVal (ccWord t)
    split_ifs <;> simp
  rw [defect, this, ccVal, sub_right_inj, model, ← o.1, ← o.2]
  --> ⊢ twoStrips (ccWord t) (dec (cb_old (en_ptr e) (en_len e) (↑0) (↑0) 0)) (dec (cb_old (en_ptr e) (en_len e) (↑0) (↑0) 1)) = ↑(cc_model t) * quadVal (ccWord t) (Cut.ofCode (cc_lo (2 * t))) (Cut.ofCode (cc_hi (2 * t))) (Cut.ofCode (cc_lo (2 * t + 1))) (Cut.ofCode (cc_hi (2 * t + 1))) ∧ …
  split_ifs at mo with lt'
  swap; /-> lt' : ¬max (cb_old (en_ptr e) (en_len e) 0 0 0) (cb_old (en_ptr e) (en_len e) 0 0 1) < 131841;  mo : cc_model t = 0 -/ simp [mo, quad_eq_zero ((le_max_iff.1 (not_lt.1 lt')).imp dec_eq_none.2 dec_eq_none.2)]
  --> lt' : max (cb_old (en_ptr e) (en_len e) 0 0 0) (cb_old (en_ptr e) (en_len e) 0 0 1) < 131841
  --> mo : cc_model t = 1 ∧ ok_cuts e (2 * t) (cb_old (en_ptr e) (en_len e) 0 0 0) = 1 ∧ ok_cuts (irev e) (2 * t + 1) (cb_old (en_ptr e) (en_len e) 0 0 1) = 1
  have c := cuts_spec mo.2.1 k hw o.1
  --> c : Cuts (ccWord t) (cc_lo (2 * t)) (cc_hi (2 * t)) fun d => ((dec (cb_old (en_ptr e) (en_len e) 0 0 0)).pos d, d)
  have c' := cuts_spec mo.2.2 (by rw [ewin_rev lt, k, full_reverse]) hw.reverse (by rw [List.map_reverse]; /-> ⊢ dec (cb_old (en_ptr e) (en_len e) 0 0 1) = old 0 (List.map enc (ccWord t)).reverse 0 -/ exact o.2)
  --> c' : Cuts (List.reverse (ccWord t)) (cc_lo (2 * t + 1)) (cc_hi (2 * t + 1)) fun d => ((dec (cb_old (en_ptr e) (en_len e) 0 0 1)).pos d, d)
  refine ⟨?_, fun _ => ⟨_, _, c, c'⟩⟩
  --> ⊢ twoStrips (ccWord t) (dec (cb_old (en_ptr e) (en_len e) (↑0) (↑0) 0)) (dec (cb_old (en_ptr e) (en_len e) (↑0) (↑0) 1)) = ↑(cc_model t) * quadVal (ccWord t) (Cut.ofCode (cc_lo (2 * t))) (Cut.ofCode (cc_hi (2 * t))) (Cut.ofCode (cc_lo (2 * t + 1))) (Cut.ofCode (cc_hi (2 * t + 1)))
  simp [mo.1, c.1, c.2.1, c'.1, c'.2.1, dec, (max_lt_iff.1 lt').imp not_le.2 not_le.2, twoStrips, Strip.pos]

theorem certOK : CertOK := ⟨sysOK, fun _ h _ hv => ((itemRaw h).mem _ hv).1.eq.2.1, fun _ h k => (pins_spec ((itemRaw h).pin k)).2,
  fun _ h => (pins_spec (nodeRaw h).misc.2.2.1).2, fun _ h => (word_spec h).1⟩

theorem cutsOK (G : WitOK) : CutsOK where
  fits i h k := by simpa using! fun d => (edge_item h (of_decide_eq_true k) d).fits h k
  word _ _ := isWord_full
  route _ _ h _ a _ b := ((cuts_full h).1.isEdge G _ a).compat ((cuts_full h).2.isEdge G _ b) (isWord_full h)
  cc _ h k _ a _ b := have ⟨_, _, c, c'⟩ := (word_spec h).2.2.2.2 k; (c.isEdge G _ a).compat (c'.isEdge G _ b) (word_spec h).1.1

theorem entry_word (h : e < en_count) (le : it_count ≤ e) : ∃ w, IsWord w ∧ ewin e = full w ∧ mass (full w) = 1 ∧ defect w = ccVal (cls e) := by
  obtain ⟨t, ht, k⟩ := exists_word h le
  --> t : ℕ;  ht : t < cc_count;  k : (it_count + 4 * t) / 4 = e / 4
  refine four_ind (P := fun e => ∃ w, IsWord w ∧ ewin e = full w ∧ mass (full w) = 1 ∧ defect w = ccVal (cls e)) en_four h _ k ?_ ?_ ?_
  --> ⊢ ∃ w, IsWord w ∧ ewin (it_count + 4 * t) = full w ∧ mass (full w) = 1 ∧ defect w = ccVal (cls (it_count + 4 * t))
  · obtain ⟨a, b, c, d, -⟩ := word_spec ht
    --> a : IsWord (ccWord t) ∧ wordOf ct_let (cc_ptr (2 * t + 1)) (cc_len t) = List.reverse (ccWord t)
    --> b : ewin (it_count + 4 * t) = full (ccWord t);  c : mass (full (ccWord t)) = 1
    --> d : defect (ccWord t) = ccVal t
    exact ⟨_, a.1, b, c, d.trans (congrArg _ (by rw [cls]; /-> ⊢ t = (it_count + 4 * t) / 4 - it_count / 4 -/ omega))⟩
  --> ⊢ ∀ e < en_count, (∃ w, …) → ∃ w, IsWord w ∧ ewin (irev e) = full w ∧ mass (full w) = 1 ∧ defect w = ccVal (cls (irev e))
  all_goals rintro e h ⟨w, hw, k, m, d⟩
  --> h✝ : e✝ < en_count;  le : it_count ≤ e✝;  k✝ : (it_count + 4 * t) / 4 = e✝ / 4;  w : Word
  --> hw : IsWord w;  k : ewin e = full w;  m : mass (full w) = 1;  d : defect w = ccVal (cls e)
  · refine ⟨_, hw.reverse, by rw [ewin_rev h, k, full_reverse], ?_, by rwa [cls, irev_div, ← cls, show defect w.reverse = _ from defect_imgW (r := true) (s := false) hw]⟩
    --> ⊢ mass (full (List.reverse w)) = 1
    rw [← m, mass, ← sum_irev en_four]
    --> ⊢ (∑ e ∈ Finset.range en_count, if ewin (irev e) = full (List.reverse w) then ↑(cc_mult (cls (irev e))) / 4 else 0) = mass (full w)
    exact Finset.sum_congr rfl fun j hj => by simp [ewin_rev (Finset.mem_range.1 hj), full_reverse, cls, irev_div]
  --> h✝ : e✝ < en_count;  le : it_count ≤ e✝;  k✝ : (it_count + 4 * t) / 4 = e✝ / 4;  w : Word
  --> hw : IsWord w;  k : ewin e = full w;  m : mass (full w) = 1;  d : defect w = ccVal (cls e)
  --> ⊢ ∃ w, IsWord w ∧ ewin (ineg e) = full w ∧ mass (full w) = 1 ∧ defect w = ccVal (cls (ineg e))
  · refine ⟨_, hw.neg, by rw [ewin_neg h, k, full_negW], ?_, by rwa [cls, ineg_div, ← cls, show defect (negW w) = _ from defect_imgW (r := false) (s := true) hw]⟩
    --> ⊢ mass (full (negW w)) = 1
    rw [← m, mass, ← sum_ineg en_four]
    --> ⊢ (∑ e ∈ Finset.range en_count, if ewin (ineg e) = full (negW w) then ↑(cc_mult (cls (ineg e))) / 4 else 0) = mass (full w)
    exact Finset.sum_congr rfl fun j hj => by simp [ewin_neg (Finset.mem_range.1 hj), full_negW, negL_eq, cls, ineg_div]

theorem defect_unlisted (G : WitOK) (hw : IsWord w) (h : ¬∃ e < en_count, ewin e = full w) : defect w = 0 := by
  have g := (legal_full hw).good (by have := hw.2; rw [← List.length_pos_iff, List.length_map]; omega) zero_ne_top zero_ne_top
  --> g : Good 0 (List.map enc w) 0
  refine ((g.resolve_left h).2.2 rfl rfl).elim (fun k => ?_) (·.defect_eq G hw)
  --> k : (List.map enc w).length = 1
  rw [List.length_map] at k
  --> k : List.length w = 1
  unfold defect model twoStrips
  --> ⊢ ((if Killed (full w) then 0 else trueVal w) - match old 0 (List.map enc w) 0, old 0 (List.map enc w).reverse 0 with | some e, some e' => quadVal w (cutAt w (e false, false)) (cutAt w (e true, true)) (cutAt (List.reverse w) (e' false, false)) (cutAt (List.reverse w) (e' true, true)) | x, x_1 => 0) = 0
  split <;> split <;> simp [trueVal, quadVal, dens, k]

theorem hasSum_defect (G : WitOK) : HasSum (fun w => if IsWord w then defect w else 0) ccSum := by
  let D w := if IsWord w then defect w else 0
  convert hasSum_sum (s := .range en_count) (f := fun e w => (if ewin e = full w then cc_mult (cls e) / 4 else 0 : ℝ) * D w)
    (a := fun e => if e < it_count then 0 else cc_mult (cls e) / 4 * ccVal (cls e)) fun e he => ?_ using 2 with w
  --> w : Word
  --> ⊢ (if IsWord w then defect w else 0) = ∑ i ∈ Finset.range en_count, (if ewin i = full w then ↑(cc_mult (cls i)) / 4 else 0) * D w
  · rw [← Finset.sum_mul]
    --> ⊢ (if IsWord w then defect w else 0) = (∑ i ∈ Finset.range en_count, if ewin i = full w then ↑(cc_mult (cls i)) / 4 else 0) * D w
    by_cases h : ∃ e < en_count, ewin e = full w
    swap; /-> h : ¬∃ e < en_count, ewin e = full w -/ simp +contextual [D, (defect_unlisted G · h)]
    --> h : ∃ e < en_count, ewin e = full w
    obtain ⟨e, he, k⟩ := h
    --> e : ℕ;  he : e < en_count;  k : ewin e = full w
    obtain ⟨_, -, a, m, -⟩ := entry_word he (not_lt.1 (ne_full · k))
    --> a : ewin e = full w✝;  m : mass (full w✝) = 1
    rw [← mass, ← k, a, m, one_mul]
  --> ⊢ ccSum = ∑ i ∈ Finset.range en_count, if i < it_count then 0 else ↑(cc_mult (cls i)) / 4 * ccVal (cls i)
  · have k j : cls (it_count + j) = j / 4 := by have := SymFacts.four; rw [cls]; /-> this : it_count % 4 = 0  ⊢ (it_count + j) / 4 - it_count / 4 = j / 4 -/ omega
    rw [en_count, Finset.sum_range_add, Finset.sum_ite_of_true fun _ => Finset.mem_range.1, ccSum, ← sum_quarters]
    --> ⊢ ∑ j ∈ Finset.range (4 * cc_count), ↑(cc_mult (j / 4)) * ccVal (j / 4) / 4 = ∑ x ∈ Finset.range it_count, 0 + ∑ x ∈ Finset.range (4 * cc_count), if it_count + x < it_count then 0 else ↑(cc_mult (cls (it_count + x))) / 4 * ccVal (cls (it_count + x))
    simp only [le_self_add.not_gt, if_false, Finset.sum_const_zero, zero_add, k, div_mul_eq_mul_div]
  --> e : ℕ;  he : e ∈ Finset.range en_count
  --> ⊢ HasSum (fun w => (if ewin e = full w then ↑(cc_mult (cls e)) / 4 else 0) * D w) (if e < it_count then 0 else ↑(cc_mult (cls e)) / 4 * ccVal (cls e))
  rw [Finset.mem_range] at he
  --> he : e < en_count
  split_ifs with h
  --> h : e < it_count  ⊢ HasSum (fun w => (if ewin e = full w then ↑(cc_mult (cls e)) / 4 else 0) * D w) 0
  · simp [ne_full h]
  --> h : ¬e < it_count  ⊢ HasSum … (↑(cc_mult (cls e)) / 4 * ccVal (cls e))
  obtain ⟨w, hw, k, -, d⟩ := entry_word he (not_lt.1 h)
  --> w : Word;  hw : IsWord w;  k : ewin e = full w;  d : defect w = ccVal (cls e)
  convert hasSum_single w fun v ne => ?_ using 1
  --> ⊢ ↑(cc_mult (cls e)) / 4 * ccVal (cls e) = (if ewin e = full w then ↑(cc_mult (cls e)) / 4 else 0) * D w
  · simp [k, D, hw, d]
  --> v : Word;  ne : v ≠ w  ⊢ (if ewin e = full v then ↑(cc_mult (cls e)) / 4 else 0) * D v = 0
  · refine mul_eq_zero_of_left (if_neg fun e => ?_) _
    --> he : e✝ < en_count;  h : ¬e✝ < it_count;  k : ewin e✝ = full w;  d : defect w = ccVal (cls e✝)
    --> e : ewin e✝ = full v  ⊢ False
    exact ne (map_enc_inj ((win_inj.1 e).2.1 ▸ (proper_entry he).2.2) (win_inj.1 (k.symm.trans e)).2.1)

open MeasureTheory in
theorem sum_term (hw : IsWord w) :
    ∑ n ∈ .range (size (full w) + 1), ((cert.full n).map fun p => if p.word = w then cert.term p else 0).sum = model w := by
  let I (F : ℝ × ℝ → ℝ) a := IntegrableOn (fun z => F z * dens w z.1 z.2) (fan ×ˢ fan) ∧ ∫ z in fan ×ˢ fan, F z * dens w z.1 z.2 = a
  have zero : I (fun _ => 0) 0 := by simp [I]
  --> zero : I (fun x => 0) 0
  have sum {α : Type} (l : List α) {F : α → _} {a : α → _} (h : ∀ p ∈ l, I (F p) (a p)) : I (fun z => (l.map (F · z)).sum) (l.map a).sum := by
    induction l with
    --> h : ∀ p ∈ [], I (F p) (a p)  ⊢ I (fun z => (List.map (fun x => F x z) []).sum) (List.map a []).sum
    | nil => exact zero
    | cons p l ih =>
      --> p : α
      --> ih : (∀ p ∈ l, I (F p) (a p)) → I (fun z => (List.map (fun x => F x z) l).sum) (List.map a l).sum
      --> h : ∀ p_1 ∈ p :: l, I (F p_1) (a p_1)
      --> ⊢ I (fun z => (List.map (fun x => F x z) (p :: l)).sum) (List.map a (p :: l)).sum
      obtain ⟨h, k⟩ := (List.forall_mem_cons.1 h).imp_right ih
      --> h : I (F p) (a p);  k : I (fun z => (List.map (fun x => F x z) l).sum) (List.map a l).sum
      simp only [I, List.map_cons, List.sum_cons, add_mul]
      --> ⊢ IntegrableOn (fun z => F p z * dens w z.1 z.2 + (List.map (fun x => F x z) l).sum * dens w z.1 z.2) (fan ×ˢ fan) volume ∧ ∫ (z : ℝ × ℝ) in fan ×ˢ fan, F p z * dens w z.1 z.2 + (List.map (fun x => F x z) l).sum * dens w z.1 z.2 = a p + (List.map a l).sum
      exact ⟨h.1.add k.1, by rw [integral_add h.1 k.1, h.2, k.2]⟩
  have one (r : ℝ) a b c d : I (fun z => r * (strip a b (trk w z.1 z.2) * strip c d (trk w.reverse z.2 z.1))) (r * quadVal w a b c d) := by
    simp only [I, mul_assoc r]; /-> ⊢ IntegrableOn (fun z => r * (strip a b (trk w z.1 z.2) * … * dens w z.1 z.2)) (fan ×ˢ fan) volume ∧ ∫ (z : ℝ × ℝ) in fan ×ˢ fan, r * (strip a b (trk w z.1 z.2) * strip c d (trk (List.reverse w) z.2 z.1) * dens w z.1 z.2) = r * quadVal w a b c d -/ exact ⟨(hw.1.integrable_quad ..).const_mul r, integral_const_mul ..⟩
  let f w y x c := (cutAt w c).side (trk w y x) / 2
  have e w y x a b : f w y x a - f w y x b = strip (cutAt w a) (cutAt w b) (trk w y x) := (sub_div ..).symm
  have k X Y : I (fun z => str (f w z.1 z.2) X * str (f w.reverse z.2 z.1) Y) (twoStrips w X Y) := by
    cases X <;> cases Y <;> simp only [str, twoStrips, e, zero_mul, mul_zero, zero]
    --> val✝¹ val✝ : Bool → ℕ
    --> ⊢ I (fun z => strip (cutAt w (val✝¹ false, false)) (cutAt w (val✝¹ true, true)) (trk w z.1 z.2) * strip (cutAt (List.reverse w) (val✝ false, false)) (cutAt (List.reverse w) (val✝ true, true)) (trk (List.reverse w) z.2 z.1)) (quadVal w (cutAt w (val✝¹ false, false)) (cutAt w (val✝¹ true, true)) (cutAt (List.reverse w) (val✝ false, false)) (cutAt (List.reverse w) (val✝ true, true)))
    simpa only [one_mul] using one 1 ..
  replace k := k (old 0 (w.map enc) 0) (old 0 (w.map enc).reverse 0)
  --> k : I (fun z => str (f w z.1 z.2) (old 0 (List.map enc w) 0) * str (f (List.reverse w) z.2 z.1) (old 0 (List.map enc w).reverse 0)) (twoStrips w (old 0 (List.map enc w) 0) (old 0 (List.map enc w).reverse 0))
  simp only [← sum_full overlaps hw, e] at k
  --> k : I (fun z => ∑ x ∈ Finset.range (size (full w) + 1), (List.map (fun p => (if p.word = w then p.coef else 0) * (strip (cutAt w (ecut p.first false)) (cutAt w (ecut p.first true)) (trk w z.1 z.2) * strip (cutAt (List.reverse w) (ecut (irev p.last) false)) (cutAt (List.reverse w) (ecut (irev p.last) true)) (trk (List.reverse w) z.2 z.1))) (cert.full x)).sum) …
  refine (And.right (sum (.range _) fun n _ => sum _ fun p h => ?_)).symm.trans k.2
  --> n : ℕ;  x✝ : n ∈ List.range (size (full w) + 1);  p : Route;  h : p ∈ cert.full n
  --> ⊢ I (fun z => (if p.word = w then p.coef else 0) * (strip (cutAt w (ecut p.first false)) (cutAt w (ecut p.first true)) (trk w z.1 z.2) * strip (cutAt (List.reverse w) (ecut (irev p.last) false)) (cutAt (List.reverse w) (ecut (irev p.last) true)) (trk (List.reverse w) z.2 z.1))) (if p.word = w then cert.term p else 0)
  split_ifs with e
  --> e : p.word = w  ⊢ I (fun z => p.coef * …) (cert.term p)
  · obtain ⟨a, b⟩ := cuts_full h
    --> a : Cuts p.word (it_lo p.first) (it_hi p.first) (ecut p.first)
    --> b : Cuts (List.reverse p.word) (it_lo (irev p.last)) (it_hi (irev p.last)) (ecut (irev p.last))
    simp only [Sys.term, cert, a.1, a.2.1, b.1, b.2.1, e, one]
  --> e : ¬p.word = w  ⊢ I (fun z => 0 * …) 0
  · simpa only [zero_mul]

theorem hasSum_model (h : cert.Converges) : HasSum (fun w => if IsWord w then model w else 0) cert.total := by
  let a (F : Route → ℝ) (z : ℕ × Word) := ((cert.full z.1).map fun p => if p.word = z.2 then F p else 0).sum
  have le z : ‖a cert.term z‖ ≤ a (|cert.term ·|) z :=
    (List.le_sum_of_subadditive _ norm_zero.le norm_add_le _).trans_eq (by simp [a, Function.comp_def, apply_ite abs])
  have k F n : HasSum (fun w => a F (n, w)) _ := hasSum_words F (cert.full n)
  --> k : ∀ (F : Route → ℝ) (n : ℕ), HasSum (fun w => a F (n, w)) (List.map F (cert.full n)).sum
  have s : Summable (a cert.term) := .of_norm_bounded ((summable_prod_of_nonneg fun z => (norm_nonneg _).trans (le z)).2
    ⟨fun n => (k _ n).summable, h.congr fun n => (k _ n).tsum_eq.symm⟩) le
  rw [Sys.total, (s.hasSum.prod_fiberwise (k _)).tsum_eq]
  --> ⊢ HasSum (fun w => if IsWord w then model w else 0) (∑' (b : ℕ × Word), a cert.term b)
  refine ((Equiv.prodComm ..).hasSum_iff.2 s.hasSum).prod_fiberwise fun w => ?_
  --> w : Word
  --> ⊢ HasSum (fun c => (a cert.term ∘ ⇑(Equiv.prodComm Word ℕ)) (w, c)) (if IsWord w then model w else 0)
  have zero n (h : ∀ p ∈ cert.full n, p.word ≠ w) : a cert.term (n, w) = 0 :=
    List.sum_eq_zero (List.forall_mem_map.2 fun p k => if_neg (h p k))
  split_ifs with hw
  --> hw : IsWord w  ⊢ HasSum (fun c => (a cert.term ∘ ⇑(Equiv.prodComm Word ℕ)) (w, c)) (model w)
  · exact sum_term hw ▸ hasSum_sum_of_ne_finset_zero fun n hn => zero n fun p h => full_ne h (by simpa using hn)
  --> hw : ¬IsWord w  ⊢ HasSum (fun c => (a cert.term ∘ ⇑(Equiv.prodComm Word ℕ)) (w, c)) 0
  · exact hasSum_zero.congr_fun fun n => zero n fun p h e => hw (e ▸ isWord_full h)

theorem t2 (G : WitOK) : T2 := fun s h => by
  --> ⊢ ∑' (w : Word), trueVal w = cert.total + ccSum + ∑' (w : Word), {w | Dropped w}.indicator trueVal w
  refine ((((hasSum_model h).add (hasSum_defect G)).add (s.indicator _).hasSum).congr_fun fun w => ?_).tsum_eq
  --> w : Word
  --> ⊢ trueVal w = ((if IsWord w then model w else 0) + if IsWord w then defect w else 0) + {w | Dropped w}.indicator trueVal w
  split_ifs with hw
  --> hw : IsWord w  ⊢ trueVal w = model w + defect w + {w | Dropped w}.indicator trueVal w
  · rw [← kept_eq G hw, sub_add_cancel]
  --> hw : ¬IsWord w  ⊢ trueVal w = 0 + 0 + {w | Dropped w}.indicator trueVal w
  · simp [Set.indicator, trueVal_of_not_isWord hw]

omit [BlockOK] [SmallOK] V in
theorem verified (a : BlockNum_facts) (b : WalkNum_facts) (c : VerifyNum_facts) : CertOK ∧ TreeOK ∧ (WitOK → CutsOK ∧ T2) :=
  have : BlockOK := ⟨a⟩
  have : SmallOK := ⟨b⟩
  have : Checked := ⟨c⟩
  ⟨certOK, treeOK, fun G => ⟨cutsOK G, t2 G⟩⟩

end L.Comb
end
end

section -- L.Encl.Unlet
/-! # The tactic unlet. -/

set_option autoImplicit false
set_option maxHeartbeats 100000

noncomputable section
namespace L
open Lean Meta Elab Tactic

def unletGo (motive : Expr) (xs vs ys ws : Array Expr) : Expr → MetaM (Expr × Array Expr × Expr)
  | .mdata _ b => unletGo motive xs vs ys ws b
  | .letE n t v b _ => withLocalDeclD n t fun x => do
    withLocalDeclD (n.appendAfter "_") (← mkEq x (v.instantiateRev xs)) fun h => do
      let v := v.instantiateRev vs
      unletGo motive (xs.push x) (vs.push v) (ys ++ #[x, h]) (ws ++ #[v, mkApp2 (.const ``Eq.refl [← getLevel t]) t v]) b
  | b => return (← mkForallFVars ys (motive.instantiate1 (b.instantiateRev xs)), ws, b.instantiateRev vs)

/-- Turns the first chain of `let x := v` in the goal into variables `x` with equations `x_ : x = v`.
Unlike with `extract_lets`, the kernel never compares two different forms of a value. -/
elab "unlet" : tactic => liftMetaTactic fun g => do
  let T ← instantiateMVars (← g.getType)
  let some e := T.find? fun e => e.isLet && !e.hasLooseBVars | throwError "no let"
  let α ← inferType e
  let motive ← withLocalDeclD `x α fun x => return (T.replace fun s => if s == e then some x else none).abstract #[x]
  let (T', ws, e') ← unletGo motive #[] #[] #[] #[] e
  let g' ← mkFreshExprSyntheticOpaqueMVar T'
  let u ← getLevel α
  g.assign <| mkApp6 (.const ``Eq.subst [u]) α (.lam `x α motive .default) e' e (mkApp2 (.const ``Eq.refl [u]) α e')
    (mkAppN (mkApp2 (.const ``id [0]) T' g') ws)
  return [(← g'.mvarId!.introNP ws.size).2]

macro "unlet " colGt f:ident : tactic => `(tactic| (rewrite [$(mkIdent (f.getId ++ `eq_def)):ident]; unlet))

end L
end
end

section -- L.Fx.Word
/-! # Wrapping words. `Rep w z`: the word `w` is the integer `z` modulo `2 ^ 64`. -/

set_option autoImplicit false
set_option maxHeartbeats 200000
set_option allowUnsafeReducibility true

namespace L.Fx
open Numerics

@[simp] theorem fw_M_eq : fw_M = 18446744073709551615 := rfl

@[simp] theorem fw_fail_eq : fw_fail = 0 := by rw [fw_fail, fw_stop]; /-> ⊢ (if 18446744073709551615 + 1 = 0 ∨ fw_zero < fw_zero then fw_stop fw_zero fw_zero else 0) = 0 -/ simp

def Rep (w : ℕ) (z : ℤ) : Prop := (w : ℤ) = z % 2 ^ 64

variable {a b : ℕ} {x y : ℤ}

namespace Rep

theorem nat (n : ℕ) (h : n < 2 ^ 64 := by omega) : Rep n n := by unfold Rep; /-> ⊢ ↑n = ↑n % 2 ^ 64 -/ omega

theorem cast (h : Rep a x) (e : x = y) : Rep a y := e ▸ h

theorem mod_eq (h : Rep a x) : (a : ℤ) = x % 2 ^ 64 := h

theorem lt (h : Rep a x) : a < 2 ^ 64 := by unfold Rep at h; /-> h : ↑a = x % 2 ^ 64 -/ omega

theorem eq (h : Rep a x) (H : 0 ≤ x ∧ x < 2 ^ 64 := by omega) : (a : ℤ) = x := h.trans (Int.emod_eq_of_lt H.1 H.2)

theorem sub (ha : Rep a x) (hb : Rep b y) : Rep (fw_sub a b) (x - y) := by
  simp only [Rep, fw_sub, fw_t3, fw_t2, fw_t1, fw_t0, if_true, fw_M_eq] at *
  --> ha : ↑a = x % 2 ^ 64;  hb : ↑b = y % 2 ^ 64
  --> ⊢ ↑(if b ≤ a then a - b else 18446744073709551615 - (b - a - 1)) = (x - y) % 2 ^ 64
  split_ifs <;> omega

attribute [irreducible] fw_sub

theorem neg (ha : Rep a x) : Rep (fw_neg a) (-x) := ((nat 0).sub ha).cast (zero_sub x)

theorem add (ha : Rep a x) (hb : Rep b y) : Rep (fw_add a b) (x + y) := (ha.sub hb.neg).cast (sub_neg_eq_add x y)

theorem key (ha : Rep a x) : Rep (fw_key a) (x + 2 ^ 63) := ha.add (nat (2 ^ 63))

theorem shl (ha : Rep a x) (k : ℕ) (hk : k < 64 := by omega) : Rep (fw_shl a k) (x * 2 ^ k) := by
  let S (f : ℕ → ℕ) (j : ℕ) := ∀ {a x}, Rep a x → Rep (f a) (x * 2 ^ j)
  have two {f j} (h : S f j) : S (fun a => f (f a)) (j + j) := fun r => (h (h r)).cast (by ring)
  have h1 : S fw_l1 1 := fun r => (r.add r).cast (by ring)
  have h2 : S fw_l2 2 := two h1
  have h4 : S fw_l4 4 := two h2
  have h8 : S fw_l8 8 := two h4
  have h16 : S fw_l16 16 := two h8
  have bit {f j} (h : S f j) (n : ℕ) : S (fun a => if n % 2 = 1 then f a else a) (j * (n % 2)) := fun r => by
    --> f : ℕ → ℕ;  j : ℕ;  h : S f j;  n : ℕ;  r : Rep a✝ x✝
    --> ⊢ Rep ((fun a => if n % 2 = 1 then f a else a) a✝) (x✝ * 2 ^ (j * (n % 2)))
    rcases Nat.mod_two_eq_zero_or_one n with e | e <;> simp [e, r, h r]
  refine (bit (two h16) (k / 32) <| bit h16 (k / 16) <| bit h8 (k / 8) <| bit h4 (k / 4) <| bit h2 (k / 2) <| bit h1 k ha).cast ?_
  --> ⊢ x * 2 ^ (1 * (k % 2)) * 2 ^ (2 * (k / 2 % 2)) * 2 ^ (4 * (k / 4 % 2)) * 2 ^ (8 * (k / 8 % 2)) * 2 ^ (16 * (k / 16 % 2)) * 2 ^ ((16 + 16) * (k / 32 % 2)) = x * 2 ^ k
  simp only [mul_assoc, ← pow_add]
  --> ⊢ x * 2 ^ (1 * (k % 2) + 2 * (k / 2 % 2) + 4 * (k / 4 % 2) + 8 * (k / 8 % 2) + 16 * (k / 16 % 2) + (16 + 16) * (k / 32 % 2)) = x * 2 ^ k
  congr 2
  --> ⊢ … + (16 + 16) * (k / 32 % 2) = k
  omega

theorem div (ha : Rep a x) (k : ℕ) (H : 0 ≤ x ∧ x < 2 ^ 64 := by omega) : Rep (a / 2 ^ k) (x / 2 ^ k) :=
  (nat _ ((Nat.div_le_self _ _).trans_lt ha.lt)).cast (by rw [← ha.eq H]; /-> ⊢ ↑(a / 2 ^ k) = ↑a / 2 ^ k -/ norm_cast)

theorem mod (ha : Rep a x) (k : ℕ) (hk : k ≤ 64 := by omega) : Rep (a % 2 ^ k) (x % 2 ^ k) :=
  (nat _ ((Nat.mod_le _ _).trans_lt ha.lt)).cast (by push_cast; /-> ⊢ ↑a % 2 ^ k = x % 2 ^ k -/ rw [ha.mod_eq, Int.emod_emod_of_dvd _ (pow_dvd_pow 2 hk)])

theorem name (ha : Rep a x) : ∃ z, Rep a z ∧ z = x := ⟨x, ha, rfl⟩

theorem ediv (ha : Rep a x) (k : ℕ) (H : 0 ≤ x ∧ x < 2 ^ 64 := by omega) :
    ∃ q, Rep (a / 2 ^ k) q ∧ 0 ≤ q ∧ q * 2 ^ k ≤ x ∧ x < (q + 1) * 2 ^ k :=
  have h : (0 : ℤ) < 2 ^ k := by positivity
  ⟨_, ha.div k H, Int.ediv_nonneg H.1 h.le, Int.ediv_mul_le _ h.ne', Int.lt_ediv_add_one_mul_self _ h⟩

theorem divmod (ha : Rep a x) (hb : Rep b y) (H : 0 ≤ x ∧ x < 2 ^ 64 ∧ 0 < y ∧ y < 2 ^ 64 := by omega) :
    ∃ q r, Rep (a / b) q ∧ Rep (a % b) r ∧ x = q * y + r ∧ 0 ≤ q ∧ 0 ≤ r ∧ r < y := by
  obtain rfl := ha.eq
  --> ha : Rep a ↑a;  H : 0 ≤ ↑a ∧ ↑a < 2 ^ 64 ∧ 0 < y ∧ y < 2 ^ 64
  --> ⊢ ∃ q r, Rep (a / b) q ∧ Rep (a % b) r ∧ ↑a = q * y + r ∧ 0 ≤ q ∧ 0 ≤ r ∧ r < y
  obtain rfl := hb.eq
  --> hb : Rep b ↑b;  H : 0 ≤ ↑a ∧ ↑a < 2 ^ 64 ∧ 0 < ↑b ∧ ↑b < 2 ^ 64
  --> ⊢ ∃ q r, Rep (a / b) q ∧ Rep (a % b) r ∧ ↑a = q * ↑b + r ∧ 0 ≤ q ∧ 0 ≤ r ∧ r < ↑b
  exact ⟨_, _, nat _ ((Nat.div_le_self _ _).trans_lt ha.lt), nat _ ((Nat.mod_le _ _).trans_lt ha.lt),
    mod_cast (Nat.div_add_mod' a b).symm, Int.natCast_nonneg _, Int.natCast_nonneg _, mod_cast Nat.mod_lt _ (by omega)⟩

theorem sar (ha : Rep a x) (k : ℕ) (H : k < 64 ∧ -2 ^ 63 ≤ x ∧ x < 2 ^ 63 := by omega) : Rep (fw_sar a k) (x / 2 ^ k) := by
  have e : fw_shl 1 k = 2 ^ k := by
    have := ((nat 1).shl k).eq ⟨by positivity, by simpa using pow_lt_pow_right₀ (one_lt_two (α := ℤ)) H.1⟩
    --> this : ↑(fw_shl 1 k) = ↑1 * 2 ^ k
    zify; /-> ⊢ ↑(fw_shl 1 k) = 2 ^ k -/ simpa using this
  simp only [fw_sar, e]
  --> ⊢ Rep (fw_sub (fw_add a (2 ^ 63) / 2 ^ k) (2 ^ 63 / 2 ^ k)) (x / 2 ^ k)
  refine ((ha.key.div k).sub ((nat (2 ^ 63)).div k)).cast ?_
  --> ⊢ (x + 2 ^ 63) / 2 ^ k - ↑(2 ^ 63) / 2 ^ k = x / 2 ^ k
  rw [Int.add_ediv_of_dvd_right (pow_dvd_pow 2 (by omega))]
  --> ⊢ x / 2 ^ k + 2 ^ 63 / 2 ^ k - ↑(2 ^ 63) / 2 ^ k = x / 2 ^ k
  simp

theorem mulu (ha : Rep a x) (hb : Rep b y) (H : 0 ≤ x ∧ x < 2 ^ 32 ∧ 0 ≤ y ∧ y < 2 ^ 32 := by omega) :
    Rep (fw_mulu a b) (x * y) := by
  obtain rfl := ha.eq
  --> ha : Rep a ↑a;  H : 0 ≤ ↑a ∧ ↑a < 2 ^ 32 ∧ 0 ≤ y ∧ y < 2 ^ 32  ⊢ Rep (fw_mulu a b) (↑a * y)
  obtain rfl := hb.eq
  --> hb : Rep b ↑b;  H : 0 ≤ ↑a ∧ ↑a < 2 ^ 32 ∧ 0 ≤ ↑b ∧ ↑b < 2 ^ 32  ⊢ Rep (fw_mulu a b) (↑a * ↑b)
  rw [fw_mulu, fw_m0, Nat.mod_eq_of_lt (by omega), Nat.mod_eq_of_lt (by omega)]
  --> ⊢ Rep (a * b) (↑a * ↑b)
  exact nat _ (Nat.mul_lt_mul'' (c := 2 ^ 32) (d := 2 ^ 32) (by omega) (by omega))

theorem mul (ha : Rep a x) (hb : Rep b y) (H : -2 ^ 31 ≤ x ∧ x < 2 ^ 31 ∧ -2 ^ 31 ≤ y ∧ y < 2 ^ 31 := by omega) :
    Rep (fw_mul a b) (x * y) := by
  have A : Rep _ (x + 2 ^ 31) := ((ha.add (nat (2 ^ 31))).mod 32).cast (by omega)
  --> A : Rep (fw_add a (2 ^ 31) % 2 ^ 32) (x + 2 ^ 31)
  have B : Rep _ (y + 2 ^ 31) := ((hb.add (nat (2 ^ 31))).mod 32).cast (by omega)
  --> B : Rep (fw_add b (2 ^ 31) % 2 ^ 32) (y + 2 ^ 31)
  have A' : Rep _ (x + 2 ^ 31) := (A.mod 32).cast (by omega)
  --> A' : Rep (fw_add a (2 ^ 31) % 2 ^ 32 % 2 ^ 32) (x + 2 ^ 31)
  have B' : Rep _ (y + 2 ^ 31) := (B.mod 32).cast (by omega)
  --> B' : Rep (fw_add b (2 ^ 31) % 2 ^ 32 % 2 ^ 32) (y + 2 ^ 31)
  simp only [fw_mul, fw_m4, fw_m3, fw_m2, fw_m1]
  --> ⊢ Rep (fw_sub (fw_sub (fw_mulu (fw_add a (2 ^ 31) % 2 ^ 32 % 2 ^ 32) (fw_add b (2 ^ 31) % 2 ^ 32 % 2 ^ 32)) (fw_shl (fw_add b (2 ^ 31) % 2 ^ 32 % 2 ^ 32) 31)) (fw_shl (fw_sub (fw_add a (2 ^ 31) % 2 ^ 32) (2 ^ 31)) 31)) (x * y)
  exact (((A'.mulu B').sub (B'.shl 31)).sub ((A.sub (nat (2 ^ 31))).shl 31)).cast (by push_cast; /-> ⊢ (x + 2147483648) * (y + 2147483648) - (y + 2147483648) * 2147483648 - (x + 2147483648 - 2147483648) * 2147483648 = x * y -/ ring)

theorem abs (ha : Rep a x) (H : -2 ^ 63 ≤ x ∧ x ≤ 2 ^ 63 := by omega) : fw_abs a = x.natAbs := by
  have := ha.neg
  --> this : Rep (fw_neg a) (-x)
  unfold fw_abs Rep at *
  --> ha : ↑a = x % 2 ^ 64;  this : ↑(fw_neg a) = -x % 2 ^ 64  ⊢ min a (fw_neg a) = x.natAbs
  omega

theorem max (ha : Rep a x) (hb : Rep b y) (H : -2 ^ 63 ≤ x ∧ x < 2 ^ 63 ∧ -2 ^ 63 ≤ y ∧ y < 2 ^ 63 := by omega) :
    Rep (fw_max a b) (max x y) := by
  have A := ha.key.eq
  --> A : ↑(fw_key a) = x + 2 ^ 63
  have B := hb.key.eq
  --> B : ↑(fw_key b) = y + 2 ^ 63
  refine (nat (Max.max (fw_key a) (fw_key b))).key.trans ?_
  --> ⊢ (↑(Max.max (fw_key a) (fw_key b)) + 2 ^ 63) % 2 ^ 64 = Max.max x y % 2 ^ 64
  omega

theorem min (ha : Rep a x) (hb : Rep b y) (H : -2 ^ 63 ≤ x ∧ x < 2 ^ 63 ∧ -2 ^ 63 ≤ y ∧ y < 2 ^ 63 := by omega) :
    Rep (fw_min a b) (min x y) := by
  have A := ha.key.eq
  --> A : ↑(fw_key a) = x + 2 ^ 63
  have B := hb.key.eq
  --> B : ↑(fw_key b) = y + 2 ^ 63
  refine (nat (Min.min (fw_key a) (fw_key b))).key.trans ?_
  --> ⊢ (↑(Min.min (fw_key a) (fw_key b)) + 2 ^ 63) % 2 ^ 64 = Min.min x y % 2 ^ 64
  omega

end Rep

attribute [irreducible] fw_neg fw_add fw_key fw_shl fw_sar fw_mulu fw_mul fw_abs fw_max fw_min

@[simp] theorem fw_pow_eq (k : ℕ) : fw_pow k = 2 ^ k := by
  have h {j a b : ℕ} (ha : a = 2 ^ j) (hb : b = 2 ^ k) : (if k = j then a else b) = 2 ^ k := by split_ifs with e <;> simp [*]
  unfold fw_pow
  iterate 64 refine h rfl ?_
  --> ⊢ 2 ^ (k + fw_fail) = 2 ^ k
  rw [fw_fail_eq, add_zero]

theorem fw_len_spec {k n : ℕ} (hk : k ≤ 64) (h : n < 2 ^ k) :
    fw_len n ≤ k ∧ n < 2 ^ fw_len n ∧ (n ≠ 0 → 2 ^ fw_len n ≤ 2 * n) := by
  have z : fw_len 0 = 0 := by rw [fw_len]; /-> ⊢ (if 0 = 0 then 0 else fw_add (fw_len (0 / 2)) 1) = 0 -/ rfl
  induction k generalizing n with
  --> hk : 0 ≤ 64;  h : n < 2 ^ 0  ⊢ fw_len n ≤ 0 ∧ n < 2 ^ fw_len n ∧ (n ≠ 0 → 2 ^ fw_len n ≤ 2 * n)
  | zero => simp [Nat.lt_one_iff.1 h, z]
  | succ k ih =>
    --> ih : ∀ {n : ℕ}, k ≤ 64 → n < 2 ^ k → fw_len n ≤ k ∧ n < 2 ^ fw_len n ∧ (n ≠ 0 → 2 ^ fw_len n ≤ 2 * n)
    --> hk : k + 1 ≤ 64;  h : n < 2 ^ (k + 1)
    --> ⊢ fw_len n ≤ k + 1 ∧ n < 2 ^ fw_len n ∧ (n ≠ 0 → 2 ^ fw_len n ≤ 2 * n)
    by_cases n0 : n = 0
    --> n0 : n = 0
    · simp [n0, z]
    --> n0 : ¬n = 0
    obtain ⟨h1, h2, h3⟩ := ih (n := n / 2) (by omega) (by omega)
    --> h1 : fw_len (n / 2) ≤ k;  h2 : n / 2 < 2 ^ fw_len (n / 2)
    --> h3 : n / 2 ≠ 0 → 2 ^ fw_len (n / 2) ≤ 2 * (n / 2)
    have e : fw_len n = fw_len (n / 2) + 1 := by
      rw [fw_len, if_neg n0]; /-> ⊢ fw_add (fw_len (n / 2)) 1 = fw_len (n / 2) + 1 -/ exact_mod_cast ((Rep.nat (fw_len (n / 2))).add (.nat 1)).eq
    rw [e]
    --> ⊢ fw_len (n / 2) + 1 ≤ k + 1 ∧ n < 2 ^ (fw_len (n / 2) + 1) ∧ (n ≠ 0 → 2 ^ (fw_len (n / 2) + 1) ≤ 2 * n)
    refine ⟨by omega, by omega, fun _ => ?_⟩
    --> x✝ : n ≠ 0  ⊢ 2 ^ (fw_len (n / 2) + 1) ≤ 2 * n
    by_cases n1 : n / 2 = 0
    --> n1 : n / 2 = 0
    · rw [n1, z]; /-> ⊢ 2 ^ (0 + 1) ≤ 2 * n -/ omega
    --> n1 : ¬n / 2 = 0
    · omega

attribute [irreducible] fw_pow

end L.Fx
end

section -- L.Fx.Fx
/-! # Signed fixed point. `fv a` (notation for `fx_real a`) is the value of `a`. No lemma needs a range. -/

set_option autoImplicit false
set_option maxHeartbeats 200000
set_option allowUnsafeReducibility true

namespace L.Fx
open Numerics Real

scoped notation "fv" => Numerics.fx_real

/-- Both halves of a two-sided bound. -/
scoped macro "lin2" "[" hs:term,* "]" : tactic => `(tactic| (constructor <;> linarith only [$hs,*]))

/-- The integer that `a` encodes. -/
def fi (a : ℕ) : ℤ := if a < 2 ^ 63 then a else if a < 2 ^ 64 then a - 2 ^ 64 else if a % 2 = 0 then a / 2 else -(a / 2)

variable (a b n p : ℕ) {z : ℤ} {x : ℝ}

theorem fi_small {a : ℕ} (h : a < 2 ^ 63) : fi a = a := if_pos h

theorem rep_fi {a : ℕ} (h : a ≤ fw_M) : Rep a (fi a) ∧ -2 ^ 63 ≤ fi a ∧ fi a < 2 ^ 63 := by
  unfold Rep fi fw_M at *; /-> h : a ≤ 18446744073709551615  ⊢ ↑a = (if a < 2 ^ 63 then ↑a else if a < 2 ^ 64 then ↑a - 2 ^ 64 else if a % 2 = 0 then ↑a / 2 else -(↑a / 2)) % 2 ^ 64 ∧ (-2 ^ 63 ≤ if a < 2 ^ 63 then ↑a else if a < 2 ^ 64 then ↑a - 2 ^ 64 else if a % 2 = 0 then ↑a / 2 else -(↑a / 2)) ∧ (if a < 2 ^ 63 then ↑a else if a < 2 ^ 64 then ↑a - 2 ^ 64 else if a % 2 = 0 then ↑a / 2 else -(↑a / 2)) < 2 ^ 63 -/ omega

theorem Rep.fi_eq {a : ℕ} (h : Rep a z) (H : -2 ^ 63 ≤ z ∧ z < 2 ^ 63 := by omega) : fi a = z := by
  unfold Rep fi at *; /-> h : ↑a = z % 2 ^ 64  ⊢ (if a < 2 ^ 63 then ↑a else if a < 2 ^ 64 then ↑a - 2 ^ 64 else if a % 2 = 0 then ↑a / 2 else -(↑a / 2)) = z -/ omega

theorem Rep.range {a : ℕ} (h : Rep a z) {c d : ℕ} (hc : fw_add a c < d)
    (H : c < 2 ^ 64 ∧ d - 2 ^ 64 ≤ z + c ∧ z + c < 2 ^ 64 := by omega) : 0 ≤ z + c ∧ z + c < d := by
  have := (h.add (.nat c)).mod_eq
  --> this : ↑(fw_add a c) = (z + ↑c) % 2 ^ 64
  omega

theorem fi_enc : fi (fx_enc p n) = p - n := by
  simp only [fx_enc, fw_M_eq]; /-> ⊢ fi (if n ≤ p then if p - n < 2 ^ 63 then p - n else 2 * (p - n) else if n - p ≤ 2 ^ 63 then 18446744073709551615 - (n - p - 1) else 2 * (n - p) + 1) = ↑p - ↑n -/ split_ifs <;> unfold fi <;> omega

@[simp] theorem fi_diff : fi (fx_diff p n) = p - n := by
  unfold fx_diff; split_ifs
  --> h✝ : p < 2 ^ 63 ∧ n < 2 ^ 63  ⊢ fi (fw_sub p n) = ↑p - ↑n
  exacts [((Rep.nat p).sub (.nat n)).fi_eq, fi_enc _ _]

theorem fx_pos_eq : fx_pos a = (fi a).toNat := by
  unfold fx_pos; split
  --> h✝ : a ≤ fw_M  ⊢ fw_max a 0 = (fi a).toNat
  · obtain ⟨r, _⟩ := rep_fi ‹_›
    --> r : Rep a (fi a);  right✝ : -2 ^ 63 ≤ fi a ∧ fi a < 2 ^ 63
    have := (r.max (.nat 0)).eq
    --> this : ↑(fw_max a 0) = max (fi a) ↑0
    omega
  --> h✝ : ¬a ≤ fw_M  ⊢ (if a % 2 = 0 then a / 2 else 0) = (fi a).toNat
  · unfold fi fw_M at *; /-> h✝ : ¬a ≤ 18446744073709551615  ⊢ (if a % 2 = 0 then a / 2 else 0) = (if a < 2 ^ 63 then ↑a else if a < 2 ^ 64 then ↑a - 2 ^ 64 else if a % 2 = 0 then ↑a / 2 else -(↑a / 2)).toNat -/ split_ifs <;> omega

theorem fx_ngp_eq : fx_ngp a = (-fi a).toNat := by
  unfold fx_ngp; split
  --> h✝ : a ≤ fw_M  ⊢ fw_neg (fw_min a 0) = (-fi a).toNat
  · obtain ⟨r, _⟩ := rep_fi ‹_›
    --> r : Rep a (fi a);  right✝ : -2 ^ 63 ≤ fi a ∧ fi a < 2 ^ 63
    have := (r.min (.nat 0)).neg.eq
    --> this : ↑(fw_neg (fw_min a 0)) = -min (fi a) ↑0
    omega
  --> h✝ : ¬a ≤ fw_M  ⊢ (if a % 2 = 0 then 0 else a / 2) = (-fi a).toNat
  · unfold fi fw_M at *; /-> h✝ : ¬a ≤ 18446744073709551615  ⊢ (if a % 2 = 0 then 0 else a / 2) = (-if a < 2 ^ 63 then ↑a else if a < 2 ^ 64 then ↑a - 2 ^ 64 else if a % 2 = 0 then ↑a / 2 else -(↑a / 2)).toNat -/ split_ifs <;> omega

theorem fx_mag_eq : fx_mag a = (fi a).natAbs := by
  unfold fx_mag; split
  --> h✝ : a ≤ fw_M  ⊢ fw_abs a = (fi a).natAbs
  · obtain ⟨r, _⟩ := rep_fi ‹_›
    --> r : Rep a (fi a);  right✝ : -2 ^ 63 ≤ fi a ∧ fi a < 2 ^ 63
    exact r.abs
  --> h✝ : ¬a ≤ fw_M  ⊢ a / 2 = (fi a).natAbs
  · unfold fi fw_M at *; /-> h✝ : ¬a ≤ 18446744073709551615  ⊢ a / 2 = (if a < 2 ^ 63 then ↑a else if a < 2 ^ 64 then ↑a - 2 ^ 64 else if a % 2 = 0 then ↑a / 2 else -(↑a / 2)).natAbs -/ split_ifs <;> omega

theorem fi_eq_P : fi a = fx_P a - fx_N a := by simp only [fx_P, fx_N, fx_pos_eq, fx_ngp_eq]; /-> ⊢ fi a = ↑(fi a).toNat - ↑(-fi a).toNat -/ omega

theorem fi_neg : fi (fx_neg a) = -fi a := by
  unfold fx_neg; split_ifs with h
  --> h : a ≤ fw_M ∧ a ≠ 2 ^ 63  ⊢ fi (fw_neg a) = -fi a
  · obtain ⟨r, _⟩ := rep_fi h.1
    --> r : Rep a (fi a);  right✝ : -2 ^ 63 ≤ fi a ∧ fi a < 2 ^ 63
    have := r.mod_eq
    --> this : ↑a = fi a % 2 ^ 64
    exact r.neg.fi_eq
  --> h : ¬(a ≤ fw_M ∧ a ≠ 2 ^ 63)  ⊢ fi (fx_enc (fx_N a) (fx_P a)) = -fi a
  · rw [fi_enc, fi_eq_P a]; /-> ⊢ ↑(fx_N a) - ↑(fx_P a) = -(↑(fx_P a) - ↑(fx_N a)) -/ ring

theorem fi_add : fi (fx_add a b) = fi a + fi b := by
  simp only [fx_add]; split_ifs with h
  --> h : a ≤ fw_M ∧ b ≤ fw_M ∧ fw_add a (2 ^ 62) < 2 ^ 63 ∧ fw_add (fw_add a b) (2 ^ 62) < 2 ^ 63
  --> ⊢ fi (fw_add a b) = fi a + fi b
  · obtain ⟨r, _⟩ := rep_fi h.1
    --> r : Rep a (fi a);  right✝ : -2 ^ 63 ≤ fi a ∧ fi a < 2 ^ 63
    obtain ⟨s, _⟩ := rep_fi h.2.1
    --> s : Rep b (fi b);  right✝ : -2 ^ 63 ≤ fi b ∧ fi b < 2 ^ 63
    have := r.range h.2.2.1
    --> this : 0 ≤ fi a + ↑(2 ^ 62) ∧ fi a + ↑(2 ^ 62) < ↑(2 ^ 63)
    have := (r.add s).range h.2.2.2
    --> this : 0 ≤ fi a + fi b + ↑(2 ^ 62) ∧ fi a + fi b + ↑(2 ^ 62) < ↑(2 ^ 63)
    exact (r.add s).fi_eq
  --> h : ¬(a ≤ fw_M ∧ b ≤ fw_M ∧ fw_add a (2 ^ 62) < 2 ^ 63 ∧ fw_add (fw_add a b) (2 ^ 62) < 2 ^ 63)
  --> ⊢ fi (fx_enc (fx_P a + fx_P b) (fx_N a + fx_N b)) = fi a + fi b
  · rw [fi_enc, fi_eq_P a, fi_eq_P b]; /-> ⊢ ↑(fx_P a + fx_P b) - ↑(fx_N a + fx_N b) = ↑(fx_P a) - ↑(fx_N a) + (↑(fx_P b) - ↑(fx_N b)) -/ omega

theorem fi_sub : fi (fx_sub a b) = fi a - fi b := by
  simp only [fx_sub]; split_ifs with h
  --> h : a ≤ fw_M ∧ b ≤ fw_M ∧ fw_add a (2 ^ 62) < 2 ^ 63 ∧ fw_add (fw_sub a b) (2 ^ 62) < 2 ^ 63
  --> ⊢ fi (fw_sub a b) = fi a - fi b
  · obtain ⟨r, _⟩ := rep_fi h.1
    --> r : Rep a (fi a);  right✝ : -2 ^ 63 ≤ fi a ∧ fi a < 2 ^ 63
    obtain ⟨s, _⟩ := rep_fi h.2.1
    --> s : Rep b (fi b);  right✝ : -2 ^ 63 ≤ fi b ∧ fi b < 2 ^ 63
    have := r.range h.2.2.1
    --> this : 0 ≤ fi a + ↑(2 ^ 62) ∧ fi a + ↑(2 ^ 62) < ↑(2 ^ 63)
    have := (r.sub s).range h.2.2.2
    --> this : 0 ≤ fi a - fi b + ↑(2 ^ 62) ∧ fi a - fi b + ↑(2 ^ 62) < ↑(2 ^ 63)
    exact (r.sub s).fi_eq
  --> h : ¬(a ≤ fw_M ∧ b ≤ fw_M ∧ fw_add a (2 ^ 62) < 2 ^ 63 ∧ fw_add (fw_sub a b) (2 ^ 62) < 2 ^ 63)
  --> ⊢ fi (fx_enc (fx_P a + fx_N b) (fx_N a + fx_P b)) = fi a - fi b
  · rw [fi_enc, fi_eq_P a, fi_eq_P b]; /-> ⊢ ↑(fx_P a + fx_N b) - ↑(fx_N a + fx_P b) = ↑(fx_P a) - ↑(fx_N a) - (↑(fx_P b) - ↑(fx_N b)) -/ omega

theorem fx_lt_fi : fx_lt a b = if fi a < fi b then 1 else 0 := by
  refine if_congr ?_ rfl rfl
  --> ⊢ (if a ≤ fw_M ∧ b ≤ fw_M then fw_key a < fw_key b else fx_P a + fx_N b < fx_P b + fx_N a) ↔ fi a < fi b
  split_ifs with h
  --> h : a ≤ fw_M ∧ b ≤ fw_M  ⊢ fw_key a < fw_key b ↔ fi a < fi b
  · obtain ⟨r, _⟩ := rep_fi h.1
    --> r : Rep a (fi a);  right✝ : -2 ^ 63 ≤ fi a ∧ fi a < 2 ^ 63
    obtain ⟨s, _⟩ := rep_fi h.2
    --> s : Rep b (fi b);  right✝ : -2 ^ 63 ≤ fi b ∧ fi b < 2 ^ 63
    have := r.key.eq
    --> this : ↑(fw_key a) = fi a + 2 ^ 63
    have := s.key.eq
    --> this : ↑(fw_key b) = fi b + 2 ^ 63
    omega
  --> h : ¬(a ≤ fw_M ∧ b ≤ fw_M)  ⊢ fx_P a + fx_N b < fx_P b + fx_N a ↔ fi a < fi b
  · rw [fi_eq_P a, fi_eq_P b]; /-> ⊢ fx_P a + fx_N b < fx_P b + fx_N a ↔ ↑(fx_P a) - ↑(fx_N a) < ↑(fx_P b) - ↑(fx_N b) -/ omega

theorem fv_eq : fv a = fi a / 2 ^ 60 := by
  rw [fx_real, fx_lt_fi, fx_mag_eq, Nat.cast_natAbs, show fi 0 = 0 from rfl, fx_ulp]
  --> ⊢ (if (if fi a < 0 then 1 else 0) = 0 then ↑|fi a| * 0.5 ^ 60 else -(↑|fi a| * 0.5 ^ 60)) = ↑(fi a) / 2 ^ 60
  rcases lt_or_ge (fi a) 0 with h | h
  --> h : fi a < 0
  · norm_num [h, abs_of_neg h]; /-> ⊢ ↑(fi a) * (1 / 1152921504606846976) = ↑(fi a) / 1152921504606846976 -/ ring
  --> h : 0 ≤ fi a
  · norm_num [h.not_gt, abs_of_nonneg h]; ring

/-! ## Exact operations -/

/-- For literals: `rw [fv_small (by norm_num)]`, or `simp [fv_small]`. -/
theorem fv_small {a : ℕ} (h : a < 2 ^ 63) : fv a = a / 2 ^ 60 := by rw [fv_eq, fi_small h, Int.cast_natCast]
@[simp] theorem fv_zero : fv 0 = 0 := by simp [fv_small]
theorem fv_one : fv (2 ^ 60) = 1 := by norm_num [fv_small]
@[simp] theorem fv_one' : fv 1152921504606846976 = 1 := fv_one
@[simp] theorem fv_diff : fv (fx_diff p n) = (p - n) / 2 ^ 60 := by simp [fv_eq]
@[simp] theorem fv_nat : fv (fx_nat p) = p / 2 ^ 60 := by simp [fx_nat]
@[simp] theorem fv_neg : fv (fx_neg a) = -fv a := by simp [fv_eq, fi_neg, neg_div]
@[simp] theorem fv_add : fv (fx_add a b) = fv a + fv b := by simp [fv_eq, fi_add, add_div]
@[simp] theorem fv_sub : fv (fx_sub a b) = fv a - fv b := by simp [fv_eq, fi_sub, sub_div]
theorem cast_fi : (fi a : ℝ) = 2 ^ 60 * fv a := by rw [fv_eq]; /-> ⊢ ↑(fi a) = 2 ^ 60 * (↑(fi a) / 2 ^ 60) -/ ring
theorem fv_lt_fv {a b : ℕ} : fv a < fv b ↔ fi a < fi b := by simp [fv_eq, div_lt_div_iff_of_pos_right]

@[simp] theorem cast_fx_mag : (fx_mag a : ℝ) = 2 ^ 60 * |fv a| := by simp [fx_mag_eq, Nat.cast_natAbs, cast_fi]

@[simp] theorem cast_fx_pos : (fx_pos a : ℝ) = 2 ^ 60 * max (fv a) 0 := by
  rw [fx_pos_eq, ← Int.cast_natCast, Int.toNat_eq_max]; /-> ⊢ ↑(max (fi a) 0) = 2 ^ 60 * max (fv a) 0 -/ simp [cast_fi, mul_max_of_nonneg]

@[simp] theorem cast_fx_ngp : (fx_ngp a : ℝ) = 2 ^ 60 * max (-fv a) 0 := by
  rw [← fv_neg, ← cast_fx_pos, fx_pos_eq, fx_ngp_eq, fi_neg]

theorem fv_eq_pos : fv a = (fx_pos a - fx_ngp a) / 2 ^ 60 := by rw [fv_eq, fi_eq_P]; push_cast; /-> ⊢ (↑(fx_P a) - ↑(fx_N a)) / 2 ^ 60 = (↑(fx_pos a) - ↑(fx_ngp a)) / 2 ^ 60 -/ rfl
@[simp] theorem fv_abs : fv (fx_abs a) = |fv a| := by simp [fx_abs]
@[simp] theorem fv_muln : fv (fx_muln a n) = fv a * n := by rw [fx_muln, fv_diff, fv_eq_pos a]; push_cast; /-> ⊢ (↑(fx_pos a) * ↑n - ↑(fx_ngp a) * ↑n) / 2 ^ 60 = (↑(fx_pos a) - ↑(fx_ngp a)) / 2 ^ 60 * ↑n -/ ring

theorem fx_lt_eq : fx_lt a b = if fv a < fv b then 1 else 0 := by simp only [fx_lt_fi, fv_lt_fv]
@[simp] theorem fx_lt_eq_one {a b : ℕ} : fx_lt a b = 1 ↔ fv a < fv b := by simp [fx_lt_eq]
@[simp] theorem fx_lt_eq_zero {a b : ℕ} : fx_lt a b = 0 ↔ fv b ≤ fv a := by simp [fx_lt_eq]

@[simp] theorem fv_max : fv (fx_max a b) = max (fv a) (fv b) := by
  unfold fx_max; split_ifs with h g
  --> h : a ≤ fw_M ∧ b ≤ fw_M  ⊢ fv (fw_max a b) = max (fv a) (fv b)
  · obtain ⟨r, _⟩ := rep_fi h.1
    --> r : Rep a (fi a);  right✝ : -2 ^ 63 ≤ fi a ∧ fi a < 2 ^ 63
    obtain ⟨s, _⟩ := rep_fi h.2
    --> s : Rep b (fi b);  right✝ : -2 ^ 63 ≤ fi b ∧ fi b < 2 ^ 63
    simp [fv_eq, (r.max s).fi_eq, max_div_div_right]
  --> h : ¬(a ≤ fw_M ∧ b ≤ fw_M);  g : fx_lt a b = 1  ⊢ fv b = max (fv a) (fv b)
  exacts [(max_eq_right (fx_lt_eq_one.1 g).le).symm, (max_eq_left (by simpa using g)).symm]

@[simp] theorem fv_min : fv (fx_min a b) = min (fv a) (fv b) := by
  unfold fx_min; split_ifs with h g
  --> h : a ≤ fw_M ∧ b ≤ fw_M  ⊢ fv (fw_min a b) = min (fv a) (fv b)
  · obtain ⟨r, _⟩ := rep_fi h.1
    --> r : Rep a (fi a);  right✝ : -2 ^ 63 ≤ fi a ∧ fi a < 2 ^ 63
    obtain ⟨s, _⟩ := rep_fi h.2
    --> s : Rep b (fi b);  right✝ : -2 ^ 63 ≤ fi b ∧ fi b < 2 ^ 63
    simp [fv_eq, (r.min s).fi_eq, min_div_div_right]
  --> h : ¬(a ≤ fw_M ∧ b ≤ fw_M);  g : fx_lt a b = 1  ⊢ fv a = min (fv a) (fv b)
  exacts [(min_eq_left (fx_lt_eq_one.1 g).le).symm, (min_eq_right (by simpa using g)).symm]

/-- The value of `sum.inc`: `exact fv_sum _ _ _`. -/
theorem fv_sum (B : ℕ) (f : ℕ → ℕ) : letI S := ∑ k ∈ Finset.range n, fx_term (fx_add (fx_nat B) (f k))
    fv (fx_diff S (n * B + if S ≤ fw_M then 0 else (fw_M + 2) * ∑ k ∈ Finset.range n, fx_ngp (fx_add (fx_nat B) (f k)))) =
      ∑ k ∈ Finset.range n, fv (f k) := by
  have e (a) : fx_term a = fx_pos a + (fw_M + 1) * fx_ngp a := by
    unfold fx_term; split_ifs with h
    --> h : a < 2 ^ 63  ⊢ a = fx_pos a + (fw_M + 1) * fx_ngp a
    exacts [by simp [fx_pos_eq, fx_ngp_eq, fi_small h], rfl]
  have h := Finset.sum_congr (s₁ := .range n) rfl fun k _ => fv_eq_pos (fx_add (fx_nat B) (f k))
  --> h : ∑ k ∈ Finset.range n, fv (fx_add (fx_nat B) (f k)) = ∑ k ∈ Finset.range n, (↑(fx_pos (fx_add (fx_nat B) (f k))) - ↑(fx_ngp (fx_add (fx_nat B) (f k)))) / 2 ^ 60
  simp only [e, fv_add, fv_nat, fv_diff, Finset.sum_add_distrib, ← Finset.mul_sum, ← Finset.sum_div, Finset.sum_sub_distrib,
    ← Nat.cast_sum, Finset.sum_const, Finset.card_range, smul_eq_mul, fw_M_eq] at h ⊢
  --> h : ↑(n * B) / 2 ^ 60 + ∑ x ∈ Finset.range n, fv (f x) = (↑(∑ x ∈ Finset.range n, fx_pos (fx_add (fx_nat B) (f x))) - ↑(∑ x ∈ Finset.range n, fx_ngp (fx_add (fx_nat B) (f x)))) / 2 ^ 60
  --> ⊢ (long)
  rw [ite_eq_right_iff.2 (by omega)]
  --> ⊢ (↑(∑ x ∈ Finset.range n, fx_pos (fx_add (fx_nat B) (f x)) + (18446744073709551615 + 1) * ∑ i ∈ Finset.range n, fx_ngp (fx_add (fx_nat B) (f i))) - ↑(n * B + (18446744073709551615 + 2) * ∑ i ∈ Finset.range n, fx_ngp (fx_add (fx_nat B) (f i)))) / 2 ^ 60 = ∑ k ∈ Finset.range n, fv (f k)
  push_cast at h ⊢
  --> h : ↑n * ↑B / 2 ^ 60 + ∑ x ∈ Finset.range n, fv (f x) = (∑ x ∈ Finset.range n, ↑(fx_pos (fx_add (fx_nat B) (f x))) - ∑ x ∈ Finset.range n, ↑(fx_ngp (fx_add (fx_nat B) (f x)))) / 2 ^ 60
  --> ⊢ (∑ x ∈ Finset.range n, ↑(fx_pos (fx_add (fx_nat B) (f x))) + 18446744073709551616 * ∑ x ∈ Finset.range n, ↑(fx_ngp (fx_add (fx_nat B) (f x))) - (↑n * ↑B + 18446744073709551617 * ∑ x ∈ Finset.range n, ↑(fx_ngp (fx_add (fx_nat B) (f x))))) / 2 ^ 60 = ∑ k ∈ Finset.range n, fv (f k)
  linarith

/-! ## Rounded operations -/

theorem cast_ediv (z : ℤ) (k : ℕ) : (z : ℝ) / 2 ^ k - 1 < (z / 2 ^ k : ℤ) ∧ (z / 2 ^ k : ℤ) ≤ (z : ℝ) / 2 ^ k := by
  have := Int.floor_div_natCast (z : ℝ) (2 ^ k)
  --> this : ⌊↑z / ↑(2 ^ k)⌋ = ⌊↑z⌋ / ↑(2 ^ k)
  push_cast at this
  --> this : ⌊↑z / 2 ^ k⌋ = ⌊↑z⌋ / 2 ^ k
  rw [Int.floor_intCast] at this
  --> this : ⌊↑z / 2 ^ k⌋ = z / 2 ^ k
  exact this ▸ ⟨Int.sub_one_lt_floor _, Int.floor_le _⟩

theorem cast_ndiv : (a : ℝ) / n - 1 < (a / n : ℕ) ∧ (a / n : ℕ) ≤ (a : ℝ) / n :=
  ⟨Nat.floor_div_eq_div (K := ℝ) a n ▸ Nat.sub_one_lt_floor _, Nat.cast_div_le⟩

theorem fv_divn : |fv (fx_divn a n) - fv a / n| ≤ 1 / 2 ^ 60 := by
  obtain ⟨p, q, e, e'⟩ : ∃ p q : ℕ, fi a = p - q ∧ fi (fx_divn a n) = (p / n : ℕ) - (q / n : ℕ) := by
    unfold fx_divn; split_ifs with h
    swap; /-> h : ¬a ≤ fw_M  ⊢ ∃ p q, fi a = ↑p - ↑q ∧ fi (fx_enc (fx_P a / n) (fx_N a / n)) = ↑(p / n) - ↑(q / n) -/ exact ⟨_, _, fi_eq_P a, fi_enc _ _⟩
    --> h : a ≤ fw_M  ⊢ ∃ p q, fi a = ↑p - ↑q ∧ fi (fw_sub (fw_key a / n) (2 ^ 63 / n)) = ↑(p / n) - ↑(q / n)
    obtain ⟨r, _⟩ := rep_fi h
    --> r : Rep a (fi a);  right✝ : -2 ^ 63 ≤ fi a ∧ fi a < 2 ^ 63
    have := r.key.eq
    --> this : ↑(fw_key a) = fi a + 2 ^ 63
    have d (m : ℕ) : n = 1 ∧ m / n = m ∨ n ≠ 1 ∧ m / n ≤ m / 2 := by
      rcases n with _ | _ | n <;> simp [Nat.div_le_div_left]
    refine ⟨fw_key a, 2 ^ 63, by omega, ?_⟩
    --> ⊢ fi (fw_sub (fw_key a / n) (2 ^ 63 / n)) = ↑(fw_key a / n) - ↑(2 ^ 63 / n)
    have d1 := d (fw_key a)
    --> d1 : n = 1 ∧ fw_key a / n = fw_key a ∨ n ≠ 1 ∧ fw_key a / n ≤ fw_key a / 2
    have d2 := d (2 ^ 63)
    --> d2 : n = 1 ∧ 2 ^ 63 / n = 2 ^ 63 ∨ n ≠ 1 ∧ 2 ^ 63 / n ≤ 2 ^ 63 / 2
    generalize fw_key a / n = u, 2 ^ 63 / n = v at *
    --> u v : ℕ;  d1 : n = 1 ∧ u = fw_key a ∨ n ≠ 1 ∧ u ≤ fw_key a / 2
    --> d2 : n = 1 ∧ v = 2 ^ 63 ∨ n ≠ 1 ∧ v ≤ 2 ^ 63 / 2  ⊢ fi (fw_sub u v) = ↑u - ↑v
    exact ((Rep.nat u).sub (.nat v)).fi_eq
  simp only [fv_eq, e, e', Int.cast_sub, Int.cast_natCast, abs_le, div_right_comm _ _ (n : ℝ), sub_div]
  --> ⊢ -(1 / 2 ^ 60) ≤ ↑(p / n) / 2 ^ 60 - ↑(q / n) / 2 ^ 60 - (↑p / ↑n / 2 ^ 60 - ↑q / ↑n / 2 ^ 60) ∧ ↑(p / n) / 2 ^ 60 - ↑(q / n) / 2 ^ 60 - (↑p / ↑n / 2 ^ 60 - ↑q / ↑n / 2 ^ 60) ≤ 1 / 2 ^ 60
  constructor <;> linarith [cast_ndiv p n, cast_ndiv q n]

theorem fi_mul : fi a * fi b = 2 ^ 60 * fi (fx_mul a b) + fx_low a b ∧ fx_low a b < 2 ^ 61 := by
  unfold fx_mul fx_low; split_ifs with h
  --> h : a ≤ fw_M ∧ b ≤ fw_M ∧ fw_add a (2 ^ 61) < 2 ^ 62 ∧ fw_add b (2 ^ 61) < 2 ^ 62
  --> ⊢ fi a * fi b = 2 ^ 60 * fi (fw_fmul a b) + ↑(fw_flow a b) ∧ fw_flow a b < 2 ^ 61
  · obtain ⟨r, _⟩ := rep_fi h.1
    --> r : Rep a (fi a);  right✝ : -2 ^ 63 ≤ fi a ∧ fi a < 2 ^ 63
    obtain ⟨s, _⟩ := rep_fi h.2.1
    --> s : Rep b (fi b);  right✝ : -2 ^ 63 ≤ fi b ∧ fi b < 2 ^ 63
    have ha := r.range h.2.2.1
    --> ha : 0 ≤ fi a + ↑(2 ^ 61) ∧ fi a + ↑(2 ^ 61) < ↑(2 ^ 62)
    have hb := s.range h.2.2.2
    --> hb : 0 ≤ fi b + ↑(2 ^ 61) ∧ fi b + ↑(2 ^ 61) < ↑(2 ^ 62)
    generalize fi a = x, fi b = y at *
    --> x y : ℤ;  r : Rep a x;  right✝¹ : -2 ^ 63 ≤ x ∧ x < 2 ^ 63;  s : Rep b y
    --> right✝ : -2 ^ 63 ≤ y ∧ y < 2 ^ 63;  ha : 0 ≤ x + ↑(2 ^ 61) ∧ x + ↑(2 ^ 61) < ↑(2 ^ 62)
    --> hb : 0 ≤ y + ↑(2 ^ 61) ∧ y + ↑(2 ^ 61) < ↑(2 ^ 62)
    --> ⊢ x * y = 2 ^ 60 * fi (fw_fmul a b) + ↑(fw_flow a b) ∧ fw_flow a b < 2 ^ 61
    have X : Rep _ (x / 2 ^ 30 + 2 ^ 31) := ((r.add (.nat (2 ^ 61))).div 30).cast (by omega)
    --> X : Rep (fw_add a (2 ^ 61) / 2 ^ 30) (x / 2 ^ 30 + 2 ^ 31)
    have Y : Rep _ (y / 2 ^ 30 + 2 ^ 31) := ((s.add (.nat (2 ^ 61))).div 30).cast (by omega)
    --> Y : Rep (fw_add b (2 ^ 61) / 2 ^ 30) (y / 2 ^ 30 + 2 ^ 31)
    have bd (p q P Q : ℤ) (h : 0 ≤ p ∧ p < P ∧ 0 ≤ q ∧ q < Q) : 0 ≤ p * q ∧ p * q < P * Q :=
      ⟨mul_nonneg h.1 h.2.2.1, mul_lt_mul'' h.2.1 h.2.2.2 h.1 h.2.2.1⟩
    have b1 := bd (x / 2 ^ 30 + 2 ^ 31) (y % 2 ^ 30) (2 ^ 32) (2 ^ 30) (by omega)
    --> b1 : 0 ≤ (x / 2 ^ 30 + 2 ^ 31) * (y % 2 ^ 30) ∧ (x / 2 ^ 30 + 2 ^ 31) * (y % 2 ^ 30) < 2 ^ 32 * 2 ^ 30
    have b2 := bd (x % 2 ^ 30) (y / 2 ^ 30 + 2 ^ 31) (2 ^ 30) (2 ^ 32) (by omega)
    --> b2 : 0 ≤ x % 2 ^ 30 * (y / 2 ^ 30 + 2 ^ 31) ∧ x % 2 ^ 30 * (y / 2 ^ 30 + 2 ^ 31) < 2 ^ 30 * 2 ^ 32
    have b3 := bd (x % 2 ^ 30) (y % 2 ^ 30) (2 ^ 30) (2 ^ 30) (by omega)
    --> b3 : 0 ≤ x % 2 ^ 30 * (y % 2 ^ 30) ∧ x % 2 ^ 30 * (y % 2 ^ 30) < 2 ^ 30 * 2 ^ 30
    have b4 := abs_le.1 (show |x * y| ≤ 2 ^ 61 * 2 ^ 61 by rw [abs_mul]; /-> ⊢ |x| * |y| ≤ 2 ^ 61 * 2 ^ 61 -/ gcongr <;> rw [abs_le] <;> omega)
    --> b4 : -(2 ^ 61 * 2 ^ 61) ≤ x * y ∧ x * y ≤ 2 ^ 61 * 2 ^ 61
    have e : x * y = 2 ^ 60 * ((x / 2 ^ 30 + 2 ^ 31) * (y / 2 ^ 30 + 2 ^ 31) - (x + 2 ^ 61 + y) * 2) +
        2 ^ 30 * ((x / 2 ^ 30 + 2 ^ 31) * (y % 2 ^ 30) + x % 2 ^ 30 * (y / 2 ^ 30 + 2 ^ 31)) + x % 2 ^ 30 * (y % 2 ^ 30) := by
      simp only [Int.emod_def]; /-> ⊢ x * y = … + 2 ^ 30 * ((x / 2 ^ 30 + 2 ^ 31) * (y - 2 ^ 30 * (y / 2 ^ 30)) + (x - 2 ^ 30 * (x / 2 ^ 30)) * (y / 2 ^ 30 + 2 ^ 31)) + (x - 2 ^ 30 * (x / 2 ^ 30)) * (y - 2 ^ 30 * (y / 2 ^ 30)) -/ ring
    have p0 := X.mulu Y
    --> p0 : Rep (fw_mulu (fw_add a (2 ^ 61) / 2 ^ 30) (fw_add b (2 ^ 61) / 2 ^ 30)) ((x / 2 ^ 30 + 2 ^ 31) * (y / 2 ^ 30 + 2 ^ 31))
    have p1 := X.mulu (s.mod 30)
    --> p1 : Rep (fw_mulu (fw_add a (2 ^ 61) / 2 ^ 30) (b % 2 ^ 30)) ((x / 2 ^ 30 + 2 ^ 31) * (y % 2 ^ 30))
    have p2 := (r.mod 30).mulu Y
    --> p2 : Rep (fw_mulu (a % 2 ^ 30) (fw_add b (2 ^ 61) / 2 ^ 30)) (x % 2 ^ 30 * (y / 2 ^ 30 + 2 ^ 31))
    have p3 := (r.mod 30).mulu (s.mod 30)
    --> p3 : Rep (fw_mulu (a % 2 ^ 30) (b % 2 ^ 30)) (x % 2 ^ 30 * (y % 2 ^ 30))
    have M : Rep (fw_fmul a b) _ := (p0.sub (((r.add (.nat (2 ^ 61))).add s).shl 1)).add ((p1.add p2).div 30)
    --> M : Rep (fw_fmul a b) ((x / 2 ^ 30 + 2 ^ 31) * (y / 2 ^ 30 + 2 ^ 31) - (x + ↑(2 ^ 61) + y) * 2 ^ 1 + ((x / 2 ^ 30 + 2 ^ 31) * (y % 2 ^ 30) + x % 2 ^ 30 * (y / 2 ^ 30 + 2 ^ 31)) / 2 ^ 30)
    have W : Rep (fw_flow a b) _ := (((p1.add p2).mod 30).shl 30).add p3
    --> W : Rep (fw_flow a b) (((x / 2 ^ 30 + 2 ^ 31) * (y % 2 ^ 30) + x % 2 ^ 30 * (y / 2 ^ 30 + 2 ^ 31)) % 2 ^ 30 * 2 ^ 30 + x % 2 ^ 30 * (y % 2 ^ 30))
    have := W.eq
    --> this : ↑(fw_flow a b) = ((x / 2 ^ 30 + 2 ^ 31) * (y % 2 ^ 30) + x % 2 ^ 30 * (y / 2 ^ 30 + 2 ^ 31)) % 2 ^ 30 * 2 ^ 30 + x % 2 ^ 30 * (y % 2 ^ 30)
    rw [M.fi_eq]
    --> ⊢ x * y = 2 ^ 60 * ((x / 2 ^ 30 + 2 ^ 31) * (y / 2 ^ 30 + 2 ^ 31) - (x + ↑(2 ^ 61) + y) * 2 ^ 1 + ((x / 2 ^ 30 + 2 ^ 31) * (y % 2 ^ 30) + x % 2 ^ 30 * (y / 2 ^ 30 + 2 ^ 31)) / 2 ^ 30) + ↑(fw_flow a b) ∧ fw_flow a b < 2 ^ 61
    omega
  --> h : ¬(a ≤ fw_M ∧ b ≤ fw_M ∧ fw_add a (2 ^ 61) < 2 ^ 62 ∧ fw_add b (2 ^ 61) < 2 ^ 62)
  --> ⊢ fi a * fi b = 2 ^ 60 * fi (fx_enc ((fx_PP a b + fx_PN a b * (2 ^ 60 - 1)) / 2 ^ 60) (fx_PN a b)) + ↑((fx_PP a b + fx_PN a b * (2 ^ 60 - 1)) % 2 ^ 60) ∧ (fx_PP a b + fx_PN a b * (2 ^ 60 - 1)) % 2 ^ 60 < 2 ^ 61
  · have : fi a * fi b = fx_PP a b - fx_PN a b := by simp only [fi_eq_P, fx_PP, fx_PN]; push_cast; /-> ⊢ (↑(fx_P a) - ↑(fx_N a)) * (↑(fx_P b) - ↑(fx_N b)) = ↑(fx_P a) * ↑(fx_P b) + ↑(fx_N a) * ↑(fx_N b) - (↑(fx_P a) * ↑(fx_N b) + ↑(fx_N a) * ↑(fx_P b)) -/ ring
    rw [fi_enc, this]; /-> ⊢ ↑(fx_PP a b) - ↑(fx_PN a b) = 2 ^ 60 * (↑… - ↑(fx_PN a b)) + … ∧ … -/ omega

/-- `fx_low` is the exact rounding error of `fx_mul`. -/
theorem fv_low : fv a * fv b = fv (fx_mul a b) + fv (fx_low a b) / 2 ^ 60 ∧ 0 ≤ fv (fx_low a b) ∧ fv (fx_low a b) < 2 := by
  obtain ⟨e, h⟩ := fi_mul a b
  --> e : fi a * fi b = 2 ^ 60 * fi (fx_mul a b) + ↑(fx_low a b);  h : fx_low a b < 2 ^ 61
  rw [fv_small (a := fx_low a b) (by omega)]
  --> ⊢ fv a * fv b = fv (fx_mul a b) + ↑(fx_low a b) / 2 ^ 60 / 2 ^ 60 ∧ 0 ≤ ↑(fx_low a b) / 2 ^ 60 ∧ ↑(fx_low a b) / 2 ^ 60 < 2
  rify at e h
  --> e : ↑(fi a) * ↑(fi b) = 2 ^ 60 * ↑(fi (fx_mul a b)) + ↑(fx_low a b);  h : ↑(fx_low a b) < 2 ^ 61
  simp only [cast_fi] at e
  --> e : 2 ^ 60 * fv a * (2 ^ 60 * fv b) = 2 ^ 60 * (2 ^ 60 * fv (fx_mul a b)) + ↑(fx_low a b)
  exact ⟨by linarith, by positivity, by linarith⟩

theorem fv_mul_le : fv (fx_mul a b) ≤ fv a * fv b := by linarith [fv_low a b]
theorem le_fv_mul : fv a * fv b ≤ fv (fx_mul a b) + 2 / 2 ^ 60 := by linarith [fv_low a b]
theorem fv_mul : |fv (fx_mul a b) - fv a * fv b| ≤ 2 / 2 ^ 60 := by rw [abs_le]; /-> ⊢ -(2 / 2 ^ 60) ≤ fv (fx_mul a b) - fv a * fv b ∧ fv (fx_mul a b) - fv a * fv b ≤ 2 / 2 ^ 60 -/ constructor <;> linarith [fv_low a b]

theorem fx_umul_eq : fx_umul a b = a * b / 2 ^ 60 := by
  simp only [fx_umul, fw_fail_eq, add_zero, ite_eq_right_iff]
  --> ⊢ a / 2 ^ 32 < 2 ^ 31 ∧ b / 2 ^ 32 < 2 ^ 31 ∧ fw_mulu (a / 2 ^ 32) (b / 2 ^ 32) < 2 ^ 59 → fw_add (fw_shl (fw_mulu (a / 2 ^ 32) (b / 2 ^ 32)) 4) (fw_add (fw_add (fw_mulu (a / 2 ^ 32) (b % 2 ^ 32)) (fw_mulu (a % 2 ^ 32) (b / 2 ^ 32))) (fw_mulu (a % 2 ^ 32) (b % 2 ^ 32) / 2 ^ 32) / 2 ^ 28) = a * b / 2 ^ 60
  have e : a * b = 2 ^ 64 * (a / 2 ^ 32 * (b / 2 ^ 32)) + 2 ^ 32 * (a / 2 ^ 32 * (b % 2 ^ 32) + a % 2 ^ 32 * (b / 2 ^ 32)) + a % 2 ^ 32 * (b % 2 ^ 32) := by
    conv_lhs => rw [← Nat.div_add_mod a (2 ^ 32), ← Nat.div_add_mod b (2 ^ 32)]
    --> ⊢ (2 ^ 32 * (a / 2 ^ 32) + a % 2 ^ 32) * (2 ^ 32 * (b / 2 ^ 32) + b % 2 ^ 32) = …
    ring
  have hu : a % 2 ^ 32 < 2 ^ 32 := by omega
  have hv : b % 2 ^ 32 < 2 ^ 32 := by omega
  generalize a / 2 ^ 32 = x, b / 2 ^ 32 = y, a % 2 ^ 32 = u, b % 2 ^ 32 = v at *
  --> x y u v : ℕ;  e : a * b = 2 ^ 64 * (x * y) + 2 ^ 32 * (x * v + u * y) + u * v;  hu : u < 2 ^ 32
  --> hv : v < 2 ^ 32
  --> ⊢ x < 2 ^ 31 ∧ y < 2 ^ 31 ∧ fw_mulu x y < 2 ^ 59 → fw_add (fw_shl (fw_mulu x y) 4) (fw_add (fw_add (fw_mulu x v) (fw_mulu u y)) (fw_mulu u v / 2 ^ 32) / 2 ^ 28) = a * b / 2 ^ 60
  rintro ⟨hx, hy, h⟩
  --> hx : x < 2 ^ 31;  hy : y < 2 ^ 31;  h : fw_mulu x y < 2 ^ 59
  have b1 := Nat.mul_le_mul (Nat.le_sub_one_of_lt hx) hv.le
  --> b1 : x * v ≤ (2 ^ 31 - 1) * 2 ^ 32
  have b2 := Nat.mul_le_mul hu.le (Nat.le_sub_one_of_lt hy)
  --> b2 : u * y ≤ 2 ^ 32 * (2 ^ 31 - 1)
  have b3 := Nat.mul_lt_mul'' hu hv
  --> b3 : u * v < 2 ^ 32 * 2 ^ 32
  simp (disch := omega) only [fw_mulu, fw_m0, Nat.mod_eq_of_lt, e] at h ⊢
  --> h : x * y < 2 ^ 59
  --> ⊢ fw_add (fw_shl (x * y) 4) (fw_add (fw_add (x * v) (u * y)) (u * v / 2 ^ 32) / 2 ^ 28) = (2 ^ 64 * (x * y) + 2 ^ 32 * (x * v + u * y) + u * v) / 2 ^ 60
  have := (((Rep.nat (x * y)).shl 4).add ((((Rep.nat (x * v)).add (.nat (u * y))).add (.nat (u * v / 2 ^ 32))).div 28)).eq
  --> this : ↑(fw_add (fw_shl (x * y) 4) (fw_add (fw_add (x * v) (u * y)) (u * v / 2 ^ 32) / 2 ^ 28)) = ↑(x * y) * 2 ^ 4 + (↑(x * v) + ↑(u * y) + ↑(u * v / 2 ^ 32)) / 2 ^ 28
  omega

theorem cast_fx_umul : (a : ℝ) * b / 2 ^ 60 - 1 < fx_umul a b ∧ fx_umul a b ≤ (a : ℝ) * b / 2 ^ 60 := by
  rw [fx_umul_eq, ← Nat.cast_mul, ← Nat.cast_two, ← Nat.cast_pow]; /-> ⊢ ↑(a * b) / ↑(2 ^ 60) - 1 < ↑(a * b / 2 ^ 60) ∧ ↑(a * b / 2 ^ 60) ≤ ↑(a * b) / ↑(2 ^ 60) -/ exact cast_ndiv _ _

theorem fv_mulw : |fv (fx_mulw a b) - fv a * fv b| ≤ 1 / 2 ^ 60 := by
  have h := cast_fx_umul (fx_mag a) (fx_mag b)
  --> h : ↑(fx_mag a) * ↑(fx_mag b) / 2 ^ 60 - 1 < ↑(fx_umul (fx_mag a) (fx_mag b)) ∧ ↑(fx_umul (fx_mag a) (fx_mag b)) ≤ ↑(fx_mag a) * ↑(fx_mag b) / 2 ^ 60
  have e (x : ℝ) : |x| = if x < 0 then -x else x := by split_ifs with h; /-> h : x < 0  ⊢ |x| = -x -/ exacts [abs_of_neg h, abs_of_nonneg (not_lt.1 h)]
  simp only [cast_fx_mag, e] at h
  --> h : (2 ^ 60 * if fv a < 0 then -fv a else fv a) * (2 ^ 60 * if fv b < 0 then -fv b else fv b) / 2 ^ 60 - 1 < ↑(fx_umul (fx_mag a) (fx_mag b)) ∧ ↑(fx_umul (fx_mag a) (fx_mag b)) ≤ (2 ^ 60 * if fv a < 0 then -fv a else fv a) * (2 ^ 60 * if fv b < 0 then -fv b else fv b) / 2 ^ 60
  simp only [fx_mulw, fx_lt_eq, fv_zero, abs_le]
  --> ⊢ -(1 / 2 ^ 60) ≤ fv (if (if fv a < 0 then 1 else 0) = if fv b < 0 then 1 else 0 then fx_nat (fx_umul (fx_mag a) (fx_mag b)) else fx_neg (fx_nat (fx_umul (fx_mag a) (fx_mag b)))) - fv a * fv b ∧ fv (if (if fv a < 0 then 1 else 0) = if fv b < 0 then 1 else 0 then fx_nat (fx_umul (fx_mag a) (fx_mag b)) else fx_neg (fx_nat (fx_umul (fx_mag a) (fx_mag b)))) - fv a * fv b ≤ 1 / 2 ^ 60
  split_ifs at h with h1 h2 h2 <;> simp only [h1, h2, if_true, if_false, one_ne_zero, zero_ne_one, fv_neg, fv_nat] <;>
    constructor <;> linarith only [h]

theorem fx_bits_eq {n : ℕ} (h : x < 2 ^ (n + 1)) : fx_bits x n = ⌊x⌋₊ := by
  have step (x : ℝ) (k : ℕ) (e : k = 2 * (⌊x⌋₊ / 2)) : (if x < (k + 1 : ℕ) then k else k + 1) = ⌊x⌋₊ := by
    simp only [← Nat.floor_lt' k.succ_ne_zero]; /-> ⊢ (if ⌊x⌋₊ < k.succ then k else k + 1) = ⌊x⌋₊ -/ split_ifs <;> omega
  have small {x : ℝ} (h : x < 2) : 0 = 2 * (⌊x⌋₊ / 2) := by have := (Nat.floor_lt' two_ne_zero).2 h; /-> this : ⌊x⌋₊ < 2 -/ omega
  induction n generalizing x with
  --> h : x < 2 ^ (0 + 1)  ⊢ fx_bits x 0 = ⌊x⌋₊
  | zero => rw [fx_bits]; /-> ⊢ (if x < ↑((if 0 = 0 then 0 else if 0 % 8 = 0 ∧ x < 2 then 0 else 2 * fx_bits (x * 0.5) (0 - 1)) + 1) then if 0 = 0 then 0 else if 0 % 8 = 0 ∧ x < 2 then 0 else 2 * fx_bits (x * 0.5) (0 - 1) else (if 0 = 0 then 0 else if 0 % 8 = 0 ∧ x < 2 then 0 else 2 * fx_bits (x * 0.5) (0 - 1)) + 1) = ⌊x⌋₊ -/ exact step _ _ (small (by simpa using h))
  | succ n ih =>
    --> ih : ∀ {x : ℝ}, x < 2 ^ (n + 1) → fx_bits x n = ⌊x⌋₊;  h : x < 2 ^ (n + 1 + 1)
    --> ⊢ fx_bits x (n + 1) = ⌊x⌋₊
    rw [fx_bits]; refine step _ _ ?_
    --> ⊢ (if n + 1 = 0 then 0 else if (n + 1) % 8 = 0 ∧ x < 2 then 0 else 2 * fx_bits (x * 0.5) (n + 1 - 1)) = 2 * (⌊x⌋₊ / 2)
    rw [if_neg n.succ_ne_zero]; split_ifs with g
    --> g : (n + 1) % 8 = 0 ∧ x < 2  ⊢ 0 = 2 * (⌊x⌋₊ / 2)
    · exact small g.2
    --> g : ¬((n + 1) % 8 = 0 ∧ x < 2)  ⊢ 2 * fx_bits (x * 0.5) (n + 1 - 1) = 2 * (⌊x⌋₊ / 2)
    · rw [Nat.add_sub_cancel, ih (by rw [pow_succ] at h; linarith), ← Nat.floor_div_ofNat]; congr 2; /-> ⊢ x * 0.5 = x / 2 -/ ring

theorem fx_bits_near {n : ℕ} (h0 : 0 ≤ x) (h : x < 2 ^ (n + 1)) : x - 1 < fx_bits x n ∧ fx_bits x n ≤ x :=
  fx_bits_eq h ▸ ⟨Nat.sub_one_lt_floor _, Nat.floor_le h0⟩

theorem fv_round {n : ℕ} (h : 2 ^ 60 * |x| ≤ 2 ^ n) : |fv (fx_round x n) - x| ≤ 0.5 / 2 ^ 60 := by
  have := one_le_pow₀ (n := n) (one_le_two (α := ℝ))
  --> this : 1 ≤ 2 ^ n
  have f (y : ℝ) : y - 1 < ⌊y⌋₊ ∧ (y < 1 ∧ (⌊y⌋₊ : ℝ) = 0 ∨ 1 ≤ y ∧ ⌊y⌋₊ ≤ y) := ⟨Nat.sub_one_lt_floor y,
    (lt_or_ge y 1).imp (fun h => by simpa) fun h => ⟨h, Nat.floor_le (by linarith)⟩⟩
  simp only [fx_round, fv_diff, fx_unit, Nat.cast_pow, Nat.cast_ofNat, abs_le]
  --> ⊢ -(0.5 / 2 ^ 60) ≤ (↑(fx_bits (x * 2 ^ 60 + 0.5) n) - ↑(fx_bits (1 - (x * 2 ^ 60 + 0.5)) n)) / 2 ^ 60 - x ∧ (↑(fx_bits (x * 2 ^ 60 + 0.5) n) - ↑(fx_bits (1 - (x * 2 ^ 60 + 0.5)) n)) / 2 ^ 60 - x ≤ 0.5 / 2 ^ 60
  rw [fx_bits_eq (by rw [pow_succ _ n]; linarith [le_abs_self x]), fx_bits_eq (by rw [pow_succ _ n]; /-> ⊢ 1 - (x * 2 ^ 60 + 0.5) < 2 ^ n * 2 -/ linarith [neg_abs_le x])]
  --> ⊢ -(0.5 / 2 ^ 60) ≤ (↑⌊x * 2 ^ 60 + 0.5⌋₊ - ↑⌊1 - (x * 2 ^ 60 + 0.5)⌋₊) / 2 ^ 60 - x ∧ (↑⌊x * 2 ^ 60 + 0.5⌋₊ - ↑⌊1 - (x * 2 ^ 60 + 0.5)⌋₊) / 2 ^ 60 - x ≤ 0.5 / 2 ^ 60
  obtain ⟨_, _ | _⟩ := f (x * 2 ^ 60 + 0.5) <;> obtain ⟨_, _ | _⟩ := f (1 - (x * 2 ^ 60 + 0.5)) <;> constructor <;> linarith

theorem fv_of (h : |x| ≤ 2 ^ 100) : |fv (fx_of x) - x| ≤ 0.5 / 2 ^ 60 := fv_round (by grw [h]; /-> ⊢ 2 ^ 60 * 2 ^ 100 ≤ 2 ^ 256 -/ norm_num)

theorem fv_near (h : |x| ≤ 2 ^ 100) : |fv (fx_near a x) - x| ≤ 0.5 / 2 ^ 60 := by
  rw [fx_near, fv_add, add_comm, ← sub_sub_eq_add_sub]
  --> ⊢ |fv (fx_round (x - fv a) (256 + 8 * (a / 2 ^ 60))) - (x - fv a)| ≤ 0.5 / 2 ^ 60
  refine fv_round ?_
  --> ⊢ 2 ^ 60 * |x - fv a| ≤ 2 ^ (256 + 8 * (a / 2 ^ 60))
  grw [abs_sub, mul_add, ← cast_fx_mag, h, pow_add]
  --> ⊢ 2 ^ 60 * 2 ^ 100 + ↑(fx_mag a) ≤ 2 ^ 256 * 2 ^ (8 * (a / 2 ^ 60))
  have := (8 * (a / 2 ^ 60)).lt_two_pow_self
  --> this : 8 * (a / 2 ^ 60) < 2 ^ (8 * (a / 2 ^ 60))
  have : fx_mag a ≤ a := by rw [fx_mag_eq, fi]; /-> ⊢ (if a < 2 ^ 63 then ↑a else if a < 2 ^ 64 then ↑a - 2 ^ 64 else if a % 2 = 0 then ↑a / 2 else -(↑a / 2)).natAbs ≤ a -/ omega
  norm_cast
  --> ⊢ 2 ^ 60 * 2 ^ 100 + fx_mag a ≤ 2 ^ 256 * 2 ^ (8 * (a / 2 ^ 60))
  omega

theorem fv_sdiv : |fv (fx_sdiv a b) - fv a / fv b| ≤ 0.5 / 2 ^ 60 := by
  refine fv_round ?_
  --> ⊢ 2 ^ 60 * |fv a / fv b| ≤ 2 ^ (fx_mag a + 61)
  have : |fv a / fv b| = fx_mag a * (fx_mag b : ℝ)⁻¹ := by rw [cast_fx_mag, cast_fx_mag, abs_div]; /-> ⊢ |fv a| / |fv b| = 2 ^ 60 * |fv a| * (2 ^ 60 * |fv b|)⁻¹ -/ ring
  grw [this, Nat.cast_inv_le_one, pow_add]
  --> ⊢ 2 ^ 60 * (↑(fx_mag a) * 1) ≤ 2 ^ fx_mag a * 2 ^ 61
  have := (fx_mag a).lt_two_pow_self
  --> this : fx_mag a < 2 ^ fx_mag a
  norm_cast
  --> ⊢ 2 ^ 60 * (fx_mag a * 1) ≤ 2 ^ fx_mag a * 2 ^ 61
  omega

theorem fv_quo' : |fv (fx_quo a b) - fv a / fv b| ≤ 0.5 / 2 ^ 60 ∨
    1 / 8 ≤ fv b ∧ |fv (fx_quo a b) * fv b - fv a| ≤ 11 / 2 ^ 60 := by
  unfold fx_quo; split_ifs with H
  swap; /-> H : ¬(a ≤ fw_M ∧ 2 ^ 57 ≤ b ∧ b < 3 * 2 ^ 59 ∧ fw_add a (fw_shl b 1) < fw_shl b 2)  ⊢ |fv (fx_sdiv a b) - fv a / fv b| ≤ 0.5 / 2 ^ 60 ∨ 1 / 8 ≤ fv b ∧ |fv (fx_sdiv a b) * fv b - fv a| ≤ 11 / 2 ^ 60 -/ exact .inl (fv_sdiv a b)
  --> H : a ≤ fw_M ∧ 2 ^ 57 ≤ b ∧ b < 3 * 2 ^ 59 ∧ fw_add a (fw_shl b 1) < fw_shl b 2
  --> ⊢ |fv (fw_quo a b) - fv a / fv b| ≤ 0.5 / 2 ^ 60 ∨ 1 / 8 ≤ fv b ∧ |fv (fw_quo a b) * fv b - fv a| ≤ 11 / 2 ^ 60
  obtain ⟨ha, b0, b1, H⟩ := H
  --> ha : a ≤ fw_M;  b0 : 2 ^ 57 ≤ b;  b1 : b < 3 * 2 ^ 59;  H : fw_add a (fw_shl b 1) < fw_shl b 2
  obtain ⟨A, _⟩ := rep_fi ha
  --> A : Rep a (fi a);  right✝ : -2 ^ 63 ≤ fi a ∧ fi a < 2 ^ 63
  have B := Rep.nat b
  --> B : Rep b ↑b
  have e := (B.shl 2).eq
  --> e : ↑(fw_shl b 2) = ↑b * 2 ^ 2
  have hx : 0 ≤ fi a + 2 * b ∧ fi a < 2 * b := by have := (A.add (B.shl 1)).mod_eq; /-> this : ↑(fw_add a (fw_shl b 1)) = (fi a + ↑b * 2 ^ 1) % 2 ^ 64 -/ omega
  clear H e
  have rh := (B.div 28).add (.nat 1)
  --> rh : Rep (fw_add (b / 2 ^ 28) 1) (↑b / 2 ^ 28 + ↑1)
  have rl := (Rep.nat (2 ^ 28)).sub (B.mod 28)
  --> rl : Rep (fw_sub (2 ^ 28) (b % 2 ^ 28)) (↑(2 ^ 28) - ↑b % 2 ^ 28)
  obtain ⟨h, l, rh, rl, e, l0, l1⟩ : ∃ h l, Rep (fw_add (b / 2 ^ 28) 1) h ∧ Rep (fw_sub (2 ^ 28) (b % 2 ^ 28)) l ∧ 2 ^ 28 * h = b + l ∧ 0 < l ∧ l ≤ 2 ^ 28 := by exact ⟨_, _, rh, rl, by omega⟩
  obtain ⟨q, r, rq, rr, e1, q0, _⟩ := ((A.add (B.shl 1)).shl 1).divmod rh
  --> q r : ℤ;  rq : Rep (fw_shl (fw_add a (fw_shl b 1)) 1 / fw_add (b / 2 ^ 28) 1) q
  --> rr : Rep (fw_shl (fw_add a (fw_shl b 1)) 1 % fw_add (b / 2 ^ 28) 1) r
  --> e1 : (fi a + ↑b * 2 ^ 1) * 2 ^ 1 = q * h + r;  q0 : 0 ≤ q;  right✝ : 0 ≤ r ∧ r < h
  have q1 : q < 2 ^ 31 := lt_of_mul_lt_mul_right (a := h) (by omega) (by omega)
  have := mul_le_mul q1.le l1 l0.le (by omega)
  --> this : q * l ≤ 2 ^ 31 * 2 ^ 28
  have := mul_nonneg q0 l0.le
  --> this : 0 ≤ q * l
  obtain ⟨p, s, rp, -, e2, p0, _⟩ := (((rr.shl 28).add (rq.mulu rl)).shl 3).divmod rh
  --> p s : ℤ
  --> rp : Rep (fw_shl (fw_add (fw_shl (fw_shl (fw_add a (fw_shl b 1)) 1 % fw_add (b / 2 ^ 28) 1) 28) (fw_mulu (fw_shl (fw_add a (fw_shl b 1)) 1 / fw_add (b / 2 ^ 28) 1) (fw_sub (2 ^ 28) (b % 2 ^ 28)))) 3 / fw_add (b / 2 ^ 28) 1) p
  --> e2 : (r * 2 ^ 28 + q * l) * 2 ^ 3 = p * h + s;  p0 : 0 ≤ p;  right✝ : 0 ≤ s ∧ s < h
  have := mul_le_mul_of_nonneg_left (show 2 ^ 29 ≤ h by omega) p0
  --> this : p * 2 ^ 29 ≤ p * h
  have := mul_le_mul_of_nonneg_left l1 p0
  --> this : p * l ≤ p * 2 ^ 28
  have := mul_nonneg p0 l0.le
  --> this : 0 ≤ p * l
  have R : fi (fw_quo a b) = _ := (((rq.sub (.nat (2 ^ 30))).shl 31).add rp).fi_eq
  --> R : fi (fw_quo a b) = (q - ↑(2 ^ 30)) * 2 ^ 31 + p
  have : fi (fw_quo a b) * b - 2 ^ 60 * fi a = -(p * l + s * 2 ^ 28) := by
    rw [R]; push_cast; /-> ⊢ ((q - 1073741824) * 2147483648 + p) * ↑b - 1152921504606846976 * fi a = -(p * l + s * 268435456) -/ linear_combination -2 ^ 59 * e1 - 2 ^ 28 * e2 - (2 ^ 31 * q + p) * e
  have : -11 * 2 ^ 60 ≤ fi (fw_quo a b) * b - 2 ^ 60 * fi a ∧ fi (fw_quo a b) * b ≤ 2 ^ 60 * fi a := by omega
  rify at this b0
  --> this : -11 * 2 ^ 60 ≤ ↑(fi (fw_quo a b)) * ↑b - 2 ^ 60 * ↑(fi a) ∧ ↑(fi (fw_quo a b)) * ↑b ≤ 2 ^ 60 * ↑(fi a)
  --> b0 : 2 ^ 57 ≤ ↑b
  rw [fv_small (a := b) (by omega), fv_eq, fv_eq]
  --> ⊢ |↑(fi (fw_quo a b)) / 2 ^ 60 - ↑(fi a) / 2 ^ 60 / (↑b / 2 ^ 60)| ≤ 0.5 / 2 ^ 60 ∨ 1 / 8 ≤ ↑b / 2 ^ 60 ∧ |↑(fi (fw_quo a b)) / 2 ^ 60 * (↑b / 2 ^ 60) - ↑(fi a) / 2 ^ 60| ≤ 11 / 2 ^ 60
  exact .inr ⟨by linarith only [b0], abs_le.2 (by lin2 [this])⟩

theorem fv_quo : |fv (fx_quo a b) - fv a / fv b| ≤ 88 / 2 ^ 60 := by
  obtain h | ⟨hb, h⟩ := fv_quo' a b
  --> h : |fv (fx_quo a b) - fv a / fv b| ≤ 0.5 / 2 ^ 60
  · linarith
  --> hb : 1 / 8 ≤ fv b;  h : |fv (fx_quo a b) * fv b - fv a| ≤ 11 / 2 ^ 60
  grw [sub_div' (by linarith), abs_div, h, ← le_abs_self, ← hb]; /-> ⊢ 11 / 2 ^ 60 / (1 / 8) ≤ 88 / 2 ^ 60 -/ norm_num

theorem fv_quo_mul (hb : |fv b| ≤ 16) : |fv (fx_quo a b) * fv b - fv a| ≤ 11 / 2 ^ 60 ∨ fv b = 0 := by
  refine or_iff_not_imp_right.2 fun b0 => (fv_quo' a b).elim (fun h => ?_) (·.2)
  --> b0 : ¬fv b = 0;  h : |fv (fx_quo a b) - fv a / fv b| ≤ 0.5 / 2 ^ 60
  --> ⊢ |fv (fx_quo a b) * fv b - fv a| ≤ 11 / 2 ^ 60
  rw [← div_mul_cancel₀ (fv a) b0]
  --> ⊢ |fv (fx_quo a b) * fv b - fv a / fv b * fv b| ≤ 11 / 2 ^ 60
  grw [← sub_mul, abs_mul, h, hb]; /-> ⊢ 0.5 / 2 ^ 60 * 16 ≤ 11 / 2 ^ 60 -/ norm_num

theorem fv_div : |fv (fx_div a b) - fv a / fv b| ≤ 16 / 2 ^ 60 := by
  unfold fx_div; extract_lets m p c d; split_ifs with h
  swap; /-> m p c d : ℕ;  h : ¬3 * 2 ^ 58 ≤ m * p  ⊢ |fv (fx_sdiv a b) - fv a / fv b| ≤ 16 / 2 ^ 60 -/ linarith [fv_sdiv a b]
  --> m p c d : ℕ;  h : 3 * 2 ^ 58 ≤ m * p  ⊢ |fv (fx_quo c d) - fv a / fv b| ≤ 16 / 2 ^ 60
  have hp : (p : ℝ) ≠ 0 := by simp only [p, fw_pow_eq]; /-> ⊢ ↑(2 ^ if 2 < m then 59 - fw_len (m / 3) else 61 - m) ≠ 0 -/ positivity
  have hd : 3 / 4 ≤ fv d := by rw [fv_nat]; rify at h; push_cast; /-> h : 3 * 2 ^ 58 ≤ ↑m * ↑p  ⊢ 3 / 4 ≤ ↑m * ↑p / 2 ^ 60 -/ linarith
  have e : fv a / fv b = fv c / fv d := by
    simp only [c, d, m, fv_muln, fv_nat, fx_lt_eq_zero, fv_zero, Nat.cast_mul, cast_fx_mag]
    --> ⊢ fv a / fv b = fv (if 0 ≤ fv b then a else fx_neg a) * ↑p / (2 ^ 60 * |fv b| * ↑p / 2 ^ 60)
    split_ifs with g
    --> g : 0 ≤ fv b  ⊢ fv a / fv b = fv a * ↑p / (2 ^ 60 * |fv b| * ↑p / 2 ^ 60)
    · rw [abs_of_nonneg g]; /-> ⊢ fv a / fv b = fv a * ↑p / (2 ^ 60 * fv b * ↑p / 2 ^ 60) -/ field_simp
    --> g : ¬0 ≤ fv b  ⊢ fv a / fv b = fv (fx_neg a) * ↑p / (2 ^ 60 * |fv b| * ↑p / 2 ^ 60)
    · rw [abs_of_neg (not_le.1 g), fv_neg]; /-> ⊢ fv a / fv b = -fv a * ↑p / (2 ^ 60 * -fv b * ↑p / 2 ^ 60) -/ field_simp
  rw [e]
  --> ⊢ |fv (fx_quo c d) - fv c / fv d| ≤ 16 / 2 ^ 60
  obtain h | ⟨-, h⟩ := fv_quo' c d
  --> h : |fv (fx_quo c d) - fv c / fv d| ≤ 0.5 / 2 ^ 60
  · linarith
  --> h : |fv (fx_quo c d) * fv d - fv c| ≤ 11 / 2 ^ 60
  grw [sub_div' (by linarith), abs_div, h, ← le_abs_self, ← hd]; /-> ⊢ 11 / 2 ^ 60 / (3 / 4) ≤ 16 / 2 ^ 60 -/ norm_num

theorem fv_sqrt : |fv (fx_sqrt a) - √(fv a)| ≤ 8 / 2 ^ 60 := by
  have e : √(fv a) = √(fx_pos a / 2 ^ 60) := by simp [sqrt_monotone.map_max]
  unfold fx_sqrt; extract_lets p k n g h j s t; clear_value t; clear s j h g n k
  --> p t : ℕ
  --> ⊢ |fv (if p = 0 then 0 else if t < 2 ^ 62 ∧ fx_umul (t - 8) (t - 8) < p ∧ p ≤ fx_umul (t + 8) (t + 8) then t else fx_ssqrt a) - √(fv a)| ≤ 8 / 2 ^ 60
  split_ifs with h h
  --> h : p = 0  ⊢ |fv 0 - √(fv a)| ≤ 8 / 2 ^ 60
  · norm_num [e, show fx_pos a = 0 from h, -cast_fx_pos]
  --> h✝ : ¬p = 0;  h : t < 2 ^ 62 ∧ fx_umul (t - 8) (t - 8) < p ∧ p ≤ fx_umul (t + 8) (t + 8)
  --> ⊢ |fv t - √(fv a)| ≤ 8 / 2 ^ 60
  · simp only [fx_umul_eq] at h
    --> h : t < 2 ^ 62 ∧ (t - 8) * (t - 8) / 2 ^ 60 < p ∧ p ≤ (t + 8) * (t + 8) / 2 ^ 60
    obtain ⟨s, h0, h1, h2⟩ : ∃ s, t ≤ s + 8 ∧ s * s ≤ p * 2 ^ 60 ∧ p * 2 ^ 60 ≤ (t + 8) * (t + 8) := ⟨t - 8, by omega⟩
    rify at h0 h1 h2
    --> h0 : ↑t ≤ ↑s + 8;  h1 : ↑s * ↑s ≤ ↑p * 2 ^ 60;  h2 : ↑p * 2 ^ 60 ≤ (↑t + 8) * (↑t + 8)
    have l : s / 2 ^ 60 ≤ √(p / 2 ^ 60) := le_sqrt_of_sq_le (by linarith only [h1])
    have u : √(p / 2 ^ 60) ≤ (t + 8) / 2 ^ 60 := sqrt_le_iff.2 ⟨by positivity, by linarith only [h2]⟩
    rw [← e] at l u
    --> l : ↑s / 2 ^ 60 ≤ √(fv a);  u : √(fv a) ≤ (↑t + 8) / 2 ^ 60
    rw [fv_small (by omega)]
    --> ⊢ |↑t / 2 ^ 60 - √(fv a)| ≤ 8 / 2 ^ 60
    exact abs_le.2 ⟨by linarith only [u], by linarith only [l, h0]⟩
  --> h✝ : ¬p = 0;  h : ¬(t < 2 ^ 62 ∧ fx_umul (t - 8) (t - 8) < p ∧ p ≤ fx_umul (t + 8) (t + 8))
  --> ⊢ |fv (fx_ssqrt a) - √(fv a)| ≤ 8 / 2 ^ 60
  · refine (fv_round ?_).trans (by norm_num)
    --> ⊢ 2 ^ 60 * |√(fv a)| ≤ 2 ^ (fx_mag a + 62)
    have : √(fv a) ≤ |fv a| + 1 := sqrt_le_iff.2 ⟨by positivity, by linarith only [le_abs_self (fv a), abs_nonneg (fv a), sq_nonneg |fv a|]⟩
    grw [abs_of_nonneg (sqrt_nonneg _), this, mul_add, ← cast_fx_mag, pow_add]
    --> ⊢ ↑(fx_mag a) + 2 ^ 60 * 1 ≤ 2 ^ fx_mag a * 2 ^ 62
    have := (fx_mag a).lt_two_pow_self
    --> this : fx_mag a < 2 ^ fx_mag a
    norm_cast
    --> ⊢ fx_mag a + 2 ^ 60 * 1 ≤ 2 ^ fx_mag a * 2 ^ 62
    omega

theorem mul_bd {R : Type} [CommRing R] [LinearOrder R] [IsStrictOrderedRing R] (x y X Y : R)
    (h : -X ≤ x ∧ x ≤ X := by omega) (h' : -Y ≤ y ∧ y ≤ Y := by omega) : -(X * Y) ≤ x * y ∧ x * y ≤ X * Y :=
  abs_le.1 (abs_mul x y ▸ mul_le_mul (abs_le.2 h) (abs_le.2 h') (abs_nonneg _) (by linarith))

theorem fi_rot {s c : ℕ} (m : ℕ) (ha : a < 2 ^ 64) (hs : 1023 * 2 ^ 52 ≤ s ∧ s ≤ 3 * 2 ^ 62) (hc : 1023 * 2 ^ 52 ≤ c ∧ c ≤ 3 * 2 ^ 62) :
    letI B (z Z : ℤ) := -Z ≤ z ∧ z ≤ Z
    ∃ h l q t sh ch cl : ℤ, (a % 2 ^ 47 : ℕ) = 2 ^ 15 * h + l + 2 ^ 46 ∧ B h (2 ^ 31) ∧ B (2 ^ 15 * h + l) (2 ^ 46) ∧ B q (2 ^ 31) ∧ B t (2 ^ 17) ∧
      B (2 ^ 61 * q - (2 ^ 30 * (h * h) + l * (2 ^ 16 * h + l))) (3 * 2 ^ 61) ∧ B (6 * 2 ^ 120 * (l - t) - (2 ^ 15 * h + l) ^ 3) (7 * 2 ^ 120) ∧
      B (s - 2 ^ 32 * sh - (2 ^ 63 - 2 ^ 49 - 2 ^ 34)) (2 ^ 32) ∧ B (c - 2 ^ 32 * ch - (2 ^ 63 - 2 ^ 49 - 2 ^ 34)) (2 ^ 32) ∧
      B (c - 2 ^ 32 * ch - 2 ^ 17 * cl - (2 ^ 63 - 2 ^ 49 - 2 ^ 34)) (2 ^ 17) ∧
      B (2 ^ 30 * fi (fw_rot s c a m) - 2 ^ 28 * (s - (2 ^ 63 - 2 ^ 49 - 2 ^ 34)) - sh * -q -
        (if m = 0 then 1 else -1 : ℤ) * (2 ^ 15 * (ch * h) + ch * t + cl * h)) (3 * 2 ^ 30) := by
  obtain ⟨l, rl, el⟩ := ((Rep.nat a).mod 15).name
  --> l : ℤ;  rl : Rep (a % 2 ^ 15) l;  el : l = ↑a % 2 ^ 15
  obtain ⟨h, rh, eh⟩ := ((((Rep.nat a).div 15).mod 32).sub (.nat (2 ^ 31))).name
  --> h : ℤ;  rh : Rep (fw_sub (a / 2 ^ 15 % 2 ^ 32) (2 ^ 31)) h;  eh : h = ↑a / 2 ^ 15 % 2 ^ 32 - ↑(2 ^ 31)
  obtain ⟨e, bh⟩ : (a % 2 ^ 47 : ℕ) = 2 ^ 15 * h + l + 2 ^ 46 ∧ 0 ≤ l ∧ l < 2 ^ 15 ∧ -2 ^ 31 ≤ h ∧ h < 2 ^ 31 := by omega
  rw [e]; clear el eh e
  have := mul_bd h h (2 ^ 31) (2 ^ 31)
  --> this : -(2 ^ 31 * 2 ^ 31) ≤ h * h ∧ h * h ≤ 2 ^ 31 * 2 ^ 31  ⊢ (long)
  have := mul_self_nonneg h
  --> this : 0 ≤ h * h  ⊢ (long)
  have := mul_bd l (2 ^ 16 * h + l) (2 ^ 15) (2 ^ 47)
  --> this : -(2 ^ 15 * 2 ^ 47) ≤ l * (2 ^ 16 * h + l) ∧ l * (2 ^ 16 * h + l) ≤ 2 ^ 15 * 2 ^ 47  ⊢ (long)
  obtain ⟨q, rq, eq⟩ := (rh.mul rh).ediv 31
  --> q : ℤ
  --> rq : Rep (fw_mul (fw_sub (a / 2 ^ 15 % 2 ^ 32) (2 ^ 31)) (fw_sub (a / 2 ^ 15 % 2 ^ 32) (2 ^ 31)) / 2 ^ 31) q
  --> eq : 0 ≤ q ∧ q * 2 ^ 31 ≤ h * h ∧ h * h < (q + 1) * 2 ^ 31  ⊢ (long)
  obtain ⟨p, rp, ep⟩ := (rq.mulu (.nat 1431655765)).ediv 32
  --> p : ℤ
  --> rp : Rep (fw_mulu (fw_mul (fw_sub (a / 2 ^ 15 % 2 ^ 32) (2 ^ 31)) (fw_sub (a / 2 ^ 15 % 2 ^ 32) (2 ^ 31)) / 2 ^ 31) 1431655765 / 2 ^ 32) p
  --> ep : 0 ≤ p ∧ p * 2 ^ 32 ≤ q * ↑1431655765 ∧ q * ↑1431655765 < (p + 1) * 2 ^ 32  ⊢ (long)
  have := mul_bd h p (2 ^ 31) (2 ^ 30)
  --> this : -(2 ^ 31 * 2 ^ 30) ≤ h * p ∧ h * p ≤ 2 ^ 31 * 2 ^ 30  ⊢ (long)
  obtain ⟨w, rw, ew⟩ := ((rh.mul rp).add (.nat (2 ^ 63))).ediv 45
  --> w : ℤ
  --> rw : Rep (fw_add (fw_mul (fw_sub (a / 2 ^ 15 % 2 ^ 32) (2 ^ 31)) (fw_mulu (fw_mul (fw_sub (a / 2 ^ 15 % 2 ^ 32) (2 ^ 31)) (fw_sub (a / 2 ^ 15 % 2 ^ 32) (2 ^ 31)) / 2 ^ 31) 1431655765 / 2 ^ 32)) (2 ^ 63) / 2 ^ 45) w
  --> ew : 0 ≤ w ∧ w * 2 ^ 45 ≤ h * p + ↑(2 ^ 63) ∧ h * p + ↑(2 ^ 63) < (w + 1) * 2 ^ 45  ⊢ (long)
  obtain ⟨t, rt, et⟩ := ((rl.add (.nat (2 ^ 18))).sub rw).name
  --> t : ℤ
  --> rt : Rep (fw_sub (fw_add (a % 2 ^ 15) (2 ^ 18)) (fw_add (fw_mul (fw_sub (a / 2 ^ 15 % 2 ^ 32) (2 ^ 31)) (fw_mulu (fw_mul (fw_sub (a / 2 ^ 15 % 2 ^ 32) (2 ^ 31)) (fw_sub (a / 2 ^ 15 % 2 ^ 32) (2 ^ 31)) / 2 ^ 31) 1431655765 / 2 ^ 32)) (2 ^ 63) / 2 ^ 45)) t
  --> et : t = l + ↑(2 ^ 18) - w  ⊢ (long)
  have e3 : |6 * 2 ^ 120 * (l - t) - (2 ^ 15 * h + l) ^ 3| ≤ 7 * 2 ^ 120 := by
    obtain ⟨Y, eY⟩ : ∃ Y, Y = 2 ^ 30 * (h * h) + l * (2 ^ 16 * h + l) := ⟨_, rfl⟩
    have := mul_bd l Y (2 ^ 15) (2 ^ 93)
    --> this : -(2 ^ 15 * 2 ^ 93) ≤ l * Y ∧ l * Y ≤ 2 ^ 15 * 2 ^ 93
    have := mul_bd h (Y - 3 * 2 ^ 61 * p) (2 ^ 31) (2 ^ 64)
    --> this : -(2 ^ 31 * 2 ^ 64) ≤ h * (Y - 3 * 2 ^ 61 * p) ∧ h * (Y - 3 * 2 ^ 61 * p) ≤ 2 ^ 31 * 2 ^ 64
    rw [show (2 ^ 15 * h + l) ^ 3 = 6 * 2 ^ 75 * (h * p) + l * Y + 2 ^ 15 * (h * (Y - 3 * 2 ^ 61 * p)) by rw [eY]; ring, abs_le]
    --> ⊢ -(7 * 2 ^ 120) ≤ 6 * 2 ^ 120 * (l - t) - (6 * 2 ^ 75 * (h * p) + l * Y + 2 ^ 15 * (h * (Y - 3 * 2 ^ 61 * p))) ∧ 6 * 2 ^ 120 * (l - t) - (6 * 2 ^ 75 * (h * p) + l * Y + 2 ^ 15 * (h * (Y - 3 * 2 ^ 61 * p))) ≤ 7 * 2 ^ 120
    omega
  have bt : -2 ^ 17 ≤ t ∧ t ≤ 2 ^ 17 := by omega
  clear et ew ep
  obtain ⟨sh, rs, es⟩ := (((Rep.nat s).div 32).sub (.nat (2 ^ 31 - 2 ^ 17 - 4))).name
  --> sh : ℤ;  rs : Rep (fw_sub (s / 2 ^ 32) (2 ^ 31 - 2 ^ 17 - 4)) sh
  --> es : sh = ↑s / 2 ^ 32 - ↑(2 ^ 31 - 2 ^ 17 - 4)  ⊢ (long)
  obtain ⟨ch, rc, ec⟩ := (((Rep.nat c).div 32).sub (.nat (2 ^ 31 - 2 ^ 17 - 4))).name
  --> ch : ℤ;  rc : Rep (fw_sub (c / 2 ^ 32) (2 ^ 31 - 2 ^ 17 - 4)) ch
  --> ec : ch = ↑c / 2 ^ 32 - ↑(2 ^ 31 - 2 ^ 17 - 4)  ⊢ (long)
  obtain ⟨cl, rd, ed⟩ := ((Rep.nat c).mod 32).ediv 17
  --> cl : ℤ;  rd : Rep (c % 2 ^ 32 / 2 ^ 17) cl
  --> ed : 0 ≤ cl ∧ cl * 2 ^ 17 ≤ ↑c % 2 ^ 32 ∧ ↑c % 2 ^ 32 < (cl + 1) * 2 ^ 17  ⊢ (long)
  refine ⟨h, l, q, t, sh, ch, cl, rfl, by omega, by omega, by omega, bt, by omega, abs_le.1 e3, by omega, by omega, by omega, ?_⟩
  --> ⊢ (fun z Z => -Z ≤ z ∧ z ≤ Z) (2 ^ 30 * fi (fw_rot s c a m) - 2 ^ 28 * (↑s - (2 ^ 63 - 2 ^ 49 - 2 ^ 34)) - sh * -q - (if m = 0 then 1 else -1) * (2 ^ 15 * (ch * h) + ch * t + cl * h)) (3 * 2 ^ 30)
  have p1 := rc.mul rh
  --> p1 : Rep (fw_mul (fw_sub (c / 2 ^ 32) (2 ^ 31 - 2 ^ 17 - 4)) (fw_sub (a / 2 ^ 15 % 2 ^ 32) (2 ^ 31))) (ch * h)
  have p2 := (rc.mul rt).add (rd.mul rh)
  --> p2 : Rep (fw_add (fw_mul (fw_sub (c / 2 ^ 32) (2 ^ 31 - 2 ^ 17 - 4)) (fw_sub (fw_add (a % 2 ^ 15) (2 ^ 18)) (fw_add (fw_mul (fw_sub (a / 2 ^ 15 % 2 ^ 32) (2 ^ 31)) (fw_mulu (fw_mul (fw_sub (a / 2 ^ 15 % 2 ^ 32) (2 ^ 31)) (fw_sub (a / 2 ^ 15 % 2 ^ 32) (2 ^ 31)) / 2 ^ 31) 1431655765 / 2 ^ 32)) (2 ^ 63) / 2 ^ 45))) (fw_mul (c % 2 ^ 32 / 2 ^ 17) (fw_sub (a / 2 ^ 15 % 2 ^ 32) (2 ^ 31)))) (ch * t + cl * h)
  have K := Rep.nat (2 ^ 62)
  --> K : Rep (2 ^ 62) ↑(2 ^ 62)
  have p3 := (rs.mul rq.neg).add K
  --> p3 : Rep (fw_add (fw_mul (fw_sub (s / 2 ^ 32) (2 ^ 31 - 2 ^ 17 - 4)) (fw_neg (fw_mul (fw_sub (a / 2 ^ 15 % 2 ^ 32) (2 ^ 31)) (fw_sub (a / 2 ^ 15 % 2 ^ 32) (2 ^ 31)) / 2 ^ 31))) (2 ^ 62)) (sh * -q + ↑(2 ^ 62))
  have := mul_bd ch h (9 * 2 ^ 27) (2 ^ 31)
  --> this : -(9 * 2 ^ 27 * 2 ^ 31) ≤ ch * h ∧ ch * h ≤ 9 * 2 ^ 27 * 2 ^ 31
  have := mul_bd ch t (2 ^ 31) (2 ^ 17)
  --> this : -(2 ^ 31 * 2 ^ 17) ≤ ch * t ∧ ch * t ≤ 2 ^ 31 * 2 ^ 17
  have := mul_bd cl h (2 ^ 15) (2 ^ 31)
  --> this : -(2 ^ 15 * 2 ^ 31) ≤ cl * h ∧ cl * h ≤ 2 ^ 15 * 2 ^ 31
  have := mul_bd sh (-q) (9 * 2 ^ 27) (2 ^ 31)
  --> this : -(9 * 2 ^ 27 * 2 ^ 31) ≤ sh * -q ∧ sh * -q ≤ 9 * 2 ^ 27 * 2 ^ 31
  clear es ec ed eq
  obtain ⟨u, ru, _⟩ := (Rep.nat s).ediv 2
  --> u : ℤ;  ru : Rep (s / 2 ^ 2) u;  right✝ : 0 ≤ u ∧ u * 2 ^ 2 ≤ ↑s ∧ ↑s < (u + 1) * 2 ^ 2
  replace ru : Rep (fw_sub (s / 4) (2 ^ 61)) _ := ru.sub (.nat _)
  --> ru : Rep (fw_sub (s / 4) (2 ^ 61)) (u - ↑(2 ^ 61))
  simp only [fw_rot]; split_ifs
  --> h✝ : m = 0  ⊢ (long)
  · obtain ⟨v, rv, _⟩ := (K.add p1).ediv 15
    --> v : ℤ
    --> rv : Rep (fw_add (2 ^ 62) (fw_mul (fw_sub (c / 2 ^ 32) (2 ^ 31 - 2 ^ 17 - 4)) (fw_sub (a / 2 ^ 15 % 2 ^ 32) (2 ^ 31))) / 2 ^ 15) v
    --> right✝ : 0 ≤ v ∧ v * 2 ^ 15 ≤ ↑(2 ^ 62) + ch * h ∧ ↑(2 ^ 62) + ch * h < (v + 1) * 2 ^ 15  ⊢ (long)
    obtain ⟨w, rw, _⟩ := (p3.add p2).ediv 30
    --> rw✝ : Rep (fw_add (fw_mul (fw_sub (a / 2 ^ 15 % 2 ^ 32) (2 ^ 31)) (fw_mulu (fw_mul (fw_sub (a / 2 ^ 15 % 2 ^ 32) (2 ^ 31)) (fw_sub (a / 2 ^ 15 % 2 ^ 32) (2 ^ 31)) / 2 ^ 31) 1431655765 / 2 ^ 32)) (2 ^ 63) / 2 ^ 45) w✝
    --> right✝ : 0 ≤ w ∧ w * 2 ^ 30 ≤ sh * -q + ↑(2 ^ 62) + (ch * t + cl * h) ∧ sh * -q + ↑(2 ^ 62) + (ch * t + cl * h) < (w + 1) * 2 ^ 30
    --> ⊢ (long)
    rw [((ru.add rv).add rw).fi_eq]; /-> ⊢ -(3 * 2 ^ 30) ≤ 2 ^ 30 * (u - ↑(2 ^ 61) + v + w) - … - sh * -q - 1 * … ∧ 2 ^ 30 * (u - ↑(2 ^ 61) + v + w) - 2 ^ 28 * (↑s - (2 ^ 63 - 2 ^ 49 - 2 ^ 34)) - sh * -q - 1 * (2 ^ 15 * (ch * h) + ch * t + cl * h) ≤ 3 * 2 ^ 30 -/ omega
  --> h✝ : ¬m = 0  ⊢ (long)
  · obtain ⟨v, rv, _⟩ := (K.sub p1).ediv 15
    --> v : ℤ
    --> rv : Rep (fw_sub (2 ^ 62) (fw_mul (fw_sub (c / 2 ^ 32) (2 ^ 31 - 2 ^ 17 - 4)) (fw_sub (a / 2 ^ 15 % 2 ^ 32) (2 ^ 31))) / 2 ^ 15) v
    --> right✝ : 0 ≤ v ∧ v * 2 ^ 15 ≤ ↑(2 ^ 62) - ch * h ∧ ↑(2 ^ 62) - ch * h < (v + 1) * 2 ^ 15  ⊢ (long)
    obtain ⟨w, rw, _⟩ := (p3.sub p2).ediv 30
    --> rw✝ : Rep (fw_add (fw_mul (fw_sub (a / 2 ^ 15 % 2 ^ 32) (2 ^ 31)) (fw_mulu (fw_mul (fw_sub (a / 2 ^ 15 % 2 ^ 32) (2 ^ 31)) (fw_sub (a / 2 ^ 15 % 2 ^ 32) (2 ^ 31)) / 2 ^ 31) 1431655765 / 2 ^ 32)) (2 ^ 63) / 2 ^ 45) w✝
    --> right✝ : 0 ≤ w ∧ w * 2 ^ 30 ≤ sh * -q + ↑(2 ^ 62) - (ch * t + cl * h) ∧ sh * -q + ↑(2 ^ 62) - (ch * t + cl * h) < (w + 1) * 2 ^ 30
    --> ⊢ (long)
    rw [((ru.add rv).add rw).fi_eq]; /-> ⊢ -(3 * 2 ^ 30) ≤ 2 ^ 30 * (u - ↑(2 ^ 61) + v + w) - … - sh * -q - -1 * … ∧ 2 ^ 30 * (u - ↑(2 ^ 61) + v + w) - 2 ^ 28 * (↑s - (2 ^ 63 - 2 ^ 49 - 2 ^ 34)) - sh * -q - -1 * (2 ^ 15 * (ch * h) + ch * t + cl * h) ≤ 3 * 2 ^ 30 -/ omega

theorem fv_rot {s c : ℕ} {S C : ℝ} (m : ℕ) (ha : a < 2 ^ 64) (hS : -1 ≤ S ∧ S ≤ 1) (hC : -1 ≤ C ∧ C ≤ 1)
    (hs : |s - 2 ^ 62 * S - (2 ^ 63 - 2 ^ 49 - 2 ^ 34)| ≤ 1) (hc : |c - 2 ^ 62 * C - (2 ^ 63 - 2 ^ 49 - 2 ^ 34)| ≤ 1)
    (hx : 2 ^ 60 * x + 2 ^ 46 = (a % 2 ^ 47 : ℕ)) :
    |fv (fw_rot s c a m) - (S * cos x + (if m = 0 then C else -C) * sin x)| ≤ 16 / 2 ^ 60 := by
  rw [abs_le] at hs hc
  --> hs : -1 ≤ ↑s - 2 ^ 62 * S - (2 ^ 63 - 2 ^ 49 - 2 ^ 34) ∧ ↑s - 2 ^ 62 * S - (2 ^ 63 - 2 ^ 49 - 2 ^ 34) ≤ 1
  --> hc : -1 ≤ ↑c - 2 ^ 62 * C - (2 ^ 63 - 2 ^ 49 - 2 ^ 34) ∧ ↑c - 2 ^ 62 * C - (2 ^ 63 - 2 ^ 49 - 2 ^ 34) ≤ 1
  obtain ⟨h, l, q, t, sh, ch, cl, e, bh, bx, bq, bt, e2, e3, es, ec, el, R⟩ :=
    fi_rot a (s := s) (c := c) m ha (by rify; lin2 [hs, hS]) (by rify; /-> ⊢ 1023 * 2 ^ 52 ≤ ↑c ∧ ↑c ≤ 3 * 2 ^ 62 -/ lin2 [hc, hC])
  --> h l q t sh ch cl : ℤ;  e : ↑(a % 2 ^ 47) = 2 ^ 15 * h + l + 2 ^ 46;  bh : -2 ^ 31 ≤ h ∧ h ≤ 2 ^ 31
  --> bx : -2 ^ 46 ≤ 2 ^ 15 * h + l ∧ 2 ^ 15 * h + l ≤ 2 ^ 46;  bq : -2 ^ 31 ≤ q ∧ q ≤ 2 ^ 31
  --> bt : -2 ^ 17 ≤ t ∧ t ≤ 2 ^ 17
  --> e2 : -(3 * 2 ^ 61) ≤ 2 ^ 61 * q - (2 ^ 30 * (h * h) + l * (2 ^ 16 * h + l)) ∧ 2 ^ 61 * q - (2 ^ 30 * (h * h) + l * (2 ^ 16 * h + l)) ≤ 3 * 2 ^ 61
  --> e3 : -(7 * 2 ^ 120) ≤ 6 * 2 ^ 120 * (l - t) - (2 ^ 15 * h + l) ^ 3 ∧ 6 * 2 ^ 120 * (l - t) - (2 ^ 15 * h + l) ^ 3 ≤ 7 * 2 ^ 120
  --> es : -2 ^ 32 ≤ ↑s - 2 ^ 32 * sh - (2 ^ 63 - 2 ^ 49 - 2 ^ 34) ∧ ↑s - 2 ^ 32 * sh - (2 ^ 63 - 2 ^ 49 - 2 ^ 34) ≤ 2 ^ 32
  --> ec : -2 ^ 32 ≤ ↑c - 2 ^ 32 * ch - (2 ^ 63 - 2 ^ 49 - 2 ^ 34) ∧ ↑c - 2 ^ 32 * ch - (2 ^ 63 - 2 ^ 49 - 2 ^ 34) ≤ 2 ^ 32
  --> el : -2 ^ 17 ≤ ↑c - 2 ^ 32 * ch - 2 ^ 17 * cl - (2 ^ 63 - 2 ^ 49 - 2 ^ 34) ∧ ↑c - 2 ^ 32 * ch - 2 ^ 17 * cl - (2 ^ 63 - 2 ^ 49 - 2 ^ 34) ≤ 2 ^ 17
  --> R : -(3 * 2 ^ 30) ≤ 2 ^ 30 * fi (fw_rot s c a m) - 2 ^ 28 * (↑s - (2 ^ 63 - 2 ^ 49 - 2 ^ 34)) - sh * -q - (if m = 0 then 1 else -1) * (2 ^ 15 * (ch * h) + ch * t + cl * h) ∧ 2 ^ 30 * fi (fw_rot s c a m) - 2 ^ 28 * (↑s - (2 ^ 63 - 2 ^ 49 - 2 ^ 34)) - sh * -q - (if m = 0 then 1 else -1) * (2 ^ 15 * (ch * h) + ch * t + cl * h) ≤ 3 * 2 ^ 30
  rw [← Int.cast_natCast (a % _), e] at hx
  --> hx : 2 ^ 60 * x + 2 ^ 46 = ↑(2 ^ 15 * h + l + 2 ^ 46)
  have X : x = (2 ^ 15 * h + l) / 2 ^ 60 := by push_cast at hx; /-> hx : 2 ^ 60 * x + 2 ^ 46 = 32768 * ↑h + ↑l + 70368744177664 -/ linarith only [hx]
  rify at bh bx bq bt e2 e3 es ec el
  --> bh : -2 ^ 31 ≤ ↑h ∧ ↑h ≤ 2 ^ 31;  bx : -2 ^ 46 ≤ 2 ^ 15 * ↑h + ↑l ∧ 2 ^ 15 * ↑h + ↑l ≤ 2 ^ 46
  --> bq : -2 ^ 31 ≤ ↑q ∧ ↑q ≤ 2 ^ 31;  bt : -2 ^ 17 ≤ ↑t ∧ ↑t ≤ 2 ^ 17
  --> e2 : -(3 * 2 ^ 61) ≤ 2 ^ 61 * ↑q - (2 ^ 30 * (↑h * ↑h) + ↑l * (2 ^ 16 * ↑h + ↑l)) ∧ 2 ^ 61 * ↑q - (2 ^ 30 * (↑h * ↑h) + ↑l * (2 ^ 16 * ↑h + ↑l)) ≤ 3 * 2 ^ 61
  --> e3 : -(7 * 2 ^ 120) ≤ 6 * 2 ^ 120 * (↑l - ↑t) - (2 ^ 15 * ↑h + ↑l) ^ 3 ∧ 6 * 2 ^ 120 * (↑l - ↑t) - (2 ^ 15 * ↑h + ↑l) ^ 3 ≤ 7 * 2 ^ 120
  --> es : -2 ^ 32 ≤ ↑s - 2 ^ 32 * ↑sh - (2 ^ 63 - 2 ^ 49 - 2 ^ 34) ∧ ↑s - 2 ^ 32 * ↑sh - (2 ^ 63 - 2 ^ 49 - 2 ^ 34) ≤ 2 ^ 32
  --> ec : -2 ^ 32 ≤ ↑c - 2 ^ 32 * ↑ch - (2 ^ 63 - 2 ^ 49 - 2 ^ 34) ∧ ↑c - 2 ^ 32 * ↑ch - (2 ^ 63 - 2 ^ 49 - 2 ^ 34) ≤ 2 ^ 32
  --> el : -2 ^ 17 ≤ ↑c - 2 ^ 32 * ↑ch - 2 ^ 17 * ↑cl - (2 ^ 63 - 2 ^ 49 - 2 ^ 34) ∧ ↑c - 2 ^ 32 * ↑ch - 2 ^ 17 * ↑cl - (2 ^ 63 - 2 ^ 49 - 2 ^ 34) ≤ 2 ^ 17
  have ax : |x| ≤ 1 / 2 ^ 14 := abs_le.2 (by lin2 [X, bx])
  have c2 := abs_le.1 ((cos_bound (ax.trans (by norm_num))).trans (show _ ≤ (1 : ℝ) / 2 ^ 60 by grw [ax]; /-> ⊢ (1 / 2 ^ 14) ^ 4 * (5 / 96) ≤ 1 / 2 ^ 60 -/ norm_num))
  --> c2 : -(1 / 2 ^ 60) ≤ cos x - (1 - x ^ 2 / 2) ∧ cos x - (1 - x ^ 2 / 2) ≤ 1 / 2 ^ 60
  have c3 := abs_le.1 ((sin_bound (ax.trans (by norm_num))).trans (show _ ≤ (1 : ℝ) / 2 ^ 60 by grw [ax]; /-> ⊢ (1 / 2 ^ 14) ^ 5 / 100 ≤ 1 / 2 ^ 60 -/ norm_num))
  --> c3 : -(1 / 2 ^ 60) ≤ sin x - (x - x ^ 3 / 6) ∧ sin x - (x - x ^ 3 / 6) ≤ 1 / 2 ^ 60
  generalize cos x = u, sin x = v at *
  --> u v : ℝ;  c2 : -(1 / 2 ^ 60) ≤ u - (1 - x ^ 2 / 2) ∧ u - (1 - x ^ 2 / 2) ≤ 1 / 2 ^ 60
  --> c3 : -(1 / 2 ^ 60) ≤ v - (x - x ^ 3 / 6) ∧ v - (x - x ^ 3 / 6) ≤ 1 / 2 ^ 60
  --> ⊢ |fv (fw_rot s c a m) - (S * u + (if m = 0 then C else -C) * v)| ≤ 16 / 2 ^ 60
  subst X
  --> hx : 2 ^ 60 * ((2 ^ 15 * ↑h + ↑l) / 2 ^ 60) + 2 ^ 46 = ↑(2 ^ 15 * h + l + 2 ^ 46)
  --> ax : |(2 ^ 15 * ↑h + ↑l) / 2 ^ 60| ≤ 1 / 2 ^ 14
  --> c2 : -(1 / 2 ^ 60) ≤ u - (1 - ((2 ^ 15 * ↑h + ↑l) / 2 ^ 60) ^ 2 / 2) ∧ u - (1 - ((2 ^ 15 * ↑h + ↑l) / 2 ^ 60) ^ 2 / 2) ≤ 1 / 2 ^ 60
  --> c3 : -(1 / 2 ^ 60) ≤ v - ((2 ^ 15 * ↑h + ↑l) / 2 ^ 60 - ((2 ^ 15 * ↑h + ↑l) / 2 ^ 60) ^ 3 / 6) ∧ v - ((2 ^ 15 * ↑h + ↑l) / 2 ^ 60 - ((2 ^ 15 * ↑h + ↑l) / 2 ^ 60) ^ 3 / 6) ≤ 1 / 2 ^ 60
  have p1 := mul_bd S (2 ^ 60 - q - 2 ^ 60 * u) 1 4 hS (by lin2 [c2, e2])
  --> p1 : -(1 * 4) ≤ S * (2 ^ 60 - ↑q - 2 ^ 60 * u) ∧ S * (2 ^ 60 - ↑q - 2 ^ 60 * u) ≤ 1 * 4
  have p2 := mul_bd C (2 ^ 15 * h + t - 2 ^ 60 * v) 1 3 hC (by lin2 [c3, e3])
  --> p2 : -(1 * 3) ≤ C * (2 ^ 15 * ↑h + ↑t - 2 ^ 60 * v) ∧ C * (2 ^ 15 * ↑h + ↑t - 2 ^ 60 * v) ≤ 1 * 3
  have p3 := mul_bd (R := ℝ) (sh - 2 ^ 30 * S) q 1.1 (2 ^ 31) (by lin2 [es, hs]) (by lin2 [bq])
  --> p3 : -(1.1 * 2 ^ 31) ≤ (↑sh - 2 ^ 30 * S) * ↑q ∧ (↑sh - 2 ^ 30 * S) * ↑q ≤ 1.1 * 2 ^ 31
  have p4 := mul_bd (R := ℝ) (ch - 2 ^ 30 * C) t 2 (2 ^ 17) (by lin2 [ec, hc]) (by lin2 [bt])
  --> p4 : -(2 * 2 ^ 17) ≤ (↑ch - 2 ^ 30 * C) * ↑t ∧ (↑ch - 2 ^ 30 * C) * ↑t ≤ 2 * 2 ^ 17
  have p5 := mul_bd (R := ℝ) (2 ^ 15 * ch + cl - 2 ^ 45 * C) h 1.1 (2 ^ 31) (by lin2 [el, hc]) (by lin2 [bh])
  --> p5 : -(1.1 * 2 ^ 31) ≤ (2 ^ 15 * ↑ch + ↑cl - 2 ^ 45 * C) * ↑h ∧ (2 ^ 15 * ↑ch + ↑cl - 2 ^ 45 * C) * ↑h ≤ 1.1 * 2 ^ 31
  rw [fv_eq, abs_le]
  --> ⊢ -(16 / 2 ^ 60) ≤ ↑(fi (fw_rot s c a m)) / 2 ^ 60 - … ∧ ↑(fi (fw_rot s c a m)) / 2 ^ 60 - (S * u + (if m = 0 then C else -C) * v) ≤ 16 / 2 ^ 60
  split_ifs at R ⊢ <;> rify at R <;> lin2 [R, p1, p2, p3, p4, p5, hs]

theorem fv_trig : |fv (fx_sin a) - sin (fv a)| ≤ 16 / 2 ^ 60 ∧ |fv (fx_cos a) - cos (fv a)| ≤ 16 / 2 ^ 60 := by
  rw [fx_sin, fx_cos, fx_sinWith, fx_cosWith]; split_ifs with h
  swap
  --> h : ¬(a ≤ fw_M ∧ fw_add a (2 ^ 62) < 2 ^ 63)
  --> ⊢ |fv (fx_strig a 0) - sin (fv a)| ≤ 16 / 2 ^ 60 ∧ |fv (fx_strig a 1) - cos (fv a)| ≤ 16 / 2 ^ 60
  · simp only [fx_strig, if_true, one_ne_zero, if_false]
    --> ⊢ |fv (fx_of (sin (fv a))) - sin (fv a)| ≤ 16 / 2 ^ 60 ∧ |fv (fx_of (cos (fv a))) - cos (fv a)| ≤ 16 / 2 ^ 60
    grw [fv_of ((abs_sin_le_one _).trans (by norm_num)), fv_of ((abs_cos_le_one _).trans (by norm_num))]
    --> ⊢ 0.5 / 2 ^ 60 ≤ 16 / 2 ^ 60 ∧ 0.5 / 2 ^ 60 ≤ 16 / 2 ^ 60
    norm_num
  --> h : a ≤ fw_M ∧ fw_add a (2 ^ 62) < 2 ^ 63
  --> ⊢ |fv (fw_rot (fx_T (fx_cell a)) (fx_T (fw_add (fx_cell a) 1)) a 0) - sin (fv a)| ≤ 16 / 2 ^ 60 ∧ |fv (fw_rot (fx_T (fw_add (fx_cell a) 1)) (fx_T (fx_cell a)) a 1) - cos (fv a)| ≤ 16 / 2 ^ 60
  obtain ⟨r, _⟩ := rep_fi h.1
  --> r : Rep a (fi a);  right✝ : -2 ^ 63 ≤ fi a ∧ fi a < 2 ^ 63
  have := r.range h.2
  --> this : 0 ≤ fi a + ↑(2 ^ 62) ∧ fi a + ↑(2 ^ 62) < ↑(2 ^ 63)
  have e : Rep (fx_cell a) _ := ((r.add (.nat (2 ^ 62))).div 47).shl 1
  --> e : Rep (fx_cell a) ((fi a + ↑(2 ^ 62)) / 2 ^ 47 * 2 ^ 1)
  obtain ⟨j, e0, e1, e2⟩ : ∃ j, fx_cell a = 2 * j + 0 ∧ fw_add (fx_cell a) 1 = 2 * j + 1 ∧ fi a + 2 ^ 62 = 2 ^ 47 * j + (a % 2 ^ 47 : ℕ) := by
    have := e.eq; have := (e.add (.nat 1)).eq; have := r.mod_eq
    --> this✝¹ : ↑(fx_cell a) = (fi a + ↑(2 ^ 62)) / 2 ^ 47 * 2 ^ 1
    --> this✝ : ↑(fw_add (fx_cell a) 1) = (fi a + ↑(2 ^ 62)) / 2 ^ 47 * 2 ^ 1 + ↑1;  this : ↑a = fi a % 2 ^ 64
    exact ⟨fx_cell a / 2, by omega⟩
  obtain ⟨t, ht⟩ : ∃ t : ℝ, (j + 0.5) / 8192 - 4 = t := ⟨_, rfl⟩
  have T (i) (hi : i < 2) : |fx_T (2 * j + i) - 2 ^ 62 * (if i = 0 then sin t else cos t) - (2 ^ 63 - 2 ^ 49 - 2 ^ 34)| ≤ 1 := by
    simp only [fx_T, show (2 * j + i) / 2 = j by omega, show (2 * j + i) % 2 = i by omega, ht]
    --> ⊢ |(↑(fx_bits ((↑(2 ^ 62) * if i = 0 then sin t else cos t) + ↑(2 ^ 63 - 2 ^ 49 - 2 ^ 34)) 64) - …) - (2 ^ 63 - 2 ^ 49 - 2 ^ 34)| ≤ 1
    obtain ⟨l, u⟩ : (if i = 0 then sin t else cos t) ∈ Set.Icc (-1) 1 := ite_mem.2 ⟨fun _ => sin_mem_Icc t, fun _ => cos_mem_Icc t⟩
    generalize (if i = 0 then sin t else cos t) = S at l u ⊢
    --> S : ℝ;  l : -1 ≤ S;  u : S ≤ 1
    --> ⊢ |↑(fx_bits (↑(2 ^ 62) * S + ↑(2 ^ 63 - 2 ^ 49 - 2 ^ 34)) 64) - 2 ^ 62 * S - (2 ^ 63 - 2 ^ 49 - 2 ^ 34)| ≤ 1
    have := fx_bits_near (x := 2 ^ 62 * S + (2 ^ 63 - 2 ^ 49 - 2 ^ 34)) (n := 64) (by linarith only [l]) (by norm_num1; /-> ⊢ 4611686018427387904 * S + 9222809069721485312 < 36893488147419103232 -/ linarith only [u])
    --> this : 2 ^ 62 * S + (2 ^ 63 - 2 ^ 49 - 2 ^ 34) - 1 < ↑(fx_bits (2 ^ 62 * S + (2 ^ 63 - 2 ^ 49 - 2 ^ 34)) 64) ∧ ↑(fx_bits (2 ^ 62 * S + (2 ^ 63 - 2 ^ 49 - 2 ^ 34)) 64) ≤ 2 ^ 62 * S + (2 ^ 63 - 2 ^ 49 - 2 ^ 34)
    norm_num1 at this ⊢
    --> this : 4611686018427387904 * S + 9222809069721485312 - 1 < ↑(fx_bits (4611686018427387904 * S + 9222809069721485312) 64) ∧ ↑(fx_bits (4611686018427387904 * S + 9222809069721485312) 64) ≤ 4611686018427387904 * S + 9222809069721485312
    --> ⊢ |↑(fx_bits (4611686018427387904 * S + 9222809069721485312) 64) - 4611686018427387904 * S - 9222809069721485312| ≤ 1
    rw [abs_le]; /-> ⊢ -1 ≤ … ∧ ↑(fx_bits (4611686018427387904 * S + 9222809069721485312) 64) - 4611686018427387904 * S - 9222809069721485312 ≤ 1 -/ lin2 [this]
  have hx : 2 ^ 60 * (fv a - t) + 2 ^ 46 = (a % 2 ^ 47 : ℕ) := by
    generalize a % 2 ^ 47 = l at e2; rify at e2; rw [cast_fi] at e2; /-> l : ℕ;  e2 : 2 ^ 60 * fv a + 2 ^ 62 = 2 ^ 47 * ↑j + ↑l  ⊢ 2 ^ 60 * (fv a - t) + 2 ^ 46 = ↑l -/ linarith only [e2, ht]
  have hs := fv_rot a 0 r.lt (sin_mem_Icc t) (cos_mem_Icc t) (T 0 two_pos) (T 1 one_lt_two) hx
  --> hs : |fv (fw_rot (fx_T (2 * j + 0)) (fx_T (2 * j + 1)) a 0) - (sin t * cos (fv a - t) + (if 0 = 0 then cos t else -cos t) * sin (fv a - t))| ≤ 16 / 2 ^ 60
  have hc := fv_rot a 1 r.lt (cos_mem_Icc t) (sin_mem_Icc t) (T 1 one_lt_two) (T 0 two_pos) hx
  --> hc : |fv (fw_rot (fx_T (2 * j + 1)) (fx_T (2 * j + 0)) a 1) - (cos t * cos (fv a - t) + (if 1 = 0 then sin t else -sin t) * sin (fv a - t))| ≤ 16 / 2 ^ 60
  rw [if_pos rfl, ← sin_add, add_sub_cancel] at hs
  --> hs : |fv (fw_rot (fx_T (2 * j + 0)) (fx_T (2 * j + 1)) a 0) - sin (fv a)| ≤ 16 / 2 ^ 60
  rw [if_neg one_ne_zero, neg_mul, ← sub_eq_add_neg, ← cos_add, add_sub_cancel] at hc
  --> hc : |fv (fw_rot (fx_T (2 * j + 1)) (fx_T (2 * j + 0)) a 1) - cos (fv a)| ≤ 16 / 2 ^ 60
  rw [e1, e0]
  --> ⊢ |fv (fw_rot (fx_T (2 * j + 0)) (fx_T (2 * j + 1)) a 0) - sin (fv a)| ≤ 16 / 2 ^ 60 ∧ |fv (fw_rot (fx_T (2 * j + 1)) (fx_T (2 * j + 0)) a 1) - cos (fv a)| ≤ 16 / 2 ^ 60
  exact ⟨hs, hc⟩

theorem fv_sin : |fv (fx_sin a) - sin (fv a)| ≤ 16 / 2 ^ 60 := (fv_trig a).1
theorem fv_cos : |fv (fx_cos a) - cos (fv a)| ≤ 16 / 2 ^ 60 := (fv_trig a).2

attribute [irreducible] fi fx_real fx_enc fx_diff fx_nat fx_pos fx_ngp fx_mag fx_abs fx_neg fx_add fx_sub fx_lt fx_max fx_min fx_muln
  fx_divn fx_mul fx_low fx_umul fx_mulw fx_round fx_of fx_near fx_quo fx_div fx_sqrt fx_T fx_cell fx_sinWith fx_cosWith fx_sin fx_cos
  fx_term fx_arg fx_asin

end L.Fx
end

section -- L.Fx.Ub
/-! # Upper-bound floats. `uv a` (notation for `ub_real a`) is the value of `a`. -/

set_option autoImplicit false
set_option maxHeartbeats 200000
set_option allowUnsafeReducibility true

namespace L.Fx
open Numerics Real

scoped notation "uv" => Numerics.ub_real

variable (a b n k : ℕ) {x : ℝ}

theorem ub_one_eq : ub_one = 2 ^ 40 := rfl
theorem ub_step_eq : ub_step = log 2 / 2 ^ 16 := by norm_num [ub_step]
theorem ub_step_pos : 0 < ub_step := ub_step_eq ▸ div_pos (log_pos one_lt_two) (by norm_num)

/-- `2 ^ (x / 2 ^ 16)`. -/
noncomputable def ue (x : ℝ) : ℝ := exp (x * ub_step)

theorem ue_pos (x : ℝ) : 0 < ue x := exp_pos _
theorem ue_add (x y : ℝ) : ue (x + y) = ue x * ue y := by simp only [ue, add_mul, exp_add]
theorem ue_sub (x y : ℝ) : ue (x - y) = ue x / ue y := by simp only [ue, sub_mul, exp_sub]
theorem ue_le {x y : ℝ} : ue x ≤ ue y ↔ x ≤ y := by simp [ue, ub_step_pos]
theorem ue_pow (x : ℝ) : ue x ^ n = ue (n * x) := by rw [ue, ue, ← exp_nat_mul, mul_assoc]
theorem ue_two : ue (k * 2 ^ 16) = 2 ^ k := by rw [← ue_pow, ue, ub_step_eq, mul_div_cancel₀ _ (by norm_num), exp_log two_pos]
theorem uv_eq : uv a = ue (a - 2 ^ 40) := by norm_num [ub_real, ue, ub_one]

@[simp] theorem uv_pos : 0 < uv a := exp_pos _

open Mathlib.Meta.Positivity Qq in
@[positivity Numerics.ub_real _]
def evalUv : PositivityExt where eval {u α} _ pα? e :=
  match pα? with | none => pure .none | some _ => do
  match u, α, e with
  | 0, ~q(ℝ), ~q(Numerics.ub_real $a) =>
    assertInstancesCommute
    pure (.positive q(uv_pos $a))
  | _, _, _ => throwError "not ub_real"

@[simp] theorem uv_nonneg : 0 ≤ uv a := (uv_pos a).le
@[simp] theorem uv_le_uv {a b : ℕ} : uv a ≤ uv b ↔ a ≤ b := by simp [uv_eq, ue_le]
@[simp] theorem uv_lt_uv {a b : ℕ} : uv a < uv b ↔ a < b := lt_iff_lt_of_le_iff_le uv_le_uv
@[gcongr] theorem uv_mono {a b : ℕ} (h : a ≤ b) : uv a ≤ uv b := uv_le_uv.2 h
@[simp] theorem uv_max : uv (max a b) = max (uv a) (uv b) := Monotone.map_max fun _ _ => uv_mono
@[simp] theorem uv_min : uv (min a b) = min (uv a) (uv b) := Monotone.map_min fun _ _ => uv_mono
@[simp] theorem uv_one : uv ub_one = 1 := by simp [ub_real]

theorem uv_shl : uv (a + k * 2 ^ 16) = uv a * 2 ^ k := by
  rw [uv_eq, uv_eq, ← ue_two k, ← ue_add]; congr 1; push_cast; /-> ⊢ ↑a + ↑k * 65536 - 2 ^ 40 = ↑a - 2 ^ 40 + ↑k * 2 ^ 16 -/ ring

theorem uv_shr : uv a / 2 ^ k ≤ uv (a - k * 2 ^ 16) := by
  rw [div_le_iff₀ (by positivity), ← uv_shl, uv_le_uv]; /-> ⊢ a ≤ a - k * 2 ^ 16 + k * 2 ^ 16 -/ omega

@[simp] theorem uv_ulp : uv ub_ulp = 1 / 2 ^ 60 := by rw [eq_div_iff (by positivity), ← uv_shl]; /-> ⊢ uv (ub_ulp + 60 * 2 ^ 16) = 1 -/ exact uv_one

theorem uv_mul_le {a b c d : ℕ} : uv a * uv b ≤ uv c * uv d ↔ a + b ≤ c + d := by
  simp only [uv_eq, ← ue_add, ue_le, sub_add_sub_comm, sub_le_sub_iff_right]; /-> ⊢ ↑a + ↑b ≤ ↑c + ↑d ↔ a + b ≤ c + d -/ norm_cast

theorem uv_mul : uv a * uv b ≤ uv (ub_mul a b) := by
  simpa using (uv_mul_le (c := ub_mul a b) (d := ub_one)).2 (show a + b ≤ _ by rw [ub_mul]; /-> ⊢ a + b ≤ a + b - ub_one + ub_one -/ omega)

theorem uv_div : uv a / uv b ≤ uv (ub_div a b) := by
  simpa [div_le_iff₀] using (uv_mul_le (c := ub_div a b) (d := b)).2 (show a + ub_one ≤ _ by rw [ub_div]; /-> ⊢ a + ub_one ≤ a + ub_one - b + b -/ omega)

theorem uv_pow : uv a ^ n ≤ uv (ub_pow a n) := by
  have : a * n + 2 ^ 40 ≤ ub_pow a n + 2 ^ 40 * n := by rw [ub_pow, ub_one]; /-> ⊢ a * n + 2 ^ 40 ≤ a * n + 2 ^ 40 - 2 ^ 40 * n + 2 ^ 40 * n -/ omega
  rify at this
  --> this : ↑a * ↑n + 2 ^ 40 ≤ ↑(ub_pow a n) + 2 ^ 40 * ↑n
  rw [uv_eq, uv_eq, ue_pow, ue_le]; /-> ⊢ ↑n * (↑a - 2 ^ 40) ≤ ↑(ub_pow a n) - 2 ^ 40 -/ linarith

theorem uv_sqrt : √(uv a) ≤ uv (ub_sqrt a) := by
  simpa [sqrt_le_iff, sq] using (uv_mul_le (c := ub_sqrt a) (d := ub_sqrt a)).2 (show a + ub_one ≤ _ by rw [ub_sqrt]; /-> ⊢ a + ub_one ≤ (a + (ub_one + 1)) / 2 + (a + (ub_one + 1)) / 2 -/ omega)

theorem ub_log_spec {n : ℕ} (h1 : 1 ≤ x) (h : x ≤ 2 ^ n) : x ≤ ue (ub_log x n) ∧ ue (ub_log x n - 2) ≤ x := by
  obtain ⟨y, rfl⟩ : ∃ y, ue y = x := ⟨log x / ub_step, by rw [ue, div_mul_cancel₀ _ ub_step_pos.ne', exp_log (by linarith)]⟩
  --> ⊢ ue y ≤ ue ↑(ub_log (ue y) n) ∧ ue (↑(ub_log (ue y) n) - 2) ≤ ue y
  rw [← ue_two, ue_le] at h
  --> h : y ≤ ↑n * 2 ^ 16
  rw [← pow_zero 2, ← ue_two, ue_le, Nat.cast_zero] at h1
  --> h1 : 0 * 2 ^ 16 ≤ y
  have hn : (n + 1 : ℝ) ≤ 2 ^ n := mod_cast n.lt_two_pow_self
  rw [ue_le, ue_le, ub_log, ue, log_exp, mul_div_cancel_right₀ _ ub_step_pos.ne']
  --> ⊢ y ≤ ↑(fx_bits (y + 1.25) (n + 24)) ∧ ↑(fx_bits (y + 1.25) (n + 24)) - 2 ≤ y
  have := fx_bits_near (x := y + 1.25) (n := n + 24) (by linarith) (by rw [pow_add, pow_add]; /-> ⊢ y + 1.25 < 2 ^ n * 2 ^ 24 * 2 ^ 1 -/ linarith)
  --> this : y + 1.25 - 1 < ↑(fx_bits (y + 1.25) (n + 24)) ∧ ↑(fx_bits (y + 1.25) (n + 24)) ≤ y + 1.25
  lin2 [this]

theorem uv_add : uv a + uv b ≤ uv (ub_add a b) := by
  rw [← max_add_min (uv a), ← uv_max, ← uv_min, ub_add]
  --> ⊢ uv (max a b) + uv (min a b) ≤ uv (max a b + ub_addT (min ((max a b - min a b) / 256) 4096))
  have : min a b + 256 * min ((max a b - min a b) / 256) 4096 ≤ max a b := by omega
  rw [ub_addT, ← neg_mul, ← ue]
  --> ⊢ uv (max a b) + uv (min a b) ≤ uv (max a b + ub_log (1 + ue (-↑(256 * min ((max a b - min a b) / 256) 4096))) 1)
  generalize 256 * min ((max a b - min a b) / 256) 4096 = d at *
  --> d : ℕ;  this : min a b + d ≤ max a b
  --> ⊢ uv (max a b) + uv (min a b) ≤ uv (max a b + ub_log (1 + ue (-↑d)) 1)
  generalize min a b = l, max a b = u at *
  --> l u : ℕ;  this : l + d ≤ u  ⊢ uv u + uv l ≤ uv (u + ub_log (1 + ue (-↑d)) 1)
  rify at this
  --> this : ↑l + ↑d ≤ ↑u
  have h : ue (-d) ≤ 1 := by simpa [ue] using mul_nonneg d.cast_nonneg ub_step_pos.le
  have h := mul_le_mul_of_nonneg_left (ub_log_spec (x := 1 + ue (-d)) (n := 1) (by linarith [ue_pos (-d)]) (by linarith)).1 (uv_nonneg u)
  --> h : uv u * (1 + ue (-↑d)) ≤ uv u * ue ↑(ub_log (1 + ue (-↑d)) 1)
  simp only [uv_eq, mul_add, mul_one, ← ue_add, Nat.cast_add, sub_add_eq_add_sub] at h ⊢
  --> h : ue (↑u - 2 ^ 40) + ue (↑u + -↑d - 2 ^ 40) ≤ ue (↑u + ↑(ub_log (1 + ue (-↑d)) 1) - 2 ^ 40)
  --> ⊢ ue (↑u - 2 ^ 40) + ue (↑l - 2 ^ 40) ≤ ue (↑u + ↑(ub_log (1 + ue (-↑d)) 1) - 2 ^ 40)
  refine le_trans (add_le_add le_rfl (ue_le.2 ?_)) h
  --> ⊢ ↑l - 2 ^ 40 ≤ ↑u + -↑d - 2 ^ 40
  linarith only [this]

theorem ub_logT_spec {n : ℕ} (h : 1 ≤ n) : n ≤ ue (ub_logT n) ∧ ue (ub_logT n - 2) ≤ n := by
  rw [ub_logT, max_eq_left h]; /-> ⊢ ↑n ≤ ue ↑(ub_log (↑n) n) ∧ ue (↑(ub_log (↑n) n) - 2) ≤ ↑n -/ exact ub_log_spec (mod_cast h) (mod_cast n.lt_two_pow_self.le)

theorem uv_nat : n ≤ uv (ub_nat n) := by
  unfold ub_nat; extract_lets k; clear_value k; rw [fw_pow_eq]; split_ifs with h
  --> k : ℕ;  h : n = 0  ⊢ ↑n ≤ uv 0
  · simp [h]
  --> k : ℕ;  h : ¬n = 0
  --> ⊢ ↑n ≤ uv (ub_logT ((n * 2 ^ k - 1) / 2 ^ 52 + 1) + (ub_one + 52 * 2 ^ 16) - k * 2 ^ 16)
  obtain ⟨j1, hj⟩ : 1 ≤ (n * 2 ^ k - 1) / 2 ^ 52 + 1 ∧ n * 2 ^ k ≤ ((n * 2 ^ k - 1) / 2 ^ 52 + 1) * 2 ^ 52 := by omega
  generalize 52 = s at *
  --> s : ℕ;  j1 : 1 ≤ (n * 2 ^ k - 1) / 2 ^ s + 1;  hj : n * 2 ^ k ≤ ((n * 2 ^ k - 1) / 2 ^ s + 1) * 2 ^ s
  --> ⊢ ↑n ≤ uv (ub_logT ((n * 2 ^ k - 1) / 2 ^ s + 1) + (ub_one + s * 2 ^ 16) - k * 2 ^ 16)
  generalize (n * 2 ^ k - 1) / 2 ^ s = j at *
  --> j : ℕ;  j1 : 1 ≤ j + 1;  hj : n * 2 ^ k ≤ (j + 1) * 2 ^ s
  --> ⊢ ↑n ≤ uv (ub_logT (j + 1) + (ub_one + s * 2 ^ 16) - k * 2 ^ 16)
  refine le_trans ?_ (uv_shr _ k)
  --> ⊢ ↑n ≤ uv (ub_logT (j + 1) + (ub_one + s * 2 ^ 16)) / 2 ^ k
  rw [← add_assoc, uv_shl _ s, ub_real, Nat.cast_add, add_sub_cancel_right, ← ue, le_div_iff₀ (by positivity)]
  --> ⊢ ↑n * 2 ^ k ≤ ue ↑(ub_logT (j + 1)) * 2 ^ s
  grw [← (ub_logT_spec j1).1]
  --> ⊢ ↑n * 2 ^ k ≤ ↑(j + 1) * 2 ^ s
  exact_mod_cast hj

theorem uv_inv : 1 / n ≤ uv (ub_inv n) := by
  rcases n.eq_zero_or_pos with rfl | n0
  --> ⊢ 1 / ↑0 ≤ uv (ub_inv 0)
  · simp
  --> n0 : n > 0
  unfold ub_inv; extract_lets k; rw [fw_pow_eq]
  --> k : ℕ  ⊢ 1 / ↑n ≤ uv (k * 2 ^ 16 + (ub_one - 52 * 2 ^ 16 + 2) - ub_logT (n * 2 ^ k / 2 ^ 52))
  have : 2 ^ 63 ≤ n * 2 ^ k := by
    rcases lt_or_ge n (2 ^ 63) with h | h
    swap; /-> h : 2 ^ 63 ≤ n -/ exact h.trans (Nat.le_mul_of_pos_right _ k.two_pow_pos)
    --> h : n < 2 ^ 63
    have := Nat.mul_le_mul_right (2 ^ k) ((fw_len_spec (by omega) h).2.2 n0.ne')
    --> this : 2 ^ fw_len n * 2 ^ k ≤ 2 * n * 2 ^ k
    have := (Nat.pow_le_pow_right two_pos (show 64 ≤ fw_len n + k by have : k = 64 - max (fw_len n) 1 := rfl; have := (fw_len_spec (by omega) h).2.1; cases e : fw_len n <;> rw [e] at this <;> omega)).trans (pow_add 2 _ _ ▸ this)
    --> this : 2 ^ 64 ≤ 2 * n * 2 ^ k
    linarith
  clear_value k
  have h := (ub_logT_spec (n := n * 2 ^ k / 2 ^ 52) (by omega)).2.trans Nat.cast_div_le
  --> h : ue (↑(ub_logT (n * 2 ^ k / 2 ^ 52)) - 2) ≤ ↑(n * 2 ^ k) / ↑(2 ^ 52)
  generalize ub_logT _ = t at *
  --> t : ℕ;  h : ue (↑t - 2) ≤ ↑(n * 2 ^ k) / ↑(2 ^ 52)
  --> ⊢ 1 / ↑n ≤ uv (k * 2 ^ 16 + (ub_one - 52 * 2 ^ 16 + 2) - t)
  rw [Nat.cast_mul, Nat.cast_pow, Nat.cast_pow, Nat.cast_ofNat, ← ue_two, ← ue_two 52, mul_div_assoc, ← ue_sub, ← div_le_iff₀ (ue_pos _), ← ue_sub] at h
  --> h : ue (↑t - 2 - (↑k * 2 ^ 16 - ↑52 * 2 ^ 16)) ≤ ↑n
  refine (one_div_le_one_div_of_le (ue_pos _) h).trans ?_
  --> ⊢ 1 / ue (↑t - 2 - (↑k * 2 ^ 16 - ↑52 * 2 ^ 16)) ≤ uv (k * 2 ^ 16 + (ub_one - 52 * 2 ^ 16 + 2) - t)
  have : k * 2 ^ 16 + 2 ^ 40 + 2 ≤ k * 2 ^ 16 + (ub_one - 52 * 2 ^ 16 + 2) - t + t + 52 * 2 ^ 16 := by rw [ub_one]; /-> ⊢ k * 2 ^ 16 + 2 ^ 40 + 2 ≤ k * 2 ^ 16 + (2 ^ 40 - 52 * 2 ^ 16 + 2) - t + t + 52 * 2 ^ 16 -/ omega
  generalize k * 2 ^ 16 + (ub_one - 52 * 2 ^ 16 + 2) - t = r at *
  --> r : ℕ;  this : k * 2 ^ 16 + 2 ^ 40 + 2 ≤ r + t + 52 * 2 ^ 16
  --> ⊢ 1 / ue (↑t - 2 - (↑k * 2 ^ 16 - ↑52 * 2 ^ 16)) ≤ uv r
  rify at this
  --> this : ↑k * 2 ^ 16 + 2 ^ 40 + 2 ≤ ↑r + ↑t + 52 * 2 ^ 16
  rw [← pow_zero 2, ← ue_two, ← ue_sub, uv_eq, ue_le, Nat.cast_zero, Nat.cast_ofNat]; /-> ⊢ 0 * 2 ^ 16 - (↑t - 2 - (↑k * 2 ^ 16 - 52 * 2 ^ 16)) ≤ ↑r - 2 ^ 40 -/ linarith only [this]

theorem uv_ceil : uv a ≤ ub_ceil a := by
  unfold ub_ceil; extract_lets j m
  --> j m : ℕ
  --> ⊢ uv a ≤ ↑(if j < 30 * 1024 then m * fw_pow (j / 1024) / 2 ^ 30 + 1 else m * fw_pow (j / 1024 - 30))
  have hm : ue (64 * (j % 1024) : ℕ) * 2 ^ 30 ≤ m := by
    have h : ue (64 * (j % 1024) : ℕ) ≤ 2 ^ 1 := by rw [← ue_two, ue_le]; norm_cast; /-> ⊢ 64 * (j % 1024) ≤ 1 * 2 ^ 16 -/ omega
    have := fx_bits_near (x := ue (64 * (j % 1024) : ℕ) * 2 ^ 30 + 1.25) (n := 32) (by unfold ue; positivity) (by linarith)
    --> this : ue ↑(64 * (j % 1024)) * 2 ^ 30 + 1.25 - 1 < ↑(fx_bits (ue ↑(64 * (j % 1024)) * 2 ^ 30 + 1.25) 32) ∧ ↑(fx_bits (ue ↑(64 * (j % 1024)) * 2 ^ 30 + 1.25) 32) ≤ ue ↑(64 * (j % 1024)) * 2 ^ 30 + 1.25
    simp only [m, ub_expT, Nat.cast_pow, Nat.cast_ofNat]
    --> ⊢ ue ↑(64 * (j % 1024)) * 2 ^ 30 ≤ ↑(fx_bits (rexp (↑(64 * (j % 1024)) * ub_step) * 2 ^ 30 + 1.25) 32)
    rw [← ue]; /-> ⊢ ue ↑(64 * (j % 1024)) * 2 ^ 30 ≤ ↑(fx_bits (ue ↑(64 * (j % 1024)) * 2 ^ 30 + 1.25) 32) -/ linarith
  have : uv a * 2 ^ 30 ≤ (m * 2 ^ (j / 1024) : ℕ) := by
    grw [Nat.cast_mul, ← hm, mul_right_comm, Nat.cast_pow, Nat.cast_ofNat, ← ue_two (j / _), ← ue_add, uv_eq]
    --> ⊢ ue (↑a - 2 ^ 40) * 2 ^ 30 ≤ ue (↑(64 * (j % 1024)) + ↑(j / 1024) * 2 ^ 16) * 2 ^ 30
    refine mul_le_mul_of_nonneg_right (ue_le.2 (sub_le_iff_le_add.2 ?_)) (by positivity)
    --> ⊢ ↑a ≤ ↑(64 * (j % 1024)) + ↑(j / 1024) * 2 ^ 16 + 2 ^ 40
    have := ub_one_eq
    --> this : ub_one = 2 ^ 40
    norm_cast; /-> ⊢ a ≤ 64 * (j % 1024) + j / 1024 * 2 ^ 16 + 2 ^ 40 -/ omega
  simp only [fw_pow_eq]; split_ifs with h
  --> h : j < 30 * 1024  ⊢ uv a ≤ ↑(m * 2 ^ (j / 1024) / 2 ^ 30 + 1)
  · have h := (cast_ndiv (m * 2 ^ (j / 1024)) (2 ^ 30)).1
    --> h : ↑(m * 2 ^ (j / 1024)) / ↑(2 ^ 30) - 1 < ↑(m * 2 ^ (j / 1024) / 2 ^ 30)
    rw [Nat.cast_pow, Nat.cast_ofNat] at h
    --> h : ↑(m * 2 ^ (j / 1024)) / 2 ^ 30 - 1 < ↑(m * 2 ^ (j / 1024) / 2 ^ 30)
    rw [Nat.cast_succ]; /-> ⊢ uv a ≤ ↑(m * 2 ^ (j / 1024) / 2 ^ 30) + 1 -/ linarith only [h, this]
  --> h : ¬j < 30 * 1024  ⊢ uv a ≤ ↑(m * 2 ^ (j / 1024 - 30))
  · rw [show j / 1024 = j / 1024 - 30 + 30 by omega, pow_add] at this
    --> this : uv a * 2 ^ 30 ≤ ↑(m * (2 ^ (j / 1024 - 30) * 2 ^ 30))
    push_cast at this ⊢; /-> this : uv a * 2 ^ 30 ≤ ↑m * (2 ^ (j / 1024 - 30) * 1073741824)  ⊢ uv a ≤ ↑m * 2 ^ (j / 1024 - 30) -/ linarith only [this]

theorem abs_fv_le : |fv a| ≤ uv (ub_mul (ub_nat (fx_mag a)) ub_ulp) := by grw [← uv_mul, uv_ulp, ← uv_nat, cast_fx_mag]; /-> ⊢ |fv a| ≤ 2 ^ 60 * |fv a| * (1 / 2 ^ 60) -/ linarith

/-- A long sum, in units of `m`. -/
theorem uv_sum (m : ℕ) (f : ℕ → ℕ) :
    ∑ k ∈ Finset.range n, uv (f k) ≤ uv (ub_mul (ub_nat (∑ k ∈ Finset.range n, ub_ceil (ub_div (f k) m))) m) := by
  have := uv_pos m
  --> this : 0 < uv m
  grw [← uv_mul, ← uv_nat, Nat.cast_sum, Finset.sum_mul]
  --> ⊢ ∑ k ∈ Finset.range n, uv (f k) ≤ ∑ i ∈ Finset.range n, ↑(ub_ceil (ub_div (f i) m)) * uv m
  gcongr
  --> k : ℕ;  a✝ : k ∈ Finset.range n  ⊢ uv (f k) ≤ ↑(ub_ceil (ub_div (f k) m)) * uv m
  grw [← uv_ceil, ← uv_div, div_mul_cancel₀ _ this.ne']

attribute [irreducible] ub_real ub_mul ub_div ub_pow ub_sqrt ub_add ub_nat ub_inv ub_ceil ub_log

end L.Fx
end

section -- L.Encl.Step
/-! # One step of an enclosure. -/

set_option autoImplicit false
set_option maxHeartbeats 100000

noncomputable section
namespace L.Encl
open Numerics Real Fx Wiener

scoped notation:max "nv " a:max => ((a : ℕ) : ℝ) / 2 ^ 30
scoped notation:max "wv " a:max => ((a : ℕ) : ℝ) / 2 ^ 60

variable {X : Type} [Dom X] {f : X → ℝ} {a b c s q R P m n e : ℕ} {x y α β ρ : ℝ}

theorem cv_add : ((a + b : ℕ) : ℝ) / x = a / x + b / x := by push_cast; /-> ⊢ (↑a + ↑b) / x = ↑a / x + ↑b / x -/ ring

theorem cv_two : ((2 * a : ℕ) : ℝ) / x = 2 * (a / x) := by push_cast; /-> ⊢ 2 * ↑a / x = 2 * (↑a / x) -/ ring

theorem up_spec (a b : ℕ) : nv a * nv b ≤ nv (ec_up a b) ∧ nv (ec_up a b) ≤ nv a * nv b + 1 / 2 ^ 30 := by
  have := cast_ndiv (a * b) (2 ^ 30)
  --> this : ↑(a * b) / ↑(2 ^ 30) - 1 < ↑(a * b / 2 ^ 30) ∧ ↑(a * b / 2 ^ 30) ≤ ↑(a * b) / ↑(2 ^ 30)
  rw [ec_up]; push_cast at *; /-> this : ↑a * ↑b / 1073741824 - 1 < ↑(a * b / 1073741824) ∧ ↑(a * b / 1073741824) ≤ ↑a * ↑b / 1073741824  ⊢ ↑a / 2 ^ 30 * (↑b / 2 ^ 30) ≤ (↑(a * b / 1073741824) + 1) / 2 ^ 30 ∧ (↑(a * b / 1073741824) + 1) / 2 ^ 30 ≤ … -/ lin2 [this.1, this.2]

theorem nv_up (a b : ℕ) : nv a * nv b ≤ nv (ec_up a b) := (up_spec a b).1

theorem mul_spec (a b : ℕ) : wv a * nv b ≤ wv (ec_mul a b) ∧ wv (ec_mul a b) ≤ wv a * nv b + 1 / 2 ^ 60 := by
  have := up_spec (a % 2 ^ 30) b
  --> this : ↑(a % 2 ^ 30) / 2 ^ 30 * (↑b / 2 ^ 30) ≤ ↑(ec_up (a % 2 ^ 30) b) / 2 ^ 30 ∧ ↑(ec_up (a % 2 ^ 30) b) / 2 ^ 30 ≤ ↑(a % 2 ^ 30) / 2 ^ 30 * (↑b / 2 ^ 30) + 1 / 2 ^ 30
  have e : (a : ℝ) = 2 ^ 30 * (a / 2 ^ 30 : ℕ) + (a % 2 ^ 30 : ℕ) := mod_cast (Nat.div_add_mod ..).symm
  rw [ec_mul, e, Nat.cast_add, Nat.cast_mul]; /-> ⊢ (2 ^ 30 * ↑(a / 2 ^ 30) + ↑(a % 2 ^ 30)) / 2 ^ 60 * (↑b / 2 ^ 30) ≤ (↑(a / 2 ^ 30) * ↑b + ↑(ec_up (a % 2 ^ 30) b)) / 2 ^ 60 ∧ (↑(a / 2 ^ 30) * ↑b + ↑(ec_up (a % 2 ^ 30) b)) / 2 ^ 60 ≤ (2 ^ 30 * ↑(a / 2 ^ 30) + ↑(a % 2 ^ 30)) / 2 ^ 60 * (↑b / 2 ^ 30) + 1 / 2 ^ 60 -/ lin2 [this.1, this.2]

theorem wv_mul (a b : ℕ) : wv a * nv b ≤ wv (ec_mul a b) := (mul_spec a b).1

theorem narrow (a : ℕ) : nv (a / 2 ^ 30) ≤ wv a ∧ wv a ≤ nv (a / 2 ^ 30 + 1) := by
  have := cast_ndiv a (2 ^ 30)
  --> this : ↑a / ↑(2 ^ 30) - 1 < ↑(a / 2 ^ 30) ∧ ↑(a / 2 ^ 30) ≤ ↑a / ↑(2 ^ 30)
  push_cast at *; /-> this : ↑a / 1073741824 - 1 < ↑(a / 1073741824) ∧ ↑(a / 1073741824) ≤ ↑a / 1073741824  ⊢ ↑(a / 1073741824) / 2 ^ 30 ≤ ↑a / 2 ^ 60 ∧ ↑a / 2 ^ 60 ≤ (↑(a / 1073741824) + 1) / 2 ^ 30 -/ lin2 [this.1, this.2]

theorem near_spec (h : |wv n - x| ≤ 17 / 2 ^ 60) (h0 : 0 ≤ x) :
    x ≤ nv (n / 2 ^ 30 + 2) ∧ nv (n / 2 ^ 30 - 1) ≤ x ∧ (n / 2 ^ 30 - 1 ≠ 0 → nv (n / 2 ^ 30 - 1) < x) := by
  obtain ⟨h1, h2⟩ := narrow n
  --> h1 : ↑(n / 2 ^ 30) / 2 ^ 30 ≤ ↑n / 2 ^ 60;  h2 : ↑n / 2 ^ 60 ≤ ↑(n / 2 ^ 30 + 1) / 2 ^ 30
  obtain ⟨h3, h4⟩ := abs_le.1 h
  --> h3 : -(17 / 2 ^ 60) ≤ ↑n / 2 ^ 60 - x;  h4 : ↑n / 2 ^ 60 - x ≤ 17 / 2 ^ 60
  generalize n / 2 ^ 30 = k at *
  --> k : ℕ;  h1 : ↑k / 2 ^ 30 ≤ ↑n / 2 ^ 60;  h2 : ↑n / 2 ^ 60 ≤ ↑(k + 1) / 2 ^ 30
  --> ⊢ x ≤ ↑(k + 2) / 2 ^ 30 ∧ ↑(k - 1) / 2 ^ 30 ≤ x ∧ (k - 1 ≠ 0 → ↑(k - 1) / 2 ^ 30 < x)
  cases k <;> push_cast at * <;> refine ⟨by linarith, by linarith, fun _ => ?_⟩
  --> h1 : 0 / 2 ^ 30 ≤ ↑n / 2 ^ 60;  h2 : ↑n / 2 ^ 60 ≤ 1 / 2 ^ 30;  x✝ : 0 ≠ 0  ⊢ 0 / 2 ^ 30 < x
  · omega
  --> h1 : (↑n✝ + 1) / 2 ^ 30 ≤ ↑n / 2 ^ 60;  h2 : ↑n / 2 ^ 60 ≤ (↑n✝ + 1 + 1) / 2 ^ 30;  x✝ : n✝ ≠ 0
  --> ⊢ ↑n✝ / 2 ^ 30 < x
  · linarith

theorem near_pos (h : |fv a - x| ≤ 0.5 / 2 ^ 60) (h0 : 0 ≤ x) : |wv (fx_pos a) - x| ≤ 17 / 2 ^ 60 := by
  have := abs_max_sub_max_le_abs (fv a) x 0
  --> this : |max (fv a) 0 - max x 0| ≤ |fv a - x|
  rw [max_eq_left h0] at this
  --> this : |max (fv a) 0 - x| ≤ |fv a - x|
  rw [cast_fx_pos, mul_div_cancel_left₀ _ (by norm_num)]; /-> ⊢ |max (fv a) 0 - x| ≤ 17 / 2 ^ 60 -/ linarith

/-! ## Letters -/

def fly (δ : ℝ) (c : ℕ) (x : ℝ) : ℝ := δ + arcsin (ec_gR c * x)

theorem gR_eq (c : ℕ) : ∃ l : Letter, l.isFlight ∧ ec_gR c = r / l.size ∧ ((Letter.ofCode c).isFlight → l.size = (Letter.ofCode c).size) := by
  rw [ec_gR]; split_ifs with h
  --> h : c = 2  ⊢ ∃ l, l.isFlight = true ∧ 0.4 = r / l.size ∧ …
  · exact ⟨.axis, rfl, by norm_num [r], fun _ => by rw [h]; /-> x✝ : (Letter.ofCode c).isFlight = true  ⊢ Letter.axis.size = (Letter.ofCode 2).size -/ rfl⟩
  --> h : ¬c = 2  ⊢ ∃ l, l.isFlight = true ∧ 0.4 / √↑((c / 2 - 4 + 1) ^ 2 + 1) = r / l.size ∧ …
  refine ⟨.quad (c / 2 - 4 : ℕ), rfl, by norm_num [r, Letter.size_quad, add_comm], ?_⟩
  --> ⊢ (Letter.ofCode c).isFlight = true → (Letter.quad ↑(c / 2 - 4)).size = (Letter.ofCode c).size
  unfold Letter.ofCode
  split_ifs <;> simp only [Letter.isFlight, Bool.false_eq_true, false_imp_iff, Letter.size_quad, ← Int.cast_abs, Int.abs_eq_natAbs]
  --> h✝² : ¬c = 0;  h✝¹ : ¬c = 1;  h✝ : c = 3
  --> ⊢ True → √((1 + ↑↑(↑(c / 2 - 4)).natAbs) ^ 2 + 1) = √((1 + ↑↑(Int.natAbs 0)) ^ 2 + 1)
  all_goals intro; congr 6; omega

theorem gR_mem (c : ℕ) : 0 < ec_gR c ∧ ec_gR c ≤ 2 / 5 := by
  obtain ⟨l, -, h, -⟩ := gR_eq c
  --> l : Letter;  h : ec_gR c = r / l.size
  rw [h]; /-> ⊢ 0 < r / l.size ∧ r / l.size ≤ 2 / 5 -/ exact ⟨div_pos r_pos l.size_pos, div_le_self r_pos.le l.one_le_size⟩

theorem gR_of_flight (h : (Letter.ofCode c).isFlight) : ec_gR c = r / (Letter.ofCode c).size := by
  obtain ⟨l, -, e, H⟩ := gR_eq c
  --> l : Letter;  e : ec_gR c = r / l.size
  --> H : (Letter.ofCode c).isFlight = true → l.size = (Letter.ofCode c).size
  rw [e, H h]

theorem dirR_of_flight (h : (Letter.ofCode c).isFlight) : ec_dirR c = (Letter.ofCode c).dir := by
  by_cases H : c < 10
  --> H : c < 10
  · interval_cases c <;> simp_all [Letter.ofCode, Letter.isFlight, ec_dirR, Letter.dir, Letter.cB]
  --> H : ¬c < 10
  obtain ⟨k, e⟩ : ∃ k, c / 2 = k + 4 := ⟨c / 2 - 4, by omega⟩
  rw [Letter.ofCode, if_neg (by omega), if_neg (by omega), if_neg (by omega), if_neg (by omega), if_neg H,
    show (c : ℤ) / 2 = k + 4 by omega]
  --> ⊢ ec_dirR c = (Letter.quad (if c % 2 = 0 then ↑k + 4 - 4 else 4 - (↑k + 4))).dir
  simp only [ec_dirR, if_neg H, e, Letter.dir, Letter.cA, Letter.cB, div_div_div_cancel_right₀ (show √2 ≠ 0 by positivity)]
  --> ⊢ (if c % 2 = 0 then arctan (↑(k + 4 - 4) / ↑(k + 4 - 2)) else -arctan (↑(k + 4 - 4) / ↑(k + 4 - 2))) = arctan (↑… / (2 + |↑(if c % 2 = 0 then ↑k + 4 - 4 else 4 - (↑k + 4))|))
  split_ifs <;> simp [neg_div, add_comm (2 : ℝ)]

theorem map_of_flight (h : (Letter.ofCode c).isFlight) : (Letter.ofCode c).map x y = fly (ec_dirR c) c (sin x + sin y) := by
  rw [Letter.map_flight h, fly, gR_of_flight h, dirR_of_flight h, div_mul_eq_mul_div]

theorem map_of_turn (h : (Letter.ofCode c).isTurn) : (Letter.ofCode c).map x y = ec_dirR c + (x + y) / 2 := by
  have : c < 10 := by unfold Letter.ofCode at h; /-> h : (if c = 0 then Letter.stop else if c = 1 then Letter.turn 0 else if c = 2 then Letter.axis else if c = 3 then Letter.quad 0 else if c < 10 then Letter.turn (if c % 2 = 0 then ↑c / 2 - 1 else 1 - ↑c / 2) else Letter.quad (if c % 2 = 0 then ↑c / 2 - 4 else 4 - ↑c / 2)).isTurn = true -/ split_ifs at h <;> first | omega | cases h
  interval_cases c <;> norm_num [Letter.ofCode, Letter.isTurn, ec_dirR, Letter.map, neg_div] at *

theorem dir_spec (c : ℕ) : |fv (ec_dir c) - ec_dirR c| ≤ 0.5 / 2 ^ 60 := by
  refine fv_near _ ?_
  --> ⊢ |ec_dirR c| ≤ 2 ^ 100
  simp only [ec_dirR, apply_ite abs, abs_neg, ite_self]
  --> ⊢ (if c < 10 then |↑(c / 2 - 1) * π / 8| else |arctan (↑(c / 2 - 4) / ↑(c / 2 - 2))|) ≤ 2 ^ 100
  split_ifs
  --> h✝ : c < 10  ⊢ |↑(c / 2 - 1) * π / 8| ≤ 2 ^ 100
  · rw [abs_of_nonneg (by positivity)]; grw [show c / 2 - 1 ≤ 3 by omega, pi_le_four]; /-> ⊢ ↑3 * 4 / 8 ≤ 2 ^ 100 -/ norm_num
  --> h✝ : ¬c < 10  ⊢ |arctan (↑(c / 2 - 4) / ↑(c / 2 - 2))| ≤ 2 ^ 100
  · grw [abs_le.2 ⟨(neg_pi_div_two_lt_arctan _).le, (arctan_lt_pi_div_two _).le⟩, pi_le_four]; /-> ⊢ 4 / 2 ≤ 2 ^ 100 -/ norm_num

theorem g_spec (c : ℕ) : |fv (ec_g c) - ec_gR c| ≤ 0.5 / 2 ^ 60 :=
  fv_near _ (abs_le.2 (by lin2 [(gR_mem c).1, (gR_mem c).2]))

theorem gup_spec (c : ℕ) : ec_gR c ≤ nv (ec_gup (ec_g c)) ∧ nv (ec_gup (ec_g c) - 3) ≤ ec_gR c := by
  have := near_spec (near_pos (g_spec c) (gR_mem c).1.le) (gR_mem c).1.le
  --> this : ec_gR c ≤ ↑(fx_pos (ec_g c) / 2 ^ 30 + 2) / 2 ^ 30 ∧ ↑(fx_pos (ec_g c) / 2 ^ 30 - 1) / 2 ^ 30 ≤ ec_gR c ∧ (fx_pos (ec_g c) / 2 ^ 30 - 1 ≠ 0 → ↑(fx_pos (ec_g c) / 2 ^ 30 - 1) / 2 ^ 30 < ec_gR c)
  rw [ec_gup, show ∀ k, k + 2 - 3 = k - 1 by omega]; /-> ⊢ ec_gR c ≤ ↑(fx_pos (ec_g c) / 2 ^ 30 + 2) / 2 ^ 30 ∧ ↑(fx_pos (ec_g c) / 2 ^ 30 - 1) / 2 ^ 30 ≤ ec_gR c -/ tauto

theorem res_spec (c : ℕ) (h0 : |fv a - x| ≤ 17 / 2 ^ 60 ∧ |x| ≤ 1.1) (h1 : |fv s - α| ≤ 17 / 2 ^ 60)
    (h2 : |fv b - y| ≤ 17 / 2 ^ 60 ∧ |y| ≤ 1.1) : |ec_gR c * (x + y) - α| ≤ wv (ec_res a s b (ec_g c)) := by
  have key {a x} (h : |fv a - x| ≤ 17 / 2 ^ 60 ∧ |x| ≤ 1.1) : |fv (fx_mul (ec_g c) a) - ec_gR c * x| ≤ 9.5 / 2 ^ 60 := by
    have : |fv (ec_g c)| ≤ 0.401 := by
      have := abs_le.1 (g_spec c)
      --> this : -(0.5 / 2 ^ 60) ≤ fv (ec_g c) - ec_gR c ∧ fv (ec_g c) - ec_gR c ≤ 0.5 / 2 ^ 60
      exact abs_le.2 (by lin2 [(gR_mem c).1, (gR_mem c).2, this.1, this.2])
    rw [show ∀ t, t - ec_gR c * x = t - fv (ec_g c) * fv a + fv (ec_g c) * (fv a - x) + (fv (ec_g c) - ec_gR c) * x by intro; /-> ⊢ t✝ - ec_gR c * x = t✝ - fv (ec_g c) * fv a + fv (ec_g c) * (fv a - x) + (fv (ec_g c) - ec_gR c) * x -/ ring]
    --> ⊢ |fv (fx_mul (ec_g c) a) - fv (ec_g c) * fv a + fv (ec_g c) * (fv a - x) + (fv (ec_g c) - ec_gR c) * x| ≤ 9.5 / 2 ^ 60
    grw [abs_add_three, abs_mul, abs_mul, fv_mul, this, h.1, h.2, g_spec]; /-> ⊢ 2 / 2 ^ 60 + 0.401 * (17 / 2 ^ 60) + 0.5 / 2 ^ 60 * 1.1 ≤ 9.5 / 2 ^ 60 -/ norm_num
  have H := le_refl |fv (fx_mul (ec_g c) a) + fv (fx_mul (ec_g c) b) - fv s|
  --> H : |fv (fx_mul (ec_g c) a) + fv (fx_mul (ec_g c) b) - fv s| ≤ |fv (fx_mul (ec_g c) a) + fv (fx_mul (ec_g c) b) - fv s|
  have k0 := key h0
  --> k0 : |fv (fx_mul (ec_g c) a) - ec_gR c * x| ≤ 9.5 / 2 ^ 60
  have k2 := key h2
  --> k2 : |fv (fx_mul (ec_g c) b) - ec_gR c * y| ≤ 9.5 / 2 ^ 60
  simp only [ec_res, Nat.cast_add, cast_fx_mag, fv_sub, fv_add, Nat.cast_ofNat]
  --> ⊢ |ec_gR c * (x + y) - α| ≤ (2 ^ 60 * |fv (fx_mul (ec_g c) a) + fv (fx_mul (ec_g c) b) - fv s| + 36) / 2 ^ 60
  rw [abs_le] at H k0 k2 h1 ⊢; lin2 [H.1, H.2, k0.1, k0.2, k2.1, k2.2, h1.1, h1.2]

/-! ## Sines -/

theorem tail_le (k : ℕ) (h0 : 0 ≤ ρ) (h2 : ρ ≤ 2) {F : ℝ → ℝ} (h : ∀ x : ℝ, HasSum (fun n => x ^ (2 * n + k) / (2 * n + k).factorial) (F x)) :
    letI G (x : ℝ) := F x - ∑ n ∈ .range 2, x ^ (2 * n + k) / (2 * n + k).factorial
    G ρ ≤ (ρ / 2) ^ (4 + k) * G 2 := by
  refine hasSum_le (fun n => ?_) ((hasSum_nat_add_iff' 2).2 (h ρ)) (((hasSum_nat_add_iff' 2).2 (h 2)).mul_left _)
  --> n : ℕ
  --> ⊢ ρ ^ (2 * (n + 2) + k) / ↑(2 * (n + 2) + k).factorial ≤ (ρ / 2) ^ (4 + k) * (2 ^ (2 * (n + 2) + k) / ↑(2 * (n + 2) + k).factorial)
  grw [← pow_le_pow_of_le_one (a := ρ / 2) (by positivity) (by linarith) (show 4 + k ≤ 2 * (n + 2) + k by omega),
    ← mul_div_assoc, ← mul_pow, div_mul_cancel₀ _ two_ne_zero]

theorem sinh_cosh_le (h0 : 0 ≤ ρ) (h2 : ρ ≤ 2) :
    sinh ρ - ρ ≤ ρ ^ 3 * (1 / 6 + ρ ^ 2 / 108) ∧ cosh ρ - 1 ≤ ρ ^ 2 * (1 / 2 + ρ ^ 2 / 20) := by
  have e : exp 2 = exp 1 ^ 2 := by simp
  have s : sinh 2 ≤ 3.628 := by rw [sinh_eq, exp_neg, e]; grw [exp_one_lt_d9.le, exp_one_lt_d9.le]; /-> ⊢ (2.7182818286 ^ 2 - (2.7182818286 ^ 2)⁻¹) / 2 ≤ 3.628 -/ norm_num
  have c : cosh 2 ≤ 3.8 := by
    rw [cosh_eq, exp_neg, e]; nth_grw 1 [exp_one_lt_d9.le]; grw [← exp_one_gt_d9.le]; /-> ⊢ (2.7182818286 ^ 2 + (2.7182818283 ^ 2)⁻¹) / 2 ≤ 3.8 -/ norm_num
  have S := tail_le 1 h0 h2 hasSum_sinh
  --> S : (fun x => sinh x - ∑ n ∈ Finset.range 2, x ^ (2 * n + 1) / ↑(2 * n + 1).factorial) ρ ≤ (ρ / 2) ^ (4 + 1) * (fun x => sinh x - ∑ n ∈ Finset.range 2, x ^ (2 * n + 1) / ↑(2 * n + 1).factorial) 2
  have C := tail_le 0 h0 h2 hasSum_cosh
  --> C : (fun x => cosh x - ∑ n ∈ Finset.range 2, x ^ (2 * n + 0) / ↑(2 * n + 0).factorial) ρ ≤ (ρ / 2) ^ (4 + 0) * (fun x => cosh x - ∑ n ∈ Finset.range 2, x ^ (2 * n + 0) / ↑(2 * n + 0).factorial) 2
  beta_reduce at S C; grw [s] at S; grw [c] at C
  --> S : sinh ρ - ∑ n ∈ Finset.range 2, ρ ^ (2 * n + 1) / ↑(2 * n + 1).factorial ≤ (ρ / 2) ^ (4 + 1) * (3.628 - ∑ n ∈ Finset.range 2, 2 ^ (2 * n + 1) / ↑(2 * n + 1).factorial)
  --> C : cosh ρ - ∑ n ∈ Finset.range 2, ρ ^ (2 * n + 0) / ↑(2 * n + 0).factorial ≤ (ρ / 2) ^ (4 + 0) * (3.8 - ∑ n ∈ Finset.range 2, 2 ^ (2 * n + 0) / ↑(2 * n + 0).factorial)
  norm_num [Finset.sum_range_succ, Nat.factorial] at S C
  --> S : sinh ρ ≤ (ρ / 2) ^ 5 * (221 / 750) + (ρ + ρ ^ 3 / 6)
  --> C : cosh ρ ≤ (ρ / 2) ^ 4 * (4 / 5) + (1 + ρ ^ 2 / 2)
  lin2 [S, C, pow_nonneg h0 4, pow_nonneg h0 5]

theorem wle_bend (h : WLe f (wv R)) (hR : R ≤ 2 ^ 61) (ha : |α| ≤ nv c) (hb : |β| ≤ nv s) :
    WLe (fun z => α * (sin (f z) - f z) + β * (cos (f z) - 1)) (wv R * nv (ec_bend c s (R / 2 ^ 30 + 1))) := by
  have h0 := h.nonneg
  --> h0 : 0 ≤ ↑R / 2 ^ 60
  obtain ⟨S, C⟩ := sinh_cosh_le h0 (by grw [hR]; /-> ⊢ ↑(2 ^ 61) / 2 ^ 60 ≤ 2 -/ norm_num)
  --> S : sinh (↑R / 2 ^ 60) - ↑R / 2 ^ 60 ≤ (↑R / 2 ^ 60) ^ 3 * (1 / 6 + (↑R / 2 ^ 60) ^ 2 / 108)
  --> C : cosh (↑R / 2 ^ 60) - 1 ≤ (↑R / 2 ^ 60) ^ 2 * (1 / 2 + (↑R / 2 ^ 60) ^ 2 / 20)
  have hr := (narrow R).2
  --> hr : ↑R / 2 ^ 60 ≤ ↑(R / 2 ^ 30 + 1) / 2 ^ 30
  generalize R / 2 ^ 30 + 1 = r, wv R = ρ at *
  --> r : ℕ;  ρ : ℝ;  h : WLe f ρ;  h0 : 0 ≤ ρ;  S : sinh ρ - ρ ≤ ρ ^ 3 * (1 / 6 + ρ ^ 2 / 108)
  --> C : cosh ρ - 1 ≤ ρ ^ 2 * (1 / 2 + ρ ^ 2 / 20);  hr : ρ ≤ ↑r / 2 ^ 30
  --> ⊢ WLe (fun z => α * (sin (f z) - f z) + β * (cos (f z) - 1)) (ρ * (↑(ec_bend c s r) / 2 ^ 30))
  have : WLe (fun z => sin (f z) - f z) (sinh ρ - ρ) := by
    have e (a : ℝ) := (hasSum_nat_add_iff' 1).2 a.hasSum_sin
    --> e : ∀ (a : ℝ), HasSum (fun n => (-1) ^ (n + 1) * a ^ (2 * (n + 1) + 1) / ↑(2 * (n + 1) + 1).factorial) (sin a - ∑ i ∈ Finset.range 1, (-1) ^ i * a ^ (2 * i + 1) / ↑(2 * i + 1).factorial)
    have e' := (hasSum_nat_add_iff' 1).2 ρ.hasSum_sinh
    --> e' : HasSum (fun n => ρ ^ (2 * (n + 1) + 1) / ↑(2 * (n + 1) + 1).factorial) (sinh ρ - ∑ i ∈ Finset.range 1, ρ ^ (2 * i + 1) / ↑(2 * i + 1).factorial)
    simp only [Finset.sum_range_one, mul_zero, pow_zero, zero_add, pow_one, Nat.factorial_one, Nat.cast_one, div_one, one_mul] at e e'
    --> e : ∀ (a : ℝ), HasSum (fun n => (-1) ^ (n + 1) * a ^ (2 * (n + 1) + 1) / ↑(2 * (n + 1) + 1).factorial) (sin a - a)
    --> e' : HasSum (fun n => ρ ^ (2 * (n + 1) + 1) / ↑(2 * (n + 1) + 1).factorial) (sinh ρ - ρ)
    exact .of_hasSum (fun k => (((h.pow _).const_mul ((-1) ^ (k + 1))).mono (by simp)).div_const (Nat.cast_nonneg _)) e' fun x _ => e (f x)
  refine ((this.const_mul α).add (h.cos_sub_one.const_mul β)).mono ?_
  --> ⊢ |α| * (sinh ρ - ρ) + |β| * (cosh ρ - 1) ≤ ρ * (↑(ec_bend c s r) / 2 ^ 30)
  have hz : ρ ^ 2 ≤ nv (ec_up r r) := by grw [← nv_up, ← hr, ← hr, sq]
  rw [ec_bend]; generalize ec_up r r = z at *
  --> z : ℕ;  hz : ρ ^ 2 ≤ ↑z / 2 ^ 30
  --> ⊢ … ≤ ρ * (↑((ec_up c z * (178956972 + z / 108) + ec_up s r * (536870913 + z / 20)) / 2 ^ 30 + 1) / 2 ^ 30)
  have up (k : ℕ) : wv k ≤ nv (k / 2 ^ 30 + 1) := (narrow k).2
  grw [← up, S, C]
  --> ⊢ |α| * (ρ ^ 3 * (1 / 6 + ρ ^ 2 / 108)) + |β| * (ρ ^ 2 * (1 / 2 + ρ ^ 2 / 20)) ≤ ρ * (↑… / 2 ^ 60)
  calc _ = ρ * (|α| * ρ ^ 2 * (1 / 6 + ρ ^ 2 / 108) + |β| * ρ * (1 / 2 + ρ ^ 2 / 20)) := by ring
    _ ≤ ρ * (nv (ec_up c z) * nv (178956972 + z / 108) + nv (ec_up s r) * nv (536870913 + z / 20)) := by
      gcongr ρ * (?_ * ?_ + ?_ * ?_)
      --> ⊢ |α| * ρ ^ 2 ≤ ↑(ec_up c z) / 2 ^ 30
      · grw [ha, hz, nv_up]
      --> ⊢ 1 / 6 + ρ ^ 2 / 108 ≤ ↑(178956972 + z / 108) / 2 ^ 30
      · have := cast_ndiv z 108; push_cast at *; /-> hR : R ≤ 2305843009213693952;  this : ↑z / 108 - 1 < ↑(z / 108) ∧ ↑(z / 108) ≤ ↑z / 108;  up : ∀ (k : ℕ), ↑k / 2 ^ 60 ≤ (↑(k / 1073741824) + 1) / 2 ^ 30  ⊢ 1 / 6 + ρ ^ 2 / 108 ≤ (178956972 + ↑(z / 108)) / 2 ^ 30 -/ linarith only [hz, this.1]
      --> ⊢ |β| * ρ ≤ ↑(ec_up s r) / 2 ^ 30
      · grw [hb, hr, nv_up]
      --> ⊢ 1 / 2 + ρ ^ 2 / 20 ≤ ↑(536870913 + z / 20) / 2 ^ 30
      · have := cast_ndiv z 20; push_cast at *; /-> hR : R ≤ 2305843009213693952;  this : ↑z / 20 - 1 < ↑(z / 20) ∧ ↑(z / 20) ≤ ↑z / 20;  up : ∀ (k : ℕ), ↑k / 2 ^ 60 ≤ (↑(k / 1073741824) + 1) / 2 ^ 30  ⊢ 1 / 2 + ρ ^ 2 / 20 ≤ (536870913 + ↑(z / 20)) / 2 ^ 30 -/ linarith only [hz, this.1]
    _ = _ := by push_cast; /-> ⊢ ρ * (↑(ec_up c z) / 2 ^ 30 * ((178956972 + ↑(z / 108)) / 2 ^ 30) + ↑(ec_up s r) / 2 ^ 30 * ((536870913 + ↑(z / 20)) / 2 ^ 30)) = ρ * ((↑(ec_up c z) * (178956972 + ↑(z / 108)) + ↑(ec_up s r) * (536870913 + ↑(z / 20))) / 2 ^ 60) -/ ring

/-- `q` holds bounds on the cosine and sine of `x`. -/
structure Pair (x : ℝ) (q : ℕ) : Prop where
  c : |cos x| ≤ nv (ec_c q)
  s : |sin x| ≤ nv (ec_s q)
  l : nv (ec_l q) ≤ |cos x|

theorem sin_near (h : |fv a - x| ≤ 1 / 2 ^ 60) : |fv (fx_sin a) - sin x| ≤ 17 / 2 ^ 60 ∧ |sin x| ≤ 1.1 :=
  ⟨by grw [abs_sub_le _ (sin (fv a)), fv_sin, abs_sin_sub_sin_le, h]; norm_num, by grw [abs_sin_le_one]; /-> ⊢ 1 ≤ 1.1 -/ norm_num⟩

theorem pair_near (h : |fv a - x| ≤ 1 / 2 ^ 60) : Pair x (ec_pair (fx_cos a) (fx_sin a)) := by
  have key {a x} (h : |fv a - x| ≤ 17 / 2 ^ 60) := near_spec (n := fx_mag a)
    (by grw [cast_fx_mag, mul_div_cancel_left₀ _ (by norm_num), abs_abs_sub_abs_le_abs_sub, h]) (abs_nonneg x)
  --> key : ∀ {a : ℕ} {x : ℝ}, |fv a - x| ≤ 17 / 2 ^ 60 → |x| ≤ ↑(fx_mag a / 2 ^ 30 + 2) / 2 ^ 30 ∧ ↑(fx_mag a / 2 ^ 30 - 1) / 2 ^ 30 ≤ |x| ∧ (fx_mag a / 2 ^ 30 - 1 ≠ 0 → ↑(fx_mag a / 2 ^ 30 - 1) / 2 ^ 30 < |x|)
  obtain ⟨s1, s2, -⟩ := key (sin_near h).1
  --> s1 : |sin x| ≤ ↑(fx_mag (fx_sin a) / 2 ^ 30 + 2) / 2 ^ 30
  --> s2 : ↑(fx_mag (fx_sin a) / 2 ^ 30 - 1) / 2 ^ 30 ≤ |sin x|
  obtain ⟨c1, c2, -⟩ := @key (fx_cos a) (cos x) (by grw [abs_sub_le _ (cos (fv a)), fv_cos, abs_cos_sub_cos_le, h]; /-> ⊢ 16 / 2 ^ 60 + 1 / 2 ^ 60 ≤ 17 / 2 ^ 60 -/ norm_num)
  --> c1 : |cos x| ≤ ↑(fx_mag (fx_cos a) / 2 ^ 30 + 2) / 2 ^ 30
  --> c2 : ↑(fx_mag (fx_cos a) / 2 ^ 30 - 1) / 2 ^ 30 ≤ |cos x|
  have : fx_mag (fx_sin a) / 2 ^ 30 - 1 ≤ 2 ^ 30 := by exact_mod_cast (div_le_one (by norm_num)).1 (s2.trans (abs_sin_le_one _))
  rw [ec_pair]
  --> ⊢ Pair x (2 ^ 32 * (fx_mag (fx_cos a) / 2 ^ 30) + fx_mag (fx_sin a) / 2 ^ 30)
  refine ⟨c1.trans ?_, s1.trans ?_, c2.trans' ?_⟩ <;> simp only [ec_c, ec_s, ec_l] <;> gcongr 2 <;> omega

theorem chord_le (h0 : 0 ≤ x) (h : x ≤ y) (h1 : y ≤ π / 2) : (y - x) * ((cos x + cos y) * (1 + (y - x) ^ 2 / 12)) ≤ 2 * (sin y - sin x) := by
  have c : 0 ≤ cos ((y + x) / 2) := cos_nonneg_of_mem_Icc (by lin2 [h0, h, h1])
  have t0 : 0 ≤ (y - x) / 2 := by linarith
  have t1 : (y - x) / 2 ≤ 1 := by linarith [pi_le_four]
  rw [sin_sub_sin, add_comm (cos x), cos_add_cos]
  --> ⊢ (y - x) * (2 * cos ((y + x) / 2) * cos ((y - x) / 2) * (1 + (y - x) ^ 2 / 12)) ≤ 2 * (2 * sin ((y - x) / 2) * cos ((y + x) / 2))
  generalize e : (y - x) / 2 = t at *
  --> t : ℝ;  e : (y - x) / 2 = t;  t0 : 0 ≤ t;  t1 : t ≤ 1
  --> ⊢ (y - x) * (2 * cos ((y + x) / 2) * cos t * (1 + (y - x) ^ 2 / 12)) ≤ 2 * (2 * sin t * cos ((y + x) / 2))
  have C := (abs_le.1 (cos_bound (x := t) (by rwa [abs_of_nonneg t0]))).2
  --> C : cos t - (1 - t ^ 2 / 2) ≤ |t| ^ 4 * (5 / 96)
  rw [abs_of_nonneg t0] at C
  --> C : cos t - (1 - t ^ 2 / 2) ≤ t ^ 4 * (5 / 96)
  have : cos t * (t + t ^ 3 / 3) ≤ sin t := by
    linear_combination (t + t ^ 3 / 3) * C + sin_ge_sub_cube t0 + 5 / 288 * pow_le_pow_of_le_one t0 t1 (show 5 ≤ 7 by omega) + 28 / 288 * pow_nonneg t0 5
  rw [show y - x = 2 * t by linarith]; /-> ⊢ 2 * t * (2 * cos ((y + x) / 2) * cos t * (1 + (2 * t) ^ 2 / 12)) ≤ 2 * (2 * sin t * cos ((y + x) / 2)) -/ linear_combination 4 * cos ((y + x) / 2) * this

theorem lt_one_of_sq (h : x ^ 2 + y ^ 2 < 1) : y < 1 := by linarith [sq_nonneg x, sq_nonneg (y - 1)]

namespace Pair

theorem bend (h : Pair x q) (hf : WBall f x (wv R)) (hR : R ≤ 2 ^ 61) :
    WLe (fun z => sin (f z) - sin x - cos x * (f z - x)) (wv R * nv (ec_bend (ec_c q) (ec_s q) (R / 2 ^ 30 + 1))) :=
  (wle_bend hf.dist hR h.c h.s).congr fun z _ => by
    --> ⊢ sin (f z) - sin x - cos x * (f z - x) = cos x * (sin (f z - x) - (f z - x)) + sin x * (cos (f z - x) - 1)
    have := sin_add x (f z - x)
    --> this : sin (x + (f z - x)) = sin x * cos (f z - x) + cos x * sin (f z - x)
    rw [add_sub_cancel] at this; /-> this : sin (f z) = sin x * cos (f z - x) + cos x * sin (f z - x) -/ linarith

theorem sine (h : Pair x q) (hf : WBall f x (wv R)) (hR : R ≤ 2 ^ 61) : WBall (fun z => sin (f z)) (sin x) (wv (ec_sine q R)) :=
  ⟨((h.bend hf hR).add (hf.dist.const_mul (cos x))).cast (e' := by grw [ec_sine, ← wv_mul, cv_add, h.c]; /-> ⊢ ↑R / 2 ^ 60 * (↑(ec_bend (ec_c q) (ec_s q) (R / 2 ^ 30 + 1)) / 2 ^ 30) + ↑(ec_c q) / 2 ^ 30 * (↑R / 2 ^ 60) ≤ ↑R / 2 ^ 60 * (↑(ec_c q) / 2 ^ 30 + ↑(ec_bend (ec_c q) (ec_s q) (R / 2 ^ 30 + 1)) / 2 ^ 30) -/ linarith)⟩

theorem cosine (h : Pair x q) (hf : WBall f x (wv R)) (hR : R ≤ 2 ^ 61) : WLe (fun z => cos (f z)) (nv (ec_cosine q R)) := by
  refine (((wle_bend (α := -sin x) hf.dist hR (by rw [abs_neg]; exact h.s) h.c).sub (hf.dist.const_mul (sin x))).add
    (.const (cos x))).cast (fun z _ => ?_) ?_
  --> z : X;  x✝ : Inside z
  --> ⊢ cos (f z) = -sin x * (sin (f z - x) - (f z - x)) + cos x * (cos (f z - x) - 1) - sin x * (f z - x) + cos x
  · have := cos_add x (f z - x)
    --> this : cos (x + (f z - x)) = cos x * cos (f z - x) - sin x * sin (f z - x)
    rw [add_sub_cancel] at this; /-> this : cos (f z) = cos x * cos (f z - x) - sin x * sin (f z - x) -/ linarith
  --> ⊢ ↑R / 2 ^ 60 * (↑(ec_bend (ec_s q) (ec_c q) (R / 2 ^ 30 + 1)) / 2 ^ 30) + |sin x| * (↑R / 2 ^ 60) + |cos x| ≤ ↑(ec_cosine q R) / 2 ^ 30
  · grw [ec_cosine, cv_add, ← nv_up, ← (narrow R).2, cv_add, h.c, h.s]; /-> ⊢ … + ↑(ec_s q) / 2 ^ 30 * (↑R / 2 ^ 60) + ↑(ec_c q) / 2 ^ 30 ≤ ↑(ec_c q) / 2 ^ 30 + ↑R / 2 ^ 60 * (↑(ec_s q) / 2 ^ 30 + ↑(ec_bend (ec_s q) (ec_c q) (R / 2 ^ 30 + 1)) / 2 ^ 30) -/ linarith

theorem arc (h : Pair x q) (hx : |x| ≤ π / 2) (hf : WBall f (sin x) (wv n)) (hm : nv m ^ 2 + (|sin x| + wv n) ^ 2 < 1)
    (H : 2 * n < ec_room q m R) : WBall (fun z => arcsin (f z)) x (wv R) := by
  have h1 := lt_one_of_sq hm
  --> h1 : |sin x| + ↑n / 2 ^ 60 < 1
  have h0 := hf.nonneg
  --> h0 : 0 ≤ ↑n / 2 ^ 60
  have A := hf.arcsin h1
  --> A : WBall (fun x => arcsin (f x)) (arcsin (sin x)) (arcsin (|sin x| + ↑n / 2 ^ 60) - arcsin |sin x|)
  have e := abs_sin_eq_sin_abs_of_abs_le_pi (x := x) (by linarith [pi_pos])
  --> e : |sin x| = sin |x|
  have e' : arcsin |sin x| = |x| := by rw [e, arcsin_sin (by linarith [abs_nonneg x]) hx]
  rw [arcsin_sin' (abs_le.1 hx), e'] at A
  --> A : WBall (fun x => arcsin (f x)) x (arcsin (|sin x| + ↑n / 2 ^ 60) - |x|)
  refine A.mono (not_lt.1 fun lt => ?_)
  --> lt : ↑R / 2 ^ 60 < arcsin (|sin x| + ↑n / 2 ^ 60) - |x|  ⊢ False
  have k := chord_le (abs_nonneg x) (sub_nonneg.1 A.nonneg) (arcsin_le_pi_div_two _)
  --> k : (arcsin (|sin x| + ↑n / 2 ^ 60) - |x|) * ((cos |x| + cos (arcsin (|sin x| + ↑n / 2 ^ 60))) * (1 + (arcsin (|sin x| + ↑n / 2 ^ 60) - |x|) ^ 2 / 12)) ≤ 2 * (sin (arcsin (|sin x| + ↑n / 2 ^ 60)) - sin |x|)
  rw [sin_arcsin (by linarith [abs_nonneg (sin x)]) h1.le, ← e, cos_arcsin, cos_abs, ← abs_of_nonneg (cos_nonneg_of_mem_Icc (abs_le.1 hx))] at k
  --> k : … * ((|cos x| + √(1 - (|sin x| + ↑n / 2 ^ 60) ^ 2)) * …) ≤ 2 * (|sin x| + ↑n / 2 ^ 60 - |sin x|)
  grw [← lt.le, ← lt.le, ← h.l, ← le_sqrt_of_sq_le (lt_sub_iff_add_lt.2 hm).le] at k
  --> k : ↑R / 2 ^ 60 * ((↑(ec_l q) / 2 ^ 30 + ↑m / 2 ^ 30) * (1 + (↑R / 2 ^ 60) ^ 2 / 12)) ≤ …
  simp only [ec_room] at H
  --> H : 2 * n < ec_mul R ((ec_l q + m) * (2 ^ 30 + R / 2 ^ 30 * (R / 2 ^ 30) / 12884901888) / 2 ^ 30) - 1
  replace H := div_lt_div_of_pos_right (Nat.cast_lt.2 (Nat.add_lt_of_lt_sub H)) (show (0 : ℝ) < 2 ^ 60 by norm_num)
  --> H : ↑(2 * n + 1) / 2 ^ 60 < ↑(ec_mul R …) / 2 ^ 60
  grw [(mul_spec _ _).2, (narrow _).1, Nat.cast_mul, Nat.cast_add (2 ^ 30), Nat.cast_div_le, Nat.cast_mul, Nat.cast_div_le, Nat.cast_div_le] at H
  --> H : ↑(2 * n + 1) / 2 ^ 60 < ↑R / 2 ^ 60 * (↑(ec_l q + m) * (↑(2 ^ 30) + ↑R / ↑(2 ^ 30) * (↑R / ↑(2 ^ 30)) / ↑12884901888) / 2 ^ 60) + 1 / 2 ^ 60
  push_cast at H; /-> H : (2 * ↑n + 1) / 2 ^ 60 < ↑R / 2 ^ 60 * ((↑(ec_l q) + ↑m) * (1073741824 + ↑R / 1073741824 * (↑R / 1073741824) / 12884901888) / 2 ^ 60) + 1 / 2 ^ 60 -/ linarith only [H, k]

theorem flight (h : Pair x q) (H : ec_flight q R P (ec_gup (ec_g c)) e ≠ 0)
    (he : e < 2 ^ 60 → |x| ≤ π / 2 ∧ |ec_gR c * y - sin x| ≤ wv e) (hf : WBall f y (wv P)) :
    WBall (fun z => arcsin (ec_gR c * f z)) x (wv R) ∧
      WGe (fun z => r / ec_gR c * cos (arcsin (ec_gR c * f z))) (nv (ec_flight q R P (ec_gup (ec_g c)) e) / 5) := by
  have g0 := (gR_mem c).1
  --> g0 : 0 < ec_gR c
  have g1 := (gup_spec c).1
  --> g1 : ec_gR c ≤ ↑(ec_gup (ec_g c)) / 2 ^ 30
  generalize ec_gup _ = g at *
  --> g : ℕ;  H : ec_flight q R P g e ≠ 0;  g1 : ec_gR c ≤ ↑g / 2 ^ 30
  --> ⊢ … ∧ WGe … (↑(ec_flight q R P g e) / 2 ^ 30 / 5)
  simp only [ec_flight] at *
  --> H : (if 2 * (ec_mul P g + e) < ec_room q (ec_root (min ((ec_s q + (ec_mul P g + e) / 2 ^ 30) / 2 ^ 20) 1023)) R then 2 ^ 31 * ec_root (min ((ec_s q + (ec_mul P g + e) / 2 ^ 30) / 2 ^ 20) 1023) / g else 0) ≠ 0
  --> ⊢ … ∧ WGe … (↑(if 2 * (ec_mul P g + e) < ec_room q (ec_root (min ((ec_s q + (ec_mul P g + e) / 2 ^ 30) / 2 ^ 20) 1023)) R then 2 ^ 31 * ec_root (min ((ec_s q + (ec_mul P g + e) / 2 ^ 30) / 2 ^ 20) 1023) / g else 0) / 2 ^ 30 / 5)
  generalize hn : ec_mul P g + e = n at *
  --> n : ℕ;  hn : ec_mul P g + e = n
  --> H : (if 2 * n < ec_room q (ec_root (min ((ec_s q + n / 2 ^ 30) / 2 ^ 20) 1023)) R then 2 ^ 31 * ec_root (min ((ec_s q + n / 2 ^ 30) / 2 ^ 20) 1023) / g else 0) ≠ 0
  --> ⊢ … ∧ WGe … (↑(if 2 * n < ec_room q (ec_root (min ((ec_s q + n / 2 ^ 30) / 2 ^ 20) 1023)) R then 2 ^ 31 * ec_root (min ((ec_s q + n / 2 ^ 30) / 2 ^ 20) 1023) / g else 0) / 2 ^ 30 / 5)
  generalize hi : min _ 1023 = i at *
  --> i : ℕ;  hi : min ((ec_s q + n / 2 ^ 30) / 2 ^ 20) 1023 = i
  --> H : (if 2 * n < ec_room q (ec_root i) R then 2 ^ 31 * ec_root i / g else 0) ≠ 0
  --> ⊢ … ∧ WGe … (↑(if 2 * n < ec_room q (ec_root i) R then 2 ^ 31 * ec_root i / g else 0) / 2 ^ 30 / 5)
  obtain ⟨room, H⟩ := ite_ne_right_iff.1 H
  --> room : 2 * n < ec_room q (ec_root i) R;  H : 2 ^ 31 * ec_root i / g ≠ 0
  have hm : nv (ec_root i) ^ 2 < 1 - ((i + 1 : ℕ) / 1024) ^ 2 := by
    have : ec_root i ≠ 0 := fun h => by simp [h] at H
    rw [ec_root] at *
    --> H✝ : (if 2 * n < ec_room q (fx_pos (fx_of √(1 - (↑(i + 1) / 1024) ^ 2)) / 2 ^ 30 - 1) R then 2 ^ 31 * (fx_pos (fx_of √(1 - (↑(i + 1) / 1024) ^ 2)) / 2 ^ 30 - 1) / g else 0) ≠ 0
    --> room : 2 * n < ec_room q (fx_pos (fx_of √(1 - (↑(i + 1) / 1024) ^ 2)) / 2 ^ 30 - 1) R
    --> H : 2 ^ 31 * (fx_pos (fx_of √(1 - (↑(i + 1) / 1024) ^ 2)) / 2 ^ 30 - 1) / g ≠ 0
    --> this : fx_pos (fx_of √(1 - (↑(i + 1) / 1024) ^ 2)) / 2 ^ 30 - 1 ≠ 0
    --> ⊢ (↑(fx_pos (fx_of √(1 - (↑(i + 1) / 1024) ^ 2)) / 2 ^ 30 - 1) / 2 ^ 30) ^ 2 < 1 - (↑(i + 1) / 1024) ^ 2
    refine (lt_sqrt (by positivity)).1 ((near_spec (near_pos (fv_of ?_) (sqrt_nonneg _)) (sqrt_nonneg _)).2.2 this)
    --> ⊢ |√(1 - (↑(i + 1) / 1024) ^ 2)| ≤ 2 ^ 100
    grw [abs_of_nonneg (sqrt_nonneg _), sub_le_self _ (sq_nonneg _)]; /-> ⊢ √1 ≤ 2 ^ 100 -/ norm_num
  have : i ≠ 1023 := by rintro rfl; /-> hi : min ((ec_s q + n / 2 ^ 30) / 2 ^ 20) 1023 = 1023;  H✝ : (if 2 * n < ec_room q (ec_root 1023) R then 2 ^ 31 * ec_root 1023 / g else 0) ≠ 0;  room : 2 * n < ec_room q (ec_root 1023) R;  H : 2 ^ 31 * ec_root 1023 / g ≠ 0;  hm : (↑(ec_root 1023) / 2 ^ 30) ^ 2 < 1 - (↑(1023 + 1) / 1024) ^ 2  ⊢ False -/ exact (sq_nonneg _).not_gt (hm.trans_le (by norm_num))
  obtain ⟨hx, he⟩ := he (by omega)
  --> hx : |x| ≤ π / 2;  he : |ec_gR c * y - sin x| ≤ ↑e / 2 ^ 60
  have : |sin x| + wv n ≤ (i + 1 : ℕ) / 1024 := by
    grw [h.s, (narrow n).2, ← cv_add, show ec_s q + (n / 2 ^ 30 + 1) ≤ 2 ^ 20 * (i + 1) by omega]; push_cast; /-> ⊢ 1048576 * (↑i + 1) / 2 ^ 30 ≤ (↑i + 1) / 1024 -/ linarith
  grw [← this] at hm
  --> hm : (↑(ec_root i) / 2 ^ 30) ^ 2 < 1 - (|sin x| + ↑n / 2 ^ 60) ^ 2
  have S : WBall (fun z => ec_gR c * f z) (sin x) (wv n) :=
    (hf.const_mul' g0.le).move (by grw [he, ← hn, cv_add, ← wv_mul, g1, mul_comm])
  refine ⟨h.arc hx S (by linarith) room, ?_⟩
  --> ⊢ WGe (fun z => r / ec_gR c * cos (arcsin (ec_gR c * f z))) (↑(if 2 * n < ec_room q (ec_root i) R then 2 ^ 31 * ec_root i / g else 0) / 2 ^ 30 / 5)
  have T : WBall (fun z => 1 - (ec_gR c * f z) ^ 2) (1 - sin x ^ 2) ((|sin x| + wv n) ^ 2 - |sin x| ^ 2) := (S.mul S).neg.cast
  rw [sq_abs] at T
  --> T : WBall (fun z => 1 - (ec_gR c * f z) ^ 2) (1 - sin x ^ 2) ((|sin x| + ↑n / 2 ^ 60) ^ 2 - sin x ^ 2)
  simp only [cos_arcsin, if_pos room, r]
  --> ⊢ WGe (fun z => 2 / 5 / ec_gR c * √(1 - (ec_gR c * f z) ^ 2)) (↑(2 ^ 31 * ec_root i / g) / 2 ^ 30 / 5)
  refine ((T.sqrt (by linarith [sq_nonneg (nv (ec_root i))])).wge.const_mul (by positivity)).mono ?_
  --> ⊢ ↑(2 ^ 31 * ec_root i / g) / 2 ^ 30 / 5 ≤ 2 / 5 / ec_gR c * (√(1 - sin x ^ 2) - (√(1 - sin x ^ 2) - √(1 - sin x ^ 2 - ((|sin x| + ↑n / 2 ^ 60) ^ 2 - sin x ^ 2))))
  grw [sub_sub_cancel, sub_sub_sub_cancel_right, ← le_sqrt_of_sq_le hm.le, g1, Nat.cast_div_le]
  --> ⊢ ↑(2 ^ 31 * ec_root i) / ↑g / 2 ^ 30 / 5 ≤ 2 / 5 / (↑g / 2 ^ 30) * (↑(ec_root i) / 2 ^ 30)
  push_cast; rw [div_div_eq_mul_div]; /-> ⊢ 2147483648 * ↑(ec_root i) / ↑g / 2 ^ 30 / 5 ≤ 2 / 5 * 2 ^ 30 / ↑g * (↑(ec_root i) / 2 ^ 30) -/ exact le_of_eq (by ring)

end Pair

end L.Encl
end
end

section -- L.Encl.Encl
/-! # Enclosures of families of tracks. -/

set_option autoImplicit false
set_option maxHeartbeats 100000

noncomputable section
namespace L.Encl
open Numerics Real Fx Wiener

/-- The unit of `eB` and of pivots. -/
scoped notation:max "bv " a:max => ((a : ℕ) : ℝ) / 2 ^ 30 / 5

variable {X : Type} [Dom X] {p n i t ptr y x ry rx bad b : ℕ} {δ : ℕ → ℝ} {κ D G U A S Q E C R B : ℕ → ℕ} {v : X → ℕ → ℝ}
  {w : Word} {f g : X → ℝ}

def eqn (p : ℕ) (δ : ℕ → ℝ) (κ : ℕ → ℕ) (i : ℕ) (a b : ℝ) : ℝ :=
  if (i + p) % 2 = 1 then fly (δ i) (κ i) (sin a + sin b) else δ i + (a + b) / 2

theorem contracts_eqn (p n : ℕ) (δ : ℕ → ℝ) (κ : ℕ → ℕ) : Contracts p n (eqn p δ κ) := fun i _ a b a' b' e ha hb => by
  --> ⊢ |eqn p δ κ (i + 1) a b - eqn p δ κ (i + 1) a' b'| ≤ (if (i + 1 + p) % 2 = 1 then 4 / 5 else 1) * e
  unfold eqn; split_ifs
  --> h✝ : (i + 1 + p) % 2 = 1
  --> ⊢ |fly (δ (i + 1)) (κ (i + 1)) (sin a + sin b) - fly (δ (i + 1)) (κ (i + 1)) (sin a' + sin b')| ≤ 4 / 5 * e
  · obtain ⟨l, hl, e, -⟩ := gR_eq (κ (i + 1))
    --> ha : |a - a'| ≤ e✝;  hb : |b - b'| ≤ e✝;  l : Letter;  hl : l.isFlight = true
    --> e : ec_gR (κ (i + 1)) = r / l.size
    --> ⊢ |fly (δ (i + 1)) (κ (i + 1)) (sin a + sin b) - fly (δ (i + 1)) (κ (i + 1)) (sin a' + sin b')| ≤ 4 / 5 * e✝
    have := l.abs_map_sub_le ha hb
    --> this : |l.map a b - l.map a' b'| ≤ (if l.isFlight = true then 4 / 5 / l.size else 1) * e✝
    have h0 := (abs_nonneg _).trans ha
    --> h0 : 0 ≤ e✝
    grw [if_pos hl, ← l.one_le_size, div_one] at this
    --> this : |l.map a b - l.map a' b'| ≤ 4 / 5 * e✝
    simpa only [fly, e, Letter.map_flight hl, add_sub_add_left_eq_sub, div_mul_eq_mul_div] using this
  --> h✝ : ¬(i + 1 + p) % 2 = 1  ⊢ |δ (i + 1) + (a + b) / 2 - (δ (i + 1) + (a' + b') / 2)| ≤ 1 * e
  · simpa [Letter.map, Letter.isFlight] using Letter.stop.abs_map_sub_le ha hb

theorem flight_wordOf (hw : Shape p (wordOf κ ptr n)) (i : ℕ) (H : 0 < i ∧ i ≤ n ∧ (i + p) % 2 = 1 := by omega) :
    (Letter.ofCode (κ (ptr + i))).isFlight := by
  rw [← nth_wordOf H.1 H.2.1]; /-> ⊢ (nth (wordOf κ ptr n) i).isFlight = true -/ exact hw.isFlight i (by rwa [length_wordOf])

theorem map_wordOf (hw : Shape p (wordOf κ ptr n)) (i : ℕ) (a b : ℝ) (H : 0 < i ∧ i ≤ n := by omega) :
    (nth (wordOf κ ptr n) i).map a b = eqn p (fun i => ec_dirR (κ (ptr + i))) (fun i => κ (ptr + i)) i a b := by
  have := hw i H.1 (by simp [H])
  --> this : if (i + p) % 2 = 1 then (nth (wordOf κ ptr n) i).isFlight = true else (nth (wordOf κ ptr n) i).isTurn = true
  rw [nth_wordOf H.1 H.2] at this ⊢
  --> this : if (i + p) % 2 = 1 then (Letter.ofCode (κ (ptr + i))).isFlight = true else (Letter.ofCode (κ (ptr + i))).isTurn = true
  --> ⊢ (Letter.ofCode (κ (ptr + i))).map a b = eqn p (fun i => ec_dirR (κ (ptr + i))) (fun i => κ (ptr + i)) i a b
  unfold eqn; split_ifs at this ⊢
  --> h✝ : (i + p) % 2 = 1;  this : (Letter.ofCode (κ (ptr + i))).isFlight = true
  --> ⊢ … = fly ((fun i => ec_dirR (κ (ptr + i))) i) ((fun i => κ (ptr + i)) i) (sin a + sin b)
  exacts [map_of_flight this, map_of_turn this]

/-- `C` is an approximate solution. -/
structure Mid (p n : ℕ) (δ : ℕ → ℝ) (κ G Q E C : ℕ → ℕ) (y x : ℕ) : Prop where
  left : fv (C 0) = fv y
  right : fv (C (n + 1)) = fv x
  pair : ∀ i, (i + p) % 2 ≠ 1 → Pair (fv (C i)) (Q i)
  turn : ∀ i < n, (i + 1 + p) % 2 ≠ 1 → |δ (i + 1) + (fv (C i) + fv (C (i + 2))) / 2 - fv (C (i + 1))| ≤ 2 / 2 ^ 60
  flight : ∀ i < n, (i + 1 + p) % 2 = 1 → letI a := fv (C (i + 1)) - δ (i + 1)
    G (i + 1) = ec_g (κ (i + 1)) ∧ Pair a (Q (i + 1)) ∧ (E (i + 1) < 2 ^ 60 →
      |a| ≤ π / 2 ∧ |ec_gR (κ (i + 1)) * (sin (fv (C i)) + sin (fv (C (i + 2)))) - sin a| ≤ wv (E (i + 1)))

/-- The definitions in `coarse.inc` and `trig.inc`. -/
structure Code (p n y x : ℕ) (D G U A S Q E C d g : ℕ → ℕ) : Prop where
  hD : D = fun i => if i = 0 then y else if n < i then x else d i
  hG : ∃ u : ℕ → ℕ, G = fun i => if i = 0 ∨ n < i then D i else if (i + p) % 2 = 1 then g i else u i
  hU : ∃ u : ℕ → ℕ, U = fun i => if i = 0 ∨ n < i then 0 else u i
  hA : A = fun i => if (i + p) % 2 = 1 then U i else if i = 0 ∨ n < i then D i else
    fx_add (D i) (fx_divn (fx_add (fx_add (D (i - 1)) (U (i - 1))) (fx_add (D (i + 1)) (U (i + 1)))) 2)
  hS : S = fun i => fx_sin (A i)
  hQ : Q = fun i => ec_pair (fx_cos (A i)) (S i)
  hE : E = fun i => if (i + p) % 2 = 1 ∧ i ≠ 0 ∧ fx_mag (A i) ≤ 2 ^ 60 then ec_res (S (i - 1)) (S i) (S (i + 1)) (G i) else 2 ^ 60
  hC : C = fun i => if (i + p) % 2 = 1 then fx_add (D i) (A i) else A i

theorem Code.mid {d g : ℕ → ℕ} (h : Code p n y x D G U A S Q E C d g) (hd : ∀ i, |fv (d i) - δ i| ≤ 0.5 / 2 ^ 60)
    (hg : g = fun i => ec_g (κ i)) : Mid p n δ κ G Q E C y x := by
  obtain ⟨hD, ⟨u, hG⟩, ⟨u', hU⟩, hA, rfl, rfl, rfl, hC⟩ := h
  --> hD : D = fun i => if i = 0 then y else if n < i then x else d i
  --> hA : A = fun i => if (i + p) % 2 = 1 then U i else if i = 0 ∨ n < i then D i else fx_add (D i) (fx_divn (fx_add (fx_add (D (i - 1)) (U (i - 1))) (fx_add (D (i + 1)) (U (i + 1)))) 2)
  --> hC : C = fun i => if (i + p) % 2 = 1 then fx_add (D i) (A i) else A i;  u : ℕ → ℕ
  --> hG : G = fun i => if i = 0 ∨ n < i then D i else if (i + p) % 2 = 1 then g i else u i;  u' : ℕ → ℕ
  --> hU : U = fun i => if i = 0 ∨ n < i then 0 else u' i
  --> ⊢ Mid p n δ κ G (fun i => ec_pair (fx_cos (A i)) ((fun i => fx_sin (A i)) i)) (fun i => if (i + p) % 2 = 1 ∧ i ≠ 0 ∧ fx_mag (A i) ≤ 2 ^ 60 then ec_res ((fun i => fx_sin (A i)) (i - 1)) ((fun i => fx_sin (A i)) i) ((fun i => fx_sin (A i)) (i + 1)) (G i) else 2 ^ 60) C y x
  simp only [funext_iff] at hD hG hU hA hC
  --> hD : ∀ (x_1 : ℕ), D x_1 = if x_1 = 0 then y else if n < x_1 then x else d x_1
  --> hG : ∀ (x : ℕ), G x = if x = 0 ∨ n < x then D x else if (x + p) % 2 = 1 then g x else u x
  --> hU : ∀ (x : ℕ), U x = if x = 0 ∨ n < x then 0 else u' x
  --> hA : ∀ (x : ℕ), A x = if (x + p) % 2 = 1 then U x else if x = 0 ∨ n < x then D x else fx_add (D x) (fx_divn (fx_add (fx_add (D (x - 1)) (U (x - 1))) (fx_add (D (x + 1)) (U (x + 1)))) 2)
  --> hC : ∀ (x : ℕ), C x = if (x + p) % 2 = 1 then fx_add (D x) (A x) else A x
  have ev (i) (h : (i + p) % 2 ≠ 1) : C i = A i := by rw [hC, if_neg h]
  have od (i) (h : (i + p) % 2 = 1) : C i = fx_add (D i) (U i) := by rw [hC, hA, if_pos h, if_pos h]
  have ends (i) (h : i = 0 ∨ n < i) : fv (C i) = fv (D i) := by
    rw [hC, hA, hU i, if_pos h, if_pos h]; /-> ⊢ fv (if (i + p) % 2 = 1 then fx_add (D i) (if (i + p) % 2 = 1 then 0 else D i) else if (i + p) % 2 = 1 then 0 else D i) = fv (D i) -/ split_ifs <;> simp
  have near (i) (h : (i + p) % 2 ≠ 1) : |fv (A i) - fv (C i)| ≤ 1 / 2 ^ 60 := by simp [ev i h]
  have dir (i) (h : i < n) : |fv (D (i + 1)) - δ (i + 1)| ≤ 0.5 / 2 ^ 60 := by
    rw [hD, if_neg (by omega), if_neg (by omega)]; /-> ⊢ |fv (d (i + 1)) - δ (i + 1)| ≤ 0.5 / 2 ^ 60 -/ exact hd _
  refine ⟨by simp [ends, hD], by simp [ends, hD], fun i h => pair_near (near i h), fun i hi h => ?_, fun i hi h => ?_⟩
  --> i : ℕ;  hi : i < n;  h : (i + 1 + p) % 2 ≠ 1
  --> ⊢ |δ (i + 1) + (fv (C i) + fv (C (i + 2))) / 2 - fv (C (i + 1))| ≤ 2 / 2 ^ 60
  all_goals have k := abs_le.1 (dir i hi)
  --> k : -(0.5 / 2 ^ 60) ≤ fv (D (i + 1)) - δ (i + 1) ∧ fv (D (i + 1)) - δ (i + 1) ≤ 0.5 / 2 ^ 60
  · rw [ev _ h, hA, if_neg h, if_neg (by omega), Nat.add_sub_cancel, ← od i (by omega), ← od (i + 2) (by omega), fv_add]
    --> ⊢ |… - (fv (D (i + 1)) + fv (fx_divn (fx_add (C i) (C (i + 2))) 2))| ≤ 2 / 2 ^ 60
    have := abs_le.1 (fv_divn (fx_add (C i) (C (i + 2))) 2)
    --> this : -(1 / 2 ^ 60) ≤ fv (fx_divn (fx_add (C i) (C (i + 2))) 2) - fv (fx_add (C i) (C (i + 2))) / ↑2 ∧ fv (fx_divn (fx_add (C i) (C (i + 2))) 2) - fv (fx_add (C i) (C (i + 2))) / ↑2 ≤ 1 / 2 ^ 60
    rw [fv_add, Nat.cast_two] at this
    --> this : -(1 / 2 ^ 60) ≤ … - (fv (C i) + fv (C (i + 2))) / 2 ∧ … - (fv (C i) + fv (C (i + 2))) / 2 ≤ 1 / 2 ^ 60
    exact abs_le.2 (by lin2 [this.1, this.2, k.1, k.2])
  --> h : (i + 1 + p) % 2 = 1
  --> k : -(0.5 / 2 ^ 60) ≤ fv (D (i + 1)) - δ (i + 1) ∧ fv (D (i + 1)) - δ (i + 1) ≤ 0.5 / 2 ^ 60
  --> ⊢ (long)
  have a : |fv (A (i + 1)) - (fv (C (i + 1)) - δ (i + 1))| ≤ 1 / 2 ^ 60 := by
    rw [hC, if_pos h, fv_add, abs_le]; /-> ⊢ -(1 / 2 ^ 60) ≤ fv (A (i + 1)) - (fv (D (i + 1)) + fv (A (i + 1)) - δ (i + 1)) ∧ fv (A (i + 1)) - (fv (D (i + 1)) + fv (A (i + 1)) - δ (i + 1)) ≤ 1 / 2 ^ 60 -/ lin2 [k.1, k.2]
  have e : G (i + 1) = ec_g (κ (i + 1)) := by rw [hG, if_neg (by omega), if_pos h, hg]
  refine ⟨e, pair_near a, ?_⟩
  rw [e]; split_ifs with H
  --> H : (i + 1 + p) % 2 = 1 ∧ i + 1 ≠ 0 ∧ fx_mag (A (i + 1)) ≤ 2 ^ 60  ⊢ (long)
  · refine fun _ => ⟨?_, res_spec _ (sin_near (near i (by omega))) (sin_near a).1 (sin_near (near (i + 2) (by omega)))⟩
    --> x✝ : ec_res ((fun i => fx_sin (A i)) (i + 1 - 1)) ((fun i => fx_sin (A i)) (i + 1)) ((fun i => fx_sin (A i)) (i + 1 + 1)) (ec_g (κ (i + 1))) < 2 ^ 60
    --> ⊢ |fv (C (i + 1)) - δ (i + 1)| ≤ π / 2
    have m := Nat.cast_le (α := ℝ) |>.2 H.2.2
    --> m : ↑(fx_mag (A (i + 1))) ≤ ↑(2 ^ 60)
    push_cast [cast_fx_mag] at m
    --> m : 2 ^ 60 * |fv (A (i + 1))| ≤ 1152921504606846976
    rw [abs_sub_comm] at a
    --> a : |fv (C (i + 1)) - δ (i + 1) - fv (A (i + 1))| ≤ 1 / 2 ^ 60
    linarith only [(abs_sub_abs_le_abs_sub _ _).trans a, m, pi_gt_three]
  --> H : ¬((i + 1 + p) % 2 = 1 ∧ i + 1 ≠ 0 ∧ fx_mag (A (i + 1)) ≤ 2 ^ 60)
  --> ⊢ 2 ^ 60 < 2 ^ 60 → |fv (C (i + 1)) - δ (i + 1)| ≤ π / 2 ∧ |ec_gR (κ (i + 1)) * (sin (fv (C i)) + sin (fv (C (i + 2)))) - sin (fv (C (i + 1)) - δ (i + 1))| ≤ ↑(2 ^ 60) / 2 ^ 60
  · simp

abbrev Centre (p n ptr : ℕ) := Mid p n (fun i => ec_dirR (ct_let (ptr + i))) fun i => ct_let (ptr + i)

/-- For `centre.inc`, after `unlet`: `centre ⟨eD_, ⟨_, eG_⟩, ⟨_, eUX_⟩, eUA_, eS_, eQ_, eE_, eC_⟩`. -/
theorem centre (h : Code p n y x D G U A S Q E C (fun i => ec_dir (ct_let (ptr + i))) fun i => ec_g (ct_let (ptr + i))) :
    Centre p n ptr G Q E C y x :=
  h.mid (fun _ => dir_spec _) rfl

/-- The definitions in `radii.inc`. -/
structure Radii (p n : ℕ) (G Q E : ℕ → ℕ) (ry rx : ℕ) (R B : ℕ → ℕ) (bad : ℕ) : Prop where
  hB : B = fun i => if 2 ^ 61 ≤ max (R i) (max (R (i - 1)) (R (min i n + 1))) then 0 else
    if (i + p) % 2 = 1 ∧ i ≠ 0 ∧ i ≤ n then
      ec_flight (Q i) (R i) (ec_sine (Q (i - 1)) (R (i - 1)) + ec_sine (Q (i + 1)) (R (min i n + 1))) (ec_gup (G i)) (E i)
    else if i = 0 ∨ n < i ∨ R (i - 1) + R (min i n + 1) + 4 ≤ 2 * R i then ec_cosine (Q i) (R i) else 0
  eq : bad = ry - R 0 + (rx - R (n + 1)) + ∑ i ∈ .range (n + 2), if B i = 0 then 1 else 0

theorem Mid.balls (h : Mid p n δ κ G Q E C y x) (H : Radii p n G Q E ry rx R B bad) (ok : bad = 0)
    (hv : ∀ z, Solves n (eqn p δ κ) (v z)) (hy : WBall (v · 0) (fv y) (wv ry)) (hx : WBall (v · (n + 1)) (fv x) (wv rx)) :
    (∀ i ≤ n + 1, WBall (v · i) (fv (C i)) (wv (R i))) ∧
    (∀ i ≤ n + 1, (i + p) % 2 ≠ 1 → WLe (fun z => cos (v z i)) (nv (B i))) ∧
    ∀ i < n, (i + 1 + p) % 2 = 1 → WGe (fun z => r / ec_gR (κ (i + 1)) * cos (v z (i + 1) - δ (i + 1))) (bv (B (i + 1))) := by
  obtain ⟨hB, rfl⟩ := H
  --> hB : B = fun i => if 2 ^ 61 ≤ max (R i) (max (R (i - 1)) (R (min i n + 1))) then 0 else if (i + p) % 2 = 1 ∧ i ≠ 0 ∧ i ≤ n then ec_flight (Q i) (R i) (ec_sine (Q (i - 1)) (R (i - 1)) + ec_sine (Q (i + 1)) (R (min i n + 1))) (ec_gup (G i)) (E i) else if i = 0 ∨ n < i ∨ R (i - 1) + R (min i n + 1) + 4 ≤ 2 * R i then ec_cosine (Q i) (R i) else 0
  --> ok : (ry - R 0 + (rx - R (n + 1)) + ∑ i ∈ Finset.range (n + 2), if B i = 0 then 1 else 0) = 0
  simp only [Nat.add_eq_zero_iff, Nat.sub_eq_zero_iff_le, Finset.sum_eq_zero_iff, Finset.mem_range, ite_eq_right_iff, one_ne_zero] at ok
  --> ok : (ry ≤ R 0 ∧ rx ≤ R (n + 1)) ∧ ∀ i < n + 2, B i = 0 → False
  obtain ⟨⟨h0, h1⟩, ok⟩ := ok
  --> ok : ∀ i < n + 2, B i = 0 → False;  h0 : ry ≤ R 0;  h1 : rx ≤ R (n + 1)
  replace hB (i) (hi : i < n + 2) := ((ite_eq_iff.1 (congrFun hB i).symm).resolve_left fun h => ok i hi h.2.symm)
  --> hB : ∀ i < n + 2, ¬… ∧ (if (i + p) % 2 = 1 ∧ i ≠ 0 ∧ i ≤ n then … else …) = B i
  have le (i) (hi : i < n + 2) : R i ≤ 2 ^ 61 := by have := (hB i hi).1; /-> this : ¬2 ^ 61 ≤ max (R i) (max (R (i - 1)) (R (min i n + 1))) -/ omega
  have fl (i) (hi : i < n) (e : (i + 1 + p) % 2 = 1) {f g : X → ℝ} (hf : WBall f (fv (C i)) (wv (R i)))
      (hg : WBall g (fv (C (i + 2))) (wv (R (i + 2)))) : letI u z := eqn p δ κ (i + 1) (f z) (g z) - δ (i + 1)
      WBall u (fv (C (i + 1)) - δ (i + 1)) (wv (R (i + 1))) ∧ WGe (fun z => r / ec_gR (κ (i + 1)) * cos (u z)) (bv (B (i + 1))) := by
    obtain ⟨k1, k2, k3⟩ := h.flight i hi e
    --> k1 : G (i + 1) = ec_g (κ (i + 1));  k2 : Pair (fv (C (i + 1)) - δ (i + 1)) (Q (i + 1))
    --> k3 : E (i + 1) < 2 ^ 60 → |fv (C (i + 1)) - δ (i + 1)| ≤ π / 2 ∧ |ec_gR (κ (i + 1)) * (sin (fv (C i)) + sin (fv (C (i + 2)))) - sin (fv (C (i + 1)) - δ (i + 1))| ≤ ↑(E (i + 1)) / 2 ^ 60
    have := (hB (i + 1) (by omega)).2
    --> this : (if (i + 1 + p) % 2 = 1 ∧ i + 1 ≠ 0 ∧ i + 1 ≤ n then ec_flight (Q (i + 1)) (R (i + 1)) (ec_sine (Q (i + 1 - 1)) (R (i + 1 - 1)) + ec_sine (Q (i + 1 + 1)) (R (min (i + 1) n + 1))) (ec_gup (G (i + 1))) (E (i + 1)) else if i + 1 = 0 ∨ n < i + 1 ∨ R (i + 1 - 1) + R (min (i + 1) n + 1) + 4 ≤ 2 * R (i + 1) then ec_cosine (Q (i + 1)) (R (i + 1)) else 0) = B (i + 1)
    rw [if_pos (by omega), Nat.add_sub_cancel, show min (i + 1) n + 1 = i + 2 by omega, k1] at this
    --> this : ec_flight (Q (i + 1)) (R (i + 1)) (ec_sine (Q i) (R i) + ec_sine (Q (i + 1 + 1)) (R (i + 2))) (ec_gup (ec_g (κ (i + 1)))) (E (i + 1)) = B (i + 1)
    simp only [eqn, if_pos e, fly, add_sub_cancel_left, ← this]
    --> ⊢ WBall (fun z => arcsin (ec_gR (κ (i + 1)) * (sin (f z) + sin (g z)))) (fv (C (i + 1)) - δ (i + 1)) (↑(R (i + 1)) / 2 ^ 60) ∧ WGe (fun z => r / ec_gR (κ (i + 1)) * cos (arcsin (ec_gR (κ (i + 1)) * (sin (f z) + sin (g z))))) (↑(ec_flight (Q (i + 1)) (R (i + 1)) (ec_sine (Q i) (R i) + ec_sine (Q (i + 1 + 1)) (R (i + 2))) (ec_gup (ec_g (κ (i + 1)))) (E (i + 1))) / 2 ^ 30 / 5)
    exact k2.flight (this.trans_ne (ok _ (by omega))) k3
      (by rw [cv_add]; /-> ⊢ WBall (fun z => sin (f z) + sin (g z)) (sin (fv (C i)) + sin (fv (C (i + 2)))) (↑(ec_sine (Q i) (R i)) / 2 ^ 60 + ↑(ec_sine (Q (i + 1 + 1)) (R (i + 2))) / 2 ^ 60) -/ exact ((h.pair i (by omega)).sine hf (le _ (by omega))).add ((h.pair _ (by omega)).sine hg (le _ (by omega))))
  have ball (i) (hi : i ≤ n + 1) : WBall (v · i) (fv (C i)) (wv (R i)) := by
    rw [← h.left] at hy; rw [← h.right] at hx
    --> hy : WBall (fun x => v x 0) (fv (C 0)) (↑ry / 2 ^ 60)
    --> hx : WBall (fun x => v x (n + 1)) (fv (C (n + 1))) (↑rx / 2 ^ 60)
    refine (contracts_eqn p n δ κ).family_mem hv (S := fun i => {f | WBall f (fv (C i)) (wv (R i))}) (hy.mono (by gcongr))
      (hx.mono (by gcongr)) (fun i hi => ⟨isSeqClosed_wball _ _, ⟨_, (WBall.const _).mono (by positivity)⟩, fun f hf g hg => ?_⟩) hi
    --> hi✝ : i✝ ≤ n + 1;  hi : i < n;  f : X → ℝ;  hf : f ∈ {f | WBall f (fv (C i)) (↑(R i) / 2 ^ 60)}
    --> g : X → ℝ;  hg : g ∈ {f | WBall f (fv (C (i + 2))) (↑(R (i + 2)) / 2 ^ 60)}
    --> ⊢ (fun z => eqn p δ κ (i + 1) (f z) (g z)) ∈ {f | WBall f (fv (C (i + 1))) (↑(R (i + 1)) / 2 ^ 60)}
    by_cases e : (i + 1 + p) % 2 = 1
    --> e : (i + 1 + p) % 2 = 1
    · exact (fl i hi e hf hg).1.cast
    --> e : ¬(i + 1 + p) % 2 = 1
    have := (hB (i + 1) (by omega)).2.trans_ne (ok _ (by omega))
    --> this : (if (i + 1 + p) % 2 = 1 ∧ i + 1 ≠ 0 ∧ i + 1 ≤ n then ec_flight (Q (i + 1)) (R (i + 1)) (ec_sine (Q (i + 1 - 1)) (R (i + 1 - 1)) + ec_sine (Q (i + 1 + 1)) (R (min (i + 1) n + 1))) (ec_gup (G (i + 1))) (E (i + 1)) else if i + 1 = 0 ∨ n < i + 1 ∨ R (i + 1 - 1) + R (min (i + 1) n + 1) + 4 ≤ 2 * R (i + 1) then ec_cosine (Q (i + 1)) (R (i + 1)) else 0) ≠ 0
    rw [if_neg (by omega), Nat.add_sub_cancel, show min (i + 1) n + 1 = i + 2 by omega, ite_ne_right_iff] at this
    --> this : (i + 1 = 0 ∨ n < i + 1 ∨ R i + R (i + 2) + 4 ≤ 2 * R (i + 1)) ∧ ec_cosine (Q (i + 1)) (R (i + 1)) ≠ 0
    have : (R i + R (i + 2) + 4 : ℝ) ≤ 2 * R (i + 1) := by norm_cast; /-> ⊢ R i + R (i + 2) + 4 ≤ 2 * R (i + 1) -/ omega
    simp only [eqn, if_neg e]
    --> ⊢ (fun z => δ (i + 1) + (f z + g z) / 2) ∈ {f | WBall f (fv (C (i + 1))) (↑(R (i + 1)) / 2 ^ 60)}
    exact (((WBall.add hf hg).div_const zero_le_two).const_add _).move (by linarith only [this, h.turn i hi e])
  refine ⟨ball, fun i hi e => ?_, fun i hi e => ?_⟩
  --> i : ℕ;  hi : i ≤ n + 1;  e : (i + p) % 2 ≠ 1  ⊢ WLe (fun z => cos (v z i)) (↑(B i) / 2 ^ 30)
  · have := (hB i (by omega)).2
    --> this : (if (i + p) % 2 = 1 ∧ i ≠ 0 ∧ i ≤ n then ec_flight (Q i) (R i) (ec_sine (Q (i - 1)) (R (i - 1)) + ec_sine (Q (i + 1)) (R (min i n + 1))) (ec_gup (G i)) (E i) else if i = 0 ∨ n < i ∨ R (i - 1) + R (min i n + 1) + 4 ≤ 2 * R i then ec_cosine (Q i) (R i) else 0) = B i
    rw [if_neg (by omega)] at this
    --> this : (if i = 0 ∨ n < i ∨ R (i - 1) + R (min i n + 1) + 4 ≤ 2 * R i then ec_cosine (Q i) (R i) else 0) = B i
    rw [← ((ite_eq_iff.1 this).resolve_right fun h => ok i (by omega) h.2.symm).2]
    --> ⊢ WLe (fun z => cos (v z i)) (↑(ec_cosine (Q i) (R i)) / 2 ^ 30)
    exact (h.pair i e).cosine (ball i hi) (le i (by omega))
  --> i : ℕ;  hi : i < n;  e : (i + 1 + p) % 2 = 1
  · simp only [hv _ i hi]
    --> ⊢ WGe (fun z => r / ec_gR (κ (i + 1)) * cos (eqn p δ κ (i + 1) (v z i) (v z (i + 2)) - δ (i + 1))) (↑(B (i + 1)) / 2 ^ 30 / 5)
    exact (fl i hi e (ball _ (by omega)) (ball _ (by omega))).2

structure Box (p : ℕ) (w : Word) (v : X → ℕ → ℝ) (C R B : ℕ → ℕ) : Prop where
  shape : Shape p w
  track : ∀ z, IsTrack w (v z)
  ball : ∀ i ≤ w.length + 1, WBall (v · i) (fv (C i)) (wv (R i))
  b : ∀ i ≤ w.length + 1, (i + p) % 2 = 0 → WLe (fun z => bb (v z i)) (bv (B i))
  ell : ∀ i, 0 < i → i ≤ w.length → (i + p) % 2 = 1 → WGe (fun z => (nth w i).along (v z i)) (bv (B i))

/-- For `radii.inc`: `h.box ⟨eB_, ebad_⟩ ok hw hy hx`. -/
theorem Centre.box (h : Centre p n ptr G Q E C y x) (H : Radii p n G Q E ry rx R B bad) (ok : bad = 0) (hw : Shape p (wordOf ct_let ptr n))
    (hy : WBall f (fv y) (wv ry)) (hx : WBall g (fv x) (wv rx)) :
    Box p (wordOf ct_let ptr n) (fun z => trk (wordOf ct_let ptr n) (f z) (g z)) C R B := by
  obtain ⟨h1, h2, h3⟩ := Mid.balls (v := fun z => trk (wordOf ct_let ptr n) (f z) (g z)) h H ok
    (fun z i hi => (hw.isTrack _ _ i (by simpa)).trans (map_wordOf hw _ _ _)) (hy.congr fun _ _ => hw.trk_zero)
    (hx.congr fun _ _ => hw.trk_of_lt (by simp))
  --> h1 : ∀ i ≤ n + 1, WBall (fun x => trk (wordOf ct_let ptr n) (f x) (g x) i) (fv (C i)) (↑(R i) / 2 ^ 60)
  --> h2 : ∀ i ≤ n + 1, (i + p) % 2 ≠ 1 → WLe (fun z => cos (trk (wordOf ct_let ptr n) (f z) (g z) i)) (↑(B i) / 2 ^ 30)
  --> h3 : ∀ i < n, (i + 1 + p) % 2 = 1 → WGe (fun z => r / ec_gR (ct_let (ptr + (i + 1))) * cos (trk (wordOf ct_let ptr n) (f z) (g z) (i + 1) - ec_dirR (ct_let (ptr + (i + 1))))) (↑(B (i + 1)) / 2 ^ 30 / 5)
  refine ⟨hw, fun _ => hw.isTrack _ _, ?_, ?_, ?_⟩ <;> rw [length_wordOf]
  --> ⊢ ∀ i ≤ n + 1, WBall (fun x => trk (wordOf ct_let ptr n) (f x) (g x) i) (fv (C i)) (↑(R i) / 2 ^ 60)
  · exact h1
  --> ⊢ ∀ i ≤ n + 1, (i + p) % 2 = 0 → WLe (fun z => bb (trk (wordOf ct_let ptr n) (f z) (g z) i)) (↑(B i) / 2 ^ 30 / 5)
  · exact fun i hi e => (h2 i hi (by omega)).div_const (by norm_num)
  --> ⊢ ∀ (i : ℕ), 0 < i → i ≤ n → (i + p) % 2 = 1 → WGe (fun z => (nth (wordOf ct_let ptr n) i).along (trk (wordOf ct_let ptr n) (f z) (g z) i)) (↑(B i) / 2 ^ 30 / 5)
  rintro (_ | i) h0 hi e
  --> h0 : 0 < 0;  hi : 0 ≤ n;  e : (0 + p) % 2 = 1
  --> ⊢ WGe (fun z => (nth (wordOf ct_let ptr n) 0).along (trk (wordOf ct_let ptr n) (f z) (g z) 0)) (↑(B 0) / 2 ^ 30 / 5)
  · omega
  --> i : ℕ;  h0 : 0 < i + 1;  hi : i + 1 ≤ n;  e : (i + 1 + p) % 2 = 1
  --> ⊢ WGe (fun z => (nth (wordOf ct_let ptr n) (i + 1)).along (trk (wordOf ct_let ptr n) (f z) (g z) (i + 1))) (↑(B (i + 1)) / 2 ^ 30 / 5)
  have := flight_wordOf hw (i + 1)
  --> this : (Letter.ofCode (ct_let (ptr + (i + 1)))).isFlight = true
  simpa only [nth_wordOf h0 hi, Letter.along_eq, gR_of_flight this, dirR_of_flight this, div_div_cancel₀ r_pos.ne'] using h3 i hi e

/-- `ec_slope` fails by returning `2 ^ 31` or more. -/
theorem wle_slope (hf : WLe f (bv b)) (hg : p ≠ 0 → WGe g (bv p)) (H : ec_slope b p < 2 ^ 31) :
    WLe (fun z => f z / g z) (nv (ec_slope b p)) := by
  unfold ec_slope at *
  --> H : (if b < 2 * p then 2 ^ 30 * b / p + 1 else 2 ^ 31) < 2 ^ 31
  --> ⊢ WLe (fun z => f z / g z) (↑(if b < 2 * p then 2 ^ 30 * b / p + 1 else 2 ^ 31) / 2 ^ 30)
  have h : b < 2 * p := by split_ifs at H <;> omega
  have p0 : p ≠ 0 := by omega
  refine (hf.div (hg p0) (by positivity)).mono ?_
  --> ⊢ ↑b / 2 ^ 30 / 5 / (↑p / 2 ^ 30 / 5) ≤ ↑(if b < 2 * p then 2 ^ 30 * b / p + 1 else 2 ^ 31) / 2 ^ 30
  grw [if_pos h, Nat.cast_succ, ← (cast_ndiv _ _).1.le]; push_cast; /-> ⊢ ↑b / 2 ^ 30 / 5 / (↑p / 2 ^ 30 / 5) ≤ (1073741824 * ↑b / ↑p - 1 + 1) / 2 ^ 30 -/ exact le_of_eq (by field)

theorem lt_of_pivot {l c : ℕ} (H : ec_pivot b l c t ≠ 0) : t < 2 ^ 31 := (ite_ne_right_iff.1 H).1

namespace Box

theorem pivot (h : Box p w v C R B) (hf : WLe f (nv t)) (i : ℕ) (H : ec_pivot (B (i - 1)) (B i) (B (i + 1)) t ≠ 0)
    (hi : 0 < i ∧ i ≤ w.length ∧ (i + p) % 2 = 1 := by omega) :
    WGe (fun z => pvt w (v z) i 0 (f z)) (bv (ec_pivot (B (i - 1)) (B i) (B (i + 1)) t)) := by
  have c := h.b (i + 1) (by omega) (by omega)
  --> c : WLe (fun z => bb (v z (i + 1))) (↑(B (i + 1)) / 2 ^ 30 / 5)
  refine (((((h.ell i hi.1 hi.2.1 hi.2.2).sub (h.b (i - 1) (by omega) (by omega))).sub c).sub (c.mul hf)).congr
    fun _ _ => by rw [pvt]; ring).mono ?_
  --> ⊢ … / 5 ≤ ↑(B i) / 2 ^ 30 / 5 - ↑(B (i - 1)) / 2 ^ 30 / 5 - ↑(B (i + 1)) / 2 ^ 30 / 5 - ↑(B (i + 1)) / 2 ^ 30 / 5 * (↑t / 2 ^ 30)
  have := lt_of_pivot H
  --> this : t < 2 ^ 31
  rw [ec_pivot, if_pos this] at H ⊢
  --> H : B i - (B (i - 1) + B (i + 1) + ec_up (B (i + 1)) t) ≠ 0
  --> ⊢ ↑(B i - (B (i - 1) + B (i + 1) + ec_up (B (i + 1)) t)) / 2 ^ 30 / 5 ≤ …
  rw [Nat.cast_sub (by omega)]; push_cast; /-> ⊢ (↑(B i) - (↑(B (i - 1)) + ↑(B (i + 1)) + ↑(ec_up (B (i + 1)) t))) / 2 ^ 30 / 5 ≤ … -/ linarith only [nv_up (B (i + 1)) t]

protected theorem reverse (h : Box p w v C R B) (e : w.length + 1 = n) :
    Box (p + n) w.reverse (fun z i => v z (n - i)) (fun i => C (n - i)) (fun i => R (n - i)) fun i => B (n - i) := by
  subst e
  --> ⊢ Box (p + (List.length w + 1)) (List.reverse w) (fun z i => v z (List.length w + 1 - i)) (fun i => C (List.length w + 1 - i)) (fun i => R (List.length w + 1 - i)) fun i => B (List.length w + 1 - i)
  refine ⟨h.shape.reverse, fun z => (h.track z).reverse, fun i _ => h.ball _ (by omega), ?_, ?_⟩ <;> rw [List.length_reverse]
  --> ⊢ ∀ i ≤ List.length w + 1, (i + (p + (List.length w + 1))) % 2 = 0 → WLe (fun z => bb (v z (List.length w + 1 - i))) (↑(B (List.length w + 1 - i)) / 2 ^ 30 / 5)
  · exact fun i _ _ => h.b _ (by omega) (by omega)
  --> ⊢ ∀ (i : ℕ), 0 < i → i ≤ List.length w → (i + (p + (List.length w + 1))) % 2 = 1 → WGe (fun z => (nth (List.reverse w) i).along (v z (List.length w + 1 - i))) (↑(B (List.length w + 1 - i)) / 2 ^ 30 / 5)
  intro i _ _ _
  --> i : ℕ;  a✝² : 0 < i;  a✝¹ : i ≤ List.length w;  a✝ : (i + (p + (List.length w + 1))) % 2 = 1
  rw [nth_reverse (j := w.length + 1 - i) (by omega)]
  --> ⊢ WGe (fun z => (nth w (List.length w + 1 - i)).along (v z (List.length w + 1 - i))) …
  exact h.ell _ (by omega) (by omega) (by omega)

/-- The pivot for a slope on the left. -/
theorem pivot' (h : Box p w v C R B) (hf : WLe f (nv t)) (i : ℕ) (H : ec_pivot (B (i + 1)) (B i) (B (i - 1)) t ≠ 0)
    (hi : 0 < i ∧ i ≤ w.length ∧ (i + p) % 2 = 1 := by omega) :
    WGe (fun z => pvt w (v z) i (f z) 0) (bv (ec_pivot (B (i + 1)) (B i) (B (i - 1)) t)) := by
  obtain ⟨j, e⟩ := Nat.exists_eq_add_of_le' (show i ≤ w.length + 1 by omega)
  --> j : ℕ;  e : List.length w + 1 = j + i
  have := fun H => (h.reverse e).pivot hf j H (by rw [List.length_reverse]; /-> H : ec_pivot (B (j + i - (j - 1))) (B (j + i - j)) (B (j + i - (j + 1))) t ≠ 0  ⊢ 0 < j ∧ j ≤ List.length w ∧ (j + (p + (j + i))) % 2 = 1 -/ omega)
  --> this : ec_pivot (B (j + i - (j - 1))) (B (j + i - j)) (B (j + i - (j + 1))) t ≠ 0 → WGe (fun z => pvt (List.reverse w) (fun i_1 => v z (j + i - i_1)) j 0 (f z)) (↑(ec_pivot (B (j + i - (j - 1))) (B (j + i - j)) (B (j + i - (j + 1))) t) / 2 ^ 30 / 5)
  simp only [pvt, nth_reverse e.symm, Nat.add_sub_cancel_left, Nat.add_sub_add_left, show j + i - (j - 1) = i + 1 by omega] at this ⊢
  --> this : ec_pivot (B (i + 1)) (B i) (B (i - 1)) t ≠ 0 → WGe (fun z => (nth w i).along (v z i) - bb (v z (i + 1)) * (1 + 0) - bb (v z (i - 1)) * (1 + f z)) (↑(ec_pivot (B (i + 1)) (B i) (B (i - 1)) t) / 2 ^ 30 / 5)
  --> ⊢ WGe (fun z => (nth w i).along (v z i) - bb (v z (i - 1)) * (1 + f z) - bb (v z (i + 1)) * (1 + 0)) …
  exact (this H).congr fun _ _ => by ring

end Box

end L.Encl
end
end

section -- L.Encl.Edge
/-! # Edges, by shooting from the cut to the closed pin. -/

set_option autoImplicit false
set_option maxHeartbeats 100000

noncomputable section
namespace L

def cutOf (c : ℕ) : Cut := if c < 2 ^ 62 then .ofCode c else .level 0 (c / 2 ^ 60 - 8)

/-- The cuts `0`, `1` and `c ≥ 2 ^ 62` are `.level 0 (levelOf c)`. -/
def levelOf (c : ℕ) : ℝ := if c < 2 ^ 62 then if c = 0 then -(Real.pi / 2) else Real.pi / 2 else c / 2 ^ 60 - 8

namespace Encl
open Numerics Real Fx Wiener Geo

variable {X : Type} [Dom X] {f σ : X → ℝ} {ptr len p q n j k b c d e s u v E H K R T U J : ℕ} {w : Word} {a x y t δ : ℝ}

abbrev InBall (f : X → ℝ) (b : ℕ) : Prop := WBall f (fv (ec_mid b)) (wv (ec_rad b))

theorem ball_spec (h : WBall f (fv u) (wv R)) : 4096 ≤ ec_ball u R → InBall f (ec_ball u R) := by
  unlet ec_ball; split_ifs with H
  --> b : ℕ;  b_ : b = ec_code u R;  H : fx_mag (fx_sub u (ec_mid b)) + R ≤ ec_rad b
  --> ⊢ 4096 ≤ b → InBall f b
  · replace H := (Nat.cast_le (α := ℝ)).2 H
    --> H : ↑(fx_mag (fx_sub u (ec_mid b)) + R) ≤ ↑(ec_rad b)
    simp only [Nat.cast_add, cast_fx_mag, fv_sub] at H
    --> H : 2 ^ 60 * |fv u - fv (ec_mid b)| + ↑R ≤ ↑(ec_rad b)
    exact fun _ => h.move (by linarith only [H])
  --> b : ℕ;  b_ : b = ec_code u R;  H : ¬fx_mag (fx_sub u (ec_mid b)) + R ≤ ec_rad b
  --> ⊢ 4096 ≤ 0 → InBall f 0
  · simp

theorem level_spec (c : ℕ) : |levelOf c - fv (ec_level c)| ≤ 1 / 2 ^ 60 := by
  rw [levelOf, ec_level, ec_half, abs_le]
  split_ifs with h <;> rw [fv_diff] <;> (try rw [Nat.cast_sub (not_lt.1 h)]) <;> push_cast <;> lin2 [pi_gt_d20, pi_lt_d20]

theorem level_ball (c : ℕ) : WBall (fun _ : X => levelOf c) (fv (ec_level c)) (wv 1) :=
  (WBall.const _).move (by simpa using level_spec c)

theorem cutOf_level (h : c < 2 ∨ 2 ^ 62 ≤ c) : cutOf c = .level 0 (levelOf c) := by
  obtain h | h := h
  --> h : c < 2
  · interval_cases c <;> simp [cutOf, levelOf, Cut.ofCode]
  --> h : 2 ^ 62 ≤ c
  · rw [cutOf, levelOf, if_neg h.not_gt, if_neg h.not_gt]

theorem wv_div (h : b ≠ 0) : wv n / nv b ≤ wv (ec_div n b) := by
  have e : (n : ℝ) = b * (n / b : ℕ) + (n % b : ℕ) := mod_cast (Nat.div_add_mod ..).symm
  grw [ec_div, e, Nat.cast_succ, Nat.cast_add, ← (cast_ndiv (2 ^ 30 * (n % b)) _).1.le]
  --> ⊢ (↑b * ↑(n / b) + ↑(n % b)) / 2 ^ 60 / (↑b / 2 ^ 30) ≤ (↑(2 ^ 30 * (n / b)) + (↑(2 ^ 30 * (n % b)) / ↑b - 1) + 1) / 2 ^ 60
  push_cast; /-> ⊢ … ≤ (1073741824 * ↑(n / b) + (1073741824 * ↑(n % b) / ↑b - 1) + 1) / 2 ^ 60 -/ exact le_of_eq (by field)

theorem turn_spec (b c u : ℕ) : |2 * (fv b - ec_dirR c) - fv u - fv (ec_turn b c u)| ≤ 1 / 2 ^ 60 := by
  have := abs_le.1 (dir_spec c)
  --> this : -(0.5 / 2 ^ 60) ≤ fv (ec_dir c) - ec_dirR c ∧ fv (ec_dir c) - ec_dirR c ≤ 0.5 / 2 ^ 60
  simp only [ec_turn, fv_add, fv_sub, abs_le]; /-> ⊢ -(1 / 2 ^ 60) ≤ 2 * (fv b - ec_dirR c) - fv u - (fv b - fv (ec_dir c) + (fv b - fv (ec_dir c) - fv u)) ∧ 2 * (fv b - ec_dirR c) - fv u - (fv b - fv (ec_dir c) + (fv b - fv (ec_dir c) - fv u)) ≤ 1 / 2 ^ 60 -/ lin2 [this.1, this.2]

theorem up_gup (c : ℕ) (hk : k ≤ 2 ^ 31) : |nv (ec_up (ec_gup (ec_g c)) k) - ec_gR c * nv k| ≤ 7 / 2 ^ 30 := by
  obtain ⟨h1, h2⟩ := gup_spec c
  --> h1 : ec_gR c ≤ ↑(ec_gup (ec_g c)) / 2 ^ 30;  h2 : ↑(ec_gup (ec_g c) - 3) / 2 ^ 30 ≤ ec_gR c
  generalize ec_gup _ = g at *
  --> g : ℕ;  h1 : ec_gR c ≤ ↑g / 2 ^ 30;  h2 : ↑(g - 3) / 2 ^ 30 ≤ ec_gR c
  --> ⊢ |↑(ec_up g k) / 2 ^ 30 - ec_gR c * (↑k / 2 ^ 30)| ≤ 7 / 2 ^ 30
  have h3 : (g : ℝ) ≤ (g - 3 : ℕ) + 3 := by norm_cast; /-> ⊢ g ≤ g - 3 + 3 -/ omega
  have hk : (k : ℝ) ≤ 2 ^ 31 := mod_cast hk
  have m {x y : ℝ} (h : x ≤ y) := mul_le_mul_of_nonneg_right h k.cast_nonneg
  --> m : ∀ {x y : ℝ}, x ≤ y → x * ↑k ≤ y * ↑k
  exact abs_le.2 (by lin2 [m h1, m h2, m h3, hk, (up_spec g k).1, (up_spec g k).2])

theorem Pair.cos_near (h : Pair x q) (hx : |x| ≤ π / 2) : |cos x - nv (ec_l q)| ≤ 3 / 2 ^ 30 := by
  obtain ⟨h1, -, h2⟩ := h
  --> h1 : |cos x| ≤ ↑(ec_c q) / 2 ^ 30;  h2 : ↑(ec_l q) / 2 ^ 30 ≤ |cos x|
  rw [abs_of_nonneg (cos_nonneg_of_mem_Icc (abs_le.1 hx))] at h1 h2
  --> h1 : cos x ≤ ↑(ec_c q) / 2 ^ 30;  h2 : ↑(ec_l q) / 2 ^ 30 ≤ cos x
  have : (ec_c q : ℝ) ≤ ec_l q + 3 := by rw [ec_c, ec_l]; norm_cast; /-> ⊢ q / 2 ^ 32 + 2 ≤ q / 2 ^ 32 - 1 + 3 -/ omega
  exact abs_le.2 (by lin2 [h1, h2, this])

theorem Pair.sine_step (hq : Pair x q) (hx : |x| ≤ π / 2) (hf : WBall f x (wv U)) (hU : U ≤ 2 ^ 61)
    (hσ : WLe (fun z => σ z - y - nv k * (f z - x)) (wv H)) (hk : k ≤ 2 ^ 31)
    (hp : ec_l q = p + ec_up (ec_gup (ec_g c)) k) (he : |ec_gR c * (a + y) - sin x| ≤ wv e) :
    WLe (fun z => ec_gR c * (sin (f z) / ec_gR c - σ z - a) - nv p * (f z - x))
      (wv (e + ec_mul H (ec_gup (ec_g c)) + ec_mul U (ec_bend (ec_c q) (ec_s q) (U / 2 ^ 30 + 1) + 12))) := by
  have g0 := (gR_mem c).1
  --> g0 : 0 < ec_gR c
  have : |cos x - ec_gR c * nv k - nv p| ≤ nv 12 := by
    have h1 := abs_le.1 (hq.cos_near hx)
    --> h1 : -(3 / 2 ^ 30) ≤ cos x - ↑(ec_l q) / 2 ^ 30 ∧ cos x - ↑(ec_l q) / 2 ^ 30 ≤ 3 / 2 ^ 30
    have h2 := abs_le.1 (up_gup c hk)
    --> h2 : -(7 / 2 ^ 30) ≤ ↑(ec_up (ec_gup (ec_g c)) k) / 2 ^ 30 - ec_gR c * (↑k / 2 ^ 30) ∧ ↑(ec_up (ec_gup (ec_g c)) k) / 2 ^ 30 - ec_gR c * (↑k / 2 ^ 30) ≤ 7 / 2 ^ 30
    push_cast [hp] at h1 ⊢
    --> h1 : -(3 / 2 ^ 30) ≤ cos x - (↑p + ↑(ec_up (ec_gup (ec_g c)) k)) / 2 ^ 30 ∧ cos x - (↑p + ↑(ec_up (ec_gup (ec_g c)) k)) / 2 ^ 30 ≤ 3 / 2 ^ 30
    --> ⊢ |cos x - ec_gR c * (↑k / 2 ^ 30) - ↑p / 2 ^ 30| ≤ 12 / 2 ^ 30
    exact abs_le.2 (by lin2 [h1.1, h1.2, h2.1, h2.2])
  refine ((((hq.bend hf hU).add (hf.dist.const_mul (cos x - ec_gR c * nv k - nv p))).sub (hσ.const_mul (ec_gR c))).sub
    ((WLe.const _).mono he)).cast (fun _ _ => by field) ?_
  --> ⊢ ↑U / 2 ^ 60 * (↑(ec_bend (ec_c q) (ec_s q) (U / 2 ^ 30 + 1)) / 2 ^ 30) + |cos x - ec_gR c * (↑k / 2 ^ 30) - ↑p / 2 ^ 30| * (↑U / 2 ^ 60) + |ec_gR c| * (↑H / 2 ^ 60) + ↑e / 2 ^ 60 ≤ … / 2 ^ 60
  grw [this, abs_of_pos g0, (gup_spec c).1, cv_add, cv_add, ← wv_mul, ← wv_mul, cv_add]; /-> ⊢ … + ↑12 / 2 ^ 30 * (↑U / 2 ^ 60) + ↑(ec_gup (ec_g c)) / 2 ^ 30 * (↑H / 2 ^ 60) + ↑e / 2 ^ 60 ≤ ↑e / 2 ^ 60 + ↑H / 2 ^ 60 * (↑(ec_gup (ec_g c)) / 2 ^ 30) + ↑U / 2 ^ 60 * (↑(ec_bend (ec_c q) (ec_s q) (U / 2 ^ 30 + 1)) / 2 ^ 30 + ↑12 / 2 ^ 30) -/ linarith only

theorem Pair.turn_step (hq : Pair a q) (ha : |a| ≤ π / 2) (hf : WBall f a (wv R)) (hR : R ≤ 2 ^ 61) (hσ : WLe σ (wv U))
    (hE : WLe (fun z => ec_gR d * (sin (f z) - sin a) - nv p * σ z) (wv E)) (hn : n ≤ 2 ^ 31)
    (hv : v = 2 ^ 30 + ec_up (ec_gup (ec_g d)) n) (hK : K = ec_up n p) (hc : c = ec_up (ec_l q) v)
    (hT : T = ec_mul R (ec_up (ec_bend (ec_c q) (ec_s q) (R / 2 ^ 30 + 1) + 3) v + (c - 2 * K + (2 * K - c)) + 12) +
      ec_mul E n + U / 2 ^ 30 + 20) :
    WLe (fun z => sin (f z) - sin a - nv K * (2 * (f z - a) - σ z)) (wv T - 19 / 2 ^ 60) := by
  have g0 := (gR_mem d).1
  --> g0 : 0 < ec_gR d
  have h1 : |1 + ec_gR d * nv n| ≤ nv v := by grw [abs_of_pos (by positivity), (gup_spec d).1, nv_up, hv, cv_add]; /-> ⊢ 1 + ↑(ec_up (ec_gup (ec_g d)) n) / 2 ^ 30 ≤ ↑(2 ^ 30) / 2 ^ 30 + ↑(ec_up (ec_gup (ec_g d)) n) / 2 ^ 30 -/ norm_num
  have h2 : |nv K - nv n * nv p| ≤ 1 / 2 ^ 30 := by rw [hK, abs_le]; /-> ⊢ -(1 / 2 ^ 30) ≤ ↑(ec_up n p) / 2 ^ 30 - ↑n / 2 ^ 30 * (↑p / 2 ^ 30) ∧ ↑(ec_up n p) / 2 ^ 30 - ↑n / 2 ^ 30 * (↑p / 2 ^ 30) ≤ 1 / 2 ^ 30 -/ lin2 [(up_spec n p).1, (up_spec n p).2]
  have h3 : |(1 + ec_gR d * nv n) * nv (ec_l q) - 2 * nv K| ≤ nv (c - 2 * K + (2 * K - c)) + nv 12 := by
    have k := abs_le.1 (norm_mul_le_of_le (α := ℝ) (up_gup d hn) ((abs_of_nonneg (by positivity)).trans_le (hq.l.trans (abs_cos_le_one a))))
    --> k : -(7 / 2 ^ 30 * 1) ≤ (↑(ec_up (ec_gup (ec_g d)) n) / 2 ^ 30 - ec_gR d * (↑n / 2 ^ 30)) * (↑(ec_l q) / 2 ^ 30) ∧ (↑(ec_up (ec_gup (ec_g d)) n) / 2 ^ 30 - ec_gR d * (↑n / 2 ^ 30)) * (↑(ec_l q) / 2 ^ 30) ≤ 7 / 2 ^ 30 * 1
    have k1 := up_spec (ec_l q) v
    --> k1 : ↑(ec_l q) / 2 ^ 30 * (↑v / 2 ^ 30) ≤ ↑(ec_up (ec_l q) v) / 2 ^ 30 ∧ ↑(ec_up (ec_l q) v) / 2 ^ 30 ≤ ↑(ec_l q) / 2 ^ 30 * (↑v / 2 ^ 30) + 1 / 2 ^ 30
    generalize e : c - 2 * K + (2 * K - c) = m
    --> m : ℕ;  e : c - 2 * K + (2 * K - c) = m
    --> ⊢ |(1 + ec_gR d * (↑n / 2 ^ 30)) * (↑(ec_l q) / 2 ^ 30) - 2 * (↑K / 2 ^ 30)| ≤ ↑m / 2 ^ 30 + ↑12 / 2 ^ 30
    have k2 : (c : ℝ) ≤ 2 * K + m ∧ (2 * K : ℝ) ≤ c + m := by clear * - e; norm_cast; /-> ⊢ c ≤ 2 * K + m ∧ 2 * K ≤ c + m -/ omega
    rw [← hc, hv] at k1; push_cast at k1 ⊢
    --> k1 : ↑(ec_l q) / 2 ^ 30 * ((1073741824 + ↑(ec_up (ec_gup (ec_g d)) n)) / 2 ^ 30) ≤ ↑c / 2 ^ 30 ∧ ↑c / 2 ^ 30 ≤ ↑(ec_l q) / 2 ^ 30 * ((1073741824 + ↑(ec_up (ec_gup (ec_g d)) n)) / 2 ^ 30) + 1 / 2 ^ 30
    --> ⊢ |(1 + ec_gR d * (↑n / 2 ^ 30)) * (↑(ec_l q) / 2 ^ 30) - 2 * (↑K / 2 ^ 30)| ≤ ↑m / 2 ^ 30 + 12 / 2 ^ 30
    exact abs_le.2 (by lin2 [k.1, k.2, k1.1, k1.2, k2.1, k2.2])
  have m {g : X → ℝ} {x y ρ : ℝ} (h : |x| ≤ y) (hg : WLe g ρ) := ((WLe.const x).mono h).mul hg
  --> m : ∀ {g : X → ℝ} {x y ρ : ℝ}, |x| ≤ y → WLe g ρ → WLe (fun x_1 => x * g x_1) (y * ρ)
  refine ((((m h3 hf.dist).add (m h1 ((hq.bend hf hR).add (m (hq.cos_near ha) hf.dist)))).add (m h2 hσ)).sub
    ((WLe.const' (c := nv n) (by positivity)).mul hE)).cast (e' := ?_)
  --> ⊢ (↑(c - 2 * K + (2 * K - c)) / 2 ^ 30 + ↑12 / 2 ^ 30) * (↑R / 2 ^ 60) + ↑v / 2 ^ 30 * (↑R / 2 ^ 60 * (↑(ec_bend (ec_c q) (ec_s q) (R / 2 ^ 30 + 1)) / 2 ^ 30) + 3 / 2 ^ 30 * (↑R / 2 ^ 60)) + 1 / 2 ^ 30 * (↑U / 2 ^ 60) + ↑n / 2 ^ 30 * (↑E / 2 ^ 60) ≤ ↑T / 2 ^ 60 - 19 / 2 ^ 60
  generalize c - 2 * K + (2 * K - c) = t at *
  --> t : ℕ;  hT : T = ec_mul R (… + t + 12) + ec_mul E n + U / 2 ^ 30 + 20
  --> h3 : |(1 + ec_gR d * (↑n / 2 ^ 30)) * (↑(ec_l q) / 2 ^ 30) - 2 * (↑K / 2 ^ 30)| ≤ ↑t / 2 ^ 30 + ↑12 / 2 ^ 30
  --> ⊢ (↑t / 2 ^ 30 + ↑12 / 2 ^ 30) * (↑R / 2 ^ 60) + … + 1 / 2 ^ 30 * (↑U / 2 ^ 60) + ↑n / 2 ^ 30 * (↑E / 2 ^ 60) ≤ ↑T / 2 ^ 60 - 19 / 2 ^ 60
  grw [hT, cv_add, cv_add, cv_add, ← wv_mul, ← wv_mul, cv_add, cv_add, ← nv_up]
  --> ⊢ … ≤ ↑R / 2 ^ 60 * (↑(ec_bend (ec_c q) (ec_s q) (R / 2 ^ 30 + 1) + 3) / 2 ^ 30 * (↑v / 2 ^ 30) + ↑t / 2 ^ 30 + ↑12 / 2 ^ 30) + ↑E / 2 ^ 60 * (↑n / 2 ^ 30) + ↑(U / 2 ^ 30) / 2 ^ 60 + ↑20 / 2 ^ 60 - 19 / 2 ^ 60
  have := (narrow U).2
  --> this : ↑U / 2 ^ 60 ≤ ↑(U / 2 ^ 30 + 1) / 2 ^ 30
  push_cast at this ⊢; /-> this : ↑U / 2 ^ 60 ≤ (↑(U / 1073741824) + 1) / 2 ^ 30  ⊢ (long) -/ linarith only [this]

/-- A track of the first `k` letters starts at `y`, has its hits, and ends with `a`, `x`. -/
def Left (w : Word) (k : ℕ) (y a x : ℝ) : Prop := ∀ V : ℕ → ℝ, V (k + 1) = x → ∃ v, Solves k (fun i => (nth w i).map) v ∧
  v 0 = y ∧ v k = a ∧ (∀ i, k < i → v i = V i) ∧ ∀ j, 2 * j < k → |v (2 * j)| ≤ π / 2

theorem Left.zero : Left w 0 y y x := fun V _ => ⟨Function.update V 0 y, nofun, rfl, rfl, fun _ h => by simp [h.ne'], nofun⟩

theorem Left.succ (h : Left w k y a x) (e : x = (nth w (k + 1)).map a t) (hit : k % 2 = 0 → |a| ≤ π / 2) :
    Left w (k + 1) y x t := fun V hV => by
  --> ⊢ ∃ v, Solves (k + 1) (fun i => (nth w i).map) v ∧ v 0 = y ∧ v (k + 1) = x ∧ (∀ (i : ℕ), k + 1 < i → v i = V i) ∧ ∀ (j : ℕ), 2 * j < k + 1 → |v (2 * j)| ≤ π / 2
  obtain ⟨v, h1, h2, rfl, h3, h4⟩ := h (Function.update V (k + 1) x) (by simp)
  --> v : ℕ → ℝ;  h1 : Solves k (fun i => (nth w i).map) v;  h2 : v 0 = y;  h : Left w k y (v k) x
  --> e : x = (nth w (k + 1)).map (v k) t;  hit : k % 2 = 0 → |v k| ≤ π / 2
  --> h3 : ∀ (i : ℕ), k < i → v i = Function.update V (k + 1) x i
  --> h4 : ∀ (j : ℕ), 2 * j < k → |v (2 * j)| ≤ π / 2
  refine ⟨v, Nat.forall_lt_succ_right.2 ⟨h1, by simpa [h3, hV]⟩, h2, by simp [h3], fun i hi => by simp [h3 i (by omega), hi.ne'], fun j hj => ?_⟩
  --> j : ℕ;  hj : 2 * j < k + 1
  obtain hj | rfl := Nat.lt_succ_iff_lt_or_eq.1 hj
  --> hj : 2 * j < k
  exacts [h4 j hj, hit (by omega)]

theorem Left.trk {W : ℕ → ℝ} (h : Left w k y a (W n)) (hw : Shape 0 w) (hn : w.length = k + n)
    (hW : ∀ i < n, W (i + 1) = (nth w (k + n - i)).map (W i) (if i + 1 = n then a else W (i + 2))) :
    letI v := trk w y (W 0)
    v k = a ∧ v (k + 1) = W n ∧ ∀ j, 2 * j < k → |v (2 * j)| ≤ π / 2 := by
  obtain ⟨v, h1, rfl, rfl, h3, h4⟩ := h (fun i => W (k + n + 1 - i)) (by simp)
  --> v : ℕ → ℝ;  h1 : Solves k (fun i => (nth w i).map) v
  --> hW : ∀ i < n, W (i + 1) = (nth w (k + n - i)).map (W i) (if i + 1 = n then v k else W (i + 2))
  --> h : Left w k (v 0) (v k) (W n);  h3 : ∀ (i : ℕ), k < i → v i = W (k + n + 1 - i)
  --> h4 : ∀ (j : ℕ), 2 * j < k → |v (2 * j)| ≤ π / 2
  --> ⊢ L.trk w (v 0) (W 0) k = v k ∧ L.trk w (v 0) (W 0) (k + 1) = W n ∧ ∀ (j : ℕ), 2 * j < k → |L.trk w (v 0) (W 0) (2 * j)| ≤ π / 2
  replace h3 (i j) (H : k < i ∧ i + j = k + n + 1) : v i = W j := by rw [h3 i H.1]; congr; /-> ⊢ k + n + 1 - i = j -/ omega
  have : IsTrack w v := fun i hi => by
    --> i : ℕ;  hi : i < List.length w  ⊢ v (i + 1) = (nth w (i + 1)).map (v i) (v (i + 2))
    by_cases h : i < k
    --> h : i < k
    · exact h1 i h
    --> h : ¬i < k
    obtain ⟨j, e⟩ := Nat.exists_eq_add_of_lt hi
    --> j : ℕ;  e : List.length w = i + j + 1
    rw [h3 (i + 1) (j + 1) (by omega), h3 (i + 2) j (by omega), hW j (by omega), Letter.map_comm]
    --> ⊢ (nth w (k + n - j)).map (if j + 1 = n then v k else W (j + 2)) (W j) = (nth w (i + 1)).map (v i) (W j)
    congr 2
    --> ⊢ k + n - j = i + 1
    · omega
    --> ⊢ (if j + 1 = n then v k else W (j + 2)) = v i
    split_ifs; /-> h✝ : j + 1 = n  ⊢ v k = v i -/ exacts [congrArg v (by omega), (h3 _ _ (by omega)).symm]
  rw [← h3 (w.length + 1) 0 (by omega), hw.trk_eq this (by omega), hw.trk_eq this (by omega)]
  --> ⊢ v k = v k ∧ v (k + 1) = W n ∧ ∀ (j : ℕ), 2 * j < k → |L.trk w (v 0) (v (List.length w + 1)) (2 * j)| ≤ π / 2
  exact ⟨rfl, h3 _ _ (by omega), fun j hj => by rw [hw.trk_eq this (by omega)]; /-> j : ℕ;  hj : 2 * j < k  ⊢ |v (2 * j)| ≤ π / 2 -/ exact h4 j hj⟩

theorem ite_ok {P : ℕ → Prop} {c : Prop} [Decidable c] (h : b < 4096) (H : ¬c → 4096 ≤ e → P e) :
    4096 ≤ (if c then b else e) → P (if c then b else e) := by
  split_ifs with k; /-> k : c  ⊢ 4096 ≤ b → P b -/ exacts [by omega, H k]

def InArc (e : X → ℝ) (b : ℕ) : Prop := InBall e b ∧ ∃ S P, WLe S P ∧ P < 1 ∧ ∀ z, Inside z → arcsin (S z) = e z

def Shot (w : Word) (j c : ℕ) (δ : ℝ) (f σ : X → ℝ) (b : ℕ) : Prop := ∃ e : X → ℝ, InArc e b ∧
  ∀ z, Inside z → ∃ φ, |φ| ≤ π / 2 ∧ f z = fly δ c (sin φ + σ z) ∧ Left w (2 * j) (e z) φ (f z)

theorem shoot_spec (hw : Shape 0 (wordOf ct_let ptr len)) (hj : 2 * j ≤ len) (hd : |fv d - δ| ≤ 0.5 / 2 ^ 60)
    (hf : WBall f (fv u) (wv U)) (hs : |fv s| ≤ 1.1) (hk : k ≤ 2 ^ 31) (hσ : WLe (fun z => σ z - fv s - nv k * (f z - fv u)) (wv H)) :
    4096 ≤ ec_shoot ptr j d (ec_g e) u U s k H → Shot (wordOf ct_let ptr len) j e δ f σ (ec_shoot ptr j d (ec_g e) u U s k H) := by
  induction j using Nat.strong_induction_on generalizing d e u U s k H δ f σ with | _ j ih
  --> ih : ∀ m < j, ∀ {f σ : X → ℝ} {k d e s u H U : ℕ} {δ : ℝ}, 2 * m ≤ len → |fv d - δ| ≤ 0.5 / 2 ^ 60 → WBall f (fv u) (↑U / 2 ^ 60) → |fv s| ≤ 1.1 → k ≤ 2 ^ 31 → WLe (fun z => σ z - fv s - ↑k / 2 ^ 30 * (f z - fv u)) (↑H / 2 ^ 60) → 4096 ≤ ec_shoot ptr m d (ec_g e) u U s k H → Shot (wordOf ct_let ptr len) m e δ f σ (ec_shoot ptr m d (ec_g e) u U s k H)
  unlet ec_shoot
  --> x : ℕ;  x_ : x = fx_sub u d;  sx : ℕ;  sx_ : sx = fx_sin x;  q : ℕ;  q_ : q = ec_pair (fx_cos x) sx
  --> a : ℕ;  a_ : a = ec_aim sx (ec_g e) s;  sa : ℕ;  sa_ : sa = fx_sin a;  w : ℕ
  --> w_ : w = ec_pair (fx_cos a) sa;  p : ℕ;  p_ : p = ec_l q - ec_up (ec_gup (ec_g e)) k;  E : ℕ
  --> E_ : E = ec_res sa sx s (ec_g e) + ec_mul H (ec_gup (ec_g e)) + ec_mul U (ec_bend (ec_c q) (ec_s q) (U / 2 ^ 30 + 1) + 12)
  --> G : ℕ;  G_ : G = ec_gup (ec_g e) - 3;  N : ℕ;  N_ : N = ec_mul U p + E;  P : ℕ
  --> P_ : P = ec_div (min N (2 ^ 30 * G)) G;  z : ℕ
  --> z_ : z = ec_l w * ec_l w - ec_mul P (2 * ec_s w + (P / 2 ^ 30 + 1));  m : ℕ
  --> m_ : m = fx_sqrt z / 2 ^ 30 - 1;  R : ℕ;  R_ : R = ec_span (ec_l w + m) P;  n : ℕ
  --> n_ : n = min (2 ^ 30 * ec_l w / (2 * p - ec_up G (ec_l w))) (2 ^ 31);  v : ℕ
  --> v_ : v = 2 ^ 30 + ec_up (ec_gup (ec_g e)) n;  K : ℕ;  K_ : K = ec_up n p;  c : ℕ
  --> c_ : c = ec_up (ec_l w) v;  T : ℕ
  --> T_ : T = ec_mul R (ec_up (ec_bend (ec_c w) (ec_s w) (R / 2 ^ 30 + 1) + 3) v + (c - 2 * K + (2 * K - c)) + 12) + ec_mul E n + U / 2 ^ 30 + 20
  --> ⊢ (long)
  refine ite_ok (by decide) fun h1 => ite_ok (Nat.mod_lt _ (by decide)) fun h2 => ite_ok (by decide) fun h3 => ?_
  --> h1 : ¬(3 * 2 ^ 59 < fx_mag x + U ∨ ec_half < fx_mag a ∨ p = 0 ∨ G = 0)
  --> h2 : ¬(2 ^ 30 * G < N ∨ z ≤ m * m);  h3 : ¬(2 ^ 61 ≤ R ∨ ec_room w m R ≤ 2 * P)  ⊢ (long)
  simp only [not_or, not_lt, not_le] at h1 h2 h3
  --> h1 : fx_mag x + U ≤ 3 * 2 ^ 59 ∧ fx_mag a ≤ ec_half ∧ ¬p = 0 ∧ ¬G = 0
  --> h2 : N ≤ 2 ^ 30 * G ∧ m * m < z;  h3 : R < 2 ^ 61 ∧ 2 * P < ec_room w m R  ⊢ (long)
  obtain ⟨hx, ha, p0, G0⟩ := h1
  --> hx : fx_mag x + U ≤ 3 * 2 ^ 59;  ha : fx_mag a ≤ ec_half;  p0 : ¬p = 0;  G0 : ¬G = 0  ⊢ (long)
  have hU : U ≤ 2 ^ 61 := (Nat.le_add_left ..).trans (hx.trans (by decide))
  rw [← Nat.cast_le (α := ℝ)] at hx ha
  --> hx : ↑(fx_mag x + U) ≤ ↑(3 * 2 ^ 59);  ha : ↑(fx_mag a) ≤ ↑ec_half  ⊢ (long)
  push_cast [cast_fx_mag, ec_half] at hx ha
  --> hx : 2 ^ 60 * |fv x| + ↑U ≤ 1729382256910270464;  ha : 2 ^ 60 * |fv a| ≤ 1811004864519280710
  --> ⊢ (long)
  replace ha : |fv a| ≤ π / 2 := by linarith only [ha, pi_gt_d20]
  have nx : |fv x - (fv u - δ)| ≤ 1 / 2 ^ 60 := by grw [x_, fv_sub, sub_sub_sub_cancel_left, abs_sub_comm, hd]; /-> ⊢ 0.5 / 2 ^ 60 ≤ 1 / 2 ^ 60 -/ norm_num
  replace hx : |fv u - δ| + wv U ≤ π / 2 := by
    rw [abs_sub_comm] at nx; /-> nx : |fv u - δ - fv x| ≤ 1 / 2 ^ 60 -/ linarith only [(abs_sub_abs_le_abs_sub _ _).trans nx, hx, pi_gt_d2]
  have na : |fv a - fv a| ≤ 1 / 2 ^ 60 := by simp
  have hq := pair_near nx
  --> hq : Pair (fv u - δ) (ec_pair (fx_cos x) (fx_sin x))  ⊢ (long)
  have pa := pair_near na
  --> pa : Pair (fv a) (ec_pair (fx_cos a) (fx_sin a))  ⊢ (long)
  have res := res_spec (b := s) e (sin_near na) (sin_near nx).1 ⟨by norm_num, hs⟩
  --> res : |ec_gR e * (sin (fv a) + fv s) - sin (fv u - δ)| ≤ ↑(ec_res (fx_sin a) (fx_sin x) s (ec_g e)) / 2 ^ 60
  --> ⊢ (long)
  simp only [← sx_, ← sa_, ← q_, ← w_] at hq pa res
  --> hq : Pair (fv u - δ) q;  pa : Pair (fv a) w
  --> res : |ec_gR e * (sin (fv a) + fv s) - sin (fv u - δ)| ≤ ↑(ec_res sa sx s (ec_g e)) / 2 ^ 60
  --> ⊢ (long)
  have hE := hq.sine_step (σ := σ) (H := H) (p := p) (le_of_add_le_of_nonneg_left hx hf.nonneg) (hf.sub_const δ) hU hσ.cast hk (by clear * - p_ p0; omega) res
  --> hE : WLe (fun z => ec_gR e * (sin (f z - δ) / ec_gR e - σ z - sin (fv a)) - ↑p / 2 ^ 30 * (f z - δ - (fv u - δ))) (↑(ec_res sa sx s (ec_g e) + ec_mul H (ec_gup (ec_g e)) + ec_mul U (ec_bend (ec_c q) (ec_s q) (U / 2 ^ 30 + 1) + 12)) / 2 ^ 60)
  --> ⊢ (long)
  simp only [← E_, sub_sub_sub_cancel_right] at hE
  --> hE : WLe (fun z => … - ↑p / 2 ^ 30 * (f z - fv u)) (↑E / 2 ^ 60)  ⊢ (long)
  have g0 := (gR_mem e).1
  --> g0 : 0 < ec_gR e  ⊢ (long)
  have hS : WBall (fun z => sin (f z - δ) / ec_gR e - σ z) (sin (fv a)) (wv P) := by
    refine ⟨(((hf.dist.mul (.const' (c := nv p) (by positivity))).add hE).div_const g0.le).cast (fun _ _ => by field) ?_⟩
    --> ⊢ (↑U / 2 ^ 60 * (↑p / 2 ^ 30) + ↑E / 2 ^ 60) / ec_gR e ≤ ↑P / 2 ^ 60
    have := (gup_spec e).2
    --> this : ↑(ec_gup (ec_g e) - 3) / 2 ^ 30 ≤ ec_gR e
    rw [← G_] at this
    --> this : ↑G / 2 ^ 30 ≤ ec_gR e
    grw [P_, min_eq_left h2.1, ← wv_div G0, N_, cv_add, ← wv_mul, ← this]
  have hm : nv m ^ 2 + (|sin (fv a)| + wv P) ^ 2 < 1 := by
    have k := div_lt_div_of_pos_right (Nat.cast_lt.2 (Nat.add_lt_of_lt_sub (h2.2.trans_eq z_))) (show (0 : ℝ) < 2 ^ 60 by norm_num)
    --> hk : k✝ ≤ 2 ^ 31;  hσ : WLe (fun z => σ z - fv s - ↑k✝ / 2 ^ 30 * (f z - fv u)) (↑H / 2 ^ 60)
    --> p_ : p = ec_l q - ec_up (ec_gup (ec_g e)) k✝
    --> k : ↑(m * m + ec_mul P (2 * ec_s w + (P / 2 ^ 30 + 1))) / 2 ^ 60 < ↑(ec_l w * ec_l w) / 2 ^ 60
    grw [cv_add, ← wv_mul, cv_add, ← (narrow P).2, cv_two, ← pa.s] at k
    --> k : ↑(m * m) / 2 ^ 60 + ↑P / 2 ^ 60 * (2 * |sin (fv a)| + ↑P / 2 ^ 60) < ↑(ec_l w * ec_l w) / 2 ^ 60
    push_cast at k
    --> k : ↑m * ↑m / 2 ^ 60 + ↑P / 2 ^ 60 * (2 * |sin (fv a)| + ↑P / 2 ^ 60) < ↑(ec_l w) * ↑(ec_l w) / 2 ^ 60
    linarith only [k, pow_le_pow_left₀ (by positivity) pa.l 2, sq_abs (cos (fv a)), sq_abs (sin (fv a)), sin_sq_add_cos_sq (fv a)]
  obtain ⟨φ, hφ, eφ⟩ : ∃ φ : X → ℝ, WBall φ (fv a) (wv R) ∧ ∀ z, Inside z → |φ z| ≤ π / 2 ∧ sin (φ z) = sin (f z - δ) / ec_gR e - σ z :=
    ⟨_, pa.arc ha hS hm h3.2, fun z hz => ⟨abs_le.2 (arcsin_mem_Icc _), sin_arcsin' (abs_le.1 ((hS.wle.abs_le hz).trans (lt_one_of_sq hm).le))⟩⟩
  have eq (z) (hz : Inside z) : f z = fly δ e (sin (φ z) + σ z) := by
    rw [fly, (eφ z hz).2, sub_add_cancel, mul_div_cancel₀ _ g0.ne', arcsin_sin' (abs_le.1 (((hf.sub_const δ).wle.abs_le hz).trans hx)), add_sub_cancel]
  have hT := pa.turn_step (d := e) ha hφ h3.1.le hf.dist (hE.congr fun z hz => by rw [(eφ z hz).2]) (n_.trans_le (min_le_right ..)) v_ K_ c_ T_
  --> hT : WLe (fun z => sin (φ z) - sin (fv a) - ↑K / 2 ^ 30 * (2 * (φ z - fv a) - (f z - fv u))) (↑T / 2 ^ 60 - 19 / 2 ^ 60)
  --> ⊢ (long)
  clear * - hT eq eφ hφ sa_ hj hw ih hS hm
  obtain _ | j := j
  --> ih : ∀ m < 0, ∀ {f σ : X → ℝ} {k d e s u H U : ℕ} {δ : ℝ}, 2 * m ≤ len → |fv d - δ| ≤ 0.5 / 2 ^ 60 → WBall f (fv u) (↑U / 2 ^ 60) → |fv s| ≤ 1.1 → k ≤ 2 ^ 31 → WLe (fun z => σ z - fv s - ↑k / 2 ^ 30 * (f z - fv u)) (↑H / 2 ^ 60) → 4096 ≤ ec_shoot ptr m d (ec_g e) u U s k H → Shot (wordOf ct_let ptr len) m e δ f σ (ec_shoot ptr m d (ec_g e) u U s k H)
  --> hj : 2 * 0 ≤ len  ⊢ (long)
  · rw [if_pos rfl]; exact fun h => ⟨φ, ⟨ball_spec hφ h, _, _, hS.wle, lt_one_of_sq hm, fun z hz => arcsin_eq_of_sin_eq (eφ z hz).2 (abs_le.1 (eφ z hz).1)⟩,
      fun z hz => ⟨_, (eφ z hz).1, eq z hz, .zero⟩⟩
  --> ih : ∀ m < j + 1, …;  hj : 2 * (j + 1) ≤ len  ⊢ (long)
  rw [if_neg j.add_one_ne_zero, Nat.add_sub_cancel, show 2 * (j + 1) - 1 = 2 * j + 1 by omega]
  refine ite_ok (by decide) fun h4 h => ?_
  --> h4 : ¬(3 * 2 ^ 29 * K ≤ P + T ∨ 2 ^ 60 < T ∨ 2 ^ 31 < K ∨ 2 ^ 60 < ec_swing a (ct_let (ptr + 2 * (j + 1))) u)
  --> h : 4096 ≤ ec_shoot ptr j (ec_dir (ct_let (ptr + (2 * j + 1)))) (ec_g (ct_let (ptr + (2 * j + 1)))) (ec_turn a (ct_let (ptr + 2 * (j + 1))) u) (ec_div (P + T) K) sa K T
  --> ⊢ Shot (wordOf ct_let ptr len) (j + 1) e δ f σ (ec_shoot ptr j (ec_dir (ct_let (ptr + (2 * j + 1)))) (ec_g (ct_let (ptr + (2 * j + 1)))) (ec_turn a (ct_let (ptr + 2 * (j + 1))) u) (ec_div (P + T) K) sa K T)
  have hK : K ≤ 2 ^ 31 := by omega
  have K0 : K ≠ 0 := by omega
  have tn := turn_spec a (ct_let (ptr + 2 * (j + 1))) u
  --> tn : |2 * (fv a - ec_dirR (ct_let (ptr + 2 * (j + 1)))) - fv u - fv (ec_turn a (ct_let (ptr + 2 * (j + 1))) u)| ≤ 1 / 2 ^ 60
  have hT := hT.sub ((WLe.const' (c := nv K) (by positivity)).mono (S := 2) (by grw [hK]; norm_num) |>.mul ((WLe.const _).mono tn))
  --> hT : WLe (fun x => sin (φ x) - sin (fv a) - ↑K / 2 ^ 30 * (2 * (φ x - fv a) - (f x - fv u)) - ↑K / 2 ^ 30 * (2 * (fv a - ec_dirR (ct_let (ptr + 2 * (j + 1)))) - fv u - fv (ec_turn a (ct_let (ptr + 2 * (j + 1))) u))) (↑T / 2 ^ 60 - 19 / 2 ^ 60 + 2 * (1 / 2 ^ 60))
  have sa := fv_sin a
  --> sa_ : sa✝ = fx_sin a
  --> h : 4096 ≤ ec_shoot ptr j … (ec_g (ct_let (ptr + (2 * j + 1)))) … (ec_div (P + T) K) sa✝ K T
  --> sa : |fv (fx_sin a) - sin (fv a)| ≤ 16 / 2 ^ 60
  --> ⊢ Shot (wordOf ct_let ptr len) (j + 1) e δ f σ (ec_shoot ptr j … (ec_g (ct_let (ptr + (2 * j + 1)))) … (ec_div (P + T) K) sa✝ K T)
  rw [← sa_] at sa
  --> sa : |fv sa✝ - sin (fv a)| ≤ 16 / 2 ^ 60
  obtain ⟨y, hy, H⟩ := ih j (by omega) (f := fun z => 2 * (φ z - ec_dirR (ct_let (ptr + 2 * (j + 1)))) - f z) (σ := fun z => sin (φ z))
    (by omega) (dir_spec _) ⟨((hS.dist.sub hT).div_const (c := nv K) (by positivity)).cast (fun z hz => by rw [← (eφ z hz).2]; /-> z : X;  hz : Inside z  ⊢ 2 * (φ z - ec_dirR (ct_let (ptr + 2 * (j + 1)))) - f z - fv … = (sin (φ z) - sin (fv a) - (sin (φ z) - sin (fv a) - ↑K / 2 ^ 30 * (2 * (φ z - fv a) - (f z - fv u)) - ↑K / 2 ^ 30 * (2 * (fv a - ec_dirR (ct_let (ptr + 2 * (j + 1)))) - fv u - fv (ec_turn a (ct_let (ptr + 2 * (j + 1))) u)))) / (↑K / 2 ^ 30) -/ field)
      (by grw [← wv_div K0, cv_add]; gcongr (_ + ?_) / _; /-> ⊢ ↑T / 2 ^ 60 - 19 / 2 ^ 60 + 2 * (1 / 2 ^ 60) ≤ ↑T / 2 ^ 60 -/ linarith only)⟩
    (by linarith only [(abs_sub_abs_le_abs_sub _ _).trans sa, abs_sin_le_one (fv a)]) hK (hT.sub ((WLe.const _).mono sa)).cast h
  --> y : X → ℝ
  --> hy : InArc y (ec_shoot ptr j (ec_dir (ct_let (ptr + (2 * j + 1)))) (ec_g (ct_let (ptr + (2 * j + 1)))) (ec_turn a (ct_let (ptr + 2 * (j + 1))) u) (ec_div (P + T) K) sa✝ K T)
  --> H : ∀ (z : X), Inside z → ∃ φ_1, |φ_1| ≤ π / 2 ∧ (fun z => 2 * (φ z - ec_dirR (ct_let (ptr + 2 * (j + 1)))) - f z) z = fly (ec_dirR (ct_let (ptr + (2 * j + 1)))) (ct_let (ptr + (2 * j + 1))) (sin φ_1 + (fun z => sin (φ z)) z) ∧ Left (wordOf ct_let ptr len) (2 * j) (y z) φ_1 ((fun z => 2 * (φ z - ec_dirR (ct_let (ptr + 2 * (j + 1)))) - f z) z)
  refine ⟨y, hy, fun z hz => ⟨_, (eφ z hz).1, eq z hz, ?_⟩⟩
  --> z : X;  hz : Inside z  ⊢ Left (wordOf ct_let ptr len) (2 * (j + 1)) (y z) (φ z) (f z)
  obtain ⟨ψ, k1, k2, k3⟩ := H z hz
  --> ψ : ℝ;  k1 : |ψ| ≤ π / 2
  --> k2 : (fun z => 2 * (φ z - ec_dirR (ct_let (ptr + 2 * (j + 1)))) - f z) z = fly (ec_dirR (ct_let (ptr + (2 * j + 1)))) (ct_let (ptr + (2 * j + 1))) (sin ψ + (fun z => sin (φ z)) z)
  --> k3 : Left (wordOf ct_let ptr len) (2 * j) (y z) ψ ((fun z => 2 * (φ z - ec_dirR (ct_let (ptr + 2 * (j + 1)))) - f z) z)
  refine (k3.succ ?_ fun _ => k1).succ ?_ (by omega) <;> refine .trans ?_ (map_wordOf hw _ _ _).symm <;> rw [eqn]
  --> ⊢ (fun z => 2 * (φ z - ec_dirR (ct_let (ptr + 2 * (j + 1)))) - f z) z = if (2 * j + 1 + 0) % 2 = 1 then fly (ec_dirR (ct_let (ptr + (2 * j + 1)))) (ct_let (ptr + (2 * j + 1))) (sin ψ + sin (φ z)) else ec_dirR (ct_let (ptr + (2 * j + 1))) + (ψ + φ z) / 2
  · rwa [if_pos (by omega)]
  --> ⊢ φ z = if (2 * j + 1 + 1 + 0) % 2 = 1 then fly (ec_dirR (ct_let (ptr + (2 * j + 1 + 1)))) (ct_let (ptr + (2 * j + 1 + 1))) (sin ((fun z => 2 * (φ z - ec_dirR (ct_let (ptr + 2 * (j + 1)))) - f z) z) + sin (f z)) else ec_dirR (ct_let (ptr + (2 * j + 1 + 1))) + ((fun z => 2 * (φ z - ec_dirR (ct_let (ptr + 2 * (j + 1)))) - f z) z + f z) / 2
  · rw [if_neg (by omega)]; /-> ⊢ φ z = ec_dirR (ct_let (ptr + (2 * j + 1 + 1))) + ((fun z => 2 * (φ z - ec_dirR (ct_let (ptr + 2 * (j + 1)))) - f z) z + f z) / 2 -/ ring_nf

/-! ## From the open pin to the cut -/

def grazeR (K : ℕ) : ℝ := ec_dirR (if K = 0 then 7 else ec_graze K)

theorem fly_graze : fly (grazeR K) (ec_graze K) (sin a + 1) = graze K a := by
  rw [← sin_pi_div_two]
  --> ⊢ fly (grazeR K) (ec_graze K) (sin a + sin (π / 2)) = graze K a
  obtain _ | K := K
  --> ⊢ fly (grazeR 0) (ec_graze 0) (sin a + sin (π / 2)) = graze 0 a
  · rw [graze, show Letter.axis = .ofCode 2 from rfl, map_of_flight rfl]
    --> ⊢ fly (grazeR 0) (ec_graze 0) (sin a + sin (π / 2)) = fly (ec_dirR 2) 2 (sin a + sin (π / 2)) - π / 4
    norm_num [fly, grazeR, ec_graze, ec_dirR]; /-> ⊢ -(2 * π / 8) + arcsin (ec_gR 2 * (sin a + 1)) = arcsin (ec_gR 2 * (sin a + 1)) - π / 4 -/ ring
  --> ⊢ fly (grazeR (K + 1)) (ec_graze (K + 1)) (sin a + sin (π / 2)) = graze (K + 1) a
  have : Letter.ofCode (ec_graze (K + 1)) = .quad K := by
    obtain _ | K := K
    --> ⊢ Letter.ofCode (ec_graze (0 + 1)) = Letter.quad ↑0
    · rfl
    --> ⊢ Letter.ofCode (ec_graze (K + 1 + 1)) = Letter.quad ↑(K + 1)
    rw [ec_graze, if_neg (by omega), Letter.ofCode]
    simp (disch := omega) only [if_neg, if_pos, Letter.quad.injEq]; /-> ⊢ ↑(2 * (K + 1 + 1) + 6) / 2 - 4 = ↑(K + 1) -/ omega
  rw [graze, ← this, map_of_flight (by rw [this]; rfl)]; /-> ⊢ … = fly (ec_dirR (ec_graze (K + 1))) (ec_graze (K + 1)) (sin a + sin (π / 2)) -/ rfl

theorem miss_up (h : x = fly (grazeR K) (ec_graze K) (sin a + 1)) : missRes K a x = 0 ∧ |x| ≤ π / 4 := by
  have := like_graze (abs_graze_le K a) K a
  --> this : Like (graze K a) (graze K a) 0 (missRes K a (graze K a))
  rw [h, fly_graze]; /-> ⊢ missRes K a (graze K a) = 0 ∧ |graze K a| ≤ π / 4 -/ exact ⟨le_antisymm (this.ge.1 le_rfl) (this.le.1 le_rfl), abs_graze_le K a⟩

theorem miss_down (h : x = fly (-grazeR K) (ec_graze K) (sin a + -1)) : missRes K (-a) (-x) = 0 :=
  (miss_up (by rw [h, fly, fly, neg_add, ← arcsin_neg, sin_neg]; ring_nf)).1

theorem quad_of_miss {k : ℤ} (h : x = fly (grazeR K) (ec_graze K) (sin a + 1)) (h' : x = fly (-grazeR J) (ec_graze J) (sin y + -1))
    (e : K = k.toNat ∧ J = (-k).toNat) : x = (Letter.quad k).map a y := by
  have l := like_quad (miss_up h).2 k a y
  --> l : Like x ((Letter.quad k).map a y) ((Letter.quad k).across x) (r * (sin a + sin y))
  have := missRes_sub k a x y
  --> this : missRes k.toNat a x - missRes (-k).toNat (-y) (-x) = r * (sin a + sin y) - (Letter.quad k).across x
  rw [← e.1, ← e.2, (miss_up h).1, miss_down h'] at this
  --> this : 0 - 0 = r * (sin a + sin y) - (Letter.quad k).across x
  exact le_antisymm (l.le.2 (by linarith)) (l.ge.2 (by linarith))

theorem of_siteCut {up : Bool} (h : siteCut (.ofCode c) j up = .miss j up K) :
    ∃ k, Letter.ofCode c = .quad k ∧ c / 2 - 4 = k.natAbs ∧ K = (if up then k else -k).toNat := by
  cases e : Letter.ofCode c <;> rw [e] at h <;> cases h
  --> k✝ : ℤ;  e : Letter.ofCode c = Letter.quad k✝
  --> ⊢ ∃ k, Letter.quad k✝ = Letter.quad k ∧ c / 2 - 4 = k.natAbs ∧ (if up = true then k✝ else -k✝).toNat = (if up = true then k else -k).toNat
  refine ⟨_, rfl, ?_, rfl⟩
  --> ⊢ c / 2 - 4 = k✝.natAbs
  unfold Letter.ofCode at e
  --> e : (if c = 0 then Letter.stop else if c = 1 then Letter.turn 0 else if c = 2 then Letter.axis else if c = 3 then Letter.quad 0 else if c < 10 then Letter.turn (if c % 2 = 0 then ↑c / 2 - 1 else 1 - ↑c / 2) else Letter.quad (if c % 2 = 0 then ↑c / 2 - 4 else 4 - ↑c / 2)) = Letter.quad k✝
  split_ifs at e <;> injection e <;> omega

def halfDirR (ptr c k : ℕ) : ℝ :=
  if k = c / 2 % 256 then if 1 - c % 2 = 1 then grazeR (ec_rest ptr c k) else -grazeR (ec_rest ptr c k) else ec_dirR (ct_let (ptr + k))

theorem grazeDir_spec (up K : ℕ) : |fv (ec_grazeDir up K) - if up = 1 then grazeR K else -grazeR K| ≤ 0.5 / 2 ^ 60 := by
  by_cases h : up = 1 <;> simp only [ec_grazeDir, h, if_true, if_false, fv_neg, neg_sub_neg, abs_sub_comm (ec_dirR _), grazeR, dir_spec]

theorem halfDir_spec (k : ℕ) : |fv (ec_halfDir ptr c k) - halfDirR ptr c k| ≤ 0.5 / 2 ^ 60 := by
  by_cases h : k = c / 2 % 256 <;> simp only [ec_halfDir, halfDirR, h, if_true, if_false, grazeDir_spec, dir_spec]

/-- The track from the right pin to the cut. -/
structure Half (ptr len c n : ℕ) (W : ℕ → ℝ) : Prop where
  solves : Solves n (eqn ((len + 1) % 2) (fun i => halfDirR ptr c (len + 1 - i)) fun i => ec_halfCode ptr c (len + 1 - i)) W
  last : W (n + 1) = levelOf ((c % 2 + c / 2 % 2) % 2)

theorem exists_half (ptr len c : ℕ) (x : ℝ) : ∃ W, Half ptr len c (len - 2 * (c / 4 % 128)) W ∧ W 0 = x :=
  ((contracts_eqn _ _ _ _).exists_solves x _).imp fun _ h => ⟨⟨h.1, h.2.2 _ (lt_add_one _)⟩, h.2.1⟩

theorem Half.inner {W : ℕ → ℝ} (h : Half ptr len c n W) (hw : Shape 0 (wordOf ct_let ptr len)) (H : j < n ∧ n ≤ len ∧ len - j ≠ c / 2 % 256) :
    W (j + 1) = (nth (wordOf ct_let ptr len) (len - j)).map (W j) (W (j + 2)) := by
  rw [h.1 j H.1, map_wordOf hw (len - j)]
  --> ⊢ eqn ((len + 1) % 2) (fun i => halfDirR ptr c (len + 1 - i)) (fun i => ec_halfCode ptr c (len + 1 - i)) (j + 1) (W j) (W (j + 2)) = eqn 0 (fun i => ec_dirR (ct_let (ptr + i))) (fun i => ct_let (ptr + i)) (len - j) (W j) (W (j + 2))
  simp only [eqn, halfDirR, ec_halfCode, Nat.add_sub_add_right, if_neg H.2.2, show (j + 1 + (len + 1) % 2) % 2 = (len - j + 0) % 2 by omega]

/-- The edge is a function of the variable `d` places before the right pin. -/
def Found (ptr len c d : ℕ) (f : X → ℝ) (b : ℕ) : Prop := ∃ e : X → ℝ, InArc e b ∧
  ∀ z W, Inside z → Half ptr len c (len - 2 * (c / 4 % 128)) W → W d = f z → (Cut.ofCode c).On (trk (wordOf ct_let ptr len) (e z) (W 0))

theorem try_spec {N : ℕ} (hw : Shape 0 (wordOf ct_let ptr N)) (hc : (Cut.ofCode c).Fits (wordOf ct_let ptr N)) (hf : WBall f (fv u) (wv R))
    (hd : N = len + d ∧ 2 * (c / 4 % 128) ≤ len) : 4096 ≤ ec_try ptr len c u R J e → Found ptr N c d f (ec_try ptr len c u R J e) := by
  unlet ec_try
  --> j : ℕ;  j_ : j = c / 4 % 128;  miss : ℕ;  miss_ : miss = c / 2 % 2;  up : ℕ;  up_ : up = c % 2;  n : ℕ
  --> n_ : n = len - 2 * j;  ep : ℕ;  ep_ : ep = (len + 1) % 2;  en : ℕ;  en_ : en = n;  em : ℕ
  --> em_ : em = (en + 3 - ep) / 2;  eD : ℕ → ℕ
  --> eD_ : eD = fun ei => if ei = 0 then u else if en < ei then ec_level ((up + miss) % 2) else ec_halfDir ptr c (len + 1 - ei)
  --> eG : ℕ → ℕ
  --> eG_ : eG = fun ei => if ei = 0 ∨ en < ei then eD ei else if (ei + ep) % 2 = 1 then ec_g (ec_halfCode ptr c (len + 1 - ei)) else fw_add (eD ei) (fw_sar (fw_add (eD (ei - 1)) (eD (ei + 1))) 1)
  --> eUX : ℕ → ℕ
  --> eUX_ : eUX = fun ei => if ei = 0 ∨ en < ei then 0 else fw_max (fw_min (fw_shl (ec_try.eU J ep en em eG ei) 30) (2 ^ 60)) (15 * 2 ^ 60)
  --> eUA : ℕ → ℕ
  --> eUA_ : eUA = fun ei => if (ei + ep) % 2 = 1 then eUX ei else if ei = 0 ∨ en < ei then eD ei else fx_add (eD ei) (fx_divn (fx_add (fx_add (eD (ei - 1)) (eUX (ei - 1))) (fx_add (eD (ei + 1)) (eUX (ei + 1)))) 2)
  --> eVX : ℕ → ℕ
  --> eVX_ : eVX = fun ei => if ei = 0 ∨ en < ei then 0 else fw_add (eUA ei) (fw_shl (ec_try.eV ep en em eG eUA ei) 4)
  --> eVA : ℕ → ℕ
  --> eVA_ : eVA = fun ei => if (ei + ep) % 2 = 1 then eVX ei else if ei = 0 ∨ en < ei then eD ei else fx_add (eD ei) (fx_divn (fx_add (fx_add (eD (ei - 1)) (eVX (ei - 1))) (fx_add (eD (ei + 1)) (eVX (ei + 1)))) 2)
  --> eS : ℕ → ℕ;  eS_ : eS = fun ei => fx_sin (eVA ei);  eQ : ℕ → ℕ
  --> eQ_ : eQ = fun ei => ec_pair (fx_cos (eVA ei)) (eS ei);  eE : ℕ → ℕ
  --> eE_ : eE = fun ei => if (ei + ep) % 2 = 1 ∧ ei ≠ 0 ∧ fx_mag (eVA ei) ≤ 2 ^ 60 then ec_res (eS (ei - 1)) (eS ei) (eS (ei + 1)) (eG ei) else 2 ^ 60
  --> eC : ℕ → ℕ;  eC_ : eC = fun ei => if (ei + ep) % 2 = 1 then fx_add (eD ei) (eVA ei) else eVA ei
  --> I : ℕ;  I_ : I = if R < 2 ^ 20 then 1 else J - 1 - e % 2;  ery : ℕ;  ery_ : ery = R;  erx : ℕ
  --> erx_ : erx = 1;  eB : ℕ → ℕ;  ebad : ℕ
  --> ebad_ : ebad = ery - ec_try.eR e ep en em eG eQ eE I ery erx 0 + (erx - ec_try.eR e ep en em eG eQ eE I ery erx (en + 1)) + ∑ ei ∈ Finset.range (en + 2), if eB ei = 0 then 1 else 0
  --> s : ℕ;  s_ : s = fx_diff (up * 2 ^ 61) (2 ^ 60)  ⊢ (long)
  refine ite_ok (by decide) fun h => ?_
  --> h : ¬(ebad ≠ 0 ∨ c % 512 < 2 ∨ miss = 0 ∧ 2 ^ 60 < ec_swing (ec_level up) (ct_let (ptr + 2 * j)) (eC n))
  --> ⊢ (long)
  simp only [not_or, not_not] at h
  --> h : ebad = 0 ∧ ¬c % 512 < 2 ∧ ¬(miss = 0 ∧ 2 ^ 60 < ec_swing (ec_level up) (ct_let (ptr + 2 * j)) (eC n))
  --> ⊢ (long)
  subst en_ ery_ erx_
  --> n_ : en = len - 2 * j
  --> h : ebad = 0 ∧ ¬c % 512 < 2 ∧ ¬(miss = 0 ∧ 2 ^ 60 < ec_swing (ec_level up) (ct_let (ptr + 2 * j)) (eC en))
  --> hf : WBall f (fv u) (↑ery / 2 ^ 60);  I_ : I = if ery < 2 ^ 20 then 1 else J - 1 - e % 2
  --> ebad_ : ebad = ery - ec_try.eR e ep en em eG eQ eE I ery 1 0 + (1 - ec_try.eR e ep en em eG eQ eE I ery 1 (en + 1)) + …
  --> ⊢ (long)
  have M := Code.mid (δ := fun i => halfDirR ptr c (len + 1 - i)) ⟨eD_, ⟨_, eG_⟩, ⟨_, eVX_⟩, eVA_, eS_, eQ_, eE_, eC_⟩ (fun _ => halfDir_spec _) rfl
  --> M : Mid ep en (fun i => halfDirR ptr c (len + 1 - i)) (fun i => ec_halfCode ptr c (len + 1 - i)) eG eQ eE eC u (ec_level ((up + miss) % 2))
  --> ⊢ (long)
  have C := contracts_eqn ep en (fun i => halfDirR ptr c (len + 1 - i)) fun i => ec_halfCode ptr c (len + 1 - i)
  --> C : Contracts ep en (eqn ep (fun i => halfDirR ptr c (len + 1 - i)) fun i => ec_halfCode ptr c (len + 1 - i))
  --> ⊢ (long)
  choose W hW W0 W1 using fun z => C.exists_solves (f z) (levelOf ((up + miss) % 2))
  --> W : X → ℕ → ℝ
  --> hW : ∀ (z : X), Solves en (eqn ep (fun i => halfDirR ptr c (len + 1 - i)) fun i => ec_halfCode ptr c (len + 1 - i)) (W z)
  --> W0 : ∀ (z : X), W z 0 = f z;  W1 : ∀ (z : X) (i : ℕ), en < i → W z i = levelOf ((up + miss) % 2)
  --> ⊢ (long)
  have ball := (M.balls ⟨eB_, ebad_⟩ h.1 hW (by simpa only [W0]) (by simpa only [W1 _ _ en.lt_add_one] using level_ball _)).1 en en.le_succ
  --> ball : WBall (fun x => W x en) (fv (eC en)) (↑(ec_try.eR e ep en em eG eQ eE I ery 1 en) / 2 ^ 60)
  --> ⊢ (long)
  obtain ⟨pos, hm, hu, j0, rfl⟩ : c / 2 % 256 = 2 * j + miss ∧ miss < 2 ∧ up < 2 ∧ 0 < 2 * j + miss ∧ N = 2 * j + (d + en) := by
    have := h.2.1; clear * - this j_ miss_ up_ hd n_; /-> this : ¬c % 512 < 2 -/ omega
  have key {z V} (h : Half ptr (2 * j + (d + en)) c (d + en) V) (e : V d = f z) : W z en = V (d + en) := by
    refine C.unique (v' := fun i => V (d + i)) (hW z) (fun i hi => (h.1 (d + i) (Nat.add_lt_add_left hi d)).trans ?_) ((W0 z).trans e.symm)
      ((W1 z _ en.lt_add_one).trans (up_ ▸ miss_ ▸ h.2.symm)) en.le_succ
    --> i : ℕ;  hi : i < en
    --> ⊢ eqn ((2 * j + (d + en) + 1) % 2) (fun i => halfDirR ptr c (2 * j + (d + en) + 1 - i)) (fun i => ec_halfCode ptr c (2 * j + (d + en) + 1 - i)) (d + i + 1) (V (d + i)) (V (d + i + 2)) = eqn ep (fun i => halfDirR ptr c (len + 1 - i)) (fun i => ec_halfCode ptr c (len + 1 - i)) (i + 1) ((fun i => V (d + i)) i) ((fun i => V (d + i)) (i + 2))
    clear * - hd ep_
    simp only [eqn, hd.1, show len + d + 1 - (d + i + 1) = len + 1 - (i + 1) by omega, show (d + i + 1 + (len + d + 1) % 2) % 2 = (i + 1 + ep) % 2 by omega]
    rfl
  have hs : fv s = 2 * up - 1 := by rw [s_, fv_diff]; push_cast; /-> ⊢ (↑up * 2305843009213693952 - 1152921504606846976) / 2 ^ 60 = 2 * ↑up - 1 -/ ring
  rw [Found, ← j_, Nat.add_sub_cancel_left]
  rw [Cut.ofCode, pos, ← miss_, ← up_] at hc ⊢
  --> hc : Cut.Fits … (if miss = 0 then Cut.level (2 * j + miss) (if up = 1 then π / 2 else -(π / 2)) else Cut.miss (2 * j + miss) (decide (up = 1)) (c / 512))
  --> ⊢ (long)
  clear * - hw hc hs hm hu j0 ball key pos up_ miss_
  generalize d + en = n at *
  --> hw : Shape 0 (wordOf ct_let ptr (2 * j + n));  hc : Cut.Fits (wordOf ct_let ptr (2 * j + n)) …
  --> key : ∀ {z : X} {V : ℕ → ℝ}, Half ptr (2 * j + n) c n V → V d = f z → W z en = V n  ⊢ (long)
  have shoot {i d e u U δ} {f : X → ℝ} (hj hd hf) := @shoot_spec X _ f (fun _ => 2 * up - 1) ptr _ i 0 d e s u 0 U δ hw hj hd hf
    (by clear * - hu hs; interval_cases up <;> norm_num [hs]) (Nat.zero_le _) (by simpa [hs] using WLe.zero)
  --> shoot : ∀ {i d e u U : ℕ} {δ : ℝ} {f : X → ℝ}, 2 * i ≤ 2 * j + n → |fv d - δ| ≤ 0.5 / 2 ^ 60 → WBall f (fv u) (↑U / 2 ^ 60) → 4096 ≤ ec_shoot ptr i d (ec_g e) u U s 0 0 → Shot (wordOf ct_let ptr (2 * j + n)) i e δ f (fun x => 2 * ↑up - 1) (ec_shoot ptr i d (ec_g e) u U s 0 0)
  --> ⊢ (long)
  interval_cases miss
  --> miss_ : 0 = c / 2 % 2;  pos : c / 2 % 256 = 2 * j + 0;  hm : 0 < 2;  j0 : 0 < 2 * j + 0
  --> hc : Cut.Fits (wordOf ct_let ptr (2 * j + n)) (if 0 = 0 then Cut.level (2 * j + 0) … else Cut.miss (2 * j + 0) (decide (up = 1)) (c / 512))
  --> ⊢ (long)
  · obtain ⟨j, rfl⟩ := Nat.exists_eq_add_one.2 (show 0 < j by omega)
    --> hw : Shape 0 (wordOf ct_let ptr (2 * (j + 1) + n))
    --> key : ∀ {z : X} {V : ℕ → ℝ}, Half ptr (2 * (j + 1) + n) c n V → V d = f z → W z en = V n
    --> shoot : ∀ {i d e u U : ℕ} {δ : ℝ} {f : X → ℝ}, 2 * i ≤ 2 * (j + 1) + n → |fv d - δ| ≤ 0.5 / 2 ^ 60 → WBall f (fv u) (↑U / 2 ^ 60) → … → Shot (wordOf ct_let ptr (2 * (j + 1) + n)) i e δ f (fun x => 2 * ↑up - 1) …
    --> pos : c / 2 % 256 = 2 * (j + 1) + 0;  j0 : 0 < 2 * (j + 1) + 0
    --> hc : Cut.Fits (wordOf ct_let ptr (2 * (j + 1) + n)) (if 0 = 0 then Cut.level (2 * (j + 1) + 0) … else Cut.miss (2 * (j + 1) + 0) (decide (up = 1)) (c / 512))
    --> ⊢ (long)
    rw [if_neg zero_ne_one, if_pos rfl, Nat.add_sub_cancel, show 2 * (j + 1) - 1 = 2 * j + 1 by omega]
    intro h
    --> h : 4096 ≤ ec_shoot ptr j (ec_dir (ct_let (ptr + (2 * j + 1)))) (ec_g (ct_let (ptr + (2 * j + 1)))) (ec_turn (ec_level up) (ct_let (ptr + 2 * (j + 1))) (eC en)) (ec_try.eR e ep en em eG eQ eE I ery 1 en + 4) s 0 0
    --> ⊢ (long)
    obtain ⟨y, hy, H⟩ := shoot (by omega) (dir_spec _) ((((level_ball up).sub_const (ec_dirR (ct_let (ptr + 2 * (j + 1))))).const_mul' zero_le_two).sub ball
      |>.move (by grw [turn_spec]; push_cast; linarith only)) h
    --> y : X → ℝ
    --> hy : InArc y (ec_shoot ptr j (ec_dir (ct_let (ptr + (2 * j + 1)))) (ec_g (ct_let (ptr + (2 * j + 1)))) (ec_turn (ec_level up) (ct_let (ptr + 2 * (j + 1))) (eC en)) (ec_try.eR e ep en em eG eQ eE I ery 1 en + 4) s 0 0)
    --> H : ∀ (z : X), Inside z → ∃ φ, |φ| ≤ π / 2 ∧ (fun x => 2 * (levelOf up - ec_dirR (ct_let (ptr + 2 * (j + 1)))) - W x en) z = fly (ec_dirR (ct_let (ptr + (2 * j + 1)))) (ct_let (ptr + (2 * j + 1))) (sin φ + (fun x => 2 * ↑up - 1) z) ∧ Left (wordOf ct_let ptr (2 * (j + 1) + n)) (2 * j) (y z) φ ((fun x => 2 * (levelOf up - ec_dirR (ct_let (ptr + 2 * (j + 1)))) - W x en) z)
    --> ⊢ (long)
    refine ⟨y, hy, fun z V hz hV e => ?_⟩
    --> ball : WBall (fun x => W x en) (fv (eC en)) (↑(ec_try.eR e✝ ep en em eG eQ eE I ery 1 en) / 2 ^ 60)
    --> h : 4096 ≤ ec_shoot ptr j … (ec_g (ct_let (ptr + (2 * j + 1)))) … (ec_try.eR e✝ ep en em eG eQ eE I ery 1 en + 4) s 0 0
    --> hy : InArc y (ec_shoot ptr j … (ec_g (ct_let (ptr + (2 * j + 1)))) … (ec_try.eR e✝ ep en em eG eQ eE I ery 1 en + 4) s 0 0)
    --> z : X;  V : ℕ → ℝ;  hz : Inside z;  hV : Half ptr (2 * (j + 1) + n) c n V;  e : V d = f z
    --> ⊢ (Cut.level (2 * (j + 1) + 0) (if up = 1 then π / 2 else -(π / 2))).On (trk (wordOf ct_let ptr (2 * (j + 1) + n)) (y z) (V 0))
    obtain ⟨φ, k1, k2, k3⟩ := H z hz
    --> φ : ℝ;  k1 : |φ| ≤ π / 2
    --> k2 : (fun x => 2 * (levelOf up - ec_dirR (ct_let (ptr + 2 * (j + 1)))) - W x en) z = fly (ec_dirR (ct_let (ptr + (2 * j + 1)))) (ct_let (ptr + (2 * j + 1))) (sin φ + (fun x => 2 * ↑up - 1) z)
    --> k3 : Left (wordOf ct_let ptr (2 * (j + 1) + n)) (2 * j) (y z) φ ((fun x => 2 * (levelOf up - ec_dirR (ct_let (ptr + 2 * (j + 1)))) - W x en) z)
    have : Left (wordOf ct_let ptr (2 * (j + 1) + n)) (2 * (j + 1)) (y z) (levelOf up) (W z en) := by
      refine (k3.succ ?_ fun _ => k1).succ ?_ (by omega) <;> refine .trans ?_ (map_wordOf hw _ _ _).symm <;> rw [eqn]
      --> ⊢ (fun x => 2 * (levelOf up - ec_dirR (ct_let (ptr + 2 * (j + 1)))) - W x en) z = if (2 * j + 1 + 0) % 2 = 1 then fly (ec_dirR (ct_let (ptr + (2 * j + 1)))) (ct_let (ptr + (2 * j + 1))) (sin φ + sin (levelOf up)) else ec_dirR (ct_let (ptr + (2 * j + 1))) + (φ + levelOf up) / 2
      · rw [if_pos (by omega), k2]; /-> ⊢ fly … (ct_let (ptr + (2 * j + 1))) (sin φ + (fun x => 2 * ↑up - 1) z) = fly (ec_dirR (ct_let (ptr + (2 * j + 1)))) (ct_let (ptr + (2 * j + 1))) (sin φ + sin (levelOf up)) -/ interval_cases up <;> norm_num [levelOf]
      --> ⊢ levelOf up = if (2 * j + 1 + 1 + 0) % 2 = 1 then fly (ec_dirR (ct_let (ptr + (2 * j + 1 + 1)))) (ct_let (ptr + (2 * j + 1 + 1))) (sin ((fun x => 2 * (levelOf up - ec_dirR (ct_let (ptr + 2 * (j + 1)))) - W x en) z) + sin (W z en)) else ec_dirR (ct_let (ptr + (2 * j + 1 + 1))) + ((fun x => 2 * (levelOf up - ec_dirR (ct_let (ptr + 2 * (j + 1)))) - W x en) z + W z en) / 2
      · rw [if_neg (by omega)]; /-> ⊢ levelOf up = … -/ ring_nf
    obtain ⟨e, -, hit⟩ := (key hV e ▸ this).trk hw length_wordOf fun i hi => by
      --> i : ℕ;  hi : i < n
      --> ⊢ V (i + 1) = (nth … (2 * (j + 1) + n - i)).map (V i) (if i + 1 = n then levelOf up else V (i + 2))
      rw [ite_eq_right_iff.2 (by rintro rfl; rw [hV.2, ← up_, ← miss_, add_zero, Nat.mod_eq_of_lt hu])]
      --> ⊢ V (i + 1) = (nth (wordOf ct_let ptr (2 * (j + 1) + n)) (2 * (j + 1) + n - i)).map (V i) (V (i + 2))
      exact hV.inner hw (by omega)
    --> ball : WBall (fun x => W x en) (fv (eC en)) (↑(ec_try.eR e✝¹ ep en em eG eQ eE I ery 1 en) / 2 ^ 60)
    --> h : 4096 ≤ ec_shoot ptr j … (ec_g (ct_let (ptr + (2 * j + 1)))) … (ec_try.eR e✝¹ ep en em eG eQ eE I ery 1 en + 4) s 0 0
    --> hy : InArc y (ec_shoot ptr j … (ec_g (ct_let (ptr + (2 * j + 1)))) … (ec_try.eR e✝¹ ep en em eG eQ eE I ery 1 en + 4) s 0 0)
    --> e : trk (wordOf ct_let ptr (2 * (j + 1) + n)) (y z) (V 0) (2 * (j + 1)) = levelOf up
    --> hit : ∀ (j_1 : ℕ), 2 * j_1 < 2 * (j + 1) → |trk (wordOf ct_let ptr (2 * (j + 1) + n)) (y z) (V 0) (2 * j_1)| ≤ π / 2
    refine ⟨?_, hit⟩
    --> ⊢ ….res … = 0
    rw [Cut.res, add_zero, e]; /-> ⊢ (levelOf up - if up = 1 then π / 2 else -(π / 2)) = 0 -/ interval_cases up <;> norm_num [levelOf]
  --> miss_ : 1 = c / 2 % 2;  pos : c / 2 % 256 = 2 * j + 1;  hm : 1 < 2;  j0 : 0 < 2 * j + 1
  --> hc : Cut.Fits (wordOf ct_let ptr (2 * j + n)) (if 1 = 0 then Cut.level (2 * j + 1) … else Cut.miss (2 * j + 1) (decide (up = 1)) (c / 512))
  --> ⊢ (long)
  rw [if_pos rfl]; rw [if_neg one_ne_zero] at hc ⊢
  --> hc : Cut.Fits (wordOf ct_let ptr (2 * j + n)) (Cut.miss (2 * j + 1) (decide (up = 1)) (c / 512))
  --> ⊢ (long)
  intro h
  --> h : 4096 ≤ ec_shoot ptr j (ec_grazeDir up (c / 512)) (ec_g (ec_graze (c / 512))) (eC en) (ec_try.eR e ep en em eG eQ eE I ery 1 en) s 0 0
  --> ⊢ ∃ e_1, InArc e_1 (ec_shoot ptr j (ec_grazeDir up (c / 512)) (ec_g (ec_graze (c / 512))) (eC en) (ec_try.eR e ep en em eG eQ eE I ery 1 en) s 0 0) ∧ ∀ (z : X) (W : ℕ → ℝ), Inside z → Half ptr (2 * j + n) c n W → W d = f z → (Cut.miss (2 * j + 1) (decide (up = 1)) (c / 512)).On (trk (wordOf ct_let ptr (2 * j + n)) (e_1 z) (W 0))
  obtain ⟨y, hy, H⟩ := shoot (Nat.le_add_right ..) (grazeDir_spec ..) ball h
  --> y : X → ℝ
  --> hy : InArc y (ec_shoot ptr j (ec_grazeDir up (c / 512)) (ec_g (ec_graze (c / 512))) (eC en) (ec_try.eR e ep en em eG eQ eE I ery 1 en) s 0 0)
  --> H : ∀ (z : X), Inside z → ∃ φ, |φ| ≤ π / 2 ∧ (fun x => W x en) z = fly (if up = 1 then grazeR (c / 512) else -grazeR (c / 512)) (ec_graze (c / 512)) (sin φ + (fun x => 2 * ↑up - 1) z) ∧ Left (wordOf ct_let ptr (2 * j + n)) (2 * j) (y z) φ ((fun x => W x en) z)
  refine ⟨y, hy, fun z V hz hV e => ?_⟩
  --> ball : WBall (fun x => W x en) (fv (eC en)) (↑(ec_try.eR e✝ ep en em eG eQ eE I ery 1 en) / 2 ^ 60)
  --> h : 4096 ≤ ec_shoot ptr j (ec_grazeDir up (c / 512)) (ec_g (ec_graze (c / 512))) (eC en) (ec_try.eR e✝ ep en em eG eQ eE I ery 1 en) s 0 0
  --> hy : InArc y (ec_shoot ptr j (ec_grazeDir up (c / 512)) (ec_g (ec_graze (c / 512))) (eC en) (ec_try.eR e✝ ep en em eG eQ eE I ery 1 en) s 0 0)
  --> z : X;  V : ℕ → ℝ;  hz : Inside z;  hV : Half ptr (2 * j + n) c n V;  e : V d = f z
  --> ⊢ (Cut.miss (2 * j + 1) (decide (up = 1)) (c / 512)).On (trk (wordOf ct_let ptr (2 * j + n)) (y z) (V 0))
  obtain ⟨φ, k1, k2, k3⟩ := H z hz
  --> φ : ℝ;  k1 : |φ| ≤ π / 2
  --> k2 : (fun x => W x en) z = fly (if up = 1 then grazeR (c / 512) else -grazeR (c / 512)) (ec_graze (c / 512)) (sin φ + (fun x => 2 * ↑up - 1) z)
  --> k3 : Left (wordOf ct_let ptr (2 * j + n)) (2 * j) (y z) φ ((fun x => W x en) z)
  simp only [key hV e] at k2 k3
  --> k2 : V n = fly … (ec_graze (c / 512)) (sin φ + (2 * ↑up - 1))
  --> k3 : Left (wordOf ct_let ptr (2 * j + n)) (2 * j) (y z) φ (V n)
  obtain ⟨e, e', hit⟩ := k3.trk hw length_wordOf fun i hi => by
    --> i : ℕ;  hi : i < n
    --> ⊢ V (i + 1) = (nth (wordOf ct_let ptr (2 * j + n)) (2 * j + n - i)).map (V i) (if i + 1 = n then φ else V (i + 2))
    split_ifs with e; swap
    --> ball : WBall (fun x => W x en) (fv (eC en)) (↑(ec_try.eR e✝¹ ep en em eG eQ eE I ery 1 en) / 2 ^ 60)
    --> h : 4096 ≤ ec_shoot ptr j (ec_grazeDir up (c / 512)) (ec_g (ec_graze (c / 512))) (eC en) (ec_try.eR e✝¹ ep en em eG eQ eE I ery 1 en) s 0 0
    --> hy : InArc y (ec_shoot ptr j (ec_grazeDir up (c / 512)) (ec_g (ec_graze (c / 512))) (eC en) (ec_try.eR e✝¹ ep en em eG eQ eE I ery 1 en) s 0 0)
    --> e : ¬i + 1 = n
    --> ⊢ V (i + 1) = (nth (wordOf ct_let ptr (2 * j + n)) (2 * j + n - i)).map (V i) (V (i + 2))
    · exact hV.inner hw (by omega)
    --> ball : WBall (fun x => W x en) (fv (eC en)) (↑(ec_try.eR e✝¹ ep en em eG eQ eE I ery 1 en) / 2 ^ 60)
    --> h : 4096 ≤ ec_shoot ptr j (ec_grazeDir up (c / 512)) (ec_g (ec_graze (c / 512))) (eC en) (ec_try.eR e✝¹ ep en em eG eQ eE I ery 1 en) s 0 0
    --> hy : InArc y (ec_shoot ptr j (ec_grazeDir up (c / 512)) (ec_g (ec_graze (c / 512))) (eC en) (ec_try.eR e✝¹ ep en em eG eQ eE I ery 1 en) s 0 0)
    --> e : i + 1 = n  ⊢ V (i + 1) = (nth (wordOf ct_let ptr (2 * j + n)) (2 * j + n - i)).map (V i) φ
    subst e
    --> ball : WBall (fun x => W x en) (fv (eC en)) (↑(ec_try.eR e✝ ep en em eG eQ eE I ery 1 en) / 2 ^ 60)
    --> h : 4096 ≤ ec_shoot ptr j (ec_grazeDir up (c / 512)) (ec_g (ec_graze (c / 512))) (eC en) (ec_try.eR e✝ ep en em eG eQ eE I ery 1 en) s 0 0
    --> hy : InArc y (ec_shoot ptr j (ec_grazeDir up (c / 512)) (ec_g (ec_graze (c / 512))) (eC en) (ec_try.eR e✝ ep en em eG eQ eE I ery 1 en) s 0 0)
    --> e : V d = f z;  hw : Shape 0 (wordOf ct_let ptr (2 * j + (i + 1)))
    --> key : ∀ {z : X} {V : ℕ → ℝ}, Half ptr (2 * j + (i + 1)) c (i + 1) V → V d = f z → W z en = V (i + 1)
    --> shoot : ∀ {i_1 d e u U : ℕ} {δ : ℝ} {f : X → ℝ}, 2 * i_1 ≤ 2 * j + (i + 1) → |fv d - δ| ≤ 0.5 / 2 ^ 60 → WBall f (fv u) (↑U / 2 ^ 60) → 4096 ≤ ec_shoot ptr i_1 d (ec_g e) u U s 0 0 → Shot (wordOf ct_let ptr (2 * j + (i + 1))) i_1 e δ f (fun x => 2 * ↑up - 1) (ec_shoot ptr i_1 d (ec_g e) u U s 0 0)
    --> hc : Cut.Fits (wordOf ct_let ptr (2 * j + (i + 1))) (Cut.miss (2 * j + 1) (decide (up = 1)) (c / 512))
    --> H : ∀ (z : X), Inside z → ∃ φ, |φ| ≤ π / 2 ∧ … ∧ Left (wordOf ct_let ptr (2 * j + (i + 1))) (2 * j) (y z) φ ((fun x => W x en) z)
    --> hV : Half ptr (2 * j + (i + 1)) c (i + 1) V
    --> k2 : V (i + 1) = fly (if up = 1 then grazeR (c / 512) else -grazeR (c / 512)) (ec_graze (c / 512)) (sin φ + (2 * ↑up - 1))
    --> k3 : Left (wordOf ct_let ptr (2 * j + (i + 1))) (2 * j) (y z) φ (V (i + 1));  hi : i < i + 1
    --> ⊢ V (i + 1) = (nth (wordOf ct_let ptr (2 * j + (i + 1))) (2 * j + (i + 1) - i)).map (V i) φ
    have := hc.2.resolve_left (by simp)
    --> this : siteCut (nth (wordOf ct_let ptr (2 * j + (i + 1))) (2 * j + 1)) (2 * j + 1) (decide (up = 1)) = Cut.miss (2 * j + 1) (decide (up = 1)) (c / 512)
    rw [show 2 * j + (i + 1) - i = 2 * j + 1 by omega]
    --> ⊢ V (i + 1) = (nth (wordOf ct_let ptr (2 * j + (i + 1))) (2 * j + 1)).map (V i) φ
    rw [nth_wordOf (by omega) (by omega)] at this ⊢
    --> this : siteCut (Letter.ofCode (ct_let (ptr + (2 * j + 1)))) (2 * j + 1) (decide (up = 1)) = …
    --> ⊢ V (i + 1) = (Letter.ofCode (ct_let (ptr + (2 * j + 1)))).map (V i) φ
    obtain ⟨k, e, e1, e2⟩ := of_siteCut this
    --> ball : WBall (fun x => W x en) (fv (eC en)) (↑(ec_try.eR e✝¹ ep en em eG eQ eE I ery 1 en) / 2 ^ 60)
    --> h : 4096 ≤ ec_shoot ptr j (ec_grazeDir up (c / 512)) (ec_g (ec_graze (c / 512))) (eC en) (ec_try.eR e✝¹ ep en em eG eQ eE I ery 1 en) s 0 0
    --> hy : InArc y (ec_shoot ptr j (ec_grazeDir up (c / 512)) (ec_g (ec_graze (c / 512))) (eC en) (ec_try.eR e✝¹ ep en em eG eQ eE I ery 1 en) s 0 0)
    --> k : ℤ;  e : Letter.ofCode (ct_let (ptr + (2 * j + 1))) = Letter.quad k
    --> e1 : ct_let (ptr + (2 * j + 1)) / 2 - 4 = k.natAbs
    --> e2 : c / 512 = (if decide (up = 1) = true then k else -k).toNat
    have k4 := hV.1 i hi
    --> k4 : V (i + 1) = eqn ((2 * j + (i + 1) + 1) % 2) (fun i_1 => halfDirR ptr c (2 * j + (i + 1) + 1 - i_1)) (fun i_1 => ec_halfCode ptr c (2 * j + (i + 1) + 1 - i_1)) (i + 1) (V i) (V (i + 2))
    rw [e]; rw [eqn, if_pos (by omega), hV.2, show 2 * j + (i + 1) + 1 - (i + 1) = 2 * j + 1 by omega, halfDirR, ec_halfCode, pos, ← up_, ← miss_, ec_rest] at k4
    --> k4 : V (i + 1) = fly (if 2 * j + 1 = 2 * j + 1 then if 1 - up = 1 then grazeR (ct_let (ptr + (2 * j + 1)) / 2 - 4 - c / 512) else -grazeR (ct_let (ptr + (2 * j + 1)) / 2 - 4 - c / 512) else ec_dirR (ct_let (ptr + (2 * j + 1)))) (if 2 * j + 1 = 2 * j + 1 then ec_graze (ct_let (ptr + (2 * j + 1)) / 2 - 4 - c / 512) else ct_let (ptr + (2 * j + 1))) (sin (V i) + sin (levelOf ((up + 1) % 2)))
    --> ⊢ V (i + 1) = (Letter.quad k).map (V i) φ
    clear * - k2 k4 e1 e2 hu
    interval_cases up <;> norm_num [levelOf] at k2 k4 e2
    --> hu : 0 < 2;  k2 : V (i + 1) = fly (-grazeR (c / 512)) (ec_graze (c / 512)) (sin φ + -1)
    --> k4 : V (i + 1) = fly (grazeR …) (ec_graze …) (sin (V i) + 1);  e2 : c / 512 = (-k).toNat
    · exact quad_of_miss k4 k2 (by omega)
    --> hu : 1 < 2;  k2 : V (i + 1) = fly (grazeR (c / 512)) (ec_graze (c / 512)) (sin φ + 1)
    --> k4 : V (i + 1) = fly (-…) (ec_graze …) (sin (V i) + -1);  e2 : c / 512 = k.toNat
    · rw [Letter.map_comm]; /-> ⊢ V (i + 1) = (Letter.quad k).map φ (V i) -/ exact quad_of_miss k2 k4 (by omega)
  --> ball : WBall (fun x => W x en) (fv (eC en)) (↑(ec_try.eR e✝¹ ep en em eG eQ eE I ery 1 en) / 2 ^ 60)
  --> h : 4096 ≤ ec_shoot ptr j (ec_grazeDir up (c / 512)) (ec_g (ec_graze (c / 512))) (eC en) (ec_try.eR e✝¹ ep en em eG eQ eE I ery 1 en) s 0 0
  --> hy : InArc y (ec_shoot ptr j (ec_grazeDir up (c / 512)) (ec_g (ec_graze (c / 512))) (eC en) (ec_try.eR e✝¹ ep en em eG eQ eE I ery 1 en) s 0 0)
  --> e : trk (wordOf ct_let ptr (2 * j + n)) (y z) (V 0) (2 * j) = φ
  --> e' : trk (wordOf ct_let ptr (2 * j + n)) (y z) (V 0) (2 * j + 1) = V n
  --> hit : ∀ (j_1 : ℕ), 2 * j_1 < 2 * j → |trk (wordOf ct_let ptr (2 * j + n)) (y z) (V 0) (2 * j_1)| ≤ π / 2
  refine ⟨?_, fun i hi => ?_⟩
  --> ⊢ (Cut.miss (2 * j + 1) (decide (up = 1)) (c / 512)).res (trk (wordOf ct_let ptr (2 * j + n)) (y z) (V 0)) = 0
  · clear * - e e' k2 hu
    interval_cases up <;> norm_num [Cut.res, e, e'] at k2 ⊢
    --> hu : 0 < 2;  k2 : V n = fly (-grazeR (c / 512)) (ec_graze (c / 512)) (sin φ + -1)
    --> ⊢ missRes (c / 512) (-φ) (-V n) = 0
    exacts [miss_down k2, (miss_up k2).1]
  --> i : ℕ;  hi : 2 * i < (Cut.miss (2 * j + 1) (decide (up = 1)) (c / 512)).pos
  --> ⊢ |trk (wordOf ct_let ptr (2 * j + n)) (y z) (V 0) (2 * i)| ≤ π / 2
  obtain hi | hi := Nat.lt_succ_iff_lt_or_eq.1 hi
  --> hi : 2 * i < 2 * j
  exacts [hit i hi, by rwa [hi, e]]

theorem edge_arc (hw : Shape 0 (wordOf ct_let ptr len)) (hc : (Cut.ofCode c).Fits (wordOf ct_let ptr len)) (hf : WBall f (fv u) (wv R))
    (h : ¬(c < 2 ∨ 2 ^ 62 ≤ c)) : 4096 ≤ ec_edge ptr len c u R →
    ∃ e, InArc e (ec_edge ptr len c u R) ∧ ∀ z, Inside z → (Cut.ofCode c).On (trk (wordOf ct_let ptr len) (e z) (f z)) := by
  have : 2 * (c / 4 % 128) ≤ len := by
    clear * - hc; rw [Cut.ofCode] at hc
    --> hc : Cut.Fits (wordOf ct_let ptr len) (if c / 2 % 2 = 0 then Cut.level (c / 2 % 256) (if c % 2 = 1 then π / 2 else -(π / 2)) else Cut.miss (c / 2 % 256) (decide (c % 2 = 1)) (c / 512))
    split_ifs at hc <;> have := hc.pos_le <;> simp only [Cut.Fits, Cut.pos, length_wordOf] at hc this <;> omega
  unlet ec_edge
  --> b : ℕ;  b_ : b = if c < 2 ∨ 2 ^ 62 ≤ c then ec_ball (ec_level c) 1 else ec_try ptr len c u R 4 160
  --> ⊢ (4096 ≤ if b ≠ 0 ∨ c < 2 ∨ 2 ^ 62 ≤ c ∨ 2 ^ 56 < R then b else ec_try ptr len c u R 7 640) → ∃ e, InArc e (if b ≠ 0 ∨ c < 2 ∨ 2 ^ 62 ≤ c ∨ 2 ^ 56 < R then b else ec_try ptr len c u R 7 640) ∧ …
  rw [b_.trans (if_neg h)]; split_ifs <;> exact fun h => (try_spec (d := 0) hw hc hf ⟨rfl, this⟩ h).imp fun e h => h.imp_right fun h z hz =>
    let ⟨W, hW, e⟩ := exists_half ptr len c (f z); e ▸ h z W hz hW e

theorem edge_spec (hw : Shape 0 (wordOf ct_let ptr len)) (hc : (cutOf c).Fits (wordOf ct_let ptr len)) (hf : WBall f (fv u) (wv R))
    (h : 4096 ≤ ec_edge ptr len c u R) : letI e z := edge (wordOf ct_let ptr len) (cutOf c) (f z)
    InBall e (ec_edge ptr len c u R) ∧ ∀ z, Inside z → (cutOf c).On (trk (wordOf ct_let ptr len) (e z) (f z)) := by
  obtain ⟨e, h1, h2⟩ : ∃ e, InBall e (ec_edge ptr len c u R) ∧ ∀ z, Inside z → (cutOf c).On (trk (wordOf ct_let ptr len) (e z) (f z)) := by
    by_cases k : c < 2 ∨ 2 ^ 62 ≤ c
    --> k : c < 2 ∨ 2 ^ 62 ≤ c
    · revert h; unlet ec_edge
      --> b : ℕ;  b_ : b = if c < 2 ∨ 2 ^ 62 ≤ c then ec_ball (ec_level c) 1 else ec_try ptr len c u R 4 160
      --> ⊢ (4096 ≤ if b ≠ 0 ∨ c < 2 ∨ 2 ^ 62 ≤ c ∨ 2 ^ 56 < R then b else ec_try ptr len c u R 7 640) → ∃ e, InBall e (if b ≠ 0 ∨ c < 2 ∨ 2 ^ 62 ≤ c ∨ 2 ^ 56 < R then b else ec_try ptr len c u R 7 640) ∧ …
      rw [if_pos (by omega), b_.trans (if_pos k), cutOf_level k]
      --> ⊢ 4096 ≤ ec_ball (ec_level c) 1 → ∃ e, InBall e (ec_ball (ec_level c) 1) ∧ ∀ (z : X), Inside z → (Cut.level 0 (levelOf c)).On …
      exact fun h => ⟨_, ball_spec (level_ball c) h, by simp [hw.trk_zero]⟩
    --> k : ¬(c < 2 ∨ 2 ^ 62 ≤ c)
    rw [cutOf, if_pos (show c < 2 ^ 62 by omega)] at hc ⊢
    --> hc : Cut.Fits (wordOf ct_let ptr len) (Cut.ofCode c)
    --> ⊢ ∃ e, InBall e (ec_edge ptr len c u R) ∧ ∀ (z : X), Inside z → (Cut.ofCode c).On …
    exact (edge_arc hw hc hf k h).imp fun _ h => ⟨h.1.1, h.2⟩
  exact ⟨h1.congr fun z hz => hc.edge_eq hw (h2 z hz), fun z hz => by simpa only [hc.edge_eq hw (h2 z hz)] using h2 z hz⟩

/-- The real case. -/
theorem edge_at (hw : Shape 0 (wordOf ct_let ptr len)) (hc : (cutOf c).Fits (wordOf ct_let ptr len)) (hx : |x - fv u| ≤ wv R)
    (h : 4096 ≤ ec_edge ptr len c u R) : letI y := edge (wordOf ct_let ptr len) (cutOf c) x
    |y - fv (ec_mid (ec_edge ptr len c u R))| ≤ wv (ec_rad (ec_edge ptr len c u R)) ∧ (cutOf c).On (trk (wordOf ct_let ptr len) y x) :=
  (edge_spec (X := ℝ) hw hc ((WBall.const x).move (by rwa [zero_add])) h).imp (·.abs_le inside_zero) (· 0 inside_zero)

end Encl

end L
end
end

section -- L.Eval.Hol
/-! # Real functions with holomorphic extensions. -/

set_option autoImplicit false
set_option maxHeartbeats 100000

noncomputable section
namespace L.Eval
open Set Metric Filter Topology Wiener

/-- On the real points of `U`, `f` is a holomorphic map from `U` to `S`. -/
def Ext (U S : Set ℂ) (f : ℝ → ℝ) : Prop := ∃ F, DifferentiableOn ℂ F U ∧ MapsTo F U S ∧ ∀ t : ℝ, ↑t ∈ U → F t = f t

structure HLe (U : Set ℂ) (f : ℝ → ℝ) (B : ℝ) : Prop where
  nonneg : 0 ≤ B
  ext : Ext U {z | ‖z‖ ≤ B} f

structure Tall (U : Set ℂ) : Prop where
  isOpen : IsOpen U
  down : ∀ z ∈ U, ∀ y, |y| ≤ |z.im| → ⟨z.re, y⟩ ∈ U

variable {U V S T W : Set ℂ} {f g k : ℝ → ℝ} {A B c r : ℝ}

theorem Tall.inter (h : Tall U) (h' : Tall V) : Tall (U ∩ V) :=
  ⟨h.1.inter h'.1, fun z hz y hy => ⟨h.2 z hz.1 y hy, h'.2 z hz.2 y hy⟩⟩

theorem tall_ball (c r : ℝ) : Tall (ball ↑c r) := ⟨isOpen_ball, fun z hz y hy => by
  --> ⊢ { re := z.re, im := y } ∈ ball (↑c) r
  refine mem_ball.2 ((mem_ball.1 hz).trans_le' ?_)
  --> ⊢ dist { re := z.re, im := y } ↑c ≤ dist z ↑c
  simp only [Complex.dist_eq_re_im, Complex.ofReal_im, sub_zero]; /-> ⊢ √((z.re - (↑c).re) ^ 2 + y ^ 2) ≤ √((z.re - (↑c).re) ^ 2 + z.im ^ 2) -/ grw [sq_le_sq.2 hy]⟩

theorem Tall.eqOn {F G : ℂ → ℂ} (h : Tall U) (hF : DifferentiableOn ℂ F U) (hG : DifferentiableOn ℂ G U)
    (e : ∀ t : ℝ, ↑t ∈ U → F t = G t) : EqOn F G U := fun z hz => by
  --> ⊢ F z = G z
  have s : (fun y : ℝ => z.re + y * Complex.I) '' Icc (-|z.im|) |z.im| ⊆ U :=
    image_subset_iff.2 fun y hy => by simpa only [Complex.mk_eq_add_mul_I] using! h.2 z hz y (abs_le.2 hy)
  refine ((hF.analyticOnNhd h.1).mono s).eqOn_of_preconnected_of_frequently_eq (z₀ := (z.re : ℂ)) ((hG.analyticOnNhd h.1).mono s)
    (isPreconnected_Icc.image _ (by fun_prop)) ⟨0, by simp⟩ ?_ ⟨z.im, abs_le.1 le_rfl, z.re_add_im⟩
  --> ⊢ ∃ᶠ (z : ℂ) in 𝓝[≠] ↑z.re, F z = G z
  have t := Complex.continuous_ofReal.tendsto z.re
  --> t : Tendsto Complex.ofReal (𝓝 z.re) (𝓝 ↑z.re)
  exact (ContinuousWithinAt.tendsto_nhdsWithin (s := {z.re}ᶜ) (t.mono_left nhdsWithin_le_nhds) fun _ => by simp).frequently
    (((t.eventually (h.1.mem_nhds (h.2 z hz 0 (by simp)))).mono e).filter_mono nhdsWithin_le_nhds).frequently

theorem differentiableAt_limit {ι : Type} {l : Ultrafilter ι} {F : ι → ℂ → ℂ} {G : ℂ → ℂ} {z : ℂ} (hr : 0 < r)
    (h : ∀ᶠ i in l, DifferentiableOn ℂ (F i) (ball z r) ∧ ∀ w ∈ ball z r, ‖F i w‖ ≤ B)
    (hG : ∀ w ∈ ball z r, Tendsto (F · w) l (𝓝 (G w))) : DifferentiableAt ℂ G z := by
  have z0 := mem_ball_self (x := z) hr
  --> z0 : z ∈ ball z r
  have M {F : ℂ → ℂ} {B} (h : ∀ w ∈ ball z r, ‖F w‖ ≤ B) : MapsTo F (ball z r) (closedBall (F z) (B + B)) :=
    fun w hw => (dist_le_norm_add_norm ..).trans (add_le_add (h w hw) (h z z0))
  have b {F : ℂ → ℂ} (h : _ ∧ _) (w hw) := Complex.norm_dslope_le_div_of_mapsTo_ball (z := w) h.1 (@M F B h.2) hw
  --> b : ∀ {F : ℂ → ℂ}, (DifferentiableOn ℂ F (ball z r) ∧ ∀ w ∈ ball z r, ‖F w‖ ≤ B) → ∀ w ∈ ball z r, ‖dslope F z w‖ ≤ (B + B) / r
  choose! H _ hH using fun w hw => (isCompact_closedBall 0 _).ultrafilter_le_nhds' (l.map fun i => dslope (F i) z w)
    (h.mono fun i h => mem_closedBall_zero_iff.2 (b h w hw))
  --> H : ℂ → ℂ;  h✝ : ∀ w ∈ ball z r, H w ∈ closedBall 0 ((B + B) / r)
  --> hH : ∀ w ∈ ball z r, ↑(Ultrafilter.map (fun i => dslope (F i) z w) l) ≤ 𝓝 (H w)
  have : ContinuousAt H z := continuousAt_of_locally_lipschitz hr _ fun w hw => le_of_tendsto (Tendsto.dist (hH w hw) (hH z z0)) <|
    h.mono fun i h => Complex.dist_le_div_mul_dist_of_mapsTo_ball ((Complex.differentiableOn_dslope (ball_mem_nhds z hr)).2 h.1) (M (b h)) hw
  refine (hasDerivAt_iff_tendsto_slope.2 ((this.mono_left nhdsWithin_le_nhds).congr' ?_)).differentiableAt
  --> ⊢ H =ᶠ[𝓝[≠] z] slope G z
  filter_upwards [nhdsWithin_le_nhds (ball_mem_nhds z hr), self_mem_nhdsWithin] with w hw ne
  --> w : ℂ;  hw : w ∈ ball z r;  ne : w ∈ {z}ᶜ  ⊢ H w = slope G z w
  exact tendsto_nhds_unique (Tendsto.congr (fun _ => dslope_of_ne _ ne) (hH w hw)) (((hG w hw).sub (hG z z0)).const_mul _)

theorem isClosed_ext (hU : IsOpen U) (hS : IsCompact S) : IsClosed {f | Ext U S f} := isClosed_iff_ultrafilter.2 fun f l hf h => by
  --> ⊢ f ∈ {f | Ext U S f}
  choose! F d m e using fun f => @id (Ext U S f)
  --> F : (ℝ → ℝ) → ℂ → ℂ;  d : ∀ (f : ℝ → ℝ), Ext U S f → DifferentiableOn ℂ (F f) U
  --> m : ∀ (f : ℝ → ℝ), Ext U S f → MapsTo (F f) U S
  --> e : ∀ (f : ℝ → ℝ), Ext U S f → ∀ (t : ℝ), ↑t ∈ U → F f ↑t = ↑(f t)
  choose! G hG t using fun z (hz : z ∈ U) => hS.ultrafilter_le_nhds' (l.map (F · z)) (l.1.mem_of_superset h (m · · hz))
  --> G : ℂ → ℂ;  hG : ∀ z ∈ U, G z ∈ S;  t : ∀ z ∈ U, ↑(Ultrafilter.map (fun x => F x z) l) ≤ 𝓝 (G z)
  obtain ⟨B, hB⟩ := hS.isBounded.exists_norm_le
  --> B : ℝ;  hB : ∀ x ∈ S, ‖x‖ ≤ B
  refine ⟨G, fun z hz => ?_, hG, fun x hx =>
    tendsto_nhds_unique_of_eventuallyEq (t x hx) (Tendsto.apply_nhds (f := id) hf x).ofReal (Eventually.mono h (e · · x hx))⟩
  --> z : ℂ;  hz : z ∈ U  ⊢ DifferentiableWithinAt ℂ G U z
  obtain ⟨r, hr, s⟩ := Metric.isOpen_iff.1 hU z hz
  --> r : ℝ;  hr : r > 0;  s : ball z r ⊆ U
  exact (differentiableAt_limit hr (Eventually.mono h fun f h => ⟨(d f h).mono s, fun w hw => hB _ (m f h (s hw))⟩)
    fun w hw => t w (s hw)).differentiableWithinAt

namespace Ext

theorem mono (h : Ext U S f) (e : S ⊆ T) : Ext U T f := let ⟨F, d, m, h⟩ := h; ⟨F, d, m.mono_right e, h⟩

theorem anti (h : Ext U S f) (e : V ⊆ U) : Ext V S f := let ⟨F, d, m, h⟩ := h; ⟨F, d.mono e, m.mono_left e, fun t k => h t (e k)⟩

protected theorem congr (h : Ext U S f) (e : ∀ t : ℝ, ↑t ∈ U → g t = f t) : Ext U S g :=
  let ⟨F, d, m, h⟩ := h; ⟨F, d, m, fun t k => e t k ▸ h t k⟩

theorem mem (h : Ext U S f) (hc : ↑c ∈ U) : ↑(f c) ∈ S := let ⟨_, _, m, h⟩ := h; h c hc ▸ m hc

theorem const (h : ↑c ∈ S) : Ext U S fun _ => c := ⟨_, differentiableOn_const _, fun _ _ => h, fun _ _ => rfl⟩

protected theorem id (h : U ⊆ S) : Ext U S fun t => t := ⟨_, differentiableOn_id, h, fun _ _ => rfl⟩

theorem comp : Ext S T g → Ext U S f → Ext U T fun t => g (f t)
  | ⟨_, d', m', e'⟩, ⟨_, d, m, e⟩ => ⟨_, d'.comp d m, m'.comp m, fun t k => (congrArg _ (e t k)).trans (e' _ (e t k ▸ m k))⟩

theorem map₂ (hf : Ext U S f) (hg : Ext U T g) (Φ : ℂ → ℂ → ℂ) (H : ∀ a ∈ S, ∀ b ∈ T, Φ a b ∈ W)
    (E : ∀ t, Φ (f t) (g t) = k t := by simp) (D : Differentiable ℂ fun z : ℂ × ℂ => Φ z.1 z.2 := by fun_prop) : Ext U W k :=
  let ⟨F, d, m, e⟩ := hf; let ⟨G, d', m', e'⟩ := hg
  ⟨fun z => Φ (F z) (G z), D.comp_differentiableOn (d.prodMk d'), fun _ h => H _ (m h) _ (m' h), fun t h => by rw [← E, ← e t h, ← e' t h]⟩

theorem glue (h : ∀ z ∈ U, ∃ V, Tall V ∧ z ∈ V ∧ Ext V S f) : Ext U S f := by
  choose! V hV v F d m e using h
  --> V : ℂ → Set ℂ;  hV : ∀ z ∈ U, Tall (V z);  v : ∀ z ∈ U, z ∈ V z;  F : ℂ → ℂ → ℂ
  --> d : ∀ z ∈ U, DifferentiableOn ℂ (F z) (V z);  m : ∀ z ∈ U, MapsTo (F z) (V z) S
  --> e : ∀ z ∈ U, ∀ (t : ℝ), ↑t ∈ V z → F z ↑t = ↑(f t)
  refine ⟨fun z => F z z, fun z hz => ?_, fun z hz => m z hz (v z hz), fun t ht => e _ ht t (v _ ht)⟩
  --> z : ℂ;  hz : z ∈ U  ⊢ DifferentiableWithinAt ℂ (fun z => F z z) U z
  have n := (hV z hz).1.mem_nhds (v z hz)
  --> n : V z ∈ 𝓝 z
  refine ((d z hz).differentiableAt n).differentiableWithinAt.congr_of_eventuallyEq ?_ rfl
  --> ⊢ (fun z => F z z) =ᶠ[𝓝[U] z] F z
  filter_upwards [nhdsWithin_le_nhds n, self_mem_nhdsWithin] with w k hw
  --> w : ℂ;  k : w ∈ V z;  hw : w ∈ U  ⊢ F w w = F z w
  exact ((hV w hw).inter (hV z hz)).eqOn ((d w hw).mono inter_subset_left) ((d z hz).mono inter_subset_right)
    (fun t ht => (e w hw t ht.1).trans (e z hz t ht.2).symm) ⟨v w hw, k⟩

theorem hle (h : Ext U (closedBall ↑c r) f) (hr : 0 ≤ r) : HLe U (fun t => f t - c) r :=
  ⟨hr, h.map₂ h (fun a _ => a - c) fun _ h _ _ => mem_closedBall_iff_norm.1 h⟩

theorem wball (hf : Ext U (ball ↑c r) f) (h : WBall g A B) : Ext U (closedBall ↑A B) fun t => g ((f t - c) / r) := by
  replace hf : Ext U (ball 0 1) fun t => (f t - c) / r := hf.map₂ hf (fun a _ => (a - c) / r) fun _ h _ _ => by
    --> x✝² : ℂ;  h : x✝² ∈ ball (↑c) r;  x✝¹ : ℂ;  x✝ : x✝¹ ∈ ball (↑c) r  ⊢ (x✝² - ↑c) / ↑r ∈ ball 0 1
    have := pos_of_mem_ball h
    --> this : 0 < r
    simpa [abs_of_pos this, div_lt_one this, dist_eq_norm] using h
  obtain ⟨a, ha, e⟩ := h.dist.exists_coef
  --> a : ℕ → ℝ;  ha : ∀ (s : Finset ℕ), ∑ n ∈ s, |a n| ≤ B
  --> e : ∀ (t : ℝ), Inside t → HasSum (fun n => a n * t ^ n) (g t - A)
  have s := summable_of_sum_le (fun _ => abs_nonneg _) ha
  --> s : Summable fun x => |a x|
  have b n (z : ℂ) (hz : z ∈ ball 0 1) : ‖a n * z ^ n‖ ≤ |a n| := by grw [norm_mul, norm_pow, (mem_ball_zero_iff.1 hz).le]; /-> ⊢ ‖↑(a n)‖ * 1 ^ n ≤ |a n| -/ simp
  refine comp ⟨_, (Complex.differentiableOn_tsum_of_summable_norm s (by fun_prop) isOpen_ball b).add_const ↑A, fun z hz => ?_, fun t ht => ?_⟩ hf
  --> z : ℂ;  hz : z ∈ ball 0 1  ⊢ (fun y => ∑' (i : ℕ), ↑(a i) * y ^ i + ↑A) z ∈ closedBall (↑A) B
  · simpa using (tsum_of_norm_bounded s.hasSum (b · z hz)).trans (s.tsum_le_of_sum_le ha)
  --> t : ℝ;  ht : ↑t ∈ ball 0 1  ⊢ ∑' (i : ℕ), ↑(a i) * ↑t ^ i + ↑A = ↑(g t)
  · exact_mod_cast eq_sub_iff_add_eq.1 (e t (by simpa [inside_iff] using ht)).tsum_eq

end Ext

namespace HLe

theorem mono (h : HLe U f A) (e : A ≤ B) : HLe U f B := ⟨h.1.trans e, h.2.mono fun _ k => le_trans k e⟩

theorem anti (h : HLe U f A) (e : V ⊆ U) : HLe V f A := ⟨h.1, h.2.anti e⟩

protected theorem congr (h : HLe U f A) (e : ∀ t, g t = f t) : HLe U g A := funext e ▸ h

theorem cast (h : HLe U f A) (e : ∀ t, g t = f t := by intros; ring) (e' : A ≤ B := by first | exact le_rfl | linarith only) :
    HLe U g B := (h.congr e).mono e'

protected theorem abs_le (h : HLe U f A) (hc : ↑c ∈ U) : |f c| ≤ A := by simpa using h.2.mem hc

theorem const (c : ℝ) : HLe U (fun _ => c) |c| := ⟨abs_nonneg c, .const (by simp)⟩

theorem const' (h : 0 ≤ c) : HLe U (fun _ => c) c := (const c).mono (abs_of_nonneg h).le

theorem zero (h : 0 ≤ B) : HLe U (fun _ => 0) B := (const' le_rfl).mono h

theorem add (hf : HLe U f A) (hg : HLe U g B) : HLe U (fun t => f t + g t) (A + B) :=
  ⟨add_nonneg hf.1 hg.1, hf.2.map₂ hg.2 (· + ·) fun _ a _ b => norm_add_le_of_le a b⟩

theorem mul (hf : HLe U f A) (hg : HLe U g B) : HLe U (fun t => f t * g t) (A * B) :=
  ⟨mul_nonneg hf.1 hg.1, hf.2.map₂ hg.2 (· * ·) fun _ a _ b => norm_mul_le_of_le a b⟩

theorem div_const (h : HLe U f A) (hc : 0 ≤ c) : HLe U (fun t => f t / c) (A / c) := h.mul (const' (inv_nonneg.2 hc))

theorem sub (hf : HLe U f A) (hg : HLe U g B) : HLe U (fun t => f t - g t) (A + B) := (hf.add (hg.mul (const (-1)))).cast (e' := by simp)

theorem pow (h : HLe U f A) (n : ℕ) : HLe U (fun t => f t ^ n) (A ^ n) := by
  induction n with
  --> ⊢ HLe U (fun t => f t ^ 0) (A ^ 0)
  | zero => simpa using const' zero_le_one
  --> ih : HLe U (fun t => f t ^ n) (A ^ n)  ⊢ HLe U (fun t => f t ^ (n + 1)) (A ^ (n + 1))
  | succ n ih => simpa only [pow_succ] using ih.mul h

protected theorem sum {F : ℕ → ℝ → ℝ} {B : ℕ → ℝ} {n : ℕ} (h : ∀ i < n, HLe U (F i) (B i)) :
    HLe U (fun t => ∑ i ∈ .range n, F i t) (∑ i ∈ .range n, B i) := by
  induction n with
  --> h : ∀ i < 0, HLe U (F i) (B i)
  --> ⊢ HLe U (fun t => ∑ i ∈ Finset.range 0, F i t) (∑ i ∈ Finset.range 0, B i)
  | zero => exact zero le_rfl
  --> ih : (∀ i < n, HLe U (F i) (B i)) → HLe U (fun t => ∑ i ∈ Finset.range n, F i t) (∑ i ∈ Finset.range n, B i)
  --> h : ∀ i < n + 1, HLe U (F i) (B i)
  --> ⊢ HLe U (fun t => ∑ i ∈ Finset.range (n + 1), F i t) (∑ i ∈ Finset.range (n + 1), B i)
  | succ n ih => rw [Nat.forall_lt_succ_right] at h; /-> h : (∀ m < n, HLe U (F m) (B m)) ∧ HLe U (F n) (B n) -/ simpa only [Finset.sum_range_succ] using (ih h.1).add h.2

theorem interval {F : ℝ → ℝ → ℝ} (hU : IsOpen U) (h : ∀ s ∈ Icc 0 1, HLe U (F s) B) (hF : ∀ t, Continuous (F · t)) :
    HLe U (fun t => ∫ s in 0..1, F s t) B := by
  have e : closedBall 0 B = {z : ℂ | ‖z‖ ≤ B} := by ext; /-> x✝ : ℂ  ⊢ x✝ ∈ closedBall 0 B ↔ x✝ ∈ {z | ‖z‖ ≤ B} -/ simp
  have c : Convex ℝ {f | Ext U {z | ‖z‖ ≤ B} f} := fun f hf g hg a b ha hb k =>
    Ext.map₂ hf hg (a • · + b • ·) fun _ x _ y => (e ▸ convex_closedBall 0 B) x y ha hb k
  refine ⟨(h 0 (by simp)).1, by_contra fun n => ?_⟩
  --> n : ¬Ext U {z | ‖z‖ ≤ B} fun t => ∫ (s : ℝ) in 0..1, F s t  ⊢ False
  obtain ⟨l, b, hb, n⟩ := geometric_hahn_banach_closed_point c (isClosed_ext hU (e ▸ isCompact_closedBall 0 B)) n
  --> l : StrongDual ℝ (ℝ → ℝ);  b : ℝ;  hb : ∀ a ∈ {f | Ext U {z | ‖z‖ ≤ B} f}, l a < b
  --> n : b < l fun t => ∫ (s : ℝ) in 0..1, F s t
  obtain ⟨s, w, e⟩ := dual_pi l
  --> s : Finset ℝ;  w : ℝ → ℝ;  e : ∀ (v : ℝ → ℝ), l v = ∑ i ∈ s, w i * v i
  simp only [e, ← intervalIntegral.integral_const_mul] at n hb
  --> n : b < ∑ x ∈ s, ∫ (x_1 : ℝ) in 0..1, w x * F x_1 x
  --> hb : ∀ a ∈ {f | Ext U {z | ‖z‖ ≤ B} f}, ∑ i ∈ s, w i * a i < b
  rw [← intervalIntegral.integral_finsetSum fun t _ => ((hF t).const_mul _).intervalIntegrable ..] at n
  --> n : b < ∫ (x : ℝ) in 0..1, ∑ i ∈ s, w i * F x i
  exact n.not_ge ((intervalIntegral.integral_mono_on zero_le_one (Continuous.intervalIntegrable (by fun_prop) ..) intervalIntegrable_const
    fun t ht => (hb _ (h t ht).2).le).trans (by simp))

theorem inv_one_sub (h : HLe U f A) (H : A < 1) : HLe U (fun t => (1 - f t)⁻¹) (1 - A)⁻¹ := by
  have H := sub_pos.2 H
  --> H : 0 < 1 - A
  have k {z : ℂ} (h : ‖z‖ ≤ A) : 1 - A ≤ ‖1 - z‖ := by grw [← norm_sub_norm_le, norm_one, h]
  exact ⟨by positivity, Ext.comp (g := fun t => (1 - t)⁻¹) ⟨fun z => (1 - z)⁻¹, .inv (by fun_prop) fun z h => norm_pos_iff.1 (H.trans_le (k h)),
    fun z h => (norm_inv _).trans_le (inv_anti₀ H (k h)), by simp⟩ h.2⟩

theorem log_one_sub (h : HLe U f A) (H : A < 1) : HLe U (fun t => -(1 - f t).log) (A / (1 - A)) := by
  have H' := sub_pos.2 H
  --> H' : 0 < 1 - A
  refine ⟨div_nonneg h.1 H'.le, Ext.comp (g := fun t => -(1 - t).log) ⟨fun z => -(1 - z).log, .neg (.clog (by fun_prop) fun z h =>
    Complex.mem_slitPlane_of_norm_lt_one (norm_neg z ▸ H.trans_le' h)), fun z (k : ‖z‖ ≤ A) => ?_, fun t h => ?_⟩ h.2⟩
  --> z : ℂ;  k : ‖z‖ ≤ A  ⊢ (fun z => -Complex.log (1 - z)) z ∈ {z | ‖z‖ ≤ A / (1 - A)}
  · refine (Complex.hasSum_taylorSeries_neg_log' (k.trans_lt H)).norm_le_of_bounded ((hasSum_geometric_of_lt_one h.1 H).mul_left A) fun n => ?_
    --> n : ℕ  ⊢ ‖z ^ (n + 1) / (↑n + 1)‖ ≤ A * A ^ n
    grw [norm_div, div_le_self (norm_nonneg _) (by norm_cast; omega), norm_pow, k, pow_succ']
  --> t : ℝ;  h : ↑t ∈ fun z => Real.le✝ ‖z‖ A
  --> ⊢ (fun z => -Complex.log (1 - z)) ↑t = ↑((fun t => -Real.log (1 - t)) t)
  · simp [Complex.ofReal_log (sub_nonneg.2 ((Complex.re_le_norm t).trans (H.le.trans' h)) : 0 ≤ 1 - t)]

end HLe

end L.Eval
end
end

section -- L.Eval.Bern
/-! # Means on ellipses, Chebyshev series, and the Gauss-Chebyshev rule. -/

set_option autoImplicit false
set_option maxHeartbeats 100000

noncomputable section
namespace L.Eval
open Finset Real Wiener
open Complex (I)

/-- `P` holds on all open sets near the chord from `z` to its conjugate. -/
def Loc (z : ℂ) (P : Set ℂ → Prop) : Prop := ∃ V, Tall V ∧ z ∈ V ∧ ∀ U, IsOpen U → U ⊆ V → P U

/-- The ellipse with the foci `c ± h` and the semi-axis `A`. -/
def rib (c h A t : ℝ) : ℂ := ⟨c + A * cos t, √(A ^ 2 - h ^ 2) * sin t⟩

/-- Each point of the curve has a `β ≤ K` with `P β`, and their mean is at most 1. -/
structure Arcs (γ : ℝ → ℂ) (K : ℝ) (P : ℝ → Set ℂ → Prop) : Prop where
  sup : ∀ t, ∃ β ≤ K, Loc (γ t) (P β)
  mean : ∀ (g : ℝ → ℂ) B, Continuous g → 0 ≤ B → (∀ t β, Loc (γ t) (P β) → ‖g t‖ ≤ β * B) → ∫ t in 0..2 * π, ‖g t‖ ≤ 2 * π * B

structure Mean (γ : ℝ → ℂ) (K : ℝ) (f : ℝ → ℝ) (B : ℝ) : Prop where
  nonneg : 0 ≤ B
  arcs : Arcs γ K fun β U => 0 ≤ β ∧ HLe U f (β * B)

/-- The error against `cheb i` of the `M`-point rule, which ignores `i ≥ M`. -/
def wt (M : ℕ) (q : ℝ) (i : ℕ) : ℝ := if i < M then (if i = 0 then 4 else 1 + 3 * q) * q ^ (2 * M - i) else q ^ i

variable {V : Set ℂ} {P Q : ℝ → Set ℂ → Prop} {R : Set ℂ → Prop} {f : ℝ → ℝ} {γ : ℝ → ℂ} {G : ℂ → ℂ} {A B K S a c h α x y t : ℝ} {z : ℂ} {n : ℕ}

theorem Arcs.and (H : Arcs γ K P) (k : ∀ t, Loc (γ t) R) (e : ∀ β U, IsOpen U → P β U → R U → Q β U) : Arcs γ K Q :=
  have key t β : Loc (γ t) (P β) → Loc (γ t) (Q β) := fun ⟨_, a, b, c⟩ => let ⟨_, a', b', c'⟩ := k t
    ⟨_, a.inter a', ⟨b, b'⟩, fun U o s => e β U o (c U o fun _ h => (s h).1) (c' U o fun _ h => (s h).2)⟩
  ⟨fun t => (H.1 t).imp fun β => .imp_right (key t β), fun g B c b h => H.2 g B c b fun t β k => h t β (key t β k)⟩

theorem Loc.all (h : ∀ U, R U) : Loc z R := ⟨.univ, ⟨isOpen_univ, fun _ h _ _ => h⟩, trivial, fun U _ _ => h U⟩

theorem Arcs.mono (H : Arcs γ K P) (e : ∀ β U, P β U → Q β U) : Arcs γ K Q := H.and (fun _ => .all fun U β => e β U) fun β _ _ h k => k β h

theorem Mean.mono (H : Mean γ K f A) (e : A ≤ B) : Mean γ K f B :=
  ⟨H.1.trans e, H.2.mono fun _ _ h => ⟨h.1, h.2.mono (mul_le_mul_of_nonneg_left e h.1)⟩⟩

theorem Arcs.of_marks {M β : ℕ → ℝ} (h0 : M 0 = 0) (h1 : M (n + 1) = π) (S : ∑ i ∈ range (n + 1), max (M (i + 1) - M i) 0 * β i ≤ π)
    (H : ∀ i < n + 1, 0 ≤ β i ∧ β i ≤ K ∧ ∀ θ ∈ Set.Icc (M i) (M (i + 1)), ∀ t, cos t = -cos θ → Loc (γ t) (P (β i))) : Arcs γ K P := by
  refine ⟨fun t => ?_, fun g B hg B0 le => ?_⟩
  --> t : ℝ  ⊢ ∃ β ≤ K, Loc (γ t) (P β)
  · obtain ⟨θ, hθ, e⟩ := surjOn_cos (cos_mem_Icc (t + π))
    --> θ : ℝ;  hθ : θ ∈ Set.Icc 0 π;  e : cos θ = cos (t + π)
    by_contra! no
    --> no : ∀ β ≤ K, ¬Loc (γ t) (P β)  ⊢ False
    have key i (hi : i < n + 1) h : M (i + 1) < θ := not_le.1 fun k => no _ (H i hi).2.1 ((H i hi).2.2 θ ⟨h, k⟩ t (by simp [e]))
    have this i : i < n + 1 → M i ≤ θ := i.rec (fun _ => h0.trans_le hθ.1) fun i ih h => (key i h.le (ih h.le)).le
    exact (key n .refl (this n .refl)).not_ge (h1 ▸ hθ.2)
  --> g : ℝ → ℂ;  B : ℝ;  hg : Continuous g;  B0 : 0 ≤ B;  le : ∀ (t β : ℝ), Loc (γ t) (P β) → ‖g t‖ ≤ β * B
  --> ⊢ ∫ (t : ℝ) in 0..2 * π, ‖g t‖ ≤ 2 * π * B
  have key (G : ℝ → ℝ) (hG : Continuous G) (e : ∀ θ, cos (G θ) = -cos θ) : ∫ θ in 0..π, ‖g (G θ)‖ ≤ π * B := by
    have i a b : IntervalIntegrable (‖g <| G ·‖) MeasureTheory.volume a b := (hg.comp hG).norm.intervalIntegrable a b
    nth_grw 2 [← S]
    --> ⊢ ∫ (θ : ℝ) in 0..π, ‖g (G θ)‖ ≤ (∑ i ∈ range (n + 1), max (M (i + 1) - M i) 0 * β i) * B
    rw [← h0, ← h1, ← intervalIntegral.sum_integral_adjacent_intervals fun _ _ => i _ _, sum_mul, h0]
    --> ⊢ ∑ k ∈ range (n + 1), ∫ (x : ℝ) in M k..M (k + 1), ‖g (G x)‖ ≤ ∑ i ∈ range (n + 1), max (M (i + 1) - M i) 0 * β i * B
    refine sum_le_sum fun j hj => ?_
    --> j : ℕ;  hj : j ∈ range (n + 1)
    --> ⊢ ∫ (x : ℝ) in M j..M (j + 1), ‖g (G x)‖ ≤ max (M (j + 1) - M j) 0 * β j * B
    obtain ⟨-, -, H⟩ := H j (mem_range.1 hj)
    --> H : ∀ θ ∈ Set.Icc (M j) (M (j + 1)), ∀ (t : ℝ), cos t = -cos θ → Loc (γ t) (P (β j))
    obtain k | k := le_total (M j) (M (j + 1))
    --> k : M j ≤ M (j + 1)
    · simpa [k, mul_assoc, -intervalIntegral.integral_mul_const, -intervalIntegral.integral_const_mul] using
        intervalIntegral.integral_mono_on k (i _ _) intervalIntegrable_const fun θ h => le _ _ (H θ h _ (e θ))
    --> k : M (j + 1) ≤ M j
    simpa [k, intervalIntegral.integral_symm (M (j + 1))] using intervalIntegral.integral_nonneg k fun θ _ => norm_nonneg (g (G θ))
  have k := add_le_add (key (π - ·) (by fun_prop) cos_pi_sub) (key (· + π) (by fun_prop) cos_add_pi)
  --> k : (∫ (θ : ℝ) in 0..π, ‖g (π - θ)‖) + ∫ (θ : ℝ) in 0..π, ‖g (θ + π)‖ ≤ π * B + π * B
  rwa [intervalIntegral.integral_comp_sub_left (‖g ·‖), intervalIntegral.integral_comp_add_right (‖g ·‖), sub_self, sub_zero, zero_add, ← add_mul, ← two_mul,
    intervalIntegral.integral_add_adjacent_intervals (hg.norm.intervalIntegrable ..) (hg.norm.intervalIntegrable ..)] at k

theorem exists_cos (H : |x - c| ≤ h) : ∃ t, x = c + h * cos t := by
  obtain ⟨t, -, e⟩ := surjOn_cos (abs_le.1 ((abs_div ..).trans_le (div_le_one_of_le₀ (H.trans (le_abs_self _)) (abs_nonneg _))))
  --> t : ℝ;  e : cos t = (x - c) / h
  exact ⟨t, by rw [e, mul_div_cancel_of_imp' fun e => abs_nonpos_iff.1 (H.trans_eq e), add_sub_cancel]⟩

theorem Loc.real : Loc (rib c h A t) R → ∃ U, ↑(c + A * cos t) ∈ U ∧ R U :=
  .imp fun V H => ⟨H.1.2 _ H.2.1 0 (by simp), H.2.2 V H.1.1 le_rfl⟩

protected theorem Mean.abs_le (H : Mean (rib c h A) K f B) (hx : |x - c| ≤ A) : |f x| ≤ K * B := by
  obtain ⟨t, rfl⟩ := exists_cos hx
  --> t : ℝ;  hx : |c + A * cos t - c| ≤ A  ⊢ |f (c + A * cos t)| ≤ K * B
  obtain ⟨β, le, k⟩ := H.2.1 t
  --> β : ℝ;  le : β ≤ K;  k : Loc (rib c h A t) fun U => 0 ≤ β ∧ HLe U f (β * B)
  obtain ⟨U, m, k⟩ := k.real
  --> U : Set ℂ;  m : ↑(c + A * cos t) ∈ U;  k : 0 ≤ β ∧ HLe U f (β * B)
  exact (k.2.abs_le m).trans (mul_le_mul_of_nonneg_right le H.1)

theorem cos_parts (z : ℂ) : z.cos = ⟨cos z.re * cosh z.im, -(sin z.re * sinh z.im)⟩ := by
  rw [Complex.mk_eq_add_mul_I, z.cos_eq]; push_cast; /-> ⊢ Complex.cos ↑z.re * Complex.cosh ↑z.im - Complex.sin ↑z.re * Complex.sinh ↑z.im * I = Complex.cos ↑z.re * Complex.cosh ↑z.im + -(Complex.sin ↑z.re * Complex.sinh ↑z.im) * I -/ ring

theorem Tall.cos_mem (hV : Tall V) (m : rib c h (h * cosh α) t ∈ V) (hz : |z.im| ≤ α) (e : cosh z.im * cos z.re = cosh α * cos t) : c + h * z.cos ∈ V := by
  replace hz := cosh_le_cosh.2 (hz.trans (le_abs_self _))
  --> hz : cosh z.im ≤ cosh α
  convert hV.2 _ m (-(h * (sin z.re * sinh z.im))) (sq_le_sq.1 ?_) using 1
  --> ⊢ ↑c + ↑h * Complex.cos z = { re := (rib c h (h * cosh α) t).re, im := -(h * (sin z.re * sinh z.im)) }
  · simp [rib, cos_parts z, Complex.ext_iff, mul_assoc, ← e, mul_comm (cosh _)]
  --> ⊢ (-(h * (sin z.re * sinh z.im))) ^ 2 ≤ (rib c h (h * cosh α) t).im ^ 2
  have : cos t ^ 2 ≤ cos z.re ^ 2 := le_of_mul_le_mul_left (a := cosh α ^ 2) (by grw [← mul_pow, ← e, mul_pow, hz]) (by positivity)
  rw [← sub_le_sub_iff_left 1, ← sin_sq, ← sin_sq] at this
  --> this : sin z.re ^ 2 ≤ sin t ^ 2
  simp only [rib, neg_sq, mul_pow]
  --> ⊢ h ^ 2 * (sin z.re ^ 2 * sinh z.im ^ 2) ≤ √(h ^ 2 * cosh α ^ 2 - h ^ 2) ^ 2 * sin t ^ 2
  grw [sq_sqrt', ← le_max_left, this, sinh_sq, hz]; /-> ⊢ h ^ 2 * (sin t ^ 2 * (cosh α ^ 2 - 1)) ≤ (h ^ 2 * cosh α ^ 2 - h ^ 2) * sin t ^ 2 -/ linarith only

theorem Mean.ext (H : Mean (rib c h (h * cosh α)) K f B) : ∃ (V : Set ℂ) (F : ℂ → ℂ), IsOpen V ∧ DifferentiableOn ℂ F V ∧ (∀ t : ℝ, ↑t ∈ V → F t = f t) ∧
    (∀ z : ℂ, |z.im| ≤ α → c + h * z.cos ∈ V) ∧ ∀ y, |y| = α → letI g (x : ℝ) := F (c + h * (x + y * I).cos)
      Continuous g ∧ ∫ x in 0..2 * π, ‖g x‖ ≤ 2 * π * B := by
  choose β le V hV m k using H.2.1
  --> β : ℝ → ℝ;  le : ∀ (t : ℝ), β t ≤ K;  V : ℝ → Set ℂ;  hV : ∀ (t : ℝ), Tall (V t)
  --> m : ∀ (t : ℝ), rib c h (h * cosh α) t ∈ V t
  --> k : ∀ (t : ℝ) (U : Set ℂ), IsOpen U → U ⊆ V t → (fun U => 0 ≤ β t ∧ HLe U f (β t * B)) U
  have T : Tall (⋃ t, V t) := ⟨isOpen_iUnion (hV · |>.1), fun z hz y hy => Set.mem_iUnion.2 ((Set.mem_iUnion.1 hz).imp fun t h => (hV t).2 z h y hy)⟩
  obtain ⟨F, d, -, e⟩ := Ext.glue fun z hz => (Set.mem_iUnion.1 hz).elim fun t h =>
    ⟨V t, hV t, h, ((k t _ (hV t).1 le_rfl).2.mono (mul_le_mul_of_nonneg_right (le t) H.1)).2⟩
  --> F : ℂ → ℂ;  d : DifferentiableOn ℂ F (⋃ i, V i);  e : ∀ (t : ℝ), ↑t ∈ ⋃ i, V i → F ↑t = ↑(f t)
  replace m t := Set.mem_iUnion_of_mem t (m t)
  --> m : ∀ (t : ℝ), rib c h (h * cosh α) t ∈ ⋃ i, V i
  refine ⟨_, F, T.1, d, e, fun z hz => ?_, fun y hy => ?_⟩
  --> z : ℂ;  hz : |z.im| ≤ α  ⊢ ↑c + ↑h * Complex.cos z ∈ ⋃ t, V t
  · obtain ⟨t, e⟩ := @exists_cos 0 (cosh α) (cosh z.im * cos z.re)
      (by grw [sub_zero, abs_mul, abs_cos_le_one, mul_one, abs_of_pos (cosh_pos _), cosh_le_cosh, hz, ← le_abs_self])
    --> t : ℝ;  e : cosh z.im * cos z.re = 0 + cosh α * cos t
    exact T.cos_mem (m t) hz (e.trans (zero_add _))
  --> y : ℝ;  hy : |y| = α
  have on {V} (hV : Tall V) (x : ℝ) m := hV.cos_mem (c := c) (h := h) (α := α) (t := x) (z := x + y * I) m (by simp [hy]) (by simp [← hy])
  --> on : ∀ {V : Set ℂ}, Tall V → ∀ (x : ℝ), rib c h (h * cosh α) x ∈ V → ↑c + ↑h * Complex.cos (↑x + ↑y * I) ∈ V
  have cts := d.continuousOn.comp_continuous (by fun_prop) fun x => on T x (m x)
  --> cts : Continuous (F ∘ fun x => ↑c + ↑h * Complex.cos (↑x + ↑y * I))
  refine ⟨cts, H.2.2 _ B cts H.1 fun x β ⟨W, hW, w, k⟩ => ?_⟩
  --> le : ∀ (t : ℝ), β✝ t ≤ K
  --> k✝ : ∀ (t : ℝ) (U : Set ℂ), IsOpen U → U ⊆ V t → (fun U => 0 ≤ β✝ t ∧ HLe U f (β✝ t * B)) U;  x β : ℝ
  --> x✝ : Loc (rib c h (h * cosh α) x) fun U => 0 ≤ β ∧ HLe U f (β * B);  W : Set ℂ;  hW : Tall W
  --> w : rib c h (h * cosh α) x ∈ W
  --> k : ∀ (U : Set ℂ), IsOpen U → U ⊆ W → (fun U => 0 ≤ β ∧ HLe U f (β * B)) U
  --> ⊢ ‖F (↑c + ↑h * Complex.cos (↑x + ↑y * I))‖ ≤ β * B
  obtain ⟨G, d', m', e'⟩ := (k W hW.1 le_rfl).2.2
  --> G : ℂ → ℂ;  d' : DifferentiableOn ℂ G W;  m' : Set.MapsTo G W {z | ‖z‖ ≤ β * B}
  --> e' : ∀ (t : ℝ), ↑t ∈ W → G ↑t = ↑(f t)
  exact (congrArg _ ((T.inter hW).eqOn (d.mono Set.inter_subset_left) (d'.mono Set.inter_subset_right) (fun t h => (e t h.1).trans (e' t h.2).symm)
    ⟨on T x (m x), on hW x w⟩)).trans_le (m' (on hW x w))

theorem integral_shift (hp : ∀ z, G (2 * π + z) = G z) (hd : DifferentiableOn ℂ G {z | |z.im| ≤ |y|}) :
    ∫ x in 0..2 * π, G x = ∫ x in 0..2 * π, G (x + y * I) := by
  simpa [hp, sub_eq_zero] using Complex.integral_boundary_rect_eq_zero_of_differentiableOn G 0 ⟨2 * π, y⟩
    (hd.mono fun z h => by simpa using Set.abs_sub_left_of_mem_uIcc h.2)

theorem Mean.series (hf : Mean (rib c h (h * cosh α)) K f B) (hα : 0 < α) : ∃ a : ℤ → ℝ, (∀ k, |a k| ≤ B * exp (-α) ^ k.natAbs) ∧
    Summable a ∧ ∀ u, |u| ≤ 1 → HasSum (fun k => a k * cheb k u) (f (c + h * u)) := by
  obtain ⟨V, F, -, d, e, H, m⟩ := hf.ext
  --> V : Set ℂ;  F : ℂ → ℂ;  d : DifferentiableOn ℂ F V;  e : ∀ (t : ℝ), ↑t ∈ V → F ↑t = ↑(f t)
  --> H : ∀ (z : ℂ), |z.im| ≤ α → ↑c + ↑h * Complex.cos z ∈ V
  --> m : ∀ (y : ℝ), |y| = α → (Continuous fun x => F (↑c + ↑h * Complex.cos (↑x + ↑y * I))) ∧ ∫ (x : ℝ) in 0..2 * π, ‖(fun x => F (↑c + ↑h * Complex.cos (↑x + ↑y * I))) x‖ ≤ 2 * π * B
  have := Fact.mk two_pi_pos
  --> this : Fact (0 < 2 * π)
  obtain ⟨g, hg⟩ : ∃ g : C(AddCircle (2 * π), ℂ), ∀ x : ℝ, g x = F (c + h * cos x) :=
    ⟨⟨_, d.continuousOn.comp_continuous (((Complex.continuous_ofReal.comp Angle.continuous_cos).const_mul _).const_add _)
      fun x => Angle.induction_on x fun x => by simpa using H x (by simp [hα.le])⟩, fun _ => rfl⟩
  have E (k : ℤ) (x : ℝ) : fourier k (x : AddCircle (2 * π)) = (k * x * I).exp := by
    rw [fourier_coe_apply]; push_cast; /-> ⊢ Complex.exp (2 * ↑π * I * ↑k * ↑x / (2 * ↑π)) = Complex.exp (↑k * ↑x * I) -/ field_simp
  have le k : ‖fourierCoeff g k‖ ≤ B * exp (-α) ^ k.natAbs := by
    obtain ⟨y, rfl, hy⟩ : ∃ y, |y| = α ∧ k * y = k.natAbs * -α := by
      rw [Nat.cast_natAbs]; /-> ⊢ ∃ y, |y| = α ∧ ↑k * y = ↑|k| * -α -/ rcases abs_choice k with e | e <;> [use -α; use α] <;> simp [e, hα.le]
    --> ⊢ ‖fourierCoeff (⇑g) k‖ ≤ B * rexp (-|y|) ^ k.natAbs
    simp only [fourierCoeff_eq_intervalIntegral _ _ 0, E, hg, zero_add, Complex.ofReal_cos]
    --> ⊢ ‖(1 / (2 * π)) • ∫ (x : ℝ) in 0..2 * π, Complex.exp (↑(-k) * ↑x * I) • F (↑c + ↑h * Complex.cos ↑x)‖ ≤ B * rexp (-|y|) ^ k.natAbs
    rw [integral_shift (G := fun z => (↑(-k) * z * I).exp • F (c + h * z.cos)) (y := y) _ (.fun_smul (by fun_prop) (d.fun_comp (by fun_prop) fun z h => H z h))]
    --> ⊢ ‖(1 / (2 * π)) • ∫ (x : ℝ) in 0..2 * π, Complex.exp (↑(-k) * (↑x + ↑y * I) * I) • F (↑c + ↑h * Complex.cos (↑x + ↑y * I))‖ ≤ B * rexp (-|y|) ^ k.natAbs
    · have this (x : ℝ) : ‖(↑(-k) * (x + y * I) * I).exp‖ = exp (k * y) := by simp [Complex.norm_exp]
      grw [norm_smul, intervalIntegral.norm_integral_le_integral_norm two_pi_pos.le]
      --> ⊢ ‖1 / (2 * π)‖ * ∫ (x : ℝ) in 0..2 * π, ‖…‖ ≤ B * rexp (-|y|) ^ k.natAbs
      simp only [norm_smul, this, intervalIntegral.integral_const_mul]
      --> ⊢ ‖1 / (2 * π)‖ * (rexp (↑k * y) * ∫ (x : ℝ) in 0..2 * π, ‖…‖) ≤ B * rexp (-|y|) ^ k.natAbs
      grw [(m y rfl).2, hy, exp_nat_mul, norm_of_nonneg (by positivity)]; /-> ⊢ 1 / (2 * π) * (rexp (-|y|) ^ k.natAbs * (2 * π * B)) ≤ B * rexp (-|y|) ^ k.natAbs -/ exact le_of_eq (by field)
    --> ⊢ ∀ (z : ℂ), Complex.exp (↑(-k) * (2 * ↑π + z) * I) • F (↑c + ↑h * Complex.cos (2 * ↑π + z)) = Complex.exp (↑(-k) * z * I) • F (↑c + ↑h * Complex.cos z)
    · intro z; /-> z : ℂ -/ rw [mul_add, add_mul, Complex.exp_add, mul_assoc, Complex.exp_int_mul_two_pi_mul_I, add_comm _ z, z.cos_add_two_pi, one_mul]
  have s := (summable_geometric_of_lt_one (exp_nonneg (-α)) (by simpa)).mul_left B
  --> s : Summable fun i => B * rexp (-α) ^ i
  replace s := Summable.of_norm_bounded (.of_nat_of_neg (by exact s) (by simpa using s)) le
  --> s : Summable (fourierCoeff ⇑g)
  refine ⟨fun k => (fourierCoeff g k).re, fun k => (Complex.abs_re_le_norm _).trans (le k), (Complex.hasSum_re s.hasSum).summable, fun u hu => ?_⟩
  --> u : ℝ;  hu : |u| ≤ 1
  --> ⊢ HasSum (fun k => (fun k => (fourierCoeff (⇑g) k).re) k * cheb k u) (f (c + h * u))
  obtain ⟨x, -, rfl⟩ := surjOn_cos (abs_le.1 hu)
  --> x : ℝ;  hu : |cos x| ≤ 1
  --> ⊢ HasSum (fun k => (fun k => (fourierCoeff (⇑g) k).re) k * cheb k (cos x)) (f (c + h * cos x))
  replace e := e (c + h * cos x) (by simpa using H x (by simp [hα.le]))
  --> e : F ↑(c + h * cos x) = ↑(f (c + h * cos x))
  have k (x : ℝ) := Complex.hasSum_re (has_pointwise_sum_fourier_series_of_summable s x)
  --> k : ∀ (x : ℝ), HasSum (fun x_1 => (fourierCoeff (⇑g) x_1 • (fourier x_1) ↑x).re) (g ↑x).re
  simp only [E, hg] at k
  --> k : ∀ (x : ℝ), HasSum (fun x_1 => (fourierCoeff (⇑g) x_1 • Complex.exp (↑x_1 * ↑x * I)).re) (F (↑c + ↑h * ↑(cos x))).re
  push_cast at e
  --> e : F (↑c + ↑h * Complex.cos ↑x) = ↑(f (c + h * cos x))
  simpa [cheb_cos, e, Complex.exp_re, Complex.exp_im] using ((k x).add (k (-x))).div_const 2

theorem exists_cosh (h0 : 0 < h) (H : h * cosh a < A) : ∃ α, 0 < α ∧ a ≤ α ∧ A = h * cosh α := by
  rw [← lt_div_iff₀' h0] at H
  --> H : cosh a < A / h
  have k := (one_le_cosh a).trans_lt H
  --> k : 1 < A / h
  rw [← cosh_arcosh k.le, cosh_lt_cosh, abs_of_pos (arcosh_pos k)] at H
  --> H : |a| < arcosh (A / h)
  exact ⟨_, arcosh_pos k, le_of_abs_le H.le, by rw [cosh_arcosh k.le]; /-> ⊢ A = h * (A / h) -/ field⟩

theorem Mean.csum_le (hf : Mean (rib c h A) K f B) (h0 : 0 < h) (H : h * cosh α < A) (hα : exp (-α) ≤ 1 / 2) (M i : ℕ) :
    |cavg (fun u => cheb i u * f (c + h * u)) - if i < M then csum M fun u => cheb i u * f (c + h * u) else 0| ≤ wt M (exp (-α)) i * B := by
  have q1 := hα.trans_lt one_half_lt_one
  --> q1 : rexp (-α) < 1
  have B0 := hf.1
  --> B0 : 0 ≤ B
  have key {S Λ w} (hΛ : IsMeas Λ) (hw : HasSum w S) (le : ∀ k : ℕ, B * exp (-α) ^ k * |Λ (cheb k)| ≤ w k) : |Λ fun u => f (c + h * u)| ≤ S + S - w 0 := by
    obtain ⟨β, β0, hβ, rfl⟩ := exists_cosh h0 H
    --> β : ℝ;  β0 : 0 < β;  hβ : α ≤ β;  hf : Mean (rib c h (h * cosh β)) K f B;  H : h * cosh α < h * cosh β
    obtain ⟨a, ha, s, e⟩ := hf.series β0
    --> a : ℤ → ℝ;  ha : ∀ (k : ℤ), |a k| ≤ B * rexp (-β) ^ k.natAbs;  s : Summable a
    --> e : ∀ (u : ℝ), |u| ≤ 1 → HasSum (fun k => a k * cheb k u) (f (c + h * u))
    refine (hΛ.hasSum continuous_cheb (fun k _ => abs_cheb_le k) s e).norm_le_of_bounded
      (HasSum.of_nat_of_neg (f := fun k => w k.natAbs) hw (by simpa)) fun k => ?_
    --> k : ℤ  ⊢ ‖a k * Λ (cheb k)‖ ≤ w k.natAbs
    grw [← le, cheb_natAbs, norm_eq_abs, abs_mul, ha, hβ]
  rw [wt]; split <;> rename_i hi
  --> hi : i < M  ⊢ |… - …| ≤ (if i = 0 then 4 else 1 + 3 * rexp (-α)) * rexp (-α) ^ (2 * M - i) * B
  · have m := isMeas_cavg.sub (isMeas_csum M)
    --> m : IsMeas fun f => cavg f - csum M f
    have s N : HasSum (fun k => if k < N then 0 else B * exp (-α) ^ k) (B * ((1 - exp (-α))⁻¹ * exp (-α) ^ N)) := by
      rw [← hasSum_nat_add_iff' N, sum_eq_zero fun k hk => if_pos (mem_range.1 hk)]
      --> ⊢ HasSum (fun n => if n + N < N then 0 else B * rexp (-α) ^ (n + N)) (B * ((1 - rexp (-α))⁻¹ * rexp (-α) ^ N) - 0)
      simpa [pow_add] using ((hasSum_geometric_of_lt_one (exp_nonneg _) q1).mul_right _).mul_left B
    refine (key (m.mul_cheb i) (((s (2 * M - i)).add (s (2 * M - i + 2 * i))).div_const 2) fun k => ?_).trans ?_
    --> k : ℕ
    --> ⊢ B * rexp (-α) ^ k * |(cavg fun u => cheb (↑i) u * cheb (↑k) u) - csum M fun u => cheb (↑i) u * cheb (↑k) u| ≤ ((if k < 2 * M - i then 0 else B * rexp (-α) ^ k) + if k < 2 * M - i + 2 * i then 0 else B * rexp (-α) ^ k) / 2
    · grw [m.cheb_mul_le, csum_cheb, csum_cheb]
      --> ⊢ B * rexp (-α) ^ k * (((if (↑k + ↑i).natAbs < 2 * M then 0 else 1) + if (↑k - ↑i).natAbs < 2 * M then 0 else 1) / 2) ≤ …
      simp only [show (k + i : ℤ).natAbs < 2 * M ↔ k < 2 * M - i by omega, show (k - i : ℤ).natAbs < 2 * M ↔ k < 2 * M - i + 2 * i by omega]
      --> ⊢ B * rexp (-α) ^ k * (((if k < 2 * M - i then 0 else 1) + if k < 2 * M - i + 2 * i then 0 else 1) / 2) ≤ …
      simp [mul_div, mul_add]
    --> ⊢ (B * ((1 - rexp (-α))⁻¹ * rexp (-α) ^ (2 * M - i)) + B * ((1 - rexp (-α))⁻¹ * rexp (-α) ^ (2 * M - i + 2 * i))) / 2 + (B * ((1 - rexp (-α))⁻¹ * rexp (-α) ^ (2 * M - i)) + B * ((1 - rexp (-α))⁻¹ * rexp (-α) ^ (2 * M - i + 2 * i))) / 2 - ((if 0 < 2 * M - i then 0 else B * rexp (-α) ^ 0) + if 0 < 2 * M - i + 2 * i then 0 else B * rexp (-α) ^ 0) / 2 ≤ …
    have q0 := exp_pos (-α)
    --> q0 : 0 < rexp (-α)
    generalize exp (-α) = q at hα q0 q1
    --> q : ℝ;  hα : q ≤ 1 / 2;  q0 : 0 < q;  q1 : q < 1
    --> ⊢ (B * ((1 - q)⁻¹ * q ^ (2 * M - i)) + B * ((1 - q)⁻¹ * q ^ (2 * M - i + 2 * i))) / 2 + (B * ((1 - q)⁻¹ * q ^ (2 * M - i)) + B * ((1 - q)⁻¹ * q ^ (2 * M - i + 2 * i))) / 2 - ((if 0 < 2 * M - i then 0 else B * q ^ 0) + if 0 < 2 * M - i + 2 * i then 0 else B * q ^ 0) / 2 ≤ (if i = 0 then 4 else 1 + 3 * q) * q ^ (2 * M - i) * B
    have : (1 + q ^ (2 * i)) / (1 - q) ≤ if i = 0 then 4 else 1 + 3 * q := by
      rw [div_le_iff₀ (sub_pos.2 q1)]; split
      --> h✝ : i = 0  ⊢ 1 + q ^ (2 * i) ≤ 4 * (1 - q)
      · subst i; /-> hi : 0 < M  ⊢ 1 + q ^ (2 * 0) ≤ 4 * (1 - q) -/ linear_combination 4 * hα
      --> h✝ : ¬i = 0  ⊢ 1 + q ^ (2 * i) ≤ (1 + 3 * q) * (1 - q)
      grw [pow_le_pow_of_le_one q0.le q1.le (m := 2) (by omega)]; /-> ⊢ 1 + q ^ 2 ≤ (1 + 3 * q) * (1 - q) -/ linear_combination 4 * q * hα
    grw [if_pos (by omega), if_pos (by omega), ← this]; /-> ⊢ … - (0 + 0) / 2 ≤ (1 + q ^ (2 * i)) / (1 - q) * q ^ (2 * M - i) * B -/ exact le_of_eq (by ring)
  --> hi : ¬i < M  ⊢ |(cavg fun u => cheb (↑i) u * f (c + h * u)) - 0| ≤ rexp (-α) ^ i * B
  · refine (sub_zero (cavg _)).symm ▸ (key (isMeas_cavg.mul_cheb i) (hasSum_ite_eq i (B * exp (-α) ^ i * if i = 0 then 1 else 1 / 2)) fun k => ?_).trans ?_
    --> k : ℕ
    --> ⊢ B * rexp (-α) ^ k * |cavg fun u => cheb (↑i) u * cheb (↑k) u| ≤ if k = i then B * rexp (-α) ^ i * if i = 0 then 1 else 1 / 2 else 0
    on_goal 1 => grw [isMeas_cavg.cheb_mul_le, cavg_cheb, cavg_cheb]
    --> ⊢ B * rexp (-α) ^ k * ((|if ↑k + ↑i = 0 then 1 else 0| + |if ↑k - ↑i = 0 then 1 else 0|) / 2) ≤ …
    all_goals split_ifs <;> first | omega | (subst_vars; linarith only)

end L.Eval
end
end

section -- L.Eval.Gauss
/-! # The error of the Gauss rule on a part of the focal segment, by Cauchy's formula. -/

set_option autoImplicit false
set_option maxHeartbeats 100000

noncomputable section
namespace L.Eval
open Finset Real Wiener Numerics
open Complex (I)
open Polynomial.Chebyshev hiding C S

/-- The error of the rule, for a function of the angle. -/
def gerr (M : ℕ) (g : ℝ → ℂ) : ℂ := (∫ u in -1..1, g (arccos u)) - ∑ k ∈ range M, gl_w M k * g (gl_t M k)

def chebU (j : ℕ) (t : ℝ) : ℝ := (U ℝ (j - 1)).eval (cos t)

variable {f : ℝ → ℝ} {g g' : ℝ → ℂ} {A B K a b c h l m α δ : ℝ} {M : ℕ} {ζ w : ℂ}

theorem swap_cts {E : Type} [NormedAddCommGroup E] [NormedSpace ℝ E] {G : ℝ → ℝ → E} (H : Continuous G.uncurry) :
    ∫ x in a..b, ∫ y in c..h, G x y = ∫ y in c..h, ∫ x in a..b, G x y := MeasureTheory.intervalIntegral_intervalIntegral_swap <|
  (H.continuousOn.integrableOn_compact (isCompact_uIcc.prod isCompact_uIcc)).mono_set (Set.prod_mono Set.uIoc_subset_uIcc Set.uIoc_subset_uIcc)

theorem cos_sub_eq (z u : ℂ) : z.cos - u = (1 - 2 * u * (z * I).exp + (z * I).exp ^ 2) / (2 * (z * I).exp) := by
  rw [Complex.cos, neg_mul, Complex.exp_neg]; /-> ⊢ (Complex.exp (z * I) + (Complex.exp (z * I))⁻¹) / 2 - u = … -/ field

theorem le_den (ζ : ℂ) (t : ℝ) : (1 - ‖ζ‖) ^ 2 ≤ ‖1 - 2 * cos t * ζ + ζ ^ 2‖ := by
  have k (t : ℝ) := Complex.norm_exp_ofReal_mul_I t ▸ abs_norm_sub_norm_le (t * I).exp ζ
  --> k : ∀ (t : ℝ), |1 - ‖ζ‖| ≤ ‖Complex.exp (↑t * I) - ζ‖
  grw [← sq_abs, sq, mul_le_mul (k t) (k (-t)) (abs_nonneg _) (norm_nonneg _), ← norm_mul]
  --> ⊢ ‖(Complex.exp (↑t * I) - ζ) * (Complex.exp (↑(-t) * I) - ζ)‖ ≤ ‖1 - 2 * ↑(cos t) * ζ + ζ ^ 2‖
  push_cast [Complex.cos, neg_mul, Complex.exp_neg]; /-> ⊢ ‖(Complex.exp (↑t * I) - ζ) * ((Complex.exp (↑t * I))⁻¹ - ζ)‖ ≤ ‖1 - 2 * ((Complex.exp (↑t * I) + (Complex.exp (↑t * I))⁻¹) / 2) * ζ + ζ ^ 2‖ -/ exact (congrArg _ (by field)).le

theorem den_ne (H : ‖ζ‖ < 1) (t : ℝ) : 1 - 2 * cos t * ζ + ζ ^ 2 ≠ 0 := norm_pos_iff.1 ((pow_pos (sub_pos.2 H) 2).trans_le (le_den ζ t))

theorem focal (z : ℂ) : ‖z.cos - 1‖ + ‖z.cos - -1‖ = 2 * cosh z.im := by
  have e : ‖(z * I).exp‖ = (exp z.im)⁻¹ := by simp [Complex.norm_exp, exp_neg]
  rw [cos_sub_eq, cos_sub_eq, norm_div, norm_div, ← add_div]
  --> ⊢ (‖1 - 2 * 1 * Complex.exp (z * I) + Complex.exp (z * I) ^ 2‖ + ‖1 - 2 * -1 * Complex.exp (z * I) + Complex.exp (z * I) ^ 2‖) / ‖2 * Complex.exp (z * I)‖ = 2 * cosh z.im
  generalize (z * I).exp = ζ at e
  --> ζ : ℂ;  e : ‖ζ‖ = (rexp z.im)⁻¹
  --> ⊢ (‖1 - 2 * 1 * ζ + ζ ^ 2‖ + ‖1 - 2 * -1 * ζ + ζ ^ 2‖) / ‖2 * ζ‖ = 2 * cosh z.im
  trans (‖(1 + ζ) ^ 2‖ + ‖(1 - ζ) ^ 2‖) / ‖2 * ζ‖
  --> ⊢ (‖1 - 2 * 1 * ζ + ζ ^ 2‖ + ‖1 - 2 * -1 * ζ + ζ ^ 2‖) / ‖2 * ζ‖ = (‖(1 + ζ) ^ 2‖ + ‖(1 - ζ) ^ 2‖) / ‖2 * ζ‖
  · ring_nf
  --> ⊢ (‖(1 + ζ) ^ 2‖ + ‖(1 - ζ) ^ 2‖) / ‖2 * ζ‖ = 2 * cosh z.im
  rw [norm_pow, norm_pow, parallelogram_law_with_norm ℂ, norm_mul, e, cosh_eq, exp_neg, norm_one, Complex.norm_two]; /-> ⊢ 2 * (1 ^ 2 + (rexp z.im)⁻¹ ^ 2) / (2 * (rexp z.im)⁻¹) = 2 * ((rexp z.im + (rexp z.im)⁻¹) / 2) -/ field

theorem focal_le (H : |m - c| + |l| ≤ h) (z : ℂ) : 2 * (|l| + (h * cosh z.im - h)) ≤ ‖c + h * z.cos - m - l‖ + ‖c + h * z.cos - m - ↑(-l)‖ := by
  have k (s l : ℝ) : h * ‖z.cos - s‖ ≤ ‖c + h * z.cos - m - l‖ + ‖m + l - c - h * s‖ := by
    grw [← Complex.norm_real, ← norm_add_le]; nth_grw 1 [le_norm_self h, ← Complex.norm_real, ← norm_mul]
    --> ⊢ ‖↑h * (Complex.cos z - ↑s)‖ ≤ ‖↑c + ↑h * Complex.cos z - ↑m - ↑l + ↑(m + l - c - h * s)‖
    exact (congrArg _ (by push_cast; ring)).le
  have b := abs_le.1 (le_sub_iff_add_le.2 H)
  --> b : -(h - |l|) ≤ m - c ∧ m - c ≤ h - |l|
  replace k := add_le_add (k 1 |l|) (k (-1) (-|l|))
  --> k : h * ‖Complex.cos z - ↑1‖ + h * ‖Complex.cos z - ↑(-1)‖ ≤ ‖↑c + ↑h * Complex.cos z - ↑m - ↑|l|‖ + ‖m + |l| - c - h * 1‖ + (‖↑c + ↑h * Complex.cos z - ↑m - ↑(-|l|)‖ + ‖m + -|l| - c - h * -1‖)
  rw [norm_of_nonpos (by linarith only [b.2]), norm_of_nonneg (by linarith only [b.1]), ← mul_add, Complex.ofReal_neg 1, Complex.ofReal_one, focal] at k
  --> k : h * (2 * cosh z.im) ≤ … + -(m + |l| - c - h * 1) + (… + (m + -|l| - c - h * -1))
  obtain e | e := abs_choice l <;> simp only [e, neg_neg] at k ⊢ <;> linarith only [k]

theorem rib_ne (h0 : 0 < h) (α0 : 0 < α) (H : |m - c| ≤ h) (x : ℝ) : c + h * (x + α * I).cos - m ≠ 0 := fun e => by
  --> ⊢ False
  exact (@focal_le c h 0 m (by simpa) (x + α * I)).not_gt (by simp [e, h0, α0.ne'])

theorem Mean.cauchy (H : Mean (rib c h (h * cosh α)) K f B) (h0 : 0 < h) (α0 : 0 < α) : ∃ φ : ℝ → ℂ, Continuous φ ∧
    ∫ x in 0..2 * π, ‖φ x‖ ≤ h * cosh α * B ∧ ∀ s, |s - c| ≤ h → f s = ∫ x in 0..2 * π, φ x / (c + h * (x + α * I).cos - s) := by
  obtain ⟨V, F, o, d, e, m, le⟩ := H.ext
  --> V : Set ℂ;  F : ℂ → ℂ;  o : IsOpen V;  d : DifferentiableOn ℂ F V
  --> e : ∀ (t : ℝ), ↑t ∈ V → F ↑t = ↑(f t);  m : ∀ (z : ℂ), |z.im| ≤ α → ↑c + ↑h * Complex.cos z ∈ V
  --> le : ∀ (y : ℝ), |y| = α → (Continuous fun x => F (↑c + ↑h * Complex.cos (↑x + ↑y * I))) ∧ ∫ (x : ℝ) in 0..2 * π, ‖(fun x => F (↑c + ↑h * Complex.cos (↑x + ↑y * I))) x‖ ≤ 2 * π * B
  obtain ⟨cts, le⟩ := le α (abs_of_pos α0)
  --> cts : Continuous fun x => F (↑c + ↑h * Complex.cos (↑x + ↑α * I))
  --> le : ∫ (x : ℝ) in 0..2 * π, ‖(fun x => F (↑c + ↑h * Complex.cos (↑x + ↑α * I))) x‖ ≤ 2 * π * B
  refine ⟨fun x => (2 * π * I)⁻¹ * (h * (x + α * I).sin) * F (c + h * (x + α * I).cos), .mul (by fun_prop) cts, ?_, fun s hs => ?_⟩
  --> ⊢ ∫ (x : ℝ) in 0..2 * π, ‖(fun x => (2 * ↑π * I)⁻¹ * (↑h * Complex.sin (↑x + ↑α * I)) * F (↑c + ↑h * Complex.cos (↑x + ↑α * I))) x‖ ≤ h * cosh α * B
  · refine (intervalIntegral.integral_mono two_pi_pos.le ((Continuous.mul (by fun_prop) cts).norm.intervalIntegrable ..)
      ((cts.norm.const_mul ((2 * π)⁻¹ * (h * cosh α))).intervalIntegrable ..) fun x => norm_mul_le_of_le
      (norm_mul_le_of_le (by simp [abs_of_pos pi_pos]) (norm_mul_le_of_le (by simp [abs_of_pos h0]) ?_)) le_rfl).trans ?_
    --> x : ℝ  ⊢ ‖Complex.sin (↑x + ↑α * I)‖ ≤ cosh α
    · grw [Complex.sin, norm_div, norm_mul, norm_sub_le]; /-> ⊢ (‖Complex.exp (-(↑x + ↑α * I) * I)‖ + ‖Complex.exp ((↑x + ↑α * I) * I)‖) * ‖I‖ / ‖2‖ ≤ cosh α -/ simp [Complex.norm_exp, cosh_eq]
    --> ⊢ ∫ (u : ℝ) in 0..2 * π, (2 * π)⁻¹ * (h * cosh α) * ‖F (↑c + ↑h * Complex.cos (↑u + ↑α * I))‖ ≤ h * cosh α * B
    grw [intervalIntegral.integral_const_mul, le]; /-> ⊢ (2 * π)⁻¹ * (h * cosh α) * (2 * π * B) ≤ h * cosh α * B -/ exact le_of_eq (by field)
  --> s : ℝ;  hs : |s - c| ≤ h
  --> ⊢ ↑(f s) = ∫ (x : ℝ) in 0..2 * π, (fun x => (2 * ↑π * I)⁻¹ * (↑h * Complex.sin (↑x + ↑α * I)) * F (↑c + ↑h * Complex.cos (↑x + ↑α * I))) x / …
  have ne := rib_ne h0 α0 hs
  --> ne : ∀ (x : ℝ), ↑c + ↑h * Complex.cos (↑x + ↑α * I) - ↑s ≠ 0
  obtain ⟨t, ht⟩ := exists_cos hs
  --> t : ℝ;  ht : s = c + h * cos t
  have ms : ↑s ∈ V := by simpa [ht] using m t (by simp [α0.le])
  have k0 := integral_shift (G := fun z => (2 * π * I)⁻¹ * (h * z.sin) * dslope F s (c + h * z.cos)) (y := α) (by simp [Complex.sin_add, Complex.cos_add])
    (.mul (by fun_prop) (((Complex.differentiableOn_dslope (o.mem_nhds ms)).2 d).fun_comp (by fun_prop) fun z hz => m z (abs_of_pos α0 ▸ hz)))
  --> k0 : ∫ (x : ℝ) in 0..2 * π, (2 * ↑π * I)⁻¹ * (↑h * Complex.sin ↑x) * dslope F (↑s) (↑c + ↑h * Complex.cos ↑x) = ∫ (x : ℝ) in 0..2 * π, (2 * ↑π * I)⁻¹ * (↑h * Complex.sin (↑x + ↑α * I)) * dslope F (↑s) (↑c + ↑h * Complex.cos (↑x + ↑α * I))
  have odd {g : ℝ → ℂ} (e : ∀ x, g (2 * π - x) = -g x) : ∫ x in 0..2 * π, g x = 0 := by
    simpa [e, CharZero.neg_eq_self_iff] using intervalIntegral.integral_comp_sub_left (a := 0) (b := 2 * π) g (2 * π)
  rw [odd (by simp [Complex.sin_two_pi_sub, Complex.cos_two_pi_sub])] at k0
  --> k0 : 0 = ∫ (x : ℝ) in 0..2 * π, (2 * ↑π * I)⁻¹ * (↑h * Complex.sin (↑x + ↑α * I)) * dslope F (↑s) (↑c + ↑h * Complex.cos (↑x + ↑α * I))
  have k1 := (DifferentiableOn.diffContOnCl_ball (𝕜 := ℂ) (f := fun ζ : ℂ => f s * (1 - ζ ^ 2) / (1 - 2 * cos t * ζ + ζ ^ 2)) (R := |exp (-α)|) (U := Metric.ball 0 1)
    (.fun_div (by fun_prop) (by fun_prop) fun ζ h => den_ne (mem_ball_zero_iff.1 h) t) (Metric.closedBall_subset_ball (by simpa))).circleAverage
  --> k1 : circleAverage (fun ζ => ↑(f s) * (1 - ζ ^ 2) / (1 - 2 * ↑(cos t) * ζ + ζ ^ 2)) 0 (rexp (-α)) = ↑(f s) * (1 - 0 ^ 2) / (1 - 2 * ↑(cos t) * 0 + 0 ^ 2)
  rw [circleAverage, ← intervalIntegral.integral_smul] at k1
  --> k1 : ∫ (x : ℝ) in 0..2 * π, (2 * π)⁻¹ • (↑(f s) * (1 - circleMap 0 (rexp (-α)) x ^ 2) / (1 - 2 * ↑(cos t) * circleMap 0 (rexp (-α)) x + circleMap 0 (rexp (-α)) x ^ 2)) = …
  simp only [dslope_of_ne _ (sub_ne_zero.1 (ne _)), slope_def_field, mul_div, mul_sub, sub_div] at k0
  --> k0 : 0 = ∫ (x : ℝ) in 0..2 * π, … * F … / (↑c + ↑h * Complex.cos (↑x + ↑α * I) - ↑s) - (2 * ↑π * I)⁻¹ * (↑h * Complex.sin (↑x + ↑α * I)) * F ↑s / (↑c + ↑h * Complex.cos (↑x + ↑α * I) - ↑s)
  rw [intervalIntegral.integral_sub, eq_comm, sub_eq_zero] at k0
  --> k0 : ∫ (x : ℝ) in 0..2 * π, … = ∫ (x : ℝ) in 0..2 * π, …
  · refine Eq.trans (by simp) (k1.symm.trans ((intervalIntegral.integral_congr fun x _ => ?_).trans k0.symm))
    --> x : ℝ;  x✝ : x ∈ Set.uIcc 0 (2 * π)
    --> ⊢ (2 * π)⁻¹ • (↑(f s) * (1 - circleMap 0 (rexp (-α)) x ^ 2) / (1 - 2 * ↑(cos t) * circleMap 0 (rexp (-α)) x + circleMap 0 (rexp (-α)) x ^ 2)) = … * F ↑s / …
    have : circleMap 0 (exp (-α)) x = ((x + α * I) * I).exp := by simp [circleMap, add_mul, mul_assoc, ← Complex.exp_add, add_comm]
    have := Complex.ofReal_ne_zero.2 h0.ne'
    --> this : ↑h ≠ 0
    simp only [‹circleMap _ _ _ = _›, e s ms, Complex.real_smul]
    --> ⊢ ↑(2 * π)⁻¹ * (↑(f s) * (1 - Complex.exp ((↑x + ↑α * I) * I) ^ 2) / (1 - 2 * ↑(cos t) * Complex.exp ((↑x + ↑α * I) * I) + Complex.exp ((↑x + ↑α * I) * I) ^ 2)) = … * ↑(f s) / …
    rw [show c + h * (x + α * I).cos - s = h * ((x + α * I).cos - cos t) by simp [ht, mul_sub], cos_sub_eq, Complex.sin, neg_mul, Complex.exp_neg]
    --> ⊢ … = (2 * ↑π * I)⁻¹ * (↑h * (((Complex.exp ((↑x + ↑α * I) * I))⁻¹ - Complex.exp ((↑x + ↑α * I) * I)) * I / 2)) * ↑(f s) / (↑h * ((1 - 2 * ↑(cos t) * Complex.exp ((↑x + ↑α * I) * I) + Complex.exp ((↑x + ↑α * I) * I) ^ 2) / (2 * Complex.exp ((↑x + ↑α * I) * I))))
    generalize 1 - _ + (_ : ℂ) ^ 2 = D; push_cast; /-> D : ℂ  ⊢ (2 * ↑π)⁻¹ * (… / D) = … / (↑h * (D / …)) -/ field
  --> ⊢ IntervalIntegrable (fun x => … / …) MeasureTheory.volume 0 (2 * π)
  all_goals exact (Continuous.div (.mul (by fun_prop) (by first | exact cts | fun_prop)) (by fun_prop) ne).intervalIntegrable ..

theorem gerr_mul : gerr M (fun t => w * g t) = w * gerr M g := by
  simp only [gerr, intervalIntegral.integral_const_mul, mul_sub, mul_sum, mul_left_comm w]

theorem gerr_real (f : ℝ → ℝ) : gerr M (fun t => f (cos t)) = ↑((∫ u in -1..1, f u) - ∑ k ∈ range M, gl_w M k * f (cos (gl_t M k))) := by
  push_cast [← intervalIntegral.integral_ofReal]
  --> ⊢ (gerr M fun t => ↑(f (cos t))) = (∫ (x : ℝ) in -1..1, ↑(f x)) - ∑ x ∈ range M, ↑(gl_w M x) * ↑(f (cos (gl_t M x)))
  refine congrArg (· - _) (intervalIntegral.integral_congr fun u hu => ?_)
  --> u : ℝ;  hu : u ∈ Set.uIcc (-1) 1  ⊢ (fun t => ↑(f (cos t))) (arccos u) = ↑(f u)
  rw [Set.uIcc_of_le (by norm_num)] at hu; /-> hu : u ∈ Set.Icc (-1) 1 -/ simp only [cos_arccos hu.1 hu.2]

theorem abs_chebU_le (j : ℕ) (t : ℝ) : ‖(chebU j t : ℂ)‖ ≤ j := by
  rw [Complex.norm_real]
  --> ⊢ ‖chebU j t‖ ≤ ↑j
  induction j with
  --> ⊢ ‖chebU 0 t‖ ≤ ↑0
  | zero => simp [chebU]
  | succ j ih =>
    --> ih : ‖chebU j t‖ ≤ ↑j  ⊢ ‖chebU (j + 1) t‖ ≤ ↑(j + 1)
    rw [chebU, Nat.cast_succ, add_sub_right_comm, U_eq_X_mul_U_add_T]
    --> ⊢ ‖Polynomial.eval (cos t) (Polynomial.X * U ℝ (↑j - 1) + T ℝ (↑j - 1 + 1))‖ ≤ ↑(j + 1)
    simpa [chebU] using norm_add_le_of_le (norm_mul_le_of_le (abs_cos_le_one t) ih) (abs_cos_le_one (j * t))

variable (F : RuleNum_facts) (hM : M ≤ 80)
include F hM

theorem gerr_chebU (j : ℕ) : ‖gerr M fun t => chebU (j + 1) t‖ = ev_defect M j := by
  simp only [chebU, Nat.cast_succ, add_sub_cancel_right]
  --> ⊢ ‖gerr M fun t => ↑(Polynomial.eval (cos t) (U ℝ ↑j))‖ = ev_defect M j
  rw [gerr_real (U ℝ j).eval, Complex.norm_real, ev_defect]
  --> ⊢ ‖(∫ (u : ℝ) in -1..1, Polynomial.eval u (U ℝ ↑j)) - ∑ k ∈ range M, gl_w M k * Polynomial.eval (cos (gl_t M k)) (U ℝ ↑j)‖ = |(if j % 2 = 0 then 2 / ↑(j + 1) else 0) - ∑ k ∈ range M, ev_weight M k * sin (↑(j + 1) * gl_t M k)|
  refine congr(|$(?_) - $(sum_congr rfl fun k hk => ?_)|)
  --> ⊢ ∫ (u : ℝ) in -1..1, Polynomial.eval u (U ℝ ↑j) = if j % 2 = 0 then 2 / ↑(j + 1) else 0
  · rw [intervalIntegral.integral_eq_sub_of_hasDerivAt (fun u _ => (((T ℝ (j + 1)).hasDerivAt u).div_const (j + 1 : ℝ)).congr_deriv
      (by simp [T_derivative_eq_U, j.cast_add_one_ne_zero])) ((U ℝ j).continuous.intervalIntegrable ..)]
    --> ⊢ Polynomial.eval 1 (T ℝ (↑j + 1)) / (↑j + 1) - Polynomial.eval (-1) (T ℝ (↑j + 1)) / (↑j + 1) = …
    obtain h | h := j.mod_two_eq_zero_or_one <;> simp [Int.negOnePow_succ, neg_one_pow_eq_pow_mod_two j, h]
    --> h : j % 2 = 0  ⊢ (↑j + 1)⁻¹ - -1 / (↑j + 1) = 2 / (↑j + 1)
    ring
  --> k : ℕ;  hk : k ∈ range M
  --> ⊢ gl_w M k * Polynomial.eval (cos (gl_t M k)) (U ℝ ↑j) = ev_weight M k * sin (↑(j + 1) * gl_t M k)
  have := ((F.1 M (by omega)).2.2 k (mem_range.1 hk)).ne'
  --> this : ev_weight M k ≠ 0
  rw [ev_weight, if_pos (mem_range.1 hk)] at this ⊢
  --> this : gl_w M k / sin (gl_t M k) ≠ 0
  --> ⊢ gl_w M k * Polynomial.eval (cos (gl_t M k)) (U ℝ ↑j) = gl_w M k / sin (gl_t M k) * sin (↑(j + 1) * gl_t M k)
  have e := U_real_cos (gl_t M k) j
  --> e : Polynomial.eval (cos (gl_t M k)) (U ℝ ↑j) * sin (gl_t M k) = sin ((↑↑j + 1) * gl_t M k)
  push_cast at e ⊢; rw [← e]; /-> e : Polynomial.eval (cos (gl_t M k)) (U ℝ ↑j) * sin (gl_t M k) = sin ((↑j + 1) * gl_t M k)  ⊢ … = gl_w M k / sin (gl_t M k) * (Polynomial.eval (cos (gl_t M k)) (U ℝ ↑j) * sin (gl_t M k)) -/ field [(div_ne_zero_iff.1 this).2]

theorem gerr_den (hq : ‖ζ‖ ≤ if M < 6 then 0.5 else 0.75) (h1 : 1 ≤ δ * 2 ^ 145) (h2 : ‖ζ‖ ^ (2 * M) ≤ δ) :
    ‖gerr M fun t => (1 - 2 * cos t * ζ + ζ ^ 2)⁻¹‖ ≤ 3.5 * δ := by
  have q1 : ‖ζ‖ ≤ 0.75 := hq.trans (by split_ifs <;> norm_num)
  have q2 : ‖ζ‖ < 1 := q1.trans_lt (by norm_num)
  have δ0 : 0 ≤ δ := h2.trans' (by positivity)
  obtain ⟨F1, F2, -⟩ := F.1 M (by omega)
  --> F1 : ∑ j ∈ range (2 * M + 56), (if j < 2 * M then 2 ^ 145 else (if M < 6 then 0.5 else 0.75) ^ (j - 2 * M)) * ev_defect M j ≤ 3.48
  --> F2 : ∑ k ∈ range M, gl_w M k ≤ 3
  let R j t := ζ ^ j * (chebU (j + 1) t - ζ * chebU j t) / (1 - 2 * cos t * ζ + ζ ^ 2)
  have step j : gerr M (R j) - gerr M (R (j + 1)) = ζ ^ j * gerr M fun t => chebU (j + 1) t := by
    have e t : ζ ^ j * chebU (j + 1) t = R j t - R (j + 1) t := by
      rw [← sub_div, eq_div_iff (den_ne q2 t), show chebU (j + 1 + 1) t = 2 * cos t * chebU (j + 1) t - chebU j t by simp [chebU, U_add_one]]
      --> ⊢ ζ ^ j * ↑(chebU (j + 1) t) * (1 - 2 * ↑(cos t) * ζ + ζ ^ 2) = ζ ^ j * (↑(chebU (j + 1) t) - ζ * ↑(chebU j t)) - ζ ^ (j + 1) * (↑(2 * cos t * chebU (j + 1) t - chebU j t) - ζ * ↑(chebU (j + 1) t))
      push_cast; /-> ⊢ ζ ^ j * ↑(chebU (j + 1) t) * (1 - 2 * Complex.cos ↑t * ζ + ζ ^ 2) = … - ζ ^ (j + 1) * (2 * Complex.cos ↑t * ↑(chebU (j + 1) t) - ↑(chebU j t) - ζ * ↑(chebU (j + 1) t)) -/ ring
    have i j : Continuous fun u => R j (arccos u) := .div (by unfold chebU; fun_prop) (by fun_prop) fun _ => den_ne q2 _
    simp only [← gerr_mul, e]
    --> ⊢ gerr M (R j) - gerr M (R (j + 1)) = gerr M fun t => R j t - R (j + 1) t
    simp only [gerr, intervalIntegral.integral_sub ((i _).intervalIntegrable ..) ((i _).intervalIntegrable ..), mul_sub, sum_sub_distrib]; /-> ⊢ (∫ (u : ℝ) in -1..1, R j (arccos u)) - ∑ k ∈ range M, ↑(gl_w M k) * R j (gl_t M k) - ((∫ (u : ℝ) in -1..1, R (j + 1) (arccos u)) - ∑ k ∈ range M, ↑(gl_w M k) * R (j + 1) (gl_t M k)) = ((∫ (u : ℝ) in -1..1, R j (arccos u)) - ∫ (u : ℝ) in -1..1, R (j + 1) (arccos u)) - (∑ x ∈ range M, ↑(gl_w M x) * R j (gl_t M x) - ∑ x ∈ range M, ↑(gl_w M x) * R (j + 1) (gl_t M x)) -/ ring
  have le t : ‖R (2 * M + 56) t‖ ≤ δ / 250 := by
    grw [norm_div, ← le_den, norm_mul, norm_sub_le, norm_mul, abs_chebU_le, abs_chebU_le, norm_pow, pow_add, h2, ← show 1 / 4 ≤ 1 - ‖ζ‖ by linarith only [q1], q1, q1, hM]
    --> ⊢ δ * 0.75 ^ 56 * (↑(2 * 80 + 56 + 1) + 0.75 * ↑(2 * 80 + 56)) / (1 / 4) ^ 2 ≤ δ / 250
    exacts [by norm_num; linarith only [δ0], pow_pos (sub_pos.2 q2) 2]
  replace le : ‖gerr M (R (2 * M + 56))‖ ≤ _ := norm_sub_le_of_le (intervalIntegral.norm_integral_le_of_norm_le_const fun _ _ => le _)
    (norm_sum_le_of_le _ fun k _ => norm_mul_le_of_le (Complex.norm_of_nonneg (by rw [gl_w, gl_tab, if_neg one_ne_zero]; positivity)).le (le _))
  --> le : ‖gerr M (R (2 * M + 56))‖ ≤ δ / 250 * |1 - -1| + ∑ b ∈ range M, gl_w M b * (δ / 250)
  refine le_trans (le_of_eq ?_) <| (norm_add_le_of_le (norm_sum_le_of_le (range (2 * M + 56)) (f := fun j => gerr M (R j) - gerr M (R (j + 1)))
    (n := fun j => δ * ((if j < 2 * M then 2 ^ 145 else (if M < 6 then 0.5 else 0.75) ^ (j - 2 * M)) * ev_defect M j)) fun j _ => ?_) le).trans (c := 3.5 * δ) ?_
  --> ⊢ … = ‖∑ b ∈ range (2 * M + 56), (gerr M (R b) - gerr M (R (b + 1))) + gerr M (R (2 * M + 56))‖
  · rw [sum_range_sub', sub_add_cancel]; /-> ⊢ ‖gerr M fun t => (1 - 2 * ↑(cos t) * ζ + ζ ^ 2)⁻¹‖ = ‖gerr M (R 0)‖ -/ simp [R, chebU]
  --> j : ℕ;  x✝ : j ∈ range (2 * M + 56)
  --> ⊢ ‖gerr M (R j) - gerr M (R (j + 1))‖ ≤ δ * ((if j < 2 * M then 2 ^ 145 else (if M < 6 then 0.5 else 0.75) ^ (j - 2 * M)) * ev_defect M j)
  · have : 0 ≤ ev_defect M j := abs_nonneg _
    rw [step, norm_mul, gerr_chebU F hM, norm_pow, ← mul_assoc]; gcongr; split
    --> h✝ : j < 2 * M  ⊢ ‖ζ‖ ^ j ≤ δ * 2 ^ 145
    · grw [q2.le, one_pow, ← h1]
    --> h✝ : ¬j < 2 * M  ⊢ ‖ζ‖ ^ j ≤ δ * (if M < 6 then 0.5 else 0.75) ^ (j - 2 * M)
    · grw [← hq, ← h2, pow_mul_pow_sub _ (by omega)]
  --> ⊢ ∑ b ∈ range (2 * M + 56), δ * ((if b < 2 * M then 2 ^ 145 else (if M < 6 then 0.5 else 0.75) ^ (b - 2 * M)) * ev_defect M b) + (δ / 250 * |1 - -1| + ∑ b ∈ range M, gl_w M b * (δ / 250)) ≤ 3.5 * δ
  grw [← mul_sum, F1, ← sum_mul, F2]; norm_num; /-> ⊢ δ * (87 / 25) + (δ / 250 * 2 + 3 * (δ / 250)) ≤ 7 / 2 * δ -/ linarith only [δ0]

variable (hq : exp (-a) ≤ if M < 6 then 0.5 else 0.75) (h1 : 1 ≤ δ * 2 ^ 145) (h2 : exp (-a) ^ (2 * M) ≤ δ)
include hq h1 h2

theorem gerr_inv (H : 2 * cosh a ≤ ‖w - 1‖ + ‖w - -1‖) : ‖gerr M fun t => (w - cos t)⁻¹‖ ≤ 7 * exp (-a) * δ := by
  obtain ⟨z, hz, rfl⟩ : ∃ z : ℂ, 0 ≤ z.im ∧ z.cos = w := by
    obtain ⟨z, e⟩ := w.cos_surjective
    --> z : ℂ;  e : Complex.cos z = w
    obtain k | k := le_total 0 z.im
    --> k : 0 ≤ z.im
    exacts [⟨z, k, e⟩, ⟨-z, by simp [k, e]⟩]
  --> ⊢ ‖gerr M fun t => (Complex.cos z - ↑(cos t))⁻¹‖ ≤ 7 * rexp (-a) * δ
  rw [focal, mul_le_mul_iff_right₀ two_pos, cosh_le_cosh, abs_of_nonneg hz] at H
  --> H : |a| ≤ z.im
  have q : ‖(z * I).exp‖ ≤ exp (-a) := by simpa [Complex.norm_exp] using le_of_abs_le H
  simp only [cos_sub_eq, inv_div]; simp only [div_eq_mul_inv]
  --> ⊢ ‖gerr M fun t => 2 * Complex.exp (z * I) * (1 - 2 * ↑(cos t) * Complex.exp (z * I) + Complex.exp (z * I) ^ 2)⁻¹‖ ≤ 7 * rexp (-a) * δ
  grw [gerr_mul, norm_mul, gerr_den F hM (q.trans hq) h1 (by grw [q, h2]), norm_mul, q, Complex.norm_two] <;> linarith only [h1]

theorem Mean.gauss_le (H : Mean (rib c h A) K f B) (hA : h < A) (hs : |m - c| + |l| ≤ h) (ha : |l| * cosh a ≤ |l| + (A - h)) :
    |l * ((∫ u in -1..1, f (m + l * u)) - ∑ k ∈ range M, gl_w M k * f (m + l * cos (gl_t M k)))| ≤ A * B * (7 * exp (-a) * δ) := by
  have δ0 : 0 ≤ δ := by linarith only [h1]
  obtain rfl | l0 := eq_or_ne l 0
  --> hs : |m - c| + |0| ≤ h;  ha : |0| * cosh a ≤ |0| + (A - h)
  --> ⊢ |0 * ((∫ (u : ℝ) in -1..1, f (m + 0 * u)) - ∑ k ∈ range M, gl_w M k * f (m + 0 * cos (gl_t M k)))| ≤ A * B * (7 * rexp (-a) * δ)
  · have := H.1
    --> this : 0 ≤ B
    grw [← hA.le, ← hs, zero_mul, abs_zero]; /-> ⊢ 0 ≤ (|m - c| + 0) * B * (7 * rexp (-a) * δ) -/ positivity
  --> l0 : l ≠ 0
  have h0 : 0 < h := hs.trans_lt' (by positivity)
  obtain ⟨α, α0, -, rfl⟩ := @exists_cosh A 0 h h0 (by simpa)
  --> α : ℝ;  α0 : 0 < α;  H : Mean (rib c h (h * cosh α)) K f B;  hA : h < h * cosh α
  --> ha : |l| * cosh a ≤ |l| + (h * cosh α - h)  ⊢ … ≤ h * cosh α * B * (7 * rexp (-a) * δ)
  obtain ⟨φ, cts, le, e⟩ := H.cauchy h0 α0
  --> φ : ℝ → ℂ;  cts : Continuous φ;  le : ∫ (x : ℝ) in 0..2 * π, ‖φ x‖ ≤ h * cosh α * B
  --> e : ∀ (s : ℝ), |s - c| ≤ h → ↑(f s) = ∫ (x : ℝ) in 0..2 * π, φ x / (↑c + ↑h * Complex.cos (↑x + ↑α * I) - ↑s)
  have mem t : |m + l * cos t - c| ≤ h := by grw [add_sub_right_comm, abs_add_le, abs_mul, abs_cos_le_one, mul_one, hs]
  obtain ⟨G, hG⟩ : ∃ G : ℝ → ℝ → ℂ, G = fun t x : ℝ => l * (φ x / (c + h * (x + α * I).cos - ↑(m + l * cos t))) := ⟨_, rfl⟩
  have cG : Continuous G.uncurry := hG ▸ .const_mul (.div (by fun_prop) (by fun_prop) fun _ => rib_ne h0 α0 (mem _) _) _
  trans ‖∫ x in 0..2 * π, gerr M (G · x)‖
  --> ⊢ … ≤ ‖∫ (x : ℝ) in 0..2 * π, gerr M fun x_1 => G x_1 x‖
  · rw [← norm_eq_abs, ← Complex.norm_real, Complex.ofReal_mul, ← gerr_real fun u => f (m + l * u), ← gerr_mul]
    --> ⊢ ‖gerr M fun t => ↑l * ↑(f (m + l * cos t))‖ ≤ ‖∫ (x : ℝ) in 0..2 * π, gerr M fun x_1 => G x_1 x‖
    simp only [e _ (mem _), ← intervalIntegral.integral_const_mul, ← congrFun₂ hG, gerr]
    --> ⊢ ‖(∫ (u : ℝ) in -1..1, ∫ (x : ℝ) in 0..2 * π, G (arccos u) x) - ∑ x ∈ range M, ∫ (x_1 : ℝ) in 0..2 * π, ↑(gl_w M x) * G (gl_t M x) x_1‖ ≤ ‖∫ (x : ℝ) in 0..2 * π, (∫ (u : ℝ) in -1..1, G (arccos u) x) - ∑ x_1 ∈ range M, ↑(gl_w M x_1) * G (gl_t M x_1) x‖
    rw [swap_cts (by fun_prop), ← intervalIntegral.integral_finsetSum, intervalIntegral.integral_sub]
    --> ⊢ IntervalIntegrable (fun x => ∫ (u : ℝ) in -1..1, G (arccos u) x) MeasureTheory.volume 0 (2 * π)
    all_goals intros; exact Continuous.intervalIntegrable (by fun_prop) ..
  --> ⊢ ‖∫ (x : ℝ) in 0..2 * π, gerr M fun x_1 => G x_1 x‖ ≤ h * cosh α * B * (7 * rexp (-a) * δ)
  grw [← le, ← intervalIntegral.integral_mul_const]
  --> ⊢ ‖∫ (x : ℝ) in 0..2 * π, gerr M fun x_1 => G x_1 x‖ ≤ ∫ (x : ℝ) in 0..2 * π, ‖φ x‖ * (7 * rexp (-a) * δ)
  refine intervalIntegral.norm_integral_le_of_norm_le two_pi_pos.le (.of_forall fun x _ => ?_) ((cts.norm.mul_const _).intervalIntegrable ..)
  --> x : ℝ;  x✝ : x ∈ Set.Ioc 0 (2 * π)  ⊢ ‖gerr M fun x_1 => G x_1 x‖ ≤ ‖φ x‖ * (7 * rexp (-a) * δ)
  replace l0 := Complex.ofReal_ne_zero.2 l0
  --> l0 : ↑l ≠ 0
  refine (norm_mul_le_of_le le_rfl (gerr_inv F hM hq h1 h2 (w := (c + h * (x + α * I).cos - m) / l) ?_)).trans_eq' ?_ <;> simp only [div_sub' l0]
  --> ⊢ 2 * cosh a ≤ ‖(↑c + ↑h * Complex.cos (↑x + ↑α * I) - ↑m - ↑l * 1) / ↑l‖ + ‖(↑c + ↑h * Complex.cos (↑x + ↑α * I) - ↑m - ↑l * -1) / ↑l‖
  · have := focal_le hs (x + α * I)
    --> this : 2 * (|l| + (h * cosh (↑x + ↑α * I).im - h)) ≤ ‖↑c + ↑h * Complex.cos (↑x + ↑α * I) - ↑m - ↑l‖ + ‖↑c + ↑h * Complex.cos (↑x + ↑α * I) - ↑m - ↑(-l)‖
    rw [norm_div, norm_div, ← add_div, le_div_iff₀' (norm_pos_iff.2 l0)]
    --> ⊢ ‖↑l‖ * (2 * cosh a) ≤ ‖… - ↑l * 1‖ + ‖… - ↑l * -1‖
    norm_num at this ⊢; /-> this : 2 * (|l| + (h * cosh α - h)) ≤ … + ‖… + ↑l‖  ⊢ |l| * (2 * cosh a) ≤ ‖… - ↑l‖ + ‖… + ↑l‖ -/ linarith only [this, ha]
  --> ⊢ ‖φ x * gerr M fun t => ((↑c + ↑h * Complex.cos (↑x + ↑α * I) - ↑m - ↑l * ↑(cos t)) / ↑l)⁻¹‖ = ‖gerr M fun x_1 => G x_1 x‖
  rw [← gerr_mul, hG]; congr! 3; rw [inv_div]; push_cast; /-> ⊢ φ x * (↑l / (… - ↑l * Complex.cos ↑x✝)) = ↑l * (φ x / (↑c + ↑h * Complex.cos (↑x + ↑α * I) - (↑m + ↑l * Complex.cos ↑x✝))) -/ ring

end L.Eval
end
end

section -- L.Wiener.Gauss
namespace L.Wiener
open Numerics

theorem gl_isGauss (H : GaussNum_facts) {M : ℕ} (h0 : 0 < M) (h : M ≤ 80) : IsGauss M (gl_x M) (gl_w M) (1 / 2 ^ 108) := by
  have e k : gl_x M k = Real.cos (gl_t M k) := by rw [gl_x, gl_tab, if_pos rfl]
  refine ⟨h0, fun k _ => e k ▸ Real.abs_cos_le_one _, fun k _ => ?_, fun j hj => ?_⟩
  --> k : ℕ;  x✝ : k < M  ⊢ 0 ≤ gl_w M k
  · rw [gl_w, gl_tab, if_neg one_ne_zero]; /-> ⊢ 0 ≤ if k < M then 2 / gl_P M 1 (gl_t M k) ^ 2 else 0 -/ positivity
  --> j : ℕ;  hj : j < 2 * M
  --> ⊢ |(∫ (u : ℝ) in -1..1, cheb (↑j) u) - ∑ k ∈ Finset.range M, gl_w M k * cheb (↑j) (gl_x M k)| ≤ 1 / 2 ^ 108
  · simpa only [integral_cheb, e, cheb_cos, Int.cast_natCast] using H.1 M (by omega) j hj

theorem WLe.gauss_le {f : ℝ → ℝ} {ρ B : ℝ} (hf : WLe (fun t => f (ρ * t)) B) (hρ : 1 < ρ) (H : GaussNum_facts) {M : ℕ}
    (h0 : 0 < M) (h : M ≤ 80) :
    |(∫ u in -1..1, f u) - ∑ k ∈ Finset.range M, gl_w M k * f (gl_x M k)| ≤ (1 / 2 ^ 108 + 3 / cheb (2 * M : ℕ) ρ) * B :=
  (gl_isGauss H h0 h).abs_le (by norm_num) hρ hf

end L.Wiener
end

section -- L.Eval.Spec
/-! # What the grid sums promise. -/

set_option autoImplicit false
set_option maxHeartbeats 100000

noncomputable section
namespace L.Eval
open Numerics Wiener Set

def slotW (e : ℕ) : Word := wordOf ct_let (ev_ptr e) (ev_len e)

def slotP (e : ℕ) : Pin := pinOf (ev_pin e)

/-- The surrogates of a slot, with only the rows `i < M`. -/
def slotS (Z : ℕ → ℕ → ℕ → ℕ → ℝ) (e M : ℕ) : List Sur :=
  (List.range (ev_deg e)).map fun k => cert.sur (fun ν i j m => if i < M then Z ν i j m else 0) (ev_node e k)

/-- An open left end. The right end is closed for `p = 0` and open for `p = 1`. -/
structure Slot (p e : ℕ) : Prop where
  shape : Shape 1 (slotW e)
  len : ev_len e % 2 = p ∧ 0 < ev_len e
  rev : slotW (ev_rev e) = (slotW e).reverse
  rev_rev : ev_rev (ev_rev e) = e
  node : ∀ k < ev_deg e, let ν := ev_node e k
    ν < nd_count ∧ nd_pin ν = ev_pin e ∧ nd_len ν % 2 = 1 ∧ nd_len ν ≤ ev_len e

def psum (P : Pin) (M : ℕ) (f : ℝ → ℝ) : ℝ := csum M fun u => f (P.c + P.h * u)

def gsum (a b : ℝ) (M : ℕ) (f : ℝ → ℝ) : ℝ :=
  (b - a) / 2 * ∑ k ∈ Finset.range M, gl_w M k * f ((a + b) / 2 + (b - a) / 2 * gl_x M k)

/-- Unless `v` is the sentinel, it is an upper bound on `± x` up to `ε`. -/
def Est (s : ℕ) (x v ε : ℝ) : Prop := v < ev_bad → ev_sgn s * x ≤ v + ε

/-- The column at `x`: its edges exist, and `ev_order p` finds rules of error `ε m`. -/
structure Col (w : Word) (lo hi p : ℕ) (ε x : ℝ) (f : ℝ → ℝ) : Prop where
  on : ∀ c ∈ [cutOf lo, cutOf hi], c.Fits w ∧ ∃ y, c.On (trk w y x)
  le : ∀ (A B η M m : ℕ) (a a' b b' : ℝ), ev_order p (ev_slope p A B η) m ≤ M → M ≤ 80 →
    (∀ y ∈ [a - fx_real A, a' - fx_real A, b - fx_real B, b' - fx_real B], |y| ≤ η / 2 ^ 60) →
    |(∫ y in a..b, f y) - gsum a' b' M f| ≤ ε * (ub_real m + ub_real (ev_sup p) * (|a - a'| + |b - b'|))

/-- For the weights `w`, the largest value (`q = 0`) or the root mean square (`q = 1`) of `ε` is at most `B`. -/
def Weighs (q M : ℕ) (w ε : ℕ → ℝ) (B : ℝ) : Prop := ∀ (g : ℕ → ℝ) (c : ℝ), 0 ≤ c →
  ∑ k ∈ Finset.range M, w k * g k ^ (q + 1) ≤ c ^ (q + 1) → ∑ k ∈ Finset.range M, w k * (ε k * g k) ≤ B * c

def inner (w : Word) (lo hi : ℕ) (f : ℝ → ℝ → ℝ) (x : ℝ) : ℝ := ∫ y in edge w (cutOf lo) x..edge w (cutOf hi) x, f y x

variable (Z : ℕ → ℕ → ℕ → ℕ → ℝ)

def GridOO (g : (e My Mx s tol : ℕ) → ℝ) : Prop := ∀ e My Mx s tol, Slot 1 e → Slot 1 (ev_rev e) → My ≤ 80 → Mx ≤ 80 →
  Est s (psum (slotP (ev_rev e)) Mx fun x => psum (slotP e) My fun y =>
    densOO (slotW e) (slotS Z e My) (slotS Z (ev_rev e) Mx) y x) (g e My Mx s tol) (ub_real tol)

/-- `e` is the slot of the OPEN end. -/
def GridCO (g : (e lo hi p M s tol : ℕ) → ℝ) : Prop := ∀ e lo hi p M s tol (ε : ℝ → ℝ), Slot 0 e → M ≤ 80 → 0 ≤ ε →
  let w := slotW (ev_rev e)
  (∀ x, |x - (slotP e).c| ≤ (slotP e).h → Col w lo hi p (ε x) x (densCO w (slotS Z e M) · x)) →
  Weighs 1 M (fun _ => 1 / M) (fun k => ε ((slotP e).c + (slotP e).h * cnode M k)) (ub_real tol) →
  Est s (psum (slotP e) M (inner w lo hi (densCO w (slotS Z e M)))) (g e lo hi p M s tol) (ub_real tol)

def GridCC (g : (ptr len lo hi a b p M s tol : ℕ) → ℝ) : Prop := ∀ ptr len lo hi a b p M s tol ε, M ≤ 80 → 0 ≤ ε →
  let w := wordOf ct_let ptr len
  IsWord w → 3 ≤ len → |levelOf a| ≤ Real.pi / 2 → |levelOf b| ≤ Real.pi / 2 →
  (∀ x ∈ uIcc (levelOf a) (levelOf b), Col w lo hi p ε x (dens w · x)) → |levelOf b - levelOf a| * ε ≤ ub_real tol →
  Est s (gsum (levelOf a) (levelOf b) M (inner w lo hi (dens w))) (g ptr len lo hi a b p M s tol) (ub_real tol)

end L.Eval
end
end

section -- L.Eval.Order
/-! # Rates and Gauss orders. -/

set_option autoImplicit false
set_option maxHeartbeats 100000

noncomputable section
namespace L.Eval
open Numerics Real Fx Encl Metric

variable {f : ℝ → ℝ} {A B M d h k p η : ℕ} {a b x y K ε : ℝ}

theorem sin_parts (z : ℂ) : z.sin = ⟨sin z.re * cosh z.im, cos z.re * sinh z.im⟩ := by
  rw [Complex.mk_eq_add_mul_I, z.sin_eq]; push_cast; /-> ⊢ Complex.sin ↑z.re * Complex.cosh ↑z.im + Complex.cos ↑z.re * Complex.sinh ↑z.im * Complex.I = Complex.sin ↑z.re * Complex.cosh ↑z.im + Complex.cos ↑z.re * Complex.sinh ↑z.im * Complex.I -/ rfl

theorem cast_tsub (a b : ℕ) : (a - b : ℝ) ≤ (a - b : ℕ) := sub_le_iff_le_add.2 (mod_cast le_tsub_add)

theorem cast_tsub_le {a b : ℕ} (h0 : 0 ≤ x) (h : a - b ≤ x) : (a - b : ℕ) ≤ x := by
  obtain k | k := le_total a b <;> simpa only [k, Nat.sub_eq_zero_of_le, Nat.cast_sub, Nat.cast_zero]

theorem rate_spec : ev_rate k h ≠ 0 → h * cosh (ev_rate k h * ub_step) < k := by
  unlet ev_rate; split_ifs with d0
  --> d : ℕ;  d_ : d = if h < k then ub_one - ub_mul (ub_nat (h + 1)) (ub_inv k) else 0;  d0 : d = 0
  --> ⊢ 0 ≠ 0 → ↑h * cosh (↑0 * ub_step) < ↑k
  · simp
  --> d : ℕ;  d_ : d = if h < k then ub_one - ub_mul (ub_nat (h + 1)) (ub_inv k) else 0;  d0 : ¬d = 0
  --> ⊢ d + ev_rateT (min (d / 32) 16384) ≠ 0 → ↑h * cosh (↑(d + ev_rateT (min (d / 32) 16384)) * ub_step) < ↑k
  split_ifs at d_ with lt; swap; /-> lt : ¬h < k;  d_ : d = 0 -/ contradiction
  --> lt : h < k;  d_ : d = ub_one - ub_mul (ub_nat (h + 1)) (ub_inv k)
  have k0 : (0 : ℝ) < k := mod_cast lt.pos
  have D : (h + 1) * (1 / k) ≤ (ue d)⁻¹ := by
    grw [← Nat.cast_succ, uv_nat, uv_inv, uv_mul, ue, ← exp_neg, d_, Nat.cast_sub (by omega), ← neg_mul, neg_sub, ub_real]
  have hi : 64 * min (d / 32) 16384 ≤ 2 * d := by omega
  rw [ev_rateT]; generalize 64 * _ = i at *
  --> i : ℕ;  hi : i ≤ 2 * d
  --> ⊢ d + (ub_log (1 + √(1 - rexp (-(↑i * ub_step)))) 1 - 2) ≠ 0 → ↑h * cosh (↑(d + (ub_log (1 + √(1 - rexp (-(↑i * ub_step)))) 1 - 2)) * ub_step) < ↑k
  have T := (ub_log_spec (x := 1 + √(1 - exp (-(i * ub_step)))) (n := 1) (by simp) (by grw [← exp_nonneg]; norm_num)).2
  --> T : ue (↑(ub_log (1 + √(1 - rexp (-(↑i * ub_step)))) 1) - 2) ≤ 1 + √(1 - rexp (-(↑i * ub_step)))
  generalize ub_log _ _ = t at *
  --> t : ℕ;  T : ue (↑t - 2) ≤ 1 + √(1 - rexp (-(↑i * ub_step)))
  --> ⊢ d + (t - 2) ≠ 0 → ↑h * cosh (↑(d + (t - 2)) * ub_step) < ↑k
  have p := ub_step_pos
  --> p : 0 < ub_step
  have D1 n : 1 ≤ ue (n : ℕ) := one_le_exp (by positivity)
  have d0 := ue_pos d
  --> d0 : 0 < ue ↑d
  replace T : (ue (t - 2 : ℕ) - 1) ^ 2 ≤ 1 - (ue d)⁻¹ ^ 2 := by
    rw [← le_sqrt (sub_nonneg.2 (D1 _)) (by grw [← D1]; /-> ⊢ 0 ≤ 1 - 1⁻¹ ^ 2 -/ norm_num)]
    --> ⊢ ue ↑(t - 2) - 1 ≤ √(1 - (ue ↑d)⁻¹ ^ 2)
    obtain l | l := le_total t 2
    --> l : t ≤ 2
    · simp [l, ue]
    --> l : 2 ≤ t
    grw [Nat.cast_sub l, Nat.cast_two, T, hi, ue, ← exp_neg, ← exp_nat_mul]; /-> ⊢ 1 + √(1 - rexp (-(↑(2 * d) * ub_step))) - 1 ≤ √(1 - rexp (↑2 * -(↑d * ub_step))) -/ simp [mul_assoc]
  suffices cosh ((d + (t - 2) : ℕ) * ub_step) ≤ ue d by
    --> this : cosh (↑(d + (t - 2)) * ub_step) ≤ ue ↑d
    field_simp at D; grw [this]; intro; /-> D : (↑h + 1) * ue ↑d ≤ ↑k;  a✝ : d + (t - 2) ≠ 0  ⊢ ↑h * ue ↑d < ↑k -/ linarith only [D, d0]
  rw [cosh_eq, exp_neg, ← ue, Nat.cast_add, ue_add]
  --> ⊢ (ue ↑d * ue ↑(t - 2) + (ue ↑d * ue ↑(t - 2))⁻¹) / 2 ≤ ue ↑d
  have t0 := ue_pos (t - 2 : ℕ)
  --> t0 : 0 < ue ↑(t - 2)
  field_simp at T ⊢; /-> T : (ue ↑(t - 2) - 1) ^ 2 * ue ↑d ^ 2 ≤ ue ↑d ^ 2 - 1  ⊢ ue ↑(t - 2) ^ 2 * ue ↑d ^ 2 + 1 ≤ ue ↑(t - 2) * ue ↑d ^ 2 * 2 -/ linarith only [T]

theorem half_spec (ha : |a - fv A| ≤ wv η) (hb : |b - fv B| ≤ wv η) : Set.uIcc a b ⊆ closedBall (fv (ev_centre A B)) (wv (ev_half A B η)) := by
  have c := fv_divn (fx_add A B) 2
  --> c : |fv (fx_divn (fx_add A B) 2) - fv (fx_add A B) / ↑2| ≤ 1 / 2 ^ 60
  have h : fx_mag (fx_sub A B) + 2 * η + 3 ≤ 2 * ev_half A B η := by rw [ev_half]; /-> ⊢ fx_mag (fx_sub A B) + 2 * η + 3 ≤ 2 * (fx_mag (fx_sub A B) / 2 + (η + 2)) -/ omega
  rw [← Nat.cast_le (α := ℝ)] at h
  --> h : ↑(fx_mag (fx_sub A B) + 2 * η + 3) ≤ ↑(2 * ev_half A B η)
  have k := abs_le.1 (le_refl |fv A - fv B|)
  --> k : -|fv A - fv B| ≤ fv A - fv B ∧ fv A - fv B ≤ |fv A - fv B|
  rw [← ev_centre] at c
  --> c : |fv (ev_centre A B) - fv (fx_add A B) / ↑2| ≤ 1 / 2 ^ 60
  push_cast [abs_le, fv_add, cast_fx_mag, fv_sub, closedBall_eq_Icc] at *
  --> ha : -(↑η / 2 ^ 60) ≤ a - fv A ∧ a - fv A ≤ ↑η / 2 ^ 60
  --> hb : -(↑η / 2 ^ 60) ≤ b - fv B ∧ b - fv B ≤ ↑η / 2 ^ 60
  --> c : -(1 / 2 ^ 60) ≤ fv (ev_centre A B) - (fv A + fv B) / 2 ∧ fv (ev_centre A B) - (fv A + fv B) / 2 ≤ 1 / 2 ^ 60
  --> h : 2 ^ 60 * |fv A - fv B| + 2 * ↑η + 3 ≤ 2 * ↑(ev_half A B η)
  --> ⊢ Set.uIcc a b ⊆ Set.Icc (fv (ev_centre A B) - ↑(ev_half A B η) / 2 ^ 60) (fv (ev_centre A B) + ↑(ev_half A B η) / 2 ^ 60)
  exact Set.uIcc_subset_Icc (by lin2 [ha, c, h, k]) (by lin2 [hb, c, h, k])

theorem rate_le (h : k * 2 ^ 16 ≤ p) : exp (-(p * ub_step)) ≤ 1 / 2 ^ k := by
  rw [exp_neg, ← ue, ← ue_two, one_div]; /-> ⊢ (ue ↑p)⁻¹ ≤ (ue (↑k * 2 ^ 16))⁻¹ -/ exact inv_anti₀ (ue_pos _) (ue_le.2 (mod_cast h))

theorem count_spec (F : RuleNum_facts) (hf : Mean (rib y (wv k) (wv (k + d))) K f (uv B * ε)) (hs : Set.uIcc a b ⊆ closedBall x (wv h))
    (hk : |x - y| + wv h ≤ wv k) (hM : M ≤ 80) : ev_count B (k + d) (ev_rate (h + d) h) ≤ M → |(∫ y in a..b, f y) - gsum a b M f| ≤ ε := by
  have H := @rate_spec h (h + d)
  --> H : ev_rate (h + d) h ≠ 0 → ↑h * cosh (↑(ev_rate (h + d) h) * ub_step) < ↑(h + d)
  generalize ev_rate .. = p at H
  --> p : ℕ;  H : p ≠ 0 → ↑h * cosh (↑p * ub_step) < ↑(h + d)
  --> ⊢ ev_count B (k + d) p ≤ M → |(∫ (y : ℝ) in a..b, f y) - gsum a b M f| ≤ ε
  unlet ev_count; split; /-> n : ℕ;  n_ : n = ev_excess B (k + d) p;  h✝ : p < 27400 ∨ 145 * 2 ^ 16 < n  ⊢ 99 ≤ M → |(∫ (y : ℝ) in a..b, f y) - gsum a b M f| ≤ ε -/ omega
  --> n : ℕ;  n_ : n = ev_excess B (k + d) p;  h✝ : ¬(p < 27400 ∨ 145 * 2 ^ 16 < n)
  --> ⊢ max ((n + 2 * p - 1) / (2 * p)) (if p < 2 ^ 16 then 6 else 0) ≤ M → …
  rename_i bad
  --> bad : ¬(p < 27400 ∨ 145 * 2 ^ 16 < n)
  replace H := H (by omega)
  --> H : ↑h * cosh (↑p * ub_step) < ↑(h + d)
  rw [max_le_iff, Nat.div_le_iff_le_mul (by omega)]
  --> ⊢ n + 2 * p - 1 ≤ M * (2 * p) + 2 * p - 1 ∧ (if p < 2 ^ 16 then 6 else 0) ≤ M → …
  rintro ⟨h1, h2⟩
  --> h1 : n + 2 * p - 1 ≤ M * (2 * p) + 2 * p - 1;  h2 : (if p < 2 ^ 16 then 6 else 0) ≤ M
  have ε0 := (mul_nonneg_iff_of_pos_left (uv_pos _)).1 hf.1
  --> ε0 : 0 ≤ ε
  have n0 := ue_pos n
  --> n0 : 0 < ue ↑n
  have N : uv B * (k + d : ℕ) * (28 : ℕ) ≤ ue n * ue p * 2 ^ 62 := by
    have this a b c (e : ub_one + b * 2 ^ 16 = c) : uv a ≤ ue (a - (c + p) : ℕ) * ue p * 2 ^ b := by
      rw [← e, ← ue_two, ← ue_add, ← ue_add, ub_real, ← ue, ue_le]; grw [← cast_tsub]; push_cast; /-> ⊢ ↑a - ↑ub_one ≤ ↑a - (↑ub_one + ↑b * 65536 + ↑p) + ↑p + ↑b * 2 ^ 16 -/ linarith only
    rewrite [n_]; delta ev_excess
    --> ⊢ uv B * ↑(k + d) * ↑28 ≤ ue ↑(ub_mul (ub_mul B (ub_nat (k + d))) (ub_nat 28) - (ub_one + 62 * 2 ^ 16 + p)) * ue ↑p * 2 ^ 62
    refine le_trans ?_ (this _ 62 _ rfl)
    --> ⊢ uv B * ↑(k + d) * ↑28 ≤ uv (ub_mul (ub_mul B (ub_nat (k + d))) (ub_nat 28))
    grw [uv_nat (k + d), uv_nat 28, uv_mul, uv_mul]
  replace hs : |(a + b) / 2 - x| + |(b - a) / 2| ≤ wv h := by
    have := And.intro (hs Set.left_mem_uIcc) (hs Set.right_mem_uIcc)
    --> this : a ∈ closedBall x (↑h / 2 ^ 60) ∧ b ∈ closedBall x (↑h / 2 ^ 60)
    simp only [closedBall_eq_Icc, Set.mem_Icc] at this
    --> this : (x - ↑h / 2 ^ 60 ≤ a ∧ a ≤ x + ↑h / 2 ^ 60) ∧ x - ↑h / 2 ^ 60 ≤ b ∧ b ≤ x + ↑h / 2 ^ 60
    obtain e | e := abs_choice ((a + b) / 2 - x) <;> obtain e' | e' := abs_choice ((b - a) / 2) <;> linarith only [this, e, e']
  refine le_trans (le_of_eq ?_) ((hf.gauss_le (m := (a + b) / 2) (l := (b - a) / 2) (a := p * ub_step) (δ := (ue n)⁻¹) F hM ?_ ?_ ?_ ?_ ?_ ?_).trans ?_)
  --> ⊢ … = |(b - a) / 2 * ((∫ (u : ℝ) in -1..1, f ((a + b) / 2 + (b - a) / 2 * u)) - ∑ k ∈ Finset.range M, gl_w M k * f ((a + b) / 2 + (b - a) / 2 * cos (gl_t M k)))|
  · rw [gsum, mul_sub, intervalIntegral.mul_integral_comp_add_mul]
    --> ⊢ |(∫ (y : ℝ) in a..b, f y) - (b - a) / 2 * ∑ k ∈ Finset.range M, gl_w M k * f ((a + b) / 2 + (b - a) / 2 * gl_x M k)| = |(∫ (x : ℝ) in (a + b) / 2 + (b - a) / 2 * -1..(a + b) / 2 + (b - a) / 2 * 1, f x) - (b - a) / 2 * …|
    congr! 3 <;> ring
  --> ⊢ rexp (-(↑p * ub_step)) ≤ if M < 6 then 0.5 else 0.75
  · split_ifs at h2 ⊢ with k l
    --> hf : Mean (rib y (↑k✝ / 2 ^ 60) (↑(k✝ + d) / 2 ^ 60)) K f (uv B * ε)
    --> hk : |x - y| + ↑h / 2 ^ 60 ≤ ↑k✝ / 2 ^ 60;  n_ : n = ev_excess B (k✝ + d) p
    --> N : uv B * ↑(k✝ + d) * ↑28 ≤ ue ↑n * ue ↑p * 2 ^ 62;  k : M < 6;  l : p < 2 ^ 16;  h2 : 6 ≤ M
    --> ⊢ rexp (-(↑p * ub_step)) ≤ 0.5
    · omega
    --> hf : Mean (rib y (↑k✝ / 2 ^ 60) (↑(k✝ + d) / 2 ^ 60)) K f (uv B * ε)
    --> hk : |x - y| + ↑h / 2 ^ 60 ≤ ↑k✝ / 2 ^ 60;  n_ : n = ev_excess B (k✝ + d) p
    --> N : uv B * ↑(k✝ + d) * ↑28 ≤ ue ↑n * ue ↑p * 2 ^ 62;  k : M < 6;  l : ¬p < 2 ^ 16;  h2 : 0 ≤ M
    --> ⊢ rexp (-(↑p * ub_step)) ≤ 0.5
    · exact (rate_le (k := 1) (by omega)).trans (by norm_num)
    --> hf : Mean (rib y (↑k✝ / 2 ^ 60) (↑(k✝ + d) / 2 ^ 60)) K f (uv B * ε)
    --> hk : |x - y| + ↑h / 2 ^ 60 ≤ ↑k✝ / 2 ^ 60;  n_ : n = ev_excess B (k✝ + d) p
    --> N : uv B * ↑(k✝ + d) * ↑28 ≤ ue ↑n * ue ↑p * 2 ^ 62;  k : ¬M < 6;  h✝ : p < 2 ^ 16;  h2 : 6 ≤ M
    --> ⊢ rexp (-(↑p * ub_step)) ≤ 0.75
    all_goals
      refine le_of_pow_le_pow_left₀ (n := 12) (by decide) (by norm_num) (le_trans ?_ ((@rate_le 5 (12 * p) (by omega)).trans (by norm_num)))
      simp [← exp_nat_mul, mul_assoc]
  --> ⊢ 1 ≤ (ue ↑n)⁻¹ * 2 ^ 145
  · rw [← ue_two, one_le_inv_mul₀ n0]; /-> ⊢ ue ↑n ≤ ue (↑145 * 2 ^ 16) -/ exact ue_le.2 (by norm_cast; /-> ⊢ n ≤ 145 * 2 ^ 16 -/ omega)
  --> ⊢ rexp (-(↑p * ub_step)) ^ (2 * M) ≤ (ue ↑n)⁻¹
  · have := ub_step_pos
    --> this : 0 < ub_step
    grw [← exp_nat_mul, ue, ← exp_neg, exp_le_exp, show n ≤ M * (2 * p) by omega]; push_cast; /-> ⊢ 2 * ↑M * -(↑p * ub_step) ≤ -(↑M * (2 * ↑p) * ub_step) -/ linarith only
  --> ⊢ ↑k / 2 ^ 60 < ↑(k + d) / 2 ^ 60
  · grw [← one_le_cosh] at H; push_cast at H ⊢; /-> H : ↑h * 1 < ↑h + ↑d  ⊢ ↑k / 2 ^ 60 < (↑k + ↑d) / 2 ^ 60 -/ linarith only [H]
  --> ⊢ |(a + b) / 2 - y| + |(b - a) / 2| ≤ ↑k / 2 ^ 60
  · linarith only [hs, hk, abs_sub_le ((a + b) / 2) x y]
  --> ⊢ |(b - a) / 2| * cosh (↑p * ub_step) ≤ |(b - a) / 2| + (↑(k + d) / 2 ^ 60 - ↑k / 2 ^ 60)
  · have := mul_le_mul_of_nonneg_right (le_of_add_le_of_nonneg_right hs (abs_nonneg _)) (sub_nonneg.2 (one_le_cosh (p * ub_step)))
    --> this : |(b - a) / 2| * (cosh (↑p * ub_step) - 1) ≤ ↑h / 2 ^ 60 * (cosh (↑p * ub_step) - 1)
    push_cast at H ⊢; /-> H : ↑h * cosh (↑p * ub_step) < ↑h + ↑d  ⊢ |(b - a) / 2| * cosh (↑p * ub_step) ≤ |(b - a) / 2| + ((↑k + ↑d) / 2 ^ 60 - ↑k / 2 ^ 60) -/ linarith only [H, this]
  --> ⊢ ↑(k + d) / 2 ^ 60 * (uv B * ε) * (7 * rexp (-(↑p * ub_step)) * (ue ↑n)⁻¹) ≤ ε
  have := ue_pos p
  --> this : 0 < ue ↑p
  rw [exp_neg, ← ue]; field_simp; /-> ⊢ ↑(k + d) * uv B * ε * 7 ≤ 2 ^ 60 * ε * ue ↑p * ue ↑n -/ linear_combination ε / 4 * N

/-- What a plan claims about the integrand of a column. -/
def Plan (p : ℕ) (f : ℝ → ℝ) (ε : ℝ) : Prop := ev_h p ≠ 0 →
  (∃ K, Mean (rib (fv (ev_c p)) (wv (ev_h p)) (wv (ev_h p + ev_d p))) K f (uv (ev_top p) * ε)) ∧ ∀ y, |y - fv (ev_c p)| ≤ wv (ev_h p) → |f y| ≤ uv (ev_sup p) * ε

theorem Plan.col {w : Word} {lo hi : ℕ} (P : Plan p f ε) (F : RuleNum_facts) (hf : Continuous f)
    (on : ∀ c ∈ [cutOf lo, cutOf hi], c.Fits w ∧ ∃ y, c.On (trk w y x)) : Col w lo hi p ε x f := by
  refine ⟨on, fun A B η M m a a' b b' => ?_⟩
  --> A B η M m : ℕ;  a a' b b' : ℝ
  --> ⊢ ev_order p (ev_slope p A B η) m ≤ M → M ≤ 80 → (∀ y ∈ [a - fv A, a' - fv A, b - fv B, b' - fv B], |y| ≤ ↑η / 2 ^ 60) → |(∫ (y : ℝ) in a..b, f y) - gsum a' b' M f| ≤ ε * (uv m + uv (ev_sup p) * (|a - a'| + |b - b'|))
  unlet ev_slope; subst h_; rw [ev_order]; split_ifs with room; swap
  --> room : ¬fx_mag (fx_sub (ev_centre A B) (ev_c p)) + ev_half A B η < ev_h p
  --> ⊢ ev_count (ub_div (ev_top p) m) (ev_h p + ev_d p) 0 ≤ M → …
  · unlet ev_count; rw [if_pos (.inl (by decide))]; /-> n : ℕ;  n_ : n = ev_excess (ub_div (ev_top p) m) (ev_h p + ev_d p) 0  ⊢ 99 ≤ M → M ≤ 80 → (∀ y ∈ [a - fv A, a' - fv A, b - fv B, b' - fv B], |y| ≤ ↑η / 2 ^ 60) → |(∫ (y : ℝ) in a..b, f y) - gsum a' b' M f| ≤ ε * (uv m + uv (ev_sup p) * (|a - a'| + |b - b'|)) -/ omega
  --> room : fx_mag (fx_sub (ev_centre A B) (ev_c p)) + ev_half A B η < ev_h p
  --> ⊢ ev_count (ub_div (ev_top p) m) (ev_h p + ev_d p) (ev_rate (ev_half A B η + ev_d p) (ev_half A B η)) ≤ M → …
  simp only [List.forall_mem_cons]
  --> ⊢ … → M ≤ 80 → (|a - fv A| ≤ ↑η / 2 ^ 60 ∧ |a' - fv A| ≤ ↑η / 2 ^ 60 ∧ |b - fv B| ≤ ↑η / 2 ^ 60 ∧ |b' - fv B| ≤ ↑η / 2 ^ 60 ∧ ∀ x ∈ [], |x| ≤ ↑η / 2 ^ 60) → …
  rintro h hM ⟨ha, ha', hb, hb', -⟩
  --> h : ev_count (ub_div (ev_top p) m) (ev_h p + ev_d p) (ev_rate (ev_half A B η + ev_d p) (ev_half A B η)) ≤ M
  --> hM : M ≤ 80;  ha : |a - fv A| ≤ ↑η / 2 ^ 60;  ha' : |a' - fv A| ≤ ↑η / 2 ^ 60
  --> hb : |b - fv B| ≤ ↑η / 2 ^ 60;  hb' : |b' - fv B| ≤ ↑η / 2 ^ 60
  obtain ⟨⟨K, P⟩, sup⟩ := P room.ne_zero
  --> sup : ∀ (y : ℝ), |y - fv (ev_c p)| ≤ ↑(ev_h p) / 2 ^ 60 → |f y| ≤ uv (ev_sup p) * ε;  K : ℝ
  --> P : Mean (rib (fv (ev_c p)) (↑(ev_h p) / 2 ^ 60) (↑(ev_h p + ev_d p) / 2 ^ 60)) K f (uv (ev_top p) * ε)
  replace room : |fv (ev_centre A B) - fv (ev_c p)| + wv (ev_half A B η) ≤ wv (ev_h p) := by
    grw [← room.le]; push_cast [cast_fx_mag, fv_sub]; /-> ⊢ … ≤ (2 ^ 60 * |fv (ev_centre A B) - fv (ev_c p)| + ↑(ev_half A B η)) / 2 ^ 60 -/ linarith only
  have h3 := half_spec ha' hb'
  --> h3 : Set.uIcc a' b' ⊆ closedBall (fv (ev_centre A B)) (↑(ev_half A B η) / 2 ^ 60)
  have h4 := half_spec ha hb
  --> h4 : Set.uIcc a b ⊆ closedBall (fv (ev_centre A B)) (↑(ev_half A B η) / 2 ^ 60)
  have k := abs_le.1 (count_spec F (ε := uv m * ε) (P.mono ?_) h3 room hM h)
  swap; have := (mul_nonneg_iff_of_pos_left (uv_pos _)).1 P.1; grw [← uv_div]; /-> this : 0 ≤ ε  ⊢ uv (ev_top p) * ε ≤ uv (ev_top p) / uv m * (uv m * ε) -/ exact le_of_eq (by field)
  --> k : -(uv m * ε) ≤ (∫ (y : ℝ) in a'..b', f y) - gsum a' b' M f ∧ (∫ (y : ℝ) in a'..b', f y) - gsum a' b' M f ≤ uv m * ε
  have e {a b} (ha hb) := abs_le.1 <| intervalIntegral.norm_integral_le_of_norm_le_const (a := b) (b := a) (f := f) fun y hy => sup y <| by
    --> ha✝ : |a✝ - fv A| ≤ ↑η / 2 ^ 60;  hb✝ : |b✝ - fv B| ≤ ↑η / 2 ^ 60
    --> h4 : Set.uIcc a✝ b✝ ⊆ closedBall (fv (ev_centre A B)) (↑(ev_half A B η) / 2 ^ 60);  ha : ?m.385
    --> hb : ?m.386 ha;  y : ℝ;  hy : y ∈ Set.uIoc b a  ⊢ |y - fv (ev_c p)| ≤ ↑(ev_h p) / 2 ^ 60
    grw [← room, ← mem_closedBall.1 ((convex_closedBall ..).ordConnected.uIoc_subset (@h3 b hb) (@h4 a ha) hy), add_comm]; /-> ha : a ∈ Set.uIcc a✝ b✝;  hb : b ∈ Set.uIcc a' b'  ⊢ |y - fv (ev_c p)| ≤ dist y (fv (ev_centre A B)) + |fv (ev_centre A B) - fv (ev_c p)| -/ exact abs_sub_le ..
  --> e : ∀ {a_1 b_1 : ℝ}, a_1 ∈ Set.uIcc a b → b_1 ∈ Set.uIcc a' b' → -(uv (ev_sup p) * ε * |a_1 - b_1|) ≤ ∫ (x : ℝ) in b_1..a_1, f x ∧ ∫ (x : ℝ) in b_1..a_1, f x ≤ uv (ev_sup p) * ε * |a_1 - b_1|
  replace ha := e Set.left_mem_uIcc Set.left_mem_uIcc
  --> ha : -(uv (ev_sup p) * ε * |a - a'|) ≤ ∫ (x : ℝ) in a'..a, f x ∧ ∫ (x : ℝ) in a'..a, f x ≤ uv (ev_sup p) * ε * |a - a'|
  replace hb := e Set.right_mem_uIcc Set.right_mem_uIcc
  --> hb : -(uv (ev_sup p) * ε * |b - b'|) ≤ ∫ (x : ℝ) in b'..b, f x ∧ ∫ (x : ℝ) in b'..b, f x ≤ uv (ev_sup p) * ε * |b - b'|
  have i := @hf.intervalIntegrable _ _ MeasureTheory.volume _ _
  --> i : ∀ (a b : ℝ), IntervalIntegrable f MeasureTheory.volume a b
  exact abs_le.2 (by lin2 [k.1, k.2, ha.1, ha.2, hb.1, hb.2, intervalIntegral.integral_interval_sub_interval_comm (i a' b') (i a b) (i ..)])

end L.Eval
end
end

section -- L.Eval.Rect
/-! # Rectangles for flights, and ranges of the sine for collisions. -/

set_option autoImplicit false
set_option maxHeartbeats 100000

noncomputable section
namespace L.Eval
open Numerics Real Fx Encl Metric Set

scoped notation:max "sv " a:max => ((a : ℕ) : ℝ) / 65536

def Rect (X : ℕ) : Set ℂ := {z | 16 + z.re ≤ sv (cx_up X) ∧ 16 + -z.re ≤ sv (cx_dn X) ∧ |z.im| ≤ sv (cx_im X)}

def Near (d : ℕ) (x : ℝ) : Prop := 1 + sin x ≤ sv (cx_vers d) ∧ |cos x| ≤ sv (cx_sin d)

/-- The arcsine of the unit disc. -/
def Lens : Set ℂ := {z | z.re ∈ Icc (-(π / 2)) (π / 2) ∧ |sinh z.im| ≤ cos z.re}

def Ang (F : ℕ) : Set ℂ := {z | |z.im| ≤ cx_im F / 4096 ∧ Near (cx_a F) z.re ∧ Near (cx_b F) (-z.re) ∧ (cx_lens F = 1 → z ∈ Lens)}

variable {U S : Set ℂ} {f : ℝ → ℝ} {A X Y F K a b c d h k l i m p s t : ℕ} {x y : ℝ} {z w : ℂ}

theorem rect_eq (X : ℕ) : Rect X = Icc (16 - sv (cx_dn X)) (sv (cx_up X) - 16) ×ℂ closedBall 0 (sv (cx_im X)) := by
  ext; simp only [Rect, Complex.mem_reProdIm, mem_Icc, mem_closedBall_zero_iff, ← sub_eq_add_neg, le_sub_iff_add_le', sub_le_comm (b := sv _)]
  --> x✝ : ℂ
  --> ⊢ x✝ ∈ {z | 16 + z.re ≤ ↑(cx_up X) / 65536 ∧ 16 - z.re ≤ ↑(cx_dn X) / 65536 ∧ |z.im| ≤ ↑(cx_im X) / 65536} ↔ (16 - x✝.re ≤ ↑(cx_dn X) / 65536 ∧ 16 + x✝.re ≤ ↑(cx_up X) / 65536) ∧ ‖x✝.im‖ ≤ ↑(cx_im X) / 65536
  exact and_left_comm.trans and_assoc.symm

theorem isCompact_rect (X : ℕ) : IsCompact (Rect X) := rect_eq X ▸ isCompact_Icc.reProdIm (isCompact_closedBall ..)

theorem convex_rect (X : ℕ) : Convex ℝ (Rect X) :=
  rect_eq X ▸ ((convex_Icc ..).linear_preimage Complex.reLm).inter ((convex_closedBall ..).linear_preimage Complex.imLm)

theorem real_lens (h : |x| ≤ π / 2) : ↑x ∈ Lens := ⟨abs_le.1 h, by simpa using cos_nonneg_of_mem_Icc (abs_le.1 h)⟩

theorem convex_lens : Convex ℝ Lens := fun z hz w hw a b ha hb e => by
  --> ⊢ a • z + b • w ∈ Lens
  have c := strictConcaveOn_cos_Icc.concaveOn
  --> c : ConcaveOn ℝ (Icc (-(π / 2)) (π / 2)) cos
  have s : ConvexOn ℝ (Ici 0) sinh := MonotoneOn.convexOn_of_deriv (convex_Ici 0) (by fun_prop) (by fun_prop)
    (Real.deriv_sinh ▸ cosh_strictMonoOn.monotoneOn.mono interior_subset)
  simp only [Lens, mem_ofPred, Complex.add_re, Complex.add_im, Complex.smul_re, Complex.smul_im]
  --> ⊢ a • z.re + b • w.re ∈ Icc (-(π / 2)) (π / 2) ∧ |sinh (a • z.im + b • w.im)| ≤ cos (a • z.re + b • w.re)
  refine ⟨c.1 hz.1 hw.1 ha hb e, ?_⟩
  --> ⊢ |sinh (a • z.im + b • w.im)| ≤ cos (a • z.re + b • w.re)
  grw [← c.2 hz.1 hw.1 ha hb e, ← hz.2, ← hw.2, abs_sinh, abs_sinh, abs_sinh, ← s.2 (abs_nonneg z.im) (abs_nonneg w.im) ha hb e, sinh_le_sinh, abs_add_le]
  --> ⊢ |a • z.im| + |b • w.im| ≤ a • |z.im| + b • |w.im|
  simp [abs_of_nonneg, ha, hb]

theorem lens_im (h : z ∈ Lens) : |z.im| ≤ 57 / 64 := by
  replace h := abs_sinh _ ▸ h.2.trans (cos_le_one _)
  --> h : sinh |z.im| ≤ 1
  have : cosh |z.im| ≤ 1.42 := le_of_sq_le_sq (by grw [cosh_sq, h]; norm_num) (by norm_num)
  grw [← exp_le_exp, ← cosh_add_sinh, this, h, ← sum_le_exp_of_nonneg _ 5] <;> norm_num [Finset.sum_range_succ, Nat.factorial]

theorem div_up (a n : ℕ) : (a : ℝ) / n ≤ (a / n + 1 : ℕ) := by grw [Nat.cast_succ, ← (cast_ndiv ..).1.le, sub_add_cancel]

theorem sv_mul (a b : ℕ) : sv a * sv b ≤ sv (cx_mul a b) := by grw [cx_mul, ← div_up]; push_cast; /-> ⊢ ↑a / 65536 * (↑b / 65536) ≤ ↑a * ↑b / 65536 / 65536 -/ linarith only

theorem log_spec (i : ℕ) : nv i ≤ uv (cx_log i) := by grw [cx_log, cx_shr, ← uv_shr, ← uv_nat]

theorem ceil_spec (h : x ≤ 4 ^ (i / 4096 + 1)) : x ≤ sv (cx_ceil x i) := by
  have := one_le_pow₀ (a := (4 : ℝ)) (n := i / 4096) (by norm_num)
  --> this : 1 ≤ 4 ^ (i / 4096)
  rw [cx_ceil, fx_bits_eq (by rw [add_assoc, pow_add, pow_mul]; norm_num [pow_succ] at h ⊢; /-> h : x ≤ 4 ^ (i / 4096) * 4  ⊢ 65536 * x + 101 / 100 < 4 ^ (i / 4096) * 524288 -/ linarith only [h, this])]
  --> ⊢ x ≤ ↑⌊65536 * x + 1.01⌋₊ / 65536
  linarith only [Nat.lt_floor_add_one (65536 * x + 1.01)]

theorem hyp_spec (h : |y| ≤ i / 4096) : cosh y ≤ sv (cx_ch i) ∧ |sinh y| ≤ sv (cx_sh i) := by
  have : cosh (i / 4096) ≤ 4 ^ (i / 4096 + 1) := by
    grw [← exp_one_lt_three.le.trans (c := 4) (by norm_num), ← exp_nat_mul, ← div_up, ← cosh_add_sinh]
    --> ⊢ cosh (↑i / 4096) ≤ cosh (↑i / ↑4096 * 1) + sinh (↑i / ↑4096 * 1)
    simp [div_nonneg, -cosh_add_sinh]
  rw [cx_ch, cx_sh, ← cosh_eq, ← sinh_eq, abs_sinh]
  --> ⊢ cosh y ≤ ↑(cx_ceil (cosh (↑i / 4096)) i) / 65536 ∧ sinh |y| ≤ ↑(cx_ceil (sinh (↑i / 4096)) i) / 65536
  exact ⟨(cosh_le_cosh.2 (h.trans (le_abs_self _))).trans (ceil_spec this), (sinh_le_sinh.2 h).trans (ceil_spec ((sinh_lt_cosh _).le.trans this))⟩

theorem hypot_spec (h : z.re ^ 2 + z.im ^ 2 ≤ sv a ^ 2 + sv b ^ 2) : ‖z‖ ≤ uv (cx_hypot a b) := by
  grw [cx_hypot, cx_shr, ← uv_shr, ← uv_sqrt, ← uv_nat, le_div_iff₀ (by norm_num)]
  --> ⊢ ‖z‖ * 2 ^ 16 ≤ √↑(a * a + b * b)
  exact le_sqrt_of_sq_le (by rw [mul_pow, z.sq_norm, z.normSq_apply]; push_cast; /-> ⊢ (z.re * z.re + z.im * z.im) * (2 ^ 16) ^ 2 ≤ ↑a * ↑a + ↑b * ↑b -/ linarith only [h])

theorem hi_spec (h : |fv a - x| ≤ 1 / 2 ^ 60) : 16 + x ≤ sv (cx_hi a) ∧ 16 + -x ≤ sv (cx_lo a) := by
  have k : 2 ^ 64 + 1 + fx_pos a ≤ 2 ^ 44 * cx_hi a + fx_ngp a ∧ 2 ^ 64 + 1 + fx_ngp a ≤ 2 ^ 44 * cx_lo a + fx_pos a := by
    rw [cx_hi, cx_lo]; /-> ⊢ 2 ^ 64 + 1 + fx_pos a ≤ 2 ^ 44 * (1048578 + fx_pos a / 2 ^ 44 - fx_ngp a / 2 ^ 44) + fx_ngp a ∧ 2 ^ 64 + 1 + fx_ngp a ≤ 2 ^ 44 * (1048578 + fx_ngp a / 2 ^ 44 - fx_pos a / 2 ^ 44) + fx_pos a -/ omega
  rify at k; rw [fv_eq_pos, abs_le] at h; /-> h : -(1 / 2 ^ 60) ≤ (↑(fx_pos a) - ↑(fx_ngp a)) / 2 ^ 60 - x ∧ (↑(fx_pos a) - ↑(fx_ngp a)) / 2 ^ 60 - x ≤ 1 / 2 ^ 60;  k : 2 ^ 64 + 1 + ↑(fx_pos a) ≤ 2 ^ 44 * ↑(cx_hi a) + ↑(fx_ngp a) ∧ 2 ^ 64 + 1 + ↑(fx_ngp a) ≤ 2 ^ 44 * ↑(cx_lo a) + ↑(fx_pos a) -/ lin2 [k.1, k.2, h.1, h.2]

theorem pack_spec (H : cx_pack h l b ≠ 0) : cx_up (cx_pack h l b) = h ∧ cx_dn (cx_pack h l b) = l ∧ cx_im (cx_pack h l b) = b := by
  unfold cx_up cx_dn cx_im cx_pack at *; /-> H : (if max h l < 2 ^ 21 then h + 2 ^ 21 * l + 2 ^ 42 * b else 0) ≠ 0  ⊢ (if max h l < 2 ^ 21 then h + 2 ^ 21 * l + 2 ^ 42 * b else 0) % 2 ^ 21 = h ∧ (if max h l < 2 ^ 21 then h + 2 ^ 21 * l + 2 ^ 42 * b else 0) / 2 ^ 21 % 2 ^ 21 = l ∧ (if max h l < 2 ^ 21 then h + 2 ^ 21 * l + 2 ^ 42 * b else 0) / 2 ^ 42 = b -/ split_ifs at H ⊢ <;> omega

theorem out_spec (H : cx_out X Y = 0) : Rect X ⊆ Rect Y := fun z h => by
  --> ⊢ z ∈ Rect Y
  rw [cx_out] at H
  --> H : cx_up X - cx_up Y + (cx_dn X - cx_dn Y) + (cx_im X - cx_im Y) = 0
  refine h.imp (·.trans ?_) (·.imp (·.trans ?_) (·.trans ?_)) <;> gcongr <;> omega

theorem dist_spec (h : z ∈ Rect X) (ha : |fv a - x| ≤ 1 / 2 ^ 60 := by simp) : ‖z - x‖ ≤ uv (cx_dist X a) := hypot_spec <| by
  --> ⊢ (z - ↑x).re ^ 2 + (z - ↑x).im ^ 2 ≤ (↑(max (cx_up X + cx_lo a) (cx_dn X + cx_hi a) - 2 ^ 21) / 65536) ^ 2 + (↑(cx_im X) / 65536) ^ 2
  obtain ⟨k1, k2⟩ := hi_spec ha
  --> k1 : 16 + x ≤ ↑(cx_hi a) / 65536;  k2 : 16 + -x ≤ ↑(cx_lo a) / 65536
  refine add_le_add (sq_le_sq' ?_ ?_) (sq_le_sq.2 (le_trans (by simpa using h.2.2) (le_abs_self _))) <;> grw [← cast_tsub]
  --> ⊢ -((↑(max (cx_up X + cx_lo a) (cx_dn X + cx_hi a)) - ↑(2 ^ 21)) / 65536) ≤ (z - ↑x).re
  · grw [← le_max_right]; norm_num; /-> ⊢ x ≤ z.re + (↑(cx_dn X) + ↑(cx_hi a) - 2097152) / 65536 -/ linarith only [h.2.1, k1]
  --> ⊢ (z - ↑x).re ≤ (↑(max (cx_up X + cx_lo a) (cx_dn X + cx_hi a)) - ↑(2 ^ 21)) / 65536
  · grw [← le_max_left]; norm_num; /-> ⊢ z.re ≤ (↑(cx_up X) + ↑(cx_lo a) - 2097152) / 65536 + x -/ linarith only [h.1, k2]

theorem rect_spec (H : cx_rect a p b s m ≠ 0) (hm : |z.im| ≤ wv m) (h : |z.re - fv a| ≤ wv p ∨ |z.re - fv b| ≤ wv s) :
    z ∈ Rect (cx_rect a p b s m) := by
  have k {a p} (h : |z.re - fv a| ≤ wv p) : 16 + z.re ≤ sv (cx_hi a + p / 2 ^ 44 + 1) ∧ 16 + -z.re ≤ sv (cx_lo a + p / 2 ^ 44 + 1) := by
    obtain ⟨k1, k2⟩ := @hi_spec a (fv a) (by simp)
    --> k1 : 16 + fv a ≤ ↑(cx_hi a) / 65536;  k2 : 16 + -fv a ≤ ↑(cx_lo a) / 65536
    have := div_up p (2 ^ 44)
    --> this : ↑p / ↑(2 ^ 44) ≤ ↑(p / 2 ^ 44 + 1)
    push_cast [abs_le] at h this ⊢; /-> h : -(↑p / 2 ^ 60) ≤ z.re - fv a ∧ z.re - fv a ≤ ↑p / 2 ^ 60;  this : ↑p / 17592186044416 ≤ ↑(p / 17592186044416) + 1  ⊢ 16 + z.re ≤ (↑(cx_hi a) + ↑(p / 17592186044416) + 1) / 65536 ∧ 16 + -z.re ≤ (↑(cx_lo a) + ↑(p / 17592186044416) + 1) / 65536 -/ lin2 [k1, k2, h.1, h.2, this]
  rw [cx_rect] at H
  --> H : cx_pack (max (cx_hi a + p / 2 ^ 44) (cx_hi b + s / 2 ^ 44) + 1) (max (cx_lo a + p / 2 ^ 44) (cx_lo b + s / 2 ^ 44) + 1) (m / 2 ^ 44 + 1) ≠ 0
  simp only [Rect, cx_rect, pack_spec H]
  --> ⊢ z ∈ {z | 16 + z.re ≤ ↑(max (cx_hi a + p / 2 ^ 44) (cx_hi b + s / 2 ^ 44) + 1) / 65536 ∧ 16 + -z.re ≤ ↑(max (cx_lo a + p / 2 ^ 44) (cx_lo b + s / 2 ^ 44) + 1) / 65536 ∧ |z.im| ≤ ↑(m / 2 ^ 44 + 1) / 65536}
  refine and_assoc.1 ⟨?_, by grw [← div_up]; push_cast; /-> ⊢ |z.im| ≤ ↑m / 17592186044416 / 65536 -/ linarith only [hm]⟩
  --> ⊢ 16 + z.re ≤ ↑(max (cx_hi a + p / 2 ^ 44) (cx_hi b + s / 2 ^ 44) + 1) / 65536 ∧ 16 + -z.re ≤ ↑(max (cx_lo a + p / 2 ^ 44) (cx_lo b + s / 2 ^ 44) + 1) / 65536
  obtain h | h := h <;> refine (k h).imp (·.trans ?_) (·.trans ?_) <;> gcongr 3 <;> omega

theorem tall_rect (a b c : ℝ) : Tall {z | 16 + z.re < a ∧ 16 + -z.re < b ∧ |z.im| < c} :=
  ⟨by refine .and ?_ (.and ?_ ?_) <;> exact isOpen_lt (by fun_prop) continuous_const, fun _ h _ k => ⟨h.1, h.2.1, k.trans_lt h.2.2⟩⟩

theorem near_of (k : |x + π / 2| ≤ d / 4096 ∨ π ≤ d / 4096) : Near d x := by
  refine ⟨le_trans ?_ (ceil_spec (by grw [← neg_one_le_cos]; norm_num)), le_trans ?_ (ceil_spec (by grw [sin_le_one]; /-> ⊢ 1 ≤ 4 ^ (0 / 4096 + 1) -/ norm_num))⟩
  --> ⊢ 1 + sin x ≤ 1 - cos (min (↑d / 4096) π)
  · obtain e | e := min_cases (d / 4096 : ℝ) π <;> rw [e.1]
    --> e : min (↑d / 4096) π = ↑d / 4096 ∧ ↑d / 4096 ≤ π  ⊢ 1 + sin x ≤ 1 - cos (↑d / 4096)
    · have k := k.imp_right e.2.antisymm
      --> k : |x + π / 2| ≤ ↑d / 4096 ∨ ↑d / 4096 = π
      obtain k | k := k
      --> k : |x + π / 2| ≤ ↑d / 4096
      · grw [cos_le_cos_of_nonneg_of_le_pi (abs_nonneg _) e.2 k, cos_abs, cos_add_pi_div_two, sub_neg_eq_add]
      --> k : ↑d / 4096 = π
      · simp [k, sin_le_one]
    --> e : min (↑d / 4096) π = π ∧ π < ↑d / 4096  ⊢ 1 + sin x ≤ 1 - cos π
    · simp [sin_le_one]
  --> ⊢ |cos x| ≤ sin (min (↑d / 4096) (π / 2))
  obtain e | e := min_cases (d / 4096 : ℝ) (π / 2) <;> rw [e.1]
  --> e : min (↑d / 4096) (π / 2) = ↑d / 4096 ∧ ↑d / 4096 ≤ π / 2  ⊢ |cos x| ≤ sin (↑d / 4096)
  · replace k := k.resolve_right (by linarith only [e.2, pi_pos])
    --> k : |x + π / 2| ≤ ↑d / 4096
    rw [← sin_add_pi_div_two, abs_sin_eq_sin_abs_of_abs_le_pi (by linarith only [k, e.2, pi_pos])]
    --> ⊢ sin |x + π / 2| ≤ sin (↑d / 4096)
    exact sin_le_sin_of_le_of_le_pi_div_two ((abs_nonneg _).trans' (by linarith only [pi_pos])) e.2 k
  --> e : min (↑d / 4096) (π / 2) = π / 2 ∧ π / 2 < ↑d / 4096  ⊢ |cos x| ≤ sin (π / 2)
  · simp [abs_cos_le_one]

theorem slice_spec (H : cx_slice c a b s t ≠ 0) (ha : a = A / 2 ^ 44) (hb : b = cx_root ((a + 1) * (a + 1) - h / 2 ^ 44 * (h / 2 ^ 44)))
    (e : cos y = -cos x) (hs : Near s (π / 2 - x)) (ht : Near t (x - π / 2)) : Loc (rib (fv c) (wv h) (wv A) y) fun U => IsOpen U ∧ U ⊆ Rect (cx_slice c a b s t) := by
  refine ⟨_, tall_rect .., ?_, fun _ o k => ⟨o, fun _ h => ⟨(k h).1.le, (k h).2.1.le, (k h).2.2.le⟩⟩⟩
  --> ⊢ rib (fv c) (↑h / 2 ^ 60) (↑A / 2 ^ 60) y ∈ {z | 16 + z.re < ↑(cx_up (cx_slice c a b s t)) / 65536 ∧ 16 + -z.re < ↑(cx_dn (cx_slice c a b s t)) / 65536 ∧ |z.im| < ↑(cx_im (cx_slice c a b s t)) / 65536}
  obtain ⟨k1, k2⟩ := @hi_spec c (fv c) (by simp)
  --> k1 : 16 + fv c ≤ ↑(cx_hi c) / 65536;  k2 : 16 + -fv c ≤ ↑(cx_lo c) / 65536
  have a1 : wv A ≤ sv (a + 1) := by grw [ha, ← div_up]; push_cast; /-> ⊢ ↑A / 2 ^ 60 ≤ ↑A / 17592186044416 / 65536 -/ linarith only
  have a2 : sv a ≤ wv A := by grw [ha, Nat.cast_div_le]; push_cast; /-> ⊢ ↑A / 17592186044416 / 65536 ≤ ↑A / 2 ^ 60 -/ linarith only
  have k {d x} (h : Near d x) : wv A * (1 + sin x) ≤ sv (cx_mul (a + 1) (cx_vers d)) := by grw [h.1, a1, sv_mul]
  rw [cx_slice] at H
  --> H : cx_pack (cx_hi c + cx_mul (a + 1) (cx_vers t) + 1 - a) (cx_lo c + cx_mul (a + 1) (cx_vers s) + 1 - a) (cx_mul b (cx_sin (min s t)) + 1) ≠ 0
  simp only [cx_slice, pack_spec H, mem_ofPred, rib, e]
  --> ⊢ 16 + (fv c + ↑A / 2 ^ 60 * -cos x) < ↑(cx_hi c + cx_mul (a + 1) (cx_vers t) + 1 - a) / 65536 ∧ 16 + -(fv c + ↑A / 2 ^ 60 * -cos x) < ↑(cx_lo c + cx_mul (a + 1) (cx_vers s) + 1 - a) / 65536 ∧ |√((↑A / 2 ^ 60) ^ 2 - (↑h / 2 ^ 60) ^ 2) * sin y| < ↑(cx_mul b (cx_sin (min s t)) + 1) / 65536
  refine ⟨?_, ?_, ?_⟩
  --> ⊢ 16 + (fv c + ↑A / 2 ^ 60 * -cos x) < ↑(cx_hi c + cx_mul (a + 1) (cx_vers t) + 1 - a) / 65536
  · grw [← cast_tsub]; push_cast; /-> ⊢ 16 + (fv c + ↑A / 2 ^ 60 * -cos x) < (↑(cx_hi c) + ↑(cx_mul (a + 1) (cx_vers t)) + 1 - ↑a) / 65536 -/ linarith only [sin_sub_pi_div_two x ▸ k ht, k1, a2]
  --> ⊢ 16 + -(fv c + ↑A / 2 ^ 60 * -cos x) < ↑(cx_lo c + cx_mul (a + 1) (cx_vers s) + 1 - a) / 65536
  · grw [← cast_tsub]; push_cast; /-> ⊢ 16 + -(fv c + ↑A / 2 ^ 60 * -cos x) < (↑(cx_lo c) + ↑(cx_mul (a + 1) (cx_vers s)) + 1 - ↑a) / 65536 -/ linarith only [sin_pi_div_two_sub x ▸ k hs, k2, a2]
  --> ⊢ |√((↑A / 2 ^ 60) ^ 2 - (↑h / 2 ^ 60) ^ 2) * sin y| < ↑(cx_mul b (cx_sin (min s t)) + 1) / 65536
  have : |sin y| = |sin x| := by rw [← sq_eq_sq_iff_abs_eq_abs, sin_sq, e, neg_sq, sin_sq]
  grw [cv_add, ← sv_mul, abs_mul, this, abs_of_nonneg (sqrt_nonneg _)]
  --> ⊢ √((↑A / 2 ^ 60) ^ 2 - (↑h / 2 ^ 60) ^ 2) * |sin x| < ↑b / 65536 * (↑(cx_sin (min s t)) / 65536) + ↑1 / 65536
  refine lt_add_of_le_of_pos (mul_le_mul ?_ (min_rec' (fun d => _ ≤ sv (cx_sin d)) (cos_pi_div_two_sub x ▸ hs.2) (cos_sub_pi_div_two x ▸ ht.2))
    (abs_nonneg _) (by positivity)) (by simp)
  --> ⊢ √((↑A / 2 ^ 60) ^ 2 - (↑h / 2 ^ 60) ^ 2) ≤ ↑b / 65536
  have h1 : sv (h / 2 ^ 44) ≤ wv h := by grw [Nat.cast_div_le]; push_cast; /-> ⊢ ↑h / 17592186044416 / 65536 ≤ ↑h / 2 ^ 60 -/ linarith only
  grw [hb, cx_root, ← uv_ceil, ← uv_sqrt, ← uv_nat, sqrt_le_left (by positivity), a1, ← h1, div_pow √_, sq_sqrt (Nat.cast_nonneg _), ← cast_tsub]
  --> ⊢ (↑(a + 1) / 65536) ^ 2 - (↑(h / 2 ^ 44) / 65536) ^ 2 ≤ (↑((a + 1) * (a + 1)) - ↑(h / 2 ^ 44 * (h / 2 ^ 44))) / 65536 ^ 2
  push_cast; /-> ⊢ ((↑a + 1) / 65536) ^ 2 - (↑(h / 17592186044416) / 65536) ^ 2 ≤ ((↑a + 1) * (↑a + 1) - ↑(h / 17592186044416) * ↑(h / 17592186044416)) / 65536 ^ 2 -/ linarith only

theorem arcs_spec {M P g : ℕ → ℕ} {β : ℕ → ℝ} (hK : K = k + 1) (hM : M = fun i => if i = 0 then 0 else if i = K then 12868 else min (g i) 12868)
    (ha : a = A / 2 ^ 44) (hb : b = cx_root ((a + 1) * (a + 1) - h / 2 ^ 44 * (h / 2 ^ 44))) (hP : P = fun i => cx_slice c a b (12868 - M i) (M (i + 1)))
    (H : ∀ i < K, P i ≠ 0) (β0 : ∀ i, 0 ≤ β i) (S : ∑ i ∈ .range K, (max (M (i + 1) - M i) (6434 / K + 1) : ℕ) * β i ≤ 12868) :
    Arcs (rib (fv c) (wv h) (wv A)) (2 * K) fun b U => IsOpen U ∧ ∃ i < K, b = β i ∧ U ⊆ Rect (P i) := by
  subst hK hP
  --> hM : M = fun i => if i = 0 then 0 else if i = k + 1 then 12868 else min (g i) 12868
  --> S : ∑ i ∈ Finset.range (k + 1), ↑(max (M (i + 1) - M i) (6434 / (k + 1) + 1)) * β i ≤ 12868
  --> H : ∀ i < k + 1, (fun i => cx_slice c a b (12868 - M i) (M (i + 1))) i ≠ 0
  --> ⊢ Arcs … (2 * ↑(k + 1)) fun b_1 U => IsOpen U ∧ ∃ i < k + 1, b_1 = β i ∧ U ⊆ Rect ((fun i => cx_slice c a b (12868 - M i) (M (i + 1))) i)
  refine .of_marks (M := (π / 12868 * M ·)) (n := k) (β := β) (by simp [hM]) (by simp [hM]) ?_ fun i hi => ⟨β0 i, ?_, fun θ hθ t e => ?_⟩
  --> ⊢ ∑ i ∈ Finset.range (k + 1), max (π / 12868 * ↑(M (i + 1)) - π / 12868 * ↑(M i)) 0 * β i ≤ π
  · refine le_trans ?_ ((mul_le_mul_of_nonneg_left S (a := π / 12868) (by positivity)).trans (by simp))
    --> ⊢ … ≤ π / 12868 * ∑ i ∈ Finset.range (k + 1), ↑(max (M (i + 1) - M i) (6434 / (k + 1) + 1)) * β i
    rw [Finset.mul_sum]; gcongr 1 with i
    --> i : ℕ;  a✝ : i ∈ Finset.range (k + 1)  ⊢ … ≤ π / 12868 * (… * β i)
    rw [← mul_assoc]; refine mul_le_mul_of_nonneg_right (max_le ?_ (by positivity)) (β0 i)
    --> ⊢ π / 12868 * ↑(M (i + 1)) - π / 12868 * ↑(M i) ≤ π / 12868 * ↑(max (M (i + 1) - M i) (6434 / (k + 1) + 1))
    grw [← le_max_left, ← cast_tsub, mul_sub]
  --> i : ℕ;  hi : i < k + 1  ⊢ β i ≤ 2 * ↑(k + 1)
  · grw [← Finset.single_le_sum (fun i _ => mul_nonneg (Nat.cast_nonneg _) (β0 i)) (Finset.mem_range.2 hi)] at S
    --> S : ↑(max (M (i + 1) - M i) (6434 / (k + 1) + 1)) * β i ≤ 12868
    have := β0 i
    --> this : 0 ≤ β i
    grw [← le_max_right, ← div_up] at S; push_cast at S ⊢; field_simp at S; /-> S : 6434 * β i ≤ (↑k + 1) * 12868  ⊢ β i ≤ 2 * (↑k + 1) -/ linarith only [S]
  --> i : ℕ;  hi : i < k + 1;  θ : ℝ;  hθ : θ ∈ Icc (π / 12868 * ↑(M i)) (π / 12868 * ↑(M (i + 1)));  t : ℝ
  --> e : cos t = -cos θ
  --> ⊢ Loc (rib (fv c) (↑h / 2 ^ 60) (↑A / 2 ^ 60) t) fun U => IsOpen U ∧ ∃ i_1 < k + 1, β i = β i_1 ∧ U ⊆ Rect (… i_1)
  have le i : M i ≤ 12868 := by simp only [hM]; /-> ⊢ (if i = 0 then 0 else if i = k + 1 then 12868 else min (g i) 12868) ≤ 12868 -/ split_ifs <;> omega
  have this i : (0 : ℝ) ≤ M i ∧ (0 : ℝ) ≤ 12868 - M i := ⟨Nat.cast_nonneg _, sub_nonneg.2 (mod_cast le i)⟩
  have m {x} (h : 0 ≤ x) := And.intro (mul_nonneg pi_pos.le h) (mul_le_mul_of_nonneg_right pi_lt_d6.le h)
  --> m : ∀ {x : ℝ}, 0 ≤ x → 0 ≤ π * x ∧ π * x ≤ 3.141593 * x
  replace this i := And.intro (m (this i).1) (m (this i).2)
  --> this : ∀ (i : ℕ), (0 ≤ π * ↑(M i) ∧ π * ↑(M i) ≤ 3.141593 * ↑(M i)) ∧ 0 ≤ π * (12868 - ↑(M i)) ∧ π * (12868 - ↑(M i)) ≤ 3.141593 * (12868 - ↑(M i))
  refine (slice_spec (H i hi) ha hb e (near_of (.inl ?_)) (near_of (.inl ?_))).imp fun _ h => ⟨h.1, h.2.1, fun U o k => ⟨o, i, hi, rfl, (h.2.2 U o k).2⟩⟩
  --> ⊢ |π / 2 - θ + π / 2| ≤ ↑(12868 - M i) / 4096
  all_goals push_cast [abs_le, le]; lin2 [hθ.1, hθ.2, this i, this (i + 1)]

theorem far_spec (hh : 64 + 2 * x ≤ sv h) (hl : 64 - 2 * x ≤ sv l) : Near (cx_far h l) x := near_of <| by
  --> ⊢ |x + π / 2| ≤ ↑(cx_far h l) / 4096 ∨ π ≤ ↑(cx_far h l) / 4096
  obtain k | k : h ≤ 32 * cx_far h l + 3988416 ∧ l ≤ 32 * cx_far h l + 4400191 ∨ cx_far h l = 12868 := by rw [cx_far]; /-> ⊢ h ≤ 32 * min ((max (411775 + h) l - 4400191) / 32 + 1) 12868 + 3988416 ∧ l ≤ 32 * min ((max (411775 + h) l - 4400191) / 32 + 1) 12868 + 4400191 ∨ min ((max (411775 + h) l - 4400191) / 32 + 1) 12868 = 12868 -/ omega
  all_goals rify at k
  --> k : ↑h ≤ 32 * ↑(cx_far h l) + 3988416 ∧ ↑l ≤ 32 * ↑(cx_far h l) + 4400191
  exacts [.inl (abs_le.2 (by lin2 [k.1, k.2, hh, hl, pi_gt_d6, pi_lt_d6])), .inr (by linarith only [k, pi_lt_d6])]

theorem hit_spec (hz : z ∈ Rect X) (hw : w ∈ Rect Y) (hd : |fv d - x| ≤ 1 / 2 ^ 60) (hk : k % 2 = 1 → x + (z + w) / 2 ∈ Lens) :
    x + (z + w) / 2 ∈ Ang (cx_hit X Y d k) := by
  have e h l b : letI F := cx_angle h l b k; cx_a F = cx_far h l ∧ cx_b F = cx_far l h ∧ cx_im F = b / 32 + 1 ∧ cx_lens F = k % 2 := by
    have : cx_far h l ≤ 12868 ∧ cx_far l h ≤ 12868 := by simp only [cx_far, min_le_right, and_self]
    rw [cx_a, cx_b, cx_im, cx_lens, cx_angle]; /-> ⊢ (cx_far h l + 2 ^ 14 * cx_far l h + 2 ^ 28 * (k % 2) + 2 ^ 42 * (b / 32 + 1)) % 2 ^ 14 = cx_far h l ∧ (cx_far h l + 2 ^ 14 * cx_far l h + 2 ^ 28 * (k % 2) + 2 ^ 42 * (b / 32 + 1)) / 2 ^ 14 % 2 ^ 14 = cx_far l h ∧ (cx_far h l + 2 ^ 14 * cx_far l h + 2 ^ 28 * (k % 2) + 2 ^ 42 * (b / 32 + 1)) / 2 ^ 42 = b / 32 + 1 ∧ (cx_far h l + 2 ^ 14 * cx_far l h + 2 ^ 28 * (k % 2) + 2 ^ 42 * (b / 32 + 1)) / 2 ^ 28 % 2 = k % 2 -/ omega
  obtain ⟨k1, k2⟩ := hi_spec hd
  --> k1 : 16 + x ≤ ↑(cx_hi d) / 65536;  k2 : 16 + -x ≤ ↑(cx_lo d) / 65536
  simp only [Ang, cx_hit, e, mem_ofPred, Complex.add_re, Complex.add_im, Complex.div_ofNat_re, Complex.div_ofNat_im, Complex.ofReal_re, Complex.ofReal_im]
  --> ⊢ |0 + (z.im + w.im) / 2| ≤ ↑((cx_im X + cx_im Y) / 32 + 1) / 4096 ∧ Near (cx_far (cx_up X + cx_up Y + 2 * cx_hi d) (cx_dn X + cx_dn Y + 2 * cx_lo d)) (x + (z.re + w.re) / 2) ∧ Near (cx_far (cx_dn X + cx_dn Y + 2 * cx_lo d) (cx_up X + cx_up Y + 2 * cx_hi d)) (-(x + (z.re + w.re) / 2)) ∧ (k % 2 = 1 → ↑x + (z + w) / 2 ∈ Lens)
  refine ⟨?_, far_spec ?_ ?_, far_spec ?_ ?_, hk⟩
  --> ⊢ |0 + (z.im + w.im) / 2| ≤ ↑((cx_im X + cx_im Y) / 32 + 1) / 4096
  · grw [← div_up, zero_add, abs_div, abs_two, abs_add_le, hz.2.2, hw.2.2]; push_cast; /-> ⊢ (↑(cx_im X) / 65536 + ↑(cx_im Y) / 65536) / 2 ≤ (↑(cx_im X) + ↑(cx_im Y)) / 32 / 4096 -/ linarith only
  --> ⊢ 64 + 2 * (x + (z.re + w.re) / 2) ≤ ↑(cx_up X + cx_up Y + 2 * cx_hi d) / 65536
  all_goals push_cast; linarith only [k1, k2, hz.1, hz.2.1, hw.1, hw.2.1]

theorem top_spec (h : Near d x) (hy : |y| ≤ cx_im F / 4096) (hl : cx_lens F = 1 → |sinh y| ≤ cos x) : 1 + sin x * cosh y ≤ sv (cx_top F d) := by
  replace h := h.1
  --> h : 1 + sin x ≤ ↑(cx_vers d) / 65536
  unlet cx_top; rw [← v_] at h
  --> v : ℕ;  h : 1 + sin x ≤ ↑v / 65536;  v_ : v = cx_vers d;  t : ℕ
  --> t_ : t = min v 65536 + cx_mul (v - 65536) (cx_ch (cx_im F))
  --> ⊢ 1 + sin x * cosh y ≤ ↑(if cx_lens F = 1 then min t (2 ^ 17) else t) / 65536
  suffices 1 + sin x * cosh y ≤ sv t by
    --> this : 1 + sin x * cosh y ≤ ↑t / 65536
    split_ifs with l; swap; /-> l : ¬cx_lens F = 1  ⊢ 1 + sin x * cosh y ≤ ↑t / 65536 -/ exact this
    --> l : cx_lens F = 1  ⊢ 1 + sin x * cosh y ≤ ↑(min t (2 ^ 17)) / 65536
    refine min_rec' (fun d => _ ≤ sv d) this ?_
    --> ⊢ 1 + sin x * cosh y ≤ ↑(2 ^ 17) / 65536
    push_cast; /-> ⊢ 1 + sin x * cosh y ≤ 131072 / 65536 -/ linarith only [sq_le_sq.2 ((hl l).trans (le_abs_self _)), sq_nonneg (sin x - cosh y), cosh_sq y, sin_sq x]
  grw [t_, cv_add, ← sv_mul]
  --> ⊢ 1 + sin x * cosh y ≤ ↑(min v 65536) / 65536 + ↑(v - 65536) / 65536 * (↑(cx_ch (cx_im F)) / 65536)
  obtain k | k := le_total v 65536
  --> k : v ≤ 65536
  · have : sin x ≤ 0 := by grw [k] at h; /-> h : 1 + sin x ≤ ↑65536 / 65536 -/ simpa using h
    simpa [k] using h.trans' (add_le_add le_rfl (mul_le_of_one_le_right this (one_le_cosh y)))
  --> k : 65536 ≤ v
  grw [show sin x ≤ sv (v - 65536) by grw [← cast_tsub]; push_cast; linarith only [h], (hyp_spec hy).1, min_eq_right k]
  --> ⊢ 1 + … ≤ ↑65536 / 65536 + ↑(v - 65536) / 65536 * (↑(cx_ch (cx_im F)) / 65536)
  push_cast; /-> ⊢ … ≤ 65536 / 65536 + … -/ linarith only

theorem ang_cos (h : z ∈ Ang F) : |cos z.re| ≤ sv (cx_cos F) :=
  min_rec' (fun d => _ ≤ sv (cx_sin d)) h.2.1.2 (cos_neg _ ▸ h.2.2.1.2)

theorem ang_re (h : z ∈ Ang F) : |z.cos.re| ≤ sv (cx_re F) := by
  grw [cx_re, ← sv_mul, cos_parts, abs_mul, ang_cos h, abs_of_pos (cosh_pos _), (hyp_spec h.1).1]

theorem Ext.cos (h : Ext U (Ang F) f) : HLe U (fun t => cos (f t)) (uv (cx_abs F)) :=
  ⟨uv_nonneg _, h.map₂ h (fun a _ => a.cos) fun z h _ _ => hypot_spec <| by
    --> ⊢ (Complex.cos z).re ^ 2 + (Complex.cos z).im ^ 2 ≤ (↑(cx_cos F) / 65536) ^ 2 + (↑(cx_sh (cx_im F)) / 65536) ^ 2
    grw [← ang_cos h, ← (hyp_spec h.1).2]; simp only [cos_parts, sq_abs, neg_sq, mul_pow, cosh_sq, sin_sq]; /-> ⊢ Real.cos z.re ^ 2 * (sinh z.im ^ 2 + 1) + (1 - Real.cos z.re ^ 2) * sinh z.im ^ 2 ≤ Real.cos z.re ^ 2 + sinh z.im ^ 2 -/ linarith only⟩

end L.Eval
end
end

section -- L.Eval.Flight
/-! # One complex flight, and its pivot. -/

set_option autoImplicit false
set_option maxHeartbeats 100000

noncomputable section
namespace L.Eval
open Numerics Real Fx Encl Set
open Complex (I)

def Root (F G c m : ℕ) : Prop := ∀ α ∈ Ang F, ∀ β ∈ Ang G,
  nv m ^ 2 + (ec_gR c * (sin α.re * cosh α.im + sin β.re * cosh β.im)) ^ 2 < 1

structure Fly (F G c m : ℕ) (α β z : ℂ) : Prop where
  left : α ∈ Ang F
  right : β ∈ Ang G
  lt : |z.re| < π / 2
  pos : nv m < cos z.re
  re : sin z.re * cosh z.im = ec_gR c * (sin α.re * cosh α.im + sin β.re * cosh β.im)
  im : cos z.re * sinh z.im = ec_gR c * (cos α.re * sinh α.im + cos β.re * sinh β.im)

/-- The inverses of a half-plane. -/
def Disc (i : ℕ) : Set ℂ := {z | z.normSq ≤ nv i * z.re}

def Load (i j : ℕ) : Set ℂ := {J | ∀ β : ℂ, (β.cos ^ 2 * J).re ≤ sv i * |β.cos.re| ^ 2 + sv j * |sinh β.im| ^ 2}

/-- A flight of length `l / 5` between the collisions `a` and `b`. -/
structure Link (U : Set ℂ) (l a b : ℝ → ℝ) (F G g m : ℕ) : Prop where
  left : Ext U (Ang F) a
  right : Ext U (Ang G) b
  root : ∃ c, g = ec_gup (ec_g c) ∧ Root F G c m ∧ ∀ t, l t = 2 / ec_gR c * cos (arcsin (ec_gR c * (sin (a t) + sin (b t))))

variable {U : Set ℂ} {a b f l : ℝ → ℝ} {F G X T c d g i j k m n v : ℕ} {x y s t δ κ : ℝ} {α β z J : ℂ}

theorem exists_asin : ∃ A : ℂ → ℂ, ∀ w : ℂ, w.re ^ 2 < 1 → DifferentiableAt ℂ A w ∧ |(A w).re| < π / 2 ∧ (A w).sin = w ∧
    ∀ t : ℝ, w = t → A w = arcsin t := by
  have real {z w : ℂ} (lt : |z.re| < π / 2) (e : z.sin = w) : |z.re| < π / 2 ∧ z.sin = w ∧ ∀ t : ℝ, w = t → z = arcsin t := by
    refine ⟨lt, e, fun t ht => ?_⟩
    --> t : ℝ;  ht : w = ↑t
    rw [ht, sin_parts, Complex.ext_iff] at e
    --> e : { re := sin z.re * cosh z.im, im := cos z.re * sinh z.im }.re = (↑t).re ∧ { re := sin z.re * cosh z.im, im := cos z.re * sinh z.im }.im = (↑t).im
    have im : z.im = 0 := by simpa [(cos_pos_of_mem_Ioo (abs_lt.1 lt)).ne'] using e.2
    exact Complex.ext (arcsin_eq_of_sin_eq (by simpa [im] using e.1) (abs_le.1 lt.le)).symm im
  refine ⟨fun w => (w * I + (1 - w ^ 2).sqrt).log / I, fun w h => ?_⟩
  --> w : ℂ;  h : w.re ^ 2 < 1
  --> ⊢ DifferentiableAt ℂ (fun w => Complex.log (w * I + (1 - w ^ 2).sqrt) / I) w ∧ |((fun w => Complex.log (w * I + (1 - w ^ 2).sqrt) / I) w).re| < π / 2 ∧ Complex.sin ((fun w => Complex.log (w * I + (1 - w ^ 2).sqrt) / I) w) = w ∧ ∀ (t : ℝ), w = ↑t → (fun w => Complex.log (w * I + (1 - w ^ 2).sqrt) / I) w = ↑(arcsin t)
  have e : (1 - w ^ 2).sqrt ^ 2 = 1 - w ^ 2 := Complex.cpow_ofNat_inv_pow _ 2
  have k : w.im ^ 2 < (1 - w ^ 2).re := by simp [sq]; /-> ⊢ w.im * w.im < 1 - (w.re * w.re - w.im * w.im) -/ linarith only [h]
  have d := (Complex.differentiableAt_sqrt (.inl (k.trans_le' (sq_nonneg _)))).comp w (f := (1 - · ^ 2)) (by fun_prop)
  --> d : DifferentiableAt ℂ (Complex.sqrt ∘ fun x => 1 - x ^ 2) w
  have r : 0 < (w * I + (1 - w ^ 2).sqrt).re := by
    rw [← e, sq (Complex.sqrt _), Complex.mul_re, ← sq, ← sq] at k
    --> k : w.im ^ 2 < (1 - w ^ 2).sqrt.re ^ 2 - (1 - w ^ 2).sqrt.im ^ 2
    simpa using! lt_of_pow_lt_pow_left₀ 2 ((sqrt_nonneg _).trans_eq (Complex.cpow_inv_two_re _).symm) (k.trans_le (sub_le_self _ (sq_nonneg _)))
  refine ⟨(((differentiableAt_id.mul_const I).add d).clog (.inl r)).div_const I, real ?_ ?_⟩
  --> ⊢ |((fun w => Complex.log (w * I + (1 - w ^ 2).sqrt) / I) w).re| < π / 2
  · simpa [Complex.log_im] using Complex.abs_arg_lt_pi_div_two_iff.2 (.inl r)
  --> ⊢ Complex.sin ((fun w => Complex.log (w * I + (1 - w ^ 2).sqrt) / I) w) = w
  rw [Complex.sin, neg_mul, div_mul_cancel₀ _ Complex.I_ne_zero, Complex.exp_neg, Complex.exp_log (Complex.ne_zero_of_re_pos r),
    inv_eq_of_mul_eq_one_right (b := (1 - w ^ 2).sqrt - w * I) (by linear_combination e - w ^ 2 * Complex.I_sq)]
  --> ⊢ ((1 - w ^ 2).sqrt - w * I - (w * I + (1 - w ^ 2).sqrt)) * I / 2 = w
  linear_combination -w * Complex.I_sq

theorem ext_asin : Ext (Metric.ball 0 1) Lens arcsin := by
  obtain ⟨A, h⟩ := exists_asin
  --> A : ℂ → ℂ
  --> h : ∀ (w : ℂ), w.re ^ 2 < 1 → DifferentiableAt ℂ A w ∧ |(A w).re| < π / 2 ∧ Complex.sin (A w) = w ∧ ∀ (t : ℝ), w = ↑t → A w = ↑(arcsin t)
  replace h (w : ℂ) (hw : w ∈ Metric.ball 0 1) := h w ((sq_lt_one_iff_abs_lt_one _).2 (w.abs_re_le_norm.trans_lt (mem_ball_zero_iff.1 hw)))
  --> h : ∀ w ∈ Metric.ball 0 1, …
  refine ⟨A, (h · · |>.1.differentiableWithinAt), fun w hw => ?_, fun t ht => (h _ ht).2.2.2 t rfl⟩
  --> w : ℂ;  hw : w ∈ Metric.ball 0 1  ⊢ A w ∈ Lens
  obtain ⟨-, lt, e, -⟩ := h w hw
  --> lt : |(A w).re| < π / 2;  e : Complex.sin (A w) = w
  replace lt := abs_le.1 lt.le
  --> lt : -(π / 2) ≤ (A w).re ∧ (A w).re ≤ π / 2
  have := pow_le_one₀ (n := 2) (norm_nonneg _) (mem_ball_zero_iff.1 hw).le
  --> this : ‖w‖ ^ 2 ≤ 1
  generalize A w = z at *
  --> z : ℂ;  e : Complex.sin z = w;  lt : -(π / 2) ≤ z.re ∧ z.re ≤ π / 2  ⊢ z ∈ Lens
  rw [← e, sin_parts, Complex.sq_norm, Complex.normSq_mk, ← sq, ← sq, mul_pow, sin_sq, cosh_sq] at this
  --> this : (1 - cos z.re ^ 2) * (sinh z.im ^ 2 + 1) + (cos z.re * sinh z.im) ^ 2 ≤ 1
  exact ⟨lt, abs_le_of_sq_le_sq (by linarith only [this]) (cos_nonneg_of_mem_Icc lt)⟩

theorem Root.symm (h : Root F G c m) : Root G F c m := fun α ha β hb => add_comm (sin _ * _) _ ▸ h β hb α ha

theorem Root.lift (h : Root F G c m) : Ext U (Ang F) a → Ext U (Ang G) b → ∃ A B Z : ℂ → ℂ,
    DifferentiableOn ℂ A U ∧ DifferentiableOn ℂ B U ∧ DifferentiableOn ℂ Z U ∧ (∀ z ∈ U, Fly F G c m (A z) (B z) (Z z)) ∧
    ∀ t : ℝ, ↑t ∈ U → A t = a t ∧ B t = b t ∧ Z t = arcsin (ec_gR c * (sin (a t) + sin (b t))) := by
  rintro ⟨A, dA, mA, eA⟩ ⟨B, dB, mB, eB⟩
  --> A : ℂ → ℂ;  dA : DifferentiableOn ℂ A U;  mA : MapsTo A U (Ang F)
  --> eA : ∀ (t : ℝ), ↑t ∈ U → A ↑t = ↑(a t);  B : ℂ → ℂ;  dB : DifferentiableOn ℂ B U
  --> mB : MapsTo B U (Ang G);  eB : ∀ (t : ℝ), ↑t ∈ U → B ↑t = ↑(b t)
  obtain ⟨S, hS⟩ := exists_asin
  --> S : ℂ → ℂ
  --> hS : ∀ (w : ℂ), w.re ^ 2 < 1 → DifferentiableAt ℂ S w ∧ |(S w).re| < π / 2 ∧ Complex.sin (S w) = w ∧ ∀ (t : ℝ), w = ↑t → S w = ↑(arcsin t)
  replace h z hz := h _ (@mA z hz) _ (mB hz)
  --> h : ∀ z ∈ U, (↑m / 2 ^ 30) ^ 2 + (ec_gR c * (sin (A z).re * cosh (A z).im + sin (B z).re * cosh (B z).im)) ^ 2 < 1
  replace hS z hz := hS (ec_gR c * ((A z).sin + (B z).sin)) (by simpa [sin_parts] using lt_of_add_lt_of_nonneg_right (h z hz) (sq_nonneg _))
  have H z (hz : z ∈ U) : Fly F G c m (A z) (B z) (S (ec_gR c * ((A z).sin + (B z).sin))) := by
    obtain ⟨-, lt, e, -⟩ := hS z hz
    --> lt : |(S (↑(ec_gR c) * (Complex.sin (A z) + Complex.sin (B z)))).re| < π / 2
    --> e : Complex.sin (S (↑(ec_gR c) * (Complex.sin (A z) + Complex.sin (B z)))) = ↑(ec_gR c) * (Complex.sin (A z) + Complex.sin (B z))
    generalize S _ = w at lt e
    --> w : ℂ;  lt : |w.re| < π / 2;  e : Complex.sin w = ↑(ec_gR c) * (Complex.sin (A z) + Complex.sin (B z))
    --> ⊢ Fly F G c m (A z) (B z) w
    simp only [sin_parts, Complex.ext_iff, Complex.re_ofReal_mul, Complex.im_ofReal_mul, Complex.add_re, Complex.add_im] at e
    --> e : sin w.re * cosh w.im = ec_gR c * (sin (A z).re * cosh (A z).im + sin (B z).re * cosh (B z).im) ∧ cos w.re * sinh w.im = ec_gR c * (cos (A z).re * sinh (A z).im + cos (B z).re * sinh (B z).im)
    refine ⟨mA hz, mB hz, lt, lt_of_pow_lt_pow_left₀ 2 (cos_nonneg_of_mem_Icc (abs_le.1 lt.le)) ?_, e.1, e.2⟩
    --> ⊢ (↑m / 2 ^ 30) ^ 2 < cos w.re ^ 2
    have := h z hz
    --> this : (↑m / 2 ^ 30) ^ 2 + (ec_gR c * (sin (A z).re * cosh (A z).im + sin (B z).re * cosh (B z).im)) ^ 2 < 1
    grw [← e.1, mul_pow, ← one_le_cosh, sin_sq] at this; /-> this : (↑m / 2 ^ 30) ^ 2 + (1 - cos w.re ^ 2) * 1 ^ 2 < 1 -/ linarith only [this]
  exact ⟨A, B, _, dA, dB, fun z hz => (hS z hz).1.comp_differentiableWithinAt z ((dA.csin.add dB.csin).const_mul _ z hz), H,
    fun t ht => ⟨eA t ht, eB t ht, (hS t ht).2.2.2 _ (by simp [eA t ht, eB t ht])⟩⟩

theorem root_spec (h : |x| ≤ sv n) : letI m := ec_root (cx_cell (ec_gup (ec_g c)) n); m ≠ 0 → nv m ^ 2 + (ec_gR c * x) ^ 2 < 1 := by
  have k g : min (nv g * sv n) 1 ≤ ((cx_cell g n + 1 : ℕ) / 1024 : ℝ) :=
    min_rec' (fun k => _ ≤ ((k + 1 : ℕ) / 1024 : ℝ)) (by grw [min_le_left, ← div_up]; push_cast; linarith only) (by norm_num)
  replace k := min_le_iff.1 (k (ec_gup (ec_g c)))
  --> k : ↑(ec_gup (ec_g c)) / 2 ^ 30 * (↑n / 65536) ≤ ↑(cx_cell (ec_gup (ec_g c)) n + 1) / 1024 ∨ 1 ≤ ↑(cx_cell (ec_gup (ec_g c)) n + 1) / 1024
  generalize cx_cell _ n = i at k
  --> i : ℕ;  k : ↑(ec_gup (ec_g c)) / 2 ^ 30 * (↑n / 65536) ≤ ↑(i + 1) / 1024 ∨ 1 ≤ ↑(i + 1) / 1024
  --> ⊢ ec_root i ≠ 0 → (↑(ec_root i) / 2 ^ 30) ^ 2 + (ec_gR c * x) ^ 2 < 1
  intro H
  --> H : ec_root i ≠ 0
  have hm : nv (ec_root i) ^ 2 < 1 - ((i + 1 : ℕ) / 1024) ^ 2 := by
    rw [ec_root] at *
    --> H : fx_pos (fx_of √(1 - (↑(i + 1) / 1024) ^ 2)) / 2 ^ 30 - 1 ≠ 0
    --> ⊢ (↑(fx_pos (fx_of √(1 - (↑(i + 1) / 1024) ^ 2)) / 2 ^ 30 - 1) / 2 ^ 30) ^ 2 < 1 - (↑(i + 1) / 1024) ^ 2
    refine (lt_sqrt (by positivity)).1 ((near_spec (near_pos (fv_of ?_) (sqrt_nonneg _)) (sqrt_nonneg _)).2.2 H)
    --> ⊢ |√(1 - (↑(i + 1) / 1024) ^ 2)| ≤ 2 ^ 100
    grw [abs_of_nonneg (sqrt_nonneg _), sub_le_self _ (sq_nonneg _)]; norm_num
  obtain k | k := k <;> grw [← k] at hm
  --> hm : (↑(ec_root i) / 2 ^ 30) ^ 2 < 1 - (↑(ec_gup (ec_g c)) / 2 ^ 30 * (↑n / 65536)) ^ 2
  --> k : ↑(ec_gup (ec_g c)) / 2 ^ 30 * (↑n / 65536) ≤ ↑(i + 1) / 1024
  · grw [← sq_abs (_ * x), abs_mul, h, abs_of_pos (gR_mem c).1, (gup_spec c).1]
    --> ⊢ (↑(ec_root i) / 2 ^ 30) ^ 2 + (↑(ec_gup (ec_g c)) / 2 ^ 30 * (↑n / 65536)) ^ 2 < 1
    exacts [lt_sub_iff_add_lt.1 hm, mul_nonneg (gR_mem c).1.le (by positivity)]
  --> hm : (↑(ec_root i) / 2 ^ 30) ^ 2 < 1 - 1 ^ 2;  k : 1 ≤ ↑(i + 1) / 1024
  · linarith only [(sq_nonneg _).trans_lt hm]

theorem reach_spec (hd : 16 + δ ≤ sv d) (hT : 2 + s ≤ sv T) (hx : |x| < π / 2) (hy : |y| ≤ sv n) (e : sin x * cosh y = ec_gR c * s) :
    16 + (δ + x) ≤ sv (cx_reach d (ec_gup (ec_g c)) T n) := by
  obtain ⟨g1, g2⟩ := gup_spec c
  --> g1 : ec_gR c ≤ ↑(ec_gup (ec_g c)) / 2 ^ 30;  g2 : ↑(ec_gup (ec_g c) - 3) / 2 ^ 30 ≤ ec_gR c
  have κ : sv (65535 - n * n / 2 ^ 17) * cosh y ≤ 1 := by
    grw [cosh_le_exp_half_sq, ← le_div_iff₀ (exp_pos _), one_div, ← exp_neg, div_le_iff₀ (by norm_num)]
    --> ⊢ ↑(65535 - n * n / 2 ^ 17) ≤ rexp (-(y ^ 2 / 2)) * 65536
    refine cast_tsub_le (by positivity) ?_
    --> ⊢ ↑65535 - ↑(n * n / 2 ^ 17) ≤ rexp (-(y ^ 2 / 2)) * 65536
    grw [← add_one_le_exp, ← sq_abs, hy, ← (cast_ndiv ..).1.le]; push_cast; /-> ⊢ 65535 - (↑n * ↑n / 131072 - 1) ≤ (-((↑n / 65536) ^ 2 / 2) + 1) * 65536 -/ linarith only
  have key {k P N g g' : ℕ} (κ : sv k * cosh y ≤ 1) (E : T + N = 2 ^ 17 + P) (g1 : ec_gR c ≤ nv g) (g2 : nv g' ≤ ec_gR c) :
      1 + sin x ≤ sv (65536 + ec_up g P - g' * N * k / 2 ^ 46) := by
    have : ec_gR c * s ≤ nv g * sv P - nv g' * sv N := by
      grw [← g1, g2, ← mul_sub]; rify at E
      --> E : ↑T + ↑N = 2 ^ 17 + ↑P  ⊢ ec_gR c * s ≤ ec_gR c * (↑P / 65536 - ↑N / 65536)
      exact mul_le_mul_of_nonneg_left (by linarith only [E, hT]) (gR_mem c).1.le
    replace : sin x ≤ nv g * sv P - nv g' * sv N * sv k :=
      le_of_mul_le_mul_right (by linear_combination e + this + nv g' * sv N * κ + nv g * sv P * one_le_cosh y) (cosh_pos y)
    grw [← cast_tsub, Nat.cast_div_le, Nat.cast_add, ec_up, ← div_up]; push_cast; /-> ⊢ 1 + sin x ≤ (65536 + ↑g * ↑P / 1073741824 - ↑g' * ↑N * ↑k / 70368744177664) / 65536 -/ linarith only [this]
  delta cx_reach; unlet
  --> hT : 2 + s✝ ≤ ↑T / 65536;  e : sin x * cosh y = ec_gR c * s✝;  s : ℕ
  --> s_ : s = 65536 + ec_up (ec_gup (ec_g c)) (T - 2 ^ 17) - (ec_gup (ec_g c) - 3) * (2 ^ 17 - T) * (65535 - n * n / 2 ^ 17) / 2 ^ 46
  --> ⊢ 16 + (δ + x) ≤ ↑(d + s + cx_exc (min (s / 64) 2047) - 2 ^ 17) / 65536
  have := (key (P := T - 2 ^ 17) (N := 2 ^ 17 - T) κ (by rw [add_tsub_eq_max, add_tsub_eq_max, max_comm]) g1 g2).trans_eq (congrArg (fun s => sv s) s_.symm)
  --> this : 1 + sin x ≤ ↑s / 65536
  clear * - this hx hd
  unlet cx_exc
  --> t : ℝ;  t_ : t = ↑(min (s / 64) 2047 + 1) / 1024 - 1
  --> ⊢ 16 + (δ + x) ≤ ↑(d + s + cx_ceil (1 + arcsin t - t) 0 - 2 ^ 17) / 65536
  have c1 : t ≤ 1 := by grw [t_, min_le_right]; /-> ⊢ ↑(2047 + 1) / 1024 - 1 ≤ 1 -/ norm_num
  have c0 : sin x ≤ t := t_ ▸ min_rec' (fun k => _ ≤ ((k + 1 : ℕ) / 1024 - 1 : ℝ)) (by grw [← div_up]; push_cast; linarith only [this]) (by norm_num [sin_le_one])
  have t0 := (neg_one_le_sin x).trans c0
  --> t0 : -1 ≤ t
  have l := le_of_abs_le (abs_sin_sub_sin_le (arcsin t) x)
  --> l : sin (arcsin t) - sin x ≤ |arcsin t - x|
  rw [sin_arcsin t0 c1, abs_of_nonneg (sub_nonneg.2 ((le_arcsin_iff_sin_le (abs_le.1 hx.le) ⟨t0, c1⟩).2 c0))] at l
  --> l : t - sin x ≤ arcsin t - x
  grw [← cast_tsub]; push_cast; /-> ⊢ 16 + (δ + x) ≤ (↑d + ↑s + ↑(cx_ceil (1 + arcsin t - t) 0) - 131072) / 65536 -/ linarith only [l, this, hd, @ceil_spec 0 (1 + arcsin t - t) (by norm_num; /-> ⊢ 1 + arcsin t ≤ 4 + t -/ linarith only [t0, arcsin_le_pi_div_two t, pi_le_four])]

theorem side_spec (hd : δ ≤ fv d + 1 / 2 ^ 60) (hT : 2 + s ≤ sv T) : letI g := ec_gup (ec_g c); (δ + ec_gR c * s) / nv g ≤ sv (cx_side g T d) := by
  obtain ⟨g1, g2⟩ := gup_spec c
  --> g1 : ec_gR c ≤ ↑(ec_gup (ec_g c)) / 2 ^ 30;  g2 : ↑(ec_gup (ec_g c) - 3) / 2 ^ 30 ≤ ec_gR c
  have g0 := (gR_mem c).1
  --> g0 : 0 < ec_gR c
  generalize ec_gup _ = g at *
  --> g : ℕ;  g1 : ec_gR c ≤ ↑g / 2 ^ 30;  g2 : ↑(g - 3) / 2 ^ 30 ≤ ec_gR c
  --> ⊢ (δ + ec_gR c * s) / (↑g / 2 ^ 30) ≤ ↑(cx_side g T d) / 65536
  have : (0 : ℝ) < g := by linarith only [g0, g1]
  grw [← cast_tsub] at g2
  --> g2 : (↑g - ↑3) / 2 ^ 30 ≤ ec_gR c
  grw [cx_side, ← div_up, ← cast_tsub]; push_cast [fv_eq_pos] at g2 hd ⊢
  --> g2 : (↑g - 3) / 2 ^ 30 ≤ ec_gR c;  hd : δ ≤ (↑(fx_pos d) - ↑(fx_ngp d)) / 2 ^ 60 + 1 / 2 ^ 60
  --> ⊢ (δ + ec_gR c * s) / (↑g / 2 ^ 30) ≤ (↑g * ↑T + ↑(fx_pos d / 16384) + 524288 - (131072 * ↑g + ↑(fx_ngp d / 16384))) / ↑g / 65536
  grw [Nat.cast_div_le (m := fx_ngp d), ← (cast_ndiv ..).1.le]; field_simp; push_cast
  --> ⊢ (δ + ec_gR c * s) * 2 ^ 30 * 16384 * 65536 ≤ ↑g * ↑T * 16384 + (↑(fx_pos d) - 16384) + 16384 * 524288 - (↑g * 16384 * 131072 + ↑(fx_ngp d))
  linear_combination 2 ^ 60 * (hd + ec_gR c * hT + sv T * g1 + 2 * g2)

theorem tops_spec (a : α ∈ Ang F) (b : β ∈ Ang G) : letI S := sin α.re * cosh α.im + sin β.re * cosh β.im; 2 + S ≤ sv (cx_tops F G 0) ∧ 2 + -S ≤ sv (cx_tops F G 1) := by
  have k {α F} (a : α ∈ Ang F) := And.intro (top_spec a.2.1 a.1 (a.2.2.2 · |>.2)) (top_spec a.2.2.1 a.1 fun e => (cos_neg α.re).symm ▸ (a.2.2.2 e).2)
  --> k : ∀ {α : ℂ} {F : ℕ}, α ∈ Ang F → 1 + sin α.re * cosh α.im ≤ ↑(cx_top F (cx_a F)) / 65536 ∧ 1 + sin (-α.re) * cosh α.im ≤ ↑(cx_top F (cx_b F)) / 65536
  simp only [cx_tops, cv_add, sin_neg, if_true, one_ne_zero, if_false] at k ⊢; /-> k : ∀ {α : ℂ} {F : ℕ}, α ∈ Ang F → … ∧ 1 + -sin α.re * cosh α.im ≤ ↑(cx_top F (cx_b F)) / 65536  ⊢ … ≤ ↑(cx_top F (cx_a F)) / 65536 + ↑(cx_top G (cx_a G)) / 65536 ∧ … ≤ ↑(cx_top F (cx_b F)) / 65536 + ↑(cx_top G (cx_b G)) / 65536 -/ lin2 [k a, k b]

theorem Fly.wave (h : Fly F G c m α β z) : |cos z.re * sinh z.im| ≤ nv (ec_gup (ec_g c)) * sv (cx_wave F G) := by
  grw [h.im, abs_mul, abs_add_le, abs_mul, abs_mul, (hyp_spec h.1.1).2, (hyp_spec h.2.1).2, ang_cos h.1, ang_cos h.2,
    abs_of_pos (gR_mem c).1, (gup_spec c).1, cx_wave, ← div_up]
  --> ⊢ ↑(ec_gup (ec_g c)) / 2 ^ 30 * (↑(cx_cos F) / 65536 * (↑(cx_sh (cx_im F)) / 65536) + ↑(cx_cos G) / 65536 * (↑(cx_sh (cx_im G)) / 65536)) ≤ ↑(ec_gup (ec_g c)) / 2 ^ 30 * (↑(cx_cos F * cx_sh (cx_im F) + cx_cos G * cx_sh (cx_im G)) / ↑65536 / 65536)
  push_cast; /-> ⊢ … ≤ ↑(ec_gup (ec_g c)) / 2 ^ 30 * ((↑(cx_cos F) * ↑(cx_sh (cx_im F)) + ↑(cx_cos G) * ↑(cx_sh (cx_im G))) / 65536 / 65536) -/ linarith only

theorem Fly.sinh_le (h : Fly F G c m α β z) (hs : |sinh α.im| ≤ s) (ht : |sinh β.im| ≤ t) (s0 : 0 < s) (h1 : s ≤ 4 * t) (h2 : t ≤ 4 * s) :
    |sinh z.im| ≤ ec_gR c * (s + t) := not_lt.1 fun lt => by
  --> ⊢ False
  obtain ⟨g0, g1⟩ := gR_mem c
  --> g0 : 0 < ec_gR c;  g1 : ec_gR c ≤ 2 / 5
  have t0 : 0 < t := by linarith only [s0, h1]
  have c0 : 0 < cos z.re := h.pos.trans_le' (by positivity)
  replace lt := sq_abs (sinh _) ▸ pow_lt_pow_left₀ lt (by positivity) two_ne_zero
  --> lt : (ec_gR c * (s + t)) ^ 2 < sinh z.im ^ 2
  have k : (ec_gR c * (s + t)) ^ 2 ≤ s * t := by grw [g1]; /-> ⊢ (2 / 5 * (s + t)) ^ 2 ≤ s * t -/ linarith only [mul_nonneg (sub_nonneg.2 h1) (sub_nonneg.2 h2)]
  have cs {x p q u v} (e : x = ec_gR c * (p * u + q * v)) : s * t * x ^ 2 ≤ ec_gR c ^ 2 * (s * p ^ 2 + t * q ^ 2) * (t * u ^ 2 + s * v ^ 2) := by
    rw [e]; /-> ⊢ s * t * (ec_gR c * (p * u + q * v)) ^ 2 ≤ ec_gR c ^ 2 * (s * p ^ 2 + t * q ^ 2) * (t * u ^ 2 + s * v ^ 2) -/ linear_combination sq_nonneg (ec_gR c * (s * p * v - t * q * u))
  have re := cs h.re
  --> re : s * t * (sin z.re * cosh z.im) ^ 2 ≤ ec_gR c ^ 2 * (s * sin α.re ^ 2 + t * sin β.re ^ 2) * (t * cosh α.im ^ 2 + s * cosh β.im ^ 2)
  have im := cs h.im
  --> im : s * t * (cos z.re * sinh z.im) ^ 2 ≤ ec_gR c ^ 2 * (s * cos α.re ^ 2 + t * cos β.re ^ 2) * (t * sinh α.im ^ 2 + s * sinh β.im ^ 2)
  simp only [mul_pow, cosh_sq] at re im
  --> re : s * t * (sin z.re ^ 2 * (sinh z.im ^ 2 + 1)) ≤ … * (t * (sinh α.im ^ 2 + 1) + s * (sinh β.im ^ 2 + 1))
  --> im : s * t * (cos z.re ^ 2 * sinh z.im ^ 2) ≤ …
  grw [← sq_abs (sinh α.im), hs, ← sq_abs (sinh β.im), ht] at re im
  --> re : … ≤ … * (t * (s ^ 2 + 1) + s * (t ^ 2 + 1));  im : … ≤ … * (t * s ^ 2 + s * t ^ 2)
  replace re : (s + t) * sin z.re ^ 2 ≤ s * sin α.re ^ 2 + t * sin β.re ^ 2 :=
    le_of_mul_le_mul_left (a := s * t * ((ec_gR c * (s + t)) ^ 2 + 1)) (by
      --> ⊢ s * t * ((ec_gR c * (s + t)) ^ 2 + 1) * ((s + t) * sin z.re ^ 2) ≤ s * t * ((ec_gR c * (s + t)) ^ 2 + 1) * (s * sin α.re ^ 2 + t * sin β.re ^ 2)
      linear_combination (s + t) * (re + s * t * sin z.re ^ 2 * lt.le) + (s * sin α.re ^ 2 + t * sin β.re ^ 2) * k) (by positivity)
  replace im : (s + t) * cos z.re ^ 2 < s * cos α.re ^ 2 + t * cos β.re ^ 2 :=
    lt_of_mul_lt_mul_left (a := s * t * (ec_gR c * (s + t)) ^ 2) (by linear_combination (s + t) * (im + s * t * cos z.re ^ 2 * lt)) (by positivity)
  simp only [sin_sq] at re; /-> re : (s + t) * (1 - cos z.re ^ 2) ≤ s * (1 - cos α.re ^ 2) + t * (1 - cos β.re ^ 2) -/ linarith only [re, im]

theorem Fly.rise (h : Fly F G c m α β z) (m0 : m ≠ 0) : |z.im| ≤ sv (cx_rise F G (ec_gup (ec_g c)) m) := by
  have g1 := (gup_spec c).1
  --> g1 : ec_gR c ≤ ↑(ec_gup (ec_g c)) / 2 ^ 30
  have hs := (hyp_spec h.1.1).2
  --> hs : |sinh α.im| ≤ ↑(cx_sh (cx_im F)) / 65536
  have ht := (hyp_spec h.2.1).2
  --> ht : |sinh β.im| ≤ ↑(cx_sh (cx_im G)) / 65536
  grw [self_le_sinh_iff.2 (abs_nonneg z.im), ← abs_sinh]
  --> ⊢ |sinh z.im| ≤ ↑(cx_rise F G (ec_gup (ec_g c)) m) / 65536
  unlet cx_rise; rw [← s_] at hs; rw [← t_] at ht
  --> s : ℕ;  hs : |sinh α.im| ≤ ↑s / 65536;  s_ : s = cx_sh (cx_im F);  t : ℕ
  --> ht : |sinh β.im| ≤ ↑t / 65536;  t_ : t = cx_sh (cx_im G)
  --> ⊢ |sinh z.im| ≤ ↑(min (ec_gup (ec_g c) * (max s (t / 4 + 1) + max t (s / 4 + 1)) / 2 ^ 30) (ec_gup (ec_g c) * cx_wave F G / max m 1) + 1) / 65536
  apply min_rec' (fun k => _ ≤ sv (k + 1)) <;> grw [← div_up, Nat.cast_mul]
  --> ⊢ |sinh z.im| ≤ ↑(ec_gup (ec_g c)) * ↑(max s (t / 4 + 1) + max t (s / 4 + 1)) / ↑(2 ^ 30) / 65536
  · generalize e1 : max s _ = a, e2 : max t _ = b
    --> a b : ℕ;  e1 : max s (t / 4 + 1) = a;  e2 : max t (s / 4 + 1) = b
    --> ⊢ |sinh z.im| ≤ ↑(ec_gup (ec_g c)) * ↑(a + b) / ↑(2 ^ 30) / 65536
    obtain ⟨k1, k2, k3, k⟩ : s ≤ a ∧ t ≤ b ∧ 0 < a ∧ a ≤ 4 * b ∧ b ≤ 4 * a := by omega
    rify at k
    --> k : ↑a ≤ 4 * ↑b ∧ ↑b ≤ 4 * ↑a
    grw [h.sinh_le (s := sv a) (t := sv b) (by grw [hs, k1]) (by grw [ht, k2]) (by positivity), g1] <;> push_cast <;> linarith only [k.1, k.2]
  --> ⊢ |sinh z.im| ≤ ↑(ec_gup (ec_g c)) * ↑(cx_wave F G) / ↑(max m 1) / 65536
  have c0 : 0 < cos z.re := h.pos.trans_le' (by positivity)
  refine le_of_mul_le_mul_left (a := nv m) ?_ (by positivity)
  --> ⊢ ↑m / 2 ^ 30 * |sinh z.im| ≤ ↑m / 2 ^ 30 * (↑(ec_gup (ec_g c)) * ↑(cx_wave F G) / ↑(max m 1) / 65536)
  nth_grw 1 [h.pos.le, ← abs_of_pos c0, ← abs_mul, h.wave, max_eq_left (by omega)]
  --> ⊢ ↑(ec_gup (ec_g c)) / 2 ^ 30 * (↑(cx_wave F G) / 65536) ≤ ↑m / 2 ^ 30 * (↑(ec_gup (ec_g c)) * ↑(cx_wave F G) / ↑m / 65536)
  exact le_of_eq (by field)

theorem flight_spec (hd : |fv d - δ| ≤ 1 / 2 ^ 60) : cx_flight F X G d (ec_gup (ec_g c)) = n → n ≠ 0 →
    Root F G c n ∧ (∃ x : ℝ, ↑x ∈ Rect X) ∧ ∀ α β z, Fly F G c n α β z → δ + z ∈ Rect X := by
  unlet cx_flight; split_ifs with H <;> rintro rfl m0
  swap; contradiction
  --> T : ℕ;  T_ : T = cx_tops F G 0;  U : ℕ;  U_ : U = cx_tops F G 1;  m : ℕ
  --> m_ : m = ec_root (cx_cell (ec_gup (ec_g c)) (max T U - 2 ^ 17))
  --> H : 2 ^ 21 ≤ cx_up X + cx_dn X ∧ cx_rise F G (ec_gup (ec_g c)) m ≤ cx_im X ∧ cx_reach (cx_hi d) (ec_gup (ec_g c)) T (cx_im X) ≤ cx_up X ∧ cx_reach (cx_lo d) (ec_gup (ec_g c)) U (cx_im X) ≤ cx_dn X
  --> m0 : m ≠ 0  ⊢ Root F G c m ∧ (∃ x, ↑x ∈ Rect X) ∧ ∀ (α β z : ℂ), Fly F G c m α β z → ↑δ + z ∈ Rect X
  have S {α β} a b := U_ ▸ T_ ▸ @tops_spec F G α β a b
  --> S : ∀ {α β : ℂ}, α ∈ Ang F → β ∈ Ang G → 2 + (sin α.re * cosh α.im + sin β.re * cosh β.im) ≤ ↑T / 65536 ∧ 2 + -(sin α.re * cosh α.im + sin β.re * cosh β.im) ≤ ↑U / 65536
  clear T_ U_
  refine ⟨fun α a β b => m_ ▸ root_spec ?_ (m_ ▸ m0), ⟨sv (cx_up X) - 16, by simp, ?_, by simp [div_nonneg]⟩, fun α β z h => ?_⟩
  --> α : ℂ;  a : α ∈ Ang F;  β : ℂ;  b : β ∈ Ang G
  --> ⊢ |sin α.re * cosh α.im + sin β.re * cosh β.im| ≤ ↑(max T U - 2 ^ 17) / 65536
  · grw [← cast_tsub]; push_cast
    --> ⊢ |sin α.re * cosh α.im + sin β.re * cosh β.im| ≤ (max ↑T ↑U - 131072) / 65536
    exact abs_le.2 (by lin2 [(S a b).1, (S a b).2, le_max_left (T : ℝ) U, le_max_right (T : ℝ) U])
  --> ⊢ 16 + -(↑(↑(cx_up X) / 65536 - 16)).re ≤ ↑(cx_dn X) / 65536
  · have := H.1; rify at this; rw [Complex.ofReal_re]; /-> this : 2 ^ 21 ≤ ↑(cx_up X) + ↑(cx_dn X)  ⊢ 16 + -(↑(cx_up X) / 65536 - 16) ≤ ↑(cx_dn X) / 65536 -/ linarith only [this]
  --> α β z : ℂ;  h : Fly F G c m α β z
  have y : |z.im| ≤ sv (cx_im X) := by grw [h.rise m0, H.2.1]
  grw [Rect, mem_ofPred, ← H.2.2.1, ← H.2.2.2, Complex.add_re, neg_add]
  --> ⊢ 16 + ((↑δ).re + z.re) ≤ ↑(cx_reach (cx_hi d) (ec_gup (ec_g c)) T (cx_im X)) / 65536 ∧ 16 + (-(↑δ).re + -z.re) ≤ ↑(cx_reach (cx_lo d) (ec_gup (ec_g c)) U (cx_im X)) / 65536 ∧ |(↑δ + z).im| ≤ ↑(cx_im X) / 65536
  exact ⟨reach_spec (hi_spec hd).1 (S h.1 h.2).1 h.lt y h.re,
    reach_spec (hi_spec hd).2 (S h.1 h.2).2 (abs_neg z.re ▸ h.lt) y (by rw [sin_neg, neg_mul, h.re, mul_neg]), by simpa⟩

theorem Fly.close (h : Fly F G c m α β z) (hd : |fv d - δ| ≤ 1 / 2 ^ 60) (hz : δ + z ∈ Rect X) : ‖δ + z - fv n‖ ≤ uv (cx_close F X G d (ec_gup (ec_g c)) n) := by
  have k := dist_spec hz hd
  --> k : ‖↑δ + z - ↑δ‖ ≤ uv (cx_dist X d)
  unlet cx_close; split; /-> r : ℕ;  r_ : r = cx_dist X d;  h✝ : ub_one < r  ⊢ ‖↑δ + z - ↑(fv n)‖ ≤ uv (cx_dist X n) -/ exact dist_spec hz
  --> r : ℕ;  r_ : r = cx_dist X d;  h✝ : ¬ub_one < r
  --> ⊢ ‖↑δ + z - ↑(fv n)‖ ≤ uv (min (cx_dist X n) (ub_add (cx_shr (ub_pow r 3) 2) (ub_mul (cx_log (ec_gup (ec_g c))) (cx_hypot (max (cx_side (ec_gup (ec_g c)) (cx_tops F G 0) (fx_sub d n)) (cx_side (ec_gup (ec_g c)) (cx_tops F G 1) (fx_sub n d))) (cx_wave F G)))))
  refine min_rec' (_ ≤ uv ·) (dist_spec hz) ?_
  --> ⊢ ‖↑δ + z - ↑(fv n)‖ ≤ uv …
  rw [add_sub_cancel_left, ← r_] at k
  --> k : ‖z‖ ≤ uv r
  have z1 : ‖z‖ ≤ 1 := by grw [k, show r ≤ ub_one by omega, uv_one]
  have g0 := (gR_mem c).1.trans_le (gup_spec c).1
  --> g0 : 0 < ↑(ec_gup (ec_g c)) / 2 ^ 30
  grw [← uv_add, ← uv_mul, ← log_spec, cx_shr, ← uv_shr, ← uv_pow, ← k, show δ + z - fv n = z ^ 3 / 6 - (z.sin - (z - z ^ 3 / 6)) + (↑(δ - fv n) + z.sin) by push_cast; /-> ⊢ ↑δ + z - ↑(fv n) = z ^ 3 / 6 - (Complex.sin z - (z - z ^ 3 / 6)) + (↑δ - ↑(fv n) + Complex.sin z) -/ ring]
  --> ⊢ ‖z ^ 3 / 6 - (Complex.sin z - (z - z ^ 3 / 6)) + (↑(δ - fv n) + Complex.sin z)‖ ≤ ‖z‖ ^ 3 / 2 ^ 2 + ↑(ec_gup (ec_g c)) / 2 ^ 30 * uv …
  refine norm_add_le_of_le ?_ ((div_le_iff₀' g0).1 ?_)
  --> ⊢ ‖z ^ 3 / 6 - (Complex.sin z - (z - z ^ 3 / 6))‖ ≤ ‖z‖ ^ 3 / 2 ^ 2
  · grw [norm_sub_le, Complex.sin_bound z1, pow_le_pow_of_le_one (norm_nonneg z) z1 (m := 3) (by decide), norm_div, norm_pow, Complex.norm_ofNat]
    --> ⊢ ‖z‖ ^ 3 / 6 + ‖z‖ ^ 3 / 100 ≤ ‖z‖ ^ 3 / 2 ^ 2
    linarith only [pow_nonneg (norm_nonneg z) 3]
  --> ⊢ ‖↑(δ - fv n) + Complex.sin z‖ / (↑(ec_gup (ec_g c)) / 2 ^ 30) ≤ …
  rw [← Complex.norm_of_nonneg g0.le, ← norm_div]
  --> ⊢ ‖(↑(δ - fv n) + Complex.sin z) / ↑(↑(ec_gup (ec_g c)) / 2 ^ 30)‖ ≤ …
  refine hypot_spec (add_le_add (sq_le_sq' (neg_le.1 ?_) ?_) (sq_le_sq.2 (le_trans ?_ (le_abs_self _)))) <;>
    simp only [Complex.div_ofReal_re, Complex.div_ofReal_im, sin_parts, Complex.add_re, Complex.add_im, Complex.ofReal_re, Complex.ofReal_im, h.re]
  --> ⊢ -((δ - fv n + ec_gR c * (sin α.re * cosh α.im + sin β.re * cosh β.im)) / (↑(ec_gup (ec_g c)) / 2 ^ 30)) ≤ ↑… / 65536
  · grw [← le_max_right, ← neg_div, neg_add, ← mul_neg]
    --> ⊢ (-(δ - fv n) + ec_gR c * -…) / (↑(ec_gup (ec_g c)) / 2 ^ 30) ≤ ↑… / 65536
    exact side_spec (by rw [fv_sub]; linarith only [abs_le.1 hd]) (tops_spec h.1 h.2).2
  --> ⊢ (δ - fv n + ec_gR c * (sin α.re * cosh α.im + sin β.re * cosh β.im)) / (↑(ec_gup (ec_g c)) / 2 ^ 30) ≤ ↑… / 65536
  · grw [← le_max_left]; /-> ⊢ … ≤ ↑… / 65536 -/ exact side_spec (by rw [fv_sub]; linarith only [abs_le.1 hd]) (tops_spec h.1 h.2).1
  --> ⊢ |(0 + cos z.re * sinh z.im) / (↑(ec_gup (ec_g c)) / 2 ^ 30)| ≤ ↑(cx_wave F G) / 65536
  rw [zero_add, abs_div, abs_of_pos g0, div_le_iff₀' g0]; /-> ⊢ |cos z.re * sinh z.im| ≤ ↑(ec_gup (ec_g c)) / 2 ^ 30 * (↑(cx_wave F G) / 65536) -/ exact h.wave

theorem Ext.flight (ha : Ext U (Ang F) a) (hb : Ext U (Ang G) b) (hd : |fv d - δ| ≤ 1 / 2 ^ 60) (H : cx_flight F X G d (ec_gup (ec_g c)) ≠ 0) :
    Ext U {z ∈ Rect X | ∀ n, ‖z - fv n‖ ≤ uv (cx_close F X G d (ec_gup (ec_g c)) n)} fun t => fly δ c (sin (a t) + sin (b t)) := by
  obtain ⟨r, -, h⟩ := flight_spec hd rfl H
  --> r : Root F G c (cx_flight F X G d (ec_gup (ec_g c)))
  --> h : ∀ (α β z : ℂ), Fly F G c (cx_flight F X G d (ec_gup (ec_g c))) α β z → ↑δ + z ∈ Rect X
  obtain ⟨A, B, Z, -, -, d, f, e⟩ := r.lift ha hb
  --> hd : |fv d✝ - δ| ≤ 1 / 2 ^ 60;  H : cx_flight F X G d✝ (ec_gup (ec_g c)) ≠ 0
  --> r : Root F G c (cx_flight F X G d✝ (ec_gup (ec_g c)))
  --> h : ∀ (α β z : ℂ), Fly F G c (cx_flight F X G d✝ (ec_gup (ec_g c))) α β z → ↑δ + z ∈ Rect X
  --> A B Z : ℂ → ℂ;  d : DifferentiableOn ℂ Z U
  --> f : ∀ z ∈ U, Fly F G c (cx_flight F X G d✝ (ec_gup (ec_g c))) (A z) (B z) (Z z)
  --> e : ∀ (t : ℝ), ↑t ∈ U → A ↑t = ↑(a t) ∧ B ↑t = ↑(b t) ∧ Z ↑t = ↑(arcsin (ec_gR c * (sin (a t) + sin (b t))))
  --> ⊢ Ext U {z | z ∈ Rect X ∧ ∀ (n : ℕ), ‖z - ↑(fv n)‖ ≤ uv (cx_close F X G d✝ (ec_gup (ec_g c)) n)} …
  exact ⟨_, d.const_add _, fun z hz => have k := h _ _ _ (f z hz); ⟨k, fun _ => (f z hz).close hd k⟩, fun t ht => by simp [fly, e t ht]⟩

theorem disc_load : Disc (2 ^ 14 * i) ⊆ Load i 0 := fun J h β => by
  --> ⊢ (Complex.cos β ^ 2 * J).re ≤ ↑i / 65536 * |(Complex.cos β).re| ^ 2 + ↑0 / 65536 * |sinh β.im| ^ 2
  generalize β.cos = z
  --> z : ℂ  ⊢ (z ^ 2 * J).re ≤ ↑i / 65536 * |z.re| ^ 2 + ↑0 / 65536 * |sinh β.im| ^ 2
  obtain k | k := le_or_gt J.re 0
  --> k : J.re ≤ 0
  · rw [Complex.normSq_eq_zero.1 ((h.out.trans (mul_nonpos_of_nonneg_of_nonpos (by positivity) k)).antisymm J.normSq_nonneg), mul_zero,
      Complex.zero_re]; /-> ⊢ 0 ≤ ↑i / 65536 * |z.re| ^ 2 + ↑0 / 65536 * |sinh β.im| ^ 2 -/ positivity
  --> k : 0 < J.re
  refine le_of_mul_le_mul_left ?_ k
  --> ⊢ J.re * (z ^ 2 * J).re ≤ J.re * (↑i / 65536 * |z.re| ^ 2 + ↑0 / 65536 * |sinh β.im| ^ 2)
  rw [sq_abs, sq z, Complex.mul_re, Complex.mul_re, Complex.mul_im]
  --> ⊢ J.re * ((z.re * z.re - z.im * z.im) * J.re - (z.re * z.im + z.im * z.re) * J.im) ≤ J.re * (↑i / 65536 * z.re ^ 2 + ↑0 / 65536 * |sinh β.im| ^ 2)
  replace h := h.out; push_cast at h ⊢
  --> h : Complex.normSq J ≤ 16384 * ↑i / 2 ^ 30 * J.re
  --> ⊢ … ≤ J.re * (↑i / 65536 * z.re ^ 2 + 0 / 65536 * |sinh β.im| ^ 2)
  linear_combination z.re ^ 2 * (h - J.normSq_apply) + sq_nonneg (J.im * z.re + J.re * z.im)

theorem ball_load : {J | ‖J‖ ≤ sv i} ⊆ Load i i := fun J h β => by
  --> ⊢ (Complex.cos β ^ 2 * J).re ≤ ↑i / 65536 * |(Complex.cos β).re| ^ 2 + ↑i / 65536 * |sinh β.im| ^ 2
  grw [Complex.re_le_norm, norm_mul, h.out, norm_pow, Complex.sq_norm, Complex.normSq_apply, ← mul_add, mul_comm, ← sq, ← sq, sq_abs, sq_abs]
  --> ⊢ ↑i / 65536 * ((Complex.cos β).re ^ 2 + (Complex.cos β).im ^ 2) ≤ ↑i / 65536 * ((Complex.cos β).re ^ 2 + sinh β.im ^ 2)
  gcongr _ * (_ + ?_); /-> ⊢ (Complex.cos β).im ^ 2 ≤ sinh β.im ^ 2 -/ grw [cos_parts, neg_sq, mul_pow, sin_sq_le_one, one_mul]

theorem disc_mono (h : i ≤ j) : Disc i ⊆ Disc j := fun z hz => by
  --> ⊢ z ∈ Disc j
  obtain k | k := le_total 0 z.re
  --> k : 0 ≤ z.re
  · exact hz.out.trans (by gcongr)
  --> k : z.re ≤ 0
  simp [Disc, Complex.normSq_eq_zero.1 ((hz.out.trans (mul_nonpos_of_nonneg_of_nonpos (by positivity) k)).antisymm z.normSq_nonneg)]

theorem Ext.disc (h : Ext U (Disc i) a) : HLe U a (nv i) := ⟨by positivity, h.mono fun z hz =>
  not_lt.1 fun k : _ < ‖z‖ => hz.out.not_gt (by grw [z.re_le_norm, ← z.sq_norm, sq]; /-> ⊢ ↑i / 2 ^ 30 * ‖z‖ < ‖z‖ * ‖z‖ -/ exact mul_lt_mul_of_pos_right k (k.trans_le' (by positivity)))⟩

theorem ang_long (h : α ∈ Ang F) : ∃ t, |α.cos.re| ≤ t + sv (cx_lens F * min (cx_sh (cx_im F)) 27200) ∧
    cosh α.im ^ 2 + t ^ 2 ≤ sv (if cx_lens F = 1 then 65536 else cx_ch (cx_im F)) ^ 2 + |α.cos.re| ^ 2 := by
  split_ifs with l; swap
  --> l : ¬cx_lens F = 1
  --> ⊢ ∃ t, … ∧ cosh α.im ^ 2 + t ^ 2 ≤ (↑(cx_ch (cx_im F)) / 65536) ^ 2 + |(Complex.cos α).re| ^ 2
  · exact ⟨_, le_add_of_nonneg_right (by positivity), by grw [(hyp_spec h.1).1]⟩
  --> l : cx_lens F = 1  ⊢ ∃ t, … ∧ cosh α.im ^ 2 + t ^ 2 ≤ (↑65536 / 65536) ^ 2 + |(Complex.cos α).re| ^ 2
  have k := (h.2.2.2 l).2
  --> k : |sinh α.im| ≤ cos α.re
  have p : |sinh α.im| * cosh α.im ≤ |α.cos.re| := by grw [k, cos_parts]; /-> ⊢ cos α.re * cosh α.im ≤ |{ re := cos α.re * cosh α.im, im := -(sin α.re * sinh α.im) }.re| -/ exact le_abs_self _
  have s0 := abs_nonneg (sinh α.im)
  --> s0 : 0 ≤ |sinh α.im|
  have e := sq_abs (sinh α.im) ▸ cosh_sq α.im
  --> e : cosh α.im ^ 2 = |sinh α.im| ^ 2 + 1
  refine ⟨|α.cos.re| - min |sinh α.im| (sv 27200), ?_, ?_⟩
  --> ⊢ |(Complex.cos α).re| ≤ |(Complex.cos α).re| - min |sinh α.im| (↑27200 / 65536) + …
  · grw [l, one_mul, Nat.cast_min, ← min_div_div_right (by norm_num), ← (hyp_spec h.1).2, sub_add_cancel]
  --> ⊢ cosh α.im ^ 2 + (|(Complex.cos α).re| - min |sinh α.im| (↑27200 / 65536)) ^ 2 ≤ …
  generalize |sinh α.im| = s at *
  --> s : ℝ;  k : s ≤ cos α.re;  p : s * cosh α.im ≤ |(Complex.cos α).re|;  s0 : 0 ≤ s
  --> e : cosh α.im ^ 2 = s ^ 2 + 1
  --> ⊢ cosh α.im ^ 2 + (|(Complex.cos α).re| - min s (↑27200 / 65536)) ^ 2 ≤ …
  obtain ⟨m, c⟩ | ⟨m, c⟩ := min_cases s (sv 27200) <;> rw [m] <;> push_cast at c ⊢
  --> m : min s (↑27200 / 65536) = s;  c : s ≤ 27200 / 65536
  --> ⊢ cosh α.im ^ 2 + (|(Complex.cos α).re| - s) ^ 2 ≤ (65536 / 65536) ^ 2 + |(Complex.cos α).re| ^ 2
  · grw [← one_le_cosh] at p; /-> p : s * 1 ≤ |(Complex.cos α).re| -/ linear_combination e + 2 * s * p
  --> m : min s (↑27200 / 65536) = ↑27200 / 65536;  c : 27200 / 65536 < s
  --> ⊢ cosh α.im ^ 2 + (|(Complex.cos α).re| - 27200 / 65536) ^ 2 ≤ (65536 / 65536) ^ 2 + |(Complex.cos α).re| ^ 2
  grw [← le_of_sq_le_sq (a := 0.707 * (1 + s)) (by linarith only [e, sq_nonneg (1 - s), s0]) (cosh_pos α.im).le] at p
  --> p : s * (0.707 * (1 + s)) ≤ |(Complex.cos α).re|
  have s1 := k.trans (cos_le_one _)
  --> s1 : s ≤ 1
  linarith only [e, p, c, s1, mul_nonneg (sub_nonneg.2 s1) (sub_nonneg.2 c.le)]

theorem Fly.long (h : Fly F G c m α β z) (hk : k ≤ 1) (ha : cosh α.im ^ 2 + t ^ 2 ≤ sv i ^ 2 + |α.cos.re| ^ 2) (hb : cosh β.im ≤ sv j) :
    letI x := ec_root (cx_cell (ec_gup (ec_g c)) (cx_root (2 * (i * i + j * j))))
    x ≠ 0 → nv ((217 - 20 * k) * x / 256) + (k * (ec_gR c * t) / 2 + 3 / 4 * (ec_gR c * |β.cos.re|)) ≤ z.cos.re := fun H => by
  --> ⊢ ↑((217 - 20 * k) * ec_root (cx_cell (ec_gup (ec_g c)) (cx_root (2 * (i * i + j * j)))) / 256) / 2 ^ 30 + (↑k * (ec_gR c * t) / 2 + 3 / 4 * (ec_gR c * |(Complex.cos β).re|)) ≤ (Complex.cos z).re
  replace H := root_spec (x := sv (cx_root _)) (abs_of_nonneg (by positivity)).le H
  --> H : (↑(ec_root …) / 2 ^ 30) ^ 2 + (ec_gR c * (↑(cx_root (2 * (i * i + j * j))) / 65536)) ^ 2 < 1
  generalize ec_root _ = x at *
  --> x : ℕ;  H : (↑x / 2 ^ 30) ^ 2 + (ec_gR c * (↑(cx_root (2 * (i * i + j * j))) / 65536)) ^ 2 < 1
  --> ⊢ ↑((217 - 20 * k) * x / 256) / 2 ^ 30 + … ≤ (Complex.cos z).re
  grw [mul_pow, cx_root, ← uv_ceil, ← uv_sqrt, ← uv_nat, div_pow √_, sq_sqrt (Nat.cast_nonneg _)] at H
  --> H : (↑x / 2 ^ 30) ^ 2 + ec_gR c ^ 2 * (↑(2 * (i * i + j * j)) / 65536 ^ 2) < 1
  have e (z : ℂ) : |z.cos.re| ^ 2 = cosh z.im ^ 2 - (sin z.re * cosh z.im) ^ 2 := by rw [sq_abs, cos_parts, mul_pow, cos_sq']; /-> ⊢ (1 - sin z.re ^ 2) * cosh z.im ^ 2 = cosh z.im ^ 2 - (sin z.re * cosh z.im) ^ 2 -/ ring
  have : nv x ^ 2 + 2 * (ec_gR c * t) ^ 2 + 2 * (ec_gR c * |β.cos.re|) ^ 2 ≤ z.cos.re ^ 2 := by
    grw [← sq_abs z.cos.re, e, h.re, ← one_le_cosh z.im]; push_cast at H
    --> H : (↑x / 2 ^ 30) ^ 2 + ec_gR c ^ 2 * (2 * (↑i * ↑i + ↑j * ↑j) / 65536 ^ 2) < 1
    --> ⊢ … ≤ 1 ^ 2 - (ec_gR c * (sin α.re * cosh α.im + sin β.re * cosh β.im)) ^ 2
    linear_combination H.le + ec_gR c ^ 2 * (2 * (ha + e α + e β + pow_le_pow_left₀ (cosh_pos _).le hb 2) + sq_nonneg (sin α.re * cosh α.im - sin β.re * cosh β.im))
  generalize ec_gR c * t = a, ec_gR c * |_| = b at this
  --> a b : ℝ;  this : (↑x / 2 ^ 30) ^ 2 + 2 * a ^ 2 + 2 * b ^ 2 ≤ (Complex.cos z).re ^ 2
  --> ⊢ ↑((217 - 20 * k) * x / 256) / 2 ^ 30 + (↑k * a / 2 + 3 / 4 * b) ≤ (Complex.cos z).re
  grw [Nat.cast_div_le]
  --> ⊢ ↑((217 - 20 * k) * x) / ↑256 / 2 ^ 30 + (↑k * a / 2 + 3 / 4 * b) ≤ (Complex.cos z).re
  refine le_of_sq_le_sq (this.trans' ?_) (by rw [cos_parts]; dsimp only; grw [← h.pos.le]; /-> ⊢ 0 ≤ ↑m / 2 ^ 30 * cosh z.im -/ positivity)
  --> ⊢ (… + (↑k * a / 2 + 3 / 4 * b)) ^ 2 ≤ (↑x / 2 ^ 30) ^ 2 + 2 * a ^ 2 + 2 * b ^ 2
  have cs (p q : ℝ) (h : p ^ 2 + q ^ 2 / 8 ≤ 23 / 32) : (p * nv x + (q * a / 2 + 3 / 4 * b)) ^ 2 ≤ nv x ^ 2 + 2 * a ^ 2 + 2 * b ^ 2 := by
    linear_combination (nv x ^ 2 + 2 * a ^ 2 + 2 * b ^ 2) * h + 2 * (sq_nonneg (p * a - q * nv x / 4) + sq_nonneg (p * b - 3 / 8 * nv x)) + sq_nonneg (q * b / 2 - 3 / 4 * a)
  push_cast; /-> ⊢ (↑(217 - 20 * k) * ↑x / 256 / 2 ^ 30 + (↑k * a / 2 + 3 / 4 * b)) ^ 2 ≤ … -/ linarith only [cs ((217 - 20 * k : ℕ) / 256) k (by interval_cases k <;> norm_num)]

theorem Fly.pivot (h : Fly F G c m α β z) (hk : k ≤ 1) : cx_inv F G (ec_gup (ec_g c)) m i j k = v → v < 2 ^ 34 →
    1 ≤ nv v * (2 / ec_gR c * z.cos.re - k * |α.cos.re| - |β.cos.re| - (sv i * |β.cos.re| ^ 2 + sv j * |sinh β.im| ^ 2)) := by
  have g0 := (gR_mem c).1
  --> g0 : 0 < ec_gR c
  have g1 := (gup_spec c).1
  --> g1 : ec_gR c ≤ ↑(ec_gup (ec_g c)) / 2 ^ 30
  obtain ⟨t, ht, long⟩ := ang_long h.1
  --> t : ℝ;  ht : |(Complex.cos α).re| ≤ t + ↑(cx_lens F * min (cx_sh (cx_im F)) 27200) / 65536
  --> long : cosh α.im ^ 2 + t ^ 2 ≤ (↑(if cx_lens F = 1 then 65536 else cx_ch (cx_im F)) / 65536) ^ 2 + |(Complex.cos α).re| ^ 2
  replace long := h.long hk long (hyp_spec h.2.1).1
  have ha := ang_re h.1
  --> ha : |(Complex.cos α).re| ≤ ↑(cx_re F) / 65536
  have hb := ang_re h.2
  --> hb : |(Complex.cos β).re| ≤ ↑(cx_re G) / 65536
  have sq i c : sv i * sv c ^ 2 ≤ sv (cx_mul (cx_mul i c) c) := by grw [← sv_mul, ← sv_mul, sq, mul_assoc]
  generalize ec_gR c = γ, ec_gup _ = g at *
  --> γ : ℝ;  g : ℕ;  g0 : 0 < γ;  g1 : γ ≤ ↑g / 2 ^ 30
  --> ⊢ cx_inv F G g m i j k = v → v < 2 ^ 34 → 1 ≤ ↑v / 2 ^ 30 * (2 / γ * (Complex.cos z).re - ↑k * |(Complex.cos α).re| - |(Complex.cos β).re| - …)
  unlet cx_inv; rw [← c_] at hb; rw [← d_] at ht; rw [← a_, ← b_] at long
  --> h : Fly F G c✝ m α β z;  hb : |(Complex.cos β).re| ≤ ↑c / 65536;  c_ : c = cx_re G;  s : ℕ
  --> s_ : s = cx_sh (cx_im G);  u : ℕ;  u_ : u = cx_mul (cx_mul i c) c;  e : ℕ
  --> e_ : e = cx_mul (cx_mul j s) s;  a : ℕ;  a_ : a = if cx_lens F = 1 then 65536 else cx_ch (cx_im F)
  --> b : ℕ
  --> long : ec_root (cx_cell g (cx_root (2 * (a * a + b * b)))) ≠ 0 → ↑((217 - 20 * k) * ec_root (cx_cell g (cx_root (2 * (a * a + b * b)))) / 256) / 2 ^ 30 + (↑k * (γ * t) / 2 + 3 / 4 * (γ * |(Complex.cos β).re|)) ≤ (Complex.cos z).re
  --> b_ : b = cx_ch (cx_im G);  d : ℕ;  ht : |(Complex.cos α).re| ≤ t + ↑d / 65536
  --> d_ : d = cx_lens F * min (cx_sh (cx_im F)) 27200;  P : ℕ
  --> P_ : P = m - (g * (k * cx_re F + c + u + e) / 2 ^ 17 + 1);  Q : ℕ
  --> Q_ : Q = if 2 ^ 30 < P + g + g / 2 then P else max P ((217 - 20 * k) * ec_root (cx_cell g (cx_root (2 * (a * a + b * b)))) / 256 - (g * (k * d + (u - c / 2) + e) / 2 ^ 17 + 1))
  --> ⊢ (if min m Q < 2 ^ 24 then 2 ^ 34 else 2 ^ 29 * g / Q + 1) = v → …
  split_ifs with H <;> rintro rfl lt
  --> H : min m Q < 2 ^ 24;  lt : 2 ^ 34 < 2 ^ 34  ⊢ 1 ≤ ↑(2 ^ 34) / 2 ^ 30 * …
  · exact (lt.ne rfl).elim
  --> H : ¬min m Q < 2 ^ 24;  lt : 2 ^ 29 * g / Q + 1 < 2 ^ 34  ⊢ 1 ≤ ↑(2 ^ 29 * g / Q + 1) / 2 ^ 30 * …
  have Q0 : Q ≠ 0 := by clear * - H; omega
  have hu := u_ ▸ sq i c
  --> hu : ↑i / 65536 * (↑c / 65536) ^ 2 ≤ ↑u / 65536
  grw [(hyp_spec h.2.1).2, ← s_, sq j, ← e_]
  --> ⊢ 1 ≤ ↑(2 ^ 29 * g / Q + 1) / 2 ^ 30 * (… - (… + ↑e / 65536))
  suffices nv Q ≤ z.cos.re - γ * (k * |α.cos.re| + |β.cos.re| + sv i * |β.cos.re| ^ 2 + sv e) / 2 by
    --> this : ↑Q / 2 ^ 30 ≤ (Complex.cos z).re - γ * (↑k * |(Complex.cos α).re| + |(Complex.cos β).re| + ↑i / 65536 * |(Complex.cos β).re| ^ 2 + ↑e / 65536) / 2
    calc _ = γ / (2 * nv Q) * (2 / γ * nv Q) := by field
      _ ≤ _ := mul_le_mul (by grw [← div_up, g1]; push_cast; exact le_of_eq (by field)) (by grw [this]; /-> ⊢ 2 / γ * ((Complex.cos z).re - γ * (↑k * |(Complex.cos α).re| + |(Complex.cos β).re| + … + ↑e / 65536) / 2) ≤ 2 / γ * (Complex.cos z).re - ↑k * |(Complex.cos α).re| - |(Complex.cos β).re| - (↑i / 65536 * |(Complex.cos β).re| ^ 2 + ↑e / 65536) -/ exact le_of_eq (by field))
        (by positivity) (by positivity)
  generalize ec_root _ = r at long Q_
  --> r : ℕ;  long : r ≠ 0 → ↑((217 - 20 * k) * r / 256) / 2 ^ 30 + … ≤ (Complex.cos z).re
  --> Q_ : Q = if 2 ^ 30 < P + g + g / 2 then P else max P ((217 - 20 * k) * r / 256 - …)
  replace Q_ : P = Q ∨ _ = Q := (ite_eq_iff.1 Q_.symm).elim (.inl ·.2) fun h => (max_eq_iff.1 h.2).imp (·.1) (·.1)
  --> Q_ : P = Q ∨ (217 - 20 * k) * r / 256 - (g * (k * d + (u - c / 2) + e) / 2 ^ 17 + 1) = Q
  clear H lt u_ c_ s_ e_ a_ b_ d_ sq
  subst P_
  --> Q_ : m - (g * (k * cx_re F + c + u + e) / 2 ^ 17 + 1) = Q ∨ …
  obtain rfl | rfl := Q_ <;> grw [Nat.cast_sub (Nat.lt_of_sub_ne_zero Q0).le, ← div_up]
  --> Q0 : m - (g * (k * cx_re F + c + u + e) / 2 ^ 17 + 1) ≠ 0
  --> ⊢ (↑m - ↑(g * (k * cx_re F + c + u + e)) / ↑(2 ^ 17)) / 2 ^ 30 ≤ …
  · grw [g1, ha, hb, hu, cos_parts]; dsimp only
    --> ⊢ … ≤ cos z.re * cosh z.im - ↑g / 2 ^ 30 * (↑k * (↑(cx_re F) / 65536) + ↑c / 65536 + ↑u / 65536 + ↑e / 65536) / 2
    grw [← h.pos.le, ← one_le_cosh]; push_cast; /-> ⊢ (↑m - ↑g * (↑k * ↑(cx_re F) + ↑c + ↑u + ↑e) / 131072) / 2 ^ 30 ≤ ↑m / 2 ^ 30 * 1 - … -/ linarith only
  --> Q0 : (217 - 20 * k) * r / 256 - (g * (k * d + (u - c / 2) + e) / 2 ^ 17 + 1) ≠ 0
  --> ⊢ (↑((217 - 20 * k) * r / 256) - ↑(g * (k * d + (u - c / 2) + e)) / ↑(2 ^ 17)) / 2 ^ 30 ≤ …
  have : |β.cos.re| * (sv i * |β.cos.re| - 1 / 2) ≤ sv (u - c / 2) := by
    obtain k | k := le_total (sv i * |β.cos.re| - 1 / 2) 0
    --> hk : k✝ ≤ 1
    --> long : r ≠ 0 → ↑((217 - 20 * k✝) * r / 256) / 2 ^ 30 + (↑k✝ * (γ * t) / 2 + 3 / 4 * (γ * |(Complex.cos β).re|)) ≤ (Complex.cos z).re
    --> Q0 : (217 - 20 * k✝) * r / 256 - (g * (k✝ * d + (u - c / 2) + e) / 2 ^ 17 + 1) ≠ 0
    --> k : ↑i / 65536 * |(Complex.cos β).re| - 1 / 2 ≤ 0
    · grw [k, mul_zero]; /-> ⊢ 0 ≤ ↑(u - c / 2) / 65536 -/ positivity
    --> hk : k✝ ≤ 1
    --> long : r ≠ 0 → ↑((217 - 20 * k✝) * r / 256) / 2 ^ 30 + (↑k✝ * (γ * t) / 2 + 3 / 4 * (γ * |(Complex.cos β).re|)) ≤ (Complex.cos z).re
    --> Q0 : (217 - 20 * k✝) * r / 256 - (g * (k✝ * d + (u - c / 2) + e) / 2 ^ 17 + 1) ≠ 0
    --> k : 0 ≤ ↑i / 65536 * |(Complex.cos β).re| - 1 / 2
    grw [mul_le_mul_of_nonneg_right hb k, hb, ← cast_tsub, Nat.cast_div_le]; push_cast; /-> ⊢ ↑c / 65536 * (↑i / 65536 * (↑c / 65536) - 1 / 2) ≤ (↑u - ↑c / 2) / 65536 -/ linarith only [hu]
  push_cast
  --> ⊢ (↑((217 - 20 * k) * r / 256) - ↑g * (↑k * ↑d + ↑(u - c / 2) + ↑e) / 131072) / 2 ^ 30 ≤ …
  linear_combination long (by rintro rfl; simp at Q0) + γ / 2 * (this + (k : ℝ) * ht) + (k * sv d + sv (u - c / 2) + sv e) / 2 * g1

theorem Link.symm (h : Link U l a b F G g m) : Link U l b a G F g m :=
  ⟨h.2, h.1, h.3.imp fun _ h => ⟨h.1, h.2.1.symm, fun t => add_comm (sin _) _ ▸ h.2.2 t⟩⟩

theorem Link.piv (h : Link U l a b F G g m) (hk : k ≤ 1) (hκ : |κ| ≤ k) (hJ : Ext U (Load i j) f) (H : cx_inv F G g m i j k < 2 ^ 34) :
    Ext U (Disc (cx_inv F G g m i j k)) fun t => (l t - κ * cos (a t) - cos (b t) - cos (b t) ^ 2 * f t)⁻¹ := by
  obtain ⟨J, dJ, mJ, eJ⟩ := hJ
  --> J : ℂ → ℂ;  dJ : DifferentiableOn ℂ J U;  mJ : MapsTo J U (Load i j)
  --> eJ : ∀ (t : ℝ), ↑t ∈ U → J ↑t = ↑(f t)
  obtain ⟨ha, hb, c, rfl, h, el⟩ := h
  --> ha : Ext U (Ang F) a;  hb : Ext U (Ang G) b;  c : ℕ
  --> H : cx_inv F G (ec_gup (ec_g c)) m i j k < 2 ^ 34;  h : Root F G c m
  --> el : ∀ (t : ℝ), l t = 2 / ec_gR c * cos (arcsin (ec_gR c * (sin (a t) + sin (b t))))
  --> ⊢ Ext U (Disc (cx_inv F G (ec_gup (ec_g c)) m i j k)) …
  obtain ⟨A, B, Z, dA, dB, dZ, f, E⟩ := h.lift ha hb
  --> eJ : ∀ (t : ℝ), ↑t ∈ U → J ↑t = ↑(f✝ t);  A B Z : ℂ → ℂ;  dA : DifferentiableOn ℂ A U
  --> dB : DifferentiableOn ℂ B U;  dZ : DifferentiableOn ℂ Z U;  f : ∀ z ∈ U, Fly F G c m (A z) (B z) (Z z)
  --> E : ∀ (t : ℝ), ↑t ∈ U → A ↑t = ↑(a t) ∧ B ↑t = ↑(b t) ∧ Z ↑t = ↑(arcsin (ec_gR c * (sin (a t) + sin (b t))))
  --> ⊢ Ext U … fun t => (l t - κ * cos (a t) - cos (b t) - cos (b t) ^ 2 * f✝ t)⁻¹
  generalize e : cx_inv .. = v at H
  --> v : ℕ;  e : cx_inv F G (ec_gup (ec_g c)) m i j k = v;  H : v < 2 ^ 34
  --> ⊢ Ext U (Disc v) fun t => (l t - κ * cos (a t) - cos (b t) - cos (b t) ^ 2 * f✝ t)⁻¹
  have k z (hz : z ∈ U) : 1 ≤ nv v * ((2 / ec_gR c : ℝ) * (Z z).cos - κ * (A z).cos - (B z).cos - (B z).cos ^ 2 * J z).re := by
    simp only [Complex.sub_re, Complex.re_ofReal_mul]
    --> ⊢ 1 ≤ ↑v / 2 ^ 30 * (2 / ec_gR c * (Complex.cos (Z z)).re - κ * (Complex.cos (A z)).re - (Complex.cos (B z)).re - (Complex.cos (B z) ^ 2 * J z).re)
    grw [(f z hz).pivot hk e H]; gcongr _ * (_ - ?_ - ?_ - ?_)
    --> ⊢ κ * (Complex.cos (A z)).re ≤ ↑k * |(Complex.cos (A z)).re|
    exacts [by grw [le_abs_self (κ * _), abs_mul, hκ], le_abs_self _, mJ hz _]
  refine ⟨fun z => (↑(2 / ec_gR c) * (Z z).cos - κ * (A z).cos - (B z).cos - (B z).cos ^ 2 * J z)⁻¹,
    .inv (by fun_prop) fun z hz e => (k z hz).not_gt (by rw [e]; simp), fun z hz => ?_, fun t ht => by simp [E t ht, eJ t ht, el]⟩
  --> z : ℂ;  hz : z ∈ U
  --> ⊢ (fun z => (↑(2 / ec_gR c) * Complex.cos (Z z) - ↑κ * Complex.cos (A z) - Complex.cos (B z) - Complex.cos (B z) ^ 2 * J z)⁻¹) z ∈ Disc v
  grw [Disc, mem_ofPred, Complex.inv_re, ← mul_div_assoc, ← k z hz, map_inv₀, one_div]; /-> ⊢ 0 ≤ Complex.normSq … -/ exact Complex.normSq_nonneg _

theorem Link.shut (h : Link U l a b F G g m) (hk : k ≤ 1) (hκ : |κ| ≤ k) (hJ : Ext U (Load i j) f) : cx_shut F G g m i j k < 2 ^ 41 →
    HLe U (fun t => (if k = 0 then 2 * cos (a t) else cos (b t)) / (l t - κ * cos (a t) - cos (b t) - cos (b t) ^ 2 * f t)) (uv (cx_shut F G g m i j k)) := by
  unlet cx_shut; split; /-> v : ℕ;  v_ : v = cx_inv F G g m i j k;  h✝ : 2 ^ 34 ≤ v  ⊢ 2 ^ 41 < 2 ^ 41 → HLe U … (uv (2 ^ 41)) -/ exact (·.ne rfl |>.elim)
  --> v : ℕ;  v_ : v = cx_inv F G g m i j k;  h✝ : ¬2 ^ 34 ≤ v
  --> ⊢ ub_mul (cx_abs (if k = 0 then F else G)) (cx_log ((2 - k) * v)) < 2 ^ 41 → HLe U … (uv (ub_mul (cx_abs (if k = 0 then F else G)) (cx_log ((2 - k) * v))))
  have := (v_ ▸ h.piv hk hκ hJ (by omega)).disc
  --> this : HLe U (fun t => (l t - κ * cos (a t) - cos (b t) - cos (b t) ^ 2 * f t)⁻¹) (↑v / 2 ^ 30)
  refine fun _ => .mono ?_ (le_trans (mul_le_mul_of_nonneg_left (log_spec _) (uv_nonneg _)) (uv_mul ..))
  --> x✝ : ub_mul (cx_abs (if k = 0 then F else G)) (cx_log ((2 - k) * v)) < 2 ^ 41
  --> ⊢ HLe U … (uv (cx_abs (if k = 0 then F else G)) * (↑((2 - k) * v) / 2 ^ 30))
  interval_cases k
  --> hk : 0 ≤ 1;  hκ : |κ| ≤ ↑0;  v_ : v = cx_inv F G g m i j 0
  --> x✝ : ub_mul (cx_abs (if 0 = 0 then F else G)) (cx_log ((2 - 0) * v)) < 2 ^ 41
  --> ⊢ HLe U (fun t => (if 0 = 0 then 2 * cos (a t) else cos (b t)) / …) (uv (cx_abs (if 0 = 0 then F else G)) * (↑((2 - 0) * v) / 2 ^ 30))
  exacts [(((HLe.const' zero_le_two).mul h.1.cos).mul this).mono (by push_cast; linarith only), (h.2.cos.mul this).mono (by simp)]

theorem back_spec {s : ℕ} : cx_back F G g m s = v → v ≠ 1 → letI i := cx_inv F G g m (cx_i s) 0 1; letI t := uv (cx_trn (cx_abs G) s)
    v ≠ 0 ∧ i < 2 ^ 34 ∧ i ≤ 2 ^ 14 * cx_i v ∧ nv i * t ≤ uv (cx_z v) ∧ sv (cx_s s) + nv i * t * t ≤ sv (cx_s v) := by
  unlet cx_back; rw [← i_, ← t_]; split_ifs with H
  --> i : ℕ;  i_ : i = cx_inv F G g m (cx_i s) 0 1;  t : ℕ;  t_ : t = cx_trn (cx_abs G) s;  z : ℕ
  --> z_ : z = ub_mul (cx_log i) t;  S : ℕ;  S_ : S = cx_s s + ub_ceil (ub_mul z t + 16 * 2 ^ 16)
  --> H : 2 ^ 20 ≤ max (i / 2 ^ 14 + 1) S
  --> ⊢ 1 = v → v ≠ 1 → v ≠ 0 ∧ i < 2 ^ 34 ∧ i ≤ 2 ^ 14 * cx_i v ∧ ↑i / 2 ^ 30 * uv t ≤ uv (cx_z v) ∧ ↑(cx_s s) / 65536 + ↑i / 2 ^ 30 * uv t * uv t ≤ ↑(cx_s v) / 65536
  · exact fun e h => (h e.symm).elim
  --> i : ℕ;  i_ : i = cx_inv F G g m (cx_i s) 0 1;  t : ℕ;  t_ : t = cx_trn (cx_abs G) s;  z : ℕ
  --> z_ : z = ub_mul (cx_log i) t;  S : ℕ;  S_ : S = cx_s s + ub_ceil (ub_mul z t + 16 * 2 ^ 16)
  --> H : ¬2 ^ 20 ≤ max (i / 2 ^ 14 + 1) S
  --> ⊢ i / 2 ^ 14 + 1 + 2 ^ 20 * S + 2 ^ 40 * (z - (ub_one - 224 * 2 ^ 16)) = v → v ≠ 1 → v ≠ 0 ∧ i < 2 ^ 34 ∧ i ≤ 2 ^ 14 * cx_i v ∧ ↑i / 2 ^ 30 * uv t ≤ uv (cx_z v) ∧ ↑(cx_s s) / 65536 + ↑i / 2 ^ 30 * uv t * uv t ≤ ↑(cx_s v) / 65536
  have hz : nv i * uv t ≤ uv z := by grw [z_, ← uv_mul, log_spec]
  refine fun e _ => ?_
  --> e : i / 2 ^ 14 + 1 + 2 ^ 20 * S + 2 ^ 40 * (z - (ub_one - 224 * 2 ^ 16)) = v;  x✝ : v ≠ 1
  obtain ⟨a, b, c, d, e⟩ : v ≠ 0 ∧ i < 2 ^ 34 ∧ i ≤ 2 ^ 14 * cx_i v ∧ z ≤ cx_z v ∧ cx_s v = S := by clear * - e H; rw [cx_i, cx_z, cx_s]; /-> ⊢ v ≠ 0 ∧ i < 2 ^ 34 ∧ i ≤ 2 ^ 14 * (v % 2 ^ 20) ∧ z ≤ ub_one - 224 * 2 ^ 16 + v / 2 ^ 40 ∧ v / 2 ^ 20 % 2 ^ 20 = S -/ omega
  refine ⟨a, b, c, by grw [hz, d], ?_⟩
  --> ⊢ ↑(cx_s s) / 65536 + ↑i / 2 ^ 30 * uv t * uv t ≤ ↑(cx_s v) / 65536
  grw [e, S_, cv_add, ← uv_ceil, uv_shl, ← uv_mul, hz]; /-> ⊢ ↑(cx_s s) / 65536 + uv z * uv t ≤ ↑(cx_s s) / 65536 + uv z * uv t * 2 ^ 16 / 65536 -/ linarith only
end L.Eval
end
end

section -- L.Fx.Z
/-! # The surrogates `Z = z_coef`. -/

set_option autoImplicit false

namespace L.Fx
open Numerics Finset

variable {ν r i j m : ℕ}

theorem z_coef_eq : z_coef ν i j m = (if nd_neg ν < ν then -1 else 1) ^ (i + j) * fv (z_man (z_rep ν) i j m) * uv (z_scale (z_rep ν)) := rfl

theorem abs_z_coef : |z_coef ν i j m| = |fv (z_man (z_rep ν) i j m)| * uv (z_scale (z_rep ν)) := by
  rw [z_coef]; /-> ⊢ |(if nd_neg ν < ν then -1 else 1) ^ (i + j) * fv (z_man (z_rep ν) i j m) * uv (z_scale (z_rep ν))| = … -/ split_ifs <;> simp

theorem z_rep_lt (h : ν < nd_count) : z_rep ν < nd_count := (min_le_left _ _).trans_lt h

theorem uv_z_scale (F : ZNum_facts) (h : r < nd_count) : uv (z_scale r) = 2 ^ 60 / 2 ^ z_exp r := by
  have := (F.1 r h).2.1
  --> this : z_exp r < 1024
  rw [eq_div_iff (by positivity), ← uv_shl, z_scale, Nat.sub_add_cancel (by rw [ub_one]; omega), uv_shl, uv_one, one_mul]

theorem z_M_le (F : ZNum_facts) (h : r < nd_count) : z_M r ≤ ord := (F.1 r h).1

theorem z_plane_le (F : ZNum_facts) (h : r < nd_count) (hm : m < z_M r) : z_plane r (z_node r + m) ≤ 2 ^ 60 :=
  (single_le_sum_of_canonicallyOrdered (f := fun m => z_plane r (z_node r + m)) (mem_range.2 hm)).trans (F.1 r h).2.2

theorem z_J_le (F : ZNum_facts) (h : r < nd_count) (hm : m < z_M r) : z_J (z_node r + m) ≤ ord := by
  have := z_plane_le F h hm
  --> this : z_plane r (z_node r + m) ≤ 2 ^ 60
  unfold z_plane ord at *; /-> this : z_J (z_node r + m) / 129 * 2 ^ 61 + ∑ j ∈ range (z_J (z_node r + m)), z_line r j (z_mom (z_node r + m) + j) ≤ 2 ^ 60  ⊢ z_J (z_node r + m) ≤ 128 -/ omega

theorem z_line_le (F : ZNum_facts) (h : r < nd_count) (hm : m < z_M r) (hj : j < z_J (z_node r + m)) :
    z_line r j (z_mom (z_node r + m) + j) ≤ 2 ^ 60 :=
  (single_le_sum_of_canonicallyOrdered (f := fun j => z_line r j (z_mom (z_node r + m) + j)) (mem_range.2 hj)).trans
    (le_add_self.trans (z_plane_le F h hm))

theorem z_I_le (F : ZNum_facts) (h : r < nd_count) (hm : m < z_M r) (hj : j < z_J (z_node r + m)) :
    z_I (z_mom (z_node r + m) + j) ≤ ord := by
  have := z_line_le F h hm hj
  --> this : z_line r j (z_mom (z_node r + m) + j) ≤ 2 ^ 60
  unfold z_line ord at *; /-> this : (z_I (z_mom (z_node r + m) + j) / 129 * 2 ^ 61 + ∑ i ∈ range (z_I (z_mom (z_node r + m) + j)), fx_mag (z_val (z_row (z_mom (z_node r + m) + j) + i)) * if nd_neg r = r ∧ (i + j) % 2 = 1 then 2 ^ 61 else 1) ≤ 2 ^ 60  ⊢ z_I (z_mom (z_node r + m) + j) ≤ 128 -/ omega

theorem z_man_odd (F : ZNum_facts) (h : r < nd_count) (e : nd_neg r = r) (o : (i + j) % 2 = 1) : fv (z_man r i j m) = 0 := by
  simp only [z_man]; split_ifs with g
  swap; /-> g : ¬(m < z_M r ∧ j < z_J (z_node r + m) ∧ i < z_I (z_mom (z_node r + m) + j))  ⊢ fv 0 = 0 -/ exact fv_zero
  --> g : m < z_M r ∧ j < z_J (z_node r + m) ∧ i < z_I (z_mom (z_node r + m) + j)
  --> ⊢ fv (z_val (z_row (z_mom (z_node r + m) + j) + i)) = 0
  have := (single_le_sum_of_canonicallyOrdered (mem_range.2 g.2.2)).trans (le_add_self.trans (z_line_le F h g.1 g.2.1))
  --> this : (fx_mag (z_val (z_row (z_mom (z_node r + m) + j) + i)) * if nd_neg r = r ∧ (i + j) % 2 = 1 then 2 ^ 61 else 1) ≤ 2 ^ 60
  simp only [e, o, and_self, if_true] at this
  --> this : fx_mag (z_val (z_row (z_mom (z_node r + m) + j) + i)) * 2 ^ 61 ≤ 2 ^ 60
  have : (fx_mag (z_val (z_row (z_mom (z_node r + m) + j) + i)) : ℝ) = 0 := by norm_cast; /-> ⊢ fx_mag (z_val (z_row (z_mom (z_node r + m) + j) + i)) = 0 -/ omega
  simpa using this

theorem z_coef_neg (F : ZNum_facts) (ok : cert.OK) (h : ν < nd_count) :
    z_coef (nd_neg ν) i j m = (-1) ^ (i + j) * z_coef ν i j m := by
  have e : nd_neg (nd_neg ν) = ν := (ok.node ν h).neg_neg
  simp only [z_coef, z_rep, e, min_comm (nd_neg ν)]
  --> ⊢ (if ν < nd_neg ν then -1 else 1) ^ (i + j) * fv (z_man (min ν (nd_neg ν)) i j m) * uv (z_scale (min ν (nd_neg ν))) = (-1) ^ (i + j) * ((if nd_neg ν < ν then -1 else 1) ^ (i + j) * fv (z_man (min ν (nd_neg ν)) i j m) * uv (z_scale (min ν (nd_neg ν))))
  rcases lt_trichotomy (nd_neg ν) ν with g | g | g
  --> g : nd_neg ν < ν
  · simp [g, g.not_gt, ← mul_assoc, ← mul_pow]
  --> g : nd_neg ν = ν
  · rw [neg_one_pow_eq_pow_mod_two]
    --> ⊢ … = (-1) ^ ((i + j) % 2) * …
    rcases (i + j).mod_two_eq_zero_or_one with o | o <;> simp [g, o, z_man_odd F h g]
  --> g : ν < nd_neg ν
  · simp [g, g.not_gt, mul_assoc]

theorem sum_range_of_le {f g : ℕ → ℝ} {n N : ℕ} (h : n ≤ N) (e : ∀ k < n, f k = g k) (z : ∀ k, ¬k < n → f k = 0) :
    ∑ k ∈ range N, f k = ∑ k ∈ range n, g k :=
  (sum_subset (range_mono h) fun k _ hk => z k (by simpa using hk)).symm.trans (sum_congr rfl fun k hk => e k (mem_range.1 hk))

/-- A sum over all indices is a sum over the staircase. -/
theorem z_sum (F : ZNum_facts) (h : r < nd_count) (f : ℝ → ℕ → ℕ → ℕ → ℝ) (z : ∀ i j m, f 0 i j m = 0) :
    ∑ m ∈ range ord, ∑ j ∈ range ord, ∑ i ∈ range ord, f (fv (z_man r i j m)) i j m =
      ∑ m ∈ range (z_M r), ∑ j ∈ range (z_J (z_node r + m)), ∑ i ∈ range (z_I (z_mom (z_node r + m) + j)),
        f (fv (z_val (z_row (z_mom (z_node r + m) + j) + i))) i j m := by
  refine sum_range_of_le (z_M_le F h) (fun m hm => sum_range_of_le (z_J_le F h hm) (fun j hj =>
    sum_range_of_le (z_I_le F h hm hj) ?_ ?_) ?_) ?_ <;> intro k hk <;>
    simp only [z_man, *, and_false, false_and, and_self, if_true, if_false, fv_zero, sum_const_zero]

theorem z_norm_le (F : ZNum_facts) (h : r < nd_count) :
    ∑ m ∈ range ord, ∑ j ∈ range ord, ∑ i ∈ range ord, |fv (z_man r i j m)| ≤ 1 := by
  rw [z_sum F h (fun x _ _ _ => |x|) fun _ _ _ => abs_zero, ← mul_le_mul_iff_right₀ (pow_pos two_pos 60), mul_one]
  --> ⊢ 2 ^ 60 * ∑ m ∈ range (z_M r), ∑ j ∈ range (z_J (z_node r + m)), ∑ i ∈ range (z_I (z_mom (z_node r + m) + j)), |fv (z_val (z_row (z_mom (z_node r + m) + j) + i))| ≤ 2 ^ 60
  simp only [mul_sum, ← cast_fx_mag]
  --> ⊢ ∑ x ∈ range (z_M r), ∑ x_1 ∈ range (z_J (z_node r + x)), ∑ x_2 ∈ range (z_I (z_mom (z_node r + x) + x_1)), ↑(fx_mag (z_val (z_row (z_mom (z_node r + x) + x_1) + x_2))) ≤ 2 ^ 60
  norm_cast
  --> ⊢ ∑ x ∈ range (z_M r), ∑ x_1 ∈ range (z_J (z_node r + x)), ∑ x_2 ∈ …, fx_mag … ≤ 2 ^ 60
  refine le_trans (sum_le_sum fun m _ => le_add_left <| sum_le_sum fun j _ => le_add_left <| sum_le_sum fun i _ => ?_) (F.1 r h).2.2
  --> m : ℕ;  x✝² : m ∈ range (z_M r);  j : ℕ;  x✝¹ : j ∈ range (z_J (z_node r + m));  i : ℕ
  --> x✝ : i ∈ range (z_I (z_mom (z_node r + m) + j))
  --> ⊢ fx_mag (z_val (z_row (z_mom (z_node r + m) + j) + i)) ≤ fx_mag (z_val (z_row (z_mom (z_node r + m) + j) + i)) * if nd_neg r = r ∧ (i + j) % 2 = 1 then 2 ^ 61 else 1
  split_ifs <;> omega

end L.Fx
end

section -- L.Eval.Kern
/-! # Bounds on kernels and integrands. -/

set_option autoImplicit false
set_option maxHeartbeats 100000

noncomputable section
namespace L.Eval
open Numerics Real Fx Encl Finset Wiener

def LinkAt (U : Set ℂ) (w : Word) (v : ℝ → ℕ → ℝ) (k : ℕ) := Link U (fun t => 5 * (nth w k).along (v t k)) (v · (k - 1)) (v · (k + 1))

/-- The meaning of the state `T (a + 2)`, for the core between `a` and `c`. -/
structure State (U : Set ℂ) (w : Word) (v : ℝ → ℕ → ℝ) (T : ℕ → ℕ) (a c : ℕ) : Prop where
  slp : ∀ b, a < b ∧ b ≤ c ∧ a % 2 = b % 2 → ∃ J, Ext U (Disc (2 ^ 14 * cx_i (T (a + 2)))) J ∧ ∀ t, seg slp w (v t) a b = cos (v t (a + 1)) * J t
  slpR : ∀ b, a ≤ b ∧ b < c ∧ a % 2 = b % 2 → ∃ J, HLe U J (sv (cx_s (T (a + 2)))) ∧ ∀ t, seg slpR w (v t) a c = seg slpR w (v t) b c + cos (v t (c - 1)) * J t
  delta : ∀ b, a < b ∧ b < c ∧ a % 2 = b % 2 → T (a + 2) ≠ 0 ∧ ∃ J, HLe U J (sv (cx_i (T b)) * (uv (cx_z (T (a + 2))) / uv (cx_z (T b))) ^ 2) ∧
    ∀ t, seg L.slp w (v t) a c = seg L.slp w (v t) a b + cos (v t (a + 1)) * J t
  trn : ∀ F, HLe U (fun t => cos (v t (a + 1))) (uv F) → HLe U (fun t => seg trn w (v t) a c) (uv (cx_trn F (T (a + 2))))
  trnR : ∀ F, HLe U (fun t => cos (v t (c - 1))) (uv F) → HLe U (fun t => seg trnR w (v t) a c) (uv (cx_trn F (T (a + 2))))

/-- The factors of the left end, which is open if `p = 1`. The right end is open if `q = 1`. -/
def fac (p q : ℕ) (w : Word) (y x s : ℝ) (j : ℕ) : ℝ := letI v := trk w y x
  if p = 1 then 1 else (if j = 0 then 2 * cos (v 0) else cos (v 2)) / (5 * pvt w v 1 s (seg slp w v 1 (w.length + q)))

structure Core (U : Set ℂ) (p q : ℕ) (w : Word) (Y X : ℝ → ℝ) (Z : ℕ → ℝ) : Prop where
  shape : Shape p w
  idx : p ≤ 1 ∧ q = (w.length + p + 1) % 2 ∧ 3 ≤ w.length + p + q
  le (j : ℕ) (s : ℝ) (hj : j ≤ 1 := by decide) (hs : |1 + s| ≤ j := by simp) : HLe U (fun t => letI K K := seg K w (trk w (Y t) (X t)) (1 - p) (w.length + q)
    (if j = 0 then 5 * K rho else K qq) * (fac p q w (Y t) (X t) s j * fac q p w.reverse (X t) (Y t) s j)) (Z j)

def Mom (U : Set ℂ) (σ : ℝ) (A : ℝ → ℕ → ℝ) (ρ : ℝ) : Prop := ∃ a : ℕ → ℝ, (∀ n, HLe U (A · n) (a n)) ∧ ∑ n ∈ range ord, σ ^ n * a n ≤ ρ

def line (S : Sur) (Z : ℕ → ℕ → ℝ) (w : Word) (y x : ℝ) (n : ℕ) : ℝ := letI x' := trk w y x (S.len + 1)
  ∑ m ∈ range ord, ∑ j ∈ range ord, Z j m * ((x' - S.col.c) / S.col.R) ^ j * (m.choose n * (slp w y x - slp (w.take S.len) y x') ^ (m - n))

/-- The moments at a slot, with its rows combined by `Λ`. -/
def row (e : ℕ) (Λ : (ℕ → ℝ) → ℝ) (w : Word) (y x : ℝ) (n : ℕ) : ℝ :=
  ∑ k ∈ range (ev_deg e), line (cert.sur z_coef (ev_node e k)) (fun j m => Λ (z_coef (ev_node e k) · j m)) w y x n

def onCore (R : Word → ℝ → ℝ → ℕ → ℝ) (c : ℕ) (w : Word) (y x : ℝ) : ℕ → ℝ := R (subW w 0 c) (trk w y x 0) (trk w y x c)

def size (Z : ℕ → ℕ → ℝ) (ξ κ : ℝ) : ℝ := ∑ m ∈ range ord, ∑ j ∈ range ord, Z j m * ξ ^ j * κ ^ m

def tch (P : Pin) (M i : ℕ) (y : ℝ) : ℝ := if i < M then cheb i ((y - P.c) / P.h) else 0

def poly (P : Pin) (M : ℕ) (y : ℝ) (Z : ℕ → ℝ) : ℝ := ∑ i ∈ range ord, tch P M i y * Z i

/-- `densCO` or `densOO`, with any moments `R` on the right. -/
def kern (p : ℕ) (w : Word) (S : List Sur) (R : Word → ℝ → ℝ → ℕ → ℝ) (y x : ℝ) : ℝ :=
  if p = 0 then pairing w.tail (trk w y x 1) x (closedMom w y x) (R w.tail.reverse x (trk w y x 1))
  else pairing w y x (mom S w y x) (R w.reverse x y)

variable {U : Set ℂ} {w : Word} {v A B : ℝ → ℕ → ℝ} {E Z : ℕ → ℝ} {f Y X : ℝ → ℝ} {p q a b c d e i j m n M : ℕ} {σ ρ γ ξ κ s y x : ℝ}

theorem seg_reverse (hw : Shape p w) (a b c d : ℕ) (H : a + d = w.length + 1 ∧ c + b = w.length + 1 := by omega) (K) :
    seg K w.reverse (trk w.reverse x y) b d = seg (fun w y x => K w.reverse x y) w (trk w y x) a c := by
  rw [seg, seg, subW_reverse H.1 H.2, hw.trk_reverse (j := c) (by omega), hw.trk_reverse (j := a) (by omega)]

theorem fac_reverse (hw : Shape p w) (H : p ≤ 1 ∧ 0 < w.length) : letI v := trk w y x; letI n := w.length
    fac 0 p w.reverse x y s j = (if j = 0 then 2 * cos (v (n + 1)) else cos (v (n - 1))) / (5 * pvt w v n (seg slpR w v (1 - p) n) s) := by
  rw [fac, if_neg zero_ne_one, pvt, pvt, w.length_reverse, seg_reverse hw (1 - p) 1 w.length _ (by omega), hw.trk_reverse (zero_add _), hw.trk_reverse (add_comm ..),
    hw.trk_reverse (j := w.length - 1) (by omega), nth_reverse (add_comm ..), hw.trk_reverse (i := 1 - 1) (zero_add _), sub_right_comm]
  rfl

theorem HLe.cast' (h : HLe U f ρ) (e : ∀ t, X t = f t := by intros; ring) (e' : γ = ρ := by ring) : HLe U X γ := e' ▸ h.congr e

theorem State.of_links {T : ℕ → ℕ} (h0 : T c = 0) (a : ℕ) (S : ∀ t, Seg w (v t) a c) (h : ∀ k, a < k ∧ k < c ∧ a % 2 = k % 2 →
    ∃ F G g m, LinkAt U w v k F G g m ∧ cx_back F G g m (T (k + 2)) = T k ∧ T k ≠ 1) : State U w v T a c := by
  have idx := (S 0).idx
  --> idx : a < c ∧ c ≤ List.length w + 1 ∧ a % 2 = c % 2
  have zero {i} : Ext U (Disc i) fun _ => 0 := .const (by simp [Disc])
  --> zero : ∀ {i : ℕ}, Ext U (Disc i) fun x => 0
  have one t := ((S t).move a (a + 2)).single
  --> one : ∀ (t : ℝ), seg L.slp w (v t) a (a + 2) = 0 ∧ seg L.slpR w (v t) a (a + 2) = 0 ∧ seg L.trn w (v t) a (a + 2) = 1 ∧ seg L.trnR w (v t) a (a + 2) = 1 ∧ seg qq w (v t) a (a + 2) = 1 ∧ seg rho w (v t) a (a + 2) = bb (v t (a + 1))
  obtain rfl | lt : a + 2 = c ∨ a + 2 < c := by omega
  --> ⊢ State U w v T a (a + 2)
  · refine ⟨fun b H => ⟨_, zero, by simp [show b = a + 2 by omega, one]⟩, fun b H => ⟨_, .zero (by positivity), by simp [show b = a by omega]⟩, by omega, ?_, ?_⟩
    --> ⊢ ∀ (F : ℕ), HLe U (fun t => cos (v t (a + 1))) (uv F) → HLe U (fun t => seg L.trn w (v t) a (a + 2)) (uv (cx_trn F (T (a + 2))))
    all_goals simp [one, cx_trn, h0, HLe.const']
  have ih := of_links h0 (a + 2) (fun t => (S t).move _ _) fun k H => h k (by omega)
  --> ih : State U w v T (a + 2) c
  obtain ⟨F, G, g, m, l, e, ne⟩ := h (a + 2) (by omega)
  --> F G g m : ℕ;  l : LinkAt U w v (a + 2) F G g m;  e : cx_back F G g m (T (a + 2 + 2)) = T (a + 2)
  --> ne : T (a + 2) ≠ 1
  obtain ⟨ne, ok, hi, hz, hs⟩ := back_spec e ne
  --> ne : T (a + 2) ≠ 0;  ok : cx_inv F G g m (cx_i (T (a + 2 + 2))) 0 1 < 2 ^ 34
  --> hi : cx_inv F G g m (cx_i (T (a + 2 + 2))) 0 1 ≤ 2 ^ 14 * cx_i (T (a + 2))
  --> hz : ↑(cx_inv F G g m (cx_i (T (a + 2 + 2))) 0 1) / 2 ^ 30 * uv (cx_trn (cx_abs G) (T (a + 2 + 2))) ≤ uv (cx_z (T (a + 2)))
  --> hs : ↑(cx_s (T (a + 2 + 2))) / 65536 + ↑(cx_inv F G g m (cx_i (T (a + 2 + 2))) 0 1) / 2 ^ 30 * uv (cx_trn (cx_abs G) (T (a + 2 + 2))) * uv (cx_trn (cx_abs G) (T (a + 2 + 2))) ≤ ↑(cx_s (T (a + 2))) / 65536
  have inv b (H : a + 2 < b ∧ b ≤ c ∧ (a + 2) % 2 = b % 2) : Ext U (Disc (cx_inv F G g m (cx_i (T (a + 2 + 2))) 0 1))
      fun t => (5 * pvt w (v t) (a + 2) 0 (seg L.slp w (v t) (a + 2) b))⁻¹ := (ih.1 b H).elim fun J h =>
    (l.piv (κ := 1) le_rfl (by simp) (h.1.mono disc_load) ok).congr fun t _ => congrArg _ (by rw [pvt, h.2, bb, bb]; ring)
  generalize cx_inv .. = i at *
  --> i : ℕ;  ok : i < 2 ^ 34;  hi : i ≤ 2 ^ 14 * cx_i (T (a + 2))
  --> hz : ↑i / 2 ^ 30 * uv (cx_trn (cx_abs G) (T (a + 2 + 2))) ≤ uv (cx_z (T (a + 2)))
  --> hs : ↑(cx_s (T (a + 2 + 2))) / 65536 + ↑i / 2 ^ 30 * … * … ≤ ↑(cx_s (T (a + 2))) / 65536
  --> inv : ∀ (b : ℕ), … → Ext U (Disc i) …
  clear h e ok
  have I := (inv c (by omega)).disc
  --> I : HLe U (fun t => (5 * pvt w (v t) (a + 2) 0 (seg L.slp w (v t) (a + 2) c))⁻¹) (↑i / 2 ^ 30)
  have tr := ih.4 _ l.2.cos
  --> tr : HLe U (fun t => seg L.trn w (v t) (a + 2) c) (uv (cx_trn (cx_abs G) (T (a + 2 + 2))))
  have z := (I.mul tr).mono hz
  --> z : HLe U (fun t => (5 * pvt w (v t) (a + 2) 0 (seg L.slp w (v t) (a + 2) c))⁻¹ * seg L.trn w (v t) (a + 2) c) (uv (cx_z (T (a + 2))))
  have C t := (S t).cons lt
  have R t := ((S t).move (a + 2) c).rho_eq_trnR.symm.trans ((S t).move _ _).rho_eq_trn
  --> R : ∀ (t : ℝ), bb (v t (a + 2 + 1)) * seg L.trnR w (v t) (a + 2) c = bb (v t (c - 1)) * seg L.trn w (v t) (a + 2) c
  refine ⟨fun b H => ?_, fun b H => ?_, fun b H => ⟨ne, ?_⟩, fun F h => ?_, fun F h => ?_⟩
  --> b : ℕ;  H : a < b ∧ b ≤ c ∧ a % 2 = b % 2
  --> ⊢ ∃ J, Ext U (Disc (2 ^ 14 * cx_i (T (a + 2)))) J ∧ ∀ (t : ℝ), seg L.slp w (v t) a b = cos (v t (a + 1)) * J t
  · obtain rfl | k := eq_or_ne b (a + 2)
    --> H : a < a + 2 ∧ a + 2 ≤ c ∧ a % 2 = (a + 2) % 2
    --> ⊢ ∃ J, … ∧ ∀ (t : ℝ), seg L.slp w (v t) a (a + 2) = cos (v t (a + 1)) * J t
    · exact ⟨_, zero, by simp [one]⟩
    --> k : b ≠ a + 2
    exact ⟨_, (inv b (by omega)).mono (disc_mono hi), fun t => by rw [(((S t).move a b).cons (by omega)).1, bb]; /-> t : ℝ  ⊢ cos (v t (a + 1)) / 5 / pvt w (v t) (a + 2) 0 (seg L.slp w (v t) (a + 2) b) = cos (v t (a + 1)) * (5 * pvt w (v t) (a + 2) 0 (seg L.slp w (v t) (a + 2) b))⁻¹ -/ ring⟩
  --> b : ℕ;  H : a ≤ b ∧ b < c ∧ a % 2 = b % 2
  --> ⊢ ∃ J, HLe U J (↑(cx_s (T (a + 2))) / 65536) ∧ ∀ (t : ℝ), seg L.slpR w (v t) a c = seg L.slpR w (v t) b c + cos (v t (c - 1)) * J t
  · obtain rfl | k := eq_or_ne b a
    --> S : ∀ (t : ℝ), Seg w (v t) b c;  idx : b < c ∧ c ≤ List.length w + 1 ∧ b % 2 = c % 2
    --> one : ∀ (t : ℝ), seg L.slp w (v t) b (b + 2) = 0 ∧ seg L.slpR w (v t) b (b + 2) = 0 ∧ seg L.trn w (v t) b (b + 2) = 1 ∧ seg L.trnR w (v t) b (b + 2) = 1 ∧ seg qq w (v t) b (b + 2) = 1 ∧ seg rho w (v t) b (b + 2) = bb (v t (b + 1))
    --> lt : b + 2 < c;  ih : State U w v T (b + 2) c;  l : LinkAt U w v (b + 2) F G g m;  ne✝ : T (b + 2) ≠ 1
    --> ne : T (b + 2) ≠ 0;  hi : i ≤ 2 ^ 14 * cx_i (T (b + 2))
    --> hz : ↑i / 2 ^ 30 * uv (cx_trn (cx_abs G) (T (b + 2 + 2))) ≤ uv (cx_z (T (b + 2)))
    --> hs : ↑(cx_s (T (b + 2 + 2))) / 65536 + ↑i / 2 ^ 30 * uv (cx_trn (cx_abs G) (T (b + 2 + 2))) * uv (cx_trn (cx_abs G) (T (b + 2 + 2))) ≤ ↑(cx_s (T (b + 2))) / 65536
    --> inv : ∀ (b_1 : ℕ), b + 2 < b_1 ∧ b_1 ≤ c ∧ (b + 2) % 2 = b_1 % 2 → Ext U (Disc i) fun t => (5 * pvt w (v t) (b + 2) 0 (seg L.slp w (v t) (b + 2) b_1))⁻¹
    --> I : HLe U (fun t => (5 * pvt w (v t) (b + 2) 0 (seg L.slp w (v t) (b + 2) c))⁻¹) (↑i / 2 ^ 30)
    --> tr : HLe U (fun t => seg L.trn w (v t) (b + 2) c) (uv (cx_trn (cx_abs G) (T (b + 2 + 2))))
    --> z : HLe U (fun t => (5 * pvt w (v t) (b + 2) 0 (seg L.slp w (v t) (b + 2) c))⁻¹ * seg L.trn w (v t) (b + 2) c) (uv (cx_z (T (b + 2))))
    --> R : ∀ (t : ℝ), bb (v t (b + 2 + 1)) * seg L.trnR w (v t) (b + 2) c = bb (v t (c - 1)) * seg L.trn w (v t) (b + 2) c
    --> H : b ≤ b ∧ b < c ∧ b % 2 = b % 2
    --> ⊢ ∃ J, HLe U J (↑(cx_s (T (b + 2))) / 65536) ∧ ∀ (t : ℝ), seg L.slpR w (v t) b c = …
    · exact ⟨_, .zero (by positivity), by simp⟩
    --> k : b ≠ a
    obtain ⟨J, hJ, e⟩ := ih.2 b (by omega)
    --> J : ℝ → ℝ;  hJ : HLe U J (↑(cx_s (T (a + 2 + 2))) / 65536)
    --> e : ∀ (t : ℝ), seg L.slpR w (v t) (a + 2) c = seg L.slpR w (v t) b c + cos (v t (c - 1)) * J t
    refine ⟨_, (hJ.add ((I.mul tr).mul tr)).mono hs, fun t => ?_⟩
    --> t : ℝ
    --> ⊢ seg L.slpR w (v t) a c = seg L.slpR w (v t) b c + cos (v t (c - 1)) * (J t + (5 * pvt w (v t) (a + 2) 0 (seg L.slp w (v t) (a + 2) c))⁻¹ * seg L.trn w (v t) (a + 2) c * seg L.trn w (v t) (a + 2) c)
    rw [(C t).2.1, e, ((S t).move (a + 2) c).qq_eq, div_mul_eq_mul_div, mul_left_comm, R, bb]; /-> ⊢ seg L.slpR w (v t) b c + cos (v t (c - 1)) * J t + seg L.trn w (v t) (a + 2) c * (cos (v t (c - 1)) / 5 * seg L.trn w (v t) (a + 2) c) / … = seg L.slpR w (v t) b c + cos (v t (c - 1)) * (J t + (5 * pvt w (v t) (a + 2) 0 (seg L.slp w (v t) (a + 2) c))⁻¹ * seg L.trn w (v t) (a + 2) c * seg L.trn w (v t) (a + 2) c) -/ ring
  --> b : ℕ;  H : a < b ∧ b < c ∧ a % 2 = b % 2
  --> ⊢ ∃ J, HLe U J (↑(cx_i (T b)) / 65536 * (uv (cx_z (T (a + 2))) / uv (cx_z (T b))) ^ 2) ∧ ∀ (t : ℝ), seg L.slp w (v t) a c = seg L.slp w (v t) a b + cos (v t (a + 1)) * J t
  · obtain rfl | k := eq_or_ne b (a + 2)
    --> H : a < a + 2 ∧ a + 2 < c ∧ a % 2 = (a + 2) % 2
    --> ⊢ ∃ J, HLe U J (↑(cx_i (T (a + 2))) / 65536 * (uv (cx_z (T (a + 2))) / uv (cx_z (T (a + 2)))) ^ 2) ∧ ∀ (t : ℝ), seg L.slp w (v t) a c = seg L.slp w (v t) a (a + 2) + cos (v t (a + 1)) * J t
    · exact ⟨_, I.mono (by grw [hi, div_self (uv_pos _).ne']; push_cast; linarith only), fun t => by rw [(C t).1, (one t).1, bb]; /-> t : ℝ  ⊢ cos (v t (a + 1)) / 5 / pvt w (v t) (a + 2) 0 (seg L.slp w (v t) (a + 2) c) = 0 + cos (v t (a + 1)) * (5 * pvt w (v t) (a + 2) 0 (seg L.slp w (v t) (a + 2) c))⁻¹ -/ ring⟩
    --> k : b ≠ a + 2
    obtain ⟨ne, J, hJ, e⟩ := ih.3 b (by omega)
    --> ne : T (a + 2 + 2) ≠ 0;  J : ℝ → ℝ
    --> hJ : HLe U J (↑(cx_i (T b)) / 65536 * (uv (cx_z (T (a + 2 + 2))) / uv (cx_z (T b))) ^ 2)
    --> e : ∀ (t : ℝ), seg L.slp w (v t) (a + 2) c = seg L.slp w (v t) (a + 2) b + cos (v t (a + 2 + 1)) * J t
    refine ⟨_, (((I.mul (inv b (by omega)).disc).mul (l.2.cos.pow 2)).mul hJ).mono ?_, fun t => eq_add_of_sub_eq' ?_⟩
    --> ⊢ ↑i / 2 ^ 30 * (↑i / 2 ^ 30) * uv (cx_abs G) ^ 2 * (↑(cx_i (T b)) / 65536 * (uv (cx_z (T (a + 2 + 2))) / uv (cx_z (T b))) ^ 2) ≤ ↑(cx_i (T b)) / 65536 * …
    · grw [← hz, cx_trn, if_neg ne, ← uv_mul]; /-> ⊢ … ≤ ↑(cx_i (T b)) / 65536 * (↑i / 2 ^ 30 * (uv (cx_abs G) * uv (cx_z (T (a + 2 + 2)))) / uv (cx_z (T b))) ^ 2 -/ exact le_of_eq (by ring)
    --> t : ℝ
    --> ⊢ seg L.slp w (v t) a c - seg L.slp w (v t) a b = cos (v t (a + 1)) * ((5 * pvt w (v t) (a + 2) 0 (seg L.slp w (v t) (a + 2) c))⁻¹ * (5 * pvt w (v t) (a + 2) 0 (seg L.slp w (v t) (a + 2) b))⁻¹ * cos (v t (a + 2 + 1)) ^ 2 * J t)
    have ne c H := ((((S t).move (a + 2) c H).abs_rho_le_left (s := 0) (by omega) (by simp)).trans_lt' (c := 0) (by positivity)).ne'
    --> ne : ∀ (c_1 : ℕ), (a < c ∧ c ≤ List.length w + 1 ∧ a % 2 = c % 2 → a + 2 < c_1 ∧ c_1 ≤ List.length w + 1 ∧ (a + 2 + (a + 1)) % 2 = 1 ∧ (c_1 + (a + 1)) % 2 = 1) → pvt w (v t) (a + 2) 0 (seg L.slp w (v t) (a + 2) c_1) ≠ 0
    rw [(C t).1, (((S t).move a b).cons (by omega)).1, div_sub_div _ _ (ne _ (by omega)) (ne _ (by omega)), mul_inv, mul_inv, div_eq_mul_inv, mul_inv]
    --> ⊢ (bb (v t (a + 1)) * … - pvt w (v t) (a + 2) 0 (seg L.slp w (v t) (a + 2) c) * bb (v t (a + 1))) * ((pvt w (v t) (a + 2) 0 (seg L.slp w (v t) (a + 2) c))⁻¹ * (pvt w (v t) (a + 2) 0 (seg L.slp w (v t) (a + 2) b))⁻¹) = cos (v t (a + 1)) * (5⁻¹ * (pvt w (v t) (a + 2) 0 (seg L.slp w (v t) (a + 2) c))⁻¹ * (5⁻¹ * (pvt w (v t) (a + 2) 0 (seg L.slp w (v t) (a + 2) b))⁻¹) * cos (v t (a + 2 + 1)) ^ 2 * J t)
    simp only [pvt, bb, e]; ring
  --> l : LinkAt U w v (a + 2) F✝ G g m;  h : HLe U (fun t => cos (v t (a + 1))) (uv F)
  --> ⊢ HLe U (fun t => seg L.trn w (v t) a c) (uv (cx_trn F (T (a + 2))))
  all_goals rw [cx_trn, if_neg ne]; refine (h.mul z).cast (fun t => ?_) (uv_mul ..)
  --> t : ℝ
  --> ⊢ seg L.trn w (v t) a c = cos (v t (a + 1)) * ((5 * pvt w (v t) (a + 2) 0 (seg L.slp w (v t) (a + 2) c))⁻¹ * seg L.trn w (v t) (a + 2) c)
  · rw [(C t).2.2.1, bb]; /-> ⊢ cos (v t (a + 1)) / 5 / … * seg L.trn w (v t) (a + 2) c = cos (v t (a + 1)) * ((5 * pvt w (v t) (a + 2) 0 (seg L.slp w (v t) (a + 2) c))⁻¹ * seg L.trn w (v t) (a + 2) c) -/ ring
  --> h : HLe U (fun t => cos (v t (c - 1))) (uv F);  t : ℝ
  --> ⊢ seg L.trnR w (v t) a c = cos (v t (c - 1)) * ((5 * pvt w (v t) (a + 2) 0 (seg L.slp w (v t) (a + 2) c))⁻¹ * seg L.trn w (v t) (a + 2) c)
  · rw [(C t).2.2.2.1, div_mul_eq_mul_div, R, bb]; /-> ⊢ cos (v t (c - 1)) / 5 * seg L.trn w (v t) (a + 2) c / … = cos (v t (c - 1)) * ((5 * pvt w (v t) (a + 2) 0 (seg L.slp w (v t) (a + 2) c))⁻¹ * seg L.trn w (v t) (a + 2) c) -/ ring
termination_by c - a

namespace State
variable {T : ℕ → ℕ} {F F' G G' H H' g g' m' : ℕ}

theorem left (S : State U w v T a c) (h : HLe U (fun t => cos (v t (a + 1))) (uv F)) (b : ℕ) (H : a < b ∧ b ≤ c ∧ a % 2 = b % 2) :
    HLe U (fun t => seg L.slp w (v t) a c - seg L.slp w (v t) a b) (uv (cx_delta F (T (a + 2)) (T b))) := by
  obtain rfl | ne := eq_or_ne b c
  --> S : State U w v T a b;  H : a < b ∧ b ≤ b ∧ a % 2 = b % 2
  --> ⊢ HLe U (fun t => seg L.slp w (v t) a b - seg L.slp w (v t) a b) (uv (cx_delta F (T (a + 2)) (T b)))
  · simp [HLe.zero]
  --> ne : b ≠ c
  obtain ⟨-, J, hJ, e⟩ := S.delta b (by omega)
  --> J : ℝ → ℝ;  hJ : HLe U J (↑(cx_i (T b)) / 65536 * (uv (cx_z (T (a + 2))) / uv (cx_z (T b))) ^ 2)
  --> e : ∀ (t : ℝ), seg L.slp w (v t) a c = seg L.slp w (v t) a b + cos (v t (a + 1)) * J t
  refine (h.mul hJ).cast (fun t => sub_eq_of_eq_add' (e t)) ?_
  --> ⊢ uv F * (↑(cx_i (T b)) / 65536 * (uv (cx_z (T (a + 2))) / uv (cx_z (T b))) ^ 2) ≤ uv (cx_delta F (T (a + 2)) (T b))
  unlet cx_delta
  --> d : ℕ;  d_ : d = ub_div (cx_z (T (a + 2))) (cx_z (T b))
  --> ⊢ … ≤ uv (ub_mul (ub_mul F (cx_log (2 ^ 14 * cx_i (T b)))) (ub_mul d d))
  grw [← uv_mul, ← uv_mul, ← uv_mul, uv_div, ← d_, ← log_spec]; push_cast; /-> ⊢ uv F * (↑(cx_i (T b)) / 65536 * uv d ^ 2) ≤ uv F * (16384 * ↑(cx_i (T b)) / 2 ^ 30) * (uv d * uv d) -/ linarith only

theorem right (S : State U w v T a c) (h : HLe U (fun t => cos (v t (c - 1))) (uv F)) (b : ℕ) (H : a ≤ b ∧ b < c ∧ a % 2 = b % 2) :
    HLe U (fun t => seg L.slpR w (v t) a c - seg L.slpR w (v t) b c) (uv (ub_mul F (cx_log (2 ^ 14 * cx_s (T (a + 2)))))) :=
  (S.slpR b H).elim fun _ k => (h.mul k.1).cast (fun t => sub_eq_of_eq_add' (k.2 t)) (by grw [← uv_mul, ← log_spec]; push_cast; /-> ⊢ uv F * (↑(cx_s (T (a + 2))) / 65536) ≤ uv F * (16384 * ↑(cx_s (T (a + 2))) / 2 ^ 30) -/ linarith only)

theorem core {Z : ℕ → ℕ} (S : State U w (fun t => trk w (Y t) (X t)) T (1 - p) (w.length + q)) (hw : Shape p w)
    (idx : p ≤ 1 ∧ q = (w.length + p + 1) % 2 ∧ 3 ≤ w.length + p + q) (e : T (1 - p + 2) = i) : letI v t := trk w (Y t) (X t)
    HLe U (fun t => cos (v t (1 - p + 1))) (uv H) → HLe U (fun t => cos (v t (w.length + q - 1))) (uv H') →
    (p = 0 → LinkAt U w v 1 F G g m) → (q = 0 → LinkAt U w v w.length G' F' g' m') → (∀ j < 2,
      letI E := if p = 1 then ub_one else cx_shut F G g m (cx_i i) 0 j; letI E' := if q = 1 then ub_one else cx_shut F' G' g' m' (cx_s i) (cx_s i) j
      E < 2 ^ 41 ∧ E' < 2 ^ 41 ∧ Z j = ub_mul (ub_mul (if j = 0 then H else cx_trn H i) (cx_trn H' i)) (ub_mul E E')) →
    Core U p q w Y X fun j => uv (Z j) := fun h h' l l' hZ => ⟨hw, idx, fun j s hj hs => by
  --> ⊢ HLe U (fun t => (if j = 0 then 5 * (fun K => seg K w (trk w (Y t) (X t)) (1 - p) (List.length w + q)) rho else (fun K => seg K w (trk w (Y t) (X t)) (1 - p) (List.length w + q)) qq) * (fac p q w (Y t) (X t) s j * fac q p (List.reverse w) (X t) (Y t) s j)) (uv (Z j))
  obtain ⟨k, k', hZ⟩ := hZ j (Nat.lt_succ_of_le hj)
  --> k : (if p = 1 then ub_one else cx_shut F G g m (cx_i i) 0 j) < 2 ^ 41
  --> k' : (if q = 1 then ub_one else cx_shut F' G' g' m' (cx_s i) (cx_s i) j) < 2 ^ 41
  --> hZ : Z j = ub_mul (ub_mul (if j = 0 then H else cx_trn H i) (cx_trn H' i)) (ub_mul (if p = 1 then ub_one else cx_shut F G g m (cx_i i) 0 j) (if q = 1 then ub_one else cx_shut F' G' g' m' (cx_s i) (cx_s i) j))
  subst e
  --> k : (if p = 1 then ub_one else cx_shut F G g m (cx_i (T (1 - p + 2))) 0 j) < 2 ^ 41
  --> k' : (if q = 1 then ub_one else cx_shut F' G' g' m' (cx_s (T (1 - p + 2))) (cx_s (T (1 - p + 2))) j) < 2 ^ 41
  --> hZ : Z j = ub_mul (ub_mul (if j = 0 then H else cx_trn H (T (1 - p + 2))) (cx_trn H' (T (1 - p + 2)))) (ub_mul (if p = 1 then ub_one else cx_shut F G g m (cx_i (T (1 - p + 2))) 0 j) (if q = 1 then ub_one else cx_shut F' G' g' m' (cx_s (T (1 - p + 2))) (cx_s (T (1 - p + 2))) j))
  have mul {f g a b} (hf : HLe U f (uv a)) (hg : HLe U g (uv b)) := (hf.mul hg).mono (uv_mul ..)
  --> mul : ∀ {f g : ℝ → ℝ} {a b : ℕ}, HLe U f (uv a) → HLe U g (uv b) → HLe U (fun t => f t * g t) (uv (ub_mul a b))
  refine hZ ▸ mul ?_ (mul ?_ ?_) <;> clear hZ
  --> hZ : ∀ j < 2, … < 2 ^ 41 ∧ … < 2 ^ 41 ∧ Z j = ub_mul (ub_mul (if j = 0 then H else cx_trn H (T (1 - p + 2))) (cx_trn H' (T (1 - p + 2)))) (ub_mul (if p = 1 then ub_one else cx_shut F G g m (cx_i (T (1 - p + 2))) 0 j) (if q = 1 then ub_one else cx_shut F' G' g' m' (cx_s (T (1 - p + 2))) (cx_s (T (1 - p + 2))) j))
  --> ⊢ HLe U (fun t => if j = 0 then … else …) (uv (ub_mul (if j = 0 then H else cx_trn H (T (1 - p + 2))) (cx_trn H' (T (1 - p + 2)))))
  · have s t := hw.seg (hw.isTrack (Y t) (X t)) (1 - p) (w.length + q)
    --> hs : |1 + s✝| ≤ ↑j;  s : ∀ (t : ℝ), Seg w (trk w (Y t) (X t)) (1 - p) (List.length w + q)
    split
    --> h✝ : j = 0  ⊢ HLe U (fun t => …) (uv (ub_mul H (cx_trn H' (T (1 - p + 2)))))
    exacts [(mul h (S.trnR _ h')).congr fun t => by simp only [(s t).rho_eq_trnR, bb]; ring, (mul (S.trn _ h) (S.trnR _ h')).congr fun t => (s t).qq_eq]
  --> hZ : ∀ j < 2, … < 2 ^ 41 ∧ … < 2 ^ 41 ∧ Z j = ub_mul (ub_mul (if j = 0 then H else cx_trn H (T (1 - p + 2))) (cx_trn H' (T (1 - p + 2)))) (ub_mul (if p = 1 then ub_one else cx_shut F G g m (cx_i (T (1 - p + 2))) 0 j) (if q = 1 then ub_one else cx_shut F' G' g' m' (cx_s (T (1 - p + 2))) (cx_s (T (1 - p + 2))) j))
  --> ⊢ HLe U (fun t => fac p q w (Y t) (X t) s j) (uv (if p = 1 then ub_one else cx_shut F G g m (cx_i (T (1 - p + 2))) 0 j))
  · obtain rfl | rfl := Nat.le_one_iff_eq_zero_or_eq_one.1 idx.1; swap
    --> S : State U w (fun t => trk w (Y t) (X t)) T (1 - 1) (List.length w + q);  hw : Shape 1 w
    --> idx : 1 ≤ 1 ∧ q = (List.length w + 1 + 1) % 2 ∧ 3 ≤ List.length w + 1 + q
    --> h : HLe U (fun t => cos ((fun t => trk w (Y t) (X t)) t (1 - 1 + 1))) (uv H)
    --> l : 1 = 0 → LinkAt U w (fun t => trk w (Y t) (X t)) 1 F G g m
    --> k : (if 1 = 1 then ub_one else cx_shut F G g m (cx_i (T (1 - 1 + 2))) 0 j) < 2 ^ 41
    --> k' : (if q = 1 then ub_one else cx_shut F' G' g' m' (cx_s (T (1 - 1 + 2))) (cx_s (T (1 - 1 + 2))) j) < 2 ^ 41
    --> ⊢ HLe U (fun t => fac 1 q w (Y t) (X t) s j) (uv (if 1 = 1 then ub_one else cx_shut F G g m (cx_i (T (1 - 1 + 2))) 0 j))
    · simp [fac, HLe.const']
    --> S : State U w (fun t => trk w (Y t) (X t)) T (1 - 0) (List.length w + q);  hw : Shape 0 w
    --> idx : 0 ≤ 1 ∧ q = (List.length w + 0 + 1) % 2 ∧ 3 ≤ List.length w + 0 + q
    --> h : HLe U (fun t => cos ((fun t => trk w (Y t) (X t)) t (1 - 0 + 1))) (uv H)
    --> l : 0 = 0 → LinkAt U w (fun t => trk w (Y t) (X t)) 1 F G g m
    --> k : (if 0 = 1 then ub_one else cx_shut F G g m (cx_i (T (1 - 0 + 2))) 0 j) < 2 ^ 41
    --> k' : (if q = 1 then ub_one else cx_shut F' G' g' m' (cx_s (T (1 - 0 + 2))) (cx_s (T (1 - 0 + 2))) j) < 2 ^ 41
    --> ⊢ HLe U (fun t => fac 0 q w (Y t) (X t) s j) (uv (if 0 = 1 then ub_one else cx_shut F G g m (cx_i (T (1 - 0 + 2))) 0 j))
    obtain ⟨J, hJ, e⟩ := S.slp (w.length + q) (by clear k k'; /-> ⊢ 1 - 0 < List.length w + q ∧ List.length w + q ≤ List.length w + q ∧ (1 - 0) % 2 = (List.length w + q) % 2 -/ omega)
    --> J : ℝ → ℝ;  hJ : Ext U (Disc (2 ^ 14 * cx_i (T (1 - 0 + 2)))) J
    --> e : ∀ (t : ℝ), seg L.slp w (trk w (Y t) (X t)) (1 - 0) (List.length w + q) = cos (trk w (Y t) (X t) (1 - 0 + 1)) * J t
    rw [if_neg zero_ne_one] at k ⊢
    --> k : cx_shut F G g m (cx_i (T (1 - 0 + 2))) 0 j < 2 ^ 41
    --> ⊢ HLe U (fun t => fac 0 q w (Y t) (X t) s j) (uv (cx_shut F G g m (cx_i (T (1 - 0 + 2))) 0 j))
    exact (Link.shut (l rfl) hj hs (hJ.mono disc_load) k).congr fun t => congrArg (HDiv.hDiv _) (by erw [pvt, e]; simp only [bb]; /-> t : ℝ  ⊢ 5 * ((nth w 1).along (trk w (Y t) (X t) 1) - cos (trk w (Y t) (X t) (1 - 1)) / 5 * (1 + s) - cos (trk w (Y t) (X t) (1 + 1)) / 5 * (1 + cos (trk w (Y t) (X t) (1 - 0 + 1)) * J t)) = 5 * (nth w 1).along (trk w (Y t) (X t) 1) - (1 + s) * cos (trk w (Y t) (X t) (1 - 1)) - cos (trk w (Y t) (X t) (1 + 1)) - cos (trk w (Y t) (X t) (1 + 1)) ^ 2 * J t -/ ring)
  --> hZ : ∀ j < 2, … < 2 ^ 41 ∧ … < 2 ^ 41 ∧ Z j = ub_mul (ub_mul (if j = 0 then H else cx_trn H (T (1 - p + 2))) (cx_trn H' (T (1 - p + 2)))) (ub_mul (if p = 1 then ub_one else cx_shut F G g m (cx_i (T (1 - p + 2))) 0 j) (if q = 1 then ub_one else cx_shut F' G' g' m' (cx_s (T (1 - p + 2))) (cx_s (T (1 - p + 2))) j))
  --> ⊢ HLe U (fun t => …) (uv (if q = 1 then ub_one else cx_shut F' G' g' m' (cx_s (T (1 - p + 2))) (cx_s (T (1 - p + 2))) j))
  obtain rfl | rfl : q = 1 ∨ q = 0 := by clear k k'; omega
  --> ⊢ HLe U (fun t => fac 1 p (List.reverse w) (X t) (Y t) s j) (uv (if 1 = 1 then ub_one else …))
  · simp [fac, HLe.const']
  --> ⊢ HLe U (fun t => fac 0 p (List.reverse w) (X t) (Y t) s j) (uv (if 0 = 1 then ub_one else …))
  obtain ⟨a, ha, le⟩ : ∃ a, w.length = a + 2 ∧ 1 - p ≤ a ∧ (1 - p) % 2 = a % 2 := ⟨w.length - 2, by clear k k'; /-> ⊢ List.length w = List.length w - 2 + 2 ∧ 1 - p ≤ List.length w - 2 ∧ (1 - p) % 2 = (List.length w - 2) % 2 -/ omega⟩
  obtain ⟨J, hJ, e⟩ := S.slpR a ⟨le.1, by simp [ha], le.2⟩
  --> J : ℝ → ℝ;  hJ : HLe U J (↑(cx_s (T (1 - p + 2))) / 65536)
  --> e : ∀ (t : ℝ), seg L.slpR w (trk w (Y t) (X t)) (1 - p) (List.length w + 0) = seg L.slpR w (trk w (Y t) (X t)) a (List.length w + 0) + cos (trk w (Y t) (X t) (List.length w + 0 - 1)) * J t
  rw [if_neg zero_ne_one] at k' ⊢
  --> k' : cx_shut F' G' g' m' (cx_s (T (1 - p + 2))) (cx_s (T (1 - p + 2))) j < 2 ^ 41
  --> ⊢ HLe U … (uv (cx_shut F' G' g' m' (cx_s (T (1 - p + 2))) (cx_s (T (1 - p + 2))) j))
  refine ((Link.symm (l' rfl)).shut hj hs (hJ.2.mono ball_load) k').congr fun t => (fac_reverse hw ⟨idx.1, by simp [ha]⟩).trans (congrArg _ ?_)
  --> t : ℝ
  --> ⊢ 5 * pvt w (trk w (Y t) (X t)) (List.length w) (seg L.slpR w (trk w (Y t) (X t)) (1 - p) (List.length w)) s = 5 * (nth w (List.length w)).along ((fun t => trk w (Y t) (X t)) t (List.length w)) - (1 + s) * cos ((fun t => trk w (Y t) (X t)) t (List.length w + 1)) - cos ((fun t => trk w (Y t) (X t)) t (List.length w - 1)) - cos ((fun t => trk w (Y t) (X t)) t (List.length w - 1)) ^ 2 * J t
  clear k k'
  rw [add_zero] at e
  --> e : ∀ (t : ℝ), seg L.slpR w (trk w (Y t) (X t)) (1 - p) (List.length w) = seg L.slpR w (trk w (Y t) (X t)) a (List.length w) + cos (trk w (Y t) (X t) (List.length w - 1)) * J t
  rw [pvt, e, ha, (hw.seg (hw.isTrack _ _) a _).single.2.1, bb, bb]; ring⟩

end State

namespace Mom

protected theorem sum {A : ℕ → ℝ → ℕ → ℝ} (h : ∀ i < M, Mom U σ (A i) (E i)) : Mom U σ (fun t n => ∑ i ∈ range M, A i t n) (∑ i ∈ range M, E i) := by
  choose! a h le using h
  --> a : ℕ → ℕ → ℝ;  h : ∀ i < M, ∀ (n : ℕ), HLe U (fun x => A i x n) (a i n)
  --> le : ∀ i < M, ∑ n ∈ range ord, σ ^ n * a i n ≤ E i
  refine ⟨_, fun n => .sum (h · · n), ?_⟩
  --> ⊢ ∑ n ∈ range ord, σ ^ n * ∑ i ∈ range M, a i n ≤ ∑ i ∈ range M, E i
  simp only [mul_sum]; /-> ⊢ ∑ x ∈ range ord, ∑ i ∈ range M, σ ^ x * a i x ≤ ∑ i ∈ range M, E i -/ exact sum_comm.trans_le (sum_le_sum fun i hi => le i (mem_range.1 hi))

theorem mul (h : Mom U σ A ρ) (hf : HLe U f γ) : Mom U σ (fun t n => f t * A t n) (γ * ρ) := let ⟨a, h, le⟩ := h
  ⟨_, fun n => hf.mul (h n), by simpa only [mul_sum, mul_left_comm γ] using mul_le_mul_of_nonneg_left le hf.1⟩

theorem mono (h : Mom U σ A ρ) (e : ρ ≤ γ) : Mom U σ A γ := h.imp fun _ h => ⟨h.1, h.2.trans e⟩

theorem bin (h : HLe U f γ) (σ0 : 0 ≤ σ) (le : γ + σ ≤ κ) (hm : m < ord) : Mom U σ (fun t n => m.choose n * f t ^ (m - n)) (κ ^ m) := by
  refine ⟨_, fun n => (HLe.const' (Nat.cast_nonneg _)).mul (h.pow _), ?_⟩
  --> ⊢ ∑ n ∈ range ord, σ ^ n * (↑(m.choose n) * γ ^ (m - n)) ≤ κ ^ m
  have := h.1
  --> this : 0 ≤ γ
  grw [← le, add_comm, add_pow]
  --> ⊢ … ≤ ∑ m_1 ∈ range (m + 1), σ ^ m_1 * γ ^ (m - m_1) * ↑(m.choose m_1)
  exact (sum_range_of_le hm (fun _ _ => by ring) fun k h => by simp [Nat.choose_eq_zero_of_lt (not_lt.1 h)]).le

theorem pair (h : Mom U σ B ρ) (hc : ∀ n < ord, HLe U (fun t => rho w (Y t) (X t) * qq w (Y t) (X t) ^ (n + 1) * A t n) (γ * σ ^ n)) :
    HLe U (fun t => pairing w (Y t) (X t) (A t) (B t)) (γ * ρ) := by
  obtain ⟨a, h, le⟩ := h
  --> a : ℕ → ℝ;  h : ∀ (n : ℕ), HLe U (fun x => B x n) (a n);  le : ∑ n ∈ range ord, σ ^ n * a n ≤ ρ
  refine (HLe.sum fun n hn => (((hc n hn).div_const (c := n + 1) (by positivity)).mono (div_le_self (hc n hn).1 (by simp))).mul (h n)).cast
    (fun t => (mul_sum ..).trans (sum_congr rfl fun _ _ => by ring)) ?_
  --> ⊢ ∑ i ∈ range ord, γ * σ ^ i * a i ≤ γ * ρ
  simpa only [mul_sum, mul_assoc, pow_zero, one_mul] using mul_le_mul_of_nonneg_left le (hc 0 (by decide)).1

protected theorem line {S : Sur} (Z) (h : ∀ t, Seg w (v t) 0 c) (H : S.len < c) (hξ : HLe U (fun t => (v t (S.len + 1) - S.col.c) / S.col.R) ξ)
    (hγ : HLe U (fun t => seg slp w (v t) 0 c - seg slp w (v t) 0 (S.len + 1)) γ) (σ0 : 0 ≤ σ) (hκ : γ + σ ≤ κ) :
    Mom U σ (fun t => line S Z (subW w 0 c) (v t 0) (v t c)) (size (|Z · ·|) ξ κ) := by
  have e t := (h t).trk (S.len + 1) (by omega)
  --> e : ∀ (t : ℝ), trk (subW w 0 c) (v t 0) (v t c) (S.len + 1) = v t (0 + (S.len + 1))
  unfold line
  --> ⊢ Mom U σ (fun t n => ∑ m ∈ range ord, ∑ j ∈ range ord, Z j m * ((trk (subW w 0 c) (v t 0) (v t c) (S.len + 1) - S.col.c) / S.col.R) ^ j * (↑(m.choose n) * (slp (subW w 0 c) (v t 0) (v t c) - slp (List.take S.len (subW w 0 c)) (v t 0) (trk (subW w 0 c) (v t 0) (v t c) (S.len + 1))) ^ (m - n))) (size (fun x1 x2 => |Z x1 x2|) ξ κ)
  simp only [e, ← subW_zero, subW_subW (show 0 + (S.len + 1) ≤ c by omega), zero_add]
  --> ⊢ Mom U σ (fun t n => ∑ x ∈ range ord, ∑ x_1 ∈ range ord, Z x_1 x * ((v t (S.len + 1) - S.col.c) / S.col.R) ^ x_1 * (↑(x.choose n) * (slp (subW w 0 c) (v t 0) (v t c) - slp (subW w 0 (S.len + 1)) (v t 0) (v t (S.len + 1))) ^ (x - n))) (size (fun x1 x2 => |Z x1 x2|) ξ κ)
  exact .sum fun m hm => .sum fun j _ => .mul (.bin hγ σ0 hκ hm) ((HLe.const _).mul (hξ.pow j))

end Mom

namespace Core

theorem symm (h : Core U p q w Y X Z) : Core U q p w.reverse X Y Z := by
  have := And.intro h.2 w.length_reverse
  --> this : (p ≤ 1 ∧ q = (List.length w + p + 1) % 2 ∧ 3 ≤ List.length w + p + q) ∧ (List.reverse w).length = List.length w
  refine ⟨h.1.reverse.cast q, by omega, fun j s hj hs => (h.le j s hj hs).congr fun t => ?_⟩
  --> j : ℕ;  s : ℝ;  hj : j ≤ 1;  hs : |1 + s| ≤ ↑j;  t : ℝ  ⊢ (long)
  have k := h.1.isCore_subW (1 - p) (w.length + q)
  --> k : IsCore (subW w (1 - p) (List.length w + q))  ⊢ (long)
  simp only [w.length_reverse, seg_reverse h.1 (1 - p) (1 - q) (w.length + q) (w.length + p) (by omega), w.reverse_reverse, mul_comm (fac q ..)]
  simp only [seg, k.rho_reverse, k.qq_reverse]

theorem kern_le {S R} (h : Core U p 1 w Y X Z) (hσ : Z 1 ≤ σ ^ (p + 1)) (σ0 : 0 ≤ σ) (hB : Mom U σ (fun t => onCore R (w.length + p) w.reverse (X t) (Y t)) ρ)
    (hA : p = 1 → Mom U σ (fun t => onCore (mom S) (w.length + 1) w (Y t) (X t)) γ) :
    HLe U (fun t => kern p w S R (Y t) (X t)) (Z 0 * Z 1 / 5 * γ ^ p * ρ) := by
  have k0 := ((h.le 0 (-1)).mul (h.le 1 0)).div_const (c := 5) (by norm_num)
  have k1 := (h.le 1 0).mono hσ
  --> k1 : HLe U (fun t => (if 1 = 0 then 5 * (fun K => seg K w (trk w (Y t) (X t)) (1 - p) (List.length w + 1)) rho else (fun K => seg K w (trk w (Y t) (X t)) (1 - p) (List.length w + 1)) qq) * (fac p 1 w (Y t) (X t) 0 1 * fac 1 p (List.reverse w) (X t) (Y t) 0 1)) (σ ^ (p + 1))
  simp only [onCore, h.1.reverse.trk_zero, h.1.trk_zero, h.1.trk_last, subW_length, List.drop_zero] at hA hB
  --> hA : p = 1 → Mom U σ (fun t => mom S w (Y t) (X t)) γ
  --> hB : Mom U σ (fun t => R (subW (List.reverse w) 0 (List.length w + p)) (X t) (trk (List.reverse w) (X t) (Y t) (List.length w + p))) ρ
  obtain rfl | rfl := Nat.le_one_iff_eq_zero_or_eq_one.1 h.2.1 <;>
    simp only [fac, if_true, one_ne_zero, zero_ne_one, if_false, Nat.sub_zero, Nat.sub_self, h.1.seg_all, h.1.seg_tail, h.1.trk_zero] at k0 k1
  --> h : Core U 0 1 w Y X Z;  hσ : Z 1 ≤ σ ^ (0 + 1)
  --> hA : 0 = 1 → Mom U σ (fun t => mom S w (Y t) (X t)) γ
  --> hB : Mom U σ (fun t => R (subW (List.reverse w) 0 (List.length w + 0)) (X t) (trk (List.reverse w) (X t) (Y t) (List.length w + 0))) ρ
  --> k0 : HLe U (fun t => 5 * rho (List.tail w) (trk w (Y t) (X t) 1) (X t) * (2 * cos (Y t) / (5 * pvt w (trk w (Y t) (X t)) 1 (-1) (slp (List.tail w) (trk w (Y t) (X t) 1) (X t))) * 1) * (qq (List.tail w) (trk w (Y t) (X t) 1) (X t) * (cos (trk w (Y t) (X t) 2) / (5 * pvt w (trk w (Y t) (X t)) 1 0 (slp (List.tail w) (trk w (Y t) (X t) 1) (X t))) * 1)) / 5) (Z 0 * Z 1 / 5)
  --> k1 : HLe U (fun t => qq (List.tail w) (trk w (Y t) (X t) 1) (X t) * (cos (trk w (Y t) (X t) 2) / (5 * pvt w (trk w (Y t) (X t)) 1 0 (slp (List.tail w) (trk w (Y t) (X t) 1) (X t))) * 1)) (σ ^ (0 + 1))
  --> ⊢ HLe U (fun t => kern 0 w S R (Y t) (X t)) (Z 0 * Z 1 / 5 * γ ^ 0 * ρ)
  · simp only [add_zero, h.1.trk_reverse rfl, subW_reverse (add_comm ..) (add_zero _), subW_length, List.drop_one] at hB
    --> hB : Mom U σ (fun t => R (List.tail w).reverse (X t) (trk w (Y t) (X t) 1)) ρ
    exact hB.pair fun n _ => (k0.mul (k1.pow n)).cast' fun t => by simp only [h.1.closedMom_eq, bb]; /-> n : ℕ;  x✝ : n < ord;  t : ℝ  ⊢ (long) -/ ring
  --> h : Core U 1 1 w Y X Z;  hσ : Z 1 ≤ σ ^ (1 + 1)
  --> hA : 1 = 1 → Mom U σ (fun t => mom S w (Y t) (X t)) γ
  --> hB : Mom U σ (fun t => R (subW (List.reverse w) 0 (List.length w + 1)) (X t) (trk (List.reverse w) (X t) (Y t) (List.length w + 1))) ρ
  --> k0 : HLe U (fun t => 5 * rho w (Y t) (X t) * (1 * 1) * (qq w (Y t) (X t) * (1 * 1)) / 5) (Z 0 * Z 1 / 5)
  --> k1 : HLe U (fun t => qq w (Y t) (X t) * (1 * 1)) (σ ^ (1 + 1))
  --> ⊢ HLe U (fun t => kern 1 w S R (Y t) (X t)) (Z 0 * Z 1 / 5 * γ ^ 1 * ρ)
  simp only [h.1.trk_reverse (add_zero _), subW_reverse (zero_add _) (add_zero _), subW_length, h.1.trk_zero] at hB
  --> hB : Mom U σ (fun t => R (List.drop 0 w).reverse (X t) (Y t)) ρ
  obtain ⟨a, ha, le⟩ := hA rfl
  --> a : ℕ → ℝ;  ha : ∀ (n : ℕ), HLe U (fun x => (fun t => mom S w (Y t) (X t)) x n) (a n)
  --> le : ∑ n ∈ range ord, σ ^ n * a n ≤ γ
  refine hB.pair fun n lt => (k0.mul (((k1.pow n).mul (ha n)).mono (B := σ ^ n * γ) ?_)).cast'
  --> n : ℕ;  lt : n < ord  ⊢ (σ ^ (1 + 1)) ^ n * a n ≤ σ ^ n * γ
  grw [← le, ← single_le_sum (fun i _ => mul_nonneg (pow_nonneg σ0 i) (ha i).1) (mem_range.2 lt), sq, mul_pow, mul_assoc]

theorem dens_le (h : Core U 0 0 w Y X Z) (hσ : Z 1 ≤ σ) (σ1 : σ ≤ 1 / 2) : HLe U (fun t => dens w (Y t) (X t)) (Z 0 * Z 1 / 5 * (1 + 6 * σ)) := by
  have idx := h.2
  --> idx : 0 ≤ 1 ∧ 0 = (List.length w + 0 + 1) % 2 ∧ 3 ≤ List.length w + 0 + 0
  have Z1 : Z 1 < 1 := by linarith only [hσ, σ1]
  have Z0 := (h.le 1 0).1
  --> Z0 : 0 ≤ Z 1
  refine (((h.le 0 (-1)).div_const (c := 5) (by norm_num)).mul ((((h.le 1 (-1)).inv_one_sub Z1).mul ((h.le 1 0).log_one_sub Z1)).mono
    (B := Z 1 * (1 + 6 * σ)) ?_)).cast' fun t => ?_
  --> ⊢ (1 - Z 1)⁻¹ * (Z 1 / (1 - Z 1)) ≤ Z 1 * (1 + 6 * σ)
  · have := sub_pos.2 Z1
    --> this : 0 < 1 - Z 1
    grw [← hσ]; field_simp; /-> ⊢ Z 1 ≤ Z 1 * (1 - Z 1) ^ 2 * (1 + Z 1 * 6) -/ linear_combination 2 * Z 1 ^ 2 * (1 + 3 * (1 - Z 1)) * (hσ + σ1)
  --> t : ℝ  ⊢ (long)
  have S := h.1.seg (h.1.isTrack (Y t) (X t)) 1 w.length
  --> S : Seg w (trk w (Y t) (X t)) 1 (List.length w)  ⊢ (long)
  have d := S.dens_eq
  --> d : dens w (trk w (Y t) (X t) 0) (trk w (Y t) (X t) (List.length w + 1)) = jac w (trk w (Y t) (X t) 0) (trk w (Y t) (X t) (List.length w + 1)) * -log (1 - seg rho w (trk w (Y t) (X t)) 1 (List.length w) ^ 2 / (pvt w (trk w (Y t) (X t)) 1 0 (seg slp w (trk w (Y t) (X t)) 1 (List.length w)) * pvt w (trk w (Y t) (X t)) (List.length w) (seg slpR w (trk w (Y t) (X t)) 1 (List.length w)) 0))
  --> ⊢ (long)
  rw [S.jac_eq, h.1.trk_zero, h.1.trk_last] at d
  simp only [↓fac_reverse h.1 (by omega), fac, d, if_true, one_ne_zero, zero_ne_one, if_false, h.1.trk_zero, h.1.trk_last, Nat.sub_zero, add_zero]
  generalize trk w _ _ = v at S
  --> v : ℕ → ℝ;  S : Seg w v 1 (List.length w)  ⊢ (long)
  have e P Q : seg qq w v 1 w.length * (cos (v 2) / (5 * P) * (cos (v (w.length - 1)) / (5 * Q))) = seg rho w v 1 w.length ^ 2 / (P * Q) := by
    rw [S.qq_eq, sq, congr($S.rho_eq_trn * $S.rho_eq_trnR), bb, bb]; /-> ⊢ seg trn w v 1 (List.length w) * seg trnR w v 1 (List.length w) * … = cos (v (List.length w - 1)) / 5 * seg trn w v 1 (List.length w) * (cos (v (1 + 1)) / 5 * seg trnR w v 1 (List.length w)) / (P * Q) -/ ring
  have P0 := (S.abs_rho_le_left (s := -1) one_pos (by simp)).trans_lt' (c := 0) (by positivity)
  --> P0 : 0 < pvt w v 1 (-1) (seg slp w v 1 (List.length w))  ⊢ (long)
  have P1 := (S.abs_rho_le_right (t := -1) le_rfl (by simp)).trans_lt' (c := 0) (by positivity)
  --> P1 : 0 < pvt w v (List.length w) (seg slpR w v 1 (List.length w)) (-1)  ⊢ (long)
  simp only [e, bb, one_sub_div (mul_pos P0 P1).ne', inv_div]
  clear * - P0 P1
  generalize pvt _ _ 1 (-1) _ = P, pvt _ _ _ _ (-1) = Q at *
  --> P Q : ℝ;  P0 : 0 < P;  P1 : 0 < Q  ⊢ (long)
  generalize log _ = L, P * Q - _ = d; /-> L d : ℝ  ⊢ 4 * (cos (Y t) / 5) * (cos (X t) / 5) * seg rho w v 1 (List.length w) / d * -L = 5 * seg rho w v 1 (List.length w) * (2 * cos (Y t) / (5 * P) * (2 * cos (X t) / (5 * Q))) / 5 * (P * Q / d * -L) -/ field

end Core

/-! ## Rows, and continuity -/

theorem mom_line (S : Sur) : S.mom w y x n = ∑ i ∈ range ord, cheb i ((y - S.row.c) / S.row.h) * line S (S.Z i) w y x n := by
  simp only [Sur.mom, line, cheb, mul_sum]
  rw [sum_comm_cycle]; congr! 3; /-> a✝² : x✝² ∈ range ord;  a✝¹ : x✝¹ ∈ range ord;  a✝ : x✝ ∈ range ord  ⊢ (long) -/ ring

theorem Slot.mom_eq (h : Slot p e) : mom (slotS z_coef e M) w y x n = ∑ i ∈ range ord, tch (slotP e) M i y * row e (· i) w y x n := by
  simp only [row, mul_sum, mom, slotS, List.map_map]
  --> ⊢ (List.map ((fun x_1 => x_1.mom w y x n) ∘ fun k => cert.sur (fun ν i j m => if i < M then z_coef ν i j m else 0) (ev_node e k)) (List.range (ev_deg e))).sum = ∑ x_1 ∈ range ord, ∑ i ∈ range (ev_deg e), tch (slotP e) M x_1 y * line (cert.sur z_coef (ev_node e i)) (fun j m => z_coef (ev_node e i) x_1 j m) w y x n
  rw [sum_comm, ← List.sum_toFinset _ List.nodup_range, List.toFinset_range]
  --> ⊢ (range (ev_deg e)).sum … = ∑ y_1 ∈ range (ev_deg e), ∑ x_1 ∈ range ord, tch (slotP e) M x_1 y * line (cert.sur z_coef (ev_node e y_1)) (fun j m => z_coef (ev_node e y_1) x_1 j m) w y x n
  refine sum_congr rfl fun k hk => (mom_line _).trans (sum_congr rfl fun i _ => ?_)
  --> k : ℕ;  hk : k ∈ range (ev_deg e);  i : ℕ;  x✝ : i ∈ range ord  ⊢ (long)
  rw [tch, slotP, ← (h.node k (mem_range.1 hk)).2.1]
  split_ifs with hi <;> simp only [line, Sys.sur, hi, if_true, if_false, zero_mul, sum_const_zero, mul_zero]
  --> hi : i < M  ⊢ (long)
  rfl

theorem Slot.mom_poly (h : Slot p e) : mom (slotS z_coef e M) w y x = row e (poly (slotP e) M y) w y x := funext fun n => by
  --> ⊢ mom (slotS z_coef e M) w y x n = row e (poly (slotP e) M y) w y x n
  simp only [h.mom_eq, row, line, poly, mul_sum, sum_mul, mul_assoc]
  exact sum_comm.trans (sum_congr rfl fun _ _ => sum_comm_cycle.symm)

theorem Slot.kern_eq (h : Slot q e) (S : List Sur) :
    kern p w S (mom (slotS z_coef e M)) y x = ∑ i ∈ range ord, tch (slotP e) M i x * kern p w S (row e (· i)) y x := by
  unfold kern
  split_ifs <;> simp only [pairing, h.mom_eq, mul_sum] <;> rw [sum_comm] <;> congr! 2 <;> ring

theorem abs_tch_le {P : Pin} (h : |y - P.c| ≤ P.h) : |tch P M i y| ≤ 1 := by
  rw [tch]; split_ifs
  --> h✝ : i < M  ⊢ |cheb (↑i) ((y - P.c) / P.h)| ≤ 1
  exacts [abs_cheb_le _ ((abs_div ..).trans_le (div_le_one_of_le₀ (h.trans (le_abs_self _)) (abs_nonneg _))), by simp]

def Cts (R : Word → ℝ → ℝ → ℕ → ℝ) : Prop := ∀ {w Y X}, Shape 1 w → Continuous Y → Continuous X → ∀ n, Continuous fun z : ℝ × ℝ => R w (Y z) (X z) n

theorem cts_line {Z} (S : Sur) : Cts (line S Z) := fun hw hY hX _ => have h := hw.continuous_trk hY hX (S.len + 1)
  continuous_finsetSum _ fun _ _ => continuous_finsetSum _ fun _ _ => ((((h.sub continuous_const).div_const _).pow _).const_mul _).mul
    ((((hw.continuous_slp hY hX).sub ((hw.take _).continuous_slp hY h)).pow _).const_mul _)

theorem cts_row : Cts (row e (· i)) := fun hw hY hX n => continuous_finsetSum _ fun _ _ => cts_line _ hw hY hX n

theorem cts_mom (S : List Sur) : Cts (mom S) := fun hw hY hX n => continuous_list_sum _ fun S _ => by
  --> ⊢ Continuous fun z => S.mom w✝ (Y✝ z) (X✝ z) n
  simp only [mom_line]; /-> ⊢ Continuous fun z => ∑ i ∈ range ord, cheb (↑i) ((Y✝ z - S.row.c) / S.row.h) * line S (S.Z i) w✝ (Y✝ z) (X✝ z) n -/ exact continuous_finsetSum _ fun _ _ => .mul (by fun_prop) (cts_line S hw hY hX n)

theorem Cts.kern {R} (h : Cts R) (hw : Shape p w) (hn : w.length % 2 = p ∧ 0 < w.length) (S : List Sur) :
    Continuous fun z : ℝ × ℝ => kern p w S R z.1 z.2 := by
  have k {w Y} {A : ℝ × ℝ → ℕ → ℝ} (hw : IsCore w) (hY : Continuous Y) (hA : ∀ n, Continuous (A · n)) :
      Continuous fun z => pairing w (Y z) z.2 (A z) (R w.reverse z.2 (Y z)) :=
    (hw.1.continuous_rho hY continuous_snd).mul <| continuous_finsetSum _ fun n _ =>
      ((((hw.1.continuous_qq hY continuous_snd).pow _).div_const _).mul (hA n)).mul (h hw.reverse.1 continuous_snd hY n)
  obtain rfl | rfl : p = 0 ∨ p = 1 := by omega
  --> ⊢ Continuous fun z => Eval.kern 0 w S R z.1 z.2
  · have t : IsCore w.tail := ⟨hw.tail, by rw [List.length_tail]; /-> ⊢ (List.length w - 1) % 2 = 1 -/ omega⟩
    exact k t (hw.continuous_trk continuous_fst continuous_snd 1) (hw.continuous_closedMom t continuous_fst continuous_snd)
  --> ⊢ Continuous fun z => Eval.kern 1 w S R z.1 z.2
  · exact k ⟨hw, hn.1⟩ continuous_fst (cts_mom S hw continuous_fst continuous_snd)

end L.Eval
end
end

section -- L.Eval.Chain
/-! # The cells of chain.inc, and their pivots. -/

set_option autoImplicit false
set_option maxHeartbeats 100000

noncomputable section
namespace L.Eval
open Numerics Real Fx Encl Set

structure Cells (n r x K m u w h C : ℕ) (κ d Y D G P X H B : ℕ → ℕ) : Prop where
  hr : r ≤ 1
  hm : m = (n + 3 - r) / 2
  hu : u ≤ m - 1
  hw : w = u + 2
  hh : h = K * w
  hC : C = h - u + m + 1
  hY : Y = fun c => if c < h then c % w else c + u - h
  hD : D = fun k => if k = 0 ∨ n < k then 0 else d k
  hG : G = fun c => if Y c = 0 ∨ Y c = m ∨ c = h ∨ Y c = u + 1 ∧ c < h then 0 else ec_gup (ec_g (κ (2 * Y c + r - 1)))
  hX : ∃ g : ℕ → ℕ, X = fun c => if Y c = m then x else if Y c = 0 ∧ c < h then P (c / w) else g (if Y c ≤ u then c else h - u + Y c)
  hH : H = fun c => letI k := 2 * Y c + r
    if Y c = if c < h then u + 1 else m then 0 else cx_hit (X (if n < k then c + 1 else c)) (X (if k = 0 then c else c + 1)) (D k) (k - n)
  hB : B = fun c => if G c = 0 then 0 else cx_flight (H (c - 1)) (X c) (H c) (D (2 * Y c + r - 1)) (G c)
  ok : (1 - x + ∑ c ∈ .range C, if G c = 0 then 0 else 1 - B c) + ∑ i ∈ .range K, (cx_out (X (i * w + u)) (X h) + (1 - P i)) = 0

def cellAt (u w h i f : ℕ) : ℕ := (if f ≤ u then i * w else h - u) + f

structure Pivs (n r q K m u w h C : ℕ) (Y D G X H B T E F Z : ℕ → ℕ) (at' st : ℕ → ℕ → ℕ) (back : ℕ → ℕ → ℕ → ℕ) (value : ℕ → ℕ → ℕ → ℕ → ℕ) : Prop where
  hb : back = fun c i j => if G c = 0 then j else if n < 2 * Y c + r ∨ Y c + r = 1 then 0 else cx_back (H (c - 1)) (H c) (G c) (B c) i
  hT : ∀ c, T c = if c = 0 then 0 else back (C - 1 - c) (T (c - 1)) (T (min (c - 1) (m - u - 1)))
  hc : at' = cellAt u w h
  hs : st = fun i f => T (C - 1 - at' i f)
  hE : E = fun j => letI s := st (j / 4) (2 - r); letI c := at' (j / 4) (if j % 4 < 2 then 1 else m - 1)
    if j % 4 < 2 then if r = 1 then ub_one else cx_shut (H (c - 1)) (H c) (G c) (B c) (cx_i s) 0 (j % 2)
    else if q = 1 then ub_one else cx_shut (H c) (H (c - 1)) (G c) (B c) (cx_s s) (cx_s s) (j % 2)
  hF : F = fun j => cx_abs (H (at' (j / 2) (if j % 2 = 0 then 1 - r else m + q - 2)))
  hZ : Z = fun j => letI i := j / 2; letI s := st i (2 - r)
    ub_mul (ub_mul (if j % 2 = 0 then F (2 * i) else cx_trn (F (2 * i)) s) (cx_trn (F (2 * i + 1)) s)) (ub_mul (E (4 * i + j % 2)) (E (4 * i + (2 + j % 2))))
  hv : value = fun j f c i => letI k := at' i f
    if j = 0 then cx_dist (X k) c else if j = 4 then cx_close (H (k - 1)) (X k) (H k) (D (2 * f + r - 1)) (G k) c else
    if j = 1 then cx_delta (F (2 * i)) (st i 1) (st i f) else if j = 2 then ub_mul (F (2 * i + 1)) (cx_log (2 ^ 14 * cx_s (st i (2 - r)))) else Z (2 * i + 1)
  ok : (∑ c ∈ .range C, if T c = 1 then 1 else 0) + ∑ j ∈ .range (4 * K), E j / 2 ^ 41 = 0

def Pinned (x q : ℕ) : Set ℂ := {z ∈ Rect x | q = 0 → z ∈ Lens}

/-- What a slice proves, if `val` bounds its `value`. -/
structure View (U : Set ℂ) (r q m : ℕ) (W : Word) (a b : ℝ → ℝ) (Z : ℕ → ℕ) (val : ℕ → ℕ → ℕ → ℕ) : Prop where
  core : Core U r q W a b fun j => uv (Z j)
  ratio : uv (Z 1) ≤ uv (val 3 0 0)
  dist (k f c R : ℕ) : k ≤ W.length + 1 ∧ k + 1 = 2 * f + r →
    HLe U (fun t => trk W (a t) (b t) k - fv c) (uv (val (if R < 2 ^ 53 ∧ 0 < f ∧ f < m then 4 else 0) f c))
  left (k f : ℕ) : r = 1 ∧ 0 < k ∧ k ≤ W.length + q ∧ k = 2 * f →
    HLe U (fun t => letI S := seg slp W (trk W (a t) (b t)) 0; S (W.length + q) - S k) (uv (val 1 f 0))
  right (k : ℕ) : q = 1 ∧ 0 < k ∧ k ≤ W.length + r ∧ k % 2 = 0 →
    HLe U (fun t => letI S := seg slp W.reverse (trk W.reverse (b t) (a t)) 0; S (W.length + r) - S k) (uv (val 2 0 0))

variable {U : Set ℂ} {n r x K m u w h C i f k c q : ℕ} {κ d Y D G P X H B F T E Z : ℕ → ℕ} {at' st : ℕ → ℕ → ℕ} {val back : ℕ → ℕ → ℕ → ℕ}
  {value : ℕ → ℕ → ℕ → ℕ → ℕ} {δ : ℕ → ℝ} {v : ℝ → ℕ → ℝ} {W : Word} {a b : ℝ → ℝ}

namespace Cells

local notation "cell" => cellAt u w h i

variable (S : Cells n r x K m u w h C κ d Y D G P X H B) (hi : i < K)
include S hi

theorem idx : r ≤ 1 ∧ n + 2 ≤ 2 * m + r ∧ 2 * m + r ≤ n + 3 ∧ u < m ∧ w = u + 2 ∧ i * w + w ≤ h ∧ C + u = h + m + 1 := by
  obtain ⟨_, _, _, _, _, _, -⟩ := S
  --> hr✝ : r ≤ 1;  hm✝ : m = (n + 3 - r) / 2;  hu✝ : u ≤ m - 1;  hw✝ : w = u + 2;  hh✝ : h = K * w
  --> hC✝ : C = h - u + m + 1;  hD✝ : D = fun k => if k = 0 ∨ n < k then 0 else d k
  --> hG✝ : G = fun c => if Y c = 0 ∨ Y c = m ∨ c = h ∨ Y c = u + 1 ∧ c < h then 0 else ec_gup (ec_g (κ (2 * Y c + r - 1)))
  --> hX✝ : ∃ g, X = fun c => if Y c = m then x else if Y c = 0 ∧ c < h then P (c / w) else g (if Y c ≤ u then c else h - u + Y c)
  --> hH✝ : H = fun c => if Y c = if c < h then u + 1 else m then 0 else cx_hit (X (if n < 2 * Y c + r then c + 1 else c)) (X (if 2 * Y c + r = 0 then c else c + 1)) (D (2 * Y c + r)) (2 * Y c + r - n)
  --> hB✝ : B = fun c => if G c = 0 then 0 else cx_flight (H (c - 1)) (X c) (H c) (D (2 * Y c + r - 1)) (G c)
  --> ok✝ : (1 - x + ∑ c ∈ Finset.range C, if G c = 0 then 0 else 1 - B c) + ∑ i ∈ Finset.range K, (cx_out (X (i * w + u)) (X h) + (1 - P i)) = 0
  have := Nat.succ_mul .. ▸ Nat.mul_le_mul_right w hi
  --> this : i * w + w ≤ K * w
  omega

theorem cell_eq (f : ℕ) : f ≤ u ∧ cell f = i * w + f ∨ u < f ∧ cell f + u = h + f := by
  have := S.idx hi
  --> this : r ≤ 1 ∧ n + 2 ≤ 2 * m + r ∧ 2 * m + r ≤ n + 3 ∧ u < m ∧ w = u + 2 ∧ i * w + w ≤ h ∧ C + u = h + m + 1
  rw [cellAt]; /-> ⊢ f ≤ u ∧ (if f ≤ u then i * w else h - u) + f = i * w + f ∨ u < f ∧ (if f ≤ u then i * w else h - u) + f + u = h + f -/ split_ifs <;> omega

theorem layer (c f : ℕ) (e : f < w ∧ c = i * w + f ∨ h ≤ c ∧ c + u = h + f := by omega) : Y c = f := by
  have := S.idx hi
  --> this : r ≤ 1 ∧ n + 2 ≤ 2 * m + r ∧ 2 * m + r ≤ n + 3 ∧ u < m ∧ w = u + 2 ∧ i * w + w ≤ h ∧ C + u = h + m + 1
  simp only [S.hY]
  --> ⊢ (if c < h then c % w else c + u - h) = f
  obtain ⟨e, rfl⟩ | e := e
  --> e : f < w  ⊢ (if i * w + f < h then (i * w + f) % w else i * w + f + u - h) = f
  · rw [if_pos (by omega), Nat.mul_add_mod_of_lt e]
  --> e : h ≤ c ∧ c + u = h + f
  · rw [if_neg] <;> omega

theorem layer_cell (f : ℕ) : Y (cell f) = f := have := S.idx hi; have := S.cell_eq hi f; S.layer hi _ _

theorem tight : x ≠ 0 ∧ P i ≠ 0 ∧ Rect (X (i * w + u)) ⊆ Rect (X h) ∧ ∀ c < C, G c ≠ 0 → B c ≠ 0 := by
  have k := S.ok
  --> k : (1 - x + ∑ c ∈ Finset.range C, if G c = 0 then 0 else 1 - B c) + ∑ i ∈ Finset.range K, (cx_out (X (i * w + u)) (X h) + (1 - P i)) = 0
  simp only [Nat.add_eq_zero_iff, Finset.sum_eq_zero_iff, Finset.mem_range, ite_eq_left_iff, Nat.sub_eq_zero_iff_le, Nat.one_le_iff_ne_zero] at k
  --> k : (x ≠ 0 ∧ ∀ i < C, ¬G i = 0 → B i ≠ 0) ∧ ∀ i < K, cx_out (X (i * w + u)) (X h) = 0 ∧ P i ≠ 0
  exact ⟨k.1.1, (k.2 i hi).2, out_spec (k.2 i hi).1, k.1.2⟩

theorem ends : X (cell 0) = P i ∧ X (cell m) = x := by
  obtain ⟨g, e⟩ := S.hX
  --> g : ℕ → ℕ
  --> e : X = fun c => if Y c = m then x else if Y c = 0 ∧ c < h then P (c / w) else g (if Y c ≤ u then c else h - u + Y c)
  have : 0 ≠ m ∧ i * w < h ∧ w ≠ 0 := by have := S.idx hi; /-> this : r ≤ 1 ∧ n + 2 ≤ 2 * m + r ∧ 2 * m + r ≤ n + 3 ∧ u < m ∧ w = u + 2 ∧ i * w + w ≤ h ∧ C + u = h + m + 1 -/ omega
  simp only [e, S.layer_cell hi]; /-> ⊢ (if 0 = m then x else if True ∧ cell 0 < h then P (cell 0 / w) else g (if 0 ≤ u then cell 0 else h - u + 0)) = P i ∧ (if True then x else if m = 0 ∧ cell m < h then P (cell m / w) else g (if m ≤ u then cell m else h - u + m)) = x -/ simp [cellAt, this]

theorem step (hf : f < m) (e : c = cell f ∨ c + 1 = cell (f + 1)) :
    Y c = f ∧ f ≠ (if c < h then u + 1 else m) ∧ X (c + 1) = X (cell (f + 1)) ∧ Rect (X (cell f)) ⊆ Rect (X c) := by
  have := S.idx hi
  --> this : r ≤ 1 ∧ n + 2 ≤ 2 * m + r ∧ 2 * m + r ≤ n + 3 ∧ u < m ∧ w = u + 2 ∧ i * w + w ≤ h ∧ C + u = h + m + 1
  have := S.cell_eq hi f
  --> this : f ≤ u ∧ cell f = i * w + f ∨ u < f ∧ cell f + u = h + f
  have := S.cell_eq hi (f + 1)
  --> this : f + 1 ≤ u ∧ cell (f + 1) = i * w + (f + 1) ∨ u < f + 1 ∧ cell (f + 1) + u = h + (f + 1)
  refine ⟨S.layer hi _ _, by split_ifs <;> omega, ?_, ?_⟩
  --> ⊢ X (c + 1) = X (cell (f + 1))
  · obtain e | ⟨rfl, e⟩ : c + 1 = cell (f + 1) ∨ f = u ∧ c = i * w + u := by omega
    · rw [e]
    --> ⊢ X (c + 1) = X (cellAt f w h i (f + 1))
    obtain ⟨g, e⟩ := S.hX
    --> g : ℕ → ℕ
    --> e : X = fun c => if Y c = m then x else if Y c = 0 ∧ c < h then P (c / w) else g (if Y c ≤ f then c else h - f + Y c)
    simp [e, S.layer_cell hi, S.layer hi (c + 1) (f + 1)]
  --> ⊢ Rect (X (cell f)) ⊆ Rect (X c)
  obtain e | ⟨e, e'⟩ : c = cell f ∨ c = h ∧ cell f = i * w + u := by omega
  · rw [e]
  rw [e, e']; /-> ⊢ Rect (X (i * w + u)) ⊆ Rect (X h) -/ exact (S.tight hi).2.2.1

theorem flight (hk : k < n) (e : k = 2 * f + r) : letI c := cell (f + 1)
    G c = ec_gup (ec_g (κ (k + 1))) ∧ cx_flight (H (c - 1)) (X c) (H c) (d (k + 1)) (ec_gup (ec_g (κ (k + 1)))) = B c ∧ B c ≠ 0 := by
  have := S.idx hi
  --> this : r ≤ 1 ∧ n + 2 ≤ 2 * m + r ∧ 2 * m + r ≤ n + 3 ∧ u < m ∧ w = u + 2 ∧ i * w + w ≤ h ∧ C + u = h + m + 1
  have := S.cell_eq hi (f + 1)
  --> this : f + 1 ≤ u ∧ cell (f + 1) = i * w + (f + 1) ∨ u < f + 1 ∧ cell (f + 1) + u = h + (f + 1)
  have e' : 2 * (f + 1) + r - 1 = k + 1 := by omega
  have g := congrFun S.hG (cell (f + 1))
  --> g : G (cell (f + 1)) = if Y (cell (f + 1)) = 0 ∨ Y (cell (f + 1)) = m ∨ cell (f + 1) = h ∨ Y (cell (f + 1)) = u + 1 ∧ cell (f + 1) < h then 0 else ec_gup (ec_g (κ (2 * Y (cell (f + 1)) + r - 1)))
  rw [S.layer_cell hi, if_neg (by omega), e'] at g
  --> g : G (cell (f + 1)) = ec_gup (ec_g (κ (k + 1)))
  have g0 := g.trans_ne (Nat.succ_ne_zero _)
  --> g0 : G (cell (f + 1)) ≠ 0
  refine ⟨g, ?_, (S.tight hi).2.2.2 _ (by omega) g0⟩
  --> ⊢ cx_flight (H (cell (f + 1) - 1)) (X (cell (f + 1))) (H (cell (f + 1))) (d (k + 1)) (ec_gup (ec_g (κ (k + 1)))) = B (cell (f + 1))
  simp only [S.hB, if_neg g0, S.layer_cell hi, e', S.hD]; /-> ⊢ … = cx_flight (H (cell (f + 1) - 1)) (X (cell (f + 1))) (H (cell (f + 1))) (if k + 1 = 0 ∨ n < k + 1 then 0 else d (k + 1)) (G (cell (f + 1))) -/ rw [if_neg (by omega), g]

variable (hU : IsOpen U)
include hU

theorem slice (hd : ∀ k, |fv (d k) - δ k| ≤ 0.5 / 2 ^ 60) (hv : ∀ t, Solves n (eqn r δ κ) (v t))
    (h0 : Ext U (Rect (P i)) (v · 0)) (h1 : Ext U (Pinned x ((n + r + 1) % 2)) (v · (n + 1))) (k f : ℕ) (hk : k ≤ n + 1) :
    (k + 1 = 2 * f + r → Ext U (Rect (X (cell f))) (v · k)) ∧
    (k = 2 * f + r → ∀ c, c = cell f ∨ c + 1 = cell (f + 1) → Ext U (Ang (H c)) (v · k)) := by
  obtain ⟨i1, i2, i3, -⟩ := S.idx hi
  --> i1 : r ≤ 1;  i2 : n + 2 ≤ 2 * m + r;  i3 : 2 * m + r ≤ n + 3
  obtain ⟨e0, e1⟩ := S.ends hi
  --> e0 : X (cell 0) = P i;  e1 : X (cell m) = x
  replace hd k := (hd k).trans (c := 1 / 2 ^ 60) (by norm_num)
  --> hd : ∀ (k : ℕ), |fv (d k) - δ k| ≤ 1 / 2 ^ 60
  obtain ⟨Z, hZ⟩ : ∃ Z : ℕ → Set ℂ, ∀ k f, (k + 1 - r) / 2 = f → Z k = if k = 0 then Rect (P i) else if k = 2 * f + r then
    if k = n + 1 then Rect x ∩ Lens else image2 (fun a b => δ k + (a + b) / 2) (Rect (X (cell f))) (Rect (X (cell (f + 1)))) else Rect (X (cell f)) :=
    ⟨_, fun _ => forall_eq'.2 rfl⟩
  have rect k f (e : k + 1 = 2 * f + r) : Z k = Rect (X (cell f)) := by
    rw [hZ k f (by omega), ← e0, if_neg (show k ≠ 2 * f + r by omega)]; split_ifs <;> congr 3; /-> h✝ : k = 0  ⊢ 0 = f -/ omega
  have ang k f (e : k ≤ n + 1 ∧ k = 2 * f + r) c (hc : c = cell f ∨ c + 1 = cell (f + 1)) : Z k ⊆ Ang (H c) := by
    obtain ⟨k1, k2, k3, k4⟩ := S.step hi (by omega) hc
    --> k1 : Y c = f;  k2 : f ≠ if c < h then u + 1 else m;  k3 : X (c + 1) = X (cell (f + 1))
    --> k4 : Rect (X (cell f)) ⊆ Rect (X c)
    simp only [hZ k f (by omega), S.hH, k1, if_neg k2, ← e.2, S.hD, show n < k ↔ k = n + 1 by omega, apply_ite X, k3, ite_or]
    --> ⊢ (if k = 0 then Rect (P i) else if True then if k = n + 1 then Rect x ∩ Lens else image2 (fun a b => ↑(δ k) + (a + b) / 2) (Rect (X (cell f))) (Rect (X (cell (f + 1)))) else Rect (X (cell f))) ⊆ Ang (cx_hit (if k = n + 1 then X (cell (f + 1)) else X c) (if k = 0 then X c else X (cell (f + 1))) (if k = 0 then 0 else if k = n + 1 then 0 else d k) (k - n))
    split_ifs
    --> h✝¹ : k = 0;  h✝ : k = n + 1  ⊢ Rect (P i) ⊆ Ang (cx_hit (X (cell (f + 1))) (X c) 0 (k - n))
    · omega
    --> h✝¹ : k = 0;  h✝ : ¬k = n + 1  ⊢ Rect (P i) ⊆ Ang (cx_hit (X c) (X c) 0 (k - n))
    · obtain rfl : f = 0 := by omega
      exact fun z hz => by simpa using hit_spec (z := z) (w := z) (k4 (e0 ▸ hz)) (k4 (e0 ▸ hz)) (d := 0) (x := 0) (k := k - n) (by simp) (by omega)
    --> h✝¹ : ¬k = 0;  h✝ : k = n + 1
    --> ⊢ Rect x ∩ Lens ⊆ Ang (cx_hit (X (cell (f + 1))) (X (cell (f + 1))) 0 (k - n))
    · exact fun z hz => by simpa [show f + 1 = m by omega, e1] using hit_spec hz.1 hz.1 (d := 0) (x := 0) (by simp) (by simp [hz.2])
    --> h✝¹ : ¬k = 0;  h✝ : ¬k = n + 1  ⊢ … ⊆ Ang (cx_hit (X c) (X (cell (f + 1))) (d k) (k - n))
    · exact image2_subset_iff.2 fun _ a _ b => hit_spec (k4 a) b (hd k) (by omega)
  suffices Ext U (Z k) (v · k) from ⟨(rect k f · ▸ this), fun e c hc => this.mono (ang k f ⟨hk, e⟩ c hc)⟩
  refine (contracts_eqn r n δ κ).family_mem hv (S := fun k => {f | Ext U (Z k) f}) (by rwa [hZ _ _ rfl, if_pos rfl])
    (h1.mono fun z hz => ?_) (fun k hk => ?_) hk
  --> z : ℂ;  hz : z ∈ Pinned x ((n + r + 1) % 2)  ⊢ z ∈ Z (n + 1)
  · obtain e | e : n + 1 + 1 = 2 * m + r ∨ n + 3 = 2 * m + r := by omega
    · rw [rect _ _ e, e1]; /-> ⊢ z ∈ Rect x -/ exact hz.1
    rw [hZ _ _ rfl, if_neg n.succ_ne_zero, if_pos (by omega), if_pos rfl]; /-> ⊢ z ∈ Rect x ∩ Lens -/ exact ⟨hz.1, hz.2 (by omega)⟩
  --> hk✝ : k✝ ≤ n + 1;  hk : k < n
  --> ⊢ IsSeqClosed {f | Ext U (Z (k + 1)) f} ∧ {f | Ext U (Z (k + 1)) f}.Nonempty ∧ ∀ A ∈ {f | Ext U (Z k) f}, ∀ B ∈ {f | Ext U (Z (k + 2)) f}, (fun z => eqn r δ κ (k + 1) (A z) (B z)) ∈ {f | Ext U (Z (k + 1)) f}
  obtain ⟨f, e | e⟩ : ∃ f, k = 2 * f + r ∨ k + 1 = 2 * f + r := ⟨(k + 1 - r) / 2, by omega⟩
  · obtain ⟨-, k1, k2⟩ := S.flight hi hk e
    --> k1 : cx_flight (H (cell (f + 1) - 1)) (X (cell (f + 1))) (H (cell (f + 1))) (d (k + 1)) (ec_gup (ec_g (κ (k + 1)))) = B (cell (f + 1))
    --> k2 : B (cell (f + 1)) ≠ 0
    obtain ⟨y, hy⟩ := (flight_spec (hd _) k1 k2).2.1
    --> y : ℝ;  hy : ↑y ∈ Rect (X (cell (f + 1)))
    simp only [rect (k + 1) (f + 1) (by omega), eqn, if_pos (show (k + 1 + r) % 2 = 1 by omega)]
    --> ⊢ IsSeqClosed {f_1 | Ext U (Rect (X (cell (f + 1)))) f_1} ∧ {f_1 | Ext U (Rect (X (cell (f + 1)))) f_1}.Nonempty ∧ ∀ A ∈ {f | Ext U (Z k) f}, ∀ B ∈ {f | Ext U (Z (k + 2)) f}, (fun z => fly (δ (k + 1)) (κ (k + 1)) (sin (A z) + sin (B z))) ∈ {f_1 | Ext U (Rect (X (cell (f + 1)))) f_1}
    exact ⟨(isClosed_ext hU (isCompact_rect _)).isSeqClosed, ⟨_, .const hy⟩, fun _ a _ b => Ext.mono (e := sep_subset ..) <|
      (Ext.mono a (ang k f (by omega) _ (.inr rfl))).flight (.mono b (ang _ (f + 1) (by omega) _ (.inl rfl))) (hd _) (k1.trans_ne k2)⟩
  have ne f (hf : f ≤ m) : ∃ a, Ext U (Rect (X (cell f))) a := by
    obtain _ | f := f
    --> e : k + 1 = 2 * f + r;  hf : 0 ≤ m  ⊢ ∃ a, Ext U (Rect (X (cell 0))) a
    · exact ⟨_, e0 ▸ h0⟩
    --> hf : f + 1 ≤ m  ⊢ ∃ a, Ext U (Rect (X (cell (f + 1)))) a
    obtain rfl | lt := hf.eq_or_lt
    --> S : Cells n r x K (f + 1) u w h C κ d Y D G P X H B;  i2 : n + 2 ≤ 2 * (f + 1) + r
    --> i3 : 2 * (f + 1) + r ≤ n + 3;  e1 : X (cell (f + 1)) = x;  hf : f + 1 ≤ f + 1
    · exact ⟨_, e1 ▸ h1.mono (sep_subset ..)⟩
    --> lt : f + 1 < m
    obtain ⟨-, k1, k2⟩ := S.flight hi (f := f) (by omega) rfl
    --> k1 : cx_flight (H (cell (f + 1) - 1)) (X (cell (f + 1))) (H (cell (f + 1))) (d (2 * f + r + 1)) (ec_gup (ec_g (κ (2 * f + r + 1)))) = B (cell (f + 1))
    --> k2 : B (cell (f + 1)) ≠ 0
    exact (flight_spec (hd _) k1 k2).2.1.elim fun _ hy => ⟨_, .const hy⟩
  have map {S T a b} (ha : Ext U S a) (hb : Ext U T b) : Ext U (image2 (fun a b => δ (k + 1) + (a + b) / 2) S T) fun t => eqn r δ κ (k + 1) (a t) (b t) :=
    ha.map₂ hb _ (fun _ a _ b => mem_image2_of_mem a b) fun t => by rw [eqn, if_neg (by omega)]; /-> S T : Set ℂ;  a b : ℝ → ℝ;  ha : Ext U S a;  hb : Ext U T b;  t : ℝ  ⊢ ↑(δ (k + 1)) + (↑(a t) + ↑(b t)) / 2 = ↑(δ (k + 1) + (a t + b t) / 2) -/ simp
  rw [rect k f e, rect (k + 2) (f + 1) (by omega), hZ _ f (by omega), if_neg k.succ_ne_zero, if_pos e, if_neg (by omega)]
  refine ⟨(isClosed_ext hU ?_).isSeqClosed, ⟨_, map (ne _ (by omega)).choose_spec (ne _ (by omega)).choose_spec⟩, fun _ a _ b => map a b⟩
  --> ⊢ IsCompact (image2 (fun a b => ↑(δ (k + 1)) + (a + b) / 2) (Rect (X (cell f))) (Rect (X (cell (f + 1)))))
  rw [← image_prod]; /-> ⊢ IsCompact ((fun x => ↑(δ (k + 1)) + (x.1 + x.2) / 2) '' Rect (X (cell f)) ×ˢ Rect (X (cell (f + 1)))) -/ exact ((isCompact_rect _).prod (isCompact_rect _)).image (by fun_prop)

variable (Q : Pivs n r q K m u w h C Y D G X H B T E F Z at' st back value)
include Q

omit hU in
theorem state (f : ℕ) (hf : 0 < f ∧ f ≤ m) : letI c := cell f
    st i f ≠ 1 ∧ st i f = if n < 2 * f + r ∨ f + r = 1 then 0 else cx_back (H (c - 1)) (H c) (G c) (B c) (st i (f + 1)) := by
  have := And.intro (S.idx hi) (S.cell_eq hi f)
  --> this : (r ≤ 1 ∧ n + 2 ≤ 2 * m + r ∧ 2 * m + r ≤ n + 3 ∧ u < m ∧ w = u + 2 ∧ i * w + w ≤ h ∧ C + u = h + m + 1) ∧ (f ≤ u ∧ cell f = i * w + f ∨ u < f ∧ cell f + u = h + f)
  simp only [Q.hs, Q.hc]
  --> ⊢ T (C - 1 - cell f) ≠ 1 ∧ T (C - 1 - cell f) = if n < 2 * f + r ∨ f + r = 1 then 0 else cx_back (H (cell f - 1)) (H (cell f)) (G (cell f)) (B (cell f)) (T (C - 1 - cell (f + 1)))
  refine ⟨by simpa using Finset.sum_eq_zero_iff.1 (Nat.add_eq_zero_iff.1 Q.ok).1 (C - 1 - cell f) (Finset.mem_range.2 (by omega)), ?_⟩
  --> ⊢ T (C - 1 - cell f) = if n < 2 * f + r ∨ f + r = 1 then 0 else cx_back (H (cell f - 1)) (H (cell f)) (G (cell f)) (B (cell f)) (T (C - 1 - cell (f + 1)))
  rw [Q.hT]; split
  --> h✝ : C - 1 - cell f = 0
  --> ⊢ 0 = if n < 2 * f + r ∨ f + r = 1 then 0 else cx_back (H (cell f - 1)) (H (cell f)) (G (cell f)) (B (cell f)) (T (C - 1 - cell (f + 1)))
  · rw [if_pos (by omega)]
  --> h✝ : ¬C - 1 - cell f = 0
  --> ⊢ back (C - 1 - (C - 1 - cell f)) (T (C - 1 - cell f - 1)) (T (min (C - 1 - cell f - 1) (m - u - 1))) = …
  have g : G (cell f) ≠ 0 := by simp only [S.hG, S.layer_cell hi]; rw [if_neg (by omega)]; /-> ⊢ ec_gup (ec_g (κ (2 * f + r - 1))) ≠ 0 -/ exact Nat.succ_ne_zero _
  rw [Nat.sub_sub_self (by omega)]
  --> ⊢ back (cell f) (T (C - 1 - cell f - 1)) … = …
  simp only [Q.hb, if_neg g, S.layer_cell hi]; congr 2
  --> ⊢ T (C - 1 - cell f - 1) = T (C - 1 - cell (f + 1))
  obtain e | ⟨e, e'⟩ : cell (f + 1) = cell f + 1 ∨ cell (f + 1) = h + 1 ∧ cell f = i * w + u := by have := S.cell_eq hi (f + 1); /-> this : f + 1 ≤ u ∧ cell (f + 1) = i * w + (f + 1) ∨ u < f + 1 ∧ cell (f + 1) + u = h + (f + 1) -/ omega
  · rw [e]; /-> ⊢ T (C - 1 - cell f - 1) = T (C - 1 - (cell f + 1)) -/ rfl
  have y := S.layer hi (cell f + 1) (u + 1)
  --> y : Y (cell f + 1) = u + 1
  have g : G (cell f + 1) = 0 := (congrFun S.hG _).trans (if_pos (by omega))
  rw [Nat.sub_sub, Q.hT, if_neg (by omega), Nat.sub_sub_self (by omega), Q.hb]
  --> ⊢ (fun c i j => if G c = 0 then j else if n < 2 * Y c + r ∨ Y c + r = 1 then 0 else cx_back (H (c - 1)) (H c) (G c) (B c) i) (cell f + 1) (T (C - 1 - (cell f + 1) - 1)) (T (min (C - 1 - (cell f + 1) - 1) (m - u - 1))) = T (C - 1 - cell (f + 1))
  exact (if_pos g).trans (congrArg T (by omega))

theorem view (hd : d = fun k => ec_dir (κ k)) (hw : Shape r W) (hn : W.length = n) (hl : ∀ k < n, nth W (k + 1) = .ofCode (κ (k + 1)))
    (hq : q = (n + r + 1) % 2 ∧ 3 ≤ n + r + q) (ha : Ext U (Rect (P i)) a) (hb : Ext U (Pinned x q) b) (le : ∀ j f c, uv (value j f c i) ≤ uv (val j f c)) :
    View U r q m W a b (fun j => Z (2 * i + j)) val := by
  subst hn
  --> S : Cells (List.length W) r x K m u w h C κ d Y D G P X H B
  --> Q : Pivs (List.length W) r q K m u w h C Y D G X H B T E F Z at' st back value
  --> hl : ∀ k < List.length W, nth W (k + 1) = Letter.ofCode (κ (k + 1))
  --> hq : q = (List.length W + r + 1) % 2 ∧ 3 ≤ List.length W + r + q
  have hm : r ≤ 1 ∧ 2 * m + r + q = W.length + 3 := by have := And.intro S.hr S.hm; /-> this : r ≤ 1 ∧ m = (List.length W + 3 - r) / 2 -/ omega
  have ext := S.slice hi hU (v := fun t => trk W (a t) (b t)) (δ := fun k => ec_dirR (κ k)) (hd ▸ fun k => dir_spec (κ k)) (fun t k hk => by
    --> t : ℝ;  k : ℕ;  hk : k < List.length W
    --> ⊢ trk W (a t) (b t) (k + 1) = eqn r (fun k => ec_dirR (κ k)) κ (k + 1) (trk W (a t) (b t) k) (trk W (a t) (b t) (k + 2))
    have := hw (k + 1) k.succ_pos hk
    --> this : if (k + 1 + r) % 2 = 1 then (nth W (k + 1)).isFlight = true else (nth W (k + 1)).isTurn = true
    rw [hw.isTrack _ _ k hk, eqn]; rw [hl k hk] at this ⊢
    --> this : if (k + 1 + r) % 2 = 1 then (Letter.ofCode (κ (k + 1))).isFlight = true else (Letter.ofCode (κ (k + 1))).isTurn = true
    --> ⊢ (Letter.ofCode (κ (k + 1))).map (trk W (a t) (b t) k) (trk W (a t) (b t) (k + 2)) = if (k + 1 + r) % 2 = 1 then fly (ec_dirR (κ (k + 1))) (κ (k + 1)) (sin (trk W (a t) (b t) k) + sin (trk W (a t) (b t) (k + 2))) else ec_dirR (κ (k + 1)) + (trk W (a t) (b t) k + trk W (a t) (b t) (k + 2)) / 2
    split_ifs at this ⊢; exacts [map_of_flight this, map_of_turn this]) (ha.congr fun _ _ => hw.trk_zero) (hq.1 ▸ hb.congr fun _ _ => hw.trk_last)
  --> ext : ∀ (k f : ℕ), k ≤ List.length W + 1 → (k + 1 = 2 * f + r → Ext U (Rect (X (cell f))) fun x => trk W (a x) (b x) k) ∧ (k = 2 * f + r → ∀ (c : ℕ), c = cell f ∨ c + 1 = cell (f + 1) → Ext U (Ang (H c)) fun x => trk W (a x) (b x) k)
  have hit k f (hk : _ ∧ _) := (ext k f hk.1).2 hk.2 _ (.inl rfl)
  --> hit : ∀ (k f : ℕ), k ≤ List.length W + 1 ∧ k = 2 * f + r → Ext U (Ang (H (cell f))) fun x => trk W (a x) (b x) k
  have link k f (hk : 0 < k ∧ k ≤ W.length ∧ k + 1 = 2 * f + r) : letI c := cell f; LinkAt U W (fun t => trk W (a t) (b t)) k (H (c - 1)) (H c) (G c) (B c) ∧
      ∀ o, Ext U (Metric.closedBall ↑(fv o) (uv (cx_close (H (c - 1)) (X c) (H c) (D k) (G c) o))) fun t => trk W (a t) (b t) k := by
    obtain ⟨k, f, rfl, rfl, lt, e⟩ : ∃ k' f', k = k' + 1 ∧ f = f' + 1 ∧ k' < W.length ∧ k' = 2 * f' + r := ⟨k - 1, f - 1, by omega⟩
    --> ⊢ LinkAt U W (fun t => trk W (a t) (b t)) (k + 1) (H (cell (f + 1) - 1)) (H (cell (f + 1))) (G (cell (f + 1))) (B (cell (f + 1))) ∧ ∀ (o : ℕ), Ext U (Metric.closedBall (↑(fv o)) (uv (cx_close (H (cell (f + 1) - 1)) (X (cell (f + 1))) (H (cell (f + 1))) (D (k + 1)) (G (cell (f + 1))) o))) fun t => trk W (a t) (b t) (k + 1)
    obtain ⟨g, k1, k2⟩ := S.flight hi lt e
    --> g : G (cell (f + 1)) = ec_gup (ec_g (κ (k + 1)))
    --> k1 : cx_flight (H (cell (f + 1) - 1)) (X (cell (f + 1))) (H (cell (f + 1))) (d (k + 1)) (ec_gup (ec_g (κ (k + 1)))) = B (cell (f + 1))
    --> k2 : B (cell (f + 1)) ≠ 0
    have A := (ext k f (by omega)).2 e _ (.inr rfl)
    --> A : Ext U (Ang (H ((if f + 1 ≤ u then i * w else h - u).add f))) fun x => trk W (a x) (b x) k
    have B := hit (k + 2) (f + 1) (by omega)
    --> S : Cells (List.length W) r x K m u w h C κ d Y D G P X H B✝
    --> Q : Pivs (List.length W) r q K m u w h C Y D G X H B✝ T E F Z at' st back value
    --> k1 : … = B✝ (cell (f + 1));  k2 : B✝ (cell (f + 1)) ≠ 0
    --> B : Ext U (Ang (H (cell (f + 1)))) fun x => trk W (a x) (b x) (k + 2)
    --> ⊢ LinkAt U W (fun t => trk W (a t) (b t)) (k + 1) (H (cell (f + 1) - 1)) (H (cell (f + 1))) (G (cell (f + 1))) (B✝ (cell (f + 1))) ∧ …
    have := hl k lt ▸ hw.isFlight (k + 1)
    --> this : (Letter.ofCode (κ (k + 1))).isFlight = true
    have δ := congrFun hd _ ▸ (dir_spec (κ (k + 1))).trans (c := 1 / 2 ^ 60) (by norm_num)
    --> δ : |fv (d (k + 1)) - ec_dirR (κ (k + 1))| ≤ 1 / 2 ^ 60
    refine ⟨⟨A, B, _, g, (flight_spec δ k1 k2).1, fun t => ?_⟩, fun o => ((A.flight B δ (k1.trans_ne k2)).mono fun z hz => ?_).congr fun t _ => ?_⟩
    --> t : ℝ
    --> ⊢ 5 * (nth W (k + 1)).along ((fun t => trk W (a t) (b t)) t (k + 1)) = 2 / ec_gR (κ (k + 1)) * cos (arcsin (ec_gR (κ (k + 1)) * (sin ((fun t => trk W (a t) (b t)) t (k + 1 - 1)) + sin ((fun t => trk W (a t) (b t)) t (k + 1 + 1)))))
    · dsimp only
      --> ⊢ 5 * (nth W (k + 1)).along (trk W (a t) (b t) (k + 1)) = 2 / ec_gR (κ (k + 1)) * cos (arcsin (ec_gR (κ (k + 1)) * (sin (trk W (a t) (b t) (k + 1 - 1)) + sin (trk W (a t) (b t) (k + 1 + 1)))))
      rw [Nat.add_sub_cancel, hw.isTrack _ _ k lt, hl k lt, Letter.along_eq, Letter.map_flight this, gR_of_flight this, add_sub_cancel_left, div_div_eq_mul_div, L.r]
      --> ⊢ 5 * ((Letter.ofCode (κ (k + 1))).size * cos (arcsin (2 / 5 * (sin (trk W (a t) (b t) k) + sin (trk W (a t) (b t) (k + 2))) / (Letter.ofCode (κ (k + 1))).size))) = 2 * (Letter.ofCode (κ (k + 1))).size / (2 / 5) * cos (arcsin (2 / 5 / (Letter.ofCode (κ (k + 1))).size * (sin (trk W (a t) (b t) k) + sin (trk W (a t) (b t) (k + 1 + 1)))))
      ring_nf
    --> o : ℕ;  z : ℂ
    --> hz : z ∈ {z | z ∈ Rect (X (cell (f + 1))) ∧ ∀ (n : ℕ), ‖z - ↑(fv n)‖ ≤ uv (cx_close (H ((if f + 1 ≤ u then i * w else h - u).add f)) (X (cell (f + 1))) (H (cell (f + 1))) (d (k + 1)) (ec_gup (ec_g (κ (k + 1)))) n)}
    --> ⊢ z ∈ Metric.closedBall (↑(fv o)) …
    · rw [mem_closedBall_iff_norm, g, (congrFun S.hD _).trans (if_neg (by omega))]; /-> ⊢ ‖z - ↑(fv o)‖ ≤ uv (cx_close (H (cell (f + 1) - 1)) (X (cell (f + 1))) (H (cell (f + 1))) (d (k + 1)) (ec_gup (ec_g (κ (k + 1)))) o) -/ exact hz.2 o
    --> o : ℕ;  t : ℝ;  x✝ : ↑t ∈ U
    --> ⊢ trk W (a t) (b t) (k + 1) = fly (ec_dirR (κ (k + 1))) (κ (k + 1)) (sin (trk W (a t) (b t) k) + sin (trk W (a t) (b t) (k + 2)))
    rw [hw.isTrack _ _ k lt, hl k lt, map_of_flight this]
  have st' := S.state hi Q
  --> st' : ∀ (f : ℕ), 0 < f ∧ f ≤ m → st i f ≠ 1 ∧ st i f = if List.length W < 2 * f + r ∨ f + r = 1 then 0 else cx_back (H (cell f - 1)) (H (cell f)) (G (cell f)) (B (cell f)) (st i (f + 1))
  obtain ⟨-, -, rfl, -, hE, hF, hZ, rfl, ok⟩ := Q
  --> hZ : Z = fun j => ub_mul (ub_mul (if j % 2 = 0 then F (2 * (j / 2)) else cx_trn (F (2 * (j / 2))) (st (j / 2) (2 - r))) (cx_trn (F (2 * (j / 2) + 1)) (st (j / 2) (2 - r)))) (ub_mul (E (4 * (j / 2) + j % 2)) (E (4 * (j / 2) + (2 + j % 2))))
  --> ok : (∑ c ∈ Finset.range C, if T c = 1 then 1 else 0) + ∑ j ∈ Finset.range (4 * K), E j / 2 ^ 41 = 0
  --> hF : F = fun j => cx_abs (H (cellAt u w h (j / 2) (if j % 2 = 0 then 1 - r else m + q - 2)))
  --> le : ∀ (j f c : ℕ), uv ((fun j f c i => if j = 0 then cx_dist (X (cell f)) c else if j = 4 then cx_close (H (cell f - 1)) (X (cell f)) (H (cell f)) (D (2 * f + r - 1)) (G (cell f)) c else if j = 1 then cx_delta (F (2 * i)) (st i 1) (st i f) else if j = 2 then ub_mul (F (2 * i + 1)) (cx_log (2 ^ 14 * cx_s (st i (2 - r)))) else Z (2 * i + 1)) j f c i) ≤ uv (val j f c)
  clear S hl ha hb hd
  have A := State.of_links (U := U) (T := fun k => st i ((k + 1 - r) / 2)) ((st' _ (by omega)).2.trans (if_pos (by omega))) (1 - r)
    (fun t => hw.seg (hw.isTrack (a t) (b t)) _ (W.length + q)) fun k hk => have e := st' ((k + 1 - r) / 2) (by omega)
      ⟨_, _, _, _, (link k ((k + 1 - r) / 2) (by omega)).1, by rw [e.2, if_neg (by omega)]; congr 2; omega, e.1⟩
  --> A : State U W (fun t => trk W (a t) (b t)) (fun k => st i ((k + 1 - r) / 2)) (1 - r) (List.length W + q)
  have e2 : (1 - r + 2 + 1 - r) / 2 = 2 - r := by omega
  have h0 : HLe U (fun t => cos (trk W (a t) (b t) (1 - r + 1))) (uv (F (2 * i))) := by simpa [hF] using (hit (1 - r + 1) (1 - r) (by omega)).cos
  have h1 : HLe U (fun t => cos (trk W (a t) (b t) (W.length + q - 1))) (uv (F (2 * i + 1))) := by
    simpa [hF, Nat.mul_add_div] using (hit (W.length + q - 1) (m + q - 2) (by omega)).cos
  refine ⟨A.core hw ⟨hm.1, hq⟩ (congrArg _ e2) h0 h1 (fun _ => (link 1 1 (by omega)).1) (fun _ => (link _ (m - 1) (by omega)).1) fun j hj => ?_,
    by simpa using le 3 0 0, fun k f c R hk => .mono ?_ (le ..), fun k f hk => .mono ?_ (le ..), fun k hk => .mono ?_ (le ..)⟩
  --> j : ℕ;  hj : j < 2  ⊢ (long)
  · have lt j (hj : j < 4) := Nat.lt_of_div_eq_zero (by decide) (Finset.sum_eq_zero_iff.1 (Nat.add_eq_zero_iff.1 ok).2 (4 * i + j) (Finset.mem_range.2 (by omega)))
    --> lt : ∀ j < 4, E (4 * i + j) < 2 ^ 41  ⊢ (long)
    have : (4 * i + j) / 4 = i ∧ (4 * i + j) % 4 < 2 ∧ (4 * i + j) % 2 = j ∧ (4 * i + (2 + j)) / 4 = i ∧ ¬(4 * i + (2 + j)) % 4 < 2 ∧
      (4 * i + (2 + j)) % 2 = j ∧ (2 * i + j) / 2 = i ∧ (2 * i + j) % 2 = j := by clear * - hj; omega
    simpa only [hE, this, if_true, if_false] using And.intro (lt j (by omega)) (And.intro (lt (2 + j) (by omega)) (congrFun hZ (2 * i + j)))
  --> k f c R : ℕ;  hk : k ≤ List.length W + 1 ∧ k + 1 = 2 * f + r  ⊢ (long)
  all_goals clear ok hE hF hZ st'
  · split
    --> h✝ : R < 2 ^ 53 ∧ 0 < f ∧ f < m
    --> ⊢ HLe U (fun t => trk W (a t) (b t) k - fv c) (uv ((fun j f c i => if j = 0 then cx_dist (X (cell f)) c else if j = 4 then cx_close (H (cell f - 1)) (X (cell f)) (H (cell f)) (D (2 * f + r - 1)) (G (cell f)) c else if j = 1 then cx_delta (F (2 * i)) (st i 1) (st i f) else if j = 2 then ub_mul (F (2 * i + 1)) (cx_log (2 ^ 14 * cx_s (st i (2 - r)))) else Z (2 * i + 1)) 4 f c i))
    · simpa [← hk.2] using ((link k f (by omega)).2 c).hle (uv_nonneg _)
    --> h✝ : ¬(R < 2 ^ 53 ∧ 0 < f ∧ f < m)
    --> ⊢ HLe U (fun t => trk W (a t) (b t) k - fv c) (uv ((fun j f c i => if j = 0 then cx_dist (X (cell f)) c else if j = 4 then cx_close (H (cell f - 1)) (X (cell f)) (H (cell f)) (D (2 * f + r - 1)) (G (cell f)) c else if j = 1 then cx_delta (F (2 * i)) (st i 1) (st i f) else if j = 2 then ub_mul (F (2 * i + 1)) (cx_log (2 ^ 14 * cx_s (st i (2 - r)))) else Z (2 * i + 1)) 0 f c i))
    simpa using (((ext k f hk.1).1 hk.2).mono fun z hz => mem_closedBall_iff_norm.2 (dist_spec (a := c) (x := fv c) hz)).hle (uv_nonneg _)
  --> hk : r = 1 ∧ 0 < k ∧ k ≤ List.length W + q ∧ k = 2 * f  ⊢ (long)
  · simpa [hk.1, hk.2.2.2] using A.left h0 k (by omega)
  --> hk : q = 1 ∧ 0 < k ∧ k ≤ List.length W + r ∧ k % 2 = 0  ⊢ (long)
  obtain ⟨rfl, hk⟩ := hk
  --> hk : 0 < k ∧ k ≤ List.length W + r ∧ k % 2 = 0
  --> hq : 1 = (List.length W + r + 1) % 2 ∧ 3 ≤ List.length W + r + 1
  --> hm : r ≤ 1 ∧ 2 * m + r + 1 = List.length W + 3
  --> A : State U W (fun t => trk W (a t) (b t)) (fun k => st i ((k + 1 - r) / 2)) (1 - r) (List.length W + 1)
  --> h1 : HLe U (fun t => cos (trk W (a t) (b t) (List.length W + 1 - 1))) (uv (F (2 * i + 1)))  ⊢ (long)
  simpa [seg_reverse hw (1 - r) 0 (W.length + 1) (W.length + r), seg_reverse hw (W.length + 1 - k) 0 (W.length + 1) k, slpR.eq_unfold, e2]
    using A.right h1 (W.length + 1 - k) (by omega)

end Cells

end L.Eval
end
end

section -- L.Eval.Light
/-! # Functions of a pin with a small mean. -/

set_option autoImplicit false
set_option maxHeartbeats 100000

noncomputable section
namespace L.Eval
open Real Wiener Finset

/-- The arcsine law, or its `M`-point rule. -/
structure Avg (P : Pin) (M : ℕ) (Λ : (ℝ → ℝ) → ℝ) : Prop where
  add {f g} : Continuous f → Continuous g → Λ (fun y => f y + g y) = Λ f + Λ g
  mul {f c} : Λ (fun y => f y * c) = Λ f * c
  le {f g} : Continuous f → Continuous g → (∀ t, f (P.c + P.h * cos t) ≤ g (P.c + P.h * cos t)) → Λ f ≤ Λ g
  const {c} : 0 ≤ c → Λ (fun _ => c) ≤ c
  cheb {k : ℤ} : P.h ≠ 0 → k ≠ 0 ∧ k.natAbs < 2 * M → Λ (fun y => cheb k ((y - P.c) / P.h)) = 0

/-- For `q = 0` this is just `0 ≤ ω ≤ B`. -/
structure Light (q : ℕ) (P : Pin) (M : ℕ) (ω : ℝ → ℝ) (B : ℝ) : Prop where
  cts : Continuous ω
  nonneg : ∀ y, 0 ≤ ω y
  sup : ∀ y, q = 0 → ω y ≤ B
  avg : ∀ Λ, Avg P M Λ → Λ ω ≤ B
  rule : Weighs 1 M (fun _ => 1 / M) (fun k => ω (P.c + P.h * cnode M k)) B

def rms (Z : ℕ → ℝ) : ℝ := √((∑ i ∈ range ord, (if i = 0 then 2 else 1 : ℕ) * |Z i| ^ 2) / 2)

variable {P : Pin} {M n q i k : ℕ} {Λ : (ℝ → ℝ) → ℝ} {f g ω : ℝ → ℝ} {F : ℕ → ℝ → ℝ} {Z : ℕ → ℝ} {B c : ℝ}

theorem avg_avg : Avg P M P.avg where
  add hf hg := by rw [Pin.avg, intervalIntegral.integral_add, add_div]; rfl; /-> ⊢ IntervalIntegrable (fun t => f✝ (P.c + P.h * cos t)) MeasureTheory.volume 0 π -/ all_goals exact Continuous.intervalIntegrable (by fun_prop) ..
  mul := by simp [Pin.avg, mul_div_right_comm]
  le hf hg h := div_le_div_of_nonneg_right (intervalIntegral.integral_mono pi_pos.le (Continuous.intervalIntegrable (by fun_prop) ..)
    (Continuous.intervalIntegrable (by fun_prop) ..) h) pi_pos.le
  const := by simp [Pin.avg]
  cheb h H := by simpa [Pin.avg, cavg, h] using (cavg_cheb _).trans (if_neg H.1)

theorem avg_psum : Avg P M (psum P M) where
  add := by simp [psum, csum, sum_add_distrib, add_div]
  mul := by simp [psum, csum, ← sum_mul, mul_div_right_comm]
  le _ _ h := div_le_div_of_nonneg_right (sum_le_sum fun _ _ => h _) M.cast_nonneg
  const h := div_le_of_le_mul₀ M.cast_nonneg h (by simp [mul_comm])
  cheb {k} h H := by simpa [psum, cavg_cheb, h, H] using csum_cheb M k

@[fun_prop] theorem continuous_tch : Continuous (tch P M i) := .if_const _ (by fun_prop) continuous_const

protected theorem Avg.sum (A : Avg P M Λ) (h : ∀ i, Continuous (F i) := by fun_prop) : Λ (fun y => ∑ i ∈ range n, F i y) = ∑ i ∈ range n, Λ (F i) := by
  induction n with
  --> ⊢ (Λ fun y => ∑ i ∈ range 0, F i y) = ∑ i ∈ range 0, Λ (F i)
  | zero => simpa using @A.mul id 0
  --> ih : (Λ fun y => ∑ i ∈ range n, F i y) = ∑ i ∈ range n, Λ (F i)
  --> ⊢ (Λ fun y => ∑ i ∈ range (n + 1), F i y) = ∑ i ∈ range (n + 1), Λ (F i)
  | succ n ih => simp only [sum_range_succ, ← ih]; /-> ⊢ (Λ fun y => ∑ i ∈ range n, F i y + F n y) = (Λ fun y => ∑ i ∈ range n, F i y) + Λ (F n) -/ exact A.add (by fun_prop) (h n)

theorem Avg.tch_le (A : Avg P M Λ) (h : P.h ≠ 0) :
    Λ (fun y => tch P M i y * tch P M k y) * (Z i * Z k) ≤ if i = k then (if i = 0 then 2 else 1 : ℕ) * |Z i| ^ 2 / 2 else 0 := by
  simp only [tch, ite_zero_mul_ite_zero]
  --> ⊢ (Λ fun y => if i < M ∧ k < M then Wiener.cheb (↑i) ((y - P.c) / P.h) * Wiener.cheb (↑k) ((y - P.c) / P.h) else 0) * (Z i * Z k) ≤ …
  by_cases H : i < M ∧ k < M <;> simp only [H, and_self, if_true, if_false]; swap
  --> H : ¬(i < M ∧ k < M)
  --> ⊢ (Λ fun y => 0) * (Z i * Z k) ≤ if i = k then ↑(if i = 0 then 2 else 1) * |Z i| ^ 2 / 2 else 0
  · rw [show Λ (fun _ => 0) = 0 from A.sum (n := 0) fun _ => continuous_id, zero_mul]; /-> ⊢ 0 ≤ if i = k then ↑(if i = 0 then 2 else 1) * |Z i| ^ 2 / 2 else 0 -/ positivity
  --> H : i < M ∧ k < M  ⊢ (Λ fun y => …) * (Z i * Z k) ≤ …
  simp only [cheb_mul, div_eq_mul_inv _ (2 : ℝ), sq_abs]
  --> ⊢ (Λ fun y => (Wiener.cheb (↑k + ↑i) ((y - P.c) / P.h) + Wiener.cheb (↑k - ↑i) ((y - P.c) / P.h)) * 2⁻¹) * (Z i * Z k) ≤ if i = k then ↑(if i = 0 then 2 else 1) * Z i ^ 2 * 2⁻¹ else 0
  rw [A.mul, A.add (by fun_prop) (by fun_prop)]
  --> ⊢ ((Λ fun y => …) + Λ fun y => …) * 2⁻¹ * (Z i * Z k) ≤ …
  have := mul_le_mul_of_nonneg_left (A.const zero_le_one) (sq_nonneg (Z i))
  --> this : (Z i ^ 2 * Λ fun x => 1) ≤ Z i ^ 2 * 1
  split_ifs with e e'
  --> e : i = k;  e' : i = 0  ⊢ … ≤ ↑2 * Z i ^ 2 * 2⁻¹
  · subst e e'; norm_num; /-> this : (Z 0 ^ 2 * Λ fun x => 1) ≤ Z 0 ^ 2 * 1;  H : 0 < M ∧ 0 < M  ⊢ ((Λ fun y => 1) + Λ fun y => 1) * (1 / 2) * (Z 0 * Z 0) ≤ 2 * Z 0 ^ 2 * (1 / 2) -/ linarith only [this]
  --> e : i = k;  e' : ¬i = 0  ⊢ … ≤ ↑1 * Z i ^ 2 * 2⁻¹
  · subst e; rw [A.cheb h (by omega)]; norm_num; /-> H : i < M ∧ i < M  ⊢ (Λ fun y => 1) * (1 / 2) * (Z i * Z i) ≤ Z i ^ 2 * (1 / 2) -/ linarith only [this]
  --> e : ¬i = k
  --> ⊢ ((Λ fun y => Wiener.cheb (↑k + ↑i) ((y - P.c) / P.h)) + Λ fun y => Wiener.cheb (↑k - ↑i) ((y - P.c) / P.h)) * 2⁻¹ * (Z i * Z k) ≤ 0
  · rw [A.cheb h (by omega), A.cheb h (by omega)]; /-> ⊢ (0 + 0) * 2⁻¹ * (Z i * Z k) ≤ 0 -/ simp

theorem weighs_sq (B0 : 0 ≤ B) (h : psum P M (fun y => ω y * ω y) ≤ B ^ 2) :
    Weighs 1 M (fun _ => 1 / M) (fun k => ω (P.c + P.h * cnode M k)) B := fun g c c0 k => by
  --> ⊢ ∑ k ∈ range M, (fun x => 1 / ↑M) k * ((fun k => ω (P.c + P.h * cnode M k)) k * g k) ≤ B * c
  refine le_of_sq_le_sq ?_ (by positivity)
  --> ⊢ (∑ k ∈ range M, (fun x => 1 / ↑M) k * ((fun k => ω (P.c + P.h * cnode M k)) k * g k)) ^ 2 ≤ (B * c) ^ 2
  grw [mul_pow, ← h]; simp only [psum, csum, ← sq, Nat.reduceAdd] at k ⊢
  --> k : ∑ x ∈ range M, 1 / ↑M * g x ^ 2 ≤ c ^ 2
  --> ⊢ (∑ x ∈ range M, 1 / ↑M * (ω (P.c + P.h * cnode M x) * g x)) ^ 2 ≤ (∑ x ∈ range M, ω (P.c + P.h * cnode M x) ^ 2) / ↑M * c ^ 2
  grw [← k, sum_div]
  --> ⊢ … ≤ (∑ i ∈ range M, ω (P.c + P.h * cnode M i) ^ 2 / ↑M) * ∑ x ∈ range M, 1 / ↑M * g x ^ 2
  exact sum_sq_le_sum_mul_sum_of_sq_le_mul _ (fun _ _ => by positivity) (fun _ _ => by positivity) fun _ _ => le_of_eq (by ring)

theorem light_poly (h : P.h ≠ 0) : Light 1 P M (|poly P M · Z|) (rms Z) := by
  have cts : Continuous (poly P M · Z) := by unfold poly; /-> ⊢ Continuous fun x => ∑ i ∈ range ord, tch P M i x * Z i -/ fun_prop
  have e : rms Z ^ 2 = _ := (sq_sqrt (by positivity)).trans (sum_div ..)
  --> e : rms Z ^ 2 = ∑ i ∈ range ord, ↑(if i = 0 then 2 else 1) * |Z i| ^ 2 / 2
  have r0 : 0 ≤ rms Z := sqrt_nonneg _
  have {Λ} (A : Avg P M Λ) : Λ (fun y => poly P M y Z * poly P M y Z) ≤ rms Z ^ 2 := by
    simp only [poly, sum_mul_sum, mul_mul_mul_comm _ (Z _)]
    --> ⊢ (Λ fun y => ∑ x ∈ range ord, ∑ x_1 ∈ range ord, tch P M x y * tch P M x_1 y * (Z x * Z x_1)) ≤ rms Z ^ 2
    rw [e, A.sum]; gcongr with i hi
    --> i : ℕ;  hi : i ∈ range ord
    --> ⊢ (Λ fun y => ∑ x ∈ range ord, tch P M i y * tch P M x y * (Z i * Z x)) ≤ ↑(if i = 0 then 2 else 1) * |Z i| ^ 2 / 2
    rw [A.sum]; /-> ⊢ (∑ i_1 ∈ range ord, Λ fun y => tch P M i y * tch P M i_1 y * (Z i * Z i_1)) ≤ … -/ exact (sum_le_sum fun k _ => A.mul.trans_le (A.tch_le h)).trans (by rw [sum_ite_eq, if_pos hi])
  refine ⟨cts.abs, fun _ => abs_nonneg _, fun _ => (absurd · one_ne_zero), fun Λ A => le_of_forall_gt_imp_ge_of_dense fun R hR => ?_,
    weighs_sq (ω := (|poly P M · Z|)) r0 (by simpa only [abs_mul_abs_self] using this avg_psum)⟩
  --> Λ : (ℝ → ℝ) → ℝ;  A : Avg P M Λ;  R : ℝ;  hR : rms Z < R  ⊢ (Λ fun x => |poly P M x Z|) ≤ R
  have R0 := r0.trans_lt hR
  --> R0 : 0 < R
  replace this := (this A).trans (pow_le_pow_left₀ r0 hR.le 2)
  --> this : (Λ fun y => poly P M y Z * poly P M y Z) ≤ R ^ 2
  refine (A.le (g := fun y => (poly P M y Z * poly P M y Z + R ^ 2) * (2 * R)⁻¹) cts.abs (((cts.mul cts).add_const _).mul_const _) fun t => ?_).trans ?_
  --> t : ℝ
  --> ⊢ |poly P M (P.c + P.h * cos t) Z| ≤ (poly P M (P.c + P.h * cos t) Z * poly P M (P.c + P.h * cos t) Z + R ^ 2) * (2 * R)⁻¹
  · generalize poly .. = a; field_simp; /-> a : ℝ  ⊢ |a| * R * 2 ≤ a ^ 2 + R ^ 2 -/ linarith only [sq_abs a, sq_nonneg (|a| - R)]
  --> ⊢ (Λ fun y => (poly P M y Z * poly P M y Z + R ^ 2) * (2 * R)⁻¹) ≤ R
  grw [A.mul, A.add (cts.fun_mul cts) continuous_const, this, A.const (sq_nonneg _)]; /-> ⊢ (R ^ 2 + R ^ 2) * (2 * R)⁻¹ ≤ R -/ exact le_of_eq (by field)

namespace Light

theorem const (h : 0 ≤ B) : Light q P M (fun _ => B) B :=
  ⟨continuous_const, fun _ => h, fun _ _ => le_rfl, fun _ A => A.const h, weighs_sq (P := P) (ω := fun _ => B) h (sq B ▸ avg_psum.const (sq_nonneg B))⟩

theorem mono (h : Light q P M ω B) (e : B ≤ c) : Light q P M ω c :=
  ⟨h.1, h.2, fun y k => (h.3 y k).trans e, fun Λ A => (h.4 Λ A).trans e, fun g _ h0 k => by grw [h.5 g _ h0 k, e]⟩

theorem mul (h : Light q P M ω B) (c : ℝ) (c0 : 0 ≤ c := by positivity) : Light q P M (ω · * c) (B * c) :=
  ⟨h.1.mul_const c, fun y => mul_nonneg (h.2 y) c0, fun y k => by grw [h.3 y k], fun Λ A => by grw [A.mul, h.4 Λ A],
    fun g _ h0 k => by grw [mul_right_comm, ← h.5 g _ h0 k, sum_mul]; /-> ⊢ ∑ k ∈ range M, (fun x => 1 / ↑M) k * ((fun k => ω (P.c + P.h * cnode M k) * c) k * g k) ≤ ∑ i ∈ range M, (fun x => 1 / ↑M) i * ((fun k => ω (P.c + P.h * cnode M k)) i * g i) * c -/ exact sum_le_sum fun _ _ => le_of_eq (by ring)⟩

protected theorem sum (h : ∀ i, Light q P M (F i) (Z i)) : Light q P M (fun y => ∑ i ∈ range n, F i y) (∑ i ∈ range n, Z i) :=
  ⟨continuous_finsetSum _ fun i _ => (h i).1, fun y => sum_nonneg fun i _ => (h i).2 y, fun y k => sum_le_sum fun i _ => (h i).3 y k,
    fun Λ A => (A.sum (h · |>.1)).trans_le (sum_le_sum fun i _ => (h i).4 Λ A),
    fun g _ h0 k => by simp only [sum_mul, mul_sum]; /-> ⊢ ∑ x ∈ range M, ∑ i ∈ range n, 1 / ↑M * (F i (P.c + P.h * cnode M x) * g x) ≤ ∑ i ∈ range n, Z i * x✝ -/ exact sum_comm.trans_le (sum_le_sum fun i _ => (h i).5 g _ h0 k)⟩

protected theorem abs_le (h : Light q P M ω B) (A : Avg P M Λ) (hf : Continuous f) (hg : Continuous g)
    (le : ∀ t, letI y := P.c + P.h * cos t; |f y - g y| ≤ ω y) : |Λ f - Λ g| ≤ B := by
  grw [← h.4 Λ A]
  --> ⊢ |Λ f - Λ g| ≤ Λ ω
  simp only [abs_sub_le_iff, sub_le_iff_le_add, ← A.add h.1 hf, ← A.add h.1 hg, forall_and] at le ⊢
  --> le : (∀ (x : ℝ), f (P.c + P.h * cos x) ≤ ω (P.c + P.h * cos x) + g (P.c + P.h * cos x)) ∧ ∀ (x : ℝ), g (P.c + P.h * cos x) ≤ ω (P.c + P.h * cos x) + f (P.c + P.h * cos x)
  --> ⊢ (Λ f ≤ Λ fun y => ω y + g y) ∧ Λ g ≤ Λ fun y => ω y + f y
  exact le.imp (A.le hf (h.1.add hg)) (A.le hg (h.1.add hf))

end Light

end L.Eval
end
end

section -- L.Eval.Mass
/-! # Weighted sums of the coefficients of a surrogate. -/

set_option autoImplicit false
set_option maxHeartbeats 100000

noncomputable section
namespace L.Eval
open Numerics Real Fx Encl Finset

def nrm (M a : ℕ) (Z : ℕ → ℝ) : ℝ := if a = 0 then rms Z else ∑ i ∈ range ord, wt M (exp (-(a * ub_step))) i * |Z i|

variable {r i j m k n a p x w M N ν : ℕ} {q : ℝ} {f g : ℕ → ℝ}

theorem sum_le_of_zero (le : ∀ k < n, f k ≤ g k) (z : ∀ k, ¬k < n → f k = 0) (hg : ∀ k, 0 ≤ g k := by intro; positivity) :
    ∑ k ∈ range N, f k ≤ ∑ k ∈ range n, g k :=
  (sum_filter_of_ne fun k _ => not_imp_comm.1 (z k)).ge.trans ((sum_le_sum fun k hk => le k (mem_filter.1 hk).2).trans
    (sum_le_sum_of_subset_of_nonneg (by simp [subset_iff]) fun k _ _ => hg k))

theorem z_man_zero (F : MassNum_facts) (hr : r < nd_count) (h : ¬j < ev_zJ r) : z_man r i j m = 0 :=
  if_neg fun k => h (k.2.1.trans_le ((F.1 r hr).2 m k.1).1)

@[simp] theorem nrm_zero : nrm M a (fun _ => 0) = 0 := by simp [nrm, rms]

theorem nrm_mul (e : ∀ i, |f i| = |g i| * uv k) : nrm M a f = nrm M a g * uv k := by
  simp only [nrm, rms, e, mul_pow, ← mul_assoc, ← sum_mul, mul_div_right_comm, sqrt_mul' _ (sq_nonneg _), sqrt_sq (uv_nonneg _)]
  --> ⊢ (if a = 0 then √((∑ i ∈ range ord, ↑(if i = 0 then 2 else 1) * |g i| ^ 2) / 2) * uv k else (∑ i ∈ range ord, wt M (rexp (-(↑a * ub_step))) i * |g i|) * uv k) = (if a = 0 then √((∑ i ∈ range ord, ↑(if i = 0 then 2 else 1) * |g i| ^ 2) / 2) else ∑ i ∈ range ord, wt M (rexp (-(↑a * ub_step))) i * |g i|) * uv k
  exact (ite_mul ..).symm

theorem znorm_spec : rms (fun i => fv (if i < n then z_val (a + i) else 0)) ≤ wv (ev_znorm a n) := by
  unlet ev_znorm
  --> u : ℕ;  u_ : u = (∑ i ∈ range n, fx_mag (z_val (a + i))) / 2 ^ 30 + 1
  --> ⊢ … ≤ ↑(u * ub_ceil (ub_sqrt (ub_nat ((∑ i ∈ range n, (if i = 0 then 2 else 1) * (fx_mag (z_val (a + i)) / u + 1) ^ 2) / 2 + 1)))) / 2 ^ 60
  have u0 : 0 < u := u_ ▸ Nat.succ_pos _
  grw [rms, Nat.cast_mul, ← uv_ceil, ← uv_sqrt, ← uv_nat, sqrt_le_left (by positivity), mul_div_right_comm, mul_pow, sq_sqrt (Nat.cast_nonneg _), ← div_up,
    ← mul_div_assoc, Nat.cast_sum, mul_sum]
  --> ⊢ (∑ i ∈ range ord, ↑(if i = 0 then 2 else 1) * |…| ^ 2) / 2 ≤ (∑ i ∈ range n, (↑u / 2 ^ 60) ^ 2 * ↑((if i = 0 then 2 else 1) * …)) / ↑2
  refine div_le_div_of_nonneg_right (sum_le_of_zero (fun i hi => ?_) fun i hi => by simp [hi]) zero_le_two
  --> i : ℕ;  hi : i < n
  --> ⊢ ↑(if i = 0 then 2 else 1) * |fv (if i < n then z_val (a + i) else 0)| ^ 2 ≤ (↑u / 2 ^ 60) ^ 2 * ↑((if i = 0 then 2 else 1) * (fx_mag (z_val (a + i)) / u + 1) ^ 2)
  grw [if_pos hi, Nat.cast_mul, Nat.cast_pow, ← div_up, cast_fx_mag]; /-> ⊢ ↑(if i = 0 then 2 else 1) * |fv (z_val (a + i))| ^ 2 ≤ (↑u / 2 ^ 60) ^ 2 * (↑(if i = 0 then 2 else 1) * (2 ^ 60 * |fv (z_val (a + i))| / ↑u) ^ 2) -/ exact le_of_eq (by field)

theorem zweigh_spec (q0 : 0 ≤ q) (hq : q ≤ 1 / 2 ^ k) (hi : i < n) : wt M q i * x ≤ q ^ (M + (M - n)) * ev_zweigh x i (min M n) k := by
  unlet ev_zweigh
  --> t : ℕ;  t_ : t = x / fw_pow (min (k * (i - min M n + (min M n - i))) 63) + 1
  --> ⊢ wt M q i * ↑x ≤ q ^ (M + (M - n)) * ↑(if min M n ≤ i then t else if i = 0 then 4 * t else t + 3 * (t / fw_pow k + 1))
  generalize e : i - _ + _ = d at t_
  --> d : ℕ;  e : i - min M n + (min M n - i) = d;  t_ : t = x / fw_pow (min (k * d) 63) + 1
  have ht : q ^ d * x ≤ t := by
    grw [t_, ← div_up, fw_pow_eq, Nat.cast_pow, min_le_left, hq] <;> simp [pow_mul, inv_mul_eq_div]
  clear t_
  rw [wt]; split
  --> h✝ : i < M  ⊢ (if i = 0 then 4 else 1 + 3 * q) * q ^ (2 * M - i) * ↑x ≤ …
  · rw [if_neg (show ¬min M n ≤ i by omega), show 2 * M - i = M + (M - n) + d by omega, pow_add, mul_left_comm, mul_assoc, mul_assoc]
    --> ⊢ q ^ (M + (M - n)) * ((if i = 0 then 4 else 1 + 3 * q) * (q ^ d * ↑x)) ≤ q ^ (M + (M - n)) * ↑(if i = 0 then 4 * t else t + 3 * (t / fw_pow k + 1))
    grw [ht]; gcongr; split; /-> h✝ : i = 0  ⊢ 4 * ↑t ≤ ↑(4 * t) -/ simp
    --> h✝ : ¬i = 0  ⊢ (1 + 3 * q) * ↑t ≤ ↑(t + 3 * (t / fw_pow k + 1))
    grw [Nat.cast_add, Nat.cast_mul, ← div_up, hq, fw_pow_eq]; push_cast; /-> ⊢ (1 + 3 * (1 / 2 ^ k)) * ↑t ≤ ↑t + 3 * (↑t / 2 ^ k) -/ exact le_of_eq (by ring)
  --> h✝ : ¬i < M  ⊢ q ^ i * ↑x ≤ …
  grw [if_pos (by omega), ← ht, ← mul_assoc, ← pow_add, show M + (M - n) + d = i by omega]

theorem zrow_spec (F : MassNum_facts) (hr : r < nd_count) (hk : k * 2 ^ 16 ≤ a ∧ (k = 0 ↔ a = 0)) : nrm M a (fun i => fv (z_man r i j m)) ≤
    exp (-(a * ub_step)) ^ (M + (M - ev_zI r)) / 2 ^ 60 * ev_zrow (z_node r + m) j (min M (ev_zI r)) k := by
  by_cases h : m < z_M r ∧ j < z_J (z_node r + m); swap
  --> h : ¬(m < z_M r ∧ j < z_J (z_node r + m))
  · simp only [z_man, ← and_assoc, h, false_and, if_false, fv_zero, nrm_zero]; /-> ⊢ 0 ≤ rexp (-(↑a * ub_step)) ^ (M + (M - ev_zI r)) / 2 ^ 60 * ↑(ev_zrow (z_node r + m) j (min M (ev_zI r)) k) -/ positivity
  --> h : m < z_M r ∧ j < z_J (z_node r + m)
  have := ((F.1 r hr).2 m h.1).2 j h.2
  --> this : z_I (z_mom (z_node r + m) + j) ≤ ev_zI r
  simp only [ev_zrow, z_man, h, if_true, true_and, hk.2]
  --> ⊢ (nrm M a fun i => fv (if i < z_I (z_mom (z_node r + m) + j) then z_val (z_row (z_mom (z_node r + m) + j) + i) else 0)) ≤ … * ↑(if z_I (z_mom (z_node r + m) + j) = 0 then 0 else if a = 0 then ev_znorm (z_row (z_mom (z_node r + m) + j)) (z_I (z_mom (z_node r + m) + j)) else ∑ x ∈ range (z_I (z_mom (z_node r + m) + j)), ev_zweigh (fx_mag (z_val (z_row (z_mom (z_node r + m) + j) + x))) x (min M (ev_zI r)) k)
  split_ifs with e e
  --> e : z_I (z_mom (z_node r + m) + j) = 0
  --> ⊢ (nrm M a fun i => fv (if i < z_I (z_mom (z_node r + m) + j) then z_val (z_row (z_mom (z_node r + m) + j) + i) else 0)) ≤ rexp (-(↑a * ub_step)) ^ (M + (M - ev_zI r)) / 2 ^ 60 * ↑0
  · simp [e]
  --> e✝ : ¬z_I (z_mom (z_node r + m) + j) = 0;  e : a = 0
  --> ⊢ … ≤ … * ↑(ev_znorm (z_row (z_mom (z_node r + m) + j)) (z_I (z_mom (z_node r + m) + j)))
  · grw [nrm, if_pos e, znorm_spec]; /-> ⊢ … / 2 ^ 60 ≤ rexp (-(↑a * ub_step)) ^ (M + (M - ev_zI r)) / 2 ^ 60 * ↑(ev_znorm (z_row (z_mom (z_node r + m) + j)) (z_I (z_mom (z_node r + m) + j))) -/ simp [e, inv_mul_eq_div]
  --> e✝ : ¬z_I (z_mom (z_node r + m) + j) = 0;  e : ¬a = 0  ⊢ … ≤ … * ↑(∑ x ∈ …, …)
  rw [nrm, if_neg e, Nat.cast_sum, mul_sum]
  --> ⊢ ∑ i ∈ range ord, wt M (rexp (-(↑a * ub_step))) i * |…| ≤ ∑ i ∈ …, rexp (-(↑a * ub_step)) ^ (M + (M - ev_zI r)) / 2 ^ 60 * ↑(ev_zweigh (fx_mag (z_val (z_row (z_mom (z_node r + m) + j) + i))) i (min M (ev_zI r)) k)
  refine sum_le_of_zero (fun i hi => ?_) fun i hi => by simp [hi]
  --> i : ℕ;  hi : i < z_I (z_mom (z_node r + m) + j)
  --> ⊢ wt M (rexp (-(↑a * ub_step))) i * |fv (if i < z_I (z_mom (z_node r + m) + j) then z_val (z_row (z_mom (z_node r + m) + j) + i) else 0)| ≤ rexp (-(↑a * ub_step)) ^ (M + (M - ev_zI r)) / 2 ^ 60 * ↑(ev_zweigh (fx_mag (z_val (z_row (z_mom (z_node r + m) + j) + i))) i (min M (ev_zI r)) k)
  grw [div_mul_eq_mul_div, ← zweigh_spec (exp_nonneg _) (rate_le hk.1) (hi.trans_le this), if_pos hi, cast_fx_mag]; /-> ⊢ wt M (rexp (-(↑a * ub_step))) i * |fv …| ≤ wt M (rexp (-(↑a * ub_step))) i * (2 ^ 60 * |fv (z_val (z_row (z_mom (z_node r + m) + j) + i))|) / 2 ^ 60 -/ linarith only

theorem uv_plus (a b : ℕ) : uv (a + b) = uv a * ue b := by simp only [ub_real, ue, ← exp_add]; congr 1; push_cast; /-> ⊢ (↑a + ↑b - ↑ub_one) * ub_step = (↑a - ↑ub_one) * ub_step + ↑b * ub_step -/ ring

theorem zlog_spec (k a : ℕ) : uv k * a ≤ uv (k + 8192 * ev_zlog a) := by
  grw [uv_nat a, ← mul_one (uv (k + _)), ← uv_one, uv_mul_le, ev_zlog]; /-> ⊢ k + ub_nat a ≤ k + 8192 * ((8191 + ub_nat a - ub_one) / 8192) + ub_one -/ omega

theorem zpair_spec (F : MassNum_facts) (hr : r < nd_count) (hk : k * 2 ^ 16 ≤ a ∧ (k = 0 ↔ a = 0)) : ev_zpair r j (min M (ev_zI r)) k = w % 2 ^ 20 →
    ∑ m ∈ range ord, nrm M a (fun i => fv (z_man r i j m)) * uv x ^ m ≤
      exp (-(a * ub_step)) ^ (M + (M - ev_zI r)) / 2 ^ 60 * uv (ev_zterm w (max x (ub_pow x (z_M r - 1)))) := by
  unlet ev_zpair; split_ifs with h; swap; /-> hk : k * 2 ^ 16 ≤ a✝ ∧ (k = 0 ↔ a✝ = 0);  a_ : a = ev_zlog (ev_zrow (z_node r) j (min M (ev_zI r)) k);  b : ℕ;  b_ : b = ev_zlog (∑ m ∈ range (z_M r - 1), ev_zrow (z_node r + (m + 1)) j (min M (ev_zI r)) k);  h : ¬max a b < 1024  ⊢ 2 ^ 60 = w % 2 ^ 20 → ∑ m ∈ range ord, (nrm M a✝ fun i => fv (z_man r i j m)) * uv x ^ m ≤ rexp (-(↑a✝ * ub_step)) ^ (M + (M - ev_zI r)) / 2 ^ 60 * … -/ omega
  --> hk : k * 2 ^ 16 ≤ a✝ ∧ (k = 0 ↔ a✝ = 0);  a_ : a = ev_zlog (ev_zrow (z_node r) j (min M (ev_zI r)) k)
  --> b : ℕ;  b_ : b = ev_zlog (∑ m ∈ range (z_M r - 1), ev_zrow (z_node r + (m + 1)) j (min M (ev_zI r)) k)
  --> h : max a b < 1024
  --> ⊢ a + 1024 * b = w % 2 ^ 20 → ∑ m ∈ range ord, (nrm M a✝ fun i => fv (z_man r i j m)) * uv x ^ m ≤ rexp (-(↑a✝ * ub_step)) ^ (M + (M - ev_zI r)) / 2 ^ 60 * …
  refine fun e => (sum_range_succ' _ 127).trans_le ?_
  --> e : a + 1024 * b = w % 2 ^ 20
  --> ⊢ ∑ k ∈ range 127, (nrm M a✝ fun i => fv (z_man r i j (k + 1))) * uv x ^ (k + 1) + (nrm M a✝ fun i => fv (z_man r i j 0)) * uv x ^ 0 ≤ …
  grw [ev_zterm, show w % 1024 = a by omega, show w / 1024 % 1024 = b by omega, ← uv_add, a_, b_, ← zlog_spec, ← zlog_spec,
    mul_add, add_comm, uv_one, one_mul, pow_zero, mul_one, Nat.cast_sum, mul_sum, mul_sum]
  --> ⊢ … + ∑ k ∈ range 127, (nrm M a✝ fun i => fv (z_man r i j (k + 1))) * uv x ^ (k + 1) ≤ … * ↑(ev_zrow (z_node r) j (min M (ev_zI r)) k) + ∑ i ∈ range (z_M r - 1), rexp (-(↑a✝ * ub_step)) ^ (M + (M - ev_zI r)) / 2 ^ 60 * (uv (max x (ub_pow x (z_M r - 1))) * ↑(ev_zrow (z_node r + (i + 1)) j (min M (ev_zI r)) k))
  refine add_le_add (zrow_spec F hr hk) (sum_le_of_zero (fun m hm => ?_) fun m hm => by simp [z_man, show ¬m + 1 < z_M r by omega])
  --> m : ℕ;  hm : m < z_M r - 1
  --> ⊢ (nrm M a✝ fun i => fv (z_man r i j (m + 1))) * uv x ^ (m + 1) ≤ … * (uv (max x (ub_pow x (z_M r - 1))) * ↑(ev_zrow (z_node r + (m + 1)) j (min M (ev_zI r)) k))
  grw [zrow_spec F hr hk, mul_assoc, mul_comm (uv _)]; gcongr
  --> ⊢ uv x ^ (m + 1) ≤ uv (max x (ub_pow x (z_M r - 1)))
  obtain l | l := le_total (uv x) 1
  --> l : uv x ≤ 1
  · grw [← le_max_left, pow_le_of_le_one (uv_nonneg _) l m.succ_ne_zero]
  --> l : 1 ≤ uv x
  · grw [← le_max_right, ← uv_pow, pow_le_pow_right₀ l hm]

theorem zpoly_spec (h : ∀ j < n, f j ≤ q * uv (ev_zterm (ev_zT (p + j) / fw_pow (20 * (min (a / 2 ^ 16) 3 - 1))) k)) (q0 : 0 ≤ q) (e : i + j = n) :
    ∑ l ∈ range j, f (l + i) * uv x ^ l ≤ q * uv (ev_zpoly.S p n a x k j) := by
  induction j generalizing i with
  --> e : i + 0 = n  ⊢ ∑ l ∈ range 0, f (l + i) * uv x ^ l ≤ q * uv (ev_zpoly.S p n a x k 0)
  | zero => exact mul_nonneg q0 (uv_nonneg _)
  | succ j ih =>
    --> ih : ∀ {i : ℕ}, i + j = n → ∑ l ∈ range j, f (l + i) * uv x ^ l ≤ q * uv (ev_zpoly.S p n a x k j)
    --> e : i + (j + 1) = n
    --> ⊢ ∑ l ∈ range (j + 1), f (l + i) * uv x ^ l ≤ q * uv (ev_zpoly.S p n a x k (j + 1))
    grw [ev_zpoly.S, if_neg j.succ_ne_zero, ← uv_add, ← uv_mul, mul_add, show n - max (j + 1) 1 = i by omega, ← h i (by omega), ← mul_assoc,
      Nat.add_sub_cancel, ← @ih (i + 1) (by omega), sum_range_succ', sum_mul]
    --> ⊢ ∑ k ∈ range j, f (k + 1 + i) * uv x ^ (k + 1) + f (0 + i) * uv x ^ 0 ≤ f i + ∑ i_1 ∈ range j, f (i_1 + (i + 1)) * uv x ^ i_1 * uv x
    simp [pow_succ, mul_assoc, add_assoc, add_comm 1, add_comm (f i)]

theorem mass_spec (F : MassNum_facts) (hν : ν < nd_count) (H : a = 0 ∧ M = 0 ∨ 2 ^ 16 ≤ a) :
    size (fun j m => nrm M a (z_coef ν · j m)) (uv x) (uv k) ≤ uv (ev_mass (z_rep ν) M a x k) := by
  have hr := z_rep_lt hν
  --> hr : z_rep ν < nd_count
  simp only [size, nrm_mul fun _ => abs_z_coef ..]
  --> ⊢ ∑ x_1 ∈ range ord, ∑ x_2 ∈ range ord, (nrm M a fun x => fv (z_man (z_rep ν) x x_2 x_1)) * uv (z_scale (z_rep ν)) * uv x ^ x_2 * uv k ^ x_1 ≤ uv (ev_mass (z_rep ν) M a x k)
  generalize z_rep ν = r at hr
  --> r : ℕ;  hr : r < nd_count
  --> ⊢ ∑ x_1 ∈ range ord, ∑ x_2 ∈ range ord, (nrm M a fun x => fv (z_man r x x_2 x_1)) * uv (z_scale r) * uv x ^ x_2 * uv k ^ x_1 ≤ uv (ev_mass r M a x k)
  trans (∑ j ∈ range (ev_zJ r), (∑ m ∈ range ord, nrm M a (fun i => fv (z_man r i (j + 0) m)) * uv k ^ m) * uv x ^ j) * uv (z_scale r)
  --> ⊢ … ≤ (∑ j ∈ range (ev_zJ r), (∑ m ∈ range ord, (nrm M a fun i => fv (z_man r i (j + 0) m)) * uv k ^ m) * uv x ^ j) * uv (z_scale r)
  · refine le_trans (le_of_eq ?_) (mul_le_mul_of_nonneg_right (sum_le_of_zero (N := ord) (fun _ _ => le_rfl)
      (fun j hj => by simp [z_man_zero F hr hj]) fun _ => by unfold nrm rms wt; positivity) (uv_nonneg _))
    --> ⊢ … = (∑ k_1 ∈ range ord, (∑ m ∈ range ord, (nrm M a fun i => fv (z_man r i (k_1 + 0) m)) * uv k ^ m) * uv x ^ k_1) * uv (z_scale r)
    simp only [sum_mul]
    --> ⊢ … = ∑ x_1 ∈ range ord, ∑ i ∈ range ord, (nrm M a fun i_1 => fv (z_man r i_1 (x_1 + 0) i)) * uv k ^ i * uv x ^ x_1 * uv (z_scale r)
    rw [sum_comm]; congr! 2; rw [add_zero]; /-> a✝¹ : x✝¹ ∈ range ord;  a✝ : x✝ ∈ range ord  ⊢ (nrm M a fun x => fv (z_man r x x✝¹ x✝)) * uv (z_scale r) * uv x ^ x✝¹ * uv k ^ x✝ = (nrm M a fun i => fv (z_man r i x✝¹ x✝)) * uv k ^ x✝ * uv x ^ x✝¹ * uv (z_scale r) -/ ring
  --> ⊢ (∑ j ∈ range (ev_zJ r), (∑ m ∈ range ord, (nrm M a fun i => fv (z_man r i (j + 0) m)) * uv k ^ m) * uv x ^ j) * uv (z_scale r) ≤ uv (ev_mass r M a x k)
  unlet ev_mass; split
  --> p : ℕ;  p_ : p = ev_zat r + ev_zJ r * if a = 0 then 0 else min M (ev_zI r) + 1;  h✝ : ev_zJ r = 0
  --> ⊢ (∑ j ∈ range (ev_zJ r), (∑ m ∈ range ord, (nrm M a fun i => fv (z_man r i (j + 0) m)) * uv k ^ m) * uv x ^ j) * uv (z_scale r) ≤ uv 0
  · simp [‹ev_zJ r = 0›]
  --> p : ℕ;  p_ : p = ev_zat r + ev_zJ r * if a = 0 then 0 else min M (ev_zI r) + 1;  h✝ : ¬ev_zJ r = 0
  --> ⊢ … ≤ uv (ub_mul (ub_mul (ev_zpoly p (ev_zJ r) a x (max k (ub_pow k (z_M r - 1)))) (z_scale r)) ub_ulp - (M + (M - ev_zI r)) * a)
  have sub b n : uv b * exp (-(a * ub_step)) ^ n ≤ uv (b - n * a) := by
    have := ub_step_pos
    --> this : 0 < ub_step
    grw [ub_real, ub_real, ← cast_tsub, ← exp_nat_mul, ← exp_add, exp_le_exp]; push_cast; /-> ⊢ (↑b - ↑ub_one) * ub_step + ↑n * -(↑a * ub_step) ≤ (↑b - ↑n * ↑a - ↑ub_one) * ub_step -/ linarith only
  grw [← sub, ← uv_mul, ← uv_mul, uv_ulp, ev_zpoly, zpoly_spec (f := fun j => ∑ m ∈ range ord, nrm M a (fun i => fv (z_man r i j m)) * uv k ^ m)
    (q := exp (-(a * ub_step)) ^ (M + (M - ev_zI r)) / 2 ^ 60) (p := p) (a := a) (k := max k (ub_pow k (z_M r - 1))) _ (by positivity) (zero_add _)]
  --> ⊢ rexp (-(↑a * ub_step)) ^ (M + (M - ev_zI r)) / 2 ^ 60 * uv (ev_zpoly.S p (ev_zJ r) a x (max k (ub_pow k (z_M r - 1))) (ev_zJ r)) * uv (z_scale r) ≤ uv (ev_zpoly.S p (ev_zJ r) a x (max k (ub_pow k (z_M r - 1))) (ev_zJ r)) * uv (z_scale r) * (1 / 2 ^ 60) * rexp (-(↑a * ub_step)) ^ (M + (M - ev_zI r))
  · linarith only
  --> ⊢ ∀ j < ev_zJ r, ∑ m ∈ range ord, (nrm M a fun i => fv (z_man r i j m)) * uv k ^ m ≤ rexp (-(↑a * ub_step)) ^ (M + (M - ev_zI r)) / 2 ^ 60 * uv (ev_zterm (ev_zT (p + j) / fw_pow (20 * (min (a / 2 ^ 16) 3 - 1))) (max k (ub_pow k (z_M r - 1))))
  intro j hj
  --> j : ℕ;  hj : j < ev_zJ r
  have e n (hn : n < ev_zI r + 2) : ev_zT (ev_zat r + ev_zJ r * n + j) = ev_zentry r j n ∧ ev_zentry r j n < 2 ^ 60 := by
    obtain ⟨k1, k2⟩ := (F.1 r hr).1 (ev_zJ r * n + j) (by grw [← hn.nat_succ_le, Nat.succ_mul, mul_comm]; /-> ⊢ n * ev_zJ r + j < n * ev_zJ r + ev_zJ r -/ omega)
    --> k1 : ev_zof (ev_zat r + (ev_zJ r * n + j)) = r;  k2 : ev_zT (ev_zat r + (ev_zJ r * n + j)) < 2 ^ 60
    simpa [ev_zT, add_assoc, k1, Nat.mul_add_div hj.pos, Nat.mod_eq_of_lt hj, Nat.div_eq_of_lt hj] using k2
  have lt M k : ev_zpair r j M k < 2 ^ 60 → ev_zpair r j M k < 2 ^ 20 := by clear * -; unlet ev_zpair; clear a_ b_; /-> b : ℕ  ⊢ (if max a b < 1024 then a + 1024 * b else 2 ^ 60) < 2 ^ 60 → (if max a b < 1024 then a + 1024 * b else 2 ^ 60) < 2 ^ 20 -/ split <;> omega
  refine zpair_spec F hr (k := min (a / 2 ^ 16) 3) (by omega) ?_
  --> ⊢ ev_zpair r j (min M (ev_zI r)) (min (a / 2 ^ 16) 3) = ev_zT (p + j) / … % 2 ^ 20
  replace e := e (if a = 0 then 0 else min M (ev_zI r) + 1) (by split <;> omega)
  --> e : ev_zT ((ev_zat r + ev_zJ r * if a = 0 then 0 else min M (ev_zI r) + 1) + j) = ev_zentry r j (if a = 0 then 0 else min M (ev_zI r) + 1) ∧ ev_zentry r j (if a = 0 then 0 else min M (ev_zI r) + 1) < 2 ^ 60
  rw [p_, e.1, fw_pow_eq]
  --> ⊢ … = ev_zentry r j (if a = 0 then 0 else min M (ev_zI r) + 1) / 2 ^ (20 * (min (a / 2 ^ 16) 3 - 1)) % 2 ^ 20
  replace e := e.2
  --> e : ev_zentry r j (if a = 0 then 0 else min M (ev_zI r) + 1) < 2 ^ 60
  clear * - e lt H
  obtain ⟨rfl, rfl⟩ | H := H
  --> e : ev_zentry r j (if 0 = 0 then 0 else min 0 (ev_zI r) + 1) < 2 ^ 60
  --> ⊢ ev_zpair r j (min 0 (ev_zI r)) (min (0 / 2 ^ 16) 3) = ev_zentry r j (if 0 = 0 then 0 else min 0 (ev_zI r) + 1) / 2 ^ (20 * (min (0 / 2 ^ 16) 3 - 1)) % 2 ^ 20
  · rw [if_pos rfl, ev_zentry, if_pos rfl] at e ⊢
    --> e : ev_zpair r j 0 0 < 2 ^ 60  ⊢ … = ev_zpair r j 0 0 / 2 ^ (20 * (min (0 / 2 ^ 16) 3 - 1)) % 2 ^ 20
    simpa using (Nat.mod_eq_of_lt (lt 0 0 e)).symm
  --> H : 2 ^ 16 ≤ a
  rw [if_neg (by omega), ev_zentry, if_neg (Nat.succ_ne_zero _), Nat.add_sub_cancel] at e ⊢
  --> e : ev_zpair r j (min M (ev_zI r)) 1 + 2 ^ 20 * ev_zpair r j (min M (ev_zI r)) 2 + 2 ^ 40 * ev_zpair r j (min M (ev_zI r)) 3 < 2 ^ 60
  --> ⊢ … = (ev_zpair r j (min M (ev_zI r)) 1 + 2 ^ 20 * ev_zpair r j (min M (ev_zI r)) 2 + 2 ^ 40 * ev_zpair r j (min M (ev_zI r)) 3) / 2 ^ (20 * (min (a / 2 ^ 16) 3 - 1)) % 2 ^ 20
  generalize min M _ = N at *
  --> N : ℕ;  e : ev_zpair r j N 1 + 2 ^ 20 * ev_zpair r j N 2 + 2 ^ 40 * ev_zpair r j N 3 < 2 ^ 60
  --> ⊢ ev_zpair r j N (min (a / 2 ^ 16) 3) = (ev_zpair r j N 1 + 2 ^ 20 * ev_zpair r j N 2 + 2 ^ 40 * ev_zpair r j N 3) / 2 ^ (20 * (min (a / 2 ^ 16) 3 - 1)) % 2 ^ 20
  have := And.intro (lt N 1 (by omega)) (And.intro (lt N 2 (by omega)) (lt N 3 (by omega)))
  --> this : ev_zpair r j N 1 < 2 ^ 20 ∧ ev_zpair r j N 2 < 2 ^ 20 ∧ ev_zpair r j N 3 < 2 ^ 20
  obtain h | h | h : min (a / 2 ^ 16) 3 = 1 ∨ min (a / 2 ^ 16) 3 = 2 ∨ min (a / 2 ^ 16) 3 = 3 := by omega
  all_goals rw [h]; clear * - this; norm_num; omega

end L.Eval
end
end

section -- L.Eval.Box
/-! # The bound on an integrand, with one pin in an ellipse. -/

set_option autoImplicit false
set_option maxHeartbeats 100000

noncomputable section
namespace L.Eval
open Numerics Real Fx Encl Finset

/-- The left end is the open slot `e` if `r = 1`, and the right end is its reverse if `q = 1`. -/
structure Kind (W : Word) (n r q e : ℕ) : Prop where
  shape : Shape r W
  len : W.length = n
  idx : r ≤ 1 ∧ q = (n + r + 1) % 2 ∧ 3 ≤ n + r + q
  left : r = 1 → Slot q e ∧ ev_len e = n
  right : q = 1 → Slot r (ev_rev e) ∧ ev_len (ev_rev e) = n

/-- The integrand, with the moments `R` on the left and `N` rows on the right. -/
def integ (W : Word) (r q e N : ℕ) (R : Word → ℝ → ℝ → ℕ → ℝ) (y x : ℝ) : ℝ := letI S := slotS z_coef (ev_rev e) N
  if r = 1 then kern q W.reverse S R x y else if q = 1 then densCO W S y x else dens W y x

def sizes (e : ℕ) (ξ κ : ℕ → ℕ) (Λ : (ℕ → ℝ) → ℝ) : ℝ :=
  ∑ k ∈ range (ev_deg e), letI ν := ev_node e k; size (fun j m => Λ (z_coef ν · j m)) (uv (ξ ν)) (uv (κ ν))

def Bound (W : Word) (r q e N x : ℕ) (ρ : ℕ → ℝ) (ω : ℝ → ℝ) (β : ℝ) (U : Set ℂ) : Prop := 0 ≤ β ∧
  ∀ b y i, Ext U (Pinned x q) b → (q = 1 → b = fun _ => y) → HLe U (fun t => integ W r q e N (row e (· i)) t (b t)) (β * (ρ i * ω y))

variable {U : Set ℂ} {W : Word} {Λ : (ℕ → ℝ) → ℝ} {ptr n r q e z mid half A x how a b g i m K M σ : ℕ} {E R Z ξ κ : ℕ → ℕ} {y : ℝ}

theorem le_running (h : ∀ i, R i = if i = 0 then 0 else max (R (i - 1)) (E (i - 1))) (hi : i < K) : uv (E i) ≤ uv (R K) :=
  uv_mono <| ((le_max_right ..).trans (h (i + 1)).ge).trans (monotone_nat_of_le_succ (fun i => (le_max_left ..).trans (h (i + 1)).ge) hi)

theorem mid_spec (p : ℕ) : fv (ev_mid p) = (pinOf p).c := by rw [ev_mid, fv_diff, pinOf]; push_cast; /-> ⊢ (↑(pin_c p) - 4611686018427387904) / 2 ^ 60 = ↑(pin_c p) / 2 ^ 60 - 4 -/ ring

theorem kern_zero (S S') : kern 0 W S (mom S') = densCO W S' := by unfold kern densCO; /-> ⊢ (fun y x => if 0 = 0 then pairing (List.tail W) (trk W y x 1) x (closedMom W y x) (mom S' (List.tail W).reverse x (trk W y x 1)) else pairing W y x (mom S W y x) (mom S' (List.reverse W) x y)) = fun y x => pairing (List.tail W) (trk W y x 1) x (closedMom W y x) (mom S' (List.tail W).reverse x (trk W y x 1)) -/ simp only [if_true]

theorem sizes_nonneg : 0 ≤ sizes e ξ κ (|Λ ·|) := by unfold sizes size; /-> ⊢ 0 ≤ ∑ k ∈ range (ev_deg e), ∑ m ∈ range ord, ∑ j ∈ range ord, (fun j m => (fun x => |Λ x|) fun x => z_coef (ev_node e k) x j m) j m * uv (ξ (ev_node e k)) ^ j * uv (κ (ev_node e k)) ^ m -/ positivity

theorem sizes_wt (h : a ≠ 0) : ∑ i ∈ range ord, wt M (exp (-(a * ub_step))) i * sizes e ξ κ (|· i|) = sizes e ξ κ (nrm M a) := by
  simp only [sizes, size, nrm, if_neg h, mul_sum, sum_mul, mul_assoc]
  --> ⊢ ∑ x ∈ range ord, ∑ x_1 ∈ range (ev_deg e), ∑ x_2 ∈ range ord, ∑ i ∈ range ord, wt M (rexp (-(↑a * ub_step))) x * (|z_coef (ev_node e x_1) x i x_2| * (uv (ξ (ev_node e x_1)) ^ i * uv (κ (ev_node e x_1)) ^ x_2)) = ∑ k ∈ range (ev_deg e), ∑ x ∈ range ord, ∑ x_1 ∈ range ord, ∑ x_2 ∈ range ord, wt M (rexp (-(↑a * ub_step))) x_2 * (|z_coef (ev_node e k) x_2 x_1 x| * (uv (ξ (ev_node e k)) ^ x_1 * uv (κ (ev_node e k)) ^ x))
  exact sum_comm.trans (sum_congr rfl fun _ _ => sum_comm_cycle.symm)

theorem probe_spec {f : ℕ → ℕ} (t : ℕ) : cx_box.O f a t % 2 = 1 → ∃ M, cx_box.O f a t = f M := by
  fun_induction cx_box.O f a t; /-> ⊢ 2 * a % 2 = 1 → ∃ M, 2 * a = f M -/ exacts [by simp, ‹_›, fun _ => ⟨_, rfl⟩]

variable (MF : MassNum_facts)
include MF

theorem mom_row {a b : ℝ → ℝ} (S : Slot q e ∧ ev_len e = n) (hw : Shape 1 W) (hn : W.length = n) (h0 : Λ (fun _ => 0) = 0)
    (H : ∀ ν, nd_len ν % 2 = 1 ∧ nd_len ν < n + q → ev_zJ (z_rep ν) ≠ 0 → letI p := nd_pin (nd_rev ν); ∃ d Δ,
      HLe U (fun t => trk W (a t) (b t) (nd_len ν + 1) - fv (ev_mid p)) (uv d) ∧
      HLe U (fun t => letI S := seg slp W (trk W (a t) (b t)) 0; S (n + q) - S (nd_len ν + 1)) (uv Δ) ∧
      ξ ν = ub_div (ub_mul d (ub_inv (pin_R p))) ub_ulp ∧ κ ν = ub_add Δ σ) :
    Mom U (uv σ) (fun t => onCore (row e Λ) (n + q) W (a t) (b t)) (sizes e ξ κ (|Λ ·|)) := .sum fun k hk => by
  --> ⊢ Mom U (uv σ) (fun t => line (cert.sur z_coef (ev_node e k)) (fun j m => Λ fun x => z_coef (ev_node e k) x j m) (subW W 0 (n + q)) (trk W (a t) (b t) 0) (trk W (a t) (b t) (n + q))) (size (fun j m => (fun x => |Λ x|) fun x => z_coef (ev_node e k) x j m) (uv (ξ (ev_node e k))) (uv (κ (ev_node e k))))
  obtain ⟨lt, -, odd⟩ := S.1.node k hk
  --> lt : ev_node e k < nd_count;  odd : nd_len (ev_node e k) % 2 = 1 ∧ nd_len (ev_node e k) ≤ ev_len e
  have len := And.intro S.2 S.1.len
  --> len : ev_len e = n ∧ ev_len e % 2 = q ∧ 0 < ev_len e
  generalize ev_node e k = ν at *
  --> ν : ℕ;  lt : ν < nd_count;  odd : nd_len ν % 2 = 1 ∧ nd_len ν ≤ ev_len e
  --> ⊢ Mom U (uv σ) (fun t => line (cert.sur z_coef ν) (fun j m => Λ fun x => z_coef ν x j m) (subW W 0 (n + q)) (trk W (a t) (b t) 0) (trk W (a t) (b t) (n + q))) (size (fun j m => (fun x => |Λ x|) fun x => z_coef ν x j m) (uv (ξ ν)) (uv (κ ν)))
  by_cases h : ev_zJ (z_rep ν) = 0
  --> h : ev_zJ (z_rep ν) = 0
  · exact ⟨0, by simp [line, size, z_coef, z_man_zero MF (z_rep_lt lt) (h ▸ Nat.not_lt_zero _), HLe.zero, h0]⟩
  --> h : ¬ev_zJ (z_rep ν) = 0
  obtain ⟨d, Δ, h1, h2, e1, e2⟩ := H ν (by omega) h
  --> d Δ : ℕ
  --> h1 : HLe U (fun t => trk W (a t) (b t) (nd_len ν + 1) - fv (ev_mid (nd_pin (nd_rev ν)))) (uv d)
  --> h2 : HLe U (fun t => seg slp W (trk W (a t) (b t)) 0 (n + q) - seg slp W (trk W (a t) (b t)) 0 (nd_len ν + 1)) (uv Δ)
  --> e1 : ξ ν = ub_div (ub_mul d (ub_inv (pin_R (nd_pin (nd_rev ν))))) ub_ulp;  e2 : κ ν = ub_add Δ σ
  rw [← show (cert.sur z_coef ν).len = nd_len ν from length_wordOf] at h1 h2 odd
  --> odd : (cert.sur z_coef ν).len % 2 = 1 ∧ (cert.sur z_coef ν).len ≤ ev_len e
  --> h1 : HLe U (fun t => trk W (a t) (b t) ((cert.sur z_coef ν).len + 1) - fv (ev_mid (nd_pin (nd_rev ν)))) (uv d)
  --> h2 : HLe U (fun t => … - seg slp W (trk W (a t) (b t)) 0 ((cert.sur z_coef ν).len + 1)) (uv Δ)
  rw [mid_spec] at h1
  --> h1 : HLe U (fun t => trk W (a t) (b t) ((cert.sur z_coef ν).len + 1) - (pinOf (nd_pin (nd_rev ν))).c) (uv d)
  refine .line _ (fun t => hw.seg (hw.isTrack _ _) 0 _) (by omega) ((h1.div_const (c := wv (pin_R (nd_pin (nd_rev ν)))) (by positivity)).mono ?_) h2 (uv_nonneg _) (e2 ▸ uv_add ..)
  --> ⊢ uv d / (↑(pin_R (nd_pin (nd_rev ν))) / 2 ^ 60) ≤ uv (ξ ν)
  grw [e1, ← uv_div, ← uv_mul, ← uv_inv, uv_ulp, div_div_eq_mul_div]; /-> ⊢ uv d * 2 ^ 60 / ↑(pin_R (nd_pin (nd_rev ν))) ≤ uv d * (1 / ↑(pin_R (nd_pin (nd_rev ν)))) / (1 / 2 ^ 60) -/ exact le_of_eq (by ring)

theorem View.integ_le {a b : ℝ → ℝ} {most reach} (V : View U r q m W a b Z most) (kind : Kind W n r q e) (hm : m = (n + 3 - r) / 2) (hb : q = 1 → b = fun _ => y)
    (hR : reach = fun v f => letI p := nd_pin (nd_rev v); if ev_zJ (z_rep v) = 0 then 0 else
      ub_div (ub_mul (most (if pin_R p < 2 ^ 53 ∧ 0 < f ∧ f < m then 4 else 0) f (ev_mid p)) (ub_inv (pin_R p))) ub_ulp)
    (hσ : σ = if r + q = 2 then ub_sqrt (most 3 0 0) else most 3 0 0) (small : ¬(r + q = 0 ∧ ub_one < 2 ^ 16 + most 3 0 0)) (N i : ℕ) :
    HLe U (fun t => integ W r q e N (row e (· i)) (a t) (b t)) (uv (Z 0) * uv (Z 1) / 5 *
      (if q = 1 then sizes (ev_rev e) (fun v => reach v (m - 1 - nd_len v / 2)) (fun _ => ub_add (most 2 0 0) σ) (|poly (slotP (ev_rev e)) N y ·|) else 1 + 6 * uv (most 3 0 0)) *
      sizes e (fun v => reach v (nd_len v / 2 + 1)) (fun v => if ev_zJ (z_rep v) = 0 then 0 else ub_add (most 1 (nd_len v / 2 + 1) 0) σ) (|· i|) ^ r) := by
  obtain ⟨hw, rfl, idx, left, right⟩ := kind
  --> hw : Shape r W;  hm : m = (List.length W + 3 - r) / 2
  --> idx : r ≤ 1 ∧ q = (List.length W + r + 1) % 2 ∧ 3 ≤ List.length W + r + q
  --> left : r = 1 → Slot q e ∧ ev_len e = List.length W
  --> right : q = 1 → Slot r (ev_rev e) ∧ ev_len (ev_rev e) = List.length W
  generalize e1 : sizes (ev_rev e) .. = γ, e2 : sizes e .. = ρ
  --> γ ρ : ℝ
  --> e1 : (sizes (ev_rev e) (fun v => reach v (m - 1 - nd_len v / 2)) (fun x => ub_add (most 2 0 0) σ) fun x => |poly (slotP (ev_rev e)) N y x|) = γ
  --> e2 : (sizes e (fun v => reach v (nd_len v / 2 + 1)) (fun v => if ev_zJ (z_rep v) = 0 then 0 else ub_add (most 1 (nd_len v / 2 + 1) 0) σ) fun x => |x i|) = ρ
  --> ⊢ HLe U … ((uv (Z 0) * uv (Z 1) / 5 * if q = 1 then γ else 1 + 6 * uv (most 3 0 0)) * ρ ^ r)
  have hA (h : r = 1) : Mom U (uv σ) (fun t => onCore (row e (· i)) (W.length + q) W (a t) (b t)) ρ := by
    clear small hσ e1; subst e2
    --> ⊢ Mom U (uv σ) … (sizes e (fun v => reach v (nd_len v / 2 + 1)) (fun v => if ev_zJ (z_rep v) = 0 then 0 else ub_add (most 1 (nd_len v / 2 + 1) 0) σ) fun x => |x i|)
    exact mom_row MF (left h) (h ▸ hw) rfl rfl fun ν H ne =>
      ⟨_, _, V.dist _ (nd_len ν / 2 + 1) _ _ (by omega), V.left _ _ (by omega), (congrFun₂ hR _ _).trans (if_neg ne), if_neg ne⟩
  have hB (h : q = 1) : Mom U (uv σ) (fun t => onCore (mom (slotS z_coef (ev_rev e) N)) (W.length + r) W.reverse (b t) (a t)) γ := by
    clear small hσ e2
    suffices Mom U (uv σ) (fun t => onCore (row (ev_rev e) (poly (slotP (ev_rev e)) N y)) (W.length + r) W.reverse (b t) (a t)) γ by
      --> this : Mom U (uv σ) (fun t => onCore (row (ev_rev e) (poly (slotP (ev_rev e)) N y)) (List.length W + r) (List.reverse W) (b t) (a t)) γ
      simpa only [onCore, (right h).1.mom_poly, hw.reverse.trk_zero, hb h] using this
    subst e1
    --> ⊢ Mom U (uv σ) … (sizes (ev_rev e) (fun v => reach v (m - 1 - nd_len v / 2)) (fun x => ub_add (most 2 0 0) σ) fun x => |poly (slotP (ev_rev e)) N y x|)
    exact mom_row MF (right h) (hw.reverse.cast 1) W.length_reverse (by simp [poly]) fun ν H ne => ⟨_, _, (V.dist (W.length - nd_len ν) (m - 1 - nd_len ν / 2) _ _
      (by omega)).congr fun t => by rw [hw.trk_reverse]; omega, V.right _ (by omega), (congrFun₂ hR _ _).trans (if_neg ne), rfl⟩
  replace hσ (h : r + q ≠ 0) : uv (Z 1) ≤ uv σ ^ (r + q) := by
    grw [V.ratio, hσ]; clear * - h idx; split_ifs with k
    --> k : r + q = 2  ⊢ uv (most 3 0 0) ≤ uv (ub_sqrt (most 3 0 0)) ^ (r + q)
    · grw [k, ← uv_sqrt, sq_sqrt (uv_nonneg _)]
    --> k : ¬r + q = 2  ⊢ uv (most 3 0 0) ≤ uv (most 3 0 0) ^ (r + q)
    · rw [show r + q = 1 by omega, pow_one]
  obtain ⟨V, ratio, -⟩ := V
  --> V : Core U r q W a b fun j => uv (Z j);  ratio : uv (Z 1) ≤ uv (most 3 0 0)
  --> left✝ : ∀ (k f : ℕ), r = 1 ∧ 0 < k ∧ k ≤ List.length W + q ∧ k = 2 * f → HLe U (fun t => seg slp W (trk W (a t) (b t)) 0 (List.length W + q) - seg slp W (trk W (a t) (b t)) 0 k) (uv (most 1 f 0))
  --> right✝ : ∀ (k : ℕ), q = 1 ∧ 0 < k ∧ k ≤ List.length W + r ∧ k % 2 = 0 → HLe U (fun t => seg slp (List.reverse W) (trk (List.reverse W) (b t) (a t)) 0 (List.length W + r) - seg slp (List.reverse W) (trk (List.reverse W) (b t) (a t)) 0 k) (uv (most 2 0 0))
  clear * - V ratio hA hB hσ small
  unfold integ
  --> ⊢ HLe U (fun t => if r = 1 then kern q (List.reverse W) (slotS z_coef (ev_rev e) N) (row e fun x => x i) (b t) (a t) else if q = 1 then densCO W (slotS z_coef (ev_rev e) N) (a t) (b t) else dens W (a t) (b t)) …
  obtain rfl | rfl := Nat.le_one_iff_eq_zero_or_eq_one.1 V.2.1 <;> simp only [if_true, zero_ne_one, if_false]; swap
  --> small : ¬(1 + q = 0 ∧ ub_one < 2 ^ 16 + most 3 0 0)
  --> hA : 1 = 1 → Mom U (uv σ) (fun t => onCore (row e fun x => x i) (List.length W + q) W (a t) (b t)) ρ
  --> hB : q = 1 → Mom U (uv σ) (fun t => onCore (mom (slotS z_coef (ev_rev e) N)) (List.length W + 1) (List.reverse W) (b t) (a t)) γ
  --> hσ : 1 + q ≠ 0 → uv (Z 1) ≤ uv σ ^ (1 + q);  V : Core U 1 q W a b fun j => uv (Z j)
  --> ⊢ HLe U (fun t => …) (… * ρ ^ 1)
  · refine (V.symm.kern_le (γ := γ) (ρ := ρ) (add_comm 1 q ▸ hσ (by simp)) (uv_nonneg _) (by simpa using hA) (by simpa using hB)).mono ?_
    --> ⊢ uv (Z 0) * uv (Z 1) / 5 * γ ^ q * ρ ≤ … * ρ ^ 1
    obtain ⟨_, h, le⟩ := hA rfl
    --> w✝ : ℕ → ℝ
    --> h : ∀ (n : ℕ), HLe U (fun x => (fun t => onCore (row e fun x => x i) (List.length W + q) W (a t) (b t)) x n) (w✝ n)
    --> le : ∑ n ∈ range ord, uv σ ^ n * w✝ n ≤ ρ
    rw [pow_one]; gcongr
    --> ⊢ 0 ≤ ρ
    · exact le.trans' (sum_nonneg fun i _ => mul_nonneg (by positivity) (h i).1)
    --> ⊢ γ ^ q ≤ if q = 1 then γ else 1 + 6 * uv (most 3 0 0)
    obtain rfl | rfl := Nat.le_one_iff_eq_zero_or_eq_one.1 V.symm.2.1 <;> simp
  --> small : ¬(0 + q = 0 ∧ ub_one < 2 ^ 16 + most 3 0 0)
  --> hA : 0 = 1 → Mom U (uv σ) (fun t => onCore (row e fun x => x i) (List.length W + q) W (a t) (b t)) ρ
  --> hB : q = 1 → Mom U (uv σ) (fun t => onCore (mom (slotS z_coef (ev_rev e) N)) (List.length W + 0) (List.reverse W) (b t) (a t)) γ
  --> hσ : 0 + q ≠ 0 → uv (Z 1) ≤ uv σ ^ (0 + q);  V : Core U 0 q W a b fun j => uv (Z j)
  --> ⊢ HLe U (fun t => …) (… * ρ ^ 0)
  obtain rfl | rfl := Nat.le_one_iff_eq_zero_or_eq_one.1 V.symm.2.1 <;> simp only [if_true, zero_ne_one, if_false]
  --> small : ¬(0 + 0 = 0 ∧ ub_one < 2 ^ 16 + most 3 0 0)
  --> hA : 0 = 1 → Mom U (uv σ) (fun t => onCore (row e fun x => x i) (List.length W + 0) W (a t) (b t)) ρ
  --> hB : 0 = 1 → Mom U (uv σ) (fun t => onCore (mom (slotS z_coef (ev_rev e) N)) (List.length W + 0) (List.reverse W) (b t) (a t)) γ
  --> hσ : 0 + 0 ≠ 0 → uv (Z 1) ≤ uv σ ^ (0 + 0);  V : Core U 0 0 W a b fun j => uv (Z j)
  --> ⊢ HLe U (fun t => dens W (a t) (b t)) (uv (Z 0) * uv (Z 1) / 5 * (1 + 6 * uv (most 3 0 0)) * ρ ^ 0)
  · have := (uv_shl (most 3 0 0) 1).ge.trans (uv_mono (b := ub_one) (by rw [one_mul, add_comm]; /-> ⊢ 2 ^ 16 + most 3 0 0 ≤ ub_one -/ exact not_lt.1 (small ⟨rfl, ·⟩)))
    --> this : uv (most 3 0 0) * 2 ^ 1 ≤ uv ub_one
    exact (V.dens_le ratio (by linarith only [this, uv_one])).mono (by simp)
  --> small : ¬(0 + 1 = 0 ∧ ub_one < 2 ^ 16 + most 3 0 0)
  --> hA : 0 = 1 → Mom U (uv σ) (fun t => onCore (row e fun x => x i) (List.length W + 1) W (a t) (b t)) ρ
  --> hB : 1 = 1 → Mom U (uv σ) (fun t => onCore (mom (slotS z_coef (ev_rev e) N)) (List.length W + 0) (List.reverse W) (b t) (a t)) γ
  --> hσ : 0 + 1 ≠ 0 → uv (Z 1) ≤ uv σ ^ (0 + 1);  V : Core U 0 1 W a b fun j => uv (Z j)
  --> ⊢ HLe U (fun t => densCO W (slotS z_coef (ev_rev e) N) (a t) (b t)) (uv (Z 0) * uv (Z 1) / 5 * γ * ρ ^ 0)
  exact (V.kern_le (S := []) (γ := 0) (hσ one_ne_zero) (uv_nonneg _) (hB rfl) nofun).cast (fun _ => by rw [kern_zero]) (by simp)

theorem box_spec (kind : Kind W n r q e) (hl : ∀ k < n, nth W (k + 1) = .ofCode (ct_let (ptr + if z = 0 then k + 1 else n + 1 - (k + 1)))) :
    cx_box ptr n z r e mid half A x how a g = b → b < 2 ^ 41 → x ≠ 0 ∧ ∃ ρ : ℕ → ℝ, (∀ i, 0 ≤ ρ i) ∧ (∀ N, ∃ ω, Light q (slotP (ev_rev e)) N ω 1 ∧
      Arcs (rib (fv mid) (wv half) (wv A)) (2 * (how % 64 + 1 : ℕ)) (Bound W r q e N x ρ ω)) ∧ if r = 0 then uv g * ρ 0 ≤ uv b else
      2 ^ 16 ≤ a → uv g * ∑ i ∈ range ord, wt (b / 256) (exp (-(a * ub_step))) i * ρ i ≤ uv (ub_one - 2048 * (255 - b % 256)) := by
  rename' W => word
  --> word : Word;  kind : Kind word n r q e
  --> hl : ∀ k < n, nth word (k + 1) = Letter.ofCode (ct_let (ptr + if z = 0 then k + 1 else n + 1 - (k + 1)))
  --> ⊢ … → b < 2 ^ 41 → x ≠ 0 ∧ ∃ ρ, (∀ (i : ℕ), 0 ≤ ρ i) ∧ (∀ (N : ℕ), ∃ ω, Light q (slotP (ev_rev e)) N ω 1 ∧ Arcs … (2 * ↑(how % 64 + 1)) (Bound word r q e N x ρ ω)) ∧ …
  unlet cx_box
  --> kind : Kind word n r q✝ e;  q_ : q = (n + r + 1) % 2;  code : ℕ → ℕ
  --> code_ : code = fun k => ct_let (ptr + if z = 0 then k else n + 1 - k);  dir : ℕ → ℕ
  --> dir_ : dir = fun k => ec_dir (code k);  K : ℕ;  K_ : K = how % 64 + 1;  m : ℕ
  --> m_ : m = (n + 3 - r) / 2;  u : ℕ;  u_ : u = min (how / 64 % 8) (m - 1);  w : ℕ;  w_ : w = u + 2
  --> h : ℕ;  h_ : h = K * w;  C : ℕ;  C_ : C = h - u + m + 1;  Y : ℕ → ℕ
  --> Y_ : Y = fun c => if c < h then c % w else c + u - h;  D : ℕ → ℕ
  --> D_ : D = fun k => if k = 0 ∨ n < k then 0 else dir k;  G : ℕ → ℕ
  --> G_ : G = fun c => have f := Y c; if f = 0 ∨ f = m ∨ c = h ∨ f = u + 1 ∧ c < h then 0 else ec_gup (ec_g (code (2 * f + r - 1)))
  --> mark : ℕ → ℕ
  --> mark_ : mark = fun i => if i = 0 then 0 else if i = K then 12868 else min (cx_mark how i K) 12868
  --> major : ℕ;  major_ : major = A / 2 ^ 44;  minor : ℕ
  --> minor_ : minor = cx_root ((major + 1) * (major + 1) - half / 2 ^ 44 * (half / 2 ^ 44));  P : ℕ → ℕ
  --> P_ : P = fun i => cx_slice mid major minor (12868 - mark i) (mark (i + 1));  J : ℕ
  --> J_ : J = how / 512 % 32;  L : ℕ → ℕ
  --> L_ : L = fun c => have l := 2 * Y c + r - 1; if G c = 0 then 2 ^ 43 else cx_dirs (D (l - 1)) (D l) (D (l + 1)) ((if l = 1 then 0 else 1) + if l = n then 0 else 2)
  --> layer : ℕ → ℕ;  layer_ : layer = fun f => if f ≤ u then f else h + f - u;  newton : ℕ → ℕ → ℕ → ℕ → ℕ
  --> newton_ : newton = fun j i l k => have s := j / m % 2; have f := if s = 0 then m - j % m else j % m; if j % m = 0 then if s = 0 then cx_pin ((n + r + 1) % 2) (fw_sub (cx_up x) (cx_dn x)) else cx_pin r (fw_sar mid 43) else if j < m then 2 ^ 29 else cx_visit s (L (layer f)) (L (layer (f - 1))) (L (layer (f + 1))) (G (layer f)) i l k
  --> V : ℕ → ℕ
  --> V_ : V = fun f => if f = 0 then 0 else cx_start (L (layer f)) (cx_box.U m newton (m + f - 1)) (cx_box.U m newton (3 * m - f))
  --> head : ℕ;  head_ : head = h - K;  row : ℕ;  row_ : row = head + m - u - 1;  wire : ℕ → ℕ → ℕ → ℕ → ℕ
  --> wire_ : wire = fun c i l k => c + fw_shl i 12 + fw_shl l 24 + fw_shl k 36;  W guess : ℕ → ℕ
  --> guess_ : guess = fun c => cx_box.S x how Y G P J L V row W (J * row + c - min (c / w) K - 1)
  --> X : ℕ → ℕ
  --> X_ : X = fun c => have f := Y c; if f = m then x else if f = 0 ∧ c < h then P (c / w) else guess (if f ≤ u then c else h - u + f)
  --> H : ℕ → ℕ
  --> H_ : H = fun c => have k := 2 * Y c + r; if Y c = if c < h then u + 1 else m then 0 else cx_hit (X (if n < k then c + 1 else c)) (X (if k = 0 then c else c + 1)) (D k) (k - n)
  --> B : ℕ → ℕ
  --> B_ : B = fun c => if G c = 0 then 0 else cx_flight (H (c - 1)) (X c) (H c) (D (2 * Y c + r - 1)) (G c)
  --> leak : ℕ
  --> leak_ : leak = (1 - x + ∑ c ∈ range C, if G c = 0 then 0 else 1 - B c) + ∑ i ∈ range K, (cx_out (X (i * w + u)) (X h) + (1 - P i))
  --> back : ℕ → ℕ → ℕ → ℕ
  --> back_ : back = fun c i j => if G c = 0 then j else if n < 2 * Y c + r ∨ Y c + r = 1 then 0 else cx_back (H (c - 1)) (H c) (G c) (B c) i
  --> cell : ℕ → ℕ → ℕ;  cell_ : cell = fun i f => (if f ≤ u then i * w else h - u) + f;  state : ℕ → ℕ → ℕ
  --> state_ : state = fun i f => cx_box.T m u C back (C - 1 - cell i f);  E : ℕ → ℕ
  --> E_ : E = fun j => have s := state (j / 4) (2 - r); have c := cell (j / 4) (if j % 4 < 2 then 1 else m - 1); if j % 4 < 2 then if r = 1 then ub_one else cx_shut (H (c - 1)) (H c) (G c) (B c) (cx_i s) 0 (j % 2) else if q = 1 then ub_one else cx_shut (H c) (H (c - 1)) (G c) (B c) (cx_s s) (cx_s s) (j % 2)
  --> bad : ℕ
  --> bad_ : bad = if leak ≠ 0 then leak else (∑ c ∈ range C, if cx_box.T m u C back c = 1 then 1 else 0) + ∑ j ∈ range (4 * K), E j / 2 ^ 41
  --> F : ℕ → ℕ;  F_ : F = fun j => cx_abs (H (cell (j / 2) (if j % 2 = 0 then 1 - r else m + q - 2)))
  --> Z : ℕ → ℕ
  --> Z_ : Z = fun j => have i := j / 2; have s := state i (2 - r); ub_mul (ub_mul (if j % 2 = 0 then F (2 * i) else cx_trn (F (2 * i)) s) (cx_trn (F (2 * i + 1)) s)) (ub_mul (E (4 * i + j % 2)) (E (4 * i + (2 + j % 2))))
  --> value : ℕ → ℕ → ℕ → ℕ → ℕ
  --> value_ : value = fun j f c i => have k := cell i f; if j = 0 then cx_dist (X k) c else if j = 4 then cx_close (H (k - 1)) (X k) (H k) (D (2 * f + r - 1)) (G k) c else if j = 1 then cx_delta (F (2 * i)) (state i 1) (state i f) else if j = 2 then ub_mul (F (2 * i + 1)) (cx_log (2 ^ 14 * cx_s (state i (2 - r)))) else Z (2 * i + 1)
  --> most : ℕ → ℕ → ℕ → ℕ;  most_ : most = fun j f c => cx_box.R value j f c K;  ratio : ℕ
  --> ratio_ : ratio = if bad ≠ 0 then 0 else most 3 0 0;  sigma : ℕ
  --> sigma_ : sigma = if r + q = 2 then ub_sqrt ratio else ratio;  kappa : ℕ
  --> kappa_ : kappa = if bad ≠ 0 ∨ q = 0 then 0 else ub_add (most 2 0 0) sigma;  reach : ℕ → ℕ → ℕ
  --> reach_ : reach = fun v f => have p := nd_pin (nd_rev v); if ev_zJ (z_rep v) = 0 then 0 else ub_div (ub_mul (most (if pin_R p < 2 ^ 53 ∧ 0 < f ∧ f < m then 4 else 0) f (ev_mid p)) (ub_inv (pin_R p))) ub_ulp
  --> N : ℕ → ℕ
  --> N_ : N = fun j => have v := ev_node e (j / 2); if j % 2 = 0 then reach v (nd_len v / 2 + 1) else if ev_zJ (z_rep v) = 0 then 0 else ub_add (most 1 (nd_len v / 2 + 1) 0) sigma
  --> other : ℕ → ℕ;  other_ : other = fun v => ev_mass (z_rep v) 0 0 (reach v (m - 1 - nd_len v / 2)) kappa
  --> term : ℕ → ℕ → ℕ → ℕ
  --> term_ : term = fun j M i => if j = 0 then ev_mass (z_rep (ev_node e i)) M a (N (2 * i)) (N (2 * i + 1)) else if j = 1 then other (ev_node (ev_rev e) i) else ub_mul (ub_nat (max (mark (i + 1) - mark i) (6434 / K + 1))) (ub_mul (Z (2 * i)) (Z (2 * i + 1)))
  --> total : ℕ → ℕ → ℕ → ℕ;  total_ : total = fun j M k => cx_box.Q term j M k;  rest : ℕ
  --> rest_ : rest = if bad ≠ 0 then 0 else if q = 1 then total 1 0 (ev_deg (ev_rev e)) else ub_add ub_one (ub_mul (ub_nat 6) ratio)
  --> weight : ℕ
  --> weight_ : weight = if bad ≠ 0 then 0 else ub_mul (ub_mul g rest) (ub_mul (total 2 0 K) (ub_inv 64340))
  --> probe : ℕ → ℕ
  --> probe_ : probe = fun M => have d := ub_mul weight (total 0 M (ev_deg e)); if d ≤ ub_one then 2 * (256 * M + (255 - (ub_one - d) / 2048)) + 1 else 2 * cx_order e M (d - ub_one) a
  --> first : ℕ
  --> first_ : first = if r = 0 ∨ bad ≠ 0 ∨ ev_deg e = 0 then 0 else cx_first e weight a (N 0) (N 1)
  --> ⊢ (if bad ≠ 0 ∨ r + q = 0 ∧ ub_one < 2 ^ 16 + ratio ∨ q = 1 ∧ pin_h (ev_pin (ev_rev e)) = 0 then 2 ^ 41 else if r = 0 then weight else if cx_box.O probe first 11 % 2 = 1 then cx_box.O probe first 11 / 2 else 2 ^ 41) = b → b < 2 ^ 41 → x ≠ 0 ∧ ∃ ρ, (∀ (i : ℕ), 0 ≤ ρ i) ∧ (∀ (N : ℕ), ∃ ω, Light q✝ (slotP (ev_rev e)) N ω 1 ∧ Arcs … (2 * ↑(how % 64 + 1)) (Bound word r q✝ e N x ρ ω)) ∧ …
  obtain rfl := q_.trans kind.3.2.1.symm
  --> kind : Kind word n r q e
  --> ⊢ … → b < 2 ^ 41 → x ≠ 0 ∧ ∃ ρ, (∀ (i : ℕ), 0 ≤ ρ i) ∧ (∀ (N : ℕ), ∃ ω, Light q (slotP (ev_rev e)) N ω 1 ∧ Arcs … (2 * ↑(how % 64 + 1)) (Bound word r q e N x ρ ω)) ∧ …
  clear guess_ W_ wire_ V_ newton_ layer_ L_ J_ q_ first_
  intro res lt
  --> res : (if bad ≠ 0 ∨ r + q = 0 ∧ ub_one < 2 ^ 16 + ratio ∨ q = 1 ∧ pin_h (ev_pin (ev_rev e)) = 0 then 2 ^ 41 else if r = 0 then weight else if cx_box.O probe first 11 % 2 = 1 then cx_box.O probe first 11 / 2 else 2 ^ 41) = b
  --> lt : b < 2 ^ 41
  obtain ⟨ok, res'⟩ := (ite_eq_iff.1 res).resolve_left fun h => lt.ne' h.2
  --> ok : ¬(bad ≠ 0 ∨ r + q = 0 ∧ ub_one < 2 ^ 16 + ratio ∨ q = 1 ∧ pin_h (ev_pin (ev_rev e)) = 0)
  --> res' : (if r = 0 then weight else if cx_box.O probe first 11 % 2 = 1 then cx_box.O probe first 11 / 2 else 2 ^ 41) = b
  rw [not_or, not_or] at ok
  --> ok : ¬bad ≠ 0 ∧ ¬(r + q = 0 ∧ ub_one < 2 ^ 16 + ratio) ∧ ¬(q = 1 ∧ pin_h (ev_pin (ev_rev e)) = 0)
  obtain ⟨ok, small, h0⟩ := ok
  --> ok : ¬bad ≠ 0;  small : ¬(r + q = 0 ∧ ub_one < 2 ^ 16 + ratio)
  --> h0 : ¬(q = 1 ∧ pin_h (ev_pin (ev_rev e)) = 0)
  rw [if_neg ok] at ratio_ weight_ rest_
  --> ratio_ : ratio = most 3 0 0
  --> rest_ : rest = if q = 1 then total 1 0 (ev_deg (ev_rev e)) else ub_add ub_one (ub_mul (ub_nat 6) ratio)
  --> weight_ : weight = ub_mul (ub_mul g rest) (ub_mul (total 2 0 K) (ub_inv 64340))
  obtain ⟨ok1, ok2⟩ := (ite_eq_iff.1 (bad_.symm.trans (not_not.1 ok))).resolve_left fun h => h.1 h.2
  --> ok1 : ¬leak ≠ 0
  --> ok2 : (∑ c ∈ range C, if cx_box.T m u C back c = 1 then 1 else 0) + ∑ j ∈ range (4 * K), E j / 2 ^ 41 = 0
  have S : Cells n r x K m u w h C code dir Y D G P X H B := ⟨kind.3.1, m_, u_.trans_le (min_le_right ..),
    w_, h_, C_, Y_, D_, G_, ⟨_, X_⟩, H_, B_, leak_.symm.trans (not_not.1 ok1)⟩
  have V {U b i} hi hU ha hb := S.view (U := U) (b := b) (i := i) (val := most) hi hU ⟨back_, cx_box.T.eq_1 _ _ _ _, cell_, state_, E_, F_, Z_, value_, ok2⟩
    dir_ kind.1 kind.2 (code_ ▸ hl) kind.3.2 (.id ha) hb fun j f c => most_ ▸ le_running (cx_box.R.eq_1 value j f c) hi
  --> V : ∀ {U : Set ℂ} {b : ℝ → ℝ} {i : ℕ}, i < K → IsOpen U → U ⊆ Rect (P i) → Ext U (Pinned x q) b → View U r q m word (fun t => t) b (fun j => Z (2 * i + j)) most
  have arcs {β} := arcs_spec (β := β) K_ mark_ major_ minor_ P_ fun i hi => (S.tight hi).2.1
  --> arcs : ∀ {β : ℕ → ℝ}, (∀ (i : ℕ), 0 ≤ β i) → ∑ i ∈ range K, ↑(max (mark (i + 1) - mark i) (6434 / K + 1)) * β i ≤ 12868 → Arcs (rib (fv mid) (↑half / 2 ^ 60) (↑A / 2 ^ 60)) (2 * ↑K) fun b U => IsOpen U ∧ ∃ i < K, b = β i ∧ U ⊆ Rect (P i)
  refine ⟨(S.tight K_.ge).1, ?_⟩
  --> ⊢ ∃ ρ, (∀ (i : ℕ), 0 ≤ ρ i) ∧ (∀ (N : ℕ), ∃ ω, Light q (slotP (ev_rev e)) N ω 1 ∧ Arcs (rib (fv mid) (↑half / 2 ^ 60) (↑A / 2 ^ 60)) (2 * ↑(how % 64 + 1)) (Bound word r q e N x ρ ω)) ∧ if r = 0 then uv g * ρ 0 ≤ uv b else 2 ^ 16 ≤ a → uv g * ∑ i ∈ range ord, wt (b / 256) (rexp (-(↑a * ub_step))) i * ρ i ≤ uv (ub_one - 2048 * (255 - b % 256))
  clear S res ok1 ok2 bad_ leak_ u_ w_ h_ C_ Y_ D_ G_ X_ H_ B_ back_ cell_ state_ E_ F_ Z_ value_ dir_ code_ most_ mark_ major_ minor_ P_ hl
  have tot j M k : ∑ i ∈ range k, uv (term j M i) ≤ uv (total j M k) := by
    clear * - total_; simp only [total_]
    --> ⊢ ∑ i ∈ range k, uv (term j M i) ≤ uv (cx_box.Q term j M k)
    induction k with
    --> ⊢ ∑ i ∈ range 0, uv (term j M i) ≤ uv (cx_box.Q term j M 0)
    | zero => exact uv_nonneg _
    --> ih : ∑ i ∈ range k, uv (term j M i) ≤ uv (cx_box.Q term j M k)
    --> ⊢ ∑ i ∈ range (k + 1), uv (term j M i) ≤ uv (cx_box.Q term j M (k + 1))
    | succ k ih => grw [sum_range_succ, ih, uv_add, cx_box.Q.eq_1 _ _ _ (k + 1)]; /-> ⊢ uv (ub_add (cx_box.Q term j M k) (term j M k)) ≤ uv (if k + 1 = 0 then 0 else ub_add (cx_box.Q term j M (k + 1 - 1)) (term j M (k + 1 - 1))) -/ rfl
  replace V {U b i y} hi hU ha hb e := (@V U b i hi hU ha hb).integ_le (y := y) MF kind m_ e reach_ (ratio_ ▸ sigma_) (ratio_ ▸ small)
  have hω : uv g * (uv rest * (uv (total 2 0 K) / 64340)) ≤ uv weight := by
    grw [weight_, ← uv_mul, ← uv_mul, ← uv_mul, ← uv_inv]; push_cast; /-> ⊢ uv g * (uv rest * (uv (total 2 0 K) / 64340)) ≤ uv g * uv rest * (uv (total 2 0 K) * (1 / 64340)) -/ linarith only
  generalize eξ : (fun v => reach v (nd_len v / 2 + 1)) = ξ,
    eκ : (fun v => if ev_zJ (z_rep v) = 0 then 0 else ub_add (most 1 (nd_len v / 2 + 1) 0) sigma) = κ at V
  --> ξ κ : ℕ → ℕ;  eξ : (fun v => reach v (nd_len v / 2 + 1)) = ξ
  --> eκ : (fun v => if ev_zJ (z_rep v) = 0 then 0 else ub_add (most 1 (nd_len v / 2 + 1) 0) sigma) = κ
  clear total_ reach_ sigma_ small weight_ m_
  refine ⟨fun i => uv rest * (uv (total 2 0 K) / 64340) * sizes e ξ κ (|· i|) ^ r, fun _ => mul_nonneg (by positivity) (pow_nonneg sizes_nonneg _), fun M => ?_, ?_⟩
  --> M : ℕ
  --> ⊢ ∃ ω, Light q (slotP (ev_rev e)) M ω 1 ∧ Arcs … (2 * ↑(how % 64 + 1)) (Bound word r q e M x (fun i => uv rest * (uv (total 2 0 K) / 64340) * (sizes e ξ κ fun x => |x i|) ^ r) ω)
  · obtain ⟨ω, eω, l⟩ : ∃ ω : ℝ → ℝ, (∀ y, (if q = 1 then sizes (ev_rev e) (fun v => reach v (m - 1 - nd_len v / 2)) (fun _ => ub_add (most 2 0 0) sigma)
        (|poly (slotP (ev_rev e)) M y ·|) else 1 + 6 * uv (most 3 0 0)) = ω y) ∧ Light q (slotP (ev_rev e)) M ω (uv rest) := by
      clear * - rest_ ratio_ h0 tot term_ other_ kappa_ ok kind MF
      refine ⟨_, fun _ => rfl, ?_⟩
      --> ⊢ Light q (slotP (ev_rev e)) M (fun x => if q = 1 then sizes (ev_rev e) … … fun x_1 => |poly (slotP (ev_rev e)) M x x_1| else 1 + 6 * uv (most 3 0 0)) (uv rest)
      rw [rest_]; split; swap
      --> h✝ : ¬q = 1
      --> ⊢ Light q (slotP (ev_rev e)) M (fun x => 1 + 6 * uv (most 3 0 0)) (uv (ub_add ub_one (ub_mul (ub_nat 6) ratio)))
      · exact (Light.const (by positivity)).mono (by grw [← uv_add, ← uv_mul, ← uv_nat, uv_one, ratio_]; /-> ⊢ 1 + 6 * uv (most 3 0 0) ≤ 1 + ↑6 * uv (most 3 0 0) -/ rfl)
      --> h✝ : q = 1  ⊢ Light q (slotP (ev_rev e)) M (fun x => …) (uv (total 1 0 (ev_deg (ev_rev e))))
      subst q
      --> kappa_ : kappa = if bad ≠ 0 ∨ 1 = 0 then 0 else ub_add (most 2 0 0) sigma
      --> rest_ : rest = if 1 = 1 then total 1 0 (ev_deg (ev_rev e)) else ub_add ub_one (ub_mul (ub_nat 6) ratio)
      --> kind : Kind word n r 1 e;  h0 : ¬(1 = 1 ∧ pin_h (ev_pin (ev_rev e)) = 0)
      --> ⊢ Light 1 (slotP (ev_rev e)) M … …
      refine (Light.sum fun _ => .sum fun _ => .sum fun _ => ((light_poly (by simpa [slotP, pinOf] using h0)).mul _).mul _).mono
        ((sum_le_sum fun k hk => (mass_spec MF ((kind.right rfl).1.node k (mem_range.1 hk)).1 (.inl ⟨rfl, rfl⟩)).trans_eq ?_).trans (tot ..))
      --> k : ℕ;  hk : k ∈ range (ev_deg (ev_rev e))
      --> ⊢ uv (ev_mass (z_rep (ev_node (ev_rev e) k)) 0 0 (… (ev_node (ev_rev e) k)) (… (ev_node (ev_rev e) k))) = uv (term 1 0 k)
      simp [term_, other_, kappa_, not_not.1 ok]
    --> ω : ℝ → ℝ
    --> eω : ∀ (y : ℝ), (if q = 1 then sizes (ev_rev e) (fun v => reach v (m - 1 - nd_len v / 2)) (fun x => ub_add (most 2 0 0) sigma) fun x => |poly (slotP (ev_rev e)) M y x| else 1 + 6 * uv (most 3 0 0)) = ω y
    --> l : Light q (slotP (ev_rev e)) M ω (uv rest)
    clear * - eω l V arcs tot term_ K_
    refine ⟨_, (l.mul (uv rest)⁻¹).mono mul_inv_le_one, K_ ▸ (@arcs (fun i => uv (Z (2 * i)) * uv (Z (2 * i + 1)) * (12868 / uv (total 2 0 K))) (fun _ => by positivity) ?_).mono ?_⟩
    --> ⊢ ∑ i ∈ range K, ↑(max (mark (i + 1) - mark i) (6434 / K + 1)) * (uv (Z (2 * i)) * uv (Z (2 * i + 1)) * (12868 / uv (total 2 0 K))) ≤ 12868
    · refine le_trans ?_ ((mul_le_mul_of_nonneg_right (tot 2 0 K) (by positivity)).trans (mul_div_cancel₀ _ (uv_pos _).ne').le)
      --> ⊢ … ≤ (∑ i ∈ range K, uv (term 2 0 i)) * (12868 / uv (total 2 0 K))
      rw [sum_mul]; gcongr 1
      --> i : ℕ;  a✝ : i ∈ range K  ⊢ … ≤ uv (term 2 0 i) * (12868 / uv (total 2 0 K))
      grw [uv_mul, uv_nat, ← mul_assoc, uv_mul, term_]; /-> ⊢ uv (ub_mul (ub_nat …) (ub_mul (Z (2 * i)) (Z (2 * i + 1)))) * (12868 / uv (total 2 0 K)) ≤ uv ((fun j M i => if j = 0 then ev_mass (z_rep (ev_node e i)) M a (N (2 * i)) (N (2 * i + 1)) else if j = 1 then other (ev_node (ev_rev e) i) else ub_mul (ub_nat (max (mark (i + 1) - mark i) (6434 / K + 1))) (ub_mul (Z (2 * i)) (Z (2 * i + 1)))) 2 0 i) * (12868 / uv (total 2 0 K)) -/ simp
    --> ⊢ ∀ (β : ℝ) (U : Set ℂ), (IsOpen U ∧ ∃ i < K, β = uv (Z (2 * i)) * uv (Z (2 * i + 1)) * (12868 / uv (total 2 0 K)) ∧ U ⊆ Rect (P i)) → Bound word r q e M x … (fun x => ω x * (uv rest)⁻¹) β U
    rintro _ U ⟨hU, i, hi, rfl, sub⟩
    --> U : Set ℂ;  hU : IsOpen U;  i : ℕ;  hi : i < K;  sub : U ⊆ Rect (P i)
    --> ⊢ Bound word r q e M x … (fun x => ω x * (uv rest)⁻¹) (uv (Z (2 * i)) * uv (Z (2 * i + 1)) * (12868 / uv (total 2 0 K))) U
    refine ⟨by positivity, fun b y j hb e => (V hi hU sub hb e M j).mono (le_of_eq ?_)⟩
    --> term_ : term = fun j M i => if j = 0 then ev_mass (z_rep (ev_node e✝ i)) M a (N (2 * i)) (N (2 * i + 1)) else if j = 1 then other (ev_node (ev_rev e✝) i) else …
    --> eω : ∀ (y : ℝ), (if q = 1 then sizes (ev_rev e✝) … … fun x => |poly (slotP (ev_rev e✝)) M y x| else 1 + 6 * uv (most 3 0 0)) = ω y
    --> l : Light q (slotP (ev_rev e✝)) M ω (uv rest);  b : ℝ → ℝ;  y : ℝ;  j : ℕ;  hb : Ext U (Pinned x q) b
    --> e : q = 1 → b = fun x => y
    --> ⊢ (uv (Z (2 * i + 0)) * uv (Z (2 * i + 1)) / 5 * if q = 1 then sizes (ev_rev e✝) (fun v => reach v (m - 1 - nd_len v / 2)) (fun x => ub_add (most 2 0 0) sigma) fun x => |poly (slotP (ev_rev e✝)) M y x| else 1 + 6 * uv (most 3 0 0)) * (sizes e✝ ξ κ fun x => |x j|) ^ r = uv (Z (2 * i)) * uv (Z (2 * i + 1)) * (12868 / uv (total 2 0 K)) * ((fun i => … * (sizes e✝ ξ κ fun x => |x i|) ^ r) j * (fun x => ω x * (uv rest)⁻¹) y)
    rw [eω, add_zero]; /-> ⊢ uv (Z (2 * i)) * uv (Z (2 * i + 1)) / 5 * ω y * (sizes e✝ ξ κ fun x => |x j|) ^ r = … -/ field
  --> ⊢ if r = 0 then uv g * (fun i => uv rest * (uv (total 2 0 K) / 64340) * (sizes e ξ κ fun x => |x i|) ^ r) 0 ≤ uv b else 2 ^ 16 ≤ a → uv g * ∑ i ∈ range ord, … * (fun i => uv rest * (uv (total 2 0 K) / 64340) * (sizes e ξ κ fun x => |x i|) ^ r) i ≤ …
  clear * - res' hω lt probe_ tot term_ N_ eξ eκ kind MF
  split_ifs at res' ⊢ with r0 odd
  --> r0 : r = 0;  res' : weight = b
  --> ⊢ uv g * (fun i => uv rest * (uv (total 2 0 K) / 64340) * (sizes e ξ κ fun x => |x i|) ^ r) 0 ≤ uv b
  · simpa [r0, ← res'] using hω
  swap; /-> r0 : ¬r = 0;  odd : ¬cx_box.O probe first 11 % 2 = 1;  res' : 2 ^ 41 = b  ⊢ 2 ^ 16 ≤ a → uv g * ∑ i ∈ range ord, wt (b / 256) (rexp (-(↑a * ub_step))) i * (fun i => uv rest * (uv (total 2 0 K) / 64340) * (sizes e ξ κ fun x => |x i|) ^ r) i ≤ uv (ub_one - 2048 * (255 - b % 256)) -/ exact (lt.ne' res').elim
  --> r0 : ¬r = 0;  odd : cx_box.O probe first 11 % 2 = 1;  res' : cx_box.O probe first 11 / 2 = b
  --> ⊢ 2 ^ 16 ≤ a → uv g * ∑ i ∈ range ord, wt (b / 256) (rexp (-(↑a * ub_step))) i * (fun i => uv rest * (uv (total 2 0 K) / 64340) * (sizes e ξ κ fun x => |x i|) ^ r) i ≤ uv (ub_one - 2048 * (255 - b % 256))
  obtain rfl : r = 1 := by have := kind.3.1; clear * - this r0; /-> this : r ≤ 1 -/ omega
  --> ⊢ 2 ^ 16 ≤ a → uv g * ∑ i ∈ range ord, … * (fun i => … * (sizes e ξ κ fun x => |x i|) ^ 1) i ≤ …
  obtain ⟨M, e⟩ := probe_spec _ odd
  --> N_ : N = fun j => have v := ev_node e✝ (j / 2); …
  --> term_ : term = fun j M i => if j = 0 then ev_mass (z_rep (ev_node e✝ i)) M a (N (2 * i)) (N (2 * i + 1)) else if j = 1 then other (ev_node (ev_rev e✝) i) else …
  --> probe_ : probe = fun M => have d := ub_mul weight (total 0 M (ev_deg e✝)); if d ≤ ub_one then … else 2 * cx_order e✝ M (d - ub_one) a
  --> kind : Kind word n 1 q e✝;  M : ℕ;  e : cx_box.O probe first 11 = probe M
  --> ⊢ 2 ^ 16 ≤ a → uv g * ∑ i ∈ range ord, … * (fun i => … * (sizes e✝ ξ κ fun x => |x i|) ^ 1) i ≤ …
  rw [e, probe_] at res' odd; dsimp only at res' odd
  --> odd : (if ub_mul weight (total 0 M (ev_deg e✝)) ≤ ub_one then 2 * (256 * M + (255 - (ub_one - ub_mul weight (total 0 M (ev_deg e✝))) / 2048)) + 1 else 2 * cx_order e✝ M (ub_mul weight (total 0 M (ev_deg e✝)) - ub_one) a) % 2 = 1
  --> res' : (if ub_mul weight (total 0 M (ev_deg e✝)) ≤ ub_one then 2 * (256 * M + (255 - (ub_one - ub_mul weight (total 0 M (ev_deg e✝))) / 2048)) + 1 else 2 * cx_order e✝ M (ub_mul weight (total 0 M (ev_deg e✝)) - ub_one) a) / 2 = b
  generalize ed : ub_mul weight _ = d at res' odd
  --> d : ℕ;  ed : ub_mul weight (total 0 M (ev_deg e✝)) = d
  --> res' : (if d ≤ ub_one then 2 * (256 * M + (255 - (ub_one - d) / 2048)) + 1 else 2 * cx_order e✝ M (d - ub_one) a) / 2 = b
  --> odd : (if d ≤ ub_one then 2 * (256 * M + (255 - (ub_one - d) / 2048)) + 1 else 2 * cx_order e✝ M (d - ub_one) a) % 2 = 1
  obtain ⟨rfl, le⟩ : b / 256 = M ∧ d ≤ ub_one - 2048 * (255 - b % 256) := by clear * - res' odd; /-> e : ℕ;  res' : (if d ≤ ub_one then … else 2 * cx_order e M (d - ub_one) a) / 2 = b;  odd : (if d ≤ ub_one then … else 2 * cx_order e M (d - ub_one) a) % 2 = 1 -/ split_ifs at res' odd <;> omega
  intro ha
  --> ha : 2 ^ 16 ≤ a
  simp only [pow_one, mul_left_comm (wt ..), ← mul_sum]
  --> ⊢ uv g * (… * ∑ i ∈ range ord, wt (b / 256) (rexp (-(↑a * ub_step))) i * sizes e✝ ξ κ fun x => |x i|) ≤ …
  grw [← le, ← ed, ← uv_mul, ← hω, ← tot 0, sizes_wt (ha.trans_lt' (by decide)).ne', ← mul_assoc, sizes]
  --> ⊢ uv g * (uv rest * (uv (total 2 0 K) / 64340)) * ∑ k ∈ range (ev_deg e✝), size (fun j m => nrm (b / 256) a fun x => z_coef (ev_node e✝ k) x j m) (uv (ξ (ev_node e✝ k))) (uv (κ (ev_node e✝ k))) ≤ uv g * (uv rest * (uv (total 2 0 K) / 64340)) * ∑ i ∈ range (ev_deg e✝), uv (term 0 (b / 256) i)
  gcongr with k hk
  --> k : ℕ;  hk : k ∈ range (ev_deg e✝)  ⊢ … ≤ uv (term 0 (b / 256) k)
  refine (mass_spec MF ((kind.left rfl).1.node k (mem_range.1 hk)).1 (.inr ha)).trans_eq ?_
  --> ⊢ uv (ev_mass (z_rep (ev_node e✝ k)) (b / 256) a (ξ (ev_node e✝ k)) (κ (ev_node e✝ k))) = uv (term 0 (b / 256) k)
  simp [term_, N_, ← eξ, ← eκ, Nat.mul_add_div]

end L.Eval
end
end

section -- L.Eval.Rim
/-! # Edges, with the right pin in an ellipse. -/

set_option autoImplicit false
set_option maxHeartbeats 100000

noncomputable section
namespace L.Eval
open Numerics Real Fx Encl Wiener Metric Set

structure Rim (U : Set ℂ) (w : Word) (c : Cut) (b : ℕ) : Prop where
  ext : Ext U (closedBall ↑(fv (ec_mid b)) (wv (ec_rad b)) ∩ Lens) (edge w c)
  on : ∀ x : ℝ, ↑x ∈ U → c.Fits w ∧ ∃ y, c.On (trk w y x)

variable {U S T : Set ℂ} {w : Word} {k : Cut} {f e : ℝ → ℝ} {ptr len cut c r half A how b : ℕ}

theorem Ext.inter (hU : Tall U) : Ext U S f → Ext U T f → Ext U (S ∩ T) f
  | ⟨F, d, m, e⟩, ⟨_, d', m', e'⟩ => ⟨F, d, m.inter (m'.congr (hU.eqOn d' d fun t h => (e' t h).trans (e t h).symm)), e⟩

theorem Ext.rim (h : Ext U (ball ↑(fv c) (wv r)) f) (hw : Shape 0 w) (hk : k.Fits w) (he : InArc e b)
    (on : ∀ x t, Inside t → f x = fv c + wv r * t → k.On (trk w (e t) x)) : Rim U w k b := by
  generalize wv r = r at *
  --> r : ℝ;  h : Ext U (ball (↑(fv c)) r) f
  --> on : ∀ (x t : ℝ), Inside t → f x = fv c + r * t → k.On (trk w (e t) x)
  obtain ⟨he, S, P, hS, P1, eS⟩ := he
  --> he : InBall e b;  S : ℝ → ℝ;  P : ℝ;  hS : WLe S P;  P1 : P < 1
  --> eS : ∀ (z : ℝ), Inside z → arcsin (S z) = e z
  have ins {x : ℝ} (h : (x : ℂ) ∈ ball ↑(fv c) r) : Inside ((x - fv c) / r) := by
    simpa [inside_iff, abs_div, abs_of_pos, div_lt_one, pos_of_mem_ball h, Complex.isometry_ofReal.dist_eq] using! h
  replace on x (hx : ↑x ∈ U) := on x _ (ins (h.mem hx)) (by have := pos_of_mem_ball (h.mem hx); /-> x : ℝ;  hx : ↑x ∈ U;  this : 0 < r  ⊢ f x = fv c + r * ((f x - fv c) / r) -/ field)
  --> on : ∀ (x : ℝ), ↑x ∈ U → k.On (trk w (e ((f x - fv c) / r)) x)
  have i := Ext.id (subset_refl (ball (fv c : ℂ) r))
  --> i : Ext (ball (↑(fv c)) r) (ball (↑(fv c)) r) fun t => t
  replace i := (i.wball he).inter (tall_ball ..) ((ext_asin.comp ((i.wball hS.ball).mono (closedBall_subset_ball P1))).congr fun t ht => (eS _ (ins ht)).symm)
  --> i : Ext (ball (↑(fv c)) r) (closedBall (↑(fv (ec_mid b))) (↑(ec_rad b) / 2 ^ 60) ∩ Lens) fun t => e ((t - fv c) / r)
  exact ⟨(i.comp h).congr fun x hx => hk.edge_eq hw (on x hx), fun x hx => ⟨hk, _, on x hx⟩⟩

theorem deep_spec (hw : Shape 0 (wordOf ct_let ptr len)) (hc : (Cut.ofCode cut).Fits (wordOf ct_let ptr len)) (hl : 2 * (cut / 4 % 128) ≤ len) (t : ℝ) :
    letI b := cx_edge ptr len cut c half A how; 4096 ≤ b → Loc (rib (fv c) (wv half) (wv A) t) (Rim · (wordOf ct_let ptr len) (.ofCode cut) b) := by
  unlet cx_edge
  --> r : ℕ;  r_ : r = (len + 1) % 2;  n : ℕ;  n_ : n = len - 2 * (cut / 4 % 128);  y : ℕ
  --> y_ : y = ec_level ((cut % 2 + cut / 2 % 2) % 2);  x : ℕ;  x_ : x = cx_rect y 1 y 1 0;  code : ℕ → ℕ
  --> code_ : code = fun k => ec_halfCode ptr cut (len + 1 - k);  dir : ℕ → ℕ
  --> dir_ : dir = fun k => ec_halfDir ptr cut (len + 1 - k);  K : ℕ;  K_ : K = how % 64 + 1;  m : ℕ
  --> m_ : m = (n + 3 - r) / 2;  u : ℕ;  u_ : u = min (how / 64 % 8) (m - 1);  w : ℕ;  w_ : w = u + 2
  --> h : ℕ;  h_ : h = K * w;  C : ℕ;  C_ : C = h - u + m + 1;  Y : ℕ → ℕ
  --> Y_ : Y = fun c => if c < h then c % w else c + u - h;  D : ℕ → ℕ
  --> D_ : D = fun k => if k = 0 ∨ n < k then 0 else dir k;  G : ℕ → ℕ
  --> G_ : G = fun c => have f := Y c; if f = 0 ∨ f = m ∨ c = h ∨ f = u + 1 ∧ c < h then 0 else ec_gup (ec_g (code (2 * f + r - 1)))
  --> mark : ℕ → ℕ
  --> mark_ : mark = fun i => if i = 0 then 0 else if i = K then 12868 else min (cx_mark how i K) 12868
  --> major : ℕ;  major_ : major = A / 2 ^ 44;  minor : ℕ
  --> minor_ : minor = cx_root ((major + 1) * (major + 1) - half / 2 ^ 44 * (half / 2 ^ 44));  P : ℕ → ℕ
  --> P_ : P = fun i => cx_slice c major minor (12868 - mark i) (mark (i + 1));  J : ℕ
  --> J_ : J = how / 512 % 32;  L : ℕ → ℕ
  --> L_ : L = fun c => have l := 2 * Y c + r - 1; if G c = 0 then 2 ^ 43 else cx_dirs (D (l - 1)) (D l) (D (l + 1)) ((if l = 1 then 0 else 1) + if l = n then 0 else 2)
  --> layer : ℕ → ℕ;  layer_ : layer = fun f => if f ≤ u then f else h + f - u;  newton : ℕ → ℕ → ℕ → ℕ → ℕ
  --> newton_ : newton = fun j i l k => have s := j / m % 2; have f := if s = 0 then m - j % m else j % m; if j % m = 0 then if s = 0 then cx_pin ((n + r + 1) % 2) (fw_sub (cx_up x) (cx_dn x)) else cx_pin r (fw_sar c 43) else if j < m then 2 ^ 29 else cx_visit s (L (layer f)) (L (layer (f - 1))) (L (layer (f + 1))) (G (layer f)) i l k
  --> V : ℕ → ℕ
  --> V_ : V = fun f => if f = 0 then 0 else cx_start (L (layer f)) (cx_edge.U m newton (m + f - 1)) (cx_edge.U m newton (3 * m - f))
  --> head : ℕ;  head_ : head = h - K;  row : ℕ;  row_ : row = head + m - u - 1;  wire : ℕ → ℕ → ℕ → ℕ → ℕ
  --> wire_ : wire = fun c i l k => c + fw_shl i 12 + fw_shl l 24 + fw_shl k 36;  W guess : ℕ → ℕ
  --> guess_ : guess = fun c => cx_edge.S how x Y G P J L V row W (J * row + c - min (c / w) K - 1)
  --> X : ℕ → ℕ
  --> X_ : X = fun c => have f := Y c; if f = m then x else if f = 0 ∧ c < h then P (c / w) else guess (if f ≤ u then c else h - u + f)
  --> H : ℕ → ℕ
  --> H_ : H = fun c => have k := 2 * Y c + r; if Y c = if c < h then u + 1 else m then 0 else cx_hit (X (if n < k then c + 1 else c)) (X (if k = 0 then c else c + 1)) (D k) (k - n)
  --> B : ℕ → ℕ
  --> B_ : B = fun c => if G c = 0 then 0 else cx_flight (H (c - 1)) (X c) (H c) (D (2 * Y c + r - 1)) (G c)
  --> leak : ℕ
  --> leak_ : leak = (1 - x + ∑ c ∈ Finset.range C, if G c = 0 then 0 else 1 - B c) + ∑ i ∈ Finset.range K, (cx_out (X (i * w + u)) (X h) + (1 - P i))
  --> o : ℕ;  o_ : o = cx_centre (X h)
  --> ⊢ (4096 ≤ if leak ≠ 0 ∨ u = 0 ∨ ub_one < cx_edge.R u w X o K then 0 else ec_try ptr (len + 1 - (2 * u + r)) cut o (ub_ceil (cx_edge.R u w X o K + 60 * 2 ^ 16) + 1) 4 161) → Loc … fun x => Rim x (wordOf ct_let ptr len) (Cut.ofCode cut) (if leak ≠ 0 ∨ u = 0 ∨ ub_one < cx_edge.R u w X o K then 0 else ec_try ptr (len + 1 - (2 * u + r)) cut o (ub_ceil (cx_edge.R u w X o K + 60 * 2 ^ 16) + 1) 4 161)
  clear guess_ W_ wire_ V_ newton_ layer_ L_ J_
  refine ite_ok (P := fun b => Loc _ fun U => Rim U (wordOf ct_let ptr len) (.ofCode cut) b) (by decide) fun ok H => ?_
  --> H_ : H✝ = fun c => have k := 2 * Y c + r; if Y c = if c < h then u + 1 else m then 0 else cx_hit (X (if n < k then c + 1 else c)) (X (if k = 0 then c else c + 1)) (D k) (k - n)
  --> B_ : B = fun c => if G c = 0 then 0 else cx_flight (H✝ (c - 1)) (X c) (H✝ c) (D (2 * Y c + r - 1)) (G c)
  --> ok : ¬(leak ≠ 0 ∨ u = 0 ∨ ub_one < cx_edge.R u w X o K)
  --> H : 4096 ≤ ec_try ptr (len + 1 - (2 * u + r)) cut o (ub_ceil (cx_edge.R u w X o K + 60 * 2 ^ 16) + 1) 4 161
  --> ⊢ Loc … fun U => Rim U (wordOf ct_let ptr len) (Cut.ofCode cut) (ec_try ptr (len + 1 - (2 * u + r)) cut o … 4 161)
  simp only [not_or, not_not] at ok
  --> ok : leak = 0 ∧ ¬u = 0 ∧ ¬ub_one < cx_edge.R u w X o K
  have S : Cells .. := ⟨r_ ▸ Nat.le_of_lt_succ (Nat.mod_lt _ two_pos), m_, u_.trans_le (min_le_right ..), w_, h_, C_, Y_, D_, G_, ⟨_, X_⟩, H_, B_, leak_.symm.trans ok.1⟩
  obtain ⟨d, d1, d2, d3⟩ : ∃ d ≤ n + 1, d + 1 = 2 * u + r ∧ len = len + 1 - (2 * u + r) + d ∧ 2 * (cut / 4 % 128) ≤ len + 1 - (2 * u + r) :=
    ⟨2 * u + r - 1, by have := And.intro ok.2.1 (And.intro S.hr S.hu); clear * - this m_ n_ hl; /-> this : ¬u = 0 ∧ r ≤ 1 ∧ u ≤ m - 1  ⊢ 2 * u + r - 1 ≤ n + 1 ∧ 2 * u + r - 1 + 1 = 2 * u + r ∧ len = len + 1 - (2 * u + r) + (2 * u + r - 1) ∧ 2 * (cut / 4 % 128) ≤ len + 1 - (2 * u + r) -/ omega⟩
  obtain ⟨e, he, on⟩ := try_spec hw hc (.id _ (by positivity)) d3 H
  --> e : ℝ → ℝ
  --> he : InArc e (ec_try ptr (len + 1 - (2 * u + r)) cut o (ub_ceil (cx_edge.R u w X o K + 60 * 2 ^ 16) + 1) 4 161)
  --> on : ∀ (z : ℝ) (W : ℕ → ℝ), Inside z → Half ptr len cut (len - 2 * (cut / 4 % 128)) W → W d = (fun t => fv o + ↑(ub_ceil (cx_edge.R u w X o K + 60 * 2 ^ 16) + 1) / 2 ^ 60 * t) z → (Cut.ofCode cut).On (trk (wordOf ct_let ptr len) (e z) (W 0))
  choose v hv v0 using exists_half ptr len cut
  --> v : ℝ → ℕ → ℝ;  hv : ∀ (x : ℝ), Half ptr len cut (len - 2 * (cut / 4 % 128)) (v x)
  --> v0 : ∀ (x : ℝ), v x 0 = x
  obtain ⟨_, -, V, hV, m, k⟩ := (arcs_spec (β := 0) K_ mark_ major_ minor_ P_ (fun i hi => (S.tight hi).2.1) (by simp) (by simp)).1 t
  --> m_ : m✝ = (n + 3 - r) / 2;  u_ : u = min (how / 64 % 8) (m✝ - 1);  C_ : C = h - u + m✝ + 1
  --> G_ : G = fun c => have f := Y c; if f = 0 ∨ f = m✝ ∨ c = h ∨ f = u + 1 ∧ c < h then 0 else …
  --> row_ : row = head + m✝ - u - 1;  X_ : X = fun c => have f := Y c; if f = m✝ then x else …
  --> H_ : H✝ = fun c => have k := 2 * Y c + r; if Y c = if c < h then u + 1 else m✝ then 0 else …
  --> S : Cells n r x K m✝ u w h C code dir Y D G P X H✝ B;  V : Set ℂ;  hV : Tall V
  --> m : rib (fv c) (↑half / 2 ^ 60) (↑A / 2 ^ 60) t ∈ V
  --> k : ∀ (U : Set ℂ), IsOpen U → U ⊆ V → (fun U => IsOpen U ∧ ∃ i < K, w✝ = 0 i ∧ U ⊆ Rect (P i)) U
  refine ⟨V, hV, m, fun U hU sub => Ext.rim (f := (v · d)) ?_ hw hc he fun x t ht e => v0 x ▸ on t _ ht (hv x) e⟩
  --> U : Set ℂ;  hU : IsOpen U;  sub : U ⊆ V
  --> ⊢ Ext U (ball (↑(fv o)) (↑(ub_ceil (cx_edge.R u w X o K + 60 * 2 ^ 16) + 1) / 2 ^ 60)) fun x => v x d
  obtain ⟨-, i, hi, -, sub⟩ := k U hU sub
  --> i : ℕ;  hi : i < K;  sub : U ⊆ Rect (P i)
  clear * - S hU hi sub d1 d2 hv v0 dir_ code_ r_ n_ x_ y_
  --> m : ℕ;  H : ℕ → ℕ;  S : Cells n r x K m u w h C code dir Y D G P X H B
  subst dir_ code_ r_ n_ x_ y_
  --> d2 : d + 1 = 2 * u + (len + 1) % 2;  d1 : d ≤ len - 2 * (cut / 4 % 128) + 1
  --> S : Cells (len - 2 * (cut / 4 % 128)) ((len + 1) % 2) (cx_rect (ec_level ((cut % 2 + cut / 2 % 2) % 2)) 1 (ec_level ((cut % 2 + cut / 2 % 2) % 2)) 1 0) K m u w h C (fun k => ec_halfCode ptr cut (len + 1 - k)) (fun k => ec_halfDir ptr cut (len + 1 - k)) Y D G P X H B
  refine ((S.slice hi hU (fun _ => halfDir_spec _) (hv · |>.1) ((Ext.id sub).congr fun t _ => v0 t)
    (.congr (.const ⟨rect_spec (S.tight hi).1 (by simp) (.inl (by simpa using level_spec _)), fun _ => real_lens ?_⟩) fun t _ => (hv t).2) d u d1).1 d2).mono fun z hz => ?_
  --> x✝ : (len - 2 * (cut / 4 % 128) + (len + 1) % 2 + 1) % 2 = 0
  --> ⊢ |levelOf ((cut % 2 + cut / 2 % 2) % 2)| ≤ π / 2
  · rw [levelOf, if_pos ((Nat.mod_lt _ two_pos).trans (by decide))]; /-> ⊢ |if (cut % 2 + cut / 2 % 2) % 2 = 0 then -(π / 2) else π / 2| ≤ π / 2 -/ split <;> simp only [abs_neg, abs_of_pos pi_div_two_pos, le_rfl]
  --> z : ℂ;  hz : z ∈ Rect (X (cellAt u w h i u))
  --> ⊢ z ∈ ball (↑(fv o)) (↑(ub_ceil (cx_edge.R u w X o K + 60 * 2 ^ 16) + 1) / 2 ^ 60)
  rw [cellAt, if_pos le_rfl] at hz
  --> hz : z ∈ Rect (X (i * w + u))
  refine mem_ball_iff_norm.2 (((dist_spec hz).trans (le_running (E := fun i => cx_dist (X (i * w + u)) o) (cx_edge.R.eq_1 u w X o) hi)).trans_lt ?_)
  --> ⊢ uv (cx_edge.R u w X o K) < ↑(ub_ceil (cx_edge.R u w X o K + 60 * 2 ^ 16) + 1) / 2 ^ 60
  grw [Nat.cast_succ, ← uv_ceil, uv_shl]; /-> ⊢ uv (cx_edge.R u w X o K) < (uv (cx_edge.R u w X o K) * 2 ^ 60 + 1) / 2 ^ 60 -/ linarith only

theorem rim_spec (hw : Shape 0 (wordOf ct_let ptr len)) (hc : (cutOf cut).Fits (wordOf ct_let ptr len)) (e : ev_edge ptr len cut c half A how = b) (h : 4096 ≤ b)
    (t : ℝ) : Loc (rib (fv c) (wv half) (wv A) t) (Rim · (wordOf ct_let ptr len) (cutOf cut) b) := by
  rw [ev_edge] at e
  --> e : (if cut < 2 ∨ 2 ^ 62 ≤ cut ∨ how = 0 ∧ A < 2 ^ 61 then ec_edge ptr len cut c (A + 1) else if how = 0 ∨ len ≤ 2 * (cut / 4 % 128) then 0 else cx_edge ptr len cut c half A how) = b
  by_cases l : cut < 2 ∨ 2 ^ 62 ≤ cut
  --> l : cut < 2 ∨ 2 ^ 62 ≤ cut
  · obtain rfl : ec_ball (ec_level cut) 1 = b := by simpa only [if_pos (or_assoc.1 (.inl l)), ec_edge, if_pos l, if_pos (Or.inr (or_assoc.1 (.inl l)))] using e
    --> ⊢ Loc … fun x => Rim x (wordOf ct_let ptr len) (cutOf cut) (ec_ball (ec_level cut) 1)
    rw [cutOf_level l] at hc ⊢
    --> hc : Cut.Fits (wordOf ct_let ptr len) (Cut.level 0 (levelOf cut))
    --> ⊢ Loc … fun x => Rim x (wordOf ct_let ptr len) (Cut.level 0 (levelOf cut)) (ec_ball (ec_level cut) 1)
    have on x : (Cut.level 0 (levelOf cut)).On (trk (wordOf ct_let ptr len) (levelOf cut) x) := by simp [Cut.On, Cut.res, Cut.pos, hw.trk_zero]
    exact .all fun U => ⟨.congr (.const ⟨(Complex.isometry_ofReal.dist_eq ..).trans_le ((ball_spec (level_ball cut) h).abs_le inside_zero), real_lens hc.2.2⟩)
      fun x _ => hc.edge_eq hw (on x), fun x _ => ⟨hc, _, on x⟩⟩
  --> l : ¬(cut < 2 ∨ 2 ^ 62 ≤ cut)
  rw [cutOf, if_pos (not_le.1 (l <| .inr ·))] at hc ⊢
  --> hc : Cut.Fits (wordOf ct_let ptr len) (Cut.ofCode cut)
  --> ⊢ Loc (rib (fv c) (↑half / 2 ^ 60) (↑A / 2 ^ 60) t) fun x => Rim x (wordOf ct_let ptr len) (Cut.ofCode cut) b
  split_ifs at e with _ k <;> subst e
  rotate_left; /-> _ : ¬(cut < 2 ∨ 2 ^ 62 ≤ cut ∨ how = 0 ∧ A < 2 ^ 61);  k : how = 0 ∨ len ≤ 2 * (cut / 4 % 128);  h : 4096 ≤ 0  ⊢ Loc (rib (fv c) (↑half / 2 ^ 60) (↑A / 2 ^ 60) t) fun x => Rim x (wordOf ct_let ptr len) (Cut.ofCode cut) 0 -/ contradiction
  --> _ : ¬(cut < 2 ∨ 2 ^ 62 ≤ cut ∨ how = 0 ∧ A < 2 ^ 61);  k : ¬(how = 0 ∨ len ≤ 2 * (cut / 4 % 128))
  --> h : 4096 ≤ cx_edge ptr len cut c half A how
  --> ⊢ Loc … fun x => Rim x (wordOf ct_let ptr len) (Cut.ofCode cut) (cx_edge ptr len cut c half A how)
  · exact deep_spec hw hc (not_le.1 (k <| .inr ·)).le t h
  --> _ : cut < 2 ∨ 2 ^ 62 ≤ cut ∨ how = 0 ∧ A < 2 ^ 61;  h : 4096 ≤ ec_edge ptr len cut c (A + 1)
  --> ⊢ Loc … fun x => Rim x (wordOf ct_let ptr len) (Cut.ofCode cut) (ec_edge ptr len cut c (A + 1))
  obtain ⟨e, h1, h2⟩ := edge_arc hw hc (.id _ (by positivity)) l h
  --> e : ℝ → ℝ;  h1 : InArc e (ec_edge ptr len cut c (A + 1))
  --> h2 : ∀ (z : ℝ), Inside z → (Cut.ofCode cut).On (trk (wordOf ct_let ptr len) (e z) (fv c + ↑(A + 1) / 2 ^ 60 * z))
  refine ⟨_, tall_ball .., ?_, fun U _ sub => (Ext.id sub).rim hw hc h1 fun x t ht e => by rw [e]; /-> h1 : InArc e✝ (ec_edge ptr len cut c (A + 1));  h2 : ∀ (z : ℝ), Inside z → (Cut.ofCode cut).On (trk (wordOf ct_let ptr len) (e✝ z) (fv c + ↑(A + 1) / 2 ^ 60 * z));  U : Set ℂ;  x✝ : IsOpen U;  sub : U ⊆ ball (↑(fv ?m.368)) (↑?m.369 / 2 ^ 60);  x : ℝ;  ht : Inside t;  e : x = fv ?m.368 + ↑?m.369 / 2 ^ 60 * t  ⊢ (Cut.ofCode cut).On (trk (wordOf ct_let ptr len) (e✝ t) (fv ?m.368 + ↑?m.369 / 2 ^ 60 * t)) -/ exact h2 t ht⟩
  --> ⊢ rib (fv c) (↑half / 2 ^ 60) (↑A / 2 ^ 60) t ∈ ball (↑(fv c)) (↑(A + 1) / 2 ^ 60)
  rw [mem_ball, Complex.dist_eq_re_im, cv_add]
  --> ⊢ √(((rib (fv c) (↑half / 2 ^ 60) (↑A / 2 ^ 60) t).re - (↑(fv c)).re) ^ 2 + ((rib (fv c) (↑half / 2 ^ 60) (↑A / 2 ^ 60) t).im - (↑(fv c)).im) ^ 2) < ↑A / 2 ^ 60 + ↑1 / 2 ^ 60
  refine lt_add_of_le_of_pos ((sqrt_le_left (by positivity)).2 ?_) (by simp)
  --> ⊢ … + … ≤ (↑A / 2 ^ 60) ^ 2
  simp only [rib, Complex.ofReal_re, Complex.ofReal_im, sub_zero, mul_pow]
  --> ⊢ (fv c + ↑A / 2 ^ 60 * cos t - fv c) ^ 2 + √((↑A / 2 ^ 60) ^ 2 - (↑half / 2 ^ 60) ^ 2) ^ 2 * sin t ^ 2 ≤ (↑A / 2 ^ 60) ^ 2
  grw [sub_le_self (wv A ^ 2) (sq_nonneg (wv half)), sq_sqrt (sq_nonneg _), sin_sq]; /-> ⊢ (fv c + ↑A / 2 ^ 60 * cos t - fv c) ^ 2 + (↑A / 2 ^ 60) ^ 2 * (1 - cos t ^ 2) ≤ (↑A / 2 ^ 60) ^ 2 -/ linarith only

theorem rim_im {z : ℂ} (h : z ∈ closedBall ↑(fv c) (wv r) ∩ Lens) (le : r ≤ A) : |z.im| ≤ wv (min A (57 * 2 ^ 54 * (1 - 0))) :=
  min_rec' (fun d => _ ≤ wv d) (by grw [← le]; simpa using (Complex.abs_im_le_norm _).trans (mem_closedBall_iff_norm.1 h.1)) ((lens_im h.2).trans (by norm_num))

theorem Rim.rect {l : ℕ} {k' : Cut} (h : Rim U w k l) (h' : Rim U w k' b) :
    HLe U (fun x => edge w k' x - edge w k x) (uv (cx_span (ec_mid b) (ec_mid l) (ec_rad b + ec_rad l))) ∧
    letI X := cx_rect (ec_mid l) (ec_rad l) (ec_mid b) (ec_rad b) (min (max (ec_rad l) (ec_rad b)) (57 * 2 ^ 54 * (1 - 0)))
    X ≠ 0 → ∀ τ ∈ Icc 0 1, Ext U (Pinned X 0) fun x => edge w k x + (edge w k' x - edge w k x) * τ := by
  have le {k b} (h : Rim U w k b) := (h.1.mono inter_subset_left).hle (by positivity)
  --> le : ∀ {k : Cut} {b : ℕ}, Rim U w k b → HLe U (fun t => edge w k t - fv (ec_mid b)) (↑(ec_rad b) / 2 ^ 60)
  refine ⟨(((HLe.const (fv (ec_mid b) - fv (ec_mid l))).add (le h')).sub (le h)).cast (e' := ?_), fun H τ hτ => .mono (h.1.map₂ h'.1 (fun a b => a + τ • (b - a))
    (fun a ha b hb => ((convex_rect _).inter convex_lens).add_smul_sub_mem ⟨?_, ha.2⟩ ⟨?_, hb.2⟩ hτ) (by simp [mul_comm])) fun _ h => ⟨h.1, fun _ => h.2⟩⟩
  --> ⊢ |fv (ec_mid b) - fv (ec_mid l)| + ↑(ec_rad b) / 2 ^ 60 + ↑(ec_rad l) / 2 ^ 60 ≤ uv …
  · grw [cx_span, cx_shr, ← uv_shr, ← uv_nat]; push_cast [cast_fx_mag, fv_sub]; /-> ⊢ … ≤ (2 ^ 60 * |fv (ec_mid b) - fv (ec_mid l)| + (↑(ec_rad b) + ↑(ec_rad l))) / 2 ^ 60 -/ linarith only
  --> h' : Rim U w k' b✝
  --> H : cx_rect (ec_mid l) (ec_rad l) (ec_mid b✝) (ec_rad b✝) (min (max (ec_rad l) (ec_rad b✝)) (57 * 2 ^ 54 * (1 - 0))) ≠ 0
  --> τ : ℝ;  hτ : τ ∈ Icc 0 1;  a : ℂ
  --> ha : a ∈ closedBall (↑(fv (ec_mid l))) (↑(ec_rad l) / 2 ^ 60) ∩ Lens;  b : ℂ
  --> hb : b ∈ closedBall (↑(fv (ec_mid b✝))) (↑(ec_rad b✝) / 2 ^ 60) ∩ Lens
  --> ⊢ a ∈ Rect (cx_rect (ec_mid l) (ec_rad l) (ec_mid b✝) (ec_rad b✝) (min (max (ec_rad l) (ec_rad b✝)) (57 * 2 ^ 54 * (1 - 0))))
  exacts [rect_spec H (rim_im ha (le_max_left ..)) (.inl ((Complex.abs_re_le_norm _).trans (mem_closedBall_iff_norm.1 ha.1))),
    rect_spec H (rim_im hb (le_max_right ..)) (.inr ((Complex.abs_re_le_norm _).trans (mem_closedBall_iff_norm.1 hb.1)))]
end L.Eval
end
end

section -- L.Eval.Search
/-! # The order in x, and the plan in y. -/

set_option autoImplicit false
set_option maxHeartbeats 100000

noncomputable section
namespace L.Eval
open Numerics Real Fx Encl Wiener Finset

def col (p : ℕ) (w : Word) (lo hi : ℕ) (y : ℝ) (F : ℝ → ℝ → ℝ) : ℝ → ℝ := if p = 0 then inner w lo hi F else F y

def Edges (w : Word) (lo hi : ℕ) (x : ℝ) : Prop := ∀ k ∈ [cutOf lo, cutOf hi], k.Fits w ∧ ∃ y, k.On (trk w y x)

/-- `M` nodes in `x` have the error `ε`. The right end is the slot `e` if `q = 1`. -/
structure Rule (w : Word) (p q e lo hi c h : ℕ) (ε : ℝ) (M : ℕ) : Prop where
  on : p = 0 → ∀ x, |x - fv c| ≤ wv h → Edges w lo hi x
  gauss : p = 0 → q = 0 → ∀ a b, Set.uIcc a b ⊆ Metric.closedBall (fv c) (wv h) → letI f := inner w lo hi (dens w)
    |(∫ x in a..b, f x) - gsum a b M f| ≤ ε
  cheb : letI P := slotP e; letI Q := slotP (ev_rev e); q = 1 → fv c = P.c → wv h = P.h → ∀ N, ∃ ω, Light p Q N ω ε ∧ ∀ y, (p = 1 → |y - Q.c| ≤ Q.h) →
    letI f M := col p w lo hi y (kern p w (slotS z_coef (ev_rev e) N) (mom (slotS z_coef e M)))
    |P.avg (f ord) - psum P M (f M)| ≤ ω y

def Plans (w : Word) (q e c h tol N p : ℕ) : Prop := letI Q := slotP (ev_rev e)
  ∃ ε, Light q Q N ε (uv tol) ∧ ∀ x, |x - fv c| ≤ wv h ∧ (q = 0 → |x| ≤ π / 2) ∧ (q = 1 → |x - Q.c| ≤ Q.h) →
    Plan p (fun y => if q = 1 then densCO w (slotS z_coef (ev_rev e) N) y x else dens w y x) (ε x)

variable {P : Pin} {f : ℝ → ℝ} {ptr n p q e z lo hi c h tol aux how M N v : ℕ} {A B K α : ℝ}

theorem Mean.cts (H : Mean (rib P.c P.h A) K f B) (h0 : 0 < P.h) (hA : P.h * cosh α < A) : Continuous fun t => f (P.c + P.h * cos t) := by
  obtain ⟨β, β0, -, rfl⟩ := exists_cosh h0 hA
  --> β : ℝ;  β0 : 0 < β;  H : Mean (rib P.c P.h (P.h * cosh β)) K f B;  hA : P.h * cosh α < P.h * cosh β
  obtain ⟨V, F, -, d, e, m, -⟩ := H.ext
  --> V : Set ℂ;  F : ℂ → ℂ;  d : DifferentiableOn ℂ F V;  e : ∀ (t : ℝ), ↑t ∈ V → F ↑t = ↑(f t)
  --> m : ∀ (z : ℂ), |z.im| ≤ β → ↑P.c + ↑P.h * Complex.cos z ∈ V
  replace m t : ↑(P.c + P.h * cos t) ∈ V := by simpa using m t (by simp [β0.le])
  exact (Complex.continuous_re.comp (d.continuousOn.comp_continuous (by fun_prop) m)).congr fun t => congrArg Complex.re (e _ (m t))

theorem rows_spec {J : ℕ → ℝ → ℝ} {ρ : ℕ → ℝ} (h : ∀ i, Mean (rib P.c P.h A) K (J i) (ρ i)) (h0 : 0 < P.h) (H : P.h * cosh α < A) (hα : exp (-α) ≤ 1 / 2) :
    letI f M x := ∑ i ∈ range ord, tch P M i x * J i x
    |P.avg (f ord) - psum P M (f M)| ≤ ∑ i ∈ range ord, wt M (exp (-α)) i * ρ i := by
  simp only [Pin.avg, psum, csum, tch, add_sub_cancel_left, mul_div_cancel_left₀ _ h0.ne']
  --> ⊢ |(∫ (t : ℝ) in 0..π, ∑ x ∈ range ord, (if x < ord then cheb (↑x) (cos t) else 0) * J x (P.c + P.h * cos t)) / π - (∑ x ∈ range M, ∑ x_1 ∈ range ord, (if x_1 < M then cheb (↑x_1) (cnode M x) else 0) * J x_1 (P.c + P.h * cnode M x)) / ↑M| ≤ …
  rw [intervalIntegral.integral_finsetSum, sum_comm, sum_div, sum_div, ← sum_sub_distrib]
  --> ⊢ |∑ x ∈ range ord, ((∫ (x_1 : ℝ) in 0..π, (if x < ord then cheb (↑x) (cos x_1) else 0) * J x (P.c + P.h * cos x_1)) / π - (∑ x_1 ∈ range M, (if x < M then cheb (↑x) (cnode M x_1) else 0) * J x (P.c + P.h * cnode M x_1)) / ↑M)| ≤ …
  · refine norm_sum_le_of_le (E := ℝ) _ fun i hi => ((h i).csum_le h0 H hα M i).trans_eq' ?_
    --> i : ℕ;  hi : i ∈ range ord
    --> ⊢ |(cavg fun u => cheb (↑i) u * J i (P.c + P.h * u)) - if i < M then csum M fun u => cheb (↑i) u * J i (P.c + P.h * u) else 0| = ‖(∫ (x : ℝ) in 0..π, (if i < ord then cheb (↑i) (cos x) else 0) * J i (P.c + P.h * cos x)) / π - (∑ x ∈ range M, (if i < M then cheb (↑i) (cnode M x) else 0) * J i (P.c + P.h * cnode M x)) / ↑M‖
    simp only [if_pos (mem_range.1 hi)]; split_ifs
    --> h✝ : i < M
    --> ⊢ |… - …| = ‖(∫ (x : ℝ) in 0..π, cheb (↑i) (cos x) * J i (P.c + P.h * cos x)) / π - (∑ x ∈ range M, cheb (↑i) (cnode M x) * J i (P.c + P.h * cnode M x)) / ↑M‖
    exacts [rfl, by simp [cavg, abs_div]]
  --> ⊢ ∀ i ∈ range ord, IntervalIntegrable (fun t => (if i < ord then cheb (↑i) (cos t) else 0) * J i (P.c + P.h * cos t)) MeasureTheory.volume 0 π
  exact fun i _ => ((Continuous.if_const _ (by fun_prop) continuous_const).mul ((h i).cts h0 H)).intervalIntegrable ..

theorem col_sum {w y} {F : ℕ → ℝ → ℝ → ℝ} {T : ℕ → ℝ → ℝ} (hF : ∀ i, Continuous fun z : ℝ × ℝ => F i z.1 z.2) :
    col p w lo hi y (fun y x => ∑ i ∈ range n, T i x * F i y x) = fun x => ∑ i ∈ range n, T i x * col p w lo hi y (F i) x := by
  ext x; unfold col inner
  --> x : ℝ
  --> ⊢ (if p = 0 then fun x => ∫ (y : ℝ) in edge w (cutOf lo) x..edge w (cutOf hi) x, (fun y x => ∑ i ∈ range n, T i x * F i y x) y x else (fun y x => ∑ i ∈ range n, T i x * F i y x) y) x = ∑ i ∈ range n, T i x * (if p = 0 then fun x => ∫ (y : ℝ) in edge w (cutOf lo) x..edge w (cutOf hi) x, F i y x else F i y) x
  split_ifs with h <;> simp only [← intervalIntegral.integral_const_mul]
  --> h : p = 0
  --> ⊢ ∫ (y : ℝ) in edge w (cutOf lo) x..edge w (cutOf hi) x, ∑ i ∈ range n, T i x * F i y x = ∑ x_1 ∈ range n, ∫ (x_2 : ℝ) in edge w (cutOf lo) x..edge w (cutOf hi) x, T x_1 x * F x_1 x_2 x
  exact intervalIntegral.integral_finsetSum fun i _ => (((hF i).comp₂ continuous_id continuous_const).const_mul _).intervalIntegrable ..

theorem grade_spec (B A a : ℕ) : letI G := ev_grade B A a; ev_count (ub_div B (ub_one - 2048 * (255 - G % 256))) A a ≤ G / 256 := by
  have e s k : 255 - (256 * k + (255 - s % 256)) % 256 = s % 256 ∧ (256 * k + (255 - s % 256)) / 256 = k := by omega
  simp only [ev_grade, e, le_rfl]

variable (RF : RuleNum_facts) (MF : MassNum_facts)

include RF MF in
theorem tryX_spec (kind : Kind (wordOf ct_let ptr n).reverse n q p e) (fits : p = 0 → (cutOf lo).Fits (wordOf ct_let ptr n) ∧ (cutOf hi).Fits (wordOf ct_let ptr n)) :
    ev_tryX ptr n p e lo hi c h tol aux how = v → ev_M v ≤ 80 → Rule (wordOf ct_let ptr n) p q e lo hi c h (uv (ev_err v tol)) (ev_M v) := by
  have idx := kind.idx
  --> idx : q ≤ 1 ∧ p = (n + q + 1) % 2 ∧ 3 ≤ n + q + p
  have hq : q = (n + p + 1) % 2 ∧ (p = 0 ∨ p = 1) := by omega
  have hw : Shape p (wordOf ct_let ptr n) := by simpa using kind.1.reverse.cast p (by rw [kind.2]; /-> ⊢ (q + n + 1) % 2 = p % 2 -/ omega)
  have box {x A how a g b} := box_spec (ptr := ptr) (z := 1) (mid := c) (half := h) (x := x) (A := A) (how := how) (a := a) (g := g) (b := b) MF kind fun k hk => by
    --> x A a g b k : ℕ;  hk : k < n
    --> ⊢ nth (List.reverse (wordOf ct_let ptr n)) (k + 1) = Letter.ofCode (ct_let (ptr + if 1 = 0 then k + 1 else n + 1 - (k + 1)))
    rw [nth_reverse (j := n + 1 - (k + 1)), nth_wordOf]; rfl; /-> ⊢ 0 < n + 1 - (k + 1) -/ all_goals (try rw [length_wordOf]); omega
  unlet ev_tryX
  --> kind : Kind (List.reverse (wordOf ct_let ptr n)) n q✝ p e
  --> idx : q✝ ≤ 1 ∧ p = (n + q✝ + 1) % 2 ∧ 3 ≤ n + q✝ + p;  hq : q✝ = (n + p + 1) % 2 ∧ (p = 0 ∨ p = 1)
  --> q_ : q = (n + p + 1) % 2;  A : ℕ;  A_ : A = h + eu_reach how;  a : ℕ;  a_ : a = ev_rate A h;  l : ℕ
  --> l_ : l = if p = 0 then ev_edge ptr n lo c h A (eu_deep how) else ec_ball (ev_mid (ev_pin (ev_rev e))) (pin_h (ev_pin (ev_rev e)))
  --> g : ℕ;  g_ : g = if p = 0 ∧ 4096 ≤ l then ev_edge ptr n hi c h A (eu_deep how) else l;  w : ℕ
  --> w_ : w = if p = 0 ∧ 4096 ≤ g then cx_span (ec_mid g) (ec_mid l) (ec_rad g + ec_rad l) else ub_one
  --> B : ℕ
  --> B_ : B = if g < 4096 ∨ a < max (2 ^ 16 * q) 1 ∨ h = 0 then 2 ^ 41 else cx_box ptr n 1 q e c h A (cx_rect (ec_mid l) (ec_rad l) (ec_mid g) (ec_rad g) (min (max (ec_rad l) (ec_rad g)) (57 * 2 ^ 54 * (1 - p)))) (eu_box how) a (ub_div w tol)
  --> ⊢ (2 ^ 48 * if 2 ^ 41 ≤ B then 0 else 20991 - if q = 0 then ev_grade B A a else B) + eu_hint l g a B % 2 ^ 48 = v → ev_M v ≤ 80 → Rule (wordOf ct_let ptr n) p q✝ e lo hi c h (uv (ev_err v tol)) (ev_M v)
  obtain rfl := q_.trans hq.1.symm
  --> kind : Kind (List.reverse (wordOf ct_let ptr n)) n q p e
  --> idx : q ≤ 1 ∧ p = (n + q + 1) % 2 ∧ 3 ≤ n + q + p;  hq : q = (n + p + 1) % 2 ∧ (p = 0 ∨ p = 1)
  --> ⊢ … → ev_M v ≤ 80 → Rule (wordOf ct_let ptr n) p q e lo hi c h (uv (ev_err v tol)) (ev_M v)
  generalize eG : ite (q = 0) (ev_grade ..) _ = G, eu_hint .. = hint
  --> G hint : ℕ;  eG : (if q = 0 then ev_grade B A a else B) = G
  --> ⊢ (2 ^ 48 * if 2 ^ 41 ≤ B then 0 else 20991 - G) + hint % 2 ^ 48 = v → …
  intro e1 hM
  --> e1 : (2 ^ 48 * if 2 ^ 41 ≤ B then 0 else 20991 - G) + hint % 2 ^ 48 = v;  hM : ev_M v ≤ 80
  obtain ⟨lt, eM, es⟩ : B < 2 ^ 41 ∧ G / 256 = ev_M v ∧ 255 - G % 256 = v / 2 ^ 48 % 256 := by
    clear * - e1 hM; rw [ev_M] at *; /-> hM : 81 - v / 2 ^ 56 ≤ 80  ⊢ B < 2 ^ 41 ∧ G / 256 = 81 - v / 2 ^ 56 ∧ 255 - G % 256 = v / 2 ^ 48 % 256 -/ split_ifs at e1 <;> omega
  obtain ⟨ok, e2⟩ := (ite_eq_iff.1 B_.symm).resolve_left fun h => lt.ne' h.2
  --> ok : ¬(g < 4096 ∨ a < max (2 ^ 16 * q) 1 ∨ h = 0)
  --> e2 : cx_box ptr n 1 q e c h A (cx_rect (ec_mid l) (ec_rad l) (ec_mid g) (ec_rad g) (min (max (ec_rad l) (ec_rad g)) (57 * 2 ^ 54 * (1 - p)))) (eu_box how) a (ub_div w tol) = B
  obtain ⟨x0, ρ, ρ0, arcs, le⟩ := box e2 lt
  --> x0 : cx_rect (ec_mid l) (ec_rad l) (ec_mid g) (ec_rad g) (min (max (ec_rad l) (ec_rad g)) (57 * 2 ^ 54 * (1 - p))) ≠ 0
  --> ρ : ℕ → ℝ;  ρ0 : ∀ (i : ℕ), 0 ≤ ρ i
  --> arcs : ∀ (N : ℕ), ∃ ω, Light p (slotP (ev_rev e)) N ω 1 ∧ Arcs (rib (fv c) (↑h / 2 ^ 60) (↑A / 2 ^ 60)) (2 * ↑(eu_box how % 64 + 1)) (Bound (List.reverse (wordOf ct_let ptr n)) q p e N (cx_rect (ec_mid l) (ec_rad l) (ec_mid g) (ec_rad g) (min (max (ec_rad l) (ec_rad g)) (57 * 2 ^ 54 * (1 - p)))) ρ ω)
  --> le : if q = 0 then uv (ub_div w tol) * ρ 0 ≤ uv B else 2 ^ 16 ≤ a → uv (ub_div w tol) * ∑ i ∈ range ord, wt (B / 256) (rexp (-(↑a * ub_step))) i * ρ i ≤ uv (ub_one - 2048 * (255 - B % 256))
  simp only [not_or, not_lt, max_le_iff, Nat.one_le_iff_ne_zero] at ok
  --> ok : 4096 ≤ g ∧ (2 ^ 16 * q ≤ a ∧ a ≠ 0) ∧ ¬h = 0
  obtain ⟨g0, ⟨ha, a0⟩, h0⟩ := ok
  --> g0 : 4096 ≤ g;  h0 : ¬h = 0;  ha : 2 ^ 16 * q ≤ a;  a0 : a ≠ 0
  replace h0 : 0 < wv h := by positivity
  have rate : wv h * cosh (a * ub_step) < wv A := by linarith only [(a_ ▸ @rate_spec h A) a0]
  have rim (p0 : p = 0) : letI P k b := ∀ t, Loc (rib (fv c) (wv h) (wv A) t) (Rim · (wordOf ct_let ptr n) (cutOf k) b); P lo l ∧ P hi g := by
    obtain ⟨k, e⟩ := (ite_eq_iff.1 g_.symm).resolve_right fun k => k.1 ⟨p0, k.2 ▸ g0⟩
    --> l_ : l = if p = 0 then … else ec_ball (ev_mid (ev_pin (ev_rev e✝))) (pin_h (ev_pin (ev_rev e✝)))
    --> B_ : B = if … then 2 ^ 41 else cx_box ptr n 1 q e✝ c h A … (eu_box how) a (ub_div w tol)
    --> kind : Kind (List.reverse (wordOf ct_let ptr n)) n q p e✝
    --> e2 : cx_box ptr n 1 q e✝ c h A … (eu_box how) a (ub_div w tol) = B
    --> arcs : ∀ (N : ℕ), ∃ ω, Light p (slotP (ev_rev e✝)) N ω 1 ∧ Arcs … (2 * ↑(eu_box how % 64 + 1)) (Bound … q p e✝ N … ρ ω)
    --> k : p = 0 ∧ 4096 ≤ l;  e : ev_edge ptr n hi c h A (eu_deep how) = g
    subst p0; exact ⟨rim_spec hw (fits rfl).1 (l_.trans (if_pos rfl)).symm k.2, rim_spec hw (fits rfl).2 e g0⟩
  clear e1 e2 B_ box q_
  choose ω light arcs using arcs
  --> ω : ℕ → ℝ → ℝ;  light : ∀ (N : ℕ), Light p (slotP (ev_rev e)) N (ω N) 1
  --> arcs : ∀ (N : ℕ), Arcs … (2 * ↑(eu_box how % 64 + 1)) (Bound … q p e N … ρ (ω N))
  have J N i y (hy : p = 1 → |y - (slotP (ev_rev e)).c| ≤ (slotP (ev_rev e)).h) F (hF : Continuous fun z : ℝ × ℝ => F z.1 z.2)
      (eF : ∀ y x, F y x = integ (wordOf ct_let ptr n).reverse q p e N (row e (· i)) x y) :
      Mean (rib (fv c) (wv h) (wv A)) (2 * (eu_box how % 64 + 1 : ℕ)) (col p (wordOf ct_let ptr n) lo hi y F) (ω N y * (uv tol * (uv (ub_div w tol) * ρ i))) := by
    have := ρ0 i
    --> this : 0 ≤ ρ i
    have := (light N).2 y
    --> this : 0 ≤ ω N y
    refine .mono (A := ω N y * (uv w * ρ i)) ⟨by positivity, ?_⟩ (by grw [← uv_div]; /-> ⊢ ω N y * (uv w * ρ i) ≤ ω N y * (uv tol * (uv w / uv tol * ρ i)) -/ exact le_of_eq (by field))
    --> ⊢ Arcs … (2 * ↑(eu_box how % 64 + 1)) fun β U => 0 ≤ β ∧ HLe U … (β * (ω N y * (uv w * ρ i)))
    obtain rfl | rfl := hq.2
    --> fits : 0 = 0 → Cut.Fits (wordOf ct_let ptr n) (cutOf lo) ∧ Cut.Fits (wordOf ct_let ptr n) (cutOf hi)
    --> hw : Shape 0 (wordOf ct_let ptr n);  l_ : l = if 0 = 0 then … else …
    --> g_ : g = if 0 = 0 ∧ 4096 ≤ l then ev_edge ptr n hi c h A (eu_deep how) else l
    --> w_ : w = if 0 = 0 ∧ 4096 ≤ g then cx_span (ec_mid g) (ec_mid l) (ec_rad g + ec_rad l) else ub_one
    --> kind : Kind (List.reverse (wordOf ct_let ptr n)) n q 0 e
    --> idx : q ≤ 1 ∧ 0 = (n + q + 1) % 2 ∧ 3 ≤ n + q + 0;  hq : q = (n + 0 + 1) % 2 ∧ (0 = 0 ∨ 0 = 1)
    --> x0 : cx_rect (ec_mid l) (ec_rad l) (ec_mid g) (ec_rad g) (min (max (ec_rad l) (ec_rad g)) (57 * 2 ^ 54 * (1 - 0))) ≠ 0
    --> rim : 0 = 0 → (fun k b => ∀ (t : ℝ), Loc (rib (fv c) (↑h / 2 ^ 60) (↑A / 2 ^ 60) t) fun x => Rim x (wordOf ct_let ptr n) (cutOf k) b) lo l ∧ (fun k b => ∀ (t : ℝ), Loc (rib (fv c) (↑h / 2 ^ 60) (↑A / 2 ^ 60) t) fun x => Rim x (wordOf ct_let ptr n) (cutOf k) b) hi g
    --> light : ∀ (N : ℕ), Light 0 (slotP (ev_rev e)) N (ω N) 1
    --> arcs : ∀ (N : ℕ), Arcs … (2 * ↑(eu_box how % 64 + 1)) (Bound … q 0 e N (cx_rect (ec_mid l) (ec_rad l) (ec_mid g) (ec_rad g) (min (max (ec_rad l) (ec_rad g)) (57 * 2 ^ 54 * (1 - 0)))) ρ (ω N))
    --> hy : 0 = 1 → |y - (slotP (ev_rev e)).c| ≤ (slotP (ev_rev e)).h
    --> eF : ∀ (y x : ℝ), F y x = integ (List.reverse (wordOf ct_let ptr n)) q 0 e N (row e fun x => x i) x y
    --> ⊢ Arcs … (2 * ↑(eu_box how % 64 + 1)) fun β U => 0 ≤ β ∧ HLe U (col 0 (wordOf ct_let ptr n) lo hi y F) (β * (ω N y * (uv w * ρ i)))
    · refine ((arcs N).and (rim rfl).1 fun _ _ _ => And.intro).and (rim rfl).2 fun β U hU k r => ⟨k.1.1, ?_⟩
      --> β : ℝ;  U : Set ℂ;  hU : IsOpen U
      --> k : Bound (List.reverse (wordOf ct_let ptr n)) q 0 e N (cx_rect (ec_mid l) (ec_rad l) (ec_mid g) (ec_rad g) (min (max (ec_rad l) (ec_rad g)) (57 * 2 ^ 54 * (1 - 0)))) ρ (ω N) β U ∧ Rim U (wordOf ct_let ptr n) (cutOf lo) l
      --> r : Rim U (wordOf ct_let ptr n) (cutOf hi) g
      --> ⊢ HLe U (col 0 (wordOf ct_let ptr n) lo hi y F) (β * (ω N y * (uv w * ρ i)))
      obtain ⟨h1, h2⟩ := k.2.rect r
      --> h1 : HLe U (fun x => edge (wordOf ct_let ptr n) (cutOf hi) x - edge (wordOf ct_let ptr n) (cutOf lo) x) (uv (cx_span (ec_mid g) (ec_mid l) (ec_rad g + ec_rad l)))
      --> h2 : cx_rect (ec_mid l) (ec_rad l) (ec_mid g) (ec_rad g) (min (max (ec_rad l) (ec_rad g)) (57 * 2 ^ 54 * (1 - 0))) ≠ 0 → ∀ τ ∈ Set.Icc 0 1, Ext U (Pinned (cx_rect (ec_mid l) (ec_rad l) (ec_mid g) (ec_rad g) (min (max (ec_rad l) (ec_rad g)) (57 * 2 ^ 54 * (1 - 0)))) 0) fun x => edge (wordOf ct_let ptr n) (cutOf lo) x + (edge (wordOf ct_let ptr n) (cutOf hi) x - edge (wordOf ct_let ptr n) (cutOf lo) x) * τ
      rw [← w_.trans (if_pos ⟨rfl, g0⟩)] at h1
      --> h1 : HLe U (fun x => edge (wordOf ct_let ptr n) (cutOf hi) x - edge (wordOf ct_let ptr n) (cutOf lo) x) (uv w)
      refine (h1.mul (.interval hU (fun τ hτ => (k.1.2 _ y i (h2 x0 τ hτ) (absurd · zero_ne_one)).congr fun _ => eF ..)
        fun x => hF.comp₂ (by fun_prop) continuous_const)).cast' fun x => ?_
      --> x : ℝ
      --> ⊢ col 0 (wordOf ct_let ptr n) lo hi y F x = (edge (wordOf ct_let ptr n) (cutOf hi) x - edge (wordOf ct_let ptr n) (cutOf lo) x) * ∫ (s : ℝ) in 0..1, F (edge (wordOf ct_let ptr n) (cutOf lo) x + (edge (wordOf ct_let ptr n) (cutOf hi) x - edge (wordOf ct_let ptr n) (cutOf lo) x) * s) x
      rw [intervalIntegral.mul_integral_comp_add_mul (f := (F · _)), mul_zero, add_zero, mul_one, add_sub_cancel]; /-> ⊢ … = ∫ (x_1 : ℝ) in …..…, F x_1 x -/ rfl
    --> fits : 1 = 0 → Cut.Fits (wordOf ct_let ptr n) (cutOf lo) ∧ Cut.Fits (wordOf ct_let ptr n) (cutOf hi)
    --> hw : Shape 1 (wordOf ct_let ptr n);  l_ : l = if 1 = 0 then … else …
    --> g_ : g = if 1 = 0 ∧ 4096 ≤ l then ev_edge ptr n hi c h A (eu_deep how) else l
    --> w_ : w = if 1 = 0 ∧ 4096 ≤ g then cx_span (ec_mid g) (ec_mid l) (ec_rad g + ec_rad l) else ub_one
    --> kind : Kind (List.reverse (wordOf ct_let ptr n)) n q 1 e
    --> idx : q ≤ 1 ∧ 1 = (n + q + 1) % 2 ∧ 3 ≤ n + q + 1;  hq : q = (n + 1 + 1) % 2 ∧ (1 = 0 ∨ 1 = 1)
    --> x0 : cx_rect (ec_mid l) (ec_rad l) (ec_mid g) (ec_rad g) (min (max (ec_rad l) (ec_rad g)) (57 * 2 ^ 54 * (1 - 1))) ≠ 0
    --> rim : 1 = 0 → (fun k b => ∀ (t : ℝ), Loc (rib (fv c) (↑h / 2 ^ 60) (↑A / 2 ^ 60) t) fun x => Rim x (wordOf ct_let ptr n) (cutOf k) b) lo l ∧ (fun k b => ∀ (t : ℝ), Loc (rib (fv c) (↑h / 2 ^ 60) (↑A / 2 ^ 60) t) fun x => Rim x (wordOf ct_let ptr n) (cutOf k) b) hi g
    --> light : ∀ (N : ℕ), Light 1 (slotP (ev_rev e)) N (ω N) 1
    --> arcs : ∀ (N : ℕ), Arcs … (2 * ↑(eu_box how % 64 + 1)) (Bound … q 1 e N (cx_rect (ec_mid l) (ec_rad l) (ec_mid g) (ec_rad g) (min (max (ec_rad l) (ec_rad g)) (57 * 2 ^ 54 * (1 - 1)))) ρ (ω N))
    --> hy : 1 = 1 → |y - (slotP (ev_rev e)).c| ≤ (slotP (ev_rev e)).h
    --> eF : ∀ (y x : ℝ), F y x = integ (List.reverse (wordOf ct_let ptr n)) q 1 e N (row e fun x => x i) x y
    --> ⊢ Arcs … (2 * ↑(eu_box how % 64 + 1)) fun β U => 0 ≤ β ∧ HLe U (col 1 (wordOf ct_let ptr n) lo hi y F) (β * (ω N y * (uv w * ρ i)))
    obtain rfl := g_.trans (if_neg (one_ne_zero ·.1))
    --> l_ : g = if 1 = 0 then ev_edge ptr n lo c h A (eu_deep how) else ec_ball (ev_mid (ev_pin (ev_rev e))) (pin_h (ev_pin (ev_rev e)))
    --> g_ : g = if 1 = 0 ∧ 4096 ≤ g then ev_edge ptr n hi c h A (eu_deep how) else g
    --> w_ : w = if 1 = 0 ∧ 4096 ≤ g then cx_span (ec_mid g) (ec_mid g) (ec_rad g + ec_rad g) else ub_one
    --> x0 : cx_rect (ec_mid g) (ec_rad g) (ec_mid g) (ec_rad g) (min (max (ec_rad g) (ec_rad g)) (57 * 2 ^ 54 * (1 - 1))) ≠ 0
    --> rim : 1 = 0 → … lo g ∧ …
    --> arcs : ∀ (N : ℕ), Arcs … (2 * ↑(eu_box how % 64 + 1)) (Bound … q 1 e N (cx_rect (ec_mid g) (ec_rad g) (ec_mid g) (ec_rad g) (min (max (ec_rad g) (ec_rad g)) (57 * 2 ^ 54 * (1 - 1)))) ρ (ω N))
    replace l_ := l_.trans (if_neg one_ne_zero)
    --> l_ : g = ec_ball (ev_mid (ev_pin (ev_rev e))) (pin_h (ev_pin (ev_rev e)))
    have m := ball_spec (X := ℝ) ((WBall.const y).move (by rw [zero_add, mid_spec]; exact hy rfl)) (g0.trans_eq l_)
    --> m : InBall (fun x => y) (ec_ball (ev_mid (ev_pin (ev_rev e))) (pin_h (ev_pin (ev_rev e))))
    rw [← l_] at m
    --> m : InBall (fun x => y) g
    exact (arcs N).mono fun β U k => ⟨k.1, (k.2 _ y i (.const ⟨rect_spec x0 (by simp) (.inl (m.abs_le inside_zero)), (absurd · one_ne_zero)⟩) fun _ => rfl).cast'
      (eF y) (by rw [w_, if_neg (one_ne_zero ·.1), uv_one]; /-> β : ℝ;  U : Set ℂ;  k : Bound (List.reverse (wordOf ct_let ptr n)) q 1 e N (cx_rect (ec_mid g) (ec_rad g) (ec_mid g) (ec_rad g) (min (max (ec_rad g) (ec_rad g)) (57 * 2 ^ 54 * (1 - 1)))) ρ (ω N) β U  ⊢ β * (ω N y * (1 * ρ i)) = β * (ρ i * ω N y) -/ ring)⟩
  have err := (uv_mul ..).trans_eq (congrArg uv (ev_err.eq_1 v tol).symm)
  --> err : uv tol * uv (ub_one - 2048 * (v / 2 ^ 48 % 256)) ≤ uv (ev_err v tol)
  clear l_ g_ w_ x0 arcs
  refine ⟨fun p0 x hx => ?_, ?_, ?_⟩
  --> p0 : p = 0;  x : ℝ;  hx : |x - fv c| ≤ ↑h / 2 ^ 60  ⊢ Edges (wordOf ct_let ptr n) lo hi x
  · obtain ⟨t, rfl⟩ := exists_cos (hx.trans (c := wv A) (by grw [A_, ← Nat.le_add_right]))
    --> t : ℝ;  hx : |fv c + ↑A / 2 ^ 60 * cos t - fv c| ≤ ↑h / 2 ^ 60
    --> ⊢ Edges (wordOf ct_let ptr n) lo hi (fv c + ↑A / 2 ^ 60 * cos t)
    simp [Edges, ((rim p0).1 t).real.elim fun _ h => h.2.2 _ h.1, ((rim p0).2 t).real.elim fun _ h => h.2.2 _ h.1]
  --> ⊢ p = 0 → q = 0 → ∀ (a b : ℝ), Set.uIcc a b ⊆ Metric.closedBall (fv c) (↑h / 2 ^ 60) → |(∫ (x : ℝ) in a..b, inner (wordOf ct_let ptr n) lo hi (dens (wordOf ct_let ptr n)) x) - gsum a b (ev_M v) (inner (wordOf ct_let ptr n) lo hi (dens (wordOf ct_let ptr n)))| ≤ uv (ev_err v tol)
  · rintro rfl rfl s t H
    --> fits : 0 = 0 → Cut.Fits (wordOf ct_let ptr n) (cutOf lo) ∧ Cut.Fits (wordOf ct_let ptr n) (cutOf hi)
    --> hw : Shape 0 (wordOf ct_let ptr n)
    --> rim : 0 = 0 → (fun k b => ∀ (t : ℝ), Loc (rib (fv c) (↑h / 2 ^ 60) (↑A / 2 ^ 60) t) fun x => Rim x (wordOf ct_let ptr n) (cutOf k) b) lo l ∧ (fun k b => ∀ (t : ℝ), Loc (rib (fv c) (↑h / 2 ^ 60) (↑A / 2 ^ 60) t) fun x => Rim x (wordOf ct_let ptr n) (cutOf k) b) hi g
    --> light : ∀ (N : ℕ), Light 0 (slotP (ev_rev e)) N (ω N) 1
    --> eG : (if 0 = 0 then ev_grade B A a else B) = G
    --> le : if 0 = 0 then uv (ub_div w tol) * ρ 0 ≤ uv B else …;  ha : 2 ^ 16 * 0 ≤ a
    --> kind : Kind (List.reverse (wordOf ct_let ptr n)) n 0 0 e
    --> idx : 0 ≤ 1 ∧ 0 = (n + 0 + 1) % 2 ∧ 3 ≤ n + 0 + 0;  hq : 0 = (n + 0 + 1) % 2 ∧ (0 = 0 ∨ 0 = 1)
    --> J : ∀ (N i : ℕ) (y : ℝ), (0 = 1 → …) → ∀ (F : ℝ → ℝ → ℝ), (Continuous fun z => F z.1 z.2) → (∀ (y x : ℝ), F y x = integ … 0 0 e N (row e fun x => x i) x y) → Mean … (2 * ↑(eu_box how % 64 + 1)) (col 0 (wordOf ct_let ptr n) lo hi y F) …
    --> s t : ℝ;  H : Set.uIcc s t ⊆ Metric.closedBall (fv c) (↑h / 2 ^ 60)
    --> ⊢ |(∫ (x : ℝ) in s..t, …) - gsum s t (ev_M v) …| ≤ uv (ev_err v tol)
    have := grade_spec B A a
    --> this : ev_count (ub_div B (ub_one - 2048 * (255 - ev_grade B A a % 256))) A a ≤ ev_grade B A a / 256
    rw [(if_pos rfl).symm.trans eG, eM, es, a_] at this
    --> this : ev_count (ub_div B (ub_one - 2048 * (v / 2 ^ 48 % 256))) A (ev_rate A h) ≤ ev_M v
    subst A_; simp only [col, if_true] at J
    --> a_ : a = ev_rate (h + eu_reach how) h
    --> rate : ↑h / 2 ^ 60 * cosh (↑a * ub_step) < ↑(h + eu_reach how) / 2 ^ 60
    --> rim : 0 = 0 → (fun k b => ∀ (t : ℝ), Loc (rib (fv c) (↑h / 2 ^ 60) (↑(h + eu_reach how) / 2 ^ 60) t) …) lo l ∧ (fun k b => ∀ (t : ℝ), Loc (rib (fv c) (↑h / 2 ^ 60) (↑(h + eu_reach how) / 2 ^ 60) t) …) hi g
    --> eG : (if 0 = 0 then ev_grade B (h + eu_reach how) a else B) = G
    --> this : ev_count … (h + eu_reach how) (ev_rate (h + eu_reach how) h) ≤ ev_M v
    --> J : ∀ (N i : ℕ) (y : ℝ), … → ∀ (F : ℝ → ℝ → ℝ), (Continuous fun z => F z.1 z.2) → … → Mean (rib (fv c) (↑h / 2 ^ 60) (↑(h + eu_reach how) / 2 ^ 60)) (2 * ↑(eu_box how % 64 + 1)) (inner (wordOf ct_let ptr n) lo hi F) …
    refine count_spec RF ((J 0 0 0 (absurd · zero_ne_one) (dens _) (hw.continuous_dens continuous_fst continuous_snd)
      (by simp [integ, hw.dens_reverse (by clear * - idx; rw [length_wordOf]; omega)])).mono ?_) H (by simp) hM this
    --> ⊢ ω 0 0 * (uv tol * (uv (ub_div w tol) * ρ 0)) ≤ uv (ub_div B (ub_one - 2048 * (v / 2 ^ 48 % 256))) * uv (ev_err v tol)
    have := ρ0 0
    --> this : 0 ≤ ρ 0
    grw [(light 0).3 0 rfl, (if_pos rfl).mp le, ← uv_div, ← err]; /-> ⊢ 1 * (uv tol * uv B) ≤ uv B / uv … * (uv tol * uv (ub_one - 2048 * (v / 2 ^ 48 % 256))) -/ exact le_of_eq (by field)
  rintro rfl h1 h2 N
  --> kind : Kind (List.reverse (wordOf ct_let ptr n)) n 1 p e
  --> idx : 1 ≤ 1 ∧ p = (n + 1 + 1) % 2 ∧ 3 ≤ n + 1 + p;  hq : 1 = (n + p + 1) % 2 ∧ (p = 0 ∨ p = 1)
  --> eG : (if 1 = 0 then ev_grade B A a else B) = G
  --> le : if 1 = 0 then uv (ub_div w tol) * ρ 0 ≤ uv B else …;  ha : 2 ^ 16 * 1 ≤ a
  --> J : ∀ (N i : ℕ) (y : ℝ), … → ∀ (F : ℝ → ℝ → ℝ), (Continuous fun z => F z.1 z.2) → (∀ (y x : ℝ), F y x = integ … 1 p e N (row e fun x => x i) x y) → …
  --> h1 : fv c = (slotP e).c;  h2 : ↑h / 2 ^ 60 = (slotP e).h;  N : ℕ  ⊢ (long)
  refine ⟨_, ((light N).mul _ (uv_nonneg _)).mono (one_mul _).le, fun y hy => ?_⟩
  --> y : ℝ;  hy : p = 1 → |y - (slotP (ev_rev e)).c| ≤ (slotP (ev_rev e)).h
  --> ⊢ |(slotP e).avg ((fun M => col p (wordOf ct_let ptr n) lo hi y (kern p (wordOf ct_let ptr n) (slotS z_coef (ev_rev e) N) (mom (slotS z_coef e M)))) ord) - psum (slotP e) (ev_M v) ((fun M => col p (wordOf ct_let ptr n) lo hi y (kern p (wordOf ct_let ptr n) (slotS z_coef (ev_rev e) N) (mom (slotS z_coef e M)))) (ev_M v))| ≤ ω N y * uv (ev_err v tol)
  have cts i := (@cts_row e i).kern hw (by clear * - idx; rw [length_wordOf]; omega) (slotS z_coef (ev_rev e) N)
  --> cts : ∀ (i : ℕ), Continuous fun z => kern p (wordOf ct_let ptr n) (slotS z_coef (ev_rev e) N) (row e fun x => x i) z.1 z.2
  have e1 M := funext₂ fun y x => (kind.left rfl).1.kern_eq (w := wordOf ct_let ptr n) (p := p) (M := M) (y := y) (x := x) (slotS z_coef (ev_rev e) N)
  --> e1 : ∀ (M : ℕ), kern p (wordOf ct_let ptr n) (slotS z_coef (ev_rev e) N) (mom (slotS z_coef e M)) = fun y x => ∑ i ∈ range ord, tch (slotP e) M i x * kern p (wordOf ct_let ptr n) (slotS z_coef (ev_rev e) N) (row e fun x => x i) y x
  simp only [e1, col_sum cts]
  --> ⊢ |((slotP e).avg fun x => ∑ i ∈ range ord, tch (slotP e) ord i x * col p (wordOf ct_let ptr n) lo hi y (kern p (wordOf ct_let ptr n) (slotS z_coef (ev_rev e) N) (row e fun x => x i)) x) - psum (slotP e) (ev_M v) fun x => ∑ i ∈ range ord, tch (slotP e) (ev_M v) i x * col p (wordOf ct_let ptr n) lo hi y (kern p (wordOf ct_let ptr n) (slotS z_coef (ev_rev e) N) (row e fun x => x i)) x| ≤ ω N y * uv (ev_err v tol)
  rw [h2] at h0 rate J; rw [h1] at J; rw [if_neg one_ne_zero, (if_neg one_ne_zero).symm.trans eG, eM, es] at le
  --> h0 : 0 < (slotP e).h;  rate : (slotP e).h * cosh (↑a * ub_step) < ↑A / 2 ^ 60
  --> le : 2 ^ 16 ≤ a → uv (ub_div w tol) * ∑ i ∈ range ord, wt (ev_M v) (rexp (-(↑a * ub_step))) i * ρ i ≤ uv (ub_one - 2048 * (v / 2 ^ 48 % 256))
  --> J : ∀ (N i : ℕ) (y : ℝ), … → ∀ (F : ℝ → ℝ → ℝ), (Continuous fun z => F z.1 z.2) → … → Mean (rib (slotP e).c (slotP e).h (↑A / 2 ^ 60)) (2 * ↑(eu_box how % 64 + 1)) … …
  refine (rows_spec (fun i => J N i y hy _ (cts i) (by simp [integ])) h0 rate (by simpa using @rate_le 1 a ha)).trans ?_
  --> ⊢ ∑ i ∈ range ord, wt (ev_M v) (rexp (-(↑a * ub_step))) i * (ω N y * (uv tol * (uv (ub_div w tol) * ρ i))) ≤ ω N y * uv (ev_err v tol)
  simp only [mul_left_comm (wt ..), ← mul_sum]
  --> ⊢ ω N y * (uv tol * (uv (ub_div w tol) * ∑ i ∈ range ord, … * ρ i)) ≤ ω N y * uv (ev_err v tol)
  have := (light N).2 y
  --> this : 0 ≤ ω N y
  grw [le ha, err]

theorem search_spec (P : ℕ → Prop) (h0 : P 0) (H : ∀ how, P (if z = 0 then ev_tryY ptr n e c h tol aux how else ev_tryX ptr n p e lo hi c h tol aux how)) :
    P (ev_search ptr n p e z lo hi c h tol aux) := by
  have key f how old : P old → P (ev_loop f ptr n p e z lo hi c h tol aux how old) := by
    induction f using Nat.strong_induction_on generalizing how old with | _ f ih
    --> ih : ∀ m < f, ∀ (how old : ℕ), P old → P (ev_loop m ptr n p e z lo hi c h tol aux how old)
    unlet ev_loop; intro k
    --> new : ℕ
    --> new_ : new = if z = 0 then ev_tryY ptr n e c h tol aux how else ev_tryX ptr n p e lo hi c h tol aux how
    --> w : ℕ;  w_ : w = eu_next ptr n p e z lo hi c h tol aux how new old;  best : ℕ
    --> best_ : best = if w % 2 = 0 then old else new;  k : P old
    --> ⊢ P (if f = 0 ∨ w < 2 then best else ev_loop (f - 1) ptr n p e z lo hi c h tol aux (w / 2) best)
    have : P best := best_ ▸ iteInduction (fun _ => k) fun _ => new_ ▸ H how
    exact iteInduction (fun _ => this) fun _ => ih _ (by omega) _ _ this
  exact iteInduction (fun _ => h0) fun _ => key _ _ _ h0

theorem plans_zero {w} : Plans w q e c h tol N 0 := ⟨_, .const (uv_nonneg _), fun _ _ h => (h rfl).elim⟩

theorem plan_fields : (p % 2 ^ 26 = q % 2 ^ 26 → ev_c p = ev_c q ∧ ev_h p = ev_h q) ∧ (p % 2 ^ 38 = q % 2 ^ 38 → ev_d p = ev_d q) := by
  simp only [ev_c, ev_h, ev_d]
  --> ⊢ (p % 2 ^ 26 = q % 2 ^ 26 → fx_diff (2 ^ 49 * (p % 2 ^ 14)) (2 ^ 62) = fx_diff (2 ^ 49 * (q % 2 ^ 14)) (2 ^ 62) ∧ 2 ^ 49 * (p / 2 ^ 14 % 2 ^ 12) = 2 ^ 49 * (q / 2 ^ 14 % 2 ^ 12)) ∧ (p % 2 ^ 38 = q % 2 ^ 38 → 2 ^ 51 * (p / 2 ^ 26 % 2 ^ 12 + 1) = 2 ^ 51 * (q / 2 ^ 26 % 2 ^ 12 + 1))
  exact ⟨fun h => ⟨by rw [show p % 2 ^ 14 = q % 2 ^ 14 by omega], by omega⟩, by omega⟩

include MF

theorem tryY_spec (kind : Kind (wordOf ct_let ptr n) n 0 q e) : Plans (wordOf ct_let ptr n) q e c h tol N (ev_tryY ptr n e c h tol aux how) := by
  unlet ev_tryY
  --> R : ℕ;  R_ : R = eu_region aux how % 2 ^ 38;  l : ℕ;  l_ : l = eu_box how;  B : ℕ
  --> B_ : B = if how = 0 then 2 ^ 41 else cx_box ptr n 0 0 e (ev_c R) (ev_h R) (ev_h R + ev_d R) (cx_rect c h c h 0) l 0 ub_one
  --> b : ℕ;  b_ : b = (ub_div B tol + 8191 - ev_top 0) / 8192
  --> ⊢ Plans (wordOf ct_let ptr n) q e c h tol N (if 2 ^ 41 ≤ B ∨ 2048 ≤ b then 0 else R + 2 ^ 38 * b + 2 ^ 49 * ((ub_mul (ub_div B tol) (ub_nat (2 * (l % 64 + 1))) + 8191 - ev_sup 0) / 8192))
  refine iteInduction (fun _ => plans_zero) fun ok => ?_
  --> ok : ¬(2 ^ 41 ≤ B ∨ 2048 ≤ b)  ⊢ Plans (wordOf ct_let ptr n) q e c h tol N (R + 2 ^ 38 * b + …)
  rw [not_or, not_le, not_le] at ok
  --> ok : B < 2 ^ 41 ∧ b < 2048
  obtain ⟨x0, ρ, ρ0, arcs, le⟩ := box_spec (z := 0) MF kind (fun k hk => nth_wordOf k.succ_pos hk) ((ite_eq_iff.1 B_.symm).resolve_left fun h => ok.1.ne' h.2).2 ok.1
  --> x0 : cx_rect c h c h 0 ≠ 0;  ρ : ℕ → ℝ;  ρ0 : ∀ (i : ℕ), 0 ≤ ρ i
  --> arcs : ∀ (N : ℕ), ∃ ω, Light q (slotP (ev_rev e)) N ω 1 ∧ Arcs (rib (fv (ev_c R)) (↑(ev_h R) / 2 ^ 60) (↑(ev_h R + ev_d R) / 2 ^ 60)) (2 * ↑(l % 64 + 1)) (Bound (wordOf ct_let ptr n) 0 q e N (cx_rect c h c h 0) ρ ω)
  --> le : if 0 = 0 then uv ub_one * ρ 0 ≤ uv B else 2 ^ 16 ≤ 0 → uv ub_one * ∑ i ∈ range ord, wt (B / 256) (rexp (-(↑0 * ub_step))) i * ρ i ≤ uv (ub_one - 2048 * (255 - B % 256))
  rw [if_pos rfl, uv_one, one_mul] at le
  --> le : ρ 0 ≤ uv B
  obtain ⟨ω, light, arcs⟩ := arcs N
  --> ω : ℝ → ℝ;  light : Light q (slotP (ev_rev e)) N ω 1
  --> arcs : Arcs (rib (fv (ev_c R)) (↑(ev_h R) / 2 ^ 60) (↑(ev_h R + ev_d R) / 2 ^ 60)) (2 * ↑(l % 64 + 1)) (Bound (wordOf ct_let ptr n) 0 q e N (cx_rect c h c h 0) ρ ω)
  refine ⟨_, (light.mul _ (uv_nonneg _)).mono (one_mul _).le, fun x hx _ => ?_⟩
  --> x : ℝ
  --> hx : |x - fv c| ≤ ↑h / 2 ^ 60 ∧ (q = 0 → |x| ≤ π / 2) ∧ (q = 1 → |x - (slotP (ev_rev e)).c| ≤ (slotP (ev_rev e)).h)
  --> x✝ : ev_h (R + 2 ^ 38 * b + 2 ^ 49 * ((ub_mul (ub_div B tol) (ub_nat (2 * (l % 64 + 1))) + 8191 - ev_sup 0) / 8192)) ≠ 0
  --> ⊢ (long)
  have ω0 := light.2 x
  --> ω0 : 0 ≤ ω x  ⊢ (long)
  have m := (Mean.mk (mul_nonneg (ρ0 0) ω0) (arcs.mono fun β U k => ⟨k.1,
    k.2 _ x 0 (.const ⟨rect_spec x0 (by simp) (.inl hx.1), (real_lens <| hx.2.1 ·)⟩) fun _ => rfl⟩)).mono (mul_le_mul_of_nonneg_right le ω0)
  --> m : Mean (rib (fv (ev_c R)) (↑(ev_h R) / 2 ^ 60) (↑(ev_h R + ev_d R) / 2 ^ 60)) (2 * ↑(l % 64 + 1)) (fun t => integ (wordOf ct_let ptr n) 0 q e N (row e fun x => x 0) t x) (uv B * ω x)
  --> ⊢ (long)
  simp only [integ, zero_ne_one, if_false] at m
  --> m : Mean … (2 * ↑(l % 64 + 1)) (fun t => if q = 1 then densCO (wordOf ct_let ptr n) (slotS z_coef (ev_rev e) N) t x else dens (wordOf ct_let ptr n) t x) (uv B * ω x)
  --> ⊢ (long)
  have R1 : R < 2 ^ 38 := R_ ▸ Nat.mod_lt _ (by decide)
  have sup : (2 * (l % 64 + 1 : ℕ)) * (uv B * ω x) ≤ uv (ub_mul (ub_div B tol) (ub_nat (2 * (l % 64 + 1)))) * (ω x * uv tol) := by
    grw [← uv_mul, ← uv_nat, ← uv_div]; /-> ⊢ 2 * ↑(l % 64 + 1) * (uv B * ω x) ≤ uv B / uv tol * ↑(2 * (l % 64 + 1)) * (ω x * uv tol) -/ exact le_of_eq (by push_cast; /-> ⊢ 2 * (↑(l % 64) + 1) * (uv B * ω x) = uv B / uv tol * (2 * (↑(l % 64) + 1)) * (ω x * uv tol) -/ field)
  clear * - m R1 sup ok b_ ω0
  generalize ub_mul _ _ = S at sup
  --> S : ℕ;  sup : 2 * ↑(l % 64 + 1) * (uv B * ω x) ≤ uv S * (ω x * uv tol)  ⊢ (long)
  generalize ep : R + _ + _ = p
  --> p : ℕ;  ep : R + 2 ^ 38 * b + 2 ^ 49 * ((S + 8191 - ev_sup 0) / 8192) = p  ⊢ (long)
  obtain ⟨e1, e2, e3⟩ : p % 2 ^ 38 = R % 2 ^ 38 ∧ ub_div B tol ≤ ev_top p ∧ S ≤ ev_sup p := by
    simp only [ev_top, ev_sup, ub_one_eq] at ep b_ ⊢; /-> b_ : b = (ub_div B tol + 8191 - (2 ^ 40 - 64 * 2 ^ 16 + 8192 * (0 / 2 ^ 38 % 2048))) / 8192;  ep : R + 2 ^ 38 * b + 2 ^ 49 * ((S + 8191 - (2 ^ 40 - 256 * 2 ^ 16 + 8192 * (0 / 2 ^ 49))) / 8192) = p  ⊢ p % 2 ^ 38 = R % 2 ^ 38 ∧ ub_div B tol ≤ 2 ^ 40 - 64 * 2 ^ 16 + 8192 * (p / 2 ^ 38 % 2048) ∧ S ≤ 2 ^ 40 - 256 * 2 ^ 16 + 8192 * (p / 2 ^ 49) -/ omega
  simp only [plan_fields.2 e1, plan_fields.1 (Nat.ModEq.of_dvd (by decide) e1)]
  exact ⟨⟨_, m.mono (by grw [← e2, ← uv_div]; exact le_of_eq (by field))⟩, fun y hy => (m.abs_le (by grw [hy, ← Nat.le_add_right])).trans (sup.trans (by grw [e3]))⟩

theorem plan_spec (kind : Kind (wordOf ct_let ptr n) n 0 q e) (N : ℕ) : v = ev_plan ptr n e c h tol aux → Plans (wordOf ct_let ptr n) q e c h tol N v := by
  unlet ev_plan; rintro rfl
  --> p : ℕ;  p_ : p = ev_search ptr n 0 e 0 0 0 c h tol aux;  t : ℕ
  --> t_ : t = ev_tryY ptr n e c h tol aux (eu_thin aux p)
  --> ⊢ Plans (wordOf ct_let ptr n) q e c h tol N (if t % 2 ^ 26 = p % 2 ^ 26 ∧ 2 ^ 55 + t < p ∧ p / 2 ^ 38 % 2048 < 2040 then p % 2 ^ 49 + 2 ^ 41 + 2 ^ 49 * (t / 2 ^ 49 + 8) else p)
  have hp : Plans _ q e c h tol N p := p_ ▸ search_spec _ plans_zero fun _ => by rw [if_pos rfl]; /-> ⊢ Plans ?m.25 q e c h tol N (ev_tryY ptr n e c h tol aux x✝) -/ exact tryY_spec MF kind
  --> hp : Plans (wordOf ct_let ptr n) q e c h tol N p
  obtain ⟨b, lb, ht⟩ : Plans _ q e c h tol N t := t_ ▸ tryY_spec MF kind
  --> b : ℝ → ℝ;  lb : Light q (slotP (ev_rev e)) N b (uv tol)
  --> ht : ∀ (x : ℝ), |x - fv c| ≤ ↑h / 2 ^ 60 ∧ (q = 0 → |x| ≤ π / 2) ∧ (q = 1 → |x - (slotP (ev_rev e)).c| ≤ (slotP (ev_rev e)).h) → Plan t (fun y => if q = 1 then densCO (wordOf ct_let ptr n) (slotS z_coef (ev_rev e) N) y x else dens (wordOf ct_let ptr n) y x) (b x)
  clear p_ t_
  refine iteInduction (fun e => ?_) fun _ => hp
  --> kind : Kind (wordOf ct_let ptr n) n 0 q e✝;  hp : Plans (wordOf ct_let ptr n) q e✝ c h tol N p
  --> lb : Light q (slotP (ev_rev e✝)) N b (uv tol)
  --> ht : ∀ (x : ℝ), |x - fv c| ≤ ↑h / 2 ^ 60 ∧ (q = 0 → |x| ≤ π / 2) ∧ (q = 1 → |x - (slotP (ev_rev e✝)).c| ≤ (slotP (ev_rev e✝)).h) → Plan t (fun y => if q = 1 then densCO (wordOf ct_let ptr n) (slotS z_coef (ev_rev e✝) N) y x else dens (wordOf ct_let ptr n) y x) (b x)
  --> e : t % 2 ^ 26 = p % 2 ^ 26 ∧ 2 ^ 55 + t < p ∧ p / 2 ^ 38 % 2048 < 2040
  --> ⊢ Plans (wordOf ct_let ptr n) q e✝ c h tol N (p % 2 ^ 49 + 2 ^ 41 + 2 ^ 49 * (t / 2 ^ 49 + 8))
  obtain ⟨a, la, hp⟩ := hp
  --> a : ℝ → ℝ;  la : Light q (slotP (ev_rev e✝)) N a (uv tol)
  --> hp : ∀ (x : ℝ), |x - fv c| ≤ ↑h / 2 ^ 60 ∧ (q = 0 → |x| ≤ π / 2) ∧ (q = 1 → |x - (slotP (ev_rev e✝)).c| ≤ (slotP (ev_rev e✝)).h) → Plan p (fun y => if q = 1 then densCO (wordOf ct_let ptr n) (slotS z_coef (ev_rev e✝) N) y x else dens (wordOf ct_let ptr n) y x) (a x)
  refine ⟨_, ((Light.sum (n := 2) (F := (if · = 0 then a else b)) (Z := fun _ => uv tol) fun _ => by split; exacts [la, lb]).mul 2⁻¹).mono (by simp; /-> ⊢ 2 * uv tol * 2⁻¹ ≤ uv tol -/ linarith only),
    fun x hx => ?_⟩
  --> x : ℝ
  --> hx : |x - fv c| ≤ ↑h / 2 ^ 60 ∧ (q = 0 → |x| ≤ π / 2) ∧ (q = 1 → |x - (slotP (ev_rev e✝)).c| ≤ (slotP (ev_rev e✝)).h)
  --> ⊢ Plan … (fun y => if q = 1 then densCO (wordOf ct_let ptr n) (slotS z_coef (ev_rev e✝) N) y x else dens (wordOf ct_let ptr n) y x) ((∑ i ∈ range 2, (if i = 0 then a else b) x) * 2⁻¹)
  generalize ev : p % 2 ^ 49 + _ + _ = v
  --> ev : p % 2 ^ 49 + 2 ^ 41 + 2 ^ 49 * (t / 2 ^ 49 + 8) = v
  --> ⊢ Plan v (fun y => if q = 1 then densCO (wordOf ct_let ptr n) (slotS z_coef (ev_rev e✝) N) y x else dens (wordOf ct_let ptr n) y x) ((∑ i ∈ range 2, (if i = 0 then a else b) x) * 2⁻¹)
  have k := And.intro (hp x hx) (ht x hx)
  --> k : Plan p (fun y => if q = 1 then densCO (wordOf ct_let ptr n) (slotS z_coef (ev_rev e✝) N) y x else dens (wordOf ct_let ptr n) y x) (a x) ∧ Plan t (fun y => if q = 1 then densCO (wordOf ct_let ptr n) (slotS z_coef (ev_rev e✝) N) y x else dens (wordOf ct_let ptr n) y x) (b x)
  have : ev_top v = ev_top p + 1 * 2 ^ 16 ∧ ev_sup v = ev_sup t + 1 * 2 ^ 16 := by clear * - e ev; unfold ev_top ev_sup; /-> ⊢ ub_one - 64 * 2 ^ 16 + 8192 * (v / 2 ^ 38 % 2048) = ub_one - 64 * 2 ^ 16 + 8192 * (p / 2 ^ 38 % 2048) + 1 * 2 ^ 16 ∧ ub_one - 256 * 2 ^ 16 + 8192 * (v / 2 ^ 49) = ub_one - 256 * 2 ^ 16 + 8192 * (t / 2 ^ 49) + 1 * 2 ^ 16 -/ omega
  simp only [Plan, plan_fields.1 e.1, (@plan_fields v p).1 (by omega), (@plan_fields v p).2 (by omega), this, uv_shl,
    Finset.sum_range_succ, Finset.sum_range_zero, if_true, one_ne_zero, if_false] at k ⊢
  --> ⊢ ev_h p ≠ 0 → (∃ K, Mean (rib (fv (ev_c p)) (↑(ev_h p) / 2 ^ 60) (↑(ev_h p + ev_d p) / 2 ^ 60)) K … (uv (ev_top p) * 2 ^ 1 * ((0 + a x + b x) * 2⁻¹))) ∧ ∀ (y : ℝ), |y - fv (ev_c p)| ≤ ↑(ev_h p) / 2 ^ 60 → |if q = 1 then densCO (wordOf ct_let ptr n) (slotS z_coef (ev_rev e✝) N) y x else dens (wordOf ct_let ptr n) y x| ≤ uv (ev_sup t) * 2 ^ 1 * ((0 + a x + b x) * 2⁻¹)
  exact fun h => ⟨(k.1 h).1.imp fun _ m => m.mono (by linear_combination uv (ev_top p) * lb.2 x),
    fun y hy => by linear_combination (k.2 h).2 y hy + uv (ev_sup t) * la.2 x⟩

end L.Eval
end
end

section -- L.Eval.Sym
/-! # The symmetries of items and nodes. -/

set_option autoImplicit false
set_option maxHeartbeats 100000

noncomputable section
namespace L.Eval
open Numerics Real Fx Wiener Finset

def Mirror (S T : List Sur) : Prop := ∀ w y x, Shape 1 w → mom T (negW w) (-y) (-x) = mom S w y x

def tilt (a b : ℕ) : ℕ := if a < b then 2 else if a = b then 1 else 0

def Crossed (w : Word) (lo hi : Cut) (x : ℝ) : Prop := ∀ k ∈ [lo, hi], k.Fits w ∧ ∃ y, k.On (trk w y x)

variable {w : Word} {S S' T T' : List Sur} {P P' : Pin} {lo hi : Cut} {f g : ℝ → ℝ} {y x ε : ℝ} {i ν p e M : ℕ}

theorem densOO_reverse (h : IsCore w) : densOO w.reverse S' S x y = densOO w S S' y x := by
  simp only [densOO, pairing, h.rho_reverse, h.qq_reverse, List.reverse_reverse, mul_right_comm _ (mom S ..)]

theorem valOO_reverse (h : IsCore w) : valOO w.reverse P' P S' S = valOO w P P' S S' := by
  simp only [valOO, Pin.avg, densOO_reverse h, intervalIntegral.integral_div]
  --> ⊢ (∫ (x : ℝ) (t : ℝ) in 0..π, densOO w S S' (P.c + P.h * cos x) (P'.c + P'.h * cos t)) / π / π = (∫ (x : ℝ) (t : ℝ) in 0..π, densOO w S S' (P.c + P.h * cos t) (P'.c + P'.h * cos x)) / π / π
  rw [swap_cts]
  --> ⊢ Continuous (Function.uncurry fun x t => densOO w S S' (P.c + P.h * cos x) (P'.c + P'.h * cos t))
  exact ((@cts_mom S').kern h.1 ⟨h.2, by have := h.2; omega⟩ S).comp₂ (e := fun z : ℝ × ℝ => P.c + P.h * cos z.1) (f := fun z => P'.c + P'.h * cos z.2)
    (by fun_prop) (by fun_prop)

theorem avg_neg : P.neg.avg f = P.avg fun x => f (-x) := by
  simpa [Pin.avg, Pin.neg, add_comm] using (intervalIntegral.integral_comp_sub_left (a := 0) (b := π) (fun t => f (-P.c + P.h * cos t)) π).symm

theorem pin_mem (h : 0 ≤ P.h) : |P.c + P.h * cos x - P.c| ≤ P.h := by grw [add_sub_cancel_left, abs_mul, abs_cos_le_one, abs_of_nonneg h, mul_one]

theorem valOO_neg (h : IsCore w) (m : Mirror S T) (m' : Mirror S' T') : valOO (negW w) P.neg P'.neg T T' = valOO w P P' S S' := by
  simp only [valOO, avg_neg, densOO, pairing, h.1.rho_neg, h.1.qq_neg, m _ _ _ h.1, ← negW_reverse, m' _ _ _ h.reverse.1]

theorem valCO_neg (hw : Shape 0 w) (h : Shape 1 w.reverse) (m : Mirror S T) (h0 : 0 ≤ P.h) (on : ∀ x, |x - P.c| ≤ P.h → Crossed w lo hi x) :
    valCO (negW w) hi.neg lo.neg P.neg T = valCO w lo hi P S := by
  have e t k hk := (on _ (@pin_mem P t h0) k hk).elim (·.edge_neg hw)
  --> e : ∀ (t : ℝ), ∀ k ∈ [lo, hi], edge (negW w) k.neg (-(P.c + P.h * cos t)) = -edge w k (P.c + P.h * cos t)
  rw [valCO, avg_neg, valCO]
  --> ⊢ (P.avg fun x => ∫ (y : ℝ) in edge (negW w) hi.neg (-x)..edge (negW w) lo.neg (-x), densCO (negW w) T y (-x)) = P.avg fun x => ∫ (y : ℝ) in edge w lo x..edge w hi x, densCO w S y x
  simp only [Pin.avg, e _ lo (by simp), e _ hi (by simp), ← intervalIntegral.integral_comp_neg, densCO, pairing, hw.trk_neg, Pi.neg_apply, ← negW_tail,
    hw.tail.rho_neg, hw.tail.qq_neg, hw.closedMom_neg, ← negW_reverse, m w.tail.reverse _ _ (by rw [← List.drop_one, List.reverse_drop]; /-> ⊢ Shape 1 (List.take (List.length w - 1) (List.reverse w)) -/ exact h.take _)]

theorem sum_side {f : ℕ → ℝ} (g κ : ℕ → ℕ) (h : ∀ i < M, g i < M ∧ g (g i) = i ∧ f (g i) = f i) :
    ∑ i ∈ range M, tilt (κ i) (κ (g i)) * f i = ∑ i ∈ range M, f i := by
  have : ∑ i ∈ range M, tilt (κ i) (κ (g i)) * f i = ∑ i ∈ range M, tilt (κ (g i)) (κ i) * f i := by
    apply sum_nbij' g g <;> simp +contextual [h]
  refine mul_left_cancel₀ two_ne_zero ?_
  --> ⊢ 2 * ∑ i ∈ range M, ↑(tilt (κ i) (κ (g i))) * f i = 2 * ∑ i ∈ range M, f i
  nth_rw 1 [two_mul, this, ← sum_add_distrib, mul_sum]
  --> ⊢ ∑ x ∈ range M, (↑(tilt (κ (g x)) (κ x)) * f x + ↑(tilt (κ x) (κ (g x))) * f x) = ∑ i ∈ range M, 2 * f i
  refine sum_congr rfl fun i _ => (add_mul ..).symm.trans (congrArg (· * _) ?_)
  --> i : ℕ;  x✝ : i ∈ range M  ⊢ ↑(tilt (κ (g i)) (κ i)) + ↑(tilt (κ i) (κ (g i))) = 2
  norm_cast; unfold tilt; /-> ⊢ ((if κ (g i) < κ i then 2 else if κ (g i) = κ i then 1 else 0) + if κ i < κ (g i) then 2 else if κ i = κ (g i) then 1 else 0) = 2 -/ split_ifs <;> omega

theorem Slot.all (S : Slot p e) (F : ZNum_facts) : slotS z_coef e ord = ((List.range (ev_deg e)).map (ev_node e)).map (cert.sur z_coef) := by
  rw [List.map_map]
  --> ⊢ slotS z_coef e ord = List.map (cert.sur z_coef ∘ ev_node e) (List.range (ev_deg e))
  refine List.map_congr_left fun k hk => congrArg (Sur.mk _ _ _) (funext₃ fun i j m => ite_eq_left_iff.2 fun h => ?_)
  --> k : ℕ;  hk : k ∈ List.range (ev_deg e);  i j m : ℕ;  h : ¬i < ord  ⊢ 0 = z_coef (ev_node e k) i j m
  rw [z_coef, z_man, if_neg fun H : _ ∧ _ ∧ _ < _ => h (H.2.2.trans_le (z_I_le F (z_rep_lt (S.node k (List.mem_range.1 hk)).1) H.1 H.2.1))]; /-> ⊢ 0 = (if nd_neg (ev_node e k) < ev_node e k then -1 else 1) ^ (i + j) * fv 0 * uv (z_scale (z_rep (ev_node e k))) -/ simp

variable (C : CertOK) (F : ZNum_facts)
include C

theorem item_lt (h : i < it_count) : irev i < it_count ∧ ineg i < it_count ∧ irev (irev i) = i ∧ ineg (ineg i) = i ∧ irev (ineg i) = ineg (irev i) := by
  have : it_count % 4 = 0 := C.1.1
  have r i : irev i + 2 * (i % 2) = i + 1 := by rw [irev]; /-> ⊢ (if i % 2 = 0 then i + 1 else i - 1) + 2 * (i % 2) = i + 1 -/ split <;> omega
  have n i : ineg i + 4 * (i / 2 % 2) = i + 2 := by rw [ineg]; /-> ⊢ (if i / 2 % 2 = 0 then i + 2 else i - 2) + 4 * (i / 2 % 2) = i + 2 -/ split <;> omega
  have := And.intro (r i) (n i)
  --> this : irev i + 2 * (i % 2) = i + 1 ∧ ineg i + 4 * (i / 2 % 2) = i + 2
  exact ⟨by omega, by omega, by have := r (irev i); omega, by have := n (ineg i); omega, by have := r (ineg i); have := n (irev i); /-> this✝ : irev (ineg i) + 2 * (ineg i % 2) = ineg i + 1;  this : ineg (irev i) + 4 * (irev i / 2 % 2) = irev i + 2  ⊢ irev (ineg i) = ineg (irev i) -/ omega⟩

theorem item_len (h : i < it_count) (o : cert.closed i = false) :
    Shape 1 (cert.core i) ∧ (cert.core i).length % 2 = (if cert.closed (irev i) then 0 else 1) ∧ 0 < (cert.core i).length := by
  have I := C.1.item i h
  --> I : cert.ItemOK i
  have s := I.shape
  --> s : Shape (if cert.closed i = true then 0 else 1) (cert.core i)
  have l := List.length_pos_iff.2 I.core_ne
  --> l : 0 < List.length (cert.core i)
  rw [o, if_neg nofun] at s
  --> s : Shape 1 (cert.core i)
  have := (s.reverse.isFlight_iff one_pos (by simpa)).symm.trans ((I.core_rev ▸ (C.1.item _ (item_lt C h).1).shape).isFlight_iff one_pos (by simpa))
  --> this : (1 + (1 + List.length (cert.core i) + 1)) % 2 = 1 ↔ (1 + if cert.closed (irev i) = true then 0 else 1) % 2 = 1
  exact ⟨s, by revert this; cases cert.closed (irev i) <;> simp <;> omega, l⟩

theorem itemVal_irev (h : i < it_count) : cert.itemVal z_coef (irev i) = cert.itemVal z_coef i := by
  have I := C.1.item i h
  --> I : cert.ItemOK i
  simp only [Sys.itemVal, (item_lt C h).2.2.1]
  split_ifs with o' o o
  --> o' : cert.closed (irev i) = true;  o : cert.closed i = true
  --> ⊢ valCO (cert.core (irev i)) (cert.lo (irev i)) (cert.hi (irev i)) (cert.pin i) (cert.surs z_coef i) = valCO (cert.core i) (cert.lo i) (cert.hi i) (cert.pin (irev i)) (cert.surs z_coef (irev i))
  · simp [I.of_closed o] at o'
  --> o' : cert.closed (irev i) = true;  o : ¬cert.closed i = true
  --> ⊢ valCO (cert.core (irev i)) (cert.lo (irev i)) (cert.hi (irev i)) (cert.pin i) (cert.surs z_coef i) = valCO (cert.core (irev i)) (cert.lo (irev i)) (cert.hi (irev i)) (cert.pin i) (cert.surs z_coef i)
  iterate 2 rfl
  --> o' : ¬cert.closed (irev i) = true;  o : ¬cert.closed i = true
  --> ⊢ valOO (cert.core (irev i)) (cert.pin (irev i)) (cert.pin i) (cert.surs z_coef (irev i)) (cert.surs z_coef i) = valOO (cert.core i) (cert.pin i) (cert.pin (irev i)) (cert.surs z_coef i) (cert.surs z_coef (irev i))
  have l := item_len C h (eq_false_of_ne_true o)
  --> l : Shape 1 (cert.core i) ∧ (List.length (cert.core i) % 2 = if cert.closed (irev i) = true then 0 else 1) ∧ 0 < List.length (cert.core i)
  rw [I.core_rev]; /-> ⊢ valOO (List.reverse (cert.core i)) (cert.pin (irev i)) (cert.pin i) (cert.surs z_coef (irev i)) (cert.surs z_coef i) = … -/ exact valOO_reverse ⟨l.1, l.2.1.trans (if_neg o')⟩

include F

theorem slot_item (h : i < it_count) (o : it_closed i = 0) : Slot (if it_closed (irev i) = 0 then 1 else 0) (2 * i) ∧ ev_rev (2 * i) = 2 * irev i ∧
    slotW (2 * i) = cert.core i ∧ slotP (2 * i) = cert.pin i ∧ slotS z_coef (2 * i) ord = cert.surs z_coef i := by
  have r i : ev_rev (2 * i) = 2 * irev i := by unfold ev_rev irev; /-> ⊢ (if 2 * i % 2 = 1 then 2 * nd_rev (2 * i / 2) + 1 else if 2 * i % 4 = 0 then 2 * i + 2 else 2 * i - 2) = 2 * if i % 2 = 0 then i + 1 else i - 1 -/ split_ifs <;> omega
  have w i : slotW (2 * i) = cert.core i := by simp [slotW, ev_ptr, ev_len, cert]
  have I := C.1.item i h
  --> I : cert.ItemOK i
  have l := item_len C h (by simp [cert, o])
  --> l : Shape 1 (cert.core i) ∧ (List.length (cert.core i) % 2 = if cert.closed (irev i) = true then 0 else 1) ∧ 0 < List.length (cert.core i)
  have S : Slot (if it_closed (irev i) = 0 then 1 else 0) (2 * i) := by
    refine ⟨w i ▸ l.1, by simpa [cert, ev_len] using l.2, by rw [r, w, w, I.core_rev], by rw [r, r, (item_lt C h).2.2.1], fun k hk => ?_⟩
    --> k : ℕ;  hk : k < ev_deg (2 * i)
    --> ⊢ let ν := ev_node (2 * i) k; ν < nd_count ∧ nd_pin ν = ev_pin (2 * i) ∧ nd_len ν % 2 = 1 ∧ nd_len ν ≤ ev_len (2 * i)
    have m : ev_node (2 * i) k ∈ cert.nodes i := List.mem_map.2 ⟨k, by simpa [ev_node, ev_deg] using hk⟩
    obtain ⟨lt, -, -, pre, -⟩ := I.of_mem _ m
    --> lt : ev_node (2 * i) k < cert.M;  pre : cert.ncore (ev_node (2 * i) k) <+: cert.core i
    exact ⟨lt, by simpa [ev_pin, ev_len, cert, C.pin_eq i h _ m] using And.intro (C.1.node _ lt).odd pre.length_le⟩
  exact ⟨S, r i, w i, by simp [slotP, ev_pin, cert], by simp [S.all F, Sys.surs, cert, ev_deg, ev_node]⟩

theorem slot_node (h : ν < nd_count) : Slot 1 (2 * ν + 1) ∧ ev_rev (2 * ν + 1) = 2 * nd_rev ν + 1 ∧
    slotW (2 * ν + 1) = cert.ncore ν ∧ slotP (2 * ν + 1) = cert.npin ν ∧ slotS z_coef (2 * ν + 1) ord = [cert.sur z_coef ν] := by
  have d i : (2 * i + 1) / 2 = i := by omega
  have r i : ev_rev (2 * i + 1) = 2 * cert.nrev i + 1 := by simp [ev_rev, d, cert]
  have w i : slotW (2 * i + 1) = cert.ncore i := by simp [slotW, ev_ptr, ev_len, cert, d]
  have I := C.1.node ν h
  --> I : cert.NodeOK ν
  have o : nd_len ν % 2 = 1 := by simpa [cert] using I.odd
  have S : Slot 1 (2 * ν + 1) := ⟨w ν ▸ I.shape, by simp [ev_len, d]; omega, by rw [r, w, w, I.core_rev], by rw [r, r, I.rev_rev],
    by simp [ev_node, ev_pin, ev_len, d, h, o]⟩
  exact ⟨S, r ν, w ν, by simp [slotP, ev_pin, cert, d], by simp [S.all F, ev_deg, ev_node, d]⟩

theorem mirror_map {l l' : List ℕ} (h : ∀ ν ∈ l, ν < nd_count) (e : l'.Perm (l.map nd_neg)) :
    Mirror (l.map (cert.sur z_coef)) (l'.map (cert.sur z_coef)) := fun w y x hw => funext fun n => by
  --> ⊢ mom (List.map (cert.sur z_coef) l') (negW w) (-y) (-x) n = mom (List.map (cert.sur z_coef) l) w y x n
  refine ((e.map _).map _).sum_eq.trans (congrArg _ ?_)
  --> ⊢ List.map (fun x_1 => x_1.mom (negW w) (-y) (-x) n) (List.map (cert.sur z_coef) (List.map nd_neg l)) = List.map (fun x_1 => x_1.mom w y x n) (List.map (cert.sur z_coef) l)
  simp only [List.map_map]
  --> ⊢ List.map (… ∘ cert.sur z_coef ∘ nd_neg) l = List.map ((fun x_1 => x_1.mom w y x n) ∘ cert.sur z_coef) l
  refine List.map_congr_left fun ν hν => ?_
  --> ν : ℕ;  hν : ν ∈ l
  --> ⊢ ((fun x_1 => x_1.mom (negW w) (-y) (-x) n) ∘ cert.sur z_coef ∘ nd_neg) ν = ((fun x_1 => x_1.mom w y x n) ∘ cert.sur z_coef) ν
  have I := C.1.node ν (h ν hν)
  --> I : cert.NodeOK ν
  show (cert.sur z_coef (cert.nneg ν)).mom .. = (cert.sur z_coef ν).mom ..
  simp only [Sur.mom, Sys.sur, I.rev_neg, I.pin_neg, (C.1.node _ I.rev_lt).pin_neg, I.core_neg, length_negW, hw.trk_neg, Pi.neg_apply, hw.slp_neg,
    ← negW_take, (hw.take _).slp_neg, Pin.neg, ← neg_sub', neg_div, Polynomial.Chebyshev.T_eval_neg, Int.cast_negOnePow_natCast]
  congr! 4 with m _ j _ i
  --> m : ℕ;  a✝² : m ∈ range ord;  j : ℕ;  a✝¹ : j ∈ range ord;  i : ℕ;  a✝ : i ∈ range ord  ⊢ (long)
  erw [z_coef_neg F C.1 (h ν hν), neg_pow (_ / _), pow_add]
  obtain a | a := neg_one_pow_eq_or ℝ i <;> obtain b | b := neg_one_pow_eq_or ℝ j <;> rw [a, b] <;> ring

theorem mirror_item (h : i < it_count) : Mirror (cert.surs z_coef i) (cert.surs z_coef (ineg i)) := by
  obtain ⟨-, lt, -, e, -⟩ := item_lt C h
  --> lt : ineg i < it_count;  e : ineg (ineg i) = i
  have k {i} h ν hν := have k := (C.1.item i h).of_mem ν hν; And.intro k.2.2.1 (C.1.node ν k.1).neg_neg
  --> k : ∀ {i : ℕ}, i < cert.N → ∀ ν ∈ cert.nodes i, cert.nneg ν ∈ cert.nodes (ineg i) ∧ cert.nneg (cert.nneg ν) = ν
  refine mirror_map C F (fun ν hν => ((C.1.item i h).of_mem ν hν).1) ((List.perm_ext_iff_of_nodup (C.1.item _ lt).nodup
    ((C.1.item _ h).nodup.map_on fun a ha b hb e => (k h a ha).2 ▸ (k h b hb).2 ▸ congrArg _ e)).2 fun ν => ?_)
  --> ν : ℕ  ⊢ ν ∈ cert.nodes (ineg i) ↔ ν ∈ List.map nd_neg (cert.nodes i)
  exact ⟨fun hν => List.mem_map.2 ⟨_, e ▸ k lt ν hν⟩, List.forall_mem_map.2 (fun ν hν => (k h ν hν).1) ν⟩

theorem itemVal_ineg (h : i < it_count) (o : cert.closed (irev i) = false)
    (on : cert.closed i → ∀ x, |x - (cert.pin (irev i)).c| ≤ (cert.pin (irev i)).h → Crossed (cert.core i) (cert.lo i) (cert.hi i) x) :
    cert.itemVal z_coef (ineg i) = cert.itemVal z_coef i := by
  obtain ⟨lt, -, -, -, e⟩ := item_lt C h
  --> lt : irev i < it_count;  e : irev (ineg i) = ineg (irev i)
  have I := C.1.item i h
  --> I : cert.ItemOK i
  have J := C.1.item _ lt
  --> J : cert.ItemOK (irev i)
  simp only [Sys.itemVal, e, I.closed_neg, J.closed_neg, o, I.core_neg, J.of_open o]
  cases c : cert.closed i <;> simp only [Bool.false_eq_true, if_false, if_true]
  --> c : cert.closed i = false
  --> ⊢ valOO (negW (cert.core i)) (cert.pin (ineg i)) (cert.pin (irev i)).neg (cert.surs z_coef (ineg i)) (cert.surs z_coef (ineg (irev i))) = valOO (cert.core i) (cert.pin i) (cert.pin (irev i)) (cert.surs z_coef i) (cert.surs z_coef (irev i))
  · have l := item_len C h c
    --> l : Shape 1 (cert.core i) ∧ (List.length (cert.core i) % 2 = if cert.closed (irev i) = true then 0 else 1) ∧ 0 < List.length (cert.core i)
    rw [I.of_open c]; /-> ⊢ valOO (negW (cert.core i)) (cert.pin i).neg (cert.pin (irev i)).neg (cert.surs z_coef (ineg i)) (cert.surs z_coef (ineg (irev i))) = … -/ exact valOO_neg ⟨l.1, by rw [l.2.1, o]; rfl⟩ (mirror_item C F h) (mirror_item C F lt)
  --> c : cert.closed i = true
  --> ⊢ valCO (negW (cert.core i)) (cert.lo (ineg i)) (cert.hi (ineg i)) (cert.pin (irev i)).neg (cert.surs z_coef (ineg (irev i))) = valCO (cert.core i) (cert.lo i) (cert.hi i) (cert.pin (irev i)) (cert.surs z_coef (irev i))
  simp only [I.of_closed c]
  --> ⊢ valCO (negW (cert.core i)) (cert.hi i).neg (cert.lo i).neg (cert.pin (irev i)).neg (cert.surs z_coef (ineg (irev i))) = …
  exact valCO_neg (c ▸ I.shape :) (I.core_rev ▸ (item_len C lt o).1) (mirror_item C F lt) (by simp [cert, pinOf, div_nonneg]) (on c)

theorem sum_nodeVal : ∑ ν ∈ range nd_count, tilt ν (nd_neg ν) * (tilt (z_rep ν) (z_rep (nd_rev ν)) * cert.nodeVal z_coef ν) =
    ∑ ν ∈ range nd_count, cert.nodeVal z_coef ν := by
  refine (sum_side cert.nneg id fun ν h => ?_).trans (sum_side cert.nrev z_rep fun ν h => ?_) <;> have I := C.1.node ν h
  --> ν : ℕ;  h : ν < nd_count;  I : cert.NodeOK ν
  --> ⊢ cert.nneg ν < nd_count ∧ cert.nneg (cert.nneg ν) = ν ∧ ↑(tilt (z_rep (cert.nneg ν)) (z_rep (nd_rev (cert.nneg ν)))) * cert.nodeVal z_coef (cert.nneg ν) = … * cert.nodeVal z_coef ν
  · have r {ν} h : z_rep (cert.nneg ν) = z_rep ν := (congrArg _ (C.1.node ν h).neg_neg).trans (min_comm ..)
    have m {ν} (h : ν < nd_count) := mirror_map C F (l := [ν]) (by simpa) .rfl
    --> m : ∀ {ν : ℕ}, ν < nd_count → Mirror (List.map (cert.sur z_coef) [ν]) (List.map (cert.sur z_coef) (List.map nd_neg [ν]))
    refine ⟨I.neg_lt, I.neg_neg, congrArg₂ _ (congrArg _ (congrArg₂ _ (r h) ((congrArg _ I.rev_neg).trans (r I.rev_lt)))) ?_⟩
    --> ⊢ cert.nodeVal z_coef (cert.nneg ν) = cert.nodeVal z_coef ν
    rw [Sys.nodeVal, I.rev_neg, I.core_neg, I.pin_neg, (C.1.node _ I.rev_lt).pin_neg]
    --> ⊢ valOO (negW (cert.ncore ν)) (cert.npin ν).neg (cert.npin (cert.nrev ν)).neg [cert.sur z_coef (cert.nneg ν)] [cert.sur z_coef (cert.nneg (cert.nrev ν))] = cert.nodeVal z_coef ν
    exact valOO_neg ⟨I.shape, I.odd⟩ (m h) (m I.rev_lt)
  --> ν : ℕ;  h : ν < nd_count;  I : cert.NodeOK ν
  --> ⊢ cert.nrev ν < nd_count ∧ cert.nrev (cert.nrev ν) = ν ∧ cert.nodeVal z_coef (cert.nrev ν) = cert.nodeVal z_coef ν
  exact ⟨I.rev_lt, I.rev_rev, by rw [Sys.nodeVal, I.rev_rev, I.core_rev]; /-> ⊢ valOO (List.reverse (cert.ncore ν)) (cert.npin (cert.nrev ν)) (cert.npin ν) [cert.sur z_coef (cert.nrev ν)] [cert.sur z_coef ν] = cert.nodeVal z_coef ν -/ exact valOO_reverse ⟨I.shape, I.odd⟩⟩

end L.Eval
end
end

section -- L.Eval.Job
/-! # Estimates of one integral. -/

set_option autoImplicit false
set_option maxHeartbeats 100000

noncomputable section
namespace L.Eval
open Numerics Real Fx Encl Wiener Finset MeasureTheory

structure Ready : Prop where
  rule : RuleNum_facts
  mass : MassNum_facts
  oo : GridOO z_coef gr_OO
  co : GridCO z_coef gr_CO
  cc : GridCC gr_CC

variable {w : Word} {P : Pin} {x y v v' ε : ℝ} {ptr n p q e lo hi a b c h s err tol aux M : ℕ}

theorem Est.bad : Est s x ev_bad ε := (absurd · (lt_irrefl _))

protected theorem Est.ite {c : Prop} [Decidable c] (h : c → Est s x v ε) (h' : ¬c → Est s x v' ε) : Est s x (if c then v else v') ε :=
  iteInduction (motive := (Est s x · ε)) h h'

theorem Est.small (h : Est s x v ε) (k : v ≤ 3) : ev_sgn s * x ≤ v + ε := h (k.trans_lt (by norm_num [ev_bad]))

theorem fin_spec (h : ev_sgn s * x ≤ v + uv err) : Est s x (ev_fin v err tol) (uv tol) :=
  .ite (fun _ => .bad) fun _ => .ite (fun k _ => by grw [h, k]) fun _ _ => le_add_of_le_of_nonneg h (uv_nonneg _)

theorem Est.finish (h : Est s y v ε) (e : |x - y| + ε ≤ uv err) : Est s x (ev_end v err tol) (uv tol) := by
  refine .ite (fun k => fin_spec ?_) fun _ => .bad
  --> k : v < 1  ⊢ ev_sgn s * x ≤ v + uv err
  replace h := h.small (by linarith only [k])
  --> h : ev_sgn s * y ≤ v + ε
  unfold ev_sgn ct_sgn at *
  --> h : (if s = 0 then if ct_side = 0 then -1 else 1 else -if ct_side = 0 then -1 else 1) * y ≤ v + ε
  --> ⊢ (if s = 0 then if ct_side = 0 then -1 else 1 else -if ct_side = 0 then -1 else 1) * x ≤ v + uv err
  split_ifs at h ⊢ <;> linarith only [h, e, abs_le.1 (le_refl |x - y|)]

theorem Avg.swap {Q N Λ} {D : ℝ → ℝ → ℝ} (A : Avg Q N Λ) (h : Continuous D.uncurry) : Λ (fun x => psum P M (D · x)) = psum P M fun y => Λ (D y) :=
  A.mul.trans (congrArg (· * _) A.sum)

theorem Slot.kind (S : Slot p e) (h : p = 1 → Slot 1 (ev_rev e)) : letI n := ev_len (ev_rev e)
    Kind (slotW (ev_rev e)).reverse n 1 p e ∧ Kind (slotW (ev_rev e)) n p 1 (ev_rev e) := by
  have l : ev_len (ev_rev e) = ev_len e := by simpa [slotW] using congrArg List.length S.rev
  have := S.len
  --> this : ev_len e % 2 = p ∧ 0 < ev_len e
  exact ⟨⟨by simp [S.rev, S.1], by simp [slotW], by omega, fun _ => ⟨S, l.symm⟩, fun k => ⟨h k, rfl⟩⟩,
    (S.rev ▸ S.1.reverse).cast p (by rw [slotW, length_wordOf]; omega), length_wordOf, by omega, fun k => ⟨h k, rfl⟩, by simp [S.rev_rev, S, l]⟩

theorem quadVal_level (hw : Shape 0 w) (ha : |x| ≤ π / 2) (hb : |y| ≤ π / 2) (on : ∀ t ∈ Set.uIcc x y, Edges w lo hi t) :
    quadVal w (cutOf lo) (cutOf hi) (.level 0 x) (.level 0 y) = ∫ t in x..y, inner w lo hi (dens w) t := by
  have i := hw.integrable_quad (cutOf lo) (cutOf hi) (.level 0 x) (.level 0 y)
  --> i : IntegrableOn (fun z => strip (cutOf lo) (cutOf hi) (trk w z.1 z.2) * strip (Cut.level 0 x) (Cut.level 0 y) (trk (List.reverse w) z.2 z.1) * dens w z.1 z.2) (fan ×ˢ fan) volume
  simp only [quadVal, IntegrableOn, Measure.volume_eq_prod, ← Measure.prod_restrict] at i ⊢
  --> i : Integrable … ((volume.restrict fan).prod (volume.restrict fan))
  --> ⊢ ∫ (z : ℝ × ℝ), strip (cutOf lo) (cutOf hi) (trk w z.1 z.2) * strip (Cut.level 0 x) (Cut.level 0 y) (trk (List.reverse w) z.2 z.1) * dens w z.1 z.2 ∂(volume.restrict fan).prod (volume.restrict fan) = …
  rw [integral_prod_symm _ i, ← Geo.integral_sign_sub ha hb]
  --> ⊢ ∫ (y_1 : ℝ) (x_1 : ℝ) in fan, strip (cutOf lo) (cutOf hi) (trk w (x_1, y_1).1 (x_1, y_1).2) * strip (Cut.level 0 x) (Cut.level 0 y) (trk (List.reverse w) (x_1, y_1).2 (x_1, y_1).1) * dens w (x_1, y_1).1 (x_1, y_1).2 = ∫ (y_1 : ℝ) in fan, ((y_1 - x).sign - (y_1 - y).sign) / 2 * inner w lo hi (dens w) y_1
  refine integral_congr_ae (ae_restrict_of_ae ?_)
  --> ⊢ ∀ᵐ (x_1 : ℝ), (fun y_1 => ∫ (x_2 : ℝ) in fan, strip (cutOf lo) (cutOf hi) (trk w (x_2, y_1).1 (x_2, y_1).2) * strip (Cut.level 0 x) (Cut.level 0 y) (trk (List.reverse w) (x_2, y_1).2 (x_2, y_1).1) * dens w (x_2, y_1).1 (x_2, y_1).2) x_1 = (fun y_1 => …) x_1
  filter_upwards [volume.ae_ne x, volume.ae_ne y] with t h1 h2
  --> t : ℝ;  h1 : t ≠ x;  h2 : t ≠ y
  --> ⊢ ∫ (x_1 : ℝ) in fan, strip (cutOf lo) (cutOf hi) (trk w x_1 t) * strip (Cut.level 0 x) (Cut.level 0 y) (trk (List.reverse w) t x_1) * dens w x_1 t = ((t - x).sign - (t - y).sign) / 2 * inner w lo hi (dens w) t
  simp only [mul_right_comm _ _ (dens ..), strip.eq_1 (.level ..), Cut.side_level_zero, hw.reverse.trk_zero, integral_mul_const]
  --> ⊢ (∫ (a : ℝ) in fan, strip (cutOf lo) (cutOf hi) (trk w a t) * dens w a t) * (((t - x).sign - (t - y).sign) / 2) = …
  rw [mul_comm]
  --> ⊢ ((t - x).sign - (t - y).sign) / 2 * ∫ (a : ℝ) in fan, … = …
  obtain h | ⟨h, -⟩ := Geo.sign_cases h1 h2
  --> h : ∀ e ∈ Set.uIcc x y, (t - e).sign = (t - x).sign
  · simp [h y Set.right_mem_uIcc]
  --> h : t ∈ Set.uIcc x y
  obtain ⟨f, _, k⟩ := on t h _ (.head _)
  --> f : Cut.Fits w (cutOf lo);  k : (cutOf lo).On (trk w w✝ t)
  obtain ⟨f', _, k'⟩ := on t h _ (.tail _ (.head _))
  --> k : (cutOf lo).On (trk w w✝¹ t);  f' : Cut.Fits w (cutOf hi);  k' : (cutOf hi).On (trk w w✝ t)
  rw [hw.integral_strip f f' k k', inner, f.edge_eq hw k, f'.edge_eq hw k']

namespace Ready
variable (F : Ready)
include F

theorem order_spec (kind : Kind (wordOf ct_let ptr n).reverse n q p e) (fits : p = 0 → (cutOf lo).Fits (wordOf ct_let ptr n) ∧ (cutOf hi).Fits (wordOf ct_let ptr n))
    (eM : M = ev_search ptr n p e 1 lo hi c h tol aux) : ev_M M ≤ 80 → Rule (wordOf ct_let ptr n) p q e lo hi c h (uv (ev_err M tol)) (ev_M M) :=
  eM ▸ search_spec (fun x => ev_M x ≤ 80 → Rule _ p q e lo hi c h (uv (ev_err x tol)) (ev_M x)) (absurd · (by decide))
    fun _ => tryX_spec F.1 F.2 kind fits (if_neg one_ne_zero).symm

theorem open_spec (S : Slot 1 e) (S' : Slot 1 (ev_rev e)) (eM : M = ev_open 1 e 0 0 tol aux) (hM : ev_M M ≤ 80) {N Λ} (A : Avg (slotP (ev_rev e)) N Λ)
    (D : ℕ → ℝ → ℝ → ℝ) (hD : ∀ M y x, densOO (slotW (ev_rev e)) (slotS z_coef (ev_rev e) N) (slotS z_coef e M) y x = D M y x) :
    |Λ (fun y => (slotP e).avg (D ord y)) - psum (slotP e) (ev_M M) fun x => Λ (D (ev_M M) · x)| ≤ uv (ev_err M tol) := by
  obtain ⟨ω, l, k⟩ := (F.order_spec (S.kind fun _ => S').1 nofun (eM.trans (ev_open.eq_1 ..)) hM).3 rfl (mid_spec _) rfl N
  --> ω : ℝ → ℝ;  l : Light 1 (slotP (ev_rev e)) N ω (uv (ev_err M tol))
  replace hD M : kern 1 (slotW (ev_rev e)) (slotS z_coef (ev_rev e) N) (mom (slotS z_coef e M)) = D M := by ext; /-> x✝¹ x✝ : ℝ  ⊢ kern 1 (slotW (ev_rev e)) (slotS z_coef (ev_rev e) N) (mom (slotS z_coef e M)) x✝¹ x✝ = D M x✝¹ x✝ -/ rw [← hD, kern, if_neg one_ne_zero, densOO]
  have c M : Continuous (D M).uncurry := hD M ▸ (@cts_mom (slotS z_coef e M)).kern S'.1 (by simpa [slotW] using S'.2) (slotS z_coef (ev_rev e) N)
  simp only [col, one_ne_zero, if_false, ← slotW.eq_1, hD] at k
  --> k : ∀ (y : ℝ), (True → |y - (slotP (ev_rev e)).c| ≤ (slotP (ev_rev e)).h) → |(slotP e).avg (D ord y) - psum (slotP e) (ev_M M) (D (ev_M M) y)| ≤ ω y
  rw [← A.swap (D := fun x y => D _ y x) ((c _).comp continuous_swap)]
  --> ⊢ |… - Λ fun x => psum (slotP e) (ev_M M) fun x_1 => D (ev_M M) x x_1| ≤ uv (ev_err M tol)
  refine l.abs_le A ?_ ?_ fun t => k _ fun _ => pin_mem (by simp [slotP, pinOf, div_nonneg])
  --> ⊢ Continuous fun y => (slotP e).avg (D ord y)
  · replace c := c ord; unfold Pin.avg; /-> c : Continuous (Function.uncurry (D ord))  ⊢ Continuous fun y => (∫ (t : ℝ) in 0..π, D ord y ((slotP e).c + (slotP e).h * cos t)) / π -/ fun_prop
  --> ⊢ Continuous fun x => psum (slotP e) (ev_M M) fun x_1 => D (ev_M M) x x_1
  · replace c := c (ev_M M); unfold psum csum; /-> c : Continuous (Function.uncurry (D (ev_M M)))  ⊢ Continuous fun x => (∑ k ∈ range (ev_M M), (fun u => (fun x_1 => D (ev_M M) x x_1) ((slotP e).c + (slotP e).h * u)) (cnode (ev_M M) k)) / ↑(ev_M M) -/ fun_prop

theorem oo_spec (S : Slot 1 e) (S' : Slot 1 (ev_rev e)) :
    Est s (valOO (slotW e) (slotP e) (slotP (ev_rev e)) (slotS z_coef e ord) (slotS z_coef (ev_rev e) ord)) (ev_oo e s tol) (uv tol) := by
  unlet ev_oo
  --> t : ℕ;  t_ : t = eu_share 0 tol;  y : ℕ;  y_ : y = ev_open 1 e 0 0 t 0;  u : ℕ
  --> u_ : u = eu_left tol y;  x : ℕ;  x_ : x = if ev_M y % 81 = 0 then y else ev_open 1 (ev_rev e) 0 0 u y
  --> err : ℕ;  err_ : err = if ev_M y = 0 then ev_err y t else ub_add (ev_err y t) (ev_err x u);  g : ℕ
  --> g_ : g = eu_rest tol err
  --> ⊢ Est s … (if 80 < max (ev_M y) (ev_M x) then ev_bad else ev_end (gr_OO e (ev_M y) (ev_M x) s g) (ub_add g err) tol) (uv tol)
  refine .ite (fun _ => .bad) fun h => ?_
  --> h : ¬80 < max (ev_M y) (ev_M x)
  --> ⊢ Est s … (ev_end (gr_OO e (ev_M y) (ev_M x) s g) (ub_add g err) tol) (uv tol)
  obtain ⟨hM, hN⟩ := max_le_iff.1 (not_lt.1 h)
  --> hM : ev_M y ≤ 80;  hN : ev_M x ≤ 80
  have k1 := F.open_spec S S' y_ hM (@avg_avg _ ord) (fun M x y => densOO (slotW e) (slotS z_coef e M) (slotS z_coef (ev_rev e) ord) y x)
    fun _ _ _ => by rw [S.rev]; /-> x✝¹ x✝ : ℝ  ⊢ densOO (List.reverse (slotW e)) (slotS z_coef (ev_rev e) ord) (slotS z_coef e x✝²) x✝¹ x✝ = densOO (slotW e) (slotS z_coef e x✝²) (slotS z_coef (ev_rev e) ord) x✝ x✝¹ -/ exact densOO_reverse ⟨S.1, by rw [slotW, length_wordOf, S.len.1]⟩
  --> k1 : |((slotP (ev_rev e)).avg fun y => (slotP e).avg fun y_1 => densOO (slotW e) (slotS z_coef e ord) (slotS z_coef (ev_rev e) ord) y_1 y) - psum (slotP e) (ev_M y) fun x => (slotP (ev_rev e)).avg fun x_1 => densOO (slotW e) (slotS z_coef e (ev_M y)) (slotS z_coef (ev_rev e) ord) x x_1| ≤ uv (ev_err y t)
  have k2 h := F.open_spec S' (by rwa [S.rev_rev]) (x_.trans (if_neg h)) hN (@avg_psum _ (ev_M y)) _ fun _ _ _ => rfl
  rw [S.rev_rev, Nat.mod_eq_of_lt (Nat.lt_succ_of_le hM)] at k2
  --> k2 : ¬ev_M y = 0 → |(psum (slotP e) (ev_M y) fun y_1 => (slotP (ev_rev e)).avg (densOO (slotW e) (slotS z_coef e (ev_M y)) (slotS z_coef (ev_rev e) ord) y_1)) - psum (slotP (ev_rev e)) (ev_M x) fun x_1 => psum (slotP e) (ev_M y) fun x_2 => densOO (slotW e) (slotS z_coef e (ev_M y)) (slotS z_coef (ev_rev e) (ev_M x)) x_2 x_1| ≤ uv (ev_err x u)
  refine (F.oo e _ _ s g S S' hM hN).finish ?_
  --> ⊢ |valOO (slotW e) (slotP e) (slotP (ev_rev e)) (slotS z_coef e ord) (slotS z_coef (ev_rev e) ord) - psum (slotP (ev_rev e)) (ev_M x) fun x_1 => psum (slotP e) (ev_M y) fun y_1 => densOO (slotW e) (slotS z_coef e (ev_M y)) (slotS z_coef (ev_rev e) (ev_M x)) y_1 x_1| + uv g ≤ uv (ub_add g err)
  grw [← uv_add, add_comm, add_le_add_iff_left, err_]; split_ifs with h
  --> h : ev_M y = 0  ⊢ … ≤ uv (ev_err y t)
  · simpa [h, psum, csum, valOO] using k1
  --> h : ¬ev_M y = 0  ⊢ … ≤ uv (ub_add (ev_err y t) (ev_err x u))
  exact (abs_sub_le ..).trans ((add_le_add k1 (k2 h)).trans (uv_add ..))

theorem co_spec (S : Slot 0 e) : letI w := slotW (ev_rev e); (cutOf lo).Fits w ∧ (cutOf hi).Fits w →
    ((∀ x, |x - (slotP e).c| ≤ (slotP e).h → Edges w lo hi x) → y = valCO w (cutOf lo) (cutOf hi) (slotP e) (slotS z_coef e ord)) →
    Est s y (ev_co e lo hi s tol) (uv tol) := fun fits hy => by
  --> ⊢ Est s y (ev_co e lo hi s tol) (uv tol)
  suffices ∀ safe, Est s y (ev_strip safe e lo hi s tol) (uv tol) by unlet ev_co; /-> this : ∀ (safe : ℕ), Est s y (ev_strip safe e lo hi s tol) (uv tol);  v : ℝ;  v_ : v = ev_strip 0 e lo hi s tol  ⊢ Est s y (if v < ev_bad then v else ev_strip 1 e lo hi s tol) (uv tol) -/ exact .ite (fun _ => v_ ▸ this 0) fun _ => this 1
  intro; unlet ev_strip
  --> t : ℕ;  t_ : t = eu_share 0 tol;  aux : ℕ
  --> aux_ : aux = eu_ends (ev_ptr (ev_rev e)) (ev_len (ev_rev e)) lo hi (ev_mid (ev_pin e)) (pin_h (ev_pin e)) safe✝
  --> x : ℕ;  x_ : x = ev_open 0 e lo hi t aux;  g : ℕ;  g_ : g = eu_rest tol (ev_err x t);  p : ℕ
  --> p_ : p = ev_plan (ev_ptr (ev_rev e)) (ev_len (ev_rev e)) (ev_rev e) (ev_mid (ev_pin e)) (pin_h (ev_pin e)) g (eu_hull x aux)
  --> ⊢ Est s y (if 80 < ev_M x ∨ ev_M x ≠ 0 ∧ p = 0 then ev_bad else ev_end (gr_CO e lo hi p (ev_M x) s g) (ub_add g (ev_err x t)) tol) (uv tol)
  refine .ite (fun _ => .bad) fun h => ?_
  --> h : ¬(80 < ev_M x ∨ ev_M x ≠ 0 ∧ p = 0)
  --> ⊢ Est s y (ev_end (gr_CO e lo hi p (ev_M x) s g) (ub_add g (ev_err x t)) tol) (uv tol)
  have hM := not_lt.1 (h <| .inl ·)
  --> hM : ev_M x ≤ 80
  have kind := S.kind nofun
  --> kind : Kind (List.reverse (slotW (ev_rev e))) (ev_len (ev_rev e)) 1 0 e ∧ Kind (slotW (ev_rev e)) (ev_len (ev_rev e)) 0 1 (ev_rev e)
  obtain ⟨on, -, k⟩ := F.order_spec kind.1 (fun _ => fits) (x_.trans (ev_open.eq_1 ..)) hM
  --> on : 0 = 0 → ∀ (x : ℝ), |x - fv (ev_mid (ev_pin e))| ≤ ↑(pin_h (ev_pin e)) / 2 ^ 60 → Edges (wordOf ct_let (ev_ptr (ev_rev e)) (ev_len (ev_rev e))) lo hi x
  obtain ⟨ω, l, k⟩ := k rfl (mid_spec _) rfl 0
  --> ω : ℝ → ℝ;  l : Light 0 (slotP (ev_rev e)) 0 ω (uv (ev_err x t))
  obtain ⟨ε, l', plan⟩ := plan_spec F.2 kind.2 (ev_M x) p_
  --> ε : ℝ → ℝ;  l' : Light 1 (slotP (ev_rev (ev_rev e))) (ev_M x) ε (uv g)
  --> plan : ∀ (x_1 : ℝ), |x_1 - fv (ev_mid (ev_pin e))| ≤ ↑(pin_h (ev_pin e)) / 2 ^ 60 ∧ (1 = 0 → |x_1| ≤ π / 2) ∧ (1 = 1 → |x_1 - (slotP (ev_rev (ev_rev e))).c| ≤ (slotP (ev_rev (ev_rev e))).h) → Plan p (fun y => if 1 = 1 then densCO (wordOf ct_let (ev_ptr (ev_rev e)) (ev_len (ev_rev e))) (slotS z_coef (ev_rev (ev_rev e)) (ev_M x)) y x_1 else dens (wordOf ct_let (ev_ptr (ev_rev e)) (ev_len (ev_rev e))) y x_1) (ε x_1)
  simp only [mid_spec, S.rev_rev] at on plan l'
  --> on : True → ∀ (x : ℝ), |x - (pinOf (ev_pin e)).c| ≤ ↑(pin_h (ev_pin e)) / 2 ^ 60 → …
  --> plan : ∀ (x_1 : ℝ), |x_1 - (pinOf (ev_pin e)).c| ≤ ↑(pin_h (ev_pin e)) / 2 ^ 60 ∧ (1 = 0 → |x_1| ≤ π / 2) ∧ (True → |x_1 - (slotP e).c| ≤ (slotP e).h) → Plan p (fun y => if True then densCO … (slotS z_coef e (ev_M x)) y x_1 else …) (ε x_1)
  --> l' : Light 1 (slotP e) (ev_M x) ε (uv g)
  have c := (@cts_mom (slotS z_coef e (ev_M x))).kern kind.2.1 (by have := kind.2.3; clear * - this; rw [slotW, length_wordOf]; omega) []
  --> c : Continuous fun z => kern 0 (slotW (ev_rev e)) [] (mom (slotS z_coef e (ev_M x))) z.1 z.2
  refine (F.co e lo hi p _ s g ε S hM l'.2 (fun t ht => (plan t ⟨ht, (absurd · one_ne_zero), fun _ => ht⟩).col F.1 (.uncurry_right (f := densCO _ _) t c) (on trivial t ht)) l'.5).finish ?_
  --> ⊢ |y - psum (slotP e) (ev_M x) (inner (slotW (ev_rev e)) lo hi (densCO (slotW (ev_rev e)) (slotS z_coef e (ev_M x))))| + uv g ≤ uv (ub_add g (ev_err x t))
  grw [← uv_add, add_comm, add_le_add_iff_left, hy (on trivial)]
  --> ⊢ |valCO (slotW (ev_rev e)) (cutOf lo) (cutOf hi) (slotP e) (slotS z_coef e ord) - …| ≤ uv (ev_err x t)
  exact (k 0 (absurd · zero_ne_one)).trans (l.3 0 rfl)

theorem cell_spec (hw : IsWord (wordOf ct_let ptr n)) (fits : (cutOf lo).Fits (wordOf ct_let ptr n) ∧ (cutOf hi).Fits (wordOf ct_let ptr n)) {x : ℕ}
    (hc : c = ev_centre (ec_level a) (ec_level b)) (hh : h = ev_half (ec_level a) (ec_level b) 1) (hx : x = ev_search ptr n 0 0 1 lo hi c h (eu_share 0 tol) aux) :
    Est s (quadVal (wordOf ct_let ptr n) (cutOf lo) (cutOf hi) (.level 0 (levelOf a)) (.level 0 (levelOf b))) (ev_cell ptr n lo hi a b c h x aux s tol) (uv tol) := by
  have lev {a} (h : fx_mag (ec_level a) ≤ ec_half) : |levelOf a| ≤ π / 2 := by
    clear * - h; rw [levelOf]; split_ifs with k
    --> k : a < 2 ^ 62;  h✝ : a = 0  ⊢ |(-(π / 2))| ≤ π / 2
    iterate 2 simp only [abs_neg, abs_of_pos pi_div_two_pos, le_rfl]
    --> k : ¬a < 2 ^ 62  ⊢ |↑a / 2 ^ 60 - 8| ≤ π / 2
    rw [← Nat.cast_le (α := ℝ), cast_fx_mag, ec_level, if_neg k, fv_diff, Nat.cast_sub (not_lt.1 k), ← le_div_iff₀' (by norm_num), abs_le, ec_half] at h
    --> h : -(↑1811004864519280710 / 2 ^ 60) ≤ (↑a - ↑(2 ^ 62) - ↑(2 ^ 62)) / 2 ^ 60 ∧ (↑a - ↑(2 ^ 62) - ↑(2 ^ 62)) / 2 ^ 60 ≤ ↑1811004864519280710 / 2 ^ 60
    push_cast at h; /-> h : -(1811004864519280710 / 2 ^ 60) ≤ (↑a - 4611686018427387904 - 4611686018427387904) / 2 ^ 60 ∧ (↑a - 4611686018427387904 - 4611686018427387904) / 2 ^ 60 ≤ 1811004864519280710 / 2 ^ 60 -/ exact abs_le.2 (by lin2 [h.1, h.2, pi_gt_d20])
  have kind {w} (hw : IsWord w) (e : w.length = n) (hn : 3 ≤ n) : Kind w n 0 0 0 := ⟨hw.1, e, by have := hw.2; clear * - this e hn; omega, nofun, nofun⟩
  unlet ev_cell
  --> w : ℕ;  w_ : w = cx_shr (ub_nat (2 * h)) 60;  err : ℕ;  err_ : err = ev_err x (eu_share 0 tol);  u : ℕ
  --> u_ : u = eu_keep (ub_div (eu_rest tol err) w) tol;  p : ℕ
  --> p_ : p = ev_plan ptr n 0 c h u (eu_hull x aux);  g : ℕ;  g_ : g = max (ub_mul w u) (eu_rest tol err)
  --> ⊢ Est s … (if 80 < ev_M x ∨ n < 3 ∨ ec_half < max (fx_mag (ec_level a)) (fx_mag (ec_level b)) ∨ ev_M x ≠ 0 ∧ p = 0 then ev_bad else ev_end (gr_CC ptr n lo hi a b p (ev_M x) s g) (ub_add g err) tol) (uv tol)
  refine .ite (fun _ => .bad) fun H => ?_
  --> H : ¬(80 < ev_M x ∨ n < 3 ∨ ec_half < max (fx_mag (ec_level a)) (fx_mag (ec_level b)) ∨ ev_M x ≠ 0 ∧ p = 0)
  --> ⊢ Est s … (ev_end … (ub_add g err) tol) (uv tol)
  simp only [not_or, not_lt, max_le_iff] at H
  --> H : ev_M x ≤ 80 ∧ 3 ≤ n ∧ (fx_mag (ec_level a) ≤ ec_half ∧ fx_mag (ec_level b) ≤ ec_half) ∧ ¬(ev_M x ≠ 0 ∧ p = 0)
  obtain ⟨hM, hn, ⟨ha, hb⟩, -⟩ := H
  --> hM : ev_M x ≤ 80;  hn : 3 ≤ n;  ha : fx_mag (ec_level a) ≤ ec_half
  --> hb : fx_mag (ec_level b) ≤ ec_half
  obtain ⟨on, k, -⟩ := F.order_spec (kind hw.reverse (by simp) hn) (fun _ => fits) hx hM
  --> on : 0 = 0 → ∀ (x : ℝ), |x - fv c| ≤ ↑h / 2 ^ 60 → Edges (wordOf ct_let ptr n) lo hi x
  --> k : 0 = 0 → 0 = 0 → ∀ (a b : ℝ), Set.uIcc a b ⊆ Metric.closedBall (fv c) (↑h / 2 ^ 60) → |(∫ (x : ℝ) in a..b, inner (wordOf ct_let ptr n) lo hi (dens (wordOf ct_let ptr n)) x) - gsum a b (ev_M x) (inner (wordOf ct_let ptr n) lo hi (dens (wordOf ct_let ptr n)))| ≤ uv (ev_err x (eu_share 0 tol))
  obtain ⟨ε, l, plan⟩ := plan_spec F.2 (kind hw length_wordOf hn) 0 p_
  --> ε : ℝ → ℝ;  l : Light 0 (slotP (ev_rev 0)) 0 ε (uv u)
  --> plan : ∀ (x : ℝ), |x - fv c| ≤ ↑h / 2 ^ 60 ∧ (0 = 0 → |x| ≤ π / 2) ∧ (0 = 1 → |x - (slotP (ev_rev 0)).c| ≤ (slotP (ev_rev 0)).h) → Plan p (fun y => if 0 = 1 then densCO (wordOf ct_let ptr n) (slotS z_coef (ev_rev 0) 0) y x else dens (wordOf ct_let ptr n) y x) (ε x)
  have sub := hc ▸ hh ▸ half_spec ((level_ball a).abs_le inside_zero) ((level_ball b).abs_le inside_zero)
  --> sub : Set.uIcc (levelOf a) (levelOf b) ⊆ Metric.closedBall (fv c) (↑h / 2 ^ 60)
  replace on t ht := on rfl t (sub ht)
  --> on : ∀ t ∈ Set.uIcc (levelOf a) (levelOf b), Edges (wordOf ct_let ptr n) lo hi t
  replace plan t ht : Plan p _ (uv u) := fun h => (plan t ⟨sub ht, fun _ => abs_le.2 (Set.uIcc_subset_Icc (abs_le.1 (lev ha)) (abs_le.1 (lev hb)) ht),
    (absurd · zero_ne_one)⟩ h).imp (.imp fun _ m => m.mono (by grw [l.3 t rfl])) fun s y hy => by grw [s y hy, l.3 t rfl]
  --> plan : ∀ t ∈ Set.uIcc (levelOf a) (levelOf b), Plan p (fun y => if 0 = 1 then densCO (wordOf ct_let ptr n) (slotS z_coef (ev_rev 0) 0) y t else dens (wordOf ct_let ptr n) y t) (uv u)
  refine (F.cc ptr n lo hi a b p _ s g _ hM (uv_nonneg _) hw hn (lev ha) (lev hb) (fun t ht =>
    (plan t ht).col F.1 (hw.1.continuous_dens continuous_id continuous_const) (on t ht)) ?_).finish ?_
  --> ⊢ |levelOf b - levelOf a| * uv u ≤ uv g
  · grw [g_, ← le_max_left, ← uv_mul]; gcongr
    --> ⊢ |levelOf b - levelOf a| ≤ uv w
    grw [w_, cx_shr, ← uv_shr, ← uv_nat, ← dist_eq, dist_triangle_right _ _ (fv c), (sub Set.left_mem_uIcc).out, (sub Set.right_mem_uIcc).out]
    --> ⊢ ↑h / 2 ^ 60 + ↑h / 2 ^ 60 ≤ ↑(2 * h) / 2 ^ 60
    push_cast; /-> ⊢ ↑h / 2 ^ 60 + ↑h / 2 ^ 60 ≤ 2 * ↑h / 2 ^ 60 -/ linarith only [h.cast_nonneg (α := ℝ)]
  --> ⊢ |quadVal (wordOf ct_let ptr n) (cutOf lo) (cutOf hi) (Cut.level 0 (levelOf a)) (Cut.level 0 (levelOf b)) - gsum (levelOf a) (levelOf b) (ev_M x) (inner (wordOf ct_let ptr n) lo hi (dens (wordOf ct_let ptr n)))| + uv g ≤ uv (ub_add g err)
  grw [quadVal_level hw.1 (lev ha) (lev hb) on, k rfl rfl _ _ sub, add_comm, ← uv_add, err_]

theorem cc_spec (hw : IsWord (wordOf ct_let ptr n)) (fits : (cutOf lo).Fits (wordOf ct_let ptr n) ∧ (cutOf hi).Fits (wordOf ct_let ptr n)) :
    Est s (quadVal (wordOf ct_let ptr n) (cutOf lo) (cutOf hi) (.level 0 (levelOf a)) (.level 0 (levelOf b))) (ev_cc ptr n lo hi a b s tol) (uv tol) := by
  suffices ∀ f safe, Est s _ (ev_panel f safe ptr n lo hi a b s tol) (uv tol) by unlet ev_cc; /-> this : ∀ (f safe : ℕ), Est s (?m.9 f safe) (ev_panel f safe ptr n lo hi a b s tol) (uv tol);  v : ℝ;  v_ : v = ev_panel 12 0 ptr n lo hi a b s tol  ⊢ Est s … (if v < ev_bad then v else ev_panel 12 1 ptr n lo hi a b s tol) (uv tol) -/ exact .ite (fun _ => v_ ▸ this 12 0) fun _ => this 12 1
  --> ⊢ ∀ (f safe : ℕ), Est s … (ev_panel f safe ptr n lo hi a b s tol) (uv tol)
  intro f safe
  --> f safe : ℕ
  induction f using Nat.strong_induction_on generalizing a b tol with | _ f ih
  --> ih : ∀ m < f, ∀ {a b tol : ℕ}, Est s (quadVal (wordOf ct_let ptr n) (cutOf lo) (cutOf hi) (Cut.level 0 (levelOf a)) (Cut.level 0 (levelOf b))) (ev_panel m safe ptr n lo hi a b s tol) (uv tol)
  unlet ev_panel
  --> c : ℕ;  c_ : c = ev_centre (ec_level a) (ec_level b);  h : ℕ
  --> h_ : h = ev_half (ec_level a) (ec_level b) 1;  aux : ℕ;  aux_ : aux = eu_ends ptr n lo hi c h safe
  --> x : ℕ;  x_ : x = ev_search ptr n 0 0 1 lo hi c h (eu_share 0 tol) aux;  m : ℕ
  --> m_ : m = eu_split c h x aux;  t : ℕ;  t_ : t = eu_share 2 tol;  v : ℝ
  --> v_ : v = if f = 0 ∨ m = 0 then ev_cell ptr n lo hi a b c h x aux s tol else ev_panel (f - 1) safe ptr n lo hi a m s t
  --> w : ℝ;  w_ : w = if f = 0 ∨ m = 0 ∨ 1 < v then ev_bad else ev_panel (f - 1) safe ptr n lo hi m b s t
  --> ⊢ Est s … (if f = 0 ∨ m = 0 then v else if 1 < w then ev_bad else ev_end (v + w) (ub_add t t) tol) (uv tol)
  refine .ite (fun k => v_.trans (if_pos k) ▸ F.cell_spec hw fits c_ h_ x_) fun k => .ite (fun _ => .bad) fun hw1 => ?_
  --> k : ¬(f = 0 ∨ m = 0);  hw1 : ¬1 < w  ⊢ Est s … (ev_end (v + w) (ub_add t t) tol) (uv tol)
  obtain ⟨hv1, e⟩ := (ite_eq_iff.1 w_.symm).resolve_left fun h => hw1 (by norm_num [← h.2, ev_bad])
  --> hv1 : ¬(f = 0 ∨ m = 0 ∨ 1 < v);  e : ev_panel (f - 1) safe ptr n lo hi m b s t = w
  have lt : f - 1 < f := Nat.sub_one_lt (k <| .inl ·)
  have k1 := (v_.trans (if_neg k) ▸ @ih _ lt a m t).small (by linarith only [not_lt.1 (hv1 <| .inr <| .inr ·)])
  --> k1 : ev_sgn s * quadVal (wordOf ct_let ptr n) (cutOf lo) (cutOf hi) (Cut.level 0 (levelOf a)) (Cut.level 0 (levelOf m)) ≤ v + uv t
  have k2 := (e ▸ @ih _ lt m b t).small (by linarith only [not_lt.1 hw1])
  --> k2 : ev_sgn s * quadVal (wordOf ct_let ptr n) (cutOf lo) (cutOf hi) (Cut.level 0 (levelOf m)) (Cut.level 0 (levelOf b)) ≤ w + uv t
  refine .finish (ε := uv t + uv t) (fun _ => ?_) (by rw [sub_self, abs_zero, zero_add]; /-> ⊢ uv t + uv t ≤ uv (ub_add t t) -/ exact uv_add ..)
  --> x✝ : v + w < ev_bad
  --> ⊢ ev_sgn s * quadVal (wordOf ct_let ptr n) (cutOf lo) (cutOf hi) (Cut.level 0 (levelOf a)) (Cut.level 0 (levelOf b)) ≤ v + w + (uv t + uv t)
  rw [Geo.quadVal_eq_corners hw.1] at k1 k2 ⊢; linarith only [k1, k2]

end Ready

end L.Eval
end
end

section -- L.Poly.Thin
/-! # A crude bound on `dens`, and the cost of moving a joint. -/

set_option autoImplicit false
set_option maxHeartbeats 100000

noncomputable section
namespace L.Poly
open Real Geo Finset

variable {w : Word} {i n : ℕ} {c d : Cut} {a b e y x ry rx R M : ℝ} {ℓ β β' f : ℕ → ℝ}

def low (ℓ β : ℕ → ℝ) (k : ℕ) : ℝ := max (1 / 5) (ℓ k - (3 / 2 * |β k| + |β (k + 1)|))

theorem low_le_piv (h : Tame ℓ β i (n + 1)) : low ℓ β (i + n) ≤ piv ℓ β i n := by
  refine max_le (le_of_add_le_of_nonneg_left h.le_piv (abs_nonneg _)) ?_
  --> ⊢ ℓ (i + n) - (3 / 2 * |β (i + n)| + |β (i + n + 1)|) ≤ piv ℓ β i n
  suffices dg ℓ β (i + n) - |β (i + n)| / 2 ≤ piv ℓ β i n by
    --> this : dg ℓ β (i + n) - |β (i + n)| / 2 ≤ piv ℓ β i n
    rw [dg] at this; /-> this : ℓ (i + n) - β (i + n) - β (i + n + 1) - |β (i + n)| / 2 ≤ piv ℓ β i n -/ linarith only [this, le_abs_self (β (i + n)), le_abs_self (β (i + n + 1))]
  obtain _ | n := n
  --> h : Tame ℓ β i (0 + 1)  ⊢ dg ℓ β (i + 0) - |β (i + 0)| / 2 ≤ piv ℓ β i 0
  · rw [piv_zero]; /-> ⊢ dg ℓ β (i + 0) - |β (i + 0)| / 2 ≤ dg ℓ β i -/ exact sub_le_self _ (by positivity)
  --> h : Tame ℓ β i (n + 1 + 1)  ⊢ dg ℓ β (i + (n + 1)) - |β (i + (n + 1))| / 2 ≤ piv ℓ β i (n + 1)
  have k := h.mono i (n + 1)
  --> k : Tame ℓ β i (n + 1)
  rw [piv_succ k.D_pos.ne', ← add_assoc, sub_le_sub_iff_left, div_le_iff₀ k.piv_pos, ← sq_abs]
  --> ⊢ |β (i + n + 1)| ^ 2 ≤ |β (i + n + 1)| / 2 * piv ℓ β i n
  linear_combination |β (i + n + 1)| / 2 * (k.le_piv + (k (i + n) (by omega) (by omega)).2.1)

theorem inv_D_le (h : Tame ℓ β i n) (hβ : ∀ k, |β k| ≤ |β' k|) (H : ∀ k < i + n, (low ℓ β' k)⁻¹ ≤ f (2 * k + 1)) :
    ‖(D ℓ β i n)⁻¹‖ ≤ ∏ k ∈ range n, f (2 * k + (2 * i + 1)) := by
  induction n with
  --> h : Tame ℓ β i 0;  H : ∀ k < i + 0, (low ℓ β' k)⁻¹ ≤ f (2 * k + 1)
  --> ⊢ ‖(D ℓ β i 0)⁻¹‖ ≤ ∏ k ∈ range 0, f (2 * k + (2 * i + 1))
  | zero => simp
  | succ n ih =>
    --> ih : Tame ℓ β i n → (∀ k < i + n, (low ℓ β' k)⁻¹ ≤ f (2 * k + 1)) → ‖(D ℓ β i n)⁻¹‖ ≤ ∏ k ∈ range n, f (2 * k + (2 * i + 1))
    --> h : Tame ℓ β i (n + 1);  H : ∀ k < i + (n + 1), (low ℓ β' k)⁻¹ ≤ f (2 * k + 1)
    --> ⊢ ‖(D ℓ β i (n + 1))⁻¹‖ ≤ ∏ k ∈ range (n + 1), f (2 * k + (2 * i + 1))
    rw [prod_range_succ, ← mul_div_cancel₀ (D ..) (h.mono i n).D_pos.ne', mul_inv, ← add_assoc, ← mul_add, add_comm n i]
    --> ⊢ ‖(D ℓ β i n)⁻¹ * (D ℓ β i (n + 1) / D ℓ β i n)⁻¹‖ ≤ (∏ x ∈ range n, f (2 * x + (2 * i + 1))) * f (2 * (i + n) + 1)
    refine norm_mul_le_of_le (ih (h.mono i n) (H · <| Nat.le.step ·)) (le_trans ?_ (H _ (lt_add_one _)))
    --> ⊢ ‖(D ℓ β i (n + 1) / D ℓ β i n)⁻¹‖ ≤ (low ℓ β' (i + n))⁻¹
    rw [← piv, norm_inv, norm_of_nonneg h.piv_pos.le]
    --> ⊢ (piv ℓ β i n)⁻¹ ≤ (low ℓ β' (i + n))⁻¹
    exact inv_anti₀ (lt_max_of_lt_left (by norm_num)) ((low_le_piv h).trans' (by grw [low, low, hβ, hβ]))

theorem abs_dens_le (hw : Shape 0 w) (hn : w.length = 2 * n + 3) (hb : ∀ k < n + 3, ‖bAt 0 (trk w y x) k‖ ≤ f (2 * k))
    (hl : ∀ k < n + 2, (low (ellAt 0 w (trk w y x)) (bAt 0 (trk w y x)) k)⁻¹ ≤ f (2 * k + 1)) {P : ℕ → ℕ → ℝ}
    (hP : ∀ a n, ∏ k ∈ range n, f (2 * k + a) ≤ P a n) :
    |dens w y x| ≤ 4 * (P 0 (n + 3) * P 3 n * (P 1 (n + 2) * P 2 (n + 1)) ^ 2) := by
  have T {β : ℕ → ℝ} (e : ∀ k, |β k| ≤ |bAt 0 (trk w y x) k|) : Tame (ellAt 0 w (trk w y x)) β 0 (n + 2) := fun k _ _ => by
    --> β : ℕ → ℝ;  e : ∀ (k : ℕ), |β k| ≤ |bAt 0 (trk w y x) k|;  k : ℕ;  x✝¹ : 0 ≤ k;  x✝ : k < 0 + (n + 2)
    --> ⊢ |β k| ≤ 1 / 5 ∧ |β (k + 1)| ≤ 1 / 5 ∧ 1 / 5 + |β k| + |β (k + 1)| ≤ dg (ellAt 0 w (trk w y x)) β k
    have : 1 / 5 + 2 * |bAt 0 _ k| + 2 * |bAt 0 _ (k + 1)| ≤ ellAt 0 w _ k := (hw.isTrack y x).along_ge (hw.isFlight (2 * k + 1))
    --> this : 1 / 5 + 2 * |bAt 0 (trk w y x) k| + 2 * |bAt 0 (trk w y x) (k + 1)| ≤ ellAt 0 w (trk w y x) k
    refine ⟨(e _).trans (abs_bb_le _), (e _).trans (abs_bb_le _), ?_⟩
    --> ⊢ 1 / 5 + |β k| + |β (k + 1)| ≤ dg (ellAt 0 w (trk w y x)) β k
    rw [dg]
    --> ⊢ 1 / 5 + |β k| + |β (k + 1)| ≤ ellAt 0 w (trk w y x) k - β k - β (k + 1)
    linarith only [this, e k, e (k + 1), le_of_abs_le (e k), le_of_abs_le (e (k + 1))]
  simp only [dens, jac, show (w.length + 1) / 2 = n + 2 by omega]
  --> ⊢ |(4 * ∏ x_1 ∈ range (n + 2 + 1), bAt 0 (trk w y x) x_1) / D (ellAt 0 w (trk w y x)) (fun k => if k = 0 ∨ k = n + 2 then 0 else bAt 0 (trk w y x) k) 0 (n + 2) * F (ellAt 0 w (trk w y x)) (bAt 0 (trk w y x)) 0 (n + 2)| ≤ …
  generalize ellAt 0 w _ = ℓ, bAt 0 _ = β at *
  --> ℓ β : ℕ → ℝ;  hb : ∀ k < n + 3, ‖β k‖ ≤ f (2 * k);  hl : ∀ k < n + 2, (low ℓ β k)⁻¹ ≤ f (2 * k + 1)
  --> T : ∀ {β_1 : ℕ → ℝ}, (∀ (k : ℕ), |β_1 k| ≤ |β k|) → Tame ℓ β_1 0 (n + 2)
  --> ⊢ |(4 * ∏ x ∈ range (n + 2 + 1), β x) / D ℓ (fun k => if k = 0 ∨ k = n + 2 then 0 else β k) 0 (n + 2) * F ℓ β 0 (n + 2)| ≤ …
  have e k : |if k = 0 ∨ k = n + 2 then 0 else β k| ≤ |β k| := by split_ifs <;> simp
  have t := T fun _ => le_rfl
  --> t : Tame ℓ β 0 (n + 2)
  have I {β' i m} (h : Tame ℓ β' i m) e (H : i + m ≤ n + 2) := (inv_D_le h e fun k h => hl k (h.trans_le H)).trans (hP ..)
  --> I : ∀ {β' : ℕ → ℝ} {i m : ℕ}, Tame ℓ β' i m → (∀ (k : ℕ), |β' k| ≤ |β k|) → i + m ≤ n + 2 → ‖(D ℓ β' i m)⁻¹‖ ≤ P (2 * i + 1) m
  have B i m (H : m + i ≤ n + 3) : ‖∏ k ∈ range m, β (k + i)‖ ≤ P (2 * i) m := by
    grw [norm_prod, ← hP]; gcongr with k hk
    --> k : ℕ;  hk : k ∈ range m  ⊢ ‖β (k + i)‖ ≤ f (2 * k + 2 * i)
    exact mul_add 2 k i ▸ hb _ (by rw [mem_range] at hk; /-> hk : k < m  ⊢ k + i < n + 3 -/ omega)
  have m := @norm_mul_le_of_le ℝ _
  --> m : ∀ {a₁ a₂ r₁ r₂ : ℝ}, ‖a₁‖ ≤ r₁ → ‖a₂‖ ≤ r₂ → ‖a₁ * a₂‖ ≤ r₁ * r₂
  have F : ‖F ℓ β 0 (n + 2)‖ ≤ _ := le_trans ?_ (m (m (B 1 (n + 1) (by omega)) (B 1 (n + 1) (by omega)))
    (m (I t (fun _ => le_rfl) (by omega)) (I (t.mono 1 n) (fun _ => le_rfl) (by omega))))
  --> F : ‖L.F ℓ β 0 (n + 2)‖ ≤ P (2 * 1) (n + 1) * P (2 * 1) (n + 1) * (P (2 * 0 + 1) (n + 2) * P (2 * 1 + 1) n)
  · exact (m (m (m (Real.norm_ofNat 4).le (B 0 _ le_rfl)) (I (T e) e (by omega))) F).trans_eq (by ring_nf)
  --> ⊢ ‖F ℓ β 0 (n + 2)‖ ≤ ‖((∏ k ∈ range (n + 1), β (k + 1)) * ∏ k ∈ range (n + 1), β (k + 1)) * ((D ℓ β 0 (n + 2))⁻¹ * (D ℓ β 1 n)⁻¹)‖
  · rw [norm_of_nonneg t.F_nonneg, ← mul_inv, ← sq]
    --> ⊢ F ℓ β 0 (n + 2) ≤ ‖(∏ k ∈ range (n + 1), β (k + 1)) ^ 2 * (D ℓ β 0 (n + 2) * D ℓ β 1 n)⁻¹‖
    exact le_trans (by simpa only [G_add_two, zero_add] using! t.F_le_G) (le_abs_self _)

/-- For `x` within `rx` of `b`, the edge of `c` exists and is within `ry` of `a`. -/
structure Cross (w : Word) (c : Cut) (a ry b rx : ℝ) : Prop where
  fits : c.Fits w
  le : |a| ≤ π / 2
  on : ∀ x, dist x b ≤ rx → ∃ y, dist y a ≤ ry ∧ c.On (trk w y x)

theorem Cross.mono (h : Cross w c a ry b rx) (e : R ≤ rx) : Cross w c a ry b R := ⟨h.1, h.2, (h.3 · <| ·.trans e)⟩

theorem Cross.thin (h : Cross w c a ry b rx) (hw : Shape 0 w) (hM : ∀ y x, dist y a ≤ ry → dist x b ≤ rx → |dens w y x| ≤ M)
    (he : dist e a ≤ ry) (hx : dist x b ≤ rx) (e1 : |e| ≤ π / 2) (x1 : |x| ≤ π / 2) (b1 : |b| ≤ π / 2) :
    |quadVal w c (.level 0 e) (.level 0 x) (.level 0 b)| ≤ M * (dist e a + ry) * rx := by
  have S {a r y e : ℝ} := (convex_closedBall a r).ordConnected.uIcc_subset (x := y) (y := e)
  --> S : ∀ {a r y e : ℝ}, y ∈ Metric.closedBall a r → e ∈ Metric.closedBall a r → Set.uIcc y e ⊆ Metric.closedBall a r
  have X := S hx (Metric.mem_closedBall_self (dist_nonneg.trans hx))
  --> X : Set.uIcc x b ⊆ Metric.closedBall b rx
  have M0 := (abs_nonneg _).trans (hM _ _ he hx)
  --> M0 : 0 ≤ M
  have := dist_nonneg.trans he
  --> this : 0 ≤ ry
  grw [← hw.valCC_eq_quadVal (c' := .level 0 e) x1 b1 h.1 ⟨rfl, bot_le, e1⟩ fun z k =>
    ⟨(h.3 z (X k)).imp fun _ => And.right, e, Cut.on_level_zero.2 hw.trk_zero⟩, ← hx, dist_comm x]
  --> ⊢ |valCC w c (Cut.level 0 e) x b| ≤ M * (dist e a + ry) * dist b x
  refine intervalIntegral.norm_integral_le_of_norm_le_const (E := ℝ) fun z k => ?_
  --> z : ℝ;  k : z ∈ Set.uIoc x b
  --> ⊢ ‖∫ (y : ℝ) in edge w c z..edge w (Cut.level 0 e) z, dens w y z‖ ≤ M * (dist e a + ry)
  replace k := X (Set.uIoc_subset_uIcc k)
  --> k : z ∈ Metric.closedBall b rx
  obtain ⟨y, hy, on⟩ := h.3 z k
  --> y : ℝ;  hy : dist y a ≤ ry;  on : c.On (trk w y z)
  grw [h.1.edge_eq hw on, Cut.Fits.edge_eq (c := .level 0 e) ⟨rfl, bot_le, e1⟩ hw (Cut.on_level_zero.2 hw.trk_zero),
    ← hy, ← dist_triangle_right]
  --> ⊢ ‖∫ (y : ℝ) in y..e, dens w y z‖ ≤ M * dist e y
  exact intervalIntegral.norm_integral_le_of_norm_le_const fun _ l => hM _ _ (S hy he (Set.uIoc_subset_uIcc l)) k

theorem Cross.move (h : Cross w c a ry b R) (h' : Cross w.reverse d b rx a ry) (hw : IsWord w) (hR : R ≤ rx)
    (hM : ∀ y x, dist y a ≤ ry → dist x b ≤ rx → |dens w y x| ≤ M) (hy : dist y a ≤ ry) (hx : dist x b ≤ R)
    (y1 : |y| ≤ π / 2) (x1 : |x| ≤ π / 2) : |jointVal w c d y x - jointVal w c d a b| ≤ M * (ry * (2 * R + rx)) := by
  have h1 := h.thin hw.1 (fun y x k l => hM y x k (l.trans hR)) ((dist_self a).trans_le (dist_nonneg.trans hy)) hx h.2 x1 h'.2
  --> h1 : |quadVal w c (Cut.level 0 a) (Cut.level 0 x) (Cut.level 0 b)| ≤ M * (dist a a + ry) * R
  have h2 := h'.thin hw.reverse.1 (fun x y k l => (hw.1.dens_reverse hw.2).symm ▸ hM y x l k) (hx.trans hR) hy x1 y1 h.2
  --> h2 : |quadVal (List.reverse w) d (Cut.level 0 x) (Cut.level 0 y) (Cut.level 0 a)| ≤ M * (dist x b + rx) * ry
  have M0 := (abs_nonneg _).trans (hM _ _ hy (hx.trans hR))
  --> M0 : 0 ≤ M
  have := dist_nonneg.trans hy
  --> this : 0 ≤ ry
  grw [hw.1.quadVal_reverse hw.2, hx] at h2
  --> h2 : |quadVal w (Cut.level 0 y) (Cut.level 0 a) d (Cut.level 0 x)| ≤ M * (R + rx) * ry
  rw [quadVal_eq_corners hw.1] at h1 h2
  --> h1 : |cornerVal w c (Cut.level 0 x) - cornerVal w c (Cut.level 0 b) - cornerVal w (Cut.level 0 a) (Cut.level 0 x) + cornerVal w (Cut.level 0 a) (Cut.level 0 b)| ≤ M * (dist a a + ry) * R
  --> h2 : |cornerVal w (Cut.level 0 y) d - cornerVal w (Cut.level 0 y) (Cut.level 0 x) - cornerVal w (Cut.level 0 a) d + cornerVal w (Cut.level 0 a) (Cut.level 0 x)| ≤ M * (R + rx) * ry
  rw [dist_self] at h1
  --> h1 : … ≤ M * (0 + ry) * R
  refine le_of_eq_of_le ?_ (((abs_add_le ..).trans (add_le_add h1 h2)).trans_eq (by ring))
  --> ⊢ … = |cornerVal w c (Cut.level 0 x) - cornerVal w c (Cut.level 0 b) - cornerVal w (Cut.level 0 a) (Cut.level 0 x) + cornerVal w (Cut.level 0 a) (Cut.level 0 b) + (cornerVal w (Cut.level 0 y) d - cornerVal w (Cut.level 0 y) (Cut.level 0 x) - cornerVal w (Cut.level 0 a) d + cornerVal w (Cut.level 0 a) (Cut.level 0 x))|
  unfold jointVal; ring_nf

end L.Poly
end
end

section -- L.Poly.Joint
/-! # What `pg_joint` proves. -/

set_option autoImplicit false
set_option maxHeartbeats 100000

noncomputable section
namespace L.Poly
open Real Geo Numerics Fx Encl Wiener

variable {w : Word} {ptr rev len i j l q t a b c d e u s U S R J Y X ry rx area : ℕ} {y x θ φ ψ : ℝ} {up : Bool}

structure Site (w : Word) (c : ℕ) : Prop where
  le : c / 2 % 256 ≤ w.length
  ne : nth w (c / 2 % 256) ≠ .axis
  eq : cutOf c = site w (c / 2 % 256) (c % 2 = 1)

def margin (w : Word) (v : ℕ → ℝ) (q : ℕ) : ℝ := sg (q % 2 = 1) ((site w (q / 2) (q % 2 = 1)).res v)

/-- The constants cancel in every quadrilateral. -/
def pot (w : Word) (c d : ℕ) : ℝ :=
  cornerVal w (cutOf c) (cutOf d) - (kapL w (c / 2 % 256) (c % 2 = 1) + kapR w (d / 2 % 256) (d % 2 = 1))

theorem Site.fits (h : Site w c) (hw : IsWord w) : (cutOf c).Fits w := h.eq ▸ hw.1.fits_siteCut h.1 h.2

theorem isFlight_eq (hw : IsWord w) (h : i ≤ w.length + 1) : (nth w i).isFlight = decide (i % 2 = 1) := by
  obtain _ | i := i
  --> h : 0 ≤ List.length w + 1  ⊢ (nth w 0).isFlight = decide (0 % 2 = 1)
  · rfl
  --> h : i + 1 ≤ List.length w + 1  ⊢ (nth w (i + 1)).isFlight = decide ((i + 1) % 2 = 1)
  obtain h | h := Nat.of_le_succ h
  --> h : i + 1 ≤ List.length w
  · simp [← add_zero (i + 1) ▸ hw.1.isFlight_iff i.add_one_pos h]
  --> h : i + 1 = (List.length w).succ
  · rw [nth_of_length_lt h.ge, decide_eq_false (by have := hw.2; omega)]; /-> ⊢ Letter.stop.isFlight = false -/ rfl

theorem exists_quad (hw : IsWord (wordOf ct_let ptr len)) (h : i % 2 = 1) (hi : i ≤ len + 1) (e : l = ct_let (ptr + i)) (n : l ≠ 2) :
    ∃ k, nth (wordOf ct_let ptr len) i = .quad k ∧ ∀ q, (if q % 2 = 1 then k else -k).toNat = (l + q) % 2 * (l / 2 - 4) := by
  have odd := hw.2
  --> odd : List.length (wordOf ct_let ptr len) % 2 = 1
  rw [length_wordOf] at odd
  --> odd : len % 2 = 1
  have f := flight_wordOf hw.1 i
  --> f : (Letter.ofCode (ct_let (ptr + i))).isFlight = true
  rw [nth_wordOf (by omega) (by omega)]
  --> ⊢ ∃ k, Letter.ofCode (ct_let (ptr + i)) = Letter.quad k ∧ …
  rw [← e, Letter.ofCode] at f ⊢
  --> f : (if l = 0 then Letter.stop else if l = 1 then Letter.turn 0 else if l = 2 then Letter.axis else if l = 3 then Letter.quad 0 else if l < 10 then Letter.turn (if l % 2 = 0 then ↑l / 2 - 1 else 1 - ↑l / 2) else Letter.quad (if l % 2 = 0 then ↑l / 2 - 4 else 4 - ↑l / 2)).isFlight = true
  --> ⊢ ∃ k, (if l = 0 then Letter.stop else if l = 1 then Letter.turn 0 else if l = 2 then Letter.axis else if l = 3 then Letter.quad 0 else if l < 10 then Letter.turn (if l % 2 = 0 then ↑l / 2 - 1 else 1 - ↑l / 2) else Letter.quad (if l % 2 = 0 then ↑l / 2 - 4 else 4 - ↑l / 2)) = Letter.quad k ∧ …
  clear * - f n
  split_ifs at f ⊢ <;> try contradiction
  --> h✝² : ¬l = 0;  h✝¹ : ¬l = 1;  h✝ : l = 3;  f : (Letter.quad 0).isFlight = true
  --> ⊢ ∃ k, Letter.quad 0 = Letter.quad k ∧ …
  all_goals refine ⟨_, rfl, fun q => ?_⟩; obtain k | k := (l + q).mod_two_eq_zero_or_one <;> rw [k] <;> split <;> omega

theorem of_eq_one {p : Prop} [Decidable p] (h : (if p then 1 else 0) = 1) : p := by simpa using h

theorem site_spec (hw : IsWord (wordOf ct_let ptr len)) (h : pg_site ptr len c = 1) : Site (wordOf ct_let ptr len) c := by
  replace h := of_eq_one h
  --> h : c < 2 ∨ c < 2 ^ 62 ∧ c / 2 % 256 ≤ len ∧ c = pg_cut ptr (c % 512) ∧ ct_let (ptr + c / 2 % 256) ≠ 2
  have le : c / 2 % 256 ≤ (wordOf ct_let ptr len).length := by rw [length_wordOf]; /-> ⊢ c / 2 % 256 ≤ len -/ omega
  suffices h : _ ∧ _ from ⟨le, h.1, h.2⟩
  --> ⊢ nth (wordOf ct_let ptr len) (c / 2 % 256) ≠ Letter.axis ∧ cutOf c = site (wordOf ct_let ptr len) (c / 2 % 256) (decide (c % 2 = 1))
  rw [cutOf, if_pos (by omega), Cut.ofCode, site]
  --> ⊢ … ∧ (if c / 2 % 2 = 0 then Cut.level (c / 2 % 256) (if c % 2 = 1 then π / 2 else -(π / 2)) else Cut.miss (c / 2 % 256) (decide (c % 2 = 1)) (c / 512)) = siteCut (nth (wordOf ct_let ptr len) (c / 2 % 256)) (c / 2 % 256) (decide (c % 2 = 1))
  split
  --> h✝ : c / 2 % 2 = 0
  --> ⊢ nth (wordOf ct_let ptr len) (c / 2 % 256) ≠ Letter.axis ∧ Cut.level (c / 2 % 256) (if c % 2 = 1 then π / 2 else -(π / 2)) = siteCut (nth (wordOf ct_let ptr len) (c / 2 % 256)) (c / 2 % 256) (decide (c % 2 = 1))
  · refine ⟨fun k => ?_, by simp [hw.1.siteCut_even (show c / 2 % 256 % 2 = 0 by omega)]⟩
    --> k : nth (wordOf ct_let ptr len) (c / 2 % 256) = Letter.axis  ⊢ False
    have := of_decide_eq_true (k ▸ isFlight_eq hw le.step).symm
    --> this : c / 2 % 256 % 2 = 1
    omega
  --> h✝ : ¬c / 2 % 2 = 0
  --> ⊢ nth (wordOf ct_let ptr len) (c / 2 % 256) ≠ Letter.axis ∧ Cut.miss (c / 2 % 256) (decide (c % 2 = 1)) (c / 512) = siteCut (nth (wordOf ct_let ptr len) (c / 2 % 256)) (c / 2 % 256) (decide (c % 2 = 1))
  obtain ⟨-, _, e, n⟩ := h.resolve_left (by omega)
  --> left✝ : c / 2 % 256 ≤ len;  e : c = pg_cut ptr (c % 512);  n : ct_let (ptr + c / 2 % 256) ≠ 2
  obtain ⟨k, h1, h2⟩ := exists_quad hw (by omega) (by omega) rfl n
  --> k : ℤ;  h1 : nth (wordOf ct_let ptr len) (c / 2 % 256) = Letter.quad k
  --> h2 : ∀ (q : ℕ), (if q % 2 = 1 then k else -k).toNat = (ct_let (ptr + c / 2 % 256) + q) % 2 * (ct_let (ptr + c / 2 % 256) / 2 - 4)
  rw [pg_cut, if_pos (by omega), Nat.mod_mul_right_div_self c 2 256, ← h2, Nat.mod_mul_right_mod c 2 256] at e
  --> e : c = c % 512 + 512 * (if c % 2 = 1 then k else -k).toNat
  simp only [h1, siteCut, decide_eq_true_eq]
  --> ⊢ Letter.quad k ≠ Letter.axis ∧ … = Cut.miss (c / 2 % 256) (decide (c % 2 = 1)) (if c % 2 = 1 then k else -k).toNat
  exact ⟨nofun, congrArg _ (by generalize Int.toNat _ = K at e ⊢; /-> K : ℕ;  e : c = c % 512 + 512 * K  ⊢ c / 512 = K -/ omega)⟩

theorem level_le (h : pg_level a = 1) : cutOf a = .level 0 (levelOf a) ∧ |levelOf a| ≤ π / 2 := by
  replace h := of_eq_one h
  --> h : a < 2 ∨ 7412367172335495098 ≤ a ∧ a ≤ 11034376901374056518
  refine ⟨cutOf_level (by omega), abs_le.2 ?_⟩
  --> ⊢ -(π / 2) ≤ levelOf a ∧ levelOf a ≤ π / 2
  unfold levelOf; split
  --> h✝ : a < 2 ^ 62
  --> ⊢ (-(π / 2) ≤ if a = 0 then -(π / 2) else π / 2) ∧ (if a = 0 then -(π / 2) else π / 2) ≤ π / 2
  · split <;> lin2 [pi_pos]
  --> h✝ : ¬a < 2 ^ 62  ⊢ -(π / 2) ≤ ↑a / 2 ^ 60 - 8 ∧ ↑a / 2 ^ 60 - 8 ≤ π / 2
  replace h := h.resolve_left (by omega)
  --> h : 7412367172335495098 ≤ a ∧ a ≤ 11034376901374056518
  rify at h; /-> h : 7412367172335495098 ≤ ↑a ∧ ↑a ≤ 11034376901374056518 -/ lin2 [h.1, h.2, pi_gt_d20]

theorem order_spec (hw : IsWord w) (hc : Site w c) (hd : Site w.reverse d) (h : pg_order w.length c d = 1) :
    Compat w (cutOf c) (cutOf d) := by
  refine ⟨hw.1, hw.2, hc.fits hw, hd.fits hw.reverse, (of_eq_one h).imp (by simp [hc.eq, hd.eq, site]) fun h =>
    ⟨c / 2, d / 2, c % 2 = 1, h.2.2.1, ?_, ?_⟩⟩ <;>
  rw [cutOf, if_pos, Cut.ofCode, if_neg, Cut.miss.injEq, decide_eq_decide] <;> omega

theorem near_level (h : dist y (levelOf a) ≤ wv R) : |y - fv (ec_level a)| ≤ wv (R + 1) := by
  grw [abs_sub_le _ (levelOf a), level_spec, cv_add, ← h, Nat.cast_one]; /-> ⊢ |y - levelOf a| + 1 / 2 ^ 60 ≤ dist y (levelOf a) + 1 / 2 ^ 60 -/ rfl

theorem other_spec (hw : Shape 0 (wordOf ct_let ptr len)) (hj : 2 * j < len) (hx : |x| ≤ 1) :
    y = pg_other (ct_let (ptr + (2 * j + 1))) θ x → |y| ≤ 1 → θ = (nth (wordOf ct_let ptr len) (2 * j + 1)).map (arcsin y) (arcsin x) := by
  rw [pg_other]; split_ifs with k <;> rintro rfl h
  swap; /-> k : ¬|θ - ec_dirR (ct_let (ptr + (2 * j + 1)))| ≤ 1;  h : |9| ≤ 1  ⊢ θ = (nth (wordOf ct_let ptr len) (2 * j + 1)).map (arcsin 9) (arcsin x) -/ · norm_num at h
  --> k : |θ - ec_dirR (ct_let (ptr + (2 * j + 1)))| ≤ 1
  --> h : |sin (θ - ec_dirR (ct_let (ptr + (2 * j + 1)))) / ec_gR (ct_let (ptr + (2 * j + 1))) - x| ≤ 1
  --> ⊢ θ = … (arcsin (sin (θ - ec_dirR (ct_let (ptr + (2 * j + 1)))) / ec_gR (ct_let (ptr + (2 * j + 1))) - x)) (arcsin x)
  rw [map_wordOf hw _, eqn, if_pos (by omega), fly, sin_arcsin' (abs_le.1 h), sin_arcsin' (abs_le.1 hx), sub_add_cancel,
    mul_div_cancel₀ _ (gR_mem _).1.ne', arcsin_sin' (abs_le.1 (k.trans one_le_pi_div_two)), add_sub_cancel]

theorem back_spec (hw : Shape 0 (wordOf ct_let ptr len)) (hj : 2 * j < len) :
    y = pg_back j ptr θ x 0 → |y| ≤ 1 → |x| ≤ 1 ∧ Left (wordOf ct_let ptr len) (2 * j) (arcsin y) (arcsin x) θ := by
  induction j generalizing θ x with | zero => rw [pg_back]; rintro rfl h; exact ⟨h, .zero⟩ | succ j ih
  --> ih : ∀ {x θ : ℝ}, 2 * j < len → y = pg_back j ptr θ x 0 → |y| ≤ 1 → |x| ≤ 1 ∧ Left (wordOf ct_let ptr len) (2 * j) (arcsin y) (arcsin x) θ
  --> hj : 2 * (j + 1) < len
  --> ⊢ y = pg_back (j + 1) ptr θ x 0 → |y| ≤ 1 → |x| ≤ 1 ∧ Left (wordOf ct_let ptr len) (2 * (j + 1)) (arcsin y) (arcsin x) θ
  unlet pg_back
  --> v : ℝ;  v_ : v = 2 * (arcsin x - ec_dirR (ct_let (ptr + 2 * (j + 1)))) - θ
  --> ⊢ (y = if j + 1 = 0 then if 0 = 0 then x else x - pg_sine 0 θ else if |x| ≤ 1 then pg_back (j + 1 - 1) ptr v (pg_other (ct_let (ptr + (2 * (j + 1) - 1))) v x) 0 else 9) → …
  rw [if_neg j.add_one_ne_zero, Nat.add_sub_cancel, show 2 * (j + 1) - 1 = 2 * j + 1 from rfl]
  --> ⊢ (y = if |x| ≤ 1 then pg_back j ptr v (pg_other (ct_let (ptr + (2 * j + 1))) v x) 0 else 9) → …
  split_ifs with k <;> intro e h
  swap; /-> k : ¬|x| ≤ 1;  e : y = 9;  h : |y| ≤ 1 -/ · norm_num [e] at h
  --> k : |x| ≤ 1;  e : y = pg_back j ptr v (pg_other (ct_let (ptr + (2 * j + 1))) v x) 0;  h : |y| ≤ 1
  --> ⊢ |x| ≤ 1 ∧ Left (wordOf ct_let ptr len) (2 * (j + 1)) (arcsin y) (arcsin x) θ
  obtain ⟨h, l⟩ := ih (by omega) e h
  --> h : |pg_other (ct_let (ptr + (2 * j + 1))) v x| ≤ 1
  --> l : Left (wordOf ct_let ptr len) (2 * j) (arcsin y) (arcsin (pg_other (ct_let (ptr + (2 * j + 1))) v x)) v
  refine ⟨k, (l.succ (other_spec hw (by omega) k rfl h) fun _ => abs_le.2 (arcsin_mem_Icc _)).succ ?_ (by omega)⟩
  --> ⊢ arcsin x = (nth (wordOf ct_let ptr len) (2 * j + 1 + 1)).map v θ
  rw [map_wordOf hw _, eqn, if_neg (by omega), v_]; /-> ⊢ arcsin x = ec_dirR (ct_let (ptr + (2 * j + 1 + 1))) + (2 * (arcsin x - ec_dirR (ct_let (ptr + 2 * (j + 1)))) - θ + θ) / 2 -/ ring_nf

theorem left_trk (h : Left w i y φ θ) (h' : Left w.reverse j x ψ θ) (hw : Shape 0 w) (hn : w.length = i + (j + 1))
    (e : θ = (nth w (i + 1)).map ψ φ) : trk w y x i = φ ∧ trk w y x (i + 1) = θ ∧ ∀ j, 2 * j < i → |trk w y x (2 * j)| ≤ π / 2 := by
  obtain ⟨v, h1, rfl, rfl, h2, -⟩ := h' (fun _ => θ) rfl
  --> v : ℕ → ℝ;  h1 : Solves j (fun i => (nth (List.reverse w) i).map) v
  --> e : θ = (nth w (i + 1)).map (v j) φ;  h' : Left (List.reverse w) j (v 0) (v j) θ
  --> h2 : ∀ (i : ℕ), j < i → v i = θ
  --> ⊢ trk w y (v 0) i = φ ∧ trk w y (v 0) (i + 1) = θ ∧ ∀ (j : ℕ), 2 * j < i → |trk w y (v 0) (2 * j)| ≤ π / 2
  obtain rfl := h2 _ j.lt_add_one
  --> h : Left w i y φ (v (j + 1));  e : v (j + 1) = (nth w (i + 1)).map (v j) φ
  --> h' : Left (List.reverse w) j (v 0) (v j) (v (j + 1));  h2 : ∀ (i : ℕ), j < i → v i = v (j + 1)
  --> ⊢ trk w y (v 0) i = φ ∧ trk w y (v 0) (i + 1) = v (j + 1) ∧ …
  refine h.trk hw hn fun k hk => ?_
  --> k : ℕ;  hk : k < j + 1
  --> ⊢ v (k + 1) = (nth w (i + (j + 1) - k)).map (v k) (if k + 1 = j + 1 then φ else v (k + 2))
  split_ifs with l
  --> l : k + 1 = j + 1  ⊢ v (k + 1) = (nth w (i + (j + 1) - k)).map (v k) φ
  · cases l; /-> hk : j < j + 1  ⊢ v (j + 1) = (nth w (i + (j + 1) - j)).map (v j) φ -/ rwa [show i + (j + 1) - j = i + 1 by omega]
  --> l : ¬k + 1 = j + 1  ⊢ v (k + 1) = (nth w (i + (j + 1) - k)).map (v k) (v (k + 2))
  · rw [← nth_reverse (i := k + 1) (by omega)]; /-> ⊢ v (k + 1) = (nth (List.reverse w) (k + 1)).map (v k) (v (k + 2)) -/ exact h1 k (by omega)

theorem off_spec (h : pg_off x a < 2 ^ 56) : |x| ≤ 1 ∧ 0 < pg_off x a ∧ dist (arcsin x) (levelOf a) ≤ wv (pg_off x a) := by
  rw [pg_off] at *
  --> h : (if |x| ≤ 1 then fx_mag (fx_sub (fx_of (arcsin x)) (ec_level a)) + 2 else 2 ^ 56) < 2 ^ 56
  --> ⊢ |x| ≤ 1 ∧ (0 < if |x| ≤ 1 then fx_mag (fx_sub (fx_of (arcsin x)) (ec_level a)) + 2 else 2 ^ 56) ∧ dist (arcsin x) (levelOf a) ≤ ↑(if |x| ≤ 1 then fx_mag (fx_sub (fx_of (arcsin x)) (ec_level a)) + 2 else 2 ^ 56) / 2 ^ 60
  split_ifs at h ⊢ with k
  swap; /-> k : ¬|x| ≤ 1;  h : 2 ^ 56 < 2 ^ 56  ⊢ |x| ≤ 1 ∧ 0 < 2 ^ 56 ∧ dist (arcsin x) (levelOf a) ≤ ↑(2 ^ 56) / 2 ^ 60 -/ · exact h.false.elim
  --> k : |x| ≤ 1;  h : fx_mag (fx_sub (fx_of (arcsin x)) (ec_level a)) + 2 < 2 ^ 56
  --> ⊢ |x| ≤ 1 ∧ 0 < … ∧ dist (arcsin x) (levelOf a) ≤ ↑(… + 2) / 2 ^ 60
  refine ⟨k, Nat.succ_pos _, ?_⟩
  --> ⊢ dist (arcsin x) (levelOf a) ≤ ↑(fx_mag (fx_sub (fx_of (arcsin x)) (ec_level a)) + 2) / 2 ^ 60
  grw [dist_triangle4 _ (fv (fx_of (arcsin x))) (fv (ec_level a)), dist_comm, dist_comm _ (levelOf a), dist_eq, dist_eq, dist_eq, level_spec,
    fv_of ((abs_le.2 (arcsin_mem_Icc _)).trans (by linarith only [pi_le_four]))]
  --> ⊢ 0.5 / 2 ^ 60 + |fv (fx_of (arcsin x)) - fv (ec_level a)| + 1 / 2 ^ 60 ≤ …
  simp only [cv_add, cast_fx_mag, fv_sub, Nat.cast_ofNat]; /-> ⊢ … ≤ 2 ^ 60 * |fv (fx_of (arcsin x)) - fv (ec_level a)| / 2 ^ 60 + 2 / 2 ^ 60 -/ linarith only

theorem sharp_spec (hw : IsWord (wordOf ct_let ptr len)) (hr : wordOf ct_let rev len = (wordOf ct_let ptr len).reverse)
    (hc : Site (wordOf ct_let ptr len) c) (hx : dist x (levelOf b) ≤ wv R) : ry = pg_sharp ptr rev len c a b R θ → ry < 2 ^ 56 →
    dist (edge (wordOf ct_let ptr len) (cutOf c) x) (levelOf a) ≤ wv ry := by
  unlet pg_sharp
  --> j : ℕ;  j_ : j = c / 4 % 128;  s : ℝ;  s_ : s = pg_sine c θ;  S : ℕ
  --> S_ : S = pg_off (pg_back (len / 2 - j) rev θ (pg_other (ct_let (ptr + (2 * j + 1))) θ s) 0) b + R
  --> e : ℕ
  --> e_ : e = if S < 2 ^ 40 ∧ c < 2 ^ 62 ∧ 2 ≤ c % 4 then ec_edge ptr len c (ec_level b) (1025 * S + 1) else 0
  --> ⊢ (ry = if 4096 ≤ e then pg_off (pg_back j ptr θ s 0) a + (ec_rad e / 1024 + 1) else 2 ^ 56) → …
  intro h lt
  --> h : ry = if 4096 ≤ e then pg_off (pg_back j ptr θ s 0) a + (ec_rad e / 1024 + 1) else 2 ^ 56
  --> lt : ry < 2 ^ 56
  obtain ⟨k, rfl⟩ := (ite_eq_iff.1 h.symm).resolve_right (lt.ne' ·.2)
  --> k : 4096 ≤ e
  --> h : … = if 4096 ≤ e then pg_off (pg_back j ptr θ s 0) a + (ec_rad e / 1024 + 1) else 2 ^ 56
  --> lt : pg_off (pg_back j ptr θ s 0) a + (ec_rad e / 1024 + 1) < 2 ^ 56
  --> ⊢ … ≤ ↑(pg_off (pg_back j ptr θ s 0) a + (ec_rad e / 1024 + 1)) / 2 ^ 60
  obtain ⟨⟨h1, h2, h3⟩, rfl⟩ := (ite_eq_iff.1 e_.symm).resolve_right fun l => absurd (l.2 ▸ k) (by decide)
  --> h1 : S < 2 ^ 40;  h2 : c < 2 ^ 62;  h3 : 2 ≤ c % 4
  --> e_ : … = if S < 2 ^ 40 ∧ c < 2 ^ 62 ∧ 2 ≤ c % 4 then ec_edge ptr len c (ec_level b) (1025 * S + 1) else 0
  --> k : 4096 ≤ ec_edge ptr len c (ec_level b) (1025 * S + 1)
  --> h : pg_off (pg_back j ptr θ s 0) a + (ec_rad (ec_edge ptr len c (ec_level b) (1025 * S + 1)) / 1024 + 1) = if 4096 ≤ ec_edge ptr len c (ec_level b) (1025 * S + 1) then pg_off (pg_back j ptr θ s 0) a + (ec_rad (ec_edge ptr len c (ec_level b) (1025 * S + 1)) / 1024 + 1) else 2 ^ 56
  --> lt : pg_off (pg_back j ptr θ s 0) a + (ec_rad (ec_edge ptr len c (ec_level b) (1025 * S + 1)) / 1024 + 1) < 2 ^ 56
  --> ⊢ … ≤ ↑(pg_off (pg_back j ptr θ s 0) a + (ec_rad (ec_edge ptr len c (ec_level b) (1025 * S + 1)) / 1024 + 1)) / 2 ^ 60
  have odd := hw.2
  --> odd : List.length (wordOf ct_let ptr len) % 2 = 1
  have le := hc.le
  --> le : c / 2 % 256 ≤ List.length (wordOf ct_let ptr len)
  rw [length_wordOf] at odd le
  --> odd : len % 2 = 1;  le : c / 2 % 256 ≤ len
  obtain ⟨pos, hj, hj', hn⟩ : c / 2 % 256 = 2 * j + 1 ∧ 2 * j < len ∧ 2 * (len / 2 - j) < len ∧ len = 2 * j + (2 * (len / 2 - j) + 1) := by
    clear * - j_ odd le h3; omega
  obtain ⟨y1, -, dy⟩ := off_spec (Nat.lt_of_add_right_lt lt)
  --> y1 : |pg_back j ptr θ s 0| ≤ 1
  --> dy : dist (arcsin (pg_back j ptr θ s 0)) (levelOf a) ≤ ↑(pg_off (pg_back j ptr θ s 0) a) / 2 ^ 60
  obtain ⟨x1, S0, dx⟩ := off_spec (Nat.lt_of_add_right_lt (S_.ge.trans_lt (h1.trans (by decide))))
  --> x1 : |pg_back (len / 2 - j) rev θ (pg_other (ct_let (ptr + (2 * j + 1))) θ s) 0| ≤ 1
  --> S0 : 0 < pg_off (pg_back (len / 2 - j) rev θ (pg_other (ct_let (ptr + (2 * j + 1))) θ s) 0) b
  --> dx : dist (arcsin (pg_back (len / 2 - j) rev θ (pg_other (ct_let (ptr + (2 * j + 1))) θ s) 0)) (levelOf b) ≤ ↑(pg_off (pg_back (len / 2 - j) rev θ (pg_other (ct_let (ptr + (2 * j + 1))) θ s) 0) b) / 2 ^ 60
  obtain ⟨s1, L⟩ := back_spec hw.1 hj rfl y1
  --> s1 : |s| ≤ 1;  L : Left (wordOf ct_let ptr len) (2 * j) (arcsin (pg_back j ptr θ s 0)) (arcsin s) θ
  obtain ⟨s2, L'⟩ := back_spec (hr ▸ hw.reverse.1) hj' rfl x1
  --> s2 : |pg_other (ct_let (ptr + (2 * j + 1))) θ s| ≤ 1
  --> L' : Left (wordOf ct_let rev len) (2 * (len / 2 - j)) (arcsin (pg_back (len / 2 - j) rev θ (pg_other (ct_let (ptr + (2 * j + 1))) θ s) 0)) (arcsin (pg_other (ct_let (ptr + (2 * j + 1))) θ s)) θ
  obtain ⟨t1, t2, hit⟩ := left_trk L (hr ▸ L') hw.1 (length_wordOf.trans hn) (other_spec hw.1 hj s1 rfl s2)
  --> t1 : trk (wordOf ct_let ptr len) (arcsin (pg_back j ptr θ s 0)) (arcsin (pg_back (len / 2 - j) rev θ (pg_other (ct_let (ptr + (2 * j + 1))) θ s) 0)) (2 * j) = arcsin s
  --> t2 : trk (wordOf ct_let ptr len) (arcsin (pg_back j ptr θ s 0)) (arcsin (pg_back (len / 2 - j) rev θ (pg_other (ct_let (ptr + (2 * j + 1))) θ s) 0)) (2 * j + 1) = θ
  --> hit : ∀ (j_1 : ℕ), 2 * j_1 < 2 * j → |trk (wordOf ct_let ptr len) (arcsin (pg_back j ptr θ s 0)) (arcsin (pg_back (len / 2 - j) rev θ (pg_other (ct_let (ptr + (2 * j + 1))) θ s) 0)) (2 * j_1)| ≤ π / 2
  clear * - hw hc hx k h2 pos dy dx S0 S_ s1 s_ t1 t2 hit
  generalize arcsin (pg_back j ..) = y, arcsin (pg_back _ rev ..) = z at *
  --> y z : ℝ;  dy : dist y (levelOf a) ≤ ↑(pg_off (pg_back j ptr θ s 0) a) / 2 ^ 60
  --> dx : dist z (levelOf b) ≤ …;  t1 : trk (wordOf ct_let ptr len) y z (2 * j) = arcsin s
  --> t2 : trk (wordOf ct_let ptr len) y z (2 * j + 1) = θ
  --> hit : ∀ (j_1 : ℕ), 2 * j_1 < 2 * j → |trk (wordOf ct_let ptr len) y z (2 * j_1)| ≤ π / 2
  have on : (cutOf c).On (trk (wordOf ct_let ptr len) y z) := by
    rw [cutOf, if_pos h2, Cut.ofCode, if_neg (by clear * - pos; omega), pos]
    --> ⊢ (Cut.miss (2 * j + 1) (decide (c % 2 = 1)) (c / 512)).On (trk (wordOf ct_let ptr len) y z)
    refine ⟨?_, fun i hi => (Nat.lt_succ_iff_lt_or_eq.1 hi).elim (hit i) fun e => e ▸ t1 ▸ abs_le.2 (arcsin_mem_Icc _)⟩
    --> ⊢ (Cut.miss (2 * j + 1) (decide (c % 2 = 1)) (c / 512)).res (trk (wordOf ct_let ptr len) y z) = 0
    obtain e | e := c.mod_two_eq_zero_or_one <;> simp [e, Cut.res, t1, t2, missRes, (sin_arcsin' (abs_le.1 s1)).trans s_, pg_sine, r_eq] <;> ring_nf
  replace S0 : 0 < S := S_ ▸ Nat.add_pos_left S0 _
  have ball := (edge_spec hw.1 (hc.fits hw) ((WBall.id z (R := 1024 * wv S) (by positivity)).move
    (by grw [near_level dx, S_]; push_cast; linarith only [R.cast_nonneg (α := ℝ)])) k).1
  --> ball : InBall (fun z_1 => edge (wordOf ct_let ptr len) (cutOf c) (z + 1024 * (↑S / 2 ^ 60) * z_1)) (ec_edge ptr len c (ec_level b) (1025 * S + 1))
  have small : |(x - z) / (1024 * wv S)| ≤ 1 / 1024 := by
    grw [abs_div, ← dist_eq, dist_triangle_right, hx, dx, add_comm, ← cv_add, ← S_, abs_of_pos (by positivity)]
    --> ⊢ ↑S / 2 ^ 60 / (1024 * (↑S / 2 ^ 60)) ≤ 1 / 1024
    exact le_of_eq (by field)
  have := ball.dist.abs_sub_le inside_zero (small.trans_lt (by norm_num))
  simp only [mul_zero, add_zero, sub_zero, abs_zero, div_one, sub_sub_sub_cancel_right, (hc.fits hw).edge_eq hw.1 on] at this
  --> this : |edge (wordOf ct_let ptr len) (cutOf c) (z + 1024 * (↑S / 2 ^ 60) * ((x - z) / (1024 * (↑S / 2 ^ 60)))) - y| ≤ (↑(ec_rad (ec_edge ptr len c (ec_level b) (1025 * S + 1))) / 2 ^ 60 - |y - fv (ec_mid (ec_edge ptr len c (ec_level b) (1025 * S + 1)))|) * |(x - z) / (1024 * (↑S / 2 ^ 60))|
  grw [mul_div_cancel₀ _ (by positivity), add_sub_cancel, sub_le_self _ (abs_nonneg _), small] at this
  --> this : |edge (wordOf ct_let ptr len) (cutOf c) x - y| ≤ … * (1 / 1024)
  grw [dist_triangle _ y, dy, dist_eq, this]
  --> ⊢ ↑(ec_rad …) / 2 ^ 60 * (1 / 1024) + ↑(pg_off (pg_back j ptr θ s 0) a) / 2 ^ 60 ≤ ↑(pg_off (pg_back j ptr θ s 0) a + (ec_rad (ec_edge ptr len c (ec_level b) (1025 * S + 1)) / 1024 + 1)) / 2 ^ 60
  generalize ec_rad _ = n
  --> n : ℕ  ⊢ ↑n / 2 ^ 60 * (1 / 1024) + … ≤ ↑(pg_off (pg_back j ptr θ s 0) a + (n / 1024 + 1)) / 2 ^ 60
  have := (Nat.cast_lt (α := ℝ)).2 (n.lt_mul_div_succ (b := 1024) (by decide))
  --> this : ↑n < ↑(1024 * (n / 1024 + 1))
  push_cast at this ⊢; /-> this : ↑n < 1024 * (↑(n / 1024) + 1)  ⊢ … ≤ (↑(pg_off (pg_back j ptr θ s 0) a) + (↑(n / 1024) + 1)) / 2 ^ 60 -/ linarith only [this]

theorem cross_spec (hw : IsWord (wordOf ct_let ptr len)) (hr : wordOf ct_let rev len = (wordOf ct_let ptr len).reverse) :
    ry = pg_edge ptr rev len c a b R d → ry < 2 ^ 56 → R < 2 ^ 56 ∧
    Site (wordOf ct_let ptr len) c ∧ cutOf a = .level 0 (levelOf a) ∧
    Cross (wordOf ct_let ptr len) (cutOf c) (levelOf a) (wv ry) (levelOf b) (wv R) := by
  unlet pg_edge
  --> e : ℕ
  --> e_ : e = if R < 2 ^ 56 ∧ pg_site ptr len c = 1 ∧ pg_level a = 1 then ec_edge ptr len c (ec_level b) (R + 1) else 0
  --> ⊢ (ry = if 4096 ≤ e then if d = 0 then fx_mag (fx_sub (ec_mid e) (ec_level a)) + ec_rad e + 1 else pg_sharp ptr rev len c a b R (pg_theta ptr rev len c d) else 2 ^ 56) → …
  rintro rfl h
  --> h : (if 4096 ≤ e then if d = 0 then fx_mag (fx_sub (ec_mid e) (ec_level a)) + ec_rad e + 1 else pg_sharp ptr rev len c a b R (pg_theta ptr rev len c d) else 2 ^ 56) < 2 ^ 56
  --> ⊢ R < 2 ^ 56 ∧ Site (wordOf ct_let ptr len) c ∧ cutOf a = Cut.level 0 (levelOf a) ∧ Cross (wordOf ct_let ptr len) (cutOf c) (levelOf a) (↑(if 4096 ≤ e then … else 2 ^ 56) / 2 ^ 60) (levelOf b) (↑R / 2 ^ 60)
  have k : 4096 ≤ e := by_contra fun k => h.ne (if_neg k)
  obtain ⟨⟨h1, h2, h3⟩, rfl⟩ := (ite_eq_iff.1 e_.symm).resolve_right fun l => absurd (l.2 ▸ k) (by decide)
  --> h1 : R < 2 ^ 56;  h2 : pg_site ptr len c = 1;  h3 : pg_level a = 1
  --> e_ : … = if R < 2 ^ 56 ∧ pg_site ptr len c = 1 ∧ pg_level a = 1 then ec_edge ptr len c (ec_level b) (R + 1) else 0
  --> h : (if 4096 ≤ ec_edge ptr len c (ec_level b) (R + 1) then if d = 0 then fx_mag (fx_sub (ec_mid (ec_edge ptr len c (ec_level b) (R + 1))) (ec_level a)) + ec_rad (ec_edge ptr len c (ec_level b) (R + 1)) + 1 else … else 2 ^ 56) < 2 ^ 56
  --> k : 4096 ≤ ec_edge ptr len c (ec_level b) (R + 1)
  --> ⊢ R < 2 ^ 56 ∧ Site (wordOf ct_let ptr len) c ∧ cutOf a = Cut.level 0 (levelOf a) ∧ Cross (wordOf ct_let ptr len) (cutOf c) (levelOf a) (↑(if 4096 ≤ ec_edge ptr len c (ec_level b) (R + 1) then if d = 0 then fx_mag (fx_sub (ec_mid (ec_edge ptr len c (ec_level b) (R + 1))) (ec_level a)) + ec_rad (ec_edge ptr len c (ec_level b) (R + 1)) + 1 else … else 2 ^ 56) / 2 ^ 60) (levelOf b) (↑R / 2 ^ 60)
  replace h2 := site_spec hw h2
  --> h2 : Site (wordOf ct_let ptr len) c
  refine ⟨h1, h2, (level_le h3).imp_right fun le => ⟨h2.fits hw, le, fun x hx =>
    ⟨_, (edge_at hw.1 (h2.fits hw) (near_level hx) k).imp_left fun l => ?_⟩⟩⟩
  --> le : |levelOf a| ≤ π / 2;  x : ℝ;  hx : dist x (levelOf b) ≤ ↑R / 2 ^ 60
  --> l : |edge (wordOf ct_let ptr len) (cutOf c) x - fv (ec_mid (ec_edge ptr len c (ec_level b) (R + 1)))| ≤ ↑(ec_rad (ec_edge ptr len c (ec_level b) (R + 1))) / 2 ^ 60
  --> ⊢ dist (edge (wordOf ct_let ptr len) (cutOf c) x) (levelOf a) ≤ … / 2 ^ 60
  rw [if_pos k] at h ⊢; split_ifs at h ⊢
  swap; /-> h✝ : ¬d = 0;  h : pg_sharp ptr rev len c a b R (pg_theta ptr rev len c d) < 2 ^ 56  ⊢ … ≤ ↑(pg_sharp ptr rev len c a b R (pg_theta ptr rev len c d)) / 2 ^ 60 -/ · exact sharp_spec hw hr h2 hx rfl h
  --> h✝ : d = 0
  --> h : fx_mag (fx_sub (ec_mid (ec_edge ptr len c (ec_level b) (R + 1))) (ec_level a)) + ec_rad (ec_edge ptr len c (ec_level b) (R + 1)) + 1 < 2 ^ 56
  --> ⊢ … ≤ ↑(… + 1) / 2 ^ 60
  grw [dist_triangle4 _ (fv (ec_mid _)) (fv (ec_level a)), dist_comm _ (levelOf a), dist_eq, l, dist_eq, dist_eq, level_spec]
  --> ⊢ ↑(ec_rad …) / 2 ^ 60 + |fv (ec_mid …) - fv (ec_level a)| + 1 / 2 ^ 60 ≤ ↑(fx_mag (fx_sub (ec_mid (ec_edge ptr len c (ec_level b) (R + 1))) (ec_level a)) + ec_rad (ec_edge ptr len c (ec_level b) (R + 1)) + 1) / 2 ^ 60
  simp only [cv_add, cast_fx_mag, fv_sub, Nat.cast_one]; /-> ⊢ … ≤ 2 ^ 60 * |fv … - fv (ec_level a)| / 2 ^ 60 + ↑(ec_rad …) / 2 ^ 60 + 1 / 2 ^ 60 -/ linarith only

theorem fv_sg : fv (pg_sg q a) = -sg (q % 2 = 1) (fv a) := by unfold pg_sg; /-> ⊢ fv (if q % 2 = 1 then a else fx_neg a) = -sg (decide (q % 2 = 1)) (fv a) -/ split <;> simp [sg, *]

theorem abs_sg_sub : |-sg (q % 2 = 1) y - fv (pg_sg q a)| = |y - fv a| := by rw [fv_sg, neg_sub_neg, ← sg_sub, abs_sg, abs_sub_comm]

theorem le_pos (a : ℕ) : 2 ^ 60 * fv a ≤ fx_pos a := by grw [cast_fx_pos, ← le_max_left]

theorem miss_spec (h : pg_miss l u U (fx_sin s) S = 0) (hu : |x - fv u| ≤ wv U) (hs : |y - fv s| ≤ wv S) :
    missRes 0 (-sg (l % 2 = 1) y) (-sg (l % 2 = 1) x) ≤ 0 := by
  rw [pg_miss, Nat.sub_eq_zero_iff_le] at h
  --> h : 2 * fx_pos (fx_add (pg_sg l (fx_sin s)) (2 ^ 60)) + 2 * S + 5 * U + 120 ≤ 5 * fx_pos (fx_sin (fx_add (pg_sg l u) 905502432259640355))
  generalize e : fx_add (pg_sg l u) _ = v at h
  --> v : ℕ;  e : fx_add (pg_sg l u) 905502432259640355 = v
  --> h : 2 * fx_pos (fx_add (pg_sg l (fx_sin s)) (2 ^ 60)) + 2 * S + 5 * U + 120 ≤ 5 * fx_pos (fx_sin v)
  have h1 : |sin (-sg (l % 2 = 1) y) - fv (pg_sg l (fx_sin s))| ≤ wv S + 16 / 2 ^ 60 := by
    grw [sin_neg, show ∀ d, sin (sg d y) = sg d (sin y) by simp [sg], abs_sg_sub, abs_sub_le _ (sin (fv s)), abs_sin_sub_sin_le, hs,
      abs_sub_comm, fv_sin]
  have h2 : |fv v - (π / 4 + -sg (l % 2 = 1) x)| ≤ wv U + 1 / 2 ^ 60 := by
    rw [← @abs_sg_sub l, abs_le] at hu
    --> hu : -(↑U / 2 ^ 60) ≤ -sg (decide (l % 2 = 1)) x - fv (pg_sg l u) ∧ -sg (decide (l % 2 = 1)) x - fv (pg_sg l u) ≤ ↑U / 2 ^ 60
    rw [← e, fv_add, fv_small (a := 905502432259640355) (by decide), abs_le, Nat.cast_ofNat]
    --> ⊢ -(↑U / 2 ^ 60 + 1 / 2 ^ 60) ≤ fv (pg_sg l u) + 905502432259640355 / 2 ^ 60 - … ∧ fv (pg_sg l u) + 905502432259640355 / 2 ^ 60 - (π / 4 + -sg (decide (l % 2 = 1)) x) ≤ ↑U / 2 ^ 60 + 1 / 2 ^ 60
    lin2 [hu.1, hu.2, pi_gt_d20, pi_lt_d20]
  replace h2 := le_of_abs_le ((abs_sin_sub_sin_le ..).trans h2)
  --> h2 : sin (fv v) - sin (π / 4 + -sg (decide (l % 2 = 1)) x) ≤ ↑U / 2 ^ 60 + 1 / 2 ^ 60
  rw [← Nat.cast_le (α := ℝ), Nat.cast_mul, cast_fx_pos] at h
  --> h : ↑(… + 120) ≤ ↑5 * (2 ^ 60 * max (fv (fx_sin v)) 0)
  push_cast [-Nat.reducePow] at h
  --> h : 2 * ↑(fx_pos …) + 2 * ↑S + 5 * ↑U + 120 ≤ 5 * (2 ^ 60 * max (fv (fx_sin v)) 0)
  have h3 := le_pos (fx_add (pg_sg l (fx_sin s)) (2 ^ 60))
  --> h3 : 2 ^ 60 * fv (fx_add (pg_sg l (fx_sin s)) (2 ^ 60)) ≤ ↑(fx_pos (fx_add (pg_sg l (fx_sin s)) (2 ^ 60)))
  rw [fv_add, fv_one] at h3
  --> h3 : 2 ^ 60 * (fv (pg_sg l (fx_sin s)) + 1) ≤ ↑(fx_pos (fx_add (pg_sg l (fx_sin s)) (2 ^ 60)))
  obtain k | k := max_choice (fv (fx_sin v)) 0 <;> rw [k] at h
  --> h : 2 * ↑(fx_pos (fx_add (pg_sg l (fx_sin s)) (2 ^ 60))) + 2 * ↑S + 5 * ↑U + 120 ≤ 5 * (2 ^ 60 * fv (fx_sin v))
  --> k : max (fv (fx_sin v)) 0 = fv (fx_sin v)
  · rw [missRes, r_eq, Nat.cast_zero]; /-> ⊢ 2 / 5 * (1 + sin (-sg (decide (l % 2 = 1)) y)) - sin (π / 4 + -sg (decide (l % 2 = 1)) x) + 0 * cos (π / 4 + -sg (decide (l % 2 = 1)) x) ≤ 0 -/ linarith only [h, le_of_abs_le h1, h2, h3, le_of_abs_le (fv_sin v)]
  --> h : 2 * ↑(fx_pos (fx_add (pg_sg l (fx_sin s)) (2 ^ 60))) + 2 * ↑S + 5 * ↑U + 120 ≤ 5 * (2 ^ 60 * 0)
  --> k : max (fv (fx_sin v)) 0 = 0
  · rw [mul_zero, mul_zero] at h; /-> h : 2 * ↑(fx_pos (fx_add (pg_sg l (fx_sin s)) (2 ^ 60))) + 2 * ↑S + 5 * ↑U + 120 ≤ 0 -/ exact (h.not_gt (by positivity)).elim

theorem margin_nonneg {v : ℕ → ℝ} {C R : ℕ → ℕ} (hw : IsWord (wordOf ct_let ptr len)) (hv : IsTrack (wordOf ct_let ptr len) v)
    (H : ∀ i ≤ len + 1, |v i - fv (C i)| ≤ wv (R i)) (hi : q / 2 = i) (le : i ≤ len + 1)
    (hl : l = if i % 2 = 1 then ct_let (ptr + i) else 2) (hj : j = i + 2 * ((l + q) % 2) - 1)
    (h : (if l = 2 then fx_pos (pg_sg q (C i)) + R i - ec_half else pg_miss l (C i) (R i) (fx_sin (C j)) (R j)) = 0) :
    0 ≤ margin (wordOf ct_let ptr len) v q := by
  have odd := hw.2
  --> odd : List.length (wordOf ct_let ptr len) % 2 = 1
  rw [length_wordOf] at odd
  --> odd : len % 2 = 1
  rw [margin, hi, site]
  --> ⊢ 0 ≤ sg (decide (q % 2 = 1)) ((siteCut (nth (wordOf ct_let ptr len) i) i (decide (q % 2 = 1))).res v)
  split_ifs at h with k
  --> k : l = 2;  h : fx_pos (pg_sg q (C i)) + R i - ec_half = 0
  · have E up : siteCut (nth (wordOf ct_let ptr len) i) i up = .level i (if up then π / 2 else -(π / 2)) := by
      split_ifs at hl
      --> h✝ : i % 2 = 1;  hl : l = ct_let (ptr + i)
      · rw [nth_wordOf (by omega) (by omega), ← hl, k]; /-> ⊢ siteCut (Letter.ofCode 2) i up = Cut.level i (if up = true then π / 2 else -(π / 2)) -/ rfl
      --> h✝ : ¬i % 2 = 1;  hl : l = 2
      · exact hw.1.siteCut_even (by omega)
    rw [Nat.sub_eq_zero_iff_le, ← Nat.cast_le (α := ℝ), Nat.cast_add, ec_half, Nat.cast_ofNat] at h
    --> h : ↑(fx_pos (pg_sg q (C i))) + ↑(R i) ≤ 1811004864519280710
    rw [E, Cut.res, sg_sub, show ∀ d, sg d (if d then π / 2 else -(π / 2)) = -(π / 2) from Bool.rec rfl rfl]
    --> ⊢ 0 ≤ sg (decide (q % 2 = 1)) (v i) - -(π / 2)
    linarith only [h, le_pos (pg_sg q (C i)), le_of_abs_le ((abs_sg_sub (q := q)).trans_le (H i le)), pi_gt_d20]
  --> k : ¬l = 2;  h : pg_miss l (C i) (R i) (fx_sin (C j)) (R j) = 0
  obtain ⟨e, hl⟩ := (ite_eq_iff.1 hl.symm).resolve_right (k ·.2.symm)
  --> e : i % 2 = 1;  hl : ct_let (ptr + i) = l
  obtain ⟨k, h1, h2⟩ := exists_quad hw e le hl.symm k
  --> k : ℤ;  h1 : nth (wordOf ct_let ptr len) i = Letter.quad k
  --> h2 : ∀ (q : ℕ), (if q % 2 = 1 then k else -k).toNat = (l + q) % 2 * (l / 2 - 4)
  replace h := miss_spec h (H i le) (H j (by clear * - hj e le odd; /-> ⊢ j ≤ len + 1 -/ omega))
  --> h : missRes 0 (-sg (decide (l % 2 = 1)) (v j)) (-sg (decide (l % 2 = 1)) (v i)) ≤ 0
  obtain _ | i := i
  --> hi : q / 2 = 0;  le : 0 ≤ len + 1;  hl✝ : l = if 0 % 2 = 1 then ct_let (ptr + 0) else 2
  --> hj : j = 0 + 2 * ((l + q) % 2) - 1;  e : 0 % 2 = 1;  hl : ct_let (ptr + 0) = l
  --> h1 : nth (wordOf ct_let ptr len) 0 = Letter.quad k
  --> h : missRes 0 (-sg (decide (l % 2 = 1)) (v j)) (-sg (decide (l % 2 = 1)) (v 0)) ≤ 0
  --> ⊢ 0 ≤ sg (decide (q % 2 = 1)) ((siteCut (nth (wordOf ct_let ptr len) 0) 0 (decide (q % 2 = 1))).res v)
  · cases e
  --> hi : q / 2 = i + 1;  le : i + 1 ≤ len + 1
  --> hl✝ : l = if (i + 1) % 2 = 1 then ct_let (ptr + (i + 1)) else 2
  --> hj : j = i + 1 + 2 * ((l + q) % 2) - 1;  e : (i + 1) % 2 = 1;  hl : ct_let (ptr + (i + 1)) = l
  --> h1 : nth (wordOf ct_let ptr len) (i + 1) = Letter.quad k
  --> h : missRes 0 (-sg (decide (l % 2 = 1)) (v j)) (-sg (decide (l % 2 = 1)) (v (i + 1))) ≤ 0
  --> ⊢ 0 ≤ sg (decide (q % 2 = 1)) ((siteCut (nth (wordOf ct_let ptr len) (i + 1)) (i + 1) (decide (q % 2 = 1))).res v)
  have A := h1 ▸ hv.across_eq (i := i) (by rw [h1]; rfl)
  --> A : (Letter.quad k).across (v (i + 1)) = r * (sin (v i) + sin (v (i + 2)))
  have A1 := missRes_sub k (v i) (v (i + 1)) (v (i + 2))
  --> A1 : missRes k.toNat (v i) (v (i + 1)) - missRes (-k).toNat (-v (i + 2)) (-v (i + 1)) = r * (sin (v i) + sin (v (i + 2))) - (Letter.quad k).across (v (i + 1))
  have A2 := missRes_sub k (v (i + 2)) (v (i + 1)) (v i)
  --> A2 : missRes k.toNat (v (i + 2)) (v (i + 1)) - missRes (-k).toNat (-v i) (-v (i + 1)) = r * (sin (v (i + 2)) + sin (v i)) - (Letter.quad k).across (v (i + 1))
  replace h2 := h2 l
  --> h2 : (if l % 2 = 1 then k else -k).toNat = (l + l) % 2 * (l / 2 - 4)
  rw [h1]; rw [hj] at h; rw [Nat.add_mod] at h h2
  --> h : missRes 0 (-sg (decide (l % 2 = 1)) (v (i + 1 + 2 * ((l % 2 + q % 2) % 2) - 1))) … ≤ 0
  --> h2 : (if l % 2 = 1 then k else -k).toNat = (l % 2 + l % 2) % 2 * (l / 2 - 4)
  --> ⊢ 0 ≤ sg (decide (q % 2 = 1)) ((siteCut (Letter.quad k) (i + 1) (decide (q % 2 = 1))).res v)
  clear * - h h2 A A1 A2
  obtain e | e := l.mod_two_eq_zero_or_one <;> obtain e' | e' := q.mod_two_eq_zero_or_one <;>
    simp [e, e', sg, siteCut, Cut.res, -Int.toNat_eq_zero] at h h2 ⊢ <;> simp only [h2] at * <;> linarith only [h, A, A1, A2]

theorem prod_uv (f : ℕ → ℕ) (n : ℕ) : ∏ k ∈ .range n, uv (f k) ≤ uv (ub_one + ∑ k ∈ .range n, f k - ub_one * n) := by
  simp only [ub_real, ← exp_sum, ← Finset.sum_mul, Finset.sum_sub_distrib, Finset.sum_const, Finset.card_range, nsmul_eq_mul']
  --> ⊢ rexp ((∑ x ∈ Finset.range n, ↑(f x) - ↑ub_one * ↑n) * ub_step) ≤ rexp ((↑… - ↑ub_one) * ub_step)
  refine exp_le_exp.2 (mul_le_mul_of_nonneg_right (sub_le_sub_iff.2 ?_) ub_step_pos.le)
  --> ⊢ ∑ x ∈ Finset.range n, ↑(f x) + ↑ub_one ≤ ↑(ub_one + ∑ k ∈ Finset.range n, f k - ub_one * n) + ↑ub_one * ↑n
  norm_cast; /-> ⊢ ∑ x ∈ Finset.range n, f x + ub_one ≤ ub_one + ∑ x ∈ Finset.range n, f x - ub_one * n + ub_one * n -/ omega

theorem box_spec (hw : IsWord (wordOf ct_let ptr len)) (h3 : 3 ≤ len) (hy : |y - fv Y| ≤ wv ry) (hx : |x - fv X| ≤ wv rx) :
    e = pg_box ptr len Y ry X rx c d area J → (e / 2 < 2 ^ 41 → |dens (wordOf ct_let ptr len) y x| ≤ 4 * (uv (e / 2) / uv area)) ∧
    (e % 2 = 0 → ∀ q < 2 * len + 4, ¬(q = c ∨ q = d) → 0 ≤ margin (wordOf ct_let ptr len) (trk (wordOf ct_let ptr len) y x) q) := by
  unlet pg_box
  --> ep : ℕ;  ep_ : ep = 0;  en : ℕ;  en_ : en = len;  em : ℕ;  em_ : em = (en + 3 - ep) / 2;  eD : ℕ → ℕ
  --> eD_ : eD = fun ei => if ei = 0 then Y else if en < ei then X else ec_dir (ct_let (ptr + ei))
  --> eG : ℕ → ℕ
  --> eG_ : eG = fun ei => if ei = 0 ∨ en < ei then eD ei else if (ei + ep) % 2 = 1 then ec_g (ct_let (ptr + ei)) else fw_add (eD ei) (fw_sar (fw_add (eD (ei - 1)) (eD (ei + 1))) 1)
  --> eUX : ℕ → ℕ
  --> eUX_ : eUX = fun ei => if ei = 0 ∨ en < ei then 0 else fw_max (fw_min (fw_shl (pg_box.eU J ep en em eG ei) 30) (2 ^ 60)) (15 * 2 ^ 60)
  --> eUA : ℕ → ℕ
  --> eUA_ : eUA = fun ei => if (ei + ep) % 2 = 1 then eUX ei else if ei = 0 ∨ en < ei then eD ei else fx_add (eD ei) (fx_divn (fx_add (fx_add (eD (ei - 1)) (eUX (ei - 1))) (fx_add (eD (ei + 1)) (eUX (ei + 1)))) 2)
  --> eVX : ℕ → ℕ
  --> eVX_ : eVX = fun ei => if ei = 0 ∨ en < ei then 0 else fw_add (eUA ei) (fw_shl (pg_box.eV ep en em eG eUA ei) 4)
  --> eVA : ℕ → ℕ
  --> eVA_ : eVA = fun ei => if (ei + ep) % 2 = 1 then eVX ei else if ei = 0 ∨ en < ei then eD ei else fx_add (eD ei) (fx_divn (fx_add (fx_add (eD (ei - 1)) (eVX (ei - 1))) (fx_add (eD (ei + 1)) (eVX (ei + 1)))) 2)
  --> eS : ℕ → ℕ;  eS_ : eS = fun ei => fx_sin (eVA ei);  eQ : ℕ → ℕ
  --> eQ_ : eQ = fun ei => ec_pair (fx_cos (eVA ei)) (eS ei);  eE : ℕ → ℕ
  --> eE_ : eE = fun ei => if (ei + ep) % 2 = 1 ∧ ei ≠ 0 ∧ fx_mag (eVA ei) ≤ 2 ^ 60 then ec_res (eS (ei - 1)) (eS ei) (eS (ei + 1)) (eG ei) else 2 ^ 60
  --> eC : ℕ → ℕ;  eC_ : eC = fun ei => if (ei + ep) % 2 = 1 then fx_add (eD ei) (eVA ei) else eVA ei
  --> z : ℕ;  z_ : z = max ry rx / 2 ^ 30 + 6;  pull : ℕ → ℕ → ℕ
  --> pull_ : pull = fun i j => if i % 2 = 0 then 2 ^ 29 else ec_up (ec_gup (eG i)) (ec_c (eQ j) + z)
  --> eR : ℕ → ℕ;  eR_ : eR = fun i => pg_box.B len ry rx eQ eE z pull (len + 1 - i);  eB : ℕ → ℕ
  --> eB_ : eB = fun ei => have er := eR ei; have ea := eR (ei - 1); have eb := eR (min ei en + 1); if 2 ^ 61 ≤ max er (max ea eb) then 0 else if (ei + ep) % 2 = 1 ∧ ei ≠ 0 ∧ ei ≤ en then ec_flight (eQ ei) er (ec_sine (eQ (ei - 1)) ea + ec_sine (eQ (ei + 1)) eb) (ec_gup (eG ei)) (eE ei) else if ei = 0 ∨ en < ei ∨ ea + eb + 4 ≤ 2 * er then ec_cosine (eQ ei) er else 0
  --> ebad : ℕ
  --> ebad_ : ebad = ry - eR 0 + (rx - eR (en + 1)) + ∑ ei ∈ Finset.range (en + 2), if eB ei = 0 then 1 else 0
  --> fails : ℕ → ℕ
  --> fails_ : fails = fun q => have i := q / 2; have l := if i % 2 = 1 then ct_let (ptr + i) else 2; have j := i + 2 * ((l + q) % 2) - 1; if q = c ∨ q = d then 0 else min 1 (if l = 2 then fx_pos (pg_sg q (eC i)) + eR i - ec_half else pg_miss l (eC i) (eR i) (fx_sin (eC j)) (eR j))
  --> factor : ℕ → ℕ
  --> factor_ : factor = fun i => if i % 2 = 0 then ub_mul (ub_nat (eB i)) pg_unit else ub_mul (ub_inv (max (2 ^ 30) (eB i - (3 * eB (i - 1) / 2 + 1 + eB (i + 1))))) pg_big
  --> run : ℕ → ℕ → ℕ
  --> run_ : run = fun a n => ub_one + ∑ k ∈ Finset.range n, factor (2 * k + a) - ub_one * n;  dens : ℕ → ℕ
  --> dens_ : dens = fun n => ub_mul (ub_mul (run 0 (n + 3)) (run 3 n)) (ub_pow (ub_mul (run 1 (n + 2)) (run 2 (n + 1))) 2)
  --> ⊢ (e = if ebad ≠ 0 then pg_bad else (2 * if 2 ≤ c ∧ d / 2 ≤ len then ub_mul area (dens (len / 2 - 1)) else 2 ^ 41) + min 1 (∑ q ∈ Finset.range (2 * len + 4), fails q)) → (e / 2 < 2 ^ 41 → |L.dens (wordOf ct_let ptr len) y x| ≤ 4 * (uv (e / 2) / uv area)) ∧ …
  subst ep en
  --> eE_ : eE = fun ei => if (ei + 0) % 2 = 1 ∧ ei ≠ 0 ∧ fx_mag (eVA ei) ≤ 2 ^ 60 then … else 2 ^ 60
  --> eC_ : eC = fun ei => if (ei + 0) % 2 = 1 then fx_add (eD ei) (eVA ei) else eVA ei
  --> eD_ : eD = fun ei => if ei = 0 then Y else if len < ei then X else ec_dir (ct_let (ptr + ei))
  --> ebad_ : ebad = ry - eR 0 + (rx - eR (len + 1)) + ∑ ei ∈ Finset.range (len + 2), if eB ei = 0 then 1 else 0
  --> em_ : em = (len + 3 - 0) / 2
  --> eG_ : eG = fun ei => if ei = 0 ∨ len < ei then eD ei else if (ei + 0) % 2 = 1 then ec_g (ct_let (ptr + ei)) else …
  --> eUX_ : eUX = fun ei => if ei = 0 ∨ len < ei then 0 else fw_max (fw_min (fw_shl (pg_box.eU J 0 len em eG ei) 30) (2 ^ 60)) (15 * 2 ^ 60)
  --> eUA_ : eUA = fun ei => if (ei + 0) % 2 = 1 then eUX ei else if ei = 0 ∨ len < ei then eD ei else …
  --> eVX_ : eVX = fun ei => if ei = 0 ∨ len < ei then 0 else fw_add (eUA ei) (fw_shl (pg_box.eV 0 len em eG eUA ei) 4)
  --> eVA_ : eVA = fun ei => if (ei + 0) % 2 = 1 then eVX ei else if ei = 0 ∨ len < ei then eD ei else …
  --> eB_ : eB = fun ei => have er := eR ei; have ea := eR (ei - 1); have eb := eR (min ei len + 1); if 2 ^ 61 ≤ max er (max ea eb) then 0 else if (ei + 0) % 2 = 1 ∧ ei ≠ 0 ∧ ei ≤ len then … else if ei = 0 ∨ len < ei ∨ ea + eb + 4 ≤ 2 * er then ec_cosine (eQ ei) er else 0
  by_cases ok : ebad = 0
  swap; /-> ok : ¬ebad = 0 -/ · rw [if_pos ok]; rintro rfl; /-> ⊢ (pg_bad / 2 < 2 ^ 41 → … ≤ 4 * (uv (pg_bad / 2) / uv area)) ∧ (pg_bad % 2 = 0 → …) -/ exact ⟨(absurd · (by decide)), (absurd · (by decide))⟩
  --> ok : ebad = 0
  obtain ⟨-, -, ball, hb, hl⟩ := (centre ⟨eD_, ⟨_, eG_⟩, ⟨_, eVX_⟩, eVA_, eS_, eQ_, eE_, eC_⟩).box (X := ℝ) ⟨eB_, ebad_⟩ ok hw.1
    ((WBall.const y).move (by rwa [zero_add])) ((WBall.const x).move (by rwa [zero_add]))
  --> ball : ∀ i ≤ List.length (wordOf ct_let ptr len) + 1, WBall (fun x_1 => trk (wordOf ct_let ptr len) y x i) (fv (eC i)) (↑(eR i) / 2 ^ 60)
  --> hb : ∀ i ≤ List.length (wordOf ct_let ptr len) + 1, (i + 0) % 2 = 0 → WLe (fun z => bb (trk (wordOf ct_let ptr len) y x i)) (↑(eB i) / 2 ^ 30 / 5)
  --> hl : ∀ (i : ℕ), 0 < i → i ≤ List.length (wordOf ct_let ptr len) → (i + 0) % 2 = 1 → WGe (fun z => (nth (wordOf ct_let ptr len) i).along (trk (wordOf ct_let ptr len) y x i)) (↑(eB i) / 2 ^ 30 / 5)
  have odd := hw.2
  --> odd : List.length (wordOf ct_let ptr len) % 2 = 1
  rw [length_wordOf] at ball hb hl odd
  --> ball : ∀ i ≤ len + 1, WBall (fun x_1 => trk (wordOf ct_let ptr len) y x i) (fv (eC i)) (↑(eR i) / 2 ^ 60)
  --> hb : ∀ i ≤ len + 1, (i + 0) % 2 = 0 → WLe (fun z => bb (trk (wordOf ct_let ptr len) y x i)) (↑(eB i) / 2 ^ 30 / 5)
  --> hl : ∀ (i : ℕ), 0 < i → i ≤ len → …;  odd : len % 2 = 1
  rw [if_neg (not_not.2 ok)]
  --> ⊢ e = (2 * if 2 ≤ c ∧ d / 2 ≤ len then ub_mul area (dens (len / 2 - 1)) else 2 ^ 41) + min 1 (∑ q ∈ Finset.range (2 * len + 4), fails q) → (e / 2 < 2 ^ 41 → |L.dens (wordOf ct_let ptr len) y x| ≤ 4 * (uv (e / 2) / uv area)) ∧ (e % 2 = 0 → ∀ q < 2 * len + 4, ¬(q = c ∨ q = d) → 0 ≤ margin (wordOf ct_let ptr len) (trk (wordOf ct_let ptr len) y x) q)
  clear * - hw h3 odd ball hb hl fails_ factor_ run_ dens_
  intro he
  --> he : e = (2 * if 2 ≤ c ∧ d / 2 ≤ len then ub_mul area (dens (len / 2 - 1)) else 2 ^ 41) + min 1 (∑ q ∈ Finset.range (2 * len + 4), fails q)
  obtain ⟨h1, h2⟩ := (by omega : ∀ {e a s : ℕ}, e = 2 * a + min 1 s → a = e / 2 ∧ (e % 2 = 0 → s = 0)) he
  --> h1 : (if 2 ≤ c ∧ d / 2 ≤ len then ub_mul area (dens (len / 2 - 1)) else 2 ^ 41) = e / 2
  --> h2 : e % 2 = 0 → ∑ q ∈ Finset.range (2 * len + 4), fails q = 0
  clear he
  refine ⟨fun h => ?_, fun h q hq n => ?_⟩
  swap
  --> h : e % 2 = 0;  q : ℕ;  hq : q < 2 * len + 4;  n : ¬(q = c ∨ q = d)
  --> ⊢ 0 ≤ margin (wordOf ct_let ptr len) (trk (wordOf ct_let ptr len) y x) q
  · have := Finset.sum_eq_zero_iff.1 (h2 h) q (Finset.mem_range.2 hq)
    --> this : fails q = 0
    simp only [fails_, if_neg n, Nat.min_eq_zero_iff, one_ne_zero, false_or] at this
    --> this : (if (if q / 2 % 2 = 1 then ct_let (ptr + q / 2) else 2) = 2 then fx_pos (pg_sg q (eC (q / 2))) + eR (q / 2) - ec_half else pg_miss (if q / 2 % 2 = 1 then ct_let (ptr + q / 2) else 2) (eC (q / 2)) (eR (q / 2)) (fx_sin (eC (q / 2 + 2 * (((if q / 2 % 2 = 1 then ct_let (ptr + q / 2) else 2) + q) % 2) - 1))) (eR (q / 2 + 2 * (((if q / 2 % 2 = 1 then ct_let (ptr + q / 2) else 2) + q) % 2) - 1))) = 0
    exact margin_nonneg hw (hw.1.isTrack y x) (ball · · |>.abs_le inside_zero) rfl (by omega) rfl rfl this
  --> h : e / 2 < 2 ^ 41  ⊢ |L.dens (wordOf ct_let ptr len) y x| ≤ 4 * (uv (e / 2) / uv area)
  rw [← ((ite_eq_iff.1 h1).resolve_right (h.ne' ·.2)).2]
  --> ⊢ |L.dens (wordOf ct_let ptr len) y x| ≤ 4 * (uv (ub_mul area (dens (len / 2 - 1))) / uv area)
  clear h1 h2 h
  obtain ⟨n, hn⟩ : ∃ n, len = 2 * n + 3 := ⟨len / 2 - 1, by omega⟩
  replace hb k (h : k < n + 3) : |bAt 0 (trk (wordOf ct_let ptr len) y x) k| ≤ bv (eB (2 * k)) := (hb _ (by omega) (by omega)).abs_le inside_zero
  refine (abs_dens_le (n := n) (f := fun i => uv (factor i)) (P := fun a n => uv (run a n)) hw.1 (by simpa) (fun k h => ?_) (fun k h => ?_)
    fun _ _ => run_ ▸ prod_uv ..).trans ?_ <;> simp only [factor_, dens_]
  --> k : ℕ;  h : k < n + 3
  --> ⊢ ‖bAt 0 (trk (wordOf ct_let ptr len) y x) k‖ ≤ uv (if 2 * k % 2 = 0 then ub_mul (ub_nat (eB (2 * k))) pg_unit else ub_mul (ub_inv (max (2 ^ 30) (eB (2 * k) - (3 * eB (2 * k - 1) / 2 + 1 + eB (2 * k + 1))))) pg_big)
  · grw [norm_eq_abs, hb k h, if_pos (by omega), ← uv_mul, ← uv_nat, pg_unit, ← uv_inv]; push_cast; /-> ⊢ ↑(eB (2 * k)) / 2 ^ 30 / 5 ≤ ↑(eB (2 * k)) * (1 / 5368709120) -/ linarith only
  --> k : ℕ;  h : k < n + 2
  --> ⊢ (low (ellAt 0 (wordOf ct_let ptr len) (trk (wordOf ct_let ptr len) y x)) (bAt 0 (trk (wordOf ct_let ptr len) y x)) k)⁻¹ ≤ uv (if (2 * k + 1) % 2 = 0 then ub_mul (ub_nat (eB (2 * k + 1))) pg_unit else ub_mul (ub_inv (max (2 ^ 30) (eB (2 * k + 1) - (3 * eB (2 * k + 1 - 1) / 2 + 1 + eB (2 * k + 1 + 1))))) pg_big)
  · grw [if_neg (by omega), ← uv_mul, pg_big, ← uv_nat, ← uv_inv, one_div_mul_eq_div, ← inv_div, Nat.add_sub_cancel]
    --> ⊢ … ≤ (↑(max (2 ^ 30) (eB (2 * k + 1) - (3 * eB (2 * k) / 2 + 1 + eB (2 * k + 1 + 1)))) / ↑(5 * 2 ^ 30))⁻¹
    refine inv_anti₀ (by positivity) (le_max_iff.2 ?_)
    --> ⊢ … / ↑(5 * 2 ^ 30) ≤ 1 / 5 ∨ ↑(max (2 ^ 30) (eB (2 * k + 1) - (3 * eB (2 * k) / 2 + 1 + eB (2 * k + 1 + 1)))) / ↑(5 * 2 ^ 30) ≤ ellAt 0 (wordOf ct_let ptr len) (trk (wordOf ct_let ptr len) y x) k - (3 / 2 * |bAt 0 (trk (wordOf ct_let ptr len) y x) k| + |bAt 0 (trk (wordOf ct_let ptr len) y x) (k + 1)|)
    generalize e : max (2 ^ 30 : ℕ) _ = p
    --> p : ℕ;  e : max (2 ^ 30) (eB (2 * k + 1) - (3 * eB (2 * k) / 2 + 1 + eB (2 * k + 1 + 1))) = p
    --> ⊢ ↑p / ↑(5 * 2 ^ 30) ≤ 1 / 5 ∨ ↑p / ↑(5 * 2 ^ 30) ≤ …
    obtain rfl | e : p = 2 ^ 30 ∨ 2 * p + 3 * eB (2 * k) + 2 * eB (2 * (k + 1)) ≤ 2 * eB (2 * k + 1) := by
      rw [show 2 * (k + 1) = 2 * k + 1 + 1 from rfl]; /-> ⊢ p = 2 ^ 30 ∨ 2 * p + 3 * eB (2 * k) + 2 * eB (2 * k + 1 + 1) ≤ 2 * eB (2 * k + 1) -/ omega
    --> ⊢ ↑(2 ^ 30) / ↑(5 * 2 ^ 30) ≤ 1 / 5 ∨ ↑(2 ^ 30) / ↑(5 * 2 ^ 30) ≤ …
    · norm_num
    have : _ ≤ ellAt 0 _ (trk _ y x) k := (hl (2 * k + 1) (by omega) (by omega) (by omega)).le inside_zero
    --> this : ↑(eB (2 * k + 1)) / 2 ^ 30 / 5 ≤ ellAt 0 (wordOf ct_let ptr len) (trk (wordOf ct_let ptr len) y x) k
    rify at e ⊢
    --> e : 2 * ↑p + 3 * ↑(eB (2 * k)) + 2 * ↑(eB (2 * (k + 1))) ≤ 2 * ↑(eB (2 * k + 1))
    --> ⊢ ↑p / (5 * 2 ^ 30) ≤ 1 / 5 ∨ ↑p / (5 * 2 ^ 30) ≤ …
    exact .inr (by linarith only [e, this, hb k (by omega), hb (k + 1) (by omega)])
  --> ⊢ 4 * (uv (run 0 (n + 3)) * uv (run 3 n) * (uv (run 1 (n + 2)) * uv (run 2 (n + 1))) ^ 2) ≤ 4 * (uv (ub_mul area (ub_mul (ub_mul (run 0 (len / 2 - 1 + 3)) (run 3 (len / 2 - 1))) (ub_pow (ub_mul (run 1 (len / 2 - 1 + 2)) (run 2 (len / 2 - 1 + 1))) 2))) / uv area)
  · grw [← uv_mul, ← uv_mul, ← uv_mul, ← uv_pow, ← uv_mul, mul_div_cancel_left₀ _ (uv_pos _).ne', show len / 2 - 1 = n by omega]

theorem res_flip (hw : IsWord w) (h : i + j = w.length + 1) (n : nth w i ≠ .axis) :
    (site w.reverse j up).res (trk w.reverse x y) = 0 ↔ (site w i (up ^^ (nth w i).isFlight)).res (trk w y x) = 0 := by
  have h' := (add_comm ..).trans h
  --> h' : j + i = List.length w + 1
  rw [site, site, nth_reverse h']
  --> ⊢ (siteCut (nth w i) j up).res (trk (List.reverse w) x y) = 0 ↔ (siteCut (nth w i) i (up ^^ (nth w i).isFlight)).res (trk w y x) = 0
  cases e : nth w i
  case axis => exact (n e).elim
  case quad => simp [hw.1.res_reverse h e, Letter.isFlight]
  --> e : nth w i = Letter.stop
  --> ⊢ (siteCut Letter.stop j up).res (trk (List.reverse w) x y) = 0 ↔ (siteCut Letter.stop i (up ^^ Letter.stop.isFlight)).res (trk w y x) = 0
  all_goals simp only [siteCut, Cut.res, hw.1.trk_reverse h', Letter.isFlight, Bool.xor_false]

theorem Site.jointVal_eq (hc : Site w c) (hd : Site w.reverse d) (hw : IsWord w) (h1 : (cutOf c).On (trk w y x))
    (h2 : c % 512 = pg_flip w.length d ∨ Compat w (cutOf c) (cutOf d) ∧ (cutOf d).On (trk w.reverse x y))
    (h : ∀ q < 2 * w.length + 4, ¬(q = c % 512 ∨ q = pg_flip w.length d) → 0 ≤ margin w (trk w y x) q) :
    jointVal w (cutOf c) (cutOf d) y x = cornerVal w (cutOf c) (cutOf d) - pot w c d +
      (-1) ^ (c + d) * (((c + d + d / 2) % 2 : ℕ) * (trueVal w / 2)) := by
  have hj := w.length_reverse ▸ hd.le
  --> hj : d / 2 % 256 ≤ List.length w
  generalize e : pg_flip .. = q at h h2
  --> q : ℕ;  e : pg_flip (List.length w) d = q
  --> h : ∀ q_1 < 2 * List.length w + 4, ¬(q_1 = c % 512 ∨ q_1 = q) → 0 ≤ margin w (trk w y x) q_1
  --> h2 : c % 512 = q ∨ Compat w (cutOf c) (cutOf d) ∧ (cutOf d).On (trk (List.reverse w) x y)
  rw [pg_flip] at e
  --> e : 2 * (List.length w + 1 - d / 2 % 256) + (d + d / 2) % 2 = q
  have E : q / 2 + d / 2 % 256 = w.length + 1 := by omega
  have N := nth_reverse ((add_comm ..).trans E)
  --> N : nth (List.reverse w) (d / 2 % 256) = nth w (q / 2)
  have B : (decide (d % 2 = 1) ^^ (nth w.reverse (d / 2 % 256)).isFlight) = decide (q % 2 = 1) := by
    rw [isFlight_eq hw.reverse hd.le.step, Bool.eq_iff_iff, Bool.xor_iff_ne, Ne, decide_eq_decide, decide_eq_true_eq]; /-> ⊢ ¬(d % 2 = 1 ↔ d / 2 % 256 % 2 = 1) ↔ q % 2 = 1 -/ omega
  have F := @res_flip _ _ _ y x (d % 2 = 1) hw E (N ▸ hd.ne)
  --> F : (site (List.reverse w) (d / 2 % 256) (decide (d % 2 = 1))).res (trk (List.reverse w) x y) = 0 ↔ (site w (q / 2) (decide (d % 2 = 1) ^^ (nth w (q / 2)).isFlight)).res (trk w y x) = 0
  rw [← N, B] at F
  --> F : … ↔ (site w (q / 2) (decide (q % 2 = 1))).res (trk w y x) = 0
  rw [pot, sub_sub_cancel]
  --> ⊢ jointVal w (cutOf c) (cutOf d) y x = kapL w (c / 2 % 256) (decide (c % 2 = 1)) + kapR w (d / 2 % 256) (decide (d % 2 = 1)) + …
  simp only [hc.eq, hd.eq] at h1 h2 ⊢
  --> h1 : (site w (c / 2 % 256) (decide (c % 2 = 1))).On (trk w y x)
  --> h2 : c % 512 = q ∨ Compat w (site w (c / 2 % 256) (decide (c % 2 = 1))) (site (List.reverse w) (d / 2 % 256) (decide (d % 2 = 1))) ∧ (site (List.reverse w) (d / 2 % 256) (decide (d % 2 = 1))).On (trk (List.reverse w) x y)
  --> ⊢ jointVal w (site w (c / 2 % 256) (decide (c % 2 = 1))) (site (List.reverse w) (d / 2 % 256) (decide (d % 2 = 1))) y x = …
  have z1 := h1.1
  --> z1 : (site w (c / 2 % 256) (decide (c % 2 = 1))).res (trk w y x) = 0
  rw [← Nat.mod_mul_right_div_self, ← Nat.mod_mul_right_mod c 2 256] at z1
  --> z1 : (site w (c % (2 * 256) / 2) (decide (c % (2 * 256) % 2 = 1))).res (trk w y x) = 0
  have z2 := h2.elim (fun k => F.2 (k ▸ z1)) (·.2.1)
  --> z2 : (site (List.reverse w) (d / 2 % 256) (decide (d % 2 = 1))).res (trk (List.reverse w) x y) = 0
  have A : WAdm w y x := wadm_of_res hw <| forall_res_of_le (Φ := (0 ≤ ·)) hw fun i hi up => by
    --> i : ℕ;  hi : i ≤ List.length w + 1;  up : Bool  ⊢ 0 ≤ sg up ((site w i up).res (trk w y x))
    obtain ⟨p, rfl, rfl⟩ : ∃ p, p / 2 = i ∧ decide (p % 2 = 1) = up := ⟨.bit up i, by simp [Nat.bit_div_two]⟩
    --> ⊢ 0 ≤ sg (decide (p % 2 = 1)) ((site w (p / 2) (decide (p % 2 = 1))).res (trk w y x))
    refine (em' _).elim (h p (by omega)) ?_
    --> ⊢ p = c % 512 ∨ p = q → 0 ≤ sg (decide (p % 2 = 1)) ((site w (p / 2) (decide (p % 2 = 1))).res (trk w y x))
    rintro (rfl | rfl)
    --> hi : c % 512 / 2 ≤ List.length w + 1
    --> ⊢ 0 ≤ sg (decide (c % 512 % 2 = 1)) ((site w (c % 512 / 2) (decide (c % 512 % 2 = 1))).res (trk w y x))
    exacts [by rw [z1, sg_zero], by rw [F.1 z2, sg_zero]]
  rw [Arc.jointVal_eq ⟨A, A.on_iff.1 h1⟩ ⟨A.reverse, A.reverse.on_iff.1 ⟨z2, fun _ _ => A.reverse.run.abs_le _⟩⟩ hc.le hj
    (h2.imp (fun k => by rw [B, decide_eq_decide]; omega) (·.1)), B, neg_one_pow_eq_pow_mod_two, Nat.add_mod c,
    show (c + d + d / 2) % 2 = (c % 2 + q % 2) % 2 by omega]
  --> ⊢ (… + if decide (q % 2 = 1) = decide (c % 2 = 1) then 0 else sg (decide (c % 2 = 1)) (sg (decide (d % 2 = 1)) (trueVal w / 2))) = kapL w (c / 2 % 256) (decide (c % 2 = 1)) + kapR w (d / 2 % 256) (decide (d % 2 = 1)) + (-1) ^ ((c % 2 + d % 2) % 2) * (↑((c % 2 + q % 2) % 2) * (trueVal w / 2))
  obtain e | e := c.mod_two_eq_zero_or_one <;> obtain f | f := d.mod_two_eq_zero_or_one <;>
    obtain g | g := q.mod_two_eq_zero_or_one <;> rw [e, f, g] <;> simp [sg]

structure Good (t : ℕ) : Prop where
  word : IsWord (ccWord t)
  rev : wordOf ct_let (cc_ptr (2 * t + 1)) (cc_len t) = (ccWord t).reverse

theorem Good.joint (H : Good t) : pg_joint t c a d b R J = s → letI Q := pot (ccWord t)
    (s / 2 < 2 ^ 41 → |(if R = 0 then 0 else Q c d) - Q a d - Q c b + Q a b| ≤ uv (s / 2)) ∧
    (s % 2 = 0 → R ≠ 0 → Q c d = (-1) ^ (c + d) * (((c + d + d / 2) % 2 : ℕ) * (trueVal (ccWord t) / 2))) := by
  obtain ⟨hw, rev⟩ := H
  --> hw : IsWord (ccWord t);  rev : wordOf ct_let (cc_ptr (2 * t + 1)) (cc_len t) = List.reverse (ccWord t)
  unlet pg_joint
  --> len : ℕ;  len_ : len = cc_len t;  z : ℕ;  z_ : z = J % 2 * (c / 2 % 2) * (d / 2 % 2);  ry : ℕ
  --> ry_ : ry = pg_edge (cc_ptr (2 * t)) (cc_ptr (2 * t + 1)) len c a b R (z * if R = 0 then b else d)
  --> rx : ℕ
  --> rx_ : rx = pg_edge (cc_ptr (2 * t + 1)) (cc_ptr (2 * t)) len d b a ry (z * if R = 0 then a else c)
  --> area : ℕ
  --> area_ : area = ub_mul (ub_mul (ub_nat (4 * ry)) ub_ulp) (ub_mul (ub_nat (2 * min R rx + rx)) ub_ulp)
  --> e : ℕ
  --> e_ : e = if rx < 2 ^ 56 ∧ 3 ≤ len ∧ (R = 0 ∧ c % 512 = pg_flip len d ∨ R ≠ 0 ∧ rx ≤ R ∧ pg_order len c d = 1) then pg_box (cc_ptr (2 * t)) len (ec_level a) (ry + 1) (ec_level b) (rx + 1) (c % 512) (pg_flip len d) area J else pg_bad
  --> ⊢ (if R ≠ 0 ∨ e % 2 = 0 then e else pg_bad) = s → …
  subst len_
  --> ry_ : ry = pg_edge (cc_ptr (2 * t)) (cc_ptr (2 * t + 1)) (cc_len t) c a b R (z * if R = 0 then b else d)
  --> rx_ : rx = pg_edge (cc_ptr (2 * t + 1)) (cc_ptr (2 * t)) (cc_len t) d b a ry (z * if R = 0 then a else c)
  --> e_ : e = if rx < 2 ^ 56 ∧ 3 ≤ cc_len t ∧ (R = 0 ∧ c % 512 = pg_flip (cc_len t) d ∨ R ≠ 0 ∧ rx ≤ R ∧ pg_order (cc_len t) c d = 1) then pg_box (cc_ptr (2 * t)) (cc_len t) (ec_level a) (ry + 1) (ec_level b) (rx + 1) (c % 512) (pg_flip (cc_len t) d) area J else pg_bad
  intro h
  --> h : (if R ≠ 0 ∨ e % 2 = 0 then e else pg_bad) = s
  by_cases bad : pg_bad = s
  --> bad : pg_bad = s
  · subst bad; /-> h : (if R ≠ 0 ∨ e % 2 = 0 then e else pg_bad) = pg_bad  ⊢ (pg_bad / 2 < 2 ^ 41 → … ≤ uv (pg_bad / 2)) ∧ (pg_bad % 2 = 0 → …) -/ exact ⟨(absurd · (by decide)), (absurd · (by decide))⟩
  --> bad : ¬pg_bad = s
  obtain ⟨even, rfl⟩ := (ite_eq_iff.1 h).resolve_right (bad ·.2)
  --> even : R ≠ 0 ∨ e % 2 = 0;  h : (if R ≠ 0 ∨ e % 2 = 0 then e else pg_bad) = e;  bad : ¬pg_bad = e
  --> ⊢ (e / 2 < 2 ^ 41 → … ≤ uv (e / 2)) ∧ (e % 2 = 0 → …)
  obtain ⟨⟨k, h3, hR⟩, he⟩ := (ite_eq_iff.1 e_.symm).resolve_right (bad ·.2)
  --> he : pg_box (cc_ptr (2 * t)) (cc_len t) (ec_level a) (ry + 1) (ec_level b) (rx + 1) (c % 512) (pg_flip (cc_len t) d) area J = e
  --> k : rx < 2 ^ 56;  h3 : 3 ≤ cc_len t
  --> hR : R = 0 ∧ c % 512 = pg_flip (cc_len t) d ∨ R ≠ 0 ∧ rx ≤ R ∧ pg_order (cc_len t) c d = 1
  obtain ⟨k, hd, eb, X⟩ := rev ▸ cross_spec (rev ▸ hw.reverse) (List.reverse_eq_iff.1 rev.symm) rx_ k
  --> k : ry < 2 ^ 56;  hd : Site (List.reverse (ccWord t)) d;  eb : cutOf b = Cut.level 0 (levelOf b)
  --> X : Cross (List.reverse (ccWord t)) (cutOf d) (levelOf b) (↑rx / 2 ^ 60) (levelOf a) (↑ry / 2 ^ 60)
  obtain ⟨-, hc, ea, Y⟩ := cross_spec hw rev ry_ k
  --> hc : Site (wordOf ct_let (cc_ptr (2 * t)) (cc_len t)) c;  ea : cutOf a = Cut.level 0 (levelOf a)
  --> Y : Cross (wordOf ct_let (cc_ptr (2 * t)) (cc_len t)) (cutOf c) (levelOf a) (↑ry / 2 ^ 60) (levelOf b) (↑R / 2 ^ 60)
  have B y x hy hx := box_spec (y := y) (x := x) hw h3 (near_level hy) (near_level hx) he.symm
  --> B : ∀ (y x : ℝ), dist y (levelOf a) ≤ ↑ry / 2 ^ 60 → dist x (levelOf b) ≤ ↑rx / 2 ^ 60 → (e / 2 < 2 ^ 41 → |dens (wordOf ct_let (cc_ptr (2 * t)) (cc_len t)) y x| ≤ 4 * (uv (e / 2) / uv area)) ∧ (e % 2 = 0 → ∀ q < 2 * cc_len t + 4, ¬(q = c % 512 ∨ q = pg_flip (cc_len t) d) → 0 ≤ margin (wordOf ct_let (cc_ptr (2 * t)) (cc_len t)) (trk (wordOf ct_let (cc_ptr (2 * t)) (cc_len t)) y x) q)
  replace area_ : 4 * (wv ry * (2 * wv (min R rx) + wv rx)) ≤ uv area := by
    grw [area_, ← uv_mul, ← uv_mul, ← uv_mul, ← uv_nat, ← uv_nat, uv_ulp]; push_cast; /-> ⊢ 4 * (↑ry / 2 ^ 60 * (2 * (min ↑R ↑rx / 2 ^ 60) + ↑rx / 2 ^ 60)) ≤ 4 * ↑ry * (1 / 2 ^ 60) * ((2 * min ↑R ↑rx + ↑rx) * (1 / 2 ^ 60)) -/ linarith only
  rw [← ccWord] at hc Y B
  --> hc : Site (ccWord t) c
  --> Y : Cross (ccWord t) (cutOf c) (levelOf a) (↑ry / 2 ^ 60) (levelOf b) (↑R / 2 ^ 60)
  --> B : ∀ (y x : ℝ), dist y (levelOf a) ≤ ↑ry / 2 ^ 60 → dist x (levelOf b) ≤ ↑rx / 2 ^ 60 → (e / 2 < 2 ^ 41 → |dens (ccWord t) y x| ≤ 4 * (uv (e / 2) / uv area)) ∧ (e % 2 = 0 → ∀ q < 2 * cc_len t + 4, … → 0 ≤ margin (ccWord t) (trk (ccWord t) y x) q)
  rw [← show (ccWord t).length = _ from length_wordOf] at hR B
  --> hR : R = 0 ∧ c % 512 = pg_flip (List.length (ccWord t)) d ∨ R ≠ 0 ∧ rx ≤ R ∧ pg_order (List.length (ccWord t)) c d = 1
  --> B : ∀ (y x : ℝ), dist y (levelOf a) ≤ ↑ry / 2 ^ 60 → dist x (levelOf b) ≤ ↑rx / 2 ^ 60 → … ∧ (e % 2 = 0 → ∀ q < 2 * List.length (ccWord t) + 4, ¬(q = c % 512 ∨ q = pg_flip (List.length (ccWord t)) d) → …)
  generalize ccWord t = w at hw hc hd X Y hR B ⊢
  --> w : Word;  hw : IsWord w;  hc : Site w c;  hd : Site (List.reverse w) d
  --> X : Cross (List.reverse w) (cutOf d) (levelOf b) (↑rx / 2 ^ 60) (levelOf a) (↑ry / 2 ^ 60)
  --> Y : Cross w (cutOf c) (levelOf a) (↑ry / 2 ^ 60) (levelOf b) (↑R / 2 ^ 60)
  --> hR : R = 0 ∧ c % 512 = pg_flip (List.length w) d ∨ R ≠ 0 ∧ rx ≤ R ∧ pg_order (List.length w) c d = 1
  --> B : ∀ (y x : ℝ), dist y (levelOf a) ≤ ↑ry / 2 ^ 60 → dist x (levelOf b) ≤ ↑rx / 2 ^ 60 → (e / 2 < 2 ^ 41 → |dens w y x| ≤ 4 * (uv (e / 2) / uv area)) ∧ (e % 2 = 0 → ∀ q < 2 * List.length w + 4, ¬(q = c % 512 ∨ q = pg_flip (List.length w) d) → 0 ≤ margin w (trk w y x) q)
  --> ⊢ (e / 2 < 2 ^ 41 → |(if R = 0 then 0 else pot w c d) - pot w a d - pot w c b + pot w a b| ≤ uv (e / 2)) ∧ (e % 2 = 0 → R ≠ 0 → pot w c d = (-1) ^ (c + d) * (↑((c + d + d / 2) % 2) * (trueVal w / 2)))
  clear * - hw hc hd X Y hR B area_ ea eb even
  have M {y x} (h : e / 2 < 2 ^ 41) hy hx y1 x1 : |jointVal w _ _ y x - _| ≤ uv (e / 2) :=
    ((Y.mono (R := wv (min R rx)) (by grw [min_le_left])).move X hw (by grw [min_le_right]) (B · · · · |>.1 h) hy hx y1 x1).trans <| by
      --> y x : ℝ;  h : e / 2 < 2 ^ 41;  hy : dist y (levelOf a) ≤ ↑ry / 2 ^ 60
      --> hx : dist x (levelOf b) ≤ ↑(min R rx) / 2 ^ 60;  y1 : |y| ≤ π / 2;  x1 : |x| ≤ π / 2
      --> ⊢ 4 * (uv (e / 2) / uv area) * (↑ry / 2 ^ 60 * (2 * (↑(min R rx) / 2 ^ 60) + ↑rx / 2 ^ 60)) ≤ uv (e / 2)
      grw [mul_right_comm, area_, mul_div_cancel₀ _ (uv_pos _).ne']
  --> M : ∀ {y x : ℝ}, e / 2 < 2 ^ 41 → dist y (levelOf a) ≤ ↑ry / 2 ^ 60 → dist x (levelOf b) ≤ ↑(min R rx) / 2 ^ 60 → |y| ≤ π / 2 → |x| ≤ π / 2 → |jointVal w (cutOf c) (cutOf d) y x - jointVal w (cutOf c) (cutOf d) (levelOf a) (levelOf b)| ≤ uv (e / 2)
  obtain ⟨rfl, E⟩ | ⟨R0, le, C⟩ := hR
  --> E : c % 512 = pg_flip (List.length w) d;  even : 0 ≠ 0 ∨ e % 2 = 0
  --> area_ : 4 * (↑ry / 2 ^ 60 * (2 * (↑(min 0 rx) / 2 ^ 60) + ↑rx / 2 ^ 60)) ≤ uv area
  --> Y : Cross w (cutOf c) (levelOf a) (↑ry / 2 ^ 60) (levelOf b) (↑0 / 2 ^ 60)
  --> M : ∀ {y x : ℝ}, e / 2 < 2 ^ 41 → dist y (levelOf a) ≤ ↑ry / 2 ^ 60 → dist x (levelOf b) ≤ ↑(min 0 rx) / 2 ^ 60 → …
  --> ⊢ (e / 2 < 2 ^ 41 → |(if 0 = 0 then 0 else pot w c d) - pot w a d - pot w c b + pot w a b| ≤ uv (e / 2)) ∧ (e % 2 = 0 → 0 ≠ 0 → …)
  · have hx {R} : dist (levelOf b) (levelOf b) ≤ wv R := by rw [dist_self]; /-> ⊢ 0 ≤ ↑R / 2 ^ 60 -/ positivity
    obtain ⟨y, hy, on⟩ := Y.on _ hx
    --> y : ℝ;  hy : dist y (levelOf a) ≤ ↑ry / 2 ^ 60;  on : (cutOf c).On (trk w y (levelOf b))
    have G := hc.jointVal_eq hd hw on (.inl E) ((B _ _ hy hx).2 (even.resolve_left (· rfl)))
    --> G : jointVal w (cutOf c) (cutOf d) y (levelOf b) = cornerVal w (cutOf c) (cutOf d) - pot w c d + (-1) ^ (c + d) * (↑((c + d + d / 2) % 2) * (trueVal w / 2))
    refine ⟨fun h => le_of_eq_of_le (congrArg _ ?_) (M h hy hx (Y.1.abs_le hw.1 on) X.le), nofun⟩
    --> h : e / 2 < 2 ^ 41
    --> ⊢ … = jointVal w (cutOf c) (cutOf d) y (levelOf b) - jointVal w (cutOf c) (cutOf d) (levelOf a) (levelOf b)
    rw [G, show (c + d + d / 2) % 2 = 0 by rw [pg_flip] at E; omega, if_pos rfl]
    --> ⊢ 0 - pot w a d - pot w c b + pot w a b = cornerVal w (cutOf c) (cutOf d) - pot w c d + (-1) ^ (c + d) * (↑0 * (trueVal w / 2)) - …
    simp only [pot, jointVal, ea, eb]; ring
  --> R0 : R ≠ 0;  le : rx ≤ R;  C : pg_order (List.length w) c d = 1
  replace C := order_spec hw hc hd C
  --> C : Compat w (cutOf c) (cutOf d)
  have I {y a r : ℝ} : dist y a ≤ r ↔ y ∈ Set.Icc (a - r) (a + r) := Set.ext_iff.1 closedBall_eq_Icc y
  obtain ⟨y, hy, x, hx, o1, o2⟩ := C.exists_corner (a := levelOf a - wv ry) (b := levelOf a + wv ry) (a' := levelOf b - wv rx) (b' := levelOf b + wv rx)
    (by linarith only [ry.cast_nonneg (α := ℝ)]) (by simpa only [I] using (Y.mono (R := wv rx) (by gcongr)).on) (by simpa only [I] using X.on)
  --> y : ℝ;  hy : y ∈ Set.Icc (levelOf a - ↑ry / 2 ^ 60) (levelOf a + ↑ry / 2 ^ 60);  x : ℝ
  --> hx : x ∈ Set.Icc (levelOf b - ↑rx / 2 ^ 60) (levelOf b + ↑rx / 2 ^ 60);  o1 : (cutOf c).On (trk w y x)
  --> o2 : (cutOf d).On (trk (List.reverse w) x y)
  rw [← I] at hy hx
  --> hy : dist y (levelOf a) ≤ ↑ry / 2 ^ 60;  hx : dist x (levelOf b) ≤ ↑rx / 2 ^ 60
  refine ⟨fun h => le_of_eq_of_le (congrArg _ ?_) (M h hy ((min_eq_right le).symm ▸ hx) (Y.1.abs_le hw.1 o1) (X.1.abs_le hw.reverse.1 o2)), fun h _ => ?_⟩
  --> h : e / 2 < 2 ^ 41
  --> ⊢ … = jointVal w (cutOf c) (cutOf d) y x - jointVal w (cutOf c) (cutOf d) (levelOf a) (levelOf b)
  · rw [C.jointVal_eq o1 o2, if_neg R0]
    --> ⊢ pot w c d - pot w a d - pot w c b + pot w a b = cornerVal w (cutOf c) (cutOf d) - …
    simp only [pot, jointVal, ea, eb]; ring
  --> h : e % 2 = 0  ⊢ pot w c d = (-1) ^ (c + d) * (↑((c + d + d / 2) % 2) * (trueVal w / 2))
  · linarith only [C.jointVal_eq o1 o2, hc.jointVal_eq hd hw o1 (.inr ⟨C, o2⟩) ((B _ _ hy hx).2 h)]

end L.Poly
end
end

section -- L.Poly.Main
/-! # `pg_word` estimates the correction of an irregular word. -/

set_option autoImplicit false
set_option maxHeartbeats 100000

noncomputable section
namespace L.Poly
open Geo Numerics Fx Finset

def TrapOK : Prop := ∀ ptr len lo hi a b tol, letI w := wordOf ct_let ptr len
  IsWord w → (cutOf lo).Fits w → (cutOf hi).Fits w → |levelOf a| ≤ Real.pi / 2 → |levelOf b| ≤ Real.pi / 2 →
  Eval.Est 0 (quadVal w (cutOf lo) (cutOf hi) (.level 0 (levelOf a)) (.level 0 (levelOf b))) (ev_cc ptr len lo hi a b 0 tol) (uv tol)

variable {w : Word} {ptr len n t a b c d f g tol : ℕ} {Q : ℕ → ℕ → ℝ} {X : ℕ → ℕ}

theorem quadVal_eq_pot (hw : IsWord w) :
    quadVal w (cutOf c) (cutOf a) (cutOf d) (cutOf b) = pot w c d - pot w a d - pot w c b + pot w a b := by
  simp only [quadVal_eq_corners hw.1, pot]; ring

theorem est_fin {x v : ℝ} (h : ev_sgn 0 * x ≤ v + uv a) : Eval.Est 0 x (ev_fin v a tol) (uv tol) := by
  grw [Eval.Est, h, ev_fin]; /-> ⊢ (if 2 ^ 41 ≤ a then ev_bad else if a ≤ tol then v else v + uv a) < ev_bad → v + uv a ≤ (if 2 ^ 41 ≤ a then ev_bad else if a ≤ tol then v else v + uv a) + uv tol -/ split_ifs <;> simp [*]

theorem TrapOK.fits (T : TrapOK) (hw : IsWord (wordOf ct_let ptr len)) (h : pg_fits ptr len c a d b = 1) :
    Eval.Est 0 (quadVal (wordOf ct_let ptr len) (cutOf c) (cutOf a) (cutOf d) (cutOf b)) (pg_cc ptr len c a d b tol) (uv tol) := by
  obtain ⟨hc, ha, hd, hb⟩ := of_eq_one h
  --> hc : pg_level c = 1 ∨ pg_site ptr len c = 1;  ha : pg_level a = 1 ∨ pg_site ptr len a = 1
  --> hd : pg_level d = 1;  hb : pg_level b = 1
  have F {c} (h : _ ∨ _) : (cutOf c).Fits (wordOf ct_let ptr len) :=
    h.elim (fun h => (level_le h).1 ▸ ⟨rfl, bot_le, (level_le (a := c) h).2⟩) (site_spec hw · |>.fits hw)
  replace T {c a} hc ha tol := T _ _ c a d b tol hw (F hc) (F ha) (level_le hd).2 (level_le hb).2
  --> T : ∀ {c a : ℕ}, pg_level c = 1 ∨ pg_site ptr len c = 1 → pg_level a = 1 ∨ pg_site ptr len a = 1 → ∀ (tol : ℕ), Eval.Est 0 (quadVal (wordOf ct_let ptr len) (cutOf c) (cutOf a) (Cut.level 0 (levelOf d)) (Cut.level 0 (levelOf b))) (ev_cc ptr len c a d b 0 tol) (uv tol)
  simp only [← (level_le hd).1, ← (level_le hb).1, quadVal_eq_pot hw] at T ⊢
  --> T : ∀ {c a : ℕ}, … → … → ∀ (tol : ℕ), Eval.Est 0 (pot (wordOf ct_let ptr len) c d - pot (wordOf ct_let ptr len) a d - pot (wordOf ct_let ptr len) c b + pot (wordOf ct_let ptr len) a b) (ev_cc ptr len c a d b 0 tol) (uv tol)
  --> ⊢ Eval.Est 0 (pot (wordOf ct_let ptr len) c d - pot (wordOf ct_let ptr len) a d - pot (wordOf ct_let ptr len) c b + pot (wordOf ct_let ptr len) a b) (pg_cc ptr len c a d b tol) (uv tol)
  unlet pg_cc
  --> h : ℕ;  h_ : h = tol - 66560;  v : ℝ;  v_ : v = ev_cc ptr len c a d b 0 tol;  x : ℝ
  --> x_ : x = if v < ev_bad then ev_bad else ev_cc ptr len c (2 ^ 63) d b 0 h;  y : ℝ
  --> y_ : y = if x < ev_bad then ev_cc ptr len (2 ^ 63) a d b 0 h else ev_bad
  --> ⊢ Eval.Est 0 … (if y < ev_bad then ev_fin (x + y) (ub_add h h) tol else v) (uv tol)
  split_ifs with k
  swap; /-> k : ¬y < ev_bad  ⊢ Eval.Est 0 … v (uv tol) -/ · exact v_ ▸ T hc ha tol
  --> k : y < ev_bad  ⊢ Eval.Est 0 … (ev_fin (x + y) (ub_add h h) tol) (uv tol)
  obtain ⟨l, rfl⟩ := (ite_eq_iff.1 y_.symm).resolve_right (k.ne' ·.2)
  --> l : x < ev_bad
  --> y_ : ev_cc ptr len (2 ^ 63) a d b 0 h = if x < ev_bad then ev_cc ptr len (2 ^ 63) a d b 0 h else ev_bad
  --> k : ev_cc ptr len (2 ^ 63) a d b 0 h < ev_bad
  --> ⊢ Eval.Est 0 … (ev_fin (x + ev_cc ptr len (2 ^ 63) a d b 0 h) (ub_add h h) tol) (uv tol)
  obtain ⟨-, rfl⟩ := (ite_eq_iff.1 x_.symm).resolve_left (l.ne' ·.2)
  --> x_ : ev_cc ptr len c (2 ^ 63) d b 0 h = if v < ev_bad then ev_bad else ev_cc ptr len c (2 ^ 63) d b 0 h
  --> l : ev_cc ptr len c (2 ^ 63) d b 0 h < ev_bad
  --> y_ : ev_cc ptr len (2 ^ 63) a d b 0 h = if ev_cc ptr len c (2 ^ 63) d b 0 h < ev_bad then ev_cc ptr len (2 ^ 63) a d b 0 h else ev_bad
  --> ⊢ Eval.Est 0 … (ev_fin (ev_cc ptr len c (2 ^ 63) d b 0 h + ev_cc ptr len (2 ^ 63) a d b 0 h) (ub_add h h) tol) (uv tol)
  exact est_fin (by linarith only [T hc (.inl (by decide)) _ l, T (.inl (by decide)) ha _ k, @uv_add h h])

theorem Good.trap (H : Good t) (T : TrapOK) :
    Eval.Est 0 (quadVal (ccWord t) (cutOf c) (cutOf a) (cutOf d) (cutOf b)) (pg_trap t c a d b tol) (uv tol) := by
  unfold pg_trap; split_ifs with h h
  --> h : pg_fits (cc_ptr (2 * t)) (cc_len t) c a d b = 1
  --> ⊢ Eval.Est 0 … (pg_cc (cc_ptr (2 * t)) (cc_len t) c a d b tol) (uv tol)
  · exact T.fits H.1 h
  --> h✝ : ¬pg_fits (cc_ptr (2 * t)) (cc_len t) c a d b = 1
  --> h : pg_fits (cc_ptr (2 * t + 1)) (cc_len t) d b c a = 1
  --> ⊢ Eval.Est 0 … (pg_cc (cc_ptr (2 * t + 1)) (cc_len t) d b c a tol) (uv tol)
  · rw [← H.1.1.quadVal_reverse H.1.2, ← H.2]; /-> ⊢ Eval.Est 0 (quadVal (wordOf ct_let (cc_ptr (2 * t + 1)) (cc_len t)) (cutOf d) (cutOf b) (cutOf c) (cutOf a)) … (uv tol) -/ exact T.fits (H.2 ▸ H.1.reverse) h
  --> h✝ : ¬pg_fits (cc_ptr (2 * t)) (cc_len t) c a d b = 1
  --> h : ¬pg_fits (cc_ptr (2 * t + 1)) (cc_len t) d b c a = 1
  --> ⊢ Eval.Est 0 (quadVal (ccWord t) (cutOf c) (cutOf a) (cutOf d) (cutOf b)) ev_bad (uv tol)
  · exact (·.false.elim)

theorem cancel {l r m : ℕ → ℕ} (Q : ℕ → ℕ → ℝ)
    (h : ∀ i ∈ range n, m i = 1 ∨ (∑ j ∈ range n, if l j = l i ∧ r j = r i then m j else 1) = n) :
    ∑ i ∈ range n, (m i - 1) * Q (l i) (r i) = 0 := by
  rw [← sum_fiberwise_of_maps_to fun _ => mem_image_of_mem fun i => (l i, r i)]
  --> ⊢ ∑ j ∈ image (fun i => (l i, r i)) (range n), ∑ i ∈ range n with (l i, r i) = j, (↑(m i) - 1) * Q (l i) (r i) = 0
  refine sum_eq_zero fun _ _ => by_contra fun k => k ?_
  --> x✝¹ : ℕ × ℕ;  x✝ : x✝¹ ∈ image (fun i => (l i, r i)) (range n)
  --> k : ¬∑ i ∈ range n with (l i, r i) = x✝¹, (↑(m i) - 1) * Q (l i) (r i) = 0
  --> ⊢ ∑ i ∈ range n with (l i, r i) = x✝¹, (↑(m i) - 1) * Q (l i) (r i) = 0
  obtain ⟨i, mem, e⟩ := exists_ne_zero_of_sum_ne_zero k
  --> i : ℕ;  mem : i ∈ {i ∈ range n | (l i, r i) = x✝¹};  e : (↑(m i) - 1) * Q (l i) (r i) ≠ 0
  obtain ⟨hi, rfl⟩ := mem_filter.1 mem
  --> hi : i ∈ range n;  x✝ : (l i, r i) ∈ image (fun i => (l i, r i)) (range n)
  --> k : ¬∑ i ∈ range n with (l i, r i) = (l i, r i), (↑(m i) - 1) * Q (l i) (r i) = 0
  --> mem : i ∈ {i_1 ∈ range n | (l i_1, r i_1) = (l i, r i)}
  --> ⊢ ∑ i ∈ range n with (l i, r i) = (l i, r i), (↑(m i) - 1) * Q (l i) (r i) = 0
  replace h := congrArg (fun k : ℕ => (k - ∑ j ∈ range n, 1) * Q (l i) (r i)) ((h i hi).resolve_left fun k => by simp [k] at e)
  --> h : (↑… - ∑ j ∈ range n, 1) * Q (l i) (r i) = (↑n - ∑ j ∈ range n, 1) * Q (l i) (r i)
  refine .trans ?_ (h.trans (by simp))
  --> ⊢ … = (↑(∑ j ∈ range n, if l j = l i ∧ r j = r i then m j else 1) - ∑ j ∈ range n, 1) * Q (l i) (r i)
  rw [Nat.cast_sum, ← sum_sub_distrib, sum_mul, sum_filter]
  --> ⊢ (∑ a ∈ range n, if (l a, r a) = (l i, r i) then (↑(m a) - 1) * Q (l a) (r a) else 0) = ∑ i_1 ∈ range n, (↑(if l i_1 = l i ∧ r i_1 = r i then m i_1 else 1) - 1) * Q (l i) (r i)
  refine sum_congr rfl fun j _ => ?_
  --> j : ℕ;  x✝ : j ∈ range n
  --> ⊢ (if (l j, r j) = (l i, r i) then (↑(m j) - 1) * Q (l j) (r j) else 0) = (↑(if l j = l i ∧ r j = r i then m j else 1) - 1) * Q (l i) (r i)
  simp only [Prod.mk.injEq]; /-> ⊢ (if l j = l i ∧ r j = r i then (↑(m j) - 1) * Q (l j) (r j) else 0) = … -/ split_ifs with k <;> simp [k]

theorem cast_signed (h : g ≤ 2) : (pg_signed a g - 1 : ℝ) = (-1) ^ a * (g - 1) := by
  rw [pg_signed, neg_one_pow_eq_pow_mod_two]
  --> ⊢ ↑(if a % 2 = 0 then g else 2 - g) - 1 = (-1) ^ (a % 2) * (↑g - 1)
  obtain e | e := a.mod_two_eq_zero_or_one <;> simp [e, h]
  --> e : a % 2 = 1  ⊢ 2 - ↑g - 1 = 1 - ↑g
  ring

def atom (Q : ℕ → ℕ → ℝ) (X : ℕ → ℕ) (a : ℕ) (p : Prop) [Decidable p] : ℝ :=
  (if p then 0 else Q (X a) (X (a + 2))) - Q (X (a + 1)) (X (a + 2)) - Q (X a) (X (a + 3)) + Q (X (a + 1)) (X (a + 3))

theorem sum_atom {C : ℕ → ℕ → ℕ} {R g : ℕ → ℕ} (h : C = fun a i => if a < n ∧ i = 0 ∧ R a = 0 then 1 else pg_signed (i + i / 2) (g a))
    (hg : ∀ a, g a ≤ 2) (N : ℕ) :
    ∑ r ∈ range (4 * N), (C (r / 4) (r % 4) - 1) * Q (X (4 * (r / 4) + r % 4 % 2)) (X (4 * (r / 4) + (2 + r % 4 / 2))) =
      ∑ a ∈ range N, (g a - 1) * atom Q X (4 * a) (a < n ∧ R a = 0) := by
  induction N with
  --> ⊢ ∑ r ∈ range (4 * 0), … = ∑ a ∈ range 0, …
  | zero => rfl
  | succ N ih =>
    --> ih : ∑ r ∈ range (4 * N), (↑(C (r / 4) (r % 4)) - 1) * Q (X (4 * (r / 4) + r % 4 % 2)) (X (4 * (r / 4) + (2 + r % 4 / 2))) = ∑ a ∈ range N, (↑(g a) - 1) * atom Q X (4 * a) (a < n ∧ R a = 0)
    --> ⊢ ∑ r ∈ range (4 * (N + 1)), … = ∑ a ∈ range (N + 1), …
    rw [mul_add, sum_range_add, ih, sum_range_succ _ N, add_right_inj]
    --> ⊢ ∑ x ∈ range (4 * 1), (↑(C ((4 * N + x) / 4) ((4 * N + x) % 4)) - 1) * Q (X (4 * ((4 * N + x) / 4) + (4 * N + x) % 4 % 2)) (X (4 * ((4 * N + x) / 4) + (2 + (4 * N + x) % 4 / 2))) = (↑(g N) - 1) * atom Q X (4 * N) (N < n ∧ R N = 0)
    simp only [Nat.mul_add_div four_pos, Nat.mul_add_mod]
    --> ⊢ ∑ x ∈ range (4 * 1), (↑(C (N + x / 4) (x % 4)) - 1) * Q (X (4 * (N + x / 4) + x % 4 % 2)) (X (4 * (N + x / 4) + (2 + x % 4 / 2))) = …
    by_cases k : N < n ∧ R N = 0 <;> simp [sum_range_succ, h, atom, k, cast_signed (hg _)] <;> ring

theorem le_total (f : ℕ → ℕ) (n : ℕ) : ∑ a ∈ range n, uv (f a) ≤ uv (pg_try.total f n) := by
  induction n with
  --> ⊢ ∑ a ∈ range 0, uv (f a) ≤ uv (pg_try.total f 0)
  | zero => exact uv_nonneg _
  --> ih : ∑ a ∈ range n, uv (f a) ≤ uv (pg_try.total f n)
  --> ⊢ ∑ a ∈ range (n + 1), uv (f a) ≤ uv (pg_try.total f (n + 1))
  | succ n ih => grw [sum_range_succ, pg_try.total, if_neg n.add_one_ne_zero, ih, uv_add, Nat.add_sub_cancel]

theorem Good.try (good : Good t) (trap : TrapOK) : Eval.Est 0 (cc_mult t * ccVal t) (pg_try t tol f) (uv tol) := by
  unlet pg_try
  --> len : ℕ;  len_ : len = cc_len t;  J : ℕ;  J_ : J = if f = 1 ∧ len < 16 then 9 else 12 - 4 * f
  --> loose : ℕ;  loose_ : loose = f / 2 * tol;  m : ℕ;  m_ : m = pg_try.W t len (2 * len + 1) / 2 ^ 36 + 2
  --> C : ℕ → ℕ
  --> C_ : C = fun r => have q := if r < 4 then pg_try.W t len (2 * len + 1) / fw_pow (r % 2 * 18 + r / 2 * 9) % 512 * 2 + r / 2 else ∑ z ∈ range (2 * len + 2), if pg_try.W t len z / 2 ^ 36 + 2 ≤ r / 2 then 1 else 0; pg_cut (cc_ptr (2 * t + r % 2)) (if r < 4 ∨ r % 2 = 0 then q else pg_flip len q)
  --> idx : ℕ → ℕ → ℕ;  idx_ : idx = fun k o => if o = 0 then k / m else k % m;  slot : ℕ → ℕ → ℕ → ℕ
  --> slot_ : slot = fun i j o => if o = 0 then m * i + j else m * j + i;  cut : ℕ → ℕ → ℕ
  --> cut_ : cut = fun k o => C (2 * idx k o + o);  lev : ℕ → ℕ → ℕ
  --> lev_ : lev = fun k o => if cut k o < 2 then cut k o else pg_fine (pg_try.Z t len J cut (2 * k + o)) t o (cut k o) (cut k (1 - o)) J
  --> reach : ℕ → ℕ → ℕ → ℕ
  --> reach_ : reach = fun k y x => pg_reach (pg_try.Z t len J cut (2 * k)) (pg_try.Z t len J cut (2 * k + 1)) y x (if f = 0 then 480 else if J = 9 ∧ 2 ≤ min (cut k 0 % 4) (cut k 1 % 4) then 1 else 96)
  --> beyond : ℕ → ℕ → ℕ → ℕ
  --> beyond_ : beyond = fun z k o => if pg_try.Z t len J cut (2 * k + 1) < 4096 then 0 else min 1 (if cut k o % 2 = 1 then z - pg_try.Z t len J cut (2 * k + o) else pg_try.Z t len J cut (2 * k + o) - z)
  --> model : ℕ → ℕ;  model_ : model = fun k => if k < 2 * m ∧ k % m < 2 then cc_model t else 0
  --> skip : ℕ → ℕ
  --> skip_ : skip = fun k => if pg_try.Z t len J cut (2 * k + 1) < 4096 then 1 else if 2 ≤ model k * min (cut k 0) (cut k 1) then 0 else ∑ r ∈ range (2 * m), beyond (pg_try.Z t len J cut (2 * k + r % 2)) (slot (r / 2) (idx k (1 - r % 2)) (r % 2)) (r % 2)
  --> A : ℕ → ℕ
  --> A_ : A = fun k => if skip k ≠ 0 then pg_bad else pg_joint t (cut k 0) (lev k 0) (cut k 1) (lev k 1) (reach k 0 0 + 1) J
  --> vertex : ℕ → ℕ;  vertex_ : vertex = fun k => if A k % 2 = 0 ∧ cc_true t ≠ 0 then 1 else 0;  E : ℕ → ℕ
  --> E_ : E = fun r => ∑ j ∈ range (if r < 4 then 0 else m), vertex (slot (r / 2) j (r % 2)) * (1024 + slot (r / 2) j (r % 2))
  --> along : ℕ → ℕ → ℕ → ℕ
  --> along_ : along = fun s o x => pg_mix (pg_try.Z t len J cut (E (2 * s + o) % 1024 * 2 + 1 - o)) (pg_try.Z t len J cut (E (2 * s + 1 - o) % 1024 * 2 + 1 - o)) x
  --> near : ℕ → ℕ → ℕ
  --> near_ : near = fun s o => have k := E (2 * s + 1 - o) % 1024; have b := pg_try.Z t len J cut (2 * k + 1 - o); have h := 24 * min (ec_rad b) (2 ^ 50); if cut k o % 4 < 2 ∨ pg_room b (A k) loose < h ∨ pg_solve (cc_ptr (2 * t + o)) len (C (2 * s + o)) (along s o 19) J < 4096 then 0 else if pg_mid b < along s o 0 then pg_mid b + h else pg_mid b - h
  --> T : ℕ → ℕ
  --> T_ : T = fun s => have a := if E (2 * s) / 1024 = 1 ∧ E (2 * s + 1) / 1024 = 1 then near s 0 else 3; have b := if a = 0 then near s 1 + 1 else a; if b = 1 then along s 0 10 + 2 else b
  --> P : ℕ → ℕ
  --> P_ : P = fun r => have a := T (r / 2); if a = 3 ∨ (r + a) % 2 = 1 then a else pg_fine (pg_solve (cc_ptr (2 * t + r % 2)) len (C r) a J) t (r % 2) (C r) a J
  --> G : ℕ → ℕ
  --> G_ : G = fun k => have j := if k % (m + 1) = 0 ∧ T (k / m) ≠ 3 then E (2 * (k / m)) % 1024 else k; pg_signed (cut j 0 + cut j 1) (if j ≠ k then 0 else 1 + vertex k - model k)
  --> n : ℕ;  n_ : n = pg_try.N G (m * m);  K : ℕ → ℕ
  --> K_ : K = fun a => ∑ k ∈ range (m * m), if pg_try.N G (k + 1) ≤ a then 1 else 0;  tied : ℕ → ℕ → ℕ
  --> tied_ : tied = fun k o => if T (idx k o) ≠ 3 ∧ (k % (m + 1) = 0 ∨ T (idx k o) % 4 + o = 1) then 1 else 0
  --> raw : ℕ → ℕ → ℕ
  --> raw_ : raw = fun k o => if tied k 0 = 1 then P (2 * idx k 0 + o) else if tied k 1 = 1 then P (2 * idx k 1 + o) else lev k o
  --> cost : ℕ → ℕ
  --> cost_ : cost = fun o => ∑ a ∈ range n, if cut (K a) o < 2 ∨ T (idx (K a) o) % 4 + o = 1 then 0 else if idx (K a) o < 2 then 1 else 3
  --> u : ℕ;  u_ : u = if cost 0 < cost 1 then 1 - f else min f 1;  B : ℕ → ℕ
  --> B_ : B = fun j => raw (slot j (if T j ≠ 3 then j else fw_len (∑ i ∈ range m, if G (slot j i u) = 1 then 0 else fw_pow i) - 1) u) u
  --> L : ℕ → ℕ
  --> L_ : L = fun r => have k := K (r / 2); have a := raw k (r % 2); have b := B (idx k u); if r % 2 = u ∧ (a = b ∨ cut k (1 - u) < 2 ∨ tied k (1 - u) = 0 ∧ pg_dist a b < pg_room (pg_try.Z t len J cut (2 * k + u)) (A k) loose) then b else a
  --> key : ℕ → ℕ;  key_ : key = fun r => pg_key (if r % 2 = 0 then L (r + u) else B (idx (K (r / 2)) u))
  --> rank : ℕ → ℕ
  --> rank_ : rank = fun r => have a := key r; ∑ s ∈ range (2 * n), if key s < a ∨ key s = a ∧ s < r then 1 else 0
  --> S : ℕ → ℕ;  S_ : S = fun i => ∑ r ∈ range (2 * n), if rank r = i then key r else 0;  Y : ℕ → ℕ
  --> Y_ : Y = fun d => if d < m then C (2 * d + 1 - u) else L (2 * (d - m) + 1 - u);  D : ℕ → ℕ
  --> D_ : D = fun d => have a := Y d; fw_pow (2 * fw_len (∑ e ∈ range (m + n), if Y e = a then fw_pow e else 0) - 2)
  --> share : ℕ → ℕ → ℕ
  --> share_ : share = fun p a => have y := D (m + a); have x := if p < m then if idx (K a) u = p then y else 0 else fw_add (if key (2 * a + 1) ≤ S (p - m) then y else 0) (if key (2 * a) ≤ S (p - m) then fw_sub (D (idx (K a) (1 - u))) y else 0); (if G (K a) = 2 then x else fw_neg x) % 2 ^ 58
  --> H : ℕ → ℕ
  --> H_ : H = fun p => if if p < m then C (2 * p + u) < 2 else S (p - m + 1) ≤ S (p - m) then 0 else (2 ^ 58 / 3 + ∑ a ∈ range n, share p a) % fw_pow (2 * (m + n))
  --> count : ℕ;  count_ : count = pg_try.M H (m + 2 * n);  piece : ℕ → ℕ
  --> piece_ : piece = fun a => ∑ p ∈ range (m + 2 * n), if pg_try.M H (p + 1) ≤ a then 1 else 0
  --> side : ℕ → ℕ → ℕ → ℕ
  --> side_ : side = fun a o e => have p := piece a; if o ≠ u then Y (pg_find (m + n - 1) (H p) (2 - 2 * e) (a - pg_try.M H p)) else if m ≤ p then pg_key (S (p - m + e)) else if e = 0 then C (2 * p + u) else B p
  --> field : ℕ → ℕ → ℕ → ℕ
  --> field_ : field = fun a o e => if n ≤ a then side (a - n) o e else if e = 0 then cut (K a) o else L (2 * a + o)
  --> sign : ℕ → ℕ;  sign_ : sign = fun a => if min (cut (K a) 0) (cut (K a) 1) < 2 then 1 else G (K a)
  --> R : ℕ → ℕ
  --> R_ : R = fun a => have k := K a; if 2 * m ≤ k ∧ k % (m + 1) = 0 then 0 else reach k (pg_dist (L (2 * a)) (lev k 0)) (pg_dist (L (2 * a + 1)) (lev k 1)) + 1
  --> unit : ℕ
  --> unit_ : unit = eu_keep (ub_div tol (ub_nat (cc_mult t * (16 * count + 2 - 15 * pg_try.M H 2)))) tol
  --> slack : ℕ → ℕ;  slack_ : slack = fun a => if piece a < 2 then unit else 4 * 2 ^ 16 + unit;  X : ℕ → ℕ
  --> X_ : X = fun r => if r / 4 < n + count then field (r / 4) (r % 4 / 2) (r % 2) else if r % 2 = 0 then cc_lo (2 * t + r % 4 / 2) else cc_hi (2 * t + r % 4 / 2)
  --> joint : ℕ → ℕ → ℕ
  --> joint_ : joint = fun a k => if X (4 * a) = cut k 0 ∧ X (4 * a + 1) = lev k 0 ∧ X (4 * a + 2) = cut k 1 ∧ X (4 * a + 3) = lev k 1 ∧ R a = reach k 0 0 + 1 then A k else pg_joint t (X (4 * a)) (X (4 * a + 1)) (X (4 * a + 2)) (X (4 * a + 3)) (R a) J
  --> error : ℕ → ℕ
  --> error_ : error = fun a => if n ≤ a then slack (a - n) else if sign a % 3 = 1 then 0 else joint a (K a) / 2
  --> err : ℕ;  err_ : err = ub_mul (ub_nat (cc_mult t)) (pg_try.total error (n + count));  coef : ℕ → ℕ → ℕ
  --> coef_ : coef = fun a i => if a < n ∧ i = 0 ∧ R a = 0 then 1 else pg_signed (i + i / 2) (if a < n then sign a % 3 else if a < n + count then 2 else 1 + cc_model t)
  --> first : ℕ;  first_ : first = 4 * (n + count + 1);  size : ℕ;  size_ : size = first + m * m
  --> left : ℕ → ℕ
  --> left_ : left = fun r => if r < first then X (4 * (r / 4) + r % 4 % 2) else cut (r - first) 0
  --> right : ℕ → ℕ
  --> right_ : right = fun r => if r < first then X (4 * (r / 4) + (2 + r % 4 / 2)) else cut (r - first) 1
  --> mass : ℕ → ℕ
  --> mass_ : mass = fun r => if r < first then coef (r / 4) (r % 4) else pg_signed (left r + right r) (1 - vertex (r - first))
  --> net : ℕ → ℕ → ℕ
  --> net_ : net = fun c d => ∑ r ∈ range size, if left r = c ∧ right r = d then mass r else 1;  ok : ℕ
  --> ok_ : ok = if pg_try.total error (n + count) < 2 ^ 41 ∧ (f < 2 ∨ err ≤ tol) ∧ cc_model t ≤ 1 ∧ max (max (cc_lo (2 * t)) (cc_hi (2 * t))) (max (cc_lo (2 * t + 1)) (cc_hi (2 * t + 1))) < 2 ^ 62 ∧ ∑ k ∈ range (m * m), vertex k * ((cut k 0 + cut k 1 + cut k 1 / 2) % 2) = 2 * cc_true t ∧ (∑ r ∈ range size, if mass r = 1 ∨ net (left r) (right r) = size then 0 else 1) = 0 then 1 else 0
  --> value : ℕ → ℝ
  --> value_ : value = fun a => pg_trap t (X (4 * (n + a))) (X (4 * (n + a) + 1)) (X (4 * (n + a) + 2)) (X (4 * (n + a) + 3)) (error (n + a))
  --> ⊢ Eval.Est 0 (↑(cc_mult t) * ccVal t) (if ok = 0 ∨ (∑ a ∈ range count, if value a < ev_bad then 0 else 1) ≠ 0 then ev_bad else ev_fin (↑(cc_mult t) * ∑ a ∈ range count, value a) err tol) (uv tol)
  clear * - good trap A_ vertex_ X_ joint_ error_ err_ coef_ first_ size_ left_ right_ mass_ net_ ok_ value_
  split_ifs with h
  --> h : ok = 0 ∨ (∑ a ∈ range count, if value a < ev_bad then 0 else 1) ≠ 0
  --> ⊢ Eval.Est 0 (↑(cc_mult t) * ccVal t) ev_bad (uv tol)
  · exact (·.false.elim)
  --> h : ¬(ok = 0 ∨ (∑ a ∈ range count, if value a < ev_bad then 0 else 1) ≠ 0)
  --> ⊢ Eval.Est 0 (↑(cc_mult t) * ccVal t) (ev_fin (↑(cc_mult t) * ∑ a ∈ range count, value a) err tol) (uv tol)
  push Not at h
  --> h : ok ≠ 0 ∧ (∑ a ∈ range count, if value a < ev_bad then 0 else 1) = 0
  obtain ⟨⟨small, -, model, cuts, extreme, zero⟩, -⟩ := ite_ne_right_iff.1 (ok_ ▸ h.1)
  --> small : pg_try.total error (n + count) < 2 ^ 41;  model : cc_model t ≤ 1
  --> cuts : max (max (cc_lo (2 * t)) (cc_hi (2 * t))) (max (cc_lo (2 * t + 1)) (cc_hi (2 * t + 1))) < 2 ^ 62
  --> extreme : ∑ k ∈ range (m * m), vertex k * ((cut k 0 + cut k 1 + cut k 1 / 2) % 2) = 2 * cc_true t
  --> zero : (∑ r ∈ range size, if mass r = 1 ∨ net (left r) (right r) = size then 0 else 1) = 0
  replace h := h.2
  --> h : (∑ a ∈ range count, if value a < ev_bad then 0 else 1) = 0
  clear ok_
  simp only [sum_eq_zero_iff, ite_eq_left_iff, one_ne_zero, imp_false, not_not, net_] at h zero
  --> h : ∀ i ∈ range count, value i < ev_bad
  --> zero : ∀ i ∈ range size, mass i = 1 ∨ (∑ r ∈ range size, if left r = left i ∧ right r = right i then mass r else 1) = size
  replace zero := cancel (pot (ccWord t)) zero
  --> zero : ∑ i ∈ range size, (↑(mass i) - 1) * pot (ccWord t) (left i) (right i) = 0
  have atoms := sum_atom (Q := pot (ccWord t)) (X := X) coef_ (fun _ => by clear * - model; split_ifs <;> omega) (n + count + 1)
  --> atoms : ∑ r ∈ range (4 * (n + count + 1)), (↑(coef (r / 4) (r % 4)) - 1) * pot (ccWord t) (X (4 * (r / 4) + r % 4 % 2)) (X (4 * (r / 4) + (2 + r % 4 / 2))) = ∑ a ∈ range (n + count + 1), (↑(if a < n then sign a % 3 else if a < n + count then 2 else 1 + cc_model t) - 1) * atom (pot (ccWord t)) X (4 * a) (a < n ∧ R a = 0)
  have V k : (mass (first + k) - 1) * pot (ccWord t) (left (first + k)) (right (first + k)) =
      (vertex k * ((cut k 0 + cut k 1 + cut k 1 / 2) % 2) : ℕ) * (-trueVal (ccWord t) / 2) := by
    simp only [mass_, left_, right_, if_neg (Nat.le_add_right first k).not_gt, Nat.add_sub_cancel_left, cast_signed (Nat.sub_le 1 _).step, vertex_]
    --> ⊢ (-1) ^ (cut k 0 + cut k 1) * (↑(1 - if A k % 2 = 0 ∧ cc_true t ≠ 0 then 1 else 0) - 1) * pot (ccWord t) (cut k 0) (cut k 1) = ↑((if A k % 2 = 0 ∧ cc_true t ≠ 0 then 1 else 0) * …) * (-trueVal (ccWord t) / 2)
    split_ifs with e; swap; /-> e : ¬(A k % 2 = 0 ∧ cc_true t ≠ 0)  ⊢ (-1) ^ (cut k 0 + cut k 1) * (↑(1 - 0) - 1) * pot (ccWord t) (cut k 0) (cut k 1) = ↑(0 * …) * (-trueVal (ccWord t) / 2) -/ · simp
    --> e : A k % 2 = 0 ∧ cc_true t ≠ 0
    --> ⊢ (-1) ^ (cut k 0 + cut k 1) * (↑(1 - 1) - 1) * pot (ccWord t) (cut k 0) (cut k 1) = ↑(1 * …) * (-trueVal (ccWord t) / 2)
    have J := (ite_eq_iff.1 (congrFun A_ k).symm).resolve_left fun h => absurd (h.2 ▸ e.1) (by decide)
    --> A_ : A = fun k => if skip k ≠ 0 then pg_bad else pg_joint t (cut k 0) (lev k 0) (cut k 1) (lev k 1) (reach k 0 0 + 1) J✝
    --> joint_ : joint = fun a k => if … then A k else pg_joint t (X (4 * a)) (X (4 * a + 1)) (X (4 * a + 2)) (X (4 * a + 3)) (R a) J✝
    --> J : ¬skip k ≠ 0 ∧ pg_joint t (cut k 0) (lev k 0) (cut k 1) (lev k 1) (reach k 0 0 + 1) J✝ = A k
    rw [(good.joint J.2).2 e.1 (Nat.add_one_ne_zero _), one_mul]
    --> ⊢ … * ((-1) ^ (cut k 0 + cut k 1) * (↑… * (trueVal (ccWord t) / 2))) = ↑((cut k 0 + cut k 1 + cut k 1 / 2) % 2) * (-trueVal (ccWord t) / 2)
    obtain e | e := neg_one_pow_eq_or ℝ (cut k 0 + cut k 1) <;> rw [e] <;> ring
  rw [size_, sum_range_add, funext V, ← sum_mul, ← Nat.cast_sum, extreme,
    (sum_congr (congrArg _ first_) fun r k => by simp only [mass_, left_, right_, first_, if_pos (mem_range.1 k)]).trans atoms,
    sum_range_succ, if_neg (by omega), if_neg (lt_irrefl _), atom, if_neg (by omega), ← quadVal_eq_pot good.1] at zero
  --> zero : ∑ x ∈ range (n + count), (↑(if x < n then sign x % 3 else if x < n + count then 2 else 1 + cc_model t) - 1) * atom (pot (ccWord t)) X (4 * x) (x < n ∧ R x = 0) + (↑(1 + cc_model t) - 1) * quadVal (ccWord t) (cutOf (X (4 * (n + count)))) (cutOf (X (4 * (n + count) + 1))) (cutOf (X (4 * (n + count) + 2))) (cutOf (X (4 * (n + count) + 3))) + ↑(2 * cc_true t) * (-trueVal (ccWord t) / 2) = 0
  generalize hS : Finset.sum (M := ℝ) (range _) _ = S at zero
  --> S : ℝ
  --> hS : ∑ x ∈ range (n + count), (↑(if x < n then sign x % 3 else if x < n + count then 2 else 1 + cc_model t) - 1) * atom (pot (ccWord t)) X (4 * x) (x < n ∧ R x = 0) = S
  --> zero : S + (↑(1 + cc_model t) - 1) * quadVal (ccWord t) (cutOf (X (4 * (n + count)))) (cutOf (X (4 * (n + count) + 1))) (cutOf (X (4 * (n + count) + 2))) (cutOf (X (4 * (n + count) + 3))) + ↑(2 * cc_true t) * (-trueVal (ccWord t) / 2) = 0
  have : S = ccVal t := by
    simp only [max_lt_iff] at cuts
    --> cuts : (cc_lo (2 * t) < 2 ^ 62 ∧ cc_hi (2 * t) < 2 ^ 62) ∧ cc_lo (2 * t + 1) < 2 ^ 62 ∧ cc_hi (2 * t + 1) < 2 ^ 62
    simp [X_, Nat.mul_add_div, Nat.add_mod (4 * _), Nat.mul_mod] at zero
    --> zero : S + ↑(cc_model t) * quadVal (ccWord t) (cutOf (cc_lo (2 * t))) (cutOf (cc_hi (2 * t))) (cutOf (cc_lo (2 * t + 1))) (cutOf (cc_hi (2 * t + 1))) + 2 * ↑(cc_true t) * (-trueVal (ccWord t) / 2) = 0
    simp only [cutOf, cuts, if_true] at zero
    --> zero : S + ↑(cc_model t) * quadVal (ccWord t) (Cut.ofCode (cc_lo (2 * t))) (Cut.ofCode (cc_hi (2 * t))) (Cut.ofCode (cc_lo (2 * t + 1))) (Cut.ofCode (cc_hi (2 * t + 1))) + … = 0
    rw [ccVal]; /-> ⊢ S = ↑(cc_true t) * trueVal (ccWord t) - ↑(cc_model t) * quadVal (ccWord t) (Cut.ofCode (cc_lo (2 * t))) (Cut.ofCode (cc_hi (2 * t))) (Cut.ofCode (cc_lo (2 * t + 1))) (Cut.ofCode (cc_hi (2 * t + 1))) -/ linarith only [zero]
  suffices h : ev_sgn 0 * ccVal t ≤ ∑ a ∈ range count, value a + uv (pg_try.total error (n + count)) by
    --> h : ev_sgn 0 * ccVal t ≤ ∑ a ∈ range count, value a + uv (pg_try.total error (n + count))
    have : cc_mult t * uv (pg_try.total error (n + count)) ≤ uv err := by grw [err_, ← uv_mul, ← uv_nat]
    exact est_fin (by grw [mul_left_comm, h, mul_add, this])
  grw [← le_total, ← this, ← hS, mul_sum, sum_range_add, sum_range_add, add_left_comm, ← sum_add_distrib]
  clear * - good trap A_ joint_ error_ value_ small h
  refine add_le_add (sum_le_sum fun a k => ?_) (sum_le_sum fun a k => ?_) <;> have ha := mem_range.1 k
  --> a : ℕ;  k : a ∈ range n;  ha : a < n
  --> ⊢ ev_sgn 0 * ((↑(if a < n then sign a % 3 else if a < n + count then 2 else 1 + cc_model t) - 1) * atom (pot (ccWord t)) X (4 * a) (a < n ∧ R a = 0)) ≤ uv (error a)
  · have lt := (uv_le_uv.1 ((single_le_sum (fun _ _ => uv_nonneg _) (mem_range.2 (Nat.lt_add_right _ ha))).trans (le_total ..))).trans_lt small
    --> lt : error a < 2 ^ 41
    have S : |ev_sgn 0| ≤ 1 := by rw [ev_sgn, ct_sgn]; /-> ⊢ |if 0 = 0 then if ct_side = 0 then -1 else 1 else -if ct_side = 0 then -1 else 1| ≤ 1 -/ split_ifs <;> simp
    have G : |((sign a % 3 : ℕ) - 1 : ℝ)| ≤ 1 := by rw [abs_sub_le_iff, sub_le_iff_le_add, sub_le_iff_le_add]; norm_cast; /-> ⊢ sign a % 3 ≤ 1 + 1 ∧ 1 ≤ 1 + sign a % 3 -/ omega
    simp only [error_, ha.not_ge, ha, if_true, if_false, true_and] at lt ⊢
    --> lt : (if sign a % 3 = 1 then 0 else joint a (K a) / 2) < 2 ^ 41
    --> ⊢ ev_sgn 0 * ((↑(sign a % 3) - 1) * atom (pot (ccWord t)) X (4 * a) (R a = 0)) ≤ uv (if sign a % 3 = 1 then 0 else joint a (K a) / 2)
    split_ifs at lt ⊢ with e
    --> e : sign a % 3 = 1;  lt : 0 < 2 ^ 41
    --> ⊢ ev_sgn 0 * ((↑(sign a % 3) - 1) * atom (pot (ccWord t)) X (4 * a) (R a = 0)) ≤ uv 0
    · simp [e]
    --> e : ¬sign a % 3 = 1;  lt : joint a (K a) / 2 < 2 ^ 41
    --> ⊢ ev_sgn 0 * ((↑(sign a % 3) - 1) * atom (pot (ccWord t)) X (4 * a) (R a = 0)) ≤ uv (joint a (K a) / 2)
    refine le_of_abs_le ?_
    --> ⊢ |ev_sgn 0 * ((↑(sign a % 3) - 1) * atom (pot (ccWord t)) X (4 * a) (R a = 0))| ≤ uv (joint a (K a) / 2)
    grw [abs_mul, abs_mul, S, G, one_mul, one_mul]
    --> ⊢ |atom (pot (ccWord t)) X (4 * a) (R a = 0)| ≤ uv (joint a (K a) / 2)
    refine (good.joint (J := J) ?_).1 lt
    --> ⊢ pg_joint t (X (4 * a)) (X (4 * a + 1)) (X (4 * a + 2)) (X (4 * a + 3)) (R a) J = joint a (K a)
    simp only [joint_, A_] at lt ⊢
    --> lt : (if X (4 * a) = cut (K a) 0 ∧ X (4 * a + 1) = lev (K a) 0 ∧ X (4 * a + 2) = cut (K a) 1 ∧ X (4 * a + 3) = lev (K a) 1 ∧ R a = reach (K a) 0 0 + 1 then if skip (K a) ≠ 0 then pg_bad else pg_joint t (cut (K a) 0) (lev (K a) 0) (cut (K a) 1) (lev (K a) 1) (reach (K a) 0 0 + 1) J else pg_joint t (X (4 * a)) (X (4 * a + 1)) (X (4 * a + 2)) (X (4 * a + 3)) (R a) J) / 2 < 2 ^ 41
    --> ⊢ … = if X (4 * a) = cut (K a) 0 ∧ X (4 * a + 1) = lev (K a) 0 ∧ X (4 * a + 2) = cut (K a) 1 ∧ X (4 * a + 3) = lev (K a) 1 ∧ R a = reach (K a) 0 0 + 1 then if skip (K a) ≠ 0 then pg_bad else pg_joint t (cut (K a) 0) (lev (K a) 0) (cut (K a) 1) (lev (K a) 1) (reach (K a) 0 0 + 1) J else pg_joint t (X (4 * a)) (X (4 * a + 1)) (X (4 * a + 2)) (X (4 * a + 3)) (R a) J
    split_ifs at lt ⊢ with e
    --> e : X (4 * a) = cut (K a) 0 ∧ X (4 * a + 1) = lev (K a) 0 ∧ X (4 * a + 2) = cut (K a) 1 ∧ X (4 * a + 3) = lev (K a) 1 ∧ R a = reach (K a) 0 0 + 1
    --> h✝ : skip (K a) ≠ 0;  lt : pg_bad / 2 < 2 ^ 41
    --> ⊢ pg_joint t (X (4 * a)) (X (4 * a + 1)) (X (4 * a + 2)) (X (4 * a + 3)) (R a) J = pg_bad
    exacts [absurd lt (by decide), by simp only [e], rfl]
  --> a : ℕ;  k : a ∈ range count;  ha : a < count
  --> ⊢ ev_sgn 0 * ((↑(if n + a < n then sign (n + a) % 3 else if n + a < n + count then 2 else 1 + cc_model t) - 1) * atom (pot (ccWord t)) X (4 * (n + a)) (n + a < n ∧ R (n + a) = 0)) ≤ value a + uv (error (n + a))
  · replace h := h a k
    --> h : value a < ev_bad
    rw [if_neg (by omega), if_pos (by omega), atom, if_neg (by omega), ← quadVal_eq_pot good.1]
    --> ⊢ ev_sgn 0 * ((↑2 - 1) * quadVal (ccWord t) (cutOf (X (4 * (n + a)))) (cutOf (X (4 * (n + a) + 1))) (cutOf (X (4 * (n + a) + 2))) (cutOf (X (4 * (n + a) + 3)))) ≤ value a + uv (error (n + a))
    rw [value_] at h ⊢
    --> h : (fun a => pg_trap t (X (4 * (n + a))) (X (4 * (n + a) + 1)) (X (4 * (n + a) + 2)) (X (4 * (n + a) + 3)) (error (n + a))) a < ev_bad
    --> ⊢ … ≤ (fun a => pg_trap t (X (4 * (n + a))) (X (4 * (n + a) + 1)) (X (4 * (n + a) + 2)) (X (4 * (n + a) + 3)) (error (n + a))) a + uv (error (n + a))
    exact le_of_eq_of_le (by ring) (good.trap trap h)

/-- **T5**, for one word. -/
theorem word_spec (C : CertOK) (T : TrapOK) (h : t < cc_count) (tol : ℕ) :
    Eval.Est 0 (cc_mult t * ccVal t) (pg_word t tol) (uv tol) := by
  have H f := @Good.try t f tol ((C.cc t h).elim .mk) T
  --> H : ∀ (f : ℕ), Eval.Est 0 (↑(cc_mult t) * ccVal t) (pg_try t tol f) (uv tol)
  rw [pg_word]
  --> ⊢ Eval.Est 0 (↑(cc_mult t) * ccVal t) (pg_loop 2 t tol) (uv tol)
  induction 2 using Nat.strong_induction_on with | _ f ih
  --> f : ℕ;  ih : ∀ m < f, Eval.Est 0 (↑(cc_mult t) * ccVal t) (pg_loop m t tol) (uv tol)
  --> ⊢ Eval.Est 0 (↑(cc_mult t) * ccVal t) (pg_loop f t tol) (uv tol)
  unlet pg_loop
  --> v : ℝ;  v_ : v = pg_try t tol f
  --> ⊢ Eval.Est 0 (↑(cc_mult t) * ccVal t) (if f = 0 ∨ v < ev_bad then v else pg_loop (f - 1) t tol) (uv tol)
  split
  --> h✝ : f = 0 ∨ v < ev_bad  ⊢ Eval.Est 0 (↑(cc_mult t) * ccVal t) v (uv tol)
  exacts [v_ ▸ H f, ih _ (by omega)]

end L.Poly
end
end

section -- L.Eval.Total
/-! # The jobs add up to Q + ccSum. -/

set_option autoImplicit false
set_option maxHeartbeats 100000

noncomputable section
namespace L.Eval
open Numerics Fx Finset

def itemSum (i : ℕ) : ℝ := ∑ k ∈ range 4, cert.coef (i + k) * cert.itemVal z_coef (i + k)

def nodeSum (ν : ℕ) : ℝ := -(tilt ν (nd_neg ν) * (tilt (z_rep ν) (z_rep (nd_rev ν)) * cert.nodeVal z_coef ν))

def jobVal (j : ℕ) : ℝ := letI k := j - it_count / 4
  if j < it_count / 4 then itemSum (4 * j) else if k < nd_count then nodeSum k else if j < ev_jobs then cc_mult (k - nd_count) * ccVal (k - nd_count) else 0

variable {i ν c s n tol : ℕ} {x y v : ℝ}

theorem sum_blocks (f : ℕ → ℝ) (m n : ℕ) : ∑ k ∈ range n, ∑ i ∈ range m, f (m * k + i) = ∑ j ∈ range (m * n), f j := by
  induction n with
  --> ⊢ ∑ k ∈ range 0, ∑ i ∈ range m, f (m * k + i) = ∑ j ∈ range (m * 0), f j
  | zero => rfl
  --> ih : ∑ k ∈ range n, ∑ i ∈ range m, f (m * k + i) = ∑ j ∈ range (m * n), f j
  --> ⊢ ∑ k ∈ range (n + 1), ∑ i ∈ range m, f (m * k + i) = ∑ j ∈ range (m * (n + 1)), f j
  | succ n ih => rw [sum_range_succ, ih, Nat.mul_succ, sum_range_add]

theorem sum_jobVal (C : CertOK) (Z : ZNum_facts) (h : ev_jobs ≤ n) : ∑ j ∈ range n, jobVal j = cert.Q z_coef + ccSum := by
  obtain ⟨m, rfl⟩ := Nat.exists_eq_add_of_le h
  --> m : ℕ;  h : ev_jobs ≤ ev_jobs + m  ⊢ ∑ j ∈ range (ev_jobs + m), jobVal j = cert.Q z_coef + ccSum
  rw [Sys.Q, show cert.N = 4 * (it_count / 4) from (Nat.mul_div_cancel' (Nat.dvd_of_mod_eq_zero C.1.1)).symm, ← sum_blocks, show cert.M = nd_count from rfl,
    ← sum_nodeVal C Z, sub_eq_add_neg, ← sum_neg_distrib, ← add_zero (_ + ccSum), ccSum, ev_jobs, sum_range_add, sum_range_add, sum_range_add]
  refine congr($(sum_congr rfl ?_) + $(sum_congr rfl ?_) + $(sum_congr rfl ?_) + $(sum_eq_zero ?_)) <;> intro j h <;> rw [mem_range] at h <;>
    rw [jobVal, ev_jobs] <;> simp (disch := omega) only [add_assoc, Nat.add_sub_cancel_left, if_pos, if_neg, itemSum, nodeSum]

theorem Est.times (h : Est s y v (uv (eu_part c tol))) (e : v < ev_bad → ev_sgn 0 * x = c * (ev_sgn s * y)) : Est 0 x (ev_times c v tol) (uv tol) := by
  refine .ite (fun k => fin_spec ?_) fun _ => .bad
  --> k : v < 1  ⊢ ev_sgn 0 * x ≤ ↑c * v + uv (ub_mul (ub_nat c) (eu_part c tol))
  replace k := k.trans (c := ev_bad) (by norm_num [ev_bad])
  --> k : v < ev_bad
  grw [e k, h k, ← uv_mul, ← uv_nat, mul_add]

namespace Ready
variable (F : Ready) (C : CertOK) (Z : ZNum_facts)
include F C Z

theorem item_spec (K : Comb.CutsOK) (h : i < it_count) (h4 : i % 4 = 0) : Est 0 (itemSum i) (ev_item i tol) (uv tol) := by
  obtain ⟨e1, e2, e3⟩ : i + 1 = irev i ∧ i + 2 = ineg i ∧ i + 3 = irev (ineg i) := by simp (disch := omega) only [ineg, irev, if_pos, and_self]
  obtain ⟨l1, l2, rr, -⟩ := item_lt C h
  --> l1 : irev i < it_count;  l2 : ineg i < it_count;  rr : irev (irev i) = i
  have cl i : cert.closed i = false ↔ it_closed i = 0 := by simp [cert]
  unlet ev_item; rw [e1]
  --> c : ℕ;  c_ : c = it_coef i - 4 + (4 - it_coef i)
  --> ⊢ Est 0 (itemSum i) (if it_closed (irev i) ≠ 0 then ev_bad else ev_times c (if it_closed i = 0 then ev_oo (2 * i) (4 - it_coef i) (eu_part c tol) else if max (it_lo i) (it_hi i) < 2 ^ 62 then ev_co (2 * irev i) (it_lo i) (it_hi i) (4 - it_coef i) (eu_part c tol) else ev_bad) tol) (uv tol)
  refine .ite (fun _ => .bad) fun o => ?_
  --> o : ¬it_closed (irev i) ≠ 0  ⊢ Est 0 (itemSum i) (ev_times c … tol) (uv tol)
  rw [not_not] at o
  --> o : it_closed (irev i) = 0
  have neg := itemVal_ineg C Z h ((cl _).2 o)
  --> neg : (cert.closed i = true → ∀ (x : ℝ), |x - (cert.pin (irev i)).c| ≤ (cert.pin (irev i)).h → Crossed (cert.core i) (cert.lo i) (cert.hi i) x) → cert.itemVal z_coef (ineg i) = cert.itemVal z_coef i
  have key (this : cert.itemVal z_coef (ineg i) = cert.itemVal z_coef i) : ev_sgn 0 * itemSum i = c * (ev_sgn (4 - it_coef i) * cert.itemVal z_coef i) := by
    simp only [itemSum, sum_range_succ, sum_range_zero, add_zero, e1, e2, e3, itemVal_irev C h, itemVal_irev C l2, this,
      (C.1.item _ h).coef_rev, (C.1.item _ h).coef_neg, (C.1.item _ l2).coef_rev, ev_sgn, if_true, c_, show cert.coef i = (it_coef i - 4) / 4 from rfl]
    --> ⊢ ct_sgn * (0 + (↑(it_coef i) - 4) / 4 * cert.itemVal z_coef i + (↑(it_coef i) - 4) / 4 * cert.itemVal z_coef i + (↑(it_coef i) - 4) / 4 * cert.itemVal z_coef i + (↑(it_coef i) - 4) / 4 * cert.itemVal z_coef i) = ↑(it_coef i - 4 + (4 - it_coef i)) * ((if 4 - it_coef i = 0 then ct_sgn else -ct_sgn) * cert.itemVal z_coef i)
    clear * -; split_ifs with k
    --> k : 4 - it_coef i = 0  ⊢ … = ↑(it_coef i - 4 + (4 - it_coef i)) * (ct_sgn * cert.itemVal z_coef i)
    · rw [k, add_zero, Nat.cast_sub (by omega)]; /-> ⊢ … = (↑(it_coef i) - ↑4) * (ct_sgn * cert.itemVal z_coef i) -/ ring
    --> k : ¬4 - it_coef i = 0  ⊢ … = ↑(it_coef i - 4 + (4 - it_coef i)) * (-ct_sgn * cert.itemVal z_coef i)
    · rw [show it_coef i - 4 = 0 by omega, Nat.zero_add, Nat.cast_sub (by omega)]; /-> ⊢ … = (↑4 - ↑(it_coef i)) * (-ct_sgn * cert.itemVal z_coef i) -/ ring
  obtain ⟨S', r', w', p', s'⟩ := slot_item C Z l1 o
  --> S' : Slot (if it_closed (irev (irev i)) = 0 then 1 else 0) (2 * irev i)
  --> r' : ev_rev (2 * irev i) = 2 * irev (irev i);  w' : slotW (2 * irev i) = cert.core (irev i)
  --> p' : slotP (2 * irev i) = cert.pin (irev i)
  --> s' : slotS z_coef (2 * irev i) ord = cert.surs z_coef (irev i)
  rw [rr] at S' r'
  --> S' : Slot (if it_closed i = 0 then 1 else 0) (2 * irev i);  r' : ev_rev (2 * irev i) = 2 * i
  split_ifs at S' ⊢ with c lt
  --> c_ : c✝ = it_coef i - 4 + (4 - it_coef i);  key : … → ev_sgn 0 * itemSum i = ↑c✝ * …
  --> c : it_closed i = 0;  S' : Slot 1 (2 * irev i)
  --> ⊢ Est 0 (itemSum i) (ev_times c✝ (ev_oo (2 * i) (4 - it_coef i) (eu_part c✝ tol)) tol) (uv tol)
  · obtain ⟨S, r, w, p, s⟩ := slot_item C Z h c
    --> S : Slot (if it_closed (irev i) = 0 then 1 else 0) (2 * i);  r : ev_rev (2 * i) = 2 * irev i
    --> w : slotW (2 * i) = cert.core i;  p : slotP (2 * i) = cert.pin i
    --> s : slotS z_coef (2 * i) ord = cert.surs z_coef i
    rw [if_pos o] at S
    --> S : Slot 1 (2 * i)
    refine .times ?_ fun _ => key (neg <| by simp [(cl _).2 c])
    --> ⊢ Est (4 - it_coef i) (cert.itemVal z_coef i) … (uv (eu_part c✝ tol))
    simpa only [Sys.itemVal, (cl _).2 c, (cl _).2 o, Bool.false_eq_true, if_false, r, w, p, s, p', s'] using F.oo_spec S (r ▸ S')
  swap; /-> c_ : c✝ = it_coef i - 4 + (4 - it_coef i);  key : … → ev_sgn 0 * itemSum i = ↑c✝ * …;  c : ¬it_closed i = 0;  S' : Slot 0 (2 * irev i);  lt : ¬max (it_lo i) (it_hi i) < 2 ^ 62  ⊢ Est 0 (itemSum i) (ev_times c✝ ev_bad tol) (uv tol) -/ exact .times (s := 0) (y := 0) .bad (absurd · (lt_irrefl _))
  --> c_ : c✝ = it_coef i - 4 + (4 - it_coef i);  key : … → ev_sgn 0 * itemSum i = ↑c✝ * …
  --> c : ¬it_closed i = 0;  S' : Slot 0 (2 * irev i);  lt : max (it_lo i) (it_hi i) < 2 ^ 62
  --> ⊢ Est 0 (itemSum i) (ev_times c✝ (ev_co (2 * irev i) (it_lo i) (it_hi i) (4 - it_coef i) (eu_part c✝ tol)) tol) (uv tol)
  replace c : cert.closed i := by simpa [cert]
  have k y := F.co_spec (lo := it_lo i) (hi := it_hi i) (y := y) (s := 4 - it_coef i) (tol := eu_part ‹_› tol) S'
  simp only [Edges, r', p', s', show slotW (2 * i) = cert.core i by simp [slotW, ev_ptr, ev_len, cert], cutOf, max_lt_iff.1 lt, if_true] at k
  replace k y := k y ⟨K.1 i h c _ (.head _), K.1 i h c _ (.tail _ (.head _))⟩
  refine (k _ fun _ => if_pos c).times fun lt => key <| neg fun _ => by_contra fun n => ?_
  --> lt : ev_co (2 * irev i) (it_lo i) (it_hi i) (4 - it_coef i) (eu_part c✝ tol) < ev_bad
  --> n : ¬∀ (x : ℝ), |x - (cert.pin (irev i)).c| ≤ (cert.pin (irev i)).h → Crossed (cert.core i) (cert.lo i) (cert.hi i) x
  --> ⊢ False
  generalize ev_co .. = v, uv _ = ε at *
  --> v ε : ℝ
  --> k : ∀ (y : ℝ), ((∀ (x : ℝ), |x - (cert.pin (irev i)).c| ≤ (cert.pin (irev i)).h → ∀ k ∈ [Cut.ofCode (it_lo i), Cut.ofCode (it_hi i)], Cut.Fits (cert.core i) k ∧ ∃ y, k.On (trk (cert.core i) y x)) → y = valCO (cert.core i) (Cut.ofCode (it_lo i)) (Cut.ofCode (it_hi i)) (cert.pin (irev i)) (cert.surs z_coef (irev i))) → Est (4 - it_coef i) y v ε
  --> lt : v < ev_bad
  have := k (ev_sgn (4 - it_coef i) * (v + ε + 1)) (absurd · n) lt
  --> this : ev_sgn (4 - it_coef i) * (ev_sgn (4 - it_coef i) * (v + ε + 1)) ≤ v + ε
  clear * - this; unfold ev_sgn ct_sgn at this; /-> this : (if 4 - it_coef i = 0 then if ct_side = 0 then -1 else 1 else -if ct_side = 0 then -1 else 1) * ((if 4 - it_coef i = 0 then if ct_side = 0 then -1 else 1 else -if ct_side = 0 then -1 else 1) * (v + ε + 1)) ≤ v + ε -/ split_ifs at this <;> linarith only [this]

theorem self_spec (h : ν < nd_count) : Est 0 (nodeSum ν) (ev_self ν tol) (uv tol) := by
  unlet ev_self
  --> c : ℕ;  c_ : c = ev_side ν (nd_neg ν) * ev_side (z_rep ν) (z_rep (nd_rev ν))
  --> ⊢ Est 0 (nodeSum ν) (if c = 0 ∨ z_M (z_rep ν) = 0 then 0 else ev_times c (ev_oo (2 * ν + 1) 1 (eu_part c tol)) tol) (uv tol)
  rw [nodeSum, ← mul_assoc, ← Nat.cast_mul, show tilt = ev_side from rfl, ← c_]
  --> ⊢ Est 0 (-(↑c * cert.nodeVal z_coef ν)) … (uv tol)
  refine .ite (fun k _ => ?_) fun _ => .times (s := 1) (y := cert.nodeVal z_coef ν) ?_ fun _ => by simp [ev_sgn, mul_left_comm]
  --> k : c = 0 ∨ z_M (z_rep ν) = 0;  x✝ : 0 < ev_bad
  --> ⊢ ev_sgn 0 * -(↑c * cert.nodeVal z_coef ν) ≤ 0 + uv tol
  · obtain k | k := k
    --> k : c = 0
    · simp [k]
    --> k : z_M (z_rep ν) = 0
    have this i j m : (cert.sur z_coef ν).Z i j m = 0 := by simp [Sys.sur, z_coef, z_man, k]
    have e w y x n : mom [cert.sur z_coef ν] w y x n = 0 := by simp [mom, Sur.mom, this]
    simp [Sys.nodeVal, valOO, densOO, pairing, e, Pin.avg]
  --> x✝ : ¬(c = 0 ∨ z_M (z_rep ν) = 0)
  --> ⊢ Est 1 (cert.nodeVal z_coef ν) (ev_oo (2 * ν + 1) 1 (eu_part c tol)) (uv (eu_part c tol))
  obtain ⟨S, r, w, p, s⟩ := slot_node C Z h
  --> S : Slot 1 (2 * ν + 1);  r : ev_rev (2 * ν + 1) = 2 * nd_rev ν + 1
  --> w : slotW (2 * ν + 1) = cert.ncore ν;  p : slotP (2 * ν + 1) = cert.npin ν
  --> s : slotS z_coef (2 * ν + 1) ord = [cert.sur z_coef ν]
  obtain ⟨S', -, -, p', s'⟩ := slot_node C Z (ν := nd_rev ν) (C.1.node ν h).rev_lt
  --> S' : Slot 1 (2 * nd_rev ν + 1);  p' : slotP (2 * nd_rev ν + 1) = cert.npin (nd_rev ν)
  --> s' : slotS z_coef (2 * nd_rev ν + 1) ord = [cert.sur z_coef (nd_rev ν)]
  simpa only [r, w, p, s, p', s'] using! F.oo_spec S (r ▸ S')

theorem job_spec (K : Comb.CutsOK) (j tol : ℕ) : Est 0 (jobVal j) (ev_job j tol) (uv tol) := by
  simp only [jobVal, ev_job]; split_ifs with h1 h2 h3
  --> h1 : j < it_count / 4  ⊢ Est 0 (itemSum (4 * j)) (ev_item (4 * j) tol) (uv tol)
  · exact F.item_spec C Z K (by omega) (by omega)
  --> h1 : ¬j < it_count / 4;  h2 : j - it_count / 4 < nd_count
  --> ⊢ Est 0 (nodeSum (j - it_count / 4)) (ev_self (j - it_count / 4) tol) (uv tol)
  · exact F.self_spec C Z h2
  --> h1 : ¬j < it_count / 4;  h2 : ¬j - it_count / 4 < nd_count;  h3 : j < ev_jobs
  --> ⊢ Est 0 (↑(cc_mult (j - it_count / 4 - nd_count)) * ccVal (j - it_count / 4 - nd_count)) (pg_word (j - it_count / 4 - nd_count) tol) (uv tol)
  · exact Poly.word_spec C (fun _ _ _ _ _ _ _ hw a b _ _ => F.cc_spec hw ⟨a, b⟩) (by rw [ev_jobs] at h3; omega) tol
  --> h1 : ¬j < it_count / 4;  h2 : ¬j - it_count / 4 < nd_count;  h3 : ¬j < ev_jobs  ⊢ Est 0 0 0 (uv tol)
  simp [Est]

end Ready

end L.Eval
end
end

section -- L.Fine.Wager
/-! # Bets: nonnegative functions of a draw, with a mean of at most `exp (-c)`. -/

set_option autoImplicit false
set_option maxHeartbeats 200000

noncomputable section
namespace L.Fine
section
open Lean Meta Elab Tactic

def hoistGo (motive d : Expr) (xs vs ys ws : Array Expr) : Expr → MetaM (Expr × Array Expr × Expr)
  | .mdata _ b => hoistGo motive d xs vs ys ws b
  | .letE n t v b _ =>
    let (u, v) := (v.instantiateRev xs, v.instantiateRev vs)
    if u.containsFVar d.fvarId! then hoistGo motive d (xs.push u) (vs.push v) ys ws b else
    withLocalDeclD n t fun x => do withLocalDeclD (n.appendAfter "_") (← mkEq x u) fun h => do
      hoistGo motive d (xs.push x) (vs.push v) (ys ++ #[x, h]) (ws ++ #[v, mkApp2 (.const ``Eq.refl [← getLevel t]) t v]) b
  | b => do
    let f a := Expr.lam `d (.const ``Chance.Draw []) ((b.instantiateRev a).abstract #[d]) .default
    return (← mkForallFVars ys (motive.instantiate1 (f xs)), ws, f vs)

/-- `unlet`, for a goal `Bet (fun d => let …) c`. -/
elab "hoist_lets" : tactic => liftMetaTactic fun g => do
  let .app (.app B e@(.lam _ t b _)) c := (← instantiateMVars (← g.getType)).consumeMData | throwError "no bet"
  let α ← inferType e
  let motive := mkApp2 B (.bvar 0) c
  let (T, ws, e') ← withLocalDeclD `d t fun d => hoistGo motive d #[] #[] #[] #[] (b.instantiate1 d)
  let g' ← mkFreshExprSyntheticOpaqueMVar T
  g.assign <| mkApp6 (.const ``Eq.subst [1]) α (.lam `x α motive .default) e' e (mkApp2 (.const ``Eq.refl [1]) α e') (mkAppN (mkApp2 (.const ``id [0]) T g') ws)
  return [(← g'.mvarId!.introNP ws.size).2]

scoped macro "hoist " f:ident : tactic => `(tactic| (conv => {arg 1; intro d; rewrite [$(mkIdent (f.getId ++ `eq_def)):ident]}; hoist_lets))
end

open Real MeasureTheory Chance Finset

structure Bet (f : Draw → ℝ) (c : ℝ) : Prop where
  meas : Measurable f
  nonneg : ∀ d, 0 ≤ f d
  le : ∫⁻ d, .ofReal (f d) ∂law ≤ .ofReal (exp (-c))

namespace Bet
variable {n m : ℕ} {x y : ℝ} {f : Draw → ℝ}
theorem mono (h : Bet f x) (k : y ≤ x) : Bet f y := ⟨h.1, h.2, h.3.trans (by gcongr)⟩
theorem lose : Bet (fun _ => 0) x := ⟨measurable_const, by simp, by simp⟩
theorem one (h : x = 0) : Bet (fun _ => 1) x := ⟨measurable_const, by simp, by simp [h]⟩
theorem ite {g : Draw → ℝ} {P : Prop} [Decidable P] (h : P → Bet f x) (k : ¬P → Bet g x) : Bet (fun d => if P then f d else g d) x := by
  by_cases c : P <;> simp [c, h, k]
theorem shift (h : Bet f (x - y)) : Bet (fun d => f d * exp (-y)) x := ⟨h.1.mul_const _, fun d => mul_nonneg (h.2 d) (exp_nonneg _), by
  --> ⊢ ∫⁻ (d : Draw), ENNReal.ofReal (f d * rexp (-y)) ∂law ≤ ENNReal.ofReal (rexp (-x))
  simp only [ENNReal.ofReal_mul (h.2 _)]
  --> ⊢ ∫⁻ (d : Draw), ENNReal.ofReal (f d) * ENNReal.ofReal (rexp (-y)) ∂law ≤ ENNReal.ofReal (rexp (-x))
  grw [lintegral_mul_const _ h.1.ennreal_ofReal, h.3, ← ENNReal.ofReal_mul (exp_nonneg _), ← exp_add]; ring_nf; /-> ⊢ ENNReal.ofReal (rexp (-x)) ≤ ENNReal.ofReal (rexp (-x)) -/ rfl⟩

theorem prod {f : ℕ → Draw → ℝ} {c : ℕ → ℝ} (h : ∀ i < n, Bet (f i) (c i)) : Bet (fun d => ∏ i ∈ range n, f i (part d i)) (∑ i ∈ range n, c i) := by
  simp only [prod_range, sum_range]
  --> ⊢ Bet (fun d => ∏ i, f (↑i) (part d ↑i)) (∑ i, c ↑i)
  replace h (i : Fin n) := h i i.2
  --> h : ∀ (i : Fin n), Bet (f ↑i) (c ↑i)
  have m i := (h i).1.comp (measurable_part i)
  --> m : ∀ (i : Fin n), Measurable (f ↑i ∘ fun x => part x ↑i)
  refine ⟨measurable_prod _ fun i _ => m i, fun d => prod_nonneg fun i _ => (h i).2 _, ?_⟩
  --> ⊢ ∫⁻ (d : Draw), ENNReal.ofReal (∏ i, f (↑i) (part d ↑i)) ∂law ≤ ENNReal.ofReal (rexp (-∑ i, c ↑i))
  simp only [← sum_neg_distrib, exp_sum, ENNReal.ofReal_prod_of_nonneg, exp_nonneg, (h _).2, implies_true]
  --> ⊢ ∫⁻ (d : Draw), ∏ i, ENNReal.ofReal (f (↑i) (part d ↑i)) ∂law ≤ ∏ i, ENNReal.ofReal (rexp (-c ↑i))
  exact (ProbabilityTheory.lintegral_prod_eq_prod_lintegral_of_indepFun _ _ ((indep_part.precomp Fin.val_injective).comp _ fun i => (h i).1.ennreal_ofReal)
    fun i => (m i).ennreal_ofReal).trans_le (prod_le_prod' fun i _ => ((law_part i).lintegral_comp (h i).1.ennreal_ofReal).trans_le (h i).3)

theorem draw (L : ℕ → ℕ → ℝ) (e : y = x * (n * m)) (h : ∀ a b, y * L a b ≤ 1) :
    Bet (fun d => 1 - y * L (randint d 0 n) (randint d 1 m)) (x * ∑ a ∈ range n, ∑ b ∈ range m, L a b) := by
  subst e
  --> h : ∀ (a b : ℕ), x * (↑n * ↑m) * L a b ≤ 1
  --> ⊢ Bet (fun d => 1 - x * (↑n * ↑m) * L (randint d 0 n) (randint d 1 m)) (x * ∑ a ∈ range n, ∑ b ∈ range m, L a b)
  by_cases c : n = 0 ∨ m = 0
  --> c : n = 0 ∨ m = 0
  · rcases c with c | c <;> simpa [c] using one rfl
  --> c : ¬(n = 0 ∨ m = 0)
  obtain ⟨u, v⟩ : 0 < n ∧ 0 < m := by omega
  have M := (measurable_randint 0 n).prodMk (measurable_randint 1 m)
  --> M : Measurable fun a => (randint a 0 n, randint a 1 m)
  have R j {n k} (h : k < n) : law ((randint · j n) ⁻¹' {k}) = .ofReal (1 / n) := by rw [← law_randint j h, ofReal_measureReal]; /-> ⊢ law ((fun x => randint x j n) ⁻¹' {k}) = law {d | randint d j n = k} -/ rfl
  have I n : Measurable fun u : ℝ => ⌊(n : ℕ) * u⌋₊ % n := … (left out)
  refine ⟨(measurable_of_countable fun q : ℕ × ℕ => 1 - _ * L q.1 q.2).comp M, fun d => sub_nonneg.2 (h _ _), ?_⟩
  --> ⊢ ∫⁻ (d : Draw), ENNReal.ofReal (1 - …) ∂law ≤ ENNReal.ofReal (rexp (-…))
  refine (lintegral_map (measurable_of_countable fun q : ℕ × ℕ => ENNReal.ofReal (1 - x * (n * m) * L q.1 q.2)) M).ge.trans ?_
  --> ⊢ ∫⁻ (a : ℕ × ℕ), ENNReal.ofReal (1 - x * (↑n * ↑m) * L a.1 a.2) ∂Measure.map (fun a => (randint a 0 n, randint a 1 m)) law ≤ …
  rw [← Measure.restrict_eq_self_of_ae_mem (s := ↑(range n ×ˢ range m)) ((ae_map_iff M.aemeasurable .of_discrete).2 (by simp [randint_lt, u, v])), lintegral_finset,
    sum_congr rfl fun q k => ?_, ← sum_mul _ (fun q : ℕ × ℕ => ENNReal.ofReal (1 - x * (n * m) * L q.1 q.2)) (ENNReal.ofReal (1 / n * (1 / m))), ← ENNReal.ofReal_sum_of_nonneg fun (q : ℕ × ℕ) _ => sub_nonneg.2 (h q.1 q.2),
    ← ENNReal.ofReal_mul' (by positivity)]
  --> ⊢ ENNReal.ofReal ((∑ i ∈ range n ×ˢ range m, (1 - x * (↑n * ↑m) * L i.1 i.2)) * (1 / ↑n * (1 / ↑m))) ≤ …
  · refine ENNReal.ofReal_le_ofReal (le_trans (le_of_eq ?_) (one_sub_le_exp_neg _))
    --> ⊢ … * (1 / ↑n * (1 / ↑m)) = 1 - x * ∑ a ∈ range n, ∑ b ∈ range m, L a b
    simp [sum_product, ← mul_sum]; /-> ⊢ (↑n * ↑m - x * (↑n * ↑m) * ∑ x ∈ range n, ∑ x_1 ∈ range m, L x x_1) * ((↑n)⁻¹ * (↑m)⁻¹) = … -/ field
  --> q : ℕ × ℕ;  k : q ∈ range n ×ˢ range m
  --> ⊢ ENNReal.ofReal (1 - x * (↑n * ↑m) * L q.1 q.2) * (Measure.map … law) {q} = ENNReal.ofReal (1 - x * (↑n * ↑m) * L q.1 q.2) * ENNReal.ofReal (1 / ↑n * (1 / ↑m))
  simp only [mem_product, mem_range] at k
  --> k : q.1 < n ∧ q.2 < m
  rw [Measure.map_apply M .of_discrete, ← Set.singleton_prod_singleton, ENNReal.ofReal_mul (by positivity), ← R 0 k.1, ← R 1 k.2]
  --> ⊢ … * law (… ⁻¹' {q.1} ×ˢ {q.2}) = … * (law ((fun x => randint x 0 n) ⁻¹' {q.1}) * law ((fun x => randint x 1 m) ⁻¹' {q.2}))
  exact congrArg _ (((indep_uniform.indepFun zero_ne_one).comp (I n) (I m)).measure_inter_preimage_eq_mul _ _ .of_discrete .of_discrete)
end Bet
end Fine
end L
end
end

section -- L.Eval.Main
/-! # The bet on Q + ccSum. -/

set_option autoImplicit false
set_option maxHeartbeats 100000

noncomputable section
namespace L.Eval
open Numerics Fx Finset
open Fine (Bet)
open scoped L.Fine

variable {lam x : ℝ} {j t0 t1 t2 : ℕ}

theorem gain_sum {k : ℕ} (hk : 0 < k ∧ k < 800) : letI w := min (ev_job j t1) (x + uv t0)
    ∑ u ∈ range 800, ev_gain u k j x t0 t1 t2 = w - x + min (ev_job j t2 - w) (uv t1) := by
  simp only [ev_gain]
  --> ⊢ (∑ u ∈ range 800, if k < u then 0 else if u < k then ((if k < u then 0 else min (ev_job j t1) (x + uv t0)) - x) / ↑k else min (ev_job j t2 - if k < u then 0 else min (ev_job j t1) (x + uv t0)) (uv t1)) = …
  generalize min (ev_job j t1) _ = w
  --> w : ℝ
  --> ⊢ (∑ u ∈ range 800, if k < u then 0 else if u < k then ((if k < u then 0 else w) - x) / ↑k else min (ev_job j t2 - if k < u then 0 else w) (uv t1)) = w - x + min (ev_job j t2 - w) (uv t1)
  rw [← Nat.add_sub_of_le hk.2, sum_range_add, sum_range_succ, sum_eq_zero (s := range (_ - _)) fun _ _ => if_pos (by omega),
    sum_congr rfl (g := fun _ => (w - x) / k) fun u hu => by simp [mem_range.1 hu, (mem_range.1 hu).not_gt]]
  --> ⊢ (∑ x_1 ∈ range k, (w - x) / ↑k + if k < k then 0 else if k < k then ((if k < k then 0 else w) - x) / ↑k else min (ev_job j t2 - if k < k then 0 else w) (uv t1)) + 0 = …
  simp [mul_div_cancel₀, hk.1.ne']

theorem play_spec (h : ∀ tol, Est 0 x (ev_job j tol) (uv tol)) (H : 1 < lam ∧ lam * (800 * uv t1) < 1) :
    Bet (ev_play · j lam t1 t2) (lam * ct_sgn * x - lam * uv t2) := by
  have l0 := one_pos.trans H.1
  --> l0 : 0 < lam
  have lt := (le_mul_of_one_le_left (by positivity) H.1.le).trans_lt H.2
  --> lt : 800 * uv t1 < 1
  hoist ev_play
  --> t0 : ℕ;  t0_ : t0 = eu_tol j t1;  k : ℕ;  k_ : k = ub_ceil (ub_div t0 t1);  v : ℝ
  --> v_ : v = ev_job j t0
  --> ⊢ Bet (fun d => if v < 1 ∧ k < 800 then (1 - lam * 800 * ev_gain (Chance.randint d 0 800) k j v t0 t1 t2) * Real.exp (-(lam * v)) else 0 * ↑j) (lam * ct_sgn * x - lam * uv t2)
  have le : uv t0 / uv t1 ≤ k := k_ ▸ (uv_div ..).trans (uv_ceil _)
  have k0 := le.trans_lt' (c := 0) (by positivity)
  --> k0 : 0 < ↑k
  rw [div_le_iff₀ (uv_pos _)] at le
  --> le : uv t0 ≤ ↑k * uv t1
  refine .ite (fun ⟨v1, hk⟩ => .shift ((Bet.draw (m := 1) (x := lam) (fun u _ => ev_gain u k j v t0 t1 t2) (by simp) fun u _ => ?_).mono ?_)) (by simp [Bet.lose])
  --> x✝¹ : v < 1 ∧ k < 800;  v1 : v < 1;  hk : k < 800;  u : ℕ  ⊢ lam * 800 * ev_gain u k j v t0 t1 t2 ≤ 1
  · suffices ev_gain u k j v t0 t1 t2 ≤ uv t1 by grw [this]; /-> this : ev_gain u k j v t0 t1 t2 ≤ uv t1  ⊢ lam * 800 * uv t1 ≤ 1 -/ linarith only [H.2]
    simp only [ev_gain]; split_ifs
    --> h✝ : k < u  ⊢ 0 ≤ uv t1
    exacts [uv_nonneg _, by grw [div_le_iff₀' k0, min_le_right, le, add_sub_cancel_left], min_le_right ..]
  --> x✝ : v < 1 ∧ k < 800;  v1 : v < 1;  hk : k < 800
  --> ⊢ lam * ct_sgn * x - lam * uv t2 - lam * v ≤ lam * ∑ a ∈ range 800, ∑ b ∈ range 1, ev_gain a k j v t0 t1 t2
  simp only [sum_range_one, gain_sum ⟨Nat.cast_pos.1 k0, hk⟩]
  --> ⊢ … ≤ lam * (min (ev_job j t1) (v + uv t0) - v + min (ev_job j t2 - min (ev_job j t1) (v + uv t0)) (uv t1))
  generalize e : min (ev_job j t1) _ = w
  --> w : ℝ;  e : min (ev_job j t1) (v + uv t0) = w
  --> ⊢ lam * ct_sgn * x - lam * uv t2 - lam * v ≤ lam * (w - v + min (ev_job j t2 - w) (uv t1))
  suffices ct_sgn * x - uv t2 - w ≤ min (ev_job j t2 - w) (uv t1) by linear_combination lam * this
  grw [hk, Nat.cast_ofNat] at le
  --> le : uv t0 < 800 * uv t1
  replace lt := And.intro lt le
  --> lt : 800 * uv t1 < 1 ∧ uv t0 < 800 * uv t1
  replace h t k : ct_sgn * x ≤ _ := (h t).small k
  --> h : ∀ (t : ℕ), ev_job j t ≤ 3 → ct_sgn * x ≤ ev_job j t + uv t
  subst v_
  --> x✝ : ev_job j t0 < 1 ∧ k < 800;  v1 : ev_job j t0 < 1
  --> e : min (ev_job j t1) (ev_job j t0 + uv t0) = w
  obtain k | k := e ▸ min_cases .. <;> obtain k' | k' := min_cases (ev_job j t2 - w) (uv t1) <;> have s := And.intro (And.intro k k') (And.intro v1 (And.intro lt (uv_pos t2)))
  --> k_ : k✝ = ub_ceil (ub_div t0 t1);  k0 : 0 < ↑k✝;  hk : k✝ < 800;  x✝ : ev_job j t0 < 1 ∧ k✝ < 800
  --> k : w = ev_job j t1 ∧ ev_job j t1 ≤ ev_job j t0 + uv t0
  --> k' : min (ev_job j t2 - w) (uv t1) = ev_job j t2 - w ∧ ev_job j t2 - w ≤ uv t1
  --> s : ((w = ev_job j t1 ∧ ev_job j t1 ≤ ev_job j t0 + uv t0) ∧ min (ev_job j t2 - w) (uv t1) = ev_job j t2 - w ∧ ev_job j t2 - w ≤ uv t1) ∧ ev_job j t0 < 1 ∧ (800 * uv t1 < 1 ∧ uv t0 < 800 * uv t1) ∧ 0 < uv t2
  exacts [by linarith only [s, h t2 (by linarith only [s])], by linarith only [s, h t1 (by linarith only [s])],
    by linarith only [s, h t2 (by linarith only [s])], by linarith only [s, uv_pos t1, h t0 (by linarith only [s])]]

theorem Ready.bet (F : Ready) (C : CertOK) (Z : ZNum_facts) (K : Comb.CutsOK) : Bet (ev_bet · lam) (lam * ct_sgn * (cert.Q z_coef + ccSum)) := by
  hoist ev_bet
  --> t1 : ℕ;  t1_ : t1 = eu_keep (ub_one - ub_log (806 * lam) 8) 0;  t2 : ℕ;  t2_ : t2 = cx_shr t1 13
  --> n : ℕ;  n_ : n = ev_jobs / 1024 + 1
  --> ⊢ Bet (fun d => if 1 < lam ∧ lam * (800 * uv t1) < 1 then (∏ i ∈ range 1024, (fun i => ∏ k ∈ range n, ev_play (Chance.part (Chance.part d i) k) (1024 * k + i) lam t1 t2) i) * Real.exp (-(lam * uv t2 * ↑(1024 * n))) else 0) …
  refine .ite (fun H => .shift (.mono (.prod (f := fun i d => ∏ k ∈ range n, ev_play (Chance.part d k) (1024 * k + i) lam t1 t2)
    fun i _ => .prod fun k _ => play_spec (F.job_spec C Z K (1024 * k + i)) H) ?_)) fun _ => .lose
  --> H : 1 < lam ∧ lam * (800 * uv t1) < 1
  --> ⊢ lam * ct_sgn * (cert.Q z_coef + ccSum) - lam * uv t2 * ↑(1024 * n) ≤ ∑ i ∈ range 1024, ∑ i_1 ∈ range n, (lam * ct_sgn * jobVal (1024 * i_1 + i) - lam * uv t2)
  rw [sum_comm, sum_blocks fun j => lam * ct_sgn * jobVal j - lam * uv t2, sum_sub_distrib, ← mul_sum, sum_jobVal C Z (by omega)]
  --> ⊢ … ≤ lam * ct_sgn * (cert.Q z_coef + ccSum) - ∑ x ∈ range (1024 * n), lam * uv t2
  simp [mul_comm]

end L.Eval
end
end

section -- L.Track.Leg
/-! # The twisted coding of one flight. -/

set_option autoImplicit false
set_option maxHeartbeats 100000

noncomputable section
namespace L
open Real

/-- The twisted collision map. -/
def TT (x : Ray) : Ray := Symm.negX.ray (T x)

/-- The ray that leaves at the angle `φ` to the normal, in the direction `S π / 4 + u`. -/
def outRay (S : ℤ) (φ u : ℝ) : Ray := (↑(S * (π / 4) + u), -(r * sin φ))

/-- A true flight. It may graze the disks that it misses. -/
structure Leg (l : Letter) (φ u φ' : ℝ) : Prop where
  flight : l.isFlight
  src : |φ| < π / 2
  tgt : |φ'| < π / 2
  eq : u = l.map φ φ'
  miss : ∀ k, l = .quad k → missRes k.toNat φ u ≤ 0 ∧ missRes (-k).toNat (-φ) (-u) ≤ 0

/-- The parity of the sectors of a flight. -/
def Letter.par (l : Letter) : ℤ := if l = .axis then 0 else 1

/-- The jump of a flight in the sector `l.par`. -/
def Letter.vec : Letter → ℤ × ℤ
  | .quad k => (1 + (-k).toNat, k.toNat + 1)
  | _ => (1, 0)

def quarter (q : ℤ) : ℤ × ℤ :=
  if q % 4 = 0 then (1, 0) else if q % 4 = 1 then (0, 1) else if q % 4 = 2 then (-1, 0) else (0, -1)

theorem quarter_eq (q : ℤ) : cos (q * (π / 2)) = (quarter q).1 ∧ sin (q * (π / 2)) = (quarter q).2 := by
  rw [show q * (π / 2) = (q % 4 : ℤ) * (π / 2) + (q / 4 : ℤ) * (2 * π) by rw [Int.emod_def]; push_cast; /-> ⊢ ↑q * (π / 2) = (↑q - 4 * ↑(q / 4)) * (π / 2) + ↑(q / 4) * (2 * π) -/ ring,
    cos_add_int_mul_two_pi, sin_add_int_mul_two_pi, quarter]
  --> ⊢ cos (↑(q % 4) * (π / 2)) = ↑(if q % 4 = 0 then (1, 0) else if q % 4 = 1 then (0, 1) else if q % 4 = 2 then (-1, 0) else (0, -1)).1 ∧ sin (↑(q % 4) * (π / 2)) = ↑(if q % 4 = 0 then (1, 0) else if q % 4 = 1 then (0, 1) else if q % 4 = 2 then (-1, 0) else (0, -1)).2
  obtain e | e | e | e : q % 4 = 0 ∨ q % 4 = 1 ∨ q % 4 = 2 ∨ q % 4 = 3 := by omega
  all_goals simp [e, mul_div_cancel₀, show 3 * (π / 2) = π / 2 + π by ring]

def Symm.rotN (q : ℤ) : Symm := ⟨quarter q, 1, q * (π / 2), (quarter_eq q).1, (quarter_eq q).2, .inl rfl⟩

/-- The jump `m` is that of the letter `c.2` in the sector `2 * c.1 + c.2.par`. -/
def Codes (m : ℤ × ℤ) (c : ℤ × Letter) : Prop := (0 ≤ c.1 ∧ c.1 < 4) ∧ c.2.isFlight ∧ (Symm.rotN c.1).lat c.2.vec = m

def decodeJump (m : ℤ × ℤ) : ℤ × Letter := @Classical.epsilon _ ⟨0, .axis⟩ (Codes m)

def letOf (x : Ray) : Letter := (decodeJump (jump x)).2

def sectOf (x : Ray) : ℤ := 2 * (decodeJump (jump x)).1 + (letOf x).par

def turnOf (x : Ray) : ℤ := (sectOf x + sectOf (TT x) + 4) % 8 - 4

def phiOf (x : Ray) : ℝ := arcsin (-x.2 / r)

def uOf (x : Ray) : ℝ := (letOf x).map (phiOf x) (phiOf (TT x))

variable {l : Letter} {φ u φ' u' : ℝ} {S S' q k : ℤ} {m : ℤ × ℤ} {x : Ray}

theorem Codes.decode {c : ℤ × Letter} (h : Codes m c) : decodeJump m = c := by
  have h' : Codes m (decodeJump m) := Classical.epsilon_spec ⟨c, h⟩
  generalize decodeJump m = c' at h'
  --> c' : ℤ × Letter;  h' : Codes m c'  ⊢ c' = c
  obtain ⟨q, l⟩ := c
  --> q : ℤ;  l : Letter;  h : Codes m (q, l)  ⊢ c' = (q, l)
  obtain ⟨q', l'⟩ := c'
  --> q' : ℤ;  l' : Letter;  h' : Codes m (q', l')  ⊢ (q', l') = (q, l)
  obtain ⟨hq, hl, rfl⟩ := h
  --> hq : 0 ≤ (q, l).1 ∧ (q, l).1 < 4;  hl : (q, l).2.isFlight = true
  --> h' : Codes ((Symm.rotN (q, l).1).lat (q, l).2.vec) (q', l')
  obtain ⟨hq', hl', e⟩ := h'
  --> hq' : 0 ≤ (q', l').1 ∧ (q', l').1 < 4;  hl' : (q', l').2.isFlight = true
  --> e : (Symm.rotN (q', l').1).lat (q', l').2.vec = (Symm.rotN (q, l).1).lat (q, l).2.vec
  have b (l : Letter) : 0 < l.vec.1 ∧ 0 ≤ l.vec.2 := by cases l <;> simp only [Letter.vec] <;> omega
  obtain ⟨rfl, e1, e2⟩ : q' = q ∧ l'.vec.1 = l.vec.1 ∧ l'.vec.2 = l.vec.2 := by
    have := And.intro (b l) (b l')
    --> this : (0 < l.vec.1 ∧ 0 ≤ l.vec.2) ∧ 0 < l'.vec.1 ∧ 0 ≤ l'.vec.2
    simp only [Symm.lat, Symm.rotN, quarter, Prod.mk.injEq] at e hq hq'
    --> hq : 0 ≤ q ∧ q < 4;  hq' : 0 ≤ q' ∧ q' < 4
    split_ifs at e <;> dsimp only at e <;> omega
  --> ⊢ (q', l') = (q', l)
  cases l <;> cases hl <;> cases l' <;> cases hl' <;> simp only [Letter.vec] at e1 e2 <;> congr <;> omega

theorem IsJump.codes (h : IsJump m) : Codes m (decodeJump m) := by
  refine Classical.epsilon_spec ?_
  --> ⊢ ∃ y, Codes m y
  obtain ⟨a, b⟩ := m
  --> a b : ℤ;  h : IsJump (a, b)  ⊢ ∃ y, Codes (a, b) y
  obtain ⟨q, i, j, ⟨hq, H⟩, e⟩ : ∃ q i j : ℤ, ((0 ≤ q ∧ q < 4) ∧ 0 < i ∧ 0 ≤ j ∧ (i = 1 ∨ j = 1)) ∧
      (Symm.rotN q).lat (i, j) = (a, b) := by
    change a.natAbs = 1 ∨ b.natAbs = 1 at h
    obtain _ | _ | _ | _ : 0 < a ∧ 0 ≤ b ∨ a ≤ 0 ∧ 0 < b ∨ a < 0 ∧ b ≤ 0 ∨ 0 ≤ a ∧ b < 0 := by omega
    map_tacs [refine ⟨0, a, b, ?_⟩; refine ⟨1, b, -a, ?_⟩; refine ⟨2, -a, -b, ?_⟩; refine ⟨3, -b, a, ?_⟩]
    --> ⊢ ((0 ≤ 0 ∧ 0 < 4) ∧ 0 < a ∧ 0 ≤ b ∧ (a = 1 ∨ b = 1)) ∧ (Symm.rotN 0).lat (a, b) = (a, b)
    all_goals exact ⟨by omega, by simp [Symm.lat, Symm.rotN, quarter]⟩
  rw [← e]
  --> ⊢ ∃ y, Codes ((Symm.rotN q).lat (i, j)) y
  by_cases j = 0
  --> h✝ : j = 0
  map_tacs [refine ⟨(q, .axis), ?_⟩; refine ⟨(q, .quad (j - i)), ?_⟩]
  --> ⊢ Codes ((Symm.rotN q).lat (i, j)) (q, Letter.axis)
  all_goals exact ⟨hq, rfl, congrArg _ (congrArg₂ Prod.mk (by omega) (by omega))⟩

theorem rotN_outRay : (Symm.rotN q).ray (outRay S φ u) = outRay (2 * q + S) φ u := by
  rw [outRay, Symm.ray_coe, Symm.rotN, Int.cast_one, one_mul, one_mul, outRay]
  --> ⊢ (↑({ u := quarter q, s := 1, θ := ↑q * (π / 2), cos_eq := ⋯, sin_eq := ⋯, s_eq := Symm.rotN._proof_4 }.θ + (↑S * (π / 4) + u)), -(r * sin φ)) = (↑(↑(2 * q + S) * (π / 4) + u), -(r * sin φ))
  congr 2; push_cast; /-> ⊢ ↑q * (π / 2) + (↑S * (π / 4) + u) = (2 * ↑q + ↑S) * (π / 4) + u -/ ring

theorem outRay_eq_iff : outRay S φ u = outRay S' φ u' ↔ ∃ n : ℤ, (S + n) % 8 = S' % 8 ∧ u = u' + n * (π / 4) := by
  simp only [outRay, Prod.mk.injEq, and_true, Angle.angle_eq_iff_two_pi_dvd_sub]
  --> ⊢ (∃ k, ↑S * (π / 4) + u - (↑S' * (π / 4) + u') = 2 * π * ↑k) ↔ …
  refine ⟨fun ⟨k, e⟩ => ⟨S' - S + 8 * k, by omega, by push_cast; linear_combination e⟩, fun ⟨n, h, e⟩ => ?_⟩
  --> x✝ : ∃ n, (S + n) % 8 = S' % 8 ∧ u = u' + ↑n * (π / 4);  n : ℤ;  h : (S + n) % 8 = S' % 8
  --> e : u = u' + ↑n * (π / 4)  ⊢ ∃ k, ↑S * (π / 4) + u - (↑S' * (π / 4) + u') = 2 * π * ↑k
  obtain ⟨k, rfl⟩ : ∃ k, n = S' - S + 8 * k := ⟨(S + n - S') / 8, by omega⟩
  exact ⟨k, by push_cast at e; /-> e : u = u' + (↑S' - ↑S + 8 * ↑k) * (π / 4) -/ linear_combination e⟩

theorem outRay_congr (h : S % 8 = S' % 8) : outRay S φ u = outRay S' φ u := outRay_eq_iff.2 ⟨0, by simpa⟩

theorem abs_r_mul_sin_lt (h : |φ| < π / 2) : |r * sin φ| < r :=
  cos_pi_div_two_sub φ ▸ abs_r_mul_cos_lt ⟨sub_pos.2 (abs_lt.1 h).2, by linarith only [(abs_lt.1 h).1]⟩

theorem abs_outRay_lt (h : |φ| < π / 2) : |(outRay S φ u).2| < r := (abs_neg _).trans_lt (abs_r_mul_sin_lt h)

theorem phiOf_outRay (h : |φ| ≤ π / 2) : phiOf (outRay S φ u) = φ := by
  rw [phiOf, outRay, neg_neg, mul_div_cancel_left₀ _ r_pos.ne', arcsin_sin' (abs_le.1 h)]

theorem phiOf_spec (h : |x.2| < r) : |phiOf x| < π / 2 ∧ -(r * sin (phiOf x)) = x.2 := by
  have H : |-x.2 / r| < 1 := by rwa [abs_div, abs_neg, abs_of_pos r_pos, div_lt_one r_pos]
  rw [abs_lt] at H
  --> H : -1 < -x.2 / r ∧ -x.2 / r < 1
  refine ⟨abs_lt.2 ⟨neg_pi_div_two_lt_arcsin.2 H.1, arcsin_lt_pi_div_two.2 H.2⟩, ?_⟩
  --> ⊢ -(r * sin (phiOf x)) = x.2
  rw [phiOf, sin_arcsin H.1.le H.2.le, mul_div_cancel₀ _ r_pos.ne', neg_neg]

theorem TT_snd : (TT x).2 = -(T x).2 := by simp [TT, Symm.ray, Symm.negX]

theorem abs_TT_lt (h : |x.2| < r) : |(TT x).2| < r := by rw [TT_snd, abs_neg]; /-> ⊢ |(T x).2| < r -/ exact abs_T_lt h

theorem Letter.vec_eq (h : l.isFlight) (φ u : ℝ) :
    ell l.vec (outRay l.par φ u).1 = l.along u ∧ crs l.vec (outRay l.par φ u).1 = l.across u := by
  rw [outRay, ell_coe, crs_coe]
  --> ⊢ ↑l.vec.1 * cos (↑l.par * (π / 4) + u) + ↑l.vec.2 * sin (↑l.par * (π / 4) + u) = l.along u ∧ ↑l.vec.1 * sin (↑l.par * (π / 4) + u) - ↑l.vec.2 * cos (↑l.par * (π / 4) + u) = l.across u
  obtain rfl | ⟨k, rfl⟩ := isFlight_iff.1 h
  --> h : axis.isFlight = true
  --> ⊢ ↑axis.vec.1 * cos (↑axis.par * (π / 4) + u) + ↑axis.vec.2 * sin (↑axis.par * (π / 4) + u) = axis.along u ∧ ↑axis.vec.1 * sin (↑axis.par * (π / 4) + u) - ↑axis.vec.2 * cos (↑axis.par * (π / 4) + u) = axis.across u
  · simp [vec, par]
  --> k : ℤ;  h : (quad k).isFlight = true
  --> ⊢ ↑(quad k).vec.1 * cos (↑(quad k).par * (π / 4) + u) + ↑(quad k).vec.2 * sin (↑(quad k).par * (π / 4) + u) = (quad k).along u ∧ ↑(quad k).vec.1 * sin (↑(quad k).par * (π / 4) + u) - ↑(quad k).vec.2 * cos (↑(quad k).par * (π / 4) + u) = (quad k).across u
  have e1 : |(k : ℝ)| = k.toNat + (-k).toNat := by rw [← Int.cast_abs, Int.abs_eq_natAbs]; norm_cast; /-> ⊢ k.natAbs = k.toNat + (-k).toNat -/ omega
  have e2 : (k : ℝ) = k.toNat - (-k).toNat := eq_sub_of_add_eq (by norm_cast; /-> ⊢ k + ↑(-k).toNat = ↑k.toNat -/ omega)
  rw [along, across, cA, cB, e1, e2, vec, par, if_neg nofun, div_eq_mul_one_div _ √2, div_eq_mul_one_div (_ - _),
    ← sqrt_div_self', Int.cast_one, one_mul, cos_add, sin_add, cos_pi_div_four, sin_pi_div_four]
  push_cast
  --> ⊢ (1 + ↑(-k).toNat) * (√2 / 2 * cos u - √2 / 2 * sin u) + (↑k.toNat + 1) * (√2 / 2 * cos u + √2 / 2 * sin u) = (2 + (↑k.toNat + ↑(-k).toNat)) * (√2 / 2) * cos u + (↑k.toNat - ↑(-k).toNat) * (√2 / 2) * sin u ∧ (1 + ↑(-k).toNat) * (√2 / 2 * cos u + √2 / 2 * sin u) - (↑k.toNat + 1) * (√2 / 2 * cos u - √2 / 2 * sin u) = (2 + (↑k.toNat + ↑(-k).toNat)) * (√2 / 2) * sin u - (↑k.toNat - ↑(-k).toNat) * (√2 / 2) * cos u
  constructor <;> ring

theorem imp_outRay_one (i j : ℤ) : imp (i, j) (outRay 1 φ u) = -(r * sin φ) + (i * sin (π / 4 + u) - j * cos (π / 4 + u)) := by
  rw [outRay, imp_coe, Int.cast_one, one_mul]

theorem missRes_neg_eq (K : ℕ) : missRes K (-φ) (-u) = r * (1 - sin φ) - cos (π / 4 + u) + K * sin (π / 4 + u) := by
  rw [missRes, show π / 4 + -u = π / 2 - (π / 4 + u) by ring, sin_pi_div_two_sub, cos_pi_div_two_sub, sin_neg]; /-> ⊢ r * (1 + -sin φ) - cos (π / 4 + u) + ↑K * sin (π / 4 + u) = … -/ rfl

theorem missRes_eq_imp (K : ℕ) :
    missRes K φ u = r - imp (1, K) (outRay 1 φ u) ∧ missRes K (-φ) (-u) = imp (K, 1) (outRay 1 φ u) - -r := by
  rw [missRes_neg_eq, missRes, imp_outRay_one, imp_outRay_one]; push_cast; /-> ⊢ r * (1 + sin φ) - sin (π / 4 + u) + ↑K * cos (π / 4 + u) = r - (-(r * sin φ) + (1 * sin (π / 4 + u) - ↑K * cos (π / 4 + u))) ∧ r * (1 - sin φ) - cos (π / 4 + u) + ↑K * sin (π / 4 + u) = -(r * sin φ) + (↑K * sin (π / 4 + u) - 1 * cos (π / 4 + u)) - -r -/ constructor <;> ring

theorem imp_vec_iff (h : l.isFlight) : imp l.vec (outRay l.par φ u) = r * sin φ' ↔ l.across u = r * (sin φ + sin φ') := by
  rw [imp, (Letter.vec_eq h φ u).2, outRay, neg_add_eq_iff_eq_add, mul_add]

/-- A miss, read from the other end of its flight. -/
theorem missRes_other_end (e : u = (Letter.quad k).map φ φ') : missRes k.toNat φ' u = missRes (-k).toNat (-φ) (-u) := by
  have : imp (_, _) (outRay 1 φ u) = _ := (imp_vec_iff (l := .quad k) rfl).2 (e ▸ Letter.across_map rfl φ φ')
  --> this : imp (1 + ↑(-k).toNat, ↑k.toNat + 1) (outRay 1 φ u) = r * sin φ'
  rw [imp_outRay_one] at this
  --> this : -(r * sin φ) + (↑(1 + ↑(-k).toNat) * sin (π / 4 + u) - ↑(↑k.toNat + 1) * cos (π / 4 + u)) = r * sin φ'
  rw [missRes_neg_eq, missRes]
  --> ⊢ r * (1 + sin φ') - sin (π / 4 + u) + ↑k.toNat * cos (π / 4 + u) = r * (1 - sin φ) - cos (π / 4 + u) + ↑(-k).toNat * sin (π / 4 + u)
  push_cast at this
  --> this : -(r * sin φ) + ((1 + ↑(-k).toNat) * sin (π / 4 + u) - (↑k.toNat + 1) * cos (π / 4 + u)) = r * sin φ'
  linear_combination -this

theorem hits_vec_iff (hl : l.isFlight) (h : |φ| < π / 2) (h' : |φ'| < π / 2) (e : u = l.map φ φ') :
    Hits l.vec (outRay l.par φ u) ↔ Leg l φ u φ' := by
  have h1 := abs_r_mul_sin_lt h'
  --> h1 : |r * sin φ'| < r
  rw [← (@imp_vec_iff l φ u φ' hl).2 (by rw [e, Letter.across_map hl])] at h1
  --> h1 : |imp l.vec (outRay l.par φ u)| < r
  have h2 := (Letter.along_map_pos hl φ φ').trans_eq ((Letter.vec_eq hl φ u).1.trans (congrArg l.along e)).symm
  --> h2 : 0 < ell l.vec (outRay l.par φ u).1
  refine .trans ?_ ⟨Leg.mk hl h h' e, (·.miss)⟩
  --> ⊢ Hits l.vec (outRay l.par φ u) ↔ ∀ (k : ℤ), l = Letter.quad k → missRes k.toNat φ u ≤ 0 ∧ missRes (-k).toNat (-φ) (-u) ≤ 0
  obtain rfl | ⟨k, rfl⟩ := Letter.isFlight_iff.1 hl
  --> hl : Letter.axis.isFlight = true;  e : u = Letter.axis.map φ φ'
  --> h1 : |imp Letter.axis.vec (outRay Letter.axis.par φ u)| < r
  --> h2 : 0 < ell Letter.axis.vec (outRay Letter.axis.par φ u).1
  --> ⊢ Hits Letter.axis.vec (outRay Letter.axis.par φ u) ↔ ∀ (k : ℤ), Letter.axis = Letter.quad k → …
  · exact iff_of_true ((hits_unit (m := Letter.axis.vec) rfl).2 ⟨abs_outRay_lt h, h1, h2⟩) (by simp)
  --> k : ℤ;  hl : (Letter.quad k).isFlight = true;  e : u = (Letter.quad k).map φ φ'
  --> h1 : |imp (Letter.quad k).vec (outRay (Letter.quad k).par φ u)| < r
  --> h2 : 0 < ell (Letter.quad k).vec (outRay (Letter.quad k).par φ u).1
  --> ⊢ Hits (Letter.quad k).vec (outRay (Letter.quad k).par φ u) ↔ ∀ (k_1 : ℤ), Letter.quad k = Letter.quad k_1 → missRes k_1.toNat φ u ≤ 0 ∧ missRes (-k_1).toNat (-φ) (-u) ≤ 0
  rw [hits_parents (a := (1, k.toNat)) (a' := ((-k).toNat, 1)) (m := (Letter.quad k).vec) rfl (by simp [det2, le_total])
    (by dsimp only [dot2]; /-> ⊢ 0 ≤ 1 * ↑(-k).toNat + ↑k.toNat * 1 -/ omega)]
  --> ⊢ |(outRay (Letter.quad k).par φ u).2| < r ∧ |imp (Letter.quad k).vec (outRay (Letter.quad k).par φ u)| < r ∧ 0 < ell (Letter.quad k).vec (outRay (Letter.quad k).par φ u).1 ∧ r ≤ imp (1, ↑k.toNat) (outRay (Letter.quad k).par φ u) ∧ imp (↑(-k).toNat, 1) (outRay (Letter.quad k).par φ u) ≤ -r ↔ …
  simp only [abs_outRay_lt h, h1, h2, true_and, Letter.quad.injEq, forall_eq']
  --> ⊢ … ↔ missRes k.toNat φ u ≤ 0 ∧ missRes (-k).toNat (-φ) (-u) ≤ 0
  rw [(missRes_eq_imp _).2, (missRes_eq_imp _).1, sub_nonpos, sub_nonpos, Letter.par, if_neg (by simp)]

namespace Leg

protected theorem neg (h : Leg l φ u φ') : Leg (-l) (-φ) (-u) (-φ') :=
  ⟨by simpa using h.1, by simpa using h.2, by simpa using h.3, by simpa using h.4,
    fun k e => by simpa only [neg_neg] using (h.miss (-k) (neg_eq_iff_eq_neg.1 e)).symm⟩

protected theorem symm (h : Leg l φ u φ') : Leg l φ' u φ :=
  have e := h.eq.trans (l.map_comm _ _)
  ⟨h.1, h.3, h.2, e, fun k hk => by
    --> ⊢ missRes k.toNat φ' u ≤ 0 ∧ missRes (-k).toNat (-φ') (-u) ≤ 0
    subst hk
    --> h : Leg (Letter.quad k) φ u φ';  e : u = (Letter.quad k).map φ' φ
    rw [missRes_other_end h.eq, ← missRes_other_end e]; /-> ⊢ missRes (-k).toNat (-φ) (-u) ≤ 0 ∧ missRes k.toNat φ u ≤ 0 -/ exact (h.miss k rfl).symm⟩

theorem le_sin (h : Leg (.quad k) φ u φ') : r * (1 + sin φ) ≤ sin (π / 4 + u) := by
  obtain ⟨h1, h2⟩ := h.miss k rfl
  --> h1 : missRes k.toNat φ u ≤ 0;  h2 : missRes (-k).toNat (-φ) (-u) ≤ 0
  rw [missRes] at h1
  --> h1 : r * (1 + sin φ) - sin (π / 4 + u) + ↑k.toNat * cos (π / 4 + u) ≤ 0
  rw [missRes_neg_eq] at h2
  --> h2 : r * (1 - sin φ) - cos (π / 4 + u) + ↑(-k).toNat * sin (π / 4 + u) ≤ 0
  refine sub_nonpos.1 (le_of_add_le_of_nonneg_left h1 ?_)
  --> ⊢ 0 ≤ ↑k.toNat * cos (π / 4 + u)
  obtain e | e : k.toNat = 0 ∨ (-k).toNat = 0 := by omega
  · simp [e]
  rw [e, Nat.cast_zero, r_eq] at h2
  --> h2 : 2 / 5 * (1 - sin φ) - cos (π / 4 + u) + 0 * sin (π / 4 + u) ≤ 0
  exact mul_nonneg (Nat.cast_nonneg _) (by linarith only [h2, sin_le_one φ])

theorem abs_le (h : Leg l φ u φ') : |u| ≤ 2 := by
  linarith only [abs_sub_abs_le_abs_sub u l.dir, h.eq ▸ Letter.abs_map_sub_dir_le h.1 φ φ', l.abs_dir_lt, pi_le_four]

theorem sub_lt (h : Leg l φ u φ') : φ - u < π / 2 := by
  by_contra! hc
  --> hc : π / 2 ≤ φ - u  ⊢ False
  have h0 := abs_lt.1 h.src
  --> h0 : -(π / 2) < φ ∧ φ < π / 2
  have u0 := (_root_.abs_le.1 h.abs_le).1
  --> u0 : -2 ≤ u
  have s0 : sin u < 0 := sin_neg_of_neg_of_neg_pi_lt (by linarith only [hc, h0.2]) (by linarith only [u0, pi_gt_three])
  have s1 : cos u ≤ sin φ := sin_add_pi_div_two u ▸
    sin_le_sin_of_le_of_le_pi_div_two (by linarith only [u0, pi_gt_three]) h0.2.le (by linarith only [hc])
  obtain rfl | ⟨k, rfl⟩ := Letter.isFlight_iff.1 h.1
  --> h : Leg Letter.axis φ u φ'
  · have e := h.eq ▸ Letter.across_map h.1 φ φ'
    --> e : Letter.axis.across u = r * (sin φ + sin φ')
    have c0 := h.eq ▸ Letter.along_map_pos h.1 φ φ'
    --> c0 : 0 < Letter.axis.along u
    simp only [Letter.across_axis, Letter.along_axis, r_eq] at e c0
    --> e : sin u = 2 / 5 * (sin φ + sin φ');  c0 : 0 < cos u
    linarith only [e, s0, s1, neg_one_le_sin φ', sin_sq_add_cos_sq u, mul_le_mul_of_nonneg_left (cos_le_one u) c0.le,
      mul_le_mul_of_nonpos_left (neg_one_le_sin u) s0.le]
  --> k : ℤ;  h : Leg (Letter.quad k) φ u φ'
  have e := h.le_sin
  --> e : r * (1 + sin φ) ≤ sin (π / 4 + u)
  have q0 : 1 ≤ √2 := one_lt_sqrt_two.le
  rw [sin_add, cos_pi_div_four, sin_pi_div_four, r_eq] at e
  --> e : 2 / 5 * (1 + sin φ) ≤ √2 / 2 * cos u + √2 / 2 * sin u
  linarith only [e, s0, s1, mul_le_mul_of_nonpos_left q0 s0.le, cos_le_one u, sqrt_two_lt_three_halves,
    mul_le_mul_of_nonneg_left (cos_le_one u) (sub_nonneg.2 q0)]

theorem abs_sub_lt (h : Leg l φ u φ') : |φ - u| < π / 2 :=
  abs_lt.2 ⟨by linarith only [h.neg.sub_lt], h.sub_lt⟩

/-- Between two true flights, `|τ| ≤ 3`. -/
theorem turn_mem {l' : Letter} {ψ : ℝ} (h : Leg l φ u φ') (h' : Leg l' φ' u' ψ) (e : φ' = k * π / 8 + (u + u') / 2) :
    -4 < k ∧ k < 4 := by
  have a := abs_lt.1 h.symm.abs_sub_lt
  --> a : -(π / 2) < φ' - u ∧ φ' - u < π / 2
  have b := abs_lt.1 h'.abs_sub_lt
  --> b : -(π / 2) < φ' - u' ∧ φ' - u' < π / 2
  rify
  --> ⊢ -4 < ↑k ∧ ↑k < 4
  constructor <;> exact lt_of_mul_lt_mul_right (by linarith only [a.1, a.2, b.1, b.2, e]) pi_pos.le

theorem hits (h : Leg l φ u φ') (hS : S % 2 = l.par) : ∃ g : Symm, Codes (g.lat l.vec) (S / 2 % 4, l) ∧ g.s = 1 ∧
    outRay S φ u = g.ray (outRay l.par φ u) ∧ Hits (g.lat l.vec) (outRay S φ u) := by
  have e := (outRay_congr (S := S) (by omega)).trans (@rotN_outRay φ u l.par (S / 2 % 4)).symm
  --> e : outRay S φ u = (Symm.rotN (S / 2 % 4)).ray (outRay l.par φ u)
  exact ⟨_, ⟨by dsimp only; omega, h.1, rfl⟩, rfl, e, by rwa [e, Symm.hits_lat, hits_vec_iff h.1 h.2 h.3 h.4]⟩

/-- Decoding: a true flight is the flight of its ray. -/
theorem decode (h : Leg l φ u φ') (hS : S % 2 = l.par) : letOf (outRay S φ u) = l ∧ sectOf (outRay S φ u) = S % 8 ∧
    uOf (outRay S φ u) = u ∧ len (outRay S φ u) = l.along u ∧ TT (outRay S φ u) = outRay (-S) φ' (2 * φ' - u) := by
  obtain ⟨g, c, s, e, H⟩ := h.hits hS
  --> g : Symm;  c : Codes (g.lat l.vec) (S / 2 % 4, l);  s : g.s = 1
  --> e : outRay S φ u = g.ray (outRay l.par φ u);  H : Hits (g.lat l.vec) (outRay S φ u)
  have e1 : TT (outRay S φ u) = outRay (-S) φ' (2 * φ' - u) := by
    have b := abs_lt.1 h.tgt
    --> b : -(π / 2) < φ' ∧ φ' < π / 2
    have : imp (g.lat l.vec) (outRay S φ u) = r * cos (π / 2 - φ') := by
      rw [e, g.imp_lat, s, Int.cast_one, one_mul, cos_pi_div_two_sub, imp_vec_iff h.1, h.eq, Letter.across_map h.1]
    rw [TT, H.T_eq, step, this, betaOf_cos ⟨by linarith only [b.2], by linarith only [b.1]⟩, outRay, ← Angle.coe_add,
      Symm.ray_coe, cos_pi_div_two_sub, Symm.negX]
    exact Prod.ext (congrArg Angle.coe (by push_cast; ring)) (by simp [outRay])
  rw [sectOf, uOf, letOf, H.jump_eq, c.decode, e1, phiOf_outRay h.src.le, phiOf_outRay h.tgt.le, H.len_eq, e, g.ell_lat_ray]
  --> ⊢ (S / 2 % 4, l).2 = l ∧ 2 * (S / 2 % 4, l).1 + (S / 2 % 4, l).2.par = S % 8 ∧ (S / 2 % 4, l).2.map φ φ' = u ∧ ell l.vec (outRay l.par φ u).1 = l.along u ∧ outRay (-S) φ' (2 * φ' - u) = outRay (-S) φ' (2 * φ' - u)
  exact ⟨rfl, by dsimp only; omega, h.eq.symm, (Letter.vec_eq h.1 φ u).1, rfl⟩

theorem strict (h : Leg (.quad k) φ u φ') (hS : S % 2 = 1) (hg : Generic (outRay S φ u)) :
    missRes k.toNat φ u < 0 ∧ missRes (-k).toNat (-φ) (-u) < 0 := by
  obtain ⟨g, -, -, e, -⟩ := h.hits hS
  --> g : Symm;  e : outRay S φ u = g.ray (outRay (Letter.quad k).par φ u)
  have G : Generic (outRay 1 φ u) := fun m => by simpa only [e, g.imp_lat, g.abs_s_mul] using! hg (g.lat m)
  have := h.miss k rfl
  --> this : missRes k.toNat φ u ≤ 0 ∧ missRes (-k).toNat (-φ) (-u) ≤ 0
  rw [(missRes_eq_imp _).2, (missRes_eq_imp _).1] at this ⊢
  --> this : r - imp (1, ↑k.toNat) (outRay 1 φ u) ≤ 0 ∧ imp (↑(-k).toNat, 1) (outRay 1 φ u) - -r ≤ 0
  --> ⊢ r - imp (1, ↑k.toNat) (outRay 1 φ u) < 0 ∧ imp (↑(-k).toNat, 1) (outRay 1 φ u) - -r < 0
  rwa [sub_neg, sub_neg, ← G.le_iff, ← G.le_neg_iff, ← sub_nonpos, ← sub_nonpos (b := -r)]

end Leg

theorem sectOf_mod : sectOf x % 2 = (letOf x).par := by rw [sectOf, Letter.par]; /-> ⊢ (2 * (decodeJump (jump x)).1 + if letOf x = Letter.axis then 0 else 1) % 2 = if letOf x = Letter.axis then 0 else 1 -/ split <;> omega

theorem sectOf_mem (h : |x.2| < r) : 0 ≤ sectOf x ∧ sectOf x < 8 := by
  have := (hits_jump h).isJump.codes.1
  --> this : 0 ≤ (decodeJump (jump x)).1 ∧ (decodeJump (jump x)).1 < 4
  rw [sectOf, Letter.par]; /-> ⊢ (0 ≤ 2 * (decodeJump (jump x)).1 + if letOf x = Letter.axis then 0 else 1) ∧ (2 * (decodeJump (jump x)).1 + if letOf x = Letter.axis then 0 else 1) < 8 -/ split <;> omega

/-- Encoding: every ray is the ray of a true flight. -/
theorem leg_of_ray (h : |x.2| < r) :
    Leg (letOf x) (phiOf x) (uOf x) (phiOf (TT x)) ∧ outRay (sectOf x) (phiOf x) (uOf x) = x := by
  have H := hits_jump h
  --> H : Hits (jump x) x
  obtain ⟨-, hl, c⟩ := H.isJump.codes
  --> hl : (decodeJump (jump x)).2.isFlight = true
  --> c : (Symm.rotN (decodeJump (jump x)).1).lat (decodeJump (jump x)).2.vec = jump x
  obtain ⟨p0, e0⟩ := phiOf_spec h
  --> p0 : |phiOf x| < π / 2;  e0 : -(r * sin (phiOf x)) = x.2
  obtain ⟨p1, e1⟩ := phiOf_spec (abs_TT_lt h)
  --> p1 : |phiOf (TT x)| < π / 2;  e1 : -(r * sin (phiOf (TT x))) = (TT x).2
  obtain ⟨u, hu, e⟩ : ∃ u, |u| ≤ π ∧ outRay (sectOf x) (phiOf x) u = x :=
    ⟨_, (x.1 - ↑(sectOf x * (π / 4))).abs_toReal_le_pi, by rw [outRay, e0, Angle.coe_add, Angle.coe_toReal, add_sub_cancel]⟩
  have e2 := rotN_outRay.trans e
  --> e2 : (Symm.rotN (decodeJump (jump x)).1).ray (outRay (letOf x).par (phiOf x) u) = x
  rw [← letOf] at hl c
  --> hl : (letOf x).isFlight = true;  c : (Symm.rotN (decodeJump (jump x)).1).lat (letOf x).vec = jump x
  replace H := (Symm.hits_lat _).1 ((congrArg₂ Hits c e2).mpr H)
  --> H : Hits (letOf x).vec (outRay (letOf x).par (phiOf x) u)
  rw [TT_snd, T, step, neg_inj, ← congrArg₂ imp c e2, Symm.imp_lat, Symm.rotN, Int.cast_one, one_mul] at e1
  --> e1 : r * sin (phiOf (TT x)) = (x.1 + ↑(2 * betaOf (imp (letOf x).vec (outRay (letOf x).par (phiOf x) u))), imp (letOf x).vec (outRay (letOf x).par (phiOf x) u)).2
  have eu := Letter.eq_map_of_along hl ((imp_vec_iff hl).1 e1.symm) (H.pos.le.trans_eq (Letter.vec_eq hl _ _).1) hu
  --> eu : u = (letOf x).map (phiOf x) (phiOf (TT x))
  rw [uOf, ← eu]
  --> ⊢ Leg (letOf x) (phiOf x) u (phiOf (TT x)) ∧ outRay (sectOf x) (phiOf x) u = x
  exact ⟨(hits_vec_iff hl p0 p1 eu).1 H, e⟩

theorem turnOf_spec (h : |x.2| < r) :
    phiOf (TT x) = turnOf x * π / 8 + (uOf x + uOf (TT x)) / 2 ∧ -4 < turnOf x ∧ turnOf x < 4 := by
  obtain ⟨a, e⟩ := leg_of_ray h
  --> a : Leg (letOf x) (phiOf x) (uOf x) (phiOf (TT x));  e : outRay (sectOf x) (phiOf x) (uOf x) = x
  obtain ⟨b, e'⟩ := leg_of_ray (abs_TT_lt h)
  --> b : Leg (letOf (TT x)) (phiOf (TT x)) (uOf (TT x)) (phiOf (TT (TT x)))
  --> e' : outRay (sectOf (TT x)) (phiOf (TT x)) (uOf (TT x)) = TT x
  obtain ⟨n, hn, eu⟩ := outRay_eq_iff.1 (e'.trans ((congrArg TT e.symm).trans (a.decode sectOf_mod).2.2.2.2)).symm
  --> n : ℤ;  hn : (-sectOf x + n) % 8 = sectOf (TT x) % 8
  --> eu : 2 * phiOf (TT x) - uOf x = uOf (TT x) + ↑n * (π / 4)
  have e1 : phiOf (TT x) = n * π / 8 + (uOf x + uOf (TT x)) / 2 := by linear_combination eu / 2
  have := a.turn_mem b e1
  --> this : -4 < n ∧ n < 4
  rw [show turnOf x = n by rw [turnOf]; /-> ⊢ (sectOf x + sectOf (TT x) + 4) % 8 - 4 = n -/ omega]
  --> ⊢ phiOf (TT x) = ↑n * π / 8 + (uOf x + uOf (TT x)) / 2 ∧ -4 < n ∧ n < 4
  exact ⟨e1, this⟩

theorem len_eq_along (h : |x.2| < r) : len x = (letOf x).along (uOf x) :=
  (congrArg len (leg_of_ray h).2.symm).trans ((leg_of_ray h).1.decode sectOf_mod).2.2.2.1

theorem bOf_eq_bb (x : Ray) : bOf x.2 = bb (phiOf x) := by
  rw [bOf_eq_sin, betaOf, sin_arccos, bb, phiOf, cos_arcsin, neg_div, neg_sq, r_eq]; /-> ⊢ 2 / 5 / 2 * √(1 - (x.2 / (2 / 5)) ^ 2) = √(1 - (x.2 / (2 / 5)) ^ 2) / 5 -/ ring

end L
end
end

section -- L.Track.Code
/-! # The word and track of a true orbit, the change of variables to pins, and T1. -/

set_option autoImplicit false
set_option maxHeartbeats 100000

noncomputable section
namespace L
open Real MeasureTheory Set
open scoped ENNReal

/-- The first `n` letters of the orbit of `x`. -/
def wordAt (x : Ray) : ℕ → Word
  | 0 => []
  | 1 => [letOf x]
  | n + 2 => letOf x :: .turn (turnOf x) :: wordAt (TT x) n

/-- The track of the orbit of `x`. -/
def varsAt (x : Ray) : ℕ → ℝ
  | 0 => phiOf x
  | 1 => uOf x
  | n + 2 => varsAt (TT x) n

instance countable_letter : Countable Letter :=
  Function.Surjective.countable (f := fun c : ℕ × ℤ => nth [.turn c.2, .axis, .quad c.2] c.1) fun
    | .stop => ⟨(0, 0), rfl⟩ | .turn k => ⟨(1, k), rfl⟩ | .axis => ⟨(2, 0), rfl⟩ | .quad k => ⟨(3, k), rfl⟩

variable {x : Ray} {i k n p : ℕ} {w : Word} {v : ℕ → ℝ} {S : ℤ}

@[simp] theorem length_wordAt : (wordAt x n).length = n := by fun_induction wordAt x n <;> simp [*]

theorem take_wordAt (h : k ≤ n) : (wordAt x n).take k = wordAt x k := by
  fun_induction wordAt x k generalizing n <;> rcases n with _ | _ | n <;> simp_all [wordAt]

theorem drop_wordAt : (wordAt x (n + 2 * k)).drop (2 * k) = wordAt (TT^[k] x) n := by
  induction k generalizing x with
  --> ⊢ List.drop (2 * 0) (wordAt x (n + 2 * 0)) = wordAt (TT^[0] x) n
  | zero => rfl
  --> ih : ∀ {x : Ray}, List.drop (2 * k) (wordAt x (n + 2 * k)) = wordAt (TT^[k] x) n
  --> ⊢ List.drop (2 * (k + 1)) (wordAt x (n + 2 * (k + 1))) = wordAt (TT^[k + 1] x) n
  | succ k ih => exact @ih (TT x)

theorem varsAt_iterate : varsAt (TT^[k] x) i = varsAt x (2 * k + i) := by
  rw [add_comm]
  --> ⊢ varsAt (TT^[k] x) i = varsAt x (i + 2 * k)
  induction k generalizing x with
  --> ⊢ varsAt (TT^[0] x) i = varsAt x (i + 2 * 0)
  | zero => rfl
  --> ih : ∀ {x : Ray}, varsAt (TT^[k] x) i = varsAt x (i + 2 * k)
  --> ⊢ varsAt (TT^[k + 1] x) i = varsAt x (i + 2 * (k + 1))
  | succ k ih => exact @ih (TT x)

theorem nth_wordAt_add (h0 : 0 < i) (h : 2 * k + i ≤ n) : nth (wordAt x n) (2 * k + i) = nth (wordAt (TT^[k] x) i) i := by
  rw [← nth_take le_rfl, take_wordAt h, ← nth_drop h0, add_comm, drop_wordAt]

theorem nth_wordAt_odd (h : 2 * k + 1 ≤ n) : nth (wordAt x n) (2 * k + 1) = letOf (TT^[k] x) := nth_wordAt_add one_pos h

theorem nth_wordAt_even (h : 2 * k + 2 ≤ n) : nth (wordAt x n) (2 * k + 2) = .turn (turnOf (TT^[k] x)) :=
  nth_wordAt_add two_pos h

theorem abs_iterate_TT_lt (h : |x.2| < r) (k : ℕ) : |(TT^[k] x).2| < r :=
  Function.Iterate.rec (fun x : Ray => |x.2| < r) h (fun _ => abs_TT_lt) k

theorem shape_wordAt (h : |x.2| < r) (n : ℕ) : Shape 0 (wordAt x n) := by
  fun_induction wordAt x n with
  --> h : |x✝.2| < r  ⊢ Shape 0 []
  | case1 => exact shape_nil
  --> h : |x✝.2| < r  ⊢ Shape 0 [letOf x✝]
  | case2 => exact shape_cons.2 ⟨(leg_of_ray h).1.1, shape_nil⟩
  --> ih : |(TT x).2| < r → Shape 0 (wordAt (TT x) n)
  --> ⊢ Shape 0 (letOf x :: Letter.turn (turnOf x) :: wordAt (TT x) n)
  | case3 x n ih => exact shape_cons.2 ⟨(leg_of_ray h).1.1, shape_cons.2 ⟨rfl, (ih (abs_TT_lt h)).cast _⟩⟩

theorem isTrack_wordAt (h : |x.2| < r) (n : ℕ) : IsTrack (wordAt x n) (varsAt x) := fun i hi => by
  --> ⊢ varsAt x (i + 1) = (nth (wordAt x n) (i + 1)).map (varsAt x i) (varsAt x (i + 2))
  rw [length_wordAt] at hi
  --> hi : i < n
  obtain ⟨k, rfl | rfl⟩ := i.even_or_odd'
  --> k : ℕ;  hi : 2 * k < n
  --> ⊢ varsAt x (2 * k + 1) = (nth (wordAt x n) (2 * k + 1)).map (varsAt x (2 * k)) (varsAt x (2 * k + 2))
  · rw [nth_wordAt_odd hi, ← varsAt_iterate, ← varsAt_iterate, ← add_zero (2 * k), ← varsAt_iterate]; /-> ⊢ varsAt (TT^[k] x) 1 = (letOf (TT^[k] x)).map (varsAt (TT^[k] x) 0) (varsAt (TT^[k] x) 2) -/ rfl
  --> k : ℕ;  hi : 2 * k + 1 < n
  --> ⊢ varsAt x (2 * k + 1 + 1) = (nth (wordAt x n) (2 * k + 1 + 1)).map (varsAt x (2 * k + 1)) (varsAt x (2 * k + 1 + 2))
  · rw [nth_wordAt_even hi]
    --> ⊢ varsAt x (2 * k + 1 + 1) = (Letter.turn (turnOf (TT^[k] x))).map (varsAt x (2 * k + 1)) (varsAt x (2 * k + 1 + 2))
    simp only [add_assoc, ← varsAt_iterate]
    --> ⊢ varsAt (TT^[k] x) (1 + 1) = … (varsAt (TT^[k] x) 1) (varsAt (TT^[k] x) (1 + 2))
    exact (turnOf_spec (abs_iterate_TT_lt h k)).1

theorem trk_wordAt (h : |x.2| < r) (hi : i ≤ n + 1) : trk (wordAt x n) (varsAt x 0) (varsAt x (n + 1)) i = varsAt x i := by
  simpa only [length_wordAt] using (shape_wordAt h n).trk_eq (isTrack_wordAt h n) (i := i) (by simpa)

theorem isWord_wordAt (h : |x.2| < r) (hn : n % 2 = 1) : IsWord (wordAt x n) := by
  refine ⟨shape_wordAt h n, by simpa, fun i τ e => ?_⟩
  --> i : ℕ;  τ : ℤ;  e : nth (wordAt x n) (i + 1) = Letter.turn τ
  --> ⊢ -3 ≤ τ ∧ τ ≤ 3 ∧ (τ % 2 = 0 ↔ (nth (wordAt x n) i = Letter.axis ↔ nth (wordAt x n) (i + 2) = Letter.axis))
  have hi := lt_length_of_nth (e.trans_ne nofun)
  --> hi : i < List.length (wordAt x n)
  have := ((shape_wordAt h n).isFlight_iff i.succ_pos hi).not.1 (by rw [e]; nofun)
  --> this : ¬(i.succ + 0) % 2 = 1
  obtain ⟨k, rfl⟩ : ∃ k, i = 2 * k + 1 := ⟨i / 2, by omega⟩
  --> ⊢ -3 ≤ τ ∧ τ ≤ 3 ∧ (τ % 2 = 0 ↔ (nth (wordAt x n) (2 * k + 1) = Letter.axis ↔ nth (wordAt x n) (2 * k + 1 + 2) = Letter.axis))
  rw [length_wordAt] at hi
  --> hi : 2 * k + 1 < n
  cases (nth_wordAt_even hi).symm.trans e
  --> e : nth (wordAt x n) (2 * k + 1 + 1) = Letter.turn (turnOf (TT^[k] x))
  --> ⊢ -3 ≤ turnOf (TT^[k] x) ∧ turnOf (TT^[k] x) ≤ 3 ∧ (turnOf (TT^[k] x) % 2 = 0 ↔ …)
  rw [nth_wordAt_odd (by omega), show 2 * k + 1 + 2 = 2 * (k + 1) + 1 from rfl, nth_wordAt_odd (by omega),
    Function.iterate_succ_apply']
  --> ⊢ -3 ≤ turnOf (TT^[k] x) ∧ turnOf (TT^[k] x) ≤ 3 ∧ (turnOf (TT^[k] x) % 2 = 0 ↔ (letOf (TT^[k] x) = Letter.axis ↔ letOf (TT (TT^[k] x)) = Letter.axis))
  have par x : letOf x = .axis ↔ sectOf x % 2 = 0 := by simp [sectOf_mod, Letter.par]
  have b := (turnOf_spec (abs_iterate_TT_lt h k)).2
  --> b : -4 < turnOf (TT^[k] x) ∧ turnOf (TT^[k] x) < 4
  simp only [par, turnOf] at b ⊢
  --> b : -4 < (sectOf (TT^[k] x) + sectOf (TT (TT^[k] x)) + 4) % 8 - 4 ∧ (sectOf (TT^[k] x) + sectOf (TT (TT^[k] x)) + 4) % 8 - 4 < 4
  --> ⊢ -3 ≤ (sectOf (TT^[k] x) + sectOf (TT (TT^[k] x)) + 4) % 8 - 4 ∧ (sectOf (TT^[k] x) + sectOf (TT (TT^[k] x)) + 4) % 8 - 4 ≤ 3 ∧ (((sectOf (TT^[k] x) + sectOf (TT (TT^[k] x)) + 4) % 8 - 4) % 2 = 0 ↔ (sectOf (TT^[k] x) % 2 = 0 ↔ sectOf (TT (TT^[k] x)) % 2 = 0))
  omega

theorem leg_varsAt (h : |x.2| < r) (k : ℕ) :
    Leg (letOf (TT^[k] x)) (varsAt x (2 * k)) (varsAt x (2 * k + 1)) (varsAt x (2 * k + 2)) ∧
      outRay (sectOf (TT^[k] x)) (varsAt x (2 * k)) (varsAt x (2 * k + 1)) = TT^[k] x := by
  rw [← varsAt_iterate, ← varsAt_iterate, ← add_zero (2 * k), ← varsAt_iterate]
  --> ⊢ Leg (letOf (TT^[k] x)) (varsAt (TT^[k] x) 0) (varsAt (TT^[k] x) 1) (varsAt (TT^[k] x) 2) ∧ outRay (sectOf (TT^[k] x)) (varsAt (TT^[k] x) 0) (varsAt (TT^[k] x) 1) = TT^[k] x
  exact leg_of_ray (abs_iterate_TT_lt h k)

theorem Shape.adm_iff_strict (hw : Shape 0 w) (odd : w.length % 2 = 1) (hv : IsTrack w v) : Adm w v ↔
    (∀ k, 2 * k ≤ w.length + 1 → |v (2 * k)| < π / 2) ∧ ∀ k j, nth w (2 * k + 1) = .quad j →
      missRes j.toNat (v (2 * k)) (v (2 * k + 1)) < 0 ∧ missRes (-j).toNat (-v (2 * k)) (-v (2 * k + 1)) < 0 := by
  have lev (t : ℝ) : t - π / 2 < 0 ∧ 0 < t - -(π / 2) ↔ |t| < π / 2 := by rw [sub_neg, sub_pos, abs_lt, and_comm]
  have ev k up : siteCut (nth w (2 * k)) (2 * k) up = siteCut .stop (2 * k) up := by
    obtain rfl | c | c : k = 0 ∨ w.length < 2 * k ∨ 0 < k ∧ 2 * k ≤ w.length := by omega
    --> ⊢ siteCut (nth w (2 * 0)) (2 * 0) up = siteCut Letter.stop (2 * 0) up
    · rfl
    · rw [nth_of_length_lt c]
    · obtain ⟨τ, e⟩ := Letter.isTurn_iff.1 (hw.isTurn (2 * k)); rw [e]; /-> τ : ℤ;  e : nth w (2 * k) = Letter.turn τ  ⊢ siteCut (Letter.turn τ) (2 * k) up = siteCut Letter.stop (2 * k) up -/ rfl
  refine ⟨fun h => ⟨fun k hk => (lev _).1 (by simpa only [ev] using! h _ hk), fun k j e => ?_⟩, fun h i hi => ?_⟩
  --> h : Adm w v;  k : ℕ;  j : ℤ;  e : nth w (2 * k + 1) = Letter.quad j
  · exact (e ▸ h _ (Nat.le_succ_of_le (lt_length_of_nth (e.trans_ne nofun)))).imp_right neg_pos.1
  --> h : (∀ (k : ℕ), 2 * k ≤ List.length w + 1 → |v (2 * k)| < π / 2) ∧ ∀ (k : ℕ) (j : ℤ), nth w (2 * k + 1) = Letter.quad j → missRes j.toNat (v (2 * k)) (v (2 * k + 1)) < 0 ∧ missRes (-j).toNat (-v (2 * k)) (-v (2 * k + 1)) < 0
  --> i : ℕ;  hi : i ≤ List.length w + 1
  --> ⊢ (siteCut (nth w i) i true).res v < 0 ∧ 0 < (siteCut (nth w i) i false).res v
  obtain ⟨k, rfl | rfl⟩ := i.even_or_odd'
  --> k : ℕ;  hi : 2 * k ≤ List.length w + 1
  --> ⊢ (siteCut (nth w (2 * k)) (2 * k) true).res v < 0 ∧ 0 < (siteCut (nth w (2 * k)) (2 * k) false).res v
  · rw [ev, ev]; /-> ⊢ (siteCut Letter.stop (2 * k) true).res v < 0 ∧ 0 < (siteCut Letter.stop (2 * k) false).res v -/ exact (lev _).2 (h.1 k hi)
  --> k : ℕ;  hi : 2 * k + 1 ≤ List.length w + 1
  --> ⊢ (siteCut (nth w (2 * k + 1)) (2 * k + 1) true).res v < 0 ∧ 0 < (siteCut (nth w (2 * k + 1)) (2 * k + 1) false).res v
  have hf := hw.isFlight (2 * k + 1)
  --> hf : (nth w (2 * k + 1)).isFlight = true
  obtain e | ⟨j, e⟩ := Letter.isFlight_iff.1 hf <;> rw [e]
  --> e : nth w (2 * k + 1) = Letter.axis
  --> ⊢ (siteCut Letter.axis (2 * k + 1) true).res v < 0 ∧ 0 < (siteCut Letter.axis (2 * k + 1) false).res v
  · have := hv.flight_eq hf ▸ Letter.abs_map_sub_dir_le hf _ _
    --> this : |v (2 * k + 1) - (nth w (2 * k + 1)).dir| ≤ 1
    rw [e, Letter.dir_axis, sub_zero] at this
    --> this : |v (2 * k + 1)| ≤ 1
    exact (lev _).2 (by linarith only [this, pi_gt_three])
  --> j : ℤ;  e : nth w (2 * k + 1) = Letter.quad j
  --> ⊢ (siteCut (Letter.quad j) (2 * k + 1) true).res v < 0 ∧ 0 < (siteCut (Letter.quad j) (2 * k + 1) false).res v
  · exact (h.2 k j e).imp_right neg_pos.2

theorem adm_wordAt (h : |x.2| < r) (hg : ∀ k, Generic (TT^[k] x)) (hn : n % 2 = 1) : Adm (wordAt x n) (varsAt x) := by
  refine ((shape_wordAt h n).adm_iff_strict (by simpa) (isTrack_wordAt h n)).2
    ⟨fun k _ => (leg_varsAt h k).1.src, fun k j e => ?_⟩
  --> k : ℕ;  j : ℤ;  e : nth (wordAt x n) (2 * k + 1) = Letter.quad j
  --> ⊢ missRes j.toNat (varsAt x (2 * k)) (varsAt x (2 * k + 1)) < 0 ∧ missRes (-j).toNat (-varsAt x (2 * k)) (-varsAt x (2 * k + 1)) < 0
  rw [nth_wordAt_odd ((lt_length_of_nth (e.trans_ne nofun)).trans_eq length_wordAt)] at e
  --> e : letOf (TT^[k] x) = Letter.quad j
  obtain ⟨a, b⟩ := leg_varsAt h k
  --> a : Leg (letOf (TT^[k] x)) (varsAt x (2 * k)) (varsAt x (2 * k + 1)) (varsAt x (2 * k + 2))
  --> b : outRay (sectOf (TT^[k] x)) (varsAt x (2 * k)) (varsAt x (2 * k + 1)) = TT^[k] x
  exact (e ▸ a).strict (sectOf_mod.trans (congrArg _ e)) (b.symm ▸ hg k)

theorem Adm.leg (h : Adm w v) (hw : IsWord w) (hv : IsTrack w v) (k : ℕ) (hk : 2 * k < w.length) :
    Leg (nth w (2 * k + 1)) (v (2 * k)) (v (2 * k + 1)) (v (2 * k + 2)) :=
  have H := (hw.1.adm_iff_strict hw.2 hv).1 h
  ⟨hw.1.isFlight _, H.1 k (by omega), H.1 (k + 1) (by omega), hv _ hk, fun j e => (H.2 k j e).imp le_of_lt le_of_lt⟩

/-- A track of true flights is the track of its first ray. -/
theorem IsWord.decode {w : Word} {v : ℕ → ℝ} {S : ℤ} (hw : IsWord w) (hv : IsTrack w v)
    (H : ∀ k, 2 * k < w.length → Leg (nth w (2 * k + 1)) (v (2 * k)) (v (2 * k + 1)) (v (2 * k + 2)))
    (hS : S % 2 = (nth w 1).par) :
    wordAt (outRay S (v 0) (v 1)) w.length = w ∧ ∀ i ≤ w.length + 1, varsAt (outRay S (v 0) (v 1)) i = v i := by
  have odd := hw.odd
  --> odd : List.length w % 2 = 1
  have a : Leg (nth w 1) (v 0) (v 1) (v 2) := H 0 (by omega)
  obtain ⟨e1, e2, e3, -, e4⟩ := a.decode hS
  --> e1 : letOf (outRay S (v 0) (v 1)) = nth w 1;  e2 : sectOf (outRay S (v 0) (v 1)) = S % 8
  --> e3 : uOf (outRay S (v 0) (v 1)) = v 1
  --> e4 : TT (outRay S (v 0) (v 1)) = outRay (-S) (v 2) (2 * v 2 - v 1)
  match w with
  --> l : Letter;  hw : IsWord [l];  hv : IsTrack [l] v
  --> H : ∀ (k : ℕ), 2 * k < [l].length → Leg (nth [l] (2 * k + 1)) (v (2 * k)) (v (2 * k + 1)) (v (2 * k + 2))
  --> hS : S % 2 = (nth [l] 1).par;  odd : [l].length % 2 = 1;  a : Leg (nth [l] 1) (v 0) (v 1) (v 2)
  --> e1 : letOf (outRay S (v 0) (v 1)) = nth [l] 1
  --> ⊢ wordAt (outRay S (v 0) (v 1)) [l].length = [l] ∧ ∀ i ≤ [l].length + 1, varsAt (outRay S (v 0) (v 1)) i = v i
  | [l] => exact ⟨congrArg ([·]) e1, fun
    | 0, _ => phiOf_outRay a.src.le | 1, _ => e3 | 2, _ => (congrArg phiOf e4).trans (phiOf_outRay a.tgt.le)⟩
  | l :: t :: w =>
    --> l t : Letter;  w : List Letter;  hw : IsWord (l :: t :: w);  hv : IsTrack (l :: t :: w) v
    --> H : ∀ (k : ℕ), 2 * k < (l :: t :: w).length → Leg (nth (l :: t :: w) (2 * k + 1)) (v (2 * k)) (v (2 * k + 1)) (v (2 * k + 2))
    --> hS : S % 2 = (nth (l :: t :: w) 1).par;  odd : (l :: t :: w).length % 2 = 1
    --> a : Leg (nth (l :: t :: w) 1) (v 0) (v 1) (v 2)
    --> e1 : letOf (outRay S (v 0) (v 1)) = nth (l :: t :: w) 1
    --> ⊢ wordAt (outRay S (v 0) (v 1)) (l :: t :: w).length = l :: t :: w ∧ ∀ i ≤ (l :: t :: w).length + 1, …
    have hl : (l :: t :: w).length = w.length + 2 := rfl
    obtain ⟨τ, (rfl : t = _)⟩ := Letter.isTurn_iff.1 (hw.1.isTurn 2)
    --> τ : ℤ;  hw : IsWord (l :: Letter.turn τ :: w);  hv : IsTrack (l :: Letter.turn τ :: w) v
    --> H : ∀ (k : ℕ), 2 * k < (l :: Letter.turn τ :: w).length → Leg (nth (l :: Letter.turn τ :: w) (2 * k + 1)) (v (2 * k)) (v (2 * k + 1)) (v (2 * k + 2))
    --> hS : S % 2 = (nth (l :: Letter.turn τ :: w) 1).par;  odd : (l :: Letter.turn τ :: w).length % 2 = 1
    --> a : Leg (nth (l :: Letter.turn τ :: w) 1) (v 0) (v 1) (v 2)
    --> e1 : letOf (outRay S (v 0) (v 1)) = nth (l :: Letter.turn τ :: w) 1
    --> hl : (l :: Letter.turn τ :: w).length = w.length + 2
    --> ⊢ wordAt (outRay S (v 0) (v 1)) (l :: Letter.turn τ :: w).length = l :: Letter.turn τ :: w ∧ ∀ i ≤ (l :: Letter.turn τ :: w).length + 1, …
    obtain ⟨t0, t1, t2⟩ := hw.3 1 τ rfl
    --> t0 : -3 ≤ τ;  t1 : τ ≤ 3
    --> t2 : τ % 2 = 0 ↔ (nth (l :: Letter.turn τ :: w) 1 = Letter.axis ↔ nth (l :: Letter.turn τ :: w) (1 + 2) = Letter.axis)
    have hS' : (τ - S) % 2 = (nth w 1).par := by
      simp only [Letter.par, nth_cons_add_two (i := 1), nth_cons_add_two (i := 0), zero_add] at hS t2 ⊢
      --> hS : S % 2 = if nth (l :: Letter.turn τ :: w) 1 = Letter.axis then 0 else 1
      --> t2 : τ % 2 = 0 ↔ (nth (l :: Letter.turn τ :: w) 1 = Letter.axis ↔ nth w 1 = Letter.axis)
      --> ⊢ (τ - S) % 2 = if nth w 1 = Letter.axis then 0 else 1
      split_ifs at hS ⊢ with a b b <;> simp only [a, b, iff_true, iff_false, not_true] at t2 <;> omega
    replace e4 : _ = outRay (τ - S) (v 2) (v 3) :=
      e4.trans (outRay_eq_iff.2 ⟨τ, by omega, by linear_combination 2 * hv.turn_eq (i := 1) rfl⟩)
    --> e4 : TT (outRay S (v 0) (v 1)) = outRay (τ - S) (v 2) (v 3)
    have H' k (hk : 2 * k < w.length) : Leg (nth w (2 * k + 1)) _ _ _ := H (k + 1) (by omega)
    --> H' : ∀ (k : ℕ), 2 * k < w.length → Leg (nth w (2 * k + 1)) (v (2 * (k + 1))) (v (2 * (k + 1) + 1)) (v (2 * (k + 1) + 2))
    obtain ⟨i1, i2⟩ := IsWord.decode (w := w) (v := fun i => v (i + 2))
      (by simpa only [subW_length] using! hw.subW 2 ((l :: .turn τ :: w).length + 1))
      (fun i hi => hv (i + 2) (by omega)) H' hS'
    --> i1 : wordAt (outRay (τ - S) (v (0 + 2)) (v (1 + 2))) w.length = w
    --> i2 : ∀ i ≤ w.length + 1, varsAt (outRay (τ - S) (v (0 + 2)) (v (1 + 2))) i = v (i + 2)
    have e5 : sectOf (outRay _ (v 2) (v 3)) = _ := ((H' 0 (by omega)).decode hS').2.1
    --> e5 : sectOf (outRay (τ - S) (v 2) (v 3)) = (τ - S) % 8
    refine ⟨?_, fun | 0, _ => phiOf_outRay a.src.le | 1, _ => e3 | i + 2, _ => by rw [varsAt, e4, i2 i (by omega)]⟩
    --> ⊢ wordAt (outRay S (v 0) (v 1)) (l :: Letter.turn τ :: w).length = l :: Letter.turn τ :: w
    rw [hl, wordAt, turnOf, e1, e2, e4, i1, e5]
    --> ⊢ nth (l :: Letter.turn τ :: w) 1 :: Letter.turn ((S % 8 + (τ - S) % 8 + 4) % 8 - 4) :: w = l :: Letter.turn τ :: w
    congr; /-> ⊢ (S % 8 + (τ - S) % 8 + 4) % 8 - 4 = τ -/ omega

/-! ## Measure -/

theorem measurePreserving_TT : MeasurePreserving TT mu mu := Symm.negX.measurePreserving_ray.comp measurePreserving_T

@[fun_prop] theorem measurable_TT : Measurable TT := measurePreserving_TT.1

theorem ae_generic_TT : ∀ᵐ x ∂mu, ∀ k, Generic (TT^[k] x) :=
  ae_all_iff.2 fun k => (measurePreserving_TT.iterate k).quasiMeasurePreserving.ae (ae_generic.mono fun _ h => h 0)

theorem measurable_of_jump_comp {X β : Type*} [MeasurableSpace X] [MeasurableSpace β] (f : ℤ × ℤ → X → β) {g : X → Ray}
    (hg : Measurable g) (hf : ∀ m, Measurable (f m)) : Measurable fun z => f (jump (g z)) z :=
  (measurable_from_prod_countable_right (f := fun q => f q.1 q.2) hf).comp ((measurable_jump.comp hg).prodMk measurable_id)

theorem measurable_of_wordAt {X β : Type*} [MeasurableSpace X] [MeasurableSpace β] (f : Word → X → β) {g : X → Ray}
    (hg : Measurable g) (hf : ∀ w, Measurable (f w)) : ∀ n, Measurable fun z => f (wordAt (g z) n) z
  | 0 => hf []
  | 1 => measurable_of_jump_comp (fun m => f [(decodeJump m).2]) hg fun _ => hf _
  | n + 2 =>
    let s m := 2 * (decodeJump m).1 + (decodeJump m).2.par
    let F m m' w := f ((decodeJump m).2 :: .turn ((s m + s m' + 4) % 8 - 4) :: w)
    have hT := measurable_TT.comp hg
    measurable_of_jump_comp (fun m z => F m (jump (TT (g z))) (wordAt (TT (g z)) n) z) hg fun m =>
      measurable_of_jump_comp (fun m' z => F m m' (wordAt (TT (g z)) n) z) hT fun m' =>
        measurable_of_wordAt (F m m') hT (fun _ => hf _) n

theorem measurableSet_wordAt (P : Word → Prop) (n : ℕ) : MeasurableSet {x | P (wordAt x n)} :=
  (measurable_of_wordAt (fun w _ => P w) measurable_id (fun _ => measurable_const) n).setOf

theorem measurable_phiOf : Measurable phiOf := measurable_arcsin.comp (measurable_snd.neg.div_const r)

theorem measurable_varsAt : ∀ i, Measurable (varsAt · i)
  | 0 => measurable_phiOf
  | 1 => measurable_of_jump (f := fun m x => (decodeJump m).2.map (phiOf x) (phiOf (TT x))) fun _ =>
    (Letter.continuous_map _ continuous_fst continuous_snd).measurable2 measurable_phiOf (measurable_phiOf.comp measurable_TT)
  | i + 2 => (measurable_varsAt i).comp measurable_TT

theorem Shape.measurableSet_adm (hw : Shape p w) : MeasurableSet {z : ℝ × ℝ | Adm w (trk w z.1 z.2)} := by
  have hv := hw.continuous_trk continuous_fst continuous_snd
  --> hv : ∀ (i : ℕ), Continuous fun z => trk w z.1 z.2 i
  have hc (c : Cut) : Measurable fun z : ℝ × ℝ => c.res (trk w z.1 z.2) := by
    refine Continuous.measurable ?_
    --> ⊢ Continuous fun z => c.res (trk w z.1 z.2)
    rcases c with _ | ⟨_, _ | _, _⟩ <;> simp only [Cut.res, missRes] <;> fun_prop
  exact Measurable.setOf (.forall fun _ => .imp measurable_const (((hc _).lt measurable_const).and (measurable_const.lt (hc _))))

/-- The change of variables from the ray that leaves the collision `i` to the pins, open or closed. -/
theorem Shape.lintegral_pins (hw : Shape p w) (hi : i ≤ w.length) (hp : (i + p) % 2 = 0) {s : Set (ℝ × ℝ)} {A : Set Ray}
    (hs : MeasurableSet s) (hA : MeasurableSet A) (hu : ∀ z ∈ s, |trk w z.1 z.2 (i + 1)| < π)
    (H : BijOn (fun z => outRay S (trk w z.1 z.2 i) (trk w z.1 z.2 (i + 1))) s A) {g : Ray → ℝ≥0∞} (hg : Measurable g) :
    ∫⁻ x in A, g x = ∫⁻ z in s, .ofReal |area p w z.1 z.2| * g (outRay S (trk w z.1 z.2 i) (trk w z.1 z.2 (i + 1))) := by
  let Ψ (z : ℝ × ℝ) := (S * (π / 4) + trk w z.1 z.2 (i + 1), -(r * sin (trk w z.1 z.2 i)))
  let c : ℝ × ℝ → Ray := Prod.map Angle.coe id
  have mem z (hz : z ∈ s) : (Ψ z).1 ∈ Ioc (S * (π / 4) - π) (S * (π / 4) - π + 2 * π) := by
    have := abs_lt.1 (hu z hz)
    --> this : -π < trk w z.1 z.2 (i + 1) ∧ trk w z.1 z.2 (i + 1) < π
    dsimp only [Ψ]
    --> ⊢ ↑S * (π / 4) + trk w z.1 z.2 (i + 1) ∈ Ioc (↑S * (π / 4) - π) (↑S * (π / 4) - π + 2 * π)
    constructor <;> linarith only [this.1, this.2]
  have im : c ⁻¹' A ∩ Ioc (S * (π / 4) - π) (S * (π / 4) - π + 2 * π) ×ˢ univ = Ψ '' s := by
    refine subset_antisymm (fun a ⟨h1, h2, _⟩ => ?_) (image_subset_iff.2 fun z hz => ⟨H.1 hz, mem z hz, trivial⟩)
    --> a : ℝ × ℝ;  x✝ : a ∈ c ⁻¹' A ∩ Ioc (↑S * (π / 4) - π) (↑S * (π / 4) - π + 2 * π) ×ˢ univ
    --> h1 : a ∈ c ⁻¹' A;  h2 : a.1 ∈ Ioc (↑S * (π / 4) - π) (↑S * (π / 4) - π + 2 * π);  right✝ : a.2 ∈ univ
    --> ⊢ a ∈ Ψ '' s
    obtain ⟨z, hz, e⟩ := H.2.2 h1
    --> z : ℝ × ℝ;  hz : z ∈ s;  e : (fun z => outRay S (trk w z.1 z.2 i) (trk w z.1 z.2 (i + 1))) z = c a
    exact ⟨z, hz, Prod.ext ((AddCircle.coe_eq_coe_iff_of_mem_Ioc (mem z hz) h2).1 (congrArg Prod.fst e)) (congrArg Prod.snd e :)⟩
  rw [Measure.volume_eq_prod Angle, ← ((measurePreserving_angle_coe (S * (π / 4) - π)).prod (.id _)).setLIntegral_comp_preimage hA hg,
    Measure.restrict_prod_eq_prod_univ, Measure.restrict_restrict' (measurableSet_Ioc.prod .univ), im,
    lintegral_image_eq_lintegral_abs_det_fderiv_mul _ hs (f := Ψ) (f' := fun z => (Matrix.toLin (.finTwoProd ℝ) (.finTwoProd ℝ)
      !![dtrk w z.1 z.2 1 0 (i + 1), dtrk w z.1 z.2 0 1 (i + 1); -2 * bb (trk w z.1 z.2 i) * dtrk w z.1 z.2 1 0 i,
        -2 * bb (trk w z.1 z.2 i) * dtrk w z.1 z.2 0 1 i]).toContinuousLinearMap) _ (.of_comp (g := c) H.2.1)]
  --> ⊢ ∫⁻ (x : ℝ × ℝ) in s, ENNReal.ofReal |(LinearMap.toContinuousLinearMap ((Matrix.toLin (Module.Basis.finTwoProd ℝ) (Module.Basis.finTwoProd ℝ)) !![dtrk w x.1 x.2 1 0 (i + 1), dtrk w x.1 x.2 0 1 (i + 1); -2 * bb (trk w x.1 x.2 i) * dtrk w x.1 x.2 1 0 i, -2 * bb (trk w x.1 x.2 i) * dtrk w x.1 x.2 0 1 i])).det| * g (Prod.map Angle.coe id (Ψ x)) ∂volume.prod volume = …
  · refine lintegral_congr fun z => congrArg (ENNReal.ofReal |·| * _) ?_
    --> z : ℝ × ℝ
    --> ⊢ (LinearMap.toContinuousLinearMap (… !![dtrk w z.1 z.2 1 0 (i + 1), dtrk w z.1 z.2 0 1 (i + 1); -2 * bb (trk w z.1 z.2 i) * dtrk w z.1 z.2 1 0 i, -2 * bb (trk w z.1 z.2 i) * dtrk w z.1 z.2 0 1 i])).det = area p w z.1 z.2
    rw [LinearMap.det_toContinuousLinearMap, LinearMap.det_toLin, Matrix.det_fin_two_of, ← hw.wronsk_eq_area hi, wronsk, hp, add_zero]
    --> ⊢ dtrk w z.1 z.2 1 0 (i + 1) * (-2 * bb (trk w z.1 z.2 i) * dtrk w z.1 z.2 0 1 i) - dtrk w z.1 z.2 0 1 (i + 1) * (-2 * bb (trk w z.1 z.2 i) * dtrk w z.1 z.2 1 0 i) = 2 * bb (trk w z.1 z.2 i) * (dtrk w z.1 z.2 1 0 i * dtrk w z.1 z.2 0 1 (i + 1) - dtrk w z.1 z.2 1 0 (i + 1) * dtrk w z.1 z.2 0 1 i)
    ring
  --> ⊢ ∀ x ∈ s, HasFDerivWithinAt Ψ (LinearMap.toContinuousLinearMap ((Matrix.toLin (Module.Basis.finTwoProd ℝ) (Module.Basis.finTwoProd ℝ)) !![dtrk w x.1 x.2 1 0 (i + 1), dtrk w x.1 x.2 0 1 (i + 1); -2 * bb (trk w x.1 x.2 i) * dtrk w x.1 x.2 1 0 i, -2 * bb (trk w x.1 x.2 i) * dtrk w x.1 x.2 0 1 i])) s x
  · refine fun z _ => ((((hw.hasFDerivAt_trk z (i + 1)).const_add _).prodMk
      ((hw.hasFDerivAt_trk z i).sin.const_mul r).neg).congr_fderiv ?_).hasFDerivWithinAt
    --> z : ℝ × ℝ;  x✝ : z ∈ s  ⊢ (long)
    rw [Matrix.toLin_finTwoProd_toContinuousLinearMap, bb, r_eq]
    exact congrArg _ (by module)

/-- The law of the pins of a word. -/
theorem IsWord.lintegral_wordAt (hw : IsWord w) {g : ℝ × ℝ → ℝ≥0∞} (hg : Measurable g) :
    .ofReal (π * r) * ∫⁻ x in {x | wordAt x w.length = w}, g (varsAt x 0, varsAt x (w.length + 1)) ∂mu =
      ∫⁻ z in {z | Adm w (trk w z.1 z.2)}, .ofReal (jac w z.1 z.2) * g z := by
  have odd := hw.odd
  --> odd : List.length w % 2 = 1
  have par : (nth w 1).par % 2 = (nth w 1).par := by rw [Letter.par]; /-> ⊢ (if nth w 1 = Letter.axis then 0 else 1) % 2 = if nth w 1 = Letter.axis then 0 else 1 -/ split <;> rfl
  have hs := hw.1.measurableSet_adm
  --> hs : MeasurableSet {z | Adm w (trk w z.1 z.2)}
  set s := {z : ℝ × ℝ | Adm w (trk w z.1 z.2)}
  --> ⊢ … = ∫⁻ (z : ℝ × ℝ) in s, …
  let Φ (x : Ray) := (varsAt x 0, varsAt x (w.length + 1))
  have hΦ : Measurable Φ := (measurable_varsAt _).prodMk (measurable_varsAt _)
  let A (q : ℕ) := {x | wordAt x w.length = w} ∩ {x | |x.2| < r} ∩ Φ ⁻¹' s ∩ jump ⁻¹' {m | (decodeJump m).1 = q}
  have hW := measurableSet_wordAt (· = w) w.length
  --> hW : MeasurableSet {x | wordAt x (List.length w) = w}
  have hA q : MeasurableSet (A q) := ((hW.inter measurableSet_abs_snd_lt).inter (hΦ hs)).inter (measurable_jump .of_discrete)
  have one q (hq : q ∈ Finset.range 4) : ∫⁻ x in A q, g (Φ x) ∂mu =
      .ofReal (4 * π * r)⁻¹ * ∫⁻ z in s, .ofReal (jac w z.1 z.2) * g z := by
    rw [Finset.mem_range] at hq
    --> hq : q < 4
    have hS : (2 * q + (nth w 1).par) % 2 = (nth w 1).par := by omega
    let Ψ (z : ℝ × ℝ) := outRay (2 * q + (nth w 1).par) (trk w z.1 z.2 0) (trk w z.1 z.2 1)
    have leg {z} (hz : z ∈ s) := Adm.leg hz hw (hw.1.isTrack _ _)
    --> leg : ∀ {z : ℝ × ℝ}, z ∈ s → ∀ (k : ℕ), 2 * k < List.length w → Leg (nth w (2 * k + 1)) (trk w z.1 z.2 (2 * k)) (trk w z.1 z.2 (2 * k + 1)) (trk w z.1 z.2 (2 * k + 2))
    have dec {z} (hz : z ∈ s) := hw.decode (hw.1.isTrack _ _) (leg hz) hS
    --> dec : ∀ {z : ℝ × ℝ}, z ∈ s → wordAt (outRay (2 * ↑q + (nth w 1).par) (trk w z.1 z.2 0) (trk w z.1 z.2 1)) (List.length w) = w ∧ ∀ i ≤ List.length w + 1, varsAt (outRay (2 * ↑q + (nth w 1).par) (trk w z.1 z.2 0) (trk w z.1 z.2 1)) i = trk w z.1 z.2 i
    have inv : LeftInvOn Φ Ψ s := fun z hz =>
      Prod.ext (((dec hz).2 0 (by omega)).trans hw.1.trk_zero) (((dec hz).2 _ le_rfl).trans hw.1.trk_last)
    rw [mu, setLIntegral_smul_measure, Measure.restrict_restrict_of_subset fun _ h => h.1.1.2]
    --> ⊢ ENNReal.ofReal (4 * π * r)⁻¹ • ∫⁻ (a : Ray) in A q, g (Φ a) ∂volume = …
    refine congrArg _ ((hw.1.lintegral_pins (i := 0) (by omega) rfl hs (hA q)
      (fun z hz => (leg hz 0 (by omega)).abs_le.trans_lt (by linarith only [pi_gt_three]))
      ⟨fun z hz => ?_, inv.injOn, ?_⟩ (hg.comp hΦ)).trans (setLIntegral_congr_fun hs fun z hz => ?_))
    --> z : ℝ × ℝ;  hz : z ∈ s
    --> ⊢ (fun z => outRay (2 * ↑q + (nth w 1).par) (trk w z.1 z.2 0) (trk w z.1 z.2 (0 + 1))) z ∈ A q
    · obtain ⟨g, c, -, -, H⟩ := (leg hz 0 (by omega)).hits hS
      --> hg : Measurable g✝;  g : Symm
      --> c : Codes (g.lat (nth w (2 * 0 + 1)).vec) ((2 * ↑q + (nth w 1).par) / 2 % 4, nth w (2 * 0 + 1))
      --> H : Hits (g.lat (nth w (2 * 0 + 1)).vec) (outRay (2 * ↑q + (nth w 1).par) (trk w z.1 z.2 (2 * 0)) (trk w z.1 z.2 (2 * 0 + 1)))
      exact ⟨⟨⟨(dec hz).1, H.src⟩, (congrArg (· ∈ s) (inv hz)).mpr hz⟩,
        (congrArg Prod.fst (H.jump_eq ▸ c.decode :)).trans (by dsimp only; /-> ⊢ (2 * ↑q + (nth w 1).par) / 2 % 4 = ↑q -/ omega)⟩
    --> ⊢ SurjOn (fun z => outRay (2 * ↑q + (nth w 1).par) (trk w z.1 z.2 0) (trk w z.1 z.2 (0 + 1))) s (A q)
    · rintro x ⟨⟨⟨e, h⟩, hx⟩, (eq : _ = _)⟩
      --> x : Ray;  eq : (decodeJump (jump x)).1 = ↑q;  hx : x ∈ Φ ⁻¹' s
      --> e : x ∈ {x | wordAt x (List.length w) = w};  h : x ∈ {x | |x.2| < r}
      --> ⊢ x ∈ (fun z => outRay (2 * ↑q + (nth w 1).par) (trk w z.1 z.2 0) (trk w z.1 z.2 (0 + 1))) '' s
      refine ⟨_, hx, .trans ?_ (leg_of_ray h).2⟩
      --> ⊢ … (Φ x) = outRay (sectOf x) (phiOf x) (uOf x)
      have t i hi := (congrArg (trk · _ _ i) e).symm.trans (trk_wordAt h hi)
      --> t : ∀ i ≤ List.length w + 1, trk w (varsAt x 0) (varsAt x (List.length w + 1)) i = varsAt x i
      simp only [Φ, t 0 (by omega), t 1 (by omega)]
      --> ⊢ outRay (2 * ↑q + (nth w 1).par) (varsAt x 0) (varsAt x 1) = outRay (sectOf x) (phiOf x) (uOf x)
      rw [← e, nth_wordAt_odd (k := 0) (by omega), ← eq]; /-> ⊢ outRay (2 * (decodeJump (jump x)).1 + (letOf (TT^[0] x)).par) (varsAt x 0) (varsAt x 1) = outRay (sectOf x) (phiOf x) (uOf x) -/ rfl
    --> z : ℝ × ℝ;  hz : z ∈ s
    --> ⊢ ENNReal.ofReal |area 0 w z.1 z.2| * (g ∘ Φ) (outRay (2 * ↑q + (nth w 1).par) (trk w z.1 z.2 0) (trk w z.1 z.2 (0 + 1))) = …
    · rw [abs_of_nonneg, hw.1.area_eq_jac odd]
      --> ⊢ ENNReal.ofReal (jac w z.1 z.2) * … = …
      · exact congrArg (_ * g ·) (inv hz)
      --> ⊢ 0 ≤ area 0 w z.1 z.2
      · exact (hw.1.jac_nonneg fun k hk => (((hw.1.adm_iff_strict odd (hw.1.isTrack _ _)).1 hz).1 k hk).le).trans_eq
          (hw.1.area_eq_jac odd).symm
  have cover : {x | wordAt x w.length = w} =ᵐ[mu] ⋃ q ∈ Finset.range 4, A q := by
    filter_upwards [ae_abs_snd_lt, ae_generic_TT] with x h G
    --> x : Ray;  h : |x.2| < r;  G : ∀ (k : ℕ), Generic (TT^[k] x)
    --> ⊢ {x | wordAt x (List.length w) = w} x = (⋃ (q : ℕ) (_ : q ∈ Finset.range 4), A q) x
    refine propext (.trans ⟨fun e => ?_, fun ⟨_, _, h⟩ => h.1.1.1⟩ mem_iUnion₂.symm)
    --> e : {x | wordAt x (List.length w) = w} x  ⊢ ∃ i, ∃ (_ : i ∈ Finset.range 4), x ∈ A i
    have b := (hits_jump h).isJump.codes.1
    --> b : 0 ≤ (decodeJump (jump x)).1 ∧ (decodeJump (jump x)).1 < 4
    refine ⟨(decodeJump (jump x)).1.toNat, Finset.mem_range.2 (by omega), ⟨⟨e, h⟩, fun i hi => ?_⟩, (Int.toNat_of_nonneg b.1).symm⟩
    --> i : ℕ;  hi : i ≤ List.length w + 1
    --> ⊢ (siteCut (nth w i) i true).res (trk w (Φ x).1 (Φ x).2) < 0 ∧ 0 < (siteCut (nth w i) i false).res (trk w (Φ x).1 (Φ x).2)
    have t i hi := (congrArg (trk · _ _ i) e).symm.trans (trk_wordAt h hi)
    --> t : ∀ i ≤ List.length w + 1, trk w (varsAt x 0) (varsAt x (List.length w + 1)) i = varsAt x i
    have := (congrArg (Adm · _) e).mp (adm_wordAt h G odd) i hi
    --> this : (siteCut (nth w i) i true).res (varsAt x) < 0 ∧ 0 < (siteCut (nth w i) i false).res (varsAt x)
    revert this
    --> ⊢ (siteCut (nth w i) i true).res (varsAt x) < 0 ∧ 0 < (siteCut (nth w i) i false).res (varsAt x) → …
    cases nth w i <;> simp only [siteCut, Cut.res, Φ, t i hi, t (i - 1) (by omega), imp_self]
  rw [setLIntegral_congr cover, lintegral_biUnion_finset (fun q _ q' _ ne => disjoint_left.2 fun _ a b =>
    ne (Nat.cast_injective (a.2.symm.trans b.2))) fun q _ => hA q, Finset.sum_congr rfl one, Finset.sum_const,
    ← smul_mul_assoc, ← ENNReal.ofReal_nsmul, ← mul_assoc, ← ENNReal.ofReal_mul (mul_pos pi_pos r_pos).le,
    ENNReal.ofReal_eq_one.2 (by rw [Finset.card_range, nsmul_eq_mul, r_eq]; field), one_mul]

theorem lSeq_eq_TT : lSeq x k = len (TT^[k] x) := by
  induction k generalizing x with
  --> ⊢ lSeq x 0 = len (TT^[0] x)
  | zero => rfl
  --> ih : ∀ {x : Ray}, lSeq x k = len (TT^[k] x)  ⊢ lSeq x (k + 1) = len (TT^[k + 1] x)
  | succ k ih => exact (congrFun (Symm.negX.lSeq_ray (x := T x)) k).symm.trans ih

theorem bSeq_eq_bAt : bSeq x k = bAt 0 (varsAt x) k := by
  induction k generalizing x with
  --> ⊢ bSeq x 0 = bAt 0 (varsAt x) 0
  | zero => exact bOf_eq_bb x
  --> ih : ∀ {x : Ray}, bSeq x k = bAt 0 (varsAt x) k  ⊢ bSeq x (k + 1) = bAt 0 (varsAt x) (k + 1)
  | succ k ih => exact (congrFun (Symm.negX.bSeq_ray (x := T x)) k).symm.trans ih

theorem lSeq_eq_ellAt (h : |x.2| < r) (hk : 2 * k < n) : lSeq x k = ellAt 0 (wordAt x n) (varsAt x) k := by
  rw [lSeq_eq_TT, len_eq_along (abs_iterate_TT_lt h k), ellAt, nth_wordAt_odd hk, add_zero, ← varsAt_iterate]; /-> ⊢ (letOf (TT^[k] x)).along (uOf (TT^[k] x)) = (letOf (TT^[k] x)).along (varsAt (TT^[k] x) 1) -/ rfl

theorem Fn_eq_F (h : |x.2| < r) (e : wordAt x n = w) : Fn ((n + 1) / 2) x =
    F (ellAt 0 w (trk w (varsAt x 0) (varsAt x (n + 1)))) (bAt 0 (trk w (varsAt x 0) (varsAt x (n + 1)))) 0 ((n + 1) / 2) := by
  subst e
  --> ⊢ Fn ((n + 1) / 2) x = F (ellAt 0 (wordAt x n) (trk (wordAt x n) (varsAt x 0) (varsAt x (n + 1)))) (bAt 0 (trk (wordAt x n) (varsAt x 0) (varsAt x (n + 1)))) 0 ((n + 1) / 2)
  refine F_congr (fun k _ => ?_) fun k _ => ?_
  --> k : ℕ;  x✝ : k < (n + 1) / 2
  --> ⊢ lSeq x (0 + k) = ellAt 0 (wordAt x n) (trk (wordAt x n) (varsAt x 0) (varsAt x (n + 1))) (0 + k)
  · rw [lSeq_eq_ellAt (n := n) h, ellAt, ellAt, trk_wordAt h] <;> omega
  --> k : ℕ;  x✝ : k ≤ (n + 1) / 2
  --> ⊢ bSeq x (0 + k) = bAt 0 (trk (wordAt x n) (varsAt x 0) (varsAt x (n + 1))) (0 + k)
  · rw [bSeq_eq_bAt, bAt, bAt, trk_wordAt h]; /-> ⊢ 2 * (0 + k) + 0 ≤ n + 1 -/ omega

theorem trueVal_spec (odd : w.length % 2 = 1) : 0 ≤ trueVal w ∧ ENNReal.ofReal (trueVal w) =
    .ofReal (π * r) * ∫⁻ x in {x | wordAt x w.length = w}, .ofReal (Fn ((w.length + 1) / 2) x) ∂mu := by
  have hW := measurableSet_wordAt (· = w) w.length
  --> hW : MeasurableSet {x | wordAt x (List.length w) = w}
  by_cases hw : IsWord w
  swap
  --> hw : ¬IsWord w
  · rw [setLIntegral_measure_zero {x | wordAt x w.length = w} _ (measure_eq_zero_iff_ae_notMem.2 (ae_abs_snd_lt.mono fun x h e =>
      hw ((congrArg IsWord e).mp (isWord_wordAt h odd))))]
    --> ⊢ 0 ≤ trueVal w ∧ ENNReal.ofReal (trueVal w) = ENNReal.ofReal (π * r) * 0
    simp [trueVal, hw]
  --> hw : IsWord w
  have hs := hw.1.measurableSet_adm
  --> hs : MeasurableSet {z | Adm w (trk w z.1 z.2)}
  set s := {z : ℝ × ℝ | Adm w (trk w z.1 z.2)}
  have hit {z} (hz : z ∈ s) := ((hw.1.adm_iff_strict odd (hw.1.isTrack _ _)).1 hz).1
  --> hit : ∀ {z : ℝ × ℝ}, z ∈ s → ∀ (k : ℕ), 2 * k ≤ List.length w + 1 → |trk w z.1 z.2 (2 * k)| < π / 2
  have sub : s ⊆ fan ×ˢ fan := fun z hz => ⟨mem_fan.2 (hw.1.trk_zero (y := z.1) ▸ hit hz 0 (by omega)),
    mem_fan.2 (by simpa (disch := omega) only [hw.1.trk_of_lt] using hit hz ((w.length + 1) / 2) (by omega))⟩
  have e : trueVal w = ∫ z in s, dens w z.1 z.2 := by
    rw [← inter_eq_right.2 sub, ← setIntegral_indicator hs, trueVal]
    --> ⊢ ∫ (z : ℝ × ℝ) in fan ×ˢ fan, (if IsWord w ∧ Adm w (trk w z.1 z.2) then 1 else 0) * dens w z.1 z.2 = ∫ (x : ℝ × ℝ) in fan ×ˢ fan, s.indicator (fun z => dens w z.1 z.2) x ∂volume
    congr 1 with z
    --> z : ℝ × ℝ
    --> ⊢ (if IsWord w ∧ Adm w (trk w z.1 z.2) then 1 else 0) * dens w z.1 z.2 = s.indicator (fun z => dens w z.1 z.2) z
    by_cases c : Adm w (trk w z.1 z.2) <;> simp [s, c, hw]
  have pos z (hz : z ∈ s) := hw.1.dens_nonneg fun k hk => (hit hz k hk).le
  --> pos : ∀ z ∈ s, 0 ≤ dens w z.1 z.2
  refine ⟨e ▸ setIntegral_nonneg hs pos, ?_⟩
  --> ⊢ ENNReal.ofReal (trueVal w) = ENNReal.ofReal (π * r) * ∫⁻ (x : Ray) in {x | wordAt x (List.length w) = w}, ENNReal.ofReal (Fn ((List.length w + 1) / 2) x) ∂mu
  have m := measurable_F (measurable_pi_lambda _ fun k => (hw.1.continuous_ellAt continuous_fst continuous_snd k).measurable)
    (measurable_pi_lambda _ fun k => (hw.1.continuous_bAt continuous_fst continuous_snd k).measurable) 0 ((w.length + 1) / 2)
  --> m : Measurable fun x => F (ellAt 0 w (trk w x.1 x.2)) (bAt 0 (trk w x.1 x.2)) 0 ((List.length w + 1) / 2)
  rw [e, ofReal_integral_eq_lintegral_ofReal (((hw.1.continuous_dens continuous_fst continuous_snd).continuousOn.integrableOn_compact
    (isCompact_Icc.prod isCompact_Icc)).mono_set (sub.trans (prod_mono Ioo_subset_Icc_self Ioo_subset_Icc_self)))
    (ae_restrict_of_forall_mem hs pos)]
  --> ⊢ ∫⁻ (x : ℝ × ℝ) in s, ENNReal.ofReal (dens w x.1 x.2) ∂volume = …
  refine ((setLIntegral_congr_fun hs fun z hz => ENNReal.ofReal_mul (hw.1.jac_nonneg fun k hk => (hit hz k hk).le)).trans
    (hw.lintegral_wordAt m.ennreal_ofReal).symm).trans (congrArg _ (setLIntegral_congr_fun_ae hW ?_))
  --> ⊢ ∀ᵐ (x : Ray) ∂mu, x ∈ {x | wordAt x (List.length w) = w} → ENNReal.ofReal (F (ellAt 0 w (trk w (varsAt x 0, varsAt x (List.length w + 1)).1 (varsAt x 0, varsAt x (List.length w + 1)).2)) (bAt 0 (trk w (varsAt x 0, varsAt x (List.length w + 1)).1 (varsAt x 0, varsAt x (List.length w + 1)).2)) 0 ((List.length w + 1) / 2)) = …
  filter_upwards [ae_abs_snd_lt] with x h e
  --> x : Ray;  h : |x.2| < r;  e : wordAt x (List.length w) = w
  --> ⊢ ENNReal.ofReal (F (ellAt 0 w (trk w (varsAt x 0) (varsAt x (List.length w + 1)))) (bAt 0 (trk w (varsAt x 0) (varsAt x (List.length w + 1)))) 0 ((List.length w + 1) / 2)) = …
  rw [Fn_eq_F h e]

theorem trueVal_of_even (h : ¬w.length % 2 = 1) : trueVal w = 0 := by simp [trueVal, mt IsWord.odd h]

/-- Any weighted sum of `trueVal` is an expectation over true orbits. -/
theorem tsum_mul_trueVal (c : Word → ℝ≥0∞) : ∑' w, c w * .ofReal (trueVal w) =
    .ofReal (π * r) * ∑' n, ∫⁻ x, c (wordAt x (2 * n + 1)) * .ofReal (Fn (n + 1) x) ∂mu := by
  have hW n w := measurableSet_wordAt (· = w) (2 * n + 1)
  --> hW : ∀ (n : ℕ) (w : Word), MeasurableSet {x | wordAt x (2 * n + 1) = w}
  have e n : ∫⁻ x, c (wordAt x (2 * n + 1)) * .ofReal (Fn (n + 1) x) ∂mu =
      ∑' w, c w * ∫⁻ x in {x | wordAt x (2 * n + 1) = w}, .ofReal (Fn (n + 1) x) ∂mu := by
    rw [← setLIntegral_univ, ← iUnion_eq_univ_iff (f := fun w => {x | wordAt x (2 * n + 1) = w}).2 fun x => ⟨_, rfl⟩,
      lintegral_iUnion (hW n) (pairwise_disjoint_fiber _)]
    --> ⊢ ∑' (i : Word), ∫⁻ (a : Ray) in {x | wordAt x (2 * n + 1) = i}, c (wordAt a (2 * n + 1)) * ENNReal.ofReal (Fn (n + 1) a) ∂mu = …
    refine tsum_congr fun w => .trans ?_ (lintegral_const_mul _ (measurable_Fn _).ennreal_ofReal)
    --> w : Word
    --> ⊢ ∫⁻ (a : Ray) in {x | wordAt x (2 * n + 1) = w}, … ∂mu = ∫⁻ (a : Ray) in {x | wordAt x (2 * n + 1) = w}, c w * ENNReal.ofReal (Fn (n + 1) a) ∂mu
    exact setLIntegral_congr_fun (hW n w) fun x e => by rw [e]
  rw [tsum_congr e, ENNReal.tsum_comm, ← ENNReal.tsum_mul_left]
  --> ⊢ … = ∑' (i : Word), ENNReal.ofReal (π * r) * ∑' (a : ℕ), c i * ∫⁻ (x : Ray) in {x | wordAt x (2 * a + 1) = i}, ENNReal.ofReal (Fn (a + 1) x) ∂mu
  refine tsum_congr fun w => ?_
  --> w : Word
  --> ⊢ c w * ENNReal.ofReal (trueVal w) = ENNReal.ofReal (π * r) * ∑' (a : ℕ), c w * ∫⁻ (x : Ray) in {x | wordAt x (2 * a + 1) = w}, ENNReal.ofReal (Fn (a + 1) x) ∂mu
  have z {n} (h : n ≠ w.length) : {x | wordAt x n = w} = ∅ := eq_empty_of_forall_notMem fun x e => h (e ▸ length_wordAt.symm)
  by_cases odd : w.length % 2 = 1
  --> odd : List.length w % 2 = 1
  · rw [(trueVal_spec odd).2, tsum_eq_single (w.length / 2) fun n hn => by rw [z (by omega)]; simp, mul_left_comm,
      show 2 * (w.length / 2) + 1 = w.length by omega, show (w.length + 1) / 2 = w.length / 2 + 1 by omega]
  --> odd : ¬List.length w % 2 = 1
  · simp [trueVal_of_even odd, fun n => @z (2 * n + 1) (by omega)]

/-- **T1**. -/
theorem hasSum_trueVal : HasSum trueVal (π * r * (1 + log (5 / 2) + ∫ x, log (d0 x) ∂mu - value)) := by
  have pos w : 0 ≤ trueVal w := if h : _ then (trueVal_spec h).1 else (trueVal_of_even h).ge
  have e : ∑' w, .ofReal (trueVal w) = .ofReal (π * r) * sumF := by
    rw [sumF, tsum_eq_zero_add' ENNReal.summable]
    --> ⊢ … = ENNReal.ofReal (π * r) * (∫⁻ (x : Ray), ENNReal.ofReal (Fn 0 x) ∂mu + ∑' (b : ℕ), ∫⁻ (x : Ray), ENNReal.ofReal (Fn (b + 1) x) ∂mu)
    simpa using tsum_mul_trueVal 1
  have H := ENNReal.hasSum_toReal (e.trans_ne (ENNReal.mul_ne_top ENNReal.ofReal_ne_top sumF_ne_top))
  --> H : HasSum (fun x => (ENNReal.ofReal (trueVal x)).toReal) (∑' (x : Word), (ENNReal.ofReal (trueVal x)).toReal)
  rw [← ENNReal.tsum_toReal_eq fun _ => ENNReal.ofReal_ne_top, e, ENNReal.toReal_ofReal_mul _ _ (mul_pos pi_pos r_pos).le] at H
  --> H : HasSum (fun x => (ENNReal.ofReal (trueVal x)).toReal) (π * r * sumF.toReal)
  rw [value_eq_sumF, sub_sub_cancel]
  --> ⊢ HasSum trueVal (π * r * sumF.toReal)
  simpa only [ENNReal.toReal_ofReal (pos _)] using H

theorem summable_trueVal : Summable trueVal := hasSum_trueVal.summable

theorem value_eq_trueVal : value = 1 + log (5 / 2) + ∫ x, log (d0 x) ∂mu - (∑' w, trueVal w) / (π * r) := by
  rw [hasSum_trueVal.tsum_eq, mul_div_cancel_left₀ _ (mul_pos pi_pos r_pos).ne', sub_sub_cancel]

end L
end
end

section -- L.Fine.Orbit
/-! # Symmetries of true orbits, and their Green's functions. -/

set_option autoImplicit false
set_option maxHeartbeats 200000

noncomputable section
namespace L.Fine
open Real MeasureTheory Filter Topology

abbrev Ok (x : Ray) : Prop := |x.2| < r
def cs (x : Ray) : ℝ := cos (phiOf x)
def sn (x : Ray) : ℝ := -(5 / 2) * x.2
def cc (α : Angle) : ℝ := 5 / 4 * α.cos
def ss (α : Angle) : ℝ := 5 / 4 * α.sin
def sym (g : ℕ) (q : ℤ) : Symm := ⟨quarter q, (-1) ^ g, q * (π / 2), (quarter_eq q).1, (quarter_eq q).2, neg_one_pow_eq_or ℤ g⟩
def flp (g : ℕ) (l : Letter) : Letter := if g % 2 = 0 then l else -l
def Like (g : ℕ) (x y : Ray) : Prop := ∃ q, y = (sym g q).ray x
def sz : Letter → ℕ
  | .quad k => k.natAbs + 1
  | _ => 1
def ltr (x : Ray) : ℕ → Letter
  | 0 => letOf x
  | 1 => .turn (turnOf x)
  | p + 2 => ltr (TT x) p

variable {x y : Ray} {g h k n m p : ℕ} {s : ℝ} {l : Letter}

theorem sgn_cases (g : ℕ) : g % 2 = 0 ∧ (-1 : ℤ) ^ g = 1 ∧ (-1 : ℝ) ^ g = 1 ∨ g % 2 = 1 ∧ (-1 : ℤ) ^ g = -1 ∧ (-1 : ℝ) ^ g = -1 :=
  g.even_or_odd.imp (fun h => ⟨Nat.even_iff.1 h, h.neg_one_pow, h.neg_one_pow⟩) fun h => ⟨Nat.odd_iff.1 h, h.neg_one_pow, h.neg_one_pow⟩

@[simp] theorem flp_zero : flp 0 l = l := rfl
theorem flp_flp : flp (g + h) (flp h l) = flp g l := by unfold flp; /-> ⊢ (if (g + h) % 2 = 0 then if h % 2 = 0 then l else -l else -if h % 2 = 0 then l else -l) = if g % 2 = 0 then l else -l -/ split_ifs <;> first | omega | simp
@[simp] theorem sz_neg : sz (-l) = sz l := by cases l <;> simp [sz]
@[simp] theorem sz_flp : sz (flp g l) = sz l := by unfold flp; /-> ⊢ sz (if g % 2 = 0 then l else -l) = sz l -/ split <;> simp
theorem sz_pos (l : Letter) : 1 ≤ sz l := by cases l <;> simp [sz]
theorem one_le_sz (l : Letter) : (1 : ℝ) ≤ sz l := mod_cast sz_pos l
theorem size_sz (l : Letter) : (sz l : ℝ) ^ 2 ≤ l.size ^ 2 ∧ l.size ^ 2 ≤ (sz l : ℝ) ^ 2 + 1 ∧ ∀ k, l = .quad k → l.size ^ 2 = (sz l : ℝ) ^ 2 + 1 := by
  rcases l with _ | _ | _ | k
  --> ⊢ ↑(sz Letter.stop) ^ 2 ≤ Letter.stop.size ^ 2 ∧ Letter.stop.size ^ 2 ≤ ↑(sz Letter.stop) ^ 2 + 1 ∧ ∀ (k : ℤ), Letter.stop = Letter.quad k → Letter.stop.size ^ 2 = ↑(sz Letter.stop) ^ 2 + 1
  iterate 3 simp [Letter.size_sq, Letter.cA, Letter.cB, sz]
  --> k : ℤ
  --> ⊢ ↑(sz (Letter.quad k)) ^ 2 ≤ (Letter.quad k).size ^ 2 ∧ (Letter.quad k).size ^ 2 ≤ ↑(sz (Letter.quad k)) ^ 2 + 1 ∧ ∀ (k_1 : ℤ), Letter.quad k = Letter.quad k_1 → (Letter.quad k).size ^ 2 = ↑(sz (Letter.quad k)) ^ 2 + 1
  rw [Letter.size_quad, sq_sqrt (by positivity)]; /-> ⊢ ↑(sz (Letter.quad k)) ^ 2 ≤ (1 + |↑k|) ^ 2 + 1 ∧ (1 + |↑k|) ^ 2 + 1 ≤ ↑(sz (Letter.quad k)) ^ 2 + 1 ∧ ∀ (k_1 : ℤ), Letter.quad k = Letter.quad k_1 → (1 + |↑k|) ^ 2 + 1 = ↑(sz (Letter.quad k)) ^ 2 + 1 -/ simp [sz, add_comm]

theorem cc_sq (α : Angle) : cc α ^ 2 + ss α ^ 2 = 25 / 16 := by unfold cc ss; /-> ⊢ (5 / 4 * α.cos) ^ 2 + (5 / 4 * α.sin) ^ 2 = 25 / 16 -/ linear_combination 25 / 16 * α.cos_sq_add_sin_sq
theorem abs_cc (α : Angle) : |cc α| ≤ 5 / 4 ∧ |ss α| ≤ 5 / 4 := by
  constructor <;> refine abs_le_of_sq_le_sq ?_ (by norm_num) <;> linarith [cc_sq α, sq_nonneg (cc α), sq_nonneg (ss α)]

theorem Ok.next (H : Ok x) : Ok (TT x) := abs_TT_lt H
theorem Ok.back (H : Ok x) : Ok (rev x) := abs_rev_lt H
theorem Ok.iter (H : Ok x) (k : ℕ) : Ok (TT^[k] x) := abs_iterate_TT_lt H k
theorem Ok.leg (H : Ok x) : Leg (letOf x) (phiOf x) (uOf x) (phiOf (TT x)) := (leg_of_ray H).1
theorem Ok.sin_eq (H : Ok x) : sin (phiOf x) = sn x := by rw [sn, ← (phiOf_spec H).2, r_eq]; /-> ⊢ sin (phiOf x) = -(5 / 2) * -(2 / 5 * sin (phiOf x)) -/ ring
theorem ok_iff : Ok x ↔ |sn x| < 1 := by simp only [Ok, sn, r_eq, abs_lt]; /-> ⊢ -(2 / 5) < x.2 ∧ x.2 < 2 / 5 ↔ -1 < -(5 / 2) * x.2 ∧ -(5 / 2) * x.2 < 1 -/ constructor <;> intro h <;> constructor <;> linarith
theorem cs_nonneg (x : Ray) : 0 ≤ cs x := cos_arcsin_nonneg _
theorem cs_sq_le (x : Ray) : cs x ^ 2 ≤ 1 := cos_sq_le_one _
theorem Ok.sq (H : Ok x) : sn x ^ 2 + cs x ^ 2 = 1 := H.sin_eq ▸ sin_sq_add_cos_sq _

theorem sym_outRay (q S : ℤ) (φ u : ℝ) : (sym g q).ray (outRay S φ u) = outRay (2 * q + (-1) ^ g * S) ((-1) ^ g * φ) ((-1) ^ g * u) := by
  rw [outRay, Symm.ray_coe]
  --> ⊢ (↑((sym g q).θ + ↑(sym g q).s * (↑S * (π / 4) + u)), ↑(sym g q).s * -(r * sin φ)) = …
  refine Prod.ext (congrArg Angle.coe (by dsimp only [sym]; push_cast; ring)) ?_
  --> ⊢ ….2 = (outRay (2 * q + (-1) ^ g * S) ((-1) ^ g * φ) ((-1) ^ g * u)).2
  rcases sgn_cases g with ⟨-, a, b⟩ | ⟨-, a, b⟩ <;> simp [sym, outRay, a, b]

theorem Ok.sym (H : Ok x) (g : ℕ) (q : ℤ) : letI y := (sym g q).ray x; letOf y = flp g (letOf x) ∧
    sectOf y = (2 * q + (-1) ^ g * sectOf x) % 8 ∧ uOf y = (-1) ^ g * uOf x ∧ TT y = (sym g (-q)).ray (TT x) := by
  obtain ⟨a, e⟩ := leg_of_ray H
  --> a : Leg (letOf x) (phiOf x) (uOf x) (phiOf (TT x));  e : outRay (sectOf x) (phiOf x) (uOf x) = x
  have b : Leg (flp g (letOf x)) ((-1) ^ g * phiOf x) ((-1) ^ g * uOf x) ((-1) ^ g * phiOf (TT x)) ∧
      (2 * q + (-1) ^ g * sectOf x) % 2 = (flp g (letOf x)).par := by
    have := @sectOf_mod x
    --> this : sectOf x % 2 = (letOf x).par
    rcases sgn_cases g with ⟨c, d, f⟩ | ⟨c, d, f⟩ <;> simp [flp, c, d, f, a, a.neg, Letter.par, this]
  obtain ⟨c, d, f, -, t⟩ := b.1.decode b.2
  --> c : letOf (outRay (2 * q + (-1) ^ g * sectOf x) ((-1) ^ g * phiOf x) ((-1) ^ g * uOf x)) = flp g (letOf x)
  --> d : sectOf (outRay (2 * q + (-1) ^ g * sectOf x) ((-1) ^ g * phiOf x) ((-1) ^ g * uOf x)) = (2 * q + (-1) ^ g * sectOf x) % 8
  --> f : uOf (outRay (2 * q + (-1) ^ g * sectOf x) ((-1) ^ g * phiOf x) ((-1) ^ g * uOf x)) = (-1) ^ g * uOf x
  --> t : TT (outRay (2 * q + (-1) ^ g * sectOf x) ((-1) ^ g * phiOf x) ((-1) ^ g * uOf x)) = outRay (-(2 * q + (-1) ^ g * sectOf x)) ((-1) ^ g * phiOf (TT x)) (2 * ((-1) ^ g * phiOf (TT x)) - (-1) ^ g * uOf x)
  rw [← sym_outRay, e] at c d f t
  --> c : letOf ((Fine.sym g q).ray x) = flp g (letOf x)
  --> d : sectOf ((Fine.sym g q).ray x) = (2 * q + (-1) ^ g * sectOf x) % 8
  --> f : uOf ((Fine.sym g q).ray x) = (-1) ^ g * uOf x;  t : TT ((Fine.sym g q).ray x) = …
  refine ⟨c, d, f, t.trans ?_⟩
  --> ⊢ outRay (-(2 * q + (-1) ^ g * sectOf x)) ((-1) ^ g * phiOf (TT x)) (2 * ((-1) ^ g * phiOf (TT x)) - (-1) ^ g * uOf x) = (Fine.sym g (-q)).ray (TT x)
  conv_rhs => rw [← e, (a.decode sectOf_mod).2.2.2.2, sym_outRay]
  --> ⊢ … = outRay (2 * -q + (-1) ^ g * -sectOf x) ((-1) ^ g * phiOf (TT x)) ((-1) ^ g * (2 * phiOf (TT x) - uOf x))
  congr 1 <;> ring

namespace Like
theorem refl (x : Ray) : Like 0 x x := ⟨0, by simp [sym, Symm.ray, Symm.ang]⟩
theorem trans {z : Ray} (a : Like g x y) (b : Like h y z) : Like (g + h) x z := by
  obtain ⟨⟨q, rfl⟩, q', rfl⟩ := And.intro a b
  --> q : ℤ;  a : Like g x ((sym g q).ray x);  q' : ℤ
  --> b : Like h ((sym g q).ray x) ((sym h q').ray ((sym g q).ray x))
  --> ⊢ Like (g + h) x ((sym h q').ray ((sym g q).ray x))
  obtain ⟨α, p⟩ := x
  --> α : Angle;  p : ℝ;  a : Like g (α, p) ((sym g q).ray (α, p))
  --> b : Like h ((sym g q).ray (α, p)) ((sym h q').ray ((sym g q).ray (α, p)))
  --> ⊢ Like (g + h) (α, p) ((sym h q').ray ((sym g q).ray (α, p)))
  induction α using Angle.induction_on
  --> a : Like g (↑x✝, p) ((sym g q).ray (↑x✝, p))
  --> b : Like h ((sym g q).ray (↑x✝, p)) ((sym h q').ray ((sym g q).ray (↑x✝, p)))
  --> ⊢ Like (g + h) (↑x✝, p) ((sym h q').ray ((sym g q).ray (↑x✝, p)))
  refine ⟨q' + (-1) ^ h * q, ?_⟩
  --> ⊢ (sym h q').ray ((sym g q).ray (↑x✝, p)) = (sym (g + h) (q' + (-1) ^ h * q)).ray (↑x✝, p)
  simp only [Symm.ray_coe, sym]
  --> ⊢ (↑(↑q' * (π / 2) + ↑((-1) ^ h) * (↑q * (π / 2) + ↑((-1) ^ g) * x✝)), ↑((-1) ^ h) * (↑((-1) ^ g) * p)) = (↑(↑(q' + (-1) ^ h * q) * (π / 2) + ↑((-1) ^ (g + h)) * x✝), ↑((-1) ^ (g + h)) * p)
  exact Prod.ext (congrArg Angle.coe (by push_cast; ring)) (by push_cast; /-> ⊢ (-1) ^ h * ((-1) ^ g * p) = (-1) ^ (g + h) * p -/ ring)
variable (a : Like g x y)
include a
theorem ok (H : Ok x) : Ok y := by obtain ⟨q, rfl⟩ := a; /-> q : ℤ  ⊢ Ok ((sym g q).ray x) -/ rwa [Ok, Symm.abs_ray_snd]
theorem next (H : Ok x) : Like g (TT x) (TT y) := by obtain ⟨q, rfl⟩ := a; /-> q : ℤ  ⊢ Like g (TT x) (TT ((sym g q).ray x)) -/ exact ⟨_, (H.sym g q).2.2.2⟩
theorem back : Like g (rev x) (rev y) := by obtain ⟨q, rfl⟩ := a; /-> q : ℤ  ⊢ Like g (rev x) (rev ((sym g q).ray x)) -/ exact ⟨q, Symm.rev_ray _⟩
theorem len_eq : len y = len x := by obtain ⟨q, rfl⟩ := a; /-> q : ℤ  ⊢ len ((sym g q).ray x) = len x -/ exact Symm.len_ray _
theorem u_eq (H : Ok x) : uOf y = (-1) ^ g * uOf x := by obtain ⟨q, rfl⟩ := a; /-> q : ℤ  ⊢ uOf ((sym g q).ray x) = (-1) ^ g * uOf x -/ exact (H.sym g q).2.2.1
theorem let_eq (H : Ok x) : letOf y = flp g (letOf x) := by obtain ⟨q, rfl⟩ := a; /-> q : ℤ  ⊢ letOf ((sym g q).ray x) = flp g (letOf x) -/ exact (H.sym g q).1
theorem phi_eq : phiOf y = (-1) ^ g * phiOf x ∧ sn y = (-1) ^ g * sn x ∧ cs y = cs x := by
  obtain ⟨q, rfl⟩ := a
  --> q : ℤ
  --> ⊢ phiOf ((sym g q).ray x) = (-1) ^ g * phiOf x ∧ sn ((sym g q).ray x) = (-1) ^ g * sn x ∧ cs ((sym g q).ray x) = cs x
  rcases sgn_cases g with ⟨-, a, b⟩ | ⟨-, a, b⟩ <;> simp [phiOf, sn, cs, sym, Symm.ray, a, b, neg_div]
theorem iter (H : Ok x) (k : ℕ) : Like g (TT^[k] x) (TT^[k] y) := by
  induction k generalizing x y with
  --> ⊢ Like g (TT^[0] x) (TT^[0] y)
  | zero => exact a
  --> ih : ∀ {x y : Ray}, Like g x y → Ok x → Like g (TT^[k] x) (TT^[k] y)
  --> ⊢ Like g (TT^[k + 1] x) (TT^[k + 1] y)
  | succ k ih => exact ih (a.next H) H.next
theorem ltr_eq (H : Ok x) (p : ℕ) : ltr y p = flp g (ltr x p) := by
  fun_induction ltr x p generalizing y with
  --> a : Like g x✝ y;  H : Ok x✝  ⊢ ltr y 0 = flp g (letOf x✝)
  | case1 => exact a.let_eq H
  --> ih : ∀ {y : Ray}, Like g (TT x) y → Ok (TT x) → ltr y p = flp g (ltr (TT x) p)
  --> ⊢ ltr y p.succ.succ = flp g (ltr (TT x) p)
  | case3 x p ih => exact ih (a.next H) H.next
  | case2 x =>
    --> ⊢ ltr y 1 = flp g (Letter.turn (turnOf x))
    have b := (turnOf_spec (a.ok H)).1
    --> b : phiOf (TT y) = ↑(turnOf y) * π / 8 + (uOf y + uOf (TT y)) / 2
    rw [(a.next H).phi_eq.1, a.u_eq H, (a.next H).u_eq H.next, (turnOf_spec H).1] at b
    --> b : (-1) ^ g * (↑(turnOf x) * π / 8 + (uOf x + uOf (TT x)) / 2) = ↑(turnOf y) * π / 8 + ((-1) ^ g * uOf x + (-1) ^ g * uOf (TT x)) / 2
    have : (turnOf y : ℝ) = ((-1) ^ g * turnOf x : ℤ) := mul_right_cancel₀ pi_ne_zero (by push_cast; /-> ⊢ ↑(turnOf y) * π = (-1) ^ g * ↑(turnOf x) * π -/ linarith)
    rcases sgn_cases g with ⟨c, d, -⟩ | ⟨c, d, -⟩ <;> simp [ltr, Int.cast_injective this, flp, c, d]
end Like

theorem TT_rev_TT : TT (rev (TT x)) = rev x := by
  simp only [TT, Symm.rev_ray, Symm.T_ray, T_rev_T]
  --> ⊢ Symm.negX.ray (Symm.negX.ray (rev x)) = rev x
  simp [Symm.ray, Symm.ang, Symm.negX, ← add_assoc]

theorem rev_two : (rev x).2 = (TT x).2 ∧ (TT (rev x)).2 = x.2 := by simp [rev_snd, TT_snd, T_rev_snd]
@[simp] theorem cs_rev : cs (rev x) = cs (TT x) ∧ cs (TT (rev x)) = cs x ∧ sn (rev x) = sn (TT x) ∧ sn (TT (rev x)) = sn x := by
  simp only [cs, sn, phiOf, rev_two, and_self]

theorem Ok.rev_eq (H : Ok x) : letOf (rev x) = letOf x ∧ sectOf (rev x) = (sectOf x + 4) % 8 := by
  have e : rev x = outRay (sectOf x + 4) (phiOf (TT x)) (uOf x) := Prod.ext
    ((congrArg (fun y : Ray => y.1 + π) (leg_of_ray H).2.symm).trans (congrArg Angle.coe (by push_cast; /-> ⊢ ↑(sectOf x) * (π / 4) + uOf x + π = (↑(sectOf x) + 4) * (π / 4) + uOf x -/ ring)))
    (rev_two.1.trans (phiOf_spec H.next).2.symm)
  have := H.leg.symm.decode (S := sectOf x + 4) (by rw [← sectOf_mod]; /-> ⊢ (sectOf x + 4) % 2 = sectOf x % 2 -/ omega)
  --> this : letOf (outRay (sectOf x + 4) (phiOf (TT x)) (uOf x)) = letOf x ∧ sectOf (outRay (sectOf x + 4) (phiOf (TT x)) (uOf x)) = (sectOf x + 4) % 8 ∧ uOf (outRay (sectOf x + 4) (phiOf (TT x)) (uOf x)) = uOf x ∧ len (outRay (sectOf x + 4) (phiOf (TT x)) (uOf x)) = (letOf x).along (uOf x) ∧ TT (outRay (sectOf x + 4) (phiOf (TT x)) (uOf x)) = outRay (-(sectOf x + 4)) (phiOf x) (2 * phiOf x - uOf x)
  exact e ▸ ⟨this.1, this.2.1⟩

theorem ltr_iter : ltr (TT^[k] x) p = ltr x (p + 2 * k) := by
  induction k generalizing x with
  --> ⊢ ltr (TT^[0] x) p = ltr x (p + 2 * 0)
  | zero => rfl
  --> ih : ∀ {x : Ray}, ltr (TT^[k] x) p = ltr x (p + 2 * k)
  --> ⊢ ltr (TT^[k + 1] x) p = ltr x (p + 2 * (k + 1))
  | succ k ih => exact @ih (TT x)

theorem Ok.ltr_rev (H : Ok x) : ∀ k p, p ≤ 2 * k → ltr (rev (TT^[k] x)) p = ltr x (2 * k - p)
  | k, 0, _ => (H.iter k).rev_eq.1.trans ((@ltr_iter x k 0).trans (by simp))
  | k + 1, 1, _ => by
    --> ⊢ ltr (rev (TT^[k + 1] x)) 1 = ltr x (2 * (k + 1) - 1)
    rw [show 2 * (k + 1) - 1 = 1 + 2 * k by omega, ← ltr_iter, Function.iterate_succ_apply', ltr, ltr, turnOf, turnOf, TT_rev_TT,
      (H.iter k).rev_eq.2, (H.iter k).next.rev_eq.2]
    --> ⊢ Letter.turn (((sectOf (TT (TT^[k] x)) + 4) % 8 + (sectOf (TT^[k] x) + 4) % 8 + 4) % 8 - 4) = Letter.turn ((sectOf (TT^[k] x) + sectOf (TT (TT^[k] x)) + 4) % 8 - 4)
    exact congrArg _ (by omega)
  | k + 1, p + 2, h => by
    --> ⊢ ltr (rev (TT^[k + 1] x)) (p + 2) = ltr x (2 * (k + 1) - (p + 2))
    rw [Function.iterate_succ_apply', ltr, TT_rev_TT, H.ltr_rev k p (by omega)]; /-> ⊢ ltr x (2 * k - p) = ltr x (2 * (k + 1) - (p + 2)) -/ exact congrArg _ (by omega)

theorem nth_wordAt_ltr (h : p < n) : nth (wordAt x n) (p + 1) = ltr x p := by
  obtain ⟨k, rfl | rfl⟩ := p.even_or_odd'
  --> k : ℕ;  h : 2 * k < n  ⊢ nth (wordAt x n) (2 * k + 1) = ltr x (2 * k)
  · exact (nth_wordAt_odd h).trans ((@ltr_iter x k 0).trans (by simp))
  --> k : ℕ;  h : 2 * k + 1 < n  ⊢ nth (wordAt x n) (2 * k + 1 + 1) = ltr x (2 * k + 1)
  · exact (nth_wordAt_even h).trans ((@ltr_iter x k 1).trans (by rw [add_comm]))

theorem measurable_ltr (P : Letter → Prop) (p : ℕ) : Measurable fun x => P (ltr x p) := by
  simp only [← nth_wordAt_ltr p.lt_succ_self]
  --> ⊢ Measurable fun x => P (nth (wordAt x p.succ) (p + 1))
  exact measurable_of_wordAt (fun w _ => P (nth w (p + 1))) measurable_id (fun _ => measurable_const) _

/-- The flight has the jump `(n, 1)`, or `(1, 0)` if `n = 0`. -/
structure Is (n : ℕ) (y : Ray) : Prop where
  ok : Ok y
  let_eq : letOf y = if n = 0 then .axis else .quad (1 - n)
  sect : sectOf y = (min n 1 : ℕ)

def xx (n : ℕ) (α : Angle) : ℝ := (max n 1 : ℕ) * ss α - (min n 1 : ℕ) * cc α
def ll (n : ℕ) (α : Angle) : ℝ := (max n 1 : ℕ) * cc α + (min n 1 : ℕ) * ss α

theorem imp_eq (a b : ℤ) : imp (a, b) y = 2 / 5 * (2 * (a * ss y.1 - b * cc y.1) - sn y) := by simp only [imp, crs, ss, cc, sn]; /-> ⊢ y.2 + (↑a * y.1.sin - ↑b * y.1.cos) = 2 / 5 * (2 * (↑a * (5 / 4 * y.1.sin) - ↑b * (5 / 4 * y.1.cos)) - -(5 / 2) * y.2) -/ ring

theorem is_iff_hits : Is n y ↔ Hits ((max n 1 : ℕ), (min n 1 : ℕ)) y := by
  have c : Codes ((max n 1 : ℕ), (min n 1 : ℕ)) (0, if n = 0 then .axis else .quad (1 - n)) := by
    cases n <;> simp [Codes, Letter.isFlight, Symm.rotN, Symm.lat, quarter, Letter.vec, add_comm]
  have p : (if n = 0 then Letter.axis else .quad (1 - n)).par = (min n 1 : ℕ) := by cases n <;> simp [Letter.par]
  refine ⟨fun ⟨H, a, b⟩ => ?_, fun H => ⟨H.1, ?_, ?_⟩⟩
  --> x✝ : Is n y;  H : Ok y;  a : letOf y = if n = 0 then Letter.axis else Letter.quad (1 - ↑n)
  --> b : sectOf y = ↑(min n 1)  ⊢ Hits (↑(max n 1), ↑(min n 1)) y
  · have d := (hits_jump H).isJump.codes.2.2
    --> d : (Symm.rotN (decodeJump (jump y)).1).lat (decodeJump (jump y)).2.vec = jump y
    rw [sectOf, a, p] at b
    --> b : 2 * (decodeJump (jump y)).1 + ↑(min n 1) = ↑(min n 1)
    rw [show (decodeJump (jump y)).1 = 0 by omega, ← letOf, a, c.2.2] at d
    --> d : (↑(max n 1), ↑(min n 1)) = jump y
    exact d ▸ hits_jump H
  --> H : Hits (↑(max n 1), ↑(min n 1)) y  ⊢ letOf y = if n = 0 then Letter.axis else Letter.quad (1 - ↑n)
  all_goals simp only [sectOf, letOf, H.jump_eq, c.decode, p, mul_zero, zero_add]

theorem is_iff : Is n y ↔ Ok y ∧ |2 * xx n y.1 - sn y| < 1 ∧ 0 < ll n y.1 ∧
    (n ≠ 0 → 1 + sn y ≤ 2 * ss y.1 ∧ 1 + (2 * xx n y.1 - sn y) ≤ 2 * ss y.1) := by
  have a : |imp ((max n 1 : ℕ), (min n 1 : ℕ)) y| < r ↔ |2 * xx n y.1 - sn y| < 1 := by
    rw [imp_eq, abs_mul, r_eq, abs_of_pos (by norm_num), mul_lt_iff_lt_one_right (by norm_num)]; /-> ⊢ |2 * (↑↑(max n 1) * ss y.1 - ↑↑(min n 1) * cc y.1) - sn y| < 1 ↔ |2 * xx n y.1 - sn y| < 1 -/ rfl
  have b : 0 < ell ((max n 1 : ℕ), (min n 1 : ℕ)) y.1 ↔ 0 < ll n y.1 := by
    simp only [ell, ll, cc, ss, Int.cast_natCast]; /-> ⊢ 0 < ↑(max n 1) * y.1.cos + ↑(min n 1) * y.1.sin ↔ 0 < ↑(max n 1) * (5 / 4 * y.1.cos) + ↑(min n 1) * (5 / 4 * y.1.sin) -/ constructor <;> intro <;> linarith
  rw [is_iff_hits, ← a, ← b]
  --> ⊢ Hits (↑(max n 1), ↑(min n 1)) y ↔ Ok y ∧ |imp (↑(max n 1), ↑(min n 1)) y| < r ∧ 0 < ell (↑(max n 1), ↑(min n 1)) y.1 ∧ …
  rcases n with _ | n
  --> a : |imp (↑(max 0 1), ↑(min 0 1)) y| < r ↔ |2 * xx 0 y.1 - sn y| < 1
  --> b : 0 < ell (↑(max 0 1), ↑(min 0 1)) y.1 ↔ 0 < ll 0 y.1
  --> ⊢ Hits (↑(max 0 1), ↑(min 0 1)) y ↔ Ok y ∧ |imp (↑(max 0 1), ↑(min 0 1)) y| < r ∧ 0 < ell (↑(max 0 1), ↑(min 0 1)) y.1 ∧ (0 ≠ 0 → 1 + sn y ≤ 2 * ss y.1 ∧ 1 + (2 * xx 0 y.1 - sn y) ≤ 2 * ss y.1)
  · simpa using hits_unit (m := (1, 0)) rfl
  --> a : |imp (↑(max (n + 1) 1), ↑(min (n + 1) 1)) y| < r ↔ |2 * xx (n + 1) y.1 - sn y| < 1
  --> b : 0 < ell (↑(max (n + 1) 1), ↑(min (n + 1) 1)) y.1 ↔ 0 < ll (n + 1) y.1
  --> ⊢ Hits (↑(max (n + 1) 1), ↑(min (n + 1) 1)) y ↔ Ok y ∧ |imp (↑(max (n + 1) 1), ↑(min (n + 1) 1)) y| < r ∧ 0 < ell (↑(max (n + 1) 1), ↑(min (n + 1) 1)) y.1 ∧ (n + 1 ≠ 0 → 1 + sn y ≤ 2 * ss y.1 ∧ 1 + (2 * xx (n + 1) y.1 - sn y) ≤ 2 * ss y.1)
  simp only [xx, n.succ_ne_zero, ne_eq, not_false_iff, true_imp_iff, show max (n + 1) 1 = n + 1 by omega, show min (n + 1) 1 = 1 by omega]
  --> ⊢ Hits (↑(n + 1), ↑1) y ↔ Ok y ∧ |imp (↑(n + 1), ↑1) y| < r ∧ 0 < ell (↑(n + 1), ↑1) y.1 ∧ 1 + sn y ≤ 2 * ss y.1 ∧ 1 + (2 * (↑(n + 1) * ss y.1 - ↑1 * cc y.1) - sn y) ≤ 2 * ss y.1
  refine (hits_succ_one n.cast_nonneg).trans (and_congr_right' <| and_congr_right' <| and_congr_right' <| and_congr ?_ ?_) <;>
    rw [imp_eq, r_eq] <;> push_cast <;> constructor <;> intro <;> linarith

theorem Is.eqs (H : Is n y) : sn (TT y) = 2 * xx n y.1 - sn y ∧ 5 * len y = 4 * ll n y.1 := by
  have h := is_iff_hits.1 H
  --> h : Hits (↑(max n 1), ↑(min n 1)) y
  rw [sn, TT_snd, h.T_eq, h.len_eq, step, imp_eq]
  --> ⊢ -(5 / 2) * -(y.1 + ↑(2 * betaOf (2 / 5 * (2 * (↑↑(max n 1) * ss y.1 - ↑↑(min n 1) * cc y.1) - sn y))), 2 / 5 * (2 * (↑↑(max n 1) * ss y.1 - ↑↑(min n 1) * cc y.1) - sn y)).2 = 2 * xx n y.1 - sn y ∧ 5 * ell (↑(max n 1), ↑(min n 1)) y.1 = 4 * ll n y.1
  simp only [ell, ll, xx, cc, ss, Int.cast_natCast]; /-> ⊢ -(5 / 2) * -(2 / 5 * (2 * (↑(max n 1) * (5 / 4 * y.1.sin) - ↑(min n 1) * (5 / 4 * y.1.cos)) - sn y)) = 2 * (↑(max n 1) * (5 / 4 * y.1.sin) - ↑(min n 1) * (5 / 4 * y.1.cos)) - sn y ∧ 5 * (↑(max n 1) * y.1.cos + ↑(min n 1) * y.1.sin) = 4 * (↑(max n 1) * (5 / 4 * y.1.cos) + ↑(min n 1) * (5 / 4 * y.1.sin)) -/ constructor <;> ring

theorem Is.sz_eq (H : Is n y) : sz (letOf y) = max n 1 := by rw [H.2]; /-> ⊢ sz (if n = 0 then Letter.axis else Letter.quad (1 - ↑n)) = max n 1 -/ split <;> simp only [sz] <;> omega

theorem Is.angle (H : Is n y) : y.1 = ↑(uOf y + (min n 1 : ℕ) * (π / 4)) := by
  conv_lhs => rw [← (leg_of_ray H.1).2, outRay, H.3, add_comm]
  --> ⊢ (↑(uOf y + ↑↑(min n 1) * (π / 4)), -(r * sin (phiOf y))).1 = ↑(uOf y + ↑(min n 1) * (π / 4))
  rfl

theorem leg_miss {j : ℤ} {φ u ψ : ℝ} (H : Leg (.quad j) φ u ψ) : 1 + sin φ ≤ 5 / 2 * sin (u + π / 4) ∧ 1 - sin φ ≤ 5 / 2 * cos (u + π / 4) := by
  have a := H.le_sin
  --> a : r * (1 + sin φ) ≤ sin (π / 4 + u)
  have b := Leg.le_sin H.neg
  --> b : r * (1 + sin (-φ)) ≤ sin (π / 4 + -u)
  rw [show π / 4 + -u = π / 2 - (π / 4 + u) by ring, sin_pi_div_two_sub, sin_neg] at b
  --> b : r * (1 + -sin φ) ≤ cos (π / 4 + u)
  rw [r_eq, add_comm _ u] at a b
  --> a : 2 / 5 * (1 + sin φ) ≤ sin (u + π / 4);  b : 2 / 5 * (1 + -sin φ) ≤ cos (u + π / 4)
  constructor <;> linarith

theorem Is.miss (H : Is n y) (h : n ≠ 0) : (1 + sn y ≤ 2 * ss y.1 ∧ 1 - sn y ≤ 2 * cc y.1) ∧ 1 + sn (TT y) ≤ 2 * ss y.1 ∧ 1 - sn (TT y) ≤ 2 * cc y.1 := by
  have a := H.2.trans (if_neg h) ▸ H.1.leg
  --> a : Leg (Letter.quad (1 - ↑n)) (phiOf y) (uOf y) (phiOf (TT y))
  simp only [H.angle, show min n 1 = 1 by omega, ss, cc, Angle.sin_coe, Angle.cos_coe, ← H.1.sin_eq, ← H.1.next.sin_eq, ← mul_assoc]
  --> ⊢ (1 + sin (phiOf y) ≤ 2 * (5 / 4) * sin (uOf y + ↑1 * (π / 4)) ∧ 1 - sin (phiOf y) ≤ 2 * (5 / 4) * cos (uOf y + ↑1 * (π / 4))) ∧ 1 + sin (phiOf (TT y)) ≤ 2 * (5 / 4) * sin (uOf y + ↑1 * (π / 4)) ∧ 1 - sin (phiOf (TT y)) ≤ 2 * (5 / 4) * cos (uOf y + ↑1 * (π / 4))
  convert And.intro (leg_miss a) (leg_miss a.symm) <;> norm_num

theorem Ok.frame (H : Ok x) : ∃ g n y, Like g x y ∧ Is n y := by
  have p := @sectOf_mod x
  --> p : sectOf x % 2 = (letOf x).par
  suffices ∃ g n : ℕ, flp g (letOf x) = (if n = 0 then .axis else .quad (1 - n)) ∧ (letOf x).par = (min n 1 : ℕ) by
    --> this : ∃ g n, (flp g (letOf x) = if n = 0 then Letter.axis else Letter.quad (1 - ↑n)) ∧ (letOf x).par = ↑(min n 1)
    obtain ⟨g, n, a, b⟩ := this
    --> g n : ℕ;  a : flp g (letOf x) = if n = 0 then Letter.axis else Letter.quad (1 - ↑n)
    --> b : (letOf x).par = ↑(min n 1)
    have c : Like g x _ := ⟨(1 - (-1) ^ g * sectOf x) / 2, rfl⟩
    --> c : Like g x ((Fine.sym g ((1 - (-1) ^ g * sectOf x) / 2)).ray x)
    refine ⟨g, n, _, c, c.ok H, (H.sym _ _).1.trans a, (H.sym _ _).2.1.trans ?_⟩
    --> ⊢ (2 * ((1 - (-1) ^ g * sectOf x) / 2) + (-1) ^ g * sectOf x) % 8 = ↑(min n 1)
    rcases sgn_cases g with ⟨-, d, -⟩ | ⟨-, d, -⟩ <;> rw [d] <;> omega
  obtain e | ⟨k, e⟩ := Letter.isFlight_iff.1 H.leg.1 <;> rw [e]
  --> e : letOf x = Letter.axis  ⊢ ∃ g n, (flp g Letter.axis = …) ∧ Letter.axis.par = ↑(min n 1)
  · exact ⟨0, 0, rfl, rfl⟩
  --> k : ℤ;  e : letOf x = Letter.quad k
  --> ⊢ ∃ g n, (flp g (Letter.quad k) = …) ∧ (Letter.quad k).par = ↑(min n 1)
  obtain ⟨n, rfl | rfl⟩ := k.eq_nat_or_neg
  --> n : ℕ;  e : letOf x = Letter.quad ↑n
  --> ⊢ ∃ g n_1, (flp g (Letter.quad ↑n) = if n_1 = 0 then Letter.axis else Letter.quad (1 - ↑n_1)) ∧ (Letter.quad ↑n).par = ↑(min n_1 1)
  exacts [⟨1, n + 1, by simp [flp, Letter.par]⟩, ⟨0, n + 1, by simp [Letter.par]⟩]

/-- Both ends of a long flight graze. -/
theorem Ok.graze (H : Ok x) : (1 - |sn x|) * (2 * sz (letOf x) - 4) ≤ 1 ∧ (1 - |sn (TT x)|) * (2 * sz (letOf x) - 4) ≤ 1 := by
  suffices ∀ x, Ok x → (1 - |sn x|) * (2 * sz (letOf x) - 4) ≤ 1 from ⟨this x H, by simpa [H.rev_eq] using this _ H.back⟩
  intro x H
  --> H✝ : Ok x✝
  obtain ⟨g, n, y, a, b⟩ := H.frame
  --> g n : ℕ;  y : Ray;  a : Like g x y;  b : Is n y
  rw [← sz_flp (g := g), ← a.let_eq H, b.sz_eq, show |sn x| = |sn y| by simp [a.phi_eq]]
  --> ⊢ (1 - |sn y|) * (2 * ↑(max n 1) - 4) ≤ 1
  rcases le_or_gt n 1 with h | h
  --> h : n ≤ 1
  · rw [max_eq_right h]; push_cast; /-> ⊢ (1 - |sn y|) * (2 * 1 - 4) ≤ 1 -/ linarith [ok_iff.1 b.1]
  --> h : 1 < n
  have c := (is_iff.1 b).2.2.2 (by omega)
  --> c : 1 + sn y ≤ 2 * ss y.1 ∧ 1 + (2 * xx n y.1 - sn y) ≤ 2 * ss y.1
  rw [xx, min_eq_right h.le, Nat.cast_one] at c
  --> c : 1 + sn y ≤ 2 * ss y.1 ∧ 1 + (2 * (↑(max n 1) * ss y.1 - 1 * cc y.1) - sn y) ≤ 2 * ss y.1
  rw [max_eq_left h.le] at c ⊢
  --> c : 1 + sn y ≤ 2 * ss y.1 ∧ 1 + (2 * (↑n * ss y.1 - 1 * cc y.1) - sn y) ≤ 2 * ss y.1
  --> ⊢ (1 - |sn y|) * (2 * ↑n - 4) ≤ 1
  have d : (2 : ℝ) ≤ n := mod_cast h
  linarith [mul_nonneg (sub_nonneg.2 d) (show 0 ≤ 2 * ss y.1 - 1 + |sn y| by linarith [neg_abs_le (sn y)]), abs_le.1 (abs_cc y.1).1]

theorem Ok.len_sq (H : Ok x) : 0 < len x ∧ (5 * len x) ^ 2 + 4 * (sn x + sn (TT x)) ^ 2 = 25 * (letOf x).size ^ 2 := by
  rw [len_eq_along H, ← Letter.along_sq_add_across_sq _ (uOf x), uOf, Letter.across_map H.leg.1, H.sin_eq, H.next.sin_eq, r_eq]
  --> ⊢ 0 < (letOf x).along ((letOf x).map (phiOf x) (phiOf (TT x))) ∧ (5 * (letOf x).along ((letOf x).map (phiOf x) (phiOf (TT x)))) ^ 2 + 4 * (sn x + sn (TT x)) ^ 2 = 25 * ((letOf x).along ((letOf x).map (phiOf x) (phiOf (TT x))) ^ 2 + (2 / 5 * (sn x + sn (TT x))) ^ 2)
  exact ⟨Letter.along_map_pos H.leg.1 _ _, by ring⟩

/-- Five times the pivot of a flight after the slope `s`. -/
def pv (s : ℝ) (x : Ray) : ℝ := 5 * len x - cs x * (1 + s) - cs (TT x)
def sl (s : ℝ) (x : Ray) : ℝ := cs (TT x) * (pv s x)⁻¹
def gr : ℕ → ℝ → Ray → ℝ
  | 0, _, _ => 0
  | n + 1, s, x => (pv s x)⁻¹ + sl s x ^ 2 * gr n (sl s x) (TT x)
def grI (s : ℝ) (x : Ray) : ℝ := ⨆ n, gr n s x

theorem Like.gr_eq (a : Like g x y) (H : Ok x) : gr n s y = gr n s x := by
  induction n generalizing s x y with
  --> ⊢ gr 0 s y = gr 0 s x
  | zero => rfl
  --> ih : ∀ {x y : Ray} {s : ℝ}, Like g x y → Ok x → gr n s y = gr n s x
  --> ⊢ gr (n + 1) s y = gr (n + 1) s x
  | succ n ih => simp only [gr, sl, pv, a.len_eq, a.phi_eq, (a.next H).phi_eq, ih (a.next H) H.next]

@[fun_prop] theorem measurable_cs : Measurable cs := measurable_phiOf.cos
@[fun_prop] theorem measurable_gr {f : Ray → ℝ} {g : Ray → Ray} (hf : Measurable f) (hg : Measurable g) : Measurable fun x => gr n (f x) (g x) := by
  induction n generalizing f g with
  --> ⊢ Measurable fun x => gr 0 (f x) (g x)
  | zero => exact measurable_const
  | succ n ih =>
    --> ih : ∀ {f : Ray → ℝ} {g : Ray → Ray}, Measurable f → Measurable g → Measurable fun x => gr n (f x) (g x)
    --> ⊢ Measurable fun x => gr (n + 1) (f x) (g x)
    have a : Measurable fun x => (pv (f x) (g x))⁻¹ := by unfold pv; /-> ⊢ Measurable fun x => (5 * len (g x) - cs (g x) * (1 + f x) - cs (TT (g x)))⁻¹ -/ fun_prop
    have b := (measurable_cs.comp (measurable_TT.comp hg)).mul a
    --> b : Measurable (cs ∘ TT ∘ g * fun x => (pv (f x) (g x))⁻¹)
    exact a.add ((b.pow_const 2).mul (ih b (measurable_TT.comp hg)))

structure Slope (s : ℝ) (x : Ray) : Prop where
  ok : Ok x
  pos : 0 ≤ s
  le : s ≤ 4 / 9 * cs x

theorem Ok.slope (H : Ok x) : Slope 0 x := ⟨H, le_rfl, by linarith [cs_nonneg x]⟩

namespace Slope
variable (H : Slope s x)
include H
theorem pv_ge {t : ℝ} (ht : t ≤ 4 / 9) : 5 * sz (letOf x) - 27 / 10 ≤ pv s x ∧ pv s x ≤ 5 * sz (letOf x) + 5 ∧
    5 * sz (letOf x) - 3 ≤ pv s x - cs (TT x) ^ 2 * t ∧ 9 / 4 ≤ pv 0 x - cs (TT x) ^ 2 * t := by
  obtain ⟨a, b⟩ := H.1.len_sq
  --> a : 0 < len x;  b : (5 * len x) ^ 2 + 4 * (sn x + sn (TT x)) ^ 2 = 25 * (letOf x).size ^ 2
  obtain ⟨c, d, -⟩ := size_sz (letOf x)
  --> c : ↑(sz (letOf x)) ^ 2 ≤ (letOf x).size ^ 2;  d : (letOf x).size ^ 2 ≤ ↑(sz (letOf x)) ^ 2 + 1
  have n := one_le_sz (letOf x)
  --> n : 1 ≤ ↑(sz (letOf x))
  have p := H.1.sq
  --> p : sn x ^ 2 + cs x ^ 2 = 1
  have q := H.1.next.sq
  --> q : sn (TT x) ^ 2 + cs (TT x) ^ 2 = 1
  have e : 5 * sz (letOf x) - (sn x ^ 2 + sn (TT x) ^ 2) ≤ 5 * len x := le_of_sq_le_sq (by
    --> ⊢ (5 * ↑(sz (letOf x)) - (sn x ^ 2 + sn (TT x) ^ 2)) ^ 2 ≤ (5 * len x) ^ 2
    linarith only [b, c, sq_nonneg (sn x - sn (TT x)), mul_nonneg (add_nonneg (sq_nonneg (sn x)) (sq_nonneg (sn (TT x))))
      (show 0 ≤ 10 * sz (letOf x) - 8 - sn x ^ 2 - sn (TT x) ^ 2 by linarith [sq_nonneg (cs x), sq_nonneg (cs (TT x))])]) (by linarith)
  have f : 5 * len x ≤ 5 * sz (letOf x) + 5 := le_of_sq_le_sq (by linarith [sq_nonneg (sn x + sn (TT x))]) (by linarith)
  have g := mul_le_mul_of_nonneg_left H.3 (cs_nonneg x)
  --> g : cs x * s ≤ cs x * (4 / 9 * cs x)
  have h := mul_le_mul_of_nonneg_left ht (sq_nonneg (cs (TT x)))
  --> h : cs (TT x) ^ 2 * t ≤ cs (TT x) ^ 2 * (4 / 9)
  have i (x) := sq_nonneg (cs x - 9 / 10)
  --> i : ∀ (x : Ray), 0 ≤ (cs x - 9 / 10) ^ 2
  have j (x) := sq_nonneg (cs x - 1 / 2)
  --> j : ∀ (x : Ray), 0 ≤ (cs x - 1 / 2) ^ 2
  unfold pv
  --> ⊢ 5 * ↑(sz (letOf x)) - 27 / 10 ≤ 5 * len x - cs x * (1 + s) - cs (TT x) ∧ 5 * len x - cs x * (1 + s) - cs (TT x) ≤ 5 * ↑(sz (letOf x)) + 5 ∧ 5 * ↑(sz (letOf x)) - 3 ≤ 5 * len x - cs x * (1 + s) - cs (TT x) - cs (TT x) ^ 2 * t ∧ 9 / 4 ≤ 5 * len x - cs x * (1 + 0) - cs (TT x) - cs (TT x) ^ 2 * t
  exact ⟨by linarith only [e, p, q, g, i x, j (TT x)], by linarith only [f, cs_nonneg x, cs_nonneg (TT x), mul_nonneg (cs_nonneg x) H.2],
    by linarith only [e, p, q, g, h, i x, i (TT x)], by linarith only [e, p, q, n, h, j x, i (TT x)]⟩

theorem pv_pos : 9 / 4 ≤ pv s x := by linarith only [(H.pv_ge le_rfl).1, one_le_sz (letOf x)]

theorem next : Slope (sl s x) (TT x) :=
  have := H.pv_pos
  have := cs_nonneg (TT x)
  ⟨H.1.next, by unfold sl; positivity, by grw [sl, ← H.pv_pos]; /-> ⊢ cs (TT x) * (9 / 4)⁻¹ ≤ 4 / 9 * cs (TT x) -/ linarith⟩

theorem gr_succ : gr (n + 1) s x * (pv s x - cs (TT x) ^ 2 * gr n 0 (TT x)) = 1 := by
  induction n generalizing s x with
  --> ⊢ gr (0 + 1) s x * (pv s x - cs (TT x) ^ 2 * gr 0 0 (TT x)) = 1
  | zero => have := H.pv_pos; simp only [gr]; /-> this : 9 / 4 ≤ pv s x  ⊢ ((pv s x)⁻¹ + sl s x ^ 2 * 0) * (pv s x - cs (TT x) ^ 2 * 0) = 1 -/ field
  | succ n ih =>
    --> ih : ∀ {x : Ray} {s : ℝ}, Slope s x → gr (n + 1) s x * (pv s x - cs (TT x) ^ 2 * gr n 0 (TT x)) = 1
    --> ⊢ gr (n + 1 + 1) s x * (pv s x - cs (TT x) ^ 2 * gr (n + 1) 0 (TT x)) = 1
    have e : gr (n + 1) (sl s x) (TT x) * (1 - cs (TT x) * sl s x * gr (n + 1) 0 (TT x)) = gr (n + 1) 0 (TT x) := by
      linear_combination (norm := (simp only [pv]; ring1)) gr (n + 1) 0 (TT x) * ih H.next - gr (n + 1) (sl s x) (TT x) * ih H.1.next.slope
    have := H.pv_pos
    --> this : 9 / 4 ≤ pv s x
    rw [gr]
    --> ⊢ ((pv s x)⁻¹ + sl s x ^ 2 * gr (n + 1) (sl s x) (TT x)) * (pv s x - cs (TT x) ^ 2 * gr (n + 1) 0 (TT x)) = 1
    generalize gr (n + 1) (sl s x) (TT x) = a at e ⊢
    --> a : ℝ;  e : a * (1 - cs (TT x) * sl s x * gr (n + 1) 0 (TT x)) = gr (n + 1) 0 (TT x)
    --> ⊢ ((pv s x)⁻¹ + sl s x ^ 2 * a) * (pv s x - cs (TT x) ^ 2 * gr (n + 1) 0 (TT x)) = 1
    linear_combination (norm := (unfold sl; field)) cs (TT x) * sl s x * e

theorem gr_le (n : ℕ) : gr n 0 x ≤ 4 / 9 ∧ gr n s x ≤ (5 * sz (letOf x) - 3 : ℝ)⁻¹ := by
  induction n generalizing s x with
  --> ⊢ gr 0 0 x ≤ 4 / 9 ∧ gr 0 s x ≤ (5 * ↑(sz (letOf x)) - 3)⁻¹
  | zero => exact ⟨by norm_num [gr], inv_nonneg.2 (by linarith [one_le_sz (letOf x)])⟩
  | succ n ih =>
    --> ih : ∀ {x : Ray} {s : ℝ}, Slope s x → gr n 0 x ≤ 4 / 9 ∧ gr n s x ≤ (5 * ↑(sz (letOf x)) - 3)⁻¹
    --> ⊢ gr (n + 1) 0 x ≤ 4 / 9 ∧ gr (n + 1) s x ≤ (5 * ↑(sz (letOf x)) - 3)⁻¹
    obtain ⟨-, -, a, b⟩ := H.pv_ge (ih H.next).1
    --> a : 5 * ↑(sz (letOf x)) - 3 ≤ pv s x - cs (TT x) ^ 2 * gr n 0 (TT x)
    --> b : 9 / 4 ≤ pv 0 x - cs (TT x) ^ 2 * gr n 0 (TT x)
    rw [eq_inv_of_mul_eq_one_left H.gr_succ, eq_inv_of_mul_eq_one_left H.1.slope.gr_succ]
    --> ⊢ (pv 0 x - cs (TT x) ^ 2 * gr n 0 (TT x))⁻¹ ≤ 4 / 9 ∧ (pv s x - cs (TT x) ^ 2 * gr n 0 (TT x))⁻¹ ≤ (5 * ↑(sz (letOf x)) - 3)⁻¹
    exact ⟨by grw [← b]; norm_num, inv_anti₀ (by linarith [one_le_sz (letOf x)]) a⟩

theorem mono : Monotone (gr · s x) := monotone_nat_of_le_succ fun n => by
  --> ⊢ gr n s x ≤ gr (n + 1) s x
  induction n generalizing s x with
  --> ⊢ gr 0 s x ≤ gr (0 + 1) s x
  | zero => have := H.pv_pos; simp only [gr]; /-> this : 9 / 4 ≤ pv s x  ⊢ 0 ≤ (pv s x)⁻¹ + sl s x ^ 2 * 0 -/ positivity
  --> ih : ∀ {x : Ray} {s : ℝ}, Slope s x → gr n s x ≤ gr (n + 1) s x
  --> ⊢ gr (n + 1) s x ≤ gr (n + 1 + 1) s x
  | succ n ih => exact add_le_add le_rfl (mul_le_mul_of_nonneg_left (ih H.next) (sq_nonneg _))

theorem tendsto : Tendsto (gr · s x) atTop (𝓝 (grI s x)) := tendsto_atTop_ciSup H.mono ⟨_, Set.forall_mem_range.2 fun n => (H.gr_le n).2⟩
theorem gr_mem (n : ℕ) : 0 ≤ gr n s x ∧ gr n s x ≤ grI s x := ⟨H.mono n.zero_le, H.mono.ge_of_tendsto H.tendsto n⟩
theorem grI_le : grI s x ≤ (5 * sz (letOf x) - 3 : ℝ)⁻¹ := ciSup_le fun n => (H.gr_le n).2
theorem grI_half : grI s x ≤ 2⁻¹ := H.grI_le.trans (inv_anti₀ two_pos (by linarith [one_le_sz (letOf x)]))
theorem grI_eq : grI s x = (pv s x)⁻¹ + sl s x ^ 2 * grI (sl s x) (TT x) :=
  tendsto_nhds_unique (H.tendsto.comp (tendsto_add_atTop_nat 1)) ((H.next.tendsto.const_mul _).const_add _)
end Slope

def pastG (n : ℕ) (y : Ray) : ℝ := cs y ^ 2 * gr n 0 (TT (rev y))

theorem dg_pv : 5 * bSeq x k = cs (TT^[k] x) ∧ 5 * dg (lSeq x) (bSeq x) k = pv 0 (TT^[k] x) := by
  have e k : 5 * bSeq x k = cs (TT^[k] x) := by rw [bSeq_eq_bAt, bAt, ← varsAt_iterate, varsAt, cs]; /-> ⊢ 5 * (cos (phiOf (TT^[k] x)) / 5) = cos (phiOf (TT^[k] x)) -/ ring
  refine ⟨e k, ?_⟩
  --> ⊢ 5 * dg (lSeq x) (bSeq x) k = pv 0 (TT^[k] x)
  rw [pv, dg, ← Function.iterate_succ_apply' TT, ← e, ← e, lSeq_eq_TT]; /-> ⊢ 5 * (len (TT^[k] x) - bSeq x k - bSeq x (k + 1)) = 5 * len (TT^[k] x) - 5 * bSeq x k * (1 + 0) - 5 * bSeq x k.succ -/ ring

theorem Ok.D_gr (H : Ok x) (i n : ℕ) : D (lSeq x) (bSeq x) (i + 1) n = 5 * gr (n + 1) 0 (TT^[i] x) * D (lSeq x) (bSeq x) i (n + 1) := by
  have e i n := (H.iter i).slope.gr_succ (n := n)
  --> e : ∀ (i n : ℕ), gr (n + 1) 0 (TT^[i] x) * (pv 0 (TT^[i] x) - cs (TT (TT^[i] x)) ^ 2 * gr n 0 (TT (TT^[i] x))) = 1
  simp only [← Function.iterate_succ_apply' TT, ← dg_pv.1, ← dg_pv.2, Nat.succ_eq_add_one] at e
  --> e : ∀ (i n : ℕ), gr (n + 1) 0 (TT^[i] x) * (5 * dg (lSeq x) (bSeq x) i - (5 * bSeq x (i + 1)) ^ 2 * gr n 0 (TT^[i + 1] x)) = 1
  induction n generalizing i with
  --> ⊢ D (lSeq x) (bSeq x) (i + 1) 0 = 5 * gr (0 + 1) 0 (TT^[i] x) * D (lSeq x) (bSeq x) i (0 + 1)
  | zero => simp only [zero_add, D]; /-> ⊢ 1 = 5 * gr 1 0 (TT^[i] x) * dg (lSeq x) (bSeq x) i -/ linear_combination (norm := (rw [gr.eq_1]; ring1)) -e i 0
  --> ih : ∀ (i : ℕ), D (lSeq x) (bSeq x) (i + 1) n = 5 * gr (n + 1) 0 (TT^[i] x) * D (lSeq x) (bSeq x) i (n + 1)
  --> ⊢ D (lSeq x) (bSeq x) (i + 1) (n + 1) = 5 * gr (n + 1 + 1) 0 (TT^[i] x) * D (lSeq x) (bSeq x) i (n + 1 + 1)
  | succ n ih => rw [D_left, ih (i + 1)]; /-> ⊢ D (lSeq x) (bSeq x) (i + 1) (n + 1) = 5 * gr (n + 1 + 1) 0 (TT^[i] x) * (dg (lSeq x) (bSeq x) i * D (lSeq x) (bSeq x) (i + 1) (n + 1) - bSeq x (i + 1) ^ 2 * (5 * gr (n + 1) 0 (TT^[i + 1] x) * D (lSeq x) (bSeq x) (i + 1) (n + 1))) -/ linear_combination -D (lSeq x) (bSeq x) (i + 1) (n + 1) * e i (n + 1)

theorem Ok.D_split (H : Ok x) (i a b : ℕ) : D (lSeq x) (bSeq x) i (a + b) =
    D (lSeq x) (bSeq x) i a * D (lSeq x) (bSeq x) (i + a) b * (1 - pastG a (TT^[i + a] x) * gr b 0 (TT^[i + a] x)) := by
  induction a generalizing b with
  --> ⊢ D (lSeq x) (bSeq x) i (0 + b) = D (lSeq x) (bSeq x) i 0 * D (lSeq x) (bSeq x) (i + 0) b * (1 - pastG 0 (TT^[i + 0] x) * gr b 0 (TT^[i + 0] x))
  | zero => simp [pastG, gr]
  | succ a ih =>
    --> ih : ∀ (b : ℕ), D (lSeq x) (bSeq x) i (a + b) = D (lSeq x) (bSeq x) i a * D (lSeq x) (bSeq x) (i + a) b * (1 - pastG a (TT^[i + a] x) * gr b 0 (TT^[i + a] x))
    --> ⊢ D (lSeq x) (bSeq x) i (a + 1 + b) = D (lSeq x) (bSeq x) i (a + 1) * D (lSeq x) (bSeq x) (i + (a + 1)) b * (1 - pastG (a + 1) (TT^[i + (a + 1)] x) * gr b 0 (TT^[i + (a + 1)] x))
    have e := (H.iter (i + a)).slope.gr_succ (n := b)
    --> e : gr (b + 1) 0 (TT^[i + a] x) * (pv 0 (TT^[i + a] x) - cs (TT (TT^[i + a] x)) ^ 2 * gr b 0 (TT (TT^[i + a] x))) = 1
    have f := (H.iter (i + a)).back.slope.gr_succ (n := a)
    --> f : gr (a + 1) 0 (rev (TT^[i + a] x)) * (pv 0 (rev (TT^[i + a] x)) - cs (TT (rev (TT^[i + a] x))) ^ 2 * gr a 0 (TT (rev (TT^[i + a] x)))) = 1
    rw [show pv 0 (rev (TT^[i + a] x)) = pv 0 (TT^[i + a] x) by simp only [pv, cs_rev, len_rev]; ring, cs_rev.2.1] at f
    --> f : gr (a + 1) 0 (rev (TT^[i + a] x)) * (pv 0 (TT^[i + a] x) - cs (TT^[i + a] x) ^ 2 * gr a 0 (TT (rev (TT^[i + a] x)))) = 1
    have g := (H.iter (i + a)).slope.gr_succ (n := 0)
    --> g : gr (0 + 1) 0 (TT^[i + a] x) * (pv 0 (TT^[i + a] x) - cs (TT (TT^[i + a] x)) ^ 2 * gr 0 0 (TT (TT^[i + a] x))) = 1
    rw [add_assoc, add_comm 1, ih, ih 1, ← add_assoc, H.D_gr, Function.iterate_succ_apply', pastG, pastG, TT_rev_TT, D_one]
    rw [← dg_pv.2] at e f g
    --> e : gr (b + 1) 0 (TT^[i + a] x) * (5 * dg (lSeq x) (bSeq x) (i + a) - …) = 1
    --> f : gr (a + 1) 0 (rev (TT^[i + a] x)) * (5 * dg (lSeq x) (bSeq x) (i + a) - …) = 1
    --> g : gr (0 + 1) 0 (TT^[i + a] x) * (5 * dg (lSeq x) (bSeq x) (i + a) - …) = 1  ⊢ (long)
    rw [gr.eq_1] at g
    --> g : gr (0 + 1) 0 (TT^[i + a] x) * (5 * dg (lSeq x) (bSeq x) (i + a) - cs (TT (TT^[i + a] x)) ^ 2 * 0) = 1
    --> ⊢ (long)
    generalize TT^[i + a] x = y at *
    --> y : Ray;  ih : ∀ (b : ℕ), D (lSeq x) (bSeq x) i (a + b) = … * (1 - pastG a y * gr b 0 y)
    --> e : gr (b + 1) 0 y * (5 * dg (lSeq x) (bSeq x) (i + a) - cs (TT y) ^ 2 * gr b 0 (TT y)) = 1
    --> f : gr (a + 1) 0 (rev y) * (5 * dg (lSeq x) (bSeq x) (i + a) - cs y ^ 2 * gr a 0 (TT (rev y))) = 1
    --> g : gr (0 + 1) 0 y * (5 * dg (lSeq x) (bSeq x) (i + a) - cs (TT y) ^ 2 * 0) = 1
    --> ⊢ D (lSeq x) (bSeq x) i a * D (lSeq x) (bSeq x) (i + a) (b + 1) * (1 - cs y ^ 2 * gr a 0 (TT (rev y)) * gr (b + 1) 0 y) = D (lSeq x) (bSeq x) i a * dg (lSeq x) (bSeq x) (i + a) * (1 - cs y ^ 2 * gr a 0 (TT (rev y)) * gr 1 0 y) * (5 * gr (b + 1) 0 y * D (lSeq x) (bSeq x) (i + a) (b + 1)) * (1 - cs (TT y) ^ 2 * gr (a + 1) 0 (rev y) * gr b 0 (TT y))
    linear_combination D (lSeq x) (bSeq x) i a * D (lSeq x) (bSeq x) (i + a) (b + 1) * (-e + gr (b + 1) 0 y * (cs (TT y) ^ 2 * gr b 0 (TT y) * f +
      cs y ^ 2 * gr a 0 (TT (rev y)) * (1 - cs (TT y) ^ 2 * gr (a + 1) 0 (rev y) * gr b 0 (TT y)) * g))

def ratio (G G' H H' : ℝ) : ℝ := log (1 - G' * H) + log (1 - G * H') - log (1 - G' * H') - log (1 - G * H)
def Inc (G G' : ℝ) : Prop := 0 ≤ G ∧ G ≤ G' ∧ G' ≤ 2⁻¹

theorem Inc.mul {G G' c : ℝ} (h : Inc G G') (a : 0 ≤ c) (b : c ≤ 1) : Inc (c * G) (c * G') :=
  ⟨mul_nonneg a h.1, mul_le_mul_of_nonneg_left h.2.1 a, (mul_le_of_le_one_left (h.1.trans h.2.1) b).trans h.2.2⟩
theorem Inc.ends {G G' : ℝ} (h : Inc G G') : G ∈ Set.Icc 0 2⁻¹ ∧ G' ∈ Set.Icc 0 2⁻¹ := ⟨⟨h.1, h.2.1.trans h.2.2⟩, h.1.trans h.2.1, h.2.2⟩
theorem one_sub_mem {G H : ℝ} (a : G ∈ Set.Icc 0 2⁻¹) (b : H ∈ Set.Icc 0 2⁻¹) : 3 / 4 ≤ 1 - G * H := by
  linarith [mul_le_mul a.2 b.2 b.1 (by norm_num)]
theorem Inc.pos {G G' H H' : ℝ} (a : Inc G G') (b : Inc H H') : 3 / 4 ≤ 1 - G' * H ∧ 3 / 4 ≤ 1 - G * H' ∧ 3 / 4 ≤ 1 - G' * H' ∧ 3 / 4 ≤ 1 - G * H := by
  simp only [one_sub_mem, a.ends, b.ends, and_self]
theorem Slope.inc (H : Slope s x) (n : ℕ) : Inc (gr n s x) (gr (n + 1) s x) := ⟨(H.gr_mem n).1, H.mono n.le_succ, (H.gr_mem _).2.trans H.grI_half⟩

theorem Ok.Fn_eq (H : Ok x) (a b : ℕ) : letI y := TT^[a + 1] x; Fn (a + b + 2) x = ratio (pastG a y) (pastG (a + 1) y) (gr b 0 y) (gr (b + 1) 0 y) := by
  have p i n := (tame_orbit H i n).D_pos.ne'
  --> p : ∀ (i n : ℕ), D (lSeq x) (bSeq x) i n ≠ 0
  have q {t : ℝ} (h : 3 / 4 ≤ t) : t ≠ 0 := by positivity
  obtain ⟨c, d, e, f⟩ := (((H.iter (a + 1)).back.next.slope.inc a).mul (sq_nonneg _) (cs_sq_le (TT^[a + 1] x))).pos ((H.iter (a + 1)).slope.inc b)
  --> c : 3 / 4 ≤ 1 - cs (TT^[a + 1] x) ^ 2 * gr (a + 1) 0 (TT (rev (TT^[a + 1] x))) * gr b 0 (TT^[a + 1] x)
  --> d : 3 / 4 ≤ 1 - cs (TT^[a + 1] x) ^ 2 * gr a 0 (TT (rev (TT^[a + 1] x))) * gr (b + 1) 0 (TT^[a + 1] x)
  --> e : 3 / 4 ≤ 1 - cs (TT^[a + 1] x) ^ 2 * gr (a + 1) 0 (TT (rev (TT^[a + 1] x))) * gr (b + 1) 0 (TT^[a + 1] x)
  --> f : 3 / 4 ≤ 1 - cs (TT^[a + 1] x) ^ 2 * gr a 0 (TT (rev (TT^[a + 1] x))) * gr b 0 (TT^[a + 1] x)
  rw [Fn, F, one_add_G (p _ _) (p _ _), H.D_split 1 a b, show D _ _ 1 (a + b + 1) = _ from H.D_split 1 a (b + 1), add_right_comm a b 1,
    H.D_split 0 (a + 1), show a + b + 2 = a + 1 + (b + 1) by omega, H.D_split 0 (a + 1), zero_add, add_comm 1 a]
  simp only [log_div, log_mul, ratio, pastG, p, q c, q d, q e, q f, mul_ne_zero_iff, ne_eq, not_false_iff, mul_eq_zero, or_self]
  ring

theorem Inc.ratio {G G' H H' : ℝ} (a : Inc G G') (b : Inc H H') : 0 ≤ ratio G G' H H' ∧
    (G' - G) * (H' - H) / ((1 - G * H') * (1 - G' * H)) ≤ ratio G G' H H' ∧ ratio G G' H H' ≤ (G' - G) * (H' - H) / ((1 - G * H) * (1 - G' * H')) := by
  obtain ⟨c, d, e, f⟩ := a.pos b
  --> c : 3 / 4 ≤ 1 - G' * H;  d : 3 / 4 ≤ 1 - G * H';  e : 3 / 4 ≤ 1 - G' * H';  f : 3 / 4 ≤ 1 - G * H
  have h : Fine.ratio G G' H H' = log ((1 - G' * H) * (1 - G * H') / (1 - G' * H') / (1 - G * H)) := by
    simp (disch := positivity) only [log_div, log_mul, Fine.ratio]
  have := sub_nonneg.2 a.2.1
  --> this : 0 ≤ G' - G
  have := sub_nonneg.2 b.2.1
  --> this : 0 ≤ H' - H
  rw [h, and_iff_right_of_imp fun h => le_trans (by positivity) h.1,
    show (G' - G) * (H' - H) = (1 - G' * H) * (1 - G * H') - (1 - G' * H') * (1 - G * H) by ring]
  --> ⊢ ((1 - G' * H) * (1 - G * H') - (1 - G' * H') * (1 - G * H)) / ((1 - G * H') * (1 - G' * H)) ≤ log ((1 - G' * H) * (1 - G * H') / (1 - G' * H') / (1 - G * H)) ∧ log ((1 - G' * H) * (1 - G * H') / (1 - G' * H') / (1 - G * H)) ≤ ((1 - G' * H) * (1 - G * H') - (1 - G' * H') * (1 - G * H)) / ((1 - G * H) * (1 - G' * H'))
  generalize 1 - G' * H = p, 1 - G * H' = q, 1 - G' * H' = s, 1 - G * H = t at *
  --> p q s t : ℝ;  c : 3 / 4 ≤ p;  d : 3 / 4 ≤ q;  e : 3 / 4 ≤ s;  f : 3 / 4 ≤ t
  --> h : Fine.ratio G G' H H' = log (p * q / s / t)
  --> ⊢ (p * q - s * t) / (q * p) ≤ log (p * q / s / t) ∧ log (p * q / s / t) ≤ (p * q - s * t) / (t * s)
  exact ⟨le_trans (le_of_eq (by field)) (one_sub_inv_le_log_of_pos (by positivity)), (log_le_sub_one_of_pos (by positivity)).trans_eq (by field)⟩
end Fine
end L
end
end

section -- L.Fine.Win
/-! # Windows, their occurrences in words, and their weights. -/

set_option autoImplicit false
set_option maxHeartbeats 200000

noncomputable section
namespace L.Fine
open Real MeasureTheory Numerics Classical ENNReal
open Comb (rank)

scoped macro "om" : tactic => `(tactic| (try split_ifs) <;> omega)
scoped macro "lin" "[" h:term,* "]" : tactic => `(tactic| and_intros <;> linarith only [$h,*])

abbrev InR (sp t : ℕ) : Prop := fs_lo sp ≤ t ∧ t ≤ fs_hi sp
abbrev In (i p : ℕ) (l : Letter) : Prop := InR (fs_at i p) (rank l)
scoped notation:max "NN " i:max => fs_len (i / 4)
def Valid (i : ℕ) : Prop := fs_valid (i / 4) = 1
def Shut (i : ℕ) : Prop := 8 ≤ fs_lo (fs_at i 0)
def Shp (n p a b : ℕ) : Prop := a ≤ b ∧ ((p = 0 ∨ 2 * n ≤ p) ∧ (a = 1 ∧ b = 2147483648 ∨ a = 8 ∧ b = 8) ∨ 0 < p ∧ p < 2 * n ∧
  (p % 2 = 0 ∧ 1 ≤ a ∧ b < 8 ∨ p % 2 = 1 ∧ (b = 2147483648 ∧ (a = 1 ∨ a = b) ∨ 9 ≤ a ∧ b ≤ 2147483639)))
/-- The image `i` occurs in `w` from the flight `z`. -/
def Occ (i : ℕ) (w : Word) (z : ℤ) : Prop := IsWord w ∧ ∀ p ≤ 2 * NN i, In i p (nth w (2 * z + p).toNat)
def On (i : ℕ) (x : Ray) : Prop := ∀ p, p + 1 < 2 * NN i → In i (p + 1) (ltr x p)
def wt (S : Set (Word × ℤ)) : ℝ≥0∞ := ∑' q : S, .ofReal (trueVal q.1.1)
def mass (i : ℕ) : ℝ≥0∞ := wt {q | Occ i q.1 q.2}

variable {i p q n a b sp : ℕ} {l : Letter} {w : Word} {z : ℤ} {x y : Ray} {S S' : Set (Word × ℤ)}

theorem span_eq (sp : ℕ) : sp = 4294967296 * fs_lo sp + fs_hi sp ∧ fs_hi sp < 4294967296 := by unfold fs_lo fs_hi; /-> ⊢ sp = 4294967296 * (sp / 4294967296) + sp % 4294967296 ∧ sp % 4294967296 < 4294967296 -/ omega
theorem opp_eq (i : ℕ) : fs_opp i / 4 = i / 4 ∧ fs_opp i / 2 = i / 2 ∧ fs_opp i % 2 + i % 2 = 1 := by unfold fs_opp; /-> ⊢ (if i % 2 = 0 then i + 1 else i - 1) / 4 = i / 4 ∧ (if i % 2 = 0 then i + 1 else i - 1) / 2 = i / 2 ∧ (if i % 2 = 0 then i + 1 else i - 1) % 2 + i % 2 = 1 -/ om
theorem rev_eq (i : ℕ) : fs_rev i / 4 = i / 4 ∧ fs_rev i % 2 = i % 2 ∧ (fs_rev i % 4 < 2 ↔ ¬i % 4 < 2) := by unfold fs_rev; /-> ⊢ (if i % 4 < 2 then i + 2 else i - 2) / 4 = i / 4 ∧ (if i % 4 < 2 then i + 2 else i - 2) % 2 = i % 2 ∧ ((if i % 4 < 2 then i + 2 else i - 2) % 4 < 2 ↔ ¬i % 4 < 2) -/ om
theorem at_eq (i p : ℕ) : fs_at i p = have n := 2 * NN i; have s := if n < p then 6442450944 else fs_span (i / 4) (if i % 4 < 2 then p else n - p)
    if i % 2 = 0 then s else fs_neg s := by
  have a k : (4 * k + i % 4) / 4 = k ∧ (4 * k + i % 4) % 4 = i % 4 ∧ (4 * k + i % 4) % 2 = i % 2 ∧ (2 * k + i % 2) / 2 = k ∧ (2 * k + i % 2) % 2 = i % 2 := by omega
  by_cases h : 2 * NN i < p
  --> h : 2 * NN i < p
  · simp [fs_at, h, fs_neg, fs_hi]
  --> h : ¬2 * NN i < p
  by_cases c : i % 4 < 2 <;> simp only [fs_at, fs_peek, fs_home, fs_text, fs_span, a, h, c, if_true, if_false, add_zero, Nat.add_sub_assoc (not_lt.1 h)]
theorem at_top (h : 2 * NN i < p) : fs_at i p = 6442450944 := by simp [fs_at, h]
theorem at_rev (p q : ℕ) (h : p + q = 2 * NN i := by omega) : fs_at (fs_rev i) p = fs_at i q := by
  simp only [at_eq, rev_eq, ← h, ite_not, Nat.add_sub_cancel, Nat.add_sub_cancel_left, add_lt_iff_neg_left, add_lt_iff_neg_right, Nat.not_lt_zero]

theorem Shp.neg (h : Shp n p (fs_lo sp) (fs_hi sp)) : Shp n p (fs_lo (fs_neg sp)) (fs_hi (fs_neg sp)) ∧ fs_neg (fs_neg sp) = sp ∧
    ∀ l, InR sp (rank l) → InR (fs_neg sp) (rank (-l)) := by
  by_cases c : fs_hi sp = 8 ∨ 2147483648 ≤ fs_hi sp
  --> c : fs_hi sp = 8 ∨ 2147483648 ≤ fs_hi sp
  · simp only [fs_neg, if_pos c, h, true_and, InR]
    --> ⊢ ∀ (l : Letter), fs_lo sp ≤ rank l ∧ rank l ≤ fs_hi sp → fs_lo sp ≤ rank (-l) ∧ rank (-l) ≤ fs_hi sp
    rintro (_ | _ | _ | _) <;> simp only [rank, Shp, Letter.neg_turn, Letter.neg_quad] at h ⊢ <;> first | exact id | om
  --> c : ¬(fs_hi sp = 8 ∨ 2147483648 ≤ fs_hi sp)
  obtain ⟨m, d⟩ : ∃ m, m = 8 ∧ 1 ≤ fs_lo sp ∧ fs_hi sp < 8 ∨ m = 2147483648 ∧ 9 ≤ fs_lo sp ∧ fs_hi sp ≤ 2147483639 := by
    simp only [Shp, exists_or, exists_eq_left] at h ⊢; /-> h : fs_lo sp ≤ fs_hi sp ∧ ((p = 0 ∨ 2 * n ≤ p) ∧ (fs_lo sp = 1 ∧ fs_hi sp = 2147483648 ∨ fs_lo sp = 8 ∧ fs_hi sp = 8) ∨ 0 < p ∧ p < 2 * n ∧ (p % 2 = 0 ∧ 1 ≤ fs_lo sp ∧ fs_hi sp < 8 ∨ p % 2 = 1 ∧ (fs_hi sp = 2147483648 ∧ (fs_lo sp = 1 ∨ fs_lo sp = fs_hi sp) ∨ 9 ≤ fs_lo sp ∧ fs_hi sp ≤ 2147483639)))  ⊢ 1 ≤ fs_lo sp ∧ fs_hi sp < 8 ∨ 9 ≤ fs_lo sp ∧ fs_hi sp ≤ 2147483639 -/ omega
  have g := h.1
  --> g : fs_lo sp ≤ fs_hi sp
  have e := fs_neg.eq_1 sp
  --> e : fs_neg sp = if fs_hi sp = 8 ∨ 2147483648 ≤ fs_hi sp then sp else ((if fs_hi sp < 8 then 8 else 2147483648) - fs_hi sp) * 4294967296 + ((if fs_hi sp < 8 then 8 else 2147483648) - fs_lo sp)
  generalize fs_neg sp = s at e ⊢
  --> s : ℕ
  --> e : s = if fs_hi sp = 8 ∨ 2147483648 ≤ fs_hi sp then sp else ((if fs_hi sp < 8 then 8 else 2147483648) - fs_hi sp) * 4294967296 + ((if fs_hi sp < 8 then 8 else 2147483648) - fs_lo sp)
  --> ⊢ Shp n p (fs_lo s) (fs_hi s) ∧ fs_neg s = sp ∧ ∀ (l : Letter), InR sp (rank l) → InR s (rank (-l))
  replace e : fs_lo s + fs_hi sp = m ∧ fs_hi s + fs_lo sp = m := by have := span_eq s; rw [if_neg c] at e; /-> e : s = ((if fs_hi sp < 8 then 8 else 2147483648) - fs_hi sp) * 4294967296 + ((if fs_hi sp < 8 then 8 else 2147483648) - fs_lo sp);  this : s = 4294967296 * fs_lo s + fs_hi s ∧ fs_hi s < 4294967296 -/ split_ifs at e <;> omega
  refine ⟨by unfold Shp at h ⊢; omega, by have := span_eq sp; rw [fs_neg, if_neg] <;> om, ?_⟩
  --> ⊢ ∀ (l : Letter), InR sp (rank l) → InR s (rank (-l))
  rintro (_ | _ | _ | _) <;> simp only [rank, InR, Letter.neg_turn, Letter.neg_quad] <;> om

theorem rank_mem (h : l.isFlight) : 9 ≤ rank l ∧ (l = .axis ∧ rank l = 2147483648 ∨ l ≠ .axis ∧ rank l ≤ 2147483639) := by
  cases l <;> simp [rank, Letter.isFlight] at h ⊢
theorem rank_le (l : Letter) : rank l ≤ 2147483648 := by cases l <;> simp only [rank] <;> om
theorem Ok.rank_turn (H : Ok x) : (rank (ltr x 1) : ℤ) = 4 + turnOf x ∧ -4 < turnOf x ∧ turnOf x < 4 := by
  have := (turnOf_spec H).2; simp only [ltr, rank]; /-> this : -4 < turnOf x ∧ turnOf x < 4  ⊢ ↑(if turnOf x ≤ 3 then (4 + turnOf x).toNat else 0) = 4 + turnOf x ∧ -4 < turnOf x ∧ turnOf x < 4 -/ om

theorem rank_nth (h : IsWord w) (p : ℕ) : w.length % 2 = 1 ∧ rank (nth w p) ≤ 2147483648 ∧ ((p = 0 ∨ w.length < p) ∧ rank (nth w p) = 8 ∨
    0 < p ∧ p ≤ w.length ∧ (p % 2 = 1 ∧ 9 ≤ rank (nth w p) ∨ p % 2 = 0 ∧ 0 < rank (nth w p) ∧ rank (nth w p) < 8)) := by
  refine ⟨h.odd, rank_le _, ?_⟩
  --> ⊢ (p = 0 ∨ List.length w < p) ∧ rank (nth w p) = 8 ∨ 0 < p ∧ p ≤ List.length w ∧ (p % 2 = 1 ∧ 9 ≤ rank (nth w p) ∨ p % 2 = 0 ∧ 0 < rank (nth w p) ∧ rank (nth w p) < 8)
  rcases p with _ | p
  --> ⊢ (0 = 0 ∨ List.length w < 0) ∧ rank (nth w 0) = 8 ∨ 0 < 0 ∧ 0 ≤ List.length w ∧ (0 % 2 = 1 ∧ 9 ≤ rank (nth w 0) ∨ 0 % 2 = 0 ∧ 0 < rank (nth w 0) ∧ rank (nth w 0) < 8)
  · exact .inl ⟨.inl rfl, rfl⟩
  --> ⊢ (p + 1 = 0 ∨ List.length w < p + 1) ∧ rank (nth w (p + 1)) = 8 ∨ 0 < p + 1 ∧ p + 1 ≤ List.length w ∧ ((p + 1) % 2 = 1 ∧ 9 ≤ rank (nth w (p + 1)) ∨ (p + 1) % 2 = 0 ∧ 0 < rank (nth w (p + 1)) ∧ rank (nth w (p + 1)) < 8)
  rcases lt_or_ge w.length (p + 1) with c | c
  --> c : List.length w < p + 1
  · exact .inl ⟨.inr c, congrArg rank (nth_of_length_lt c)⟩
  --> c : p + 1 ≤ List.length w
  rcases p.mod_two_eq_zero_or_one with d | d
  --> d : p % 2 = 0
  · have := (rank_mem (h.1.isFlight (p + 1))).1; /-> this : 9 ≤ rank (nth w (p + 1)) -/ omega
  --> d : p % 2 = 1
  obtain ⟨t, e⟩ := Letter.isTurn_iff.1 (h.1.isTurn (p + 1))
  --> t : ℤ;  e : nth w (p + 1) = Letter.turn t
  have := h.3 _ _ e
  --> this : -3 ≤ t ∧ t ≤ 3 ∧ (t % 2 = 0 ↔ (nth w p = Letter.axis ↔ nth w (p + 2) = Letter.axis))
  simp only [e, rank]; /-> ⊢ (p + 1 = 0 ∨ List.length w < p + 1) ∧ (if t ≤ 3 then (4 + t).toNat else 0) = 8 ∨ 0 < p + 1 ∧ p + 1 ≤ List.length w ∧ (((p + 1) % 2 = 1 ∧ 9 ≤ if t ≤ 3 then (4 + t).toNat else 0) ∨ (p + 1) % 2 = 0 ∧ (0 < if t ≤ 3 then (4 + t).toNat else 0) ∧ (if t ≤ 3 then (4 + t).toNat else 0) < 8) -/ om

theorem Occ.has (h : Occ i w z) (p : ℕ) : In i p (nth w (2 * z + p).toNat) := (le_or_gt _ _).elim (h.2 p) fun c => by
  --> ⊢ In i p (nth w (2 * z + ↑p).toNat)
  have := rank_nth h.1 (2 * z + p).toNat; simp only [In, InR, at_top c, fs_lo, fs_hi]; omega

theorem wt_le (f : Word × ℤ → Word × ℤ) (hf : f.Injective) (h : ∀ q ∈ S, f q ∈ S' ∧ trueVal (f q).1 = trueVal q.1) : wt S ≤ wt S' :=
  ENNReal.summable.tsum_le_tsum_of_inj (fun q : S => (⟨f q, (h q q.2).1⟩ : S')) (fun _ _ e => Subtype.ext (hf (congrArg Subtype.val e)))
    (fun _ _ => bot_le) (fun q => by rw [(h q q.2).2]) ENNReal.summable

theorem wt_mono (h : S ⊆ S') : wt S ≤ wt S' := wt_le id (fun _ _ => id) fun _ a => ⟨h a, rfl⟩

theorem wt_eq (h : ∀ q ∈ S, 0 ≤ q.2 ∧ 2 * (q.2 + n) < q.1.length) : wt S = .ofReal (π * r) * ∑' (a : ℕ) (b : ℕ),
    ∫⁻ x, if (wordAt x (2 * (n + a + b) + 1), (a : ℤ)) ∈ S then .ofReal (Fn (n + a + b + 1) x) else 0 ∂mu := by
  have e : wt S = ∑' (z) (w), (if (w, z) ∈ S then 1 else 0) * ENNReal.ofReal (trueVal w) := by
    rw [ENNReal.tsum_comm, wt, tsum_subtype S fun q => ENNReal.ofReal (trueVal q.1), ENNReal.tsum_prod']; /-> ⊢ ∑' (a : Word) (b : ℤ), S.indicator (fun q => ENNReal.ofReal (trueVal q.1)) (a, b) = ∑' (b : Word) (a : ℤ), (if (b, a) ∈ S then 1 else 0) * ENNReal.ofReal (trueVal b) -/ simp [Set.indicator]
  rw [e, ← ENNReal.tsum_mul_left, ← (Nat.cast_injective (R := ℤ)).tsum_eq]
  --> ⊢ ∑' (c : ℕ) (w : Word), (if (w, ↑c) ∈ S then 1 else 0) * ENNReal.ofReal (trueVal w) = ∑' (i : ℕ), ENNReal.ofReal (π * r) * ∑' (b : ℕ), ∫⁻ (x : Ray), if (wordAt x (2 * (n + i + b) + 1), ↑i) ∈ S then ENNReal.ofReal (Fn (n + i + b + 1) x) else 0 ∂mu
  · refine tsum_congr fun a => ?_
    --> a : ℕ
    --> ⊢ ∑' (w : Word), (if (w, ↑a) ∈ S then 1 else 0) * ENNReal.ofReal (trueVal w) = ENNReal.ofReal (π * r) * ∑' (b : ℕ), ∫⁻ (x : Ray), if (wordAt x (2 * (n + a + b) + 1), ↑a) ∈ S then ENNReal.ofReal (Fn (n + a + b + 1) x) else 0 ∂mu
    rw [tsum_mul_trueVal, ← (add_right_injective (n + a)).tsum_eq]
    --> ⊢ ENNReal.ofReal (π * r) * ∑' (c : ℕ), ∫⁻ (x : Ray), (if (wordAt x (2 * (n + a + c) + 1), ↑a) ∈ S then 1 else 0) * ENNReal.ofReal (Fn (n + a + c + 1) x) ∂mu = …
    · simp
    --> ⊢ (Function.support fun n => ∫⁻ (x : Ray), (if (wordAt x (2 * n + 1), ↑a) ∈ S then 1 else 0) * ENNReal.ofReal (Fn (n + 1) x) ∂mu) ⊆ Set.range fun x => n + a + x
    refine Function.support_subset_iff'.2 fun m c => lintegral_eq_zero_of_ae_eq_zero (.of_eq <| funext fun x => mul_eq_zero_of_left (if_neg fun d => ?_) _)
    --> m : ℕ;  c : m ∉ Set.range fun x => n + a + x;  x : Ray;  d : (wordAt x (2 * m + 1), ↑a) ∈ S  ⊢ False
    have := h _ d
    --> this : 0 ≤ (wordAt x (2 * m + 1), ↑a).2 ∧ 2 * ((wordAt x (2 * m + 1), ↑a).2 + ↑n) < ↑(List.length (wordAt x (2 * m + 1), ↑a).1)
    exact c ⟨m - (n + a), by simp only [length_wordAt] at this ⊢; /-> this : 0 ≤ ↑a ∧ 2 * (↑a + ↑n) < ↑(2 * m + 1)  ⊢ n + a + (m - (n + a)) = m -/ omega⟩
  --> ⊢ (Function.support fun z => ∑' (w : Word), (if (w, z) ∈ S then 1 else 0) * ENNReal.ofReal (trueVal w)) ⊆ Set.range Nat.cast
  exact Function.support_subset_iff'.2 fun z c => ENNReal.tsum_eq_zero.2 fun w => mul_eq_zero_of_left (if_neg fun d => c ⟨_, Int.toNat_of_nonneg (h _ d).1⟩) _

namespace Valid
variable (v : Valid i)
include v
theorem opp : Valid (fs_opp i) := by rwa [Valid, (opp_eq i).1]
theorem back : Valid (fs_rev i) := by rwa [Valid, (rev_eq i).1]
theorem span : 2 ≤ NN i ∧ ∀ p ≤ 2 * NN i, Shp (NN i) p (fs_lo (fs_span (i / 4) p)) (fs_hi (fs_span (i / 4) p)) := by
  simp only [Valid, fs_valid, fs_shaped, ite_eq_left_iff, zero_ne_one, imp_false, not_not] at v
  refine ⟨v.1, fun p h => ?_⟩
  --> p : ℕ;  h : p ≤ 2 * NN i
  have := v.2 p (by omega)
  unfold Shp; split_ifs at this <;> omega

theorem shp (p : ℕ) : 2 ≤ NN i ∧ Shp (NN i) p (fs_lo (fs_at i p)) (fs_hi (fs_at i p)) := by
  refine ⟨v.span.1, ?_⟩
  --> ⊢ Shp (NN i) p (fs_lo (fs_at i p)) (fs_hi (fs_at i p))
  by_cases c : 2 * NN i < p
  --> c : 2 * NN i < p
  · simp [at_top c, Shp, c.le, fs_lo, fs_hi]
  --> c : ¬2 * NN i < p
  rewrite [at_eq]; extract_lets n s
  --> n s : ℕ
  --> ⊢ Shp (NN i) p (fs_lo (if i % 2 = 0 then s else fs_neg s)) (fs_hi (if i % 2 = 0 then s else fs_neg s))
  suffices Shp (NN i) p (fs_lo s) (fs_hi s) by split; /-> this : Shp (NN i) p (fs_lo s) (fs_hi s);  h✝ : i % 2 = 0  ⊢ Shp (NN i) p (fs_lo s) (fs_hi s) -/ exacts [this, this.neg.1]
  have := v.span.2 (if i % 4 < 2 then p else 2 * NN i - p) (by om)
  --> this : Shp (NN i) (if i % 4 < 2 then p else 2 * NN i - p) (fs_lo (fs_span (i / 4) (if i % 4 < 2 then p else 2 * NN i - p))) (fs_hi (fs_span (i / 4) (if i % 4 < 2 then p else 2 * NN i - p)))
  simp only [s, n, if_neg c, Shp] at this ⊢; split_ifs at this ⊢ <;> omega

theorem at_opp (p : ℕ) : fs_at (fs_opp i) p = fs_neg (fs_at i p) := by
  have e := opp_eq i
  --> e : fs_opp i / 4 = i / 4 ∧ fs_opp i / 2 = i / 2 ∧ fs_opp i % 2 + i % 2 = 1
  simp only [at_eq, e, show fs_opp i % 4 < 2 ↔ i % 4 < 2 by omega, show fs_opp i % 2 = 0 ↔ ¬i % 2 = 0 by omega, ite_not]
  split; /-> h✝ : i % 2 = 0  ⊢ fs_neg (if 2 * NN i < p then 6442450944 else fs_span (i / 4) (if i % 4 < 2 then p else 2 * NN i - p)) = fs_neg (if 2 * NN i < p then 6442450944 else fs_span (i / 4) (if i % 4 < 2 then p else 2 * NN i - p)) -/ rfl
  --> h✝ : ¬i % 2 = 0
  --> ⊢ (if 2 * NN i < p then 6442450944 else fs_span (i / 4) (if i % 4 < 2 then p else 2 * NN i - p)) = fs_neg (fs_neg (if 2 * NN i < p then 6442450944 else fs_span (i / 4) (if i % 4 < 2 then p else 2 * NN i - p)))
  split; /-> h✝ : 2 * NN i < p  ⊢ 6442450944 = fs_neg (fs_neg 6442450944) -/ rfl
  --> h✝ : ¬2 * NN i < p  ⊢ … = fs_neg (fs_neg (fs_span (i / 4) …))
  exact (v.span.2 _ (by om)).neg.2.1.symm

theorem in_opp (h : In i p l) : In (fs_opp i) p (-l) := by rw [In, v.at_opp]; /-> ⊢ InR (fs_neg (fs_at i p)) (rank (-l)) -/ exact (v.shp p).2.neg.2.2 l h

theorem on_opp (H : Ok x) (a : Like 1 x y) (h : On i x) : On (fs_opp i) y := fun p c =>
  a.ltr_eq H p ▸ v.in_opp (h p ((opp_eq i).1 ▸ c))

theorem occ_mem (h : Occ i w z) : 0 ≤ z ∧ 2 * (z + NN i) ≤ w.length + 1 := by
  have n := v.span.1
  --> n : 2 ≤ NN i
  have e (p : ℕ) (c : 0 < p ∧ p < NN i) : 0 < z + p ∧ 2 * (z + p) < w.length := by
    have := And.intro (h.has (2 * p)) (And.intro (v.shp (2 * p)) (rank_nth h.1 (2 * z + (2 * p : ℕ)).toNat))
    simp only [In, InR, Shp] at this; omega
  have := e 1; have := e (NN i - 1); /-> this✝ : 0 < 1 ∧ 1 < NN i → 0 < z + ↑1 ∧ 2 * (z + ↑1) < ↑(List.length w);  this : 0 < NN i - 1 ∧ NN i - 1 < NN i → 0 < z + ↑(NN i - 1) ∧ 2 * (z + ↑(NN i - 1)) < ↑(List.length w) -/ omega

theorem occ_opp (h : Occ i w z) : Occ (fs_opp i) (negW w) z := ⟨h.1.neg, fun p _ => nth_negW ▸ v.in_opp (h.has p)⟩

theorem occ_rev (h : Occ i w z) : Occ (fs_rev i) w.reverse ((w.length + 1) / 2 - NN i - z) := ⟨h.1.reverse, fun p c => by
  --> ⊢ In (fs_rev i) p (nth (List.reverse w) (2 * ((↑(List.length w) + 1) / 2 - ↑NN i - z) + ↑p).toNat)
  have := v.occ_mem h; have := h.1.odd
  --> this✝ : 0 ≤ z ∧ 2 * (z + ↑NN i) ≤ ↑(List.length w) + 1;  this : List.length w % 2 = 1
  rw [(rev_eq i).1] at c
  --> c : p ≤ 2 * NN i
  rw [In, at_rev p (2 * NN i - p), nth_reverse (j := (2 * z + (2 * NN i - p : ℕ)).toNat) (by omega)]; /-> ⊢ InR (fs_at i (2 * NN i - p)) (rank (nth w (2 * z + ↑(2 * NN i - p)).toNat)) -/ exact h.has _⟩

theorem mass_le : mass i ≤ mass (fs_opp i) ∧ mass i ≤ mass (fs_rev i) :=
  ⟨wt_le (Prod.map negW id) (.prodMap (Function.Involutive.injective @negW_negW) fun _ _ => id) fun q h => ⟨v.occ_opp h, trueVal_neg _⟩,
  wt_le (fun q => (q.1.reverse, (q.1.length + 1) / 2 - NN i - q.2)) (Function.Involutive.injective fun q => by simp) fun q h => ⟨v.occ_rev h, trueVal_reverse _⟩⟩

theorem orbit (P : ℕ → Prop) (h : P i) (H : ∀ i, Valid i → P i → P (fs_opp i) ∧ P (fs_rev i)) (e : p / 4 = i / 4) : P p := by
  obtain rfl | rfl | rfl | rfl : p = i ∨ p = fs_opp i ∨ p = fs_rev i ∨ p = fs_rev (fs_opp i) := by
    have := opp_eq i; have := rev_eq i; have := rev_eq (fs_opp i); /-> this✝¹ : fs_opp i / 4 = i / 4 ∧ fs_opp i / 2 = i / 2 ∧ fs_opp i % 2 + i % 2 = 1;  this✝ : fs_rev i / 4 = i / 4 ∧ fs_rev i % 2 = i % 2 ∧ (fs_rev i % 4 < 2 ↔ ¬i % 4 < 2);  this : fs_rev (fs_opp i) / 4 = fs_opp i / 4 ∧ fs_rev (fs_opp i) % 2 = fs_opp i % 2 ∧ (fs_rev (fs_opp i) % 4 < 2 ↔ ¬fs_opp i % 4 < 2) -/ omega
  exacts [h, (H i v h).1, (H i v h).2, (H _ v.opp (H i v h).1).2]

theorem mass_eq (e : p / 4 = i / 4) : mass p = mass i :=
  have {i p} (v : Valid i) := v.orbit (p := p) (mass i ≤ mass ·) le_rfl fun _ v h => v.mass_le.imp h.trans h.trans
  (this (by rwa [Valid, e]) e.symm).antisymm (this v e)

theorem occ_iff (H : Ok x) (e : NN i = n + 1) : Occ i (wordAt x (2 * (n + a + b) + 1)) a ↔
    On i (TT^[a] x) ∧ (Shut i → a = 0) ∧ (Shut (fs_rev i) → b = 0) := by
  have W := isWord_wordAt H (n := 2 * (n + a + b) + 1) (by omega)
  --> W : IsWord (wordAt x (2 * (n + a + b) + 1))
  have f p (c : p + 1 < 2 * NN i) : nth (wordAt x (2 * (n + a + b) + 1)) (2 * a + (p + 1)) = ltr (TT^[a] x) p := by
    rw [ltr_iter, ← add_assoc, nth_wordAt_ltr (by omega), add_comm]
  have g p c (d : p = 0 ∧ c = a ∨ p = 2 * NN i ∧ c = b) : In i p (nth (wordAt x (2 * (n + a + b) + 1)) (2 * a + p)) ↔ 8 ≤ fs_lo (fs_at i p) → c = 0 := by
    have := And.intro (v.shp p) (rank_nth W (2 * a + p))
    simp only [In, InR, Shp, length_wordAt] at this ⊢; /-> ⊢ fs_lo (fs_at i p) ≤ rank … ∧ rank (nth (wordAt x (2 * (n + a + b) + 1)) (2 * a + p)) ≤ fs_hi (fs_at i p) ↔ 8 ≤ fs_lo (fs_at i p) → c = 0 -/ omega
  rw [Shut, Shut, at_rev 0 (2 * NN i), ← g _ _ (by simp), ← g _ _ (by simp)]
  --> ⊢ … ↔ On i (TT^[a] x) ∧ In i 0 (nth (wordAt x (2 * (n + a + b) + 1)) (2 * a + 0)) ∧ In i (2 * NN i) (nth (wordAt x (2 * (n + a + b) + 1)) (2 * a + 2 * NN i))
  refine ⟨fun h => ⟨fun p c => f p c ▸ h.has _, h.has _, h.has _⟩, fun h => ⟨W, fun p c => ?_⟩⟩
  --> h : On i (TT^[a] x) ∧ In i 0 (nth (wordAt x (2 * (n + a + b) + 1)) (2 * a + 0)) ∧ In i (2 * NN i) (nth (wordAt x (2 * (n + a + b) + 1)) (2 * a + 2 * NN i))
  --> p : ℕ;  c : p ≤ 2 * NN i  ⊢ In i p (nth (wordAt x (2 * (n + a + b) + 1)) (2 * ↑a + ↑p).toNat)
  obtain rfl | c := c.eq_or_lt
  --> c : 2 * NN i ≤ 2 * NN i
  --> ⊢ In i (2 * NN i) (nth (wordAt x (2 * (n + a + b) + 1)) (2 * ↑a + ↑(2 * NN i)).toNat)
  · exact h.2.2
  --> c : p < 2 * NN i
  rcases p with _ | p
  --> c✝ : 0 ≤ 2 * NN i;  c : 0 < 2 * NN i
  --> ⊢ In i 0 (nth (wordAt x (2 * (n + a + b) + 1)) (2 * ↑a + ↑0).toNat)
  exacts [h.2.1, (congrArg _ (f p c)).mpr (h.1 p c)]
end Valid
end Fine
end L
end
end

section -- L.Fine.Mark
/-! # The weight of a window, as an integral over one of its flights. -/

set_option autoImplicit false
set_option maxHeartbeats 200000

noncomputable section
namespace L.Fine
open Real MeasureTheory Numerics Classical Filter

/-- The window allows the `m` flights after `x`, from the position `2 m` downwards. -/
def Fit (i m : ℕ) (x : Ray) : Prop := ∀ p q, p + q + 1 = 2 * m → In i (q + 1) (ltr x (p + 1))
/-- The terms of the Green's function from the window's last flight on (if `c`), or before it. `t` says that the last turn is allowed. -/
def rest (i : ℕ) (c : Bool) : ℕ → Prop → ℝ → Ray → ℝ
  | 0, _, s, y => if c ∧ ¬Shut i then grI s y else 0
  | m + 1, t, s, y => if t ∧ In i (2 * m + 1) (letOf y) then
    (if c ↔ m = 0 then (pv s y)⁻¹ else 0) + sl s y ^ 2 * rest i c m (In i (2 * m) (ltr y 1)) (sl s y) (TT y) else 0
def pst (i k : ℕ) (y : Ray) (c : Bool) : ℝ := cs y ^ 2 * rest i c k (In i (2 * k) (ltr (rev y) 1)) 0 (TT (rev y))
def fut (i k : ℕ) (t : Prop) (y : Ray) (c : Bool) : ℝ := rest (fs_rev i) c (NN i - k) t 0 y
def rat (G H : Bool → ℝ) : ℝ := ratio (G false) (G false + G true) (H false) (H false + H true)
def Two (G : Bool → ℝ) : Prop := Inc (G false) (G false + G true)
def sec (i k m : ℕ) (y : Ray) : ℝ := if Ok y ∧ sectOf y = m then rat (pst i k y) (fut i k True y) else 0

variable {i k m n g : ℕ} {x y : Ray} {s H H' : ℝ} {t : Prop} {c : Bool} {A B : Bool → ℝ}

theorem fit_succ : Fit i (m + 1) x ↔ (In i (2 * (m + 1)) (ltr x 1) ∧ In i (2 * m + 1) (letOf (TT x))) ∧ Fit i m (TT x) :=
  ⟨fun h => ⟨⟨h 0 (2 * m + 1) (by omega), h 1 _ (by omega)⟩, fun p q e => h (p + 2) q (by omega)⟩, fun h p q e => by
    --> ⊢ In i (q + 1) (ltr x (p + 1))
    rcases p with _ | _ | p
    --> e : 0 + q + 1 = 2 * (m + 1)  ⊢ In i (q + 1) (ltr x (0 + 1))
    exacts [by convert h.1.1; omega, by convert h.1.2 using 1; omega; rfl, h.2 p q (by omega)]⟩

theorem on_iff (o : Ok x) (e : NN i = k + m + 1) : On i x ↔
    Fit i k (rev (TT^[k] x)) ∧ In (fs_rev i) (2 * m + 1) (letOf (TT^[k] x)) ∧ Fit (fs_rev i) m (TT^[k] x) := by
  simp only [Fit, In, ← ltr.eq_1, ltr_iter, at_rev (i := i) (2 * m + 1) (2 * k + 1), zero_add]
  --> ⊢ On i x ↔ (∀ (p q : ℕ), p + q + 1 = 2 * k → InR (fs_at i (q + 1)) (Comb.rank (ltr (rev (TT^[k] x)) (p + 1)))) ∧ InR (fs_at i (2 * k + 1)) (Comb.rank (ltr x (2 * k))) ∧ ∀ (p q : ℕ), p + q + 1 = 2 * m → InR (fs_at (fs_rev i) (q + 1)) (Comb.rank (ltr x (p + 1 + 2 * k)))
  refine ⟨fun h => ⟨fun p q c => ?_, h _ (by omega), fun p q c => ?_⟩, fun h p c => ?_⟩
  --> h : On i x;  p q : ℕ;  c : p + q + 1 = 2 * k
  --> ⊢ InR (fs_at i (q + 1)) (Comb.rank (ltr (rev (TT^[k] x)) (p + 1)))
  · rw [o.ltr_rev _ _ (by omega)]; /-> ⊢ InR (fs_at i (q + 1)) (Comb.rank (ltr x (2 * k - (p + 1)))) -/ convert h q _ <;> omega
  --> h : On i x;  p q : ℕ;  c : p + q + 1 = 2 * m
  · rw [at_rev _ (p + 1 + 2 * k + 1) (by omega)]; /-> ⊢ InR (fs_at i (p + 1 + 2 * k + 1)) (Comb.rank (ltr x (p + 1 + 2 * k))) -/ exact h _ (by omega)
  --> h : (∀ (p q : ℕ), p + q + 1 = 2 * k → InR (fs_at i (q + 1)) (Comb.rank (ltr (rev (TT^[k] x)) (p + 1)))) ∧ InR (fs_at i (2 * k + 1)) (Comb.rank (ltr x (2 * k))) ∧ ∀ (p q : ℕ), p + q + 1 = 2 * m → InR (fs_at (fs_rev i) (q + 1)) (Comb.rank (ltr x (p + 1 + 2 * k)))
  --> p : ℕ;  c : p + 1 < 2 * NN i  ⊢ In i (p + 1) (ltr x p)
  obtain d | rfl | d := lt_trichotomy p (2 * k)
  --> d : p < 2 * k
  · convert h.1 (2 * k - p - 1) p (by omega) using 1; rw [o.ltr_rev _ _ (by omega)]; congr 1; /-> ⊢ p = 2 * k - (2 * k - p - 1 + 1) -/ omega
  --> c : 2 * k + 1 < 2 * NN i  ⊢ In i (2 * k + 1) (ltr x (2 * k))
  · exact h.2.1
  --> d : 2 * k < p
  rw [In, ← at_rev (2 * NN i - p - 2 + 1) _ (by omega)]; convert h.2.2 (p - 2 * k - 1) (2 * NN i - p - 2) (by omega) using 3; /-> ⊢ p = p - 2 * k - 1 + 1 + 2 * k -/ omega

theorem rest_mem (o : Slope s y) : (∀ c, 0 ≤ rest i c m t s y) ∧ rest i false m t s y + rest i true m t s y ≤ grI s y := by
  induction m generalizing t s y <;> have a := (o.gr_mem 0).2 <;> simp only [rest, gr] at a ⊢
  --> a : 0 ≤ grI s y
  --> ⊢ (∀ (c : Bool), 0 ≤ if c = true ∧ ¬Shut i then grI s y else 0) ∧ ((if false = true ∧ ¬Shut i then grI s y else 0) + if True ∧ ¬Shut i then grI s y else 0) ≤ grI s y
  · grind
  --> a✝ : ∀ {y : Ray} {s : ℝ} {t : Prop}, Slope s y → (∀ (c : Bool), 0 ≤ rest i c n✝ t s y) ∧ rest i false n✝ t s y + rest i true n✝ t s y ≤ grI s y
  --> a : 0 ≤ grI s y  ⊢ (long)
  rename_i m ih
  --> ih : ∀ {y : Ray} {s : ℝ} {t : Prop}, Slope s y → (∀ (c : Bool), 0 ≤ rest i c m t s y) ∧ rest i false m t s y + rest i true m t s y ≤ grI s y
  --> ⊢ (long)
  obtain ⟨b, d⟩ := ih (t := In i (2 * m) (ltr y 1)) o.next
  --> b : ∀ (c : Bool), 0 ≤ rest i c m (In i (2 * m) (ltr y 1)) (sl s y) (TT y)
  --> d : rest i false m (In i (2 * m) (ltr y 1)) (sl s y) (TT y) + rest i true m (In i (2 * m) (ltr y 1)) (sl s y) (TT y) ≤ grI (sl s y) (TT y)
  --> ⊢ (long)
  split
  --> h✝ : t ∧ In i (2 * m + 1) (letOf y)
  --> ⊢ (∀ (c : Bool), 0 ≤ (if c = true ↔ m = 0 then (pv s y)⁻¹ else 0) + sl s y ^ 2 * rest i c m (In i (2 * m) (ltr y 1)) (sl s y) (TT y)) ∧ (if false = true ↔ m = 0 then (pv s y)⁻¹ else 0) + sl s y ^ 2 * rest i false m (In i (2 * m) (ltr y 1)) (sl s y) (TT y) + ((if True ↔ m = 0 then (pv s y)⁻¹ else 0) + sl s y ^ 2 * rest i true m (In i (2 * m) (ltr y 1)) (sl s y) (TT y)) ≤ grI s y
  · refine ⟨fun c => by have := b c; have := o.pv_pos; positivity, ?_⟩
    --> ⊢ (if false = true ↔ m = 0 then (pv s y)⁻¹ else 0) + sl s y ^ 2 * rest i false m (In i (2 * m) (ltr y 1)) (sl s y) (TT y) + ((if True ↔ m = 0 then (pv s y)⁻¹ else 0) + sl s y ^ 2 * rest i true m (In i (2 * m) (ltr y 1)) (sl s y) (TT y)) ≤ grI s y
    grw [o.grI_eq, ← d]; /-> ⊢ … ≤ (pv s y)⁻¹ + sl s y ^ 2 * (rest i false m (In i (2 * m) (ltr y 1)) (sl s y) (TT y) + rest i true m (In i (2 * m) (ltr y 1)) (sl s y) (TT y)) -/ grind
  --> h✝ : ¬(t ∧ In i (2 * m + 1) (letOf y))  ⊢ (∀ (c : Bool), 0 ≤ 0) ∧ 0 + 0 ≤ grI s y
  simpa

theorem rest_two (o : Slope s y) : Two (rest i · m t s y) :=
  ⟨(rest_mem o).1 _, le_add_of_nonneg_right ((rest_mem o).1 _), (rest_mem o).2.trans o.grI_half⟩
theorem pst_two (o : Ok y) : Two (pst i k y) := by
  simp only [Two, pst, ← mul_add]; /-> ⊢ Inc (cs y ^ 2 * rest i false k (In i (2 * k) (ltr (rev y) 1)) 0 (TT (rev y))) (cs y ^ 2 * (rest i false k (In i (2 * k) (ltr (rev y) 1)) 0 (TT (rev y)) + rest i true k (In i (2 * k) (ltr (rev y) 1)) 0 (TT (rev y)))) -/ exact Inc.mul (rest_two o.back.next.slope) (sq_nonneg _) (cs_sq_le _)

theorem rest_zero (h : ¬((t ∧ In i (2 * m + 1) (letOf y)) ∧ Fit i m y)) : rest i true (m + 1) t s y = 0 := by
  induction m generalizing t s y with
  --> h : ¬((t ∧ In i (2 * 0 + 1) (letOf y)) ∧ Fit i 0 y)  ⊢ rest i true (0 + 1) t s y = 0
  | zero => exact if_neg fun c => h ⟨c, fun _ _ _ => by omega⟩
  --> ih : ∀ {y : Ray} {s : ℝ} {t : Prop}, ¬((t ∧ In i (2 * m + 1) (letOf y)) ∧ Fit i m y) → rest i true (m + 1) t s y = 0
  --> h : ¬((t ∧ In i (2 * (m + 1) + 1) (letOf y)) ∧ Fit i (m + 1) y)  ⊢ rest i true (m + 1 + 1) t s y = 0
  | succ m ih => rw [rest, ite_eq_right_iff]; intro c; rw [ih fun d => h ⟨c, fit_succ.2 d⟩]; /-> c : t ∧ In i (2 * (m + 1) + 1) (letOf y)  ⊢ (if true = true ↔ m + 1 = 0 then (pv s y)⁻¹ else 0) + sl s y ^ 2 * 0 = 0 -/ simp

theorem rest_fit (o : Slope s y) (h : (t ∧ In i (2 * m + 1) (letOf y)) ∧ Fit i m y) :
    rest i c (m + 1) t s y = if c then (if Shut i then gr (m + 1) s y else grI s y) - gr m s y else gr m s y := by
  induction m generalizing t s y <;> rw [rest, if_pos h.1, o.grI_eq]
  --> h : (t ∧ In i (2 * 0 + 1) (letOf y)) ∧ Fit i 0 y
  --> ⊢ (if c = true ↔ 0 = 0 then (pv s y)⁻¹ else 0) + sl s y ^ 2 * rest i c 0 (In i (2 * 0) (ltr y 1)) (sl s y) (TT y) = if c = true then (if Shut i then gr (0 + 1) s y else (pv s y)⁻¹ + sl s y ^ 2 * grI (sl s y) (TT y)) - gr 0 s y else gr 0 s y
  · simp only [rest, gr]; /-> ⊢ ((if c = true ↔ True then (pv s y)⁻¹ else 0) + sl s y ^ 2 * if c = true ∧ ¬Shut i then grI (sl s y) (TT y) else 0) = if c = true then (if Shut i then (pv s y)⁻¹ + sl s y ^ 2 * 0 else …) - 0 else 0 -/ grind
  --> a✝ : ∀ {y : Ray} {s : ℝ} {t : Prop}, Slope s y → (t ∧ In i (2 * n✝ + 1) (letOf y)) ∧ Fit i n✝ y → rest i c (n✝ + 1) t s y = if c = true then (if Shut i then gr (n✝ + 1) s y else grI s y) - gr n✝ s y else gr n✝ s y
  --> h : (t ∧ In i (2 * (n✝ + 1) + 1) (letOf y)) ∧ Fit i (n✝ + 1) y
  --> ⊢ (if c = true ↔ n✝ + 1 = 0 then (pv s y)⁻¹ else 0) + sl s y ^ 2 * rest i c (n✝ + 1) (In i (2 * (n✝ + 1)) (ltr y 1)) (sl s y) (TT y) = if c = true then (if Shut i then gr (n✝ + 1 + 1) s y else (pv s y)⁻¹ + sl s y ^ 2 * grI (sl s y) (TT y)) - gr (n✝ + 1) s y else gr (n✝ + 1) s y
  rename_i m ih
  --> ih : ∀ {y : Ray} {s : ℝ} {t : Prop}, Slope s y → (t ∧ In i (2 * m + 1) (letOf y)) ∧ Fit i m y → rest i c (m + 1) t s y = if c = true then (if Shut i then gr (m + 1) s y else grI s y) - gr m s y else gr m s y
  --> h : (t ∧ In i (2 * (m + 1) + 1) (letOf y)) ∧ Fit i (m + 1) y
  --> ⊢ (if c = true ↔ m + 1 = 0 then (pv s y)⁻¹ else 0) + sl s y ^ 2 * rest i c (m + 1) (In i (2 * (m + 1)) (ltr y 1)) (sl s y) (TT y) = if c = true then (if Shut i then gr (m + 1 + 1) s y else …) - gr (m + 1) s y else gr (m + 1) s y
  rw [ih o.next (fit_succ.1 h.2)]; simp only [gr]; grind

theorem ratio_mul (a b c d e : ℝ) : ratio (e * a) (e * b) c d = ratio (e * c) (e * d) a b := by unfold ratio; /-> ⊢ log (1 - e * b * c) + log (1 - e * a * d) - log (1 - e * b * d) - log (1 - e * a * c) = log (1 - e * d * a) + log (1 - e * c * b) - log (1 - e * d * b) - log (1 - e * c * a) -/ ring_nf
theorem rat_zero (h : A true = 0 ∨ B true = 0) : rat A B = 0 := by rcases h with h | h <;> simp [rat, ratio, h]

theorem tsum_ratio (o : Ok y) (h : Inc H H') (i m : ℕ) (t : Prop) : ∑' b, (if ((t ∧ In i (2 * m + 1) (letOf y)) ∧ Fit i m y) ∧ (Shut i → b = 0) then
    ENNReal.ofReal (ratio H H' (gr (m + b) 0 y) (gr (m + b + 1) 0 y)) else 0) =
    .ofReal (ratio H H' (rest i false (m + 1) t 0 y) (rest i false (m + 1) t 0 y + rest i true (m + 1) t 0 y)) := by
  by_cases c : (t ∧ In i (2 * m + 1) (letOf y)) ∧ Fit i m y
  swap
  --> c : ¬((t ∧ In i (2 * m + 1) (letOf y)) ∧ Fit i m y)
  · simp [rest_zero c, c, ratio]
  --> c : (t ∧ In i (2 * m + 1) (letOf y)) ∧ Fit i m y
  by_cases d : Shut i <;> simp [rest_fit o.slope c, eq_true c, d]
  --> d : ¬Shut i  ⊢ ∑' (b : ℕ), … = ENNReal.ofReal (ratio H H' (gr m 0 y) (grI 0 y))
  have p b := (h.ratio (o.slope.inc (m + b))).1
  --> p : ∀ (b : ℕ), 0 ≤ ratio H H' (gr (m + b) 0 y) (gr (m + b + 1) 0 y)
  suffices e : HasSum _ _ by rw [← ENNReal.ofReal_tsum_of_nonneg p e.summable, e.tsum_eq]
  --> ⊢ HasSum (fun n => ratio H H' (gr (m + n) 0 y) (gr (m + n + 1) 0 y)) (ratio H H' (gr m 0 y) (grI 0 y))
  have e := o.slope.tendsto.comp (tendsto_add_atTop_nat m)
  --> e : Tendsto ((fun x => gr x 0 y) ∘ fun a => a + m) atTop (nhds (grI 0 y))
  obtain ⟨-, a, b, -⟩ := h.pos ⟨le_rfl, (o.slope.gr_mem 0).2, o.slope.grI_half⟩
  --> a : 3 / 4 ≤ 1 - H * grI 0 y;  b : 3 / 4 ≤ 1 - H' * grI 0 y
  refine (hasSum_iff_tendsto_nat_of_nonneg p _).2 (((((((e.const_mul H).const_sub 1).log (by positivity)).const_add _).sub
    (((e.const_mul H').const_sub 1).log (by positivity))).sub_const _).congr fun n => ?_)
  --> n : ℕ
  --> ⊢ log (1 - H' * gr m 0 y) + log (1 - H * ((fun x => gr x 0 y) ∘ fun a => a + m) n) - log (1 - H' * ((fun x => gr x 0 y) ∘ fun a => a + m) n) - log (1 - H * gr m 0 y) = ∑ i ∈ Finset.range n, ratio H H' (gr (m + i) 0 y) (gr (m + i + 1) 0 y)
  induction n with
  --> ⊢ log (1 - H' * gr m 0 y) + log (1 - H * … 0) - log (1 - H' * … 0) - log (1 - H * gr m 0 y) = ∑ i ∈ Finset.range 0, …
  | zero => simp
  --> ih : log (1 - H' * gr m 0 y) + log (1 - H * ((fun x => gr x 0 y) ∘ fun a => a + m) n) - log (1 - H' * ((fun x => gr x 0 y) ∘ fun a => a + m) n) - log (1 - H * gr m 0 y) = ∑ i ∈ Finset.range n, ratio H H' (gr (m + i) 0 y) (gr (m + i + 1) 0 y)
  --> ⊢ log (1 - H' * gr m 0 y) + log (1 - H * … (n + 1)) - log (1 - H' * … (n + 1)) - log (1 - H * gr m 0 y) = ∑ i ∈ Finset.range (n + 1), …
  | succ n ih => rw [Finset.sum_range_succ, ← ih, ratio]; simp only [Function.comp, add_comm _ m, ← add_assoc]; /-> ⊢ log (1 - H' * gr m 0 y) + log (1 - H * gr (m + n + 1) 0 y) - log (1 - H' * gr (m + n + 1) 0 y) - log (1 - H * gr m 0 y) = log (1 - H' * gr m 0 y) + log (1 - H * gr (m + n) 0 y) - log (1 - H' * gr (m + n) 0 y) - log (1 - H * gr m 0 y) + (log (1 - H' * gr (m + n) 0 y) + log (1 - H * gr (m + n + 1) 0 y) - log (1 - H' * gr (m + n + 1) 0 y) - log (1 - H * gr (m + n) 0 y)) -/ ring

theorem measurable_rest {t : Ray → Prop} {f : Ray → ℝ} {g : Ray → Ray} (ht : Measurable t) (hf : Measurable f) (hg : Measurable g) :
    Measurable fun x => rest i c m (t x) (f x) (g x) := by
  induction m generalizing t f g with
  --> ⊢ Measurable fun x => rest i c 0 (t x) (f x) (g x)
  | zero => exact .ite (.const _) (.iSup fun _ => measurable_gr hf hg) measurable_const
  | succ n ih =>
    --> n : ℕ
    --> ih : ∀ {t : Ray → Prop} {f : Ray → ℝ} {g : Ray → Ray}, Measurable t → Measurable f → Measurable g → Measurable fun x => rest i c n (t x) (f x) (g x)
    --> ⊢ Measurable fun x => rest i c (n + 1) (t x) (f x) (g x)
    have a : Measurable fun x => (pv (f x) (g x))⁻¹ := by unfold pv; fun_prop
    have b := (measurable_cs.comp (measurable_TT.comp hg)).mul a
    --> b : Measurable (cs ∘ TT ∘ g * fun x => (pv (f x) (g x))⁻¹)
    exact .ite (ht.and ((measurable_ltr (In i _) 0).comp hg)).setOf ((a.ite (.const _) measurable_const).add
      ((b.pow_const 2).mul (ih ((measurable_ltr (In i _) 1).comp hg) b (measurable_TT.comp hg)))) measurable_const

theorem measurable_rat : Measurable fun y => rat (pst i k y) (fut i k True y) := by
  have (c : Bool) : Measurable (pst i k · c) := (measurable_cs.pow_const 2).mul (measurable_rest ((measurable_ltr (In i _) 1).comp measurable_rev) measurable_const (by fun_prop))
  have (c : Bool) : Measurable (fut i k True · c) := measurable_rest measurable_const measurable_const measurable_id
  unfold rat ratio; /-> ⊢ Measurable fun y => log (1 - (pst i k y false + pst i k y true) * fut i k True y false) + log (1 - pst i k y false * (fut i k True y false + fut i k True y true)) - log (1 - (pst i k y false + pst i k y true) * (fut i k True y false + fut i k True y true)) - log (1 - pst i k y false * fut i k True y false) -/ fun_prop

@[fun_prop] theorem measurable_sec : Measurable (sec i k m) :=
  .ite (measurableSet_abs_snd_lt.inter (measurable_jump (.of_discrete (s := {j | 2 * (decodeJump j).1 + (decodeJump j).2.par = m})))) measurable_rat measurable_const

theorem sec_nonneg : 0 ≤ sec i k m y := by
  unfold sec; split_ifs with h; /-> h : Ok y ∧ sectOf y = ↑m  ⊢ 0 ≤ rat (pst i k y) (fut i k True y) -/ exacts [(Inc.ratio (pst_two h.1) (rest_two h.1.slope)).1, le_rfl]

theorem Valid.mass_rat (v : Valid i) (hk : k ≠ 0) (hn : k < NN i) : mass i = .ofReal (π * r) * ∫⁻ y, .ofReal (rat (pst i k y) (fut i k True y)) ∂mu := by
  obtain ⟨k, rfl⟩ := Nat.exists_eq_add_one_of_ne_zero hk
  --> hk : k + 1 ≠ 0;  hn : k + 1 < NN i
  --> ⊢ mass i = ENNReal.ofReal (π * r) * ∫⁻ (y : Ray), ENNReal.ofReal (rat (pst i (k + 1) y) (fut i (k + 1) True y)) ∂mu
  obtain ⟨m, e⟩ := Nat.exists_eq_add_of_lt hn
  --> m : ℕ;  e : NN i = k + 1 + m + 1
  let f a b y := if Fit i (k + 1) (rev y) ∧ (Shut i → a = 0) then if ((True ∧ In (fs_rev i) (2 * m + 1) (letOf y)) ∧ Fit (fs_rev i) m y) ∧ (Shut (fs_rev i) → b = 0) then
    ENNReal.ofReal (ratio (pastG (k + a) y) (pastG (k + a + 1) y) (gr (m + b) 0 y) (gr (m + b + 1) 0 y)) else 0 else 0
  have h i m : Measurable (Fit i m) := .forall fun _ => .forall fun _ => measurable_const.imp (measurable_ltr _ _)
  have M a b : Measurable (f a b) := .ite (((h _ _).comp measurable_rev).and measurable_const).setOf
    (.ite (((measurable_const.and (measurable_ltr _ 0)).and (h _ _)).and measurable_const).setOf (by unfold ratio pastG; fun_prop) measurable_const) measurable_const
  rw [mass, wt_eq (n := k + 1 + m) fun q h => by have := v.occ_mem h; omega, lintegral_congr_ae (g := fun y => ∑' (a) (b), f a b y) (ae_abs_snd_lt.mono fun y (o : Ok y) => ?_),
    lintegral_tsum (by fun_prop)]
  --> ⊢ ENNReal.ofReal (π * r) * ∑' (a : ℕ) (b : ℕ), ∫⁻ (x : Ray), if (wordAt x (2 * (k + 1 + m + a + b) + 1), ↑a) ∈ {q | Occ i q.1 q.2} then ENNReal.ofReal (Fn (k + 1 + m + a + b + 1) x) else 0 ∂mu = ENNReal.ofReal (π * r) * ∑' (i : ℕ), ∫⁻ (a : Ray), ∑' (b : ℕ), f i b a ∂mu
  · refine congrArg _ (tsum_congr fun a => (tsum_congr fun b => ?_).trans (lintegral_tsum (by fun_prop)).symm)
    --> a b : ℕ  ⊢ … = ∫⁻ (a_1 : Ray), f a b a_1 ∂mu
    refine (lintegral_congr_ae (ae_abs_snd_lt.mono fun x (o : Ok x) => ?_)).trans ((measurePreserving_TT.iterate (k + a + 1)).lintegral_comp (M a b))
    --> x : Ray;  o : Ok x  ⊢ (if … then … else 0) = f a b (TT^[k + a + 1] x)
    simp only [f, Set.mem_setOf_eq, v.occ_iff o e, on_iff (o.iter a) e, ← o.Fn_eq, ← Function.iterate_add_apply, add_right_comm k 1 a, ← ite_and]
    exact if_congr (by simp only [true_and]; exact and_and_and_comm) (by congr 2; omega) rfl
  --> y : Ray;  o : Ok y
  --> ⊢ ENNReal.ofReal (rat (pst i (k + 1) y) (fut i (k + 1) True y)) = (fun y => ∑' (a : ℕ) (b : ℕ), f a b y) y
  have p := rest_two (i := fs_rev i) (m := m + 1) (t := True) o.slope
  --> p : Two fun x => rest (fs_rev i) x (m + 1) True 0 y
  simp only [rat, pst, fut, ← mul_add, show NN i - (k + 1) = m + 1 by omega]
  rw [ratio_mul, ← tsum_ratio o.back.next (Inc.mul p (sq_nonneg _) (cs_sq_le y))]
  refine tsum_congr fun a => ?_
  --> a : ℕ  ⊢ (long)
  simp only [f, fit_succ]
  split
  --> h✝ : ((In i (2 * (k + 1)) (ltr (rev y) 1) ∧ In i (2 * k + 1) (letOf (TT (rev y)))) ∧ Fit i k (TT (rev y))) ∧ (Shut i → a = 0)
  --> ⊢ (long)
  exacts [(tsum_ratio o ((o.back.next.slope.inc _).mul (sq_nonneg _) (cs_sq_le y)) _ _ _ |>.trans (congrArg _ (ratio_mul ..))).symm.trans (by congr!), tsum_zero.symm]

theorem Like.rest_eq (a : Like 0 x y) (o : Ok x) : rest i c m t s y = rest i c m t s x := by
  induction m generalizing t s x y with
  --> ⊢ rest i c 0 t s y = rest i c 0 t s x
  | zero => simp only [rest, grI, a.gr_eq o]
  --> n : ℕ;  ih : ∀ {x y : Ray} {s : ℝ} {t : Prop}, Like 0 x y → Ok x → rest i c n t s y = rest i c n t s x
  --> ⊢ rest i c (n + 1) t s y = rest i c (n + 1) t s x
  | succ n ih => simp only [rest, sl, pv, a.len_eq, a.phi_eq, (a.next o).phi_eq, ih (a.next o) o.next, a.ltr_eq o, a.let_eq o, flp_zero]

theorem on_of_rat (o : Ok y) (hk : k ≠ 0) (hn : k < NN i) (h : rat (pst i k y) (fut i k True y) ≠ 0) : ∃ x, Ok x ∧ On i x ∧ TT^[k] x = y := by
  obtain ⟨x, p, rfl⟩ := Set.SurjOn.iterate (f := TT) (s := {x | Ok x}) (fun y (o : Ok y) => ⟨_, o.back.next.back, by rw [TT_rev_TT, rev_rev]⟩) k o
  --> x : Ray;  p : x ∈ {x | Ok x};  o : Ok (TT^[k] x)
  --> h : rat (pst i k (TT^[k] x)) (fut i k True (TT^[k] x)) ≠ 0
  --> ⊢ ∃ x_1, Ok x_1 ∧ On i x_1 ∧ TT^[k] x_1 = TT^[k] x
  obtain ⟨k, rfl⟩ := Nat.exists_eq_add_one_of_ne_zero hk
  --> hk : k + 1 ≠ 0;  hn : k + 1 < NN i;  o : Ok (TT^[k + 1] x)
  --> h : rat (pst i (k + 1) (TT^[k + 1] x)) (fut i (k + 1) True (TT^[k + 1] x)) ≠ 0
  --> ⊢ ∃ x_1, Ok x_1 ∧ On i x_1 ∧ TT^[k + 1] x_1 = TT^[k + 1] x
  obtain ⟨m, e⟩ := Nat.exists_eq_add_of_lt hn
  --> m : ℕ;  e : NN i = k + 1 + m + 1
  refine ⟨x, p, (on_iff p e).2 ⟨?_, ?_⟩, rfl⟩ <;> refine by_contra fun c => h (rat_zero ?_)
  --> c : ¬Fit i (k + 1) (rev (TT^[k + 1] x))
  --> ⊢ pst i (k + 1) (TT^[k + 1] x) true = 0 ∨ fut i (k + 1) True (TT^[k + 1] x) true = 0
  · exact .inl (mul_eq_zero_of_right _ (rest_zero (mt fit_succ.2 c)))
  --> c : ¬(In (fs_rev i) (2 * m + 1) (letOf (TT^[k + 1] x)) ∧ Fit (fs_rev i) m (TT^[k + 1] x))
  --> ⊢ pst i (k + 1) (TT^[k + 1] x) true = 0 ∨ fut i (k + 1) True (TT^[k + 1] x) true = 0
  rw [fut, show NN i - (k + 1) = m + 1 by omega]; /-> ⊢ pst i (k + 1) (TT^[k + 1] x) true = 0 ∨ rest (fs_rev i) true (m + 1) True 0 (TT^[k + 1] x) = 0 -/ exact .inr (rest_zero (by rwa [true_and]))

theorem On.flight (h : On i x) (hn : k < NN i) : In i (2 * k + 1) (letOf (TT^[k] x)) := by
  rw [← ltr.eq_1, ltr_iter, zero_add]; /-> ⊢ In i (2 * k + 1) (ltr x (2 * k)) -/ exact h _ (by omega)

theorem Valid.mass_sec (v : Valid i) (hk : k ≠ 0) (hn : k < NN i) (h : ∀ l : Letter, l.isFlight → In i (2 * k + 1) l → l.par = m) :
    mass i = ∫⁻ y, .ofReal (sec i k m y) := by
  rw [v.mass_rat hk hn, lintegral_congr_ae (g := fun y => ∑ q ∈ .range 4, .ofReal (sec i k m ((sym 0 q).ray y))) (ae_abs_snd_lt.mono fun y (o : Ok y) => ?_),
    lintegral_finset_sum _ fun q _ => by exact (measurable_sec.comp (Symm.measurePreserving_ray _).1).ennreal_ofReal]
  --> ⊢ ENNReal.ofReal (π * r) * ∑ b ∈ Finset.range 4, ∫⁻ (a : Ray), ENNReal.ofReal (sec i k m ((sym 0 ↑b).ray a)) ∂mu = …
  · simp only [Symm.lintegral_comp _ fun y => .ofReal (sec i k m y)]
    --> ⊢ ENNReal.ofReal (π * r) * ∑ x ∈ Finset.range 4, ∫⁻ (x : Ray), ENNReal.ofReal (sec i k m x) ∂mu = ∫⁻ (x : Ray), ENNReal.ofReal (sec i k m x)
    have := pi_pos
    --> this : 0 < π
    rw [Finset.sum_const, Finset.card_range, lintegral_mu, ← smul_mul_assoc, ← mul_assoc, ← ENNReal.ofReal_nsmul,
      setLIntegral_eq_of_support_subset (s := {x : Ray | Ok x}) (Function.support_subset_iff'.2 fun y (c : ¬Ok y) => by simp [sec, c]), r_eq, ← ENNReal.ofReal_mul (by positivity),
      ENNReal.ofReal_eq_one.2 (by rw [nsmul_eq_mul]; field), one_mul]
  --> y : Ray;  o : Ok y
  --> ⊢ ENNReal.ofReal (rat (pst i k y) (fut i k True y)) = (fun y => ∑ q ∈ Finset.range 4, ENNReal.ofReal (sec i k m ((sym 0 ↑q).ray y))) y
  have e (q : ℕ) : sec i k m ((sym 0 q).ray y) = if (2 * q + sectOf y) % 8 = m then rat (pst i k y) (fut i k True y) else 0 := by
    have a : Like 0 y _ := ⟨q, rfl⟩
    --> a : Like 0 y ((sym 0 ↑q).ray y)
    simp [sec, a.ok o, (o.sym 0 q).2.1, rat, pst, fut, a.rest_eq o, (a.back.next o.back).rest_eq o.back.next, a.back.ltr_eq o.back, a.phi_eq]
  simp only [e]
  --> ⊢ … = ∑ x ∈ Finset.range 4, ENNReal.ofReal (if (2 * ↑x + sectOf y) % 8 = ↑m then rat (pst i k y) (fut i k True y) else 0)
  by_cases c : rat (pst i k y) (fut i k True y) = 0
  --> c : rat (pst i k y) (fut i k True y) = 0
  · simp [c]
  --> c : ¬rat (pst i k y) (fut i k True y) = 0
  obtain ⟨x, -, a, b⟩ := on_of_rat o hk hn c
  --> x : Ray;  a : On i x;  b : TT^[k] x = y
  have := sectOf_mod.trans (h _ o.leg.1 (b ▸ a.flight hn))
  --> this : sectOf y % 2 = ↑m
  rw [Finset.sum_eq_single_of_mem ((m - sectOf y) / 2 % 4).toNat (Finset.mem_range.2 (by omega)) fun q a b => by
    --> q : ℕ;  a : q ∈ Finset.range 4;  b : q ≠ ((↑m - sectOf y) / 2 % 4).toNat
    --> ⊢ ENNReal.ofReal (if (2 * ↑q + sectOf y) % 8 = ↑m then rat (pst i k y) (fut i k True y) else 0) = 0
    rw [if_neg (by have := Finset.mem_range.1 a; omega), ENNReal.ofReal_zero], if_pos (by omega)]
end Fine
end L
end
end

section -- L.Fine.Arc
/-! # One-sided arithmetic, Taylor bounds, and affine forms. -/

set_option autoImplicit false
set_option maxHeartbeats 200000

noncomputable section
namespace L.Fine
open Real Numerics Fx

scoped notation:max "wv " a:max => ((a : ℕ) : ℝ) / 2 ^ 60
/-- `linarith`, after splitting each `|a| ≤ b`. -/
scoped macro "abl" "[" h:term,* "]" : tactic => do
  let t ← h.getElems.foldrM (fun a b => `(And.intro $a $b)) (← `(trivial))
  `(tactic| (have H := $t; (try simp only [abs_le, Nat.cast_add, Nat.cast_mul, Nat.cast_pow, Nat.cast_ofNat, Nat.cast_one, Nat.cast_zero,
    fv_add, fv_sub, fv_neg, fv_diff, fv_nat, fv_muln, fv_one, cast_fx_mag] at H ⊢); lin [H]))

def Le (sg : ℕ) (a b : ℝ) : Prop := if sg = 0 then b ≤ a else a ≤ b
def Ap (sg : ℕ) (x : ℝ) (n : ℕ) : Prop := 0 ≤ x ∧ Le sg x (wv n)
/-- The direction `β` is within `e` of `(c, s)`, turned by `δ`. -/
def Dir (β : Angle) (c s e δ : ℝ) : Prop := |c - cc (β - δ)| ≤ e ∧ |s - ss (β - δ)| ≤ e
def Cone (a : ℝ) (U W u w : ℕ) (δ σ : ℝ) : Prop := |a| ≤ 1 ∧ |δ - a * wv U| ≤ wv u ∧ |σ - a * wv W - (δ - a * wv U)| ≤ wv w - wv u

variable {sg a b n U W u w l R : ℕ} {x y z t c s e δ σ T φ ψ h : ℝ} {β : Angle}

theorem mulb (a : |x| ≤ y) (b : |z| ≤ t) : |x * z| ≤ y * t := norm_mul_le_of_le (α := ℝ) a b
theorem nn (a : ℕ) : (0 : ℝ) ≤ a := a.cast_nonneg
theorem ab (x : ℝ) : |x| ≤ |x| := le_rfl
theorem ndiv (a n : ℕ) : (a : ℝ) / n - 1 < (a / n : ℕ) ∧ (a / n : ℕ) ≤ (a : ℝ) / n := cast_ndiv a n
theorem cast_tsub (a b : ℕ) : (a - b : ℕ) = max (a - b : ℝ) 0 := by rcases le_total a b with h | h <;> simp [h]
theorem nsub (a b : ℕ) : (a - b : ℝ) ≤ (a - b : ℕ) := by simp [cast_tsub]
theorem up_le (h : x ≤ wv a) (k : y ≤ wv b) (p : 0 ≤ y := by positivity) : x * y ≤ wv (fs_up a b) := by
  grw [h, k, fs_up]; /-> ⊢ ↑a / 2 ^ 60 * (↑b / 2 ^ 60) ≤ ↑(fx_umul a b + 1) / 2 ^ 60 -/ abl [cast_fx_umul a b]
theorem hat_le (d : ℕ) (h : x ≤ wv a) (k : y ≤ wv b) (p : 0 ≤ y := by positivity) (e : d * (2 ^ 60 / d) = 2 ^ 60 := by rfl) : x * y ≤ wv (fs_hat d a b) := by
  grw [h, k, fs_hat]; generalize 2 ^ 60 / d = c at e ⊢
  --> c : ℕ;  e : d * c = 2 ^ 60  ⊢ ↑a / 2 ^ 60 * (↑b / 2 ^ 60) ≤ ↑((a / d + 1) * (b / c + 1)) / 2 ^ 60
  obtain ⟨u, v⟩ := CanonicallyOrderedAdd.mul_pos.1 ((Nat.two_pow_pos _).trans_eq e.symm)
  --> u : 0 < d;  v : 0 < c
  have := Nat.mul_le_mul (Nat.lt_mul_div_succ a u).le (Nat.lt_mul_div_succ b v).le
  --> this : a * b ≤ d * (a / d + 1) * (c * (b / c + 1))
  rw [mul_mul_mul_comm, e] at this; /-> this : a * b ≤ 2 ^ 60 * ((a / d + 1) * (b / c + 1)) -/ abl [Nat.cast_le (α := ℝ).2 this]
theorem over_eq : fs_over a n = a / n := by rcases n with _ | _ | n <;> simp [fs_over]
theorem turn_eq : fs_turn a n b = (a + if n % 2 = 0 then b else 7 * b) % 8 := by rcases n.mod_two_eq_zero_or_one with h | h <;> simp [fs_turn, h, mul_comm]
theorem divn_near (a n : ℕ) : |fv (fs_divn a n) - fv a / n| ≤ 1 / 2 ^ 60 := by
  unfold fs_divn; split_ifs with c; simp [c]; /-> c : ¬n = 1  ⊢ |fv (fx_divn a n) - fv a / ↑n| ≤ 1 / 2 ^ 60 -/ apply fv_divn
theorem mul_near (a b : ℕ) : (a : ℝ) * b / 2 ^ 32 - 1 < fs_mul a b ∧ fs_mul a b ≤ (a : ℝ) * b / 2 ^ 32 := by
  have e (a b : ℕ) : a * b / 2 ^ 32 = a * (b / 2 ^ 32) + a * (b % 2 ^ 32) / 2 ^ 32 := by
    rw [← Nat.mul_add_div (by norm_num), mul_left_comm, ← mul_add, Nat.div_add_mod]
  rw [fs_mul, ← e, mul_comm _ b, mul_comm _ b, ← e]; /-> ⊢ ↑a * ↑b / 2 ^ 32 - 1 < ↑(b * a / 2 ^ 32) ∧ ↑(b * a / 2 ^ 32) ≤ ↑a * ↑b / 2 ^ 32 -/ abl [ndiv (b * a) (2 ^ 32)]
theorem pos_near (h : |fv a - x| ≤ e) (p : 0 ≤ x) : |wv (fx_pos a) - x| ≤ e := by
  simpa [p] using (abs_max_sub_max_le_abs _ _ 0).trans h
theorem sqrt_near (a : ℕ) : |fv (fs_sqrt a) - √(fv a)| ≤ 8 / 2 ^ 60 := by
  have e : √(fv a) = √(fx_pos a / 2 ^ 60) := by simp [sqrt_monotone.map_max]
  unfold fs_sqrt; extract_lets p k n g h j r s t; clear_value j k; clear h g
  --> p k n j r s t : ℕ
  --> ⊢ |fv (if p = 0 then 0 else if n < 2 ^ 62 ∧ 2 ^ 28 ≤ j ∧ j < 2 ^ 31 ∧ r ≤ fw_shl (fw_add j 1) 2 then t else fs_never a) - √(fv a)| ≤ 8 / 2 ^ 60
  split_ifs with h h
  --> h : p = 0  ⊢ |fv 0 - √(fv a)| ≤ 8 / 2 ^ 60
  · norm_num [e, show fx_pos a = 0 from h, -cast_fx_pos]
  --> h✝ : ¬p = 0;  h : n < 2 ^ 62 ∧ 2 ^ 28 ≤ j ∧ j < 2 ^ 31 ∧ r ≤ fw_shl (fw_add j 1) 2
  --> ⊢ |fv t - √(fv a)| ≤ 8 / 2 ^ 60
  · obtain ⟨hn, l, u, h⟩ := h
    --> hn : n < 2 ^ 62;  l : 2 ^ 28 ≤ j;  u : j < 2 ^ 31;  h : r ≤ fw_shl (fw_add j 1) 2
    have J := Rep.nat j
    --> J : Fx.Rep j ↑j
    have R : Rep r _ := (Rep.nat n).sub (J.mulu J)
    --> R : Fx.Rep r (↑n - ↑j * ↑j)
    have b := ((J.add (.nat 1)).shl 2).eq
    --> b : ↑(fw_shl (fw_add j 1) 2) = (↑j + ↑1) * 2 ^ 2
    have jj := Nat.mul_self_le_mul_self u.le
    --> jj : j * j ≤ 2 ^ 31 * 2 ^ 31
    obtain ⟨hr, r4⟩ : n = j * j + r ∧ r ≤ 4 * j + 4 := by unfold Fx.Rep at R; zify at jj ⊢; have := mul_self_nonneg (j : ℤ); /-> R : ↑r = (↑n - ↑j * ↑j) % 2 ^ 64;  jj : ↑j * ↑j ≤ 2 ^ 31 * 2 ^ 31;  this : 0 ≤ ↑j * ↑j  ⊢ ↑n = ↑j * ↑j + ↑r ∧ ↑r ≤ 4 * ↑j + 4 -/ omega
    have d := And.intro (Nat.div_add_mod' (r * 2 ^ 29) j) (Nat.mod_lt (r * 2 ^ 29) (show 0 < j by omega))
    --> d : r * 2 ^ 29 / j * j + r * 2 ^ 29 % j = r * 2 ^ 29 ∧ r * 2 ^ 29 % j < j
    have hs : s = j * 2 ^ 30 + r * 2 ^ 29 / j := by
      have := ((Rep.nat r).shl 29).eq
      --> this : ↑(fw_shl r 29) = ↑r * 2 ^ 29
      have := Nat.div_le_self (r * 2 ^ 29) j
      --> this : r * 2 ^ 29 / j ≤ r * 2 ^ 29
      unfold s; rw [show fw_shl r 29 = r * 2 ^ 29 by omega]
      --> ⊢ fw_add (fw_shl j 30) (r * 2 ^ 29 / j) = j * 2 ^ 30 + r * 2 ^ 29 / j
      generalize r * 2 ^ 29 / j = q at *
      --> q : ℕ;  d : q * j + r * 2 ^ 29 % j = r * 2 ^ 29 ∧ r * 2 ^ 29 % j < j;  this : q ≤ r * 2 ^ 29
      --> ⊢ fw_add (fw_shl j 30) q = j * 2 ^ 30 + q
      exact_mod_cast ((J.shl 30).add (.nat q)).eq
    have ht : t = s / 2 ^ k := by by_cases c : k = 0 <;> simp [t, c]
    have T := And.intro (Nat.div_add_mod' s (2 ^ k)) (Nat.succ_le_of_lt (Nat.mod_lt s k.two_pow_pos))
    --> T : s / 2 ^ k * 2 ^ k + s % 2 ^ k = s ∧ (s % 2 ^ k).succ ≤ 2 ^ k
    rw [fv_small (by have := Nat.div_le_self (r * 2 ^ 29) j; have := Nat.div_le_self s (2 ^ k); omega), ht]
    --> ⊢ |↑(s / 2 ^ k) / 2 ^ 60 - √(fv a)| ≤ 8 / 2 ^ 60
    obtain ⟨x, X⟩ : ∃ x, x = √(fv a) * 2 ^ 30 * 2 ^ k := ⟨_, rfl⟩
    have x0 : 0 ≤ x := by rw [X]; /-> ⊢ 0 ≤ √(fv a) * 2 ^ 30 * 2 ^ k -/ positivity
    have x2 : x ^ 2 = n := by rw [X, mul_pow, mul_pow, e, sq_sqrt (by positivity)]; simp only [n, p, fw_pow_eq]; push_cast; /-> ⊢ ↑(fx_pos a) / 2 ^ 60 * (2 ^ 30) ^ 2 * (2 ^ k) ^ 2 = ↑(fx_pos a) * 2 ^ (2 * k) -/ ring
    clear_value t s r n
    generalize r * 2 ^ 29 / j = q, r * 2 ^ 29 % j = v, s / 2 ^ k = t', s % 2 ^ k = w at d hs T ⊢
    --> q v t' w : ℕ;  d : q * j + v = r * 2 ^ 29 ∧ v < j;  hs : s = j * 2 ^ 30 + q
    --> T : t' * 2 ^ k + w = s ∧ w.succ ≤ 2 ^ k  ⊢ |↑t' / 2 ^ 60 - √(fv a)| ≤ 8 / 2 ^ 60
    rify at hr r4 d hs T l
    --> hr : ↑n = ↑j * ↑j + ↑r;  r4 : ↑r ≤ 4 * ↑j + 4;  d : ↑q * ↑j + ↑v = ↑r * 2 ^ 29 ∧ ↑v < ↑j
    --> hs : ↑s = ↑j * 2 ^ 30 + ↑q;  T : ↑t' * 2 ^ k + ↑w = ↑s ∧ ↑w + 1 ≤ 2 ^ k;  l : 2 ^ 28 ≤ ↑j
    have j0 : (0 : ℝ) < j := by linarith only [l]
    have N (m : ℕ) : (0 : ℝ) ≤ m := m.cast_nonneg
    have lo : j ≤ x := le_of_sq_le_sq (by linarith only [x2, hr, N r]) x0
    have hi : x ≤ j + 2 := le_of_sq_le_sq (by linarith only [x2, hr, r4]) (by positivity)
    have A : x * 2 ^ 30 - 1 ≤ s := le_of_mul_le_mul_right (by rw [hs]; linarith only [d.1, d.2, x2, hr, sq_nonneg (x - j)]) j0
    have B : s ≤ x * 2 ^ 30 + 8 := le_of_mul_le_mul_right (by
      --> ⊢ ↑s * ↑j ≤ (x * 2 ^ 30 + 8) * ↑j
      rw [hs]; linarith only [d.1, N v, x2, hr, l, hi, mul_nonneg (sub_nonneg.2 lo) (sub_nonneg.2 hi)]) j0
    have K : (1 : ℝ) ≤ 2 ^ k := one_le_pow₀ one_le_two
    refine abs_le.2 ⟨?_, ?_⟩ <;> apply le_of_mul_le_mul_right _ (one_pos.trans_le K) <;> linarith only [A, B, X, K, T.1, T.2, N w]
  --> h✝ : ¬p = 0;  h : ¬(n < 2 ^ 62 ∧ 2 ^ 28 ≤ j ∧ j < 2 ^ 31 ∧ r ≤ fw_shl (fw_add j 1) 2)
  --> ⊢ |fv (fs_never a) - √(fv a)| ≤ 8 / 2 ^ 60
  · exact fv_sqrt a
theorem pos_ge (a : ℕ) : fv a ≤ wv (fx_pos a) := by simp

@[simp] theorem le_zero : Le 0 x y ↔ y ≤ x := .rfl
@[simp] theorem le_succ : Le (sg + 1) x y ↔ x ≤ y := .rfl
theorem le_flip : Le (1 - sg) x y ↔ Le sg y x := by cases sg <;> simp
theorem Le.rfl : Le sg x x := by simp [Le]
theorem Le.trans (a : Le sg x y) (b : Le sg y z) : Le sg x z := by cases sg; /-> a : Le 0 x y;  b : Le 0 y z  ⊢ Le 0 x z -/ exacts [le_trans b a, le_trans a b]
theorem Le.add (a : Le sg x y) (b : Le sg z t) : Le sg (x + z) (y + t) := by cases sg <;> exact add_le_add a b
theorem Le.scale (a : Le sg x y) (c : ℝ) (e : t - z = c * (y - x) := by push_cast; ring) (p : 0 ≤ c := by positivity) : Le sg z t := by
  cases sg <;> have := mul_le_mul_of_nonneg_left a p <;> change _ ≤ _ <;> linarith

namespace Ap
theorem cast (h : Ap sg x a) (e : x = y := by push_cast; ring) (f : a = b := by omega) : Ap sg y b := e ▸ f ▸ h
theorem nat (a : ℕ) : Ap sg (wv a) a := ⟨by positivity, .rfl⟩
theorem zero : Ap sg 0 0 := (nat 0).cast
theorem one : Ap sg 1 (2 ^ 60) := (nat (2 ^ 60)).cast
theorem add (h : Ap sg x a) (k : Ap sg y b) : Ap sg (x + y) (a + b) := ⟨add_nonneg h.1 k.1, (h.2.add k.2).scale 1⟩
theorem mul (h : Ap sg x a) (k : Ap sg y b) : Le sg (x * y) (wv a * wv b) := by
  cases sg; /-> h : Ap 0 x a;  k : Ap 0 y b  ⊢ Le 0 (x * y) (↑a / 2 ^ 60 * (↑b / 2 ^ 60)) -/ exacts [mul_le_mul h.2 k.2 (by positivity) h.1, mul_le_mul h.2 k.2 k.1 (by positivity)]
theorem times (h : Ap sg x a) (k : Ap sg y b) : Ap sg (x * y) (fs_times sg a b) := by
  refine ⟨mul_nonneg h.1 k.1, (h.mul k).trans ?_⟩
  --> ⊢ Le sg (↑a / 2 ^ 60 * (↑b / 2 ^ 60)) (↑(fs_times sg a b) / 2 ^ 60)
  have := cast_fx_umul a b
  --> this : ↑a * ↑b / 2 ^ 60 - 1 < ↑(fx_umul a b) ∧ ↑(fx_umul a b) ≤ ↑a * ↑b / 2 ^ 60
  rcases sg with _ | sg
  --> h : Ap 0 x a;  k : Ap 0 y b  ⊢ Le 0 (↑a / 2 ^ 60 * (↑b / 2 ^ 60)) (↑(fs_times 0 a b) / 2 ^ 60)
  · rw [fs_times, le_zero, Nat.zero_min]; /-> ⊢ ↑(fx_umul a b + 0) / 2 ^ 60 ≤ ↑a / 2 ^ 60 * (↑b / 2 ^ 60) -/ abl [this]
  --> h : Ap (sg + 1) x a;  k : Ap (sg + 1) y b
  --> ⊢ Le (sg + 1) (↑a / 2 ^ 60 * (↑b / 2 ^ 60)) (↑(fs_times (sg + 1) a b) / 2 ^ 60)
  rcases b with _ | b
  --> this : ↑a * ↑0 / 2 ^ 60 - 1 < ↑(fx_umul a 0) ∧ ↑(fx_umul a 0) ≤ ↑a * ↑0 / 2 ^ 60;  k : Ap (sg + 1) y 0
  --> ⊢ Le (sg + 1) (↑a / 2 ^ 60 * (↑0 / 2 ^ 60)) (↑(fs_times (sg + 1) a 0) / 2 ^ 60)
  · simp; /-> ⊢ 0 ≤ ↑(fs_times (sg + 1) a 0) / 2 ^ 60 -/ positivity
  --> this : ↑a * ↑(b + 1) / 2 ^ 60 - 1 < ↑(fx_umul a (b + 1)) ∧ ↑(fx_umul a (b + 1)) ≤ ↑a * ↑(b + 1) / 2 ^ 60
  --> k : Ap (sg + 1) y (b + 1)
  --> ⊢ Le (sg + 1) (↑a / 2 ^ 60 * (↑(b + 1) / 2 ^ 60)) (↑(fs_times (sg + 1) a (b + 1)) / 2 ^ 60)
  rw [fs_times, le_succ, Nat.add_min_add_right]; /-> ⊢ ↑a / 2 ^ 60 * (↑(b + 1) / 2 ^ 60) ≤ ↑(fx_umul a (b + 1) + (min sg b + 1)) / 2 ^ 60 -/ abl [this, nn (min sg b)]
theorem mono (h : Ap sg x a) (k : (sg = 0 → b ≤ a) ∧ (sg ≠ 0 → a ≤ b)) : Ap sg x b := ⟨h.1, h.2.trans <| by cases sg <;> simp at k ⊢ <;> gcongr⟩
theorem rough (h : Ap sg x a) (k : Ap sg y b) : Ap sg (x * y) (fs_rough sg a b) := by
  have := (h.mono (b := (a / 2 ^ 29 + sg) * 2 ^ 29) (by omega)).mul (k.mono (b := (b / 2 ^ 28 + sg) * 2 ^ 28) (by omega))
  --> this : Le sg (x * y) (↑((a / 2 ^ 29 + sg) * 2 ^ 29) / 2 ^ 60 * (↑((b / 2 ^ 28 + sg) * 2 ^ 28) / 2 ^ 60))
  refine ⟨mul_nonneg h.1 k.1, this.trans ?_⟩
  --> ⊢ Le sg (↑((a / 2 ^ 29 + sg) * 2 ^ 29) / 2 ^ 60 * (↑((b / 2 ^ 28 + sg) * 2 ^ 28) / 2 ^ 60)) (↑(fs_rough sg a b) / 2 ^ 60)
  have := ndiv ((a / 2 ^ 29 + sg) * (b / 2 ^ 28 + sg)) 8
  --> this : ↑((a / 2 ^ 29 + sg) * (b / 2 ^ 28 + sg)) / ↑8 - 1 < ↑((a / 2 ^ 29 + sg) * (b / 2 ^ 28 + sg) / 8) ∧ ↑((a / 2 ^ 29 + sg) * (b / 2 ^ 28 + sg) / 8) ≤ ↑((a / 2 ^ 29 + sg) * (b / 2 ^ 28 + sg)) / ↑8
  rw [fs_rough]; rcases sg with _ | sg <;> change _ ≤ _
  --> h : Ap 0 x a;  k : Ap 0 y b
  --> this✝ : Le 0 (x * y) (↑((a / 2 ^ 29 + 0) * 2 ^ 29) / 2 ^ 60 * (↑((b / 2 ^ 28 + 0) * 2 ^ 28) / 2 ^ 60))
  --> this : ↑((a / 2 ^ 29 + 0) * (b / 2 ^ 28 + 0)) / ↑8 - 1 < ↑((a / 2 ^ 29 + 0) * (b / 2 ^ 28 + 0) / 8) ∧ ↑((a / 2 ^ 29 + 0) * (b / 2 ^ 28 + 0) / 8) ≤ ↑((a / 2 ^ 29 + 0) * (b / 2 ^ 28 + 0)) / ↑8
  --> ⊢ ↑((a / 2 ^ 29 + 0) * (b / 2 ^ 28 + 0) / 8 + 0) / 2 ^ 60 ≤ ↑((a / 2 ^ 29 + 0) * 2 ^ 29) / 2 ^ 60 * (↑((b / 2 ^ 28 + 0) * 2 ^ 28) / 2 ^ 60)
  exacts [by abl [this], by abl [this, nn sg]]
theorem ite {p : Prop} [Decidable p] (h : Ap sg x a) (k : Ap sg y b) : Ap sg (if p then x else y) (if p then a else b) := by split <;> assumption
theorem pm (p : 0 ≤ x) (h : |wv a - x| ≤ wv b) : Ap sg x (fs_pm sg a b) := ⟨p, by
  --> ⊢ Le sg x (↑(fs_pm sg a b) / 2 ^ 60)
  cases sg <;> simp [fs_pm, cast_tsub, div_le_iff₀, p] <;> abl [h]⟩
theorem clip (h : Ap sg x a) (k : x ≤ wv b) : Ap sg x (min a b) := ⟨h.1, by
  --> ⊢ Le sg x (↑(min a b) / 2 ^ 60)
  rw [Nat.cast_min, ← min_div_div_right (by norm_num)]; cases sg; /-> h : Ap 0 x a  ⊢ Le 0 x (min (↑a / 2 ^ 60) (↑b / 2 ^ 60)) -/ exacts [min_le_of_left_le h.2, le_min h.2 k]⟩
theorem muln (h : Ap sg x a) (n : ℕ) : Ap sg (x * n) (a * n) := ⟨mul_nonneg h.1 (nn n), h.2.scale n⟩
theorem divn (h : Ap sg x a) (n : ℕ) : Ap sg (x / n) (a / n + sg) := ⟨div_nonneg h.1 (nn n), .trans (y := wv a / n) (h.2.scale (1 / n)) <| by
  --> ⊢ Le sg (↑a / 2 ^ 60 / ↑n) (↑(a / n + sg) / 2 ^ 60)
  rw [div_right_comm]; rcases sg with _ | sg <;> change _ ≤ _
  --> h : Ap 0 x a  ⊢ ↑(a / n + 0) / 2 ^ 60 ≤ ↑a / ↑n / 2 ^ 60
  exacts [by abl [ndiv a n], by abl [ndiv a n, nn sg]]⟩
theorem sub (h : Ap sg x a) (p : x ≤ 1) : Ap (1 - sg) (1 - x) (2 ^ 60 - a) := ⟨sub_nonneg.2 p, by
  --> ⊢ Le (1 - sg) (1 - x) (↑(2 ^ 60 - a) / 2 ^ 60)
  have := h.2; rw [le_flip, cast_tsub]; /-> this : Le sg x (↑a / 2 ^ 60)  ⊢ Le sg (max (↑(2 ^ 60) - ↑a) 0 / 2 ^ 60) (1 - x) -/ cases sg <;> simp [div_le_iff₀, le_div_iff₀, p] at this ⊢ <;> (try left) <;> linarith⟩
theorem cos (h : Ap (1 - sg) x a) : Ap sg √(1 - x ^ 2) (fs_cos sg a) := by
  refine ⟨sqrt_nonneg _, .trans ?_ (pm (sqrt_nonneg _) (pos_near (sqrt_near _) (sqrt_nonneg _))).2⟩
  --> ⊢ Le sg √(1 - x ^ 2) √(fv (fx_diff (2 ^ 60) (fs_times (1 - sg) a a)))
  have := le_flip.1 (h.times h).2
  --> this : Le sg (↑(fs_times (1 - sg) a a) / 2 ^ 60) (x * x)
  cases sg <;> apply sqrt_le_sqrt <;> change _ ≤ _ at this <;> abl [this]
theorem amp (h : Ap sg |x| a) (n : ℕ) : Ap (1 - sg) √(25 / 16 - x * x / (n * n + 1 : ℕ)) (fs_amp sg n a) := by
  refine ⟨sqrt_nonneg _, .trans ?_ (pm (sqrt_nonneg _) (pos_near (sqrt_near _) (sqrt_nonneg _))).2⟩
  --> ⊢ Le (1 - sg) √(25 / 16 - x * x / ↑(n * n + 1)) √(fv (fx_diff (25 * 2 ^ 56) (fs_times sg a a / (n * n + 1) + sg)))
  have := abs_mul_abs_self x ▸ ((h.times h).divn (n * n + 1)).2
  --> this : Le sg (x * x / ↑(n * n + 1)) (↑(fs_times sg a a / (n * n + 1) + sg) / 2 ^ 60)
  rw [le_flip]; /-> ⊢ Le sg √(fv (fx_diff (25 * 2 ^ 56) (fs_times sg a a / (n * n + 1) + sg))) √(25 / 16 - x * x / ↑(n * n + 1)) -/ cases sg <;> apply sqrt_le_sqrt <;> change _ ≤ _ at this <;> abl [this]
theorem ratio (h : Ap sg x a) (l : a ≤ b ∧ 0 < b) : Ap sg (n * x / b) (fs_ratio sg n a b) := by
  refine ⟨by have := h.1; positivity, .trans (y := wv n * (a / b)) (h.2.scale (n / b)) ?_⟩
  --> ⊢ Le sg (↑n / 2 ^ 60 * (↑a / ↑b)) (↑(fs_ratio sg n a b) / 2 ^ 60)
  unfold fs_ratio; split_ifs with c
  --> c : b ≤ a  ⊢ Le sg (↑n / 2 ^ 60 * (↑a / ↑b)) (↑n / 2 ^ 60)
  · rw [l.1.antisymm c, div_self (mod_cast l.2.ne'), mul_one]; /-> ⊢ Le sg (↑n / 2 ^ 60) (↑n / 2 ^ 60) -/ exact .rfl
  --> c : ¬b ≤ a
  --> ⊢ Le sg (↑n / 2 ^ 60 * (↑a / ↑b)) (↑(fs_times sg n (fs_pm sg (fx_pos (fx_div (fx_nat a) (fx_nat b))) 16)) / 2 ^ 60)
  have := fv_div (fx_nat a) (fx_nat b)
  --> this : |fv (fx_div (fx_nat a) (fx_nat b)) - fv (fx_nat a) / fv (fx_nat b)| ≤ 16 / 2 ^ 60
  rw [fv_nat, fv_nat, div_div_div_cancel_right₀ (by norm_num)] at this
  --> this : |fv (fx_div (fx_nat a) (fx_nat b)) - ↑a / ↑b| ≤ 16 / 2 ^ 60
  exact ((nat n).times (pm (by positivity) (pos_near this (by positivity)))).2
end Ap

theorem Ok.cs_eq {x : Ray} (o : Ok x) : cs x = √(1 - |sn x| ^ 2) := by rw [sq_abs, ← o.sq, add_sub_cancel_left, sqrt_sq (cs_nonneg x)]

theorem sin_taylor (x δ : ℝ) : |sin (x + δ) - sin x - δ * cos x| ≤ δ ^ 2 / 2 := by
  wlog p : 0 ≤ δ
  --> this : ∀ (x δ : ℝ), 0 ≤ δ → |sin (x + δ) - sin x - δ * cos x| ≤ δ ^ 2 / 2;  p : ¬0 ≤ δ
  · have := this (-x) (-δ) (by linarith)
    --> this : |sin (-x + -δ) - sin (-x) - -δ * cos (-x)| ≤ (-δ) ^ 2 / 2
    rw [← neg_add, sin_neg, sin_neg, cos_neg] at this; /-> this : |-sin (x + δ) - -sin x - -δ * cos x| ≤ (-δ) ^ 2 / 2 -/ abl [this]
  --> p : 0 ≤ δ
  simpa [intervalIntegral.integral_sub (Continuous.intervalIntegrable (u := fun t => cos (x + t)) (by fun_prop) _ _)] using
    intervalIntegral.norm_integral_le_of_norm_le (μ := MeasureTheory.volume) (f := fun t => cos (x + t) - cos x) p
    (.of_forall fun t h => (abs_cos_sub_cos_le _ _).trans (by simp [abs_of_pos h.1])) intervalIntegral.intervalIntegrable_id

theorem wave (β : Angle) (A B : ℝ) (h : |δ| ≤ T) : letI α := β - δ
    |A * (ss β - ss α - δ * cc α) + B * (cc β - cc α + δ * ss α)| ≤ 5 / 8 * (|A| + |B|) * T ^ 2 := by
  induction β using Angle.induction_on with | h x =>
  --> x : ℝ
  --> ⊢ |A * (ss ↑x - ss (↑x - ↑δ) - δ * cc (↑x - ↑δ)) + B * (cc ↑x - cc (↑x - ↑δ) + δ * ss (↑x - ↑δ))| ≤ 5 / 8 * (|A| + |B|) * T ^ 2
  have e x := (sin_taylor (x - δ) δ).trans (show _ ≤ T ^ 2 / 2 by abl [mulb h h])
  --> e : ∀ (x : ℝ), |sin (x - δ + δ) - sin (x - δ) - δ * cos (x - δ)| ≤ T ^ 2 / 2
  have f := e (x + π / 2)
  --> f : |sin (x + π / 2 - δ + δ) - sin (x + π / 2 - δ) - δ * cos (x + π / 2 - δ)| ≤ T ^ 2 / 2
  rw [sub_add_cancel, add_sub_right_comm, sin_add_pi_div_two, sin_add_pi_div_two, cos_add_pi_div_two] at f
  --> f : |cos x - cos (x - δ) - δ * -sin (x - δ)| ≤ T ^ 2 / 2
  simp only [ss, cc, ← Angle.coe_sub, Angle.sin_coe, Angle.cos_coe, sub_add_cancel] at e ⊢
  --> e : ∀ (x : ℝ), |sin x - sin (x - δ) - δ * cos (x - δ)| ≤ T ^ 2 / 2
  --> ⊢ |A * (5 / 4 * sin x - 5 / 4 * sin (x - δ) - δ * (5 / 4 * cos (x - δ))) + B * (5 / 4 * cos x - 5 / 4 * cos (x - δ) + δ * (5 / 4 * sin (x - δ)))| ≤ 5 / 8 * (|A| + |B|) * T ^ 2
  abl [mulb (ab A) (e x), mulb (ab B) f]

theorem Dir.near (d : Dir β c s e δ) (h : |δ| ≤ wv U) (k : e = wv n) : |cc β - c| ≤ wv (U + U / 4 + 1 + n) ∧ |ss β - s| ≤ wv (U + U / 4 + 1 + n) := by
  induction β using Angle.induction_on with | h x =>
  --> x : ℝ;  d : Dir (↑x) c s e δ
  --> ⊢ |cc ↑x - c| ≤ ↑(U + U / 4 + 1 + n) / 2 ^ 60 ∧ |ss ↑x - s| ≤ ↑(U + U / 4 + 1 + n) / 2 ^ 60
  simp only [Dir, ss, cc, ← Angle.coe_sub, Angle.sin_coe, Angle.cos_coe] at d ⊢
  --> d : |c - 5 / 4 * cos (x - δ)| ≤ e ∧ |s - 5 / 4 * sin (x - δ)| ≤ e
  --> ⊢ |5 / 4 * cos x - c| ≤ ↑(U + U / 4 + 1 + n) / 2 ^ 60 ∧ |5 / 4 * sin x - s| ≤ ↑(U + U / 4 + 1 + n) / 2 ^ 60
  rw [← sub_sub_cancel x δ] at h
  --> h : |x - (x - δ)| ≤ ↑U / 2 ^ 60
  abl [d, k, (abs_cos_sub_cos_le _ _).trans h, (abs_sin_sub_sin_le _ _).trans h, ndiv U 4]

theorem Dir.tay (d : Dir β c s e δ) (h : |δ| ≤ T) : |ss β - s - δ * c| ≤ T * (5 / 8 * T + e) + e ∧ |cc β - c + δ * s| ≤ T * (5 / 8 * T + e) + e := by
  have := And.intro (wave β 1 0 h) (wave β 0 1 h)
  --> this : |1 * (ss β - ss (β - ↑δ) - δ * cc (β - ↑δ)) + 0 * (cc β - cc (β - ↑δ) + δ * ss (β - ↑δ))| ≤ 5 / 8 * (|1| + |0|) * T ^ 2 ∧ |0 * (ss β - ss (β - ↑δ) - δ * cc (β - ↑δ)) + 1 * (cc β - cc (β - ↑δ) + δ * ss (β - ↑δ))| ≤ 5 / 8 * (|0| + |1|) * T ^ 2
  rw [abs_one, abs_zero] at this
  --> this : … ≤ 5 / 8 * (1 + 0) * T ^ 2 ∧ … ≤ 5 / 8 * (0 + 1) * T ^ 2
  abl [this, d.1, d.2, mulb h d.1, mulb h d.2]

theorem Dir.mirror (d : Dir β c s e δ) (φ ψ : ℝ) (a : |x - (cos ψ * c + sin ψ * s)| ≤ t - (|cos ψ| + |sin ψ|) * e)
    (b : |y - (sin ψ * c - cos ψ * s)| ≤ t - (|cos ψ| + |sin ψ|) * e) : Dir (φ - β) x y t (φ - ψ - δ) := by
  have f z := And.intro (mulb (ab z) d.1) (mulb (ab z) d.2)
  --> f : ∀ (z : ℝ), |z * (c - cc (β - ↑δ))| ≤ |z| * e ∧ |z * (s - ss (β - ↑δ))| ≤ |z| * e
  rw [Dir, show φ - β - ↑(φ - ψ - δ) = ψ + -(β - δ) by simp only [Angle.coe_sub]; /-> ⊢ ↑φ - β - (↑φ - ↑ψ - ↑δ) = ↑ψ + -(β - ↑δ) -/ abel]
  --> ⊢ |x - cc (↑ψ + -(β - ↑δ))| ≤ t ∧ |y - ss (↑ψ + -(β - ↑δ))| ≤ t
  simp only [cc, ss, Angle.cos_add, Angle.sin_add, Angle.cos_neg, Angle.sin_neg, Angle.sin_coe, Angle.cos_coe] at f ⊢
  --> f : ∀ (z : ℝ), |z * (c - 5 / 4 * (β - ↑δ).cos)| ≤ |z| * e ∧ |z * (s - 5 / 4 * (β - ↑δ).sin)| ≤ |z| * e
  --> ⊢ |x - 5 / 4 * (cos ψ * (β - ↑δ).cos - sin ψ * -(β - ↑δ).sin)| ≤ t ∧ |y - 5 / 4 * (sin ψ * (β - ↑δ).cos + cos ψ * -(β - ↑δ).sin)| ≤ t
  abl [a, b, f (cos ψ), f (sin ψ)]

theorem arc (a : |φ| < π / 2) (b : |ψ| ≤ π / 2) (C : 0 < cos ψ) (hy : |sin φ - sin ψ| ≤ y * cos ψ) (hz : y * (|sin ψ| + |sin φ - sin ψ| / 2) ≤ z)
    (h0 : 0 ≤ h) (h1 : h ≤ 1 / 2) (hh : h = 1 / 2 ∨ z ≤ h * cos ψ) :
    |cos φ - cos ψ| ≤ z + 2 * (z * h) ∧ |φ - ψ - (sin φ - sin ψ) / cos ψ| ≤ y * (h + 2 * (h * h)) := by
  wlog p : ψ ≤ φ generalizing φ ψ
  --> this : ∀ {φ ψ : ℝ}, |φ| < π / 2 → |ψ| ≤ π / 2 → 0 < cos ψ → |sin φ - sin ψ| ≤ y * cos ψ → y * (|sin ψ| + |sin φ - sin ψ| / 2) ≤ z → h = 1 / 2 ∨ z ≤ h * cos ψ → ψ ≤ φ → |cos φ - cos ψ| ≤ z + 2 * (z * h) ∧ |φ - ψ - (sin φ - sin ψ) / cos ψ| ≤ y * (h + 2 * (h * h))
  --> p : ¬ψ ≤ φ
  · have := @this (-φ) (-ψ)
    --> this : |(-φ)| < π / 2 → |(-ψ)| ≤ π / 2 → 0 < cos (-ψ) → |sin (-φ) - sin (-ψ)| ≤ y * cos (-ψ) → y * (|sin (-ψ)| + |sin (-φ) - sin (-ψ)| / 2) ≤ z → h = 1 / 2 ∨ z ≤ h * cos (-ψ) → -ψ ≤ -φ → |cos (-φ) - cos (-ψ)| ≤ z + 2 * (z * h) ∧ |-φ - -ψ - (sin (-φ) - sin (-ψ)) / cos (-ψ)| ≤ y * (h + 2 * (h * h))
    simp only [abs_neg, cos_neg, sin_neg, ← neg_sub', neg_div] at this
    --> this : |φ| < π / 2 → |ψ| ≤ π / 2 → 0 < cos ψ → |sin φ - sin ψ| ≤ y * cos ψ → y * (|sin ψ| + |sin φ - sin ψ| / 2) ≤ z → h = 1 / 2 ∨ z ≤ h * cos ψ → -ψ ≤ -φ → |cos φ - cos ψ| ≤ z + 2 * (z * h) ∧ |φ - ψ - (sin φ - sin ψ) / cos ψ| ≤ y * (h + 2 * (h * h))
    exact this a b C hy hz hh (by linarith)
  --> p : ψ ≤ φ
  rw [abs_lt] at a; rw [abs_le] at b
  --> a : -(π / 2) < φ ∧ φ < π / 2;  b : -(π / 2) ≤ ψ ∧ ψ ≤ π / 2
  have y0 := nonneg_of_mul_nonneg_left ((abs_nonneg _).trans hy) C
  --> y0 : 0 ≤ y
  have z0 : 0 ≤ z := le_trans (by positivity) hz
  have c := cos_pos_of_mem_Ioo a
  --> c : 0 < cos φ
  have e ξ (u : ψ ≤ ξ) (v : ξ ≤ φ) : |cos ξ ^ 2 - cos ψ ^ 2| ≤ 2 * z * cos ψ := by
    have d : |sin ξ - sin ψ| ≤ |sin φ - sin ψ| := by
      abl [sin_le_sin_of_le_of_le_pi_div_two b.1 (v.trans a.2.le) u, sin_le_sin_of_le_of_le_pi_div_two (b.1.trans u) a.2.le v, ab (sin φ - sin ψ)]
    grw [← hz]; /-> ⊢ |cos ξ ^ 2 - cos ψ ^ 2| ≤ 2 * (y * (|sin ψ| + |sin φ - sin ψ| / 2)) * cos ψ -/ abl [mulb (d.trans hy) d, mulb (d.trans hy) (ab (sin ψ)), cos_sq' ξ, cos_sq' ψ]
  have f : cos ψ * (1 - 2 * h) ≤ cos φ := hh.elim (by rintro rfl; linarith only [c]) fun k => le_of_sq_le_sq (by
    --> k : z ≤ h * cos ψ  ⊢ (cos ψ * (1 - 2 * h)) ^ 2 ≤ cos φ ^ 2
    abl [e φ p le_rfl, mul_le_mul_of_nonneg_right k C.le, mul_le_mul_of_nonneg_right h1 (mul_nonneg h0 (sq_nonneg (cos ψ)))]) c.le
  have g : cos ψ * 2 ≤ (cos φ + cos ψ) * (1 + h + 2 * (h * h)) := by
    grw [← f]; /-> ⊢ cos ψ * 2 ≤ (cos ψ * (1 - 2 * h) + cos ψ) * (1 + h + 2 * (h * h)) -/ lin [mul_le_mul_of_nonneg_right h1 (mul_nonneg C.le (sq_nonneg h))]
  constructor
  --> ⊢ |cos φ - cos ψ| ≤ z + 2 * (z * h)
  · have := e φ p le_rfl
    --> this : |cos φ ^ 2 - cos ψ ^ 2| ≤ 2 * z * cos ψ
    rw [sq_sub_sq, abs_mul, abs_of_pos (by positivity)] at this
    --> this : (cos φ + cos ψ) * |cos φ - cos ψ| ≤ 2 * z * cos ψ
    exact le_of_mul_le_mul_left (by linear_combination |cos φ - cos ψ| / 2 * g + (1 + h + 2 * (h * h)) / 2 * this + 2 * z * cos ψ * h * h1) C
  --> ⊢ |φ - ψ - (sin φ - sin ψ) / cos ψ| ≤ y * (h + 2 * (h * h))
  have m : 0 < cos ((φ + ψ) / 2) := cos_pos_of_mem_Ioo (by lin2 [a, b])
  have d : 0 ≤ (φ - ψ) / 2 := by lin [p]
  have u := le_tan d (by lin [a, b])
  --> u : (φ - ψ) / 2 ≤ tan ((φ - ψ) / 2)
  rw [tan_eq_sin_div_cos, le_div_iff₀ (cos_pos_of_mem_Ioo (by lin2 [a, b]))] at u
  --> u : (φ - ψ) / 2 * cos ((φ - ψ) / 2) ≤ sin ((φ - ψ) / 2)
  rw [cos_add_cos] at g
  --> g : cos ψ * 2 ≤ 2 * cos ((φ + ψ) / 2) * cos ((φ - ψ) / 2) * (1 + h + 2 * (h * h))
  have s := sin_sub_sin φ ψ
  --> s : sin φ - sin ψ = 2 * sin ((φ - ψ) / 2) * cos ((φ + ψ) / 2)
  have s0 := sub_nonneg.2 (sin_le_sin_of_le_of_le_pi_div_two b.1 a.2.le p)
  --> s0 : 0 ≤ sin φ - sin ψ
  rw [sub_div' C.ne', abs_div, abs_of_pos C, div_le_iff₀ C, mul_right_comm y]
  --> ⊢ |(φ - ψ) * cos ψ - (sin φ - sin ψ)| ≤ y * cos ψ * (h + 2 * (h * h))
  grw [← hy, abs_of_nonneg s0]
  --> ⊢ |(φ - ψ) * cos ψ - (sin φ - sin ψ)| ≤ (sin φ - sin ψ) * (h + 2 * (h * h))
  refine abs_le.2 ⟨?_, by rw [s]; /-> ⊢ (φ - ψ) * cos ψ - 2 * sin ((φ - ψ) / 2) * cos ((φ + ψ) / 2) ≤ 2 * sin ((φ - ψ) / 2) * cos ((φ + ψ) / 2) * (h + 2 * (h * h)) -/ linear_combination (φ - ψ) / 2 * g + 2 * cos ((φ + ψ) / 2) * (1 + h + 2 * (h * h)) * u⟩
  --> ⊢ -((sin φ - sin ψ) * (h + 2 * (h * h))) ≤ (φ - ψ) * cos ψ - (sin φ - sin ψ)
  rcases hh with rfl | k
  --> h0 : 0 ≤ 1 / 2;  h1 : 1 / 2 ≤ 1 / 2;  f : cos ψ * (1 - 2 * (1 / 2)) ≤ cos φ
  --> g : cos ψ * 2 ≤ 2 * cos ((φ + ψ) / 2) * cos ((φ - ψ) / 2) * (1 + 1 / 2 + 2 * (1 / 2 * (1 / 2)))
  --> ⊢ -((sin φ - sin ψ) * (1 / 2 + 2 * (1 / 2 * (1 / 2)))) ≤ (φ - ψ) * cos ψ - (sin φ - sin ψ)
  · lin [mul_nonneg d C.le]
  --> k : z ≤ h * cos ψ
  have v : cos ((φ + ψ) / 2) ≤ cos ψ * (1 + h) := le_of_sq_le_sq (by
    --> ⊢ cos ((φ + ψ) / 2) ^ 2 ≤ (cos ψ * (1 + h)) ^ 2
    abl [e ((φ + ψ) / 2) (by lin [p]) (by lin [p]), mul_le_mul_of_nonneg_right k C.le, sq_nonneg (cos ψ * h)]) (by positivity)
  exact le_of_mul_le_mul_left (a := 1 + h) (by
    --> ⊢ (1 + h) * -((sin φ - sin ψ) * (h + 2 * (h * h))) ≤ (1 + h) * ((φ - ψ) * cos ψ - (sin φ - sin ψ))
    linear_combination s + 2 * cos ((φ + ψ) / 2) * sin_le d + 2 * ((φ - ψ) / 2) * v + (sin φ - sin ψ) * h * (3 + 2 * h) * h0) (by positivity)

namespace Cone
theorem le (k : Cone t U W u w δ σ) : |δ| ≤ wv (U + u) ∧ |σ| ≤ wv (W + w) := by
  have (n : ℕ) := mulb k.1 n.abs_cast.le
  --> this : ∀ (n : ℕ), |t * ↑n| ≤ 1 * ↑n
  abl [k.2, this U, this W]
theorem widen (k : Cone t U W u w δ σ) (h : |x - σ| ≤ wv R) : Cone t U W u (w + R) δ x := ⟨k.1, by abl [k.2, h]⟩
theorem step (k : Cone t U W u w δ σ) (h : |x - (l / 2 ^ 32 * σ - δ)| ≤ wv R) : Cone t W (fs_lin l U W) w (fs_rad l U W u w R) σ x := by
  have a : |σ - t * wv W| ≤ wv w := by abl [k.2]
  have b : |(l : ℝ) - 2 ^ 33| ≤ (max l (2 ^ 34 - l) : ℕ) - (2 ^ 33 : ℝ) := by
    rw [Nat.cast_max]; /-> ⊢ |↑l - 2 ^ 33| ≤ max ↑l ↑(2 ^ 34 - l) - 2 ^ 33 -/ abl [max_le_iff.1 (le_refl (max (l : ℝ) (2 ^ 34 - l : ℕ))), nsub (2 ^ 34) l]
  have c : |(W : ℝ) * l / 2 ^ 32 - U - fs_lin l U W| ≤ (1 : ℝ) + (U - fs_mul W l : ℕ) := by
    abl [mul_near W l, nn (U - fs_mul W l), congrArg (Nat.cast (R := ℝ)) (show fs_lin l U W + U = fs_mul W l + (U - fs_mul W l) by unfold fs_lin; /-> ⊢ fs_mul W l - U + U = fs_mul W l + (U - fs_mul W l) -/ omega)]
  refine ⟨k.1, a, ?_⟩
  --> ⊢ |x - t * (↑(fs_lin l U W) / 2 ^ 60) - (σ - t * (↑W / 2 ^ 60))| ≤ ↑(fs_rad l U W u w R) / 2 ^ 60 - ↑w / 2 ^ 60
  grw [fs_rad, ← nsub]
  --> ⊢ … ≤ (↑(fs_mul w (max l (2 ^ 34 - l)) + R + 2 + (U - fs_mul W l)) - ↑u) / 2 ^ 60 - ↑w / 2 ^ 60
  abl [h, k.2.2, mulb a b, mulb k.1 c, mul_near w (max l (2 ^ 34 - l))]
end Cone
end Fine
end L
end
end

section -- L.Fine.Test
/-! # The tests of the next flight, and the bookkeeping of a run. -/

set_option autoImplicit false
set_option maxHeartbeats 200000

noncomputable section
namespace L.Fine
open Real Numerics Fx
open Comb (rank)

def Tri (k : ℕ) (P : Prop) : Prop := k = 0 ∧ ¬P ∨ k = 1 ∨ k = 2 ∧ P
def Cap (sg f : ℕ) (P : Prop) (N R : ℕ) : Prop := if sg = 0 then R = 0 ∨ P ∧ f ≤ 64 ∧ R * (5 * N + 5) ≤ 2 ^ 60 else P → 2 ^ 60 ≤ R * (5 * N - 3)
def Res (sg un r : ℕ) (A G : ℝ) : Prop := sg * r < 2 ^ 63 → Ap sg A (r / 2 ^ 30 * (un + 1)) ∧ (G ≤ 2⁻¹ → Ap sg G (r % 2 ^ 30 * 2 ^ 30))
def Rem (sg f R : ℕ) (G : Bool → ℝ) : Prop := Ap sg (G true) (if f ≤ 64 then R else fs_later R) ∧ Ap sg (G false) (if f ≤ 64 then 0 else R)
def Good (sg un k q p pre val r : ℕ) (G : Bool → ℝ) : Prop := ∀ ⦃Q P B A⦄, Ap sg Q q → Ap sg P p → Ap sg B pre → Ap sg A val →
  Res sg un r ((A + Q * Q * G true) * 4 ^ k) (B + P * P * G false)
/-- `y` is `x` in another frame, where the turn before `x` would have the rank `t` in the sector 0. It has the rank `tr`. -/
structure Frame (x : Ray) (tr g t : ℕ) (y : Ray) : Prop where
  ok : Ok x
  like : Like g x y
  turn : (tr : ℤ) = (t + (-1) ^ g * sectOf y) % 8

variable {sg f a b c s S X T n N g t tr ts fs st dep rs rS un k q p pre val R i m : ℕ} {P Q : Prop} {x y : Ray} {z A B : ℝ} {G : Bool → ℝ}

theorem Tri.and (h : Tri a P) (k : Tri b Q) : Tri (min a b) (P ∧ Q) := by grind [Tri]
theorem tri_sign (h : |z - fv a| ≤ wv b) : Tri (fs_sign a b) (0 < z) ∧ Tri (fs_sign a b) (0 ≤ z) := by
  simp only [fs_sign, Tri, ← Nat.cast_lt (α := ℝ), cast_fx_pos, cast_fx_ngp, abs_le] at h ⊢; /-> h : -(↑b / 2 ^ 60) ≤ z - fv a ∧ z - fv a ≤ ↑b / 2 ^ 60  ⊢ (long) -/ grind
theorem tri_hit (h : |z - fv X| ≤ wv T) : Tri (fs_sign (fx_diff (2 ^ 60) (fx_mag X)) T) (|z| < 1) := by
  rw [← sub_pos]; /-> ⊢ Tri (fs_sign (fx_diff (2 ^ 60) (fx_mag X)) T) (0 < 1 - |z|) -/ exact (tri_sign (by abl [(abs_abs_sub_abs_le _ _).trans h])).1

theorem tri_test (o : Ok y) (h : |2 * xx n y.1 - sn y - fv X| ≤ wv T) (e : rs < c → 0 < cc y.1)
    (k : n ≠ 0 → Tri a (0 ≤ 2 * ss y.1 - (1 + sn y) ∧ 0 ≤ 2 * ss y.1 - (1 + (2 * xx n y.1 - sn y)))) : Tri (fs_test n c rs X T a) (Is n y) := by
  have := tri_hit h
  --> this : Tri (fs_sign (fx_diff (2 ^ 60) (fx_mag X)) T) (|2 * xx n y.1 - sn y| < 1)
  have l (c : rs < c) (d : n ≠ 0 → 1 + sn y ≤ 2 * ss y.1) : 0 < ll n y.1 := by
    have := e c
    --> this : 0 < cc y.1
    rcases n with _ | n
    --> h : |2 * xx 0 y.1 - sn y - fv X| ≤ ↑T / 2 ^ 60
    --> k : 0 ≠ 0 → Tri a (0 ≤ 2 * ss y.1 - (1 + sn y) ∧ 0 ≤ 2 * ss y.1 - (1 + (2 * xx 0 y.1 - sn y)))
    --> this : Tri (fs_sign (fx_diff (2 ^ 60) (fx_mag X)) T) (|2 * xx 0 y.1 - sn y| < 1)
    --> d : 0 ≠ 0 → 1 + sn y ≤ 2 * ss y.1  ⊢ 0 < ll 0 y.1
    · simpa [ll]
    --> h : |2 * xx (n + 1) y.1 - sn y - fv X| ≤ ↑T / 2 ^ 60
    --> k : n + 1 ≠ 0 → Tri a (0 ≤ 2 * ss y.1 - (1 + sn y) ∧ 0 ≤ 2 * ss y.1 - (1 + (2 * xx (n + 1) y.1 - sn y)))
    --> this : Tri (fs_sign (fx_diff (2 ^ 60) (fx_mag X)) T) (|2 * xx (n + 1) y.1 - sn y| < 1)
    --> d : n + 1 ≠ 0 → 1 + sn y ≤ 2 * ss y.1  ⊢ 0 < ll (n + 1) y.1
    have : 0 < ss y.1 := by abl [d n.succ_ne_zero, abs_lt.1 (ok_iff.1 o)]
    unfold ll; /-> ⊢ 0 < ↑(max (n + 1) 1) * cc y.1 + ↑(min (n + 1) 1) * ss y.1 -/ positivity
  simp only [is_iff, fs_test, Tri, sub_nonneg, eq_true o] at k this ⊢
  --> this : fs_sign (fx_diff (2 ^ 60) (fx_mag X)) T = 0 ∧ ¬|2 * xx n y.1 - sn y| < 1 ∨ fs_sign (fx_diff (2 ^ 60) (fx_mag X)) T = 1 ∨ fs_sign (fx_diff (2 ^ 60) (fx_mag X)) T = 2 ∧ |2 * xx n y.1 - sn y| < 1
  --> k : n ≠ 0 → a = 0 ∧ ¬(1 + sn y ≤ 2 * ss y.1 ∧ 1 + (2 * xx n y.1 - sn y) ≤ 2 * ss y.1) ∨ a = 1 ∨ a = 2 ∧ 1 + sn y ≤ 2 * ss y.1 ∧ 1 + (2 * xx n y.1 - sn y) ≤ 2 * ss y.1
  --> ⊢ (long)
  clear h e o; grind

theorem tri_in (h : min a b ≤ c ∧ c ≤ max a b) : Tri (fs_in s a b) (InR s c) := by unfold fs_in Tri InR; /-> ⊢ (if fs_lo s ≤ min a b ∧ max a b ≤ fs_hi s then 2 else if max a b < fs_lo s ∨ fs_hi s < min a b then 0 else 1) = 0 ∧ ¬(fs_lo s ≤ c ∧ c ≤ fs_hi s) ∨ (if fs_lo s ≤ min a b ∧ max a b ≤ fs_hi s then 2 else if max a b < fs_lo s ∨ fs_hi s < min a b then 0 else 1) = 1 ∨ (if fs_lo s ≤ min a b ∧ max a b ≤ fs_hi s then 2 else if max a b < fs_lo s ∨ fs_hi s < min a b then 0 else 1) = 2 ∧ fs_lo s ≤ c ∧ c ≤ fs_hi s -/ om

namespace Frame
variable (F : Frame x tr g t y)
include F
theorem let_eq : letOf x = flp g (letOf y) := by rw [F.2.let_eq F.1]; unfold flp; /-> ⊢ letOf x = if g % 2 = 0 then if g % 2 = 0 then letOf x else -letOf x else -if g % 2 = 0 then letOf x else -letOf x -/ split <;> simp
theorem turn_iff (h : m < 8) : tr = fs_turn t g m ↔ sectOf y = m := by
  have := And.intro F.3 (sectOf_mem (F.2.ok F.1))
  --> this : ↑tr = (↑t + (-1) ^ g * sectOf y) % 8 ∧ 0 ≤ sectOf y ∧ sectOf y < 8
  rcases sgn_cases g with ⟨a, b, -⟩ | ⟨a, b, -⟩ <;> rw [b] at this <;> simp only [turn_eq] <;> om

theorem fits (h : Is N y) (c : a ≤ N ∧ min N (2 ^ 30) ≤ b ∧ (a = 0 → b = 0)) :
    Tri (fs_fits ts fs (fs_turn t g (min a 1)) g a b) (InR ts tr ∧ InR fs (rank (letOf x))) := by
  have := (F.turn_iff (m := min a 1) (by omega)).2 (h.3.trans (by omega))
  --> this : tr = fs_turn t g (min a 1)
  refine .and (tri_in (by omega)) (tri_in ?_)
  --> ⊢ min (fs_rank g a) (fs_rank g b) ≤ rank (letOf x) ∧ rank (letOf x) ≤ max (fs_rank g a) (fs_rank g b)
  simp only [F.let_eq, h.2, flp, fs_rank]
  split_ifs <;> simp only [rank, Letter.neg_axis, Letter.neg_quad] <;> omega

theorem go (h : fs_go sg ts fs (fs_turn t g (min n 1)) g n st T = 1) (k : Tri st (Is n y)) : letI P := InR ts tr ∧ InR fs (rank (letOf x))
    T < 3 * 2 ^ 58 ∧ Is n y ∧ P ∨ sg = 1 ∧ ¬P := by
  obtain ⟨a, b, c, d⟩ := (zero_ne_one' ℕ).symm.ite_eq_left_iff.1 h
  --> a : T < 3 * 2 ^ 58;  b : n < 2 ^ 21;  c : fs_fits ts fs (fs_turn t g (min n 1)) g n n = 2
  --> d : st = 2 ∨ sg = 1 ∧ st ≠ 0 ∧ fs_forced ts fs = 1
  by_cases e : Is n y
  --> e : Is n y
  · have := F.fits (ts := ts) (fs := fs) e ⟨le_rfl, min_le_left _ _, id⟩
    --> this : Tri (fs_fits ts fs (fs_turn t g (min n 1)) g n n) (InR ts tr ∧ InR fs (rank (letOf x)))
    exact .inl ⟨a, e, by simpa [Tri, c] using this⟩
  --> e : ¬Is n y
  obtain ⟨d, -, f⟩ := d.resolve_left fun d => by simp [Tri, d, e] at k
  --> d : sg = 1;  f : fs_forced ts fs = 1
  refine .inr ⟨d, fun p => e ?_⟩
  --> p : InR ts tr ∧ InR fs (rank (letOf x))  ⊢ Is n y
  obtain ⟨u, v⟩ : tr = fs_turn t g (min n 1) ∧ rank (letOf x) = fs_rank g n := by
    simp only [fs_fits, fs_in, fs_forced, InR, min_self, max_self] at c f p; split_ifs at c f <;> omega
  refine ⟨F.2.ok F.1, ?_, (F.turn_iff (by omega)).1 u⟩
  --> ⊢ letOf y = if n = 0 then Letter.axis else Letter.quad (1 - ↑n)
  rw [F.2.let_eq F.1]
  --> ⊢ flp g (letOf x) = if n = 0 then Letter.axis else Letter.quad (1 - ↑n)
  obtain l | ⟨j, l⟩ := Letter.isFlight_iff.1 F.1.leg.1 <;> simp only [l, rank, fs_rank, flp] at v ⊢ <;> split_ifs at v ⊢ <;> (try simp) <;> omega

omit F in theorem least {l : Letter} (h : l.isFlight) (k : InR fs (rank l)) : 1 ≤ fs_least fs ∧ fs_least fs ≤ sz l := by
  obtain rfl | ⟨j, rfl⟩ := Letter.isFlight_iff.1 h <;> simp only [rank, InR, sz, fs_least] at k ⊢ <;> om

omit F in theorem most (o : Ok x) (h : n ≤ sz (letOf x)) : Cap sg f (P ∧ InR fs (rank (letOf x))) (sz (letOf x)) (fs_most sg fs n) := by
  unfold Cap fs_most; split
  --> h✝ : sg = 0  ⊢ 0 = 0 ∨ (P ∧ InR fs (rank (letOf x))) ∧ f ≤ 64 ∧ 0 * (5 * sz (letOf x) + 5) ≤ 2 ^ 60
  · exact .inl rfl
  --> h✝ : ¬sg = 0
  --> ⊢ P ∧ InR fs (rank (letOf x)) → 2 ^ 60 ≤ (2 ^ 60 / (5 * max n (fs_least fs) - 3) + 1) * (5 * sz (letOf x) - 3)
  intro k
  --> k : P ∧ InR fs (rank (letOf x))
  grw [← max_le h (least o.leg.1 k.2).2, mul_comm]
  --> ⊢ 2 ^ 60 ≤ (5 * max n (fs_least fs) - 3) * (2 ^ 60 / (5 * max n (fs_least fs) - 3) + 1)
  exact (Nat.lt_mul_div_succ _ (by have := least o.leg.1 k.2; omega)).le

theorem known (h : Is N y) (c : a ≤ N ∧ min N (2 ^ 30) ≤ b ∧ (a = 0 → b = 0)) :
    Cap sg f (InR ts tr ∧ InR fs (rank (letOf x))) (sz (letOf x)) (fs_known sg f ts fs (fs_turn t g (min a 1)) g a b) := by
  have e : sz (letOf x) = max N 1 := by rw [F.let_eq, sz_flp, h.sz_eq]
  unlet fs_known
  --> k : ℕ;  k_ : k = fs_fits ts fs (fs_turn t g (min a 1)) g a b
  --> ⊢ Cap sg f … (sz (letOf x)) (if k = 0 then 0 else if sg = 0 ∧ k = 2 ∧ f ≤ 64 ∧ b < 2 ^ 30 then 2 ^ 60 / (5 * max b 1 + 5) else fs_most sg fs a)
  have := k_ ▸ F.fits h c
  --> this : Tri k (InR ts tr ∧ InR fs (rank (letOf x)))
  split_ifs with u v
  --> u : k = 0  ⊢ Cap sg f (InR ts tr ∧ InR fs (rank (letOf x))) (sz (letOf x)) 0
  · grind [Cap, Tri]
  --> u : ¬k = 0;  v : sg = 0 ∧ k = 2 ∧ f ≤ 64 ∧ b < 2 ^ 30
  --> ⊢ Cap sg f (InR ts tr ∧ InR fs (rank (letOf x))) (sz (letOf x)) (2 ^ 60 / (5 * max b 1 + 5))
  · rw [Cap, if_pos v.1]; /-> ⊢ 2 ^ 60 / (5 * max b 1 + 5) = 0 ∨ … ∧ f ≤ 64 ∧ 2 ^ 60 / (5 * max b 1 + 5) * (5 * sz (letOf x) + 5) ≤ 2 ^ 60 -/ exact .inr ⟨by simpa [Tri, v] using this, v.2.2.1, (Nat.mul_le_mul_left _ (by omega)).trans (Nat.div_mul_le_self ..)⟩
  --> u : ¬k = 0;  v : ¬(sg = 0 ∧ k = 2 ∧ f ≤ 64 ∧ b < 2 ^ 30)
  --> ⊢ Cap sg f (InR ts tr ∧ InR fs (rank (letOf x))) (sz (letOf x)) (fs_most sg fs a)
  exact most F.1 (by omega)

theorem exit (k : Tri st (Is n y)) (d : dep = 2 → 0 ≤ 2 * ss y.1 - (1 + sn y)) (e : |cc y.1 - fv c| ≤ wv rs ∧ |ss y.1 - fv s| ≤ wv rs) (h : |sn y - fv S| ≤ wv rS) :
    Cap sg f (InR ts tr ∧ InR fs (rank (letOf x))) (sz (letOf x)) (fs_exit sg f ts fs t g n st dep c s S rs rS) := by
  unlet fs_exit
  --> num : ℕ;  num_ : num = fx_pos (fx_add (fx_sub (fx_add c c) (2 ^ 60)) S);  a : ℕ
  --> a_ : a = (num - (2 * rs + rS)) / (2 * (fx_pos s + rs));  b : ℕ
  --> b_ : b = if rs < fx_pos s then (num + (2 * rs + rS)) / (2 * (fx_pos s - rs)) else 2 ^ 30
  --> ⊢ Cap sg f … (sz (letOf x)) (if st = 2 then fs_known sg f ts fs (fs_turn t g (min n 1)) g n n else if st = 0 ∧ fs_go 1 ts fs (fs_turn t g (min n 1)) g n 1 0 = 1 then 0 else if dep = 2 ∧ a ≠ 0 then fs_known sg f ts fs (fs_turn t g 1) g (a + 1) (b + 1) else fs_most sg fs 0)
  split_ifs with u v w
  --> u : st = 2  ⊢ Cap sg f … (sz (letOf x)) (fs_known sg f ts fs (fs_turn t g (min n 1)) g n n)
  · exact F.known (N := n) (by simpa [Tri, u] using k) (by omega)
  --> u : ¬st = 2;  v : st = 0 ∧ fs_go 1 ts fs (fs_turn t g (min n 1)) g n 1 0 = 1
  --> ⊢ Cap sg f (InR ts tr ∧ InR fs (rank (letOf x))) (sz (letOf x)) 0
  · have := F.go v.2 (.inr (.inl rfl)); clear * - this v k; /-> this : 0 < 3 * 2 ^ 58 ∧ Is n y ∧ InR ts tr ∧ InR fs (rank (letOf x)) ∨ 1 = 1 ∧ ¬(InR ts tr ∧ InR fs (rank (letOf x))) -/ grind [Cap, Tri]
  swap
  --> u : ¬st = 2;  v : ¬(st = 0 ∧ fs_go 1 ts fs (fs_turn t g (min n 1)) g n 1 0 = 1)
  --> w : ¬(dep = 2 ∧ a ≠ 0)
  --> ⊢ Cap sg f (InR ts tr ∧ InR fs (rank (letOf x))) (sz (letOf x)) (fs_most sg fs 0)
  · exact most F.1 bot_le
  --> u : ¬st = 2;  v : ¬(st = 0 ∧ fs_go 1 ts fs (fs_turn t g (min n 1)) g n 1 0 = 1);  w : dep = 2 ∧ a ≠ 0
  --> ⊢ Cap sg f … (sz (letOf x)) (fs_known sg f ts fs (fs_turn t g 1) g (a + 1) (b + 1))
  have o := F.2.ok F.1
  --> o : Ok y
  replace d := And.intro (d w.1) (abs_lt.1 (ok_iff.1 o))
  --> d : 0 ≤ 2 * ss y.1 - (1 + sn y) ∧ -1 < sn y ∧ sn y < 1
  have p : 0 < 2 * ss y.1 := by lin [d]
  have l := Nat.div_ne_zero_iff.1 (a_ ▸ w.2)
  --> l : 2 * (fx_pos s + rs) ≠ 0 ∧ 2 * (fx_pos s + rs) ≤ num - (2 * rs + rS)
  have q : (num : ℝ) = 2 ^ 60 * fv _ := num_ ▸ (cast_fx_pos _).trans (congrArg _ ((max_choice _ _).resolve_right fun c => by
    --> e : |cc y.1 - fv c✝| ≤ ↑rs / 2 ^ 60 ∧ |ss y.1 - fv s| ≤ ↑rs / 2 ^ 60
    --> num_ : num = fx_pos (fx_add (fx_sub (fx_add c✝ c✝) (2 ^ 60)) S)
    --> c : max (fv (fx_add (fx_sub (fx_add c✝ c✝) (2 ^ 60)) S)) 0 = 0  ⊢ False
    have : (num : ℝ) = 0 := by rw [num_, cast_fx_pos, c, mul_zero]
    norm_cast at this; /-> this : num = 0 -/ omega))
  --> q : ↑num = 2 ^ 60 * fv (fx_add (fx_sub (fx_add c c) (2 ^ 60)) S)
  have j := pos_near ((abs_sub_comm ..).trans_le e.2) (by lin [p])
  --> j : |↑(fx_pos s) / 2 ^ 60 - ss y.1| ≤ ↑rs / 2 ^ 60
  obtain ⟨z, Z⟩ : ∃ z, z * (2 * ss y.1) = 2 * cc y.1 - 1 + sn y := ⟨_, div_mul_cancel₀ _ p.ne'⟩
  have A : a ≤ z := le_of_mul_le_mul_right (by
    --> ⊢ ↑a * (2 * ss y.1) ≤ z * (2 * ss y.1)
    have := Nat.cast_le (α := ℝ).2 (Nat.add_le_of_le_sub (by omega) (Nat.mul_le_of_le_div _ _ _ a_.le))
    --> this : ↑(a * (2 * (fx_pos s + rs)) + (2 * rs + rS)) ≤ ↑num
    abl [this, Z, q, e.1, h, mulb a.abs_cast.le j]) p
  have z1 := (Nat.one_le_cast_iff_ne_zero.2 w.2).trans A
  --> z1 : 1 ≤ z
  have s1 : ss y.1 < 1 := by nlinarith only [mul_le_mul_of_nonneg_right z1 p.le, Z, d.2.2, p, cc_sq y.1]
  have := mul_le_mul_of_nonneg_right (Nat.floor_le (zero_le_one.trans z1)) p.le
  --> this : ↑⌊z⌋₊ * (2 * ss y.1) ≤ z * (2 * ss y.1)
  convert F.known (N := ⌊z⌋₊ + 1) (a := a + 1) (is_iff.2 ⟨o, ?_⟩) ⟨Nat.succ_le_succ (Nat.le_floor A), ?_, by omega⟩
  --> ⊢ 1 = min (a + 1) 1
  · omega
  --> ⊢ |2 * xx (⌊z⌋₊ + 1) y.1 - sn y| < 1 ∧ 0 < ll (⌊z⌋₊ + 1) y.1 ∧ (⌊z⌋₊ + 1 ≠ 0 → 1 + sn y ≤ 2 * ss y.1 ∧ 1 + (2 * xx (⌊z⌋₊ + 1) y.1 - sn y) ≤ 2 * ss y.1)
  · simp only [xx, ll, Nat.add_max_add_right _ 0, Nat.add_min_add_right _ 0, Nat.max_zero, Nat.min_zero, abs_lt, ne_eq, Nat.succ_ne_zero, not_false_iff, true_imp_iff]
    --> ⊢ (-1 < 2 * (↑(⌊z⌋₊ + 1) * ss y.1 - ↑(0 + 1) * cc y.1) - sn y ∧ 2 * (↑(⌊z⌋₊ + 1) * ss y.1 - ↑(0 + 1) * cc y.1) - sn y < 1) ∧ 0 < ↑(⌊z⌋₊ + 1) * cc y.1 + ↑(0 + 1) * ss y.1 ∧ 1 + sn y ≤ 2 * ss y.1 ∧ 1 + (2 * (↑(⌊z⌋₊ + 1) * ss y.1 - ↑(0 + 1) * cc y.1) - sn y) ≤ 2 * ss y.1
    abl [this, mul_lt_mul_of_pos_right (Nat.lt_floor_add_one z) p, Z, d, s1, mul_le_mul_of_nonneg_right z1 p.le,
      mul_nonneg (nn ⌊z⌋₊) (show 0 ≤ cc y.1 by lin [mul_le_mul_of_nonneg_right z1 p.le, Z, d])]
  --> ⊢ min (⌊z⌋₊ + 1) (2 ^ 30) ≤ b + 1
  split_ifs at b_ with i
  swap; /-> i : ¬rs < fx_pos s;  b_ : b = 2 ^ 30 -/ omega
  --> i : rs < fx_pos s;  b_ : b = (num + (2 * rs + rS)) / (2 * (fx_pos s - rs))
  refine min_le_of_left_le (Nat.succ_le_succ (b_ ▸ (Nat.le_div_iff_mul_le (by omega)).2 ?_))
  --> ⊢ ⌊z⌋₊ * (2 * (fx_pos s - rs)) ≤ num + (2 * rs + rS)
  rify [i.le]; /-> ⊢ ↑⌊z⌋₊ * (2 * (↑(fx_pos s) - ↑rs)) ≤ ↑num + (2 * ↑rs + ↑rS) -/ abl [this, Z, q, e.1, h, mulb ⌊z⌋₊.abs_cast.le j]
end Frame

theorem rem_zero : Rem sg f 0 0 := by simp [Rem, fs_later, Ap.zero]

open Classical in
theorem rest_eq (o : Slope z y) (h : m = 0 → (P ∧ In i 0 (letOf y)) ∧ ¬Shut i) (c : Bool) : rest i c m P z y = if P ∧ In i (2 * m - 1) (letOf y) then
    (if c ↔ m ≤ 1 then (pv z y)⁻¹ else 0) + sl z y ^ 2 * rest i c (m - 1) (In i (2 * (m - 1)) (ltr y 1)) (sl z y) (TT y) else 0 := by
  rcases m with _ | m
  --> h : 0 = 0 → (P ∧ In i 0 (letOf y)) ∧ ¬Shut i
  --> ⊢ rest i c 0 P z y = if P ∧ In i (2 * 0 - 1) (letOf y) then (if c = true ↔ 0 ≤ 1 then (pv z y)⁻¹ else 0) + sl z y ^ 2 * rest i c (0 - 1) (In i (2 * (0 - 1)) (ltr y 1)) (sl z y) (TT y) else 0
  · rw [if_pos (h rfl).1]; /-> ⊢ rest i c 0 P z y = … -/ cases c <;> simp [rest, (h rfl).2, o.grI_eq]
  --> h : m + 1 = 0 → (P ∧ In i 0 (letOf y)) ∧ ¬Shut i
  --> ⊢ rest i c (m + 1) P z y = if P ∧ In i (2 * (m + 1) - 1) (letOf y) then (if c = true ↔ m + 1 ≤ 1 then (pv z y)⁻¹ else 0) + sl z y ^ 2 * rest i c (m + 1 - 1) (In i (2 * (m + 1 - 1)) (ltr y 1)) (sl z y) (TT y) else 0
  simp [rest, mul_add]

theorem Cap.rem (k : Cap sg f (P ∧ In i (2 * m - 1) (letOf y)) (sz (letOf y)) R) (o : Slope z y) (h : m = 0 → (P ∧ In i 0 (letOf y)) ∧ ¬Shut i)
    (e : f ≤ 64 ↔ m ≤ 1) : Rem sg f R (rest i · m P z y) := by
  obtain ⟨p, q⟩ := rest_mem (i := i) (m := m) (t := P) o
  --> p : ∀ (c : Bool), 0 ≤ rest i c m P z y;  q : rest i false m P z y + rest i true m P z y ≤ grI z y
  have t := rest_two (i := i) (m := m - 1) (t := In i (2 * (m - 1)) (ltr y 1)) o.next
  --> t : Two fun x => rest i x (m - 1) (In i (2 * (m - 1)) (ltr y 1)) (sl z y) (TT y)
  have := o.pv_pos
  --> this : 9 / 4 ≤ pv z y
  have n := one_le_sz (letOf y)
  --> n : 1 ≤ ↑(sz (letOf y))
  simp only [Rem, Ap, p, true_and, e]
  --> ⊢ Le sg (rest i true m P z y) (↑(if m ≤ 1 then R else fs_later R) / 2 ^ 60) ∧ Le sg (rest i false m P z y) (↑(if m ≤ 1 then 0 else R) / 2 ^ 60)
  rcases sg with _ | sg
  --> k : Cap 0 f (P ∧ In i (2 * m - 1) (letOf y)) (sz (letOf y)) R
  --> ⊢ Le 0 (rest i true m P z y) … ∧ Le 0 (rest i false m P z y) …
  · obtain rfl | ⟨a, b, c⟩ := k
    --> ⊢ Le 0 (rest i true m P z y) (↑(if m ≤ 1 then 0 else fs_later 0) / 2 ^ 60) ∧ Le 0 (rest i false m P z y) (↑(if m ≤ 1 then 0 else 0) / 2 ^ 60)
    · simp [fs_later, p]
    --> a : P ∧ In i (2 * m - 1) (letOf y);  b : f ≤ 64;  c : R * (5 * sz (letOf y) + 5) ≤ 2 ^ 60
    rify at c
    --> c : ↑R * (5 * ↑(sz (letOf y)) + 5) ≤ 2 ^ 60
    simp only [e.1 b, le_zero, if_true, p, Nat.cast_zero, zero_div, rest_eq o h true, if_pos a, and_true]
    --> ⊢ ↑R / 2 ^ 60 ≤ (pv z y)⁻¹ + sl z y ^ 2 * rest i true (m - 1) (In i (2 * (m - 1)) (ltr y 1)) (sl z y) (TT y)
    refine le_add_of_le_of_nonneg ?_ (mul_nonneg (sq_nonneg _) (by lin [t.2.1]))
    --> ⊢ ↑R / 2 ^ 60 ≤ (pv z y)⁻¹
    grw [← one_div, le_div_iff₀ (by positivity), (o.pv_ge le_rfl).2.1]; /-> ⊢ ↑R / 2 ^ 60 * (5 * ↑(sz (letOf y)) + 5) ≤ 1 -/ lin [c]
  --> k : Cap (sg + 1) f (P ∧ In i (2 * m - 1) (letOf y)) (sz (letOf y)) R
  --> ⊢ Le (sg + 1) (rest i true m P z y) … ∧ Le (sg + 1) (rest i false m P z y) …
  by_cases a : P ∧ In i (2 * m - 1) (letOf y)
  swap
  --> a : ¬(P ∧ In i (2 * m - 1) (letOf y))
  · simp only [rest_eq o h, if_neg a, le_succ]; /-> ⊢ 0 ≤ ↑(if m ≤ 1 then R else fs_later R) / 2 ^ 60 ∧ 0 ≤ ↑(if m ≤ 1 then 0 else R) / 2 ^ 60 -/ constructor <;> positivity
  --> a : P ∧ In i (2 * m - 1) (letOf y)
  have b := k a
  --> b : 2 ^ 60 ≤ R * (5 * sz (letOf y) - 3)
  rify [show 3 ≤ 5 * sz (letOf y) by have := sz_pos (letOf y); omega] at b
  --> b : 2 ^ 60 ≤ ↑R * (5 * ↑(sz (letOf y)) - 3)
  have n0 : (0 : ℝ) < 5 * sz (letOf y) - 3 := by lin [n]
  have c : grI z y ≤ wv R := o.grI_le.trans ((inv_le_iff_one_le_mul₀ n0).2 (by lin [b]))
  simp only [le_succ]
  --> ⊢ rest i true m P z y ≤ ↑(if m ≤ 1 then R else fs_later R) / 2 ^ 60 ∧ rest i false m P z y ≤ ↑(if m ≤ 1 then 0 else R) / 2 ^ 60
  split_ifs with d
  --> d : m ≤ 1  ⊢ rest i true m P z y ≤ ↑R / 2 ^ 60 ∧ rest i false m P z y ≤ ↑0 / 2 ^ 60
  · exact ⟨by lin [c, q, p false], by simp [rest_eq o h, d, rest]⟩
  --> d : ¬m ≤ 1  ⊢ rest i true m P z y ≤ ↑(fs_later R) / 2 ^ 60 ∧ rest i false m P z y ≤ ↑R / 2 ^ 60
  refine ⟨?_, by lin [c, q, p true]⟩
  --> ⊢ rest i true m P z y ≤ ↑(fs_later R) / 2 ^ 60
  rw [fs_later, Nat.cast_min, ← min_div_div_right (by norm_num), Nat.cast_mul, mul_div_assoc]
  --> ⊢ rest i true m P z y ≤ min (↑R / 2 ^ 60) (↑10 * (↑(fs_up R (fs_up R R)) / 2 ^ 60))
  refine le_min (by lin [c, q, p false]) ?_
  --> ⊢ rest i true m P z y ≤ ↑10 * (↑(fs_up R (fs_up R R)) / 2 ^ 60)
  have u : (pv z y)⁻¹ ≤ wv R := by simpa [gr] using (o.gr_mem 1).2.trans c
  have v : cs (TT y) ^ 2 * (5 * sz (letOf y) - 3) ≤ 12 := by
    have : cs (TT y) ^ 2 ≤ 2 * (1 - |sn (TT y)|) := by lin [o.1.next.sq, sq_abs (sn (TT y)), sq_nonneg (1 - |sn (TT y)|)]
    rcases le_total (sz (letOf y) : ℝ) 2 with l | l <;> nlinarith only [l, this, o.1.graze.2, cs_sq_le (TT y)]
  have w : cs (TT y) ^ 2 ≤ 20 * wv R := by linear_combination wv R * v + cs (TT y) ^ 2 / 2 ^ 60 * b + 8 / 2 ^ 60 * nn R
  grw [rest_eq o h, if_pos a, if_neg (by simpa using d), show rest .. ≤ _ from (le_add_of_nonneg_left t.1).trans t.2.2, sl, mul_pow, u, w, ← up_le le_rfl (up_le le_rfl le_rfl)]
  --> ⊢ 0 + 20 * (↑R / 2 ^ 60) * (↑R / 2 ^ 60) ^ 2 * 2⁻¹ ≤ ↑10 * (↑R / 2 ^ 60 * (↑R / 2 ^ 60 * (↑R / 2 ^ 60)))
  abl []

theorem Rem.pack (h : Rem sg f R G) (l : sg ≤ 1) : Good sg un k q p pre val (fs_pack sg f un k q p pre val R) G := by
  intro Q P B A hq hp b a
  --> Q P B A : ℝ;  hq : Ap sg Q q;  hp : Ap sg P p;  b : Ap sg B pre;  a : Ap sg A val
  --> ⊢ Res sg un (fs_pack sg f un k q p pre val R) ((A + Q * Q * G true) * 4 ^ k) (B + P * P * G false)
  unlet fs_pack
  --> v : ℕ;  v_ : v = val + fs_times sg (fs_times sg q q) (if f ≤ 64 then R else fs_later R);  g : ℕ
  --> g_ : g = pre + if f ≤ 64 then 0 else fs_rough sg (fs_rough sg p p) R
  --> ⊢ Res sg un (if v = 0 ∨ fw_len v + 2 * k ≤ 62 then 2 ^ 30 * min ((v * fw_pow (2 * k * min v 1) + sg * un) / (un + 1)) (2 ^ 33 - 1 + sg) + min (g / 2 ^ 30 + sg) (2 ^ 30 - 1) else sg * 2 ^ 63) ((A + Q * Q * G true) * 4 ^ k) (B + P * P * G false)
  replace a := ((a.add ((hq.times hq).times h.1)).muln (4 ^ k)).cast (y := (A + Q * Q * G true) * 4 ^ k) (f := rfl)
  --> a : Ap sg ((A + Q * Q * G true) * 4 ^ k) ((val + fs_times sg (fs_times sg q q) (if f ≤ 64 then R else fs_later R)) * 4 ^ k)
  replace b := g_ ▸ b.add (y := P * P * G false) (b := if f ≤ 64 then 0 else fs_rough sg (fs_rough sg p p) R) (by
    --> ⊢ Ap sg (P * P * G false) (if f ≤ 64 then 0 else fs_rough sg (fs_rough sg p p) R)
    have := h.2; split_ifs at this ⊢; /-> h✝ : f ≤ 64;  this : Ap sg (G false) 0  ⊢ Ap sg (P * P * G false) 0 -/ exacts [((hp.times hp).times this).cast rfl (by simp [fs_times, fx_umul_eq]), (hp.rough hp).rough this])
  --> b : Ap sg (B + P * P * G false) g
  rw [show v * fw_pow (2 * k * min v 1) = v * 4 ^ k by cases v <;> simp [pow_mul]]; rw [← v_] at a
  --> a : Ap sg ((A + Q * Q * G true) * 4 ^ k) (v * 4 ^ k)
  --> ⊢ Res sg un (if v = 0 ∨ fw_len v + 2 * k ≤ 62 then 2 ^ 30 * min ((v * 4 ^ k + sg * un) / (un + 1)) (2 ^ 33 - 1 + sg) + min (g / 2 ^ 30 + sg) (2 ^ 30 - 1) else sg * 2 ^ 63) ((A + Q * Q * G true) * 4 ^ k) (B + P * P * G false)
  intro c
  --> c : (sg * if v = 0 ∨ fw_len v + 2 * k ≤ 62 then 2 ^ 30 * min ((v * 4 ^ k + sg * un) / (un + 1)) (2 ^ 33 - 1 + sg) + min (g / 2 ^ 30 + sg) (2 ^ 30 - 1) else sg * 2 ^ 63) < 2 ^ 63
  --> ⊢ Ap sg ((A + Q * Q * G true) * 4 ^ k) (… / 2 ^ 30 * (un + 1)) ∧ (B + P * P * G false ≤ 2⁻¹ → Ap sg (B + P * P * G false) ((if v = 0 ∨ fw_len v + 2 * k ≤ 62 then 2 ^ 30 * min ((v * 4 ^ k + sg * un) / (un + 1)) (2 ^ 33 - 1 + sg) + min (g / 2 ^ 30 + sg) (2 ^ 30 - 1) else sg * 2 ^ 63) % 2 ^ 30 * 2 ^ 30))
  split_ifs at c ⊢
  swap
  --> h✝ : ¬(v = 0 ∨ fw_len v + 2 * k ≤ 62);  c : sg * (sg * 2 ^ 63) < 2 ^ 63
  --> ⊢ Ap sg ((A + Q * Q * G true) * 4 ^ k) (sg * 2 ^ 63 / 2 ^ 30 * (un + 1)) ∧ (B + P * P * G false ≤ 2⁻¹ → Ap sg (B + P * P * G false) (sg * 2 ^ 63 % 2 ^ 30 * 2 ^ 30))
  · obtain rfl : sg = 0 := by interval_cases sg <;> omega
    --> ⊢ Ap 0 ((A + Q * Q * G true) * 4 ^ k) (0 * 2 ^ 63 / 2 ^ 30 * (un + 1)) ∧ (B + P * P * G false ≤ 2⁻¹ → Ap 0 (B + P * P * G false) (0 * 2 ^ 63 % 2 ^ 30 * 2 ^ 30))
    exact ⟨a.mono (by simp), fun _ => b.mono (by simp)⟩
  --> h✝ : v = 0 ∨ fw_len v + 2 * k ≤ 62;  c : sg * (… + min (g / 2 ^ 30 + sg) (2 ^ 30 - 1)) < 2 ^ 63
  --> ⊢ Ap sg ((A + Q * Q * G true) * 4 ^ k) ((… + min (g / 2 ^ 30 + sg) (2 ^ 30 - 1)) / 2 ^ 30 * (un + 1)) ∧ (B + P * P * G false ≤ 2⁻¹ → Ap sg (B + P * P * G false) ((… + min (g / 2 ^ 30 + sg) (2 ^ 30 - 1)) % 2 ^ 30 * 2 ^ 30))
  have := And.intro (Nat.div_add_mod' (v * 4 ^ k + sg * un) (un + 1)) (Nat.mod_lt (v * 4 ^ k + sg * un) un.add_one_pos)
  --> this : (v * 4 ^ k + sg * un) / (un + 1) * (un + 1) + (v * 4 ^ k + sg * un) % (un + 1) = v * 4 ^ k + sg * un ∧ (v * 4 ^ k + sg * un) % (un + 1) < un + 1
  generalize (v * 4 ^ k + sg * un) / (un + 1) = d, (v * 4 ^ k + sg * un) % (un + 1) = e at *
  --> d e : ℕ;  c : sg * (2 ^ 30 * min d (2 ^ 33 - 1 + sg) + min (g / 2 ^ 30 + sg) (2 ^ 30 - 1)) < 2 ^ 63
  --> this : d * (un + 1) + e = v * 4 ^ k + sg * un ∧ e < un + 1
  --> ⊢ Ap sg ((A + Q * Q * G true) * 4 ^ k) ((2 ^ 30 * min d (2 ^ 33 - 1 + sg) + min (g / 2 ^ 30 + sg) (2 ^ 30 - 1)) / 2 ^ 30 * (un + 1)) ∧ (B + P * P * G false ≤ 2⁻¹ → Ap sg (B + P * P * G false) ((2 ^ 30 * min d (2 ^ 33 - 1 + sg) + min (g / 2 ^ 30 + sg) (2 ^ 30 - 1)) % 2 ^ 30 * 2 ^ 30))
  refine ⟨(a.mono (b := d * (un + 1)) ?_).mono (.imp (Nat.mul_le_mul_right _ ∘ ·) (Nat.mul_le_mul_right _ ∘ ·) ?_),
    fun h => (b.clip (b := 2 ^ 60 - 2 ^ 30) (h.trans (by norm_num))).mono ?_⟩ <;>
    clear * - l c this <;> interval_cases sg <;> omega

theorem Good.step {rho pre1 val1 j q1 p1 : ℕ} (h : Good sg un (k - j) q1 p1 pre1 val1 R G) (u : Ap sg A rho) (v : Ap sg B t)
    (E : (pre1 = if f ≤ 64 then pre else pre + fs_rough sg (fs_rough sg p p) rho) ∧
      (val1 = if f ≤ 64 then val + fs_times sg (fs_times sg q q) rho else val) ∧ (j = if val1 = 0 then min k a else 0) ∧ q1 = fs_times sg q (t * fw_pow j) ∧ p1 = fs_rough sg p t) :
    Good sg un k q p pre val R fun c => (if c ↔ f ≤ 64 then A else 0) + B ^ 2 * G c := by
  obtain ⟨rfl, d, hj, rfl, rfl⟩ := E
  --> d : val1 = if f ≤ 64 then val + fs_times sg (fs_times sg q q) rho else val
  --> hj : j = if val1 = 0 then min k a else 0
  --> h : Good sg un (k - j) (fs_times sg q (t * fw_pow j)) (fs_rough sg p t) (if f ≤ 64 then pre else pre + fs_rough sg (fs_rough sg p p) rho) val1 R G
  intro Q P C D hq hp b a
  --> hj : j = if val1 = 0 then min k a✝ else 0;  Q P C D : ℝ;  hq : Ap sg Q q;  hp : Ap sg P p
  --> b : Ap sg C pre;  a : Ap sg D val
  --> ⊢ Res sg un R ((D + Q * Q * (fun c => …) true) * 4 ^ k) (C + P * P * (fun c => (if c = true ↔ f ≤ 64 then A else 0) + B ^ 2 * G c) false)
  have : (4 : ℝ) ^ k = 4 ^ (k - j) * (2 ^ j * 2 ^ j) := by rw [← pow_sub_mul_pow 4 (show j ≤ k by rw [hj]; om), ← mul_pow]; /-> ⊢ 4 ^ (k - j) * 4 ^ j = 4 ^ (k - j) * (2 * 2) ^ j -/ norm_num
  rw [fw_pow_eq] at h
  --> h : Good sg un (k - j) (fs_times sg q (t * 2 ^ j)) (fs_rough sg p t) … val1 R G
  convert h (hq.times (v.muln _)) (hp.rough v) (b.ite (b.add ((hp.rough hp).rough u))) (((d ▸ (a.add ((hq.times hq).times u)).ite a : Ap _ _ val1).muln (2 ^ j * 2 ^ j)).cast rfl (by
    --> ⊢ val1 * (2 ^ j * 2 ^ j) = val1
    rw [hj]; split_ifs with c <;> simp [c])) using 1 <;> by_cases c : f ≤ 64 <;> simp only [c, this, Bool.false_eq_true, iff_true, iff_false, not_true, if_true, if_false] <;>
    push_cast <;> ring

theorem run_dead (f g n c s e X U W u w P k q p pre val : ℕ) : Good 1 un k q p pre val (fs_run f 1 i un g n c s e X U W u w P k q p pre val) 0 := by
  induction f using Nat.strong_induction_on generalizing g n c s e X U W u w P k q p pre val with | h f ih =>
  --> ih : ∀ m < f, ∀ (g n c s e X U W u w P k q p pre val : ℕ), Good 1 un k q p pre val (fs_run m 1 i un g n c s e X U W u w P k q p pre val) 0
  unlet fs_run
  --> A : ℕ;  A_ : A = min (fx_mag X) (2 ^ 60 - 32 - W - w) - 0;  SS : ℕ;  SS_ : SS = fx_umul A A - 0
  --> C : ℕ;  C_ : C = fx_pos (fs_sqrt (fx_diff (2 ^ 60) SS)) - 0;  K : ℕ
  --> K_ : K = 18446744073709551615 / (C / 2 ^ 28 - 1) + 1;  S : ℕ
  --> S_ : S = fs_flip (fx_lt X 0) (fx_nat A) - 0;  v : ℕ;  v_ : v = w + (fx_mag X - A);  ts : ℕ
  --> ts_ : ts = fs_peek i (2 * (f - 64)) - 0;  fs : ℕ
  --> fs_ : fs = (if f - 64 = 0 then ts else fs_peek i (2 * (f - 64) - 1)) - 0;  co : ℕ
  --> co_ : co = fx_diff (2 ^ 60) (2 * SS) - 0;  sh : ℕ;  sh_ : sh = fx_mul S (fx_nat C) - 0;  si : ℕ
  --> si_ : si = fx_add sh sh - 0;  re : ℕ;  re_ : re = fx_add (fx_mul co c) (fx_mul si s) - 0;  im : ℕ
  --> im_ : im = fx_sub (fx_mul si c) (fx_mul co s) - 0;  y : ℕ;  y_ : y = fs_mul (W + v) K + 1;  z : ℕ
  --> z_ : z = fs_hat (2 ^ 14) y (A + (W + v) / 2 + 1);  h : ℕ;  h_ : h = min (fs_mul z K + 1) (2 ^ 59) - 0
  --> B : ℕ;  B_ : B = min (fs_pm 1 C (z + 2 * fs_hat (2 ^ 30) z h + K / 2 ^ 32 + 10)) (2 ^ 60) - 0;  g0 : ℕ
  --> g0_ : g0 = fx_lt re 0 + fx_lt im 0;  t0 : ℕ;  t0_ : t0 = fs_turn (4 * fx_lt re 0) g (min n 1) - 0
  --> gs : ℕ;  gs_ : gs = fs_guess ts fs t0 (g + g0) (fx_mag re) (fx_mag im) (fs_flip g0 S) - 0;  rho : ℕ
  --> rho_ : rho = fs_rho 1 P (max n 1) B * min P 1;  U1 : ℕ
  --> U1_ : U1 = min (fs_lin (2 * K) U W) (2 ^ 59) - 0;  u1 : ℕ
  --> u1_ : u1 = min (fs_rad (2 * K) U W u v (2 * fs_hat (2 ^ 30) y (h + 2 * fs_hat (2 ^ 30) h h + K / 4 + 1))) (2 ^ 59 - U1) - 0
  --> e1 : ℕ;  e1_ : e1 = 2 * e + K / 2 ^ 30 + 40;  ng1 : ℕ;  ng1_ : ng1 = g + g0 + gs % 2;  T : ℕ
  --> T_ : T = U1 + u1;  n1 : ℕ;  n1_ : n1 = (if gs * max (T / 2 ^ 30) 500 < 2 ^ 31 then gs / 2 else 1) - 0
  --> c1 : ℕ;  c1_ : c1 = fx_mag (if gs % 2 = 0 then re else im) - 0;  s1 : ℕ
  --> s1_ : s1 = fx_mag (if gs % 2 = 0 then im else re) - 0;  S1 : ℕ;  S1_ : S1 = fs_flip (g0 + gs) S - 0
  --> t1 : ℕ;  t1_ : t1 = fs_turn (4 + t0) ng1 (6 * (gs % 2)) - 0;  r : ℕ
  --> r_ : r = fs_hat (2 ^ 30) T (5 * T / 8 + 2 ^ 30 + e1) + e1;  rs : ℕ;  rs_ : rs = T + T / 4 + 1 + e1
  --> L : ℕ;  L_ : L = fs_ell (max n1 1) (min n1 1) c1 s1 - 0;  X1 : ℕ
  --> X1_ : X1 = fs_imp (max n1 1) (min n1 1) c1 s1 S1 - 0;  W1 : ℕ;  W1_ : W1 = fs_lin (L / 512) W U1 - 0
  --> w1 : ℕ;  w1_ : w1 = fs_rad (L / 512) W U1 v u1 (2 * (max n1 1 + min n1 1) * r) - 0;  G : ℕ
  --> G_ : G = fx_sub (fx_diff (2 * s1) (2 ^ 60)) S1 - 0;  H : ℕ
  --> H_ : H = fx_sub (fx_diff (2 * s1) (2 ^ 60)) X1 - 0;  rG : ℕ;  rG_ : rG = 2 * rs + (W + v);  rH : ℕ
  --> rH_ : rH = 2 * rs + (W1 + w1);  dep : ℕ
  --> dep_ : dep = fs_sign G (if rG < fx_mag G then rG else fs_tot 1 0 c1 s1 U1 W u1 v r) - 0;  arr : ℕ
  --> arr_ : arr = fs_sign H (if rH < fx_mag H ∨ n1 = 0 then rH else fs_tot (n1 - 1) 1 c1 s1 U1 W u1 v r)
  --> st : ℕ;  st_ : st = fs_test n1 c1 rs X1 (W1 + w1) (min dep arr) - 0;  tt : ℕ
  --> tt_ : tt = fs_times 1 B rho - 0;  t : ℕ;  t_ : t = (if P = 0 then B else tt) - 0;  pre1 : ℕ
  --> pre1_ : pre1 = (if f ≤ 64 then pre else pre + fs_rough 1 (fs_rough 1 p p) rho) - 0;  val1 : ℕ
  --> val1_ : val1 = (if f ≤ 64 then val + fs_times 1 (fs_times 1 q q) rho else val) - 0;  j : ℕ
  --> j_ : j = (if val1 = 0 then min k (if fw_sub (fw_mulu (q / 2 ^ 32) (t / 2 ^ 32)) (2 ^ 50) < 2 ^ 53 then 2 else min (120 - fw_len q) 62 - fw_len t) else 0) - 0
  --> q1 : ℕ;  q1_ : q1 = fs_times 1 q (t * fw_pow j) - 0;  p1 : ℕ;  p1_ : p1 = fs_rough 1 p t - 0
  --> ⊢ (long)
  have l a : Ap 1 0 a := ⟨le_rfl, (@Ap.nat 1 a).1⟩
  refine (congrArg _ (by simp; rfl)).mp (Good.step (G := 0) ?_ (l _) (l _) ⟨pre1_, val1_, j_, q1_, p1_⟩)
  split
  --> h✝ : 0 < f ∧ fs_lo ts < 8 ∧ T < 2 ^ 59 ∧ (64 < f ∨ k ≠ j ∨ un < fw_mulu (q1 / 2 ^ 32) (q1 / 2 ^ 32)) ∧ fs_go 1 ts fs (fs_turn t1 ng1 (min n1 1)) ng1 n1 st (W1 + w1) = 1
  --> ⊢ Good 1 un (k - j) q1 p1 pre1 val1 (fs_run (f - 1) 1 i un ng1 n1 (fx_nat c1) (fx_nat s1) e1 X1 U1 W1 u1 w1 (fs_pivot 1 L (fs_hat (2 ^ 46) (fx_mag (fx_add X1 S1) / 2 + 1) T + (n1 + 1) * (r + 2 ^ 18)) (B + fs_times 1 B tt)) (k - j) q1 p1 pre1 val1) 0
  · apply ih; /-> ⊢ f - 1 < f -/ omega
  --> h✝ : ¬(0 < f ∧ fs_lo ts < 8 ∧ T < 2 ^ 59 ∧ (64 < f ∨ k ≠ j ∨ un < fw_mulu (q1 / 2 ^ 32) (q1 / 2 ^ 32)) ∧ fs_go 1 ts fs (fs_turn t1 ng1 (min n1 1)) ng1 n1 st (W1 + w1) = 1)
  --> ⊢ Good 1 un (k - j) q1 p1 pre1 val1 (fs_pack 1 (f - 1) un (k - j) q1 p1 pre1 val1 (if 8 ≤ fs_lo ts then 0 else if T < 2 ^ 59 then fs_exit 1 (f - 1) ts fs t1 ng1 n1 st dep (fx_nat c1) (fx_nat s1) S1 rs (W + v) else fs_most 1 fs 0)) 0
  exact Rem.pack ⟨l _, l _⟩ le_rfl
end Fine
end L
end
end

section -- L.Fine.Run
/-! # A run bounds the Green's function of every orbit in its box. -/

set_option autoImplicit false
set_option maxHeartbeats 200000

noncomputable section
namespace L.Fine
open Real Numerics Fx
open Comb (rank)

def Piv (sg n P : ℕ) (s : ℝ) (x : Ray) : Prop := P ≠ 0 ∧ sz (letOf x) = max n 1 ∧ Le sg (P / 2 ^ 40) (pv s x + cs (TT x))
def Seen (x : Ray) (tr U W u w : ℕ) (e : ℝ) (g t : ℕ) (c s S : ℝ) : Prop :=
  ∃ y δ a, Frame x tr g t y ∧ Dir y.1 c s e δ ∧ Cone a W U w u (sn y - S) δ

variable {sg i un f g n m c s e X U W u w P k q p pre val A S v SS C K B R T Y Z tr t : ℕ} {x y : Ray} {a δ σ : ℝ}

theorem fv_flip : fv (fs_flip g S) = (-1) ^ g * fv S := by rcases sgn_cases g with ⟨a, -, b⟩ | ⟨a, -, b⟩ <;> simp [fs_flip, a, b]
theorem ngp_cases (X : ℕ) : fx_lt X 0 = 0 ∧ |fv X| = fv X ∨ fx_lt X 0 = 1 ∧ |fv X| = -fv X := by
  rcases lt_or_ge (fv X) 0 with h | h; simp [fx_lt_eq, h, h.le]; /-> h : 0 ≤ fv X -/ simp [fx_lt_eq, h]

theorem turn_spec {y z h : ℕ} (o : Ok x) (k : Cone a U W u w δ (sn x - fv X)) (hA : A ≤ fx_mag X ∧ A + 32 ≤ 2 ^ 60)
    (E : S = fs_flip (fx_lt X 0) (fx_nat A) ∧ v = w + (fx_mag X - A) ∧ SS = fx_umul A A ∧ C = fx_pos (fs_sqrt (fx_diff (2 ^ 60) SS)) ∧
      K = 18446744073709551615 / (C / 2 ^ 28 - 1) + 1 ∧ y = fs_mul (W + v) K + 1 ∧ z = fs_hat (2 ^ 14) y (A + (W + v) / 2 + 1) ∧ h = min (fs_mul z K + 1) (2 ^ 59)) :
    ∃ ψ, fv S = sin ψ ∧ |wv C - cos ψ| ≤ (K / 2 ^ 32 + 8 : ℝ) / 2 ^ 60 ∧ |wv SS - sin ψ ^ 2| ≤ wv 1 ∧ K ≤ 2 ^ 64 ∧
      Ap sg (cs x) (min (fs_pm sg C (z + 2 * fs_hat (2 ^ 30) z h + K / 2 ^ 32 + 10)) (2 ^ 60)) ∧
      Cone a W (fs_lin (2 * K) U W) v (fs_rad (2 * K) U W u v (2 * fs_hat (2 ^ 30) y (h + 2 * fs_hat (2 ^ 30) h h + K / 4 + 1))) (sn x - fv S) (2 * phiOf x - 2 * ψ - δ) := by
  obtain ⟨S_, v_, SS_, C_, K_, y_, z_, h_⟩ := E
  --> S_ : S = fs_flip (fx_lt X 0) (fx_nat A);  v_ : v = w + (fx_mag X - A);  SS_ : SS = fx_umul A A
  --> C_ : C = fx_pos (fs_sqrt (fx_diff (2 ^ 60) SS));  K_ : K = 18446744073709551615 / (C / 2 ^ 28 - 1) + 1
  --> y_ : y = fs_mul (W + v) K + 1;  z_ : z = fs_hat (2 ^ 14) y (A + (W + v) / 2 + 1)
  --> h_ : h = min (fs_mul z K + 1) (2 ^ 59)
  obtain ⟨s, b⟩ : |fv S| = wv A ∧ |sn x - fv S - (sn x - fv X)| ≤ wv (fx_mag X - A) := by
    have := nn (fx_mag X - A)
    --> this : 0 ≤ ↑(fx_mag X - A)
    rw [Nat.cast_sub hA.1] at this ⊢
    --> this : 0 ≤ ↑(fx_mag X) - ↑A
    --> ⊢ |fv S| = ↑A / 2 ^ 60 ∧ |sn x - fv S - (sn x - fv X)| ≤ (↑(fx_mag X) - ↑A) / 2 ^ 60
    rcases ngp_cases X with ⟨a, b⟩ | ⟨a, b⟩ <;> rw [S_, fv_flip, a] <;> exact ⟨by simp [abs_div], by abl [b, this]⟩
  replace k := v_ ▸ k.widen b
  --> k : Cone a U W u v δ (sn x - fv S)
  have A1 : wv A ≤ 1 - 32 / 2 ^ 60 := by abl [Nat.cast_le (α := ℝ).2 hA.2]
  obtain ⟨ψ, p, e⟩ := surjOn_sin (abs_le.1 (show |fv S| ≤ 1 by lin [s, A1]))
  --> ψ : ℝ;  p : ψ ∈ Set.Icc (-(π / 2)) (π / 2);  e : sin ψ = fv S
  have q : sin ψ ^ 2 = (wv A) ^ 2 := by rw [e, ← s, sq_abs]
  have c : 1 / 2 ^ 28 ≤ cos ψ := le_of_sq_le_sq (by grw [cos_sq', q, A1]; norm_num) (cos_nonneg_of_mem_Icc p)
  have c0 : 0 < cos ψ := by positivity
  have t := SS_ ▸ cast_fx_umul A A
  --> t : ↑A * ↑A / 2 ^ 60 - 1 < ↑SS ∧ ↑SS ≤ ↑A * ↑A / 2 ^ 60
  have f := C_ ▸ pos_near (sqrt_near _) (sqrt_nonneg _)
  --> f : |↑C / 2 ^ 60 - √(fv (fx_diff (2 ^ 60) SS))| ≤ 8 / 2 ^ 60
  have g : cos ψ ^ 2 ≤ fv (fx_diff (2 ^ 60) SS) := by abl [cos_sq' ψ, q, t]
  replace g := And.intro (le_sqrt_of_sq_le g) (sq_sqrt ((sq_nonneg _).trans g))
  --> g : cos ψ ≤ √(fv (fx_diff (2 ^ 60) SS)) ∧ √(fv (fx_diff (2 ^ 60) SS)) ^ 2 = fv (fx_diff (2 ^ 60) SS)
  generalize √_ = γ at f g
  --> γ : ℝ;  f : |↑C / 2 ^ 60 - γ| ≤ 8 / 2 ^ 60;  g : cos ψ ≤ γ ∧ γ ^ 2 = fv (fx_diff (2 ^ 60) SS)
  have j : (γ - cos ψ) * cos ψ ≤ 1 / 2 ^ 61 := by abl [g, cos_sq' ψ, q, t, sq_nonneg (γ - cos ψ)]
  obtain ⟨d, D⟩ : ∃ d, d = C / 2 ^ 28 - 1 := ⟨_, rfl⟩
  have l : 2 ^ 32 * cos ψ - 3 ≤ d := by abl [D ▸ nsub _ _, ndiv C (2 ^ 28), f, g]
  have d0 : 0 < d := by rify; /-> ⊢ 0 < ↑d -/ lin [l, c]
  have m : d ≤ 2 ^ 32 * cos ψ := by abl [(show C / 2 ^ 28 = d + 1 by omega) ▸ ndiv C (2 ^ 28), f, j, mul_le_mul_of_nonneg_left c (sub_nonneg.2 g.1)]
  have n : 2 ^ 64 ≤ K * d ∧ K * d ≤ 2 ^ 64 + d := by
    have := And.intro (Nat.div_add_mod' 18446744073709551615 d) (Nat.mod_lt 18446744073709551615 d0)
    --> this : 18446744073709551615 / d * d + 18446744073709551615 % d = 18446744073709551615 ∧ 18446744073709551615 % d < d
    rw [K_, ← D, add_mul]; /-> ⊢ 2 ^ 64 ≤ 18446744073709551615 / d * d + 1 * d ∧ 18446744073709551615 / d * d + 1 * d ≤ 2 ^ 64 + d -/ omega
  have K1 : K ≤ 2 ^ 64 := K_ ▸ Nat.succ_le_succ (Nat.div_le_self ..)
  rify at n
  --> n : 2 ^ 64 ≤ ↑K * ↑d ∧ ↑K * ↑d ≤ 2 ^ 64 + ↑d
  have a1 : 1 ≤ K / 2 ^ 32 * cos ψ := by lin [n, mul_le_mul_of_nonneg_left m (nn K)]
  have a2 : |K / 2 ^ 32 * cos ψ - 1| ≤ wv (K / 4 + 1) := by
    abl [a1, n, m, cos_le_one ψ, mul_le_mul_of_nonneg_left l (nn K), mul_le_mul_of_nonneg_left (cos_le_one ψ) (nn K), ndiv K 4]
  have M (n : ℕ) : wv n ≤ wv (fs_mul n K + 1) * cos ψ := by push_cast; /-> ⊢ ↑n / 2 ^ 60 ≤ (↑(fs_mul n K) + 1) / 2 ^ 60 * cos ψ -/ linear_combination wv n * a1 + cos ψ / 2 ^ 60 * (mul_near n K).1
  have Y := y_ ▸ k.le.2.trans (M _)
  --> Y : |sn x - fv S| ≤ ↑y / 2 ^ 60 * cos ψ
  obtain ⟨u1, u2⟩ := arc (y := wv y) (z := wv z) (h := wv h) (phiOf_spec o).1 (abs_le.2 p) c0 (by rwa [o.sin_eq, e])
    (z_ ▸ hat_le _ le_rfl (by grw [o.sin_eq, e, k.le.2]; abl [s, ndiv (W + v) 2])) (by positivity) (by grw [h_, min_le_right]; /-> ⊢ ↑(2 ^ 59) / 2 ^ 60 ≤ 1 / 2 -/ norm_num)
    (by rcases min_choice (fs_mul z K + 1) (2 ^ 59) with c | c <;> rw [h_, c]; /-> c : min (fs_mul z K + 1) (2 ^ 59) = fs_mul z K + 1  ⊢ ↑(fs_mul z K + 1) / 2 ^ 60 = 1 / 2 ∨ ↑z / 2 ^ 60 ≤ ↑(fs_mul z K + 1) / 2 ^ 60 * cos ψ -/ exacts [.inr (M _), by norm_num])
  --> u1 : |cos (phiOf x) - cos ψ| ≤ ↑z / 2 ^ 60 + 2 * (↑z / 2 ^ 60 * (↑h / 2 ^ 60))
  --> u2 : |phiOf x - ψ - (sin (phiOf x) - sin ψ) / cos ψ| ≤ ↑y / 2 ^ 60 * (↑h / 2 ^ 60 + 2 * (↑h / 2 ^ 60 * (↑h / 2 ^ 60)))
  rw [o.sin_eq, e] at u2
  --> u2 : |phiOf x - ψ - (sn x - fv S) / cos ψ| ≤ ↑y / 2 ^ 60 * (↑h / 2 ^ 60 + 2 * (↑h / 2 ^ 60 * (↑h / 2 ^ 60)))
  rw [← div_le_iff₀ c0, ← abs_of_pos c0, ← abs_div] at Y
  --> Y : |(sn x - fv S) / cos ψ| ≤ ↑y / 2 ^ 60
  have G : |wv C - cos ψ| ≤ (K / 2 ^ 32 + 8 : ℝ) / 2 ^ 60 := by abl [f, g.1, nn K, mul_le_mul_of_nonneg_left j (nn K), mul_le_mul_of_nonneg_left a1 (sub_nonneg.2 g.1)]
  have up a b := hat_le (a := a) (b := b) (2 ^ 30) le_rfl le_rfl
  --> up : ∀ (a b : ℕ), ↑a / 2 ^ 60 * (↑b / 2 ^ 60) ≤ ↑(fs_hat (2 ^ 30) a b) / 2 ^ 60
  refine ⟨ψ, e.symm, G, by abl [q, t], K1, (Ap.pm (cs_nonneg x) ?_).clip ((cos_le_one _).trans (by norm_num)), k.step ?_⟩
  --> ⊢ |↑C / 2 ^ 60 - cs x| ≤ ↑(z + 2 * fs_hat (2 ^ 30) z h + K / 2 ^ 32 + 10) / 2 ^ 60
  · unfold cs; /-> ⊢ |↑C / 2 ^ 60 - cos (phiOf x)| ≤ ↑(z + 2 * fs_hat (2 ^ 30) z h + K / 2 ^ 32 + 10) / 2 ^ 60 -/ abl [G, u1, up z h, ndiv K (2 ^ 32)]
  --> ⊢ |2 * phiOf x - 2 * ψ - δ - (↑(2 * K) / 2 ^ 32 * (sn x - fv S) - δ)| ≤ ↑… / 2 ^ 60
  abl [u2, mulb Y a2, congrArg ((K : ℝ) * ·) (div_mul_cancel₀ (sn x - fv S) c0.ne'), up y (h + 2 * fs_hat (2 ^ 30) h h + K / 4 + 1), mul_le_mul_of_nonneg_left (up h h) (nn y)]

theorem Piv.rho (h : Piv sg n P σ x) (o : Slope σ x) (l : sg ≤ 1) (b : Ap sg (cs (TT x)) B) : Ap sg (pv σ x)⁻¹ (fs_rho sg P (max n 1) B) := by
  obtain ⟨p, e, h⟩ := h
  --> p : P ≠ 0;  e : sz (letOf x) = max n 1;  h : Le sg (↑P / 2 ^ 40) (pv σ x + cs (TT x))
  have a := (o.pv_ge le_rfl).1
  --> a : 5 * ↑(sz (letOf x)) - 27 / 10 ≤ pv σ x
  have q := o.pv_pos
  --> q : 9 / 4 ≤ pv σ x
  have n1 := one_le_sz (letOf x)
  --> n1 : 1 ≤ ↑(sz (letOf x))
  rw [← e]
  --> ⊢ Ap sg (pv σ x)⁻¹ (fs_rho sg P (sz (letOf x)) B)
  generalize sz (letOf x) = n at *
  --> e : n = max n✝ 1;  a : 5 * ↑n - 27 / 10 ≤ pv σ x;  n1 : 1 ≤ ↑n  ⊢ Ap sg (pv σ x)⁻¹ (fs_rho sg P n B)
  unlet fs_rho
  --> d : ℕ;  d_ : d = max ((fs_over (P + 2 - 3 * sg - B / 2 ^ 20) n + 1 - sg) * 2 ^ 17) (2 ^ 57)
  --> ⊢ Ap sg (pv σ x)⁻¹ (fs_over (fs_pm sg (fx_pos (fx_quo (2 ^ 57) (fx_nat d))) 88) n + sg)
  rw [over_eq]; rw [over_eq] at d_
  --> d_ : d = max (((P + 2 - 3 * sg - B / 2 ^ 20) / n + 1 - sg) * 2 ^ 17) (2 ^ 57)
  --> ⊢ Ap sg (pv σ x)⁻¹ (fs_pm sg (fx_pos (fx_quo (2 ^ 57) (fx_nat d))) 88 / n + sg)
  have d0 : 0 < d := by omega
  have c := fv_quo (2 ^ 57) (fx_nat d)
  --> c : |fv (fx_quo (2 ^ 57) (fx_nat d)) - fv (2 ^ 57) / fv (fx_nat d)| ≤ 88 / 2 ^ 60
  rw [@fv_small (2 ^ 57) (by norm_num), fv_nat] at c
  --> c : |fv (fx_quo (2 ^ 57) (fx_nat d)) - ↑(2 ^ 57) / 2 ^ 60 / (↑d / 2 ^ 60)| ≤ 88 / 2 ^ 60
  refine (Ap.divn (x := n / pv σ x) ⟨by positivity, .trans ?_ (Ap.pm (by positivity) (pos_near c (by positivity))).2⟩ n).cast (by field) rfl
  --> ⊢ Le sg (↑n / pv σ x) (↑(2 ^ 57) / 2 ^ 60 / (↑d / 2 ^ 60))
  replace b := b.2
  --> b : Le sg (cs (TT x)) (↑B / 2 ^ 60)
  have m z := And.intro (mul_lt_mul_of_pos_right (ndiv z n).1 (one_pos.trans_le n1)) (And.intro (mul_le_mul_of_nonneg_right (ndiv z n).2 (nn n)) (div_mul_cancel₀ (z : ℝ) (b := (n : ℝ)) (by positivity)))
  --> m : ∀ (z : ℕ), (↑z / ↑n - 1) * ↑n < ↑(z / n) * ↑n ∧ ↑(z / n) * ↑n ≤ ↑z / ↑n * ↑n ∧ ↑z / ↑n * ↑n = ↑z
  interval_cases sg <;> simp only [le_zero, le_succ] at h b ⊢ <;> rw [div_le_div_iff₀ (by positivity) (by positivity), d_]
  --> l : 0 ≤ 1;  d_ : d = max (((P + 2 - 3 * 0 - B / 2 ^ 20) / n + 1 - 0) * 2 ^ 17) (2 ^ 57)
  --> h : pv σ x + cs (TT x) ≤ ↑P / 2 ^ 40;  b : ↑B / 2 ^ 60 ≤ cs (TT x)
  --> ⊢ ↑(2 ^ 57) / 2 ^ 60 * pv σ x ≤ ↑n * (↑(max (((P + 2 - 3 * 0 - B / 2 ^ 20) / n + 1 - 0) * 2 ^ 17) (2 ^ 57)) / 2 ^ 60)
  · grw [← le_max_left]; simp only [mul_zero, Nat.sub_zero]; /-> ⊢ ↑(2 ^ 57) / 2 ^ 60 * pv σ x ≤ ↑n * (↑(((P + 2 - B / 2 ^ 20) / n + 1) * 2 ^ 17) / 2 ^ 60) -/ abl [m (P + 2 - B / 2 ^ 20), nsub (P + 2) (B / 2 ^ 20), ndiv B (2 ^ 20), h, b]
  --> l : 1 ≤ 1;  d_ : d = max (((P + 2 - 3 * 1 - B / 2 ^ 20) / n + 1 - 1) * 2 ^ 17) (2 ^ 57)
  --> h : ↑P / 2 ^ 40 ≤ pv σ x + cs (TT x);  b : cs (TT x) ≤ ↑B / 2 ^ 60
  --> ⊢ ↑n * (↑(max (((P + 2 - 3 * 1 - B / 2 ^ 20) / n + 1 - 1) * 2 ^ 17) (2 ^ 57)) / 2 ^ 60) ≤ ↑(2 ^ 57) / 2 ^ 60 * pv σ x
  generalize c : P + 2 - 3 * 1 - B / 2 ^ 20 = z
  --> z : ℕ;  c : P + 2 - 3 * 1 - B / 2 ^ 20 = z
  --> ⊢ ↑n * (↑(max ((z / n + 1 - 1) * 2 ^ 17) (2 ^ 57)) / 2 ^ 60) ≤ ↑(2 ^ 57) / 2 ^ 60 * pv σ x
  refine max_rec' (fun d : ℕ => n * wv d ≤ _) ?_ (by abl [a, n1])
  --> ⊢ ↑n * (↑((z / n + 1 - 1) * 2 ^ 17) / 2 ^ 60) ≤ ↑(2 ^ 57) / 2 ^ 60 * pv σ x
  obtain rfl | c : z = 0 ∨ z + 1 + B / 2 ^ 20 = P := by omega
  --> ⊢ ↑n * (↑((0 / n + 1 - 1) * 2 ^ 17) / 2 ^ 60) ≤ ↑(2 ^ 57) / 2 ^ 60 * pv σ x
  · simp; /-> ⊢ 0 ≤ pv σ x -/ positivity
  rw [Nat.add_sub_cancel]; /-> ⊢ ↑n * (↑(z / n * 2 ^ 17) / 2 ^ 60) ≤ ↑(2 ^ 57) / 2 ^ 60 * pv σ x -/ abl [m z, congrArg (Nat.cast (R := ℝ)) c, ndiv B (2 ^ 20), h, b]

theorem ell_near (n m c s : ℕ) : |(fs_ell n m c s : ℝ) - (n * c + m * s) / 2 ^ 18| ≤ (n + m : ℝ) := by
  have (n c : ℕ) := mulb n.abs_cast.le (show |(c / 2 ^ 18 : ℕ) - (c : ℝ) / 2 ^ 18| ≤ 1 by abl [ndiv c (2 ^ 18)])
  --> this : ∀ (n c : ℕ), |↑n * (↑(c / 2 ^ 18) - ↑c / 2 ^ 18)| ≤ ↑n * 1
  unfold fs_ell; /-> ⊢ |↑(n * (c / 2 ^ 18) + m * (s / 2 ^ 18)) - (↑n * ↑c + ↑m * ↑s) / 2 ^ 18| ≤ ↑n + ↑m -/ abl [this n c, this m s]

theorem piv_spec {e e' : ℝ} (o : Slope σ x) (l : Like g x y) (h : Is n y) (d : |δ| ≤ wv T) (b : Ap sg (cs x + cs x * σ) Y)
    (hc : |wv c - cc (y.1 - δ)| ≤ e') (hs : |(min n 1 : ℕ) * (wv s - ss (y.1 - δ))| ≤ (min n 1 : ℕ) * e')
    (hx : |xx n (y.1 - δ) - fv Z / 2| ≤ (max n 1 + min n 1 : ℕ) * e) (hR : wv T * (5 / 8 * wv T + e) + e' + 1 / 2 ^ 42 ≤ wv R) :
    Piv sg n (fs_pivot sg (fs_ell (max n 1) (min n 1) c s) (fs_hat (2 ^ 46) (fx_mag Z / 2 + 1) T + (max n 1 + min n 1) * R) Y) σ x := by
  refine ⟨by unfold fs_pivot; omega, by rw [← h.sz_eq, l.let_eq o.1, sz_flp], ?_⟩
  --> ⊢ Le sg (↑… / 2 ^ 40) (pv σ x + cs (TT x))
  generalize E : fs_hat _ _ T + _ = ε
  --> ε : ℕ;  E : fs_hat (2 ^ 46) (fx_mag Z / 2 + 1) T + (max n 1 + min n 1) * R = ε
  --> ⊢ Le sg (↑(fs_pivot sg (fs_ell (max n 1) (min n 1) c s) ε Y) / 2 ^ 40) (pv σ x + cs (TT x))
  have a : |(fs_ell (max n 1) (min n 1) c s : ℝ) / 2 ^ 60 - 5 * len x / 2 ^ 20| ≤ wv (ε / 2 ^ 18 + 1) := by
    have := wave y.1 (min n 1 : ℕ) (max n 1 : ℕ) d
    --> this : |↑(min n 1) * (ss y.1 - ss (y.1 - ↑δ) - δ * cc (y.1 - ↑δ)) + ↑(max n 1) * (cc y.1 - cc (y.1 - ↑δ) + δ * ss (y.1 - ↑δ))| ≤ 5 / 8 * (|↑(min n 1)| + |↑(max n 1)|) * (↑T / 2 ^ 60) ^ 2
    rw [Nat.abs_cast, Nat.abs_cast] at this
    --> this : … ≤ 5 / 8 * (↑(min n 1) + ↑(max n 1)) * (↑T / 2 ^ 60) ^ 2
    rw [← l.len_eq, h.eqs.2, ll]; rw [xx] at hx
    --> hx : |↑(max n 1) * ss (y.1 - ↑δ) - ↑(min n 1) * cc (y.1 - ↑δ) - fv Z / 2| ≤ ↑(max n 1 + min n 1) * e
    --> ⊢ |… - 4 * (↑(max n 1) * cc y.1 + ↑(min n 1) * ss y.1) / 2 ^ 20| ≤ ↑(ε / 2 ^ 18 + 1) / 2 ^ 60
    abl [this, hs, mulb (max n 1).abs_cast.le hc, mulb d hx, mulb d (ab (fv Z)), mul_le_mul_of_nonneg_left hR (nn (max n 1 + min n 1)), congrArg (Nat.cast (R := ℝ)) E,
      ell_near (max n 1) (min n 1) c s, ndiv ε (2 ^ 18), hat_le (2 ^ 46) (show |fv Z| / 2 ≤ wv (fx_mag Z / 2 + 1) by abl [ndiv (fx_mag Z) 2]) (le_refl (wv T))]
  replace a := And.intro a (And.intro b.2 o.pv_pos)
  --> a : … ∧ Le sg (cs x + cs x * σ) (↑Y / 2 ^ 60) ∧ 9 / 4 ≤ pv σ x
  rw [fs_pivot, Nat.cast_max, ← max_div_div_right (by norm_num)]
  --> ⊢ Le sg (max (↑(fs_pm (1 - sg) (fs_ell (max n 1) (min n 1) c s) (ε / 2 ^ 18 + 2) - Y / 2 ^ 20) / 2 ^ 40) (↑1 / 2 ^ 40)) (pv σ x + cs (TT x))
  cases sg <;> simp only [le_zero, le_succ, pv, max_le_iff, fs_pm, Nat.sub_zero, one_ne_zero, Nat.sub_eq_zero_of_le le_add_self, if_true, if_false, Nat.sub_sub, cast_tsub,
    ← max_div_div_right (pow_nonneg zero_le_two 40 : (0 : ℝ) ≤ _)] at a ⊢ <;> [refine le_max_of_le_left (le_max_of_le_left ?_); skip] <;> abl [a, ndiv Y (2 ^ 20), cs_nonneg (TT x)]

theorem imp_spec (d : Dir y.1 (wv c) (wv s) (wv e) δ) (k : Cone a W U w u (sn y - fv S) δ)
    (h : wv (U + u) * (5 / 8 * wv (U + u) + wv e + 1 / 2 ^ 31) + wv e ≤ wv R) (n m : ℕ) (p : 1 ≤ n + m := by omega) : letI l := fs_ell n m c s / 512
    Cone a U (fs_lin l W U) u (fs_rad l W U w u (2 * (n + m) * R)) δ (2 * (n * ss y.1 - m * cc y.1) - sn y - fv (fs_imp n m c s S)) := by
  have t := d.tay k.le.2
  --> t : |ss y.1 - ↑s / 2 ^ 60 - δ * (↑c / 2 ^ 60)| ≤ ↑(U + u) / 2 ^ 60 * (5 / 8 * (↑(U + u) / 2 ^ 60) + ↑e / 2 ^ 60) + ↑e / 2 ^ 60 ∧ |cc y.1 - ↑c / 2 ^ 60 + δ * (↑s / 2 ^ 60)| ≤ ↑(U + u) / 2 ^ 60 * (5 / 8 * (↑(U + u) / 2 ^ 60) + ↑e / 2 ^ 60) + ↑e / 2 ^ 60
  rify at p
  --> p : 1 ≤ ↑n + ↑m
  have : |(fs_ell n m c s / 512 : ℕ) - (n * c + m * s : ℝ) / 2 ^ 27| ≤ 4 * (n + m : ℝ) := by abl [p, ell_near n m c s, ndiv (fs_ell n m c s) 512]
  refine k.step ?_
  --> ⊢ |… - fv (fs_imp n m c s S) - (↑(fs_ell n m c s / 512) / 2 ^ 32 * δ - (sn y - fv S))| ≤ ↑(2 * (n + m) * R) / 2 ^ 60
  unfold fs_imp; /-> ⊢ |… - fv (fx_sub (fx_diff (2 * (n * s)) (2 * (m * c))) S) - …| ≤ ↑(2 * (n + m) * R) / 2 ^ 60 -/ abl [mulb this k.le.2, mulb n.abs_cast.le t.1, mulb m.abs_cast.le t.2, mul_le_mul_of_nonneg_left h (nn (n + m))]

theorem Seen.flip {e c s S : ℝ} (h : Seen x tr U W u w e g t c s S) (q : ℤ) (b t' : ℕ) (c' s' : ℝ) (ht : (t' : ℤ) % 8 = (t + (-1) ^ g * (2 * q * b)) % 8)
    (H : b = 0 ∧ c' = c ∧ s' = s ∨ b = 1 ∧ c' = (quarter q).1 * c + (quarter q).2 * s ∧ s' = (quarter q).2 * c - (quarter q).1 * s) :
    Seen x tr U W u w e (g + b) t' c' s' ((-1) ^ b * S) := by
  obtain ⟨y, δ, a, ⟨o, l, f⟩, d, k⟩ := h
  --> y : Ray;  δ a : ℝ;  o : Ok x;  l : Like g x y;  f : ↑tr = (↑t + (-1) ^ g * sectOf y) % 8
  --> d : Dir y.1 c s e δ;  k : Cone a W U w u (sn y - S) δ
  obtain ⟨rfl, rfl, rfl⟩ | ⟨rfl, rfl, rfl⟩ := H
  --> ht : ↑t' % 8 = (↑t + (-1) ^ g * (2 * q * ↑0)) % 8;  d : Dir y.1 c' s' e δ
  --> ⊢ Seen x tr U W u w e (g + 0) t' c' s' ((-1) ^ 0 * S)
  · exact ⟨y, δ, a, ⟨o, l, by simp at ht ⊢; omega⟩, d, by simpa⟩
  --> ht : ↑t' % 8 = (↑t + (-1) ^ g * (2 * q * ↑1)) % 8
  --> ⊢ Seen x tr U W u w e (g + 1) t' (↑(quarter q).1 * c + ↑(quarter q).2 * s) (↑(quarter q).2 * c - ↑(quarter q).1 * s) ((-1) ^ 1 * S)
  have m : Like 1 y _ := ⟨q, rfl⟩
  --> m : Like 1 y ((sym 1 q).ray y)
  refine ⟨_, -δ, -a, ⟨o, l.trans m, ?_⟩, ?_, ?_⟩
  --> ⊢ ↑tr = (↑t' + (-1) ^ (g + 1) * sectOf ((sym 1 q).ray y)) % 8
  · rw [((l.ok o).sym 1 q).2.1, pow_succ]
    --> ⊢ ↑tr = (↑t' + (-1) ^ g * -1 * ((2 * q + (-1) ^ 1 * sectOf y) % 8)) % 8
    rcases sgn_cases g with ⟨-, b, -⟩ | ⟨-, b, -⟩ <;> rw [b] at f ht ⊢ <;> omega
  --> ⊢ Dir ((sym 1 q).ray y).1 … … e (-δ)
  · have : |cos (q * (π / 2))| + |sin (q * (π / 2))| = 1 := by simp only [quarter_eq, quarter]; /-> ⊢ |↑(if q % 4 = 0 then (1, 0) else if q % 4 = 1 then (0, 1) else if q % 4 = 2 then (-1, 0) else (0, -1)).1| + |↑(if q % 4 = 0 then (1, 0) else if q % 4 = 1 then (0, 1) else if q % 4 = 2 then (-1, 0) else (0, -1)).2| = 1 -/ split_ifs <;> simp
    convert d.mirror (q * (π / 2)) (q * (π / 2)) _ _ using 1 <;> (try rw [this]) <;> simp [quarter_eq, Symm.ray, Symm.ang, sym, ← sub_eq_add_neg]
  --> ⊢ Cone (-a) W U w u (sn ((sym 1 q).ray y) - (-1) ^ 1 * S) (-δ)
  rw [Cone] at k ⊢; /-> k : |a| ≤ 1 ∧ |sn y - S - a * (↑W / 2 ^ 60)| ≤ ↑w / 2 ^ 60 ∧ |δ - a * (↑U / 2 ^ 60) - (sn y - S - a * (↑W / 2 ^ 60))| ≤ ↑u / 2 ^ 60 - ↑w / 2 ^ 60  ⊢ |(-a)| ≤ 1 ∧ |sn ((sym 1 q).ray y) - (-1) ^ 1 * S - -a * (↑W / 2 ^ 60)| ≤ ↑w / 2 ^ 60 ∧ |-δ - -a * (↑U / 2 ^ 60) - (sn ((sym 1 q).ray y) - (-1) ^ 1 * S - -a * (↑W / 2 ^ 60))| ≤ ↑u / 2 ^ 60 - ↑w / 2 ^ 60 -/ abl [k, m.phi_eq.2.1]

theorem Ok.next_dir (o : Ok x) : (TT x).1 = ↑(2 * phiOf (TT x)) - x.1 := by
  have := (o.leg.decode sectOf_mod).2.2.2.2
  --> this : TT (outRay (sectOf x) (phiOf x) (uOf x)) = outRay (-sectOf x) (phiOf (TT x)) (2 * phiOf (TT x) - uOf x)
  rw [(leg_of_ray o).2] at this
  --> this : TT x = outRay (-sectOf x) (phiOf (TT x)) (2 * phiOf (TT x) - uOf x)
  rw [congrArg Prod.fst this, ← congrArg Prod.fst (leg_of_ray o).2]
  --> ⊢ (outRay (-sectOf x) (phiOf (TT x)) (2 * phiOf (TT x) - uOf x)).1 = ↑(2 * phiOf (TT x)) - (outRay (sectOf x) (phiOf x) (uOf x)).1
  exact congrArg Angle.coe (by push_cast; ring) |>.trans (Angle.coe_sub _ _)

theorem run_spec (V : Valid i) (l : sg ≤ 1) (o : Slope σ x) (lk : Like g x y) (sect : sectOf y = (min n 1 : ℕ)) (hf : f - 64 < NN i)
    (hP : P = 0 ∨ Piv sg n P σ x) (d : Dir y.1 (fv c) (fv s) (wv e) δ) (cone : Cone a U W u w δ (sn (TT y) - fv X)) :
    letI ρ := if P = 0 then 0 else (pv σ x)⁻¹
    Good sg un k q p pre val (fs_run f sg (fs_home i) un g n c s e X U W u w P k q p pre val) fun c => (if c ↔ f ≤ 64 then ρ else 0) +
      (if P = 0 then cs (TT x) else cs (TT x) * ρ) ^ 2 * rest i c (f - 64) (In i (2 * (f - 64)) (ltr x 1)) (cs (TT x) * ρ) (TT x) := by
  induction f using Nat.strong_induction_on generalizing g n c s e X U W u w P k q p pre val x y a δ σ with | h f ih =>
  rename' o => ox, y => x'
  --> x' : Ray;  ox : Slope σ x;  lk : Like g x x';  sect : sectOf x' = ↑(min n 1)
  --> d : Dir x'.1 (fv c) (fv s) (↑e / 2 ^ 60) δ;  cone : Cone a U W u w δ (sn (TT x') - fv X)
  have oy := lk.ok ox.1
  --> oy : Ok x'
  generalize hρ : (if P = 0 then 0 else (pv σ x)⁻¹) = ρ
  --> ρ : ℝ;  hρ : (if P = 0 then 0 else (pv σ x)⁻¹) = ρ
  --> ⊢ Good sg un k q p pre val … fun c => (if c = true ↔ f ≤ 64 then ρ else 0) + (if P = 0 then cs (TT x) else cs (TT x) * ρ) ^ 2 * rest i c (f - 64) (In i (2 * (f - 64)) (ltr x 1)) (cs (TT x) * ρ) (TT x)
  unlet fs_run
  --> A : ℕ;  A_ : A = min (fx_mag X) (2 ^ 60 - 32 - W - w) - 0;  SS : ℕ;  SS_ : SS = fx_umul A A - 0
  --> C : ℕ;  C_ : C = fx_pos (fs_sqrt (fx_diff (2 ^ 60) SS)) - 0;  K : ℕ
  --> K_ : K = 18446744073709551615 / (C / 2 ^ 28 - 1) + 1;  S : ℕ
  --> S_ : S = fs_flip (fx_lt X 0) (fx_nat A) - 0;  v : ℕ;  v_ : v = w + (fx_mag X - A);  ts : ℕ
  --> ts_ : ts = fs_peek (fs_home i) (2 * (f - 64)) - 0;  fs : ℕ
  --> fs_ : fs = (if f - 64 = 0 then ts else fs_peek (fs_home i) (2 * (f - 64) - 1)) - 0;  co : ℕ
  --> co_ : co = fx_diff (2 ^ 60) (2 * SS) - 0;  sh : ℕ;  sh_ : sh = fx_mul S (fx_nat C) - 0;  si : ℕ
  --> si_ : si = fx_add sh sh - 0;  re : ℕ;  re_ : re = fx_add (fx_mul co c) (fx_mul si s) - 0;  im : ℕ
  --> im_ : im = fx_sub (fx_mul si c) (fx_mul co s) - 0;  y : ℕ;  y_ : y = fs_mul (W + v) K + 1;  z : ℕ
  --> z_ : z = fs_hat (2 ^ 14) y (A + (W + v) / 2 + 1);  h : ℕ;  h_ : h = min (fs_mul z K + 1) (2 ^ 59) - 0
  --> B : ℕ;  B_ : B = min (fs_pm sg C (z + 2 * fs_hat (2 ^ 30) z h + K / 2 ^ 32 + 10)) (2 ^ 60) - 0
  --> g0 : ℕ;  g0_ : g0 = fx_lt re 0 + fx_lt im 0;  t0 : ℕ
  --> t0_ : t0 = fs_turn (4 * fx_lt re 0) g (min n 1) - 0;  gs : ℕ
  --> gs_ : gs = fs_guess ts fs t0 (g + g0) (fx_mag re) (fx_mag im) (fs_flip g0 S) - 0;  rho : ℕ
  --> rho_ : rho = fs_rho sg P (max n 1) B * min P 1;  U1 : ℕ
  --> U1_ : U1 = min (fs_lin (2 * K) U W) (2 ^ 59) - 0;  u1 : ℕ
  --> u1_ : u1 = min (fs_rad (2 * K) U W u v (2 * fs_hat (2 ^ 30) y (h + 2 * fs_hat (2 ^ 30) h h + K / 4 + 1))) (2 ^ 59 - U1) - 0
  --> e1 : ℕ;  e1_ : e1 = 2 * e + K / 2 ^ 30 + 40;  ng1 : ℕ;  ng1_ : ng1 = g + g0 + gs % 2;  T : ℕ
  --> T_ : T = U1 + u1;  n1 : ℕ;  n1_ : n1 = (if gs * max (T / 2 ^ 30) 500 < 2 ^ 31 then gs / 2 else 1) - 0
  --> c1 : ℕ;  c1_ : c1 = fx_mag (if gs % 2 = 0 then re else im) - 0;  s1 : ℕ
  --> s1_ : s1 = fx_mag (if gs % 2 = 0 then im else re) - 0;  S1 : ℕ;  S1_ : S1 = fs_flip (g0 + gs) S - 0
  --> t1 : ℕ;  t1_ : t1 = fs_turn (4 + t0) ng1 (6 * (gs % 2)) - 0;  r : ℕ
  --> r_ : r = fs_hat (2 ^ 30) T (5 * T / 8 + 2 ^ 30 + e1) + e1;  rs : ℕ;  rs_ : rs = T + T / 4 + 1 + e1
  --> L : ℕ;  L_ : L = fs_ell (max n1 1) (min n1 1) c1 s1 - 0;  X1 : ℕ
  --> X1_ : X1 = fs_imp (max n1 1) (min n1 1) c1 s1 S1 - 0;  W1 : ℕ;  W1_ : W1 = fs_lin (L / 512) W U1 - 0
  --> w1 : ℕ;  w1_ : w1 = fs_rad (L / 512) W U1 v u1 (2 * (max n1 1 + min n1 1) * r) - 0;  G : ℕ
  --> G_ : G = fx_sub (fx_diff (2 * s1) (2 ^ 60)) S1 - 0;  H : ℕ
  --> H_ : H = fx_sub (fx_diff (2 * s1) (2 ^ 60)) X1 - 0;  rG : ℕ;  rG_ : rG = 2 * rs + (W + v);  rH : ℕ
  --> rH_ : rH = 2 * rs + (W1 + w1);  dep : ℕ
  --> dep_ : dep = fs_sign G (if rG < fx_mag G then rG else fs_tot 1 0 c1 s1 U1 W u1 v r) - 0;  arr : ℕ
  --> arr_ : arr = fs_sign H (if rH < fx_mag H ∨ n1 = 0 then rH else fs_tot (n1 - 1) 1 c1 s1 U1 W u1 v r)
  --> st : ℕ;  st_ : st = fs_test n1 c1 rs X1 (W1 + w1) (min dep arr) - 0;  tt : ℕ
  --> tt_ : tt = fs_times sg B rho - 0;  t : ℕ;  t_ : t = (if P = 0 then B else tt) - 0;  pre1 : ℕ
  --> pre1_ : pre1 = (if f ≤ 64 then pre else pre + fs_rough sg (fs_rough sg p p) rho) - 0;  val1 : ℕ
  --> val1_ : val1 = (if f ≤ 64 then val + fs_times sg (fs_times sg q q) rho else val) - 0;  j : ℕ
  --> j_ : j = (if val1 = 0 then min k (if fw_sub (fw_mulu (q / 2 ^ 32) (t / 2 ^ 32)) (2 ^ 50) < 2 ^ 53 then 2 else min (120 - fw_len q) 62 - fw_len t) else 0) - 0
  --> q1 : ℕ;  q1_ : q1 = fs_times sg q (t * fw_pow j) - 0;  p1 : ℕ;  p1_ : p1 = fs_rough sg p t - 0
  --> ⊢ (long)
  rw [Nat.sub_zero] at A_ S_ SS_ C_ h_ B_ tt_ t_ pre1_ val1_ j_ q1_ p1_ ts_ fs_ U1_ u1_
  --> A_ : A = min (fx_mag X) (2 ^ 60 - 32 - W - w);  SS_ : SS = fx_umul A A
  --> C_ : C = fx_pos (fs_sqrt (fx_diff (2 ^ 60) SS));  S_ : S = fs_flip (fx_lt X 0) (fx_nat A)
  --> ts_ : ts = fs_peek (fs_home i) (2 * (f - 64))
  --> fs_ : fs = if f - 64 = 0 then ts else fs_peek (fs_home i) (2 * (f - 64) - 1)
  --> h_ : h = min (fs_mul z K + 1) (2 ^ 59)
  --> B_ : B = min (fs_pm sg C (z + 2 * fs_hat (2 ^ 30) z h + K / 2 ^ 32 + 10)) (2 ^ 60)
  --> U1_ : U1 = min (fs_lin (2 * K) U W) (2 ^ 59)
  --> u1_ : u1 = min (fs_rad (2 * K) U W u v (2 * fs_hat (2 ^ 30) y (h + 2 * fs_hat (2 ^ 30) h h + K / 4 + 1))) (2 ^ 59 - U1)
  --> tt_ : tt = fs_times sg B rho;  t_ : t = if P = 0 then B else tt
  --> pre1_ : pre1 = if f ≤ 64 then pre else pre + fs_rough sg (fs_rough sg p p) rho
  --> val1_ : val1 = if f ≤ 64 then val + fs_times sg (fs_times sg q q) rho else val
  --> j_ : j = if val1 = 0 then … else 0;  q1_ : q1 = fs_times sg q (t * fw_pow j)
  --> p1_ : p1 = fs_rough sg p t  ⊢ (long)
  obtain ⟨ψ, hS, hC, hSS, hK, hB, k1⟩ := turn_spec (sg := sg) oy.next cone (by clear * - A_; omega) ⟨S_, v_, SS_, C_, K_, y_, z_, h_⟩
  --> ψ : ℝ;  hS : fv S = sin ψ;  hC : |↑C / 2 ^ 60 - cos ψ| ≤ (↑K / 2 ^ 32 + 8) / 2 ^ 60
  --> hSS : |↑SS / 2 ^ 60 - sin ψ ^ 2| ≤ ↑1 / 2 ^ 60;  hK : K ≤ 2 ^ 64
  --> hB : Ap sg (cs (TT x')) (min (fs_pm sg C (z + 2 * fs_hat (2 ^ 30) z h + K / 2 ^ 32 + 10)) (2 ^ 60))
  --> k1 : Cone a W (fs_lin (2 * K) U W) v (fs_rad (2 * K) U W u v (2 * fs_hat (2 ^ 30) y (h + 2 * fs_hat (2 ^ 30) h h + K / 4 + 1))) (sn (TT x') - fv S) (2 * phiOf (TT x') - 2 * ψ - δ)
  --> ⊢ (long)
  rw [← B_, (lk.next ox.1).phi_eq.2.2] at hB
  --> hB : Ap sg (cs (TT x)) B  ⊢ (long)
  replace k1 (h : T < 2 ^ 59) : Cone a W U1 v u1 (sn (TT x') - fv S) (2 * phiOf (TT x') - 2 * ψ - δ) := by
    clear * - k1 h T_ U1_ u1_; convert k1 using 1 <;> omega
  clear U1_ u1_
  obtain ⟨hr, o1⟩ : Ap sg ρ rho ∧ Slope (cs (TT x) * ρ) (TT x) := by
    rw [← hρ, rho_]
    --> ⊢ Ap sg (if P = 0 then 0 else (pv σ x)⁻¹) (fs_rho sg P (max n 1) B * min P 1) ∧ Slope (cs (TT x) * if P = 0 then 0 else (pv σ x)⁻¹) (TT x)
    obtain rfl | h := hP
    --> hρ : (if 0 = 0 then 0 else (pv σ x)⁻¹) = ρ;  rho_ : rho = fs_rho sg 0 (max n 1) B * min 0 1
    --> t_ : t = if 0 = 0 then B else tt
    --> ⊢ Ap sg (if 0 = 0 then 0 else (pv σ x)⁻¹) (fs_rho sg 0 (max n 1) B * min 0 1) ∧ Slope (cs (TT x) * if 0 = 0 then 0 else (pv σ x)⁻¹) (TT x)
    · exact ⟨by simpa using .zero, by rw [if_pos rfl, mul_zero]; /-> ⊢ Slope 0 (TT x) -/ exact ox.1.next.slope⟩
    --> h_ : h✝ = min (fs_mul z K + 1) (2 ^ 59)
    --> B_ : B = min (fs_pm sg C (z + 2 * fs_hat (2 ^ 30) z h✝ + K / 2 ^ 32 + 10)) (2 ^ 60)
    --> h : Piv sg n P σ x
    rw [if_neg h.1, min_eq_right (Nat.one_le_iff_ne_zero.2 h.1), mul_one]; /-> ⊢ Ap sg (pv σ x)⁻¹ (fs_rho sg P (max n 1) B) ∧ Slope (cs (TT x) * (pv σ x)⁻¹) (TT x) -/ exact ⟨h.rho ox l hB, ox.next⟩
  have ht := tt_ ▸ hB.times hr
  --> ht : Ap sg (cs (TT x) * ρ) tt  ⊢ (long)
  refine .step ?_ hr (t_ ▸ hB.ite ht) ⟨pre1_, val1_, j_, q1_, p1_⟩
  clear A_ S_ v_ SS_ C_ K_ y_ z_ h_ B_ rho_ tt_ t_ pre1_ val1_ j_ q1_ p1_ hP
  have peek p (h : p ≤ 2 * (f - 64)) : fs_peek (fs_home i) p = fs_at i p := (if_neg (by clear * - h hf; omega)).symm
  rw [peek _ (by simp)] at ts_ fs_
  --> ts_ : ts = fs_at i (2 * (f - 64));  fs_ : fs = if f - 64 = 0 then ts else fs_at i (2 * (f - 64) - 1)
  --> ⊢ (long)
  replace fs_ : fs = fs_at i (2 * (f - 64) - 1) := by rw [fs_]; split_ifs with c; rw [ts_, c]; /-> d : Dir x'.1 (fv c✝) (fv s) (↑e / 2 ^ 60) δ;  re_ : re = fx_add (fx_mul co c✝) (fx_mul si s) - 0;  im_ : im = fx_sub (fx_mul si c✝) (fx_mul co s) - 0;  c : ¬f - 64 = 0  ⊢ fs_at i (2 * (f - 64) - 1) = fs_at i (2 * (f - 64) - 1) -/ rfl
  have sh := (V.shp (2 * (f - 64))).2
  --> sh_ : sh✝ = fx_mul S (fx_nat C) - 0;  si_ : si = fx_add sh✝ sh✝ - 0
  --> sh : Shp (NN i) (2 * (f - 64)) (fs_lo (fs_at i (2 * (f - 64)))) (fs_hi (fs_at i (2 * (f - 64))))
  --> ⊢ (long)
  rw [← ts_, Shp] at sh
  --> sh : fs_lo ts ≤ fs_hi ts ∧ ((2 * (f - 64) = 0 ∨ 2 * NN i ≤ 2 * (f - 64)) ∧ (fs_lo ts = 1 ∧ fs_hi ts = 2147483648 ∨ fs_lo ts = 8 ∧ fs_hi ts = 8) ∨ 0 < 2 * (f - 64) ∧ 2 * (f - 64) < 2 * NN i ∧ (2 * (f - 64) % 2 = 0 ∧ 1 ≤ fs_lo ts ∧ fs_hi ts < 8 ∨ 2 * (f - 64) % 2 = 1 ∧ (fs_hi ts = 2147483648 ∧ (fs_lo ts = 1 ∨ fs_lo ts = fs_hi ts) ∨ 9 ≤ fs_lo ts ∧ fs_hi ts ≤ 2147483639)))
  --> ⊢ (long)
  by_cases c8 : 8 ≤ fs_lo ts
  --> c8 : 8 ≤ fs_lo ts  ⊢ (long)
  · have : f - 64 = 0 := by omega
    rw [if_neg fun h => c8.not_gt h.2.1, if_pos c8, this]; rw [ts_, this] at c8
    --> c8 : 8 ≤ fs_lo (fs_at i (2 * 0))
    --> ⊢ Good sg un (k - j) q1 p1 pre1 val1 (fs_pack sg (f - 1) un (k - j) q1 p1 pre1 val1 0) fun c => rest i c 0 (In i (2 * 0) (ltr x 1)) (cs (TT x) * ρ) (TT x)
    simp only [rest, show Shut i from c8, not_true, and_false, if_false]
    --> ⊢ Good sg un (k - j) q1 p1 pre1 val1 (fs_pack sg (f - 1) un (k - j) q1 p1 pre1 val1 0) fun c => 0
    exact rem_zero.pack l
  --> c8 : ¬8 ≤ fs_lo ts  ⊢ (long)
  have op (e : f - 64 = 0) : (In i (2 * (f - 64)) (ltr x 1) ∧ In i 0 (letOf (TT x))) ∧ ¬Shut i := by
    have := ox.1.rank_turn; have := (rank_mem o1.1.leg.1).1; have := rank_le (letOf (TT x))
    --> this✝¹ : ↑(rank (ltr x 1)) = 4 + turnOf x ∧ -4 < turnOf x ∧ turnOf x < 4
    --> this✝ : 9 ≤ rank (letOf (TT x));  this : rank (letOf (TT x)) ≤ 2147483648
    rw [e, mul_zero] at ts_ ⊢; simp only [In, InR, Shut, ← ts_]; /-> ts_ : ts = fs_at i 0  ⊢ ((fs_lo ts ≤ rank (ltr x 1) ∧ rank (ltr x 1) ≤ fs_hi ts) ∧ fs_lo ts ≤ rank (letOf (TT x)) ∧ rank (letOf (TT x)) ≤ fs_hi ts) ∧ ¬8 ≤ fs_lo ts -/ omega
  clear sh
  --> sh : ℕ;  sh_ : sh = fx_mul S (fx_nat C) - 0;  si_ : si = fx_add sh sh - 0  ⊢ (long)
  have stop {R} (h : Cap sg (f - 1) (InR ts (rank (ltr x 1)) ∧ InR fs (rank (letOf (TT x)))) (sz (letOf (TT x))) R) :=
    (Cap.rem (f := f - 1) (R := R) (by rwa [ts_, fs_] at h) o1 op (by omega)).pack (un := un) (k := k - j) (q := q1) (p := p1) (pre := pre1) (val := val1) l
  --> stop : ∀ {R : ℕ}, Cap sg (f - 1) (InR ts (rank (ltr x 1)) ∧ InR fs (rank (letOf (TT x)))) (sz (letOf (TT x))) R → Good sg un (k - j) q1 p1 pre1 val1 (fs_pack sg (f - 1) un (k - j) q1 p1 pre1 val1 R) fun x_1 => rest i x_1 (f - 64) (In i (2 * (f - 64)) (ltr x 1)) (cs (TT x) * ρ) (TT x)
  --> ⊢ (long)
  rw [if_neg c8]; by_cases c9 : T < 2 ^ 59
  swap
  --> c9 : ¬T < 2 ^ 59  ⊢ (long)
  · rw [if_neg fun h => c9 h.2.2.1, if_neg c9]; /-> ⊢ Good sg un (k - j) q1 p1 pre1 val1 (fs_pack sg (f - 1) un (k - j) q1 p1 pre1 val1 (fs_most sg fs 0)) fun c => … -/ exact stop (Frame.most o1.1 bot_le)
  --> c9 : T < 2 ^ 59  ⊢ (long)
  rewrite [if_pos c9]; replace k1 := k1 c9; clear c9
  --> k1 : Cone a W U1 v u1 (sn (TT x') - fv S) (2 * phiOf (TT x') - 2 * ψ - δ)  ⊢ (long)
  rw [Nat.sub_zero] at co_ sh_ si_ re_ im_ t0_ c1_ s1_ S1_ t1_ L_ X1_ W1_ w1_ G_ H_ dep_ st_
  --> co_ : co = fx_diff (2 ^ 60) (2 * SS);  sh_ : sh = fx_mul S (fx_nat C);  si_ : si = fx_add sh sh
  --> re_ : re = fx_add (fx_mul co c) (fx_mul si s);  im_ : im = fx_sub (fx_mul si c) (fx_mul co s)
  --> t0_ : t0 = fs_turn (4 * fx_lt re 0) g (min n 1);  c1_ : c1 = fx_mag (if gs % 2 = 0 then re else im)
  --> s1_ : s1 = fx_mag (if gs % 2 = 0 then im else re);  S1_ : S1 = fs_flip (g0 + gs) S
  --> t1_ : t1 = fs_turn (4 + t0) ng1 (6 * (gs % 2));  L_ : L = fs_ell (max n1 1) (min n1 1) c1 s1
  --> X1_ : X1 = fs_imp (max n1 1) (min n1 1) c1 s1 S1;  W1_ : W1 = fs_lin (L / 512) W U1
  --> w1_ : w1 = fs_rad (L / 512) W U1 v u1 (2 * (max n1 1 + min n1 1) * r)
  --> G_ : G = fx_sub (fx_diff (2 * s1) (2 ^ 60)) S1;  H_ : H = fx_sub (fx_diff (2 * s1) (2 ^ 60)) X1
  --> dep_ : dep = fs_sign G (if rG < fx_mag G then rG else fs_tot 1 0 c1 s1 U1 W u1 v r)
  --> st_ : st = fs_test n1 c1 rs X1 (W1 + w1) (min dep arr)  ⊢ (long)
  clear gs_ n1_
  have v0 : Seen (TT x) (rank (ltr x 1)) U1 W u1 v (wv e1) g (fs_turn 4 g (min n 1)) (fv re) (fv im) (fv S) := by
    refine ⟨_, _, a, ⟨o1.1, lk.next ox.1, ?_⟩, ?_, k1⟩
    --> ⊢ ↑(rank (ltr x 1)) = (↑(fs_turn 4 g (min n 1)) + (-1) ^ g * sectOf (TT x')) % 8
    · have a := lk.ltr_eq ox.1 1
      --> cone : Cone a✝ U W u w δ (sn (TT x') - fv X)
      --> k1 : Cone a✝ W U1 v u1 (sn (TT x') - fv S) (2 * phiOf (TT x') - 2 * ψ - δ)
      --> a : ltr x' 1 = flp g (ltr x 1)
      have b := ox.1.rank_turn
      --> b : ↑(rank (ltr x 1)) = 4 + turnOf x ∧ -4 < turnOf x ∧ turnOf x < 4
      have c := turnOf.eq_1 x'
      --> d : Dir x'.1 (fv c✝) (fv s) (↑e / 2 ^ 60) δ;  re_ : re = fx_add (fx_mul co c✝) (fx_mul si s)
      --> im_ : im = fx_sub (fx_mul si c✝) (fx_mul co s)
      --> c : turnOf x' = (sectOf x' + sectOf (TT x') + 4) % 8 - 4
      clear * - a b c sect
      rcases sgn_cases g with ⟨d, e, -⟩ | ⟨d, e, -⟩ <;> simp [ltr, flp, d] at a <;> rw [e, turn_eq] <;> om
    --> ⊢ Dir (TT x').1 (fv re) (fv im) (↑e1 / 2 ^ 60) (2 * phiOf (TT x') - 2 * ψ - δ)
    have a : |fv co - cos (2 * ψ)| ≤ wv 2 := by rw [co_]; /-> ⊢ |fv (fx_diff (2 ^ 60) (2 * SS)) - cos (2 * ψ)| ≤ ↑2 / 2 ^ 60 -/ abl [hSS, cos_two_mul ψ, cos_sq' ψ]
    have b : |fv si - sin (2 * ψ)| ≤ (K / 2 ^ 31 + 20 : ℝ) / 2 ^ 60 := by
      rw [si_, sh_]; /-> ⊢ |fv (fx_add (fx_mul S (fx_nat C)) (fx_mul S (fx_nat C))) - sin (2 * ψ)| ≤ (↑K / 2 ^ 31 + 20) / 2 ^ 60 -/ abl [hS ▸ fv_mul S (fx_nat C), mulb (abs_sin_le_one ψ) hC, sin_two_mul ψ]
    have m {a b x y ε} (h : |fv a - x| ≤ ε) (k : |fv b - y| ≤ wv e) (l : |y| ≤ 5 / 4) : |fv (fx_mul a b) - x * fv b| ≤ ε * (wv e + 5 / 4) + wv 2 := by
      abl [fv_mul a b, mulb h k, mulb h l]
    have q : |cos (2 * ψ)| + |sin (2 * ψ)| + (K / 2 ^ 31 + 22 : ℝ) / 2 ^ 60 ≤ 2 := by
      have (x : ℝ) : |x| ≤ x ^ 2 + 1 / 4 := by lin [sq_abs x, sq_nonneg (2 * |x| - 1)]
      grw [this, this, hK]; /-> ⊢ cos (2 * ψ) ^ 2 + 1 / 4 + (sin (2 * ψ) ^ 2 + 1 / 4) + (↑(2 ^ 64) / 2 ^ 31 + 22) / 2 ^ 60 ≤ 2 -/ abl [cos_sq' (2 * ψ)]
    replace q := And.intro (mul_le_mul_of_nonneg_right q (nn e)) (ndiv K (2 ^ 30))
    --> q : (|cos (2 * ψ)| + |sin (2 * ψ)| + (↑K / 2 ^ 31 + 22) / 2 ^ 60) * ↑e ≤ 2 * ↑e ∧ ↑K / ↑(2 ^ 30) - 1 < ↑(K / 2 ^ 30) ∧ ↑(K / 2 ^ 30) ≤ ↑K / ↑(2 ^ 30)
    have w := abs_cc (x'.1 - δ)
    --> cone : Cone a✝ U W u w✝ δ (sn (TT x') - fv X)
    --> w : |cc (x'.1 - ↑δ)| ≤ 5 / 4 ∧ |ss (x'.1 - ↑δ)| ≤ 5 / 4
    rw [oy.next_dir, re_, im_, e1_]
    --> ⊢ Dir (↑(2 * phiOf (TT x')) - x'.1) (fv (fx_add (fx_mul co c) (fx_mul si s))) (fv (fx_sub (fx_mul si c) (fx_mul co s))) (↑(2 * e + K / 2 ^ 30 + 40) / 2 ^ 60) (2 * phiOf (TT x') - 2 * ψ - δ)
    exact d.mirror _ _ (by abl [q, nn K, m a d.1 w.1, m b d.2 w.2]) (by abl [q, nn K, m b d.1 w.1, m a d.2 w.2])
  obtain ⟨y, δ, a, F, d, k2⟩ : Seen (TT x) (rank (ltr x 1)) U1 W u1 v (wv e1) ng1 t1 (wv c1) (wv s1) (fv S1) := by
    clear * - v0 t1_ t0_ ng1_ g0_ c1_ s1_ S1_
    convert ((v0.flip 2 (fx_lt re 0) (4 + t0) |fv re| (fv im) ?_ ?_).flip 0 (fx_lt im 0) (4 + t0) |fv re| |fv im| (by simp) ?_).flip
      1 (gs % 2) t1 (wv c1) (wv s1) ?_ ?_ using 1
    --> ⊢ ng1 = g + fx_lt re 0 + fx_lt im 0 + gs % 2
    · omega
    --> ⊢ fv S1 = (-1) ^ (gs % 2) * ((-1) ^ fx_lt im 0 * ((-1) ^ fx_lt re 0 * fv S))
    · rw [S1_, fv_flip, g0_, ← neg_one_pow_eq_pow_mod_two]; /-> ⊢ (-1) ^ (fx_lt re 0 + fx_lt im 0 + gs) * fv S = (-1) ^ gs * ((-1) ^ fx_lt im 0 * ((-1) ^ fx_lt re 0 * fv S)) -/ ring
    --> ⊢ ↑(4 + t0) % 8 = (↑(fs_turn 4 g (min n 1)) + (-1) ^ g * (2 * 2 * ↑(fx_lt re 0))) % 8
    · rcases sgn_cases g with ⟨d, e, -⟩ | ⟨d, e, -⟩ <;> simp only [e, t0_, turn_eq] <;> om
    --> ⊢ fx_lt re 0 = 0 ∧ |fv re| = fv re ∧ fv im = fv im ∨ fx_lt re 0 = 1 ∧ |fv re| = ↑(quarter 2).1 * fv re + ↑(quarter 2).2 * fv im ∧ fv im = ↑(quarter 2).2 * fv re - ↑(quarter 2).1 * fv im
    · rcases ngp_cases re with ⟨a, b⟩ | ⟨a, b⟩ <;> simp [a, b, quarter]
    --> ⊢ fx_lt im 0 = 0 ∧ |fv re| = |fv re| ∧ |fv im| = fv im ∨ fx_lt im 0 = 1 ∧ |fv re| = ↑(quarter 0).1 * |fv re| + ↑(quarter 0).2 * fv im ∧ |fv im| = ↑(quarter 0).2 * |fv re| - ↑(quarter 0).1 * fv im
    · rcases ngp_cases im with ⟨a, b⟩ | ⟨a, b⟩ <;> simp [a, b, quarter]
    --> ⊢ ↑t1 % 8 = (↑(4 + t0) + (-1) ^ (g + fx_lt re 0 + fx_lt im 0) * (2 * 1 * ↑(gs % 2))) % 8
    · rcases sgn_cases (g + g0) with ⟨d, e, -⟩ | ⟨d, e, -⟩ <;> rw [add_assoc g, ← g0_, e, t1_, turn_eq] <;> om
    --> ⊢ gs % 2 = 0 ∧ ↑c1 / 2 ^ 60 = |fv re| ∧ ↑s1 / 2 ^ 60 = |fv im| ∨ gs % 2 = 1 ∧ ↑c1 / 2 ^ 60 = ↑(quarter 1).1 * |fv re| + ↑(quarter 1).2 * |fv im| ∧ ↑s1 / 2 ^ 60 = ↑(quarter 1).2 * |fv re| - ↑(quarter 1).1 * |fv im|
    rcases gs.mod_two_eq_zero_or_one with a | a <;> simp [a, c1_, s1_, quarter]
  have hR : wv T * (5 / 8 * wv T + wv e1 + 1 / 2 ^ 31) + wv e1 ≤ wv r := by
    rw [r_, Nat.cast_add, add_div]; /-> ⊢ … ≤ ↑(fs_hat (2 ^ 30) T (5 * T / 8 + 2 ^ 30 + e1)) / 2 ^ 60 + ↑e1 / 2 ^ 60 -/ exact add_le_add (hat_le _ le_rfl (by abl [ndiv (5 * T) 8])) le_rfl
  subst T_
  --> r_ : r = fs_hat (2 ^ 30) (U1 + u1) (5 * (U1 + u1) / 8 + 2 ^ 30 + e1) + e1
  --> rs_ : rs = U1 + u1 + (U1 + u1) / 4 + 1 + e1
  --> hR : ↑(U1 + u1) / 2 ^ 60 * (5 / 8 * (↑(U1 + u1) / 2 ^ 60) + ↑e1 / 2 ^ 60 + 1 / 2 ^ 31) + ↑e1 / 2 ^ 60 ≤ ↑r / 2 ^ 60
  --> ⊢ (long)
  have I n m p := imp_spec d k2 hR n m p
  --> I : ∀ (n m : ℕ), 1 ≤ n + m → Cone a U1 (fs_lin (fs_ell n m c1 s1 / 512) W U1) u1 (fs_rad (fs_ell n m c1 s1 / 512) W U1 v u1 (2 * (n + m) * r)) δ (2 * (↑n * ss y.1 - ↑m * cc y.1) - sn y - fv (fs_imp n m c1 s1 S1))
  --> ⊢ (long)
  have k3 := I (max n1 1) (min n1 1) (by omega)
  --> k3 : Cone a U1 (fs_lin (fs_ell (max n1 1) (min n1 1) c1 s1 / 512) W U1) u1 (fs_rad (fs_ell (max n1 1) (min n1 1) c1 s1 / 512) W U1 v u1 (2 * (max n1 1 + min n1 1) * r)) δ (2 * (↑(max n1 1) * ss y.1 - ↑(min n1 1) * cc y.1) - sn y - fv (fs_imp (max n1 1) (min n1 1) c1 s1 S1))
  --> ⊢ (long)
  rw [← L_, ← W1_, ← w1_, ← X1_] at k3
  --> k3 : Cone a U1 W1 u1 w1 δ (2 * (↑(max n1 1) * ss y.1 - ↑(min n1 1) * cc y.1) - sn y - fv X1)
  --> ⊢ (long)
  have ne := d.near k2.le.2 rfl
  --> ne : |cc y.1 - ↑c1 / 2 ^ 60| ≤ ↑(U1 + u1 + (U1 + u1) / 4 + 1 + e1) / 2 ^ 60 ∧ |ss y.1 - ↑s1 / 2 ^ 60| ≤ ↑(U1 + u1 + (U1 + u1) / 4 + 1 + e1) / 2 ^ 60
  --> ⊢ (long)
  rw [← rs_] at ne
  --> ne : |cc y.1 - ↑c1 / 2 ^ 60| ≤ ↑rs / 2 ^ 60 ∧ |ss y.1 - ↑s1 / 2 ^ 60| ≤ ↑rs / 2 ^ 60  ⊢ (long)
  have hd : Tri dep (0 ≤ 2 * ss y.1 - (1 + sn y)) := by
    rw [dep_]; /-> ⊢ Tri (fs_sign G (if rG < fx_mag G then rG else fs_tot 1 0 c1 s1 U1 W u1 v r)) (0 ≤ 2 * ss y.1 - (1 + sn y)) -/ exact (tri_sign (by split <;> simp only [G_, rG_, fs_tot]; abl [ne.2, k2.le.1]; have := (I 1 0 le_rfl).le.2; rw [fs_imp] at this; abl [this])).2
  have hs : Tri st (Is n1 y) := st_ ▸ tri_test (F.2.ok F.1) k3.le.2 (fun h => by abl [ne.1, Nat.cast_lt (α := ℝ).2 h]) fun h => hd.and <| by
    --> h : n1 ≠ 0  ⊢ Tri arr (0 ≤ 2 * ss y.1 - (1 + (2 * xx n1 y.1 - sn y)))
    obtain ⟨n, rfl⟩ := Nat.exists_eq_add_one_of_ne_zero h
    --> sect : sectOf x' = ↑(min n✝ 1);  t0_ : t0 = fs_turn (4 * fx_lt re 0) g (min n✝ 1)
    --> v0 : Seen (TT x) (rank (ltr x 1)) U1 W u1 v (↑e1 / 2 ^ 60) g (fs_turn 4 g (min n✝ 1)) (fv re) (fv im) (fv S)
    --> L_ : L = fs_ell (max (n + 1) 1) (min (n + 1) 1) c1 s1
    --> X1_ : X1 = fs_imp (max (n + 1) 1) (min (n + 1) 1) c1 s1 S1
    --> w1_ : w1 = fs_rad (L / 512) W U1 v u1 (2 * (max (n + 1) 1 + min (n + 1) 1) * r)
    --> arr_ : arr = fs_sign H (if rH < fx_mag H ∨ n + 1 = 0 then rH else fs_tot (n + 1 - 1) 1 c1 s1 U1 W u1 v r)
    --> st_ : st = fs_test (n + 1) c1 rs X1 (W1 + w1) (min dep arr)
    --> k3 : Cone a U1 W1 u1 w1 δ (2 * (↑(max (n + 1) 1) * ss y.1 - ↑(min (n + 1) 1) * cc y.1) - sn y - fv X1)
    --> h : n + 1 ≠ 0  ⊢ Tri arr (0 ≤ 2 * ss y.1 - (1 + (2 * xx (n + 1) y.1 - sn y)))
    simp only [arr_, rH_, or_iff_left h, xx, Nat.add_max_add_right _ 0, Nat.add_min_add_right _ 0, Nat.max_zero, Nat.min_zero, zero_add, Nat.add_sub_cancel, fs_tot] at H_ X1_ k3 ⊢
    --> X1_ : X1 = fs_imp (n + 1) 1 c1 s1 S1
    --> k3 : Cone a U1 W1 u1 w1 δ (2 * (↑(n + 1) * ss y.1 - ↑1 * cc y.1) - sn y - fv X1)
    --> ⊢ Tri (fs_sign H (if 2 * rs + (W1 + w1) < fx_mag H then 2 * rs + (W1 + w1) else fs_lin (fs_ell n 1 c1 s1 / 512) W U1 + fs_rad (fs_ell n 1 c1 s1 / 512) W U1 v u1 (2 * (n + 1) * r))) (0 ≤ 2 * ss y.1 - (1 + (2 * (↑(n + 1) * ss y.1 - ↑1 * cc y.1) - sn y)))
    exact (tri_sign (by split <;> subst H_ X1_; abl [ne.2, k3.le.2]; have := (I n 1 le_add_self).le.2; rw [fs_imp] at this ⊢; abl [this])).2
  rw [← fv_nat c1, ← fv_nat s1] at ne d
  --> d : Dir y.1 (fv (fx_nat c1)) (fv (fx_nat s1)) (↑e1 / 2 ^ 60) δ
  --> ne : |cc y.1 - fv (fx_nat c1)| ≤ ↑rs / 2 ^ 60 ∧ |ss y.1 - fv (fx_nat s1)| ≤ ↑rs / 2 ^ 60  ⊢ (long)
  split_ifs with go
  swap
  --> go : ¬(0 < f ∧ fs_lo ts < 8 ∧ U1 + u1 < 2 ^ 59 ∧ (64 < f ∨ k ≠ j ∨ un < fw_mulu (q1 / 2 ^ 32) (q1 / 2 ^ 32)) ∧ fs_go sg ts fs (fs_turn t1 ng1 (min n1 1)) ng1 n1 st (W1 + w1) = 1)
  --> ⊢ Good sg un (k - j) q1 p1 pre1 val1 (fs_pack sg (f - 1) un (k - j) q1 p1 pre1 val1 (fs_exit sg (f - 1) ts fs t1 ng1 n1 st dep (fx_nat c1) (fx_nat s1) S1 rs (W + v))) fun c => …
  · exact stop (F.exit hs (fun h => by simpa [Tri, h] using hd) ne k2.le.1)
  --> go : 0 < f ∧ fs_lo ts < 8 ∧ U1 + u1 < 2 ^ 59 ∧ (64 < f ∨ k ≠ j ∨ un < fw_mulu (q1 / 2 ^ 32) (q1 / 2 ^ 32)) ∧ fs_go sg ts fs (fs_turn t1 ng1 (min n1 1)) ng1 n1 st (W1 + w1) = 1
  --> ⊢ Good sg un (k - j) q1 p1 pre1 val1 (fs_run (f - 1) sg (fs_home i) un ng1 n1 (fx_nat c1) (fx_nat s1) e1 X1 U1 W1 u1 w1 (fs_pivot sg L (fs_hat (2 ^ 46) (fx_mag (fx_add X1 S1) / 2 + 1) (U1 + u1) + (n1 + 1) * (r + 2 ^ 18)) (B + fs_times sg B tt)) (k - j) q1 p1 pre1 val1) fun c => …
  have := F.go go.2.2.2.2 hs
  --> this : W1 + w1 < 3 * 2 ^ 58 ∧ Is n1 y ∧ InR ts (rank (ltr x 1)) ∧ InR fs (rank (letOf (TT x))) ∨ sg = 1 ∧ ¬(InR ts (rank (ltr x 1)) ∧ InR fs (rank (letOf (TT x))))
  rw [ts_, fs_] at this
  --> this : W1 + w1 < 3 * 2 ^ 58 ∧ Is n1 y ∧ InR (fs_at i (2 * (f - 64))) (rank (ltr x 1)) ∧ InR (fs_at i (2 * (f - 64) - 1)) (rank (letOf (TT x))) ∨ sg = 1 ∧ ¬(InR (fs_at i (2 * (f - 64))) (rank (ltr x 1)) ∧ InR (fs_at i (2 * (f - 64) - 1)) (rank (letOf (TT x))))
  obtain ⟨-, is, fit⟩ | ⟨rfl, fit⟩ := this
  swap
  --> fit : ¬(InR (fs_at i (2 * (f - 64))) (rank (ltr x 1)) ∧ InR (fs_at i (2 * (f - 64) - 1)) (rank (letOf (TT x))))
  --> l : 1 ≤ 1;  hB : Ap 1 (cs (TT x)) B;  hr : Ap 1 ρ rho;  ht : Ap 1 (cs (TT x) * ρ) tt
  --> stop : ∀ {R : ℕ}, Cap 1 (f - 1) … (sz (letOf (TT x))) R → Good 1 un (k - j) q1 p1 pre1 val1 (fs_pack 1 (f - 1) un (k - j) q1 p1 pre1 val1 R) …
  --> go : 0 < f ∧ fs_lo ts < 8 ∧ U1 + u1 < 2 ^ 59 ∧ … ∧ fs_go 1 ts fs (fs_turn t1 ng1 (min n1 1)) ng1 n1 st (W1 + w1) = 1
  --> ⊢ Good 1 un (k - j) q1 p1 pre1 val1 (fs_run (f - 1) 1 (fs_home i) un ng1 n1 (fx_nat c1) (fx_nat s1) e1 X1 U1 W1 u1 w1 (fs_pivot 1 L … (B + fs_times 1 B tt)) (k - j) q1 p1 pre1 val1) …
  · simp only [rest_eq o1 op, if_neg fit]; /-> ⊢ Good 1 un (k - j) q1 p1 pre1 val1 … fun c => 0 -/ apply run_dead
  --> is : Is n1 y
  --> fit : InR (fs_at i (2 * (f - 64))) (rank (ltr x 1)) ∧ InR (fs_at i (2 * (f - 64) - 1)) (rank (letOf (TT x)))
  generalize E : fs_pivot _ _ _ _ = P1
  --> P1 : ℕ
  --> E : fs_pivot sg L (fs_hat (2 ^ 46) (fx_mag (fx_add X1 S1) / 2 + 1) (U1 + u1) + (n1 + 1) * (r + 2 ^ 18)) (B + fs_times sg B tt) = P1
  --> ⊢ Good sg un (k - j) q1 p1 pre1 val1 (fs_run (f - 1) sg (fs_home i) un ng1 n1 (fx_nat c1) (fx_nat s1) e1 X1 U1 W1 u1 w1 P1 (k - j) q1 p1 pre1 val1) …
  have pv : Piv sg n1 P1 (cs (TT x) * ρ) (TT x) := by
    rw [← E, L_, ← max_add_min n1 1]; rw [fv_nat, fv_nat] at d
    --> d : Dir y.1 (↑c1 / 2 ^ 60) (↑s1 / 2 ^ 60) (↑e1 / 2 ^ 60) δ
    --> ⊢ Piv sg n1 (fs_pivot sg (fs_ell (max n1 1) (min n1 1) c1 s1) (fs_hat (2 ^ 46) (fx_mag (fx_add X1 S1) / 2 + 1) (U1 + u1) + (max n1 1 + min n1 1) * (r + 2 ^ 18)) (B + fs_times sg B tt)) (cs (TT x) * ρ) (TT x)
    have m := mulb (min n1 1).abs_cast.le d.2
    --> m : |↑(min n1 1) * (↑s1 / 2 ^ 60 - ss (y.1 - ↑δ))| ≤ ↑(min n1 1) * (↑e1 / 2 ^ 60)
    exact piv_spec (e := wv e1) o1 F.2 is k2.le.2 (hB.add (hB.times ht)) d.1 m (by rw [xx, X1_, fs_imp]; abl [mulb (max n1 1).abs_cast.le d.2, mulb (min n1 1).abs_cast.le d.1]) (by abl [hR, nn (U1 + u1)])
  simpa only [if_neg pv.1, rest_eq o1 op, if_pos fit, sl, Nat.sub_right_comm f 1, show f - 1 ≤ 64 ↔ f - 64 ≤ 1 by omega] using
    ih (f - 1) (by omega) o1 F.2 is.3 (by omega) (.inr pv) d (is.eqs.1 ▸ k3)
end Fine
end L
end
end

section -- L.Fine.Start
/-! # From a box in the chart to a run. -/

set_option autoImplicit false
set_option maxHeartbeats 200000

noncomputable section
namespace L.Fine
open Real Numerics Fx

def amp (n : ℕ) : ℝ := √(25 / 16 * (n * n + 1))
def th (n : ℕ) : ℝ := arctan ((min n 1 : ℕ) / (max n 1 : ℕ))
def ang (n : ℕ) (x : ℝ) : ℝ := th n + arcsin (x / amp n)
def ray (n : ℕ) (q : ℝ × ℝ) : Ray := (ang n q.1, 2 / 5 * (q.2 + (1 - 2 * ss (ang n q.1))))
def Past (n : ℕ) (y : Ray) : Prop := Ok y ∧ (n ≠ 0 → 0 ≤ 2 * ss y.1 - (1 + sn y))
def half (i j n : ℕ) (y : Ray) (side : ℕ) : Bool → ℝ := if side = 0 then pst i j y else fut i j (sectOf y = (min n 1 : ℕ)) y
def Out (sg i j n : ℕ) (y : Ray) (side un k r : ℕ) : Prop :=
  (Past n y → (side = 0 → sectOf y = (min n 1 : ℕ)) → Res sg un r (half i j n y side true * 4 ^ k) (half i j n y side false)) ∧ (¬Past n y → sg = 0 → side = 0 → r = 0)
structure Cfg (sg i j : ℕ) : Prop where
  le : sg ≤ 1
  valid : Valid i
  pos : j ≠ 0
  lt : j < NN i

variable {sg i j n0 n m cut side un k x g Ux Ug Vx Vg rx rg L s c K y R Ua Va : ℕ} {ξ γ a b l : ℝ}

theorem amp_pos (n : ℕ) : 0 < amp n ∧ amp n ^ 2 = 25 / 16 * (n * n + 1) := ⟨sqrt_pos.2 (by positivity), sq_sqrt (by positivity)⟩
theorem max_cases' (n : ℕ) : n = 0 ∧ max n 1 = 1 ∧ min n 1 = 0 ∨ 0 < n ∧ max n 1 = n ∧ min n 1 = 1 := by omega

theorem xx_th (n : ℕ) (φ : ℝ) : xx n ↑(th n + φ) = amp n * sin φ ∧ ll n ↑(th n + φ) = amp n * cos φ := by
  have e : amp n = 5 / 4 * (max n 1 : ℕ) * √(1 + ((min n 1 : ℕ) / (max n 1 : ℕ)) ^ 2) := (sqrt_eq_iff_eq_sq (by positivity) (by positivity)).2 <| by
    --> ⊢ 25 / 16 * (↑n * ↑n + 1) = (5 / 4 * ↑(max n 1) * √(1 + (↑(min n 1) / ↑(max n 1)) ^ 2)) ^ 2
    rw [mul_pow, sq_sqrt (by positivity)]
    --> ⊢ 25 / 16 * (↑n * ↑n + 1) = (5 / 4 * ↑(max n 1)) ^ 2 * (1 + (↑(min n 1) / ↑(max n 1)) ^ 2)
    rcases max_cases' n with ⟨rfl, a, b⟩ | ⟨p, a, b⟩ <;> rw [a, b] <;> push_cast <;> field
  rw [e, ← div_sqrt]
  --> ⊢ xx n ↑(th n + φ) = 5 / 4 * ↑(max n 1) * ((1 + (↑(min n 1) / ↑(max n 1)) ^ 2) / √(1 + (↑(min n 1) / ↑(max n 1)) ^ 2)) * sin φ ∧ ll n ↑(th n + φ) = 5 / 4 * ↑(max n 1) * ((1 + (↑(min n 1) / ↑(max n 1)) ^ 2) / √(1 + (↑(min n 1) / ↑(max n 1)) ^ 2)) * cos φ
  simp only [xx, ll, ss, cc, Angle.sin_coe, Angle.cos_coe, sin_add, cos_add, th, sin_arctan, cos_arctan]
  constructor <;> field

theorem xx_ang (h : |ξ| < amp n) : xx n (ang n ξ) = ξ ∧ 0 < ll n (ang n ξ) ∧ ll n (ang n ξ) ^ 2 = 25 / 16 * (n * n + 1) - ξ ^ 2 ∧ |arcsin (ξ / amp n)| < π / 2 := by
  obtain ⟨p, q⟩ := amp_pos n
  --> p : 0 < amp n;  q : amp n ^ 2 = 25 / 16 * (↑n * ↑n + 1)
  rw [← div_lt_one p, ← abs_of_pos p, ← abs_div, abs_lt] at h
  --> h : -1 < ξ / amp n ∧ ξ / amp n < 1
  have a := h.imp neg_pi_div_two_lt_arcsin.2 arcsin_lt_pi_div_two.2
  --> a : -(π / 2) < arcsin (ξ / amp n) ∧ arcsin (ξ / amp n) < π / 2
  simp only [ang, xx_th, mul_pow, cos_sq', sin_arcsin h.1.le h.2.le, ← q]
  --> ⊢ amp n * (ξ / amp n) = ξ ∧ 0 < amp n * cos (arcsin (ξ / amp n)) ∧ amp n ^ 2 * (1 - (ξ / amp n) ^ 2) = amp n ^ 2 - ξ ^ 2 ∧ |arcsin (ξ / amp n)| < π / 2
  exact ⟨by field, mul_pos p (cos_pos_of_mem_Ioo a), by field, abs_lt.2 a⟩

theorem root_spec (h : 1 ≤ n) (p : 3 / 5 ≤ l) (e : (n * l) ^ 2 = 25 / 16 * (n * n + m) - fv x ^ 2) : |fv (fs_root n m x) - l| ≤ wv 13 := by
  have f z (k : |fv z - l ^ 2| ≤ wv 3) : |fv (fs_sqrt z) - l| ≤ wv 13 := by
    rw [← sq_sqrt (x := fv z) (by abl [k, p, sq_nonneg (2 * l - 1)]), sq_sub_sq, abs_mul] at k
    --> k : |√(fv z) + l| * |√(fv z) - l| ≤ ↑3 / 2 ^ 60
    grw [← le_abs_self (_ + _), ← add_le_add (sqrt_nonneg _) p] at k
    --> k : (0 + 3 / 5) * |√(fv z) - l| ≤ ↑3 / 2 ^ 60
    abl [sqrt_near z, k, ab (√(fv z) - l)]
  have := mulb (fv_mul x x) (show |(n * n : ℝ)⁻¹| ≤ 1 by rw [abs_inv]; /-> ⊢ |↑n * ↑n|⁻¹ ≤ 1 -/ exact inv_le_one_of_one_le₀ (mod_cast Nat.mul_pos h h))
  --> this : |(fv (fx_mul x x) - fv x * fv x) * (↑n * ↑n)⁻¹| ≤ 2 / 2 ^ 60 * 1
  refine f _ ?_
  --> ⊢ |fv (fx_add (25 * 2 ^ 56) (fs_divn (fx_sub (fx_nat (m * (25 * 2 ^ 56))) (fx_mul x x)) (n * n))) - l ^ 2| ≤ ↑3 / 2 ^ 60
  refine (congrArg abs ?_).trans_le ((abs_sub _ _).trans ((add_le_add (divn_near (fx_sub (fx_nat (m * (25 * 2 ^ 56))) (fx_mul x x)) (n * n)) this).trans_eq ?_))
  --> ⊢ … = fv (fs_divn (fx_sub (fx_nat (m * (25 * 2 ^ 56))) (fx_mul x x)) (n * n)) - fv (fx_sub (fx_nat (m * (25 * 2 ^ 56))) (fx_mul x x)) / ↑(n * n) - (fv (fx_mul x x) - fv x * fv x) * (↑n * ↑n)⁻¹
  · rw [fv_add, fv_small (by norm_num), fv_sub, fv_nat]; push_cast; /-> ⊢ 1801439850948198400 / 2 ^ 60 + fv (fs_divn (fx_sub (fx_nat (m * 1801439850948198400)) (fx_mul x x)) (n * n)) - l ^ 2 = fv (fs_divn (fx_sub (fx_nat (m * 1801439850948198400)) (fx_mul x x)) (n * n)) - (↑m * 1801439850948198400 / 2 ^ 60 - fv (fx_mul x x)) / (↑n * ↑n) - … -/ linear_combination (norm := field) -e / n ^ 2
  --> ⊢ 1 / 2 ^ 60 + 2 / 2 ^ 60 * 1 = ↑3 / 2 ^ 60
  ring

theorem start_geo (hx : fx_mag x ≤ (17 + 7 * min n0 2) * 2 ^ 56 ∧ fx_mag Ux + fx_mag Vx + rx ≤ 2 ^ 57) (ha : |a| ≤ 1) (hb : |b| ≤ 1)
    (h : |ξ - fv x - a * fv Ux - b * fv Vx| ≤ wv rx) (E : n = max n0 1 ∧ m = min n0 1 ∧ L = fs_root n m x ∧ s = fs_sine n m x L ∧ c = fs_cosine n m s L ∧
      K = fx_quo (2 ^ 59) (fx_divn L 2) ∧ y = fx_umul (fx_mag Ux + fx_mag Vx + rx) (fx_pos K) / n + 40 ∧
      R = fx_umul rx (fx_pos K) / n + 4 * fx_umul y y + 50 ∧ Ua = fs_divn (fx_mul Ux K) n ∧ Va = fs_divn (fx_mul Vx K) n) :
    letI β : Angle := ang n0 ξ
    ∃ δ : ℝ, xx n0 β = ξ ∧ xx n0 (β - δ) = fv x ∧ Dir β (fv c) (fv s) (wv 36) δ ∧ |δ - a * fv Ua - b * fv Va| ≤ wv R ∧
      |ss β - fv s - a * fv (fx_mul c Ua) - b * fv (fx_mul c Va)| ≤ 5 / 2 * wv R := by
  obtain ⟨n_, m_, L_, s_, c_, K_, y_, R_, Ua_, Va_⟩ := E
  --> n_ : n = max n0 1;  m_ : m = min n0 1;  L_ : L = fs_root n m x;  s_ : s = fs_sine n m x L
  --> c_ : c = fs_cosine n m s L;  K_ : K = fx_quo (2 ^ 59) (fx_divn L 2)
  --> y_ : y = fx_umul (fx_mag Ux + fx_mag Vx + rx) (fx_pos K) / n + 40
  --> R_ : R = fx_umul rx (fx_pos K) / n + 4 * fx_umul y y + 50;  Ua_ : Ua = fs_divn (fx_mul Ux K) n
  --> Va_ : Va = fs_divn (fx_mul Vx K) n
  have n1 : 1 ≤ n := by clear * - n_; omega
  have N : |(n : ℝ)⁻¹| ≤ 1 := by rw [abs_inv]; /-> ⊢ |↑n|⁻¹ ≤ 1 -/ exact inv_le_one_of_one_le₀ (mod_cast n1)
  have t : |ξ - fv x| ≤ wv (fx_mag Ux + fx_mag Vx + rx) := by abl [h, mulb ha (ab (fv Ux)), mulb hb (ab (fv Vx))]
  have t8 : |ξ - fv x| ≤ 1 / 8 := by grw [t, hx.2]; /-> ⊢ ↑(2 ^ 57) / 2 ^ 60 ≤ 1 / 8 -/ norm_num
  obtain ⟨A, B, C⟩ : letI Q : ℝ := 25 / 16 * (n0 * n0 + 1); (|fv x| + 1 / 8) ^ 2 < Q ∧ (n * (3 / 5)) ^ 2 + |fv x| ^ 2 ≤ Q ∧ (|fv x| + 1 / 16) ^ 2 / 4 + |fv x| ^ 2 ≤ Q := by
    have : |fv x| ≤ (17 + 7 * (min n0 2 : ℕ)) / 16 := by abl [Nat.cast_le (α := ℝ).2 hx.1, ab (fv x)]
    grw [this, n_]; clear * -
    --> ⊢ ((17 + 7 * ↑(min n0 2)) / 16 + 1 / 8) ^ 2 < 25 / 16 * (↑n0 * ↑n0 + 1) ∧ (↑(max n0 1) * (3 / 5)) ^ 2 + ((17 + 7 * ↑(min n0 2)) / 16) ^ 2 ≤ 25 / 16 * (↑n0 * ↑n0 + 1) ∧ ((17 + 7 * ↑(min n0 2)) / 16 + 1 / 16) ^ 2 / 4 + ((17 + 7 * ↑(min n0 2)) / 16) ^ 2 ≤ 25 / 16 * (↑n0 * ↑n0 + 1)
    rcases n0 with _ | _ | n <;> norm_num; /-> ⊢ 1089 / 256 < 25 / 16 * ((↑n + 1 + 1) * (↑n + 1 + 1) + 1) ∧ ((↑n + 1 + 1) * (3 / 5)) ^ 2 + 961 / 256 ≤ 25 / 16 * ((↑n + 1 + 1) * (↑n + 1 + 1) + 1) ∧ 1217 / 256 ≤ 25 / 16 * ((↑n + 1 + 1) * (↑n + 1 + 1) + 1) -/ lin [nn n, sq_nonneg (n : ℝ)]
  replace A : _ < amp n0 := lt_sqrt_of_sq_lt A
  --> A : |fv x| + 1 / 8 < amp n0
  obtain ⟨e1, -, -, f1⟩ := @xx_ang n0 ξ (by lin [A, t8, abs_sub_abs_le_abs_sub ξ (fv x)])
  --> e1 : xx n0 ↑(ang n0 ξ) = ξ;  f1 : |arcsin (ξ / amp n0)| < π / 2
  obtain ⟨e0, p, q, f0⟩ := @xx_ang n0 (fv x) (by lin [A])
  --> e0 : xx n0 ↑(ang n0 (fv x)) = fv x;  p : 0 < ll n0 ↑(ang n0 (fv x))
  --> q : ll n0 ↑(ang n0 (fv x)) ^ 2 = 25 / 16 * (↑n0 * ↑n0 + 1) - fv x ^ 2
  --> f0 : |arcsin (fv x / amp n0)| < π / 2
  obtain ⟨l, e⟩ : ∃ l, ll n0 (ang n0 (fv x)) = n * l := ⟨_, (mul_div_cancel₀ _ (by positivity)).symm⟩
  rw [e] at p q; rw [sq_abs] at B C
  --> B : (↑n * (3 / 5)) ^ 2 + fv x ^ 2 ≤ 25 / 16 * (↑n0 * ↑n0 + 1)
  --> C : (|fv x| + 1 / 16) ^ 2 / 4 + fv x ^ 2 ≤ 25 / 16 * (↑n0 * ↑n0 + 1)
  --> q : (↑n * l) ^ 2 = 25 / 16 * (↑n0 * ↑n0 + 1) - fv x ^ 2;  p : 0 < ↑n * l
  have l1 : 3 / 5 ≤ l := le_of_mul_le_mul_left (le_of_sq_le_sq (by lin [B, q]) p.le) (by positivity)
  have mc := n_ ▸ m_ ▸ max_cases' n0
  --> mc : n0 = 0 ∧ n = 1 ∧ m = 0 ∨ 0 < n0 ∧ n = n0 ∧ m = 1
  have hL : |fv L - l| ≤ wv 13 := L_ ▸ root_spec n1 l1 (by rw [q]; clear * - mc; /-> ⊢ 25 / 16 * (↑n0 * ↑n0 + 1) - fv x ^ 2 = 25 / 16 * (↑n * ↑n + ↑m) - fv x ^ 2 -/ rcases mc with ⟨rfl, rfl, rfl⟩ | ⟨-, rfl, rfl⟩ <;> simp)
  obtain ⟨δ, D⟩ : ∃ δ, δ = ang n0 ξ - ang n0 (fv x) := ⟨_, rfl⟩
  have α : (ang n0 ξ - δ : Angle) = ang n0 (fv x) := by simp [D]
  have d : Dir (ang n0 ξ) (fv c) (fv s) (wv 36) δ := by
    rw [Dir, α, c_, fs_cosine]; rw [xx, ← n_, ← m_] at e0; rw [ll, ← n_, ← m_] at e
    --> e0 : ↑n * ss ↑(ang n0 (fv x)) - ↑m * cc ↑(ang n0 (fv x)) = fv x
    --> e : ↑n * cc ↑(ang n0 (fv x)) + ↑m * ss ↑(ang n0 (fv x)) = ↑n * l
    --> ⊢ |fv (if m = 0 then L else fx_sub L (fs_divn s n)) - cc ↑(ang n0 (fv x))| ≤ ↑36 / 2 ^ 60 ∧ |fv s - ss ↑(ang n0 (fv x))| ≤ ↑36 / 2 ^ 60
    generalize (ang n0 (fv x) : Angle) = α at e e0
    --> α : Angle;  e : ↑n * cc α + ↑m * ss α = ↑n * l;  e0 : ↑n * ss α - ↑m * cc α = fv x
    --> ⊢ |fv (if m = 0 then L else fx_sub L (fs_divn s n)) - cc α| ≤ ↑36 / 2 ^ 60 ∧ |fv s - ss α| ≤ ↑36 / 2 ^ 60
    clear * - mc e e0 hL s_ N
    rcases mc with ⟨-, rfl, rfl⟩ | ⟨p, rfl, rfl⟩
    --> N : |(↑1)⁻¹| ≤ 1;  s_ : s = fs_sine 1 0 x L;  e : ↑1 * cc α + ↑0 * ss α = ↑1 * l
    --> e0 : ↑1 * ss α - ↑0 * cc α = fv x
    --> ⊢ |fv (if 0 = 0 then L else fx_sub L (fs_divn s 1)) - cc α| ≤ ↑36 / 2 ^ 60 ∧ |fv s - ss α| ≤ ↑36 / 2 ^ 60
    · rw [show s = x from s_, if_pos rfl]; /-> ⊢ |fv L - cc α| ≤ ↑36 / 2 ^ 60 ∧ |fv x - ss α| ≤ ↑36 / 2 ^ 60 -/ abl [e, e0, hL]
    --> p : 0 < n;  s_ : s = fs_sine n 1 x L;  e : ↑n * cc α + ↑1 * ss α = ↑n * l
    --> e0 : ↑n * ss α - ↑1 * cc α = fv x
    --> ⊢ |fv (if 1 = 0 then L else fx_sub L (fs_divn s n)) - cc α| ≤ ↑36 / 2 ^ 60 ∧ |fv s - ss α| ≤ ↑36 / 2 ^ 60
    have M : |n / (n * n + 1 : ℝ)| ≤ 1 := by rw [abs_of_pos (by positivity), div_le_one (by positivity)]; /-> ⊢ ↑n ≤ ↑n * ↑n + 1 -/ lin [sq_nonneg (n - 1 / 2 : ℝ)]
    simp only [fs_sine, one_ne_zero, if_false] at s_ ⊢
    --> s_ : s = fs_divn (fx_sub (fx_add x L) (fx_divn (fx_add x L) (n * n + 1))) n
    --> ⊢ |fv (fx_sub L (fs_divn s n)) - cc α| ≤ ↑36 / 2 ^ 60 ∧ |fv s - ss α| ≤ ↑36 / 2 ^ 60
    have := (abs_add_le _ _).trans (add_le_add (s_ ▸ divn_near _ n) ((abs_sub _ _).trans (add_le_add (mulb hL M) (mulb (fv_divn (fx_add x L) (n * n + 1)) N))))
    --> this : |fv s - fv (fx_sub (fx_add x L) (fx_divn (fx_add x L) (n * n + 1))) / ↑n + ((fv L - l) * (↑n / (↑n * ↑n + 1)) - (fv (fx_divn (fx_add x L) (n * n + 1)) - fv (fx_add x L) / ↑(n * n + 1)) * (↑n)⁻¹)| ≤ 1 / 2 ^ 60 + (↑13 / 2 ^ 60 * 1 + 1 / 2 ^ 60 * 1)
    push_cast [fv_sub, fv_add] at this e e0
    --> this : |fv s - (fv x + fv L - …) / ↑n + ((fv L - l) * (↑n / (↑n * ↑n + 1)) - (fv (fx_divn (fx_add x L) (n * n + 1)) - (fv x + fv L) / (↑n * ↑n + 1)) * (↑n)⁻¹)| ≤ 1 / 2 ^ 60 + (13 / 2 ^ 60 * 1 + 1 / 2 ^ 60 * 1)
    --> e : ↑n * cc α + 1 * ss α = ↑n * l;  e0 : ↑n * ss α - 1 * cc α = fv x
    replace this : |fv s - ss α| ≤ _ := (congrArg abs (by linear_combination (norm := field) -(n * e0 + e) / (n * n + 1))).trans_le this
    --> this : |fv s - ss α| ≤ 1 / 2 ^ 60 + (13 / 2 ^ 60 * 1 + 1 / 2 ^ 60 * 1)
    abl [this, mulb this N, div_eq_mul_inv (fv s) n ▸ divn_near s n, hL, show cc α + ss α * (n : ℝ)⁻¹ = l by linear_combination (norm := field) e / n]
  have hK : |fv K - l⁻¹| ≤ wv 136 := by
    have a : |l - 2 * fv (fx_divn L 2)| ≤ wv 15 := by abl [hL, fv_divn L 2]
    have b : 2 / 7 ≤ fv (fx_divn L 2) := by abl [a, l1]
    grw [abs_sub_le _ (fv (2 ^ 59) / fv (fx_divn L 2)), K_, fv_quo, fv_small (by norm_num),
      show wv (2 ^ 59) / fv (fx_divn L 2) - l⁻¹ = (l - 2 * fv (fx_divn L 2)) / (2 * l * fv (fx_divn L 2)) by push_cast; field, abs_div, a, abs_of_pos (by positivity), ← b, ← l1]
    --> ⊢ 88 / 2 ^ 60 + ↑15 / 2 ^ 60 / (2 * (3 / 5) * (2 / 7)) ≤ ↑136 / 2 ^ 60
    norm_num
  have hn (U : ℕ) : |fv (fs_divn (fx_mul U K) n) - fv U * l⁻¹ * (n : ℝ)⁻¹| ≤ wv 3 + |fv U| * wv 136 := by
    abl [div_eq_mul_inv (_ : ℝ) n ▸ divn_near (fx_mul U K) n, mulb (fv_mul U K) N, mulb (mulb hK (ab (fv U))) N]
  have W {z : ℝ} {U : ℕ} (h : |z| ≤ wv U) : |z * l⁻¹ * (n : ℝ)⁻¹| ≤ wv (fx_umul U (fx_pos K) / n + 2) + wv U * wv 136 := by
    abl [div_eq_mul_inv (_ : ℝ) n ▸ ndiv (fx_umul U (fx_pos K)) n, mulb (mulb (pos_near hK (by positivity)) U.abs_cast.le) N,
      mulb (show |(U : ℝ) * fx_pos K / 2 ^ 60 - fx_umul U (fx_pos K)| ≤ (1 : ℝ) by abl [cast_fx_umul U (fx_pos K)]) N,
      mulb h (abs_of_pos (a := l⁻¹ * (n : ℝ)⁻¹) (by positivity)).le]
  have T := Nat.cast_le (α := ℝ).2 hx.2
  --> T : ↑(fx_mag Ux + fx_mag Vx + rx) ≤ ↑(2 ^ 57)
  have Y : |(ξ - fv x) * l⁻¹ * (n : ℝ)⁻¹| ≤ wv y := by rw [y_]; /-> ⊢ |(ξ - fv x) * l⁻¹ * (↑n)⁻¹| ≤ ↑(fx_umul (fx_mag Ux + fx_mag Vx + rx) (fx_pos K) / n + 40) / 2 ^ 60 -/ abl [W t, T]
  have Y4 := mulb (mulb t8 (show |l⁻¹| ≤ 2 by grw [abs_inv, ← le_abs_self, ← l1]; norm_num)) N
  --> Y4 : |(ξ - fv x) * l⁻¹ * (↑n)⁻¹| ≤ 1 / 8 * 2 * 1
  have a0 := (amp_pos n0).1
  --> a0 : 0 < amp n0
  have si z : sin (arcsin (z / amp n0)) = xx n0 (ang n0 z) / amp n0 := by rw [ang, (xx_th ..).1]; /-> ⊢ sin (arcsin (z / amp n0)) = amp n0 * sin (arcsin (z / amp n0)) / amp n0 -/ field
  have co : cos (arcsin (fv x / amp n0)) = n * l / amp n0 := by rw [← e, ang, (xx_th ..).2]; /-> ⊢ cos (arcsin (fv x / amp n0)) = amp n0 * cos (arcsin (fv x / amp n0)) / amp n0 -/ field
  generalize Z : (ξ - fv x) * l⁻¹ * (n : ℝ)⁻¹ = z at Y Y4
  --> z : ℝ;  Z : (ξ - fv x) * l⁻¹ * (↑n)⁻¹ = z;  Y : |z| ≤ ↑y / 2 ^ 60;  Y4 : |z| ≤ 1 / 8 * 2 * 1
  have Z' : ξ - fv x = z * (n * l) := by rw [← Z]; /-> ⊢ ξ - fv x = (ξ - fv x) * l⁻¹ * (↑n)⁻¹ * (↑n * l) -/ field
  have := @arc |z| (2 * |z| * (n * l / amp n0)) _ _ (2 * |z|) f1 f0.le
  rw [si, si, co, e0, e1, ← sub_div, abs_div, abs_div, abs_of_pos a0] at this
  replace this := (this (by positivity) (by rw [Z', abs_mul, abs_of_pos p, mul_div_assoc]) (by
    --> ⊢ |z| * (|fv x| / amp n0 + |ξ - fv x| / amp n0 / 2) ≤ 2 * |z| * (↑n * l / amp n0)
    have : |fv x| + 1 / 16 ≤ 2 * (n * l) := le_of_sq_le_sq (by lin [C, q]) (by positivity)
    linear_combination |z| / amp n0 * (this + t8 / 2)) (by positivity) (by lin [Y4]) (.inr le_rfl)).2
  --> this : |arcsin (ξ / amp n0) - arcsin (fv x / amp n0) - (ξ - fv x) / amp n0 / (↑n * l / amp n0)| ≤ |z| * (2 * |z| + 2 * (2 * |z| * (2 * |z|)))
  rw [show (ξ - fv x) / amp n0 / (n * l / amp n0) = z by rw [Z']; field] at this
  --> this : |arcsin (ξ / amp n0) - arcsin (fv x / amp n0) - z| ≤ |z| * (2 * |z| + 2 * (2 * |z| * (2 * |z|)))
  have k : |δ - z| ≤ 4 * (|z| * |z|) := by unfold ang at D; /-> D : δ = th n0 + arcsin (ξ / amp n0) - (th n0 + arcsin (fv x / amp n0)) -/ abl [this, D, mul_le_mul_of_nonneg_left Y4 (sq_nonneg |z|)]
  have k2 : |δ| ≤ 2 * |z| := by abl [k, ab z, mul_le_mul_of_nonneg_left Y4 (abs_nonneg z)]
  have hR := And.intro (congrArg (Nat.cast (R := ℝ)) R_) (And.intro (cast_fx_umul y y) (mul_self_le_mul_self (abs_nonneg z) Y))
  --> hR : ↑R = ↑(fx_umul rx (fx_pos K) / n + 4 * fx_umul y y + 50) ∧ (↑y * ↑y / 2 ^ 60 - 1 < ↑(fx_umul y y) ∧ ↑(fx_umul y y) ≤ ↑y * ↑y / 2 ^ 60) ∧ |z| * |z| ≤ ↑y / 2 ^ 60 * (↑y / 2 ^ 60)
  have k3 : |δ - a * fv Ua - b * fv Va| ≤ wv R - wv 20 := by rw [Ua_, Va_]; /-> ⊢ |δ - a * fv (fs_divn (fx_mul Ux K) n) - b * fv (fs_divn (fx_mul Vx K) n)| ≤ ↑R / 2 ^ 60 - ↑20 / 2 ^ 60 -/ abl [k, Z, mulb ha (hn Ux), mulb hb (hn Vx), W h, T, hR]
  refine ⟨δ, e1, α ▸ e0, d, by lin [k3], ?_⟩
  --> ⊢ |ss ↑(ang n0 ξ) - fv s - a * fv (fx_mul c Ua) - b * fv (fx_mul c Va)| ≤ 5 / 2 * (↑R / 2 ^ 60)
  abl [(d.tay k2).1, mulb k3 (show |fv c| ≤ 3 / 2 by abl [d.1, abs_cc (ang n0 ξ - δ)]), mulb ha (fv_mul c Ua), mulb hb (fv_mul c Va), hR, Y4,
    nn (fx_umul rx (fx_pos K) / n), nn (fx_umul y y), add_le_add Y4 Y4]

theorem Good.res {G : Bool → ℝ} (h : Good sg un k (2 ^ 60) (2 ^ 60) 0 0 R G) : Res sg un R (G true * 4 ^ k) (G false) := by
  simpa using h .one .one .zero .zero

theorem fv_end : fv (fs_end side m s x g) = if side = 0 then 2 * fv s - fv g else 2 * (fv x + fv s * m - fv s) + fv g := by
  unfold fs_end; /-> ⊢ fv (have S := fx_sub (fx_add s s) g; have y := fx_add x (fx_muln s m); if side = 0 then S else fx_add (fx_sub y S) y) = … -/ split <;> simp <;> ring

theorem Ok.mate {y : Ray} (o : Ok y) : ∃ x, Like 0 (rev y) x ∧ x.1 = y.1 ∧ sectOf x = sectOf y := by
  refine ⟨_, ⟨2, rfl⟩, ?_, by have := sectOf_mem o; rw [(o.back.sym 0 2).2.1, o.rev_eq.2, pow_zero]; /-> this : 0 ≤ sectOf y ∧ sectOf y < 8  ⊢ (2 * 2 + 1 * ((sectOf y + 4) % 8)) % 8 = sectOf y -/ omega⟩
  --> ⊢ ((Fine.sym 0 2).ray (rev y)).1 = y.1
  simp [Symm.ray, Symm.ang, Fine.sym, rev, L.back, mul_div_cancel₀, add_left_comm]

theorem start_spec (H : Cfg sg i j) (hx : fx_mag x ≤ (17 + 7 * min n0 2) * 2 ^ 56 ∧ fx_mag Ux + fx_mag Vx + rx ≤ 2 ^ 57) (ha : |a| ≤ 1) (hb : |b| ≤ 1)
    (h : |ξ - fv x - a * fv Ux - b * fv Vx| ≤ wv rx) (hg : |γ - fv g - a * fv Ug - b * fv Vg| ≤ wv rg) (hc : cut = 1 → 0 ≤ γ) (hs : side ≤ 1) :
    Out sg i j n0 (ray n0 (ξ, γ)) side un k (fs_start sg i j n0 cut side un k x g Ux Ug Vx Vg rx rg) := by
  unlet fs_start
  --> n : ℕ;  n_ : n = max n0 1;  m : ℕ;  m_ : m = min n0 1;  L : ℕ;  L_ : L = fs_root n m x;  s : ℕ
  --> s_ : s = fs_sine n m x L;  c : ℕ;  c_ : c = fs_cosine n m s L;  K : ℕ
  --> K_ : K = fx_quo (2 ^ 59) (fx_divn L 2);  y : ℕ
  --> y_ : y = fx_umul (fx_mag Ux + fx_mag Vx + rx) (fx_pos K) / n + 40;  R : ℕ
  --> R_ : R = fx_umul rx (fx_pos K) / n + 4 * fx_umul y y + 50;  Ua : ℕ
  --> Ua_ : Ua = fs_divn (fx_mul Ux K) n;  Va : ℕ;  Va_ : Va = fs_divn (fx_mul Vx K) n;  u : ℕ
  --> u_ : u = fx_mag Va + R + fx_ngp Ua;  T : ℕ;  T_ : T = fx_pos Ua + u;  rs : ℕ
  --> rs_ : rs = T + T / 4 + 1 + 36;  Tg : ℕ;  Tg_ : Tg = fx_mag Ug + fx_mag Vg + rg;  num : ℕ
  --> num_ : num = fx_add (fx_add c c) (fs_end 0 0 s x (fx_add (2 ^ 61) g));  fs : ℕ
  --> fs_ : fs = fs_at i (2 * j + 1);  dn : ℕ
  --> dn_ : dn = if side = 0 ∨ n0 < 2 ∨ fs_lo fs = fs_hi fs then 0 else min (fx_pos num / (2 * fx_pos s + 1) + 1 - n0) (min (2 ^ 58 / (fx_mag s + rs)) (2 ^ 21))
  --> X : ℕ;  X_ : X = fs_end side dn s x (fx_add (2 ^ 60) g);  UX : ℕ
  --> UX_ : UX = fs_end side dn (fx_mul c Ua) Ux Ug;  VX : ℕ;  VX_ : VX = fs_end side dn (fx_mul c Va) Vx Vg
  --> w : ℕ
  --> w_ : w = u + fx_mag (fx_sub VX Va) + (5 * dn + 6) * R + 2 * side * rx + rg + fx_ngp Ua + fx_ngp UX
  --> TX : ℕ;  TX_ : TX = fx_pos UX + w;  st : ℕ
  --> st_ : st = fs_test n0 (fx_pos c) rs X TX (fs_sign (fs_end 0 0 s x (fx_add (2 ^ 60) X)) (TX + 2 * rs))
  --> past : ℕ;  past_ : past = fs_test n0 1 0 X TX (if cut = 1 then 2 else fs_sign g Tg);  f : ℕ
  --> f_ : f = 63 + (NN i - j);  S : ℕ;  S_ : S = fs_end 0 0 s x (fx_add (2 ^ 60) g);  Y : ℕ
  --> Y_ : Y = fs_cos sg (fs_pm (1 - sg) (fx_mag S) (2 * rs + Tg))  ⊢ (long)
  obtain ⟨δ, e⟩ := start_geo hx ha hb h ⟨n_, m_, L_, s_, c_, K_, y_, R_, Ua_, Va_⟩
  --> δ : ℝ
  --> e : xx n0 ↑(ang n0 ξ) = ξ ∧ xx n0 (↑(ang n0 ξ) - ↑δ) = fv x ∧ Dir (↑(ang n0 ξ)) (fv c) (fv s) (↑36 / 2 ^ 60) δ ∧ |δ - a * fv Ua - b * fv Va| ≤ ↑R / 2 ^ 60 ∧ |ss ↑(ang n0 ξ) - fv s - a * fv (fx_mul c Ua) - b * fv (fx_mul c Va)| ≤ 5 / 2 * (↑R / 2 ^ 60)
  --> ⊢ (long)
  obtain ⟨d0, d1⟩ : (side = 0 → dn = 0) ∧ (n0 < 2 → dn = 0) := ⟨fun h => dn_.trans (if_pos (.inl h)), fun h => dn_.trans (if_pos (.inr (.inl h)))⟩
  clear L_ s_ c_ K_ y_ R_ Ua_ Va_ dn_ num_ hx
  have G : 2 * ss (ray n0 (ξ, γ)).1 - (1 + sn (ray n0 (ξ, γ))) = γ := by simp only [sn, ray]; /-> ⊢ 2 * ss ↑(ang n0 ξ) - (1 + -(5 / 2) * (2 / 5 * (γ + (1 - 2 * ss ↑(ang n0 ξ))))) = γ -/ ring
  rw [show (ang n0 ξ : Angle) = (ray n0 (ξ, γ)).1 from rfl] at e
  --> e : xx n0 (ray n0 (ξ, γ)).1 = ξ ∧ xx n0 ((ray n0 (ξ, γ)).1 - ↑δ) = fv x ∧ Dir (ray n0 (ξ, γ)).1 (fv c) (fv s) (↑36 / 2 ^ 60) δ ∧ … ∧ |ss (ray n0 (ξ, γ)).1 - fv s - a * fv (fx_mul c Ua) - b * fv (fx_mul c Va)| ≤ 5 / 2 * (↑R / 2 ^ 60)
  --> ⊢ (long)
  generalize ray n0 (ξ, γ) = y at *
  --> y : Ray
  --> e : xx n0 y.1 = ξ ∧ xx n0 (y.1 - ↑δ) = fv x ∧ Dir y.1 (fv c) (fv s) (↑36 / 2 ^ 60) δ ∧ … ∧ |ss y.1 - fv s - a * fv (fx_mul c Ua) - b * fv (fx_mul c Va)| ≤ 5 / 2 * (↑R / 2 ^ 60)
  --> G : 2 * ss y.1 - (1 + sn y) = γ  ⊢ (long)
  obtain ⟨e1, e0, d, k1, k2⟩ := e
  --> e1 : xx n0 y.1 = ξ;  e0 : xx n0 (y.1 - ↑δ) = fv x;  d : Dir y.1 (fv c) (fv s) (↑36 / 2 ^ 60) δ
  --> k1 : |δ - a * fv Ua - b * fv Va| ≤ ↑R / 2 ^ 60
  --> k2 : |ss y.1 - fv s - a * fv (fx_mul c Ua) - b * fv (fx_mul c Va)| ≤ 5 / 2 * (↑R / 2 ^ 60)  ⊢ (long)
  have A z := mulb ha (show |wv (fx_pos z) - fv z| ≤ wv (fx_ngp z) by abl [fv_eq_pos z, nn (fx_ngp z)])
  --> A : ∀ (z : ℕ), |a * (↑(fx_pos z) / 2 ^ 60 - fv z)| ≤ 1 * (↑(fx_ngp z) / 2 ^ 60)  ⊢ (long)
  have k3 : Cone a (fx_pos Ua) (fx_pos UX) u w δ ((if side = 0 then sn y else 2 * (ξ + dn * ss y.1) - sn y) - fv X) := by
    refine ⟨ha, by rw [u_]; abl [k1, A Ua, mulb hb (ab (fv Va))], ?_⟩
    --> ⊢ |… - fv X - a * (↑(fx_pos UX) / 2 ^ 60) - (δ - a * (↑(fx_pos Ua) / 2 ^ 60))| ≤ ↑w / 2 ^ 60 - ↑u / 2 ^ 60
    suffices |(if side = 0 then sn y else 2 * (ξ + dn * ss y.1) - sn y) - fv X - a * fv UX - b * fv VX| ≤ wv ((5 * dn + 5) * R + 2 * side * rx + rg) by
      --> this : |(if side = 0 then sn y else 2 * (ξ + ↑dn * ss y.1) - sn y) - fv X - a * fv UX - b * fv VX| ≤ ↑((5 * dn + 5) * R + 2 * side * rx + rg) / 2 ^ 60
      rw [w_]; /-> ⊢ … ≤ ↑(u + fx_mag (fx_sub VX Va) + (5 * dn + 6) * R + 2 * side * rx + rg + fx_ngp Ua + fx_ngp UX) / 2 ^ 60 - ↑u / 2 ^ 60 -/ abl [this, k1, A Ua, A UX, mulb hb (ab (fv VX - fv Va))]
    rw [X_, UX_, VX_]; clear * - hs k2 hg h G
    --> ⊢ |… - fv (fs_end side dn s x (fx_add (2 ^ 60) g)) - a * fv (fs_end side dn (fx_mul c Ua) Ux Ug) - b * fv (fs_end side dn (fx_mul c Va) Vx Vg)| ≤ …
    interval_cases side <;> simp only [fv_end, one_ne_zero, if_true, if_false] <;> abl [k2, hg, h, G, mulb dn.abs_cast.le k2]
  have ne := d.near k3.le.1 rfl
  --> ne : |cc y.1 - fv c| ≤ ↑(fx_pos Ua + u + (fx_pos Ua + u) / 4 + 1 + 36) / 2 ^ 60 ∧ |ss y.1 - fv s| ≤ ↑(fx_pos Ua + u + (fx_pos Ua + u) / 4 + 1 + 36) / 2 ^ 60
  --> ⊢ (long)
  rw [← T_, ← rs_] at ne
  --> ne : |cc y.1 - fv c| ≤ ↑rs / 2 ^ 60 ∧ |ss y.1 - fv s| ≤ ↑rs / 2 ^ 60  ⊢ (long)
  have tg : |γ - fv g| ≤ wv Tg := by rw [Tg_]; /-> ⊢ |γ - fv g| ≤ ↑(fx_mag Ug + fx_mag Vg + rg) / 2 ^ 60 -/ abl [hg, mulb ha (ab (fv Ug)), mulb hb (ab (fv Vg))]
  have tx := TX_ ▸ k3.le.2
  --> tx : |(if side = 0 then sn y else 2 * (ξ + ↑dn * ss y.1) - sn y) - fv X| ≤ ↑TX / 2 ^ 60  ⊢ (long)
  unfold Out half
  by_cases sd : side = 0 <;> simp only [sd, if_true, if_false] at k3 tx ⊢
  --> sd : side = 0;  k3 : Cone a (fx_pos Ua) (fx_pos UX) u w δ (sn y - fv X)
  --> tx : |sn y - fv X| ≤ ↑TX / 2 ^ 60  ⊢ (long)
  · have t : Tri past (Past n0 y) := by
      have a := tri_hit tx; have b := (tri_sign tg).2
      --> ha : |a✝| ≤ 1;  hb : |b✝| ≤ 1;  h : |ξ - fv x - a✝ * fv Ux - b✝ * fv Vx| ≤ ↑rx / 2 ^ 60
      --> hg : |γ - fv g - a✝ * fv Ug - b✝ * fv Vg| ≤ ↑rg / 2 ^ 60
      --> k1 : |δ - a✝ * fv Ua - b✝ * fv Va| ≤ ↑R / 2 ^ 60
      --> k2 : |ss y.1 - fv s - a✝ * fv (fx_mul c Ua) - b✝ * fv (fx_mul c Va)| ≤ 5 / 2 * (↑R / 2 ^ 60)
      --> A : ∀ (z : ℕ), |a✝ * (↑(fx_pos z) / 2 ^ 60 - fv z)| ≤ 1 * (↑(fx_ngp z) / 2 ^ 60)
      --> k3 : Cone a✝ (fx_pos Ua) (fx_pos UX) u w δ (sn y - fv X)
      --> a : Tri (fs_sign (fx_diff (2 ^ 60) (fx_mag X)) TX) (|sn y| < 1);  b : Tri (fs_sign g Tg) (0 ≤ γ)
      rw [past_, fs_test, Past, ok_iff, G]; clear * - a b hc; /-> ⊢ Tri (min (min (fs_sign (fx_diff (2 ^ 60) (fx_mag X)) TX) (if 0 < 1 then 2 else 1)) (if n0 = 0 then 2 else if cut = 1 then 2 else fs_sign g Tg)) (|sn y| < 1 ∧ (n0 ≠ 0 → 0 ≤ γ)) -/ grind [Tri]
    refine ⟨fun p sect => ?_, fun p q _ => if_pos (by clear * - p q t; /-> p : ¬Past n0 y;  q : sg = 0  ⊢ past + sg < 2 -/ grind [Tri])⟩
    --> p : Past n0 y;  sect : True → sectOf y = ↑(min n0 1)
    --> ⊢ Res sg un (if past + sg < 2 then 0 else if TX < 3 * 2 ^ 58 then fs_run (64 + j) sg (fs_home i) un 0 n0 c s 36 X (fx_pos Ua) (fx_pos UX) u w 0 k (2 ^ 60) (2 ^ 60) 0 0 else sg * 2 ^ 63) (pst i j y true * 4 ^ k) (pst i j y false)
    have z r (h : sg * r < 2 ^ 63 → sg = 0 ∧ r = 0) : Res sg un r (pst i j y true * 4 ^ k) (pst i j y false) := fun c => by
      --> UX_ : UX = fs_end side dn (fx_mul c✝ Ua) Ux Ug;  VX_ : VX = fs_end side dn (fx_mul c✝ Va) Vx Vg
      --> st_ : st = fs_test n0 (fx_pos c✝) rs X TX (fs_sign (fs_end 0 0 s x (fx_add (2 ^ 60) X)) (TX + 2 * rs))
      --> d : Dir y.1 (fv c✝) (fv s) (↑36 / 2 ^ 60) δ
      --> k2 : |ss y.1 - fv s - a * fv (fx_mul c✝ Ua) - b * fv (fx_mul c✝ Va)| ≤ 5 / 2 * (↑R / 2 ^ 60)
      --> ne : |cc y.1 - fv c✝| ≤ ↑rs / 2 ^ 60 ∧ |ss y.1 - fv s| ≤ ↑rs / 2 ^ 60;  r : ℕ
      --> h : sg * r < 2 ^ 63 → sg = 0 ∧ r = 0;  c : sg * r < 2 ^ 63
      --> ⊢ Ap sg (pst i j y true * 4 ^ k) (r / 2 ^ 30 * (un + 1)) ∧ (pst i j y false ≤ 2⁻¹ → Ap sg (pst i j y false) (r % 2 ^ 30 * 2 ^ 30))
      have := @pst_two i j y p.1
      --> this : Two (pst i j y)
      simp [h c, Ap, this.1, (le_add_iff_nonneg_right _).1 this.2.1]
    split_ifs with c
    --> UX_ : UX = fs_end side dn (fx_mul c✝ Ua) Ux Ug;  VX_ : VX = fs_end side dn (fx_mul c✝ Va) Vx Vg
    --> st_ : st = fs_test n0 (fx_pos c✝) rs X TX (fs_sign (fs_end 0 0 s x (fx_add (2 ^ 60) X)) (TX + 2 * rs))
    --> d : Dir y.1 (fv c✝) (fv s) (↑36 / 2 ^ 60) δ
    --> k2 : |ss y.1 - fv s - a * fv (fx_mul c✝ Ua) - b * fv (fx_mul c✝ Va)| ≤ 5 / 2 * (↑R / 2 ^ 60)
    --> ne : |cc y.1 - fv c✝| ≤ ↑rs / 2 ^ 60 ∧ |ss y.1 - fv s| ≤ ↑rs / 2 ^ 60;  c : past + sg < 2
    --> ⊢ Res sg un 0 (pst i j y true * 4 ^ k) (pst i j y false)
    · exact z _ (by clear * - p c t; /-> ⊢ sg * 0 < 2 ^ 63 → sg = 0 ∧ 0 = 0 -/ grind [Tri])
    swap
    --> UX_ : UX = fs_end side dn (fx_mul c✝ Ua) Ux Ug;  VX_ : VX = fs_end side dn (fx_mul c✝ Va) Vx Vg
    --> st_ : st = fs_test n0 (fx_pos c✝) rs X TX (fs_sign (fs_end 0 0 s x (fx_add (2 ^ 60) X)) (TX + 2 * rs))
    --> d : Dir y.1 (fv c✝) (fv s) (↑36 / 2 ^ 60) δ
    --> k2 : |ss y.1 - fv s - a * fv (fx_mul c✝ Ua) - b * fv (fx_mul c✝ Va)| ≤ 5 / 2 * (↑R / 2 ^ 60)
    --> ne : |cc y.1 - fv c✝| ≤ ↑rs / 2 ^ 60 ∧ |ss y.1 - fv s| ≤ ↑rs / 2 ^ 60;  c : ¬past + sg < 2
    --> h✝ : ¬TX < 3 * 2 ^ 58  ⊢ Res sg un (sg * 2 ^ 63) (pst i j y true * 4 ^ k) (pst i j y false)
    · exact z _ (by have := H.1; /-> this : sg ≤ 1  ⊢ sg * (sg * 2 ^ 63) < 2 ^ 63 → sg = 0 ∧ sg * 2 ^ 63 = 0 -/ interval_cases sg <;> simp)
    --> UX_ : UX = fs_end side dn (fx_mul c✝ Ua) Ux Ug;  VX_ : VX = fs_end side dn (fx_mul c✝ Va) Vx Vg
    --> st_ : st = fs_test n0 (fx_pos c✝) rs X TX (fs_sign (fs_end 0 0 s x (fx_add (2 ^ 60) X)) (TX + 2 * rs))
    --> d : Dir y.1 (fv c✝) (fv s) (↑36 / 2 ^ 60) δ
    --> k2 : |ss y.1 - fv s - a * fv (fx_mul c✝ Ua) - b * fv (fx_mul c✝ Va)| ≤ 5 / 2 * (↑R / 2 ^ 60)
    --> ne : |cc y.1 - fv c✝| ≤ ↑rs / 2 ^ 60 ∧ |ss y.1 - fv s| ≤ ↑rs / 2 ^ 60;  c : ¬past + sg < 2
    --> h✝ : TX < 3 * 2 ^ 58
    --> ⊢ Res sg un (fs_run (64 + j) sg (fs_home i) un 0 n0 c✝ s 36 X (fx_pos Ua) (fx_pos UX) u w 0 k (2 ^ 60) (2 ^ 60) 0 0) (pst i j y true * 4 ^ k) (pst i j y false)
    obtain ⟨x, l, e, f⟩ := p.1.mate
    --> h : |ξ - fv x✝ - a * fv Ux - b * fv Vx| ≤ ↑rx / 2 ^ 60
    --> X_ : X = fs_end side dn s x✝ (fx_add (2 ^ 60) g)
    --> st_ : st = fs_test n0 (fx_pos c✝) rs X TX (fs_sign (fs_end 0 0 s x✝ (fx_add (2 ^ 60) X)) (TX + 2 * rs))
    --> f_ : f✝ = 63 + (NN i - j);  S_ : S = fs_end 0 0 s x✝ (fx_add (2 ^ 60) g)
    --> e0 : xx n0 (y.1 - ↑δ) = fv x✝;  x : Ray;  l : Like 0 (rev y) x;  e : x.1 = y.1
    --> f : sectOf x = sectOf y
    refine Good.res ?_
    --> ⊢ Good sg un k (2 ^ 60) (2 ^ 60) 0 0 … (pst i j y)
    simpa only [if_true, ite_self, zero_add, mul_zero, Nat.add_sub_cancel_left, cs_rev, ← pst.eq_1] using
      run_spec (f := 64 + j) H.2 H.1 p.1.back.slope l (f.trans (sect trivial)) (by simpa using H.lt) (.inl rfl) (e ▸ d)
        (by rwa [(l.next p.1.back).phi_eq.2.1, cs_rev.2.2.2, pow_zero, one_mul])
  --> sd : ¬side = 0;  k3 : Cone a (fx_pos Ua) (fx_pos UX) u w δ (2 * (ξ + ↑dn * ss y.1) - sn y - fv X)
  --> tx : |2 * (ξ + ↑dn * ss y.1) - sn y - fv X| ≤ ↑TX / 2 ^ 60  ⊢ (long)
  obtain ⟨N, M⟩ : n + dn = max (n0 + dn) 1 ∧ m = min (n0 + dn) 1 := by clear * - n_ m_ d1; omega
  have E α : xx (n0 + dn) α = xx n0 α + dn * ss α := by rw [xx, xx, ← N, ← M, ← n_, ← m_, Nat.cast_add]; /-> ⊢ (↑n + ↑dn) * ss α - ↑m * cc α = ↑n * ss α - ↑m * cc α + ↑dn * ss α -/ ring
  rw [← e1, ← E] at k3 tx
  --> k3 : Cone a (fx_pos Ua) (fx_pos UX) u w δ (2 * xx (n0 + dn) y.1 - sn y - fv X)
  --> tx : |2 * xx (n0 + dn) y.1 - sn y - fv X| ≤ ↑TX / 2 ^ 60  ⊢ (long)
  refine ⟨fun ⟨o, p⟩ _ => ?_, nofun⟩
  --> x✝¹ : Past n0 y;  x✝ : False → sectOf y = ↑(min n0 1);  o : Ok y
  --> p : n0 ≠ 0 → 0 ≤ 2 * ss y.1 - (1 + sn y)  ⊢ (long)
  replace S_ := (congrArg fv S_).trans (fv_end.trans (if_pos rfl))
  --> S_ : fv S = 2 * fv s - fv (fx_add (2 ^ 60) g)  ⊢ (long)
  have hS : |sn y - fv S| ≤ wv (2 * rs + Tg) := by abl [S_, G, tg, ne.2]
  have t : Tri st (Is (n0 + dn) y) := by
    have z : n0 + dn = 0 ↔ n0 = 0 := by clear * - d1; omega
    convert tri_test (c := fx_pos c) (rs := rs) o tx ?_ fun c => .and (.inr (.inr ⟨rfl, p (mt z.2 c)⟩))
      (tri_sign (a := fs_end 0 0 s x (fx_add (2 ^ 60) X)) (b := TX + 2 * rs) (by rw [fv_end, if_pos rfl]; abl [tx, ne.2])).2 using 1
    --> ⊢ st = fs_test (n0 + dn) (fx_pos c) rs X TX (min 2 (fs_sign (fs_end 0 0 s x (fx_add (2 ^ 60) X)) (TX + 2 * rs)))
    · rw [min_eq_right (by unfold fs_sign; om)]; /-> ⊢ st = fs_test (n0 + dn) (fx_pos c) rs X TX (fs_sign (fs_end 0 0 s x (fx_add (2 ^ 60) X)) (TX + 2 * rs)) -/ simp only [st_, fs_test, z]
    --> ⊢ rs < fx_pos c → 0 < cc y.1
    have := ne.1; rify; rw [cast_fx_pos]; have q := nn rs; clear * - this q; /-> this : |cc y.1 - fv c| ≤ ↑rs / 2 ^ 60;  q : 0 ≤ ↑rs  ⊢ ↑rs < 2 ^ 60 * max (fv c) 0 → 0 < cc y.1 -/ grind
  obtain ⟨tr, F⟩ : ∃ tr, Frame y tr 0 (4 - m) y := ⟨_, o, .refl y, Int.toNat_of_nonneg (Int.emod_nonneg _ (by norm_num))⟩
  have t4 : fs_turn (4 - m) 0 m = 4 := by clear * - M; simp only [turn_eq]; /-> ⊢ (4 - m + if True then m else 7 * m) % 8 = 4 -/ om
  have I : InR 17179869188 tr ↔ sectOf y = m := by rw [← F.turn_iff (by omega), t4]; simp only [InR, fs_lo, fs_hi]; /-> ⊢ 17179869188 / 4294967296 ≤ tr ∧ tr ≤ 17179869188 % 4294967296 ↔ tr = 4 -/ omega
  have := H.lt; have := H.pos
  --> this✝ : j < NN i;  this : j ≠ 0  ⊢ (long)
  obtain ⟨q, Q⟩ : ∃ q, NN i - j = q + 1 := Nat.exists_eq_add_one.2 (by omega)
  rw [← at_rev (2 * q + 1) _] at fs_
  --> fs_ : fs = fs_at (fs_rev i) (2 * q + 1)  ⊢ (long)
  rw [← m_, fut, fut, Q]
  refine Good.res (G := (rest _ · _ _ _ _)) ?_
  split_ifs with go
  swap
  --> go : ¬fs_go sg 17179869188 fs 4 0 (n0 + dn) st TX = 1
  --> ⊢ Good sg un k (2 ^ 60) (2 ^ 60) 0 0 (fs_pack sg f un k (2 ^ 60) (2 ^ 60) 0 0 (fs_exit sg f 17179869188 fs (4 - m) 0 (n0 + dn) st (1 + m) c s S rs (2 * rs + Tg))) fun x => rest (fs_rev i) x (q + 1) (sectOf y = ↑m) 0 y
  · refine (Cap.rem (f := f) (m := q + 1) ?_ o.slope nofun (by omega)).pack H.1
    --> ⊢ Cap sg f (sectOf y = ↑m ∧ In (fs_rev i) (2 * (q + 1) - 1) (letOf y)) (sz (letOf y)) …
    rw [← I, fs_]; /-> ⊢ Cap sg f (InR 17179869188 tr ∧ …) (sz (letOf y)) (fs_exit sg f 17179869188 (fs_at (fs_rev i) (2 * q + 1)) (4 - m) 0 (n0 + dn) st (1 + m) c s S rs (2 * rs + Tg)) -/ exact F.exit t (fun _ => p (by omega)) ne hS
  --> go : fs_go sg 17179869188 fs 4 0 (n0 + dn) st TX = 1
  --> ⊢ Good sg un k (2 ^ 60) (2 ^ 60) 0 0 (fs_run f sg (fs_home (fs_rev i)) un 0 (n0 + dn) c s 36 X (fx_pos Ua) (fx_pos UX) u w (fs_pivot sg (fs_ell (n + dn) m (fx_pos c) (fx_pos s)) ((n + dn + m) * (fs_hat (2 ^ 30) T (T + 36) + m * fx_ngp s + fx_ngp c + (2 ^ 18 + 36)) + fs_hat (2 ^ 46) (fx_mag (fx_add X S) / 2 + 1) T) Y) k (2 ^ 60) (2 ^ 60) 0 0) fun x => rest (fs_rev i) x (q + 1) (sectOf y = ↑m) 0 y
  have := F.go (by rwa [← M, t4]) t
  --> this : TX < 3 * 2 ^ 58 ∧ Is (n0 + dn) y ∧ InR 17179869188 tr ∧ InR fs (Comb.rank (letOf y)) ∨ sg = 1 ∧ ¬(InR 17179869188 tr ∧ InR fs (Comb.rank (letOf y)))
  rw [I, fs_] at this
  --> this : TX < 3 * 2 ^ 58 ∧ Is (n0 + dn) y ∧ sectOf y = ↑m ∧ InR (fs_at (fs_rev i) (2 * q + 1)) (Comb.rank (letOf y)) ∨ sg = 1 ∧ ¬(sectOf y = ↑m ∧ InR (fs_at (fs_rev i) (2 * q + 1)) (Comb.rank (letOf y)))
  obtain ⟨-, is, fit⟩ | ⟨rfl, fit⟩ := this
  swap
  --> this : j ≠ 0;  fit : ¬(sectOf y = ↑m ∧ InR (fs_at (fs_rev i) (2 * q + 1)) (Comb.rank (letOf y)))
  --> H : Cfg 1 i j;  Y_ : Y = fs_cos 1 (fs_pm (1 - 1) (fx_mag S) (2 * rs + Tg))
  --> go : fs_go 1 17179869188 fs 4 0 (n0 + dn) st TX = 1
  --> ⊢ Good 1 un k (2 ^ 60) (2 ^ 60) 0 0 (fs_run f 1 (fs_home (fs_rev i)) un 0 (n0 + dn) c s 36 X (fx_pos Ua) (fx_pos UX) u w (fs_pivot 1 … … Y) k (2 ^ 60) (2 ^ 60) 0 0) …
  · simp only [rest, if_neg fit]; /-> ⊢ Good 1 un k (2 ^ 60) (2 ^ 60) 0 0 … fun x => 0 -/ apply run_dead
  --> this : j ≠ 0;  is : Is (n0 + dn) y
  --> fit : sectOf y = ↑m ∧ InR (fs_at (fs_rev i) (2 * q + 1)) (Comb.rank (letOf y))
  generalize P_ : fs_pivot _ _ _ _ = P
  --> P : ℕ
  --> P_ : fs_pivot sg (fs_ell (n + dn) m (fx_pos c) (fx_pos s)) ((n + dn + m) * (fs_hat (2 ^ 30) T (T + 36) + m * fx_ngp s + fx_ngp c + (2 ^ 18 + 36)) + fs_hat (2 ^ 46) (fx_mag (fx_add X S) / 2 + 1) T) Y = P
  --> ⊢ Good sg un k (2 ^ 60) (2 ^ 60) 0 0 (fs_run f sg (fs_home (fs_rev i)) un 0 (n0 + dn) c s 36 X (fx_pos Ua) (fx_pos UX) u w P k (2 ^ 60) (2 ^ 60) 0 0) …
  have pv : Piv sg (n0 + dn) P 0 y := by
    have B z : |wv (fx_pos z) - fv z| ≤ wv (fx_ngp z) := by abl [fv_eq_pos z, nn (fx_ngp z)]
    rw [← P_, N, M, add_comm _ (fs_hat _ _ T)]
    --> ⊢ Piv sg (n0 + dn) (fs_pivot sg (fs_ell (max (n0 + dn) 1) (min (n0 + dn) 1) (fx_pos c) (fx_pos s)) (fs_hat (2 ^ 46) (fx_mag (fx_add X S) / 2 + 1) T + (max (n0 + dn) 1 + min (n0 + dn) 1) * (fs_hat (2 ^ 30) T (T + 36) + min (n0 + dn) 1 * fx_ngp s + fx_ngp c + (2 ^ 18 + 36))) Y) 0 y
    refine piv_spec (e := wv 36) (e' := wv (m * fx_ngp s + fx_ngp c + 36)) o.slope F.2 is (T_ ▸ k3.le.1) ?_ (by abl [B c, d.1, nn (m * fx_ngp s)]) ?_ ?_ ?_ <;> try rw [← M]
    --> ⊢ Ap sg (cs y + cs y * 0) Y
    · rw [mul_zero, add_zero, o.cs_eq, Y_]; /-> ⊢ Ap sg (√(1 - |sn y| ^ 2)) (fs_cos sg (fs_pm (1 - sg) (fx_mag S) (2 * rs + Tg))) -/ exact .cos (.pm (abs_nonneg _) (by abl [(abs_abs_sub_abs_le _ _).trans hS]))
    --> ⊢ |↑m * (↑(fx_pos s) / 2 ^ 60 - ss (y.1 - ↑δ))| ≤ ↑m * (↑(m * fx_ngp s + fx_ngp c + 36) / 2 ^ 60)
    · obtain c | c : m = 0 ∨ m = 1 := by omega
      --> ⊢ |↑m * (↑(fx_pos s) / 2 ^ 60 - ss (y.1 - ↑δ))| ≤ ↑m * (↑(m * fx_ngp s + fx_ngp c✝ + 36) / 2 ^ 60)
      · simp [c]
      --> ⊢ |↑m * (↑(fx_pos s) / 2 ^ 60 - ss (y.1 - ↑δ))| ≤ ↑m * (↑(m * fx_ngp s + fx_ngp c✝ + 36) / 2 ^ 60)
      rw [c]; grw [← Nat.le_add_right (1 * _)]; /-> ⊢ |↑1 * (↑(fx_pos s) / 2 ^ 60 - ss (y.1 - ↑δ))| ≤ ↑1 * (↑(1 * fx_ngp s + 36) / 2 ^ 60) -/ abl [B s, d.2]
    --> ⊢ |xx (n0 + dn) (y.1 - ↑δ) - fv (fx_add X S) / 2| ≤ ↑(max (n0 + dn) 1 + m) * (↑36 / 2 ^ 60)
    · rw [E, ← N]; /-> ⊢ |xx n0 (y.1 - ↑δ) + ↑dn * ss (y.1 - ↑δ) - fv (fx_add X S) / 2| ≤ ↑(n + dn + m) * (↑36 / 2 ^ 60) -/ abl [e0, S_, X_ ▸ fv_end.trans (if_neg sd), mulb dn.abs_cast.le d.2, nn (n + m)]
    --> ⊢ ↑T / 2 ^ 60 * (5 / 8 * (↑T / 2 ^ 60) + ↑36 / 2 ^ 60) + ↑(m * fx_ngp s + fx_ngp c + 36) / 2 ^ 60 + 1 / 2 ^ 42 ≤ ↑(fs_hat (2 ^ 30) T (T + 36) + m * fx_ngp s + fx_ngp c + (2 ^ 18 + 36)) / 2 ^ 60
    abl [hat_le (a := T) (b := T + 36) (2 ^ 30) le_rfl le_rfl, sq_nonneg (T : ℝ)]
  simpa only [if_neg pv.1, rest, if_pos fit, sl, show f - 64 = q by omega, show f ≤ 64 ↔ q = 0 by omega] using
    run_spec (f := f) H.2.back H.1 o.slope F.2 is.3 (by rw [(rev_eq i).1]; omega) (.inr pv) d (is.eqs.1 ▸ k3)
end Fine
end L
end
end

section -- L.Fine.Cell
/-! # Bounds on the integrand in a box, and in a pair of cells. -/

set_option autoImplicit false
set_option maxHeartbeats 200000

noncomputable section
namespace L.Fine
open Real Numerics Fx

structure Pol where
  (a b c d e : ℕ)
def Pol.ev (p : Pol) (q : ℝ × ℝ) : ℝ := fv p.a + fv p.b * q.2 + (q.2 - q.1) * (fv p.c + fv p.d * q.2 + fv p.e * (q.2 - q.1))
/-- The side, the window, the flight of the section, its least jump, and the chart. -/
structure Job where
  (sg i j n : ℕ)
  (X G : Pol)
abbrev seg (a b : ℕ) : Set ℝ := .Ioc (wv a) (wv b)
abbrev NLe (sg a b : ℕ) : Prop := (sg = 0 → b ≤ a) ∧ (sg ≠ 0 → a ≤ b)

variable {sg side un k un' k' cl cl' a b lo hi za zb ya yb y h rz ry m R : ℕ} {q : ℝ × ℝ} {s t : ℝ} {G : Bool → ℝ}

theorem ite_one {p : Prop} [Decidable p] : (if p then 1 else 0) = 1 ↔ p := by simp
theorem le_iff : fs_le sg a b = 1 ↔ NLe sg a b := by cases sg <;> simp [fs_le, NLe]

theorem slope_near (a b c : ℕ) : |fv (fs_slope a b c y h) - (fv a + fv b * fv y + fv c * fv h)| ≤ wv 4 := by unfold fs_slope; /-> ⊢ |fv (fx_add a (fx_add (fx_mul b y) (fx_mul c h))) - (fv a + fv b * fv y + fv c * fv h)| ≤ ↑4 / 2 ^ 60 -/ abl [fv_mul b y, fv_mul c h]

theorem Pol.near (p : Pol) (a : |s| ≤ 1) (b : |t| ≤ 1) (e : q.2 = fv y + t * wv ry) (f : q.2 - q.1 = fv h + t * wv ry - s * wv rz)
    (c : |fv h| ≤ 2) (d : rz ≤ 2 ^ 59 ∧ ry ≤ 2 ^ 59) : letI V side := fv (fs_vec side p.b p.c p.d p.e y h rz ry)
    |p.ev q - fv (fs_poly p.a p.b p.c p.d p.e y h) - s * V 0 - t * V 1| ≤ wv (fx_umul (fs_up (rz + ry) (rz + ry)) (fx_mag p.d + fx_mag p.e) + 28) := by
  have u := mulb a rz.abs_cast.le
  --> u : |s * ↑rz| ≤ 1 * ↑rz
  have v := mulb b ry.abs_cast.le
  --> v : |t * ↑ry| ≤ 1 * ↑ry
  have w := (abs_sub _ _).trans (add_le_add v u)
  --> w : |t * ↑ry - s * ↑rz| ≤ 1 * ↑ry + 1 * ↑rz
  have S := @slope_near y h
  --> S : ∀ (a b c : ℕ), |fv (fs_slope a b c y h) - (fv a + fv b * fv y + fv c * fv h)| ≤ ↑4 / 2 ^ 60
  simp only [Pol.ev, f, fs_vec, fs_poly, if_true, one_ne_zero, if_false]
  generalize D : fx_add (fs_slope ..) _ = z
  --> z : ℕ;  D : fx_add (fs_slope p.c p.d p.e y h) (fx_mul p.e h) = z
  --> ⊢ |fv p.a + fv p.b * q.2 + (fv h + t * (↑ry / 2 ^ 60) - s * (↑rz / 2 ^ 60)) * (fv p.c + fv p.d * q.2 + fv p.e * (fv h + t * (↑ry / 2 ^ 60) - s * (↑rz / 2 ^ 60))) - fv (fs_slope p.a p.b (fs_slope p.c p.d p.e y h) y h) - s * fv (fx_mul z (fx_diff 0 rz)) - t * fv (fx_mul (fx_add z (fx_add p.b (fx_mul p.d h))) (fx_nat ry))| ≤ …
  have g : |fv z - (fv p.c + fv p.d * fv y + 2 * fv p.e * fv h)| ≤ wv 6 := by rw [← D]; /-> ⊢ |fv (fx_add (fs_slope p.c p.d p.e y h) (fx_mul p.e h)) - …| ≤ ↑6 / 2 ^ 60 -/ abl [S p.c p.d p.e, fv_mul p.e h]
  rw [e]; rify at d
  --> d : ↑rz ≤ 2 ^ 59 ∧ ↑ry ≤ 2 ^ 59
  --> ⊢ |fv p.a + fv p.b * (fv y + t * (↑ry / 2 ^ 60)) + … * (fv p.c + fv p.d * (fv y + t * (↑ry / 2 ^ 60)) + …) - … - s * fv (fx_mul z (fx_diff 0 rz)) - …| ≤ …
  abl [S p.a p.b (fs_slope p.c p.d p.e y h), mulb (S p.c p.d p.e) c, mulb g w, mulb (fv_mul p.d h) v, d, mulb a (fv_mul z (fx_diff 0 rz)),
    mulb b (fv_mul (fx_add z (fx_add p.b (fx_mul p.d h))) (fx_nat ry)), mulb (mulb w w) (ab (fv p.e)), mulb (mulb w (le_add_of_le_of_nonneg v (nn rz))) (ab (fv p.d)),
    cast_fx_umul (fs_up (rz + ry) (rz + ry)) (fx_mag p.d + fx_mag p.e), mul_le_mul_of_nonneg_left (@up_le (rz + ry) (rz + ry) _ _ le_rfl le_rfl (by positivity)) (nn (fx_mag p.d + fx_mag p.e))]

theorem Res.after (h : Res sg un R (G true * 4 ^ k) (G false)) (t : Two G) (l : sg * R < 2 ^ 63) :
    Ap sg (G false) (min (R % 2 ^ 30 * 2 ^ 30) (2 ^ 59)) ∧ Ap sg (G false + G true) (fs_after sg R un k) := by
  have a := ((h l).1.divn (4 ^ k)).cast (y := G true) (by simp) rfl
  --> a : Ap sg (G true) (R / 2 ^ 30 * (un + 1) / 4 ^ k + sg)
  refine ⟨((h l).2 t.ends.1.2).clip (t.ends.1.2.trans (by norm_num)), (((h l).2 t.ends.1.2).add (a.mono ?_)).clip (t.2.2.trans (by norm_num))⟩
  --> ⊢ (sg = 0 → (if sg = 0 ∧ 31 < k then 0 else R / 2 ^ 30 * (un + 1) / fw_pow (2 * min k 31) + sg) ≤ R / 2 ^ 30 * (un + 1) / 4 ^ k + sg) ∧ (sg ≠ 0 → R / 2 ^ 30 * (un + 1) / 4 ^ k + sg ≤ if sg = 0 ∧ 31 < k then 0 else R / 2 ^ 30 * (un + 1) / fw_pow (2 * min k 31) + sg)
  rw [fw_pow_eq, pow_mul]
  --> ⊢ (sg = 0 → (if sg = 0 ∧ 31 < k then 0 else R / 2 ^ 30 * (un + 1) / (2 ^ 2) ^ min k 31 + sg) ≤ R / 2 ^ 30 * (un + 1) / 4 ^ k + sg) ∧ (sg ≠ 0 → R / 2 ^ 30 * (un + 1) / 4 ^ k + sg ≤ if sg = 0 ∧ 31 < k then 0 else R / 2 ^ 30 * (un + 1) / (2 ^ 2) ^ min k 31 + sg)
  refine ⟨fun c => ?_, fun c => by rw [if_neg (c ·.1)]; /-> c : sg ≠ 0  ⊢ R / 2 ^ 30 * (un + 1) / 4 ^ k + sg ≤ R / 2 ^ 30 * (un + 1) / (2 ^ 2) ^ min k 31 + sg -/ gcongr <;> simp⟩
  --> c : sg = 0
  --> ⊢ (if sg = 0 ∧ 31 < k then 0 else R / 2 ^ 30 * (un + 1) / (2 ^ 2) ^ min k 31 + sg) ≤ R / 2 ^ 30 * (un + 1) / 4 ^ k + sg
  split; /-> h✝ : sg = 0 ∧ 31 < k  ⊢ 0 ≤ R / 2 ^ 30 * (un + 1) / 4 ^ k + sg -/ exacts [bot_le, by rw [min_eq_left (by omega)]; /-> h✝ : ¬(sg = 0 ∧ 31 < k)  ⊢ R / 2 ^ 30 * (un + 1) / (2 ^ 2) ^ k + sg ≤ R / 2 ^ 30 * (un + 1) / 4 ^ k + sg -/ rfl]

theorem Ok.past {y : Ray} (o : Ok y) (h : sectOf y = (min m 1 : ℕ)) : Past m y := ⟨o, fun c => by
  --> ⊢ 0 ≤ 2 * ss y.1 - (1 + sn y)
  replace h : sectOf y = 1 := by omega
  obtain l | ⟨k, l⟩ := Letter.isFlight_iff.1 o.leg.1
  --> l : letOf y = Letter.axis
  · simpa [h, l, Letter.par] using @sectOf_mod y
  --> k : ℤ;  l : letOf y = Letter.quad k
  rw [← congrArg Prod.fst (leg_of_ray o).2, outRay, ss, Angle.sin_coe, h, Int.cast_one, one_mul, add_comm]
  --> ⊢ 0 ≤ 2 * (5 / 4 * sin (uOf y + π / 4)) - (1 + sn y)
  lin [leg_miss (l ▸ o.leg), o.sin_eq]⟩

namespace Job
variable (J : Job)
abbrev app {α : Type} (f : (sg i j n x0 x1 x2 x3 x4 g0 g1 g2 g3 g4 : ℕ) → α) : α := f J.sg J.i J.j J.n J.X.a J.X.b J.X.c J.X.d J.X.e J.G.a J.G.b J.G.c J.G.d J.G.e
def ch (q : ℝ × ℝ) : ℝ × ℝ := (J.X.ev q, J.G.ev q)
def val (q : ℝ × ℝ) : ℝ := sec J.i J.j (min J.n 1) (ray J.n (J.ch q))
structure OK : Prop extends Cfg J.sg J.i J.j where
  cut : J.G.a = 0 ∧ J.G.b = 0 → |fv J.G.d| + |fv J.G.e| ≤ fv J.G.c
def Clm (q : ℝ × ℝ) (side un k cl b : ℕ) : Prop := ∃ r, Out J.sg J.i J.j J.n (ray J.n (J.ch q)) side un k r ∧ NLe J.sg (fs_claim J.sg cl r) b
variable {J} (H : J.OK)
include H

theorem box_spec (hs : side ≤ 1) (hz : q.1 ∈ seg za zb) (hy : q.2 ∈ seg ya yb) (l : q.1 ≤ q.2) (hb : yb ≤ 2 ^ 60) :
    Out J.sg J.i J.j J.n (ray J.n (J.ch q)) side un k (J.app fs_box side un k za zb ya yb) := by
  rw [Set.mem_Ioc] at hz hy
  --> hz : ↑za / 2 ^ 60 < q.1 ∧ q.1 ≤ ↑zb / 2 ^ 60;  hy : ↑ya / 2 ^ 60 < q.2 ∧ q.2 ≤ ↑yb / 2 ^ 60
  have B := And.intro hz (And.intro hy (And.intro l (And.intro (nn za) (Nat.cast_le (α := ℝ).2 hb))))
  --> B : (↑za / 2 ^ 60 < q.1 ∧ q.1 ≤ ↑zb / 2 ^ 60) ∧ (↑ya / 2 ^ 60 < q.2 ∧ q.2 ≤ ↑yb / 2 ^ 60) ∧ q.1 ≤ q.2 ∧ 0 ≤ ↑za ∧ ↑yb ≤ ↑(2 ^ 60)
  have lt : za < yb := by rify; /-> ⊢ ↑za < ↑yb -/ abl [B]
  rw [app]; unlet fs_box
  --> rz : ℕ;  rz_ : rz = (min zb yb - za + 1) / 2;  ry : ℕ;  ry_ : ry = (yb - max ya za + 1) / 2;  y : ℕ
  --> y_ : y = fx_diff yb ry;  h : ℕ;  h_ : h = fx_diff yb (ry + za + rz);  rr : ℕ
  --> rr_ : rr = fs_up (rz + ry) (rz + ry);  x : ℕ;  x_ : x = fs_poly J.X.a J.X.b J.X.c J.X.d J.X.e y h
  --> g : ℕ;  g_ : g = fs_poly J.G.a J.G.b J.G.c J.G.d J.G.e y h;  Ux : ℕ
  --> Ux_ : Ux = fs_vec (1 - side) J.X.b J.X.c J.X.d J.X.e y h rz ry;  Vx : ℕ
  --> Vx_ : Vx = fs_vec side J.X.b J.X.c J.X.d J.X.e y h rz ry;  rx : ℕ
  --> rx_ : rx = fx_umul rr (fx_mag J.X.d + fx_mag J.X.e) + 28
  --> ⊢ Out J.sg J.i J.j J.n (ray J.n (J.ch q)) side un k (if yb ≤ za then 0 else if fx_mag x ≤ (17 + 7 * min J.n 2) * 2 ^ 56 ∧ fx_mag Ux + fx_mag Vx + rx ≤ 2 ^ 57 then fs_start J.sg J.i J.j J.n (if J.G.a = 0 ∧ J.G.b = 0 then 1 else 0) side un k x g Ux (fs_vec (1 - side) J.G.b J.G.c J.G.d J.G.e y h rz ry) Vx (fs_vec side J.G.b J.G.c J.G.d J.G.e y h rz ry) rx (fx_umul rr (fx_mag J.G.d + fx_mag J.G.e) + 28) else J.sg * 2 ^ 63)
  rw [if_neg lt.not_ge]; split
  swap
  --> h✝ : ¬(fx_mag x ≤ (17 + 7 * min J.n 2) * 2 ^ 56 ∧ fx_mag Ux + fx_mag Vx + rx ≤ 2 ^ 57)
  --> ⊢ Out J.sg J.i J.j J.n (ray J.n (J.ch q)) side un k (J.sg * 2 ^ 63)
  · refine ⟨fun p _ c => ?_, by simp +contextual⟩
    --> p : Past J.n (ray J.n (J.ch q));  x✝ : side = 0 → sectOf (ray J.n (J.ch q)) = ↑(min J.n 1)
    --> c : J.sg * (J.sg * 2 ^ 63) < 2 ^ 63
    --> ⊢ Ap J.sg (half J.i J.j J.n (ray J.n (J.ch q)) side true * 4 ^ k) (J.sg * 2 ^ 63 / 2 ^ 30 * (un + 1)) ∧ (half J.i J.j J.n (ray J.n (J.ch q)) side false ≤ 2⁻¹ → Ap J.sg (half J.i J.j J.n (ray J.n (J.ch q)) side false) (J.sg * 2 ^ 63 % 2 ^ 30 * 2 ^ 30))
    have : Two (half J.i J.j J.n (ray J.n (J.ch q)) side) := by unfold half; split; /-> h✝ : side = 0  ⊢ Two (pst J.i J.j (ray J.n (J.ch q))) -/ exacts [pst_two p.1, rest_two p.1.slope]
    simp [show J.sg = 0 by have := H.le; clear * - c this; generalize J.sg = s at *; interval_cases s <;> omega, Ap, this.1, (le_add_iff_nonneg_right _).1 this.2.1]
  --> h✝ : fx_mag x ≤ (17 + 7 * min J.n 2) * 2 ^ 56 ∧ fx_mag Ux + fx_mag Vx + rx ≤ 2 ^ 57
  --> ⊢ Out J.sg J.i J.j J.n (ray J.n (J.ch q)) side un k (fs_start J.sg J.i J.j J.n … side un k x g Ux … Vx … rx …)
  have E {x : ℝ} {n : ℕ} (h : |x| ≤ wv n) : ∃ a, |a| ≤ 1 ∧ a * wv n = x := ⟨x / (wv n), (abs_div ..).trans_le
    (div_le_one_of_le₀ (h.trans (le_abs_self _)) (abs_nonneg _)), div_mul_cancel_of_imp fun c => abs_nonpos_iff.1 (c ▸ h)⟩
  obtain ⟨d, u, v⟩ : (rz ≤ 2 ^ 59 ∧ ry ≤ 2 ^ 59) ∧ (zb ≤ za + 2 * rz ∨ yb ≤ za + 2 * rz) ∧ (yb ≤ ya + 2 * ry ∨ yb ≤ za + 2 * ry) := by clear * - rz_ ry_ hb; omega
  rify at u v
  --> u : ↑zb ≤ ↑za + 2 * ↑rz ∨ ↑yb ≤ ↑za + 2 * ↑rz;  v : ↑yb ≤ ↑ya + 2 * ↑ry ∨ ↑yb ≤ ↑za + 2 * ↑ry
  obtain ⟨s, a, e⟩ := @E (q.1 - wv (za + rz)) rz (by rcases u with u | u <;> abl [B, u])
  --> s : ℝ;  a : |s| ≤ 1;  e : s * (↑rz / 2 ^ 60) = q.1 - ↑(za + rz) / 2 ^ 60
  obtain ⟨t, b, f⟩ := @E (q.2 - fv y) ry (by rw [y_]; /-> ⊢ |q.2 - fv (fx_diff yb ry)| ≤ ↑ry / 2 ^ 60 -/ rcases v with v | v <;> abl [B, v])
  --> t : ℝ;  b : |t| ≤ 1;  f : t * (↑ry / 2 ^ 60) = q.2 - fv y
  have N (p : Pol) := p.near (q := q) (y := y) (h := h) a b (by lin [f]) (by subst y_ h_; abl [e, f]) (by rify at d; rw [h_]; abl [B, d, nn rz, nn ry]) d
  --> N : ∀ (p : Pol), |p.ev q - fv (fs_poly p.a p.b p.c p.d p.e y h) - s * (fun side => fv (fs_vec side p.b p.c p.d p.e y h rz ry)) 0 - t * (fun side => fv (fs_vec side p.b p.c p.d p.e y h rz ry)) 1| ≤ ↑(fx_umul (fs_up (rz + ry) (rz + ry)) (fx_mag p.d + fx_mag p.e) + 28) / 2 ^ 60
  have c (c : (if J.G.a = 0 ∧ J.G.b = 0 then 1 else 0) = 1) : 0 ≤ J.G.ev q := by
    simp only [Pol.ev, ite_one.1 c, fv_zero, zero_mul, zero_add]
    --> ⊢ 0 ≤ (q.2 - q.1) * (fv J.G.c + fv J.G.d * q.2 + fv J.G.e * (q.2 - q.1))
    exact mul_nonneg (sub_nonneg.2 l) (by abl [H.cut (ite_one.1 c), mulb (ab (fv J.G.d)) (show |q.2| ≤ 1 by abl [B]), mulb (ab (fv J.G.e)) (show |q.2 - q.1| ≤ 1 by abl [B])])
  subst rr_ x_ g_ Ux_ Vx_ rx_
  --> h✝ : fx_mag (fs_poly J.X.a J.X.b J.X.c J.X.d J.X.e y h) ≤ (17 + 7 * min J.n 2) * 2 ^ 56 ∧ fx_mag (fs_vec (1 - side) J.X.b J.X.c J.X.d J.X.e y h rz ry) + fx_mag (fs_vec side J.X.b J.X.c J.X.d J.X.e y h rz ry) + (fx_umul (fs_up (rz + ry) (rz + ry)) (fx_mag J.X.d + fx_mag J.X.e) + 28) ≤ 2 ^ 57
  --> ⊢ (long)
  interval_cases side
  --> hs : 0 ≤ 1
  --> h✝ : … ∧ fx_mag (fs_vec (1 - 0) J.X.b J.X.c J.X.d J.X.e y h rz ry) + fx_mag (fs_vec 0 J.X.b J.X.c J.X.d J.X.e y h rz ry) + … ≤ 2 ^ 57
  --> ⊢ (long)
  exacts [start_spec H.1 ‹_› b a (sub_right_comm (α := ℝ) _ _ _ ▸ N _) (sub_right_comm (α := ℝ) _ _ _ ▸ N _) c bot_le, start_spec H.1 ‹_› a b (N _) (N _) c le_rfl]

theorem cell_spec (hs : side ≤ 1) (l : q.1 ≤ q.2) (u : (if side = 0 then q.1 else q.2) ∈ seg (lo * 2 ^ 30) (hi * 2 ^ 30))
    (e : (if side = 0 then q.2 else q.1) ∈ seg (a * 2 ^ 30) (b * 2 ^ 30)) (hb : max b hi ≤ 2 ^ 30) :
    letI v := J.app (fs_cell m) side un k cl a b lo hi; J.sg * v < 2 ^ 33 → J.Clm q side un k cl v := by
  induction m using Nat.strong_induction_on generalizing a with | h m ih =>
  --> ih : ∀ m_1 < m, ∀ {a : ℕ}, (if side = 0 then q.2 else q.1) ∈ seg (a * 2 ^ 30) (b * 2 ^ 30) → J.sg * J.app (fs_cell m_1) side un k cl a b lo hi < 2 ^ 33 → J.Clm q side un k cl (J.app (fs_cell m_1) side un k cl a b lo hi)
  have lt : a < b := by rify; /-> ⊢ ↑a < ↑b -/ abl [e.1, e.2]
  rw [app]; unlet fs_cell
  --> c : ℕ;  c_ : c = a + (b - a) / (m + 1);  v : ℕ
  --> v_ : v = fs_claim J.sg cl (fs_box J.sg J.i J.j J.n J.X.a J.X.b J.X.c J.X.d J.X.e J.G.a J.G.b J.G.c J.G.d J.G.e side un k ((if side = 0 then lo else a) * 2 ^ 30) ((if side = 0 then hi else c) * 2 ^ 30) ((if side = 0 then a else lo) * 2 ^ 30) ((if side = 0 then c else hi) * 2 ^ 30)) - 0
  --> w : ℕ
  --> w_ : w = if 0 < m ∧ J.sg * v < 2 ^ 33 then fs_cell (m - 1) J.sg J.i J.j J.n J.X.a J.X.b J.X.c J.X.d J.X.e J.G.a J.G.b J.G.c J.G.d J.G.e side un k cl c b lo hi else v
  --> ⊢ (J.sg * if J.sg = 0 then min v w else max v w) < 2 ^ 33 → J.Clm q side un k cl (if J.sg = 0 then min v w else max v w)
  rw [Nat.sub_zero] at v_
  --> v_ : v = fs_claim J.sg cl (fs_box J.sg J.i J.j J.n J.X.a J.X.b J.X.c J.X.d J.X.e J.G.a J.G.b J.G.c J.G.d J.G.e side un k ((if side = 0 then lo else a) * 2 ^ 30) ((if side = 0 then hi else c) * 2 ^ 30) ((if side = 0 then a else lo) * 2 ^ 30) ((if side = 0 then c else hi) * 2 ^ 30))
  have cb : c ≤ b := by have := Nat.div_le_self (b - a) (m + 1); /-> this : (b - a) / (m + 1) ≤ b - a -/ omega
  intro p
  --> p : (J.sg * if J.sg = 0 then min v w else max v w) < 2 ^ 33
  by_cases d : (if side = 0 then q.2 else q.1) ≤ wv (c * 2 ^ 30)
  --> d : (if side = 0 then q.2 else q.1) ≤ ↑(c * 2 ^ 30) / 2 ^ 60
  · have n z (h : v = z) : NLe J.sg z (if J.sg = 0 then min v w else max v w) := by clear * - h; unfold NLe; /-> ⊢ (J.sg = 0 → … ≤ z) ∧ (J.sg ≠ 0 → z ≤ if J.sg = 0 then min v w else max v w) -/ om
    refine ⟨_, box_spec H hs ?_ ?_ l ?_, n _ v_⟩ <;> clear * - u e d cb hb <;> split_ifs at u e d ⊢
    --> h✝ : side = 0;  u : q.1 ∈ seg (lo * 2 ^ 30) (hi * 2 ^ 30);  e : q.2 ∈ seg (a * 2 ^ 30) (b * 2 ^ 30)
    --> d : q.2 ≤ ↑(c * 2 ^ 30) / 2 ^ 60  ⊢ q.1 ∈ seg (lo * 2 ^ 30) (hi * 2 ^ 30)
    exacts [u, ⟨e.1, d⟩, ⟨e.1, d⟩, u, by omega, by omega]
  --> d : ¬(if side = 0 then q.2 else q.1) ≤ ↑(c * 2 ^ 30) / 2 ^ 60
  have m0 : 0 < m := Nat.pos_of_ne_zero fun z => d (by rw [c_, z, Nat.div_one, Nat.add_sub_cancel' lt.le]; /-> z : m = 0  ⊢ (if side = 0 then q.2 else q.1) ≤ ↑(b * 2 ^ 30) / 2 ^ 60 -/ exact e.2)
  obtain ⟨p, p'⟩ : J.sg * v < 2 ^ 33 ∧ J.sg * w < 2 ^ 33 := by
    split_ifs at p with z; simp [z]; /-> z : ¬J.sg = 0;  p : J.sg * max v w < 2 ^ 33 -/ rwa [← max_lt_iff, Nat.mul_max_mul_left]
  rw [if_pos ⟨m0, p⟩] at w_
  --> w_ : w = fs_cell (m - 1) J.sg J.i J.j J.n J.X.a J.X.b J.X.c J.X.d J.X.e J.G.a J.G.b J.G.c J.G.d J.G.e side un k cl c b lo hi
  obtain ⟨r, o, n⟩ : J.Clm q side un k cl w := by rw [w_] at p' ⊢; /-> p' : J.sg * fs_cell (m - 1) J.sg J.i J.j J.n J.X.a J.X.b J.X.c J.X.d J.X.e J.G.a J.G.b J.G.c J.G.d J.G.e side un k cl c b lo hi < 2 ^ 33  ⊢ J.Clm q side un k cl (fs_cell (m - 1) J.sg J.i J.j J.n J.X.a J.X.b J.X.c J.X.d J.X.e J.G.a J.G.b J.G.c J.G.d J.G.e side un k cl c b lo hi) -/ exact ih _ (by omega) ⟨not_le.1 d, e.2⟩ p'
  exact ⟨r, o, by unfold NLe at n ⊢; /-> n : (J.sg = 0 → w ≤ fs_claim J.sg cl r) ∧ (J.sg ≠ 0 → fs_claim J.sg cl r ≤ w)  ⊢ (J.sg = 0 → … ≤ fs_claim J.sg cl r) ∧ (J.sg ≠ 0 → fs_claim J.sg cl r ≤ if J.sg = 0 then min v w else max v w) -/ om⟩

omit H in theorem reach_eq {f cv tol blur : ℕ} : ∃ h < 2 ^ 30, J.app (fs_reach f) side un k cl a b lo hi cv tol blur / 2 ^ 30 ∈ Set.range
    (fun m => J.app (fs_cell m) side un k cl (if side = 0 then max a lo else a) (if side = 0 then b else min b h) lo h) ∧ J.app (fs_reach f) side un k cl a b lo hi cv tol blur % 2 ^ 30 = h := by
  induction f using Nat.strong_induction_on generalizing hi with | h f ih =>
  --> ih : ∀ m < f, ∀ {hi : ℕ}, ∃ h < 2 ^ 30, (J.app (fs_reach m) side un k cl a b lo hi cv tol blur / 2 ^ 30 ∈ Set.range fun m => J.app (fs_cell m) side un k cl (if side = 0 then max a lo else a) (if side = 0 then b else min b h) lo h) ∧ J.app (fs_reach m) side un k cl a b lo hi cv tol blur % 2 ^ 30 = h
  unfold app at ih ⊢; unlet fs_reach
  --> v : ℕ
  --> v_ : v = fs_cell (fu_boxes (hi - lo) blur) J.sg J.i J.j J.n J.X.a J.X.b J.X.c J.X.d J.X.e J.G.a J.G.b J.G.c J.G.d J.G.e side un k cl (if side = 0 then max a lo else a) (if side = 0 then b else min b (hi % 2 ^ 30)) lo (hi % 2 ^ 30) - 0
  --> to : ℕ;  to_ : «to» = fu_retry f J.sg v lo hi cv tol blur - 0  ⊢ (long)
  by_cases c : 0 < f ∧ «to» ≠ hi
  --> c : 0 < f ∧ «to» ≠ hi  ⊢ (long)
  · rw [if_pos c]; exact ih _ (by omega)
  --> c : ¬(0 < f ∧ «to» ≠ hi)  ⊢ (long)
  rw [if_neg c]; rw [Nat.sub_zero] at v_
  --> v_ : v = fs_cell (fu_boxes (hi - lo) blur) J.sg J.i J.j J.n J.X.a J.X.b J.X.c J.X.d J.X.e J.G.a J.G.b J.G.c J.G.d J.G.e side un k cl (if side = 0 then max a lo else a) (if side = 0 then b else min b (hi % 2 ^ 30)) lo (hi % 2 ^ 30)
  --> ⊢ ∃ h < 2 ^ 30, ((v * 2 ^ 30 + hi % 2 ^ 30) / 2 ^ 30 ∈ Set.range fun m => fs_cell m J.sg J.i J.j J.n J.X.a J.X.b J.X.c J.X.d J.X.e J.G.a J.G.b J.G.c J.G.d J.G.e side un k cl (if side = 0 then max a lo else a) (if side = 0 then b else min b h) lo h) ∧ (v * 2 ^ 30 + hi % 2 ^ 30) % 2 ^ 30 = h
  exact ⟨hi % 2 ^ 30, by omega, ⟨_, v_.symm.trans (by omega)⟩, by omega⟩

theorem val_le (u : J.Clm q 0 un k cl a) (v : J.Clm q 1 un' k' cl' b) (hc : max cl cl' < 2 ^ 63) (hb : max a b < 2 ^ 33) :
    letI d := fs_den J.sg cl un k cl' un' k'; 0 < d ∧ Le J.sg (J.val q * wv d * (4 ^ k * 4 ^ k')) (wv (a * (un + 1)) * wv (b * (un' + 1))) := by
  have l := H.le
  --> l : J.sg ≤ 1
  obtain ⟨⟨r, o, u⟩, r', o', v⟩ := And.intro u v
  --> r : ℕ;  o : Out J.sg J.i J.j J.n (ray J.n (J.ch q)) 0 un k r;  u : NLe J.sg (fs_claim J.sg cl r) a
  --> r' : ℕ;  o' : Out J.sg J.i J.j J.n (ray J.n (J.ch q)) 1 un' k' r'
  --> v : NLe J.sg (fs_claim J.sg cl' r') b
  rw [val]; generalize ray _ _ = y, J.sg = sg at *
  --> y : Ray;  sg : ℕ;  l : sg ≤ 1;  o : Out sg J.i J.j J.n y 0 un k r;  u : NLe sg (fs_claim sg cl r) a
  --> o' : Out sg J.i J.j J.n y 1 un' k' r';  v : NLe sg (fs_claim sg cl' r') b
  --> ⊢ 0 < fs_den sg cl un k cl' un' k' ∧ Le sg (sec J.i J.j (min J.n 1) y * (↑(fs_den sg cl un k cl' un' k') / 2 ^ 60) * (4 ^ k * 4 ^ k')) …
  generalize D : fs_den _ _ _ _ _ _ _ = d
  --> d : ℕ;  D : fs_den sg cl un k cl' un' k' = d
  --> ⊢ 0 < d ∧ Le sg (sec J.i J.j (min J.n 1) y * (↑d / 2 ^ 60) * (4 ^ k * 4 ^ k')) …
  obtain ⟨d0, d1⟩ : 0 < d ∧ d + sg ≤ 2 ^ 60 + 1 := by
    have t {a b} (p : a ≤ 2 ^ 59) (q : b ≤ 2 ^ 59) : fs_times sg a b ≤ 2 ^ 59 := by grw [fs_times, fx_umul_eq, p, q, l]; /-> ⊢ 2 ^ 59 * 2 ^ 59 / 2 ^ 60 + min 1 (2 ^ 59) ≤ 2 ^ 59 -/ norm_num
    rw [← D, fs_den, fs_times, fx_umul_eq]; constructor
    · refine Nat.add_pos_left ?_ _
      --> ⊢ 0 < (2 ^ 60 - fs_times sg (min (cl % 2 ^ 30 * 2 ^ 30) (2 ^ 59)) (if sg = 0 then fs_after sg cl' un' k' else min (cl' % 2 ^ 30 * 2 ^ 30) (2 ^ 59))) * (2 ^ 60 - fs_times sg (fs_after sg cl un k) (if sg = 0 then min (cl' % 2 ^ 30 * 2 ^ 30) (2 ^ 59) else fs_after sg cl' un' k')) / 2 ^ 60
      grw [t, t] <;> (try split) <;> simp [fs_after]
    grw [min_le_left (1 - sg), Nat.sub_le (2 ^ 60), Nat.sub_le (2 ^ 60)]; /-> ⊢ 2 ^ 60 * 2 ^ 60 / 2 ^ 60 + (1 - sg) + sg ≤ 2 ^ 60 + 1 -/ omega
  refine ⟨d0, ?_⟩
  --> ⊢ Le sg (sec J.i J.j (min J.n 1) y * (↑d / 2 ^ 60) * (4 ^ k * 4 ^ k')) (↑(a * (un + 1)) / 2 ^ 60 * (↑(b * (un' + 1)) / 2 ^ 60))
  have C {un r cl b A G} (h : Res sg un r A G) (n : NLe sg (fs_claim sg cl r) b) (c : b < 2 ^ 33) :
      Ap sg A (b * (un + 1)) ∧ (Res sg un cl A G ∨ Ap sg (A * (3 * sg : ℕ)) (b * (un + 1))) := by
    have M {a b n A} (h : Ap sg A (a * n)) (k : NLe sg a b) := h.mono (k.imp (Nat.mul_le_mul_right _ ∘ ·) (Nat.mul_le_mul_right _ ∘ ·))
    --> M : ∀ {a b n : ℕ} {A : ℝ}, Ap sg A (a * n) → NLe sg a b → Ap sg A (b * n)
    obtain ⟨p, q, s⟩ : sg * r < 2 ^ 63 ∧ NLe sg (r / 2 ^ 30) b ∧ (NLe sg (r / 2 ^ 30) (cl / 2 ^ 30) ∧ NLe sg (r % 2 ^ 30) (cl % 2 ^ 30) ∨ NLe sg (r / 2 ^ 30 * (3 * sg)) b) := by
      clear * - n c l; simp only [fs_claim, le_iff, NLe] at n ⊢; /-> ⊢ sg * r < 2 ^ 63 ∧ ((sg = 0 → b ≤ r / 2 ^ 30) ∧ (sg ≠ 0 → r / 2 ^ 30 ≤ b)) ∧ (((sg = 0 → cl / 2 ^ 30 ≤ r / 2 ^ 30) ∧ (sg ≠ 0 → r / 2 ^ 30 ≤ cl / 2 ^ 30)) ∧ (sg = 0 → cl % 2 ^ 30 ≤ r % 2 ^ 30) ∧ (sg ≠ 0 → r % 2 ^ 30 ≤ cl % 2 ^ 30) ∨ (sg = 0 → b ≤ r / 2 ^ 30 * (3 * sg)) ∧ (sg ≠ 0 → r / 2 ^ 30 * (3 * sg) ≤ b)) -/ split_ifs at n <;> interval_cases sg <;> omega
    exact ⟨M (h p).1 q, s.imp (fun s _ => s.imp (M (h p).1) fun s c => M ((h p).2 c) s) (M (((h p).1.muln _).cast rfl (mul_right_comm ..)))⟩
  unfold sec; split_ifs with c
  swap
  --> c : ¬(Ok y ∧ sectOf y = ↑(min J.n 1))
  --> ⊢ Le sg (0 * (↑d / 2 ^ 60) * (4 ^ k * 4 ^ k')) (↑(a * (un + 1)) / 2 ^ 60 * (↑(b * (un' + 1)) / 2 ^ 60))
  · rw [zero_mul, zero_mul]; interval_cases sg
    swap
    --> l : 1 ≤ 1;  o : Out 1 J.i J.j J.n y 0 un k r;  u : NLe 1 (fs_claim 1 cl r) a
    --> o' : Out 1 J.i J.j J.n y 1 un' k' r';  v : NLe 1 (fs_claim 1 cl' r') b
    --> D : fs_den 1 cl un k cl' un' k' = d;  d1 : d + 1 ≤ 2 ^ 60 + 1
    --> C : ∀ {un r cl b : ℕ} {A G : ℝ}, Res 1 un r A G → NLe 1 (fs_claim 1 cl r) b → b < 2 ^ 33 → Ap 1 A (b * (un + 1)) ∧ (Res 1 un cl A G ∨ Ap 1 (A * ↑(3 * 1)) (b * (un + 1)))
    --> ⊢ Le 1 0 (↑(a * (un + 1)) / 2 ^ 60 * (↑(b * (un' + 1)) / 2 ^ 60))
    · rw [le_succ]; /-> ⊢ 0 ≤ ↑(a * (un + 1)) / 2 ^ 60 * (↑(b * (un' + 1)) / 2 ^ 60) -/ positivity
    --> l : 0 ≤ 1;  o : Out 0 J.i J.j J.n y 0 un k r;  u : NLe 0 (fs_claim 0 cl r) a
    --> o' : Out 0 J.i J.j J.n y 1 un' k' r';  v : NLe 0 (fs_claim 0 cl' r') b
    --> D : fs_den 0 cl un k cl' un' k' = d;  d1 : d + 0 ≤ 2 ^ 60 + 1
    --> C : ∀ {un r cl b : ℕ} {A G : ℝ}, Res 0 un r A G → NLe 0 (fs_claim 0 cl r) b → b < 2 ^ 33 → Ap 0 A (b * (un + 1)) ∧ (Res 0 un cl A G ∨ Ap 0 (A * ↑(3 * 0)) (b * (un + 1)))
    --> ⊢ Le 0 0 (↑(a * (un + 1)) / 2 ^ 60 * (↑(b * (un' + 1)) / 2 ^ 60))
    by_cases p : Past J.n y
    --> p : Past J.n y
    · refine mul_nonpos_of_nonneg_of_nonpos (by positivity) (le_trans (C (o'.1 p nofun) v (by omega)).1.2 ?_)
      --> ⊢ half J.i J.j J.n y 1 true * 4 ^ k' ≤ 0
      rw [half, if_neg one_ne_zero, fut, ← Nat.sub_add_cancel (Nat.sub_pos_of_lt H.lt), rest_zero fun e => c ⟨p.1, e.1.1⟩, zero_mul]
    --> p : ¬Past J.n y
    simp [o.2 p rfl rfl, NLe, fs_claim] at u; /-> u : a = 0 -/ simp [u]
  --> c : Ok y ∧ sectOf y = ↑(min J.n 1)
  --> ⊢ Le sg (rat (pst J.i J.j y) (fut J.i J.j True y) * (↑d / 2 ^ 60) * (4 ^ k * 4 ^ k')) …
  obtain ⟨A, u⟩ := C (o.1 (c.1.past c.2) fun _ => c.2) u (by omega)
  --> A : Ap sg (half J.i J.j J.n y 0 true * 4 ^ k) (a * (un + 1))
  --> u : Res sg un cl (half J.i J.j J.n y 0 true * 4 ^ k) (half J.i J.j J.n y 0 false) ∨ Ap sg (half J.i J.j J.n y 0 true * 4 ^ k * ↑(3 * sg)) (a * (un + 1))
  obtain ⟨B, v⟩ := C (o'.1 (c.1.past c.2) nofun) v (by omega)
  --> B : Ap sg (half J.i J.j J.n y 1 true * 4 ^ k') (b * (un' + 1))
  --> v : Res sg un' cl' (half J.i J.j J.n y 1 true * 4 ^ k') (half J.i J.j J.n y 1 false) ∨ Ap sg (half J.i J.j J.n y 1 true * 4 ^ k' * ↑(3 * sg)) (b * (un' + 1))
  simp only [half, c.2, if_true, one_ne_zero, if_false] at A B u v
  --> A : Ap sg (pst J.i J.j y true * 4 ^ k) (a * (un + 1))
  --> B : Ap sg (fut J.i J.j True y true * 4 ^ k') (b * (un' + 1))
  --> u : Res sg un cl (pst J.i J.j y true * 4 ^ k) (pst J.i J.j y false) ∨ Ap sg (pst J.i J.j y true * 4 ^ k * ↑(3 * sg)) (a * (un + 1))
  --> v : Res sg un' cl' (fut J.i J.j True y true * 4 ^ k') (fut J.i J.j True y false) ∨ Ap sg (fut J.i J.j True y true * 4 ^ k' * ↑(3 * sg)) (b * (un' + 1))
  have s := @pst_two J.i J.j y c.1
  --> s : Two (pst J.i J.j y)
  have t : Two (fut J.i J.j True y) := rest_two c.1.slope
  generalize pst _ _ _ = G, fut _ _ _ _ = F at *
  --> G F : Bool → ℝ;  A : Ap sg (G true * 4 ^ k) (a * (un + 1))
  --> B : Ap sg (F true * 4 ^ k') (b * (un' + 1))
  --> u : Res sg un cl (G true * 4 ^ k) (G false) ∨ Ap sg (G true * 4 ^ k * ↑(3 * sg)) (a * (un + 1))
  --> v : Res sg un' cl' (F true * 4 ^ k') (F false) ∨ Ap sg (F true * 4 ^ k' * ↑(3 * sg)) (b * (un' + 1))
  --> s : Two G;  t : Two F
  --> ⊢ Le sg (rat G F * (↑d / 2 ^ 60) * (4 ^ k * 4 ^ k')) (↑(a * (un + 1)) / 2 ^ 60 * (↑(b * (un' + 1)) / 2 ^ 60))
  obtain ⟨p, e, f⟩ := Inc.ratio s t
  --> p : 0 ≤ ratio (G false) (G false + G true) (F false) (F false + F true)
  --> e : (G false + G true - G false) * (F false + F true - F false) / ((1 - G false * (F false + F true)) * (1 - (G false + G true) * F false)) ≤ ratio (G false) (G false + G true) (F false) (F false + F true)
  --> f : ratio (G false) (G false + G true) (F false) (F false + F true) ≤ (G false + G true - G false) * (F false + F true - F false) / ((1 - G false * F false) * (1 - (G false + G true) * (F false + F true)))
  obtain ⟨p1, p2, p3, p4⟩ := Inc.pos s t
  --> p1 : 3 / 4 ≤ 1 - (G false + G true) * F false;  p2 : 3 / 4 ≤ 1 - G false * (F false + F true)
  --> p3 : 3 / 4 ≤ 1 - (G false + G true) * (F false + F true);  p4 : 3 / 4 ≤ 1 - G false * F false
  rw [div_le_iff₀ (by positivity)] at e; rw [le_div_iff₀ (by positivity)] at f
  --> e : … ≤ … * ((1 - G false * (F false + F true)) * (1 - (G false + G true) * F false))
  --> f : … * … ≤ (G false + G true - G false) * (F false + F true - F false)
  simp only [← rat.eq_1, add_sub_cancel_left] at p e f
  --> p : 0 ≤ rat G F
  --> e : G true * F true ≤ rat G F * ((1 - G false * (F false + F true)) * (1 - (G false + G true) * F false))
  --> f : rat G F * ((1 - G false * F false) * (1 - (G false + G true) * (F false + F true))) ≤ G true * F true
  have w (h : Le sg (G true * F true * (3 * sg) * (4 ^ k * 4 ^ k')) (wv (a * (un + 1)) * wv (b * (un' + 1)))) :=
    Le.trans (x := rat G F * wv d * (4 ^ k * 4 ^ k')) (.scale (x := rat G F * wv d) (y := G true * F true * (3 * sg)) (by
      --> h : Le sg (G true * F true * (3 * ↑sg) * (4 ^ k * 4 ^ k')) (↑(a * (un + 1)) / 2 ^ 60 * (↑(b * (un' + 1)) / 2 ^ 60))
      --> ⊢ Le sg (rat G F * (↑d / 2 ^ 60)) (G true * F true * (3 * ↑sg))
      interval_cases sg
      --> l : 0 ≤ 1;  o : Out 0 J.i J.j J.n y 0 un k r;  u✝ : NLe 0 (fs_claim 0 cl r) a
      --> o' : Out 0 J.i J.j J.n y 1 un' k' r';  v✝ : NLe 0 (fs_claim 0 cl' r') b
      --> D : fs_den 0 cl un k cl' un' k' = d;  d1 : d + 0 ≤ 2 ^ 60 + 1
      --> C : ∀ {un r cl b : ℕ} {A G : ℝ}, Res 0 un r A G → NLe 0 (fs_claim 0 cl r) b → b < 2 ^ 33 → Ap 0 A (b * (un + 1)) ∧ (Res 0 un cl A G ∨ Ap 0 (A * ↑(3 * 0)) (b * (un + 1)))
      --> A : Ap 0 (G true * 4 ^ k) (a * (un + 1));  B : Ap 0 (F true * 4 ^ k') (b * (un' + 1))
      --> u : Res 0 un cl (G true * 4 ^ k) (G false) ∨ Ap 0 (G true * 4 ^ k * ↑(3 * 0)) (a * (un + 1))
      --> v : Res 0 un' cl' (F true * 4 ^ k') (F false) ∨ Ap 0 (F true * 4 ^ k' * ↑(3 * 0)) (b * (un' + 1))
      --> h : Le 0 (G true * F true * (3 * ↑0) * (4 ^ k * 4 ^ k')) (↑(a * (un + 1)) / 2 ^ 60 * (↑(b * (un' + 1)) / 2 ^ 60))
      --> ⊢ Le 0 (rat G F * (↑d / 2 ^ 60)) (G true * F true * (3 * ↑0))
      · simp; /-> ⊢ 0 ≤ rat G F * (↑d / 2 ^ 60) -/ positivity
      --> l : 1 ≤ 1;  o : Out 1 J.i J.j J.n y 0 un k r;  u✝ : NLe 1 (fs_claim 1 cl r) a
      --> o' : Out 1 J.i J.j J.n y 1 un' k' r';  v✝ : NLe 1 (fs_claim 1 cl' r') b
      --> D : fs_den 1 cl un k cl' un' k' = d;  d1 : d + 1 ≤ 2 ^ 60 + 1
      --> C : ∀ {un r cl b : ℕ} {A G : ℝ}, Res 1 un r A G → NLe 1 (fs_claim 1 cl r) b → b < 2 ^ 33 → Ap 1 A (b * (un + 1)) ∧ (Res 1 un cl A G ∨ Ap 1 (A * ↑(3 * 1)) (b * (un + 1)))
      --> A : Ap 1 (G true * 4 ^ k) (a * (un + 1));  B : Ap 1 (F true * 4 ^ k') (b * (un' + 1))
      --> u : Res 1 un cl (G true * 4 ^ k) (G false) ∨ Ap 1 (G true * 4 ^ k * ↑(3 * 1)) (a * (un + 1))
      --> v : Res 1 un' cl' (F true * 4 ^ k') (F false) ∨ Ap 1 (F true * 4 ^ k' * ↑(3 * 1)) (b * (un' + 1))
      --> h : Le 1 (G true * F true * (3 * ↑1) * (4 ^ k * 4 ^ k')) (↑(a * (un + 1)) / 2 ^ 60 * (↑(b * (un' + 1)) / 2 ^ 60))
      --> ⊢ Le 1 (rat G F * (↑d / 2 ^ 60)) (G true * F true * (3 * ↑1))
      grw [le_succ, ← f, ← p3, ← p4, Nat.le_of_add_le_add_right d1]; abl [p]) (4 ^ k * 4 ^ k')) h
  --> w : Le sg (G true * F true * (3 * ↑sg) * (4 ^ k * 4 ^ k')) (↑(a * (un + 1)) / 2 ^ 60 * (↑(b * (un' + 1)) / 2 ^ 60)) → Le sg (rat G F * (↑d / 2 ^ 60) * (4 ^ k * 4 ^ k')) (↑(a * (un + 1)) / 2 ^ 60 * (↑(b * (un' + 1)) / 2 ^ 60))
  rcases u.symm with u | u
  --> u : Ap sg (G true * 4 ^ k * ↑(3 * sg)) (a * (un + 1))
  · exact w ((u.mul B).scale 1)
  --> u : Res sg un cl (G true * 4 ^ k) (G false)
  rcases v.symm with v | v
  --> v : Ap sg (F true * 4 ^ k' * ↑(3 * sg)) (b * (un' + 1))
  · exact w ((A.mul v).scale 1)
  --> v : Res sg un' cl' (F true * 4 ^ k') (F false)
  obtain ⟨u, u'⟩ := u.after s (by grw [l]; /-> ⊢ 1 * cl < 2 ^ 63 -/ omega)
  --> u : Ap sg (G false) (min (cl % 2 ^ 30 * 2 ^ 30) (2 ^ 59))
  --> u' : Ap sg (G false + G true) (fs_after sg cl un k)
  obtain ⟨v, v'⟩ := v.after t (by grw [l]; /-> ⊢ 1 * cl' < 2 ^ 63 -/ omega)
  --> v : Ap sg (F false) (min (cl' % 2 ^ 30 * 2 ^ 30) (2 ^ 59))
  --> v' : Ap sg (F false + F true) (fs_after sg cl' un' k')
  refine .trans (.scale (x := rat G F * wv d) (y := G true * F true) ?_ (4 ^ k * 4 ^ k')) (A.mul B)
  --> ⊢ Le sg (rat G F * (↑d / 2 ^ 60)) (G true * F true)
  subst D; interval_cases sg <;> simp only [fs_den, if_true, one_ne_zero, if_false]
  --> l : 0 ≤ 1;  o : Out 0 J.i J.j J.n y 0 un k r;  u✝² : NLe 0 (fs_claim 0 cl r) a
  --> o' : Out 0 J.i J.j J.n y 1 un' k' r';  v✝² : NLe 0 (fs_claim 0 cl' r') b
  --> C : ∀ {un r cl b : ℕ} {A G : ℝ}, Res 0 un r A G → NLe 0 (fs_claim 0 cl r) b → b < 2 ^ 33 → Ap 0 A (b * (un + 1)) ∧ (Res 0 un cl A G ∨ Ap 0 (A * ↑(3 * 0)) (b * (un + 1)))
  --> A : Ap 0 (G true * 4 ^ k) (a * (un + 1));  B : Ap 0 (F true * 4 ^ k') (b * (un' + 1))
  --> u✝¹ : Res 0 un cl (G true * 4 ^ k) (G false) ∨ Ap 0 (G true * 4 ^ k * ↑(3 * 0)) (a * (un + 1))
  --> v✝¹ : Res 0 un' cl' (F true * 4 ^ k') (F false) ∨ Ap 0 (F true * 4 ^ k' * ↑(3 * 0)) (b * (un' + 1))
  --> u✝ : Res 0 un cl (G true * 4 ^ k) (G false);  v✝ : Res 0 un' cl' (F true * 4 ^ k') (F false)
  --> u : Ap 0 (G false) (min (cl % 2 ^ 30 * 2 ^ 30) (2 ^ 59))
  --> u' : Ap 0 (G false + G true) (fs_after 0 cl un k)
  --> v : Ap 0 (F false) (min (cl' % 2 ^ 30 * 2 ^ 30) (2 ^ 59))
  --> v' : Ap 0 (F false + F true) (fs_after 0 cl' un' k');  d0 : 0 < fs_den 0 cl un k cl' un' k'
  --> d1 : fs_den 0 cl un k cl' un' k' + 0 ≤ 2 ^ 60 + 1
  --> w : Le 0 (G true * F true * (3 * ↑0) * (4 ^ k * 4 ^ k')) … → Le 0 (rat G F * (↑(fs_den 0 cl un k cl' un' k') / 2 ^ 60) * (4 ^ k * 4 ^ k')) …
  --> ⊢ Le 0 (rat G F * (↑(fs_times (1 - 0) (2 ^ 60 - fs_times 0 (min (cl % 2 ^ 30 * 2 ^ 30) (2 ^ 59)) (fs_after 0 cl' un' k')) (2 ^ 60 - fs_times 0 (fs_after 0 cl un k) (min (cl' % 2 ^ 30 * 2 ^ 30) (2 ^ 59)))) / 2 ^ 60)) (G true * F true)
  · exact e.trans (mul_le_mul_of_nonneg_left (((u.times v').sub (by lin [p2])).times ((u'.times v).sub (by lin [p1]))).2 p)
  --> l : 1 ≤ 1;  o : Out 1 J.i J.j J.n y 0 un k r;  u✝² : NLe 1 (fs_claim 1 cl r) a
  --> o' : Out 1 J.i J.j J.n y 1 un' k' r';  v✝² : NLe 1 (fs_claim 1 cl' r') b
  --> C : ∀ {un r cl b : ℕ} {A G : ℝ}, Res 1 un r A G → NLe 1 (fs_claim 1 cl r) b → b < 2 ^ 33 → Ap 1 A (b * (un + 1)) ∧ (Res 1 un cl A G ∨ Ap 1 (A * ↑(3 * 1)) (b * (un + 1)))
  --> A : Ap 1 (G true * 4 ^ k) (a * (un + 1));  B : Ap 1 (F true * 4 ^ k') (b * (un' + 1))
  --> u✝¹ : Res 1 un cl (G true * 4 ^ k) (G false) ∨ Ap 1 (G true * 4 ^ k * ↑(3 * 1)) (a * (un + 1))
  --> v✝¹ : Res 1 un' cl' (F true * 4 ^ k') (F false) ∨ Ap 1 (F true * 4 ^ k' * ↑(3 * 1)) (b * (un' + 1))
  --> u✝ : Res 1 un cl (G true * 4 ^ k) (G false);  v✝ : Res 1 un' cl' (F true * 4 ^ k') (F false)
  --> u : Ap 1 (G false) (min (cl % 2 ^ 30 * 2 ^ 30) (2 ^ 59))
  --> u' : Ap 1 (G false + G true) (fs_after 1 cl un k)
  --> v : Ap 1 (F false) (min (cl' % 2 ^ 30 * 2 ^ 30) (2 ^ 59))
  --> v' : Ap 1 (F false + F true) (fs_after 1 cl' un' k');  d0 : 0 < fs_den 1 cl un k cl' un' k'
  --> d1 : fs_den 1 cl un k cl' un' k' + 1 ≤ 2 ^ 60 + 1
  --> w : Le 1 (G true * F true * (3 * ↑1) * (4 ^ k * 4 ^ k')) … → Le 1 (rat G F * (↑(fs_den 1 cl un k cl' un' k') / 2 ^ 60) * (4 ^ k * 4 ^ k')) …
  --> ⊢ Le 1 (rat G F * (↑(fs_times (1 - 1) (2 ^ 60 - fs_times 1 (min (cl % 2 ^ 30 * 2 ^ 30) (2 ^ 59)) (min (cl' % 2 ^ 30 * 2 ^ 30) (2 ^ 59))) (2 ^ 60 - fs_times 1 (fs_after 1 cl un k) (fs_after 1 cl' un' k'))) / 2 ^ 60)) (G true * F true)
  exact (mul_le_mul_of_nonneg_left (((u.times v).sub (by lin [p4])).times ((u'.times v').sub (by lin [p3]))).2 p).trans f
end Job
end Fine
end L
end
end

section -- L.Fine.Chart
/-! # The weight of a window, as an integral over the chart. -/

set_option autoImplicit false
set_option maxHeartbeats 200000

noncomputable section
namespace L.Fine
open Real Numerics Fx MeasureTheory Set
open scoped ENNReal

def cl (t : ℝ) : ℝ := projIcc 0 1 zero_le_one t
def Pol.clamp (p : Pol) (q : ℝ × ℝ) : ℝ := fv p.a + fv p.b * q.2 + fv p.c * (q.2 - q.1) + cl (q.2 - q.1) * (fv p.d * cl q.2 + fv p.e * cl (q.2 - q.1))
def tri (a b c d : ℕ) : Set (ℝ × ℝ) := seg (a * 2 ^ 30) (b * 2 ^ 30) ×ˢ seg (c * 2 ^ 30) (d * 2 ^ 30) ∩ {q | q.1 ≤ q.2}

variable {n a b c d s : ℕ} {q q' : ℝ × ℝ} {E : ℝ}

theorem meas_tri : MeasurableSet (tri a b c d) := (measurableSet_Ioc.prod measurableSet_Ioc).inter (measurableSet_le measurable_fst measurable_snd)
theorem tri_mem (h : q ∈ tri a b c d) (l : d ≤ 2 ^ 30) : 0 ≤ q.1 ∧ q.1 ≤ q.2 ∧ q.2 ≤ 1 := ⟨le_trans (by positivity) h.1.1.1.le, h.2, by grw [h.1.2.2, l]; /-> ⊢ ↑(2 ^ 30 * 2 ^ 30) / 2 ^ 60 ≤ 1 -/ norm_num⟩
theorem Pol.clamp_eq (p : Pol) (h : 0 ≤ q.1 ∧ q.1 ≤ q.2 ∧ q.2 ≤ 1) : p.clamp q = p.ev q := by
  rw [clamp, ev, cl, cl, projIcc_of_mem _ (by lin2 [h]), projIcc_of_mem _ (by lin2 [h])]; /-> ⊢ fv p.a + fv p.b * q.2 + fv p.c * (q.2 - q.1) + ↑⟨q.2 - q.1, ⋯⟩ * (fv p.d * ↑⟨q.2, ⋯⟩ + fv p.e * ↑⟨q.2 - q.1, ⋯⟩) = fv p.a + fv p.b * q.2 + (q.2 - q.1) * (fv p.c + fv p.d * q.2 + fv p.e * (q.2 - q.1)) -/ ring

@[fun_prop] theorem measurable_ray : Measurable (ray n) := by
  unfold ray; simp only [ss, Angle.sin_coe, ang]
  --> ⊢ Measurable fun q => (↑(th n + arcsin (q.1 / amp n)), 2 / 5 * (q.2 + (1 - 2 * (5 / 4 * sin (th n + arcsin (q.1 / amp n))))))
  exact .prodMk (Angle.continuous_coe.measurable.comp (by fun_prop)) (by fun_prop)

theorem lintegral_ray {f : Ray → ℝ≥0∞} (m : Measurable f) (h : ∀ y, f y ≠ 0 → 0 < ll n y.1) :
    ∫⁻ y, f y = ∫⁻ q : ℝ × ℝ, .ofReal (2 / 5 / √(amp n ^ 2 - q.1 ^ 2)) * f (ray n q) := by
  have p := (amp_pos n).1
  --> p : 0 < amp n
  have M : MeasurableSet {x : ℝ | |x| < amp n} := measurableSet_lt measurable_abs measurable_const
  have d x (c : |x| < amp n) : -1 < x / amp n ∧ x / amp n < 1 := by rwa [← abs_lt, abs_div, abs_of_pos p, div_lt_one p]
  have e := lintegral_image_eq_lintegral_abs_deriv_mul (f := ang n) M
    (fun x c => (((hasDerivAt_arcsin (d x c).1.ne' (d x c).2.ne).comp x ((hasDerivAt_id' x).div_const _)).const_add _).hasDerivWithinAt)
    (fun x c y d e => by rw [← (xx_ang c).1, e, (xx_ang d).1]) fun a => ∫⁻ p, f (a, p)
  --> e : ∫⁻ (x : ℝ) in ang n '' {x | |x| < amp n}, ∫⁻ (p : ℝ), f (↑x, p) = ∫⁻ (x : ℝ) in {x | |x| < amp n}, ENNReal.ofReal |1 / √(1 - (x / amp n) ^ 2) * (1 / amp n)| * ∫⁻ (p : ℝ), f (↑(ang n x), p)
  rw [Measure.volume_eq_prod, Measure.volume_eq_prod, lintegral_prod _ m.aemeasurable, lintegral_prod _ (by fun_prop), lintegral_angle (th n - π),
    ← setLIntegral_eq_of_support_subset (s := ang n '' {x | |x| < amp n} ∪ (Ioc (th n - π) (th n - π + 2 * π))ᶜ), Measure.restrict_restrict' measurableSet_Ioc,
    union_inter_distrib_right, compl_inter_self, union_empty, inter_eq_left.2, e, ← lintegral_indicator M]
  --> ⊢ ∫⁻ (a : ℝ), {x | |x| < amp n}.indicator (fun x => ENNReal.ofReal |1 / √(1 - (x / amp n) ^ 2) * (1 / amp n)| * ∫⁻ (p : ℝ), f (↑(ang n x), p)) a ∂volume = ∫⁻ (x : ℝ) (y : ℝ), ENNReal.ofReal (2 / 5 / √(amp n ^ 2 - (x, y).1 ^ 2)) * f (ray n (x, y))
  · refine lintegral_congr fun x => ?_
    --> x : ℝ  ⊢ {x | |x| < amp n}.indicator … x = ∫⁻ (y : ℝ), …
    by_cases c : |x| < amp n
    swap
    --> c : ¬|x| < amp n
    · simp [c, sqrt_eq_zero'.2 (sub_nonpos.2 (sq_abs x ▸ pow_le_pow_left₀ p.le (not_lt.1 c) 2))]
    --> c : |x| < amp n
    rw [indicator_of_mem (by exact c)]; dsimp only [ray]
    --> ⊢ … = ∫⁻ (y : ℝ), ENNReal.ofReal (2 / 5 / √(amp n ^ 2 - x ^ 2)) * f (↑(ang n x), 2 / 5 * (y + (1 - 2 * ss ↑(ang n x))))
    rw [lintegral_const_mul _ (by fun_prop), lintegral_add_right_eq_self fun g => f (_, 2 / 5 * g), ← lintegral_map (f := fun g => f (_, g)) (by fun_prop) (measurable_const_mul (2 / 5 : ℝ)),
      map_volume_mul_left (by norm_num), lintegral_smul_measure, smul_eq_mul, ← mul_assoc, ← ENNReal.ofReal_mul (by positivity),
      show amp n ^ 2 - x ^ 2 = amp n ^ 2 * (1 - (x / amp n) ^ 2) by field, sqrt_mul (sq_nonneg _), sqrt_sq p.le, abs_of_nonneg (by positivity), abs_of_pos (by norm_num)]
    --> ⊢ ENNReal.ofReal (1 / √(1 - (x / amp n) ^ 2) * (1 / amp n)) * ∫⁻ (p : ℝ), f (↑(ang n x), p) = ENNReal.ofReal (2 / 5 / (amp n * √(1 - (x / amp n) ^ 2)) * (2 / 5)⁻¹) * ∫⁻ (a : ℝ), f (↑(ang n x), a) ∂volume
    congr 2; /-> ⊢ 1 / √(1 - (x / amp n) ^ 2) * (1 / amp n) = 2 / 5 / (amp n * √(1 - (x / amp n) ^ 2)) * (2 / 5)⁻¹ -/ ring
  --> ⊢ ang n '' {x | |x| < amp n} ⊆ Ioc (th n - π) (th n - π + 2 * π)
  · rintro _ ⟨x, -, rfl⟩; unfold ang; /-> x : ℝ  ⊢ th n + arcsin (x / amp n) ∈ Ioc (th n - π) (th n - π + 2 * π) -/ lin2 [mem_Icc.1 (arcsin_mem_Icc (x / amp n)), pi_pos]
  --> ⊢ (Function.support fun a => ∫⁻ (y : ℝ), f (↑a, y) ∂volume) ⊆ ang n '' {x | |x| < amp n} ∪ (Ioc (th n - π) (th n - π + 2 * π))ᶜ
  intro a c
  --> a : ℝ;  c : a ∈ Function.support fun a => ∫⁻ (y : ℝ), f (↑a, y) ∂volume
  --> ⊢ a ∈ ang n '' {x | |x| < amp n} ∪ (Ioc (th n - π) (th n - π + 2 * π))ᶜ
  obtain ⟨φ, rfl⟩ := add_left_surjective (th n) a
  --> φ : ℝ;  c : (fun x => th n + x) φ ∈ Function.support fun a => ∫⁻ (y : ℝ), f (↑a, y) ∂volume
  --> ⊢ (fun x => th n + x) φ ∈ ang n '' {x | |x| < amp n} ∪ (Ioc (th n - π) (th n - π + 2 * π))ᶜ
  have : 0 < ll n ↑(th n + φ) := by_contra fun d => c ((lintegral_congr fun p => not_not.1 (mt (h (_, p)) d)).trans lintegral_zero)
  rw [(xx_th ..).2, mul_pos_iff_of_pos_left p] at this
  --> this : 0 < cos φ
  refine or_iff_not_imp_right.2 fun k => ?_
  --> k : (fun x => th n + x) φ ∉ (Ioc (th n - π) (th n - π + 2 * π))ᶜ
  --> ⊢ (fun x => th n + x) φ ∈ ang n '' {x | |x| < amp n}
  replace k := mem_Ioc.1 (not_not.1 k)
  --> k : th n - π < (fun x => th n + x) φ ∧ (fun x => th n + x) φ ≤ th n - π + 2 * π
  have b : |φ| < π / 2 := not_le.1 fun d => this.not_ge (cos_abs φ ▸ cos_nonpos_of_pi_div_two_le_of_le d (by abl [k]))
  refine ⟨amp n * sin φ, abs_lt_of_sq_lt_sq ?_ p.le, by rw [ang, mul_div_cancel_left₀ _ p.ne', arcsin_sin' (abs_le.1 b.le)]⟩
  --> ⊢ (amp n * sin φ) ^ 2 < amp n ^ 2
  rw [mul_pow, sin_sq]; /-> ⊢ amp n ^ 2 * (1 - cos φ ^ 2) < amp n ^ 2 -/ lin [pow_pos (mul_pos p this) 2]

namespace Job
variable (J : Job)
def J0 : ℝ := fv J.X.b * fv J.G.c - fv J.X.c * fv J.G.b
def J1 : ℝ := fv J.X.b * fv J.G.d - fv J.X.d * fv J.G.b
def J2 : ℝ := 2 * (fv J.X.b * fv J.G.e - fv J.X.e * fv J.G.b) + (fv J.X.d * fv J.G.c - fv J.X.c * fv J.G.d)
def J3 : ℝ := 2 * (fv J.X.d * fv J.G.e - fv J.X.e * fv J.G.d)
def det (q : ℝ × ℝ) : ℝ := J.J0 + J.J1 * q.2 + (q.2 - q.1) * (J.J2 + J.J3 * (q.2 - q.1))
def jac (q : ℝ × ℝ) : ℝ := |J.det q| / √(amp J.n ^ 2 - J.X.ev q ^ 2)
def fa (s : ℕ) : ℝ := if s = 0 then fv J.G.b + fv J.G.c else fv J.G.c
def fb (s : ℕ) : ℝ := if s = 0 then -(fv J.X.b + fv J.X.c) else -fv J.X.c
def eta (s : ℕ) : ℝ := |J.fa s * fv J.X.d + J.fb s * fv J.G.d| + |J.fa s * fv J.X.e + J.fb s * fv J.G.e|
def form (s : ℕ) (p : ℝ × ℝ) : ℝ := J.fa s * (p.1 - fv J.X.a) + J.fb s * (p.2 - fv J.G.a)
def bend (s : ℕ) (q : ℝ × ℝ) : ℝ := cl (q.2 - q.1) * ((J.fa s * fv J.X.d + J.fb s * fv J.G.d) * cl q.2 + (J.fa s * fv J.X.e + J.fb s * fv J.G.e) * cl (q.2 - q.1))
def chc (q : ℝ × ℝ) : ℝ × ℝ := (J.X.clamp q, J.G.clamp q)

theorem form_eq (q : ℝ × ℝ) : J.form 0 (J.chc q) - J.bend 0 q = q.1 * J.J0 ∧ J.form 1 (J.chc q) - J.bend 1 q = q.2 * J.J0 := by
  simp only [form, bend, chc, Pol.clamp, J0, fa, fb, if_true, one_ne_zero, if_false]; constructor <;> ring

theorem bend_le (s : ℕ) (q q' : ℝ × ℝ) : |J.bend s q| ≤ J.eta s ∧ |J.bend s q' - J.bend s q| ≤ 4 * J.eta s * dist q q' := by
  have a t : |cl t| ≤ 1 := (abs_of_nonneg (projIcc 0 1 _ t).2.1).trans_le (projIcc 0 1 _ t).2.2
  have d : |q.1 - q'.1| ≤ _ ∧ |q.2 - q'.2| ≤ _ := max_le_iff.1 (le_refl (dist q q'))
  --> d : |q.1 - q'.1| ≤ dist q q' ∧ |q.2 - q'.2| ≤ dist q q'
  have y : |cl _ - cl _| ≤ _ := (abs_projIcc_sub_projIcc _).trans d.2
  --> y : |cl q.2 - cl q'.2| ≤ dist q q'
  have h : |cl (q.2 - q.1) - cl (q'.2 - q'.1)| ≤ 2 * dist q q' := (abs_projIcc_sub_projIcc _).trans (by abl [d])
  unfold bend eta; generalize J.fa s * fv J.X.d + _ = A, J.fa s * fv J.X.e + _ = B
  --> A B : ℝ
  --> ⊢ |cl (q.2 - q.1) * (A * cl q.2 + B * cl (q.2 - q.1))| ≤ |A| + |B| ∧ |cl (q'.2 - q'.1) * (A * cl q'.2 + B * cl (q'.2 - q'.1)) - cl (q.2 - q.1) * (A * cl q.2 + B * cl (q.2 - q.1))| ≤ 4 * (|A| + |B|) * dist q q'
  have b := (abs_add_le _ _).trans (add_le_add (mulb (ab A) (a q.2)) (mulb (ab B) (a (q.2 - q.1))))
  --> b : |A * cl q.2 + B * cl (q.2 - q.1)| ≤ |A| * 1 + |B| * 1
  abl [mulb (a (q.2 - q.1)) b, mulb h b, mulb (a (q'.2 - q'.1)) (mulb (ab A) y), mulb (a (q'.2 - q'.1)) (mulb (ab B) h)]

theorem solve (h : 8 * (J.eta 0 + J.eta 1) < J.J0) : 0 < J.J0 ∧ J.chc.Bijective := by
  have e s : 0 ≤ J.eta s := by unfold eta; /-> ⊢ 0 ≤ |J.fa s * fv J.X.d + J.fb s * fv J.G.d| + |J.fa s * fv J.X.e + J.fb s * fv J.G.e| -/ positivity
  have d : 0 < J.J0 := by lin [h, e 0, e 1]
  refine ⟨d, (Function.bijective_iff_existsUnique _).2 fun p => ?_⟩
  --> p : ℝ × ℝ  ⊢ ∃! a, J.chc a = p
  let f q := ((J.form 0 p - J.bend 0 q) / J.J0, (J.form 1 p - J.bend 1 q) / J.J0)
  have c : ContractingWith 2⁻¹ f := ⟨by norm_num, .of_dist_le_mul fun q q' => by
    --> q q' : ℝ × ℝ  ⊢ dist (f q) (f q') ≤ ↑2⁻¹ * dist q q'
    apply max_le <;> grw [Real.dist_eq, ← sub_div, sub_sub_sub_cancel_left, abs_div, (J.bend_le ..).2, abs_of_pos d, mul_div_right_comm] <;>
      gcongr <;> rw [div_le_iff₀ d] <;> push_cast <;> lin [h, e 0, e 1]⟩
  suffices ∀ q, J.chc q = p ↔ f q = q by simp only [this]; /-> this : ∀ (q : ℝ × ℝ), J.chc q = p ↔ f q = q  ⊢ ∃! a, f a = a -/ exact ⟨_, c.fixedPoint_isFixedPt, fun _ => c.fixedPoint_unique⟩
  intro q
  --> q : ℝ × ℝ
  rw [Prod.ext_iff (y := q), div_eq_iff d.ne', div_eq_iff d.ne', ← (J.form_eq q).1, ← (J.form_eq q).2]
  --> ⊢ J.chc q = p ↔ J.form 0 p - J.bend 0 q = J.form 0 (J.chc q) - J.bend 0 q ∧ J.form 1 p - J.bend 1 q = J.form 1 (J.chc q) - J.bend 1 q
  refine ⟨fun e => by simp [e], fun ⟨a, b⟩ => ?_⟩
  --> x✝ : J.form 0 p - J.bend 0 q = J.form 0 (J.chc q) - J.bend 0 q ∧ J.form 1 p - J.bend 1 q = J.form 1 (J.chc q) - J.bend 1 q
  --> a : J.form 0 p - J.bend 0 q = J.form 0 (J.chc q) - J.bend 0 q
  --> b : J.form 1 p - J.bend 1 q = J.form 1 (J.chc q) - J.bend 1 q  ⊢ J.chc q = p
  simp only [form, fa, fb, if_true, one_ne_zero, if_false] at a b
  --> a : (fv J.G.b + fv J.G.c) * (p.1 - fv J.X.a) + -(fv J.X.b + fv J.X.c) * (p.2 - fv J.G.a) - J.bend 0 q = (fv J.G.b + fv J.G.c) * ((J.chc q).1 - fv J.X.a) + -(fv J.X.b + fv J.X.c) * ((J.chc q).2 - fv J.G.a) - J.bend 0 q
  --> b : fv J.G.c * (p.1 - fv J.X.a) + -fv J.X.c * (p.2 - fv J.G.a) - J.bend 1 q = fv J.G.c * ((J.chc q).1 - fv J.X.a) + -fv J.X.c * ((J.chc q).2 - fv J.G.a) - J.bend 1 q
  ext <;> apply mul_left_cancel₀ d.ne' <;> unfold J0
  --> ⊢ (fv J.X.b * fv J.G.c - fv J.X.c * fv J.G.b) * (J.chc q).1 = (fv J.X.b * fv J.G.c - fv J.X.c * fv J.G.b) * p.1
  · linear_combination fv J.X.c * a - (fv J.X.b + fv J.X.c) * b
  --> ⊢ (fv J.X.b * fv J.G.c - fv J.X.c * fv J.G.b) * (J.chc q).2 = (fv J.X.b * fv J.G.c - fv J.X.c * fv J.G.b) * p.2
  linear_combination fv J.G.c * a - (fv J.G.b + fv J.G.c) * b

theorem lintegral_ch (h : J.chc.Bijective) (l : d ≤ 2 ^ 30) {f : ℝ × ℝ → ℝ≥0∞} (k : ∀ q, f (J.chc q) ≠ 0 → q ∈ tri a b c d) :
    ∫⁻ p, f p = ∫⁻ q in tri a b c d, .ofReal |J.det q| * f (J.ch q) := by
  have e : EqOn J.chc J.ch (tri a b c d) := fun q m => by simp only [chc, ch, Pol.clamp_eq _ (tri_mem m l)]
  let A (p : Pol) (q : ℝ × ℝ) := -(fv p.c + fv p.d * q.2 + 2 * fv p.e * (q.2 - q.1))
  let B (p : Pol) (q : ℝ × ℝ) := fv p.b + fv p.d * (q.2 - q.1) - A p q
  rw [← setLIntegral_eq_of_support_subset (s := J.ch '' _) (h.2.forall.2 fun q c => ⟨q, k q c, (e (k q c)).symm⟩),
    lintegral_image_eq_lintegral_abs_det_fderiv_mul _ meas_tri (f' := fun q => (Matrix.toLin (.finTwoProd ℝ) (.finTwoProd ℝ)
      !![A J.X q, B J.X q; A J.G q, B J.G q]).toContinuousLinearMap) (fun q _ => ?_) (h.1.injOn.congr e)]
  --> ⊢ ∫⁻ (x : ℝ × ℝ) in tri a b c d, ENNReal.ofReal |(LinearMap.toContinuousLinearMap ((Matrix.toLin (Module.Basis.finTwoProd ℝ) (Module.Basis.finTwoProd ℝ)) !![A J.X x, B J.X x; A J.G x, B J.G x])).det| * f (J.ch x) ∂volume = …
  · refine lintegral_congr fun z => congrArg (ENNReal.ofReal |·| * _) ?_
    --> z : ℝ × ℝ
    --> ⊢ (LinearMap.toContinuousLinearMap (… !![A J.X z, B J.X z; A J.G z, B J.G z])).det = J.det z
    simp only [LinearMap.det_toContinuousLinearMap, LinearMap.det_toLin, Matrix.det_fin_two_of, A, B, det, J0, J1, J2, J3]; ring
  --> q : ℝ × ℝ;  x✝ : q ∈ tri a b c d
  --> ⊢ HasFDerivWithinAt J.ch (LinearMap.toContinuousLinearMap ((Matrix.toLin (Module.Basis.finTwoProd ℝ) (Module.Basis.finTwoProd ℝ)) !![A J.X q, B J.X q; A J.G q, B J.G q])) (tri a b c d) q
  have y := hasFDerivAt_snd (𝕜 := ℝ) (p := q)
  --> y : HasFDerivAt Prod.snd (ContinuousLinearMap.snd ℝ ℝ ℝ) q
  have h := y.sub hasFDerivAt_fst
  --> h : HasFDerivAt (Prod.snd - Prod.fst) (ContinuousLinearMap.snd ℝ ℝ ℝ - ContinuousLinearMap.fst ℝ ℝ ℝ) q
  have D (p : Pol) : HasFDerivAt p.ev _ q := ((y.const_mul _).const_add _).add (h.mul (((y.const_mul _).const_add _).add (h.const_mul _)))
  --> D : ∀ (p : Pol), HasFDerivAt p.ev (fv p.b • ContinuousLinearMap.snd ℝ ℝ ℝ + ((Prod.snd - Prod.fst) q • (fv p.d • ContinuousLinearMap.snd ℝ ℝ ℝ + fv p.e • (ContinuousLinearMap.snd ℝ ℝ ℝ - ContinuousLinearMap.fst ℝ ℝ ℝ)) + (fv p.c + fv p.d * q.2 + fv p.e * (q.2 - q.1)) • (ContinuousLinearMap.snd ℝ ℝ ℝ - ContinuousLinearMap.fst ℝ ℝ ℝ))) q
  refine (((D _).prodMk (D _)).congr_fderiv ?_).hasFDerivWithinAt
  ext <;> simp [A, B, Matrix.toLin_finTwoProd_apply] <;> ring

theorem abs_ap (p : Pol) {x : ℝ} {sg z y e : ℕ} (h : |x - p.ev q| ≤ wv 14) (a : |q.2| ≤ 1 ∧ |q.2 - q.1| ≤ 1)
    (b : |wv y - wv z| ≤ 1 ∧ |q.2 - wv y| ≤ wv e ∧ |q.2 - q.1 - (wv y - wv z)| ≤ wv e) : Ap sg |x| (fs_abs sg p.a p.b p.c p.d p.e z y e) := .pm (abs_nonneg _) <| by
  --> ⊢ |↑(fx_mag (fs_poly p.a p.b p.c p.d p.e (fx_nat y) (fx_diff y z))) / 2 ^ 60 - |x|| ≤ ↑(fx_umul e (fx_mag p.b + fx_mag p.c + 2 * (fx_mag p.d + fx_mag p.e)) + 23) / 2 ^ 60
  obtain ⟨b, u, v⟩ := b
  --> b : |↑y / 2 ^ 60 - ↑z / 2 ^ 60| ≤ 1;  u : |q.2 - ↑y / 2 ^ 60| ≤ ↑e / 2 ^ 60
  --> v : |q.2 - q.1 - (↑y / 2 ^ 60 - ↑z / 2 ^ 60)| ≤ ↑e / 2 ^ 60
  have m {x y} (h : |x| ≤ y) z := mulb (ab (fv z)) h
  --> m : ∀ {x y : ℝ}, |x| ≤ y → ∀ (z : ℕ), |fv z * x| ≤ |fv z| * y
  have S := @slope_near (fx_nat y) (fx_diff y z)
  --> S : ∀ (a b c : ℕ), |fv (fs_slope a b c (fx_nat y) (fx_diff y z)) - (fv a + fv b * fv (fx_nat y) + fv c * fv (fx_diff y z))| ≤ ↑4 / 2 ^ 60
  grw [cast_fx_mag, mul_div_cancel_left₀ _ (by norm_num), abs_abs_sub_abs_le, fs_poly]; rw [Pol.ev] at h
  --> h : |x - (fv p.a + fv p.b * q.2 + (q.2 - q.1) * (fv p.c + fv p.d * q.2 + fv p.e * (q.2 - q.1)))| ≤ ↑14 / 2 ^ 60
  --> ⊢ |fv (fs_slope p.a p.b (fs_slope p.c p.d p.e (fx_nat y) (fx_diff y z)) (fx_nat y) (fx_diff y z)) - x| ≤ …
  abl [h, S p.a p.b (fs_slope p.c p.d p.e (fx_nat y) (fx_diff y z)), mulb (S p.c p.d p.e) b, m u p.b, m v p.c, m (mulb v a.1) p.d, m (mulb u b) p.d,
    m (mulb v a.2) p.e, m (mulb v b) p.e, cast_fx_umul e (fx_mag p.b + fx_mag p.c + 2 * (fx_mag p.d + fx_mag p.e))]

theorem det_near (k : ℕ) (a : |q.2| ≤ 1 ∧ |q.2 - q.1| ≤ 1) : letI D (f g : Pol → ℕ) := fs_det k (f J.X) (g J.G) (g J.X) (f J.G)
    |k * k * J.det q - Pol.ev ⟨D (·.b) (·.c), D (·.b) (·.d), fx_add (fx_muln (D (·.b) (·.e)) 2) (D (·.d) (·.c)), 0, fx_muln (D (·.d) (·.e)) 2⟩ q| ≤ wv 14 := by
  have m a b := fv_mul_le (fx_muln a k) (fx_muln b k) |> And.intro (le_fv_mul (fx_muln a k) (fx_muln b k))
  --> m : ∀ (a b : ℕ), fv (fx_muln a k) * fv (fx_muln b k) ≤ fv (fx_mul (fx_muln a k) (fx_muln b k)) + 2 / 2 ^ 60 ∧ fv (fx_mul (fx_muln a k) (fx_muln b k)) ≤ fv (fx_muln a k) * fv (fx_muln b k)
  have D (f g : Pol → ℕ) : |fv (fs_det k (f J.X) (g J.G) (g J.X) (f J.G)) - k * k * (fv (f J.X) * fv (g J.G) - fv (g J.X) * fv (f J.G))| ≤ wv 2 := by
    unfold fs_det; /-> ⊢ |fv (fx_sub (fx_mul (fx_muln (f J.X) k) (fx_muln (g J.G) k)) (fx_mul (fx_muln (g J.X) k) (fx_muln (f J.G) k))) - …| ≤ ↑2 / 2 ^ 60 -/ abl [m (f J.X) (g J.G), m (g J.X) (f J.G)]
  simp only [Pol.ev, det, J0, J1, J2, J3, fv_zero]
  abl [D (·.b) (·.c), mulb (D (·.b) (·.d)) a.1, mulb (D (·.b) (·.e)) a.2, mulb (D (·.d) (·.c)) a.2, mulb (D (·.d) (·.e)) (mulb a.2 a.2)]

theorem jac_le {sg k : ℕ} (p : 0 < k) (l : 0 < fs_amp 1 J.n c) (u : Ap sg |k * k * J.det q| a) (v : Ap sg |J.X.ev q| b) (w : Ap 1 |J.X.ev q| c) :
    Le sg (J.jac q) (a / (max (fs_amp sg J.n b) (fs_amp 1 J.n c) : ℕ) / (k * k * √(J.n * J.n + 1 : ℕ))) := by
  replace v := le_flip.1 (v.amp J.n).2
  --> v : Le sg (↑(fs_amp sg J.n b) / 2 ^ 60) √(25 / 16 - J.X.ev q * J.X.ev q / ↑(J.n * J.n + 1))
  replace w : _ ≤ _ := (w.amp J.n).2
  --> w : ↑(fs_amp 1 J.n c) / 2 ^ 60 ≤ √(25 / 16 - J.X.ev q * J.X.ev q / ↑(J.n * J.n + 1))
  rw [jac, show amp J.n ^ 2 - J.X.ev q ^ 2 = (25 / 16 - J.X.ev q * J.X.ev q / (J.n * J.n + 1 : ℕ)) * (J.n * J.n + 1 : ℕ) by rw [(amp_pos _).2]; push_cast; field, sqrt_mul' _ (nn _)]
  --> ⊢ Le sg (|J.det q| / (√(25 / 16 - J.X.ev q * J.X.ev q / ↑(J.n * J.n + 1)) * √↑(J.n * J.n + 1))) …
  generalize √(_ - _) = x, fs_amp 1 _ c = f at *
  --> x : ℝ;  f : ℕ;  l : 0 < f;  v : Le sg (↑(fs_amp sg J.n b) / 2 ^ 60) x;  w : ↑f / 2 ^ 60 ≤ x
  --> ⊢ Le sg (|J.det q| / (x * √↑(J.n * J.n + 1))) (↑a / ↑(max (fs_amp sg J.n b) f) / (↑k * ↑k * √↑(J.n * J.n + 1)))
  have x0 : 0 < x := w.trans_lt' (by positivity)
  refine .scale (x := |k * k * J.det q| / x) (y := wv a / (wv (max (fs_amp sg J.n b) f))) ?_ (k * k * √(J.n * J.n + 1 : ℕ))⁻¹ (by simp only [abs_mul, Nat.abs_cast]; /-> ⊢ ↑a / ↑(max (fs_amp sg J.n b) f) / (↑k * ↑k * √↑(J.n * J.n + 1)) - |J.det q| / (x * √↑(J.n * J.n + 1)) = (↑k * ↑k * √↑(J.n * J.n + 1))⁻¹ * (↑a / 2 ^ 60 / (↑(max (fs_amp sg J.n b) f) / 2 ^ 60) - ↑k * ↑k * |J.det q| / x) -/ field)
  --> ⊢ Le sg (|↑k * ↑k * J.det q| / x) (↑a / 2 ^ 60 / (↑(max (fs_amp sg J.n b) f) / 2 ^ 60))
  cases sg
  --> u : Ap 0 |↑k * ↑k * J.det q| a;  v : Le 0 (↑(fs_amp 0 J.n b) / 2 ^ 60) x
  --> ⊢ Le 0 (|↑k * ↑k * J.det q| / x) (↑a / 2 ^ 60 / (↑(max (fs_amp 0 J.n b) f) / 2 ^ 60))
  exacts [div_le_div₀ u.1 u.2 x0 (le_trans v (by gcongr; omega)), div_le_div₀ (by positivity) u.2 (by positivity) (max_rec' (fun a => wv a ≤ x) v w)]
end Job
end Fine
end L
end
end

section -- L.Fine.Prior
/-! # An a priori bound on the weight of any set of cores, as a product over positions. -/

set_option autoImplicit false
set_option maxHeartbeats 200000

noncomputable section
namespace L.Fine
open Real MeasureTheory Finset
open scoped ENNReal

def pl (x : Ray) : ℝ := pv (4 / 9 * cs x) x
def fa (x : Ray) (p : ℕ) : ℝ := if p % 2 = 0 then cs (TT^[p / 2] x) else (pl (TT^[p / 2] x))⁻¹
def peak (S : Letter → ℝ → Prop) (e : ℕ) (l : Letter) : ℝ≥0∞ := ⨆ (t) (_ : S l t), .ofReal (t ^ (e + 2))
def cap (H : ℝ≥0∞) (φ : ℝ) : ℝ≥0∞ := if |φ| ≤ π / 2 ∧ .ofReal (cos φ ^ 2) ≤ H then .ofReal (cos φ) else 0

variable {x : Ray} {n N i : ℕ} {ℓ b : ℕ → ℝ}

theorem Ok.steep (o : Ok x) : Slope (4 / 9 * cs x) x := ⟨o, o.slope.3, le_rfl⟩
theorem Ok.pl_pos (o : Ok x) : 0 < pl x := o.steep.pv_pos.trans_lt' (by norm_num)

theorem D_ge (o : Ok x) (h : ∀ k < N, ℓ k = lSeq x k) (hb : ∀ k ≤ N, b k = 0 ∨ b k = bSeq x k) (i n : ℕ) (c : i + n ≤ N) :
    0 < D ℓ b i n ∧ (D ℓ b i n)⁻¹ ≤ ∏ k ∈ range n, 5 * (pl (TT^[k + i] x))⁻¹ := by
  have B k (c : k ≤ N) : 0 ≤ b k ∧ b k ≤ cs (TT^[k] x) / 5 := by rcases hb k c with e | e <;> lin [e, (@dg_pv x k).1, cs_nonneg (TT^[k] x)]
  have d k (c : k < N) : pl (TT^[k] x) / 5 + 20 / 9 * b k ^ 2 ≤ dg ℓ b k := by
    rw [dg, h k c, lSeq_eq_TT, pl, pv, ← Function.iterate_succ_apply' TT]; /-> ⊢ (5 * len (TT^[k] x) - cs (TT^[k] x) * (1 + 4 / 9 * cs (TT^[k] x)) - cs (TT^[k.succ] x)) / 5 + 20 / 9 * b k ^ 2 ≤ len (TT^[k] x) - b k - b (k + 1) -/ lin [B k c.le, B (k + 1) c, (B k c.le).elim mul_self_le_mul_self]
  have e n (c : i + n < N) : 0 < D ℓ b i n ∧ D ℓ b i n * pl (TT^[i + n] x) / 5 ≤ D ℓ b i (n + 1) := by
    induction n with
    --> c : i + 0 < N  ⊢ 0 < D ℓ b i 0 ∧ D ℓ b i 0 * pl (TT^[i + 0] x) / 5 ≤ D ℓ b i (0 + 1)
    | zero => simp only [D, add_zero]; /-> ⊢ 0 < 1 ∧ 1 * pl (TT^[i] x) / 5 ≤ dg ℓ b i -/ lin [d i c, sq_nonneg (b i)]
    | succ n ih =>
      --> ih : i + n < N → 0 < D ℓ b i n ∧ D ℓ b i n * pl (TT^[i + n] x) / 5 ≤ D ℓ b i (n + 1)
      --> c : i + (n + 1) < N
      --> ⊢ 0 < D ℓ b i (n + 1) ∧ D ℓ b i (n + 1) * pl (TT^[i + (n + 1)] x) / 5 ≤ D ℓ b i (n + 1 + 1)
      obtain ⟨u, v⟩ := ih (by omega)
      --> u : 0 < D ℓ b i n;  v : D ℓ b i n * pl (TT^[i + n] x) / 5 ≤ D ℓ b i (n + 1)
      grw [pl, ← (o.iter _).steep.pv_pos] at v
      --> v : D ℓ b i n * (9 / 4) / 5 ≤ D ℓ b i (n + 1)
      have p : 0 < D ℓ b i (n + 1) := by lin [u, v]
      rw [D_right, ← add_assoc]; /-> ⊢ 0 < D ℓ b i (n + 1) ∧ D ℓ b i (n + 1) * pl (TT^[i + n + 1] x) / 5 ≤ dg ℓ b (i + n + 1) * D ℓ b i (n + 1) - b (i + n + 1) ^ 2 * D ℓ b i n -/ lin [p, mul_le_mul_of_nonneg_left (d (i + n + 1) c) p.le, mul_le_mul_of_nonneg_left v (sq_nonneg (b (i + n + 1)))]
  induction n with
  --> c : i + 0 ≤ N  ⊢ 0 < D ℓ b i 0 ∧ (D ℓ b i 0)⁻¹ ≤ ∏ k ∈ range 0, 5 * (pl (TT^[k + i] x))⁻¹
  | zero => simp
  | succ n ih =>
    --> ih : i + n ≤ N → 0 < D ℓ b i n ∧ (D ℓ b i n)⁻¹ ≤ ∏ k ∈ range n, 5 * (pl (TT^[k + i] x))⁻¹
    --> c : i + (n + 1) ≤ N
    --> ⊢ 0 < D ℓ b i (n + 1) ∧ (D ℓ b i (n + 1))⁻¹ ≤ ∏ k ∈ range (n + 1), 5 * (pl (TT^[k + i] x))⁻¹
    obtain ⟨u, v⟩ := e n c
    --> u : 0 < D ℓ b i n;  v : D ℓ b i n * pl (TT^[i + n] x) / 5 ≤ D ℓ b i (n + 1)
    have := (o.iter (i + n)).pl_pos
    --> this : 0 < pl (TT^[i + n] x)
    exact ⟨v.trans_lt' (by positivity), by grw [prod_range_succ, add_comm n i, ← (ih (by omega)).2, ← v]; /-> ⊢ (D ℓ b i n * pl (TT^[i + n] x) / 5)⁻¹ ≤ (D ℓ b i n)⁻¹ * (5 * (pl (TT^[i + n] x))⁻¹) -/ exact le_of_eq (by field)⟩

theorem jac_prior (o : Ok x) : letI J := jac (wordAt x (2 * n + 3)) (varsAt x 0) (varsAt x (2 * n + 3 + 1)); 0 < J ∧
    Fn (n + 2) x * J ≤ 4 / 5 * (∏ p ∈ range (2 * n + 3), fa x (p + 1) ^ (min (min p (2 * n + 2 - p)) 1 + 2)) * (cs x * cs (TT^[n + 2] x)) := by
  have B k (c : k ≤ n + 2) : bAt 0 (trk (wordAt x (2 * n + 3)) (varsAt x 0) (varsAt x (2 * n + 3 + 1))) k = bSeq x k := by rw [bAt, trk_wordAt o (by omega), bSeq_eq_bAt, bAt]
  simp only [jac, length_wordAt, show (2 * n + 3 + 1) / 2 = n + 2 by omega]
  rw [prod_congr (s₁ := range (n + 2 + 1)) rfl fun k c => B k (mem_range_succ_iff.1 c)]
  generalize e : (D .. : ℝ) = d
  --> d : ℝ
  --> e : D (ellAt 0 (wordAt x (2 * n + 3)) (trk (wordAt x (2 * n + 3)) (varsAt x 0) (varsAt x (2 * n + 3 + 1)))) (fun k => if k = 0 ∨ k = n + 2 then 0 else bAt 0 (trk (wordAt x (2 * n + 3)) (varsAt x 0) (varsAt x (2 * n + 3 + 1))) k) 0 (n + 2) = d
  --> ⊢ 0 < 4 * (range (n + 2 + 1)).prod (bSeq x) / d ∧ Fn (n + 2) x * (4 * (range (n + 2 + 1)).prod (bSeq x) / d) ≤ …
  obtain ⟨a, b⟩ : 0 < d ∧ d⁻¹ ≤ ∏ k ∈ range (n + 2), 5 * (pl (TT^[k] x))⁻¹ := e ▸ D_ge o (fun k c => by rw [ellAt, trk_wordAt o (by omega), lSeq_eq_ellAt (n := 2 * n + 3) o (by omega), ellAt])
    (fun k c => by rw [B k c]; exact ite_eq_or_eq ..) 0 _ (zero_add _).le
  have f := D_ge (N := n + 2) o (fun _ _ => rfl) fun _ _ => .inr rfl
  --> f : ∀ (i n_1 : ℕ), i + n_1 ≤ n + 2 → 0 < D (lSeq x) (bSeq x) i n_1 ∧ (D (lSeq x) (bSeq x) i n_1)⁻¹ ≤ ∏ k ∈ range n_1, 5 * (pl (TT^[k + i] x))⁻¹
  obtain ⟨⟨c, u⟩, g, v⟩ := And.intro (f 0 (n + 2) (by omega)) (f 1 n (by omega))
  --> c : 0 < D (lSeq x) (bSeq x) 0 (n + 2)
  --> u : (D (lSeq x) (bSeq x) 0 (n + 2))⁻¹ ≤ ∏ k ∈ range (n + 2), 5 * (pl (TT^[k + 0] x))⁻¹
  --> g : 0 < D (lSeq x) (bSeq x) 1 n
  --> v : (D (lSeq x) (bSeq x) 1 n)⁻¹ ≤ ∏ k ∈ range n, 5 * (pl (TT^[k + 1] x))⁻¹
  have p := prod_pos (s := range (n + 2 + 1)) fun k _ => bSeq_pos o k
  --> p : 0 < ∏ i ∈ range (n + 2 + 1), bSeq x i
  have := (inv_pos.2 c).trans_le u; have := (inv_pos.2 g).trans_le v
  --> this✝ : 0 < ∏ k ∈ range (n + 2), 5 * (pl (TT^[k + 0] x))⁻¹
  --> this : 0 < ∏ k ∈ range n, 5 * (pl (TT^[k + 1] x))⁻¹
  refine ⟨by positivity, ?_⟩
  --> ⊢ Fn (n + 2) x * (4 * (range (n + 2 + 1)).prod (bSeq x) / d) ≤ (4 / 5 * ∏ p ∈ range (2 * n + 3), fa x (p + 1) ^ (min (min p (2 * n + 2 - p)) 1 + 2)) * (cs x * cs (TT^[n + 2] x))
  grw [Fn, (tame_orbit o _ _).F_le_G, G, div_eq_mul_inv, div_eq_mul_inv, mul_inv, u, v, b]
  --> ⊢ (∏ k ∈ range (n + 1), bSeq x (0 + k + 1)) ^ 2 * ((∏ k ∈ range (n + 2), 5 * (pl (TT^[k + 0] x))⁻¹) * ∏ k ∈ range n, 5 * (pl (TT^[k + 1] x))⁻¹) * (… * ∏ k ∈ range (n + 2), 5 * (pl (TT^[k] x))⁻¹) ≤ …
  have E k : fa x (2 * k) = cs (TT^[k] x) ∧ fa x (2 * k + 1) = (pl (TT^[k] x))⁻¹ := by simp [fa, Nat.mul_add_div]
  have P n : ∏ p ∈ range (2 * n + 1), fa x (p + 1 + 1) = (∏ k ∈ range (n + 1), cs (TT^[k + 1] x)) * ∏ k ∈ range n, (pl (TT^[k + 1] x))⁻¹ := by
    simp only [← (E _).1, ← (E _).2]
    --> ⊢ … = (∏ x_1 ∈ range (n + 1), fa x (2 * (x_1 + 1))) * ∏ x_1 ∈ range n, fa x (2 * (x_1 + 1) + 1)
    induction n with
    --> B : ∀ k ≤ n + 2, bAt 0 (trk (wordAt x (2 * n + 3)) (varsAt x 0) (varsAt x (2 * n + 3 + 1))) k = bSeq x k
    --> e : D (ellAt 0 (wordAt x (2 * n + 3)) (trk (wordAt x (2 * n + 3)) (varsAt x 0) (varsAt x (2 * n + 3 + 1)))) (fun k => if k = 0 ∨ k = n + 2 then 0 else bAt 0 (trk (wordAt x (2 * n + 3)) (varsAt x 0) (varsAt x (2 * n + 3 + 1))) k) 0 (n + 2) = d
    --> b : d⁻¹ ≤ ∏ k ∈ range (n + 2), 5 * (pl (TT^[k] x))⁻¹
    --> f : ∀ (i n_1 : ℕ), i + n_1 ≤ n + 2 → 0 < D (lSeq x) (bSeq x) i n_1 ∧ (D (lSeq x) (bSeq x) i n_1)⁻¹ ≤ ∏ k ∈ range n_1, 5 * (pl (TT^[k + i] x))⁻¹
    --> c : 0 < D (lSeq x) (bSeq x) 0 (n + 2)
    --> u : (D (lSeq x) (bSeq x) 0 (n + 2))⁻¹ ≤ ∏ k ∈ range (n + 2), 5 * (pl (TT^[k + 0] x))⁻¹
    --> g : 0 < D (lSeq x) (bSeq x) 1 n
    --> v : (D (lSeq x) (bSeq x) 1 n)⁻¹ ≤ ∏ k ∈ range n, 5 * (pl (TT^[k + 1] x))⁻¹
    --> p : 0 < ∏ i ∈ range (n + 2 + 1), bSeq x i;  this : 0 < ∏ k ∈ range n, 5 * (pl (TT^[k + 1] x))⁻¹
    --> ⊢ ∏ p ∈ range (2 * 0 + 1), fa x (p + 1 + 1) = (∏ x_1 ∈ range (0 + 1), fa x (2 * (x_1 + 1))) * ∏ x_1 ∈ range 0, fa x (2 * (x_1 + 1) + 1)
    | zero => simp
    --> ih : ∏ p ∈ range (2 * n + 1), fa x (p + 1 + 1) = (∏ x_1 ∈ range (n + 1), fa x (2 * (x_1 + 1))) * ∏ x_1 ∈ range n, fa x (2 * (x_1 + 1) + 1)
    --> ⊢ ∏ p ∈ range (2 * (n + 1) + 1), fa x (p + 1 + 1) = (∏ x_1 ∈ range (n + 1 + 1), fa x (2 * (x_1 + 1))) * ∏ x_1 ∈ range (n + 1), fa x (2 * (x_1 + 1) + 1)
    | succ n ih => rw [mul_add_one, prod_range_succ, prod_range_succ, ih]; simp only [prod_range_succ]; /-> ⊢ ((∏ x_1 ∈ range n, fa x (2 * (x_1 + 1))) * fa x (2 * (n + 1)) * ∏ x_1 ∈ range n, fa x (2 * (x_1 + 1) + 1)) * fa x (2 * n + 1 + 1 + 1) * fa x (2 * n + 2 + 1 + 1) = (∏ x_1 ∈ range n, fa x (2 * (x_1 + 1))) * fa x (2 * (n + 1)) * fa x (2 * (n + 1 + 1)) * ((∏ x_1 ∈ range n, fa x (2 * (x_1 + 1) + 1)) * fa x (2 * (n + 1) + 1)) -/ ring_nf
  rw [prod_range_succ _ (2 * n + 2), prod_range_succ' _ (2 * n + 1), prod_congr (s₁ := range (2 * n + 1)) rfl fun k c => by rw [min_eq_right (by have := mem_range.1 c; /-> k : ℕ;  c : k ∈ range (2 * n + 1);  this : k < 2 * n + 1  ⊢ 1 ≤ min (k + 1) (2 * n + 2 - (k + 1)) -/ omega)],
    prod_pow, P, prod_range_succ _ (n + 2), prod_range_succ' (bSeq x)]
  --> ⊢ … * (4 * ((∏ k ∈ range (n + 1), bSeq x (k + 1)) * bSeq x 0 * bSeq x (n + 2)) * …) ≤ 4 / 5 * (((∏ k ∈ range (n + 1), cs (TT^[k + 1] x)) * ∏ k ∈ range n, (pl (TT^[k + 1] x))⁻¹) ^ (1 + 2) * fa x (0 + 1) ^ (min (min 0 (2 * n + 2 - 0)) 1 + 2) * fa x (2 * n + 2 + 1) ^ (min (min (2 * n + 2) (2 * n + 2 - (2 * n + 2))) 1 + 2)) * (cs x * cs (TT^[n + 2] x))
  simp only [prod_mul_distrib, fun k => eq_inv_mul_iff_mul_eq₀ (by norm_num) |>.2 (@dg_pv x k).1, prod_const, card_range, zero_add, add_zero, Nat.sub_self, Nat.zero_min, Nat.min_zero, inv_pow]
  rw [prod_range_succ _ (n + 1), prod_range_succ' fun k => (pl (TT^[k] x))⁻¹, ← (E 0).2, ← (E (n + 1)).2, mul_add_one, Function.iterate_zero_apply]
  exact le_of_eq (by field)

@[fun_prop] theorem measurable_cap (H : ℝ≥0∞) : Measurable (cap H) := .ite (Measurable.setOf (by fun_prop)) (by fun_prop) measurable_const

theorem cap_le (H : ℝ≥0∞) : ∫⁻ φ, cap H φ ≤ .ofReal π * H := by
  cases H with
  --> ⊢ ∫⁻ (φ : ℝ), cap ∞ φ ≤ ENNReal.ofReal π * ∞
  | top => simp [pi_pos]
  | coe t =>
  --> t : NNReal  ⊢ ∫⁻ (φ : ℝ), cap (↑t) φ ≤ ENNReal.ofReal π * ↑t
  let A := Set.Icc (π / 2 - π / 2 * √t) (π / 2)
  grw [lintegral_mono (g := (A ∪ -A).indicator fun _ => .ofReal √t) fun φ => ?_, lintegral_indicator_const_le, measure_union_le, Measure.measure_neg, volume_Icc, sub_sub_cancel,
    ← ENNReal.ofReal_add (by positivity) (by positivity), ← ENNReal.ofReal_mul (by positivity), ← add_mul, add_halves, mul_left_comm, mul_self_sqrt t.coe_nonneg]
  --> ⊢ ENNReal.ofReal (π * ↑t) ≤ ENNReal.ofReal π * ↑t
  · simp [pi_nonneg]
  --> φ : ℝ  ⊢ cap (↑t) φ ≤ (A ∪ -A).indicator (fun x => ENNReal.ofReal √↑t) φ
  unfold cap; split_ifs with c
  swap; /-> c : ¬(|φ| ≤ π / 2 ∧ ENNReal.ofReal (cos φ ^ 2) ≤ ↑t)  ⊢ 0 ≤ (A ∪ -A).indicator (fun x => ENNReal.ofReal √↑t) φ -/ exact bot_le
  --> c : |φ| ≤ π / 2 ∧ ENNReal.ofReal (cos φ ^ 2) ≤ ↑t
  --> ⊢ ENNReal.ofReal (cos φ) ≤ (A ∪ -A).indicator (fun x => ENNReal.ofReal √↑t) φ
  have e := le_sqrt_of_sq_le (ENNReal.ofReal_le_coe.1 c.2)
  --> e : cos φ ≤ √↑t
  have : |φ| ∈ A := ⟨by grw [← e, ← cos_abs, ← one_sub_mul_le_cos (abs_nonneg φ) c.1]; exact le_of_eq (by field), c.1⟩
  grw [Set.indicator_of_mem (s := A ∪ -A) ((abs_choice φ).imp (· ▸ this) fun h => Set.mem_neg.2 (h ▸ this)), e]

theorem tsum_words (h : ℕ → Letter → ℝ≥0∞) : ∑' w : {w : Word // IsWord w ∧ w.length = n}, ∏ p ∈ range n, h p (nth w (p + 1)) ≤ ∏ p ∈ range n, ∑' l, h p l := by
  refine ENNReal.summable.tsum_le_of_sum_le fun s => ?_
  --> s : Finset { w // IsWord w ∧ List.length w = n }
  --> ⊢ ∑ i ∈ s, ∏ p ∈ range n, h p (nth (↑i) (p + 1)) ≤ ∏ p ∈ range n, ∑' (l : Letter), h p l
  refine le_trans ?_ (prod_le_prod' fun p _ => ENNReal.sum_le_tsum (s.image (nth ·.1 (p + 1))))
  --> ⊢ … ≤ ∏ i ∈ range n, ∑ x ∈ image (fun x => nth (↑x) (i + 1)) s, h i x
  simp only [prod_range, prod_univ_sum]
  --> ⊢ ∑ x ∈ s, ∏ i, h (↑i) (nth (↑x) (↑i + 1)) ≤ ∑ x ∈ Fintype.piFinset fun i => image (fun x => nth (↑x) (↑i + 1)) s, ∏ i, h (↑i) (x i)
  refine le_trans ?_ (sum_le_sum_of_subset (s := s.image fun w (p : Fin n) => nth w.1 (p + 1)) (image_subset_iff.2 fun w c => Fintype.mem_piFinset.2 fun p => mem_image.2 ⟨w, c, rfl⟩))
  --> ⊢ ∑ x ∈ s, ∏ i, h (↑i) (nth (↑x) (↑i + 1)) ≤ ∑ x ∈ image (fun w p => nth (↑w) (↑p + 1)) s, ∏ i, h (↑i) (x i)
  rw [sum_image fun a _ b _ e => Subtype.ext (word_ext (a.2.2.trans b.2.2.symm) fun p c => congrFun e (Fin.mk p (c.trans_eq a.2.2)))]

theorem core_le {A : Set Ray} (S : ℕ → Letter → ℝ → Prop) (h : ∀ x ∈ A, Ok x → ∀ p ≤ 2 * n + 4, S p (nth (wordAt x (2 * n + 3)) p) (fa x p)) :
    ∃ G, Measurable G ∧ (∀ x ∈ A, Ok x → .ofReal (Fn (n + 2) x) ≤ G x) ∧
      .ofReal (π * r) * ∫⁻ x, G x ∂mu ≤ 8 * ∏ p ∈ range (2 * n + 5), ∑' l, peak (S p) (min (min (p - 1) (2 * n + 3 - p)) 1) l := by
  let B p := peak (S (p + 1)) (min (min p (2 * n + 2 - p)) 1)
  let g w (z : ℝ × ℝ) := .ofReal (4 / 5) * (∏ p ∈ range (2 * n + 3), B p (nth w (p + 1))) *
    (cap (peak (S 0) 0 .stop) z.1 * cap (peak (S (2 * n + 4)) 0 .stop) z.2) / .ofReal (jac w z.1 z.2)
  let G (w : {w : Word // IsWord w ∧ w.length = 2 * n + 3}) := {x | wordAt x w.1.length = w}.indicator fun x => g w (varsAt x 0, varsAt x (w.1.length + 1))
  have m {w} (h : IsWord w) : Measurable (g w) := .div (by fun_prop) (h.1.continuous_jac continuous_fst continuous_snd).measurable.ennreal_ofReal
  have M w : Measurable (G w) := ((m w.2.1).comp ((measurable_varsAt _).prodMk (measurable_varsAt _))).indicator (measurableSet_wordAt (· = w.1) _)
  refine ⟨_, .ennreal_tsum M, fun x a o => ?_, ?_⟩
  --> x : Ray;  a : x ∈ A;  o : Ok x
  --> ⊢ ENNReal.ofReal (Fn (n + 2) x) ≤ ∑' (i : { w // IsWord w ∧ List.length w = 2 * n + 3 }), G i x
  · refine le_trans ?_ (ENNReal.le_tsum ⟨_, isWord_wordAt o (by omega), length_wordAt⟩)
    --> ⊢ ENNReal.ofReal (Fn (n + 2) x) ≤ G ⟨wordAt x (2 * n + 3), ⋯⟩ x
    have P p e c : ENNReal.ofReal _ ≤ peak _ e _ := le_iSup₂_of_le _ (h x a o p c) le_rfl
    --> P : ∀ (p e : ℕ), p ≤ 2 * n + 4 → ENNReal.ofReal (fa x p ^ (e + 2)) ≤ peak (S p) e (nth (wordAt x (2 * n + 3)) p)
    have C k (c : k = 0 ∨ k = n + 2) : cap (peak (S (2 * k)) 0 .stop) (varsAt x (2 * k + 0)) = .ofReal (cs (TT^[k] x)) := by
      have := P (2 * k) 0 (by omega)
      --> this : ENNReal.ofReal (fa x (2 * k) ^ (0 + 2)) ≤ peak (S (2 * k)) 0 (nth (wordAt x (2 * n + 3)) (2 * k))
      rw [show nth .. = .stop by rcases c with rfl | rfl; rfl; exact nth_of_length_lt (by rw [length_wordAt]; omega)] at this
      --> this : ENNReal.ofReal (fa x (2 * k) ^ (0 + 2)) ≤ peak (S (2 * k)) 0 Letter.stop
      rw [← varsAt_iterate]; /-> ⊢ cap (peak (S (2 * k)) 0 Letter.stop) (varsAt (TT^[k] x) 0) = ENNReal.ofReal (cs (TT^[k] x)) -/ exact if_pos ⟨(o.iter k).leg.src.le, by simpa [fa, cs, varsAt] using this⟩
    have f p : 0 ≤ fa x p := by unfold fa; split; /-> h✝ : p % 2 = 0  ⊢ 0 ≤ cs (TT^[p / 2] x) -/ exacts [cs_nonneg _, inv_nonneg.2 (o.iter _).pl_pos.le]
    simp only [G, g, length_wordAt, Set.indicator, Set.mem_setOf_eq, if_true]
    --> ⊢ ENNReal.ofReal (Fn (n + 2) x) ≤ (ENNReal.ofReal (4 / 5) * ∏ x_1 ∈ range (2 * n + 3), B x_1 (nth (wordAt x (2 * n + 3)) (x_1 + 1))) * (cap (peak (S 0) 0 Letter.stop) (varsAt x 0) * cap (peak (S (2 * n + 4)) 0 Letter.stop) (varsAt x (2 * n + 3 + 1))) / ENNReal.ofReal (jac (wordAt x (2 * n + 3)) (varsAt x 0) (varsAt x (2 * n + 3 + 1)))
    grw [ENNReal.le_div_iff_mul_le (.inl (ENNReal.ofReal_pos.2 (jac_prior o).1).ne') (by simp), ← ENNReal.ofReal_mul (Fn_nonneg o _), (jac_prior o).2]
    --> ⊢ ENNReal.ofReal ((4 / 5 * ∏ p ∈ range (2 * n + 3), fa x (p + 1) ^ (min (min p (2 * n + 2 - p)) 1 + 2)) * (cs x * cs (TT^[n + 2] x))) ≤ …
    simp only [ENNReal.ofReal_mul', mul_nonneg, cs_nonneg, ENNReal.ofReal_prod_of_nonneg, @ENNReal.ofReal_mul (4 / 5) _ (by norm_num), pow_nonneg, f, implies_true]
    --> ⊢ (ENNReal.ofReal (4 / 5) * ∏ i ∈ range (2 * n + 3), ENNReal.ofReal (fa x (i + 1) ^ (min (min i (2 * n + 2 - i)) 1 + 2))) * (ENNReal.ofReal (cs x) * ENNReal.ofReal (cs (TT^[n + 2] x))) ≤ …
    refine mul_le_mul' (mul_le_mul' le_rfl (prod_le_prod' fun p c => ?_)) (mul_le_mul' ?_ ?_)
    --> p : ℕ;  c : p ∈ range (2 * n + 3)
    --> ⊢ ENNReal.ofReal (fa x (p + 1) ^ (min (min p (2 * n + 2 - p)) 1 + 2)) ≤ B p (nth (wordAt x (2 * n + 3)) (p + 1))
    exacts [P _ _ (by have := mem_range.1 ‹_›; omega), (C 0 (by simp)).ge, (C (n + 2) (by simp)).ge]
  --> ⊢ ENNReal.ofReal (π * r) * ∫⁻ (x : Ray), ∑' (i : { w // IsWord w ∧ List.length w = 2 * n + 3 }), G i x ∂mu ≤ …
  have I w : .ofReal (π * r) * ∫⁻ x, G w x ∂mu ≤ 8 * ((∏ p ∈ range (2 * n + 3), B p (nth w (p + 1))) * peak (S 0) 0 .stop * peak (S (2 * n + 4)) 0 .stop) := by
    grw [lintegral_indicator (measurableSet_wordAt (· = w.1) _), w.2.1.lintegral_wordAt (m w.2.1), lintegral_mono fun z => ENNReal.mul_div_le, setLIntegral_le_lintegral, lintegral_const_mul _ (by fun_prop),
      Measure.volume_eq_prod, lintegral_prod_mul (by fun_prop) (by fun_prop), cap_le, cap_le,
      ← show .ofReal (4 / 5) * .ofReal π * .ofReal π ≤ (8 : ℝ≥0∞) by grw [← ENNReal.ofReal_mul' pi_nonneg, ← ENNReal.ofReal_mul' pi_nonneg, pi_lt_d2, pi_lt_d2]; /-> ⊢ ENNReal.ofReal (4 / 5 * 3.15 * 3.15) ≤ 8 -/ norm_num]
    --> ⊢ (ENNReal.ofReal (4 / 5) * ∏ p ∈ range (2 * n + 3), B p (nth (↑w) (p + 1))) * (ENNReal.ofReal π * peak (S 0) 0 Letter.stop * (ENNReal.ofReal π * peak (S (2 * n + 4)) 0 Letter.stop)) ≤ ENNReal.ofReal (4 / 5) * ENNReal.ofReal π * ENNReal.ofReal π * …
    exact le_of_eq (by ring)
  grw [lintegral_tsum fun w => (M w).aemeasurable, ← ENNReal.tsum_mul_left, ENNReal.tsum_le_tsum I, ENNReal.tsum_mul_left, ENNReal.tsum_mul_right, ENNReal.tsum_mul_right,
    tsum_words, prod_range_succ _ (2 * n + 4), prod_range_succ' _ (2 * n + 3)]
  --> ⊢ 8 * ((∏ p ∈ range (2 * n + 3), ∑' (l : Letter), B p l) * peak (S 0) 0 Letter.stop * peak (S (2 * n + 4)) 0 Letter.stop) ≤ 8 * (((∏ k ∈ range (2 * n + 3), ∑' (l : Letter), peak (S (k + 1)) (min (min (k + 1 - 1) (2 * n + 3 - (k + 1))) 1) l) * ∑' (l : Letter), peak (S 0) (min (min (0 - 1) (2 * n + 3 - 0)) 1) l) * ∑' (l : Letter), peak (S (2 * n + 4)) (min (min (2 * n + 4 - 1) (2 * n + 3 - (2 * n + 4))) 1) l)
  gcongr <;> simp [B, ENNReal.le_tsum]

theorem wt_prior {T : Set (Word × ℤ)} (S : ℕ → Letter → ℝ → Prop) (t : ∀ q ∈ T, 0 ≤ q.2 ∧ 2 * (q.2 + (n + 1 : ℕ)) < q.1.length)
    (h : ∀ x a m, Ok x → (wordAt x m, (a : ℕ)).map id Nat.cast ∈ T → ∀ p ≤ 2 * n + 4, S p (nth (wordAt (TT^[a] x) (2 * n + 3)) p) (fa (TT^[a] x) p)) :
    wt T ≤ 18 * ∏ p ∈ range (2 * n + 5), ∑' l, peak (S p) (min (min (p - 1) (2 * n + 3 - p)) 1) l := by
  obtain ⟨G, m, u, v⟩ := core_le (n := n) (A := {x | _}) S fun _ h _ => h
  --> G : Ray → ℝ≥0∞;  m : Measurable G
  --> u : ∀ x ∈ {x | ∀ p ≤ 2 * n + 4, S p (nth (wordAt x (2 * n + 3)) p) (fa x p)}, Ok x → ENNReal.ofReal (Fn (n + 2) x) ≤ G x
  --> v : ENNReal.ofReal (π * r) * ∫⁻ (x : Ray), G x ∂mu ≤ 8 * ∏ p ∈ range (2 * n + 5), ∑' (l : Letter), peak (S p) (min (min (p - 1) (2 * n + 3 - p)) 1) l
  grw [wt_eq t, ENNReal.tsum_le_tsum fun a => ENNReal.tsum_le_tsum (g := fun b => 3⁻¹ ^ a * 3⁻¹ ^ b * ∫⁻ x, G x ∂mu) fun b => ?_]
  --> ⊢ ENNReal.ofReal (π * r) * ∑' (a : ℕ) (a_1 : ℕ), 3⁻¹ ^ a * 3⁻¹ ^ a_1 * ∫⁻ (x : Ray), G x ∂mu ≤ …
  · simp only [ENNReal.tsum_mul_left, ENNReal.tsum_mul_right, ENNReal.tsum_geometric]
    --> ⊢ ENNReal.ofReal (π * r) * ((1 - 3⁻¹)⁻¹ * (1 - 3⁻¹)⁻¹ * ∫⁻ (x : Ray), G x ∂mu) ≤ …
    grw [mul_left_comm, v, ← mul_assoc]; gcongr
    --> ⊢ (1 - 3⁻¹)⁻¹ * (1 - 3⁻¹)⁻¹ * 8 ≤ 18
    refine ((ENNReal.toReal_eq_toReal_iff' (by finiteness [show (0 : ℝ≥0∞) < 1 - 3⁻¹ by simp]) (by simp)).1 ?_).le
    --> ⊢ ((1 - 3⁻¹)⁻¹ * (1 - 3⁻¹)⁻¹ * 8).toReal = ENNReal.toReal 18
    norm_num
  --> a b : ℕ
  --> ⊢ ∫⁻ (x : Ray), if (wordAt x (2 * (n + 1 + a + b) + 1), ↑a) ∈ T then ENNReal.ofReal (Fn (n + 1 + a + b + 1) x) else 0 ∂mu ≤ 3⁻¹ ^ a * 3⁻¹ ^ b * ∫⁻ (x : Ray), G x ∂mu
  rw [← (measurePreserving_TT.iterate a).lintegral_comp m, ← lintegral_const_mul _ (by fun_prop)]
  --> ⊢ … ≤ ∫⁻ (a_1 : Ray), 3⁻¹ ^ a * 3⁻¹ ^ b * G (TT^[a] a_1) ∂mu
  refine lintegral_mono_ae (ae_abs_snd_lt.mono fun x (o : Ok x) => ?_)
  --> x : Ray;  o : Ok x  ⊢ (if … then … else 0) ≤ 3⁻¹ ^ a * 3⁻¹ ^ b * G (TT^[a] x)
  split_ifs with c
  swap; /-> c : (wordAt x (2 * (n + 1 + a + b) + 1), ↑a) ∉ T  ⊢ 0 ≤ 3⁻¹ ^ a * 3⁻¹ ^ b * G (TT^[a] x) -/ exact bot_le
  --> c : (wordAt x (2 * (n + 1 + a + b) + 1), ↑a) ∈ T
  --> ⊢ ENNReal.ofReal (Fn (n + 1 + a + b + 1) x) ≤ 3⁻¹ ^ a * 3⁻¹ ^ b * G (TT^[a] x)
  grw [← u _ (h x a _ o c) (o.iter a), show n + 1 + a + b + 1 = n + a + b + 2 by omega, Fn_extend_le o, ← pow_add, ENNReal.ofReal_mul (by positivity), ENNReal.ofReal_pow (by norm_num)]
  --> ⊢ ENNReal.ofReal (1 / 3) ^ (a + b) * ENNReal.ofReal (Fn (n + 2) (L.T^[a] x)) ≤ 3⁻¹ ^ (a + b) * ENNReal.ofReal (Fn (n + 2) (TT^[a] x))
  rw [← F_orbit, F_congr (ℓ' := lSeq (TT^[a] x)) (b' := bSeq (TT^[a] x)) (j := 0)] <;>
    simp [ENNReal.ofReal_inv_of_pos, Fn, lSeq_eq_TT, bSeq_eq_bAt, bAt, varsAt_iterate, add_comm, mul_add, ← Function.iterate_add_apply]
end Fine
end L
end
end

section -- L.Fine.Hull
/-! # The hull of a window, by a maximum principle. -/

set_option autoImplicit false
set_option maxHeartbeats 200000

noncomputable section
namespace L.Fine
open Real Numerics Fx
open Comb (rank)

def Up (φ M : ℝ) (Z : ℕ) : Prop := ∃ ψ, |φ - ψ| ≤ M ∧ 1 + sin ψ ≤ wv Z
def Ht (Z : ℕ) (Φ : ℝ) : Prop := ∀ ψ, |ψ| ≤ π / 2 → ψ ≤ Φ → 1 + sin ψ ≤ wv Z
def Qd (A B : ℕ) (α φ ψ : ℝ) : Prop := α ≤ π / 2 ∧ (0 ≤ α → (B < 2 ^ 29 → (A + 1) * sin α - B * cos α ≤ 2 / 5 * (sin φ + sin ψ)) ∧
  (A ≠ 0 → (A - 1) * sin α - cos α ≤ -(4 / 5)) ∧ A * sin α - cos α ≤ 2 / 5 * (sin φ - 1) ∧ A * sin α - cos α ≤ 2 / 5 * (sin ψ - 1))
/-- What a flight of rank at most `hi` satisfies. `P` says that it is at an end. -/
def Fl (hi : ℕ) (P : Prop) (u φ ψ : ℝ) : Prop :=
  if hi < 2147483648 then Qd (1073741824 - hi) (hi - 1073741824 + 1) (π / 4 + u) φ ψ else u = Letter.axis.map φ ψ ∨ u ≤ 0 ∧ P

variable {hi a b c s A B V W Z Za Zb y L i k n o : ℕ} {u φ ψ α β M D E Φ : ℝ} {l : Letter} {P : Prop} {x : Ray}

theorem pi_near : |π / 8 - wv 452751216129820178 + 1 / 3 / 2 ^ 60| ≤ 1 / 2 ^ 65 := by abl [pi_gt_d20, pi_lt_d20]
theorem mvt {f g : ℝ → ℝ} (d : ∀ t, HasDerivAt f (g t) t) (l : α ≤ β) (M : ℝ) (h : ∀ t, α < t → t < β → M ≤ g t) : M * (β - α) ≤ f β - f α :=
  (convex_Icc α β).mul_sub_le_image_sub_of_le_deriv (HasDerivAt.continuousOn fun t _ => d t) (fun t _ => (d t).differentiableAt.differentiableWithinAt)
    (by simpa [(d _).deriv]) _ ⟨le_rfl, l⟩ _ ⟨l, le_rfl⟩ l

theorem height (h : hi < 8) (k : Φ ≤ (hi - 4) * (π / 8) + (fv a + fv b) / 2) : Ht (fs_height hi a b) Φ := by
  intro ψ p q
  --> ψ : ℝ;  p : |ψ| ≤ π / 2;  q : ψ ≤ Φ  ⊢ 1 + sin ψ ≤ ↑(fs_height hi a b) / 2 ^ 60
  rw [fs_height, if_neg (by omega)]
  --> ⊢ 1 + sin ψ ≤ ↑(fx_pos (fx_add (2 ^ 60 + 24) (fx_sin (fx_max (fx_min (fx_add (fx_diff (hi * 452751216129820178) 1811004864519280712) (fx_divn (fx_add a b) 2)) 1811004864519280710) (fx_diff 0 1811004864519280710))))) / 2 ^ 60
  generalize e : fx_max _ _ = z
  --> z : ℕ
  --> e : fx_max (fx_min (fx_add (fx_diff (hi * 452751216129820178) 1811004864519280712) (fx_divn (fx_add a b) 2)) 1811004864519280710) (fx_diff 0 1811004864519280710) = z
  --> ⊢ 1 + sin ψ ≤ ↑(fx_pos (fx_add (2 ^ 60 + 24) (fx_sin z))) / 2 ^ 60
  have := mulb (show |(hi - 4 : ℝ)| ≤ 4 by rify at h; abl [h, nn hi]) pi_near
  --> this : |(↑hi - 4) * (π / 8 - ↑452751216129820178 / 2 ^ 60 + 1 / 3 / 2 ^ 60)| ≤ 4 * (1 / 2 ^ 65)
  obtain ⟨u, v⟩ : ψ - wv 4 ≤ fv z ∧ |fv z| ≤ π / 2 := by
    rw [← e, fv_max, fv_min, @fv_small 1811004864519280710 (by norm_num), abs_le]
    refine ⟨le_max_of_le_left (le_min ?_ ?_), le_max_of_le_right ?_, max_le (min_le_of_right_le ?_) ?_⟩ <;> abl [this, pi_near, p, q, k, fv_divn (fx_add a b) 2]
  grw [← pos_ge, fv_add, fv_small (by norm_num)]
  --> ⊢ 1 + sin ψ ≤ ↑(2 ^ 60 + 24) / 2 ^ 60 + fv (fx_sin z)
  rcases le_total ψ (fv z) with c | c
  --> c : ψ ≤ fv z
  · abl [fv_sin z, sin_le_sin_of_le_of_le_pi_div_two (abs_le.1 p).1 (abs_le.1 v).2 c]
  --> c : fv z ≤ ψ
  abl [fv_sin z, u, (abs_sin_sub_sin_le _ _).trans_eq (abs_of_nonneg (sub_nonneg.2 c))]

theorem above (h : fs_above A (B + 1) c s Z ≠ 0) (p : 0 ≤ α) (q : α ≤ β) (t : β ≤ π / 2) (k : cos α ≤ wv c ∧ wv s ≤ sin α) :
    B + 1 < 2 ^ 29 ∧ 2 / 5 * (wv Z - 2) + (1 + (min A 1 : ℕ)) / 2 * (β - α) ≤ A * sin β - (B + 1) * cos β := by
  obtain ⟨a, -, b⟩ := (ite_ne_right_iff.1 h).1
  --> a : B + 1 < 2 ^ 29;  b : (B + 1) * c + 2 * Z / 5 < min A (2 ^ 63 / s) * s + 2 ^ 62 / 5
  grw [min_le_left, ← Nat.add_one_le_iff] at b
  --> b : (B + 1) * c + 2 * Z / 5 + 1 ≤ A * s + 2 ^ 62 / 5
  have e : 2 / 5 * (wv Z - 2) ≤ A * sin α - (B + 1) * cos α := by
    abl [Nat.cast_le (α := ℝ).2 b, ndiv (2 * Z) 5, ndiv (2 ^ 62) 5,
      mul_le_mul_of_nonneg_left k.1 (nn (B + 1)), mul_le_mul_of_nonneg_left k.2 (nn A)]
  have := mvt (fun t => ((hasDerivAt_sin t).const_mul (A : ℝ)).fun_sub ((hasDerivAt_cos t).const_mul (B + 1 : ℝ))) q ((1 + (min A 1 : ℕ)) / 2) fun ξ u v => by
    --> ξ : ℝ;  u : α < ξ;  v : ξ < β  ⊢ (1 + ↑(min A 1)) / 2 ≤ ↑A * cos ξ - (↑B + 1) * -sin ξ
    have s := sin_nonneg_of_nonneg_of_le_pi (p.trans u.le) (by lin [p, u, v, t])
    --> h : fs_above A (B + 1) c s✝ Z ≠ 0;  k : cos α ≤ ↑c / 2 ^ 60 ∧ ↑s✝ / 2 ^ 60 ≤ sin α
    --> b : (B + 1) * c + 2 * Z / 5 + 1 ≤ A * s✝ + 2 ^ 62 / 5;  s : 0 ≤ sin ξ
    have c := cos_nonneg_of_mem_Icc ⟨by lin [p, u, v, t], v.le.trans t⟩
    --> h : fs_above A (B + 1) c✝ s✝ Z ≠ 0;  k : cos α ≤ ↑c✝ / 2 ^ 60 ∧ ↑s✝ / 2 ^ 60 ≤ sin α
    --> b : (B + 1) * c✝ + 2 * Z / 5 + 1 ≤ A * s✝ + 2 ^ 62 / 5;  c : 0 ≤ cos ξ
    rcases A with _ | A <;> simp only [Nat.add_min_add_right _ 0, Nat.min_zero, Nat.zero_min] <;> push_cast at e ⊢
    --> h : fs_above 0 (B + 1) c✝ s✝ Z ≠ 0;  b : (B + 1) * c✝ + 2 * Z / 5 + 1 ≤ 0 * s✝ + 2 ^ 62 / 5
    --> e : 2 / 5 * (↑Z / 2 ^ 60 - 2) ≤ 0 * sin α - (↑B + 1) * cos α
    --> ⊢ (1 + 0) / 2 ≤ 0 * cos ξ - (↑B + 1) * -sin ξ
    · have k := cos_le_cos_of_nonneg_of_le_pi p (by lin [p, u, v, t]) u.le
      --> k : cos ξ ≤ cos α
      have : cos ξ ≤ 4 / 5 := by lin [e, k, nn Z, mul_nonneg (c.trans k) (nn B)]
      lin [mul_nonneg s (nn B), show 1 / 2 ≤ sin ξ from le_of_sq_le_sq (by grw [sin_sq, this]; norm_num) s]
    --> h : fs_above (A + 1) (B + 1) c✝ s✝ Z ≠ 0
    --> b : (B + 1) * c✝ + 2 * Z / 5 + 1 ≤ (A + 1) * s✝ + 2 ^ 62 / 5
    --> e : 2 / 5 * (↑Z / 2 ^ 60 - 2) ≤ (↑A + 1) * sin α - (↑B + 1) * cos α
    --> ⊢ (1 + 1) / 2 ≤ (↑A + 1) * cos ξ - (↑B + 1) * -sin ξ
    lin [mul_nonneg s (nn B), mul_nonneg c (nn A), cos_sq' ξ, mul_le_of_le_one_left s (sin_le_one ξ), mul_le_of_le_one_left c (cos_le_one ξ)]
  --> this : (1 + ↑(min A 1)) / 2 * (β - α) ≤ ↑A * sin β - (↑B + 1) * cos β - (↑A * sin α - (↑B + 1) * cos α)
  exact ⟨a, by lin [e, this]⟩

theorem leg_abs (H : Leg l φ u ψ) : |u| ≤ 1 ∧ (l ≠ .axis → |u| < π / 4) := by
  obtain rfl | ⟨k, rfl⟩ := Letter.isFlight_iff.1 H.1
  --> H : Leg Letter.axis φ u ψ  ⊢ |u| ≤ 1 ∧ (Letter.axis ≠ Letter.axis → |u| < π / 4)
  · simpa [H.eq] using Letter.abs_map_sub_dir_le H.1 φ ψ
  --> k : ℤ;  H : Leg (Letter.quad k) φ u ψ  ⊢ |u| ≤ 1 ∧ (Letter.quad k ≠ Letter.axis → |u| < π / 4)
  have {k φ u ψ} (H : Leg (.quad k) φ u ψ) : 0 < u + π / 4 := not_le.1 fun c => by
    --> H✝ : Leg (Letter.quad k✝) φ✝ u✝ ψ✝;  c : u + π / 4 ≤ 0  ⊢ False
    lin [sin_nonpos_of_nonpos_of_neg_pi_le c (by abl [H.abs_le, pi_gt_three]), leg_miss H, abs_lt.1 (r_eq ▸ abs_r_mul_sin_lt H.src)]
  refine ⟨?_, fun _ => abs_lt.2 ?_⟩ <;> abl [this H, this H.neg, pi_le_four]

theorem leg_fl (H : Leg l φ u ψ) (h : rank l ≤ hi ∧ (hi < 2147483648 ∨ rank l = 2147483648)) : Fl hi P u φ ψ := by
  obtain rfl | ⟨k, rfl⟩ := Letter.isFlight_iff.1 H.1 <;> rw [rank] at h
  --> H : Leg Letter.axis φ u ψ;  h : 2147483648 ≤ hi ∧ (hi < 2147483648 ∨ 2147483648 = 2147483648)
  · rw [Fl, if_neg h.1.not_gt]; /-> ⊢ u = Letter.axis.map φ ψ ∨ u ≤ 0 ∧ P -/ exact .inl H.eq
  --> k : ℤ;  H : Leg (Letter.quad k) φ u ψ
  --> h : max 9 (min 2147483639 (1073741824 + k).toNat) ≤ hi ∧ (hi < 2147483648 ∨ max 9 (min 2147483639 (1073741824 + k).toNat) = 2147483648)
  have p := abs_lt.1 ((leg_abs H).2 nofun)
  --> p : -(π / 4) < u ∧ u < π / 4
  have s := @sin_nonneg_of_mem_Icc (π / 4 + u) (by lin2 [p])
  --> s : 0 ≤ sin (π / 4 + u)
  have c := @cos_nonneg_of_mem_Icc (π / 4 + u) (by lin2 [p])
  --> c : 0 ≤ cos (π / 4 + u)
  have a := mul_le_mul_of_nonneg_right (Nat.cast_le.2 (show 1073741824 - hi ≤ (-k).toNat by omega)) s
  --> a : ↑(1073741824 - hi) * sin (π / 4 + u) ≤ ↑(-k).toNat * sin (π / 4 + u)
  have e := And.intro (And.intro (H.miss k rfl) (H.symm.miss k rfl)) (And.intro (missRes_other_end H.eq) H.le_sin)
  --> e : ((missRes k.toNat φ u ≤ 0 ∧ missRes (-k).toNat (-φ) (-u) ≤ 0) ∧ missRes k.toNat ψ u ≤ 0 ∧ missRes (-k).toNat (-ψ) (-u) ≤ 0) ∧ missRes k.toNat ψ u = missRes (-k).toNat (-φ) (-u) ∧ r * (1 + sin φ) ≤ sin (π / 4 + u)
  simp only [missRes_neg_eq] at e; simp only [missRes, r_eq] at e
  rw [Fl, if_pos (by omega)]
  --> ⊢ Qd (1073741824 - hi) (hi - 1073741824 + 1) (π / 4 + u) φ ψ
  exact ⟨by lin [p], fun _ => ⟨fun _ => by lin [e, a, mul_le_mul_of_nonneg_right (show (k.toNat + 1 : ℝ) ≤ (hi - 1073741824 + 1 : ℕ) by rw [← Nat.cast_succ, Nat.cast_le]; omega) c],
    fun _ => by lin [e, a], by lin [e, a]⟩⟩

theorem leg_wild (H : Leg l φ u ψ) (p : P) (d t : ℕ) (h : (t + d + l.par) % 2 = 1) : Fl (if t % 2 = 1 then 2147483648 else 2147483639) P (u - d * (π / 4)) φ ψ := by
  obtain ⟨a, b⟩ := leg_abs H
  --> a : |u| ≤ 1;  b : l ≠ Letter.axis → |u| < π / 4
  obtain rfl | d0 := eq_or_ne d 0
  --> h : (↑t + ↑0 + l.par) % 2 = 1
  --> ⊢ Fl (if t % 2 = 1 then 2147483648 else 2147483639) P (u - ↑0 * (π / 4)) φ ψ
  · rw [Nat.cast_zero, zero_mul, sub_zero]; refine leg_fl H ?_
    --> ⊢ (rank l ≤ if t % 2 = 1 then 2147483648 else 2147483639) ∧ (… < 2147483648 ∨ rank l = 2147483648)
    obtain ⟨-, ⟨c, d⟩ | ⟨c, d⟩⟩ := rank_mem H.1 <;> simp only [Letter.par, c, if_true, if_false] at h <;> om
  --> d0 : d ≠ 0
  have e (n : ℕ) (c : n < d + l.par - 1) : u + n * (π / 4) < d * (π / 4) := by
    have f n (h : n ≤ d) := mul_le_mul_of_nonneg_right (Nat.cast_le.2 h) pi_pos.le
    --> f : ∀ n ≤ d, ↑n * π ≤ ↑d * π
    rw [Letter.par] at c; split_ifs at c with k
    --> k : l = Letter.axis;  c : ↑n < ↑d + 0 - 1
    exacts [by abl [f (n + 2) (by omega), a, pi_gt_three], by lin [f (n + 1) (by omega) |> (Nat.cast_succ (R := ℝ) n ▸ ·), abs_lt.1 (b k)]]
  have q : l = .axis ∧ l.par = 0 ∨ l.par = 1 := by unfold Letter.par; /-> ⊢ l = Letter.axis ∧ (if l = Letter.axis then 0 else 1) = 0 ∨ (if l = Letter.axis then 0 else 1) = 1 -/ split <;> simp [*]
  split
  --> h✝ : t % 2 = 1  ⊢ Fl 2147483648 P (u - ↑d * (π / 4)) φ ψ
  · exact .inr ⟨by abl [e 0 (by omega)], p⟩
  --> h✝ : ¬t % 2 = 1  ⊢ Fl 2147483639 P (u - ↑d * (π / 4)) φ ψ
  have := mul_le_mul_of_nonneg_right (Nat.one_le_cast_iff_ne_zero.2 d0) pi_pos.le
  --> this : 1 * π ≤ ↑d * π
  refine ⟨by abl [this, a, pi_gt_three], fun c => ?_⟩
  --> c : 0 ≤ π / 4 + (u - ↑d * (π / 4))  ⊢ (long)
  have := mt (e 1) (not_lt.2 (by abl [c]))
  --> this : ¬↑1 < ↑d + l.par - 1  ⊢ (long)
  obtain ⟨rfl, q⟩ := q.resolve_right (by omega)
  --> H : Leg Letter.axis φ u ψ;  h : (↑t + ↑d + Letter.axis.par) % 2 = 1
  --> b : Letter.axis ≠ Letter.axis → |u| < π / 4
  --> e : ∀ (n : ℕ), ↑n < ↑d + Letter.axis.par - 1 → u + ↑n * (π / 4) < ↑d * (π / 4)
  --> q✝ : Letter.axis = Letter.axis ∧ Letter.axis.par = 0 ∨ Letter.axis.par = 1
  --> this : ¬↑1 < ↑d + Letter.axis.par - 1;  q : Letter.axis.par = 0  ⊢ (long)
  obtain rfl : d = 1 := by omega
  norm_num at c ⊢
  --> c : 0 ≤ u  ⊢ -cos u ≤ 2 / 5 * (sin φ - 1) ∧ -cos u ≤ 2 / 5 * (sin ψ - 1)
  have s := Letter.across_map H.1 φ ψ
  --> s : Letter.axis.across (Letter.axis.map φ ψ) = r * (sin φ + sin ψ)
  rw [← H.eq, Letter.across_axis, r_eq] at s
  --> s : sin u = 2 / 5 * (sin φ + sin ψ)
  lin [s, sin_le_one φ, sin_le_one ψ, cos_sq' u, mul_le_of_le_one_left (sin_nonneg_of_nonneg_of_le_pi c (by abl [a, pi_gt_three])) (sin_le_one u),
    mul_le_of_le_one_left (cos_pos_of_le_one a).le (cos_le_one u)]

theorem lt_pos (h : a < fx_pos b) : wv (a + 1) ≤ fv b := by
  have := Nat.cast_le (α := ℝ).2 (Nat.add_one_le_of_lt h)
  --> this : ↑(a + 1) ≤ ↑(fx_pos b)
  have p := nn a
  --> p : 0 ≤ ↑a
  rw [cast_fx_pos] at this; push_cast at this ⊢; clear h; /-> this : ↑a + 1 ≤ 2 ^ 60 * max (fv b) 0  ⊢ (↑a + 1) / 2 ^ 60 ≤ fv b -/ grind

theorem trig_near (h : |fv a - α| ≤ wv 1) : (cos α ≤ wv (fx_pos (fx_cos a) + 17) ∧ (0 ≤ sin α → wv (fx_pos (fx_sin a) - 17) ≤ sin α)) ∧ sin α ≤ wv (fx_pos (fx_sin a) + 17) := by
  have s : |fv (fx_sin a) - sin α| ≤ wv 17 := by abl [fv_sin a, (abs_sin_sub_sin_le _ _).trans h]
  exact ⟨⟨by abl [pos_ge (fx_cos a), fv_cos a, (abs_cos_sub_cos_le _ _).trans h], fun p => (@Ap.pm 0 _ _ _ p (pos_near s p)).2⟩, by abl [pos_ge (fx_sin a), s]⟩

theorem holds_lt (H : Fl hi P u φ ψ) (p : P → 2 ^ 61 ≤ Za + Zb) (m : 0 < M) (f : Up φ M Za) (g : Up ψ M Zb) : fs_holds hi V W Za Zb ≠ 0 → u < fv V + M := by
  obtain ⟨⟨φ', f, f'⟩, ψ', g, g'⟩ := And.intro f g
  --> φ' : ℝ;  f : |φ - φ'| ≤ M;  f' : 1 + sin φ' ≤ ↑Za / 2 ^ 60;  ψ' : ℝ;  g : |ψ - ψ'| ≤ M
  --> g' : 1 + sin ψ' ≤ ↑Zb / 2 ^ 60
  unlet fs_holds; clear ell_ e_
  --> a : ℕ;  a_ : a = if hi < 2147483648 then fx_add V 905502432259640355 else V;  s : ℕ
  --> s_ : s = fx_sin a;  c : ℕ;  c_ : c = fx_pos (fx_cos a) + 17;  A : ℕ;  A_ : A = 1073741824 - hi;  B : ℕ
  --> B_ : B = if hi < 2147483648 then hi - 1073741824 + 1 else 0;  e ell : ℕ  ⊢ (long)
  simp only [← not_lt (b := 2147483648), ite_not]
  by_cases q : hi < 2147483648 <;> simp only [Fl, q, if_true, if_false] at H a_ B_ ⊢ <;> intro h
  swap
  --> q : ¬hi < 2147483648;  H : u = Letter.axis.map φ ψ ∨ u ≤ 0 ∧ P;  a_ : a = V;  B_ : B = 0
  --> h : (if 2 ^ 60 ≤ fx_pos V then 1 else if fx_mag V ≤ 2 ^ 60 ∧ 2 * (Za + Zb) / 5 + 16 < fx_pos (fx_add (2 ^ 62 / 5) s) then ell else 0) ≠ 0
  · have b φ ψ := Letter.abs_map_sub_dir_le (l := .axis) rfl φ ψ
    --> b : ∀ (φ ψ : ℝ), |Letter.axis.map φ ψ - Letter.axis.dir| ≤ 1
    simp only [Letter.dir_axis, sub_zero] at b
    --> b : ∀ (φ ψ : ℝ), |Letter.axis.map φ ψ| ≤ 1
    split_ifs at h with c d
    --> c_ : c✝ = fx_pos (fx_cos a) + 17;  c : 2 ^ 60 ≤ fx_pos V;  h : 1 ≠ 0
    · have := lt_pos (a := 1152921504606846975) c
      --> this : ↑(1152921504606846975 + 1) / 2 ^ 60 ≤ fv V
      rcases H with H | ⟨H, -⟩ <;> abl [H, this, m, b φ ψ]
    swap; /-> c_ : c✝ = fx_pos (fx_cos a) + 17;  c : ¬2 ^ 60 ≤ fx_pos V;  d : ¬(fx_mag V ≤ 2 ^ 60 ∧ 2 * (Za + Zb) / 5 + 16 < fx_pos (fx_add (2 ^ 62 / 5) s));  h : 0 ≠ 0 -/ contradiction
    --> c_ : c✝ = fx_pos (fx_cos a) + 17;  c : ¬2 ^ 60 ≤ fx_pos V
    --> d : fx_mag V ≤ 2 ^ 60 ∧ 2 * (Za + Zb) / 5 + 16 < fx_pos (fx_add (2 ^ 62 / 5) s);  h : ell ≠ 0
    have v := Nat.cast_le (α := ℝ).2 d.1
    --> v : ↑(fx_mag V) ≤ ↑(2 ^ 60)
    have k t (h : |t| ≤ 1) (k : sin t ≤ 2 / 5 * (wv (Za + Zb) - 2)) : t ≤ fv V := (strictMonoOn_sin.le_iff_le (abs_le.1 (by abl [h, pi_gt_three])) (abs_le.1 (by abl [v, ab (fv V), pi_gt_three]))).1 <| by
      --> t : ℝ;  h : |t| ≤ 1;  k : sin t ≤ 2 / 5 * (↑(Za + Zb) / 2 ^ 60 - 2)  ⊢ sin t ≤ sin (fv V)
      subst s_; rw [a_] at d; /-> d : fx_mag V ≤ 2 ^ 60 ∧ 2 * (Za + Zb) / 5 + 16 < fx_pos (fx_add (2 ^ 62 / 5) (fx_sin V)) -/ abl [lt_pos d.2, k, fv_sin V, ndiv (2 * (Za + Zb)) 5, ndiv (2 ^ 62) 5, @fv_small (2 ^ 62 / 5) (by norm_num)]
    rcases H with H | ⟨H, t⟩
    --> H : u = Letter.axis.map φ ψ
    · have := Letter.axis.abs_map_sub_le f g
      --> this : |Letter.axis.map φ ψ - Letter.axis.map φ' ψ'| ≤ (if Letter.axis.isFlight = true then 4 / 5 / Letter.axis.size else 1) * M
      rw [if_pos (by rfl), Letter.size_axis] at this
      --> this : |Letter.axis.map φ ψ - Letter.axis.map φ' ψ'| ≤ 4 / 5 / 1 * M
      abl [H, m, this, k _ (b φ' ψ') (by rw [← Letter.across_axis, Letter.across_map rfl, r_eq]; /-> ⊢ 2 / 5 * (sin φ' + sin ψ') ≤ 2 / 5 * (↑(Za + Zb) / 2 ^ 60 - 2) -/ abl [f', g'])]
    --> H : u ≤ 0;  t : P
    lin [H, m, k 0 (by simp) (by abl [sin_zero, Nat.cast_le (α := ℝ).2 (p t)])]
  --> q : hi < 2147483648;  H : Qd (1073741824 - hi) (hi - 1073741824 + 1) (π / 4 + u) φ ψ
  --> a_ : a = fx_add V 905502432259640355;  B_ : B = hi - 1073741824 + 1
  --> h : (if 2 ^ 60 ≤ fx_pos V then 1 else if 905502432259640355 < fx_pos V then 1 else if 905502432259640355 < fx_mag V then 0 else if fs_above (A + 1) B c (fx_pos s - 17) (Za + Zb) = 1 then ell else if A ≠ 0 ∧ fs_above (A - 1) 1 c (fx_pos s - 17) 0 = 1 then 1 else fs_above A 1 c (fx_pos s - 17) (min Za Zb)) ≠ 0
  --> ⊢ u < fv V + M
  rw [← A_, ← B_] at H
  --> H : Qd A B (π / 4 + u) φ ψ
  by_contra! w
  --> w : fv V + M ≤ u  ⊢ False
  have v : ¬905502432259640355 < fx_pos V := fun c => by abl [lt_pos c, H.1, w, m, pi_near]
  rw [if_neg (by clear * - v; omega), if_neg v, ite_ne_left_iff] at h
  --> h : ¬905502432259640355 < fx_mag V ∧ 0 ≠ …
  have a0 : 0 ≤ π / 4 + fv V := by abl [Nat.cast_le (α := ℝ).2 (not_lt.1 h.1), ab (fv V), pi_near]
  have t := (@trig_near a (π / 4 + fv V) (by rw [a_]; abl [pi_near, @fv_small 905502432259640355 (by norm_num)])).1
  --> t : cos (π / 4 + fv V) ≤ ↑(fx_pos (fx_cos a) + 17) / 2 ^ 60 ∧ (0 ≤ sin (π / 4 + fv V) → ↑(fx_pos (fx_sin a) - 17) / 2 ^ 60 ≤ sin (π / 4 + fv V))
  rw [← c_, ← s_] at t
  --> t : cos (π / 4 + fv V) ≤ ↑c / 2 ^ 60 ∧ (0 ≤ sin (π / 4 + fv V) → ↑(fx_pos s - 17) / 2 ^ 60 ≤ sin (π / 4 + fv V))
  have k {A B Z} h := @above _ _ A B Z _ _ h a0 (by lin [w, m]) H.1 ⟨t.1, t.2 (sin_nonneg_of_nonneg_of_le_pi a0 (by lin [a0, H.1, w, m]))⟩
  --> k : ∀ {A B Z : ℕ}, fs_above A (B + 1) c (fx_pos s - 17) Z ≠ 0 → B + 1 < 2 ^ 29 ∧ 2 / 5 * (↑Z / 2 ^ 60 - 2) + (1 + ↑(min A 1)) / 2 * (π / 4 + u - (π / 4 + fv V)) ≤ ↑A * sin (π / 4 + u) - (↑B + 1) * cos (π / 4 + u)
  obtain ⟨h1, h2, h3⟩ := H.2 (by lin [w, m, a0])
  --> h1 : B < 2 ^ 29 → (↑A + 1) * sin (π / 4 + u) - ↑B * cos (π / 4 + u) ≤ 2 / 5 * (sin φ + sin ψ)
  --> h2 : A ≠ 0 → (↑A - 1) * sin (π / 4 + u) - cos (π / 4 + u) ≤ -(4 / 5)
  --> h3 : ↑A * sin (π / 4 + u) - cos (π / 4 + u) ≤ 2 / 5 * (sin φ - 1) ∧ ↑A * sin (π / 4 + u) - cos (π / 4 + u) ≤ 2 / 5 * (sin ψ - 1)
  have z := And.intro (And.intro ((abs_sin_sub_sin_le _ _).trans f) ((abs_sin_sub_sin_le _ _).trans g)) (And.intro (And.intro f' g') (And.intro w m))
  --> z : (|sin φ - sin φ'| ≤ M ∧ |sin ψ - sin ψ'| ≤ M) ∧ (1 + sin φ' ≤ ↑Za / 2 ^ 60 ∧ 1 + sin ψ' ≤ ↑Zb / 2 ^ 60) ∧ fv V + M ≤ u ∧ 0 < M
  have y A := mul_nonneg (nn (min A 1)) (show 0 ≤ u - fv V by lin [w, m])
  --> y : ∀ (A : ℕ), 0 ≤ ↑(min A 1) * (u - fv V)
  replace h := h.2.symm
  --> h : (if … then ell else …) ≠ 0
  subst B_; split_ifs at h with c d
  --> c_ : c✝ = fx_pos (fx_cos a) + 17
  --> t : cos (π / 4 + fv V) ≤ ↑c✝ / 2 ^ 60 ∧ (0 ≤ sin (π / 4 + fv V) → ↑(fx_pos s - 17) / 2 ^ 60 ≤ sin (π / 4 + fv V))
  --> k : ∀ {A B Z : ℕ}, fs_above A (B + 1) c✝ (fx_pos s - 17) Z ≠ 0 → …
  --> H : Qd A (hi - 1073741824 + 1) (π / 4 + u) φ ψ
  --> h1 : hi - 1073741824 + 1 < 2 ^ 29 → (↑A + 1) * sin (π / 4 + u) - ↑(hi - 1073741824 + 1) * cos (π / 4 + u) ≤ 2 / 5 * (sin φ + sin ψ)
  --> c : fs_above (A + 1) (hi - 1073741824 + 1) c✝ (fx_pos s - 17) (Za + Zb) = 1;  h : ell ≠ 0
  · have := k (c.trans_ne one_ne_zero)
    --> this : hi - 1073741824 + 1 < 2 ^ 29 ∧ 2 / 5 * (↑(Za + Zb) / 2 ^ 60 - 2) + (1 + ↑(min (A + 1) 1)) / 2 * (π / 4 + u - (π / 4 + fv V)) ≤ ↑(A + 1) * sin (π / 4 + u) - (↑(hi - 1073741824) + 1) * cos (π / 4 + u)
    rw [min_eq_right le_add_self] at this; /-> this : hi - 1073741824 + 1 < 2 ^ 29 ∧ 2 / 5 * (↑(Za + Zb) / 2 ^ 60 - 2) + (1 + ↑1) / 2 * (π / 4 + u - (π / 4 + fv V)) ≤ … -/ abl [this.2, h1 this.1, z]
  --> c_ : c✝ = fx_pos (fx_cos a) + 17
  --> t : cos (π / 4 + fv V) ≤ ↑c✝ / 2 ^ 60 ∧ (0 ≤ sin (π / 4 + fv V) → ↑(fx_pos s - 17) / 2 ^ 60 ≤ sin (π / 4 + fv V))
  --> k : ∀ {A B Z : ℕ}, fs_above A (B + 1) c✝ (fx_pos s - 17) Z ≠ 0 → …
  --> H : Qd A (hi - 1073741824 + 1) (π / 4 + u) φ ψ
  --> h1 : hi - 1073741824 + 1 < 2 ^ 29 → (↑A + 1) * sin (π / 4 + u) - ↑(hi - 1073741824 + 1) * cos (π / 4 + u) ≤ 2 / 5 * (sin φ + sin ψ)
  --> c : ¬fs_above (A + 1) (hi - 1073741824 + 1) c✝ (fx_pos s - 17) (Za + Zb) = 1
  --> d : A ≠ 0 ∧ fs_above (A - 1) 1 c✝ (fx_pos s - 17) 0 = 1;  h : 1 ≠ 0
  · have := (k (d.2.trans_ne one_ne_zero)).2
    --> this : 2 / 5 * (↑0 / 2 ^ 60 - 2) + (1 + ↑(min (A - 1) 1)) / 2 * (π / 4 + u - (π / 4 + fv V)) ≤ ↑(A - 1) * sin (π / 4 + u) - (↑0 + 1) * cos (π / 4 + u)
    rw [Nat.cast_pred (Nat.pos_of_ne_zero d.1)] at this; /-> this : … ≤ (↑A - 1) * sin (π / 4 + u) - (↑0 + 1) * cos (π / 4 + u) -/ abl [this, h2 d.1, y (A - 1), w, m]
  --> c_ : c✝ = fx_pos (fx_cos a) + 17
  --> t : cos (π / 4 + fv V) ≤ ↑c✝ / 2 ^ 60 ∧ (0 ≤ sin (π / 4 + fv V) → ↑(fx_pos s - 17) / 2 ^ 60 ≤ sin (π / 4 + fv V))
  --> k : ∀ {A B Z : ℕ}, fs_above A (B + 1) c✝ (fx_pos s - 17) Z ≠ 0 → …
  --> H : Qd A (hi - 1073741824 + 1) (π / 4 + u) φ ψ
  --> h1 : hi - 1073741824 + 1 < 2 ^ 29 → (↑A + 1) * sin (π / 4 + u) - ↑(hi - 1073741824 + 1) * cos (π / 4 + u) ≤ 2 / 5 * (sin φ + sin ψ)
  --> c : ¬fs_above (A + 1) (hi - 1073741824 + 1) c✝ (fx_pos s - 17) (Za + Zb) = 1
  --> d : ¬(A ≠ 0 ∧ fs_above (A - 1) 1 c✝ (fx_pos s - 17) 0 = 1)
  --> h : fs_above A 1 c✝ (fx_pos s - 17) (min Za Zb) ≠ 0
  have := (k h).2
  --> this : 2 / 5 * (↑(min Za Zb) / 2 ^ 60 - 2) + (1 + ↑(min A 1)) / 2 * (π / 4 + u - (π / 4 + fv V)) ≤ ↑A * sin (π / 4 + u) - (↑0 + 1) * cos (π / 4 + u)
  rcases min_choice Za Zb with c | c <;> rw [c] at this <;> abl [this, h3, y A, z]

theorem holds_ell (H : Leg l φ u ψ) (h : rank l ≤ hi ∧ (hi < 2147483648 ∨ rank l = 2147483648)) (v : u ≤ fv V) (w : -u ≤ fv W) :
    1 < fs_holds hi V W Za Zb → wv Za - 1 - sin φ + (wv Zb - 1 - sin ψ) ≤ fs_holds hi V W Za Zb / 2 ^ 32 * (fv V - u) := by
  have f := leg_fl (P := False) H h
  --> f : Fl hi False u φ ψ
  unlet fs_holds
  --> a : ℕ;  a_ : a = if hi < 2147483648 then fx_add V 905502432259640355 else V;  s : ℕ
  --> s_ : s = fx_sin a;  c : ℕ;  c_ : c = fx_pos (fx_cos a) + 17;  A : ℕ;  A_ : A = 1073741824 - hi;  B : ℕ
  --> B_ : B = if hi < 2147483648 then hi - 1073741824 + 1 else 0;  e : ℕ;  e_ : e = fx_pos (fx_add V W)
  --> ell : ℕ;  ell_ : ell = (A + 1) * ((c + e) / 107374182 + 2) + B * ((fx_pos s + 17 + e) / 107374182 + 2)
  --> ⊢ (long)
  have d := sub_nonneg.2 v
  --> d : 0 ≤ fv V - u  ⊢ (long)
  have T {α : ℝ} {c : ℕ} (h : cos (α + fv V) ≤ wv c) : sin (α + fv V) - sin (α + u) ≤ 2 / 5 * ((c + e) / 107374182 + 2 : ℕ) / 2 ^ 32 * (fv V - u) := by
    have := sin_taylor (α + fv V) (u - fv V)
    --> this : |sin (α + fv V + (u - fv V)) - sin (α + fv V) - (u - fv V) * cos (α + fv V)| ≤ (u - fv V) ^ 2 / 2
    rw [add_add_sub_cancel] at this
    --> this : |sin (α + u) - sin (α + fv V) - (u - fv V) * cos (α + fv V)| ≤ (u - fv V) ^ 2 / 2
    refine le_trans (by abl [this, sq_nonneg (u - fv V)]) (mul_le_mul_of_nonneg_right (show cos (α + fv V) + (fv V - u) ≤ _ by
      abl [h, w, e_ ▸ pos_ge _, ndiv (c + e) 107374182, nn c, nn e]) d)
  simp only [← not_lt (b := 2147483648), ite_not]
  by_cases q : hi < 2147483648 <;> simp only [Fl, q, if_true, if_false, and_false, or_false] at f a_ B_ ⊢ <;> split_ifs <;> (try exact fun h => absurd h (by decide)) <;> intro z
  --> q : hi < 2147483648;  f : Qd (1073741824 - hi) (hi - 1073741824 + 1) (π / 4 + u) φ ψ
  --> a_ : a = fx_add V 905502432259640355;  B_ : B = hi - 1073741824 + 1;  h✝³ : ¬2 ^ 60 ≤ fx_pos V
  --> h✝² : ¬905502432259640355 < fx_pos V;  h✝¹ : ¬905502432259640355 < fx_mag V
  --> h✝ : fs_above (A + 1) B c (fx_pos s - 17) (Za + Zb) = 1;  z : 1 < ell
  --> ⊢ ↑Za / 2 ^ 60 - 1 - sin φ + (↑Zb / 2 ^ 60 - 1 - sin ψ) ≤ ↑ell / 2 ^ 32 * (fv V - u)
  · rename_i p c
    --> c_ : c✝ = fx_pos (fx_cos a) + 17
    --> ell_ : ell = (A + 1) * ((c✝ + e) / 107374182 + 2) + B * ((fx_pos s + 17 + e) / 107374182 + 2)
    --> p : ¬905502432259640355 < fx_mag V;  c : fs_above (A + 1) B c✝ (fx_pos s - 17) (Za + Zb) = 1
    replace p := And.intro (Nat.cast_le (α := ℝ).2 (not_lt.1 p)) (And.intro (ab (fv V)) pi_near)
    --> p : ↑(fx_mag V) ≤ ↑905502432259640355 ∧ |fv V| ≤ |fv V| ∧ |π / 8 - ↑452751216129820178 / 2 ^ 60 + 1 / 3 / 2 ^ 60| ≤ 1 / 2 ^ 65
    have a0 : 0 ≤ π / 4 + fv V := by abl [p]
    have t := @trig_near a (π / 4 + fv V) (by rw [a_]; /-> ⊢ |fv (fx_add V 905502432259640355) - (π / 4 + fv V)| ≤ ↑1 / 2 ^ 60 -/ abl [pi_near, @fv_small 905502432259640355 (by norm_num)])
    --> t : (cos (π / 4 + fv V) ≤ ↑(fx_pos (fx_cos a) + 17) / 2 ^ 60 ∧ (0 ≤ sin (π / 4 + fv V) → ↑(fx_pos (fx_sin a) - 17) / 2 ^ 60 ≤ sin (π / 4 + fv V))) ∧ sin (π / 4 + fv V) ≤ ↑(fx_pos (fx_sin a) + 17) / 2 ^ 60
    rw [← c_, ← s_] at t; rw [← A_] at f; subst B_
    --> f : Qd A (hi - 1073741824 + 1) (π / 4 + u) φ ψ
    --> t : (cos (π / 4 + fv V) ≤ ↑c✝ / 2 ^ 60 ∧ (0 ≤ sin (π / 4 + fv V) → ↑(fx_pos s - 17) / 2 ^ 60 ≤ sin (π / 4 + fv V))) ∧ sin (π / 4 + fv V) ≤ ↑(fx_pos s + 17) / 2 ^ 60
    --> ell_ : ell = (A + 1) * ((c✝ + e) / 107374182 + 2) + (hi - 1073741824 + 1) * ((fx_pos s + 17 + e) / 107374182 + 2)
    --> c : fs_above (A + 1) (hi - 1073741824 + 1) c✝ (fx_pos s - 17) (Za + Zb) = 1
    obtain ⟨b, k⟩ := above (c.trans_ne one_ne_zero) a0 le_rfl (by abl [p]) ⟨t.1.1, t.1.2 (sin_nonneg_of_nonneg_of_le_pi a0 (by abl [p]))⟩
    --> b : hi - 1073741824 + 1 < 2 ^ 29
    --> k : 2 / 5 * (↑(Za + Zb) / 2 ^ 60 - 2) + (1 + ↑(min (A + 1) 1)) / 2 * (π / 4 + fv V - (π / 4 + fv V)) ≤ ↑(A + 1) * sin (π / 4 + fv V) - (↑(hi - 1073741824) + 1) * cos (π / 4 + fv V)
    have := @T (π / 4 - π / 2)
    --> this : ∀ {c : ℕ}, cos (π / 4 - π / 2 + fv V) ≤ ↑c / 2 ^ 60 → sin (π / 4 - π / 2 + fv V) - sin (π / 4 - π / 2 + u) ≤ 2 / 5 * ↑((c + e) / 107374182 + 2) / 2 ^ 32 * (fv V - u)
    simp only [sub_add_eq_add_sub, cos_sub_pi_div_two, sin_sub_pi_div_two] at this
    --> this : ∀ {c : ℕ}, sin (π / 4 + fv V) ≤ ↑c / 2 ^ 60 → -cos (π / 4 + fv V) - -cos (π / 4 + u) ≤ …
    rw [ell_]; abl [k, mul_le_mul_of_nonneg_left (T t.1.1) (nn (A + 1)), mul_le_mul_of_nonneg_left (this t.2) (nn (hi - 1073741824 + 1)),
      (f.2 (by lin [abs_lt.1 ((leg_abs H).2 (by rintro rfl; exact q.not_ge h.1))])).1 b]
  --> q : hi < 2147483648;  f : Qd (1073741824 - hi) (hi - 1073741824 + 1) (π / 4 + u) φ ψ
  --> a_ : a = fx_add V 905502432259640355;  B_ : B = hi - 1073741824 + 1;  h✝⁴ : ¬2 ^ 60 ≤ fx_pos V
  --> h✝³ : ¬905502432259640355 < fx_pos V;  h✝² : ¬905502432259640355 < fx_mag V
  --> h✝¹ : ¬fs_above (A + 1) B c (fx_pos s - 17) (Za + Zb) = 1
  --> h✝ : ¬(A ≠ 0 ∧ fs_above (A - 1) 1 c (fx_pos s - 17) 0 = 1)
  --> z : 1 < fs_above A 1 c (fx_pos s - 17) (min Za Zb)
  --> ⊢ … ≤ ↑(fs_above A 1 c (fx_pos s - 17) (min Za Zb)) / 2 ^ 32 * (fv V - u)
  · exact absurd z (by clear * -; unfold fs_above; /-> ⊢ ¬1 < if 1 < 2 ^ 29 ∧ 1 * (c / 2 ^ 30) < 2 ^ 32 ∧ 1 * c + 2 * min Za Zb / 5 < min A (2 ^ 63 / (fx_pos s - 17)) * (fx_pos s - 17) + 2 ^ 62 / 5 then 1 else 0 -/ om)
  --> q : ¬hi < 2147483648;  f : u = Letter.axis.map φ ψ;  a_ : a = V;  B_ : B = 0
  --> h✝¹ : ¬2 ^ 60 ≤ fx_pos V
  --> h✝ : fx_mag V ≤ 2 ^ 60 ∧ 2 * (Za + Zb) / 5 + 16 < fx_pos (fx_add (2 ^ 62 / 5) s);  z : 1 < ell
  --> ⊢ ↑Za / 2 ^ 60 - 1 - sin φ + (↑Zb / 2 ^ 60 - 1 - sin ψ) ≤ ↑ell / 2 ^ 32 * (fv V - u)
  rename_i p
  --> p : fx_mag V ≤ 2 ^ 60 ∧ 2 * (Za + Zb) / 5 + 16 < fx_pos (fx_add (2 ^ 62 / 5) s)
  have t := @T 0 c (c_ ▸ (trig_near (by simp [a_])).1.1)
  --> t : sin (0 + fv V) - sin (0 + u) ≤ 2 / 5 * ↑((c + e) / 107374182 + 2) / 2 ^ 32 * (fv V - u)
  have k := Letter.across_map (l := .axis) rfl φ ψ
  --> k : Letter.axis.across (Letter.axis.map φ ψ) = r * (sin φ + sin ψ)
  rw [← f, Letter.across_axis, r_eq] at k; rw [zero_add, zero_add] at t; rw [s_, a_] at p; rw [ell_, B_]
  --> p : fx_mag V ≤ 2 ^ 60 ∧ 2 * (Za + Zb) / 5 + 16 < fx_pos (fx_add (2 ^ 62 / 5) (fx_sin V))
  --> t : sin (fv V) - sin u ≤ 2 / 5 * ↑((c + e) / 107374182 + 2) / 2 ^ 32 * (fv V - u)
  --> k : sin u = 2 / 5 * (sin φ + sin ψ)
  --> ⊢ … ≤ ↑((A + 1) * ((c + e) / 107374182 + 2) + 0 * ((fx_pos s + 17 + e) / 107374182 + 2)) / 2 ^ 32 * (fv V - u)
  abl [lt_pos p.2, k, t, mul_nonneg (nn (A * ((c + e) / 107374182 + 2))) d, fv_sin V, ndiv (2 * (Za + Zb)) 5, ndiv (2 ^ 62) 5, @fv_small (2 ^ 62 / 5) (by norm_num)]

theorem wedge (h : Ht Z (φ + (D + E) / 2)) (p : |φ| < π / 2) (d : 0 ≤ D) (e : 0 ≤ E) (w : 1 - sin φ ≤ wv W)
    (k : 1 < L → wv Z - 1 - sin φ + y / 2 ^ 32 * D ≤ L / 2 ^ 32 * D) : fs_wedge y L Z W / 2 ^ 32 * E ≤ wv Z - 1 - sin φ := by
  unlet fs_wedge
  --> C : ℕ;  C_ : C = fs_cos 0 (max Z W - 2 ^ 60) / 2 ^ 29
  --> ⊢ ↑(C * 2 ^ 32 / (2 ^ 32 - if L < y + 2 ^ 31 then 0 else C * 2 ^ 32 / (L - y))) / 2 ^ 32 * E ≤ ↑Z / 2 ^ 60 - 1 - sin φ
  have l : φ ≤ φ + (D + E) / 2 := by lin [d, e]
  have z : 0 ≤ wv Z - 1 - sin φ := by lin [h φ p.le l]
  have a : C / 2 ^ 32 * (D + E) ≤ wv Z - 1 - sin φ := by
    obtain ⟨A, c, u⟩ : ∃ A, C = fs_cos 0 A / 2 ^ 29 ∧ Z ≤ A + 2 ^ 60 ∧ W ≤ A + 2 ^ 60 := ⟨_, C_, by omega⟩
    grw [show C / 2 ^ 32 ≤ √(1 - (wv A) ^ 2) / 2 by abl [c ▸ ndiv _ _, le_zero.1 (Ap.cos (.nat A)).2]]
    --> ⊢ √(1 - (↑A / 2 ^ 60) ^ 2) / 2 * (D + E) ≤ ↑Z / 2 ^ 60 - 1 - sin φ
    rify at u; rw [abs_lt] at p
    --> p : -(π / 2) < φ ∧ φ < π / 2;  u : ↑Z ≤ ↑A + 2 ^ 60 ∧ ↑W ≤ ↑A + 2 ^ 60
    rcases le_or_gt 1 (wv A) with c | c
    --> c : 1 ≤ ↑A / 2 ^ 60
    · simpa only [sqrt_eq_zero'.2 (sub_nonpos.2 (one_le_pow₀ c)), zero_div, zero_mul]
    --> c : ↑A / 2 ^ 60 < 1
    have q : φ + (D + E) / 2 < π / 2 := not_le.1 fun q => by lin [h _ (by abl [p]) q, sin_pi_div_two, u, c]
    lin [h _ (by abl [p, q, l]) le_rfl, mvt hasDerivAt_sin l √(1 - (wv A) ^ 2) fun t a b => by
      --> t : ℝ;  a : φ < t;  b : t < φ + (D + E) / 2  ⊢ √(1 - (↑A / 2 ^ 60) ^ 2) ≤ cos t
      rw [cos_eq_sqrt_one_sub_sin_sq (p.1.trans a).le (b.trans q).le]
      --> ⊢ √(1 - (↑A / 2 ^ 60) ^ 2) ≤ √(1 - sin t ^ 2)
      exact sqrt_le_sqrt (sub_le_sub_left (sq_le_sq' (by lin [u, w, sin_le_sin_of_le_of_le_pi_div_two p.1.le (b.trans q).le a.le]) (by lin [u, h t (by abl [a, b, p, q]) b.le])) _)]
  generalize T : (if L < _ then _ else _) = t
  --> t : ℕ;  T : (if L < y + 2 ^ 31 then 0 else C * 2 ^ 32 / (L - y)) = t
  --> ⊢ ↑(C * 2 ^ 32 / (2 ^ 32 - t)) / 2 ^ 32 * E ≤ ↑Z / 2 ^ 60 - 1 - sin φ
  generalize wv Z - 1 - sin φ = F at *
  --> F : ℝ;  k : 1 < L → F + ↑y / 2 ^ 32 * D ≤ ↑L / 2 ^ 32 * D;  z : 0 ≤ F;  a : ↑C / 2 ^ 32 * (D + E) ≤ F
  --> ⊢ ↑(C * 2 ^ 32 / (2 ^ 32 - t)) / 2 ^ 32 * E ≤ F
  have b : t * F ≤ C * D := by
    rw [← T]; split_ifs with c
    --> c : L < y + 2 ^ 31  ⊢ ↑0 * F ≤ ↑C * D
    · simp; /-> ⊢ 0 ≤ ↑C * D -/ positivity
    --> c : ¬L < y + 2 ^ 31  ⊢ ↑(C * 2 ^ 32 / (L - y)) * F ≤ ↑C * D
    have : 0 < L - y := by omega
    grw [Nat.cast_div_le, show F ≤ (L - y : ℕ) / 2 ^ 32 * D by rw [Nat.cast_sub (by omega)]; /-> ⊢ F ≤ (↑L - ↑y) / 2 ^ 32 * D -/ lin [k (by omega)]]
    --> ⊢ ↑(C * 2 ^ 32) / ↑(L - y) * (↑(L - y) / 2 ^ 32 * D) ≤ ↑C * D
    exact le_of_eq (by push_cast; /-> ⊢ ↑C * 4294967296 / ↑(L - y) * (↑(L - y) / 2 ^ 32 * D) = ↑C * D -/ field)
  rcases (2 ^ 32 - t).eq_zero_or_pos with c | c
  --> c : 2 ^ 32 - t = 0
  · rw [c]; /-> ⊢ ↑(C * 2 ^ 32 / 0) / 2 ^ 32 * E ≤ F -/ simpa
  --> c : 2 ^ 32 - t > 0
  grw [Nat.cast_div_le, div_right_comm, div_mul_eq_mul_div, div_le_iff₀ (Nat.cast_pos.2 c), ← nsub]; /-> ⊢ ↑(C * 2 ^ 32) / 2 ^ 32 * E ≤ F * (↑(2 ^ 32) - ↑t) -/ abl [a, b]

def gap (i : ℕ) (x : Ray) (k : ℕ) : ℕ := fs_hi (fs_at i (2 * (k + 1))) - rank (ltr (TT^[k] x) 1)
/-- A flight with an arbitrary letter makes up for the turn next to it. -/
def vv (i : ℕ) (x : Ray) (k : ℕ) : ℝ := uOf (TT^[k] x) - (if fs_at i (2 * k + 1) = 6442450944 then gap i x (k - 1) else 0 : ℕ) * (π / 4)

structure Half (i : ℕ) (x : Ray) (V W Z L : ℕ → ℕ) : Prop where
  valid : Valid i
  ok : Ok x
  on : On i x
  Z_ k : Z k = if k = 0 ∨ NN i ≤ k then 2 ^ 61 else fs_height (fs_hi (fs_at i (2 * k))) (V (k - 1)) (V k)
  L_ k : L k = fs_flight i k (V k) (W k) (Z k) (Z (k + 1))
  ne : ∀ k < NN i, L k ≠ 0

theorem Valid.tame (v : Valid i) (h : In i (2 * k + 1) l) (f : l.isFlight) (c : fs_at i (2 * k + 1) ≠ 6442450944) : letI hi := fs_hi (fs_at i (2 * k + 1))
    (rank l ≤ hi ∧ (hi < 2147483648 ∨ rank l = 2147483648)) ∧ l.par + hi / 2147483648 = 1 := by
  have := And.intro (v.shp (2 * k + 1)) (span_eq (fs_at i (2 * k + 1)))
  --> this : (2 ≤ NN i ∧ Shp (NN i) (2 * k + 1) (fs_lo (fs_at i (2 * k + 1))) (fs_hi (fs_at i (2 * k + 1)))) ∧ fs_at i (2 * k + 1) = 4294967296 * fs_lo (fs_at i (2 * k + 1)) + fs_hi (fs_at i (2 * k + 1)) ∧ fs_hi (fs_at i (2 * k + 1)) < 4294967296
  simp only [In, InR, Shp] at this h
  --> h : fs_lo (fs_at i (2 * k + 1)) ≤ rank l ∧ rank l ≤ fs_hi (fs_at i (2 * k + 1))
  obtain ⟨a, ⟨b, d⟩ | ⟨b, d⟩⟩ := rank_mem f <;> simp only [Letter.par, eq_true b, if_true] <;> (try rw [if_neg b]) <;> omega

theorem On.turn (h : On i x) (c : k + 1 < NN i) : gap i x k + rank (ltr (TT^[k] x) 1) = fs_hi (fs_at i (2 * (k + 1))) :=
  Nat.sub_add_cancel (by rw [ltr_iter, add_comm]; /-> ⊢ rank (ltr x (2 * k + 1)) ≤ fs_hi (fs_at i (2 * (k + 1))) -/ exact (h _ (by omega)).2)

theorem iter_succ : TT (TT^[k] x) = TT^[k + 1] x := (Function.iterate_succ_apply' ..).symm

namespace Half
variable {V W Z L : ℕ → ℕ} (H : Half i x V W Z L)
include H

theorem wild (c : k < NN i) (w : fs_at i (2 * k + 1) = 6442450944) : ∃ j, (k = 0 ∧ j = 1 ∨ k = j + 1 ∧ k + 1 = NN i) ∧ fs_at i (2 * j + 1) ≠ 6442450944 ∧
    L k = min (fs_holds (if (fs_hi (fs_at i (2 * (k - 1 + 1))) + fs_hi (fs_at i (2 * j + 1)) / 2147483648) % 2 = 1 then 2147483648 else 2147483639) (V k) (W k) (Z k) (Z (k + 1))) 1 := by
  have e := (H.L_ k).trans (if_neg (not_not.2 w))
  --> e : L k = if (k = 0 ∨ k + 1 = NN i) ∧ fs_at (if k = 0 then i else fs_rev i) 3 ≠ 6442450944 then min (fs_holds (fs_first (if k = 0 then i else fs_rev i)) (V k) (W k) (Z k) (Z (k + 1))) 1 else 0
  obtain ⟨a, b⟩ := (ite_ne_right_iff.1 (e ▸ H.ne k c)).1
  --> a : k = 0 ∨ k + 1 = NN i;  b : fs_at (if k = 0 then i else fs_rev i) 3 ≠ 6442450944
  rw [if_pos ⟨a, b⟩, fs_first] at e
  --> e : L k = min (fs_holds (if (fs_hi (fs_at (if k = 0 then i else fs_rev i) 2) + fs_hi (fs_at (if k = 0 then i else fs_rev i) 3) / 2147483648) % 2 = 1 then 2147483648 else 2147483639) (V k) (W k) (Z k) (Z (k + 1))) 1
  rcases k with _ | k
  --> c : 0 < NN i;  w : fs_at i (2 * 0 + 1) = 6442450944
  --> e : L 0 = min (fs_holds (if (fs_hi (fs_at (if 0 = 0 then i else fs_rev i) 2) + fs_hi (fs_at (if 0 = 0 then i else fs_rev i) 3) / 2147483648) % 2 = 1 then 2147483648 else 2147483639) (V 0) (W 0) (Z 0) (Z (0 + 1))) 1
  --> a : 0 = 0 ∨ 0 + 1 = NN i;  b : fs_at (if 0 = 0 then i else fs_rev i) 3 ≠ 6442450944
  --> ⊢ ∃ j, (0 = 0 ∧ j = 1 ∨ 0 = j + 1 ∧ 0 + 1 = NN i) ∧ fs_at i (2 * j + 1) ≠ 6442450944 ∧ L 0 = min (fs_holds (if (fs_hi (fs_at i (2 * (0 - 1 + 1))) + …) % 2 = 1 then 2147483648 else 2147483639) (V 0) (W 0) (Z 0) (Z (0 + 1))) 1
  · exact ⟨1, by simp, b, e⟩
  --> c : k + 1 < NN i;  w : fs_at i (2 * (k + 1) + 1) = 6442450944
  --> e : L (k + 1) = min (fs_holds (if (fs_hi (fs_at (if k + 1 = 0 then i else fs_rev i) 2) + fs_hi (fs_at (if k + 1 = 0 then i else fs_rev i) 3) / 2147483648) % 2 = 1 then 2147483648 else 2147483639) (V (k + 1)) (W (k + 1)) (Z (k + 1)) (Z (k + 1 + 1))) 1
  --> a : k + 1 = 0 ∨ k + 1 + 1 = NN i;  b : fs_at (if k + 1 = 0 then i else fs_rev i) 3 ≠ 6442450944
  --> ⊢ ∃ j, (k + 1 = 0 ∧ j = 1 ∨ k + 1 = j + 1 ∧ k + 1 + 1 = NN i) ∧ fs_at i (2 * j + 1) ≠ 6442450944 ∧ L (k + 1) = min (fs_holds (if (fs_hi (fs_at i (2 * (k + 1 - 1 + 1))) + …) % 2 = 1 then 2147483648 else 2147483639) (V (k + 1)) (W (k + 1)) (Z (k + 1)) (Z (k + 1 + 1))) 1
  rw [if_neg k.succ_ne_zero, at_rev 3 (2 * k + 1)] at b e
  --> e : L (k + 1) = min (fs_holds (if (fs_hi (fs_at (fs_rev i) 2) + fs_hi (fs_at i (2 * k + 1)) / 2147483648) % 2 = 1 then 2147483648 else 2147483639) (V (k + 1)) (W (k + 1)) (Z (k + 1)) (Z (k + 1 + 1))) 1
  --> b : fs_at i (2 * k + 1) ≠ 6442450944
  exact ⟨k, by omega, b, by rwa [at_rev 2 (2 * (k + 1))] at e⟩

theorem turn (c : k + 1 < NN i) : Ht (Z (k + 1)) (phiOf (TT^[k + 1] x) + (fv (V k) - vv i x k + (fv (V (k + 1)) - vv i x (k + 1))) / 2) := by
  rw [H.Z_, if_neg (by omega)]
  --> ⊢ Ht (fs_height (fs_hi (fs_at i (2 * (k + 1)))) (V (k + 1 - 1)) (V (k + 1))) …
  refine height (by have := H.1.shp (2 * (k + 1)); unfold Shp at this; omega) ?_
  --> ⊢ phiOf (TT^[k + 1] x) + … ≤ (↑(fs_hi (fs_at i (2 * (k + 1)))) - 4) * (π / 8) + (fv (V (k + 1 - 1)) + fv (V (k + 1))) / 2
  have := (H.2.iter k).rank_turn.1
  --> this : ↑(rank (ltr (TT^[k] x) 1)) = 4 + turnOf (TT^[k] x)
  rify at this
  --> this : ↑(rank (ltr (TT^[k] x) 1)) = 4 + ↑(turnOf (TT^[k] x))
  rw [← H.on.turn c, Nat.cast_add, this, ← iter_succ, (turnOf_spec (H.2.iter k)).1, iter_succ, vv, vv, Nat.add_sub_cancel]
  --> ⊢ ↑(turnOf (TT^[k] x)) * π / 8 + (uOf (TT^[k] x) + uOf (TT^[k + 1] x)) / 2 + (fv (V k) - (uOf (TT^[k] x) - ↑(if fs_at i (2 * k + 1) = 6442450944 then gap i x (k - 1) else 0) * (π / 4)) + (fv (V (k + 1)) - (uOf (TT^[k + 1] x) - ↑(if fs_at i (2 * (k + 1) + 1) = 6442450944 then gap i x k else 0) * (π / 4)))) / 2 ≤ (↑(gap i x k) + (4 + ↑(turnOf (TT^[k] x))) - 4) * (π / 8) + (fv (V k) + fv (V (k + 1))) / 2
  generalize a : ite (fs_at i _ = _) _ _ = p, b : ite (fs_at i (2 * (k + 1) + 1) = _) _ _ = q
  --> p q : ℕ;  a : (if fs_at i (2 * k + 1) = 6442450944 then gap i x (k - 1) else 0) = p
  --> b : (if fs_at i (2 * (k + 1) + 1) = 6442450944 then gap i x k else 0) = q
  --> ⊢ … + (fv (V k) - (uOf (TT^[k] x) - ↑p * (π / 4)) + (fv (V (k + 1)) - (uOf (TT^[k + 1] x) - ↑q * (π / 4)))) / 2 ≤ …
  suffices p + q ≤ gap i x k by abl [mul_le_mul_of_nonneg_right (Nat.cast_le.2 this) pi_pos.le]
  split_ifs at a with w
  --> w : fs_at i (2 * k + 1) = 6442450944;  a : gap i x (k - 1) = p
  · obtain ⟨j, u, v, -⟩ := H.wild (by omega) w
    --> j : ℕ;  u : k = 0 ∧ j = 1 ∨ k = j + 1 ∧ k + 1 = NN i;  v : fs_at i (2 * j + 1) ≠ 6442450944
    obtain ⟨rfl, rfl⟩ := u.resolve_right (by omega)
    --> c : 0 + 1 < NN i;  this : ↑(rank (ltr (TT^[0] x) 1)) = 4 + ↑(turnOf (TT^[0] x))
    --> b : (if fs_at i (2 * (0 + 1) + 1) = 6442450944 then gap i x 0 else 0) = q
    --> w : fs_at i (2 * 0 + 1) = 6442450944;  a : gap i x (0 - 1) = p;  v : fs_at i (2 * 1 + 1) ≠ 6442450944
    --> u : 0 = 0 ∧ 1 = 1 ∨ 0 = 1 + 1 ∧ 0 + 1 = NN i  ⊢ p + q ≤ gap i x 0
    simp [← a, ← b, v]
  --> w : ¬fs_at i (2 * k + 1) = 6442450944;  a : 0 = p
  split_ifs at b <;> omega

theorem flight (c : k < NN i) : ∃ hi, Fl hi (k = 0 ∨ k + 1 = NN i) (vv i x k) (phiOf (TT^[k] x)) (phiOf (TT (TT^[k] x))) ∧ fs_holds hi (V k) (W k) (Z k) (Z (k + 1)) ≠ 0 := by
  have l k := (H.2.iter k).leg
  --> l : ∀ (k : ℕ), Leg (letOf (TT^[k] x)) (phiOf (TT^[k] x)) (uOf (TT^[k] x)) (phiOf (TT (TT^[k] x)))
  have n := H.ne k c
  --> n : L k ≠ 0
  unfold vv; split_ifs with w
  swap
  --> w : ¬fs_at i (2 * k + 1) = 6442450944
  --> ⊢ ∃ hi, Fl hi (k = 0 ∨ k + 1 = NN i) (uOf (TT^[k] x) - ↑0 * (π / 4)) (phiOf (TT^[k] x)) (phiOf (TT (TT^[k] x))) ∧ …
  · exact ⟨_, by simpa using leg_fl (l k) (H.1.tame (H.on.flight c) (l k).1 w).1, by rwa [(H.L_ k).trans (if_pos w)] at n⟩
  --> w : fs_at i (2 * k + 1) = 6442450944
  --> ⊢ ∃ hi, Fl hi (k = 0 ∨ k + 1 = NN i) (uOf (TT^[k] x) - ↑(gap i x (k - 1)) * (π / 4)) (phiOf (TT^[k] x)) (phiOf (TT (TT^[k] x))) ∧ …
  obtain ⟨j, u, v, e⟩ := H.wild c w
  --> j : ℕ;  u : k = 0 ∧ j = 1 ∨ k = j + 1 ∧ k + 1 = NN i;  v : fs_at i (2 * j + 1) ≠ 6442450944
  --> e : L k = min (fs_holds (if (fs_hi (fs_at i (2 * (k - 1 + 1))) + fs_hi (fs_at i (2 * j + 1)) / 2147483648) % 2 = 1 then 2147483648 else 2147483639) (V k) (W k) (Z k) (Z (k + 1))) 1
  refine ⟨_, leg_wild (l k) (by omega) _ _ ?_, fun c => n (by rw [e, c]; /-> c : fs_holds (if (fs_hi (fs_at i (2 * (k - 1 + 1))) + fs_hi (fs_at i (2 * j + 1)) / 2147483648) % 2 = 1 then 2147483648 else 2147483639) (V k) (W k) (Z k) (Z (k + 1)) = 0  ⊢ min 0 1 = 0 -/ rfl)⟩
  --> ⊢ (↑(fs_hi (fs_at i (2 * (k - 1 + 1))) + fs_hi (fs_at i (2 * j + 1)) / 2147483648) + ↑(gap i x (k - 1)) + (letOf (TT^[k] x)).par) % 2 = 1
  have := H.1.span.1
  --> this : 2 ≤ NN i
  have := (H.1.tame (H.on.flight (by omega)) (l j).1 v).2
  --> this : (letOf (TT^[j] x)).par + ↑(fs_hi (fs_at i (2 * j + 1))) / 2147483648 = 1
  have := H.on.turn (k := k - 1) (by omega)
  --> this : gap i x (k - 1) + rank (ltr (TT^[k - 1] x) 1) = fs_hi (fs_at i (2 * (k - 1 + 1)))
  have t := (H.2.iter (k - 1)).rank_turn.1
  --> t : ↑(rank (ltr (TT^[k - 1] x) 1)) = 4 + turnOf (TT^[k - 1] x)
  rw [turnOf, iter_succ] at t; clear e n v w
  --> t : ↑(rank (ltr (TT^[k - 1] x) 1)) = 4 + ((sectOf (TT^[k - 1] x) + sectOf (TT^[k - 1 + 1] x) + 4) % 8 - 4)
  obtain ⟨rfl, rfl⟩ | ⟨rfl, -⟩ := u <;> simp only [← sectOf_mod, Nat.add_sub_cancel, Nat.zero_sub, zero_add] at * <;> omega

theorem up (m : 0 ≤ M) (h : ∀ k < NN i, vv i x k - fv (V k) ≤ M) (k : ℕ) : Up (phiOf (TT^[k] x)) M (Z k) := by
  by_cases c : k = 0 ∨ NN i ≤ k
  --> c : k = 0 ∨ NN i ≤ k
  · exact ⟨_, by rwa [sub_self, abs_zero], by grw [H.Z_, if_pos c, sin_le_one]; /-> ⊢ 1 + 1 ≤ ↑(2 ^ 61) / 2 ^ 60 -/ norm_num⟩
  --> c : ¬(k = 0 ∨ NN i ≤ k)
  obtain ⟨k, rfl⟩ := Nat.exists_eq_add_one_of_ne_zero (c ∘ .inl)
  --> c : ¬(k + 1 = 0 ∨ NN i ≤ k + 1)  ⊢ Up (phiOf (TT^[k + 1] x)) M (Z (k + 1))
  have p := (phiOf_spec (H.2.iter (k + 1))).1.le
  --> p : |phiOf (TT^[k + 1] x)| ≤ π / 2
  rcases le_total (phiOf (TT^[k + 1] x) - M) (-(π / 2)) with d | d
  --> d : phiOf (TT^[k + 1] x) - M ≤ -(π / 2)
  · exact ⟨-(π / 2), by abl [p, d], by simp; /-> ⊢ 0 ≤ ↑(Z (k + 1)) / 2 ^ 60 -/ positivity⟩
  --> d : -(π / 2) ≤ phiOf (TT^[k + 1] x) - M
  exact ⟨_ - M, by rw [sub_sub_cancel, abs_of_nonneg m], H.turn (by omega) _ (by abl [p, d, m]) (by lin [h k (by omega), h (k + 1) (by omega)])⟩

theorem le (k : ℕ) (c : k < NN i) : vv i x k - fv (V k) ≤ 0 := by
  obtain ⟨j, a, b⟩ := Set.exists_max_image _ (fun k => vv i x k - fv (V k)) (Set.finite_Iio (NN i)) ⟨k, c⟩
  --> j : ℕ;  a : j ∈ Set.Iio NN i;  b : ∀ b ∈ Set.Iio NN i, vv i x b - fv (V b) ≤ vv i x j - fv (V j)
  refine (b k c).trans (not_lt.1 fun m => ?_)
  --> m : 0 < vv i x j - fv (V j)  ⊢ False
  obtain ⟨hi, f, g⟩ := H.flight a
  --> hi : ℕ;  f : Fl hi (j = 0 ∨ j + 1 = NN i) (vv i x j) (phiOf (TT^[j] x)) (phiOf (TT (TT^[j] x)))
  --> g : fs_holds hi (V j) (W j) (Z j) (Z (j + 1)) ≠ 0
  lin [holds_lt f (by rintro (c | c) <;> simp [H.Z_, c]) m (H.up m.le b j) (iter_succ ▸ H.up m.le b _) g]

theorem sn_le (k : ℕ) : 1 + sin (phiOf (TT^[k] x)) ≤ wv (Z k) := by simpa [Up, sub_eq_zero] using H.up le_rfl H.le k

theorem u_le (c : k < NN i) (w : fs_at i (2 * k + 1) ≠ 6442450944) : uOf (TT^[k] x) ≤ fv (V k) := by simpa [vv, w] using H.le k c

theorem wedges {Y P Q : ℕ → ℕ} (y : ∀ k, 1 - sin (phiOf (TT^[k] x)) ≤ wv (Y k)) (w : ∀ k < NN i, fs_at i (2 * k + 1) ≠ 6442450944 → -uOf (TT^[k] x) ≤ fv (W k))
    (p : P 0 = 0 ∧ ∀ k, P (k + 1) = fs_wedge (P k) (L k) (Z (k + 1)) (Y (k + 1)))
    (q : Q 0 = 0 ∧ ∀ j k, k + j + 1 = NN i → Q (j + 1) = fs_wedge (Q j) (L k) (Z k) (Y k)) (c : k + n + 1 = NN i) :
    P k / 2 ^ 32 * (fv (V k) - vv i x k) ≤ wv (Z k) - 1 - sin (phiOf (TT^[k] x)) ∧ Q n / 2 ^ 32 * (fv (V k) - vv i x k) ≤ wv (Z (k + 1)) - 1 - sin (phiOf (TT^[k + 1] x)) := by
  have d k (c : k < NN i) := sub_nonneg.2 (sub_nonpos.1 (H.le k c))
  --> d : ∀ k < NN i, 0 ≤ fv (V k) - vv i x k
  have f k (c : k < NN i) (l : 1 < L k) : wv (Z k) - 1 - sin (phiOf (TT^[k] x)) + (wv (Z (k + 1)) - 1 - sin (phiOf (TT^[k + 1] x))) ≤ L k / 2 ^ 32 * (fv (V k) - vv i x k) := by
    have t : fs_at i (2 * k + 1) ≠ 6442450944 := fun t => by obtain ⟨j, -, -, e⟩ := H.wild c t; /-> t : fs_at i (2 * k + 1) = 6442450944;  j : ℕ;  e : L k = min (fs_holds (if (fs_hi (fs_at i (2 * (k - 1 + 1))) + fs_hi (fs_at i (2 * j + 1)) / 2147483648) % 2 = 1 then 2147483648 else 2147483639) (V k) (W k) (Z k) (Z (k + 1))) 1  ⊢ False -/ omega
    rw [(H.L_ k).trans (if_pos t)] at l ⊢
    --> l : 1 < fs_holds (fs_hi (fs_at i (2 * k + 1))) (V k) (W k) (Z k) (Z (k + 1))
    --> ⊢ … ≤ ↑(fs_holds (fs_hi (fs_at i (2 * k + 1))) (V k) (W k) (Z k) (Z (k + 1))) / 2 ^ 32 * (fv (V k) - vv i x k)
    rw [vv, if_neg t, Nat.cast_zero, zero_mul, sub_zero, ← iter_succ]
    --> ⊢ … + (↑(Z (k + 1)) / 2 ^ 60 - 1 - sin (phiOf (TT (TT^[k] x)))) ≤ … * (fv (V k) - uOf (TT^[k] x))
    exact holds_ell (H.2.iter k).leg (H.1.tame (H.on.flight c) (H.2.iter k).leg.1 t).1 (H.u_le c t) (w k c t) l
  constructor
  --> ⊢ ↑(P k) / 2 ^ 32 * (fv (V k) - vv i x k) ≤ ↑(Z k) / 2 ^ 60 - 1 - sin (phiOf (TT^[k] x))
  · replace c : k < NN i := by omega
    induction k with
    --> c : 0 < NN i
    --> ⊢ ↑(P 0) / 2 ^ 32 * (fv (V 0) - vv i x 0) ≤ ↑(Z 0) / 2 ^ 60 - 1 - sin (phiOf (TT^[0] x))
    | zero => rw [p.1]; /-> ⊢ ↑0 / 2 ^ 32 * (fv (V 0) - vv i x 0) ≤ ↑(Z 0) / 2 ^ 60 - 1 - sin (phiOf (TT^[0] x)) -/ abl [H.sn_le 0]
    --> ih : k < NN i → ↑(P k) / 2 ^ 32 * (fv (V k) - vv i x k) ≤ ↑(Z k) / 2 ^ 60 - 1 - sin (phiOf (TT^[k] x))
    --> c : k + 1 < NN i
    --> ⊢ ↑(P (k + 1)) / 2 ^ 32 * (fv (V (k + 1)) - vv i x (k + 1)) ≤ ↑(Z (k + 1)) / 2 ^ 60 - 1 - sin (phiOf (TT^[k + 1] x))
    | succ k ih => have e := k.lt_succ_self.trans c; /-> e : k < NN i -/ exact p.2 k ▸ wedge (H.turn c) (H.2.iter _).leg.src (d k e) (d _ c) (y _) fun l => by lin [f k e l, ih e]
  --> ⊢ ↑(Q n) / 2 ^ 32 * (fv (V k) - vv i x k) ≤ ↑(Z (k + 1)) / 2 ^ 60 - 1 - sin (phiOf (TT^[k + 1] x))
  induction n generalizing k with
  --> c : k + 0 + 1 = NN i
  --> ⊢ ↑(Q 0) / 2 ^ 32 * (fv (V k) - vv i x k) ≤ ↑(Z (k + 1)) / 2 ^ 60 - 1 - sin (phiOf (TT^[k + 1] x))
  | zero => rw [q.1]; /-> ⊢ ↑0 / 2 ^ 32 * (fv (V k) - vv i x k) ≤ ↑(Z (k + 1)) / 2 ^ 60 - 1 - sin (phiOf (TT^[k + 1] x)) -/ abl [H.sn_le (k + 1)]
  | succ n ih =>
    --> ih : ∀ {k : ℕ}, k + n + 1 = NN i → ↑(Q n) / 2 ^ 32 * (fv (V k) - vv i x k) ≤ ↑(Z (k + 1)) / 2 ^ 60 - 1 - sin (phiOf (TT^[k + 1] x))
    --> c : k + (n + 1) + 1 = NN i
    --> ⊢ ↑(Q (n + 1)) / 2 ^ 32 * (fv (V k) - vv i x k) ≤ ↑(Z (k + 1)) / 2 ^ 60 - 1 - sin (phiOf (TT^[k + 1] x))
    have e : k + 1 < NN i := by omega
    rw [q.2 n (k + 1) (by omega)]
    --> ⊢ ↑(fs_wedge (Q n) (L (k + 1)) (Z (k + 1)) (Y (k + 1))) / 2 ^ 32 * (fv (V k) - vv i x k) ≤ …
    exact wedge (add_comm (_ - _ : ℝ) _ ▸ H.turn e) (H.2.iter _).leg.src (d _ e) (d k (by omega)) (y _) fun l => by lin [f _ e l, @ih (k + 1) (by omega)]
end Half

structure Hull (i : ℕ) (V Z L : ℕ → ℕ) : Prop where
  valid : Valid i
  Z_ : Z = fun j => if j < 2 ∨ 2 * NN i ≤ j then 2 ^ 61 else fs_height (fs_hi (fs_at (if j % 2 = 0 then i else fs_opp i) (2 * (j / 2)))) (V (j - 2)) (V j)
  L_ : L = fun j => fs_flight (if j % 2 = 0 then i else fs_opp i) (j / 2) (V j) (V (fs_opp j)) (Z j) (Z (j + 2))
  ne : ∑ j ∈ .range (2 * NN i), (1 - L j) = 0

/-- The direction and both sines of a flight are bounded above, or below if `o = 1`. -/
def Wedge (y : Ray) (o V Za Zb P Q : ℕ) : Prop := letI D := fv V - (-1) ^ o * uOf y
  0 ≤ D ∧ P / 2 ^ 32 * D ≤ wv Za - 1 - (-1) ^ o * sn y ∧ Q / 2 ^ 32 * D ≤ wv Zb - 1 - (-1) ^ o * sn (TT y)

theorem index (h : o < 2) (k : ℕ) : (2 * k + o) / 2 = k ∧ (2 * k + o) % 2 = o ∧ 2 * k + o + 2 = 2 * (k + 1) + o ∧ 2 * (k + 1) + o - 2 = 2 * k + o ∧
    (2 * k + o < 2 ↔ k = 0) ∧ fs_opp (2 * k + o) = 2 * k + (1 - o) ∧ ∀ n, 2 * n ≤ 2 * k + o ↔ n ≤ k := by unfold fs_opp; /-> ⊢ (2 * k + o) / 2 = k ∧ (2 * k + o) % 2 = o ∧ 2 * k + o + 2 = 2 * (k + 1) + o ∧ 2 * (k + 1) + o - 2 = 2 * k + o ∧ (2 * k + o < 2 ↔ k = 0) ∧ (if (2 * k + o) % 2 = 0 then 2 * k + o + 1 else 2 * k + o - 1) = 2 * k + (1 - o) ∧ … -/ and_intros <;> intros <;> om

namespace Hull
variable {V Z L : ℕ → ℕ} (H : Hull i V Z L) (ok : Ok x) (on : On i x) (h : o < 2)
include H ok on h

theorem half : ∃ y j, Like o x y ∧ NN j = NN i ∧ (∀ p, fs_at i p = 6442450944 ↔ fs_at j p = 6442450944) ∧
    Half j y (V <| 2 * · + o) (V <| 2 * · + (1 - o)) (Z <| 2 * · + o) (L <| 2 * · + o) := by
  have l : Like o x _ := ⟨0, rfl⟩
  --> l : Like o x ((sym o 0).ray x)
  have e : NN (if o = 0 then i else fs_opp i) = NN i := by split <;> simp only [opp_eq]
  refine ⟨_, _, l, e, fun p => ?_, by split; exacts [H.1, H.1.opp], l.ok ok, ?_, fun k => (congrFun H.2 _).trans ?_,
    fun k => by simp only [H.3, index h], fun k c => by have := Finset.sum_eq_zero_iff.1 H.4 (2 * k + o) (Finset.mem_range.2 (by omega)); /-> k : ℕ;  c : k < NN (if o = 0 then i else fs_opp i);  this : 1 - L (2 * k + o) = 0  ⊢ L (2 * k + o) ≠ 0 -/ omega⟩
  --> p : ℕ  ⊢ fs_at i p = 6442450944 ↔ fs_at (if o = 0 then i else fs_opp i) p = 6442450944
  · split; /-> h✝ : o = 0  ⊢ fs_at i p = 6442450944 ↔ fs_at i p = 6442450944 -/ rfl
    --> h✝ : ¬o = 0  ⊢ fs_at i p = 6442450944 ↔ fs_at (fs_opp i) p = 6442450944
    have : fs_neg 6442450944 = 6442450944 := by simp [fs_neg, fs_hi]
    rw [H.1.at_opp]; /-> ⊢ fs_at i p = 6442450944 ↔ fs_neg (fs_at i p) = 6442450944 -/ exact ⟨fun c => by rw [c, this], fun c => by rw [← (H.1.shp p).2.neg.2.1, c, this]⟩
  --> ⊢ On (if o = 0 then i else fs_opp i) ((sym o 0).ray x)
  · interval_cases o; /-> h : 0 < 2;  l : Like 0 x ((sym 0 0).ray x);  e : NN (if 0 = 0 then i else fs_opp i) = NN i  ⊢ On (if 0 = 0 then i else fs_opp i) ((sym 0 0).ray x) -/ exacts [fun p => l.ltr_eq ok p ▸ on p, H.1.on_opp ok l on]
  --> k : ℕ
  --> ⊢ (if 2 * k + o < 2 ∨ 2 * NN i ≤ 2 * k + o then 2 ^ 61 else fs_height (fs_hi (fs_at (if (2 * k + o) % 2 = 0 then i else fs_opp i) (2 * ((2 * k + o) / 2)))) (V (2 * k + o - 2)) (V (2 * k + o))) = if k = 0 ∨ NN (if o = 0 then i else fs_opp i) ≤ k then 2 ^ 61 else fs_height (fs_hi (fs_at (if o = 0 then i else fs_opp i) (2 * k))) (V (2 * (k - 1) + o)) (V (2 * k + o))
  cases k <;> simp only [index h, e, true_or, if_true, Nat.add_sub_cancel]

theorem le (k : ℕ) : 1 + (-1) ^ o * sn (TT^[k] x) ≤ wv (Z (2 * k + o)) ∧
    (k < NN i → fs_at i (2 * k + 1) ≠ 6442450944 → (-1) ^ o * uOf (TT^[k] x) ≤ fv (V (2 * k + o))) := by
  obtain ⟨y, j, l, e, t, H⟩ := H.half ok on h
  --> y : Ray;  j : ℕ;  l : Like o x y;  e : NN j = NN i
  --> t : ∀ (p : ℕ), fs_at i p = 6442450944 ↔ fs_at j p = 6442450944
  --> H : Half j y (fun x => V (2 * x + o)) (fun x => V (2 * x + (1 - o))) (fun x => Z (2 * x + o)) fun x => L (2 * x + o)
  rw [← (l.iter ok k).phi_eq.2.1, ← (l.iter ok k).u_eq (ok.iter k), ← (H.2.iter k).sin_eq, ← e]
  --> ⊢ 1 + sin (phiOf (TT^[k] y)) ≤ ↑(Z (2 * k + o)) / 2 ^ 60 ∧ (k < NN j → fs_at i (2 * k + 1) ≠ 6442450944 → uOf (TT^[k] y) ≤ fv (V (2 * k + o)))
  exact ⟨H.sn_le k, fun c w => H.u_le c (mt (t _).2 w)⟩

theorem wedge {P Q : ℕ → ℕ} (p : ∀ j, P j = if j < 2 then 0 else fs_wedge (P (j - 2)) (L (j - 2)) (Z j) (Z (fs_opp j)))
    (q : ∀ j, Q j = letI k := 2 * (NN i - j / 2) + j % 2; if j < 2 then 0 else fs_wedge (Q (j - 2)) (L k) (Z k) (Z (fs_opp k)))
    (c : k < NN i) (w : fs_at i (2 * k + 1) ≠ 6442450944) :
    Wedge (TT^[k] x) o (V (2 * k + o)) (Z (2 * k + o)) (Z (2 * (k + 1) + o)) (P (2 * k + o)) (Q (2 * (NN i - 1 - k) + o)) := by
  obtain ⟨y, j, l, e, t, G⟩ := H.half ok on h
  --> y : Ray;  j : ℕ;  l : Like o x y;  e : NN j = NN i
  --> t : ∀ (p : ℕ), fs_at i p = 6442450944 ↔ fs_at j p = 6442450944
  --> G : Half j y (fun x => V (2 * x + o)) (fun x => V (2 * x + (1 - o))) (fun x => Z (2 * x + o)) fun x => L (2 * x + o)
  have a := H.le ok on (o := 1 - o) (by omega)
  --> a : ∀ (k : ℕ), 1 + (-1) ^ (1 - o) * sn (TT^[k] x) ≤ ↑(Z (2 * k + (1 - o))) / 2 ^ 60 ∧ (k < NN i → fs_at i (2 * k + 1) ≠ 6442450944 → (-1) ^ (1 - o) * uOf (TT^[k] x) ≤ fv (V (2 * k + (1 - o))))
  have b k := And.intro (l.iter ok k).phi_eq.2.1 (And.intro ((l.iter ok k).u_eq (ok.iter k)) (G.2.iter k).sin_eq)
  --> b : ∀ (k : ℕ), sn (TT^[k] y) = (-1) ^ o * sn (TT^[k] x) ∧ uOf (TT^[k] y) = (-1) ^ o * uOf (TT^[k] x) ∧ sin (phiOf (TT^[k] y)) = sn (TT^[k] y)
  simp only [show (-1 : ℝ) ^ (1 - o) = -(-1) ^ o by interval_cases o <;> simp, neg_mul] at a
  --> a : ∀ (k : ℕ), 1 + -((-1) ^ o * sn (TT^[k] x)) ≤ ↑(Z (2 * k + (1 - o))) / 2 ^ 60 ∧ (k < NN i → fs_at i (2 * k + 1) ≠ 6442450944 → -((-1) ^ o * uOf (TT^[k] x)) ≤ fv (V (2 * k + (1 - o))))
  have := G.wedges (Y := (Z <| 2 * · + (1 - o))) (P := (P <| 2 * · + o)) (Q := (Q <| 2 * · + o)) (k := k) (n := NN i - 1 - k)
  simp only [b, vv, if_neg (mt (t _).2 w), Nat.cast_zero, zero_mul, sub_zero, e] at this
  rw [← iter_succ] at this
  refine ⟨sub_nonneg.2 ((H.le ok on h k).2 c w), this (fun k => (a k).1) (fun k c w => (a k).2 c (by rwa [Ne, t])) ⟨?_, fun k => ?_⟩ ⟨?_, fun j k c => ?_⟩ (by omega)⟩ <;>
    (first | rw [p] | rw [q]) <;> simp only [index h, if_true, Nat.succ_ne_zero, if_false]
  --> c✝ : k✝ < NN i;  w : fs_at i (2 * k✝ + 1) ≠ 6442450944;  e : NN j✝ = NN i
  --> t : ∀ (p : ℕ), fs_at i p = 6442450944 ↔ fs_at j✝ p = 6442450944
  --> G : Half j✝ y (fun x => V (2 * x + o)) (fun x => V (2 * x + (1 - o))) (fun x => Z (2 * x + o)) fun x => L (2 * x + o)
  --> c : k + j + 1 = NN i
  --> ⊢ fs_wedge (Q (2 * j + o)) (L (2 * (NN i - (j + 1)) + o)) (Z (2 * (NN i - (j + 1)) + o)) (Z (2 * (NN i - (j + 1)) + (1 - o))) = fs_wedge (Q (2 * j + o)) (L (2 * k + o)) (Z (2 * k + o)) (Z (2 * k + (1 - o)))
  rw [show NN i - (j + 1) = k by omega]
end Hull
end Fine
end L
end
end

section -- L.Fine.Gain
/-! # The a priori factors of a window, and the weight of a pair of windows. -/

set_option autoImplicit false
set_option maxHeartbeats 200000

noncomputable section
namespace L.Fine
open Real Numerics Fx Finset
open scoped ENNReal
open Comb (rank)

def Ub (a : ℕ) : ℝ≥0∞ := .ofReal (uv a)
def tots (S : Letter → ℝ → Prop) (e : ℕ) : ℝ≥0∞ := ∑' l, peak S e l
def Loc (i p e : ℕ) (l : Letter) (t : ℝ) : Prop :=
  ∃ x, Ok x ∧ On i x ∧ t = fa x p ∧ if p % 2 = 0 ∧ e = 0 then l = .stop else 0 < p ∧ l = ltr x (p - 1) ∧ In i p l
def tf (i p e : ℕ) : ℝ≥0∞ := tots (Loc i p e) e
def lft (i s : ℕ) : ℝ≥0∞ := 18 * ∏ p ∈ range s, tf i p (min (p - 1) 1)
def rgt (i s : ℕ) : ℝ≥0∞ := ∏ p ∈ range s, tf i (2 * NN i - p) (min (p - 1) 1)

variable {S : Letter → ℝ → Prop} {a b c e i j k m p s Z Ca Cb : ℕ} {x : Ray} {l : Letter} {t : ℝ}

theorem Ub_mul (a b : ℕ) : Ub a * Ub b ≤ Ub (ub_mul a b) := by unfold Ub; /-> ⊢ ENNReal.ofReal (uv a) * ENNReal.ofReal (uv b) ≤ ENNReal.ofReal (uv (ub_mul a b)) -/ grw [← uv_mul, ENNReal.ofReal_mul (uv_nonneg _)]
theorem Ub_add (a b : ℕ) : Ub a + Ub b ≤ Ub (ub_add a b) := by unfold Ub; /-> ⊢ ENNReal.ofReal (uv a) + ENNReal.ofReal (uv b) ≤ ENNReal.ofReal (uv (ub_add a b)) -/ grw [← uv_add, ENNReal.ofReal_add] <;> simp
theorem Ub_nat (a : ℕ) : a ≤ Ub (ub_nat a) := by grw [Ub, ← uv_nat]; /-> ⊢ ↑a ≤ ENNReal.ofReal ↑a -/ simp

theorem tots_le {ι : Type} (f : ι → Letter) (g : ι → ℝ) (h : ∀ l t, S l t → ∃ k, f k = l ∧ t ^ (e + 2) ≤ g k) : tots S e ≤ ∑' k, .ofReal (g k) :=
  (ENNReal.tsum_fiberwise _ f).le.trans' <| ENNReal.tsum_le_tsum fun l => iSup₂_le fun t s =>
    have ⟨k, a, b⟩ := h l t s; le_trans (by exact ENNReal.ofReal_le_ofReal b) (ENNReal.le_tsum ⟨k, a⟩)

theorem tots_fin (f : ℕ → Letter) (h : ∀ l u, S l u → (0 ≤ u ∧ u ≤ t) ∧ ∃ k < a, f k = l) : tots S e ≤ .ofReal (a * t ^ (e + 2)) :=
  (tots_le (ι := Fin a) (f ·) (fun _ => t ^ (e + 2)) fun l u s => have ⟨a, k, b, c⟩ := h l u s; ⟨⟨k, b⟩, c, pow_le_pow_left₀ a.1 a.2 _⟩).trans (by simp)

theorem tots_tail (h : ∀ l t, S l t → ∃ x, Ok x ∧ l = letOf x ∧ t = (pl x)⁻¹ ∧ a + 2 ≤ sz l) : tots S e ≤ .ofReal (1 / (12 * (a + 1)) * (1 / (3 * (a + 2))) ^ e) := by
  let c : ℝ := (3 * (a + 2 : ℝ))⁻¹ ^ e
  grw [tots_le (ι := Bool × ℕ) (fun q => .quad (if q.1 then a + q.2 + 1 else -(a + q.2 + 1))) (fun q => c * (24 * (a + q.2 + 1) * (a + q.2 + 2) : ℝ)⁻¹), ENNReal.tsum_prod', tsum_bool,
    ← two_mul, ENNReal.tsum_le_of_sum_range_le (c := .ofReal (c / (24 * (a + 1)))) fun n => ?_, ← ENNReal.ofReal_ofNat, ← ENNReal.ofReal_mul (by norm_num)]
  --> ⊢ ENNReal.ofReal (2 * (c / (24 * (↑a + 1)))) ≤ ENNReal.ofReal (1 / (12 * (↑a + 1)) * (1 / (3 * (↑a + 2))) ^ e)
  · exact le_of_eq (congrArg _ (by simp only [one_div, c]; /-> ⊢ 2 * ((3 * (↑a + 2))⁻¹ ^ e / (24 * (↑a + 1))) = (12 * (↑a + 1))⁻¹ * (3 * (↑a + 2))⁻¹ ^ e -/ field))
  --> n : ℕ
  --> ⊢ ∑ i ∈ range n, ENNReal.ofReal (c * (24 * (↑a + ↑(false, i).2 + 1) * (↑a + ↑(false, i).2 + 2))⁻¹) ≤ ENNReal.ofReal (c / (24 * (↑a + 1)))
  · grw [← ENNReal.ofReal_sum_of_nonneg fun _ _ => by positivity, sum_range_induction _ (fun n => c / (24 * (a + 1)) - c / (24 * (a + n + 1))) (by simp) _ fun _ _ => by push_cast; /-> x✝ : x✝¹ < n  ⊢ c / (24 * (↑a + 1)) - c / (24 * (↑a + (↑x✝¹ + 1) + 1)) = c / (24 * (↑a + 1)) - c / (24 * (↑a + ↑x✝¹ + 1)) + c * (24 * (↑a + ↑x✝¹ + 1) * (↑a + ↑x✝¹ + 2))⁻¹ -/ field,
      sub_le_self _ (by positivity)]
  --> ⊢ ∀ (l : Letter) (t : ℝ), S l t → ∃ k, Letter.quad (if k.1 = true then ↑a + ↑k.2 + 1 else -(↑a + ↑k.2 + 1)) = l ∧ t ^ (e + 2) ≤ c * (24 * (↑a + ↑k.2 + 1) * (↑a + ↑k.2 + 2))⁻¹
  intro l t s
  --> l : Letter;  t : ℝ;  s : S l t
  obtain ⟨x, o, rfl, rfl, n⟩ := h l t s
  --> x : Ray;  o : Ok x;  n : a + 2 ≤ sz (letOf x);  s : S (letOf x) (pl x)⁻¹
  --> ⊢ ∃ k, … = letOf x ∧ (pl x)⁻¹ ^ (e + 2) ≤ …
  have p := (o.steep.pv_ge le_rfl).1
  --> p : 5 * ↑(sz (letOf x)) - 27 / 10 ≤ pv (4 / 9 * cs x) x
  have := o.pl_pos
  --> this : 0 < pl x
  obtain l | ⟨k, l⟩ := Letter.isFlight_iff.1 o.leg.1 <;> simp only [l, sz, ← pl.eq_1] at n p ⊢
  --> l : letOf x = Letter.axis;  n : a + 2 ≤ 1;  p : 5 * ↑1 - 27 / 10 ≤ pl x  ⊢ ∃ k, … = Letter.axis ∧ …
  · omega
  --> k : ℤ;  l : letOf x = Letter.quad k;  n : a + 2 ≤ k.natAbs + 1
  --> p : 5 * ↑(k.natAbs + 1) - 27 / 10 ≤ pl x
  --> ⊢ ∃ k_1, Letter.quad (if k_1.1 = true then ↑a + ↑k_1.2 + 1 else -(↑a + ↑k_1.2 + 1)) = Letter.quad k ∧ (pl x)⁻¹ ^ (e + 2) ≤ c * (24 * (↑a + ↑k_1.2 + 1) * (↑a + ↑k_1.2 + 2))⁻¹
  obtain ⟨n, f⟩ := Nat.exists_eq_add_of_le n
  --> n : ℕ;  f : k.natAbs + 1 = a + 2 + n
  refine ⟨(0 < k, n), by simp; om, ?_⟩
  --> ⊢ (pl x)⁻¹ ^ (e + 2) ≤ c * (24 * (↑a + ↑(decide (0 < k), n).2 + 1) * (↑a + ↑(decide (0 < k), n).2 + 2))⁻¹
  rw [pow_add, inv_pow _ 2]; rw [f] at p; unfold c; gcongr
  --> p : 5 * ↑(a + 2 + n) - 27 / 10 ≤ pl x  ⊢ 3 * (↑a + 2) ≤ pl x
  · abl [p, nn n]
  --> p : 5 * ↑(a + 2 + n) - 27 / 10 ≤ pl x
  --> ⊢ 24 * (↑a + ↑(decide (0 < k), n).2 + 1) * (↑a + ↑(decide (0 < k), n).2 + 2) ≤ pl x ^ 2
  grw [← show 5 * (a + n) + 7.3 ≤ pl x by abl [p]]; /-> ⊢ 24 * (↑a + ↑(decide (0 < k), n).2 + 1) * (↑a + ↑(decide (0 < k), n).2 + 2) ≤ (5 * (↑a + ↑n) + 7.3) ^ 2 -/ lin [nn a, nn n, sq_nonneg (a + n : ℝ)]

theorem tots_flight (h : ∀ l t, S l t → ∃ x, Ok x ∧ l = letOf x ∧ t = (pl x)⁻¹ ∧ a ≤ sz l) (p : a ≠ 0) (q : e ≤ 1) :
    tots S e ≤ .ofReal (1 / (max (12 * (a - 1)) 3 : ℕ) * (1 / (3 * a : ℕ)) ^ e) := by
  rcases a with _ | _ | a
  --> h : ∀ (l : Letter) (t : ℝ), S l t → ∃ x, Ok x ∧ l = letOf x ∧ t = (pl x)⁻¹ ∧ 0 ≤ sz l;  p : 0 ≠ 0
  --> ⊢ tots S e ≤ ENNReal.ofReal (1 / ↑(max (12 * (0 - 1)) 3) * (1 / ↑(3 * 0)) ^ e)
  · contradiction
  swap
  --> h : ∀ (l : Letter) (t : ℝ), S l t → ∃ x, Ok x ∧ l = letOf x ∧ t = (pl x)⁻¹ ∧ a + 1 + 1 ≤ sz l
  --> p : a + 1 + 1 ≠ 0
  --> ⊢ tots S e ≤ ENNReal.ofReal (1 / ↑(max (12 * (a + 1 + 1 - 1)) 3) * (1 / ↑(3 * (a + 1 + 1))) ^ e)
  · rw [max_eq_left (by omega)]; /-> ⊢ tots S e ≤ ENNReal.ofReal (1 / ↑(12 * (a + 1 + 1 - 1)) * (1 / ↑(3 * (a + 1 + 1))) ^ e) -/ exact (tots_tail h).trans_eq (by push_cast; /-> ⊢ ENNReal.ofReal (1 / (12 * (↑a + 1)) * (1 / (3 * (↑a + 2))) ^ e) = ENNReal.ofReal (1 / (12 * (↑a + 1)) * (1 / (3 * (↑a + 1 + 1))) ^ e) -/ ring_nf)
  --> h : ∀ (l : Letter) (t : ℝ), S l t → ∃ x, Ok x ∧ l = letOf x ∧ t = (pl x)⁻¹ ∧ 0 + 1 ≤ sz l
  --> p : 0 + 1 ≠ 0
  --> ⊢ tots S e ≤ ENNReal.ofReal (1 / ↑(max (12 * (0 + 1 - 1)) 3) * (1 / ↑(3 * (0 + 1))) ^ e)
  grw [tots, ENNReal.tsum_le_tsum (f := peak S e) (g := fun l => (if l = .axis then .ofReal (2.3⁻¹ ^ (e + 2)) else 0) + (if l = .quad 0 then .ofReal (4.3⁻¹ ^ (e + 2)) else 0) +
    peak (fun l t => S l t ∧ 2 ≤ sz l) e l) fun l => iSup₂_le fun t s => ?_, ENNReal.tsum_add, ENNReal.tsum_add, tsum_ite_eq, tsum_ite_eq, ← tots.eq_1,
    tots_tail (a := 0) fun l t s => (h l t (And.left s)).imp fun _ h => ⟨h.1, h.2.1, h.2.2.1, s.2⟩]
  --> ⊢ ENNReal.ofReal (2.3⁻¹ ^ (e + 2)) + ENNReal.ofReal (4.3⁻¹ ^ (e + 2)) + ENNReal.ofReal (1 / (12 * (↑0 + 1)) * (1 / (3 * (↑0 + 2))) ^ e) ≤ …
  · interval_cases e <;> norm_num [← ENNReal.ofReal_add]
  --> l : Letter;  t : ℝ;  s : S l t
  --> ⊢ ENNReal.ofReal (t ^ (e + 2)) ≤ ((if l = Letter.axis then ENNReal.ofReal (2.3⁻¹ ^ (e + 2)) else 0) + if l = Letter.quad 0 then ENNReal.ofReal (4.3⁻¹ ^ (e + 2)) else 0) + peak (fun l t => S l t ∧ 2 ≤ sz l) e l
  by_cases c : 2 ≤ sz l
  --> c : 2 ≤ sz l
  · exact le_add_left (le_iSup₂_of_le t ⟨s, c⟩ le_rfl)
  --> c : ¬2 ≤ sz l
  obtain ⟨x, o, rfl, rfl, -⟩ := h l t s
  --> x : Ray;  o : Ok x;  c : ¬2 ≤ sz (letOf x);  s : S (letOf x) (pl x)⁻¹
  --> ⊢ ENNReal.ofReal ((pl x)⁻¹ ^ (e + 2)) ≤ ((if letOf x = Letter.axis then ENNReal.ofReal (2.3⁻¹ ^ (e + 2)) else 0) + if letOf x = Letter.quad 0 then ENNReal.ofReal (4.3⁻¹ ^ (e + 2)) else 0) + peak (fun l t => S l t ∧ 2 ≤ sz l) e (letOf x)
  have := o.pl_pos
  --> this : 0 < pl x
  obtain l | ⟨k, l⟩ := Letter.isFlight_iff.1 o.leg.1
  --> l : letOf x = Letter.axis
  · grw [if_pos l, ← le_self_add (α := ℝ≥0∞), ← le_self_add (α := ℝ≥0∞)]; gcongr; rw [pl]; /-> ⊢ 2.3 ≤ pv (4 / 9 * cs x) x -/ lin [(o.steep.pv_ge le_rfl).1, one_le_sz (letOf x)]
  --> k : ℤ;  l : letOf x = Letter.quad k
  obtain rfl : k = 0 := by rw [l, sz] at c; /-> c : ¬2 ≤ k.natAbs + 1 -/ omega
  grw [if_pos l, ← le_self_add (α := ℝ≥0∞), ← le_add_self (α := ℝ≥0∞)]; gcongr
  --> ⊢ 4.3 ≤ pl x
  obtain ⟨a, b⟩ := o.len_sq
  --> a : 0 < len x;  b : (5 * len x) ^ 2 + 4 * (sn x + sn (TT x)) ^ 2 = 25 * (letOf x).size ^ 2
  rw [(size_sz _).2.2 _ l, l, sz, Int.natAbs_zero] at b
  --> b : (5 * len x) ^ 2 + 4 * (sn x + sn (TT x)) ^ 2 = 25 * (↑(0 + 1) ^ 2 + 1)
  have p := And.intro o.sq o.next.sq
  --> p : sn x ^ 2 + cs x ^ 2 = 1 ∧ sn (TT x) ^ 2 + cs (TT x) ^ 2 = 1
  have f : 7 - (sn x ^ 2 + sn (TT x) ^ 2) ≤ 5 * len x := le_of_sq_le_sq (by
    --> ⊢ (7 - (sn x ^ 2 + sn (TT x) ^ 2)) ^ 2 ≤ (5 * len x) ^ 2
    abl [b, sq_nonneg (sn x - sn (TT x)),
    mul_nonneg (add_nonneg (sq_nonneg (sn x)) (sq_nonneg (sn (TT x)))) (show 0 ≤ 6 - sn x ^ 2 - sn (TT x) ^ 2 by lin [p, sq_nonneg (cs x), sq_nonneg (cs (TT x))])]) (by positivity)
  rw [pl, pv]; /-> ⊢ 4.3 ≤ 5 * len x - cs x * (1 + 4 / 9 * cs x) - cs (TT x) -/ lin [f, p, sq_nonneg (cs x - 9 / 10), sq_nonneg (cs (TT x) - 1 / 2)]

theorem Loc.odd (h : Loc i (2 * k + 1) e l t) : ∃ x, Ok x ∧ On i x ∧ t = (pl (TT^[k] x))⁻¹ ∧ l = letOf (TT^[k] x) ∧ In i (2 * k + 1) l := by
  simpa [Loc, fa, Nat.mul_add_div, ← ltr.eq_1, ltr_iter] using h

theorem least_ne (s : ℕ) : fs_least s ≠ 0 := by unfold fs_least; /-> ⊢ (if 2147483648 ≤ fs_hi s then 1 else fs_lo s - 1073741824 + (1073741824 - fs_hi s) + 1) ≠ 0 -/ om

theorem tf_odd (h : e ≤ 1) : letI a := fs_least (fs_at i (2 * k + 1)); tf i (2 * k + 1) e ≤ .ofReal (1 / (max (12 * (a - 1)) 3 : ℕ) * (1 / (3 * a : ℕ)) ^ e) :=
  tots_flight (fun _ _ s => have ⟨_, o, _, a, b, c⟩ := s.odd; ⟨_, o.iter k, b, a, (Frame.least (b ▸ (o.iter k).leg.1) c).2⟩) (least_ne _) h

theorem tf_even (h : ∀ x, Ok x → On i x → cs (TT^[k] x) ≤ t) : letI s := fs_at i (2 * k)
    tf i (2 * k) e ≤ .ofReal ((if e = 0 then 1 else min (fs_hi s) 7 + 1 - fs_lo s : ℕ) * t ^ (e + 2)) := by
  refine tots_fin (fun j => if e = 0 then .stop else .turn (fs_lo (fs_at i (2 * k)) + j - 4)) ?_
  --> ⊢ ∀ (l : Letter) (u : ℝ), Loc i (2 * k) e l u → (0 ≤ u ∧ u ≤ t) ∧ ∃ k_1 < if e = 0 then 1 else …, (if e = 0 then Letter.stop else Letter.turn (↑(fs_lo (fs_at i (2 * k))) + ↑k_1 - 4)) = l
  rintro l _ ⟨x, o, on, rfl, c⟩
  --> l : Letter;  x : Ray;  o : Ok x;  on : On i x
  --> c : if 2 * k % 2 = 0 ∧ e = 0 then l = Letter.stop else 0 < 2 * k ∧ l = ltr x (2 * k - 1) ∧ In i (2 * k) l
  --> ⊢ (0 ≤ fa x (2 * k) ∧ fa x (2 * k) ≤ t) ∧ …
  refine ⟨by simpa [fa, cs_nonneg] using h x o on, ?_⟩
  --> ⊢ ∃ k_1 < if e = 0 then 1 else min (fs_hi (fs_at i (2 * k))) 7 + 1 - fs_lo (fs_at i (2 * k)), (if e = 0 then Letter.stop else Letter.turn (↑(fs_lo (fs_at i (2 * k))) + ↑k_1 - 4)) = l
  by_cases d : e = 0 <;> simp only [d, Nat.mul_mod_right, true_and, if_true, if_false] at c ⊢
  --> d : e = 0;  c : l = Letter.stop  ⊢ ∃ k < 1, Letter.stop = l
  · simp [c]
  --> d : ¬e = 0;  c : 0 < 2 * k ∧ l = ltr x (2 * k - 1) ∧ In i (2 * k) l  ⊢ ∃ k_1 < …, … = l
  obtain ⟨p, rfl, c⟩ := c
  --> p : 0 < 2 * k;  c : In i (2 * k) (ltr x (2 * k - 1))  ⊢ ∃ k_1 < …, … = ltr x (2 * k - 1)
  rw [show 2 * k - 1 = 1 + 2 * (k - 1) by omega, ← ltr_iter] at c ⊢
  --> c : In i (2 * k) (ltr (TT^[k - 1] x) 1)  ⊢ ∃ k_1 < …, … = ltr (TT^[k - 1] x) 1
  have := (o.iter (k - 1)).rank_turn
  --> this : ↑(rank (ltr (TT^[k - 1] x) 1)) = 4 + turnOf (TT^[k - 1] x) ∧ -4 < turnOf (TT^[k - 1] x) ∧ turnOf (TT^[k - 1] x) < 4
  rw [In, InR] at c
  --> c : fs_lo (fs_at i (2 * k)) ≤ rank (ltr (TT^[k - 1] x) 1) ∧ rank (ltr (TT^[k - 1] x) 1) ≤ fs_hi (fs_at i (2 * k))
  exact ⟨rank (ltr (TT^[k - 1] x) 1) - fs_lo (fs_at i (2 * k)), by omega, congrArg Letter.turn (by omega)⟩

theorem floor_le (o : Ok x) (p : 1 ≤ a ∧ a ≤ sz (letOf x)) (q : a * a + m ≤ (letOf x).size ^ 2) (z : |sn x + sn (TT x)| ≤ wv Z - 2) (u : cs x ≤ wv Ca) (v : cs (TT x) ≤ wv Cb) :
    fs_floor a m Z Ca Cb ≤ 2 ^ 30 * pl x := by
  rw [fs_floor]; generalize e : min _ (2 ^ 60) = y
  --> y : ℕ;  e : min (Z / 2 + 1 - 2 ^ 60) (2 ^ 60) = y
  --> ⊢ ↑(max (a * ((fx_pos (fs_root a m (fx_nat y)) - 16) / 2 ^ 28) - ((Ca + fs_up Ca Ca * 4 / 9 + Cb) / 2 ^ 30 + 2)) (5 * 2 ^ 30 * a - 2899102925)) ≤ 2 ^ 30 * pl x
  have a1 := Nat.one_le_cast (α := ℝ).2 p.1
  --> a1 : 1 ≤ ↑a
  have y1 : wv y ≤ 1 := by grw [← e, min_le_right]; /-> ⊢ ↑(2 ^ 60) / 2 ^ 60 ≤ 1 -/ norm_num
  have y2 : 2 ^ 59 * |sn x + sn (TT x)| ≤ y := by
    rw [← e, Nat.cast_min, le_min_iff]; grw [← nsub]; push_cast; /-> ⊢ 2 ^ 59 * |sn x + sn (TT x)| ≤ ↑(Z / 2) + 1 - 1152921504606846976 ∧ 2 ^ 59 * |sn x + sn (TT x)| ≤ 1152921504606846976 -/ lin [z, ndiv Z 2 |>.1 |> (Nat.cast_two (R := ℝ) ▸ ·), abs_add_le (sn x) (sn (TT x)), ok_iff.1 o, ok_iff.1 o.next]
  have d : (a * (3 / 5)) ^ 2 ≤ 25 / 16 * (a * a + m) - (wv y) ^ 2 := by grw [y1]; /-> ⊢ (↑a * (3 / 5)) ^ 2 ≤ 25 / 16 * (↑a * ↑a + ↑m) - 1 ^ 2 -/ lin [one_le_mul_of_one_le_of_one_le a1 a1, nn m]
  clear e
  obtain ⟨l, f⟩ : ∃ l, √(25 / 16 * (a * a + m) - (wv y) ^ 2) = a * l := ⟨_, (mul_div_cancel₀ _ (by positivity)).symm⟩
  have l1 := le_of_mul_le_mul_left (f ▸ le_sqrt_of_sq_le d) (by positivity)
  --> l1 : 3 / 5 ≤ l
  have l2 := f ▸ sq_sqrt ((sq_nonneg _).trans d)
  --> l2 : (↑a * l) ^ 2 = 25 / 16 * (↑a * ↑a + ↑m) - (↑y / 2 ^ 60) ^ 2
  have l3 := (@Ap.pm 0 _ 16 l (by positivity) (pos_near ((root_spec p.1 l1 (fv_nat y ▸ l2)).trans (by norm_num)) (by positivity))).2
  --> l3 : Le 0 l (↑(fs_pm 0 (fx_pos (fs_root a m (fx_nat y))) 16) / 2 ^ 60)
  generalize fx_pos _ = r at l3
  --> r : ℕ;  l3 : Le 0 l (↑(fs_pm 0 r 16) / 2 ^ 60)
  --> ⊢ ↑(max (a * ((r - 16) / 2 ^ 28) - …) (5 * 2 ^ 30 * a - 2899102925)) ≤ 2 ^ 30 * pl x
  rw [fs_pm, if_pos rfl, le_zero] at l3
  --> l3 : ↑(r - 16) / 2 ^ 60 ≤ l
  have l4 : 4 * (a * l) ≤ 5 * len x := le_of_sq_le_sq (by lin [l2, o.len_sq.2, q, sq_abs (sn x + sn (TT x)), mul_self_le_mul_self (by positivity) y2]) (by lin [o.len_sq.1])
  generalize r - 16 = r at l3
  --> l3 : ↑r / 2 ^ 60 ≤ l  ⊢ ↑(max (a * (r / 2 ^ 28) - …) (5 * 2 ^ 30 * a - 2899102925)) ≤ 2 ^ 30 * pl x
  rw [Nat.cast_max, cast_tsub, cast_tsub]
  --> ⊢ max (max (↑(a * (r / 2 ^ 28)) - ↑…) 0) (max (↑(5 * 2 ^ 30 * a) - ↑2899102925) 0) ≤ 2 ^ 30 * pl x
  refine max_le (max_le ?_ ?z) (max_le ?_ ?z)
  case z => lin [o.pl_pos]
  --> ⊢ ↑(a * (r / 2 ^ 28)) - ↑((Ca + fs_up Ca Ca * 4 / 9 + Cb) / 2 ^ 30 + 2) ≤ 2 ^ 30 * pl x
  · rw [pl, pv]; abl [l4, mul_le_mul_of_nonneg_left l3 (nn a), mul_le_mul_of_nonneg_left (ndiv r (2 ^ 28)).2 (nn a), u, v, up_le u u (cs_nonneg x),
      ndiv (fs_up Ca Ca * 4) 9, ndiv (Ca + fs_up Ca Ca * 4 / 9 + Cb) (2 ^ 30)]
  --> ⊢ ↑(5 * 2 ^ 30 * a) - ↑2899102925 ≤ 2 ^ 30 * pl x
  grw [pl, p.2]; /-> ⊢ ↑(5 * 2 ^ 30 * sz (letOf x)) - ↑2899102925 ≤ 2 ^ 30 * pv (4 / 9 * cs x) x -/ abl [(o.steep.pv_ge le_rfl).1]

theorem top_in (h : 2 * NN i < p) : fs_lo (fs_at i p) = 1 ∧ fs_hi (fs_at i p) = 2147483648 := by simp [at_top h, fs_lo, fs_hi]

namespace Hull
variable {V Z L C : ℕ → ℕ} (H : Hull i V Z L) (C_ : C = fun k => fs_graze i k (min (Z (2 * k)) (Z (2 * k + 1))))
include H C_

theorem graze (k : ℕ) (x : Ray) (o : Ok x) (on : On i x) : cs (TT^[k] x) ≤ wv (C k) := by
  have p := sub_nonneg.2 (ok_iff.1 (o.iter k)).le
  --> p : 0 ≤ 1 - |sn (TT^[k] x)|
  have l k : fs_least (fs_at i (2 * k + 1)) ≤ sz (letOf (TT^[k] x)) := (lt_or_ge k (NN i)).elim (fun c => (Frame.least (o.iter k).leg.1 (on.flight c)).2)
    fun c => by rw [fs_least, if_pos (top_in (by omega)).2.ge]; /-> p : 0 ≤ 1 - |sn (TT^[k✝] x)|;  c : NN i ≤ k  ⊢ 1 ≤ sz (letOf (TT^[k] x)) -/ exact sz_pos _
  rw [(o.iter k).cs_eq, C_]
  --> ⊢ √(1 - |sn (TT^[k] x)| ^ 2) ≤ ↑((fun k => fs_graze i k (min (Z (2 * k)) (Z (2 * k + 1)))) k) / 2 ^ 60
  refine (@Ap.cos 1 _ _ ((Ap.sub (sg := 1) (.clip ⟨p, ?_⟩ ?_) (by simp)).cast (sub_sub_cancel ..) rfl)).2
  --> ⊢ Le 1 (1 - |sn (TT^[k] x)|) (↑(min (Z (2 * k)) (Z (2 * k + 1))) / 2 ^ 60)
  · have a := And.intro (H.le o on two_pos k).1 (H.le o on one_lt_two k).1
    --> a : 1 + (-1) ^ 0 * sn (TT^[k] x) ≤ ↑(Z (2 * k + 0)) / 2 ^ 60 ∧ 1 + (-1) ^ 1 * sn (TT^[k] x) ≤ ↑(Z (2 * k + 1)) / 2 ^ 60
    refine min_rec' (_ ≤ wv ·) ?_ ?_ <;> rcases abs_choice (sn (TT^[k] x)) with b | b <;> abl [add_zero (2 * k) ▸ a, b, ab (sn (TT^[k] x))]
  --> ⊢ 1 - |sn (TT^[k] x)| ≤ ↑(2 ^ 60 / max (2 * max (fs_least (fs_at i (2 * (k - 1) + 1))) (fs_least (fs_at i (2 * k + 1))) - 4) 1 + 1) / 2 ^ 60
  generalize e : max (fs_least _) _ = n
  --> n : ℕ;  e : max (fs_least (fs_at i (2 * (k - 1) + 1))) (fs_least (fs_at i (2 * k + 1))) = n
  --> ⊢ 1 - |sn (TT^[k] x)| ≤ ↑(2 ^ 60 / max (2 * n - 4) 1 + 1) / 2 ^ 60
  have : (1 - |sn (TT^[k] x)|) * (2 * n - 4) ≤ 1 := by
    rw [← e, max_def]; split <;> grw [l]
    --> h✝ : fs_least (fs_at i (2 * (k - 1) + 1)) ≤ fs_least (fs_at i (2 * k + 1))
    --> ⊢ (1 - |sn (TT^[k] x)|) * (2 * ↑(sz (letOf (TT^[k] x))) - 4) ≤ 1
    · exact (o.iter k).graze.1
    --> h✝ : ¬fs_least (fs_at i (2 * (k - 1) + 1)) ≤ fs_least (fs_at i (2 * k + 1))
    --> ⊢ (1 - |sn (TT^[k] x)|) * (2 * ↑(sz (letOf (TT^[k - 1] x))) - 4) ≤ 1
    cases k; /-> p : 0 ≤ 1 - |sn (TT^[0] x)|;  e : max (fs_least (fs_at i (2 * (0 - 1) + 1))) (fs_least (fs_at i (2 * 0 + 1))) = n;  h✝ : ¬fs_least (fs_at i (2 * (0 - 1) + 1)) ≤ fs_least (fs_at i (2 * 0 + 1))  ⊢ (1 - |sn (TT^[0] x)|) * (2 * ↑(sz (letOf (TT^[0 - 1] x))) - 4) ≤ 1 -/ exacts [o.graze.1, iter_succ ▸ (o.iter _).graze.2]
  grw [Nat.cast_succ, ← (ndiv _ _).1, sub_add_cancel, div_right_comm, le_div_iff₀ (by positivity), max_def]
  --> ⊢ (1 - |sn (TT^[k] x)|) * ↑(if 2 * n - 4 ≤ 1 then 1 else 2 * n - 4) ≤ ↑(2 ^ 60) / 2 ^ 60
  split; /-> h✝ : 2 * n - 4 ≤ 1  ⊢ (1 - |sn (TT^[k] x)|) * ↑1 ≤ ↑(2 ^ 60) / 2 ^ 60 -/ abl [abs_nonneg (sn (TT^[k] x))]
  --> h✝ : ¬2 * n - 4 ≤ 1  ⊢ (1 - |sn (TT^[k] x)|) * ↑(2 * n - 4) ≤ ↑(2 ^ 60) / 2 ^ 60
  rw [Nat.cast_sub (by omega)]; /-> ⊢ (1 - |sn (TT^[k] x)|) * (↑(2 * n) - ↑4) ≤ ↑(2 ^ 60) / 2 ^ 60 -/ abl [this]

theorem fac {F : ℕ → ℕ → ℕ} (F_ : F = fun p e => if p % 2 = 0 then fs_bounce (fs_at i p) e (C (p / 2)) else
    fs_cross (fs_at i p) e (max (Z (p - 1) + Z (p + 1)) (Z p + Z (p + 2))) (C (p / 2)) (C (p / 2 + 1))) (h : e ≤ 1) : tf i p e ≤ Ub (F p e) := by
  obtain ⟨k, rfl | rfl⟩ := p.even_or_odd' <;> simp only [F_]
  --> k : ℕ
  --> ⊢ tf i (2 * k) e ≤ Ub (if 2 * k % 2 = 0 then fs_bounce (fs_at i (2 * k)) e (C (2 * k / 2)) else fs_cross (fs_at i (2 * k)) e (max (Z (2 * k - 1) + Z (2 * k + 1)) (Z (2 * k) + Z (2 * k + 2))) (C (2 * k / 2)) (C (2 * k / 2 + 1)))
  · grw [if_pos (by omega), Nat.mul_div_right _ two_pos, fs_bounce, Ub, ← uv_mul, ← uv_pow, ← uv_mul, ← uv_nat, ← uv_nat, uv_ulp, mul_one_div, tf_even (H.graze C_ k)]
  --> k : ℕ
  --> ⊢ tf i (2 * k + 1) e ≤ Ub (if (2 * k + 1) % 2 = 0 then fs_bounce (fs_at i (2 * k + 1)) e (C ((2 * k + 1) / 2)) else fs_cross (fs_at i (2 * k + 1)) e (max (Z (2 * k + 1 - 1) + Z (2 * k + 1 + 1)) (Z (2 * k + 1) + Z (2 * k + 1 + 2))) (C ((2 * k + 1) / 2)) (C ((2 * k + 1) / 2 + 1)))
  rw [if_neg (by omega), show (2 * k + 1) / 2 = k by omega]; rename' H => G; unlet fs_cross
  --> G : Hull i V Z L;  a : ℕ;  a_ : a = fs_least (fs_at i (2 * k + 1));  H : ℕ
  --> H_ : H = ub_mul (ub_inv (max (12 * (a - 1)) 3)) (ub_pow (ub_inv (3 * a)) e)
  --> ⊢ tf i (2 * k + 1) e ≤ Ub (if 9 < fs_lo (fs_at i (2 * k + 1)) ∧ (fs_hi (fs_at i (2 * k + 1)) < 2147483639 ∨ 2147483639 < fs_lo (fs_at i (2 * k + 1))) then min H (ub_mul (ub_nat (fs_hi (fs_at i (2 * k + 1)) + 1 - fs_lo (fs_at i (2 * k + 1)))) (ub_pow (ub_inv (fs_floor a (min (2147483648 - fs_hi (fs_at i (2 * k + 1))) 1) … (C k) (C (k + 1))) + 30 * 2 ^ 16) (e + 2))) else H)
  have : tf i (2 * k + 1) e ≤ Ub H := by grw [H_, Ub, ← uv_mul, ← uv_pow, ← uv_inv, ← uv_inv, tf_odd h, a_]
  split_ifs with c
  swap; /-> c : ¬(9 < fs_lo (fs_at i (2 * k + 1)) ∧ (fs_hi (fs_at i (2 * k + 1)) < 2147483639 ∨ 2147483639 < fs_lo (fs_at i (2 * k + 1))))  ⊢ tf i (2 * k + 1) e ≤ Ub H -/ exact this
  --> c : 9 < fs_lo (fs_at i (2 * k + 1)) ∧ (fs_hi (fs_at i (2 * k + 1)) < 2147483639 ∨ 2147483639 < fs_lo (fs_at i (2 * k + 1)))
  --> ⊢ tf i (2 * k + 1) e ≤ Ub (min H …)
  refine min_rec' (_ ≤ Ub ·) this ?_
  --> ⊢ tf i (2 * k + 1) e ≤ Ub …
  grw [Ub, ← uv_mul, ← uv_pow, uv_shl, ← uv_inv, ← uv_nat]
  --> ⊢ tf i (2 * k + 1) e ≤ ENNReal.ofReal (↑… * (1 / ↑… * 2 ^ 30) ^ (e + 2))
  generalize s_ : fs_at i _ = s at c a_
  --> s : ℕ;  s_ : fs_at i (2 * k + 1) = s;  c : 9 < fs_lo s ∧ (fs_hi s < 2147483639 ∨ 2147483639 < fs_lo s)
  --> a_ : a = fs_least s
  --> ⊢ tf i (2 * k + 1) e ≤ ENNReal.ofReal (↑(fs_hi s + 1 - fs_lo s) * (1 / ↑(fs_floor a (min (2147483648 - fs_hi s) 1) … (C k) (C (k + 1))) * 2 ^ 30) ^ (e + 2))
  refine tots_fin (fun j => if 2147483639 < fs_lo s then .axis else .quad (fs_lo s + j - 1073741824)) fun l t f => ?_
  --> l : Letter;  t : ℝ;  f : Loc i (2 * k + 1) e l t
  --> ⊢ (0 ≤ t ∧ t ≤ … * 2 ^ 30) ∧ ∃ k < fs_hi s + 1 - fs_lo s, (if 2147483639 < fs_lo s then Letter.axis else Letter.quad (↑(fs_lo s) + ↑k - 1073741824)) = l
  obtain ⟨x, o, on, rfl, rfl, f⟩ := f.odd
  --> x : Ray;  o : Ok x;  on : On i x;  f✝ : Loc i (2 * k + 1) e (letOf (TT^[k] x)) (pl (TT^[k] x))⁻¹
  --> f : In i (2 * k + 1) (letOf (TT^[k] x))
  --> ⊢ (0 ≤ (pl (TT^[k] x))⁻¹ ∧ (pl (TT^[k] x))⁻¹ ≤ …) ∧ ∃ k_1 < fs_hi s + 1 - fs_lo s, (if 2147483639 < fs_lo s then Letter.axis else Letter.quad (↑(fs_lo s) + ↑k_1 - 1073741824)) = letOf (TT^[k] x)
  rw [In, s_] at f
  --> f : InR s (rank (letOf (TT^[k] x)))
  have p := a_ ▸ Frame.least (o.iter k).leg.1 f
  --> p : 1 ≤ a ∧ a ≤ sz (letOf (TT^[k] x))
  have l := Letter.isFlight_iff.1 (o.iter k).leg.1
  --> l : letOf (TT^[k] x) = Letter.axis ∨ ∃ k_1, letOf (TT^[k] x) = Letter.quad k_1
  rw [InR] at f
  --> f : fs_lo s ≤ rank (letOf (TT^[k] x)) ∧ rank (letOf (TT^[k] x)) ≤ fs_hi s
  refine ⟨⟨inv_nonneg.2 (o.iter k).pl_pos.le, ?_⟩, rank (letOf (TT^[k] x)) - fs_lo s, by omega, ?_⟩
  swap
  --> ⊢ (if 2147483639 < fs_lo s then Letter.axis else Letter.quad (↑(fs_lo s) + ↑(rank (letOf (TT^[k] x)) - fs_lo s) - 1073741824)) = letOf (TT^[k] x)
  · obtain l | ⟨k, l⟩ := l <;> rw [l, rank] at f ⊢
    --> f : fs_lo s ≤ 2147483648 ∧ 2147483648 ≤ fs_hi s;  l : letOf (TT^[k] x) = Letter.axis
    --> ⊢ (if 2147483639 < fs_lo s then Letter.axis else Letter.quad (↑(fs_lo s) + ↑(2147483648 - fs_lo s) - 1073741824)) = Letter.axis
    exacts [if_pos (by omega), (if_neg (by omega)).trans (congrArg _ (by omega))]
  --> ⊢ (pl (TT^[k] x))⁻¹ ≤ 1 / ↑(fs_floor a (min (2147483648 - fs_hi s) 1) (max (Z (2 * k + 1 - 1) + Z (2 * k + 1 + 1)) (Z (2 * k + 1) + Z (2 * k + 1 + 2))) (C k) (C (k + 1))) * 2 ^ 30
  rw [one_div_mul_eq_div, le_div_iff₀ (Nat.cast_pos.2 (lt_max_of_lt_right (by omega))), inv_mul_le_iff₀' (o.iter k).pl_pos]
  --> ⊢ … ≤ 2 ^ 30 * pl (TT^[k] x)
  refine floor_le (o.iter k) p ?_ ?_ (G.graze C_ k x o on) (iter_succ ▸ G.graze C_ _ x o on)
  --> ⊢ ↑a * ↑a + ↑(min (2147483648 - fs_hi s) 1) ≤ (letOf (TT^[k] x)).size ^ 2
  · grw [p.2, p.2]; obtain l | ⟨k, l⟩ := l
    --> l : letOf (TT^[k] x) = Letter.axis
    --> ⊢ ↑(sz (letOf (TT^[k] x))) * ↑(sz (letOf (TT^[k] x))) + ↑(min (2147483648 - fs_hi s) 1) ≤ (letOf (TT^[k] x)).size ^ 2
    · rw [l, rank] at f; rw [Nat.sub_eq_zero_of_le f.2]; /-> f : fs_lo s ≤ 2147483648 ∧ 2147483648 ≤ fs_hi s  ⊢ ↑(sz (letOf (TT^[k] x))) * ↑(sz (letOf (TT^[k] x))) + ↑(min 0 1) ≤ (letOf (TT^[k] x)).size ^ 2 -/ simp [l, sz]
    --> this : tf i (2 * k✝ + 1) e ≤ Ub H;  s_ : fs_at i (2 * k✝ + 1) = s
    --> f✝ : Loc i (2 * k✝ + 1) e (letOf (TT^[k✝] x)) (pl (TT^[k✝] x))⁻¹
    --> f : fs_lo s ≤ rank (letOf (TT^[k✝] x)) ∧ rank (letOf (TT^[k✝] x)) ≤ fs_hi s
    --> p : 1 ≤ a ∧ a ≤ sz (letOf (TT^[k✝] x));  k : ℤ;  l : letOf (TT^[k✝] x) = Letter.quad k
    --> ⊢ ↑(sz (letOf (TT^[k✝] x))) * ↑(sz (letOf (TT^[k✝] x))) + ↑(min (2147483648 - fs_hi s) 1) ≤ (letOf (TT^[k✝] x)).size ^ 2
    grw [(size_sz _).2.2 k l, min_le_right, sq, Nat.cast_one]
  --> ⊢ |sn (TT^[k] x) + sn (TT (TT^[k] x))| ≤ ↑… / 2 ^ 60 - 2
  have z k := And.intro (G.le o on two_pos k).1 (G.le o on one_lt_two k).1
  --> z : ∀ (k : ℕ), 1 + (-1) ^ 0 * sn (TT^[k] x) ≤ ↑(Z (2 * k + 0)) / 2 ^ 60 ∧ 1 + (-1) ^ 1 * sn (TT^[k] x) ≤ ↑(Z (2 * k + 1)) / 2 ^ 60
  generalize m_ : max _ (Z _ + _) = m
  --> m : ℕ;  m_ : max (Z (2 * k + 1 - 1) + Z (2 * k + 1 + 1)) (Z (2 * k + 1) + Z (2 * k + 1 + 2)) = m
  --> ⊢ |sn (TT^[k] x) + sn (TT (TT^[k] x))| ≤ ↑m / 2 ^ 60 - 2
  have : Z (2 * k + 0) + Z (2 * (k + 1) + 0) ≤ m ∧ _ + Z (2 * (k + 1) + 1) ≤ m := max_le_iff.1 m_.le
  --> this : Z (2 * k + 0) + Z (2 * (k + 1) + 0) ≤ m ∧ Z (2 * k + 1) + Z (2 * (k + 1) + 1) ≤ m
  simp only [← Nat.cast_le (α := ℝ), iter_succ] at this ⊢; /-> this : ↑(Z (2 * k + 0) + Z (2 * (k + 1) + 0)) ≤ ↑m ∧ ↑(Z (2 * k + 1) + Z (2 * (k + 1) + 1)) ≤ ↑m  ⊢ |sn (TT^[k] x) + sn (TT^[k + 1] x)| ≤ ↑m / 2 ^ 60 - 2 -/ abl [this, z k, z (k + 1)]
end Hull

theorem Occ.ltr_in (h : Occ i (wordAt x m) a) (c : 2 * a + p < m) : In i (p + 1) (ltr (TT^[a] x) p) := by
  rw [ltr_iter, add_comm p (_ * _), ← nth_wordAt_ltr c]; /-> ⊢ In i (p + 1) (nth (wordAt x m) (2 * a + p + 1)) -/ exact h.has _

theorem pair_le (u : Valid i) (v : Valid k) (h : m < 2) (c : j + m ≠ 0) : wt {q | Occ i q.1 q.2 ∧ Occ k q.1 (q.2 + j)} ≤ lft i (2 * (j + m) + 1) * rgt k (2 * NN k - 2 * m) := by
  have := v.span.1
  --> this : 2 ≤ NN k
  obtain ⟨n, e⟩ : ∃ n, j + NN k = n + 2 := ⟨j + NN k - 2, by omega⟩
  refine le_of_le_of_eq (wt_prior (n := n) (fun p => Loc (if p ≤ 2 * (j + m) then i else k) (p - 2 * if p ≤ 2 * (j + m) then 0 else j) (min (min (p - 1) (2 * n + 3 - p)) 1))
    (fun q h => by have := u.occ_mem h.1; have := v.occ_mem h.2; omega) fun x a M o ⟨f, g⟩ p d => ?_) ?_
  --> x : Ray;  a M : ℕ;  o : Ok x
  --> x✝ : Prod.map id Nat.cast (wordAt x M, a) ∈ {q | Occ i q.1 q.2 ∧ Occ k q.1 (q.2 + ↑j)};  p : ℕ
  --> d : p ≤ 2 * n + 4
  --> f : Occ i (Prod.map id Nat.cast (wordAt x M, a)).1 (Prod.map id Nat.cast (wordAt x M, a)).2
  --> g : Occ k (Prod.map id Nat.cast (wordAt x M, a)).1 ((Prod.map id Nat.cast (wordAt x M, a)).2 + ↑j)
  --> ⊢ Loc (if p ≤ 2 * (j + m) then i else k) (p - 2 * if p ≤ 2 * (j + m) then 0 else j) (min (min (p - 1) (2 * n + 3 - p)) 1) (nth (wordAt (TT^[a] x) (2 * n + 3)) p) (fa (TT^[a] x) p)
  · have l := (v.occ_mem g).2
    --> l : 2 * ((Prod.map id Nat.cast (wordAt x M, a)).2 + ↑j + ↑NN k) ≤ ↑(List.length (Prod.map id Nat.cast (wordAt x M, a)).1) + 1
    simp only [Prod.map, id, length_wordAt] at f g l
    --> f : Occ i (wordAt x M) ↑a;  g : Occ k (wordAt x M) (↑a + ↑j);  l : 2 * (↑a + ↑j + ↑NN k) ≤ ↑M + 1
    suffices ∀ i j, Valid i → Occ i (wordAt x M) (a + j : ℕ) → j = 0 ∨ 2 * j < p → Loc i (p - 2 * j) _ (nth _ p) (fa (TT^[a] x) p) by
      --> this : ∀ (i j : ℕ), Valid i → Occ i (wordAt x M) ↑(a + j) → j = 0 ∨ 2 * j < p → Loc i (p - 2 * j) (?m.306 i j) (nth (?m.307 i j) p) (fa (TT^[a] x) p)
      split; /-> h✝ : p ≤ 2 * (j + m)  ⊢ Loc i (p - 2 * 0) … … (fa (TT^[a] x) p) -/ exacts [this i 0 u f (.inl rfl), this k j v g (by omega)]
    --> ⊢ ∀ (i j : ℕ), Valid i → Occ i (wordAt x M) ↑(a + j) → j = 0 ∨ 2 * j < p → Loc i (p - 2 * j) … … (fa (TT^[a] x) p)
    intro i j v f c
    --> u : Valid i✝;  c✝ : j✝ + m ≠ 0;  e : j✝ + NN k = n + 2
    --> x✝ : Prod.map id Nat.cast (wordAt x M, a) ∈ {q | Occ i✝ q.1 q.2 ∧ Occ k q.1 (q.2 + ↑j✝)}
    --> f✝ : Occ i✝ (wordAt x M) ↑a;  g : Occ k (wordAt x M) (↑a + ↑j✝);  l : 2 * (↑a + ↑j✝ + ↑NN k) ≤ ↑M + 1
    --> v : Valid i;  f : Occ i (wordAt x M) ↑(a + j);  c : j = 0 ∨ 2 * j < p
    have m := (v.occ_mem f).2
    --> h : m✝ < 2;  c✝ : j✝ + m✝ ≠ 0;  m : 2 * (↑(a + j) + ↑NN i) ≤ ↑(List.length (wordAt x M)) + 1
    rw [length_wordAt] at m
    --> m : 2 * (↑(a + j) + ↑NN i) ≤ ↑M + 1
    refine ⟨_, o.iter _, fun p _ => f.ltr_in (by omega), ?_, ?_⟩
    --> ⊢ fa (TT^[a] x) p = fa (TT^[a + j] x) (p - 2 * j)
    · simp only [fa, ← Function.iterate_add_apply, show (p - 2 * j) % 2 = p % 2 by omega, show (p - 2 * j) / 2 + (a + j) = p / 2 + a by omega]
    --> ⊢ if (p - 2 * j) % 2 = 0 ∧ min (min (p - 1) (2 * n + 3 - p)) 1 = 0 then nth (wordAt (TT^[a] x) (2 * n + 3)) p = Letter.stop else 0 < p - 2 * j ∧ nth (wordAt (TT^[a] x) (2 * n + 3)) p = ltr (TT^[a + j] x) (p - 2 * j - 1) ∧ In i (p - 2 * j) …
    split
    --> h✝ : (p - 2 * j) % 2 = 0 ∧ min (min (p - 1) (2 * n + 3 - p)) 1 = 0
    --> ⊢ nth (wordAt (TT^[a] x) (2 * n + 3)) p = Letter.stop
    · cases p; /-> d : 0 ≤ 2 * n + 4;  c : j = 0 ∨ 2 * j < 0;  h✝ : (0 - 2 * j) % 2 = 0 ∧ min (min (0 - 1) (2 * n + 3 - 0)) 1 = 0  ⊢ nth (wordAt (TT^[a] x) (2 * n + 3)) 0 = Letter.stop -/ exacts [rfl, nth_of_length_lt (by rw [length_wordAt]; /-> d : n✝ + 1 ≤ 2 * n + 4;  c : j = 0 ∨ 2 * j < n✝ + 1;  h✝ : (n✝ + 1 - 2 * j) % 2 = 0 ∧ min (min (n✝ + 1 - 1) (2 * n + 3 - (n✝ + 1))) 1 = 0  ⊢ 2 * n + 3 < n✝ + 1 -/ omega)]
    --> h✝ : ¬((p - 2 * j) % 2 = 0 ∧ min (min (p - 1) (2 * n + 3 - p)) 1 = 0)
    --> ⊢ 0 < p - 2 * j ∧ nth (wordAt (TT^[a] x) (2 * n + 3)) p = ltr (TT^[a + j] x) (p - 2 * j - 1) ∧ In i (p - 2 * j) (nth (wordAt (TT^[a] x) (2 * n + 3)) p)
    obtain ⟨q, rfl⟩ := Nat.exists_eq_add_of_lt (show 2 * j < p by omega)
    --> q : ℕ;  d : 2 * j + q + 1 ≤ 2 * n + 4;  c : j = 0 ∨ 2 * j < 2 * j + q + 1
    --> h✝ : ¬((2 * j + q + 1 - 2 * j) % 2 = 0 ∧ min (min (2 * j + q + 1 - 1) (2 * n + 3 - (2 * j + q + 1))) 1 = 0)
    --> ⊢ 0 < 2 * j + q + 1 - 2 * j ∧ nth (wordAt (TT^[a] x) (2 * n + 3)) (2 * j + q + 1) = ltr (TT^[a + j] x) (2 * j + q + 1 - 2 * j - 1) ∧ In i (2 * j + q + 1 - 2 * j) (nth (wordAt (TT^[a] x) (2 * n + 3)) (2 * j + q + 1))
    rw [nth_wordAt_ltr (by omega), add_assoc, Nat.add_sub_cancel_left, show ltr _ (2 * j + q) = ltr (TT^[a + j] x) q by simp only [ltr_iter]; /-> ⊢ ltr x (2 * j + q + 2 * a) = ltr x (q + 2 * (a + j)) -/ ring_nf]
    --> ⊢ 0 < q + 1 ∧ ltr (TT^[a + j] x) q = ltr (TT^[a + j] x) (q + 1 - 1) ∧ In i (q + 1) (ltr (TT^[a + j] x) q)
    exact ⟨q.succ_pos, rfl, f.ltr_in (by omega)⟩
  --> ⊢ 18 * ∏ p ∈ range (2 * n + 5), ∑' (l : Letter), peak (Loc (if p ≤ 2 * (j + m) then i else k) (p - 2 * if p ≤ 2 * (j + m) then 0 else j) (min (min (p - 1) (2 * n + 3 - p)) 1)) (min (min (p - 1) (2 * n + 3 - p)) 1) l = …
  rw [show 2 * n + 5 = 2 * (j + m) + 1 + (2 * NN k - 2 * m) by omega, prod_range_add, ← prod_range_reflect _ (_ - _), ← mul_assoc, lft, rgt]
  refine congrArg₂ (18 * · * ·) ?_ ?_ <;> refine prod_congr rfl fun p d => ?_ <;> rw [mem_range] at d <;> change tf .. = _ <;> congr 1 <;> om

theorem Valid.finite (v : Valid i) : mass i ≠ ⊤ := by
  have f p e : tf i p (min e 1) ≠ ⊤ := by
    obtain ⟨k, rfl | rfl⟩ := p.even_or_odd'
    --> k : ℕ  ⊢ tf i (2 * k) (min e 1) ≠ ∞
    exacts [((tf_even fun _ _ _ => cos_le_one _).trans_lt ENNReal.ofReal_lt_top).ne, ((tf_odd (by simp)).trans_lt ENNReal.ofReal_lt_top).ne]
  exact ne_top_of_le_ne_top (by unfold lft rgt; apply_rules [ENNReal.mul_ne_top, ENNReal.prod_ne_top, ENNReal.ofNat_ne_top] <;> simp [f]) ((wt_mono (by simp)).trans (pair_le (j := 0) v v one_lt_two one_ne_zero))
end Fine
end L
end
end

section -- L.Fine.Lap
/-! # Words that contain two windows. -/

set_option autoImplicit false
set_option maxHeartbeats 200000

noncomputable section
namespace L.Fine
open Numerics Fx Finset
open scoped ENNReal
open Comb (rank)

def occ (i : ℕ) (s : ℤ) : Set (Word × ℤ) := {q | fs_on i = 1 ∧ Occ i q.1 (q.2 + s)}
def uni (i r : ℕ) : Set (Word × ℤ) := occ (fs_union i r) (-128 + fs_place (fs_union i r))
/-- The occurrences that no union cancels. -/
def free (i : ℕ) : Set (Word × ℤ) := {q | i < 4 * fs_count ∧ q ∈ occ i 0 ∧ ∀ r < fs_negs (i / 4), q ∉ uni i r}
def pairs (x j y : ℕ) : Set (Word × ℤ) := {q | q ∈ free x ∧ (q.1, q.2 + j) ∈ free y ∧ ¬(j = 0 ∧ (y = x ∨ fu_head y < fu_head x))}
def Known (y : ℕ) : Prop := fs_on y = 1 → Valid y ∧ ∀ m < 2, fs_finds 200 y m = 1 ∧ rgt y (2 * NN y - 2 * m) ≤ Ub (fs_gain y m)
def below (f v : ℕ) (F : ℕ → ℝ≥0∞) : ℝ≥0∞ := ∑' y, if fs_finds f y v = 1 then F y else 0
def Img (i R : ℕ) : Prop := R < 2 ^ 41 → Known i ∧ ((∀ y < 4 * fs_count, Known y) → ∑' (j) (y), wt (pairs i j y) ≤ Ub R)

variable {x y s t u v p a b c f j m : ℕ} {w : Word} {z : ℤ} {F : ℕ → ℝ≥0∞}

theorem Occ.get (h : Occ x w (z + s)) (p : ℕ) : InR (fs_get x s p) (rank (nth w (2 * z + p).toNat)) := by
  unfold fs_get; split
  --> h✝ : p < 2 * s  ⊢ InR 6442450944 (rank (nth w (2 * z + ↑p).toNat))
  · have := rank_nth h.1 (2 * z + p).toNat; simp only [InR, fs_lo, fs_hi]; omega
  --> h✝ : ¬p < 2 * s  ⊢ InR (fs_at x (p - 2 * s)) (rank (nth w (2 * z + ↑p).toNat))
  rw [show 2 * z + p = 2 * (z + s) + (p - 2 * s : ℕ) by omega]; /-> ⊢ InR (fs_at x (p - 2 * s)) (rank (nth w (2 * (z + ↑s) + ↑(p - 2 * s)).toNat)) -/ exact h.has _

theorem excess (h : fs_excess a b c = 0) (x : InR a t) (y : InR b t) : InR c t := by simp only [fs_excess, InR] at *; /-> h : fs_lo c - max (fs_lo a) (fs_lo b) + (min (fs_hi a) (fs_hi b) - fs_hi c) = 0;  x : fs_lo a ≤ t ∧ t ≤ fs_hi a;  y : fs_lo b ≤ t ∧ t ≤ fs_hi b  ⊢ fs_lo c ≤ t ∧ t ≤ fs_hi c -/ omega
theorem misses (x : InR a t) (y : InR b t) : fs_misses a b ≠ 1 := by simp only [fs_misses, InR] at *; /-> x : fs_lo a ≤ t ∧ t ≤ fs_hi a;  y : fs_lo b ≤ t ∧ t ≤ fs_hi b  ⊢ (if fs_hi a < fs_lo b ∨ fs_hi b < fs_lo a then 1 else 0) ≠ 1 -/ om
theorem outside (h : fs_outside x s y t u v = 0) (a : Occ x w (z + s)) (b : Occ y w (z + t)) : Occ u w (z + v) := ⟨a.1, fun p c => by
  --> ⊢ In u p (nth w (2 * (z + ↑v) + ↑p).toNat)
  rw [mul_add, add_assoc]; /-> ⊢ In u p (nth w (2 * z + (2 * ↑v + ↑p)).toNat) -/ exact excess (sum_eq_zero_iff.1 h p (mem_range_succ_iff.2 c)) (a.get _) (b.get _)⟩
theorem apart (a : Occ x w (z + s)) (b : Occ y w (z + t)) : fs_apart p x s y t ≠ 1 := by
  induction p <;> rw [fs_apart, if_neg (misses (a.has _) (by rw [mul_add, add_assoc]; exact b.get _))] <;> simp [*]
theorem covers (h : (w, z) ∈ free x) (b : Occ y w (z + -128 + t)) : fs_covers x y t = 0 := sum_eq_zero fun r c => if_neg fun e =>
  h.2.2 r (mem_range.1 c) ⟨e.2.1, add_assoc z .. ▸ outside e.2.2 (by simpa using h.2.1.2) b⟩

theorem wt_zero {S : Set (Word × ℤ)} (h : ∀ q, q ∉ S) : wt S = 0 := by simp [wt, h]

theorem finds (h : fs_finds f y v = 1) : letI w := fs_trie (4 * v + 3); letI k := w / 512
    (f ≠ 0 ∧ fs_excess (fs_at y (w % 256)) (fs_at y (w % 256)) (fs_trie (4 * v + 2)) = 0) ∧ if 256 ≤ w % 512 then k = y ∧ ∀ m < 2, fs_gain y m ≤ fs_trie (4 * v + m)
    else (fs_finds (f - 1) y k = 1 ∨ fs_finds (f - 1) y (k + 1) = 1) ∧ ∀ m < 2, ub_add (fs_trie (4 * k + m)) (fs_trie (4 * (k + 1) + m)) ≤ fs_trie (4 * v + m) := by
  rw [fs_finds] at h; split_ifs at h with a b c c <;> simp_all [Nat.forall_lt_succ_right, -not_le, -Order.lt_two_iff]

theorem below_le : letI w := fs_trie (4 * v + 3); below f v F ≤ if 256 ≤ w % 512 then (if fs_finds f (w / 512) v = 1 then F (w / 512) else 0)
    else below (f - 1) (w / 512) F + below (f - 1) (w / 512 + 1) F := by
  split <;> rename_i c
  --> c : 256 ≤ fs_trie (4 * v + 3) % 512
  --> ⊢ below f v F ≤ if fs_finds f (fs_trie (4 * v + 3) / 512) v = 1 then F (fs_trie (4 * v + 3) / 512) else 0
  · exact (tsum_eq_single _ fun y e => if_neg fun h => e (if_pos c ▸ (finds h).2).1.symm).le
  --> c : ¬256 ≤ fs_trie (4 * v + 3) % 512
  --> ⊢ below f v F ≤ below (f - 1) (fs_trie (4 * v + 3) / 512) F + below (f - 1) (fs_trie (4 * v + 3) / 512 + 1) F
  refine (ENNReal.tsum_le_tsum fun y => ?_).trans_eq ENNReal.tsum_add
  --> y : ℕ
  --> ⊢ (if fs_finds f y v = 1 then F y else 0) ≤ (if fs_finds (f - 1) y (fs_trie (4 * v + 3) / 512) = 1 then F y else 0) + if fs_finds (f - 1) y (fs_trie (4 * v + 3) / 512 + 1) = 1 then F y else 0
  split; swap; /-> h✝ : ¬fs_finds f y v = 1  ⊢ 0 ≤ (if fs_finds (f - 1) y (fs_trie (4 * v + 3) / 512) = 1 then F y else 0) + if fs_finds (f - 1) y (fs_trie (4 * v + 3) / 512 + 1) = 1 then F y else 0 -/ exact bot_le
  --> h✝ : fs_finds f y v = 1
  --> ⊢ F y ≤ (if fs_finds (f - 1) y (fs_trie (4 * v + 3) / 512) = 1 then F y else 0) + if fs_finds (f - 1) y (fs_trie (4 * v + 3) / 512 + 1) = 1 then F y else 0
  obtain h | h := (if_neg c ▸ (finds ‹_›).2).1 <;> simp [h]

theorem gain_le (h : m < 2) : below f v (fun y => Ub (fs_gain y m)) ≤ Ub (fs_trie (4 * v + m)) := by
  induction f using Nat.strong_induction_on generalizing v with | h f ih =>
  --> ih : ∀ m_1 < f, ∀ {v : ℕ}, (below m_1 v fun y => Ub (fs_gain y m)) ≤ Ub (fs_trie (4 * v + m))
  by_cases! e : ∀ y, fs_finds f y v ≠ 1
  --> e : ∀ (y : ℕ), fs_finds f y v ≠ 1
  · simp [below, e]
  --> e : ∃ y, fs_finds f y v = 1
  obtain ⟨⟨a, -⟩, b⟩ := finds e.choose_spec
  --> b : if 256 ≤ fs_trie (4 * v + 3) % 512 then fs_trie (4 * v + 3) / 512 = e.choose ∧ ∀ m < 2, fs_gain e.choose m ≤ fs_trie (4 * v + m) else (fs_finds (f - 1) e.choose (fs_trie (4 * v + 3) / 512) = 1 ∨ fs_finds (f - 1) e.choose (fs_trie (4 * v + 3) / 512 + 1) = 1) ∧ ∀ m < 2, ub_add (fs_trie (4 * (fs_trie (4 * v + 3) / 512) + m)) (fs_trie (4 * (fs_trie (4 * v + 3) / 512 + 1) + m)) ≤ fs_trie (4 * v + m)
  --> a : f ≠ 0
  grw [below_le]; split_ifs at b ⊢
  --> h✝¹ : 256 ≤ fs_trie (4 * v + 3) % 512
  --> b : fs_trie (4 * v + 3) / 512 = e.choose ∧ ∀ m < 2, fs_gain e.choose m ≤ fs_trie (4 * v + m)
  --> h✝ : fs_finds f (fs_trie (4 * v + 3) / 512) v = 1
  --> ⊢ Ub (fs_gain (fs_trie (4 * v + 3) / 512) m) ≤ Ub (fs_trie (4 * v + m))
  · grw [b.1, Ub, Ub, b.2 m h]
  --> h✝¹ : 256 ≤ fs_trie (4 * v + 3) % 512
  --> b : fs_trie (4 * v + 3) / 512 = e.choose ∧ ∀ m < 2, fs_gain e.choose m ≤ fs_trie (4 * v + m)
  --> h✝ : ¬fs_finds f (fs_trie (4 * v + 3) / 512) v = 1  ⊢ 0 ≤ Ub (fs_trie (4 * v + m))
  · exact bot_le
  --> h✝ : ¬256 ≤ fs_trie (4 * v + 3) % 512
  --> b : (fs_finds (f - 1) e.choose (fs_trie (4 * v + 3) / 512) = 1 ∨ fs_finds (f - 1) e.choose (fs_trie (4 * v + 3) / 512 + 1) = 1) ∧ ∀ m < 2, ub_add (fs_trie (4 * (fs_trie (4 * v + 3) / 512) + m)) (fs_trie (4 * (fs_trie (4 * v + 3) / 512 + 1) + m)) ≤ fs_trie (4 * v + m)
  --> ⊢ ((below (f - 1) (fs_trie (4 * v + 3) / 512) fun y => Ub (fs_gain y m)) + below (f - 1) (fs_trie (4 * v + 3) / 512 + 1) fun y => Ub (fs_gain y m)) ≤ Ub (fs_trie (4 * v + m))
  grw [ih _ (by omega), ih _ (by omega), Ub_add, Ub, Ub, b.2 m h]

theorem below_mul {g : ℝ≥0∞} (c : m < 2) (h : ∀ y, F y ≤ g * Ub (fs_gain y m)) : below f v F ≤ g * Ub (fs_trie (4 * v + m)) := by
  grw [← gain_le (f := f) c, below, below, ← ENNReal.tsum_mul_left]; gcongr; /-> y : ℕ  ⊢ (if fs_finds f y v = 1 then F y else 0) ≤ g * if fs_finds f y v = 1 then Ub (fs_gain y m) else 0 -/ split <;> simp [h]

theorem seek_le (g : ℕ → ℕ) (h : ∀ m < 2, j + m ≠ 0 → ∀ y, wt (pairs x j y) ≤ Ub (g m) * Ub (fs_gain y m)) :
    below f v (fun y => wt (pairs x j y)) ≤ Ub (fs_seek f x j (g 0) (g 1) s v) := by
  induction f using Nat.strong_induction_on generalizing v with | h f ih =>
  --> ih : ∀ m < f, ∀ {v : ℕ}, (below m v fun y => wt (pairs x j y)) ≤ Ub (fs_seek m x j (g 0) (g 1) s v)
  unlet fs_seek; subst w_ a_
  --> b : ℕ
  --> b_ : b = if j = 0 then ub_mul (g 1) (fs_trie (4 * v + 1)) else min (ub_mul (g 1) (fs_trie (4 * v + 1))) (ub_mul (g 0) (fs_trie (4 * v)))
  --> ⊢ … ≤ Ub (if f = 0 then 0 else if b ≤ s then b else if 256 ≤ fs_trie (4 * v + 3) % 512 then fs_pair x j (fs_trie (4 * v + 3) / 512) b else ub_add (if fs_dead x j (fs_trie (4 * v + 3) / 512) = 1 then 0 else fs_seek (f - 1) x j (g 0) (g 1) s (fs_trie (4 * v + 3) / 512)) (if fs_dead x j (fs_trie (4 * v + 3) / 512 + 1) = 1 then 0 else fs_seek (f - 1) x j (g 0) (g 1) s (fs_trie (4 * v + 3) / 512 + 1)))
  have B : below f v (fun y => wt (pairs x j y)) ≤ Ub b := by
    have e m c d := (below_mul (f := f) (v := v) c (h m c d)).trans (Ub_mul ..)
    --> e : ∀ m < 2, j + m ≠ 0 → (below f v fun y => wt (pairs x j y)) ≤ Ub (ub_mul (g m) (fs_trie (4 * v + m)))
    have := e 1 one_lt_two nofun
    --> this : (below f v fun y => wt (pairs x j y)) ≤ Ub (ub_mul (g 1) (fs_trie (4 * v + 1)))
    rw [b_]; split; /-> h✝ : j = 0  ⊢ (below f v fun y => wt (pairs x j y)) ≤ Ub (ub_mul (g 1) (fs_trie (4 * v + 1))) -/ exacts [this, min_rec' (_ ≤ Ub ·) this (e 0 two_pos ‹_›)]
  have C := @below_le v f fun y => wt (pairs x j y)
  --> C : (below f v fun y => wt (pairs x j y)) ≤ if 256 ≤ fs_trie (4 * v + 3) % 512 then if fs_finds f (fs_trie (4 * v + 3) / 512) v = 1 then wt (pairs x j (fs_trie (4 * v + 3) / 512)) else 0 else (below (f - 1) (fs_trie (4 * v + 3) / 512) fun y => wt (pairs x j y)) + below (f - 1) (fs_trie (4 * v + 3) / 512 + 1) fun y => wt (pairs x j y)
  have M v (c : f ≠ 0) : below (f - 1) v (fun y => wt (pairs x j y)) ≤ Ub (if fs_dead x j v = 1 then 0 else fs_seek (f - 1) x j (g 0) (g 1) s v) := by
    split_ifs with c; swap; /-> c : ¬fs_dead x j v = 1  ⊢ (below (f - 1) v fun y => wt (pairs x j y)) ≤ Ub (fs_seek (f - 1) x j (g 0) (g 1) s v) -/ exact ih _ (by omega)
    --> c : fs_dead x j v = 1  ⊢ (below (f - 1) v fun y => wt (pairs x j y)) ≤ Ub 0
    refine le_of_eq_of_le (ENNReal.tsum_eq_zero.2 fun y => ite_eq_right_iff.2 fun e => wt_zero fun q ⟨a, b, _⟩ => ?_) bot_le
    --> b_ : b✝ = if j = 0 then ub_mul (g 1) (fs_trie (4 * v✝ + 1)) else min (ub_mul (g 1) (fs_trie (4 * v✝ + 1))) (ub_mul (g 0) (fs_trie (4 * v✝)))
    --> B : (below f v✝ fun y => wt (pairs x j y)) ≤ Ub b✝;  y : ℕ;  e : fs_finds (f - 1) y v = 1
    --> q : Word × ℤ;  x✝ : q ∈ pairs x j y;  a : q ∈ free x;  b : (q.1, q.2 + ↑j) ∈ free y
    --> right✝ : ¬(j = 0 ∧ (y = x ∨ fu_head y < fu_head x))  ⊢ False
    have := b.2.1.2.has (fs_trie (4 * v + 3) % 256)
    --> this : In y (fs_trie (4 * v + 3) % 256) (nth (q.1, q.2 + ↑j).1 (2 * ((q.1, q.2 + ↑j).2 + 0) + ↑(fs_trie (4 * v + 3) % 256)).toNat)
    rw [add_zero, mul_add, add_assoc] at this
    --> this : In y (fs_trie (4 * v + 3) % 256) (nth (q.1, q.2 + ↑j).1 (2 * q.2 + (2 * ↑j + ↑(fs_trie (4 * v + 3) % 256))).toNat)
    exact misses (add_zero q.2 ▸ a.2.1.2.has _) (excess (finds e).1.2 this this) c
  replace M c := (add_le_add (M (fs_trie (4 * v + 3) / 512) c) (M (fs_trie (4 * v + 3) / 512 + 1) c)).trans (Ub_add ..)
  generalize ub_add _ _ = r at M ⊢
  --> r : ℕ
  --> M : f ≠ 0 → ((below (f - 1) (fs_trie (4 * v + 3) / 512) fun y => wt (pairs x j y)) + below (f - 1) (fs_trie (4 * v + 3) / 512 + 1) fun y => wt (pairs x j y)) ≤ Ub r
  --> ⊢ … ≤ Ub (if f = 0 then 0 else if b ≤ s then b else if 256 ≤ fs_trie (4 * v + 3) % 512 then … else r)
  split_ifs with c _ d
  --> c : f = 0  ⊢ (below f v fun y => wt (pairs x j y)) ≤ Ub 0
  · simp [below, fun y => mt (@finds y v f) (·.1.1 c)]
  --> c : ¬f = 0;  _ : b ≤ s  ⊢ (below f v fun y => wt (pairs x j y)) ≤ Ub b
  · exact B
  swap
  --> c : ¬f = 0;  _ : ¬b ≤ s;  d : ¬256 ≤ fs_trie (4 * v + 3) % 512
  --> ⊢ (below f v fun y => wt (pairs x j y)) ≤ Ub r
  · grw [C, if_neg d, M c]
  --> c : ¬f = 0;  _ : ¬b ≤ s;  d : 256 ≤ fs_trie (4 * v + 3) % 512
  --> ⊢ (below f v fun y => wt (pairs x j y)) ≤ Ub (fs_pair x j (fs_trie (4 * v + 3) / 512) b)
  rw [fs_pair]; split_ifs with e
  swap; /-> e : ¬(j = 0 ∧ (fs_trie (4 * v + 3) / 512 = x ∨ fu_head (fs_trie (4 * v + 3) / 512) < fu_head x) ∨ fs_apart (2 * NN x) x 0 (fs_trie (4 * v + 3) / 512) j = 1 ∨ j ≤ 128 ∧ (fs_covers x (fs_trie (4 * v + 3) / 512) (128 + j) ≠ 0 ∨ fs_covers (fs_trie (4 * v + 3) / 512) x (128 - j) ≠ 0))  ⊢ (below f v fun y => wt (pairs x j y)) ≤ Ub b -/ exact B
  --> e : j = 0 ∧ (fs_trie (4 * v + 3) / 512 = x ∨ fu_head (fs_trie (4 * v + 3) / 512) < fu_head x) ∨ fs_apart (2 * NN x) x 0 (fs_trie (4 * v + 3) / 512) j = 1 ∨ j ≤ 128 ∧ (fs_covers x (fs_trie (4 * v + 3) / 512) (128 + j) ≠ 0 ∨ fs_covers (fs_trie (4 * v + 3) / 512) x (128 - j) ≠ 0)
  --> ⊢ (below f v fun y => wt (pairs x j y)) ≤ Ub 0
  suffices wt (pairs x j (fs_trie (4 * v + 3) / 512)) = 0 by grw [C, if_pos d, this, ite_self]; /-> this : wt (pairs x j (fs_trie (4 * v + 3) / 512)) = 0  ⊢ 0 ≤ Ub 0 -/ exact bot_le
  refine wt_zero fun q ⟨a, b, c⟩ => ?_
  --> b_ : b✝ = if j = 0 then ub_mul (g 1) (fs_trie (4 * v + 1)) else min (ub_mul (g 1) (fs_trie (4 * v + 1))) (ub_mul (g 0) (fs_trie (4 * v)))
  --> B : (below f v fun y => wt (pairs x j y)) ≤ Ub b✝;  _ : ¬b✝ ≤ s;  q : Word × ℤ
  --> x✝ : q ∈ pairs x j (fs_trie (4 * v + 3) / 512);  a : q ∈ free x
  --> b : (q.1, q.2 + ↑j) ∈ free (fs_trie (4 * v + 3) / 512)
  --> c : ¬(j = 0 ∧ (fs_trie (4 * v + 3) / 512 = x ∨ fu_head (fs_trie (4 * v + 3) / 512) < fu_head x))
  --> ⊢ False
  obtain ⟨u, v⟩ := And.intro a.2.1.2 b.2.1.2
  --> b_ : b✝ = if j = 0 then ub_mul (g 1) (fs_trie (4 * v✝ + 1)) else min (ub_mul (g 1) (fs_trie (4 * v✝ + 1))) (ub_mul (g 0) (fs_trie (4 * v✝)))
  --> B : (below f v✝ fun y => wt (pairs x j y)) ≤ Ub b✝
  --> C : (below f v✝ fun y => wt (pairs x j y)) ≤ if 256 ≤ fs_trie (4 * v✝ + 3) % 512 then if fs_finds f (fs_trie (4 * v✝ + 3) / 512) v✝ = 1 then wt (pairs x j (fs_trie (4 * v✝ + 3) / 512)) else 0 else (below (f - 1) (fs_trie (4 * v✝ + 3) / 512) fun y => wt (pairs x j y)) + below (f - 1) (fs_trie (4 * v✝ + 3) / 512 + 1) fun y => wt (pairs x j y)
  --> M : f ≠ 0 → ((below (f - 1) (fs_trie (4 * v✝ + 3) / 512) fun y => wt (pairs x j y)) + below (f - 1) (fs_trie (4 * v✝ + 3) / 512 + 1) fun y => wt (pairs x j y)) ≤ Ub r
  --> d : 256 ≤ fs_trie (4 * v✝ + 3) % 512
  --> e : j = 0 ∧ (fs_trie (4 * v✝ + 3) / 512 = x ∨ fu_head (fs_trie (4 * v✝ + 3) / 512) < fu_head x) ∨ fs_apart (2 * NN x) x 0 (fs_trie (4 * v✝ + 3) / 512) j = 1 ∨ j ≤ 128 ∧ (fs_covers x (fs_trie (4 * v✝ + 3) / 512) (128 + j) ≠ 0 ∨ fs_covers (fs_trie (4 * v✝ + 3) / 512) x (128 - j) ≠ 0)
  --> x✝ : q ∈ pairs x j (fs_trie (4 * v✝ + 3) / 512)
  --> b : (q.1, q.2 + ↑j) ∈ free (fs_trie (4 * v✝ + 3) / 512)
  --> c : ¬(j = 0 ∧ (fs_trie (4 * v✝ + 3) / 512 = x ∨ fu_head (fs_trie (4 * v✝ + 3) / 512) < fu_head x))
  --> u : Occ x q.1 (q.2 + 0)
  --> v : Occ (fs_trie (4 * v✝ + 3) / 512) (q.1, q.2 + ↑j).1 ((q.1, q.2 + ↑j).2 + 0)
  obtain e | e | ⟨l, e | e⟩ := e
  --> e : j = 0 ∧ (fs_trie (4 * v✝ + 3) / 512 = x ∨ fu_head (fs_trie (4 * v✝ + 3) / 512) < fu_head x)
  exacts [c e, apart u (by simpa using v) e, e (covers a (by convert v using 1; omega)), e (covers b (by convert u using 1; /-> l : j ≤ 128;  e : fs_covers (fs_trie (4 * v✝ + 3) / 512) x (128 - j) ≠ 0  ⊢ q.2 + ↑j + -128 + ↑(128 - j) = q.2 + 0 -/ omega))]

theorem lft_far {i : ℕ} (h : 2 ≤ NN i) (d : ℕ) : lft i (2 * (d + NN i) + 1) ≤ .ofReal (7 / 9) ^ d * lft i (2 * NN i + 1) := by
  induction d with
  --> ⊢ lft i (2 * (0 + NN i) + 1) ≤ ENNReal.ofReal (7 / 9) ^ 0 * lft i (2 * NN i + 1)
  | zero => simp
  | succ d ih =>
    --> ih : lft i (2 * (d + NN i) + 1) ≤ ENNReal.ofReal (7 / 9) ^ d * lft i (2 * NN i + 1)
    --> ⊢ lft i (2 * (d + 1 + NN i) + 1) ≤ ENNReal.ofReal (7 / 9) ^ (d + 1) * lft i (2 * NN i + 1)
    grw [pow_succ', mul_assoc, ← ih, add_right_comm, lft, lft, prod_range_succ, tf_even fun _ _ _ => Real.cos_le_one _, mul_add_one, prod_range_succ, tf_odd (by simp)]
    simp (disch := omega) only [fs_least, top_in, min_eq_right]
    rw [mul_comm (.ofReal (7 / 9) : ℝ≥0∞), mul_assoc, mul_assoc, ← ENNReal.ofReal_mul] <;> norm_num

theorem rivals (h : fs_valid v = 1) : ∃ R : ℕ → ℕ, ∑ g ∈ range 4, Ub (R g) ≤ Ub (fs_rivals v) ∧ ∀ g < 4, Img (4 * v + g) (R g) := by
  unlet fs_rivals
  --> n : ℕ;  n_ : n = fs_len v;  mode : ℕ;  mode_ : mode = fu_mode v % 67108864;  span : ℕ → ℕ
  --> span_ : span = fun Ij => fs_at (fw_add (4 * v) (Ij % 2)) (Ij / 2);  top : ℕ → ℕ
  --> top_ : top = fun Ij => if fs_lo (span Ij) < 2147483648 ∧ 2147483648 ≤ fs_hi (span Ij) then 1 else 0
  --> letter : ℕ → ℕ
  --> letter_ : letter = fun Ij => have Ip := fw_sub (fw_add (2 * Ij) 2) (Ij % 2); have Id := if Ij < 2 then 2 else 18446744073709551614; if top Ip = 0 then fs_hi (span Ip) else if fw_add (fs_hi (span (fw_add Ip Id))) (fs_hi (span (fw_add (fw_add Ip Id) Id)) / 2147483648) % 2 = 1 then 2147483648 else 2147483639
  --> steps : ℕ;  steps_ : steps = fw_add 6 (mode / 1024 % 4 * 7);  W : ℕ → ℕ
  --> W_ : W = fun Ij => fs_rivals.H n span letter (fw_sub (fw_sub (fw_add (4 * n * steps) (2 * n)) 1) Ij)
  --> turned : ℕ → ℕ → ℕ
  --> turned_ : turned = fun Ig Ij => W (fw_add (if Ig % 4 < 2 then fw_sub Ij (Ij % 2) else fw_shl (fw_sub (fw_sub n 1) (Ij / 2)) 1) (fw_add Ij Ig % 2))
  --> image one : ℕ → ℕ;  one_ : one = fun g => if fs_on (4 * v + g) = 1 then image (4 * v + g) else 0
  --> ⊢ ∃ R, ∑ g ∈ range 4, Ub (R g) ≤ Ub (ub_add (ub_add (ub_add (one 0) (one 1)) (one 2)) (one 3)) ∧ ∀ g < 4, Img (4 * v + g) (R g)
  clear * - h n_ image_ one_
  refine ⟨one, by grw [← Ub_add, ← Ub_add, ← Ub_add]; simp [sum_range_succ], fun g c => ?_⟩
  --> g : ℕ;  c : g < 4  ⊢ Img (4 * v + g) (one g)
  rewrite [one_, image_]; clear one_ image_; beta_reduce
  generalize i_ : 4 * v + g = i
  --> i : ℕ;  i_ : 4 * v + g = i  ⊢ (long)
  obtain rfl : v = i / 4 := by omega
  by_cases on : fs_on i = 1
  swap
  --> on : ¬fs_on i = 1  ⊢ (long)
  · exact fun _ => ⟨(absurd · on), fun _ => by simp [fun j y => @wt_zero (pairs i j y) fun _ h => on h.1.2.1.1]⟩
  --> on : fs_on i = 1  ⊢ (long)
  rewrite [if_pos on]; unlet
  --> V : ℕ → ℕ;  V_ : V = fun j => turned i j;  Z : ℕ → ℕ
  --> Z_ : Z = fun j => if j < 2 ∨ 2 * n ≤ j then 2 ^ 61 else fs_height (fs_hi (fs_at (if j % 2 = 0 then i else fs_opp i) (2 * (j / 2)))) (V (j - 2)) (V j)
  --> L : ℕ → ℕ
  --> L_ : L = fun j => fs_flight (if j % 2 = 0 then i else fs_opp i) (j / 2) (V j) (V (fs_opp j)) (Z j) (Z (j + 2))
  --> bad : ℕ;  bad_ : bad = ∑ j ∈ range (2 * n), (1 - L j);  C : ℕ → ℕ
  --> C_ : C = fun k => fs_graze i k (min (Z (2 * k)) (Z (2 * k + 1)));  fac : ℕ → ℕ → ℕ
  --> fac_ : fac = fun p e => if p % 2 = 0 then fs_bounce (fs_at i p) e (C (p / 2)) else fs_cross (fs_at i p) e (max (Z (p - 1) + Z (p + 1)) (Z p + Z (p + 2))) (C (p / 2)) (C (p / 2 + 1))
  --> rival : ℕ → ℕ
  --> rival_ : rival = fun j => if j = n then ub_mul (ub_mul (ub_nat 5) (fs_rivals.left fac (2 * n + 1))) (fs_trie 0) else fs_seek 200 i j (fs_rivals.left fac (2 * j + 1)) (fs_rivals.left fac (2 * j + 3)) fu_small (if (j ≠ 0 ∨ n = 2) ∧ fs_get i 0 (2 * j + 1) ≠ 6442450944 then 1 else 0)
  --> ⊢ Img i (if bad = 0 ∧ fs_rivals.right n fac (2 * n) ≤ fs_gain i 0 ∧ fs_rivals.right n fac (2 * n - 2) ≤ fs_gain i 1 ∧ fs_finds 200 i 0 = 1 ∧ fs_finds 200 i 1 = 1 then fs_rivals.total rival (n + 1) else 2 ^ 41)
  split_ifs with c
  swap; /-> c : ¬(bad = 0 ∧ fs_rivals.right n fac (2 * n) ≤ fs_gain i 0 ∧ fs_rivals.right n fac (2 * n - 2) ≤ fs_gain i 1 ∧ fs_finds 200 i 0 = 1 ∧ fs_finds 200 i 1 = 1)  ⊢ Img i (2 ^ 41) -/ exact fun h => h.false.elim
  --> c : bad = 0 ∧ fs_rivals.right n fac (2 * n) ≤ fs_gain i 0 ∧ fs_rivals.right n fac (2 * n - 2) ≤ fs_gain i 1 ∧ fs_finds 200 i 0 = 1 ∧ fs_finds 200 i 1 = 1
  --> ⊢ Img i (fs_rivals.total rival (n + 1))
  subst n_
  --> Z_ : Z = fun j => if j < 2 ∨ 2 * NN i ≤ j then 2 ^ 61 else …
  --> bad_ : bad = ∑ j ∈ range (2 * NN i), (1 - L j)
  --> rival_ : rival = fun j => if j = NN i then ub_mul (ub_mul (ub_nat 5) (fs_rivals.left fac (2 * NN i + 1))) (fs_trie 0) else fs_seek 200 i j (fs_rivals.left fac (2 * j + 1)) (fs_rivals.left fac (2 * j + 3)) fu_small (if (j ≠ 0 ∨ NN i = 2) ∧ fs_get i 0 (2 * j + 1) ≠ 6442450944 then 1 else 0)
  --> c : bad = 0 ∧ fs_rivals.right (NN i) fac (2 * NN i) ≤ fs_gain i 0 ∧ fs_rivals.right (NN i) fac (2 * NN i - 2) ≤ fs_gain i 1 ∧ …
  --> ⊢ Img i (fs_rivals.total rival (NN i + 1))
  have F p e := Hull.fac (p := p) ⟨h, Z_, L_, bad_ ▸ c.1⟩ C_ fac_ (min_le_right e 1)
  --> F : ∀ (p e : ℕ), tf i p (min e 1) ≤ Ub (fac p (min e 1))
  have R q : rgt i q ≤ Ub (fs_rivals.right (NN i) fac q) := by
    induction q with rw [fs_rivals.right, rgt]
    --> ⊢ ∏ p ∈ range 0, tf i (2 * NN i - p) (min (p - 1) 1) ≤ Ub (if 0 = 0 then ub_one else ub_mul (fs_rivals.right (NN i) fac (0 - 1)) (fac (2 * NN i + 1 - 0) (min (0 - 2) 1)))
    | zero => simp [Ub]
    --> ih : rgt i q ≤ Ub (fs_rivals.right (NN i) fac q)
    --> ⊢ ∏ p ∈ range (q + 1), tf i (2 * NN i - p) (min (p - 1) 1) ≤ Ub (if q + 1 = 0 then ub_one else ub_mul (fs_rivals.right (NN i) fac (q + 1 - 1)) (fac (2 * NN i + 1 - (q + 1)) (min (q + 1 - 2) 1)))
    | succ q ih => grw [if_neg q.succ_ne_zero, ← Ub_mul, prod_range_succ, Nat.add_sub_add_right (2 * _)]; /-> ⊢ (∏ x ∈ range q, tf i (2 * NN i - x) (min (x - 1) 1)) * tf i (2 * NN i - q) (min (q - 1) 1) ≤ Ub … * Ub (fac (2 * NN i - q) (min (q + 1 - 2) 1)) -/ exact mul_le_mul' ih (F ..)
  have S q : lft i q ≤ Ub (fs_rivals.left fac q) := by
    induction q with rw [fs_rivals.left, lft]
    --> ⊢ 18 * ∏ p ∈ range 0, tf i p (min (p - 1) 1) ≤ Ub (if 0 = 0 then ub_nat 18 else ub_mul (fs_rivals.left fac (0 - 1)) (fac (0 - 1) (min (0 - 2) 1)))
    | zero => simpa using Ub_nat 18
    --> ih : lft i q ≤ Ub (fs_rivals.left fac q)
    --> ⊢ 18 * ∏ p ∈ range (q + 1), tf i p (min (p - 1) 1) ≤ Ub (if q + 1 = 0 then ub_nat 18 else ub_mul (fs_rivals.left fac (q + 1 - 1)) (fac (q + 1 - 1) (min (q + 1 - 2) 1)))
    | succ q ih => grw [if_neg q.succ_ne_zero, ← Ub_mul, prod_range_succ, ← mul_assoc]; /-> ⊢ (18 * ∏ x ∈ range q, tf i x (min (x - 1) 1)) * tf i q (min (q - 1) 1) ≤ Ub (fs_rivals.left fac (q + 1 - 1)) * Ub … -/ exact mul_le_mul' ih (F ..)
  have T q : ∑ j ∈ range q, Ub (rival j) ≤ Ub (fs_rivals.total rival q) := by
    induction q with
    --> ⊢ ∑ j ∈ range 0, Ub (rival j) ≤ Ub (fs_rivals.total rival 0)
    | zero => exact bot_le
    --> ih : ∑ j ∈ range q, Ub (rival j) ≤ Ub (fs_rivals.total rival q)
    --> ⊢ ∑ j ∈ range (q + 1), Ub (rival j) ≤ Ub (fs_rivals.total rival (q + 1))
    | succ q ih => grw [fs_rivals.total, if_neg q.succ_ne_zero, ← Ub_add, sum_range_succ, ih]; /-> ⊢ Ub (fs_rivals.total rival q) + Ub (rival q) ≤ Ub (fs_rivals.total rival (q + 1 - 1)) + Ub (rival (q + 1 - 1)) -/ rfl
  clear * - R S T c h rival_
  refine fun _ => ⟨fun _ => ⟨h, fun m l => by grw [R]; interval_cases m <;> simp [Ub, c]⟩, fun K => ?_⟩
  --> x✝ : fs_rivals.total rival (NN i + 1) < 2 ^ 41;  K : ∀ y < 4 * fs_count, Known y
  --> ⊢ ∑' (j : ℕ) (y : ℕ), wt (pairs i j y) ≤ Ub (fs_rivals.total rival (NN i + 1))
  have Z {j y} (h : wt (pairs i j y) ≠ 0) := have ⟨_, e⟩ := not_forall_not.1 (mt wt_zero h); K y e.2.1.1 e.2.1.2.1.1
  --> Z : ∀ {j y : ℕ}, wt (pairs i j y) ≠ 0 → Valid y ∧ ∀ m < 2, fs_finds 200 y m = 1 ∧ rgt y (2 * NN y - 2 * m) ≤ Ub (fs_gain y m)
  have E j m (l : m < 2) : ∑' y, wt (pairs i j y) = below 200 m _ := tsum_congr fun y => left_eq_ite_iff.2 fun c => by_contra fun d => c ((Z d).2 m l).1
  --> E : ∀ (j m : ℕ), m < 2 → ∑' (y : ℕ), wt (pairs i j y) = below 200 m fun y => wt (pairs i j y)
  have P j m l c y : wt (pairs i j y) ≤ lft i (2 * (j + m) + 1) * Ub (fs_gain y m) := (eq_or_ne _ 0).elim (·.trans_le bot_le) fun d =>
    (wt_mono fun q h => by simpa using And.intro h.1.2.1.2 h.2.1.2.1.2).trans ((pair_le h (Z d).1 l c).trans (mul_le_mul' le_rfl ((Z d).2 m l).2))
  grw [← T, sum_range_succ, ← ENNReal.summable.sum_add_tsum_nat_add' (k := NN i), rival_]; beta_reduce; gcongr with j c
  --> j : ℕ;  c : j ∈ range NN i
  --> ⊢ ∑' (y : ℕ), wt (pairs i j y) ≤ Ub (if j = NN i then ub_mul (ub_mul (ub_nat 5) (fs_rivals.left fac (2 * NN i + 1))) (fs_trie 0) else fs_seek 200 i j (fs_rivals.left fac (2 * j + 1)) (fs_rivals.left fac (2 * j + 3)) fu_small (if (j ≠ 0 ∨ NN i = 2) ∧ fs_get i 0 (2 * j + 1) ≠ 6442450944 then 1 else 0))
  · rw [if_neg (mem_range.1 c).ne]
    --> ⊢ ∑' (y : ℕ), wt (pairs i j y) ≤ Ub (fs_seek 200 i j (fs_rivals.left fac (2 * j + 1)) (fs_rivals.left fac (2 * j + 3)) fu_small …)
    exact (E j _ (by om)).trans_le (seek_le (fun m => fs_rivals.left fac (2 * (j + m) + 1)) fun m l c y => by grw [P j m l c, S])
  --> ⊢ ∑' (i_1 : ℕ) (y : ℕ), wt (pairs i (i_1 + NN i) y) ≤ Ub (if NN i = NN i then ub_mul (ub_mul (ub_nat 5) (fs_rivals.left fac (2 * NN i + 1))) (fs_trie 0) else fs_seek 200 i (NN i) (fs_rivals.left fac (2 * NN i + 1)) (fs_rivals.left fac (2 * NN i + 3)) fu_small (if (NN i ≠ 0 ∨ NN i = 2) ∧ fs_get i 0 (2 * NN i + 1) ≠ 6442450944 then 1 else 0))
  have := (Valid.span h).1
  --> this : 2 ≤ NN i
  grw [if_pos rfl, ← Ub_mul, ← Ub_mul, ← Ub_nat, ← S, ENNReal.tsum_le_tsum fun d => (E _ 0 two_pos).trans_le ((below_mul two_pos (P (d + NN i) 0 two_pos (by omega))).trans
    (mul_le_mul' (lft_far this d) le_rfl)), ENNReal.tsum_mul_right, ENNReal.tsum_mul_right, ENNReal.tsum_geometric, ← ENNReal.ofReal_one, ← ENNReal.ofReal_sub, ← ENNReal.ofReal_inv_of_pos]
  --> ⊢ ENNReal.ofReal (1 - 7 / 9)⁻¹ * lft i (2 * NN i + 1) * Ub (fs_trie (4 * 0 + 0)) ≤ ↑5 * lft i (2 * NN i + 1) * Ub (fs_trie 0)
  gcongr; /-> ⊢ ENNReal.ofReal (1 - 7 / 9)⁻¹ ≤ ↑5 -/ all_goals norm_num
end Fine
end L
end
end

section -- L.Fine.Count
/-! # The sum over dropped words, by inclusion and exclusion. -/

set_option autoImplicit false
set_option maxHeartbeats 200000

noncomputable section
namespace L.Fine
open Numerics Fx Finset
open scoped ENNReal
open Comb (rank Dropped imgW Match)

def Some (w : Word) : Prop := ∃ i < 4 * fs_count, ∃ z, Occ i w z
def drops : Set (Word × ℤ) := {q | q.2 = 0 ∧ Dropped q.1 ∧ trueVal q.1 ≠ 0}

variable {i v n f t : ℕ} {w : Word} {z : ℤ} {S T : Set (Word × ℤ)}

theorem wt_union (h : ∀ q ∈ S, q ∉ T) : wt (S ∪ T) = wt S + wt T :=
  ENNReal.summable.tsum_union_disjoint (f := fun q : Word × ℤ => ENNReal.ofReal (trueVal q.1)) (Set.disjoint_left.2 h) ENNReal.summable

theorem wt_cover {ι : Type} {T : ι → Set (Word × ℤ)} (h : ∀ q ∈ S, ∃ i, q ∈ T i) : wt S ≤ ∑' i, wt (T i) :=
  (wt_mono fun q c => Set.mem_iUnion.2 (h q c)).trans (ENNReal.tsum_iUnion_le_tsum (fun q : Word × ℤ => .ofReal (trueVal q.1)) T)

theorem wt_sum {T : ℕ → Set (Word × ℤ)} (h : ∀ j < n, ∀ i < j, ∀ q ∈ T i, q ∉ T j) : ∑ i ∈ range n, wt (T i) = wt {q | ∃ i < n, q ∈ T i} := by
  induction n with
  --> h : ∀ j < 0, ∀ i < j, ∀ q ∈ T i, q ∉ T j  ⊢ ∑ i ∈ range 0, wt (T i) = wt {q | ∃ i < 0, q ∈ T i}
  | zero => simp [wt]
  --> ih : (∀ j < n, ∀ i < j, ∀ q ∈ T i, q ∉ T j) → ∑ i ∈ range n, wt (T i) = wt {q | ∃ i < n, q ∈ T i}
  --> h : ∀ j < n + 1, ∀ i < j, ∀ q ∈ T i, q ∉ T j
  --> ⊢ ∑ i ∈ range (n + 1), wt (T i) = wt {q | ∃ i < n + 1, q ∈ T i}
  | succ n ih => simp only [Nat.exists_lt_succ_right]; rw [sum_range_succ, ih fun j c => h j c.step, ← wt_union]; rfl; /-> ⊢ ∀ q ∈ {q | ∃ i < n, q ∈ T i}, q ∉ T n -/ exact fun q ⟨i, a, b⟩ => h n .refl i a q b

theorem wt_occ (i : ℕ) (s : ℤ) : wt (occ i s) = if fs_on i = 1 then mass i else 0 := by
  split_ifs with c
  swap; /-> c : ¬fs_on i = 1  ⊢ wt (occ i s) = 0 -/ exact wt_zero fun _ h => c h.1
  --> c : fs_on i = 1  ⊢ wt (occ i s) = mass i
  exact (wt_le (Prod.map id (· + s)) (by simp [Function.Injective]) fun q h => ⟨h.2, rfl⟩).antisymm (wt_le (Prod.map id (· - s)) (by simp [Function.Injective]) fun q h => ⟨⟨c, by simpa⟩, rfl⟩)

theorem sum_four {M : Type} [AddCommMonoid M] (f : ℕ → M) : ∑ i ∈ range (4 * n), f i = ∑ v ∈ range n, ∑ g ∈ range 4, f (4 * v + g) := by
  induction n; rfl; rw [mul_add_one, sum_range_add, sum_range_succ (fun v => ∑ g ∈ range 4, f (4 * v + g))]; /-> a✝ : ∑ i ∈ range (4 * n✝), f i = ∑ v ∈ range n✝, ∑ g ∈ range 4, f (4 * v + g)  ⊢ ∑ x ∈ range (4 * n✝), f x + ∑ x ∈ range 4, f (4 * n✝ + x) = ∑ x ∈ range n✝, ∑ g ∈ range 4, f (4 * x + g) + ∑ g ∈ range 4, f (4 * n✝ + g) -/ congr 1

theorem valid_four (h : fs_valid v = 1) (c : i / 4 = v := by omega) : Valid i := by rwa [Valid, c]

theorem Occ.dropped (h : Occ (4 * v) w n) (V : fs_valid v = 1) : t ≤ rank (nth w (2 * n + 3)) → rank (nth w (2 * n + 3)) < fs_dropped f v t → Dropped w := by
  have H p : In (4 * v) p (nth w (2 * n + p)) := h.has p
  induction f using Nat.strong_induction_on generalizing t with | h f ih =>
  --> ih : ∀ m < f, ∀ {t : ℕ}, t ≤ rank (nth w (2 * n + 3)) → rank (nth w (2 * n + 3)) < fs_dropped m v t → Dropped w
  intro a; unlet fs_dropped; split_ifs with _ d c <;> intro b <;> try omega
  --> a : t✝ ≤ rank (nth w (2 * n + 3));  t_ : t = fs_node v t✝;  _ : ¬fs_hi (fs_at (4 * v) 3) < t✝
  --> d : 0 < f;  b : rank (nth w (2 * n + 3)) < fs_dropped (f - 1) v (fs_dropped (f - 1) v t✝)
  · exact (lt_or_ge _ _).elim (ih _ (Nat.sub_one_lt d.ne') a) (ih _ (by omega) · b)
  --> a : t✝ ≤ rank (nth w (2 * n + 3));  t_ : t = fs_node v t✝;  _ : ¬fs_hi (fs_at (4 * v) 3) < t✝
  --> d : ¬0 < f
  --> c : t < tr_count ∧ tr_kind t = 8 ∧ 0 < fs_mark v ∧ fs_mark v < 2 * fs_len v ∧ tr_mark t ≤ fs_mark v ∧ fs_mark v + tr_len t < 2 * fs_len v + tr_mark t ∧ fs_lo (fs_tree t v 3) ≤ t✝ ∧ ∀ p < 2 * fs_len v + 1, p = 3 ∨ fs_excess (fs_at (4 * v) p) (fs_at (4 * v) p) (fs_tree t v p) = 0
  --> b : rank (nth w (2 * n + 3)) < fs_hi (fs_tree t v 3) + 1
  obtain ⟨c0, c1, c2, c3, c4, c5, c6, c⟩ := c
  --> c0 : t < tr_count;  c1 : tr_kind t = 8;  c2 : 0 < fs_mark v;  c3 : fs_mark v < 2 * fs_len v
  --> c4 : tr_mark t ≤ fs_mark v;  c5 : fs_mark v + tr_len t < 2 * fs_len v + tr_mark t
  --> c6 : fs_lo (fs_tree t v 3) ≤ t✝
  --> c : ∀ p < 2 * fs_len v + 1, p = 3 ∨ fs_excess (fs_at (4 * v) p) (fs_at (4 * v) p) (fs_tree t v p) = 0
  have := ((valid_four V).occ_mem h).2
  --> this : 2 * (↑n + ↑NN (4 * v)) ≤ ↑(List.length w) + 1
  rw [Nat.mul_div_right _ four_pos] at this
  --> this : 2 * (↑n + ↑(fs_len v)) ≤ ↑(List.length w) + 1
  refine ⟨(false, false), t, 2 * n + fs_mark v, c1, show Match _ w _ from ⟨c0, h.1, by omega, by omega, 2 * n + (fs_mark v - tr_mark t), by omega, by omega, fun j l => ?_⟩⟩
  --> j : ℕ;  l : j ≤ tr_len t + 1  ⊢ Comb.Has (tr_at t j) (nth w (2 * n + (fs_mark v - tr_mark t) + j))
  have : InR (fs_tree t v (fs_mark v - tr_mark t + j)) _ := (c _ (by omega)).symm.elim (excess · (H _) (H _)) fun e => e ▸ ⟨by omega, by omega⟩
  --> this : InR (fs_tree t v (fs_mark v - tr_mark t + j)) (rank (nth w (2 * n + (fs_mark v - tr_mark t + j))))
  rwa [fs_tree, if_pos (by omega), ← add_assoc, show _ - fs_mark v = j by omega] at this

theorem dropped_img (w : Word) : (Dropped (negW w) → Dropped w) ∧ (Dropped w.reverse → Dropped w) := by
  constructor <;> rintro ⟨⟨a, b⟩, h⟩ <;> [use (a, !b); use (!a, b)] <;> cases a <;> cases b <;> simpa [imgW, negW_reverse] using h

theorem mass_parts (h : fs_sound v = 1) : (∀ k < fs_parts v, fs_valid (fs_part v k) = 1) ∧ mass (4 * v) = ∑ k ∈ range (fs_parts v), mass (4 * fs_part v k) := by
  obtain ⟨V, a, b, h⟩ := ite_one.1 h
  --> V : fs_valid v = 1;  a : fs_cut v 0 = fs_lo (fs_span v 3)
  --> b : fs_cut v (fs_parts v) = fs_hi (fs_span v 3) + 1
  --> h : ∀ k < fs_parts v, fs_valid (fs_part v k) = 1 ∧ fs_len (fs_part v k) = fs_len v ∧ fs_cut v k = fs_lo (fs_span (fs_part v k) 3) ∧ fs_cut v (k + 1) = fs_hi (fs_span (fs_part v k) 3) + 1 ∧ ∀ p < 2 * fs_len v + 1, p = 3 ∨ fs_span (fs_part v k) p = fs_span v p
  refine ⟨fun k c => (h k c).1, ?_⟩
  --> ⊢ mass (4 * v) = ∑ k ∈ range (fs_parts v), mass (4 * fs_part v k)
  have E v (h : fs_valid v = 1) : fs_lo (fs_span v 3) ≤ fs_hi (fs_span v 3) ∧ ∀ w z, Occ (4 * v) w z ↔ InR (fs_span v 3) (rank (nth w (2 * z + 3).toNat)) ∧
      IsWord w ∧ ∀ p ≤ 2 * fs_len v, p ≠ 3 → InR (fs_span v p) (rank (nth w (2 * z + p).toNat)) := by
    obtain ⟨a, b⟩ := (@valid_four (4 * v) v h (by omega)).span
    --> a : 2 ≤ NN (4 * v)
    --> b : ∀ p ≤ 2 * NN (4 * v), Shp (NN (4 * v)) p (fs_lo (fs_span (4 * v / 4) p)) (fs_hi (fs_span (4 * v / 4) p))
    have e p (c : p ≤ 2 * fs_len v) : fs_at (4 * v) p = fs_span v p := by simp [at_eq, c.not_gt, show 4 * v % 2 = 0 by omega]
    simp +contextual only [Occ, In, Nat.mul_div_right _ four_pos, e] at a b ⊢
    --> a : 2 ≤ fs_len v
    --> b : ∀ p ≤ 2 * fs_len v, Shp (fs_len v) p (fs_lo (fs_span v p)) (fs_hi (fs_span v p))
    --> ⊢ … ∧ ∀ (w : Word) (z : ℤ), (IsWord w ∧ ∀ p ≤ 2 * fs_len v, …) ↔ InR (fs_span v 3) (rank (nth w (2 * z + 3).toNat)) ∧ IsWord w ∧ ∀ p ≤ 2 * fs_len v, p ≠ 3 → InR (fs_span v p) (rank (nth w (2 * z + ↑p).toNat))
    exact ⟨(b 3 (by omega)).1, fun w z => ⟨fun h => ⟨h.2 3 (by omega), h.1, fun p c _ => h.2 p c⟩, fun h => ⟨h.2.1, fun p c => (eq_or_ne p 3).elim (· ▸ h.1) (h.2.2 p c)⟩⟩⟩
  have F k c w z := ((E _ (h k c).1).2 w z).trans <| and_congr (show _ ↔ fs_cut v k ≤ _ ∧ _ < fs_cut v (k + 1) by rw [(h k c).2.2.1, (h k c).2.2.2.1, Nat.lt_succ_iff]) <|
    and_congr_right' <| forall_congr' fun p => show _ ↔ p ≤ 2 * fs_len v → p ≠ 3 → InR (fs_span v p) (rank (nth w (2 * z + p).toNat)) by
      rw [(h k c).2.1]; /-> ⊢ p ≤ 2 * fs_len v → … ↔ … -/ exact forall₂_congr fun a b => by rw [((h k c).2.2.2.2 p (by omega)).resolve_left b]
  --> F : ∀ k < fs_parts v, ∀ (w : Word) (z : ℤ), Occ (4 * fs_part v k) w z ↔ (fs_cut v k ≤ rank (nth w (2 * z + 3).toNat) ∧ rank (nth w (2 * z + 3).toNat) < fs_cut v (k + 1)) ∧ IsWord w ∧ ∀ a ≤ 2 * fs_len v, a ≠ 3 → InR (fs_span v a) (rank (nth w (2 * z + ↑a).toNat))
  have M : MonotoneOn (fs_cut v) (.Iic (fs_parts v)) := monotoneOn_of_le_add_one Set.ordConnected_Iic fun k _ _ c => by have := h k c; have := (E _ this.1).1; omega
  refine .trans (congrArg wt (Set.ext fun q => ((E v V).2 _ _).trans ?_)) (wt_sum fun j c i d q x y => ?_).symm
  --> q : Word × ℤ
  --> ⊢ (InR (fs_span v 3) (rank (nth q.1 (2 * q.2 + 3).toNat)) ∧ IsWord q.1 ∧ ∀ p ≤ 2 * fs_len v, p ≠ 3 → InR (fs_span v p) (rank (nth q.1 (2 * q.2 + ↑p).toNat))) ↔ q ∈ {q | ∃ i < fs_parts v, q ∈ {q | Occ (4 * fs_part v i) q.1 q.2}}
  · rw [InR, ← a, ← Nat.lt_add_one_iff (n := fs_hi _), ← b]
    --> ⊢ ((fs_cut v 0 ≤ rank (nth q.1 (2 * q.2 + 3).toNat) ∧ rank (nth q.1 (2 * q.2 + 3).toNat) < fs_cut v (fs_parts v)) ∧ …) ↔ …
    refine ⟨fun ⟨x, y⟩ => ?_, fun ⟨k, c, x⟩ => ((F k c _ _).1 x).imp_left (.imp (M (Nat.zero_le _) c.le k.zero_le).trans (M c Set.self_mem_Iic c).trans_lt')⟩
    --> x✝ : (fs_cut v 0 ≤ rank (nth q.1 (2 * q.2 + 3).toNat) ∧ rank (nth q.1 (2 * q.2 + 3).toNat) < fs_cut v (fs_parts v)) ∧ IsWord q.1 ∧ ∀ p ≤ 2 * fs_len v, p ≠ 3 → InR (fs_span v p) (rank (nth q.1 (2 * q.2 + ↑p).toNat))
    --> x : fs_cut v 0 ≤ rank (nth q.1 (2 * q.2 + 3).toNat) ∧ rank (nth q.1 (2 * q.2 + 3).toNat) < fs_cut v (fs_parts v)
    --> y : IsWord q.1 ∧ ∀ p ≤ 2 * fs_len v, p ≠ 3 → InR (fs_span v p) (rank (nth q.1 (2 * q.2 + ↑p).toNat))
    --> ⊢ q ∈ {q | ∃ i < fs_parts v, q ∈ {q | Occ (4 * fs_part v i) q.1 q.2}}
    obtain ⟨k, c, x⟩ := Set.mem_iUnion₂.1 (Ico_subset_biUnion_Ico _ _ x)
    --> k : ℕ;  c : k ∈ range (fs_parts v)
    --> x : rank (nth q.1 (2 * q.2 + 3).toNat) ∈ Set.Ico (fs_cut v k) (fs_cut v (k + 1))
    exact ⟨k, mem_range.1 c, (F k (mem_range.1 c) _ _).2 ⟨x, y⟩⟩
  --> j : ℕ;  c : j < fs_parts v;  i : ℕ;  d : i < j;  q : Word × ℤ
  --> x : q ∈ {q | Occ (4 * fs_part v i) q.1 q.2};  y : q ∈ {q | Occ (4 * fs_part v j) q.1 q.2}  ⊢ False
  exact ((F i (d.trans c) _ _).1 x).1.2.not_ge ((M (d.trans c) c.le d).trans ((F j c _ _).1 y).1.1)

variable (H : FineNum_facts)
include H

theorem valid (h : i < 4 * fs_count) : Valid i := (H.1 _ (by omega)).1

theorem some_img (w : Word) : (Some (negW w) → Some w) ∧ (Some w.reverse → Some w) := by
  constructor <;> rintro ⟨i, c, z, h⟩
  --> i : ℕ;  c : i < 4 * fs_count;  z : ℤ;  h : Occ i (negW w) z  ⊢ Some w
  exacts [⟨_, by have := opp_eq i; omega, z, @negW_negW w ▸ (valid H c).occ_opp h⟩, ⟨_, by have := rev_eq i; omega, _, (congrArg (Occ _ · _) w.reverse_reverse).mp ((valid H c).occ_rev h)⟩]

theorem some_of_match (h : Match t w i) (k : tr_kind t = 8) (l : w.length ≠ 1) : Some w := by
  obtain ⟨c, d⟩ := ite_one.1 ((H.2.2.1 t h.1).resolve_left (· k))
  --> c : fs_window t < fs_count
  --> d : ∀ p < 2 * fs_len (fs_window t) + 1, fs_excess (fs_tree t (fs_window t) p) (fs_tree t (fs_window t) p) (fs_at (4 * fs_window t) p) = 0 ∨ fs_window t = 0 ∧ p = 2
  generalize fs_window t = v at c d
  --> v : ℕ;  c : v < fs_count
  --> d : ∀ p < 2 * fs_len v + 1, fs_excess (fs_tree t v p) (fs_tree t v p) (fs_at (4 * v) p) = 0 ∨ v = 0 ∧ p = 2
  obtain ⟨s, e, -, f⟩ := h.has
  --> s : ℕ;  e : s + tr_mark t = i;  f : ∀ j ≤ tr_len t + 1, Comb.Has (tr_at t j) (nth w (s + j))
  have R := rank_nth h.word
  --> R : ∀ (p : ℕ), List.length w % 2 = 1 ∧ rank (nth w p) ≤ 2147483648 ∧ ((p = 0 ∨ List.length w < p) ∧ rank (nth w p) = 8 ∨ 0 < p ∧ p ≤ List.length w ∧ (p % 2 = 1 ∧ 9 ≤ rank (nth w p) ∨ p % 2 = 0 ∧ 0 < rank (nth w p) ∧ rank (nth w p) < 8))
  have A p (a : p ≤ 2 * fs_len v) (b : ¬(v = 0 ∧ p = 2)) : In (4 * v) p (nth w (i + p - fs_mark v)) := by
    refine excess ((d p (by omega)).resolve_right b) ?a ?a
    --> ⊢ InR (fs_tree t v p) (rank (nth w (i + p - fs_mark v)))
    rw [fs_tree]; split
    --> h✝ : fs_mark v ≤ p + tr_mark t ∧ p + tr_mark t ≤ fs_mark v + tr_len t + 1
    --> ⊢ InR (bk_span (tr_at t (p + tr_mark t - fs_mark v))) (rank (nth w (i + p - fs_mark v)))
    · rw [show i + p - fs_mark v = s + (p + tr_mark t - fs_mark v) by omega]; /-> ⊢ InR (bk_span (tr_at t (p + tr_mark t - fs_mark v))) (rank (nth w (s + (p + tr_mark t - fs_mark v)))) -/ exact f _ (by omega)
    --> h✝ : ¬(fs_mark v ≤ p + tr_mark t ∧ p + tr_mark t ≤ fs_mark v + tr_len t + 1)
    --> ⊢ InR 6442450944 (rank (nth w (i + p - fs_mark v)))
    have := R (i + p - fs_mark v); simp only [InR, fs_lo, fs_hi]; omega
  obtain rfl | z := eq_or_ne v 0
  swap
  --> z : v ≠ 0
  · have a := (@valid (4 * v) H (by omega)).shp 2
    --> a : 2 ≤ NN (4 * v) ∧ Shp (NN (4 * v)) 2 (fs_lo (fs_at (4 * v) 2)) (fs_hi (fs_at (4 * v) 2))
    rw [Nat.mul_div_right _ four_pos, Shp] at a
    have b : (i + fs_mark v) % 2 = 0 := by have := (A 2 (by omega) (by omega)).2; have := R (i + 2 - fs_mark v); omega
    refine ⟨4 * v, by omega, (i - fs_mark v) / 2, h.word, fun p c => ?_⟩
    --> p : ℕ;  c : p ≤ 2 * NN (4 * v)  ⊢ In (4 * v) p (nth w (2 * ((↑i - ↑(fs_mark v)) / 2) + ↑p).toNat)
    convert A p (by simpa using c) (z ·.1) using 2; /-> ⊢ (2 * ((↑i - ↑(fs_mark v)) / 2) + ↑p).toNat = i + p - fs_mark v -/ omega
  --> c : 0 < fs_count
  --> d : ∀ p < 2 * fs_len 0 + 1, fs_excess (fs_tree t 0 p) (fs_tree t 0 p) (fs_at (4 * 0) p) = 0 ∨ 0 = 0 ∧ p = 2
  --> A : ∀ p ≤ 2 * fs_len 0, ¬(0 = 0 ∧ p = 2) → In (4 * 0) p (nth w (i + p - fs_mark 0))
  obtain ⟨-, n, m, a0, a1, a2, a4, a3⟩ := H.2.1
  --> n : fs_len 0 = 2;  m : fs_mark 0 = 3;  a0 : fs_at 0 0 = 6442450944;  a1 : fs_at 0 1 = 6442450944
  --> a2 : fs_at 0 2 = 4294967303;  a4 : fs_at 0 4 = 6442450944;  a3 : 8 < fs_lo (fs_at 0 3)
  have B w (W : IsWord w) (j : ℕ) (a : In 0 3 (nth w j)) (b : j ≠ 1) : Some w := ⟨0, by omega, (j - 3) / 2, W, fun p c => by
    --> h : Match t w✝ i;  l : List.length w✝ ≠ 1
    --> f : ∀ j ≤ tr_len t + 1, Comb.Has (tr_at t j) (nth w✝ (s + j))
    --> R : ∀ (p : ℕ), List.length w✝ % 2 = 1 ∧ rank (nth w✝ p) ≤ 2147483648 ∧ ((p = 0 ∨ List.length w✝ < p) ∧ rank (nth w✝ p) = 8 ∨ 0 < p ∧ p ≤ List.length w✝ ∧ (p % 2 = 1 ∧ 9 ≤ rank (nth w✝ p) ∨ p % 2 = 0 ∧ 0 < rank (nth w✝ p) ∧ rank (nth w✝ p) < 8))
    --> A : ∀ p ≤ 2 * fs_len 0, ¬(0 = 0 ∧ p = 2) → In (4 * 0) p (nth w✝ (i + p - fs_mark 0));  W : IsWord w
    --> j : ℕ;  a : In 0 3 (nth w j);  b : j ≠ 1;  p : ℕ;  c : p ≤ 2 * NN 0
    --> ⊢ In 0 p (nth w (2 * ((↑j - 3) / 2) + ↑p).toNat)
    have := And.intro a.1 (And.intro (rank_nth W j) (rank_nth W (j + p - 3)))
    rw [show Int.toNat _ = j + p - 3 by omega]; rw [n] at c
    --> c : p ≤ 2 * 2  ⊢ In 0 p (nth w (j + p - 3))
    interval_cases p
    on_goal 4 => exact a
    --> c : 0 ≤ 2 * 2  ⊢ In 0 0 (nth w (j + 0 - 3))
    all_goals simp only [In, InR, a0, a1, a2, a4]; rw [fs_lo, fs_hi]; omega⟩
  replace A := A 3 (by omega) (by omega)
  --> A : In (4 * 0) 3 (nth w (i + 3 - fs_mark 0))
  rw [m, Nat.add_sub_cancel] at A
  --> A : In (4 * 0) 3 (nth w i)
  exact (ne_or_eq i 1).elim (B w h.word i A) fun e => (some_img H w).2 (B _ h.word.reverse _ (by rwa [nth_reverse (j := i) (by omega)]) l)

omit H in theorem wt_free : ∑ i ∈ range (4 * fs_count), wt (free i) = ∑' i, wt (free i) := (tsum_eq_sum fun i c => wt_zero fun _ h => c (mem_range.2 h.1)).symm

theorem upper (s : ct_side ≠ 0) : wt drops + ∑ i ∈ range (4 * fs_count), ∑ r ∈ range (fs_negs (i / 4)), wt (uni i r) ≤ ∑ i ∈ range (4 * fs_count), wt (occ i 0) := by
  have F i c := (H.2.2.2.1 i c).resolve_left s
  --> F : ∀ i < 4 * fs_count, (fs_on i = 1 ∨ fs_twin i < 4 * fs_count ∧ fs_on (fs_twin i) = 1 ∧ fs_outside i 0 i 0 (fs_twin i) 0 = 0) ∧ ∀ r < fs_negs (i / 4), fs_yields i r = 1
  have Y {i r q} c d (h : q ∈ uni i r) := And.intro ((add_assoc q.2 ..).symm ▸ h.2) ((ite_one.1 ((F i c).2 r d)).resolve_left (· h.1))
  suffices wt drops ≤ ∑' i, wt (free i) by
    --> this : wt drops ≤ ∑' (i : ℕ), wt (free i)
    grw [this, ← wt_free, ← sum_add_distrib]; gcongr with i c
    --> i : ℕ;  c : i ∈ range (4 * fs_count)
    --> ⊢ wt (free i) + ∑ r ∈ range (fs_negs (i / 4)), wt (uni i r) ≤ wt (occ i 0)
    rw [mem_range] at c
    --> c : i < 4 * fs_count
    rw [wt_sum fun r d t e q x y => ?_, ← wt_union fun q h => by simpa using h.2.2]
    --> ⊢ wt (free i ∪ {q | ∃ i_1 < fs_negs (i / 4), q ∈ uni i i_1}) ≤ wt (occ i 0)
    · refine wt_mono fun q h => h.elim (·.2.1) fun ⟨r, d, h⟩ => ?_
      --> q : Word × ℤ;  h✝ : q ∈ free i ∪ {q | ∃ i_1 < fs_negs (i / 4), q ∈ uni i i_1}
      --> x✝ : q ∈ {q | ∃ i_1 < fs_negs (i / 4), q ∈ uni i i_1};  r : ℕ;  d : r < fs_negs (i / 4)
      --> h : q ∈ uni i r  ⊢ q ∈ occ i 0
      obtain ⟨a, b, -, -, -, e, -⟩ := Y c d h
      --> a : Occ (fs_union i r) q.1 (q.2 + -128 + ↑(fs_place (fs_union i r)));  b : fs_on i = 1
      --> e : fs_outside (fs_union i r) (fs_place (fs_union i r)) (fs_union i r) (fs_place (fs_union i r)) i 128 = 0
      exact ⟨b, by simpa using outside e a a⟩
    --> r : ℕ;  d : r < fs_negs (i / 4);  t : ℕ;  e : t < r;  q : Word × ℤ;  x : q ∈ uni i t;  y : q ∈ uni i r
    --> ⊢ False
    exact ((Y c d y).2.2.2.2.2.2.2 t e).elim (· x.1) (apart (Y c d y).1 (Y c (e.trans d) x).1)
  have E (q : drops) : ∃ p : Σ i, free i, p.2.1.1 = q.1.1 := by
    obtain ⟨⟨w, _⟩, -, ⟨g, t, j, k, h⟩, z⟩ := q
    --> w : Word;  snd✝ : ℤ;  left✝ : (w, snd✝).2 = 0;  z : trueVal (w, snd✝).1 ≠ 0;  g : Bool × Bool
    --> t j : ℕ;  k : tr_kind t = 8;  h : Match t (imgW g (w, snd✝).1) j
    --> ⊢ ∃ p, (↑p.snd).1 = (↑⟨(w, snd✝), ⋯⟩).1
    have l : w.length ≠ 1 := fun e => z ((trueVal_nonneg w).antisymm' (by simpa [e] using (@trueVal_spec w (by omega)).2))
    obtain ⟨i, c, z, h⟩ : Some w := by
      have := some_of_match H h k; have a := some_img H w; have := (some_img H (negW w)).2
      --> this✝ : List.length (imgW g (w, snd✝).1) ≠ 1 → Some (imgW g (w, snd✝).1)
      --> a : (Some (negW w) → Some w) ∧ (Some (List.reverse w) → Some w)
      --> this : Some (List.reverse (negW w)) → Some (negW w)
      rcases g with ⟨_ | _, _ | _⟩ <;> simp_all [imgW]
    obtain ⟨m, ⟨i, z, c, h, rfl⟩, M⟩ := Int.exists_greatest_of_bdd (P := fun m => ∃ i z, i < 4 * fs_count ∧ (w, z) ∈ occ i 0 ∧ m = fs_prio i + 4 * z)
      ⟨((range (4 * fs_count)).sup fs_prio : ℕ) + 4 * w.length, fun m ⟨i, z, c, h, e⟩ => by
        --> c✝ : i✝ < 4 * fs_count;  h✝ : Occ i✝ w z✝;  m : ℤ
        --> x✝ : ∃ i z, i < 4 * fs_count ∧ (w, z) ∈ occ i 0 ∧ m = ↑(fs_prio i) + 4 * z;  h : (w, z) ∈ occ i 0
        --> e : m = ↑(fs_prio i) + 4 * z  ⊢ m ≤ ↑((range (4 * fs_count)).sup fs_prio) + 4 * ↑(List.length w)
        have := (valid H c).occ_mem h.2; have := le_sup (f := fs_prio) (mem_range.2 c); dsimp only at *; /-> left✝ : snd✝ = 0;  z✝¹ : trueVal w ≠ 0;  h✝¹ : Match t (imgW g w) j;  this✝ : 0 ≤ z + 0 ∧ 2 * (z + 0 + ↑NN i) ≤ ↑(List.length w) + 1;  this : fs_prio i ≤ (range (4 * fs_count)).sup fs_prio -/ omega⟩
      (have h := (add_zero z).symm ▸ h; (F i c).1.elim (⟨_, i, z, c, ⟨·, h⟩, rfl⟩) fun e => ⟨_, _, z, e.1, ⟨e.2.1, outside e.2.2 h h⟩, rfl⟩)
    --> c✝ : i✝ < 4 * fs_count;  h✝ : Occ i✝ w z✝;  h : (w, z) ∈ occ i 0
    --> M : ∀ (z_1 : ℤ), (∃ i z, i < 4 * fs_count ∧ (w, z) ∈ occ i 0 ∧ z_1 = ↑(fs_prio i) + 4 * z) → z_1 ≤ ↑(fs_prio i) + 4 * z
    refine ⟨⟨i, (w, z), c, h, fun r d h => ?_⟩, rfl⟩
    --> r : ℕ;  d : r < fs_negs (i / 4);  h : (w, z) ∈ uni i r  ⊢ False
    obtain ⟨a, -, b, e, p, -, f, -⟩ := Y c d h
    --> a : Occ (fs_union i r) (w, z).1 ((w, z).2 + -128 + ↑(fs_place (fs_union i r)))
    --> b : fs_rival (fs_union i r) < 4 * fs_count;  e : fs_on (fs_rival (fs_union i r)) = 1
    --> p : fs_prio i + 512 < fs_prio (fs_rival (fs_union i r)) + 4 * fs_shift (fs_union i r)
    --> f : fs_outside (fs_union i r) (fs_place (fs_union i r)) (fs_union i r) (fs_place (fs_union i r)) (fs_rival (fs_union i r)) (fs_shift (fs_union i r)) = 0
    have := M _ ⟨_, z + -128 + fs_shift (fs_union i r), b, ⟨e, by simpa using outside f a a⟩, rfl⟩; /-> this : ↑(fs_prio (fs_rival (fs_union i r))) + 4 * (z + -128 + ↑(fs_shift (fs_union i r))) ≤ ↑(fs_prio i) + 4 * z -/ omega
  choose f e using E
  --> f : ↑drops → (i : ℕ) × ↑(free i);  e : ∀ (q : ↑drops), (↑(f q).snd).1 = (↑q).1
  exact (ENNReal.summable.tsum_le_tsum_of_inj f (fun a b h => Subtype.ext (Prod.ext (by rw [← e, h, e]) (a.2.1.trans b.2.1.symm))) (fun _ _ => bot_le)
    (fun q => by rw [e]) ENNReal.summable).trans_eq (ENNReal.tsum_sigma _)

theorem lower (s : ct_side = 0) : ∑ i ∈ range (4 * fs_count), wt (occ i 0) ≤
    wt drops + ∑ v ∈ range fs_count, Ub (fs_overlap v) + ∑ i ∈ range (4 * fs_count), ∑ r ∈ range (fs_negs (i / 4)), wt (uni i r) := by
  have split S T : wt S ≤ wt T + wt (S \ T) := (wt_mono (by simp)).trans_eq (wt_union fun _ a b => b.2 a)
  let last i := {q ∈ free i | ∀ j y, q ∉ pairs i j y}
  have A : ∑' i, wt (last i) ≤ wt drops := by
    have D {i q} (h : q ∈ free i) : Dropped q.1 := by
      obtain ⟨V, -, l, -⟩ := H.1 (i / 4) (Nat.div_lt_of_lt_mul h.1)
      --> V : fs_valid (i / 4) = 1;  l : fs_leaves (i / 4) = 1
      refine (valid_four V).orbit (i := 4 * (i / 4)) (∀ w z, Occ · w z → Dropped w) (fun w z h => ?_) (fun i V h => ⟨fun w z o => ?_, fun w z o => ?_⟩) (by omega) _ _ h.2.1.2
      --> w : Word;  z : ℤ;  h : Occ (4 * (i / 4)) w z  ⊢ Dropped w
      · lift z to ℕ using ((valid_four V).occ_mem h).1
        --> z : ℕ;  h : Occ (4 * (i / 4)) w ↑z
        exact h.dropped V (h.has 3).1 ((h.has 3).2.trans_lt (ite_one.1 l))
      --> h✝ : q ∈ free i✝;  V✝ : fs_valid (i✝ / 4) = 1;  l : fs_leaves (i✝ / 4) = 1;  V : Valid i
      --> h : ∀ (w : Word) (z : ℤ), Occ i w z → Dropped w;  w : Word;  z : ℤ;  o : Occ (fs_opp i) w z
      --> ⊢ Dropped w
      · exact (dropped_img w).1 (h _ _ ((show fs_opp (fs_opp i) = i by unfold fs_opp; om) ▸ V.opp.occ_opp o))
      --> h✝ : q ∈ free i✝;  V✝ : fs_valid (i✝ / 4) = 1;  l : fs_leaves (i✝ / 4) = 1;  V : Valid i
      --> h : ∀ (w : Word) (z : ℤ), Occ i w z → Dropped w;  w : Word;  z : ℤ;  o : Occ (fs_rev i) w z
      --> ⊢ Dropped w
      exact (dropped_img w).2 (h _ _ ((congrArg (Occ · _ _) (by unfold fs_rev; om)).mp (V.back.occ_rev o)))
    refine (ENNReal.tsum_sigma _).ge.trans ((tsum_subtype_support _).ge.trans (ENNReal.summable.tsum_le_tsum_of_inj
      (fun p => ⟨(p.1.2.1.1, 0), rfl, (D p.1.2.2.1 :), (ENNReal.ofReal_ne_zero_iff.1 p.2).ne'⟩) ?_ (fun _ _ => bot_le) (fun _ => le_rfl) ENNReal.summable))
    --> ⊢ Function.Injective fun p => ⟨((↑(↑p).snd).1, 0), ⋯⟩
    rintro ⟨⟨i, ⟨w, z⟩, a⟩, _⟩ ⟨⟨j, ⟨v, y⟩, b⟩, _⟩ e
    --> i : ℕ;  w : Word;  z : ℤ;  a : (w, z) ∈ last i
    --> property✝¹ : ⟨i, ⟨(w, z), a⟩⟩ ∈ Function.support fun p => ENNReal.ofReal (trueVal (↑p.snd).1);  j : ℕ
    --> v : Word;  y : ℤ;  b : (v, y) ∈ last j
    --> property✝ : ⟨j, ⟨(v, y), b⟩⟩ ∈ Function.support fun p => ENNReal.ofReal (trueVal (↑p.snd).1)
    --> e : (fun p => ⟨((↑(↑p).snd).1, 0), ⋯⟩) ⟨⟨i, ⟨(w, z), a⟩⟩, property✝¹⟩ = (fun p => ⟨((↑(↑p).snd).1, 0), ⋯⟩) ⟨⟨j, ⟨(v, y), b⟩⟩, property✝⟩
    --> ⊢ ⟨⟨i, ⟨(w, z), a⟩⟩, property✝¹⟩ = ⟨⟨j, ⟨(v, y), b⟩⟩, property✝⟩
    obtain rfl : w = v := congrArg (·.1.1) e
    --> ⊢ ⟨⟨i, ⟨(w, z), a⟩⟩, property✝¹⟩ = ⟨⟨j, ⟨(w, y), b⟩⟩, property✝⟩
    have f {i j z y} (a : (w, z) ∈ last i) (b : (w, y) ∈ last j) (c : z ≤ y) := not_not.1 fun h => a.2 (y - z).toNat j ⟨a.1, by simpa [c] using b.1, h⟩
    --> f : ∀ {i j : ℕ} {z y : ℤ}, (w, z) ∈ last i → (w, y) ∈ last j → z ≤ y → (y - z).toNat = 0 ∧ (j = i ∨ fu_head j < fu_head i)
    obtain ⟨rfl, rfl⟩ : i = j ∧ z = y := by have := f a b; have := f b a; /-> this✝ : z ≤ y → (y - z).toNat = 0 ∧ (j = i ∨ fu_head j < fu_head i);  this : y ≤ z → (z - y).toNat = 0 ∧ (i = j ∨ fu_head i < fu_head j) -/ omega
    --> ⊢ ⟨⟨i, ⟨(w, z), a⟩⟩, property✝¹⟩ = ⟨⟨i, ⟨(w, z), b⟩⟩, property✝⟩
    rfl
  have B : ∑ i ∈ range (4 * fs_count), ∑' (j) (y), wt (pairs i j y) ≤ ∑ v ∈ range fs_count, Ub (fs_overlap v) := by
    choose R a b using fun v c => (show fs_overlap v = _ from if_pos s) ▸ rivals (H.1 v c).1
    --> R : (v : ℕ) → v < fs_count → ℕ → ℕ
    --> a : ∀ (v : ℕ) (c : v < fs_count), ∑ g ∈ range 4, Ub (R v c g) ≤ Ub (fs_overlap v)
    --> b : ∀ (v : ℕ) (c : v < fs_count), ∀ g < 4, Img (4 * v + g) (R v c g)
    replace b v c g d := b v c g d ((H.1 v c).2.1.trans_le' (by simpa [Ub] using (single_le_sum (by simp) (mem_range.2 d)).trans (a v c)))
    --> b : ∀ (v : ℕ) (c : v < fs_count), ∀ g < 4, Known (4 * v + g) ∧ ((∀ y < 4 * fs_count, Known y) → ∑' (j : ℕ) (y : ℕ), wt (pairs (4 * v + g) j y) ≤ Ub (R v c g))
    rw [sum_four]; gcongr with v c
    --> v : ℕ;  c : v ∈ range fs_count
    --> ⊢ ∑ g ∈ range 4, ∑' (j : ℕ) (y : ℕ), wt (pairs (4 * v + g) j y) ≤ Ub (fs_overlap v)
    exact (sum_le_sum fun g d => (b v _ g (mem_range.1 d)).2 fun y c => Nat.div_add_mod y 4 ▸ (b _ (by omega) _ (by omega)).1).trans (a v (mem_range.1 c))
  grw [← A, ← B, ← ENNReal.sum_le_tsum (range (4 * fs_count)), ← sum_add_distrib, ← sum_add_distrib]; gcongr with i c
  --> i : ℕ;  c : i ∈ range (4 * fs_count)
  --> ⊢ wt (occ i 0) ≤ wt (last i) + ∑' (j : ℕ) (y : ℕ), wt (pairs i j y) + …
  grw [split (occ i 0) (free i), split (free i) (last i), ← ENNReal.tsum_prod, ← Finset.tsum_subtype]
  --> ⊢ wt (last i) + wt (free i \ last i) + wt (occ i 0 \ free i) ≤ wt (last i) + ∑' (p : ℕ × ℕ), wt (pairs i p.1 p.2) + ∑' (x : ↥(range (fs_negs (i / 4)))), wt (uni i ↑x)
  refine add_le_add (add_le_add le_rfl ?_) ?_ <;> refine wt_cover fun q h => not_forall_not.1 fun e => h.2 ?_
  --> q : Word × ℤ;  h : q ∈ free i \ last i;  e : ∀ (x : ℕ × ℕ), q ∉ pairs i x.1 x.2  ⊢ q ∈ last i
  exacts [⟨h.1, fun j y => e (j, y)⟩, ⟨mem_range.1 c, h.1, fun r d => e ⟨r, mem_range.2 d⟩⟩]
end Fine
end L
end
end

section -- L.Fine.Mesh
/-! # Piecewise linear control variates. -/

set_option autoImplicit false
set_option maxHeartbeats 200000

noncomputable section
namespace L.Fine
open Real Numerics MeasureTheory Chance Finset

def sgn (sg : ℕ) : ℝ := if sg = 0 then -1 else 1
variable {sg n m s k a b : ℕ} {x y t : ℝ} {p F : ℕ → ℕ}

theorem le_sgn : Le sg x y ↔ sgn sg * x ≤ sgn sg * y := by cases sg <;> simp [sgn]

def Mono (n : ℕ) (p : ℕ → ℕ) : Prop := ∀ k < n, p k ≤ p (k + 1)
def Adds (I : Set ℝ → ℝ) : Prop := ∀ a b c, a ≤ b → b ≤ c → I (seg a c) = I (seg a b) + I (seg b c)

theorem wv_le (h : a ≤ b) : wv a ≤ wv b := by gcongr
theorem Mono.le (h : Mono n p) (a b : ℕ) (c : a ≤ b ∧ b ≤ n := by omega) : p a ≤ p b := by
  obtain ⟨c, d⟩ := c
  --> c : a ≤ b;  d : b ≤ n
  induction c with
  --> d : a ≤ n  ⊢ p a ≤ p a
  | refl => rfl
  --> a✝ : a.le m✝;  ih : m✝ ≤ n → p a ≤ p m✝;  d : m✝.succ ≤ n  ⊢ p a ≤ p m✝.succ
  | step _ ih => exact (ih (by omega)).trans (h _ d)
theorem Adds.sum {I : Set ℝ → ℝ} (H : Adds I) (h : Mono n p) : I (seg (p 0) (p n)) = ∑ k ∈ range n, I (seg (p k) (p (k + 1))) :=
  (sum_range_induction _ (I <| seg (p 0) <| p ·) (left_eq_add.1 (H _ _ _ le_rfl le_rfl)) n fun k c => H _ _ _ (h.le 0 k) (h k c)).symm
theorem adds {X : Type} [MeasurableSpace X] {ν : Measure X} {f g : X → ℝ} (h : Integrable f ν) (m : Measurable g) : Adds fun s => ∫ x in g ⁻¹' s, f x ∂ν := fun a b c u v => by
  --> ⊢ (fun s => ∫ (x : X) in g ⁻¹' s, f x ∂ν) (seg a c) = (fun s => ∫ (x : X) in g ⁻¹' s, f x ∂ν) (seg a b) + (fun s => ∫ (x : X) in g ⁻¹' s, f x ∂ν) (seg b c)
  rw [← setIntegral_union ((Set.Ioc_disjoint_Ioc_of_le le_rfl).preimage g) (m measurableSet_Ioc) h.restrict h.restrict, ← Set.preimage_union, Set.Ioc_union_Ioc_eq_Ioc (wv_le u) (wv_le v)]
theorem find_seg (p : ℕ → ℕ) (h : t ∈ seg (p 0) (p n)) : ∃ k < n, t ∈ seg (p k) (p (k + 1)) := by
  simpa [-Set.mem_Ioc] using Ioc_subset_biUnion_Ioc n (fun k => wv (p k)) h

def lerp (p0 p1 a b : ℕ) (x y : ℝ) : ℝ := (a * (wv p1 - x) + b * (y - wv p0)) / (wv p1 - wv p0)
def pw (n : ℕ) (p : ℕ → ℕ) (s : ℕ) (t : ℝ) : ℝ :=
  ∑ k ∈ range n, (seg (p (3 * k)) (p (3 * k + 3))).indicator (fun t => lerp (p (3 * k)) (p (3 * k + 3)) (p (3 * k + 1 + s)) (p (3 * k + 4 + s)) t t) t

theorem pw_int : Integrable (pw n p s) := integrable_finset_sum _ fun _ _ => (Continuous.integrableOn_Ioc (by unfold lerp; fun_prop)).integrable_indicator measurableSet_Ioc
theorem pw_nonneg : 0 ≤ pw n p s t := sum_nonneg fun _ _ => Set.indicator_apply_nonneg fun ⟨a, b⟩ =>
  div_nonneg (add_nonneg (mul_nonneg (nn _) (sub_nonneg.2 b)) (mul_nonneg (nn _) (sub_pos.2 a).le)) (by lin [a, b])
theorem pw_eq (h : Mono n (p <| 3 * ·)) (c : k < n) (e : t ∈ seg (p (3 * k)) (p (3 * k + 3))) :
    pw n p s t = lerp (p (3 * k)) (p (3 * k + 3)) (p (3 * k + 1 + s)) (p (3 * k + 4 + s)) t t :=
  (sum_eq_single_of_mem k (mem_range.2 c) fun j a b => Set.indicator_of_notMem (fun d => b.lt_or_gt.elim
    (fun l => e.1.not_ge (d.2.trans (wv_le (h.le (j + 1) k)))) fun l => d.1.not_ge (e.2.trans (wv_le (h.le _ j ⟨l, mem_range_le a⟩)))) _).trans (Set.indicator_of_mem e _)

theorem pw_ge (h : Mono n (p <| 3 * ·)) (c : k < n) (e : t ∈ seg a b) (u : p (3 * k) ≤ a) (v : b ≤ p (3 * k + 3)) :
    letI l := fs_lerp sg (p (3 * k)) (p (3 * k + 3)) (p (3 * k + 1 + s)) (p (3 * k + 4 + s)) a b; Le sg l (pw n p s t) := by
  have l : a < b := by rify; abl [e.1, e.2]
  have m := And.intro ((wv_le u).trans_lt e.1) (e.2.trans (wv_le v))
  --> m : ↑(p (3 * k)) / 2 ^ 60 < t ∧ t ≤ ↑(p (3 * k + 3)) / 2 ^ 60
  have d := sub_pos.2 (Nat.cast_lt (α := ℝ).2 ((u.trans_lt l).trans_le v))
  --> d : 0 < ↑(p (3 * k + 3)) - ↑(p (3 * k))
  rw [fs_lerp, pw_eq h c m, lerp, ← sub_div, ← le_flip]
  generalize p (3 * k + 1 + s) = x, p (3 * k + 4 + s) = y, p (3 * k + 3) = r, p (3 * k) = q at *
  --> x y r q : ℕ;  u : q ≤ a;  v : b ≤ r;  m : ↑q / 2 ^ 60 < t ∧ t ≤ ↑r / 2 ^ 60;  d : 0 < ↑r - ↑q
  --> ⊢ Le (1 - sg) ((↑x * (↑r / 2 ^ 60 - t) + ↑y * (t - ↑q / 2 ^ 60)) / ((↑r - ↑q) / 2 ^ 60)) ↑(min x y + fs_ratio (1 - sg) (max x y - min x y) (if x ≤ y then (if sg = 0 then b else a) - q else r - if sg = 0 then a else b) (r - q))
  refine (Ap.ratio (n := max x y - min x y) (x := if x ≤ y then t - wv q else wv r - t) (b := r - q)
    (a := if x ≤ y then (if sg = 0 then b else a) - q else r - if sg = 0 then a else b) ⟨by split <;> lin [m], ?_⟩ (by om)).2.scale (2 ^ 60) ?_
  --> ⊢ Le (1 - sg) (if x ≤ y then t - ↑q / 2 ^ 60 else ↑r / 2 ^ 60 - t) (↑… / 2 ^ 60)
  · rw [le_flip, Le]; /-> ⊢ if sg = 0 then … ≤ … / 2 ^ 60 else ↑(if x ≤ y then (if sg = 0 then b else a) - q else r - if sg = 0 then a else b) / 2 ^ 60 ≤ if x ≤ y then t - ↑q / 2 ^ 60 else ↑r / 2 ^ 60 - t -/ split_ifs <;> rw [Nat.cast_sub (by omega)] <;> abl [e.1, e.2]
  --> ⊢ … - (↑x * (↑r / 2 ^ 60 - t) + ↑y * (t - ↑q / 2 ^ 60)) / ((↑r - ↑q) / 2 ^ 60) = 2 ^ 60 * (↑(fs_ratio (1 - sg) (max x y - min x y) (if x ≤ y then (if sg = 0 then b else a) - q else r - if sg = 0 then a else b) (r - q)) / 2 ^ 60 - (↑(max x y - min x y) * if x ≤ y then t - ↑q / 2 ^ 60 else ↑r / 2 ^ 60 - t) / ↑(r - q))
  rw [Nat.cast_sub min_le_max, Nat.cast_sub (by omega), Nat.cast_add, max_def, min_def]; generalize (fs_ratio .. : ℝ) = z; /-> z : ℝ  ⊢ ↑(if x ≤ y then x else y) + z - … = 2 ^ 60 * (z / 2 ^ 60 - ((↑(if x ≤ y then y else x) - ↑(if x ≤ y then x else y)) * …) / (↑r - ↑q)) -/ split <;> field

theorem cubic {f : ℝ → ℝ} (l : x ≤ y) (a b c d : ℝ) (h : ∀ t ∈ Set.Ioc x y, f t = a + b * (t - x) + c * (t - x) ^ 2 + d * (t - x) ^ 3) :
    ∫ t in .Ioc x y, f t = (y - x) * (a + (y - x) * (b / 2 + (y - x) * (c / 3 + (y - x) * d / 4))) := by
  rw [setIntegral_congr_fun measurableSet_Ioc h, ← intervalIntegral.integral_of_le l, intervalIntegral.integral_comp_sub_right fun t => a + b * t + c * t ^ 2 + d * t ^ 3]
  --> ⊢ ∫ (x : ℝ) in x - x..y - x, a + b * x + c * x ^ 2 + d * x ^ 3 = …
  simp (disch := exact Continuous.intervalIntegrable (by fun_prop) _ _) only [intervalIntegral.integral_add, intervalIntegral.integral_const_mul, integral_pow]
  --> ⊢ ((∫ (x : ℝ) in x - x..y - x, a) + ∫ (x : ℝ) in x - x..y - x, b * x) + c * (((y - x) ^ (2 + 1) - (x - x) ^ (2 + 1)) / (↑2 + 1)) + d * (((y - x) ^ (3 + 1) - (x - x) ^ (3 + 1)) / (↑3 + 1)) = …
  rw [intervalIntegral.integral_const_mul, integral_id]; simp; /-> ⊢ (y - x) * a + b * ((y - x) ^ 2 / 2) + c * ((y - x) ^ 3 / (2 + 1)) + d * ((y - x) ^ 4 / (3 + 1)) = … -/ ring

theorem total_le (h : Mono n (p <| 3 * ·)) (l : sg ≤ 1) (e : ∀ k, F k = if k = 0 then 0 else F (k - 1) + fs_times sg (p (3 * k) - p (3 * k - 3)) (p (3 * k - 2) + p (3 * k + 1))) :
    Le sg (∫ q : ℝ × ℝ in {q | q.1 ≤ q.2}, pw n p 0 q.1 * pw n p 1 q.2)
      (2 ^ 58 * (∑ k ∈ range n, fs_piece sg (p (3 * k + 3) - p (3 * k)) (F k) (p (3 * k + 1)) (p (3 * k + 4)) (p (3 * k + 2)) (p (3 * k + 5)) : ℕ)) := by
  have z s t (c : t ∉ seg (p 0) (p (3 * n))) : pw n p s t = 0 := sum_eq_zero fun k a =>
    Set.indicator_of_notMem (fun d => c ⟨(wv_le (h.le 0 k ⟨bot_le, mem_range_le a⟩)).trans_lt d.1, d.2.trans (wv_le (h.le _ n ⟨mem_range.1 a, le_rfl⟩))⟩) _
  let A y := ∫ t in .Iic y, pw n p 0 t
  have a k (c : k < n) y (u : wv (p (3 * k)) ≤ y) (v : y ≤ wv (p (3 * k + 3))) : A y = A (wv (p (3 * k))) + _ :=
    eq_add_of_sub_eq' <| (intervalIntegral.integral_Iic_sub_Iic pw_int.restrict pw_int.restrict).trans <| (intervalIntegral.integral_of_le u).trans <|
      cubic u (p (3 * k + 1)) ((p (3 * k + 4) - p (3 * k + 1)) / (wv (p (3 * k + 3)) - wv (p (3 * k)))) 0 0 fun t d => by
        --> k : ℕ;  c : k < n;  y : ℝ;  u : ↑(p (3 * k)) / 2 ^ 60 ≤ y;  v : y ≤ ↑(p (3 * k + 3)) / 2 ^ 60;  t : ℝ
        --> d : t ∈ Set.Ioc (↑(p (3 * k)) / 2 ^ 60) y
        --> ⊢ pw n p 0 t = ↑(p (3 * k + 1)) + (↑(p (3 * k + 4)) - ↑(p (3 * k + 1))) / (↑(p (3 * k + 3)) / 2 ^ 60 - ↑(p (3 * k)) / 2 ^ 60) * (t - ↑(p (3 * k)) / 2 ^ 60) + 0 * (t - ↑(p (3 * k)) / 2 ^ 60) ^ 2 + 0 * (t - ↑(p (3 * k)) / 2 ^ 60) ^ 3
        have := sub_pos.2 (d.1.trans_le (d.2.trans v))
        --> this : 0 < ↑(p (3 * k + 3)) / 2 ^ 60 - ↑(p (3 * k)) / 2 ^ 60
        rw [pw_eq h c ⟨d.1, d.2.trans v⟩, lerp]; generalize wv (p (3 * k + 3)) = a, wv (p (3 * k)) = b at this ⊢; /-> a b : ℝ;  this : 0 < a - b  ⊢ (↑(p (3 * k + 1 + 0)) * (a - t) + ↑(p (3 * k + 4 + 0)) * (t - b)) / (a - b) = ↑(p (3 * k + 1)) + … / (a - b) * (t - b) + 0 * (t - b) ^ 2 + 0 * (t - b) ^ 3 -/ field
  --> a : ∀ k < n, ∀ (y : ℝ), ↑(p (3 * k)) / 2 ^ 60 ≤ y → y ≤ ↑(p (3 * k + 3)) / 2 ^ 60 → A y = A (↑(p (3 * k)) / 2 ^ 60) + (y - ↑(p (3 * k)) / 2 ^ 60) * (↑(p (3 * k + 1)) + (y - ↑(p (3 * k)) / 2 ^ 60) * ((↑(p (3 * k + 4)) - ↑(p (3 * k + 1))) / (↑(p (3 * k + 3)) / 2 ^ 60 - ↑(p (3 * k)) / 2 ^ 60) / 2 + (y - ↑(p (3 * k)) / 2 ^ 60) * (0 / 3 + (y - ↑(p (3 * k)) / 2 ^ 60) * 0 / 4)))
  have w k (c : k < n) : Ap sg (wv (p (3 * k + 3)) - wv (p (3 * k))) (p (3 * k + 3) - p (3 * k)) := (Ap.nat _).cast (by rw [← sub_div, ← Nat.cast_sub]; exact h k c) rfl
  have b k (c : k ≤ n) : Ap sg (A (wv (p (3 * k))) / 2 ^ 59) (F k) := by
    induction k with
    --> c : 0 ≤ n  ⊢ Ap sg (A (↑(p (3 * 0)) / 2 ^ 60) / 2 ^ 59) (F 0)
    | zero => rw [e]; /-> ⊢ Ap sg … (if 0 = 0 then 0 else F (0 - 1) + fs_times sg (p (3 * 0) - p (3 * 0 - 3)) (p (3 * 0 - 2) + p (3 * 0 + 1))) -/ exact Ap.zero.cast (by simp only [A]; rw [setIntegral_eq_zero_of_forall_eq_zero fun t (c : t ∈ Set.Iic _) => z _ _ (·.1.not_ge c), zero_div]) rfl
    | succ k ih =>
      --> ih : k ≤ n → Ap sg (A (↑(p (3 * k)) / 2 ^ 60) / 2 ^ 59) (F k);  c : k + 1 ≤ n
      --> ⊢ Ap sg (A (↑(p (3 * (k + 1))) / 2 ^ 60) / 2 ^ 59) (F (k + 1))
      refine ((ih (by omega)).add ((w k c).times (.nat (p (3 * k + 1) + p (3 * k + 4))))).cast ?_ (e (k + 1)).symm
      --> ⊢ A (↑(p (3 * k)) / 2 ^ 60) / 2 ^ 59 + (↑(p (3 * k + 3)) / 2 ^ 60 - ↑(p (3 * k)) / 2 ^ 60) * (↑(p (3 * k + 1) + p (3 * k + 4)) / 2 ^ 60) = A (↑(p (3 * (k + 1))) / 2 ^ 60) / 2 ^ 59
      rw [mul_add_one, a k c (wv (p (3 * k + 3))) (wv_le (h k c)) le_rfl, Nat.cast_add]
      generalize wv (p (3 * k + 3)) - _ = w; /-> w : ℝ  ⊢ A (↑(p (3 * k)) / 2 ^ 60) / 2 ^ 59 + w * ((↑(p (3 * k + 1)) + ↑(p (3 * k + 4))) / 2 ^ 60) = (A (↑(p (3 * k)) / 2 ^ 60) + w * (↑(p (3 * k + 1)) + w * ((↑(p (3 * k + 4)) - ↑(p (3 * k + 1))) / w / 2 + w * (0 / 3 + w * 0 / 4)))) / 2 ^ 59 -/ obtain rfl | c := eq_or_ne w 0 <;> field
  have M : MeasurableSet {q : ℝ × ℝ | q.1 ≤ q.2} := measurableSet_le measurable_fst measurable_snd
  have I := ((@pw_int n 0 p).mul_prod (@pw_int n 1 p)).indicator M
  --> I : Integrable ({q | q.1 ≤ q.2}.indicator fun z => pw n p 0 z.1 * pw n p 1 z.2) (volume.prod volume)
  have E y : ∫ x, {q : ℝ × ℝ | q.1 ≤ q.2}.indicator (fun q => pw n p 0 q.1 * pw n p 1 q.2) (x, y) = A y * pw n p 1 y := by
    rw [← integral_mul_const, ← integral_indicator measurableSet_Iic]; /-> ⊢ … = ∫ (x : ℝ), (Set.Iic y).indicator (fun a => pw n p 0 a * pw n p 1 y) x -/ rfl
  have S := (adds I.integral_prod_right measurable_id).sum h
  --> S : ∫ (x : ℝ) in id ⁻¹' seg (p (3 * 0)) (p (3 * n)), ∫ (x_1 : ℝ), {q | q.1 ≤ q.2}.indicator (fun z => pw n p 0 z.1 * pw n p 1 z.2) (x_1, x) = ∑ k ∈ range n, ∫ (x : ℝ) in id ⁻¹' seg (p (3 * k)) (p (3 * (k + 1))), ∫ (x_1 : ℝ), {q | q.1 ≤ q.2}.indicator (fun z => pw n p 0 z.1 * pw n p 1 z.2) (x_1, x)
  rw [← integral_indicator M, Measure.volume_eq_prod, integral_prod_symm _ I]
  --> ⊢ Le sg (∫ (y : ℝ) (x : ℝ), {q | q.1 ≤ q.2}.indicator (fun z => pw n p 0 z.1 * pw n p 1 z.2) (x, y)) …
  simp only [E, Set.preimage_id, mul_add_one] at S ⊢
  --> S : ∫ (x : ℝ) in seg (p (3 * 0)) (p (3 * n)), A x * pw n p 1 x = ∑ x ∈ range n, ∫ (x : ℝ) in seg (p (3 * x)) (p (3 * x + 3)), A x * pw n p 1 x
  --> ⊢ Le sg (∫ (y : ℝ), A y * pw n p 1 y) …
  rw [← setIntegral_eq_integral_of_forall_compl_eq_zero fun t c => mul_eq_zero_of_right _ (z 1 t c), S, le_sgn]
  --> ⊢ sgn sg * ∑ x ∈ range n, ∫ (x : ℝ) in seg (p (3 * x)) (p (3 * x + 3)), A x * pw n p 1 x ≤ sgn sg * …
  simp only [Nat.cast_sum, mul_sum]
  --> ⊢ ∑ i ∈ range n, sgn sg * ∫ (x : ℝ) in seg (p (3 * i)) (p (3 * i + 3)), A x * pw n p 1 x ≤ ∑ i ∈ range n, sgn sg * (2 ^ 58 * ↑(fs_piece sg (p (3 * i + 3) - p (3 * i)) (F i) (p (3 * i + 1)) (p (3 * i + 4)) (p (3 * i + 2)) (p (3 * i + 5))))
  refine sum_le_sum fun k c => le_sgn.1 ?_
  --> k : ℕ;  c : k ∈ range n
  --> ⊢ Le sg (∫ (x : ℝ) in seg (p (3 * k)) (p (3 * k + 3)), A x * pw n p 1 x) (2 ^ 58 * ↑(fs_piece sg (p (3 * k + 3) - p (3 * k)) (F k) (p (3 * k + 1)) (p (3 * k + 4)) (p (3 * k + 2)) (p (3 * k + 5))))
  rw [mem_range] at c
  --> c : k < n
  have d n : Ap sg (wv n / 6) ((n + 5 * sg) / 6) := ⟨by positivity, ((Ap.nat n).mono (b := (n + 5 * sg) / 6 * 6) (by omega)).2.scale (1 / 6)⟩
  have f m n := ((w k c).times (.nat m)).times ((b k c.le).add ((w k c).times (d n)))
  --> f : ∀ (m n : ℕ), Ap sg ((↑(p (3 * k + 3)) / 2 ^ 60 - ↑(p (3 * k)) / 2 ^ 60) * (↑m / 2 ^ 60) * (A (↑(p (3 * k)) / 2 ^ 60) / 2 ^ 59 + (↑(p (3 * k + 3)) / 2 ^ 60 - ↑(p (3 * k)) / 2 ^ 60) * (↑n / 2 ^ 60 / 6))) (fs_times sg (fs_times sg (p (3 * k + 3) - p (3 * k)) m) (F k + fs_times sg (p (3 * k + 3) - p (3 * k)) ((n + 5 * sg) / 6)))
  replace f := ((f (p (3 * k + 2)) (3 * p (3 * k + 1) + p (3 * k + 4))).add (f (p (3 * k + 5)) (5 * p (3 * k + 1) + 3 * p (3 * k + 4)))).2
  replace a t (d : t ∈ seg _ _) := congrArg₂ (· * ·) (a k c t d.1.le d.2) (pw_eq (s := 1) h c d)
  --> a : ∀ t ∈ seg (p (3 * k)) (p (3 * k + 3)), A t * pw n p 1 t = (A (↑(p (3 * k)) / 2 ^ 60) + (t - ↑(p (3 * k)) / 2 ^ 60) * (↑(p (3 * k + 1)) + (t - ↑(p (3 * k)) / 2 ^ 60) * (… + (t - ↑(p (3 * k)) / 2 ^ 60) * (0 / 3 + (t - ↑(p (3 * k)) / 2 ^ 60) * 0 / 4)))) * lerp (p (3 * k)) (p (3 * k + 3)) (p (3 * k + 1 + 1)) (p (3 * k + 4 + 1)) t t
  have u := wv_le (h k c)
  --> u : ↑((fun x => p (3 * x)) k) / 2 ^ 60 ≤ ↑((fun x => p (3 * x)) (k + 1)) / 2 ^ 60
  simp only [seg, lerp, add_assoc, Nat.reduceAdd, mul_add_one] at a u
  --> a : ∀ t ∈ Set.Ioc (↑(p (3 * k)) / 2 ^ 60) (↑(p (3 * k + 3)) / 2 ^ 60), A t * pw n p 1 t = … * ((↑(p (3 * k + 2)) * (↑(p (3 * k + 3)) / 2 ^ 60 - t) + ↑(p (3 * k + 5)) * (t - ↑(p (3 * k)) / 2 ^ 60)) / (↑(p (3 * k + 3)) / 2 ^ 60 - ↑(p (3 * k)) / 2 ^ 60))
  --> u : ↑(p (3 * k)) / 2 ^ 60 ≤ ↑(p (3 * k + 3)) / 2 ^ 60
  refine f.scale (2 ^ 118) ?_
  rw [fs_piece, seg]; push_cast; clear * - a u
  generalize wv (p (3 * k + 3)) = y, wv (p (3 * k)) = x, (p (3 * k + 1) : ℝ) = a0, (p (3 * k + 4) : ℝ) = a1, (p (3 * k + 2) : ℝ) = b0, (p (3 * k + 5) : ℝ) = b1 at *
  --> y x a0 a1 b0 b1 : ℝ
  --> a : ∀ t ∈ Set.Ioc x y, A t * pw n p 1 t = (A x + (t - x) * (a0 + (t - x) * ((a1 - a0) / (y - x) / 2 + (t - x) * (0 / 3 + (t - x) * 0 / 4)))) * ((b0 * (y - t) + b1 * (t - x)) / (y - x))
  --> u : x ≤ y  ⊢ (long)
  rw [cubic u (A x * b0) (A x * (b1 - b0) / (y - x) + a0 * b0) ((a0 * (b1 - b0) + (a1 - a0) * b0 / 2) / (y - x)) ((a1 - a0) * (b1 - b0) / 2 / (y - x) ^ 2)
    fun t d => by have := sub_pos.2 (d.1.trans_le d.2); rw [a t d]; /-> t : ℝ;  d : t ∈ Set.Ioc x y;  this : 0 < y - x  ⊢ (A x + (t - x) * (a0 + (t - x) * ((a1 - a0) / (y - x) / 2 + (t - x) * (0 / 3 + (t - x) * 0 / 4)))) * ((b0 * (y - t) + b1 * (t - x)) / (y - x)) = A x * b0 + (A x * (b1 - b0) / (y - x) + a0 * b0) * (t - x) + (a0 * (b1 - b0) + (a1 - a0) * b0 / 2) / (y - x) * (t - x) ^ 2 + (a1 - a0) * (b1 - b0) / 2 / (y - x) ^ 2 * (t - x) ^ 3 -/ field]
  generalize y - x = w
  --> w : ℝ  ⊢ (long)
  obtain rfl | c := eq_or_ne w 0 <;> field
end Fine
end L
end
end

section -- L.Fine.Play
/-! # The samples of a job make a bet on its integral. -/

set_option autoImplicit false
set_option maxHeartbeats 200000

noncomputable section
namespace L.Fine
open Real Numerics Fx MeasureTheory Finset

/-- The tables of side.inc. -/
structure Side (J : Job) (s nm : ℕ) (p : ℕ → ℕ) (lo hi lo' hi' un k cl unit : ℕ) (cell tot : ℕ → ℕ) (tix : ℕ → ℕ → ℕ) (owns : ℕ → ℕ → ℕ → ℕ) (near : ℕ → ℕ → ℕ → ℕ → ℕ) where
  (n blur : ℕ)
  (node low more tick tol : ℕ → ℕ)
  plan : ℕ → ℕ → ℕ → ℕ
  cell_ j : cell j = letI p := if j = 0 then lo else cell (j - 1) % 2 ^ 30; letI h := if j = 0 ∨ hi ≤ p then 0 else plan j p (cell (j - 2))
    if h = 0 then p else J.app (fs_reach 40) s un k cl lo' hi' p (h % 2 ^ 30) (h / 2 ^ 30) (tol j) blur
  tick_ j : tick j = if j < 2 then 0 else tick (j - 2) + (fs_mass J.sg (j % 2) (cell (j / 2 - 1)) (cell (j / 2)) (low (j / 2 - 1)) (more (j / 2 - 1)) / unit + 1)
  tot_ : tot = fun c => tick (2 * n + c)
  tix_ : tix = fun c j => tick (2 * (j + 1) + c) - tick (2 * j + c)
  owns_ : owns = fun c t j => if j < n ∧ tick (2 * j + c) ≤ t ∧ t < tick (2 * (j + 1) + c) then 1 else 0
  near_ : near = fun j m a b => if m < nm ∧ p (3 * m) ≤ a ∧ b ≤ p (3 * m + 3) then fs_lerp J.sg (p (3 * m)) (p (3 * m + 3)) (p (3 * m + 1 + s)) (p (3 * m + 4 + s)) a b else low j * 2 ^ 42
  ok : hi < 2 ^ 30 ∧ cell n % 2 ^ 30 = hi ∧ unit ≠ 0 ∧ ∑ j ∈ range n, cell (j + 1) / 2 ^ 63 = 0 ∧
    (∀ j < n, cell j % 2 ^ 30 < cell (j + 1) % 2 ^ 30 ∧ node j ≤ node (j + 1) ∧ node (j + 1) < nm ∧ p (3 * node j) ≤ cell j % 2 ^ 30 * 2 ^ 30 ∧
      cell (j + 1) % 2 ^ 30 * 2 ^ 30 ≤ p (3 * node (j + 1) + 3) ∧ ∀ k < node (j + 1) + 2 - node j, fs_le J.sg (low j * 2 ^ 42) (p (3 * (node j + k) + 1 + s)) = 1) ∧
    ∀ k < nm, lo * 2 ^ 30 ≤ p (3 * k) ∧ p (3 * k + 3) ≤ hi * 2 ^ 30 ∨ p (3 * k + 1 + s) = 0 ∧ p (3 * k + 4 + s) = 0

abbrev wid (cell : ℕ → ℕ) (j : ℕ) : ℕ := cell (j + 1) % 2 ^ 30 - cell j % 2 ^ 30
abbrev spot (cell : ℕ → ℕ) (j t : ℕ) : ℕ := cell j % 2 ^ 30 * 2 ^ 30 + wid cell j * t

variable {J : Job} {s nm lo hi lo' hi' un k cl unit un' k' cl' unit' c j t z w : ℕ} {p cell tot cell' tot' : ℕ → ℕ} {tix tix' : ℕ → ℕ → ℕ} {owns owns' : ℕ → ℕ → ℕ → ℕ} {near near' : ℕ → ℕ → ℕ → ℕ → ℕ} {x : ℝ} {q : ℝ × ℝ}

namespace Side
variable (S : Side J s nm p lo hi lo' hi' un k cl unit cell tot tix owns near)
include S

theorem mono : Mono S.n (cell · % 2 ^ 30) := fun j c => (S.ok.2.2.2.2.1 j c).1.le
theorem first (l : lo ≤ hi) : cell 0 % 2 ^ 30 = lo := by rw [S.cell_]; simp only [true_or, if_true]; /-> ⊢ lo % 2 ^ 30 = lo -/ exact Nat.mod_eq_of_lt (l.trans_lt S.ok.1)

theorem sum {I : Set ℝ → ℝ} (H : Adds I) (l : lo ≤ hi) :
    I (seg (lo * 2 ^ 30) (hi * 2 ^ 30)) = ∑ j ∈ range S.n, ∑ t ∈ range (2 ^ 30), I (seg (spot cell j t) (spot cell j t + wid cell j)) := by
  have := H.sum (p := (cell · % 2 ^ 30 * 2 ^ 30)) fun j c => Nat.mul_le_mul_right _ (S.mono j c)
  --> this : I (seg (cell 0 % 2 ^ 30 * 2 ^ 30) (cell S.n % 2 ^ 30 * 2 ^ 30)) = ∑ k ∈ range S.n, I (seg (cell k % 2 ^ 30 * 2 ^ 30) (cell (k + 1) % 2 ^ 30 * 2 ^ 30))
  rw [S.first l, S.ok.2.1] at this
  --> this : I (seg (lo * 2 ^ 30) (hi * 2 ^ 30)) = …
  refine this.trans (sum_congr rfl fun j c => ?_)
  --> j : ℕ;  c : j ∈ range S.n  ⊢ I (seg (cell j % 2 ^ 30 * 2 ^ 30) (cell (j + 1) % 2 ^ 30 * 2 ^ 30)) = …
  have := H.sum (n := 2 ^ 30) (p := spot cell j) fun t _ => by unfold spot; gcongr; /-> t : ℕ;  x✝ : t < 2 ^ 30  ⊢ t ≤ t + 1 -/ omega
  --> this : I (seg (spot cell j 0) (spot cell j (2 ^ 30))) = ∑ k ∈ range (2 ^ 30), I (seg (spot cell j k) (spot cell j (k + 1)))
  simpa only [spot, mul_zero, add_zero, ← add_mul, Nat.add_sub_cancel' (S.mono j (mem_range.1 c)), mul_add_one, add_assoc] using this

theorem spot_mem (l : lo ≤ hi) (h : j < S.n) (u : t < 2 ^ 30) : 0 < wid cell j ∧ (cell j % 2 ^ 30 * 2 ^ 30 ≤ spot cell j t ∧ spot cell j t + wid cell j ≤ cell (j + 1) % 2 ^ 30 * 2 ^ 30) ∧
    (lo * 2 ^ 30 ≤ spot cell j t ∧ spot cell j t + wid cell j ≤ hi * 2 ^ 30) ∧ cell (j + 1) / 2 ^ 30 < 2 ^ 33 := by
  have := And.intro (S.first l ▸ S.mono.le 0 j) ((S.mono.le (j + 1) S.n).trans_eq S.ok.2.1)
  --> this : lo ≤ cell j % 2 ^ 30 ∧ cell (j + 1) % 2 ^ 30 ≤ hi
  have := And.intro (S.ok.2.2.2.2.1 j h).1 (sum_eq_zero_iff.1 S.ok.2.2.2.1 j (mem_range.2 h))
  --> this : cell j % 2 ^ 30 < cell (j + 1) % 2 ^ 30 ∧ cell (j + 1) / 2 ^ 63 = 0
  have := Nat.mul_le_mul_left (wid cell j) u
  --> this : wid cell j * t.succ ≤ wid cell j * 2 ^ 30
  simp only [spot, wid, Nat.mul_succ _ t] at this ⊢; /-> this : (cell (j + 1) % 2 ^ 30 - cell j % 2 ^ 30) * t + (cell (j + 1) % 2 ^ 30 - cell j % 2 ^ 30) ≤ (cell (j + 1) % 2 ^ 30 - cell j % 2 ^ 30) * 2 ^ 30  ⊢ (long) -/ omega

theorem clm (H : J.OK) (hs : s ≤ 1) (l : lo ≤ hi) (b : hi' < 2 ^ 30) (h : j < S.n) (m : q.1 ≤ q.2)
    (u : (if s = 0 then q.1 else q.2) ∈ seg (cell j % 2 ^ 30 * 2 ^ 30) (cell (j + 1) % 2 ^ 30 * 2 ^ 30))
    (v : (if s = 0 then q.2 else q.1) ∈ seg (lo' * 2 ^ 30) (hi' * 2 ^ 30)) : J.Clm q s un k cl (cell (j + 1) / 2 ^ 30) := by
  have e := S.cell_ (j + 1)
  rw [if_neg j.succ_ne_zero, Nat.add_sub_cancel, eq_comm, ite_eq_iff] at e
  replace e := (e.resolve_left fun e => by have := (S.ok.2.2.2.2.1 j h).1; have := e.2; omega).2
  --> e : J.app (fs_reach 40) s un k cl lo' hi' (cell j % 2 ^ 30) ((if j + 1 = 0 ∨ hi ≤ cell j % 2 ^ 30 then 0 else S.plan (j + 1) (cell j % 2 ^ 30) (cell (j + 1 - 2))) % 2 ^ 30) ((if j + 1 = 0 ∨ hi ≤ cell j % 2 ^ 30 then 0 else S.plan (j + 1) (cell j % 2 ^ 30) (cell (j + 1 - 2))) / 2 ^ 30) (S.tol (j + 1)) S.blur = cell (j + 1)
  obtain ⟨_, a, ⟨n, f⟩, rfl⟩ := e ▸ Job.reach_eq
  --> n : ℕ;  a : cell (j + 1) % 2 ^ 30 < 2 ^ 30
  --> f : (fun m => J.app (fs_cell m) s un k cl (if s = 0 then max lo' (cell j % 2 ^ 30) else lo') (if s = 0 then hi' else min hi' (cell (j + 1) % 2 ^ 30)) (cell j % 2 ^ 30) (cell (j + 1) % 2 ^ 30)) n = cell (j + 1) / 2 ^ 30
  have := (Nat.mul_le_mul_right _ H.le).trans_lt ((one_mul _).trans_lt (S.spot_mem l h (Nat.two_pow_pos _)).2.2.2)
  --> this : J.sg * (cell (j + 1) / 2 ^ 30) < 2 ^ 33
  rw [← f] at this ⊢
  --> this : J.sg * (fun m => J.app (fs_cell m) s un k cl (if s = 0 then max lo' (cell j % 2 ^ 30) else lo') (if s = 0 then hi' else min hi' (cell (j + 1) % 2 ^ 30)) (cell j % 2 ^ 30) (cell (j + 1) % 2 ^ 30)) n < 2 ^ 33
  --> ⊢ J.Clm q s un k cl ((fun m => J.app (fs_cell m) s un k cl (if s = 0 then max lo' (cell j % 2 ^ 30) else lo') (if s = 0 then hi' else min hi' (cell (j + 1) % 2 ^ 30)) (cell j % 2 ^ 30) (cell (j + 1) % 2 ^ 30)) n)
  refine Job.cell_spec H hs m u ?_ (by om) this
  --> ⊢ (if s = 0 then q.2 else q.1) ∈ seg (… * 2 ^ 30) (… * 2 ^ 30)
  clear * - u v m; split_ifs at u v ⊢
  --> h✝ : s = 0;  u : q.1 ∈ seg (cell j % 2 ^ 30 * 2 ^ 30) (cell (j + 1) % 2 ^ 30 * 2 ^ 30)
  --> v : q.2 ∈ seg (lo' * 2 ^ 30) (hi' * 2 ^ 30)
  --> ⊢ q.2 ∈ seg (max lo' (cell j % 2 ^ 30) * 2 ^ 30) (hi' * 2 ^ 30)
  exacts [⟨max_rec' (fun a => wv (a * _) < _) v.1 (u.1.trans_le m), v.2⟩, ⟨v.1, min_rec' (fun a => _ ≤ wv (a * _)) v.2 (m.trans u.2)⟩]

theorem low_le (M : Mono nm (p <| 3 * ·)) (h : j < S.n) (u : x ∈ seg (cell j % 2 ^ 30 * 2 ^ 30) (cell (j + 1) % 2 ^ 30 * 2 ^ 30)) : Le J.sg (S.low j * 2 ^ 42) (pw nm p s x) := by
  obtain ⟨-, a, b, c, d, e⟩ := S.ok.2.2.2.2.1 j h
  --> a : S.node j ≤ S.node (j + 1);  b : S.node (j + 1) < nm
  --> c : p (3 * S.node j) ≤ cell j % 2 ^ 30 * 2 ^ 30
  --> d : cell (j + 1) % 2 ^ 30 * 2 ^ 30 ≤ p (3 * S.node (j + 1) + 3)
  --> e : ∀ k_1 < S.node (j + 1) + 2 - S.node j, fs_le J.sg (S.low j * 2 ^ 42) (p (3 * (S.node j + k_1) + 1 + s)) = 1
  obtain ⟨n, a⟩ := Nat.exists_eq_add_of_le a
  --> n : ℕ;  a : S.node (j + 1) = S.node j + n
  rw [a] at b d e
  --> e : ∀ k_1 < S.node j + n + 2 - S.node j, fs_le J.sg (S.low j * 2 ^ 42) (p (3 * (S.node j + k_1) + 1 + s)) = 1
  --> d : cell (j + 1) % 2 ^ 30 * 2 ^ 30 ≤ p (3 * (S.node j + n) + 3);  b : S.node j + n < nm
  obtain ⟨k, l, m⟩ := find_seg (n := n + 1) (fun k => p (3 * (S.node j + k))) ⟨(wv_le c).trans_lt u.1, u.2.trans (wv_le d)⟩
  --> S : Side J s nm p lo hi lo' hi' un k✝ cl unit cell tot tix owns near
  --> e : ∀ k < S.node j + n + 2 - S.node j, fs_le J.sg (S.low j * 2 ^ 42) (p (3 * (S.node j + k) + 1 + s)) = 1
  --> l : k < n + 1;  m : x ∈ seg (p (3 * (S.node j + k))) (p (3 * (S.node j + (k + 1))))
  have f k (c : k ≤ n + 1) : Le J.sg (S.low j * 2 ^ 42) (p (3 * (S.node j + k) + 1 + s)) := by
    have := le_iff.1 (e k (by omega)); unfold Le; split; /-> this : NLe J.sg (S.low j * 2 ^ 42) (p (3 * (S.node j + k) + 1 + s));  h✝ : J.sg = 0  ⊢ ↑(p (3 * (S.node j + k) + 1 + s)) ≤ ↑(S.low j) * 2 ^ 42 -/ exacts [mod_cast this.1 ‹_›, mod_cast this.2 ‹_›]
  have := sub_pos.2 (m.1.trans_le m.2)
  --> this : 0 < ↑(p (3 * (S.node j + (k + 1)))) / 2 ^ 60 - ↑(p (3 * (S.node j + k))) / 2 ^ 60
  rw [pw_eq M (by omega) m, lerp, le_sgn, ← mul_div_assoc]
  --> ⊢ sgn J.sg * (↑(S.low j) * 2 ^ 42) ≤ sgn J.sg * (↑(p (3 * (S.node j + k) + 1 + s)) * (↑(p (3 * (S.node j + k) + 3)) / 2 ^ 60 - x) + ↑(p (3 * (S.node j + k) + 4 + s)) * (x - ↑(p (3 * (S.node j + k))) / 2 ^ 60)) / (↑(p (3 * (S.node j + k) + 3)) / 2 ^ 60 - ↑(p (3 * (S.node j + k))) / 2 ^ 60)
  refine (le_div_iff₀ this).2 ?_
  --> ⊢ sgn J.sg * (↑(S.low j) * 2 ^ 42) * (↑(p (3 * (S.node j + (k + 1)))) / 2 ^ 60 - ↑(p (3 * (S.node j + k))) / 2 ^ 60) ≤ …
  have u := And.intro (mul_le_mul_of_nonneg_right (le_sgn.1 (f k l.le)) (sub_nonneg.2 m.2)) (mul_le_mul_of_nonneg_right (le_sgn.1 (f (k + 1) l)) (sub_pos.2 m.1).le)
  --> u : sgn J.sg * (↑(S.low j) * 2 ^ 42) * (↑(p (3 * (S.node j + (k + 1)))) / 2 ^ 60 - x) ≤ sgn J.sg * ↑(p (3 * (S.node j + k) + 1 + s)) * (↑(p (3 * (S.node j + (k + 1)))) / 2 ^ 60 - x) ∧ sgn J.sg * (↑(S.low j) * 2 ^ 42) * (x - ↑(p (3 * (S.node j + k))) / 2 ^ 60) ≤ sgn J.sg * ↑(p (3 * (S.node j + (k + 1)) + 1 + s)) * (x - ↑(p (3 * (S.node j + k))) / 2 ^ 60)
  rw [show 3 * (S.node j + (k + 1)) = 3 * (S.node j + k) + 3 from rfl] at u ⊢; /-> u : sgn J.sg * (↑(S.low j) * 2 ^ 42) * (↑(p (3 * (S.node j + k) + 3)) / 2 ^ 60 - x) ≤ … * (↑(p (3 * (S.node j + k) + 3)) / 2 ^ 60 - x) ∧ … ≤ sgn J.sg * ↑(p (3 * (S.node j + k) + 3 + 1 + s)) * …  ⊢ sgn J.sg * (↑(S.low j) * 2 ^ 42) * (… - ↑(p (3 * (S.node j + k))) / 2 ^ 60) ≤ sgn J.sg * (↑(p (3 * (S.node j + k) + 1 + s)) * (↑(p (3 * (S.node j + k) + 3)) / 2 ^ 60 - x) + …) -/ lin [u]

theorem near_le {m : ℕ} (M : Mono nm (p <| 3 * ·)) (h : j < S.n) (u : cell j % 2 ^ 30 * 2 ^ 30 ≤ z ∧ w ≤ cell (j + 1) % 2 ^ 30 * 2 ^ 30) (v : x ∈ seg z w) :
    Le J.sg (near j m z w) (pw nm p s x) := by
  rw [congrFun₃ (congrFun S.near_ _)]; split_ifs with c
  --> c : m < nm ∧ p (3 * m) ≤ z ∧ w ≤ p (3 * m + 3)
  --> ⊢ Le J.sg (↑(fs_lerp J.sg (p (3 * m)) (p (3 * m + 3)) (p (3 * m + 1 + s)) (p (3 * m + 4 + s)) z w)) (pw nm p s x)
  exacts [pw_ge M c.1 v c.2.1 c.2.2, mod_cast S.low_le M h ⟨(wv_le u.1).trans_lt v.1, v.2.trans (wv_le u.2)⟩]

theorem pw_zero (h : x ∉ seg (lo * 2 ^ 30) (hi * 2 ^ 30)) : pw nm p s x = 0 := sum_eq_zero fun k c => Set.indicator_apply_eq_zero.2 fun m => by
  --> ⊢ lerp (p (3 * k)) (p (3 * k + 3)) (p (3 * k + 1 + s)) (p (3 * k + 4 + s)) x x = 0
  simp [lerp, (S.ok.2.2.2.2.2 k (mem_range.1 c)).resolve_left fun e => h ⟨(wv_le e.1).trans_lt m.1, m.2.trans (wv_le e.2)⟩]

theorem tick_succ (h : c < 2) (j : ℕ) : S.tick (2 * (j + 1) + c) = S.tick (2 * j + c) + tix c j ∧ fs_mass J.sg c (cell j) (cell (j + 1)) (S.low j) (S.more j) < unit * tix c j := by
  have e := (S.tick_ (2 * (j + 1) + c)).trans (if_neg (by omega))
  --> e : S.tick (2 * (j + 1) + c) = S.tick (2 * (j + 1) + c - 2) + (fs_mass J.sg ((2 * (j + 1) + c) % 2) (cell ((2 * (j + 1) + c) / 2 - 1)) (cell ((2 * (j + 1) + c) / 2)) (S.low ((2 * (j + 1) + c) / 2 - 1)) (S.more ((2 * (j + 1) + c) / 2 - 1)) / unit + 1)
  rw [show (2 * (j + 1) + c) / 2 = j + 1 by omega, show (2 * (j + 1) + c) % 2 = c by omega, show 2 * (j + 1) + c - 2 = 2 * j + c by omega] at e
  --> e : S.tick (2 * (j + 1) + c) = S.tick (2 * j + c) + (fs_mass J.sg c (cell (j + 1 - 1)) (cell (j + 1)) (S.low (j + 1 - 1)) (S.more (j + 1 - 1)) / unit + 1)
  rw [congrFun₂ S.tix_, e, Nat.add_sub_cancel_left]
  --> ⊢ S.tick (2 * j + c) + (fs_mass J.sg c (cell (j + 1 - 1)) (cell (j + 1)) (S.low (j + 1 - 1)) (S.more (j + 1 - 1)) / unit + 1) = S.tick (2 * j + c) + (fs_mass J.sg c (cell (j + 1 - 1)) (cell (j + 1)) (S.low (j + 1 - 1)) (S.more (j + 1 - 1)) / unit + 1) ∧ … < unit * (fs_mass J.sg c (cell (j + 1 - 1)) (cell (j + 1)) (S.low (j + 1 - 1)) (S.more (j + 1 - 1)) / unit + 1)
  exact ⟨rfl, Nat.lt_mul_div_succ _ (Nat.pos_of_ne_zero S.ok.2.2.1)⟩

theorem mass (j : ℕ) : letI b : ℕ := cell (j + 1) / 2 ^ 30; (0 < tix 0 j ∧ 0 < tix 1 j) ∧
    wid cell j * (b + S.low j : ℝ) / 2 ≤ unit * tix 0 j ∧ wid cell j * (sgn J.sg * (b - S.low j)) ≤ unit * tix 1 j := by
  have e c h := (S.tick_succ (c := c) h j).2
  --> e : ∀ c < 2, fs_mass J.sg c (cell j) (cell (j + 1)) (S.low j) (S.more j) < unit * tix c j
  refine ⟨⟨Nat.pos_of_lt_mul_left (e 0 two_pos), Nat.pos_of_lt_mul_left (e 1 one_lt_two)⟩, ?_, ?_⟩ <;> grw [← Nat.cast_mul, ← e _ (by omega), fs_mass, Nat.cast_mul] <;>
    generalize cell (j + 1) / 2 ^ 30 = b
  --> b : ℕ
  --> ⊢ ↑(wid cell j) * (↑b + ↑(S.low j)) / 2 ≤ ↑(cell (j + 1) % 2 ^ 30 - cell j % 2 ^ 30) * ↑(if 0 = 0 then (b + S.low j + 1) / 2 else max (if J.sg = 0 then S.low j - b else b - S.low j) (S.more j))
  · rw [mul_div_assoc]; gcongr; rw [div_le_iff₀ two_pos, if_pos rfl]; norm_cast; /-> ⊢ b + S.low j ≤ (b + S.low j + 1) / 2 * 2 -/ omega
  --> b : ℕ
  --> ⊢ ↑(wid cell j) * (sgn J.sg * (↑b - ↑(S.low j))) ≤ ↑(cell (j + 1) % 2 ^ 30 - cell j % 2 ^ 30) * ↑(if 1 = 0 then (b + S.low j + 1) / 2 else max (if J.sg = 0 then S.low j - b else b - S.low j) (S.more j))
  gcongr; grw [if_neg one_ne_zero, ← le_max_left, sgn]; /-> ⊢ (if J.sg = 0 then -1 else 1) * (↑b - ↑(S.low j)) ≤ ↑(if J.sg = 0 then S.low j - b else b - S.low j) -/ split <;> grw [← nsub] <;> simp

theorem tickets {N : ℕ} (h : c < 2) (g : ℕ → ℕ → ℝ) (f : ℕ → ℝ) (H : ∀ j < S.n, ∀ t, (∀ i, owns c (t / N) i ≠ 0 → i = j) → g j (t % N) ≤ f t) :
    ∑ j ∈ range S.n, ∑ t ∈ range N, tix c j * g j t ≤ ∑ t ∈ range (tot c * N), f t := by
  have M : Monotone (S.tick <| 2 * · + c) := monotone_nat_of_le_succ fun j => (S.tick_succ h j).1 ▸ le_self_add
  rw [congrFun S.tot_]
  --> ⊢ ∑ j ∈ range S.n, ∑ t ∈ range N, ↑(tix c j) * g j t ≤ ∑ t ∈ range (S.tick (2 * S.n + c) * N), f t
  generalize S.n = n at H
  --> n : ℕ;  H : ∀ j < n, ∀ (t : ℕ), (∀ (i : ℕ), owns c (t / N) i ≠ 0 → i = j) → g j (t % N) ≤ f t
  --> ⊢ ∑ j ∈ range n, ∑ t ∈ range N, ↑(tix c j) * g j t ≤ ∑ t ∈ range (S.tick (2 * n + c) * N), f t
  induction n with
  --> H : ∀ j < 0, ∀ (t : ℕ), (∀ (i : ℕ), owns c (t / N) i ≠ 0 → i = j) → g j (t % N) ≤ f t
  --> ⊢ ∑ j ∈ range 0, ∑ t ∈ range N, ↑(tix c j) * g j t ≤ ∑ t ∈ range (S.tick (2 * 0 + c) * N), f t
  | zero => rw [S.tick_]; /-> ⊢ … ≤ ∑ t ∈ range ((if 2 * 0 + c < 2 then 0 else S.tick (2 * 0 + c - 2) + (fs_mass J.sg ((2 * 0 + c) % 2) (cell ((2 * 0 + c) / 2 - 1)) (cell ((2 * 0 + c) / 2)) (S.low ((2 * 0 + c) / 2 - 1)) (S.more ((2 * 0 + c) / 2 - 1)) / unit + 1)) * N), f t -/ simp [h]
  | succ j ih =>
    --> j : ℕ
    --> ih : (∀ j_1 < j, ∀ (t : ℕ), (∀ (i : ℕ), owns c (t / N) i ≠ 0 → i = j_1) → g j_1 (t % N) ≤ f t) → ∑ j ∈ range j, ∑ t ∈ range N, ↑(tix c j) * g j t ≤ ∑ t ∈ range (S.tick (2 * j + c) * N), f t
    --> H : ∀ j_1 < j + 1, ∀ (t : ℕ), (∀ (i : ℕ), owns c (t / N) i ≠ 0 → i = j_1) → g j_1 (t % N) ≤ f t
    --> ⊢ ∑ j ∈ range (j + 1), ∑ t ∈ range N, ↑(tix c j) * g j t ≤ ∑ t ∈ range (S.tick (2 * (j + 1) + c) * N), f t
    grw [sum_range_succ, ih fun i c => H i (by omega), (S.tick_succ h j).1, ← mul_sum]
    --> ⊢ ∑ t ∈ range (S.tick (2 * j + c) * N), f t + ↑(tix c j) * ∑ i ∈ range N, g j i ≤ ∑ t ∈ range ((S.tick (2 * j + c) + tix c j) * N), f t
    have := (S.tick_succ h j).1.ge
    --> this : S.tick (2 * j + c) + tix c j ≤ S.tick (2 * (j + 1) + c)
    generalize tix c j = m at this
    --> m : ℕ;  this : S.tick (2 * j + c) + m ≤ S.tick (2 * (j + 1) + c)
    --> ⊢ … + ↑m * ∑ i ∈ range N, g j i ≤ ∑ t ∈ range ((S.tick (2 * j + c) + m) * N), f t
    induction m with
    --> this : S.tick (2 * j + c) + 0 ≤ S.tick (2 * (j + 1) + c)
    --> ⊢ … + ↑0 * ∑ i ∈ range N, g j i ≤ ∑ t ∈ range ((S.tick (2 * j + c) + 0) * N), f t
    | zero => simp
    | succ m ih =>
      --> ih : S.tick (2 * j + c) + m ≤ S.tick (2 * (j + 1) + c) → … + ↑m * ∑ i ∈ range N, g j i ≤ ∑ t ∈ range ((S.tick (2 * j + c) + m) * N), f t
      --> this : S.tick (2 * j + c) + (m + 1) ≤ S.tick (2 * (j + 1) + c)
      --> ⊢ … + ↑(m + 1) * ∑ i ∈ range N, g j i ≤ ∑ t ∈ range ((S.tick (2 * j + c) + (m + 1)) * N), f t
      grw [Nat.cast_succ, add_one_mul, ← add_assoc, ih (by omega), ← add_assoc, add_one_mul, sum_range_add]
      --> ⊢ ∑ t ∈ range ((S.tick (2 * j + c) + m) * N), f t + ∑ i ∈ range N, g j i ≤ ∑ x ∈ range ((S.tick (2 * j + c) + m) * N), f x + ∑ x ∈ range N, f ((S.tick (2 * j + c) + m) * N + x)
      gcongr with t u
      --> t : ℕ;  u : t ∈ range N  ⊢ g j t ≤ f ((S.tick (2 * j + c) + m) * N + t)
      rw [mem_range] at u
      --> u : t < N
      refine le_trans (by simp [Nat.mod_eq_of_lt u]) (H j j.lt_succ_self _ fun i e => ?_)
      --> i : ℕ;  e : owns c (((S.tick (2 * j + c) + m) * N + t) / N) i ≠ 0  ⊢ i = j
      rw [congrFun₃ S.owns_, ite_ne_right_iff, mul_comm _ N, Nat.mul_add_div (by omega), Nat.div_eq_of_lt u] at e
      --> e : (i < S.n ∧ S.tick (2 * i + c) ≤ S.tick (2 * j + c) + m + 0 ∧ S.tick (2 * j + c) + m + 0 < S.tick (2 * (i + 1) + c)) ∧ 1 ≠ 0
      have := And.intro (@M (i + 1) j) (@M (j + 1) i); dsimp only at this; /-> this : (i + 1 ≤ j → S.tick (2 * (i + 1) + c) ≤ S.tick (2 * j + c)) ∧ (j + 1 ≤ i → S.tick (2 * (j + 1) + c) ≤ S.tick (2 * i + c)) -/ omega
end Side

theorem Job.val_mem (J : Job) (q : ℝ × ℝ) : 0 ≤ J.jac q ∧ 0 ≤ J.val q ∧ J.val q ≤ 1 := by
  refine ⟨by unfold jac; positivity, sec_nonneg, ?_⟩
  --> ⊢ J.val q ≤ 1
  unfold val sec; split_ifs with c
  swap; /-> c : ¬(Ok (ray J.n (J.ch q)) ∧ sectOf (ray J.n (J.ch q)) = ↑(min J.n 1))  ⊢ 0 ≤ 1 -/ simp
  --> c : Ok (ray J.n (J.ch q)) ∧ sectOf (ray J.n (J.ch q)) = ↑(min J.n 1)
  --> ⊢ rat (pst J.i J.j (ray J.n (J.ch q))) (fut J.i J.j True (ray J.n (J.ch q))) ≤ 1
  have {G H} (s : Two G) (t : Two H) : rat G H ≤ 1 := by
    obtain ⟨-, -, a, b⟩ := Inc.pos s t
    --> a : 3 / 4 ≤ 1 - (G false + G true) * (H false + H true);  b : 3 / 4 ≤ 1 - G false * H false
    refine (Inc.ratio s t).2.2.trans (div_le_one_of_le₀ (mul_le_mul ?_ ?_ ?_ ?_) (by positivity)) <;> lin [a, b, s.1, s.2, t.1, t.2]
  exact this (pst_two c.1) (rest_two c.1.slope)

/-- If `L` bounds the mean of `ψ` on each micro-cell, per ticket, then its sum bounds the integral. -/
theorem Side.total (S : Side J 0 nm p lo hi lo' hi' un k cl unit cell tot tix owns near) (T : Side J 1 nm p lo' hi' lo hi un' k' cl' unit' cell' tot' tix' owns' near')
    (l : lo ≤ hi) (l' : lo' ≤ hi') {ψ : ℝ × ℝ → ℝ} (I : IntegrableOn ψ (tri lo hi lo' hi')) (L : ℕ → ℕ → ℕ → ℝ) (x : ℝ)
    (H : ∀ c, ∀ i < S.n, ∀ j < T.n, ∀ s t, (∀ k, owns c (s / 2 ^ 30) k ≠ 0 → k = i) → (∀ k, owns' (1 - c) (t / 2 ^ 30) k ≠ 0 → k = j) →
      letI z := spot cell i (s % 2 ^ 30); letI y := spot cell' j (t % 2 ^ 30)
      (∫ q in seg z (z + wid cell i) ×ˢ seg y (y + wid cell' j) ∩ tri lo hi lo' hi', ψ q) / (x * (tix 0 i * tix' 1 j + tix 1 i * tix' 0 j)) ≤ L c s t) :
    (∫ q in tri lo hi lo' hi', ψ q) / x ≤ ∑ c ∈ range 2, ∑ s ∈ range (tot c * 2 ^ 30), ∑ t ∈ range (tot' (1 - c) * 2 ^ 30), L c s t := by
  let F s t := ∫ q in s ×ˢ t ∩ tri lo hi lo' hi', ψ q
  have A a b : Adds (F · (seg a b)) ∧ Adds (F (seg a b)) := by
    have u := adds (Integrable.restrict I (s := Prod.snd ⁻¹' seg a b)) measurable_fst
    --> u : Adds fun s => ∫ (x : ℝ × ℝ) in Prod.fst ⁻¹' s, ψ x ∂(volume.restrict (tri lo hi lo' hi')).restrict (Prod.snd ⁻¹' seg a b)
    have v := adds (Integrable.restrict I (s := Prod.fst ⁻¹' seg a b)) measurable_snd
    --> v : Adds fun s => ∫ (x : ℝ × ℝ) in Prod.snd ⁻¹' s, ψ x ∂(volume.restrict (tri lo hi lo' hi')).restrict (Prod.fst ⁻¹' seg a b)
    simp only [Adds, Measure.restrict_restrict (measurable_fst measurableSet_Ioc), Measure.restrict_restrict (measurable_snd measurableSet_Ioc),
      ← Set.inter_assoc, Set.inter_comm (Prod.snd ⁻¹' _) (Prod.fst ⁻¹' _)] at u v
    exact ⟨u, v⟩
  have e := S.sum (A (lo' * 2 ^ 30) (hi' * 2 ^ 30)).1 l
  --> e : F (seg (lo * 2 ^ 30) (hi * 2 ^ 30)) (seg (lo' * 2 ^ 30) (hi' * 2 ^ 30)) = ∑ j ∈ range S.n, ∑ t ∈ range (2 ^ 30), F (seg (spot cell j t) (spot cell j t + wid cell j)) (seg (lo' * 2 ^ 30) (hi' * 2 ^ 30))
  conv_rhs at e => simp only [T.sum (A _ _).2 l']
  --> e : … = ∑ x ∈ range S.n, ∑ x_1 ∈ range (2 ^ 30), ∑ j ∈ range T.n, ∑ t ∈ range (2 ^ 30), F (seg (spot cell x x_1) (spot cell x x_1 + wid cell x)) (seg (spot cell' j t) (spot cell' j t + wid cell' j))
  rw [show ∫ q in tri lo hi lo' hi', ψ q = _ from .trans (by simp only [F, tri, ← Set.inter_assoc, Set.inter_self]) e]
  --> ⊢ (∑ x ∈ range S.n, ∑ x_1 ∈ range (2 ^ 30), ∑ j ∈ range T.n, ∑ t ∈ range (2 ^ 30), F (seg (spot cell x x_1) (spot cell x x_1 + wid cell x)) (seg (spot cell' j t) (spot cell' j t + wid cell' j))) / x ≤ …
  clear e A; generalize 2 ^ 30 = N at H ⊢
  --> N : ℕ
  --> H : ∀ (c i : ℕ), i < S.n → ∀ j < T.n, ∀ (s t : ℕ), (∀ (k : ℕ), owns c (s / N) k ≠ 0 → k = i) → (∀ (k : ℕ), owns' (1 - c) (t / N) k ≠ 0 → k = j) → (∫ (q : ℝ × ℝ) in seg (spot cell i (s % N)) (spot cell i (s % N) + wid cell i) ×ˢ seg (spot cell' j (t % N)) (spot cell' j (t % N) + wid cell' j) ∩ tri lo hi lo' hi', ψ q) / … ≤ L c s t
  --> ⊢ (∑ x ∈ range S.n, ∑ x_1 ∈ range N, ∑ j ∈ range T.n, ∑ t ∈ range N, …) / x ≤ ∑ c ∈ range 2, ∑ s ∈ range (tot c * N), ∑ t ∈ range (tot' (1 - c) * N), L c s t
  let g i s j t := F (seg (spot cell i s) (spot cell i s + wid cell i)) (seg (spot cell' j t) (spot cell' j t + wid cell' j)) / (x * (tix 0 i * tix' 1 j + tix 1 i * tix' 0 j))
  refine le_trans (le_of_eq ?_) (sum_le_sum fun c h => S.tickets (mem_range.1 h) (fun i s => ∑ j ∈ range T.n, ∑ t ∈ range N, tix' (1 - c) j * g i s j t) _
    fun i a s u => T.tickets (by omega) _ _ fun j b t => H c i a j b s t u)
  --> ⊢ … = ∑ i ∈ range 2, ∑ j ∈ range S.n, ∑ t ∈ range N, ↑(tix i j) * ∑ j_1 ∈ range T.n, ∑ t_1 ∈ range N, ↑(tix' (1 - i) j_1) * g j t j_1 t_1
  simp only [sum_range_succ _ 1, sum_range_one, mul_sum, sum_div, ← sum_add_distrib]
  --> ⊢ ∑ x_1 ∈ range S.n, ∑ x_2 ∈ range N, ∑ x_3 ∈ range T.n, ∑ i ∈ range N, F (seg (spot cell x_1 x_2) (spot cell x_1 x_2 + wid cell x_1)) (seg (spot cell' x_3 i) (spot cell' x_3 i + wid cell' x_3)) / x = ∑ x ∈ range S.n, ∑ x_1 ∈ range N, ∑ x_2 ∈ range T.n, ∑ x_3 ∈ range N, (↑(tix 0 x) * (↑(tix' (1 - 0) x_2) * g x x_1 x_2 x_3) + ↑(tix 1 x) * (↑(tix' (1 - 1) x_2) * g x x_1 x_2 x_3))
  refine sum_congr rfl fun i _ => sum_congr rfl fun s _ => sum_congr rfl fun j _ => sum_congr rfl fun t _ => ?_
  --> i : ℕ;  x✝³ : i ∈ range S.n;  s : ℕ;  x✝² : s ∈ range N;  j : ℕ;  x✝¹ : j ∈ range T.n;  t : ℕ
  --> x✝ : t ∈ range N
  --> ⊢ F (seg (spot cell i s) (spot cell i s + wid cell i)) (seg (spot cell' j t) (spot cell' j t + wid cell' j)) / x = ↑(tix 0 i) * (↑(tix' (1 - 0) j) * g i s j t) + ↑(tix 1 i) * (↑(tix' (1 - 1) j) * g i s j t)
  obtain ⟨⟨a, b⟩, c, d⟩ := And.intro (S.mass i).1 (T.mass j).1
  --> a : 0 < tix 0 i;  b : 0 < tix 1 i;  c : 0 < tix' 0 j;  d : 0 < tix' 1 j
  simp only [g, ← div_div]; generalize F _ _ / x = a; /-> a : ℝ  ⊢ a = ↑(tix 0 i) * (↑(tix' (1 - 0) j) * (a / (↑(tix 0 i) * ↑(tix' 1 j) + ↑(tix 1 i) * ↑(tix' 0 j)))) + ↑(tix 1 i) * (↑(tix' (1 - 1) j) * (a / (↑(tix 0 i) * ↑(tix' 1 j) + ↑(tix 1 i) * ↑(tix' 0 j)))) -/ field

theorem integral_box {f : ℝ × ℝ → ℝ} {A : Set (ℝ × ℝ)} (I : IntegrableOn f A) (m : MeasurableSet A) (h : ∀ q ∈ seg z (z + w) ×ˢ seg j (j + t) ∩ A, f q ≤ x)
    (e : 0 ≤ x ∨ seg z (z + w) ×ˢ seg j (j + t) ⊆ A) : ∫ q in seg z (z + w) ×ˢ seg j (j + t) ∩ A, f q ≤ wv w * wv t * x := by
  have v : volume (seg z (z + w) ×ˢ seg j (j + t)) = .ofReal (wv w * wv t) := by
    rw [ENNReal.ofReal_mul (by positivity)]; /-> ⊢ volume (seg z (z + w) ×ˢ seg j (j + t)) = ENNReal.ofReal (↑w / 2 ^ 60) * ENNReal.ofReal (↑t / 2 ^ 60) -/ simp [Measure.volume_eq_prod, add_div]
  have u := (measure_mono (Set.inter_subset_left (t := A))).trans_eq v
  --> u : volume (seg z (z + w) ×ˢ seg j (j + t) ∩ A) ≤ ENNReal.ofReal (↑w / 2 ^ 60 * (↑t / 2 ^ 60))
  grw [setIntegral_mono_on (I.mono_set Set.inter_subset_right) (integrableOn_const (u.trans_lt ENNReal.ofReal_lt_top).ne) ((measurableSet_Ioc.prod measurableSet_Ioc).inter m) h, setIntegral_const]
  --> ⊢ volume.real (seg z (z + w) ×ˢ seg j (j + t) ∩ A) • x ≤ ↑w / 2 ^ 60 * (↑t / 2 ^ 60) * x
  rcases e with e | e
  --> e : 0 ≤ x
  · exact mul_le_mul_of_nonneg_right (ENNReal.toReal_le_of_le_ofReal (by positivity) u) e
  --> e : seg z (z + w) ×ˢ seg j (j + t) ⊆ A
  rw [Set.inter_eq_left.2 e, Measure.real, v, ENNReal.toReal_ofReal (by positivity)]; /-> ⊢ (↑w / 2 ^ 60 * (↑t / 2 ^ 60)) • x ≤ ↑w / 2 ^ 60 * (↑t / 2 ^ 60) * x -/ rfl

theorem Le.mul {a b c d : ℝ} (h : Le s a b) (k : Le s c d) (p : 0 ≤ b) (q : 0 ≤ c) : Le s (a * c) (b * d) := .trans (y := b * c) (h.scale c) (k.scale b)

theorem play_spec (sg i j n x0 x1 x2 x3 x4 g0 g1 g2 g3 g4 : ℕ) {ll a b c d e f g : ℕ} {lam : ℝ} (E : J = ⟨sg, i, j, n, ⟨x0, x1, x2, x3, x4⟩, g0, g1, g2, g3, g4⟩)
    (H : J.OK) (pos : 0 ≤ lam) (l : lo ≤ hi) (l' : lo' ≤ hi') :
    Bet (fun D => fs_play D lam ll sg i j n x0 x1 x2 x3 x4 g0 g1 g2 g3 g4 lo hi lo' hi' a b c d e f g)
      (lam * (sgn sg * (∫⁻ q in tri lo hi lo' hi', .ofReal (2 / 5 * (J.jac q * J.val q))).toReal)) := by
  hoist fs_play
  --> mode : ℕ;  mode_ : mode = fu_mode (i / 4);  block : ℕ
  --> block_ : block = if fs_lo (fs_at i (fw_add (2 * j) 1)) = fs_hi (fs_at i (fw_add (2 * j) 1)) then 0 else 1
  --> len0 : ℕ;  len0_ : len0 = if 0 = 0 then j else fw_sub (fw_sub (NN i) 1) j;  closed0 : ℕ
  --> closed0_ : closed0 = if 0 = 1 ∧ block = 1 then 2 else if 8 ≤ fs_lo (fs_at (if 0 = 0 then i else fs_rev i) 0) then 1 else 0
  --> start0 : ℕ;  start0_ : start0 = fw_shl lo 30;  stop0 : ℕ;  stop0_ : stop0 = fw_shl hi 30;  first0 : ℕ
  --> first0_ : first0 = fu_clip a start0 (fw_sub stop0 (fw_sub stop0 start0 / 1024));  wid0 : ℕ
  --> wid0_ : wid0 = fu_clip (fw_sub b first0) (fw_sub stop0 start0 / 1024) (fw_sub stop0 first0);  len1 : ℕ
  --> len1_ : len1 = if 1 = 0 then j else fw_sub (fw_sub (NN i) 1) j;  closed1 : ℕ
  --> closed1_ : closed1 = if 1 = 1 ∧ block = 1 then 2 else if 8 ≤ fs_lo (fs_at (if 1 = 0 then i else fs_rev i) 0) then 1 else 0
  --> start1 : ℕ;  start1_ : start1 = fw_shl lo' 30;  stop1 : ℕ;  stop1_ : stop1 = fw_shl hi' 30
  --> first1 : ℕ;  first1_ : first1 = fu_clip c start1 (fw_sub stop1 (fw_sub stop1 start1 / 1024))
  --> wid1 : ℕ;  wid1_ : wid1 = fu_clip (fw_sub d first1) (fw_sub stop1 start1 / 1024) (fw_sub stop1 first1)
  --> found0 : ℕ
  --> found0_ : found0 = fu_scan 12 i j n x0 x1 x2 x3 x4 g0 g1 g2 g3 g4 0 (fw_add first1 (wid1 / 2)) first0 wid0 576460752303423488
  --> mid0 : ℕ;  mid0_ : mid0 = if found0 = 0 then fw_add first0 (wid0 / 2) else found0;  found1 : ℕ
  --> found1_ : found1 = fu_scan 12 i j n x0 x1 x2 x3 x4 g0 g1 g2 g3 g4 1 (fw_add first0 (wid0 / 2)) first1 wid1 576460752303423488
  --> mid1 : ℕ;  mid1_ : mid1 = if found1 = 0 then fw_add first1 (wid1 / 2) else found1
  --> state : ℕ → ℕ → ℕ → ℕ → ℕ
  --> state_ : state = fun Iwhat Iside Iz Iy => fu_point Iwhat Iside block i j n x0 x1 x2 x3 x4 g0 g1 g2 g3 g4 Iz Iy
  --> power : ℕ → ℕ
  --> power_ : power = fun Ij => have If := if Ij = 0 then len0 else len1; if If = 0 then 0 else if fw_add Ij block = 2 then fw_len n else min (fw_add (fw_sar (fu_window If 0 1 n (state 0 Ij mid0 mid1) (state 1 Ij mid0 mid1) (state 2 Ij mid0 mid1) (state 3 Ij mid0 mid1) 4294967295 0 5 0 0 0) 1) 1) 200 - 5
  --> cross : ℕ → ℕ → ℕ → ℕ → ℕ
  --> cross_ : cross = fun Ia Ib Ic Id => fw_sub (fu_md Ia Ib x1) (fu_md Ic Id x1);  det : ℕ
  --> det_ : det = cross x1 g2 x2 g1;  base : ℕ
  --> base_ : base = fw_sub (fw_sub (fw_sub (fw_add (fw_add ll (fu_lg x1)) (fu_lg det)) (fu_lg n)) (fw_add (power 0) (power 1) * 131072)) 19747432
  --> guess : ℕ;  guess_ : guess = fw_add (fw_add (fw_add base (fu_lg wid0)) (fu_lg wid1)) 2621440
  --> quiet : ℕ
  --> quiet_ : quiet = if mode / 4096 % 8 ≠ 0 ∨ min found0 found1 = 0 ∨ block = 1 ∧ (len1 ≠ 0 ∨ fs_lo (fs_at i (fw_add (2 * j) 1)) = 9) ∨ 9223372036854775808 ≤ fw_add guess 917504 then 1 else 0
  --> sharp : ℕ;  sharp_ : sharp = min (fw_add (fu_ex (fw_add guess 655360)) 32) 268435456
  --> edge0 skew0 : ℕ → ℕ;  skew0_ : skew0 = fun Ij => fw_sub (edge0 (fw_add Ij 1)) (edge0 Ij)
  --> ramp0 : ℕ → ℕ;  a0 : ℕ;  a0_ : a0 = ramp0 1;  sup0 : ℕ;  sup0_ : sup0 = fw_sub (ramp0 2) a0
  --> edge1 skew1 : ℕ → ℕ;  skew1_ : skew1 = fun Ij => fw_sub (edge1 (fw_add Ij 1)) (edge1 Ij)
  --> ramp1 : ℕ → ℕ;  a1 : ℕ;  a1_ : a1 = ramp1 1;  sup1 : ℕ;  sup1_ : sup1 = fw_sub (ramp1 2) a1;  zc : ℕ
  --> zc_ : zc = fw_add a0 (sup0 / 16 * 5);  yc : ℕ;  yc_ : yc = fw_add a1 (sup1 / 16 * 11);  point : ℕ → ℕ
  --> point_ : point = fun Ij => if quiet = 0 then state (Ij / 5 % 4) (Ij / 20) (if Ij < 20 then fw_add a0 (sup0 * (Ij % 5) / 4) else zc) (if Ij < 20 then yc else fw_add a1 (sup1 * (Ij % 5) / 4)) else 0
  --> ahead : ℕ → ℕ → ℕ → ℕ → ℕ → ℕ
  --> ahead_ : ahead = fun Iside If Ik Ij Ih => have Ip := fw_add (20 * Iside) Ij; fu_window If 0 1 n (point Ip) (point (fw_add Ip 5)) (point (fw_add Ip 10)) (point (fw_add Ip 15)) 4294967295 0 Ik 0 Ih 0
  --> tries0 : ℕ;  tries0_ : tries0 = if quiet = 1 then 0 else len0 - 1;  skip0 : ℕ
  --> skip0_ : skip0 = fs_play.skips0 len0 guess ahead tries0;  spin0 : ℕ
  --> spin0_ : spin0 = fw_sub (ahead 0 skip0 5 2 0) 2;  moved0 : ℕ → ℕ
  --> moved0_ : moved0 = fun Ij => ahead 0 skip0 (Ij % 5) (Ij / 5) (fw_add (fw_sar spin0 1) 1)
  --> line0 : ℕ → ℕ
  --> line0_ : line0 = fun Ij => fu_quartic (Ij / 5) (moved0 (Ij % 5)) (moved0 (fw_add (Ij % 5) 5)) (moved0 (fw_add (Ij % 5) 10)) (moved0 (fw_add (Ij % 5) 15)) (moved0 (fw_add (Ij % 5) 20))
  --> trial0 : ℕ → ℕ → ℕ → ℕ → ℕ → ℕ;  rough0 : ℕ → ℕ
  --> rough0_ : rough0 = fun Ij => if quiet = 1 then 1125899906842624 else fu_value (trial0 (power 0) 18014398509481984 (fw_add 192153584101141162 (384307168202282325 * Ij)) 0 0)
  --> mean0 : ℕ;  mean0_ : mean0 = fw_add (fw_add (fw_add (rough0 0) (rough0 1)) (rough0 2) / 3) 268435456
  --> tries1 : ℕ;  tries1_ : tries1 = if quiet = 1 then 0 else len1 - 1;  skip1 : ℕ
  --> skip1_ : skip1 = fs_play.skips1 len1 guess ahead tries1;  spin1 : ℕ
  --> spin1_ : spin1 = fw_sub (ahead 1 skip1 5 2 0) 2;  moved1 : ℕ → ℕ
  --> moved1_ : moved1 = fun Ij => ahead 1 skip1 (Ij % 5) (Ij / 5) (fw_add (fw_sar spin1 1) 1)
  --> line1 : ℕ → ℕ
  --> line1_ : line1 = fun Ij => fu_quartic (Ij / 5) (moved1 (Ij % 5)) (moved1 (fw_add (Ij % 5) 5)) (moved1 (fw_add (Ij % 5) 10)) (moved1 (fw_add (Ij % 5) 15)) (moved1 (fw_add (Ij % 5) 20))
  --> trial1 : ℕ → ℕ → ℕ → ℕ → ℕ → ℕ;  rough1 : ℕ → ℕ
  --> rough1_ : rough1 = fun Ij => if quiet = 1 then 1125899906842624 else fu_value (trial1 (power 1) 18014398509481984 (fw_add 192153584101141162 (384307168202282325 * Ij)) 0 0)
  --> mean1 : ℕ;  mean1_ : mean1 = fw_add (fw_add (fw_add (rough1 0) (rough1 1)) (rough1 2) / 3) 268435456
  --> root : ℕ;  root_ : root = state 4 0 zc yc;  lw : ℕ
  --> lw_ : lw = fw_add (fw_add (fw_add (fw_add (fw_sub base (fu_lg root)) (fu_lg mean0)) (fu_lg mean1)) (fu_lg sup0)) (fu_lg sup1)
  --> less : ℕ
  --> less_ : less = if quiet = 0 then 0 else fw_add (fw_max (fw_sub 0 lw) 0 / 262144) ((mode / 4096 % 8 - 1) * (mode / 4096 % 8))
  --> k0 : ℕ;  k0_ : k0 = power 0 - less;  k1 : ℕ;  k1_ : k1 = power 1 - less;  lk : ℕ
  --> lk_ : lk = fw_add base (fw_sub (fw_sub (fw_add (power 0) (power 1)) k0) k1 * 131072);  Y0 : ℕ
  --> Y0_ : Y0 = fu_green 0 j n block (fs_poly x0 x1 x2 x3 x4 yc (fw_sub yc zc)) (fs_poly g0 g1 g2 g3 g4 yc (fw_sub yc zc))
  --> ld0 : ℕ
  --> ld0_ : ld0 = fw_add (fw_add (fu_lg (fw_abs (fw_sub (fw_shl (fw_sub (point 14) (point 10)) 1) (fu_md (fw_sub (point 9) (point 5)) Y0 (point 2))))) (k0 * 65536)) (if 0 = 0 then 0 else fw_sub 2621440 (fu_lg (fw_sub (point 37) (g / 1048576))))
  --> lt0 : ℕ
  --> lt0_ : lt0 = if closed0 ≠ 2 then fw_min (fw_sub (fu_ldiv (fw_add (fw_add (fw_sub (fw_sub 6750208 lw) (fw_sar lw 1)) ld0) (fw_shl (fu_lg mean0) 1)) 5) ld0) 786432 else fw_add (fw_sub (fu_lg (point 37)) (fu_lg (fw_abs (fw_sub (point 39) (point 35))))) (fu_ldiv (fw_sub (fw_sub 18446744073707978752 lw) (fw_sar lw 1)) 5)
  --> nom0 : ℕ
  --> nom0_ : nom0 = if quiet = 1 then 17592186044416 else min (fw_add (fu_ex (fw_sub (fw_add lt0 2883584) (if mode / 32768 % 4 < 3 then mode / 32768 % 4 * 65536 else 18446744073709420544))) 16777216) 72057594037927936
  --> arc0 : ℕ;  arc0_ : arc0 = fw_add (fu_ex (fw_sub (fw_add (fu_lg nom0) ld0) 2818048)) 1;  most0 : ℕ
  --> most0_ : most0 = if quiet = 1 then 2 else min (fw_add (140737488355328 / fw_add (fs_mul nom0 (max (fu_step (trial0 k0 arc0 384307168202282325 0 0)) (fu_step (trial0 k0 arc0 807045053224792832 0 0)))) 2147483648) 100 * fw_pow (fw_shl (mode / 256 % 4) 1)) 1048576
  --> calm0 : ℕ;  calm0_ : calm0 = fw_shl (fw_sub most0 (most0 / 4)) 1;  bbs0 : ℕ;  bbs0_ : bbs0 = most0
  --> bs0 : ℕ → ℕ → ℕ
  --> bs0_ : bs0 = fun Ibsk Ibsh => have Ij := fw_add Ibsk Ibsh; if Ij < bbs0 ∧ fs_play.walk0 trial0 k0 nom0 arc0 most0 calm0 (fw_add (2 * Ij) 1) < 1152921504606846976 then Ij else Ibsk
  --> ybs0 : ℕ → ℕ → ℕ
  --> ybs0_ : ybs0 = fun Ibsk Ibsh => bs0 (bs0 (bs0 (bs0 Ibsk (Ibsh * 8)) (Ibsh * 4)) (Ibsh * 2)) (Ibsh * 1)
  --> xbs0 : ℕ → ℕ → ℕ
  --> xbs0_ : xbs0 = fun Ibsk Ibsh => if fw_add Ibsk Ibsh < bbs0 then ybs0 Ibsk Ibsh else Ibsk;  nodes0 : ℕ
  --> nodes0_ : nodes0 = min (fw_add (xbs0 (xbs0 (xbs0 (xbs0 (xbs0 (xbs0 0 1048576) 65536) 4096) 256) 16) 1) 2) most0
  --> place0 : ℕ → ℕ
  --> place0_ : place0 = fun Ij => if Ij = 0 then 0 else if Ij = 1 then ramp0 0 else if Ij < fw_add nodes0 2 then fw_add a0 (fw_fmul sup0 (fs_play.walk0 trial0 k0 nom0 arc0 most0 calm0 (fw_sub (fw_shl Ij 1) 3))) else if Ij = fw_add nodes0 2 then ramp0 3 else 1152921504606846976
  --> top0 : ℕ
  --> top0_ : top0 = if quiet = 1 then 22 else fs_play.peak0 trial0 k0 nom0 arc0 most0 calm0 (fw_sub nodes0 1) / 576460752303423488
  --> un0 : ℕ;  un0_ : un0 = fw_sub (fw_pow (fw_add top0 10)) 1;  ld1 : ℕ
  --> ld1_ : ld1 = fw_add (fw_add (fu_lg (fw_abs (fw_sub (fw_shl (fw_sub (point 34) (point 30)) 1) (fu_md (fw_sub (point 29) (point 25)) g (point 22))))) (k1 * 65536)) (if 1 = 0 then 0 else fw_sub 2621440 (fu_lg (fw_sub (point 37) (g / 1048576))))
  --> lt1 : ℕ
  --> lt1_ : lt1 = if closed1 ≠ 2 then fw_min (fw_sub (fu_ldiv (fw_add (fw_add (fw_sub (fw_sub 6750208 lw) (fw_sar lw 1)) ld1) (fw_shl (fu_lg mean1) 1)) 5) ld1) 786432 else fw_add (fw_sub (fu_lg (point 37)) (fu_lg (fw_abs (fw_sub (point 39) (point 35))))) (fu_ldiv (fw_sub (fw_sub 18446744073707978752 lw) (fw_sar lw 1)) 5)
  --> nom1 : ℕ
  --> nom1_ : nom1 = if quiet = 1 then 17592186044416 else min (fw_add (fu_ex (fw_sub (fw_add lt1 2883584) (if mode / 32768 % 4 < 3 then mode / 32768 % 4 * 65536 else 18446744073709420544))) 16777216) 72057594037927936
  --> arc1 : ℕ;  arc1_ : arc1 = fw_add (fu_ex (fw_sub (fw_add (fu_lg nom1) ld1) 2818048)) 1;  most1 : ℕ
  --> most1_ : most1 = if quiet = 1 then 2 else min (fw_add (140737488355328 / fw_add (fs_mul nom1 (max (fu_step (trial1 k1 arc1 384307168202282325 0 0)) (fu_step (trial1 k1 arc1 807045053224792832 0 0)))) 2147483648) 100 * fw_pow (fw_shl (mode / 256 % 4) 1)) 1048576
  --> calm1 : ℕ;  calm1_ : calm1 = fw_shl (fw_sub most1 (most1 / 4)) 1;  bbs1 : ℕ;  bbs1_ : bbs1 = most1
  --> bs1 : ℕ → ℕ → ℕ
  --> bs1_ : bs1 = fun Ibsk Ibsh => have Ij := fw_add Ibsk Ibsh; if Ij < bbs1 ∧ fs_play.walk1 trial1 k1 nom1 arc1 most1 calm1 (fw_add (2 * Ij) 1) < 1152921504606846976 then Ij else Ibsk
  --> ybs1 : ℕ → ℕ → ℕ
  --> ybs1_ : ybs1 = fun Ibsk Ibsh => bs1 (bs1 (bs1 (bs1 Ibsk (Ibsh * 8)) (Ibsh * 4)) (Ibsh * 2)) (Ibsh * 1)
  --> xbs1 : ℕ → ℕ → ℕ
  --> xbs1_ : xbs1 = fun Ibsk Ibsh => if fw_add Ibsk Ibsh < bbs1 then ybs1 Ibsk Ibsh else Ibsk;  nodes1 : ℕ
  --> nodes1_ : nodes1 = min (fw_add (xbs1 (xbs1 (xbs1 (xbs1 (xbs1 (xbs1 0 1048576) 65536) 4096) 256) 16) 1) 2) most1
  --> place1 : ℕ → ℕ
  --> place1_ : place1 = fun Ij => if Ij = 0 then 0 else if Ij = 1 then ramp1 0 else if Ij < fw_add nodes1 2 then fw_add a1 (fw_fmul sup1 (fs_play.walk1 trial1 k1 nom1 arc1 most1 calm1 (fw_sub (fw_shl Ij 1) 3))) else if Ij = fw_add nodes1 2 then ramp1 3 else 1152921504606846976
  --> top1 : ℕ
  --> top1_ : top1 = if quiet = 1 then 22 else fs_play.peak1 trial1 k1 nom1 arc1 most1 calm1 (fw_sub nodes1 1) / 576460752303423488
  --> un1 : ℕ;  un1_ : un1 = fw_sub (fw_pow (fw_add top1 10)) 1;  heavy : ℕ
  --> heavy_ : heavy = if fw_sub lw 327680 < 9223372036854775808 ∧ quiet = 0 then 1 else 0;  probe : ℕ → ℕ
  --> probe_ : probe = fun Ij => have Iz := fw_sub zc (if Ij / 2 = 1 then sup0 / 4 else 0); have Iy := fw_add yc (if Ij / 2 = 2 then sup1 / 4 else 0); fs_box 0 i j n x0 x1 x2 x3 x4 g0 g1 g2 g3 g4 (Ij % 2) ((if Ij % 2 = 0 then un0 else un1) / 256) (if Ij % 2 = 0 then k0 else k1) Iz Iz Iy Iy
  --> factor : ℕ → ℕ;  centre : ℕ;  centre_ : centre = factor 0;  tilt : ℕ → ℕ
  --> tilt_ : tilt = fun Ij => have It := if heavy = 0 then 0 else fw_sub (fu_md (fu_md (factor Ij) (probe (fw_add 2 Ij) / 1073741824) (probe (fw_sub 2 Ij) / 1073741824)) 1152921504606846976 centre) 1152921504606846976; if fw_abs It < 4503599627370496 then fw_shl It 2 else 0
  --> tilt0 : ℕ;  tilt0_ : tilt0 = tilt 1;  tilt1 : ℕ;  tilt1_ : tilt1 = tilt 2;  reach : ℕ
  --> reach_ : reach = fw_shl (min (fw_sub (fw_add (fw_sub hi lo) hi') lo') 2147483647) 30;  broad : ℕ
  --> broad_ : broad = fu_md (fw_sub x1 x2) reach 1152921504606846976 / fw_add (n * n) 1;  claim : ℕ → ℕ
  --> claim_ : claim = fun Ij => have IG := probe Ij % 1073741824; have Ie := min (fw_add (fw_add (fw_add (fw_add broad (fu_md (fw_add (fw_abs g1) (fw_abs g2)) reach 1152921504606846976) / 67108864) 65536) (min (fu_ex (fw_sub 2031616 lw)) 134217728)) (fw_shl quiet 30)) 1073741824; if sg = 0 then IG - Ie else fw_add 562949953421312 (min (if 1073741824 ≤ probe Ij then fw_add IG Ie else 1073741824) 1073741823)
  --> cl0 : ℕ;  cl0_ : cl0 = claim 0;  cl1 : ℕ;  cl1_ : cl1 = claim 1;  bend : ℕ
  --> bend_ : bend = fw_add (fw_add (fu_md (fw_add (fw_add (fw_add (fw_abs (cross x1 g3 x3 g1)) (fw_abs (fw_add (cross x1 (fw_shl g4 1) (fw_shl x4 1) g1) (cross x3 g2 x2 g3)))) (fw_shl (fw_abs (cross x3 g4 x4 g3)) 2)) 8) (fw_add 1152921504606846976 reach / 2) (det / 2)) (fw_shl (min broad 1152921504606846976) 2)) 1099511627776
  --> half : ℕ
  --> half_ : half = fu_md (fs_pm sg 1152921504606846976 (min (fw_add bend (bend / 4)) 1037629354146162304)) 72057594037927936 (fw_fmul root (fs_den sg cl0 un0 k0 cl1 un1 k1))
  --> level0 : ℕ
  --> level0_ : level0 = fw_sub (fu_clip (fw_sub (fu_md centre 1152921504606846976 half) 1152921504606846976) 17927929396636470464 518814677073081152) (fw_fmul tilt0 360287970189639680)
  --> level1 : ℕ;  level1_ : level1 = fw_sub 0 (fw_fmul tilt1 792633534417207296);  value0 : ℕ → ℕ
  --> value0_ : value0 = fun Ij => have Iv := if 1 < Ij ∧ Ij < fw_add nodes0 2 ∧ quiet = 0 then fu_value (fs_play.walk0 trial0 k0 nom0 arc0 most0 calm0 (fw_sub (fw_shl Ij 1) 4)) * fw_pow (fw_sub 32 top0) else 0; if Iv ≠ 0 then fw_add Iv (fw_sar (fw_mul (Iv / 1073741824) (fw_sar (fw_add level0 (fw_fmul tilt0 (fs_play.walk0 trial0 k0 nom0 arc0 most0 calm0 (fw_sub (fw_shl Ij 1) 3)))) 28)) 2) else 0
  --> at0 : ℕ → ℕ → ℕ
  --> at0_ : at0 = fun Ij Ip => have Iw := fw_sub (place0 Ij) (place0 (Ij - 1)); have Ish := fw_pow (fw_sub 64 (fw_len Iw) % 64); have Iv := value0 Ij; if Ip = place0 Ij then Iv else if Ip ≠ place0 (Ij - 1) then fw_max (fw_add Iv (fw_mul (fw_sar (fw_sub (value0 (Ij - 1)) Iv) 30) (fw_sub (place0 Ij) Ip * Ish / fw_add (Iw * Ish / 1073741824) 1))) 0 else value0 (Ij - 1)
  --> value1 : ℕ → ℕ
  --> value1_ : value1 = fun Ij => have Iv := if 1 < Ij ∧ Ij < fw_add nodes1 2 ∧ quiet = 0 then fu_value (fs_play.walk1 trial1 k1 nom1 arc1 most1 calm1 (fw_sub (fw_shl Ij 1) 4)) * fw_pow (fw_sub 32 top1) else 0; if Iv ≠ 0 then fw_add Iv (fw_sar (fw_mul (Iv / 1073741824) (fw_sar (fw_add level1 (fw_fmul tilt1 (fs_play.walk1 trial1 k1 nom1 arc1 most1 calm1 (fw_sub (fw_shl Ij 1) 3)))) 28)) 2) else 0
  --> at1 : ℕ → ℕ → ℕ
  --> at1_ : at1 = fun Ij Ip => have Iw := fw_sub (place1 Ij) (place1 (Ij - 1)); have Ish := fw_pow (fw_sub 64 (fw_len Iw) % 64); have Iv := value1 Ij; if Ip = place1 Ij then Iv else if Ip ≠ place1 (Ij - 1) then fw_max (fw_add Iv (fw_mul (fw_sar (fw_sub (value1 (Ij - 1)) Iv) 30) (fw_sub (place1 Ij) Ip * Ish / fw_add (Iw * Ish / 1073741824) 1))) 0 else value1 (Ij - 1)
  --> nm : ℕ;  nm_ : nm = fw_add (fw_add nodes0 nodes1) 6;  mesh : ℕ → ℕ
  --> mesh_ : mesh = fun Ie => have Ik := Ie / 3; have Ij := fs_play.merge place0 nodes1 place1 Ik; have Ip := min (place0 Ij) (place1 (fw_sub Ik Ij)); if Ie % 3 = 0 then Ip else if Ie % 3 = 1 then at0 Ij Ip else at1 (fw_sub Ik Ij) Ip
  --> find : ℕ → ℕ → ℕ → ℕ
  --> find_ : find = fun Ip Ia Ib => have Ibbs2 := Ib; have bs2 := fun Ibsk Ibsh => have Ik := fw_add Ibsk Ibsh; if Ik < Ibbs2 ∧ mesh (fw_mulu Ik 3) ≤ Ip then Ik else Ibsk; have ybs2 := fun Ibsk Ibsh => bs2 (bs2 (bs2 (bs2 Ibsk (Ibsh * 8)) (Ibsh * 4)) (Ibsh * 2)) (Ibsh * 1); have xbs2 := fun Ibsk Ibsh => if fw_add Ibsk Ibsh < Ibbs2 then ybs2 Ibsk Ibsh else Ibsk; xbs2 (xbs2 (xbs2 (xbs2 (xbs2 (xbs2 Ia 1048576) 65536) 4096) 256) 16) 1
  --> fine : ℕ → ℕ → ℕ
  --> fine_ : fine = fun Iun Icell => min (fw_add (Iun / 16384) 1 * fw_add (Icell / 281474976710656) 1) 1073741824
  --> total : ℕ
  --> total_ : total = ∑ k ∈ range nm, fs_piece sg (mesh (3 * k + 3) - mesh (3 * k)) (fs_play.F sg mesh k) (mesh (3 * k + 1)) (mesh (3 * k + 4)) (mesh (3 * k + 2)) (mesh (3 * k + 5))
  --> avg0 : ℕ;  avg0_ : avg0 = fw_add (min (mean0 / fw_add un0 1) 262144) 1;  fold0 : ℕ
  --> fold0_ : fold0 = if quiet = 0 then fw_max (fw_add (fw_sub lw 18446744073709486080) (min (ll - 6684672) 196608 / 4)) (fw_min (fw_sar (fw_add lw 524288) 1) 0) else fw_max (if found0 = 0 then lw else 0) 393216
  --> tau0 : ℕ
  --> tau0_ : tau0 = min (fw_add (fu_ex (fw_sub (fw_sub (fw_add (fu_lg sup0) (fu_lg avg0)) fold0) 1966080)) 1) 4503599627370496
  --> across0 : ℕ
  --> across0_ : across0 = fu_md (if 0 = 0 then fw_add x1 x2 else fw_sub 0 x2) (fw_sub stop1 start1) 1152921504606846976
  --> turn0 : ℕ;  turn0_ : turn0 = across0 / max n 1;  fuzz0 : ℕ
  --> fuzz0_ : fuzz0 = min (fw_add (fu_md turn0 turn0 e / 67108864) (fu_md (fw_add (fw_add (fw_add (fw_abs x3) (fw_abs x4) / if 0 = 0 then max n 1 else 1) (fw_abs g3)) (fw_abs g4)) (fw_fmul (fw_sub stop1 start1) (fw_sub stop1 start1)) e / 2147483648)) 268435455
  --> haze0 : ℕ;  haze0_ : haze0 = min (max (min (skew0 0) (skew0 2) / 1073741824) (fuzz0 / 4096)) 268435455
  --> blur0 : ℕ
  --> blur0_ : blur0 = fw_add (fw_add (haze0 / fw_pow (mode / 256 % 4 * 3)) (fw_shl (fw_add (fw_shl (fuzz0 / 16) 6) (if mode / 256 % 4 = 0 then fw_add (fw_len (tau0 / avg0)) 33 - 30 else 0)) 28)) (fw_shl (fw_add (min (across0 / 144115188075855872) 47) (fw_pow (fw_shl (mode / 256 % 4) 1) / 4)) 58)
  --> room0 : ℕ
  --> room0_ : room0 = min (fw_add (min (fu_ex (fw_sar fold0 1)) 32768 * 16) 60 * fw_pow (fw_shl (mode / 256 % 4) 1)) 524288
  --> own0 : ℕ → ℕ;  plan0 : ℕ → ℕ → ℕ → ℕ;  tol0 : ℕ → ℕ
  --> tol0_ : tol0 = fun Ij => if fw_add Ij 20 < room0 then tau0 * 7 * fu_hurry Ij room0 else 9223372036854775808
  --> bbs50 : ℕ;  bbs50_ : bbs50 = room0;  bs50 : ℕ → ℕ → ℕ
  --> bs50_ : bs50 = fun Ibsk Ibsh => have Ij := fw_add Ibsk Ibsh; if Ij < bbs50 ∧ fs_play.cell0 sg i j n x0 x1 x2 x3 x4 g0 g1 g2 g3 g4 lo hi lo' hi' k0 un0 cl0 blur0 plan0 tol0 Ij % 1073741824 < hi then Ij else Ibsk
  --> ybs50 : ℕ → ℕ → ℕ
  --> ybs50_ : ybs50 = fun Ibsk Ibsh => bs50 (bs50 (bs50 (bs50 Ibsk (Ibsh * 8)) (Ibsh * 4)) (Ibsh * 2)) (Ibsh * 1)
  --> xbs50 : ℕ → ℕ → ℕ
  --> xbs50_ : xbs50 = fun Ibsk Ibsh => if fw_add Ibsk Ibsh < bbs50 then ybs50 Ibsk Ibsh else Ibsk
  --> count0 : ℕ
  --> count0_ : count0 = if lo = hi then 0 else min (fw_add (xbs50 (xbs50 (xbs50 (xbs50 (xbs50 (xbs50 0 1048576) 65536) 4096) 256) 16) 1) 1) room0
  --> node0 : ℕ → ℕ
  --> node0_ : node0 = fun Ij => find (fw_shl (fs_play.cell0 sg i j n x0 x1 x2 x3 x4 g0 g1 g2 g3 g4 lo hi lo' hi' k0 un0 cl0 blur0 plan0 tol0 Ij % 1073741824) 30) 0 nm
  --> low0 : ℕ → ℕ
  --> low0_ : low0 = fun Ij => fw_add (fs_play.scan0 sg mesh node0 Ij (fw_sub (fw_add (node0 (fw_add Ij 1)) 1) (node0 Ij))) (if sg = 0 then 4398046511103 else 0) / 4398046511104
  --> doubt0 : ℕ
  --> doubt0_ : doubt0 = fu_ex (fw_add (fw_add (fu_lg avg0) 655360) (fw_min (fw_shl (fw_sub (fu_lg (fw_add (skew0 0) (skew0 2))) (fu_lg sup0)) 1) 18446744073709420544))
  --> more0 : ℕ → ℕ;  unit0 : ℕ;  tot0 : ℕ → ℕ
  --> tot0_ : tot0 = fun c => fs_play.tick0 sg i j n x0 x1 x2 x3 x4 g0 g1 g2 g3 g4 lo hi lo' hi' k0 un0 cl0 blur0 plan0 tol0 low0 more0 unit0 (2 * count0 + c)
  --> tix0 : ℕ → ℕ → ℕ
  --> tix0_ : tix0 = fun c j_1 => fs_play.tick0 sg i j n x0 x1 x2 x3 x4 g0 g1 g2 g3 g4 lo hi lo' hi' k0 un0 cl0 blur0 plan0 tol0 low0 more0 unit0 (2 * (j_1 + 1) + c) - fs_play.tick0 sg i j n x0 x1 x2 x3 x4 g0 g1 g2 g3 g4 lo hi lo' hi' k0 un0 cl0 blur0 plan0 tol0 low0 more0 unit0 (2 * j_1 + c)
  --> owns0 : ℕ → ℕ → ℕ → ℕ
  --> owns0_ : owns0 = fun c t j_1 => if j_1 < count0 ∧ fs_play.tick0 sg i j n x0 x1 x2 x3 x4 g0 g1 g2 g3 g4 lo hi lo' hi' k0 un0 cl0 blur0 plan0 tol0 low0 more0 unit0 (2 * j_1 + c) ≤ t ∧ t < fs_play.tick0 sg i j n x0 x1 x2 x3 x4 g0 g1 g2 g3 g4 lo hi lo' hi' k0 un0 cl0 blur0 plan0 tol0 low0 more0 unit0 (2 * (j_1 + 1) + c) then 1 else 0
  --> near0 : ℕ → ℕ → ℕ → ℕ → ℕ
  --> near0_ : near0 = fun j m p q => if m < nm ∧ mesh (3 * m) ≤ p ∧ q ≤ mesh (3 * m + 3) then fs_lerp sg (mesh (3 * m)) (mesh (3 * m + 3)) (mesh (3 * m + 1 + 0)) (mesh (3 * m + 4 + 0)) p q else low0 j * 2 ^ 42
  --> pick0 : ℕ → ℕ → ℕ;  ok0 avg1 : ℕ;  avg1_ : avg1 = fw_add (min (mean1 / fw_add un1 1) 262144) 1
  --> fold1 : ℕ
  --> fold1_ : fold1 = if quiet = 0 then fw_max (fw_add (fw_sub lw 18446744073709486080) (min (ll - 6684672) 196608 / 4)) (fw_min (fw_sar (fw_add lw 524288) 1) 0) else fw_max (if found1 = 0 then lw else 0) 393216
  --> tau1 : ℕ
  --> tau1_ : tau1 = min (fw_add (fu_ex (fw_sub (fw_sub (fw_add (fu_lg sup1) (fu_lg avg1)) fold1) 1966080)) 1) 4503599627370496
  --> across1 : ℕ
  --> across1_ : across1 = fu_md (if 1 = 0 then fw_add x1 x2 else fw_sub 0 x2) (fw_sub stop0 start0) 1152921504606846976
  --> turn1 : ℕ;  turn1_ : turn1 = across1 / max n 1;  fuzz1 : ℕ
  --> fuzz1_ : fuzz1 = min (fw_add (fu_md turn1 turn1 f / 67108864) (fu_md (fw_add (fw_add (fw_add (fw_abs x3) (fw_abs x4) / if 1 = 0 then max n 1 else 1) (fw_abs g3)) (fw_abs g4)) (fw_fmul (fw_sub stop0 start0) (fw_sub stop0 start0)) f / 2147483648)) 268435455
  --> haze1 : ℕ;  haze1_ : haze1 = min (max (min (skew1 0) (skew1 2) / 1073741824) (fuzz1 / 4096)) 268435455
  --> blur1 : ℕ
  --> blur1_ : blur1 = fw_add (fw_add (haze1 / fw_pow (mode / 256 % 4 * 3)) (fw_shl (fw_add (fw_shl (fuzz1 / 16) 6) (if mode / 256 % 4 = 0 then fw_add (fw_len (tau1 / avg1)) 33 - 30 else 0)) 28)) (fw_shl (fw_add (min (across1 / 144115188075855872) 47) (fw_pow (fw_shl (mode / 256 % 4) 1) / 4)) 58)
  --> room1 : ℕ
  --> room1_ : room1 = min (fw_add (min (fu_ex (fw_sar fold1 1)) 32768 * 16) 60 * fw_pow (fw_shl (mode / 256 % 4) 1)) 524288
  --> own1 : ℕ → ℕ;  plan1 : ℕ → ℕ → ℕ → ℕ;  tol1 : ℕ → ℕ
  --> tol1_ : tol1 = fun Ij => if fw_add Ij 20 < room1 then tau1 * 7 * fu_hurry Ij room1 else 9223372036854775808
  --> bbs51 : ℕ;  bbs51_ : bbs51 = room1;  bs51 : ℕ → ℕ → ℕ
  --> bs51_ : bs51 = fun Ibsk Ibsh => have Ij := fw_add Ibsk Ibsh; if Ij < bbs51 ∧ fs_play.cell1 sg i j n x0 x1 x2 x3 x4 g0 g1 g2 g3 g4 lo hi lo' hi' k1 un1 cl1 blur1 plan1 tol1 Ij % 1073741824 < hi' then Ij else Ibsk
  --> ybs51 : ℕ → ℕ → ℕ
  --> ybs51_ : ybs51 = fun Ibsk Ibsh => bs51 (bs51 (bs51 (bs51 Ibsk (Ibsh * 8)) (Ibsh * 4)) (Ibsh * 2)) (Ibsh * 1)
  --> xbs51 : ℕ → ℕ → ℕ
  --> xbs51_ : xbs51 = fun Ibsk Ibsh => if fw_add Ibsk Ibsh < bbs51 then ybs51 Ibsk Ibsh else Ibsk
  --> count1 : ℕ
  --> count1_ : count1 = if lo' = hi' then 0 else min (fw_add (xbs51 (xbs51 (xbs51 (xbs51 (xbs51 (xbs51 0 1048576) 65536) 4096) 256) 16) 1) 1) room1
  --> node1 : ℕ → ℕ
  --> node1_ : node1 = fun Ij => find (fw_shl (fs_play.cell1 sg i j n x0 x1 x2 x3 x4 g0 g1 g2 g3 g4 lo hi lo' hi' k1 un1 cl1 blur1 plan1 tol1 Ij % 1073741824) 30) 0 nm
  --> low1 : ℕ → ℕ
  --> low1_ : low1 = fun Ij => fw_add (fs_play.scan1 sg mesh node1 Ij (fw_sub (fw_add (node1 (fw_add Ij 1)) 1) (node1 Ij))) (if sg = 0 then 4398046511103 else 0) / 4398046511104
  --> doubt1 : ℕ
  --> doubt1_ : doubt1 = fu_ex (fw_add (fw_add (fu_lg avg1) 655360) (fw_min (fw_shl (fw_sub (fu_lg (fw_add (skew1 0) (skew1 2))) (fu_lg sup1)) 1) 18446744073709420544))
  --> more1 : ℕ → ℕ;  unit1 : ℕ;  tot1 : ℕ → ℕ
  --> tot1_ : tot1 = fun c => fs_play.tick1 sg i j n x0 x1 x2 x3 x4 g0 g1 g2 g3 g4 lo hi lo' hi' k1 un1 cl1 blur1 plan1 tol1 low1 more1 unit1 (2 * count1 + c)
  --> tix1 : ℕ → ℕ → ℕ
  --> tix1_ : tix1 = fun c j_1 => fs_play.tick1 sg i j n x0 x1 x2 x3 x4 g0 g1 g2 g3 g4 lo hi lo' hi' k1 un1 cl1 blur1 plan1 tol1 low1 more1 unit1 (2 * (j_1 + 1) + c) - fs_play.tick1 sg i j n x0 x1 x2 x3 x4 g0 g1 g2 g3 g4 lo hi lo' hi' k1 un1 cl1 blur1 plan1 tol1 low1 more1 unit1 (2 * j_1 + c)
  --> owns1 : ℕ → ℕ → ℕ → ℕ
  --> owns1_ : owns1 = fun c t j_1 => if j_1 < count1 ∧ fs_play.tick1 sg i j n x0 x1 x2 x3 x4 g0 g1 g2 g3 g4 lo hi lo' hi' k1 un1 cl1 blur1 plan1 tol1 low1 more1 unit1 (2 * j_1 + c) ≤ t ∧ t < fs_play.tick1 sg i j n x0 x1 x2 x3 x4 g0 g1 g2 g3 g4 lo hi lo' hi' k1 un1 cl1 blur1 plan1 tol1 low1 more1 unit1 (2 * (j_1 + 1) + c) then 1 else 0
  --> near1 : ℕ → ℕ → ℕ → ℕ → ℕ
  --> near1_ : near1 = fun j m p q => if m < nm ∧ mesh (3 * m) ≤ p ∧ q ≤ mesh (3 * m + 3) then fs_lerp sg (mesh (3 * m)) (mesh (3 * m + 3)) (mesh (3 * m + 1 + 1)) (mesh (3 * m + 4 + 1)) p q else low1 j * 2 ^ 42
  --> pick1 : ℕ → ℕ → ℕ;  ok1 zoom : ℕ
  --> zoom_ : zoom = fw_add (288230376151711744 / fw_add (fw_add (fw_abs x1) (fw_abs g1)) (fw_abs g2)) 1
  --> kap : ℕ;  kap_ : kap = fw_shl (min half 1152921504606846975) 4;  draws : ℕ → ℕ
  --> draws_ : draws = fun Ic => fw_add (fu_ex (fw_sub (fw_add (fw_add (fw_add (fw_add (fw_add (fw_add (fw_add lk (fu_lg kap)) (fu_lg (fw_add un0 1))) (fu_lg (fw_add un1 1))) (fu_lg unit0)) (fu_lg unit1)) (fu_lg (tot0 Ic))) (fu_lg (tot1 (fw_sub 1 Ic)))) 3928800)) 1 * fw_pow (mode % 16)
  --> J0 : ℕ;  J0_ : J0 = fs_det zoom x1 g2 x2 g1;  J1 : ℕ;  J1_ : J1 = fs_det zoom x1 g3 x3 g1;  J2 : ℕ
  --> J2_ : J2 = fx_add (fx_muln (fs_det zoom x1 g4 x4 g1) 2) (fs_det zoom x3 g2 x2 g3);  J3 : ℕ
  --> J3_ : J3 = fx_muln (fs_det zoom x3 g4 x4 g3) 2;  sign : ℝ;  sign_ : sign = if sg = 0 then -1 else 1
  --> size : ℝ;  size_ : size = ↑zoom * ↑zoom * √↑(n * n + 1);  floor : ℕ
  --> floor_ : floor = fs_amp 1 n (fs_abs 1 x0 x1 x2 x3 x4 0 0 (2 ^ 60));  above : ℕ → ℕ → ℕ → ℕ → ℕ
  --> above_ : above = fun s z y e => fs_abs s J0 J1 J2 0 J3 z y e;  below : ℕ → ℕ → ℕ → ℕ → ℕ
  --> below_ : below = fun s z y e => max (fs_amp s n (fs_abs s x0 x1 x2 x3 x4 z y e)) floor
  --> jac : ℕ → ℕ → ℕ → ℕ → ℝ;  jac_ : jac = fun s z y e => ↑(above s z y e) / ↑(below s z y e) / size
  --> kappa : ℝ;  kappa_ : kappa = fv J0 / ↑zoom / ↑zoom * ↑kap / ↑(max n 1) * fx_ulp;  rate : ℝ
  --> rate_ : rate = lam * 0.4 * kappa * ↑(un0 + 1) * ↑(un1 + 1) * 0.25 ^ (k0 + k1 + 30);  gain : ℝ
  --> gain_ : gain = fx_unit / (size * kappa * ↑(un0 + 1) * ↑(un1 + 1));  units : ℝ
  --> units_ : units = sign * ↑unit0 * ↑unit1;  small : ℝ;  small_ : small = 0.5 ^ 84;  bet : ℕ → ℝ
  --> bet_ : bet = fun c => rate * ↑unit0 * ↑unit1 * ↑(tot0 c) * ↑(tot1 (1 - c)) * 0.5 ^ 120 / ↑(draws c)
  --> loss : ℕ → ℕ → ℕ → ℝ;  ok : ℕ
  --> ok_ : ok = if ok0 = 1 ∧ ok1 = 1 ∧ (∀ k < nm, mesh (3 * k) ≤ mesh (3 * k + 3)) ∧ 0 < floor ∧ 0 < zoom ∧ 0 < kappa ∧ max cl0 cl1 < 2 ^ 63 ∧ 0 < sign * (kappa * ↑(fs_den sg cl0 un0 k0 cl1 un1 k1) * fx_ulp - jac sg (lo * 2 ^ 30) (lo' * 2 ^ 30) ((hi - lo) * 2 ^ 30 + (hi' - lo') * 2 ^ 30)) ∧ ∀ c < 2, draws c ≠ 0 ∧ bet c ≤ 1 then 1 else 0
  --> ⊢ Bet (fun d => if ok = 1 then (∏ c ∈ range 2, ∏ j ∈ range (draws c), (1 - bet c * loss c (Chance.randint (Chance.part (Chance.part d c) j) 0 (tot0 c * 2 ^ 30)) (Chance.randint (Chance.part (Chance.part d c) j) 1 (tot1 (1 - c) * 2 ^ 30)))) * rexp (-(sign * rate * ↑total * small / 4)) else fs_lose 3 i) …
  refine .ite (fun h => .shift ?_) fun _ => .lose
  --> h : ok = 1  ⊢ Bet (fun d => ∏ c ∈ range 2, …) (lam * … - sign * rate * ↑total * small / 4)
  obtain ⟨o0, o1, M, c1, c2, K, c4, c5, c6⟩ := ite_one.1 (ok_.symm.trans h)
  --> o0 : ok0 = 1;  o1 : ok1 = 1;  M : ∀ k < nm, mesh (3 * k) ≤ mesh (3 * k + 3);  c1 : 0 < floor
  --> c2 : 0 < zoom;  K : 0 < kappa;  c4 : max cl0 cl1 < 2 ^ 63
  --> c5 : 0 < sign * (kappa * ↑(fs_den sg cl0 un0 k0 cl1 un1 k1) * fx_ulp - jac sg (lo * 2 ^ 30) (lo' * 2 ^ 30) ((hi - lo) * 2 ^ 30 + (hi' - lo') * 2 ^ 30))
  --> c6 : ∀ c < 2, draws c ≠ 0 ∧ bet c ≤ 1
  have S : Side J 0 nm mesh lo hi lo' hi' un0 k0 cl0 unit0
    (J.app fs_play.cell0 lo hi lo' hi' k0 un0 cl0 blur0 plan0 tol0) tot0 tix0 owns0 near0 := ⟨count0, blur0, node0, low0, more0,
    J.app fs_play.tick0 lo hi lo' hi' k0 un0 cl0 blur0 plan0 tol0 low0 more0 unit0, tol0, plan0,
    fun _ => fs_play.cell0.eq_def .., fun _ => fs_play.tick0.eq_def .., by subst E; exact tot0_, by subst E; exact tix0_, by subst E; exact owns0_, by subst E; exact near0_, by subst E; /-> H : { sg := sg, i := i, j := j, n := n, X := { a := x0, b := x1, c := x2, d := x3, e := x4 }, G := { a := g0, b := g1, c := g2, d := g3, e := g4 } }.OK  ⊢ (long) -/ exact ite_one.1 (ok0_.symm.trans o0)⟩
  have T : Side J 1 nm mesh lo' hi' lo hi un1 k1 cl1 unit1
    (J.app fs_play.cell1 lo hi lo' hi' k1 un1 cl1 blur1 plan1 tol1) tot1 tix1 owns1 near1 := ⟨count1, blur1, node1, low1, more1,
    J.app fs_play.tick1 lo hi lo' hi' k1 un1 cl1 blur1 plan1 tol1 low1 more1 unit1, tol1, plan1,
    fun _ => fs_play.cell1.eq_def .., fun _ => fs_play.tick1.eq_def .., by subst E; exact tot1_, by subst E; exact tix1_, by subst E; exact owns1_, by subst E; exact near1_, by subst E; exact ite_one.1 (ok1_.symm.trans o1)⟩
  clear * - E H pos l l' S T M c1 c2 K c4 c5 c6 total_ J0_ J1_ J2_ J3_ sign_ size_ floor_ above_ below_ jac_ kappa_ rate_ gain_ units_ small_ bet_ loss_
  have a {α} f : f sg i j n x0 x1 x2 x3 x4 g0 g1 g2 g3 g4 = @J.app α f := by rw [E]
  rewrite [a fs_play.cell0, a fs_play.cell1, a fs_box] at loss_
  generalize J.app fs_play.cell0 _ _ _ _ _ _ _ _ _ _ = cell0, J.app fs_play.cell1 _ _ _ _ _ _ _ _ _ _ = cell1 at S T loss_
  --> cell0 cell1 : ℕ → ℕ;  S : Side J 0 nm mesh lo hi lo' hi' un0 k0 cl0 unit0 cell0 tot0 tix0 owns0 near0
  --> T : Side J 1 nm mesh lo' hi' lo hi un1 k1 cl1 unit1 cell1 tot1 tix1 owns1 near1
  rw [← sgn] at sign_; subst sign_ small_
  --> units_ : units = sgn sg * ↑unit0 * ↑unit1;  c5 : 0 < sgn sg * …
  --> ⊢ Bet … (… - sgn sg * rate * ↑total * 0.5 ^ 84 / 4)
  have ulp : fx_ulp = 1 / 2 ^ 60 := by norm_num [fx_ulp]
  have hJ {z y v w q} (m : q ∈ seg z (z + v) ×ˢ seg y (y + w) ∩ tri lo hi lo' hi') s : Le s (J.jac q) (jac s z y (v + w)) := by
    have B := And.intro (And.intro (Set.mem_Ioc.1 m.1.1) (Set.mem_Ioc.1 m.1.2)) (And.intro (tri_mem m.2 T.ok.1.le) (And.intro (nn z) (nn y)))
    --> B : ((↑z / 2 ^ 60 < q.1 ∧ q.1 ≤ ↑(z + v) / 2 ^ 60) ∧ ↑y / 2 ^ 60 < q.2 ∧ q.2 ≤ ↑(y + w) / 2 ^ 60) ∧ (0 ≤ q.1 ∧ q.1 ≤ q.2 ∧ q.2 ≤ 1) ∧ 0 ≤ ↑z ∧ 0 ≤ ↑y
    have a : |q.2| ≤ 1 ∧ |q.2 - q.1| ≤ 1 := by abl [B]
    have A {p x} h := @Job.abs_ap q p x s z y (v + w) h a (by abl [B])
    --> A : ∀ {p : Pol} {x : ℝ}, |x - p.ev q| ≤ ↑14 / 2 ^ 60 → Ap s |x| (fs_abs s p.a p.b p.c p.d p.e z y (v + w))
    have e : |J.X.ev q - J.X.ev q| ≤ wv 14 := by norm_num
    rw [jac_, above_, below_, size_, floor_, J0_, J1_, J2_, J3_]; rw [floor_] at c1
    --> c1 : 0 < fs_amp 1 n (fs_abs 1 x0 x1 x2 x3 x4 0 0 (2 ^ 60))
    --> ⊢ Le s (J.jac q) ((fun s z y e => ↑((fun s z y e => fs_abs s (fs_det zoom x1 g2 x2 g1) (fs_det zoom x1 g3 x3 g1) (fx_add (fx_muln (fs_det zoom x1 g4 x4 g1) 2) (fs_det zoom x3 g2 x2 g3)) 0 (fx_muln (fs_det zoom x3 g4 x4 g3) 2) z y e) s z y e) / ↑((fun s z y e => max (fs_amp s n (fs_abs s x0 x1 x2 x3 x4 z y e)) (fs_amp 1 n (fs_abs 1 x0 x1 x2 x3 x4 0 0 (2 ^ 60)))) s z y e) / (↑zoom * ↑zoom * √↑(n * n + 1))) s z y (v + w))
    have := J.jac_le c2 (by rwa [E]) (A (J.det_near zoom a)) (A e) (Job.abs_ap (z := 0) (y := 0) (e := 2 ^ 60) _ e a (by abl [B]))
    clear * - this E; subst E; /-> ⊢ Le s ({ sg := sg, i := i, j := j, n := n, X := { a := x0, b := x1, c := x2, d := x3, e := x4 }, G := { a := g0, b := g1, c := g2, d := g3, e := g4 } }.jac q) … -/ exact this
  have Z : 0 < size := by rw [size_]; /-> ⊢ 0 < ↑zoom * ↑zoom * √↑(n * n + 1) -/ positivity
  obtain rfl : J.sg = sg := congrArg Job.sg E
  --> ⊢ Bet … (lam * (sgn J.sg * …) - sgn J.sg * rate * ↑total * 0.5 ^ 84 / 4)
  replace c5 : Le J.sg (jac _ _ _ _) (kappa * wv (fs_den J.sg cl0 un0 k0 cl1 un1 k1)) := le_sgn.2 (sub_pos.1 (by rwa [ulp, mul_one_div, mul_div_assoc, mul_sub] at c5)).le
  --> c5 : Le J.sg (jac J.sg (lo * 2 ^ 30) (lo' * 2 ^ 30) …) (kappa * (↑(fs_den J.sg cl0 un0 k0 cl1 un1 k1) / 2 ^ 60))
  replace total_ := total_ ▸ total_le M H.le (fs_play.F.eq_def _ _)
  --> total_ : Le J.sg (∫ (q : ℝ × ℝ) in {q | q.1 ≤ q.2}, pw nm mesh 0 q.1 * pw nm mesh 1 q.2) (2 ^ 58 * ↑total)
  clear * - H pos l l' S T M c4 c5 c6 total_ rate_ gain_ units_ bet_ loss_ jac_ hJ K Z
  rw [fx_unit] at gain_
  --> gain_ : gain = ↑(2 ^ 60) / (size * kappa * ↑(un0 + 1) * ↑(un1 + 1))
  have G : 0 < gain := by rw [gain_]; /-> ⊢ 0 < ↑(2 ^ 60) / (size * kappa * ↑(un0 + 1) * ↑(un1 + 1)) -/ positivity
  have u0 := S.ok.2.2.1
  --> u0 : unit0 ≠ 0
  have u1 := T.ok.2.2.1
  --> u1 : unit1 ≠ 0
  have all {q} (m : q ∈ tri lo hi lo' hi') := @hJ (lo * 2 ^ 30) (lo' * 2 ^ 30) ((hi - lo) * 2 ^ 30) ((hi' - lo') * 2 ^ 30) q
    ⟨by simpa only [← add_mul, Nat.add_sub_cancel', l, l'] using m.1, m⟩
  --> all : ∀ {q : ℝ × ℝ}, q ∈ tri lo hi lo' hi' → ∀ (s : ℕ), Le s (J.jac q) (jac s (lo * 2 ^ 30) (lo' * 2 ^ 30) ((hi - lo) * 2 ^ 30 + (hi' - lo') * 2 ^ 30))
  have nn q := mul_nonneg (J.val_mem q).1 (J.val_mem q).2.1
  --> nn : ∀ (q : ℝ × ℝ), 0 ≤ J.jac q * J.val q
  have I0 : IntegrableOn (fun q => J.jac q * J.val q) (tri lo hi lo' hi') := .of_bound
    (((Metric.isBounded_Ioc _ _).prod (Metric.isBounded_Ioc _ _)).subset Set.inter_subset_left).measure_lt_top
    (Measurable.aestronglyMeasurable (by unfold Job.jac Job.val Job.ch Job.det Pol.ev; fun_prop)) _ (ae_restrict_of_forall_mem meas_tri fun q m =>
      (abs_of_nonneg (nn q)).trans_le ((mul_le_of_le_one_right (J.val_mem q).1 (J.val_mem q).2.2).trans (all m 1)))
  have I1 : IntegrableOn _ (tri lo hi lo' hi') := (((@pw_int nm 0 mesh).mul_prod (@pw_int nm 1 mesh)).mul_const (0.5 ^ 84)).restrict
  --> I1 : IntegrableOn (fun x => pw nm mesh 0 x.1 * pw nm mesh 1 x.2 * 0.5 ^ 84) (tri lo hi lo' hi') volume
  obtain ⟨C, C_⟩ : ∃ C, C = 4 ^ k0 * 4 ^ k1 * 2 ^ 60 * (gain * size) := ⟨_, rfl⟩
  have I := ((I0.mul_const C).sub' I1).const_mul (sgn J.sg)
  --> I : Integrable (fun x => sgn J.sg * (J.jac x * J.val x * C - pw nm mesh 0 x.1 * pw nm mesh 1 x.2 * 0.5 ^ 84)) (volume.restrict (tri lo hi lo' hi'))
  have V {q v w r s a b x} (h : J.Clm q 0 v k0 r a) (k : J.Clm q 1 w k1 s b) c d (e : Le J.sg (J.jac q) x) :
      Le J.sg (J.jac q * J.val q * C) ((a * (v + 1) : ℕ) * (b * (w + 1) : ℕ) * x * (gain * size) / fs_den J.sg r v k0 s w k1) :=
    have ⟨p, f⟩ := Job.val_le H h k c d
    (f.mul e (by positivity) (J.val_mem q).1).scale (2 ^ 120 * gain * size / fs_den J.sg r v k0 s w k1) (by rw [C_]; field)
  have main := S.total T l l' I loss (wv unit0 * wv unit1) fun c i a j b s t u v => by
    --> a : i < S.n;  b : j < T.n;  s t : ℕ;  u : ∀ (k : ℕ), owns0 c (s / 2 ^ 30) k ≠ 0 → k = i
    --> v : ∀ (k : ℕ), owns1 (1 - c) (t / 2 ^ 30) k ≠ 0 → k = j
    --> ⊢ (∫ (q : ℝ × ℝ) in seg (spot cell0 i (s % 2 ^ 30)) (spot cell0 i (s % 2 ^ 30) + wid cell0 i) ×ˢ seg (spot cell1 j (t % 2 ^ 30)) (spot cell1 j (t % 2 ^ 30) + wid cell1 j) ∩ tri lo hi lo' hi', sgn J.sg * (J.jac q * J.val q * C - pw nm mesh 0 q.1 * pw nm mesh 1 q.2 * 0.5 ^ 84)) / (↑unit0 / 2 ^ 60 * (↑unit1 / 2 ^ 60) * (↑(tix0 0 i) * ↑(tix1 1 j) + ↑(tix0 1 i) * ↑(tix1 0 j))) ≤ loss c s t
    obtain ⟨a1, a2, a3, a4⟩ := S.spot_mem l a (s.mod_lt (Nat.two_pow_pos _))
    --> a1 : 0 < wid cell0 i
    --> a2 : cell0 i % 2 ^ 30 * 2 ^ 30 ≤ spot cell0 i (s % 2 ^ 30) ∧ spot cell0 i (s % 2 ^ 30) + wid cell0 i ≤ cell0 (i + 1) % 2 ^ 30 * 2 ^ 30
    --> a3 : lo * 2 ^ 30 ≤ spot cell0 i (s % 2 ^ 30) ∧ spot cell0 i (s % 2 ^ 30) + wid cell0 i ≤ hi * 2 ^ 30
    --> a4 : cell0 (i + 1) / 2 ^ 30 < 2 ^ 33
    obtain ⟨b1, b2, b3, b4⟩ := T.spot_mem l' b (t.mod_lt (Nat.two_pow_pos _))
    --> b1 : 0 < wid cell1 j
    --> b2 : cell1 j % 2 ^ 30 * 2 ^ 30 ≤ spot cell1 j (t % 2 ^ 30) ∧ spot cell1 j (t % 2 ^ 30) + wid cell1 j ≤ cell1 (j + 1) % 2 ^ 30 * 2 ^ 30
    --> b3 : lo' * 2 ^ 30 ≤ spot cell1 j (t % 2 ^ 30) ∧ spot cell1 j (t % 2 ^ 30) + wid cell1 j ≤ hi' * 2 ^ 30
    --> b4 : cell1 (j + 1) / 2 ^ 30 < 2 ^ 33
    obtain ⟨⟨⟨_, _⟩, a5, a6⟩, ⟨_, _⟩, b5, b6⟩ := And.intro (S.mass i) (T.mass j)
    --> left✝¹ : 0 < tix0 0 i;  right✝¹ : 0 < tix0 1 i
    --> a5 : ↑(wid cell0 i) * (↑(cell0 (i + 1) / 2 ^ 30) + ↑(S.low i)) / 2 ≤ ↑unit0 * ↑(tix0 0 i)
    --> a6 : ↑(wid cell0 i) * (sgn J.sg * (↑(cell0 (i + 1) / 2 ^ 30) - ↑(S.low i))) ≤ ↑unit0 * ↑(tix0 1 i)
    --> left✝ : 0 < tix1 0 j;  right✝ : 0 < tix1 1 j
    --> b5 : ↑(wid cell1 j) * (↑(cell1 (j + 1) / 2 ^ 30) + ↑(T.low j)) / 2 ≤ ↑unit1 * ↑(tix1 0 j)
    --> b6 : ↑(wid cell1 j) * (sgn J.sg * (↑(cell1 (j + 1) / 2 ^ 30) - ↑(T.low j))) ≤ ↑unit1 * ↑(tix1 1 j)
    have sub {a b c d x} (h : a ≤ c ∧ d ≤ b) (m : x ∈ seg c d) : x ∈ seg a b := ⟨(wv_le h.1).trans_lt m.1, m.2.trans (wv_le h.2)⟩
    generalize R_ : (∫ q : ℝ × ℝ in _, _ : ℝ) / (_ : ℝ) = R
    --> R : ℝ
    --> R_ : (∫ (q : ℝ × ℝ) in seg (spot cell0 i (s % 2 ^ 30)) (spot cell0 i (s % 2 ^ 30) + wid cell0 i) ×ˢ seg (spot cell1 j (t % 2 ^ 30)) (spot cell1 j (t % 2 ^ 30) + wid cell1 j) ∩ tri lo hi lo' hi', sgn J.sg * (J.jac q * J.val q * C - pw nm mesh 0 q.1 * pw nm mesh 1 q.2 * 0.5 ^ 84)) / (↑unit0 / 2 ^ 60 * (↑unit1 / 2 ^ 60) * (↑(tix0 0 i) * ↑(tix1 1 j) + ↑(tix0 1 i) * ↑(tix1 0 j))) = R
    --> ⊢ R ≤ loss c s t
    have one : R ≤ 1 := by
      rw [← R_, div_le_one (by positivity)]
      --> ⊢ ∫ (q : ℝ × ℝ) in seg (spot cell0 i (s % 2 ^ 30)) (spot cell0 i (s % 2 ^ 30) + wid cell0 i) ×ˢ seg (spot cell1 j (t % 2 ^ 30)) (spot cell1 j (t % 2 ^ 30) + wid cell1 j) ∩ tri lo hi lo' hi', sgn J.sg * (J.jac q * J.val q * C - pw nm mesh 0 q.1 * pw nm mesh 1 q.2 * 0.5 ^ 84) ≤ ↑unit0 / 2 ^ 60 * (↑unit1 / 2 ^ 60) * (↑(tix0 0 i) * ↑(tix1 1 j) + ↑(tix0 1 i) * ↑(tix1 0 j))
      refine (integral_box (x := unit0 * unit1 * (tix0 0 i * tix1 1 j + tix0 1 i * tix1 0 j) / (wid cell0 i * wid cell1 j)) I meas_tri (fun q ⟨⟨x, y⟩, m⟩ => ?_) (.inl (by positivity))).trans_eq (by field)
      --> q : ℝ × ℝ
      --> x✝ : q ∈ seg (spot cell0 i (s % 2 ^ 30)) (spot cell0 i (s % 2 ^ 30) + wid cell0 i) ×ˢ seg (spot cell1 j (t % 2 ^ 30)) (spot cell1 j (t % 2 ^ 30) + wid cell1 j) ∩ tri lo hi lo' hi'
      --> x : q.1 ∈ seg (spot cell0 i (s % 2 ^ 30)) (spot cell0 i (s % 2 ^ 30) + wid cell0 i)
      --> y : q.2 ∈ seg (spot cell1 j (t % 2 ^ 30)) (spot cell1 j (t % 2 ^ 30) + wid cell1 j)
      --> m : q ∈ tri lo hi lo' hi'  ⊢ … ≤ ↑unit0 * ↑unit1 * … / (↑(wid cell0 i) * ↑(wid cell1 j))
      have h := S.clm H bot_le l T.ok.1 a m.2 (sub a2 x) m.1.2
      --> h : J.Clm q 0 un0 k0 cl0 (cell0 (i + 1) / 2 ^ 30)
      have k := T.clm H le_rfl l' S.ok.1 b m.2 (sub b2 y) m.1.1
      --> k : J.Clm q 1 un1 k1 cl1 (cell1 (j + 1) / 2 ^ 30)
      have p := (Job.val_le H h k c4 (max_lt a4 b4)).1
      --> p : 0 < fs_den J.sg cl0 un0 k0 cl1 un1 k1
      have f : Le J.sg (J.jac q * J.val q * C) ((cell0 (i + 1) / 2 ^ 30 : ℕ) * (cell1 (j + 1) / 2 ^ 30 : ℕ)) :=
        (V h k c4 (max_lt a4 b4) ((all m _).trans c5)).scale 1 (by simp only [gain_, Nat.cast_mul, Nat.cast_pow]; /-> ⊢ ↑(cell0 (i + 1) / 2 ^ 30) * ↑(cell1 (j + 1) / 2 ^ 30) - J.jac q * J.val q * C = 1 * (↑(cell0 (i + 1) / 2 ^ 30) * ↑(un0 + 1) * (↑(cell1 (j + 1) / 2 ^ 30) * ↑(un1 + 1)) * (kappa * (↑(fs_den J.sg cl0 un0 k0 cl1 un1 k1) / 2 ^ 60)) * (↑2 ^ 60 / (size * kappa * ↑(un0 + 1) * ↑(un1 + 1)) * size) / ↑(fs_den J.sg cl0 un0 k0 cl1 un1 k1) - J.jac q * J.val q * C) -/ field)
      grw [le_div_iff₀ (by positivity), mul_sub, le_sgn.1 f, ← mul_assoc (sgn _) (pw .. * _), ← le_sgn.1 ((S.low_le M a (sub a2 x)).mul (T.low_le M b (sub b2 y)) pw_nonneg (by positivity))]
      --> ⊢ (sgn J.sg * (↑(cell0 (i + 1) / 2 ^ 30) * ↑(cell1 (j + 1) / 2 ^ 30)) - sgn J.sg * (↑(S.low i) * 2 ^ 42 * (↑(T.low j) * 2 ^ 42)) * 0.5 ^ 84) * (↑(wid cell0 i) * ↑(wid cell1 j)) ≤ …
      linear_combination mul_le_mul a6 b5 (by positivity) (by positivity) + mul_le_mul b6 a5 (by positivity) (by positivity)
    rewrite [loss_]; clear loss_; beta_reduce; unlet
    --> j0 : ℕ;  j0_ : j0 = pick0 c (s / 2 ^ 30);  j1 : ℕ;  j1_ : j1 = pick1 (1 - c) (t / 2 ^ 30);  w0 : ℕ
    --> w0_ : w0 = cell0 (j0 + 1) % 2 ^ 30 - cell0 j0 % 2 ^ 30;  w1 : ℕ
    --> w1_ : w1 = cell1 (j1 + 1) % 2 ^ 30 - cell1 j1 % 2 ^ 30;  z : ℕ
    --> z_ : z = cell0 j0 % 2 ^ 30 * 2 ^ 30 + w0 * (s % 2 ^ 30);  y : ℕ
    --> y_ : y = cell1 j1 % 2 ^ 30 * 2 ^ 30 + w1 * (t % 2 ^ 30);  inside : ℝ
    --> ⊢ R ≤ if owns0 c (s / 2 ^ 30) j0 = 0 ∨ owns1 (1 - c) (t / 2 ^ 30) j1 = 0 then 1 else if y + w1 ≤ z then 0 else inside
    split_ifs with c d
    --> u : ∀ (k : ℕ), owns0 c✝ (s / 2 ^ 30) k ≠ 0 → k = i
    --> v : ∀ (k : ℕ), owns1 (1 - c✝) (t / 2 ^ 30) k ≠ 0 → k = j;  j0_ : j0 = pick0 c✝ (s / 2 ^ 30)
    --> j1_ : j1 = pick1 (1 - c✝) (t / 2 ^ 30)
    --> c : owns0 c✝ (s / 2 ^ 30) j0 = 0 ∨ owns1 (1 - c✝) (t / 2 ^ 30) j1 = 0  ⊢ R ≤ 1
    · exact one
    --> u : ∀ (k : ℕ), owns0 c✝ (s / 2 ^ 30) k ≠ 0 → k = i
    --> v : ∀ (k : ℕ), owns1 (1 - c✝) (t / 2 ^ 30) k ≠ 0 → k = j;  j0_ : j0 = pick0 c✝ (s / 2 ^ 30)
    --> j1_ : j1 = pick1 (1 - c✝) (t / 2 ^ 30)
    --> c : ¬(owns0 c✝ (s / 2 ^ 30) j0 = 0 ∨ owns1 (1 - c✝) (t / 2 ^ 30) j1 = 0);  d : y + w1 ≤ z  ⊢ R ≤ 0
    all_goals obtain ⟨rfl, rfl⟩ := (not_or.1 c).imp (u _) (v _); clear j0_ j1_ c u v a5 a6 b5 b6; simp only [spot, wid, ← w0_, ← w1_, ← z_, ← y_] at R_ a2 b2 a3 b3
    --> c : ℕ;  a : j0 < S.n;  a1 : 0 < wid cell0 j0;  a4 : cell0 (j0 + 1) / 2 ^ 30 < 2 ^ 33
    --> left✝¹ : 0 < tix0 0 j0;  right✝¹ : 0 < tix0 1 j0;  b : j1 < T.n;  b1 : 0 < wid cell1 j1
    --> b4 : cell1 (j1 + 1) / 2 ^ 30 < 2 ^ 33;  left✝ : 0 < tix1 0 j1;  right✝ : 0 < tix1 1 j1
    --> R_ : (∫ (q : ℝ × ℝ) in seg z (z + w0) ×ˢ seg y (y + w1) ∩ tri lo hi lo' hi', …) / (↑unit0 / 2 ^ 60 * (↑unit1 / 2 ^ 60) * (↑(tix0 0 j0) * ↑(tix1 1 j1) + ↑(tix0 1 j0) * ↑(tix1 0 j1))) = R
    --> a2 : cell0 j0 % 2 ^ 30 * 2 ^ 30 ≤ z ∧ z + w0 ≤ cell0 (j0 + 1) % 2 ^ 30 * 2 ^ 30
    --> b2 : cell1 j1 % 2 ^ 30 * 2 ^ 30 ≤ y ∧ y + w1 ≤ cell1 (j1 + 1) % 2 ^ 30 * 2 ^ 30
    --> a3 : lo * 2 ^ 30 ≤ z ∧ z + w0 ≤ hi * 2 ^ 30;  b3 : lo' * 2 ^ 30 ≤ y ∧ y + w1 ≤ hi' * 2 ^ 30
    · rw [← R_, setIntegral_eq_zero_of_forall_eq_zero fun q m => (m.1.1.1.not_ge (le_trans m.2.2 (m.1.2.2.trans (wv_le d)))).elim, zero_div]
    --> c : ℕ;  d : ¬y + w1 ≤ z;  a : j0 < S.n;  a1 : 0 < wid cell0 j0;  a4 : cell0 (j0 + 1) / 2 ^ 30 < 2 ^ 33
    --> left✝¹ : 0 < tix0 0 j0;  right✝¹ : 0 < tix0 1 j0;  b : j1 < T.n;  b1 : 0 < wid cell1 j1
    --> b4 : cell1 (j1 + 1) / 2 ^ 30 < 2 ^ 33;  left✝ : 0 < tix1 0 j1;  right✝ : 0 < tix1 1 j1
    --> R_ : (∫ (q : ℝ × ℝ) in seg z (z + w0) ×ˢ seg y (y + w1) ∩ tri lo hi lo' hi', …) / (↑unit0 / 2 ^ 60 * (↑unit1 / 2 ^ 60) * (↑(tix0 0 j0) * ↑(tix1 1 j1) + ↑(tix0 1 j0) * ↑(tix1 0 j1))) = R
    --> a2 : cell0 j0 % 2 ^ 30 * 2 ^ 30 ≤ z ∧ z + w0 ≤ cell0 (j0 + 1) % 2 ^ 30 * 2 ^ 30
    --> b2 : cell1 j1 % 2 ^ 30 * 2 ^ 30 ≤ y ∧ y + w1 ≤ cell1 (j1 + 1) % 2 ^ 30 * 2 ^ 30
    --> a3 : lo * 2 ^ 30 ≤ z ∧ z + w0 ≤ hi * 2 ^ 30;  b3 : lo' * 2 ^ 30 ≤ y ∧ y + w1 ≤ hi' * 2 ^ 30
    --> ⊢ R ≤ inside
    rewrite [inside_]; clear inside_; unlet
    --> m0 : ℕ;  m0_ : m0 = find z (node0 j0) (node0 (j0 + 1) + 1);  m1 : ℕ
    --> m1_ : m1 = find y (node1 j1) (node1 (j1 + 1) + 1);  v0 : ℕ;  v0_ : v0 = fine un0 (cell0 (j0 + 1))
    --> v1 : ℕ;  v1_ : v1 = fine un1 (cell1 (j1 + 1));  r0 : ℕ
    --> r0_ : r0 = J.app fs_box 0 v0 k0 z (z + w0) y (y + w1);  r1 : ℕ
    --> r1_ : r1 = J.app fs_box 1 v1 k1 z (z + w0) y (y + w1);  f : ℝ
    --> f_ : f = ↑(r0 / 2 ^ 30 * (v0 + 1)) * ↑(r1 / 2 ^ 30 * (v1 + 1)) * ↑(above J.sg z y (w0 + w1)) * gain / (↑(below J.sg z y (w0 + w1)) * ↑(fs_den J.sg r0 v0 k0 r1 v1 k1))
    --> cv : ℝ;  cv_ : cv = ↑(near0 j0 m0 z (z + w0)) * ↑(near1 j1 m1 y (y + w1)) * 0.5 ^ 84
    --> ⊢ R ≤ if z + w0 ≤ y ∧ max r0 r1 < 2 ^ 63 then fs_cap ((f - cv) * ↑(w0 * w1) / (units * ↑(tix0 0 j0 * tix1 1 j1 + tix0 1 j0 * tix1 0 j1))) else 1
    split_ifs with c
    swap; /-> c : ¬(z + w0 ≤ y ∧ max r0 r1 < 2 ^ 63)  ⊢ R ≤ 1 -/ exact one
    --> c : z + w0 ≤ y ∧ max r0 r1 < 2 ^ 63
    --> ⊢ R ≤ fs_cap ((f - cv) * ↑(w0 * w1) / (units * ↑(tix0 0 j0 * tix1 1 j1 + tix0 1 j0 * tix1 0 j1)))
    obtain ⟨d6, d7⟩ := c
    --> c : ℕ;  d6 : z + w0 ≤ y;  d7 : max r0 r1 < 2 ^ 63
    rw [fs_cap, ← min_def]; refine le_min one ?_
    --> ⊢ R ≤ (f - cv) * ↑(w0 * w1) / (units * ↑(tix0 0 j0 * tix1 1 j1 + tix0 1 j0 * tix1 0 j1))
    grw [← R_, integral_box (x := sgn J.sg * (f - cv)) I meas_tri (fun q m => ?_) (.inr fun q m => ⟨⟨sub a3 m.1, sub b3 m.2⟩, m.1.2.trans ((wv_le d6).trans m.2.1.le)⟩), units_, sgn]
    --> ⊢ ↑w0 / 2 ^ 60 * (↑w1 / 2 ^ 60) * ((if J.sg = 0 then -1 else 1) * (f - cv)) / (↑unit0 / 2 ^ 60 * (↑unit1 / 2 ^ 60) * (↑(tix0 0 j0) * ↑(tix1 1 j1) + ↑(tix0 1 j0) * ↑(tix1 0 j1))) ≤ (f - cv) * ↑(w0 * w1) / ((if J.sg = 0 then -1 else 1) * ↑unit0 * ↑unit1 * …)
    · apply le_of_eq; push_cast; /-> ⊢ … = (f - cv) * (↑w0 * ↑w1) / (… * (↑(tix0 0 j0) * ↑(tix1 1 j1) + ↑(tix0 1 j0) * ↑(tix1 0 j1))) -/ split <;> field
    --> q : ℝ × ℝ;  m : q ∈ seg z (z + w0) ×ˢ seg y (y + w1) ∩ tri lo hi lo' hi'
    --> ⊢ sgn J.sg * (J.jac q * J.val q * C - pw nm mesh 0 q.1 * pw nm mesh 1 q.2 * 0.5 ^ 84) ≤ sgn J.sg * (f - cv)
    have B s h v k : J.Clm q s v k _ (J.app fs_box s v k z (z + w0) y (y + w1) / 2 ^ 30) := ⟨_, Job.box_spec H h m.1.1 m.1.2 m.2.2 (by have := T.ok.1; clear * - this b3; /-> this : hi' < 2 ^ 30  ⊢ y + w1 ≤ 2 ^ 60 -/ omega),
      show NLe _ (fs_claim _ (J.app fs_box s v k z (z + w0) y (y + w1)) _) _ by simp [fs_claim, fs_le, NLe]⟩
    --> B : ∀ s ≤ 1, ∀ (v k : ℕ), J.Clm q s v k (J.app fs_box s v k z (z + w0) y (y + w1)) (J.app fs_box s v k z (z + w0) y (y + w1) / 2 ^ 30)
    have e := V (B 0 bot_le v0 k0) (B 1 le_rfl v1 k1) (x := jac J.sg z y (w0 + w1))
    rw [← r0_, ← r1_, show (r0 / 2 ^ 30 * (v0 + 1) : ℕ) * (r1 / 2 ^ 30 * (v1 + 1) : ℕ) * jac J.sg z y (w0 + w1) * (gain * size) / fs_den J.sg r0 v0 k0 r1 v1 k1 = f by clear * - f_ jac_ Z; rw [f_, jac_]; generalize (fs_den .. : ℝ) = d, ((r0 / _ * _ : ℕ) : ℝ) = a, ((r1 / _ * _ : ℕ) : ℝ) = b; field] at e
    --> e : max r0 r1 < 2 ^ 63 → max (r0 / 2 ^ 30) (r1 / 2 ^ 30) < 2 ^ 33 → Le J.sg (J.jac q) (jac J.sg z y (w0 + w1)) → Le J.sg (J.jac q * J.val q * C) f
    have x := S.near_le (m := m0) M a a2 m.1.1
    --> x : Le J.sg (↑(near0 j0 m0 z (z + w0))) (pw nm mesh 0 q.1)
    have y := T.near_le (m := m1) M b b2 m.1.2
    --> y_ : y✝ = cell1 j1 % 2 ^ 30 * 2 ^ 30 + w1 * (t % 2 ^ 30);  d : ¬y✝ + w1 ≤ z
    --> R_ : (∫ (q : ℝ × ℝ) in seg z (z + w0) ×ˢ seg y✝ (y✝ + w1) ∩ tri lo hi lo' hi', …) / … = R
    --> b2 : cell1 j1 % 2 ^ 30 * 2 ^ 30 ≤ y✝ ∧ y✝ + w1 ≤ cell1 (j1 + 1) % 2 ^ 30 * 2 ^ 30
    --> b3 : lo' * 2 ^ 30 ≤ y✝ ∧ y✝ + w1 ≤ hi' * 2 ^ 30;  m1_ : m1 = find y✝ (node1 j1) (node1 (j1 + 1) + 1)
    --> r0_ : r0 = J.app fs_box 0 v0 k0 z (z + w0) y✝ (y✝ + w1)
    --> r1_ : r1 = J.app fs_box 1 v1 k1 z (z + w0) y✝ (y✝ + w1)
    --> f_ : f = … * ↑(above J.sg z y✝ (w0 + w1)) * gain / (↑(below J.sg z y✝ (w0 + w1)) * ↑(fs_den J.sg r0 v0 k0 r1 v1 k1))
    --> cv_ : cv = ↑(near0 j0 m0 z (z + w0)) * ↑(near1 j1 m1 y✝ (y✝ + w1)) * 0.5 ^ 84;  d6 : z + w0 ≤ y✝
    --> m : q ∈ seg z (z + w0) ×ˢ seg y✝ (y✝ + w1) ∩ tri lo hi lo' hi'
    --> B : ∀ s ≤ 1, ∀ (v k : ℕ), J.Clm q s v k (J.app fs_box s v k z (z + w0) y✝ (y✝ + w1)) (J.app fs_box s v k z (z + w0) y✝ (y✝ + w1) / 2 ^ 30)
    --> e : max r0 r1 < 2 ^ 63 → … → Le J.sg (J.jac q) (jac J.sg z y✝ (w0 + w1)) → Le J.sg (J.jac q * J.val q * C) f
    --> y : Le J.sg (↑(near1 j1 m1 y✝ (y✝ + w1))) (pw nm mesh 1 q.2)
    rw [cv_]
    --> ⊢ … ≤ sgn J.sg * (f - ↑(near0 j0 m0 z (z + w0)) * ↑(near1 j1 m1 y✝ (y✝ + w1)) * 0.5 ^ 84)
    linear_combination le_sgn.1 (e d7 (by clear * - d7; omega) (hJ m _)) + 0.5 ^ 84 * le_sgn.1 (x.mul y pw_nonneg (Nat.cast_nonneg _))
  --> main : (∫ (q : ℝ × ℝ) in tri lo hi lo' hi', sgn J.sg * (J.jac q * J.val q * C - pw nm mesh 0 q.1 * pw nm mesh 1 q.2 * 0.5 ^ 84)) / (↑unit0 / 2 ^ 60 * (↑unit1 / 2 ^ 60)) ≤ ∑ c ∈ range 2, ∑ s ∈ range (tot0 c * 2 ^ 30), ∑ t ∈ range (tot1 (1 - c) * 2 ^ 30), loss c s t
  have B c (h : c < 2) := Bet.prod (n := draws c) fun _ _ => Bet.draw (x := rate / 2 ^ 60 * (wv unit0 * wv unit1) / draws c) (n := tot0 c * 2 ^ 30) (m := tot1 (1 - c) * 2 ^ 30) (loss c)
    (show bet c = _ by rw [bet_]; push_cast; ring) fun s t => (mul_le_of_le_one_right (by rw [bet_, rate_]; positivity) (by
      --> h : c < 2;  x✝ : x✝¹ < draws c;  s t : ℕ  ⊢ loss c s t ≤ 1
      rewrite [loss_]; clear * -; beta_reduce; unlet; rewrite [inside_]; unlet; split_ifs <;> simp only [le_rfl, fs_cap, ← min_def, min_le_left, zero_le_one])).trans (c6 c h).2
  --> B : ∀ c < 2, Bet (fun d => ∏ i ∈ range (draws c), (1 - bet c * loss c (Chance.randint (Chance.part d i) 0 (tot0 c * 2 ^ 30)) (Chance.randint (Chance.part d i) 1 (tot1 (1 - c) * 2 ^ 30)))) (∑ i ∈ range (draws c), rate / 2 ^ 60 * (↑unit0 / 2 ^ 60 * (↑unit1 / 2 ^ 60)) / ↑(draws c) * ∑ a ∈ range (tot0 c * 2 ^ 30), ∑ b ∈ range (tot1 (1 - c) * 2 ^ 30), loss c a b)
  refine (Bet.prod B).mono ?_
  --> ⊢ … - … ≤ ∑ i ∈ range 2, ∑ i_1 ∈ range (draws i), rate / 2 ^ 60 * (↑unit0 / 2 ^ 60 * (↑unit1 / 2 ^ 60)) / ↑(draws i) * ∑ a ∈ range (tot0 i * 2 ^ 30), ∑ b ∈ range (tot1 (1 - i) * 2 ^ 30), loss i a b
  rw [sum_congr rfl fun c h => by rw [sum_const, card_range, nsmul_eq_mul, ← mul_assoc, mul_div_cancel₀ _ (Nat.cast_ne_zero.2 (c6 c (mem_range.1 h)).1)], ← mul_sum, mul_assoc (rate / _)]
  --> ⊢ … ≤ rate / 2 ^ 60 * (↑unit0 / 2 ^ 60 * (↑unit1 / 2 ^ 60) * ∑ i ∈ range 2, …)
  have R : 0 ≤ rate := by rw [rate_]; /-> ⊢ 0 ≤ lam * 0.4 * kappa * ↑(un0 + 1) * ↑(un1 + 1) * 0.25 ^ (k0 + k1 + 30) -/ positivity
  grw [← (div_le_iff₀' (by positivity)).1 main, integral_const_mul, integral_sub (I0.mul_const C) I1, integral_mul_const, integral_mul_const,
    ← integral_eq_lintegral_of_nonneg_ae (.of_forall fun q => mul_nonneg (by norm_num) (nn q)) (I0.const_mul _).1, integral_const_mul]
  --> ⊢ lam * (sgn J.sg * (2 / 5 * ∫ (a : ℝ × ℝ) in tri lo hi lo' hi', J.jac a * J.val a)) - … ≤ rate / 2 ^ 60 * (sgn J.sg * ((∫ (a : ℝ × ℝ) in tri lo hi lo' hi', J.jac a * J.val a) * C - (∫ (a : ℝ × ℝ) in tri lo hi lo' hi', pw nm mesh 0 a.1 * pw nm mesh 1 a.2) * 0.5 ^ 84))
  rw [setIntegral_eq_of_subset_of_forall_diff_eq_zero (s := tri lo hi lo' hi') (measurableSet_le measurable_fst measurable_snd) Set.inter_subset_right
    fun q m => mul_eq_zero.2 ((not_and_or.1 (m.2 ⟨·, m.1⟩)).imp S.pw_zero T.pw_zero)] at total_
  --> total_ : Le J.sg (∫ (x : ℝ × ℝ) in tri lo hi lo' hi', pw nm mesh 0 x.1 * pw nm mesh 1 x.2 ∂volume) (2 ^ 58 * ↑total)
  have e : rate / 2 ^ 60 * C = lam * (2 / 5) := by rw [rate_, C_, gain_, show (0.25 : ℝ) = 4⁻¹ by norm_num, inv_pow, pow_add, pow_add]; push_cast; /-> ⊢ lam * 0.4 * kappa * (↑un0 + 1) * (↑un1 + 1) * (4 ^ k0 * 4 ^ k1 * 4 ^ 30)⁻¹ / 2 ^ 60 * (4 ^ k0 * 4 ^ k1 * 2 ^ 60 * (1152921504606846976 / (size * kappa * (↑un0 + 1) * (↑un1 + 1)) * size)) = lam * (2 / 5) -/ field
  linear_combination rate / 2 ^ 60 * 0.5 ^ 84 * le_sgn.1 total_ - sgn J.sg * (∫ q in tri lo hi lo' hi', J.jac q * J.val q) * e

theorem strips_spec (sg i j n x0 x1 x2 x3 x4 g0 g1 g2 g3 g4 : ℕ) {ll a b c d e f g : ℕ} {lam : ℝ} (E : J = ⟨sg, i, j, n, ⟨x0, x1, x2, x3, x4⟩, g0, g1, g2, g3, g4⟩)
    (H : J.OK) (pos : 0 ≤ lam) (l : lo ≤ hi) (l' : max hi lo' ≤ hi') (F : ∫⁻ q in tri lo hi (max lo lo') hi', .ofReal (2 / 5 * (J.jac q * J.val q)) ≠ ⊤) :
    Bet (fun D => fs_strips D lam ll sg i j n x0 x1 x2 x3 x4 g0 g1 g2 g3 g4 lo hi lo' hi' a b c d e f g)
      (lam * (sgn sg * (∫⁻ q in tri lo hi (max lo lo') hi', .ofReal (2 / 5 * (J.jac q * J.val q))).toReal)) := by
  unfold fs_strips; dsimp only
  --> ⊢ Bet (fun D => ∏ k ∈ range (fu_strips i + 1), fs_play (Chance.part D k) lam ll sg i j n x0 x1 x2 x3 x4 g0 g1 g2 g3 g4 (fs_mix lo hi k (fu_strips i)) (fs_mix lo hi (k + 1) (fu_strips i)) (max (fs_mix lo hi k (fu_strips i)) lo') hi' a b c d e f g) …
  generalize fu_strips i = m
  --> m : ℕ
  --> ⊢ Bet (fun D => ∏ k ∈ range (m + 1), fs_play (Chance.part D k) lam ll sg i j n x0 x1 x2 x3 x4 g0 g1 g2 g3 g4 (fs_mix lo hi k m) (fs_mix lo hi (k + 1) m) (max (fs_mix lo hi k m) lo') hi' a b c d e f g) …
  obtain ⟨M, p0, p1⟩ : Monotone (fs_mix lo hi · m) ∧ fs_mix lo hi 0 m = lo ∧ fs_mix lo hi (m + 1) m = hi := ⟨fun a b h => by simp only [fs_mix]; gcongr, by simp [fs_mix, l]⟩
  let I u v := ∫⁻ q in tri u v (max u lo') hi', .ofReal (2 / 5 * (J.jac q * J.val q))
  have T u v : tri u v (max u lo') hi' = Prod.fst ⁻¹' seg (u * 2 ^ 30) (v * 2 ^ 30) ∩ {q | q.2 ∈ seg (lo' * 2 ^ 30) (hi' * 2 ^ 30) ∧ q.1 ≤ q.2} := Set.ext fun q =>
    ⟨fun ⟨⟨a, b, c⟩, d⟩ => ⟨a, ⟨(wv_le (by omega)).trans_lt b, c⟩, d⟩, fun ⟨a, ⟨b, c⟩, d⟩ => ⟨⟨a, max_rec' (fun a => wv (a * _) < _) (a.1.trans_le d) b, c⟩, d⟩⟩
  have A {u v w} (h : u ≤ v) (k : v ≤ w) : I u w = I u v + I v w := by
    refine .trans ?_ (lintegral_union meas_tri (Set.disjoint_left.2 fun q a b => b.1.1.1.not_ge a.1.1.2))
    --> ⊢ I u w = ∫⁻ (a : ℝ × ℝ) in tri u v (max u lo') hi' ∪ tri v w (max v lo') hi', ENNReal.ofReal (2 / 5 * (J.jac a * J.val a))
    rw [T, T, ← Set.union_inter_distrib_right, ← Set.preimage_union, Set.Ioc_union_Ioc_eq_Ioc (by gcongr) (by gcongr), ← T]
  have S := sum_range_induction _ (I lo <| fs_mix lo hi · m) (by simp [p0, I, T]) (m + 1) fun k _ => A (p0.ge.trans (M k.zero_le)) (M k.le_succ)
  --> S : ∑ k ∈ range (m + 1), I (fs_mix lo hi k m) (fs_mix lo hi (k + 1) m) = I lo (fs_mix lo hi (m + 1) m)
  rw [p1] at S
  --> S : ∑ k ∈ range (m + 1), I (fs_mix lo hi k m) (fs_mix lo hi (k + 1) m) = I lo hi
  refine (Bet.prod fun k h => play_spec _ _ _ _ _ _ _ _ _ _ _ _ _ _ E H pos (M k.le_succ) (le_trans (max_le_max_right _ ((M h.le).trans_eq p1)) l')).mono ?_
  --> ⊢ lam * … ≤ ∑ i ∈ range (m + 1), lam * (sgn sg * (∫⁻ (q : ℝ × ℝ) in tri ((fun x => fs_mix lo hi x m) i) ((fun x => fs_mix lo hi x m) i.succ) (max (fs_mix lo hi i m) lo') hi', ENNReal.ofReal (2 / 5 * (J.jac q * J.val q))).toReal)
  rw [← mul_sum, ← mul_sum, ← ENNReal.toReal_sum (ENNReal.sum_ne_top.1 (S.trans_ne F)), S]
end Fine
end L
end
end

section -- L.Fine.Fit
/-! # A job is a bet on the weight of its window. -/

set_option autoImplicit false
set_option maxHeartbeats 200000

noncomputable section
namespace L.Fine
open Real Numerics Fx MeasureTheory
open Comb (rank)

abbrev Aim (s : ℕ) : Prop := fs_hi s < 1073741824 ∨ fs_lo s = fs_hi s ∧ (fs_hi s = 1073741824 ∨ fs_hi s = 2147483648)

variable {sg i j n d dn side o sp lg V0 V1 Z0 Z1 Z2 Z3 y0 y1 y2 y3 cut xa ga xb gb w : ℕ} {a b x g δ R Z Y lam : ℝ} {y : Ray}

theorem Cfg.support (C : Cfg sg i j) (A : Aim sp) (s : sp = fs_at i (2 * j + 1)) (e : n = 1073741825 - fs_hi sp) : mass i = ∫⁻ y, .ofReal (sec i j (min n 1) y) ∧
    ∀ y, ENNReal.ofReal (sec i j (min n 1) y) ≠ 0 → (∃ x, Ok x ∧ On i x ∧ TT^[j] x = y) ∧ ∃ d, Is (n + d) y ∧ (n = 0 → d = 0) ∧ (9 < fs_lo sp → d ≤ fs_hi sp - fs_lo sp) := by
  rw [Aim] at A
  --> A : fs_hi sp < 1073741824 ∨ fs_lo sp = fs_hi sp ∧ (fs_hi sp = 1073741824 ∨ fs_hi sp = 2147483648)
  refine ⟨C.2.mass_sec C.3 C.4 fun l f => ?_, fun y h => ?_⟩
  --> l : Letter;  f : l.isFlight = true  ⊢ In i (2 * j + 1) l → l.par = ↑(min n 1)
  · obtain rfl | ⟨k, rfl⟩ := Letter.isFlight_iff.1 f <;> simp only [In, InR, rank, ← s, Letter.par, if_true, reduceCtorEq, if_false] <;> omega
  --> y : Ray;  h : ENNReal.ofReal (sec i j (min n 1) y) ≠ 0
  obtain ⟨⟨o, t⟩, h⟩ := ite_ne_right_iff.1 (ENNReal.ofReal_ne_zero_iff.1 h).ne'
  --> h : rat (pst i j y) (fut i j True y) ≠ 0;  o : Ok y;  t : sectOf y = ↑(min n 1)
  refine (and_iff_left_of_imp ?_).2 (on_of_rat o C.3 C.4 h)
  --> ⊢ (∃ x, Ok x ∧ On i x ∧ TT^[j] x = y) → …
  rintro ⟨x, -, on, f⟩
  --> x : Ray;  on : On i x;  f : TT^[j] x = y
  replace f := f ▸ on.flight C.4
  --> f : In i (2 * j + 1) (letOf y)
  obtain l | ⟨k, l⟩ := Letter.isFlight_iff.1 o.leg.1 <;> rw [l, In, InR, rank, ← s] at f
  --> f : fs_lo sp ≤ 2147483648 ∧ 2147483648 ≤ fs_hi sp;  l : letOf y = Letter.axis
  · exact ⟨0, ⟨o, by rw [l, if_pos (by omega)], t⟩, by simp⟩
  --> k : ℤ
  --> f : fs_lo sp ≤ max 9 (min 2147483639 (1073741824 + k).toNat) ∧ max 9 (min 2147483639 (1073741824 + k).toNat) ≤ fs_hi sp
  --> l : letOf y = Letter.quad k
  exact ⟨(1 - k - n).toNat, ⟨o, by rw [l, if_neg (by omega)]; exact congrArg _ (by omega), by omega⟩, by omega⟩

theorem Is.shift (h : Is (n + d) y) (e : n = 0 → d = 0) : sn (TT y) = 2 * (xx n y.1 + d * ss y.1) - sn y ∧ 0 < ll n y.1 ∧ (n ≠ 0 → 0 < ss y.1) := by
  obtain rfl | c := eq_or_ne n 0
  --> h : Is (0 + d) y;  e : 0 = 0 → d = 0
  --> ⊢ sn (TT y) = 2 * (xx 0 y.1 + ↑d * ss y.1) - sn y ∧ 0 < ll 0 y.1 ∧ (0 ≠ 0 → 0 < ss y.1)
  · obtain rfl := e rfl; /-> h : Is (0 + 0) y;  e : 0 = 0 → 0 = 0  ⊢ sn (TT y) = 2 * (xx 0 y.1 + ↑0 * ss y.1) - sn y ∧ 0 < ll 0 y.1 ∧ (0 ≠ 0 → 0 < ss y.1) -/ simpa using ⟨h.eqs.1, (is_iff.1 h).2.2.1⟩
  --> c : n ≠ 0
  obtain ⟨a, b⟩ : 0 < ss y.1 ∧ 0 < cc y.1 := by lin [h.miss (by omega), abs_lt.1 (ok_iff.1 h.1)]
  refine ⟨?_, by unfold ll; positivity, fun _ => a⟩
  --> ⊢ sn (TT y) = 2 * (xx n y.1 + ↑d * ss y.1) - sn y
  simp (disch := omega) only [h.eqs.1, xx, max_eq_left, min_eq_right]; push_cast; /-> ⊢ 2 * ((↑n + ↑d) * ss y.1 - 1 * cc y.1) - sn y = 2 * (↑n * ss y.1 - 1 * cc y.1 + ↑d * ss y.1) - sn y -/ ring

theorem form_le (h : Is (n + d) y) (e : n = 0 → d = 0 ∧ dn = 0) (hs : side < 2) (ho : o < 2) (k : side * o * d ≤ side * o * dn) (hb : |b| = (2 * side - 1 : ℝ) * b) (r : |δ| ≤ R)
    (w : Y * (R - (-1) ^ o * δ) ≤ Z - 1 - (-1) ^ o * sn (TT^[side] y)) :
    (-1) ^ o * (a * (xx n y.1 - x) + b * (2 * ss y.1 - (1 + sn y) - g)) ≤ fs_form side o n dn a b x g (cc (y.1 - δ)) (ss (y.1 - δ)) R Z Y := by
  unlet fs_form
  --> A : ℝ;  A_ : A = (a - ↑(2 * side) * b) * ↑(max n 1) + 2 * (1 - ↑(side * o * dn)) * b;  B : ℝ
  --> B_ : B = (↑(2 * side) * b - a) * ↑(min n 1);  v : ℝ
  --> v_ : v = A * ss (y.1 - ↑δ) + B * cc (y.1 - ↑δ) - a * x - b * (1 + g)
  --> ⊢ … ≤ (if o = 0 then v else -v) + |b| * (Z - 1 - Y * R) + (|A * cc (y.1 - ↑δ) - B * ss (y.1 - ↑δ) + |b| * Y| + 0.625 * (|A| + |B|) * R) * R
  obtain ⟨f, -, p⟩ := h.shift fun c => (e c).1
  --> f : sn (TT y) = 2 * (xx n y.1 + ↑d * ss y.1) - sn y;  p : n ≠ 0 → 0 < ss y.1
  have q : 0 ≤ |b| * d * ss y.1 ∧ |b| * (side * o * d : ℕ) * ss y.1 ≤ |b| * (side * o * dn : ℕ) * ss y.1 := by
    by_cases c : n = 0
    --> c : n = 0
    · simp [e c]
    --> c : ¬n = 0
    have := p c; /-> this : 0 < ss y.1 -/ exact ⟨by positivity, by gcongr _ * Nat.cast ?_ * _⟩
  have := And.intro (And.intro (mulb (ab (A * cc (y.1 - δ) - B * ss (y.1 - δ) + |b| * Y)) r) (wave y.1 A B r)) (And.intro (mul_le_mul_of_nonneg_left w (abs_nonneg b)) q)
  --> this : (|(A * cc (y.1 - ↑δ) - B * ss (y.1 - ↑δ) + |b| * Y) * δ| ≤ |A * cc (y.1 - ↑δ) - B * ss (y.1 - ↑δ) + |b| * Y| * R ∧ |A * (ss y.1 - ss (y.1 - ↑δ) - δ * cc (y.1 - ↑δ)) + B * (cc y.1 - cc (y.1 - ↑δ) + δ * ss (y.1 - ↑δ))| ≤ 5 / 8 * (|A| + |B|) * R ^ 2) ∧ |b| * (Y * (R - (-1) ^ o * δ)) ≤ |b| * (Z - 1 - (-1) ^ o * sn (TT^[side] y)) ∧ 0 ≤ |b| * ↑d * ss y.1 ∧ |b| * ↑(side * o * d) * ss y.1 ≤ |b| * ↑(side * o * dn) * ss y.1
  generalize |_ + |b| * Y| = u, |A| + |B| = t at this ⊢
  --> u t : ℝ;  this : (… ≤ u * R ∧ … ≤ 5 / 8 * t * R ^ 2) ∧ …  ⊢ … ≤ … + (u + 0.625 * t * R) * R
  rw [v_, A_, B_, hb]; rw [A_, B_, hb] at this; clear * - this f hs ho
  --> ⊢ … ≤ (if o = 0 then ((a - ↑(2 * side) * b) * ↑(max n 1) + 2 * (1 - ↑(side * o * dn)) * b) * ss (y.1 - ↑δ) + (↑(2 * side) * b - a) * ↑(min n 1) * cc (y.1 - ↑δ) - a * x - b * (1 + g) else -(((a - ↑(2 * side) * b) * ↑(max n 1) + 2 * (1 - ↑(side * o * dn)) * b) * ss (y.1 - ↑δ) + (↑(2 * side) * b - a) * ↑(min n 1) * cc (y.1 - ↑δ) - a * x - b * (1 + g))) + (2 * ↑side - 1) * b * (Z - 1 - Y * R) + (u + 0.625 * t * R) * R
  interval_cases side <;> interval_cases o <;> simp only [Nat.iterate, f, xx, if_true, one_ne_zero, if_false] at this ⊢ <;> abl [this]

theorem ceil_spec (f p : ℕ) : fs_ceil f x p < p → x < fs_ceil f x p := by
  induction f generalizing p <;> rw [fs_ceil]
  --> ⊢ (if 0 = 0 then p else fs_ceil (0 - 1) x (if x < ↑(p - fw_pow (0 - 1)) then p - fw_pow (0 - 1) else p)) < p → x < ↑(if 0 = 0 then p else fs_ceil (0 - 1) x (if x < ↑(p - fw_pow (0 - 1)) then p - fw_pow (0 - 1) else p))
  · simp
  --> a✝ : ∀ (p : ℕ), fs_ceil n✝ x p < p → x < ↑(fs_ceil n✝ x p)
  --> ⊢ (if n✝ + 1 = 0 then p else fs_ceil (n✝ + 1 - 1) x (if x < ↑(p - fw_pow (n✝ + 1 - 1)) then p - fw_pow (n✝ + 1 - 1) else p)) < p → x < ↑(if n✝ + 1 = 0 then p else fs_ceil (n✝ + 1 - 1) x (if x < ↑(p - fw_pow (n✝ + 1 - 1)) then p - fw_pow (n✝ + 1 - 1) else p))
  rename_i f ih
  --> ih : ∀ (p : ℕ), fs_ceil f x p < p → x < ↑(fs_ceil f x p)
  --> ⊢ (if f + 1 = 0 then p else fs_ceil (f + 1 - 1) x (if x < ↑(p - fw_pow (f + 1 - 1)) then p - fw_pow (f + 1 - 1) else p)) < p → x < ↑(if f + 1 = 0 then p else fs_ceil (f + 1 - 1) x (if x < ↑(p - fw_pow (f + 1 - 1)) then p - fw_pow (f + 1 - 1) else p))
  rw [if_neg f.succ_ne_zero, Nat.add_sub_cancel]; split_ifs with c
  --> c : x < ↑(p - fw_pow f)  ⊢ fs_ceil f x (p - fw_pow f) < p → x < ↑(fs_ceil f x (p - fw_pow f))
  exacts [fun _ => (lt_or_ge _ _).elim (ih _) fun h => c.trans_le (Nat.cast_le.2 h), ih p]

theorem fit_spec (C : Cfg sg i j) (A : Aim (fs_at i (2 * j + 1))) (pos : 0 ≤ lam)
    (W : ∀ x, Ok x → On i x → Wedge (TT^[j] x) 0 V0 Z0 Z2 y0 y2 ∧ Wedge (TT^[j] x) 1 V1 Z1 Z3 y1 y3) :
    Bet (fun d => fs_fit d lam lg sg i j V0 V1 Z0 Z1 Z2 Z3 y0 y1 y2 y3 cut xa ga xb gb) (lam * (sgn sg * (mass i).toReal)) := by
  hoist fs_fit
  --> sp : ℕ;  sp_ : sp = fs_at i (2 * j + 1);  n0 : ℕ;  n0_ : n0 = 1073741825 - fs_hi sp;  mode : ℕ
  --> mode_ : mode = fu_mode (i / 4);  block : ℕ;  block_ : block = if fs_lo sp = fs_hi sp then 0 else 1
  --> xm : ℕ;  xm_ : xm = fw_sar (fw_add xa xb) 1;  gm : ℕ;  gm_ : gm = fw_sar (fw_add ga gb) 1
  --> green : ℕ → ℕ → ℕ → ℕ
  --> green_ : green = fun Iside Ix Ig => fu_green Iside (if Iside = 0 then j else fw_sub (fw_sub (NN i) 1) j) n0 block Ix Ig
  --> Y0 : ℕ;  Y0_ : Y0 = green 0 xm gm;  Y1 : ℕ;  Y1_ : Y1 = green 1 xm gm;  m0 : ℕ
  --> m0_ : m0 = fu_gamma 0 n0 block xm gm Y0;  m1 : ℕ
  --> m1_ : m1 = fw_max (fu_gamma 1 n0 block xm gm Y1) (fw_sub 72057594037927936 m0);  mm : ℕ
  --> mm_ : mm = fw_add m0 m1;  ez : ℕ
  --> ez_ : ez = fu_md (fw_sub (fw_fmul m0 (fw_sub xb xm)) (fw_sar (fw_sub gb gm) 1)) 576460752303423488 mm
  --> ey : ℕ;  ey_ : ey = fw_sub (fw_sar (fw_sub xb xm) 1) ez;  slack : ℕ → ℕ → ℕ
  --> slack_ : slack = fun IY Iy => min (fu_md (fw_add (fw_fmul (min (fw_add (fw_add (fw_abs (fw_sub (IY / 2) (fw_shl Iy 28)) / 2) V0) V1) 1152921504606846976) (min (fw_add V0 V1) 1152921504606846976)) 256) 1152921504606846976 mm) 18014398509481984 * fw_pow (mode / 64 % 4 * 2)
  --> sz : ℕ;  sz_ : sz = slack Y0 (min y0 y1);  sy : ℕ;  sy_ : sy = slack Y1 (min y2 y3);  left : ℕ
  --> left_ : left = fw_sub xm (fu_md (fw_add (fw_sar gm 1) (fw_shl (fw_fmul mm (fw_add ez sz)) 1)) 1152921504606846976 m0)
  --> size : ℕ
  --> size_ : size = fw_max (fw_sub (fw_add xm (fu_md (fw_add (fw_sar gm 1) (fw_shl (fw_fmul mm (fw_add ey sy)) 1)) 1152921504606846976 m1)) left) (fw_add (min (fw_abs ez) (fw_abs ey) / 8) 1024)
  --> cz : ℕ
  --> cz_ : cz = if cut = 0 then fw_add (fw_shl (fw_abs ez) 4) (fw_shl sz 3) else fu_md (fw_add size (size / 4)) m0 mm
  --> cy : ℕ
  --> cy_ : cy = if cut = 0 then fw_add (fw_shl (fw_abs ey) 4) (fw_shl sy 3) else fw_sub (fw_add size (size / 4)) cz
  --> x0 : ℕ
  --> x0_ : x0 = if cut = 0 then fw_add (fw_sub (fw_sub xm (cz / 4)) cy) (cy / 4) else fw_sub left (size / 8)
  --> g0 : ℕ
  --> g0_ : g0 = if cut = 0 then fw_sub gm (fw_shl (fw_sub (fw_fmul m0 (fw_sub cy (cy / 4))) (fw_fmul m1 (cz / 4))) 1) else 0
  --> pz : ℕ
  --> pz_ : pz = fu_md (fw_sub (fw_fmul m0 (fw_sub xm x0)) (fw_sar (fw_sub gm g0) 1)) 1152921504606846976 mm
  --> py : ℕ;  py_ : py = fw_sub (fw_sub xm x0) pz;  slope : ℕ → ℕ
  --> slope_ : slope = fun Ij => have Ix := fw_add xm (if Ij < 2 then ez else ey); have Ig := fw_add gm (fw_shl (if Ij < 2 then fw_sub 0 (fw_fmul m1 ez) else fw_fmul m0 ey) 1); if block = 1 ∨ fw_add (mode / 32) (fu_mark (i / 4)) % 2 = 0 then 0 else fw_sub (if Ij % 2 = 0 then m0 else m1) (fu_gamma (Ij % 2) n0 block Ix Ig (green (Ij % 2) Ix Ig))
  --> drift : ℕ → ℕ
  --> drift_ : drift = fun Ij => fu_md (fw_add (fu_md (slope (Ij % 2)) (if Ij < 2 then fw_sub 0 pz else if Ij < 4 then cz else 0) ez) (fu_md (slope (fw_add (Ij % 2) 2)) (if Ij < 2 then fw_sub 0 py else if Ij < 4 then 0 else cy) ey)) (if Ij % 2 = 0 then cy else cz) mm
  --> D : ℕ → ℕ
  --> D_ : D = fun Ij => if fw_add (fw_abs (drift (fw_add (Ij % 2) 2))) (fw_abs (drift (fw_add (Ij % 2) 4))) < fw_shl (min ((if Ij % 2 = 0 then cz else cy) / 6400) (fw_abs (if Ij % 2 = 0 then ez else ey))) 5 then drift Ij else 0
  --> coef : ℕ → ℕ;  x1 : ℕ;  x1_ : x1 = coef 0;  g1 : ℕ;  g1_ : g1 = if cut = 0 then coef 1 else 0;  x2 : ℕ
  --> x2_ : x2 = coef 2;  g2 : ℕ;  g2_ : g2 = coef 3;  x3 : ℕ;  x3_ : x3 = coef 4;  g3 : ℕ
  --> g3_ : g3 = coef 5;  x4 : ℕ;  x4_ : x4 = coef 6;  g4 : ℕ;  g4_ : g4 = coef 7;  end : ℕ → ℕ;  za : ℕ
  --> za_ : za = «end» 0;  zb : ℕ;  zb_ : zb = «end» 1;  ya : ℕ;  ya_ : ya = «end» 2;  yb : ℕ
  --> yb_ : yb = «end» 3;  sc0 : ℕ;  sc0_ : sc0 = fw_fmul cz mm;  sc1 : ℕ;  sc1_ : sc1 = fw_fmul cy mm
  --> X1 : ℝ;  X1_ : X1 = fv x1;  X2 : ℝ;  X2_ : X2 = fv x2;  G1 : ℝ;  G1_ : G1 = fv g1;  G2 : ℝ
  --> G2_ : G2 = fv g2;  det : ℝ;  det_ : det = X1 * G2 - X2 * G1;  eta0 : ℝ
  --> eta0_ : eta0 = |(G1 + G2) * fv x3 - (X1 + X2) * fv g3| + |(G1 + G2) * fv x4 - (X1 + X2) * fv g4|
  --> eta1 : ℝ;  eta1_ : eta1 = |G2 * fv x3 - X2 * fv g3| + |G2 * fv x4 - X2 * fv g4|;  rad : ℝ
  --> rad_ : rad = (fv V0 + fv V1) / 2;  mid : ℝ;  mid_ : mid = fv V0 - rad + ↑(min n0 1) * (π / 4);  co : ℝ
  --> co_ : co = 1.25 * cos mid;  si : ℝ;  si_ : si = 1.25 * sin mid;  form : ℕ → ℕ → ℝ → ℝ → ℝ
  --> form_ : form = fun side o Z y => fs_form side o n0 (fs_hi sp - fs_lo sp) (if side = 0 then G1 + G2 else G2) (if side = 0 then -(X1 + X2) else -X2) (fv x0) (fv g0) co si rad Z y
  --> bound : ℕ → ℕ → ℕ → ℕ → ℕ
  --> bound_ : bound = fun side o Z y => have v := form side o (↑Z * fx_ulp) (↑y / ↑(2 ^ 32)); have w := if n0 = 0 then v else min v (form side o ((2 * if o = 0 then si + co * rad else co + si * rad) + 1.25 * rad * rad) (2 * if o = 0 then co else si)); fs_ceil 30 (↑(2 ^ 30) * (↑o + (w + if side = 0 then eta0 else eta1) / det)) (2 ^ 30)
  --> ⊢ (long)
  subst X1_ X2_ G1_ G2_
  --> eta1_ : eta1 = |fv g2 * fv x3 - fv x2 * fv g3| + |fv g2 * fv x4 - fv x2 * fv g4|
  --> det_ : det = fv x1 * fv g2 - fv x2 * fv g1
  --> eta0_ : eta0 = |(fv g1 + fv g2) * fv x3 - (fv x1 + fv x2) * fv g3| + |(fv g1 + fv g2) * fv x4 - (fv x1 + fv x2) * fv g4|
  --> form_ : form = fun side o Z y => fs_form side o n0 (fs_hi sp - fs_lo sp) (if side = 0 then fv g1 + fv g2 else fv g2) (if side = 0 then -(fv x1 + fv x2) else -fv x2) (fv x0) (fv g0) co si rad Z y
  --> ⊢ (long)
  clear * - C A pos W sp_ n0_ det_ eta0_ eta1_ rad_ mid_ co_ si_ form_ bound_
  obtain ⟨J, E⟩ : ∃ J : Job, J = ⟨sg, i, j, n0, ⟨x0, x1, x2, x3, x4⟩, g0, g1, g2, g3, g4⟩ := ⟨_, rfl⟩
  obtain ⟨rfl, rfl, rfl⟩ : det = J.J0 ∧ eta0 = J.eta 0 ∧ eta1 = J.eta 1 := by
    simp only [E, det_, eta0_, eta1_, Job.J0, Job.eta, Job.fa, Job.fb, if_true, one_ne_zero, if_false, neg_mul, sub_eq_add_neg, and_self]
  beta_reduce
  generalize a_ : 2 ^ 30 - bound 0 1 Z1 y1 = a, b_ : bound 0 0 Z0 y0 = b, c_ : ite (fs_lo sp ≤ 9) _ _ = c, d_ : bound 1 0 Z2 y2 = d
  --> a b c d : ℕ;  a_ : 2 ^ 30 - bound 0 1 Z1 y1 = a;  b_ : bound 0 0 Z0 y0 = b
  --> c_ : (if fs_lo sp ≤ 9 then 0 else 2 ^ 30 - bound 1 1 Z3 y3) = c;  d_ : bound 1 0 Z2 y2 = d
  --> ⊢ Bet (fun d_1 => if 8 * (J.eta 0 + J.eta 1) < J.J0 ∧ fv x2 < 0 ∧ 0 < fv x1 + fv x2 then if a ≠ 0 ∧ d < 2 ^ 30 ∧ (g0 = 0 ∧ g1 = 0 ∧ n0 ≠ 0 ∨ b ≤ c ∧ b < 2 ^ 30 ∧ c ≠ 0) then if min b d ≤ a ∨ d ≤ c then 1 else fs_strips d_1 lam lg sg i j n0 x0 x1 x2 x3 x4 g0 g1 g2 g3 g4 a (min b d) c d za zb ya yb sc0 sc1 Y1 else fs_lose 1 i else fs_lose 4 i) (lam * (sgn sg * (mass i).toReal))
  refine .ite (fun ⟨h1, h2, h3⟩ => .ite (fun ⟨h4, h5, h6⟩ => ?_) fun _ => .lose) fun _ => .lose
  --> x✝¹ : 8 * (J.eta 0 + J.eta 1) < J.J0 ∧ fv x2 < 0 ∧ 0 < fv x1 + fv x2
  --> h1 : 8 * (J.eta 0 + J.eta 1) < J.J0;  h2 : fv x2 < 0;  h3 : 0 < fv x1 + fv x2
  --> x✝ : a ≠ 0 ∧ d < 2 ^ 30 ∧ (g0 = 0 ∧ g1 = 0 ∧ n0 ≠ 0 ∨ b ≤ c ∧ b < 2 ^ 30 ∧ c ≠ 0);  h4 : a ≠ 0
  --> h5 : d < 2 ^ 30;  h6 : g0 = 0 ∧ g1 = 0 ∧ n0 ≠ 0 ∨ b ≤ c ∧ b < 2 ^ 30 ∧ c ≠ 0
  --> ⊢ Bet (fun d_1 => …) (lam * (sgn sg * (mass i).toReal))
  obtain ⟨D, B⟩ := J.solve h1
  --> D : 0 < J.J0;  B : Function.Bijective J.chc
  have cut (h : g0 = 0 ∧ g1 = 0) : |fv g3| + |fv g4| < fv g2 := by
    have p : 0 < fv x1 := by lin [h2, h3]
    have (x g : ℝ) : fv x1 * |g| ≤ |fv g2 * x - fv x2 * g| + |fv g2 * x - (fv x1 + fv x2) * g| := le_trans (by ring_nf; simp [abs_of_pos p]) (abs_sub ..)
    rw [det_, h.2, fv_zero] at h1 D; rw [eta0_, eta1_, h.2, fv_zero, zero_add] at h1
    --> h1 : 8 * (|fv g2 * fv x3 - (fv x1 + fv x2) * fv g3| + |fv g2 * fv x4 - (fv x1 + fv x2) * fv g4| + (|fv g2 * fv x3 - fv x2 * fv g3| + |fv g2 * fv x4 - fv x2 * fv g4|)) < fv x1 * fv g2 - fv x2 * 0
    --> D : 0 < fv x1 * fv g2 - fv x2 * 0
    exact lt_of_mul_lt_mul_left (by lin [h1, D, this (fv x3) (fv g3), this (fv x4) (fv g4)]) p.le
  rw [← sp_] at A
  --> A : Aim sp
  obtain ⟨M, S⟩ := C.support A sp_ n0_
  --> M : mass i = ∫⁻ (y : Ray), ENNReal.ofReal (sec i j (min n0 1) y)
  --> S : ∀ (y : Ray), ENNReal.ofReal (sec i j (min n0 1) y) ≠ 0 → (∃ x, Ok x ∧ On i x ∧ TT^[j] x = y) ∧ ∃ d, Is (n0 + d) y ∧ (n0 = 0 → d = 0) ∧ (9 < fs_lo sp → d ≤ fs_hi sp - fs_lo sp)
  have F := C.2.finite; revert F
  --> ⊢ mass i ≠ ⊤ → …
  rw [M, lintegral_ray (n := n0) (by fun_prop) fun y h => have ⟨_, h, e, _⟩ := (S y h).2; (h.shift e).2.1,
    J.lintegral_ch (a := a) (b := min b d) (c := max a c) B h5.le fun q h => ?_]
  --> ⊢ ∫⁻ (q : ℝ × ℝ) in tri a (min b d) (max a c) d, ENNReal.ofReal |J.det q| * (ENNReal.ofReal (2 / 5 / √(amp n0 ^ 2 - (J.ch q).1 ^ 2)) * ENNReal.ofReal (sec i j (min n0 1) (ray n0 (J.ch q)))) ≠ ⊤ → Bet … (lam * (sgn sg * (∫⁻ (q : ℝ × ℝ) in tri a (min b d) (max a c) d, ENNReal.ofReal |J.det q| * (ENNReal.ofReal (2 / 5 / √(amp n0 ^ 2 - (J.ch q).1 ^ 2)) * ENNReal.ofReal (sec i j (min n0 1) (ray n0 (J.ch q))))).toReal))
  · refine fun F => .ite (fun h => .one ?_) fun h => ?_
    --> F : ∫⁻ (q : ℝ × ℝ) in tri a (min b d) (max a c) d, ENNReal.ofReal |J.det q| * (ENNReal.ofReal (2 / 5 / √(amp n0 ^ 2 - (J.ch q).1 ^ 2)) * ENNReal.ofReal (sec i j (min n0 1) (ray n0 (J.ch q)))) ≠ ⊤
    --> h : min b d ≤ a ∨ d ≤ c  ⊢ lam * … = 0
    · rw [show tri _ _ _ _ = ∅ from Set.eq_empty_of_forall_notMem fun q ⟨⟨⟨u, v⟩, x, y⟩, _⟩ =>
        absurd (show a < min b d ∧ max a c < d by simp only [← Nat.cast_lt (α := ℝ)]; abl [u, v, x, y]) (by omega)]; /-> ⊢ lam * (sgn sg * (∫⁻ (q : ℝ × ℝ) in ∅, …).toReal) = 0 -/ simp
    --> F : ∫⁻ (q : ℝ × ℝ) in tri a (min b d) (max a c) d, ENNReal.ofReal |J.det q| * (ENNReal.ofReal (2 / 5 / √(amp n0 ^ 2 - (J.ch q).1 ^ 2)) * ENNReal.ofReal (sec i j (min n0 1) (ray n0 (J.ch q)))) ≠ ⊤
    --> h : ¬(min b d ≤ a ∨ d ≤ c)  ⊢ Bet (fun d_1 => …) …
    revert F
    --> ⊢ ∫⁻ (q : ℝ × ℝ) in tri a (min b d) (max a c) d, … ≠ ⊤ → Bet (fun d_1 => fs_strips d_1 lam lg sg i j n0 x0 x1 x2 x3 x4 g0 g1 g2 g3 g4 a (min b d) c d za zb ya yb sc0 sc1 Y1) (lam * (sgn sg * (∫⁻ (q : ℝ × ℝ) in tri a (min b d) (max a c) d, ENNReal.ofReal |J.det q| * (ENNReal.ofReal (2 / 5 / √(amp n0 ^ 2 - (J.ch q).1 ^ 2)) * ENNReal.ofReal (sec i j (min n0 1) (ray n0 (J.ch q))))).toReal))
    convert strips_spec _ _ _ _ _ _ _ _ _ _ _ _ _ _ E (E ▸ ⟨C, fun h => (cut h).le⟩) pos (show a ≤ min b d by omega) (show max (min b d) c ≤ d by omega) using 7
    all_goals try rfl
    --> x✝ : ℝ × ℝ
    --> ⊢ ENNReal.ofReal |J.det x✝| * (ENNReal.ofReal (2 / 5 / √(amp n0 ^ 2 - (J.ch x✝).1 ^ 2)) * ENNReal.ofReal (sec i j (min n0 1) (ray n0 (J.ch x✝)))) = ENNReal.ofReal (2 / 5 * (J.jac x✝ * J.val x✝))
    all_goals rw [← ENNReal.ofReal_mul (by positivity), ← ENNReal.ofReal_mul (abs_nonneg _), Job.jac, Job.val, Job.ch, E]; congr 1; ring
  --> q : ℝ × ℝ
  --> h : ENNReal.ofReal (2 / 5 / √(amp n0 ^ 2 - (J.chc q).1 ^ 2)) * ENNReal.ofReal (sec i j (min n0 1) (ray n0 (J.chc q))) ≠ 0
  --> ⊢ q ∈ tri a (min b d) (max a c) d
  obtain ⟨r, h⟩ := mul_ne_zero_iff.1 h
  --> r : ENNReal.ofReal (2 / 5 / √(amp n0 ^ 2 - (J.chc q).1 ^ 2)) ≠ 0
  --> h : ENNReal.ofReal (sec i j (min n0 1) (ray n0 (J.chc q))) ≠ 0
  obtain ⟨⟨x, o, on, e⟩, k, is, k0, k9⟩ := S _ h
  --> x : Ray;  o : Ok x;  on : On i x;  e : TT^[j] x = ray n0 (J.chc q);  k : ℕ
  --> is : Is (n0 + k) (ray n0 (J.chc q));  k0 : n0 = 0 → k = 0
  --> k9 : 9 < fs_lo sp → k ≤ fs_hi sp - fs_lo sp
  obtain ⟨⟨v0, w0, w2⟩, v1, w1, w3⟩ := e ▸ W x o on
  --> v0 : 0 ≤ fv V0 - (-1) ^ 0 * uOf (ray n0 (J.chc q))
  --> w0 : ↑y0 / 2 ^ 32 * (fv V0 - (-1) ^ 0 * uOf (ray n0 (J.chc q))) ≤ ↑Z0 / 2 ^ 60 - 1 - (-1) ^ 0 * sn (ray n0 (J.chc q))
  --> w2 : ↑y2 / 2 ^ 32 * (fv V0 - (-1) ^ 0 * uOf (ray n0 (J.chc q))) ≤ ↑Z2 / 2 ^ 60 - 1 - (-1) ^ 0 * sn (TT (ray n0 (J.chc q)))
  --> v1 : 0 ≤ fv V1 - (-1) ^ 1 * uOf (ray n0 (J.chc q))
  --> w1 : ↑y1 / 2 ^ 32 * (fv V1 - (-1) ^ 1 * uOf (ray n0 (J.chc q))) ≤ ↑Z1 / 2 ^ 60 - 1 - (-1) ^ 1 * sn (ray n0 (J.chc q))
  --> w3 : ↑y3 / 2 ^ 32 * (fv V1 - (-1) ^ 1 * uOf (ray n0 (J.chc q))) ≤ ↑Z3 / 2 ^ 60 - 1 - (-1) ^ 1 * sn (TT (ray n0 (J.chc q)))
  have P : J.chc q = letI y := ray n0 (J.chc q); (xx n0 y.1, 2 * ss y.1 - (1 + sn y)) :=
    Prod.ext (xx_ang (abs_lt_of_sq_lt_sq (by simpa using r) (amp_pos n0).1.le)).1.symm (by simp only [sn, ray]; /-> ⊢ (J.chc q).2 = 2 * ss ↑(ang n0 (J.chc q).1) - (1 + -(5 / 2) * (2 / 5 * ((J.chc q).2 + (1 - 2 * ss ↑(ang n0 (J.chc q).1))))) -/ ring)
  clear r h e o on S M W B h1 eta0_ eta1_
  --> h : ENNReal.ofReal (2 / 5 / √(amp n0 ^ 2 - (J.chc q).1 ^ 2)) * … ≠ 0
  generalize ray _ _ = y at *
  --> y : Ray
  --> h : ENNReal.ofReal (2 / 5 / √(amp n0 ^ 2 - (J.chc q).1 ^ 2)) * ENNReal.ofReal (sec i j (min n0 1) y) ≠ 0
  --> is : Is (n0 + k) y;  v0 : 0 ≤ fv V0 - (-1) ^ 0 * uOf y
  --> w0 : ↑y0 / 2 ^ 32 * (fv V0 - (-1) ^ 0 * uOf y) ≤ ↑Z0 / 2 ^ 60 - 1 - (-1) ^ 0 * sn y
  --> w2 : ↑y2 / 2 ^ 32 * (fv V0 - (-1) ^ 0 * uOf y) ≤ ↑Z2 / 2 ^ 60 - 1 - (-1) ^ 0 * sn (TT y)
  --> v1 : 0 ≤ fv V1 - (-1) ^ 1 * uOf y
  --> w1 : ↑y1 / 2 ^ 32 * (fv V1 - (-1) ^ 1 * uOf y) ≤ ↑Z1 / 2 ^ 60 - 1 - (-1) ^ 1 * sn y
  --> w3 : ↑y3 / 2 ^ 32 * (fv V1 - (-1) ^ 1 * uOf y) ≤ ↑Z3 / 2 ^ 60 - 1 - (-1) ^ 1 * sn (TT y)
  --> P : J.chc q = (xx n0 y.1, 2 * ss y.1 - (1 + sn y))
  obtain ⟨δ, δ_⟩ : ∃ δ, δ = uOf y - fv V0 + rad := ⟨_, rfl⟩
  have r : |δ| ≤ rad := by abl [δ_, rad_, v0, v1]
  obtain ⟨rfl, rfl⟩ : co = cc (y.1 - δ) ∧ si = ss (y.1 - δ) := by
    rw [is.angle, ← Angle.coe_sub, cc, ss, Angle.cos_coe, Angle.sin_coe, co_, si_, mid_, δ_, show min (n0 + k) 1 = min n0 1 by clear * - k0; omega]; ring_nf; /-> ⊢ True ∧ True -/ trivial
  have F s o {V Z Y} (hs : s < 2) (ho : o < 2) (w : (Y : ℕ) / 2 ^ 32 * (fv V - (-1) ^ o * uOf y) ≤ wv Z - 1 - (-1) ^ o * sn (TT^[s] y))
      (e : V = if o = 0 then V0 else V1) (l : (s * o = 0 ∨ 9 < fs_lo sp) ∧ bound s o Z Y < 2 ^ 30) : 2 ^ 30 * (o + (-1) ^ o * ((1 - s) * q.1 + s * q.2)) < bound s o Z Y := by
    have f {Y Z} (w : Y * (rad - (-1) ^ o * δ) ≤ Z - 1 - (-1) ^ o * sn (TT^[s] y)) : (-1) ^ o * J.form s (J.chc q) ≤ form s o Z Y := by
      rw [P, form_, E]
      refine form_le is (by rw [Aim] at A; omega) hs ho (l.1.elim (by simp +contextual only [zero_mul, le_rfl, implies_true]) fun h => Nat.mul_le_mul_left _ (k9 h)) ?_ r w
      --> ⊢ |{ sg := sg, i := i, j := j, n := n0, X := { a := x0, b := x1, c := x2, d := x3, e := x4 }, G := { a := g0, b := g1, c := g2, d := g3, e := g4 } }.fb s| = (2 * ↑s - 1) * { sg := sg, i := i, j := j, n := n0, X := { a := x0, b := x1, c := x2, d := x3, e := x4 }, G := { a := g0, b := g1, c := g2, d := g3, e := g4 } }.fb s
      clear * - hs h2 h3; /-> cut : ℕ -/ interval_cases s <;> simp only [Job.fb, if_true, one_ne_zero, if_false, abs_neg, abs_of_pos h3, abs_of_neg h2] <;> ring
    have := l.2; revert this; rewrite [bound_]; clear bound_ l; rename' w => W; beta_reduce; unlet
    --> W : ↑Y / 2 ^ 32 * (fv V - (-1) ^ o * uOf y) ≤ ↑Z / 2 ^ 60 - 1 - (-1) ^ o * sn (TT^[s] y);  v : ℝ
    --> v_ : v = form s o (↑Z * fx_ulp) (↑Y / ↑(2 ^ 32));  w : ℝ
    --> w_ : w = if n0 = 0 then v else min v (form s o ((2 * if o = 0 then ss (y.1 - ↑δ) + cc (y.1 - ↑δ) * rad else cc (y.1 - ↑δ) + ss (y.1 - ↑δ) * rad) + 1.25 * rad * rad) (2 * if o = 0 then cc (y.1 - ↑δ) else ss (y.1 - ↑δ)))
    --> ⊢ fs_ceil 30 (↑(2 ^ 30) * (↑o + (w + if s = 0 then J.eta 0 else J.eta 1) / J.J0)) (2 ^ 30) < 2 ^ 30 → … < ↑(fs_ceil 30 (↑(2 ^ 30) * (↑o + (w + if s = 0 then J.eta 0 else J.eta 1) / J.J0)) (2 ^ 30))
    refine fun h => lt_of_le_of_lt ?_ (ceil_spec _ _ h)
    --> h : fs_ceil 30 (↑(2 ^ 30) * (↑o + (w + if s = 0 then J.eta 0 else J.eta 1) / J.J0)) (2 ^ 30) < 2 ^ 30
    --> ⊢ … ≤ ↑(2 ^ 30) * …
    have u : (-1) ^ o * J.form s (J.chc q) ≤ v := v_ ▸ f (by
      --> ⊢ ↑Y / ↑(2 ^ 32) * (rad - (-1) ^ o * δ) ≤ ↑Z * fx_ulp - 1 - (-1) ^ o * sn (TT^[s] y)
      clear * - ho W e δ_ rad_; rw [fx_ulp]; /-> cut : ℕ  ⊢ ↑Y / ↑(2 ^ 32) * (rad - (-1) ^ o * δ) ≤ ↑Z * 0.5 ^ 60 - 1 - (-1) ^ o * sn (TT^[s] y) -/ interval_cases o <;> cases e <;> simp only [if_true, one_ne_zero, if_false] at W <;> subst_vars <;> lin [W])
    replace u : (-1) ^ o * J.form s (J.chc q) ≤ w := by
      rw [w_]; split_ifs with c; /-> c_ : (if fs_lo sp ≤ 9 then 0 else 2 ^ 30 - bound 1 1 Z3 y3) = c✝;  x✝ : a ≠ 0 ∧ d < 2 ^ 30 ∧ (g0 = 0 ∧ g1 = 0 ∧ n0 ≠ 0 ∨ b ≤ c✝ ∧ b < 2 ^ 30 ∧ c✝ ≠ 0);  h6 : g0 = 0 ∧ g1 = 0 ∧ n0 ≠ 0 ∨ b ≤ c✝ ∧ b < 2 ^ 30 ∧ c✝ ≠ 0;  c : n0 = 0  ⊢ (-1) ^ o * J.form s (J.chc q) ≤ v -/ exact u
      --> c_ : (if fs_lo sp ≤ 9 then 0 else 2 ^ 30 - bound 1 1 Z3 y3) = c✝
      --> x✝ : a ≠ 0 ∧ d < 2 ^ 30 ∧ (g0 = 0 ∧ g1 = 0 ∧ n0 ≠ 0 ∨ b ≤ c✝ ∧ b < 2 ^ 30 ∧ c✝ ≠ 0)
      --> h6 : g0 = 0 ∧ g1 = 0 ∧ n0 ≠ 0 ∨ b ≤ c✝ ∧ b < 2 ^ 30 ∧ c✝ ≠ 0;  c : ¬n0 = 0;  h✝ : o = 0
      --> ⊢ (-1) ^ o * J.form s (J.chc q) ≤ min v (form s o (2 * (ss (y.1 - ↑δ) + cc (y.1 - ↑δ) * rad) + 1.25 * rad * rad) (2 * cc (y.1 - ↑δ)))
      all_goals
        refine le_min u (f ?_); rename_i z; clear * - ho hs is c r z
        interval_cases o <;> (try contradiction); interval_cases s <;> simp only [Nat.iterate] <;> abl [is.miss (c ∘ Nat.eq_zero_of_add_eq_zero_right), @Dir.tay (cc (y.1 - δ)) (ss (y.1 - δ)) 0 δ _ y.1 (by simp [Dir]) r]
    rw [Nat.cast_pow, Nat.cast_ofNat]; gcongr _ * (_ + ?_)
    --> ⊢ (-1) ^ o * ((1 - ↑s) * q.1 + ↑s * q.2) ≤ (w + if s = 0 then J.eta 0 else J.eta 1) / J.J0
    clear * - u D hs ho
    --> cut : ℕ
    rw [le_div_iff₀ D]; have := (J.bend_le s q q).1
    --> this : |J.bend s q| ≤ J.eta s
    --> ⊢ (-1) ^ o * ((1 - ↑s) * q.1 + ↑s * q.2) * J.J0 ≤ w + if s = 0 then J.eta 0 else J.eta 1
    interval_cases o <;> interval_cases s <;> simp only [if_true, one_ne_zero, if_false] <;> abl [u, this, J.form_eq q]
  have f1 : wv (a * 2 ^ 30) < q.1 := by rw [← a_, Nat.cast_mul, Nat.cast_sub (by omega)]; /-> ⊢ (↑(2 ^ 30) - ↑(bound 0 1 Z1 y1)) * ↑(2 ^ 30) / 2 ^ 60 < q.1 -/ abl [F 0 1 two_pos one_lt_two w1 rfl (by omega)]
  have f2 : q.2 ≤ wv (d * 2 ^ 30) := by abl [d_ ▸ F 1 0 one_lt_two two_pos w2 rfl (by omega)]
  have f0 (h : b < 2 ^ 30) : q.1 ≤ wv (b * 2 ^ 30) := by abl [b_ ▸ F 0 0 two_pos two_pos w0 rfl (by omega)]
  have f3 (h : c ≠ 0) : wv (c * 2 ^ 30) < q.2 := by
    split_ifs at c_; /-> h✝ : fs_lo sp ≤ 9;  c_ : 0 = c -/ exact absurd c_.symm h
    --> h✝ : ¬fs_lo sp ≤ 9;  c_ : 2 ^ 30 - bound 1 1 Z3 y3 = c
    rw [← c_, Nat.cast_mul, Nat.cast_sub (by omega)]; /-> ⊢ (↑(2 ^ 30) - ↑(bound 1 1 Z3 y3)) * ↑(2 ^ 30) / 2 ^ 60 < q.2 -/ abl [F 1 1 one_lt_two one_lt_two w3 rfl (by omega)]
  have l : q.1 ≤ q.2 := h6.elim (fun ⟨u, v, w⟩ => not_lt.1 fun c => by
    --> c_ : (if fs_lo sp ≤ 9 then 0 else 2 ^ 30 - bound 1 1 Z3 y3) = c✝
    --> x✝¹ : a ≠ 0 ∧ d < 2 ^ 30 ∧ (g0 = 0 ∧ g1 = 0 ∧ n0 ≠ 0 ∨ b ≤ c✝ ∧ b < 2 ^ 30 ∧ c✝ ≠ 0)
    --> h6 : g0 = 0 ∧ g1 = 0 ∧ n0 ≠ 0 ∨ b ≤ c✝ ∧ b < 2 ^ 30 ∧ c✝ ≠ 0
    --> f3 : c✝ ≠ 0 → ↑(c✝ * 2 ^ 30) / 2 ^ 60 < q.2;  x✝ : g0 = 0 ∧ g1 = 0 ∧ n0 ≠ 0;  u : g0 = 0;  v : g1 = 0
    --> w : n0 ≠ 0;  c : q.2 < q.1  ⊢ False
    have := congrArg Prod.snd P
    --> this : (J.chc q).2 = (xx n0 y.1, 2 * ss y.1 - (1 + sn y)).2
    simp only [Job.chc, Pol.clamp, cl, Set.projIcc_of_le_left _ (sub_neg.2 c).le, E, u, v, fv_zero] at this
    --> this : 0 + 0 * q.2 + fv g2 * (q.2 - q.1) + 0 * (fv g3 * ↑(Set.projIcc 0 1 cl._proof_1 q.2) + fv g4 * 0) = 2 * ss y.1 - (1 + sn y)
    lin [this, is.miss (by omega), mul_lt_mul_of_pos_left c ((cut ⟨u, v⟩).trans_le' (by positivity))])
    fun h => (f0 h.2.1).trans ((wv_le (Nat.mul_le_mul_right _ h.1)).trans (f3 h.2.2).le)
  clear * - l f0 f1 f2 f3 h5
  --> cut : ℕ
  refine ⟨⟨⟨f1, ?_⟩, ?_, f2⟩, l⟩
  --> ⊢ q.1 ≤ ↑(min b d * 2 ^ 30) / 2 ^ 60
  · rw [min_def]; split; /-> h✝ : b ≤ d  ⊢ q.1 ≤ ↑(b * 2 ^ 30) / 2 ^ 60 -/ exacts [f0 (by omega), l.trans f2]
  --> ⊢ ↑(max a c * 2 ^ 30) / 2 ^ 60 < q.2
  rw [max_def']; split; /-> h✝ : c ≤ a  ⊢ ↑(a * 2 ^ 30) / 2 ^ 60 < q.2 -/ exacts [f1.trans_le l, f3 (by omega)]

theorem job_spec (v : fs_valid w = 1) (l : sg ≤ 1) (pos : 0 ≤ lam) : Bet (fun d => fs_job d lam lg sg w) (lam * (sgn sg * (mass (4 * w)).toReal)) := by
  hoist fs_job
  --> n : ℕ;  n_ : n = fs_len w;  mode : ℕ;  mode_ : mode = fu_mode w % 67108864;  span : ℕ → ℕ
  --> span_ : span = fun Ij => fs_at (fw_add (4 * w) (Ij % 2)) (Ij / 2);  top : ℕ → ℕ
  --> top_ : top = fun Ij => if fs_lo (span Ij) < 2147483648 ∧ 2147483648 ≤ fs_hi (span Ij) then 1 else 0
  --> letter : ℕ → ℕ
  --> letter_ : letter = fun Ij => have Ip := fw_sub (fw_add (2 * Ij) 2) (Ij % 2); have Id := if Ij < 2 then 2 else 18446744073709551614; if top Ip = 0 then fs_hi (span Ip) else if fw_add (fs_hi (span (fw_add Ip Id))) (fs_hi (span (fw_add (fw_add Ip Id) Id)) / 2147483648) % 2 = 1 then 2147483648 else 2147483639
  --> steps : ℕ;  steps_ : steps = fw_add 6 (mode / 1024 % 4 * 7);  W : ℕ → ℕ
  --> W_ : W = fun Ij => fs_job.H n span letter (fw_sub (fw_sub (fw_add (4 * n * steps) (2 * n)) 1) Ij)
  --> turned : ℕ → ℕ → ℕ
  --> turned_ : turned = fun Ig Ij => W (fw_add (if Ig % 4 < 2 then fw_sub Ij (Ij % 2) else fw_shl (fw_sub (fw_sub n 1) (Ij / 2)) 1) (fw_add Ij Ig % 2))
  --> width : ℕ → ℕ
  --> width_ : width = fun Ij => fw_max (fw_add (fw_add (W (2 * Ij)) (W (fw_add (2 * Ij) 1))) 1) 0
  --> mark : ℕ;  mark_ : mark = fu_mark w;  cut : ℕ
  --> cut_ : cut = fw_add (if mode < 524288 ∧ mark % 2 = 1 ∧ width (mark / 2) / 16 < fs_job.best span width (fw_sub n 1) / 256 ∧ (fw_add mark 1 < 2 * n ∨ fs_hi (span (2 * mark)) ≤ 1073741824) then 1 else 0) (mode / 16) % 2
  --> sect : ℕ
  --> sect_ : sect = if 524288 ≤ mode then fw_sub (min (mode / 524288) n) 1 else if cut = 1 then min (mark / 2) (fw_sub n 1) else fs_job.best span width (fw_sub n 1) % 256
  --> plus : ℕ
  --> plus_ : plus = if 1073741824 < fs_hi (span (fw_add (4 * sect) 2)) ∧ fs_hi (span (fw_add (4 * sect) 2)) < 2147483648 then 1 else 0
  --> img : ℕ
  --> img_ : img = if 524288 ≤ mode then mode / 131072 % 4 else if cut = 1 then if plus = 1 ∨ sect = 0 then 3 else 0 else fw_add plus (if sect = 0 ∨ fw_add sect 1 < n ∧ (mark > fw_add (2 * sect) 1 ∨ mark = fw_add (2 * sect) 1 ∧ plus = 1) then 2 else 0)
  --> at : ℕ;  at_ : «at» = if img < 2 then sect else fw_sub (fw_sub n 1) sect;  corner : ℕ → ℕ;  i : ℕ
  --> i_ : i = 4 * w + img % 4;  V : ℕ → ℕ;  V_ : V = fun j => turned i j;  Z : ℕ → ℕ
  --> Z_ : Z = fun j => if j < 2 ∨ 2 * n ≤ j then 2 ^ 61 else fs_height (fs_hi (fs_at (if j % 2 = 0 then i else fs_opp i) (2 * (j / 2)))) (V (j - 2)) (V j)
  --> L : ℕ → ℕ
  --> L_ : L = fun j => fs_flight (if j % 2 = 0 then i else fs_opp i) (j / 2) (V j) (V (fs_opp j)) (Z j) (Z (j + 2))
  --> bad : ℕ;  bad_ : bad = ∑ j ∈ Finset.range (2 * n), (1 - L j);  sp : ℕ
  --> sp_ : sp = fs_at i (2 * «at» + 1)  ⊢ (long)
  rename' «at» => j
  --> j : ℕ;  at_ : j = if img < 2 then sect else fw_sub (fw_sub n 1) sect;  sp_ : sp = fs_at i (2 * j + 1)
  --> ⊢ (long)
  clear * - v l pos n_ i_ Z_ L_ bad_ sp_
  obtain rfl : w = i / 4 := by omega
  subst n_ sp_
  --> Z_ : Z = fun j => if j < 2 ∨ 2 * NN i ≤ j then 2 ^ 61 else …
  --> bad_ : bad = ∑ j ∈ Finset.range (2 * NN i), (1 - L j)  ⊢ (long)
  rw [Valid.mass_eq v (by omega)]
  refine .ite (fun _ => .lose) fun h => ?_
  --> h : ¬(bad ≠ 0 ∨ NN i ≤ j ∨ j = 0)  ⊢ (long)
  push Not at h
  --> h : bad = 0 ∧ j < NN i ∧ j ≠ 0  ⊢ (long)
  have H : Hull i V Z L := ⟨v, Z_, L_, bad_ ▸ h.1⟩
  have W w x o on := have f t c := H.wedge (o := t) (x := x) o on c (fs_job.past.eq_def Z L) (fs_job.next.eq_def _ Z L) h.2.1 w
    And.intro (f 0 two_pos) (f 1 one_lt_two)
  --> W : fs_at i (2 * j + 1) ≠ 6442450944 → ∀ (x : Ray), Ok x → On i x → Wedge (TT^[j] x) 0 (V (2 * j + 0)) (Z (2 * j + 0)) (Z (2 * (j + 1) + 0)) (fs_job.past Z L (2 * j + 0)) (fs_job.next (NN i) Z L (2 * (NN i - 1 - j) + 0)) ∧ Wedge (TT^[j] x) 1 (V (2 * j + 1)) (Z (2 * j + 1)) (Z (2 * (j + 1) + 1)) (fs_job.past Z L (2 * j + 1)) (fs_job.next (NN i) Z L (2 * (NN i - 1 - j) + 1))
  --> ⊢ (long)
  refine .ite (fun c => .one ?_) fun _ => .ite (fun c => fit_spec ⟨l, v, h.2.2, h.2.1⟩ c pos (W fun e => by simp [e, fs_lo, fs_hi] at c)) fun _ => .lose
  --> c : fx_ngp (fx_add (V (2 * j)) (V (2 * j + 1))) ≠ 0 ∧ fs_at i (2 * j + 1) ≠ 6442450944
  --> ⊢ lam * (sgn sg * (mass i).toReal) = 0
  rw [H.1.mass_rat h.2.2 h.2.1, lintegral_eq_zero_of_ae_eq_zero (ae_abs_snd_lt.mono fun y o => ENNReal.ofReal_eq_zero.2 (not_lt.1 fun p => c.1 ?_))]
  --> ⊢ lam * (sgn sg * (ENNReal.ofReal (π * r) * 0).toReal) = 0
  · simp
  --> y : Ray;  o : |y.2| < r;  p : 0 < rat (pst i j y) (fut i j True y)
  --> ⊢ fx_ngp (fx_add (V (2 * j)) (V (2 * j + 1))) = 0
  obtain ⟨x, o, on, -⟩ := on_of_rat o h.2.2 h.2.1 p.ne'
  --> x : Ray;  o : Ok x;  on : On i x
  have e : 0 ≤ fv (V (2 * j)) - _ := (W c.2 x o on).1.1
  --> e : 0 ≤ fv (V (2 * j)) - (-1) ^ 0 * uOf (TT^[j] x)
  rw [← Nat.cast_eq_zero (R := ℝ), cast_fx_ngp, max_eq_right (by abl [e, (W c.2 x o on).2.1]), mul_zero]
end Fine
end L
end
end

section -- L.Fine.Main
/-! # T6: the bet on the sum over dropped words. -/

set_option autoImplicit false
set_option maxHeartbeats 200000

noncomputable section
namespace L.Fine
open Numerics Fx Finset Chance

variable {n v sg lg : ℕ} {lam : ℝ}

theorem Bet.stripes {f : ℕ → Draw → ℝ} {c : ℕ → ℝ} (h : ∀ i < n, Bet (f i) (c i)) :
    Bet (fun d => ∏ t ∈ range (min n 64), ∏ k ∈ range ((n + 63 - t) / 64), f (64 * k + t) (part (part d t) k)) (∑ i ∈ range n, c i) := by
  refine (prod fun t _ => prod fun k _ => h (64 * k + t) (by omega)).mono (le_of_eq ?_)
  --> ⊢ ∑ i ∈ range n, c i = ∑ i ∈ range (min n 64), ∑ i_1 ∈ range ((n + 63 - i) / 64), c (64 * i_1 + i)
  rw [sum_sigma']
  --> ⊢ ∑ i ∈ range n, c i = ∑ x ∈ (range (min n 64)).sigma fun i => range ((n + 63 - i) / 64), c (64 * x.snd + x.fst)
  refine sum_nbij' (fun i => ⟨i % 64, i / 64⟩) (fun q => 64 * q.2 + q.1) ?_ ?_ ?_ ?_ ?_ <;> simp [Nat.div_add_mod, Sigma.ext_iff] <;> omega

theorem images_spec (V : fs_valid v = 1) (l : sg ≤ 1) (pos : 0 ≤ lam) :
    Bet (fs_images · lam lg sg v) (lam * (sgn sg * ∑ g ∈ range 4, (wt (occ (4 * v + g) 0)).toReal)) := by
  hoist fs_images
  --> m : ℕ;  m_ : m = ∑ g ∈ range 4, if fs_on (4 * v + g) = 1 then 1 else 0;  n : ℕ;  n_ : n = fs_parts v
  --> ⊢ Bet (fun d => if m = 0 then 1 else if fs_sound v = 1 then ∏ t ∈ range (min n 64), ∏ k ∈ range ((n + 63 - t) / 64), fs_job (part (part d t) k) (lam * ↑m) (lg + ub_nat m - ub_one) sg (fs_part v (64 * k + t)) else 0) …
  rw [show ∑ g ∈ range 4, _ = m * (mass (4 * v)).toReal by
    rw [m_, Nat.cast_sum, sum_mul]; refine sum_congr rfl fun g c => ?_
    --> g : ℕ;  c : g ∈ range 4
    --> ⊢ (wt (occ (4 * v + g) 0)).toReal = ↑(if fs_on (4 * v + g) = 1 then 1 else 0) * (mass (4 * v)).toReal
    rw [wt_occ, (valid_four V).mass_eq (i := 4 * v) (by have := mem_range.1 c; omega)]; split <;> simp, n_]
  --> ⊢ Bet (fun d => if m = 0 then 1 else if fs_sound v = 1 then ∏ t ∈ range (min (fs_parts v) 64), ∏ k ∈ range ((fs_parts v + 63 - t) / 64), … else 0) (lam * (sgn sg * (↑m * (mass (4 * v)).toReal)))
  refine .ite (fun h => .one (by simp [h])) fun _ => .ite (fun h => ?_) fun _ => .lose
  --> x✝ : ¬m = 0;  h : fs_sound v = 1  ⊢ Bet (fun d => …) …
  obtain ⟨a, b⟩ := mass_parts h
  --> a : ∀ k < fs_parts v, fs_valid (fs_part v k) = 1
  --> b : mass (4 * v) = ∑ k ∈ range (fs_parts v), mass (4 * fs_part v k)
  refine (Bet.stripes fun k c => job_spec (a k c) l (mul_nonneg pos (nn m))).mono (le_of_eq ?_)
  --> ⊢ lam * … = ∑ i ∈ range (fs_parts v), lam * ↑m * (sgn sg * (mass (4 * fs_part v i)).toReal)
  rw [b, ENNReal.toReal_sum fun k c => (valid_four (a k (mem_range.1 c))).finite, ← mul_sum, ← mul_sum]; /-> ⊢ lam * (sgn sg * (↑m * ∑ a ∈ range (fs_parts v), (mass (4 * fs_part v a)).toReal)) = lam * ↑m * (sgn sg * ∑ i ∈ range (fs_parts v), (mass (4 * fs_part v i)).toReal) -/ ring

def net (i : ℕ) : ℝ := (wt (occ i 0)).toReal - ∑ r ∈ range (fs_negs (i / 4)), (wt (uni i r)).toReal

theorem owner_spec (H : FineNum_facts) (pos : 0 ≤ lam) (h : v < fs_count) : Bet (fs_owner · lam lg v) (lam * (ct_sgn * ∑ g ∈ range 4, net (4 * v + g))) := by
  obtain ⟨a, -, -, b⟩ := H.1 v h
  --> a : fs_valid v = 1;  b : ∀ r < fs_negs v, fs_valid (fs_minus v + r) = 1
  refine (Bet.prod fun c _ => .prod fun r (l : r < if c = 0 then 1 else fs_negs v) => images_spec (v := if c = 0 then v else fs_minus v + r)
    (sg := (min ct_side 1 + c) % 2) (by split_ifs at l ⊢; exacts [a, b r l]) (by omega) pos).mono (le_of_eq ?_)
  --> ⊢ lam * … = ∑ i ∈ range 2, ∑ i_1 ∈ range (if i = 0 then 1 else fs_negs v), lam * (sgn ((min ct_side 1 + i) % 2) * ∑ g ∈ range 4, (wt (occ ((4 * if i = 0 then v else fs_minus v + i_1) + g) 0)).toReal)
  simp only [sum_range_succ, net, uni, fs_union, wt_occ, ct_sgn]
  cases ct_side <;> simp [sgn, Nat.mul_add_div, ← mul_sum, sum_add_distrib] <;> ring

/-- **T6**. -/
theorem bet_spec (H : FineNum_facts) (pos : 0 ≤ lam) (lg : ℕ) : Bet (fs_bet · lam lg) (lam * (ct_sgn * ∑' w, {w | Comb.Dropped w}.indicator trueVal w)) := by
  have n := H.2.1.1
  --> n : 2 ≤ fs_count
  have B c (_ : c < 3) : Bet (fun d => if c < 2 then _ else _) (if c < 2 then _ else _) := .ite (fun h => (owner_spec (lg := lg) H pos (h.trans_le n)).mono (if_pos h).le)
    fun h => (Bet.stripes (n := fs_count - 2) fun i _ => owner_spec (lg := lg) (v := 2 + i) H pos (by omega)).mono (if_neg h).le
  --> B : ∀ c < 3, Bet (fun d => if c < 2 then fs_owner d lam lg c else ∏ t ∈ range (min (fs_count - 2) 64), ∏ k ∈ range ((fs_count - 2 + 63 - t) / 64), fs_owner (part (part d t) k) lam lg (2 + (64 * k + t))) (if c < 2 then lam * (ct_sgn * ∑ g ∈ range 4, net (4 * c + g)) else ∑ i ∈ range (fs_count - 2), lam * (ct_sgn * ∑ g ∈ range 4, net (4 * (2 + i) + g)))
  refine .shift ((Bet.prod B).mono ?_)
  --> ⊢ lam * … - lam * ∑ w ∈ range fs_count, uv (fs_overlap w) ≤ ∑ i ∈ range 3, if i < 2 then lam * (ct_sgn * ∑ g ∈ range 4, net (4 * i + g)) else ∑ i ∈ range (fs_count - 2), lam * (ct_sgn * ∑ g ∈ range 4, net (4 * (2 + i) + g))
  rw [sum_range_succ _ 2, sum_ite_of_true (by simp), if_neg (by simp), ← sum_range_add fun v => lam * (ct_sgn * ∑ g ∈ range 4, net (4 * v + g)), Nat.add_sub_cancel' n,
    ← mul_sum, ← mul_sum, ← sum_four, ← mul_sub]
  --> ⊢ lam * (ct_sgn * … - …) ≤ lam * (ct_sgn * ∑ i ∈ range (4 * fs_count), net i)
  gcongr
  --> ⊢ … - … ≤ ct_sgn * ∑ i ∈ range (4 * fs_count), net i
  have D : wt drops = .ofReal (∑' w, {w | Comb.Dropped w}.indicator trueVal w) := by
    rw [← _root_.tsum_subtype, ENNReal.ofReal_tsum_of_nonneg (fun _ => trueVal_nonneg _) (summable_trueVal.subtype _)]
    --> ⊢ wt drops = ∑' (n : { x // x ∈ {w | Comb.Dropped w} }), ENNReal.ofReal (trueVal ↑n)
    exact tsum_eq_tsum_of_ne_zero_bij (fun w => ⟨(w, 0), rfl, w.1.2, (ENNReal.ofReal_ne_zero_iff.1 w.2).ne'⟩) (fun _ _ h => Subtype.ext (Subtype.ext (congrArg (·.1.1) h)))
      (fun q h => ⟨⟨⟨q.1.1, q.2.2.1⟩, h⟩, Subtype.ext (Prod.ext rfl q.2.1.symm)⟩) fun _ => rfl
  have p : 0 ≤ ∑' w, {w | Comb.Dropped w}.indicator trueVal w := tsum_nonneg (Set.indicator_nonneg fun _ _ => trueVal_nonneg _)
  have F {i} (v : Valid i) s : wt (occ i s) = .ofReal (wt (occ i s)).toReal := by rw [wt_occ]; /-> ⊢ (if fs_on i = 1 then mass i else 0) = ENNReal.ofReal (if fs_on i = 1 then mass i else 0).toReal -/ split <;> simp [v.finite]
  have U := And.intro (upper H) (lower H)
  --> U : (ct_side ≠ 0 → wt drops + ∑ i ∈ range (4 * fs_count), ∑ r ∈ range (fs_negs (i / 4)), wt (uni i r) ≤ ∑ i ∈ range (4 * fs_count), wt (occ i 0)) ∧ (ct_side = 0 → ∑ i ∈ range (4 * fs_count), wt (occ i 0) ≤ wt drops + ∑ v ∈ range fs_count, Ub (fs_overlap v) + ∑ i ∈ range (4 * fs_count), ∑ r ∈ range (fs_negs (i / 4)), wt (uni i r))
  rw [D, sum_congr rfl fun i c => F (valid H (mem_range.1 c)) 0, sum_congr rfl fun i c => sum_congr (f := fun r => wt (uni i r)) rfl fun r d =>
    F (valid_four ((H.1 (i / 4) (Nat.div_lt_of_lt_mul (mem_range.1 c))).2.2.2 r (mem_range.1 d)) (by unfold fs_union; omega)) _] at U
  generalize (∑' w : Word, _ : ℝ) = x at U p
  --> x : ℝ;  p : 0 ≤ x
  --> ⊢ ct_sgn * x - ∑ w ∈ range fs_count, uv (fs_overlap w) ≤ ct_sgn * ∑ i ∈ range (4 * fs_count), net i
  simp (disch := intros; positivity) only [Ub, ← uni.eq_1, ← ENNReal.ofReal_sum_of_nonneg, ← ENNReal.ofReal_add, ENNReal.ofReal_le_ofReal_iff] at U
  --> U : (ct_side ≠ 0 → x + ∑ i ∈ range (4 * fs_count), ∑ i_1 ∈ range (fs_negs (i / 4)), (wt (uni i i_1)).toReal ≤ ∑ i ∈ range (4 * fs_count), (wt (occ i 0)).toReal) ∧ (ct_side = 0 → ∑ i ∈ range (4 * fs_count), (wt (occ i 0)).toReal ≤ x + ∑ i ∈ range fs_count, uv (fs_overlap i) + ∑ i ∈ range (4 * fs_count), ∑ i_1 ∈ range (fs_negs (i / 4)), (wt (uni i i_1)).toReal)
  simp only [net, sum_sub_distrib, ct_sgn]
  --> ⊢ (if ct_side = 0 then -1 else 1) * x - … ≤ (if ct_side = 0 then -1 else 1) * (∑ x ∈ range (4 * fs_count), (wt (occ x 0)).toReal - ∑ x ∈ range (4 * fs_count), ∑ r ∈ range (fs_negs (x / 4)), (wt (uni x r)).toReal)
  split_ifs with c
  --> c : ct_side = 0  ⊢ -1 * x - … ≤ -1 * …
  exacts [by lin [U.2 c], by lin [U.1 c, show 0 ≤ ∑ v ∈ range fs_count, uv (fs_overlap v) by positivity]]
end Fine
end L
end
end

section -- L.Grid.Pair
/-! # Rounding errors of pairs of words. -/

set_option autoImplicit false
set_option maxHeartbeats 100000

noncomputable section
namespace L.Grid
open Numerics Fx Real

theorem div_nat (x : ℝ) (n : ℕ) : x / n = x * (n : ℝ)⁻¹ := div_eq_mul_inv ..

/-- Linear arithmetic with bounds on absolute values. -/
scoped macro "absl" "[" hs:term,* "]" : tactic => do
  `(tactic| (have H := $(← hs.getElems.foldlM (fun a h => `(And.intro $h $a)) (← `(trivial)))
             try simp only [abs_le, div_nat] at H ⊢
             and_intros <;> linarith only [H]))

def eps (P : ℕ) : ℝ := 1 / 2 ^ gp_bits P

/-- The weight of the second word. -/
def wt (P : ℕ) : ℝ := 1 / gp_q P

abbrev Two (P : ℕ) : Prop := P = 1 ∨ P = 2

variable {P Q a aT b bT h t n m v d : ℕ} {x y z X Y S C : ℝ}

theorem abs_mul_le (h : |x| ≤ X) (k : |y| ≤ Y) : |x * y| ≤ X * Y := norm_mul_le_of_le (α := ℝ) h k

theorem abs_scale (h : 0 ≤ x) (k : |y| ≤ Y) : |x * y| ≤ x * Y := abs_mul_le (abs_of_nonneg h).le k

theorem abs_near (h : |x - y| ≤ X) (k : |y| ≤ Y) : |x| ≤ Y + X := by absl [h, k]

theorem abs_trans (h : |x - y| ≤ X) (k : |y - z| ≤ Y) : |x - z| ≤ X + Y := (abs_sub_le ..).trans (add_le_add h k)

theorem abs_symm (h : |x - y| ≤ X) : |y - x| ≤ X := abs_sub_comm x y ▸ h

theorem real_le (h : a ≤ b) : (a : ℝ) ≤ b := Nat.cast_le.2 h

theorem mag_le (h : fx_mag a ≤ n) : |fv a| ≤ n / 2 ^ 60 := by linarith only [real_le h, cast_fx_mag a]

theorem mag_pow (h : fx_mag a ≤ 2 ^ n) : |fv a| ≤ 2 ^ n / 2 ^ 60 := mod_cast mag_le h

theorem eps_pos (P : ℕ) : 0 < eps P := by unfold eps; /-> ⊢ 0 < 1 / 2 ^ gp_bits P -/ positivity

theorem eps_zero : eps 0 = 1 / 2 ^ 59 := rfl

theorem eps_le (P : ℕ) : eps P ≤ 1 / 2 ^ 59 := by unfold eps gp_bits; /-> ⊢ (1 / 2 ^ if P = 0 then 59 else if P = 1 then 79 else if P = 3 then 155 else 109) ≤ 1 / 2 ^ 59 -/ split_ifs <;> norm_num

theorem eps_anti (h : Q ≤ P) (k : P ≤ 3) : eps P ≤ eps Q := by
  interval_cases P <;> interval_cases Q <;> norm_num [eps, gp_bits]

theorem uv_gp_shl : uv (gp_shl a n) = uv a * 2 ^ n := by rw [gp_shl, mul_comm, uv_shl]

theorem uv_below (h : n ≤ 200) : uv (ub_one - 2 ^ 16 * n) = 1 / 2 ^ n := by
  rw [eq_div_iff (by positivity), ← uv_gp_shl, gp_shl, Nat.sub_add_cancel (by rw [ub_one_eq]; omega), uv_one]

theorem uv_eps : uv (gp_eps P) = eps P := by rw [gp_eps, eps, uv_below]; unfold gp_bits; /-> ⊢ (if P = 0 then 59 else if P = 1 then 79 else if P = 3 then 155 else 109) ≤ 200 -/ split_ifs <;> omega

theorem wt_pos (P : ℕ) : 0 < wt P := by unfold wt gp_q; /-> ⊢ 0 < 1 / ↑(if P = 1 then 2 ^ 22 else 2 ^ 52) -/ split_ifs <;> norm_num

theorem Two.eps (hP : Two P) : eps P = wt P / 2 ^ 57 := by obtain rfl | rfl := hP <;> norm_num [Grid.eps, wt, gp_q, gp_bits]

theorem Two.val (hP : Two P) : gp_val P h t = fv h + wt P * fv t := by rw [gp_val, if_neg (by omega), wt]; /-> ⊢ fv h + fv t / ↑(gp_q P) = fv h + 1 / ↑(gp_q P) * fv t -/ ring

theorem low_le (P : ℕ) (h : |x| ≤ X) : |wt P * x| ≤ wt P * X := abs_scale (wt_pos P).le h

theorem wt_mul (P : ℕ) : wt P * (x * gp_q P) = x := by unfold wt gp_q; /-> ⊢ 1 / ↑(if P = 1 then 2 ^ 22 else 2 ^ 52) * (x * ↑(if P = 1 then 2 ^ 22 else 2 ^ 52)) = x -/ split_ifs <;> field

theorem fv_hi (P t : ℕ) : |fv (gp_hi P t) - wt P * fv t| ≤ 1 / 2 ^ 60 := by
  rw [gp_hi, wt, gp_q, one_div_mul_eq_div]; /-> ⊢ |fv (if P = 1 then fx_divn t (2 ^ 22) else fx_divn t (2 ^ 52)) - fv t / ↑(if P = 1 then 2 ^ 22 else 2 ^ 52)| ≤ 1 / 2 ^ 60 -/ split_ifs <;> exact fv_divn ..

theorem cast_low (a b : ℕ) : fv (fx_low a b) = fx_low a b / 2 ^ 60 := fv_small ((fi_mul a b).2.trans (by decide))

theorem fv_dn (P a b : ℕ) : |wt P * fv (gp_dn P (fx_low a b)) - fv (fx_low a b) / 2 ^ 60| ≤ wt P / 2 ^ 60 := by
  have := cast_ndiv (fx_low a b) (if P = 1 then 2 ^ 38 else 2 ^ 8)
  --> this : ↑(fx_low a b) / ↑(if P = 1 then 2 ^ 38 else 2 ^ 8) - 1 < ↑(fx_low a b / if P = 1 then 2 ^ 38 else 2 ^ 8) ∧ ↑(fx_low a b / if P = 1 then 2 ^ 38 else 2 ^ 8) ≤ ↑(fx_low a b) / ↑(if P = 1 then 2 ^ 38 else 2 ^ 8)
  rw [gp_dn, ← apply_ite, fv_small ((Nat.div_le_self ..).trans_lt ((fi_mul a b).2.trans (by decide))), cast_low, wt, gp_q]
  --> ⊢ |1 / ↑(if P = 1 then 2 ^ 22 else 2 ^ 52) * (↑(fx_low a b / if P = 1 then 2 ^ 38 else 2 ^ 8) / 2 ^ 60) - ↑(fx_low a b) / 2 ^ 60 / 2 ^ 60| ≤ 1 / ↑(if P = 1 then 2 ^ 22 else 2 ^ 52) / 2 ^ 60
  split_ifs at this ⊢ <;> push_cast at this ⊢ <;> absl [this]

theorem gp_in_eq : gp_in a n = a := by simp [gp_in]

theorem fv_gp_muln : fv (gp_muln a n) = fv a * n := by
  simp only [gp_muln, fx_lt_eq_zero, fv_zero]; split_ifs with H
  --> H : 0 ≤ fv a  ⊢ fv (fx_nat (fx_mag a * n)) = fv a * ↑n
  · simp [abs_of_nonneg H]; /-> ⊢ 2 ^ 60 * fv a * ↑n / 2 ^ 60 = fv a * ↑n -/ ring
  --> H : ¬0 ≤ fv a  ⊢ fv (fx_diff 0 (fx_mag a * n)) = fv a * ↑n
  · simp [abs_of_neg (not_le.1 H)]; ring

theorem fv_up : fv (gp_up P h) = fv h * gp_q P := by
  have key {k c : ℕ} (H : h ≤ fw_M ∧ fw_add h c < 2 * c) (hk : k = 22 ∧ c = 2 ^ 40 ∨ k = 52 ∧ c = 2 ^ 11) :
      fv (fw_shl h k) = fv h * (2 ^ k : ℕ) := by
    obtain ⟨r, _⟩ := rep_fi H.1
    --> r : Fx.Rep h (fi h);  right✝ : -2 ^ 63 ≤ fi h ∧ fi h < 2 ^ 63
    have := r.range H.2
    --> this : 0 ≤ fi h + ↑c ∧ fi h + ↑c < ↑(2 * c)
    rw [fv_eq, fv_eq, (r.shl k (by omega)).fi_eq (by obtain ⟨rfl, _⟩ | ⟨rfl, _⟩ := hk <;> omega)]; push_cast; /-> ⊢ ↑(fi h) * 2 ^ k / 2 ^ 60 = ↑(fi h) / 2 ^ 60 * 2 ^ k -/ ring
  rw [gp_up]; split_ifs with H K
  --> H : P = 1 ∧ h ≤ fw_M ∧ fw_add h (2 ^ 40) < 2 ^ 41  ⊢ fv (fw_shl h 22) = fv h * ↑(gp_q P)
  · rw [gp_q, if_pos H.1, key H.2 (by decide)]
  --> H : ¬(P = 1 ∧ h ≤ fw_M ∧ fw_add h (2 ^ 40) < 2 ^ 41)
  --> K : P ≠ 1 ∧ h ≤ fw_M ∧ fw_add h (2 ^ 11) < 2 ^ 12  ⊢ fv (fw_shl h 52) = fv h * ↑(gp_q P)
  · rw [gp_q, if_neg K.1, key K.2 (by decide)]
  --> H : ¬(P = 1 ∧ h ≤ fw_M ∧ fw_add h (2 ^ 40) < 2 ^ 41)
  --> K : ¬(P ≠ 1 ∧ h ≤ fw_M ∧ fw_add h (2 ^ 11) < 2 ^ 12)
  --> ⊢ fv (fx_muln (h + fw_fail) (gp_q P)) = fv h * ↑(gp_q P)
  · simp

theorem fv_wide (P h t : ℕ) : wt P * fv (gp_wide P h t) = fv h + wt P * fv t := by
  rw [gp_wide, fv_add, fv_up, mul_add, wt_mul, add_comm]

theorem Two.slow (hP : Two P) (h : ℕ) (hx : |x| ≤ n) : |gp_val P h (gp_slow P h x n) - x| ≤ Grid.eps P / 16 := by
  have := low_le P (fv_round (x := (x - fv h) * gp_q P) (n := 112 + (fx_mag h + n)) ?_)
  --> this : |wt P * (fv (fx_round ((x - fv h) * ↑(gp_q P)) (112 + (fx_mag h + n))) - (x - fv h) * ↑(gp_q P))| ≤ wt P * (0.5 / 2 ^ 60)
  · rw [mul_sub, wt_mul, ← gp_slow] at this
    --> this : |wt P * fv (gp_slow P h x n) - (x - fv h)| ≤ wt P * (0.5 / 2 ^ 60)
    rw [hP.val, hP.eps]; /-> ⊢ |fv h + wt P * fv (gp_slow P h x n) - x| ≤ wt P / 2 ^ 57 / 16 -/ absl [this]
  --> ⊢ 2 ^ 60 * |(x - fv h) * ↑(gp_q P)| ≤ 2 ^ (112 + (fx_mag h + n))
  have q : (gp_q P : ℝ) ≤ 2 ^ 52 := by unfold gp_q; /-> ⊢ ↑(if P = 1 then 2 ^ 22 else 2 ^ 52) ≤ 2 ^ 52 -/ split_ifs <;> norm_num
  have := real_le (fx_mag h + n).lt_two_pow_self.le
  --> this : ↑(fx_mag h + n) ≤ ↑(2 ^ (fx_mag h + n))
  push_cast [cast_fx_mag] at this
  --> this : 2 ^ 60 * |fv h| + ↑n ≤ 2 ^ (fx_mag h + n)
  grw [abs_mul, Nat.abs_cast, q, abs_sub, hx, pow_add 2 112]
  --> ⊢ 2 ^ 60 * ((↑n + |fv h|) * 2 ^ 52) ≤ 2 ^ 112 * 2 ^ (fx_mag h + n)
  linarith only [this, abs_nonneg (fv h)]

theorem abs_le_top (P h t : ℕ) : |gp_val P h t| ≤ gp_top P h t / 2 ^ 60 := by
  rw [gp_val, gp_top, ← one_div_mul_eq_div, ← wt]; split_ifs
  --> h✝ : P = 0  ⊢ |fv h| ≤ ↑(fx_mag h) / 2 ^ 60
  · exact mag_le le_rfl
  --> h✝ : ¬P = 0  ⊢ |fv h + wt P * fv t| ≤ ↑(fx_mag h + (fx_mag (gp_hi P t) + 1)) / 2 ^ 60
  push_cast; /-> ⊢ |fv h + wt P * fv t| ≤ (↑(fx_mag h) + (↑(fx_mag (gp_hi P t)) + 1)) / 2 ^ 60 -/ absl [mag_le (le_refl (fx_mag h)), mag_le (le_refl (fx_mag (gp_hi P t))), fv_hi P t]

theorem abs_le_top' : |gp_val P h t| ≤ gp_top P h t := (abs_le_top ..).trans (div_le_self (by positivity) (by norm_num))

theorem abs_le_size (hP : P ≤ 2) (H : gp_size P h t < 2 ^ 60) : |gp_val P h t| ≤ (gp_size P h t + 1) * eps P := by
  have k a n := (cast_ndiv (fx_mag a) n).1
  --> k : ∀ (a n : ℕ), ↑(fx_mag a) / ↑n - 1 < ↑(fx_mag a / n)
  simp only [cast_fx_mag] at k
  --> k : ∀ (a n : ℕ), 2 ^ 60 * |fv a| / ↑n - 1 < ↑(fx_mag a / n)
  obtain rfl | hP : P = 0 ∨ Two P := by unfold Two; /-> ⊢ P = 0 ∨ P = 1 ∨ P = 2 -/ omega
  --> ⊢ |gp_val 0 h t| ≤ (↑(gp_size 0 h t) + 1) * eps 0
  · rw [gp_val, gp_size, eps_zero, if_pos rfl, if_pos rfl]; grw [← k]; push_cast; /-> ⊢ |fv h| ≤ (2 ^ 60 * |fv h| / 2 - 1 + 1) * (1 / 2 ^ 59) -/ linarith only
  rw [gp_size, if_neg (by omega)] at H ⊢
  --> H : (if fx_mag h < if P = 1 then 2 ^ 39 else 512 then fx_mag (gp_wide P h t) / 8 else 2 ^ 60) < 2 ^ 60
  --> ⊢ |gp_val P h t| ≤ (↑(if fx_mag h < if P = 1 then 2 ^ 39 else 512 then fx_mag (gp_wide P h t) / 8 else 2 ^ 60) + 1) * eps P
  rw [if_pos (not_not.1 fun h => H.ne (if_neg h)), hP.val, ← fv_wide, hP.eps, abs_mul, abs_of_pos (wt_pos P)]
  --> ⊢ wt P * |fv (gp_wide P h t)| ≤ (↑(fx_mag (gp_wide P h t) / 8) + 1) * (wt P / 2 ^ 57)
  have := wt_pos P
  --> this : 0 < wt P
  grw [← k]; push_cast; /-> ⊢ wt P * |fv (gp_wide P h t)| ≤ (2 ^ 60 * |fv (gp_wide P h t)| / 8 - 1 + 1) * (wt P / 2 ^ 57) -/ linarith only

theorem short_spec (H : gp_fits a t ≠ 0) :
    |fv t| ≤ 2 ^ 31 / 2 ^ 60 ∧ ∃ z, Rep (gp_short a t) z ∧ (-2 ^ 62 < z ∧ z ≤ 2 ^ 62) ∧ |z / 2 ^ 90 - fv a * fv t| ≤ 2 / 2 ^ 60 := by
  replace H := (ite_ne_right_iff.1 H).1
  --> H : a ≤ fw_M ∧ t ≤ fw_M ∧ fw_add t (2 ^ 31) < 2 ^ 32 ∧ fw_add a (2 ^ 61) < 2 ^ 62
  obtain ⟨ra, _⟩ := rep_fi H.1
  --> ra : Fx.Rep a (fi a);  right✝ : -2 ^ 63 ≤ fi a ∧ fi a < 2 ^ 63
  obtain ⟨rt, _⟩ := rep_fi H.2.1
  --> rt : Fx.Rep t (fi t);  right✝ : -2 ^ 63 ≤ fi t ∧ fi t < 2 ^ 63
  have := ra.range H.2.2.2
  --> this : 0 ≤ fi a + ↑(2 ^ 61) ∧ fi a + ↑(2 ^ 61) < ↑(2 ^ 62)
  have ht : -2 ^ 31 ≤ fi t ∧ fi t < 2 ^ 31 := by have := rt.range H.2.2.1; /-> this : 0 ≤ fi t + ↑(2 ^ 31) ∧ fi t + ↑(2 ^ 31) < ↑(2 ^ 32) -/ omega
  obtain ⟨x, r, _⟩ := (((ra.add (.nat (2 ^ 61))).div 30).sub (.nat (2 ^ 31))).name
  --> x : ℤ;  r : Fx.Rep (fw_sub (fw_add a (2 ^ 61) / 2 ^ 30) (2 ^ 31)) x
  --> right✝ : x = (fi a + ↑(2 ^ 61)) / 2 ^ 30 - ↑(2 ^ 31)
  have hx : (-2 ^ 31 ≤ x ∧ x < 2 ^ 31) ∧ -2 ^ 30 ≤ fi a - 2 ^ 30 * x ∧ fi a - 2 ^ 30 * x ≤ 2 ^ 30 := by omega
  refine ⟨mag_pow (by rw [fx_mag_eq]; omega), _, r.mul rt ⟨hx.1.1, hx.1.2, ht⟩, ⟨?_, (mul_bd _ _ _ _ ⟨hx.1.1, hx.1.2.le⟩ ⟨ht.1, ht.2.le⟩).2⟩, ?_⟩
  --> ⊢ -2 ^ 62 < x * fi t
  · linarith only [mul_nonneg (sub_nonneg.2 hx.1.1) (sub_nonneg.2 ht.1), mul_pos (sub_pos.2 hx.1.2) (sub_pos.2 ht.2)]
  --> ⊢ |↑(x * fi t) / 2 ^ 90 - fv a * fv t| ≤ 2 / 2 ^ 60
  have k := mul_bd _ _ _ _ hx.2 ⟨ht.1, ht.2.le⟩
  --> k : -(2 ^ 30 * 2 ^ 31) ≤ (fi a - 2 ^ 30 * x) * fi t ∧ (fi a - 2 ^ 30 * x) * fi t ≤ 2 ^ 30 * 2 ^ 31
  rw [← Int.cast_le (R := ℝ), ← Int.cast_le (R := ℝ)] at k
  --> k : ↑(-(2 ^ 30 * 2 ^ 31)) ≤ ↑((fi a - 2 ^ 30 * x) * fi t) ∧ ↑((fi a - 2 ^ 30 * x) * fi t) ≤ ↑(2 ^ 30 * 2 ^ 31)
  push_cast [cast_fi] at k ⊢; /-> k : -2305843009213693952 ≤ (2 ^ 60 * fv a - 1073741824 * ↑x) * (2 ^ 60 * fv t) ∧ (2 ^ 60 * fv a - 1073741824 * ↑x) * (2 ^ 60 * fv t) ≤ 2305843009213693952  ⊢ |↑x * (2 ^ 60 * fv t) / 2 ^ 90 - fv a * fv t| ≤ 2 / 2 ^ 60 -/ absl [k]

theorem fv_join {z : ℤ} (n : ℕ) (r : Rep a z) (H : -2 ^ 63 < z ∧ z ≤ 2 ^ 63 := by omega) : |fv (gp_join n a) - (n / 2 ^ 98 + z / 2 ^ 90)| ≤ 3 / 2 ^ 60 := by
  have k := And.intro (congrArg (Int.cast (R := ℝ)) (r.add (.nat (2 ^ 63 - 1))).eq) (And.intro (cast_ndiv n (2 ^ 38)) (cast_ndiv (fw_add a (2 ^ 63 - 1)) (2 ^ 30)))
  --> k : ↑↑(fw_add a (2 ^ 63 - 1)) = ↑(z + ↑(2 ^ 63 - 1)) ∧ (↑n / ↑(2 ^ 38) - 1 < ↑(n / 2 ^ 38) ∧ ↑(n / 2 ^ 38) ≤ ↑n / ↑(2 ^ 38)) ∧ ↑(fw_add a (2 ^ 63 - 1)) / ↑(2 ^ 30) - 1 < ↑(fw_add a (2 ^ 63 - 1) / 2 ^ 30) ∧ ↑(fw_add a (2 ^ 63 - 1) / 2 ^ 30) ≤ ↑(fw_add a (2 ^ 63 - 1)) / ↑(2 ^ 30)
  rw [gp_join, fv_diff]; push_cast at k ⊢; absl [k]

theorem fv_tmul (a t : ℕ) : |fv (gp_tmul a t) - fv a * fv t| ≤ 5 / 2 ^ 60 := by
  rw [gp_tmul]; split_ifs with H; swap
  --> H : ¬gp_fits a t ≠ 0  ⊢ |fv (fx_mul a t) - fv a * fv t| ≤ 5 / 2 ^ 60
  · exact (fv_mul ..).trans (by norm_num)
  --> H : gp_fits a t ≠ 0  ⊢ |fv (gp_join 0 (gp_short a t)) - fv a * fv t| ≤ 5 / 2 ^ 60
  obtain ⟨-, z, r, _, k⟩ := short_spec H
  --> z : ℤ;  r : Fx.Rep (gp_short a t) z;  left✝ : -2 ^ 62 < z ∧ z ≤ 2 ^ 62
  --> k : |↑z / 2 ^ 90 - fv a * fv t| ≤ 2 / 2 ^ 60
  have := fv_join 0 r
  --> this : |fv (gp_join 0 (gp_short a t)) - (↑0 / 2 ^ 98 + ↑z / 2 ^ 90)| ≤ 3 / 2 ^ 60
  push_cast at this; /-> this : |fv (gp_join 0 (gp_short a t)) - (0 / 2 ^ 98 + ↑z / 2 ^ 90)| ≤ 3 / 2 ^ 60 -/ absl [k, this]

theorem Two.mul (hP : Two P) : |gp_val P (fx_mul a b) (gp_mulT P a aT b bT) - gp_val P a aT * gp_val P b bT| ≤ Grid.eps P := by
  rw [gp_mulT]; split <;> rename_i H
  --> H : P = 1 ∧ gp_fits b aT ≠ 0 ∧ gp_fits a bT ≠ 0
  --> ⊢ |gp_val P (fx_mul a b) (gp_join (fx_low a b) (fw_add (gp_short a bT) (gp_short b aT))) - gp_val P a aT * gp_val P b bT| ≤ Grid.eps P
  · obtain ⟨h1, _, r, _, h2⟩ := short_spec H.2.2
    --> h1 : |fv bT| ≤ 2 ^ 31 / 2 ^ 60;  w✝ : ℤ;  r : Fx.Rep (gp_short a bT) w✝
    --> left✝ : -2 ^ 62 < w✝ ∧ w✝ ≤ 2 ^ 62;  h2 : |↑w✝ / 2 ^ 90 - fv a * fv bT| ≤ 2 / 2 ^ 60
    obtain ⟨h3, _, s, _, h4⟩ := short_spec H.2.1
    --> r : Fx.Rep (gp_short a bT) w✝¹;  left✝¹ : -2 ^ 62 < w✝¹ ∧ w✝¹ ≤ 2 ^ 62
    --> h2 : |↑w✝¹ / 2 ^ 90 - fv a * fv bT| ≤ 2 / 2 ^ 60;  h3 : |fv aT| ≤ 2 ^ 31 / 2 ^ 60
    --> s : Fx.Rep (gp_short b aT) w✝;  h4 : |↑w✝ / 2 ^ 90 - fv b * fv aT| ≤ 2 / 2 ^ 60
    simp only [hP.val, hP.eps, show wt P = 1 / 2 ^ 22 by norm_num [wt, gp_q, H.1]]
    --> ⊢ |fv (fx_mul a b) + 1 / 2 ^ 22 * fv … - (fv a + 1 / 2 ^ 22 * fv aT) * (fv b + 1 / 2 ^ 22 * fv bT)| ≤ 1 / 2 ^ 22 / 2 ^ 57
    have k := fv_join (fx_low a b) (r.add s)
    --> k : |fv (gp_join (fx_low a b) (fw_add (gp_short a bT) (gp_short b aT))) - (↑(fx_low a b) / 2 ^ 98 + ↑(w✝¹ + w✝) / 2 ^ 90)| ≤ 3 / 2 ^ 60
    rw [Int.cast_add] at k; /-> k : |… - (↑(fx_low a b) / 2 ^ 98 + (↑w✝¹ + ↑w✝) / 2 ^ 90)| ≤ 3 / 2 ^ 60 -/ absl [k, h2, h4, abs_mul_le h1 h3, (fv_low a b).1, cast_low a b]
  --> H : ¬(P = 1 ∧ gp_fits b aT ≠ 0 ∧ gp_fits a bT ≠ 0)
  --> ⊢ |gp_val P (fx_mul a b) (if aT ≤ fw_M ∧ fw_add aT (2 ^ 61) < 2 ^ 62 then fx_add (fx_add (gp_dn P (fx_low a b)) (fx_mul a bT)) (if aT = 0 then 0 else fx_mul (fx_add (gp_hi P bT) b) aT) else gp_smul P a aT b bT) - gp_val P a aT * gp_val P b bT| ≤ Grid.eps P
  split <;> rename_i H
  --> H : aT ≤ fw_M ∧ fw_add aT (2 ^ 61) < 2 ^ 62
  --> ⊢ |gp_val P (fx_mul a b) (fx_add … …) - gp_val P a aT * gp_val P b bT| ≤ Grid.eps P
  · have h : fx_mag aT ≤ 2 ^ 61 := by obtain ⟨r, _⟩ := rep_fi H.1; have := r.range H.2; rw [fx_mag_eq]; /-> r : Fx.Rep aT (fi aT);  right✝ : -2 ^ 63 ≤ fi aT ∧ fi aT < 2 ^ 63;  this : 0 ≤ fi aT + ↑(2 ^ 61) ∧ fi aT + ↑(2 ^ 61) < ↑(2 ^ 62)  ⊢ (fi aT).natAbs ≤ 2 ^ 61 -/ omega
    have k c : |fv (if aT = 0 then 0 else fx_mul c aT) - fv c * fv aT| ≤ 2 / 2 ^ 60 := by
      split_ifs with e; /-> e : aT = 0  ⊢ |fv 0 - fv c * fv aT| ≤ 2 / 2 ^ 60 -/ exacts [by norm_num [e], fv_mul ..]
    replace k := low_le P (k (fx_add (gp_hi P bT) b))
    --> k : |wt P * (fv (if aT = 0 then 0 else fx_mul (fx_add (gp_hi P bT) b) aT) - fv (fx_add (gp_hi P bT) b) * fv aT)| ≤ wt P * (2 / 2 ^ 60)
    simp only [hP.val, hP.eps, fv_add] at k ⊢
    --> k : |wt P * (… - (fv (gp_hi P bT) + fv b) * fv aT)| ≤ wt P * (2 / 2 ^ 60)
    --> ⊢ |fv (fx_mul a b) + wt P * (fv (gp_dn P (fx_low a b)) + fv (fx_mul a bT) + fv …) - (fv a + wt P * fv aT) * (fv b + wt P * fv bT)| ≤ wt P / 2 ^ 57
    absl [k, low_le P (abs_mul_le (fv_hi P bT) (mag_pow h)), (fv_low a b).1, fv_dn P a b, low_le P (fv_mul a bT)]
  --> H : ¬(aT ≤ fw_M ∧ fw_add aT (2 ^ 61) < 2 ^ 62)
  --> ⊢ |gp_val P (fx_mul a b) (gp_smul P a aT b bT) - gp_val P a aT * gp_val P b bT| ≤ Grid.eps P
  · unlet gp_smul
    --> z : ℕ;  z_ : z = fw_fail
    --> ⊢ |gp_val P (fx_mul a b) (gp_slow P (fx_mul a b) (gp_val P a aT * gp_val P b bT) (gp_top P a aT * gp_top P b bT)) - gp_val P a aT * gp_val P b bT| ≤ Grid.eps P
    exact (hP.slow _ (mod_cast abs_mul_le abs_le_top' abs_le_top')).trans (by linarith only [eps_pos P])

theorem Two.mul1 (hP : Two P) (a b t : ℕ) : |gp_val P (fx_mul a b) (gp_mul1T P a b t) - fv a * gp_val P b t| ≤ Grid.eps P := by
  simp only [hP.val, hP.eps, gp_mul1T]; split_ifs with H
  --> H : P = 1 ∧ gp_fits a t ≠ 0
  --> ⊢ |fv (fx_mul a b) + wt P * fv (gp_join (fx_low a b) (gp_short a t)) - fv a * (fv b + wt P * fv t)| ≤ wt P / 2 ^ 57
  · obtain ⟨-, _, r, _, k⟩ := short_spec H.2
    --> w✝ : ℤ;  r : Fx.Rep (gp_short a t) w✝;  left✝ : -2 ^ 62 < w✝ ∧ w✝ ≤ 2 ^ 62
    --> k : |↑w✝ / 2 ^ 90 - fv a * fv t| ≤ 2 / 2 ^ 60
    rw [show wt P = 1 / 2 ^ 22 by norm_num [wt, gp_q, H.1]]; /-> ⊢ |fv (fx_mul a b) + 1 / 2 ^ 22 * … - fv a * (fv b + 1 / 2 ^ 22 * fv t)| ≤ 1 / 2 ^ 22 / 2 ^ 57 -/ absl [fv_join (fx_low a b) r, k, (fv_low a b).1, cast_low a b]
  --> H : ¬(P = 1 ∧ gp_fits a t ≠ 0)
  --> ⊢ |fv (fx_mul a b) + wt P * fv (fx_add (gp_dn P (fx_low a b)) (fx_mul a t)) - fv a * (fv b + wt P * fv t)| ≤ wt P / 2 ^ 57
  rw [fv_add]; /-> ⊢ |fv (fx_mul a b) + wt P * (fv (gp_dn P (fx_low a b)) + fv (fx_mul a t)) - fv a * (fv b + wt P * fv t)| ≤ wt P / 2 ^ 57 -/ absl [(fv_low a b).1, fv_dn P a b, low_le P (fv_mul a t)]

theorem fv_rem (a n : ℕ) : fv (gp_rem a n) = fv a - fv (fx_divn a n) * n := by
  rw [gp_rem]; split_ifs with H; swap
  --> H : ¬a ≤ fw_M  ⊢ fv (fx_sub (a + fw_fail) (fx_muln (fx_divn a n) n)) = fv a - fv (fx_divn a n) * ↑n
  · simp
  --> H : a ≤ fw_M  ⊢ fv (fx_diff (fw_key a % n) (2 ^ 63 % n)) = fv a - fv (fx_divn a n) * ↑n
  obtain ⟨r, _⟩ := rep_fi H
  --> r : Fx.Rep a (fi a);  right✝ : -2 ^ 63 ≤ fi a ∧ fi a < 2 ^ 63
  have e := r.key.eq
  --> e : ↑(fw_key a) = fi a + 2 ^ 63
  have d (m : ℕ) : n = 1 ∧ m / n = m ∨ n ≠ 1 ∧ m / n ≤ m / 2 := by rcases n with _ | _ | n <;> simp [Nat.div_le_div_left]
  have : (fw_key a / n < 2 ^ 64 ∧ 2 ^ 63 / n < 2 ^ 64) ∧ ((fw_key a / n : ℕ) - (2 ^ 63 / n : ℕ) : ℤ) ∈ Set.Ico (-2 ^ 63) (2 ^ 63) := by
    have := And.intro (d (fw_key a)) (d (2 ^ 63))
    --> this : (n = 1 ∧ fw_key a / n = fw_key a ∨ n ≠ 1 ∧ fw_key a / n ≤ fw_key a / 2) ∧ (n = 1 ∧ 2 ^ 63 / n = 2 ^ 63 ∨ n ≠ 1 ∧ 2 ^ 63 / n ≤ 2 ^ 63 / 2)
    generalize fw_key a / n = u, 2 ^ 63 / n = v at *
    --> u v : ℕ
    --> this : (n = 1 ∧ u = fw_key a ∨ n ≠ 1 ∧ u ≤ fw_key a / 2) ∧ (n = 1 ∧ v = 2 ^ 63 ∨ n ≠ 1 ∧ v ≤ 2 ^ 63 / 2)
    --> ⊢ (u < 2 ^ 64 ∧ v < 2 ^ 64) ∧ ↑u - ↑v ∈ Set.Ico (-2 ^ 63) (2 ^ 63)
    rw [Set.mem_Ico]; /-> ⊢ (u < 2 ^ 64 ∧ v < 2 ^ 64) ∧ -2 ^ 63 ≤ ↑u - ↑v ∧ ↑u - ↑v < 2 ^ 63 -/ omega
  have k (a : ℕ) : (a % n : ℕ) + n * (a / n : ℕ) = (a : ℝ) := mod_cast Nat.mod_add_div ..
  rw [fv_diff, fx_divn, if_pos H, fv_eq, fv_eq, ((Rep.nat _ (by omega)).sub (Rep.nat _ (by omega))).fi_eq this.2]
  --> ⊢ (↑(fw_key a % n) - ↑(2 ^ 63 % n)) / 2 ^ 60 = ↑(fi a) / 2 ^ 60 - ↑(↑(fw_key a / n) - ↑(2 ^ 63 / n)) / 2 ^ 60 * ↑n
  rw [← Int.cast_inj (α := ℝ)] at e
  --> e : ↑↑(fw_key a) = ↑(fi a + 2 ^ 63)
  push_cast at e
  --> e : ↑(fw_key a) = ↑(fi a) + 9223372036854775808
  rw [Int.cast_sub, Int.cast_natCast, Int.cast_natCast]
  --> ⊢ … = ↑(fi a) / 2 ^ 60 - (↑(fw_key a / n) - ↑(2 ^ 63 / n)) / 2 ^ 60 * ↑n
  linear_combination (norm := (push_cast; ring)) (k (fw_key a) - k (2 ^ 63) + e) / 2 ^ 60

theorem Two.divn (hP : Two P) (hn : n ≠ 0) : |gp_val P (fx_divn a n) (gp_divnT P a t n) - gp_val P a t / n| ≤ Grid.eps P := by
  have := low_le P (fv_divn (gp_wide P (gp_rem a n) t) n)
  --> this : |wt P * (fv (fx_divn (gp_wide P (gp_rem a n) t) n) - fv (gp_wide P (gp_rem a n) t) / ↑n)| ≤ wt P * (1 / 2 ^ 60)
  rw [mul_sub, ← mul_div_assoc, fv_wide, fv_rem, add_div, sub_div, mul_div_cancel_right₀ _ (by positivity)] at this
  --> this : |wt P * … - (fv a / ↑n - fv (fx_divn a n) + wt P * fv t / ↑n)| ≤ wt P * (1 / 2 ^ 60)
  rw [hP.val, hP.val, hP.eps, gp_divnT]; /-> ⊢ |fv (fx_divn a n) + wt P * fv (fx_divn (gp_wide P (gp_rem a n) t) n) - (fv a + wt P * fv t) / ↑n| ≤ wt P / 2 ^ 57 -/ absl [this, wt_pos P]

theorem scale_two (a t n : ℕ) : |fv (gp_scale 2 a t n) - gp_val 2 a t * n| ≤ eps 0 ∧
    |gp_val 2 (gp_scale 2 a t n) (gp_scaleT 2 t n) - gp_val 2 a t * n| ≤ eps 2 := by
  have h := And.intro (fv_low t (fx_nat (256 * n))) (fv_dn 2 t (fx_nat (256 * n)))
  --> h : (fv t * fv (fx_nat (256 * n)) = fv (fx_mul t (fx_nat (256 * n))) + fv (fx_low t (fx_nat (256 * n))) / 2 ^ 60 ∧ 0 ≤ fv (fx_low t (fx_nat (256 * n))) ∧ fv (fx_low t (fx_nat (256 * n))) < 2) ∧ |wt 2 * fv (gp_dn 2 (fx_low t (fx_nat (256 * n)))) - fv (fx_low t (fx_nat (256 * n))) / 2 ^ 60| ≤ wt 2 / 2 ^ 60
  norm_num [gp_val, gp_scale, gp_scaleT, fv_gp_muln, eps, wt, gp_q, gp_bits] at h ⊢
  --> h : (fv t * (256 * ↑n / 1152921504606846976) = fv (fx_mul t (fx_nat (256 * n))) + fv (fx_low t (fx_nat (256 * n))) / 1152921504606846976 ∧ …) ∧ |1 / 4503599627370496 * … - fv (fx_low t (fx_nat (256 * n))) / 1152921504606846976| ≤ 1 / 5192296858534827628530496329220096
  --> ⊢ |fv a * ↑n + fv (fx_mul t (fx_nat (256 * n))) - (fv a + fv t / 4503599627370496) * ↑n| ≤ 1 / 576460752303423488 ∧ |fv a * ↑n + fv (fx_mul t (fx_nat (256 * n))) + fv (gp_dn 2 (fx_low t (fx_nat (256 * n)))) / 4503599627370496 - (fv a + fv t / 4503599627370496) * ↑n| ≤ 1 / 649037107316853453566312041152512
  absl [h]

theorem fv_quo_le (a : ℕ) (h : 1 / 8 ≤ fv b ∧ fv b ≤ 16) : |fv (fx_quo a b) * fv b - fv a| ≤ 11 / 2 ^ 60 :=
  (fv_quo_mul a b (by absl [h])).resolve_right (ne_of_gt (by absl [h]))

theorem Two.quo (hP : Two P) (H : 1 / 4 ≤ gp_val P b bT ∧ gp_val P b bT ≤ 4) :
    |gp_val P h (gp_quoT P h a aT b bT) * gp_val P b bT - gp_val P a aT| ≤ 5.5 * Grid.eps P := by
  have b0 : 0 < gp_val P b bT := by absl [H]
  unlet gp_quoT; split_ifs with K
  --> t : ℕ
  --> t_ : t = fx_quo (gp_wide P (fx_sub a (fx_mul h b)) (fx_sub aT (gp_mul1T P h b bT))) (fx_add b (gp_hi P bT))
  --> K : fx_mag t ≤ 2 ^ 61  ⊢ |gp_val P h t * gp_val P b bT - gp_val P a aT| ≤ 5.5 * Grid.eps P
  · have m := hP.mul1 h b bT
    --> m : |gp_val P (fx_mul h b) (gp_mul1T P h b bT) - fv h * gp_val P b bT| ≤ Grid.eps P
    simp only [hP.val, hP.eps] at m H ⊢
    --> m : |fv (fx_mul h b) + wt P * fv (gp_mul1T P h b bT) - fv h * (fv b + wt P * fv bT)| ≤ wt P / 2 ^ 57
    --> H : 1 / 4 ≤ fv b + wt P * fv bT ∧ fv b + wt P * fv bT ≤ 4
    --> ⊢ |(fv h + wt P * fv t) * (fv b + wt P * fv bT) - (fv a + wt P * fv aT)| ≤ 5.5 * (wt P / 2 ^ 57)
    generalize e : gp_wide P _ _ = N at t_
    --> N : ℕ;  e : gp_wide P (fx_sub a (fx_mul h b)) (fx_sub aT (gp_mul1T P h b bT)) = N
    --> t_ : t = fx_quo N (fx_add b (gp_hi P bT))
    have := low_le P (fv_quo_le (b := fx_add b (gp_hi P bT)) N (by rw [fv_add]; /-> ⊢ 1 / 8 ≤ fv b + fv (gp_hi P bT) ∧ fv b + fv (gp_hi P bT) ≤ 16 -/ absl [H, fv_hi P bT]))
    --> this : |wt P * (fv (fx_quo N (fx_add b (gp_hi P bT))) * fv (fx_add b (gp_hi P bT)) - fv N)| ≤ wt P * (11 / 2 ^ 60)
    rw [← t_, mul_sub, ← e, fv_wide, fv_add, fv_sub, fv_sub] at this
    --> this : |wt P * (fv t * (fv b + fv (gp_hi P bT))) - (fv a - fv (fx_mul h b) + wt P * (fv aT - fv (gp_mul1T P h b bT)))| ≤ wt P * (11 / 2 ^ 60)
    absl [this, m, low_le P (abs_mul_le (fv_hi P bT) (mag_pow K))]
  --> t : ℕ
  --> t_ : t = fx_quo (gp_wide P (fx_sub a (fx_mul h b)) (fx_sub aT (gp_mul1T P h b bT))) (fx_add b (gp_hi P bT))
  --> K : ¬fx_mag t ≤ 2 ^ 61
  --> ⊢ |gp_val P h (gp_squo P h a aT b bT) * gp_val P b bT - gp_val P a aT| ≤ 5.5 * Grid.eps P
  unlet gp_squo
  --> z : ℕ;  z_ : z = fw_fail
  --> ⊢ |gp_val P h (gp_slow P h (gp_val P a aT / gp_val P b bT) (4 * gp_top P a aT)) * gp_val P b bT - gp_val P a aT| ≤ 5.5 * Grid.eps P
  rw [← div_mul_cancel₀ (_ - _) b0.ne', sub_div, mul_div_cancel_right₀ _ b0.ne']
  --> ⊢ |(… - gp_val P a aT / gp_val P b bT) * gp_val P b bT| ≤ 5.5 * Grid.eps P
  refine (abs_mul_le (hP.slow _ ?_) ((abs_of_pos b0).trans_le H.2)).trans (by linarith only [eps_pos P])
  --> ⊢ |gp_val P a aT / gp_val P b bT| ≤ ↑(4 * gp_top P a aT)
  grw [abs_div, abs_of_pos b0, abs_le_top', ← H.1]; push_cast; /-> ⊢ ↑(gp_top P a aT) / (1 / 4) ≤ 4 * ↑(gp_top P a aT) -/ linarith only

theorem low_spec (g : ℕ) (H : |fv h - x| ≤ 1 / 2 ^ 59) : |gp_val 2 h (gp_low g h x) - x| ≤ eps 2 := by
  have := fv_round (x := ((x - fv h) * 2 ^ 52 - fv g) / 8) (n := 64 + 8 * fx_mag g) ?_
  --> this : |fv (fx_round (((x - fv h) * 2 ^ 52 - fv g) / 8) (64 + 8 * fx_mag g)) - ((x - fv h) * 2 ^ 52 - fv g) / 8| ≤ 0.5 / 2 ^ 60
  · norm_num [gp_val, gp_low, gp_q, eps, gp_bits] at this ⊢; /-> this : |fv (fx_round (((x - fv h) * 4503599627370496 - fv g) / 8) (64 + 8 * fx_mag g)) - ((x - fv h) * 4503599627370496 - fv g) / 8| ≤ 1 / 2305843009213693952  ⊢ |fv h + (fv g + fv (fx_round (((x - fv h) * 4503599627370496 - fv g) / 8) (64 + 8 * fx_mag g)) * 8) / 4503599627370496 - x| ≤ 1 / 649037107316853453566312041152512 -/ absl [this]
  --> ⊢ 2 ^ 60 * |((x - fv h) * 2 ^ 52 - fv g) / 8| ≤ 2 ^ (64 + 8 * fx_mag g)
  have := real_le (8 * fx_mag g).lt_two_pow_self
  --> this : ↑(8 * fx_mag g).succ ≤ ↑(2 ^ (8 * fx_mag g))
  push_cast at this
  --> this : 8 * ↑(fx_mag g) + 1 ≤ 2 ^ (8 * fx_mag g)
  rw [← le_div_iff₀' (by positivity), pow_add 2 64]
  --> ⊢ |((x - fv h) * 2 ^ 52 - fv g) / 8| ≤ 2 ^ 64 * 2 ^ (8 * fx_mag g) / 2 ^ 60
  absl [this, H, mag_le (le_refl (fx_mag g))]

/-! ## Sines -/

theorem taylor (H : S ^ 2 + C ^ 2 = 1) (hx : |x| ≤ X) (hX : X ≤ 1) (n : ℕ) :
    |S * cos x + C * sin x - ∑ k ∈ Finset.range (n + 1), (⟨S, -C⟩ * Complex.I ^ k).re * (x ^ k / k.factorial)| ≤
      X ^ (n + 1) * ((n + 1).succ * ((n + 1).factorial * (n + 1 : ℕ) : ℝ)⁻¹) := by
  have e : ‖x * Complex.I‖ = |x| := by simp
  have w : ‖(⟨S, -C⟩ : ℂ)‖ = 1 := by simp [Complex.norm_eq_sqrt_sq_add_sq, H]
  grw [← hx, ← e, ← Complex.exp_bound (by linarith) n.succ_pos, ← one_mul ‖_‖, ← w, ← norm_mul, ← Complex.abs_re_le_norm]
  --> ⊢ … ≤ |({ re := S, im := -C } * (Complex.exp (↑x * Complex.I) - ∑ m ∈ Finset.range n.succ, (↑x * Complex.I) ^ m / ↑m.factorial)).re|
  rw [mul_sub, Complex.sub_re, Finset.mul_sum, Complex.re_sum]
  --> ⊢ … ≤ |({ re := S, im := -C } * Complex.exp (↑x * Complex.I)).re - ∑ i ∈ Finset.range n.succ, ({ re := S, im := -C } * ((↑x * Complex.I) ^ i / ↑i.factorial)).re|
  refine le_of_eq (congrArg₂ (|· - ·|) (by simp) (Finset.sum_congr rfl fun k _ => ?_))
  --> k : ℕ;  x✝ : k ∈ Finset.range n.succ
  --> ⊢ … = ({ re := S, im := -C } * ((↑x * Complex.I) ^ k / ↑k.factorial)).re
  rw [← Complex.re_mul_ofReal]; push_cast; /-> ⊢ ({ re := S, im := -C } * Complex.I ^ k * (↑x ^ k / ↑k.factorial)).re = … -/ ring_nf

def dtrig (m : ℕ) (x : ℝ) : ℝ := if m = 0 then cos x else -sin x

theorem trig_sq (m : ℕ) (x : ℝ) : gp_trig m x ^ 2 + dtrig m x ^ 2 = 1 := by unfold gp_trig dtrig; /-> ⊢ (if m = 0 then sin x else cos x) ^ 2 + (if m = 0 then cos x else -sin x) ^ 2 = 1 -/ split_ifs <;> simp

theorem trig_add : gp_trig m (x + y) = gp_trig m x * cos y + dtrig m x * sin y := by
  rw [gp_trig, gp_trig, dtrig, sin_add, cos_add]; /-> ⊢ (if m = 0 then sin x * cos y + cos x * sin y else cos x * cos y - sin x * sin y) = (if m = 0 then sin x else cos x) * cos y + (if m = 0 then cos x else -sin x) * sin y -/ split_ifs <;> ring

theorem trig_le (m : ℕ) (x : ℝ) : |gp_trig m x| ≤ 1 := by unfold gp_trig; split_ifs; /-> h✝ : m = 0  ⊢ |sin x| ≤ 1 -/ exacts [abs_sin_le_one x, abs_cos_le_one x]

theorem trig_near (m : ℕ) (h : |x - y| ≤ X) : |gp_trig m x - gp_trig m y| ≤ X := by
  unfold gp_trig; split_ifs; /-> h✝ : m = 0  ⊢ |sin x - sin y| ≤ X -/ exacts [(abs_sin_sub_sin_le ..).trans h, (abs_cos_sub_cos_le ..).trans h]

theorem sin_inv (hx : |x| ≤ π / 2) (h0 : 0 ≤ X) (h1 : X ≤ cos x) (hy : |y - sin x| ≤ X * (cos x - X)) :
    ∃ φ, |φ| ≤ π / 2 ∧ sin φ = y ∧ |x - φ| ≤ X := by
  have key {x y : ℝ} (hx : |x| ≤ π / 2) (h1 : X ≤ cos x) (hy : |y - sin x| ≤ X * (cos x - X)) : y ≤ 1 ∧ arcsin y ≤ x + X := by
    have t := taylor (sin_sq_add_cos_sq x) (abs_of_nonneg h0).le (h1.trans (cos_le_one x)) 1
    --> t : |sin x * cos X + cos x * sin X - ∑ k ∈ Finset.range (1 + 1), ({ re := sin x, im := -cos x } * Complex.I ^ k).re * (X ^ k / ↑k.factorial)| ≤ X ^ (1 + 1) * (↑(1 + 1).succ * (↑(1 + 1).factorial * ↑(1 + 1))⁻¹)
    norm_num [Finset.sum_range_succ, ← sin_add] at t
    --> t : |sin (x + X) - (sin x + cos x * X)| ≤ X ^ 2 * (3 / 4)
    have k : y ≤ sin (x + X) := by absl [t, hy]
    have := sin_le (x := π / 2 - x) (by absl [hx])
    --> this : sin (π / 2 - x) ≤ π / 2 - x
    exact ⟨k.trans (sin_le_one _), (arcsin_le_arcsin k).trans (arcsin_sin' (by absl [hx, h0, h1, this, sin_pi_div_two_sub x])).le⟩
  have a := key hx h1 hy
  --> a : y ≤ 1 ∧ arcsin y ≤ x + X
  have b := @key (-x) (-y) (by simpa) (by simpa) (by simpa only [sin_neg, cos_neg, neg_sub_neg] using abs_symm hy)
  --> b : -y ≤ 1 ∧ arcsin (-y) ≤ -x + X
  exact ⟨arcsin y, abs_le.2 (arcsin_mem_Icc y), sin_arcsin (neg_le.1 b.1) a.1, by absl [a, b, arcsin_neg y]⟩

end L.Grid
end
end

section -- L.Grid.Near
/-! # Numbers with error bounds. -/

set_option autoImplicit false
set_option maxHeartbeats 100000

noncomputable section
namespace L.Grid
open Numerics Fx Real

/-- The value in the tier `Q`. -/
def val (Q h t : ℕ) (r : ℝ) : ℝ := if Q = 3 then r else gp_val Q h t

/-- The tier `Q` is computed, if the best tier is `T` and the second words are for `P`. -/
def View (P T Q : ℕ) : Prop := Q ≤ T ∧ (Q = 0 ∨ Q = P ∧ Two P ∨ Q = 3)

variable {P T Q a aT b bT c cT h t n m v d A B : ℕ} {r aR bR x y z X Y S C e f : ℝ}

theorem View.zero : View P T 0 := ⟨T.zero_le, .inl rfl⟩

theorem View.self (h : P ≤ 2) : View P P P := by unfold View Two; /-> ⊢ P ≤ P ∧ (P = 0 ∨ P = P ∧ (P = 1 ∨ P = 2) ∨ P = 3) -/ omega

theorem val_zero : val 0 h t r = fv h := by simp [val, gp_val]

theorem val_three : val 3 h t r = r := if_pos rfl

theorem val_pair (hP : P ≤ 2) : val P h t r = gp_val P h t := if_neg (by omega)

theorem Two.le (h : Two P) : P ≤ 2 := by omega

theorem val_add : val Q (fx_add a b) (fx_add aT bT) (aR + bR) = val Q a aT aR + val Q b bT bR := by
  simp only [val, gp_val, fv_add]; /-> ⊢ (if Q = 3 then aR + bR else if Q = 0 then fv a + fv b else fv a + fv b + (fv aT + fv bT) / ↑(gp_q Q)) = (if Q = 3 then aR else if Q = 0 then fv a else fv a + fv aT / ↑(gp_q Q)) + if Q = 3 then bR else if Q = 0 then fv b else fv b + fv bT / ↑(gp_q Q) -/ split_ifs <;> ring

theorem val_sub : val Q (fx_sub a b) (fx_sub aT bT) (aR - bR) = val Q a aT aR - val Q b bT bR := by
  simp only [val, gp_val, fv_sub]; /-> ⊢ (if Q = 3 then aR - bR else if Q = 0 then fv a - fv b else fv a - fv b + (fv aT - fv bT) / ↑(gp_q Q)) = (if Q = 3 then aR else if Q = 0 then fv a else fv a + fv aT / ↑(gp_q Q)) - if Q = 3 then bR else if Q = 0 then fv b else fv b + fv bT / ↑(gp_q Q) -/ split_ifs <;> ring

theorem val_word : val Q a 0 (fv a) = fv a := by simp [val, gp_val]

theorem val_ite (H : Q ≤ T ∧ T ≤ 3) : val Q h (if T = 0 then 0 else t) (if T = 3 then r else 0) = val Q h t r := by
  simp only [val, gp_val]; /-> ⊢ (if Q = 3 then if T = 3 then r else 0 else if Q = 0 then fv h else fv h + fv (if T = 0 then 0 else t) / ↑(gp_q Q)) = if Q = 3 then r else if Q = 0 then fv h else fv h + fv t / ↑(gp_q Q) -/ split_ifs <;> first | rfl | omega

theorem View.cases {F : ℕ → (ℕ → ℕ → ℝ → ℝ) → Prop} (V : View P T Q) (h0 : F 0 fun h _ _ => fv h)
    (h1 : Two P → F P fun h t _ => gp_val P h t) (h3 : F 3 fun _ _ r => r) : F Q (val Q) := by
  obtain rfl | ⟨rfl, h⟩ | rfl := V.2
  --> V : View P T 0  ⊢ F 0 (val 0)
  · convert h0; /-> x✝ : ℝ  ⊢ val 0 x✝² x✝¹ x✝ = fv x✝² -/ exact val_zero
  --> V : View Q T Q;  h1 : Two Q → F Q fun h t x => gp_val Q h t;  h : Two Q
  · convert h1 h; /-> x✝ : ℝ  ⊢ val Q x✝² x✝¹ x✝ = gp_val Q x✝² x✝¹ -/ exact val_pair h.le
  --> V : View P T 3  ⊢ F 3 (val 3)
  · convert h3; /-> x✝ : ℝ  ⊢ val 3 x✝² x✝¹ x✝ = x✝ -/ exact val_three

theorem View.mul (V : View P T Q) (a aT : ℕ) (aR : ℝ) (b bT : ℕ) (bR : ℝ) :
    |val Q (fx_mul a b) (gp_mulT P a aT b bT) (aR * bR) - val Q a aT aR * val Q b bT bR| ≤ eps Q :=
  V.cases (F := fun Q v => |v _ _ _ - v a aT aR * v b bT bR| ≤ eps Q) (by absl [fv_mul a b, eps_zero]) (·.mul) (by simp [(eps_pos 3).le])

theorem View.divn (V : View P T Q) (hn : n ≠ 0) (a t : ℕ) (r : ℝ) : |val Q (fx_divn a n) (gp_divnT P a t n) (r / n) - val Q a t r / n| ≤ eps Q :=
  V.cases (F := fun Q v => |v _ _ _ - v a t r / n| ≤ eps Q) (by absl [fv_divn a n, eps_zero]) (·.divn hn) (by simp [(eps_pos 3).le])

theorem abs_div_le (hn : n ≠ 0) (h : |x| ≤ X) : |x / n| ≤ X := by
  grw [abs_div, Nat.abs_cast, div_le_self (abs_nonneg x) (mod_cast hn.bot_lt), h]

theorem step_spec (hP : P ≤ 2) (hn : n ≠ 0) (hc : |gp_val P c cT - C| ≤ eps P) (hh : |fv h| ≤ 1 / 2 ^ 14) (hx : |gp_val P a aT - x| ≤ e) :
    |gp_val P (gp_step c h a n) (gp_stepT P cT h a aT n) - (C + fv h * x / n)| ≤ e / 2 ^ 14 + 3 * eps P := by
  have m : |gp_val P (fx_mul h a) (gp_mul1T P h a aT) - fv h * gp_val P a aT| ≤ eps P := by
    obtain rfl | hP : P = 0 ∨ Two P := by unfold Two; omega
    --> ⊢ |gp_val 0 (fx_mul h a) (gp_mul1T 0 h a aT) - fv h * gp_val 0 a aT| ≤ eps 0
    · simp only [gp_val, if_true]; /-> ⊢ |fv (fx_mul h a) - fv h * fv a| ≤ eps 0 -/ absl [fv_mul h a, eps_zero]
    · exact hP.mul1 h a aT
  have d := (View.self hP).divn hn (fx_mul h a) (gp_mul1T P h a aT) 0
  --> d : |val P (fx_divn (fx_mul h a) n) (gp_divnT P (fx_mul h a) (gp_mul1T P h a aT) n) (0 / ↑n) - val P (fx_mul h a) (gp_mul1T P h a aT) 0 / ↑n| ≤ eps P
  rw [gp_step, gp_stepT, ← val_pair (r := 0 + 0) hP, val_add]
  --> ⊢ |val P c cT 0 + val P (fx_divn (fx_mul h a) n) (gp_divnT P (fx_mul h a) (gp_mul1T P h a aT) n) 0 - (C + fv h * x / ↑n)| ≤ e / 2 ^ 14 + 3 * eps P
  simp only [val_pair hP] at d ⊢
  --> d : |gp_val P (fx_divn (fx_mul h a) n) … - gp_val P (fx_mul h a) (gp_mul1T P h a aT) / ↑n| ≤ eps P
  --> ⊢ |gp_val P c cT + gp_val P (fx_divn (fx_mul h a) n) … - (C + fv h * x / ↑n)| ≤ e / 2 ^ 14 + 3 * eps P
  absl [hc, d, abs_div_le hn m, abs_div_le hn (abs_mul_le hh hx)]

/-- A constant. -/
def Fixed (P h t : ℕ) (x : ℝ) : Prop := |fv h - x| ≤ 1 / 2 ^ 59 ∧ (Two P → |gp_val P h t - x| ≤ eps P)

theorem Fixed.const (H : Fixed 2 h t x) : Fixed P h (gp_const P t) x := by
  have := And.intro (H.2 (.inr rfl)) (fv_divn t (2 ^ 30))
  --> this : |gp_val 2 h t - x| ≤ eps 2 ∧ |fv (fx_divn t (2 ^ 30)) - fv t / ↑(2 ^ 30)| ≤ 1 / 2 ^ 60
  refine ⟨H.1, ?_⟩
  --> ⊢ Two P → |gp_val P h (gp_const P t) - x| ≤ eps P
  rintro (rfl | rfl) <;> norm_num [gp_val, gp_const, gp_q, eps, gp_bits] at this ⊢ <;> absl [this]

theorem Fixed.low (H : |fv h - x| ≤ 0.5 / 2 ^ 60) : Fixed P h (gp_const P (gp_low d h x)) x :=
  have H := H.trans (by norm_num)
  .const ⟨H, fun _ => low_spec d H⟩

theorem rot_spec (H : S ^ 2 + C ^ 2 = 1) (hS : Fixed 2 a aT S) (hC : Fixed 2 c cT C) (hh : |fv h| ≤ 1 / 2 ^ 14) :
    |gp_val 2 v (gp_rot a aT c cT h v) - (S * cos (fv h) + C * sin (fv h))| ≤ 3 * eps 2 := by
  have P : Two 2 := .inr rfl
  have t := taylor H hh (by norm_num) 6
  --> t : |S * cos (fv h) + C * sin (fv h) - ∑ k ∈ Finset.range (6 + 1), ({ re := S, im := -C } * Complex.I ^ k).re * (fv h ^ k / ↑k.factorial)| ≤ (1 / 2 ^ 14) ^ (6 + 1) * (↑(6 + 1).succ * (↑(6 + 1).factorial * ↑(6 + 1))⁻¹)
  norm_num [Finset.sum_range_succ, pow_succ Complex.I, Nat.factorial] at t
  --> t : |S * cos (fv h) + C * sin (fv h) - (S + C * fv h + -(S * (fv h ^ 2 / 2)) + -(C * (fv h ^ 3 / 6)) + S * (fv h ^ 4 / 24) + C * (fv h ^ 5 / 120) + -(S * (fv h ^ 6 / 720)))| ≤ 1 / 1397584786751622915150115283927040
  unlet gp_rot
  --> g : ℕ;  g_ : g = fx_neg h;  w : ℕ;  w_ : w = gp_step a h (gp_step c g a 6) 5;  x : ℕ
  --> x_ : x = gp_step c g w 4;  y : ℕ;  y_ : y = gp_step a h x 3;  z : ℕ;  z_ : z = gp_step c g y 2
  --> zT : ℕ;  zT_ : zT = gp_stepT 2 cT g y (gp_stepT 2 aT h x (gp_stepT 2 cT g w 0 4) 3) 2
  --> ⊢ |gp_val 2 v (gp_wide 2 (fx_sub (fx_add a (fx_mul h z)) v) (fx_add aT (gp_mul1T 2 h z zT))) - (S * cos (fv h) + C * sin (fv h))| ≤ 3 * eps 2
  have hg : |fv g| ≤ 1 / 2 ^ 14 := by rwa [g_, fv_neg, abs_neg]
  have k := @step_spec 0 _ _ a 0 h 5 _ S _ zero_le_two (by decide) hS.1 hh (@step_spec 0 a 0 c 0 g 6 S C _ zero_le_two (by decide) hC.1 hg hS.1)
  --> k : |gp_val 0 (gp_step a h (gp_step c g a 6) 5) (gp_stepT 0 0 h (gp_step c g a 6) (gp_stepT 0 0 g a 0 6) 5) - (S + fv h * (C + fv g * S / ↑6) / ↑5)| ≤ (1 / 2 ^ 59 / 2 ^ 14 + 3 * eps 0) / 2 ^ 14 + 3 * eps 0
  rw [← w_, show ∀ t, gp_val 0 w t = gp_val 2 w 0 by simp [gp_val]] at k
  --> k : |gp_val 2 w 0 - …| ≤ …
  replace k := step_spec le_rfl two_ne_zero (hC.2 P) hg (step_spec le_rfl three_ne_zero (hS.2 P) hh (step_spec le_rfl four_ne_zero (hC.2 P) hg k))
  --> k : |gp_val 2 (gp_step c g (gp_step a h (gp_step c g w 4) 3) 2) (gp_stepT 2 cT g (gp_step a h (gp_step c g w 4) 3) (gp_stepT 2 aT h (gp_step c g w 4) (gp_stepT 2 cT g w 0 4) 3) 2) - (C + fv g * (S + fv h * (C + fv g * … / ↑4) / ↑3) / ↑2)| ≤ (((… + 3 * eps 0) / 2 ^ 14 + 3 * eps 2) / 2 ^ 14 + 3 * eps 2) / 2 ^ 14 + 3 * eps 2
  rw [← x_, ← y_, ← z_, ← zT_, g_, fv_neg] at k
  --> k : |gp_val 2 z zT - (C + -fv h * (S + fv h * (C + -fv h * (S + fv h * (C + -fv h * S / ↑6) / ↑5) / ↑4) / ↑3) / ↑2)| ≤ …
  replace k := And.intro (abs_mul_le hh k) (And.intro (hS.2 P) (P.mul1 h z zT))
  --> k : |fv h * (gp_val 2 z zT - …)| ≤ 1 / 2 ^ 14 * (… + 3 * eps 2) ∧ |gp_val 2 a aT - S| ≤ eps 2 ∧ |gp_val 2 (fx_mul h z) (gp_mul1T 2 h z zT) - fv h * gp_val 2 z zT| ≤ eps 2
  push_cast [P.val, fv_wide, fv_add, fv_sub, eps_zero, show eps 2 = 1 / 2 ^ 109 from rfl] at k ⊢
  --> ⊢ |fv v + (fv a + fv (fx_mul h z) - fv v + wt 2 * (fv aT + fv (gp_mul1T 2 h z zT))) - (S * cos (fv h) + C * sin (fv h))| ≤ 3 * (1 / 2 ^ 109)
  absl [k, t]

theorem rough_spec (H : S ^ 2 + C ^ 2 = 1) (hS : Fixed 1 b bT S) (hC : Fixed 1 c cT C) (hh : |fv (fx_diff n (2 ^ 46))| ≤ 1 / 2 ^ 14) :
    |gp_val 1 v (gp_rough b bT c cT n v) - (S * cos (fv (fx_diff n (2 ^ 46))) + C * sin (fv (fx_diff n (2 ^ 46))))| ≤ 3 * eps 1 := by
  unlet gp_rough
  --> h : ℕ;  h_ : h = fx_diff n (2 ^ 46);  a : ℕ;  a_ : a = gp_in (fx_mul h c) (2 ^ 47);  g : ℕ
  --> g_ : g = fx_diff (2048 * n) (2 ^ 57);  z : ℕ;  z_ : z = fx_mul g g;  s : ℕ;  s_ : s = gp_in b (2 ^ 61)
  --> y : ℕ
  --> y_ : y = fx_add s (fx_divn (fx_sub a (gp_tmul (fx_add s (fx_divn a 5)) (fx_divn z (2 ^ 24)))) 3)
  --> ⊢ |gp_val 1 v (gp_wide 1 (fx_sub (fx_add s a) v) (fx_sub (fx_add bT (gp_mul1T 1 h c cT)) (fx_divn (fx_mul z y) 2))) - …| ≤ 3 * eps 1
  rw [← h_] at hh ⊢; rw [gp_in_eq] at a_ s_
  --> hh : |fv h| ≤ 1 / 2 ^ 14;  a_ : a = fx_mul h c;  s_ : s = b
  --> ⊢ |… - (S * cos (fv h) + C * sin (fv h))| ≤ 3 * eps 1
  have P : Two 1 := .inl rfl
  have t := taylor H hh (by norm_num) 5
  --> t : |S * cos (fv h) + C * sin (fv h) - ∑ k ∈ Finset.range (5 + 1), ({ re := S, im := -C } * Complex.I ^ k).re * (fv h ^ k / ↑k.factorial)| ≤ (1 / 2 ^ 14) ^ (5 + 1) * (↑(5 + 1).succ * (↑(5 + 1).factorial * ↑(5 + 1))⁻¹)
  norm_num [Finset.sum_range_succ, pow_succ Complex.I, Nat.factorial] at t
  --> t : |S * cos (fv h) + C * sin (fv h) - (S + C * fv h + -(S * (fv h ^ 2 / 2)) + -(C * (fv h ^ 3 / 6)) + S * (fv h ^ 4 / 24) + C * (fv h ^ 5 / 120))| ≤ 7 / 83560952651763168555690885120
  have S1 : |S| ≤ 1 := abs_le_one_iff_mul_self_le_one.2 (by linarith only [H, sq_nonneg C])
  have C1 := abs_mul_le hh (show |C| ≤ 1 from abs_le_one_iff_mul_self_le_one.2 (by linarith only [H, sq_nonneg S]))
  --> C1 : |fv h * C| ≤ 1 / 2 ^ 14 * 1
  have ha : |fv a - fv h * C| ≤ 3 / 2 ^ 60 := by rw [a_]; /-> ⊢ |fv (fx_mul h c) - fv h * C| ≤ 3 / 2 ^ 60 -/ absl [fv_mul h c, abs_mul_le hh hC.1]
  have hz : |fv z - 2 ^ 22 * fv h ^ 2| ≤ 2 / 2 ^ 60 := by convert fv_mul g g using 3; rw [z_]; rw [g_, h_, fv_diff, fv_diff]; push_cast; /-> ⊢ 2 ^ 22 * ((↑n - 70368744177664) / 2 ^ 60) ^ 2 = (2048 * ↑n - 144115188075855872) / 2 ^ 60 * ((2048 * ↑n - 144115188075855872) / 2 ^ 60) -/ ring
  have h2 := abs_mul_le hh hh
  --> h2 : |fv h * fv h| ≤ 1 / 2 ^ 14 * (1 / 2 ^ 14)
  have k {z w Z W : ℝ} (hz : |z - Z| ≤ 2 / 2 ^ 60 ∧ |Z| ≤ 1 / 64) (hw : |w - W| ≤ 20 / 2 ^ 60 ∧ |W| ≤ 1.1) : |z * w - Z * W| ≤ 3 / 2 ^ 60 := by
    absl [abs_mul_le (abs_near hz.1 hz.2) hw.1, abs_mul_le hz.1 hw.2]
  have d := And.intro (fv_divn a 5) (And.intro (fv_divn z (2 ^ 24)) (fv_divn (fx_mul z y) 2))
  --> d : |fv (fx_divn a 5) - fv a / ↑5| ≤ 1 / 2 ^ 60 ∧ |fv (fx_divn z (2 ^ 24)) - fv z / ↑(2 ^ 24)| ≤ 1 / 2 ^ 60 ∧ |fv (fx_divn (fx_mul z y) 2) - fv (fx_mul z y) / ↑2| ≤ 1 / 2 ^ 60
  generalize fx_divn z (2 ^ 24) = q at d y_
  --> q : ℕ;  d : … ∧ |fv q - fv z / ↑(2 ^ 24)| ≤ 1 / 2 ^ 60 ∧ …
  --> y_ : y = fx_add s (fx_divn (fx_sub a (gp_tmul (fx_add s (fx_divn a 5)) q)) 3)
  push_cast at d
  --> d : |fv (fx_divn a 5) - fv a / 5| ≤ 1 / 2 ^ 60 ∧ |fv q - fv z / 16777216| ≤ 1 / 2 ^ 60 ∧ |fv (fx_divn (fx_mul z y) 2) - fv (fx_mul z y) / 2| ≤ 1 / 2 ^ 60
  have k1 := @k (fv q) (fv b + fv (fx_divn a 5)) (fv h ^ 2 / 4) (S + fv h * C / 5) (by absl [d.2.1, hz, h2]) (by absl [d.1, ha, hS.1, S1, C1])
  --> k1 : |fv q * (fv b + fv (fx_divn a 5)) - fv h ^ 2 / 4 * (S + fv h * C / 5)| ≤ 3 / 2 ^ 60
  have k2 := @k _ (fv y) _ (S + fv h * C / 3 - fv h ^ 2 * (S + fv h * C / 5) / 12) ⟨hz, by absl [h2]⟩ (by
    --> ⊢ |fv y - (S + fv h * C / 3 - fv h ^ 2 * (S + fv h * C / 5) / 12)| ≤ 20 / 2 ^ 60 ∧ |S + fv h * C / 3 - fv h ^ 2 * (S + fv h * C / 5) / 12| ≤ 1.1
    have := And.intro (fv_tmul (fx_add b (fx_divn a 5)) q) (fv_divn (fx_sub a (gp_tmul (fx_add b (fx_divn a 5)) q)) 3)
    --> this : |fv (gp_tmul (fx_add b (fx_divn a 5)) q) - fv (fx_add b (fx_divn a 5)) * fv q| ≤ 5 / 2 ^ 60 ∧ |fv (fx_divn (fx_sub a (gp_tmul (fx_add b (fx_divn a 5)) q)) 3) - fv (fx_sub a (gp_tmul (fx_add b (fx_divn a 5)) q)) / ↑3| ≤ 1 / 2 ^ 60
    push_cast [y_, s_, fv_add, fv_sub] at this ⊢
    --> this : |… - (fv b + fv (fx_divn a 5)) * fv q| ≤ 5 / 2 ^ 60 ∧ |… - (fv a - fv …) / 3| ≤ 1 / 2 ^ 60
    --> ⊢ |fv b + fv (fx_divn (fx_sub a (gp_tmul (fx_add b (fx_divn a 5)) q)) 3) - …| ≤ 20 / 2 ^ 60 ∧ …
    exact ⟨by absl [this, k1, ha, hS.1], by absl [S1, C1, abs_mul_le h2 S1, abs_mul_le h2 C1]⟩)
  --> k2 : |fv z * fv y - 2 ^ 22 * fv h ^ 2 * (S + fv h * C / 3 - fv h ^ 2 * (S + fv h * C / 5) / 12)| ≤ 3 / 2 ^ 60
  replace k := And.intro (abs_mul_le hh (hC.2 P)) (And.intro (hS.2 P) (P.mul1 h c cT))
  --> k : |fv h * (gp_val 1 c cT - C)| ≤ 1 / 2 ^ 14 * eps 1 ∧ |gp_val 1 b bT - S| ≤ eps 1 ∧ |gp_val 1 (fx_mul h c) (gp_mul1T 1 h c cT) - fv h * gp_val 1 c cT| ≤ eps 1
  push_cast [P.val, fv_wide, fv_add, fv_sub, ← a_, s_, P.eps] at k ⊢
  --> k : |fv h * (fv c + wt 1 * fv cT - C)| ≤ 1 / 2 ^ 14 * (wt 1 / 2 ^ 57) ∧ |fv b + wt 1 * fv bT - S| ≤ wt 1 / 2 ^ 57 ∧ |fv a + wt 1 * fv (gp_mul1T 1 h c cT) - fv h * (fv c + wt 1 * fv cT)| ≤ wt 1 / 2 ^ 57
  --> ⊢ |fv v + (fv b + fv a - fv v + wt 1 * (fv bT + fv (gp_mul1T 1 h c cT) - fv (fx_divn (fx_mul z y) 2))) - (S * cos (fv h) + C * sin (fv h))| ≤ 3 * (wt 1 / 2 ^ 57)
  rw [show wt 1 = 1 / 2 ^ 22 by norm_num [wt, gp_q]] at k ⊢
  --> k : |fv h * (fv c + 1 / 2 ^ 22 * fv cT - C)| ≤ 1 / 2 ^ 14 * (1 / 2 ^ 22 / 2 ^ 57) ∧ |fv b + 1 / 2 ^ 22 * fv bT - S| ≤ 1 / 2 ^ 22 / 2 ^ 57 ∧ |fv a + 1 / 2 ^ 22 * fv (gp_mul1T 1 h c cT) - fv h * (fv c + 1 / 2 ^ 22 * fv cT)| ≤ 1 / 2 ^ 22 / 2 ^ 57
  --> ⊢ |fv v + (fv b + fv a - fv v + 1 / 2 ^ 22 * …) - (S * cos (fv h) + C * sin (fv h))| ≤ 3 * (1 / 2 ^ 22 / 2 ^ 57)
  absl [k, k2, t, d.2.2, fv_mul z y]

theorem Two.strig (hP : Two P) : |gp_val P v (gp_strig P m a t v) - gp_trig m (gp_val P a t)| ≤ 3 * Grid.eps P := by
  unlet gp_strig; /-> z : ℕ;  z_ : z = fw_fail  ⊢ |gp_val P v (gp_slow P v (gp_trig m (gp_val P a t)) 1) - gp_trig m (gp_val P a t)| ≤ 3 * Grid.eps P -/ exact (hP.slow v (mod_cast trig_le ..)).trans (by linarith only [eps_pos P])

theorem Two.base (hP : Two P) (hm : m < 2) (a v : ℕ) : |gp_val P v (gp_base P m a v) - gp_trig m (fv a)| ≤ 3 * Grid.eps P := by
  have tab i k (hk : k < 2) : Fixed 2 (gp_W (2 * (2 * i + k))) (gp_W (2 * (2 * i + k) + 1)) (gp_trig k (fv (gp_centre i))) := by
    have e i k (hk : k < 2) : (2 * i + k) / 2 = i ∧ (2 * i + k) % 2 = k := by omega
    simp only [gp_W, gp_T, gp_H, e _ k hk, e _ 1 one_lt_two, Nat.mul_mod_right, Nat.mul_div_right _ two_pos, if_true, one_ne_zero, if_false]
    --> ⊢ Fixed 2 (fx_near (if k = 0 then fx_sin (gp_centre i) else fx_cos (gp_centre i)) (gp_trig k (fv (gp_centre i)))) (gp_low 0 (fx_near (if k = 0 then fx_sin (gp_centre i) else fx_cos (gp_centre i)) (gp_trig k (fv (gp_centre i)))) (gp_trig k (fv (gp_centre i)))) (gp_trig k (fv (gp_centre i)))
    exact (Fixed.low (P := 2) (fv_near _ ((trig_le ..).trans (by norm_num))) :)
  unlet gp_base
  --> x : ℕ;  x_ : x = fw_add a (2 ^ 62);  i : ℕ;  i_ : i = 2 * (x / 2 ^ 47) + m % 2;  j : ℕ
  --> j_ : j = 2 * (x / 2 ^ 47) + (1 - m % 2);  u : ℕ
  --> u_ : u = if m = 0 then x % 2 ^ 47 else 2 ^ 47 - x % 2 ^ 47;  S : ℕ;  S_ : S = gp_W (2 * i);  ST : ℕ
  --> ST_ : ST = gp_W (2 * i + 1);  C : ℕ;  C_ : C = gp_W (2 * j);  CT : ℕ;  CT_ : CT = gp_W (2 * j + 1)
  --> ⊢ |gp_val P v (if a ≤ fw_M ∧ x < 2 ^ 63 then if P = 1 then gp_rough S (gp_const 1 ST) C (gp_const 1 CT) u v else gp_rot S ST C CT (fx_diff u (2 ^ 46)) v else gp_strig P m a 0 v) - gp_trig m (fv a)| ≤ 3 * Grid.eps P
  split <;> rename_i H; swap
  --> H : ¬(a ≤ fw_M ∧ x < 2 ^ 63)  ⊢ |gp_val P v (gp_strig P m a 0 v) - gp_trig m (fv a)| ≤ 3 * Grid.eps P
  · simpa [hP.val] using hP.strig (t := 0)
  --> H : a ≤ fw_M ∧ x < 2 ^ 63
  --> ⊢ |gp_val P v (if P = 1 then … else …) - gp_trig m (fv a)| ≤ 3 * Grid.eps P
  have hS := tab (x / 2 ^ 47) m hm
  --> hS : Fixed 2 (gp_W (2 * (2 * (x / 2 ^ 47) + m))) (gp_W (2 * (2 * (x / 2 ^ 47) + m) + 1)) (gp_trig m (fv (gp_centre (x / 2 ^ 47))))
  have hC := tab (x / 2 ^ 47) (1 - m) (Nat.sub_lt_succ ..)
  --> hC : Fixed 2 (gp_W (2 * (2 * (x / 2 ^ 47) + (1 - m)))) (gp_W (2 * (2 * (x / 2 ^ 47) + (1 - m)) + 1)) (gp_trig (1 - m) (fv (gp_centre (x / 2 ^ 47))))
  rw [Nat.mod_eq_of_lt hm] at i_ j_
  --> i_ : i = 2 * (x / 2 ^ 47) + m;  j_ : j = 2 * (x / 2 ^ 47) + (1 - m)
  rw [← i_, ← S_, ← ST_] at hS; rw [← j_, ← C_, ← CT_] at hC
  --> hS : Fixed 2 S ST (gp_trig m (fv (gp_centre (x / 2 ^ 47))))
  --> hC : Fixed 2 C CT (gp_trig (1 - m) (fv (gp_centre (x / 2 ^ 47))))
  have k : fx_mag (fx_diff u (2 ^ 46)) ≤ 2 ^ 46 ∧ fi a = fi (gp_centre (x / 2 ^ 47)) + (1 - 2 * m) * fi (fx_diff u (2 ^ 46)) := by
    obtain ⟨r, k⟩ := rep_fi H.1
    --> r : Fx.Rep a (fi a);  k : -2 ^ 63 ≤ fi a ∧ fi a < 2 ^ 63
    replace r := x_ ▸ (r.add (.nat (2 ^ 62))).mod_eq
    --> r : ↑x = (fi a + ↑(2 ^ 62)) % 2 ^ 64
    rw [fx_mag_eq, gp_centre, fi_diff, fi_diff, u_]; clear * - r k H hm
    --> ⊢ (↑(if m = 0 then x % 2 ^ 47 else 2 ^ 47 - x % 2 ^ 47) - ↑(2 ^ 46)).natAbs ≤ 2 ^ 46 ∧ fi a = ↑(2 ^ 47 * (x / 2 ^ 47) + 2 ^ 46) - ↑(2 ^ 62) + (1 - 2 * ↑m) * (↑(if m = 0 then x % 2 ^ 47 else 2 ^ 47 - x % 2 ^ 47) - ↑(2 ^ 46))
    interval_cases m <;> simp only [if_true, one_ne_zero, if_false, Nat.cast_zero, Nat.cast_one] <;> omega
  have hg : |fv (fx_diff u (2 ^ 46))| ≤ 1 / 2 ^ 14 := (mag_pow k.1).trans (by norm_num)
  rw [fv_eq a, k.2, Int.cast_add, Int.cast_mul, add_div, mul_div_assoc, ← fv_eq, ← fv_eq]
  --> ⊢ |… - gp_trig m (fv (gp_centre (x / 2 ^ 47)) + ↑(1 - 2 * ↑m) * fv (fx_diff u (2 ^ 46)))| ≤ 3 * Grid.eps P
  have e x y : gp_trig m x ^ 2 + gp_trig (1 - m) x ^ 2 = 1 ∧ gp_trig m (x + (1 - 2 * m : ℤ) * y) = gp_trig m x * cos y + gp_trig (1 - m) x * sin y := by
    rw [trig_add]; clear * - hm; /-> ⊢ … ∧ gp_trig m x * cos (↑(1 - 2 * ↑m) * y) + dtrig m x * sin (↑(1 - 2 * ↑m) * y) = … -/ interval_cases m <;> simp [gp_trig, dtrig]
  rw [(e ..).2]
  --> ⊢ |… - (gp_trig m (fv (gp_centre (x / 2 ^ 47))) * cos (fv (fx_diff u (2 ^ 46))) + gp_trig (1 - m) (fv (gp_centre (x / 2 ^ 47))) * sin (fv (fx_diff u (2 ^ 46))))| ≤ 3 * Grid.eps P
  obtain rfl | rfl := hP
  --> ⊢ |gp_val 1 v (if 1 = 1 then … else …) - …| ≤ 3 * Grid.eps 1
  · rw [if_pos rfl]; /-> ⊢ |gp_val 1 v (gp_rough S (gp_const 1 ST) C (gp_const 1 CT) u v) - …| ≤ 3 * Grid.eps 1 -/ exact rough_spec (e _ 0).1 hS.const hC.const hg
  --> ⊢ |gp_val 2 v (if 2 = 1 then … else …) - …| ≤ 3 * Grid.eps 2
  · rw [if_neg (by decide)]; /-> ⊢ |gp_val 2 v (gp_rot S ST C CT (fx_diff u (2 ^ 46)) v) - …| ≤ 3 * Grid.eps 2 -/ exact rot_spec (e _ 0).1 hS hC hg

theorem Two.trig (hP : Two P) (hm : m < 2) (hv : |fv v - gp_trig m (fv a)| ≤ 16 / 2 ^ 60) (hd : |fv d - dtrig m (fv a)| ≤ 16 / 2 ^ 60) :
    |gp_val P v (gp_trigT P m a t v d (gp_base P m a v)) - gp_trig m (gp_val P a t)| ≤ 8 * Grid.eps P := by
  have key {u : ℕ} (H : |fv t| ≤ (if P = 1 then 2 ^ 52 else 2 ^ 61 : ℕ) / 2 ^ 60)
      (hu : |wt P * fv t| ≤ 1 / 2 ^ 30 → |fv t| ≤ 2 → |fv u - (fv d - wt P * fv t * gp_trig m (fv a) / 2) * fv t| ≤ 6 / 2 ^ 60) :
      |gp_val P v (fx_add (gp_base P m a v) u) - gp_trig m (gp_val P a t)| ≤ 8 * Grid.eps P := by
    have w : |wt P * fv t| ≤ 1 / 2 ^ 30 ∧ |wt P * fv t| ^ 3 ≤ wt P / 2 ^ 60 ∧ |fv t| ≤ 2 := by
      grw [low_le P H, H]; /-> ⊢ wt P * (↑(if P = 1 then 2 ^ 52 else 2 ^ 61) / 2 ^ 60) ≤ 1 / 2 ^ 30 ∧ (wt P * (↑(if P = 1 then 2 ^ 52 else 2 ^ 61) / 2 ^ 60)) ^ 3 ≤ wt P / 2 ^ 60 ∧ ↑(if P = 1 then 2 ^ 52 else 2 ^ 61) / 2 ^ 60 ≤ 2 -/ obtain rfl | rfl := hP <;> norm_num [wt, gp_q]
    have k := taylor (trig_sq m (fv a)) le_rfl (w.1.trans (by norm_num)) 2
    --> k : |gp_trig m (fv a) * cos (wt P * fv t) + dtrig m (fv a) * sin (wt P * fv t) - ∑ k ∈ Finset.range (2 + 1), ({ re := gp_trig m (fv a), im := -dtrig m (fv a) } * Complex.I ^ k).re * ((wt P * fv t) ^ k / ↑k.factorial)| ≤ |wt P * fv t| ^ (2 + 1) * (↑(2 + 1).succ * (↑(2 + 1).factorial * ↑(2 + 1))⁻¹)
    grw [w.2.1] at k
    --> k : … ≤ wt P / 2 ^ 60 * …
    norm_num [Finset.sum_range_succ, Nat.factorial] at k
    --> k : |… - (gp_trig m (fv a) + dtrig m (fv a) * (wt P * fv t) + -(gp_trig m (fv a) * ((wt P * fv t) ^ 2 / 2)))| ≤ wt P / 1152921504606846976 * (2 / 9)
    have b := hP.base hm a v
    --> b : |gp_val P v (gp_base P m a v) - gp_trig m (fv a)| ≤ 3 * Grid.eps P
    push_cast [hP.val, hP.eps, fv_add, trig_add] at b ⊢
    --> b : |fv v + wt P * fv (gp_base P m a v) - gp_trig m (fv a)| ≤ 3 * (wt P / 2 ^ 57)
    --> ⊢ |fv v + wt P * (fv (gp_base P m a v) + fv u) - (gp_trig m (fv a) * cos (wt P * fv t) + dtrig m (fv a) * sin (wt P * fv t))| ≤ 8 * (wt P / 2 ^ 57)
    absl [k, b, low_le P (hu w.1 w.2.2), low_le P (abs_mul_le w.2.2 hd)]
  rw [gp_trigT]; split <;> rename_i H
  --> H : P = 1 ∧ gp_fits d t ≠ 0
  --> ⊢ |gp_val P v (fx_add (gp_base P m a v) (gp_tmul d t)) - gp_trig m (gp_val P a t)| ≤ 8 * Grid.eps P
  · have h := (short_spec H.2).1
    --> h : |fv t| ≤ 2 ^ 31 / 2 ^ 60
    exact key (h.trans (by norm_num [H.1])) fun w _ => by absl [fv_tmul d t, abs_mul_le h (abs_mul_le w (trig_le m (fv a)))]
  --> H : ¬(P = 1 ∧ gp_fits d t ≠ 0)
  --> ⊢ |gp_val P v (if fx_mag t ≤ if P = 1 then 2 ^ 52 else 2 ^ 61 then fx_add (gp_base P m a v) (fx_mul (fx_sub d (gp_hi P (fx_mul (fx_divn v 2) t))) t) else gp_strig P m a t v) - gp_trig m (gp_val P a t)| ≤ 8 * Grid.eps P
  by_cases H : fx_mag t ≤ if P = 1 then 2 ^ 52 else 2 ^ 61; swap
  --> H : ¬fx_mag t ≤ if P = 1 then 2 ^ 52 else 2 ^ 61
  · rw [if_neg H]; /-> ⊢ |gp_val P v (gp_strig P m a t v) - gp_trig m (gp_val P a t)| ≤ 8 * Grid.eps P -/ exact hP.strig.trans (by linarith only [eps_pos P])
  --> H : fx_mag t ≤ if P = 1 then 2 ^ 52 else 2 ^ 61
  rw [if_pos H]; refine key (mag_le H) fun w h => ?_
  --> w : |wt P * fv t| ≤ 1 / 2 ^ 30;  h : |fv t| ≤ 2
  --> ⊢ |fv … - (fv d - wt P * fv t * gp_trig m (fv a) / 2) * fv t| ≤ 6 / 2 ^ 60
  have k1 := fv_mul (fx_sub d (gp_hi P (fx_mul (fx_divn v 2) t))) t
  --> k1 : |fv (fx_mul (fx_sub d (gp_hi P (fx_mul (fx_divn v 2) t))) t) - fv (fx_sub d (gp_hi P (fx_mul (fx_divn v 2) t))) * fv t| ≤ 2 / 2 ^ 60
  have k2 := fv_divn v 2
  --> k2 : |fv (fx_divn v 2) - fv v / ↑2| ≤ 1 / 2 ^ 60
  push_cast [fv_sub] at k1 k2
  --> k2 : |fv (fx_divn v 2) - fv v / 2| ≤ 1 / 2 ^ 60
  --> k1 : |… - (fv d - fv (gp_hi P (fx_mul (fx_divn v 2) t))) * fv t| ≤ 2 / 2 ^ 60
  absl [k1, abs_mul_le h (fv_hi P (fx_mul (fx_divn v 2) t)), abs_mul_le w (fv_mul (fx_divn v 2) t), abs_mul_le h (abs_mul_le w k2), abs_mul_le h (abs_mul_le w hv)]

theorem View.trig (V : View P T Q) (hm : m < 2) (hv : |fv v - gp_trig m (fv a)| ≤ 16 / 2 ^ 60) (hd : |fv d - dtrig m (fv a)| ≤ 16 / 2 ^ 60) :
    |val Q v (gp_trigT P m a t v d (gp_base P m a v)) (gp_trig m r) - gp_trig m (val Q a t r)| ≤ 8 * eps Q :=
  V.cases (F := fun Q v => |v _ _ _ - gp_trig m (v a t r)| ≤ 8 * eps Q) (by absl [hv, eps_zero]) (·.trig hm hv hd) (by simp [(eps_pos 3).le])

theorem View.sin (V : View P T Q) (a t : ℕ) (r : ℝ) :
    |val Q (fx_sin a) (gp_trigT P 0 a t (fx_sin a) (fx_cos a) (gp_base P 0 a (fx_sin a))) (gp_trig 0 r) - sin (val Q a t r)| ≤ 8 * eps Q :=
  V.trig two_pos (fv_sin a) (fv_cos a)

theorem gp_sin_eq : gp_sin a = fx_sin a := by rw [gp_sin, fx_sin]

theorem gp_cos_eq : gp_cos a = fx_cos a := by rw [gp_cos, fx_cos]

/-! ## Operations without range checks -/

theorem rep_of_lt (H : |fv a| < n) (hn : n ≤ 4 := by omega) : Rep a (fi a) ∧ a ≤ fw_M ∧ (fi a).natAbs < 2 ^ 60 * n := by
  have k : fx_mag a < 2 ^ 60 * n := by rw [← Nat.cast_lt (α := ℝ)]; push_cast [cast_fx_mag]; /-> ⊢ 2 ^ 60 * |fv a| < 1152921504606846976 * ↑n -/ linarith only [H]
  rw [fx_mag_eq] at k
  --> k : (fi a).natAbs < 2 ^ 60 * n
  have : a ≤ fw_M := by rw [fi] at k; rw [fw_M_eq]; /-> k : (if a < 2 ^ 63 then ↑a else if a < 2 ^ 64 then ↑a - 2 ^ 64 else if a % 2 = 0 then ↑a / 2 else -(↑a / 2)).natAbs < 2 ^ 60 * n  ⊢ a ≤ 18446744073709551615 -/ omega
  exact ⟨(rep_fi this).1, this, k⟩

theorem raw_add (H : |fv a| < 4) (K : |fv b| < 4) : fv (fw_add a b) = fv (fx_add a b) ∧ fv (fw_sub a b) = fv (fx_sub a b) := by
  obtain ⟨r, -, _⟩ := rep_of_lt (n := 4) H
  --> r : Fx.Rep a (fi a);  right✝ : (fi a).natAbs < 2 ^ 60 * 4
  obtain ⟨s, -, _⟩ := rep_of_lt (n := 4) K
  --> s : Fx.Rep b (fi b);  right✝ : (fi b).natAbs < 2 ^ 60 * 4
  simp only [fv_eq, (r.add s).fi_eq, (r.sub s).fi_eq, fi_add, fi_sub, and_self]

theorem raw_mul (H : |fv a| < 2) (K : |fv b| < 2) : fw_fmul a b = fx_mul a b := by
  have k {a : ℕ} (H : |fv a| < 2) : a ≤ fw_M ∧ fw_add a (2 ^ 61) < 2 ^ 62 := by
    obtain ⟨r, _⟩ := rep_of_lt (n := 2) H
    --> r : Fx.Rep a (fi a);  right✝ : a ≤ fw_M ∧ (fi a).natAbs < 2 ^ 60 * 2
    have := (r.add (.nat (2 ^ 61))).eq
    --> this : ↑(fw_add a (2 ^ 61)) = fi a + ↑(2 ^ 61)
    omega
  rw [fx_mul, if_pos ⟨(k H).1, (k K).1, (k H).2, (k K).2⟩]

theorem val_congr (H : fv a = fv b) : val Q a t r = val Q b t r := by simp only [val, gp_val, H]

/-! ## Static bounds -/

/-- For a first word alone. -/
def Hd (h : ℕ) (x e : ℝ) : Prop := |fv h - x| ≤ e / 2 ^ 59

def Nr (P T h t : ℕ) (r x e : ℝ) : Prop := ∀ Q, View P T Q → |val Q h t r - x| ≤ e * eps Q

theorem Fixed.nr (H : Fixed P h t x) : Nr P T h t x x 1 := fun _ V => by
  --> ⊢ |val x✝ h t x - x| ≤ 1 * eps x✝
  rw [one_mul]; /-> ⊢ |val x✝ h t x - x| ≤ eps x✝ -/ exact V.cases (F := fun Q v => |v h t x - x| ≤ eps Q) H.1 H.2 (by simp [(eps_pos 3).le])

namespace Nr

theorem word : Nr P T a 0 (fv a) (fv a) 0 := by simp [Nr, val_word]

theorem zero : Nr P T 0 0 0 0 0 := by simpa using word (a := 0)

theorem mono (H : Nr P T h t r x e) (K : e ≤ f := by linarith) : Nr P T h t r x f := fun Q V => by
  --> ⊢ |val Q h t r - x| ≤ f * eps Q
  have := eps_pos Q
  --> this : 0 < eps Q
  grw [H Q V, K]

theorem cast (H : Nr P T h t r x e) (K : x = y := by push_cast; ring) : Nr P T h t r y e := K ▸ H

theorem nonneg (H : Nr P T h t r x e) : 0 ≤ e := nonneg_of_mul_nonneg_left ((abs_nonneg _).trans (H 0 .zero)) (eps_pos 0)

theorem le (H : Nr P T h t r x e) (V : View P T Q) : |val Q h t r - x| ≤ e / 2 ^ 59 := by
  have := H.nonneg
  --> this : 0 ≤ e
  grw [H Q V, eps_le, mul_one_div]

theorem head (H : Nr P T h t r x e) : |fv h - x| ≤ e / 2 ^ 59 := by simpa only [val_zero] using H.le .zero

variable (H : Nr P T a aT aR x e) (K : Nr P T b bT bR y f)
include H

theorem divn (n : ℕ) (hn : n ≠ 0 := by decide) : Nr P T (fx_divn a n) (gp_divnT P a aT n) (aR / n) (x / n) (e / n + 1) := fun Q V => by
  --> ⊢ |val Q (fx_divn a n) (gp_divnT P a aT n) (aR / ↑n) - x / ↑n| ≤ (e / ↑n + 1) * eps Q
  absl [V.divn hn a aT aR, abs_scale (inv_nonneg.2 n.cast_nonneg) (H Q V)]

theorem cos : Nr P T (fx_cos a) (gp_trigT P 1 a aT (fx_cos a) (fx_neg (fx_sin a)) (gp_base P 1 a (fx_cos a))) (gp_trig 1 aR) (cos x) (e + 8) :=
  fun Q V => (abs_trans (V.trig one_lt_two (fv_cos a) (by simpa [dtrig, neg_add_eq_sub] using abs_symm (fv_sin a))) (trig_near 1 (H Q V))).trans_eq (by ring)

include K

theorem add : Nr P T (fx_add a b) (fx_add aT bT) (aR + bR) (x + y) (e + f) := fun Q V => by rw [val_add]; /-> ⊢ |val Q a aT aR + val Q b bT bR - (x + y)| ≤ (e + f) * eps Q -/ absl [H Q V, K Q V]

theorem sub : Nr P T (fx_sub a b) (fx_sub aT bT) (aR - bR) (x - y) (e + f) := fun Q V => by rw [val_sub]; /-> ⊢ |val Q a aT aR - val Q b bT bR - (x - y)| ≤ (e + f) * eps Q -/ absl [H Q V, K Q V]

theorem mul (hx : |x| ≤ X) (hy : |y| + f / 2 ^ 59 ≤ Y) : Nr P T (fx_mul a b) (gp_mulT P a aT b bT) (aR * bR) (x * y) (X * f + Y * e + 1) :=
  fun Q V => by absl [V.mul a aT aR b bT bR, abs_mul_le hx (K Q V), abs_mul_le ((abs_near (K.le V) le_rfl).trans hy) (H Q V)]

theorem quo (hy : 1 / 4 ≤ Y ∧ Y + f / 2 ^ 59 ≤ y ∧ y ≤ 2) (hx : |x / y| ≤ X) :
    Nr P T (fx_quo a b) (gp_quoT P (fx_quo a b) a aT b bT) (aR / bR) (x / y) ((5.5 + e + X * f) / Y) := fun Q V => by
  --> ⊢ |val Q (fx_quo a b) (gp_quoT P (fx_quo a b) a aT b bT) (aR / bR) - x / y| ≤ (5.5 + e + X * f) / Y * eps Q
  have k := K.le V
  --> k : |val Q b bT bR - y| ≤ f / 2 ^ 59
  have y0 : 0 < y := by absl [hy, k]
  have := V.cases (F := fun Q v => 1 / 4 ≤ v b bT bR ∧ v b bT bR ≤ 4 →
      |v (fx_quo a b) (gp_quoT P (fx_quo a b) a aT b bT) (aR / bR) * v b bT bR - v a aT aR| ≤ 5.5 * eps Q)
    (fun h => by absl [fv_quo_le (b := b) a (by absl [h]), eps_zero]) (·.quo)
    (fun h => by rw [div_mul_cancel₀ _ (by linarith)]; absl [eps_pos 3]) (by absl [hy, k])
  --> this : |val Q (fx_quo a b) (gp_quoT P (fx_quo a b) a aT b bT) (aR / bR) * val Q b bT bR - val Q a aT aR| ≤ 5.5 * eps Q
  rw [div_mul_eq_mul_div, le_div_iff₀ (by absl [hy])]
  --> ⊢ |val Q (fx_quo a b) (gp_quoT P (fx_quo a b) a aT b bT) (aR / bR) - x / y| * Y ≤ (5.5 + e + X * f) * eps Q
  grw [(show Y ≤ val Q b bT bR by absl [hy, k]).trans (le_abs_self _), ← abs_mul]
  --> ⊢ |(… - x / y) * val Q b bT bR| ≤ (5.5 + e + X * f) * eps Q
  absl [this, H Q V, abs_mul_le hx (K Q V), div_mul_cancel₀ x y0.ne']

end Nr

/-! ## Running bounds -/

def Bd (Q : ℕ) (v x m e : ℝ) : Prop := |v| ≤ m ∧ |x| ≤ m ∧ |v - x| ≤ e * eps Q

def Ap (P T h t : ℕ) (r : ℝ) (B : ℕ) (x : ℝ) : Prop := B < 2 ^ 63 → uv (gp_m B) < 4 ∧ ∀ Q, View P T Q → Bd Q (val Q h t r) x (uv (gp_m B)) (uv (gp_e B))

theorem Bd.mono (H : Bd Q z x X e) (h1 : X ≤ Y) (h2 : e ≤ f) : Bd Q z x Y f :=
  ⟨H.1.trans h1, H.2.1.trans h1, H.2.2.trans (mul_le_mul_of_nonneg_right h2 (eps_pos Q).le)⟩

theorem uv_lt (H : a < ub_one + n * 2 ^ 16) : uv a < 2 ^ n := by simpa only [uv_shl, uv_one, one_mul] using uv_lt_uv.2 H

theorem uv_ulps (n : ℕ) : n / 2 ^ 60 ≤ uv (gp_ulps n) := by grw [gp_ulps, ← uv_mul, ← uv_nat, uv_ulp, mul_one_div]

namespace Ap

theorem bad : Ap P T h t r (2 ^ 63) x := fun H => absurd H (lt_irrefl _)

theorem given {c : Prop} [Decidable c] (H : c → Ap P T h t r B x) : Ap P T h t r (if c then B else 2 ^ 63) x := by
  split_ifs with k; /-> k : c  ⊢ Ap P T h t r B x -/ exacts [H k, bad]

theorem ite {c : Prop} [Decidable c] (H : c → Ap P T a aT aR A x) (K : ¬c → Ap P T b bT bR B x) :
    Ap P T (if c then a else b) (if c then aT else bT) (if c then aR else bR) (if c then A else B) x := by
  split_ifs with k; /-> k : c  ⊢ Ap P T a aT aR A x -/ exacts [H k, K k]

theorem cast (H : Ap P T h t r B x) (K : x = y := by ring) : Ap P T h t r B y := K ▸ H

theorem pack (H : B < 2 ^ 63 → ∀ Q, View P T Q → Bd Q (val Q h t r) x (uv m) (uv n)) : Ap P T h t r (gp_pack B m n) x := by
  rw [gp_pack]; refine given fun k _ => ?_
  --> k : B < 2 ^ 63 ∧ m < ub_one + 2 * 2 ^ 16 ∧ n < ub_one + 2 ^ 30
  --> x✝ : 2 ^ 32 * (m - (ub_one - 2 ^ 30)) + (n - (ub_one - 2 ^ 30)) < 2 ^ 63
  --> ⊢ uv (gp_m (2 ^ 32 * (m - (ub_one - 2 ^ 30)) + (n - (ub_one - 2 ^ 30)))) < 4 ∧ ∀ (Q : ℕ), View P T Q → Bd Q (val Q h t r) x (uv (gp_m (2 ^ 32 * (m - (ub_one - 2 ^ 30)) + (n - (ub_one - 2 ^ 30))))) (uv (gp_e (2 ^ 32 * (m - (ub_one - 2 ^ 30)) + (n - (ub_one - 2 ^ 30)))))
  generalize e : (2 ^ 32 * _ + _ : ℕ) = A
  --> A : ℕ;  e : 2 ^ 32 * (m - (ub_one - 2 ^ 30)) + (n - (ub_one - 2 ^ 30)) = A
  --> ⊢ uv (gp_m A) < 4 ∧ ∀ (Q : ℕ), View P T Q → Bd Q (val Q h t r) x (uv (gp_m A)) (uv (gp_e A))
  have : gp_m A < ub_one + 2 * 2 ^ 16 ∧ m ≤ gp_m A ∧ n ≤ gp_e A := by rw [gp_m, gp_e]; have := ub_one_eq; /-> this : ub_one = 2 ^ 40  ⊢ ub_one - 2 ^ 30 + A / 2 ^ 32 % 2 ^ 31 < ub_one + 2 * 2 ^ 16 ∧ m ≤ ub_one - 2 ^ 30 + A / 2 ^ 32 % 2 ^ 31 ∧ n ≤ ub_one - 2 ^ 30 + A % 2 ^ 32 -/ omega
  exact ⟨(uv_lt this.1).trans_eq (by norm_num), fun Q V => (H k.1 Q V).mono (uv_mono this.2.1) (uv_mono this.2.2)⟩

theorem zero (H : x = 0 := by simp [*]) : Ap P T 0 0 0 0 x := fun _ =>
  ⟨(uv_lt (n := 2) (by decide)).trans_eq (by norm_num), fun Q _ => by simp [Bd, val, gp_val, H, (eps_pos Q).le]⟩

theorem one (H : x = 1 := by simp [*]) : Ap P T (2 ^ 60) 0 1 (gp_pack 0 ub_one 0) x :=
  pack fun _ Q _ => by simp [Bd, val, gp_val, H, (eps_pos Q).le]

theorem rest (hT : T ≤ 3) (H : |x| ≤ uv m) : Ap P T 0 0 0 (gp_rest T m) x := by
  rw [gp_rest]; refine pack fun _ Q V => ?_
  --> x✝ : 0 < 2 ^ 63;  Q : ℕ;  V : View P T Q  ⊢ Bd Q (val Q 0 0 0) x (uv m) (uv (ub_div m (gp_eps T)))
  have := eps_pos T
  --> this : 0 < eps T
  suffices |x| ≤ uv (ub_div m (gp_eps T)) * eps Q by simpa [Bd, val, gp_val, H]
  grw [← eps_anti V.1 hT, ← uv_div, uv_eps, div_mul_cancel₀ _ this.ne', H]

theorem _root_.L.Grid.Nr.ball (H : Nr P T h t r x e) (hn : fx_mag h ≤ n) (he : e ≤ m := by push_cast; linarith) : Ap P T h t r (gp_ball n a m) x := by
  replace H := H.mono he
  --> H : Nr P T h t r x ↑m
  rw [gp_ball]; refine pack fun _ Q V => Bd.mono ⟨?_, ?_, H Q V⟩ (uv_ulps _) (uv_nat _)
  --> x✝ : 0 < 2 ^ 63;  Q : ℕ;  V : View P T Q  ⊢ |val Q h t r| ≤ ↑(n + 4 * max a m) / 2 ^ 60
  all_goals push_cast; absl [H.le V, H.head, mag_le hn, le_max_right (a : ℝ) m]

theorem _root_.L.Grid.Fixed.ap (H : Fixed P h t x) : Ap P T h t x (gp_ball (fx_mag h) 1 1) x := H.nr.ball le_rfl

theorem round (H : B < 2 ^ 63 → ∀ Q, View P T Q → ∃ v, |val Q h t r - v| ≤ eps Q ∧ Bd Q v x (uv m) (uv n)) : Ap P T h t r (gp_round B m n) x := by
  rw [gp_round]; refine pack fun k Q V => Bd.mono ?_ (uv_add ..) (uv_add ..)
  --> k : B < 2 ^ 63;  Q : ℕ;  V : View P T Q
  --> ⊢ Bd Q (val Q h t r) x (uv m + uv (gp_eps 0)) (uv n + uv ub_one)
  obtain ⟨v, h1, h2, h3⟩ := H k Q V
  --> v : ℝ;  h1 : |val Q h t r - v| ≤ eps Q;  h2 : |v| ≤ uv m;  h3 : |x| ≤ uv m ∧ |v - x| ≤ uv n * eps Q
  rw [Bd, uv_eps, uv_one, eps_zero]; /-> ⊢ |val Q h t r| ≤ uv m + 1 / 2 ^ 59 ∧ |x| ≤ uv m + 1 / 2 ^ 59 ∧ |val Q h t r - x| ≤ (uv n + 1) * eps Q -/ absl [h1, h2, h3, eps_le Q]

variable (H : Ap P T a aT aR A x) (K : Ap P T b bT bR B y)
include H

theorem abs_le (k : A < 2 ^ 63) : |x| ≤ uv (gp_m A) := ((H k).2 0 .zero).2.1

theorem nr (k : A < 2 ^ 63) : Nr P T a aT aR x (uv (gp_e A)) := fun Q V => ((H k).2 Q V).2.2

theorem head (k : A < 2 ^ 63) : |fv a| ≤ uv (gp_m A) := by simpa only [val_zero] using ((H k).2 0 .zero).1

theorem lower (k : A < 2 ^ 63) (V : View P T Q) (hn : n ≤ Q) : Bd n (val Q a aT aR) x (uv (gp_m A)) (uv (gp_e A)) :=
  ((H k).2 Q V).imp_right (·.imp_right fun h => by grw [h, eps_anti hn (by have := V.2; /-> this : Q = 0 ∨ Q = P ∧ Two P ∨ Q = 3  ⊢ Q ≤ 3 -/ omega)])

theorem times (hz : |z| ≤ uv m) (k : ∀ Q, View P T Q → ∃ n, View P T n ∧ Q ≤ n ∧ |val Q h t r - val n a aT aR * z| ≤ eps Q) :
    Ap P T h t r (gp_scaleB A m) (x * z) := by
  rw [gp_scaleB]; refine round fun hA Q V => ?_
  --> hA : A < 2 ^ 63;  Q : ℕ;  V : View P T Q
  --> ⊢ ∃ v, |val Q h t r - v| ≤ eps Q ∧ Bd Q v (x * z) (uv (ub_mul (gp_m A) m)) (uv (ub_mul (gp_e A) m))
  obtain ⟨n, V, h1, h2⟩ := k Q V
  --> n : ℕ;  V : View P T n;  h1 : Q ≤ n;  h2 : |val Q h t r - val n a aT aR * z| ≤ eps Q
  have b := H.lower hA V h1
  --> b : Bd Q (val n a aT aR) x (uv (gp_m A)) (uv (gp_e A))
  exact ⟨_, h2, Bd.mono ⟨abs_mul_le b.1 hz, abs_mul_le b.2.1 hz, by absl [abs_mul_le b.2.2 hz]⟩ (uv_mul ..) (uv_mul ..)⟩

theorem divn (hn : n ≠ 0) : Ap P T (fx_divn a n) (gp_divnT P a aT n) (aR / n) (gp_scaleB A (ub_inv n)) (x / n) :=
  H.times (by simpa using uv_inv n) fun Q V => ⟨Q, V, le_rfl, V.divn hn ..⟩

theorem scale (hP : P ≤ T) (n : ℕ) :
    Ap P T (gp_scale P a (if P = 2 then aT else 0) n) (gp_scaleT P aT n) (aR * n) (gp_scaleB A (ub_nat n)) (x * n) := by
  refine H.times (by simpa using uv_nat n) fun Q V => ?_
  --> Q : ℕ;  V : View P T Q
  --> ⊢ ∃ n_1, View P T n_1 ∧ Q ≤ n_1 ∧ |val Q … (gp_scaleT P aT n) (aR * ↑n) - val n_1 a aT aR * ↑n| ≤ eps Q
  by_cases h : P = 2 ∧ Q ≠ 3
  --> h : P = 2 ∧ Q ≠ 3
  · obtain ⟨rfl, h⟩ := h
    --> h : Q ≠ 3;  H : Ap 2 T a aT aR A x;  hP : 2 ≤ T;  V : View 2 T Q
    --> ⊢ ∃ n_1, View 2 T n_1 ∧ Q ≤ n_1 ∧ |val Q (gp_scale 2 a (if 2 = 2 then aT else 0) n) (gp_scaleT 2 aT n) (aR * ↑n) - val n_1 a aT aR * ↑n| ≤ eps Q
    obtain rfl | rfl : Q = 0 ∨ Q = 2 := by have := V.2; /-> this : Q = 0 ∨ Q = 2 ∧ Two 2 ∨ Q = 3 -/ omega
    --> ⊢ ∃ n_1, View 2 T n_1 ∧ 0 ≤ n_1 ∧ |val 0 … (gp_scaleT 2 aT n) (aR * ↑n) - val n_1 a aT aR * ↑n| ≤ eps 0
    all_goals exact ⟨2, ⟨hP, by decide⟩, by decide, by simp only [val_zero, val_pair le_rfl, if_true, scale_two]⟩
  --> h : ¬(P = 2 ∧ Q ≠ 3)
  refine ⟨Q, V, le_rfl, le_trans (abs_nonpos_iff.2 ?_) (eps_pos Q).le⟩
  --> ⊢ val Q (gp_scale P a (if P = 2 then aT else 0) n) (gp_scaleT P aT n) (aR * ↑n) - val Q a aT aR * ↑n = 0
  by_cases k : Q = 3
  --> k : Q = 3
  · simp [val, k]
  --> k : ¬Q = 3
  simp only [val, gp_val, gp_scale, gp_scaleT, if_neg k, if_neg (show P ≠ 2 by omega), fv_gp_muln]; /-> ⊢ (if Q = 0 then fv a * ↑n else fv a * ↑n + fv aT * ↑n / ↑(gp_q Q)) - (if Q = 0 then fv a else fv a + fv aT / ↑(gp_q Q)) * ↑n = 0 -/ split_ifs <;> ring

include K

theorem linear : Ap P T (fw_add a b) (fx_add aT bT) (aR + bR) (gp_addB A B) (x + y) ∧ Ap P T (fw_sub a b) (fx_sub aT bT) (aR - bR) (gp_addB A B) (x - y) := by
  rw [gp_addB]; constructor <;> refine pack fun k Q V => Bd.mono ?_ (uv_add ..) (uv_add ..)
  --> k : max A B < 2 ^ 63;  Q : ℕ;  V : View P T Q
  --> ⊢ Bd Q (val Q (fw_add a b) (fx_add aT bT) (aR + bR)) (x + y) (uv (gp_m A) + uv (gp_m B)) (uv (gp_e A) + uv (gp_e B))
  all_goals
    rw [max_lt_iff] at k
    have e := raw_add ((H.head k.1).trans_lt (H k.1).1) ((K.head k.2).trans_lt (K k.2).1)
    have := And.intro ((H k.1).2 Q V) ((K k.2).2 Q V)
    simp only [Bd, val_congr e.1, val_congr e.2, val_add, val_sub] at this ⊢
    absl [this]

theorem add : Ap P T (fw_add a b) (fx_add aT bT) (aR + bR) (gp_addB A B) (x + y) := (H.linear K).1

theorem sub : Ap P T (fw_sub a b) (fx_sub aT bT) (aR - bR) (gp_addB A B) (x - y) := (H.linear K).2

theorem mul : Ap P T (fw_fmul a b) (gp_mulT P a aT b bT) (aR * bR) (gp_mulB A B) (x * y) := by
  rw [gp_mulB]; refine given fun l => round fun k Q V => ?_
  --> l : max (gp_m A) (gp_m B) < ub_one + 1 * 2 ^ 16;  k : max A B < 2 ^ 63;  Q : ℕ;  V : View P T Q
  --> ⊢ ∃ v, |val Q (fw_fmul a b) (gp_mulT P a aT b bT) (aR * bR) - v| ≤ eps Q ∧ Bd Q v (x * y) (uv (ub_mul (gp_m A) (gp_m B))) (uv (ub_add (ub_mul (gp_m A) (gp_e B)) (ub_mul (gp_m B) (gp_e A))))
  rw [max_lt_iff] at k l
  --> l : gp_m A < ub_one + 1 * 2 ^ 16 ∧ gp_m B < ub_one + 1 * 2 ^ 16;  k : A < 2 ^ 63 ∧ B < 2 ^ 63
  rw [raw_mul (by simpa using (H.head k.1).trans_lt (uv_lt l.1)) (by simpa using (K.head k.2).trans_lt (uv_lt l.2))]
  --> ⊢ ∃ v, |val Q (fx_mul a b) (gp_mulT P a aT b bT) (aR * bR) - v| ≤ eps Q ∧ …
  have h := (H k.1).2 Q V
  --> h : Bd Q (val Q a aT aR) x (uv (gp_m A)) (uv (gp_e A))
  replace k := (K k.2).2 Q V
  --> k : Bd Q (val Q b bT bR) y (uv (gp_m B)) (uv (gp_e B))
  refine ⟨_, V.mul .., Bd.mono (e := uv (gp_m A) * uv (gp_e B) + uv (gp_m B) * uv (gp_e A)) ?_ (uv_mul ..) (by grw [uv_mul, uv_mul, uv_add])⟩
  --> ⊢ Bd Q (val Q a aT aR * val Q b bT bR) (x * y) (uv (gp_m A) * uv (gp_m B)) (uv (gp_m A) * uv (gp_e B) + uv (gp_m B) * uv (gp_e A))
  exact ⟨abs_mul_le h.1 k.1, abs_mul_le h.2.1 k.2.1, by absl [abs_mul_le h.1 k.2.2, abs_mul_le k.2.1 h.2.2]⟩

end Ap

end L.Grid
end
end

section -- L.Grid.Chain
/-! # Constants, and the error of a track from its residuals. -/

set_option autoImplicit false
set_option maxHeartbeats 100000

noncomputable section
namespace L.Grid
open Numerics Fx Real Encl

variable {P T Q a aT b bT c d h t n o e M k p i j l : ℕ} {r x y z X Y ε ρ : ℝ} {δ W U : ℕ → ℝ} {κ : ℕ → ℕ}

theorem Fixed.dir (c : ℕ) : Fixed P (ec_dir c) (gp_const P (gr_dirT c)) (ec_dirR c) := by rw [gr_dirT]; /-> ⊢ Fixed P (ec_dir c) (gp_const P (gp_low (gu_letter c 0) (ec_dir c) (ec_dirR c))) (ec_dirR c) -/ exact .low (dir_spec c)

theorem Fixed.gain (c : ℕ) : Fixed P (ec_g c) (gp_const P (gr_gT c)) (ec_gR c) := by rw [gr_gT]; /-> ⊢ Fixed P (ec_g c) (gp_const P (gp_low (gu_letter c 1) (ec_g c) (ec_gR c))) (ec_gR c) -/ exact .low (g_spec c)

theorem Fixed.of (H : |x| ≤ 2) : Fixed P (fx_of x) (gp_const P (gp_low 1 (fx_of x) x)) x := .low (fv_of (H.trans (by norm_num)))

theorem Fixed.long (H : |fv h - x| ≤ 1 / 2 ^ 59 ∧ |gr_long h t - x| ≤ 1 / 2 ^ 121) : Fixed P h (gp_const P (fx_divn t 256)) x := by
  refine .const ⟨H.1, fun _ => ?_⟩
  --> x✝ : Two 2  ⊢ |gp_val 2 h (fx_divn t 256) - x| ≤ eps 2
  have := And.intro H (fv_divn t 256)
  --> this : (|fv h - x| ≤ 1 / 2 ^ 59 ∧ |gr_long h t - x| ≤ 1 / 2 ^ 121) ∧ |fv (fx_divn t 256) - fv t / ↑256| ≤ 1 / 2 ^ 60
  norm_num [gp_val, gp_q, eps, gp_bits, gr_long] at this ⊢; /-> this : (|fv h - x| ≤ 1 / 576460752303423488 ∧ |fv h + fv t / 1152921504606846976 - x| ≤ 1 / 2658455991569831745807614120560689152) ∧ |fv (fx_divn t 256) - fv t / 256| ≤ 1 / 1152921504606846976  ⊢ |fv h + fv (fx_divn t 256) / 4503599627370496 - x| ≤ 1 / 649037107316853453566312041152512 -/ absl [this]

theorem endR_zero : gr_endR 0 e c d = levelOf c := by
  by_cases h : c < 2 ^ 62 <;> simp only [gr_endR, levelOf, gr_end, ec_level, h, true_and, if_true, if_false, fv_diff]
  --> h : ¬c < 2 ^ 62  ⊢ (↑(c - 2 ^ 62) - ↑(2 ^ 62)) / 2 ^ 60 = ↑c / 2 ^ 60 - 8
  rw [Nat.cast_sub (not_lt.1 h)]; push_cast; /-> ⊢ (↑c - 4611686018427387904 - 4611686018427387904) / 2 ^ 60 = ↑c / 2 ^ 60 - 8 -/ ring

theorem endR_one : gr_endR 1 e c d = (pinOf (ev_pin e)).c + (2 * d - 1) * (pinOf (ev_pin e)).h := by
  simp [gr_endR, gr_end, pinOf]; /-> ⊢ (↑(pin_c (ev_pin e)) + 2 * ↑d * ↑(pin_h (ev_pin e)) - (4611686018427387904 + ↑(pin_h (ev_pin e)))) / 2 ^ 60 = ↑(pin_c (ev_pin e)) / 2 ^ 60 - 4 + (2 * ↑d - 1) * (↑(pin_h (ev_pin e)) / 2 ^ 60) -/ ring

theorem end_spec (o e c d : ℕ) : |fv (gr_end o e c d) - gr_endR o e c d| ≤ 1 / 2 ^ 60 ∧
    |gr_long (gr_end o e c d) (gr_endT o c) - gr_endR o e c d| ≤ 1 / 2 ^ 121 := by
  rw [gr_endR, gr_endT, gr_long]
  --> ⊢ |fv (gr_end o e c d) - if o = 0 ∧ c < 2 ^ 62 then if c = 0 then -(π / 2) else π / 2 else fv (gr_end o e c d)| ≤ 1 / 2 ^ 60 ∧ |fv (gr_end o e c d) + fv (if o = 0 ∧ c < 2 ^ 62 then if c = 0 then fx_neg gr_pi else gr_pi else 0) / ↑(2 ^ 60) - if o = 0 ∧ c < 2 ^ 62 then if c = 0 then -(π / 2) else π / 2 else fv (gr_end o e c d)| ≤ 1 / 2 ^ 121
  by_cases h : o = 0 ∧ c < 2 ^ 62; swap
  --> h : ¬(o = 0 ∧ c < 2 ^ 62)
  · rw [if_neg h, if_neg h]; /-> ⊢ |fv (gr_end o e c d) - fv (gr_end o e c d)| ≤ 1 / 2 ^ 60 ∧ |fv (gr_end o e c d) + fv 0 / ↑(2 ^ 60) - fv (gr_end o e c d)| ≤ 1 / 2 ^ 121 -/ simp
  --> h : o = 0 ∧ c < 2 ^ 62
  have := And.intro (level_spec 1) (fv_of ((abs_mul_le (level_spec 1) (le_refl |2 ^ 60|)).trans (by norm_num)))
  --> this : |levelOf 1 - fv (ec_level 1)| ≤ 1 / 2 ^ 60 ∧ |fv (fx_of ((levelOf 1 - fv (ec_level 1)) * 2 ^ 60)) - (levelOf 1 - fv (ec_level 1)) * 2 ^ 60| ≤ 0.5 / 2 ^ 60
  rw [if_pos h, if_pos h, gr_end, if_pos h.1, ec_level, if_pos h.2]
  --> ⊢ |fv (if c = 0 then fx_diff 0 ec_half else fx_diff ec_half 0) - if c = 0 then -(π / 2) else π / 2| ≤ 1 / 2 ^ 60 ∧ |fv (if c = 0 then fx_diff 0 ec_half else fx_diff ec_half 0) + fv (if c = 0 then fx_neg gr_pi else gr_pi) / ↑(2 ^ 60) - if c = 0 then -(π / 2) else π / 2| ≤ 1 / 2 ^ 121
  split_ifs <;> norm_num [gr_pi, levelOf, ec_level] at this ⊢ <;> absl [this]

theorem Fixed.end (o e c d : ℕ) : Fixed P (gr_end o e c d) (gp_const P (fx_divn (gr_endT o c) 256)) (gr_endR o e c d) :=
  .long (by absl [end_spec o e c d])

theorem ruleR_eq (H : o < 2 ∧ k < M ∧ M ≤ 80) (hd : d < 2) : gr_ruleR (gr_index o M k d) = gr_ruleAt o M k d := by
  rw [gr_ruleR, gr_index]; /-> ⊢ gr_ruleAt ((2 * (2 * (80 * M + k) + o) + d) / 2 % 2) ((2 * (2 * (80 * M + k) + o) + d) / 320) ((2 * (2 * (80 * M + k) + o) + d) / 4 % 80) ((2 * (2 * (80 * M + k) + o) + d) % 2) = gr_ruleAt o M k d -/ congr 1 <;> omega

theorem node_le (o M k : ℕ) : |gr_ruleAt o M k 0| ≤ 1 := by
  rw [gr_ruleAt, gl_x, gl_tab]; simp only [if_true]; /-> ⊢ |if M ≤ k then 0 else if o = 0 then cos (gl_t M k) else cos (↑(2 * k + 1) / ↑(2 * M) * π)| ≤ 1 -/ split_ifs <;> simp [abs_cos_le_one]

/-- The node `k` of `M` between `x` and `y`. -/
def pt (o M k : ℕ) (x y : ℝ) : ℝ := (x + y) / 2 + (y - x) / 2 * gr_ruleAt o M k 0

theorem pt_mem : pt o M k x y ∈ Set.uIcc x y := by
  rw [pt, Set.mem_uIcc]
  --> ⊢ x ≤ (x + y) / 2 + (y - x) / 2 * gr_ruleAt o M k 0 ∧ (x + y) / 2 + (y - x) / 2 * gr_ruleAt o M k 0 ≤ y ∨ y ≤ (x + y) / 2 + (y - x) / 2 * gr_ruleAt o M k 0 ∧ (x + y) / 2 + (y - x) / 2 * gr_ruleAt o M k 0 ≤ x
  refine (le_total x y).imp (fun h => ?_) fun h => ?_ <;> absl [abs_scale (sub_nonneg.2 h) (node_le o M k)]

theorem pt_le (hx : |x| ≤ z) (hy : |y| ≤ z) : |pt o M k x y| ≤ z := abs_le.2 (Set.uIcc_subset_Icc (abs_le.1 hx) (abs_le.1 hy) pt_mem)

theorem Fixed.between (ha : Fixed P a aT x) (hb : Fixed P b bT y) (H : o < 2 ∧ k < M ∧ M ≤ 80) (hx : |x| ≤ 2) (hy : |y| ≤ 2) :
    letI i := gr_index o M k 0
    Nr P T (gr_between a b (gr_rule i)) (gr_betweenT P a aT b bT (gr_rule i) (gp_const P (gr_ruleT i))) (gr_betweenR x y (gr_ruleR i)) (pt o M k x y) 19 := by
  rw [gr_between, gr_betweenT, gr_betweenR, gr_ruleT, gr_rule, ruleR_eq H two_pos]
  --> ⊢ Nr P T (fx_add (fx_divn (fx_add a b) 2) (fx_mul (fx_divn (fx_sub b a) 2) (fx_of (gr_ruleAt o M k 0)))) (fx_add (gp_divnT P (fx_add a b) (fx_add aT bT) 2) (gp_mulT P (fx_divn (fx_sub b a) 2) (gp_divnT P (fx_sub b a) (fx_sub bT aT) 2) (fx_of (gr_ruleAt o M k 0)) (gp_const P (gp_low 1 (fx_of (gr_ruleAt o M k 0)) (gr_ruleAt o M k 0))))) ((x + y) / 2 + (y - x) / 2 * gr_ruleAt o M k 0) (pt o M k x y) 19
  have := node_le o M k
  --> this : |gr_ruleAt o M k 0| ≤ 1
  exact (((ha.nr.add hb.nr).divn 2).add (((hb.nr.sub ha.nr).divn 2).mul (X := 2) (Y := 2) (Fixed.of (this.trans one_le_two)).nr
    (by push_cast; absl [hx, hy]) (by linarith))).mono (by norm_num)

structure Point (o e a b M k : ℕ) : Prop where
  idx : o < 2 ∧ k < M ∧ M ≤ 80
  le : |gr_endR o e a 0| ≤ 2 ∧ |gr_endR o e b 1| ≤ 2

def point (o e a b M k : ℕ) : ℝ := pt o M k (gr_endR o e a 0) (gr_endR o e b 1)

theorem Point.nr (H : Point o e a b M k) : Nr P T (gr_point o e a b M k) (gr_pointT P o e a b M k) (gr_pointR o e a b M k) (point o e a b M k) 19 := by
  rw [gr_point, gr_pointT, gr_pointR]; /-> ⊢ Nr P T (gr_between (gr_end o e a 0) (gr_end o e b 1) (gr_rule (gr_index o M k 0))) (gr_betweenT P (gr_end o e a 0) (gp_const P (fx_divn (gr_endT o a) 256)) (gr_end o e b 1) (gp_const P (fx_divn (gr_endT o b) 256)) (gr_rule (gr_index o M k 0)) (gp_const P (gr_ruleT (gr_index o M k 0)))) (gr_betweenR (gr_endR o e a 0) (gr_endR o e b 1) (gr_ruleR (gr_index o M k 0))) (point o e a b M k) 19 -/ exact (Fixed.end ..).between (.end ..) H.1 H.2.1 H.2.2

theorem Nr.letter (o a d b e : ℕ) :
    Nr P T (gr_letter o a d b e) (gr_letterT P o a d b e) (gr_letterR o a d b e) (gr_letterR o a d b e) (if o % 2 = 1 then 2 else 3) := by
  unlet gr_letter; unlet gr_letterT; unlet gr_letterR; subst_vars
  have f c := (Fixed.dir c).nr (P := P) (T := T)
  --> f : ∀ (c : ℕ), Nr P T (ec_dir c) (gp_const P (gr_dirT c)) (ec_dirR c) (ec_dirR c) 1  ⊢ (long)
  split_ifs
  --> h✝ : o % 2 = 1
  --> ⊢ Nr P T (fx_add (ec_g e) (ec_g e)) (fx_add (gp_const P (gr_gT e)) (gp_const P (gr_gT e))) (ec_gR e + ec_gR e) (ec_gR e + ec_gR e) 2
  exacts [((Fixed.gain e).nr.add (Fixed.gain e).nr).mono, ((f d).add (((f a).add (f b)).divn 2)).mono (by norm_num)]

theorem Nr.guard (H : Nr P T h t r x ε) (hT : T ≤ 3 := by omega) : Nr P T h (if T = 0 then 0 else t) (if T = 3 then r else 0) x ε := fun Q v => by
  --> ⊢ |val Q h (if T = 0 then 0 else t) (if T = 3 then r else 0) - x| ≤ ε * eps Q
  rw [val_ite ⟨v.1, hT⟩]; /-> ⊢ |val Q h t r - x| ≤ ε * eps Q -/ exact H Q v

/-! ## Residuals -/

def dev (p : ℕ) (δ W : ℕ → ℝ) (i : ℕ) : ℝ := W i - if (i + p) % 2 = 1 then δ i else 0

theorem gain_le (c : ℕ) : |ec_gR c| ≤ 2 / 5 := by absl [gR_mem c]

theorem arcsin_near (hx : |x| ≤ 1) (hy : |y| ≤ 4 / 5) (H : |y - sin x| ≤ ε) (hε : ε ≤ 1 / 2 ^ 9) : |x - arcsin y| ≤ 1.7 * ε := by
  have c : 3 / 5 ≤ cos (arcsin y) := by rw [cos_arcsin]; /-> ⊢ 3 / 5 ≤ √(1 - y ^ 2) -/ exact le_sqrt_of_sq_le (by absl [abs_mul_le hy hy])
  have h0 := (abs_nonneg _).trans H
  --> h0 : 0 ≤ ε
  obtain ⟨φ, h1, h2, h3⟩ := @sin_inv _ (sin x) (1.7 * ε) (abs_le.2 (arcsin_mem_Icc y)) (by positivity) (by linarith)
    (by grw [sin_arcsin' (abs_le.1 (by linarith)), abs_symm H]; /-> ⊢ ε ≤ 1.7 * ε * (cos (arcsin y) - 1.7 * ε) -/ nlinarith only [h0, c, hε])
  --> φ : ℝ;  h1 : |φ| ≤ π / 2;  h2 : sin φ = sin x;  h3 : |arcsin y - φ| ≤ 1.7 * ε
  exact abs_symm (injOn_sin (abs_le.1 h1) (abs_le.1 (hx.trans one_le_pi_div_two)) h2 ▸ h3)

theorem chain_real (hW : Solves n (eqn p δ κ) W) (hδ : δ 0 = 0 ∧ δ (n + 1) = 0) (hε : 0 ≤ ε ∧ 0 ≤ ρ ∧ ρ + 20 * ε ≤ 1 / 2 ^ 9)
    (h0 : |U 0 - W 0| ≤ ρ + 20 * ε ∧ |U (n + 1) - W (n + 1)| ≤ ρ + 20 * ε)
    (H : ∀ i < n, if (i + 1 + p) % 2 = 1 then |U (i + 1)| ≤ 1 ∧ |ec_gR (κ (i + 1)) * (sin (U i) + sin (U (i + 2))) - sin (U (i + 1))| ≤ ρ + 20 * ε
      else |δ (i + 1) + (U i + δ i + (U (i + 2) + δ (i + 2))) / 2 - U (i + 1)| ≤ ρ / 2 + 4 * ε) (hi : i ≤ n + 1) :
    |U i - dev p δ W i| ≤ 200 * ε + 12 * ρ := by
  have := (contracts_eqn p n δ κ).error_le (v' := fun i => U i + if (i + p) % 2 = 1 then δ i else 0) (e := 11 * ρ + 190 * ε)
    (εf := 1.7 * (ρ + 20 * ε)) (εt := ρ / 2 + 4 * ε) hW ?_ ?_ ?_ ?_ (fun i hi => ?_) hi
  --> this : |(U i + if (i + p) % 2 = 1 then δ i else 0) - W i| ≤ 11 * ρ + 190 * ε + (ρ / 2 + 4 * ε)
  · rw [dev]; /-> ⊢ |U i - (W i - if (i + p) % 2 = 1 then δ i else 0)| ≤ 200 * ε + 12 * ρ -/ absl [this, hε]
  --> ⊢ |(U 0 + if (0 + p) % 2 = 1 then δ 0 else 0) - W 0| ≤ 11 * ρ + 190 * ε
  iterate 4 (try simp only [hδ, ite_self]); absl [h0, hε]
  --> hi✝ : i✝ ≤ n + 1;  hi : i < n
  --> ⊢ |(U (i + 1) + if (i + 1 + p) % 2 = 1 then δ (i + 1) else 0) - eqn p δ κ (i + 1) (U i + if (i + p) % 2 = 1 then δ i else 0) (U (i + 2) + if (i + 2 + p) % 2 = 1 then δ (i + 2) else 0)| ≤ if (i + 1 + p) % 2 = 1 then 1.7 * (ρ + 20 * ε) else ρ / 2 + 4 * ε
  specialize H i hi
  --> H : if (i + 1 + p) % 2 = 1 then |U (i + 1)| ≤ 1 ∧ |ec_gR (κ (i + 1)) * (sin (U i) + sin (U (i + 2))) - sin (U (i + 1))| ≤ ρ + 20 * ε else |δ (i + 1) + (U i + δ i + (U (i + 2) + δ (i + 2))) / 2 - U (i + 1)| ≤ ρ / 2 + 4 * ε
  split_ifs at H with k <;> simp (disch := omega) only [eqn, if_pos, if_neg, add_zero, fly]
  --> k : (i + 1 + p) % 2 = 1
  --> H : |U (i + 1)| ≤ 1 ∧ |ec_gR (κ (i + 1)) * (sin (U i) + sin (U (i + 2))) - sin (U (i + 1))| ≤ ρ + 20 * ε
  --> ⊢ |U (i + 1) + δ (i + 1) - (δ (i + 1) + arcsin (ec_gR (κ (i + 1)) * (sin (U i) + sin (U (i + 2)))))| ≤ 1.7 * (ρ + 20 * ε)
  · absl [arcsin_near H.1 (by absl [abs_mul_le (gain_le (κ (i + 1))) ((abs_add_le ..).trans (add_le_add (abs_sin_le_one (U i)) (abs_sin_le_one (U (i + 2)))))]) H.2 hε.2.2]
  --> k : ¬(i + 1 + p) % 2 = 1
  --> H : |δ (i + 1) + (U i + δ i + (U (i + 2) + δ (i + 2))) / 2 - U (i + 1)| ≤ ρ / 2 + 4 * ε
  --> ⊢ |U (i + 1) - (δ (i + 1) + (U i + δ i + (U (i + 2) + δ (i + 2))) / 2)| ≤ ρ / 2 + 4 * ε
  · exact abs_symm H

def size (Q h t : ℕ) (r : ℝ) : ℕ := if Q = 3 then gp_sizeR r else gp_size Q h t

def top (Q h t : ℕ) (r : ℝ) : ℕ := if Q = 3 then gp_topR r else gp_top Q h t

theorem size_zero : size 0 h t r = gp_size 0 h 0 := by simp [size, gp_size]

theorem top_zero : top 0 h t r = gp_top 0 h 0 := by simp [top, gp_top]

theorem View.size_le (V : View P T Q) (H : size Q h t r ≤ n) (hn : n < 2 ^ 60) : |val Q h t r| ≤ (n + 1) * eps Q := by
  have := eps_pos Q
  --> this : 0 < eps Q
  grw [← H]
  --> ⊢ |val Q h t r| ≤ (↑(size Q h t r) + 1) * eps Q
  rw [size] at H ⊢; rw [val]; split_ifs at H ⊢ with k
  --> k : Q = 3;  H : gp_sizeR r ≤ n  ⊢ |r| ≤ (↑(gp_sizeR r) + 1) * eps Q
  · rw [gp_sizeR] at H ⊢; split_ifs at H ⊢ with h
    --> h : |r| < gp_tiny;  H : 0 ≤ n  ⊢ |r| ≤ (↑0 + 1) * eps Q
    exacts [h.le.trans (by norm_num [gp_tiny, k, eps, gp_bits]), by omega]
  --> k : ¬Q = 3;  H : gp_size Q h t ≤ n  ⊢ |gp_val Q h t| ≤ (↑(gp_size Q h t) + 1) * eps Q
  · exact abs_le_size (by have := V.2; unfold Two at this; omega) (by omega)

theorem top_le (H : top Q h t r ≤ n) (hn : n < 2 ^ 62 := by decide) : |val Q h t r| ≤ n / 2 ^ 60 := by
  grw [← H]
  --> ⊢ |val Q h t r| ≤ ↑(top Q h t r) / 2 ^ 60
  rw [top] at H ⊢; rw [val]; split_ifs at H ⊢; swap
  --> h✝ : ¬Q = 3;  H : gp_top Q h t ≤ n  ⊢ |gp_val Q h t| ≤ ↑(gp_top Q h t) / 2 ^ 60
  · exact abs_le_top ..
  --> h✝ : Q = 3;  H : gp_topR r ≤ n  ⊢ |r| ≤ ↑(gp_topR r) / 2 ^ 60
  rw [gp_topR] at H ⊢; split_ifs at H ⊢ with h k
  --> h : |r| < 0.99;  H : 2 ^ 60 ≤ n  ⊢ |r| ≤ ↑(2 ^ 60) / 2 ^ 60
  · exact h.le.trans (by norm_num)
  --> h : ¬|r| < 0.99;  k : |r| < 4;  H : fx_mag (fx_of r) + 1 ≤ n
  --> ⊢ |r| ≤ ↑(fx_mag (fx_of r) + 1) / 2 ^ 60
  · push_cast; /-> ⊢ |r| ≤ (↑(fx_mag (fx_of r)) + 1) / 2 ^ 60 -/ absl [fv_of (k.le.trans (by norm_num)), mag_le (le_refl (fx_mag (fx_of r)))]
  --> h : ¬|r| < 0.99;  k : ¬|r| < 4;  H : 2 ^ 62 ≤ n  ⊢ |r| ≤ ↑(2 ^ 62) / 2 ^ 60
  · omega

theorem View.flight {kT cT : ℕ} {kR aR cR bR : ℝ} (v : View P T Q) (hk : |val Q k kT kR - (ec_gR d + ec_gR d)| ≤ 2 * eps Q)
    (ha : |val Q a aT aR - Real.sin x| ≤ 8 * eps Q) (hc : |val Q c cT cR - Real.sin z| ≤ 8 * eps Q) (hb : |val Q b bT bR - Real.sin y| ≤ 8 * eps Q)
    (H : size Q (gr_flight k a c b) (gr_flightT P k kT a aT cT b bT) (gr_flightR kR aR cR bR) ≤ n) (hn : n < 2 ^ 60) :
    |ec_gR d * (Real.sin x + Real.sin y) - Real.sin z| ≤ n * eps Q + 20 * eps Q := by
  have m := v.divn two_ne_zero (fx_add a b) (fx_add aT bT) (aR + bR)
  --> m : |val Q (fx_divn (fx_add a b) 2) (gp_divnT P (fx_add a b) (fx_add aT bT) 2) ((aR + bR) / ↑2) - val Q (fx_add a b) (fx_add aT bT) (aR + bR) / ↑2| ≤ eps Q
  replace H := v.size_le H hn
  --> H : |val Q (gr_flight k a c b) (gr_flightT P k kT a aT cT b bT) (gr_flightR kR aR cR bR)| ≤ (↑n + 1) * eps Q
  rw [gr_flight, gr_flightT, gr_flightR, val_sub] at H
  --> H : |val Q (fx_mul k (fx_divn (fx_add a b) 2)) (gp_mulT P k kT (fx_divn (fx_add a b) 2) (gp_divnT P (fx_add a b) (fx_add aT bT) 2)) (kR * ((aR + bR) / 2)) - val Q c cT cR| ≤ (↑n + 1) * eps Q
  replace H := abs_trans (abs_symm (v.mul ..)) H
  --> H : |val Q k kT kR * val Q (fx_divn (fx_add a b) 2) … ((aR + bR) / 2) - val Q c cT cR| ≤ eps Q + (↑n + 1) * eps Q
  generalize val Q (fx_divn _ _) _ _ = w at m H
  --> w : ℝ;  m : |w - val Q (fx_add a b) (fx_add aT bT) (aR + bR) / ↑2| ≤ eps Q
  --> H : |val Q k kT kR * w - val Q c cT cR| ≤ eps Q + (↑n + 1) * eps Q
  rw [val_add, Nat.cast_two] at m
  --> m : |w - (val Q a aT aR + val Q b bT bR) / 2| ≤ eps Q
  have g {x X} := @abs_mul_le _ x _ X (gain_le d)
  --> g : ∀ {x X : ℝ}, |x| ≤ X → |ec_gR d * x| ≤ 2 / 5 * X
  absl [H, hc, g m, g ha, g hb, abs_mul_le hk (show |w| ≤ 1.1 by absl [m, ha, hb, abs_sin_le_one x, abs_sin_le_one y, eps_le Q])]

variable {L : ℕ}

theorem lane_div (H : l < L) (i : ℕ) : (i * L + l) / L = i ∧ (i * L + l) % L = l :=
  (Nat.div_mod_unique (by omega)).2 ⟨by ring, H⟩

theorem lane_lt (H : l < L) (K : i < n) : i * L + l < n * L := by nlinarith

theorem lane_step (i : ℕ) : (i + 1) * L + l - L = i * L + l ∧ i * L + l + L = (i + 1) * L + l := by rw [add_one_mul]; /-> ⊢ i * L + L + l - L = i * L + l ∧ i * L + l + L = i * L + L + l -/ omega

theorem le_most {F f : ℕ → ℕ} (H : ∀ i, F i = max (if i - 1 < i then F (i - 1) else 0) (f i)) (K : a = if n = 0 then 0 else F (n - 1))
    (hi : i < n) : f i ≤ a := by
  rw [K, if_neg (by omega)]
  --> ⊢ f i ≤ F (n - 1)
  exact le_trans (by rw [H i]; exact le_max_right ..) (monotone_nat_of_le_succ (f := F) (fun i => by simp [H (i + 1)]) (Nat.le_sub_one_of_lt hi))

theorem chain (P T n p L l : ℕ) (W : ℕ → ℝ) (code κ K KT Y YT X XT V VT S ST : ℕ → ℕ) (KR YR XR VR SR : ℕ → ℝ)
    (hW : Solves n (eqn p (fun i => ec_dirR (code i)) κ) W) (hc : code 0 = 1 ∧ code (n + 1) = 1) (hl : l < L)
    (hY : Nr P T (Y l) (YT l) (YR l) (W 0) 19) (hX : Nr P T (X l) (XT l) (XR l) (W (n + 1)) 19)
    (hK : ∀ i, ¬(i = 0 ∨ n < i) → Nr P T (K i) (KT i) (KR i) (gr_letterR (i + p) (code (i - 1)) (code i) (code (i + 1)) (κ i)) (if (i + p) % 2 = 1 then 2 else 3))
    (hS : ∀ i, S i = gp_sin (V i) ∧ ST i = gp_trigT P 0 (V i) (VT i) (S i) (gp_cos (V i)) (gp_base P 0 (V i) (S i)) ∧ SR i = gp_trig 0 (VR i))
    (he : e = 200 + 12 * min a (2 ^ 40)) (e0 : e ≤ 2 ^ 36)
    (H : ∀ Q, View P T Q → ∀ i < (n + 1) * L, letI j := i / L
      (if j = 0 then max (size Q (fx_sub (Y i) (V (0 * L + i))) (fx_sub (YT i) (VT (0 * L + i))) (YR i - VR (0 * L + i)))
        (size Q (fx_sub (X i) (V ((n + 1) * L + i))) (fx_sub (XT i) (VT ((n + 1) * L + i))) (XR i - VR ((n + 1) * L + i)))
      else if (j + p) % 2 = 1 then if top Q (V i) (VT i) (VR i) ≤ 2 ^ 60 then size Q (gr_flight (K j) (S (i - L)) (S i) (S (i + L)))
        (gr_flightT P (K j) (KT j) (S (i - L)) (ST (i - L)) (ST i) (S (i + L)) (ST (i + L))) (gr_flightR (KR j) (SR (i - L)) (SR i) (SR (i + L))) else 2 ^ 60
      else size Q (gr_turn (K j) (V (i - L)) (V i) (V (i + L))) (gr_turnT (KT j) (VT (i - L)) (VT i) (VT (i + L))) (gr_turnR (KR j) (VR (i - L)) (VR i) (VR (i + L)))) ≤ a)
    (hi : i ≤ n + 1) : Nr P T (V (i * L + l)) (VT (i * L + l)) (VR (i * L + l)) (dev p (fun i => ec_dirR (code i)) W i) e := fun Q v => by
  --> ⊢ |val Q (V (i * L + l)) (VT (i * L + l)) (VR (i * L + l)) - dev p (fun i => ec_dirR (code i)) W i| ≤ ↑e * eps Q
  obtain ⟨rfl, a0, a1⟩ : e = 200 + 12 * a ∧ a ≤ 2 ^ 36 ∧ a < 2 ^ 60 := by omega
  --> ⊢ … ≤ ↑(200 + 12 * a) * eps Q
  have := eps_pos Q
  --> this : 0 < eps Q
  replace H i hi := H Q v _ (lane_lt (i := i) hl hi)
  simp only [lane_div hl] at H
  refine (chain_real (U := fun i => val Q (V (i * L + l)) (VT (i * L + l)) (VR (i * L + l))) (ρ := a * eps Q) hW (by simp [hc, ec_dirR])
    ⟨this.le, by positivity, by grw [a0, eps_le]; norm_num⟩ ?_ (fun i hi => ?_) hi).trans_eq (by push_cast; /-> ⊢ 200 * eps Q + 12 * (↑a * eps Q) = (200 + 12 * ↑a) * eps Q -/ ring)
  --> ⊢ |val Q (V (0 * L + l)) (VT (0 * L + l)) (VR (0 * L + l)) - W 0| ≤ ↑a * eps Q + 20 * eps Q ∧ |val Q (V ((n + 1) * L + l)) (VT ((n + 1) * L + l)) (VR ((n + 1) * L + l)) - W (n + 1)| ≤ ↑a * eps Q + 20 * eps Q
  · specialize H 0 n.succ_pos
    simp only [if_true, max_le_iff, zero_mul, zero_add] at H ⊢
    --> H : size Q (fx_sub (Y l) (V l)) (fx_sub (YT l) (VT l)) (YR l - VR l) ≤ a ∧ size Q (fx_sub (X l) (V ((n + 1) * L + l))) (fx_sub (XT l) (VT ((n + 1) * L + l))) (XR l - VR ((n + 1) * L + l)) ≤ a
    --> ⊢ |val Q (V l) (VT l) (VR l) - W 0| ≤ ↑a * eps Q + 20 * eps Q ∧ …
    have := H.imp (v.size_le · a1) (v.size_le · a1)
    --> this : |val Q (fx_sub (Y l) (V l)) (fx_sub (YT l) (VT l)) (YR l - VR l)| ≤ (↑a + 1) * eps Q ∧ |val Q (fx_sub (X l) (V ((n + 1) * L + l))) (fx_sub (XT l) (VT ((n + 1) * L + l))) (XR l - VR ((n + 1) * L + l))| ≤ (↑a + 1) * eps Q
    simp only [val_sub] at this; /-> this : |val Q (Y l) (YT l) (YR l) - val Q (V l) (VT l) (VR l)| ≤ (↑a + 1) * eps Q ∧ |val Q (X l) (XT l) (XR l) - val Q (V ((n + 1) * L + l)) (VT ((n + 1) * L + l)) (VR ((n + 1) * L + l))| ≤ (↑a + 1) * eps Q -/ absl [this, hY Q v, hX Q v]
  --> hi✝ : i✝ ≤ n + 1;  hi : i < n  ⊢ (long)
  specialize H (i + 1) (by omega)
  specialize hK (i + 1) (by omega) Q v
  --> hK : |val Q (K (i + 1)) (KT (i + 1)) (KR (i + 1)) - gr_letterR (i + 1 + p) (code (i + 1 - 1)) (code (i + 1)) (code (i + 1 + 1)) (κ (i + 1))| ≤ (if (i + 1 + p) % 2 = 1 then 2 else 3) * eps Q
  --> ⊢ (long)
  simp only [if_neg i.add_one_ne_zero, lane_step, gr_letterR, Nat.add_sub_cancel, add_assoc i 1 1, one_add_one_eq_two] at H hK
  --> hK : |… - if (i + 1 + p) % 2 = 1 then ec_gR (κ (i + 1)) + ec_gR (κ (i + 1)) else ec_dirR (code (i + 1)) + (ec_dirR (code i) + ec_dirR (code (i + 2))) / 2| ≤ …
  --> ⊢ (long)
  have s i : |val Q (S i) (ST i) (SR i) - sin (val Q (V i) (VT i) (VR i))| ≤ 8 * eps Q := by
    simp only [hS, gp_sin_eq, gp_cos_eq, v.sin]
  generalize i * L + l = b, (i + 1) * L + l = c, (i + 2) * L + l = d at H ⊢
  --> b c d : ℕ
  --> H : (if (i + 1 + p) % 2 = 1 then if top Q (V c) (VT c) (VR c) ≤ 2 ^ 60 then size Q (gr_flight (K (i + 1)) (S b) (S c) (S d)) (gr_flightT P (K (i + 1)) (KT (i + 1)) (S b) (ST b) (ST c) (S d) (ST d)) (gr_flightR (KR (i + 1)) (SR b) (SR c) (SR d)) else 2 ^ 60 else size Q (gr_turn (K (i + 1)) (V b) (V c) (V d)) (gr_turnT (KT (i + 1)) (VT b) (VT c) (VT d)) (gr_turnR (KR (i + 1)) (VR b) (VR c) (VR d))) ≤ a
  --> ⊢ if (i + 1 + p) % 2 = 1 then |val Q (V c) (VT c) (VR c)| ≤ 1 ∧ |ec_gR (κ (i + 1)) * (sin (val Q (V b) (VT b) (VR b)) + sin (val Q (V d) (VT d) (VR d))) - sin (val Q (V c) (VT c) (VR c))| ≤ ↑a * eps Q + 20 * eps Q else |ec_dirR (code (i + 1)) + (val Q (V b) (VT b) (VR b) + ec_dirR (code i) + (val Q (V d) (VT d) (VR d) + ec_dirR (code (i + 2)))) / 2 - val Q (V c) (VT c) (VR c)| ≤ ↑a * eps Q / 2 + 4 * eps Q
  split_ifs at H hK ⊢ with _ k
  --> _ : (i + 1 + p) % 2 = 1
  --> hK : |val Q (K (i + 1)) (KT (i + 1)) (KR (i + 1)) - (ec_gR (κ (i + 1)) + ec_gR (κ (i + 1)))| ≤ 2 * eps Q
  --> k : top Q (V c) (VT c) (VR c) ≤ 2 ^ 60
  --> H : size Q (gr_flight (K (i + 1)) (S b) (S c) (S d)) (gr_flightT P (K (i + 1)) (KT (i + 1)) (S b) (ST b) (ST c) (S d) (ST d)) (gr_flightR (KR (i + 1)) (SR b) (SR c) (SR d)) ≤ a
  --> ⊢ |val Q (V c) (VT c) (VR c)| ≤ 1 ∧ |ec_gR (κ (i + 1)) * (sin (val Q (V b) (VT b) (VR b)) + sin (val Q (V d) (VT d) (VR d))) - sin (val Q (V c) (VT c) (VR c))| ≤ ↑a * eps Q + 20 * eps Q
  · exact ⟨(top_le k).trans (by norm_num), v.flight hK (s b) (s c) (s d) H a1⟩
  --> _ : (i + 1 + p) % 2 = 1
  --> hK : |val Q (K (i + 1)) (KT (i + 1)) (KR (i + 1)) - (ec_gR (κ (i + 1)) + ec_gR (κ (i + 1)))| ≤ 2 * eps Q
  --> k : ¬top Q (V c) (VT c) (VR c) ≤ 2 ^ 60;  H : 2 ^ 60 ≤ a
  --> ⊢ |val Q (V c) (VT c) (VR c)| ≤ 1 ∧ |ec_gR (κ (i + 1)) * (sin (val Q (V b) (VT b) (VR b)) + sin (val Q (V d) (VT d) (VR d))) - sin (val Q (V c) (VT c) (VR c))| ≤ ↑a * eps Q + 20 * eps Q
  · omega
  --> _ : ¬(i + 1 + p) % 2 = 1
  --> H : size Q (gr_turn (K (i + 1)) (V b) (V c) (V d)) (gr_turnT (KT (i + 1)) (VT b) (VT c) (VT d)) (gr_turnR (KR (i + 1)) (VR b) (VR c) (VR d)) ≤ a
  --> hK : |… - (ec_dirR (code (i + 1)) + …)| ≤ 3 * eps Q
  --> ⊢ |ec_dirR (code (i + 1)) + (val Q (V b) (VT b) (VR b) + ec_dirR (code i) + (val Q (V d) (VT d) (VR d) + ec_dirR (code (i + 2)))) / 2 - val Q (V c) (VT c) (VR c)| ≤ ↑a * eps Q / 2 + 4 * eps Q
  · replace H := v.size_le H a1
    --> H : |val Q … … …| ≤ (↑a + 1) * eps Q
    simp only [gr_turn, gr_turnT, gr_turnR, val_sub, val_add] at H; /-> H : |val Q (V b) (VT b) (VR b) - val Q (V c) (VT c) (VR c) + val Q (K (i + 1)) (KT (i + 1)) (KR (i + 1)) + (val Q (V d) (VT d) (VR d) - val Q (V c) (VT c) (VR c) + val Q (K (i + 1)) (KT (i + 1)) (KR (i + 1)))| ≤ (↑a + 1) * eps Q -/ absl [H, hK]

/-- The two maxima of the residuals cover all tiers. -/
theorem View.most {F G f g h : ℕ → ℕ} (v : View P T Q) (hi : i < n) (hF : ∀ i, F i = max (if i - 1 < i then F (i - 1) else 0) (f i))
    (hG : ∀ i, G i = max (if i - 1 < i then G (i - 1) else 0) (max (if T = 3 then h i else 0) (g i))) (ha : a = if n = 0 then 0 else F (n - 1))
    (hb : b = if o * n = 0 then 0 else G (o * n - 1)) (ho : o = min T 1) (hT : T = min t 3) :
    Q = 0 ∧ f i ≤ max a b ∨ Q = P ∧ P ≠ 3 ∧ g i ≤ max a b ∨ Q = 3 ∧ h i ≤ max a b := by
  have := le_most hF ha hi
  --> this : f i ≤ a
  have (k : o = 1) := le_most (i := i) hG hb (by rwa [k, one_mul])
  --> this : o = 1 → max (if T = 3 then h i else 0) (g i) ≤ b
  clear hb ha; unfold View Two at v; /-> v : Q ≤ T ∧ (Q = 0 ∨ Q = P ∧ (P = 1 ∨ P = 2) ∨ Q = 3) -/ split_ifs at this <;> omega

end L.Grid
end
end

section -- L.Grid.Unpack
/-! # The command #unpack. -/

set_option autoImplicit false
set_option maxHeartbeats 100000

noncomputable section
namespace L.Grid
open Lean Meta Elab

/-- Terms `x`, each with the proof of some `x = y`. -/
abbrev Rules := Array (Expr × Expr)

def rewriteAll (e : Expr) (rules : Rules) : MetaM Expr := do
  let names := e.getUsedConstantsAsSet
  let (xs, hs) := (rules.filter (names.contains ·.1.getAppFn.constName)).unzip
  withLocalDeclsD (xs.map fun x => (`x, fun _ => inferType x)) fun ys => do
    let f ← mkLambdaFVars ys (e.replace fun s => (xs.idxOf? s).map (ys[·]!))
    let mut (a, b, p) := (f, f, ← mkEqRefl f)
    if hs.isEmpty then return p
    for h in hs do  -- `mkCongr` would beta-reduce, and so copy `e`, at every step.
      let mkApp3 _ t x y ← inferType h | failure
      (a, b, p) := (a.app x, b.app y, mkApp8 (.const ``congr [1, 1]) t (← inferType (a.app x)) a b x y p h)
    mkExpectedTypeHint p (← mkEq e b.headBeta)

def rightSide (h : Expr) : MetaM Expr := do
  let e := (← inferType h).appArg!.headBeta
  return (expandLet e #[]).replace fun | .app (.lam _ _ (.bvar 0) _) x => x | _ => none

def addFact (name : Name) (xs : Array Expr) (type h : Expr) : MetaM Unit := do
  addDecl <| .thmDecl { name, levelParams := [], type := ← mkForallFVars xs type, value := ← mkLambdaFVars xs h }

/-- The proof of `name = v`, for a new constant that the kernel cannot evaluate. -/
def addHidden (inst : Expr) (name : Name) (v : Expr) : MetaM (Expr × Expr) := do
  let type ← inferType v
  let P ← withLocalDeclD `x type fun x => do mkLambdaFVars #[x] (← mkEq x v)
  let op n := mkApp2 (.const n [1]) type P
  let hidden := mkApp (.const (name ++ `hidden) []) inst
  addDecl <| .opaqueDecl ⟨⟨name ++ `hidden, [], ← mkForallFVars #[inst] (op ``Subtype)⟩,
    ← mkLambdaFVars #[inst] (mkApp2 (op ``Subtype.mk) v (← mkEqRefl v)), false, [name ++ `hidden]⟩
  addDecl <| .defnDecl ⟨⟨name, [], ← mkForallFVars #[inst] type⟩, ← mkLambdaFVars #[inst] ((op ``Subtype.val).app hidden), .regular 1, .safe, [name]⟩
  setIrreducibleAttribute name
  modifyEnv (addNoncomputable · name)
  let c := mkApp (.const name []) inst
  return (c, ← mkExpectedTypeHint ((op ``Subtype.property).app hidden) (← mkEq c v))

/-- Names the recursive tables of `f` that occur in `e`. -/
partial def foldTables (f ns : Name) (inst e : Expr) : StateT Rules MetaM Expr := do
  for t in e.getUsedConstants do
    if t.getPrefix != f || (← get).any (·.1.isAppOf t) then continue
    let v := e.find? (·.isAppOfArity t ((← getConstInfo t).type.getNumHeadForalls - 1)) |>.get!
    let (c, h) ← addHidden inst (t.updatePrefix ns) v
    modify (·.push (v, ← mkEqSymm h))
    withLocalDeclD `i Nat.mkType fun i => do
      let k := mkAppN (.const (← getUnfoldEqnFor? t true).get! []) (v.getAppArgs.push i)
      let k' ← foldTables f ns inst (← rightSide k)
      addFact ((t.updatePrefix ns).appendAfter "_") #[inst, i] (← mkEq (c.app i) (← rightSide k')) (← mkEqTrans (← mkCongrFun h i) (← mkEqTrans k k'))
  rewriteAll e (← get)

/-- Proves `b[xs] = z → b[cs] = z`, for the body `b` of the lets `e`, and has the kernel substitute the values for `xs`. Written out, they are huge. -/
def foldLets (z e : Expr) (xs : Array Expr) (rules : Rules) : List (Expr × Expr) → MetaM Expr
  | [] => do
    let b := e.instantiateRev (rules.map (·.1))
    return mkApp5 (.const ``Eq.trans [1]) (← inferType b) b (e.instantiateRev xs) z (← rewriteAll b rules)
  | (c, k) :: cs => do
    let .letE _ t v b _ := e.consumeMData | failure
    let f ← withLocalDeclD `x t fun x => do withLocalDeclD `h (← mkEq c x) fun h => do
      mkLambdaFVars #[x, h] (← foldLets z b (xs.push x) (rules.push (c, h)) cs)
    return mkApp2 f (v.instantiateRev xs) (← mkEqTrans k (← rewriteAll (v.instantiateRev (rules.map (·.1))) rules))

/-- The fields of the class `C` are the arguments of `f`. Each `let x := v` of `f` becomes a constant `C.x` with a theorem
`C.x_ : x = v`, and `C.result` gives the value of `f`. These are rewritten by the equations `hs`. -/
elab "#unpack " f:ident C:ident hs:ident* : command => Command.liftTermElabM <| StateT.run' (m := MetaM) (σ := Rules) (s := #[]) do
  for h in hs do
    let h := mkConst (← resolveGlobalConstNoOverload h)
    let e ← inferType h
    modify (·.push (e.getArg! 1, h))
  let f ← resolveGlobalConstNoOverload f
  let ns ← resolveGlobalConstNoOverload C
  withLocalDecl `self .instImplicit (.const ns []) fun inst => do
    let h := mkAppN (.const (← getUnfoldEqnFor? f true).get! []) ((getStructureFields (← getEnv) ns).map fun n => .app (.const (ns ++ n) []) inst)
    let type ← inferType h
    let mut e := type.appArg!
    let mut rules : Rules := #[]
    repeat
      let .letE n _ v b _ := e.consumeMData | break
      let v := v.instantiateRev (rules.map (·.1))
      let (c, k) ← addHidden inst (ns ++ n) v
      let k' ← mkEqTrans k (← foldTables f ns inst v)
      lambdaTelescope v fun xs _ => do
        let k' ← xs.foldlM (mkCongrFun · ·) k'
        addFact (ns ++ n.appendAfter "_") (#[inst] ++ xs) (← mkEq (mkAppN c xs) (← rightSide k')) k'
      rules := rules.push (c, k)
      e := b
    e := e.instantiateRev (rules.map (·.1))
    let k ← foldTables f ns inst e
    let p ← withLocalDeclD `z (type.getArg! 0) fun z => do mkLambdaFVars #[z] (← foldLets z type.appArg! #[] #[] rules.toList)
    addFact (ns ++ `result) #[inst] (type.appFn!.app (← rightSide k)) (← mkEqTrans (← mkEqSymm (mkApp2 p (type.getArg! 1) (← mkEqSymm h))) k)

end L.Grid
end
end

section -- L.Grid.EdgeCode
/-! # The variables of gr_edge. -/

set_option autoImplicit false
set_option maxHeartbeats 100000

noncomputable section
namespace L.Grid

class Edge where
  (Q ptr N c p e xa xb M col z two h : ℕ)

#unpack Numerics.gr_edge Edge

end L.Grid
end
end

section -- L.Grid.Lane
/-! # The integrands in terms of the slopes of two sweeps. -/

set_option autoImplicit false
set_option maxHeartbeats 100000

noncomputable section
namespace L.Grid
open Real Finset

/-- A track with `n` flights. Its ends are open if `p` and `q` are `1`. -/
structure Lane where
  w : Word
  (p q n : ℕ)
  (y x : ℝ)

/-- The flight `u` between the collisions `a` and `c` turns the slope `t` at `c` into `s` at `a`. -/
def Slope (l : Letter) (a u c t s : ℝ) : Prop :=
  l.isFlight ∧ u = l.map a c ∧ |t| ≤ 1 / 2 ∧ |s| ≤ 1 / 2 ∧ s = bb a / (l.along u - bb a - bb c - bb c * t)

def momAt (S : Sur) (y x Δ : ℝ) (e : ℕ) : ℝ := ∑ m ∈ range ord, ∑ j ∈ range ord, ∑ i ∈ range ord,
  S.Z i j m * (Polynomial.Chebyshev.T ℝ i).eval ((y - S.row.c) / S.row.h) * ((x - S.col.c) / S.col.R) ^ j * (m.choose e * Δ ^ (m - e))

namespace Lane
variable (K : Lane) (i m : ℕ) (S S' : List Sur)

def OK : Prop := Shape K.p K.w ∧ K.w.length + 1 = 2 * K.n + K.p + K.q ∧ K.p < 2 ∧ K.q < 2 ∧ 2 ≤ K.n + K.p + K.q
@[simps] def rev : Lane := ⟨K.w.reverse, K.q, K.p, K.n, K.x, K.y⟩
def v := trk K.w K.y K.x
def ℓ := ellAt K.p K.w K.v
def b := bAt K.p K.v
def s := if m = 0 then 0 else K.b i * D K.ℓ K.b (i + 1) (m - 1) / D K.ℓ K.b i m
def t := (∏ k ∈ range m, K.b (i + k)) / D K.ℓ K.b i m
def u := (∏ k ∈ range m, K.b (i + k + 1)) / D K.ℓ K.b i m
def P := dg K.ℓ K.b i - K.b (i + 1) * K.s (i + 1) m
/-- The slope after `m` flights from `x`. -/
def σ := K.s (K.n - m) m
def α := ∏ k ∈ range m, K.σ (k + 1)
def β := ∏ k ∈ range m, K.σ (K.n - k)
def z := K.α (K.n + K.p - 1) * K.rev.α (K.n + K.q - 1)
def Δ := if K.n + K.q ≤ m + 1 then 0 else K.rev.α m * K.β (m + 1) - if K.q = 0 then K.z else 0
def mom := if K.p = 0 then 1 else L.mom S (K.w.take (2 * (K.n + K.q - 1) + 1)) K.y (K.v (2 * (K.n + K.q - 1) + 2)) m
def last := if K.p = 0 then K.σ K.n else 0
def den := 1 + K.last + K.rev.last + (K.last * K.rev.last - K.last * K.rev.last * K.z)
def amp := 1 / K.den * (cos (K.v (2 * K.n + K.p)) * K.α K.n)
def series := ∑' k, K.z ^ k * (K.rev.mom (m + k) S' * K.mom (m + k) S / (m + k + 1 : ℕ))
/-- Gives the slopes at `x` from those of the sweep towards `y`. -/
def gain := if m < K.n then K.α m ^ 2 / K.P (K.n - 1 - m) m else 0
def ω := ∑ k ∈ range m, K.gain k
def dens := K.amp * (K.z * K.series 0 S S')

variable {K i m S S'} {j d : ℕ}

theorem rev_rev : K.rev.rev = K := by simp [rev]

theorem β_n : K.β K.n = K.α K.n := by
  rw [α, ← prod_range_reflect]; /-> ⊢ K.β K.n = ∏ j ∈ range K.n, K.σ (K.n - 1 - j + 1) -/ exact prod_congr rfl fun k hk => congrArg _ (by have := mem_range.1 hk; /-> k : ℕ;  hk : k ∈ range K.n;  this : k < K.n  ⊢ K.n - k = K.n - 1 - k + 1 -/ omega)

theorem rev_z : K.rev.z = K.z := by simp only [z, rev_rev, rev_n, rev_p, rev_q, mul_comm]

theorem mom_eq_zero (hp : K.p = 1) (hm : ord ≤ m) : K.mom m S = 0 := by
  rw [mom, if_neg (by omega), L.mom]
  --> ⊢ (List.map (fun x => x.mom (List.take (2 * (K.n + K.q - 1) + 1) K.w) K.y (K.v (2 * (K.n + K.q - 1) + 2)) m) S).sum = 0
  refine List.sum_eq_zero (List.forall_mem_map.2 fun s _ => sum_eq_zero fun k hk => ?_)
  --> s : Sur;  x✝ : s ∈ S;  k : ℕ;  hk : k ∈ range ord  ⊢ (long)
  simp [Nat.choose_eq_zero_of_lt ((mem_range.1 hk).trans_le hm)]

theorem series_eq (hq : K.q = 1) : K.series 0 S S' = ∑ k ∈ range ord, K.z ^ k * (K.rev.mom k S' * K.mom k S / (k + 1)) := by
  rw [series, tsum_eq_sum (s := range ord) fun k hk => by simp [K.rev.mom_eq_zero hq (not_lt.1 (mem_range.not.1 hk))]]; /-> ⊢ ∑ b ∈ range ord, K.z ^ b * (K.rev.mom (0 + b) S' * K.mom (0 + b) S / ↑(0 + b + 1)) = … -/ simp

namespace OK
variable (H : K.OK)
include H

theorem rev : K.rev.OK := by
  obtain ⟨h, _⟩ := H
  --> h : Shape K.p K.w
  --> right✝ : List.length K.w + 1 = 2 * K.n + K.p + K.q ∧ K.p < 2 ∧ K.q < 2 ∧ 2 ≤ K.n + K.p + K.q
  exact ⟨h.reverse.cast K.q, by simp; /-> ⊢ List.length K.w + 1 = 2 * K.n + K.q + K.p ∧ K.q ≤ 1 ∧ K.p ≤ 1 ∧ 2 ≤ K.n + K.q + K.p -/ omega⟩

theorem tame : Tame K.ℓ K.b 0 K.n := have := H.2; H.1.tame (H.1.isTrack K.y K.x) 0 K.n

theorem pos (i m : ℕ) (h : i + m ≤ K.n := by omega) : 0 < D K.ℓ K.b i m := (H.tame.mono i m).D_pos

theorem step (i m : ℕ) (h : i + m < K.n := by omega) : K.s i (m + 1) = K.b i / K.P i m ∧
    K.t i (m + 1) = K.b i / K.P i m * K.t (i + 1) m ∧ K.u i (m + 1) = K.b (i + 1) / K.P i m * K.u (i + 1) m := by
  have := H.pos (i + 1) m
  --> this : 0 < D K.ℓ K.b (i + 1) m
  rw [P, s.eq_1 K (i + 1), ← D_left_div this.ne']
  --> ⊢ K.s i (m + 1) = K.b i / (D K.ℓ K.b i (m + 1) / D K.ℓ K.b (i + 1) m) ∧ K.t i (m + 1) = K.b i / (D K.ℓ K.b i (m + 1) / D K.ℓ K.b (i + 1) m) * K.t (i + 1) m ∧ K.u i (m + 1) = K.b (i + 1) / (D K.ℓ K.b i (m + 1) / D K.ℓ K.b (i + 1) m) * K.u (i + 1) m
  simp only [s, t, u, prod_range_succ', if_neg m.add_one_ne_zero, Nat.add_sub_cancel, add_zero, ← add_assoc, add_right_comm i 1]
  --> ⊢ K.b i * D K.ℓ K.b (i + 1) m / D K.ℓ K.b i (m + 1) = … ∧ (∏ x ∈ range m, K.b (i + x + 1)) * K.b i / D K.ℓ K.b i (m + 1) = … * ((∏ x ∈ range m, K.b (i + x + 1)) / D K.ℓ K.b (i + 1) m) ∧ (∏ x ∈ range m, K.b (i + x + 1 + 1)) * K.b (i + 1) / D K.ℓ K.b i (m + 1) = … * ((∏ x ∈ range m, K.b (i + x + 1 + 1)) / D K.ℓ K.b (i + 1) m)
  and_intros <;> field

theorem P_ge (h : i < K.n) (k : |K.s (i + 1) m| ≤ 1 / 2) : 1 / 5 + |K.b i| ≤ K.P i m := by
  rw [P]; /-> ⊢ 1 / 5 + |K.b i| ≤ dg K.ℓ K.b i - K.b (i + 1) * K.s (i + 1) m -/ linarith only [H.tame i i.zero_le (by omega), le_of_abs_le (abs_mul_le (le_refl |K.b (i + 1)|) k), abs_nonneg (K.b (i + 1))]

theorem s_le (i m : ℕ) (h : i + m ≤ K.n := by omega) : |K.s i m| ≤ 1 / 2 := by
  induction m generalizing i with
  --> h : i + 0 ≤ K.n  ⊢ |K.s i 0| ≤ 1 / 2
  | zero => simp [s]
  | succ m ih =>
    --> ih : ∀ (i : ℕ), i + m ≤ K.n → |K.s i m| ≤ 1 / 2;  h : i + (m + 1) ≤ K.n  ⊢ |K.s i (m + 1)| ≤ 1 / 2
    have := H.P_ge (i := i) (by omega) (ih _ (by omega))
    --> this : 1 / 5 + |K.b i| ≤ K.P i m
    grw [(H.step i m).1, abs_div, ← this.trans (le_abs_self _), div_le_iff₀ (by positivity)]
    --> ⊢ |K.b i| ≤ 1 / 2 * (1 / 5 + |K.b i|)
    linarith only [H.tame i i.zero_le (by omega)]

theorem P_pos (i m : ℕ) (h : i + m < K.n := by omega) : 1 / 5 ≤ K.P i m ∧ 1 / 5 ≤ K.P i m + K.b i := by
  have := H.P_ge (by omega) (H.s_le (i + 1) m)
  --> this : 1 / 5 + |K.b i| ≤ K.P i m
  constructor <;> linarith only [this, abs_nonneg (K.b i), neg_abs_le (K.b i)]

theorem α_eq (i m : ℕ) (h : i + m = K.n := by omega) : K.α m = K.t i m := by
  induction m generalizing i with
  --> h : i + 0 = K.n  ⊢ K.α 0 = K.t i 0
  | zero => simp [α, t]
  --> ih : ∀ (i : ℕ), i + m = K.n → K.α m = K.t i m;  h : i + (m + 1) = K.n  ⊢ K.α (m + 1) = K.t i (m + 1)
  | succ m ih => rw [α, prod_range_succ, ← α, ih (i + 1) (by omega), σ, ← Nat.eq_sub_of_add_eq h, mul_comm]; /-> ⊢ K.s i (m + 1) * K.t (i + 1) m = K.t i (m + 1) -/ simp only [H.step i m]

theorem α_le (h : m ≤ K.n := by omega) : |K.α m| ≤ (1 / 2) ^ m := by
  induction m with
  --> h : 0 ≤ K.n  ⊢ |K.α 0| ≤ (1 / 2) ^ 0
  | zero => simp [α]
  --> ih : m ≤ K.n → |K.α m| ≤ (1 / 2) ^ m;  h : m + 1 ≤ K.n  ⊢ |K.α (m + 1)| ≤ (1 / 2) ^ (m + 1)
  | succ m ih => rw [α, prod_range_succ]; /-> ⊢ |(∏ x ∈ range m, K.σ (x + 1)) * K.σ (m + 1)| ≤ (1 / 2) ^ (m + 1) -/ exact abs_mul_le (ih (by omega)) (H.s_le ..)

theorem rev_v (i j : ℕ) (h : i + j = K.w.length + 1 := by omega) : K.rev.v i = K.v j := H.1.trk_reverse h

theorem rev_b (i j : ℕ) (h : i + j = K.n := by omega) : K.rev.b i = K.b j :=
  have := H.2; congrArg bb (H.rev_v (2 * i + K.q) (2 * j + K.p))

theorem rev_D (i j m : ℕ) (h : i + j + m = K.n := by omega) : D K.rev.ℓ K.rev.b i m = D K.ℓ K.b j m := by
  have := H.2
  --> this : List.length K.w + 1 = 2 * K.n + K.p + K.q ∧ K.p < 2 ∧ K.q < 2 ∧ 2 ≤ K.n + K.p + K.q
  refine D_reverse (fun k k' _ _ _ => ?_) fun k k' _ _ _ => H.rev_b k k'
  --> k k' : ℕ;  x✝² : i ≤ k;  x✝¹ : j ≤ k';  x✝ : k + k' + 1 = i + j + m  ⊢ K.rev.ℓ k = K.ℓ k'
  exact congrArg₂ Letter.along (nth_reverse (i := 2 * k + K.q + 1) (by omega)) (H.rev_v (2 * k + K.q + 1) _)

theorem rev_α (m : ℕ) (h : m ≤ K.n := by omega) : K.rev.α m = K.u 0 m := by
  rw [H.rev.α_eq (K.n - m) m (Nat.sub_add_cancel h), t, u, H.rev_D _ 0 m, ← prod_range_reflect]
  --> ⊢ (∏ j ∈ range m, K.rev.b (K.n - m + (m - 1 - j))) / D K.ℓ K.b 0 m = (∏ k ∈ range m, K.b (0 + k + 1)) / D K.ℓ K.b 0 m
  exact congrArg (· / _) (prod_congr rfl fun k hk => have := mem_range.1 hk; H.rev_b ..)

theorem diff (i m : ℕ) (h : i + m < K.n := by omega) : K.s i (K.n - i) - K.s i m = K.u i m * ∏ k ∈ range (m + 1), K.σ (K.n - i - k) := by
  induction m generalizing i with
  --> h : i + 0 < K.n  ⊢ K.s i (K.n - i) - K.s i 0 = K.u i 0 * ∏ k ∈ range (0 + 1), K.σ (K.n - i - k)
  | zero => simp [u, σ, s.eq_1 K i 0, Nat.sub_sub_self (show i ≤ _ from h.le)]
  | succ m ih =>
    --> ih : ∀ (i : ℕ), i + m < K.n → K.s i (K.n - i) - K.s i m = K.u i m * ∏ k ∈ range (m + 1), K.σ (K.n - i - k)
    --> h : i + (m + 1) < K.n
    --> ⊢ K.s i (K.n - i) - K.s i (m + 1) = K.u i (m + 1) * ∏ k ∈ range (m + 1 + 1), K.σ (K.n - i - k)
    have := And.intro (H.P_pos i m).1 (H.P_pos i (K.n - (i + 1))).1
    --> this : 1 / 5 ≤ K.P i m ∧ 1 / 5 ≤ K.P i (K.n - (i + 1))
    obtain ⟨_, _⟩ := this
    --> left✝ : 1 / 5 ≤ K.P i m;  right✝ : 1 / 5 ≤ K.P i (K.n - (i + 1))
    rw [prod_range_succ', Nat.sub_zero, σ.eq_1 K (K.n - i), Nat.sub_sub_self (by omega), show K.n - i = K.n - (i + 1) + 1 by omega]
    --> ⊢ K.s i (K.n - (i + 1) + 1) - K.s i (m + 1) = K.u i (m + 1) * ((∏ k ∈ range (m + 1), K.σ (K.n - (i + 1) + 1 - (k + 1))) * K.s i (K.n - (i + 1) + 1))
    simp only [H.step i m, H.step i (K.n - (i + 1)), Nat.add_sub_add_right]
    --> ⊢ K.b i / K.P i (K.n - (i + 1)) - K.b i / K.P i m = K.b (i + 1) / K.P i m * K.u (i + 1) m * ((∏ x ∈ range (m + 1), K.σ (K.n - (i + 1) - x)) * (K.b i / K.P i (K.n - (i + 1))))
    rw [mul_assoc, ← mul_assoc (K.u ..), ← ih (i + 1) (by omega)]
    --> ⊢ … = K.b (i + 1) / K.P i m * ((K.s (i + 1) (K.n - (i + 1)) - K.s (i + 1) m) * (K.b i / K.P i (K.n - (i + 1))))
    field_simp; simp only [P]; /-> ⊢ K.b i * (dg K.ℓ K.b i - K.b (i + 1) * K.s (i + 1) m - (dg K.ℓ K.b i - K.b (i + 1) * K.s (i + 1) (K.n - (i + 1)))) = K.b i * K.b (i + 1) * … -/ ring

theorem Δ_eq (hp : K.p = 1) (h : d < K.n + K.q) : K.s 0 (K.n + K.q - 1) - K.s 0 d = K.Δ d := by
  have k d (h : d < K.n) : K.rev.α d * K.β (d + 1) = K.s 0 K.n - K.s 0 d := by rw [H.rev_α d]; /-> ⊢ K.u 0 d * K.β (d + 1) = K.s 0 K.n - K.s 0 d -/ exact (H.diff 0 d).symm
  have := H.2
  --> this : List.length K.w + 1 = 2 * K.n + K.p + K.q ∧ K.p < 2 ∧ K.q < 2 ∧ 2 ≤ K.n + K.p + K.q
  rw [Δ]; split_ifs with e e
  --> e : K.n + K.q ≤ d + 1  ⊢ K.s 0 (K.n + K.q - 1) - K.s 0 d = 0
  · rw [show d = K.n + K.q - 1 by omega, sub_self]
  --> e✝ : ¬K.n + K.q ≤ d + 1;  e : K.q = 0
  --> ⊢ K.s 0 (K.n + K.q - 1) - K.s 0 d = K.rev.α d * K.β (d + 1) - K.z
  · rw [k d (by omega), z, hp, e, Nat.add_sub_cancel, ← β_n, mul_comm, add_zero]
    --> ⊢ K.s 0 (K.n - 1) - K.s 0 d = K.s 0 K.n - K.s 0 d - K.rev.α (K.n - 1) * K.β K.n
    have h := k (K.n - 1) (by omega)
    --> h : K.rev.α (K.n - 1) * K.β (K.n - 1 + 1) = K.s 0 K.n - K.s 0 (K.n - 1)
    rw [Nat.sub_add_cancel (by omega)] at h; /-> h : K.rev.α (K.n - 1) * K.β K.n = K.s 0 K.n - K.s 0 (K.n - 1) -/ linarith only [h]
  --> e✝ : ¬K.n + K.q ≤ d + 1;  e : ¬K.q = 0
  --> ⊢ K.s 0 (K.n + K.q - 1) - K.s 0 d = K.rev.α d * K.β (d + 1) - 0
  · rw [k d (by omega), sub_zero]; congr; /-> ⊢ K.n + K.q - 1 = K.n -/ omega

theorem gain_eq (i m : ℕ) (h : i + m + 1 = K.n := by omega) : K.gain m = K.α m ^ 2 / K.P i m ∧ K.σ (m + 1) = K.b i / K.P i m := by
  rw [gain, σ, if_pos (by omega), ← (H.step i m).1]; /-> ⊢ K.α m ^ 2 / K.P (K.n - 1 - m) m = K.α m ^ 2 / K.P i m ∧ K.s (K.n - (m + 1)) (m + 1) = K.s i (m + 1) -/ constructor <;> congr <;> omega

theorem P_eq (i m : ℕ) (h : i + m < K.n := by omega) : K.P i m = D K.ℓ K.b i (m + 1) / D K.ℓ K.b (i + 1) m :=
  (D_left_div (H.pos (i + 1) m).ne').symm

theorem ω_eq (i m : ℕ) (h : i + m + 1 = K.n := by omega) : K.ω (m + 1) = D K.ℓ K.b i m / D K.ℓ K.b i (m + 1) := by
  induction m generalizing i with
  --> h : i + 0 + 1 = K.n  ⊢ K.ω (0 + 1) = D K.ℓ K.b i 0 / D K.ℓ K.b i (0 + 1)
  | zero => simp [ω, H.gain_eq i 0, H.P_eq i 0, α]
  | succ m ih =>
    --> ih : ∀ (i : ℕ), i + m + 1 = K.n → K.ω (m + 1) = D K.ℓ K.b i m / D K.ℓ K.b i (m + 1)
    --> h : i + (m + 1) + 1 = K.n  ⊢ K.ω (m + 1 + 1) = D K.ℓ K.b i (m + 1) / D K.ℓ K.b i (m + 1 + 1)
    have := H.pos (i + 1) (m + 1); have := H.pos i (m + 1 + 1)
    --> this✝ : 0 < D K.ℓ K.b (i + 1) (m + 1);  this : 0 < D K.ℓ K.b i (m + 1 + 1)
    rw [ω, sum_range_succ, ← ω, ih (i + 1) (by omega), (H.gain_eq i _).1, H.P_eq i _, H.α_eq (i + 1) _, t]
    --> ⊢ D K.ℓ K.b (i + 1) m / D K.ℓ K.b (i + 1) (m + 1) + ((∏ k ∈ range (m + 1), K.b (i + 1 + k)) / D K.ℓ K.b (i + 1) (m + 1)) ^ 2 / (D K.ℓ K.b i (m + 1 + 1) / D K.ℓ K.b (i + 1) (m + 1)) = …
    simp only [add_right_comm i 1]; field_simp; /-> ⊢ D K.ℓ K.b (i + 1) m * D K.ℓ K.b i (m + 1 + 1) + (∏ x ∈ range (m + 1), K.b (i + x + 1)) ^ 2 = D K.ℓ K.b (i + 1) (m + 1) * D K.ℓ K.b i (m + 1) -/ linarith only [D_cross K.ℓ K.b i m]

theorem rev_s (m : ℕ) (h : m ≤ K.n := by omega) : K.rev.s 0 m = K.b K.n * K.ω m := by
  obtain _ | m := m
  --> h : 0 ≤ K.n  ⊢ K.rev.s 0 0 = K.b K.n * K.ω 0
  · simp [s, ω]
  --> h : m + 1 ≤ K.n  ⊢ K.rev.s 0 (m + 1) = K.b K.n * K.ω (m + 1)
  simp [s, H.ω_eq (K.n - 1 - m) m, H.rev_b 0 K.n, H.rev_D 1 (K.n - 1 - m) m, H.rev_D 0 (K.n - 1 - m) (m + 1), mul_div_assoc]

theorem closed (hp : K.p = 0) (e : K.n = m + 1) : K.z = K.gain m * (if K.q = 0 then 1 / K.ω (m + 1) else K.b K.n) ∧
    K.den = 1 + K.σ (m + 1) + if K.q = 0 then K.b K.n * (K.ω (m + 1) + K.σ (m + 1) * K.ω m) else 0 := by
  have := H.pos 0 m; have := H.pos 1 m; have := H.pos 0 (m + 1); have := H.2
  --> this✝² : 0 < D K.ℓ K.b 0 m;  this✝¹ : 0 < D K.ℓ K.b 1 m;  this✝ : 0 < D K.ℓ K.b 0 (m + 1)
  --> this : List.length K.w + 1 = 2 * K.n + K.p + K.q ∧ K.p < 2 ∧ K.q < 2 ∧ 2 ≤ K.n + K.p + K.q
  refine (and_iff_left_of_imp fun h => ?_).2 ?_
  --> h : K.z = K.gain m * if K.q = 0 then 1 / K.ω (m + 1) else K.b K.n
  --> ⊢ K.den = 1 + K.σ (m + 1) + if K.q = 0 then K.b K.n * (K.ω (m + 1) + K.σ (m + 1) * K.ω m) else 0
  · have : K.ω (m + 1) ≠ 0 := by rw [H.ω_eq 0 m]; /-> ⊢ D K.ℓ K.b 0 m / D K.ℓ K.b 0 (m + 1) ≠ 0 -/ positivity
    simp only [den, h, last, hp, if_true, rev_p, σ.eq_1 K.rev, Nat.sub_self, rev_n, e, H.rev_s (m + 1)]
    --> ⊢ (1 + K.σ (m + 1) + if K.q = 0 then K.b (m + 1) * K.ω (m + 1) else 0) + ((K.σ (m + 1) * if K.q = 0 then K.b (m + 1) * K.ω (m + 1) else 0) - (K.σ (m + 1) * if K.q = 0 then K.b (m + 1) * K.ω (m + 1) else 0) * (K.gain m * if K.q = 0 then 1 / K.ω (m + 1) else K.b (m + 1))) = 1 + K.σ (m + 1) + if K.q = 0 then K.b (m + 1) * (K.ω (m + 1) + K.σ (m + 1) * K.ω m) else 0
    rw [show K.ω m = K.ω (m + 1) - K.gain m by simp [ω, sum_range_succ]]; /-> ⊢ … = 1 + K.σ (m + 1) + if K.q = 0 then K.b (m + 1) * (K.ω (m + 1) + K.σ (m + 1) * (K.ω (m + 1) - K.gain m)) else 0 -/ split <;> field
  --> ⊢ K.z = K.gain m * if K.q = 0 then 1 / K.ω (m + 1) else K.b K.n
  rw [(H.gain_eq 0 m).1, H.P_eq 0 m, H.ω_eq 0 m]
  --> ⊢ K.z = K.α m ^ 2 / (D K.ℓ K.b 0 (m + 1) / D K.ℓ K.b (0 + 1) m) * if K.q = 0 then 1 / (D K.ℓ K.b 0 m / D K.ℓ K.b 0 (m + 1)) else K.b K.n
  obtain h | h : K.q = 0 ∨ K.q = 1 := by omega
  all_goals simp [z, e, hp, h, H.α_eq 1 m, H.rev_α m, H.rev_α (m + 1), t, u, add_comm 1, prod_range_succ]; field

theorem seg (a i m : ℕ) (h : a + 1 = 2 * i + K.p ∧ i + m < K.n + K.q := by omega) : letI c := a + 2 * m + 2
    seg slp K.w K.v a c = K.s i m ∧ seg rho K.w K.v a c = K.b (i + m) * K.t i m ∧ seg qq K.w K.v a c = K.t i m * K.u i m := by
  have := H.2
  --> this : List.length K.w + 1 = 2 * K.n + K.p + K.q ∧ K.p < 2 ∧ K.q < 2 ∧ 2 ≤ K.n + K.p + K.q
  have s : Seg K.w K.v a (a + 2 * m + 2) := H.1.seg (H.1.isTrack K.y K.x) ..
  obtain ⟨-, e1, -, e2, e3⟩ := s.eq_D (ℓ := K.ℓ) (b := K.b) i rfl (fun k j _ => by rw [show j = 2 * k + K.p + 1 by omega]; /-> k j : ℕ;  x✝ : a < j ∧ j < a + 2 * m + 2 ∧ j + 2 * i = a + 2 * k + 2  ⊢ K.ℓ k = (nth K.w (2 * k + K.p + 1)).along (K.v (2 * k + K.p + 1)) -/ rfl)
    fun k j _ => by rw [show j = 2 * k + K.p by omega]; /-> k j : ℕ;  x✝ : a < j ∧ j < a + 2 * m + 2 ∧ j + 2 * i = a + 2 * k + 1  ⊢ K.b k = bb (K.v (2 * k + K.p)) -/ rfl
  --> e1 : L.seg slp K.w K.v a (a + 2 * m + 2) = if m = 0 then 0 else K.b i * D K.ℓ K.b (i + 1) (m - 1) / D K.ℓ K.b i m
  --> e2 : L.seg trn K.w K.v a (a + 2 * m + 2) = (∏ k ∈ range m, K.b (i + k)) / D K.ℓ K.b i m
  --> e3 : L.seg trnR K.w K.v a (a + 2 * m + 2) = (∏ k ∈ range m, K.b (i + k + 1)) / D K.ℓ K.b i m
  rw [s.qq_eq, s.rho_eq_trn, e2, e3, show a + 2 * m + 2 - 1 = 2 * (i + m) + K.p by omega]; /-> ⊢ … ∧ bb (K.v (2 * (i + m) + K.p)) * ((∏ k ∈ range m, K.b (i + k)) / D K.ℓ K.b i m) = K.b (i + m) * K.t i m ∧ (∏ k ∈ range m, K.b (i + k)) / D K.ℓ K.b i m * ((∏ k ∈ range m, K.b (i + k + 1)) / D K.ℓ K.b i m) = K.t i m * K.u i m -/ exact ⟨e1, rfl, rfl⟩

theorem mom_eq (hp : K.p = 1) (h : ∀ s ∈ S, s.len % 2 = 1 ∧ s.len ≤ K.w.length) :
    K.mom m S = (S.map fun s => momAt s K.y (K.v (2 * (s.len / 2) + 2)) (K.Δ (s.len / 2)) m).sum := by
  have := H.2
  --> this : List.length K.w + 1 = 2 * K.n + K.p + K.q ∧ K.p < 2 ∧ K.q < 2 ∧ 2 ≤ K.n + K.p + K.q
  have k d (h : d < K.n + K.q) : slp (K.w.take (2 * d + 1)) K.y (K.v (2 * d + 2)) = K.s 0 d := by
    rw [← (H.seg 0 0 d).1, zero_add]; /-> ⊢ slp (List.take (2 * d + 1) K.w) K.y (K.v (2 * d + 2)) = L.seg slp K.w K.v 0 (2 * d + 2) -/ exact H.1.seg_take.symm
  rw [mom, if_neg (by omega), L.mom]
  --> ⊢ (List.map (fun x => x.mom (List.take (2 * (K.n + K.q - 1) + 1) K.w) K.y (K.v (2 * (K.n + K.q - 1) + 2)) m) S).sum = …
  refine congrArg _ (List.map_congr_left fun s hs => ?_)
  --> s : Sur;  hs : s ∈ S  ⊢ s.mom … K.y (K.v (2 * (K.n + K.q - 1) + 2)) m = …
  obtain ⟨e, h⟩ : s.len = 2 * (s.len / 2) + 1 ∧ s.len / 2 < K.n + K.q := by have := h s hs; /-> this : s.len % 2 = 1 ∧ s.len ≤ List.length K.w -/ omega
  generalize s.len / 2 = d at e h
  --> d : ℕ;  e : s.len = 2 * d + 1;  h : d < K.n + K.q  ⊢ … = momAt s K.y (K.v (2 * d + 2)) (K.Δ d) m
  rw [Sur.mom, k _ (by omega), v, H.1.trk_take (by omega), List.take_take, min_eq_left (by omega), e, ← v, k d h, H.Δ_eq hp h, momAt]

theorem slope (i m : ℕ) (h : i + m + 1 = K.n := by omega) : letI a := 2 * i + K.p
    Slope (nth K.w (a + 1)) (K.v a) (K.v (a + 1)) (K.v (a + 2)) (K.σ m) (K.σ (m + 1)) := by
  have := H.2
  --> this : List.length K.w + 1 = 2 * K.n + K.p + K.q ∧ K.p < 2 ∧ K.q < 2 ∧ 2 ≤ K.n + K.p + K.q
  rw [σ, σ, show K.n - m = i + 1 by omega, show K.n - (m + 1) = i by omega]
  --> ⊢ Slope (nth K.w (2 * i + K.p + 1)) (K.v (2 * i + K.p)) (K.v (2 * i + K.p + 1)) (K.v (2 * i + K.p + 2)) (K.s (i + 1) m) (K.s i (m + 1))
  exact ⟨H.1.isFlight _, H.1.isTrack _ _ _ (by omega), H.s_le .., H.s_le .., (H.step i m).1.trans (by simp only [P, dg, ℓ, ellAt, b, bAt_eq]; /-> ⊢ bb (K.v (2 * i + K.p)) / ((nth K.w (2 * i + K.p + 1)).along (K.v (2 * i + K.p + 1)) - bb (K.v (2 * i + K.p)) - bb (K.v (2 * (i + 1) + K.p)) - bb (K.v (2 * (i + 1) + K.p)) * K.s (i + 1) m) = bb (K.v (2 * i + K.p)) / ((nth K.w (2 * i + K.p + 1)).along (K.v (2 * i + K.p + 1)) - bb (K.v (2 * i + K.p)) - bb (K.v (2 * i + K.p + 2)) - bb (K.v (2 * i + K.p + 2)) * K.s (i + 1) m) -/ ring_nf)⟩

theorem rev_slope (m : ℕ) (h : m < K.n := by omega) : letI a := 2 * m + K.p
    Slope (nth K.w (a + 1)) (K.v (a + 2)) (K.v (a + 1)) (K.v a) (K.rev.σ m) (K.rev.σ (m + 1)) := by
  have := H.2
  --> this : List.length K.w + 1 = 2 * K.n + K.p + K.q ∧ K.p < 2 ∧ K.q < 2 ∧ 2 ≤ K.n + K.p + K.q
  convert H.rev.slope (K.n - m - 1) m (by rw [rev_n]; omega) using 1 <;> symm <;> rw [rev_p]
  --> ⊢ nth K.rev.w (2 * (K.n - m - 1) + K.q + 1) = nth K.w (2 * m + K.p + 1)
  exacts [nth_reverse (by omega), H.rev_v .., H.rev_v .., H.rev_v ..]

theorem z_le : |K.z| ≤ (1 / 2) ^ (K.n + K.p - 1 + (K.n + K.q - 1)) := by
  have := H.2
  --> this : List.length K.w + 1 = 2 * K.n + K.p + K.q ∧ K.p < 2 ∧ K.q < 2 ∧ 2 ≤ K.n + K.p + K.q
  rw [pow_add]; /-> ⊢ |K.z| ≤ (1 / 2) ^ (K.n + K.p - 1) * (1 / 2) ^ (K.n + K.q - 1) -/ exact abs_mul_le H.α_le (H.rev.α_le (by rw [rev_n]; /-> ⊢ K.n + K.q - 1 ≤ K.n -/ omega))

theorem Δ_le (hp : K.p = 1) (h : d + 1 < K.n + K.q) : |K.Δ d| ≤ (1 / 2) ^ max (2 * d) 1 := by
  have := H.2
  --> this : List.length K.w + 1 = 2 * K.n + K.p + K.q ∧ K.p < 2 ∧ K.q < 2 ∧ 2 ≤ K.n + K.p + K.q
  obtain rfl | e := eq_or_ne d 0
  --> h : 0 + 1 < K.n + K.q  ⊢ |K.Δ 0| ≤ (1 / 2) ^ max (2 * 0) 1
  · simpa [← H.Δ_eq hp h.pos, s.eq_1 K 0 0] using H.s_le 0 (K.n + K.q - 1)
  --> e : d ≠ 0
  have b m : |K.β m| ≤ (1 / 2) ^ m := by
    induction m with
    --> ⊢ |K.β 0| ≤ (1 / 2) ^ 0
    | zero => simp [β]
    --> ih : |K.β m| ≤ (1 / 2) ^ m  ⊢ |K.β (m + 1)| ≤ (1 / 2) ^ (m + 1)
    | succ m ih => rw [β, prod_range_succ]; /-> ⊢ |(∏ x ∈ range m, K.σ (K.n - x)) * K.σ (K.n - m)| ≤ (1 / 2) ^ (m + 1) -/ exact abs_mul_le ih (H.s_le ..)
  have z := H.z_le.trans (pow_le_pow_of_le_one (m := 2 * d + 1) (by norm_num) (by norm_num) (by omega))
  --> z : |K.z| ≤ (1 / 2) ^ (2 * d + 1)
  grw [Δ, if_neg h.not_ge, abs_sub, abs_mul_le (H.rev.α_le (by rw [rev_n]; omega)) (b _), max_eq_left (by omega),
    show |if K.q = 0 then K.z else 0| ≤ |K.z| by split <;> simp, z]
  --> ⊢ (1 / 2) ^ d * (1 / 2) ^ (d + 1) + (1 / 2) ^ (2 * d + 1) ≤ (1 / 2) ^ (2 * d)
  exact le_of_eq (by ring)

theorem last_mem (h : K.p = 0 → |K.y| ≤ π / 2 + 0.001) : -0.001 ≤ K.last ∧ |K.last| ≤ 1 / 2 := by
  rw [last]; split_ifs with k; swap
  --> k : ¬K.p = 0  ⊢ -1e-3 ≤ 0 ∧ |0| ≤ 1 / 2
  · norm_num
  --> k : K.p = 0  ⊢ -1e-3 ≤ K.σ K.n ∧ |K.σ K.n| ≤ 1 / 2
  obtain ⟨m, e⟩ := Nat.exists_eq_add_one.2 (show 0 < K.n by have := H.2; /-> this : List.length K.w + 1 = 2 * K.n + K.p + K.q ∧ K.p < 2 ∧ K.q < 2 ∧ 2 ≤ K.n + K.p + K.q -/ omega)
  --> m : ℕ;  e : K.n = m + 1
  refine ⟨?_, H.s_le ..⟩
  --> ⊢ -1e-3 ≤ K.σ K.n
  have := (H.P_pos 0 m).1
  --> this : 1 / 5 ≤ K.P 0 m
  rw [σ, Nat.sub_self, e, (H.step 0 m).1, le_div_iff₀ (by positivity), b, bAt, k, v, H.1.trk_zero, ← cos_abs]
  --> ⊢ -1e-3 * K.P 0 m ≤ cos |K.y| / 5
  grw [← cos_le_cos_of_nonneg_of_le_pi (abs_nonneg _) (by linarith only [pi_gt_three]) (h k), add_comm, cos_add_pi_div_two, sin_le (by norm_num)]
  --> ⊢ -1e-3 * K.P 0 m ≤ -1e-3 / 5
  linarith only [this]

theorem den_mem (hy : K.p = 0 → |K.y| ≤ π / 2 + 0.001) (hx : K.q = 0 → |K.x| ≤ π / 2 + 0.001) : 0.99 ≤ K.den ∧ K.den ≤ 3 := by
  have a := H.last_mem hy
  --> a : -1e-3 ≤ K.last ∧ |K.last| ≤ 1 / 2
  have b := H.rev.last_mem hx
  --> b : -1e-3 ≤ K.rev.last ∧ |K.rev.last| ≤ 1 / 2
  have := abs_mul_le (show |K.last| ≤ K.last + 0.002 by absl [a]) b.2
  --> this : |K.last * K.rev.last| ≤ (K.last + 2e-3) * (1 / 2)
  rw [den]; /-> ⊢ 0.99 ≤ 1 + K.last + K.rev.last + (K.last * K.rev.last - K.last * K.rev.last * K.z) ∧ 1 + K.last + K.rev.last + (K.last * K.rev.last - K.last * K.rev.last * K.z) ≤ 3 -/ absl [a, b, this, abs_mul_le this (H.z_le.trans (pow_le_one₀ (by norm_num) (by norm_num)))]

theorem oo (hp : K.p = 1) (hq : K.q = 1) : densOO K.w S S' K.y K.x = K.dens S S' / 5 := by
  have e : K.w.length = 2 * K.n + 1 := by have := H.2; omega
  have s := H.seg 0 0 K.n
  --> s : L.seg slp K.w K.v 0 (0 + 2 * K.n + 2) = K.s 0 K.n ∧ L.seg rho K.w K.v 0 (0 + 2 * K.n + 2) = K.b (0 + K.n) * K.t 0 K.n ∧ L.seg qq K.w K.v 0 (0 + 2 * K.n + 2) = K.t 0 K.n * K.u 0 K.n
  simp only [v, show 0 + 2 * K.n + 2 = K.w.length + 1 by omega, H.1.seg_all] at s
  --> s : slp K.w K.y K.x = K.s 0 K.n ∧ rho K.w K.y K.x = K.b (0 + K.n) * K.t 0 K.n ∧ qq K.w K.y K.x = K.t 0 K.n * K.u 0 K.n
  have k {K : Lane} (H : K.OK) (hp : K.p = 1) (hq : K.q = 1) m S : K.mom m S = L.mom S K.w K.y K.x m := by
    have := H.2
    --> this : List.length K.w + 1 = 2 * K.n + K.p + K.q ∧ K.p < 2 ∧ K.q < 2 ∧ 2 ≤ K.n + K.p + K.q
    rw [mom, if_neg, List.take_of_length_le, v, H.1.trk_of_lt] <;> omega
  simp only [densOO, pairing, dens, series_eq hq, mul_sum, sum_div, s, k H hp hq, k H.rev hq hp]
  --> ⊢ ∑ i ∈ range ord, K.b (0 + K.n) * K.t 0 K.n * ((K.t 0 K.n * K.u 0 K.n) ^ (i + 1) / (↑i + 1) * L.mom S K.w K.y K.x i * L.mom S' (List.reverse K.w) K.x K.y i) = ∑ i ∈ range ord, K.amp * (K.z * (K.z ^ i * (L.mom S' K.rev.w K.rev.y K.rev.x i * L.mom S K.w K.y K.x i / (↑i + 1)))) / 5
  refine sum_congr rfl fun k _ => ?_
  --> k : ℕ;  x✝ : k ∈ range ord
  --> ⊢ K.b (0 + K.n) * K.t 0 K.n * ((K.t 0 K.n * K.u 0 K.n) ^ (k + 1) / (↑k + 1) * L.mom S K.w K.y K.x k * L.mom S' (List.reverse K.w) K.x K.y k) = K.amp * (K.z * (K.z ^ k * (L.mom S' K.rev.w K.rev.y K.rev.x k * L.mom S K.w K.y K.x k / (↑k + 1)))) / 5
  simp [amp, den, last, z, hp, hq, H.α_eq 0 K.n, H.rev_α K.n, b, bAt]; /-> ⊢ cos (K.v (2 * K.n + 1)) / 5 * K.t 0 K.n * … = cos (K.v (2 * K.n + 1)) * K.t 0 K.n * (K.t 0 K.n * K.u 0 K.n * ((K.t 0 K.n * K.u 0 K.n) ^ k * (L.mom S' (List.reverse K.w) K.x K.y k * L.mom S K.w K.y K.x k / (↑k + 1)))) / 5 -/ ring

theorem co (hp : K.p = 0) (hq : K.q = 1) : densCO K.w S' K.y K.x = 2 * K.dens S S' / 5 := by
  obtain ⟨m, e, l⟩ : ∃ m, K.n = m + 1 ∧ K.w.length = 2 * m + 2 := ⟨K.n - 1, by have := H.2; /-> this : List.length K.w + 1 = 2 * K.n + K.p + K.q ∧ K.p < 2 ∧ K.q < 2 ∧ 2 ≤ K.n + K.p + K.q  ⊢ K.n = K.n - 1 + 1 ∧ List.length K.w = 2 * (K.n - 1) + 2 -/ omega⟩
  have s := H.seg 1 1 m
  --> s : L.seg slp K.w K.v 1 (1 + 2 * m + 2) = K.s 1 m ∧ L.seg rho K.w K.v 1 (1 + 2 * m + 2) = K.b (1 + m) * K.t 1 m ∧ L.seg qq K.w K.v 1 (1 + 2 * m + 2) = K.t 1 m * K.u 1 m
  simp only [v, show 1 + 2 * m + 2 = K.w.length + 1 by omega, H.1.seg_tail] at s
  --> s : slp (List.tail K.w) (trk K.w K.y K.x 1) K.x = K.s 1 m ∧ rho (List.tail K.w) (trk K.w K.y K.x 1) K.x = K.b (1 + m) * K.t 1 m ∧ qq (List.tail K.w) (trk K.w K.y K.x 1) K.x = K.t 1 m * K.u 1 m
  have k j : K.rev.mom j S' = L.mom S' K.w.tail.reverse K.x (trk K.w K.y K.x 1) j := by
    simp [mom, hp, hq, e, H.rev_v (2 * m + 2) 1, List.take_reverse, l, v.eq_1 K]
  have c j : closedMom K.w K.y K.x j = 2 * K.b 0 / (K.P 0 m + K.b 0) * (K.b 1 / K.P 0 m) ^ (j + 1) := by
    simp only [closedMom, s, P, dg, ℓ, b, hp, v]; ring_nf
  simp only [densCO, pairing, dens, series_eq hq, mul_sum, sum_div, s, k, c]
  --> ⊢ ∑ i ∈ range ord, K.b (1 + m) * K.t 1 m * ((K.t 1 m * K.u 1 m) ^ (i + 1) / (↑i + 1) * (2 * K.b 0 / (K.P 0 m + K.b 0) * (K.b 1 / K.P 0 m) ^ (i + 1)) * L.mom S' (List.tail K.w).reverse K.x (trk K.w K.y K.x 1) i) = ∑ i ∈ range ord, 2 * (K.amp * (K.z * (K.z ^ i * (L.mom S' (List.tail K.w).reverse K.x (trk K.w K.y K.x 1) i * K.mom i S / (↑i + 1))))) / 5
  refine sum_congr rfl fun k _ => ?_
  --> k : ℕ;  x✝ : k ∈ range ord
  --> ⊢ K.b (1 + m) * K.t 1 m * ((K.t 1 m * K.u 1 m) ^ (k + 1) / (↑k + 1) * (2 * K.b 0 / (K.P 0 m + K.b 0) * (K.b 1 / K.P 0 m) ^ (k + 1)) * L.mom S' (List.tail K.w).reverse K.x (trk K.w K.y K.x 1) k) = 2 * (K.amp * (K.z * (K.z ^ k * (L.mom S' (List.tail K.w).reverse K.x (trk K.w K.y K.x 1) k * K.mom k S / (↑k + 1))))) / 5
  simp [amp, den, last, z, mom, hp, hq, e, H.α_eq 0 (m + 1), H.α_eq 1 m, H.rev_α (m + 1), H.step 0 m, mul_pow, pow_succ,
    show K.b (1 + m) = cos (K.v (2 * (m + 1))) / 5 by rw [b, bAt, hp, add_comm 1, add_zero], σ]
  --> ⊢ cos (K.v (2 * (m + 1))) / 5 * K.t 1 m * (K.t 1 m ^ k * K.u 1 m ^ k * (K.t 1 m * K.u 1 m) / (↑k + 1) * (2 * K.b 0 / (K.P 0 m + K.b 0) * ((K.b 1 / K.P 0 m) ^ k * (K.b 1 / K.P 0 m))) * …) = 2 * ((1 + K.b 0 / K.P 0 m)⁻¹ * (cos (K.v (2 * (m + 1))) * (K.b 0 / K.P 0 m * K.t 1 m)) * (K.t 1 m * (K.b 1 / K.P 0 m * K.u 1 m) * (K.t 1 m ^ k * ((K.b 1 / K.P 0 m) ^ k * K.u 1 m ^ k) * (… / (↑k + 1))))) / 5
  have := H.P_pos 0 m
  --> this : 1 / 5 ≤ K.P 0 m ∧ 1 / 5 ≤ K.P 0 m + K.b 0
  generalize K.P 0 m = P, K.b 0 = b at this ⊢
  --> P b : ℝ;  this : 1 / 5 ≤ P ∧ 1 / 5 ≤ P + b
  --> ⊢ … * (… * (2 * b / (P + b) * ((K.b 1 / P) ^ k * (K.b 1 / P))) * …) = 2 * ((1 + b / P)⁻¹ * (cos (K.v (2 * (m + 1))) * (b / P * K.t 1 m)) * (K.t 1 m * (K.b 1 / P * K.u 1 m) * (K.t 1 m ^ k * ((K.b 1 / P) ^ k * K.u 1 m ^ k) * …))) / 5
  rw [one_add_div (by linarith only [this]), inv_div, show 2 * b / (P + b) = 2 * (b / P) * (P / (P + b)) by have := this.1; field]; /-> ⊢ … * (… * (2 * (b / P) * (P / (P + b)) * ((K.b 1 / P) ^ k * (K.b 1 / P))) * …) = 2 * (P / (P + b) * … * …) / 5 -/ ring

theorem cc (hp : K.p = 0) (hq : K.q = 0) : L.dens K.w K.y K.x = 4 * K.dens S S' / 5 := by
  obtain ⟨m, e, l⟩ : ∃ m, K.n = m + 2 ∧ K.w.length = 2 * m + 3 := ⟨K.n - 2, by have := H.2; /-> this : List.length K.w + 1 = 2 * K.n + K.p + K.q ∧ K.p < 2 ∧ K.q < 2 ∧ 2 ≤ K.n + K.p + K.q  ⊢ K.n = K.n - 2 + 2 ∧ List.length K.w = 2 * (K.n - 2) + 3 -/ omega⟩
  have s : Seg K.w (trk K.w K.y K.x) 1 K.w.length := H.1.seg (H.1.isTrack K.y K.x) ..
  have h := s.dens_eq
  --> h : L.dens K.w (trk K.w K.y K.x 0) (trk K.w K.y K.x (List.length K.w + 1)) = jac K.w (trk K.w K.y K.x 0) (trk K.w K.y K.x (List.length K.w + 1)) * -log (1 - L.seg rho K.w (trk K.w K.y K.x) 1 (List.length K.w) ^ 2 / (pvt K.w (trk K.w K.y K.x) 1 0 (L.seg slp K.w (trk K.w K.y K.x) 1 (List.length K.w)) * pvt K.w (trk K.w K.y K.x) (List.length K.w) (L.seg slpR K.w (trk K.w K.y K.x) 1 (List.length K.w)) 0))
  have c := s.closed_eq l 0 (b := K.b) (by simp [b, hp, v, H.1.trk_zero, H.1.trk_last])
  have k w v i s : pvt w v i (-1) s = pvt w v i 0 s + bb (v (i - 1)) ∧ pvt w v i s (-1) = pvt w v i s 0 + bb (v (i + 1)) := by
    simp only [pvt]; /-> ⊢ (nth w i).along (v i) - bb (v (i - 1)) * (1 + -1) - bb (v (i + 1)) * (1 + s) = (nth w i).along (v i) - bb (v (i - 1)) * (1 + 0) - bb (v (i + 1)) * (1 + s) + bb (v (i - 1)) ∧ (nth w i).along (v i) - bb (v (i - 1)) * (1 + s) - bb (v (i + 1)) * (1 + -1) = (nth w i).along (v i) - bb (v (i - 1)) * (1 + s) - bb (v (i + 1)) * (1 + 0) + bb (v (i + 1)) -/ constructor <;> ring
  rw [s.jac_eq, (k ..).1, (k ..).2, c.2.1, c.2.2.1, c.2.2.2] at h
  obtain ⟨b0, b1, l0⟩ : bb K.y = K.b 0 ∧ bb K.x = K.b (m + 2) ∧ ellAt 0 K.w (trk K.w K.y K.x) = K.ℓ := by
    simp [b, ℓ, v, hp, bAt_eq, H.1.trk_zero, H.1.trk_of_lt (i := 2 * (m + 2)) (by omega)]
  simp only [Nat.sub_self, H.1.trk_zero, H.1.trk_last, b0, b1, l0] at h
  have z1 : |K.z| < 1 := H.z_le.trans_lt (pow_lt_one₀ (by norm_num) (by norm_num) (by omega))
  have hz : K.z * K.series 0 S S' = -log (1 - K.z) := by
    rw [← (hasSum_pow_div_log_of_abs_lt_one z1).tsum_eq, series, ← tsum_mul_left]
    --> ⊢ ∑' (x : ℕ), K.z * (K.z ^ x * (K.rev.mom (0 + x) S' * K.mom (0 + x) S / ↑(0 + x + 1))) = ∑' (b : ℕ), K.z ^ (b + 1) / (↑b + 1)
    exact tsum_congr fun k => by simp [mom, hp, hq]; /-> k : ℕ  ⊢ K.z * (K.z ^ k * (↑k + 1)⁻¹) = K.z ^ (k + 1) / (↑k + 1) -/ ring
  have x := D_cross K.ℓ K.b 0 m
  --> x : D K.ℓ K.b 0 (m + 1) * D K.ℓ K.b (0 + 1) (m + 1) = D K.ℓ K.b 0 (m + 2) * D K.ℓ K.b (0 + 1) m + (∏ k ∈ range (m + 1), K.b (0 + k + 1)) ^ 2
  simp only [zero_add] at x h
  --> x : D K.ℓ K.b 0 (m + 1) * D K.ℓ K.b 1 (m + 1) = D K.ℓ K.b 0 (m + 2) * D K.ℓ K.b 1 m + (∏ x ∈ range (m + 1), K.b (x + 1)) ^ 2
  --> h : L.dens K.w K.y K.x = 4 * K.b 0 * K.b (m + 2) * ((∏ x ∈ range (m + 1), K.b (x + 1)) / D K.ℓ K.b 1 m) / ((D K.ℓ K.b 0 (m + 1) / D K.ℓ K.b 1 m + K.b 0) * (D K.ℓ K.b 1 (m + 1) / D K.ℓ K.b 1 m + K.b (m + 2)) - ((∏ x ∈ range (m + 1), K.b (x + 1)) / D K.ℓ K.b 1 m) ^ 2) * -log (1 - ((∏ x ∈ range (m + 1), K.b (x + 1)) / D K.ℓ K.b 1 m) ^ 2 / (D K.ℓ K.b 0 (m + 1) / D K.ℓ K.b 1 m * (D K.ℓ K.b 1 (m + 1) / D K.ℓ K.b 1 m)))
  generalize B_ : ∏ k ∈ range (m + 1), K.b (k + 1) = B at x h
  --> B : ℝ;  B_ : ∏ k ∈ range (m + 1), K.b (k + 1) = B
  --> x : D K.ℓ K.b 0 (m + 1) * D K.ℓ K.b 1 (m + 1) = D K.ℓ K.b 0 (m + 2) * D K.ℓ K.b 1 m + B ^ 2
  --> h : L.dens K.w K.y K.x = 4 * K.b 0 * K.b (m + 2) * (B / D K.ℓ K.b 1 m) / (… - (B / D K.ℓ K.b 1 m) ^ 2) * -log (1 - (B / D K.ℓ K.b 1 m) ^ 2 / …)
  have z_ : K.z = B ^ 2 / (D K.ℓ K.b 0 (m + 1) * D K.ℓ K.b 1 (m + 1)) := by
    simp [z, e, hp, hq, H.α_eq 1 (m + 1), H.rev_α (m + 1), t, u, add_comm 1, B_]; /-> ⊢ B / D K.ℓ K.b 1 (m + 1) * (B / D K.ℓ K.b 0 (m + 1)) = B ^ 2 / (D K.ℓ K.b 0 (m + 1) * D K.ℓ K.b 1 (m + 1)) -/ ring
  have := H.pos 1 m; have := H.pos 0 (m + 1); have := H.pos 1 (m + 1); have := H.pos 0 (m + 2)
  --> this✝² : 0 < D K.ℓ K.b 1 m;  this✝¹ : 0 < D K.ℓ K.b 0 (m + 1);  this✝ : 0 < D K.ℓ K.b 1 (m + 1)
  --> this : 0 < D K.ℓ K.b 0 (m + 2)
  rw [show _ * _ - (B / _) ^ 2 = K.den * D K.ℓ K.b 0 (m + 2) / D K.ℓ K.b 1 m from ?_] at h
  --> h : L.dens K.w K.y K.x = … / (K.den * D K.ℓ K.b 0 (m + 2) / D K.ℓ K.b 1 m) * …
  · rw [h, dens, hz, amp, z_, H.α_eq 0 K.n, show cos _ = 5 * K.b K.n from (mul_div_cancel₀ _ (by norm_num)).symm]
    --> ⊢ 4 * K.b 0 * K.b (m + 2) * (B / D K.ℓ K.b 1 m) / (K.den * D K.ℓ K.b 0 (m + 2) / D K.ℓ K.b 1 m) * -log (1 - (B / D K.ℓ K.b 1 m) ^ 2 / (D K.ℓ K.b 0 (m + 1) / D K.ℓ K.b 1 m * (D K.ℓ K.b 1 (m + 1) / D K.ℓ K.b 1 m))) = 4 * (1 / K.den * (5 * K.b K.n * K.t 0 K.n) * -log (1 - B ^ 2 / (D K.ℓ K.b 0 (m + 1) * D K.ℓ K.b 1 (m + 1)))) / 5
    simp only [t, e, zero_add, prod_range_succ' _ (m + 1), B_]; /-> ⊢ … = 4 * (1 / K.den * (5 * K.b (m + 2) * (B * K.b 0 / D K.ℓ K.b 0 (m + 2))) * …) / 5 -/ field_simp
  --> ⊢ (D K.ℓ K.b 0 (m + 1) / D K.ℓ K.b 1 m + K.b 0) * (D K.ℓ K.b 1 (m + 1) / D K.ℓ K.b 1 m + K.b (m + 2)) - (B / D K.ℓ K.b 1 m) ^ 2 = K.den * D K.ℓ K.b 0 (m + 2) / D K.ℓ K.b 1 m
  simp only [den, z_, last, σ, Lane.s, rev_p, rev_n, hp, hq, e, if_true, Nat.sub_self, zero_add, Nat.add_one_sub_one, Nat.add_one_ne_zero, if_false,
    H.rev_b 0 (m + 2), H.rev_D 1 0 (m + 1), H.rev_D 0 0 (m + 2), div_pow, eq_sub_of_add_eq' x.symm]
  field

end OK
end Lane

end L.Grid
end
end

section -- L.Grid.Zed
/-! # The surrogates: rows, planes, and the Taylor shift. -/

set_option autoImplicit false
set_option maxHeartbeats 100000

noncomputable section
namespace L.Grid
open Numerics Fx Real Finset Wiener

def Line (q : ℕ) : Prop := ∑ i ∈ range (z_I q), fx_mag (z_val (z_row q + i)) ≤ 2 ^ 60

def row (M q : ℕ) (u : ℝ) : ℝ := ∑ i ∈ range (min (z_I q) M), fv (z_val (z_row q + i)) * cheb i u

def poly (M J q : ℕ) (u ξ : ℝ) : ℝ := ∑ j ∈ range J, ξ ^ j * row M (q + j) u

abbrev Tiers (P T : ℕ) : Prop := P = min T 2 ∧ T ≤ 3

variable {P T T' Q M M' J q a aT b bT c d h t i j k l m n e s w g A B : ℕ} {u ξ x y aR bR r : ℝ}

theorem Tiers.view (H : Tiers P T) : View P T P ∧ View P T T ∧ ∀ d, View P T (gr_dq T d) := by
  unfold View Two gr_dq; refine ⟨by omega, by omega, fun d => ?_⟩; /-> d : ℕ  ⊢ (if d / 2 ^ 18 % 2 = 0 then 0 else min T (d / 2 ^ 36 % 2 + 2)) ≤ T ∧ ((if d / 2 ^ 18 % 2 = 0 then 0 else min T (d / 2 ^ 36 % 2 + 2)) = 0 ∨ (if d / 2 ^ 18 % 2 = 0 then 0 else min T (d / 2 ^ 36 % 2 + 2)) = P ∧ (P = 1 ∨ P = 2) ∨ (if d / 2 ^ 18 % 2 = 0 then 0 else min T (d / 2 ^ 36 % 2 + 2)) = 3) -/ split_ifs <;> omega

theorem Ap.move (H : Ap P T a aT aR A x) (K : ∀ Q, View P T' Q → ∃ n, View P T n ∧ eps n * eps d ≤ eps c * eps Q ∧
    |val Q h t r - val n a aT aR| ≤ if c = d then 0 else eps Q) : Ap P T' h t r (gp_moveB c d A) x := by
  rw [gp_moveB]; split_ifs at K ⊢ with e
  --> e : c = d
  --> K : ∀ (Q : ℕ), View P T' Q → ∃ n, View P T n ∧ eps n * eps d ≤ eps c * eps Q ∧ |val Q h t r - val n a aT aR| ≤ 0
  --> ⊢ Ap P T' h t r A x
  · refine fun k => ⟨(H k).1, fun Q V => ?_⟩
    --> k : A < 2 ^ 63;  Q : ℕ;  V : View P T' Q  ⊢ Bd Q (val Q h t r) x (uv (gp_m A)) (uv (gp_e A))
    obtain ⟨n, V, h1, h2⟩ := K Q V
    --> n : ℕ;  V : View P T n;  h1 : eps n * eps d ≤ eps c * eps Q;  h2 : |val Q h t r - val n a aT aR| ≤ 0
    rw [e, mul_comm] at h1
    --> h1 : eps d * eps n ≤ eps d * eps Q
    rw [eq_of_abs_sub_nonpos h2]
    --> ⊢ Bd Q (val n a aT aR) x (uv (gp_m A)) (uv (gp_e A))
    exact ((H k).2 n V).imp_right (·.imp_right fun h => by grw [h, le_of_mul_le_mul_left h1 (eps_pos d)])
  --> e : ¬c = d
  --> K : ∀ (Q : ℕ), View P T' Q → ∃ n, View P T n ∧ eps n * eps d ≤ eps c * eps Q ∧ |val Q h t r - val n a aT aR| ≤ eps Q
  --> ⊢ Ap P T' h t r (gp_round A (gp_m A) (ub_div (ub_mul (gp_e A) (gp_eps c)) (gp_eps d))) x
  refine .round fun k Q V => ?_
  --> k : A < 2 ^ 63;  Q : ℕ;  V : View P T' Q
  --> ⊢ ∃ v, |val Q h t r - v| ≤ eps Q ∧ Bd Q v x (uv (gp_m A)) (uv (ub_div (ub_mul (gp_e A) (gp_eps c)) (gp_eps d)))
  obtain ⟨n, V, h1, h2⟩ := K Q V
  --> n : ℕ;  V : View P T n;  h1 : eps n * eps d ≤ eps c * eps Q
  --> h2 : |val Q h t r - val n a aT aR| ≤ eps Q
  have := eps_pos d; have := eps_pos Q
  --> this✝ : 0 < eps d;  this : 0 < eps Q
  refine ⟨_, h2, ((H k).2 n V).imp_right (·.imp_right fun h => ?_)⟩
  --> K : ∀ (Q : ℕ), View P T' Q → ∃ n, View P T n ∧ eps n * eps d ≤ eps c * eps Q ∧ |val Q h✝ t r - val n a aT aR| ≤ eps Q
  --> h2 : |val Q h✝ t r - val n a aT aR| ≤ eps Q
  --> x✝ : |x| ≤ uv (gp_m A) ∧ |val n a aT aR - x| ≤ uv (gp_e A) * eps n
  --> h : |val n a aT aR - x| ≤ uv (gp_e A) * eps n
  --> ⊢ |val n a aT aR - x| ≤ uv (ub_div (ub_mul (gp_e A) (gp_eps c)) (gp_eps d)) * eps Q
  grw [h, ← uv_div, ← uv_mul, uv_eps, uv_eps, (le_div_iff₀ (eps_pos d)).2 h1]; /-> ⊢ uv (gp_e A) * (eps c * eps Q / eps d) ≤ uv (gp_e A) * eps c / eps d * eps Q -/ exact le_of_eq (by ring)

theorem Ap.down (H : Ap P T a aT aR A x) (hT : Tiers P T) (V : View P T Q) :
    Ap P Q (fx_add a (if P ≤ Q then 0 else gp_hi P aT)) aT aR (gp_moveB P (min P Q) A) x := H.move fun n W => by
  --> ⊢ ∃ n_1, View P T n_1 ∧ eps n_1 * eps (min P Q) ≤ eps P * eps n ∧ |val n (fx_add a (if P ≤ Q then 0 else gp_hi P aT)) aT aR - val n_1 a aT aR| ≤ if P = min P Q then 0 else eps n
  by_cases h : P ≤ Q
  --> h : P ≤ Q
  · exact ⟨n, ⟨W.1.trans V.1, W.2⟩, by simp [h, mul_comm, val, gp_val]⟩
  --> h : ¬P ≤ Q
  obtain ⟨rfl, rfl, k⟩ : Q = 0 ∧ n = 0 ∧ Two P := by unfold View Two at *; /-> V : Q ≤ T ∧ (Q = 0 ∨ Q = P ∧ (P = 1 ∨ P = 2) ∨ Q = 3);  W : n ≤ Q ∧ (n = 0 ∨ n = P ∧ (P = 1 ∨ P = 2) ∨ n = 3)  ⊢ Q = 0 ∧ n = 0 ∧ (P = 1 ∨ P = 2) -/ omega
  --> ⊢ ∃ n, View P T n ∧ eps n * eps (min P 0) ≤ eps P * eps 0 ∧ |val 0 (fx_add a (if P ≤ 0 then 0 else gp_hi P aT)) aT aR - val n a aT aR| ≤ if P = min P 0 then 0 else eps 0
  refine ⟨P, hT.view.1, by simp, ?_⟩
  --> ⊢ |val 0 (fx_add a (if P ≤ 0 then 0 else gp_hi P aT)) aT aR - val P a aT aR| ≤ if P = min P 0 then 0 else eps 0
  rw [if_neg h, if_neg (by omega), val_zero, val_pair k.le, k.val, fv_add, eps_zero]; /-> ⊢ |fv a + fv (gp_hi P aT) - (fv a + wt P * fv aT)| ≤ 1 / 2 ^ 59 -/ absl [fv_hi P aT]

theorem Ap.widen (H : Ap P T a aT aR A x) (hT : T ≤ 3) (K : |y| ≤ uv m) : Ap P T a aT aR (gp_addB A (gp_rest T m)) (x + y) := by
  rw [gp_addB]; refine pack fun k Q V => Bd.mono ?_ (uv_add ..) (uv_add ..)
  --> k : max A (gp_rest T m) < 2 ^ 63;  Q : ℕ;  V : View P T Q
  --> ⊢ Bd Q (val Q a aT aR) (x + y) (uv (gp_m A) + uv (gp_m (gp_rest T m))) (uv (gp_e A) + uv (gp_e (gp_rest T m)))
  rw [max_lt_iff] at k
  --> k : A < 2 ^ 63 ∧ gp_rest T m < 2 ^ 63
  have := And.intro ((H k.1).2 Q V) ((rest hT K k.2).2 Q V)
  --> this : Bd Q (val Q a aT aR) x (uv (gp_m A)) (uv (gp_e A)) ∧ Bd Q (val Q 0 0 0) y (uv (gp_m (gp_rest T m))) (uv (gp_e (gp_rest T m)))
  simp only [Bd, show val Q 0 0 0 = 0 by simp [val, gp_val]] at this ⊢; /-> this : (|val Q a aT aR| ≤ uv (gp_m A) ∧ |x| ≤ uv (gp_m A) ∧ |val Q a aT aR - x| ≤ uv (gp_e A) * eps Q) ∧ |0| ≤ uv (gp_m (gp_rest T m)) ∧ |y| ≤ uv (gp_m (gp_rest T m)) ∧ |0 - y| ≤ uv (gp_e (gp_rest T m)) * eps Q  ⊢ |val Q a aT aR| ≤ uv (gp_m A) + uv (gp_m (gp_rest T m)) ∧ |x + y| ≤ uv (gp_m A) + uv (gp_m (gp_rest T m)) ∧ |val Q a aT aR - (x + y)| ≤ … * eps Q -/ absl [this]

theorem Ap.up (H : Ap P Q a aT aR A x) (hT : P ≤ 2 ∧ T ≤ 3) (V : View P T Q) : letI t := if Q = 0 then 0 else aT
    Ap P T a t (if Q = 3 then aR else gp_val Q a t) (gp_moveB Q T A) x := H.move fun n W => by
  --> ⊢ ∃ n_1, View P Q n_1 ∧ eps n_1 * eps T ≤ eps Q * eps n ∧ |val n a (if Q = 0 then 0 else aT) (if Q = 3 then aR else gp_val Q a (if Q = 0 then 0 else aT)) - val n_1 a aT aR| ≤ if Q = T then 0 else eps n
  have := eps_pos n; have := eps_pos Q
  --> this✝ : 0 < eps n;  this : 0 < eps Q
  refine ⟨min n Q, by unfold View Two at *; omega, ?_, le_trans (abs_nonpos_iff.2 (sub_eq_zero.2 ?_)) (by positivity)⟩
  --> ⊢ eps (min n Q) * eps T ≤ eps Q * eps n
  · obtain h | h := min_choice n Q
    --> h : min n Q = n
    exacts [by grw [h, eps_anti V.1 hT.2, mul_comm], by grw [h, eps_anti W.1 hT.2]]
  --> ⊢ … = val (min n Q) a aT aR
  obtain rfl | ⟨rfl, rfl | rfl⟩ | rfl := V.2 <;> obtain rfl | ⟨rfl, h⟩ | rfl := W.2 <;> (try obtain rfl | rfl := h) <;> simp [val, gp_val]

theorem Fixed.cheb (i : ℕ) : Fixed P (gr_cheb i) (gp_const P (gr_chebT i)) (gr_cosR (gr_angle i)) := by
  rw [gr_cheb, gr_chebT, gr_cosT, gr_cos]; /-> ⊢ Fixed P (fx_of (gr_cosR (gr_angle i))) (gp_const P (gp_low 1 (fx_of (gr_cosR (gr_angle i))) (gr_cosR (gr_angle i)))) (gr_cosR (gr_angle i)) -/ exact .of ((abs_cos_le_one _).trans one_le_two)

theorem cosR_angle (H : s < 2 ∧ l < M ∧ k < M ∧ M ≤ 80) :
    gr_cosR (gr_angle (80 * gr_index 0 M 0 s + 320 * l + k)) = cheb k ((-1) ^ s * gr_ruleAt 1 M l 0) := by
  generalize e : 80 * gr_index 0 M 0 s + 320 * l + k = i
  --> i : ℕ;  e : 80 * gr_index 0 M 0 s + 320 * l + k = i
  --> ⊢ gr_cosR (gr_angle i) = cheb (↑k) ((-1) ^ s * gr_ruleAt 1 M l 0)
  have : i / 25600 = M ∧ i % 80 = k ∧ i / 320 % 80 = l ∧ i / 80 % 2 = s := by
    rw [gr_index] at e; rw [show i / 320 = 80 * M + l by omega]; /-> e : 80 * (2 * (2 * (80 * M + 0) + 0) + s) + 320 * l + k = i  ⊢ i / 25600 = M ∧ i % 80 = k ∧ (80 * M + l) % 80 = l ∧ i / 80 % 2 = s -/ omega
  have M0 : 0 < M := by omega
  simp only [gr_angle, this]
  --> ⊢ gr_cosR (320 * M + k * (2 * l + 1 + 2 * M * s) % (4 * M)) = cheb (↑k) ((-1) ^ s * gr_ruleAt 1 M l 0)
  clear e this
  generalize e : k * _ = n
  --> n : ℕ;  e : k * (2 * l + 1 + 2 * M * s) = n
  --> ⊢ gr_cosR (320 * M + n % (4 * M)) = cheb (↑k) ((-1) ^ s * gr_ruleAt 1 M l 0)
  have : (320 * M + n % (4 * M)) % 320 = n % (4 * M) ∧ max ((320 * M + n % (4 * M)) / 320) 1 = M := by
    have := n.mod_lt (show 0 < 4 * M by omega); /-> this : n % (4 * M) < 4 * M -/ omega
  rw [gr_cosR, this.1, this.2, gr_ruleAt, if_neg (by omega), if_neg one_ne_zero, if_pos rfl, ← cos_add_nat_mul_pi, cheb_cos,
    ← cos_add_nat_mul_two_pi _ (n / (4 * M))]
  --> ⊢ cos (↑(n % (4 * M)) / ↑(2 * M) * π + ↑(n / (4 * M)) * (2 * π)) = cos (↑↑k * (↑(2 * l + 1) / ↑(2 * M) * π + ↑s * π))
  replace e := congrArg (Nat.cast (R := ℝ)) ((n.mod_add_div (4 * M)).trans e.symm)
  --> e : ↑(n % (4 * M) + 4 * M * (n / (4 * M))) = ↑(k * (2 * l + 1 + 2 * M * s))
  refine congrArg cos ?_; push_cast at e ⊢; field_simp; /-> e : ↑(n % (4 * M)) + 4 * ↑M * ↑(n / (4 * M)) = ↑k * (2 * ↑l + 1 + 2 * ↑M * ↑s)  ⊢ ↑(n % (4 * M)) + 2 ^ 2 * ↑M * ↑(n / (4 * M)) = ↑k * (2 * ↑l + 1 + 2 * ↑M * ↑s) -/ linarith only [e]

theorem Fixed.times (H : Fixed P b bT x) (ha : |fv a| ≤ 1) : Nr P T (fx_mul a b) (gp_mul1T P a b bT) (fv a * x) (fv a * x) 2 := fun Q V =>
  V.cases (F := fun Q v => |v _ _ _ - _| ≤ 2 * eps Q) (by absl [fv_mul a b, abs_mul_le ha H.1, eps_zero])
    (fun h => by absl [h.mul1 a b bT, abs_mul_le ha (H.2 h)]) (by simp [(eps_pos 3).le])

theorem rep_term (ha : |fv a| ≤ 1) (i : ℕ) : Rep (fw_fmul a (gr_cheb i)) (fi (fx_mul a (gr_cheb i))) ∧ |fi (fx_mul a (gr_cheb i))| ≤ fx_mag a + 4 := by
  have H := Fixed.cheb (P := 0) i
  --> H : Fixed 0 (gr_cheb i) (gp_const 0 (gr_chebT i)) (gr_cosR (gr_angle i))
  have c : |gr_cosR (gr_angle i)| ≤ 1 := abs_cos_le_one _
  have k := abs_near (H.times (T := 0) ha).head (abs_mul_le le_rfl c)
  --> k : |fv (fx_mul a (gr_cheb i))| ≤ |fv a| * 1 + 2 / 2 ^ 59
  obtain ⟨s, -⟩ := @rep_of_lt (fx_mul a (gr_cheb i)) 2 (by push_cast; linarith only [ha, k]) (by decide)
  --> s : Fx.Rep (fx_mul a (gr_cheb i)) (fi (fx_mul a (gr_cheb i)))
  rw [raw_mul (by linarith only [ha]) (by linarith only [abs_near H.1 c]), ← Int.cast_le (R := ℝ)]
  --> ⊢ Fx.Rep (fx_mul a (gr_cheb i)) (fi (fx_mul a (gr_cheb i))) ∧ ↑|fi (fx_mul a (gr_cheb i))| ≤ ↑(↑(fx_mag a) + 4)
  exact ⟨s, by push_cast [cast_fx_mag, cast_fi]; /-> ⊢ |2 ^ 60 * fv (fx_mul a (gr_cheb i))| ≤ 2 ^ 60 * |fv a| + 4 -/ absl [k]⟩

theorem rep_dot (H : ∀ k ∈ range c, |fv (z_val (a + k))| ≤ 1) (b : ℕ) : Rep (gr_dot c a b) (∑ k ∈ range c, fi (fx_mul (z_val (a + k)) (gr_cheb (b + k)))) := by
  induction c using Nat.strong_induction_on generalizing a b with | _ c ih
  --> ih : ∀ m < c, ∀ {a : ℕ}, (∀ k ∈ range m, |fv (z_val (a + k))| ≤ 1) → ∀ (b : ℕ), Fx.Rep (gr_dot m a b) (∑ k ∈ range m, fi (fx_mul (z_val (a + k)) (gr_cheb (b + k))))
  generalize e : (fun k => fi (fx_mul (z_val (a + k)) (gr_cheb (b + k)))) = f
  --> f : ℕ → ℤ;  e : (fun k => fi (fx_mul (z_val (a + k)) (gr_cheb (b + k)))) = f
  --> ⊢ Fx.Rep (gr_dot c a b) ((range c).sum f)
  have t {j r} (h : j < c → Rep r (∑ k ∈ Ico j c, f k)) : Rep (if j < c then r else 0) (∑ k ∈ Ico j c, f k) := by
    split_ifs with k; /-> k : j < c  ⊢ Fx.Rep r (∑ k ∈ Ico j c, f k) -/ exacts [h k, Ico_eq_empty k ▸ .nat 0]
  have k j {r} (h : Rep r (∑ k ∈ Ico (j + 1) c, f k)) := t fun k =>
    ((rep_term (H j (mem_range.2 k)) (b + j)).1.add h).cast (by rw [sum_eq_sum_Ico_succ_bot k, ← e])
  --> k : ∀ (j : ℕ) {r : ℕ}, Fx.Rep r (∑ k ∈ Ico (j + 1) c, f k) → Fx.Rep (if j < c then fw_add (fw_fmul (z_val (a + j)) (gr_cheb (b + j))) r else 0) (∑ k ∈ Ico j c, f k)
  rw [gr_dot, range_eq_Ico]
  refine k 0 <| k 1 <| k 2 <| k 3 <| k 4 <| k 5 <| k 6 <| k 7 <| @t 8 _ fun h => (ih _ (Nat.sub_lt h.pos (by decide)) (fun k hk => ?_) _).cast ?_
  --> h : 8 < c;  k : ℕ;  hk : k ∈ range (c - 8)  ⊢ |fv (z_val (a + 8 + k))| ≤ 1
  · exact add_assoc a 8 k ▸ H _ (mem_range.2 (Nat.add_lt_of_lt_sub' (mem_range.1 hk)))
  --> h : 8 < c
  --> ⊢ ∑ k ∈ range (c - 8), fi (fx_mul (z_val (a + 8 + k)) (gr_cheb (b + 8 + k))) = ∑ k ∈ Ico 8 c, f k
  · simp only [sum_Ico_eq_sum_range, ← e, add_assoc]

namespace Line
variable (H : Line q)
include H

theorem norm (M : ℕ) : gr_norm q M = ∑ i ∈ range (min (z_I q) M), fx_mag (z_val (z_row q + i)) ∧ gr_norm q M ≤ 2 ^ 60 := by
  have k n : Rep (gr_cum n) (∑ i ∈ range n, fx_mag (z_val i) % 2 ^ 63 : ℕ) := by
    induction n with
    --> ⊢ Fx.Rep (gr_cum 0) ↑(∑ i ∈ range 0, fx_mag (z_val i) % 2 ^ 63)
    | zero => rw [gr_cum, if_pos rfl]; /-> ⊢ Fx.Rep 0 ↑(∑ i ∈ range 0, fx_mag (z_val i) % 2 ^ 63) -/ exact .nat 0
    --> ih : Fx.Rep (gr_cum n) ↑(∑ i ∈ range n, fx_mag (z_val i) % 2 ^ 63)
    --> ⊢ Fx.Rep (gr_cum (n + 1)) ↑(∑ i ∈ range (n + 1), fx_mag (z_val i) % 2 ^ 63)
    | succ n ih => rw [gr_cum, if_neg n.add_one_ne_zero, Nat.add_sub_cancel, sum_range_succ, Nat.cast_add]; /-> ⊢ Fx.Rep (fw_add (gr_cum n) (fx_mag (z_val n) % 2 ^ 63)) (↑(∑ x ∈ range n, fx_mag (z_val x) % 2 ^ 63) + ↑(fx_mag (z_val n) % 2 ^ 63)) -/ exact ih.add (.nat _)
  have r := (k (z_row q + min (z_I q) M)).sub (k (z_row q))
  --> r : Fx.Rep (fw_sub (gr_cum (z_row q + min (z_I q) M)) (gr_cum (z_row q))) (↑(∑ i ∈ range (z_row q + min (z_I q) M), fx_mag (z_val i) % 2 ^ 63) - ↑(∑ i ∈ range (z_row q), fx_mag (z_val i) % 2 ^ 63))
  have h := (sum_le_sum_of_subset (range_mono (min_le_left _ M))).trans H
  --> h : ∑ x ∈ range (min (z_I q) M), fx_mag (z_val (z_row q + x)) ≤ 2 ^ 60
  rw [← gr_norm, sum_range_add, Nat.cast_add, add_sub_cancel_left,
    sum_congr rfl fun i hi => Nat.mod_eq_of_lt (((single_le_sum (fun _ _ => Nat.zero_le _) hi).trans h).trans_lt (by decide))] at r
  --> r : Fx.Rep (gr_norm q M) ↑(∑ i ∈ range (min (z_I q) M), fx_mag (z_val (z_row q + i)))
  have := r.eq; /-> this : ↑(gr_norm q M) = ↑(∑ i ∈ range (min (z_I q) M), fx_mag (z_val (z_row q + i))) -/ omega

theorem row_le (hu : |u| ≤ 1) (hM : M ≤ M') : |row M q u| ≤ gr_norm q M' / 2 ^ 60 := by
  grw [row, abs_sum_le_sum_abs, (H.norm M').1, ← hM, Nat.cast_sum, sum_div]
  --> ⊢ ∑ i ∈ range (min (z_I q) M), |fv (z_val (z_row q + i)) * cheb (↑i) u| ≤ ∑ i ∈ range (min (z_I q) M), ↑(fx_mag (z_val (z_row q + i))) / 2 ^ 60
  exact sum_le_sum fun i _ => (abs_mul_le (mag_le le_rfl) (abs_cheb_le i hu)).trans_eq (mul_one _)

theorem nr (hc : c = min (z_I q) M) (hM : M ≤ 80 ∧ Q ≤ 3) (hu : ∀ k < M, gr_cosR (gr_angle (b + k)) = cheb k u)
    (ht : Q ≠ 0 → fv t = ∑ k ∈ range c, fv (gp_mul1T P (z_val (z_row q + k)) (gr_cheb (b + k)) (gp_const P (gr_chebT (b + k))))) :
    Nr P Q (gr_dot c (z_row q) b) t (if Q ≠ 3 then 0 else ∑ k ∈ range c, fv (z_val (z_row q + k)) * gr_cosR (gr_angle (b + k))) (row M q u) (2 * c : ℕ) := fun n V => by
  --> ⊢ |val n (gr_dot c (z_row q) b) t (if Q ≠ 3 then 0 else ∑ k ∈ range c, fv (z_val (z_row q + k)) * gr_cosR (gr_angle (b + k))) - row M q u| ≤ ↑(2 * c) * eps n
  obtain ⟨h1, h2⟩ := H.norm M
  --> h1 : gr_norm q M = ∑ i ∈ range (min (z_I q) M), fx_mag (z_val (z_row q + i))
  --> h2 : gr_norm q M ≤ 2 ^ 60
  rw [row]; rw [← hc] at h1 ⊢
  --> h1 : gr_norm q M = ∑ i ∈ range c, fx_mag (z_val (z_row q + i))
  --> ⊢ |… - ∑ i ∈ range c, fv (z_val (z_row q + i)) * cheb (↑i) u| ≤ ↑(2 * c) * eps n
  have z k (hk : k ∈ range c) : |fv (z_val (z_row q + k))| ≤ 1 :=
    (mag_pow (n := 60) ((single_le_sum (f := fun k => fx_mag (z_val (z_row q + k))) (fun _ _ => Nat.zero_le _) hk).trans (h1 ▸ h2))).trans (by norm_num)
  have l := (abs_sum_le_sum_abs ..).trans (sum_le_sum fun k hk => (rep_term (z k hk) (b + k)).2)
  --> l : |∑ i ∈ range c, fi (fx_mul (z_val (z_row q + i)) (gr_cheb (b + i)))| ≤ ∑ i ∈ range c, (↑(fx_mag (z_val (z_row q + i))) + 4)
  rw [sum_add_distrib, ← Nat.cast_sum, ← h1, sum_const, card_range, nsmul_eq_mul, abs_le] at l
  --> l : -(↑(gr_norm q M) + ↑c * 4) ≤ … ∧ ∑ i ∈ range c, fi (fx_mul (z_val (z_row q + i)) (gr_cheb (b + i))) ≤ ↑(gr_norm q M) + ↑c * 4
  have hh : fv (gr_dot c (z_row q) b) = ∑ k ∈ range c, fv (fx_mul (z_val (z_row q + k)) (gr_cheb (b + k))) := by
    simp only [fv_eq, ← sum_div, ← Int.cast_sum, (rep_dot z b).fi_eq]
  refine le_trans (le_of_eq (congrArg _ ?_)) (((abs_sum_le_sum_abs ..).trans
    (sum_le_sum fun k hk => (Fixed.cheb (b + k)).times (z k hk) n V)).trans_eq (by simp; /-> ⊢ ↑c * (2 * eps n) = 2 * ↑c * eps n -/ ring))
  --> ⊢ … = ∑ i ∈ range c, (val n (fx_mul (z_val (z_row q + i)) (gr_cheb (b + i))) (gp_mul1T P (z_val (z_row q + i)) (gr_cheb (b + i)) (gp_const P (gr_chebT (b + i)))) (fv (z_val (z_row q + i)) * gr_cosR (gr_angle (b + i))) - fv (z_val (z_row q + i)) * gr_cosR (gr_angle (b + i)))
  rw [sum_sub_distrib]
  --> ⊢ … = ∑ x ∈ range c, val n (fx_mul (z_val (z_row q + x)) (gr_cheb (b + x))) (gp_mul1T P (z_val (z_row q + x)) (gr_cheb (b + x)) (gp_const P (gr_chebT (b + x)))) (fv (z_val (z_row q + x)) * gr_cosR (gr_angle (b + x))) - ∑ x ∈ range c, fv (z_val (z_row q + x)) * gr_cosR (gr_angle (b + x))
  refine congrArg₂ _ ?_ (sum_congr rfl fun k hk => by rw [hu k (by have := mem_range.1 hk; /-> k : ℕ;  hk : k ∈ range c;  this : k < c  ⊢ k < M -/ omega)])
  --> ⊢ val n (gr_dot c (z_row q) b) t (if Q ≠ 3 then 0 else ∑ k ∈ range c, fv (z_val (z_row q + k)) * gr_cosR (gr_angle (b + k))) = ∑ x ∈ range c, val n (fx_mul (z_val (z_row q + x)) (gr_cheb (b + x))) (gp_mul1T P (z_val (z_row q + x)) (gr_cheb (b + x)) (gp_const P (gr_chebT (b + x)))) (fv (z_val (z_row q + x)) * gr_cosR (gr_angle (b + x)))
  have := V.1
  --> this : n ≤ Q
  by_cases k : n = 3
  --> k : n = 3
  · simp only [k, val_three]; /-> ⊢ … = ∑ k ∈ range c, fv (z_val (z_row q + k)) * gr_cosR (gr_angle (b + k)) -/ rw [if_neg (by omega)]
  --> k : ¬n = 3
  by_cases k' : n = 0 <;> simp only [val, gp_val, if_neg k, hh] <;> simp only [k', if_true, if_false]
  --> k' : ¬n = 0
  --> ⊢ ∑ k ∈ range c, fv (fx_mul (z_val (z_row q + k)) (gr_cheb (b + k))) + fv t / ↑(gp_q n) = ∑ x ∈ range c, (fv … + fv … / ↑(gp_q n))
  rw [ht (by omega), sum_div, sum_add_distrib]

end Line

theorem poly_succ : poly M (J + 1) q u ξ = row M q u + ξ * poly M J (q + 1) u ξ := by
  rw [poly, poly, sum_range_succ', mul_sum, add_comm]
  --> ⊢ ξ ^ 0 * row M (q + 0) u + ∑ k ∈ range J, ξ ^ (k + 1) * row M (q + (k + 1)) u = row M q u + ∑ i ∈ range J, ξ * (ξ ^ i * row M (q + 1 + i) u)
  exact congrArg₂ _ (by simp) (sum_congr rfl fun k _ => by rw [add_right_comm, add_assoc]; /-> k : ℕ;  x✝ : k ∈ range J  ⊢ ξ ^ (k + 1) * row M (q + (k + 1)) u = ξ * (ξ ^ k * row M (q + (k + 1)) u) -/ ring)

theorem poly_le (H : ∀ j, q ≤ j → j < q + J → Line j) (hu : |u| ≤ 1) (hM : M ≤ M') (hx : |ξ| ≤ n / 2 ^ 30) :
    |poly M J q u ξ| ≤ gr_tail J q M' n / 2 ^ 60 := by
  induction J generalizing q with
  --> H : ∀ (j : ℕ), q ≤ j → j < q + 0 → Line j  ⊢ |poly M 0 q u ξ| ≤ ↑(gr_tail 0 q M' n) / 2 ^ 60
  | zero => simp only [poly, sum_range_zero, abs_zero]; /-> ⊢ 0 ≤ ↑(gr_tail 0 q M' n) / 2 ^ 60 -/ positivity
  | succ J ih =>
    --> ih : ∀ {q : ℕ}, (∀ (j : ℕ), q ≤ j → j < q + J → Line j) → |poly M J q u ξ| ≤ ↑(gr_tail J q M' n) / 2 ^ 60
    --> H : ∀ (j : ℕ), q ≤ j → j < q + (J + 1) → Line j
    --> ⊢ |poly M (J + 1) q u ξ| ≤ ↑(gr_tail (J + 1) q M' n) / 2 ^ 60
    have k (t : ℕ) : (t * n : ℝ) ≤ 2 ^ 30 * gr_up t n := by
      have : t * n = 2 ^ 30 * (t / 2 ^ 30 * n) + t % 2 ^ 30 * n := by rw [← mul_assoc, ← add_mul, Nat.div_add_mod]
      norm_cast; rw [gr_up]; /-> ⊢ t * n ≤ 2 ^ 30 * (t / 2 ^ 30 * n + (2 ^ 30 - 1 + t % 2 ^ 30 * n) / 2 ^ 30) -/ omega
    rw [poly_succ, gr_tail, if_neg J.add_one_ne_zero, Nat.add_sub_cancel, Nat.cast_add]
    --> ⊢ |row M q u + ξ * poly M J (q + 1) u ξ| ≤ (↑(gr_norm q M') + ↑(gr_up (gr_tail J (q + 1) M' n) n)) / 2 ^ 60
    absl [(H q le_rfl (by omega)).row_le hu hM, abs_mul_le hx (@ih (q + 1) fun j _ _ => H j (by omega) (by omega)), k (gr_tail J (q + 1) M' n)]

theorem uv_reach (a : ℕ) : uv a ≤ ub_ceil (a + 30 * 2 ^ 16) / 2 ^ 30 := by grw [← uv_ceil, uv_shl]; /-> ⊢ uv a ≤ uv a * 2 ^ 30 / 2 ^ 30 -/ simp

/-- The state of Horner's rule at the row `j`. -/
def Horner (P Q M J q c B j h t : ℕ) (r u ξ : ℝ) : Prop := Ap P Q h t r (gr_rowsB (c - j) (J - j) (q + j) Q M B) (poly M (J - j) (q + j) u ξ)

theorem Ap.horner (hx : Ap P Q h t r B ξ) (H : ∀ j, q ≤ j → j < q + J → Line j) (hu : |u| ≤ 1) (K : Q ≤ 3 ∧ B < 2 ^ 63 ∧ c ≤ J) :
    (c ≤ j → Horner P Q M J q c B j 0 0 0 u ξ) ∧ ∀ {a aT aR b bT bR}, j < c → Nr P Q a aT aR (row M (q + j) u) (2 * min (z_I (q + j)) M : ℕ) →
      Horner P Q M J q c B (j + 1) b bT bR u ξ →
      Horner P Q M J q c B j (fw_add a (fw_fmul h b)) (fx_add aT (gp_mulT P h t b bT)) (aR + r * bR) u ξ := by
  refine ⟨fun k => ?_, fun k ha hb => ?_⟩ <;> rw [Horner, gr_rowsB]
  --> k : c ≤ j
  --> ⊢ Ap P Q 0 0 0 (if c - j = 0 then gp_rest Q (gp_ulps (gr_tail (J - j) (q + j) M (gr_reach B))) else gp_addB (gp_ball (gr_norm (q + j) M) (2 * M) (2 * min (z_I (q + j)) M)) (gp_mulB B (gr_rowsB (c - j - 1) (J - j - 1) (q + j + 1) Q M B))) (poly M (J - j) (q + j) u ξ)
  · rw [if_pos (by omega)]
    --> ⊢ Ap P Q 0 0 0 (gp_rest Q (gp_ulps (gr_tail (J - j) (q + j) M (gr_reach B)))) (poly M (J - j) (q + j) u ξ)
    exact .rest K.1 ((poly_le (fun j _ _ => H j (by omega) (by omega)) hu le_rfl ((hx.abs_le K.2.1).trans (by rw [gr_reach]; exact uv_reach _))).trans (uv_ulps _))
  --> k : j < c;  ha : Nr P Q a✝ aT✝ aR✝ (row M (q + j) u) ↑(2 * min (z_I (q + j)) M)
  --> hb : Horner P Q M J q c B (j + 1) b✝ bT✝ bR✝ u ξ
  --> ⊢ Ap P Q (fw_add a✝ (fw_fmul h b✝)) (fx_add aT✝ (gp_mulT P h t b✝ bT✝)) (aR✝ + r * bR✝) (if c - j = 0 then gp_rest Q (gp_ulps (gr_tail (J - j) (q + j) M (gr_reach B))) else gp_addB (gp_ball (gr_norm (q + j) M) (2 * M) (2 * min (z_I (q + j)) M)) (gp_mulB B (gr_rowsB (c - j - 1) (J - j - 1) (q + j + 1) Q M B))) (poly M (J - j) (q + j) u ξ)
  rw [if_neg (by omega), show J - j = J - (j + 1) + 1 by omega, poly_succ, gp_ball]
  --> ⊢ Ap P Q (fw_add a✝ (fw_fmul h b✝)) (fx_add aT✝ (gp_mulT P h t b✝ bT✝)) (aR✝ + r * bR✝) (gp_addB (gp_pack 0 (gp_ulps (gr_norm (q + j) M + 4 * max (2 * M) (2 * min (z_I (q + j)) M))) (ub_nat (2 * min (z_I (q + j)) M))) (gp_mulB B (gr_rowsB (c - j - 1) (J - (j + 1) + 1 - 1) (q + j + 1) Q M B))) (row M (q + j) u + ξ * poly M (J - (j + 1)) (q + j + 1) u ξ)
  refine .add (.pack fun _ n V => Bd.mono ⟨?_, ?_, ha n V⟩ (uv_ulps _) (uv_nat _)) (hx.mul hb)
  --> x✝ : 0 < 2 ^ 63;  n : ℕ;  V : View P Q n
  --> ⊢ |val n a✝ aT✝ aR✝| ≤ ↑(gr_norm (q + j) M + 4 * max (2 * M) (2 * min (z_I (q + j)) M)) / 2 ^ 60
  all_goals grw [← le_max_right, Nat.cast_add, Nat.cast_mul, Nat.cast_ofNat]; absl [ha.le V, (H (q + j) (by omega) (by omega)).row_le hu (le_refl M)]

/-- The arguments of the surrogate `r`. -/
structure Node where
  (r M : ℕ)
  (u ξ Δ : ℝ)

theorem line_of (F : ZNum_facts) (h : n < nd_count) (hm : m < z_M n) (j : ℕ) (h1 : z_mom (z_node n + m) ≤ j)
    (h2 : j < z_mom (z_node n + m) + z_J (z_node n + m)) : Line j := by
  obtain ⟨j, rfl⟩ := Nat.exists_eq_add_of_le h1
  --> h1 : z_mom (z_node n + m) ≤ z_mom (z_node n + m) + j
  --> h2 : z_mom (z_node n + m) + j < z_mom (z_node n + m) + z_J (z_node n + m)
  --> ⊢ Line (z_mom (z_node n + m) + j)
  grw [Line, ← z_line_le F h hm (Nat.lt_of_add_lt_add_left h2), z_line]
  --> ⊢ ∑ i ∈ range (z_I (z_mom (z_node n + m) + j)), fx_mag (z_val (z_row (z_mom (z_node n + m) + j) + i)) ≤ z_I (z_mom (z_node n + m) + j) / 129 * 2 ^ 61 + ∑ i ∈ range (z_I (z_mom (z_node n + m) + j)), fx_mag (z_val (z_row (z_mom (z_node n + m) + j) + i)) * if nd_neg n = n ∧ (i + j) % 2 = 1 then 2 ^ 61 else 1
  exact le_add_left (sum_le_sum fun i _ => Nat.le_mul_of_pos_right _ (by positivity))

namespace Node
variable (N : Node)

def plane (m : ℕ) : ℝ := if m < z_M N.r then poly N.M (z_J (z_node N.r + m)) (z_mom (z_node N.r + m)) N.u N.ξ else 0

def shift (e m : ℕ) : ℝ := ∑ k ∈ range (z_M N.r - m), (e + k).choose e * N.Δ ^ k * N.plane (m + k)

theorem shift_eq : (if e = 0 then N.plane m else N.shift (e - 1) m) + N.Δ * N.shift e (m + 1) = N.shift e m := by
  by_cases h : z_M N.r ≤ m
  --> h : z_M N.r ≤ m
  · simp [shift, plane, h, h.not_gt, Nat.le_add_right_of_le h]
  --> h : ¬z_M N.r ≤ m
  simp only [shift, show z_M N.r - m = z_M N.r - (m + 1) + 1 by omega, sum_range_succ', mul_sum]
  obtain _ | e := e
  · simp; /-> ⊢ N.plane m + ∑ x ∈ range (z_M N.r - (m + 1)), N.Δ * (N.Δ ^ x * N.plane (m + 1 + x)) = ∑ x ∈ range (z_M N.r - (m + 1)), N.Δ ^ (x + 1) * N.plane (m + (x + 1)) + N.plane m -/ ring_nf
  rw [if_neg e.add_one_ne_zero, add_right_comm, ← sum_add_distrib]
  refine congrArg₂ _ (sum_congr rfl fun k _ => ?_) (by simp)
  --> k : ℕ;  x✝ : k ∈ range (z_M N.r - (m + 1))
  --> ⊢ ↑((e + 1 - 1 + (k + 1)).choose (e + 1 - 1)) * N.Δ ^ (k + 1) * N.plane (m + (k + 1)) + N.Δ * (↑((e + 1 + k).choose (e + 1)) * N.Δ ^ k * N.plane (m + 1 + k)) = ↑((e + 1 + (k + 1)).choose (e + 1)) * N.Δ ^ (k + 1) * N.plane (m + (k + 1))
  rw [← add_assoc (e + 1), Nat.choose_succ_succ' (e + 1 + k)]; push_cast; /-> ⊢ ↑((e + (k + 1)).choose e) * N.Δ ^ (k + 1) * N.plane (m + (k + 1)) + … = (↑((e + 1 + k).choose e) + ↑((e + 1 + k).choose (e + 1))) * N.Δ ^ (k + 1) * N.plane (m + (k + 1)) -/ ring_nf

structure OK (w g : ℕ) : Prop where
  F : ZNum_facts
  idx : N.r < nd_count ∧ N.M ≤ 80 ∧ w < 2
  u : |N.u| ≤ 1
  ξ : |N.ξ| ≤ (2 ^ 27 * (5 + 3 * w) : ℕ) / 2 ^ 30
  Δ : g = 1 ∧ |N.Δ| ≤ 1 / 2 ∨ g = 0 ∧ N.Δ = 0

variable {N}

theorem OK.shift_le (H : N.OK w g) (h : n ≤ m) : |N.shift e m| ≤ uv (gr_suffix N.r n w) * 2 ^ (g * e) := by
  have k := sum_Ico_eq_sum_range fun k => gr_plane (2 * (z_node N.r + k) + w)
  --> k : ∀ (m n : ℕ), ∑ k ∈ Ico m n, gr_plane (2 * (z_node N.r + k) + w) = ∑ k ∈ range (n - m), gr_plane (2 * (z_node N.r + (m + k)) + w)
  have : gr_suffix N.r n w = gr_planes N.r n w := by
    rw [gr_suffix, gr_early, ite_eq_right_iff]; have := H.idx.2.2; intro; /-> this : w < 2;  a✝ : n < 4  ⊢ gr_planes ((8 * N.r + 2 * n + w) / 8) ((8 * N.r + 2 * n + w) / 2 % 4) ((8 * N.r + 2 * n + w) % 2) = gr_planes N.r n w -/ congr 1 <;> omega
  grw [shift, this, gr_planes, ← uv_ulps, ← k, h, k, abs_sum_le_sum_abs, Nat.cast_sum, sum_div, mul_comm, mul_sum]
  --> ⊢ ∑ i ∈ range (z_M N.r - m), |↑((e + i).choose e) * N.Δ ^ i * N.plane (m + i)| ≤ ∑ i ∈ range (z_M N.r - m), 2 ^ (g * e) * (↑(gr_plane (2 * (z_node N.r + (m + i)) + w)) / 2 ^ 60)
  refine sum_le_sum fun k hk => abs_mul_le ?_ ?_
  --> k : ℕ;  hk : k ∈ range (z_M N.r - m)  ⊢ |↑((e + k).choose e) * N.Δ ^ k| ≤ 2 ^ (g * e)
  · obtain ⟨rfl, h⟩ | ⟨rfl, h⟩ := H.Δ
    --> h : |N.Δ| ≤ 1 / 2;  H : N.OK w 1  ⊢ |↑((e + k).choose e) * N.Δ ^ k| ≤ 2 ^ (1 * e)
    · grw [abs_mul, abs_pow, h, Nat.abs_cast, Nat.choose_le_two_pow]; /-> ⊢ ↑(2 ^ (e + k)) * (1 / 2) ^ k ≤ 2 ^ (1 * e) -/ simp [pow_add]
    --> h : N.Δ = 0;  H : N.OK w 0  ⊢ |↑((e + k).choose e) * N.Δ ^ k| ≤ 2 ^ (0 * e)
    · cases k <;> simp [h]
  --> k : ℕ;  hk : k ∈ range (z_M N.r - m)
  --> ⊢ |N.plane (m + k)| ≤ ↑(gr_plane (2 * (z_node N.r + (m + k)) + w)) / 2 ^ 60
  replace hk : m + k < z_M N.r := Nat.add_lt_of_lt_sub' (mem_range.1 hk)
  have := H.idx
  --> this : N.r < nd_count ∧ N.M ≤ 80 ∧ w < 2
  rw [plane, if_pos hk, gr_plane, mul_comm 2, (lane_div this.2.2 _).1, (lane_div this.2.2 _).2]
  --> ⊢ |poly N.M (z_J (z_node N.r + (m + k))) (z_mom (z_node N.r + (m + k))) N.u N.ξ| ≤ ↑(gr_tail (z_J (z_node N.r + (m + k))) (z_mom (z_node N.r + (m + k))) 80 (2 ^ 27 * (5 + 3 * w))) / 2 ^ 60
  exact poly_le (line_of H.F this.1 hk) H.u this.2.1 H.ξ

theorem OK.shift_near (H : N.OK w g) : |N.shift e m - N.plane m| ≤ |N.Δ| * (uv (gr_suffix N.r (m + 1) w) * 2 ^ (e + 1)) := by
  have k e : |N.Δ * N.shift e (m + 1)| ≤ |N.Δ| * (uv (gr_suffix N.r (m + 1) w) * 2 ^ e) := by
    grw [abs_mul, H.shift_le le_rfl, show g ≤ 1 by obtain h | h := H.Δ <;> omega, one_mul]; /-> ⊢ 1 ≤ 2 -/ norm_num
  induction e with
  --> ⊢ |N.shift 0 m - N.plane m| ≤ |N.Δ| * (uv (gr_suffix N.r (m + 1) w) * 2 ^ (0 + 1))
  | zero => rw [← shift_eq, if_pos rfl, pow_succ]; /-> ⊢ |N.plane m + N.Δ * N.shift 0 (m + 1) - N.plane m| ≤ |N.Δ| * (uv (gr_suffix N.r (m + 1) w) * (2 ^ 0 * 2)) -/ absl [k 0]
  --> ih : |N.shift e m - N.plane m| ≤ |N.Δ| * (uv (gr_suffix N.r (m + 1) w) * 2 ^ (e + 1))
  --> ⊢ |N.shift (e + 1) m - N.plane m| ≤ |N.Δ| * (uv (gr_suffix N.r (m + 1) w) * 2 ^ (e + 1 + 1))
  | succ e ih => rw [← shift_eq, if_neg e.add_one_ne_zero, Nat.add_sub_cancel, pow_succ]; /-> ⊢ |N.shift e m + N.Δ * N.shift (e + 1) (m + 1) - N.plane m| ≤ |N.Δ| * (uv (gr_suffix N.r (m + 1) w) * (2 ^ (e + 1) * 2)) -/ exact (congrArg _ (by ring)).trans_le ((norm_add_le_of_le (E := ℝ) (k (e + 1)) ih).trans_eq (by ring))

def mom (N : Node) (e s : ℕ) : ℝ := 2 ^ s / 2 ^ z_exp N.r * N.shift e e

theorem OK.mom_le (H : N.OK w g) (h : n ≤ e) : |N.mom e s| ≤ uv (gr_share N.r n w s) * 2 ^ (g * e) := by
  grw [mom, abs_scale (by positivity) (H.shift_le h), gr_share, mul_comm (2 ^ 16), ← uv_shr, uv_gp_shl]; /-> ⊢ 2 ^ s / 2 ^ z_exp N.r * (uv (gr_suffix N.r n w) * 2 ^ (g * e)) ≤ uv (gr_suffix N.r n w) * 2 ^ s / 2 ^ z_exp N.r * 2 ^ (g * e) -/ exact le_of_eq (by ring)

end Node

theorem shares_le {N : ℕ → Node} (H : ∀ k < c, (N k).OK w g ∧ (N k).r = z_rep (ev_node d k)) (h : n ≤ e) :
    |∑ k ∈ range c, (N k).mom e s| ≤ uv (gr_shares c d n w s) * 2 ^ (g * e) := by
  induction c with
  --> H : ∀ k < 0, (N k).OK w g ∧ (N k).r = z_rep (ev_node d k)
  --> ⊢ |∑ k ∈ range 0, (N k).mom e s| ≤ uv (gr_shares 0 d n w s) * 2 ^ (g * e)
  | zero => simp
  | succ c ih =>
    --> ih : (∀ k < c, (N k).OK w g ∧ (N k).r = z_rep (ev_node d k)) → |∑ k ∈ range c, (N k).mom e s| ≤ uv (gr_shares c d n w s) * 2 ^ (g * e)
    --> H : ∀ k < c + 1, (N k).OK w g ∧ (N k).r = z_rep (ev_node d k)
    --> ⊢ |∑ k ∈ range (c + 1), (N k).mom e s| ≤ uv (gr_shares (c + 1) d n w s) * 2 ^ (g * e)
    rw [Nat.forall_lt_succ_right] at H
    --> H : (∀ m < c, (N m).OK w g ∧ (N m).r = z_rep (ev_node d m)) ∧ (N c).OK w g ∧ (N c).r = z_rep (ev_node d c)
    grw [gr_shares, if_neg c.add_one_ne_zero, ← uv_add, add_mul, Nat.add_sub_cancel, ← H.2.2, ← ih H.1, ← H.2.1.mom_le h, sum_range_succ, abs_add_le]

theorem live_spec {f : ℕ → ℝ} (H : ∀ k, z_M (z_rep (ev_node d k)) = 0 → f k = 0) (c : ℕ) :
    gr_live c d ≤ c ∧ ∑ k ∈ range c, f k = ∑ k ∈ range (gr_live c d), f k := by
  induction c with
  --> ⊢ gr_live 0 d ≤ 0 ∧ ∑ k ∈ range 0, f k = ∑ k ∈ range (gr_live 0 d), f k
  | zero => rw [gr_live]; /-> ⊢ (if 0 ≠ 0 ∧ z_M (z_rep (ev_node d (0 - 1))) = 0 then gr_live (0 - 1) d else 0) ≤ 0 ∧ ∑ k ∈ range 0, f k = ∑ k ∈ range (if 0 ≠ 0 ∧ z_M (z_rep (ev_node d (0 - 1))) = 0 then gr_live (0 - 1) d else 0), f k -/ simp
  | succ c ih =>
    --> ih : gr_live c d ≤ c ∧ ∑ k ∈ range c, f k = ∑ k ∈ range (gr_live c d), f k
    --> ⊢ gr_live (c + 1) d ≤ c + 1 ∧ ∑ k ∈ range (c + 1), f k = ∑ k ∈ range (gr_live (c + 1) d), f k
    rw [gr_live, Nat.add_sub_cancel]; split_ifs with h
    --> h : c + 1 ≠ 0 ∧ z_M (z_rep (ev_node d c)) = 0
    --> ⊢ gr_live c d ≤ c + 1 ∧ ∑ k ∈ range (c + 1), f k = ∑ k ∈ range (gr_live c d), f k
    exacts [⟨by omega, by rw [sum_range_succ, H c h.2, add_zero, ih.2]⟩, ⟨le_rfl, rfl⟩]

/-- `u` is the place of the pin in its interval. -/
def nodeAt (K : Lane) (M : ℕ) (u : ℝ) (ν : ℕ) : Node :=
  letI C := pinOf (gr_pin ν / 2)
  ⟨z_rep ν, M, (-1) ^ gr_pin ν * u, (-1) ^ gr_pin ν * ((K.v (2 * (nd_len ν / 2) + 2) - C.c) / C.R), K.Δ (nd_len ν / 2)⟩

theorem momAt_eq (F : ZNum_facts) (h : n < nd_count) (K : Lane) : letI C := pinOf (nd_pin n)
    momAt (cert.sur (fun ν i j m => if i < M then z_coef ν i j m else 0) n) y (K.v (2 * (nd_len n / 2) + 2)) (K.Δ (nd_len n / 2)) e * (2 ^ s / 2 ^ 60) =
      (nodeAt K M ((y - C.c) / C.h) n).mom e s := by
  have p : gr_pin n / 2 = nd_pin (nd_rev n) ∧ (-1 : ℝ) ^ gr_pin n = if nd_neg n < n then -1 else 1 := by
    rw [gr_pin]; /-> ⊢ (2 * nd_pin (nd_rev n) + if nd_neg n < n then 1 else 0) / 2 = nd_pin (nd_rev n) ∧ (-1) ^ (2 * nd_pin (nd_rev n) + if nd_neg n < n then 1 else 0) = if nd_neg n < n then -1 else 1 -/ split_ifs <;> simp [pow_add, Nat.mul_add_div]
  have c (i : ℕ) u : cheb i ((if nd_neg n < n then -1 else 1) * u) = (if nd_neg n < n then -1 else 1) ^ i * cheb i u := by
    split_ifs <;> simp [cheb]
  simp only [momAt, Node.mom, Node.shift, Node.plane, poly, row, nodeAt, Sys.sur, cert, z_coef_eq, uv_z_scale F (z_rep_lt h), p, c, ← cheb.eq_1]
  generalize (if nd_neg n < n then -1 else 1 : ℝ) = σ, (y - _) / _ = u, (K.v _ - _) / _ = ξ, K.Δ _ = Δ
  --> σ u ξ Δ : ℝ  ⊢ (long)
  rw [z_sum F (z_rep_lt h) (fun z i j m => (if i < M then σ ^ (i + j) * z * (2 ^ 60 / 2 ^ z_exp (z_rep n)) else 0) * cheb i u * ξ ^ j *
    (m.choose e * Δ ^ (m - e))) (by simp), range_eq_Ico, ← sum_subset (Ico_subset_Ico_left e.zero_le)
    fun m _ _ => by simp [Nat.choose_eq_zero_of_lt (show m < e by simp only [mem_Ico] at *; omega)], sum_Ico_eq_sum_range, sum_mul, mul_sum]
  refine sum_congr rfl fun k hk => ?_
  --> k : ℕ;  hk : k ∈ range (z_M (z_rep n) - e)  ⊢ (long)
  simp only [if_pos (Nat.add_lt_of_lt_sub' (mem_range.1 hk)), mul_sum, sum_mul, Nat.add_sub_cancel_left, ← range_inter_range, ← sum_ite_mem, mem_range]
  refine sum_congr rfl fun j _ => sum_congr rfl fun i _ => ?_
  --> j : ℕ;  x✝¹ : j ∈ range (z_J (z_node (z_rep n) + (e + k)));  i : ℕ
  --> x✝ : i ∈ range (z_I (z_mom (z_node (z_rep n) + (e + k)) + j))
  --> ⊢ (if i < M then σ ^ (i + j) * fv (z_val (z_row (z_mom (z_node (z_rep n) + (e + k)) + j) + i)) * (2 ^ 60 / 2 ^ z_exp (z_rep n)) else 0) * cheb (↑i) u * ξ ^ j * (↑((e + k).choose e) * Δ ^ k) * (2 ^ s / 2 ^ 60) = 2 ^ s / 2 ^ z_exp (z_rep n) * (↑((e + k).choose e) * Δ ^ k * ((σ * ξ) ^ j * if i < M then fv (z_val (z_row (z_mom (z_node (z_rep n) + (e + k)) + j) + i)) * (σ ^ i * cheb (↑i) u) else 0))
  split_ifs <;> ring

end L.Grid
end
end

section -- L.Grid.Slope
/-! # The error of a slope. -/

set_option autoImplicit false
set_option maxHeartbeats 100000

noncomputable section
namespace L.Grid
open Numerics Fx Real Finset Encl

variable {P T a aT b bT c cT k kT h t o i l r d B : ℕ} {aR bR cR kR tR x y X Y e f u τ s : ℝ}

theorem Nr.raw (H : Nr P T a aT aR x e) (K : Nr P T b bT bR y f) (h : |x| + |y| + (e + f) / 2 ^ 59 < 2 := by linarith) : fw_fmul a b = fx_mul a b ∧
    Nr P T (fw_add a b) (fx_add aT bT) (aR + bR) (x + y) (e + f) ∧ Nr P T (fw_sub a b) (fx_sub aT bT) (aR - bR) (x - y) (e + f) := by
  have : |fv a| < 2 ∧ |fv b| < 2 := by lin2 [h, abs_near H.head le_rfl, abs_near K.head le_rfl, abs_nonneg (fv a), abs_nonneg (fv b)]
  have k := raw_add (this.1.trans (by norm_num)) (this.2.trans (by norm_num))
  --> k : fv (fw_add a b) = fv (fx_add a b) ∧ fv (fw_sub a b) = fv (fx_sub a b)
  simp only [Nr, val_congr k.1, val_congr k.2]
  --> ⊢ fw_fmul a b = fx_mul a b ∧ (∀ (Q : ℕ), View P T Q → |val Q (fx_add a b) (fx_add aT bT) (aR + bR) - (x + y)| ≤ (e + f) * eps Q) ∧ ∀ (Q : ℕ), View P T Q → |val Q (fx_sub a b) (fx_sub aT bT) (aR - bR) - (x - y)| ≤ (e + f) * eps Q
  exact ⟨raw_mul this.1 this.2, H.add K, H.sub K⟩

theorem pivot_ge (c : ℕ) (x y : ℝ) : 0.46 + 0.2 * |cos x| + 0.3 * |cos y| ≤ cos (arcsin (ec_gR c * (sin x + sin y))) := by
  rw [cos_arcsin]; refine le_sqrt_of_sq_le ?_
  --> ⊢ (0.46 + 0.2 * |cos x| + 0.3 * |cos y|) ^ 2 ≤ 1 - (ec_gR c * (sin x + sin y)) ^ 2
  grw [mul_pow, ← sq_abs (ec_gR c), gain_le]
  --> ⊢ (0.46 + 0.2 * |cos x| + 0.3 * |cos y|) ^ 2 ≤ 1 - (2 / 5) ^ 2 * (sin x + sin y) ^ 2
  linarith only [sq_nonneg (70 * |cos x| - 15 * |cos y| - 23), sq_nonneg (95 * |cos y| - 69), sq_nonneg (sin x - sin y),
    sq_abs (cos x), sq_abs (cos y), cos_sq' x, cos_sq' y]

def pivot (d : ℕ) (x u y τ : ℝ) : ℝ := cos (u - ec_dirR d) - (ec_gR d / 2 * cos x + ec_gR d / 2 * cos y + ec_gR d / 2 * cos y * τ)

theorem Slope.spec (H : Slope (.ofCode d) x u y τ s) : (0.46 ≤ pivot d x u y τ ∧ pivot d x u y τ ≤ 1.5 ∧ |ec_gR d / 2 * cos y * τ| ≤ 0.1) ∧
    pivot d x u y τ = 5 / 2 * ec_gR d * ((Letter.ofCode d).along u - bb x - bb y - bb y * τ) := by
  obtain ⟨hl, hu, t1, -⟩ := H
  --> hl : (Letter.ofCode d).isFlight = true;  hu : u = (Letter.ofCode d).map x y;  t1 : |τ| ≤ 1 / 2
  have := (Letter.ofCode d).size_pos
  --> this : 0 < (Letter.ofCode d).size
  refine ⟨?_, by rw [pivot, Letter.along_eq, gR_of_flight hl, dirR_of_flight hl, bb, bb, L.r]; /-> ⊢ cos (u - (Letter.ofCode d).dir) - (2 / 5 / (Letter.ofCode d).size / 2 * cos x + 2 / 5 / (Letter.ofCode d).size / 2 * cos y + 2 / 5 / (Letter.ofCode d).size / 2 * cos y * τ) = 5 / 2 * (2 / 5 / (Letter.ofCode d).size) * ((Letter.ofCode d).size * cos (u - (Letter.ofCode d).dir) - cos x / 5 - cos y / 5 - cos y / 5 * τ) -/ field⟩
  --> ⊢ 0.46 ≤ pivot d x u y τ ∧ pivot d x u y τ ≤ 1.5 ∧ |ec_gR d / 2 * cos y * τ| ≤ 0.1
  have b x := abs_mul_le (gain_le d) (le_refl |cos x|)
  --> b : ∀ (x : ℝ), |ec_gR d * cos x| ≤ 2 / 5 * |cos x|
  have := pivot_ge d x y
  --> this : 0.46 + 0.2 * |cos x| + 0.3 * |cos y| ≤ cos (arcsin (ec_gR d * (sin x + sin y)))
  rw [show arcsin _ = u - ec_dirR d by rw [hu, map_of_flight hl, fly, add_sub_cancel_left]] at this
  --> this : 0.46 + 0.2 * |cos x| + 0.3 * |cos y| ≤ cos (u - ec_dirR d)
  rw [pivot]
  --> ⊢ 0.46 ≤ cos (u - ec_dirR d) - (ec_gR d / 2 * cos x + ec_gR d / 2 * cos y + ec_gR d / 2 * cos y * τ) ∧ cos (u - ec_dirR d) - (ec_gR d / 2 * cos x + ec_gR d / 2 * cos y + ec_gR d / 2 * cos y * τ) ≤ 1.5 ∧ |ec_gR d / 2 * cos y * τ| ≤ 0.1
  have h := And.intro (abs_cos_le_one x) (abs_cos_le_one y); have bx := b x; specialize b y
  --> b : |ec_gR d * cos y| ≤ 2 / 5 * |cos y|;  h : |cos x| ≤ 1 ∧ |cos y| ≤ 1
  --> bx : |ec_gR d * cos x| ≤ 2 / 5 * |cos x|
  generalize |cos x| = X, |cos y| = Y at *
  --> X Y : ℝ;  b : |ec_gR d * cos y| ≤ 2 / 5 * Y;  this : 0.46 + 0.2 * X + 0.3 * Y ≤ cos (u - ec_dirR d)
  --> h : X ≤ 1 ∧ Y ≤ 1;  bx : |ec_gR d * cos x| ≤ 2 / 5 * X
  absl [this, h, bx, b, abs_mul_le b t1, cos_le_one (u - ec_dirR d)]

theorem Slope.nr (H : Slope (.ofCode d) x u y τ s) (hk : Nr P T k kT kR (ec_gR d + ec_gR d) 2) (ha : Nr P T a aT aR (cos x) (e + 8))
    (hc : Nr P T c cT cR (cos (u - ec_dirR d)) (e + 8)) (hb : Nr P T b bT bR (cos y) (e + 8)) (ht : Nr P T h t tR τ (2.7 * e + 55))
    (e0 : 0 ≤ e) (e1 : e ≤ 2 ^ 36) : letI m a := fw_fmul (fx_divn k 4) a
    Nr P T (gr_slope k a c b h) (gr_slopeT P k kT a aT c cT b bT h t (gr_slope k a c b h)) (gr_slopeR kR aR cR bR tR) s ((1.1 * ec_gR d + 4.5 * |s|) * e + 55) ∧
    Hd (fw_fmul (m b) h) (ec_gR d / 2 * cos y * τ) (0.65 * e + 15) ∧ Hd (fw_sub c (fw_add (fw_add (m a) (m b)) (fw_fmul (m b) h))) (pivot d x u y τ) (2.05 * e + 31) := by
  obtain ⟨this, eq⟩ := H.spec
  --> this : 0.46 ≤ pivot d x u y τ ∧ pivot d x u y τ ≤ 1.5 ∧ |ec_gR d / 2 * cos y * τ| ≤ 0.1
  --> eq : pivot d x u y τ = 5 / 2 * ec_gR d * ((Letter.ofCode d).along u - bb x - bb y - bb y * τ)
  obtain ⟨hl, hu, t1, s1, hs⟩ := H
  --> hl : (Letter.ofCode d).isFlight = true;  hu : u = (Letter.ofCode d).map x y;  t1 : |τ| ≤ 1 / 2
  --> s1 : |s| ≤ 1 / 2;  hs : s = bb x / ((Letter.ofCode d).along u - bb x - bb y - bb y * τ)
  obtain ⟨g0, g1⟩ := gR_mem d
  --> g0 : 0 < ec_gR d;  g1 : ec_gR d ≤ 2 / 5
  have ge := mul_le_mul_of_nonneg_right g1 e0
  --> ge : ec_gR d * e ≤ 2 / 5 * e
  have hg : Nr P T _ _ _ (ec_gR d / 2) 1.5 := ((hk.divn 4).mono (by norm_num)).cast
  --> hg : Nr P T (fx_divn k 4) (gp_divnT P k kT 4) (kR / ↑4) (ec_gR d / 2) 1.5
  have g2 : |ec_gR d / 2| ≤ ec_gR d / 2 := (abs_of_pos (half_pos g0)).le
  have m {a aT aR x} (H : Nr P T a aT aR (cos x) (e + 8)) := have := abs_cos_le_one x
    (hg.raw H).1 ▸ (hg.mul H (Y := 1.01) g2 (by linarith)).mono (f := ec_gR d * e / 2 + 4.2)
  --> m : ∀ {a aT : ℕ} {aR x : ℝ}, Nr P T a aT aR (cos x) (e + 8) → Nr P T (fw_fmul (fx_divn k 4) a) (gp_mulT P (fx_divn k 4) (gp_divnT P k kT 4) a aT) (kR / ↑4 * aR) (ec_gR d / 2 * cos x) (ec_gR d * e / 2 + 4.2)
  have b x := abs_mul_le (g2.trans (show _ ≤ 1 / 5 by linarith)) (le_refl |cos x|)
  --> hb : Nr P T b✝ bT bR (cos y) (e + 8);  b : ∀ (x : ℝ), |ec_gR d / 2 * cos x| ≤ 1 / 5 * |cos x|
  --> ⊢ Nr P T (gr_slope k a c b✝ h) (gr_slopeT P k kT a aT c cT b✝ bT h t (gr_slope k a c b✝ h)) (gr_slopeR kR aR cR bR tR) s … ∧ Hd (fw_fmul ((fun a => fw_fmul (fx_divn k 4) a) b✝) h) (ec_gR d / 2 * cos y * τ) (0.65 * e + 15) ∧ Hd (fw_sub c (fw_add (fw_add … ((fun a => fw_fmul (fx_divn k 4) a) b✝)) (fw_fmul ((fun a => fw_fmul (fx_divn k 4) a) b✝) h))) (pivot d x u y τ) (2.05 * e + 31)
  have b' := abs_mul_le (b y) t1
  --> b' : |ec_gR d / 2 * cos y * τ| ≤ 1 / 5 * |cos y| * (1 / 2)
  replace hs : ec_gR d / 2 * cos x / pivot d x u y τ = s := by rw [hs, eq, ← div_div]; congr 1; rw [bb]; /-> ⊢ ec_gR d / 2 * cos x / (5 / 2 * ec_gR d) = cos x / 5 -/ field
  clear eq; beta_reduce; rw [pivot] at hs this ⊢
  --> this : 0.46 ≤ cos (u - ec_dirR d) - (ec_gR d / 2 * cos x + ec_gR d / 2 * cos y + ec_gR d / 2 * cos y * τ) ∧ cos (u - ec_dirR d) - (ec_gR d / 2 * cos x + ec_gR d / 2 * cos y + ec_gR d / 2 * cos y * τ) ≤ 1.5 ∧ |ec_gR d / 2 * cos y * τ| ≤ 0.1
  --> hs : ec_gR d / 2 * cos x / (cos (u - ec_dirR d) - (ec_gR d / 2 * cos x + ec_gR d / 2 * cos y + ec_gR d / 2 * cos y * τ)) = s
  --> ⊢ … ∧ Hd (fw_fmul (fw_fmul (fx_divn k 4) b✝) h) (ec_gR d / 2 * cos y * τ) (0.65 * e + 15) ∧ Hd (fw_sub c (fw_add (fw_add (fw_fmul (fx_divn k 4) a) (fw_fmul (fx_divn k 4) b✝)) (fw_fmul (fw_fmul (fx_divn k 4) b✝) h))) (cos (u - ec_dirR d) - (ec_gR d / 2 * cos x + ec_gR d / 2 * cos y + ec_gR d / 2 * cos y * τ)) (2.05 * e + 31)
  have hx := m ha; have hy := m hb; have bx := b x; have by' := b y
  --> hx : Nr P T (fw_fmul (fx_divn k 4) a) (gp_mulT P (fx_divn k 4) (gp_divnT P k kT 4) a aT) (kR / ↑4 * aR) (ec_gR d / 2 * cos x) (ec_gR d * e / 2 + 4.2)
  --> hy : Nr P T (fw_fmul (fx_divn k 4) b✝) (gp_mulT P (fx_divn k 4) (gp_divnT P k kT 4) b✝ bT) (kR / ↑4 * bR) (ec_gR d / 2 * cos y) (ec_gR d * e / 2 + 4.2)
  --> bx : |ec_gR d / 2 * cos x| ≤ 1 / 5 * |cos x|;  by' : |ec_gR d / 2 * cos y| ≤ 1 / 5 * |cos y|
  clear m b
  --> b : ℕ;  hb : Nr P T b bT bR (cos y) (e + 8)
  --> hy : Nr P T (fw_fmul (fx_divn k 4) b) (gp_mulT P (fx_divn k 4) (gp_divnT P k kT 4) b bT) (kR / ↑4 * bR) (ec_gR d / 2 * cos y) (ec_gR d * e / 2 + 4.2)
  --> ⊢ Nr P T (gr_slope k a c b h) (gr_slopeT P k kT a aT c cT b bT h t (gr_slope k a c b h)) (gr_slopeR kR aR cR bR tR) s … ∧ Hd (fw_fmul (fw_fmul (fx_divn k 4) b) h) (ec_gR d / 2 * cos y * τ) (0.65 * e + 15) ∧ Hd (fw_sub c (fw_add (fw_add (fw_fmul (fx_divn k 4) a) (fw_fmul (fx_divn k 4) b)) (fw_fmul (fw_fmul (fx_divn k 4) b) h))) … (2.05 * e + 31)
  generalize ec_gR d / 2 * cos x = X, ec_gR d / 2 * cos y = Y, u - ec_dirR d = v at *
  --> X Y v : ℝ;  hc : Nr P T c cT cR (cos v) (e + 8)
  --> this : 0.46 ≤ cos v - (X + Y + Y * τ) ∧ cos v - (X + Y + Y * τ) ≤ 1.5 ∧ |Y * τ| ≤ 0.1
  --> b' : |Y * τ| ≤ 1 / 5 * |cos y| * (1 / 2);  hs : X / (cos v - (X + Y + Y * τ)) = s
  --> hx : Nr P T (fw_fmul (fx_divn k 4) a) … (kR / ↑4 * aR) X (ec_gR d * e / 2 + 4.2)
  --> hy : Nr P T (fw_fmul (fx_divn k 4) b) … (kR / ↑4 * bR) Y (ec_gR d * e / 2 + 4.2)
  --> bx : |X| ≤ 1 / 5 * |cos x|;  by' : |Y| ≤ 1 / 5 * |cos y|
  --> ⊢ … ∧ Hd … (Y * τ) (0.65 * e + 15) ∧ Hd … (cos v - (X + Y + Y * τ)) (2.05 * e + 31)
  have cx := abs_cos_le_one x; have cy := abs_cos_le_one y; have cv := abs_cos_le_one v
  --> cx : |cos x| ≤ 1;  cy : |cos y| ≤ 1;  cv : |cos v| ≤ 1
  have hw := (hy.raw ht).1 ▸ hy.mul ht (X := 1 / 5) (Y := 0.51) (by linarith) (by linarith)
  --> hw : Nr P T (fw_fmul (fw_fmul (fx_divn k 4) b) h) (gp_mulT P (fw_fmul (fx_divn k 4) b) (gp_mulT P (fx_divn k 4) (gp_divnT P k kT 4) b bT) h t) (kR / ↑4 * bR * tR) (Y * τ) (1 / 5 * (2.7 * e + 55) + 0.51 * (ec_gR d * e / 2 + 4.2) + 1)
  have hz := (hc.raw ((hx.raw hy).2.1.raw hw (by linarith [abs_add_le X Y])).2.1 (by linarith [abs_add_three X Y (Y * τ)])).2.2.mono (f := 2.05 * e + 31)
  have := (hx.quo hz (Y := 0.459) (by absl [this, e1]) le_rfl).cast hs
  rw [hs, Nat.cast_ofNat] at this
  unlet gr_slope; unlet gr_slopeT; unlet gr_slopeR
  --> ha : Nr P T a aT aR (cos x✝¹) (e + 8);  hb : Nr P T b bT bR (cos y✝¹) (e + 8)
  --> hu : u = (Letter.ofCode d).map x✝¹ y✝¹;  b' : |Y * τ| ≤ 1 / 5 * |cos y✝¹| * (1 / 2)
  --> bx : |X| ≤ 1 / 5 * |cos x✝¹|;  by' : |Y| ≤ 1 / 5 * |cos y✝¹|;  cx : |cos x✝¹| ≤ 1;  cy : |cos y✝¹| ≤ 1
  --> g_✝ : g✝ = fx_divn k 4;  x_✝ : x✝ = fw_fmul g✝ a;  y_✝ : y✝ = fw_fmul g✝ b
  --> z_✝ : z✝ = fw_sub c (fw_add (fw_add x✝ y✝) (fw_fmul y✝ h));  g : ℕ;  g_ : g = fx_divn k 4;  gT : ℕ
  --> gT_ : gT = gp_divnT P k kT 4;  x : ℕ;  x_ : x = fw_fmul g a;  xT : ℕ;  xT_ : xT = gp_mulT P g gT a aT
  --> y : ℕ;  y_ : y = fw_fmul g b;  yT : ℕ;  yT_ : yT = gp_mulT P g gT b bT;  z : ℕ
  --> z_ : z = fw_sub c (fw_add (fw_add x y) (fw_fmul y h));  zT : ℕ
  --> zT_ : zT = fx_sub cT (fx_add (fx_add xT yT) (gp_mulT P y yT h t));  gR : ℝ;  gR_ : gR = kR / 4
  --> xR : ℝ;  xR_ : xR = gR * aR;  yR : ℝ;  yR_ : yR = gR * bR;  zR : ℝ
  --> zR_ : zR = cR - (xR + yR + yR * tR)
  --> ⊢ Nr P T (fx_quo x✝ z✝) (gp_quoT P (fx_quo x✝ z✝) x xT z zT) (xR / zR) s … ∧ …
  clear hs hu; subst_vars
  --> x y : ℝ;  ha : Nr P T a aT aR (cos x) (e + 8);  hb : Nr P T b bT bR (cos y) (e + 8)
  --> b' : |Y * τ| ≤ 1 / 5 * |cos y| * (1 / 2);  bx : |X| ≤ 1 / 5 * |cos x|;  by' : |Y| ≤ 1 / 5 * |cos y|
  --> cx : |cos x| ≤ 1;  cy : |cos y| ≤ 1  ⊢ (long)
  exact ⟨this.mono (by rw [div_le_iff₀ (by norm_num)]; linarith only [s1, mul_nonneg g0.le e0, mul_nonneg (abs_nonneg s) e0]), (hw.mono).head, hz.head⟩

theorem mag_div (a k : ℕ) : |fv a| ≤ ((fx_mag a / k : ℕ) + 1) * k / 2 ^ 60 ∨ k = 0 :=
  or_iff_not_imp_right.2 fun h => mod_cast mag_le ((Nat.lt_div_mul_add (Nat.pos_of_ne_zero h)).le.trans_eq (add_one_mul ..).symm)

namespace Hd
variable {A n E M : ℕ}

theorem le (H : Hd a x e) : |fv a - x| ≤ e / 2 ^ 59 := H

theorem nr (H : Hd a x e) : Nr 0 0 a t aR x e := fun Q v => by rwa [Nat.le_zero.1 v.1, val_zero, eps_zero, mul_one_div]

theorem mono (H : Hd a x e) (K : e ≤ f := by push_cast; linarith) : Hd a x f := H.trans (by gcongr)

theorem cast (H : Hd a x e) (K : x = y := by ring) : Hd a y e := K ▸ H

theorem add (H : Hd a x e) (K : Hd b y f) : Hd (fx_add a b) (x + y) (e + f) := by rw [Hd, fv_add]; /-> ⊢ |fv a + fv b - (x + y)| ≤ (e + f) / 2 ^ 59 -/ absl [H.le, K.le]

theorem times (H : Hd a x e) (K : Hd b y f) (hx : |fv a| ≤ X) (hy : |y| ≤ Y) : Hd (fx_mul a b) (x * y) (X * f + Y * e + 1) := by
  rw [Hd]; /-> ⊢ |fv (fx_mul a b) - x * y| ≤ (X * f + Y * e + 1) / 2 ^ 59 -/ absl [fv_mul a b, abs_mul_le hx K, abs_mul_le hy H]

theorem mul (H : Hd a x A) (K : Hd b y B) : Hd (fx_mul a b) (x * y) (gr_err a A b B) := by
  refine (H.times K ((mag_div a (2 ^ 43)).resolve_right nofun) (abs_near (abs_symm K) ((mag_div b (2 ^ 43)).resolve_right nofun))).mono ?_
  --> ⊢ (↑(fx_mag a / 2 ^ 43) + 1) * ↑(2 ^ 43) / 2 ^ 60 * ↑B + ((↑(fx_mag b / 2 ^ 43) + 1) * ↑(2 ^ 43) / 2 ^ 60 + ↑B / 2 ^ 59) * ↑A + 1 ≤ ↑(gr_err a A b B)
  grw [gr_err, Nat.cast_add, ← (cast_ndiv _ (2 ^ 17)).1]
  --> ⊢ … ≤ ↑((fx_mag a / 2 ^ 43 + 1) * B + (fx_mag b / 2 ^ 43 + B / 2 ^ 42 + 2) * A) / ↑(2 ^ 17) - 1 + ↑2
  have := mul_le_mul_of_nonneg_right (cast_ndiv B (2 ^ 42)).1.le A.cast_nonneg
  --> this : (↑B / ↑(2 ^ 42) - 1) * ↑A ≤ ↑(B / 2 ^ 42) * ↑A
  push_cast at this ⊢; /-> this : (↑B / 4398046511104 - 1) * ↑A ≤ ↑(B / 4398046511104) * ↑A  ⊢ (↑(fx_mag a / 8796093022208) + 1) * 8796093022208 / 2 ^ 60 * ↑B + ((↑(fx_mag b / 8796093022208) + 1) * 8796093022208 / 2 ^ 60 + ↑B / 2 ^ 59) * ↑A + 1 ≤ ((↑(fx_mag a / 8796093022208) + 1) * ↑B + (↑(fx_mag b / 8796093022208) + ↑(B / 4398046511104) + 2) * ↑A) / 131072 - 1 + 2 -/ linarith only [this]

theorem slip (H : Hd a x (E * e / 4096)) (K : Hd h s ((1.1 * y + 4.5 * |s|) * e + 55)) (hk : Hd k (y + y) 2) (hs : Hd h s (2 ^ 39))
    (hM : |fv a| ≤ M / 2 ^ 20 ∧ M ≤ 11 * 2 ^ 17) (he : e = 200 + 12 * n) : Hd (fx_mul a h) (x * s) (gr_slip k h M E n * e / 4096) := by
  have m {h s} (H : Hd h s (2 ^ 39)) : |s| ≤ (fx_mag h / 2 ^ 40 + 2 : ℕ) / 2 ^ 20 := by
    grw [abs_near (abs_symm H) ((mag_div h (2 ^ 40)).resolve_right nofun)]; push_cast; /-> ⊢ (↑(fx_mag h / 1099511627776) + 1) * 1099511627776 / 2 ^ 60 + 2 ^ 39 / 2 ^ 59 ≤ (↑(fx_mag h / 1099511627776) + 2) / 2 ^ 20 -/ linarith only
  refine (H.times K hM.1 (m hs)).mono ?_
  --> ⊢ ↑M / 2 ^ 20 * ((1.1 * y + 4.5 * |s|) * e + 55) + ↑(fx_mag h / 2 ^ 40 + 2) / 2 ^ 20 * (↑E * e / 4096) + 1 ≤ ↑(gr_slip k h M E n) * e / 4096
  have e0 : 0 ≤ e := by rw [he]; /-> ⊢ 0 ≤ 200 + 12 * ↑n -/ positivity
  have : 26700 * 12 ≤ 26700 / (n + 16) * e := by rw [he]; field_simp; /-> ⊢ 12 * (↑n + 16) ≤ 200 + 12 * ↑n -/ linarith only
  unlet gr_slip
  --> T : ℕ;  T_ : T = fx_mag h / 2 ^ 40 + 2
  --> ⊢ … ≤ ↑((T * E + M * ((80 * T + 9 * (fx_mag k / 2 ^ 40 + 2)) / 4096 + 1)) / 2 ^ 20 + 26700 / (n + 16) + 2) * e / 4096
  grw [m hs, ← T_, show y ≤ |y + y| / 2 by linarith only [le_abs_self (y + y)], m (hk.mono (by norm_num))]
  --> ⊢ ↑M / 2 ^ 20 * ((1.1 * (↑(fx_mag k / 2 ^ 40 + 2) / 2 ^ 20 / 2) + 4.5 * (↑T / 2 ^ 20)) * e + 55) + ↑T / 2 ^ 20 * (↑E * e / 4096) + 1 ≤ …
  generalize fx_mag k / 2 ^ 40 + 2 = c
  --> c : ℕ
  --> ⊢ ↑M / 2 ^ 20 * ((1.1 * (↑c / 2 ^ 20 / 2) + 4.5 * (↑T / 2 ^ 20)) * e + 55) + ↑T / 2 ^ 20 * (↑E * e / 4096) + 1 ≤ ↑((T * E + M * ((80 * T + 9 * c) / 4096 + 1)) / 2 ^ 20 + 26700 / (n + 16) + 2) * e / 4096
  grw [Nat.cast_add, Nat.cast_add, ← (cast_ndiv ..).1, ← (cast_ndiv 26700 _).1]; push_cast; grw [← (cast_ndiv ..).1]
  --> ⊢ … ≤ ((↑T * ↑E + ↑M * (↑(80 * T + 9 * c) / ↑4096 - 1 + 1)) / 1048576 - 1 + (26700 / (↑n + 16) - 1) + 2) * e / 4096
  replace hM := real_le hM.2
  --> hM : ↑M ≤ ↑(11 * 2 ^ 17)
  push_cast at hM ⊢; /-> hM : ↑M ≤ 1441792  ⊢ … ≤ ((↑T * ↑E + ↑M * ((80 * ↑T + 9 * ↑c) / 4096 - 1 + 1)) / 1048576 - 1 + (26700 / (↑n + 16) - 1) + 2) * e / 4096 -/ linarith only [this, hM, show 0 ≤ M * (40 * T + c) * e by positivity]

theorem done {e q m w z : ℕ} {α β Z F U : ℝ} (hs : Hd i s (E * e / 4096)) (ha : Hd a (cos α) (e + 8)) (hc : Hd c (cos β) (e + 8)) (hy : Hd l Y e)
    (hz : Hd z Z (3 * e : ℕ)) (ht : Hd t τ (3 * e : ℕ)) (hF : Hd w F (34 * e : ℕ)) (hu : Hd (fx_add w o) U (34 * e : ℕ)) (he : (200 : ℝ) ≤ e ∧ (e : ℝ) ≤ 2 ^ 36) :
    letI r := gr_done q e m i E a c l z t o w; r ≠ gr_bad → fx_mag o ≤ 8 * e ∧
    Hd r (s * s * (s * (cos α * (if q = 0 then cos β else cos β * cos β) / 4) / (Z * Z * if q = 0 then (1 + τ + Y * (U + τ * F)) * U else 1 + τ))) m := by
  have add {a b A B : ℕ} {x y} (H : Hd a x A) (K : Hd b y B) := (H.add K).mono (Nat.cast_add ..).ge
  --> add : ∀ {a b A B : ℕ} {x y : ℝ}, Hd a x ↑A → Hd b y ↑B → Hd (fx_add a b) (x + y) ↑(A + B)
  have hw : Hd (fx_add (2 ^ 60) t) (1 + τ) (3 * e : ℕ) := by simpa [Hd] using ht
  have hd := (add hw (hy.mul (add hu (ht.mul hF)))).mul hu
  --> hd : Hd (fx_mul (fx_add (fx_add (2 ^ 60) t) (fx_mul l (fx_add (fx_add w o) (fx_mul t w)))) (fx_add w o)) ((1 + τ + Y * (U + τ * F)) * U) ↑(gr_err (fx_add (fx_add (2 ^ 60) t) (fx_mul l (fx_add (fx_add w o) (fx_mul t w)))) (3 * e + gr_err l e (fx_add (fx_add w o) (fx_mul t w)) (34 * e + gr_err t (3 * e) w (34 * e))) (fx_add w o) (34 * e))
  have c1 {a α} (H : Hd a (cos α) (e + 8)) : |fv a| ≤ 1.01 := by absl [H.le, abs_cos_le_one α, he]
  generalize G_ : cos α * _ / 4 = G, X_ : (if q = 0 then _ * U else _) = X
  --> G X : ℝ;  G_ : (cos α * if q = 0 then cos β else cos β * cos β) / 4 = G
  --> X_ : (if q = 0 then (1 + τ + Y * (U + τ * F)) * U else 1 + τ) = X
  --> ⊢ … → fx_mag o ≤ 8 * e ∧ Hd (gr_done q e m i E a c l z t o w) (s * s * (s * G / (Z * Z * X))) ↑m
  unlet gr_done
  --> hF : Hd w✝ F ↑(34 * e);  hu : Hd (fx_add w✝ o) U ↑(34 * e)
  --> hd : Hd (fx_mul (fx_add (fx_add (2 ^ 60) t) (fx_mul l (fx_add (fx_add w✝ o) (fx_mul t w✝)))) (fx_add w✝ o)) ((1 + τ + Y * (U + τ * F)) * U) ↑(gr_err (fx_add (fx_add (2 ^ 60) t) (fx_mul l (fx_add (fx_add w✝ o) (fx_mul t w✝)))) (3 * e + gr_err l e (fx_add (fx_add w✝ o) (fx_mul t w✝)) (34 * e + gr_err t (3 * e) w✝ (34 * e))) (fx_add w✝ o) (34 * e))
  --> S : ℕ;  S_ : S = E * e / 4096 + 1;  u : ℕ;  u_ : u = fx_add w✝ o;  v : ℕ
  --> v_ : v = fx_add u (fx_mul t w✝);  w_ : w = fx_add (2 ^ 60) t;  x : ℕ;  x_ : x = fx_add w (fx_mul l v)
  --> d : ℕ;  d_ : d = if q = 0 then fx_mul x u else w;  D : ℕ
  --> D_ : D = if q = 0 then gr_err x (3 * e + gr_err l e v (34 * e + gr_err t (3 * e) w✝ (34 * e))) u (34 * e) else 3 * e
  --> b : ℕ;  b_ : b = fx_mul (fx_mul z z) d;  B : ℕ
  --> B_ : B = gr_err (fx_mul z z) (gr_err z (3 * e) z (3 * e)) d D;  g : ℕ
  --> g_ : g = fx_divn (fx_mul a (if q = 0 then c else fx_mul c c)) 4;  bad : ℕ
  --> bad_ : bad = if 2 ^ 44 < S ∨ 2 * b ≤ fx_mag (fx_mul i g) ∨ 8 * e < fx_mag o ∨ b < 2 ^ 57 + 2 * B ∨ 3 * 2 ^ 59 ≤ b then 1 else 0
  --> h : ℕ;  h_ : h = if bad = 0 then fx_quo (fx_mul i g) b else 0;  H : ℕ
  --> H_ : H = if bad = 0 then 8 * (gr_err i S g e + gr_err h 0 b B + 7) else 0
  --> ⊢ (if bad ≠ 0 ∨ m < gr_err (fx_mul i i) (gr_err i S i S) h H then gr_bad else fx_mul (fx_mul i i) h) ≠ gr_bad → fx_mag o ≤ 8 * e ∧ Hd (if bad ≠ 0 ∨ m < gr_err (fx_mul i i) (gr_err i S i S) h H then gr_bad else fx_mul (fx_mul i i) h) (s * s * (s * G / (Z * Z * X))) ↑m
  refine fun k => have k' := not_or.1 (ite_ne_left_iff.1 k).1; ?_
  --> k : (if bad ≠ 0 ∨ m < gr_err (fx_mul i i) (gr_err i S i S) h H then gr_bad else fx_mul (fx_mul i i) h) ≠ gr_bad
  --> k' : ¬bad ≠ 0 ∧ ¬m < gr_err (fx_mul i i) (gr_err i S i S) h H
  have b0 := not_not.1 k'.1
  --> b0 : bad = 0
  rw [if_neg (not_or.2 k')]; rw [if_pos b0] at h_ H_
  --> h_ : h = fx_quo (fx_mul i g) b;  H_ : H = 8 * (gr_err i S g e + gr_err h 0 b B + 7)
  --> ⊢ fx_mag o ≤ 8 * e ∧ Hd (fx_mul (fx_mul i i) h) (s * s * (s * G / (Z * Z * X))) ↑m
  have k := mt (ite_eq_right_iff.1 (bad_ ▸ b0)) one_ne_zero
  --> k : ¬(2 ^ 44 < S ∨ 2 * b ≤ fx_mag (fx_mul i g) ∨ 8 * e < fx_mag o ∨ b < 2 ^ 57 + 2 * B ∨ 3 * 2 ^ 59 ≤ b)
  simp only [not_or, not_lt] at k
  --> k : S ≤ 2 ^ 44 ∧ ¬2 * b ≤ fx_mag (fx_mul i g) ∧ fx_mag o ≤ 8 * e ∧ 2 ^ 57 + 2 * B ≤ b ∧ ¬3 * 2 ^ 59 ≤ b
  replace hd : Hd d X D := by rw [d_, D_, ← X_, x_, v_, u_, w_]; split_ifs; /-> h✝ : q = 0  ⊢ Hd (fx_mul (fx_add (fx_add (2 ^ 60) t) (fx_mul l (fx_add (fx_add w✝ o) (fx_mul t w✝)))) (fx_add w✝ o)) ((1 + τ + Y * (U + τ * F)) * U) ↑(gr_err (fx_add (fx_add (2 ^ 60) t) (fx_mul l (fx_add (fx_add w✝ o) (fx_mul t w✝)))) (3 * e + gr_err l e (fx_add (fx_add w✝ o) (fx_mul t w✝)) (34 * e + gr_err t (3 * e) w✝ (34 * e))) (fx_add w✝ o) (34 * e)) -/ exacts [hd, hw]
  replace hs : Hd i s S := hs.mono (by grw [S_, Nat.cast_add, ← (cast_ndiv ..).1]; /-> ⊢ ↑E * ↑e / 4096 ≤ ↑(E * e) / ↑4096 - 1 + ↑1 -/ simp)
  have hg : Hd g G e := by
    rw [g_, ← G_]; refine (abs_trans (fv_divn _ 4) (Y := 0.9 * e / 2 ^ 59) ?_).trans (by linarith only [he.1])
    --> ⊢ |fv (fx_mul a (if q = 0 then c else fx_mul c c)) / ↑4 - (cos α * if q = 0 then cos β else cos β * cos β) / 4| ≤ 0.9 * ↑e / 2 ^ 59
    push_cast; split_ifs
    --> h✝ : q = 0  ⊢ |fv (fx_mul a c) / 4 - cos α * cos β / 4| ≤ 0.9 * ↑e / 2 ^ 59
    · absl [(ha.times hc (c1 ha) (abs_cos_le_one _)).le, he]
    --> h✝ : ¬q = 0  ⊢ |fv (fx_mul a (fx_mul c c)) / 4 - cos α * (cos β * cos β) / 4| ≤ 0.9 * ↑e / 2 ^ 59
    · absl [(ha.times (hc.times hc (c1 hc) (abs_cos_le_one _)) (c1 ha) (abs_mul_le (abs_cos_le_one _) (abs_cos_le_one _))).le, he]
  have hb := (hz.mul hz).mul hd
  --> hb : Hd (fx_mul (fx_mul z z) d) (Z * Z * X) ↑(gr_err (fx_mul z z) (gr_err z (3 * e) z (3 * e)) d D)
  rw [← b_, ← B_] at hb
  --> hb : Hd b (Z * Z * X) ↑B
  have b1 := And.intro (fv_small (a := b) (by clear * - k; omega)) (And.intro (real_le k.2.2.2.1) (real_le (not_le.1 k.2.2.2.2).le))
  --> b1 : fv b = ↑b / 2 ^ 60 ∧ ↑(2 ^ 57 + 2 * B) ≤ ↑b ∧ ↑b ≤ ↑(3 * 2 ^ 59)
  push_cast at b1
  --> b1 : fv b = ↑b / 2 ^ 60 ∧ 144115188075855872 + 2 * ↑B ≤ ↑b ∧ ↑b ≤ 1729382256910270464
  have hh : Hd h (s * G / (Z * Z * X)) H := by
    have y1 : 1 / 8 ≤ Z * Z * X := by absl [b1, hb.le]
    have y0 := y1.trans_lt' (c := 0) (by norm_num)
    --> y0 : 0 < Z * Z * X
    rw [Hd, sub_div' y0.ne', abs_div, abs_of_pos y0, div_le_iff₀ y0]
    --> ⊢ |fv h * (Z * Z * X) - s * G| ≤ ↑H / 2 ^ 59 * (Z * Z * X)
    refine le_trans ?_ (mul_le_mul_of_nonneg_left y1 (by positivity))
    --> ⊢ |fv h * (Z * Z * X) - s * G| ≤ ↑H / 2 ^ 59 * (1 / 8)
    push_cast [H_]
    --> ⊢ |fv h * (Z * Z * X) - s * G| ≤ 8 * (↑(gr_err i S g e) + ↑(gr_err h 0 b B) + 7) / 2 ^ 59 * (1 / 8)
    absl [h_ ▸ fv_quo_le (b := b) (fx_mul i g) (by absl [b1, hb.le]), (hs.mul hg).le, (mul (a := h) (x := fv h) (A := 0) (by simp [Hd]) hb).le, fv_mul h b]
  exact ⟨k.2.2.1, ((hs.mul hs).mul hh).mono (real_le (not_lt.1 k'.2))⟩

end Hd

end L.Grid
end
end

section -- L.Grid.Walk
/-! # One sweep through a lane with a closed end, in the tier 0. -/

set_option autoImplicit false
set_option maxHeartbeats 200000

noncomputable section
namespace L.Grid
open Numerics Fx Real Finset Encl

/-- `V` is the guessed track of the lane, and `U` has its flights. -/
structure Walk extends Lane where
  (ptr res most : ℕ)
  (U V : ℕ → ℕ)

namespace Walk
variable (W : Walk) {i j k m d t f F I E s a b c : ℕ}

def code (i : ℕ) := ct_let (W.ptr + i)
def g (j : ℕ) := ec_gR (W.code (2 * j + 1))
def δ (m : ℕ) := W.gain m / (5 * W.g (W.n - 1))
def τ (m : ℕ) := ∑ k ∈ range m, W.δ k
def piv (j m : ℕ) := pivot (W.code (2 * j + 1)) (W.v (2 * j)) (W.v (2 * j + 1)) (W.v (2 * j + 2)) (W.σ m)
def yn := fx_mul (ec_g (W.code (2 * (W.n - 1) + 1))) (gp_cos (W.V (2 * W.n)))

def run (j d : ℕ) := letI U := W.U
  gr_walk j W.ptr W.res W.q W.most (gp_cos (W.V (2 * W.n))) W.yn (U 0) (U 1) (U 2) (U 3) (U 4) (U 5) (U 6) (U 7) (U 8) (U 9) (U 10) (U 11) (U 12) (U 13)
    (U 14) (U 15) (U 16) (U 17) d (W.code (2 * j + 1)) (ec_dir (W.code (2 * j + 1))) (W.V (2 * j + 1))
    (if d = 0 then gp_sin (W.V (2 * j + 2)) else 0) (gp_cos (W.V (2 * j + 2)))

structure Valid : Prop where
  ok : W.OK
  idx : W.p = 0 ∧ 0 < W.n ∧ W.n ≤ 18
  word : ∀ j < W.n, nth W.w (2 * j + 1) = .ofCode (W.code (2 * j + 1))
  zero : W.V 0 = W.U 0
  succ : ∀ j, j + 1 < W.n → W.U (j + 1) = W.V (2 * j + 1) ∧ gr_mid (ec_dir (W.code (2 * j + 2)))
    (fx_add (W.V (2 * j + 1)) (ec_dir (W.code (2 * j + 1)))) (fx_add (W.V (2 * j + 2 + 1)) (ec_dir (W.code (2 * j + 2 + 1)))) = W.V (2 * j + 2)

def Flies (j : ℕ) := gp_top 0 (W.V (2 * j + 1)) 0 ≤ 2 ^ 60 ∧
  gp_size 0 (gr_flight (gr_letter 1 0 0 0 (W.code (2 * j + 1))) (gp_sin (W.V (2 * j))) (gp_sin (W.V (2 * j + 1))) (gp_sin (W.V (2 * j + 2)))) 0 ≤ W.res

def Close (e : ℕ) := (e = 200 + 12 * W.res ∧ e ≤ 2 ^ 36) ∧ ∀ i ≤ 2 * W.n, Hd (W.V i) (dev 0 (fun i => ec_dirR (W.code i)) W.v i) e

/-- After `m` flights. The sum `F` starts from `k`. -/
structure State (e m k s d t f F I E : ℕ) : Prop where
  idx : (E = 0 ↔ m = 0) ∧ d - 1 = k - m ∧ (d = 0 → k = 0)
  t : Hd t (W.σ m) (2.7 * e + 55)
  f : m ≠ 0 → Hd f (W.δ (m - 1)) (19 + 32 * e / 2 ^ m)
  F : Hd F (W.τ (max m k) - W.τ k) (19 * m + 32 * e - 32 * e / 2 ^ m)
  I : d = 0 → Hd I (W.α m * 2 ^ s) (E * e / 4096)

def Result (e k s d r : ℕ) := if d = 0 then |W.z| ≤ 64 * e / 2 ^ 59 ∧ Hd r (W.amp * W.z * 2 ^ (3 * s) / (W.g 0 ^ 2 / if W.q = 0 then W.g (W.n - 1) else 1)) W.most
  else k < W.n → Hd r (W.rev.s 0 (W.n - 1) - W.rev.s 0 k) (29 * e + W.most / 2)

variable {W} {e : ℕ}

theorem g_pos (j : ℕ) : 0 < W.g j := (gR_mem _).1

theorem τ_succ : W.τ (m + 1) = W.τ m + W.δ m := sum_range_succ ..

theorem ω_eq : W.ω m = 5 * W.g (W.n - 1) * W.τ m := by have := W.g_pos (W.n - 1); simp only [τ, δ, ← sum_div, Lane.ω]; /-> this : 0 < W.g (W.n - 1)  ⊢ ∑ k ∈ range m, W.gain k = 5 * W.g (W.n - 1) * ((∑ k ∈ range m, W.gain k) / (5 * W.g (W.n - 1))) -/ field

theorem Close.le (C : W.Close e) : (200 : ℝ) ≤ e ∧ (e : ℝ) ≤ 2 ^ 36 := mod_cast C.1.imp_left (le_self_add.trans ·.ge)

theorem Close.cos (C : W.Close e) (i : ℕ) (h : i ≤ 2 * W.n := by omega) :
    Hd (gp_cos (W.V i)) (cos (if i % 2 = 1 then W.v i - ec_dirR (W.code i) else W.v i)) (e + 8) :=
  gp_cos_eq ▸ Hd.cast ((C.2 i h).nr (t := 0) (aR := 0)).cos.head (by simp [dev, sub_ite])

theorem Close.turn (C : W.Close e) (j : ℕ) (h : j ≤ W.n := by omega) : Hd (gp_cos (W.V (2 * j))) (Real.cos (W.v (2 * j))) (e + 8) := by
  simpa using C.cos (2 * j)

theorem Close.yn (C : W.Close e) : Hd W.yn (W.g (W.n - 1) * Real.cos (W.v (2 * W.n))) e :=
  (Hd.times (e := 1) ((g_spec _).trans (by norm_num)) (C.turn _) (abs_near (g_spec _) (gain_le _)) (abs_cos_le_one _)).mono (by linarith only [C.le])

namespace Valid
variable (H : W.Valid)
include H

theorem slope (j m : ℕ) (h : j + m + 1 = W.n := by omega) :
    Slope (.ofCode (W.code (2 * j + 1))) (W.v (2 * j)) (W.v (2 * j + 1)) (W.v (2 * j + 2)) (W.σ m) (W.σ (m + 1)) := by
  simpa only [H.idx.1, add_zero, H.word j (by omega)] using H.ok.slope j m

theorem piv_eq (j m : ℕ) (h : j + m + 1 = W.n := by omega) : W.piv j m = 5 / 2 * W.g j * W.P j m := by
  rw [piv, (H.slope j m).spec.2, Lane.σ, show W.n - m = j + 1 by omega, ← H.word j (by omega)]
  --> ⊢ 5 / 2 * ec_gR (W.code (2 * j + 1)) * ((nth W.w (2 * j + 1)).along (W.v (2 * j + 1)) - bb (W.v (2 * j)) - bb (W.v (2 * j + 2)) - bb (W.v (2 * j + 2)) * W.s (j + 1) m) = 5 / 2 * W.g j * W.P j m
  simp only [g, Lane.P, dg, Lane.ℓ, ellAt, Lane.b, bAt_eq, H.idx.1]; /-> ⊢ … = 5 / 2 * ec_gR (W.code (2 * j + 1)) * ((nth W.w (2 * j + 0 + 1)).along (W.v (2 * j + 0 + 1)) - bb (W.v (2 * j + 0)) - bb (W.v (2 * (j + 1) + 0)) - bb (W.v (2 * (j + 1) + 0)) * W.s (j + 1) m) -/ ring_nf

theorem δ_eq (j m : ℕ) (h : j + m + 1 = W.n := by omega) :
    W.δ m = (if m = 0 then 0.5 else W.δ (m - 1) * (W.g j / 2 * cos (W.v (2 * j + 2)) * W.σ m)) / W.piv j m := by
  have := W.g_pos j
  --> this : 0 < W.g j
  rw [H.piv_eq j m, δ, (H.ok.gain_eq j m).1]
  --> ⊢ W.α m ^ 2 / W.P j m / (5 * W.g (W.n - 1)) = … / (5 / 2 * W.g j * W.P j m)
  obtain _ | m := m
  --> h : j + 0 + 1 = W.n
  --> ⊢ W.α 0 ^ 2 / W.P j 0 / (5 * W.g (W.n - 1)) = (if 0 = 0 then 0.5 else W.δ (0 - 1) * (W.g j / 2 * cos (W.v (2 * j + 2)) * W.σ 0)) / (5 / 2 * W.g j * W.P j 0)
  · simp [Lane.α, ← h]; /-> ⊢ (W.P j 0)⁻¹ / (5 * W.g j) = 0.5 / (5 / 2 * W.g j * W.P j 0) -/ ring
  --> h : j + (m + 1) + 1 = W.n
  --> ⊢ W.α (m + 1) ^ 2 / W.P j (m + 1) / (5 * W.g (W.n - 1)) = (if m + 1 = 0 then 0.5 else W.δ (m + 1 - 1) * (W.g j / 2 * cos (W.v (2 * j + 2)) * W.σ (m + 1))) / (5 / 2 * W.g j * W.P j (m + 1))
  simp [δ, H.ok.gain_eq (j + 1) m, Lane.α, prod_range_succ, Lane.b, bAt, H.idx.1, mul_add]; /-> ⊢ ((∏ k ∈ range m, W.σ (k + 1)) * (cos (W.v (2 * j + 2)) / 5 / W.P (j + 1) m)) ^ 2 / W.P j (m + 1) / (5 * W.g (W.n - 1)) = (∏ k ∈ range m, W.σ (k + 1)) ^ 2 / W.P (j + 1) m / (5 * W.g (W.n - 1)) * (W.g j / 2 * cos (W.v (2 * j + 2)) * (cos (W.v (2 * j + 2)) / 5 / W.P (j + 1) m)) / (5 / 2 * W.g j * W.P j (m + 1)) -/ field

theorem δ_zero : 1 / 3 ≤ W.δ 0 ∧ W.δ 0 ≤ 1.09 := by
  obtain ⟨⟨h, k, -⟩, -⟩ := (H.slope _ 0 (Nat.sub_add_cancel H.idx.2.1)).spec
  --> h : 0.46 ≤ pivot (W.code (2 * W.n.sub 1 + 1)) (W.v (2 * W.n.sub 1)) (W.v (2 * W.n.sub 1 + 1)) (W.v (2 * W.n.sub 1 + 2)) (W.σ 0)
  --> k : pivot (W.code (2 * W.n.sub 1 + 1)) (W.v (2 * W.n.sub 1)) (W.v (2 * W.n.sub 1 + 1)) (W.v (2 * W.n.sub 1 + 2)) (W.σ 0) ≤ 1.5
  rw [H.δ_eq _ 0 (Nat.sub_add_cancel H.idx.2.1), piv, if_pos rfl, le_div_iff₀ (by positivity), div_le_iff₀ (by positivity)]; /-> ⊢ 1 / 3 * pivot (W.code (2 * W.n.sub 1 + 1)) (W.v (2 * W.n.sub 1)) (W.v (2 * W.n.sub 1 + 1)) (W.v (2 * W.n.sub 1 + 2)) (W.σ 0) ≤ 0.5 ∧ 0.5 ≤ 1.09 * pivot (W.code (2 * W.n.sub 1 + 1)) (W.v (2 * W.n.sub 1)) (W.v (2 * W.n.sub 1 + 1)) (W.v (2 * W.n.sub 1 + 2)) (W.σ 0) -/ absl [h, k]

theorem δ_nonneg (m : ℕ) : 0 ≤ W.δ m := by
  have := W.g_pos (W.n - 1)
  --> this : 0 < W.g (W.n - 1)
  rw [δ, Lane.gain]; split
  --> h✝ : m < W.n  ⊢ 0 ≤ W.α m ^ 2 / W.P (W.n - 1 - m) m / (5 * W.g (W.n - 1))
  exacts [have := (H.ok.P_pos (W.n - 1 - m) m).1; by positivity, by simp]

theorem τ_le (h : a ≤ b) : W.τ a ≤ W.τ b ∧ W.τ b + 2 * W.δ b ≤ W.τ a + 2 * W.δ a := by
  induction b, h using Nat.le_induction with
  --> ⊢ W.τ a ≤ W.τ a ∧ W.τ a + 2 * W.δ a ≤ W.τ a + 2 * W.δ a
  | base => simp
  | succ m _ ih =>
    --> m : ℕ;  hmn✝ : a ≤ m;  ih : W.τ a ≤ W.τ m ∧ W.τ m + 2 * W.δ m ≤ W.τ a + 2 * W.δ a
    --> ⊢ W.τ a ≤ W.τ (m + 1) ∧ W.τ (m + 1) + 2 * W.δ (m + 1) ≤ W.τ a + 2 * W.δ a
    suffices W.δ (m + 1) ≤ W.δ m / 2 by rw [τ_succ]; /-> this : W.δ (m + 1) ≤ W.δ m / 2  ⊢ W.τ a ≤ W.τ m + W.δ m ∧ W.τ m + W.δ m + 2 * W.δ (m + 1) ≤ W.τ a + 2 * W.δ a -/ absl [this, ih, H.δ_nonneg m]
    have := H.δ_nonneg m
    --> this : 0 ≤ W.δ m
    by_cases h : m + 1 < W.n; swap
    --> h : ¬m + 1 < W.n
    · rw [δ, Lane.gain, if_neg h, zero_div]; /-> ⊢ 0 ≤ W.δ m / 2 -/ positivity
    --> h : m + 1 < W.n
    obtain ⟨⟨h1, -, h2⟩, -⟩ := (H.slope (W.n - m - 2) (m + 1)).spec
    --> h1 : 0.46 ≤ pivot (W.code (2 * (W.n - m - 2) + 1)) (W.v (2 * (W.n - m - 2))) (W.v (2 * (W.n - m - 2) + 1)) (W.v (2 * (W.n - m - 2) + 2)) (W.σ (m + 1))
    --> h2 : |ec_gR (W.code (2 * (W.n - m - 2) + 1)) / 2 * cos (W.v (2 * (W.n - m - 2) + 2)) * W.σ (m + 1)| ≤ 0.1
    grw [H.δ_eq (W.n - m - 2) _, if_neg m.add_one_ne_zero, Nat.add_sub_cancel, piv, g, le_of_abs_le h2, ← h1, div_le_iff₀ (by norm_num)]; /-> ⊢ W.δ m * 0.1 ≤ W.δ m / 2 * 0.46 -/ linarith only [this]

theorem δ_le (m : ℕ) : |W.δ m| ≤ 1.09 / 2 ^ m := by
  rw [abs_of_nonneg (H.δ_nonneg m)]
  --> ⊢ W.δ m ≤ 1.09 / 2 ^ m
  induction m with
  --> ⊢ W.δ 0 ≤ 1.09 / 2 ^ 0
  | zero => simp [H.δ_zero]
  --> ih : W.δ m ≤ 1.09 / 2 ^ m  ⊢ W.δ (m + 1) ≤ 1.09 / 2 ^ (m + 1)
  | succ m ih => have := (H.τ_le m.le_succ).2; rw [τ_succ] at this; rw [pow_succ, ← div_div]; /-> this : W.τ m + W.δ m + 2 * W.δ m.succ ≤ W.τ m + 2 * W.δ m  ⊢ W.δ (m + 1) ≤ 1.09 / 2 ^ m / 2 -/ linarith only [this, ih]

theorem finish (C : W.Close e) (h : W.n = m + 1) (hs : Hd I (W.α m * 2 ^ s) (E * e / 4096)) (hz : Hd a (W.piv 0 m) (2.05 * e + 31))
    (ht : Hd t (W.σ (m + 1)) (2.7 * e + 55)) (hf : Hd f (W.δ m) (17 * e)) (hF : Hd F (W.τ m) (34 * e)) (hu : Hd (fx_add F f) (W.τ (m + 1)) (34 * e)) :
    letI r := gr_done W.q e W.most I E (gp_cos (W.V (2 * 0))) (gp_cos (W.V (2 * W.n))) W.yn a t f F; r ≠ gr_bad → W.Result e 0 s 0 r := fun K => by
  --> ⊢ W.Result e 0 s 0 (gr_done W.q e W.most I E (gp_cos (W.V (2 * 0))) (gp_cos (W.V (2 * W.n))) W.yn a t f F)
  have e0 := C.le.1
  --> e0 : 200 ≤ ↑e
  obtain ⟨h1, h2⟩ := hs.done (C.turn 0) (C.turn _) C.yn hz.mono ht.mono hF.mono hu.mono C.le K
  --> h1 : fx_mag f ≤ 8 * e
  have t : 1 / 3 ≤ W.τ (m + 1) := by grw [H.δ_zero.1, ← (H.τ_le (Nat.le_add_left 1 m)).1]; /-> ⊢ W.δ 0 ≤ W.τ 1 -/ simp [τ]
  --> ⊢ W.Result e 0 s 0 (gr_done W.q e W.most I E (gp_cos (W.V (2 * 0))) (gp_cos (W.V (2 * W.n))) W.yn a t✝ f F)
  have := W.g_pos 0; have := W.g_pos (W.n - 1); have := (H.ok.P_pos 0 m).1
  --> this✝¹ : 0 < W.g 0;  this✝ : 0 < W.g (W.n - 1);  this : 1 / 5 ≤ W.P 0 m
  have b j : W.b j = cos (W.v (2 * j)) / 5 := by rw [Lane.b, bAt, H.idx.1, add_zero]
  obtain ⟨z, d⟩ := H.ok.closed H.idx.1 h
  --> z : W.z = W.gain m * if W.q = 0 then 1 / W.ω (m + 1) else W.b W.n
  --> d : W.den = 1 + W.σ (m + 1) + if W.q = 0 then W.b W.n * (W.ω (m + 1) + W.σ (m + 1) * W.ω m) else 0
  rw [Result, if_pos rfl, Lane.amp, d, z, ω_eq, ω_eq, b]
  refine ⟨?_, h2.cast ?_⟩
  --> ⊢ |W.gain m * if W.q = 0 then 1 / (5 * W.g (W.n - 1) * W.τ (m + 1)) else cos (W.v (2 * W.n)) / 5| ≤ 64 * ↑e / 2 ^ 59
  · refine le_trans (le_of_eq (congrArg _ ?_)) ((abs_mul_le (abs_near (abs_symm hf) (mag_le h1))
      (y := if W.q = 0 then 1 / W.τ (m + 1) else W.g (W.n - 1) * cos (W.v (2 * W.n))) (Y := 3) ?_).trans (by push_cast; /-> ⊢ (8 * ↑e / 2 ^ 60 + 17 * ↑e / 2 ^ 59) * 3 ≤ 64 * ↑e / 2 ^ 59 -/ linarith only [e0]))
    --> ⊢ (W.gain m * …) = W.δ m * if W.q = 0 then 1 / W.τ (m + 1) else W.g (W.n - 1) * cos (W.v (2 * W.n))
    · rw [δ]; /-> ⊢ … = W.gain m / (5 * W.g (W.n - 1)) * … -/ split <;> field
    --> ⊢ |if W.q = 0 then 1 / W.τ (m + 1) else W.g (W.n - 1) * cos (W.v (2 * W.n))| ≤ 3
    split
    --> h✝ : W.q = 0  ⊢ |1 / W.τ (m + 1)| ≤ 3
    · grw [abs_of_pos (by positivity), ← t]; /-> ⊢ 1 / (1 / 3) ≤ 3 -/ norm_num
    --> h✝ : ¬W.q = 0  ⊢ |W.g (W.n - 1) * cos (W.v (2 * W.n))| ≤ 3
    · exact (abs_mul_le (gain_le _) (abs_cos_le_one _)).trans (by norm_num)
  rw [show W.α W.n = W.α m * (W.b 0 / W.P 0 m) by rw [← (H.ok.gain_eq 0 m).2, h]; exact prod_range_succ .., H.piv_eq 0 m, b,
    (H.ok.gain_eq 0 m).1, H.idx.1, add_zero]
  split <;> field_simp <;> ring

theorem stop (C : W.Close e) (hk : k < W.n ∧ m < W.n) (hF : Hd F (W.τ (max m k) - W.τ k) (34 * e)) (hf : Hd f (W.δ m) (16.1 * e))
    (h : W.n = m + 1 ∨ fx_mag f ≤ W.most) : Hd (fx_mul W.yn F) (W.rev.s 0 (W.n - 1) - W.rev.s 0 k) (29 * e + W.most / 2) := by
  have y := abs_mul_le (x := W.g (W.n - 1)) (gain_le _) (abs_cos_le_one (W.v (2 * W.n)))
  --> y : |W.g (W.n - 1) * cos (W.v (2 * W.n))| ≤ 2 / 5 * 1
  have r : |W.τ (W.n - 1) - W.τ (max m k)| ≤ (W.most + 32.2 * e) / 2 ^ 59 := by
    obtain h | h := h
    --> h : W.n = m + 1
    · rw [show max m k = W.n - 1 by omega, sub_self, abs_zero]; /-> ⊢ 0 ≤ (↑W.most + 32.2 * ↑e) / 2 ^ 59 -/ positivity
    --> h : fx_mag f ≤ W.most
    absl [H.τ_le (show max m k ≤ W.n - 1 by omega), H.τ_le (le_max_left m k), H.δ_nonneg (W.n - 1), hf.le, mag_le h]
  have := C.yn.times hF (X := 0.401) (Y := 2.2) (by absl [C.yn.le, y, C.le])
    (by absl [H.τ_le k.zero_le, H.τ_le (le_max_right m k), H.δ_nonneg (max m k), H.δ_zero])
  --> this : Hd (fx_mul W.yn F) (W.g (W.n - 1) * cos (W.v (2 * W.n)) * (W.τ (max m k) - W.τ k)) (0.401 * (34 * ↑e) + 2.2 * ↑e + 1)
  rw [H.ok.rev_s _, H.ok.rev_s k, ω_eq, ω_eq, Lane.b, bAt, H.idx.1, add_zero, Hd]
  --> ⊢ |fv (fx_mul W.yn F) - (cos (W.v (2 * W.n)) / 5 * (5 * W.g (W.n - 1) * W.τ (W.n - 1)) - cos (W.v (2 * W.n)) / 5 * (5 * W.g (W.n - 1) * W.τ k))| ≤ (29 * ↑e + ↑W.most / 2) / 2 ^ 59
  absl [this.le, abs_mul_le y r, C.le, W.most.cast_nonneg (α := ℝ)]

theorem next (C : W.Close e) (S : W.State e m k s d t f F I E) (h : j + m + 1 = W.n) (hz : Hd b (W.piv j m) (2.05 * e + 31))
    (hy : Hd a (W.g j / 2 * cos (W.v (2 * j + 2)) * W.σ m) (0.65 * e + 15)) :
    Hd (fx_quo (if E = 0 then 2 ^ 59 else fx_mul f a) b) (W.δ m) (19 + 16 * e / 2 ^ m) := by
  have b := (H.slope j m).spec.1
  --> hz : Hd b✝ (W.piv j m) (2.05 * ↑e + 31)
  --> b : 0.46 ≤ pivot (W.code (2 * j + 1)) (W.v (2 * j)) (W.v (2 * j + 1)) (W.v (2 * j + 2)) (W.σ m) ∧ pivot (W.code (2 * j + 1)) (W.v (2 * j)) (W.v (2 * j + 1)) (W.v (2 * j + 2)) (W.σ m) ≤ 1.5 ∧ |ec_gR (W.code (2 * j + 1)) / 2 * cos (W.v (2 * j + 2)) * W.σ m| ≤ 0.1
  --> ⊢ Hd (fx_quo (if E = 0 then 2 ^ 59 else fx_mul f a) b✝) (W.δ m) (19 + 16 * ↑e / 2 ^ m)
  have r := mul_le_mul_of_nonneg_right C.le.1 (show 0 ≤ ((2 : ℝ) ^ m)⁻¹ by positivity)
  --> r : 200 * (2 ^ m)⁻¹ ≤ ↑e * (2 ^ m)⁻¹
  have r0 : 0 < ((2 : ℝ) ^ m)⁻¹ := by positivity
  have d := H.δ_le m
  --> S : W.State e m k s d✝ t f F I E;  d : |W.δ m| ≤ 1.09 / 2 ^ m
  rw [H.δ_eq j m] at d ⊢
  --> d : |(if m = 0 then 0.5 else W.δ (m - 1) * (W.g j / 2 * cos (W.v (2 * j + 2)) * W.σ m)) / W.piv j m| ≤ 1.09 / 2 ^ m
  --> ⊢ Hd … ((if m = 0 then 0.5 else W.δ (m - 1) * (W.g j / 2 * cos (W.v (2 * j + 2)) * W.σ m)) / W.piv j m) (19 + 16 * ↑e / 2 ^ m)
  refine Hd.mono (Nr.quo (aT := 0) (aR := 0) (bT := 0) (bR := 0) (Y := 0.459) (e := 2.91 + 4.85 * e / 2 ^ m) (Hd.nr ?_) hz.nr
    (by rw [piv]; absl [b, C.le]) d).head (by simp only [div_eq_mul_inv _ (2 ^ m : ℝ)]; rw [div_le_iff₀ (by norm_num)]; /-> ⊢ 5.5 + (2.91 + 4.85 * ↑e * (2 ^ m)⁻¹) + 1.09 * (2 ^ m)⁻¹ * (2.05 * ↑e + 31) ≤ (19 + 16 * ↑e * (2 ^ m)⁻¹) * 0.459 -/ linarith only [r, r0])
  --> ⊢ Hd … … (2.91 + 4.85 * ↑e / 2 ^ m)
  simp only [S.idx.1]
  --> ⊢ Hd (if m = 0 then 2 ^ 59 else fx_mul f a) … (2.91 + 4.85 * ↑e / 2 ^ m)
  obtain _ | m := m
  --> S : W.State e 0 k s d✝ t f F I E;  h : j + 0 + 1 = W.n;  hz : Hd b✝ (W.piv j 0) (2.05 * ↑e + 31)
  --> hy : Hd a (W.g j / 2 * cos (W.v (2 * j + 2)) * W.σ 0) (0.65 * ↑e + 15)
  --> b : 0.46 ≤ pivot (W.code (2 * j + 1)) (W.v (2 * j)) (W.v (2 * j + 1)) (W.v (2 * j + 2)) (W.σ 0) ∧ pivot (W.code (2 * j + 1)) (W.v (2 * j)) (W.v (2 * j + 1)) (W.v (2 * j + 2)) (W.σ 0) ≤ 1.5 ∧ |… * W.σ 0| ≤ 0.1
  --> r : 200 * (2 ^ 0)⁻¹ ≤ ↑e * (2 ^ 0)⁻¹;  r0 : 0 < (2 ^ 0)⁻¹
  --> d : |(if 0 = 0 then 0.5 else W.δ (0 - 1) * (W.g j / 2 * cos (W.v (2 * j + 2)) * W.σ 0)) / W.piv j 0| ≤ 1.09 / 2 ^ 0
  --> ⊢ Hd (if 0 = 0 then 2 ^ 59 else fx_mul f a) (if 0 = 0 then 0.5 else W.δ (0 - 1) * (W.g j / 2 * cos (W.v (2 * j + 2)) * W.σ 0)) (2.91 + 4.85 * ↑e / 2 ^ 0)
  · rw [Hd, if_pos rfl, if_pos rfl, show fv (2 ^ 59) = 0.5 by norm_num [fv_eq, fi], sub_self, abs_zero]; /-> ⊢ 0 ≤ (2.91 + 4.85 * ↑e / 2 ^ 0) / 2 ^ 59 -/ positivity
  --> S : W.State e (m + 1) k s d✝ t f F I E;  h : j + (m + 1) + 1 = W.n
  --> hz : Hd b✝ (W.piv j (m + 1)) (2.05 * ↑e + 31)
  --> hy : Hd a (W.g j / 2 * cos (W.v (2 * j + 2)) * W.σ (m + 1)) (0.65 * ↑e + 15)
  --> b : 0.46 ≤ pivot (W.code (2 * j + 1)) (W.v (2 * j)) (W.v (2 * j + 1)) (W.v (2 * j + 2)) (W.σ (m + 1)) ∧ pivot (W.code (2 * j + 1)) (W.v (2 * j)) (W.v (2 * j + 1)) (W.v (2 * j + 2)) (W.σ (m + 1)) ≤ 1.5 ∧ |… * W.σ (m + 1)| ≤ 0.1
  --> r : 200 * (2 ^ (m + 1))⁻¹ ≤ ↑e * (2 ^ (m + 1))⁻¹;  r0 : 0 < (2 ^ (m + 1))⁻¹
  --> d : |(if m + 1 = 0 then 0.5 else W.δ (m + 1 - 1) * (W.g j / 2 * cos (W.v (2 * j + 2)) * W.σ (m + 1))) / W.piv j (m + 1)| ≤ 1.09 / 2 ^ (m + 1)
  --> ⊢ Hd (if m + 1 = 0 then 2 ^ 59 else fx_mul f a) (if m + 1 = 0 then 0.5 else W.δ (m + 1 - 1) * (W.g j / 2 * cos (W.v (2 * j + 2)) * W.σ (m + 1))) (2.91 + 4.85 * ↑e / 2 ^ (m + 1))
  have k := And.intro (abs_mul_le (H.δ_le m) hy) (abs_mul_le (S.f nofun) (show |fv a| ≤ 0.1001 by rw [g] at hy; /-> hy : Hd a (ec_gR (W.code (2 * j + 1)) / 2 * cos (W.v (2 * j + 2)) * W.σ (m + 1)) (0.65 * ↑e + 15) -/ absl [hy.le, b, C.le]))
  --> S : W.State e (m + 1) k✝ s d✝ t f F I E
  --> k : |W.δ m * (fv a - W.g j / 2 * cos (W.v (2 * j + 2)) * W.σ (m + 1))| ≤ 1.09 / 2 ^ m * ((0.65 * ↑e + 15) / 2 ^ 59) ∧ |(fv f - W.δ (m + 1 - 1)) * fv a| ≤ (19 + 32 * ↑e / 2 ^ (m + 1)) / 2 ^ 59 * 0.1001
  simp only [Hd, if_neg m.add_one_ne_zero, Nat.add_sub_cancel, div_eq_mul_inv _ (2 ^ m : ℝ), pow_succ _ m, mul_inv, ← div_div] at k r r0 ⊢
  --> k : … ≤ 1.09 * (2 ^ m)⁻¹ * ((0.65 * ↑e + 15) / 2 ^ 59) ∧ |(fv f - W.δ m) * fv a| ≤ (19 + 32 * ↑e * (2 ^ m)⁻¹ / 2) / 2 ^ 59 * 0.1001
  --> r : 200 * ((2 ^ m)⁻¹ * 2⁻¹) ≤ ↑e * ((2 ^ m)⁻¹ * 2⁻¹);  r0 : 0 < (2 ^ m)⁻¹ * 2⁻¹
  --> ⊢ |fv (fx_mul f a) - W.δ m * …| ≤ (2.91 + 4.85 * ↑e * (2 ^ m)⁻¹ / 2) / 2 ^ 59
  generalize (2 ^ m : ℝ)⁻¹ = x at *
  --> x : ℝ
  --> k : … ≤ 1.09 * x * ((0.65 * ↑e + 15) / 2 ^ 59) ∧ |(fv f - W.δ m) * fv a| ≤ (19 + 32 * ↑e * x / 2) / 2 ^ 59 * 0.1001
  --> r : 200 * (x * 2⁻¹) ≤ ↑e * (x * 2⁻¹);  r0 : 0 < x * 2⁻¹  ⊢ … ≤ (2.91 + 4.85 * ↑e * x / 2) / 2 ^ 59
  absl [k, r, r0, fv_mul f a]

theorem run_spec (j m d t f F I E c : ℕ) (hj : j + m + 1 = W.n) : letI r := W.run j d t f F I E c; (d = 0 → r ≠ gr_bad) →
    (d = 0 → ∀ i < j + 1, W.Flies i) ∧ ∀ k s, W.Close e → W.State e m k s d t f F I E → W.Result e k (s + gr_lift (j + 1) c) d r := by
  induction j using Nat.strong_induction_on generalizing m d t f F I E c with | _ j ih
  --> ih : ∀ m < j, ∀ (m_1 d t f F I E c : ℕ), m + m_1 + 1 = W.n → (d = 0 → W.run m d t f F I E c ≠ gr_bad) → (d = 0 → ∀ i < m + 1, W.Flies i) ∧ ∀ (k s : ℕ), W.Close e → W.State e m_1 k s d t f F I E → W.Result e k (s + gr_lift (m + 1) c) d (W.run m d t f F I E c)
  rename' c => digits
  --> digits : ℕ
  --> ⊢ (d = 0 → W.run j d t f F I E digits ≠ gr_bad) → (d = 0 → ∀ i < j + 1, W.Flies i) ∧ ∀ (k s : ℕ), W.Close e → W.State e m k s d t f F I E → W.Result e k (s + gr_lift (j + 1) digits) d (W.run j d t f F I E digits)
  have n18 := H.idx.2.2
  --> n18 : W.n ≤ 18
  rw [run]; unlet gr_walk
  --> u n : ℕ;  n_ : n = if j = 0 then 1 else ct_let (W.ptr + (2 * j - 1));  B : ℕ;  B_ : B = ec_dir n
  --> v : ℕ
  --> v_ : v = if j = 0 then u else gr_mid (ec_dir (ct_let (W.ptr + 2 * j))) (fx_add u B) (fx_add (W.V (2 * j + 1)) (ec_dir (W.code (2 * j + 1))))
  --> k : ℕ;  k_ : k = gr_letter 1 0 0 0 (W.code (2 * j + 1));  a : ℕ;  a_ : a = gp_cos v
  --> c_ : c = gp_cos (W.V (2 * j + 1));  r : ℕ;  r_ : r = if d = 0 then gp_sin v else 0;  g : ℕ
  --> g_ : g = fx_divn k 4;  x : ℕ;  x_ : x = fw_fmul g a;  y : ℕ
  --> y_ : y = fw_fmul g (gp_cos (W.V (2 * j + 2)));  z : ℕ
  --> z_ : z = fw_sub c (fw_add (fw_add x y) (fw_fmul y t));  p : ℕ;  p_ : p = fw_pow (digits % 8);  D : ℕ
  --> D_ : D = fw_mulu E p;  M : ℕ;  M_ : M = if d = 0 then (fx_mag I / 2 ^ 40 + 1) * p else 0;  bad : ℕ
  --> bad_ : bad = if d = 0 ∧ (2 ^ 27 < max E D ∨ 2 ^ 60 < gp_top 0 (W.V (2 * j + 1)) 0 ∨ W.res < gp_size 0 (gr_flight k r (gp_sin (W.V (2 * j + 1))) (if d = 0 then gp_sin (W.V (2 * j + 2)) else 0)) 0 ∨ 11 * 2 ^ 17 < M) then 1 else 0
  --> h : ℕ;  h_ : h = if bad = 0 then fx_quo x z else 0;  o : ℕ
  --> o_ : o = if bad = 0 then fx_quo (if E = 0 then 2 ^ 59 else fx_mul f (fw_fmul y t)) z else 0;  J : ℕ
  --> J_ : J = if bad = 0 ∧ d = 0 then fx_muln I p else 0  ⊢ (long)
  replace u_ : u = W.U j := by rw [u_]; have : j < 18 := by { clear * - hj n18; omega }; clear * - this; interval_cases j <;> rfl
  replace v_ : v = W.V (2 * j) := by
    obtain _ | j := j
    --> ih : ∀ m < 0, ∀ (m_1 d t f F I E c : ℕ), m + m_1 + 1 = W.n → (d = 0 → W.run m d t f F I E c ≠ gr_bad) → (d = 0 → ∀ i < m + 1, W.Flies i) ∧ ∀ (k s : ℕ), W.Close e → W.State e m_1 k s d t f F I E → W.Result e k (s + gr_lift (m + 1) c) d (W.run m d t f F I E c)
    --> hj : 0 + m + 1 = W.n;  n_ : n = if 0 = 0 then 1 else ct_let (W.ptr + (2 * 0 - 1))
    --> v_ : v = if 0 = 0 then u else gr_mid (ec_dir (ct_let (W.ptr + 2 * 0))) (fx_add u B) (fx_add (W.V (2 * 0 + 1)) (ec_dir (W.code (2 * 0 + 1))))
    --> k_ : k = gr_letter 1 0 0 0 (W.code (2 * 0 + 1));  c_ : c = gp_cos (W.V (2 * 0 + 1))
    --> y_ : y = fw_fmul g (gp_cos (W.V (2 * 0 + 2)))
    --> bad_ : bad = if d = 0 ∧ (2 ^ 27 < max E D ∨ 2 ^ 60 < gp_top 0 (W.V (2 * 0 + 1)) 0 ∨ W.res < gp_size 0 (gr_flight k r (gp_sin (W.V (2 * 0 + 1))) (if d = 0 then gp_sin (W.V (2 * 0 + 2)) else 0)) 0 ∨ 11 * 2 ^ 17 < M) then 1 else 0
    --> u_ : u = W.U 0  ⊢ v = W.V (2 * 0)
    · rw [v_, u_, H.zero, if_pos rfl]
    --> ih : ∀ m < j + 1, …;  hj : j + 1 + m + 1 = W.n
    --> n_ : n = if j + 1 = 0 then 1 else ct_let (W.ptr + (2 * (j + 1) - 1))
    --> v_ : v = if j + 1 = 0 then u else gr_mid (ec_dir (ct_let (W.ptr + 2 * (j + 1)))) (fx_add u B) (fx_add (W.V (2 * (j + 1) + 1)) (ec_dir (W.code (2 * (j + 1) + 1))))
    --> k_ : k = gr_letter 1 0 0 0 (W.code (2 * (j + 1) + 1));  c_ : c = gp_cos (W.V (2 * (j + 1) + 1))
    --> y_ : y = fw_fmul g (gp_cos (W.V (2 * (j + 1) + 2)))
    --> bad_ : bad = if d = 0 ∧ (2 ^ 27 < max E D ∨ 2 ^ 60 < gp_top 0 (W.V (2 * (j + 1) + 1)) 0 ∨ W.res < gp_size 0 (gr_flight k r (gp_sin (W.V (2 * (j + 1) + 1))) (if d = 0 then gp_sin (W.V (2 * (j + 1) + 2)) else 0)) 0 ∨ 11 * 2 ^ 17 < M) then 1 else 0
    --> u_ : u = W.U (j + 1)  ⊢ v = W.V (2 * (j + 1))
    rw [v_, B_, n_, u_]; /-> ⊢ (if j + 1 = 0 then W.U (j + 1) else gr_mid (ec_dir (ct_let (W.ptr + 2 * (j + 1)))) (fx_add (W.U (j + 1)) (ec_dir (if j + 1 = 0 then 1 else ct_let (W.ptr + (2 * (j + 1) - 1))))) (fx_add (W.V (2 * (j + 1) + 1)) (ec_dir (W.code (2 * (j + 1) + 1))))) = W.V (2 * (j + 1)) -/ simp only [if_neg j.add_one_ne_zero, mul_add_one, Nat.add_succ_sub_one, ← code.eq_1, H.succ j (by clear * - hj; /-> ⊢ j + 1 < W.n -/ omega)]
  intro K
  have b0 : bad = 0 := not_not.1 fun k => K (ite_ne_right_iff.1 (bad_ ▸ k)).1.1 (if_pos k)
  have ok h := mt (fun k => ite_eq_right_iff.1 (bad_ ▸ b0) ⟨h, k⟩) one_ne_zero
  --> ok : d = 0 → ¬(2 ^ 27 < max E D ∨ 2 ^ 60 < gp_top 0 (W.V (2 * j + 1)) 0 ∨ W.res < gp_size 0 (gr_flight k r (gp_sin (W.V (2 * j + 1))) (if d = 0 then gp_sin (W.V (2 * j + 2)) else 0)) 0 ∨ 11 * 2 ^ 17 < M)
  --> ⊢ (long)
  simp only [not_or, not_lt, max_le_iff] at ok
  --> ok : d = 0 → (E ≤ 2 ^ 27 ∧ D ≤ 2 ^ 27) ∧ gp_top 0 (W.V (2 * j + 1)) 0 ≤ 2 ^ 60 ∧ … ≤ W.res ∧ M ≤ 11 * 2 ^ 17
  --> ⊢ (long)
  clear bad_; subst b0
  --> h_ : h = if 0 = 0 then fx_quo x z else 0
  --> o_ : o = if 0 = 0 then fx_quo (if E = 0 then 2 ^ 59 else fx_mul f (fw_fmul y t)) z else 0
  --> J_ : J = if 0 = 0 ∧ d = 0 then fx_muln I p else 0  ⊢ (long)
  simp only [ne_self_iff_false, if_false, if_true, true_and] at K h_ o_ J_ ⊢
  --> h_ : h = fx_quo x z;  o_ : o = fx_quo (if E = 0 then 2 ^ 59 else fx_mul f (fw_fmul y t)) z
  --> J_ : J = if d = 0 then fx_muln I p else 0  ⊢ (long)
  have fl (h : d = 0) : W.Flies j := ⟨(ok h).2.1, by simpa only [k_, r_, if_pos h, v_] using (ok h).2.2.1⟩
  have key {k s} (C : W.Close e) (S : W.State e m k s d t f F I E) : Hd z (W.piv j m) (2.05 * e + 31) ∧ Hd o (W.δ m) (16.1 * e) ∧
      (d = 0 → Hd J (W.α m * 2 ^ (s + digits % 8)) (D * e / 4096)) ∧ W.State e (m + 1) k (s + digits % 8) (if d < 2 then d else d - 1) h o
      (if d < 2 then fx_add F o else F) (if d = 0 then fx_mul J h else 0) (if d = 0 then gr_slip (gr_letter 1 0 0 0 (W.code (2 * j + 1))) h M D W.res else 1) := by
    clear K ih fl u_ n_ B_ r_
    have hk := @Nr.letter 0 0 1 0 0 0 (W.code (2 * j + 1))
    --> hk : Nr 0 0 (gr_letter 1 0 0 0 (W.code (2 * j + 1))) (gr_letterT 0 1 0 0 0 (W.code (2 * j + 1))) (gr_letterR 1 0 0 0 (W.code (2 * j + 1))) (gr_letterR 1 0 0 0 (W.code (2 * j + 1))) (if 1 % 2 = 1 then 2 else 3)
    simp only [gr_letterR, if_true] at hk
    --> hk : Nr 0 0 … … (ec_gR (W.code (2 * j + 1)) + ec_gR (W.code (2 * j + 1))) (ec_gR (W.code (2 * j + 1)) + ec_gR (W.code (2 * j + 1))) 2
    have hc := C.cos (2 * j + 1) (by clear * - hj; /-> ⊢ 2 * j + 1 ≤ 2 * W.n -/ omega)
    --> hc : Hd (gp_cos (W.V (2 * j + 1))) (cos (if (2 * j + 1) % 2 = 1 then W.v (2 * j + 1) - ec_dirR (W.code (2 * j + 1)) else W.v (2 * j + 1))) (↑e + 8)
    rw [if_pos (Nat.mul_add_mod ..)] at hc
    --> hc : Hd (gp_cos (W.V (2 * j + 1))) (cos (W.v (2 * j + 1) - ec_dirR (W.code (2 * j + 1)))) (↑e + 8)
    obtain ⟨h1, h2, h3⟩ := (H.slope j m hj).nr (aT := 0) (aR := 0) (bT := 0) (bR := 0) (cT := 0) (cR := 0) (t := 0) (tR := 0) hk
      (C.turn j (by clear * - hj; omega)).nr hc.nr (C.turn (j + 1) (by clear * - hj; omega)).nr S.t.nr e.cast_nonneg C.le.2
    --> h2 : Hd (fw_fmul ((fun a => fw_fmul (fx_divn (gr_letter 1 0 0 0 (W.code (2 * j + 1))) 4) a) (gp_cos (W.V (2 * (j + 1))))) t) (ec_gR (W.code (2 * j + 1)) / 2 * cos (W.v (2 * j + 2)) * W.σ m) (0.65 * ↑e + 15)
    replace h1 : Hd _ _ _ := h1.head
    --> h1 : Hd (gr_slope (gr_letter 1 0 0 0 (W.code (2 * j + 1))) (gp_cos (W.V (2 * j))) (gp_cos (W.V (2 * j + 1))) (gp_cos (W.V (2 * (j + 1)))) t) (W.σ (m + 1)) ((1.1 * ec_gR (W.code (2 * j + 1)) + 4.5 * |W.σ (m + 1)|) * ↑e + 55)
    simp only [gr_slope, mul_add_one, ← k_, ← g_, ← v_, ← a_, ← c_, ← x_, ← y_, ← z_, ← h_] at h1 h2 h3
    --> h1 : Hd h (W.σ (m + 1)) ((1.1 * ec_gR (W.code (2 * j + 1)) + 4.5 * |W.σ (m + 1)|) * ↑e + 55)
    --> h2 : Hd (fw_fmul y t) (ec_gR (W.code (2 * j + 1)) / 2 * cos (W.v (2 * j + 2)) * W.σ m) (0.65 * ↑e + 15)
    --> h3 : Hd z (pivot (W.code (2 * j + 1)) (W.v (2 * j)) (W.v (2 * j + 1)) (W.v (2 * j + 2)) (W.σ m)) (2.05 * ↑e + 31)
    have ho := o_ ▸ H.next C S hj h3 h2
    --> ho : Hd o (W.δ m) (19 + 16 * ↑e / 2 ^ m)
    have ht := h1.mono (f := 2.7 * e + 55) (by grw [(H.slope j m hj).2.2.2.1, (gR_mem _).2]; gcongr; /-> ⊢ 1.1 * (2 / 5) + 4.5 * (1 / 2) ≤ 2.7 -/ norm_num)
    --> ht : Hd h (W.σ (m + 1)) (2.7 * ↑e + 55)
    rw [fw_pow_eq] at p_
    --> p_ : p = 2 ^ (digits % 8)
    have hJ (h : d = 0) : Hd J (W.α m * 2 ^ (s + digits % 8)) (D * e / 4096) := by
      have : p ≤ 2 ^ 8 := p_ ▸ Nat.pow_le_pow_right two_pos (digits.mod_lt (by decide)).le
      replace ok := (ok h).1.1
      --> ok : E ≤ 2 ^ 27
      rw [Hd, J_, if_pos h, fv_muln, D_, fw_mulu, fw_m0, E.mod_eq_of_lt (ok.trans_lt (by decide)), p.mod_eq_of_lt (this.trans_lt (by decide)), pow_add, p_]
      --> ⊢ |fv I * ↑(2 ^ (digits % 8)) - W.α m * (2 ^ s * 2 ^ (digits % 8))| ≤ ↑(E * 2 ^ (digits % 8)) * ↑e / 4096 / 2 ^ 59
      push_cast; generalize e : (2 : ℝ) ^ (digits % 8) = x; absl [abs_scale (x := x) (e ▸ by positivity) (S.I h)]
    refine ⟨h3, ho.mono (by grw [← m.zero_le]; exacts [by linarith only [C.le], one_le_two]), hJ, ?_, ht, fun _ => ho.mono (le_of_eq (by ring)), ?_, fun k => ?_⟩
    --> ⊢ (… = 0 ↔ m + 1 = 0) ∧ (if d < 2 then d else d - 1) - 1 = k - (m + 1) ∧ ((if d < 2 then d else d - 1) = 0 → k = 0)
    all_goals have i := S.idx
    --> i : (E = 0 ↔ m = 0) ∧ d - 1 = k - m ∧ (d = 0 → k = 0)
    · clear * - i; simp only [gr_slip]; /-> ⊢ ((if d = 0 then ((fx_mag h / 2 ^ 40 + 2) * D + M * ((80 * (fx_mag h / 2 ^ 40 + 2) + 9 * (fx_mag … / 2 ^ 40 + 2)) / 4096 + 1)) / 2 ^ 20 + 26700 / (W.res + 16) + 2 else 1) = 0 ↔ m + 1 = 0) ∧ … -/ split_ifs <;> simp only [true_and, iff_self] <;> omega
    --> i : (E = 0 ↔ m = 0) ∧ d - 1 = k - m ∧ (d = 0 → k = 0)
    --> ⊢ Hd (if d < 2 then fx_add F o else F) (W.τ (max (m + 1) k) - W.τ k) (19 * ↑(m + 1) + 32 * ↑e - 32 * ↑e / 2 ^ (m + 1))
    · have := S.F; clear * - i this ho; split <;> simp (disch := omega) only [max_eq_left, max_eq_right] at this ⊢
      --> h✝ : d < 2;  this : Hd F (W.τ m - W.τ k) (19 * ↑m + 32 * ↑e - 32 * ↑e / 2 ^ m)
      --> ⊢ Hd (fx_add F o) (W.τ (m + 1) - W.τ k) (19 * ↑(m + 1) + 32 * ↑e - 32 * ↑e / 2 ^ (m + 1))
      · exact ((this.add ho).cast (by rw [τ_succ]; ring)).mono (le_of_eq (by push_cast; /-> ⊢ 19 * ↑m + 32 * ↑e - 32 * ↑e / 2 ^ m + (19 + 16 * ↑e / 2 ^ m) = 19 * (↑m + 1) + 32 * ↑e - 32 * ↑e / 2 ^ (m + 1) -/ ring))
      --> h✝ : ¬d < 2;  this : Hd F (W.τ k - W.τ k) (19 * ↑m + 32 * ↑e - 32 * ↑e / 2 ^ m)
      --> ⊢ Hd F (W.τ k - W.τ k) (19 * ↑(m + 1) + 32 * ↑e - 32 * ↑e / 2 ^ (m + 1))
      · exact this.mono (by gcongr <;> simp)
    --> k_ : k✝¹ = gr_letter 1 0 0 0 (W.code (2 * j + 1));  g_ : g = fx_divn k✝¹ 4
    --> ok : d = 0 → (E ≤ 2 ^ 27 ∧ D ≤ 2 ^ 27) ∧ … ∧ gp_size 0 (gr_flight k✝¹ r (gp_sin (W.V (2 * j + 1))) …) 0 ≤ W.res ∧ M ≤ 11 * 2 ^ 17
    --> S : W.State e m k✝ s d t f F I E;  k : (if d < 2 then d else d - 1) = 0
    --> i : (E = 0 ↔ m = 0) ∧ d - 1 = k✝ - m ∧ (d = 0 → k✝ = 0)
    --> ⊢ Hd (if d = 0 then fx_mul J h else 0) (W.α (m + 1) * 2 ^ (s + digits % 8)) (↑… * ↑e / 4096)
    replace k : d = 0 := by clear * - k; split at k <;> omega
    rw [if_pos k, if_pos k]
    --> ⊢ Hd (fx_mul J h) … (↑(gr_slip … h M D W.res) * ↑e / 4096)
    refine ((hJ k).slip h1 hk.head (ht.mono (by linarith only [C.le])) ⟨?_, (ok k).2.2.2⟩ (mod_cast C.1.1)).cast (by simp only [Lane.α, prod_range_succ]; /-> ⊢ (∏ k ∈ range m, W.σ (k + 1)) * 2 ^ (s + digits % 8) * W.σ (m + 1) = (∏ k ∈ range m, W.σ (k + 1)) * W.σ (m + 1) * 2 ^ (s + digits % 8) -/ ring)
    --> ⊢ |fv J| ≤ ↑M / 2 ^ 20
    grw [J_, M_, if_pos k, if_pos k, fv_muln, abs_mul, Nat.abs_cast, (mag_div I (2 ^ 40)).resolve_right nofun]; push_cast; /-> ⊢ (↑(fx_mag I / 1099511627776) + 1) * 1099511627776 / 2 ^ 60 * ↑p ≤ (↑(fx_mag I / 1099511627776) + 1) * ↑p / 2 ^ 20 -/ linarith only
  have sum {m k s d t f F I E} (C : W.Close e) (S : W.State e m k s d t f F I E) (h : m ≤ 18) := S.F.mono (f := 34 * e)
    ((sub_le_self _ (by positivity)).trans (by grw [h]; push_cast; linarith only [C.le]))
  --> sum : ∀ {m k s d t f F I E : ℕ}, W.Close e → W.State e m k s d t f F I E → m ≤ 18 → Hd F (W.τ (max m k) - W.τ k) (34 * ↑e)
  --> ⊢ (long)
  subst k_ B_ n_ u_ r_ a_ v_
  --> g_ : g = fx_divn (gr_letter 1 0 0 0 (W.code (2 * j + 1))) 4
  --> ok : d = 0 → (E ≤ 2 ^ 27 ∧ D ≤ 2 ^ 27) ∧ … ∧ gp_size 0 (gr_flight (gr_letter 1 0 0 0 (W.code (2 * j + 1))) (if d = 0 then gp_sin (W.V (2 * j)) else 0) (gp_sin (W.V (2 * j + 1))) …) 0 ≤ W.res ∧ M ≤ 11 * 2 ^ 17
  --> x_ : x = fw_fmul g (gp_cos (W.V (2 * j)))  ⊢ (long)
  clear * - H hj n18 ih K fl key sum
  simp only [Nat.forall_lt_succ_right (n := j), imp_and, and_iff_left fl]
  rw [gr_lift, if_neg j.add_one_ne_zero, Nat.add_sub_cancel]
  by_cases k : d ≠ 0 ∧ (j = 0 ∨ fx_mag o ≤ W.most)
  --> k : d ≠ 0 ∧ (j = 0 ∨ fx_mag o ≤ W.most)  ⊢ (long)
  · simp only [if_pos k, Result, if_neg k.1]
    --> ⊢ (d = 0 → ∀ m < j, W.Flies m) ∧ ∀ (k s : ℕ), W.Close e → W.State e m k s d t f F I E → k < W.n → Hd (fx_mul W.yn F) (W.rev.s 0 (W.n - 1) - W.rev.s 0 k) (29 * ↑e + ↑W.most / 2)
    exact ⟨(absurd · k.1), fun _ _ C S h => H.stop C (by omega) (sum C S (by omega)) (key C S).2.1 (by omega)⟩
  --> k : ¬(d ≠ 0 ∧ (j = 0 ∨ fx_mag o ≤ W.most))  ⊢ (long)
  rw [if_neg k] at K ⊢
  obtain _ | j := j
  --> ih : ∀ m < 0, ∀ (m_1 d t f F I E c : ℕ), m + m_1 + 1 = W.n → (d = 0 → W.run m d t f F I E c ≠ gr_bad) → (d = 0 → ∀ i < m + 1, W.Flies i) ∧ ∀ (k s : ℕ), W.Close e → W.State e m_1 k s d t f F I E → W.Result e k (s + gr_lift (m + 1) c) d (W.run m d t f F I E c)
  --> hj : 0 + m + 1 = W.n;  fl : d = 0 → W.Flies 0
  --> key : ∀ {k s : ℕ}, W.Close e → W.State e m k s d t f F I E → Hd z (W.piv 0 m) (2.05 * ↑e + 31) ∧ Hd o (W.δ m) (16.1 * ↑e) ∧ … ∧ W.State e (m + 1) k (s + digits % 8) (if d < 2 then d else d - 1) h o (if d < 2 then fx_add F o else F) (if d = 0 then fx_mul J h else 0) (if d = 0 then gr_slip (gr_letter 1 0 0 0 (W.code (2 * 0 + 1))) h M D W.res else 1)
  --> k : ¬(d ≠ 0 ∧ (0 = 0 ∨ fx_mag o ≤ W.most))  ⊢ (long)
  · obtain rfl : d = 0 := by omega
    refine ⟨nofun, fun _ _ C S => ?_⟩
    --> C : W.Close e;  S : W.State e m x✝¹ x✝ 0 t f F I E  ⊢ (long)
    obtain rfl := S.idx.2.2 rfl
    --> S : W.State e m 0 x✝ 0 t f F I E  ⊢ (long)
    obtain ⟨h1, h2, h3, h4⟩ := key C S
    --> h1 : Hd z (W.piv 0 m) (2.05 * ↑e + 31);  h2 : Hd o (W.δ m) (16.1 * ↑e)
    --> h3 : 0 = 0 → Hd J (W.α m * 2 ^ (x✝ + digits % 8)) (↑D * ↑e / 4096)
    --> h4 : W.State e (m + 1) 0 (x✝ + digits % 8) (if 0 < 2 then 0 else 0 - 1) h o (if 0 < 2 then fx_add F o else F) (if 0 = 0 then fx_mul J h else 0) (if 0 = 0 then gr_slip (gr_letter 1 0 0 0 (W.code (2 * 0 + 1))) h M D W.res else 1)
    --> ⊢ (long)
    rw [if_pos rfl, ← C.1.1] at K ⊢; rw [gr_lift, if_pos rfl]
    --> K : 0 = 0 → gr_done W.q e W.most J D (gp_cos (W.V (2 * 0))) (gp_cos (W.V (2 * W.n))) W.yn z h o F ≠ gr_bad
    --> ⊢ W.Result e 0 (x✝ + (digits % 8 + 0)) 0 (gr_done W.q e W.most J D (gp_cos (W.V (2 * 0))) (gp_cos (W.V (2 * W.n))) W.yn z h o F)
    exact H.finish C (by omega) (h3 rfl) h1 h4.t (h2.mono (by linarith only [C.le])) ((sum C S (by omega)).cast (by simp [τ]))
      ((sum C h4 (by omega)).cast (by simp [τ])) (K rfl)
  --> ih : ∀ m < j + 1, …;  hj : j + 1 + m + 1 = W.n;  fl : d = 0 → W.Flies (j + 1)
  --> key : ∀ {k s : ℕ}, W.Close e → W.State e m k s d t f F I E → Hd z (W.piv (j + 1) m) (2.05 * ↑e + 31) ∧ Hd o (W.δ m) (16.1 * ↑e) ∧ … ∧ W.State e (m + 1) k (s + digits % 8) (if d < 2 then d else d - 1) h o (if d < 2 then fx_add F o else F) (if d = 0 then fx_mul J h else 0) (if d = 0 then gr_slip (gr_letter 1 0 0 0 (W.code (2 * (j + 1) + 1))) h M D W.res else 1)
  --> k : ¬(d ≠ 0 ∧ (j + 1 = 0 ∨ fx_mag o ≤ W.most))  ⊢ (long)
  simp only [if_neg j.add_one_ne_zero, mul_add_one, Nat.add_succ_sub_one, add_zero, H.succ j (by omega), ← add_assoc] at K key ⊢
  --> key : ∀ {k s : ℕ}, W.Close e → W.State e m k s d t f F I E → … ∧ Hd o (W.δ m) (16.1 * ↑e) ∧ … ∧ W.State e (m + 1) k (s + digits % 8) (if d < 2 then d else d - 1) h o (if d < 2 then fx_add F o else F) (if d = 0 then fx_mul J h else 0) (if d = 0 then gr_slip (gr_letter 1 0 0 0 (W.code (2 * j + 2 + 1))) h M D W.res else 1)
  --> ⊢ (long)
  have d0 : (if d < 2 then d else d - 1) = 0 ↔ d = 0 := by split <;> omega
  specialize ih j j.lt_add_one (m + 1) (if d < 2 then d else d - 1)
  --> ih : ∀ (t f F I E c : ℕ), j + (m + 1) + 1 = W.n → ((if d < 2 then d else d - 1) = 0 → W.run j (if d < 2 then d else d - 1) t f F I E c ≠ gr_bad) → ((if d < 2 then d else d - 1) = 0 → ∀ i < j + 1, W.Flies i) ∧ ∀ (k s : ℕ), W.Close e → W.State e (m + 1) k s (if d < 2 then d else d - 1) t f F I E → W.Result e k (s + gr_lift (j + 1) c) (if d < 2 then d else d - 1) (W.run j (if d < 2 then d else d - 1) t f F I E c)
  --> ⊢ (long)
  simp only [run, d0] at ih
  exact (ih _ _ _ _ _ _ (by omega) K).imp_right fun h _ _ C S => (if_congr d0 rfl rfl).mp (h _ _ C (key C S).2.2.2)

end Valid
end Walk

end L.Grid
end
end

section -- L.Grid.RunCode
/-! # The variables of gr_run. -/

set_option autoImplicit false
set_option maxHeartbeats 100000

noncomputable section
namespace L.Grid

class Run where
  (lv p q ptr len ex ey lo hi xa xb plan M0 Mx sg tol : ℕ)

theorem gp_dim_eq : Numerics.gp_dim = fun n => n := funext fun n => by cases n <;> simp [Numerics.gp_dim]

#unpack Numerics.gr_run Run gp_dim_eq

end L.Grid
end
end

section -- L.Grid.Sweep
/-! # The tracks, slopes and products of all lanes. -/

set_option autoImplicit false
set_option maxHeartbeats 100000

noncomputable section
namespace L.Grid
open Numerics Fx Real Finset Encl

section
variable {P T a aT b bT c cT k kT h t o i l r d B : ℕ} {aR bR cR kR tR x y X Y e f u τ s : ℝ}

theorem Nr.slope (H : Nr P T h t tR s ((1.1 * x + 4.5 * |s|) * i + 55)) (hk : Nr P T k kT kR (x + x) 2) (hm : fx_mag h ≤ a) (hi : i ≤ 2 ^ 36)
    (hx : 0 < x) : Ap P T h t tR (gr_slopeB k a i) s := by
  rw [gr_slopeB]; refine H.ball hm ?_
  --> ⊢ (1.1 * x + 4.5 * |s|) * ↑i + 55 ≤ ↑(7 * fx_umul (fx_mag k / 4 + 2 * a) i / 3 + 60)
  grw [Nat.cast_add, ← (cast_ndiv ..).1, Nat.cast_mul, ← (cast_fx_umul ..).1, Nat.cast_add, ← (cast_ndiv ..).1]
  --> ⊢ (1.1 * x + 4.5 * |s|) * ↑i + 55 ≤ ↑7 * ((↑(fx_mag k) / ↑4 - 1 + ↑(2 * a)) * ↑i / 2 ^ 60 - 1) / ↑3 - 1 + ↑60
  have h1 := abs_near (abs_symm H.head) (mag_le hm)
  --> h1 : |s| ≤ ↑a / 2 ^ 60 + ((1.1 * x + 4.5 * |s|) * ↑i + 55) / 2 ^ 59
  grw [hi] at h1
  --> h1 : |s| ≤ ↑a / 2 ^ 60 + ((1.1 * x + 4.5 * |s|) * ↑(2 ^ 36) + 55) / 2 ^ 59
  have m {x y : ℝ} (h : x ≤ y) := mul_le_mul_of_nonneg_right h i.cast_nonneg
  --> m : ∀ {x y : ℝ}, x ≤ y → x * ↑i ≤ y * ↑i
  replace hi := real_le hi
  --> hi : ↑i ≤ ↑(2 ^ 36)
  push_cast at h1 hi ⊢
  --> h1 : |s| ≤ ↑a / 2 ^ 60 + ((1.1 * x + 4.5 * |s|) * 68719476736 + 55) / 2 ^ 59;  hi : ↑i ≤ 68719476736
  --> ⊢ (1.1 * x + 4.5 * |s|) * ↑i + 55 ≤ 7 * ((↑(fx_mag k) / 4 - 1 + 2 * ↑a) * ↑i / 2 ^ 60 - 1) / 3 - 1 + 60
  linarith only [m h1, m (le_of_abs_le (abs_near (abs_symm hk.head) (mag_le le_rfl))), hi, m hx.le, m (abs_nonneg s)]

def lim (o : ℕ) : ℝ := if o = 0 then π / 2 + 0.001 else 2

theorem lim_le : lim o ≤ 2 := by unfold lim; /-> ⊢ (if o = 0 then π / 2 + 1e-3 else 2) ≤ 2 -/ split_ifs <;> linarith only [pi_lt_d2]

theorem le_lim (H : fx_mag a < gr_limit o) (K : |fv a - x| ≤ 1 / 2 ^ 59) : |x| ≤ lim o := by
  grw [abs_near (abs_symm K) (mag_le H.le), gr_limit, lim]
  --> ⊢ ↑(if o = 0 then ec_half + 2 ^ 40 else gr_bad) / 2 ^ 60 + 1 / 2 ^ 59 ≤ if o = 0 then π / 2 + 1e-3 else 2
  split_ifs <;> norm_num [ec_half, gr_bad]; /-> h✝ : o = 0  ⊢ 226375745503863561 / 144115188075855872 ≤ π / 2 + 1 / 1000 -/ linarith only [pi_gt_d4]

theorem ne_bad (h : fx_mag a < gr_bad) : a ≠ gr_bad := fun e => h.ne (by rw [e, fx_mag_eq]; /-> ⊢ (fi gr_bad).natAbs = gr_bad -/ decide +kernel)

theorem Fixed.pow (i : ℕ) : Fixed P (gr_pow i) (gp_const P (gr_powT i)) (gr_powR i) := by
  rw [gr_powT, gr_pow]; /-> ⊢ Fixed P (fx_of (gr_powR i)) (gp_const P (gp_low 1 (fx_of (gr_powR i)) (gr_powR i))) (gr_powR i) -/ exact .of (by grw [gr_powR, abs_pow, pow_le_one₀] <;> norm_num)

theorem powR_eq : gr_powR i = 1 / 2 ^ i := by rw [gr_powR, ← one_div_pow]; /-> ⊢ 0.5 ^ i = (1 / 2) ^ i -/ norm_num

theorem Ap.back {H K B : ℕ → ℕ} {R : ℕ → ℝ} (A : Ap P T (H (k * a + l)) (K (k * a + l)) (R (k * a + l)) (B k) x) (hl : l < a)
    (hb : b = d * a) (hr : r = k + d ∧ 0 < d := by omega) : letI i := r * a + l
    Ap P T (if i - b < i then H (i - b) else 0) (if i - b < i then K (i - b) else 0) (if i - b < i then R (i - b) else 0)
      (if r - d < r then B (r - d) else 0) x := by
  have : 0 < b := hb ▸ Nat.mul_pos hr.2 (by omega)
  simpa only [hr.1, add_mul, ← hb, add_right_comm _ b, Nat.add_sub_cancel, lt_add_iff_pos_right, this, hr.2, if_true] using A

def Nodes (e len : ℕ) : Prop := ∀ k < ev_deg e, let ν := ev_node e k
  ν < nd_count ∧ nd_pin ν = ev_pin e ∧ nd_len ν % 2 = 1 ∧ nd_len ν ≤ len

structure Input (p q ptr len ex ey M0 M : ℕ) : Prop where
  F : ZNum_facts
  gauss : GaussNum_facts
  sizes : p ≤ q ∧ q < 2 ∧ (len + p + q) % 2 = 1 ∧ 3 ≤ len + p + q ∧ 0 < M0 ∧ 0 < M ∧ M ≤ 80
  shape : Shape p (wordOf ct_let ptr len)
  nodes : (q = 1 → Nodes ex len) ∧ (p = 1 → Nodes ey len)
end

namespace Run
variable [Run] {i j k l r a b c d e g : ℕ} {x y : ℝ}

structure Good : Prop extends Input p q ptr len ex ey M0 Mx where
  bounds : ToB (Mx - 1) < 2 ^ 63 ∧ ZeB 0 < 2 ^ 63
  err_le : err ≤ 2 ^ 36
  need_le : need ≤ 80
  missed_le : missed ≤ 2 ^ 36
  reach_le : reach ≤ 2 ^ 30
  span_le : span ≤ ub_one
  zm_le : n ≠ 0 → ub_ceil (zm + 30 * 2 ^ 16) ≤ 3 * 2 ^ 28
  pins : gr_wrong q ex + gr_wrong p ey = 0
  limits : fx_mag (gr_end q ex xa 0) < gr_limit q ∧ fx_mag (gr_end q ex xb 1) < gr_limit q

def side (i : ℕ) : ℝ := gr_long (En i) (EnT i)

@[simps w p q n] def lane (l : ℕ) : Lane :=
  ⟨wordOf ct_let ptr len, p, q, n, pt p My (l / Mx) (side (l % Mx)) (side (Mx + l % Mx)), point q ex xa xb Mx (l % Mx)⟩

def sl (l r : ℕ) : ℝ := if r < n1 then (lane l).σ r else (lane l).rev.σ (r - n1)

def At (l : ℕ) (H K : ℕ → ℕ) (R : ℕ → ℝ) (B : ℕ → ℕ) (r : ℕ) (x : ℝ) : Prop := Ap P T (H (r * L + l)) (K (r * L + l)) (R (r * L + l)) (B r) x

def Pro (l r : ℕ) (x : ℝ) : Prop := At l Pr PrT PrR PrB r (x * 2 ^ shift r)

theorem tiers : Tiers P T := ⟨P_, T_.trans_le (min_le_right ..)⟩

theorem P_le : P ≤ T := P_.trans_le (min_le_left ..)

theorem le_rowMax {F : ℕ → ℕ} (f : ℕ → ℕ → ℕ) (hl : l < L) (H : ∀ i, letI g k := f (i / L4) (min (4 * (i % L4) + k) (L - 1))
    F i = max (if i % L4 = 0 then 0 else if i - 1 < i then F (i - 1) else 0) (max (max (g 0) (g 1)) (max (g 2) (g 3)))) :
    f r l ≤ F (r * L4 + (L4 - 1)) := by
  have := L4_
  --> this : L4 = (L + 3) / 4
  suffices k : ∀ k, l / 4 ≤ k → k < L4 → f r l ≤ F (r * L4 + k) from k _ (by omega) (by omega)
  --> ⊢ ∀ (k : ℕ), l / 4 ≤ k → k < L4 → f r l ≤ F (r * L4 + k)
  refine Nat.le_induction (fun h => ?_) fun k _ ih h => ?_ <;> rw [H] <;> simp only [lane_div h, le_max_iff]
  --> h : l / 4 < L4
  --> ⊢ (f r l ≤ if l / 4 = 0 then 0 else if r * L4 + l / 4 - 1 < r * L4 + l / 4 then F (r * L4 + l / 4 - 1) else 0) ∨ (f r l ≤ f r (min (4 * (l / 4) + 0) (L - 1)) ∨ f r l ≤ f r (min (4 * (l / 4) + 1) (L - 1))) ∨ f r l ≤ f r (min (4 * (l / 4) + 2) (L - 1)) ∨ f r l ≤ f r (min (4 * (l / 4) + 3) (L - 1))
  · have (k : ℕ) (e : l % 4 = k) : f r l ≤ f r (min (4 * (l / 4) + k) (L - 1)) := le_of_eq (congrArg _ (by omega))
    exact .inr (.imp (.imp (this 0) (this 1)) (.imp (this 2) (this 3)) (by omega))
  --> k : ℕ;  x✝ : l / 4 ≤ k;  ih : k < L4 → f r l ≤ F (r * L4 + k);  h : k + 1 < L4
  --> ⊢ (f r l ≤ if k + 1 = 0 then 0 else if r * L4 + (k + 1) - 1 < r * L4 + (k + 1) then F (r * L4 + (k + 1) - 1) else 0) ∨ (f r l ≤ f r (min (4 * (k + 1) + 0) (L - 1)) ∨ f r l ≤ f r (min (4 * (k + 1) + 1) (L - 1))) ∨ f r l ≤ f r (min (4 * (k + 1) + 2) (L - 1)) ∨ f r l ≤ f r (min (4 * (k + 1) + 3) (L - 1))
  · exact .inl (by simpa using ih (by omega))

def guess (l i : ℕ) : ℕ := letI f i := fx_add (F (i / 2 * L + l)) (ec_dir (ct_let (ptr + i)))
  if i = 0 then Ys l else if len < i then Xs (l % Mx) else if i % 2 = 1 then F (i / 2 * L + l)
  else gr_mid (ec_dir (ct_let (ptr + i))) (f (i - 1)) (if i = len then Xs (l % Mx) else f (i + 1))

@[simps toLane ptr res most U V] def way (l m : ℕ) : Walk := ⟨lane l, ptr, slack, m, fun j => if j = 0 then Ys l else if j < n then F ((j - 1) * L + l) else 0, guess l⟩

theorem fast (h : slow = 0) : (p = 0 ∧ T = 0 ∧ P = 0) ∧ (n ≤ 18 ∧ factor < 2 ^ 62) ∧ ∀ l < L, fx_mag (Fa l) ≤ peak ∧ Fa l ≠ gr_bad := by
  have k : peak < gr_bad := by simpa [slow_] using h
  have c := (ite_ne_left_iff.1 (peak_ ▸ k.ne)).1
  --> c : ¬(hope = 0 ∨ p ≠ 0 ∨ 18 < n ∨ 2 ^ 62 ≤ factor)
  have e := peak_.trans (if_neg c)
  --> e : peak = FaM (0 * L4 + (L4 - 1))
  simp only [not_or, not_not, not_lt, not_le] at c
  --> c : ¬hope = 0 ∧ p = 0 ∧ n ≤ 18 ∧ factor < 2 ^ 62
  exact ⟨by simp [c, P_, T_, h], c.2.2, fun l hl => have := e ▸ le_rowMax (r := 0) (fun _ l => fx_mag (Fa l)) hl FaM_; ⟨this, ne_bad (this.trans_lt k)⟩⟩

theorem Pro.product (ha : Pro l a x) (hb : Pro l b y) : Ap P T (product a b l) (productT a b l) (productR a b l) (productB a b) (x * y) := by
  rw [product_, productT_, productR_, productB_]; exact ((ha.mul hb).mul (Fixed.pow _).ap).cast (by rw [powR_eq]; /-> ⊢ x * 2 ^ shift a * (y * 2 ^ shift b) * (1 / 2 ^ (shift a + shift b)) = x * y -/ field)

theorem K_nr (i : ℕ) (hi : ¬(i = 0 ∨ len < i)) :
    Nr P T (K i) (KT i) (KR i) (gr_letterR (i + p) (code (i - 1)) (code i) (code (i + 1)) (code i)) (if (i + p) % 2 = 1 then 2 else 3) := by
  simp only [K_, KT_, KR_, if_neg hi, Nr.letter]

namespace Good
variable (G : Good)
include G

theorem idx : len + 1 = 2 * n + p + q ∧ p ≤ q ∧ q < 2 ∧ 2 ≤ n + p + q ∧ n1 = n + 1 := by have := G.sizes; have := n_; have := n1_; /-> this✝¹ : p ≤ q ∧ q < 2 ∧ (len + p + q) % 2 = 1 ∧ 3 ≤ len + p + q ∧ 0 < M0 ∧ 0 < Mx ∧ Mx ≤ 80;  this✝ : n = (len + 1 - p - q) / 2;  this : n1 = n + 1 -/ omega

theorem orders : 0 < Mx ∧ Mx ≤ 80 ∧ My ≤ 80 ∧ 0 < My ∧ p < 2 ∧ q < 2 := by
  have := G.sizes; rw [My_]; /-> this : p ≤ q ∧ q < 2 ∧ (len + p + q) % 2 = 1 ∧ 3 ≤ len + p + q ∧ 0 < M0 ∧ 0 < Mx ∧ Mx ≤ 80  ⊢ 0 < Mx ∧ Mx ≤ 80 ∧ min (max (if p = 0 then pick else M0) 1) 80 ≤ 80 ∧ 0 < min (max (if p = 0 then pick else M0) 1) 80 ∧ p < 2 ∧ q < 2 -/ omega

theorem ok (l : ℕ) : (lane l).OK := ⟨G.shape, by have := G.idx; simp; /-> this : len + 1 = 2 * n + p + q ∧ p ≤ q ∧ q < 2 ∧ 2 ≤ n + p + q ∧ n1 = n + 1  ⊢ len + 1 = 2 * n + p + q ∧ p ≤ 1 ∧ q ≤ 1 ∧ 2 ≤ n + p + q -/ omega⟩

theorem column (hb : b < Mx) : (∀ i, i = b ∨ i = Mx + b → fx_mag (En i) < gr_limit p ∧ fx_mag (EnT i) < gr_bad) ∧
    (if p = 0 then ev_order plan (rate b) ub_one else M0) ≤ need := by
  have h := le_most Need_ need_ hb
  --> h : (if gr_limit p ≤ max (fx_mag (En b)) (fx_mag (En (Mx + b))) ∨ gr_bad ≤ max (fx_mag (EnT b)) (fx_mag (EnT (Mx + b))) then 100 else if p = 0 then ev_order plan (rate b) ub_one else M0) ≤ need
  have := G.need_le
  --> this : need ≤ 80
  split at h
  --> h✝ : gr_limit p ≤ max (fx_mag (En b)) (fx_mag (En (Mx + b))) ∨ gr_bad ≤ max (fx_mag (EnT b)) (fx_mag (EnT (Mx + b)))
  --> h : 100 ≤ need
  · omega
  --> h✝ : ¬(gr_limit p ≤ max (fx_mag (En b)) (fx_mag (En (Mx + b))) ∨ gr_bad ≤ max (fx_mag (EnT b)) (fx_mag (EnT (Mx + b))))
  --> h : (if p = 0 then ev_order plan (rate b) ub_one else M0) ≤ need
  exact ⟨by rintro _ (rfl | rfl) <;> omega, h⟩

theorem sides (hb : b < Mx) (hi : i = b ∨ i = Mx + b) : Fixed P (En i) (gp_const P (fx_divn (EnT i) 256)) (side i) ∧ |side i| ≤ lim p := by
  obtain ⟨h1, h2⟩ := (G.column hb).1 i hi
  --> h1 : fx_mag (En i) < gr_limit p;  h2 : fx_mag (EnT i) < gr_bad
  have : |fv (En i) - side i| ≤ 1 / 2 ^ 59 := by rw [side, gr_long]; /-> ⊢ |fv (En i) - (fv (En i) + fv (EnT i) / ↑(2 ^ 60))| ≤ 1 / 2 ^ 59 -/ absl [mag_pow (n := 61) (h2.le.trans (by decide))]
  exact ⟨.long ⟨this, by simp [side]⟩, le_lim h1 this⟩

theorem ends : |gr_endR q ex xa 0| ≤ lim q ∧ |gr_endR q ex xb 1| ≤ lim q :=
  G.limits.imp (le_lim · ((end_spec ..).1.trans (by norm_num))) (le_lim · ((end_spec ..).1.trans (by norm_num)))

theorem isPoint (hb : b < Mx) : Point q ex xa xb Mx b := ⟨by have := G.orders; omega, G.ends.imp (·.trans lim_le) (·.trans lim_le)⟩

theorem places (hl : l < L) : (q < 2 ∧ l % Mx < Mx ∧ Mx ≤ 80) ∧ p < 2 ∧ l / Mx < My ∧ My ≤ 80 := by
  have h := G.orders
  --> h : 0 < Mx ∧ Mx ≤ 80 ∧ My ≤ 80 ∧ 0 < My ∧ p < 2 ∧ q < 2
  have := l.mod_lt h.1
  --> this : l % Mx < Mx
  have := (Nat.div_lt_iff_lt_mul h.1).2 (L_ ▸ hl)
  --> this : l / Mx < My
  tauto

variable (hl : l < L)
include hl

theorem solves : Solves len (eqn p (fun i => ec_dirR (code i)) code) (lane l).v ∧ Nr P T (Ys l) (YsT l) (YsR l) ((lane l).v 0) 19 ∧
    Nr P T (Xs (l % Mx)) (XsT (l % Mx)) (XsR (l % Mx)) ((lane l).v (len + 1)) 19 := by
  obtain ⟨⟨-, hx, -⟩, hy⟩ := G.places hl
  --> hy : p < 2 ∧ l / Mx < My ∧ My ≤ 80;  hx : l % Mx < Mx
  obtain ⟨h1, h2, h3⟩ := (G.ok l).1.trk_spec (lane l).y (lane l).x
  --> h1 : IsTrack (lane l).w (trk (lane l).w (lane l).y (lane l).x)
  --> h2 : trk (lane l).w (lane l).y (lane l).x 0 = (lane l).y
  --> h3 : ∀ (i : ℕ), List.length (lane l).w < i → trk (lane l).w (lane l).y (lane l).x i = (lane l).x
  refine ⟨fun i hi => ?_, ?_, ?_⟩
  --> i : ℕ;  hi : i < len
  --> ⊢ (lane l).v (i + 1) = eqn p (fun i => ec_dirR (code i)) code (i + 1) ((lane l).v i) ((lane l).v (i + 2))
  · rw [Lane.v, h1 i (by simpa), lane_w, map_wordOf G.shape (i + 1)]
    --> ⊢ eqn p (fun i => ec_dirR (ct_let (ptr + i))) (fun i => ct_let (ptr + i)) (i + 1) (trk (wordOf ct_let ptr len) (lane l).y (lane l).x i) (trk (wordOf ct_let ptr len) (lane l).y (lane l).x (i + 2)) = eqn p (fun i => ec_dirR (code i)) code (i + 1) (trk (wordOf ct_let ptr len) (lane l).y (lane l).x i) (trk (wordOf ct_let ptr len) (lane l).y (lane l).x (i + 2))
    simp only [eqn, code_, gr_code, if_pos (And.intro i.add_one_pos (Nat.add_one_le_of_lt hi))]
  --> ⊢ Nr P T (Ys l) (YsT l) (YsR l) ((lane l).v 0) 19
  · have a := G.sides hx (.inl rfl)
    --> a : Fixed P (En (l % Mx)) (gp_const P (fx_divn (EnT (l % Mx)) 256)) (side (l % Mx)) ∧ |side (l % Mx)| ≤ lim p
    have b := G.sides hx (.inr rfl)
    --> b : Fixed P (En (Mx + l % Mx)) (gp_const P (fx_divn (EnT (Mx + l % Mx)) 256)) (side (Mx + l % Mx)) ∧ |side (Mx + l % Mx)| ≤ lim p
    rw [Lane.v, h2, Ys_, YsT_, YsR_]; exact a.1.between b.1 hy (a.2.trans lim_le) (b.2.trans lim_le)
  --> ⊢ Nr P T (Xs (l % Mx)) (XsT (l % Mx)) (XsR (l % Mx)) ((lane l).v (len + 1)) 19
  · rw [Lane.v, h3 _ (by simp), Xs_, XsT_, XsR_]; /-> ⊢ Nr P T (gr_point q ex xa xb Mx (l % Mx)) (gr_pointT P q ex xa xb Mx (l % Mx)) (gr_pointR q ex xa xb Mx (l % Mx)) (lane l).x 19 -/ exact (G.isPoint hx).nr

theorem walk_spec (hs : slow = 0) (d m : ℕ) (h : d = 0 → m = most) :
    (d = 0 → ∀ i < n, (way l m).Flies i) ∧ ((way l m).Close err → (way l m).Result err (d - 1) lift d (walk d m l)) := by
  obtain ⟨⟨hp, -⟩, ⟨hn, -⟩, k⟩ := fast hs
  --> hp : p = 0;  k : ∀ l < L, fx_mag (Fa l) ≤ peak ∧ Fa l ≠ gr_bad;  hn : n ≤ 18
  replace k := (k l hl).2
  --> k : Fa l ≠ gr_bad
  obtain ⟨j, e, hq⟩ : ∃ j, n = j + 1 ∧ len = 2 * j + 1 + q ∧ q < 2 := ⟨n - 1, by have := G.idx; /-> this : len + 1 = 2 * n + p + q ∧ p ≤ q ∧ q < 2 ∧ 2 ≤ n + p + q ∧ n1 = n + 1  ⊢ n = n - 1 + 1 ∧ len = 2 * (n - 1) + 1 + q ∧ q < 2 -/ omega⟩
  have H : (way l m).Valid := ⟨G.ok l, ⟨hp, by simp [e], hn⟩, fun j (h : _ < n) => nth_wordOf (by omega) (by omega), rfl,
    fun j (h : _ < n) => by simp (disch := omega) [guess, if_pos, if_neg, Walk.code, add_assoc, Nat.mul_add_div]⟩
  have := H.run_spec (e := err) j 0 d 0 0 0 (2 ^ 60) 0 digits e.symm
  --> this : (d = 0 → (way l m).run j d 0 0 0 (2 ^ 60) 0 digits ≠ gr_bad) → (d = 0 → ∀ i < j + 1, (way l m).Flies i) ∧ ∀ (k s : ℕ), (way l m).Close err → (way l m).State err 0 k s d 0 0 0 (2 ^ 60) 0 → (way l m).Result err k (s + gr_lift (j + 1) digits) d ((way l m).run j d 0 0 0 (2 ^ 60) 0 digits)
  rw [show Walk.run _ _ _ _ _ _ _ _ _ = walk d m l by
    simp [walk_, Walk.run, Walk.yn, Walk.code, guess, e, hq.1, mul_add, add_assoc, Nat.mul_add_div]; obtain h | h : q = 0 ∨ q = 1 := by { omega }; all_goals simp [h],
    ← e, ← lift_] at this
  --> this : (d = 0 → walk d m l ≠ gr_bad) → (d = 0 → ∀ i < n, (way l m).Flies i) ∧ ∀ (k s : ℕ), (way l m).Close err → … → (way l m).Result err k (s + lift) d (walk d m l)
  refine (this fun e => ?_).imp_right fun h C => zero_add lift ▸ h _ 0 C ?_
  --> e : d = 0  ⊢ walk d m l ≠ gr_bad
  · rw [Fa_] at k; rw [h e, e]; /-> k : (if (if l - 1 < l then Fa (l - 1) else 0) = gr_bad then gr_bad else walk 0 most l) ≠ gr_bad  ⊢ walk 0 most l ≠ gr_bad -/ exact (ite_ne_left_iff.1 k).2.symm
  --> h : ∀ (k s : ℕ), (way l m).Close err → (way l m).State err 0 k s d 0 0 0 (2 ^ 60) 0 → (way l m).Result err k (s + lift) d (walk d m l)
  --> C : (way l m).Close err  ⊢ (way l m).State err 0 (d - 1) 0 d 0 0 0 (2 ^ 60) 0
  constructor <;> simp +contextual [Hd, Lane.σ, Lane.s, Lane.α]; /-> ⊢ 0 ≤ (2.7 * ↑err + 55) / 2 ^ 59 -/ positivity

theorem guess_near (hs : slow = 0) (hi : i ≤ len + 1) : err = 200 + 12 * slack ∧ Hd (guess l i) (dev p (fun i => ec_dirR (code i)) (lane l).v i) err := by
  obtain ⟨hp, hT, -⟩ := (fast hs).1
  --> hp : p = 0;  hT : T = 0
  have e : err = 200 + 12 * slack ∧ slack ≤ 2 ^ 36 := by have := G.err_le; simp [err_, res_, hs, fine_, pair_, hT] at this ⊢; /-> this : 200 + 12 * min slack 1099511627776 ≤ 68719476736  ⊢ slack ≤ 1099511627776 ∧ slack ≤ 68719476736 -/ omega
  obtain ⟨h1, h2, h3⟩ := G.solves hl
  --> h1 : Solves len (eqn p (fun i => ec_dirR (code i)) code) (lane l).v
  --> h2 : Nr P T (Ys l) (YsT l) (YsR l) ((lane l).v 0) 19
  --> h3 : Nr P T (Xs (l % Mx)) (XsT (l % Mx)) (XsR (l % Mx)) ((lane l).v (len + 1)) 19
  refine ⟨e.1, (chain_real (U := fun i => fv (guess l i)) (ρ := slack * eps 0) h1 (by simp [code_, gr_code, ec_dirR])
    ⟨(eps_pos 0).le, by rw [eps_zero]; positivity, by rw [eps_zero]; grw [e.2]; norm_num⟩ ?_ (fun i hi => ?_) hi).trans_eq (by push_cast [e.1, eps_zero]; /-> ⊢ 200 * (1 / 2 ^ 59) + 12 * (↑slack * (1 / 2 ^ 59)) = (200 + 12 * ↑slack) / 2 ^ 59 -/ ring)⟩
  --> ⊢ |fv (guess l 0) - (lane l).v 0| ≤ ↑slack * eps 0 + 20 * eps 0 ∧ |fv (guess l (len + 1)) - (lane l).v (len + 1)| ≤ ↑slack * eps 0 + 20 * eps 0
  all_goals have s := slack.cast_nonneg (α := ℝ)
  --> s : 0 ≤ ↑slack
  · simp (disch := omega) only [guess, if_pos, if_neg, if_true, eps_zero]; /-> ⊢ |fv (Ys l) - (lane l).v 0| ≤ ↑slack * (1 / 2 ^ 59) + 20 * (1 / 2 ^ 59) ∧ |fv (Xs (l % Mx)) - (lane l).v (len + 1)| ≤ ↑slack * (1 / 2 ^ 59) + 20 * (1 / 2 ^ 59) -/ absl [h2.head, h3.head, s]
  --> hi✝ : i✝ ≤ len + 1;  hi : i < len;  s : 0 ≤ ↑slack
  --> ⊢ if (i + 1 + p) % 2 = 1 then |fv (guess l (i + 1))| ≤ 1 ∧ |ec_gR (code (i + 1)) * (sin (fv (guess l i)) + sin (fv (guess l (i + 2)))) - sin (fv (guess l (i + 1)))| ≤ ↑slack * eps 0 + 20 * eps 0 else |ec_dirR (code (i + 1)) + (fv (guess l i) + ec_dirR (code i) + (fv (guess l (i + 2)) + ec_dirR (code (i + 2)))) / 2 - fv (guess l (i + 1))| ≤ ↑slack * eps 0 / 2 + 4 * eps 0
  rw [hp]; split
  --> h✝ : (i + 1 + 0) % 2 = 1
  --> ⊢ |fv (guess l (i + 1))| ≤ 1 ∧ |ec_gR (code (i + 1)) * (sin (fv (guess l i)) + sin (fv (guess l (i + 2)))) - sin (fv (guess l (i + 1)))| ≤ ↑slack * eps 0 + 20 * eps 0
  · obtain ⟨j, rfl, h⟩ : ∃ j, i = 2 * j ∧ j < n := ⟨i / 2, by have := G.idx; /-> this : len + 1 = 2 * n + p + q ∧ p ≤ q ∧ q < 2 ∧ 2 ≤ n + p + q ∧ n1 = n + 1  ⊢ i = 2 * (i / 2) ∧ i / 2 < n -/ omega⟩
    --> ⊢ |fv (guess l (2 * j + 1))| ≤ 1 ∧ |ec_gR (code (2 * j + 1)) * (sin (fv (guess l (2 * j))) + sin (fv (guess l (2 * j + 2)))) - sin (fv (guess l (2 * j + 1)))| ≤ ↑slack * eps 0 + 20 * eps 0
    obtain ⟨h1, h2⟩ := (G.walk_spec hl hs 0 _ fun _ => rfl).1 rfl j h
    --> h1 : gp_top 0 ((way l most).V (2 * j + 1)) 0 ≤ 2 ^ 60
    --> h2 : gp_size 0 (gr_flight (gr_letter 1 0 0 0 ((way l most).code (2 * j + 1))) (gp_sin ((way l most).V (2 * j))) (gp_sin ((way l most).V (2 * j + 1))) (gp_sin ((way l most).V (2 * j + 2)))) 0 ≤ (way l most).res
    have s a : |val 0 (gp_sin a) 0 0 - sin (fv a)| ≤ 8 * eps 0 := by rw [val_zero, gp_sin_eq, eps_zero]; /-> ⊢ |fv (fx_sin a) - sin (fv a)| ≤ 8 * (1 / 2 ^ 59) -/ absl [fv_sin a]
    have k := @Nr.letter 0 0 1 0 0 0 (ct_let (ptr + (2 * j + 1))) 0 .zero
    --> k : |val 0 (gr_letter 1 0 0 0 (ct_let (ptr + (2 * j + 1)))) (gr_letterT 0 1 0 0 0 (ct_let (ptr + (2 * j + 1)))) (gr_letterR 1 0 0 0 (ct_let (ptr + (2 * j + 1)))) - gr_letterR 1 0 0 0 (ct_let (ptr + (2 * j + 1)))| ≤ (if 1 % 2 = 1 then 2 else 3) * eps 0
    simp only [gr_letterR, if_true] at k
    --> k : |val 0 … … (ec_gR (ct_let (ptr + (2 * j + 1))) + ec_gR (ct_let (ptr + (2 * j + 1)))) - (ec_gR (ct_let (ptr + (2 * j + 1))) + ec_gR (ct_let (ptr + (2 * j + 1))))| ≤ 2 * eps 0
    rw [code_, gr_code, if_pos (by omega)]
    --> ⊢ |fv (guess l (2 * j + 1))| ≤ 1 ∧ |ec_gR (ct_let (ptr + (2 * j + 1))) * … - sin (fv (guess l (2 * j + 1)))| ≤ ↑slack * eps 0 + 20 * eps 0
    exact ⟨(mag_pow h1).trans (by norm_num), (@View.zero 0 0).flight k (s _) (s _) (s _) (size_zero ▸ h2) (e.2.trans_lt (by decide))⟩
  --> h✝ : ¬(i + 1 + 0) % 2 = 1
  --> ⊢ |ec_dirR (code (i + 1)) + (fv (guess l i) + ec_dirR (code i) + (fv (guess l (i + 2)) + ec_dirR (code (i + 2)))) / 2 - fv (guess l (i + 1))| ≤ ↑slack * eps 0 / 2 + 4 * eps 0
  have m k a : |fv (fx_add k (fx_divn a 2)) - (fv k + fv a / (2 : ℕ))| ≤ 1 / 2 ^ 60 := by rw [fv_add, add_sub_add_left_eq_sub]; /-> ⊢ |fv (fx_divn a 2) - fv a / ↑2| ≤ 1 / 2 ^ 60 -/ exact fv_divn ..
  have d i := dir_spec (ct_let (ptr + i))
  --> d : ∀ (i : ℕ), |fv (ec_dir (ct_let (ptr + i))) - ec_dirR (ct_let (ptr + i))| ≤ 0.5 / 2 ^ 60
  by_cases h : i + 1 = len <;> simp (disch := omega) only [guess, code_, gr_code, gr_mid, if_pos, if_neg, Nat.add_sub_cancel, show ec_dirR 1 = 0 by simp [ec_dirR]]
  --> h : i + 1 = len
  --> ⊢ |ec_dirR (ct_let (ptr + (i + 1))) + (fv (F (i / 2 * L + l)) + ec_dirR (ct_let (ptr + i)) + (fv (Xs (l % Mx)) + 0)) / 2 - fv (fx_add (ec_dir (ct_let (ptr + (i + 1)))) (fx_divn (fx_add (fx_add (F (i / 2 * L + l)) (ec_dir (ct_let (ptr + i)))) (Xs (l % Mx))) 2))| ≤ ↑slack * eps 0 / 2 + 4 * eps 0
  all_goals refine (abs_trans (X := 1 / 2 ^ 59) ?_ (abs_symm (m ..))).trans (by rw [eps_zero]; linarith only [s]); push_cast [fv_add]; absl [d i, d (i + 1), d (i + 2)]

theorem close (hs : slow = 0) (m : ℕ) : (way l m).Close err := ⟨⟨(G.guess_near hl hs le_rfl).1, G.err_le⟩, fun i (h : i ≤ 2 * n) => by
  --> ⊢ Hd ((way l m).V i) (dev 0 (fun i => ec_dirR ((way l m).code i)) (way l m).v i) ↑err
  have := G.idx; have hp := (fast hs).1.1
  --> this : len + 1 = 2 * n + p + q ∧ p ≤ q ∧ q < 2 ∧ 2 ≤ n + p + q ∧ n1 = n + 1;  hp : p = 0
  refine (G.guess_near hl hs (by omega)).2.cast (congrArg (_ - ·) (ite_congr (by rw [hp]) (fun _ => congrArg ec_dirR ?_) fun _ => rfl))
  --> x✝ : (i + 0) % 2 = 1  ⊢ code i = (way l m).code i
  rw [code_, gr_code, if_pos (by omega)]; /-> ⊢ ct_let (ptr + i) = (way l m).code i -/ rfl⟩

section
variable (hs : ¬slow = 0)
include hs

theorem V_nr (i : ℕ) (hi : i ≤ len + 1 := by omega) :
    Nr P T (V (i * L + l)) (VT (i * L + l)) (VR (i * L + l)) (dev p (fun i => ec_dirR (code i)) (lane l).v i) err := by
  obtain ⟨h1, h2, h3⟩ := G.solves hl
  --> h1 : Solves len (eqn p (fun i => ec_dirR (code i)) code) (lane l).v
  --> h2 : Nr P T (Ys l) (YsT l) (YsR l) ((lane l).v 0) 19
  --> h3 : Nr P T (Xs (l % Mx)) (XsT (l % Mx)) (XsR (l % Mx)) ((lane l).v (len + 1)) 19
  have e := res_.trans (if_neg hs)
  --> e : res = if slow * ((len + 1) * L) = 0 then 0 else Res (slow * ((len + 1) * L) - 1)
  rw [slow_.trans (if_neg (ite_ne_left_iff.1 (slow_ ▸ hs)).1), one_mul] at e
  --> e : res = if (len + 1) * L = 0 then 0 else Res ((len + 1) * L - 1)
  refine chain P T len p L l _ code code K KT Ys YsT (fun l => Xs (l % Mx)) (fun l => XsT (l % Mx)) V VT S ST KR YsR (fun l => XsR (l % Mx)) VR SR
    h1 (by simp [code_, gr_code]) hl h2 h3 K_nr (fun i => ⟨S_ i, by rw [ST_, Bs_, C_], SR_ i⟩) err_ G.err_le (fun Q v i hi => ?_) hi
  --> hi✝ : i✝ ≤ len + 1;  Q : ℕ;  v : View P T Q;  hi : i < (len + 1) * L  ⊢ (long)
  obtain ⟨rfl, k⟩ | ⟨rfl, k', k⟩ | ⟨rfl, k⟩ := v.most hi Res_ Fine_ e fine_ pair_ T_
  --> k : (if i / L = 0 then pinH i else if (i / L + p) % 2 = 1 then if gp_top 0 (V i) 0 ≤ 2 ^ 60 then gp_size 0 (gr_flight (K (i / L)) (S (i - L)) (S i) (S (i + L))) 0 else 2 ^ 60 else gp_size 0 (gr_turn (K (i / L)) (V (i - L)) (V i) (V (i + L))) 0) ≤ max res fine
  --> v : View P T 0  ⊢ (long)
  · simpa only [size_zero, top_zero, pinH_] using k
  --> v : View P T P;  k' : P ≠ 3
  --> k : (if i / L = 0 then pinP i else if (i / L + p) % 2 = 1 then flyP i (i / L) else turnP i (i / L)) ≤ max res fine
  --> ⊢ (long)
  · simpa only [size, top, if_neg k', pinP_, flyP_, turnP_] using k
  --> k : (if i / L = 0 then pinA i else if (i / L + p) % 2 = 1 then flyA i (i / L) else turnA i (i / L)) ≤ max res fine
  --> v : View P T 3  ⊢ (long)
  · simpa only [size, top, if_true, pinA_, flyA_, turnA_] using k

theorem C_nr (i : ℕ) (hi : i ≤ len + 1 := by omega) :
    Nr P T (C (i * L + l)) (CT (i * L + l)) (CR (i * L + l)) (cos (dev p (fun i => ec_dirR (code i)) (lane l).v i)) (err + 8) := by
  rw [CT_, CR_, C_, S_, gp_sin_eq, gp_cos_eq]; /-> ⊢ Nr P T (fx_cos (V (i * L + l))) (gp_trigT P 1 (V (i * L + l)) (VT (i * L + l)) (fx_cos (V (i * L + l))) (fx_neg (fx_sin (V (i * L + l)))) (gp_base P 1 (V (i * L + l)) (fx_cos (V (i * L + l))))) (gp_trig 1 (VR (i * L + l))) … (↑err + 8) -/ exact (G.V_nr hl hs i).cos

theorem C_turn (i : ℕ) (hi : i ≤ len + 1 ∧ (i + p) % 2 ≠ 1 := by omega) :
    Nr P T (C (i * L + l)) (CT (i * L + l)) (CR (i * L + l)) (cos ((lane l).v i)) (err + 8) :=
  (G.C_nr hl hs i).cast (by rw [dev, if_neg hi.2, sub_zero])

theorem Sl_ap (r : ℕ) (hr : r < 2 * n1 := by omega) :
    Nr P T (Sl (r * L + l)) (SlT (r * L + l)) (SlR (r * L + l)) (sl l r) (2.7 * err + 55) ∧ At l Sl SlT SlR SlB r (sl l r) := by
  have := G.idx
  --> this : len + 1 = 2 * n + p + q ∧ p ≤ q ∧ q < 2 ∧ 2 ≤ n + p + q ∧ n1 = n + 1
  induction r using Nat.strong_induction_on with | _ r ih
  --> ih : ∀ m < r, m < 2 * n1 → Nr P T (Sl (m * L + l)) (SlT (m * L + l)) (SlR (m * L + l)) (sl l m) (2.7 * ↑err + 55) ∧ At l Sl SlT SlR SlB m (sl l m)
  rw [At, SlT_, Sl_, SlR_, SlB_]
  simp only [lane_div hl]
  by_cases h : r = 0 ∨ r = n1
  --> h : r = 0 ∨ r = n1  ⊢ (long)
  · simp only [if_pos h, show sl l r = 0 by obtain rfl | rfl := h <;> simp [sl, Lane.σ, Lane.s]]
    --> ⊢ Nr P T 0 0 0 0 (2.7 * ↑err + 55) ∧ Ap P T 0 0 0 0 0
    exact ⟨Nr.zero.mono (by positivity), .zero rfl⟩
  --> h : ¬(r = 0 ∨ r = n1)  ⊢ (long)
  have m := le_rowMax (r := r) (fun r l => fx_mag (Sl (r * L + l))) hl SlM_
  --> m : fx_mag (Sl (r * L + l)) ≤ SlM (r * L4 + (L4 - 1))  ⊢ (long)
  rw [Sl_] at m
  obtain _ | r := r
  --> ih : ∀ m < 0, m < 2 * n1 → Nr P T (Sl (m * L + l)) (SlT (m * L + l)) (SlR (m * L + l)) (sl l m) (2.7 * ↑err + 55) ∧ At l Sl SlT SlR SlB m (sl l m)
  --> hr : 0 < 2 * n1;  h : ¬(0 = 0 ∨ 0 = n1)  ⊢ (long)
  · omega
  --> ih : ∀ m < r + 1, …;  hr : r + 1 < 2 * n1;  h : ¬(r + 1 = 0 ∨ r + 1 = n1)  ⊢ (long)
  obtain ⟨a, e, ha, H⟩ : ∃ a, 2 * (if r + 1 < n1 then n1 - (r + 1) else r + 1 - n1) + p - 1 = a + 1 ∧ (a < len ∧ (a + 1 + p) % 2 = 1) ∧
      Slope (nth (lane l).w (a + 1)) ((lane l).v (if r + 1 < n1 then a else a + 2)) ((lane l).v (a + 1))
        ((lane l).v (if r + 1 < n1 then a + 2 else a)) (sl l r) (sl l (r + 1)) := by
    clear m; by_cases k : r + 1 < n1 <;> simp (disch := omega) only [sl, if_pos, if_neg]
    --> k : r + 1 < n1
    --> ⊢ ∃ a, 2 * (n1 - (r + 1)) + p - 1 = a + 1 ∧ (a < len ∧ (a + 1 + p) % 2 = 1) ∧ Slope (nth (lane l).w (a + 1)) ((lane l).v a) ((lane l).v (a + 1)) ((lane l).v (a + 2)) ((lane l).σ r) ((lane l).σ (r + 1))
    · exact ⟨2 * (n - r - 1) + p, by omega, by omega, (G.ok l).slope _ r (by rw [lane_n]; /-> ⊢ n - r - 1 + r + 1 = n -/ omega)⟩
    --> k : ¬r + 1 < n1
    --> ⊢ ∃ a, 2 * (r + 1 - n1) + p - 1 = a + 1 ∧ (a < len ∧ (a + 1 + p) % 2 = 1) ∧ Slope (nth (lane l).w (a + 1)) ((lane l).v (a + 2)) ((lane l).v (a + 1)) ((lane l).v a) ((lane l).rev.σ (r - n1)) ((lane l).rev.σ (r + 1 - n1))
    · rw [show r + 1 - n1 = r - n1 + 1 by omega]
      --> ⊢ ∃ a, 2 * (r - n1 + 1) + p - 1 = a + 1 ∧ (a < len ∧ (a + 1 + p) % 2 = 1) ∧ Slope (nth (lane l).w (a + 1)) ((lane l).v (a + 2)) ((lane l).v (a + 1)) ((lane l).v a) ((lane l).rev.σ (r - n1)) ((lane l).rev.σ (r - n1 + 1))
      exact ⟨2 * (r - n1) + p, by omega, by omega, (G.ok l).rev_slope _ (by rw [lane_n]; /-> ⊢ r - n1 < n -/ omega)⟩
  simp only [lane_div hl, if_neg h, e, lane_step, ← apply_ite (· * L + l), if_pos ((lane_lt hl r.lt_add_one).trans_le (Nat.le_add_right _ l))] at m ⊢
  --> m : fx_mag (gr_slope (K (a + 1)) (C ((if r + 1 < n1 then a else a + 1 + 1) * L + l)) (C ((a + 1) * L + l)) (C ((if r + 1 < n1 then a + 1 + 1 else a) * L + l)) (Sl (r * L + l))) ≤ SlM ((r + 1) * L4 + (L4 - 1))
  --> ⊢ (long)
  have hk := K_nr (a + 1) (by omega)
  --> hk : Nr P T (K (a + 1)) (KT (a + 1)) (KR (a + 1)) (gr_letterR (a + 1 + p) (code (a + 1 - 1)) (code (a + 1)) (code (a + 1 + 1)) (code (a + 1))) (if (a + 1 + p) % 2 = 1 then 2 else 3)
  --> ⊢ (long)
  have hc := G.C_nr hl hs (a + 1)
  --> hc : Nr P T (C ((a + 1) * L + l)) (CT ((a + 1) * L + l)) (CR ((a + 1) * L + l)) (cos (dev p (fun i => ec_dirR (code i)) (lane l).v (a + 1))) (↑err + 8)
  --> ⊢ (long)
  simp only [gr_letterR, dev, if_pos ha.2] at hk hc
  --> hk : Nr P T (K (a + 1)) (KT (a + 1)) (KR (a + 1)) (ec_gR (code (a + 1)) + ec_gR (code (a + 1))) 2
  --> hc : Nr P T (C ((a + 1) * L + l)) (CT ((a + 1) * L + l)) (CR ((a + 1) * L + l)) (cos ((lane l).v (a + 1) - ec_dirR (code (a + 1)))) (↑err + 8)
  --> ⊢ (long)
  rw [show nth _ _ = .ofCode (code (a + 1)) by rw [lane_w, nth_wordOf, code_, gr_code, if_pos] <;> omega] at H
  --> H : Slope (Letter.ofCode (code (a + 1))) … ((lane l).v (a + 1)) … (sl l r) (sl l (r + 1))  ⊢ (long)
  have k := H.nr hk (G.C_turn hl hs _ (by split_ifs <;> omega)) hc (G.C_turn hl hs _ (by split_ifs <;> omega)) (ih r (by omega) (by omega)).1
    err.cast_nonneg (mod_cast G.err_le)
  exact ⟨k.1.mono (by grw [H.2.2.2.1, (gR_mem _).2]; gcongr; norm_num), k.1.slope hk m G.err_le (gR_mem _).1⟩

theorem Pr_ap (c k : ℕ) (f : ℕ → ℝ) (hr : r = c * n1 + k ∧ k ≤ n ∧ c < 4) (hf : ∀ j, f j = if c = 0 then (lane l).σ (j + 1) else
    if c = 3 then (lane l).σ (n - j) else if c = 1 ∧ q = 1 then (lane l).rev.σ (n - j) else (lane l).rev.σ (j + 1)) : Pro l r (∏ j ∈ range k, f j) := by
  obtain ⟨rfl, hk, hc⟩ := hr
  --> hk : k ≤ n;  hc : c < 4  ⊢ Pro l (c * n1 + k) (∏ j ∈ range k, f j)
  have := G.idx
  --> this : len + 1 = 2 * n + p + q ∧ p ≤ q ∧ q < 2 ∧ 2 ≤ n + p + q ∧ n1 = n + 1
  induction k with
  | zero =>
    --> hk : 0 ≤ n  ⊢ Pro l (c * n1 + 0) (∏ j ∈ range 0, f j)
    rw [Pro, At, Pr_, PrT_, PrR_, PrB_]
    simp only [lane_div hl, if_pos (show src (c * n1 + 0) = 0 by simp [src_])]
    --> ⊢ Ap P T (2 ^ 60) 0 1 (if shift (c * n1 + 0) = 0 then gp_pack 0 ub_one 0 else 2 ^ 63) ((∏ j ∈ range 0, f j) * 2 ^ shift (c * n1 + 0))
    exact .given fun h => .one (by rw [h]; /-> h : shift (c * n1 + 0) = 0  ⊢ (∏ j ∈ range 0, f j) * 2 ^ 0 = 1 -/ simp)
  | succ k ih =>
    --> ih : k ≤ n → Pro l (c * n1 + k) (∏ j ∈ range k, f j);  hk : k + 1 ≤ n
    --> ⊢ Pro l (c * n1 + (k + 1)) (∏ j ∈ range (k + 1), f j)
    have h : letI j := src (c * n1 + (k + 1)); (j ≠ 0 ∧ j < 2 * n1) ∧ sl l j = f k := by
      rw [src_, (lane_div (show k + 1 < n1 by omega) c).2, hf]
      clear ih hf
      interval_cases c <;> by_cases q = 1 <;> simp (disch := omega) only [sl, if_pos, if_neg, if_true, true_and] <;> exact ⟨by omega, by first | trivial | congr 1; omega⟩
    rw [Pro, At, Pr_, PrT_, PrR_, PrB_]
    simp only [lane_div hl, if_neg h.1.1]
    refine .given fun e => ((Ap.back (ih (by omega)) hl (one_mul _).symm).mul ((G.Sl_ap hl hs _ h.1.2).2.scale P_le _)).cast ?_
    --> e : shift (c * n1 + (k + 1) - 1) ≤ shift (c * n1 + (k + 1))
    --> ⊢ (∏ j ∈ range k, f j) * 2 ^ shift (c * n1 + k) * (sl l (src (c * n1 + (k + 1))) * ↑(mult (c * n1 + (k + 1)))) = (∏ j ∈ range (k + 1), f j) * 2 ^ shift (c * n1 + (k + 1))
    rw [h.2, mult_, fw_pow_eq, Nat.cast_pow, pow_sub₀ _ (by simp) e, prod_range_succ, Nat.add_succ_sub_one]; push_cast; /-> ⊢ … * (f k * (2 ^ shift (c * n1 + (k + 1)) * (2 ^ shift (c * n1 + k))⁻¹)) = (∏ j ∈ range k, f j) * f k * 2 ^ shift (c * n1 + (k + 1)) -/ field

theorem Pr_α (k : ℕ) (hk : k ≤ n := by omega) : Pro l k ((lane l).α k) := G.Pr_ap hl hs 0 k _ (by omega) (by simp)

theorem Pr_z : Pro l za ((lane l).α (n + p - 1)) ∧ Pro l zb ((lane l).rev.α (n + q - 1)) := by
  have := G.idx
  --> this : len + 1 = 2 * n + p + q ∧ p ≤ q ∧ q < 2 ∧ 2 ≤ n + p + q ∧ n1 = n + 1
  rw [za_, zb_]; refine ⟨G.Pr_α hl hs _, ?_⟩
  --> ⊢ Pro l (n1 + (n + q - 1)) ((lane l).rev.α (n + q - 1))
  by_cases h : q = 1
  --> h : q = 1
  · simp only [h, Nat.add_sub_cancel, ← show (lane l).rev.β n = (lane l).rev.α n from Lane.β_n (K := (lane l).rev)]
    --> ⊢ Pro l (n1 + n) ((lane l).rev.β n)
    exact G.Pr_ap hl hs 1 _ _ (by omega) (by simp [h])
  --> h : ¬q = 1
  · exact G.Pr_ap hl hs 1 _ _ (by omega) (by simp [h])

end

theorem Ze_ap : At l Ze ZeT ZeR ZeB 0 (lane l).z := by
  rw [At, Ze_, ZeT_, ZeR_, ZeB_, (lane_div hl 0).2]
  --> ⊢ Ap P T (if slow = 0 then 0 else product za zb l) (if slow = 0 then 0 else productT za zb l) (if slow = 0 then 0 else productR za zb l) (if slow = 0 then gp_rest T (gp_ulps (128 * err)) else productB za zb) (lane l).z
  refine .ite (fun hs => .rest tiers.2 ?_) fun hs => (G.Pr_z hl hs).1.product (G.Pr_z hl hs).2
  --> hs : slow = 0  ⊢ |(lane l).z| ≤ uv (gp_ulps (128 * err))
  exact ((G.walk_spec hl hs 0 _ fun _ => rfl).2 (G.close hl hs _)).1.trans (le_trans (by push_cast; linarith only) (uv_ulps _))

end Good
end Run

end L.Grid
end
end

section -- L.Grid.Plane
/-! # The moments of both ends, and their pairing. -/

set_option autoImplicit false
set_option maxHeartbeats 100000

noncomputable section
namespace L.Grid
open Numerics Fx Real Finset Eval

section
variable {P T a aT b bT d e i k s A B M : ℕ} {aR bR x y : ℝ} {K : Lane}

theorem Ap.cond {c : Prop} [Decidable c] (H : c → Ap P T a aT aR A x) (K : ¬c → Ap P T b bT bR B y) :
    Ap P T (if c then a else b) (if c then aT else bT) (if c then aR else bR) (if c then A else B) (if c then x else y) := by
  split_ifs with k; exacts [H k, K k]

theorem Ap.guard (H : Ap P T a aT aR A x) (hT : T ≤ 3) : Ap P T a (if T = 0 then 0 else aT) (if T = 3 then aR else 0) A x :=
  fun k => (H k).imp_right fun h Q v => by rw [val_ite ⟨v.1, hT⟩]; /-> ⊢ Bd Q (val Q a aT aR) x (uv (gp_m A)) (uv (gp_e A)) -/ exact h Q v

theorem Fixed.inv (i : ℕ) : Fixed P (gr_inv i) (gp_const P (gr_invT i)) (gr_invR i) := by
  rw [gr_invT, gr_inv]; /-> ⊢ Fixed P (fx_of (gr_invR i)) (gp_const P (gp_low 1 (fx_of (gr_invR i)) (gr_invR i))) (gr_invR i) -/ exact .of (by grw [gr_invR, abs_div, Nat.abs_cast, ← le_max_right]; /-> ⊢ |(-1) ^ i * ↑(2 ^ 60)| / ↑(2 ^ 59) ≤ 2 -/ norm_num)

theorem point_one : point 1 d a b M k = (slotP d).c + (slotP d).h * gr_ruleAt 1 M k 0 := by
  rw [point, pt, endR_one, endR_one, slotP]; push_cast; /-> ⊢ ((pinOf (ev_pin d)).c + (2 * 0 - 1) * (pinOf (ev_pin d)).h + ((pinOf (ev_pin d)).c + (2 * 1 - 1) * (pinOf (ev_pin d)).h)) / 2 + ((pinOf (ev_pin d)).c + (2 * 1 - 1) * (pinOf (ev_pin d)).h - ((pinOf (ev_pin d)).c + (2 * 0 - 1) * (pinOf (ev_pin d)).h)) / 2 * gr_ruleAt 1 M k 0 = (pinOf (ev_pin d)).c + (pinOf (ev_pin d)).h * gr_ruleAt 1 M k 0 -/ ring

theorem Lane.OK.nodes (H : K.OK) (F : ZNum_facts) (hp : K.p = 1) (hn : Nodes d K.w.length) (hw : gr_wrong 1 d = 0) (hy : K.y = point 1 d a b M k) :
    ∑ j ∈ range (gr_live (ev_deg d) d), (nodeAt K M (gr_ruleAt 1 M k 0) (ev_node d j)).mom e s = K.mom e (slotS z_coef d M) * (2 ^ s / 2 ^ 60) := by
  have l Z ν : (cert.sur Z ν).len = nd_len ν := by simp [Sys.sur, cert]
  rw [← (live_spec (fun k h => by simp [Node.mom, Node.shift, nodeAt, h]) _).2, slotS,
    H.mom_eq hp (List.forall_mem_map.2 fun j h => l .. ▸ (hn j (List.mem_range.1 h)).2.2), List.map_map,
    show ∀ (f : ℕ → ℝ) n, ((List.range n).map f).sum = ∑ i ∈ range n, f i from fun _ _ => rfl, sum_mul]
  --> ⊢ ∑ k_1 ∈ range (ev_deg d), (nodeAt K M (gr_ruleAt 1 M k 0) (ev_node d k_1)).mom e s = ∑ i ∈ range (ev_deg d), ((fun s => momAt s K.y (K.v (2 * (s.len / 2) + 2)) (K.Δ (s.len / 2)) e) ∘ fun k => cert.sur (fun ν i j m => if i < M then z_coef ν i j m else 0) (ev_node d k)) i * (2 ^ s / 2 ^ 60)
  refine sum_congr rfl fun j h => ?_
  --> j : ℕ;  h : j ∈ range (ev_deg d)
  --> ⊢ (nodeAt K M (gr_ruleAt 1 M k 0) (ev_node d j)).mom e s = … j * (2 ^ s / 2 ^ 60)
  replace h := hn j (mem_range.1 h)
  --> h : have ν := ev_node d j; ν < nd_count ∧ nd_pin ν = ev_pin d ∧ nd_len ν % 2 = 1 ∧ nd_len ν ≤ List.length K.w
  simp only [Function.comp, l, momAt_eq F h.1, h.2.1, hy, point_one, slotP, add_sub_cancel_left]
  --> ⊢ … = (nodeAt K M ((pinOf (ev_pin d)).h * gr_ruleAt 1 M k 0 / (pinOf (ev_pin d)).h) (ev_node d j)).mom e s
  rw [mul_div_cancel_left₀ _ (by simpa [gr_wrong, pinOf] using hw)]
end

namespace Run
variable [Run] {i j k l m r a b c d e f g o s : ℕ}

def half (l g : ℕ) : Lane := if g < Gx then (lane l).rev else lane l

def place (l g : ℕ) : ℕ := if g < Gx then l % Mx else l / Mx

def nd (l g : ℕ) : Node := nodeAt (half l g) (order g) (gr_ruleAt 1 (order g) (place l g) 0) (node g)

/-- The end with the slot `d` has the `c` nodes from `b` on. -/
abbrev End (o b c d s : ℕ) : Prop := o = q ∧ b = 0 ∧ c = Gx ∧ d = ex ∧ s = sx ∨ o = p ∧ b = Gx ∧ c = Gy ∧ d = ey ∧ s = sy

theorem End.x : End q 0 Gx ex sx := .inl (by simp)

theorem End.y : End p Gx Gy ey sy := .inr (by simp)

def mo (l o b c s e : ℕ) : ℝ := if o = 0 then 1 else ∑ j ∈ range c, (nd l (b + j)).mom e s

def Home (l r B : ℕ) (x : ℝ) : Prop := letI i := (r - 1) * L + l; Ap P T (if r = 0 then 0 else Mo i) (if r = 0 then 0 else MoT i) (if r = 0 then 0 else MoR i) B x

theorem P_two : P ≤ 2 := P_.trans_le (min_le_right ..)

def term (l e : ℕ) : ℝ := mo l q 0 Gx sx e * mo l p Gx Gy sy e / (e + 1 : ℕ)

def su (l e : ℕ) : ℝ := ∑' k, (lane l).z ^ k * term l (e + k)

theorem blocks_spec {x xT : ℕ} {xR : ℝ} (F : ℕ → ℕ → ℕ → ℝ → Prop) (hc : c ≤ 48) (z : ∀ j, c ≤ j → F j 0 0 0)
    (H : ∀ j < c, ∀ {y yT yR}, F (j + 1) y yT yR → letI i := f + j
      F j (fw_add (Ro i) (fw_fmul x y)) (fx_add (RoT i) (gp_mulT P x xT y yT)) (RoR i + xR * yR)) :
    F 0 (block f c x (if 6 < c then blocks f c x else 0))
      (blockT f c x xT (if 6 < c then blocks f c x else 0) (if 6 < c then blocksT f c x xT else 0))
      (blockR f c xR (if 6 < c then blocksR f c xR else 0)) := by
  have i j k {y t r} (H : j + k < c → F (j + k) y t r) : letI h := k < c - j; F (j + k) (if h then y else 0) (if h then t else 0) (if h then r else 0) := by
    split_ifs; /-> h✝ : k < c - j  ⊢ F (j + k) y t r -/ exacts [H (by omega), z _ (by omega)]
  have k j {y t r} (K : F (j + 6) y t r) : F j (block (f + j) (c - j) x y) (blockT (f + j) (c - j) x xT y t) (blockR (f + j) (c - j) xR r) := by
    have s k {y t r} (K : F (j + k + 1) y t r) := i j k (H _ · K)
    --> s : ∀ (k : ℕ) {y t : ℕ} {r : ℝ}, F (j + k + 1) y t r → F (j + k) (if k < c - j then fw_add (Ro (f + (j + k))) (fw_fmul x y) else 0) (if k < c - j then fx_add (RoT (f + (j + k))) (gp_mulT P x xT y t) else 0) (if k < c - j then RoR (f + (j + k)) + xR * r else 0)
    simp only [← add_assoc] at s
    --> s : ∀ (k : ℕ) {y t : ℕ} {r : ℝ}, F (j + k + 1) y t r → F (j + k) (if k < c - j then fw_add (Ro (f + j + k)) (fw_fmul x y) else 0) (if k < c - j then fx_add (RoT (f + j + k)) (gp_mulT P x xT y t) else 0) (if k < c - j then RoR (f + j + k) + xR * r else 0)
    rw [block_, blockT_, blockR_]; exact s 0 (s 1 (s 2 (s 3 (s 4 (s 5 K)))))
  specialize i 0
  --> i : ∀ (k : ℕ) {y t : ℕ} {r : ℝ}, (0 + k < c → F (0 + k) y t r) → F (0 + k) (if k < c - 0 then y else 0) (if k < c - 0 then t else 0) (if k < c - 0 then r else 0)
  simp only [zero_add, Nat.sub_zero] at i
  --> i : ∀ (k : ℕ) {y t : ℕ} {r : ℝ}, (k < c → F k y t r) → F k (if k < c then y else 0) (if k < c then t else 0) (if k < c then r else 0)
  have s j {y t r} (K : F (j + 6) y t r) := i j fun _ => k j K
  --> s : ∀ (j : ℕ) {y t : ℕ} {r : ℝ}, F (j + 6) y t r → F j (if j < c then block (f + j) (c - j) x y else 0) (if j < c then blockT (f + j) (c - j) x xT y t else 0) (if j < c then blockR (f + j) (c - j) xR r else 0)
  refine k 0 (i 6 fun _ => ?_)
  --> x✝ : 6 < c  ⊢ F 6 (blocks f c x) (blocksT f c x xT) (blocksR f c xR)
  rw [blocks_, blocksT_, blocksR_]; exact s 6 (s 12 (s 18 (s 24 (s 30 (s 36 (s 42 (z _ hc)))))))

theorem Ro_nr (hd : desc (plane r) = d) (hg : gr_dg d = g) (hb : b < order g ∧ order g ≤ 80) (hl : r < Rs) (H : Line (line r)) : letI i := b * Rs + r
    Nr P (gr_dq T d) (Ro i) (RoT i) (RoR i) (row (order g) (line r) ((-1) ^ gr_pin (node g) * gr_ruleAt 1 (order g) b 0))
      (2 * min (z_I (line r)) (order g) : ℕ) := by
  have e : cheb r / 25600 = order g := by rw [cheb_, hd, hg, gr_index]; /-> ⊢ 80 * (2 * (2 * (80 * order g + 0) + 0) + pin g % 2) / 25600 = order g -/ omega
  simp only [Ro_, RoT_, RoR_, lane_div hl, e, hd, ← z_I.eq_1]
  --> ⊢ Nr P (gr_dq T d) (gr_dot (min (z_I (line r)) (order g)) (z_row (line r)) (cheb r + 320 * b)) (if gr_dq T d = 0 then 0 else dot r b) (if gr_dq T d ≠ 3 then 0 else ∑ x ∈ range (min (z_I (line r)) (order g)), fv (z_val (z_row (line r) + x)) * gr_cosR (gr_angle (cheb r + 320 * b + x))) … ↑(2 * min (z_I (line r)) (order g))
  refine H.nr rfl ⟨hb.2, (tiers.view.2.2 d).1.trans tiers.2⟩ (fun k hk => ?_) fun h => ?_
  --> k : ℕ;  hk : k < order g  ⊢ gr_cosR (gr_angle (cheb r + 320 * b + k)) = Wiener.cheb (↑k) …
  · rw [cheb_, hd, hg, cosR_angle (by omega), pin_, ← neg_one_pow_eq_pow_mod_two]
  --> h : gr_dq T d ≠ 0
  --> ⊢ fv … = ∑ k ∈ …, fv (gp_mul1T P (z_val (z_row (line r) + k)) (gr_cheb (cheb r + 320 * b + k)) (gp_const P (gr_chebT (cheb r + 320 * b + k))))
  · rw [if_neg h, dot_, e, show fw_M + 2 + fw_fail = fw_M + 2 by simp, fv_sum, z_I]

namespace Good
variable (G : Good)
include G

theorem node_spec (hg : g < Gs) : node g < nd_count ∧ 2 * deep g < len ∧ q = 1 ∧ (Gx ≤ g → p = 1) := by
  have k e := (@live_spec e 0 (fun _ _ => rfl) (ev_deg e)).1
  --> k : ∀ (e : ℕ), gr_live (ev_deg e) e ≤ ev_deg e
  have := And.intro (And.intro (eq_ite_iff.1 Gx_) (eq_ite_iff.1 Gy_)) (And.intro (k ex) (k ey))
  --> this : ((q = 0 ∧ Gx = 0 ∨ ¬q = 0 ∧ Gx = gr_live (ev_deg ex) ex) ∧ (p = 0 ∧ Gy = 0 ∨ ¬p = 0 ∧ Gy = gr_live (ev_deg ey) ey)) ∧ gr_live (ev_deg ex) ex ≤ ev_deg ex ∧ gr_live (ev_deg ey) ey ≤ ev_deg ey
  have := G.idx; have := Gs_
  --> this✝ : len + 1 = 2 * n + p + q ∧ p ≤ q ∧ q < 2 ∧ 2 ≤ n + p + q ∧ n1 = n + 1;  this : Gs = Gx + Gy
  rw [deep_, node_]; split
  --> h✝ : g < Gx
  --> ⊢ ev_node ex g < nd_count ∧ 2 * (nd_len (ev_node ex g) / 2) < len ∧ q = 1 ∧ (Gx ≤ g → p = 1)
  · have := G.nodes.1 (by omega) g (by omega); dsimp only at this; /-> this : ev_node ex g < nd_count ∧ nd_pin (ev_node ex g) = ev_pin ex ∧ nd_len (ev_node ex g) % 2 = 1 ∧ nd_len (ev_node ex g) ≤ len -/ omega
  --> h✝ : ¬g < Gx
  --> ⊢ ev_node ey (g - Gx) < nd_count ∧ 2 * (nd_len (ev_node ey (g - Gx)) / 2) < len ∧ q = 1 ∧ (Gx ≤ g → p = 1)
  · have := G.nodes.2 (by omega) (g - Gx) (by omega); dsimp only at this; /-> this : ev_node ey (g - Gx) < nd_count ∧ nd_pin (ev_node ey (g - Gx)) = ev_pin ey ∧ nd_len (ev_node ey (g - Gx)) % 2 = 1 ∧ nd_len (ev_node ey (g - Gx)) ≤ len -/ omega

theorem reach_spec (hg : g < Gs) : (XiB g < 2 ^ 63 ∧ DeB (key g) < 2 ^ 63) ∧ gp_m (DeB (key g)) + 1 * 2 ^ 16 ≤ ub_one ∧ gr_reach (XiB g) ≤ 2 ^ 27 * (5 + 3 * wide) := by
  have h := And.intro (le_most Reach_ reach_ hg) ((le_most Span_ span_ hg).trans G.span_le)
  --> h : (if XiB g < 2 ^ 63 then gr_reach (XiB g) else 2 ^ 31) ≤ reach ∧ (if DeB (key g) < 2 ^ 63 then gp_m (DeB (key g)) + 1 * 2 ^ 16 else 2 ^ 63) ≤ ub_one
  have := G.reach_le; have := ub_one_eq
  --> this✝ : reach ≤ 2 ^ 30;  this : ub_one = 2 ^ 40
  rw [wide_]; /-> ⊢ … ∧ … ∧ gr_reach (XiB g) ≤ 2 ^ 27 * (5 + 3 * min (reach - 5 * 2 ^ 27) 1) -/ split_ifs at h <;> omega

theorem En_spec (hb : b < Mx) (hr : r < 2) : letI s := gr_side p ey r ptr len (if r = 0 then lo else hi) q ex xa xb Mx b; letI i := r * Mx + b
    (En i ≠ gr_bad ∧ EnT i ≠ gr_bad) ∧ En i = s (max zeta (ub_ulp + 2 ^ 17)) 0 0 ∧ EnT i = s zeta 1 (En i) := by
  have h := ((G.column hb).1 (r * Mx + b) (by interval_cases r <;> omega)).imp (fun h => ne_bad (h.trans_le (by rw [gr_limit]; split <;> decide))) ne_bad
  --> h : En (r * Mx + b) ≠ gr_bad ∧ EnT (r * Mx + b) ≠ gr_bad
  refine ⟨h, ?_⟩
  --> ⊢ En (r * Mx + b) = gr_side p ey r ptr len (if r = 0 then lo else hi) q ex xa xb Mx b (max zeta (ub_ulp + 2 ^ 17)) 0 0 ∧ EnT (r * Mx + b) = gr_side p ey r ptr len (if r = 0 then lo else hi) q ex xa xb Mx b zeta 1 (En (r * Mx + b))
  rw [EnT_, if_neg h.1, En_]; simp only [lane_div hb, and_self]

theorem side_open (hp : p = 1) (hb : b < Mx) : side b = gr_endR 1 ey lo 0 ∧ side (Mx + b) = gr_endR 1 ey hi 1 := by
  have k r (h : r < 2) : side (r * Mx + b) = gr_endR 1 ey (if r = 0 then lo else hi) r := by
    simp [side, (G.En_spec hb h).2, hp, gr_side, gr_long, gr_endT, gr_endR]
  simpa using And.intro (k 0 two_pos) (k 1 one_lt_two)

theorem mo_eq (l e : ℕ) : mo l q 0 Gx sx e = (lane l).rev.mom e (slotS z_coef ex Mx) * (2 ^ sx / 2 ^ 60) * (2 - q) ∧
    mo l p Gx Gy sy e = (lane l).mom e (slotS z_coef ey My) * (2 ^ sy / 2 ^ 60) * (2 - p) ^ 2 := by
  have o := G.orders
  --> o : 0 < Mx ∧ Mx ≤ 80 ∧ My ≤ 80 ∧ 0 < My ∧ p < 2 ∧ q < 2
  have w := Nat.add_eq_zero_iff.1 G.pins
  --> w : gr_wrong q ex = 0 ∧ gr_wrong p ey = 0
  constructor
  --> ⊢ mo l q 0 Gx sx e = (lane l).rev.mom e (slotS z_coef ex Mx) * (2 ^ sx / 2 ^ 60) * (2 - ↑q)
  · obtain h | h : q = 0 ∨ q = 1 := by omega
    · norm_num [mo, Lane.mom, sx_, h]
    rw [← (G.ok l).rev.nodes G.F h (by simpa using G.nodes.1 h) (h ▸ w.1) (congrArg (point · ex xa xb Mx (l % Mx)) h),
      ← Gx_.trans (if_neg (by omega))]
    --> ⊢ mo l q 0 Gx sx e = (∑ j ∈ range Gx, (nodeAt (lane l).rev Mx (gr_ruleAt 1 Mx (l % Mx) 0) (ev_node ex j)).mom e sx) * (2 - ↑q)
    norm_num [mo, h]
    --> ⊢ ∑ x ∈ range Gx, (nd l x).mom e sx = ∑ j ∈ range Gx, …
    exact sum_congr rfl fun j h => by simp [nd, half, place, order_, node_, mem_range.1 h]
  --> ⊢ mo l p Gx Gy sy e = (lane l).mom e (slotS z_coef ey My) * (2 ^ sy / 2 ^ 60) * (2 - ↑p) ^ 2
  obtain h | h : p = 0 ∨ p = 1 := by omega
  · norm_num [mo, Lane.mom, sy_, h]
  rw [← (G.ok l).nodes G.F h (by simpa using G.nodes.2 h) (h ▸ w.2)
    (show _ = point 1 ey lo hi My (l / Mx) by simp only [lane, G.side_open h (l.mod_lt o.1), h, point]), ← Gy_.trans (if_neg (by omega))]
  --> ⊢ mo l p Gx Gy sy e = (∑ j ∈ range Gy, (nodeAt (lane l) My (gr_ruleAt 1 My (l / Mx) 0) (ev_node ey j)).mom e sy) * (2 - ↑p) ^ 2
  norm_num [mo, h, nd, half, place, order_, node_]

variable (hl : l < L)
include hl

theorem De_ap (hg : g < Gs) : At l De DeT DeR DeB (key g) (nd l g).Δ := by
  have := G.idx
  --> this : len + 1 = 2 * n + p + q ∧ p ≤ q ∧ q < 2 ∧ 2 ≤ n + p + q ∧ n1 = n + 1
  obtain ⟨-, -, hq, hp⟩ := G.node_spec hg
  --> hq : q = 1;  hp : Gx ≤ g → p = 1
  have e : (half l g).n = n ∧ (half l g).q = p ∧ (half l g).z = (lane l).z ∧ (half l g).p = 1 ∧ (half l g).OK := by rw [half]; /-> ⊢ (if g < Gx then (lane l).rev else lane l).n = n ∧ (if g < Gx then (lane l).rev else lane l).q = p ∧ (if g < Gx then (lane l).rev else lane l).z = (lane l).z ∧ (if g < Gx then (lane l).rev else lane l).p = 1 ∧ (if g < Gx then (lane l).rev else lane l).OK -/ split <;> simp [Lane.rev_z, G.ok l, (G.ok l).rev] <;> omega
  have k := lane_div (show (if g < Gx then 0 else 1) < 1 + p by split <;> omega) (deep g)
  --> k : (deep g * (1 + p) + if g < Gx then 0 else 1) / (1 + p) = deep g ∧ (deep g * (1 + p) + if g < Gx then 0 else 1) % (1 + p) = if g < Gx then 0 else 1
  rw [← key_] at k
  --> k : key g / (1 + p) = deep g ∧ key g % (1 + p) = if g < Gx then 0 else 1
  simp only [At, De_, DeT_, DeR_, DeB_, lane_div hl, nd, nodeAt, ← deep_, k]
  refine .ite (fun h => .zero (by simp only [Lane.Δ, e, if_pos h])) fun h => .ite (fun _ => .rest tiers.2 ?_) fun c => .ite (fun hs => ?_) fun hs => ?_
  --> h : ¬n + p ≤ deep g + 1;  x✝ : cares (key g) = 0  ⊢ |(half l g).Δ (deep g)| ≤ uv (gr_far (deep g))
  · grw [e.2.2.2.2.Δ_le e.2.2.2.1 (by omega), gr_far, ← uv_shr, uv_one, one_div_pow]
  --> h : ¬n + p ≤ deep g + 1;  c : ¬cares (key g) = 0;  hs : slow = 0
  --> ⊢ Ap P T (walk (deep g + 1) (stop (key g)) l) 0 0 (gp_ball (DeM (key g * L4 + (L4 - 1))) 0 (30 * err + stop (key g) / 2)) ((half l g).Δ (deep g))
  · have m := le_rowMax (r := key g) (fun r l => fx_mag (De (r * L + l))) hl DeM_
    --> m : fx_mag (De (key g * L + l)) ≤ DeM (key g * L4 + (L4 - 1))
    simp only [De_, lane_div hl, k, if_neg h, if_neg c, if_pos hs] at m
    --> m : fx_mag (walk (deep g + 1) (stop (key g)) l) ≤ DeM (key g * L4 + (L4 - 1))
    obtain ⟨p0, hT, hP⟩ := (fast hs).1
    --> p0 : p = 0;  hT : T = 0;  hP : P = 0
    have := (G.walk_spec hl hs (deep g + 1) (stop (key g)) nofun).2 (G.close hl hs _) (show deep g < n by omega)
    --> this : Hd (walk (deep g + 1) (stop (key g)) l) ((way l (stop (key g))).rev.s 0 ((way l (stop (key g))).n - 1) - (way l (stop (key g))).rev.s 0 (deep g + 1 - 1)) (29 * ↑err + ↑(way l (stop (key g))).most / 2)
    rw [← e.2.2.2.2.Δ_eq e.2.2.2.1 (by omega), e.1, e.2.1, half, if_pos (by omega), p0, hT, hP]
    --> ⊢ Ap 0 0 … 0 0 … ((lane l).rev.s 0 (n + 0 - 1) - (lane l).rev.s 0 (deep g))
    exact this.nr.ball m (by grw [Nat.cast_add, ← (cast_ndiv ..).1]; push_cast [way_most]; /-> ⊢ 29 * ↑err + ↑(stop (key g)) / 2 ≤ 30 * ↑err + (↑(stop (key g)) / 2 - 1) -/ linarith only [(G.close hl hs 0).le.1])
  --> h : ¬n + p ≤ deep g + 1;  c : ¬cares (key g) = 0;  hs : ¬slow = 0  ⊢ (long)
  simp only [Lane.Δ, e, if_neg h, ite_mul, zero_mul, one_mul]
  refine .sub (Pro.product ?_ ?_) (.cond (fun _ => by simpa only [At, zero_mul] using G.Ze_ap hl) fun _ => .zero rfl)
  --> ⊢ Pro l (deep g + if g < Gx then 0 else 2 * n1) ((half l g).rev.α (deep g))
  all_goals rw [half]; split
  --> h✝ : g < Gx  ⊢ Pro l (deep g + 0) ((lane l).rev.rev.α (deep g))
  exacts [by rw [Lane.rev_rev]; exact G.Pr_α hl hs (deep g), G.Pr_ap hl hs 2 _ _ (by omega) (by simp),
    G.Pr_ap hl hs 1 _ _ (by omega) (by simp [hq]), G.Pr_ap hl hs 3 _ _ (by omega) (by simp)]

theorem Xi_ap (hg : g < Gs) : Ap P T (xi g l) (xiT g l) (xiR g l) (XiB g) (nd l g).ξ := by
  obtain ⟨h, e⟩ : (pos g ≤ len + 1 ∧ (pos g + p) % 2 = 1) ∧ (half l g).v (2 * deep g + 2) = (lane l).v (pos g) := by
    have := G.idx; have := G.node_spec hg
    --> this✝ : len + 1 = 2 * n + p + q ∧ p ≤ q ∧ q < 2 ∧ 2 ≤ n + p + q ∧ n1 = n + 1
    --> this : node g < nd_count ∧ 2 * deep g < len ∧ q = 1 ∧ (Gx ≤ g → p = 1)
    rw [pos_, half]; split
    --> h✝ : g < Gx
    --> ⊢ (len - (2 * deep g + 1) ≤ len + 1 ∧ (len - (2 * deep g + 1) + p) % 2 = 1) ∧ (lane l).rev.v (2 * deep g + 2) = (lane l).v (len - (2 * deep g + 1))
    exacts [⟨by omega, (G.ok l).rev_v _ _ (by simp; omega)⟩, ⟨by omega, rfl⟩]
  have o : Nr P T (Off g) (OffT g) (OffR g) (OffR g) (1 + 0) := by rw [Off_, OffT_, OffR_]; /-> ⊢ Nr P T (fx_sub (ec_dir (code (pos g))) (ev_mid (pin g / 2))) (fx_sub (gp_const P (gr_dirT (code (pos g)))) 0) (ec_dirR (code (pos g)) - fv (ev_mid (pin g / 2))) (ec_dirR (code (pos g)) - fv (ev_mid (pin g / 2))) (1 + 0) -/ exact (Fixed.dir _).nr.sub .word
  have v : letI i := pos g * L + l
      Nr P T (if slow = 0 then F (pos g / 2 * L + l) else V i) (VT i) (VR i) (dev p (fun i => ec_dirR (code i)) (lane l).v (pos g)) err := by
    split_ifs with hs; swap
    --> hs : ¬slow = 0  ⊢ Nr P T (V (pos g * L + l)) (VT (pos g * L + l)) (VR (pos g * L + l)) … ↑err
    · exact G.V_nr hl hs _ h.1
    --> hs : slow = 0  ⊢ Nr P T (F (pos g / 2 * L + l)) (VT (pos g * L + l)) (VR (pos g * L + l)) … ↑err
    obtain ⟨p0, hT, hP⟩ := (fast hs).1
    --> p0 : p = 0;  hT : T = 0;  hP : P = 0
    have : pos g ≤ len := by have := G.node_spec hg; rw [pos_]; /-> this : node g < nd_count ∧ 2 * deep g < len ∧ q = 1 ∧ (Gx ≤ g → p = 1)  ⊢ (if g < Gx then len - (2 * deep g + 1) else 2 * deep g + 2) ≤ len -/ split <;> omega
    rw [hT, hP]; /-> ⊢ Nr 0 0 (F (pos g / 2 * L + l)) (VT (pos g * L + l)) (VR (pos g * L + l)) … ↑err -/ exact Hd.nr (by simpa (disch := omega) only [guess, if_pos, if_neg] using (G.guess_near hl hs h.1).2)
  rw [xi_, xiT_, xiR_, XiB_, xiB_]
  refine .given fun k => ((Ap.scale ((v.add o).ball
    (le_rowMax (fun r l => fx_mag (fx_add (if slow = 0 then F (pos r / 2 * L + l) else V (pos r * L + l)) (Off r))) hl XiM_)) P_le _).mul (Fixed.inv _).ap).cast ?_
  --> k : 2 ^ 59 ≤ pin_R (pin g / 2) * gr_zoom (pin g)
  --> ⊢ (dev p (fun i => ec_dirR (code i)) (lane l).v (pos g) + OffR g) * ↑(gr_zoom (pin g)) * gr_invR (pin g) = (nd l g).ξ
  obtain ⟨_, _⟩ := mul_ne_zero_iff.1 (k.trans_lt' (Nat.two_pow_pos _)).ne'
  --> left✝ : pin_R (pin g / 2) ≠ 0;  right✝ : gr_zoom (pin g) ≠ 0
  simp only [nd, nodeAt, ← deep_, ← pin_, e, dev, if_pos h.2, OffR_, gr_invR, max_eq_left k, ev_mid, fv_diff, pinOf]
  --> ⊢ ((lane l).v (pos g) - ec_dirR (code (pos g)) + (ec_dirR (code (pos g)) - (↑(pin_c (pin g / 2)) - ↑(2 ^ 62)) / 2 ^ 60)) * ↑(gr_zoom (pin g)) * ((-1) ^ pin g * ↑(2 ^ 60) / ↑(pin_R (pin g / 2) * gr_zoom (pin g))) = (-1) ^ pin g * (((lane l).v (pos g) - (↑(pin_c (pin g / 2)) / 2 ^ 60 - 4)) / (↑(pin_R (pin g / 2)) / 2 ^ 60))
  push_cast; /-> ⊢ (… + (ec_dirR (code (pos g)) - (↑(pin_c (pin g / 2)) - 4611686018427387904) / 2 ^ 60)) * ↑(gr_zoom (pin g)) * ((-1) ^ pin g * 1152921504606846976 / (↑(pin_R (pin g / 2)) * ↑(gr_zoom (pin g)))) = … -/ field

theorem nd_ok (hg : g < Gs) : (nd l g).OK wide grow := by
  refine ⟨G.F, ⟨z_rep_lt (G.node_spec hg).1, (order_ g).trans_le (by have := G.orders; split <;> omega), wide_.trans_lt (by omega)⟩,
    by simp [nd, nodeAt, node_le], ?_, (em' (n = 0)).imp (fun h => ⟨grow_.trans (by omega), ?_⟩)
      fun h => ⟨grow_.trans (by omega), if_pos (by have := G.idx; rw [half]; /-> h : n = 0;  this : len + 1 = 2 * n + p + q ∧ p ≤ q ∧ q < 2 ∧ 2 ≤ n + p + q ∧ n1 = n + 1  ⊢ (if g < Gx then (lane l).rev else lane l).n + (if g < Gx then (lane l).rev else lane l).q ≤ nd_len (node g) / 2 + 1 -/ split <;> simp <;> omega)⟩⟩
  --> ⊢ |(nd l g).ξ| ≤ ↑(2 ^ 27 * (5 + 3 * wide)) / 2 ^ 30
  all_goals obtain ⟨h1, h2, h3⟩ := G.reach_spec hg
  --> h1 : XiB g < 2 ^ 63 ∧ DeB (key g) < 2 ^ 63;  h2 : gp_m (DeB (key g)) + 1 * 2 ^ 16 ≤ ub_one
  --> h3 : gr_reach (XiB g) ≤ 2 ^ 27 * (5 + 3 * wide)
  · grw [(G.Xi_ap hl hg).abs_le h1.1, uv_reach, ← h3, gr_reach]
  --> h : ¬n = 0;  h1 : XiB g < 2 ^ 63 ∧ DeB (key g) < 2 ^ 63
  --> h2 : gp_m (DeB (key g)) + 1 * 2 ^ 16 ≤ ub_one;  h3 : gr_reach (XiB g) ≤ 2 ^ 27 * (5 + 3 * wide)
  --> ⊢ |(nd l g).Δ| ≤ 1 / 2
  · rw [← uv_le_uv, uv_shl, uv_one] at h2; /-> h2 : uv (gp_m (DeB (key g))) * 2 ^ 1 ≤ 1 -/ linarith only [h2, (G.De_ap hl hg).abs_le h1.2]

theorem Pl_ap (hg : g < Gs) (e : gr_dg d = g) : Ap P (gr_dq T d) (Pl d g l) (PlT d g l) (PlR d g l) (PlB d g) ((nd l g).plane (gr_dm d)) := by
  have v := tiers.view.2.2 d
  --> v : View P T (gr_dq T d)
  have o := G.nd_ok hl hg
  --> o : (nd l g).OK wide grow
  have hb : place l g < order g ∧ order g ≤ 80 := by rw [place, order_]; /-> ⊢ ((if g < Gx then l % Mx else l / Mx) < if g < Gx then Mx else My) ∧ (if g < Gx then Mx else My) ≤ 80 -/ split <;> simp [G.places hl]
  rw [PlR_, Pl_, PlT_, PlB_, rep_, ← place]
  refine .given fun ⟨hB, hw, hm, hc, hr, hs⟩ => .cast ?_ (if_pos hm).symm
  --> x✝ : gp_moveB P (min P (gr_dq T d)) (XiB g) < 2 ^ 63 ∧ who (d / 2 ^ 40) = g ∧ gr_dm d < z_M (z_rep (node g)) ∧ gr_dc d ≤ min (z_J (z_node (z_rep (node g)) + gr_dm d)) 48 ∧ gr_df d + gr_dc d ≤ Rs ∧ (∑ k ∈ range (gr_dc d), if desc (plane (gr_df d + k)) = d then 0 else 1) = 0
  --> hB : gp_moveB P (min P (gr_dq T d)) (XiB g) < 2 ^ 63;  hw : who (d / 2 ^ 40) = g
  --> hm : gr_dm d < z_M (z_rep (node g));  hc : gr_dc d ≤ min (z_J (z_node (z_rep (node g)) + gr_dm d)) 48
  --> hr : gr_df d + gr_dc d ≤ Rs
  --> hs : (∑ k ∈ range (gr_dc d), if desc (plane (gr_df d + k)) = d then 0 else 1) = 0  ⊢ (long)
  simp only [Xi_, XiT_, XiR_, lane_div hl, hw, le_min_iff] at hc ⊢
  --> hc : gr_dc d ≤ z_J (z_node (z_rep (node g)) + gr_dm d) ∧ gr_dc d ≤ 48  ⊢ (long)
  have k := line_of G.F o.idx.1 hm
  --> k : ∀ (j : ℕ), z_mom (z_node (nd l g).r + gr_dm d) ≤ j → j < z_mom (z_node (nd l g).r + gr_dm d) + z_J (z_node (nd l g).r + gr_dm d) → Line j
  --> ⊢ (long)
  have H j := ((G.Xi_ap hl hg).down tiers v).horner (j := j) (M := order g) k o.u ⟨v.1.trans tiers.2, hB, hc.1⟩
  refine blocks_spec (Horner P _ _ _ _ _ _ · · · · _ _) hc.2 (fun j => (H j).1) fun j h => (H j).2 h ?_
  --> j : ℕ;  h : j < gr_dc d;  yR✝ : ℝ
  --> ⊢ Nr P (gr_dq T d) (Ro (place l g * Rs + gr_df d + j)) (RoT (place l g * Rs + gr_df d + j)) (RoR (place l g * Rs + gr_df d + j)) (row (order g) (z_mom (z_node (nd l g).r + gr_dm d) + j) (nd l g).u) ↑(2 * min (z_I (z_mom (z_node (nd l g).r + gr_dm d) + j)) (order g))
  replace hs : desc (plane (gr_df d + j)) = d := by simpa using sum_eq_zero_iff.1 hs j (mem_range.2 h)
  have := Ro_nr hs e hb ((Nat.add_lt_add_left h _).trans_le hr)
  --> this : Line (line (gr_df d + j)) → Nr P (gr_dq T d) (Ro (place l g * Rs + (gr_df d + j))) (RoT (place l g * Rs + (gr_df d + j))) (RoR (place l g * Rs + (gr_df d + j))) (row (order g) (line (gr_df d + j)) ((-1) ^ gr_pin (node g) * gr_ruleAt 1 (order g) (place l g) 0)) ↑(2 * min (z_I (line (gr_df d + j))) (order g))
  rw [line_, hs, e, Nat.add_sub_cancel_left, rep_, ← add_assoc (_ * Rs)] at this
  --> this : Line (z_mom (z_node (z_rep (node g)) + gr_dm d) + j) → Nr P (gr_dq T d) (Ro (place l g * Rs + gr_df d + j)) (RoT (place l g * Rs + gr_df d + j)) (RoR (place l g * Rs + gr_df d + j)) (row (order g) (z_mom (z_node (z_rep (node g)) + gr_dm d) + j) …) ↑(2 * min (z_I (z_mom (z_node (z_rep (node g)) + gr_dm d) + j)) (order g))
  exact this (k _ le_self_add (Nat.add_lt_add_left (h.trans_le hc.1) _))

theorem Ta_ap (hg : g < Gs) (h : gr_dg (op r % 2 ^ 46) = g ∧ op r / 2 ^ 47 = e ∧ gr_dm (op r % 2 ^ 46) = m) : letI i := r * L + l
    Ap P (gr_dq T (op r % 2 ^ 46)) (Ta i) (TaT i) (TaR i) (TaB r) ((nd l g).shift e m) := by
  induction r using Nat.strong_induction_on generalizing e m with | _ r ih
  --> ih : ∀ m < r, ∀ {m_1 e : ℕ}, gr_dg (op m % 2 ^ 46) = g ∧ op m / 2 ^ 47 = e ∧ gr_dm (op m % 2 ^ 46) = m_1 → Ap P (gr_dq T (op m % 2 ^ 46)) (Ta (m * L + l)) (TaT (m * L + l)) (TaR (m * L + l)) (TaB m) ((nd l g).shift e m_1)
  have v := tiers.view.2.2
  --> v : ∀ (d : ℕ), View P T (gr_dq T d)
  have t d := (v d).1.trans tiers.2
  --> t : ∀ (d : ℕ), gr_dq T d ≤ 3
  have b {x k} (h : |x| ≤ |(nd l g).Δ| * (uv (gr_suffix (z_rep (node g)) (m + 1) wide) * 2 ^ k)) :=
    (h.trans (mul_le_mul ((G.De_ap hl hg).abs_le (G.reach_spec hg).1.2) uv_gp_shl.ge (by positivity) (by positivity))).trans (uv_mul ..)
  --> b : ∀ {x : ℝ} {k : ℕ}, |x| ≤ |(nd l g).Δ| * (uv (gr_suffix (z_rep (node g)) (m + 1) wide) * 2 ^ k) → |x| ≤ uv (ub_mul (gp_m (DeB (key g))) (gp_shl (gr_suffix (z_rep (node g)) (m + 1) wide) k))
  rw [Ta_, TaT_, TaR_, TaB_, ← Node.shift_eq]
  simp only [lane_div hl, h, rep_]
  refine .guard (.add (.ite (fun _ => ((G.Pl_ap hl hg h.1).widen (t _) ?_).cast (add_sub_cancel ..)) fun _ => .given fun k => ?_)
    (.ite (fun _ => .rest (t _) (b (abs_mul_le le_rfl ((G.nd_ok hl hg).shift_le le_rfl)))) fun _ => .given fun k => ?_)) (t _)
  --> x✝ : op r / 2 ^ 46 % 2 = 0
  --> ⊢ |(if e = 0 then (nd l g).plane m else (nd l g).shift (e - 1) m) - (nd l g).plane (gr_dm (op r % 2 ^ 46))| ≤ uv (if e = 0 then 0 else ub_mul (gp_m (DeB (key g))) (gp_shl (gr_suffix (z_rep (node g)) (m + 1) wide) e))
  · rw [h.2.2]; obtain _ | e := e
    --> h : gr_dg (op r % 2 ^ 46) = g ∧ op r / 2 ^ 47 = 0 ∧ gr_dm (op r % 2 ^ 46) = m
    --> ⊢ |(if 0 = 0 then (nd l g).plane m else (nd l g).shift (0 - 1) m) - (nd l g).plane m| ≤ uv (if 0 = 0 then 0 else ub_mul (gp_m (DeB (key g))) (gp_shl … 0))
    exacts [by simp [(uv_pos 0).le], by simp only [if_neg e.add_one_ne_zero]; /-> h : gr_dg (op r % 2 ^ 46) = g ∧ op r / 2 ^ 47 = e + 1 ∧ gr_dm (op r % 2 ^ 46) = m  ⊢ |(nd l g).shift (e + 1 - 1) m - (nd l g).plane m| ≤ uv (ub_mul (gp_m (DeB (key g))) (gp_shl … (e + 1))) -/ exact b (G.nd_ok hl hg).shift_near]
  --> x✝ : ¬op r / 2 ^ 46 % 2 = 0
  --> k : r ≠ 0 ∧ e ≠ 0 ∧ gr_dq T (op (r - 1) % 2 ^ 46) = gr_dq T (op r % 2 ^ 46) ∧ gr_dg (op (r - 1) % 2 ^ 46) = g ∧ op (r - 1) / 2 ^ 47 = e - 1 ∧ gr_dm (op (r - 1) % 2 ^ 46) = m
  --> ⊢ Ap P (gr_dq T (op r % 2 ^ 46)) (if r * L + l - L < r * L + l then Ta (r * L + l - L) else 0) (if r * L + l - L < r * L + l then TaT (r * L + l - L) else 0) (if r * L + l - L < r * L + l then TaR (r * L + l - L) else 0) (if r - 1 < r then TaB (r - 1) else 0) (if e = 0 then (nd l g).plane m else (nd l g).shift (e - 1) m)
  · rw [if_neg k.2.1, ← k.2.2.1]
    --> ⊢ Ap P (gr_dq T (op (r - 1) % 2 ^ 46)) … … … … ((nd l g).shift (e - 1) m)
    exact .back (ih _ (Nat.sub_one_lt k.1) k.2.2.2) hl (one_mul _).symm ⟨(Nat.sub_one_add_one k.1).symm, one_pos⟩
  --> x✝ : ¬gr_dl (op r % 2 ^ 46) = 0
  --> k : gr_skip (op r) N 1 ≤ r ∧ gr_dq T (op (r - gr_skip (op r) N 1) % 2 ^ 46) ≤ gr_dq T (op r % 2 ^ 46) ∧ gr_dg (op (r - gr_skip (op r) N 1) % 2 ^ 46) = g ∧ op (r - gr_skip (op r) N 1) / 2 ^ 47 = e ∧ gr_dm (op (r - gr_skip (op r) N 1) % 2 ^ 46) = m + 1
  --> ⊢ (long)
  have : 0 < gr_skip (op r) N 1 := by simp [gr_skip, N_]
  exact ((G.De_ap hl hg).down tiers (v _)).mul (.up (.back (ih _ (Nat.sub_lt_self this k.1) k.2.2) hl (by simp [gr_skip]) ⟨(Nat.sub_add_cancel k.1).symm, this⟩)
    ⟨P_two, t _⟩ ⟨k.2.1, (v _).2⟩)

theorem Mo_ap (H : End o b c d s) (hk : k < c) : letI r := e * Gs + (b + k); Home l (home r) (MoB r) (∑ j ∈ range (k + 1), (nd l (b + j)).mom e s) := by
  induction k using Nat.strong_induction_on with | _ k ih
  --> ih : ∀ m < k, m < c → Home l (home (e * Gs + (b + m))) (MoB (e * Gs + (b + m))) (∑ j ∈ range (m + 1), (nd l (b + j)).mom e s)
  have hg : b + k < Gs := by rw [Gs_]; /-> ⊢ b + k < Gx + Gy -/ omega
  rw [MoB_, sum_range_succ]
  have hs : (if b + k < Gx then sx else sy) = s := by split <;> omega
  simp only [lane_div hg, hs, show b + k = 0 ∨ b + k = Gx ↔ k = 0 by omega]
  clear H
  replace ih : letI r := e * Gs + (b + k)
      Home l (if k = 0 then 0 else home (r - 1)) (if k = 0 then 0 else if r - 1 < r then MoB (r - 1) else 0) (∑ j ∈ range k, (nd l (b + j)).mom e s) := by
    obtain _ | k := k
    --> ih : ∀ m < 0, m < c → Home l (home (e * Gs + (b + m))) (MoB (e * Gs + (b + m))) (∑ j ∈ range (m + 1), (nd l (b + j)).mom e s)
    --> hk : 0 < c;  hg : b + 0 < Gs;  hs : (if b + 0 < Gx then sx else sy) = s
    --> ⊢ Home l (if 0 = 0 then 0 else home (e * Gs + (b + 0) - 1)) (if 0 = 0 then 0 else if e * Gs + (b + 0) - 1 < e * Gs + (b + 0) then MoB (e * Gs + (b + 0) - 1) else 0) (∑ j ∈ range 0, (nd l (b + j)).mom e s)
    exacts [Ap.zero rfl, by simpa [← add_assoc] using ih k (by omega) (by omega)]
  generalize (if k = 0 then 0 else home _) = a, home (e * Gs + (b + k)) = r at ih ⊢
  --> a r : ℕ;  ih : Home l a … …  ⊢ (long)
  generalize (if k = 0 then 0 else _ : ℕ) = B at ih ⊢
  --> B : ℕ;  ih : Home l a B (∑ j ∈ range k, (nd l (b + j)).mom e s)  ⊢ (long)
  by_cases h : r = a
  --> h : r = a  ⊢ (long)
  · rw [if_pos h, h, rep_]; /-> ⊢ Home l a (gp_addB B (gp_rest T (gp_shl (gr_share (z_rep (node (b + k))) e wide s) (grow * e)))) (∑ x ∈ range k, (nd l (b + x)).mom e s + (nd l (b + k)).mom e s) -/ exact Ap.widen ih tiers.2 (uv_gp_shl ▸ (G.nd_ok hl hg).mom_le le_rfl)
  --> h : ¬r = a  ⊢ (long)
  simp only [if_neg h]
  split_ifs with h; swap
  --> h : ¬(r ≠ 0 ∧ a = fin (r - 1) % 2 * (r - 1) ∧ s ≤ z_exp (rep (b + k)) ∧ gr_dg (op (fin (r - 1) / 2) % 2 ^ 46) = b + k ∧ op (fin (r - 1) / 2) / 2 ^ 47 = e ∧ gr_dm (op (fin (r - 1) / 2) % 2 ^ 46) = e)
  --> ⊢ Home l r (gp_addB B (2 ^ 63)) (∑ x ∈ range k, (nd l (b + x)).mom e s + (nd l (b + k)).mom e s)
  · exact fun h => absurd h (by simp [gp_addB, gp_pack])
  --> h : r ≠ 0 ∧ a = fin (r - 1) % 2 * (r - 1) ∧ s ≤ z_exp (rep (b + k)) ∧ gr_dg (op (fin (r - 1) / 2) % 2 ^ 46) = b + k ∧ op (fin (r - 1) / 2) / 2 ^ 47 = e ∧ gr_dm (op (fin (r - 1) / 2) % 2 ^ 46) = e
  --> ⊢ Home l r (gp_addB B (gp_mulB (gp_ball (fx_mag (gr_pow (expo (gr_dg (op (fin (r - 1) / 2) % 2 ^ 46))))) 1 1) (gp_moveB (gr_dq T (op (fin (r - 1) / 2) % 2 ^ 46)) T (TaB (fin (r - 1) / 2))))) (∑ x ∈ range k, (nd l (b + x)).mom e s + (nd l (b + k)).mom e s)
  obtain ⟨h1, h2, h3, h4⟩ := h
  --> h : ¬r = a;  h1 : r ≠ 0;  h2 : a = fin (r - 1) % 2 * (r - 1);  h3 : s ≤ z_exp (rep (b + k))
  --> h4 : gr_dg (op (fin (r - 1) / 2) % 2 ^ 46) = b + k ∧ op (fin (r - 1) / 2) / 2 ^ 47 = e ∧ gr_dm (op (fin (r - 1) / 2) % 2 ^ 46) = e
  simp only [Home, if_neg h1]
  --> ⊢ Ap P T (Mo ((r - 1) * L + l)) (MoT ((r - 1) * L + l)) (MoR ((r - 1) * L + l)) … …
  rw [Mo_, MoT_, MoR_]; simp only [lane_div hl, h4.1]
  refine .add ?_ (((Fixed.pow _).ap.mul ((G.Ta_ap hl hg h4).up ⟨P_two, tiers.2⟩ (tiers.view.2.2 _))).cast (congrArg (· * _) ?_))
  · clear * - ih h2 hl; subst h2
    --> ih : Home l (fin (r - 1) % 2 * (r - 1)) B (∑ j ∈ range k, (nd l (b + j)).mom e s)  ⊢ (long)
    generalize r - 1 = r at *
    --> ih : Home l (fin r % 2 * r) B (∑ j ∈ range k, (nd l (b + j)).mom e s)
    --> ⊢ Ap P T (if fin r % 2 = 0 ∨ r = 0 then 0 else if r * L + l - L < r * L + l then Mo (r * L + l - L) else 0) (if fin r % 2 = 0 ∨ r = 0 then 0 else if r * L + l - L < r * L + l then MoT (r * L + l - L) else 0) (if fin r % 2 = 0 ∨ r = 0 then 0 else if r * L + l - L < r * L + l then MoR (r * L + l - L) else 0) B (∑ x ∈ range k, (nd l (b + x)).mom e s)
    obtain h | h := (fin r).mod_two_eq_zero_or_one <;> obtain _ | r := r <;> simpa [Home, h, lane_step, hl.pos] using ih
  --> ⊢ gr_powR (expo (b + k)) = 2 ^ s / 2 ^ z_exp (nd l (b + k)).r
  · rw [powR_eq, expo_, hs, pow_sub₀ _ two_ne_zero h3, ← div_eq_mul_inv, rep_]; /-> ⊢ 1 / (2 ^ z_exp (z_rep (node (b + k))) / 2 ^ s) = 2 ^ s / 2 ^ z_exp (nd l (b + k)).r -/ exact one_div_div ..

theorem mo_ap (H : End o b c d s) (hg : g = b + c) : letI r := e * Gs + (g - 1); letI i := (home r - 1) * L + l; letI h := home r = 0
    Ap P T (if o = 0 then 2 ^ 60 else if c = 0 then 0 else if h then 0 else Mo i) (if o = 0 then 0 else if c = 0 then 0 else if h then 0 else MoT i)
      (if o = 0 then 1 else if c = 0 then 0 else if h then 0 else MoR i) (if o = 0 then gp_pack 0 ub_one 0 else if c = 0 then 0 else MoB r) (mo l o b c s e) := by
  refine .cond (fun _ => .one rfl) fun _ => .ite (fun h => .zero (by simp [h])) fun h => ?_
  --> x✝ : ¬o = 0;  h : ¬c = 0
  --> ⊢ Ap P T (if home (e * Gs + (g - 1)) = 0 then 0 else …) (if home (e * Gs + (g - 1)) = 0 then 0 else …) (if home (e * Gs + (g - 1)) = 0 then 0 else …) (MoB (e * Gs + (g - 1))) (∑ j ∈ range c, (nd l (b + j)).mom e s)
  obtain ⟨k, rfl⟩ := Nat.exists_eq_add_one_of_ne_zero h
  --> k : ℕ;  H : End o b (k + 1) d s;  hg : g = b + (k + 1);  h : ¬k + 1 = 0
  --> ⊢ Ap P T … … … (MoB (e * Gs + (g - 1))) (∑ j ∈ range (k + 1), (nd l (b + j)).mom e s)
  rw [hg]; /-> ⊢ Ap P T (if home (e * Gs + (b + (k + 1) - 1)) = 0 then 0 else Mo ((home (e * Gs + (b + (k + 1) - 1)) - 1) * L + l)) (if home (e * Gs + (b + (k + 1) - 1)) = 0 then 0 else MoT ((home (e * Gs + (b + (k + 1) - 1)) - 1) * L + l)) (if home (e * Gs + (b + (k + 1) - 1)) = 0 then 0 else MoR ((home (e * Gs + (b + (k + 1) - 1)) - 1) * L + l)) (MoB (e * Gs + (b + (k + 1) - 1))) … -/ exact G.Mo_ap hl H k.lt_add_one

theorem mo_le (H : End o b c d s) (h : k ≤ e) : |mo l o b c s e| ≤ uv (gr_moment o c d k wide s) * 2 ^ (o * grow * e) := by
  rw [mo, gr_moment]
  --> ⊢ |if o = 0 then 1 else ∑ j ∈ range c, (nd l (b + j)).mom e s| ≤ uv (if o = 0 then ub_one else gr_shares c d k wide s) * 2 ^ (o * grow * e)
  obtain rfl | rfl : o = 0 ∨ o = 1 := by have := G.idx; /-> this : len + 1 = 2 * n + p + q ∧ p ≤ q ∧ q < 2 ∧ 2 ≤ n + p + q ∧ n1 = n + 1 -/ omega
  --> ⊢ |if 0 = 0 then 1 else …| ≤ uv (if 0 = 0 then ub_one else gr_shares c d k wide s) * 2 ^ (0 * grow * e)
  · simp
  --> ⊢ |if 1 = 0 then 1 else …| ≤ uv (if 1 = 0 then ub_one else gr_shares c d k wide s) * 2 ^ (1 * grow * e)
  rw [if_neg one_ne_zero, if_neg one_ne_zero, one_mul]
  --> ⊢ |∑ j ∈ range c, (nd l (b + j)).mom e s| ≤ uv (gr_shares c d k wide s) * 2 ^ (grow * e)
  refine shares_le (fun k hk => ⟨G.nd_ok hl (by rw [Gs_]; omega), congrArg z_rep ?_⟩) h
  --> h : k✝ ≤ e;  hk : k < c  ⊢ node (b + k) = ev_node d k
  rw [node_]; /-> ⊢ (if b + k < Gx then ev_node ex (b + k) else ev_node ey (b + k - Gx)) = ev_node d k -/ split <;> exact congrArg₂ _ (by omega) (by omega)

theorem su_le (e : ℕ) : Summable (fun k => (lane l).z ^ k * term l (e + k)) ∧ |su l e| ≤
    2 ^ ((p + q) * grow * e) * (1 / (e + 1 : ℕ)) * (uv (gr_moment q Gx ex e wide sx) * uv (gr_moment p Gy ey e wide sy)) * (if n = 0 then 128 else 4 : ℕ) := by
  generalize c_ : (_ * _ * (uv _ * uv _) : ℝ) = c
  --> c : ℝ
  --> c_ : 2 ^ ((p + q) * grow * e) * (1 / ↑(e + 1)) * (uv (gr_moment q Gx ex e wide sx) * uv (gr_moment p Gy ey e wide sy)) = c
  --> ⊢ (Summable fun k => (lane l).z ^ k * term l (e + k)) ∧ |su l e| ≤ c * ↑(if n = 0 then 128 else 4)
  have c0 : 0 ≤ c := by rw [← c_]; /-> ⊢ 0 ≤ 2 ^ ((p + q) * grow * e) * (1 / ↑(e + 1)) * (uv (gr_moment q Gx ex e wide sx) * uv (gr_moment p Gy ey e wide sy)) -/ positivity
  have b k : |(lane l).z ^ k * term l (e + k)| ≤ c * (|(lane l).z| * 2 ^ ((p + q) * grow)) ^ k := by
    grw [term, abs_mul, abs_div, abs_mul, G.mo_le hl End.x le_self_add, G.mo_le hl End.y le_self_add, Nat.abs_cast,
      ← show e + 1 ≤ e + k + 1 by omega, ← c_, abs_pow]
    --> ⊢ |(lane l).z| ^ k * (uv (gr_moment q Gx ex e wide sx) * 2 ^ (q * grow * (e + k)) * (uv (gr_moment p Gy ey e wide sy) * 2 ^ (p * grow * (e + k))) / ↑(e + 1)) ≤ 2 ^ ((p + q) * grow * e) * (1 / ↑(e + 1)) * (uv (gr_moment q Gx ex e wide sx) * uv (gr_moment p Gy ey e wide sy)) * …
    exact le_of_eq (by ring)
  obtain ⟨f, h, k⟩ : ∃ f : ℕ → ℝ, HasSum f (if n = 0 then 128 else 4 : ℕ) ∧ ∀ k, |(lane l).z ^ k * term l (e + k)| ≤ c * f k := by
    split_ifs with h
    --> h : n = 0  ⊢ ∃ f, HasSum f ↑128 ∧ ∀ (k : ℕ), |(lane l).z ^ k * term l (e + k)| ≤ c * f k
    · refine ⟨fun k => if k ∈ range 128 then 1 else 0, ?_, fun k => ?_⟩
      --> ⊢ HasSum (fun k => if k ∈ range 128 then 1 else 0) ↑128
      · refine Eq.subst (motive := HasSum _) ?_ (hasSum_sum_of_ne_finset_zero fun k (h : k ∉ range 128) => if_neg h)
        --> ⊢ (∑ b ∈ range 128, if b ∈ range 128 then 1 else 0) = ↑128
        rw [sum_ite_mem]; /-> ⊢ ∑ i ∈ range 128 ∩ range 128, 1 = ↑128 -/ simp
      --> k : ℕ  ⊢ |(lane l).z ^ k * term l (e + k)| ≤ c * (fun k => if k ∈ range 128 then 1 else 0) k
      dsimp only; split_ifs with h'
      --> h' : k ∈ range 128  ⊢ |(lane l).z ^ k * term l (e + k)| ≤ c * 1
      · grw [b, (G.ok l).z_le, grow_, h]; simp only [Nat.zero_min, mul_zero, pow_zero, mul_one]; /-> ⊢ c * ((1 / 2) ^ ((lane l).n + (lane l).p - 1 + ((lane l).n + (lane l).q - 1))) ^ k ≤ c -/ bound
      --> h' : k ∉ range 128  ⊢ |(lane l).z ^ k * term l (e + k)| ≤ c * 0
      · simp [term, (G.mo_eq ..).1, (lane l).rev.mom_eq_zero (show q = 1 by have := G.idx; omega) (le_add_left (not_lt.1 (mem_range.not.1 h')))]
    --> h : ¬n = 0  ⊢ ∃ f, HasSum f ↑4 ∧ ∀ (k : ℕ), |(lane l).z ^ k * term l (e + k)| ≤ c * f k
    refine ⟨((3 / 4) ^ ·), by convert hasSum_geometric_of_lt_one (r := 3 / 4) .. <;> norm_num, fun k => ?_⟩
    --> k : ℕ  ⊢ |(lane l).z ^ k * term l (e + k)| ≤ c * (fun x => (3 / 4) ^ x) k
    grw [b, (G.Ze_ap hl).abs_le G.bounds.2, ← uv_gp_shl, ← zm_, uv_reach, G.zm_le h]; /-> ⊢ c * (↑(3 * 2 ^ 28) / 2 ^ 30) ^ k ≤ c * (fun x => (3 / 4) ^ x) k -/ norm_num
  exact ⟨.of_norm_bounded (h.mul_left c).summable k, tsum_of_norm_bounded (E := ℝ) (h.mul_left c) k⟩

theorem Su_ap (h : r + e + 1 = N) : At l Su SuT SuR SuB r (su l e) := by
  induction r using Nat.strong_induction_on generalizing e with | _ r ih
  --> ih : ∀ m < r, ∀ {e : ℕ}, m + e + 1 = N → At l Su SuT SuR SuB m (su l e)
  have k : su l e = term l e + (lane l).z * su l (e + 1) := by
    rw [su, su, (G.su_le hl e).1.tsum_eq_zero_add, ← tsum_mul_left]
    --> ⊢ (lane l).z ^ 0 * term l (e + 0) + ∑' (b : ℕ), (lane l).z ^ (b + 1) * term l (e + (b + 1)) = term l e + ∑' (x : ℕ), (lane l).z * ((lane l).z ^ x * term l (e + 1 + x))
    exact congrArg₂ _ (by simp) (tsum_congr fun k => by rw [add_right_comm, add_assoc]; /-> k : ℕ  ⊢ (lane l).z ^ (k + 1) * term l (e + (k + 1)) = (lane l).z * ((lane l).z ^ k * term l (e + (k + 1))) -/ ring)
  rw [At, Su_, SuT_, SuR_, SuB_, k]
  simp only [lane_div hl, show N - 1 - r = e by omega]
  refine .add (((G.mo_ap hl End.x (zero_add _).symm).mul (G.mo_ap hl End.y Gs_)).divn e.add_one_ne_zero) (.ite (fun _ => .rest tiers.2 ?_)
    fun _ => (G.Ze_ap hl).mul (.back (ih (r - 1) (by omega) (by omega)) hl (one_mul _).symm))
  --> x✝ : r = 0  ⊢ |(lane l).z * su l (e + 1)| ≤ uv tail
  grw [show e + 1 = N by omega, abs_mul_le ((G.Ze_ap hl).abs_le G.bounds.2) (G.su_le hl N).2, tail_, ← uv_mul, ← uv_mul, ← uv_mul, ← uv_mul,
    uv_gp_shl, ← uv_nat, ← uv_inv]
  --> ⊢ uv (gp_m (ZeB 0)) * (2 ^ ((p + q) * grow * N) * (1 / ↑(N + 1)) * (uv (gr_moment q Gx ex N wide sx) * uv (gr_moment p Gy ey N wide sy)) * ↑(if n = 0 then 128 else 4)) ≤ uv (gp_m (ZeB 0)) * 2 ^ ((p + q) * grow * N) * (↑(if n = 0 then 128 else 4) * (1 / ↑(N + 1))) * (uv (gr_moment q Gx ex N wide sx) * uv (gr_moment p Gy ey N wide sy))
  exact le_of_eq (by ring)

end Good
end Run

end L.Grid
end
end

section -- L.Grid.Shoot
/-! # Edges to high precision. -/

set_option autoImplicit false
set_option maxHeartbeats 100000

noncomputable section
namespace L.Grid
open Numerics Fx Real Encl

abbrev Best (P T : ℕ) : Prop := P = T ∧ (T = 0 ∨ T = 1) ∨ P = 2 ∧ (T = 2 ∨ T = 3)

/-- `r` is the first word of `y`, or its second after `h`. -/
def Got (z two h r : ℕ) (y : ℝ) : Prop := if two = 0 then |fv r - y| ≤ uv z + 1 / 2 ^ 60 else |gr_long h r - y| ≤ uv z + 1 / 2 ^ 121

section
variable {P T a aT s sT u uT A S U c j K ptr len z two h r : ℕ} {aR sR uR α σ ν x y φ : ℝ} {W : ℕ → ℝ}

theorem word_spec (hT : Best P T) (h0 : T = 0 → aT = 0) (ha : |val T a aT aR| ≤ 2) (H : |val T a aT aR - y| ≤ uv z) : Got z two h (gr_word T a aT aR two h) y := by
  have k {x : ℝ} (hx : |x| ≤ 2 ^ 61 + fx_mag h) := @fv_round x (128 + 8 * fx_mag h)
    (by have := real_le (8 * fx_mag h).lt_two_pow_self; push_cast at this; rw [pow_add 2 128]; /-> x : ℝ;  hx : |x| ≤ 2 ^ 61 + ↑(fx_mag h);  this : 8 * ↑(fx_mag h) + 1 ≤ 2 ^ (8 * fx_mag h)  ⊢ 2 ^ 60 * |x| ≤ 2 ^ 128 * 2 ^ (8 * fx_mag h) -/ linarith only [this, hx, (fx_mag h).cast_nonneg (α := ℝ)])
  --> k : ∀ {x : ℝ}, |x| ≤ 2 ^ 61 + ↑(fx_mag h) → |fv (fx_round x (128 + 8 * fx_mag h)) - x| ≤ 0.5 / 2 ^ 60
  rw [Got, gr_word, gr_long]
  by_cases e : T = 3
  --> e : T = 3  ⊢ (long)
  · simp only [e, if_true, val_three] at ha H ⊢
    --> ha : |aR| ≤ 2;  H : |aR - y| ≤ uv z
    --> ⊢ if two = 0 then |fv (fx_round (if two = 0 then aR else (aR - fv h) * ↑(2 ^ 60)) (128 + 8 * fx_mag h)) - y| ≤ uv z + 1 / 2 ^ 60 else |fv h + fv (fx_round (if two = 0 then aR else (aR - fv h) * ↑(2 ^ 60)) (128 + 8 * fx_mag h)) / ↑(2 ^ 60) - y| ≤ uv z + 1 / 2 ^ 121
    split_ifs
    --> h✝ : two = 0  ⊢ |fv (fx_round aR (128 + 8 * fx_mag h)) - y| ≤ uv z + 1 / 2 ^ 60
    · absl [k (ha.trans (le_add_of_le_of_nonneg (by norm_num) (by positivity))), H]
    --> h✝ : ¬two = 0
    --> ⊢ |fv h + fv (fx_round ((aR - fv h) * ↑(2 ^ 60)) (128 + 8 * fx_mag h)) / ↑(2 ^ 60) - y| ≤ uv z + 1 / 2 ^ 121
    · have := @k ((aR - fv h) * 2 ^ 60) (by absl [ha, mag_le (le_refl (fx_mag h))])
      --> this : |fv (fx_round ((aR - fv h) * 2 ^ 60) (128 + 8 * fx_mag h)) - (aR - fv h) * 2 ^ 60| ≤ 0.5 / 2 ^ 60
      norm_num at this ⊢; /-> this : |fv (fx_round ((aR - fv h) * 1152921504606846976) (128 + 8 * fx_mag h)) - (aR - fv h) * 1152921504606846976| ≤ 1 / 2305843009213693952  ⊢ |fv h + fv (fx_round ((aR - fv h) * 1152921504606846976) (128 + 8 * fx_mag h)) / 1152921504606846976 - y| ≤ uv z + 1 / 2658455991569831745807614120560689152 -/ absl [this, H]
  --> e : ¬T = 3  ⊢ (long)
  have := And.intro H (fv_hi T aT)
  --> this : |val T a aT aR - y| ≤ uv z ∧ |fv (gp_hi T aT) - wt T * fv aT| ≤ 1 / 2 ^ 60  ⊢ (long)
  rw [if_neg e, apply_ite fv, fv_muln, gp_wide, fv_add, fv_add, fv_up, fv_sub]
  --> ⊢ if two = 0 then |(if two = 0 then fv a + fv (gp_hi T aT) else (fv aT + (fv a - fv h) * ↑(gp_q T)) * ↑(if T = 1 then 2 ^ 38 else 2 ^ 8)) - y| ≤ uv z + 1 / 2 ^ 60 else |fv h + (if two = 0 then fv a + fv (gp_hi T aT) else (fv aT + (fv a - fv h) * ↑(gp_q T)) * ↑(if T = 1 then 2 ^ 38 else 2 ^ 8)) / ↑(2 ^ 60) - y| ≤ uv z + 1 / 2 ^ 121
  rw [val, if_neg e, gp_val] at this
  --> this : |(if T = 0 then fv a else fv a + fv aT / ↑(gp_q T)) - y| ≤ uv z ∧ …
  generalize fv (gp_hi T aT) = x at *
  --> x : ℝ
  --> this : |(if T = 0 then fv a else fv a + fv aT / ↑(gp_q T)) - y| ≤ uv z ∧ |x - wt T * fv aT| ≤ 1 / 2 ^ 60
  --> ⊢ if two = 0 then |(if two = 0 then fv a + x else …) - y| ≤ uv z + 1 / 2 ^ 60 else |fv h + (if two = 0 then fv a + x else …) / ↑(2 ^ 60) - y| ≤ uv z + 1 / 2 ^ 121
  obtain rfl | rfl | rfl : T = 0 ∨ T = 1 ∨ T = 2 := by omega
  --> ⊢ if two = 0 then |(if two = 0 then fv a + x else (fv aT + (fv a - fv h) * ↑(gp_q 0)) * ↑(if 0 = 1 then 2 ^ 38 else 2 ^ 8)) - y| ≤ uv z + 1 / 2 ^ 60 else |fv h + (if two = 0 then fv a + x else (fv aT + (fv a - fv h) * ↑(gp_q 0)) * ↑(if 0 = 1 then 2 ^ 38 else 2 ^ 8)) / ↑(2 ^ 60) - y| ≤ uv z + 1 / 2 ^ 121
  all_goals by_cases e : two = 0 <;> norm_num [e, h0, wt, gp_q] at this ⊢ <;> absl [this]

theorem uv_over (h : a ≠ 0) (k : a / 2 ^ 60 ≤ x) : uv s ≤ uv (ub_mul s (gr_over a)) * x := by
  grw [← k, ← uv_mul, gr_over, add_comm, uv_shl, ← uv_inv]; /-> ⊢ uv s ≤ uv s * (1 / ↑a * 2 ^ 60) * (↑a / 2 ^ 60) -/ exact le_of_eq (by field)

theorem low_cos (H : gr_low (top T a aT aR) ≠ 0) : |val T a aT aR| ≤ π / 2 ∧ gr_low (top T a aT aR) / 2 ^ 60 ≤ 7 / 8 * cos (val T a aT aR) := by
  have k := fun h => top_le (le_refl (top T a aT aR)) h
  --> k : top T a aT aR < 2 ^ 62 → |val T a aT aR| ≤ ↑(top T a aT aR) / 2 ^ 60
  generalize top T a aT aR = n at *
  --> n : ℕ;  H : gr_low n ≠ 0;  k : n < 2 ^ 62 → |val T a aT aR| ≤ ↑n / 2 ^ 60
  --> ⊢ |val T a aT aR| ≤ π / 2 ∧ ↑(gr_low n) / 2 ^ 60 ≤ 7 / 8 * cos (val T a aT aR)
  rw [gr_low] at H ⊢; split_ifs at H ⊢ with h; swap
  --> h : ¬n ≤ ec_half;  H : 0 ≠ 0  ⊢ |val T a aT aR| ≤ π / 2 ∧ ↑0 / 2 ^ 60 ≤ 7 / 8 * cos (val T a aT aR)
  · omega
  --> h : n ≤ ec_half;  H : 7 * ((fx_pos (fx_cos (fx_nat n)) - 16) / 8) ≠ 0
  --> ⊢ |val T a aT aR| ≤ π / 2 ∧ ↑(7 * ((fx_pos (fx_cos (fx_nat n)) - 16) / 8)) / 2 ^ 60 ≤ 7 / 8 * cos (val T a aT aR)
  specialize k (h.trans_lt (by decide))
  --> k : |val T a aT aR| ≤ ↑n / 2 ^ 60
  replace h : n / 2 ^ 60 ≤ π / 2 := by grw [h, ← pi_gt_d20]; /-> ⊢ ↑ec_half / 2 ^ 60 ≤ 3.14159265358979323846 / 2 -/ norm_num [ec_half]
  refine ⟨k.trans h, ?_⟩
  --> ⊢ ↑(7 * ((fx_pos (fx_cos (fx_nat n)) - 16) / 8)) / 2 ^ 60 ≤ 7 / 8 * cos (val T a aT aR)
  grw [← cos_abs, ← cos_le_cos_of_nonneg_of_le_pi (abs_nonneg _) (by linarith only [h, pi_pos]) k]
  --> ⊢ ↑(7 * ((fx_pos (fx_cos (fx_nat n)) - 16) / 8)) / 2 ^ 60 ≤ 7 / 8 * cos (↑n / 2 ^ 60)
  generalize e : 7 * (_ / 8 : ℕ) = m at H
  --> m : ℕ;  e : 7 * ((fx_pos (fx_cos (fx_nat n)) - 16) / 8) = m;  H : m ≠ 0
  --> ⊢ ↑m / 2 ^ 60 ≤ 7 / 8 * cos (↑n / 2 ^ 60)
  have : (8 * m + 112 : ℝ) ≤ 7 * fi (fx_cos (fx_nat n)) := by rw [fx_pos_eq] at e; norm_cast; /-> e : 7 * (((fi (fx_cos (fx_nat n))).toNat - 16) / 8) = m  ⊢ ↑(8 * m + 112) ≤ 7 * fi (fx_cos (fx_nat n)) -/ omega
  rw [← fv_nat n]; /-> ⊢ ↑m / 2 ^ 60 ≤ 7 / 8 * cos (fv (fx_nat n)) -/ absl [this, cast_fi (fx_cos (fx_nat n)), fv_cos (fx_nat n)]

theorem unless_bad {F : ℝ → Prop} {c : Prop} [Decidable c] (H : ¬c → r ≠ gr_bad → ∃ y, Got z two h r y ∧ F y) :
    (if c then gr_bad else r) ≠ gr_bad → ∃ y, Got z two h (if c then gr_bad else r) y ∧ F y := by
  split_ifs with k; /-> k : c  ⊢ gr_bad ≠ gr_bad → ∃ y, Got z two h gr_bad y ∧ F y -/ exacts [absurd rfl, H k]

theorem Best.trim (hT : Best P T) : |val T (gp_scale P a (if P = 2 then aT else 0) 1) (gp_scaleT P aT 1) (aR * 1) - val T a aT aR| ≤ eps T := by
  obtain ⟨rfl, rfl | rfl⟩ | ⟨rfl, rfl | rfl⟩ := hT; rotate_left 2
  --> ⊢ |val 2 (gp_scale 2 a (if 2 = 2 then aT else 0) 1) (gp_scaleT 2 aT 1) (aR * 1) - val 2 a aT aR| ≤ eps 2
  · simpa [val] using (scale_two a aT 1).2
  --> ⊢ |val 3 (gp_scale 2 a (if 2 = 2 then aT else 0) 1) (gp_scaleT 2 aT 1) (aR * 1) - val 3 a aT aR| ≤ eps 3
  all_goals simp [val, gp_val, gp_scale, gp_scaleT, fv_gp_muln, (eps_pos _).le]

theorem Best.gauge (hT : Best P T) (f : ℕ → ℕ → ℕ → ℕ) : (if T = 3 then r else f P a aT) = if T = 3 then r else f T a aT := by
  split_ifs; /-> h✝ : T = 3  ⊢ r = r -/ exacts [rfl, by congr; /-> h✝ : ¬T = 3  ⊢ P = T -/ omega]

def Reached (w : Word) (j c : ℕ) (α σ ν y : ℝ) : Prop := if c = 0 then Left w (2 * (j + 1)) y α ν else
  ∃ φ, |φ| ≤ π / 2 ∧ ν = fly (ec_dirR (gr_aim (c % 2) (c / 512))) (ec_graze (c / 512)) (sin φ + σ) ∧ Left w (2 * j) y φ ν

theorem shoot_spec (hw : Shape 0 (wordOf ct_let ptr len)) (hT : Best P T) (hj : if c = 0 then 2 * j + 2 ≤ len ∧ σ = sin α else 2 * j ≤ len)
    (ha : |val T a aT aR - α| ≤ uv A * eps T) (hs : |val T s sT sR - σ| ≤ uv S * eps T) (s1 : |val T s sT sR| ≤ 1.1)
    (hu : |val T u uT uR - ν| ≤ uv U * eps T) : letI r := gr_shoot j P T ptr c a aT aR A s sT sR S u uT uR U z two h
    r ≠ gr_bad → ∃ y, Got z two h r y ∧ Reached (wordOf ct_let ptr len) j c α σ ν y := by
  have Q : View P T T := by unfold View Two; /-> ⊢ T ≤ T ∧ (T = 0 ∨ T = P ∧ (P = 1 ∨ P = 2) ∨ T = 3) -/ omega
  have ε := eps_pos T
  --> ε : 0 < eps T
  induction j using Nat.strong_induction_on generalizing c a aT aR A s sT sR S u uT uR U α σ ν with | _ j ih
  unlet gr_shoot
  --> d : ℕ;  d_ : d = if c = 0 then ct_let (ptr + (2 * j + 1)) else gr_aim (c % 2) (c / 512);  e : ℕ
  --> e_ : e = if c = 0 then d else ec_graze (c / 512);  g : ℕ;  g_ : g = ec_g e;  gT : ℕ
  --> gT_ : gT = if T = 0 then 0 else gp_const P (gr_gT e);  t : ℕ
  --> t_ : t = fx_sub a (ec_dir (if c = 0 then ct_let (ptr + (2 * j + 2)) else 1));  tT : ℕ
  --> tT_ : tT = if T = 0 then 0 else fx_sub aT (gp_const P (gr_dirT (if c = 0 then ct_let (ptr + (2 * j + 2)) else 1)))
  --> k : ℕ;  k_ : k = if c = 0 then fx_add (fx_sub t u) t else u;  kT : ℕ
  --> kT_ : kT = if T = 0 then 0 else if c = 0 then fx_add (fx_sub tT uT) tT else uT;  v : ℕ
  --> v_ : v = gp_scale P k (if P = 2 then kT else 0) 1;  vT : ℕ
  --> vT_ : vT = if T = 0 then 0 else gp_scaleT P kT 1;  vR : ℝ
  --> vR_ : vR = if T = 3 then (if c = 0 then aR - ec_dirR (if c = 0 then ct_let (ptr + (2 * j + 2)) else 1) - uR + (aR - ec_dirR (if c = 0 then ct_let (ptr + (2 * j + 2)) else 1)) else uR) * 1 else 0
  --> w : ℕ;  w_ : w = fx_sub v (ec_dir d);  wT : ℕ
  --> wT_ : wT = if T = 0 then 0 else fx_sub vT (gp_const P (gr_dirT d));  x : ℕ
  --> x_ : x = fx_sub (fx_sin w) (fx_mul g s);  xT : ℕ
  --> xT_ : xT = if T = 0 then 0 else fx_sub (gp_trigT P 0 w wT (fx_sin w) (fx_cos w) (gp_base P 0 w (fx_sin w))) (gp_mulT P g gT s sT)
  --> xR : ℝ;  xR_ : xR = if T = 3 then gp_trig 0 (vR - ec_dirR d) - ec_gR e * sR else 0;  b : ℕ
  --> b_ : b = gu_asin P x xT e - 0;  y : ℕ;  y_ : y = fx_sin b - 0;  slopeT : ℕ
  --> slopeT_ : slopeT = if T = 0 then 0 else fx_cos b - 0;  baseT : ℕ
  --> baseT_ : baseT = if T = 0 then 0 else gp_base P 0 b y - 0;  bT : ℕ
  --> bT_ : bT = if T = 0 then 0 else gu_asinT P (fx_sub x (fx_mul g y)) (fx_sub xT (gp_mulT P g gT y baseT)) (fx_mul g slopeT) - 0
  --> bR : ℝ;  bR_ : bR = if T = 3 then arcsin (min (max (xR / ec_gR e) (-1)) 1) else 0;  yT : ℕ
  --> yT_ : yT = if T = 0 then 0 else gp_trigT P 0 b bT y slopeT baseT;  yR : ℝ
  --> yR_ : yR = if T = 3 then gp_trig 0 bR else 0;  res : ℕ
  --> res_ : res = if T = 3 then gp_sizeR (xR - ec_gR e * yR) else gp_size P (fx_sub x (fx_mul g y)) (fx_sub xT (gp_mulT P g gT y yT))
  --> low : ℕ;  low_ : low = gr_low (if T = 3 then gp_topR bR else gp_top P b bT);  V : ℕ
  --> V_ : V = gr_drift U A;  E : ℕ;  E_ : E = gr_spread V res g S;  O : ℕ;  O_ : O = gr_over low;  F : ℕ
  --> F_ : F = ub_mul E O  ⊢ (long)
  refine unless_bad fun H => ?_
  --> H : ¬(2 ^ 60 ≤ res ∨ (2 ^ 60 < if T = 3 then gp_topR (vR - ec_dirR d) else gp_top P w wT) ∨ low = 0 ∨ fx_pos g < 2 ∨ ub_one < 3 * 2 ^ 16 + ub_mul (ub_mul F O) (gp_eps T))
  --> ⊢ (long)
  simp only [not_or, not_lt, not_le] at H
  --> H : res < 2 ^ 60 ∧ (if T = 3 then gp_topR (vR - ec_dirR d) else gp_top P w wT) ≤ 2 ^ 60 ∧ ¬low = 0 ∧ 2 ≤ fx_pos g ∧ … ≤ ub_one
  --> ⊢ (long)
  obtain ⟨h1, h2, h3, h4, h5⟩ := H
  --> h1 : res < 2 ^ 60;  h2 : (if T = 3 then gp_topR (vR - ec_dirR d) else gp_top P w wT) ≤ 2 ^ 60
  --> h3 : ¬low = 0;  h4 : 2 ≤ fx_pos g;  h5 : 3 * 2 ^ 16 + ub_mul (ub_mul F O) (gp_eps T) ≤ ub_one
  --> ⊢ (long)
  have I {h t r} := @val_ite T T h t r ⟨le_rfl, by clear * - hT; /-> ⊢ T ≤ 3 -/ omega⟩
  --> I : ∀ {h t : ℕ} {r : ℝ}, val T h (if T = 0 then 0 else t) (if T = 3 then r else 0) = val T h t r
  --> ⊢ (long)
  have J {h t r} : val T h (if T = 0 then 0 else t) r = val T h t r := by split_ifs with k; /-> k_ : k✝ = if c = 0 then fx_add (fx_sub t✝ u) t✝ else u;  v_ : v = gp_scale P k✝ (if P = 2 then kT else 0) 1;  k : T = 0  ⊢ val T h 0 r = val T h t r -/ exacts [by simp only [k, val_zero], rfl]
  rw [gr_drift] at V_; rw [gr_spread] at E_; rw [O_] at F_ h5
  --> V_ : V = ub_add (ub_add U (2 ^ 16 + A)) (ub_nat 3)
  --> E_ : E = ub_add (ub_mul (ub_add V (ub_nat (18 + res))) (gr_over (fx_pos g - 1))) S
  --> F_ : F = ub_mul E (gr_over low)
  --> h5 : 3 * 2 ^ 16 + ub_mul (ub_mul F (gr_over low)) (gp_eps T) ≤ ub_one  ⊢ (long)
  generalize kR_ : ite (c = 0) _ uR = kR, wR_ : vR - ec_dirR d = wR, gR_ : ec_gR e = gR at vR_ xR_ res_ h2
  --> kR wR gR : ℝ
  --> kR_ : (if c = 0 then aR - ec_dirR (if c = 0 then ct_let (ptr + (2 * j + 2)) else 1) - uR + (aR - ec_dirR (if c = 0 then ct_let (ptr + (2 * j + 2)) else 1)) else uR) = kR
  --> wR_ : vR - ec_dirR d = wR;  gR_ : ec_gR e = gR;  vR_ : vR = if T = 3 then kR * 1 else 0
  --> xR_ : xR = if T = 3 then gp_trig 0 wR - gR * sR else 0
  --> res_ : res = if T = 3 then gp_sizeR (xR - gR * yR) else …
  --> h2 : (if T = 3 then gp_topR wR else gp_top P w wT) ≤ 2 ^ 60  ⊢ (long)
  have dir c := (Fixed.dir c).nr T Q
  --> dir : ∀ (c : ℕ), |val T (ec_dir c) (gp_const P (gr_dirT c)) (ec_dirR c) - ec_dirR c| ≤ 1 * eps T
  --> ⊢ (long)
  obtain ⟨f, f_⟩ : ∃ f, f = if c = 0 then 2 * (α - ec_dirR (ct_let (ptr + (2 * j + 2)))) - ν else ν := ⟨_, rfl⟩
  have hk : |val T k kT kR - f| ≤ (uv U + 2 * uv A + 2) * eps T := by
    rw [← kR_, kT_, J, k_, f_]; split_ifs with k
    --> k_ : k✝ = if c = 0 then fx_add (fx_sub t u) t else u
    --> v_ : v = gp_scale P k✝ (if P = 2 then kT else 0) 1;  k : c = 0
    --> ⊢ |val T (fx_add (fx_sub t u) t) (fx_add (fx_sub tT uT) tT) (aR - ec_dirR (ct_let (ptr + (2 * j + 2))) - uR + (aR - ec_dirR (ct_let (ptr + (2 * j + 2))))) - (2 * (α - ec_dirR (ct_let (ptr + (2 * j + 2)))) - ν)| ≤ (uv U + 2 * uv A + 2) * eps T
    · rw [val_add, val_sub, tT_, J, t_, val_sub, if_pos k]; /-> ⊢ |val T a aT aR - val T (ec_dir (ct_let (ptr + (2 * j + 2)))) (gp_const P (gr_dirT (ct_let (ptr + (2 * j + 2))))) (ec_dirR (ct_let (ptr + (2 * j + 2)))) - val T u uT uR + (val T a aT aR - val T (ec_dir (ct_let (ptr + (2 * j + 2)))) (gp_const P (gr_dirT (ct_let (ptr + (2 * j + 2))))) (ec_dirR (ct_let (ptr + (2 * j + 2))))) - …| ≤ (uv U + 2 * uv A + 2) * eps T -/ absl [ha, hu, dir (ct_let (ptr + (2 * j + 2)))]
    --> k_ : k✝ = if c = 0 then fx_add (fx_sub t u) t else u
    --> v_ : v = gp_scale P k✝ (if P = 2 then kT else 0) 1;  k : ¬c = 0
    --> ⊢ |val T u uT uR - ν| ≤ (uv U + 2 * uv A + 2) * eps T
    · absl [ha, hu, ε]
  have hv : |val T v vT vR - f| ≤ uv V * eps T := by
    grw [vR_, vT_, I, v_, abs_trans hT.trim hk, V_, ← uv_add, ← uv_add, ← uv_nat, add_comm _ A, ← one_mul (2 ^ 16), uv_shl]
    --> ⊢ eps T + (uv U + 2 * uv A + 2) * eps T ≤ (uv U + uv A * 2 ^ 1 + ↑3) * eps T
    push_cast; /-> ⊢ eps T + (uv U + 2 * uv A + 2) * eps T ≤ (uv U + uv A * 2 ^ 1 + 3) * eps T -/ linarith only
  have hw' : |val T w wT wR - (f - ec_dirR d)| ≤ (uv V + 1) * eps T := by rw [← wR_, wT_, J, w_, val_sub]; /-> ⊢ |val T v vT vR - val T (ec_dir d) (gp_const P (gr_dirT d)) (ec_dirR d) - (f - ec_dirR d)| ≤ (uv V + 1) * eps T -/ absl [hv, dir d]
  have hy : |val T y yT yR - sin (val T b bT bR)| ≤ 8 * eps T := by
    simp +contextual only [yR_, I, yT_, baseT_, slopeT_, if_false, y_, Nat.sub_zero, Q.sin]
  have y1 : |val T y yT yR| ≤ 1.1 := by absl [abs_near hy (abs_sin_le_one _), eps_le T]
  have hg : |val T g gT gR - ec_gR e| ≤ 1 * eps T := by rw [← gR_, gT_, J, g_]; /-> ⊢ |val T (ec_g e) (gp_const P (gr_gT e)) (ec_gR e) - ec_gR e| ≤ 1 * eps T -/ exact (Fixed.gain e).nr T Q
  have hx : |val T x xT xR + val T (fx_mul g s) (gp_mulT P g gT s sT) (gR * sR) - sin (val T w wT wR)| ≤ 8 * eps T := by
    rw [xR_, xT_, I, x_, val_sub, sub_add_cancel]; /-> ⊢ |val T (fx_sin w) (gp_trigT P 0 w wT (fx_sin w) (fx_cos w) (gp_base P 0 w (fx_sin w))) (gp_trig 0 wR) - sin (val T w wT wR)| ≤ 8 * eps T -/ exact Q.sin ..
  rw [hT.gauge, ← size] at res_
  --> res_ : res = size T (fx_sub x (fx_mul g y)) (fx_sub xT (gp_mulT P g gT y yT)) (xR - gR * yR)
  --> ⊢ (long)
  replace h1 := Q.size_le res_.ge h1
  --> h1 : |val T (fx_sub x (fx_mul g y)) (fx_sub xT (gp_mulT P g gT y yT)) (xR - gR * yR)| ≤ (↑res + 1) * eps T
  --> ⊢ (long)
  rw [val_sub] at h1
  --> h1 : |val T x xT xR - val T (fx_mul g y) (gp_mulT P g gT y yT) (gR * yR)| ≤ (↑res + 1) * eps T
  --> ⊢ (long)
  have g0 := (gR_mem e).1
  --> g0 : 0 < ec_gR e  ⊢ (long)
  have hE : (uv V + (18 + res : ℕ) + uv S * ec_gR e) * eps T ≤ uv E * ec_gR e * eps T := by
    have : ((fx_pos g - 1 : ℕ) + 1 : ℝ) = fi g := by clear * - h4; rw [fx_pos_eq] at h4 ⊢; norm_cast; /-> h4 : 2 ≤ (fi g).toNat  ⊢ ↑((fi g).toNat - 1 + 1) = fi g -/ omega
    grw [E_, ← uv_add, add_mul _ (uv S), ← uv_over (Nat.sub_ne_zero_of_lt h4) (by absl [this, cast_fi g, g_ ▸ g_spec e]), ← uv_add, ← uv_nat]
  rw [hT.gauge, ← top] at low_ h2
  --> low_ : low = gr_low (top T b bT bR);  h2 : top T w wT wR ≤ 2 ^ 60  ⊢ (long)
  have hb := low_cos (low_ ▸ h3)
  --> hb : |val T b bT bR| ≤ π / 2 ∧ ↑(gr_low (top T b bT bR)) / 2 ^ 60 ≤ 7 / 8 * cos (val T b bT bR)
  --> ⊢ (long)
  rw [← low_] at hb
  --> hb : |val T b bT bR| ≤ π / 2 ∧ ↑low / 2 ^ 60 ≤ 7 / 8 * cos (val T b bT bR)  ⊢ (long)
  have hF : uv E * eps T ≤ uv F * (low / 2 ^ 60) * eps T := by grw [F_, ← uv_over h3 le_rfl]
  have F1 : uv F * eps T * 8 ≤ uv ub_one * (low / 2 ^ 60) := by
    grw [← h5, add_comm, uv_shl, ← uv_mul _ (gp_eps T), uv_eps, uv_over (s := F) h3 le_rfl]; /-> ⊢ uv (ub_mul F (gr_over low)) * (↑low / 2 ^ 60) * eps T * 8 ≤ uv (ub_mul F (gr_over low)) * eps T * 2 ^ 3 * (↑low / 2 ^ 60) -/ linarith only
  have F0 : 0 ≤ uv F * eps T := by positivity
  push_cast [uv_one] at F1 hE
  --> F1 : uv F * eps T * 8 ≤ 1 * (↑low / 2 ^ 60)
  --> hE : (uv V + (18 + ↑res) + uv S * ec_gR e) * eps T ≤ uv E * ec_gR e * eps T  ⊢ (long)
  have G {x X} := @abs_scale _ x X g0.le
  --> G : ∀ {x X : ℝ}, |x| ≤ X → |ec_gR e * x| ≤ ec_gR e * X  ⊢ (long)
  have hs : |sin (f - ec_dirR d) / ec_gR e - σ - sin (val T b bT bR)| ≤ uv E * eps T := by
    rw [sub_sub, div_sub' g0.ne', abs_div, abs_of_pos g0, div_le_iff₀ g0]
    --> ⊢ |sin (f - ec_dirR d) - ec_gR e * (σ + sin (val T b bT bR))| ≤ uv E * eps T * ec_gR e
    absl [h1, hx, hE, Q.mul g gT gR s sT sR, Q.mul g gT gR y yT yR, abs_mul_le hg s1, abs_mul_le hg y1, G hs, abs_mul_le (gain_le e) hy,
      (abs_sin_sub_sin_le ..).trans hw']
  have c1 := cos_le_one (val T b bT bR)
  --> c1 : cos (val T b bT bR) ≤ 1  ⊢ (long)
  obtain ⟨φ, φ1, φ2, φ3⟩ := sin_inv hb.1 F0 (by absl [F0, F1, hb]) (hs.trans (by nlinarith only [hF, F0, F1, hb.2]))
  --> φ : ℝ;  φ1 : |φ| ≤ π / 2;  φ2 : sin φ = sin (f - ec_dirR d) / ec_gR e - σ
  --> φ3 : |val T b bT bR - φ| ≤ uv F * eps T  ⊢ (long)
  have key y (H : Left (wordOf ct_let ptr len) (2 * j) y φ f) : Reached (wordOf ct_let ptr len) j c α σ ν y := by
    have E1 : uv E * eps T * ec_gR e ≤ 1 / 2 := by
      grw [hF, (gR_mem e).2, hb.2, c1]; /-> ⊢ uv F * (7 / 8 * 1) * eps T * (2 / 5) ≤ 1 / 2 -/ absl [F1, hb, c1]
    have : f = fly (ec_dirR d) e (sin φ + σ) := by
      rw [fly, φ2, sub_add_cancel, mul_div_cancel₀ _ g0.ne', arcsin_sin' (abs_le.1 ?_), add_sub_cancel]
      --> ⊢ |f - ec_dirR d| ≤ π / 2
      have := top_le h2
      --> this : |val T w wT wR| ≤ ↑(2 ^ 60) / 2 ^ 60
      push_cast at this
      --> this : |val T w wT wR| ≤ 1152921504606846976 / 2 ^ 60
      absl [this, hw', hE, E1, pi_gt_three, show 0 ≤ (17 + res + uv S * ec_gR e) * eps T by positivity]
    clear * - this H φ1 hj hw d_ e_ f_
    subst d e
    --> this : f = fly (ec_dirR (if c = 0 then ct_let (ptr + (2 * j + 1)) else gr_aim (c % 2) (c / 512))) (if c = 0 then if c = 0 then ct_let (ptr + (2 * j + 1)) else gr_aim (c % 2) (c / 512) else ec_graze (c / 512)) (sin φ + σ)
    rw [Reached]; split_ifs at hj f_ this ⊢; swap
    --> h✝ : ¬c = 0;  hj : 2 * j ≤ len;  f_ : f = ν
    --> this : f = fly (ec_dirR (gr_aim (c % 2) (c / 512))) (ec_graze (c / 512)) (sin φ + σ)
    --> ⊢ ∃ φ, |φ| ≤ π / 2 ∧ ν = fly (ec_dirR (gr_aim (c % 2) (c / 512))) (ec_graze (c / 512)) (sin φ + σ) ∧ Left (wordOf ct_let ptr len) (2 * j) y φ ν
    · exact f_ ▸ ⟨φ, φ1, this, H⟩
    --> h✝ : c = 0;  hj : 2 * j + 2 ≤ len ∧ σ = sin α
    --> f_ : f = 2 * (α - ec_dirR (ct_let (ptr + (2 * j + 2)))) - ν
    --> this : f = fly (ec_dirR (ct_let (ptr + (2 * j + 1)))) (ct_let (ptr + (2 * j + 1))) (sin φ + σ)
    --> ⊢ Left (wordOf ct_let ptr len) (2 * (j + 1)) y α ν
    refine (H.succ ?_ fun _ => φ1).succ ?_ (by omega) <;> refine .trans ?_ (map_wordOf hw _ _ _).symm <;> rw [eqn]
    --> ⊢ f = if (2 * j + 1 + 0) % 2 = 1 then fly (ec_dirR (ct_let (ptr + (2 * j + 1)))) (ct_let (ptr + (2 * j + 1))) (sin φ + sin α) else ec_dirR (ct_let (ptr + (2 * j + 1))) + (φ + α) / 2
    · rwa [if_pos (by omega), ← hj.2]
    --> ⊢ α = if (2 * j + 1 + 1 + 0) % 2 = 1 then fly (ec_dirR (ct_let (ptr + (2 * j + 1 + 1)))) (ct_let (ptr + (2 * j + 1 + 1))) (sin f + sin ν) else ec_dirR (ct_let (ptr + (2 * j + 1 + 1))) + (f + ν) / 2
    · rw [if_neg (by omega), f_]; /-> ⊢ α = ec_dirR (ct_let (ptr + (2 * j + 1 + 1))) + (2 * (α - ec_dirR (ct_let (ptr + (2 * j + 2)))) - ν + ν) / 2 -/ ring_nf
  by_cases j0 : j ≠ 0
  --> j0 : j ≠ 0  ⊢ (long)
  · rw [if_pos j0]
    --> ⊢ gr_shoot (j - 1) P T ptr 0 b bT bR F y yT yR (ub_add E (ub_nat 8)) v vT vR V z two h ≠ gr_bad → ∃ y_1, Got z two h (gr_shoot (j - 1) P T ptr 0 b bT bR F y yT yR (ub_add E (ub_nat 8)) v vT vR V z two h) y_1 ∧ Reached (wordOf ct_let ptr len) j c α σ ν y_1
    refine fun H => (ih (j - 1) (Nat.sub_one_lt j0) ?_ φ3 (abs_trans hy (abs_symm hs) |>.trans ?_) y1 hv H).imp fun y H => ⟨H.1, key y ?_⟩
    --> H : gr_shoot (j - 1) P T ptr 0 b bT bR F y yT yR (ub_add E (ub_nat 8)) v vT vR V z two h ≠ gr_bad
    --> ⊢ if 0 = 0 then 2 * (j - 1) + 2 ≤ len ∧ sin (f - ec_dirR d) / ec_gR e - σ = sin φ else 2 * (j - 1) ≤ len
    · clear * - hj j0 φ2; exact ⟨by split_ifs at hj <;> omega, φ2.symm⟩
    --> H : gr_shoot (j - 1) P T ptr 0 b bT bR F y yT yR (ub_add E (ub_nat 8)) v vT vR V z two h ≠ gr_bad
    --> ⊢ 8 * eps T + uv E * eps T ≤ uv (ub_add E (ub_nat 8)) * eps T
    · grw [← uv_add, ← uv_nat]; push_cast; /-> ⊢ 8 * eps T + uv E * eps T ≤ (uv E + 8) * eps T -/ linarith only
    --> y_ : y✝ = fx_sin b - 0;  baseT_ : baseT = if T = 0 then 0 else gp_base P 0 b y✝ - 0
    --> bT_ : bT = if T = 0 then 0 else gu_asinT P (fx_sub x (fx_mul g y✝)) (fx_sub xT (gp_mulT P g gT y✝ baseT)) (fx_mul g slopeT) - 0
    --> yT_ : yT = if T = 0 then 0 else gp_trigT P 0 b bT y✝ slopeT baseT
    --> res_ : res = size T (fx_sub x (fx_mul g y✝)) (fx_sub xT (gp_mulT P g gT y✝ yT)) (xR - gR * yR)
    --> hy : |val T y✝ yT yR - sin (val T b bT bR)| ≤ 8 * eps T;  y1 : |val T y✝ yT yR| ≤ 1.1
    --> h1 : |val T x xT xR - val T (fx_mul g y✝) (gp_mulT P g gT y✝ yT) (gR * yR)| ≤ (↑res + 1) * eps T
    --> H✝ : gr_shoot (j - 1) P T ptr 0 b bT bR F y✝ yT yR (ub_add E (ub_nat 8)) v vT vR V z two h ≠ gr_bad
    --> y : ℝ
    --> H : Got z two h (gr_shoot (j - 1) P T ptr 0 b bT bR F y✝ yT yR (ub_add E (ub_nat 8)) v vT vR V z two h) y ∧ Reached (wordOf ct_let ptr len) (j - 1) 0 φ (sin (f - ec_dirR d) / ec_gR e - σ) f y
    --> ⊢ Left (wordOf ct_let ptr len) (2 * j) y φ f
    · simpa only [Reached, if_true, Nat.sub_one_add_one j0] using H.2
  --> j0 : ¬j ≠ 0  ⊢ (long)
  rw [if_neg j0]
  --> ⊢ (if z < ub_mul F (gp_eps T) then gr_bad else gr_word T b bT bR two h) ≠ gr_bad → ∃ y, Got z two h (if z < ub_mul F (gp_eps T) then gr_bad else gr_word T b bT bR two h) y ∧ …
  exact unless_bad fun H _ => ⟨φ, word_spec hT (bT_.trans ∘ (if_pos ·)) (by absl [hb, pi_le_four]) (by grw [φ3, ← not_lt.1 H, ← uv_mul, uv_eps]),
    key _ (not_not.1 j0 ▸ .zero)⟩

theorem dirR_aim (hu : u < 2) : ec_dirR (gr_aim u K) = if u = 1 then grazeR K else -grazeR K := by
  obtain _ | _ | K := K <;> interval_cases u <;> simp [gr_aim, grazeR, ec_graze, ec_dirR, Nat.mul_add_div, mul_add, add_assoc]

theorem Reached.on (H : Reached (wordOf ct_let ptr len) ((c / 2 % 256 - 1) / 2) (if c % 4 < 2 then 0 else c) (levelOf (c % 2))
    (sin (levelOf (c % 2))) (W a) y) (hV : Half ptr len c a W) (hw : Shape 0 (wordOf ct_let ptr len))
    (hc : (Cut.ofCode c).Fits (wordOf ct_let ptr len)) (hn : len = 2 * (c / 4 % 128) + a ∧ 2 ≤ c % 512) :
    (Cut.ofCode c).On (trk (wordOf ct_let ptr len) y (W 0)) := by
  generalize j_ : c / 4 % 128 = j at hn
  --> j : ℕ;  j_ : c / 4 % 128 = j;  hn : len = 2 * j + a ∧ 2 ≤ c % 512
  obtain ⟨rfl, hn⟩ := hn
  --> hn : 2 ≤ c % 512
  --> H : Reached (wordOf ct_let ptr (2 * j + a)) ((c / 2 % 256 - 1) / 2) (if c % 4 < 2 then 0 else c) (levelOf (c % 2)) (sin (levelOf (c % 2))) (W a) y
  --> hV : Half ptr (2 * j + a) c a W;  hw : Shape 0 (wordOf ct_let ptr (2 * j + a))
  --> hc : Cut.Fits (wordOf ct_let ptr (2 * j + a)) (Cut.ofCode c)
  --> ⊢ (Cut.ofCode c).On (trk (wordOf ct_let ptr (2 * j + a)) y (W 0))
  have hu := c.mod_lt two_pos
  --> hu : c % 2 < 2
  rw [Cut.ofCode] at hc ⊢
  --> hc : Cut.Fits (wordOf ct_let ptr (2 * j + a)) (if c / 2 % 2 = 0 then Cut.level (c / 2 % 256) (if c % 2 = 1 then π / 2 else -(π / 2)) else Cut.miss (c / 2 % 256) (decide (c % 2 = 1)) (c / 512))
  --> ⊢ (if c / 2 % 2 = 0 then Cut.level (c / 2 % 256) (if c % 2 = 1 then π / 2 else -(π / 2)) else Cut.miss (c / 2 % 256) (decide (c % 2 = 1)) (c / 512)).On …
  by_cases m : c / 2 % 2 = 0 <;> simp (disch := omega) only [Reached, if_pos, if_neg] at H hc ⊢
  --> m : c / 2 % 2 = 0
  --> H : if True then Left (wordOf ct_let ptr (2 * j + a)) (2 * ((c / 2 % 256 - 1) / 2 + 1)) y (levelOf (c % 2)) (W a) else ∃ φ, |φ| ≤ π / 2 ∧ W a = fly (ec_dirR (gr_aim (0 % 2) (0 / 512))) (ec_graze (0 / 512)) (sin φ + sin (levelOf (c % 2))) ∧ Left (wordOf ct_let ptr (2 * j + a)) (2 * ((c / 2 % 256 - 1) / 2)) y φ (W a)
  --> hc : Cut.Fits (wordOf ct_let ptr (2 * j + a)) (Cut.level (c / 2 % 256) (if c % 2 = 1 then π / 2 else -(π / 2)))
  --> ⊢ (Cut.level (c / 2 % 256) …).On …
  · rw [show (c / 2 % 256 - 1) / 2 + 1 = j by omega] at H
    --> H : if True then Left (wordOf ct_let ptr (2 * j + a)) (2 * j) y (levelOf (c % 2)) (W a) else …
    obtain ⟨e, -, hit⟩ := H.trk hw length_wordOf fun i hi => by
      --> i : ℕ;  hi : i < a
      --> ⊢ W (i + 1) = (nth (wordOf ct_let ptr (2 * j + a)) (2 * j + a - i)).map (W i) (if i + 1 = a then levelOf (c % 2) else W (i + 2))
      rw [ite_eq_right_iff.2 (by rintro rfl; simp [hV.2, m])]
      --> ⊢ W (i + 1) = (nth (wordOf ct_let ptr (2 * j + a)) (2 * j + a - i)).map (W i) (W (i + 2))
      exact hV.inner hw (by omega)
    --> e : trk (wordOf ct_let ptr (2 * j + a)) y (W 0) (2 * j) = levelOf (c % 2)
    --> hit : ∀ (j_1 : ℕ), 2 * j_1 < 2 * j → |trk (wordOf ct_let ptr (2 * j + a)) y (W 0) (2 * j_1)| ≤ π / 2
    rw [show c / 2 % 256 = 2 * j by omega]
    --> ⊢ (Cut.level (2 * j) (if c % 2 = 1 then π / 2 else -(π / 2))).On (trk (wordOf ct_let ptr (2 * j + a)) y (W 0))
    refine ⟨?_, hit⟩
    --> ⊢ ….res … = 0
    rw [Cut.res, e]; clear * - hu; /-> ⊢ (levelOf (c % 2) - if c % 2 = 1 then π / 2 else -(π / 2)) = 0 -/ interval_cases c % 2 <;> norm_num [levelOf]
  --> m : ¬c / 2 % 2 = 0
  --> H : ∃ φ, |φ| ≤ π / 2 ∧ W a = fly (ec_dirR (gr_aim (c % 2) (c / 512))) (ec_graze (c / 512)) (sin φ + sin (levelOf (c % 2))) ∧ Left (wordOf ct_let ptr (2 * j + a)) (2 * ((c / 2 % 256 - 1) / 2)) y φ (W a)
  --> hc : Cut.Fits (wordOf ct_let ptr (2 * j + a)) (Cut.miss (c / 2 % 256) (decide (c % 2 = 1)) (c / 512))
  --> ⊢ (Cut.miss (c / 2 % 256) (decide (c % 2 = 1)) (c / 512)).On (trk (wordOf ct_let ptr (2 * j + a)) y (W 0))
  have pos : c / 2 % 256 = 2 * j + 1 := by omega
  rw [show (c / 2 % 256 - 1) / 2 = j by omega, dirR_aim hu] at H
  --> H : ∃ φ, |φ| ≤ π / 2 ∧ W a = fly (if c % 2 = 1 then grazeR (c / 512) else -grazeR (c / 512)) (ec_graze (c / 512)) (sin φ + sin (levelOf (c % 2))) ∧ Left (wordOf ct_let ptr (2 * j + a)) (2 * j) y φ (W a)
  rw [pos] at hc ⊢
  --> hc : Cut.Fits (wordOf ct_let ptr (2 * j + a)) (Cut.miss (2 * j + 1) (decide (c % 2 = 1)) (c / 512))
  --> ⊢ (Cut.miss (2 * j + 1) (decide (c % 2 = 1)) (c / 512)).On (trk (wordOf ct_let ptr (2 * j + a)) y (W 0))
  obtain ⟨φ, k1, k2, k3⟩ := H
  --> φ : ℝ;  k1 : |φ| ≤ π / 2
  --> k2 : W a = fly (if c % 2 = 1 then grazeR (c / 512) else -grazeR (c / 512)) (ec_graze (c / 512)) (sin φ + sin (levelOf (c % 2)))
  --> k3 : Left (wordOf ct_let ptr (2 * j + a)) (2 * j) y φ (W a)
  obtain ⟨e, e', hit⟩ := k3.trk hw length_wordOf fun i hi => by
    --> i : ℕ;  hi : i < a
    --> ⊢ W (i + 1) = (nth (wordOf ct_let ptr (2 * j + a)) (2 * j + a - i)).map (W i) (if i + 1 = a then φ else W (i + 2))
    split_ifs with e; swap
    --> e : ¬i + 1 = a
    --> ⊢ W (i + 1) = (nth (wordOf ct_let ptr (2 * j + a)) (2 * j + a - i)).map (W i) (W (i + 2))
    · exact hV.inner hw (by omega)
    --> e : i + 1 = a  ⊢ W (i + 1) = (nth (wordOf ct_let ptr (2 * j + a)) (2 * j + a - i)).map (W i) φ
    subst e
    --> hV : Half ptr (2 * j + (i + 1)) c (i + 1) W;  hw : Shape 0 (wordOf ct_let ptr (2 * j + (i + 1)))
    --> hc : Cut.Fits (wordOf ct_let ptr (2 * j + (i + 1))) (Cut.miss (2 * j + 1) (decide (c % 2 = 1)) (c / 512))
    --> k2 : W (i + 1) = fly (if c % 2 = 1 then grazeR (c / 512) else -grazeR (c / 512)) (ec_graze (c / 512)) (sin φ + sin (levelOf (c % 2)))
    --> k3 : Left (wordOf ct_let ptr (2 * j + (i + 1))) (2 * j) y φ (W (i + 1));  hi : i < i + 1
    --> ⊢ W (i + 1) = (nth (wordOf ct_let ptr (2 * j + (i + 1))) (2 * j + (i + 1) - i)).map (W i) φ
    have := hc.2.resolve_left (by simp)
    --> this : siteCut (nth (wordOf ct_let ptr (2 * j + (i + 1))) (2 * j + 1)) (2 * j + 1) (decide (c % 2 = 1)) = Cut.miss (2 * j + 1) (decide (c % 2 = 1)) (c / 512)
    rw [show 2 * j + (i + 1) - i = 2 * j + 1 by omega]
    --> ⊢ W (i + 1) = (nth (wordOf ct_let ptr (2 * j + (i + 1))) (2 * j + 1)).map (W i) φ
    rw [nth_wordOf (by omega) (by omega)] at this ⊢
    --> this : siteCut (Letter.ofCode (ct_let (ptr + (2 * j + 1)))) (2 * j + 1) (decide (c % 2 = 1)) = …
    --> ⊢ W (i + 1) = (Letter.ofCode (ct_let (ptr + (2 * j + 1)))).map (W i) φ
    obtain ⟨k, e, e1, e2⟩ := of_siteCut this
    --> k : ℤ;  e : Letter.ofCode (ct_let (ptr + (2 * j + 1))) = Letter.quad k
    --> e1 : ct_let (ptr + (2 * j + 1)) / 2 - 4 = k.natAbs
    --> e2 : c / 512 = (if decide (c % 2 = 1) = true then k else -k).toNat
    have k4 := hV.1 i hi
    --> k4 : W (i + 1) = eqn ((2 * j + (i + 1) + 1) % 2) (fun i_1 => halfDirR ptr c (2 * j + (i + 1) + 1 - i_1)) (fun i_1 => ec_halfCode ptr c (2 * j + (i + 1) + 1 - i_1)) (i + 1) (W i) (W (i + 2))
    rw [e]; rw [eqn, if_pos (by omega), hV.2, show 2 * j + (i + 1) + 1 - (i + 1) = 2 * j + 1 by omega, halfDirR, ec_halfCode, pos,
      Nat.mod_two_ne_zero.1 m, ec_rest] at k4
    --> k4 : W (i + 1) = fly (if 2 * j + 1 = 2 * j + 1 then if 1 - c % 2 = 1 then grazeR (ct_let (ptr + (2 * j + 1)) / 2 - 4 - c / 512) else -grazeR (ct_let (ptr + (2 * j + 1)) / 2 - 4 - c / 512) else ec_dirR (ct_let (ptr + (2 * j + 1)))) (if 2 * j + 1 = 2 * j + 1 then ec_graze (ct_let (ptr + (2 * j + 1)) / 2 - 4 - c / 512) else ct_let (ptr + (2 * j + 1))) (sin (W i) + sin (levelOf ((c % 2 + 1) % 2)))
    --> ⊢ W (i + 1) = (Letter.quad k).map (W i) φ
    clear * - k2 k4 e1 e2 hu
    interval_cases c % 2 <;> norm_num [levelOf] at k2 k4 e2
    --> hu : 0 < 2;  k2 : W (i + 1) = fly (-grazeR (c / 512)) (ec_graze (c / 512)) (sin φ + -1)
    --> k4 : W (i + 1) = fly (grazeR …) (ec_graze …) (sin (W i) + 1);  e2 : c / 512 = (-k).toNat
    · exact quad_of_miss k4 k2 (by omega)
    --> hu : 1 < 2;  k2 : W (i + 1) = fly (grazeR (c / 512)) (ec_graze (c / 512)) (sin φ + 1)
    --> k4 : W (i + 1) = fly (-…) (ec_graze …) (sin (W i) + -1);  e2 : c / 512 = k.toNat
    · rw [Letter.map_comm]; /-> ⊢ W (i + 1) = (Letter.quad k).map φ (W i) -/ exact quad_of_miss k2 k4 (by omega)
  --> e : trk (wordOf ct_let ptr (2 * j + a)) y (W 0) (2 * j) = φ
  --> e' : trk (wordOf ct_let ptr (2 * j + a)) y (W 0) (2 * j + 1) = W a
  --> hit : ∀ (j_1 : ℕ), 2 * j_1 < 2 * j → |trk (wordOf ct_let ptr (2 * j + a)) y (W 0) (2 * j_1)| ≤ π / 2
  refine ⟨?_, fun i hi => ?_⟩
  --> ⊢ (Cut.miss (2 * j + 1) (decide (c % 2 = 1)) (c / 512)).res (trk (wordOf ct_let ptr (2 * j + a)) y (W 0)) = 0
  · clear * - e e' k2 hu
    interval_cases c % 2 <;> norm_num [Cut.res, e, e', levelOf] at k2 ⊢
    --> hu : 0 < 2;  k2 : W a = fly (-grazeR (c / 512)) (ec_graze (c / 512)) (sin φ + -1)
    --> ⊢ missRes (c / 512) (-φ) (-W a) = 0
    exacts [miss_down k2, (miss_up k2).1]
  --> i : ℕ;  hi : 2 * i < (Cut.miss (2 * j + 1) (decide (c % 2 = 1)) (c / 512)).pos
  --> ⊢ |trk (wordOf ct_let ptr (2 * j + a)) y (W 0) (2 * i)| ≤ π / 2
  obtain hi | hi := Nat.lt_succ_iff_lt_or_eq.1 hi
  --> hi : 2 * i < 2 * j
  exacts [hit i hi, by rwa [hi, e]]
end

/-- The cut `c` of a word, whose right pin is a node of a rule. -/
structure Side (ptr N c p e xa xb M col : ℕ) : Prop where
  shape : Shape 0 (wordOf ct_let ptr N)
  fits : (cutOf c).Fits (wordOf ct_let ptr N)
  parity : p = (N + 1) % 2
  point : Point p e xa xb M col

open Edge in
theorem Edge.spec [Edge] (H : Side ptr N c p e xa xb M col) (c0 : c < 2 ^ 62) : letI r := gr_edge Q ptr N c p e xa xb M col z two h
    r ≠ gr_bad → ∃ y, Got z two h r y ∧ (cutOf c).On (trk (wordOf ct_let ptr N) y (point p e xa xb M col)) := by
  obtain ⟨hw, hc, hp, hx⟩ := H
  --> hw : Shape 0 (wordOf ct_let ptr N);  hc : Cut.Fits (wordOf ct_let ptr N) (cutOf c)
  --> hp : p = (N + 1) % 2;  hx : Point p e xa xb M col
  rw [cutOf, if_pos c0] at hc ⊢
  --> hc : Cut.Fits (wordOf ct_let ptr N) (Cut.ofCode c)  ⊢ … → ∃ y, … ∧ (Cut.ofCode c).On …
  rw [result]
  --> ⊢ (if 2 ^ 36 < err ∨ c % 512 < 2 then gr_bad else gr_shoot ((c / 2 % 256 - 1) / 2) P T ptr (if c % 4 < 2 then 0 else c) A AT AR ub_one G 0 (fv G) 0 H HT HR (ub_nat (err + 1)) z two h) ≠ gr_bad → ∃ y, Got z two h (if 2 ^ 36 < err ∨ c % 512 < 2 then gr_bad else gr_shoot ((c / 2 % 256 - 1) / 2) P T ptr (if c % 4 < 2 then 0 else c) A AT AR ub_one G 0 (fv G) 0 H HT HR (ub_nat (err + 1)) z two h) y ∧ …
  refine unless_bad fun H => ?_
  --> H : ¬(2 ^ 36 < err ∨ c % 512 < 2)
  --> ⊢ gr_shoot ((c / 2 % 256 - 1) / 2) P T ptr (if c % 4 < 2 then 0 else c) A AT AR ub_one G 0 (fv G) 0 Edge.H HT HR (ub_nat (err + 1)) z two h ≠ gr_bad → ∃ y, Got z two h (gr_shoot ((c / 2 % 256 - 1) / 2) P T ptr (if c % 4 < 2 then 0 else c) A AT AR ub_one G 0 (fv G) 0 Edge.H HT HR (ub_nat (err + 1)) z two h) y ∧ …
  simp only [not_or, not_lt] at H
  --> H : err ≤ 2 ^ 36 ∧ 2 ≤ c % 512
  have hn : N = 2 * (c / 4 % 128) + len := by
    clear * - hc; rw [Cut.ofCode] at hc; rw [len_]
    --> hc : Cut.Fits (wordOf ct_let ptr N) (if c / 2 % 2 = 0 then Cut.level (c / 2 % 256) (if c % 2 = 1 then π / 2 else -(π / 2)) else Cut.miss (c / 2 % 256) (decide (c % 2 = 1)) (c / 512))
    --> ⊢ N = 2 * (c / 4 % 128) + (N - 2 * (c / 4 % 128))
    split_ifs at hc <;> have := hc.pos_le <;> simp only [Cut.Fits, Cut.pos, length_wordOf] at hc this <;> omega
  obtain ⟨W, hW, W0⟩ := exists_half ptr N c (point p e xa xb M col)
  --> W : ℕ → ℝ;  hW : Half ptr N c (N - 2 * (c / 4 % 128)) W;  W0 : W 0 = point p e xa xb M col
  rw [← len_] at hW
  --> hW : Half ptr N c len W
  have T3 := T_.trans_le (min_le_right ..)
  --> T3 : T ≤ 3
  have hT : Best P T := by have := P_; /-> this : P = min T 2 -/ omega
  have v : View P T T := by clear * - hT; unfold View Two; omega
  have k := chain P T len p Edge.L 0 W code (fun i => ec_halfCode ptr c (N + 1 - i)) K KT (fun _ => Y) (fun _ => YT) (fun _ => X) (fun _ => XT)
    V VT S ST KR (fun _ => YR) (fun _ => XR) VR SR (fun i hi => ?_) (by simp [code_]) (by simp [L_]) (by rw [YR_, Y_, YT_, W0]; /-> ⊢ Nr P T (gr_point p e xa xb M col) (if T = 0 then 0 else gr_pointT P p e xa xb M col) (if T = 3 then gr_pointR p e xa xb M col else 0) (point p e xa xb M col) 19 -/ exact hx.nr.guard)
    (by rw [XR_, X_, XT_, hW.2, ← endR_zero]; /-> ⊢ Nr P T (gr_end 0 0 ((c % 2 + c / 2 % 2) % 2) 0) (if T = 0 then 0 else gp_const P (fx_divn (gr_endT 0 ((c % 2 + c / 2 % 2) % 2)) 256)) (if T = 3 then gr_endR 0 0 ((c % 2 + c / 2 % 2) % 2) 0 else 0) (gr_endR 0 ?m.438 ((c % 2 + c / 2 % 2) % 2) ?m.437) 19 -/ exact (Fixed.end ..).nr.guard.mono (by norm_num))
    (fun i hi => by simp only [K_, KT_, KR_, if_neg hi, Nr.letter]) (fun i => ⟨S_ i, by rw [ST_, Bs_, C_], SR_ i⟩) err_ H.1 (fun Q v i hi => ?_) len.le_succ
  rotate_left
  --> i : ℕ;  hi : i < len
  --> ⊢ W (i + 1) = eqn p (fun i => ec_dirR (code i)) (fun i => ec_halfCode ptr c (N + 1 - i)) (i + 1) (W i) (W (i + 2))
  · rw [hW.1 i hi, ← hp]
    --> ⊢ eqn p (fun i => halfDirR ptr c (N + 1 - i)) … (i + 1) (W i) (W (i + 2)) = eqn p (fun i => ec_dirR (code i)) (fun i => ec_halfCode ptr c (N + 1 - i)) (i + 1) (W i) (W (i + 2))
    simp only [eqn, code_, if_pos (And.intro i.add_one_pos (Nat.add_one_le_of_lt hi)), gr_half, halfDirR, apply_ite ec_dirR, dirR_aim (Nat.sub_lt_succ 1 _)]
  --> Q : ℕ;  v : View P T Q;  i : ℕ;  hi : i < (len + 1) * L  ⊢ (long)
  · obtain ⟨rfl, k⟩ | ⟨rfl, k', k⟩ | ⟨rfl, k⟩ := v.most hi Res_ Fine_ res_ fine_ pair_ T_
    --> k : (if i / L = 0 then pinH i else if (i / L + p) % 2 = 1 then if gp_top 0 (V i) 0 ≤ 2 ^ 60 then gp_size 0 (gr_flight (K (i / L)) (S (i - L)) (S i) (S (i + L))) 0 else 2 ^ 60 else gp_size 0 (gr_turn (K (i / L)) (V (i - L)) (V i) (V (i + L))) 0) ≤ max res fine
    --> v : View P T 0  ⊢ (long)
    · simpa only [size_zero, top_zero, pinH_] using k
    --> v : View P T P;  k' : P ≠ 3
    --> k : (if i / L = 0 then pinP i else if (i / L + p) % 2 = 1 then flyP i (i / L) else turnP i (i / L)) ≤ max res fine
    --> ⊢ (long)
    · simpa only [size, top, if_neg k', pinP_, flyP_, turnP_] using k
    --> k : (if i / L = 0 then pinA i else if (i / L + p) % 2 = 1 then flyA i (i / L) else turnA i (i / L)) ≤ max res fine
    --> v : View P T 3  ⊢ (long)
    · simpa only [size, top, if_true, pinA_, flyA_, turnA_] using k
  --> k : Nr P T (V (len * L + 0)) (VT (len * L + 0)) (VR (len * L + 0)) (dev p (fun i => ec_dirR (code i)) W len) ↑err
  replace k := (k.add (Fixed.dir (code len)).nr).guard.mono (f := uv (ub_nat (err + 1))) (mod_cast uv_nat _) T v
  --> k : |val T (fx_add (V (len * L + 0)) (ec_dir (code len))) (if T = 0 then 0 else fx_add (VT (len * L + 0)) (gp_const P (gr_dirT (code len)))) (if T = 3 then VR (len * L + 0) + ec_dirR (code len) else 0) - (dev p (fun i => ec_dirR (code i)) W len + ec_dirR (code len))| ≤ uv (ub_nat (err + 1)) * eps T
  rw [← H_, ← HT_, ← HR_, dev, if_pos (by omega), sub_add_cancel] at k
  --> k : |val T Edge.H HT HR - W len| ≤ uv (ub_nat (err + 1)) * eps T
  have s : fv G = sin (levelOf (c % 2)) := by rw [G_]; /-> ⊢ fv (fx_diff (2 ^ 61 * (c % 2)) (2 ^ 60)) = sin (levelOf (c % 2)) -/ obtain e | e := c.mod_two_eq_zero_or_one <;> norm_num [e, levelOf]
  refine fun K => (shoot_spec hw hT ?_ ?_ ?_ ?_ k K).imp fun y K => ⟨K.1, W0 ▸ K.2.on hW hw hc ⟨hn, H.2⟩⟩
  --> K : gr_shoot ((c / 2 % 256 - 1) / 2) P T ptr (if c % 4 < 2 then 0 else c) A AT AR ub_one G 0 (fv G) 0 Edge.H HT HR (ub_nat (err + 1)) z two h ≠ gr_bad
  --> ⊢ if (if c % 4 < 2 then 0 else c) = 0 then 2 * ((c / 2 % 256 - 1) / 2) + 2 ≤ N ∧ sin (levelOf (c % 2)) = sin (levelOf (c % 2)) else 2 * ((c / 2 % 256 - 1) / 2) ≤ N
  · by_cases m : c % 4 < 2 <;> simp (disch := omega) only [if_pos, if_neg, if_true, and_true] <;> omega
  --> K : gr_shoot ((c / 2 % 256 - 1) / 2) P T ptr (if c % 4 < 2 then 0 else c) A AT AR ub_one G 0 (fv G) 0 Edge.H HT HR (ub_nat (err + 1)) z two h ≠ gr_bad
  --> ⊢ |val T A AT AR - levelOf (c % 2)| ≤ uv ub_one * eps T
  · rw [AR_, A_, AT_, uv_one, ← endR_zero]; /-> ⊢ |val T (gr_end 0 0 (c % 2) 0) (if T = 0 then 0 else gp_const P (fx_divn (gr_endT 0 (c % 2)) 256)) (if T = 3 then gr_endR 0 0 (c % 2) 0 else 0) - gr_endR 0 ?m.840 (c % 2) ?m.839| ≤ 1 * eps T -/ exact (Fixed.end ..).nr.guard T3 T v
  --> K : gr_shoot ((c / 2 % 256 - 1) / 2) P T ptr (if c % 4 < 2 then 0 else c) A AT AR ub_one G 0 (fv G) 0 Edge.H HT HR (ub_nat (err + 1)) z two h ≠ gr_bad
  --> ⊢ |val T G 0 (fv G) - sin (levelOf (c % 2))| ≤ uv 0 * eps T
  · simp [val_word, ← s, (eps_pos T).le]
  --> K : gr_shoot ((c / 2 % 256 - 1) / 2) P T ptr (if c % 4 < 2 then 0 else c) A AT AR ub_one G 0 (fv G) 0 Edge.H HT HR (ub_nat (err + 1)) z two h ≠ gr_bad
  --> ⊢ |val T G 0 (fv G)| ≤ 1.1
  · grw [val_word, s, abs_sin_le_one]; norm_num

theorem Side.edge {ptr N c p e xa xb M col : ℕ} (H : Side ptr N c p e xa xb M col) (ey up z two h : ℕ)
    (hh : two ≠ 0 → ∃ z, h = gr_side 0 ey up ptr N c p e xa xb M col z 0 0) : letI r := gr_side 0 ey up ptr N c p e xa xb M col z two h
    r ≠ gr_bad → Got z two h r (edge (wordOf ct_let ptr N) (cutOf c) (Grid.point p e xa xb M col)) ∨ (two ≠ 0 ∧ ub_ulp + 2 ^ 17 ≤ z) ∧ r = 0 := by
  simp only [gr_side, ne_self_iff_false, false_or, if_true] at hh ⊢
  --> hh : two ≠ 0 → ∃ z, h = if c < 2 ∨ 2 ^ 62 ≤ c then gr_end 0 ey c up else if False ∧ ub_ulp + 2 ^ 17 ≤ z then 0 else gr_edges (gu_edge ptr c z) ptr N c p e xa xb M col z 0 0
  --> ⊢ (long)
  by_cases k : c < 2 ∨ 2 ^ 62 ≤ c
  --> k : c < 2 ∨ 2 ^ 62 ≤ c  ⊢ (long)
  · simp only [if_pos k, exists_const] at hh ⊢
    --> hh : two ≠ 0 → h = gr_end 0 ey c up
    --> ⊢ (if two = 0 then gr_end 0 ey c up else gr_endT 0 c) ≠ gr_bad → Got z two h (if two = 0 then gr_end 0 ey c up else gr_endT 0 c) … ∨ (two ≠ 0 ∧ ub_ulp + 2 ^ 17 ≤ z) ∧ (if two = 0 then gr_end 0 ey c up else gr_endT 0 c) = 0
    refine fun _ => .inl ?_
    --> x✝ : (if two = 0 then gr_end 0 ey c up else gr_endT 0 c) ≠ gr_bad
    --> ⊢ Got z two h (if two = 0 then gr_end 0 ey c up else gr_endT 0 c) (L.edge (wordOf ct_let ptr N) (cutOf c) (Grid.point p e xa xb M col))
    rw [H.fits.edge_eq H.shape (e := gr_endR 0 ey c up) (by simp [cutOf_level k, H.shape.trk_zero, endR_zero]), Got]
    --> ⊢ if two = 0 then |fv … - gr_endR 0 ey c up| ≤ uv z + 1 / 2 ^ 60 else |gr_long h (if two = 0 then gr_end 0 ey c up else gr_endT 0 c) - gr_endR 0 ey c up| ≤ uv z + 1 / 2 ^ 121
    split_ifs with t <;> (try rw [hh t]) <;> absl [end_spec 0 ey c up, uv_pos z]
  --> k : ¬(c < 2 ∨ 2 ^ 62 ≤ c)  ⊢ (long)
  rw [if_neg k]; split_ifs with t
  --> t : two ≠ 0 ∧ ub_ulp + 2 ^ 17 ≤ z
  --> ⊢ 0 ≠ gr_bad → Got z two h 0 … ∨ (two ≠ 0 ∧ ub_ulp + 2 ^ 17 ≤ z) ∧ 0 = 0
  · exact fun _ => .inr ⟨t, rfl⟩
  --> t : ¬(two ≠ 0 ∧ ub_ulp + 2 ^ 17 ≤ z)
  --> ⊢ gr_edges (gu_edge ptr c z) ptr N c p e xa xb M col z two h ≠ gr_bad → Got z two h (gr_edges (gu_edge ptr c z) ptr N c p e xa xb M col z two h) … ∨ (two ≠ 0 ∧ ub_ulp + 2 ^ 17 ≤ z) ∧ gr_edges (gu_edge ptr c z) ptr N c p e xa xb M col z two h = 0
  have key f : ∃ Q, gr_edges f ptr N c p e xa xb M col z two h = gr_edge Q ptr N c p e xa xb M col z two h := by
    induction f using Nat.strong_induction_on with | _ f ih
    --> ih : ∀ m < f, ∃ Q, gr_edges m ptr N c p e xa xb M col z two h = gr_edge Q ptr N c p e xa xb M col z two h
    unlet gr_edges; split_ifs with k
    --> r : ℕ;  r_ : r = gr_edge (3 - f) ptr N c p e xa xb M col z two h - 0;  k : f = 0 ∨ r ≠ gr_bad
    --> ⊢ ∃ Q, r = gr_edge Q ptr N c p e xa xb M col z two h
    exacts [⟨_, r_.trans (Nat.sub_zero _)⟩, ih _ (by omega)]
  obtain ⟨Q, k'⟩ := key (gu_edge ptr c z)
  --> Q : ℕ
  --> k' : gr_edges (gu_edge ptr c z) ptr N c p e xa xb M col z two h = gr_edge Q ptr N c p e xa xb M col z two h
  rw [k']; intro K
  --> K : gr_edge Q ptr N c p e xa xb M col z two h ≠ gr_bad
  --> ⊢ Got z two h (gr_edge Q ptr N c p e xa xb M col z two h) … ∨ (two ≠ 0 ∧ ub_ulp + 2 ^ 17 ≤ z) ∧ gr_edge Q ptr N c p e xa xb M col z two h = 0
  obtain ⟨y, h1, h2⟩ := @Edge.spec ⟨Q, ptr, N, c, p, e, xa, xb, M, col, z, two, h⟩ H (show c < _ by omega) K
  --> y : ℝ
  --> h1 : Got Edge.z Edge.two Edge.h (gr_edge Edge.Q Edge.ptr Edge.N Edge.c Edge.p Edge.e Edge.xa Edge.xb Edge.M Edge.col Edge.z Edge.two Edge.h) y
  --> h2 : (cutOf Edge.c).On (trk (wordOf ct_let Edge.ptr Edge.N) y (Grid.point Edge.p Edge.e Edge.xa Edge.xb Edge.M Edge.col))
  exact .inl (H.fits.edge_eq H.shape h2 ▸ h1)

end L.Grid
end
end

section -- L.Grid.Total
/-! # The double sum. -/

set_option autoImplicit false
set_option maxHeartbeats 100000

noncomputable section
namespace L.Grid
open Numerics Fx Real Finset Eval

def rule (o M : ℕ) (x y : ℝ) (f : ℝ → ℝ) : ℝ := (if o = 0 then y - x else 1) * ∑ k ∈ range M, gr_ruleAt o M k 1 * f (pt o M k x y)

section
open Wiener
variable {P T a aT b bT c cT d e k o s t A B C M : ℕ} {aR bR cR x y z ε : ℝ} {f δ : ℝ → ℝ} {g : ℕ → ℝ}

theorem rule_zero : rule 0 M x y f = gsum x y M f := by
  rw [rule, gsum, mul_sum, mul_sum]
  --> ⊢ ∑ i ∈ range M, (if 0 = 0 then y - x else 1) * (gr_ruleAt 0 M i 1 * f (pt 0 M i x y)) = ∑ i ∈ range M, (y - x) / 2 * (gl_w M i * f ((x + y) / 2 + (y - x) / 2 * gl_x M i))
  exact sum_congr rfl fun k h => by simp [pt, gr_ruleAt, (mem_range.1 h).not_ge]; /-> k : ℕ;  h : k ∈ range M  ⊢ (y - x) * (gl_w M k / 2 * f ((x + y) / 2 + (y - x) / 2 * gl_x M k)) = (y - x) / 2 * (gl_w M k * f ((x + y) / 2 + (y - x) / 2 * gl_x M k)) -/ ring

theorem rule_one : rule 1 M (gr_endR 1 d a 0) (gr_endR 1 d b 1) f = psum (slotP d) M f := by
  rw [rule, psum, csum, mul_sum, sum_div]
  --> ⊢ ∑ i ∈ range M, (if 1 = 0 then gr_endR 1 d b 1 - gr_endR 1 d a 0 else 1) * (gr_ruleAt 1 M i 1 * f (pt 1 M i (gr_endR 1 d a 0) (gr_endR 1 d b 1))) = ∑ i ∈ range M, f ((slotP d).c + (slotP d).h * cnode M i) / ↑M
  exact sum_congr rfl fun k h => by rw [← point, point_one]; simp [gr_ruleAt, cnode, (mem_range.1 h).not_ge]; /-> k : ℕ;  h : k ∈ range M  ⊢ (↑M)⁻¹ * f ((slotP d).c + (slotP d).h * cos ((2 * ↑k + 1) / (2 * ↑M) * π)) = f ((slotP d).c + (slotP d).h * cos ((2 * ↑k + 1) / (2 * ↑M) * π)) / ↑M -/ ring

theorem weights (F : GaussNum_facts) (h0 : 0 < M) (h : M ≤ 80) (o : ℕ) :
    (∀ k ∈ range M, 0 ≤ gr_ruleAt o M k 1) ∧ ∑ k ∈ range M, gr_ruleAt o M k 1 ≤ if o = 0 then 1.01 else 1 := by
  have e k (h : k ∈ range M) : gr_ruleAt o M k 1 = if o = 0 then gl_w M k / 2 else 1 / M := by simp [gr_ruleAt, (mem_range.1 h).not_ge]
  have g := gl_isGauss F h0 h
  --> g : IsGauss M (gl_x M) (gl_w M) (1 / 2 ^ 108)
  refine ⟨fun k h => by have := g.weight k (mem_range.1 h); rw [e k h]; positivity, ?_⟩
  --> ⊢ ∑ k ∈ range M, gr_ruleAt o M k 1 ≤ if o = 0 then 1.01 else 1
  rw [sum_congr rfl e]; split
  --> h✝ : o = 0  ⊢ ∑ x ∈ range M, gl_w M x / 2 ≤ 1.01
  · grw [← sum_div, g.sum_le]; /-> ⊢ (2 + 1 / 2 ^ 108) / 2 ≤ 1.01 -/ norm_num
  --> h✝ : ¬o = 0  ⊢ ∑ x ∈ range M, 1 / ↑M ≤ 1
  · simp [h0.ne']

theorem Fixed.rule (F : GaussNum_facts) (H : o < 2 ∧ k < M ∧ M ≤ 80) : letI i := gr_index o M k 1
    Fixed P (gr_rule i) (gp_const P (gr_ruleT i)) (gr_ruleAt o M k 1) := by
  obtain ⟨h1, h2⟩ := weights F H.2.1.pos H.2.2 o
  --> h1 : ∀ k ∈ range M, 0 ≤ gr_ruleAt o M k 1
  --> h2 : ∑ k ∈ range M, gr_ruleAt o M k 1 ≤ if o = 0 then 1.01 else 1
  have hk := mem_range.2 H.2.1
  --> hk : k ∈ range M
  rw [gr_ruleT, gr_rule, ruleR_eq H one_lt_two]
  --> ⊢ Fixed P (fx_of (gr_ruleAt o M k 1)) (gp_const P (gp_low 1 (fx_of (gr_ruleAt o M k 1)) (gr_ruleAt o M k 1))) (gr_ruleAt o M k 1)
  exact .of (by grw [abs_of_nonneg (h1 k hk), single_le_sum h1 hk, h2]; /-> ⊢ (if o = 0 then 1.01 else 1) ≤ 2 -/ split <;> norm_num)

theorem Ap.rule (F : GaussNum_facts) (H : o < 2 ∧ k < M ∧ M ≤ 80) : letI i := gr_index o M k 1
    Ap P T (gr_rule i) (gp_const P (gr_ruleT i)) (gr_ruleR i) (gp_ball (fx_mag (gr_rule i)) 1 1) (gr_ruleAt o M k 1) := by
  rw [ruleR_eq H one_lt_two]; /-> ⊢ Ap P T (gr_rule (gr_index o M k 1)) … (gr_ruleAt o M k 1) … (gr_ruleAt o M k 1) -/ exact (Fixed.rule F H).ap

theorem miss_spec (h : |fv d - x| ≤ 1 / 2 ^ 59) (H : ev_miss a b M o d ≤ 2 ^ 36) :
    ev_order a b (ev_over a b M) ≤ M ∧ x * uv (ev_over a b M) ^ (o + 1) ≤ ev_miss a b M o d / 2 ^ 36 := by
  rw [ev_miss] at H ⊢
  --> H : (if ev_order a b (ev_over a b M) ≤ M then (fx_mag d / 2 ^ 40 + 2) * ub_ceil (ub_pow (ev_over a b M) (o + 1) + 16 * 2 ^ 16) else 2 ^ 37) ≤ 2 ^ 36
  --> ⊢ ev_order a b (ev_over a b M) ≤ M ∧ x * uv (ev_over a b M) ^ (o + 1) ≤ ↑(if ev_order a b (ev_over a b M) ≤ M then (fx_mag d / 2 ^ 40 + 2) * ub_ceil (ub_pow (ev_over a b M) (o + 1) + 16 * 2 ^ 16) else 2 ^ 37) / 2 ^ 36
  have k := (ite_ne_right_iff.1 (H.trans_lt (by decide)).ne).1
  --> k : ev_order a b (ev_over a b M) ≤ M
  have : x ≤ (fx_mag d / 2 ^ 40 + 2 : ℕ) / 2 ^ 20 := by
    have := mag_le (Nat.lt_mul_div_succ (fx_mag d) (b := 2 ^ 40) (by decide)).le
    --> this : |fv d| ≤ ↑(2 ^ 40 * (fx_mag d / 2 ^ 40 + 1)) / 2 ^ 60
    push_cast at this ⊢; /-> this : |fv d| ≤ 1099511627776 * (↑(fx_mag d / 1099511627776) + 1) / 2 ^ 60  ⊢ x ≤ (↑(fx_mag d / 1099511627776) + 2) / 2 ^ 20 -/ linarith only [le_of_abs_le this, neg_le_of_abs_le h]
  grw [and_iff_right k, if_pos k, this, Nat.cast_mul, ← uv_ceil, uv_shl, ← uv_pow]; /-> ⊢ ↑(fx_mag d / 2 ^ 40 + 2) / 2 ^ 20 * uv (ev_over a b M) ^ (o + 1) ≤ ↑(fx_mag d / 2 ^ 40 + 2) * (uv (ev_over a b M) ^ (o + 1) * 2 ^ 16) / 2 ^ 36 -/ linarith only

theorem rule_near (F : GaussNum_facts) (h0 : 0 < M) (h : M ≤ 80) {m δ : ℕ → ℝ} (W : Weighs o M (gr_ruleAt o M · 1) (|if o = 0 then y - x else 1| * δ ·) z)
    (hm : ∑ k ∈ range M, gr_ruleAt o M k 1 * m k ^ (o + 1) ≤ uv c ^ (o + 1)) (H : ∀ k < M, |f (pt o M k x y) - g k| ≤ δ k * (m k + 3 * ε)) (hε : 0 ≤ ε) :
    |rule o M x y f - (if o = 0 then y - x else 1) * ∑ k ∈ range M, gr_ruleAt o M k 1 * g k| ≤ z * uv c + z * (4 * ε) := by
  obtain ⟨h1, h2⟩ := weights F h0 h o
  --> h1 : ∀ k ∈ range M, 0 ≤ gr_ruleAt o M k 1
  --> h2 : ∑ k ∈ range M, gr_ruleAt o M k 1 ≤ if o = 0 then 1.01 else 1
  simp only [rule, ← mul_sub, ← sum_sub_distrib, abs_mul]
  --> ⊢ |if o = 0 then y - x else 1| * |∑ x_1 ∈ range M, gr_ruleAt o M x_1 1 * (f (pt o M x_1 x y) - g x_1)| ≤ z * uv c + z * (4 * ε)
  grw [abs_sum_le_sum_abs, mul_sum, ← W m _ (uv_nonneg _) hm, ← W (fun _ => 3 * ε) _ (by positivity), ← sum_add_distrib]
  --> ⊢ ∑ i ∈ range M, |if o = 0 then y - x else 1| * |gr_ruleAt o M i 1 * (f (pt o M i x y) - g i)| ≤ ∑ x_1 ∈ range M, ((fun x => gr_ruleAt o M x 1) x_1 * ((fun x_2 => |if o = 0 then y - x else 1| * δ x_2) x_1 * m x_1) + (fun x => gr_ruleAt o M x 1) x_1 * ((fun x_2 => |if o = 0 then y - x else 1| * δ x_2) x_1 * (3 * ε)))
  · gcongr 1 with k hk; grw [abs_scale (h1 k hk) (H k (mem_range.1 hk))]; /-> k : ℕ;  hk : k ∈ range M  ⊢ |if o = 0 then y - x else 1| * (gr_ruleAt o M k 1 * (δ k * (m k + 3 * ε))) ≤ (fun x => gr_ruleAt o M x 1) k * ((fun x_1 => |if o = 0 then y - x else 1| * δ x_1) k * m k) + (fun x => gr_ruleAt o M x 1) k * ((fun x_1 => |if o = 0 then y - x else 1| * δ x_1) k * (3 * ε)) -/ linarith only
  --> ⊢ ∑ k ∈ range M, (fun x => gr_ruleAt o M x 1) k * (3 * ε) ^ (o + 1) ≤ (4 * ε) ^ (o + 1)
  grw [← sum_mul, h2.trans (c := 4 / 3) (by split <;> norm_num), pow_succ, pow_succ, show (3 * ε) ^ o ≤ (4 * ε) ^ o by gcongr; norm_num]; /-> ⊢ 4 / 3 * ((4 * ε) ^ o * (3 * ε)) ≤ (4 * ε) ^ o * (4 * ε) -/ linarith only

theorem Ap.inv (H : Ap P T a aT aR A x) (hx : 0.495 ≤ x ∧ x ≤ 2) : Ap P T (gp_inv a) (gp_quoT P (gp_inv a) (2 ^ 59) 0 a aT) (0.5 / aR) (gp_invB A) (0.5 / x) := by
  rw [gp_invB]; refine .given fun h => .pack fun k Q V => ?_
  --> h : gp_e A ≤ ub_one + 49 * 2 ^ 16;  k : A < 2 ^ 63;  Q : ℕ;  V : View P T Q
  --> ⊢ Bd Q (val Q (gp_inv a) … (0.5 / aR)) (0.5 / x) (uv (gp_ulps (17 * 2 ^ 56))) (uv (ub_add (ub_mul (ub_nat 3) (gp_e A)) (ub_nat 16)))
  rw [← uv_le_uv, uv_shl, uv_one] at h
  --> h : uv (gp_e A) ≤ 1 * 2 ^ 49
  have w : Nr P T (2 ^ 59) 0 0.5 0.5 0 := (show fv (2 ^ 59) = 0.5 by norm_num [fv_eq, fi]) ▸ .word
  have b : |0.5 / x| ≤ 1.02 := by grw [abs_div, ← hx.1.trans (le_abs_self x)]; /-> ⊢ |0.5| / 0.495 ≤ 1.02 -/ norm_num
  replace w := (w.quo (H.nr k) (Y := 0.49) (by absl [h, hx]) b).mono (f := (3 : ℕ) * uv (gp_e A) + (16 : ℕ))
    (by rw [div_le_iff₀ (by norm_num)]; push_cast; /-> ⊢ 5.5 + 0 + 1.02 * uv (gp_e A) ≤ (3 * uv (gp_e A) + 16) * 0.49 -/ linarith only [uv_pos (gp_e A)])
  --> w : Nr P T (fx_quo (2 ^ 59) a) (gp_quoT P (fx_quo (2 ^ 59) a) (2 ^ 59) 0 a aT) (0.5 / aR) (0.5 / x) (↑3 * uv (gp_e A) + ↑16)
  unlet gp_inv; rw [← q_] at w
  --> q : ℕ;  w : Nr P T q (gp_quoT P q (2 ^ 59) 0 a aT) (0.5 / aR) (0.5 / x) (↑3 * uv (gp_e A) + ↑16)
  --> q_ : q = fx_quo (2 ^ 59) a
  --> ⊢ Bd Q (val Q (if fx_mag q ≤ 17 * 2 ^ 56 then q else fw_fail) (gp_quoT P (if fx_mag q ≤ 17 * 2 ^ 56 then q else fw_fail) (2 ^ 59) 0 a aT) (0.5 / aR)) (0.5 / x) (uv (gp_ulps (17 * 2 ^ 56))) …
  have l := And.intro (w.le V) (abs_near w.head b)
  --> l : |val Q q (gp_quoT P q (2 ^ 59) 0 a aT) (0.5 / aR) - 0.5 / x| ≤ (↑3 * uv (gp_e A) + ↑16) / 2 ^ 59 ∧ |fv q| ≤ 1.02 + (↑3 * uv (gp_e A) + ↑16) / 2 ^ 59
  simp only [Nat.cast_ofNat] at l
  --> l : … ≤ (3 * uv (gp_e A) + 16) / 2 ^ 59 ∧ |fv q| ≤ 1.02 + (3 * uv (gp_e A) + 16) / 2 ^ 59
  rw [if_pos (by rw [← Nat.cast_le (α := ℝ)]; push_cast [cast_fx_mag]; /-> ⊢ 2 ^ 60 * |fv q| ≤ 1224979098644774912 -/ linarith only [l.2, h])]
  --> ⊢ Bd Q (val Q q (gp_quoT P q (2 ^ 59) 0 a aT) (0.5 / aR)) (0.5 / x) (uv (gp_ulps (17 * 2 ^ 56))) …
  refine Bd.mono ⟨?_, ?_, w Q V⟩ (uv_ulps _) (by grw [← uv_add, ← uv_mul, ← uv_nat, ← uv_nat])
  --> ⊢ |val Q q (gp_quoT P q (2 ^ 59) 0 a aT) (0.5 / aR)| ≤ ↑(17 * 2 ^ 56) / 2 ^ 60
  all_goals simp only [Nat.cast_mul, Nat.cast_pow, Nat.cast_ofNat]; absl [l.1, b, h]

theorem Ap.weight (ha : Ap P T a aT aR A x) (hb : Ap P T b bT bR B y) (hc : Ap P T c cT cR C z) (h : 0.99 ≤ ε ∧ ε ≤ 3)
    (e : 1 + x + y + (x * y - x * y * z) = ε) : Ap P T (gr_weight a b c) (gr_weightT P a aT b bT c cT) (gr_weightR aR bR cR) (gr_weightB A B C) (1 / ε) := by
  have := ((((one rfl).add ha).add hb).add ((ha.mul hb).sub ((ha.mul hb).mul hc))).divn two_ne_zero
  rw [e, Nat.cast_two] at this
  unlet gr_weight; unlet gr_weightT; unlet gr_weightR; unlet gr_weightB
  --> u_✝ : u✝ = fw_fmul a b
  --> w_✝ : w✝ = fx_divn (fw_add (fw_add (fw_add (2 ^ 60) a) b) (fw_sub u✝ (fw_fmul u✝ c))) 2;  u : ℕ
  --> u_ : u = fw_fmul a b;  uT : ℕ;  uT_ : uT = gp_mulT P a aT b bT;  w : ℕ
  --> w_ : w = fx_divn (fw_add (fw_add (fw_add (2 ^ 60) a) b) (fw_sub u (fw_fmul u c))) 2;  wT : ℕ
  --> wT_ : wT = gp_divnT P (fw_add (fw_add (fw_add (2 ^ 60) a) b) (fw_sub u (fw_fmul u c))) (fx_add (fx_add (fx_add 0 aT) bT) (fx_sub uT (gp_mulT P u uT c cT))) 2
  --> uR : ℝ;  uR_ : uR = aR * bR;  wR : ℝ;  wR_ : wR = (1 + aR + bR + (uR - uR * cR)) / 2;  uB : ℕ
  --> uB_ : uB = gp_mulB A B;  wB : ℕ
  --> wB_ : wB = gp_scaleB (gp_addB (gp_addB (gp_addB (gp_pack 0 ub_one 0) A) B) (gp_addB uB (gp_mulB uB C))) (ub_inv 2)
  --> ⊢ Ap P T (gp_inv w✝) (gp_quoT P (gp_inv w) (2 ^ 59) 0 w wT) (0.5 / wR) (gp_invB wB) (1 / ε)
  clear e; subst_vars
  exact (this.inv (by absl [h])).cast

theorem est_fin (H : |x - y| ≤ uv e) : Est s x (ev_fin (ev_sgn s * y) e t) (uv t) := by
  replace H := le_of_abs_le (abs_mul_le (show |ev_sgn s| ≤ 1 by unfold ev_sgn ct_sgn; split_ifs <;> simp) H)
  --> H : ev_sgn s * (x - y) ≤ 1 * uv e
  rw [Est, ev_fin]; split_ifs with _ h <;> intro k
  --> _ : 2 ^ 41 ≤ e;  k : ev_bad < ev_bad  ⊢ ev_sgn s * x ≤ ev_bad + uv t
  exacts [absurd rfl k.ne, by linarith only [H, uv_mono h], by linarith only [H, uv_pos t]]
end

namespace Run
variable [R : Run] {l r b : ℕ} {ε : ℝ → ℝ}

def body : ℝ → ℝ → ℝ := letI w := wordOf ct_let ptr len
  if q = 0 then dens w else if p = 0 then densCO w (slotS z_coef ex Mx) else densOO w (slotS z_coef ey M0) (slotS z_coef ex Mx)

def inside (x : ℝ) : ℝ := if p = 0 then Eval.inner (wordOf ct_let ptr len) lo hi body x else psum (slotP ey) M0 (body · x)

def Cols (ε : ℝ → ℝ) : Prop :=
  0 ≤ ε ∧ (p = 0 → ∀ x ∈ Set.uIcc (gr_endR q ex xa 0) (gr_endR q ex xb 1), Col (wordOf ct_let ptr len) lo hi plan (ε x) x (body · x)) ∧
    Weighs q Mx (gr_ruleAt q Mx · 1) (fun k => |if q = 0 then gr_endR q ex xb 1 - gr_endR q ex xa 0 else 1| * ε (point q ex xa xb Mx k)) (uv tol)

def overshoot (b : ℕ) : ℝ := if p = 0 then uv (ev_over plan (rate b) My) else 0

def col (b : ℕ) : ℝ := rule p My (side b) (side (Mx + b)) (body · (point q ex xa xb Mx b))

def scale : ℝ := if slow = 0 then gr_factorR q (code 1) (code len) else 1

omit R in theorem gainR_eq : gr_gainR b = ec_gR b := by rw [gr_gainR, gr_gain, ite_self]

theorem scale_mem : 0 < scale ∧ scale ≤ uv (if slow = 0 then factor else ub_one) := by
  rw [scale]; split_ifs with hs; swap; /-> hs : ¬slow = 0  ⊢ 0 < 1 ∧ 1 ≤ uv ub_one -/ simp
  --> hs : slow = 0  ⊢ 0 < gr_factorR q (code 1) (code len) ∧ gr_factorR q (code 1) (code len) ≤ uv factor
  have h := (fast hs).2.1.2
  --> h : factor < 2 ^ 62
  simp only [factor_, gr_factor, gr_factorR, gainR_eq] at h ⊢
  --> h : (if q ≠ 0 then ub_mul (gp_ulps (fx_mag (ec_g (code 1)) + 1)) (gp_ulps (fx_mag (ec_g (code 1)) + 1)) else if fx_pos (ec_g (code len)) < 2 then 2 ^ 62 else ub_mul (ub_mul (gp_ulps (fx_mag (ec_g (code 1)) + 1)) (gp_ulps (fx_mag (ec_g (code 1)) + 1))) (gr_over (fx_pos (ec_g (code len)) - 1))) < 2 ^ 62
  --> ⊢ (long)
  generalize code 1 = a, code len = b at *
  --> a b : ℕ
  --> h : (if q ≠ 0 then ub_mul (gp_ulps (fx_mag (ec_g a) + 1)) (gp_ulps (fx_mag (ec_g a) + 1)) else if fx_pos (ec_g b) < 2 then 2 ^ 62 else ub_mul (ub_mul (gp_ulps (fx_mag (ec_g a) + 1)) (gp_ulps (fx_mag (ec_g a) + 1))) (gr_over (fx_pos (ec_g b) - 1))) < 2 ^ 62
  --> ⊢ (0 < ec_gR a ^ 2 / if q = 0 then ec_gR b else 1) ∧ (ec_gR a ^ 2 / if q = 0 then ec_gR b else 1) ≤ uv (if q ≠ 0 then ub_mul (gp_ulps (fx_mag (ec_g a) + 1)) (gp_ulps (fx_mag (ec_g a) + 1)) else if fx_pos (ec_g b) < 2 then 2 ^ 62 else ub_mul (ub_mul (gp_ulps (fx_mag (ec_g a) + 1)) (gp_ulps (fx_mag (ec_g a) + 1))) (gr_over (fx_pos (ec_g b) - 1)))
  have := (Encl.gR_mem a).1; have := (Encl.gR_mem b).1
  --> this✝ : 0 < ec_gR a;  this : 0 < ec_gR b
  refine ⟨by positivity, ?_⟩
  --> ⊢ (ec_gR a ^ 2 / if q = 0 then ec_gR b else 1) ≤ uv (if q ≠ 0 then ub_mul (gp_ulps (fx_mag (ec_g a) + 1)) (gp_ulps (fx_mag (ec_g a) + 1)) else if fx_pos (ec_g b) < 2 then 2 ^ 62 else ub_mul (ub_mul (gp_ulps (fx_mag (ec_g a) + 1)) (gp_ulps (fx_mag (ec_g a) + 1))) (gr_over (fx_pos (ec_g b) - 1)))
  grw [(show ec_gR a ≤ (fx_mag (ec_g a) + 1 : ℕ) / 2 ^ 60 by push_cast; absl [Encl.g_spec a, mag_le (le_refl (fx_mag (ec_g a)))]).trans (uv_ulps _), sq, uv_mul]
  --> ⊢ (uv … / if q = 0 then ec_gR b else 1) ≤ uv (if q ≠ 0 then ub_mul (gp_ulps (fx_mag (ec_g a) + 1)) (gp_ulps (fx_mag (ec_g a) + 1)) else if fx_pos (ec_g b) < 2 then 2 ^ 62 else ub_mul (ub_mul (gp_ulps (fx_mag (ec_g a) + 1)) (gp_ulps (fx_mag (ec_g a) + 1))) (gr_over (fx_pos (ec_g b) - 1)))
  by_cases k : q = 0 <;> simp only [k, ne_eq, ite_not, if_true, if_false, div_one, le_rfl] at h ⊢
  --> k : q = 0;  h : (if fx_pos (ec_g b) < 2 then 2 ^ 62 else …) < 2 ^ 62
  --> ⊢ … / ec_gR b ≤ uv (if fx_pos (ec_g b) < 2 then 2 ^ 62 else …)
  have k := not_lt.1 (ite_ne_left_iff.1 h.ne).1
  --> k : 2 ≤ fx_pos (ec_g b)
  have e : ((fx_pos (ec_g b) - 1 : ℕ) + 1 : ℝ) = fi (ec_g b) := by clear * - k; rw [fx_pos_eq] at k ⊢; norm_cast; /-> k : 2 ≤ (fi (ec_g b)).toNat  ⊢ ↑((fi (ec_g b)).toNat - 1 + 1) = fi (ec_g b) -/ omega
  rw [if_neg k.not_gt, div_le_iff₀ this]
  --> ⊢ … ≤ uv (ub_mul … (gr_over (fx_pos (ec_g b) - 1))) * ec_gR b
  exact uv_over (Nat.sub_ne_zero_of_lt k) (by absl [e, cast_fi (ec_g b), Encl.g_spec b])

namespace Good
variable (G : Good)
include G

theorem My_eq (hp : p ≠ 0) : My = M0 := by
  have k i : Need i ≤ 80 → Need i = M0 := by
    induction i using Nat.strong_induction_on with | _ i ih
    --> ih : ∀ m < i, Need m ≤ 80 → Need m = M0
    specialize ih (i - 1)
    --> ih : i - 1 < i → Need (i - 1) ≤ 80 → Need (i - 1) = M0
    rw [Need_, if_neg hp]; /-> ⊢ max (if i - 1 < i then Need (i - 1) else 0) (if gr_limit p ≤ max (fx_mag (En i)) (fx_mag (En (Mx + i))) ∨ gr_bad ≤ max (fx_mag (EnT i)) (fx_mag (EnT (Mx + i))) then 100 else M0) ≤ 80 → max (if i - 1 < i then Need (i - 1) else 0) (if gr_limit p ≤ max (fx_mag (En i)) (fx_mag (En (Mx + i))) ∨ gr_bad ≤ max (fx_mag (EnT i)) (fx_mag (EnT (Mx + i))) then 100 else M0) = M0 -/ split_ifs <;> omega
  have := G.orders; have := G.sizes; have := G.need_le
  --> this✝¹ : 0 < Mx ∧ Mx ≤ 80 ∧ My ≤ 80 ∧ 0 < My ∧ p < 2 ∧ q < 2
  --> this✝ : p ≤ q ∧ q < 2 ∧ (len + p + q) % 2 = 1 ∧ 3 ≤ len + p + q ∧ 0 < M0 ∧ 0 < Mx ∧ Mx ≤ 80
  --> this : need ≤ 80
  specialize k (Mx - 1)
  --> k : Need (Mx - 1) ≤ 80 → Need (Mx - 1) = M0
  rw [← need_.trans (if_neg (by omega))] at k; rw [My_, if_neg hp]; /-> k : need ≤ 80 → need = M0  ⊢ min (max M0 1) 80 = M0 -/ omega

theorem body_eq (l : ℕ) : body (lane l).y (lane l).x * ((2 - p) * (5 * 2 ^ (sx + sy) / 2 ^ 120)) = (lane l).amp * ((lane l).z * su l 0) := by
  have : su l 0 = (lane l).series 0 (slotS z_coef ey My) (slotS z_coef ex Mx) * ((2 - q) * (2 - p) ^ 2 * 2 ^ (sx + sy) / 2 ^ 120) := by
    rw [Lane.series, ← tsum_mul_right]; /-> ⊢ su l 0 = ∑' (x : ℕ), (lane l).z ^ x * ((lane l).rev.mom (0 + x) (slotS z_coef ex Mx) * (lane l).mom (0 + x) (slotS z_coef ey My) / ↑(0 + x + 1)) * … -/ exact tsum_congr fun k => by simp only [term, G.mo_eq]; /-> k : ℕ  ⊢ (lane l).z ^ k * ((lane l).rev.mom (0 + k) (slotS z_coef ex Mx) * (2 ^ sx / 2 ^ 60) * (2 - ↑q) * ((lane l).mom (0 + k) (slotS z_coef ey My) * (2 ^ sy / 2 ^ 60) * (2 - ↑p) ^ 2) / ↑(0 + k + 1)) = (lane l).z ^ k * ((lane l).rev.mom (0 + k) (slotS z_coef ex Mx) * (lane l).mom (0 + k) (slotS z_coef ey My) / ↑(0 + k + 1)) * … -/ ring
  have H := G.ok l
  --> H : (lane l).OK
  rw [this, body, ← lane_w l]
  --> ⊢ (if q = 0 then dens (lane l).w else if p = 0 then densCO (lane l).w (slotS z_coef ex Mx) else densOO (lane l).w (slotS z_coef ey M0) (slotS z_coef ex Mx)) (lane l).y (lane l).x * … = (lane l).amp * ((lane l).z * ((lane l).series 0 (slotS z_coef ey My) (slotS z_coef ex Mx) * ((2 - ↑q) * (2 - ↑p) ^ 2 * 2 ^ (sx + sy) / 2 ^ 120)))
  obtain ⟨hp, hq⟩ | ⟨hp, hq⟩ | ⟨hp, hq⟩ : p = 0 ∧ q = 0 ∨ p = 0 ∧ q = 1 ∨ p = 1 ∧ q = 1 := by have := G.idx; omega
  all_goals simp only [hp, hq, if_true, one_ne_zero, if_false, Nat.cast_zero, Nat.cast_one]
  --> ⊢ dens (lane l).w (lane l).y (lane l).x * ((2 - 0) * (5 * 2 ^ (sx + sy) / 2 ^ 120)) = (lane l).amp * ((lane l).z * (… * ((2 - 0) * (2 - 0) ^ 2 * 2 ^ (sx + sy) / 2 ^ 120)))
  · rw [H.cc (S := slotS z_coef ey My) (S' := slotS z_coef ex Mx) hp hq, Lane.dens]; /-> ⊢ 4 * ((lane l).amp * ((lane l).z * …)) / 5 * ((2 - 0) * (5 * 2 ^ (sx + sy) / 2 ^ 120)) = (lane l).amp * ((lane l).z * ((lane l).series 0 (slotS z_coef ey My) (slotS z_coef ex Mx) * …)) -/ ring
  --> hq : q = 1
  --> ⊢ densCO (lane l).w (slotS z_coef ex Mx) (lane l).y (lane l).x * ((2 - 0) * (5 * 2 ^ (sx + sy) / 2 ^ 120)) = (lane l).amp * ((lane l).z * (… * ((2 - 1) * (2 - 0) ^ 2 * 2 ^ (sx + sy) / 2 ^ 120)))
  · rw [H.co (S := slotS z_coef ey My) hp hq, Lane.dens]; /-> ⊢ 2 * ((lane l).amp * ((lane l).z * …)) / 5 * ((2 - 0) * (5 * 2 ^ (sx + sy) / 2 ^ 120)) = (lane l).amp * ((lane l).z * ((lane l).series 0 (slotS z_coef ey My) (slotS z_coef ex Mx) * …)) -/ ring
  --> hp : p = 1;  hq : q = 1
  --> ⊢ densOO (lane l).w (slotS z_coef ey M0) (slotS z_coef ex Mx) (lane l).y (lane l).x * ((2 - 1) * (5 * 2 ^ (sx + sy) / 2 ^ 120)) = (lane l).amp * ((lane l).z * (… * ((2 - 1) * (2 - 1) ^ 2 * 2 ^ (sx + sy) / 2 ^ 120)))
  · rw [H.oo hp hq, Lane.dens, G.My_eq (by omega)]; /-> ⊢ (lane l).amp * ((lane l).z * (lane l).series 0 (slotS z_coef ey M0) (slotS z_coef ex Mx)) / 5 * … = (lane l).amp * ((lane l).z * ((lane l).series 0 (slotS z_coef ey M0) (slotS z_coef ex Mx) * …)) -/ ring

theorem Va_ap (hl : l < L) : At l Va VaT VaR VaB 0 ((lane l).amp * (lane l).z * 2 ^ X / scale / 2 ^ (sx + sy)) := by
  have := G.idx
  --> this : len + 1 = 2 * n + p + q ∧ p ≤ q ∧ q < 2 ∧ 2 ≤ n + p + q ∧ n1 = n + 1
  have hb := l.mod_lt G.orders.1
  --> hb : l % Mx < Mx
  simp only [At, Va_, VaT_, VaR_, VaB_, lane_div hl, cosB_]
  refine .ite (fun hs => ?_) fun hs => .cast (.mul (.mul (.weight (.cond (fun _ => (G.Sl_ap hl hs n).2.cast (if_pos (by omega))) fun _ => .zero rfl)
    (.cond (fun _ => (G.Sl_ap hl hs (n1 + n)).2.cast (y := (lane l).rev.σ n) (by simp [sl])) fun _ => .zero rfl) (G.Ze_ap hl)
    ((G.ok l).den_mem ?_ ?_) (Lane.den.eq_1 (lane l)).symm) (.mul ((G.C_turn hl hs _).ball ?_) (G.Pr_α hl hs n))) ((G.Pr_z hl hs).1.mul (G.Pr_z hl hs).2))
    (by simp only [scale, X_, if_neg hs, Lane.amp, Lane.z, lane_n, lane_p, lane_q]; /-> hs : ¬slow = 0  ⊢ 1 / (lane l).den * (cos ((lane l).v (2 * n + p)) * ((lane l).α n * 2 ^ shift n)) * ((lane l).α (n + p - 1) * 2 ^ shift za * ((lane l).rev.α (n + q - 1) * 2 ^ shift zb)) = 1 / (lane l).den * (cos ((lane l).v (2 * n + p)) * (lane l).α n) * ((lane l).α (n + p - 1) * (lane l).rev.α (n + q - 1)) * 2 ^ (shift n + (shift za + shift zb) + (sx + sy)) / 1 / 2 ^ (sx + sy) -/ field)
  --> hs : slow = 0
  --> ⊢ Ap P T (Fa l) 0 0 (gp_ball peak 0 most) ((lane l).amp * (lane l).z * 2 ^ X / scale / 2 ^ (sx + sy))
  · obtain ⟨⟨p0, hT, hP⟩, -, k⟩ := fast hs
    --> p0 : p = 0;  hT : T = 0;  hP : P = 0;  k : ∀ l < L, fx_mag (Fa l) ≤ peak ∧ Fa l ≠ gr_bad
    obtain ⟨m, k⟩ := k l hl
    --> m : fx_mag (Fa l) ≤ peak;  k : Fa l ≠ gr_bad
    have h := ((G.walk_spec hl hs 0 _ fun _ => rfl).2 (G.close hl hs _)).2
    --> h : Hd (walk 0 most l) ((way l most).amp * (way l most).z * 2 ^ (3 * lift) / ((way l most).g 0 ^ 2 / if (way l most).q = 0 then (way l most).g ((way l most).n - 1) else 1)) ↑(way l most).most
    rw [← (Fa_ l).trans (if_neg (ite_ne_left_iff.1 (Fa_ l ▸ k)).1)] at h
    --> h : Hd (Fa l) … ↑(way l most).most
    rw [hT, hP]; refine (h.nr.ball m le_rfl).cast ?_
    --> ⊢ (way l most).amp * (way l most).z * 2 ^ (3 * lift) / ((way l most).g 0 ^ 2 / if (way l most).q = 0 then (way l most).g ((way l most).n - 1) else 1) = … / 2 ^ (sx + sy)
    simp (disch := omega) only [scale, X_, if_pos, gr_factorR, gainR_eq, code_, gr_code, Walk.g, Walk.code, way_toLane, way_ptr, lane_q, lane_n]
    --> ⊢ (lane l).amp * (lane l).z * 2 ^ (3 * lift) / (ec_gR (ct_let (ptr + (2 * 0 + 1))) ^ 2 / if q = 0 then ec_gR (ct_let (ptr + (2 * (n - 1) + 1))) else 1) = (lane l).amp * (lane l).z * 2 ^ (3 * lift + (sx + sy)) / (ec_gR (ct_let (ptr + 1)) ^ 2 / if q = 0 then ec_gR (ct_let (ptr + len)) else 1) / 2 ^ (sx + sy)
    split; rw [show 2 * (n - 1) + 1 = len by omega]
    --> h✝ : q = 0
    --> ⊢ … / (… / ec_gR (ct_let (ptr + len))) = … / (ec_gR (ct_let (ptr + 1)) ^ 2 / ec_gR (ct_let (ptr + len))) / 2 ^ (sx + sy)
    all_goals rw [pow_add 2 (3 * lift)]; field_simp
  --> hs : ¬slow = 0  ⊢ (lane l).p = 0 → |(lane l).y| ≤ π / 2 + 1e-3
  · exact fun h => (pt_le (G.sides hb (.inl rfl)).2 (G.sides hb (.inr rfl)).2).trans_eq (if_pos h)
  --> hs : ¬slow = 0  ⊢ (lane l).q = 0 → |(lane l).x| ≤ π / 2 + 1e-3
  · exact fun h => (pt_le G.ends.1 G.ends.2).trans_eq (if_pos h)
  --> hs : ¬slow = 0  ⊢ fx_mag (C ((2 * n + p) * L + l)) ≤ 2 ^ 60 + 16
  · grw [← Nat.cast_le (α := ℝ), cast_fx_mag, C_, gp_cos_eq, abs_near (fv_cos _) (abs_cos_le_one _)]; /-> ⊢ 2 ^ 60 * (1 + 16 / 2 ^ 60) ≤ ↑(2 ^ 60 + 16) -/ norm_num

theorem Co_ap (hb : b < Mx) (hr : r < My) : letI i := r * Mx + b; Ap P T (Co i) (CoT i) (CoR i) (CoB r)
    ((∑ k ∈ range (r + 1), gr_ruleAt p My k 1 * body (pt p My k (side b) (side (Mx + b))) (point q ex xa xb Mx b)) * ((2 - p) * (5 * 2 ^ X / 2 ^ 120 / scale))) := by
  induction r using Nat.strong_induction_on with | _ r ih
  --> ih : ∀ m < r, m < My → Ap P T (Co (m * Mx + b)) (CoT (m * Mx + b)) (CoR (m * Mx + b)) (CoB m) ((∑ k ∈ range (m + 1), gr_ruleAt p My k 1 * body (pt p My k (side b) (side (Mx + b))) (point q ex xa xb Mx b)) * ((2 - ↑p) * (5 * 2 ^ X / 2 ^ 120 / scale)))
  have hl := (lane_lt hb hr).trans_eq L_.symm
  --> hl : r * Mx + b < L
  rw [Co_, CoT_, CoR_, CoB_, sum_range_succ, add_mul (R := ℝ), (lane_div hb r).1]
  refine .add (.ite (fun h => .zero (by simp [h])) fun h => ?_) (((Ap.rule G.gauss (by have := G.orders; omega)).mul ((G.Va_ap hl).mul
    (G.Su_ap (e := 0) hl (by have := N_; omega)))).cast ?_)
  --> h : ¬r = 0
  --> ⊢ Ap P T (if r * Mx + b - Mx < r * Mx + b then Co (r * Mx + b - Mx) else 0) (if r * Mx + b - Mx < r * Mx + b then CoT (r * Mx + b - Mx) else 0) (if r * Mx + b - Mx < r * Mx + b then CoR (r * Mx + b - Mx) else 0) (if r - 1 < r then CoB (r - 1) else 0) ((∑ x ∈ range r, gr_ruleAt p My x 1 * body (pt p My x (side b) (side (Mx + b))) (point q ex xa xb Mx b)) * …)
  · obtain ⟨r, rfl⟩ := Nat.exists_eq_add_one_of_ne_zero h
    --> ih : ∀ m < r + 1, …;  hr : r + 1 < My;  hl : (r + 1) * Mx + b < L;  h : ¬r + 1 = 0
    --> ⊢ Ap P T (if (r + 1) * Mx + b - Mx < (r + 1) * Mx + b then Co ((r + 1) * Mx + b - Mx) else 0) (if (r + 1) * Mx + b - Mx < (r + 1) * Mx + b then CoT ((r + 1) * Mx + b - Mx) else 0) (if (r + 1) * Mx + b - Mx < (r + 1) * Mx + b then CoR ((r + 1) * Mx + b - Mx) else 0) (if r + 1 - 1 < r + 1 then CoB (r + 1 - 1) else 0) ((∑ x ∈ range (r + 1), …) * …)
    exact .back (ih r (by omega) (by omega)) hb (one_mul _).symm
  --> ⊢ gr_ruleAt p My r 1 * ((lane (r * Mx + b)).amp * (lane (r * Mx + b)).z * 2 ^ X / scale / 2 ^ (sx + sy) * su (r * Mx + b) 0) = gr_ruleAt p My r 1 * body (pt p My r (side b) (side (Mx + b))) (point q ex xa xb Mx b) * …
  have := G.body_eq (r * Mx + b)
  --> this : body (lane (r * Mx + b)).y (lane (r * Mx + b)).x * ((2 - ↑p) * (5 * 2 ^ (sx + sy) / 2 ^ 120)) = (lane (r * Mx + b)).amp * ((lane (r * Mx + b)).z * su (r * Mx + b) 0)
  conv_lhs at this => simp only [lane, lane_div hb]
  --> this : body (pt p My r (side b) (side (Mx + b))) (point q ex xa xb Mx b) * … = …
  have := scale_mem.1; field_simp; /-> this : 0 < scale  ⊢ gr_ruleAt p My r 1 * (lane (r * Mx + b)).amp * (lane (r * Mx + b)).z * su (r * Mx + b) 0 * 2 ^ 120 = gr_ruleAt p My r 1 * 2 ^ (sx + sy) * … * (2 - ↑p) * 5 -/ linear_combination -gr_ruleAt p My r 1 * 2 ^ 120 * ‹_ = _ * (_ * su ..)›

theorem To_ap (hr : r < Mx) : letI i := r * 1 + 0; Ap P T (To i) (ToT i) (ToR i) (ToB r)
    ((∑ k ∈ range (r + 1), gr_ruleAt q Mx k 1 * col k) * (5 * 2 ^ X / 2 ^ 120 / scale)) := by
  have := G.orders
  --> this : 0 < Mx ∧ Mx ≤ 80 ∧ My ≤ 80 ∧ 0 < My ∧ p < 2 ∧ q < 2
  induction r using Nat.strong_induction_on with | _ r ih
  --> ih : ∀ m < r, m < Mx → Ap P T (To (m * 1 + 0)) (ToT (m * 1 + 0)) (ToR (m * 1 + 0)) (ToB m) ((∑ k ∈ range (m + 1), gr_ruleAt q Mx k 1 * col k) * (5 * 2 ^ X / 2 ^ 120 / scale))
  rw [To_, ToT_, ToR_, ToB_, sum_range_succ, add_mul (R := ℝ), (lane_div one_pos r).1]
  have k := ((G.sides hr (.inr rfl)).1.nr.sub (T := T) (G.sides hr (.inl rfl)).1.nr).divn 2
  --> k : Nr P T (fx_divn (fx_sub (En (Mx + r)) (En r)) 2) (gp_divnT P (fx_sub (En (Mx + r)) (En r)) (fx_sub (gp_const P (fx_divn (EnT (Mx + r)) 256)) (gp_const P (fx_divn (EnT r) 256))) 2) ((side (Mx + r) - side r) / ↑2) ((side (Mx + r) - side r) / ↑2) ((1 + 1) / ↑2 + 1)
  --> ⊢ (long)
  rw [Nat.cast_two] at k
  --> k : Nr P T … … ((side (Mx + r) - side r) / 2) ((side (Mx + r) - side r) / 2) ((1 + 1) / 2 + 1)
  --> ⊢ (long)
  refine .add (.ite (fun h => .zero (by simp [h])) fun h => ?_) ((((Ap.rule G.gauss (by omega)).mul
    (.cond (fun _ => k.ball le_rfl) fun _ => .one rfl)).mul (G.Co_ap hr (by omega))).cast ?_)
  --> h : ¬r = 0
  --> ⊢ Ap P T (if r * 1 + 0 - 1 < r * 1 + 0 then To (r * 1 + 0 - 1) else 0) (if r * 1 + 0 - 1 < r * 1 + 0 then ToT (r * 1 + 0 - 1) else 0) (if r * 1 + 0 - 1 < r * 1 + 0 then ToR (r * 1 + 0 - 1) else 0) (if r - 1 < r then ToB (r - 1) else 0) ((∑ x ∈ range r, gr_ruleAt q Mx x 1 * col x) * (5 * 2 ^ X / 2 ^ 120 / scale))
  · obtain ⟨r, rfl⟩ := Nat.exists_eq_add_one_of_ne_zero h
    --> ih : ∀ m < r + 1, …;  hr : r + 1 < Mx
    --> k : Nr P T (fx_divn (fx_sub (En (Mx + (r + 1))) (En (r + 1))) 2) (gp_divnT P (fx_sub (En (Mx + (r + 1))) (En (r + 1))) (fx_sub (gp_const P (fx_divn (EnT (Mx + (r + 1))) 256)) (gp_const P (fx_divn (EnT (r + 1)) 256))) 2) ((side (Mx + (r + 1)) - side (r + 1)) / 2) ((side (Mx + (r + 1)) - side (r + 1)) / 2) ((1 + 1) / 2 + 1)
    --> h : ¬r + 1 = 0
    --> ⊢ Ap P T (if (r + 1) * 1 + 0 - 1 < (r + 1) * 1 + 0 then To ((r + 1) * 1 + 0 - 1) else 0) (if (r + 1) * 1 + 0 - 1 < (r + 1) * 1 + 0 then ToT ((r + 1) * 1 + 0 - 1) else 0) (if (r + 1) * 1 + 0 - 1 < (r + 1) * 1 + 0 then ToR ((r + 1) * 1 + 0 - 1) else 0) (if r + 1 - 1 < r + 1 then ToB (r + 1 - 1) else 0) ((∑ x ∈ range (r + 1), gr_ruleAt q Mx x 1 * col x) * (5 * 2 ^ X / 2 ^ 120 / scale))
    exact .back (ih r (by omega) (by omega)) one_pos (one_mul _).symm
  --> ⊢ (gr_ruleAt q Mx r 1 * if p = 0 then (side (Mx + r) - side r) / 2 else 1) * ((∑ k ∈ range (My - 1 + 1), gr_ruleAt p My k 1 * body (pt p My k (side r) (side (Mx + r))) (point q ex xa xb Mx r)) * ((2 - ↑p) * (5 * 2 ^ X / 2 ^ 120 / scale))) = gr_ruleAt q Mx r 1 * col r * (5 * 2 ^ X / 2 ^ 120 / scale)
  rw [col, rule, Nat.sub_add_cancel (by omega)]
  --> ⊢ … * ((∑ k ∈ range My, …) * …) = gr_ruleAt q Mx r 1 * ((if p = 0 then side (Mx + r) - side r else 1) * ∑ k ∈ range My, gr_ruleAt p My k 1 * body (pt p My k (side r) (side (Mx + r))) (point q ex xa xb Mx r)) * (5 * 2 ^ X / 2 ^ 120 / scale)
  obtain h | h : p = 0 ∨ p = 1 := by omega
  all_goals simp only [h, if_true, one_ne_zero, if_false]; push_cast; ring

theorem side_near (hp : p = 0) (hb : b < Mx) (hr : r < 2) : letI c := cutOf (if r = 0 then lo else hi); letI w := wordOf ct_let ptr len
    letI y := edge w c (point q ex xa xb Mx b); letI i := r * Mx + b
    c.Fits w → |y - side i| ≤ 1.5 * uv zeta ∧ |y - fv (En i)| ≤ eta / 2 ^ 60 ∧ |side i - fv (En i)| ≤ eta / 2 ^ 60 := fun h => by
  --> ⊢ |edge (wordOf ct_let ptr len) (cutOf (if r = 0 then lo else hi)) (point q ex xa xb Mx b) - side (r * Mx + b)| ≤ 1.5 * uv zeta ∧ |edge (wordOf ct_let ptr len) (cutOf (if r = 0 then lo else hi)) (point q ex xa xb Mx b) - fv (En (r * Mx + b))| ≤ ↑eta / 2 ^ 60 ∧ |side (r * Mx + b) - fv (En (r * Mx + b))| ≤ ↑eta / 2 ^ 60
  obtain ⟨k, e1, e2⟩ := G.En_spec hb hr
  --> k : En (r * Mx + b) ≠ gr_bad ∧ EnT (r * Mx + b) ≠ gr_bad
  --> e1 : En (r * Mx + b) = gr_side p ey r ptr len (if r = 0 then lo else hi) q ex xa xb Mx b (max zeta (ub_ulp + 2 ^ 17)) 0 0
  --> e2 : EnT (r * Mx + b) = gr_side p ey r ptr len (if r = 0 then lo else hi) q ex xa xb Mx b zeta 1 (En (r * Mx + b))
  rw [hp] at e1 e2
  --> e1 : En (r * Mx + b) = gr_side 0 ey r ptr len (if r = 0 then lo else hi) q ex xa xb Mx b (max zeta (ub_ulp + 2 ^ 17)) 0 0
  --> e2 : EnT (r * Mx + b) = gr_side 0 ey r ptr len (if r = 0 then lo else hi) q ex xa xb Mx b zeta 1 (En (r * Mx + b))
  have S : Side ptr len _ q ex xa xb Mx b := ⟨hp ▸ G.shape, h, by have := G.idx; clear * - this hp; omega, G.isPoint hb⟩
  --> S : Side ptr len (if r = 0 then lo else hi) q ex xa xb Mx b
  have h1 := S.edge ey r (max zeta (ub_ulp + 2 ^ 17)) 0 0 (absurd rfl)
  have h2 := S.edge ey r zeta 1 _ fun _ => ⟨_, e1⟩
  have h3 := (G.sides (i := r * Mx + b) hb (by clear * - hr; interval_cases r <;> omega)).1.1
  --> h3 : |fv (En (r * Mx + b)) - side (r * Mx + b)| ≤ 1 / 2 ^ 59
  rw [← e1, Got, if_pos rfl] at h1
  --> h1 : En (r * Mx + b) ≠ gr_bad → |fv (En (r * Mx + b)) - edge (wordOf ct_let ptr len) (cutOf (if r = 0 then lo else hi)) (point q ex xa xb Mx b)| ≤ uv (max zeta (ub_ulp + 2 ^ 17)) + 1 / 2 ^ 60 ∨ (0 ≠ 0 ∧ ub_ulp + 2 ^ 17 ≤ max zeta (ub_ulp + 2 ^ 17)) ∧ En (r * Mx + b) = 0
  rw [← e2, Got, if_neg one_ne_zero] at h2
  --> h2 : EnT (r * Mx + b) ≠ gr_bad → |gr_long (En (r * Mx + b)) (EnT (r * Mx + b)) - edge (wordOf ct_let ptr len) (cutOf (if r = 0 then lo else hi)) (point q ex xa xb Mx b)| ≤ uv zeta + 1 / 2 ^ 121 ∨ (1 ≠ 0 ∧ ub_ulp + 2 ^ 17 ≤ zeta) ∧ EnT (r * Mx + b) = 0
  refine (and_iff_left_of_imp fun h => ?_).2 ?_
  --> h : |edge (wordOf ct_let ptr len) (cutOf (if r = 0 then lo else hi)) (point q ex xa xb Mx b) - side (r * Mx + b)| ≤ 1.5 * uv zeta
  --> ⊢ |edge (wordOf ct_let ptr len) (cutOf (if r = 0 then lo else hi)) (point q ex xa xb Mx b) - fv (En (r * Mx + b))| ≤ ↑eta / 2 ^ 60 ∧ |side (r * Mx + b) - fv (En (r * Mx + b))| ≤ ↑eta / 2 ^ 60
  · grw [eta_, Nat.cast_add, ← uv_ceil, uv_shl, Nat.cast_two]; /-> ⊢ … ≤ (uv zeta * 2 ^ 61 + 2) / 2 ^ 60 ∧ … ≤ (uv zeta * 2 ^ 61 + 2) / 2 ^ 60 -/ absl [h, h3]
  --> ⊢ |edge (wordOf ct_let ptr len) (cutOf (if r = 0 then lo else hi)) (point q ex xa xb Mx b) - side (r * Mx + b)| ≤ 1.5 * uv zeta
  obtain h | ⟨⟨-, h⟩, e⟩ := h2 k.2
  --> h : |gr_long (En (r * Mx + b)) (EnT (r * Mx + b)) - edge (wordOf ct_let ptr len) (cutOf (if r = 0 then lo else hi)) (point q ex xa xb Mx b)| ≤ uv zeta + 1 / 2 ^ 121
  · have : 1 / 2 ^ 120 ≤ uv zeta := by grw [zeta_, ← le_max_right, mul_comm, uv_below (by decide)]
    exact (abs_symm h).trans (by linarith only [this])
  --> e : EnT (r * Mx + b) = 0;  h : ub_ulp + 2 ^ 17 ≤ zeta
  replace h1 := (h1 k.1).resolve_right (·.1.1 rfl)
  --> h1 : |fv (En (r * Mx + b)) - edge (wordOf ct_let ptr len) (cutOf (if r = 0 then lo else hi)) (point q ex xa xb Mx b)| ≤ uv (max zeta (ub_ulp + 2 ^ 17)) + 1 / 2 ^ 60
  rw [max_eq_left h] at h1
  --> h1 : … ≤ uv zeta + 1 / 2 ^ 60
  rw [← uv_le_uv, pow_succ', uv_shl, uv_ulp] at h
  --> h : 1 / 2 ^ 60 * 2 ^ 2 ≤ uv zeta
  rw [side, gr_long, e, fv_zero]; /-> ⊢ |… - (fv (En (r * Mx + b)) + 0 / ↑(2 ^ 60))| ≤ 1.5 * uv zeta -/ absl [h1, h]

theorem missed_spec : (p = 0 → ∀ b ∈ range Mx, ev_order plan (rate b) (ev_over plan (rate b) My) ≤ My) ∧
    ∑ k ∈ range Mx, gr_ruleAt q Mx k 1 * overshoot k ^ (q + 1) ≤ uv (ub_nat missed - 36 * 2 ^ 16) := by
  by_cases hp : p = 0 <;> simp only [overshoot, hp, if_true, if_false]; swap; /-> hp : ¬p = 0  ⊢ (False → …) ∧ ∑ x ∈ range Mx, gr_ruleAt q Mx x 1 * 0 ^ (q + 1) ≤ uv (ub_nat missed - 36 * 2 ^ 16) -/ simp
  --> hp : p = 0
  --> ⊢ (True → …) ∧ ∑ x ∈ range Mx, gr_ruleAt q Mx x 1 * uv (ev_over plan (rate x) My) ^ (q + 1) ≤ uv (ub_nat missed - 36 * 2 ^ 16)
  have e := missed_.trans ((misses_ _).trans (if_neg (not_not.2 hp)))
  --> e : missed = ∑ k ∈ range Mx, ev_miss plan (rate k) My q (gr_rule (gr_index q Mx k 1))
  have le (f : ℕ → ℕ) (e : missed = (range Mx).sum f) b (hb : b ∈ range Mx) : f b ≤ 2 ^ 36 := by
    grw [← G.missed_le, e]; /-> ⊢ f b ≤ (range Mx).sum f -/ exact single_le_sum_of_canonicallyOrdered hb
  have k b (hb : b ∈ range Mx) := miss_spec (Fixed.rule (P := 0) G.gauss ⟨G.orders.2.2.2.2.2, mem_range.1 hb, G.orders.2.1⟩).1
    (le _ e b hb)
  --> k : ∀ b ∈ range Mx, ev_order plan (rate b) (ev_over plan (rate b) My) ≤ My ∧ gr_ruleAt q Mx b 1 * uv (ev_over plan (rate b) My) ^ (q + 1) ≤ ↑(ev_miss plan (rate b) My q (gr_rule (gr_index q Mx b 1))) / 2 ^ 36
  grw [← uv_shr, ← uv_nat, e, Nat.cast_sum, sum_div]
  --> ⊢ … ∧ … ≤ ∑ i ∈ range Mx, ↑(ev_miss plan (rate i) My q (gr_rule (gr_index q Mx i 1))) / 2 ^ 36
  exact ⟨fun _ b hb => (k b hb).1, sum_le_sum fun b hb => (k b hb).2⟩

theorem col_near (H : Cols ε) (b : ℕ) (hb : b < Mx) : letI x := point q ex xa xb Mx b
    |inside x - col b| ≤ ε x * (overshoot b + 3 * (uv (ev_sup plan) * uv zeta)) := by
  have ε0 : 0 ≤ ε _ := H.1 (point q ex xa xb Mx b)
  --> ε0 : 0 ≤ ε (point q ex xa xb Mx b)
  have o := G.orders
  --> o : 0 < Mx ∧ Mx ≤ 80 ∧ My ≤ 80 ∧ 0 < My ∧ p < 2 ∧ q < 2
  rw [inside, col, overshoot]; split_ifs with hp; swap
  --> hp : ¬p = 0
  --> ⊢ |(psum (slotP ey) M0 fun x => body x (point q ex xa xb Mx b)) - rule p My (side b) (side (Mx + b)) fun x => body x (point q ex xa xb Mx b)| ≤ ε (point q ex xa xb Mx b) * (0 + 3 * (uv (ev_sup plan) * uv zeta))
  · have h : p = 1 := by omega
    simp only [G.side_open h hb, G.My_eq hp, h, rule_one, sub_self, abs_zero]; /-> ⊢ 0 ≤ ε (point q ex xa xb Mx b) * (0 + 3 * (uv (ev_sup plan) * uv zeta)) -/ positivity
  --> hp : p = 0
  --> ⊢ |Eval.inner (wordOf ct_let ptr len) lo hi body (point q ex xa xb Mx b) - rule p My (side b) (side (Mx + b)) fun x => body x (point q ex xa xb Mx b)| ≤ ε (point q ex xa xb Mx b) * (uv (ev_over plan (rate b) My) + 3 * (uv (ev_sup plan) * uv zeta))
  replace H := H.2.1 hp (point q ex xa xb Mx b) pt_mem
  --> H : Col (wordOf ct_let ptr len) lo hi plan (ε (point q ex xa xb Mx b)) (point q ex xa xb Mx b) fun x => body x (point q ex xa xb Mx b)
  have h := G.side_near hp hb two_pos (H.on _ (by simp)).1
  --> h : |edge (wordOf ct_let ptr len) (cutOf (if 0 = 0 then lo else hi)) (point q ex xa xb Mx b) - side (0 * Mx + b)| ≤ 1.5 * uv zeta ∧ |edge (wordOf ct_let ptr len) (cutOf (if 0 = 0 then lo else hi)) (point q ex xa xb Mx b) - fv (En (0 * Mx + b))| ≤ ↑eta / 2 ^ 60 ∧ |side (0 * Mx + b) - fv (En (0 * Mx + b))| ≤ ↑eta / 2 ^ 60
  have k := G.side_near hp hb one_lt_two (H.on _ (by simp)).1
  --> k : |edge (wordOf ct_let ptr len) (cutOf (if 1 = 0 then lo else hi)) (point q ex xa xb Mx b) - side (1 * Mx + b)| ≤ 1.5 * uv zeta ∧ |edge (wordOf ct_let ptr len) (cutOf (if 1 = 0 then lo else hi)) (point q ex xa xb Mx b) - fv (En (1 * Mx + b))| ≤ ↑eta / 2 ^ 60 ∧ |side (1 * Mx + b) - fv (En (1 * Mx + b))| ≤ ↑eta / 2 ^ 60
  simp only [if_true, one_ne_zero, if_false, zero_mul, one_mul, zero_add] at h k
  --> h : |edge (wordOf ct_let ptr len) (cutOf lo) (point q ex xa xb Mx b) - side b| ≤ 1.5 * uv zeta ∧ |edge (wordOf ct_let ptr len) (cutOf lo) (point q ex xa xb Mx b) - fv (En b)| ≤ ↑eta / 2 ^ 60 ∧ |side b - fv (En b)| ≤ ↑eta / 2 ^ 60
  --> k : |edge (wordOf ct_let ptr len) (cutOf hi) (point q ex xa xb Mx b) - side (Mx + b)| ≤ 1.5 * uv zeta ∧ |edge (wordOf ct_let ptr len) (cutOf hi) (point q ex xa xb Mx b) - fv (En (Mx + b))| ≤ ↑eta / 2 ^ 60 ∧ |side (Mx + b) - fv (En (Mx + b))| ≤ ↑eta / 2 ^ 60
  rw [hp, rule_zero]
  --> ⊢ |… - gsum (side b) (side (Mx + b)) My …| ≤ …
  refine (H.le _ _ _ My _ _ _ _ _ (congr(ev_order _ $(rate_ b) _).ge.trans (G.missed_spec.1 hp b (mem_range.2 hb))) o.2.2.1 ?_).trans ?_
  --> ⊢ ∀ y ∈ [edge (wordOf ct_let ptr len) (cutOf lo) (point q ex xa xb Mx b) - fv (En b), side b - fv (En b), edge (wordOf ct_let ptr len) (cutOf hi) (point q ex xa xb Mx b) - fv (En (Mx + b)), side (Mx + b) - fv (En (Mx + b))], |y| ≤ ↑eta / 2 ^ 60
  · simp only [List.forall_mem_cons]; /-> ⊢ |…| ≤ ↑eta / 2 ^ 60 ∧ |side b - fv (En b)| ≤ ↑eta / 2 ^ 60 ∧ |…| ≤ ↑eta / 2 ^ 60 ∧ |side (Mx + b) - fv (En (Mx + b))| ≤ ↑eta / 2 ^ 60 ∧ ∀ x ∈ [], |x| ≤ ↑eta / 2 ^ 60 -/ exact ⟨h.2.1, h.2.2, k.2.1, k.2.2, by simp⟩
  --> ⊢ ε (point q ex xa xb Mx b) * (uv (ev_over plan (rate b) My) + uv (ev_sup plan) * (|edge (wordOf ct_let ptr len) (cutOf lo) (point q ex xa xb Mx b) - side b| + |edge (wordOf ct_let ptr len) (cutOf hi) (point q ex xa xb Mx b) - side (Mx + b)|)) ≤ …
  · grw [h.1, k.1]; /-> ⊢ ε (point q ex xa xb Mx b) * (uv (ev_over plan (rate b) My) + uv (ev_sup plan) * (1.5 * uv zeta + 1.5 * uv zeta)) ≤ … -/ linarith only

theorem total_spec (H : Cols ε) : letI i := (Mx - 1) * 1 + 0; letI a := gr_endR q ex xa 0; letI b := gr_endR q ex xb 1
    |rule q Mx a b inside - val T (To i) (ToT i) (ToR i) * ((if q = 0 then b - a else 1) * scale) * gr_five * 0.5 ^ X| ≤
      uv total := by
  obtain ⟨h0, h1, -⟩ := G.orders
  --> h0 : 0 < Mx;  h1 : Mx ≤ 80
  have h := rule_near G.gauss h0 h1 (c := letI m := ub_nat missed - 36 * 2 ^ 16; if q = 0 then m else ub_sqrt m) H.2.2 (G.missed_spec.2.trans ?_) (G.col_near H) (by positivity)
  swap
  --> ⊢ uv (ub_nat missed - 36 * 2 ^ 16) ≤ uv (if q = 0 then ub_nat missed - 36 * 2 ^ 16 else ub_sqrt (ub_nat missed - 36 * 2 ^ 16)) ^ (q + 1)
  · split_ifs with h; /-> h : q = 0  ⊢ uv (ub_nat missed - 36 * 2 ^ 16) ≤ uv (ub_nat missed - 36 * 2 ^ 16) ^ (q + 1) -/ rw [h, zero_add, pow_one]
    --> h : ¬q = 0  ⊢ uv (ub_nat missed - 36 * 2 ^ 16) ≤ uv (ub_sqrt (ub_nat missed - 36 * 2 ^ 16)) ^ (q + 1)
    grw [← uv_sqrt, show q + 1 = 2 by have := G.orders; omega, Real.sq_sqrt (uv_nonneg _)]
  --> h : |rule q Mx (gr_endR q ex xa 0) (gr_endR q ex xb 1) inside - (if q = 0 then gr_endR q ex xb 1 - gr_endR q ex xa 0 else 1) * ∑ k ∈ range Mx, gr_ruleAt q Mx k 1 * col k| ≤ uv tol * uv (if q = 0 then ub_nat missed - 36 * 2 ^ 16 else ub_sqrt (ub_nat missed - 36 * 2 ^ 16)) + uv tol * (4 * (uv (ev_sup plan) * uv zeta))
  have k := (G.To_ap (Nat.sub_one_lt h0.ne')).nr G.bounds.1 T tiers.view.2.1
  --> k : |val T (To ((Mx - 1) * 1 + 0)) (ToT ((Mx - 1) * 1 + 0)) (ToR ((Mx - 1) * 1 + 0)) - (∑ k ∈ range (Mx - 1 + 1), gr_ruleAt q Mx k 1 * col k) * (5 * 2 ^ X / 2 ^ 120 / scale)| ≤ uv (gp_e (ToB (Mx - 1))) * eps T
  rw [Nat.sub_add_cancel h0] at k
  --> k : |… - (∑ k ∈ range Mx, gr_ruleAt q Mx k 1 * col k) * (5 * 2 ^ X / 2 ^ 120 / scale)| ≤ uv (gp_e (ToB (Mx - 1))) * eps T
  generalize x_ : (if q = 0 then _ - _ else 1 : ℝ) = x at h ⊢
  --> x : ℝ;  x_ : (if q = 0 then gr_endR q ex xb 1 - gr_endR q ex xa 0 else 1) = x;  h : |… - x * …| ≤ …
  --> ⊢ |… - … * (x * scale) * gr_five * 0.5 ^ X| ≤ uv total
  have w : |x| ≤ uv wx := by
    rw [← x_, wx_]; split; swap; /-> h✝ : ¬q = 0  ⊢ |1| ≤ uv ub_one -/ simp
    --> h✝ : q = 0
    --> ⊢ |gr_endR q ex xb 1 - gr_endR q ex xa 0| ≤ uv (gp_ulps (fx_mag (fx_sub (gr_end q ex xb 1) (gr_end q ex xa 0)) + 4))
    grw [← uv_ulps]; push_cast [cast_fx_mag, fv_sub]
    --> ⊢ … ≤ (2 ^ 60 * |fv (gr_end q ex xb 1) - fv (gr_end q ex xa 0)| + 4) / 2 ^ 60
    absl [(end_spec q ex xa 0).1, (end_spec q ex xb 1).1, abs_le.1 (le_refl |fv (gr_end q ex xb 1) - fv (gr_end q ex xa 0)|)]
  replace h := h.trans (c := uv spent) (by grw [spent_, ← uv_add, lost_, ← uv_mul, ← uv_mul, sup_, uv_shl, ← uv_mul]; /-> ⊢ uv tol * uv (if q = 0 then ub_nat missed - 36 * 2 ^ 16 else ub_sqrt (ub_nat missed - 36 * 2 ^ 16)) + uv tol * (4 * (uv (ev_sup plan) * uv zeta)) ≤ uv (ev_sup plan) * uv tol * 2 ^ 2 * uv zeta + uv tol * uv (if q = 0 then ub_nat missed - 36 * 2 ^ 16 else ub_sqrt (ub_nat missed - 36 * 2 ^ 16)) -/ linarith only)
  --> h : … ≤ uv spent
  have := scale_mem.1
  --> this : 0 < scale
  grw [total_, ← uv_add, ← uv_shr, uv_shl, ← uv_mul, ← uv_mul, ← uv_mul, ← uv_mul, ← scale_mem.2, ← uv_inv, uv_eps,
    gr_five, ← gr_powR, powR_eq, Nat.cast_ofNat]
  --> ⊢ |… - … * (2.0 ^ 120 / 5) * (1 / 2 ^ X)| ≤ uv (gp_e (ToB (Mx - 1))) * eps T * (uv wx * scale) * (1 / 5) * 2 ^ 120 / 2 ^ X + uv spent
  replace k := abs_scale (x := scale * 2 ^ 120 / 5 / 2 ^ X) (by positivity) (abs_mul_le w (abs_symm k))
  --> k : |scale * 2 ^ 120 / 5 / 2 ^ X * (x * (… - val T (To ((Mx - 1) * 1 + 0)) (ToT ((Mx - 1) * 1 + 0)) (ToR ((Mx - 1) * 1 + 0))))| ≤ scale * 2 ^ 120 / 5 / 2 ^ X * (uv wx * (uv (gp_e (ToB (Mx - 1))) * eps T))
  exact (abs_trans h (le_of_eq_of_le (congrArg _ (by field_simp; norm_num)) k)).trans_eq (by ring)

end Good

def Claim (v : ℝ) : Prop := letI a := gr_endR q ex xa 0; letI b := gr_endR q ex xb 1
  Est sg (rule q Mx a b inside) v (uv tol)

theorem spec (I : Input p q ptr len ex ey M0 Mx) (H : Cols ε) : Claim (gr_run lv p q ptr len ex ey lo hi xa xb plan M0 Mx sg tol) := by
  rw [result]
  refine iteInduction (fun _ h => absurd h (by simp)) fun h => ?_
  --> h : ¬(again ≠ 0 ∨ 2 ^ 63 ≤ max (ToB (Mx - 1)) (ZeB 0) ∨ 2 ^ 36 < err ∨ 80 < need ∨ 2 ^ 36 < missed ∨ 2 ^ 30 < reach ∨ ub_one < span ∨ n ≠ 0 ∧ 3 * 2 ^ 28 < ub_ceil (zm + 30 * 2 ^ 16) ∨ gr_wrong q ex + gr_wrong p ey ≠ 0 ∨ gr_limit q ≤ max (fx_mag (gr_end q ex xa 0)) (fx_mag (gr_end q ex xb 1)))
  --> ⊢ Claim (ev_fin (ev_sgn sg * ((if T = 3 then ToR ((Mx - 1) * 1 + 0) else gp_val P (To ((Mx - 1) * 1 + 0)) (if P = 0 then 0 else ToT ((Mx - 1) * 1 + 0))) * ((if q = 0 then gr_endR q ex xb 1 - gr_endR q ex xa 0 else 1) * if slow = 0 then gr_factorR q (code 1) (code len) else 1) * gr_unit X)) total tol)
  simp only [not_or, not_lt, not_le, not_and, max_lt_iff, not_ne_iff] at h
  --> h : again = 0 ∧ (ToB (Mx - 1) < 2 ^ 63 ∧ ZeB 0 < 2 ^ 63) ∧ err ≤ 2 ^ 36 ∧ need ≤ 80 ∧ missed ≤ 2 ^ 36 ∧ reach ≤ 2 ^ 30 ∧ span ≤ ub_one ∧ (n ≠ 0 → ub_ceil (zm + 30 * 2 ^ 16) ≤ 3 * 2 ^ 28) ∧ gr_wrong q ex + gr_wrong p ey = 0 ∧ fx_mag (gr_end q ex xa 0) < gr_limit q ∧ fx_mag (gr_end q ex xb 1) < gr_limit q
  obtain ⟨-, h1, h2, h3, h4, h5, h6, h7, h8, h9⟩ := h
  --> h1 : ToB (Mx - 1) < 2 ^ 63 ∧ ZeB 0 < 2 ^ 63;  h2 : err ≤ 2 ^ 36;  h3 : need ≤ 80
  --> h4 : missed ≤ 2 ^ 36;  h5 : reach ≤ 2 ^ 30;  h6 : span ≤ ub_one
  --> h7 : n ≠ 0 → ub_ceil (zm + 30 * 2 ^ 16) ≤ 3 * 2 ^ 28;  h8 : gr_wrong q ex + gr_wrong p ey = 0
  --> h9 : fx_mag (gr_end q ex xa 0) < gr_limit q ∧ fx_mag (gr_end q ex xb 1) < gr_limit q
  rw [gr_unit, gr_units, ite_self, ← mul_assoc _ gr_five,
    show ∀ h t r, (if T = 3 then r else gp_val P h (if P = 0 then 0 else t)) = val T h t r from fun _ _ _ => ?_]
  --> ⊢ Claim (ev_fin (ev_sgn sg * (val T (To ((Mx - 1) * 1 + 0)) (ToT ((Mx - 1) * 1 + 0)) (ToR ((Mx - 1) * 1 + 0)) * … * gr_five * 0.5 ^ X)) total tol)
  · exact est_fin (Good.total_spec ⟨I, h1, h2, h3, h4, h5, h6, h7, h8, h9⟩ H)
  --> x✝² x✝¹ : ℕ;  x✝ : ℝ
  --> ⊢ (if T = 3 then x✝ else gp_val P x✝² (if P = 0 then 0 else x✝¹)) = val T x✝² x✝¹ x✝
  refine ite_congr rfl (fun _ => rfl) fun h => ?_
  --> h : ¬T = 3  ⊢ gp_val P x✝² (if P = 0 then 0 else x✝¹) = gp_val T x✝² x✝¹
  rw [show P = T by have := tiers; clear * - this h; omega]; /-> ⊢ gp_val T x✝² (if T = 0 then 0 else x✝¹) = gp_val T x✝² x✝¹ -/ split <;> simp only [gp_val, *, if_true]

theorem loop_spec (I : Input p q ptr len ex ey M0 Mx) (H : Cols ε) (f a : ℕ) : Claim (gr_loop f a p q ptr len ex ey lo hi xa xb plan M0 Mx sg tol) := by
  induction f using Nat.strong_induction_on generalizing a with | _ f ih
  --> ih : ∀ m < f, ∀ (a : ℕ), Claim (gr_loop m a p q ptr len ex ey lo hi xa xb plan M0 Mx sg tol)
  unlet gr_loop; split_ifs with h
  --> v : ℝ;  v_ : v = gr_run a p q ptr len ex ey lo hi xa xb plan M0 Mx sg tol;  h : f = 0 ∨ v < ev_bad + 1
  --> ⊢ Claim v
  exacts [v_ ▸ @spec { R with lv := a } ε I H, ih _ (Nat.sub_one_lt (not_or.1 h).1) _]

end Run

end L.Grid
end
end

section -- L.Grid.Main
/-! # The three grid sums. -/

set_option autoImplicit false
set_option maxHeartbeats 100000

noncomputable section
namespace L.Grid
open Numerics Eval Run

theorem slot_len {p e : ℕ} (H : Slot p e) : ev_len (ev_rev e) = ev_len e := by simpa [slotW] using congrArg List.length H.rev

variable (F : ZNum_facts) (G : GaussNum_facts)
include F G

theorem gridOO : GridOO z_coef gr_OO := fun e My M s t H K h k => by
  --> ⊢ Est s (psum (slotP (ev_rev e)) M fun x => psum (slotP e) My fun y => densOO (slotW e) (slotS z_coef e My) (slotS z_coef (ev_rev e) M) y x) (gr_OO e My M s t) (ub_real t)
  rw [gr_OO, gr_try]; split_ifs with z
  --> z : M = 0 ∨ My = 0  ⊢ Est s … 0 (ub_real t)
  · obtain rfl | rfl := z <;> simp [Est, psum, Wiener.csum]
  --> z : ¬(M = 0 ∨ My = 0)
  --> ⊢ Est s … (gr_loop 9 0 1 1 (ev_ptr e) (ev_len e) (ev_rev e) e 0 0 0 0 0 My M s t) (ub_real t)
  have := H.len
  --> this : ev_len e % 2 = 1 ∧ 0 < ev_len e
  have I : Input 1 1 (ev_ptr e) (ev_len e) (ev_rev e) e My M := ⟨F, G, by omega, H.shape, fun _ => slot_len H ▸ K.node, fun _ => H.node⟩
  have := @loop_spec ⟨0, 1, 1, ev_ptr e, ev_len e, ev_rev e, e, 0, 0, 0, 0, 0, My, M, s, t⟩ 0 I ⟨le_rfl, nofun, fun _ _ _ _ => by simpa⟩ 9 0
  --> this : Claim (gr_loop 9 0 p q ptr Run.len ex ey lo hi xa xb plan M0 Mx sg tol)
  simpa [Claim, rule_one, inside, body, slotW, psum, Wiener.csum] using this

theorem gridCO : GridCO z_coef gr_CO := fun e c d r M s t ε H h ε0 K W => by
  --> ⊢ Est s (psum (slotP e) M (Eval.inner (slotW (ev_rev e)) c d (densCO (slotW (ev_rev e)) (slotS z_coef e M)))) (gr_CO e c d r M s t) (ub_real t)
  rw [gr_CO, gr_try]; split_ifs with z
  --> z : M = 0  ⊢ Est s … 0 (ub_real t)
  · simp [Est, psum, Wiener.csum, z]
  --> z : ¬M = 0
  --> ⊢ Est s … (gr_loop 9 0 0 1 (ev_ptr (ev_rev e)) (ev_len (ev_rev e)) e 0 c d 0 0 r 1 M s t) (ub_real t)
  have := H.len; have l := slot_len H
  --> this : ev_len e % 2 = 0 ∧ 0 < ev_len e;  l : ev_len (ev_rev e) = ev_len e
  have I : Input 0 1 (ev_ptr (ev_rev e)) (ev_len (ev_rev e)) e 0 1 M :=
    ⟨F, G, by omega, by rw [← slotW, H.rev]; exact H.shape.reverse.cast 0 (by rw [slotW, length_wordOf]; omega), fun _ => l ▸ H.node, nofun⟩
  have := @loop_spec ⟨0, 0, 1, ev_ptr (ev_rev e), ev_len (ev_rev e), e, 0, c, d, 0, 0, r, 1, M, s, t⟩ ε I ⟨ε0, fun _ x hx => K x ?_, ?_⟩ 9 0
  --> this : Claim (gr_loop 9 0 p q ptr Run.len ex ey lo hi xa xb plan M0 Mx sg tol)
  · simpa only [Claim, rule_one, inside.eq_unfold, body, one_ne_zero, if_false, if_true, slotW] using this
  swap
  --> ⊢ Weighs q Mx (fun x => gr_ruleAt q Mx x 1) (fun k => |if q = 0 then gr_endR q ex xb 1 - gr_endR q ex xa 0 else 1| * ε (point q ex xa xb Mx k)) (ub_real tol)
  · refine fun g c h k => le_of_eq_of_le (Finset.sum_congr rfl ?_) (W g c h (le_of_eq_of_le (Finset.sum_congr rfl ?_) k)) <;> intro i hi <;> have : ¬M ≤ i := (Finset.mem_range.1 hi).not_ge <;>
      simp [point_one, gr_ruleAt, Wiener.cnode, slotP, this]
  --> x✝ : p = 0;  x : ℝ;  hx : x ∈ Set.uIcc (gr_endR q ex xa 0) (gr_endR q ex xb 1)
  --> ⊢ |x - (slotP e).c| ≤ (slotP e).h
  have : 0 ≤ (slotP e).h := by rw [slotP, pinOf]; /-> ⊢ 0 ≤ { c := ↑(pin_c (ev_pin e)) / 2 ^ 60 - 4, h := ↑(pin_h (ev_pin e)) / 2 ^ 60, R := ↑(pin_R (ev_pin e)) / 2 ^ 60 }.h -/ positivity
  simp only [endR_one, ← slotP.eq_1, Set.mem_uIcc, Nat.cast_zero, Nat.cast_one] at hx
  --> hx : (slotP e).c + (2 * 0 - 1) * (slotP e).h ≤ x ∧ x ≤ (slotP e).c + (2 * 1 - 1) * (slotP e).h ∨ (slotP e).c + (2 * 1 - 1) * (slotP e).h ≤ x ∧ x ≤ (slotP e).c + (2 * 0 - 1) * (slotP e).h
  obtain h | h := hx <;> absl [h, this]

theorem gridCC : GridCC gr_CC := fun i n c d a b r M s t ε h ε0 H h3 _ _ K W => by
  --> ⊢ Est s (gsum (levelOf a) (levelOf b) M (Eval.inner (wordOf ct_let i n) c d (dens (wordOf ct_let i n)))) (gr_CC i n c d a b r M s t) (ub_real t)
  rw [gr_CC, gr_try]; split_ifs with z
  --> z : M = 0  ⊢ Est s … 0 (ub_real t)
  · simp only [Est, gsum, z, Finset.sum_range_zero, mul_zero]; intro; /-> a✝ : 0 < ev_bad  ⊢ 0 ≤ 0 + ub_real t -/ positivity
  --> z : ¬M = 0  ⊢ Est s … (gr_loop 9 0 0 0 i n 0 0 c d a b r 1 M s t) (ub_real t)
  have := H.odd
  --> this : List.length (wordOf ct_let i n) % 2 = 1
  have I : Input 0 0 i n 0 0 1 M := ⟨F, G, by rw [length_wordOf] at this; omega, H.shape, nofun, nofun⟩
  have := @loop_spec ⟨0, 0, 0, i, n, 0, 0, c, d, a, b, r, 1, M, s, t⟩ (fun _ => ε) I
  --> this : (Cols fun x => ε) → ∀ (f a_1 : ℕ), Claim (gr_loop f a_1 p q ptr Run.len ex ey lo hi xa xb plan M0 Mx sg tol)
  simp only [Cols, Claim, rule_zero, endR_zero, inside.eq_unfold, body, if_true] at this
  refine this ⟨fun _ => ε0, fun _ => K, fun _ _ _ k => ?_⟩ 9 0
  --> x✝² : ℕ → ℝ;  x✝ : 0 ≤ x✝¹
  --> k : ∑ k ∈ Finset.range M, (fun x => gr_ruleAt 0 M x 1) k * x✝² k ^ (0 + 1) ≤ x✝¹ ^ (0 + 1)
  --> ⊢ ∑ k ∈ Finset.range M, (fun x => gr_ruleAt 0 M x 1) k * ((fun k => |levelOf b - levelOf a| * ε) k * x✝² k) ≤ ub_real t * x✝¹
  simp only [zero_add, pow_one] at k
  --> k : ∑ x ∈ Finset.range M, gr_ruleAt 0 M x 1 * x✝² x ≤ x✝¹
  grw [← W, ← k, Finset.mul_sum]; /-> ⊢ … ≤ ∑ i ∈ Finset.range M, |levelOf b - levelOf a| * ε * (gr_ruleAt 0 M i 1 * x✝² i) -/ exact Finset.sum_le_sum fun _ _ => (mul_left_comm ..).le

end L.Grid
end
end

section -- L.One.Rule
/-! # The quadrature of one block. -/

set_option autoImplicit false
set_option maxHeartbeats 100000

noncomputable section
namespace L.One
open Numerics Real MeasureTheory Wiener Finset
open scoped ENNReal

class OK : Prop where
  facts : OneNum_facts

def Near (I : ℝ≥0∞) (v e : ℝ) : Prop := I ≠ ⊤ ∧ |I.toReal - v| ≤ e
def rule (k d : ℕ) (g : ℝ → ℝ) : ℝ := ∑ l ∈ range (on_size k d), on_rule k d l 1 * g (on_rule k d l 0)
def panels (k P : ℕ) (a h : ℝ) (g : ℝ → ℝ) : ℝ := h * ∑ i ∈ range P, rule k 0 (fun t => g (a + h * on_at P i t)) / P
def Panel (P : ℕ) (u : ℝ → ℝ) : Prop := ∃ i < P, WBall u (on_at P i 0) (2 / P)
def Valid (t : ℕ) (z : ℝ) : Prop := on_lo t < on_hi t z ∧ ∀ x ∈ Set.Ioo (on_lo t) (on_hi t z), x < on_top t z x

def piece (t : ℕ) (z : ℝ) : ℝ≥0∞ :=
  ∫⁻ x in .Ioo (on_lo t) (on_hi t z), ∫⁻ y in .Ioo x (on_top t z x), .ofReal (on_f z y x)

variable {I J : ℝ≥0∞} {F : ℝ → ℝ≥0∞} {f g : ℝ → ℝ} {a b c s v v' e e' z B L R S : ℝ} {i k d n t P : ℕ}

theorem Near.move (h : Near I v e) (k : e + |v - v'| ≤ e') : Near I v' e' := ⟨h.1, by grw [abs_sub_le _ v, h.2, k]⟩

theorem Near.cast (h : Near I v e) (a : v = v') (k : e ≤ e') : Near I v' e' := ⟨h.1, a ▸ h.2.trans k⟩

theorem Near.add (h : Near I v e) (k : Near J v' e') : Near (I + J) (v + v') (e + e') :=
  ⟨ENNReal.add_ne_top.2 ⟨h.1, k.1⟩, by grw [ENNReal.toReal_add h.1 k.1, add_sub_add_comm, abs_add_le, h.2, k.2]⟩

theorem near_sum {F : ℕ → ℝ≥0∞} {v e : ℕ → ℝ} (h : ∀ i < n, Near (F i) (v i) (e i)) :
    Near (∑ i ∈ range n, F i) (∑ i ∈ range n, v i) (∑ i ∈ range n, e i) := by
  induction n with
  --> h : ∀ i < 0, Near (F i) (v i) (e i)
  --> ⊢ Near (∑ i ∈ range 0, F i) (∑ i ∈ range 0, v i) (∑ i ∈ range 0, e i)
  | zero => simp [Near]
  --> ih : (∀ i < n, Near (F i) (v i) (e i)) → Near (∑ i ∈ range n, F i) (∑ i ∈ range n, v i) (∑ i ∈ range n, e i)
  --> h : ∀ i < n + 1, Near (F i) (v i) (e i)
  --> ⊢ Near (∑ i ∈ range (n + 1), F i) (∑ i ∈ range (n + 1), v i) (∑ i ∈ range (n + 1), e i)
  | succ n ih => rw [Nat.forall_lt_succ_right] at h; /-> h : (∀ m < n, Near (F m) (v m) (e m)) ∧ Near (F n) (v n) (e n) -/ simpa only [sum_range_succ] using (ih h.1).add h.2

theorem near_lintegral (h : ∀ x ∈ Set.Ioo a b, Near (F x) (g x) e) (le : a ≤ b) (hg : Continuous g) :
    Near (∫⁻ x in .Ioo a b, F x) (∫ x in a..b, g x) ((b - a) * e) := by
  have i c : IntegrableOn (fun x => g x + c) (.Ioo a b) := (hg.add_const c).integrableOn_Icc.mono_set Set.Ioo_subset_Icc_self
  have k c : ∫ x in .Ioo a b, g x + c = (∫ x in a..b, g x) + (b - a) * c := by
    rw [← integral_Ioc_eq_integral_Ioo, ← intervalIntegral.integral_of_le le]; /-> ⊢ ∫ (x : ℝ) in a..b, g x + c = (∫ (x : ℝ) in a..b, g x) + (b - a) * c -/ simp [hg.intervalIntegrable]
  have u x hx := sub_le_iff_le_add'.1 (le_of_abs_le (h x hx).2)
  --> u : ∀ x ∈ Set.Ioo a b, (F x).toReal ≤ g x + e
  have p := ae_restrict_of_forall_mem (μ := volume) measurableSet_Ioo fun x hx => ENNReal.toReal_nonneg.trans (u x hx)
  --> p : ∀ᵐ (x : ℝ) ∂volume.restrict (Set.Ioo a b), 0 ≤ g x + e
  have up := (setLIntegral_mono' measurableSet_Ioo fun x hx => (ENNReal.ofReal_toReal (h x hx).1).ge.trans
    (ENNReal.ofReal_le_ofReal (u x hx))).trans (ofReal_integral_eq_lintegral_ofReal (i e) p).ge
  --> up : ∫⁻ (x : ℝ) in Set.Ioo a b, F x ≤ ENNReal.ofReal (∫ (x : ℝ) in Set.Ioo a b, g x + e)
  have fin := ne_top_of_le_ne_top ENNReal.ofReal_ne_top up
  --> fin : ∫⁻ (x : ℝ) in Set.Ioo a b, F x ≠ ∞
  have lo := ENNReal.toReal_mono fin (setLIntegral_mono' measurableSet_Ioo fun x hx =>
    ENNReal.ofReal_le_of_le_toReal (le_sub_iff_add_le'.1 (neg_le_of_abs_le (h x hx).2)))
  --> lo : (∫⁻ (x : ℝ) in Set.Ioo a b, ENNReal.ofReal (g x + -e)).toReal ≤ (∫⁻ (x : ℝ) in Set.Ioo a b, F x).toReal
  replace lo := (integral_eq_lintegral_pos_part_sub_lintegral_neg_part (i _)).trans_le
    ((sub_le_self _ ENNReal.toReal_nonneg).trans lo)
  --> lo : ∫ (a : ℝ) in Set.Ioo a b, g a + -e ≤ (∫⁻ (x : ℝ) in Set.Ioo a b, F x).toReal
  replace up := ENNReal.toReal_le_of_le_ofReal (integral_nonneg_of_ae p) up
  --> up : (∫⁻ (x : ℝ) in Set.Ioo a b, F x).toReal ≤ ∫ (x : ℝ) in Set.Ioo a b, g x + e
  rw [k] at lo up
  --> lo : (∫ (x : ℝ) in a..b, g x) + (b - a) * -e ≤ (∫⁻ (x : ℝ) in Set.Ioo a b, F x).toReal
  --> up : (∫⁻ (x : ℝ) in Set.Ioo a b, F x).toReal ≤ (∫ (x : ℝ) in a..b, g x) + (b - a) * e
  exact ⟨fin, abs_le.2 ⟨by linarith only [lo], by linarith only [up]⟩⟩

theorem pow_eq (k j : ℕ) : on_pow k j = ∑ i ∈ range (2 ^ k), (i - (2 ^ k - 1) / 2 : ℝ) ^ j := by
  induction k generalizing j with rewrite [on_pow.eq_def]
  --> ⊢ (have term := fun l => if 0 = 0 ∨ j < l then 0 else on_pow (0 - 1) l * ((-(2 ^ 0 / 4)) ^ (j - l) + (2 ^ 0 / 4) ^ (j - l)) * ↑(j.choose l); if 0 = 0 then 0 ^ j else ∑ a ∈ range (j / 35 + 1), ∑ b ∈ range 5, ∑ c ∈ range 7, term (7 * (5 * a + b) + c)) = ∑ i ∈ range (2 ^ 0), (↑i - (2 ^ 0 - 1) / 2) ^ j
  | zero => simp
  | succ k ih =>
    --> ih : ∀ (j : ℕ), on_pow k j = ∑ i ∈ range (2 ^ k), (↑i - (2 ^ k - 1) / 2) ^ j
    --> ⊢ (have term := fun l => if k + 1 = 0 ∨ j < l then 0 else on_pow (k + 1 - 1) l * ((-(2 ^ (k + 1) / 4)) ^ (j - l) + (2 ^ (k + 1) / 4) ^ (j - l)) * ↑(j.choose l); if k + 1 = 0 then 0 ^ j else ∑ a ∈ range (j / 35 + 1), ∑ b ∈ range 5, ∑ c ∈ range 7, term (7 * (5 * a + b) + c)) = ∑ i ∈ range (2 ^ (k + 1)), (↑i - (2 ^ (k + 1) - 1) / 2) ^ j
    have blocks (f : ℕ → ℝ) (m n) : ∑ a ∈ range n, ∑ b ∈ range m, f (m * a + b) = ∑ l ∈ range (m * n), f l := by
      induction n with
      --> ⊢ ∑ a ∈ range 0, ∑ b ∈ range m, f (m * a + b) = ∑ l ∈ range (m * 0), f l
      | zero => rfl
      --> ih : ∑ a ∈ range n, ∑ b ∈ range m, f (m * a + b) = ∑ l ∈ range (m * n), f l
      --> ⊢ ∑ a ∈ range (n + 1), ∑ b ∈ range m, f (m * a + b) = ∑ l ∈ range (m * (n + 1)), f l
      | succ n ih => rw [sum_range_succ, ih, Nat.mul_succ, sum_range_add]
    extract_lets f
    --> f : ℕ → ℝ
    --> ⊢ (if k + 1 = 0 then 0 ^ j else ∑ a ∈ range (j / 35 + 1), ∑ b ∈ range 5, ∑ c ∈ range 7, f (7 * (5 * a + b) + c)) = …
    rw [if_neg k.succ_ne_zero, blocks fun i => ∑ c ∈ range 7, f (7 * i + c), blocks, eventually_constant_sum (N := j + 1) (u := f) (fun _ h => if_pos (.inr h)) (by omega),
      sum_congr (f := f) rfl fun _ h => if_neg (by rw [mem_range] at h; /-> h : x✝ < j + 1  ⊢ ¬(k + 1 = 0 ∨ j < x✝) -/ omega)]
    --> ⊢ ∑ x ∈ range (j + 1), on_pow (k + 1 - 1) x * ((-(2 ^ (k + 1) / 4)) ^ (j - x) + (2 ^ (k + 1) / 4) ^ (j - x)) * ↑(j.choose x) = …
    simp only [Nat.add_sub_cancel, ih, sum_mul]
    --> ⊢ ∑ x ∈ range (j + 1), ∑ i ∈ range (2 ^ k), (↑i - (2 ^ k - 1) / 2) ^ x * … * ↑(j.choose x) = …
    rw [sum_comm, Nat.two_pow_succ, sum_range_add, ← sum_add_distrib]
    --> ⊢ ∑ y ∈ range (2 ^ k), ∑ x ∈ range (j + 1), (↑y - (2 ^ k - 1) / 2) ^ x * … * ↑(j.choose x) = ∑ x ∈ range (2 ^ k), ((↑x - (2 ^ (k + 1) - 1) / 2) ^ j + (↑(2 ^ k + x) - (2 ^ (k + 1) - 1) / 2) ^ j)
    refine sum_congr rfl fun i _ => ?_
    --> i : ℕ;  x✝ : i ∈ range (2 ^ k)
    --> ⊢ ∑ x ∈ range (j + 1), (↑i - (2 ^ k - 1) / 2) ^ x * … * ↑(j.choose x) = (↑i - (2 ^ (k + 1) - 1) / 2) ^ j + (↑(2 ^ k + i) - (2 ^ (k + 1) - 1) / 2) ^ j
    simp only [mul_add, add_mul, sum_add_distrib, ← add_pow]
    --> ⊢ (↑i - (2 ^ k - 1) / 2 + -(2 ^ (k + 1) / 4)) ^ j + (↑i - (2 ^ k - 1) / 2 + 2 ^ (k + 1) / 4) ^ j = …
    congr 2 <;> push_cast <;> ring

theorem panel_at (hi : i < P) (h : WMap f) : Panel P fun t => on_at P i (f t) :=
  ⟨i, hi, (h.ball 0 (by positivity)).cast (fun _ _ => by unfold on_at; ring) le_rfl⟩

theorem ball_sub (c : ℝ) (h : WBall f a R) : WBall (fun t => c - f t) (c - a) R := h.neg.const_add c

theorem ball_edge (hf : WBall f a R) (hg : WBall g b S) (h : 0 ≤ on_edgeR a R b S) :
    WBall (fun t => on_edge (f t) (g t)) (on_edge a b) (on_edgeR a R b S) := by
  simp only [on_edgeR, one_div] at h ⊢
  split_ifs at h ⊢ with c
  · have a := ball_sub 1 (hg.mul hg)
    --> hf : WBall f a✝ R;  a : WBall (fun t => 1 - g t * g t) (1 - b * b) (|b| * S + S * (|b| + S))
    --> ⊢ (long)
    exact (((a.mul (((hf.mul hg).add (((hf.mul hf).add a).sqrt c.1)).inv c.2.1)).div_const (by norm_num)).sub_const 1).arcsin c.2.2
  --> h : 0 ≤ -1  ⊢ WBall (fun t => on_edge (f t) (g t)) (on_edge a b) (-1)
  · norm_num at h

theorem ball_all {Z : ℝ → ℝ} (h : on_ok t z R a b S L B = 1) (hZ : WBall Z z R) (hf : WBall f a S) (hg : WBall g b S) :
    let x s := on_lo t + (on_hi t (Z s) - on_lo t) * f s
    WLe (fun s => on_hi t (Z s) - on_lo t) L ∧ WLe (fun s => on_top t (Z s) (x s) - x s) L ∧
      WLe (fun s => on_f (Z s) (x s + (on_top t (Z s) (x s) - x s) * g s) (x s)) B := by
  have trig {f : ℝ → ℝ} {c R} (h : WBall f c R) : WBall (fun t => sin (f t)) (sin c) (on_trig (cos c) (sin c) R) ∧
      WBall (fun t => cos (f t)) (cos c) (on_trig (sin c) (cos c) R) := by
    simp only [on_trig, ← sinh_eq, ← cosh_eq]; /-> ⊢ WBall (fun t => sin (f t)) (sin c) (|cos c| * sinh R + |sin c| * (cosh R - 1)) ∧ WBall (fun t => cos (f t)) (cos c) (|sin c| * sinh R + |cos c| * (cosh R - 1)) -/ exact ⟨h.sin, h.cos⟩
  intro x'
  --> x' : ℝ → ℝ
  --> ⊢ … ∧ WLe (fun s => on_top t (Z s) (x' s) - x' s) L ∧ WLe (fun s => on_f (Z s) (x' s + (on_top t (Z s) (x' s) - x' s) * g s) (x' s)) B
  unfold on_ok at h
  extract_lets c H x X T E l y Y w W q Q C D d U at h
  --> c H x X T E l y Y w W q Q C D d U : ℝ
  --> h : (if 0 ≤ H ∧ 0 ≤ E ∧ Q < q ∧ U < d ∧ |c| + H ≤ L ∧ |l| + (E + X) ≤ L ∧ 4 / 25 * (|cos y| + C) * (|cos x| + D) * (1 / √(q - Q)) * (|log d| + (log d - log (d - U))) ≤ B then 1 else 0) = 1
  obtain ⟨c1, c2, c3, c4, c5, c6, c7⟩ := (ite_ne_right_iff.1 (h.trans_ne one_ne_zero)).1
  --> c1 : 0 ≤ H;  c2 : 0 ≤ E;  c3 : Q < q;  c4 : U < d;  c5 : |c| + H ≤ L;  c6 : |l| + (E + X) ≤ L
  --> c7 : 4 / 25 * (|cos y| + C) * (|cos x| + D) * (1 / √(q - Q)) * (|log d| + (log d - log (d - U))) ≤ B
  have h0 : WBall (fun s => on_hi t (Z s)) (on_hi t z) H := by
    unfold on_hi; unfold H at c1 ⊢; split_ifs at c1 ⊢
    --> h✝ : t = 3;  c1 : 0 ≤ on_edgeR z R (4 / 5) 0
    --> ⊢ WBall (fun s => on_edge (Z s) (4 / 5)) (on_edge z (4 / 5)) (on_edgeR z R (4 / 5) 0)
    exacts [ball_edge hZ (.const _) c1, .const _, .const _]
  have hx : WBall x' x X := ((h0.sub_const _).mul hf).const_add _
  have h1 : WBall (fun s => on_top t (Z s) (x' s)) (on_top t z x) E := by
    unfold on_top; unfold E at c2 ⊢; split_ifs at c2 ⊢
    --> h✝ : t < 2;  c2 : 0 ≤ X  ⊢ WBall (fun s => -x' s) (-x) X
    exacts [hx.neg, ball_edge (hZ.add_const 1) ((ball_sub 1 (trig hx).1).const_mul' (by norm_num)) c2]
  have hy : WBall _ y Y := hx.add ((h1.sub hx).mul hg)
  --> hy : WBall (fun x => x' x + (on_top t (Z x) (x' x) - x' x) * g x) y Y
  have hw : WBall _ w W := ((trig hy).1.add (trig hx).1).const_mul' (by norm_num)
  --> hw : WBall (fun x => 2 / 5 * (sin (x' x + (on_top t (Z x) (x' x) - x' x) * g x) + sin (x' x))) w W
  have hq : WBall _ q Q := (((hZ.add_const 2).mul (hZ.add_const 2)).add_const 1).sub (hw.mul hw)
  --> hq : WBall (fun x => (Z x + 2) * (Z x + 2) + 1 - 2 / 5 * (sin (x' x + (on_top t (Z x) (x' x) - x' x) * g x) + sin (x' x)) * (2 / 5 * (sin (x' x + (on_top t (Z x) (x' x) - x' x) * g x) + sin (x' x)))) q Q
  have hd : WBall _ d U := (((hq.sqrt c3).const_mul' (by norm_num)).sub (trig hy).2).sub (trig hx).2
  --> hd : WBall (fun x => 5 * √((Z x + 2) * (Z x + 2) + 1 - 2 / 5 * (sin (x' x + (on_top t (Z x) (x' x) - x' x) * g x) + sin (x' x)) * (2 / 5 * (sin (x' x + (on_top t (Z x) (x' x) - x' x) * g x) + sin (x' x)))) - cos (x' x + (on_top t (Z x) (x' x) - x' x) * g x) - cos (x' x)) d U
  exact ⟨(h0.sub_const _).wle.mono c5, (h1.sub hx).wle.mono c6,
    (((((WLe.const' (by norm_num)).mul (trig hy).2.wle).mul (trig hx).2.wle).mul (hq.inv_sqrt_le c3)).mul (hd.log c4).wle).mono c7⟩

variable [H : OK]

theorem inside_of_le (h : |s| ≤ 1 / 4) : Inside s := h.trans_lt (by norm_num)

theorem wle_rule {G : ℝ → ℝ → ℝ} (hk : k < 64) (hd : d < 2) (h : ∀ s, |s| ≤ 1 / 4 → WLe (G · s) B) :
    WLe (fun t => rule k d (G t)) (2 * B) := by
  obtain ⟨a, b, -⟩ := H.1.1 k hk d hd
  --> a : ∀ l < on_size k d, |on_rule k d l 0| ≤ 1 / 4
  --> b : ∑ l ∈ range (on_size k d), |on_rule k d l 1| ≤ 2
  refine (WLe.sum fun l hl => (h _ (a l (mem_range.1 hl))).const_mul _).mono ?_
  --> ⊢ ∑ i ∈ range (on_size k d), |on_rule k d i 1| * B ≤ 2 * B
  have := (h 0 (by simp)).nonneg
  --> this : 0 ≤ B
  grw [← sum_mul, b]

theorem near_rule (hk : k < 64) (hd : d < 2) (hg : WLe g B) (hc : 0 < c) (h : ∀ n (a : ℕ → ℝ) e',
    (∀ t I, |t| ≤ 1 / 4 → Near I (g t) e → Near I (∑ j ∈ range n, a j * t ^ j) e') →
      Near I (c * ∑ j ∈ range n, a j * on_mom k d j) (c * e')) : Near I (c * rule k d g) (c * (e + on_eps k * B)) := by
  have m := (H.1.1 k hk d hd).2.2
  --> m : ∀ j < 68, |on_mom k d j - ∑ l ∈ range (on_size k d), on_rule k d l 1 * on_rule k d l 0 ^ j| ≤ on_eps k - 3 * (1 / 4) ^ 68
  have m0 := (abs_nonneg _).trans (m 0 (by simp))
  --> m0 : 0 ≤ on_eps k - 3 * (1 / 4) ^ 68
  generalize 68 = n at m m0
  --> n : ℕ;  m : ∀ j < n, … ≤ on_eps k - 3 * (1 / 4) ^ n;  m0 : 0 ≤ on_eps k - 3 * (1 / 4) ^ n
  have T t (ht : |t| ≤ 1 / 4) := (hg.taylor (X := ℝ) (.const (inside_of_le ht)) ((WLe.const t).mono ht) n).mono
    (mul_le_mul_of_nonneg_right (sub_le_self _ (by positivity)) (by positivity))
  --> T : ∀ (t : ℝ), |t| ≤ 1 / 4 → WLe (fun x => g t - ∑ n ∈ range n, coef g n * t ^ n) (B * (1 / 4) ^ n)
  refine (h n _ _ fun t _ ht h => h.move (add_le_add_right ((T t ht).abs_le inside_zero) _)).move ?_
  --> ⊢ c * (e + B * (1 / 4) ^ n) + |c * ∑ j ∈ range n, coef g j * on_mom k d j - c * rule k d g| ≤ c * (e + on_eps k * B)
  have e1 := (wle_rule hk hd T).abs_le inside_zero
  --> e1 : |rule k d fun s => g s - ∑ n ∈ range n, coef g n * s ^ n| ≤ 2 * (B * (1 / 4) ^ n)
  have e2 := norm_sum_le_of_le (E := ℝ) _ fun j hj => norm_mul_le_of_le (le_refl |coef g j|) (m j (mem_range.1 hj))
  --> e2 : ‖∑ b ∈ range n, coef g b * (on_mom k d b - ∑ l ∈ range (on_size k d), on_rule k d l 1 * on_rule k d l 0 ^ b)‖ ≤ ∑ b ∈ range n, |coef g b| * (on_eps k - 3 * (1 / 4) ^ n)
  grw [← sum_mul, hg.sum_coef_le] at e2
  --> e2 : … ≤ B * (on_eps k - 3 * (1 / 4) ^ n)
  simp only [rule, mul_sub (coef g _), mul_sub (on_rule ..), sum_sub_distrib, mul_sum, mul_left_comm (coef g _)] at e1 e2
  --> e1 : |∑ x ∈ range (on_size k d), on_rule k d x 1 * g (on_rule k d x 0) - ∑ x ∈ range (on_size k d), ∑ i ∈ range n, on_rule k d x 1 * (coef g i * on_rule k d x 0 ^ i)| ≤ 2 * (B * (1 / 4) ^ n)
  --> e2 : ‖∑ x ∈ range n, coef g x * on_mom k d x - ∑ x ∈ range n, ∑ x_1 ∈ range (on_size k d), on_rule k d x_1 1 * (coef g x * on_rule k d x_1 0 ^ x)‖ ≤ B * (on_eps k - 3 * (1 / 4) ^ n)
  rw [sum_comm, abs_sub_comm] at e1
  --> e1 : |∑ y ∈ range n, ∑ x ∈ range (on_size k d), on_rule k d x 1 * (coef g y * on_rule k d x 0 ^ y) - …| ≤ 2 * (B * (1 / 4) ^ n)
  grw [← mul_sub, abs_mul, abs_of_pos hc, rule, (abs_sub_le ..).trans (add_le_add e2 e1)]
  --> ⊢ c * (e + B * (1 / 4) ^ n) + c * (B * (on_eps k - 3 * (1 / 4) ^ n) + 2 * (B * (1 / 4) ^ n)) ≤ c * (e + on_eps k * B)
  exact le_of_eq (by ring)

theorem near_panel (hk : k < 64) (hs : 0 < s) (hg : WLe g B) (h : ∀ t, |t| < 1 / 4 → Near (F (c + s * t)) (g t) e) :
    Near (∫⁻ x in .Ioo (c + s * -(1 / 4)) (c + s * (1 / 4)), F x) (s / 2 * rule k 0 g) (s / 2 * (e + on_eps k * B)) := by
  refine near_rule hk two_pos hg (half_pos hs) fun n a e' T => (near_lintegral (g := fun x => ∑ j ∈ range n, a j * ((x - c) / s) ^ j)
    (e := e') (fun x hx => ?_) (by linarith only [hs]) (by fun_prop)).cast ?_ (le_of_eq (by ring))
  --> n : ℕ;  a : ℕ → ℝ;  e' : ℝ
  --> T : ∀ (t : ℝ) (I : ℝ≥0∞), |t| ≤ 1 / 4 → Near I (g t) e → Near I (∑ j ∈ range n, a j * t ^ j) e'
  --> x : ℝ;  hx : x ∈ Set.Ioo (c + s * -(1 / 4)) (c + s * (1 / 4))
  --> ⊢ Near (F x) (∑ j ∈ range n, a j * ((x - c) / s) ^ j) e'
  · have : |(x - c) / s| < 1 / 4 := by rwa [abs_lt, lt_div_iff₀' hs, div_lt_iff₀' hs, lt_sub_iff_add_lt', sub_lt_iff_lt_add']
    simpa only [mul_div_cancel₀ _ hs.ne', add_sub_cancel] using T _ _ this.le (h _ this)
  --> n : ℕ;  a : ℕ → ℝ;  e' : ℝ
  --> T : ∀ (t : ℝ) (I : ℝ≥0∞), |t| ≤ 1 / 4 → Near I (g t) e → Near I (∑ j ∈ range n, a j * t ^ j) e'
  --> ⊢ ∫ (x : ℝ) in c + s * -(1 / 4)..c + s * (1 / 4), ∑ j ∈ range n, a j * ((x - c) / s) ^ j = s / 2 * ∑ j ∈ range n, a j * on_mom k 0 j
  rw [← intervalIntegral.smul_integral_comp_add_mul, intervalIntegral.integral_finsetSum fun _ _ =>
    Continuous.intervalIntegrable (by fun_prop) ..]
  --> ⊢ s • ∑ i ∈ range n, ∫ (x : ℝ) in -(1 / 4)..1 / 4, a i * ((c + s * x - c) / s) ^ i = …
  simp only [add_sub_cancel_left, mul_div_cancel_left₀ _ hs.ne', intervalIntegral.integral_const_mul, integral_pow, smul_eq_mul, mul_sum]
  --> ⊢ ∑ i ∈ range n, s * (a i * (((1 / 4) ^ (i + 1) - (-(1 / 4)) ^ (i + 1)) / (↑i + 1))) = ∑ i ∈ range n, s / 2 * (a i * on_mom k 0 i)
  exact sum_congr rfl fun _ _ => by rw [on_mom, if_pos rfl]; /-> x✝ : x✝¹ ∈ range n  ⊢ s * (a x✝¹ * (((1 / 4) ^ (x✝¹ + 1) - (-(1 / 4)) ^ (x✝¹ + 1)) / (↑x✝¹ + 1))) = s / 2 * (a x✝¹ * (2 * (((1 / 4) ^ (x✝¹ + 1) - (-(1 / 4)) ^ (x✝¹ + 1)) / (↑x✝¹ + 1)))) -/ ring

theorem near_panels (hk : k < 64) (hP : 0 < P) (lt : a < b) (hL : WLe (fun _ : ℝ => b - a) L)
    (hg : ∀ u, Panel P u → WLe (fun t => g (a + (b - a) * u t)) B)
    (h : ∀ u, Panel P (fun _ => u) → ∀ x ∈ Set.Ioo a b, x = a + (b - a) * u → Near (F x) (g x) e) :
    Near (∫⁻ x in .Ioo a b, F x) (panels k P a (b - a) g) (L * (e + on_eps k * B)) := by
  obtain ⟨s, hs, rfl⟩ := exists_pos_add_of_lt' lt
  --> s : ℝ;  hs : 0 < s;  lt : a < a + s;  hL : WLe (fun x => a + s - a) L
  --> hg : ∀ (u : ℝ → ℝ), Panel P u → WLe (fun t => g (a + (a + s - a) * u t)) B
  --> h : ∀ (u : ℝ), (Panel P fun x => u) → ∀ x ∈ Set.Ioo a (a + s), x = a + (a + s - a) * u → Near (F x) (g x) e
  --> ⊢ Near (∫⁻ (x : ℝ) in Set.Ioo a (a + s), F x) (panels k P a (a + s - a) g) (L * (e + on_eps k * B))
  rw [add_sub_cancel_left] at *
  --> hL : WLe (fun x => s) L;  hg : ∀ (u : ℝ → ℝ), Panel P u → WLe (fun t => g (a + s * u t)) B
  --> h : ∀ (u : ℝ), (Panel P fun x => u) → ∀ x ∈ Set.Ioo a (a + s), x = a + s * u → Near (F x) (g x) e
  --> ⊢ Near (∫⁻ (x : ℝ) in Set.Ioo a (a + s), F x) (panels k P a s g) (L * (e + on_eps k * B))
  have p : (0 : ℝ) < P := mod_cast hP
  have E (n : ℕ) : ∫⁻ x in .Ioo a (a + s / P * n), F x = ∑ i ∈ range n, ∫⁻ x in .Ioo (a + s / P * i) (a + s / P * (i + 1)), F x := by
    simp only [restrict_Ioo_eq_restrict_Ioc]
    --> ⊢ ∫⁻ (x : ℝ) in Set.Ioc a (a + s / ↑P * ↑n), F x = ∑ x ∈ range n, ∫⁻ (x : ℝ) in Set.Ioc (a + s / ↑P * ↑x) (a + s / ↑P * (↑x + 1)), F x
    induction n with
    --> ⊢ ∫⁻ (x : ℝ) in Set.Ioc a (a + s / ↑P * ↑0), F x = ∑ x ∈ range 0, …
    | zero => simp
    | succ n ih =>
      --> ih : ∫⁻ (x : ℝ) in Set.Ioc a (a + s / ↑P * ↑n), F x = ∑ x ∈ range n, ∫⁻ (x : ℝ) in Set.Ioc (a + s / ↑P * ↑x) (a + s / ↑P * (↑x + 1)), F x
      --> ⊢ ∫⁻ (x : ℝ) in Set.Ioc a (a + s / ↑P * ↑(n + 1)), F x = ∑ x ∈ range (n + 1), …
      rw [sum_range_succ, ← ih, ← lintegral_union measurableSet_Ioc (by simp), Nat.cast_succ,
        Set.Ioc_union_Ioc_eq_Ioc (le_add_of_nonneg_right (by positivity)) (by gcongr; /-> ⊢ ↑n ≤ ↑n + 1 -/ simp)]
  have N := E P ▸ near_sum (v := fun i => s * (rule k 0 (fun t => g (a + s * on_at P i t)) / P))
    (e := fun _ => s / P * (e + on_eps k * B)) fun i hi => by
      --> i : ℕ;  hi : i < P
      --> ⊢ Near (∫⁻ (x : ℝ) in Set.Ioo (a + s / ↑P * ↑i) (a + s / ↑P * (↑i + 1)), F x) (s * ((rule k 0 fun t => g (a + s * on_at P i t)) / ↑P)) (s / ↑P * (e + on_eps k * B))
      convert near_panel (F := F) (e := e) (c := a + s * on_at P i 0) (s := 2 * s / P) hk (by positivity) (hg _ (panel_at hi .id))
        fun t ht => ?_ using 1
      --> ⊢ ∫⁻ (x : ℝ) in …, F x = ∫⁻ (x : ℝ) in Set.Ioo (a + s * on_at P i 0 + 2 * s / ↑P * -(1 / 4)) (a + s * on_at P i 0 + 2 * s / ↑P * (1 / 4)), F x
      · congr 3 <;> rw [on_at] <;> ring
      --> ⊢ s * … = 2 * s / ↑P / 2 * rule k 0 fun t => g (a + s * on_at P i t)
      · ring
      --> ⊢ s / ↑P * (e + on_eps k * B) = 2 * s / ↑P / 2 * (e + on_eps k * B)
      · ring
      --> t : ℝ;  ht : |t| < 1 / 4
      --> ⊢ Near (F (a + s * on_at P i 0 + 2 * s / ↑P * t)) (g (a + s * on_at P i t)) e
      rw [show _ + _ * t = a + s * on_at P i t by unfold on_at; /-> ⊢ a + s * ((↑i + 1 / 2 + 2 * 0) / ↑P) + 2 * s / ↑P * t = a + s * ((↑i + 1 / 2 + 2 * t) / ↑P) -/ ring]
      --> ⊢ Near (F (a + s * on_at P i t)) (g (a + s * on_at P i t)) e
      refine h _ (panel_at hi (.const (inside_of_le ht.le))) _ ⟨lt_add_of_pos_right _ (mul_pos hs (div_pos ?_ p)),
        add_lt_add_right (mul_lt_of_lt_one_right hs ((div_lt_one p).2 ?_)) _⟩ rfl
      --> ⊢ 0 < ↑i + 1 / 2 + 2 * t
      all_goals linarith only [(abs_lt.1 ht).1, (abs_lt.1 ht).2, i.cast_nonneg (α := ℝ), show (i + 1 : ℝ) ≤ P from mod_cast hi]
  --> N : Near (∫⁻ (x : ℝ) in Set.Ioo a (a + s / ↑P * ↑P), F x) (∑ i ∈ range P, s * ((rule k 0 fun t => g (a + s * on_at P i t)) / ↑P)) (∑ i ∈ range P, s / ↑P * (e + on_eps k * B))
  rw [sum_const, card_range, nsmul_eq_mul, ← mul_assoc, mul_comm (P : ℝ), div_mul_cancel₀ _ p.ne'] at N
  --> N : Near (∫⁻ (x : ℝ) in Set.Ioo a (a + s), F x) … (s * (e + on_eps k * B))
  exact N.cast (mul_sum ..).symm (mul_le_mul_of_nonneg_right (le_of_abs_le (hL.abs_le inside_zero))
    (nonneg_of_mul_nonneg_right ((abs_nonneg _).trans N.2) hs))

theorem wle_panels {G : ℝ → ℝ → ℝ} (hk : k < 64) (hP : 0 < P) (hg : WLe g L)
    (h : ∀ u, Panel P u → WLe (fun t => G t (f t + g t * u t)) B) : WLe (fun t => panels k P (f t) (g t) (G t)) (L * (2 * B)) :=
  hg.mul <| (WLe.sum fun _ hi => (wle_rule hk two_pos fun _ hs => h _ (panel_at (mem_range.1 hi) (.const (inside_of_le hs)))).div_const
    P.cast_nonneg).mono (by simp [mul_div_cancel₀, hP.ne'])

theorem near_points {F : ℕ → ℝ≥0∞} (hk : k < 64) (hg : WLe g B)
    (h : ∀ i < 2 ^ k, ∀ t : ℝ, Inside t → (2 ^ k - 1) / 2 + on_rad k * t = (i : ℕ) → Near (F i) (g t) e) :
    Near (∑ i ∈ range (2 ^ k), F i) (2 ^ k * rule k 1 g) (2 ^ k * (e + on_eps k * B)) := by
  have p : 0 < on_rad k := by grw [on_rad, ← one_le_pow₀ one_le_two]; /-> ⊢ 0 < 2 * 1 - 1.999 -/ norm_num
  refine near_rule hk one_lt_two hg (by positivity) fun n a e' T =>
    (near_sum (v := fun i => ∑ j ∈ range n, a j * ((i - (2 ^ k - 1) / 2) / on_rad k) ^ j) (e := fun _ => e') fun i hi => ?_).cast ?_ (by simp)
  --> n : ℕ;  a : ℕ → ℝ;  e' : ℝ
  --> T : ∀ (t : ℝ) (I : ℝ≥0∞), |t| ≤ 1 / 4 → Near I (g t) e → Near I (∑ j ∈ range n, a j * t ^ j) e'
  --> i : ℕ;  hi : i < 2 ^ k
  --> ⊢ Near (F i) (∑ j ∈ range n, a j * ((↑i - (2 ^ k - 1) / 2) / on_rad k) ^ j) e'
  · have : |(i - (2 ^ k - 1) / 2) / on_rad k| ≤ 1 / 4 := by
      rw [abs_le, le_div_iff₀ p, div_le_iff₀ p, on_rad]
      --> ⊢ -(1 / 4) * (2 * 2 ^ k - 1.999) ≤ ↑i - (2 ^ k - 1) / 2 ∧ ↑i - (2 ^ k - 1) / 2 ≤ 1 / 4 * (2 * 2 ^ k - 1.999)
      constructor <;> linarith only [i.cast_nonneg (α := ℝ), show (i + 1 : ℝ) ≤ 2 ^ k from mod_cast hi]
    exact T _ _ this (h i hi _ (inside_of_le this) (by rw [mul_div_cancel₀ _ p.ne', add_sub_cancel]))
  --> n : ℕ;  a : ℕ → ℝ;  e' : ℝ
  --> T : ∀ (t : ℝ) (I : ℝ≥0∞), |t| ≤ 1 / 4 → Near I (g t) e → Near I (∑ j ∈ range n, a j * t ^ j) e'
  --> ⊢ ∑ i ∈ range (2 ^ k), ∑ j ∈ range n, a j * ((↑i - (2 ^ k - 1) / 2) / on_rad k) ^ j = 2 ^ k * ∑ j ∈ range n, a j * on_mom k 1 j
  rw [sum_comm, mul_sum]
  --> ⊢ ∑ y ∈ range n, ∑ x ∈ range (2 ^ k), a y * ((↑x - (2 ^ k - 1) / 2) / on_rad k) ^ y = ∑ i ∈ range n, 2 ^ k * (a i * on_mom k 1 i)
  refine sum_congr rfl fun j _ => ?_
  --> j : ℕ;  x✝ : j ∈ range n
  --> ⊢ ∑ x ∈ range (2 ^ k), a j * ((↑x - (2 ^ k - 1) / 2) / on_rad k) ^ j = 2 ^ k * (a j * on_mom k 1 j)
  simp only [div_pow, ← mul_sum, ← sum_div, ← pow_eq, on_mom, one_ne_zero, if_false]; /-> ⊢ a j * (on_pow k j / on_rad k ^ j) = 2 ^ k * (a j * (on_pow k j / on_rad k ^ j / 2 ^ k)) -/ field_simp

theorem f_eq (z y x : ℝ) : ∃ l, 3 / 5 ≤ l ∧ z + 2 ≤ l ∧ on_f z y x = 4 / 25 * cos y * cos x * (1 / l * log (5 * l - cos y - cos x)) := by
  refine ⟨_, le_sqrt_of_sq_le ?_, le_sqrt_of_sq_le ?_, mul_assoc ..⟩ <;>
    linarith only [sq_nonneg (z + 2), sin_sq_le_one y, sin_sq_le_one x, sq_nonneg (sin y - sin x)]

theorem f_nonneg {y x : ℝ} (hx : on_lo t < x) (hy : y ∈ Set.Ioo x (on_top t z x)) : 0 ≤ cos y ∧ 0 ≤ cos x ∧ 0 ≤ on_f z y x := by
  replace hx : -(π / 2) < x := by rw [on_lo] at hx; split_ifs at hx; /-> h✝ : t = 1;  hx : on_mid < x -/ exacts [H.1.2.1.1.trans hx, hx]
  have k : y ≤ π / 2 := hy.2.le.trans (by rw [on_top]; split_ifs; /-> h✝ : t < 2  ⊢ -x ≤ π / 2 -/ exacts [neg_le.1 hx.le, arcsin_le_pi_div_two _])
  have a := cos_nonneg_of_mem_Icc ⟨(hx.trans hy.1).le, k⟩
  --> a : 0 ≤ cos y
  have b := cos_nonneg_of_mem_Icc ⟨hx.le, hy.1.le.trans k⟩
  --> b : 0 ≤ cos x
  obtain ⟨l, h, -, e⟩ := f_eq z y x
  --> l : ℝ;  h : 3 / 5 ≤ l
  --> e : on_f z y x = 4 / 25 * cos y * cos x * (1 / l * log (5 * l - cos y - cos x))
  have := log_nonneg (x := 5 * l - cos y - cos x) (by linarith only [h, cos_le_one y, cos_le_one x])
  --> this : 0 ≤ log (5 * l - cos y - cos x)
  exact ⟨a, b, by rw [e]; /-> ⊢ 0 ≤ 4 / 25 * cos y * cos x * (1 / l * log (5 * l - cos y - cos x)) -/ positivity⟩

theorem near_block (hn : n < 3 + 368) (h : ∀ i < 2 ^ on_k n, Valid (min n 3) (on_start n + (i : ℕ))) :
    Near (∑ i ∈ range (2 ^ on_k n), piece (min n 3) (on_start n + i)) (on_block n)
      (2 ^ on_k n * (7 * on_eps (on_k n) * on_L n ^ 2 * on_B n)) := by
  obtain ⟨hk, hP, ok⟩ := H.1.2.2.1 n hn
  --> hk : on_k n < 64;  hP : 0 < on_P n
  --> ok : ∀ i < on_P n, ∀ j < on_P n, on_ok (min n 3) (on_z n) (on_rad (on_k n)) (on_at (on_P n) i 0) (on_at (on_P n) j 0) (2 / ↑(on_P n)) (on_L n) (on_B n) = 1
  have p : 0 ≤ on_rad (on_k n) := by grw [on_rad, ← one_le_pow₀ one_le_two]; /-> ⊢ 0 ≤ 2 * 1 - 1.999 -/ norm_num
  have W {Z u v} (hZ : WMap Z) (hu : Panel _ u) (hv : Panel _ v) :=
    ball_all (ok _ hu.choose_spec.1 _ hv.choose_spec.1) (hZ.ball _ p) hu.choose_spec.2 hv.choose_spec.2
  have u := panel_at hP .id
  --> u : Panel (on_P n) fun t => on_at (on_P n) 0 t
  have row {Z} (hZ : WMap Z) v (hv : Panel _ v) := wle_panels (G := fun t y => on_f (_ + _ * Z t) y _) hk hP (W hZ hv u).2.1
    fun _ hu => (W hZ hv hu).2.2
  apply Near.cast (near_points (g := fun t => on_piece (on_k n) (on_P n) (min n 3) (on_z n + on_rad (on_k n) * t)) hk
    (wle_panels (G := fun t => on_row _ _ _ (_ + _ * t)) hk hP (W .id u u).1 (row .id)) ?_) rfl ?_
  rotate_left
  --> ⊢ ∀ i < 2 ^ on_k n, ∀ (t : ℝ), Inside t → (2 ^ on_k n - 1) / 2 + on_rad (on_k n) * t = ↑i → Near (piece (min n 3) (on_start n + ↑i)) (on_piece (on_k n) (on_P n) (min n 3) (on_z n + on_rad (on_k n) * t)) ?m.308
  · intro i hi t ht e
    --> i : ℕ;  hi : i < 2 ^ on_k n;  t : ℝ;  ht : Inside t
    --> e : (2 ^ on_k n - 1) / 2 + on_rad (on_k n) * t = ↑i
    replace h := h i hi
    --> h : Valid (min n 3) (on_start n + ↑i)
    rw [← e, ← add_assoc] at h ⊢
    --> h : Valid (min n 3) (on_start n + (2 ^ on_k n - 1) / 2 + on_rad (on_k n) * t)
    --> ⊢ Near (piece (min n 3) (on_start n + (2 ^ on_k n - 1) / 2 + on_rad (on_k n) * t)) … ?m.308
    refine near_panels (g := on_row _ _ _ _) (e := on_L n * (0 + on_eps (on_k n) * on_B n)) hk hP h.1 (W (.const ht) u u).1 (row (.const ht)) ?_
    rintro v hv _ hx rfl
    --> v : ℝ;  hv : Panel (on_P n) fun x => v
    --> hx : on_lo (min n 3) + (on_hi (min n 3) (on_start n + (2 ^ on_k n - 1) / 2 + on_rad (on_k n) * t) - on_lo (min n 3)) * v ∈ Set.Ioo (on_lo (min n 3)) (on_hi (min n 3) (on_start n + (2 ^ on_k n - 1) / 2 + on_rad (on_k n) * t))
    --> ⊢ (long)
    exact near_panels (g := (on_f _ · _)) hk hP (h.2 _ hx) (W (.const ht) hv u).2.1 (fun _ hu => (W (.const ht) hv hu).2.2)
      fun _ _ _ hy _ => by simp [Near, f_nonneg hx.1 hy, on_z]
  --> ⊢ 2 ^ on_k n * (on_L n * (on_L n * (0 + on_eps (on_k n) * on_B n) + on_eps (on_k n) * (on_L n * (2 * on_B n))) + on_eps (on_k n) * (on_L n * (2 * (on_L n * (2 * on_B n))))) ≤ 2 ^ on_k n * …
  · exact le_of_eq (by ring)

end L.One
end
end

section -- L.One.Main
/-! # **T7**: the mean of `log d0`. -/

set_option autoImplicit false
set_option maxHeartbeats 100000

noncomputable section
namespace L.One
open Numerics Real MeasureTheory Set
open scoped ENNReal

def adm (l : Letter) : Set (ℝ × ℝ) := {p | (|p.1| < π / 2 ∧ |p.2| < π / 2) ∧
  ∀ j, l = .quad j → missRes j.toNat p.1 (l.map p.1 p.2) < 0 ∧ missRes j.toNat p.2 (l.map p.1 p.2) < 0}

def mass (z : ℝ) (s : Set (ℝ × ℝ)) : ℝ≥0∞ := ∫⁻ p in s, .ofReal (on_f z p.1 p.2)

variable {l : Letter} {m k y x z N : ℝ} {s s' : Set (ℝ × ℝ)} {σ : ℝ → ℝ} {t n : ℕ}

theorem lintegral_letter (hl : l.isFlight) (hz : l.size ^ 2 = (z + 2) * (z + 2) + 1) :
    .ofReal (π * r) * ∫⁻ x in {x | letOf x = l}, .ofReal (log (5 * d0 x)) ∂mu = mass z (adm l) := by
  have hw : IsWord [l] := ⟨shape_cons.2 ⟨hl, shape_nil⟩, rfl, by rintro (_ | _) _ ⟨⟩; /-> τ✝ : ℤ;  hl : (Letter.turn τ✝).isFlight = true;  hz : (Letter.turn τ✝).size ^ 2 = (z + 2) * (z + 2) + 1  ⊢ -3 ≤ τ✝ ∧ τ✝ ≤ 3 ∧ (τ✝ % 2 = 0 ↔ (nth [Letter.turn τ✝] 0 = Letter.axis ↔ nth [Letter.turn τ✝] (0 + 2) = Letter.axis)) -/ cases hl⟩
  have t0 y x : trk [l] y x 0 = y := hw.1.trk_zero
  have t2 y x : trk [l] y x 2 = x := hw.1.trk_last
  have t1 y x : trk [l] y x 1 = l.map y x := by simpa [t0, t2] using hw.1.isTrack y x 0 one_pos
  convert hw.lintegral_wordAt (g := fun p => .ofReal (log (5 * l.along (l.map p.1 p.2) - cos p.1 - cos p.2)))
    (Continuous.measurable (by fun_prop)).log.ennreal_ofReal using 1
  --> ⊢ … = ENNReal.ofReal (π * r) * ∫⁻ (x : Ray) in {x | wordAt x [l].length = [l]}, ENNReal.ofReal (log (5 * l.along (l.map (varsAt x 0, varsAt x ([l].length + 1)).1 (varsAt x 0, varsAt x ([l].length + 1)).2) - cos (varsAt x 0, varsAt x ([l].length + 1)).1 - cos (varsAt x 0, varsAt x ([l].length + 1)).2)) ∂mu
  · simp only [List.length, wordAt, List.singleton_inj]
    --> ⊢ … = ENNReal.ofReal (π * r) * ∫⁻ (x : Ray) in {x | letOf x = l}, ENNReal.ofReal (log (5 * l.along (l.map (varsAt x 0) (varsAt x (0 + 1 + 1))) - cos (varsAt x 0) - cos (varsAt x (0 + 1 + 1)))) ∂mu
    refine congrArg _ (setLIntegral_congr_fun_ae (measurable_jump (t := {m | (decodeJump m).2 = l}) .of_discrete)
      (ae_abs_snd_lt.mono ?_))
    --> ⊢ ∀ (x : Ray), |x.2| < r → x ∈ {x | letOf x = l} → ENNReal.ofReal (log (5 * d0 x)) = …
    rintro x h rfl
    --> x : Ray;  h : |x.2| < r;  hl : (letOf x).isFlight = true
    --> hz : (letOf x).size ^ 2 = (z + 2) * (z + 2) + 1;  hw : IsWord [letOf x]
    --> t0 : ∀ (y x_1 : ℝ), trk [letOf x] y x_1 0 = y;  t2 : ∀ (y x_1 : ℝ), trk [letOf x] y x_1 2 = x_1
    --> t1 : ∀ (y x_1 : ℝ), trk [letOf x] y x_1 1 = (letOf x).map y x_1
    --> ⊢ ENNReal.ofReal (log (5 * d0 x)) = ENNReal.ofReal (log (5 * (letOf x).along ((letOf x).map (varsAt x 0) (varsAt x (0 + 1 + 1))) - cos (varsAt x 0) - cos (varsAt x (0 + 1 + 1))))
    rw [d0, len_eq_along h, bOf_eq_bb, ← bOf_neg, ← TT_snd, bOf_eq_bb]
    --> ⊢ ENNReal.ofReal (log (5 * ((letOf x).along (uOf x) - bb (phiOf x) - bb (phiOf (TT x))))) = …
    simp only [varsAt, uOf, bb]; congr 2; /-> ⊢ 5 * ((letOf x).along ((letOf x).map (phiOf x) (phiOf (TT x))) - cos (phiOf x) / 5 - cos (phiOf (TT x)) / 5) = 5 * (letOf x).along ((letOf x).map (phiOf x) (phiOf (TT x))) - cos (phiOf x) - cos (phiOf (TT x)) -/ ring
  --> ⊢ mass z (adm l) = ∫⁻ (z : ℝ × ℝ) in {z | Adm [l] (trk [l] z.1 z.2)}, ENNReal.ofReal (jac [l] z.1 z.2) * ENNReal.ofReal (log (5 * l.along (l.map z.1 z.2) - cos z.1 - cos z.2))
  rw [mass]
  --> ⊢ ∫⁻ (p : ℝ × ℝ) in adm l, ENNReal.ofReal (on_f z p.1 p.2) = …
  congr! 2 with p
  --> ⊢ adm l = {z | Adm [l] (trk [l] z.1 z.2)}
  · ext ⟨y, x⟩
    --> y x : ℝ  ⊢ (y, x) ∈ adm l ↔ (y, x) ∈ {z | Adm [l] (trk [l] z.1 z.2)}
    refine .trans (and_congr ?_ ?_) (hw.1.adm_iff_strict rfl (hw.1.isTrack y x)).symm
    --> ⊢ |(y, x).1| < π / 2 ∧ |(y, x).2| < π / 2 ↔ ∀ (k : ℕ), 2 * k ≤ [l].length + 1 → |trk [l] y x (2 * k)| < π / 2
    · simp [show ∀ k, 2 * k ≤ 2 ↔ k = 0 ∨ k = 1 by omega, t0, t2, -mul_le_iff_le_one_right]
    --> ⊢ (∀ (j : ℤ), l = Letter.quad j → missRes j.toNat (y, x).1 (l.map (y, x).1 (y, x).2) < 0 ∧ missRes j.toNat (y, x).2 (l.map (y, x).1 (y, x).2) < 0) ↔ ∀ (k : ℕ) (j : ℤ), nth [l] (2 * k + 1) = Letter.quad j → missRes j.toNat (trk [l] y x (2 * k)) (trk [l] y x (2 * k + 1)) < 0 ∧ missRes (-j).toNat (-trk [l] y x (2 * k)) (-trk [l] y x (2 * k + 1)) < 0
    · rw [← Nat.and_forall_add_one, and_iff_left fun _ _ e => by cases e]
      --> ⊢ … ↔ ∀ (j : ℤ), nth [l] (2 * 0 + 1) = Letter.quad j → missRes j.toNat (trk [l] y x (2 * 0)) (trk [l] y x (2 * 0 + 1)) < 0 ∧ missRes (-j).toNat (-trk [l] y x (2 * 0)) (-trk [l] y x (2 * 0 + 1)) < 0
      exact forall₂_congr fun j e => by rw [t0, t1, e, missRes_other_end rfl]
  --> p : ℝ × ℝ
  --> ⊢ ENNReal.ofReal (on_f z p.1 p.2) = ENNReal.ofReal (jac [l] p.1 p.2) * ENNReal.ofReal (log (5 * l.along (l.map p.1 p.2) - cos p.1 - cos p.2))
  · rw [← ENNReal.ofReal_mul' (log_nonneg ?_)]
    --> ⊢ ENNReal.ofReal (on_f z p.1 p.2) = ENNReal.ofReal (jac [l] p.1 p.2 * log …)
    · rw [on_f, ← hz, ← sq, ← r_eq, ← Letter.along_map hl]
      --> ⊢ ENNReal.ofReal (4 / 25 * cos p.1 * cos p.2 * (1 / l.along (l.map p.1 p.2)) * …) = ENNReal.ofReal (jac [l] p.1 p.2 * log (5 * l.along (l.map p.1 p.2) - cos p.1 - cos p.2))
      simp [jac, Finset.prod_range_succ, dg, ellAt, bAt, t0, t1, t2]; congr 1; /-> ⊢ 4 / 25 * cos p.1 * cos p.2 * (l.along (l.map p.1 p.2))⁻¹ * … = 4 * (cos p.1 * cos p.2 / 5 ^ 2) / l.along (l.map p.1 p.2) * … -/ ring
    --> ⊢ 1 ≤ 5 * l.along (l.map p.1 p.2) - cos p.1 - cos p.2
    · have := Letter.along_map_ge hl p.1 p.2
      --> this : 1 / 5 + 2 * |bb p.1| + 2 * |bb p.2| ≤ l.along (l.map p.1 p.2)
      have b y : cos y ≤ 10 * |bb y| := by linarith only [le_abs_self (bb y), abs_nonneg (bb y), bb.eq_1 y]
      linarith only [this, b p.1, b p.2]

theorem mass_flip (hσ : σ = id ∨ σ = Neg.neg) (h : ∀ y x, (σ x, σ y) ∈ s' ↔ (y, x) ∈ s) : mass z s = mass z s' := by
  have m : MeasurePreserving σ := by rcases hσ with rfl | rfl; /-> h : ∀ (y x : ℝ), (id x, id y) ∈ s' ↔ (y, x) ∈ s  ⊢ MeasurePreserving id volume volume -/ exacts [.id _, Measure.measurePreserving_neg _]
  replace m := (m.prod m).comp Measure.measurePreserving_swap
  --> m : MeasurePreserving (Prod.map σ σ ∘ Prod.swap) (volume.prod volume) (volume.prod volume)
  refine .trans ?_ (m.setLIntegral_comp_preimage_emb (MeasurableEquiv.ofInvolutive _
    (fun _ => by rcases hσ with rfl | rfl <;> simp [Prod.map]) m.1).measurableEmbedding _ _)
  --> ⊢ mass z s = ∫⁻ (a : ℝ × ℝ) in Prod.map σ σ ∘ Prod.swap ⁻¹' s', ENNReal.ofReal (on_f z ((Prod.map σ σ ∘ Prod.swap) a).1 ((Prod.map σ σ ∘ Prod.swap) a).2) ∂volume.prod volume
  refine congrArg₂ _ (congrArg _ (ext fun _ => (h _ _).symm)) (funext fun p => congrArg _ ?_)
  --> p : ℝ × ℝ
  --> ⊢ on_f z p.1 p.2 = on_f z ((Prod.map σ σ ∘ Prod.swap) p).1 ((Prod.map σ σ ∘ Prod.swap) p).2
  rcases hσ with rfl | rfl <;> simp only [on_f, Function.comp, Prod.map, Prod.swap, id, sin_neg, cos_neg] <;> ring_nf

theorem mass_split (m : Measurable σ) : mass z s = mass z (s ∩ {p | p.2 < σ p.1}) + mass z (s ∩ {p | σ p.1 < p.2}) := by
  have : ∀ᵐ p : ℝ × ℝ, p.2 ≠ σ p.1 := (Measure.ae_prod_iff_ae_ae (Measurable.setOf (by fun_prop))).2 (.of_forall fun y => volume.ae_ne (σ y))
  refine (lintegral_inter_add_diff _ _ (Measurable.setOf (by fun_prop))).symm.trans (congrArg _ (setLIntegral_congr ?_))
  --> ⊢ s \ {a | a.2 < σ a.1} =ᵐ[volume] s ∩ {p | σ p.1 < p.2}
  exact this.mono fun _ h => propext (and_congr_right' (not_lt.trans h.symm.le_iff_lt))

theorem mass_half (hσ : σ = id ∨ σ = Neg.neg) (h : ∀ y x, (σ x, σ y) ∈ s ↔ (y, x) ∈ s) :
    mass z s = 2 * mass z (s ∩ {p | p.2 < σ p.1}) := by
  rw [mass_split (σ := σ) (by rcases hσ with rfl | rfl <;> fun_prop), two_mul]
  --> ⊢ mass z (s ∩ {p | p.2 < σ p.1}) + mass z (s ∩ {p | σ p.1 < p.2}) = mass z (s ∩ {p | p.2 < σ p.1}) + mass z (s ∩ {p | p.2 < σ p.1})
  exact congrArg _ (mass_flip hσ fun _ _ => (h _ _).and (by rcases hσ with rfl | rfl <;> simp))

theorem adm_swap : (x, y) ∈ adm l ↔ (y, x) ∈ adm l := by simp only [adm, mem_ofPred, l.map_comm x, and_comm]

theorem adm_flip : (-x, -y) ∈ adm (-l) ↔ (y, x) ∈ adm l := by
  rw [adm_swap]
  --> ⊢ (-y, -x) ∈ adm (-l) ↔ (y, x) ∈ adm l
  cases l <;> simp only [adm, mem_ofPred, Letter.map_neg] <;> simp
  --> k✝ : ℤ
  --> ⊢ |y| < π / 2 → |x| < π / 2 → (missRes (-k✝).toNat (-y) (-(Letter.quad k✝).map y x) < 0 ∧ missRes (-k✝).toNat (-x) (-(Letter.quad k✝).map y x) < 0 ↔ missRes k✝.toNat y ((Letter.quad k✝).map y x) < 0 ∧ missRes k✝.toNat x ((Letter.quad k✝).map y x) < 0)
  rw [← missRes_other_end rfl, ← missRes_other_end (Letter.map_comm ..)]; /-> ⊢ |y| < π / 2 → |x| < π / 2 → (… ∧ missRes k✝.toNat y ((Letter.quad k✝).map y x) < 0 ↔ missRes k✝.toNat y ((Letter.quad k✝).map y x) < 0 ∧ missRes k✝.toNat x ((Letter.quad k✝).map y x) < 0) -/ simp [and_comm]

theorem mass_quarter (h : -l = l) : mass z (adm l) = 2 * (2 * mass z (adm l ∩ {p | p.2 < p.1} ∩ {p | p.2 < -p.1})) :=
  (mass_half (.inl rfl) fun _ _ => adm_swap).trans <| congrArg _ <| mass_half (.inr rfl) fun _ _ =>
    .and (by rw [← @adm_flip l _ _, h, neg_neg, neg_neg]) (by simp)

theorem mass_eq (h : ∀ y x, (y, x) ∈ s ↔ x ∈ Ioo (on_lo t) (on_hi t z) ∧ y ∈ Ioo x (on_top t z x)) : mass z s = piece t z := by
  have : Continuous arcsin := continuous_arcsin
  have : Measurable (on_top t z) := by unfold on_top on_edge; /-> ⊢ Measurable fun x => if t < 2 then -x else arcsin ((1 - 2 / 5 * (1 - sin x) * (2 / 5 * (1 - sin x))) / ((z + 1) * (2 / 5 * (1 - sin x)) + √((z + 1) * (z + 1) + (1 - 2 / 5 * (1 - sin x) * (2 / 5 * (1 - sin x))))) / (2 / 5) - 1) -/ split_ifs <;> fun_prop
  have m : MeasurableSet s := by rw [show s = {p | (_ ∧ _) ∧ _ ∧ _} from ext fun p => h p.1 p.2]; /-> ⊢ MeasurableSet {p | (on_lo t < p.2 ∧ p.2 < on_hi t z) ∧ p.2 < p.1 ∧ p.1 < on_top t z p.2} -/ exact Measurable.setOf (by fun_prop)
  rw [mass, ← lintegral_indicator m, Measure.volume_eq_prod, lintegral_prod_symm' _ (.indicator (by unfold on_f; fun_prop) m), piece]
  --> ⊢ ∫⁻ (y : ℝ), ∫⁻ (x : ℝ), s.indicator (fun p => ENNReal.ofReal (on_f z p.1 p.2)) (x, y) ∂volume ∂volume = ∫⁻ (x : ℝ) in Ioo (on_lo t) (on_hi t z), ∫⁻ (y : ℝ) in Ioo x (on_top t z x), ENNReal.ofReal (on_f z y x)
  simp only [← lintegral_indicator measurableSet_Ioo]
  --> ⊢ … = ∫⁻ (a : ℝ), (Ioo (on_lo t) (on_hi t z)).indicator (fun x => ∫⁻ (a : ℝ), (Ioo x (on_top t z x)).indicator (fun y => ENNReal.ofReal (on_f z y x)) a) a
  refine lintegral_congr fun x => ?_
  --> x : ℝ  ⊢ ∫⁻ (x_1 : ℝ), s.indicator … (x_1, x) ∂volume = … … x
  classical
  simp only [indicator_apply, h, ite_and]; /-> ⊢ ∫⁻ (x_1 : ℝ), if x ∈ Ioo (on_lo t) (on_hi t z) then if x_1 ∈ Ioo x (on_top t z x) then ENNReal.ofReal (on_f z x_1 x) else 0 else 0 ∂volume = if x ∈ Ioo (on_lo t) (on_hi t z) then ∫⁻ (a : ℝ), if a ∈ Ioo x (on_top t z x) then ENNReal.ofReal (on_f z a x) else 0 else 0 -/ split_ifs <;> simp

theorem lt_edge (hm : 0 ≤ m) (hk : k = 2 / 5 * (1 - sin x)) (hy : -(π / 2) ≤ y) :
    y < on_edge m k ↔ y < π / 2 ∧ (2 / 5 * (1 + sin y)) ^ 2 + (m * (2 / 5 * (1 + sin y)) + k) ^ 2 < 1 := by
  rw [on_edge, ← and_iff_right_of_imp (b := y < _) (·.trans_le (arcsin_le_pi_div_two _))]
  --> ⊢ y < π / 2 ∧ y < arcsin ((1 - k * k) / (m * k + √(m * m + (1 - k * k))) / (2 / 5) - 1) ↔ …
  refine and_congr_right fun h => ?_
  --> h : y < π / 2
  --> ⊢ y < arcsin ((1 - k * k) / (m * k + √(m * m + (1 - k * k))) / (2 / 5) - 1) ↔ (2 / 5 * (1 + sin y)) ^ 2 + (m * (2 / 5 * (1 + sin y)) + k) ^ 2 < 1
  have k0 : 0 ≤ k := by linarith only [hk, sin_le_one x]
  have k1 : 0 < 1 - k * k := by rw [hk]; /-> ⊢ 0 < 1 - 2 / 5 * (1 - sin x) * (2 / 5 * (1 - sin x)) -/ linarith only [sin_sq_le_one x, neg_one_le_sin x]
  have q0 : 0 ≤ 2 / 5 * (1 + sin y) := by linarith only [neg_one_le_sin y]
  have e := sq_sqrt (x := m * m + (1 - k * k)) (by positivity)
  --> e : √(m * m + (1 - k * k)) ^ 2 = m * m + (1 - k * k)
  have w0 : 0 < √(m * m + (1 - k * k)) := by positivity
  rw [lt_arcsin_iff_sin_lt' ⟨hy, h⟩, lt_sub_iff_add_lt', lt_div_iff₀' (by norm_num)]
  --> ⊢ 2 / 5 * (1 + sin y) < … ↔ …
  generalize √_ = w, 2 / 5 * (1 + sin y) = q at *
  --> w q : ℝ;  q0 : 0 ≤ q;  e : w ^ 2 = m * m + (1 - k * k);  w0 : 0 < w
  --> ⊢ q < (1 - k * k) / (m * k + w) ↔ q ^ 2 + (m * q + k) ^ 2 < 1
  refine (StrictMonoOn.lt_iff_lt (f := fun q => q ^ 2 + (m * q + k) ^ 2) (s := Ici 0)
    (fun (a : ℝ) (_ : 0 ≤ a) _ _ _ => add_lt_add_of_lt_of_le (by gcongr) (by gcongr)) q0 (mem_Ici.2 (by positivity))).symm.trans ?_
  --> ⊢ q ^ 2 + (m * q + k) ^ 2 < ((1 - k * k) / (m * k + w)) ^ 2 + (m * ((1 - k * k) / (m * k + w)) + k) ^ 2 ↔ q ^ 2 + (m * q + k) ^ 2 < 1
  congr! 1
  --> ⊢ ((1 - k * k) / (m * k + w)) ^ 2 + (m * ((1 - k * k) / (m * k + w)) + k) ^ 2 = 1
  field_simp; /-> ⊢ (1 - k ^ 2) ^ 2 + ((1 - k ^ 2) * m + k * (k * m + w)) ^ 2 = (k * m + w) ^ 2 -/ linear_combination (k * k - 1) * e

theorem adm_quad : (y, x) ∈ adm (.quad (-n)) ∩ {p | p.2 < p.1} ↔ -(π / 2) < x ∧ x < y ∧ y < on_edge n (2 / 5 * (1 - sin x)) := by
  have e := missRes_other_end (k := -n) (φ := y) (φ' := x) rfl
  --> e : missRes (-↑n).toNat x ((Letter.quad (-↑n)).map y x) = missRes (- -↑n).toNat (-y) (-(Letter.quad (-↑n)).map y x)
  have p := (Letter.along_map_pos (l := .quad (-n)) rfl y x).trans_eq (Letter.vec_eq rfl y _).1.symm
  --> p : 0 < ell (Letter.quad (-↑n)).vec (outRay (Letter.quad (-↑n)).par y ((Letter.quad (-↑n)).map y x)).1
  rw [outRay, ell_coe] at p
  --> p : 0 < ↑(Letter.quad (-↑n)).vec.1 * cos (↑(Letter.quad (-↑n)).par * (π / 4) + (Letter.quad (-↑n)).map y x) + ↑(Letter.quad (-↑n)).vec.2 * sin (↑(Letter.quad (-↑n)).par * (π / 4) + (Letter.quad (-↑n)).map y x)
  rw [missRes_neg_eq] at e
  --> e : … = r * (1 - sin y) - cos (π / 4 + (Letter.quad (-↑n)).map y x) + ↑(- -↑n).toNat * sin (π / 4 + (Letter.quad (-↑n)).map y x)
  simp only [adm, missRes, r_eq, Letter.vec, Letter.par, Int.toNat_neg_natCast, neg_neg, Int.toNat_natCast, mem_inter_iff, mem_ofPred,
    Letter.quad.injEq, forall_eq', reduceCtorEq, if_false, Nat.cast_zero, zero_mul, add_zero, zero_add, Int.cast_one, one_mul,
    Int.cast_add, Int.cast_natCast, sub_neg, abs_lt] at e p ⊢
  --> e : 2 / 5 * (1 + sin x) - … = 2 / 5 * (1 - sin y) - cos (π / 4 + (Letter.quad (-↑n)).map y x) + ↑n * sin (π / 4 + (Letter.quad (-↑n)).map y x)
  --> p : 0 < (1 + ↑n) * cos (π / 4 + (Letter.quad (-↑n)).map y x) + sin (π / 4 + (Letter.quad (-↑n)).map y x)
  --> ⊢ (((-(π / 2) < y ∧ y < π / 2) ∧ -(π / 2) < x ∧ x < π / 2) ∧ 2 / 5 * (1 + sin y) < sin (π / 4 + (Letter.quad (-↑n)).map y x) ∧ 2 / 5 * (1 + sin x) < sin (π / 4 + (Letter.quad (-↑n)).map y x)) ∧ x < y ↔ …
  have u := sin_sq_add_cos_sq (π / 4 + (Letter.quad (-n)).map y x)
  --> u : sin (π / 4 + (Letter.quad (-↑n)).map y x) ^ 2 + cos (π / 4 + (Letter.quad (-↑n)).map y x) ^ 2 = 1
  generalize sin (_ + _) = s, cos (_ + _) = c at *
  --> s c : ℝ;  e : 2 / 5 * (1 + sin x) - s = 2 / 5 * (1 - sin y) - c + ↑n * s;  p : 0 < (1 + ↑n) * c + s
  --> u : s ^ 2 + c ^ 2 = 1  ⊢ (… ∧ 2 / 5 * (1 + sin y) < s ∧ 2 / 5 * (1 + sin x) < s) ∧ x < y ↔ …
  have key : 2 / 5 * (1 + sin y) < s ↔ (2 / 5 * (1 + sin y)) ^ 2 + (n * (2 / 5 * (1 + sin y)) + 2 / 5 * (1 - sin x)) ^ 2 < 1 := by
    have q0 : 0 ≤ 2 / 5 * (1 + sin y) := by linarith only [neg_one_le_sin y]
    have k0 : 0 ≤ 2 / 5 * (1 - sin x) := by linarith only [sin_le_one x]
    replace e : c = (n + 1) * s + 2 / 5 * (1 - sin x) - 2 / 5 * (1 + sin y) := by linear_combination e
    generalize 2 / 5 * (1 + sin y) = q, 2 / 5 * (1 - sin x) = k at *
    --> q k : ℝ;  q0 : 0 ≤ q;  k0 : 0 ≤ k;  e : c = (↑n + 1) * s + k - q
    --> ⊢ q < s ↔ q ^ 2 + (↑n * q + k) ^ 2 < 1
    rw [← u]; subst e
    --> p : 0 < (1 + ↑n) * ((↑n + 1) * s + k - q) + s;  u : s ^ 2 + ((↑n + 1) * s + k - q) ^ 2 = 1
    --> ⊢ q < s ↔ q ^ 2 + (↑n * q + k) ^ 2 < s ^ 2 + ((↑n + 1) * s + k - q) ^ 2
    refine ⟨fun h => add_lt_add_of_lt_of_le (by gcongr) (pow_le_pow_left₀ (by positivity) ?_ 2), lt_imp_lt_of_le_imp_le fun h => ?_⟩
    --> h : q < s  ⊢ ↑n * q + k ≤ (↑n + 1) * s + k - q
    · linear_combination (n + 1) * h.le
    --> h : s ≤ q  ⊢ s ^ 2 + ((↑n + 1) * s + k - q) ^ 2 ≤ q ^ 2 + (↑n * q + k) ^ 2
    · linarith only [mul_le_mul_of_nonneg_left h p.le, sq_nonneg (q - s), sq_nonneg ((n + 1) * (q - s))]
  refine ⟨fun ⟨⟨⟨a, b⟩, c⟩, d⟩ => ⟨b.1, d, (lt_edge n.cast_nonneg rfl a.1.le).2 ⟨a.2, key.1 c.1⟩⟩, fun ⟨a, b, c⟩ => ?_⟩
  --> e : 2 / 5 * (1 + sin x) - s = 2 / 5 * (1 - sin y) - c✝ + ↑n * s;  p : 0 < (1 + ↑n) * c✝ + s
  --> u : s ^ 2 + c✝ ^ 2 = 1;  x✝ : -(π / 2) < x ∧ x < y ∧ y < on_edge (↑n) (2 / 5 * (1 - sin x))
  --> a : -(π / 2) < x;  b : x < y;  c : y < on_edge (↑n) (2 / 5 * (1 - sin x))
  --> ⊢ (((-(π / 2) < y ∧ y < π / 2) ∧ -(π / 2) < x ∧ x < π / 2) ∧ 2 / 5 * (1 + sin y) < s ∧ 2 / 5 * (1 + sin x) < s) ∧ x < y
  rw [lt_edge n.cast_nonneg rfl (a.trans b).le, ← key] at c
  --> c : y < π / 2 ∧ 2 / 5 * (1 + sin y) < s
  exact ⟨⟨⟨⟨a.trans b, c.1⟩, a, b.trans c.1⟩, c.2, by linarith only [c.2, sin_lt_sin_of_lt_of_le_pi_div_two a.le c.1.le b]⟩, b⟩

theorem lt_top (h : -(π / 2) < x) : x < on_edge n (4 / 5) ↔ x < on_edge (n + 1) (2 / 5 * (1 - sin x)) := by
  rw [lt_edge (x := -(π / 2)) n.cast_nonneg (by norm_num) h.le, lt_edge (by positivity) rfl h.le]; /-> ⊢ x < π / 2 ∧ (2 / 5 * (1 + sin x)) ^ 2 + (↑n * (2 / 5 * (1 + sin x)) + 4 / 5) ^ 2 < 1 ↔ x < π / 2 ∧ (2 / 5 * (1 + sin x)) ^ 2 + ((↑n + 1) * (2 / 5 * (1 + sin x)) + 2 / 5 * (1 - sin x)) ^ 2 < 1 -/ ring_nf

theorem valid_far : Valid 3 n :=
  ⟨(lt_edge (x := -(π / 2)) n.cast_nonneg (by norm_num) le_rfl).2 (by norm_num [pi_pos]), fun _ h => (lt_top h.1).1 h.2⟩

theorem mass_far : mass n (adm (.quad (-(n + 1 : ℕ)))) = 2 * piece 3 n := by
  refine (mass_half (.inl rfl) fun _ _ => adm_swap).trans (congrArg _ (mass_eq fun y x => adm_quad.trans ?_))
  --> y x : ℝ
  --> ⊢ -(π / 2) < x ∧ x < y ∧ y < on_edge (↑(n + 1)) (2 / 5 * (1 - sin x)) ↔ x ∈ Ioo (on_lo 3) (on_hi 3 ↑n) ∧ y ∈ Ioo x (on_top 3 (↑n) x)
  rw [Nat.cast_succ]
  --> ⊢ -(π / 2) < x ∧ x < y ∧ y < on_edge (↑n + 1) (2 / 5 * (1 - sin x)) ↔ …
  exact ⟨fun ⟨a, b⟩ => ⟨⟨a, (lt_top a).2 (b.1.trans b.2)⟩, b⟩, .imp_left (·.1)⟩

theorem mass_axis : mass (-2) (adm .axis) = 2 * (2 * piece 0 (-2)) := by
  rw [mass_quarter rfl, mass_eq fun y x => ?_]
  --> y x : ℝ
  --> ⊢ (y, x) ∈ adm Letter.axis ∩ {p | p.2 < p.1} ∩ {p | p.2 < -p.1} ↔ x ∈ Ioo (on_lo 0) (on_hi 0 (-2)) ∧ y ∈ Ioo x (on_top 0 (-2) x)
  simp [adm, on_lo, on_hi, on_top, abs_lt]; /-> ⊢ (((-(π / 2) < y ∧ y < π / 2) ∧ -(π / 2) < x ∧ x < π / 2) ∧ x < y) ∧ x < -y ↔ (-(π / 2) < x ∧ x < 0) ∧ x < y ∧ y < -x -/ grind

variable [H : OK]

theorem mass_diag : mass (-1) (adm (.quad (-(0 : ℕ)))) = 2 * (2 * (piece 2 (-1) + piece 1 (-1))) := by
  obtain ⟨m1, m2⟩ := H.1.2.1
  --> m1 : -(π / 2) < on_mid;  m2 : on_mid < 0
  have key y x (a : -(π / 2) < x) (b : x < y) : (x < on_mid → y < on_edge 0 (2 / 5 * (1 - sin x)) → y < -x) ∧
      (on_mid < x → y < -x → y < on_edge 0 (2 / 5 * (1 - sin x))) := by
    have e (h : x < 0) := neg_lt.trans (lt_edge (x := π / 2) (k := 0) (y := -x) zero_le_one (by simp) (by linarith only [h, a]))
    --> e : x < 0 → (-on_edge 1 0 < x ↔ -x < π / 2 ∧ (2 / 5 * (1 + sin (-x))) ^ 2 + (1 * (2 / 5 * (1 + sin (-x))) + 0) ^ 2 < 1)
    have S {a b} (h : -(π / 2) ≤ a) (k : b ≤ π / 2) (le : a ≤ b) : (1 + sin a) ^ 2 ≤ (1 + sin b) ^ 2 := by
      gcongr (1 + ?_) ^ 2; /-> ⊢ 0 ≤ 1 + sin a -/ exacts [by linarith only [neg_one_le_sin a], sin_le_sin_of_le_of_le_pi_div_two h k le]
    rw [lt_edge le_rfl rfl (a.trans b).le, sub_eq_add_neg, ← sin_neg]
    --> ⊢ (x < on_mid → y < π / 2 ∧ (2 / 5 * (1 + sin y)) ^ 2 + (0 * (2 / 5 * (1 + sin y)) + 2 / 5 * (1 + sin (-x))) ^ 2 < 1 → y < -x) ∧ (on_mid < x → y < -x → y < π / 2 ∧ (2 / 5 * (1 + sin y)) ^ 2 + (0 * (2 / 5 * (1 + sin y)) + 2 / 5 * (1 + sin (-x))) ^ 2 < 1)
    refine ⟨fun h k => not_le.1 fun le => h.not_gt ((e (h.trans m2)).2 ⟨neg_lt.1 a, ?_⟩), fun h k => ⟨k.trans (neg_lt.1 a), ?_⟩⟩
    --> h : x < on_mid
    --> k : y < π / 2 ∧ (2 / 5 * (1 + sin y)) ^ 2 + (0 * (2 / 5 * (1 + sin y)) + 2 / 5 * (1 + sin (-x))) ^ 2 < 1
    --> le : -x ≤ y  ⊢ (2 / 5 * (1 + sin (-x))) ^ 2 + (1 * (2 / 5 * (1 + sin (-x))) + 0) ^ 2 < 1
    · linarith only [k.2, S (by linarith only [a, h, m2]) k.1.le le]
    --> h : on_mid < x;  k : y < -x
    --> ⊢ (2 / 5 * (1 + sin y)) ^ 2 + (0 * (2 / 5 * (1 + sin y)) + 2 / 5 * (1 + sin (-x))) ^ 2 < 1
    · linarith only [((e (by linarith only [b, k])).1 h).2, S (a.trans b).le (neg_le.1 a.le) k.le]
  rw [mass_quarter rfl, mass_split (σ := fun _ => on_mid) measurable_const, mass_eq fun y x => ?_, mass_eq fun y x => ?_]
  --> y x : ℝ
  --> ⊢ (y, x) ∈ adm (Letter.quad (-↑0)) ∩ {p | p.2 < p.1} ∩ {p | p.2 < -p.1} ∩ {p | on_mid < p.2} ↔ x ∈ Ioo (on_lo 1) (on_hi 1 (-1)) ∧ y ∈ Ioo x (on_top 1 (-1) x)
  all_goals
    rw [mem_inter_iff, mem_inter_iff, adm_quad]
    specialize key y x
    simp [on_lo, on_hi, on_top]
    generalize on_edge _ _ = e at *; grind

theorem lintegral_eq : .ofReal (π * r) * ∫⁻ x, .ofReal (log (5 * d0 x)) ∂mu =
    4 * (piece 0 (-2) + piece 1 (-1) + piece 2 (-1) + ∑' n : ℕ, piece 3 n) := by
  have m l : MeasurableSet {x | letOf x = l} := measurable_jump (t := {m | (decodeJump m).2 = l}) .of_discrete
  have e : ({x | letOf x = .axis}ᶜ : Set _) =ᵐ[mu] ⋃ k, {x | letOf x = .quad k} := Filter.eventuallyEq_set.2 <|
    ae_abs_snd_lt.mono fun x h => by obtain e | ⟨_, e⟩ := Letter.isFlight_iff.1 (leg_of_ray h).1.1 <;> simp [e]
  --> e : {x | letOf x = Letter.axis}ᶜ =ᵐ[mu] ⋃ k, {x | letOf x = Letter.quad k}
  rw [← lintegral_add_compl _ (m .axis), setLIntegral_congr e, lintegral_iUnion (fun _ => m _)
    ((pairwise_disjoint_fiber letOf).comp_of_injective @Letter.quad.inj), mul_add, ← ENNReal.tsum_mul_left,
    lintegral_letter (z := -2) rfl (by simp), mass_axis,
    tsum_congr fun k => lintegral_letter (z := |(k : ℤ)| - 1) rfl (by rw [Letter.size_quad, sq_sqrt (by positivity)]; push_cast; /-> k : ℤ  ⊢ (1 + |↑k|) ^ 2 + 1 = (|↑k| - 1 + 2) * (|↑k| - 1 + 2) + 1 -/ ring),
    tsum_of_add_one_of_neg_add_one ENNReal.summable ENNReal.summable,
    tsum_congr fun _ => mass_flip (.inr rfl) fun _ _ => adm_flip]
  --> ⊢ 2 * (2 * piece 0 (-2)) + (∑' (b : ℕ), mass (↑|↑b + 1| - 1) (adm (-Letter.quad (↑b + 1))) + mass (↑|0| - 1) (adm (Letter.quad 0)) + ∑' (n : ℕ), mass (↑|(-(↑n + 1))| - 1) (adm (Letter.quad (-(↑n + 1))))) = …
  have a (n : ℕ) : ((|(n + 1 : ℤ)| : ℤ) - 1 : ℝ) = n := by rw [abs_of_pos (by omega)]; /-> ⊢ ↑(↑n + 1) - 1 = ↑n -/ simp
  have b := @mass_far
  --> b : ∀ {n : ℕ}, mass (↑n) (adm (Letter.quad (-↑(n + 1)))) = 2 * piece 3 ↑n
  have c := mass_diag
  --> c : mass (-1) (adm (Letter.quad (-↑0))) = 2 * (2 * (piece 2 (-1) + piece 1 (-1)))
  push_cast [neg_zero] at b c
  --> b : ∀ {n : ℕ}, mass (↑n) (adm (Letter.quad (-(↑n + 1)))) = 2 * piece 3 ↑n
  --> c : mass (-1) (adm (Letter.quad 0)) = 2 * (2 * (piece 2 (-1) + piece 1 (-1)))
  simp only [abs_neg, a, Letter.neg_quad, b, abs_zero, Int.cast_zero, zero_sub, c, ENNReal.tsum_mul_left]; /-> ⊢ 2 * (2 * piece 0 (-2)) + (2 * ∑' (i : ℕ), piece 3 ↑i + 2 * (2 * (piece 2 (-1) + piece 1 (-1))) + 2 * ∑' (i : ℕ), piece 3 ↑i) = 4 * (… + ∑' (i : ℕ), piece 3 ↑i) -/ ring

theorem piece_le (hN : 3 ≤ N) (hz : N ≤ z) : piece 3 z ≤ .ofReal (13 * (log N / N) * (z ^ 2)⁻¹) := by
  have z0 : 0 < z := by linarith only [hN, hz]
  have l0 := log_nonneg (x := N) (by linarith only [hN])
  --> l0 : 0 ≤ log N
  obtain ⟨a, a0, e⟩ : ∃ a > 0, z * a ^ 2 = 4 := ⟨2 / √z, by positivity, by rw [div_pow, sq_sqrt z0.le]; /-> ⊢ z * (2 ^ 2 / z) = 4 -/ field⟩
  have key {y x} (hx : -(π / 2) < x) (hy : y ∈ Ioo x (on_top 3 z x)) : y + π / 2 < a := by
    obtain ⟨h, k⟩ := (lt_edge (by positivity) rfl (hx.trans hy.1).le).1 hy.2
    --> h : y < π / 2
    --> k : (2 / 5 * (1 + sin y)) ^ 2 + ((z + 1) * (2 / 5 * (1 + sin y)) + 2 / 5 * (1 - sin x)) ^ 2 < 1
    replace k := lt_of_abs_lt ((sq_lt_one_iff_abs_lt_one _).1 (lt_of_add_lt_of_nonneg_right k (sq_nonneg _)))
    --> k : (z + 1) * (2 / 5 * (1 + sin y)) + 2 / 5 * (1 - sin x) < 1
    have c := cos_le_one_sub_mul_cos_sq (x := y + π / 2) (abs_le.2 (by constructor <;> linarith only [hx, hy.1, h]))
    --> c : cos (y + π / 2) ≤ 1 - 2 / π ^ 2 * (y + π / 2) ^ 2
    grw [cos_add_pi_div_two, ← show 2 / 4 ^ 2 ≤ 2 / π ^ 2 by gcongr; exact pi_le_four] at c
    --> c : -sin y ≤ 1 - 2 / 4 ^ 2 * (y + π / 2) ^ 2
    refine lt_of_pow_lt_pow_left₀ 2 a0.le (lt_of_mul_lt_mul_left ?_ z0.le)
    --> ⊢ z * (y + π / 2) ^ 2 < z * a ^ 2
    linarith only [e, k, mul_le_mul_of_nonneg_left c z0.le, sin_lt_sin_of_lt_of_le_pi_div_two hx.le h.le hy.1]
  let I := Ioo (-(π / 2)) (a - π / 2)
  have c {y} (h : y ∈ I) : cos y ≤ a := by grw [← sin_add_pi_div_two, sin_le] <;> linarith only [h.1, h.2]
  have sub : {p : ℝ × ℝ | p.2 ∈ Ioo (on_lo 3) (on_hi 3 z) ∧ p.1 ∈ Ioo p.2 (on_top 3 z p.2)} ⊆ I ×ˢ I := fun _ ⟨a, b⟩ =>
    have k := lt_sub_iff_add_lt.2 (key a.1 b); ⟨⟨a.1.trans b.1, k⟩, a.1, b.1.trans k⟩
  refine (mass_eq fun _ _ => by rfl).ge.trans ((setLIntegral_mono measurable_const fun p h => ?_).trans
    ((lintegral_mono_set (f := fun _ => .ofReal (4 / 25 * a * a * (5 * (log N / N)))) sub).trans ?_))
  --> p : ℝ × ℝ;  h : p ∈ {p | p.2 ∈ Ioo (on_lo 3) (on_hi 3 z) ∧ p.1 ∈ Ioo p.2 (on_top 3 z p.2)}
  --> ⊢ ENNReal.ofReal (on_f z p.1 p.2) ≤ ENNReal.ofReal (4 / 25 * a * a * (5 * (log N / N)))
  · obtain ⟨c1, c2, -⟩ := f_nonneg h.1.1 h.2
    --> c1 : 0 ≤ cos p.1;  c2 : 0 ≤ cos p.2
    obtain ⟨l, l1, l2, e⟩ := f_eq z p.1 p.2
    --> l : ℝ;  l1 : 3 / 5 ≤ l;  l2 : z + 2 ≤ l
    --> e : on_f z p.1 p.2 = 4 / 25 * cos p.1 * cos p.2 * (1 / l * log (5 * l - cos p.1 - cos p.2))
    have d : N ≤ 5 * l - cos p.1 - cos p.2 := by linarith only [l1, l2, hz, cos_le_one p.1, cos_le_one p.2]
    have E := exp_one_lt_three.le.trans hN
    --> E : rexp 1 ≤ N
    have k := (div_le_iff₀ (by linarith only [d, hN])).1 (log_div_self_antitoneOn E (E.trans d) d)
    --> k : log (5 * l - cos p.1 - cos p.2) ≤ (fun x => log x / x) N * (5 * l - cos p.1 - cos p.2)
    grw [e, k, sub_le_self _ c2, sub_le_self _ c1, c (sub h).1, c (sub h).2]
    --> ⊢ ENNReal.ofReal (4 / 25 * a * a * (1 / l * ((fun x => log x / x) N * (5 * l)))) ≤ …
    exact (congrArg _ (by field_simp)).le
  --> ⊢ ∫⁻ (x : ℝ × ℝ) in I ×ˢ I, ENNReal.ofReal (4 / 25 * a * a * (5 * (log N / N))) ≤ …
  · simp only [setLIntegral_const, Measure.volume_eq_prod, Measure.prod_prod, I, volume_Ioo, sub_neg_eq_add, sub_add_cancel,
      ← ENNReal.ofReal_mul' (mul_self_nonneg a), ← ENNReal.ofReal_mul' a0.le]
    --> ⊢ ENNReal.ofReal (4 / 25 * a * a * (5 * (log N / N)) * (a * a)) ≤ ENNReal.ofReal (13 * (log N / N) * (z ^ 2)⁻¹)
    grw [eq_div_of_mul_eq (by positivity) e, ← show (64 / 5 : ℝ) ≤ 13 by norm_num]
    --> ⊢ … ≤ ENNReal.ofReal (64 / 5 * (log N / N) * ((4 / a ^ 2) ^ 2)⁻¹)
    exact ENNReal.ofReal_le_ofReal (le_of_eq (by field))

theorem near_tail (h : 3 ≤ (n : ℝ)) : Near (∑' i, piece 3 (i + n : ℕ)) 0 (26 * (log n / n) / n) := by
  suffices ∑' i, piece 3 (i + n : ℕ) ≤ .ofReal (26 * (log n / n) / n) from
    ⟨ne_top_of_le_ne_top ENNReal.ofReal_ne_top this, by simpa using ENNReal.toReal_le_of_le_ofReal (by positivity) this⟩
  refine ENNReal.tsum_le_of_sum_range_le fun k => (Finset.sum_le_sum fun _ _ => piece_le h (by simp)).trans ?_
  --> k : ℕ  ⊢ ∑ i ∈ Finset.range k, ENNReal.ofReal (13 * (log ↑n / ↑n) * (↑(i + n) ^ 2)⁻¹) ≤ …
  have n0 : 1 ≤ n := by norm_cast at h; /-> h : 3 ≤ n -/ omega
  have := sum_Ioo_inv_sq_le (α := ℝ) (n - 1) (k + n)
  --> this : ∑ i ∈ Finset.Ioo (n - 1) (k + n), (↑i ^ 2)⁻¹ ≤ 2 / (↑(n - 1) + 1)
  rw [← Finset.Ico_add_one_left_eq_Ioo, ← Nat.cast_add_one, Nat.sub_add_cancel n0, Finset.sum_Ico_eq_sum_range] at this
  --> this : ∑ k ∈ Finset.range (k + n - n), (↑(n + k) ^ 2)⁻¹ ≤ 2 / ↑n
  simp only [Nat.add_sub_cancel, add_comm n] at this
  --> this : ∑ x ∈ Finset.range k, (↑(x + n) ^ 2)⁻¹ ≤ 2 / ↑n
  rw [← ENNReal.ofReal_sum_of_nonneg fun _ _ => by positivity]
  --> ⊢ ENNReal.ofReal (∑ i ∈ Finset.range k, 13 * (log ↑n / ↑n) * (↑(i + n) ^ 2)⁻¹) ≤ …
  grw [← Finset.mul_sum, this]
  --> ⊢ ENNReal.ofReal (13 * (log ↑n / ↑n) * (2 / ↑n)) ≤ ENNReal.ofReal (26 * (log ↑n / ↑n) / ↑n)
  exact (congrArg _ (by ring)).le

theorem near_blocks (h : n ≤ 368) : ∃ N : ℕ, on_start (3 + n) = N ∧
    Near (piece 0 (-2) + piece 1 (-1) + piece 2 (-1) + ∑ i ∈ .range N, piece 3 i) (∑ b ∈ .range (3 + n), on_block b)
      (∑ b ∈ .range (3 + n), 2 ^ on_k b * (7 * on_eps (on_k b) * on_L b ^ 2 * on_B b)) := by
  have e n : on_start (3 + n) = (∑ j ∈ .range n, 2 ^ on_k (3 + j) : ℕ) := by simp [on_start]
  refine ⟨_, e n, ?_⟩
  --> ⊢ Near (… + ∑ i ∈ Finset.range (∑ j ∈ Finset.range n, 2 ^ on_k (3 + j)), piece 3 ↑i) … …
  convert near_sum fun b hb => near_block (hb.trans_le (add_le_add_right h 3)) fun i hi => ?_ using 1
  --> ⊢ … + … = ∑ i ∈ Finset.range (3 + n), ∑ i_1 ∈ Finset.range (2 ^ on_k i), piece (min i 3) (on_start i + ↑i_1)
  · induction n with
    --> h : 0 ≤ 368
    --> ⊢ … + ∑ i ∈ Finset.range (∑ j ∈ Finset.range 0, 2 ^ on_k (3 + j)), piece 3 ↑i = ∑ i ∈ Finset.range (3 + 0), …
    | zero => simp [Finset.sum_range_succ, on_k, on_start]
    --> ih : n ≤ 368 → piece 0 (-2) + piece 1 (-1) + piece 2 (-1) + ∑ i ∈ Finset.range (∑ j ∈ Finset.range n, 2 ^ on_k (3 + j)), piece 3 ↑i = ∑ i ∈ Finset.range (3 + n), ∑ i_1 ∈ Finset.range (2 ^ on_k i), piece (min i 3) (on_start i + ↑i_1)
    --> h : n + 1 ≤ 368
    --> ⊢ … + ∑ i ∈ Finset.range (∑ j ∈ Finset.range (n + 1), 2 ^ on_k (3 + j)), piece 3 ↑i = ∑ i ∈ Finset.range (3 + (n + 1)), …
    | succ n ih => rw [Finset.sum_range_succ, Finset.sum_range_add, ← add_assoc, ← add_assoc, Finset.sum_range_succ, ih (by omega), e]; /-> ⊢ ∑ i ∈ Finset.range (3 + n), … + ∑ x ∈ Finset.range (2 ^ on_k (3 + n)), piece 3 ↑(∑ x ∈ Finset.range n, 2 ^ on_k (3 + x) + x) = ∑ x ∈ Finset.range (3 + n), ∑ i ∈ Finset.range (2 ^ on_k x), piece (min x 3) (on_start x + ↑i) + ∑ i ∈ Finset.range (2 ^ on_k (3 + n)), piece (min (3 + n) 3) (↑(∑ j ∈ Finset.range n, 2 ^ on_k (3 + j)) + ↑i) -/ simp
  --> b : ℕ;  hb : b < 3 + n;  i : ℕ;  hi : i < 2 ^ on_k b  ⊢ Valid (min b 3) (on_start b + ↑i)
  obtain lt | le := b.lt_or_ge 3
  swap
  --> le : b ≥ 3
  · obtain ⟨b, rfl⟩ := Nat.le.dest le
    --> hb : 3 + b < 3 + n;  hi : i < 2 ^ on_k (3 + b);  le : 3 + b ≥ 3
    --> ⊢ Valid (min (3 + b) 3) (on_start (3 + b) + ↑i)
    rw [min_eq_right le, e, ← Nat.cast_add]; /-> ⊢ Valid 3 ↑(∑ j ∈ Finset.range b, 2 ^ on_k (3 + j) + i) -/ exact valid_far
  --> lt : b < 3
  obtain ⟨m1, m2⟩ := H.1.2.1
  --> m1 : -(π / 2) < on_mid;  m2 : on_mid < 0
  interval_cases b <;> obtain rfl := Nat.lt_one_iff.1 hi
  --> hb : 0 < 3 + n;  lt : 0 < 3;  hi : 0 < 2 ^ on_k 0  ⊢ Valid (min 0 3) (on_start 0 + ↑0)
  · exact ⟨m1.trans m2, fun _ h => lt_neg_self_iff.2 h.2⟩
  --> hb : 1 < 3 + n;  lt : 1 < 3;  hi : 0 < 2 ^ on_k 1  ⊢ Valid (min 1 3) (on_start 1 + ↑0)
  · exact ⟨m2, fun _ h => lt_neg_self_iff.2 h.2⟩
  --> hb : 2 < 3 + n;  lt : 2 < 3;  hi : 0 < 2 ^ on_k 2  ⊢ Valid (min 2 3) (on_start 2 + ↑0)
  refine ⟨m1, fun x h => (lt_edge (by simp [on_start]) rfl h.1.le).2 ⟨(h.2.trans m2).trans pi_div_two_pos, ?_⟩⟩
  --> x : ℝ;  h : x ∈ Ioo (on_lo (min 2 3)) (on_hi (min 2 3) (on_start 2 + ↑0))
  --> ⊢ (2 / 5 * (1 + sin x)) ^ 2 + ((on_start 2 + ↑0 + 1) * (2 / 5 * (1 + sin x)) + 2 / 5 * (1 - sin x)) ^ 2 < 1
  norm_num [on_start]; /-> ⊢ (2 / 5 * (1 + sin x)) ^ 2 + (2 / 5 * (1 - sin x)) ^ 2 < 1 -/ linarith only [sin_sq_le_one x]

omit H in
theorem bound (h : OneNum_facts) : |∫ x, log (d0 x) ∂mu - on_value| ≤ on_err := by
  have H : OK := ⟨h⟩
  obtain ⟨N, e, k⟩ := near_blocks le_rfl
  --> N : ℕ;  e : on_start (3 + 368) = ↑N
  --> k : Near (piece 0 (-2) + piece 1 (-1) + piece 2 (-1) + ∑ i ∈ Finset.range N, piece 3 ↑i) (∑ b ∈ Finset.range (3 + 368), on_block b) (∑ b ∈ Finset.range (3 + 368), 2 ^ on_k b * (7 * on_eps (on_k b) * on_L b ^ 2 * on_B b))
  replace k := (k.add (near_tail (h.2.2.2.1.trans_eq e))).2
  --> k : |(… + ∑ i ∈ Finset.range N, piece 3 ↑i + ∑' (i : ℕ), piece 3 ↑(i + N)).toReal - (∑ b ∈ Finset.range (3 + 368), on_block b + 0)| ≤ ∑ b ∈ Finset.range (3 + 368), … + 26 * (log ↑N / ↑N) / ↑N
  rw [add_assoc, ENNReal.summable.sum_add_tsum_nat_add' (f := (piece 3 ·)), add_zero, ← e] at k
  --> k : |(… + ∑' (i : ℕ), piece 3 ↑i).toReal - …| ≤ … + 26 * (log (on_start (3 + 368)) / on_start (3 + 368)) / on_start (3 + 368)
  have E := congrArg ENNReal.toReal lintegral_eq
  --> E : (ENNReal.ofReal (π * r) * ∫⁻ (x : Ray), ENNReal.ofReal (log (5 * d0 x)) ∂mu).toReal = (4 * (piece 0 (-2) + piece 1 (-1) + piece 2 (-1) + ∑' (n : ℕ), piece 3 ↑n)).toReal
  rw [ENNReal.toReal_ofReal_mul _ _ (mul_pos pi_pos r_pos).le, ENNReal.toReal_mul, ENNReal.toReal_ofNat,
    ← integral_eq_lintegral_of_nonneg_ae (ae_abs_snd_lt.mono fun _ h => log_nonneg (by linarith only [d0_ge h]))
      (measurable_d0.const_mul 5).log.aestronglyMeasurable,
    integral_congr_ae (ae_abs_snd_lt.mono fun _ h => log_mul (by simp) (d0_pos h).ne'),
    integral_add (integrable_const _) integrable_log_d0, integral_const, probReal_univ, one_smul, r_eq, ← inv_mul_eq_iff_eq_mul₀ four_ne_zero] at E
  --> E : 4⁻¹ * (π * (2 / 5) * (log 5 + ∫ (a : Ray), log (d0 a) ∂mu)) = ….toReal
  rw [on_err, on_end, on_value]
  --> ⊢ |∫ (x : Ray), log (d0 x) ∂mu - (10 / π * ∑ b ∈ Finset.range (3 + 368), on_block b - log 5)| ≤ 10 / π * (∑ b ∈ Finset.range (3 + 368), 2 ^ on_k b * (7 * on_eps (on_k b) * on_L b ^ 2 * on_B b) + 26 * (log (on_start (3 + 368)) / on_start (3 + 368)) / on_start (3 + 368))
  generalize 3 + 368 = n at k ⊢
  --> n : ℕ
  --> k : |… - ∑ b ∈ Finset.range n, on_block b| ≤ ∑ b ∈ Finset.range n, … + 26 * (log (on_start n) / on_start n) / on_start n
  --> ⊢ |∫ (x : Ray), log (d0 x) ∂mu - (10 / π * ∑ b ∈ Finset.range n, on_block b - log 5)| ≤ 10 / π * (∑ b ∈ Finset.range n, … + 26 * (log (on_start n) / on_start n) / on_start n)
  grw [← k, ← E]
  --> ⊢ … ≤ 10 / π * |4⁻¹ * (π * (2 / 5) * (log 5 + ∫ (a : Ray), log (d0 a) ∂mu)) - ∑ b ∈ Finset.range n, on_block b|
  rw [← abs_of_nonneg (a := _ * |_|) (by positivity), abs_mul, abs_abs, ← abs_mul]
  --> ⊢ … ≤ |10 / π * (… - ∑ b ∈ Finset.range n, on_block b)|
  exact (congrArg _ (by field)).le

end L.One
end
end

section -- L.Resid.Bound
/-! # Upper bounds that may fail. -/

set_option autoImplicit false
set_option maxHeartbeats 200000

noncomputable section
namespace L.Resid
open Numerics Fx Wiener Chain Encl Finset

variable {D ι : Type} [Dom D] {f g : D → ℝ} {a b c n i : ℕ} {x y : ℝ} {T u : ℕ → ℕ} {s : Finset ℕ}

def Le (f : D → ℝ) (a : ℕ) : Prop := a < rs_bad → WLe f (uv a)

abbrev Up (x : ℝ) := Le fun _ : ℝ => x

theorem bad_eq : rs_bad = 2 ^ 50 := rfl

theorem add_lt (h : ub_add a b < c) : a < c ∧ b < c := by
  have := uv_add a b; have := uv_pos a; have := uv_pos b
  --> this✝¹ : uv a + uv b ≤ uv (ub_add a b);  this✝ : 0 < uv a;  this : 0 < uv b
  simp only [← uv_lt_uv] at h ⊢; /-> h : uv (ub_add a b) < uv c  ⊢ uv a < uv c ∧ uv b < uv c -/ constructor <;> linarith

theorem mul_lt (h : rs_mul a b < rs_bad) : a < rs_bad ∧ b < rs_bad ∧ uv a * uv b ≤ uv (rs_mul a b) := by
  unfold rs_mul at *; split_ifs at * with k
  --> k : max a b < rs_bad;  h : ub_mul a b < rs_bad
  --> ⊢ a < rs_bad ∧ b < rs_bad ∧ uv a * uv b ≤ uv (ub_mul a b)
  exacts [⟨by omega, by omega, uv_mul a b⟩, h.false.elim]

theorem uv_unit : uv (rs_unit a) = 2 ^ (a - 640 : ℤ) := by
  rw [zpow_sub₀ two_ne_zero, zpow_natCast, zpow_ofNat, ← ue_two a, ← ue_two 640, ← ue_sub, uv_eq, rs_unit, ub_one_eq]; norm_num; /-> ⊢ ue (1099469684736 + 65536 * ↑a - 1099511627776) = ue (↑a * 65536 - 41943040) -/ ring_nf

theorem uv_two : uv rs_two = 2 := by rw [show rs_two = rs_unit 641 from rfl, uv_unit]; /-> ⊢ 2 ^ (↑641 - 640) = 2 -/ norm_num

theorem uv_ulps (n : ℕ) : wv n ≤ uv (rs_ulps n) := by grw [rs_ulps, ← uv_mul, ← uv_nat, uv_ulp, mul_one_div]

theorem wv_div_le (a n : ℕ) : wv a / n ≤ wv (a / n + 1) := by grw [Nat.cast_succ, ← (cast_ndiv a n).1, sub_add_cancel, div_right_comm]

theorem inv_lt (h : rs_inv n < rs_bad) : 0 < n ∧ 2 ^ 60 / n ≤ uv (rs_inv n) := by
  unfold rs_inv at *; split_ifs at *
  --> h✝ : n = 0;  h : rs_bad < rs_bad  ⊢ 0 < n ∧ 2 ^ 60 / ↑n ≤ uv rs_bad
  exacts [h.false.elim, ⟨by omega, by grw [← uv_div, ← uv_inv, uv_ulp]; /-> h✝ : ¬n = 0;  h : ub_div (ub_inv n) ub_ulp < rs_bad  ⊢ 2 ^ 60 / ↑n ≤ 1 / ↑n / (1 / 2 ^ 60) -/ simp [inv_mul_eq_div]⟩]

theorem geo_lt (h : rs_geo a < rs_bad) : a < rs_bad ∧ uv a < 1 ∧ (1 - uv a)⁻¹ ≤ uv (rs_geo a) := by
  unfold rs_geo at *; split_ifs at * with k
  swap; /-> k : ¬a < ub_one;  h : rs_bad < rs_bad  ⊢ a < rs_bad ∧ uv a < 1 ∧ (1 - uv a)⁻¹ ≤ uv rs_bad -/ exact h.false.elim
  --> k : a < ub_one;  h : rs_inv (2 ^ 60 - ub_ceil (ub_div a ub_ulp)) < rs_bad
  --> ⊢ a < rs_bad ∧ uv a < 1 ∧ (1 - uv a)⁻¹ ≤ uv (rs_inv (2 ^ 60 - ub_ceil (ub_div a ub_ulp)))
  have e := (uv_div a ub_ulp).trans (uv_ceil _)
  --> e : uv a / uv ub_ulp ≤ ↑(ub_ceil (ub_div a ub_ulp))
  obtain ⟨h, H⟩ := inv_lt h
  --> h : 0 < 2 ^ 60 - ub_ceil (ub_div a ub_ulp)
  --> H : 2 ^ 60 / ↑(2 ^ 60 - ub_ceil (ub_div a ub_ulp)) ≤ uv (rs_inv (2 ^ 60 - ub_ceil (ub_div a ub_ulp)))
  refine ⟨k.trans (by decide), uv_one ▸ uv_lt_uv.2 k, le_trans ((inv_anti₀ (by positivity) ?_).trans_eq (inv_div _ _)) H⟩
  --> ⊢ ↑(2 ^ 60 - ub_ceil (ub_div a ub_ulp)) / 2 ^ 60 ≤ 1 - uv a
  rw [uv_ulp] at e; rw [Nat.cast_sub (by omega)]; push_cast; /-> e : uv a / (1 / 2 ^ 60) ≤ ↑(ub_ceil (ub_div a ub_ulp))  ⊢ (1152921504606846976 - ↑(ub_ceil (ub_div a ub_ulp))) / 2 ^ 60 ≤ 1 - uv a -/ linarith only [e]

theorem uv_fold (e : ∀ k, T k = if k = 0 then 0 else ub_add (T (k - 1)) (u (k - 1))) (n) : ∑ k ∈ range n, uv (u k) ≤ uv (T n) := by
  induction n with
  --> ⊢ ∑ k ∈ range 0, uv (u k) ≤ uv (T 0)
  | zero => simp
  --> ih : ∑ k ∈ range n, uv (u k) ≤ uv (T n)  ⊢ ∑ k ∈ range (n + 1), uv (u k) ≤ uv (T (n + 1))
  | succ n ih => grw [e, if_neg n.succ_ne_zero, ← uv_add, sum_range_succ, ih]; /-> ⊢ uv (T n) + uv (u n) ≤ uv (T (n + 1 - 1)) + uv (u (n + 1 - 1)) -/ rfl

theorem uv_heap (e : ∀ k, T k = if k < n then u k else if n < k ∧ k ≤ 2 * n then ub_add (T (2 * (k - n) - 2)) (T (2 * (k - n) - 1)) else 0) :
    ∑ k ∈ range n, uv (u k) ≤ uv (T (2 * n)) := by
  suffices ∀ i ≤ n, ∑ k ∈ range n, uv (u k) + ∑ k ∈ range (2 * i), uv (T k) ≤ ∑ k ∈ range (n + i + 1), uv (T k) by
    --> this : ∀ i ≤ n, ∑ k ∈ range n, uv (u k) + ∑ k ∈ range (2 * i), uv (T k) ≤ ∑ k ∈ range (n + i + 1), uv (T k)
    have := this n le_rfl; rw [sum_range_succ, ← two_mul] at this; /-> this : ∑ k ∈ range n, uv (u k) + ∑ k ∈ range (2 * n), uv (T k) ≤ ∑ x ∈ range (2 * n), uv (T x) + uv (T (2 * n)) -/ linarith
  intro i h
  --> i : ℕ;  h : i ≤ n
  induction i with
  --> h : 0 ≤ n
  --> ⊢ ∑ k ∈ range n, uv (u k) + ∑ k ∈ range (2 * 0), uv (T k) ≤ ∑ k ∈ range (n + 0 + 1), uv (T k)
  | zero => simp [sum_range_succ, sum_congr rfl fun k h => congrArg uv ((e k).trans (if_pos (mem_range.1 h)))]
  | succ i ih =>
    --> ih : i ≤ n → ∑ k ∈ range n, uv (u k) + ∑ k ∈ range (2 * i), uv (T k) ≤ ∑ k ∈ range (n + i + 1), uv (T k)
    --> h : i + 1 ≤ n
    --> ⊢ ∑ k ∈ range n, uv (u k) + ∑ k ∈ range (2 * (i + 1)), uv (T k) ≤ ∑ k ∈ range (n + (i + 1) + 1), uv (T k)
    grw [sum_range_succ, e, if_neg (by omega), if_pos (by omega), ← uv_add, Nat.add_sub_cancel_left, ← add_assoc n, ← ih (by omega)]
    --> ⊢ … ≤ ∑ k ∈ range n, uv (u k) + ∑ k ∈ range (2 * i), uv (T k) + (uv (T (2 * (i + 1) - 2)) + uv (T (2 * (i + 1) - 1)))
    simp [mul_add, sum_range_succ, add_assoc]

theorem le_fold (e : ∀ k, T k = if k = 0 then 0 else max (T (k - 1)) (u (k - 1))) (h : i < n) : u i ≤ T n := by
  induction h <;> rw [e] <;> clear e <;> simp [*]

theorem lt_of_sum (e : ∑ k ∈ s, uv (u k) ≤ uv a) (h : a < b) (k : i ∈ s) : u i < b :=
  (uv_le_uv.1 ((single_le_sum (fun _ _ => uv_nonneg _) k).trans e)).trans_lt h

namespace Le

theorem of (h : WLe f x) (e : x ≤ uv a) : Le f a := fun _ => h.mono e

theorem const (e : x ≤ uv a) (h : 0 ≤ x := by positivity) : Le (fun _ : D => x) a := of (.const' h) e

theorem self (a) : Le (fun _ : D => uv a) a := const le_rfl

theorem zero : Le (fun _ : D => 0) a := const (uv_nonneg a)

theorem one : Le (fun _ : D => 1) ub_one := const uv_one.ge

theorem two : Le (fun _ : D => 2) rs_two := const uv_two.ge

theorem bad : Le f rs_bad := (·.false.elim)

theorem guard {P : Prop} [Decidable P] (h : P → Le f a) : Le f (if P then a else rs_bad) := by split; /-> h✝ : P  ⊢ Le f a -/ exacts [h ‹_›, bad]

theorem mono (h : Le f a) (e : a ≤ b) : Le f b := fun k => (h (e.trans_lt k)).mono (uv_mono e)

theorem cast (h : Le f a) (e : ∀ z, Inside z → g z = f z := by intros; ring) : Le g a := fun k => (h k).congr e

theorem neg (h : Le f a) : Le (-f ·) a := fun k => (h k).neg

theorem add (h : Le f a) (h' : Le g b) : Le (fun z => f z + g z) (ub_add a b) := fun k => ((h (add_lt k).1).add (h' (add_lt k).2)).mono (uv_add a b)

theorem mul (h : Le f a) (h' : Le g b) : Le (fun z => f z * g z) (rs_mul a b) := fun k => let ⟨a, b, c⟩ := mul_lt k; ((h a).mul (h' b)).mono c

theorem fma {k} (h : Le f a) (h' : Le g b) (H : Le k c) : Le (fun z => f z * g z + k z) (rs_fma a b c) := by rw [rs_fma]; /-> ⊢ Le (fun z => f z * g z + k z) (ub_add (rs_mul a b) c) -/ exact (h.mul h').add H

theorem geo (h : Le f a) : Le (fun z => (1 - f z)⁻¹) (rs_geo a) := fun k => let ⟨a, b, c⟩ := geo_lt k; ((h a).inv_one_sub b).mono c

theorem sum {F : ℕ → D → ℝ} (e : ∑ k ∈ range n, uv (u k) ≤ uv a) (h : ∀ k < n, Le (F k) (u k)) : Le (∑ k ∈ range n, F k ·) a :=
  fun H => (WLe.sum fun k m => h k (mem_range.1 m) (lt_of_sum e H m)).mono e

theorem abs_le (h : Up x a) (k : a < rs_bad) : |x| ≤ uv a := (h k).abs_le inside_zero

theorem le (h : Up x a) (k : a < rs_bad) : x ≤ uv a := le_of_abs_le (h.abs_le k)

protected theorem wn {f} (h : Le f a) : Up (wn f) a := fun k => const (h k).tsum_coef_le (wn_nonneg f) k

theorem slope (h : a < 2 ^ 31 → WLe f (nv a)) : Le f (rs_slope a) := guard fun k => of (h k) (le_trans (by push_cast; linarith) (uv_ulps _))

end Le

structure Ellipse (ρ : ℝ) (a : ℕ) : Prop where
  one : 1 ≤ ρ
  le : ∀ i : ℕ, 1 / 2 / cheb i ρ ≤ ue (-(i * a))

theorem ellipse (h0 : 0 < b) (h : b < a) : Ellipse (a / b) (rs_ellipse a b) := by
  have h1 : (1 : ℝ) ≤ a / b := (one_le_div (by positivity)).2 (mod_cast h.le)
  have h2 : (a / b : ℝ) ≤ 2 ^ a := (div_le_self a.cast_nonneg (mod_cast h0)).trans (mod_cast a.lt_two_pow_self.le)
  rw [rs_ellipse, if_pos ⟨h0, h⟩]
  --> ⊢ Ellipse (↑a / ↑b) (ub_log (↑a / ↑b + √((↑a / ↑b) ^ 2 - 1)) (a + 1) - 2)
  generalize (a / b : ℝ) = ρ at *
  --> ρ : ℝ;  h1 : 1 ≤ ρ;  h2 : ρ ≤ 2 ^ a  ⊢ Ellipse ρ (ub_log (ρ + √(ρ ^ 2 - 1)) (a + 1) - 2)
  have e := Real.sq_sqrt (sub_nonneg.2 (one_le_pow₀ (n := 2) h1))
  --> e : √(ρ ^ 2 - 1) ^ 2 = ρ ^ 2 - 1
  have h3 := Real.sqrt_nonneg (ρ ^ 2 - 1)
  --> h3 : 0 ≤ √(ρ ^ 2 - 1)
  generalize √_ = s at e h3
  --> s : ℝ;  e : s ^ 2 = ρ ^ 2 - 1;  h3 : 0 ≤ s  ⊢ Ellipse ρ (ub_log (ρ + s) (a + 1) - 2)
  have k := (ub_log_spec (x := ρ + s) (n := a + 1) (by linarith) (by rw [pow_succ]; nlinarith)).2
  --> k : ue (↑(ub_log (ρ + s) (a + 1)) - 2) ≤ ρ + s
  generalize ub_log _ _ = n at k
  --> n : ℕ;  k : ue (↑n - 2) ≤ ρ + s  ⊢ Ellipse ρ (n - 2)
  have k0 : 1 ≤ ue (n - 2 : ℕ) := by simpa [ue] using ue_le.2 (n - 2).cast_nonneg
  replace k : ue (n - 2 : ℕ) ≤ ρ + s := (le_total n 2).elim (fun h => by simp [h, ue]; linarith) fun h => by rwa [Nat.cast_sub h]
  refine ⟨h1, fun i => ?_⟩
  --> i : ℕ  ⊢ 1 / 2 / cheb (↑i) ρ ≤ ue (-(↑i * ↑(n - 2)))
  rw [← zero_sub, ue_sub, ← ue_pow, ue, zero_mul, Real.exp_zero]
  --> ⊢ 1 / 2 / cheb (↑i) ρ ≤ 1 / ue ↑(n - 2) ^ i
  generalize ue _ = x at k k0
  --> x : ℝ;  k : x ≤ ρ + s;  k0 : 1 ≤ x  ⊢ 1 / 2 / cheb (↑i) ρ ≤ 1 / x ^ i
  grw [← pow_add_le_cheb (a := x) (by positivity) (by field_simp; nlinarith [show ρ - s ≤ 1 by nlinarith]), ← le_add_of_nonneg_right (a := x ^ i) (by positivity)]
  --> ⊢ 1 / 2 / (x ^ i / 2) ≤ 1 / x ^ i
  exact le_of_eq (by field)

theorem ue_le_uv : uv a * ue (-(i * b)) ≤ uv (a - i * b) := by
  rw [uv_eq, uv_eq, ← ue_add, ue_le]; /-> ⊢ ↑a - 2 ^ 40 + -(↑i * ↑b) ≤ ↑(a - i * b) - 2 ^ 40 -/ linarith [show (a : ℝ) ≤ (a - i * b : ℕ) + i * b from mod_cast le_tsub_add]

theorem Ellipse.weight (h : Ellipse x a) (i : ℕ) : 1 / cheb i x ≤ uv (rs_weight a i) := by
  rw [rs_weight, uv_min, uv_one]
  --> ⊢ 1 / cheb (↑i) x ≤ min 1 (uv (rs_two - i * a))
  exact le_min (div_le_self zero_le_one (one_le_cheb _ h.1)) (by grw [← ue_le_uv, ← h.2, uv_two]; /-> ⊢ 1 / cheb (↑i) x ≤ 2 * (1 / 2 / cheb (↑i) x) -/ exact le_of_eq (by ring))

theorem Ellipse.half (h : Ellipse x a) (i : ℕ) : (if i = 0 then 1 else 1 / 2) / cheb i x ≤ uv (ub_one - i * a) := by
  split; /-> h✝ : i = 0  ⊢ 1 / cheb (↑i) x ≤ uv (ub_one - i * a) -/ exacts [by simp [*], by grw [← ue_le_uv, h.2, uv_one, one_mul]]

theorem Ellipse.up (h : Ellipse x a) (i : ℕ) : Up (1 / cheb i x) (rs_weight a i) := .const (h.weight i) (one_div_pos.2 (cheb_pos _ h.1)).le

set_option allowUnsafeReducibility true in
attribute [irreducible] rs_mul rs_fma rs_geo rs_inv rs_slope rs_weight rs_ellipse rs_unit rs_ulps

end L.Resid
end
end

section -- L.Resid.Lift
/-! # `lift_def name := h with T …`

If `h : a = let x := v; …; b`, this defines opaque constants `x`, with the equations `x_`, and proves `name : a = b`.
The recursive tables `T` are treated in the same way. All take the section variables as parameters. -/

namespace L.Resid
open Lean Meta Elab

/-- `S` has the variables so far, with their constants and the hypotheses that these are equal. `wrap` has the kernel substitute the values. -/
partial def liftGo (ctx : Array Expr) (name : Name) (h : Expr) (tabs : List Name) (S : Array (Expr × Expr × Expr)) (wrap : Expr → MetaM Expr) (e : Expr) : MetaM Unit := do
  let e := e.consumeMData
  let ns ← getCurrNamespace
  let ctxt ← getLCtx
  let look (n : Name) : MetaM (Option Expr) := do
    if let some d := ctxt.findFromUserName? n then return d.value?.getD d.toExpr
    (← [ns ++ n, ns.getPrefix ++ n].findM? hasConst).mapM fun c => return mkAppN (.const c []) (ctx.take ((← getConstInfo c).type.getForallBinderNames.countP (·.hasMacroScopes)))
  let raw (c : Name) : MetaM Expr := return mkAppN (.const c []) ((← (← getConstInfo c).type.getForallBinderNames.mapM look).takeWhile (·.isSome)).reduceOption.toArray
  let cong (t : Expr) : MetaM (Expr × Expr × Expr) := do
    let t ← tabs.foldlM (init := t) fun t c => do
      let some d := ctxt.findFromUserName? c | return t
      let u ← raw c
      return t.replace fun s => if s == u then d.toExpr else none
    let S := S.filter (t.containsFVar ·.1.fvarId!)
    let B ← mkLambdaFVars (S.map (·.1)) t
    let mut (a, b, p) := (B, B, ← mkEqRefl B)
    for (x, c, r) in S do  -- `mkCongr` would copy `B` at every step.
      (a, b, p) := (a.app x, b.app c, mkApp8 (.const ``congr [1, 1]) (← inferType x) (← inferType (a.app x)) a b x c p r)
    return (t, B.beta (S.map (·.2.1)), p)
  let prove (n : Name) (xs : Array Expr) (t p : Expr) : MetaM Unit := do
    addDecl <| .thmDecl {name := ns ++ n, levelParams := [], type := ← mkForallFVars (ctx ++ xs) t, value := ← mkLambdaFVars (ctx ++ xs) p}
  let define (x n : Name) (v : Expr) (k : Expr → Expr → Expr → Expr → MetaM Expr) : MetaM Unit := do
    let t ← inferType v
    let (v, w, p) ← cong v
    let P := Expr.lam `x t (mkApp3 (.const ``Eq [1]) t (.bvar 0) w) .default
    let (c, o) := (mkAppN (.const (ns ++ n) []) ctx, mkAppN (.const (ns ++ n ++ `hidden) []) ctx)
    addDecl <| .opaqueDecl ⟨⟨ns ++ n ++ `hidden, [], ← mkForallFVars ctx (mkApp2 (.const ``Subtype [1]) t P)⟩,
      ← mkLambdaFVars ctx (mkApp4 (.const ``Subtype.mk [1]) t P w (← mkEqRefl w)), false, [ns ++ n ++ `hidden]⟩
    addDecl <| .defnDecl ⟨⟨ns ++ n, [], ← mkForallFVars ctx t⟩, ← mkLambdaFVars ctx (.proj ``Subtype 0 o), .regular 1, .safe, [ns ++ n]⟩
    setIrreducibleAttribute (ns ++ n)
    modifyEnv (addNoncomputable · (ns ++ n))
    let q := mkExpectedPropHint (.proj ``Subtype 1 o) (P.beta #[c])
    withLocalDeclD x t fun x => do withLocalDeclD `_h (← mkEq x c) fun r => do
      let wrap b := do wrap (mkApp2 (← mkLambdaFVars #[x, r] b) v (mkApp6 (.const ``Eq.trans [1]) t v w c p (← mkEqSymm q)))
      liftGo ctx name h tabs (S.push (x, c, r)) wrap (← k x c w q)
  let short (c : Name) := Name.mkSimple c.getString!
  for c in tabs do
    if ctxt.usesUserName c && !(← hasConst (ns ++ (short c).appendAfter "_")) then
      let q := (← raw c).updateFn (.const (← getUnfoldEqnFor? c).get! [])
      let (_, t, p) ← cong (← inferType q)
      prove ((short c).appendAfter "_") #[] t ((← wrap (mkAppN (.const ``Eq.mp [0]) ((← inferType p).getAppArgs.drop 1 ++ #[p]))).app (← wrap q))
  if let some c := tabs.find? fun c => !ctxt.usesUserName c && (if e.isLet then e.letValue! else e).containsConst (tabs.dropWhile (· != c)).contains then
    define c (short c) (← raw c) fun _ x w q => do prove (short c ++ `raw) #[] (← mkEq x w) q; pure e
  else if let .letE n _ v b _ := e then
    define n n v fun x c w q => lambdaTelescope w fun xs w => do
      prove (n.appendAfter "_") xs (← mkEq (mkAppN c xs) w) (← xs.foldlM mkCongrFun q)
      return b.instantiate1 x
  else
    let (v, w, p) ← cong e
    let is := (← inferType h).appFn!.app
    prove name #[] (is w) ((← withLocalDeclD `_h (is v) fun r => do wrap (← mkLambdaFVars #[r] (← mkEqTrans r p))).app h)

elab "lift_def " n:ident " := " h:term " with " tabs:(colGt ident)* : command => Command.runTermElabM fun ctx => do
  let h ← Term.elabTermAndSynthesize h none
  let go := liftGo ctx n.getId h (← tabs.toList.mapM (resolveGlobalConstNoOverload ·.raw)) #[] pure (← inferType h).appArg!
  ((← inferType h.getAppFn).getForallBinderNames.zip h.getAppArgs.toList).foldl (fun k (x, a) => do withLetDecl x (← inferType a) a fun _ => k) go

end L.Resid
end

section -- L.Resid.Code
/-! # The local definitions of `rs_job`. The parameters of each scope form a class. -/

namespace L.Resid
open Numerics rs_job

class Job where (DRAW : Chance.Draw) (RATE LO HI TALLY TRY : ℕ)
class Item where (slot : ℕ)
class Chn where (side cut start width : ℕ)
class Port where (index target box : ℕ)
class Sink where (sink : ℕ)
export Job (DRAW RATE LO HI TALLY TRY)
export Item (slot)
export Chn (side cut start width)
export Port (index target box)
export Sink (sink)

variable [Job]
lift_def job_eq := rs_job.eq_def DRAW RATE LO HI TALLY TRY with MEM CELL

namespace Nd
variable [Sink]
lift_def explicit_eq := explicit_ sink with heavyAt
end Nd

namespace It
variable [Item]
lift_def item_eq := item_ slot with
variable [Chn]
lift_def chain_eq := chain_ side cut start width with
lift_def rest_eq := rest_ with T W Q K B rs_job.F power X
variable [Port]
lift_def output_eq := output_ index target box with C later
end It

end L.Resid
end

section -- L.Resid.Word
/-! # Arithmetic on pairs of words. -/

set_option autoImplicit false
set_option maxHeartbeats 200000

noncomputable section
namespace L.Resid
open Numerics Fx Wiener Finset
set_option exponentiation.threshold 2000

def pz (X x : ℕ) : ℤ := 2 ^ 31 * (fi X / 2) + x % 2 ^ 31

def pv (X x : ℕ) : ℝ := pz X x / 2 ^ 93

def Short (a : ℕ) (x : ℤ) : Prop := a < 2 ^ 64 ∧ (a + 2 ^ 31) % 2 ^ 32 = x + 2 ^ 31

structure Limb (X x : ℕ) (α : ℝ) : Prop where
  le : X ≤ fw_M
  near : |α - pv X x| ≤ 1.6 / 2 ^ 93

structure Dot (S R n : ℕ) (s : ℝ) : Prop where
  near : |2 ^ 93 * s - (2 ^ 37 * (S - rs_bias * n) + R)| ≤ (6 : ℝ) * n
  le : (R : ℝ) ≤ 69 * 2 ^ 31 * n

variable {X x Y y W w Z z A B S R P a b i m n t up : ℕ} {h k : ℤ} {α β s : ℝ}

theorem bias_eq : rs_bias = 72057594105036801 := by rw [rs_bias]

theorem pv_le (h : X ≤ fw_M) (x) : |pv X x| ≤ 1 := by
  have := (rep_fi h).2
  --> this : -2 ^ 63 ≤ fi X ∧ fi X < 2 ^ 63
  have : -2 ^ 93 ≤ pz X x ∧ pz X x ≤ 2 ^ 93 := by unfold pz; /-> ⊢ -2 ^ 93 ≤ 2 ^ 31 * (fi X / 2) + ↑x % 2 ^ 31 ∧ 2 ^ 31 * (fi X / 2) + ↑x % 2 ^ 31 ≤ 2 ^ 93 -/ omega
  rify at this; rw [pv, abs_le]; /-> this : -2 ^ 93 ≤ ↑(pz X x) ∧ ↑(pz X x) ≤ 2 ^ 93  ⊢ -1 ≤ ↑(pz X x) / 2 ^ 93 ∧ ↑(pz X x) / 2 ^ 93 ≤ 1 -/ lin2 [this.1, this.2]

theorem pv_near (X x) : |fi X - 2 ^ 63 * pv X x| ≤ 2 := by
  have : 2 ^ 30 * (fi X - 2) ≤ pz X x ∧ pz X x ≤ 2 ^ 30 * (fi X + 2) := by unfold pz; /-> ⊢ 2 ^ 30 * (fi X - 2) ≤ 2 ^ 31 * (fi X / 2) + ↑x % 2 ^ 31 ∧ 2 ^ 31 * (fi X / 2) + ↑x % 2 ^ 31 ≤ 2 ^ 30 * (fi X + 2) -/ omega
  rify at this; rw [pv, abs_le]; /-> this : 2 ^ 30 * (↑(fi X) - 2) ≤ ↑(pz X x) ∧ ↑(pz X x) ≤ 2 ^ 30 * (↑(fi X) + 2)  ⊢ -2 ≤ ↑(fi X) - 2 ^ 63 * (↑(pz X x) / 2 ^ 93) ∧ ↑(fi X) - 2 ^ 63 * (↑(pz X x) / 2 ^ 93) ≤ 2 -/ lin2 [this.1, this.2]

theorem abs_word (h : X ≤ fw_M) : fw_abs X = (fi X).natAbs := have ⟨r, _⟩ := rep_fi h; r.abs

theorem pv_abs (h : X ≤ fw_M) (x) : |pv X x| ≤ (fw_abs X + 2 : ℕ) / 2 ^ 63 := by
  have := abs_le.1 ((abs_abs_sub_abs_le ..).trans (pv_near X x))
  --> this : -2 ≤ |↑(fi X)| - |2 ^ 63 * pv X x| ∧ |↑(fi X)| - |2 ^ 63 * pv X x| ≤ 2
  norm_num [abs_word h] at this ⊢; /-> this : 9223372036854775808 * |pv X x| ≤ |↑(fi X)| + 2 ∧ |↑(fi X)| ≤ 2 + 9223372036854775808 * |pv X x|  ⊢ |pv X x| ≤ (|↑(fi X)| + 2) / 9223372036854775808 -/ linarith

@[simp] theorem pv_zero : pv 0 0 = 0 := by simp [pv, pz, fi_small]

theorem fi_key (h : a < 2 ^ 64) : fw_key a ≤ fw_M ∧ fi (fw_key a) = a - 2 ^ 63 := by
  have := (Rep.nat a).key.mod_eq; have := fw_M_eq; unfold fi; /-> this✝ : ↑(fw_key a) = (↑a + 2 ^ 63) % 2 ^ 64;  this : fw_M = 18446744073709551615  ⊢ fw_key a ≤ fw_M ∧ (if fw_key a < 2 ^ 63 then ↑(fw_key a) else if fw_key a < 2 ^ 64 then ↑(fw_key a) - 2 ^ 64 else if fw_key a % 2 = 0 then ↑(fw_key a) / 2 else -(↑(fw_key a) / 2)) = ↑a - 2 ^ 63 -/ omega

theorem key_eq (h : a ≤ fw_M) : fw_key a = fi a + 2 ^ 63 := have ⟨r, _⟩ := rep_fi h; r.key.eq

theorem Short.mul (ha : Short a h) (hb : Short b k) : Rep (fw_mul a b) (h * k) := by
  have E {a x} (h : Short a x) := (((Rep.nat a h.1).add (.nat (2 ^ 31))).mod 32).cast (y := x + 2 ^ 31) (by have := h.2; /-> ha : Short a✝ h✝;  x : ℤ;  h : Short a x;  this : (↑a + 2 ^ 31) % 2 ^ 32 = x + 2 ^ 31  ⊢ (↑a + ↑(2 ^ 31)) % 2 ^ 32 = x + 2 ^ 31 -/ omega)
  --> E : ∀ {a : ℕ} {x : ℤ}, Short a x → Fx.Rep (fw_add a (2 ^ 31) % 2 ^ 32) (x + 2 ^ 31)
  have := ha.2; have := hb.2
  --> this✝ : (↑a + 2 ^ 31) % 2 ^ 32 = h + 2 ^ 31;  this : (↑b + 2 ^ 31) % 2 ^ 32 = k + 2 ^ 31
  simp only [fw_mul, fw_m4, fw_m3, fw_m2, fw_m1, Nat.mod_mod]
  --> ⊢ Fx.Rep (fw_sub (fw_sub (fw_mulu (fw_add a (2 ^ 31) % 2 ^ 32) (fw_add b (2 ^ 31) % 2 ^ 32)) (fw_shl (fw_add b (2 ^ 31) % 2 ^ 32) 31)) (fw_shl (fw_sub (fw_add a (2 ^ 31) % 2 ^ 32) (2 ^ 31)) 31)) (h * k)
  exact ((((E ha).mulu (E hb)).sub ((E hb).shl 31)).sub (((E ha).sub (.nat (2 ^ 31))).shl 31)).cast (by push_cast; /-> ⊢ (h + 2147483648) * (k + 2147483648) - (k + 2147483648) * 2147483648 - (h + 2147483648 - 2147483648) * 2147483648 = h * k -/ ring)

theorem pieces (H : X ≤ fw_M) (x) : ∃ h, Short (rs_hi X) h ∧ rs_mid X < 2 ^ 31 ∧ x % 2 ^ 31 < 2 ^ 31 ∧ pz X x = 2 ^ 62 * h + 2 ^ 31 * rs_mid X + (x % 2 ^ 31 : ℕ) :=
  ⟨fi X / 2 ^ 32, by have a := rep_fi H; have b := a.1.sar 32; unfold Fx.Rep at a b; unfold Short pz rs_hi rs_mid; /-> a : ↑X = fi X % 2 ^ 64 ∧ -2 ^ 63 ≤ fi X ∧ fi X < 2 ^ 63;  b : ↑(fw_sar X 32) = fi X / 2 ^ 32 % 2 ^ 64  ⊢ (fw_sar X 32 < 2 ^ 64 ∧ (↑(fw_sar X 32) + 2 ^ 31) % 2 ^ 32 = fi X / 2 ^ 32 + 2 ^ 31) ∧ X % 2 ^ 32 / 2 < 2 ^ 31 ∧ x % 2 ^ 31 < 2 ^ 31 ∧ 2 ^ 31 * (fi X / 2) + ↑x % 2 ^ 31 = 2 ^ 62 * (fi X / 2 ^ 32) + 2 ^ 31 * ↑(X % 2 ^ 32 / 2) + ↑(x % 2 ^ 31) -/ omega⟩

theorem raw_spec (hX : X ≤ fw_M) (hY : Y ≤ fw_M) (x y) : letI e := pz X x * pz Y y - 2 ^ 93 * (2 ^ 31 * (rs_raw X Y - 64 * rs_bias) + rs_low X x Y y)
    0 ≤ e ∧ e ≤ 2 ^ 95 ∧ rs_low X x Y y ≤ 6 * 2 ^ 31 := by
  obtain ⟨h, a1, a2, a3, a4⟩ := pieces hX x
  --> h : ℤ;  a1 : Short (rs_hi X) h;  a2 : rs_mid X < 2 ^ 31;  a3 : x % 2 ^ 31 < 2 ^ 31
  --> a4 : pz X x = 2 ^ 62 * h + 2 ^ 31 * ↑(rs_mid X) + ↑(x % 2 ^ 31)
  obtain ⟨k, b1, b2, b3, b4⟩ := pieces hY y
  --> k : ℤ;  b1 : Short (rs_hi Y) k;  b2 : rs_mid Y < 2 ^ 31;  b3 : y % 2 ^ 31 < 2 ^ 31
  --> b4 : pz Y y = 2 ^ 62 * k + 2 ^ 31 * ↑(rs_mid Y) + ↑(y % 2 ^ 31)
  have : -2 ^ 31 ≤ h ∧ h < 2 ^ 31 ∧ -2 ^ 31 ≤ k ∧ k < 2 ^ 31 := by have := a1.2; have := b1.2; /-> this✝ : (↑(rs_hi X) + 2 ^ 31) % 2 ^ 32 = h + 2 ^ 31;  this : (↑(rs_hi Y) + 2 ^ 31) % 2 ^ 32 = k + 2 ^ 31 -/ omega
  have C {b d : ℕ} (hb : b < 2 ^ 31) (hd : d < 2 ^ 31) : ∃ c, Rep (rs_cross X b Y d) c ∧ c = h * d + k * b + 2 ^ 63 ∧ 0 ≤ c ∧ c < 2 ^ 64 :=
    ⟨_, ((a1.mul ⟨by omega, by omega⟩).add (b1.mul ⟨by omega, by omega⟩)).key, rfl, by
      --> b d : ℕ;  hb : b < 2 ^ 31;  hd : d < 2 ^ 31
      --> ⊢ 0 ≤ h * ↑d + k * ↑b + 2 ^ 63 ∧ h * ↑d + k * ↑b + 2 ^ 63 < 2 ^ 64
      have := mul_bd h d (2 ^ 31) (2 ^ 31 - 1); have := mul_bd k b (2 ^ 31) (2 ^ 31 - 1); /-> this✝ : -(2 ^ 31 * (2 ^ 31 - 1)) ≤ h * ↑d ∧ h * ↑d ≤ 2 ^ 31 * (2 ^ 31 - 1);  this : -(2 ^ 31 * (2 ^ 31 - 1)) ≤ k * ↑b ∧ k * ↑b ≤ 2 ^ 31 * (2 ^ 31 - 1) -/ omega⟩
  have B {b d : ℕ} (hb : b < 2 ^ 31) (hd : d < 2 ^ 31) : 0 ≤ (b * d : ℤ) ∧ (b * d : ℤ) ≤ 2 ^ 31 * 2 ^ 31 := ⟨mod_cast Nat.zero_le _, by gcongr <;> omega⟩
  rw [a4, b4, rs_raw, rs_low, bias_eq]
  generalize rs_mid X = m, rs_mid Y = n, x % 2 ^ 31 = x, y % 2 ^ 31 = y at a2 a3 b2 b3
  --> a4 : pz X x✝ = 2 ^ 62 * h + 2 ^ 31 * ↑(rs_mid X) + ↑(x✝ % 2 ^ 31)
  --> b4 : pz Y y✝ = 2 ^ 62 * k + 2 ^ 31 * ↑(rs_mid Y) + ↑(y✝ % 2 ^ 31);  m n : ℕ;  a2 : m < 2 ^ 31
  --> a3 : x < 2 ^ 31;  b2 : n < 2 ^ 31;  b3 : y < 2 ^ 31  ⊢ (long)
  obtain ⟨c, c1, c2, c3⟩ := C a2 b2
  --> c : ℤ;  c1 : Fx.Rep (rs_cross X m Y n) c;  c2 : c = h * ↑n + k * ↑m + 2 ^ 63;  c3 : 0 ≤ c ∧ c < 2 ^ 64
  --> ⊢ (long)
  obtain ⟨d, d1, d2, d3⟩ := C a3 b3
  --> d : ℤ;  d1 : Fx.Rep (rs_cross X x Y y) d;  d2 : d = h * ↑y + k * ↑x + 2 ^ 63;  d3 : 0 ≤ d ∧ d < 2 ^ 64
  --> ⊢ (long)
  clear a4 b4
  have e0 := mul_bd h k (2 ^ 31) (2 ^ 31); have e1 := B a2 b2; have e2 := B a2 b3; have e3 := B a3 b2; have e4 := B a3 b3
  --> e0 : -(2 ^ 31 * 2 ^ 31) ≤ h * k ∧ h * k ≤ 2 ^ 31 * 2 ^ 31
  --> e1 : 0 ≤ ↑m * ↑n ∧ ↑m * ↑n ≤ 2 ^ 31 * 2 ^ 31;  e2 : 0 ≤ ↑m * ↑y ∧ ↑m * ↑y ≤ 2 ^ 31 * 2 ^ 31
  --> e3 : 0 ≤ ↑x * ↑n ∧ ↑x * ↑n ≤ 2 ^ 31 * 2 ^ 31;  e4 : 0 ≤ ↑x * ↑y ∧ ↑x * ↑y ≤ 2 ^ 31 * 2 ^ 31  ⊢ (long)
  obtain ⟨p, p1, p2⟩ := ((Rep.nat m).mulu (.nat n)).ediv 31
  --> p : ℤ;  p1 : Fx.Rep (fw_mulu m n / 2 ^ 31) p
  --> p2 : 0 ≤ p ∧ p * 2 ^ 31 ≤ ↑m * ↑n ∧ ↑m * ↑n < (p + 1) * 2 ^ 31  ⊢ (long)
  obtain ⟨q, q1, q2⟩ := d1.ediv 31
  --> q : ℤ;  q1 : Fx.Rep (rs_cross X x Y y / 2 ^ 31) q;  q2 : 0 ≤ q ∧ q * 2 ^ 31 ≤ d ∧ d < (q + 1) * 2 ^ 31
  --> ⊢ (long)
  rw [(((a1.mul b1).add (c1.div 31)).add (.nat 4611686018427387966)).eq, ← Int.ofNat_le, (((c1.mod 31).add p1).add q1).eq]
  --> ⊢ 0 ≤ (2 ^ 62 * h + 2 ^ 31 * ↑m + ↑x) * (2 ^ 62 * k + 2 ^ 31 * ↑n + ↑y) - 2 ^ 93 * (2 ^ 31 * (h * k + c / 2 ^ 31 + ↑4611686018427387966 - 64 * ↑72057594105036801) + (c % 2 ^ 31 + p + q)) ∧ (2 ^ 62 * h + 2 ^ 31 * ↑m + ↑x) * (2 ^ 62 * k + 2 ^ 31 * ↑n + ↑y) - 2 ^ 93 * (2 ^ 31 * (h * k + c / 2 ^ 31 + ↑4611686018427387966 - 64 * ↑72057594105036801) + (c % 2 ^ 31 + p + q)) ≤ 2 ^ 95 ∧ c % 2 ^ 31 + p + q ≤ ↑(6 * 2 ^ 31)
  have : 2 ^ 31 * (c / 2 ^ 31) + c % 2 ^ 31 = c ∧ c % 2 ^ 31 < 2 ^ 31 := by omega
  push_cast at this ⊢
  --> this : 2147483648 * (c / 2147483648) + c % 2147483648 = c ∧ c % 2147483648 < 2147483648  ⊢ (long)
  and_intros <;> linarith

theorem Limb.self (h : X ≤ fw_M) : Limb X x (pv X x) := ⟨h, by norm_num⟩

theorem Limb.raw (h : Limb Y y α) (hX : X ≤ fw_M) (x) : letI e := 2 ^ 93 * (pv X x * α) - (2 ^ 31 * (rs_raw X Y - 64 * rs_bias) + rs_low X x Y y);
    -1.6 ≤ e ∧ e ≤ 5.6 ∧ 0 ≤ (rs_low X x Y y : ℝ) ∧ (rs_low X x Y y : ℝ) ≤ 6 * 2 ^ 31 := by
  have a := raw_spec hX h.1 x y
  --> a : 0 ≤ pz X x * pz Y y - 2 ^ 93 * (2 ^ 31 * (↑(rs_raw X Y) - 64 * ↑rs_bias) + ↑(rs_low X x Y y)) ∧ pz X x * pz Y y - 2 ^ 93 * (2 ^ 31 * (↑(rs_raw X Y) - 64 * ↑rs_bias) + ↑(rs_low X x Y y)) ≤ 2 ^ 95 ∧ rs_low X x Y y ≤ 6 * 2 ^ 31
  have b : |pv X x * (α - pv Y y)| ≤ 1.6 / 2 ^ 93 := by grw [abs_mul, pv_le hX, h.2, one_mul]
  simp only [abs_le, pv] at b ⊢; rify at a
  --> b : -(1.6 / 2 ^ 93) ≤ ↑(pz X x) / 2 ^ 93 * (α - ↑(pz Y y) / 2 ^ 93) ∧ ↑(pz X x) / 2 ^ 93 * (α - ↑(pz Y y) / 2 ^ 93) ≤ 1.6 / 2 ^ 93
  --> a : 0 ≤ ↑(pz X x) * ↑(pz Y y) - … ∧ ↑(pz X x) * ↑(pz Y y) - … ≤ 2 ^ 95 ∧ ↑(rs_low X x Y y) ≤ 6 * 2 ^ 31
  --> ⊢ -1.6 ≤ 2 ^ 93 * (↑(pz X x) / 2 ^ 93 * α) - … ∧ 2 ^ 93 * (↑(pz X x) / 2 ^ 93 * α) - … ≤ 5.6 ∧ …
  and_intros <;> linarith

def Times (F : ℕ → ℕ → ℕ) (c : ℕ) : Prop := ∀ X x Y y, X ≤ fw_M → Y ≤ fw_M → |2 ^ 62 * (pv X x * pv Y y) + 64 * rs_bias - F X Y| ≤ (1600 : ℝ) * c - 1500

theorem times_raw : Times rs_raw 1 := fun X x Y y a b => by
  --> ⊢ |2 ^ 62 * (pv X x * pv Y y) + 64 * ↑rs_bias - ↑(rs_raw X Y)| ≤ 1600 * ↑1 - 1500
  have ⟨a, b, c, d⟩ := (Limb.self (x := y) b).raw a x
  --> a : -1.6 ≤ 2 ^ 93 * (pv X x * pv Y y) - (2 ^ 31 * (↑(rs_raw X Y) - 64 * ↑rs_bias) + ↑(rs_low X x Y y))
  --> b : 2 ^ 93 * (pv X x * pv Y y) - (2 ^ 31 * (↑(rs_raw X Y) - 64 * ↑rs_bias) + ↑(rs_low X x Y y)) ≤ 5.6
  --> c : 0 ≤ ↑(rs_low X x Y y);  d : ↑(rs_low X x Y y) ≤ 6 * 2 ^ 31
  rw [abs_le, Nat.cast_one]; /-> ⊢ -(1600 * 1 - 1500) ≤ … ∧ 2 ^ 62 * (pv X x * pv Y y) + 64 * ↑rs_bias - ↑(rs_raw X Y) ≤ 1600 * 1 - 1500 -/ lin2 [a, b, c, d]

theorem times_coarse : Times rs_coarse 2700000 := fun X x Y y a b => by
  --> ⊢ |2 ^ 62 * (pv X x * pv Y y) + 64 * ↑rs_bias - ↑(rs_coarse X Y)| ≤ 1600 * ↑2700000 - 1500
  have E {X} (H : X ≤ fw_M) x : ∃ h, Short (rs_hi X) h ∧ |h| ≤ 2 ^ 31 ∧ |pz X x - 2 ^ 62 * h| ≤ 2 ^ 62 :=
    (pieces H x).imp fun h c => ⟨c.1, by have := c.1.2; simp only [abs_le]; /-> a : X✝ ≤ fw_M;  H : X ≤ fw_M;  h : ℤ;  c : Short (rs_hi X) h ∧ rs_mid X < 2 ^ 31 ∧ x % 2 ^ 31 < 2 ^ 31 ∧ pz X x = 2 ^ 62 * h + 2 ^ 31 * ↑(rs_mid X) + ↑(x % 2 ^ 31);  this : (↑(rs_hi X) + 2 ^ 31) % 2 ^ 32 = h + 2 ^ 31  ⊢ (-2 ^ 31 ≤ h ∧ h ≤ 2 ^ 31) ∧ -2 ^ 62 ≤ pz X x - 2 ^ 62 * h ∧ pz X x - 2 ^ 62 * h ≤ 2 ^ 62 -/ omega⟩
  obtain ⟨h, a1, a2, a3⟩ := E a x
  --> h : ℤ;  a1 : Short (rs_hi X) h;  a2 : |h| ≤ 2 ^ 31;  a3 : |pz X x - 2 ^ 62 * h| ≤ 2 ^ 62
  obtain ⟨k, b1, b2, b3⟩ := E b y
  --> k : ℤ;  b1 : Short (rs_hi Y) k;  b2 : |k| ≤ 2 ^ 31;  b3 : |pz Y y - 2 ^ 62 * k| ≤ 2 ^ 62
  have e : (rs_coarse X Y : ℤ) = _ := ((a1.mul b1).add (.nat 4611686022722355200)).eq (by rw [abs_le] at a2 b2; have := mul_bd h k (2 ^ 31) (2 ^ 31); /-> a2 : -2 ^ 31 ≤ h ∧ h ≤ 2 ^ 31;  b2 : -2 ^ 31 ≤ k ∧ k ≤ 2 ^ 31;  this : -(2 ^ 31 * 2 ^ 31) ≤ h * k ∧ h * k ≤ 2 ^ 31 * 2 ^ 31  ⊢ 0 ≤ h * k + ↑4611686022722355200 ∧ h * k + ↑4611686022722355200 < 2 ^ 64 -/ omega)
  --> e : ↑(rs_coarse X Y) = h * k + ↑4611686022722355200
  rify at a2 a3 b3 e
  --> a2 : |↑h| ≤ 2 ^ 31;  a3 : |↑(pz X x) - 2 ^ 62 * ↑h| ≤ 2 ^ 62;  b3 : |↑(pz Y y) - 2 ^ 62 * ↑k| ≤ 2 ^ 62
  --> e : ↑(rs_coarse X Y) = ↑h * ↑k + 4611686022722355200
  have c := abs_le.1 ((abs_mul ..).trans_le (mul_le_mul a3 (pv_le b y) (abs_nonneg _) (by norm_num)))
  --> c : -(2 ^ 62 * 1) ≤ (↑(pz X x) - 2 ^ 62 * ↑h) * pv Y y ∧ (↑(pz X x) - 2 ^ 62 * ↑h) * pv Y y ≤ 2 ^ 62 * 1
  have d := abs_le.1 ((abs_mul ..).trans_le (mul_le_mul a2 b3 (abs_nonneg _) (by norm_num)))
  --> d : -(2 ^ 31 * 2 ^ 62) ≤ ↑h * (↑(pz Y y) - 2 ^ 62 * ↑k) ∧ ↑h * (↑(pz Y y) - 2 ^ 62 * ↑k) ≤ 2 ^ 31 * 2 ^ 62
  simp only [abs_le, pv, bias_eq, push_cast] at c ⊢; /-> c : -(2 ^ 62 * 1) ≤ (↑(pz X x) - 2 ^ 62 * ↑h) * (↑(pz Y y) / 2 ^ 93) ∧ (↑(pz X x) - 2 ^ 62 * ↑h) * (↑(pz Y y) / 2 ^ 93) ≤ 2 ^ 62 * 1  ⊢ -(1600 * 2700000 - 1500) ≤ 2 ^ 62 * (↑(pz X x) / 2 ^ 93 * (↑(pz Y y) / 2 ^ 93)) + 64 * 72057594105036801 - ↑(rs_coarse X Y) ∧ 2 ^ 62 * (↑(pz X x) / 2 ^ 93 * (↑(pz Y y) / 2 ^ 93)) + 64 * 72057594105036801 - ↑(rs_coarse X Y) ≤ 1600 * 2700000 - 1500 -/ lin2 [c.1, c.2, d.1, d.2, e]

theorem Dot.sum {X x Y y : ℕ → ℕ} {α : ℕ → ℝ} (h : ∀ a < n, X a ≤ fw_M ∧ Limb (Y a) (y a) (α a)) :
    Dot (∑ a ∈ range n, rs_raw (X a) (Y a) / 64) (∑ a ∈ range n, rs_rest (X a) (x a) (Y a) (y a)) n (∑ a ∈ range n, pv (X a) (x a) * α a) := by
  induction n with
  --> h : ∀ a < 0, X a ≤ fw_M ∧ Limb (Y a) (y a) (α a)
  --> ⊢ Dot (∑ a ∈ range 0, rs_raw (X a) (Y a) / 64) (∑ a ∈ range 0, rs_rest (X a) (x a) (Y a) (y a)) 0 (∑ a ∈ range 0, pv (X a) (x a) * α a)
  | zero => constructor <;> simp
  | succ n ih =>
    --> ih : (∀ a < n, X a ≤ fw_M ∧ Limb (Y a) (y a) (α a)) → Dot (∑ a ∈ range n, rs_raw (X a) (Y a) / 64) (∑ a ∈ range n, rs_rest (X a) (x a) (Y a) (y a)) n (∑ a ∈ range n, pv (X a) (x a) * α a)
    --> h : ∀ a < n + 1, X a ≤ fw_M ∧ Limb (Y a) (y a) (α a)
    --> ⊢ Dot (∑ a ∈ range (n + 1), rs_raw (X a) (Y a) / 64) (∑ a ∈ range (n + 1), rs_rest (X a) (x a) (Y a) (y a)) (n + 1) (∑ a ∈ range (n + 1), pv (X a) (x a) * α a)
    obtain ⟨h, a, b⟩ := Nat.forall_lt_succ_right.1 h
    --> h : ∀ m < n, X m ≤ fw_M ∧ Limb (Y m) (y m) (α m);  a : X n ≤ fw_M;  b : Limb (Y n) (y n) (α n)
    have ⟨c, d⟩ := ih h; have := b.raw a (x n); have f := rs_rest.eq_1 (X n) (x n) (Y n) (y n)
    --> c : |2 ^ 93 * ∑ a ∈ range n, pv (X a) (x a) * α a - (2 ^ 37 * (↑(∑ a ∈ range n, rs_raw (X a) (Y a) / 64) - ↑rs_bias * ↑n) + ↑(∑ a ∈ range n, rs_rest (X a) (x a) (Y a) (y a)))| ≤ 6 * ↑n
    --> d : ↑(∑ a ∈ range n, rs_rest (X a) (x a) (Y a) (y a)) ≤ 69 * 2 ^ 31 * ↑n
    --> this : -1.6 ≤ 2 ^ 93 * (pv (X n) (x n) * α n) - (2 ^ 31 * (↑(rs_raw (X n) (Y n)) - 64 * ↑rs_bias) + ↑(rs_low (X n) (x n) (Y n) (y n))) ∧ 2 ^ 93 * (pv (X n) (x n) * α n) - (2 ^ 31 * (↑(rs_raw (X n) (Y n)) - 64 * ↑rs_bias) + ↑(rs_low (X n) (x n) (Y n) (y n))) ≤ 5.6 ∧ 0 ≤ ↑(rs_low (X n) (x n) (Y n) (y n)) ∧ ↑(rs_low (X n) (x n) (Y n) (y n)) ≤ 6 * 2 ^ 31
    --> f : rs_rest (X n) (x n) (Y n) (y n) = 2 ^ 31 * (rs_raw (X n) (Y n) % 64) + rs_low (X n) (x n) (Y n) (y n)
    simp only [sum_range_succ, abs_le] at c ⊢
    --> c : -(6 * ↑n) ≤ … ∧ 2 ^ 93 * ∑ a ∈ range n, pv (X a) (x a) * α a - (2 ^ 37 * (↑(∑ a ∈ range n, rs_raw (X a) (Y a) / 64) - ↑rs_bias * ↑n) + ↑(∑ a ∈ range n, rs_rest (X a) (x a) (Y a) (y a))) ≤ 6 * ↑n
    --> ⊢ Dot (∑ a ∈ range n, rs_raw (X a) (Y a) / 64 + rs_raw (X n) (Y n) / 64) (∑ a ∈ range n, rs_rest (X a) (x a) (Y a) (y a) + rs_rest (X n) (x n) (Y n) (y n)) (n + 1) (∑ a ∈ range n, pv (X a) (x a) * α a + pv (X n) (x n) * α n)
    generalize rs_raw (X n) _ = r at *
    --> r : ℕ
    --> this : -1.6 ≤ 2 ^ 93 * (pv (X n) (x n) * α n) - (2 ^ 31 * (↑r - 64 * ↑rs_bias) + ↑(rs_low (X n) (x n) (Y n) (y n))) ∧ 2 ^ 93 * (pv (X n) (x n) * α n) - (2 ^ 31 * (↑r - 64 * ↑rs_bias) + ↑(rs_low (X n) (x n) (Y n) (y n))) ≤ 5.6 ∧ …
    --> f : rs_rest (X n) (x n) (Y n) (y n) = 2 ^ 31 * (r % 64) + rs_low (X n) (x n) (Y n) (y n)
    --> ⊢ Dot (… + r / 64) … (n + 1) …
    have e := r.div_add_mod 64; have g : r % 64 ≤ 63 := by omega
    --> e : 64 * (r / 64) + r % 64 = r
    generalize r / 64 = p, r % 64 = q, ∑ a ∈ range n, rs_raw _ _ / 64 = S at *
    --> p q S : ℕ;  ih : … → Dot S … n …
    --> c : -(6 * ↑n) ≤ … - (2 ^ 37 * (↑S - ↑rs_bias * ↑n) + …) ∧ … - (2 ^ 37 * (↑S - ↑rs_bias * ↑n) + …) ≤ 6 * ↑n
    --> f : rs_rest (X n) (x n) (Y n) (y n) = 2 ^ 31 * q + rs_low (X n) (x n) (Y n) (y n);  e : 64 * p + q = r
    --> g : q ≤ 63  ⊢ Dot (S + p) … (n + 1) …
    rify at c d e f g
    --> c : -(6 * ↑n) ≤ … - (2 ^ 37 * (↑S - ↑rs_bias * ↑n) + ∑ x_1 ∈ range n, ↑(rs_rest (X x_1) (x x_1) (Y x_1) (y x_1))) ∧ … - (2 ^ 37 * (↑S - ↑rs_bias * ↑n) + ∑ x_1 ∈ range n, ↑(rs_rest (X x_1) (x x_1) (Y x_1) (y x_1))) ≤ 6 * ↑n
    --> d : ∑ x_1 ∈ range n, ↑(rs_rest (X x_1) (x x_1) (Y x_1) (y x_1)) ≤ 69 * 2 ^ 31 * ↑n
    --> e : 64 * ↑p + ↑q = ↑r
    --> f : ↑(rs_rest (X n) (x n) (Y n) (y n)) = 2 ^ 31 * ↑q + ↑(rs_low (X n) (x n) (Y n) (y n));  g : ↑q ≤ 63
    refine ⟨abs_le.2 ⟨?_, ?_⟩, ?_⟩ <;> push_cast <;> linarith

theorem Limb.of (h : |α| ≤ 1) (e : |β - α| ≤ 1 / 2 ^ 100) : Limb (rs_limb α 0) (rs_limb α 1) β := by
  simp only [rs_limb, if_true, one_ne_zero, if_false, abs_le] at *
  --> h : -1 ≤ α ∧ α ≤ 1;  e : -(1 / 2 ^ 100) ≤ β - α ∧ β - α ≤ 1 / 2 ^ 100
  --> ⊢ Limb (fw_key (2 * fx_bits ((α + 1) * (↑(2 ^ 62) - 0.5 ^ 33) + 0.5 ^ 34 / 3) 64)) (fx_bits (↑(2 ^ 31) * ((α + 1) * (↑(2 ^ 62) - 0.5 ^ 33) + 0.5 ^ 34 / 3 - ↑(fx_bits ((α + 1) * (↑(2 ^ 62) - 0.5 ^ 33) + 0.5 ^ 34 / 3) 64))) 32) β
  generalize hy : _ + (_ / 3 : ℝ) = y
  --> y : ℝ;  hy : (α + 1) * (↑(2 ^ 62) - 0.5 ^ 33) + 0.5 ^ 34 / 3 = y
  --> ⊢ Limb (fw_key (2 * fx_bits y 64)) (fx_bits (↑(2 ^ 31) * (y - ↑(fx_bits y 64))) 32) β
  norm_num at hy ⊢
  --> hy : (α + 1) * (39614081257132168796771975167 / 8589934592) + 1 / 51539607552 = y
  --> ⊢ Limb (fw_key (2 * fx_bits y 64)) (fx_bits (2147483648 * (y - ↑(fx_bits y 64))) 32) β
  have a := @fx_bits_near y 64 (by linarith) (by push_cast; /-> ⊢ y < 2 ^ 65 -/ linarith)
  --> a : y - 1 < ↑(fx_bits y 64) ∧ ↑(fx_bits y 64) ≤ y
  generalize fx_bits y 64 = m at a
  --> m : ℕ;  a : y - 1 < ↑m ∧ ↑m ≤ y  ⊢ Limb (fw_key (2 * m)) (fx_bits (2147483648 * (y - ↑m)) 32) β
  have b := @fx_bits_near (2147483648 * (y - m)) 32 (by linarith) (by push_cast; /-> ⊢ 2147483648 * (y - ↑m) < 2 ^ 33 -/ linarith)
  --> b : 2147483648 * (y - ↑m) - 1 < ↑(fx_bits (2147483648 * (y - ↑m)) 32) ∧ ↑(fx_bits (2147483648 * (y - ↑m)) 32) ≤ 2147483648 * (y - ↑m)
  generalize fx_bits _ 32 = n at b
  --> n : ℕ;  b : 2147483648 * (y - ↑m) - 1 < ↑n ∧ ↑n ≤ 2147483648 * (y - ↑m)  ⊢ Limb (fw_key (2 * m)) n β
  have ⟨c, d⟩ := @fi_key (2 * m) (by rify; /-> ⊢ 2 * ↑m < 2 ^ 64 -/ linarith)
  --> c : fw_key (2 * m) ≤ fw_M;  d : fi (fw_key (2 * m)) = ↑(2 * m) - 2 ^ 63
  have : n < 2 ^ 31 := by rify; /-> ⊢ ↑n < 2 ^ 31 -/ linarith
  refine ⟨c, ?_⟩
  --> ⊢ |β - pv (fw_key (2 * m)) n| ≤ 1.6 / 2 ^ 93
  rw [abs_le, pv, show pz _ n = 2 ^ 31 * m + n - 2 ^ 93 by rw [pz, d]; /-> ⊢ 2 ^ 31 * ((↑(2 * m) - 2 ^ 63) / 2) + ↑n % 2 ^ 31 = 2 ^ 31 * ↑m + ↑n - 2 ^ 93 -/ omega]
  --> ⊢ -(1.6 / 2 ^ 93) ≤ β - ↑(2 ^ 31 * ↑m + ↑n - 2 ^ 93) / 2 ^ 93 ∧ β - ↑(2 ^ 31 * ↑m + ↑n - 2 ^ 93) / 2 ^ 93 ≤ 1.6 / 2 ^ 93
  constructor <;> push_cast <;> linarith

theorem pow_min (h0 : 0 ≤ α) (h1 : α ≤ 1) : |α ^ m - α ^ min m n| ≤ α ^ n := by
  obtain h | h := le_total m n <;> simp only [h, min_eq_left, min_eq_right, sub_self, abs_zero, pow_nonneg h0]
  --> h : n ≤ m  ⊢ |α ^ m - α ^ n| ≤ α ^ n
  exact abs_sub_le_of_nonneg_of_le (by positivity) (pow_le_pow_of_le_one h0 h1 h) (by positivity) le_rfl

theorem limb_pow (e s k : ℕ) (h : i = 128 * rs_shift e s + 2 * k ∧ k < 64 := by unfold rs_shift; omega) :
    Limb (rs_pow i) (rs_pow (i + 1)) ((-1) ^ s / 2 ^ e / (k + 1 : ℕ) / 2) := by
  have E d (_ : d < 2) : (i + d) / 128 % 2 = s % 2 ∧ (i + d) / 256 = min e 127 ∧ (i + d) / 2 % 64 = k ∧ (i + d) % 2 = d := by unfold rs_shift at h; /-> h : i = 128 * (2 * min e 127 + s % 2) + 2 * k ∧ k < 64 -/ omega
  have := E 0 two_pos
  --> this : (i + 0) / 128 % 2 = s % 2 ∧ (i + 0) / 256 = min e 127 ∧ (i + 0) / 2 % 64 = k ∧ (i + 0) % 2 = 0
  rw [add_zero] at this
  --> this : i / 128 % 2 = s % 2 ∧ i / 256 = min e 127 ∧ i / 2 % 64 = k ∧ i % 2 = 0
  simp only [rs_pow, this, E 1 one_lt_two, ← neg_one_pow_eq_pow_mod_two]
  --> ⊢ Limb (rs_limb ((-1) ^ s / 2 ^ min e 127 / ↑(k + 1) / 2) 0) (rs_limb ((-1) ^ s / 2 ^ min e 127 / ↑(k + 1) / 2) 1) ((-1) ^ s / 2 ^ e / ↑(k + 1) / 2)
  have H (x : ℝ) : |(-1) ^ s * x / (k + 1 : ℕ) / 2| ≤ |x| := by
    grw [abs_div, abs_div, div_le_self (by positivity) (by norm_num), div_le_self (by positivity) (mod_cast by simp)]; /-> ⊢ |(-1) ^ s * x| ≤ |x| -/ simp
  refine .of ?_ ?_ <;> simp only [div_eq_mul_inv (_ ^ s), ← sub_div, ← mul_sub, ← inv_pow] <;> grw [H]
  --> ⊢ |2⁻¹ ^ min e 127| ≤ 1
  · rw [abs_pow]; /-> ⊢ |2⁻¹| ^ min e 127 ≤ 1 -/ apply pow_le_one₀ <;> norm_num
  --> ⊢ |2⁻¹ ^ e - 2⁻¹ ^ min e 127| ≤ 1 / 2 ^ 100
  · grw [pow_min] <;> norm_num

theorem limb_cheb (h : a < m ∧ m < 64 ∧ i < 64) : letI b := 2 ^ 13 * m + 128 * a + 2 * i; Limb (rs_cheb b) (rs_cheb (b + 1)) (cheb i (cnode m a)) := by
  have E b d (_ : b = 2 ^ 13 * m + 128 * a + 2 * i + d ∧ d < 2) : rs_cheb b = rs_limb (cheb i (cnode m a)) d := by
    have : b / 2 ^ 13 = m ∧ b / 2 % 64 = i ∧ b / 128 % 64 = a ∧ b % 2 = d := by omega
    simp only [rs_cheb, this]
    --> ⊢ rs_cos (512 * m + 2 * (i * (2 * a + 1) % (4 * m)) + d) = rs_limb (cheb (↑i) (cnode m a)) d
    have e := (i * (2 * a + 1)).div_add_mod (4 * m); have := (i * (2 * a + 1)).mod_lt (y := 4 * m) (by omega)
    --> e : 4 * m * (i * (2 * a + 1) / (4 * m)) + i * (2 * a + 1) % (4 * m) = i * (2 * a + 1)
    --> this : i * (2 * a + 1) % (4 * m) < 4 * m
    generalize _ % (4 * m) = r, _ / (4 * m) = q at *
    --> r q : ℕ;  e : 4 * m * q + r = i * (2 * a + 1);  this : r < 4 * m
    --> ⊢ rs_cos (512 * m + 2 * r + d) = rs_limb (cheb (↑i) (cnode m a)) d
    generalize _e : 512 * m + 2 * r + d = c
    --> c : ℕ;  _e : 512 * m + 2 * r + d = c  ⊢ rs_cos c = rs_limb (cheb (↑i) (cnode m a)) d
    have H : c / 2 % 256 = r ∧ c / 512 = m ∧ c % 2 = d ∧ m ≠ 0 := by omega
    simp only [rs_cos, H, if_pos this, cnode, cheb_cos]
    --> ⊢ rs_limb (Real.cos (↑r / ↑(2 * m) * Real.pi)) d = rs_limb (Real.cos (↑↑i * ((2 * ↑a + 1) / (2 * ↑m) * Real.pi))) d
    rw [← Real.cos_add_nat_mul_two_pi _ q]
    --> ⊢ rs_limb (Real.cos (↑r / ↑(2 * m) * Real.pi + ↑q * (2 * Real.pi))) d = …
    have := H.2.2.2
    --> this : m ≠ 0
    congr 2; rify at e ⊢; field_simp; /-> e : 4 * ↑m * ↑q + ↑r = ↑i * (2 * ↑a + 1)  ⊢ ↑r + 2 ^ 2 * ↑m * ↑q = ↑i * (2 * ↑a + 1) -/ linarith only [e]
  rw [E _ 0 (by omega), E _ 1 (by omega)]
  --> ⊢ Limb (rs_limb (cheb (↑i) (cnode m a)) 0) (rs_limb (cheb (↑i) (cnode m a)) 1) (cheb (↑i) (cnode m a))
  exact .of (abs_cheb_le _ (Real.abs_cos_le_one _)) (by simp)

theorem Dot.noise (H : Dot S R n s) (hA : Limb (rs_pow A) (rs_pow (A + 1)) α) (hB : Limb (rs_pow B) (rs_pow (B + 1)) β) (hW : W ≤ fw_M) (hZ : Z ≤ fw_M)
    (ht : 38 * n * |α| ≤ t + 1) : (if P = 0 then rs_rough (rs_out S n (rs_pow A) W (rs_pow B) (up % 32)) Z else rs_fine S R n A W w B up Z z) ≤ m →
    Up (2 ^ 93 * (s * α + pv W w * β - pv Z z * (1 / 2 ^ up / 2))) (rs_noise P m up t) := by
  have h1 := abs_le.1 H.1; have h2 := H.2; have h3 := hB.raw hW w
  --> h1 : -(6 * ↑n) ≤ 2 ^ 93 * s - (2 ^ 37 * (↑S - ↑rs_bias * ↑n) + ↑R) ∧ 2 ^ 93 * s - (2 ^ 37 * (↑S - ↑rs_bias * ↑n) + ↑R) ≤ 6 * ↑n
  --> h2 : ↑R ≤ 69 * 2 ^ 31 * ↑n
  --> h3 : -1.6 ≤ 2 ^ 93 * (pv W w * β) - (2 ^ 31 * (↑(rs_raw W (rs_pow B)) - 64 * ↑rs_bias) + ↑(rs_low W w (rs_pow B) (rs_pow (B + 1)))) ∧ 2 ^ 93 * (pv W w * β) - (2 ^ 31 * (↑(rs_raw W (rs_pow B)) - 64 * ↑rs_bias) + ↑(rs_low W w (rs_pow B) (rs_pow (B + 1)))) ≤ 5.6 ∧ 0 ≤ ↑(rs_low W w (rs_pow B) (rs_pow (B + 1))) ∧ ↑(rs_low W w (rs_pow B) (rs_pow (B + 1))) ≤ 6 * 2 ^ 31
  have n0 := n.cast_nonneg (α := ℝ); have L0 := R.cast_nonneg (α := ℝ)
  --> n0 : 0 ≤ ↑n;  L0 : 0 ≤ ↑R
  have E x (c : ℕ) (k : |2 ^ c * (s - x)| ≤ 38 * n) := abs_le.1 (show |2 ^ c * (s - x) * α| ≤ t + 1 by grw [abs_mul, k, ht])
  --> E : ∀ (x : ℝ) (c : ℕ), |2 ^ c * (s - x)| ≤ 38 * ↑n → -(↑t + 1) ≤ 2 ^ c * (s - x) * α ∧ 2 ^ c * (s - x) * α ≤ ↑t + 1
  rw [rs_noise]
  --> ⊢ … → Up … (if 2 ^ 63 ≤ m ∨ 32 ≤ up then rs_bad else if P = 0 then 31 * 2 ^ 16 + ub_nat (m / fw_pow (up + 2) + t + 12) else ub_nat (m + t + 16))
  by_cases c : 2 ^ 63 ≤ m ∨ 32 ≤ up
  --> c : 2 ^ 63 ≤ m ∨ 32 ≤ up
  · rw [if_pos c]; /-> ⊢ … → Up … rs_bad -/ exact fun _ => .bad
  --> c : ¬(2 ^ 63 ≤ m ∨ 32 ≤ up)
  rw [if_neg c, Nat.mod_eq_of_lt (by omega)]
  --> ⊢ (if P = 0 then rs_rough (rs_out S n (rs_pow A) W (rs_pow B) up) Z else rs_fine S R n A W w B up Z z) ≤ m → Up … (if P = 0 then … else ub_nat (m + t + 16))
  split
  --> h✝ : P = 0  ⊢ … ≤ m → Up … (31 * 2 ^ 16 + …)
  · unlet rs_out; rw [rs_rough, fw_pow_eq]; rw [fw_pow_eq] at h_
    --> u : ℕ;  u_ : u = 2 ^ 57 + 2 * S - (2 * rs_bias - 1) * n;  h : ℕ;  h_ : h = 2 ^ (61 - up)
    --> z_ : z = h + rs_raw (fw_key (fw_shl u 6)) (rs_pow A) + rs_raw W (rs_pow B) - (128 * rs_bias - 6)
    --> ⊢ (if (if 0 < u ∧ u < 2 ^ 58 ∧ 0 < z ∧ z < 2 * h then fw_key (z * 2 ^ (up + 2)) else 2 ^ 63) = 2 ^ 63 then 2 ^ 63 else rs_dist (fw_key (if 0 < u ∧ u < 2 ^ 58 ∧ 0 < z ∧ z < 2 * h then fw_key (z * 2 ^ (up + 2)) else 2 ^ 63)) (fw_key Z)) ≤ m → Up (2 ^ 93 * (s * α + pv W w * β - pv Z z✝ * (1 / 2 ^ up / 2))) (31 * 2 ^ 16 + ub_nat (m / 2 ^ (up + 2) + t + 12))
    have e : h * 2 ^ (up + 2) = 2 ^ 63 := by rw [h_, ← pow_add]; congr 1; /-> ⊢ 61 - up + (up + 2) = 63 -/ omega
    clear h_; split_ifs with k <;> intro l <;> try omega
    --> k : 0 < u ∧ u < 2 ^ 58 ∧ 0 < z ∧ z < 2 * h;  h✝ : ¬fw_key (z * 2 ^ (up + 2)) = 2 ^ 63
    --> l : rs_dist (fw_key (fw_key (z * 2 ^ (up + 2)))) (fw_key Z) ≤ m
    have ⟨a1, a2⟩ := fi_key (lt_of_lt_of_eq (Nat.mul_lt_mul_of_pos_right k.2.2.2 (up + 2).two_pow_pos) (by rw [mul_assoc, e]; /-> ⊢ 2 * 2 ^ 63 = 2 ^ 64 -/ rfl))
    --> a1 : fw_key (z * 2 ^ (up + 2)) ≤ fw_M
    --> a2 : fi (fw_key (z * 2 ^ (up + 2))) = ↑(z * 2 ^ (up + 2)) - 2 ^ 63
    have r := (Rep.nat u).shl 6; have ⟨b1, b2⟩ := fi_key r.lt
    --> r : Fx.Rep (fw_shl u 6) (↑u * 2 ^ 6);  b1 : fw_key (fw_shl u 6) ≤ fw_M
    --> b2 : fi (fw_key (fw_shl u 6)) = ↑(fw_shl u 6) - 2 ^ 63
    rw [bias_eq] at *; rw [rs_dist] at l
    --> h1 : -(6 * ↑n) ≤ 2 ^ 93 * s - (2 ^ 37 * (↑S - ↑72057594105036801 * ↑n) + ↑R) ∧ 2 ^ 93 * s - (2 ^ 37 * (↑S - ↑72057594105036801 * ↑n) + ↑R) ≤ 6 * ↑n
    --> h3 : -1.6 ≤ 2 ^ 93 * (pv W w * β) - (2 ^ 31 * (↑(rs_raw W (rs_pow B)) - 64 * ↑72057594105036801) + …) ∧ 2 ^ 93 * (pv W w * β) - (2 ^ 31 * (↑(rs_raw W (rs_pow B)) - 64 * ↑72057594105036801) + …) ≤ 5.6 ∧ …
    --> u_ : u = 2 ^ 57 + 2 * S - (2 * 72057594105036801 - 1) * n
    --> z_ : z = h + rs_raw (fw_key (fw_shl u 6)) (rs_pow A) + rs_raw W (rs_pow B) - (128 * 72057594105036801 - 6)
    --> l : max (fw_key (fw_key (z * 2 ^ (up + 2)))) (fw_key Z) - min (fw_key (fw_key (z * 2 ^ (up + 2)))) (fw_key Z) ≤ m
    have b3 : pz (fw_key (fw_shl u 6)) 0 = 2 ^ 37 * (S - rs_bias * n) + 2 ^ 36 * n := by rw [pz, b2, r.eq, bias_eq]; /-> ⊢ 2 ^ 31 * ((↑u * 2 ^ 6 - 2 ^ 63) / 2) + ↑0 % 2 ^ 31 = 2 ^ 37 * (↑S - ↑72057594105036801 * ↑n) + 2 ^ 36 * ↑n -/ omega
    have b4 := E (pv (fw_key (fw_shl u 6)) 0) 62 (by rw [abs_le, pv, b3, bias_eq]; push_cast at h1 ⊢; /-> h1 : -(6 * ↑n) ≤ 2 ^ 93 * s - (2 ^ 37 * (↑S - 72057594105036801 * ↑n) + ↑R) ∧ 2 ^ 93 * s - (2 ^ 37 * (↑S - 72057594105036801 * ↑n) + ↑R) ≤ 6 * ↑n  ⊢ -(38 * ↑n) ≤ 2 ^ 62 * (s - (137438953472 * (↑S - 72057594105036801 * ↑n) + 68719476736 * ↑n) / 2 ^ 93) ∧ 2 ^ 62 * (s - (137438953472 * (↑S - 72057594105036801 * ↑n) + 68719476736 * ↑n) / 2 ^ 93) ≤ 38 * ↑n -/ lin2 [h1.1, h1.2, h2, n0, L0])
    --> b4 : -(↑t + 1) ≤ 2 ^ 62 * (s - pv (fw_key (fw_shl u 6)) 0) * α ∧ 2 ^ 62 * (s - pv (fw_key (fw_shl u 6)) 0) * α ≤ ↑t + 1
    have b5 := hA.raw b1 0
    have a3 : |(z * 2 ^ (up + 2) : ℕ) - (h * 2 ^ (up + 2) : ℕ) - fi Z| ≤ m := by have := key_eq a1; have := key_eq hZ; rw [abs_le]; /-> this✝ : ↑(fw_key (fw_key (z * 2 ^ (up + 2)))) = fi (fw_key (z * 2 ^ (up + 2))) + 2 ^ 63;  this : ↑(fw_key Z) = fi Z + 2 ^ 63  ⊢ -↑m ≤ ↑(z * 2 ^ (up + 2)) - ↑(h * 2 ^ (up + 2)) - fi Z ∧ ↑(z * 2 ^ (up + 2)) - ↑(h * 2 ^ (up + 2)) - fi Z ≤ ↑m -/ omega
    have a4 := Nat.eq_add_of_sub_eq (by omega) z_.symm
    --> a4 : h + rs_raw (fw_key (fw_shl u 6)) (rs_pow A) + rs_raw W (rs_pow B) = z + (128 * 72057594105036801 - 6)
    clear * - a3 a4 b4 b5 h3
    rify [bias_eq] at a3 a4 b5 h3
    --> h3 : -1.6 ≤ 2 ^ 93 * (pv W w * β) - (2 ^ 31 * (↑(rs_raw W (rs_pow B)) - 64 * 72057594105036801) + …) ∧ 2 ^ 93 * (pv W w * β) - (2 ^ 31 * (↑(rs_raw W (rs_pow B)) - 64 * 72057594105036801) + …) ≤ 5.6 ∧ …
    --> a3 : |↑z * 2 ^ (up + 2) - ↑h * 2 ^ (up + 2) - ↑(fi Z)| ≤ ↑m
    --> a4 : ↑h + ↑(rs_raw (fw_key (fw_shl u 6)) (rs_pow A)) + ↑(rs_raw W (rs_pow B)) = ↑z + (9223372045444710521 + 1)
    have a5 y : |z - h - 2 ^ 62 * (pv Z y * (1 / 2 ^ up / 2))| ≤ (m / 2 ^ (up + 2) : ℕ) + (2 : ℝ) := by
      have a := abs_le.1 (pv_near Z y); have b := one_le_pow₀ (n := up) (one_le_two (α := ℝ))
      --> a : -2 ≤ ↑(fi Z) - 2 ^ 63 * pv Z y ∧ ↑(fi Z) - 2 ^ 63 * pv Z y ≤ 2;  b : 1 ≤ 2 ^ up
      grw [← (cast_ndiv _ _).1]; rw [abs_le] at *; push_cast [pow_add] at a3 ⊢
      --> a3 : -↑m ≤ ↑z * (2 ^ up * 2 ^ 2) - ↑h * (2 ^ up * 2 ^ 2) - ↑(fi Z) ∧ ↑z * (2 ^ up * 2 ^ 2) - ↑h * (2 ^ up * 2 ^ 2) - ↑(fi Z) ≤ ↑m
      --> ⊢ -(↑m / (2 ^ up * 4) - 1 + 2) ≤ … ∧ ↑z - ↑h - 2 ^ 62 * (pv Z y * (1 / 2 ^ up / 2)) ≤ ↑m / (2 ^ up * 4) - 1 + 2
      constructor <;> field_simp <;> linarith only [a.1, a.2, a3.1, a3.2, b]
    refine .of (.const _) ?_
    --> ⊢ |2 ^ 93 * …| ≤ uv …
    grw [add_comm (31 * _), uv_shl, ← uv_nat]
    --> ⊢ |2 ^ 93 * (s * α + pv W w * β - pv Z z✝ * (1 / 2 ^ up / 2))| ≤ ↑(m / 2 ^ (up + 2) + t + 12) * 2 ^ 31
    rename_i y; have := abs_le.1 (a5 y)
    --> y : ℕ
    --> this : -(↑(m / 2 ^ (up + 2)) + 2) ≤ ↑z - ↑h - 2 ^ 62 * (pv Z y * (1 / 2 ^ up / 2)) ∧ ↑z - ↑h - 2 ^ 62 * (pv Z y * (1 / 2 ^ up / 2)) ≤ ↑(m / 2 ^ (up + 2)) + 2
    --> ⊢ |2 ^ 93 * (s * α + pv W w * β - pv Z y * (1 / 2 ^ up / 2))| ≤ ↑(m / 2 ^ (up + 2) + t + 12) * 2 ^ 31
    rw [abs_le]; /-> ⊢ -(↑(m / 2 ^ (up + 2) + t + 12) * 2 ^ 31) ≤ … ∧ 2 ^ 93 * (s * α + pv W w * β - pv Z y * (1 / 2 ^ up / 2)) ≤ … -/ constructor <;> push_cast <;> linarith
  --> h✝ : ¬P = 0  ⊢ rs_fine S R n A W w B up Z z ≤ m → Up … (ub_nat (m + t + 16))
  unlet rs_fine; split_ifs with k <;> intro l <;> try omega
  --> u : ℕ;  u_ : u = rs_sum S R n;  X : ℕ;  X_ : X = rs_join u R;  C : ℕ;  C_ : C = 256 * min up 127
  --> a : ℕ;  a_ : a = rs_raw X (rs_pow A) + rs_raw W (rs_pow B);  b : ℕ
  --> b_ : b = 64 * rs_bias + rs_raw Z (rs_pow C);  k : 0 < u ∧ u < 2 ^ 57 ∧ rs_dist a b < 2 ^ 31
  --> l : rs_dist (2 ^ 31 * (a - b) + rs_low X R (rs_pow A) (rs_pow (A + 1)) + rs_low W w (rs_pow B) (rs_pow (B + 1))) (2 ^ 31 * (b - a) + rs_low Z z (rs_pow C) (rs_pow (C + 1))) ≤ m
  rw [rs_sum, bias_eq] at u_; rw [rs_dist] at l
  --> u_ : u = 2 ^ 56 + R / 2 ^ 37 + S - 72057594105036801 * n
  --> l : max … … - min (2 ^ 31 * (a - b) + rs_low X R (rs_pow A) (rs_pow (A + 1)) + rs_low W w (rs_pow B) (rs_pow (B + 1))) (2 ^ 31 * (b - a) + rs_low Z z (rs_pow C) (rs_pow (C + 1))) ≤ m
  have r := ((Rep.nat u).shl 7).add (.nat (R / 2 ^ 30 % 128)); have b1 := fi_key r.lt
  --> r : Fx.Rep (fw_add (fw_shl u 7) (R / 2 ^ 30 % 128)) (↑u * 2 ^ 7 + ↑(R / 2 ^ 30 % 128))
  --> b1 : fw_key (fw_add (fw_shl u 7) (R / 2 ^ 30 % 128)) ≤ fw_M ∧ fi (fw_key (fw_add (fw_shl u 7) (R / 2 ^ 30 % 128))) = ↑(fw_add (fw_shl u 7) (R / 2 ^ 30 % 128)) - 2 ^ 63
  rw [← rs_join, ← X_, r.eq] at b1
  --> b1 : X ≤ fw_M ∧ fi X = ↑u * 2 ^ 7 + ↑(R / 2 ^ 30 % 128) - 2 ^ 63
  have b3 : pz X R = 2 ^ 37 * (S - rs_bias * n) + R := by rw [pz, b1.2, bias_eq]; have := k.1; clear * - this u_; /-> this : 0 < u  ⊢ 2 ^ 31 * ((↑u * 2 ^ 7 + ↑(R / 2 ^ 30 % 128) - 2 ^ 63) / 2) + ↑R % 2 ^ 31 = 2 ^ 37 * (↑S - ↑72057594105036801 * ↑n) + ↑R -/ omega
  have b4 := E (pv X R) 93 (by rw [abs_le, pv, b3]; push_cast; /-> ⊢ -(38 * ↑n) ≤ 2 ^ 93 * (s - (137438953472 * (↑S - ↑rs_bias * ↑n) + ↑R) / 2 ^ 93) ∧ 2 ^ 93 * (s - (137438953472 * (↑S - ↑rs_bias * ↑n) + ↑R) / 2 ^ 93) ≤ 38 * ↑n -/ lin2 [h1.1, h1.2, n0])
  --> b4 : -(↑t + 1) ≤ 2 ^ 93 * (s - pv X R) * α ∧ 2 ^ 93 * (s - pv X R) * α ≤ ↑t + 1
  have b5 := hA.raw b1.1 R
  --> b5 : -1.6 ≤ 2 ^ 93 * (pv X R * α) - (2 ^ 31 * (↑(rs_raw X (rs_pow A)) - 64 * ↑rs_bias) + ↑(rs_low X R (rs_pow A) (rs_pow (A + 1)))) ∧ 2 ^ 93 * (pv X R * α) - (2 ^ 31 * (↑(rs_raw X (rs_pow A)) - 64 * ↑rs_bias) + ↑(rs_low X R (rs_pow A) (rs_pow (A + 1)))) ≤ 5.6 ∧ 0 ≤ ↑(rs_low X R (rs_pow A) (rs_pow (A + 1))) ∧ ↑(rs_low X R (rs_pow A) (rs_pow (A + 1))) ≤ 6 * 2 ^ 31
  have b6 := (limb_pow (i := C) up 0 0).raw hZ z
  have a3 : |(2 ^ 31 * (a - b) + rs_low X R (rs_pow A) (rs_pow (A + 1)) + rs_low W w (rs_pow B) (rs_pow (B + 1)) - rs_low Z z (rs_pow C) (rs_pow (C + 1)) : ℤ)| ≤ m := by
    rw [abs_le]; clear * - l; /-> ⊢ -↑m ≤ … ∧ 2 ^ 31 * (↑a - ↑b) + ↑(rs_low X R (rs_pow A) (rs_pow (A + 1))) + ↑(rs_low W w (rs_pow B) (rs_pow (B + 1))) - ↑(rs_low Z z (rs_pow C) (rs_pow (C + 1))) ≤ ↑m -/ omega
  clear * - a_ b_ a3 b4 b5 b6 h3
  rify [abs_le] at a3 a_ b_
  --> a3 : -↑m ≤ … ∧ 2 ^ 31 * (↑a - ↑b) + ↑(rs_low X R (rs_pow A) (rs_pow (A + 1))) + ↑(rs_low W w (rs_pow B) (rs_pow (B + 1))) - ↑(rs_low Z z (rs_pow C) (rs_pow (C + 1))) ≤ ↑m
  --> a_ : ↑a = ↑(rs_raw X (rs_pow A)) + ↑(rs_raw W (rs_pow B))
  --> b_ : ↑b = 64 * ↑rs_bias + ↑(rs_raw Z (rs_pow C))
  simp only [pow_zero, zero_add, Nat.cast_one, div_one] at b6
  --> b6 : -1.6 ≤ 2 ^ 93 * (pv Z z * (1 / 2 ^ up / 2)) - (2 ^ 31 * (↑(rs_raw Z (rs_pow C)) - 64 * ↑rs_bias) + ↑(rs_low Z z (rs_pow C) (rs_pow (C + 1)))) ∧ 2 ^ 93 * (pv Z z * (1 / 2 ^ up / 2)) - (2 ^ 31 * (↑(rs_raw Z (rs_pow C)) - 64 * ↑rs_bias) + ↑(rs_low Z z (rs_pow C) (rs_pow (C + 1)))) ≤ 5.6 ∧ 0 ≤ ↑(rs_low Z z (rs_pow C) (rs_pow (C + 1))) ∧ ↑(rs_low Z z (rs_pow C) (rs_pow (C + 1))) ≤ 6 * 2 ^ 31
  refine .of (.const _) (le_trans (abs_le.2 ?_) (uv_nat _))
  --> ⊢ -↑(m + t + 16) ≤ 2 ^ 93 * … ∧ 2 ^ 93 * (s * α + pv W w * β - pv Z z * (1 / 2 ^ up / 2)) ≤ ↑(m + t + 16)
  constructor <;> push_cast <;> linarith

theorem qt_pos : 0 < rs_qt := uv_pos _

theorem qt_eq : rs_qt = ue (-2 ^ 14) := by norm_num [rs_qt, uv_eq, ub_one_eq]

theorem qt_four : rs_qt ^ 4 = 2⁻¹ := by
  have := ue_sub ((0 : ℕ) * 2 ^ 16) ((1 : ℕ) * 2 ^ 16)
  --> this : ue (↑0 * 2 ^ 16 - ↑1 * 2 ^ 16) = ue (↑0 * 2 ^ 16) / ue (↑1 * 2 ^ 16)
  rw [ue_two, ue_two] at this; norm_num [qt_eq, ue_pow] at this ⊢; /-> this : ue (-65536) = 1 / 2  ⊢ ue (-65536) = 1 / 2 -/ exact this

theorem qt_le : rs_qt ≤ 1 := uv_one ▸ uv_mono (Nat.sub_le ..)

theorem qt_pow (m) (h : 4 * m ≤ n := by omega) : rs_qt ^ n ≤ 2⁻¹ ^ m := by grw [pow_le_pow_of_le_one qt_pos.le qt_le h, pow_mul, qt_four]

theorem uv_unit' : uv (rs_unit a) = 2 ^ a / 2 ^ 640 := by rw [uv_unit, zpow_sub₀ two_ne_zero, zpow_natCast, zpow_ofNat]

theorem uv_damp (a t) : 2 ^ a / 2 ^ 640 * rs_qt ^ t ≤ uv (rs_damp a t) := by
  grw [rs_damp, mul_comm _ t, ← ue_le_uv, uv_unit', qt_eq, ue_pow]; /-> ⊢ 2 ^ a / 2 ^ 640 * ue (↑t * -2 ^ 14) ≤ 2 ^ a / 2 ^ 640 * ue (-(↑t * ↑(2 ^ 14))) -/ norm_num

theorem times_spec : rs_times a t ≠ 2 ^ 62 → |fi a * rs_qt ^ t - fi (rs_times a t)| ≤ 3.6 := by
  rw [rs_times]; split_ifs with h; swap; /-> h : ¬(8 ≤ t ∧ a ≤ fw_M)  ⊢ 2 ^ 62 ≠ 2 ^ 62 → |↑(fi a) * rs_qt ^ t - ↑(fi (2 ^ 62))| ≤ 3.6 -/ simp
  --> h : 8 ≤ t ∧ a ≤ fw_M
  --> ⊢ fx_diff (rs_raw a (rs_frac (2 * min (t - 4) 511))) (64 * rs_bias - 3) ≠ 2 ^ 62 → |↑(fi a) * rs_qt ^ t - ↑(fi (fx_diff (rs_raw a (rs_frac (2 * min (t - 4) 511))) (64 * rs_bias - 3)))| ≤ 3.6
  obtain ⟨t, rfl⟩ := Nat.exists_eq_add_of_le' (show 4 ≤ t by omega)
  --> h : 8 ≤ t + 4 ∧ a ≤ fw_M
  --> ⊢ fx_diff (rs_raw a (rs_frac (2 * min (t + 4 - 4) 511))) (64 * rs_bias - 3) ≠ 2 ^ 62 → |↑(fi a) * rs_qt ^ (t + 4) - ↑(fi (fx_diff (rs_raw a (rs_frac (2 * min (t + 4 - 4) 511))) (64 * rs_bias - 3)))| ≤ 3.6
  have q := qt_pos
  --> q : 0 < rs_qt
  have h1 := (@Limb.of (rs_qt ^ min t 511) (rs_qt ^ t) ((abs_of_pos (pow_pos q _)).trans_le (qt_pow 0)) (by grw [pow_min q.le qt_le, qt_pow 100]; norm_num)).raw h.2 0
  have h2 : |(fi a - 2 ^ 63 * pv a 0) * rs_qt ^ t| ≤ 1 := by grw [abs_mul, pv_near, abs_of_pos (pow_pos q _), qt_pow 1]; /-> ⊢ 2 * 2⁻¹ ^ 1 ≤ 1 -/ norm_num
  rw [fi_diff, rs_frac, Nat.add_sub_cancel, Nat.mul_div_right _ two_pos, Nat.mul_mod_right, pow_add _ t, qt_four]
  --> ⊢ fx_diff (rs_raw a (rs_limb (rs_qt ^ min t 511) 0)) (64 * rs_bias - 3) ≠ 2 ^ 62 → |↑(fi a) * (rs_qt ^ t * 2⁻¹) - ↑(↑(rs_raw a (rs_limb (rs_qt ^ min t 511) 0)) - ↑(64 * rs_bias - 3))| ≤ 3.6
  simp only [abs_le] at h2 ⊢; norm_num only [bias_eq, push_cast] at h1 ⊢
  --> h2 : -1 ≤ (↑(fi a) - 2 ^ 63 * pv a 0) * rs_qt ^ t ∧ (↑(fi a) - 2 ^ 63 * pv a 0) * rs_qt ^ t ≤ 1
  --> ⊢ fx_diff … 4611686022722355261 ≠ 4611686018427387904 → -(18 / 5) ≤ ↑(fi a) * (rs_qt ^ t * (1 / 2)) - (… - 4611686022722355261) ∧ ↑(fi a) * (rs_qt ^ t * (1 / 2)) - (↑(rs_raw a (rs_limb (rs_qt ^ min t 511) 0)) - 4611686022722355261) ≤ 18 / 5
  intro; /-> a✝ : fx_diff (rs_raw a (rs_limb (rs_qt ^ min t 511) 0)) 4611686022722355261 ≠ 4611686018427387904 -/ constructor <;> linarith

set_option allowUnsafeReducibility true in
attribute [irreducible] rs_raw rs_low rs_rest rs_pow rs_out rs_fine rs_noise rs_cheb rs_times rs_damp rs_qt rs_bias pz

end L.Resid
end
end

section -- L.Resid.Mem
/-! # The rows of `MEM`. -/

set_option autoImplicit false
set_option maxHeartbeats 200000

noncomputable section
namespace L.Resid
open Numerics Fx Chain Finset
set_option exponentiation.threshold 2000

variable {x y w r R A B up n a k d l : ℕ}

theorem handle_lt (x) : rs_last x < 128 ∧ rs_len x < 64 ∧ rs_step x < 2 ^ 13 := by unfold rs_last rs_len rs_step; /-> ⊢ x / 2 ^ 42 % 128 < 128 ∧ x / 2 ^ 49 % 64 < 64 ∧ x / 2 ^ 28 % 2 ^ 13 < 2 ^ 13 -/ omega

theorem row_add : rs_row x (k + a) = rs_row x k + rs_step x * a := by simp only [rs_row, mul_add, add_assoc]

theorem at_eq (h : a < rs_terms x y n) (hl : l < 999) : rs_at (8 * rs_row x (n - rs_len y) + l) (8 * rs_step x) a = 8 * rs_row x (n - rs_len y + a) + l ∧
    rs_to (8 * rs_row y (min n (rs_len y) - 1) + l) (8 * rs_step y) a = 8 * rs_row y (n - 1 - (n - rs_len y + a)) + l := by
  have E x k (h : k + a < rs_len x) : letI p k := 8 * rs_row x k + l; rs_at (p k) (8 * rs_step x) a = p (k + a) ∧ rs_to (p (k + a)) (8 * rs_step x) a = p k := by
    have b := handle_lt x
    --> b : rs_last x < 128 ∧ rs_len x < 64 ∧ rs_step x < 2 ^ 13
    have : 8 * rs_row x (k + a) + l < 2 ^ 64 := by have := Nat.mul_lt_mul'' b.2.2 (h.trans b.2.1); unfold rs_row; /-> this : rs_step x * (k + a) < 2 ^ 13 * 64  ⊢ 8 * (x % 2 ^ 28 + rs_step x * (k + a)) + l < 2 ^ 64 -/ omega
    have e := @row_add x a k; beta_reduce
    --> e : rs_row x (k + a) = rs_row x k + rs_step x * a
    --> ⊢ rs_at (8 * rs_row x k + l) (8 * rs_step x) a = 8 * rs_row x (k + a) + l ∧ rs_to (8 * rs_row x (k + a) + l) (8 * rs_step x) a = 8 * rs_row x k + l
    have r := (Rep.nat (8 * rs_step x)).mulu (.nat a)
    --> r : Fx.Rep (fw_mulu (8 * rs_step x) a) (↑(8 * rs_step x) * ↑a)
    rw [Nat.cast_mul, mul_assoc, ← Nat.cast_mul] at r
    --> r : Fx.Rep (fw_mulu (8 * rs_step x) a) (↑8 * ↑(rs_step x * a))
    rw [rs_at, rs_to, ← Int.ofNat_inj, ← Int.ofNat_inj, ((Rep.nat (8 * rs_row x k + l)).add r).eq, ((Rep.nat _ this).sub r).eq]; /-> ⊢ ↑(8 * rs_row x k + l) + ↑8 * ↑(rs_step x * a) = ↑(8 * rs_row x (k + a) + l) ∧ ↑(8 * rs_row x (k + a) + l) - ↑8 * ↑(rs_step x * a) = ↑(8 * rs_row x k + l) -/ omega
  rw [rs_terms] at h
  --> h : a < min n (rs_len x) - (n - rs_len y)
  exact ⟨(E x _ (by omega)).1, by refine .trans ?_ (E y _ (by omega)).2; congr 4; /-> ⊢ min n (rs_len y) - 1 = n - 1 - (n - rs_len y + a) + a -/ omega⟩

theorem line_lt : rs_line x l < 999 := by unfold rs_line rs_last; /-> ⊢ (8 * min l (x / 2 ^ 42 % 128) + 15) / 7 < 999 -/ omega

theorem fields (h : w % 4096 = 32 * n) (e : a = w + k) (H : 7 * k ≤ n + 2) : a % 32 = k ∧ a / 32 % 128 = n := by
  have : k < 32 := by omega
  have : a / 32 = 128 * (w / 4096) + n := by clear H; omega
  clear H; omega

variable [Job]

theorem mem_le (e) : MEM e ≤ fw_M := by rw [MEM_]; unlet; exact min_le_left ..

theorem word_le (x l k s) : word x l k s ≤ fw_M := by rw [word_]; split; /-> h✝ : k < rs_len x  ⊢ MEM (8 * rs_row x k + rs_line x l - s * rs_gap x) ≤ fw_M -/ exacts [mem_le _, Nat.zero_le _]

theorem word_min (h : rs_last x ≤ n) : word x (min l n) = word x l := by ext; /-> ⊢ word x (min l n) x✝¹ x✝ = word x l x✝¹ x✝ -/ simp only [word_, rs_line, min_assoc, min_eq_right h]

theorem mem_head (h : MEM (8 * R) % 4096 = 32 * n) (t) (H : 7 * t ≤ n + 2 ∧ k = 8 * (R + t) ∧ k < a := by omega) : (if k < a then if k < a then MEM k else fw_fail else 0) = MEM (8 * R) + t := by
  rw [if_pos H.2.2, if_pos H.2.2]
  --> ⊢ MEM k = MEM (8 * R) + t
  induction t generalizing k with
  --> H : 7 * 0 ≤ n + 2 ∧ k = 8 * (R + 0) ∧ k < a  ⊢ MEM k = MEM (8 * R) + 0
  | zero => exact congrArg _ H.2.1
  | succ i ih =>
    --> i : ℕ;  ih : ∀ {k : ℕ}, 7 * i ≤ n + 2 ∧ k = 8 * (R + i) ∧ k < a → MEM k = MEM (8 * R) + i
    --> H : 7 * (i + 1) ≤ n + 2 ∧ k = 8 * (R + (i + 1)) ∧ k < a  ⊢ MEM k = MEM (8 * R) + (i + 1)
    rw [MEM_]; unlet; clear other_ lane_ close_
    --> old : ℕ → ℕ;  old_ : old = fun k_1 => if k_1 < k then MEM k_1 else fw_fail;  known : ℕ → ℕ
    --> known_ : known = fun k_1 => if k_1 < k then old k_1 else 0;  head : ℕ
    --> head_ : head = 8 * ((k - 1) / 8);  c : ℕ;  c_ : c = known head;  t_ : t = c % 32;  other : ℕ
    --> lane : ℕ → ℕ;  close : ℕ
    --> ⊢ min fw_M (if t = 29 then if k % 8 = 0 then c else 0 else if k % 8 = 0 ∧ 7 * t + 5 ≤ c / 32 % 128 then c + 1 else if k % 8 ≠ 0 ∧ t < 29 ∧ c / 32 % 128 + 2 < 7 * t + k % 8 then if k % 8 = 7 then close else 0 else if k % 8 ≠ 0 ∧ t < 29 ∧ 2 ≤ 7 * t + k % 8 ∧ c < 127 * 2 ^ 57 then lane (head - 8 * t) else other) = MEM (8 * R) + (i + 1)
    have := mem_le (8 * R); have := fw_M_eq
    --> this✝ : MEM (8 * R) ≤ fw_M;  this : fw_M = 18446744073709551615
    simp (disch := omega) only [known_, old_, if_pos, @ih head] at c_
    --> c_ : c = MEM (8 * R) + i
    simp only [t_, fields h c_ (by omega)]; clear t_
    --> ⊢ min fw_M (if i = 29 then if k % 8 = 0 then c else 0 else if k % 8 = 0 ∧ 7 * i + 5 ≤ n then c + 1 else if k % 8 ≠ 0 ∧ i < 29 ∧ n + 2 < 7 * i + k % 8 then if k % 8 = 7 then close else 0 else if k % 8 ≠ 0 ∧ i < 29 ∧ 2 ≤ 7 * i + k % 8 ∧ c < 127 * 2 ^ 57 then lane (head - 8 * i) else other) = MEM (8 * R) + (i + 1)
    rw [if_neg, if_pos] <;> omega

theorem mem_cap (h : MEM (8 * R) % 4096 = 32 * n) (hl : l ≤ n) (H : k = 8 * (R + (n + 9) / 7) - 1) :
    ∃ a, MEM k % 2 ^ 14 = rs_log a ∧ fw_abs (MEM (8 * R + (8 * l + 15) / 7)) / 32 ≤ a := by
  rw [MEM_]; unlet; clear other_ lane_
  --> old : ℕ → ℕ;  old_ : old = fun k_1 => if k_1 < k then MEM k_1 else fw_fail;  known : ℕ → ℕ
  --> known_ : known = fun k_1 => if k_1 < k then old k_1 else 0;  head : ℕ
  --> head_ : head = 8 * ((k - 1) / 8);  c : ℕ;  c_ : c = known head;  t : ℕ;  t_ : t = c % 32;  other : ℕ
  --> lane : ℕ → ℕ;  close : ℕ
  --> ⊢ ∃ a, min fw_M (if t = 29 then if k % 8 = 0 then c else 0 else if k % 8 = 0 ∧ 7 * t + 5 ≤ c / 32 % 128 then c + 1 else if k % 8 ≠ 0 ∧ t < 29 ∧ c / 32 % 128 + 2 < 7 * t + k % 8 then if k % 8 = 7 then close else 0 else if k % 8 ≠ 0 ∧ t < 29 ∧ 2 ≤ 7 * t + k % 8 ∧ c < 127 * 2 ^ 57 then lane (head - 8 * t) else other) % 2 ^ 14 = rs_log a ∧ …
  simp only [known_, old_] at c_; clear known_
  --> c_ : c = if head < k then if head < k then MEM head else fw_fail else 0
  replace c_ := c_.trans (mem_head h ((n + 2) / 7))
  --> c_ : c = MEM (8 * R) + (n + 2) / 7
  have := fields h c_ (Nat.mul_div_le ..)
  --> this : c % 32 = (n + 2) / 7 ∧ c / 32 % 128 = n
  replace t_ : t = (n + 2) / 7 ∧ c / 32 % 128 = n ∧ t < 29 ∧ k = 8 * (R + t) + 7 := by omega
  clear c_ head_ h H this
  rw [if_neg (by omega), if_neg (by omega), if_pos (by omega), if_pos (by omega), close_]
  unlet; clear after_ close_
  --> page : ℕ → ℕ
  --> page_ : page = fun k_1 => have a := max (k - (8 * k_1 + 1)) 6; have «at» := fun i => fw_abs (old (a - i)); max (max (max (if k_1 = 0 then 0 else fw_abs (old (a + 1))) («at» 0)) (max («at» 1) («at» 2))) (max (max («at» 3) («at» 4)) (if k_1 = t then 0 else «at» 5)) / 32 + old a % 1
  --> pages : ℕ;  pages_ : pages = have summit := rs_job.MEM.summitT page (t + 1); summit;  s : ℕ
  --> s_ : s = rs_log (if t < 3 then max (page 0) (if t = 0 then 0 else max (page 1) (if t = 1 then 0 else page 2)) else pages)
  --> after : ℕ  ⊢ ∃ a, min fw_M (s + 2 ^ 14 * (after % 2 ^ 50)) % 2 ^ 14 = rs_log a ∧ …
  obtain ⟨q, i, hi, e⟩ : ∃ q i, i < 7 ∧ l + 1 = 7 * q + i := ⟨(l + 1) / 7, (l + 1) % 7, by omega⟩
  have : (8 * l + 15) / 7 = 8 * q + i + 1 := Nat.div_eq_of_lt_le (by omega) (by omega)
  rw [this]; replace : q ≤ t := t_.1 ▸ (Nat.le_div_iff_mul_le (by decide)).2 (by omega)
  --> ⊢ ∃ a, … ∧ fw_abs (MEM (8 * R + (8 * q + i + 1))) / 32 ≤ a
  refine ⟨_, Eq.trans ?_ s_, le_trans (b := page (t - q)) ?_ ?_⟩
  --> ⊢ min fw_M (s + 2 ^ 14 * (after % 2 ^ 50)) % 2 ^ 14 = s
  · have := s_.trans_le (min_le_right ..); rw [fw_M_eq]; clear * - this; /-> this : s ≤ 16383  ⊢ min 18446744073709551615 (s + 2 ^ 14 * (after % 2 ^ 50)) % 2 ^ 14 = s -/ omega
  --> ⊢ fw_abs (MEM (8 * R + (8 * q + i + 1))) / 32 ≤ page (t - q)
  · rw [page_]; beta_reduce; unlet
    --> a : ℕ;  a_ : a = max (k - (8 * (t - q) + 1)) 6;  at : ℕ → ℕ
    --> at_ : «at» = fun i => fw_abs (old (a - i))
    --> ⊢ … ≤ max (max (max (if t - q = 0 then 0 else fw_abs (old (a + 1))) («at» 0)) (max («at» 1) («at» 2))) (max (max («at» 3) («at» 4)) (if t - q = t then 0 else «at» 5)) / 32 + old a % 1
    refine le_add_right (Nat.div_le_div_right ?_)
    --> ⊢ fw_abs (MEM (8 * R + (8 * q + i + 1))) ≤ max (max (max (if t - q = 0 then 0 else fw_abs (old (a + 1))) («at» 0)) (max («at» 1) («at» 2))) (max (max («at» 3) («at» 4)) (if t - q = t then 0 else «at» 5))
    obtain rfl | hi : i = 6 ∨ i < 6 := by omega
    --> ⊢ fw_abs (MEM (8 * R + (8 * q + 6 + 1))) ≤ …
    · simp only [le_max_iff, old_]; left; left; left; rw [if_neg (by omega), if_pos (by omega)]; apply le_of_eq; congr 2; /-> ⊢ 8 * R + (8 * q + 6 + 1) = a + 1 -/ omega
    rw [show fw_abs (MEM _) = «at» (5 - i) by simp only [at_, old_]; rw [if_pos (by omega)]; congr 2; /-> ⊢ 8 * R + (8 * q + i + 1) = a - (5 - i) -/ omega]
    --> ⊢ «at» (5 - i) ≤ …
    clear * - hi e this
    interval_cases i <;> simp only [le_max_iff, le_rfl, or_true, true_or, Nat.reduceSub]
    --> e : l + 1 = 7 * q + 0;  hi : 0 < 6
    --> ⊢ (((«at» 5 ≤ if t - q = 0 then 0 else fw_abs (old (a + 1))) ∨ «at» 5 ≤ «at» 0) ∨ «at» 5 ≤ «at» 1 ∨ «at» 5 ≤ «at» 2) ∨ («at» 5 ≤ «at» 3 ∨ «at» 5 ≤ «at» 4) ∨ «at» 5 ≤ if t - q = t then 0 else «at» 5
    simp [show t - q ≠ t by omega]
  --> ⊢ page (t - q) ≤ if t < 3 then max (page 0) (if t = 0 then 0 else max (page 1) (if t = 1 then 0 else page 2)) else pages
  split
  --> h✝ : t < 3
  --> ⊢ page (t - q) ≤ max (page 0) (if t = 0 then 0 else max (page 1) (if t = 1 then 0 else page 2))
  · have : t - q ≤ t := Nat.sub_le ..
    generalize t - q = i at this; rename_i h; clear * - this h
    --> h : t < 3;  this : i ≤ t
    --> ⊢ page i ≤ max (page 0) (if t = 0 then 0 else max (page 1) (if t = 1 then 0 else page 2))
    interval_cases t <;> interval_cases i <;> simp
  --> h✝ : ¬t < 3  ⊢ page (t - q) ≤ pages
  exact pages_ ▸ le_fold (rs_job.MEM.summitT.eq_def _) (Nat.sub_lt_succ ..)

theorem capped (h : k < rs_len x) (l) : (fw_abs (word x l k 0) + 2 : ℕ) ≤ 32 * uv (256 * cap x k + ub_one) := by
  grw [show fw_abs _ + 2 ≤ 32 * (fw_abs (word x l k 0) / 32 + 2) by omega, Nat.cast_mul]
  --> ⊢ ↑32 * ↑(fw_abs (word x l k 0) / 32 + 2) ≤ 32 * uv (256 * cap x k + ub_one)
  refine mul_le_mul_of_nonneg_left ?_ (by norm_num)
  --> ⊢ ↑(fw_abs (word x l k 0) / 32 + 2) ≤ uv (256 * cap x k + ub_one)
  by_cases c : 16383 ≤ cap x k
  --> c : 16383 ≤ cap x k
  · have := (rep_fi (word_le x l k 0)).2
    --> this : -2 ^ 63 ≤ fi (word x l k 0) ∧ fi (word x l k 0) < 2 ^ 63
    grw [← uv_mono (show rs_unit 699 ≤ _ by rw [rs_unit, ub_one_eq]; omega), uv_unit, abs_word (word_le ..), show Int.natAbs _ / 32 + 2 ≤ 2 ^ 59 by omega]; /-> ⊢ ↑(2 ^ 59) ≤ 2 ^ (↑699 - 640) -/ norm_num
  --> c : ¬16383 ≤ cap x k
  rw [cap_] at c ⊢; split_ifs at c ⊢ with e; swap; /-> e : ¬MEM (8 * rs_row x k) % 4096 = 32 * rs_last x;  c : ¬16383 ≤ 2 ^ 14  ⊢ ↑(fw_abs (word x l k 0) / 32 + 2) ≤ uv (256 * 2 ^ 14 + ub_one) -/ omega
  --> e : MEM (8 * rs_row x k) % 4096 = 32 * rs_last x;  c : ¬16383 ≤ MEM (rs_cap x k) % 2 ^ 14
  --> ⊢ ↑(fw_abs (word x l k 0) / 32 + 2) ≤ uv (256 * (MEM (rs_cap x k) % 2 ^ 14) + ub_one)
  obtain ⟨a, b, H⟩ := mem_cap (k := rs_cap x k) e (min_le_right l _) rfl
  --> a : ℕ;  b : MEM (rs_cap x k) % 2 ^ 14 = rs_log a
  --> H : fw_abs (MEM (8 * rs_row x k + (8 * min l (rs_last x) + 15) / 7)) / 32 ≤ a
  grw [word_, if_pos h, rs_line, zero_mul, Nat.sub_zero, H, uv_nat]
  --> ⊢ uv (ub_nat (a + 2)) ≤ uv (256 * (MEM (rs_cap x k) % 2 ^ 14) + ub_one)
  rw [rs_log] at b; /-> b : MEM (rs_cap x k) % 2 ^ 14 = min ((ub_nat (a + 2) + 255 - ub_one) / 256) 16383 -/ exact uv_mono (by omega)

def co (x l k : ℕ) : ℝ := pv (word x l k 0) (word x l k 1)

def cv (x y n l : ℕ) : ℝ := ∑ a ∈ range n, co x l a * co y l (n - 1 - a)

def upper (x y n l : ℕ) : ℕ := ∑ a ∈ range (rs_terms x y n), rs_raw (MEM (rs_at (8 * rs_row x (n - rs_len y) + rs_line x l) (8 * rs_step x) a))
  (MEM (rs_to (8 * rs_row y (min n (rs_len y) - 1) + rs_line y l) (8 * rs_step y) a)) / 64

theorem co_zero (h : ¬k < rs_len x) : co x l k = 0 := by simp [co, word_, h]

theorem cv_eq : cv x y n l = ∑ a ∈ range (rs_terms x y n), co x l (n - rs_len y + a) * co y l (n - 1 - (n - rs_len y + a)) := by
  have := rs_terms.eq_1 x y n
  --> this : rs_terms x y n = min n (rs_len x) - (n - rs_len y)
  refine .symm <| sum_of_injOn (n - rs_len y + ·) (add_right_injective _).injOn (fun _ => by simp; omega) (fun i h e => ?_) fun _ _ => rfl
  --> i : ℕ;  h : i ∈ range n;  e : i ∉ (fun x => n - rs_len y + x) '' ↑(range (rs_terms x y n))
  --> ⊢ co x l i * co y l (n - 1 - i) = 0
  rw [mem_range] at h
  --> h : i < n
  by_contra c
  --> c : ¬co x l i * co y l (n - 1 - i) = 0  ⊢ False
  have := mt co_zero (left_ne_zero_of_mul c); have := mt co_zero (right_ne_zero_of_mul c)
  --> this✝ : ¬¬i < rs_len x;  this : ¬¬n - 1 - i < rs_len y
  exact e ⟨i - (n - rs_len y), by simp; /-> ⊢ i - (n - rs_len y) < rs_terms x y n ∧ n - rs_len y + (i - (n - rs_len y)) = i -/ omega⟩

theorem dot (x y n l) : Dot (upper x y n l) (lower x y n l) (rs_terms x y n) (cv x y n l) := by
  simp only [lower_, cv_eq]
  refine Eq.subst (motive := Dot _ _ _) (sum_congr rfl fun a h => ?_) (.sum fun _ _ => ⟨mem_le _, .self (mem_le _)⟩)
  --> a : ℕ;  h : a ∈ range (rs_terms x y n)
  --> ⊢ pv (MEM (rs_at (8 * rs_row x (n - rs_len y) + rs_line x l) (8 * rs_step x) a)) (MEM (rs_at (8 * rs_row x (n - rs_len y) + rs_line x l) (8 * rs_step x) a - rs_gap x)) * pv (MEM (rs_to (8 * rs_row y (min n (rs_len y) - 1) + rs_line y l) (8 * rs_step y) a)) (MEM (rs_to (8 * rs_row y (min n (rs_len y) - 1) + rs_line y l) (8 * rs_step y) a - rs_gap y)) = co x l (n - rs_len y + a) * co y l (n - 1 - (n - rs_len y + a))
  have := rs_terms.eq_1 x y n; rw [mem_range] at h
  --> h : a < rs_terms x y n;  this : rs_terms x y n = min n (rs_len x) - (n - rs_len y)
  simp (disch := omega) only [at_eq h line_lt, co, word_, if_pos, zero_mul, one_mul, Nat.sub_zero]

theorem out_le : rs_out x n A w B (up % 32) ≤ fw_M := by
  unlet rs_out; split_ifs with k; swap; /-> u : ℕ;  u_ : u = 2 ^ 57 + 2 * x - (2 * rs_bias - 1) * n;  h : ℕ;  h_ : h = fw_pow (61 - up % 32);  z : ℕ;  z_ : z = h + rs_raw (fw_key (fw_shl u 6)) A + rs_raw w B - (128 * rs_bias - 6);  k : ¬(0 < u ∧ u < 2 ^ 58 ∧ 0 < z ∧ z < 2 * h)  ⊢ 2 ^ 63 ≤ fw_M -/ decide
  --> u : ℕ;  u_ : u = 2 ^ 57 + 2 * x - (2 * rs_bias - 1) * n;  h : ℕ;  h_ : h = fw_pow (61 - up % 32)
  --> z : ℕ;  z_ : z = h + rs_raw (fw_key (fw_shl u 6)) A + rs_raw w B - (128 * rs_bias - 6)
  --> k : 0 < u ∧ u < 2 ^ 58 ∧ 0 < z ∧ z < 2 * h  ⊢ fw_key (z * fw_pow (up % 32 + 2)) ≤ fw_M
  refine (fi_key (lt_of_lt_of_eq (Nat.mul_lt_mul_of_pos_right k.2.2.2 (by simp)) ?_)).1
  --> ⊢ 2 * h * fw_pow (up % 32 + 2) = 2 ^ 64
  rw [h_, fw_pow_eq, fw_pow_eq, ← pow_succ', ← pow_add]; congr 1; /-> ⊢ 61 - up % 32 + 1 + (up % 32 + 2) = 64 -/ omega

theorem mem_lane (h0 : rs_clash x r + rs_clash y r + rs_clash w r = 0) (h1 : MEM (8 * R) = rs_control x y w r A B up) (h2 : MEM (8 * R - 1) / 2 ^ 58 = k + 1)
    (h3 : rs_linked (MEM (8 * R + 1)) R x y w k d = 1) (h : A < 256 ∧ B < 256) (hd : d < 2) (l) : MEM (8 * R + rs_line r l) =
    rs_out (upper x y (k + 1 - d) l) (rs_terms x y (k + 1 - d)) (rs_pow (128 * A + 2 * (d * k - 1))) (word w l k 0) (rs_pow (128 * B)) (up % 32) := by
  obtain ⟨q, i, e⟩ : ∃ q i, rs_line r l = 8 * q + i ∧ 0 < i ∧ i < 8 ∧ 2 ≤ 7 * q + i ∧ 7 * q + i ≤ rs_last r + 2 ∧ rs_last r < 128 :=
    ⟨rs_line r l / 8, rs_line r l % 8, by have := handle_lt r; rw [rs_line]; omega⟩
  rw [MEM_]; unlet; clear other_ close_
  --> old : ℕ → ℕ;  old_ : old = fun k => if k < 8 * R + rs_line r l then MEM k else fw_fail;  known : ℕ → ℕ
  --> known_ : known = fun k => if k < 8 * R + rs_line r l then old k else 0;  head : ℕ
  --> head_ : head = 8 * ((8 * R + rs_line r l - 1) / 8);  c : ℕ;  c_ : c = known head;  t : ℕ
  --> t_ : t = c % 32;  other : ℕ;  lane : ℕ → ℕ;  close : ℕ  ⊢ (long)
  rw [rs_control] at h1
  --> h1 : MEM (8 * R) = 32 * rs_last r + 2 ^ 12 * rs_step x + 2 ^ 25 * rs_step y + 2 ^ 38 * A + 2 ^ 46 * B + 2 ^ 54 * rs_flag x r + 2 ^ 55 * rs_flag y r + 2 ^ 56 * rs_flag w r + 2 ^ 57 * (up % 32)
  --> ⊢ (long)
  simp only [known_, old_] at c_; clear known_
  --> c_ : c = if head < 8 * R + rs_line r l then if head < 8 * R + rs_line r l then MEM head else fw_fail else 0
  --> ⊢ (long)
  replace c_ := c_.trans (@mem_head R (rs_last r) _ _ _ (by clear * - h1 e; omega) q (by clear h1; /-> ⊢ 7 * q ≤ rs_last r + 2 ∧ head = 8 * (R + q) ∧ head < 8 * R + rs_line r l -/ omega))
  --> c_ : c = MEM (8 * R) + q  ⊢ (long)
  have C : t = q ∧ c < 2 ^ 62 ∧ c / 32 % 128 = rs_last r ∧ c / 2 ^ 12 % 2 ^ 13 = rs_step x ∧ c / 2 ^ 25 % 2 ^ 13 = rs_step y ∧ c / 2 ^ 38 % 256 = A ∧
      c / 2 ^ 46 % 256 = B ∧ c / 2 ^ 54 % 2 = rs_flag x r ∧ c / 2 ^ 55 % 2 = rs_flag y r ∧ c / 2 ^ 56 % 2 = rs_flag w r ∧ c / 2 ^ 57 % 32 = up % 32 := by
    clear * - h1 e c_ t_ h
    have f x : rs_flag x r < 2 ∧ rs_step x < 2 ^ 13 := by unfold rs_flag rs_step; /-> ⊢ (if rs_last x = rs_last r then 0 else 1) < 2 ∧ x / 2 ^ 28 % 2 ^ 13 < 2 ^ 13 -/ split <;> omega
    have := f x; have := f y; have := f w; 
    --> this✝¹ : rs_flag x r < 2 ∧ rs_step x < 2 ^ 13;  this✝ : rs_flag y r < 2 ∧ rs_step y < 2 ^ 13
    --> this : rs_flag w r < 2 ∧ rs_step w < 2 ^ 13
    have F {c f g a} b (e : c / 2 ^ a = f + 2 ^ b * g) (h : f < 2 ^ b) : c / 2 ^ a % 2 ^ b = f ∧ c / 2 ^ (a + b) = g := by
      rw [pow_add, ← Nat.div_div_eq_div_mul, and_comm, Nat.div_mod_unique b.two_pow_pos]; /-> ⊢ f + 2 ^ b * g = c / 2 ^ a ∧ f < 2 ^ b -/ exact ⟨e.symm, h⟩
    have a0 := @F c q (rs_last r + 2 ^ 7 * (rs_step x + 2 ^ 13 * (rs_step y + 2 ^ 13 * (A + 2 ^ 8 * (B + 2 ^ 8 * (rs_flag x r + 2 ^ 1 * (rs_flag y r +
      2 ^ 1 * (rs_flag w r + 2 ^ 1 * (up % 32))))))))) 0 5 (by omega) (by omega)
    --> a0 : c / 2 ^ 0 % 2 ^ 5 = q ∧ c / 2 ^ (0 + 5) = rs_last r + 2 ^ 7 * (rs_step x + 2 ^ 13 * (rs_step y + 2 ^ 13 * (A + 2 ^ 8 * (B + 2 ^ 8 * (rs_flag x r + 2 ^ 1 * (rs_flag y r + 2 ^ 1 * (rs_flag w r + 2 ^ 1 * (up % 32))))))))
    have a1 := F 7 a0.2 e.2.2.2.2.2; have a2 := F 13 a1.2 (f x).2; have a3 := F 13 a2.2 (f y).2; have a4 := F 8 a3.2 h.1
    --> a1 : c / 2 ^ (0 + 5) % 2 ^ 7 = rs_last r ∧ c / 2 ^ (0 + 5 + 7) = rs_step x + 2 ^ 13 * (rs_step y + 2 ^ 13 * (A + 2 ^ 8 * (B + 2 ^ 8 * (rs_flag x r + 2 ^ 1 * (rs_flag y r + 2 ^ 1 * (rs_flag w r + 2 ^ 1 * (up % 32)))))))
    --> a2 : c / 2 ^ (0 + 5 + 7) % 2 ^ 13 = rs_step x ∧ c / 2 ^ (0 + 5 + 7 + 13) = rs_step y + 2 ^ 13 * (A + 2 ^ 8 * (B + 2 ^ 8 * (rs_flag x r + 2 ^ 1 * (rs_flag y r + 2 ^ 1 * (rs_flag w r + 2 ^ 1 * (up % 32))))))
    --> a3 : c / 2 ^ (0 + 5 + 7 + 13) % 2 ^ 13 = rs_step y ∧ c / 2 ^ (0 + 5 + 7 + 13 + 13) = A + 2 ^ 8 * (B + 2 ^ 8 * (rs_flag x r + 2 ^ 1 * (rs_flag y r + 2 ^ 1 * (rs_flag w r + 2 ^ 1 * (up % 32)))))
    --> a4 : c / 2 ^ (0 + 5 + 7 + 13 + 13) % 2 ^ 8 = A ∧ c / 2 ^ (0 + 5 + 7 + 13 + 13 + 8) = B + 2 ^ 8 * (rs_flag x r + 2 ^ 1 * (rs_flag y r + 2 ^ 1 * (rs_flag w r + 2 ^ 1 * (up % 32))))
    have a5 := F 8 a4.2 h.2; have a6 := F 1 a5.2 (f x).1; have a7 := F 1 a6.2 (f y).1; have a8 := F 1 a7.2 (f w).1
    --> a5 : c / 2 ^ (0 + 5 + 7 + 13 + 13 + 8) % 2 ^ 8 = B ∧ c / 2 ^ (0 + 5 + 7 + 13 + 13 + 8 + 8) = rs_flag x r + 2 ^ 1 * (rs_flag y r + 2 ^ 1 * (rs_flag w r + 2 ^ 1 * (up % 32)))
    --> a6 : c / 2 ^ (0 + 5 + 7 + 13 + 13 + 8 + 8) % 2 ^ 1 = rs_flag x r ∧ c / 2 ^ (0 + 5 + 7 + 13 + 13 + 8 + 8 + 1) = rs_flag y r + 2 ^ 1 * (rs_flag w r + 2 ^ 1 * (up % 32))
    --> a7 : c / 2 ^ (0 + 5 + 7 + 13 + 13 + 8 + 8 + 1) % 2 ^ 1 = rs_flag y r ∧ c / 2 ^ (0 + 5 + 7 + 13 + 13 + 8 + 8 + 1 + 1) = rs_flag w r + 2 ^ 1 * (up % 32)
    --> a8 : c / 2 ^ (0 + 5 + 7 + 13 + 13 + 8 + 8 + 1 + 1) % 2 ^ 1 = rs_flag w r ∧ c / 2 ^ (0 + 5 + 7 + 13 + 13 + 8 + 8 + 1 + 1 + 1) = up % 32
    exact ⟨by simpa [t_] using a0.1, by clear a0 a1 a2 a3 a4 a5 a6 a7 a8; omega, a1.1, a2.1, a3.1, a4.1, a5.1, a6.1, a7.1, a8.1, (congrArg (· % 32) a8.2).trans (Nat.mod_mod ..)⟩
  have E x (h : rs_clash x r = 0) a : (a < R → old (8 * a + rs_line x l) = MEM (8 * a + rs_line x l)) ∧
      ∀ f D, f % 2 = rs_flag x r → a + D % 2 ^ 19 = R → rs_from f D (8 * R + rs_line r l) (8 * R) = 8 * a + rs_line x l := by
    simp only [old_]; clear * - h
    --> ⊢ (a < R → (if 8 * a + rs_line x l < 8 * R + rs_line r l then MEM (8 * a + rs_line x l) else fw_fail) = MEM (8 * a + rs_line x l)) ∧ …
    have : rs_line x l ≤ rs_line r l ∧ rs_line x l = if rs_flag x r = 0 then rs_line r l else 2 := by
      unfold rs_clash rs_flag rs_line at *; split_ifs at h with e <;> simp only [e, if_true, if_false] <;> simp [h]; /-> e : ¬rs_last x = rs_last r;  h : rs_last x = 0  ⊢ 2 ≤ (8 * min l (rs_last r) + 15) / 7 -/ omega
    exact ⟨fun _ => if_pos (by omega), fun _ _ e _ => by rw [rs_from, e]; /-> e : x✝² % 2 = rs_flag x r;  x✝ : a + x✝¹ % 2 ^ 19 = R  ⊢ (if rs_flag x r = 0 then 8 * R + rs_line r l else 8 * R + 2) - 8 * (x✝¹ % 2 ^ 19) = 8 * a + rs_line x l -/ split_ifs at * <;> omega⟩
  have := C.1; have := C.2.1; have := C.2.2.1
  --> this✝¹ : t = q;  this✝ : c < 2 ^ 62;  this : c / 32 % 128 = rs_last r  ⊢ (long)
  clear h1 c_ t_
  have O : head - 8 * t = 8 * R ∧ old (8 * R + 1) = MEM (8 * R + 1) ∧ old (8 * R - 1) = MEM (8 * R - 1) := by rw [old_]; /-> ⊢ head - 8 * t = 8 * R ∧ (fun k => if k < 8 * R + rs_line r l then MEM k else fw_fail) (8 * R + 1) = MEM (8 * R + 1) ∧ (fun k => if k < 8 * R + rs_line r l then MEM k else fw_fail) (8 * R - 1) = MEM (8 * R - 1) -/ exact ⟨by omega, if_pos (by omega), if_pos (by omega)⟩
  rw [if_neg (by omega), if_neg (by omega), if_neg (by omega), if_pos (by omega), O.1, lane_]
  simp only [O, C, if_true, min_eq_right out_le, h2]
  simp only [rs_linked, Ne.ite_eq_left_iff one_ne_zero] at h3
  generalize MEM (8 * R + 1) = D, k + 1 - d = n at h3
  --> D n : ℕ
  --> h3 : D / 2 ^ 57 = rs_terms x y n + 64 * d ∧ (rs_terms x y n = 0 ∨ rs_row x (n - rs_len y) + D % 2 ^ 19 = R ∧ rs_row x (n - rs_len y + rs_terms x y n - 1) < R ∧ rs_row y (n - (n - rs_len y) - 1) + D / 2 ^ 19 % 2 ^ 19 = R ∧ rs_row y (n - (n - rs_len y) - 1) < R) ∧ if D / 2 ^ 38 % 2 ^ 19 = 0 then rs_len w ≤ k else k < rs_len w ∧ rs_row w k + D / 2 ^ 38 % 2 ^ 19 = R
  --> ⊢ (long)
  obtain ⟨a1, a2, a3⟩ := h3
  --> a1 : D / 2 ^ 57 = rs_terms x y n + 64 * d
  --> a2 : rs_terms x y n = 0 ∨ rs_row x (n - rs_len y) + D % 2 ^ 19 = R ∧ rs_row x (n - rs_len y + rs_terms x y n - 1) < R ∧ rs_row y (n - (n - rs_len y) - 1) + D / 2 ^ 19 % 2 ^ 19 = R ∧ rs_row y (n - (n - rs_len y) - 1) < R
  --> a3 : if D / 2 ^ 38 % 2 ^ 19 = 0 then rs_len w ≤ k else k < rs_len w ∧ rs_row w k + D / 2 ^ 38 % 2 ^ 19 = R
  --> ⊢ (long)
  have := rs_terms.eq_1 x y n; have b := (handle_lt x).2.1
  --> this : rs_terms x y n = min n (rs_len x) - (n - rs_len y);  b : rs_len x < 64  ⊢ (long)
  obtain ⟨-, -, -, -, -, -, -, fx, fy, fw, -⟩ := C
  --> fx : c / 2 ^ 54 % 2 = rs_flag x r;  fy : c / 2 ^ 55 % 2 = rs_flag y r
  --> fw : c / 2 ^ 56 % 2 = rs_flag w r  ⊢ (long)
  clear * - E a1 a2 a3 this b fx fy fw hd h0
  have S (f : ℕ → ℕ) n : (if n = 0 then 0 else if n < 4 then f 0 + if n = 1 then 0 else f 1 + if n = 2 then 0 else f 2 else ∑ a ∈ range n, f a) = ∑ a ∈ range n, f a := by
    rcases n with _ | _ | _ | _ | n <;> simp [sum_range_succ, add_assoc]
  rw [show D / 2 ^ 57 % 64 = rs_terms x y n by omega]
  congr 1
  · refine (S (fun a => rs_raw (old (rs_at _ _ a)) (old (rs_to _ _ a)) / 64) _).trans (sum_congr rfl fun a h => ?_)
    --> a : ℕ;  h : a ∈ range (rs_terms x y n)
    --> ⊢ rs_raw (old (rs_at (rs_from (c / 2 ^ 54) D (8 * R + rs_line r l) (8 * R)) (8 * rs_step x) a)) (old (rs_to (rs_from (c / 2 ^ 55) (D / 2 ^ 19) (8 * R + rs_line r l) (8 * R)) (8 * rs_step y) a)) / 64 = rs_raw (MEM (rs_at (8 * rs_row x (n - rs_len y) + rs_line x l) (8 * rs_step x) a)) (MEM (rs_to (8 * rs_row y (min n (rs_len y) - 1) + rs_line y l) (8 * rs_step y) a)) / 64
    rw [mem_range] at h
    --> h : a < rs_terms x y n
    obtain ⟨b1, b2, b3, b4⟩ := a2.resolve_left (ne_zero_of_lt h)
    --> b1 : rs_row x (n - rs_len y) + D % 2 ^ 19 = R;  b2 : rs_row x (n - rs_len y + rs_terms x y n - 1) < R
    --> b3 : rs_row y (n - (n - rs_len y) - 1) + D / 2 ^ 19 % 2 ^ 19 = R
    --> b4 : rs_row y (n - (n - rs_len y) - 1) < R
    clear a1 a2 a3
    have M {x a b} (h : a ≤ b) : rs_row x a ≤ rs_row x b := by unfold rs_row; /-> ⊢ x % 2 ^ 28 + rs_step x * a ≤ x % 2 ^ 28 + rs_step x * b -/ gcongr
    rw [(E x (by omega) _).2 _ _ fx b1, (E y (by omega) _).2 _ _ fy b3, Nat.sub_sub_eq_min, (at_eq h line_lt).1, (at_eq h line_lt).2,
      (E x (by omega) _).1 ((M (by omega)).trans_lt b2), (E y (by omega) _).1 ((M (by omega)).trans_lt b4)]
  --> ⊢ rs_pow (128 * A + if D < 2 ^ 63 then 0 else 2 * (k + 1 - 2)) = rs_pow (128 * A + 2 * (d * k - 1))
  · clear * - a1 this b hd; congr 2; /-> ⊢ (if D < 2 ^ 63 then 0 else 2 * (k + 1 - 2)) = 2 * (d * k - 1) -/ interval_cases d <;> split <;> omega
  --> ⊢ (if D / 2 ^ 38 % 2 ^ 19 = 0 then 0 else old (rs_from (c / 2 ^ 56) (D / 2 ^ 38) (8 * R + rs_line r l) (8 * R))) = word w l k 0
  clear a1 a2
  rw [word_]; split_ifs at a3 with h
  --> h : D / 2 ^ 38 % 2 ^ 19 = 0;  a3 : rs_len w ≤ k
  --> ⊢ … = if k < rs_len w then MEM (8 * rs_row w k + rs_line w l - 0 * rs_gap w) else 0
  · rw [if_pos h, if_neg a3.not_gt]
  --> h : ¬D / 2 ^ 38 % 2 ^ 19 = 0;  a3 : k < rs_len w ∧ rs_row w k + D / 2 ^ 38 % 2 ^ 19 = R
  --> ⊢ … = if k < rs_len w then MEM (8 * rs_row w k + rs_line w l - 0 * rs_gap w) else 0
  · rw [if_neg h, if_pos a3.1, (E w (by omega) _).2 _ _ fw a3.2, (E w (by omega) _).1 (by omega), zero_mul]; /-> ⊢ MEM (8 * rs_row w k + rs_line w l) = MEM (8 * rs_row w k + rs_line w l - 0) -/ rfl

end L.Resid
end
end

section -- L.Resid.Model
/-! # Taylor models. -/

set_option autoImplicit false
set_option maxHeartbeats 200000

noncomputable section
namespace L.Resid
open Numerics Fx Wiener Chain Encl Finset It
set_option exponentiation.threshold 2000

class Lane where (ln : ℕ)
export Lane (ln)

def Ord (n : ℕ) (f : ℝ → ℝ) (R : ℝ) : Prop := ∀ s ∈ Set.Icc 0 1, WLe (fun ξ => f (s * ξ)) (R * s ^ n)

def sv (x : ℕ) : ℝ := 2 ^ rs_scale x / 2 ^ 256

variable {x y w r z s t u c d e k m n : ℕ} {f g h F H : ℝ → ℝ} {R ξ : ℝ} {a : ℕ → ℝ}

theorem Ord.wle (H : Ord n f R) : WLe f R := by simpa using H 1

theorem Ord.of (H : WLe f R) (n) (e : ∀ k ∈ range n, coef f k = 0) : Ord n f R := fun s k => by
  --> ⊢ WLe (fun ξ => f (s * ξ)) (R * s ^ n)
  simpa +contextual [e] using H.taylor (WMap.id.const_mul ((abs_of_nonneg k.1).trans_le k.2)) ((WLe.const' k.1).mul .id) n

theorem sum_from (h : ∀ k, ¬k < m → a k = 0) : ∑ k ∈ range m, a k - ∑ k ∈ range n, a k = ∑ k ∈ range (m - n), a (k + n) := by
  rw [← sum_cut (le_add_tsub (b := n)) h, sum_range_add]; /-> ⊢ ∑ x ∈ range n, a x + ∑ x ∈ range (m - n), a (n + x) - ∑ k ∈ range n, a k = ∑ k ∈ range (m - n), a (k + n) -/ simp [add_comm n]

theorem sum_top (h : ∀ k, ¬k < m → a k = 0) : ∑ k ∈ range m, a k - ∑ k ∈ range n, a k = ∑ t ∈ range (m - n), a (m - (t + 1)) := by
  rw [sum_from h, ← sum_range_reflect]; /-> ⊢ ∑ j ∈ range (m - n), a (m - n - 1 - j + n) = ∑ t ∈ range (m - n), a (m - (t + 1)) -/ exact sum_congr rfl fun _ k => congrArg a (by rw [mem_range] at k; /-> k : x✝ < m - n  ⊢ m - n - 1 - x✝ + n = m - (x✝ + 1) -/ omega)

@[simp] theorem op_tm : rs_op (rs_tm z e) = z := by unfold rs_op rs_tm; /-> ⊢ (2 ^ 32 * z + min (e - (ub_one - 2 ^ 31)) (2 ^ 32 - 1)) / 2 ^ 32 = z -/ omega

theorem Le.ite {P : Prop} [Decidable P] (h : P → Le f x) (k : ¬P → Le f y) : Le f (if P then x else y) := iteInduction h k

theorem le_tm : rs_e (rs_tm z e) < rs_bad → e ≤ rs_e (rs_tm z e) := by unfold rs_e rs_tm; /-> ⊢ (if (2 ^ 32 * z + min (e - (ub_one - 2 ^ 31)) (2 ^ 32 - 1)) % 2 ^ 32 = 2 ^ 32 - 1 then rs_bad else ub_one - 2 ^ 31 + (2 ^ 32 * z + min (e - (ub_one - 2 ^ 31)) (2 ^ 32 - 1)) % 2 ^ 32) < rs_bad → e ≤ if (2 ^ 32 * z + min (e - (ub_one - 2 ^ 31)) (2 ^ 32 - 1)) % 2 ^ 32 = 2 ^ 32 - 1 then rs_bad else ub_one - 2 ^ 31 + (2 ^ 32 * z + min (e - (ub_one - 2 ^ 31)) (2 ^ 32 - 1)) % 2 ^ 32 -/ split <;> omega

theorem tm_bad : rs_e (rs_tm z rs_bad) = rs_bad := if_pos (by rw [rs_tm, bad_eq, ub_one_eq]; /-> ⊢ (2 ^ 32 * z + min (2 ^ 50 - (2 ^ 40 - 2 ^ 31)) (2 ^ 32 - 1)) % 2 ^ 32 = 2 ^ 32 - 1 -/ omega)

variable [Job] [Item]

abbrev σ : ℝ := rs_qt ^ sig

def Prim (d : ℕ) (F f : ℝ → ℝ) : Prop := ∀ ξ, if d = 0 then F ξ = f ξ else F 0 = 0 ∧ HasDerivAt F (σ * f ξ) ξ

theorem σ_pos : 0 < σ := pow_pos qt_pos _

theorem wle_mon (k : ℕ) : WLe (fun ξ => (σ * ξ) ^ k) (σ ^ k) := (((WLe.const' σ_pos.le).mul .id).pow k).cast

namespace Prim

theorem sub (p : Prim d F f) (q : Prim d H h) : Prim d (fun ξ => F ξ - H ξ) fun ξ => f ξ - h ξ := fun ξ => by
  --> ⊢ if d = 0 then (fun ξ => F ξ - H ξ) ξ = (fun ξ => f ξ - h ξ) ξ else (fun ξ => F ξ - H ξ) 0 = 0 ∧ HasDerivAt (fun ξ => F ξ - H ξ) (σ * (fun ξ => f ξ - h ξ) ξ) ξ
  have p := p ξ; have q := q ξ; split_ifs at *
  --> h✝ : d = 0;  p : F ξ = f ξ;  q : H ξ = h ξ  ⊢ (fun ξ => F ξ - H ξ) ξ = (fun ξ => f ξ - h ξ) ξ
  exacts [congr($p - $q), ⟨by simp [p, q], (p.2.sub q.2).congr_deriv (by ring)⟩]

theorem of_continuous (d) (h : Continuous f) : ∃ F, Prim d F f := by
  unfold Prim; split
  --> h✝ : d = 0  ⊢ ∃ F, ∀ (ξ : ℝ), F ξ = f ξ
  exacts [⟨f, fun _ => rfl⟩, ⟨_, fun ξ => And.symm ⟨(h.integral_hasStrictDerivAt 0 ξ).hasDerivAt.const_mul σ, by simp⟩⟩]

theorem sum (a : ℕ → ℝ) (s) : Prim 1 (fun ξ => ∑ k ∈ s, a k / (k + 1) * (σ * ξ) ^ (k + 1)) fun ξ => ∑ k ∈ s, a k * (σ * ξ) ^ k := fun ξ => ⟨by simp, by
  --> ⊢ HasDerivAt (fun ξ => ∑ k ∈ s, a k / (↑k + 1) * (σ * ξ) ^ (k + 1)) (σ * (fun ξ => ∑ k ∈ s, a k * (σ * ξ) ^ k) ξ) ξ
  rw [mul_sum]; /-> ⊢ HasDerivAt (fun ξ => ∑ k ∈ s, a k / (↑k + 1) * (σ * ξ) ^ (k + 1)) (∑ i ∈ s, σ * (a i * (σ * ξ) ^ i)) ξ -/ exact .fun_sum fun k _ => (((hasDerivAt_const_mul σ).fun_pow _).const_mul _).congr_deriv (by simp; /-> k : ℕ;  x✝ : k ∈ s  ⊢ a k / (↑k + 1) * ((↑k + 1) * (σ * ξ) ^ k * σ) = σ * (a k * (σ * ξ) ^ k) -/ field)⟩

theorem refl : Prim 0 f f := fun _ => rfl

theorem const_mul (p : Prim 1 F f) (x : ℝ) : Prim 1 (x * F ·) (x * f ·) := fun ξ => ⟨by simp [(p 0).1], ((p ξ).2.const_mul x).congr_deriv (by ring)⟩

theorem low (h : a 0 = 0) (hd : d < 2) (n) : Prim d (fun ξ => ∑ k ∈ range n, a (k + 1 - d) / (d * k - 1 + 1 : ℕ) * (σ * ξ) ^ k)
    fun ξ => ∑ k ∈ range (n - d), a (k + 1) * (σ * ξ) ^ k := by
  interval_cases d
  --> hd : 0 < 2
  --> ⊢ Prim 0 (fun ξ => ∑ k ∈ range n, a (k + 1 - 0) / ↑(0 * k - 1 + 1) * (σ * ξ) ^ k) fun ξ => ∑ k ∈ range (n - 0), a (k + 1) * (σ * ξ) ^ k
  · simp [Prim]
  --> hd : 1 < 2
  --> ⊢ Prim 1 (fun ξ => ∑ k ∈ range n, a (k + 1 - 1) / ↑(1 * k - 1 + 1) * (σ * ξ) ^ k) fun ξ => ∑ k ∈ range (n - 1), a (k + 1) * (σ * ξ) ^ k
  cases n
  --> ⊢ Prim 1 (fun ξ => ∑ k ∈ range 0, …) fun ξ => ∑ k ∈ range (0 - 1), a (k + 1) * (σ * ξ) ^ k
  exacts [sum a ∅, by simpa [sum_range_succ', h] using sum _ _]

theorem wle (p : Prim d F f) (h : Ord n f R) (hd : d < 2 := by omega) : WLe F (R / (d * n + 1 : ℕ) * σ ^ d) := by
  interval_cases d
  --> p : Prim 0 F f;  hd : 0 < 2  ⊢ WLe F (R / ↑(0 * n + 1) * σ ^ 0)
  · exact h.wle.cast (fun ξ _ => p ξ) (by simp)
  --> p : Prim 1 F f;  hd : 1 < 2  ⊢ WLe F (R / ↑(1 * n + 1) * σ ^ 1)
  refine (WLe.of_deriv (F := fun s ξ => F (s * ξ)) fun s k => ⟨(((WLe.const' σ_pos.le).mul (h s k)).mul .id).mono (le_of_eq ?_),
    (hasDerivAt_pow (n + 1) s).const_mul (R / (n + 1) * σ), fun ξ _ => (p _).2.comp s (hasDerivAt_mul_const ξ)⟩).cast (by simp [(p 0).1]) (by simp)
  --> s : ℝ;  k : s ∈ Set.Icc 0 1  ⊢ σ * (R * s ^ n) * 1 = R / (↑n + 1) * σ * (↑(n + 1) * s ^ (n + 1 - 1))
  simp; /-> ⊢ σ * (R * s ^ n) = R / (↑n + 1) * σ * ((↑n + 1) * s ^ n) -/ field

theorem le (p : Prim 1 F f) (h : WLe f R) : WLe F R := (p.wle (.of h 0 nofun)).mono (by simpa using mul_le_of_le_one_right h.nonneg (qt_pow (n := sig) 0))

end Prim

variable [Lane]

def part (x n : ℕ) (ξ : ℝ) : ℝ := ∑ k ∈ range n, sv x * co x ln k * (σ * ξ) ^ k

def poly (z : ℕ) := part (HD z) (rs_len (HD z))

structure TM (t : ℕ) (f : ℝ → ℝ) : Prop where
  le : Le (fun ξ => f ξ - poly (rs_op t) ξ) (rs_e t)

theorem size_spec (h : t < rs_len x) : |sv x * co x ln (rs_len x - (t + 1))| * σ ^ (rs_len x - (t + 1)) ≤ uv (size x t) := by
  have e a b : a + b = ub_mul (a + ub_one) b := by rw [ub_mul]; /-> ⊢ a + b = a + ub_one + b - ub_one -/ omega
  have := qt_pos
  --> this : 0 < rs_qt
  simp only [size_]; rw [e (256 * _)]
  --> ⊢ … ≤ uv (ub_mul (256 * cap x (rs_len x - (t + 1)) + ub_one) (rs_damp (326 + rs_scale x) (sig * (rs_len x - (t + 1)))))
  grw [← uv_mul, ← uv_damp, abs_mul, co, pv_abs (word_le ..), capped (by omega), sv, abs_of_pos (by positivity)]
  --> ⊢ 2 ^ rs_scale x / 2 ^ 256 * (32 * uv … / 2 ^ 63) * σ ^ (rs_len x - (t + 1)) ≤ uv (256 * cap x (rs_len x - (t + 1)) + ub_one) * (2 ^ (326 + rs_scale x) / 2 ^ 640 * rs_qt ^ (sig * (rs_len x - (t + 1))))
  exact le_of_eq (by ring)

theorem beyond_le (x n) : ∑ t ∈ range (rs_len x - n), uv (size x t) ≤ uv (beyond x n) := by simp only [beyond_, uv_fold (rs_job.aboveT.eq_def _)]

theorem beyond_spec (x n) : WLe (fun ξ => part x (rs_len x) ξ - part x n ξ) (∑ t ∈ range (rs_len x - n), uv (size x t)) :=
  (WLe.sum fun _ k => ((wle_mon _).const_mul _).mono (size_spec ((mem_range.1 k).trans_le (Nat.sub_le ..)))).congr fun _ _ => sum_top fun _ k => by simp [co_zero k]

theorem worst_spec (x s) : WLe (fun ξ => part x (rs_len x) ξ - part x s ξ) (sv x / 2 ^ 56 * (worst x s - (s * (2 ^ 56 - fx_pos (word x ln 0 0) / 128) : ℕ))) := by
  have := qt_pos; have : 0 < sv x := by rw [sv]; /-> this : 0 < rs_qt  ⊢ 0 < 2 ^ rs_scale x / 2 ^ 256 -/ positivity
  refine (WLe.sum fun _ _ => (wle_mon _).const_mul _).cast (fun _ _ => sum_from fun _ k => by simp [co_zero k]) ?_
  --> ⊢ ∑ i ∈ range (rs_len x - s), |sv x * co x ln (i + s)| * σ ^ (i + s) ≤ sv x / 2 ^ 56 * …
  simp only [worst_]
  --> ⊢ … ≤ sv x / 2 ^ 56 * (↑(rs_job.wideT (fun l => s * (2 ^ 56 - fx_pos (word x l 0 0) / 128) + ∑ k ∈ range (rs_len x - s), (fx_umul (fw_abs (word x l (k + s) 0) / 128 + 2) (rs_dampT (sig * (k + s))) + 1)) (rs_last x + 1)) - …)
  grw [← le_fold (rs_job.wideT.eq_def _) (Nat.lt_add_one_of_le (min_le_right ln _)), word_min le_rfl, Nat.cast_add, add_sub_cancel_left, Nat.cast_sum, mul_sum]
  --> ⊢ … ≤ ∑ i ∈ range (rs_len x - s), sv x / 2 ^ 56 * ↑(fx_umul (fw_abs (word x ln (i + s) 0) / 128 + 2) (rs_dampT (sig * (i + s))) + 1)
  refine sum_le_sum fun k _ => ?_
  --> k : ℕ;  x✝ : k ∈ range (rs_len x - s)
  --> ⊢ |sv x * co x ln (k + s)| * σ ^ (k + s) ≤ sv x / 2 ^ 56 * ↑(fx_umul (fw_abs (word x ln (k + s) 0) / 128 + 2) (rs_dampT (sig * (k + s))) + 1)
  grw [Nat.cast_succ, ← (cast_fx_umul _ _).1, rs_dampT, ← uv_ceil, ← uv_damp, abs_mul, co, pv_abs (word_le ..), abs_of_pos this,
    (by omega : ∀ n, n + 2 ≤ 128 * (n / 128 + 2)) (fw_abs _), Nat.cast_mul]
  --> ⊢ sv x * (↑128 * ↑… / 2 ^ 63) * σ ^ (k + s) ≤ sv x / 2 ^ 56 * (↑(fw_abs (word x ln (k + s) 0) / 128 + 2) * (2 ^ 700 / 2 ^ 640 * rs_qt ^ (sig * (k + s))) / 2 ^ 60 - 1 + 1)
  exact le_of_eq (by push_cast; /-> ⊢ sv x * (128 * (↑(fw_abs (word x ln (k + s) 0) / 128) + 2) / 2 ^ 63) * σ ^ (k + s) = sv x / 2 ^ 56 * ((↑(fw_abs (word x ln (k + s) 0) / 128) + 2) * … / 2 ^ 60 - 1 + 1) -/ ring)

theorem wle_norm (z) : WLe (poly z) (uv (NORM z)) := by
  rw [NORM_]; split
  --> h✝ : keen z = 7
  --> ⊢ WLe (poly z) (uv (ub_mul (ub_nat (worst (HD z) 0)) (rs_unit (328 + rs_scale (HD z)))))
  · exact (worst_spec (HD z) 0).cast (fun _ _ => (sub_zero _).symm) (by grw [← uv_mul, ← uv_nat, uv_unit', sv]; /-> ⊢ 2 ^ rs_scale (HD z) / 2 ^ 256 / 2 ^ 56 * (↑(worst (HD z) 0) - ↑(0 * (2 ^ 56 - fx_pos (word (HD z) ln 0 0) / 128))) ≤ ↑(worst (HD z) 0) * (2 ^ (328 + rs_scale (HD z)) / 2 ^ 640) -/ exact le_of_eq (by simp; /-> ⊢ … * ↑(worst (HD z) 0) = … -/ field))
  --> h✝ : ¬keen z = 7  ⊢ WLe (poly z) (uv (beyond (HD z) 0))
  exact (beyond_spec (HD z) 0).cast (fun _ _ => (sub_zero _).symm) (beyond_le ..)

theorem high_spec (s t n) : letI x := HD (rs_op s); letI y := HD (rs_op t)
    Ord n (fun ξ => poly (rs_op s) ξ * poly (rs_op t) ξ - ∑ i ∈ range n, sv x * sv y * cv x y (i + 1) ln * (σ * ξ) ^ i) (uv (high s t n)) := by
  by_cases hn : n = 0
  --> hn : n = 0
  · subst hn; simp only [high_, if_true, sum_range_zero, sub_zero]; /-> ⊢ Ord 0 (fun ξ => poly (rs_op s) ξ * poly (rs_op t) ξ) (uv (ub_mul (NORM (rs_op s)) (NORM (rs_op t)))) -/ exact .of (((wle_norm _).mul (wle_norm _)).mono (uv_mul ..)) 0 nofun
  --> hn : ¬n = 0
  intro ρ ⟨h0, h1⟩
  --> ρ : ℝ;  h0 : 0 ≤ ρ;  h1 : ρ ≤ 1  ⊢ WLe (fun ξ => … (ρ * ξ)) (uv (high s t n) * ρ ^ n)
  simp only [high_, poly, if_neg hn, tail_]
  generalize HD (rs_op s) = x, HD (rs_op t) = y
  --> x y : ℕ
  --> ⊢ WLe (fun ξ => part x (rs_len x) (ρ * ξ) * part y (rs_len y) (ρ * ξ) - ∑ i ∈ range n, sv x * sv y * cv x y (i + 1) ln * (σ * (ρ * ξ)) ^ i) (uv (if rs_len x + rs_len y - (n + 1) = 0 then 0 else rs_job.crossT (fun t => ub_mul (size x t) (rs_job.suffixT (fun t => size y t) (min (rs_len x + rs_len y - (n + 1) - t) (rs_len y)))) (min (rs_len x + rs_len y - (n + 1)) (rs_len x))) * ρ ^ n)
  generalize hc : _ - (n + 1) = c
  --> c : ℕ;  hc : rs_len x + rs_len y - (n + 1) = c
  --> ⊢ WLe … (uv (if c = 0 then 0 else rs_job.crossT (fun t => ub_mul (size x t) (rs_job.suffixT (fun t => size y t) (min (c - t) (rs_len y)))) (min c (rs_len x))) * ρ ^ n)
  let F ξ a b := sv x * co x ln a * (σ * ξ) ^ a * (sv y * co y ln b * (σ * ξ) ^ b) * ρ ^ (a + b)
  refine (WLe.sum (s := range (rs_len x)) fun a h => WLe.sum (s := range (min (c - a) (rs_len y)))
    (F := fun b ξ => F ξ (rs_len x - (a + 1)) (rs_len y - (b + 1))) (B := fun b => uv (size x a) * uv (size y b) * ρ ^ n) fun b k => ?_).cast (fun ξ _ => ?_) ?_
  --> a : ℕ;  h : a ∈ range (rs_len x);  b : ℕ;  k : b ∈ range (min (c - a) (rs_len y))
  --> ⊢ WLe (fun ξ => F ξ (rs_len x - (a + 1)) (rs_len y - (b + 1))) (uv (size x a) * uv (size y b) * ρ ^ n)
  · rw [mem_range] at h k
    --> h : a < rs_len x;  k : b < min (c - a) (rs_len y)
    exact ((((wle_mon _).const_mul _).mono (size_spec h)).mul (((wle_mon _).const_mul _).mono (size_spec (by omega)))).mul
      (((WLe.const' h0).pow _).mono (pow_le_pow_of_le_one h0 h1 (by omega)))
  --> ξ : ℝ;  x✝ : Inside ξ
  --> ⊢ … = ∑ i ∈ range (rs_len x), ∑ i_1 ∈ range (min (c - i) (rs_len y)), F ξ (rs_len x - (i + 1)) (rs_len y - (i_1 + 1))
  · trans ∑ a ∈ range (rs_len x), ∑ b ∈ range (rs_len y), F ξ a b - ∑ i ∈ range n, ∑ a ∈ range (i + 1), F ξ a (i - a)
    --> ⊢ … = ∑ a ∈ range (rs_len x), ∑ b ∈ range (rs_len y), F ξ a b - ∑ i ∈ range n, ∑ a ∈ range (i + 1), F ξ a (i - a)
    · rw [part, part, sum_mul_sum]; simp only [F, cv, mul_sum, sum_mul, Nat.add_sub_cancel]
      congr! 3 with _ _ _ _ i _ a k; simp only [mul_pow, pow_add]; /-> a✝¹ : x✝¹ ∈ range (rs_len x);  a✝ : x✝ ∈ range (rs_len y)  ⊢ sv x * co x ln x✝¹ * (σ ^ x✝¹ * (ρ ^ x✝¹ * ξ ^ x✝¹)) * (sv y * co y ln x✝ * (σ ^ x✝ * (ρ ^ x✝ * ξ ^ x✝))) = sv x * co x ln x✝¹ * (σ ^ x✝¹ * ξ ^ x✝¹) * (sv y * co y ln x✝ * (σ ^ x✝ * ξ ^ x✝)) * (ρ ^ x✝¹ * ρ ^ x✝) -/ ring1
      --> i : ℕ;  a✝ : i ∈ range n;  a : ℕ;  k : a ∈ range (i + 1)
      --> ⊢ sv x * sv y * (co x ln a * co y ln (i - a)) * (σ * (ρ * ξ)) ^ i = sv x * co x ln a * (σ * ξ) ^ a * (sv y * co y ln (i - a) * (σ * ξ) ^ (i - a)) * ρ ^ (a + (i - a))
      obtain ⟨b, rfl⟩ := Nat.exists_eq_add_of_le (mem_range_succ_iff.1 k)
      --> b : ℕ;  a✝ : a + b ∈ range n;  k : a ∈ range (a + b + 1)
      --> ⊢ sv x * sv y * (co x ln a * co y ln (a + b - a)) * (σ * (ρ * ξ)) ^ (a + b) = sv x * co x ln a * (σ * ξ) ^ a * (sv y * co y ln (a + b - a) * (σ * ξ) ^ (a + b - a)) * ρ ^ (a + (a + b - a))
      rw [Nat.add_sub_cancel_left]; /-> ⊢ sv x * sv y * (co x ln a * co y ln b) * (σ * (ρ * ξ)) ^ (a + b) = sv x * co x ln a * (σ * ξ) ^ a * (sv y * co y ln b * (σ * ξ) ^ b) * ρ ^ (a + b) -/ ring
    --> ⊢ ∑ a ∈ range (rs_len x), ∑ b ∈ range (rs_len y), F ξ a b - ∑ i ∈ range n, ∑ a ∈ range (i + 1), F ξ a (i - a) = …
    rw [sum_range_diag_flip, ← sum_cut (le_max_left n (rs_len x)) (by simp +contextual), sum_cut (le_max_right n _) fun _ k => by simp [F, co_zero k], ← sum_sub_distrib, ← sum_range_reflect]
    --> ⊢ ∑ j ∈ range (rs_len x), (∑ b ∈ range (rs_len y), F ξ (rs_len x - 1 - j) b - ∑ k ∈ range (n - (rs_len x - 1 - j)), F ξ (rs_len x - 1 - j) k) = …
    refine sum_congr rfl fun a k => ?_
    --> a : ℕ;  k : a ∈ range (rs_len x)
    --> ⊢ ∑ b ∈ range (rs_len y), F ξ (rs_len x - 1 - a) b - ∑ k ∈ range (n - (rs_len x - 1 - a)), F ξ (rs_len x - 1 - a) k = ∑ i ∈ range (min (c - a) (rs_len y)), F ξ (rs_len x - (a + 1)) (rs_len y - (i + 1))
    rw [sum_top fun _ k => by simp [F, co_zero k], Nat.sub_right_comm, Nat.sub_sub]; rw [mem_range] at k
    --> k : a < rs_len x
    --> ⊢ ∑ t ∈ range (rs_len y - (n - (rs_len x - (a + 1)))), F ξ (rs_len x - (a + 1)) (rs_len y - (t + 1)) = …
    congr 2; /-> ⊢ rs_len y - (n - (rs_len x - (a + 1))) = min (c - a) (rs_len y) -/ omega
  --> ⊢ ∑ i ∈ range (rs_len x), ∑ i_1 ∈ range (min (c - i) (rs_len y)), uv (size x i) * uv (size y i_1) * ρ ^ n ≤ … * ρ ^ n
  simp only [← sum_mul, ← mul_sum]
  --> ⊢ (∑ i ∈ range (rs_len x), uv (size x i) * ∑ i ∈ range (min (c - i) (rs_len y)), uv (size y i)) * ρ ^ n ≤ …
  gcongr; split_ifs with k
  --> k : c = 0
  --> ⊢ ∑ i ∈ range (rs_len x), uv (size x i) * ∑ i ∈ range (min (c - i) (rs_len y)), uv (size y i) ≤ uv 0
  · simp [k]
  --> k : ¬c = 0  ⊢ ∑ i ∈ range (rs_len x), … ≤ uv (rs_job.crossT … (min c (rs_len x)))
  grw [← uv_fold (rs_job.crossT.eq_def _), ← uv_mul, ← uv_fold (rs_job.suffixT.eq_def _)]
  --> ⊢ … ≤ ∑ k ∈ range (min c (rs_len x)), uv (size x k) * ∑ k ∈ range (min (c - k) (rs_len y)), uv (size y k)
  exact (sum_subset (range_mono inf_le_right) fun a h k => by simp [show c - a = 0 by rw [mem_range] at h k; omega]).ge

theorem rounding_spec (x y w r c) (hn : rs_len r ≤ n ∧ n ≤ 64) : letI d := c / 8 % 2; Le (fun ξ => (-1) ^ c * 2 ^ (c / 4 % 2) * ∑ k ∈ range n,
    sv x * sv y * cv x y (k + 1 - d) ln / (d * k - 1 + 1 : ℕ) * (σ * ξ) ^ k + (-1) ^ (c / 2) * part w (rs_len w) ξ - part r (rs_len r) ξ) (rounding x y w r c n) := by
  rw [rounding_]; unlet; rw [← d_]
  --> d : ℕ;  d_ : d = c / 8 % 2;  ex : ℕ;  ex_ : ex = rs_scale x + rs_scale y + c / 4 % 2;  top : ℕ
  --> top_ : top = max ex (256 + max (rs_scale w) (rs_scale r));  A : ℕ;  A_ : A = rs_shift (top - ex) c
  --> B : ℕ;  B_ : B = rs_shift (top - (256 + rs_scale w)) (c / 2);  up : ℕ
  --> up_ : up = top - (256 + rs_scale r);  control : ℕ;  control_ : control = rs_control x y w r A B up
  --> clash : ℕ;  clash_ : clash = rs_clash x r + rs_clash y r + rs_clash w r + (n - rs_len r);  row : ℕ → ℕ
  --> row_ : row = fun k => have R := rs_row r k; have t := 19 * rs_terms x y (k + 1 - d) / (d * k - 1 + 1); rs_mul (if clash = 0 ∧ MEM (8 * R) = control ∧ cap r k ≤ 58 * 256 ∧ MEM (8 * R - 1) / 2 ^ 58 = k + 1 ∧ rs_linked (MEM (8 * R + 1)) R x y w k d = 1 then rs_noise 0 0 up t else recheck x y w r (k + 1 - d) k (128 * A + 2 * (d * k - 1)) (128 * B) up (tier (if c < 16 then r else y) k) t) (rs_damp (top + 36) (sig * k))
  --> noise : ℕ;  noise_ : noise = rs_job.noiseT row n
  --> ⊢ Le (fun ξ => (-1) ^ c * 2 ^ (c / 4 % 2) * ∑ k ∈ range n, sv x * sv y * cv x y (k + 1 - d) ln / ↑(d * k - 1 + 1) * (σ * ξ) ^ k + … - part r (rs_len r) ξ) (if rs_len w ≤ n then noise else ub_add noise (beyond w n))
  have hd : d < 2 := by omega
  have H k (h : k < n) : Le (fun ξ => ((-1) ^ c * 2 ^ (c / 4 % 2) * (sv x * sv y * cv x y (k + 1 - d) ln / (d * k - 1 + 1 : ℕ)) +
      (-1) ^ (c / 2) * (sv w * co w ln k) - sv r * co r ln k) * (σ * ξ) ^ k) (row k) := by
    have : d * k - 1 < 64 := by clear * - hd h hn; interval_cases d <;> omega
    have N {P m} l := (dot x y (k + 1 - d) l).noise (P := P) (m := m) (up := up) (w := word w l k 1) (z := word r l k 1) (t := 19 * rs_terms x y (k + 1 - d) / (d * k - 1 + 1))
      (limb_pow (top - ex) c _ ⟨rfl, this⟩) (@limb_pow (128 * B) _ _ 0 ⟨congrArg _ B_, by decide⟩) (word_le w l k 0) (word_le r l k 0) <| by
        --> P m l : ℕ
        --> ⊢ 38 * ↑(rs_terms x y (k + 1 - d)) * |(-1) ^ c / 2 ^ (top - ex) / ↑(d * k - 1 + 1) / 2| ≤ ↑(19 * rs_terms x y (k + 1 - d) / (d * k - 1 + 1)) + 1
        grw [← (cast_ndiv _ _).1, abs_div, abs_div, abs_div, ← le_abs_self (2 ^ _), ← one_le_pow₀ one_le_two]; generalize d * k - 1 + 1 = n; /-> hn : rs_len r ≤ n✝ ∧ n✝ ≤ 64;  clash_ : clash = rs_clash x r + rs_clash y r + rs_clash w r + (n✝ - rs_len r);  noise_ : noise = rs_job.noiseT row n✝;  h : k < n✝  ⊢ 38 * ↑(rs_terms x y (k + 1 - d)) * (|(-1) ^ c| / 1 / |↑n| / |2|) ≤ ↑(19 * rs_terms x y (k + 1 - d)) / ↑n - 1 + 1 -/ exact le_of_eq (by simp; /-> ⊢ 38 * ↑(rs_terms x y (k + 1 - d)) * ((↑n)⁻¹ / 2) = 19 * ↑(rs_terms x y (k + 1 - d)) / ↑n -/ ring)
    rw [← A_] at N
    simp only [row_]
    refine ((Le.ite (fun g => N ln ?_) fun _ => ?_).mul (.of ((WLe.const' (div_pos (pow_pos two_pos _) (pow_pos two_pos _)).le).mul (wle_mon k))
      (pow_mul rs_qt sig k ▸ uv_damp (top + 36) (sig * k)))).cast fun ξ _ => ?_
    --> g : clash = 0 ∧ MEM (8 * rs_row r k) = control ∧ cap r k ≤ 58 * 256 ∧ MEM (8 * rs_row r k - 1) / 2 ^ 58 = k + 1 ∧ rs_linked (MEM (8 * rs_row r k + 1)) (rs_row r k) x y w k d = 1
    --> ⊢ (if 0 = 0 then rs_rough (rs_out (upper x y (k + 1 - d) ln) (rs_terms x y (k + 1 - d)) (rs_pow (128 * A + 2 * (d * k - 1))) (word w ln k 0) (rs_pow (128 * B)) (up % 32)) (word r ln k 0) else rs_fine (upper x y (k + 1 - d) ln) (lower x y (k + 1 - d) ln) (rs_terms x y (k + 1 - d)) (128 * A + 2 * (d * k - 1)) (word w ln k 0) (word w ln k 1) (128 * B) up (word r ln k 0) (word r ln k 1)) ≤ 0
    · obtain ⟨h0, h1, h2, h3, h4⟩ := g
      --> h0 : clash = 0;  h1 : MEM (8 * rs_row r k) = control;  h2 : cap r k ≤ 58 * 256
      --> h3 : MEM (8 * rs_row r k - 1) / 2 ^ 58 = k + 1
      --> h4 : rs_linked (MEM (8 * rs_row r k + 1)) (rs_row r k) x y w k d = 1
      rw [clash_, Nat.add_eq_zero_iff, Nat.sub_eq_zero_iff_le] at h0
      --> h0 : rs_clash x r + rs_clash y r + rs_clash w r = 0 ∧ n ≤ rs_len r
      replace h := h.trans_le h0.2
      --> h : k < rs_len r
      have := capped h ln
      --> this : ↑(fw_abs (word r ln k 0) + 2) ≤ 32 * uv (256 * cap r k + ub_one)
      rw [if_pos rfl, ← ((word_ r ln k 0).trans (by simp [h])).trans (mem_lane h0.1 (h1.trans control_) h3 h4 (by rw [A_, B_]; unfold rs_shift; omega) hd ln), rs_rough, if_neg]
      --> ⊢ rs_dist (fw_key (word r ln k 0)) (fw_key (word r ln k 0)) ≤ 0
      · simp [rs_dist]
      --> ⊢ ¬word r ln k 0 = 2 ^ 63
      intro e
      --> e : word r ln k 0 = 2 ^ 63  ⊢ False
      grw [h2, abs_word (word_le ..), e, show 256 * (58 * 256) + ub_one = ub_one + 58 * 2 ^ 16 from rfl, uv_shl] at this
      --> this : ↑((fi (2 ^ 63)).natAbs + 2) ≤ 32 * (uv ub_one * 2 ^ 58)
      norm_num [fi] at this
    --> x✝ : ¬(clash = 0 ∧ MEM (8 * rs_row r k) = control ∧ cap r k ≤ 58 * 256 ∧ MEM (8 * rs_row r k - 1) / 2 ^ 58 = k + 1 ∧ rs_linked (MEM (8 * rs_row r k + 1)) (rs_row r k) x y w k d = 1)
    --> ⊢ Le (fun x_1 => 2 ^ 93 * (cv x y (k + 1 - d) ln * ((-1) ^ c / 2 ^ (top - ex) / ↑(d * k - 1 + 1) / 2) + pv (word w ln k 0) (word w ln k 1) * ((-1) ^ (c / 2) / 2 ^ (top - (256 + rs_scale w)) / ↑(0 + 1) / 2) - pv (word r ln k 0) (word r ln k 1) * (1 / 2 ^ up / 2))) (recheck x y w r (k + 1 - d) k (128 * A + 2 * (d * k - 1)) (128 * B) up (tier (if c < 16 then r else y) k) (19 * rs_terms x y (k + 1 - d) / (d * k - 1 + 1)))
    · rw [recheck_]; unlet; subst most one dot cnt sx sy px py
      generalize e : max (max (rs_last x) _) _ = n
      --> hn : rs_len r ≤ n✝ ∧ n✝ ≤ 64
      --> clash_ : clash = rs_clash x r + rs_clash y r + rs_clash w r + (n✝ - rs_len r)
      --> noise_ : noise = rs_job.noiseT row n✝;  h : k < n✝
      --> e : max (max (rs_last x) (rs_last y)) (max (rs_last w) (rs_last r)) = n  ⊢ (long)
      have := @N (tier (if c < 16 then r else y) k) (l := min ln n)
      conv at this => enter [m, h]; simp (disch := omega) only [cv, co, word_min]
      exact this _ (le_fold (rs_job.mostT.eq_def _) (Nat.lt_succ_of_le (min_le_right ln n)) |>.trans' le_rfl)
    --> ξ : ℝ;  x✝ : Inside ξ
    --> ⊢ … = 2 ^ 93 * (cv x y (k + 1 - d) ln * ((-1) ^ c / 2 ^ (top - ex) / ↑(d * k - 1 + 1) / 2) + pv (word w ln k 0) (word w ln k 1) * ((-1) ^ (c / 2) / 2 ^ (top - (256 + rs_scale w)) / ↑(0 + 1) / 2) - pv (word r ln k 0) (word r ln k 1) * (1 / 2 ^ up / 2)) * (2 ^ (top + 36) / 2 ^ 640 * (σ * ξ) ^ k)
    obtain ⟨a1, a2, a3⟩ : ex ≤ top ∧ 256 + rs_scale w ≤ top ∧ 256 + rs_scale r ≤ top := by clear * - top_; omega
    simp only [up_, pow_sub₀ (2 : ℝ) two_ne_zero, a1, a2, a3, sv, co]
    rw [ex_]; field
  replace H := noise_ ▸ Le.sum (uv_fold (rs_job.noiseT.eq_def row) _) H
  --> H : Le (fun x_1 => ∑ k ∈ range n, … * (σ * x_1) ^ k) noise
  have b := (beyond_spec w n).const_mul ((-1) ^ (c / 2))
  --> b : WLe (fun x => (-1) ^ (c / 2) * (part w (rs_len w) x - part w n x)) (|(-1) ^ (c / 2)| * ∑ t ∈ range (rs_len w - n), uv (size w t))
  rw [abs_neg_one_pow, one_mul] at b
  --> b : WLe (fun x => (-1) ^ (c / 2) * (part w (rs_len w) x - part w n x)) (∑ t ∈ range (rs_len w - n), uv (size w t))
  refine (Le.ite (fun e k => ((H k).add b).mono (by simp [e])) fun _ => H.add (.of b (beyond_le ..))).cast fun ξ _ => ?_
  --> ξ : ℝ;  x✝ : Inside ξ
  --> ⊢ … = ∑ k ∈ range n, ((-1) ^ c * 2 ^ (c / 4 % 2) * (sv x * sv y * cv x y (k + 1 - d) ln / ↑(d * k - 1 + 1)) + (-1) ^ (c / 2) * (sv w * co w ln k) - sv r * co r ln k) * (σ * ξ) ^ k + (-1) ^ (c / 2) * (part w (rs_len w) ξ - part w n ξ)
  rw [part.eq_1 r, ← sum_cut hn.1 fun _ k => by simp [co_zero k]]
  --> ⊢ … - ∑ i ∈ range n, sv r * co r ln i * (σ * ξ) ^ i = …
  simp only [part, add_mul, sub_mul, sum_add_distrib, sum_sub_distrib, mul_assoc, ← mul_sum]; ring

theorem gap_lt : gap z s t u c < rs_bad → rs_e u < rs_bad := by simp only [gap_, rs_fma]; split <;> exact fun h => (add_lt (add_lt h).2).2

@[fun_prop] theorem continuous_poly : Continuous (poly z) := by unfold poly part; /-> ⊢ Continuous fun ξ => ∑ k ∈ range (rs_len (HD z)), sv (HD z) * co (HD z) ln k * (σ * ξ) ^ k -/ fun_prop

theorem centre_eq : centre x n = sv x * co x n 0 := by
  have : pz (word x n 0 0) (word x n 0 1) = ((fw_key (word x n 0 0) / 2 : ℕ) - 2 ^ 62) * 2 ^ 31 + (word x n 0 1 % 2 ^ 31 : ℕ) := by
    have := key_eq (word_le x n 0 0); rw [pz]; /-> this : ↑(fw_key (word x n 0 0)) = fi (word x n 0 0) + 2 ^ 63  ⊢ 2 ^ 31 * (fi (word x n 0 0) / 2) + ↑(word x n 0 1) % 2 ^ 31 = … -/ omega
  simp only [centre_, co, pv, this, sv, rs_unitR, Int.cast_add, Int.cast_mul, Int.cast_sub, Int.cast_natCast]; push_cast; /-> ⊢ ((↑(fw_key (word x n 0 0) / 2) - 4611686018427387904) * 2147483648 + ↑(word x n 0 1 % 2147483648)) * (2 ^ (291 + rs_scale x) / 2 ^ 640) = 2 ^ rs_scale x / 2 ^ 256 * (((↑(fw_key (word x n 0 0) / 2) - 4611686018427387904) * 2147483648 + ↑(word x n 0 1 % 2147483648)) / 2 ^ 93) -/ ring

theorem centre_min (h : rs_last x ≤ n) : centre x (min ln n) = centre x ln := by simp only [centre_, word_min h]

theorem poly_const (h : rs_len (HD z) ≤ 1) : poly z ξ = centre (HD z) ln := by
  rw [poly, part, ← sum_cut h fun _ k => by simp [co_zero k]]; /-> ⊢ ∑ i ∈ range 1, sv (HD z) * co (HD z) ln i * (σ * ξ) ^ i = It.centre (HD z) ln -/ simp [centre_eq]

theorem off_spec : off z n R = 0 → |R - centre (HD z) n| ≤ uv (rs_unit (slack (HD z))) := by rw [off_, uv_unit', zero_ne_one.ite_eq_left_iff]; /-> ⊢ |R - It.centre (HD z) n| ≤ rs_unitR (slack (HD z)) → |R - It.centre (HD z) n| ≤ 2 ^ slack (HD z) / 2 ^ 640 -/ exact id

theorem lane_mem : min ln n ∈ range (n + 1) := by simp

def tg (m : ℕ) (x : ℝ) : ℝ := if m = 0 then x.sin else x.cos

namespace TM

theorem of (H : Le (fun ξ => f ξ - poly z ξ) e) : TM (rs_tm z e) f := ⟨by rw [op_tm]; /-> ⊢ Le (fun ξ => f ξ - poly z ξ) (rs_e (rs_tm z e)) -/ exact fun k => H.mono (le_tm k) k⟩

theorem bad : TM (rs_tm z rs_bad) f := of .bad

theorem cast (H : TM t f) (e : ∀ ξ, Inside ξ → g ξ = f ξ := by intros; push_cast <;> ring) : TM t g := ⟨H.1.cast fun ξ k => by rw [e ξ k]⟩

theorem self : TM (rs_tm z 0) (poly z) := of Le.zero.cast

theorem zero : TM 0 fun _ => 0 := ⟨Le.zero.cast (by simp [poly, part, rs_op, HD_, rs_len])⟩

protected theorem norm (H : TM t f) : Le f (It.norm t) := norm_ t ▸ ((Le.of (wle_norm _) le_rfl).add H.1).cast

section
variable (hs : TM s f) (ht : TM t g)
include hs ht

protected theorem carry : Le (fun ξ => f ξ * g ξ - poly (rs_op s) ξ * poly (rs_op t) ξ) (carry s t) :=
  carry_ s t ▸ (hs.norm.fma ht.1 (hs.1.mul (.of (wle_norm _) le_rfl))).cast

variable (hu : TM u h)
include hu

protected theorem gap (c) (p : Prim (c / 8 % 2) F fun ξ => f ξ * g ξ) :
    Le (fun ξ => (-1) ^ c * 2 ^ (c / 4 % 2) * F ξ + (-1) ^ (c / 2) * h ξ - poly z ξ) (gap z s t u c) := by
  rw [gap_]; unlet; subst total
  --> d : ℕ;  d_ : d = c / 8 % 2;  orders : ℕ
  --> orders_ : orders = rs_len (HD z) + if c < 24 then 0 else min (ru_zeros plan (HD (rs_op t))) 64 - rs_len (HD z)
  --> ⊢ (long)
  have r := rounding_spec (HD (rs_op s)) (HD (rs_op t)) (HD (rs_op u)) (HD z) c (n := orders) (by have := handle_lt (HD z); /-> this : rs_last (HD z) < 128 ∧ rs_len (HD z) < 64 ∧ rs_step (HD z) < 2 ^ 13  ⊢ rs_len (HD z) ≤ orders ∧ orders ≤ 64 -/ split at orders_ <;> omega)
  --> r : Le (fun ξ => (-1) ^ c * 2 ^ (c / 4 % 2) * ∑ k ∈ range orders, sv (HD (rs_op s)) * sv (HD (rs_op t)) * cv (HD (rs_op s)) (HD (rs_op t)) (k + 1 - c / 8 % 2) ln / ↑(c / 8 % 2 * k - 1 + 1) * (σ * ξ) ^ k + (-1) ^ (c / 2) * part (HD (rs_op u)) (rs_len (HD (rs_op u))) ξ - part (HD z) (rs_len (HD z)) ξ) (rounding (HD (rs_op s)) (HD (rs_op t)) (HD (rs_op u)) (HD z) c orders)
  --> ⊢ (long)
  have hd : d < 2 := by omega
  rw [← d_] at p r
  --> p : Prim d F fun ξ => f ξ * g ξ
  --> r : Le (fun ξ => (-1) ^ c * 2 ^ (c / 4 % 2) * ∑ k ∈ range orders, … * cv (HD (rs_op s)) (HD (rs_op t)) (k + 1 - d) ln / ↑(d * k - 1 + 1) * (σ * ξ) ^ k + … - part (HD z) (rs_len (HD z)) ξ) …
  --> ⊢ (long)
  have s0 := pow_pos σ_pos d
  --> s0 : 0 < σ ^ d  ⊢ (long)
  obtain ⟨G, q⟩ := Prim.of_continuous d (f := fun ξ => poly (rs_op s) ξ * poly (rs_op t) ξ) (by fun_prop)
  --> G : ℝ → ℝ;  q : Prim d G fun ξ => poly (rs_op s) ξ * poly (rs_op t) ξ  ⊢ (long)
  have D {F : ℝ → ℝ} {R} (h : WLe F (R * σ ^ d)) := (h.div_const s0.le).mono (mul_div_cancel_right₀ _ s0.ne').le
  --> D : ∀ {F : ℝ → ℝ} {R : ℝ}, WLe F (R * σ ^ d) → WLe (fun x => F x / σ ^ d) R  ⊢ (long)
  have A : Le _ (carry s t) := fun k => (D ((p.sub q).wle (.of (hs.carry ht k) 0 nofun))).mono (by simp)
  --> A : Le (fun x => (F x - G x) / σ ^ d) (carry s t)  ⊢ (long)
  have B n : Le _ (ub_mul (high s t (n - d)) (ub_inv (d * n - 1 + 1))) :=
    .of (D ((q.sub (.low (a := (sv (HD (rs_op s)) * sv (HD (rs_op t)) * cv (HD (rs_op s)) (HD (rs_op t)) · ln)) (mul_zero _) hd n)).wle (high_spec s t _))) <| by
      --> n : ℕ
      --> ⊢ uv (high s t (n - d)) / ↑(d * (n - d) + 1) ≤ uv (ub_mul (high s t (n - d)) (ub_inv (d * n - 1 + 1)))
      grw [← uv_mul, ← uv_inv, mul_one_div]; /-> ⊢ uv (high s t (n - d)) / ↑(d * (n - d) + 1) ≤ uv (high s t (n - d)) / ↑(d * n - 1 + 1) -/ interval_cases d <;> simp
  --> B : ∀ (n : ℕ), Le (fun x => (G x - ∑ k ∈ range n, sv (HD (rs_op s)) * sv (HD (rs_op t)) * cv (HD (rs_op s)) (HD (rs_op t)) (k + 1 - d) ln / ↑(d * k - 1 + 1) * (σ * x) ^ k) / σ ^ d) (ub_mul (high s t (n - d)) (ub_inv (d * n - 1 + 1)))
  --> ⊢ (long)
  have T n {e f} (H : Le f e) := (A.add (B n)).fma (b := rs_damp (640 + c / 4 % 2) (sig * d)) (.of ((WLe.const' s0.le).const_mul ((-1) ^ c * 2 ^ (c / 4 % 2)))
    (by grw [← uv_damp]; simp [pow_add, pow_mul])) (H.add (b := rs_e u) fun k => ((hu.1 k).const_mul ((-1) ^ (c / 2))).mono (by simp))
  split_ifs with k
  --> k : HD z = HD (rs_op u) ∧ c / 2 % 2 = 0
  --> ⊢ Le … ((fun n e => rs_fma (ub_add (carry s t) (ub_mul (high s t (n - d)) (ub_inv (d * n - 1 + 1)))) (rs_damp (640 + c / 4 % 2) (sig * d)) (ub_add e (rs_e u))) 0 0)
  · exact (T 0 .zero).cast fun _ _ => by simp only [poly, k, neg_one_pow_eq_pow_mod_two (n := c / 2), sum_range_zero]; /-> x✝¹ : ℝ;  x✝ : Inside x✝¹  ⊢ (-1) ^ c * 2 ^ (c / 4 % 2) * F x✝¹ + (-1) ^ 0 * h x✝¹ - part (HD (rs_op u)) (rs_len (HD (rs_op u))) x✝¹ = ((F x✝¹ - G x✝¹) / σ ^ d + (G x✝¹ - 0) / σ ^ d) * ((-1) ^ c * 2 ^ (c / 4 % 2) * σ ^ d) + (0 + (-1) ^ 0 * (h x✝¹ - part (HD (rs_op u)) (rs_len (HD (rs_op u))) x✝¹)) -/ field
  --> k : ¬(HD z = HD (rs_op u) ∧ c / 2 % 2 = 0)
  --> ⊢ Le … ((fun n e => rs_fma (ub_add (carry s t) (ub_mul (high s t (n - d)) (ub_inv (d * n - 1 + 1)))) (rs_damp (640 + c / 4 % 2) (sig * d)) (ub_add e (rs_e u))) orders (rounding (HD (rs_op s)) (HD (rs_op t)) (HD (rs_op u)) (HD z) c orders))
  · exact (T _ r).cast fun _ _ => by unfold poly; generalize (Finset.sum _ _ : ℝ) = x; field

theorem prim (c) (p : Prim (c / 8 % 2) F fun ξ => f ξ * g ξ := by exact .refl) :
    TM (fma z s t u c) fun ξ => (-1) ^ c * 2 ^ (c / 4 % 2) * F ξ + (-1) ^ (c / 2) * h ξ := by rw [fma_]; /-> ⊢ TM (have h := if z = 0 ∧ c / 2 % 2 = 0 then rs_op u else z; rs_tm h (gap h s t u c)) … -/ exact of (hs.gap ht hu c p)

theorem lin (c) (e : c / 8 % 2 = 0 := by rfl) : TM (fma z s t u c) fun ξ => (-1) ^ c * 2 ^ (c / 4 % 2) * (f ξ * g ξ) + (-1) ^ (c / 2) * h ξ := hs.prim ht hu c (e ▸ .refl)

protected theorem fma : TM (fma z s t u 0) fun ξ => f ξ * g ξ + h ξ := (hs.lin ht hu 0).cast

protected theorem apart (hr : TM r H) (c) (p : Prim (c / 8 % 2) F fun ξ => f ξ * g ξ) :
    Le (fun ξ => (-1) ^ c * 2 ^ (c / 4 % 2) * F ξ + (-1) ^ (c / 2) * h ξ - H ξ) (apart r s t u c) := by rw [apart_]; /-> ⊢ Le … (ub_add (gap (rs_op r) s t u c) (rs_e r)) -/ exact ((hs.gap ht hu c p).add hr.1.neg).cast

end

theorem mul (hs : TM s f) (ht : TM t g) : TM (fma z s t 0 0) fun ξ => f ξ * g ξ := (hs.fma ht zero).cast

protected theorem sharp (H : TM t f) : Le f (sharp t) := by
  rw [sharp_]
  --> ⊢ Le f (rs_fma (ub_nat (worst (HD (rs_op t)) 0)) (rs_unit (328 + rs_scale (HD (rs_op t)))) (rs_e t))
  exact ((Le.of ((worst_spec (HD (rs_op t)) 0).div_const (uv_nonneg (rs_unit (328 + rs_scale (HD (rs_op t)))))) (by grw [← uv_nat, uv_unit', sv]; exact le_of_eq (by simp; field))).fma
    (.self _) H.1).cast (by simp [poly, part, (uv_pos _).ne'])

protected theorem inverse (H : TM t f) : inverse t < rs_bad → WLe (fun ξ => (f ξ)⁻¹) (uv (inverse t)) ∧ ∀ ξ, Inside ξ → 0 < f ξ := by
  rw [inverse_]; unlet; intro k
  --> i : ℕ
  --> i_ : i = rs_mul (rs_inv (2 ^ 56 - worst (HD (rs_op t)) 1)) (ub_div ub_one (rs_unit (388 + rs_scale (HD (rs_op t)))))
  --> k : rs_mul i (rs_geo (rs_mul i (rs_e t))) < rs_bad
  --> ⊢ WLe (fun ξ => (f ξ)⁻¹) (uv (rs_mul i (rs_geo (rs_mul i (rs_e t))))) ∧ ∀ (ξ : ℝ), Inside ξ → 0 < f ξ
  obtain ⟨a1, a2, a3⟩ := mul_lt k
  --> a1 : i < rs_bad;  a2 : rs_geo (rs_mul i (rs_e t)) < rs_bad
  --> a3 : uv i * uv (rs_geo (rs_mul i (rs_e t))) ≤ uv (rs_mul i (rs_geo (rs_mul i (rs_e t))))
  obtain ⟨b1, b2, b3⟩ := geo_lt a2
  --> b1 : rs_mul i (rs_e t) < rs_bad;  b2 : uv (rs_mul i (rs_e t)) < 1
  --> b3 : (1 - uv (rs_mul i (rs_e t)))⁻¹ ≤ uv (rs_geo (rs_mul i (rs_e t)))
  obtain ⟨-, c2, c3⟩ := mul_lt b1
  --> c2 : rs_e t < rs_bad;  c3 : uv i * uv (rs_e t) ≤ uv (rs_mul i (rs_e t))
  replace H := H.1 c2
  --> H : WLe (fun ξ => f ξ - poly (rs_op t) ξ) (uv (rs_e t))
  unfold poly at H; generalize HD (rs_op t) = x at H i_
  --> x : ℕ;  H : WLe (fun ξ => f ξ - part x (rs_len x) ξ) (uv (rs_e t))
  --> i_ : i = rs_mul (rs_inv (2 ^ 56 - worst x 1)) (ub_div ub_one (rs_unit (388 + rs_scale x)))
  obtain ⟨d1, -, d3⟩ := mul_lt (i_ ▸ a1)
  --> d1 : rs_inv (2 ^ 56 - worst x 1) < rs_bad
  --> d3 : uv (rs_inv (2 ^ 56 - worst x 1)) * uv (ub_div ub_one (rs_unit (388 + rs_scale x))) ≤ uv (rs_mul (rs_inv (2 ^ 56 - worst x 1)) (ub_div ub_one (rs_unit (388 + rs_scale x))))
  obtain ⟨e1, e2⟩ := inv_lt d1
  --> e1 : 0 < 2 ^ 56 - worst x 1;  e2 : 2 ^ 60 / ↑(2 ^ 56 - worst x 1) ≤ uv (rs_inv (2 ^ 56 - worst x 1))
  grw [← e2, ← uv_div, uv_one, uv_unit', ← i_] at d3
  --> d3 : 2 ^ 60 / ↑(2 ^ 56 - worst x 1) * (1 / (2 ^ (388 + rs_scale x) / 2 ^ 640)) ≤ uv i
  have : 2 ^ 37 * ((2 ^ 56 - worst x 1 : ℕ) + worst x 1 - (1 * (2 ^ 56 - fx_pos (word x ln 0 0) / 128) : ℕ)) ≤ pz (word x ln 0 0) (word x ln 0 1) := by
    have := Nat.cast_le.1 (sub_nonneg.1 (nonneg_of_mul_nonneg_right (worst_spec x 1).nonneg (by clear * - x; rw [sv]; /-> ⊢ 0 < 2 ^ rs_scale x / 2 ^ 256 / 2 ^ 56 -/ positivity)))
    --> this : 1 * (2 ^ 56 - fx_pos (word x ln 0 0) / 128) ≤ worst x 1
    clear * - this e1; rw [pz]; rw [fx_pos_eq] at *; /-> this : 1 * (2 ^ 56 - (fi (word x ln 0 0)).toNat / 128) ≤ worst x 1  ⊢ 2 ^ 37 * (… - ↑(1 * (2 ^ 56 - (fi (word x ln 0 0)).toNat / 128))) ≤ 2 ^ 31 * (fi (word x ln 0 0) / 2) + ↑(word x ln 0 1) % 2 ^ 31 -/ omega
  have W := worst_spec x 1
  --> W : WLe (fun ξ => part x (rs_len x) ξ - part x 1 ξ) (sv x / 2 ^ 56 * (↑(worst x 1) - ↑(1 * (2 ^ 56 - fx_pos (word x ln 0 0) / 128))))
  clear i_ d1 e2; generalize 2 ^ 56 - worst x 1 = n, 1 * (2 ^ 56 - _) = m at *
  --> n m : ℕ;  d3 : 2 ^ 60 / ↑n * (1 / (2 ^ (388 + rs_scale x) / 2 ^ 640)) ≤ uv i;  e1 : 0 < n
  --> this : 2 ^ 37 * (↑n + ↑(worst x 1) - ↑m) ≤ pz (word x ln 0 0) (word x ln 0 1)
  --> W : WLe (fun ξ => part x (rs_len x) ξ - part x 1 ξ) (sv x / 2 ^ 56 * (↑(worst x 1) - ↑m))
  rify at this
  --> this : 2 ^ 37 * (↑n + ↑(worst x 1) - ↑m) ≤ ↑(pz (word x ln 0 0) (word x ln 0 1))
  have G : WGe f ((1 - uv (rs_mul i (rs_e t))) / uv i) := by
    refine ((((WGe.const (sv x * co x ln 0)).sub W.neg).sub H.neg).congr fun _ _ => by simp [part.eq_1 x 1]).mono ?_
    --> ⊢ (1 - uv (rs_mul i (rs_e t))) / uv i ≤ sv x * co x ln 0 - sv x / 2 ^ 56 * (↑(worst x 1) - ↑m) - uv (rs_e t)
    grw [← c3, sub_div, mul_div_cancel_left₀ _ (uv_pos _).ne', ← d3, co, pv, sv, ← this]
    --> ⊢ 1 / (2 ^ 60 / ↑n * (1 / (2 ^ (388 + rs_scale x) / 2 ^ 640))) - uv (rs_e t) ≤ 2 ^ rs_scale x / 2 ^ 256 * (2 ^ 37 * (↑n + ↑(worst x 1) - ↑m) / 2 ^ 93) - 2 ^ rs_scale x / 2 ^ 256 / 2 ^ 56 * (↑(worst x 1) - ↑m) - uv (rs_e t)
    exact le_of_eq (by field)
  have p := div_pos (sub_pos.2 b2) (uv_pos i)
  --> p : 0 < (1 - uv (rs_mul i (rs_e t))) / uv i
  exact ⟨(G.inv p).mono (by grw [← a3, ← b3, inv_div]; rfl), fun _ k => p.trans_le (G.le k)⟩

theorem div (hs : TM s f) (ht : TM t g) : TM (divide z s t) fun ξ => f ξ / g ξ := divide_ z s t ▸ of fun k =>
  ((self.apart ht zero hs 0 .refl).neg.mul (ht.inverse · |>.1) k).congr fun ξ h => by have := (ht.inverse (mul_lt k).2.1).2 ξ h; push_cast; /-> this : 0 < g ξ  ⊢ f ξ / g ξ - poly z ξ = -((-1) ^ 0 * 2 ^ 0 * (poly z ξ * g ξ) + (-1) ^ 0 * 0 - f ξ) * (g ξ)⁻¹ -/ field

protected theorem seed (h : w = 0 → |R - centre (HD z) ln| ≤ uv (rs_unit (slack (HD z)))) : TM (seed z w) fun _ => R :=
  seed_ z w ▸ of (.guard fun k => (Le.of (.const _) (h k.1)).cast fun _ _ => by rw [poly_const k.2.le])

protected theorem const : TM (const z R) fun _ => R := const_ z R ▸ .seed fun h => by simpa only [centre_min le_rfl] using off_spec (sum_eq_zero_iff.1 h _ lane_mem)

protected theorem rule (h : ln < panels * order) : TM (rule z d R) fun _ => R * rs_rule p panels order ln d :=
  rule_ z d R ▸ .seed fun k => off_spec (sum_eq_zero_iff.1 k _ (mem_range.2 h))

theorem one : TM It.unit fun _ => 1 := unit_ ▸ .const

protected theorem circle : TM (circle z x m) fun _ => tg m (centre x ln) := by
  simp only [circle_]; refine .seed fun h => ?_
  --> h : (rs_len x - 1 + ∑ x_1 ∈ range (max (rs_last (HD z)) (rs_last x) + 1), if slack (HD z) = 586 ∧ rs_scale (HD z) = 257 ∧ rs_scale x = 258 ∧ fx_divn (word (HD z) x_1 0 0) 4 = if m = 0 then fx_sin (fx_divn (word x x_1 0 0) 2) else fx_cos (fx_divn (word x x_1 0 0) 2) then 0 else off z x_1 (if m = 0 then Real.sin (It.centre x x_1) else Real.cos (It.centre x x_1))) = 0
  --> ⊢ |tg m (It.centre x ln) - It.centre (HD z) ln| ≤ uv (rs_unit (slack (HD z)))
  replace h := sum_eq_zero_iff.1 (Nat.eq_zero_of_add_eq_zero_left h) _ lane_mem
  obtain ⟨⟨h0, h1, h2, h⟩, -⟩ | ⟨-, h⟩ := ite_eq_iff.1 h
  swap; /-> h : off z (min ln (max (rs_last (HD z)) (rs_last x))) (if m = 0 then Real.sin (It.centre x (min ln (max (rs_last (HD z)) (rs_last x)))) else Real.cos (It.centre x (min ln (max (rs_last (HD z)) (rs_last x))))) = 0 -/ simpa [centre_min, tg] using off_spec h
  --> h0 : slack (HD z) = 586;  h1 : rs_scale (HD z) = 257;  h2 : rs_scale x = 258
  --> h : fx_divn (word (HD z) (min ln (max (rs_last (HD z)) (rs_last x))) 0 0) 4 = if m = 0 then fx_sin (fx_divn (word x (min ln (max (rs_last (HD z)) (rs_last x))) 0 0) 2) else fx_cos (fx_divn (word x (min ln (max (rs_last (HD z)) (rs_last x))) 0 0) 2)
  simp only [word_min, le_sup_left, le_sup_right] at h
  --> h : fx_divn (word (HD z) ln 0 0) 4 = if m = 0 then fx_sin (fx_divn (word x ln 0 0) 2) else fx_cos (fx_divn (word x ln 0 0) 2)
  rw [centre_eq, centre_eq, sv, sv, h0, h1, h2, co, co, uv_unit']
  --> ⊢ |tg m (2 ^ 258 / 2 ^ 256 * pv (word x ln 0 0) (word x ln 0 1)) - 2 ^ 257 / 2 ^ 256 * pv (word (HD z) ln 0 0) (word (HD z) ln 0 1)| ≤ 2 ^ 586 / 2 ^ 640
  have E X y n (h : 1 ≤ n) : |fv (fx_divn X n) - 8 / n * pv X y| ≤ 3 / 2 ^ 60 := by
    grw [abs_sub_le _ (fv X / n), fv_divn, show fv X / n - _ = (fi X - 2 ^ 63 * pv X y) / (2 ^ 60 * n) by rw [fv_eq]; ring, abs_div, pv_near, ← le_abs_self, ← h]; /-> ⊢ 1 / 2 ^ 60 + 2 / (2 ^ 60 * ↑1) ≤ 3 / 2 ^ 60 -/ norm_num
  have T a b (h : |fv a - b| ≤ 3 / 2 ^ 60) : |fv (if m = 0 then fx_sin a else fx_cos a) - tg m b| ≤ 16 / 2 ^ 60 + 3 / 2 ^ 60 := by
    grw [abs_sub_le _ (tg m (fv a)), ← h]; unfold tg; split
    --> h✝ : m = 0
    --> ⊢ |fv (fx_sin a) - Real.sin (fv a)| + |Real.sin (fv a) - Real.sin b| ≤ 16 / 2 ^ 60 + |fv a - b|
    exacts [add_le_add (fv_sin a) (Real.abs_sin_sub_sin_le ..), add_le_add (fv_cos a) (Real.abs_cos_sub_cos_le ..)]
  have a := T _ _ (E (word x ln 0 0) (word x ln 0 1) 2 one_le_two); have b := E (word (HD z) ln 0 0) (word (HD z) ln 0 1) 4 (by decide)
  --> a : |fv (if m = 0 then fx_sin (fx_divn (word x ln 0 0) 2) else fx_cos (fx_divn (word x ln 0 0) 2)) - tg m (8 / ↑2 * pv (word x ln 0 0) (word x ln 0 1))| ≤ 16 / 2 ^ 60 + 3 / 2 ^ 60
  --> b : |fv (fx_divn (word (HD z) ln 0 0) 4) - 8 / ↑4 * pv (word (HD z) ln 0 0) (word (HD z) ln 0 1)| ≤ 3 / 2 ^ 60
  norm_num only [abs_le, h] at a b ⊢; lin2 [a.1, a.2, b.1, b.2]

end TM

theorem TM.zeta (F : ZNum_facts) (hv : x < nd_count) (hm : m < z_M (z_rep x)) (hj : k < z_J (z_node (z_rep x) + m)) (hl : ln < n) (hn : n < 64) :
    TM (zeta z x k m n) fun _ => ∑ i ∈ range ord, (if i < n then z_coef x i else 0) k m * cheb i (cnode n ln) := by
  rw [zeta_]; unlet; subst r one
  --> q : ℕ;  q_ : q = z_mom (z_node (z_rep x) + m) + k;  e : ℕ;  e_ : e = z_exp (z_rep x);  cnt : ℕ
  --> cnt_ : cnt = min (z_I q) n;  P f s : ℕ;  s_ : s = x - nd_neg x;  error : ℕ;  P_ : P = tier (HD z) 0
  --> f_ : f = 2 * fw_pow (min (318 - (rs_scale (HD z) + e)) 62)
  --> error_ : error = have zmost := rs_job.zmostT (fun l => have S := rs_zdot 0 q cnt f s k n l; if P = 0 then rs_rough (rs_out S cnt (rs_pow 0) 0 (rs_pow 0) 0) (word (HD z) l 0 0) else rs_fine S (rs_zdot 1 q cnt f s k n l) cnt 0 0 0 0 0 (word (HD z) l 0 0) (word (HD z) l 0 1)) n; rs_mul (rs_noise P zmost 0 (19 * cnt)) (rs_unit (292 + rs_scale (HD z)))
  --> ⊢ TM (rs_tm z (if rs_len (HD z) = 1 ∧ 256 ≤ rs_scale (HD z) + e ∧ rs_scale (HD z) + e ≤ 318 ∧ rs_znorm q cnt ≤ 2 ^ 62 / f then error else rs_fma (rs_ulps (rs_znorm q cnt)) (z_scale (z_rep x)) (NORM z))) …
  let Z i := if s = 0 ∨ (i + k) % 2 = 0 then z_val (z_row q + i) else fx_neg (z_val (z_row q + i))
  have N : ∑ i ∈ range cnt, |fv (Z i)| = wv (rs_znorm q cnt) := by simp [rs_znorm, sum_div, Z, apply_ite]
  refine (TM.of (f := fun _ => (∑ i ∈ range cnt, fv (Z i) * cheb i (cnode n ln)) * uv (z_scale (z_rep x))) (.ite (fun g => ?_) fun _ => ?_)).cast fun _ _ => ?_
  --> g : rs_len (HD z) = 1 ∧ 256 ≤ rs_scale (HD z) + e ∧ rs_scale (HD z) + e ≤ 318 ∧ rs_znorm q cnt ≤ 2 ^ 62 / f
  --> ⊢ Le (fun ξ => (∑ i ∈ range cnt, fv (Z i) * cheb (↑i) (cnode n ln)) * uv (z_scale (z_rep x)) - poly z ξ) error
  · obtain ⟨h1, h2, h3, h4⟩ := g
    --> h1 : rs_len (HD z) = 1;  h2 : 256 ≤ rs_scale (HD z) + e;  h3 : rs_scale (HD z) + e ≤ 318
    --> h4 : rs_znorm q cnt ≤ 2 ^ 62 / f
    have hf : f = 2 * 2 ^ (318 - (rs_scale (HD z) + e)) := by rw [f_, fw_pow_eq, min_eq_left (by omega)]
    have E i (h : i < cnt) : fx_muln (Z i) f ≤ fw_M ∧ pv (fx_muln (Z i) f) 0 = f / 8 * fv (Z i) := by
      have a : |fi (fx_muln (Z i) f)| ≤ (rs_znorm q cnt * f : ℕ) := by
        rify; grw [cast_fi, fv_muln, abs_mul, abs_mul, (single_le_sum (fun _ _ => abs_nonneg _) (mem_range.2 h)).trans_eq N]
        --> ⊢ |2 ^ 60| * (↑(rs_znorm q cnt) / 2 ^ 60 * |↑f|) ≤ ↑(rs_znorm q cnt) * ↑f
        exact le_of_eq (by simp; /-> ⊢ 2 ^ 60 * (↑(rs_znorm q cnt) / 2 ^ 60 * ↑f) = ↑(rs_znorm q cnt) * ↑f -/ ring)
      have b : fi (fx_muln (Z i) f) = 2 * (fi (Z i) * 2 ^ (318 - (rs_scale (HD z) + e))) := by rify [cast_fi, fv_muln, hf]; /-> ⊢ 2 ^ 60 * (fv (Z i) * (2 * 2 ^ (318 - (rs_scale (HD z) + e)))) = 2 * (2 ^ 60 * fv (Z i) * 2 ^ (318 - (rs_scale (HD z) + e))) -/ ring
      have c := Nat.mul_le_of_le_div _ _ _ h4
      --> c : rs_znorm q cnt * f ≤ 2 ^ 62
      clear * - a b c; rw [abs_le] at a
      --> a : -↑(rs_znorm q cnt * f) ≤ fi (fx_muln (Z i) f) ∧ fi (fx_muln (Z i) f) ≤ ↑(rs_znorm q cnt * f)
      refine ⟨by rw [fw_M_eq]; unfold fi at a; omega, ?_⟩
      --> ⊢ pv (fx_muln (Z i) f) 0 = ↑f / 8 * fv (Z i)
      rw [pv, show pz _ 0 = 2 ^ 30 * fi (fx_muln (Z i) f) by rw [pz]; omega]; push_cast [cast_fi, fv_muln]; /-> ⊢ 1073741824 * (2 ^ 60 * (fv (Z i) * ↑f)) / 2 ^ 93 = ↑f / 8 * fv (Z i) -/ ring
    have D := Dot.sum (x := fun _ => 0) fun i h => ⟨(E i h).1, @limb_cheb ln i n ⟨hl, hn, by omega⟩⟩
    --> D : Dot (∑ a ∈ range cnt, rs_raw (fx_muln (Z a) f) (rs_cheb (2 ^ 13 * n + 128 * ln + 2 * a)) / 64) (∑ a ∈ range cnt, rs_rest (fx_muln (Z a) f) 0 (rs_cheb (2 ^ 13 * n + 128 * ln + 2 * a)) (rs_cheb (2 ^ 13 * n + 128 * ln + 2 * a + 1))) cnt (∑ a ∈ range cnt, pv (fx_muln (Z a) f) 0 * cheb (↑a) (cnode n ln))
    rw [sum_congr rfl (f := fun _ => pv .. * _) fun i h => by rw [(E i (mem_range.1 h)).2, mul_assoc], ← mul_sum] at D
    --> D : Dot … … cnt (↑f / 8 * ∑ i ∈ range cnt, fv (Z i) * cheb (↑i) (cnode n ln))
    have l := @limb_pow 0 0 0 0 (by decide)
    --> l : Limb (rs_pow 0) (rs_pow (0 + 1)) ((-1) ^ 0 / 2 ^ 0 / ↑(0 + 1) / 2)
    simp only [error_]
    --> ⊢ Le … (rs_mul (rs_noise P (rs_job.zmostT (fun l => if P = 0 then rs_rough (rs_out (rs_zdot 0 q cnt f s k n l) cnt (rs_pow 0) 0 (rs_pow 0) 0) (word (HD z) l 0 0) else rs_fine (rs_zdot 0 q cnt f s k n l) (rs_zdot 1 q cnt f s k n l) cnt 0 0 0 0 0 (word (HD z) l 0 0) (word (HD z) l 0 1)) n) 0 (19 * cnt)) (rs_unit (292 + rs_scale (HD z))))
    refine ((D.noise (P := P) (up := 0) (t := 19 * cnt) (w := 0) (z := word (HD z) ln 0 1) l l (Nat.zero_le _) (word_le (HD z) ln 0 0) (by norm_num; /-> ⊢ 38 * ↑cnt * (1 / 2) ≤ 19 * ↑cnt + 1 -/ linarith only)
      (le_fold (rs_job.zmostT.eq_def _) hl |>.trans' le_rfl)).mul (.self _)).cast fun _ _ => ?_
    --> x✝¹ : ℝ;  x✝ : Inside x✝¹
    --> ⊢ … - poly z x✝¹ = 2 ^ 93 * ((↑f / 8 * ∑ i ∈ range cnt, fv (Z i) * cheb (↑i) (cnode n ln)) * ((-1) ^ 0 / 2 ^ 0 / ↑(0 + 1) / 2) + pv 0 0 * ((-1) ^ 0 / 2 ^ 0 / ↑(0 + 1) / 2) - pv (word (HD z) ln 0 0) (word (HD z) ln 0 1) * (1 / 2 ^ 0 / 2)) * uv (rs_unit (292 + rs_scale (HD z)))
    rw [poly_const h1.le, centre_eq, co, sv, uv_unit', hf, pv_zero]; push_cast [pow_sub₀ (2 : ℝ) two_ne_zero h3]
    --> ⊢ … - 2 ^ rs_scale (HD z) / 2 ^ 256 * … = 2 ^ 93 * ((2 * (2 ^ 318 * (2 ^ (rs_scale (HD z) + e))⁻¹) / 8 * ∑ i ∈ range cnt, fv (Z i) * cheb (↑i) (cnode n ln)) * ((-1) ^ 0 / 2 ^ 0 / 1 / 2) + 0 * ((-1) ^ 0 / 2 ^ 0 / 1 / 2) - pv (word (HD z) ln 0 0) (word (HD z) ln 0 1) * (1 / 2 ^ 0 / 2)) * (2 ^ (292 + rs_scale (HD z)) / 2 ^ 640)
    rw [uv_z_scale F (z_rep_lt hv), ← e_]; /-> ⊢ … * (2 ^ 60 / 2 ^ e) - … = … -/ field
  --> x✝ : ¬(rs_len (HD z) = 1 ∧ 256 ≤ rs_scale (HD z) + e ∧ rs_scale (HD z) + e ≤ 318 ∧ rs_znorm q cnt ≤ 2 ^ 62 / f)
  --> ⊢ Le (fun ξ => (∑ i ∈ range cnt, fv (Z i) * cheb (↑i) (cnode n ln)) * uv (z_scale (z_rep x)) - poly z ξ) (rs_fma (rs_ulps (rs_znorm q cnt)) (z_scale (z_rep x)) (NORM z))
  · refine ((Le.of (.const _) ?_).fma (.self _) (.of (wle_norm z).neg le_rfl)).cast fun _ _ => sub_eq_add_neg ..
    --> ⊢ |∑ i ∈ range cnt, fv (Z i) * cheb (↑i) (cnode n ln)| ≤ uv (rs_ulps (rs_znorm q cnt))
    grw [← uv_ulps, ← N, abs_sum_le_sum_abs]; gcongr 1
    --> i : ℕ;  a✝ : i ∈ range cnt  ⊢ |fv (Z i) * cheb (↑i) (cnode n ln)| ≤ |fv (Z i)|
    grw [abs_mul, cnode, abs_cheb_le _ (Real.abs_cos_le_one _), mul_one]
  --> x✝¹ : ℝ;  x✝ : Inside x✝¹
  --> ⊢ … = (∑ i ∈ range cnt, fv (Z i) * cheb (↑i) (cnode n ln)) * uv (z_scale (z_rep x))
  rw [sum_cut (I := cnt) (by rw [ord]; omega), sum_mul]
  --> ⊢ ∑ i ∈ range cnt, … = ∑ i ∈ range cnt, fv (Z i) * cheb (↑i) (cnode n ln) * uv (z_scale (z_rep x))
  · refine sum_congr rfl fun i h => ?_
    --> i : ℕ;  h : i ∈ range cnt
    --> ⊢ (if i < n then z_coef x i else 0) k m * cheb (↑i) (cnode n ln) = fv (Z i) * cheb (↑i) (cnode n ln) * uv (z_scale (z_rep x))
    rw [cnt_, mem_range, lt_min_iff] at h
    --> h : i < z_I q ∧ i < n
    simp only [h, if_true, z_coef_eq, z_man, ← q_, hm, hj, and_self, Z, s_, Nat.sub_eq_zero_iff_le, ← not_lt]
    --> ⊢ (if nd_neg x < x then -1 else 1) ^ (i + k) * fv (z_val (z_row q + i)) * uv (z_scale (z_rep x)) * cheb (↑i) (cnode n ln) = fv (if ¬nd_neg x < x ∨ (i + k) % 2 = 0 then z_val (z_row q + i) else fx_neg (z_val (z_row q + i))) * cheb (↑i) (cnode n ln) * uv (z_scale (z_rep x))
    by_cases a : nd_neg x < x <;> obtain b | b := (i + k).mod_two_eq_zero_or_one <;> simp [a, b, neg_one_pow_eq_pow_mod_two (n := i + k), mul_right_comm]
  --> ⊢ ∀ (i : ℕ), ¬i < cnt → (if i < n then z_coef x i else 0) k m * cheb (↑i) (cnode n ln) = 0
  intro i h; split; swap; /-> i : ℕ;  h : ¬i < cnt;  h✝ : ¬i < n  ⊢ 0 k m * cheb (↑i) (cnode n ln) = 0 -/ simp
  --> i : ℕ;  h : ¬i < cnt;  h✝ : i < n  ⊢ z_coef x i k m * cheb (↑i) (cnode n ln) = 0
  simp [z_coef_eq, z_man, ← q_, show ¬i < z_I q by omega]

end L.Resid
end
end

section -- L.Resid.Sweep
/-! # The net of the certificate, `sweep.inc`, and the conditions on nodes. -/

set_option autoImplicit false
set_option maxHeartbeats 200000

noncomputable section
namespace L.Resid
open Numerics Fx Wiener Chain Encl Finset

class Known : Prop where
  ok : CertOK
  cuts : Comb.CutsOK
  z : ZNum_facts
  gauss : GaussNum_facts
  light : RsLightNum_facts

def net : Net := ⟨cert, z_coef, fun v => wv (pin_t (nd_pin v)), (uv <| rs_k ·), (uv <| rs_light · ·)⟩

structure IsPin (P : Side) (q : ℕ) : Prop where
  c : P.c = fv (rs_c q)
  h : P.h = wv (pin_h q)
  R : P.R = wv (pin_R q)
  τ : P.τ = wv (pin_t q)

structure Pre (j v : ℕ) : Prop where
  lt : j < it_count
  mem : v ∈ cert.nodes j

structure Sweep (p n m tau first : ℕ) (B T W Q K back fore : ℕ → ℕ) (slope : ℕ → ℕ → ℕ → ℕ) : Prop where
  hm : m = (n + 1 - p) / 2
  hs : slope = fun i b t => ec_slope (B b) (ec_pivot (B (i - 1)) (B i) (B (i + 1)) t)
  hT : ∀ d, T d = if d = 0 then tau else slope (n + 1 - 2 * d) (n - 2 * d) (T (d - 1))
  hb : back = fun f => if f = 0 then 0 else rs_slope (slope (2 * f + p - 1) (2 * f + p) (T (m - f)))
  hf : fore = fun f => rs_slope (T (m + 1 - f))
  h1 : first = if p = 0 then rs_mul (rs_slope (ec_slope (B 0) (ec_pivot 0 (B 1) (B 2) (T (m - 1))))) rs_two else 0
  hW : ∀ f, W f = if f = 0 then ub_one else if f + p = 1 then first else rs_mul (W (f - 1)) (fore f)
  hQ : ∀ f, Q f = if f = 0 then ub_one else if f + p = 1 then back f else rs_mul (Q (f - 1)) (rs_mul (fore f) (back f))
  hK : ∀ f, K f = if f = 0 then 0 else rs_fma (rs_mul (fore f) (back f)) (K (f - 1)) (back f)

structure Swept (R : ℝ × ℝ → Run) (p n : ℕ) (T W Q K : ℕ → ℕ) : Prop where
  t : ∀ d a, a + 1 + 2 * d = n → T d < 2 ^ 31 → WLe (R · |>.t a) (nv (T d))
  le : ∀ f a, a + 1 = 2 * f + p ∧ a < n → Le (R · |>.W a) (W f) ∧ Le (R · |>.Q a) (Q f) ∧ Le (R · |>.K a) (K f) ∧
    (p = 0 → Le (fun z => (R z).Q a + (R z).K a) (K f))

variable {p n m tau first j v q c e k : ℕ} {B C R T W Q K back fore : ℕ → ℕ} {w : Word} {Y X τ : ℝ × ℝ → ℝ} {P : Side} {δ : ℝ}

theorem Sweep.swept {slope} (S : Sweep p n m tau first B T W Q K back fore slope) (H : Box p w (fun z => trk w (Y z) (X z)) C R B)
    (hτ : WLe τ (nv tau)) (τ1 : WLe τ 1) (l : w.length = n ∧ p ≤ 1 ∧ 0 < n ∧ (n + p) % 2 = 0) : Swept (fun z => ⟨p, w, Y z, X z, τ z⟩) p n T W Q K := by
  obtain ⟨hm, rfl, hT, rfl, rfl, rfl, hW, hQ, hK⟩ := S
  --> hm : m = (n + 1 - p) / 2
  --> hT : ∀ (d : ℕ), T d = if d = 0 then tau else (fun i b t => ec_slope (B b) (ec_pivot (B (i - 1)) (B i) (B (i + 1)) t)) (n + 1 - 2 * d) (n - 2 * d) (T (d - 1))
  --> hW : ∀ (f : ℕ), W f = if f = 0 then ub_one else if f + p = 1 then if p = 0 then rs_mul (rs_slope (ec_slope (B 0) (ec_pivot 0 (B 1) (B 2) (T (m - 1))))) rs_two else 0 else rs_mul (W (f - 1)) ((fun f => rs_slope (T (m + 1 - f))) f)
  obtain ⟨rfl, l⟩ := l
  --> hm : m = (List.length w + 1 - p) / 2
  --> hT : ∀ (d : ℕ), T d = if d = 0 then tau else … (List.length w + 1 - 2 * d) (List.length w - 2 * d) (T (d - 1))
  --> l : p ≤ 1 ∧ 0 < List.length w ∧ (List.length w + p) % 2 = 0
  --> ⊢ Swept (fun z => { p := p, w := w, y := Y z, x := X z, T := τ z }) p (List.length w) T W Q K
  have ok z hz : Run.OK ⟨p, w, Y z, X z, τ z⟩ := ⟨H.shape, l, τ1.abs_le hz⟩
  have t d : ∀ a, a + 1 + 2 * d = w.length → T d < 2 ^ 31 → WLe (fun z => tsl w (Y z) (X z) (τ z) a) (nv (T d)) := by
    induction d with (intro a e; rw [hT])
    --> a : ℕ;  e : a + 1 + 2 * 0 = List.length w
    --> ⊢ (if 0 = 0 then tau else (fun i b t => ec_slope (B b) (ec_pivot (B (i - 1)) (B i) (B (i + 1)) t)) (List.length w + 1 - 2 * 0) (List.length w - 2 * 0) (T (0 - 1))) < 2 ^ 31 → WLe … (↑(if 0 = 0 then tau else (fun i b t => ec_slope (B b) (ec_pivot (B (i - 1)) (B i) (B (i + 1)) t)) (List.length w + 1 - 2 * 0) (List.length w - 2 * 0) (T (0 - 1))) / 2 ^ 30)
    | zero => exact fun _ => hτ.congr (ok · · |>.t_last a e)
    | succ d ih =>
      --> ih : ∀ (a : ℕ), a + 1 + 2 * d = List.length w → T d < 2 ^ 31 → WLe (fun z => tsl w (Y z) (X z) (τ z) a) (↑(T d) / 2 ^ 30)
      --> a : ℕ;  e : a + 1 + 2 * (d + 1) = List.length w
      --> ⊢ (if d + 1 = 0 then tau else (fun i b t => ec_slope (B b) (ec_pivot (B (i - 1)) (B i) (B (i + 1)) t)) (List.length w + 1 - 2 * (d + 1)) (List.length w - 2 * (d + 1)) (T (d + 1 - 1))) < 2 ^ 31 → WLe … (↑(if d + 1 = 0 then tau else (fun i b t => ec_slope (B b) (ec_pivot (B (i - 1)) (B i) (B (i + 1)) t)) (List.length w + 1 - 2 * (d + 1)) (List.length w - 2 * (d + 1)) (T (d + 1 - 1))) / 2 ^ 30)
      rw [if_neg d.succ_ne_zero, show w.length + 1 - 2 * (d + 1) = a + 2 by omega, show w.length - 2 * (d + 1) = a + 1 by omega]
      --> ⊢ … (a + 2) (a + 1) (T (d + 1 - 1)) < 2 ^ 31 → WLe … (↑(… (a + 2) (a + 1) (T (d + 1 - 1))) / 2 ^ 30)
      exact fun k => (wle_slope (H.b _ (by omega) (by omega)) (fun k => H.pivot (ih (a + 2) (by omega) (lt_of_pivot k)) _ k) k).congr
        fun z hz => ((ok z hz).step a (by dsimp only; omega)).1
  refine ⟨t, fun f => ?_⟩
  --> f : ℕ
  --> ⊢ ∀ (a : ℕ), a + 1 = 2 * f + p ∧ a < List.length w → Le (fun x => { p := p, w := w, y := Y x, x := X x, T := τ x }.W a) (W f) ∧ Le (fun x => { p := p, w := w, y := Y x, x := X x, T := τ x }.Q a) (Q f) ∧ Le (fun x => { p := p, w := w, y := Y x, x := X x, T := τ x }.K a) (K f) ∧ (p = 0 → Le (fun z => ….Q a + { p := p, w := w, y := Y z, x := X z, T := τ z }.K a) (K f))
  induction f with (intro a e; rw [hW, hQ, hK])
  | zero =>
    --> a : ℕ;  e : a + 1 = 2 * 0 + p ∧ a < List.length w  ⊢ (long)
    obtain ⟨rfl, rfl⟩ : a = 0 ∧ p = 1 := by omega
    have E z hz := (ok z hz).opened rfl
    --> E : ∀ (z : ℝ × ℝ), Inside z → { p := 1, w := w, y := Y z, x := X z, T := τ z }.W 0 = 1 ∧ { p := 1, w := w, y := Y z, x := X z, T := τ z }.Q 0 = 1 ∧ { p := 1, w := w, y := Y z, x := X z, T := τ z }.K 0 = 0
    --> ⊢ (long)
    exact ⟨Le.one.cast (E · · |>.1), Le.one.cast (E · · |>.2.1), Le.zero.cast (E · · |>.2.2), nofun⟩
  | succ f ih =>
    --> ih : ∀ (a : ℕ), a + 1 = 2 * f + p ∧ a < List.length w → Le (fun x => { p := p, w := w, y := Y x, x := X x, T := τ x }.W a) (W f) ∧ Le (fun x => { p := p, w := w, y := Y x, x := X x, T := τ x }.Q a) (Q f) ∧ Le (fun x => { p := p, w := w, y := Y x, x := X x, T := τ x }.K a) (K f) ∧ (p = 0 → Le (fun z => { p := p, w := w, y := Y z, x := X z, T := τ z }.Q a + { p := p, w := w, y := Y z, x := X z, T := τ z }.K a) (K f))
    --> a : ℕ;  e : a + 1 = 2 * (f + 1) + p ∧ a < List.length w  ⊢ (long)
    simp only [f.add_one_ne_zero, if_false, ← e.1, Nat.add_sub_cancel]
    have t' := t (m - (f + 1)) a (by omega)
    --> t' : T (m - (f + 1)) < 2 ^ 31 → WLe (fun z => tsl w (Y z) (X z) (τ z) a) (↑(T (m - (f + 1))) / 2 ^ 30)
    --> ⊢ (long)
    have s := Le.slope (wle_slope (H.b (a + 1) (by omega) (by omega)) fun k => H.pivot (t' (lt_of_pivot k)) a k)
    --> s : Le (fun z => bb (trk w (Y z) (X z) (a + 1)) / pvt w (trk w (Y z) (X z)) a 0 (tsl w (Y z) (X z) (τ z) a)) (rs_slope (ec_slope (B (a + 1)) (ec_pivot (B (a - 1)) (B a) (B (a + 1)) (T (m - (f + 1))))))
    --> ⊢ (long)
    split
    --> h✝ : f + 1 + p = 1  ⊢ (long)
    · obtain ⟨rfl, rfl, rfl⟩ : a = 1 ∧ p = 0 ∧ f = 0 := by omega
      have E z hz := (ok z hz).closed rfl
      refine ⟨((Le.slope (wle_slope (H.b 0 (by omega) rfl) fun k => ?_)).mul .two).cast fun z hz => (E z hz).1.trans (mul_comm ..), s.cast (E · · |>.2.1),
        Le.zero.cast (E · · |>.2.2.1), fun _ => (Le.zero.fma .zero s).cast fun z hz => by simp [(E z hz).2.1, (E z hz).2.2.1, Run.s]⟩
      --> k : ec_pivot 0 (B 1) (B 2) (T (m - 1)) ≠ 0
      --> ⊢ WGe (fun z => pvt { p := 0, w := w, y := Y z, x := X z, T := τ z }.w { p := 0, w := w, y := Y z, x := X z, T := τ z }.v 1 (-1) ({ p := 0, w := w, y := Y z, x := X z, T := τ z }.t 1)) (↑(ec_pivot 0 (B 1) (B 2) (T (m - 1))) / 2 ^ 30 / 5)
      have b := H.b 2 (by omega) rfl; have c := lt_of_pivot k
      --> b : WLe (fun z => bb (trk w (Y z) (X z) 2)) (↑(B 2) / 2 ^ 30 / 5);  c : T (m - 1) < 2 ^ 31
      refine ((((H.ell 1 one_pos e.2.le rfl).sub b).sub (b.mul (t' c))).congr fun _ _ => by simp only [pvt]; ring).mono ?_
      --> ⊢ … / 5 ≤ ↑(B 1) / 2 ^ 30 / 5 - ↑(B 2) / 2 ^ 30 / 5 - ↑(B 2) / 2 ^ 30 / 5 * (↑(T (m - (0 + 1))) / 2 ^ 30)
      rw [ec_pivot, if_pos c] at k ⊢
      --> k : B 1 - (0 + B 2 + ec_up (B 2) (T (m - 1))) ≠ 0
      --> ⊢ ↑(B 1 - (0 + B 2 + ec_up (B 2) (T (m - 1)))) / 2 ^ 30 / 5 ≤ …
      rw [Nat.cast_sub (by omega)]; push_cast; /-> ⊢ (↑(B 1) - (0 + ↑(B 2) + ↑(ec_up (B 2) (T (m - 1))))) / 2 ^ 30 / 5 ≤ … - ↑(B 2) / 2 ^ 30 / 5 * (↑(T (m - 1)) / 2 ^ 30) -/ linarith only [nv_up (B 2) (T (m - 1))]
    --> h✝ : ¬f + 1 + p = 1  ⊢ (long)
    obtain ⟨a, rfl⟩ := Nat.exists_eq_add_of_le' (show 2 ≤ a by omega)
    --> e : a + 2 + 1 = 2 * (f + 1) + p ∧ a + 2 < List.length w
    --> t' : T (m - (f + 1)) < 2 ^ 31 → WLe (fun z => tsl w (Y z) (X z) (τ z) (a + 2)) (↑(T (m - (f + 1))) / 2 ^ 30)
    --> s : Le (fun z => bb (trk w (Y z) (X z) (a + 2 + 1)) / pvt w (trk w (Y z) (X z)) (a + 2) 0 (tsl w (Y z) (X z) (τ z) (a + 2))) (rs_slope (ec_slope (B (a + 2 + 1)) (ec_pivot (B (a + 2 - 1)) (B (a + 2)) (B (a + 2 + 1)) (T (m - (f + 1))))))
    --> ⊢ (long)
    obtain ⟨a1, a2, a3, a4⟩ := ih a (by omega)
    --> a1 : Le (fun x => { p := p, w := w, y := Y x, x := X x, T := τ x }.W a) (W f)
    --> a2 : Le (fun x => { p := p, w := w, y := Y x, x := X x, T := τ x }.Q a) (Q f)
    --> a3 : Le (fun x => { p := p, w := w, y := Y x, x := X x, T := τ x }.K a) (K f)
    --> a4 : p = 0 → Le (fun z => { p := p, w := w, y := Y z, x := X z, T := τ z }.Q a + { p := p, w := w, y := Y z, x := X z, T := τ z }.K a) (K f)
    --> ⊢ (long)
    have E z hz := ((ok z hz).step a (by dsimp only; omega)).2
    replace t := Le.slope (t (m + 1 - (f + 1)) a (by omega))
    --> t : Le (fun z => tsl w (Y z) (X z) (τ z) a) (rs_slope (T (m + 1 - (f + 1))))  ⊢ (long)
    refine ⟨(a1.mul t).cast ?_, (a2.mul (t.mul s)).cast ?_, ((t.mul s).fma a3 s).cast ?_, fun k => ((t.mul s).fma (a4 k) s).cast ?_⟩ <;>
      intro z hz <;> simp only [E z hz, Run.s] <;> ring

theorem isPin (v) : IsPin (net.nd v).l (nd_pin v) := ⟨by rw [rs_c, fv_diff]; change _ / _ - _ = _; push_cast; ring, rfl, rfl, rfl⟩

theorem isPin' (v) : IsPin (net.nd v).r (rs_col v) := isPin _

theorem IsPin.ball (h : IsPin P q) (k : WBall Y P.c P.R) : WBall Y (fv (rs_c q)) (wv (pin_R q)) := h.c ▸ h.R ▸ k

theorem IsPin.far (h : IsPin P q) : wv (rs_far q c e) = wv e + |fv c - P.c| := by simp [rs_far, h.c]; /-> ⊢ (2 ^ 60 * |fv c - fv (rs_c q)| + ↑e) / 2 ^ 60 = ↑e / 2 ^ 60 + |fv c - fv (rs_c q)| -/ ring

theorem IsPin.ellipse (h : IsPin P q) (k : P.OK) : Ellipse (P.R / P.h) (rs_rate q) := by
  obtain ⟨a, b, -⟩ := k
  --> a : 0 < P.h;  b : P.h < P.R;  τ1✝ : P.τ ≤ 1;  k✝ : 0 < P.k
  simp [h.h, h.R, div_lt_div_iff_of_pos_right, div_div_div_cancel_right₀] at a b ⊢
  --> a : 0 < pin_h q;  b : pin_h q < pin_R q  ⊢ Ellipse (↑(pin_R q) / ↑(pin_h q)) (rs_rate q)
  exact Resid.ellipse a b

theorem rev_eq : rs_rev = irev := rfl

theorem pre_nth (h : j < it_count) (e : k < it_deg j) : Pre j (rs_nth j k) := ⟨h, List.mem_map_of_mem (List.mem_range.2 e)⟩

theorem Pre.nth (h : Pre j v) : ∃ k < it_deg j, rs_nth j k = v := by simpa [cert] using! h.2

variable [Known]

theorem sysOK : cert.OK := Known.ok.sys

theorem rep_neg (h : v < nd_count) : z_rep (nd_neg v) = z_rep v := (congrArg _ (sysOK.node v h).neg_neg).trans (min_comm ..)

theorem nd_rev_eq (h : v < nd_count) : net.nd (nd_rev v) = (net.nd v).rev :=
  congr(Node.mk $((sysOK.node v h).core_rev) _ (net.side $((sysOK.node v h).rev_rev)))

theorem nd_neg_eq (h : v < nd_count) : net.nd (nd_neg v) = (net.nd v).neg :=
  have e {v} h : net.side (nd_neg v) = (net.side v).neg := congr(Side.mk $((sysOK.node v h).pin_neg) (wv $(Known.ok.node_t v h)) (uv $(by rw [rs_k, rep_neg h, ← rs_k])))
  have k := sysOK.node v h
  congr(Node.mk $k.core_neg $(e h) $((congrArg _ k.rev_neg).trans (e k.rev_lt)))

theorem by_neg {P : ℕ → Prop} (h : v < nd_count) (H : ∀ v < nd_count, ¬nd_neg v < v → P v) (k : ∀ v < nd_count, P v → P (nd_neg v)) : P v := by
  have l := (sysOK.node v h).neg_lt; have e : nd_neg (nd_neg v) = v := (sysOK.node v h).neg_neg
  --> l : cert.nneg v < cert.M
  exact (em _).elim (fun c => e ▸ k _ l (H (nd_neg v) l (by omega))) (H v h)

theorem node_spec (h : v < nd_count) : (net.nd v).Half ∧ (net.nd v).Gain (uv (rs_g v)) := by
  apply by_neg h
  swap; /-> ⊢ ∀ v < nd_count, … → (net.nd (nd_neg v)).Half ∧ (net.nd (nd_neg v)).Gain (uv (rs_g (nd_neg v))) -/ exact fun v h k => by rw [nd_neg_eq h, rs_g, rep_neg h, ← rs_g]; /-> h✝ : v✝ < nd_count;  k : (net.nd v).Half ∧ (net.nd v).Gain (uv (rs_g v))  ⊢ (net.nd v).neg.Half ∧ (net.nd v).neg.Gain (uv (rs_g v)) -/ exact ⟨k.1.neg, Node.Gain.neg k.2 k.1.core.1⟩
  --> ⊢ ∀ v < nd_count, ¬nd_neg v < v → (net.nd v).Half ∧ (net.nd v).Gain (uv (rs_g v))
  intro v h c
  --> h✝ : v✝ < nd_count;  c : ¬nd_neg v < v
  have hw : IsCore (net.nd v).core := ⟨(sysOK.node v h).shape, (sysOK.node v h).odd⟩
  have l : (net.nd v).core.length = nd_len v := length_wordOf
  have := hw.2; have H := Known.light.1 v h; have hk := rs_k.eq_1 v; have hg := rs_g.eq_1 v
  --> this : List.length (net.nd v).core % 2 = 1;  H : rs_coreT v ≠ 0
  --> hk : rs_k v = ub_one - 2 ^ 31 + rs_coreT (z_rep v) % 2 ^ 32
  --> hg : rs_g v = ub_one - 2 ^ 31 + rs_coreT (z_rep v) / 2 ^ 32
  simp only [z_rep, min_eq_left (not_lt.1 c), rs_coreT, if_neg c] at H hk hg
  --> H : rs_core v ≠ 0;  hk : rs_k v = ub_one - 2 ^ 31 + rs_core v % 2 ^ 32
  --> hg : rs_g v = ub_one - 2 ^ 31 + rs_core v / 2 ^ 32
  revert H hk hg; unlet rs_core; subst ep en ery erx p tau n ptr y ry row col
  --> em : ℕ;  eD eG eUX eUA eS : ℕ → ℕ;  eS_ : eS = fun ei => fx_sin (eUA ei);  eQ : ℕ → ℕ
  --> eQ_ : eQ = fun ei => ec_pair (fx_cos (eUA ei)) (eS ei);  eE eC eB : ℕ → ℕ;  ebad m : ℕ
  --> slope : ℕ → ℕ → ℕ → ℕ
  --> slope_ : slope = fun i b t => ec_slope (eB b) (ec_pivot (eB (i - 1)) (eB i) (eB (i + 1)) t)
  --> back fore : ℕ → ℕ;  first t q k : ℕ;  k_ : k = max (rs_fma q t (ub_sqrt q)) (ub_one - 2 ^ 31);  g : ℕ
  --> q_ : q = rs_mul (rs_core.Q 1 back fore m) (rs_geo (rs_mul t (rs_core.K back fore m)))
  --> eE_ : eE = fun ei => if (ei + 1) % 2 = 1 ∧ ei ≠ 0 ∧ fx_mag (eUA ei) ≤ 2 ^ 60 then ec_res (eS (ei - 1)) (eS ei) (eS (ei + 1)) (eG ei) else 2 ^ 60
  --> eC_ : eC = fun ei => if (ei + 1) % 2 = 1 then fx_add (eD ei) (eUA ei) else eUA ei
  --> m_ : m = (nd_len v + 1 - 1) / 2
  --> g_ : g = rs_mul (rs_slope (eB (nd_len v) / 5 + 1)) (rs_mul (rs_core.W 1 fore first m) (rs_core.Q 1 back fore m))
  --> em_ : em = (nd_len v + 3 - 1) / 2
  --> eUX_ : eUX = fun ei => if ei = 0 ∨ nd_len v < ei then 0 else fw_max (fw_min (fw_shl (rs_core.eU 1 (nd_len v) em eG ei) 30) (2 ^ 60)) (15 * 2 ^ 60)
  --> eUA_ : eUA = fun ei => if (ei + 1) % 2 = 1 then eUX ei else if ei = 0 ∨ nd_len v < ei then eD ei else fx_add (eD ei) (fx_divn (fx_add (fx_add (eD (ei - 1)) (eUX (ei - 1))) (fx_add (eD (ei + 1)) (eUX (ei + 1)))) 2)
  --> fore_ : fore = fun f => rs_slope (rs_core.T 0 (nd_len v) slope (m + 1 - f))
  --> back_ : back = fun f => if f = 0 then 0 else rs_slope (slope (2 * f + 1 - 1) (2 * f + 1) (rs_core.T 0 (nd_len v) slope (m - f)))
  --> first_ : first = if 1 = 0 then rs_mul (rs_slope (ec_slope (eB 0) (ec_pivot 0 (eB 1) (eB 2) (rs_core.T 0 (nd_len v) slope (m - 1))))) rs_two else 0
  --> eG_ : eG = fun ei => if ei = 0 ∨ nd_len v < ei then eD ei else if (ei + 1) % 2 = 1 then ec_g (ct_let (nd_ptr v + ei)) else fw_add (eD ei) (fw_sar (fw_add (eD (ei - 1)) (eD (ei + 1))) 1)
  --> t_ : t = rs_ulps (pin_t (rs_col v))
  --> eD_ : eD = fun ei => if ei = 0 then rs_c (nd_pin v) else if nd_len v < ei then rs_c (rs_col v) else ec_dir (ct_let (nd_ptr v + ei))
  --> ebad_ : ebad = pin_R (nd_pin v) - rs_core.eR 1 (nd_len v) em eG eQ eE (pin_R (nd_pin v)) (pin_R (rs_col v)) 0 + (pin_R (rs_col v) - rs_core.eR 1 (nd_len v) em eG eQ eE (pin_R (nd_pin v)) (pin_R (rs_col v)) (nd_len v + 1)) + ∑ ei ∈ range (nd_len v + 2), if eB ei = 0 then 1 else 0
  --> ⊢ (long)
  split <;> intro H hk hg
  swap; /-> h✝ : ¬(ebad = 0 ∧ max k g < 2 ^ 30 + ub_one ∧ 0 < pin_h (nd_pin v) ∧ pin_h (nd_pin v) < pin_R (nd_pin v) ∧ pin_t (nd_pin v) ≤ 2 ^ 60 ∧ rs_mul (rs_ulps (pin_t (nd_pin v))) (ub_add k (rs_slope (rs_core.T 0 (nd_len v) slope m))) < ub_one);  H : 0 ≠ 0;  hk : rs_k v = ub_one - 2 ^ 31 + 0 % 2 ^ 32;  hg : rs_g v = ub_one - 2 ^ 31 + 0 / 2 ^ 32 -/ exact (H rfl).elim
  --> h✝ : ebad = 0 ∧ max k g < 2 ^ 30 + ub_one ∧ 0 < pin_h (nd_pin v) ∧ pin_h (nd_pin v) < pin_R (nd_pin v) ∧ pin_t (nd_pin v) ≤ 2 ^ 60 ∧ rs_mul (rs_ulps (pin_t (nd_pin v))) (ub_add k (rs_slope (rs_core.T 0 (nd_len v) slope m))) < ub_one
  --> H : 2 ^ 32 * (g - (ub_one - 2 ^ 31) + 1) + (k - (ub_one - 2 ^ 31)) ≠ 0
  --> hk : rs_k v = ub_one - 2 ^ 31 + (2 ^ 32 * (g - (ub_one - 2 ^ 31) + 1) + (k - (ub_one - 2 ^ 31))) % 2 ^ 32
  --> hg : rs_g v = ub_one - 2 ^ 31 + (2 ^ 32 * (g - (ub_one - 2 ^ 31) + 1) + (k - (ub_one - 2 ^ 31))) / 2 ^ 32
  obtain ⟨ok, h1, h2, h3, h4, h5⟩ := ‹_ ∧ _›
  --> ok : ebad = 0;  h1 : max k g < 2 ^ 30 + ub_one;  h2 : 0 < pin_h (nd_pin v)
  --> h3 : pin_h (nd_pin v) < pin_R (nd_pin v);  h4 : pin_t (nd_pin v) ≤ 2 ^ 60
  --> h5 : rs_mul (rs_ulps (pin_t (nd_pin v))) (ub_add k (rs_slope (rs_core.T 0 (nd_len v) slope m))) < ub_one
  have hB {Y X : ℝ × ℝ → ℝ} hY hX := (centre ⟨eD_, ⟨_, eG_⟩, ⟨_, eUX_⟩, eUA_, eS_, eQ_, eE_, eC_⟩).box (f := Y) (g := X) ⟨eB_, ebad_⟩ ok hw.1
    ((isPin v).ball hY) ((isPin' v).ball hX)
  --> hB : ∀ {Y X : ℝ × ℝ → ℝ}, WBall Y (net.nd v).l.c (net.nd v).l.R → WBall X (net.nd v).r.c (net.nd v).r.R → Box 1 (wordOf ct_let (nd_ptr v) (nd_len v)) (fun z => trk (wordOf ct_let (nd_ptr v) (nd_len v)) (Y z) (X z)) eC (rs_core.eR 1 (nd_len v) em eG eQ eE (pin_R (nd_pin v)) (pin_R (rs_col v))) eB
  have S {Y X} hY hX := Sweep.swept (w := (net.nd v).core) ⟨m_, slope_, rs_core.T.eq_def _ _ _, back_, fore_, first_, rs_core.W.eq_def _ _ _,
    rs_core.Q.eq_def _ _ _, rs_core.K.eq_def _ _⟩ (@hB Y X hY hX) (WLe.zero.mono (by simp)) (WLe.zero.mono zero_le_one) (by omega)
  --> S : ∀ {Y X : ℝ × ℝ → ℝ}, WBall Y (net.nd v).l.c (net.nd v).l.R → WBall X (net.nd v).r.c (net.nd v).r.R → Swept (fun z => { p := 1, w := (net.nd v).core, y := Y z, x := X z, T := 0 }) 1 (nd_len v) (rs_core.T 0 (nd_len v) slope) (rs_core.W 1 fore first) (rs_core.Q 1 back fore) (rs_core.K back fore)
  generalize rs_core.T _ _ _ = T, rs_core.W _ _ _ = W, rs_core.Q _ _ _ = Q, rs_core.K _ _ = K at S h5 q_ g_
  --> T W Q K : ℕ → ℕ;  S : ∀ {Y X : ℝ × ℝ → ℝ}, … → … → Swept … 1 (nd_len v) T W Q K
  --> h5 : rs_mul (rs_ulps (pin_t (nd_pin v))) (ub_add k (rs_slope (T m))) < ub_one
  --> q_ : q = rs_mul (Q m) (rs_geo (rs_mul t (K m)))
  --> g_ : g = rs_mul (rs_slope (eB (nd_len v) / 5 + 1)) (rs_mul (W m) (Q m))
  clear * - S hB hw l this h1 h2 h3 h4 h5 hk hg m_ t_ q_ k_ g_
  have : rs_k v = k ∧ g ≤ rs_g v ∧ k < rs_bad ∧ g < rs_bad ∧ ub_one < rs_bad := by have := bad_eq; have := ub_one_eq; /-> this✝ : rs_bad = 2 ^ 50;  this : ub_one = 2 ^ 40 -/ omega
  replace h4 : wv (pin_t (nd_pin v)) ≤ 1 := by grw [h4]; norm_num
  clear hk hg h1
  obtain ⟨hk, hg, k1, g1, u⟩ := this
  --> this : List.length (net.nd v).core % 2 = 1;  hk : rs_k v = k;  hg : g ≤ rs_g v;  k1 : k < rs_bad
  --> g1 : g < rs_bad;  u : ub_one < rs_bad
  obtain ⟨k2, k3⟩ : rs_fma q t (ub_sqrt q) < rs_bad ∧ rs_fma q t (ub_sqrt q) ≤ rs_k v := by omega
  clear k_
  obtain ⟨a, ha⟩ : ∃ a, a + 1 = (net.nd v).core.length := ⟨nd_len v - 1, by omega⟩
  have e y x : tsl _ y x 0 a = 0 ∧ sc (net.nd v).core y x 0 (a + 2) = scw _ y x :=
    ⟨Run.OK.t_last (R := ⟨1, (net.nd v).core, y, x, 0⟩) ⟨hw.1, by dsimp only; omega, by simp⟩ a ha, by rw [← sc_all hw.1, ← ha]⟩
  --> e : ∀ (y x : ℝ), tsl { p := 1, w := (net.nd v).core, y := y, x := x, T := 0 }.w y x 0 a = 0 ∧ sc (net.nd v).core y x 0 (a + 2) = scw (net.nd v).core y x
  have S' {Y X} hY hX := (@S Y X hY hX).le m a (by omega)
  simp [Run.W, Run.Q, Run.K, Run.t, own, lead, Sc.lead, kap, e] at S'
  --> S' : ∀ {Y X : ℝ × ℝ → ℝ}, WBall Y (net.nd v).l.c (net.nd v).l.R → WBall X (net.nd v).r.c (net.nd v).r.R → Le (fun x => (scw (net.nd v).core (Y x) (X x)).m) (W m) ∧ Le (fun x => (scw (net.nd v).core (Y x) (X x)).q) (Q m) ∧ Le (fun x => (scw (net.nd v).core (Y x) (X x)).s) (K m)
  have G : (net.nd v).Gain (uv (rs_g v)) := fun hY hX => by
    --> Y✝ X✝ : ℝ × ℝ → ℝ;  hY : WBall Y✝ (net.nd v).l.c (net.nd v).l.R
    --> hX : WBall X✝ (net.nd v).r.c (net.nd v).r.R
    --> ⊢ WLe (fun z => rho (net.nd v).core (Y✝ z) (X✝ z) * qq (net.nd v).core (Y✝ z) (X✝ z)) (uv (rs_g v))
    have b := (hB hY hX).b (net.nd v).core.length (Nat.le_succ _) (by omega)
    --> b : WLe (fun z => bb (trk (wordOf ct_let (nd_ptr v) (nd_len v)) (Y✝ z) (X✝ z) (List.length (net.nd v).core))) (↑(eB (List.length (net.nd v).core)) / 2 ^ 30 / 5)
    refine (((Le.slope fun _ => b.mono ?_).mul ((S' hY hX).1.mul (S' hY hX).2.1)).mono g_.ge g1).cast (fun _ _ => ?_) (uv_mono hg)
    --> x✝ : eB (nd_len v) / 5 + 1 < 2 ^ 31
    --> ⊢ ↑(eB (List.length (net.nd v).core)) / 2 ^ 30 / 5 ≤ ↑(eB (nd_len v) / 5 + 1) / 2 ^ 30
    · rw [l]; push_cast; /-> ⊢ ↑(eB (nd_len v)) / 2 ^ 30 / 5 ≤ (↑(eB (nd_len v) / 5) + 1) / 2 ^ 30 -/ linarith only [(cast_ndiv (eB (nd_len v)) 5).1]
    --> x✝¹ : ℝ × ℝ;  x✝ : Inside x✝¹
    --> ⊢ rho (net.nd v).core (Y✝ x✝¹) (X✝ x✝¹) * qq (net.nd v).core (Y✝ x✝¹) (X✝ x✝¹) = bb (trk (wordOf ct_let (nd_ptr v) (nd_len v)) (Y✝ x✝¹) (X✝ x✝¹) (List.length (net.nd v).core)) * ((scw (net.nd v).core (Y✝ x✝¹) (X✝ x✝¹)).m * (scw (net.nd v).core (Y✝ x✝¹) (X✝ x✝¹)).q)
    · rw [hw.rho_eq_trn, hw.qq_eq, mul_assoc]; /-> ⊢ bb (trk (net.nd v).core (Y✝ x✝¹) (X✝ x✝¹) (List.length (net.nd v).core)) * (trn (net.nd v).core (Y✝ x✝¹) (X✝ x✝¹) * (trn (net.nd v).core (Y✝ x✝¹) (X✝ x✝¹) * trnR (net.nd v).core (Y✝ x✝¹) (X✝ x✝¹))) = … -/ rfl
  have ht : (net.nd v).r.τ ≤ uv t := t_ ▸ uv_ulps _
  refine ⟨⟨hw, ⟨?_, ?_, ?_, ?_, uv_pos _⟩, ⟨_, G⟩, √(uv q), uv (rs_slope (T m)), by positivity, ?_, ?_, fun F => ⟨?_, ?_⟩⟩, G⟩ <;>
    try simp only [(isPin v).h, (isPin v).R, (isPin v).τ, Real.sq_sqrt (uv_nonneg _)]
  --> ⊢ 0 < ↑(pin_h (nd_pin v)) / 2 ^ 60
  · positivity
  --> ⊢ ↑(pin_h (nd_pin v)) / 2 ^ 60 < ↑(pin_R (nd_pin v)) / 2 ^ 60
  · gcongr
  --> ⊢ 0 ≤ ↑(pin_t (nd_pin v)) / 2 ^ 60
  · positivity
  --> ⊢ ↑(pin_t (nd_pin v)) / 2 ^ 60 ≤ 1
  · exact h4
  --> ⊢ √(uv q) + uv q * (net.nd v).r.τ ≤ (net.nd v).l.k
  · grw [ht, add_comm, ((Le.self q).fma (.self t) (.const (uv_sqrt q))).le k2]; /-> ⊢ uv (rs_fma q t (ub_sqrt q)) ≤ (net.nd v).l.k -/ exact uv_mono k3
  --> ⊢ ↑(pin_t (nd_pin v)) / 2 ^ 60 * ((net.nd v).l.k + uv (rs_slope (T m))) < 1
  · exact ((((Le.const (uv_ulps _)).mul ((Le.const (uv_mono hk.le)).add (.self _))).le (h5.trans u)).trans_lt (uv_lt_uv.2 h5)).trans_eq uv_one
  --> Y✝ X✝ T✝ : ℝ × ℝ → ℝ;  F : Fam (net.nd v).l (net.nd v).r Y✝ X✝ T✝
  --> ⊢ WLe (fun z => (scw (net.nd v).core (Y✝ z) (X✝ z)).t) (uv (rs_slope (T m)))
  · simpa [Run.t, sc_all hw.1] using Le.slope ((S F.y F.x).t m 0 (by omega)) (add_lt (mul_lt (h5.trans u)).2.1).2
  --> Y✝ X✝ T✝ : ℝ × ℝ → ℝ;  F : Fam (net.nd v).l (net.nd v).r Y✝ X✝ T✝
  --> ⊢ WLe (fun z => (scw (net.nd v).core (Y✝ z) (X✝ z)).q / (1 - T✝ z * (scw (net.nd v).core (Y✝ z) (X✝ z)).s)) (uv q)
  rw [rs_fma] at k2
  --> k2 : ub_add (rs_mul q t) (ub_sqrt q) < rs_bad
  exact ((S' F.y F.x).2.1.mul ((Le.of F.t ht).mul (S' F.y F.x).2.2).geo).mono q_.ge (mul_lt (add_lt k2).1).1

theorem nodeOK (h : v < nd_count) : (net.nd v).OK := ⟨(node_spec h).1, nd_rev_eq h ▸ (node_spec (sysOK.node v h).rev_lt).1⟩

theorem shape_core (h : j < it_count) : Shape (1 - it_closed j) (cert.core j) := (sysOK.item j h).shape.cast _ (by simp [cert]; /-> ⊢ (if it_closed j = 0 then 1 else 0) % 2 = (1 - it_closed j) % 2 -/ split <;> omega)

namespace Pre
variable (h : Pre j v)
include h

theorem lt' : v < nd_count := ((sysOK.item j h.1).of_mem v h.2).1

theorem pre : (net.nd v).core <+: cert.core j := ((sysOK.item j h.1).of_mem v h.2).2.2.2.1

theorem pin : IsPin (net.nd v).l (it_pin j) := Known.ok.pin_eq j h.1 v h.2 ▸ isPin v

theorem len : (net.nd v).core.length = nd_len v ∧ (cert.core (irev j)).length = it_len (irev j) ∧ it_len j = it_len (irev j) ∧ nd_len (nd_rev v) = nd_len v ∧
    nd_len v % 2 = 1 ∧ nd_len v ≤ it_len j ∧ it_closed j = 0 ∧ (it_len j + (1 - it_closed (irev j))) % 2 = 0 := by
  have k := sysOK.item j h.1
  --> k : cert.ItemOK j
  have c : it_closed j = 0 := by_contra fun c => List.ne_nil_of_mem h.2 (k.of_closed (decide_eq_true c)).2.1
  have a1 := congrArg List.length k.core_rev; have a2 := congrArg List.length (sysOK.node v h.lt').core_rev
  --> a1 : List.length (cert.core (irev j)) = (List.reverse (cert.core j)).length
  --> a2 : List.length (cert.ncore (cert.nrev v)) = (List.reverse (cert.ncore v)).length
  have a3 := (sysOK.node v h.lt').odd; have a4 := h.pre.length_le
  --> a3 : List.length (cert.ncore v) % 2 = 1;  a4 : List.length (net.nd v).core ≤ List.length (cert.core j)
  have a5 H H' := Letter.not_isFlight ((shape_core h.1).isTurn 1 H) (nth_reverse (w := cert.core j) rfl ▸ k.core_rev ▸ (shape_core (irev_lt sysOK h.1)).isFlight _ H')
  --> a5 : 0 < 1 ∧ 1 ≤ List.length (cert.core j) ∧ (1 + (1 - it_closed j)) % 2 = 0 → 0 < List.length (cert.core j) ∧ List.length (cert.core j) ≤ List.length (cert.core (irev j)) ∧ (List.length (cert.core j) + (1 - it_closed (irev j))) % 2 = 1 → False
  simp only [Net.nd, net, cert, length_wordOf, List.length_reverse, true_and, imp_false] at a1 a2 a3 a4 a5 ⊢
  --> a1 : it_len (irev j) = it_len j;  a2 : nd_len (nd_rev v) = nd_len v;  a3 : nd_len v % 2 = 1
  --> a4 : nd_len v ≤ it_len j
  --> a5 : 0 < 1 ∧ 1 ≤ it_len j ∧ (1 + (1 - it_closed j)) % 2 = 0 → ¬(0 < it_len j ∧ it_len j ≤ it_len (irev j) ∧ (it_len j + (1 - it_closed (irev j))) % 2 = 1)
  --> ⊢ it_len j = it_len (irev j) ∧ nd_len (nd_rev v) = nd_len v ∧ nd_len v % 2 = 1 ∧ nd_len v ≤ it_len j ∧ it_closed j = 0 ∧ (it_len j + (1 - it_closed (irev j))) % 2 = 0
  omega

end Pre

end L.Resid
end
end

section -- L.Resid.Light
/-! # The middle conditions, and the a-priori bounds on each item. -/

set_option autoImplicit false
set_option maxHeartbeats 200000

noncomputable section
namespace L.Resid
open Numerics Fx Wiener Chain Encl Finset

/-- The node that the items of `v` feed, and the word through which the item `j` does. -/
abbrev dst (v : ℕ) := net.nd (nd_rev v)

abbrev via (j : ℕ) := cert.core (irev j)

def colPin (j : ℕ) (t : ℝ) : ℝ := fv (rs_c (it_pin j)) + wv (pin_R (it_pin j)) * t

def rim (j s : ℕ) (t : ℝ) : ℝ := L.edge (via j) (.ofCode (rs_cut j s)) (colPin j t)

variable {j v μ y ry deg n r K : ℕ}

theorem dec_lt : rs_dec y n < rs_bad := by have := bad_eq; rw [rs_dec]; /-> this : rs_bad = 2 ^ 50  ⊢ min (ru_dec y n) (rs_bad - 1) < rs_bad -/ omega

theorem IsPin.le {P : Side} {Y : ℝ × ℝ → ℝ} {ρ δ : ℝ} (h : IsPin P n) (k : WBall Y (fv y) ρ) (e : rs_far n y ry ≤ pin_R n) (H : ρ + δ ≤ wv ry) :
    WBall Y P.c (P.R - δ) := k.move (by grw [h.R, ← e, h.far]; /-> ⊢ ρ + |fv y - P.c| ≤ ↑ry / 2 ^ 60 + |fv y - P.c| - δ -/ linarith)

variable [Known]

theorem sum_nodes {α : Type} [AddCommMonoid α] (h : j < it_count) (f : ℕ → α) : ∑ v ∈ (cert.nodes j).toFinset, f v = ∑ k ∈ range (it_deg j), f (rs_nth j k) :=
  (List.sum_toFinset _ (sysOK.item j h).nodup).trans (congrArg _ (List.map_map ..))

theorem fits (h : j < it_count) (c : it_closed (irev j) ≠ 0) (s) : (Cut.ofCode (rs_cut j s)).Fits (via j) :=
  Known.cuts.fits _ (irev_lt sysOK h) (decide_eq_true c) _ (by rw [rs_cut]; /-> ⊢ Cut.ofCode (if s = 0 then it_lo (rs_rev j) else it_hi (rs_rev j)) ∈ [cert.lo (irev j), cert.hi (irev j)] -/ split <;> simp [cert, rev_eq])

namespace Pre
variable (h : Pre j v)
include h

theorem ok : (dst v).OK := nodeOK (sysOK.node v h.lt').rev_lt

theorem col : IsPin (dst v).r (it_pin j) := by rw [dst, nd_rev_eq h.lt']; /-> ⊢ IsPin (net.nd v).rev.r (it_pin j) -/ exact h.pin

theorem pt : (dst v).r.pt = colPin j := by ext; /-> x✝ : ℝ  ⊢ (dst v).r.pt x✝ = colPin j x✝ -/ rw [Side.pt, h.col.c, h.col.R, colPin]

theorem off : (dst v).off (via j) = it_len (irev j) - nd_len v := congrArg₂ (· - ·) h.len.2.1 (length_wordOf.trans h.len.2.2.2.1)

theorem shape : Shape (1 - it_closed (irev j)) (via j) := shape_core (irev_lt sysOK h.1)

theorem word (hv : ∃ k < deg, rs_nth j k = v) : rs_word j y ry deg ≠ 0 → letI γ := uv (rs_dec (rs_word j y ry deg) (nd_len v))
    (it_closed (irev j) ≠ 0 → ∃ θ B, (dst v).Ball (via j) (fv y) (wv ry) θ B γ) ∧
    ∀ μ, Pre (irev j) μ → y = rs_c (it_pin (irev j)) → ry = pin_R (it_pin (irev j)) → Chain.Half (net.nd μ) (via j) (dst v) γ := by
  obtain ⟨k, hk, hv⟩ := hv
  --> k : ℕ;  hk : k < deg;  hv : rs_nth j k = v
  have l := h.len
  --> l : List.length (net.nd v).core = nd_len v ∧ List.length (cert.core (irev j)) = it_len (irev j) ∧ it_len j = it_len (irev j) ∧ nd_len (nd_rev v) = nd_len v ∧ nd_len v % 2 = 1 ∧ nd_len v ≤ it_len j ∧ it_closed j = 0 ∧ (it_len j + (1 - it_closed (irev j))) % 2 = 0
  unlet rs_word; rw [rev_eq] at o_; subst ep en ery erx ptr col o n wrong val dep
  --> p tau em : ℕ;  eD eG eUX eUA eS : ℕ → ℕ;  eS_ : eS = fun ei => fx_sin (eUA ei);  eQ : ℕ → ℕ
  --> eQ_ : eQ = fun ei => ec_pair (fx_cos (eUA ei)) (eS ei);  eE eC eB : ℕ → ℕ;  ebad m : ℕ
  --> slope : ℕ → ℕ → ℕ → ℕ
  --> slope_ : slope = fun i b t => ec_slope (eB b) (ec_pivot (eB (i - 1)) (eB i) (eB (i + 1)) t)
  --> back fore : ℕ → ℕ;  first : ℕ;  leaves : ℕ → ℕ → ℕ;  bound : ℕ → ℕ;  word : ℕ
  --> eE_ : eE = fun ei => if (ei + p) % 2 = 1 ∧ ei ≠ 0 ∧ fx_mag (eUA ei) ≤ 2 ^ 60 then ec_res (eS (ei - 1)) (eS ei) (eS (ei + 1)) (eG ei) else 2 ^ 60
  --> eC_ : eC = fun ei => if (ei + p) % 2 = 1 then fx_add (eD ei) (eUA ei) else eUA ei
  --> tau_ : tau = if p = 0 then 0 else pin_t (it_pin j) / 2 ^ 30 + 1;  p_ : p = 1 - it_closed (irev j)
  --> m_ : m = (it_len (irev j) + 1 - p) / 2
  --> back_ : back = fun f => if f = 0 then 0 else rs_slope (slope (2 * f + p - 1) (2 * f + p) (rs_word.T (it_len (irev j)) tau slope (m - f)))
  --> fore_ : fore = fun f => rs_slope (rs_word.T (it_len (irev j)) tau slope (m + 1 - f))
  --> first_ : first = if p = 0 then rs_mul (rs_slope (ec_slope (eB 0) (ec_pivot 0 (eB 1) (eB 2) (rs_word.T (it_len (irev j)) tau slope (m - 1))))) rs_two else 0
  --> em_ : em = (it_len (irev j) + 3 - p) / 2
  --> eUX_ : eUX = fun ei => if ei = 0 ∨ it_len (irev j) < ei then 0 else fw_max (fw_min (fw_shl (rs_word.eU p (it_len (irev j)) em eG ei) 30) (2 ^ 60)) (15 * 2 ^ 60)
  --> eUA_ : eUA = fun ei => if (ei + p) % 2 = 1 then eUX ei else if ei = 0 ∨ it_len (irev j) < ei then eD ei else fx_add (eD ei) (fx_divn (fx_add (fx_add (eD (ei - 1)) (eUX (ei - 1))) (fx_add (eD (ei + 1)) (eUX (ei + 1)))) 2)
  --> ebad_ : ebad = ry - rs_word.eR p (it_len (irev j)) em eG eQ eE ry (pin_R (it_pin j)) 0 + (pin_R (it_pin j) - rs_word.eR p (it_len (irev j)) em eG eQ eE ry (pin_R (it_pin j)) (it_len (irev j) + 1)) + ∑ ei ∈ range (it_len (irev j) + 2), if eB ei = 0 then 1 else 0
  --> leaves_ : leaves = fun c q => if c = it_len (irev j) then rs_far q (rs_c (it_pin j)) (pin_R (it_pin j)) - pin_R q + (pin_t (it_pin j) - pin_t q) else rs_far q (eC (c + 1)) (rs_word.eR p (it_len (irev j)) em eG eQ eE ry (pin_R (it_pin j)) (c + 1) + 1) - pin_R q + (rs_word.T (it_len (irev j)) tau slope ((it_len (irev j) - c) / 2) - pin_t q / 2 ^ 30)
  --> eG_ : eG = fun ei => if ei = 0 ∨ it_len (irev j) < ei then eD ei else if (ei + p) % 2 = 1 then ec_g (ct_let (it_ptr (irev j) + ei)) else fw_add (eD ei) (fw_sar (fw_add (eD (ei - 1)) (eD (ei + 1))) 1)
  --> eD_ : eD = fun ei => if ei = 0 then y else if it_len (irev j) < ei then rs_c (it_pin j) else ec_dir (ct_let (it_ptr (irev j) + ei))
  --> word_ : word = rs_word.enc deg (fun k => nd_len (rs_nth j k)) (fun k => bound k) (3 * deg - 1)
  --> ⊢ (long)
  split <;> intro H
  swap; exact (H rfl).elim
  --> h✝ : ebad = 0 ∧ ∑ k ∈ range deg, ((fun k => bound k) k - rs_dec word ((fun k => nd_len (rs_nth j k)) k)) = 0 ∧ ∑ k ∈ range (it_deg (irev j)), min (leaves (nd_len (rs_nth (irev j) k)) (rs_col (rs_nth (irev j) k))) 1 = 0
  --> H : word ≠ 0
  --> ⊢ (it_closed (irev j) ≠ 0 → ∃ θ B, (dst v).Ball (via j) (fv y) (↑ry / 2 ^ 60) θ B (uv (rs_dec word (nd_len v)))) ∧ ∀ (μ : ℕ), Pre (irev j) μ → y = rs_c (it_pin (irev j)) → ry = pin_R (it_pin (irev j)) → Chain.Half (net.nd μ) (via j) (dst v) (uv (rs_dec word (nd_len v)))
  obtain ⟨ok, h1, h2⟩ := ‹_ ∧ _›
  --> ok : ebad = 0
  --> h1 : ∑ k ∈ range deg, ((fun k => bound k) k - rs_dec word ((fun k => nd_len (rs_nth j k)) k)) = 0
  --> h2 : ∑ k ∈ range (it_deg (irev j)), min (leaves (nd_len (rs_nth (irev j) k)) (rs_col (rs_nth (irev j) k))) 1 = 0
  have hB {Y X : ℝ × ℝ → ℝ} hY hX := (centre ⟨eD_, ⟨_, eG_⟩, ⟨_, eUX_⟩, eUA_, eS_, eQ_, eE_, eC_⟩).box (f := Y) (g := X) ⟨eB_, ebad_⟩ ok (p_ ▸ h.shape) hY (h.col.ball hX)
  --> hB : ∀ {Y X : ℝ × ℝ → ℝ}, WBall Y (fv y) (↑ry / 2 ^ 60) → WBall X (dst v).r.c (dst v).r.R → Box p (wordOf ct_let (it_ptr (irev j)) (it_len (irev j))) (fun z => trk (wordOf ct_let (it_ptr (irev j)) (it_len (irev j))) (Y z) (X z)) eC (rs_word.eR p (it_len (irev j)) em eG eQ eE ry (pin_R (it_pin j))) eB
  have S {Y X τ} hY hX a b := Sweep.swept (w := via j) (τ := τ) ⟨m_, slope_, rs_word.T.eq_def _ _ _, back_, fore_, first_, rs_word.W.eq_def _ _ _,
    rs_word.Q.eq_def _ _ _, rs_word.K.eq_def _ _⟩ (@hB Y X hY hX) a b ⟨l.2.1, by clear * - l p_; /-> ⊢ p ≤ 1 ∧ 0 < it_len (irev j) ∧ (it_len (irev j) + p) % 2 = 0 -/ omega⟩
  --> S : ∀ {Y X τ : ℝ × ℝ → ℝ}, WBall Y (fv y) (↑ry / 2 ^ 60) → WBall X (dst v).r.c (dst v).r.R → WLe τ (↑tau / 2 ^ 30) → WLe τ 1 → Swept (fun z => { p := p, w := via j, y := Y z, x := X z, T := τ z }) p (it_len (irev j)) (rs_word.T (it_len (irev j)) tau slope) (rs_word.W p fore first) (rs_word.Q p back fore) (rs_word.K back fore)
  generalize rs_word.T _ _ _ = T, rs_word.W _ _ _ = W, rs_word.Q _ _ _ = Q, rs_word.K _ _ = K at S leaves_ bound_
  --> T W Q K : ℕ → ℕ
  --> S : ∀ {Y X τ : ℝ × ℝ → ℝ}, WBall Y (fv y) (↑ry / 2 ^ 60) → WBall X (dst v).r.c (dst v).r.R → WLe τ (↑tau / 2 ^ 30) → WLe τ 1 → Swept … p (it_len (irev j)) T W Q K
  --> leaves_ : leaves = fun c q => if c = it_len (irev j) then … else … + (T ((it_len (irev j) - c) / 2) - pin_t q / 2 ^ 30)
  --> bound_ : bound = fun k => have v := nd_rev (rs_nth j k); have i := it_len (irev j) - nd_len v; have f := (i + 1) / 2; rs_mul (rs_mul (W f) (Q f)) (if p = 1 then if Q f ≤ ub_one then ub_one else rs_bad else rs_mul (rs_geo (ub_mul (ub_nat (rs_far (nd_pin v) (eC i) (rs_word.eR p (it_len (irev j)) em eG eQ eE ry (pin_R (it_pin j)) i))) (ub_inv (pin_R (nd_pin v))))) (ub_pow (rs_geo (rs_mul (rs_k v) (K f))) 2))
  clear * - S hB h l hk hv h1 h2 leaves_ bound_ tau_ p_
  replace h1 := Nat.le_of_sub_eq_zero (sum_eq_zero_iff.1 h1 k (mem_range.2 hk))
  --> h1 : (fun k => bound k) k ≤ rs_dec word ((fun k => nd_len (rs_nth j k)) k)
  have o := h.off
  --> o : (dst v).off (via j) = it_len (irev j) - nd_len v
  simp only [bound_, hv, l.2.2.2.1, ← o] at h1
  generalize hf : (_ + 1) / 2 = f at h1
  --> f : ℕ;  hf : ((dst v).off (via j) + 1) / 2 = f
  --> h1 : rs_mul (rs_mul (W f) (Q f)) (if p = 1 then if Q f ≤ ub_one then ub_one else rs_bad else rs_mul (rs_geo (ub_mul (ub_nat (rs_far (nd_pin (nd_rev v)) (eC ((dst v).off (via j))) (rs_word.eR p (it_len (irev j)) em eG eQ eE ry (pin_R (it_pin j)) ((dst v).off (via j))))) (ub_inv (pin_R (nd_pin (nd_rev v)))))) (ub_pow (rs_geo (rs_mul (rs_k (nd_rev v)) (K f))) 2)) ≤ rs_dec word (nd_len v)
  have h0 := h1.trans_lt dec_lt
  --> h0 : rs_mul (rs_mul (W f) (Q f)) (if p = 1 then if Q f ≤ ub_one then ub_one else rs_bad else rs_mul (rs_geo (ub_mul (ub_nat (rs_far (nd_pin (nd_rev v)) (eC ((dst v).off (via j))) (rs_word.eR p (it_len (irev j)) em eG eQ eE ry (pin_R (it_pin j)) ((dst v).off (via j))))) (ub_inv (pin_R (nd_pin (nd_rev v)))))) (ub_pow (rs_geo (rs_mul (rs_k (nd_rev v)) (K f))) 2)) < rs_bad
  obtain ⟨a1, a2, a3⟩ := mul_lt h0
  --> a1 : rs_mul (W f) (Q f) < rs_bad
  --> a2 : (if p = 1 then if Q f ≤ ub_one then ub_one else rs_bad else rs_mul (rs_geo (ub_mul (ub_nat (rs_far (nd_pin (nd_rev v)) (eC ((dst v).off (via j))) (rs_word.eR p (it_len (irev j)) em eG eQ eE ry (pin_R (it_pin j)) ((dst v).off (via j))))) (ub_inv (pin_R (nd_pin (nd_rev v)))))) (ub_pow (rs_geo (rs_mul (rs_k (nd_rev v)) (K f))) 2)) < rs_bad
  replace a3 := a3.trans (uv_mono h1)
  --> a3 : uv (rs_mul (W f) (Q f)) * uv (if p = 1 then if Q f ≤ ub_one then ub_one else rs_bad else rs_mul (rs_geo (ub_mul (ub_nat (rs_far (nd_pin (nd_rev v)) (eC ((dst v).off (via j))) (rs_word.eR p (it_len (irev j)) em eG eQ eE ry (pin_R (it_pin j)) ((dst v).off (via j))))) (ub_inv (pin_R (nd_pin (nd_rev v)))))) (ub_pow (rs_geo (rs_mul (rs_k (nd_rev v)) (K f))) 2)) ≤ uv (rs_dec word (nd_len v))
  have S' {Y X τ} hY hX a b := (@S Y X τ hY hX a b).le f ((dst v).off (via j)) (by omega)
  refine ⟨fun c => ?_, ?_⟩
  --> c : it_closed (irev j) ≠ 0
  --> ⊢ ∃ θ B, (dst v).Ball (via j) (fv y) (↑ry / 2 ^ 60) θ B (uv (rs_dec word (nd_len v)))
  · obtain rfl : p = 0 := by omega
    rw [if_neg nofun] at a2 a3
    --> a2 : … < rs_bad;  a3 : uv (rs_mul (W f) (Q f)) * uv (rs_mul … …) ≤ uv (rs_dec word (nd_len v))
    obtain ⟨b1, b2, b3⟩ := mul_lt a2
    --> b1 : rs_geo (ub_mul (ub_nat (rs_far (nd_pin (nd_rev v)) (eC ((dst v).off (via j))) (rs_word.eR 0 (it_len (irev j)) em eG eQ eE ry (pin_R (it_pin j)) ((dst v).off (via j))))) (ub_inv (pin_R (nd_pin (nd_rev v))))) < rs_bad
    --> b2 : ub_pow (rs_geo (rs_mul (rs_k (nd_rev v)) (K f))) 2 < rs_bad
    obtain ⟨-, c1, c2⟩ := geo_lt b1
    --> c1 : uv (ub_mul (ub_nat (rs_far (nd_pin (nd_rev v)) (eC ((dst v).off (via j))) (rs_word.eR 0 (it_len (irev j)) em eG eQ eE ry (pin_R (it_pin j)) ((dst v).off (via j))))) (ub_inv (pin_R (nd_pin (nd_rev v))))) < 1
    obtain ⟨d0, d1, d2⟩ := geo_lt (uv_lt_uv.1 (lt_of_pow_lt_pow_left₀ 2 (uv_nonneg _) (((uv_pow _ _).trans_lt (uv_lt_uv.2 b2)).trans_le
      (le_self_pow₀ (uv_one.ge.trans (uv_mono (by decide))) two_ne_zero))))
    --> d0 : rs_mul (rs_k (nd_rev v)) (K f) < rs_bad;  d1 : uv (rs_mul (rs_k (nd_rev v)) (K f)) < 1
    --> d2 : (1 - uv (rs_mul (rs_k (nd_rev v)) (K f)))⁻¹ ≤ uv (rs_geo (rs_mul (rs_k (nd_rev v)) (K f)))
    refine ⟨_, _, c1, ⟨_, (hasSum_choose_mul_geometric_of_norm_lt_one 1 ((abs_of_pos (uv_pos _)).trans_lt d1)).mul_left (uv (rs_mul (W f) (Q f))), ?_⟩, fun hY => ?_⟩
    --> ⊢ uv (rs_mul (W f) (Q f)) * (1 / (1 - uv (rs_mul (rs_k (nd_rev v)) (K f))) ^ (1 + 1)) * (1 - uv (ub_mul (ub_nat (rs_far (nd_pin (nd_rev v)) (eC ((dst v).off (via j))) (rs_word.eR 0 (it_len (irev j)) em eG eQ eE ry (pin_R (it_pin j)) ((dst v).off (via j))))) (ub_inv (pin_R (nd_pin (nd_rev v))))))⁻¹ ≤ uv (rs_dec word (nd_len v))
    · have := sub_pos.2 c1; have := sub_pos.2 d1
      --> this✝ : 0 < 1 - uv (ub_mul (ub_nat (rs_far (nd_pin (nd_rev v)) (eC ((dst v).off (via j))) (rs_word.eR 0 (it_len (irev j)) em eG eQ eE ry (pin_R (it_pin j)) ((dst v).off (via j))))) (ub_inv (pin_R (nd_pin (nd_rev v)))))
      --> this : 0 < 1 - uv (rs_mul (rs_k (nd_rev v)) (K f))
      grw [← a3, ← b3, ← uv_pow, ← d2, ← c2, inv_pow]; /-> ⊢ … ≤ uv (rs_mul (W f) (Q f)) * ((1 - uv (ub_mul (ub_nat (rs_far (nd_pin (nd_rev v)) (eC ((dst v).off (via j))) (rs_word.eR 0 (it_len (irev j)) em eG eQ eE ry (pin_R (it_pin j)) ((dst v).off (via j))))) (ub_inv (pin_R (nd_pin (nd_rev v))))))⁻¹ * ((1 - uv (rs_mul (rs_k (nd_rev v)) (K f))) ^ 2)⁻¹) -/ exact le_of_eq (by ring)
    --> Y✝ : ℝ × ℝ → ℝ;  hY : WBall Y✝ (fv y) (↑ry / 2 ^ 60)
    --> ⊢ WLe (fun z => (dst v).row (via j) (Y✝ z) z.2) (uv (ub_mul (ub_nat (rs_far (nd_pin (nd_rev v)) (eC ((dst v).off (via j))) (rs_word.eR 0 (it_len (irev j)) em eG eQ eE ry (pin_R (it_pin j)) ((dst v).off (via j))))) (ub_inv (pin_R (nd_pin (nd_rev v)))))) ∧ ∀ (m : ℕ), WLe (fun z => (dst v).wts (via j) cmom (Y✝ z) m z.2) (uv (rs_mul (W f) (Q f)) * (↑((m + 1).choose 1) * uv (rs_mul (rs_k (nd_rev v)) (K f)) ^ m))
    have hX := h.ok.r.ball (.snd (X := ℝ))
    --> hX : WBall (fun z => (dst v).r.pt z.2) (dst v).r.c (dst v).r.R
    obtain ⟨e1, e2, e3, e4⟩ := S' hY hX (WLe.zero.mono (by positivity)) (WLe.zero.mono zero_le_one)
    --> e1 : Le (fun x => { p := 0, w := via j, y := Y✝ x, x := (dst v).r.pt x.2, T := 0 }.W ((dst v).off (via j))) (W f)
    --> e2 : Le (fun x => { p := 0, w := via j, y := Y✝ x, x := (dst v).r.pt x.2, T := 0 }.Q ((dst v).off (via j))) (Q f)
    --> e3 : Le (fun x => { p := 0, w := via j, y := Y✝ x, x := (dst v).r.pt x.2, T := 0 }.K ((dst v).off (via j))) (K f)
    --> e4 : 0 = 0 → Le (fun z => { p := 0, w := via j, y := Y✝ z, x := (dst v).r.pt z.2, T := 0 }.Q ((dst v).off (via j)) + { p := 0, w := via j, y := Y✝ z, x := (dst v).r.pt z.2, T := 0 }.K ((dst v).off (via j))) (K f)
    refine ⟨((((hB hY hX).ball _ ((Nat.sub_le ..).step)).move (isPin _).far.ge).dist.div_const h.ok.l.R.le).mono ?_, fun m => ?_⟩
    --> ⊢ ↑(rs_far (nd_pin (nd_rev v)) (eC (List.length (wordOf ct_let (it_ptr (irev j)) (it_len (irev j))) - List.length (dst v).core)) (rs_word.eR 0 (it_len (irev j)) em eG eQ eE ry (pin_R (it_pin j)) (List.length (wordOf ct_let (it_ptr (irev j)) (it_len (irev j))) - List.length (dst v).core))) / 2 ^ 60 / (dst v).l.R ≤ uv …
    · grw [← uv_mul, ← uv_nat, ← uv_inv, (isPin _).R, div_div_div_cancel_right₀ (by positivity), mul_one_div]; /-> ⊢ … / ↑(pin_R (nd_pin (nd_rev v))) ≤ ↑… / ↑(pin_R (nd_pin (nd_rev v))) -/ rfl
    refine ((e1.mul e2 a1).mul (.sum (s := range (m + 1)) fun i _ => (((Le.self _).mul (e4 rfl) d0).pow i).mul
      (((Le.self _).mul e3 d0).pow (m + 1 - 1 - i)))).cast (fun z _ => ?_) (by rw [geom_sum₂_self]; /-> ⊢ uv (rs_mul (W f) (Q f)) * (↑(m + 1) * uv (rs_mul (rs_k (nd_rev v)) (K f)) ^ (m + 1 - 1)) ≤ uv (rs_mul (W f) (Q f)) * … -/ simp)
    --> z : ℝ × ℝ;  x✝ : Inside z  ⊢ (long)
    rw [Node.wts, cmom_eq, ← geom_sum₂_mul, add_sub_cancel_right]
    simp only [sum_mul, mul_sum, mul_pow]
    refine sum_congr rfl fun i k => ?_
    --> hk : k✝ < deg;  hv : rs_nth j k✝ = v;  i : ℕ;  k : i ∈ range (m + 1)  ⊢ (long)
    rw [← pow_sub_mul_pow _ (mem_range_succ_iff.1 k), Nat.add_sub_cancel, show (dst v).l.k = uv (rs_k (nd_rev v)) from rfl]; ring
  --> ⊢ ∀ (μ : ℕ), Pre (irev j) μ → y = rs_c (it_pin (irev j)) → ry = pin_R (it_pin (irev j)) → Chain.Half (net.nd μ) (via j) (dst v) (uv (rs_dec word (nd_len v)))
  rintro μ g rfl rfl
  --> μ : ℕ;  g : Pre (irev j) μ
  --> leaves_ : leaves = fun c q => if c = it_len (irev j) then … else rs_far q (eC (c + 1)) (rs_word.eR p (it_len (irev j)) em eG eQ eE (pin_R (it_pin (irev j))) (pin_R (it_pin j)) (c + 1) + 1) - pin_R q + …
  --> bound_ : bound = fun k => have v := nd_rev (rs_nth j k); have i := it_len (irev j) - nd_len v; have f := (i + 1) / 2; rs_mul (rs_mul (W f) (Q f)) (if p = 1 then … else rs_mul (rs_geo (ub_mul (ub_nat (rs_far (nd_pin v) (eC i) (rs_word.eR p (it_len (irev j)) em eG eQ eE (pin_R (it_pin (irev j))) (pin_R (it_pin j)) i))) (ub_inv (pin_R (nd_pin v))))) …)
  --> h1 : rs_mul (rs_mul (W f) (Q f)) (if p = 1 then … else rs_mul (rs_geo (ub_mul (ub_nat (rs_far (nd_pin (nd_rev v)) (eC ((dst v).off (via j))) (rs_word.eR p (it_len (irev j)) em eG eQ eE (pin_R (it_pin (irev j))) (pin_R (it_pin j)) ((dst v).off (via j))))) …)) …) ≤ rs_dec word (nd_len v)
  --> h0 : rs_mul (rs_mul (W f) (Q f)) (if p = 1 then … else rs_mul (rs_geo (ub_mul (ub_nat (rs_far (nd_pin (nd_rev v)) (eC ((dst v).off (via j))) (rs_word.eR p (it_len (irev j)) em eG eQ eE (pin_R (it_pin (irev j))) (pin_R (it_pin j)) ((dst v).off (via j))))) …)) …) < rs_bad
  --> a2 : (if p = 1 then … else rs_mul (rs_geo (ub_mul (ub_nat (rs_far (nd_pin (nd_rev v)) (eC ((dst v).off (via j))) (rs_word.eR p (it_len (irev j)) em eG eQ eE (pin_R (it_pin (irev j))) (pin_R (it_pin j)) ((dst v).off (via j))))) …)) …) < rs_bad
  --> a3 : uv (rs_mul (W f) (Q f)) * uv (if p = 1 then … else rs_mul (rs_geo (ub_mul (ub_nat (rs_far (nd_pin (nd_rev v)) (eC ((dst v).off (via j))) (rs_word.eR p (it_len (irev j)) em eG eQ eE (pin_R (it_pin (irev j))) (pin_R (it_pin j)) ((dst v).off (via j))))) …)) …) ≤ uv (rs_dec word (nd_len v))
  --> hB : ∀ {Y X : ℝ × ℝ → ℝ}, WBall Y (fv (rs_c (it_pin (irev j)))) (↑(pin_R (it_pin (irev j))) / 2 ^ 60) → WBall X (dst v).r.c (dst v).r.R → Box p … … eC (rs_word.eR p (it_len (irev j)) em eG eQ eE (pin_R (it_pin (irev j))) (pin_R (it_pin j))) eB
  --> S : ∀ {Y X τ : ℝ × ℝ → ℝ}, WBall Y (fv (rs_c (it_pin (irev j)))) (↑(pin_R (it_pin (irev j))) / 2 ^ 60) → …
  have l' := g.len
  --> l' : List.length (net.nd μ).core = nd_len μ ∧ List.length (cert.core (irev (irev j))) = it_len (irev (irev j)) ∧ it_len (irev j) = it_len (irev (irev j)) ∧ nd_len (nd_rev μ) = nd_len μ ∧ nd_len μ % 2 = 1 ∧ nd_len μ ≤ it_len (irev j) ∧ it_closed (irev j) = 0 ∧ (it_len (irev j) + (1 - it_closed (irev (irev j)))) % 2 = 0
  obtain rfl : p = 1 := by omega
  have hN := nodeOK g.lt'; have hc := isPin' μ; have hw : IsCore (via j) := ⟨p_ ▸ h.shape, by rw [via]; /-> hN : (net.nd μ).OK;  hc : IsPin (net.nd μ).r (rs_col μ)  ⊢ List.length (cert.core (irev j)) % 2 = 1 -/ omega⟩
  --> hN : (net.nd μ).OK;  hc : IsPin (net.nd μ).r (rs_col μ)
  obtain ⟨i, hi, e⟩ := g.nth
  --> i : ℕ;  hi : i < it_deg (irev j);  e : rs_nth (irev j) i = μ
  replace h2 := sum_eq_zero_iff.1 h2 i (mem_range.2 hi)
  --> h2 : min (leaves (nd_len (rs_nth (irev j) i)) (rs_col (rs_nth (irev j) i))) 1 = 0
  simp only [leaves_, e, Nat.min_eq_zero_iff, one_ne_zero, or_false] at h2
  --> h2 : (if nd_len μ = it_len (irev j) then rs_far (rs_col μ) (rs_c (it_pin j)) (pin_R (it_pin j)) - pin_R (rs_col μ) + (pin_t (it_pin j) - pin_t (rs_col μ)) else rs_far (rs_col μ) (eC (nd_len μ + 1)) (rs_word.eR 1 (it_len (irev j)) em eG eQ eE (pin_R (it_pin (irev j))) (pin_R (it_pin j)) (nd_len μ + 1) + 1) - pin_R (rs_col μ) + (T ((it_len (irev j) - nd_len μ) / 2) - pin_t (rs_col μ) / 2 ^ 30)) = 0
  refine ⟨hN, hw, g.pre, ?_, fun F => ?_⟩
  --> ⊢ ∃ ε > 0, ∀ {Y X : ℝ × ℝ → ℝ}, ∀ δ ≥ 0, WBall Y (net.nd μ).l.c (net.nd μ).l.R → WBall X (dst v).r.c ((dst v).r.R - δ) → WBall (fun z => trk (via j) (Y z) (X z) (List.length (net.nd μ).core + 1)) (net.nd μ).r.c ((net.nd μ).r.R - ε * δ)
  · split at h2
    --> h✝ : nd_len μ = it_len (irev j)
    --> h2 : rs_far (rs_col μ) (rs_c (it_pin j)) (pin_R (it_pin j)) - pin_R (rs_col μ) + (pin_t (it_pin j) - pin_t (rs_col μ)) = 0
    · exact ⟨1, one_pos, fun δ _ _ hX => (hc.le (ry := pin_R (it_pin j)) (h.col.c ▸ hX) (by omega) (by simp [h.col.R])).congr
        fun _ _ => hw.1.trk_of_lt (by rw [via]; /-> Y✝ X✝ : ℝ × ℝ → ℝ;  δ : ℝ;  x✝³ : δ ≥ 0;  x✝² : WBall Y✝ (net.nd μ).l.c (net.nd μ).l.R;  hX : WBall X✝ (dst v).r.c ((dst v).r.R - δ);  x✝¹ : ℝ × ℝ;  x✝ : Inside x✝¹  ⊢ List.length (cert.core (irev j)) < List.length (net.nd μ).core + 1 -/ omega)⟩
    --> h✝ : ¬nd_len μ = it_len (irev j)
    --> h2 : rs_far (rs_col μ) (eC (nd_len μ + 1)) (rs_word.eR 1 (it_len (irev j)) em eG eQ eE (pin_R (it_pin (irev j))) (pin_R (it_pin j)) (nd_len μ + 1) + 1) - pin_R (rs_col μ) + (T ((it_len (irev j) - nd_len μ) / 2) - pin_t (rs_col μ) / 2 ^ 30) = 0
    have := h.ok.r.R
    --> this : 0 < (dst v).r.R
    refine ⟨1 / 2 ^ 60 / (dst v).r.R, by positivity, fun δ k hY hX => l'.1 ▸ hc.le ((hB (g.pin.ball hY) (hX.mono (sub_le_self _ k))).ball _ (by simp; /-> hk : k✝ < deg;  hv : rs_nth j k✝ = v;  Y✝ X✝ : ℝ × ℝ → ℝ;  δ : ℝ;  k : δ ≥ 0;  hY : WBall Y✝ (net.nd μ).l.c (net.nd μ).l.R;  hX : WBall X✝ (dst v).r.c ((dst v).r.R - δ)  ⊢ nd_len μ ≤ it_len (irev j) -/ omega))
      (Nat.le_of_sub_eq_zero (Nat.eq_zero_of_add_eq_zero_right h2)) ?_⟩
    --> hk : k✝ < deg;  hv : rs_nth j k✝ = v;  Y✝ X✝ : ℝ × ℝ → ℝ;  δ : ℝ;  k : δ ≥ 0
    --> hY : WBall Y✝ (net.nd μ).l.c (net.nd μ).l.R;  hX : WBall X✝ (dst v).r.c ((dst v).r.R - δ)
    --> ⊢ ↑(rs_word.eR 1 (it_len (irev j)) em eG eQ eE (pin_R (it_pin (irev j))) (pin_R (it_pin j)) (nd_len μ + 1)) / 2 ^ 60 + 1 / 2 ^ 60 / (dst v).r.R * δ ≤ ↑(rs_word.eR 1 (it_len (irev j)) em eG eQ eE (pin_R (it_pin (irev j))) (pin_R (it_pin j)) (nd_len μ + 1) + 1) / 2 ^ 60
    grw [sub_nonneg.1 hX.nonneg, div_mul_cancel₀ _ this.ne']; /-> ⊢ … + 1 / 2 ^ 60 ≤ … -/ simp [add_div]
  --> Y✝ X✝ T✝ : ℝ × ℝ → ℝ;  F : Fam (net.nd μ).l (dst v).r Y✝ X✝ T✝
  --> ⊢ WLe (fun z => tsl (via j) (Y✝ z) (X✝ z) (T✝ z) (List.length (net.nd μ).core - 1)) (net.nd μ).r.τ ∧ WLe (fun z => (lead (via j) (Y✝ z) (X✝ z) (T✝ z) ((dst v).off (via j))).2) 1 ∧ WLe (fun z => (lead (via j) (Y✝ z) (X✝ z) (T✝ z) ((dst v).off (via j))).1 * (lead (via j) (Y✝ z) (X✝ z) (T✝ z) ((dst v).off (via j))).2) (uv (rs_dec word (nd_len v)))
  have t1 := F.t.mono h.ok.r.τ1
  --> t1 : WLe T✝ 1
  have t2 := F.t.mono (S := nv tau) (by rw [h.col.τ, tau_, if_neg nofun, Nat.cast_succ]; have := (cast_ndiv (pin_t (it_pin j)) (2 ^ 30)).1; push_cast at this ⊢; /-> this : ↑(pin_t (it_pin j)) / 1073741824 - 1 < ↑(pin_t (it_pin j) / 1073741824)  ⊢ ↑(pin_t (it_pin j)) / 2 ^ 60 ≤ (↑(pin_t (it_pin j) / 1073741824) + 1) / 2 ^ 30 -/ linarith only [this])
  --> t2 : WLe T✝ (↑tau / 2 ^ 30)
  obtain ⟨e1, e2, -⟩ := S' (g.pin.ball F.y) F.x t2 t1
  --> e1 : Le (fun x => { p := 1, w := via j, y := Y✝ x, x := X✝ x, T := T✝ x }.W ((dst v).off (via j))) (W f)
  --> e2 : Le (fun x => { p := 1, w := via j, y := Y✝ x, x := X✝ x, T := T✝ x }.Q ((dst v).off (via j))) (Q f)
  rw [if_pos rfl] at a2 a3
  --> a2 : (if Q f ≤ ub_one then ub_one else rs_bad) < rs_bad
  --> a3 : uv (rs_mul (W f) (Q f)) * uv (if Q f ≤ ub_one then ub_one else rs_bad) ≤ uv (rs_dec word (nd_len v))
  split_ifs at a2 a3 with q
  swap; /-> q : ¬Q f ≤ ub_one;  a2 : rs_bad < rs_bad;  a3 : uv (rs_mul (W f) (Q f)) * uv rs_bad ≤ uv (rs_dec word (nd_len v)) -/ exact a2.false.elim
  --> q : Q f ≤ ub_one;  a2 : ub_one < rs_bad
  --> a3 : uv (rs_mul (W f) (Q f)) * uv ub_one ≤ uv (rs_dec word (nd_len v))
  refine ⟨?_, (e2 (mul_lt a1).2.1).mono ((uv_mono q).trans_eq uv_one), (e1.mul e2 a1).mono (by simpa using a3)⟩
  --> ⊢ WLe (fun z => tsl (via j) (Y✝ z) (X✝ z) (T✝ z) (List.length (net.nd μ).core - 1)) (net.nd μ).r.τ
  rw [hc.τ]
  --> ⊢ WLe … (↑(pin_t (rs_col μ)) / 2 ^ 60)
  split at h2
  --> h✝ : nd_len μ = it_len (irev j)
  --> h2 : rs_far (rs_col μ) (rs_c (it_pin j)) (pin_R (it_pin j)) - pin_R (rs_col μ) + (pin_t (it_pin j) - pin_t (rs_col μ)) = 0
  · exact F.t.cast (fun z hz => Run.OK.t_last (R := ⟨1, via j, _, _, _⟩) ⟨hw.1, by dsimp only [via]; omega, t1.abs_le hz⟩ _ (by dsimp only [via]; /-> z : ℝ × ℝ;  hz : Inside z  ⊢ List.length (net.nd μ).core - 1 + 1 = List.length (cert.core (irev j)) -/ omega))
      (by rw [h.col.τ]; gcongr; /-> ⊢ pin_t (it_pin j) ≤ pin_t (rs_col μ) -/ omega)
  --> h✝ : ¬nd_len μ = it_len (irev j)
  --> h2 : rs_far (rs_col μ) (eC (nd_len μ + 1)) (rs_word.eR 1 (it_len (irev j)) em eG eQ eE (pin_R (it_pin (irev j))) (pin_R (it_pin j)) (nd_len μ + 1) + 1) - pin_R (rs_col μ) + (T ((it_len (irev j) - nd_len μ) / 2) - pin_t (rs_col μ) / 2 ^ 30) = 0
  have e := Nat.le_of_sub_eq_zero (Nat.eq_zero_of_add_eq_zero_left h2)
  --> e : T ((it_len (irev j) - nd_len μ) / 2) ≤ pin_t (rs_col μ) / 2 ^ 30
  replace e := (Nat.cast_le (α := ℝ).2 e).trans Nat.cast_div_le
  --> e : ↑(T ((it_len (irev j) - nd_len μ) / 2)) ≤ ↑(pin_t (rs_col μ)) / ↑(2 ^ 30)
  have := hc.τ ▸ hN.r.τ1
  --> this : ↑(pin_t (rs_col μ)) / 2 ^ 60 ≤ 1
  push_cast at e
  --> e : ↑(T ((it_len (irev j) - nd_len μ) / 2)) ≤ ↑(pin_t (rs_col μ)) / 1073741824
  exact ((S (g.pin.ball F.y) F.x t2 t1).t ((it_len (irev j) - nd_len μ) / 2) _ (by omega) (by rify; linarith only [e, this])).mono (by linarith only [e])

theorem ball (c : it_closed (irev j) ≠ 0) (s) (H : 4096 ≤ rs_edge j s) :
    InBall (rim j s) (rs_edge j s) ∧ ∀ t, Inside t → (Cut.ofCode (rs_cut j s)).On (trk (via j) (rim j s t) (colPin j t)) := by
  unfold rs_edge at H ⊢; split_ifs at H ⊢ with k
  swap; /-> k : ¬rs_cut j s < 2 ^ 62;  H : 4096 ≤ 0  ⊢ InBall (rim j s) 0 ∧ ∀ (t : ℝ), Inside t → (Cut.ofCode (rs_cut j s)).On (trk (via j) (rim j s t) (colPin j t)) -/ omega
  --> k : rs_cut j s < 2 ^ 62
  --> H : 4096 ≤ ec_edge (it_ptr (rs_rev j)) (it_len (rs_rev j)) (rs_cut j s) (rs_c (it_pin j)) (pin_R (it_pin j))
  --> ⊢ InBall (rim j s) (ec_edge (it_ptr (rs_rev j)) (it_len (rs_rev j)) (rs_cut j s) (rs_c (it_pin j)) (pin_R (it_pin j))) ∧ …
  have := @edge_spec ℝ _ (colPin j) _ _ (rs_cut j s) (rs_c (it_pin j)) (pin_R (it_pin j)) (h.shape.cast 0)
  rw [cutOf, if_pos k] at this
  exact this (fits h.1 c s) (.id _ (by positivity)) H

theorem band (hv : ∃ k < deg, rs_nth j k = v) (c : it_closed (irev j) ≠ 0) : letI b := rs_band j (rs_edge j 0) (rs_edge j 1) n r deg
    b ≠ 0 → 64 < r ∧ (∃ a b, Edge (dst v) (via j) a b (cert.lo (irev j)) ∧ Edge (dst v) (via j) a b (cert.hi (irev j))) ∧
    ∀ {K ω x ε}, 0 ≤ ε → IsRule K ω x (r / 64) (2 * ε) → Small (dst v) (net.part j (nd_rev v) -
      ∑ l ∈ range (n * K), (dst v).lane (via j) (rim j 0) (rim j 1) n K ω x l) (ε * uv (rs_dec b (nd_len v))) := by
  obtain ⟨k, hk, hv⟩ := hv
  --> k : ℕ;  hk : k < deg;  hv : rs_nth j k = v
  have g := h
  --> g : Pre j v
  unlet rs_band; subst wrong val dep
  --> h : ℕ;  h_ : h = rs_width (rs_edge j 0) (rs_edge j 1) / (128 * n) + 1;  panel : ℕ → ℕ
  --> panel_ : panel = fun p => rs_word j (fx_add (ec_mid (rs_edge j 0)) (fx_muln (fx_divn (fx_sub (ec_mid (rs_edge j 1)) (ec_mid (rs_edge j 0))) (2 * n)) (2 * p + 1))) ((ec_rad (rs_edge j 0) / (2 * n) + 1) * (2 * n - (2 * p + 1)) + (ec_rad (rs_edge j 1) / (2 * n) + 2) * (2 * p + 1) + r * h) deg
  --> bound : ℕ → ℕ
  --> bound_ : bound = fun k => have one := fun p => if panel p = 0 then rs_bad else rs_dec (panel p) (nd_len (rs_nth j k)); have total := rs_band.totalT one n; rs_mul (rs_ulps (128 * h)) total
  --> word : ℕ
  --> word_ : word = rs_band.enc deg (fun k => nd_len (rs_nth j k)) (fun k => bound k) (3 * deg - 1)
  --> ⊢ (long)
  split <;> intro H
  swap; /-> h✝ : ¬(∑ k ∈ range deg, ((fun k => bound k) k - rs_dec word ((fun k => nd_len (rs_nth j k)) k)) = 0 ∧ 4096 ≤ min (rs_edge j 0) (rs_edge j 1) ∧ n ≠ 0 ∧ 64 < r);  H : 0 ≠ 0  ⊢ 64 < r ∧ … ∧ ∀ {K : ℕ} {ω x : ℕ → ℝ} {ε : ℝ}, 0 ≤ ε → IsRule K ω x (↑r / 64) (2 * ε) → Chain.Small (dst v) … (ε * uv (rs_dec 0 (nd_len v))) -/ exact (H rfl).elim
  --> h✝ : ∑ k ∈ range deg, ((fun k => bound k) k - rs_dec word ((fun k => nd_len (rs_nth j k)) k)) = 0 ∧ 4096 ≤ min (rs_edge j 0) (rs_edge j 1) ∧ n ≠ 0 ∧ 64 < r
  --> H : word ≠ 0
  --> ⊢ 64 < r ∧ … ∧ ∀ {K : ℕ} {ω x : ℕ → ℝ} {ε : ℝ}, 0 ≤ ε → IsRule K ω x (↑r / 64) (2 * ε) → Chain.Small (dst v) … (ε * uv (rs_dec word (nd_len v)))
  obtain ⟨h1, h2, h3, h4⟩ := ‹_ ∧ _›
  --> h1 : ∑ k ∈ range deg, ((fun k => bound k) k - rs_dec word ((fun k => nd_len (rs_nth j k)) k)) = 0
  --> h2 : 4096 ≤ min (rs_edge j 0) (rs_edge j 1);  h3 : n ≠ 0;  h4 : 64 < r
  replace h1 := Nat.le_of_sub_eq_zero (sum_eq_zero_iff.1 h1 k (mem_range.2 hk))
  --> h1 : (fun k => bound k) k ≤ rs_dec word ((fun k => nd_len (rs_nth j k)) k)
  simp only [bound_, hv] at h1
  --> h1 : rs_mul (rs_ulps (128 * h)) (rs_band.totalT (fun p => if panel p = 0 then rs_bad else rs_dec (panel p) (nd_len v)) n) ≤ rs_dec word (nd_len v)
  obtain ⟨-, a2, a3⟩ := mul_lt (h1.trans_lt dec_lt)
  --> a2 : rs_band.totalT (fun p => if panel p = 0 then rs_bad else rs_dec (panel p) (nd_len v)) n < rs_bad
  --> a3 : uv (rs_ulps (128 * h)) * uv (rs_band.totalT (fun p => if panel p = 0 then rs_bad else rs_dec (panel p) (nd_len v)) n) ≤ uv (rs_mul (rs_ulps (128 * h)) (rs_band.totalT (fun p => if panel p = 0 then rs_bad else rs_dec (panel p) (nd_len v)) n))
  have hw := g.shape.cast 0
  --> hw : Shape 0 (via j)
  obtain ⟨b0, o0⟩ := g.ball c 0 (le_min_iff.1 h2).1
  --> b0 : InBall (rim j 0) (rs_edge j 0)
  --> o0 : ∀ (t : ℝ), Inside t → (Cut.ofCode (rs_cut j 0)).On (trk (via j) (rim j 0 t) (colPin j t))
  obtain ⟨b1, o1⟩ := g.ball c 1 (le_min_iff.1 h2).2
  --> b1 : InBall (rim j 1) (rs_edge j 1)
  --> o1 : ∀ (t : ℝ), Inside t → (Cut.ofCode (rs_cut j 1)).On (trk (via j) (rim j 1 t) (colPin j t))
  have W : WLe (fun t => (rim j 1 t - rim j 0 t) / (2 * n)) (wv (64 * h)) := ((b1.sub b0).wle.div_const (by positivity)).mono <| by
    --> ⊢ (|fv (ec_mid (rs_edge j 1)) - fv (ec_mid (rs_edge j 0))| + (↑(ec_rad (rs_edge j 1)) / 2 ^ 60 + ↑(ec_rad (rs_edge j 0)) / 2 ^ 60)) / (2 * ↑n) ≤ ↑(64 * h) / 2 ^ 60
    grw [h_, Nat.cast_mul, Nat.cast_succ (_ / _), ← (cast_ndiv _ _).1]
    --> ⊢ … ≤ ↑64 * (↑(rs_width (rs_edge j 0) (rs_edge j 1)) / ↑(128 * n) - 1 + 1) / 2 ^ 60
    exact le_of_eq (by simp [rs_width]; /-> ⊢ … = 64 * ((2 ^ 60 * |fv (ec_mid (rs_edge j 1)) - fv (ec_mid (rs_edge j 0))| + (↑(ec_rad (rs_edge j 1)) + ↑(ec_rad (rs_edge j 0)))) / (128 * ↑n)) / 2 ^ 60 -/ ring)
  have G : Band (dst v) (via j) (rim j 0) (rim j 1) n (r / 64) fun p => uv (if panel p = 0 then rs_bad else rs_dec (panel p) (nd_len v)) := by
    refine ⟨hw, by have := g.len; rw [g.off, via]; omega, h3, by rify at h4; linarith only [h4], fun p k => ?_⟩
    --> hk : k✝ < deg;  hv : rs_nth j k✝ = v;  p : ℕ;  k : p < n
    --> ⊢ ∃ y R θ B, (dst v).Ball (via j) y R θ B (uv …) ∧ ∀ {s : ℝ × ℝ → ℝ}, WLe s (↑r / 64) → WBall (fun z => Chain.panel (rim j 0) (rim j 1) n p (s z) z.2) y R
    have k' := lt_of_sum (uv_fold (rs_band.totalT.eq_def _) n) a2 (mem_range.2 k)
    --> k' : (if panel p = 0 then rs_bad else rs_dec (panel p) (nd_len v)) < rs_bad
    split_ifs at k' ⊢ with e
    --> e : panel p = 0;  k' : rs_bad < rs_bad  ⊢ ∃ y R θ B, (dst v).Ball (via j) y R θ B (uv rs_bad) ∧ …
    · exact k'.false.elim
    --> e : ¬panel p = 0;  k' : rs_dec (panel p) (nd_len v) < rs_bad
    --> ⊢ ∃ y R θ B, (dst v).Ball (via j) y R θ B (uv (rs_dec (panel p) (nd_len v))) ∧ …
    subst panel
    --> e : ¬(fun p => rs_word j (fx_add (ec_mid (rs_edge j 0)) (fx_muln (fx_divn (fx_sub (ec_mid (rs_edge j 1)) (ec_mid (rs_edge j 0))) (2 * n)) (2 * p + 1))) ((ec_rad (rs_edge j 0) / (2 * n) + 1) * (2 * n - (2 * p + 1)) + (ec_rad (rs_edge j 1) / (2 * n) + 2) * (2 * p + 1) + r * h) deg) p = 0
    --> k' : rs_dec ((fun p => rs_word j (fx_add (ec_mid (rs_edge j 0)) (fx_muln (fx_divn (fx_sub (ec_mid (rs_edge j 1)) (ec_mid (rs_edge j 0))) (2 * n)) (2 * p + 1))) ((ec_rad (rs_edge j 0) / (2 * n) + 1) * (2 * n - (2 * p + 1)) + (ec_rad (rs_edge j 1) / (2 * n) + 2) * (2 * p + 1) + r * h) deg) p) (nd_len v) < rs_bad
    --> ⊢ (long)
    obtain ⟨θ, B, H⟩ := (g.word ⟨_, hk, hv⟩ e).1 c
    --> θ : ℝ;  B : ℕ → ℝ  ⊢ (long)
    refine ⟨_, _, θ, B, H, fun hs => ⟨?_⟩⟩
    --> s✝ : ℝ × ℝ → ℝ;  hs : WLe s✝ (↑r / 64)
    --> ⊢ WLe (fun x => panel (rim j 0) (rim j 1) n p (s✝ x) x.2 - fv (fx_add (ec_mid (rs_edge j 0)) (fx_muln (fx_divn (fx_sub (ec_mid (rs_edge j 1)) (ec_mid (rs_edge j 0))) (2 * n)) (2 * p + 1)))) (↑((ec_rad (rs_edge j 0) / (2 * n) + 1) * (2 * n - (2 * p + 1)) + (ec_rad (rs_edge j 1) / (2 * n) + 2) * (2 * p + 1) + r * h) / 2 ^ 60)
    refine ((((((WLe.const' (2 * n - (2 * p + 1)).cast_nonneg).mul ((b0.dist.div_const (2 * n).cast_nonneg).mono (wv_div_le _ _))).add
      ((WLe.const' (2 * p + 1).cast_nonneg).mul (((b1.dist.div_const (2 * n).cast_nonneg).mono (wv_div_le _ _)).sub
      ((WLe.const _).mono (fv_divn (fx_sub (ec_mid (rs_edge j 1)) (ec_mid (rs_edge j 0))) (2 * n)))))).comp .snd).add (hs.mul (W.comp .snd))).cast (fun _ _ => ?_) (le_of_eq ?_)) <;>
      push_cast [Chain.panel, fv_add, fv_muln, fv_sub, show 2 * p + 1 ≤ 2 * n by omega] <;> field
  obtain ⟨a, b, g0, g1⟩ := G.graph
  --> a b : ℝ;  g0 : Chain.Graph (dst v) (via j) a b (rim j 0)
  --> g1 : Chain.Graph (dst v) (via j) a b (rim j 1)
  have e s : rim j s = (dst v).edge (via j) (.ofCode (rs_cut j s)) := by ext; /-> ⊢ rim j s x✝ = (dst v).edge (via j) (Cut.ofCode (rs_cut j s)) x✝ -/ rw [Node.edge, g.pt, rim]
  refine ⟨h4, ⟨a, b, ?_⟩, fun _ H => ((G.tle W H).cast fun _ _ _ => ?_).mono ?_⟩
  --> ⊢ Edge (dst v) (via j) a b (cert.lo (irev j)) ∧ Edge (dst v) (via j) a b (cert.hi (irev j))
  · simp only [e, ← g.pt] at g0 g1 o0 o1
    --> g0 : Chain.Graph (dst v) (via j) a b ((dst v).edge (via j) (Cut.ofCode (rs_cut j 0)))
    --> g1 : Chain.Graph (dst v) (via j) a b ((dst v).edge (via j) (Cut.ofCode (rs_cut j 1)))
    --> o0 : ∀ (t : ℝ), Inside t → (Cut.ofCode (rs_cut j 0)).On (trk (via j) ((dst v).edge (via j) (Cut.ofCode (rs_cut j 0)) t) ((dst v).r.pt t))
    --> o1 : ∀ (t : ℝ), Inside t → (Cut.ofCode (rs_cut j 1)).On (trk (via j) ((dst v).edge (via j) (Cut.ofCode (rs_cut j 1)) t) ((dst v).r.pt t))
    exact ⟨⟨g0, fits g.1 c 0, o0 _⟩, g1, fits g.1 c 1, o1 _⟩
  --> ω✝ x✝⁴ : ℕ → ℝ;  x✝³ : 0 ≤ ε✝;  H : IsRule K✝ ω✝ x✝⁴ (↑r / 64) (2 * ε✝);  x✝² : ℕ × ℕ
  --> x✝ : Inside x✝¹
  --> ⊢ (net.part j (nd_rev v) - ∑ l ∈ range (n * K✝), (dst v).lane (via j) (rim j 0) (rim j 1) n K✝ ω✝ x✝⁴ l) x✝² x✝¹ = ((dst v).band (via j) (rim j 0) (rim j 1) - ∑ l ∈ range (n * K✝), (dst v).lane (via j) (rim j 0) (rim j 1) n K✝ ω✝ x✝⁴ l) x✝² x✝¹
  · erw [Net.part, if_pos (decide_eq_true c), e, e]; rfl
  --> ω✝ x✝¹ : ℕ → ℝ;  x✝ : 0 ≤ ε✝;  H : IsRule K✝ ω✝ x✝¹ (↑r / 64) (2 * ε✝)
  --> ⊢ ↑(64 * h) / 2 ^ 60 * (2 * ε✝) * ∑ p ∈ range n, uv (if panel p = 0 then rs_bad else rs_dec (panel p) (nd_len v)) ≤ ε✝ * uv (rs_dec word (nd_len v))
  grw [← uv_mono h1, ← a3, ← uv_ulps, ← uv_fold (rs_band.totalT.eq_def _)]
  --> ⊢ … ≤ ε✝ * (↑(128 * h) / 2 ^ 60 * ∑ k ∈ range n, uv (if panel k = 0 then rs_bad else rs_dec (panel k) (nd_len v)))
  exact le_of_eq (by push_cast; /-> ⊢ 64 * ↑h / 2 ^ 60 * (2 * ε✝) * … = ε✝ * (128 * ↑h / 2 ^ 60 * ∑ p ∈ range n, uv (if panel p = 0 then rs_bad else rs_dec (panel p) (nd_len v))) -/ ring)

theorem neg : Pre (ineg j) (nd_neg v) := ⟨ineg_lt sysOK h.1, ((sysOK.item j h.1).of_mem v h.2).2.2.1⟩

theorem neg_eq : dst (nd_neg v) = (dst v).neg ∧ via (ineg j) = negW (via j) ∧ rs_light (ineg j) (nd_neg v) = rs_light j v ∧
    (it_closed (irev (ineg j)) ≠ 0 ↔ it_closed (irev j) ≠ 0) := by
  have k := sysOK.node v h.lt'; have l := sysOK.item _ (irev_lt sysOK h.1)
  --> k : cert.NodeOK v;  l : cert.ItemOK (irev j)
  rw [via, irev_ineg]
  --> ⊢ dst (nd_neg v) = (dst v).neg ∧ cert.core (ineg (irev j)) = negW (via j) ∧ … ∧ (it_closed (ineg (irev j)) ≠ 0 ↔ it_closed (irev j) ≠ 0)
  refine ⟨(congrArg _ k.rev_neg).trans (nd_neg_eq k.rev_lt), l.core_neg, congr(rs_dec (rs_wordT $(?_)) $(?_)), decide_eq_decide.1 l.closed_neg⟩
  --> ⊢ rs_half (ineg j) = rs_half j
  · unfold rs_half ineg; /-> ⊢ 2 * ((if j / 2 % 2 = 0 then j + 2 else j - 2) / 4) + (if j / 2 % 2 = 0 then j + 2 else j - 2) % 2 = 2 * (j / 4) + j % 2 -/ split <;> omega
  --> ⊢ nd_len (nd_neg v) = nd_len v
  · simpa [cert] using congrArg List.length k.core_neg

theorem by_neg {P : ℕ → ℕ → Prop} (H : ∀ j v, Pre j v → j / 2 % 2 = 0 → P j v) (k : ∀ j v, Pre j v → P j v → P (ineg j) (nd_neg v)) : P j v :=
  (em _).elim (H j v h) fun c => congr(P $ineg_ineg $((sysOK.node v h.lt').neg_neg)).mp (k _ _ h.neg (H _ _ h.neg (by rw [ineg, if_neg c]; /-> ⊢ (j - 2) / 2 % 2 = 0 -/ omega)))

theorem light (c : j / 2 % 2 = 0) : (it_closed (irev j) ≠ 0 → Small (dst v) (net.part j (nd_rev v)) (uv (rs_light j v)) ∧
    ∃ a b, Edge (dst v) (via j) a b (cert.lo (irev j)) ∧ Edge (dst v) (via j) a b (cert.hi (irev j))) ∧
    ∀ μ, Pre (irev j) μ → Chain.Half (net.nd μ) (via j) (dst v) (uv (rs_light j v)) := by
  have := h.1; have : it_count % 4 = 0 := sysOK.1; have := rs_half.eq_1 j
  --> this : rs_half j = 2 * (j / 4) + j % 2
  have H := Known.light.2.1 (rs_half j) (by omega)
  --> H : rs_wordT (rs_half j) ≠ 0
  simp only [rs_light, rs_wordT, show 4 * (rs_half j / 2) + rs_half j % 2 = j by omega, if_neg (ne_zero_of_lt h.nth.choose_spec.1), rev_eq] at H ⊢
  --> H : (if it_closed (irev j) = 0 then rs_word j (rs_c (it_pin (irev j))) (pin_R (it_pin (irev j))) (it_deg j) else rs_strip j) ≠ 0
  --> ⊢ (long)
  refine ⟨fun c => ?_, fun μ g => ?_⟩
  --> c : it_closed (irev j) ≠ 0
  --> ⊢ Chain.Small (dst v) (net.part j (nd_rev v)) (uv (rs_dec (if it_closed (irev j) = 0 then rs_word j (rs_c (it_pin (irev j))) (pin_R (it_pin (irev j))) (it_deg j) else rs_strip j) (nd_len v))) ∧ …
  · obtain ⟨n, e⟩ : ∃ n, rs_strip j = rs_band j (rs_edge j 0) (rs_edge j 1) n 65 (it_deg j) := by
      simp only [rs_strip, if_true]; split_ifs <;> exact ⟨_, rfl⟩
    rw [if_neg c, e] at H ⊢
    --> H : rs_band j (rs_edge j 0) (rs_edge j 1) n 65 (it_deg j) ≠ 0
    --> ⊢ Chain.Small (dst v) (net.part j (nd_rev v)) (uv (rs_dec (rs_band j (rs_edge j 0) (rs_edge j 1) n 65 (it_deg j)) (nd_len v))) ∧ …
    obtain ⟨-, E, H⟩ := h.band h.nth c H
    --> E : ∃ a b, Edge (dst v) (via j) a b (cert.lo (irev j)) ∧ Edge (dst v) (via j) a b (cert.hi (irev j))
    --> H : ∀ {K : ℕ} {ω x : ℕ → ℝ} {ε : ℝ}, 0 ≤ ε → IsRule K ω x (↑65 / 64) (2 * ε) → Chain.Small (dst v) (net.part j (nd_rev v) - ∑ l ∈ range (n * K), (dst v).lane (via j) (rim j 0) (rim j 1) n K ω x l) (ε * uv (rs_dec (rs_band j (rs_edge j 0) (rs_edge j 1) n 65 (it_deg j)) (nd_len v)))
    exact ⟨by simpa using H zero_le_one (isRule_zero (by norm_num)), E⟩
  --> μ : ℕ;  g : Pre (irev j) μ
  --> ⊢ Chain.Half (net.nd μ) (via j) (dst v) (uv (rs_dec (if it_closed (irev j) = 0 then rs_word j (rs_c (it_pin (irev j))) (pin_R (it_pin (irev j))) (it_deg j) else rs_strip j) (nd_len v)))
  rw [if_pos g.len.2.2.2.2.2.2.1] at H ⊢
  --> H : rs_word j (rs_c (it_pin (irev j))) (pin_R (it_pin (irev j))) (it_deg j) ≠ 0
  --> ⊢ Chain.Half (net.nd μ) (via j) (dst v) (uv (rs_dec (rs_word j (rs_c (it_pin (irev j))) (pin_R (it_pin (irev j))) (it_deg j)) (nd_len v)))
  exact (h.word h.nth H).2 μ g rfl rfl

theorem half : ∀ μ, Pre (irev j) μ → Chain.Half (net.nd μ) (via j) (dst v) (uv (rs_light j v)) := by
  refine h.by_neg (fun _ _ h c => (h.light c).2) fun j v h H μ g => ?_
  --> h✝ : Pre j✝ v✝
  --> H : ∀ (μ : ℕ), Pre (irev j) μ → Chain.Half (net.nd μ) (via j) (dst v) (uv (rs_light j v));  μ : ℕ
  --> g : Pre (irev (ineg j)) μ
  --> ⊢ Chain.Half (net.nd μ) (via (ineg j)) (dst (nd_neg v)) (uv (rs_light (ineg j) (nd_neg v)))
  simpa only [h.neg_eq, nd_neg_eq g.lt', Node.neg_neg] using (H (nd_neg μ) (by simpa [irev_ineg] using g.neg)).neg

theorem edge : it_closed (irev j) ≠ 0 → ∃ a b, Edge (dst v) (via j) a b (cert.lo (irev j)) ∧ Edge (dst v) (via j) a b (cert.hi (irev j)) := by
  refine h.by_neg (fun _ _ h c k => ((h.light c).1 k).2) fun j v h H => ?_
  --> h✝ : Pre j✝ v✝
  --> H : it_closed (irev j) ≠ 0 → ∃ a b, Edge (dst v) (via j) a b (cert.lo (irev j)) ∧ Edge (dst v) (via j) a b (cert.hi (irev j))
  --> ⊢ it_closed (irev (ineg j)) ≠ 0 → ∃ a b, Edge (dst (nd_neg v)) (via (ineg j)) a b (cert.lo (irev (ineg j))) ∧ Edge (dst (nd_neg v)) (via (ineg j)) a b (cert.hi (irev (ineg j)))
  simp only [h.neg_eq]
  --> ⊢ it_closed (irev j) ≠ 0 → ∃ a b, Edge (dst v).neg (negW (via j)) a b (cert.lo (irev (ineg j))) ∧ Edge (dst v).neg (negW (via j)) a b (cert.hi (irev (ineg j)))
  intro c
  --> c : it_closed (irev j) ≠ 0
  obtain ⟨_, _, a, b⟩ := H c
  --> w✝¹ w✝ : ℝ;  a : Edge (dst v) (via j) w✝¹ w✝ (cert.lo (irev j))
  --> b : Edge (dst v) (via j) w✝¹ w✝ (cert.hi (irev j))
  simp only [irev_ineg, (sysOK.item _ (irev_lt sysOK h.1)).of_closed (decide_eq_true c)]
  --> ⊢ ∃ a b, Edge (dst v).neg (negW (via j)) a b (cert.hi (irev j)).neg ∧ Edge (dst v).neg (negW (via j)) a b (cert.lo (irev j)).neg
  exact ⟨_, _, b.neg, a.neg⟩

theorem mem_items : j ∈ net.items (net.nrev (nd_rev v)) := congr(j ∈ cert.items $((sysOK.node v h.lt').rev_rev)).mpr ((sysOK.item j h.1).of_mem v h.2).2.1

end Pre

theorem netOK : net.Symm where
  ok := sysOK
  node _ := nodeOK
  half j k ν a μ b := by have h : Pre _ _ := ⟨irev_lt sysOK k, b⟩; /-> h : Pre (irev j) μ  ⊢ Chain.Half (net.nd ν) (net.core j) (net.nd μ).rev (net.γ (irev j) μ) -/ simpa [dst, via, nd_rev_eq h.lt'] using! h.half ν (by simpa using ⟨k, a⟩)
  edge j k c μ b := by have h : Pre _ _ := ⟨irev_lt sysOK k, b⟩; /-> h : Pre (irev j) μ  ⊢ ∃ a b, ∀ c ∈ [net.lo j, net.hi j], Edge (net.nd μ).rev (net.core j) a b c -/ simpa [dst, via, nd_rev_eq h.lt'] using! h.edge (by simpa using of_decide_eq_true c)
  compat := Known.cuts.route
  nd_neg _ := nd_neg_eq
  z_neg _ h _ _ _ := z_coef_neg Known.z sysOK h

theorem small_alias (h : v < nd_count) : letI N := net.nd v; Small N (N.ten (z_coef v) +
    ∑ l ∈ range K, (-1 / K : ℝ) • N.flat (fun i => if i < K then z_coef v i else 0) (N.l.c + N.l.h * cnode K l)) (uv (rs_alias (z_rep v) K)) := by
  have E := (isPin _).ellipse (nodeOK (z_rep_lt h)).l
  --> E : Ellipse ((net.nd (z_rep v)).l.R / (net.nd (z_rep v)).l.h) (rs_rate (nd_pin (z_rep v)))
  obtain ⟨e, E⟩ : (net.nd v).l.k = (net.nd (z_rep v)).l.k ∧ Ellipse ((net.nd v).l.R / (net.nd v).l.h) (rs_rate (nd_pin (z_rep v))) := by
    obtain e | e : z_rep v = _ ∨ z_rep v = _ := min_choice .. <;> simpa [e, nd_neg_eq h] using E
  refine ((nodeOK h).small_alias (ω := fun i => uv (if i < K then _ else _)) fun i => by split; exacts [E.weight _, E.half i]).mono ?_
  --> ⊢ ∑ m ∈ range ord, ∑ j ∈ range ord, ∑ i ∈ range ord, uv (if i < K then rs_weight (rs_rate (nd_pin (z_rep v))) (2 * K - i) else ub_one - i * rs_rate (nd_pin (z_rep v))) * ((net.nd v).l.k ^ m * |z_coef v i j m|) ≤ uv (rs_alias (z_rep v) K)
  simp only [abs_z_coef, e, rs_alias]
  have S (ω : ℕ → ℝ) k s := z_sum Known.z (z_rep_lt h) (fun x i _ m => ω i * (k ^ m * (|x| * s))) (by simp)
  --> S : ∀ (ω : ℕ → ℝ) (k s : ℝ), ∑ m ∈ range ord, ∑ j ∈ range ord, ∑ i ∈ range ord, ω i * (k ^ m * (|fv (z_man (z_rep v) i j m)| * s)) = ∑ m ∈ range (z_M (z_rep v)), ∑ j ∈ range (z_J (z_node (z_rep v) + m)), ∑ i ∈ range (z_I (z_mom (z_node (z_rep v) + m) + j)), ω i * (k ^ m * (|fv (z_val (z_row (z_mom (z_node (z_rep v) + m) + j) + i))| * s))
  --> ⊢ (long)
  rw [S]
  grw [← uv_mul, ← uv_fold (rs_alias.planesT.eq_def _), ← uv_mul, ← uv_pow, ← uv_fold (rs_alias.rowsT.eq_def _), ← uv_fold (rs_alias.entriesT.eq_def _), ← uv_mul, ← uv_ulps]
  simp only [mul_sum, sum_mul, cast_fx_mag, Net.nd, Net.side, net]
  exact le_of_eq (by congr! 3; /-> a✝² : x✝² ∈ range (z_M (z_rep v));  a✝¹ : x✝¹ ∈ range (z_J (z_node (z_rep v) + x✝²));  a✝ : x✝ ∈ range (z_I (z_mom (z_node (z_rep v) + x✝²) + x✝¹))  ⊢ (long) -/ ring)

theorem Pre.small_open (h : Pre j v) (c : it_closed (irev j) = 0) (K) : Small (dst v) (net.part j (nd_rev v) + ∑ l ∈ range K, ∑ k ∈ range (it_deg (irev j)),
    (-1 / K : ℝ) • (dst v).line (via j) (smom ((net.nd (rs_nth (irev j) k)).sur fun i => if i < K then z_coef (rs_nth (irev j) k) i else 0))
      (fv (rs_c (it_pin (irev j))) + wv (pin_h (it_pin (irev j))) * cnode K l)) (uv (rs_light j v) * uv (rs_mass (irev j) K)) := by
  have l := irev_lt sysOK h.1
  --> l : irev j < cert.N
  rw [Net.part, if_neg (by simp [net, cert, c]), sum_comm]
  --> ⊢ Chain.Small (dst v) (∑ μ ∈ (net.nodes (irev j)).toFinset, (net.nd μ).push (net.core (irev j)) (net.nd (nd_rev v)) (net.Z μ) + ∑ y ∈ range (it_deg (irev j)), ∑ x ∈ range K, (-1 / ↑K) • (dst v).line (via j) (smom ((net.nd (rs_nth (irev j) y)).sur fun i => if i < K then z_coef (rs_nth (irev j) y) i else 0)) (fv (rs_c (it_pin (irev j))) + ↑(pin_h (it_pin (irev j))) / 2 ^ 60 * cnode K x)) …
  erw [sum_nodes l, ← sum_add_distrib]
  --> ⊢ Chain.Small (dst v) (∑ x ∈ range (it_deg (irev j)), ((net.nd (rs_nth (irev j) x)).push (net.core (irev j)) (net.nd (nd_rev v)) (net.Z (rs_nth (irev j) x)) + ∑ x_1 ∈ range K, (-1 / ↑K) • (dst v).line (via j) (smom ((net.nd (rs_nth (irev j) x)).sur fun i => if i < K then z_coef (rs_nth (irev j) x) i else 0)) (fv (rs_c (it_pin (irev j))) + ↑(pin_h (it_pin (irev j))) / 2 ^ 60 * cnode K x_1))) …
  refine (Pol.sum (a := fun k => uv (rs_light j v) * uv (rs_alias (z_rep (rs_nth (irev j) k)) K)) fun k e => ?_).mono ?_
  --> k : ℕ;  e : k ∈ range (it_deg (irev j))  ⊢ (long)
  · have g := pre_nth l (mem_range.1 e)
    --> g : Pre (irev j) (rs_nth (irev j) k)  ⊢ (long)
    rw [← g.pin.c, ← g.pin.h]
    have := netOK.link (μ := v) l g.2 (by rw [irev_irev]; /-> ⊢ v ∈ net.nodes j -/ exact h.2)
    --> this : Link (net.nd (rs_nth (irev j) k)) (net.core (irev j)) (net.nd v).rev (net.γ (irev (irev j)) v) (net.γ (irev j) (rs_nth (irev j) k))
    --> ⊢ (long)
    rw [irev_irev, ← nd_rev_eq h.lt'] at this
    --> this : Link (net.nd (rs_nth (irev j) k)) (net.core (irev j)) (net.nd (nd_rev v)) (net.γ j v) …
    --> ⊢ (long)
    exact this.small_alias (small_alias g.lt')
  --> ⊢ ∑ i ∈ range (it_deg (irev j)), uv (rs_light j v) * uv (rs_alias (z_rep (rs_nth (irev j) i)) K) ≤ uv (rs_light j v) * uv (rs_mass (irev j) K)
  simp only [rs_mass]
  --> ⊢ … ≤ uv (rs_light j v) * uv (rs_mass.totalT (fun k => if K = 0 then rs_aliasT (z_rep (rs_nth (irev j) k)) else rs_alias (z_rep (rs_nth (irev j) k)) K) (it_deg (irev j)))
  grw [← uv_fold (rs_mass.totalT.eq_def _), mul_sum]
  --> ⊢ … ≤ ∑ i ∈ range (it_deg (irev j)), uv (rs_light j v) * uv (if K = 0 then rs_aliasT (z_rep (rs_nth (irev j) i)) else rs_alias (z_rep (rs_nth (irev j) i)) K)
  split_ifs with e <;> simp only [e, rs_aliasT, le_rfl]

theorem coef_le : |cert.coef j| ≤ uv (rs_coef j) := by
  grw [rs_coef, ← uv_mul, ← uv_nat, uv_unit, rs_dist, Nat.cast_sub min_le_max]
  --> ⊢ |cert.coef j| ≤ (↑(max (it_coef j) 4) - ↑(min (it_coef j) 4)) * 2 ^ (↑638 - 640)
  norm_num [cert, max_sub_min_eq_abs', abs_div, ← div_eq_mul_one_div]

theorem Pre.small (h : Pre j v) : Small (dst v) (cert.coef j • net.part j (nd_rev v)) (uv (rs_light j v) * uv (rs_massT j)) := by
  rw [rs_massT, if_neg (ne_zero_of_lt h.nth.choose_spec.1), rev_eq]
  --> ⊢ Chain.Small (dst v) … (uv (rs_light j v) * uv (if it_closed (irev j) ≠ 0 then rs_coef j else ub_mul (rs_coef j) (rs_mass (irev j) 0)))
  split <;> rename_i c
  swap; /-> c : ¬it_closed (irev j) ≠ 0  ⊢ Chain.Small (dst v) … (uv (rs_light j v) * uv (ub_mul (rs_coef j) (rs_mass (irev j) 0))) -/ exact ((h.small_open (not_not.1 c) 0).smul (cert.coef j)).cast (fun _ _ _ => by simp) (by grw [← uv_mul, coef_le, mul_left_comm])
  --> c : it_closed (irev j) ≠ 0
  --> ⊢ Chain.Small (dst v) (cert.coef j • net.part j (nd_rev v)) (uv (rs_light j v) * uv (rs_coef j))
  refine ((h.by_neg (fun _ _ h c k => ((h.light c).1 k).1) (fun j v h H => ?_) c).smul _).mono (by grw [coef_le, mul_comm])
  --> h✝ : Pre j✝ v✝;  c : it_closed (irev j✝) ≠ 0
  --> H : it_closed (irev j) ≠ 0 → Chain.Small (dst v) (net.part j (nd_rev v)) (uv (rs_light j v))
  --> ⊢ it_closed (irev (ineg j)) ≠ 0 → Chain.Small (dst (nd_neg v)) (net.part (ineg j) (nd_rev (nd_neg v))) (uv (rs_light (ineg j) (nd_neg v)))
  have k := sysOK.node v h.lt'
  --> k : cert.NodeOK v
  simp only [h.neg_eq, show nd_rev (nd_neg v) = _ from k.rev_neg]
  --> ⊢ it_closed (irev j) ≠ 0 → Chain.Small (dst v).neg (net.part (ineg j) (cert.nneg (cert.nrev v))) (uv (rs_light j v))
  exact fun c => (H c).neg.cast (netOK.part k.rev_lt h.mem_items)

end L.Resid
end
end

section -- L.Resid.Track
/-! # Taylor models of a track. -/

set_option autoImplicit false
set_option maxHeartbeats 200000

noncomputable section
namespace L.Resid
open Numerics Fx Wiener Chain Encl Finset It Real

variable {z u e a b m n : ℕ} {f g : ℝ → ℝ} {x y δ : ℝ} {V : ℝ → ℕ → ℝ}

theorem sin_fly : sin (fly δ n (sin x + sin y) - δ) = ec_gR n * (sin x + sin y) := by
  have h := gR_mem n
  --> h : 0 < ec_gR n ∧ ec_gR n ≤ 2 / 5
  have := abs_le.1 (show |ec_gR n * (sin x + sin y)| ≤ 1 by grw [abs_mul, abs_add_le, abs_sin_le_one, abs_sin_le_one, abs_of_pos h.1, h.2]; /-> ⊢ 2 / 5 * (1 + 1) ≤ 1 -/ norm_num)
  --> this : -1 ≤ ec_gR n * (sin x + sin y) ∧ ec_gR n * (sin x + sin y) ≤ 1
  rw [fly, add_sub_cancel_left, sin_arcsin' this]

theorem sin_miss (h : missRes n y x = 0) : sin (x - grazeR n) = ec_gR (ec_graze n) * (sin y + 1) := by
  rw [missRes] at h
  --> h : r * (1 + sin y) - sin (π / 4 + x) + ↑n * cos (π / 4 + x) = 0
  obtain _ | n := n
  --> h : r * (1 + sin y) - sin (π / 4 + x) + ↑0 * cos (π / 4 + x) = 0
  --> ⊢ sin (x - grazeR 0) = ec_gR (ec_graze 0) * (sin y + 1)
  · norm_num [grazeR, ec_graze, ec_dirR, ec_gR, r] at h ⊢; ring_nf at h ⊢; /-> h : 2 / 5 + sin y * (2 / 5) - sin (π * (1 / 4) + x) = 0  ⊢ sin (π * (1 / 4) + x) = 2 / 5 + sin y * (2 / 5) -/ linarith
  --> h : r * (1 + sin y) - sin (π / 4 + x) + ↑(n + 1) * cos (π / 4 + x) = 0
  --> ⊢ sin (x - grazeR (n + 1)) = ec_gR (ec_graze (n + 1)) * (sin y + 1)
  have e : Letter.ofCode (ec_graze (n + 1)) = .quad n := by
    obtain _ | n := n; /-> h : r * (1 + sin y) - sin (π / 4 + x) + ↑(0 + 1) * cos (π / 4 + x) = 0  ⊢ Letter.ofCode (ec_graze (0 + 1)) = Letter.quad ↑0 -/ rfl
    --> h : r * (1 + sin y) - sin (π / 4 + x) + ↑(n + 1 + 1) * cos (π / 4 + x) = 0
    --> ⊢ Letter.ofCode (ec_graze (n + 1 + 1)) = Letter.quad ↑(n + 1)
    rw [ec_graze, if_neg (by omega), Letter.ofCode]
    simp (disch := omega) only [if_neg, if_pos, Letter.quad.injEq]; /-> ⊢ ↑(2 * (n + 1 + 1) + 6) / 2 - 4 = ↑(n + 1) -/ omega
  have k := congrArg Letter.isFlight e; have := Geo.across_quad_eq n x
  --> k : (Letter.ofCode (ec_graze (n + 1))).isFlight = (Letter.quad ↑n).isFlight
  --> this : (Letter.quad ↑n).across x = (1 + ↑(-↑n).toNat) * sin (π / 4 + x) - (1 + ↑(↑n).toNat) * cos (π / 4 + x)
  rw [grazeR, if_neg n.succ_ne_zero, dirR_of_flight k, gR_of_flight k, e, div_mul_eq_mul_div, eq_div_iff (Letter.size_pos _).ne']
  --> ⊢ sin (x - (Letter.quad ↑n).dir) * (Letter.quad ↑n).size = r * (sin y + 1)
  simp [Letter.across_eq] at this h; /-> this : (Letter.quad ↑n).size * sin (x - (Letter.quad ↑n).dir) = sin (π / 4 + x) - (1 + ↑n) * cos (π / 4 + x);  h : r * (1 + sin y) - sin (π / 4 + x) + (↑n + 1) * cos (π / 4 + x) = 0 -/ linarith

section
variable [Job] [Item] [Lane]

abbrev wd := wordOf ct_let (it_ptr o) (it_len o)

def ip (z : ℕ) := (Prim.of_continuous 1 (continuous_poly (z := z))).choose

theorem prim_ip (z) : Prim 1 (ip z) (poly z) := (Prim.of_continuous 1 continuous_poly).choose_spec

theorem TM.pin : TM pin (colPin j) := by
  have := σ_pos
  --> this : 0 < σ
  rw [pin_]
  --> ⊢ TM (fma (find 0 0 6) It.unit (const (find 0 0 5) (↑(pin_R (it_pin j)) / ↑(2 ^ 60) / rs_qt ^ sig)) (const (find 0 0 2) (fv (rs_c (it_pin j)))) 8) (colPin j)
  refine (one.prim .const .const 8 fun ξ => And.symm ⟨(hasDerivAt_const_mul (wv (pin_R (it_pin j)))).congr_deriv ?_, mul_zero _⟩).cast (by intros; rw [colPin]; push_cast; /-> ξ✝ : ℝ;  a✝ : Inside ξ✝  ⊢ fv (rs_c (it_pin j)) + ↑(pin_R (it_pin j)) / 2 ^ 60 * ξ✝ = (-1) ^ 8 * 2 ^ 0 * (↑(pin_R (it_pin j)) / 2 ^ 60 * ξ✝) + (-1) ^ 4 * fv (rs_c (it_pin j)) -/ ring)
  --> ξ : ℝ
  --> ⊢ ↑(pin_R (it_pin j)) / 2 ^ 60 = σ * (fun ξ => 1 * (↑(pin_R (it_pin j)) / ↑(2 ^ 60) / rs_qt ^ sig)) ξ
  push_cast; /-> ⊢ ↑(pin_R (it_pin j)) / 2 ^ 60 = σ * (1 * (↑(pin_R (it_pin j)) / 1152921504606846976 / rs_qt ^ sig)) -/ field

variable [Chn]

def θ (u : ℕ) (ξ : ℝ) := poly (op 5 u) ξ + ip (op 20 u) ξ

def Err (u : ℕ) (f : ℝ → ℝ) := Le fun ξ => f ξ - (if u % 2 = 0 then 0 else rs_dir o cut u) - θ u ξ

def Sol (v : ℕ → ℝ) : Prop := ∀ u ≥ p, u < N → if u % 2 = 0 ∧ u < P then
    |v u| ≤ π / 2 ∧ sin (v (u + 1) - rs_dir o cut (u + 1)) = ec_gR (rs_code o cut (u + 1)) * (sin (v u) + sin (v (u + 2)))
  else v (u + 1) = eqn 0 (rs_dir o cut) (rs_code o cut) (u + 1) (v u) (v (u + 2))

theorem TM.exact : TM (exact n u) (poly (op n u)) := exact_ n u ▸ self

theorem wle_θ (u) : WLe (θ u) (uv (NORM (op 5 u)) + uv (NORM (op 20 u))) := (wle_norm _).add ((prim_ip _).le (wle_norm _))

theorem slip_spec (hm : m < 2) : Le (fun ξ => tg m (θ u ξ) - poly (op (12 + m) u) ξ) (slip u) := by
  rw [slip_]; unlet; refine .ite (fun _ => .bad) fun _ k => ?_
  --> one : ℕ → ℕ
  --> one_ : one = fun m => gap (op (12 + m) u) (exact 20 u) (exact (13 - m) u) (circle (op (8 + m) u) (HD (op 5 u)) m) (8 + m)
  --> q : ℕ;  q_ : q = ub_mul (NORM (op 20 u)) (rs_damp 640 sig);  x✝ : ¬u < 2 * p
  --> k : rs_mul (ub_add (one 0) (one 1)) (rs_fma q (rs_geo (ub_div q rs_two)) ub_one) < rs_bad
  --> ⊢ WLe … (uv (rs_mul (ub_add (one 0) (one 1)) (rs_fma q (rs_geo (ub_div q rs_two)) ub_one)))
  obtain ⟨a1, a2, a3⟩ := mul_lt k
  --> a1 : ub_add (one 0) (one 1) < rs_bad;  a2 : rs_fma q (rs_geo (ub_div q rs_two)) ub_one < rs_bad
  --> a3 : uv (ub_add (one 0) (one 1)) * uv (rs_fma q (rs_geo (ub_div q rs_two)) ub_one) ≤ uv (rs_mul (ub_add (one 0) (one 1)) (rs_fma q (rs_geo (ub_div q rs_two)) ub_one))
  have a4 := ((Le.self q).fma (Le.const (uv_div q rs_two)).geo .one).le a2
  --> a4 : uv q * (1 - uv q / uv rs_two)⁻¹ + 1 ≤ uv (rs_fma q (rs_geo (ub_div q rs_two)) ub_one)
  rw [rs_fma] at a2
  --> a2 : ub_add (rs_mul q (rs_geo (ub_div q rs_two))) ub_one < rs_bad
  have a5 := sub_pos.2 ((uv_div ..).trans_lt (geo_lt (mul_lt (add_lt a2).1).2.1).2.1)
  --> a5 : 0 < 1 - uv q / uv rs_two
  have c : rs_len (HD (op 5 u)) ≤ 1 := by
    have := gap_lt ((congrFun one_ 0).ge.trans_lt (add_lt a1).1)
    --> this : rs_e (circle (op (8 + 0) u) (HD (op 5 u)) 0) < rs_bad
    by_contra c; /-> c : ¬rs_len (HD (op 5 u)) ≤ 1  ⊢ False -/ simp only [circle_, seed_, Nat.add_eq_zero_iff, Nat.sub_eq_zero_iff_le, c, false_and, if_false, tm_bad, lt_irrefl] at this
  have E m (hm : m < 2) : ∃ g, WLe (fun ξ => tg m (θ u ξ) - poly (op (12 + m) u) ξ - g ξ) (uv (one m)) ∧
      Prim 1 g fun ξ => (-1) ^ m * poly (op 20 u) ξ * (tg (1 - m) (θ u ξ) - poly (op (13 - m) u) ξ) := by
    obtain ⟨G, h⟩ := Prim.of_continuous 1 (f := fun ξ => poly (op 20 u) ξ * poly (op (13 - m) u) ξ) (by fun_prop)
    --> G : ℝ → ℝ;  h : Prim 1 G fun ξ => poly (op 20 u) ξ * poly (op (13 - m) u) ξ
    refine ⟨fun ξ => tg m (θ u ξ) - (-1) ^ m * G ξ - tg m (It.centre (HD (op 5 u)) ln), ?_, fun ξ => ⟨by simp [θ, poly_const c, (h 0).1, (prim_ip _ 0).1], ?_⟩⟩
    --> ⊢ WLe (fun ξ => … - (fun ξ => tg m (θ u ξ) - (-1) ^ m * G ξ - tg m (It.centre (HD (op 5 u)) ln)) ξ) (uv (one m))
    · have := add_lt a1; subst one
      --> k : rs_mul (ub_add ((fun m => gap (op (12 + m) u) (exact 20 u) (exact (13 - m) u) (circle (op (8 + m) u) (HD (op 5 u)) m) (8 + m)) 0) ((fun m => gap (op (12 + m) u) (exact 20 u) (exact (13 - m) u) (circle (op (8 + m) u) (HD (op 5 u)) m) (8 + m)) 1)) … < rs_bad
      --> a1 : ub_add ((fun m => gap (op (12 + m) u) (exact 20 u) (exact (13 - m) u) (circle (op (8 + m) u) (HD (op 5 u)) m) (8 + m)) 0) ((fun m => gap (op (12 + m) u) (exact 20 u) (exact (13 - m) u) (circle (op (8 + m) u) (HD (op 5 u)) m) (8 + m)) 1) < rs_bad
      --> this : (fun m => gap (op (12 + m) u) (exact 20 u) (exact (13 - m) u) (circle (op (8 + m) u) (HD (op 5 u)) m) (8 + m)) 0 < rs_bad ∧ (fun m => gap (op (12 + m) u) (exact 20 u) (exact (13 - m) u) (circle (op (8 + m) u) (HD (op 5 u)) m) (8 + m)) 1 < rs_bad
      --> ⊢ WLe … (uv ((fun m => gap (op (12 + m) u) (exact 20 u) (exact (13 - m) u) (circle (op (8 + m) u) (HD (op 5 u)) m) (8 + m)) m))
      refine (TM.exact.gap .exact .circle _ (F := G) ?_ ?_).congr ?_ <;> interval_cases m
      --> hm : 0 < 2;  h : Prim 1 G fun ξ => poly (op 20 u) ξ * poly (op (13 - 0) u) ξ
      --> ⊢ Prim ((8 + 0) / 8 % 2) G fun ξ => poly (op 20 u) ξ * poly (op (13 - 0) u) ξ
      exacts [h, h, this.1, this.2, by intros; push_cast; ring, by intros; push_cast; /-> hm : 1 < 2;  h : Prim 1 G fun ξ => poly (op 20 u) ξ * poly (op (13 - 1) u) ξ;  x✝ : ℝ;  a✝ : Inside x✝  ⊢ tg 1 (θ u x✝) - poly (op 13 u) x✝ - (tg 1 (θ u x✝) - (-1) ^ 1 * G x✝ - tg 1 (It.centre (HD (op 5 u)) ln)) = (-1) ^ 9 * 2 ^ 0 * G x✝ + (-1) ^ 4 * tg 1 (It.centre (HD (op 5 u)) ln) - poly (op 13 u) x✝ -/ ring]
    --> ξ : ℝ
    --> ⊢ HasDerivAt (fun ξ => tg m (θ u ξ) - (-1) ^ m * G ξ - tg m (It.centre (HD (op 5 u)) ln)) (σ * (fun ξ => …) ξ) ξ
    have t x : HasDerivAt (tg m) ((-1) ^ m * tg (1 - m) x) x := by unfold tg; /-> ⊢ HasDerivAt (fun x => if m = 0 then sin x else cos x) ((-1) ^ m * if 1 - m = 0 then sin x else cos x) x -/ interval_cases m <;> simp [hasDerivAt_sin, hasDerivAt_cos]
    simp only [θ, poly_const c]
    --> ⊢ HasDerivAt (fun ξ => tg m (It.centre (HD (op 5 u)) ln + ip (op 20 u) ξ) - (-1) ^ m * G ξ - tg m (It.centre (HD (op 5 u)) ln)) (σ * ((-1) ^ m * poly (op 20 u) ξ * (tg (1 - m) (It.centre (HD (op 5 u)) ln + ip (op 20 u) ξ) - poly (op (13 - m) u) ξ))) ξ
    exact ((((t _).comp ξ ((prim_ip _ ξ).2.const_add _)).sub ((h ξ).2.const_mul _)).sub_const _).congr_deriv (by ring)
  choose! g r s using E
  --> g : ℕ → ℝ → ℝ;  r : ∀ m < 2, WLe (fun ξ => tg m (θ u ξ) - poly (op (12 + m) u) ξ - g m ξ) (uv (one m))
  --> s : ∀ m < 2, Prim 1 (g m) fun ξ => (-1) ^ m * poly (op 20 u) ξ * (tg (1 - m) (θ u ξ) - poly (op (13 - m) u) ξ)
  obtain ⟨_, t⟩ : ∃ R : ℕ → ℝ, ∀ m, WLe (tg m <| θ u ·) (R m) := Classical.axiomOfChoice fun m => by
    --> hm : m✝ < 2  ⊢ ∃ y, WLe (fun x => tg m (θ u x)) y
    unfold tg; split; /-> h✝ : m = 0  ⊢ ∃ y, WLe (fun x => sin (θ u x)) y -/ exacts [⟨_, (wle_θ u).sin⟩, ⟨_, (wle_θ u).ball.cos.wle⟩]
  have w m hm := wle_wn (f := g m) (((t m).sub (wle_norm (op (12 + m) u))).sub (r m hm)).cast
  --> w : ∀ m < 2, WLe (g m) (wn (g m))
  have H m (hm : m < 2) : wn (g m) ≤ uv q * (uv (one (1 - m)) + wn (g (1 - m)) / 2) := by
    have k : 1 - m < 2 := by omega
    have Q := (wle_norm (op 20 u)).const_mul ((-1) ^ m)
    --> Q : WLe (fun x => (-1) ^ m * poly (op 20 u) x) (|(-1) ^ m| * uv (NORM (op 20 u)))
    have := continuous_iff_continuousAt.2 (s _ k · |>.2.continuousAt)
    --> this : Continuous (g (1 - m))
    obtain ⟨G, h⟩ := Prim.of_continuous 1 (f := fun ξ => (-1) ^ m * poly (op 20 u) ξ * g (1 - m) ξ) (by fun_prop)
    --> G : ℝ → ℝ;  h : Prim 1 G fun ξ => (-1) ^ m * poly (op 20 u) ξ * g (1 - m) ξ
    refine (((((s m hm).sub h).wle (.of ((Q.mul (r _ k)).congr fun _ _ => ?_) 0 nofun)).add (h.wle (.of (Q.mul (w _ k)) 1 (by simp [(s _ k 0).1])))).cast (by simp) ?_).tsum_coef_le
    --> x✝¹ : ℝ;  x✝ : Inside x✝¹
    --> ⊢ (-1) ^ m * poly (op 20 u) x✝¹ * (tg (1 - m) (θ u x✝¹) - poly (op (13 - m) u) x✝¹) - (-1) ^ m * poly (op 20 u) x✝¹ * g (1 - m) x✝¹ = (-1) ^ m * poly (op 20 u) x✝¹ * (tg (1 - m) (θ u x✝¹) - poly (op (12 + (1 - m)) u) x✝¹ - g (1 - m) x✝¹)
    · rw [← Nat.add_sub_assoc (by omega)]; /-> ⊢ … = (-1) ^ m * poly (op 20 u) x✝¹ * (tg (1 - m) (θ u x✝¹) - poly (op (12 + 1 - m) u) x✝¹ - g (1 - m) x✝¹) -/ ring
    --> ⊢ |(-1) ^ m| * uv (NORM (op 20 u)) * uv (one (1 - m)) / ↑(1 * 0 + 1) * σ ^ 1 + |(-1) ^ m| * uv (NORM (op 20 u)) * wn (g (1 - m)) / ↑(1 * 1 + 1) * σ ^ 1 ≤ …
    have := wn_nonneg (g (1 - m))
    --> this : 0 ≤ wn (g (1 - m))
    grw [q_, ← uv_mul, ← uv_damp, div_self (pow_ne_zero _ two_ne_zero)]; /-> ⊢ … ≤ uv (NORM (op 20 u)) * (1 * rs_qt ^ sig) * … -/ exact le_of_eq (by simp; /-> ⊢ uv (NORM (op 20 u)) * uv (one (1 - m)) * σ + uv (NORM (op 20 u)) * wn (g (1 - m)) / 2 * σ = uv (NORM (op 20 u)) * rs_qt ^ sig * … -/ ring)
  refine ((r m hm).add (w m hm)).cast (by simp) ?_
  --> ⊢ uv (one m) + wn (g m) ≤ uv (rs_mul (ub_add (one 0) (one 1)) (rs_fma q (rs_geo (ub_div q rs_two)) ub_one))
  rw [uv_two] at a4 a5
  --> a4 : uv q * (1 - uv q / 2)⁻¹ + 1 ≤ uv (rs_fma q (rs_geo (ub_div q rs_two)) ub_one)
  --> a5 : 0 < 1 - uv q / 2
  have h0 := H 0 two_pos; have h1 := H 1 one_lt_two
  --> h0 : wn (g 0) ≤ uv q * (uv (one (1 - 0)) + wn (g (1 - 0)) / 2)
  --> h1 : wn (g 1) ≤ uv q * (uv (one (1 - 1)) + wn (g (1 - 1)) / 2)
  have : wn (g 0) + wn (g 1) ≤ uv q * (uv (one 0) + uv (one 1)) * (1 - uv q / 2)⁻¹ := (le_mul_inv_iff₀ a5).2 (by linarith only [h0, h1])
  grw [← a3, ← uv_add, ← a4]
  --> ⊢ uv (one m) + wn (g m) ≤ (uv (one 0) + uv (one 1)) * (uv q * (1 - uv q / 2)⁻¹ + 1)
  clear * - this hm; interval_cases m <;> linarith [wn_nonneg (g 0), wn_nonneg (g 1), uv_pos (one 0), uv_pos (one 1)]

theorem TM.trig (hm : m < 2 := by decide) : TM (trig m u) (tg m <| θ u ·) := trig_ m u ▸ of (slip_spec hm)

theorem big_spec (hm : m < 2) : Le (tg m <| θ u ·) (big u m) := big_ u m ▸ (TM.trig hm).norm

theorem lip_spec (hm : m < 2) (H : Le (fun ξ => f ξ - θ u ξ) e) : Le (fun ξ => tg m (f ξ) - tg m (θ u ξ)) (lip m u e) := by
  rw [lip_, rs_fma]; refine .guard fun h k => ?_
  --> h : e ≤ ub_one
  --> k : rs_mul e (ub_add (rs_mul e (ub_add (big u 0) (big u 1))) (big u (1 - m))) < rs_bad
  --> ⊢ WLe … (uv (rs_mul e (ub_add (rs_mul e (ub_add (big u 0) (big u 1))) (big u (1 - m)))))
  obtain ⟨a1, a2, a3⟩ := mul_lt k
  --> a1 : e < rs_bad;  a2 : ub_add (rs_mul e (ub_add (big u 0) (big u 1))) (big u (1 - m)) < rs_bad
  --> a3 : uv e * uv (ub_add (rs_mul e (ub_add (big u 0) (big u 1))) (big u (1 - m))) ≤ uv (rs_mul e (ub_add (rs_mul e (ub_add (big u 0) (big u 1))) (big u (1 - m))))
  obtain ⟨-, b2, b3⟩ := mul_lt (add_lt a2).1
  --> b2 : ub_add (big u 0) (big u 1) < rs_bad
  --> b3 : uv e * uv (ub_add (big u 0) (big u 1)) ≤ uv (rs_mul e (ub_add (big u 0) (big u 1)))
  have B m hm := @big_spec u m _ _ _ _ hm (by have := add_lt b2; /-> hm✝ : m✝ < 2;  k : rs_mul e (ub_add (rs_mul e (ub_add (big u 0) (big u 1))) (big u (1 - m✝))) < rs_bad;  a2 : ub_add (rs_mul e (ub_add (big u 0) (big u 1))) (big u (1 - m✝)) < rs_bad;  a3 : uv e * uv (ub_add … (big u (1 - m✝))) ≤ uv (rs_mul e (ub_add … (big u (1 - m✝))));  this : big u 0 < rs_bad ∧ big u 1 < rs_bad  ⊢ big u m < rs_bad -/ interval_cases m <;> omega)
  --> B : ∀ m < 2, WLe (fun x => tg m (θ u x)) (uv (big u m))
  refine (((B m hm).mul (H a1).cos_sub_one).add (((B (1 - m) (by omega)).const_mul ((-1) ^ m)).mul (H a1).sin)).cast (fun ξ _ => ?_) ?_
  --> ξ : ℝ;  x✝ : Inside ξ
  --> ⊢ tg m (f ξ) - tg m (θ u ξ) = tg m (θ u ξ) * (cos (f ξ - θ u ξ) - 1) + (-1) ^ m * tg (1 - m) (θ u ξ) * sin (f ξ - θ u ξ)
  · nth_rw 1 [← add_sub_cancel (θ u ξ) (f ξ)]
    --> ⊢ tg m (θ u ξ + (f ξ - θ u ξ)) - tg m (θ u ξ) = …
    rw [tg, sin_add, cos_add]; /-> ⊢ (if m = 0 then sin (θ u ξ) * cos (f ξ - θ u ξ) + cos (θ u ξ) * sin (f ξ - θ u ξ) else cos (θ u ξ) * cos (f ξ - θ u ξ) - sin (θ u ξ) * sin (f ξ - θ u ξ)) - tg m (θ u ξ) = … -/ interval_cases m <;> simp [tg] <;> ring
  --> ⊢ uv (big u m) * (cosh (uv e) - 1) + |(-1) ^ m| * uv (big u (1 - m)) * sinh (uv e) ≤ uv …
  replace h : |uv e| ≤ 1 := by rwa [abs_of_pos (uv_pos _), ← uv_one, uv_le_uv]
  have c := abs_le.1 (abs_exp_sub_one_sub_id_le h); have d := abs_le.1 (abs_exp_sub_one_sub_id_le ((abs_neg _).trans_le h))
  --> c : -uv e ^ 2 ≤ rexp (uv e) - 1 - uv e ∧ rexp (uv e) - 1 - uv e ≤ uv e ^ 2
  --> d : -(-uv e) ^ 2 ≤ rexp (-uv e) - 1 - -uv e ∧ rexp (-uv e) - 1 - -uv e ≤ (-uv e) ^ 2
  grw [← a3, ← uv_add, ← b3, ← uv_add, show cosh (uv e) ≤ 1 + uv e ^ 2 by rw [cosh_eq]; /-> ⊢ (rexp (uv e) + rexp (-uv e)) / 2 ≤ 1 + uv e ^ 2 -/ linarith only [c.2, d.2],
    show sinh (uv e) ≤ uv e + uv e ^ 2 by rw [sinh_eq]; linarith only [c.2, d.1], abs_neg_one_pow]
  --> ⊢ uv (big u m) * (1 + uv e ^ 2 - 1) + 1 * uv (big u (1 - m)) * (uv e + uv e ^ 2) ≤ uv e * (uv e * (uv (big u 0) + uv (big u 1)) + uv (big u (1 - m)))
  interval_cases m <;> exact le_of_eq (by push_cast; ring)

theorem arc_spec (H : Le (fun ξ => f ξ - sin (θ u ξ)) e) : Le (fun ξ => arcsin (f ξ) - θ u ξ) (arc u e) := by
  simp only [arc_]; generalize hz : rs_mul _ (rs_fma ..) = z; intro k
  --> z : ℕ;  hz : rs_mul (rs_mul (rs_mul e (secant u)) (secant u)) (rs_fma rs_two (big u 0) e) = z
  --> k : rs_mul (rs_mul e (secant u)) (rs_geo z) < rs_bad
  --> ⊢ WLe (fun ξ => arcsin (f ξ) - θ u ξ) (uv (rs_mul (rs_mul e (secant u)) (rs_geo z)))
  obtain ⟨a1, a2, a3⟩ := mul_lt k
  --> a1 : rs_mul e (secant u) < rs_bad;  a2 : rs_geo z < rs_bad
  --> a3 : uv (rs_mul e (secant u)) * uv (rs_geo z) ≤ uv (rs_mul (rs_mul e (secant u)) (rs_geo z))
  obtain ⟨b1, b2, b3⟩ := mul_lt a1
  --> b1 : e < rs_bad;  b2 : secant u < rs_bad;  b3 : uv e * uv (secant u) ≤ uv (rs_mul e (secant u))
  obtain ⟨c1, c2, c3⟩ := geo_lt a2
  --> c1 : z < rs_bad;  c2 : uv z < 1;  c3 : (1 - uv z)⁻¹ ≤ uv (rs_geo z)
  obtain ⟨⟨-, h⟩, k⟩ := (ite_eq_iff.1 (secant_ u).symm).resolve_right (b2.ne' ·.2)
  --> k : inverse (trig 1 u) = secant u;  h : ub_add (NORM (op 5 u)) (NORM (op 20 u)) ≤ rs_unit 642
  obtain ⟨S, C⟩ : WLe (fun ξ => (cos (θ u ξ))⁻¹) (uv (secant u)) ∧ ∀ ξ, Inside ξ → 0 < cos (θ u ξ) := k ▸ (TM.trig one_lt_two).inverse (k ▸ b2)
  refine ((H b1).lipschitz (Φ := arcsin) (Φ' := fun y => 1 / √(1 - y ^ 2)) (S := uv (secant u) * uv (rs_geo z)) fun s hs => ?_).cast
    (fun ξ k => ?_) (by grw [← a3, ← b3, ← mul_rotate])
  --> s : ℝ;  hs : s ∈ Set.Icc 0 1
  --> ⊢ WLe (fun x => 1 / √(1 - (sin (θ u x) + s * (f x - sin (θ u x))) ^ 2)) (uv (secant u) * uv (rs_geo z)) ∧ ∀ (x : ℝ), Inside x → HasDerivAt arcsin (1 / √(1 - (sin (θ u x) + s * (f x - sin (θ u x))) ^ 2)) (sin (θ u x) + s * (f x - sin (θ u x)))
  · have D : Le _ e := .of ((WLe.const' hs.1).mul (H b1)) (by grw [hs.2, one_mul])
    --> D : Le (fun x => s * (f x - sin (θ u x))) e
    obtain ⟨g, Z, E⟩ : ∃ g, WLe g (uv z) ∧ ∀ ξ, Inside ξ → 1 - (sin (θ u ξ) + s * (f ξ - sin (θ u ξ))) ^ 2 = cos (θ u ξ) ^ 2 * (1 - g ξ) :=
      ⟨_, (((D.mul fun _ => S).mul fun _ => S).mul (Le.two.fma (big_spec two_pos) D)).mono hz.le c1, fun ξ k => by
        --> ξ : ℝ;  k : Inside ξ
        --> ⊢ 1 - (sin (θ u ξ) + s * (f ξ - sin (θ u ξ))) ^ 2 = cos (θ u ξ) ^ 2 * (1 - s * (f ξ - sin (θ u ξ)) * (cos (θ u ξ))⁻¹ * (cos (θ u ξ))⁻¹ * (2 * tg 0 (θ u ξ) + s * (f ξ - sin (θ u ξ))))
        have := C ξ k; rw [tg, if_pos rfl]; field_simp; rw [cos_sq']; /-> this : 0 < cos (θ u ξ)  ⊢ … = 1 - sin (θ u ξ) ^ 2 - s * (f ξ - sin (θ u ξ)) * (sin (θ u ξ) * 2 + s * (f ξ - sin (θ u ξ))) -/ ring⟩
    have B : WBall (1 - g ·) 1 (uv z) := Z.neg.ball.cast
    refine ⟨(S.mul (B.inv_sqrt_le c2)).cast (fun ξ k => by rw [E ξ k, sqrt_mul (sq_nonneg _), sqrt_sq (C ξ k).le]; ring) ?_,
      fun ξ k => WBall.hasDerivAt_arcsin ((sq_lt_one_iff_abs_lt_one _).1 (sub_pos.1 (E ξ k ▸ mul_pos (pow_pos (C ξ k) 2) (B.pos c2 k))))⟩
    --> ⊢ uv (secant u) * (1 / √(1 - uv z)) ≤ uv (secant u) * uv (rs_geo z)
    have := sub_pos.2 c2
    --> this : 0 < 1 - uv z
    grw [← c3, ← le_sqrt_of_sq_le (pow_le_of_le_one this.le (by simp) two_ne_zero), one_div]
  --> ξ : ℝ;  k : Inside ξ  ⊢ arcsin (f ξ) - θ u ξ = arcsin (f ξ) - arcsin (sin (θ u ξ))
  have := ((wle_θ u).abs_le k).trans ((uv_add ..).trans (uv_mono h))
  --> this : |θ u ξ| ≤ uv (rs_unit 642)
  norm_num [uv_unit] at this
  --> this : |θ u ξ| ≤ 4
  rw [arcsin_sin' (abs_le.1 (le_of_not_ge fun h => (C ξ k).not_ge (cos_abs _ ▸ cos_nonpos_of_pi_div_two_le_of_le h (by linarith only [this, pi_gt_three]))))]

theorem res_turn (h : p ≤ u) (k : u % 2 = 1) :
    Le (fun ξ => 2 * θ (u + 1) ξ - θ u ξ - θ (u + 2) ξ - (2 * rs_dir o cut (u + 1) + rs_dir o cut u + rs_dir o cut (u + 2))) (res (u + 1)) := by
  simp (disch := omega) only [res_, G_, if_pos, if_neg]
  --> ⊢ Le … (ub_add (apart (exact 20 (u + 1 - 1)) It.unit (exact 20 (u + 1)) (exact 20 (u + 1 + 1)) 6) (apart (const (op 2 (u + 1)) (2 * rs_dir o cut (u + 1) + rs_dir o cut (u + 1 - 1) + rs_dir o cut (u + 1 + 1))) It.unit (fma (op 6 (u + 1)) It.unit (exact 5 (u + 1)) (exact 5 (u + 1 + 1)) 6) (exact 5 (u + 1 - 1)) 18))
  exact (Le.add (fun k => ((((prim_ip (op 20 (u + 1))).const_mul 2).sub (prim_ip (op 20 u))).sub (prim_ip (op 20 (u + 2)))).le
    ((TM.one.apart .exact .exact .exact 6 .refl k).congr (by intros; push_cast; /-> k : apart (exact 20 (u + 1 - 1)) It.unit (exact 20 (u + 1)) (exact 20 (u + 1 + 1)) 6 < rs_bad;  x✝ : ℝ;  a✝ : Inside x✝  ⊢ 2 * poly (op 20 (u + 1)) x✝ - poly (op 20 u) x✝ - poly (op 20 (u + 2)) x✝ = (-1) ^ 6 * 2 ^ 1 * (1 * poly (op 20 (u + 1)) x✝) + (-1) ^ 3 * poly (op 20 (u + 1 + 1)) x✝ - poly (op 20 u) x✝ -/ ring)))
    (TM.one.apart (TM.one.lin .exact .exact 6) .exact .const 18 .refl)).cast (by intros; push_cast [θ]; /-> z✝ : ℝ;  a✝ : Inside z✝  ⊢ (long) -/ ring)

theorem res_fly (h : p ≤ u) (k : u % 2 = 0) : letI g := 1 / ec_gR (rs_code o cut (u + 1))
    TM (It.G (u + 1)) (fun _ => g) ∧ Le (fun ξ => g * sin (θ (u + 1) ξ) - sin (θ u ξ) - sin (θ (u + 2) ξ)) (res (u + 1)) := by
  simp (disch := omega) only [res_, G_, if_neg]
  --> ⊢ (TM (const (op 1 (u + 1)) (1 / ec_gR (rs_code o cut (u + 1)))) …) ∧ Le … (apart (fma (op 24 (u + 1)) It.unit (trig 0 (u + 1 - 1)) (trig 0 (u + 1 + 1)) 0) (const (op 1 (u + 1)) (1 / ec_gR (rs_code o cut (u + 1)))) (trig 0 (u + 1)) 0 0)
  exact ⟨.const, (TM.const.apart .trig .zero (TM.one.fma .trig .trig) 0 .refl).cast (by intros; push_cast [tg]; /-> z✝ : ℝ;  a✝ : Inside z✝  ⊢ 1 / ec_gR (rs_code o cut (u + 1)) * sin (θ (u + 1) z✝) - sin (θ u z✝) - sin (θ (u + 2) z✝) = (-1) ^ 0 * 2 ^ 0 * (1 / ec_gR (rs_code o cut (u + 1)) * sin (θ (u + 1) z✝)) + (-1) ^ 0 * 0 - (1 * sin (θ u z✝) + sin (θ (u + 1 + 1) z✝)) -/ ring)⟩

theorem middle_spec (h : p ≤ u) (hf : Err u f a) (hg : Err (u + 2) g b) :
    Err (u + 1) (fun ξ => eqn 0 (rs_dir o cut) (rs_code o cut) (u + 1) (f ξ) (g ξ)) (middle (u + 1) (res (u + 1)) a b) := by
  obtain k | k := u.mod_two_eq_zero_or_one <;> simp [Err, eqn, fly, middle_, small_, Nat.add_mod u 1, k] at hf hg ⊢
  --> k : u % 2 = 0;  hf : Le (fun ξ => f ξ - θ u ξ) a;  hg : Le (fun ξ => g ξ - θ (u + 2) ξ) b
  --> ⊢ Le (fun ξ => arcsin (ec_gR (rs_code o cut (u + 1)) * (sin (f ξ) + sin (g ξ))) - θ (u + 1) ξ) (arc (u + 1) (rs_mul (ub_add (res (u + 1)) (ub_add (lip 0 u a) (lip 0 (u + 1 + 1) b))) (inverse (It.G (u + 1)))))
  · have ⟨G, r⟩ := res_fly h k; have := (gR_mem (rs_code o cut (u + 1))).1
    --> G : TM (It.G (u + 1)) fun x => 1 / ec_gR (rs_code o cut (u + 1))
    --> r : Le (fun ξ => 1 / ec_gR (rs_code o cut (u + 1)) * sin (θ (u + 1) ξ) - sin (θ u ξ) - sin (θ (u + 2) ξ)) (res (u + 1))
    --> this : 0 < ec_gR (rs_code o cut (u + 1))
    exact arc_spec (((r.neg.add ((lip_spec two_pos hf).add (lip_spec two_pos hg))).mul (G.inverse · |>.1)).cast (by intros; push_cast [tg]; /-> z✝ : ℝ;  a✝ : Inside z✝  ⊢ ec_gR (rs_code o cut (u + 1)) * (sin (f z✝) + sin (g z✝)) - sin (θ (u + 1) z✝) = (-(1 / ec_gR (rs_code o cut (u + 1)) * sin (θ (u + 1) z✝) - sin (θ u z✝) - sin (θ (u + 2) z✝)) + (sin (f z✝) - sin (θ u z✝) + (sin (g z✝) - sin (θ (u + 2) z✝)))) * (1 / ec_gR (rs_code o cut (u + 1)))⁻¹ -/ field))
  --> k : u % 2 = 1;  hf : Le (fun ξ => f ξ - rs_dir o cut u - θ u ξ) a
  --> hg : Le (fun ξ => g ξ - rs_dir o cut (u + 2) - θ (u + 2) ξ) b
  --> ⊢ Le (fun ξ => rs_dir o cut (u + 1) + (f ξ + g ξ) / 2 - θ (u + 1) ξ) (rs_mul (ub_add (res (u + 1)) (ub_add a b)) (rs_unit 639))
  exact (((res_turn h k).neg.add (hf.add hg)).mul (.self _)).cast (by intros; norm_num [uv_unit]; /-> z✝ : ℝ;  a✝ : Inside z✝  ⊢ rs_dir o cut (u + 1) + (f z✝ + g z✝) / 2 - θ (u + 1) z✝ = (2 * rs_dir o cut (u + 1) + rs_dir o cut u + rs_dir o cut (u + 2) - (2 * θ (u + 1) z✝ - θ u z✝ - θ (u + 2) z✝) + (f z✝ - rs_dir o cut u - θ u z✝ + (g z✝ - rs_dir o cut (u + 2) - θ (u + 2) z✝))) * (1 / 2) -/ ring)

theorem track_spec (h : failed = 0) (hV : ∀ ξ, Inside ξ → Sol (V ξ) ∧ V ξ (N + 1) = colPin j ξ) (hs : TM start (V · P)) (hP : P % 2 = 0 ∨ P = p)
    (u) (hu : p ≤ u ∧ u ≤ N + 1) : Err u (V · u) (E u) := by
  simp only [failed_, Nat.add_eq_zero_iff, sum_eq_zero_iff, Nat.sub_eq_zero_iff_le, mem_range, left_, right_, and_assoc] at h
  --> h : apart start It.unit (exact 20 P) (exact 5 P) 24 ≤ E P ∧ apart pin It.unit (exact 20 (N + 1)) (exact 5 (N + 1)) 24 ≤ E (N + 1) ∧ P ≤ N ∧ E (N + 1) ≤ ub_one ∧ ∀ i < N + 1, E i ≤ ub_one ∧ (if i ≤ p then 0 else if P < i then middle i (res i) (E (i - 1)) (E (i + 1)) - E i else before i (E i) (E (i + 1)) - E (i - 1)) = 0
  obtain ⟨h1, h2, h3, -, h⟩ := h
  --> h1 : apart start It.unit (exact 20 P) (exact 5 P) 24 ≤ E P
  --> h2 : apart pin It.unit (exact 20 (N + 1)) (exact 5 (N + 1)) 24 ≤ E (N + 1);  h3 : P ≤ N
  --> h : ∀ i < N + 1, E i ≤ ub_one ∧ (if i ≤ p then 0 else if P < i then middle i (res i) (E (i - 1)) (E (i + 1)) - E i else before i (E i) (E (i + 1)) - E (i - 1)) = 0
  replace h u (a : p ≤ u) (b : u < N) := (if_neg (by omega)).symm.trans (h (u + 1) (by omega)).2
  --> h : ∀ (u : ℕ), p ≤ u → u < N → (if P < u + 1 then middle (u + 1) (res (u + 1)) (E (u + 1 - 1)) (E (u + 1 + 1)) - E (u + 1) else before (u + 1) (E (u + 1)) (E (u + 1 + 1)) - E (u + 1 - 1)) = 0
  have hp : p ≤ P := by rw [P_, p_]; /-> ⊢ 1 - it_closed o ≤ rs_pin o cut -/ exact Nat.le_add_left ..
  obtain ⟨d, hd⟩ : ∃ d, P ≤ u + d := ⟨P, by omega⟩
  induction d generalizing u with
  | zero =>
    --> hd : P ≤ u + 0
    obtain ⟨u, rfl⟩ := Nat.exists_eq_add_of_le (show P ≤ u from hd)
    --> hu : p ≤ P + u ∧ P + u ≤ N + 1;  hd : P ≤ P + u + 0  ⊢ Err (P + u) (fun x => V x (P + u)) (E (P + u))
    obtain ⟨n, hn⟩ := Nat.exists_eq_add_of_le h3
    --> n : ℕ;  hn : N = P + n
    have I (ξ : ℝ) : ∃ x, Inside x ∧ (Inside ξ → x = ξ) := (em _).elim (⟨ξ, ·, fun _ => rfl⟩) (⟨0, inside_zero, ·.elim⟩)
    choose x I e using I
    --> x : ℝ → ℝ;  I : ∀ (ξ : ℝ), Inside (x ξ);  e : ∀ (ξ : ℝ), Inside ξ → x ξ = ξ
    have E i : eqn P (rs_dir o cut <| P + ·) (rs_code o cut <| P + ·) i = eqn 0 (rs_dir o cut) (rs_code o cut) (P + i) := by unfold eqn; rw [add_comm i]; /-> ⊢ (fun a b => if (P + i) % 2 = 1 then fly ((fun x => rs_dir o cut (P + x)) i) ((fun x => rs_code o cut (P + x)) i) (sin a + sin b) else (fun x => rs_dir o cut (P + x)) i + (a + b) / 2) = fun a b => if (P + i + 0) % 2 = 1 then fly (rs_dir o cut (P + i)) (rs_code o cut (P + i)) (sin a + sin b) else rs_dir o cut (P + i) + (a + b) / 2 -/ rfl
    refine Le.cast ((funext E ▸ contracts_eqn P n _ _).family_mem (V := fun ξ i => V (x ξ) (P + i)) (S := fun i => {f | Err (P + i) f (It.E (P + i))}) (i := u)
      (fun ξ i k => (if_neg (by omega)).mp ((hV _ (I ξ)).1 (P + i) (by omega) (by omega))) ?_ ?_ (fun i k => ⟨fun _ _ h t k => ?_, ⟨_, Le.zero.cast fun _ _ => by rw [sub_sub, sub_eq_zero]⟩,
      fun f hf g hg => (middle_spec (by omega) hf hg).mono (Nat.le_of_sub_eq_zero ((if_pos (by omega)).symm.trans (h (P + i) (by omega) (by omega))))⟩) (by omega)) (by simp +contextual [e])
    --> ⊢ (fun x_1 => V (x x_1) (P + 0)) ∈ {f | Err (P + 0) f (It.E (P + 0))}
    · refine ((TM.one.apart .exact .exact hs 24 ((prim_ip _).const_mul 1)).neg.mono h1).cast fun ξ k => ?_
      --> ξ : ℝ;  k : Inside ξ
      --> ⊢ ((fun x_1 => V (x x_1) (P + 0)) ξ - if (P + 0) % 2 = 0 then 0 else rs_dir o cut (P + 0)) - θ (P + 0) ξ = -((-1) ^ 24 * 2 ^ (24 / 4 % 2) * (1 * ip (op 20 P) ξ) + (-1) ^ (24 / 2) * poly (op 5 P) ξ - V ξ P)
      obtain c | c := hP <;> simp [c, e ξ k, θ, rs_dir, p_] <;> ring
    --> ⊢ (fun x_1 => V (x x_1) (P + (n + 1))) ∈ {f | Err (P + (n + 1)) f (It.E (P + (n + 1)))}
    · rw [Set.mem_setOf, Err]; simp only [← add_assoc, ← hn]
      --> ⊢ Le (fun ξ => (V (x ξ) (N + 1) - if (N + 1) % 2 = 0 then 0 else rs_dir o cut (N + 1)) - θ (N + 1) ξ) (It.E (N + 1))
      exact ((TM.one.apart .exact .exact .pin 24 ((prim_ip _).const_mul 1)).neg.mono h2).cast fun ξ k => by simp [e ξ k, hV ξ k, θ, rs_dir, ← N_]; /-> ξ : ℝ;  k : Inside ξ  ⊢ poly (op 5 (N + 1)) ξ + ip (op 20 (N + 1)) ξ = (-1) ^ 24 * ip (op 20 (N + 1)) ξ + (-1) ^ 12 * poly (op 5 (N + 1)) ξ -/ ring
    --> i : ℕ;  k✝ : i < n;  x✝¹ : ℕ → ℝ → ℝ
    --> h : ∀ (n : ℕ), x✝¹ n ∈ {f | Err (P + (i + 1)) f (It.E (P + (i + 1)))}
    --> t : Filter.Tendsto x✝¹ Filter.atTop (nhds x✝);  k : It.E (P + (i + 1)) < rs_bad
    --> ⊢ WLe (fun ξ => (x✝ ξ - if (P + (i + 1)) % 2 = 0 then 0 else rs_dir o cut (P + (i + 1))) - θ (P + (i + 1)) ξ) (uv (It.E (P + (i + 1))))
    simp only [Err, sub_sub] at h ⊢
    --> h : ∀ (n : ℕ), x✝¹ n ∈ {f | Le (fun ξ => f ξ - ((if (P + (i + 1)) % 2 = 0 then 0 else rs_dir o cut (P + (i + 1))) + θ (P + (i + 1)) ξ)) (It.E (P + (i + 1)))}
    --> ⊢ WLe (fun ξ => x✝ ξ - ((if (P + (i + 1)) % 2 = 0 then 0 else rs_dir o cut (P + (i + 1))) + θ (P + (i + 1)) ξ)) (uv (It.E (P + (i + 1))))
    exact isSeqClosed_wle _ _ (h · k) t
  | succ d ih =>
    --> ih : ∀ (u : ℕ), p ≤ u ∧ u ≤ N + 1 → P ≤ u + d → Err u (fun x => V x u) (E u);  hd : P ≤ u + (d + 1)
    by_cases c : P ≤ u
    --> c : P ≤ u
    · exact ih u hu (by omega)
    --> c : ¬P ≤ u
    have hf := ih (u + 1) (by omega) (by omega); have hg := ih (u + 2) (by omega) (by omega)
    --> hf : Err (u + 1) (fun x => V x (u + 1)) (E (u + 1))
    --> hg : Err (u + 2) (fun x => V x (u + 2)) (E (u + 2))
    replace hV ξ k := (hV ξ k).1 u hu.1 (by omega)
    --> hV : ∀ (ξ : ℝ), Inside ξ → if u % 2 = 0 ∧ u < P then |V ξ u| ≤ π / 2 ∧ sin (V ξ (u + 1) - rs_dir o cut (u + 1)) = ec_gR (rs_code o cut (u + 1)) * (sin (V ξ u) + sin (V ξ (u + 2))) else V ξ (u + 1) = eqn 0 (rs_dir o cut) (rs_code o cut) (u + 1) (V ξ u) (V ξ (u + 2))
    refine .mono ?_ (Nat.le_of_sub_eq_zero ((if_neg (by omega)).symm.trans (h u hu.1 (by omega))))
    --> ⊢ Le (fun ξ => ((fun x => V x u) ξ - if u % 2 = 0 then 0 else rs_dir o cut u) - θ u ξ) (before (u + 1) (E (u + 1)) (E (u + 1 + 1)))
    obtain k | k := u.mod_two_eq_zero_or_one <;> simp [Err, eqn, before_, Nat.add_mod u 1, k, not_le.1 c] at hf hg hV ⊢
    --> k : u % 2 = 0;  hf : Le (fun ξ => V ξ (u + 1) - rs_dir o cut (u + 1) - θ (u + 1) ξ) (E (u + 1))
    --> hg : Le (fun ξ => V ξ (u + 2) - θ (u + 2) ξ) (E (u + 2));  hV : ∀ (ξ : ℝ), Inside ξ → …
    --> ⊢ Le (fun ξ => V ξ u - θ u ξ) (arc u (ub_add (res (u + 1)) (rs_fma (It.norm (It.G (u + 1))) (lip 0 (u + 1) (E (u + 1))) (lip 0 (u + 1 + 1) (E (u + 1 + 1))))))
    · have ⟨G, r⟩ := res_fly hu.1 k; have := (gR_mem (rs_code o cut (u + 1))).1
      --> G : TM (It.G (u + 1)) fun x => 1 / ec_gR (rs_code o cut (u + 1))
      --> r : Le (fun ξ => 1 / ec_gR (rs_code o cut (u + 1)) * sin (θ (u + 1) ξ) - sin (θ u ξ) - sin (θ (u + 2) ξ)) (res (u + 1))
      --> this : 0 < ec_gR (rs_code o cut (u + 1))
      exact (arc_spec (f := (sin <| V · u)) ((r.add (G.norm.fma (lip_spec two_pos hf) (lip_spec two_pos hg).neg)).cast
        fun ξ k => by push_cast [tg, (hV ξ k).2]; field)).cast fun ξ k => by rw [arcsin_sin' (abs_le.1 (hV ξ k).1)]
    --> k : u % 2 = 1;  hf : Le (fun ξ => V ξ (u + 1) - θ (u + 1) ξ) (E (u + 1))
    --> hg : Le (fun ξ => V ξ (u + 2) - rs_dir o cut (u + 2) - θ (u + 2) ξ) (E (u + 2))
    --> hV : ∀ (ξ : ℝ), Inside ξ → V ξ (u + 1) = rs_dir o cut (u + 1) + (V ξ u + V ξ (u + 2)) / 2
    --> ⊢ Le (fun ξ => V ξ u - rs_dir o cut u - θ u ξ) (ub_add (res (u + 1)) (rs_fma rs_two (E (u + 1)) (E (u + 1 + 1))))
    exact ((res_turn hu.1 k).add (Le.two.fma hf hg.neg)).cast fun ξ k => by rw [hV ξ k]; /-> ξ : ℝ;  k : Inside ξ  ⊢ V ξ u - rs_dir o cut u - θ u ξ = 2 * θ (u + 1) ξ - θ u ξ - θ (u + 2) ξ - (2 * rs_dir o cut (u + 1) + rs_dir o cut u + rs_dir o cut (u + 2)) + (2 * (rs_dir o cut (u + 1) + (V ξ u + V ξ (u + 2)) / 2 - θ (u + 1) ξ) + -(V ξ (u + 2) - rs_dir o cut (u + 2) - θ (u + 2) ξ)) -/ ring

theorem trk_eqn (hw : Shape p wd) (y x) (h : u < it_len o) :
    trk wd y x (u + 1) = eqn p (fun i => ec_dirR (ct_let (it_ptr o + i))) (fun i => ct_let (it_ptr o + i)) (u + 1) (trk wd y x u) (trk wd y x (u + 2)) :=
  (hw.isTrack y x u (by simpa)).trans (map_wordOf hw ..)

theorem sol_hit (hw : Shape p wd) (c : cut / 2 % 2 = 0) (H : ∀ u < cut / 2 % 256, (u + p) % 2 = 0 → |trk wd y x u| ≤ π / 2) :
    Sol (trk wd y x <| · - p) ∧ trk wd y x (N + 1 - p) = x := by
  have hN := N_; have hP := P_
  --> hN : N = rs_end o cut;  hP : P = rs_pin o cut
  rw [rs_end, c, ← p_] at hN; rw [rs_pin, c, ← p_] at hP
  --> hN : N = it_len o + 2 * 0 + p;  hP : P = cut / 2 % 256 + 0 + p
  refine ⟨fun u a b => ?_, hw.trk_of_lt (by simp; /-> ⊢ it_len o < N + 1 - p -/ omega)⟩
  --> u : ℕ;  a : u ≥ p;  b : u < N  ⊢ (long)
  obtain ⟨u, rfl⟩ := Nat.exists_eq_add_of_le' a
  --> a : u + p ≥ p;  b : u + p < N  ⊢ (long)
  simp only [add_right_comm u p, Nat.add_sub_cancel]
  --> ⊢ if (u + p) % 2 = 0 ∧ u + p < P then |trk wd y x u| ≤ π / 2 ∧ sin (trk wd y x (u + 1) - rs_dir o cut (u + 1 + p)) = ec_gR (rs_code o cut (u + 1 + p)) * (sin (trk wd y x u) + sin (trk wd y x (u + 2))) else trk wd y x (u + 1) = eqn 0 (rs_dir o cut) (rs_code o cut) (u + 1 + p) (trk wd y x u) (trk wd y x (u + 2))
  rw [trk_eqn hw y x (by omega)]
  --> ⊢ if (u + p) % 2 = 0 ∧ u + p < P then |trk wd y x u| ≤ π / 2 ∧ sin (eqn p (fun i => ec_dirR (ct_let (it_ptr o + i))) (fun i => ct_let (it_ptr o + i)) (u + 1) (trk wd y x u) (trk wd y x (u + 2)) - rs_dir o cut (u + 1 + p)) = … else eqn p (fun i => ec_dirR (ct_let (it_ptr o + i))) (fun i => ct_let (it_ptr o + i)) (u + 1) (trk wd y x u) (trk wd y x (u + 2)) = …
  simp only [eqn, rs_dir, rs_code, rs_dirT, c, true_or, if_true, ← p_, ← N_, Nat.add_sub_cancel, if_neg (show ¬(u + 1 + p ≤ p ∨ N < u + 1 + p) by omega)]
  split; swap; /-> h✝ : ¬((u + p) % 2 = 0 ∧ u + p < P)  ⊢ (long) -/ rfl
  --> h✝ : (u + p) % 2 = 0 ∧ u + p < P
  --> ⊢ |trk wd y x u| ≤ π / 2 ∧ sin ((if (u + 1 + p) % 2 = 1 then fly (ec_dirR (ct_let (it_ptr o + (u + 1)))) (ct_let (it_ptr o + (u + 1))) … else ec_dirR (ct_let (it_ptr o + (u + 1))) + (trk wd y x u + trk wd y x (u + 2)) / 2) - ec_dirR (ct_let (it_ptr o + (u + 1)))) = ec_gR (ct_let (it_ptr o + (u + 1))) * (sin (trk wd y x u) + sin (trk wd y x (u + 2)))
  exact ⟨H u (by omega) (by omega), by rw [if_pos (by omega), sin_fly]⟩

theorem sol_miss (hw : Shape p wd) (hp : p = 0) (c : cut / 2 % 2 = 1) (hn : cut / 2 % 256 = n + 1) (hc : (Cut.ofCode cut).Fits wd) (H : (Cut.ofCode cut).On (trk wd y x)) :
    Sol fun u => if u ≤ n + 1 then -trk wd y x u else if u = n + 2 then -rs_level cut else trk wd y x (u - 2) := by
  intro u _ h
  --> u : ℕ;  a✝ : u ≥ p;  h : u < N  ⊢ (long)
  have hN := N_; have hP := P_
  --> hN : N = rs_end o cut;  hP : P = rs_pin o cut  ⊢ (long)
  rw [rs_end, c, ← p_, hp] at hN; rw [rs_pin, c, hn, ← p_, hp] at hP
  --> hN : N = it_len o + 2 * 1 + 0;  hP : P = n + 1 + 1 + 0  ⊢ (long)
  rw [Cut.ofCode, c, if_neg one_ne_zero, hn] at hc H
  --> hc : Cut.Fits wd (Cut.miss (n + 1) (decide (cut % 2 = 1)) (cut / 512))
  --> H : (Cut.miss (n + 1) (decide (cut % 2 = 1)) (cut / 512)).On (trk wd y x)  ⊢ (long)
  have le := hc.pos_le; rw [Cut.pos, length_wordOf] at le
  --> le : n + 1 ≤ it_len o + 1  ⊢ (long)
  obtain ⟨odd, hc⟩ := hc
  --> odd : (n + 1) % 2 = 1
  --> hc : n + 1 = List.length wd + 1 ∨ siteCut (nth wd (n + 1)) (n + 1) (decide (cut % 2 = 1)) = Cut.miss (n + 1) (decide (cut % 2 = 1)) (cut / 512)
  --> ⊢ (long)
  have hit (k : u % 2 = 0) (h : u ≤ n) : |trk wd y x u| ≤ π / 2 := by convert H.2 (u / 2) (by rw [Cut.pos]; omega); /-> ⊢ u = 2 * (u / 2) -/ omega
  have G K : ec_dirR (if ec_graze K = 2 then 7 else ec_graze K) = grazeR K := by rw [grazeR]; congr! 2; rw [ec_graze]; /-> ⊢ (if K < 2 then K + 2 else 2 * K + 6) = 2 ↔ K = 0 -/ split <;> omega
  simp only [eqn, rs_dir, rs_code, rs_dirT, c, hn, ← p_, hp, ← N_, hP, Nat.sub_zero, one_ne_zero, false_or, if_neg (show ¬(u + 1 ≤ 0 ∨ N < u + 1) by omega)]
  obtain k | rfl | rfl | k : u < n ∨ u = n ∨ u = n + 1 ∨ n + 2 ≤ u := by omega
  · have e := trk_eqn hw y x (u := u) (by omega)
    --> e : trk wd y x (u + 1) = eqn p (fun i => ec_dirR (ct_let (it_ptr o + i))) (fun i => ct_let (it_ptr o + i)) (u + 1) (trk wd y x u) (trk wd y x (u + 2))
    --> ⊢ (long)
    obtain l | l := u.mod_two_eq_zero_or_one <;> simp (disch := omega) only [eqn, if_pos, if_neg] at e ⊢ <;> rw [e]
    --> l : u % 2 = 0
    --> e : trk wd y x (u + 1) = fly (ec_dirR (ct_let (it_ptr o + (u + 1)))) (ct_let (it_ptr o + (u + 1))) (sin (trk wd y x u) + sin (trk wd y x (u + 2)))
    --> ⊢ |(-trk wd y x u)| ≤ π / 2 ∧ sin (-fly (ec_dirR (ct_let (it_ptr o + (u + 1)))) (ct_let (it_ptr o + (u + 1))) (sin (trk wd y x u) + sin (trk wd y x (u + 2))) - -ec_dirR (ct_let (it_ptr o + (u + 1)))) = ec_gR (ct_let (it_ptr o + (u + 1))) * (sin (-trk wd y x u) + sin (-trk wd y x (u + 2)))
    exacts [⟨by simpa using hit l k.le, by rw [← neg_sub', sin_neg, sin_fly]; simp; ring⟩, by push_cast; /-> l : u % 2 = 1;  e : trk wd y x (u + 1) = ec_dirR (ct_let (it_ptr o + (u + 1))) + (trk wd y x u + trk wd y x (u + 2)) / 2  ⊢ -(… + (trk wd y x u + trk wd y x (u + 2)) / 2) = -ec_dirR (ct_let (it_ptr o + (u + 1))) + (-trk wd y x u + -trk wd y x (u + 2)) / 2 -/ ring]
  · simp (disch := omega) only [if_pos, if_neg, if_true, G, abs_neg]
    --> ⊢ |trk wd y x u| ≤ π / 2 ∧ sin (-trk wd y x (u + 1) - (-1) ^ (cut % 2) * grazeR (cut / 512)) = ec_gR (ec_graze (cut / 512)) * (sin (-trk wd y x u) + sin (-rs_level cut))
    refine ⟨hit (by omega) le_rfl, ?_⟩
    --> ⊢ sin (-trk wd y x (u + 1) - (-1) ^ (cut % 2) * grazeR (cut / 512)) = ec_gR (ec_graze (cut / 512)) * (sin (-trk wd y x u) + sin (-rs_level cut))
    have := H.1
    --> this : (Cut.miss (u + 1) (decide (cut % 2 = 1)) (cut / 512)).res (trk wd y x) = 0
    obtain l | l := cut.mod_two_eq_zero_or_one <;> simp [l, Cut.res, rs_level] at this ⊢
    --> l : cut % 2 = 0;  this : missRes (cut / 512) (-trk wd y x u) (-trk wd y x (u + 1)) = 0
    --> ⊢ sin (-trk wd y x (u + 1) - grazeR (cut / 512)) = ec_gR (ec_graze (cut / 512)) * (-sin (trk wd y x u) + 1)
    exacts [by simpa using sin_miss this, by rw [neg_add_eq_sub, ← neg_sub, sin_neg, sin_miss this]; /-> l : cut % 2 = 1;  this : missRes (cut / 512) (trk wd y x u) (trk wd y x (u + 1)) = 0  ⊢ -(ec_gR (ec_graze (cut / 512)) * (sin (trk wd y x u) + 1)) = ec_gR (ec_graze (cut / 512)) * (-sin (trk wd y x u) + -1) -/ ring]
  · simp [odd, Nat.add_mod (n + 1) 1]
  obtain ⟨u, rfl⟩ := Nat.exists_eq_add_of_le' (le_of_add_le_right k)
  --> a✝ : u + 2 ≥ p;  h : u + 2 < N;  hit : (u + 2) % 2 = 0 → u + 2 ≤ n → |trk wd y x (u + 2)| ≤ π / 2
  --> k : n + 2 ≤ u + 2  ⊢ (long)
  obtain k | rfl : n < u ∨ n = u := by omega
  · simp (disch := omega) only [if_pos, if_neg]
    --> ⊢ trk wd y x (u + 2 + 1 - 2) = if (u + 2 + 1 + 0) % 2 = 1 then fly (ec_dirR (ct_let (it_ptr o + (u + 2 + 1 - 2)))) (ct_let (it_ptr o + (u + 2 + 1 - 2))) (sin (trk wd y x (u + 2 - 2)) + sin (trk wd y x (u + 2 + 2 - 2))) else ec_dirR (ct_let (it_ptr o + (u + 2 + 1 - 2))) + (trk wd y x (u + 2 - 2) + trk wd y x (u + 2 + 2 - 2)) / 2
    simpa [eqn, hp, add_right_comm u 2 1] using trk_eqn hw y x (u := u) (by omega)
  simp (disch := omega) only [if_pos, if_neg, if_true, G]
  --> ⊢ trk wd y x (n + 2 + 1 - 2) = fly ((-1) ^ (cut % 2) * grazeR (ct_let (it_ptr o + (n + 1)) / 2 - 4 - cut / 512)) (ec_graze (ct_let (it_ptr o + (n + 1)) / 2 - 4 - cut / 512)) (sin (-rs_level cut) + sin (trk wd y x (n + 2 + 2 - 2)))
  replace hc := hc.resolve_left (by simp; /-> ⊢ ¬n = it_len o -/ omega)
  --> hc : siteCut (nth wd (n + 1)) (n + 1) (decide (cut % 2 = 1)) = Cut.miss (n + 1) (decide (cut % 2 = 1)) (cut / 512)
  have e := hw.isTrack y x n (by simp; /-> ⊢ n < it_len o -/ omega)
  --> e : trk wd y x (n + 1) = (nth wd (n + 1)).map (trk wd y x n) (trk wd y x (n + 2))
  rw [nth_wordOf (by omega) (by omega)] at hc e
  --> hc : siteCut (Letter.ofCode (ct_let (it_ptr o + (n + 1)))) (n + 1) (decide (cut % 2 = 1)) = …
  --> e : trk wd y x (n + 1) = (Letter.ofCode (ct_let (it_ptr o + (n + 1)))).map (trk wd y x n) (trk wd y x (n + 2))
  obtain ⟨k, e1, e2, e3⟩ := of_siteCut hc
  --> k : ℤ;  e1 : Letter.ofCode (ct_let (it_ptr o + (n + 1))) = Letter.quad k
  --> e2 : ct_let (it_ptr o + (n + 1)) / 2 - 4 = k.natAbs
  --> e3 : cut / 512 = (if decide (cut % 2 = 1) = true then k else -k).toNat
  rw [e1] at e
  --> e : trk wd y x (n + 1) = (Letter.quad k).map (trk wd y x n) (trk wd y x (n + 2))
  have a := e ▸ Letter.across_map (l := .quad k) rfl _ _; have b := e ▸ (Geo.abs_quad_lt k _ _).le
  --> a : (Letter.quad k).across (trk wd y x (n + 1)) = r * (sin (trk wd y x n) + sin (trk wd y x (n + 2)))
  --> b : |trk wd y x (n + 1)| ≤ π / 4
  have := H.1
  --> this : (Cut.miss (n + 1) (decide (cut % 2 = 1)) (cut / 512)).res (trk wd y x) = 0
  obtain l | l := cut.mod_two_eq_zero_or_one <;> simp [l, Cut.res, rs_level, e2, e3] at this ⊢
  --> l : cut % 2 = 0;  this : missRes (-k).toNat (-trk wd y x n) (-trk wd y x (n + 1)) = 0
  --> ⊢ trk wd y x (n + 1) = fly (grazeR (k.natAbs - (-k).toNat)) (ec_graze (k.natAbs - (-k).toNat)) (1 + sin (trk wd y x (n + 2)))
  · rw [add_comm 1, fly_graze, show k.natAbs - _ = k.toNat by omega, (Geo.like_graze b ..).eq]
    --> ⊢ 0 = missRes k.toNat (trk wd y x (n + 2)) (trk wd y x (n + 1))
    linarith only [a, this, Geo.missRes_sub k (trk wd y x (n + 2)) (trk wd y x (n + 1)) (trk wd y x n)]
  --> l : cut % 2 = 1;  this : missRes k.toNat (trk wd y x n) (trk wd y x (n + 1)) = 0
  --> ⊢ trk wd y x (n + 1) = fly (-grazeR (k.natAbs - k.toNat)) (ec_graze (k.natAbs - k.toNat)) (-1 + sin (trk wd y x (n + 2)))
  have E δ c a : fly (-δ) c (-1 + sin a) = -fly δ c (sin (-a) + 1) := by rw [fly, fly, neg_add, ← arcsin_neg, sin_neg]; /-> ⊢ -δ + arcsin (ec_gR c * (-1 + sin a)) = -δ + arcsin (-(ec_gR c * (-sin a + 1))) -/ ring_nf
  rw [E, fly_graze, show k.natAbs - _ = (-k).toNat by omega, (Geo.like_graze' b ..).eq]
  --> ⊢ missRes (-k).toNat (-trk wd y x (n + 2)) (-trk wd y x (n + 1)) = 0
  linarith only [a, this, Geo.missRes_sub k (trk wd y x n) (trk wd y x (n + 1)) (trk wd y x (n + 2))]

theorem TM.chain (hw : Shape p wd) (hp : p = 0) (h0 : cut ≠ 0) (hc : (Cut.ofCode cut).Fits wd) (H : ∀ ξ, Inside ξ → (Cut.ofCode cut).On (trk wd (f ξ) (colPin j ξ)))
    (hs : TM start fun _ => rs_level (cut + cut / 2)) : TM (chain side cut start width) f := by
  rw [chain_eq, if_neg h0]; split; /-> h✝ : failed ≠ 0  ⊢ TM (rs_tm 0 rs_bad) f -/ exact bad
  --> h✝ : ¬failed ≠ 0
  --> ⊢ TM (fma (op 25 0) It.unit (It.exact 20 0) (angle 0) (if cut / 2 % 2 = 0 then 8 else 11)) f
  have hP := P_; rw [rs_pin, ← p_, hp] at hP
  --> hP : P = cut / 2 % 256 + cut / 2 % 2 + 0
  have T V hV hs := of ((track_spec (V := V) (not_not.1 ‹_›) hV hs (by omega) 0 (by omega)).cast (g := fun ξ => V ξ 0 - ip (op 20 0) ξ - poly (op 5 0) ξ) (by intros; push_cast [θ]; /-> V : ℝ → ℕ → ℝ;  hV : ∀ (ξ : ℝ), Inside ξ → Sol (V ξ) ∧ V ξ (N + 1) = colPin j ξ;  hs : TM start fun x => V x P;  z✝ : ℝ;  a✝ : Inside z✝  ⊢ V z✝ 0 - ip (op 20 0) z✝ - poly (op 5 0) z✝ = V z✝ 0 - 0 - (poly (op 5 0) z✝ + ip (op 20 0) z✝) -/ ring))
  --> T : ∀ (V : ℝ → ℕ → ℝ), (∀ (ξ : ℝ), Inside ξ → Sol (V ξ) ∧ V ξ (N + 1) = colPin j ξ) → (TM start fun x => V x P) → TM (rs_tm (op 5 0) (E 0)) fun ξ => V ξ 0 - ip (op 20 0) ξ
  rw [angle_]
  --> ⊢ TM (fma (op 25 0) It.unit (It.exact 20 0) (rs_tm (op 5 0) (E 0)) (if cut / 2 % 2 = 0 then 8 else 11)) f
  obtain c | c := (cut / 2).mod_two_eq_zero_or_one <;> rw [c] at hP ⊢
  --> hP : P = cut / 2 % 256 + 0 + 0;  c : cut / 2 % 2 = 0
  --> ⊢ TM (fma (op 25 0) It.unit (It.exact 20 0) (rs_tm (op 5 0) (E 0)) (if 0 = 0 then 8 else 11)) f
  · rw [Cut.ofCode, if_pos c] at H
    --> H : ∀ (ξ : ℝ), Inside ξ → (Cut.level (cut / 2 % 256) (if cut % 2 = 1 then π / 2 else -(π / 2))).On (trk wd (f ξ) (colPin j ξ))
    refine (one.prim exact (T _ (fun ξ k => sol_hit hw c fun u _ _ => by convert (H ξ k).2 (u / 2) (by rw [Cut.pos]; omega); omega) (hs.cast fun ξ k => ?_))
      8 ((prim_ip _).const_mul 1)).cast (by norm_num [hw.trk_zero])
    --> ξ : ℝ;  k : Inside ξ  ⊢ trk wd (f ξ) (colPin j ξ) (P - p) = rs_level (cut + cut / 2)
    obtain l | l := cut.mod_two_eq_zero_or_one <;> simpa [Cut.res, rs_level, Nat.add_mod cut, c, l, hP, hp] using sub_eq_zero.1 (H ξ k).1
  --> hP : P = cut / 2 % 256 + 1 + 0;  c : cut / 2 % 2 = 1
  --> ⊢ TM (fma (op 25 0) It.unit (It.exact 20 0) (rs_tm (op 5 0) (E 0)) (if 1 = 0 then 8 else 11)) f
  obtain ⟨n, hn⟩ := Nat.exists_eq_add_one_of_ne_zero (n := cut / 2 % 256) (by omega)
  --> n : ℕ;  hn : cut / 2 % 256 = n + 1
  have := hc.pos_le; rw [Cut.ofCode, c, if_neg one_ne_zero, hn, Cut.pos, length_wordOf] at this
  --> this : n + 1 ≤ it_len o + 1
  refine (one.prim exact (T _ (fun ξ k => ⟨sol_miss hw hp c hn hc (H ξ k), ?_⟩) (hs.cast fun ξ k => ?_)) 11 ((prim_ip _).const_mul 1)).cast (by norm_num [hw.trk_zero])
  --> ξ : ℝ;  k : Inside ξ
  --> ⊢ (if N + 1 ≤ n + 1 then -trk wd (f ξ) (colPin j ξ) (N + 1) else if N + 1 = n + 2 then -rs_level cut else trk wd (f ξ) (colPin j ξ) (N + 1 - 2)) = colPin j ξ
  · rw [N_, rs_end, if_neg (by omega), if_neg (by omega), hw.trk_of_lt (by rw [length_wordOf]; /-> ⊢ it_len o < it_len o + 2 * (cut / 2 % 2) + (1 - it_closed o) + 1 - 2 -/ omega)]
  --> ξ : ℝ;  k : Inside ξ
  --> ⊢ (if P ≤ n + 1 then -trk wd (f ξ) (colPin j ξ) P else if P = n + 2 then -rs_level cut else trk wd (f ξ) (colPin j ξ) (P - 2)) = rs_level (cut + cut / 2)
  obtain l | l := cut.mod_two_eq_zero_or_one <;> simp [rs_level, Nat.add_mod cut, c, l, hP, hn]

omit [Chn] [Lane]

theorem via_eq : via j = wd := by rw [wd, o_]; /-> ⊢ via j = wordOf ct_let (it_ptr (rs_rev j)) (it_len (rs_rev j)) -/ rfl

variable [Known]

theorem Pre.wd (h : Pre j u) : Shape p wd := by rw [← via_eq, p_, o_]; /-> ⊢ Shape (1 - it_closed (rs_rev j)) (via j) -/ exact h.shape

end

theorem TM.edge [Job] [Item] [Lane] [Known] (h : Pre j u) (hp : p = 0) : TM (It.edge n) (rim j n) := by
  have e : it_closed (irev j) ≠ 0 := by rw [p_, o_, rev_eq] at hp; /-> hp : 1 - it_closed (irev j) = 0 -/ omega
  obtain ⟨a, b, E⟩ := h.edge e
  --> a b : ℝ
  --> E : Edge (dst u) (via j) a b (cert.lo (irev j)) ∧ Edge (dst u) (via j) a b (cert.hi (irev j))
  replace E : Edge (dst u) (via j) a b (.ofCode (rs_cut j n)) := by rw [rs_cut]; split; /-> h✝ : n = 0  ⊢ Edge (dst u) (via j) a b (Cut.ofCode (it_lo (rs_rev j))) -/ exacts [E.1, E.2]
  have H := @E.on; have F := E.fits
  --> H : ∀ {t : ℝ}, Inside t → (Cut.ofCode (rs_cut j n)).On (trk (via j) ((dst u).edge (via j) (Cut.ofCode (rs_cut j n)) t) ((dst u).r.pt t))
  --> F : Cut.Fits (via j) (Cut.ofCode (rs_cut j n))
  unfold rim; simp only [edge_, Node.edge, h.pt, via_eq] at H F ⊢
  --> H : ∀ {t : ℝ}, Inside t → (Cut.ofCode (rs_cut j n)).On (trk wd (L.edge wd (Cut.ofCode (rs_cut j n)) (colPin j t)) (colPin j t))
  --> F : Cut.Fits wd (Cut.ofCode (rs_cut j n))  ⊢ (long)
  split; swap
  --> h✝ : ¬(rs_cut j n < 2 ∨ ru_cut j plan n ≠ 0)
  --> ⊢ TM (rs_tm (find 0 n (7 - 6 * n)) (if 4096 ≤ rs_edge j n then ub_add (rs_e (const (find 0 n (7 - 6 * n)) (fv (ec_mid (rs_edge j n))))) (rs_ulps (ec_rad (rs_edge j n))) else rs_bad)) fun t => L.edge wd (Cut.ofCode (rs_cut j n)) (colPin j t)
  · exact of (.guard fun k => (TM.const.1.add (.of (h.ball e n k).1.dist (uv_ulps _))).cast (by simp [rim, via_eq, const_, seed_]))
  --> h✝ : rs_cut j n < 2 ∨ ru_cut j plan n ≠ 0
  --> ⊢ TM (if rs_cut j n < 2 then const (find 0 n (7 - 6 * n)) (rs_level (rs_cut j n + rs_cut j n / 2)) else It.chain n (rs_cut j n) (const (find 0 n (7 - 6 * n)) (rs_level (rs_cut j n + rs_cut j n / 2))) 0) fun t => L.edge wd (Cut.ofCode (rs_cut j n)) (colPin j t)
  generalize rs_cut j n = c at H F
  --> c : ℕ
  --> H : ∀ {t : ℝ}, Inside t → (Cut.ofCode c).On (trk wd (L.edge wd (Cut.ofCode c) (colPin j t)) (colPin j t))
  --> F : Cut.Fits wd (Cut.ofCode c)
  --> ⊢ TM (if c < 2 then const (find 0 n (7 - 6 * n)) (rs_level (c + c / 2)) else It.chain n c (const (find 0 n (7 - 6 * n)) (rs_level (c + c / 2))) 0) fun t => L.edge wd (Cut.ofCode c) (colPin j t)
  split
  --> h✝ : c < 2
  --> ⊢ TM (const (find 0 n (7 - 6 * n)) (rs_level (c + c / 2))) fun t => L.edge wd (Cut.ofCode c) (colPin j t)
  · refine TM.const.cast fun ξ k => ?_
    --> ξ : ℝ;  k : Inside ξ  ⊢ L.edge wd (Cut.ofCode c) (colPin j ξ) = rs_level (c + c / 2)
    interval_cases c <;> simpa [Cut.ofCode, rs_level, h.wd.trk_zero] using H k
  --> h✝ : ¬c < 2  ⊢ TM (It.chain n c … 0) …
  let _ : Chn := ⟨n, c, const (find 0 n (7 - 6 * n)) (rs_level (c + c / 2)), 0⟩
  exact chain h.wd hp (show c ≠ 0 by omega) F @H .const

end L.Resid
end
end

section -- L.Resid.Port
/-! # Taylor models of the moments along a lane. -/

set_option autoImplicit false
set_option maxHeartbeats 200000

noncomputable section
namespace L.Resid.It
open Numerics Fx Wiener Chain Encl Finset

theorem bin_succ (i n s) : bin (i + 1) (n + 1) s = bin i (n + 1) s * s + bin i n s := by
  obtain h | h := le_or_gt i n
  --> h : i ≤ n
  · simp [bin, Nat.choose_succ_succ', Nat.choose_eq_zero_of_lt (Nat.lt_add_one_of_le h)]
  --> h : n < i
  rw [bin, bin, bin, Nat.add_sub_add_right, show i - n = i - (n + 1) + 1 by omega, Nat.choose_succ_succ']; push_cast; /-> ⊢ (↑(i.choose n) + ↑(i.choose (n + 1))) * s ^ (i - (n + 1) + 1) = ↑(i.choose (n + 1)) * s ^ (i - (n + 1)) * s + ↑(i.choose n) * s ^ (i - (n + 1) + 1) -/ ring

theorem z_out {v i j m} (h : ¬(m < z_M (z_rep v) ∧ j < z_J (z_node (z_rep v) + m) ∧ i < z_I (z_mom (z_node (z_rep v) + m) + j))) : z_coef v i j m = 0 := by
  simp only [z_coef_eq, z_man, if_neg h]; /-> ⊢ (if nd_neg v < v then -1 else 1) ^ (i + j) * fv 0 * uv (z_scale (z_rep v)) = 0 -/ simp

variable [Job] [Item]

class Line extends Lane where lt : ln < panels * order

abbrev mainChn : Chn := ⟨2, 0, fma (find 0 2 5) (rule (find 0 2 2) 0 1) span lo 0, span⟩

variable [Chn]

class Live [Port] : Prop where
  chn : ‹Chn› = mainChn
  ok : failed = 0
  pre : Pre j target

def sur (k : ℕ) := (net.nd (rs_nth o k)).sur fun i => if i < order then z_coef (rs_nth o k) i else 0

def dy (ξ : ℝ) := if p = 0 then rim j 1 ξ - rim j 0 ξ else wv (pin_h (it_pin o))

def ly [Line] (ξ : ℝ) := rs_rule p panels order ln 0 * dy ξ + if p = 0 then rim j 0 ξ else fv (rs_c (it_pin o))

abbrev run [Line] (ξ : ℝ) : Run := ⟨p, wd, ly ξ, colPin j ξ, 0⟩

def wt [Line] (ξ : ℝ) := cert.coef j * rs_rule p panels order ln 1 * if p = 0 then dy ξ else 1

def inp [Line] (ξ : ℝ) : ℕ → ℝ := if p = 0 then (0 ^ ·) else fun n => ∑ k ∈ range ins, (sur k).mom wd (ly ξ) (colPin j ξ) n

def kf [Line] (a : ℕ) (ξ : ℝ) := if p = 0 then (run ξ).Q a + (run ξ).K a else (run ξ).K a

def xf [Line] (a m l : ℕ) (ξ : ℝ) := xm (kf a ξ) ((run ξ).K a) (wt ξ * (run ξ).W a) ((run ξ).Q a) (inp ξ) m l

theorem zf_zero {k m y x} (h : ¬m < planes k) : zf (sur k) y x m = 0 := by rw [planes_] at h; /-> h : ¬m < z_M (z_rep (rs_nth o k)) -/ simp [zf, sur, ite_apply, z_out, h]

variable [Known] [Port] [Live]

theorem cut_eq : cut = 0 := congr(@Chn.cut $Live.chn)

theorem lens : wd.length = it_len o ∧ N = it_len o + p ∧ p = 1 - it_closed o ∧ 0 < it_len o ∧ N % 2 = 0 := by
  have := Live.pre.len
  --> this : List.length (net.nd target).core = nd_len target ∧ List.length (cert.core (irev j)) = it_len (irev j) ∧ it_len j = it_len (irev j) ∧ nd_len (nd_rev target) = nd_len target ∧ nd_len target % 2 = 1 ∧ nd_len target ≤ it_len j ∧ it_closed j = 0 ∧ (it_len j + (1 - it_closed (irev j))) % 2 = 0
  rw [N_, rs_end, cut_eq, p_, length_wordOf, o_, rev_eq]; /-> ⊢ it_len (irev j) = it_len (irev j) ∧ it_len (irev j) + 2 * (0 / 2 % 2) + (1 - it_closed (irev j)) = it_len (irev j) + (1 - it_closed (irev j)) ∧ 1 - it_closed (irev j) = 1 - it_closed (irev j) ∧ 0 < it_len (irev j) ∧ (it_len (irev j) + 2 * (0 / 2 % 2) + (1 - it_closed (irev j))) % 2 = 0 -/ omega

variable [Line]

theorem run_ok (ξ) : (run ξ).OK := ⟨Live.pre.wd, by have := lens; dsimp only; omega, by simp⟩

theorem err (u a) (H : u = a + p ∧ u ≤ N + 1 := by omega) : Err u (run · |>.v a) (E u) ∧ TM width dy := by
  have e : P = p := by simp [P_, p_, rs_pin, cut_eq]
  have ⟨h, k⟩ : TM start ly ∧ TM width dy := by
    unfold ly dy; rw [‹Live›.chn]; simp only [start, width, span_, lo_]
    split_ifs with c
    --> c : p = 0
    --> ⊢ (TM (fma (find 0 2 5) (rule (find 0 2 2) 0 1) (fma (find 0 2 1) unit (edge 1) (edge 0) 2) (edge 0) 0) fun ξ => rs_rule p panels order ln 0 * (rim j 1 ξ - rim j 0 ξ) + rim j 0 ξ) ∧ TM (fma (find 0 2 1) unit (edge 1) (edge 0) 2) fun ξ => rim j 1 ξ - rim j 0 ξ
    · have E {n} := TM.edge (n := n) Live.pre c
      --> E : ∀ {n : ℕ}, TM (edge n) (rim j n)
      exact ⟨((TM.rule Line.lt).fma (TM.one.lin E E 2) E).cast, (TM.one.lin E E 2).cast⟩
    --> c : ¬p = 0
    --> ⊢ (TM (fma (find 0 2 5) (rule (find 0 2 2) 0 1) (const (find 0 2 1) (↑(pin_h (it_pin o)) / ↑(2 ^ 60))) (const (find 0 2 4) (fv (rs_c (it_pin o)))) 0) fun ξ => rs_rule p panels order ln 0 * (↑(pin_h (it_pin o)) / 2 ^ 60) + fv (rs_c (it_pin o))) ∧ TM (const (find 0 2 1) (↑(pin_h (it_pin o)) / ↑(2 ^ 60))) fun ξ => ↑(pin_h (it_pin o)) / 2 ^ 60
    exact ⟨((TM.rule Line.lt).fma .const .const).cast, TM.const.cast⟩
  refine ⟨?_, k⟩
  --> ⊢ Err u (fun x => (run x).v a) (E u)
  simpa [H.1] using track_spec Live.ok (fun ξ _ => sol_hit (y := ly ξ) Live.pre.wd (by rw [cut_eq]) (by simp [cut_eq]))
    (by simpa [e, Live.pre.wd.trk_zero]) (.inr e) u (by omega)

theorem tm_cos (u a) (H : u = a + p ∧ u ≤ N + 1 := by omega) : TM (cosine u) fun ξ => ((run ξ).v a - if u % 2 = 0 then 0 else rs_dir o cut u).cos :=
  cosine_ u ▸ .of (((lip_spec one_lt_two (err u a).1).add (slip_spec one_lt_two)).cast fun _ _ => (sub_add_sub_cancel ..).symm)

theorem tm_bb (a) {u} (H : u = a + p ∧ u ≤ N ∧ u % 2 = 0 := by omega) : TM (cosine u) fun ξ => 5 * bb ((run ξ).v a) :=
  (tm_cos u a).cast fun _ _ => by rw [bb, if_pos H.2.2, sub_zero]; /-> ⊢ 5 * (Real.cos ((run x✝¹).v a) / 5) = Real.cos ((run x✝¹).v a) -/ ring

theorem tm_div (a b) {d u z} (h : TM (T (d - 1)) (run · |>.t a)) (H : a + p + d = N ∧ d % 2 = 1 ∧ 0 < a ∧ u = b + p ∧ u ≤ N ∧ u % 2 = 0 := by omega) :
    TM (divide z (cosine u) (T d)) fun ξ => bb ((run ξ).v b) / pvt wd (run ξ).v a (if a = 1 then -1 else 0) ((run ξ).t a) := by
  refine ((tm_bb b).div ?_).cast fun _ _ => (mul_div_mul_left _ _ (by norm_num)).symm
  --> ⊢ TM (T d) fun x => 5 * pvt wd (run x).v a (if a = 1 then -1 else 0) ((run x).t a)
  have l := lens; have F := flight_wordOf Live.pre.wd a
  --> l : List.length wd = it_len o ∧ N = it_len o + p ∧ p = 1 - it_closed o ∧ 0 < it_len o ∧ N % 2 = 0
  --> F : (Letter.ofCode (ct_let (it_ptr o + a))).isFlight = true
  rw [T_, if_neg (by omega), if_pos H.2.1, pivot_, show N - d = a + p by omega, G_, if_neg (by omega), if_neg (by omega)]
  --> ⊢ TM (have a_1 := fma (op 14 (a + p)) (cosine (a + p + 1)) (T (d - 1)) (cosine (a + p + 1)) 0; fma (op 16 (a + p)) (const (op 1 (a + p)) (1 / ec_gR (rs_code o cut (a + p)))) (cosine (a + p)) (if a + p = 1 then a_1 else fma (op 15 (a + p)) unit (cosine (a + p - 1)) a_1 0) 6) …
  have c := tm_cos (a + p) a
  --> c : TM (cosine (a + p)) fun ξ => Real.cos ((run ξ).v a - if (a + p) % 2 = 0 then 0 else rs_dir o cut (a + p))
  simp (disch := omega) only [rs_dir, ← N_, ← p_, if_neg] at c
  --> c : TM (cosine (a + p)) fun ξ => Real.cos ((run ξ).v a - if cut / 2 % 2 = 0 ∨ cut / 2 % 256 + 2 < a + p then rs_dirT (rs_code o cut (a + p)) else if a + p < cut / 2 % 256 then -rs_dirT (rs_code o cut (a + p)) else (-1) ^ (cut % 2) * rs_dirT (if rs_code o cut (a + p) = 2 then 7 else rs_code o cut (a + p)))
  simp only [rs_dirT, rs_code, cut_eq, Nat.zero_div, Nat.zero_mod, true_or, if_true, ← p_, Nat.add_sub_cancel, dirR_of_flight F, gR_of_flight F, pvt,
    nth_wordOf H.2.2.1 (show a ≤ it_len o by omega), Letter.along_eq, r_eq, one_div_div, show a + p = 1 ↔ a = 1 by omega] at c ⊢
  --> c : TM (cosine (a + p)) fun ξ => Real.cos ((run ξ).v a - (Letter.ofCode (ct_let (it_ptr o + a))).dir)
  --> ⊢ (long)
  have b : TM (cosine (a + p + 1)) _ := tm_bb (a + 1)
  --> H : a + p + d = N ∧ d % 2 = 1 ∧ 0 < a ∧ u = b✝ + p ∧ u ≤ N ∧ u % 2 = 0
  --> b : TM (cosine (a + p + 1)) fun ξ => 5 * bb ((run ξ).v (a + 1))  ⊢ (long)
  split_ifs
  --> h✝ : a = 1
  --> ⊢ TM (fma (op 16 (a + p)) (const (op 1 (a + p)) ((Letter.ofCode (ct_let (it_ptr o + a))).size / (2 / 5))) (cosine (a + p)) (fma (op 14 (a + p)) (cosine (a + p + 1)) (T (d - 1)) (cosine (a + p + 1)) 0) 6) fun x => 5 * ((Letter.ofCode (ct_let (it_ptr o + a))).size * Real.cos ((run x).v a - (Letter.ofCode (ct_let (it_ptr o + a))).dir) - bb ((run x).v (a - 1)) * (1 + -1) - bb ((run x).v (a + 1)) * (1 + (run x).t a))
  exacts [(TM.const.lin c (b.fma h b) 6).cast, (TM.const.lin c (TM.one.fma (tm_bb (a - 1)) (b.fma h b)) 6).cast]

theorem tm_t (a) {d} (H : a + p + 1 + d = N ∧ d % 2 = 0 := by omega) : TM (T d) (run · |>.t a) := by
  have := lens
  --> this : List.length wd = it_len o ∧ N = it_len o + p ∧ p = 1 - it_closed o ∧ 0 < it_len o ∧ N % 2 = 0
  induction d using Nat.strong_induction_on generalizing a with | _ d ih
  --> ih : ∀ m < d, ∀ (a : ℕ), a + p + 1 + m = N ∧ m % 2 = 0 → TM (T m) fun x => (run x).t a
  rw [T_]; split_ifs
  --> h✝ : d = 0  ⊢ TM 0 fun x => (run x).t a
  · exact TM.zero.cast fun ξ _ => (run_ok ξ).t_last a (by dsimp only; /-> ξ : ℝ;  x✝ : Inside ξ  ⊢ a + 1 = List.length wd -/ omega)
  --> h✝¹ : ¬d = 0;  h✝ : d % 2 = 1  ⊢ TM (pivot (N - d) (T (d - 1))) fun x => (run x).t a
  · omega
  --> h✝¹ : ¬d = 0;  h✝ : ¬d % 2 = 1
  --> ⊢ TM (divide (op 17 (N + 1 - d)) (cosine (N - d)) (T (d - 1))) fun x => (run x).t a
  exact (tm_div (a + 2) (a + 1) (ih _ (by omega) _ (by omega))).cast fun ξ _ => ((run_ok ξ).step a (by dsimp only; omega)).1

theorem tm_run (n a) (H : a + p = 2 * n + 1 ∧ 2 * n < N := by omega) :
    TM (W n) (fun ξ => wt ξ * (run ξ).W a) ∧ TM (Q n) (run · |>.Q a) ∧ TM (K n) (run · |>.K a) := by
  have := lens
  --> this : List.length wd = it_len o ∧ N = it_len o + p ∧ p = 1 - it_closed o ∧ 0 < it_len o ∧ N % 2 = 0
  induction n generalizing a with rw [W_, Q_, K_]
  | zero =>
    --> H : a + p = 2 * 0 + 1 ∧ 2 * 0 < N
    --> ⊢ (TM (if 0 = 0 then W0 else fma (op 26 (2 * 0)) (W (0 - 1)) (T (N - 2 * 0)) 0 0) fun ξ => wt ξ * (run ξ).W a) ∧ (TM (if 0 = 0 then Q0 else fma (op 27 (2 * 0)) (Q (0 - 1)) (both 0) 0 0) fun x => (run x).Q a) ∧ TM (if 0 = 0 then 0 else fma (op 28 (2 * 0)) (K (0 - 1)) (both 0) (back 0) 0) fun x => (run x).K a
    have w : TM weight fun _ => cert.coef j * rs_rule p panels order ln 1 := by rw [weight_]; /-> ⊢ TM (rule (find 0 2 3) 1 ((↑(it_coef j) - 4) / 4)) fun x => cert.coef j * rs_rule p panels order ln 1 -/ exact .rule Line.lt
    --> w : TM weight fun x => cert.coef j * rs_rule p panels order ln 1
    simp only [if_true, W0_, Q0_, wt]; split_ifs with c
    --> c : p = 0
    --> ⊢ (TM (fma (op 26 0) (T N) (fma (find 0 2 4) weight width 0 0) 0 4) fun ξ => cert.coef j * rs_rule p panels order ln 1 * dy ξ * (run ξ).W a) ∧ (TM (divide (op 27 0) (back 0) (fma (op 25 0) unit (T N) unit 1)) fun x => (run x).Q a) ∧ TM 0 fun x => (run x).K a
    · rw [back_, if_neg (by omega), T_ N, if_neg (by omega), if_neg (by omega)]
      --> ⊢ (TM (fma (op 26 0) (divide (op 17 (N + 1 - N)) (cosine (N - N)) (T (N - 1))) (fma (find 0 2 4) weight width 0 0) 0 4) …) ∧ (TM (divide (op 27 0) (divide (op 18 (2 * 0 + 1)) (cosine (2 * 0 + 2)) (T (N - (2 * 0 + 1)))) (fma (op 25 0) unit (divide (op 17 (N + 1 - N)) (cosine (N - N)) (T (N - 1))) unit 1)) fun x => (run x).Q a) ∧ TM 0 fun x => (run x).K a
      simp only [show a = 1 by omega, (run_ok _).closed c]
      --> ⊢ (TM … fun ξ => … * (2 * (bb ((run ξ).v 0) / pvt wd (run ξ).v 1 (-1) ((run ξ).t 1)))) ∧ (TM … fun x => bb ((run x).v 2) / pvt wd (run x).v 1 (-1) ((run x).t 1) / (1 - bb ((run x).v 0) / pvt wd (run x).v 1 (-1) ((run x).t 1))) ∧ TM 0 fun x => 0
      have t {z} := tm_div (z := z) (d := N - 1) (u := N - N) 1 0 (tm_t 1)
      --> t : ∀ {z : ℕ}, TM (divide z (cosine (N - N)) (T (N - 1))) fun ξ => bb ((run ξ).v 0) / pvt wd (run ξ).v 1 (if 1 = 1 then -1 else 0) ((run ξ).t 1)
      exact ⟨(t.lin (w.mul (err p 0).2) .zero 4).cast, ((tm_div 1 2 (tm_t 1)).div (TM.one.lin t .one 1)).cast, .zero⟩
    --> c : ¬p = 0
    --> ⊢ (TM weight fun ξ => cert.coef j * rs_rule p panels order ln 1 * 1 * (run ξ).W a) ∧ (TM unit fun x => (run x).Q a) ∧ TM 0 fun x => (run x).K a
    obtain rfl : a = 0 := by omega
    --> ⊢ (TM weight fun ξ => … * (run ξ).W 0) ∧ (TM unit fun x => (run x).Q 0) ∧ TM 0 fun x => (run x).K 0
    simpa [(run_ok _).opened (show p = 1 by omega), TM.one, TM.zero]
  | succ n ih =>
    --> ih : ∀ (a : ℕ), a + p = 2 * n + 1 ∧ 2 * n < N → (TM (W n) fun ξ => wt ξ * (run ξ).W a) ∧ (TM (Q n) fun x => (run x).Q a) ∧ TM (K n) fun x => (run x).K a
    --> H : a + p = 2 * (n + 1) + 1 ∧ 2 * (n + 1) < N
    --> ⊢ (TM (if n + 1 = 0 then W0 else fma (op 26 (2 * (n + 1))) (W (n + 1 - 1)) (T (N - 2 * (n + 1))) 0 0) fun ξ => wt ξ * (run ξ).W a) ∧ (TM (if n + 1 = 0 then Q0 else fma (op 27 (2 * (n + 1))) (Q (n + 1 - 1)) (both (n + 1)) 0 0) fun x => (run x).Q a) ∧ TM (if n + 1 = 0 then 0 else fma (op 28 (2 * (n + 1))) (K (n + 1 - 1)) (both (n + 1)) (back (n + 1)) 0) fun x => (run x).K a
    obtain ⟨a, rfl⟩ := Nat.exists_eq_add_of_le' (show 2 ≤ a by omega)
    --> H : a + 2 + p = 2 * (n + 1) + 1 ∧ 2 * (n + 1) < N
    --> ⊢ (TM … fun ξ => wt ξ * (run ξ).W (a + 2)) ∧ (TM … fun x => (run x).Q (a + 2)) ∧ TM … fun x => (run x).K (a + 2)
    obtain ⟨w, q, k⟩ := ih a (by omega)
    --> w : TM (W n) fun ξ => wt ξ * (run ξ).W a;  q : TM (Q n) fun x => (run x).Q a
    --> k : TM (K n) fun x => (run x).K a
    have t : TM (T (N - 2 * (n + 1))) _ := tm_t a
    --> t : TM (T (N - 2 * (n + 1))) fun x => (run x).t a
    have b : TM (both (n + 1)) fun ξ => (run ξ).t a * (run ξ).s (a + 2) := by
      rw [both_, back_, if_neg nofun, if_neg (by omega)]; /-> ⊢ TM (fma (op 25 (2 * (n + 1))) (T (N - 2 * (n + 1))) (divide (op 18 (2 * (n + 1) + 1)) (cosine (2 * (n + 1) + 2)) (T (N - (2 * (n + 1) + 1)))) 0 0) … -/ exact t.mul (tm_div (a + 2) (a + 3) (tm_t _))
    simp only [((run_ok _).step a (show a + 2 < wd.length ∧ (a + p) % 2 = 1 by omega)).2, ← mul_assoc (wt _)]
    --> ⊢ (TM … fun ξ => wt ξ * (run ξ).W a * (run ξ).t a) ∧ (TM … fun x => (run x).Q a * ((run x).t a * (run x).s (a + 2))) ∧ TM … fun x => (run x).K a * ((run x).t a * (run x).s (a + 2)) + (run x).s (a + 2)
    exact ⟨w.mul t, q.mul b, k.fma b (by rw [back_, if_neg (by omega)]; /-> ⊢ TM (divide (op 18 (2 * (n + 1) + 1)) (cosine (2 * (n + 1) + 2)) (T (N - (2 * (n + 1) + 1)))) fun x => (run x).s (a + 2) -/ exact tm_div (a + 2) (a + 3) (tm_t _))⟩

theorem tm_scaled (a) {n k u q h} (H : u = a + p ∧ u ≤ N + 1 ∧ u % 2 = 1 := by omega) : TM (scaled n k u q h) fun ξ => ((run ξ).v a - fv (rs_c q)) / wv h := by
  have t : TM (angle u) fun ξ => (run ξ).v a - rs_dir o cut u - ip (op 20 u) ξ := angle_ u ▸ .of (Le.cast (err u a).1 fun _ _ => by rw [θ, if_neg (by omega)]; /-> x✝¹ : ℝ;  x✝ : Inside x✝¹  ⊢ (run x✝¹).v a - rs_dir o cut u - ip (op 20 u) x✝¹ - poly (op 5 u) x✝¹ = (fun x => (run x).v a) x✝¹ - rs_dir o cut u - (poly (op 5 u) x✝¹ + ip (op 20 u) x✝¹) -/ ring)
  rw [scaled_]; /-> ⊢ TM (have i := const (find n k 4) (↑(2 ^ 60) / ↑h); have a := fma (find n k 5) unit (angle u) (const (find n k 2) (fv (rs_c q) - rs_dir o cut u)) 2; fma (find n k 7) i (exact 20 u) (fma (find n k 6) i a 0 0) 8) … -/ exact (TM.const.prim .exact (TM.const.mul (TM.one.lin t .const 2)) 8 ((prim_ip _).const_mul _)).cast

theorem ly_eq (h : p = 1) (ξ) : ly ξ = fv (rs_c (it_pin o)) + wv (pin_h (it_pin o)) * cnode order ln := by simp [ly, dy, h, rs_rule, cnode]; /-> ⊢ Real.cos ((2 * ↑ln + 1) / (2 * ↑order) * Real.pi) * (↑(pin_h (it_pin o)) / 2 ^ 60) + fv (rs_c (it_pin o)) = fv (rs_c (it_pin o)) + ↑(pin_h (it_pin o)) / 2 ^ 60 * Real.cos ((2 * ↑ln + 1) / (2 * ↑order) * Real.pi) -/ ring

theorem tm_mom {k} (h : k < ins) (n) : TM (B k (planes k) n) fun ξ => (sur k).mom wd (ly ξ) (colPin j ξ) n := by
  have g : Pre o _ := pre_nth (o_ ▸ irev_lt sysOK Live.pre.1) (ins_ ▸ h)
  --> g : Pre o (rs_nth o k)
  have l := g.len; have := lens; have ok := nodeOK g.lt'
  --> l : List.length (net.nd (rs_nth o k)).core = nd_len (rs_nth o k) ∧ List.length (cert.core (irev o)) = it_len (irev o) ∧ it_len o = it_len (irev o) ∧ nd_len (nd_rev (rs_nth o k)) = nd_len (rs_nth o k) ∧ nd_len (rs_nth o k) % 2 = 1 ∧ nd_len (rs_nth o k) ≤ it_len o ∧ it_closed o = 0 ∧ (it_len o + (1 - it_closed (irev o))) % 2 = 0
  --> this : List.length wd = it_len o ∧ N = it_len o + p ∧ p = 1 - it_closed o ∧ 0 < it_len o ∧ N % 2 = 0
  --> ok : (net.nd (rs_nth o k)).OK
  have c : p = 1 := by omega
  have C : TM (column k) fun ξ => (net.nd (rs_nth o k)).r.nm ((run ξ).v ((net.nd (rs_nth o k)).core.length + 1)) := by
    simp only [column_, Side.nm]; split
    swap; rw [(isPin' _).c, (isPin' _).R]; /-> h✝ : ¬find 1 k 7 = 0  ⊢ TM (scaled 1 k (nd_len (rs_nth o k) + 2) (rs_col (rs_nth o k)) (pin_R (rs_col (rs_nth o k)))) fun ξ => ((run ξ).v … - fv (rs_c (rs_col (rs_nth o k)))) / (↑(pin_R (rs_col (rs_nth o k))) / 2 ^ 60) -/ exact tm_scaled _
    --> h✝ : find 1 k 7 = 0
    --> ⊢ TM (rs_tm 0 ub_one) fun ξ => ((run ξ).v … - (net.nd (rs_nth o k)).r.c) / (net.nd (rs_nth o k)).r.R
    refine .of ((Le.of ((((Live.pre.half _ (by rwa [← rev_eq, ← o_])).ball' ((WBall.const (ly 0)).move ?_) (Live.pre.ok.r.ball .snd)).dist.div_const ok.r.R.le).comp
      (.prod .id .id)) ((div_self_le_one _).trans uv_one.ge)).cast (by simp [poly, part, HD_, rs_len, ly_eq c, via_eq, Run.v, Live.pre.pt]))
    --> ⊢ 0 + |ly 0 - (net.nd (rs_nth o k)).l.c| ≤ (net.nd (rs_nth o k)).l.R
    rw [ly_eq c, ← g.pin.c, ← g.pin.h, zero_add]; /-> ⊢ |(net.nd (rs_nth o k)).l.c + (net.nd (rs_nth o k)).l.h * cnode order ln - (net.nd (rs_nth o k)).l.c| ≤ (net.nd (rs_nth o k)).l.R -/ exact (ok.l.cos _).trans ok.l.lt.le
  have D : TM (delta k) fun ξ => (sc wd (ly ξ) (colPin j ξ) 0 (wd.length + 1)).t - (sc wd (ly ξ) (colPin j ξ) 0 ((sur k).len + 1)).t := by
    obtain ⟨a, e⟩ := Nat.exists_eq_add_one_of_ne_zero (n := (net.nd (rs_nth o k)).core.length) (by omega)
    --> a : ℕ;  e : List.length (net.nd (rs_nth o k)).core = a + 1
    have ⟨_, q, k⟩ := tm_run (nd_len (rs_nth o k) / 2) a
    --> h : k✝ < ins;  g : Pre o (rs_nth o k✝)
    --> l : List.length (net.nd (rs_nth o k✝)).core = nd_len (rs_nth o k✝) ∧ … ∧ it_len o = it_len (irev o) ∧ nd_len (nd_rev (rs_nth o k✝)) = nd_len (rs_nth o k✝) ∧ nd_len (rs_nth o k✝) % 2 = 1 ∧ nd_len (rs_nth o k✝) ≤ it_len o ∧ …
    --> ok : (net.nd (rs_nth o k✝)).OK
    --> C : TM (column k✝) fun ξ => (net.nd (rs_nth o k✝)).r.nm ((run ξ).v (List.length (net.nd (rs_nth o k✝)).core + 1))
    --> e : List.length (net.nd (rs_nth o k✝)).core = a + 1
    --> left✝ : TM (W (nd_len (rs_nth o k✝) / 2)) fun ξ => wt ξ * (run ξ).W a
    --> q : TM (Q (nd_len (rs_nth o k✝) / 2)) fun x => (run x).Q a
    --> k : TM (K (nd_len (rs_nth o k✝) / 2)) fun x => (run x).K a
    --> ⊢ TM (delta k✝) fun ξ => … - (sc wd (ly ξ) (colPin j ξ) 0 ((sur k✝).len + 1)).t
    rw [delta_, sur, Node.sur_len, e]
    --> ⊢ TM (have f := nd_len (rs_nth o k✝) / 2; divide (find 1 k✝ 9) (fma (find 1 k✝ 1) (Q f) (T (N - 2 * (f + 1))) 0 0) (fma (find 1 k✝ 8) (K f) (T (N - 2 * (f + 1))) unit 0)) fun ξ => … - (sc wd (ly ξ) (colPin j ξ) 0 (a + 1 + 1)).t
    exact ((q.mul (tm_t a)).div (k.fma (tm_t a) .one)).cast fun ξ _ => (run_ok ξ).delta a c rfl (by dsimp only; /-> ξ : ℝ;  x✝ : Inside ξ  ⊢ a < List.length wd ∧ a % 2 = 0 -/ omega)
  clear l this
  have Z m (hm : m < planes k) : TM (plane k m) fun ξ => zf (sur k) (ly ξ) (trk wd (ly ξ) (colPin j ξ) ((sur k).len + 1)) m := by
    have e ξ : (ly ξ - (sur k).row.c) / (sur k).row.h = cnode order ln := by simp [ly_eq c, sur, ← g.pin.c, ← g.pin.h, ok.l.h.ne']
    rw [planes_] at hm; rw [plane_]; unlet; simp only [zf, e, ← sum_mul]
    --> hm : m < z_M (z_rep (rs_nth o k));  J : ℕ;  J_ : J = z_J (z_node (z_rep (rs_nth o k)) + m)
    --> ⊢ TM (rs_job.H fma zeta o order into column k m J J) fun ξ => ∑ x ∈ range ord, (∑ i ∈ range ord, (sur k).Z i x m * cheb (↑i) (cnode order ln)) * ((trk wd (ly ξ) (colPin j ξ) ((sur k).len + 1) - (sur k).col.c) / (sur k).col.R) ^ x
    refine .cast ?_ fun _ _ => sum_cut (J_ ▸ z_J_le Known.z (z_rep_lt g.lt') hm) fun _ h => by simp [sur, ite_apply, z_out, ← J_, h]
    --> ⊢ TM … fun x => ∑ i ∈ range J, (∑ i_1 ∈ range ord, (sur k).Z i_1 i m * cheb (↑i_1) (cnode order ln)) * ((trk wd (ly x) (colPin j x) ((sur k).len + 1) - (sur k).col.c) / (sur k).col.R) ^ i
    suffices ∀ t s, s + t = J → TM (rs_job.H fma zeta o order into column k m J t) fun ξ => ∑ n ∈ range t, (∑ i ∈ range ord,
      (sur k).Z i (s + n) m * cheb i (cnode order ln)) * (net.nd (rs_nth o k)).r.nm ((run ξ).v ((sur k).len + 1)) ^ n by simpa using! this J 0
    intro t s e
    --> t s : ℕ;  e : s + t = J
    induction t generalizing s with rw [rs_job.H]
    --> e : s + 0 = J
    --> ⊢ TM (if 0 = 0 then 0 else fma (into k 10 m (J - 0)) (rs_job.H fma zeta o order into column k m J (0 - 1)) (column k) (zeta (into k 9 m (J - 0)) (rs_nth o k) (J - 0) m order) 0) fun ξ => ∑ n ∈ range 0, …
    | zero => exact .zero
    | succ t ih =>
      --> ih : ∀ (s : ℕ), s + t = J → TM (rs_job.H fma zeta o order into column k m J t) fun ξ => ∑ n ∈ range t, (∑ i ∈ range ord, (sur k).Z i (s + n) m * cheb (↑i) (cnode order ln)) * (net.nd (rs_nth o k)).r.nm ((run ξ).v ((sur k).len + 1)) ^ n
      --> e : s + (t + 1) = J
      --> ⊢ TM (if t + 1 = 0 then 0 else fma (into k 10 m (J - (t + 1))) (rs_job.H fma zeta o order into column k m J (t + 1 - 1)) (column k) (zeta (into k 9 m (J - (t + 1))) (rs_nth o k) (J - (t + 1)) m order) 0) fun ξ => ∑ n ∈ range (t + 1), …
      refine ((ih (s + 1) (by omega)).fma C (.zeta Known.z g.lt' hm (by omega) (by simpa [panels_, c] using Line.lt) (by rw [order_]; omega))).cast ?_
      --> ⊢ ∀ (ξ : ℝ), Inside ξ → … = (∑ n ∈ range t, (∑ i ∈ range ord, (sur k).Z i (s + 1 + n) m * cheb (↑i) (cnode order ln)) * (net.nd (rs_nth o k)).r.nm ((run ξ).v ((sur k).len + 1)) ^ n) * (net.nd (rs_nth o k)).r.nm ((run ξ).v (List.length (net.nd (rs_nth o k)).core + 1)) + ∑ i ∈ range ord, (if i < order then z_coef (rs_nth o k) i else 0) (J - (t + 1)) m * cheb (↑i) (cnode order ln)
      simp [sum_range_succ', ← e, sur, pow_succ, sum_mul (range t), mul_assoc, add_assoc, add_comm 1]
  simp only [mom_eq Live.pre.wd]
  --> ⊢ TM (B k (planes k) n) fun ξ => ∑ k_1 ∈ range ord, zf (sur k) (ly ξ) (trk wd (ly ξ) (colPin j ξ) ((sur k).len + 1)) k_1 * bin k_1 n ((sc wd (ly ξ) (colPin j ξ) 0 (List.length wd + 1)).t - (sc wd (ly ξ) (colPin j ξ) 0 ((sur k).len + 1)).t)
  suffices ∀ {z : ℕ → ℝ → ℝ} {Δ}, (∀ m < planes k, TM (plane k m) (z m)) → TM (delta k) Δ → ∀ t s, s + t = planes k →
    TM (B k t n) fun ξ => ∑ i ∈ range t, z (s + i) ξ * bin i n (Δ ξ) from
    (this Z D _ 0 (zero_add _)).cast fun _ _ => by simpa using sum_cut (planes_ k ▸ z_M_le Known.z (z_rep_lt g.lt')) fun _ h => by rw [zf_zero h, zero_mul]
  --> ⊢ ∀ {z : ℕ → ℝ → ℝ} {Δ : ℝ → ℝ}, (∀ m < planes k, TM (plane k m) (z m)) → TM (delta k) Δ → ∀ (t s : ℕ), s + t = planes k → TM (B k t n) fun ξ => ∑ i ∈ range t, z (s + i) ξ * bin i n (Δ ξ)
  intro z Δ Z D t s e
  --> z : ℕ → ℝ → ℝ;  Δ : ℝ → ℝ;  Z : ∀ m < planes k, TM (plane k m) (z m);  D : TM (delta k) Δ;  t s : ℕ
  --> e : s + t = planes k
  induction t generalizing s n with rw [B_]
  --> e : s + 0 = planes k
  --> ⊢ TM (if 0 ≤ n ∨ planes k < 0 then 0 else fma (into k 11 (planes k - 0) n) (B k (0 - 1) n) (delta k) (if n = 0 then plane k (planes k - 0) else B k (0 - 1) (n - 1)) 0) fun ξ => ∑ i ∈ range 0, z (s + i) ξ * bin i n (Δ ξ)
  | zero => simp [TM.zero]
  | succ t ih =>
    --> ih : ∀ (n s : ℕ), s + t = planes k → TM (B k t n) fun ξ => ∑ i ∈ range t, z (s + i) ξ * bin i n (Δ ξ)
    --> e : s + (t + 1) = planes k
    --> ⊢ TM (if t + 1 ≤ n ∨ planes k < t + 1 then 0 else fma (into k 11 (planes k - (t + 1)) n) (B k (t + 1 - 1) n) (delta k) (if n = 0 then plane k (planes k - (t + 1)) else B k (t + 1 - 1) (n - 1)) 0) fun ξ => ∑ i ∈ range (t + 1), z (s + i) ξ * bin i n (Δ ξ)
    replace ih n := ih n (s + 1) (by omega)
    --> ih : ∀ (n : ℕ), TM (B k t n) fun ξ => ∑ i ∈ range t, z (s + 1 + i) ξ * bin i n (Δ ξ)
    split
    --> h✝ : t + 1 ≤ n ∨ planes k < t + 1  ⊢ TM 0 fun ξ => ∑ i ∈ range (t + 1), z (s + i) ξ * bin i n (Δ ξ)
    · exact TM.zero.cast fun _ _ => sum_eq_zero fun _ h => by rw [bin_of_lt ((mem_range.1 h).trans_le (by omega)), mul_zero]
    --> h✝ : ¬(t + 1 ≤ n ∨ planes k < t + 1)
    --> ⊢ TM (fma (into k 11 (planes k - (t + 1)) n) (B k (t + 1 - 1) n) (delta k) … 0) …
    obtain _ | n := n
    --> h✝ : ¬(t + 1 ≤ 0 ∨ planes k < t + 1)
    --> ⊢ TM (fma (into k 11 (planes k - (t + 1)) 0) (B k (t + 1 - 1) 0) (delta k) (if 0 = 0 then plane k (planes k - (t + 1)) else B k (t + 1 - 1) (0 - 1)) 0) fun ξ => ∑ i ∈ range (t + 1), z (s + i) ξ * bin i 0 (Δ ξ)
    · exact ((ih 0).fma D (Z _ (by omega))).cast (by simp [sum_range_succ', ← e, bin, pow_succ, sum_mul, mul_assoc, add_assoc, add_comm 1])
    --> h✝ : ¬(t + 1 ≤ n + 1 ∨ planes k < t + 1)
    --> ⊢ TM (fma (into k 11 (planes k - (t + 1)) (n + 1)) (B k (t + 1 - 1) (n + 1)) (delta k) (if n + 1 = 0 then plane k (planes k - (t + 1)) else B k (t + 1 - 1) (n + 1 - 1)) 0) fun ξ => ∑ i ∈ range (t + 1), z (s + i) ξ * bin i (n + 1) (Δ ξ)
    exact ((ih _).fma D (ih n)).cast (by simp [sum_range_succ', bin_succ, bin_of_lt, mul_add, sum_add_distrib, sum_mul, mul_assoc, add_assoc, add_comm 1])

theorem xf_zero {a m l ξ} (h : It.L < l) : xf a m l ξ = 0 := by
  refine xm_zero (fun l h => ?_) h
  --> h✝ : L < l✝;  h : l ≥ L  ⊢ inp ξ l = 0
  rw [L_, depth_] at h; rw [inp]; split
  --> h : l ≥ max (rs_job.depthT planes ins) 1;  h✝ : p = 0  ⊢ (fun x => 0 ^ x) l = 0
  · exact zero_pow (by omega)
  --> h : l ≥ max (rs_job.depthT planes ins) 1;  h✝ : ¬p = 0
  --> ⊢ (fun n => ∑ k ∈ range ins, (sur k).mom wd (ly ξ) (colPin j ξ) n) l = 0
  simp only [mom_eq Live.pre.wd]
  --> ⊢ ∑ x ∈ range ins, ∑ k ∈ range ord, zf (sur x) (ly ξ) (trk wd (ly ξ) (colPin j ξ) ((sur x).len + 1)) k * bin k l ((sc wd (ly ξ) (colPin j ξ) 0 (List.length wd + 1)).t - (sc wd (ly ξ) (colPin j ξ) 0 ((sur x).len + 1)).t) = 0
  refine sum_eq_zero fun k e => sum_eq_zero fun m _ => ?_
  --> k : ℕ;  e : k ∈ range ins;  x✝ : m ∈ range ord
  --> ⊢ zf (sur k) (ly ξ) (trk wd (ly ξ) (colPin j ξ) ((sur k).len + 1)) m * bin m l (… - (sc wd (ly ξ) (colPin j ξ) 0 ((sur k).len + 1)).t) = 0
  have := le_fold (rs_job.depthT.eq_def planes) (mem_range.1 e)
  --> this : planes k ≤ rs_job.depthT planes ins
  exact mul_eq_zero.2 ((em' _).imp zf_zero fun _ => bin_of_lt (by omega))

theorem tm_x (n a) (H : a + p = 2 * n + 1 ∧ 2 * n < N) : TM (kappa n) (kf a) ∧ ∀ m l, TM (X n m l) (xf a m l) := by
  have ⟨w, q, k⟩ := tm_run n a
  --> w : TM (W n) fun ξ => wt ξ * (run ξ).W a;  q : TM (Q n) fun x => (run x).Q a
  --> k : TM (K n) fun x => (run x).K a
  have κ : TM (kappa n) (kf a) := by unfold kf; rw [kappa_]; split; /-> h✝ : p = 0  ⊢ TM (fma (find 2 n 1) unit (Q n) (K n) 0) fun ξ => (run ξ).Q a + (run ξ).K a -/ exacts [(TM.one.fma q k).cast, k]
  have P l : TM (power n l) fun ξ => wt ξ * (run ξ).W a * (run ξ).Q a ^ l := by
    induction l <;> rw [power_] <;> split
    --> h✝ : wanted n = 0  ⊢ TM (rs_tm 0 rs_bad) fun ξ => wt ξ * (run ξ).W a * (run ξ).Q a ^ 0
    exacts [.bad, w.cast, .bad, (TM.mul ‹_› q).cast]
  have F k l (h : k ≤ ins) : TM (F k l) fun ξ => ∑ k ∈ range k, (sur k).mom wd (ly ξ) (colPin j ξ) l := by
    induction k with rw [F_]
    --> k : TM (K n) fun x => (run x).K a;  h : 0 ≤ ins
    --> ⊢ TM (if 0 = 0 then 0 else fma (into (0 - 1) 12 0 l) unit (B (0 - 1) (planes (0 - 1)) l) (F (0 - 1) l) 0) fun ξ => ∑ k ∈ range 0, …
    | zero => exact .zero
    --> ih : k ≤ ins → TM (F k l) fun ξ => ∑ k ∈ range k, (sur k).mom wd (ly ξ) (colPin j ξ) l
    --> h : k + 1 ≤ ins
    --> ⊢ TM (if k + 1 = 0 then 0 else fma (into (k + 1 - 1) 12 0 l) unit (B (k + 1 - 1) (planes (k + 1 - 1)) l) (F (k + 1 - 1) l) 0) fun ξ => ∑ k ∈ range (k + 1), …
    | succ k ih => exact (TM.one.fma (tm_mom h l) (ih (by omega))).cast (by simp [sum_range_succ_comm])
  refine ⟨κ, fun m l => ?_⟩
  --> m l : ℕ
  induction m generalizing l with (rw [X_]; split; exact .bad; split; exact TM.zero.cast fun _ _ => xf_zero ‹_›; unfold xf)
  --> h✝¹ : ¬(wanted n = 0 ∨ wanted n + 1 < 0);  h✝ : ¬L < l
  --> ⊢ TM (if 0 = 0 then if l = 0 then 0 else if p = 0 then power n l else fma (find 2 n (128 + l)) (power n l) (It.F ins (l - 1)) 0 0 else fma (find 2 n (128 * (0 + 1) + l)) (X n (0 - 1) l) (if l = 0 then kappa n else K n) (X n (0 - 1) (l + 1)) 0) fun ξ => xm (kf a ξ) ((run ξ).K a) (wt ξ * (run ξ).W a) ((run ξ).Q a) (inp ξ) 0 l
  | zero => simp only [xm, inp, if_true]; split_ifs; exacts [.zero, (P l).cast (by
      --> h✝¹ : ¬l = 0;  h✝ : p = 0
      --> ⊢ ∀ (ξ : ℝ), Inside ξ → wt ξ * (run ξ).W a * (run ξ).Q a ^ l * (fun x => 0 ^ x) (l - 1) = wt ξ * (run ξ).W a * (run ξ).Q a ^ l
      have : ins = 0 := by_contra fun h => by have := (pre_nth (j := o) (o_ ▸ irev_lt sysOK Live.pre.1) (ins_ ▸ Nat.pos_of_ne_zero h)).len; have := p_; /-> h : ¬ins = 0;  this✝ : List.length (net.nd (rs_nth o 0)).core = nd_len (rs_nth o 0) ∧ List.length (cert.core (irev o)) = it_len (irev o) ∧ it_len o = it_len (irev o) ∧ nd_len (nd_rev (rs_nth o 0)) = nd_len (rs_nth o 0) ∧ nd_len (rs_nth o 0) % 2 = 1 ∧ nd_len (rs_nth o 0) ≤ it_len o ∧ it_closed o = 0 ∧ (it_len o + (1 - it_closed (irev o))) % 2 = 0;  this : p = 1 - it_closed o  ⊢ False -/ omega
      simp [L_, depth_, this, rs_job.depthT] at *; simp [‹l ≤ 1›]), (P l).mul (F _ _ le_rfl)]
  --> ih : ∀ (l : ℕ), TM (X n m l) (xf a m l);  h✝¹ : ¬(wanted n = 0 ∨ wanted n + 1 < m + 1);  h✝ : ¬L < l
  --> ⊢ TM (if m + 1 = 0 then if l = 0 then 0 else if p = 0 then power n l else fma (find 2 n (128 + l)) (power n l) (It.F ins (l - 1)) 0 0 else fma (find 2 n (128 * (m + 1 + 1) + l)) (X n (m + 1 - 1) l) (if l = 0 then kappa n else K n) (X n (m + 1 - 1) (l + 1)) 0) fun ξ => xm (kf a ξ) ((run ξ).K a) (wt ξ * (run ξ).W a) ((run ξ).Q a) (inp ξ) (m + 1) l
  | succ m ih => exact (ih l).fma (by split; exacts [κ, k]) (ih _)
end L.Resid.It
end
end

section -- L.Resid.Item
/-! # What a heavy item contributes to a node. -/

set_option autoImplicit false
set_option maxHeartbeats 200000

noncomputable section
namespace L.Resid
open Numerics Fx Wiener Chain Encl Finset

def Tail (k : ℕ) (x : ℕ → ℝ → ℝ) (a : ℕ) : Prop := a < rs_bad → (∀ m, WLe (x m) (wn (x m))) ∧ ∀ n, ∑ m ∈ range n, uv k ^ m * wn (x m) ≤ uv a

theorem Tail.step {x y κ k a b c} (hy : Tail k y b) (h0 : Le ((x : ℕ → ℝ → ℝ) 0) a) (hκ : Le κ c) (e : ∀ m ξ, x (m + 1) ξ = x m ξ * κ ξ + y m ξ) :
    Tail k x (rs_mul (rs_fma k b a) (rs_geo (rs_mul k c))) := by
  rw [rs_fma]; intro h
  --> h : rs_mul (ub_add (rs_mul k b) a) (rs_geo (rs_mul k c)) < rs_bad
  --> ⊢ (∀ (m : ℕ), WLe (x m) (wn (x m))) ∧ ∀ (n : ℕ), ∑ m ∈ range n, uv k ^ m * wn (x m) ≤ uv (rs_mul (ub_add (rs_mul k b) a) (rs_geo (rs_mul k c)))
  obtain ⟨a1, a2, a3⟩ := mul_lt h
  --> a1 : ub_add (rs_mul k b) a < rs_bad;  a2 : rs_geo (rs_mul k c) < rs_bad
  --> a3 : uv (ub_add (rs_mul k b) a) * uv (rs_geo (rs_mul k c)) ≤ uv (rs_mul (ub_add (rs_mul k b) a) (rs_geo (rs_mul k c)))
  obtain ⟨b1, b2, b3⟩ := geo_lt a2
  --> b1 : rs_mul k c < rs_bad;  b2 : uv (rs_mul k c) < 1
  --> b3 : (1 - uv (rs_mul k c))⁻¹ ≤ uv (rs_geo (rs_mul k c))
  obtain ⟨-, c2, c3⟩ := mul_lt b1
  --> c2 : c < rs_bad;  c3 : uv k * uv c ≤ uv (rs_mul k c)
  obtain ⟨-, d2, d3⟩ := mul_lt (add_lt a1).1
  --> d2 : b < rs_bad;  d3 : uv k * uv b ≤ uv (rs_mul k b)
  have s m (h : WLe (x m) (wn (x m))) := ((h.mul (hκ c2)).add ((hy d2).1 m)).congr fun ξ _ => e m ξ
  --> s : ∀ (m : ℕ), WLe (x m) (wn (x m)) → WLe (x (m + 1)) (wn (x m) * uv c + wn (y m))
  replace h0 := h0 (add_lt a1).2
  --> h0 : WLe (x 0) (uv a)
  have w m : WLe (x m) (wn (x m)) := m.rec (wle_wn h0) fun m h => wle_wn (s m h)
  refine ⟨w, Nat.rec (by simp) fun n h => ?_⟩
  --> n : ℕ
  --> h : ∑ m ∈ range n, uv k ^ m * wn (x m) ≤ uv (rs_mul (ub_add (rs_mul k b) a) (rs_geo (rs_mul k c)))
  --> ⊢ ∑ m ∈ range n.succ, uv k ^ m * wn (x m) ≤ uv (rs_mul (ub_add (rs_mul k b) a) (rs_geo (rs_mul k c)))
  have := sub_pos.2 b2
  --> this : 0 < 1 - uv (rs_mul k c)
  replace h := mul_le_mul_of_nonneg_right h (mul_pos (uv_pos k) (uv_pos c)).le
  --> h : (∑ m ∈ range n, uv k ^ m * wn (x m)) * (uv k * uv c) ≤ … * (uv k * uv c)
  grw [← b3, mul_inv_le_iff₀ this, ← uv_add, ← d3, ← (hy d2).2 n, mul_one_sub, le_sub_iff_add_le] at a3
  --> a3 : uv k * ∑ m ∈ range n, uv k ^ m * wn (y m) + uv a + … * uv (rs_mul k c) ≤ uv (rs_mul (ub_add (rs_mul k b) a) (rs_geo (rs_mul k c)))
  grw [← a3, ← c3, ← h, sum_range_succ', wn_le (s _ (w _)), wn_le h0, add_right_comm, mul_sum, sum_mul, ← sum_add_distrib]
  --> ⊢ ∑ k_1 ∈ range n, uv k ^ (k_1 + 1) * (wn (x k_1) * uv c + wn (y k_1)) + uv k ^ 0 * uv a ≤ ∑ x_1 ∈ range n, (uv k * (uv k ^ x_1 * wn (y x_1)) + uv k ^ x_1 * wn (x x_1) * (uv k * uv c)) + uv a
  exact le_of_eq (by congr! 2 <;> ring)

variable [Job]

abbrev cell (D m i : ℕ) := CELL (rs_cell D m i)

def cf (D l m i j : ℕ) : ℝ := if m < rs_planes D ∧ i < rs_rows D ∧ j < cell D (m + 1) (i + 1) then
  sv (cell D (m + 1) 0) * sv (cell D 0 (i + 1)) * cv (cell D (m + 1) 0) (cell D 0 (i + 1)) (j + 1) l * (rs_qt ^ rs_sig D) ^ j else 0

def Coarse (v D m : ℕ) : Prop := ∀ i < rs_rows D, rs_scale (cell D (m + 1) 0) + rs_scale (cell D 0 (i + 1)) + 50 ≤ grain v m i

structure Heavy (j v D a : ℕ) : Prop where
  near : Near (dst v) (cert.coef j • net.part j (nd_rev v)) (∑ l ∈ range (rs_lanes D), cf D l) (uv a)
  coarse : ∀ m < rs_planes D, Coarse v D m

variable [Known]

namespace It
variable [Item]

def lineEquiv : Fin (panels * order) ≃ Line := ⟨fun l => @Line.mk _ _ ⟨l⟩ l.2, fun _ => ⟨ln, Line.lt⟩, fun _ => rfl, fun _ => rfl⟩

instance lineFin : Fintype Line := .ofEquiv _ lineEquiv

theorem sum_lanes {α : Type} [AddCommMonoid α] (f : ℕ → α) : ∑ l ∈ range (panels * order), f l = ∑ _ : Line, f ln := (sum_range f).trans (lineEquiv.sum_comp fun _ => f ln)

variable [Chn] [Port] [Live]

abbrev pos := (dst target).off wd

def ray [Line] : Ten := curve (fun ξ => (dst target).row wd (ly ξ) ξ) fun m ξ => (dst target).l.k ^ m * xf pos (m + 1) 0 ξ

theorem pos_eq : pos + p = 2 * f + 1 ∧ 2 * f < N := by
  have := Live.pre.len; have h := lens
  --> this : List.length (net.nd target).core = nd_len target ∧ List.length (cert.core (irev j)) = it_len (irev j) ∧ it_len j = it_len (irev j) ∧ nd_len (nd_rev target) = nd_len target ∧ nd_len target % 2 = 1 ∧ nd_len target ≤ it_len j ∧ it_closed j = 0 ∧ (it_len j + (1 - it_closed (irev j))) % 2 = 0
  --> h : List.length wd = it_len o ∧ N = it_len o + p ∧ p = 1 - it_closed o ∧ 0 < it_len o ∧ N % 2 = 0
  rw [pos, ← via_eq, Live.pre.off, f_]; rw [o_, rev_eq] at h; /-> h : List.length wd = it_len (irev j) ∧ N = it_len (irev j) + p ∧ p = 1 - it_closed (irev j) ∧ 0 < it_len (irev j) ∧ N % 2 = 0  ⊢ it_len (irev j) - nd_len target + p = 2 * ((N - nd_len target) / 2) + 1 ∧ 2 * ((N - nd_len target) / 2) < N -/ omega

theorem later_spec [Line] (t l) (e : l + t = It.L + 1) : Tail kk (fun m => xf pos (M + m + 1) l) (later t) := by
  induction t generalizing l with
  | zero =>
    --> e : l + 0 = L + 1  ⊢ Tail kk (fun m => xf pos (M + m + 1) l) (later 0)
    have z m : WLe (xf pos m l) 0 := WLe.zero.congr fun _ _ => xf_zero (by omega)
    exact fun _ => ⟨fun _ => wle_wn (z _), by simp [(wn_nonneg _).antisymm' (z _).tsum_coef_le]⟩
  | succ t ih =>
    --> ih : ∀ (l : ℕ), l + t = L + 1 → Tail kk (fun m => xf pos (M + m + 1) l) (later t)
    --> e : l + (t + 1) = L + 1  ⊢ Tail kk (fun m => xf pos (M + m + 1) l) (later (t + 1))
    rw [later_, if_neg nofun, ← X.raw, ← e, Nat.add_sub_cancel, Nat.add_sub_cancel, fold_]
    --> ⊢ Tail kk (fun m => xf pos (M + m + 1) l) (rs_mul (rs_fma kk (later t) (norm (X f (M + 1) l))) (rs_geo (rs_mul kk (max (sharp (kappa f)) (sharp (K f))))))
    have ⟨κ, x⟩ := tm_x _ _ pos_eq
    --> κ : TM (kappa f) (kf pos);  x : ∀ (m l : ℕ), TM (X f m l) (xf pos m l)
    refine (ih (l + 1) (by omega)).step (κ := fun ξ => if l = 0 then kf pos ξ else (run ξ).K pos) (x _ _).norm ?_ fun _ _ => rfl
    --> ⊢ Le (fun ξ => if l = 0 then kf pos ξ else (run ξ).K pos) (max (sharp (kappa f)) (sharp (K f)))
    split_ifs; /-> h✝ : l = 0  ⊢ Le (fun ξ => kf pos ξ) (max (sharp (kappa f)) (sharp (K f))) -/ exacts [κ.sharp.mono (le_max_left ..), (tm_run _ _ pos_eq).2.2.sharp.mono (le_max_right ..)]

theorem moment_lt {m} (h : early < rs_bad) (k : m < M) : norm (X f (m + 1) 0) < rs_bad ∧ Coarse target box m := by
  have := lt_of_sum (uv_fold (rs_job.earlyT.eq_def moment) M) (early_ ▸ h) (mem_range.2 k)
  --> this : moment m < rs_bad
  simp only [moment_, rs_fma] at this
  have ⟨a, b⟩ := add_lt (mul_lt this).2.1
  --> a : rs_mul (norm (X f (m + 1) 0)) far < rs_bad
  --> b : rs_job.droppedT (fun i => if CELL (rs_cell box (m + 1) 0) = HD (rs_op (X f (m + 1) 0)) ∧ CELL (rs_cell box 0 (i + 1)) = HD (rs_op (C i)) ∧ rs_scale (CELL (rs_cell box (m + 1) 0)) + rs_scale (CELL (rs_cell box 0 (i + 1))) + 50 ≤ grain target m i then rs_mul (rs_weight rate i) (ub_add (carry (X f (m + 1) 0) (C i)) (high (X f (m + 1) 0) (C i) (CELL (rs_cell box (m + 1) (i + 1))))) else rs_bad) I < rs_bad
  exact ⟨(mul_lt a).1, fun i k => by_contra fun c => (lt_of_sum (uv_fold (rs_job.droppedT.eq_def _) I) b (mem_range.2 (I_ ▸ k))).ne (if_neg (c ·.2.2))⟩

theorem ray_spec [Line] (e : rs_sig box = sig) : letI a := rs_fma (rs_mul (ub_pow kk M) (later (It.L + 1))) geo early
    a < rs_bad → Near (dst target) ray (cf box ln) (uv a) := by
  intro h
  --> h : rs_fma (rs_mul (ub_pow kk M) (later (L + 1))) geo early < rs_bad
  have ok := Live.pre.ok.l; have P : IsPin (dst target).l q := q_ ▸ isPin _; have E := rate_ ▸ P.ellipse ok
  --> ok : (dst target).l.OK;  E : Ellipse ((dst target).l.R / (dst target).l.h) rate
  have k : (dst target).l.k = uv kk := by rw [kk_]; /-> ⊢ (dst target).l.k = uv (rs_k (nd_rev target)) -/ rfl
  have x := (tm_x _ _ pos_eq).2
  --> x : ∀ (m l : ℕ), TM (X f m l) (xf pos m l)
  let u ξ := ((run ξ).v pos - (dst target).l.c) / (dst target).l.h
  have hU : TM U u := by have := pos_eq; simp only [u, U_, P.c, P.h]; /-> this : pos + p = 2 * f + 1 ∧ 2 * f < N  ⊢ TM (scaled 3 index (2 * f + 1) q (pin_h q)) fun ξ => ((run ξ).v pos - fv (rs_c q)) / (↑(pin_h q) / 2 ^ 60) -/ exact tm_scaled _
  have hC i : TM (C i) (cheb i <| u ·) := by
    induction i using Nat.twoStepInduction with rw [C_]
    --> a : TM (C i) fun x => cheb (↑i) (u x);  b : TM (C (i + 1)) fun x => cheb (↑(i + 1)) (u x)
    --> ⊢ TM (if i + 2 = 0 then ones else if i + 2 = 1 then U else fma (find 3 index (i + 2 + 6)) U (C (i + 2 - 1)) (C (i + 2 - 2)) 6) fun x => cheb (↑(i + 2)) (u x)
    | more i a b => exact (hU.lin b a 6).cast fun ξ _ => by have := cheb_mul 1 (i + 1) (u ξ); norm_num [add_assoc] at this ⊢; /-> ξ : ℝ;  x✝ : Inside ξ;  this : u ξ * cheb (↑i + 1) (u ξ) = (cheb (↑i + 2) (u ξ) + cheb (↑i) (u ξ)) / 2  ⊢ cheb (↑i + 2) (u ξ) = 2 * (u ξ * cheb (↑i + 1) (u ξ)) + -cheb (↑i) (u ξ) -/ linarith only [this]
    | _ => simp [hU, ones_, TM.const]
  have R : Up ((dst target).l.h / (dst target).l.R) ratio := .const (by
    --> ⊢ (dst target).l.h / (dst target).l.R ≤ uv ratio
    grw [ratio_, ← uv_mul, ← uv_nat, ← uv_inv, P.h, P.R, div_div_div_cancel_right₀ (by positivity), mul_one_div]) (div_pos ok.h ok.R).le
  have θ := (Le.self (sharp U)).mul R; have G := θ.geo.mono geo_.ge
  --> θ : Le (fun z => uv (sharp U) * ((dst target).l.h / (dst target).l.R)) (rs_mul (sharp U) ratio)
  --> G : Le (fun z => (1 - uv (sharp U) * ((dst target).l.h / (dst target).l.R))⁻¹) geo
  have K m : Up ((dst target).l.k ^ m) (ub_pow kk m) := k ▸ .const (uv_pow ..)
  obtain ⟨a1, a2⟩ := add_lt (rs_fma.eq_1 .. ▸ h)
  --> a1 : rs_mul (rs_mul (ub_pow kk M) (later (L + 1))) geo < rs_bad;  a2 : early < rs_bad
  obtain ⟨b1, b2, -⟩ := mul_lt a1
  --> b1 : rs_mul (ub_pow kk M) (later (L + 1)) < rs_bad;  b2 : geo < rs_bad
  obtain ⟨c1, c2, -⟩ := geo_lt (geo_ ▸ b2)
  --> c1 : rs_mul (sharp U) ratio < rs_bad;  c2 : uv (rs_mul (sharp U) ratio) < 1
  obtain ⟨d1, d2⟩ := later_spec _ 0 (zero_add _) (mul_lt b1).2.1
  --> d1 : ∀ (m : ℕ), WLe ((fun m => xf pos (M + m + 1) 0) m) (wn ((fun m => xf pos (M + m + 1) 0) m))
  --> d2 : ∀ (n : ℕ), ∑ m ∈ range n, uv kk ^ m * wn ((fun m => xf pos (M + m + 1) 0) m) ≤ uv (later (L + 1))
  convert (Near.curve (x := fun m => xf pos (m + 1) 0) ok (hU.sharp (mul_lt c1).1) ((θ.le c1).trans_lt c2) (fun m => ?_) (k ▸ d2) (box / 2 ^ 48) (fun m i => cell box (m + 1) (i + 1))
    fun m i j => sv (cell box (m + 1) 0) * sv (cell box 0 (i + 1)) * cv (cell box (m + 1) 0) (cell box 0 (i + 1)) (j + 1) ln * σ ^ j).mono
    ((((K M).mul (.self _)).fma G ((Le.sum (uv_fold (rs_job.earlyT.eq_def moment) M) fun m _ => ?_).mono early_.ge)).le h) using 1
  --> ⊢ ray = curve (fun x => (dst target).l.h / (dst target).l.R * u x) fun m t => (dst target).l.k ^ m * xf pos (m + 1) 0 t
  · have := ok.h; rw [ray]; congr! 2; simp only [Node.row, Live.pre.pt, Side.nm, u]; /-> this : 0 < (dst target).l.h;  x✝ : ℝ  ⊢ (trk wd (ly x✝) (colPin j x✝) ((dst target).off wd) - (dst target).l.c) / (dst target).l.R = (dst target).l.h / (dst target).l.R * (((run x✝).v pos - (dst target).l.c) / (dst target).l.h) -/ field
  --> ⊢ cf box ln = fun m i j => if m < M ∧ i < box / 2 ^ 48 + 1 ∧ j < cell box (m + 1) (i + 1) then sv (cell box (m + 1) 0) * sv (cell box 0 (i + 1)) * cv (cell box (m + 1) 0) (cell box 0 (i + 1)) (j + 1) ln * σ ^ j else 0
  · rw [M_, σ, ← e]; /-> ⊢ cf box ln = fun m i j => if m < rs_planes box ∧ … then … * (rs_qt ^ rs_sig box) ^ j else 0 -/ rfl
  --> m : ℕ  ⊢ WLe (xf pos (m + 1) 0) (wn (xf pos (m + 1) 0))
  · obtain c | c := lt_or_ge m M
    --> c : m < M
    exacts [wle_wn ((x _ _).norm (moment_lt a2 c).1), by simpa [c] using d1 (m - M)]
  --> m : ℕ;  x✝ : m < M  ⊢ (long)
  simp only [moment_, far_, I_, rs_rows, Nat.add_sub_cancel]
  refine (K m).mul ((x _ _).norm.wn.fma ((((E.up _).fma (hC _).norm.wn ((E.up _).mul (hC _).norm.wn)).mul R).mul G)
    (.sum (uv_fold (rs_job.droppedT.eq_def _) _) fun i _ => .guard fun c => (E.up i).mul (Le.wn ?_)))
  --> i : ℕ;  x✝ : i < box / 2 ^ 48 + 1
  --> c : CELL (rs_cell box (m + 1) 0) = HD (rs_op (X f (m + 1) 0)) ∧ CELL (rs_cell box 0 (i + 1)) = HD (rs_op (C i)) ∧ rs_scale (CELL (rs_cell box (m + 1) 0)) + rs_scale (CELL (rs_cell box 0 (i + 1))) + 50 ≤ grain target m i
  --> ⊢ Le (fun t => xf pos (m + 1) 0 t * cheb (↑i) (u t) - ∑ j ∈ range (cell box (m + 1) (i + 1)), sv (cell box (m + 1) 0) * sv (cell box 0 (i + 1)) * cv (cell box (m + 1) 0) (cell box 0 (i + 1)) (j + 1) ln * σ ^ j * t ^ j) (ub_add (carry (X f (m + 1) 0) (C i)) (high (X f (m + 1) 0) (C i) (CELL (rs_cell box (m + 1) (i + 1)))))
  exact (((x _ _).carry (hC i)).add (.of (high_spec _ _ _).wle le_rfl)).cast fun _ _ => by simp only [sub_add_sub_cancel, cell, c, mul_pow, mul_assoc]

theorem quad_spec (e : rs_nth j index = target) (h : quad < rs_bad) :
    Small (dst target) (cert.coef j • net.part j (nd_rev target) - ∑ _ : Line, ray) (uv quad) := by
  rw [quad_] at h ⊢
  --> h : rs_mul (rs_coef j) (if p = 0 then gauss index else rs_mul (rs_light j target) «alias») < rs_bad
  --> ⊢ Chain.Small (dst target) … (uv (rs_mul (rs_coef j) (if p = 0 then gauss index else rs_mul (rs_light j target) «alias»)))
  obtain ⟨-, a2, a3⟩ := mul_lt h
  --> a2 : (if p = 0 then gauss index else rs_mul (rs_light j target) «alias») < rs_bad
  --> a3 : uv (rs_coef j) * uv (if p = 0 then gauss index else rs_mul (rs_light j target) «alias») ≤ uv (rs_mul (rs_coef j) (if p = 0 then gauss index else rs_mul (rs_light j target) «alias»))
  have hp : p = 1 - it_closed (irev j) := by rw [p_, o_, rev_eq]
  split_ifs at a2 a3 ⊢ with c
  --> c : p = 0;  a2 : gauss index < rs_bad
  --> a3 : uv (rs_coef j) * uv (gauss index) ≤ uv (rs_mul (rs_coef j) (gauss index))
  --> ⊢ Chain.Small (dst target) … (uv (rs_mul (rs_coef j) (gauss index)))
  · rw [gauss_, band_, if_pos c] at a2 a3 ⊢; split_ifs at a2 a3 ⊢ with k
    --> k : rs_band j (rs_edge j 0) (rs_edge j 1) panels (ru_get plan 2) (ru_get plan 3) = 0 ∨ ru_get plan 3 ≤ index
    --> a2 : rs_bad < rs_bad;  a3 : uv (rs_coef j) * uv rs_bad ≤ uv (rs_mul (rs_coef j) rs_bad)
    --> ⊢ Chain.Small (dst target) … (uv (rs_mul (rs_coef j) rs_bad))
    · exact a2.false.elim
    --> k : ¬(rs_band j (rs_edge j 0) (rs_edge j 1) panels (ru_get plan 2) (ru_get plan 3) = 0 ∨ ru_get plan 3 ≤ index)
    --> a2 : rs_mul (rs_gauss (ru_get plan 2) order) (rs_dec (rs_band j (rs_edge j 0) (rs_edge j 1) panels (ru_get plan 2) (ru_get plan 3)) (nd_len (rs_nth j index))) < rs_bad
    --> a3 : uv (rs_coef j) * uv (rs_mul (rs_gauss (ru_get plan 2) order) (rs_dec (rs_band j (rs_edge j 0) (rs_edge j 1) panels (ru_get plan 2) (ru_get plan 3)) (nd_len (rs_nth j index)))) ≤ uv (rs_mul (rs_coef j) (rs_mul (rs_gauss (ru_get plan 2) order) (rs_dec (rs_band j (rs_edge j 0) (rs_edge j 1) panels (ru_get plan 2) (ru_get plan 3)) (nd_len (rs_nth j index)))))
    --> ⊢ Chain.Small (dst target) … (uv (rs_mul (rs_coef j) (rs_mul (rs_gauss (ru_get plan 2) order) (rs_dec (rs_band j (rs_edge j 0) (rs_edge j 1) panels (ru_get plan 2) (ru_get plan 3)) (nd_len (rs_nth j index))))))
    obtain ⟨r, -, H⟩ := Live.pre.band ⟨_, not_le.1 (k ∘ .inr), e⟩ (by omega) (k ∘ .inl)
    --> r : 64 < ru_get plan 2
    --> H : ∀ {K : ℕ} {ω x : ℕ → ℝ} {ε : ℝ}, 0 ≤ ε → IsRule K ω x (↑(ru_get plan 2) / 64) (2 * ε) → Chain.Small (dst target) (net.part j (nd_rev target) - ∑ l ∈ range (panels * K), (dst target).lane (via j) (rim j 0) (rim j 1) panels K ω x l) (ε * uv (rs_dec (rs_band j (rs_edge j 0) (rs_edge j 1) panels (ru_get plan 2) (ru_get plan 3)) (nd_len target)))
    have E := ellipse (by decide) r
    --> E : Ellipse (↑(ru_get plan 2) / ↑64) (rs_ellipse (ru_get plan 2) 64)
    refine ((H (uv_nonneg (rs_gauss (ru_get plan 2) order)) fun h => (h.gauss_le (M := order) (by rify at r; linarith only [r]) Known.gauss
      (by simp [order_]) (by rw [order_]; omega)).trans (mul_le_mul_of_nonneg_right ?_ h.nonneg)).smul (cert.coef j)).cast (fun a t _ => ?_) (by grw [← a3, coef_le, ← (mul_lt a2).2.2, e])
    --> f✝ : ℝ → ℝ;  B✝ : ℝ;  h : WLe (fun t => f✝ (↑(ru_get plan 2) / 64 * t)) B✝
    --> ⊢ 1 / 2 ^ 108 + 3 / cheb (↑(2 * order)) (↑(ru_get plan 2) / 64) ≤ 2 * uv (rs_gauss (ru_get plan 2) order)
    · grw [rs_gauss, rs_rateT, ← uv_add, ← uv_mul, ← uv_mul, ← uv_nat, ← E.weight, uv_unit, uv_unit]; /-> ⊢ … ≤ 2 * (2 ^ (↑531 - 640) + ↑3 * 2 ^ (↑639 - 640) * (1 / cheb (↑(2 * order)) (↑(ru_get plan 2) / ↑64))) -/ exact le_of_eq (by push_cast; /-> ⊢ 1 / 2 ^ 108 + 3 / cheb (2 * ↑order) (↑(ru_get plan 2) / 64) = 2 * (2 ^ (-109) + 3 * 2 ^ (-1) * (1 / cheb (2 * ↑order) (↑(ru_get plan 2) / 64))) -/ ring)
    --> a : ℕ × ℕ;  t : ℝ;  x✝ : Inside t
    --> ⊢ … a t = (cert.coef j • (net.part j (nd_rev target) - ∑ l ∈ range (panels * order), (dst target).lane (via j) (rim j 0) (rim j 1) panels order (gl_w order) (gl_x order) l)) a t
    simp only [Pi.sub_apply, Pi.smul_apply, smul_eq_mul, Finset.sum_apply, mul_sub, mul_sum, sum_lanes]
    --> ⊢ cert.coef j * net.part j (nd_rev target) a t - ∑ c, ray a t = cert.coef j * net.part j (nd_rev target) a t - ∑ i, cert.coef j * (dst target).lane (via j) (rim j 0) (rim j 1) panels order (gl_w order) (gl_x order) ln a t
    congr! 2
    --> x✝ : Line;  a✝ : x✝ ∈ univ  ⊢ ray a t = …
    simp only [ray, curve, xf, kf, inp, c, if_true, xm_closed, Node.lane, Node.line, Node.wts, cmom_eq, via_eq, Live.pre.pt, run, wt, ly, dy, panel, rs_rule]
    push_cast; ring
  --> c : ¬p = 0;  a2 : rs_mul (rs_light j target) «alias» < rs_bad
  --> a3 : uv (rs_coef j) * uv (rs_mul (rs_light j target) «alias») ≤ uv (rs_mul (rs_coef j) (rs_mul (rs_light j target) «alias»))
  --> ⊢ Chain.Small (dst target) … (uv (rs_mul (rs_coef j) (rs_mul (rs_light j target) «alias»)))
  have := lens; have := pos_eq
  --> this✝ : List.length wd = it_len o ∧ N = it_len o + p ∧ p = 1 - it_closed o ∧ 0 < it_len o ∧ N % 2 = 0
  --> this : pos + p = 2 * f + 1 ∧ 2 * f < N
  replace c : p = 1 := by omega
  have e : panels * order = order := by simp [panels_, c]
  refine ((Live.pre.small_open (by omega) order).smul (cert.coef j)).cast (fun a t _ => ?_) (by grw [← a3, coef_le, ← (mul_lt a2).2.2, alias_, o_, rev_eq])
  --> a : ℕ × ℕ;  t : ℝ;  x✝ : Inside t
  --> ⊢ … a t = (cert.coef j • (net.part j (nd_rev target) + ∑ l ∈ range order, ∑ k ∈ range (it_deg (irev j)), (-1 / ↑order) • (dst target).line (via j) (smom ((net.nd (rs_nth (irev j) k)).sur fun i => if i < order then z_coef (rs_nth (irev j) k) i else 0)) (fv (rs_c (it_pin (irev j))) + ↑(pin_h (it_pin (irev j))) / 2 ^ 60 * cnode order l))) a t
  rw [← congrArg range e, sum_lanes, smul_add, sub_eq_add_neg, ← sum_neg_distrib, smul_sum]
  --> ⊢ (… + ∑ x, -ray) a t = (cert.coef j • net.part j (nd_rev target) + ∑ x, cert.coef j • ∑ k ∈ range (it_deg (irev j)), (-1 / ↑order) • (dst target).line (via j) … (fv (rs_c (it_pin (irev j))) + ↑(pin_h (it_pin (irev j))) / 2 ^ 60 * cnode order ln)) a t
  congr! 2; ext
  --> x✝² : Line;  a✝ : x✝² ∈ univ  ⊢ (-ray) x✝¹ x✝ = (cert.coef j • …) x✝¹ x✝
  simp only [ray, curve, xf, kf, inp, c, one_ne_zero, if_false, run, Pi.neg_apply, smom_eq (w := wd) (a := pos) ⟨c ▸ Live.pre.wd, by omega⟩ (by omega)]
  --> ⊢ -(((dst target).l.k ^ x✝¹.1 * ∑ i ∈ range ins, wt x✝ * smom (sur i) wd pos (ly x✝) (colPin j x✝) x✝¹.1) * (dst target).row wd (ly x✝) x✝ ^ x✝¹.2) = …
  simp only [Pi.smul_apply, smul_eq_mul, Finset.sum_apply, mul_sum, sum_mul, ← sum_neg_distrib, ins_, ← rev_eq, ← o_, via_eq, Node.line, curve, Node.wts, Live.pre.pt, ly_eq c, wt, c, rs_rule, sur]
  congr! 1; push_cast; /-> a✝¹ : x✝³ ∈ univ;  x✝ : ℕ;  a✝ : x✝ ∈ range (it_deg o)  ⊢ (long) -/ ring

theorem output_spec (e : rs_nth j index = target) {a} (h : output index target box ≤ a) (k : a < rs_bad) : Heavy j target box a := by
  rw [output_eq, rs_fma] at h; split_ifs at h with c; swap; /-> c : ¬(rs_lanes box = panels * order ∧ rs_sig box = sig);  h : rs_bad ≤ a -/ omega
  --> c : rs_lanes box = panels * order ∧ rs_sig box = sig
  --> h : ub_add (rs_mul (ub_nat (panels * order)) (rs_fma (rs_mul (ub_pow kk M) (later (L + 1))) geo early)) quad ≤ a
  obtain ⟨a1, a2⟩ := add_lt (h.trans_lt k)
  --> a1 : rs_mul (ub_nat (panels * order)) (rs_fma (rs_mul (ub_pow kk M) (later (L + 1))) geo early) < rs_bad
  --> a2 : quad < rs_bad
  obtain ⟨-, b2, b3⟩ := mul_lt a1
  --> b2 : rs_fma (rs_mul (ub_pow kk M) (later (L + 1))) geo early < rs_bad
  --> b3 : uv (ub_nat (panels * order)) * uv (rs_fma (rs_mul (ub_pow kk M) (later (L + 1))) geo early) ≤ uv (rs_mul (ub_nat (panels * order)) (rs_fma (rs_mul (ub_pow kk M) (later (L + 1))) geo early))
  refine ⟨?_, fun m k => (moment_lt (add_lt (rs_fma.eq_1 .. ▸ b2)).2 (M_ ▸ k)).2⟩
  --> ⊢ Near (dst target) (cert.coef j • net.part j (nd_rev target)) (∑ l ∈ range (rs_lanes box), cf box l) (uv a)
  have := (Near.of (quad_spec e a2)).add (.sum (s := univ) fun (_ : Line) _ => ray_spec c.2 b2)
  --> this : Near (dst target) (cert.coef j • net.part j (nd_rev target) - ∑ x, ray + ∑ i, ray) (0 + ∑ i, cf box ln) (uv quad + ∑ i, uv (rs_fma (rs_mul (ub_pow kk M) (later (L + 1))) geo early))
  rw [sub_add_cancel, zero_add] at this
  --> this : Near (dst target) (cert.coef j • net.part j (nd_rev target)) (∑ i, cf box ln) …
  rw [c.1, sum_lanes]; /-> ⊢ Near (dst target) (cert.coef j • net.part j (nd_rev target)) (∑ x, cf box ln) (uv a) -/ exact this.mono (by grw [← uv_mono h, ← uv_add, ← b3, ← uv_nat]; /-> ⊢ uv quad + ∑ i, uv (rs_fma (rs_mul (ub_pow kk M) (later (L + 1))) geo early) ≤ ↑(panels * order) * uv (rs_fma (rs_mul (ub_pow kk M) (later (L + 1))) geo early) + uv quad -/ simp [← Fintype.card_congr lineEquiv, add_comm (uv quad)])

end It

open It in
theorem item_spec {s v} (h : Pre (nd_item (FIRST + s)) v) (e : rs_e (ITEM s) ≠ rs_bad) (k : pair s v ≠ 0) :
    Heavy (nd_item (FIRST + s)) v (pair s v) (claim s (ITEM s) v) := by
  obtain ⟨i, a, b⟩ := h.nth
  --> i : ℕ;  a : i < it_deg (nd_item (FIRST + s));  b : rs_nth (nd_item (FIRST + s)) i = v
  let _ : Item := ⟨s⟩; let _ := mainChn; let _ : Port := ⟨i, v, pair s v⟩
  have hj : j = nd_item (FIRST + s) := j_
  rw [ITEM_, show item s = _ from item_eq.trans chain_eq, if_pos (show cut = 0 from rfl), rest_eq] at e ⊢
  --> e : rs_e (if PLAN s = 0 ∨ LAST = 0 then rs_tm 0 rs_bad else if failed ≠ 0 then rs_tm 0 rs_bad else if ∑ k ∈ range (it_deg j), (bound k - claim slot result (rs_nth j k)) = 0 then result else rs_tm 0 rs_bad) ≠ rs_bad
  --> ⊢ Heavy (nd_item (FIRST + s)) v (pair s v) (claim s (if PLAN s = 0 ∨ LAST = 0 then rs_tm 0 rs_bad else if failed ≠ 0 then rs_tm 0 rs_bad else if ∑ k ∈ range (it_deg j), (bound k - claim slot result (rs_nth j k)) = 0 then result else rs_tm 0 rs_bad) v)
  rw [← hj] at h a b ⊢
  --> b : rs_nth j i = v;  a : i < it_deg j;  h : Pre j v  ⊢ Heavy j v (pair s v) …
  split_ifs at e ⊢ with _ c d <;> try with_reducible exact absurd tm_bad e
  --> _ : ¬(PLAN s = 0 ∨ LAST = 0);  c : ¬failed ≠ 0
  --> d : ∑ k ∈ range (it_deg j), (bound k - claim slot result (rs_nth j k)) = 0;  e : rs_e result ≠ rs_bad
  --> ⊢ Heavy j v (pair s v) (claim s result v)
  have : Live := ⟨rfl, not_not.1 c, h⟩
  replace d := Nat.le_of_sub_eq_zero (sum_eq_zero_iff.1 d i (mem_range.2 a))
  --> d : bound i ≤ claim slot result (rs_nth j i)
  simp only [bound_, b, if_neg (show pair slot v ≠ 0 from k)] at d
  --> d : output i v (pair slot v) ≤ claim slot result v
  exact output_spec b d (by rw [claim_, bad_eq]; /-> ⊢ min (ru_claim result (ru_depth v) (ru_aim (light s v) (level v))) (2 ^ 50 - 1) < 2 ^ 50 -/ omega)
end L.Resid
end
end

section -- L.Resid.Node
/-! # The residual of a node. -/

set_option autoImplicit false
set_option maxHeartbeats 200000

noncomputable section
namespace L.Resid
open Numerics Fx Wiener Chain Encl Finset
set_option exponentiation.threshold 2000

abbrev Abs (x : ℝ) := WLe fun _ : ℝ => x

def Ap (e x : ℝ) (a : ℕ) : Prop := a ≠ 2 ^ 62 → Abs (x - fi a) e

theorem unpair {m i I : ℕ} (h : i < I) : (m * I + i) / I = m ∧ (m * I + i) % I = i := (Nat.div_mod_unique (by omega)).2 ⟨by ring, h⟩

theorem abs_of {x R} (h : |x| ≤ R) : Abs x R := (WLe.const x).mono h

theorem Ap.add {e f x y a b} (h : Ap e x a) (k : Ap f y b) : Ap (e + f) (x + y) (rs_acc a b) := by
  rw [rs_acc]; split_ifs with c
  --> c : a = 2 ^ 62 ∨ b = 2 ^ 62  ⊢ Ap (e + f) (x + y) (2 ^ 62)
  exacts [absurd rfl, fun _ => ((h (c ∘ .inl)).add (k (c ∘ .inr))).cast (by intros; push_cast [fi_add]; /-> c : ¬(a = 2 ^ 62 ∨ b = 2 ^ 62);  x✝¹ : fx_add a b ≠ 2 ^ 62;  a✝ : Inside x✝  ⊢ x + y - (↑(fi a) + ↑(fi b)) = x - ↑(fi a) + (y - ↑(fi b)) -/ ring)]

theorem Ap.zero {e} (h : 0 ≤ e := by positivity) : Ap e 0 0 := fun _ => abs_of (by simpa [fi_small])

theorem sum_its [Known] {α : Type} [AddCommMonoid α] {v} (h : v < nd_count) (f : ℕ → α) :
    ∑ j ∈ (net.items v).toFinset, f j = ∑ t ∈ range (nd_deg v), f (nd_item (nd_first v + t)) :=
  (List.sum_toFinset _ (sysOK.node v h).nodup).trans (congrArg _ (List.map_map ..))

theorem pre_item [Known] {v t} (h : v < nd_count) (k : t ∈ range (nd_deg v)) : Pre (nd_item (nd_first v + t)) v :=
  ((sysOK.node v h).of_mem _ (List.mem_map_of_mem k)).elim .mk

variable [Job] {x y n K t D m i j v : ℕ}

def tv (x y n K t : ℕ) : ℝ := (∑ l ∈ range K, cv x y n l) * (2 ^ 81 * rs_qt ^ t)

def cfs (D : ℕ) := ∑ l ∈ range (rs_lanes D), cf D l

theorem cfs_zero : cfs 0 = 0 := sum_eq_zero fun _ _ => rfl

theorem terms_le : rs_terms x y n ≤ 64 := by have := handle_lt x; rw [rs_terms]; /-> this : rs_last x < 128 ∧ rs_len x < 64 ∧ rs_step x < 2 ^ 13  ⊢ min n (rs_len x) - (n - rs_len y) ≤ 64 -/ omega

def paged {α : Type} [AddCommMonoid α] (K k : ℕ) (f : ℕ → α) := ∑ i ∈ range 7, if 7 * k + i = 0 then 0 else if 7 * k + i ≤ K then f i else 0

theorem sum_paged (f : ℕ → ℕ → ℝ) : letI p := K / 7 + 1; ∑ u ∈ range (n * p), paged K (u % p) (fun i => f (u / p) (7 * (u % p) + i - 1)) = ∑ l ∈ range K, ∑ a ∈ range n, f a l := by
  rw [sum_divMod fun a k => paged K k fun i => f a (7 * k + i - 1), sum_comm (s := range K)]; congr! 1 with a
  --> a : ℕ;  a✝ : a ∈ range n
  --> ⊢ (∑ k ∈ range (K / 7 + 1), paged K k fun i => f a (7 * k + i - 1)) = ∑ x ∈ range K, f a x
  simp only [paged, ← sum_divMod, Nat.div_add_mod]; rw [add_one_mul, sum_range_succ']
  --> ⊢ ((∑ k ∈ range (K / 7 * 7 + 6), if k + 1 = 0 then 0 else if k + 1 ≤ K then f a (k + 1 - 1) else 0) + if 0 = 0 then 0 else if 0 ≤ K then f a (0 - 1) else 0) = ∑ x ∈ range K, f a x
  simp [← sum_filter]; congr 1; ext; simp; /-> ⊢ a✝ < K → a✝ < K / 7 * 7 + 6 -/ omega

theorem page_spec {F c} (H : Times F c) (h : K ≤ min (rs_last x) (rs_last y) + 1) {u} (hu : u ∈ range (rs_terms x y n * (K / 7 + 1))) :
    letI a := u / (K / 7 + 1); letI k := u % (K / 7 + 1); letI b := n - rs_len y + a
    Abs (paged K k (fun i => 2 ^ 49 * (co x (7 * k + i - 1) b * co y (7 * k + i - 1) (n - 1 - b)) + (rs_bias / 128 : ℕ)) -
      (paged K k (fun i => F (MEM (max (rs_at (8 * rs_row x (n - rs_len y) + (8 * k + 7)) (8 * rs_step x) a) 7 - (6 - i)))
        (MEM (max (rs_to (8 * rs_row y (min n (rs_len y) - 1) + (8 * k + 7)) (8 * rs_step y) a) 7 - (6 - i))) / 8) / 1024 : ℕ)) (1.4 * c) := by
  have ha := (Nat.div_lt_iff_lt_mul (Nat.succ_pos _)).2 (mem_range.1 hu); have hk := u.mod_lt (K / 7).add_one_pos
  --> ha : u / (K / 7).succ < rs_terms x y n;  hk : u % (K / 7 + 1) < K / 7 + 1
  generalize u / _ = a, u % _ = k at ha hk
  --> a k : ℕ;  ha : a < rs_terms x y n;  hk : k < K / 7 + 1
  --> ⊢ Abs ((paged K k fun i => 2 ^ 49 * (co x (7 * k + i - 1) (n - rs_len y + a) * co y (7 * k + i - 1) (n - 1 - (n - rs_len y + a))) + ↑(rs_bias / 128)) - ↑((paged K k fun i => F (MEM (max (rs_at (8 * rs_row x (n - rs_len y) + (8 * k + 7)) (8 * rs_step x) a) 7 - (6 - i))) (MEM (max (rs_to (8 * rs_row y (min n (rs_len y) - 1) + (8 * k + 7)) (8 * rs_step y) a) 7 - (6 - i))) / 8) / 1024)) (1.4 * ↑c)
  have l := handle_lt x; have := rs_terms.eq_1 x y n; have c0 := (abs_nonneg _).trans (H 0 0 0 0 (by simp) (by simp))
  --> l : rs_last x < 128 ∧ rs_len x < 64 ∧ rs_step x < 2 ^ 13
  --> this : rs_terms x y n = min n (rs_len x) - (n - rs_len y);  c0 : 0 ≤ 1600 * ↑c - 1500
  simp only [at_eq ha (show 8 * k + 7 < _ by omega), paged]
  suffices ∀ {x : ℝ} {s : ℕ}, Abs (x - s / 1024) (∑ i ∈ range 7, (c / 5 - 0.16)) → Abs (x - (s / 1024 : ℕ)) (1.4 * c) by
    --> this : ∀ {x : ℝ} {s : ℕ}, Abs (x - ↑s / 1024) (∑ i ∈ range 7, (↑c / 5 - 0.16)) → Abs (x - ↑(s / 1024)) (1.4 * ↑c)
    --> ⊢ (long)
    apply this; rw [Nat.cast_sum, sum_div, ← sum_sub_distrib]
    refine .sum fun i hi => abs_of ?_
    --> i : ℕ;  hi : i ∈ range 7
    --> ⊢ |(if 7 * k + i = 0 then 0 else if 7 * k + i ≤ K then … else 0) - ↑(if 7 * k + i = 0 then 0 else if 7 * k + i ≤ K then F (MEM (max (8 * rs_row x (n - rs_len y + a) + (8 * k + 7)) 7 - (6 - i))) (MEM (max (8 * rs_row y (n - 1 - (n - rs_len y + a)) + (8 * k + 7)) 7 - (6 - i))) / 8 else 0) / 1024| ≤ ↑c / 5 - 0.16
    split_ifs <;> try (norm_num; linarith only [c0])
    --> h✝¹ : ¬7 * k + i = 0;  h✝ : 7 * k + i ≤ K  ⊢ |… - ↑(… / 8) / 1024| ≤ ↑c / 5 - 0.16
    have E x b (h : K ≤ rs_last x + 1) (e : b < rs_len x) : MEM (max (8 * rs_row x b + (8 * k + 7)) 7 - (6 - i)) = word x (7 * k + i - 1) b 0 := by
      rw [mem_range] at hi; rw [word_, if_pos e, rs_line, min_eq_left (by omega), Nat.div_eq_of_lt_le (k := 8 * k + i + 1)]; congr 1; /-> hi : i < 7  ⊢ max (8 * rs_row x b + (8 * k + 7)) 7 - (6 - i) = 8 * rs_row x b + (8 * k + i + 1) - 0 * rs_gap x -/ all_goals omega
    rw [E x _ (by omega) (by omega), E y _ (by omega) (by omega), co, co]
    --> ⊢ |2 ^ 49 * (pv (word x (7 * k + i - 1) (n - rs_len y + a) 0) (word x (7 * k + i - 1) (n - rs_len y + a) 1) * pv (word y (7 * k + i - 1) (n - 1 - (n - rs_len y + a)) 0) (word y (7 * k + i - 1) (n - 1 - (n - rs_len y + a)) 1)) + ↑(rs_bias / 128) - ↑(F (word x (7 * k + i - 1) (n - rs_len y + a) 0) (word y (7 * k + i - 1) (n - 1 - (n - rs_len y + a)) 0) / 8) / 1024| ≤ ↑c / 5 - 0.16
    suffices ∀ {X x Y y}, X ≤ fw_M → Y ≤ fw_M → |2 ^ 49 * (pv X x * pv Y y) + (rs_bias / 128 : ℕ) - (F X Y / 8 : ℕ) / 1024| ≤ (c : ℝ) / 5 - 0.16 from this (word_le ..) (word_le ..)
    intro X x Y y a b; have a := H X x Y y a b; have b := cast_ndiv (F X Y) 8
    --> h : K ≤ min (rs_last x✝) (rs_last y✝) + 1;  hu : u ∈ range (rs_terms x✝ y✝ n * (K / 7 + 1))
    --> ha : a✝¹ < rs_terms x✝ y✝ n;  l : rs_last x✝ < 128 ∧ rs_len x✝ < 64 ∧ rs_step x✝ < 2 ^ 13
    --> this✝ : rs_terms x✝ y✝ n = min n (rs_len x✝) - (n - rs_len y✝);  X Y : ℕ;  a✝ : X ≤ fw_M
    --> b✝ : Y ≤ fw_M;  a : |2 ^ 62 * (pv X x * pv Y y) + 64 * ↑rs_bias - ↑(F X Y)| ≤ 1600 * ↑c - 1500
    --> b : ↑(F X Y) / ↑8 - 1 < ↑(F X Y / 8) ∧ ↑(F X Y / 8) ≤ ↑(F X Y) / ↑8
    norm_num only [abs_le, bias_eq, push_cast] at a b ⊢; lin2 [a.1, a.2, b.1, b.2, c0]
  intro x s h; have := cast_ndiv s 1024; push_cast at this
  --> h✝ : K ≤ min (rs_last x✝) (rs_last y) + 1;  hu : u ∈ range (rs_terms x✝ y n * (K / 7 + 1))
  --> ha : a < rs_terms x✝ y n;  l : rs_last x✝ < 128 ∧ rs_len x✝ < 64 ∧ rs_step x✝ < 2 ^ 13
  --> this✝ : rs_terms x✝ y n = min n (rs_len x✝) - (n - rs_len y);  x : ℝ;  s : ℕ
  --> h : Abs (x - ↑s / 1024) (∑ i ∈ range 7, (↑c / 5 - 0.16))
  --> this : ↑s / 1024 - 1 < ↑(s / 1024) ∧ ↑(s / 1024) ≤ ↑s / 1024
  exact (h.add (abs_of (x := s / 1024 - (s / 1024 : ℕ)) (R := 1) (abs_le.2 (by lin2 [this.1, this.2])))).cast (by simp) (by simp; /-> ⊢ 7 * (↑c / 5) - 7 * 0.16 + 1 ≤ 1.4 * ↑c -/ linarith)

theorem term_spec : Ap 5 (tv x y n K t) (term x y n K t) := by
  rw [term_]; unlet; split; exact absurd rfl
  --> cnt : ℕ;  cnt_ : cnt = rs_terms x y n;  sx : ℕ;  sx_ : sx = 8 * rs_step x;  sy : ℕ
  --> sy_ : sy = 8 * rs_step y;  px : ℕ;  px_ : px = 8 * rs_row x (n - rs_len y);  py : ℕ
  --> py_ : py = 8 * rs_row y (min n (rs_len y) - 1);  pg : ℕ;  pg_ : pg = K / 7 + 1;  coarse : ℕ → ℕ
  --> coarse_ : coarse = fun u => have k := u % pg; have p := max (rs_at (px + (8 * k + 7)) sx (u / pg)) 7; have q := max (rs_to (py + (8 * k + 7)) sy (u / pg)) 7; have «at» := fun i => if 7 * k + i ≤ K then rs_coarse (MEM (p - (6 - i))) (MEM (q - (6 - i))) / 8 else 0; ((MEM p % 1 + MEM q % 1 + if k = 0 then 0 else «at» 0) + «at» 1 + «at» 2 + «at» 3 + «at» 4 + «at» 5 + «at» 6) / 1024
  --> fine : ℕ → ℕ
  --> fine_ : fine = fun u => have k := u % pg; have p := max (rs_at (px + (8 * k + 7)) sx (u / pg)) 7; have q := max (rs_to (py + (8 * k + 7)) sy (u / pg)) 7; have «at» := fun i => if 7 * k + i ≤ K then rs_raw (MEM (p - (6 - i))) (MEM (q - (6 - i))) / 8 else 0; ((MEM p % 1 + MEM q % 1 + if k = 0 then 0 else «at» 0) + «at» 1 + «at» 2 + «at» 3 + «at» 4 + «at» 5 + «at» 6) / 1024
  --> room : ℕ;  room_ : room = fw_pow (min (t / 4 - 32) 40)
  --> h✝ : ¬(room < cnt * pg ∨ min (rs_last x) (rs_last y) + 1 < K)
  --> ⊢ Ap 5 (tv x y n K t) (rs_times (fx_diff (if 2700000 * (cnt * pg) ≤ room then ∑ u ∈ range (cnt * pg), coarse u else ∑ u ∈ range (cnt * pg), fine u) (rs_bias / 128 * cnt * K)) (t - 128))
  rename_i h; simp only [not_or, not_lt] at h
  --> h : cnt * pg ≤ room ∧ K ≤ min (rs_last x) (rs_last y) + 1
  intro k
  --> k : rs_times (fx_diff (if 2700000 * (cnt * pg) ≤ room then ∑ u ∈ range (cnt * pg), coarse u else ∑ u ∈ range (cnt * pg), fine u) (rs_bias / 128 * cnt * K)) (t - 128) ≠ 2 ^ 62
  --> ⊢ Abs (tv x y n K t - ↑(fi …)) 5
  obtain ⟨t, rfl⟩ := Nat.exists_eq_add_of_le' (show 4 * 32 ≤ t from by_contra fun h => k (by rw [rs_times, if_neg (by omega)]))
  --> room_ : room = fw_pow (min ((t + 4 * 32) / 4 - 32) 40);  k : rs_times … (t + 4 * 32 - 128) ≠ 2 ^ 62
  --> ⊢ Abs (tv x y n K (t + 4 * 32) - ↑(fi (rs_times … (t + 4 * 32 - 128)))) 5
  have E {F c} (H : Times F c) (l : c * (cnt * pg) ≤ room) := ((WLe.sum fun u => page_spec (n := n) (u := u) H h.2).mul ((WLe.const' (pow_pos qt_pos t).le).mono (qt_pow (t / 4)))).mono (show _ ≤ 1.4 by
    grw [room_, fw_pow_eq, show min _ 40 ≤ t / 4 by omega, cnt_, pg_, ← Nat.cast_le (α := ℝ), Nat.cast_mul, Nat.cast_pow, Nat.cast_two] at l; swap; /-> l : c * (cnt * pg) ≤ 2 ^ min ((t + 4 * 32) / 4 - 32) 40  ⊢ 1 ≤ 2 -/ decide
    --> l : ↑c * ↑(rs_terms x y n * (K / 7 + 1)) ≤ 2 ^ (t / 4)
    rw [sum_const, card_range, nsmul_eq_mul, inv_pow, mul_inv_le_iff₀ (by positivity)]; /-> ⊢ ↑(rs_terms x y n * (K / 7 + 1)) * (1.4 * ↑c) ≤ 1.4 * 2 ^ (t / 4) -/ linarith only [l])
  have P k (f : ℕ → ℕ) : letI g i := if 7 * k + i ≤ K then f i else 0; paged K k f = 0 + 0 + (if k = 0 then 0 else g 0) + g 1 + g 2 + g 3 + g 4 + g 5 + g 6 := by simp [paged, sum_range_succ]
  replace k := abs_of (times_spec k)
  --> k : Abs (↑(fi …) * rs_qt ^ (t + 4 * 32 - 128) - ↑(fi (rs_times (fx_diff (if 2700000 * (cnt * pg) ≤ room then ∑ u ∈ range (cnt * pg), coarse u else ∑ u ∈ range (cnt * pg), fine u) (rs_bias / 128 * cnt * K)) (t + 4 * 32 - 128)))) 3.6
  split_ifs at k ⊢ with l <;> [have A := E times_coarse l; have A := E times_raw (by omega)] <;> clear E <;> refine (A.add k).cast (fun _ _ => ?_) (by norm_num)
  --> l : 2700000 * (cnt * pg) ≤ room
  --> k : Abs (↑(fi (fx_diff (∑ u ∈ range (cnt * pg), coarse u) (rs_bias / 128 * cnt * K))) * rs_qt ^ (t + 4 * 32 - 128) - ↑(fi (rs_times (fx_diff (∑ u ∈ range (cnt * pg), coarse u) (rs_bias / 128 * cnt * K)) (t + 4 * 32 - 128)))) 3.6
  --> x✝¹ : ℝ;  x✝ : Inside x✝¹  ⊢ (long)
  all_goals
    rw [sum_sub_distrib, sum_paged fun a l => 2 ^ 49 * (co x l (_ + a) * co y l (_ - (_ + a))) + _, fi_diff, ← Nat.cast_sum]
    simp only [P, coarse_, fine_, px_, py_, sx_, sy_, pg_, cnt_, Nat.mod_one]
    generalize ∑ u ∈ range _, (_ / 1024 : ℕ) = s
    simp [tv, cv_eq, pow_add _ t, pow_mul _ 4 32, qt_four, sum_add_distrib, ← mul_sum, -Int.natCast_ediv]; ring

theorem termR_spec (h : K ≤ 128) (k : 12 ≤ t) : Abs (tv x y n K t - termR x y n K t) 5 := by
  simp only [termR_, ← upper.eq_1]; split_ifs with c
  --> c : term x y n K t ≠ 2 ^ 62  ⊢ Abs (tv x y n K t - fv (term x y n K t) * ↑(2 ^ 60)) 5
  · exact (term_spec c).cast (by intros; push_cast [cast_fi]; /-> x✝ : ℝ;  a✝ : Inside x✝  ⊢ tv x y n K t - fv (term x y n K t) * 1152921504606846976 = tv x y n K t - 2 ^ 60 * fv (term x y n K t) -/ ring)
  --> c : ¬term x y n K t ≠ 2 ^ 62
  --> ⊢ Abs (tv x y n K t - ((∑ x_1 ∈ range K, ↑(upper x y n x_1) - ↑(rs_bias * rs_terms x y n) * ↑K) * ↑(2 ^ 37) + ↑(∑ l ∈ range K, lower x y n l)) * rs_dampR t) 5
  refine (((WLe.sum (s := range K) fun l _ => abs_of (dot x y n l).1).mul ((WLe.const' (pow_pos qt_pos t).le).mono (qt_pow 3))).mul_const 4096⁻¹).cast (fun _ _ => ?_) ?_
  --> x✝¹ : ℝ;  x✝ : Inside x✝¹
  --> ⊢ tv x y n K t - … = (∑ i ∈ range K, (2 ^ 93 * cv x y n i - (2 ^ 37 * (↑(upper x y n i) - ↑rs_bias * ↑(rs_terms x y n)) + ↑(lower x y n i)))) * rs_qt ^ t * 4096⁻¹
  · simp [tv, rs_dampR, sum_add_distrib, ← mul_sum]; /-> ⊢ (∑ l ∈ range K, cv x y n l) * (2 ^ 81 * rs_qt ^ t) - ((∑ x_1 ∈ range K, ↑(upper x y n x_1) - ↑rs_bias * ↑(rs_terms x y n) * ↑K) * 137438953472 + ∑ x_1 ∈ range K, ↑(lower x y n x_1)) * (rs_qt ^ t / 4096) = (2 ^ 93 * ∑ l ∈ range K, cv x y n l - (2 ^ 37 * (∑ x_1 ∈ range K, ↑(upper x y n x_1) - ↑K * (↑rs_bias * ↑(rs_terms x y n))) + ∑ x_1 ∈ range K, ↑(lower x y n x_1))) * rs_qt ^ t * 4096⁻¹ -/ ring
  --> ⊢ (∑ i ∈ range K, 6 * ↑(rs_terms x y n)) * 2⁻¹ ^ 3 * |4096⁻¹| ≤ 5
  grw [sum_const, card_range, nsmul_eq_mul, h, terms_le]; /-> ⊢ ↑128 * (6 * ↑64) * 2⁻¹ ^ 3 * |4096⁻¹| ≤ 5 -/ norm_num

namespace Nd
variable [Sink]

theorem pick {α : Type} [AddCommMonoid α] (w : wrong = 0) (g : ℕ → α) (e : g 0 = 0) : ∑ t ∈ range (nd_deg sink), g (used sink t) = ∑ t ∈ range heavyN, g (heavy t) := by
  replace w := Nat.eq_zero_of_add_eq_zero_right (wrong_ ▸ w)
  --> w : heavyBad = 0
  simp only [heavyBad_, sum_eq_zero_iff, zero_ne_one.ite_eq_left_iff, mem_range, heavyN_, ← chosen_, ← heavyF_] at w ⊢
  --> w : ∀ i < nd_deg sink, heavyF i = 0 ∨ heavy (heavyAt i / 2 ^ 32) = heavyF i
  --> ⊢ ∑ x ∈ range (nd_deg sink), g (heavyF x) = ∑ x ∈ range (heavyAt (nd_deg sink) / 2 ^ 32), g (heavy x)
  generalize nd_deg sink = n at w
  --> n : ℕ;  w : ∀ i < n, heavyF i = 0 ∨ heavy (heavyAt i / 2 ^ 32) = heavyF i
  --> ⊢ ∑ x ∈ range n, g (heavyF x) = ∑ x ∈ range (heavyAt n / 2 ^ 32), g (heavy x)
  induction n with rw [heavyAt_]
  --> w : ∀ i < 0, heavyF i = 0 ∨ heavy (heavyAt i / 2 ^ 32) = heavyF i
  --> ⊢ ∑ x ∈ range 0, g (heavyF x) = ∑ x ∈ range ((if 0 = 0 then 0 else if heavyF (0 - 1) = 0 then heavyAt (0 - 1) else 2 ^ 32 * (heavyAt (0 - 1) / 2 ^ 32 + 1) + (0 - 1) % 2 ^ 32) / 2 ^ 32), g (heavy x)
  | zero => simp
  | succ n ih =>
    --> ih : (∀ i < n, heavyF i = 0 ∨ heavy (heavyAt i / 2 ^ 32) = heavyF i) → ∑ x ∈ range n, g (heavyF x) = ∑ x ∈ range (heavyAt n / 2 ^ 32), g (heavy x)
    --> w : ∀ i < n + 1, heavyF i = 0 ∨ heavy (heavyAt i / 2 ^ 32) = heavyF i
    --> ⊢ ∑ x ∈ range (n + 1), g (heavyF x) = ∑ x ∈ range ((if n + 1 = 0 then 0 else if heavyF (n + 1 - 1) = 0 then heavyAt (n + 1 - 1) else 2 ^ 32 * (heavyAt (n + 1 - 1) / 2 ^ 32 + 1) + (n + 1 - 1) % 2 ^ 32) / 2 ^ 32), g (heavy x)
    obtain ⟨a, b⟩ := Nat.forall_lt_succ_right.1 w
    --> a : ∀ m < n, heavyF m = 0 ∨ heavy (heavyAt m / 2 ^ 32) = heavyF m
    --> b : heavyF n = 0 ∨ heavy (heavyAt n / 2 ^ 32) = heavyF n
    rw [sum_range_succ, ih a, if_neg nofun, Nat.add_sub_cancel]; split_ifs with c
    --> c : heavyF n = 0
    --> ⊢ ∑ x ∈ range (heavyAt n / 2 ^ 32), g (heavy x) + g (heavyF n) = ∑ x ∈ range (heavyAt n / 2 ^ 32), g (heavy x)
    · rw [c, e, add_zero]
    --> c : ¬heavyF n = 0
    --> ⊢ ∑ x ∈ range (heavyAt n / 2 ^ 32), g (heavy x) + g (heavyF n) = ∑ x ∈ range ((2 ^ 32 * (heavyAt n / 2 ^ 32 + 1) + n % 2 ^ 32) / 2 ^ 32), g (heavy x)
    rw [← b.resolve_left c, ← sum_range_succ (g <| heavy ·)]; congr 2; /-> ⊢ heavyAt n / 2 ^ 32 + 1 = (2 ^ 32 * (heavyAt n / 2 ^ 32 + 1) + n % 2 ^ 32) / 2 ^ 32 -/ omega

theorem lt_length : j < length D m i ↔ m < rs_planes D ∧ i < rs_rows D ∧ j < cell D (m + 1) (i + 1) := by rw [length_, ← and_assoc]; /-> ⊢ (j < if m < rs_planes D ∧ i < rs_rows D then CELL (rs_cell D (m + 1) (i + 1)) else 0) ↔ (m < rs_planes D ∧ i < rs_rows D) ∧ j < cell D (m + 1) (i + 1) -/ split <;> simp only [*, true_and, false_and, not_lt_zero]

theorem cfs_out (h : ¬j < length D m i) : cfs D m i j = 0 := by simp [cfs, cf, ← lt_length, h]

theorem cfs_spec {α : Type} {a} (P : ℝ → α → Prop) (F : ℕ → ℕ → ℕ → ℕ → ℕ → α) (C : m < rs_planes D → Coarse sink D m) (h0 : P 0 a)
    (h : ∀ {x y n K t}, K ≤ 128 → 12 ≤ t → P (tv x y n K t) (F x y n K t)) : letI x := cell D (m + 1) 0; letI y := cell D 0 (i + 1); letI E := grain sink m i
    P (cfs D m i j / uv (rs_unit E)) (if j < length D m i then F x y (j + 1) (rs_lanes D) (4 * E + rs_sig D * j - 4 * (rs_scale x + rs_scale y + 47)) else a) := by
  split_ifs with c; swap; /-> c : ¬j < length D m i  ⊢ P (cfs D m i j / uv (rs_unit (grain sink m i))) a -/ rwa [cfs_out c, zero_div]
  --> c : j < length D m i  ⊢ P … (F (cell D (m + 1) 0) (cell D 0 (i + 1)) (j + 1) (rs_lanes D) …)
  have k := lt_length.1 c
  --> k : m < rs_planes D ∧ i < rs_rows D ∧ j < cell D (m + 1) (i + 1)
  obtain ⟨d, e⟩ := Nat.exists_eq_add_of_le (C k.1 i k.2.1)
  --> d : ℕ;  e : grain sink m i = rs_scale (cell D (m + 1) 0) + rs_scale (cell D 0 (i + 1)) + 50 + d
  convert h (K := rs_lanes D) (t := 4 * (d + 3) + rs_sig D * j) (Nat.mod_lt _ (by decide)) (by omega) using 2
  swap; /-> ⊢ 4 * grain sink m i + rs_sig D * j - … = 4 * (d + 3) + rs_sig D * j -/ omega
  --> ⊢ cfs D m i j / uv (rs_unit (grain sink m i)) = tv (cell D (m + 1) 0) (cell D 0 (i + 1)) (j + 1) (rs_lanes D) (4 * (d + 3) + rs_sig D * j)
  simp only [cfs, Finset.sum_apply, cf, if_pos k, tv, ← sum_mul, ← mul_sum, e, uv_unit', sv, pow_add rs_qt, pow_mul, qt_four, inv_pow]; field

theorem reach_le (h : t ∈ range heavyN) (k : i < I) : length (heavy t) m i ≤ reach (m * I + i) := by
  simp only [reach_, unpair k]
  --> ⊢ length (heavy t) m i ≤ rs_job.extremeT (fun t => length (heavy t) m i) heavyN
  exact (le_fold (rs_job.extremeT.eq_def _) (mem_range.1 h)).trans' le_rfl

def resid := ∑ t ∈ range heavyN, cfs (heavy t) + fun m i j => -z_coef r i j m / 2 ^ min i 1

theorem resid_out (w : wrong = 0) (m i j) (h : ¬(m < M ∧ i < I ∧ j < J)) : resid m i j = 0 := by
  simp only [resid, Pi.add_apply, Finset.sum_apply]
  --> ⊢ ∑ c ∈ range heavyN, cfs (heavy c) m i j + -z_coef r i j m / 2 ^ min i 1 = 0
  rw [sum_eq_zero fun t k => cfs_out fun c => h ?_, It.z_out fun c => h ?_]; /-> ⊢ 0 + -0 / 2 ^ min i 1 = 0 -/ simp
  --> c : m < z_M (z_rep r) ∧ j < z_J (z_node (z_rep r) + m) ∧ i < z_I (z_mom (z_node (z_rep r) + m) + j)
  --> ⊢ m < M ∧ i < I ∧ j < J
  · simp only [wrong_, Nat.add_eq_zero_iff, sum_eq_zero_iff, mem_range, Nat.sub_eq_zero_iff_le, ← z_] at w c
    --> w : heavyBad = 0 ∧ ∀ i < z_M z, z_J (z_node z + i) ≤ J ∧ ∀ i_1 < z_J (z_node z + i), z_I (z_mom (z_node z + i) + i_1) ≤ I
    --> c : m < z_M z ∧ j < z_J (z_node z + m) ∧ i < z_I (z_mom (z_node z + m) + j)
    exact ⟨M_ ▸ lt_max_of_lt_right c.1, c.2.2.trans_le ((w.2 m c.1).2 j c.2.1), c.2.1.trans_le (w.2 m c.1).1⟩
  --> t : ℕ;  k : t ∈ range heavyN;  c : j < length (heavy t) m i  ⊢ m < M ∧ i < I ∧ j < J
  have ⟨a, b, _⟩ := lt_length.1 c
  --> a : m < rs_planes (heavy t);  b : i < rs_rows (heavy t);  right✝ : j < cell (heavy t) (m + 1) (i + 1)
  grw [← planes_, le_fold (rs_job.tallestT.eq_def planes) (mem_range.1 k), ← tallest_, (le_max_left ..).trans M_.ge] at a
  --> a : m < M
  grw [← rows_, le_fold (rs_job.widestT.eq_def rows) (mem_range.1 k), ← widest_, (le_max_left ..).trans I_.ge] at b
  --> b : i < I
  grw [reach_le k b, mul_comm, le_fold (rs_job.longestT.eq_def reach) (Nat.mul_add_lt_mul_of_lt_of_lt a b), ← longest_] at c
  --> c : j < longest
  exact ⟨a, b, J_ ▸ lt_max_of_lt_left c⟩

theorem value_spec (hz : uv (z_scale z) = 2 ^ 60 / 2 ^ z_exp z) (hi : i < I) (C : ∀ t < heavyN, m < rs_planes (heavy t) → Coarse sink (heavy t) m) :
    Up (resid m i j / uv (rs_unit (grain sink m i))) (value m i j (grain sink m i)) := by
  rw [value_]; generalize he : z_exp z + min i 1 + _ = e; unlet
  --> e : ℕ;  he : z_exp z + min i 1 + grain sink m i = e;  H : ℕ
  --> H_ : H = if j < reach (m * I + i) then heavyN else 0;  c : ℕ
  --> c_ : c = if r ≤ nd_neg r ∨ (i + j) % 2 = 0 then fx_neg (z_man z i j m) else z_man z i j m
  --> one : ℕ → ℕ
  --> one_ : one = fun t => have D := heavy t; have live := fun x y => term x y (j + 1) (rs_lanes D) (4 * grain sink m i + rs_sig D * j - 4 * (rs_scale x + rs_scale y + 47)); if j < length D m i then live (CELL (rs_cell D (m + 1) 0)) (CELL (rs_cell D 0 (i + 1))) else 0
  --> terms : ℕ;  terms_ : terms = rs_job.termsT one H;  slow s : ℕ
  --> s_ : s = if c = 0 then terms else rs_acc terms (rs_times c (4 * (e - 640)))
  --> ⊢ Up (resid m i j / uv (rs_unit (grain sink m i))) (if s = 2 ^ 62 then slow else ub_nat (fx_mag s + 5 * H + 4))
  let u t := cfs (heavy t) m i j / uv (rs_unit (grain sink m i))
  replace C t (h : t < H) := C t (by split_ifs at H_ <;> omega)
  --> C : ∀ t < H, m < rs_planes (heavy t) → Coarse sink (heavy t) m
  rw [show _ / uv _ = ∑ t ∈ range H, u t + fi c * (2 ^ 640 / 2 ^ e) from ?_]; swap
  --> ⊢ resid m i j / uv (rs_unit (grain sink m i)) = ∑ t ∈ range H, u t + ↑(fi c) * (2 ^ 640 / 2 ^ e)
  · simp only [resid, Pi.add_apply, Finset.sum_apply, add_div, sum_div, H_]; congr 1
    --> ⊢ ∑ i_1 ∈ range heavyN, cfs (heavy i_1) m i j / uv (rs_unit (grain sink m i)) = ∑ x ∈ range (if j < reach (m * I + i) then heavyN else 0), u x
    · split; /-> h✝ : j < reach (m * I + i)  ⊢ ∑ i_1 ∈ range heavyN, cfs (heavy i_1) m i j / uv (rs_unit (grain sink m i)) = ∑ x ∈ range heavyN, u x -/ rfl
      --> h✝ : ¬j < reach (m * I + i)
      --> ⊢ ∑ i_1 ∈ range heavyN, cfs (heavy i_1) m i j / uv (rs_unit (grain sink m i)) = ∑ x ∈ range 0, u x
      exact sum_eq_zero fun t k => by rw [cfs_out (‹¬_› <| ·.trans_le (reach_le k hi)), zero_div]
    --> ⊢ -z_coef r i j m / 2 ^ min i 1 / uv (rs_unit (grain sink m i)) = ↑(fi c) * (2 ^ 640 / 2 ^ e)
    rw [z_coef_eq, ← z_, hz, uv_unit', ← he, cast_fi, show fv c = -((if nd_neg r < r then -1 else 1) ^ (i + j) * fv (z_man z i j m)) from ?_]; /-> ⊢ -((if nd_neg r < r then -1 else 1) ^ (i + j) * fv (z_man z i j m) * (2 ^ 60 / 2 ^ z_exp z)) / 2 ^ min i 1 / (2 ^ grain sink m i / 2 ^ 640) = 2 ^ 60 * -((if nd_neg r < r then -1 else 1) ^ (i + j) * fv (z_man z i j m)) * (2 ^ 640 / 2 ^ (z_exp z + min i 1 + grain sink m i)) -/ field
    --> ⊢ fv c = -((if nd_neg r < r then -1 else 1) ^ (i + j) * fv (z_man z i j m))
    by_cases a : nd_neg r < r <;> obtain b | b := (i + j).mod_two_eq_zero_or_one <;> simp [c_, ← not_lt, a, b, neg_one_pow_eq_pow_mod_two (n := i + j)]
  --> ⊢ Up (∑ t ∈ range H, u t + ↑(fi c) * (2 ^ 640 / 2 ^ e)) …
  have A n (h : n ≤ H) : Ap (5 * n) (∑ t ∈ range n, u t) (rs_job.termsT one n) := by
    induction n with rw [rs_job.termsT]
    --> h : 0 ≤ H
    --> ⊢ Ap (5 * ↑0) (∑ t ∈ range 0, u t) (if 0 = 0 then 0 else rs_acc (rs_job.termsT one (0 - 1)) (one (0 - 1)))
    | zero => exact .zero
    --> ih : n ≤ H → Ap (5 * ↑n) (∑ t ∈ range n, u t) (rs_job.termsT one n);  h : n + 1 ≤ H
    --> ⊢ Ap (5 * ↑(n + 1)) (∑ t ∈ range (n + 1), u t) (if n + 1 = 0 then 0 else rs_acc (rs_job.termsT one (n + 1 - 1)) (one (n + 1 - 1)))
    | succ n ih => rw [sum_range_succ, Nat.cast_succ, mul_add_one]; /-> ⊢ Ap (5 * ↑n + 5) (∑ x ∈ range n, u x + u n) … -/ exact (ih (by omega)).add (one_ ▸ cfs_spec (Ap 5) term (C n h) .zero fun _ _ => term_spec)
  replace A := terms_ ▸ A H le_rfl
  --> A : Ap (5 * ↑H) (∑ t ∈ range H, u t) terms
  refine .ite (fun _ => ?_) fun k => .of ?_ (uv_nat _)
  --> x✝ : s = 2 ^ 62  ⊢ Le (fun x => ∑ t ∈ range H, u t + ↑(fi c) * (2 ^ 640 / 2 ^ e)) slow
  · rw [slow_]; unlet; refine .guard fun k => .of ?_ (uv_nat _)
    --> oneR : ℕ → ℝ
    --> oneR_ : oneR = fun t => have D := heavy t; have live := fun x y => termR x y (j + 1) (rs_lanes D) (4 * grain sink m i + rs_sig D * j - 4 * (rs_scale x + rs_scale y + 47)); if j < length D m i then live (CELL (rs_cell D (m + 1) 0)) (CELL (rs_cell D 0 (i + 1))) else 0
    --> x : ℝ
    --> x_ : x = |(if terms = 2 ^ 62 then ∑ t ∈ range H, oneR t else fv terms * ↑(2 ^ 60)) + fv c * rs_unitR (1340 - e)| + 1 / 3
    --> k : x < ↑(2 ^ 62) ∧ z_exp z + grain sink m i < 1340
    --> ⊢ WLe (fun x => ∑ t ∈ range H, u t + ↑(fi c) * (2 ^ 640 / 2 ^ e)) ↑(fx_bits x 64 + 5 * H + 1)
    have B : Abs (∑ t ∈ range H, u t - if terms = 2 ^ 62 then ∑ t ∈ range H, oneR t else fv terms * (2 ^ 60 : ℕ)) (5 * H) := by
      split_ifs with k; swap; /-> k : ¬terms = 2 ^ 62  ⊢ Abs (∑ t ∈ range H, u t - fv terms * ↑(2 ^ 60)) (5 * ↑H) -/ exact (A k).cast (by intros; push_cast [cast_fi]; /-> a✝ : Inside x✝  ⊢ ∑ t ∈ range H, u t - fv terms * 1152921504606846976 = ∑ t ∈ range H, u t - 2 ^ 60 * fv terms -/ ring)
      --> k : terms = 2 ^ 62  ⊢ Abs (∑ t ∈ range H, u t - ∑ t ∈ range H, oneR t) (5 * ↑H)
      exact (WLe.sum fun t k => cfs_spec (fun x y => Abs (x - y) 5) termR (i := i) (j := j) (a := 0) (C t (mem_range.1 k)) (abs_of (by simp)) termR_spec).cast
        (fun _ _ => oneR_ ▸ (sum_sub_distrib ..).symm) (by simp [mul_comm])
    have := @fx_bits_near x 64 (by rw [x_]; positivity) (k.1.trans (by norm_num))
    --> this : x - 1 < ↑(fx_bits x 64) ∧ ↑(fx_bits x 64) ≤ x
    refine (B.add (abs_of (eq_sub_of_add_eq x_.symm).le)).cast (fun _ _ => ?_) (by push_cast; /-> ⊢ 5 * ↑H + (x - 1 / 3) ≤ ↑(fx_bits x 64) + 5 * ↑H + 1 -/ linarith only [this.1])
    --> x✝ : Inside x✝¹
    --> ⊢ … = (∑ t ∈ range H, u t - if terms = 2 ^ 62 then ∑ t ∈ range H, oneR t else fv terms * ↑(2 ^ 60)) + ((if terms = 2 ^ 62 then ∑ t ∈ range H, oneR t else fv terms * ↑(2 ^ 60)) + fv c * rs_unitR (1340 - e))
    rw [rs_unitR, cast_fi, pow_sub₀ _ (by norm_num) (by omega)]; push_cast; /-> ⊢ ∑ t ∈ range H, u t + 2 ^ 60 * fv c * (2 ^ 640 / 2 ^ e) = (∑ t ∈ range H, u t - if terms = 4611686018427387904 then ∑ t ∈ range H, oneR t else fv terms * 1152921504606846976) + ((if terms = 4611686018427387904 then ∑ t ∈ range H, oneR t else fv terms * 1152921504606846976) + fv c * (2 ^ 1340 * (2 ^ e)⁻¹ / 2 ^ 640)) -/ ring
  --> k : ¬s = 2 ^ 62
  --> ⊢ WLe (fun x => ∑ t ∈ range H, u t + ↑(fi c) * (2 ^ 640 / 2 ^ e)) ↑(fx_mag s + 5 * H + 4)
  have B : Ap (5 * H + 4) (∑ t ∈ range H, u t + fi c * (2 ^ 640 / 2 ^ e)) s := by
    rw [s_]; split_ifs with h
    --> h : c = 0  ⊢ Ap (5 * ↑H + 4) (∑ t ∈ range H, u t + ↑(fi c) * (2 ^ 640 / 2 ^ e)) terms
    · exact fun k => (A k).cast (by simp [h, fi_small])
    --> h : ¬c = 0
    --> ⊢ Ap (5 * ↑H + 4) (∑ t ∈ range H, u t + ↑(fi c) * (2 ^ 640 / 2 ^ e)) (rs_acc terms (rs_times c (4 * (e - 640))))
    refine A.add fun k => (abs_of (times_spec k)).cast (fun _ _ => ?_) (by norm_num)
    --> k : rs_times c (4 * (e - 640)) ≠ 2 ^ 62;  x✝¹ : ℝ;  x✝ : Inside x✝¹
    --> ⊢ ↑(fi c) * (2 ^ 640 / 2 ^ e) - ↑(fi (rs_times c (4 * (e - 640)))) = ↑(fi c) * rs_qt ^ (4 * (e - 640)) - ↑(fi (rs_times c (4 * (e - 640))))
    rw [pow_mul, qt_four, inv_pow, pow_sub₀ _ two_ne_zero (by_contra fun h => k (by rw [rs_times, if_neg (by omega)]))]; /-> ⊢ … = ↑(fi c) * (2 ^ e * (2 ^ 640)⁻¹)⁻¹ - ↑(fi (rs_times c (4 * (e - 640)))) -/ field
  exact ((B k).add (.const (fi s))).cast (by simp) (by simp [fx_mag_eq]; /-> ⊢ 5 * ↑H + 4 + |↑(fi s)| ≤ |↑(fi s)| + 5 * ↑H + 4 -/ linarith only)

theorem explicit_spec [Known] {T a} (hv : sink < nd_count) (H : Near (dst sink) T (∑ t ∈ range (nd_deg sink), cfs (used sink t)) a)
    (C : ∀ t ∈ range (nd_deg sink), ∀ m < rs_planes (used sink t), Coarse sink (used sink t) m) (h : explicit sink < rs_bad) :
    Small (dst sink) (T - net.z (nd_rev sink)) (a + uv (explicit sink)) := by
  rw [explicit_eq] at h ⊢; split_ifs at h ⊢ with w; swap; /-> w : ¬wrong = 0;  h : rs_bad < rs_bad  ⊢ Chain.Small (dst sink) (T - net.z (nd_rev sink)) (a + uv rs_bad) -/ exact h.false.elim
  --> w : wrong = 0;  h : columns < rs_bad
  --> ⊢ Chain.Small (dst sink) (T - net.z (nd_rev sink)) (a + uv columns)
  have R : (dst sink).r.τ = wv (pin_t (nd_pin sink)) := by rw [dst, nd_rev_eq hv]; /-> ⊢ (net.nd sink).rev.r.τ = ↑(pin_t (nd_pin sink)) / 2 ^ 60 -/ rfl
  have lt : r < nd_count := r_ ▸ (sysOK.node _ hv).rev_lt
  have ok := nodeOK lt; have hz := z_rep_lt lt
  --> ok : (net.nd r).OK;  hz : z_rep r < nd_count
  replace C m t (k : t < heavyN) : m < rs_planes (heavy t) → Coarse sink (heavy t) m := by
    classical
    have := pick w (fun D => if m < rs_planes D → Coarse sink D m then 0 else 1) (if_pos nofun)
    --> this : (∑ t ∈ range (nd_deg sink), if m < rs_planes (used sink t) → Coarse sink (used sink t) m then 0 else 1) = ∑ t ∈ range heavyN, if m < rs_planes (heavy t) → Coarse sink (heavy t) m then 0 else 1
    exact zero_ne_one.ite_eq_left_iff.1 (sum_eq_zero_iff.1 (this.symm.trans (sum_eq_zero fun t k => if_pos (C t k m))) t (mem_range.2 k))
  rw [pick w _ cfs_zero] at H; rw [dst, ← r_] at H R ⊢
  --> H : Near (net.nd r) T (∑ t ∈ range heavyN, cfs (heavy t)) a
  --> R : (net.nd r).r.τ = ↑(pin_t (nd_pin sink)) / 2 ^ 60
  --> ⊢ Chain.Small (net.nd r) (T - net.z r) (a + uv columns)
  have S := columns_ ▸ uv_fold (rs_job.columnsT.eq_def column) J
  --> S : ∑ k ∈ range J, uv (column k) ≤ uv columns
  have E j (k : j ∈ range J) : letI φ := (net.nd r).l.k * (net.nd r).r.τ + 1
      (∀ m ∈ range M, peak m j < rs_bad) ∧ √(φ * ∑ m ∈ range M, min 1 (φ / (m + 1)) * ((net.nd r).l.k ^ m * uv (peak m j)) ^ 2) ≤ uv (column j) := by
    have := lt_of_sum S h k
    --> this : column j < rs_bad
    revert this; rw [column_]; unlet; split_ifs with c; swap; /-> one : ℕ → ℕ;  one_ : one = fun m => have b := rs_mul (ub_pow (rs_k r) m) (peak m j); rs_mul (min ub_one (ub_mul phi (ub_inv (m + 1)))) (rs_mul b b);  squares : ℕ;  squares_ : squares = rs_job.squaresT one M;  c : ¬rs_mul phi squares < rs_bad  ⊢ rs_bad < rs_bad → (∀ m ∈ range M, peak m j < rs_bad) ∧ … ≤ uv rs_bad -/ exact (·.false.elim)
    --> one : ℕ → ℕ
    --> one_ : one = fun m => have b := rs_mul (ub_pow (rs_k r) m) (peak m j); rs_mul (min ub_one (ub_mul phi (ub_inv (m + 1)))) (rs_mul b b)
    --> squares : ℕ;  squares_ : squares = rs_job.squaresT one M;  c : rs_mul phi squares < rs_bad
    --> ⊢ ub_sqrt (rs_mul phi squares) < rs_bad → (∀ m ∈ range M, peak m j < rs_bad) ∧ … ≤ uv (ub_sqrt (rs_mul phi squares))
    obtain ⟨a1, a2, a3⟩ := mul_lt c
    --> a1 : phi < rs_bad;  a2 : squares < rs_bad;  a3 : uv phi * uv squares ≤ uv (rs_mul phi squares)
    have S := squares_ ▸ uv_fold (rs_job.squaresT.eq_def one) M
    --> S : ∑ k ∈ range M, uv (one k) ≤ uv squares
    subst one
    --> squares_ : squares = rs_job.squaresT (fun m => have b := rs_mul (ub_pow (rs_k r) m) (peak m j); rs_mul (min ub_one (ub_mul phi (ub_inv (m + 1)))) (rs_mul b b)) M
    --> S : ∑ k ∈ range M, uv ((fun m => have b := rs_mul (ub_pow (rs_k r) m) (peak m j); rs_mul (min ub_one (ub_mul phi (ub_inv (m + 1)))) (rs_mul b b)) k) ≤ uv squares
    have φ : Up _ _ := ((Le.self _).fma (.const (uv_ulps _)) .one).mono phi_.ge
    --> φ : Up (uv (rs_k r) * (↑(pin_t (nd_pin sink)) / 2 ^ 60) + 1) phi
    have b m := (Le.const (uv_pow (rs_k r) m)).mul (.self (D := ℝ) (peak m j))
    --> b : ∀ (m : ℕ), Le (fun z => uv (rs_k r) ^ m * uv (peak m j)) (rs_mul (ub_pow (rs_k r) m) (peak m j))
    rw [R, show (net.nd r).l.k = uv (rs_k r) from rfl]
    --> ⊢ … → (∀ m ∈ range M, peak m j < rs_bad) ∧ √((uv (rs_k r) * (↑(pin_t (nd_pin sink)) / 2 ^ 60) + 1) * ∑ m ∈ range M, min 1 ((uv (rs_k r) * (↑(pin_t (nd_pin sink)) / 2 ^ 60) + 1) / (↑m + 1)) * (uv (rs_k r) ^ m * uv (peak m j)) ^ 2) ≤ uv (ub_sqrt (rs_mul phi squares))
    refine fun _ => ⟨fun m k => (mul_lt (mul_lt (mul_lt (lt_of_sum S a2 k :)).2.1).1).2.1,
      (Real.sqrt_le_sqrt ((φ.mul (.sum S fun m _ => (Le.const ?_).mul ((b m).mul (b m)).cast)).le c)).trans (uv_sqrt _)⟩
    --> x✝¹ : ub_sqrt (rs_mul phi squares) < rs_bad;  m : ℕ;  x✝ : m < M
    --> ⊢ … ≤ uv (min ub_one (ub_mul phi (ub_inv (m + 1))))
    grw [uv_min, uv_one, ← uv_mul, ← uv_inv, φ.le a1, mul_one_div, Nat.cast_succ]
  rw [sub_eq_add_neg]
  --> ⊢ Chain.Small (net.nd r) (T + -net.z r) (a + uv columns)
  refine ((H.add (ok.near_ten fun m i j h => It.z_out fun ⟨a, b, c⟩ => h ⟨a.trans_le (z_M_le Known.z hz), c.trans_le (z_I_le Known.z hz a b), b.trans_le (z_J_le Known.z hz a)⟩)).small
    (b := (uv <| peak · ·)) ok.l (resid_out w) le_rfl (by simp) fun m hm i hi j hj => ?_).mono (add_le_add (add_zero a).le ((sum_le_sum (E · · |>.2)).trans S))
  --> m : ℕ;  hm : m < M;  i : ℕ;  hi : i < I;  j : ℕ;  hj : j < J
  --> ⊢ |(∑ t ∈ range heavyN, cfs (heavy t) + fun m i j => -z_coef r i j m / 2 ^ min i 1) m i j| / cheb (↑i) ((net.nd r).l.R / (net.nd r).l.h) ≤ uv (peak m j)
  have p := cheb_pos i ok.l.one_lt.le
  --> p : 0 < cheb (↑i) ((net.nd r).l.R / (net.nd r).l.h)
  have := (((value_spec (j := j) (z_ ▸ uv_z_scale Known.z hz) hi (C m)).mul (.of ((WLe.const' (uv_nonneg (rs_unit (grain sink m i)))).mul
    ((WLe.const' (one_div_pos.2 p).le).mono (((isPin r).ellipse ok.l).weight i))) (uv_mul ..))).mono (b := peak m j) (by
    --> ⊢ rs_mul (value m i j (grain sink m i)) (ub_mul (rs_unit (grain sink m i)) (rs_weight (rs_rate (nd_pin r)) i)) ≤ peak m j
    rw [peak_]; exact (le_fold (rs_job.crestT.eq_def _) hi).trans' (by simp only [entry_, grains_, unpair hi, rate_, le_rfl]))).abs_le ((E j (mem_range.2 hj)).1 m (mem_range.2 hm))
  --> this : |resid m i j / uv (rs_unit (grain sink m i)) * (uv (rs_unit (grain sink m i)) * (1 / cheb (↑i) ((net.nd r).l.R / (net.nd r).l.h)))| ≤ uv (peak m j)
  rwa [← mul_assoc, div_mul_cancel₀ _ (uv_pos _).ne', mul_one_div, abs_div, abs_of_pos p] at this

end Nd

theorem node_small [Known] (hv : v < nd_count) : node v < 65535 → ∃ a, node v = rs_count RATE v a (luck v) ∧ (a < rs_bad → Small (dst v) (net.res (nd_rev v)) (uv a)) := by
  rw [node_]; unlet; split_ifs with c; swap; /-> loss : ℕ → ℕ;  loss_ : loss = fun t => have slot := nd_first v - FIRST + t; if used v t = 0 then light slot v else claim slot (ITEM slot) v;  lost : ℕ;  lost_ : lost = rs_job.lostT v loss (2 * nd_deg v);  found : ℕ;  found_ : found = explicit v;  count : ℕ;  count_ : count = rs_count RATE v (ub_add lost found) (luck v);  c : ¬FIRST ≤ nd_first v  ⊢ 65535 < 65535 → ∃ a, 65535 = rs_count RATE v a (luck v) ∧ … -/ nofun
  --> loss : ℕ → ℕ
  --> loss_ : loss = fun t => have slot := nd_first v - FIRST + t; if used v t = 0 then light slot v else claim slot (ITEM slot) v
  --> lost : ℕ;  lost_ : lost = rs_job.lostT v loss (2 * nd_deg v);  found : ℕ;  found_ : found = explicit v
  --> count : ℕ;  count_ : count = rs_count RATE v (ub_add lost found) (luck v);  c : FIRST ≤ nd_first v
  --> ⊢ count < 65535 → ∃ a, count = rs_count RATE v a (luck v) ∧ …
  refine fun _ => ⟨_, count_, fun h => ?_⟩
  --> x✝ : count < 65535;  h : ub_add lost found < rs_bad
  --> ⊢ Chain.Small (dst v) (net.res (nd_rev v)) (uv (ub_add lost found))
  have S := lost_ ▸ uv_heap (rs_job.lostT.eq_def v loss)
  --> S : ∑ k ∈ range (nd_deg v), uv (loss k) ≤ uv lost
  have E t (k : t ∈ range (nd_deg v)) : Heavy (nd_item (nd_first v + t)) v (used v t) (loss t) := by
    have g := pre_item hv k; have l := lt_of_sum S (add_lt h).1 k
    --> g : Pre (nd_item (nd_first v + t)) v;  l : loss t < rs_bad
    rw [show nd_first v + t = FIRST + (nd_first v - FIRST + t) by omega] at g ⊢
    --> g : Pre (nd_item (FIRST + (nd_first v - FIRST + t))) v
    --> ⊢ Heavy (nd_item (FIRST + (nd_first v - FIRST + t))) v (used v t) (loss t)
    simp only [loss_, light_, WORD_, MASS_] at l ⊢; split_ifs at l ⊢ with e
    --> e : used v t = 0
    --> l : rs_mul (rs_dec (rs_wordT (rs_half (nd_item (FIRST + (nd_first v - FIRST + t))))) (nd_len v)) (rs_massT (nd_item (FIRST + (nd_first v - FIRST + t)))) < rs_bad
    --> ⊢ Heavy … v (used v t) (rs_mul (rs_dec (rs_wordT (rs_half (nd_item (FIRST + (nd_first v - FIRST + t))))) (nd_len v)) (rs_massT (nd_item (FIRST + (nd_first v - FIRST + t)))))
    · exact e ▸ ⟨cfs.eq_1 0 ▸ cfs_zero ▸ .of (g.small.mono (mul_lt l).2.2), nofun⟩
    --> e : ¬used v t = 0;  l : claim (nd_first v - FIRST + t) (ITEM (nd_first v - FIRST + t)) v < rs_bad
    --> ⊢ Heavy … v (used v t) (claim (nd_first v - FIRST + t) (ITEM (nd_first v - FIRST + t)) v)
    simp only [used_] at e ⊢; split_ifs at e ⊢ with b
    --> b : rs_e (ITEM (nd_first v - FIRST + t)) = rs_bad;  e : ¬0 = 0  ⊢ Heavy … v 0 …
    exacts [(e rfl).elim, item_spec g b e]
  have ok := sysOK.node v hv
  --> ok : cert.NodeOK v
  erw [Net.res_eq (S := net) sysOK ok.rev_lt, ok.rev_rev, sum_its hv]; subst found
  --> count_ : count = rs_count RATE v (ub_add lost (explicit v)) (luck v)
  --> h : ub_add lost (explicit v) < rs_bad
  --> ⊢ Chain.Small (dst v) (∑ t ∈ range (nd_deg v), net.coef (nd_item (nd_first v + t)) • net.part (nd_item (nd_first v + t)) (cert.nrev v) - net.z (cert.nrev v)) (uv (ub_add lost (explicit v)))
  exact (@Nd.explicit_spec _ ⟨v⟩ _ _ _ hv ((Near.sum (E · · |>.1)).mono S) (E · · |>.2) (add_lt h).2).mono (uv_add ..)
end L.Resid
end
end

section -- L.Resid.Main
/-! # T3: the bet on the residuals. -/

set_option autoImplicit false
set_option maxHeartbeats 200000

noncomputable section
namespace L.Resid
open Numerics Fx Wiener Chain Finset Real Chance MeasureTheory

theorem sum_exp_div (n c : ℕ) : ∑ u ∈ range (n + 1), exp (-((c + u) / (n + 1) : ℕ)) ≤ (n + 1) * exp (-(c / (n + 1) / 1.6)) := by
  induction c with
  --> ⊢ ∑ u ∈ range (n + 1), rexp (-↑((0 + u) / (n + 1))) ≤ (↑n + 1) * rexp (-(↑0 / (↑n + 1) / 1.6))
  | zero => rw [sum_congr rfl fun u k => by rw [zero_add, Nat.div_eq_of_lt (mem_range.1 k)]]; /-> ⊢ ∑ u ∈ range (n + 1), rexp (-↑0) ≤ (↑n + 1) * rexp (-(↑0 / (↑n + 1) / 1.6)) -/ simp
  | succ c ih =>
    --> ih : ∑ u ∈ range (n + 1), rexp (-↑((c + u) / (n + 1))) ≤ (↑n + 1) * rexp (-(↑c / (↑n + 1) / 1.6))
    --> ⊢ ∑ u ∈ range (n + 1), rexp (-↑((c + 1 + u) / (n + 1))) ≤ (↑n + 1) * rexp (-(↑(c + 1) / (↑n + 1) / 1.6))
    have e := (sum_range_succ' (fun u => exp (-((c + u) / (n + 1) : ℕ))) (n + 1)).symm.trans (sum_range_succ ..)
    --> e : ∑ k ∈ range (n + 1), rexp (-↑((c + (k + 1)) / (n + 1))) + rexp (-↑((c + 0) / (n + 1))) = ∑ x ∈ range (n + 1), rexp (-↑((c + x) / (n + 1))) + rexp (-↑((c + (n + 1)) / (n + 1)))
    have h : ∑ u ∈ range (n + 1), exp (-((c + u) / (n + 1) : ℕ)) ≤ ∑ u ∈ range (n + 1), exp (-(c / (n + 1) : ℕ)) := by gcongr; /-> u : ℕ;  a✝ : u ∈ range (n + 1)  ⊢ c ≤ c + u -/ simp
    rw [sum_const, card_range, nsmul_eq_mul, Nat.cast_succ, ← div_le_iff₀' n.cast_add_one_pos] at h
    --> h : (∑ u ∈ range (n + 1), rexp (-↑((c + u) / (n + 1)))) / (↑n + 1) ≤ rexp (-↑(c / (n + 1)))
    simp only [add_right_comm c 1, add_assoc c _ 1, eq_sub_of_add_eq e, Nat.add_div_right _ n.add_one_pos, Nat.cast_succ, add_div, neg_add, exp_add, add_zero]
    --> ⊢ ∑ x ∈ range (n + 1), rexp (-↑((c + x) / (n + 1))) + rexp (-↑(c / (n + 1))) * rexp (-1) - rexp (-↑(c / (n + 1))) ≤ (↑n + 1) * (rexp (-(↑c / (↑n + 1) / 1.6)) * rexp (-(1 / (↑n + 1) / 1.6)))
    grw [← mul_assoc, ← ih, ← one_sub_le_exp_neg (_ / _), exp_neg_one_lt_d9.le]
    --> ⊢ … + rexp (-↑(c / (n + 1))) * 0.3678794412 - rexp (-↑(c / (n + 1))) ≤ (∑ u ∈ range (n + 1), rexp (-↑((c + u) / (n + 1)))) * (1 - 1 / (↑n + 1) / 1.6)
    linear_combination h / 1.6 + (exp_pos (-(c / (n + 1) : ℕ))).le * (0.375 - 0.3678794412)

theorem bet_round (N n : ℕ) (B : ℕ → ℝ) : ∫⁻ d, .ofReal (exp (-(∑ v ∈ range N, (⌈B v * (n + 1)⌉₊ + randint d v (n + 1)) / (n + 1) : ℕ))) ∂law ≤
    .ofReal (exp (-∑ v ∈ range N, B v / 1.6)) := by
  simp only [Nat.cast_sum, ← sum_neg_distrib, exp_sum, ENNReal.ofReal_prod_of_nonneg, exp_nonneg, implies_true]
  --> ⊢ ∫⁻ (d : Draw), ∏ i ∈ range N, ENNReal.ofReal (rexp (-↑((⌈B i * (↑n + 1)⌉₊ + randint d i (n + 1)) / (n + 1)))) ∂law ≤ ∏ i ∈ range N, ENNReal.ofReal (rexp (-(B i / 1.6)))
  let f v (u : ℕ) := ENNReal.ofReal (exp (-((⌈B v * (n + 1)⌉₊ + u) / (n + 1) : ℕ)))
  have M v := measurable_randint v (n + 1)
  --> M : ∀ (v : ℕ), Measurable fun x => randint x v (n + 1)
  refine (ProbabilityTheory.lintegral_prod_eq_prod_lintegral_of_indepFun _ (fun v d => f v (randint d v (n + 1))) (indep_uniform.comp _ fun v =>
    (measurable_from_nat (f := … (left out)
  --> v : ℕ;  x✝ : v ∈ range N
  --> ⊢ ∫⁻ (ω : Draw), f v (randint ω v (n + 1)) ∂law ≤ ENNReal.ofReal (rexp (-(B v / 1.6)))
  have R k (h : k ∈ range (n + 1)) : law.map (randint · v (n + 1)) {k} = .ofReal (1 / (n + 1 : ℕ)) := by
    rw [← law_randint v (mem_range.1 h), ofReal_measureReal, Measure.map_apply (M v) .of_discrete]; /-> ⊢ law ((fun x => randint x v (n + 1)) ⁻¹' {k}) = law {d | randint d v (n + 1) = k} -/ rfl
  rw [← lintegral_map measurable_from_nat (M v), ← Measure.restrict_eq_self_of_ae_mem (s := ↑(range (n + 1))) ((ae_map_iff (M v).aemeasurable .of_discrete).2
    (.of_forall fun d => mem_range.2 (randint_lt d v n.succ_pos))), lintegral_finset, sum_congr rfl fun k h => congrArg _ (R k h), ← sum_mul,
    ← ENNReal.ofReal_sum_of_nonneg fun _ _ => exp_nonneg _, ← ENNReal.ofReal_mul' (by positivity)]
  --> ⊢ ENNReal.ofReal ((∑ i ∈ range (n + 1), rexp (-↑((⌈B v * (↑n + 1)⌉₊ + i) / (n + 1)))) * (1 / ↑(n + 1))) ≤ …
  grw [sum_exp_div, ← Nat.le_ceil]; push_cast; field_simp; /-> ⊢ ENNReal.ofReal (rexp (-(B v / 1.6))) ≤ ENNReal.ofReal (rexp (-(B v / 1.6))) -/ rfl

def best (v : ℕ) := sInf {a | Small (dst v) (net.res (nd_rev v)) (uv a)}

def cost (K v : ℕ) : ℝ := if v < nd_count ∧ ¬nd_neg v < v then uv (rs_price K v) * (uv (best v) * uv (best v)) else 0

def due (d : Draw) (K v : ℕ) := (⌈cost K v * 2 ^ 30⌉₊ + randint d v (2 ^ 30)) / 2 ^ 30

def owed (d : Draw) (K lo hi w : ℕ) := w % 2 ^ 16 + ∑ t ∈ range (hi - lo), if rs_lacks (w / 2 ^ 16) (lo + t) = 0 then 0 else due d K (lo + t)

variable {d e : Draw} {K v n w lo hi k : ℕ}

theorem due_zero (h : ¬(v < nd_count ∧ ¬nd_neg v < v)) : due d K v = 0 := by rw [due, cost, if_neg h]; /-> ⊢ (⌈0 * 2 ^ 30⌉₊ + randint d v (2 ^ 30)) / 2 ^ 30 = 0 -/ simp [randint_lt]

theorem job_congr (h : ∀ v < nd_count, randint d v (2 ^ 30) = randint e v (2 ^ 30)) : rs_job d K lo hi w k = rs_job e K lo hi w k := by
  rewrite [rs_job.eq_def, funext fun v => ite_congr rfl (h v) fun _ => Eq.refl 0]; exact (rs_job.eq_def ..).symm

variable [Known]

theorem best_spec (h : v < nd_count) : Small (dst v) (net.res (nd_rev v)) (uv (best (z_rep v))) := by
  refine by_neg (P := fun v => Small (dst v) (net.res (nd_rev v)) (uv (best (z_rep v)))) h (fun v h c => ?_) fun v h H => ?_ <;> have ok := sysOK.node v h
  --> h✝ : v✝ < nd_count;  c : ¬nd_neg v < v;  ok : cert.NodeOK v
  · obtain ⟨x, H⟩ := netOK.fin_res _ ok.rev_lt
    --> x : ℝ;  H : TLe (net.res (cert.nrev v)) x
    rw [z_rep, min_eq_left (not_lt.1 c)]; /-> ⊢ Chain.Small (dst v) (net.res (nd_rev v)) (uv (best v)) -/ exact Nat.sInf_mem (s := {a | Small _ _ (uv a)}) ⟨_, H.small.mono ((Nat.le_ceil x).trans (uv_nat _))⟩
  --> h✝ : v✝ < nd_count;  H : Chain.Small (dst v) (net.res (nd_rev v)) (uv (best (z_rep v)))
  --> ok : cert.NodeOK v
  --> ⊢ Chain.Small (dst (nd_neg v)) (net.res (nd_rev (nd_neg v))) (uv (best (z_rep (nd_neg v))))
  rw [rep_neg h, dst, show nd_rev (nd_neg v) = _ from ok.rev_neg]; /-> ⊢ Chain.Small (net.nd (cert.nneg (cert.nrev v))) (net.res (cert.nneg (cert.nrev v))) (uv (best (z_rep v))) -/ exact netOK.res ok.rev_lt H

theorem due_le [Job] (h : node v < 65535) : due DRAW RATE v ≤ node v := by
  by_cases hv : v < nd_count; swap; /-> hv : ¬v < nd_count -/ simp [due_zero, hv]
  --> hv : v < nd_count
  obtain ⟨a, e, H⟩ := node_small hv h
  --> a : ℕ;  e : node v = rs_count RATE v a (luck v)
  --> H : a < rs_bad → Chain.Small (dst v) (net.res (nd_rev v)) (uv a)
  simp only [e, rs_count, luck_, if_pos hv] at h ⊢; split_ifs at h ⊢ with c; swap; /-> c : ¬rs_mul (rs_price RATE v) (rs_mul a a) < rs_unit 656;  h : 65535 < 65535  ⊢ due DRAW RATE v ≤ 65535 -/ omega
  --> c : rs_mul (rs_price RATE v) (rs_mul a a) < rs_unit 656
  --> h : (ub_ceil (30 * 2 ^ 16 + rs_mul (rs_price RATE v) (rs_mul a a)) + randint DRAW v (2 ^ 30)) / 2 ^ 30 < 65535
  --> ⊢ due DRAW RATE v ≤ (ub_ceil (30 * 2 ^ 16 + rs_mul (rs_price RATE v) (rs_mul a a)) + randint DRAW v (2 ^ 30)) / 2 ^ 30
  replace c := c.trans (show _ < rs_bad by rw [rs_unit]; /-> ⊢ ub_one - 640 * 2 ^ 16 + 2 ^ 16 * 656 < rs_bad -/ decide)
  --> c : rs_mul (rs_price RATE v) (rs_mul a a) < rs_bad
  refine Nat.div_le_div_right (Nat.add_le_add_right (Nat.ceil_le.2 ?_) _)
  --> ⊢ cost RATE v * 2 ^ 30 ≤ ↑(ub_ceil (30 * 2 ^ 16 + rs_mul (rs_price RATE v) (rs_mul a a)))
  rw [cost]; split; swap; /-> h✝ : ¬(v < nd_count ∧ ¬nd_neg v < v)  ⊢ 0 * 2 ^ 30 ≤ ↑(ub_ceil (30 * 2 ^ 16 + rs_mul (rs_price RATE v) (rs_mul a a))) -/ simp
  --> h✝ : v < nd_count ∧ ¬nd_neg v < v  ⊢ uv (rs_price RATE v) * (uv (best v) * uv (best v)) * 2 ^ 30 ≤ …
  grw [← uv_ceil, add_comm, uv_shl, ← ((Le.self _).mul ((Le.self a).mul (.self a))).le c, ← sq, ← sq, uv_mono (show best v ≤ a from Nat.sInf_le (H (mul_lt (mul_lt c).2.1).1))]

theorem job_spec [Job] (h : n < 65535) : owed DRAW RATE LO HI (rs_job DRAW RATE LO HI TALLY TRY) ≤ n → owed DRAW RATE LO HI TALLY ≤ n := by
  have E a b : (2 ^ 16 * a + min b 65535) % 2 ^ 16 = min b 65535 ∧ (2 ^ 16 * a + min b 65535) / 2 ^ 16 = a := by omega
  simp only [job_eq, owed, E, ← min_add_add_right, min_le_iff, add_assoc, ← sum_add_distrib]
  rintro (H | H); swap; /-> H : (65535 + ∑ x ∈ range (HI - LO), if rs_lacks (rs_job.REDO LO MORE LEVEL PAGES LAST COUNT (HI - LO)) (LO + x) = 0 then 0 else due DRAW RATE (LO + x)) ≤ n  ⊢ (TALLY % 2 ^ 16 + ∑ t ∈ range (HI - LO), if rs_lacks (TALLY / 2 ^ 16) (LO + t) = 0 then 0 else due DRAW RATE (LO + t)) ≤ n -/ omega
  --> H : TALLY % 2 ^ 16 + ∑ x ∈ range (HI - LO), ((if rs_lacks (rs_job.REDO LO MORE LEVEL PAGES LAST COUNT (HI - LO)) (LO + x) = 0 then COUNT x else 0) + if rs_lacks (rs_job.REDO LO MORE LEVEL PAGES LAST COUNT (HI - LO)) (LO + x) = 0 then 0 else due DRAW RATE (LO + x)) ≤ n
  --> ⊢ (TALLY % 2 ^ 16 + ∑ t ∈ range (HI - LO), if rs_lacks (TALLY / 2 ^ 16) (LO + t) = 0 then 0 else due DRAW RATE (LO + t)) ≤ n
  refine H.trans' (Nat.add_le_add_left (sum_le_sum fun t k => ?_) _)
  --> t : ℕ;  k : t ∈ range (HI - LO)
  --> ⊢ (if … then 0 else due DRAW RATE (LO + t)) ≤ (if rs_lacks (rs_job.REDO LO MORE LEVEL PAGES LAST COUNT (HI - LO)) (LO + t) = 0 then COUNT t else 0) + if rs_lacks (rs_job.REDO LO MORE LEVEL PAGES LAST COUNT (HI - LO)) (LO + t) = 0 then 0 else due DRAW RATE (LO + t)
  replace H := (single_le_sum_of_canonicallyOrdered k).trans_lt ((le_of_add_le_right H).trans_lt h)
  --> H : ((if rs_lacks … (LO + t) = 0 then COUNT t else 0) + if rs_lacks … (LO + t) = 0 then 0 else due DRAW RATE (LO + t)) < 65535
  have := @due_le (LO + t) _ _
  --> this : node (LO + t) < 65535 → due DRAW RATE (LO + t) ≤ node (LO + t)
  rw [COUNT_] at H ⊢; clear * - H this; /-> H : ((if … then if rs_lacks (TALLY / 2 ^ 16) (LO + t) = 0 then 0 else node (LO + t) else 0) + …) < 65535  ⊢ … ≤ (if … then if rs_lacks (TALLY / 2 ^ 16) (LO + t) = 0 then 0 else node (LO + t) else 0) + … -/ split_ifs at H ⊢ <;> omega

theorem total_spec (F : RsJobNum_facts) : rs_total d K < 65535 → ∑ v ∈ range nd_count, due d K v ≤ rs_total d K := by
  unlet rs_total; intro h
  --> count : ℕ → ℕ
  --> count_ : count = fun t => have again := fun w k => if w < 2 ^ 16 then w else rs_job d K (ru_lo t) (ru_hi t) w k; min (again (again (again (again (again (2 ^ 16) 0) 1) 2) 3) 4) 65535
  --> h : ∑ t ∈ range ru_jobs, count t < 65535
  --> ⊢ ∑ v ∈ range nd_count, due d K v ≤ ∑ t ∈ range ru_jobs, count t
  rw [← sum_fiberwise_of_maps_to fun v k => mem_range.2 (F.1 v (mem_range.1 k)).1]
  --> ⊢ ∑ j ∈ range ru_jobs, ∑ i ∈ range nd_count with ru_job i = j, due d K i ≤ ∑ t ∈ range ru_jobs, count t
  refine sum_le_sum fun t k => ?_
  --> t : ℕ;  k : t ∈ range ru_jobs  ⊢ ∑ i ∈ range nd_count with ru_job i = t, due d K i ≤ count t
  replace h := (single_le_sum_of_canonicallyOrdered k).trans_lt h
  --> h : count t < 65535
  have := congrFun count_ t
  --> this : count t = have again := fun w k => if w < 2 ^ 16 then w else rs_job d K (ru_lo t) (ru_hi t) w k; min (again (again (again (again (again (2 ^ 16) 0) 1) 2) 3) 4) 65535
  revert this; beta_reduce; unlet; intro e
  --> again : ℕ → ℕ → ℕ
  --> again_ : again = fun w k => if w < 2 ^ 16 then w else rs_job d K (ru_lo t) (ru_hi t) w k
  --> e : count t = min (again (again (again (again (again (2 ^ 16) 0) 1) 2) 3) 4) 65535
  have A {w k} : owed d K (ru_lo t) (ru_hi t) (again w k) ≤ count t → owed d K (ru_lo t) (ru_hi t) w ≤ count t := by
    simp only [again_]; split; /-> h✝ : w < 2 ^ 16  ⊢ owed d K (ru_lo t) (ru_hi t) w ≤ count t → owed d K (ru_lo t) (ru_hi t) w ≤ count t -/ exacts [id, @job_spec _ _ ⟨d, K, _, _, w, k⟩ h]
  have B : again (again (again (again (again (2 ^ 16) 0) 1) 2) 3) 4 = count t ∧ count t / 2 ^ 16 = 0 := by omega
  refine le_trans ?_ (@A (2 ^ 16) 0 (@A _ 1 (@A _ 2 (@A _ 3 (@A _ 4 (by simp only [owed, B]; /-> ⊢ (count t % 2 ^ 16 + ∑ x ∈ range (ru_hi t - ru_lo t), if rs_lacks 0 (ru_lo t + x) = 0 then 0 else due d K (ru_lo t + x)) ≤ count t -/ simp [rs_lacks, Nat.mod_le]))))))
  --> ⊢ ∑ i ∈ range nd_count with ru_job i = t, due d K i ≤ owed d K (ru_lo t) (ru_hi t) (2 ^ 16)
  refine (sum_le_sum_of_subset (t := Ico (ru_lo t) (ru_hi t)) fun v k => ?_).trans (le_add_left ((sum_Ico_eq_sum_range ..).trans_le (sum_le_sum fun v _ => ?_)))
  --> v : ℕ;  k : v ∈ {i ∈ range nd_count | ru_job i = t}  ⊢ v ∈ Ico (ru_lo t) (ru_hi t)
  · obtain ⟨a, rfl⟩ := mem_filter.1 k; exact mem_Ico.2 (F.1 v (mem_range.1 a)).2
  --> v : ℕ;  x✝ : v ∈ range (ru_hi t - ru_lo t)
  --> ⊢ due d K (ru_lo t + v) ≤ if rs_lacks (2 ^ 16 / 2 ^ 16) (ru_lo t + v) = 0 then 0 else due d K (ru_lo t + v)
  split_ifs with c; /-> c : rs_lacks (2 ^ 16 / 2 ^ 16) (ru_lo t + v) = 0  ⊢ due d K (ru_lo t + v) ≤ 0 -/ exacts [(due_zero (·.2 (by simpa [rs_lacks] using c))).le, le_rfl]

theorem super (F : RsEstNum_facts) : net.Super (fun v => uv (ru_n (z_rep v))) fun v => uv (ru_x (z_rep v)) := fun v h => by
  --> ⊢ 0 < (fun v => uv (ru_n (z_rep v))) v ∧ 0 ≤ (fun v => uv (ru_x (z_rep v))) v ∧ (fun v => uv (ru_n (z_rep v))) v + ∑ s ∈ steps net.toSys v, |net.coef s.fst| * net.γ s.fst (net.nrev v) * (fun v => uv (ru_x (z_rep v))) s.snd ≤ (fun v => uv (ru_x (z_rep v))) v
  have l := (sysOK.node v h).rev_lt
  --> l : cert.nrev v < cert.M
  refine ⟨uv_pos _, uv_nonneg _, ?_⟩; beta_reduce
  --> ⊢ uv (ru_n (z_rep v)) + ∑ s ∈ steps net.toSys v, … * uv (ru_x (z_rep s.snd)) ≤ uv (ru_x (z_rep v))
  grw [steps, sum_sigma, ← uv_mono (F.1 v h), ← uv_add, rs_super, ← uv_heap (rs_super.totalT.eq_def _ _)]
  --> ⊢ uv (ru_n (z_rep v)) + ∑ a ∈ (net.items (net.nrev v)).toFinset, ∑ s ∈ (net.nodes (irev a)).toFinset, |net.coef ⟨a, s⟩.fst| * net.γ ⟨a, s⟩.fst (net.nrev v) * uv (ru_x (z_rep ⟨a, s⟩.snd)) ≤ uv (ru_n (z_rep v)) + ∑ k ∈ range (nd_deg (nd_rev v)), uv (ub_mul (rs_light (nd_item (nd_first (nd_rev v) + k)) (nd_rev v)) (rs_flow (nd_item (nd_first (nd_rev v) + k))))
  refine add_le_add le_rfl ((sum_its l _).trans_le (sum_le_sum fun t k => ?_))
  --> t : ℕ;  k : t ∈ range (nd_deg (cert.nrev v))
  --> ⊢ ∑ s ∈ (net.nodes (irev (nd_item (nd_first (cert.nrev v) + t)))).toFinset, |net.coef ⟨nd_item (nd_first (cert.nrev v) + t), s⟩.fst| * net.γ ⟨nd_item (nd_first (cert.nrev v) + t), s⟩.fst (net.nrev v) * uv (ru_x (z_rep ⟨nd_item (nd_first (cert.nrev v) + t), s⟩.snd)) ≤ uv (ub_mul (rs_light (nd_item (nd_first (nd_rev v) + t)) (nd_rev v)) (rs_flow (nd_item (nd_first (nd_rev v) + t))))
  have g : Pre (nd_item (nd_first (nd_rev v) + t)) _ := pre_item l k
  --> g : Pre (nd_item (nd_first (nd_rev v) + t)) (nd_rev v)
  refine (sum_nodes (irev_lt sysOK g.1) _).trans_le ?_
  --> ⊢ ∑ k ∈ range (it_deg (irev (nd_item (nd_first (nd_rev v) + t)))), |net.coef ⟨…, rs_nth (irev (nd_item (nd_first (nd_rev v) + t))) k⟩.fst| * net.γ ⟨…, rs_nth (irev (nd_item (nd_first (nd_rev v) + t))) k⟩.fst (net.nrev v) * uv (ru_x (z_rep ⟨…, rs_nth (irev (nd_item (nd_first (nd_rev v) + t))) k⟩.snd)) ≤ …
  simp only [rs_flow, if_neg (ne_zero_of_lt g.nth.choose_spec.1)]
  --> ⊢ ∑ x ∈ …, |net.coef (nd_item (nd_first (cert.nrev v) + t))| * net.γ (nd_item (nd_first (cert.nrev v) + t)) (net.nrev v) * uv (ru_x (z_rep (rs_nth … x))) ≤ uv (ub_mul … (ub_mul (rs_coef (nd_item (nd_first (nd_rev v) + t))) (rs_flow.totalT (fun k => ru_x (z_rep (rs_nth (rs_rev (nd_item (nd_first (nd_rev v) + t))) k))) (it_deg (rs_rev (nd_item (nd_first (nd_rev v) + t)))))))
  grw [← uv_mul, ← uv_mul, ← coef_le, ← uv_fold (rs_flow.totalT.eq_def _), mul_left_comm, ← mul_assoc, mul_sum]; /-> ⊢ … ≤ ∑ i ∈ range …, |cert.coef (nd_item (nd_first (nd_rev v) + t))| * uv (rs_light (nd_item (nd_first (nd_rev v) + t)) (nd_rev v)) * uv (ru_x (z_rep (rs_nth (rs_rev (nd_item (nd_first (nd_rev v) + t))) i))) -/ rfl

theorem cost_spec (F : RsEstNum_facts) : uv K * |cert.total - cert.Q z_coef| ≤ ∑ v ∈ range nd_count, cost K v := by
  let y v := uv (ru_x (z_rep v)) * (uv (rs_g v) * uv (best (z_rep v)) ^ 2 / uv (ru_n (z_rep (nd_rev v))))
  let w (a b : ℕ) : ℝ := if a < b then 0 else (if a = b then 1 else 2 : ℕ)
  have ok {v} (k : v < nd_count) : nd_neg v < nd_count ∧ nd_neg (nd_neg v) = v ∧ nd_rev (nd_rev v) = v ∧ z_rep (nd_rev (nd_neg v)) = z_rep (nd_rev v) :=
    have h := sysOK.node v k; ⟨h.2, h.4, h.3, (congrArg _ h.5).trans (rep_neg h.1)⟩
  have H := netOK.main (b := fun v => uv (best (z_rep (nd_rev v)))) (super F) (fun _ h => (node_spec h).2) fun v h =>
    ⟨uv_pos _, by simpa only [dst, ok h] using best_spec (v := nd_rev v) (sysOK.node v h).1⟩
  --> H : |net.total - net.Q net.Z| ≤ ∑ ν ∈ range net.M, uv (ru_x (z_rep ν)) * (uv (rs_g ν) * uv (best (z_rep (nd_rev (net.nrev ν)))) ^ 2 / uv (ru_n (z_rep (net.nrev ν))))
  have S : ∑ v ∈ range nd_count, y v * (1 - w (nd_neg v) v) = 0 := by
    refine sum_involution (fun v _ => nd_neg v) ?_ ?_ ?_ ?_ <;> simp +contextual only [mem_range, ok, y, rs_g, rep_neg, implies_true] <;> intro v _
    --> v : ℕ;  ha✝ : v < nd_count
    --> ⊢ uv (ru_x (z_rep v)) * (uv (ub_one - 2 ^ 31 + rs_coreT (z_rep v) / 2 ^ 32) * uv (best (z_rep v)) ^ 2 / uv (ru_n (z_rep (nd_rev v)))) * (1 - w (nd_neg v) v) + uv (ru_x (z_rep v)) * (uv (ub_one - 2 ^ 31 + rs_coreT (z_rep v) / 2 ^ 32) * uv (best (z_rep v)) ^ 2 / uv (ru_n (z_rep (nd_rev v)))) * (1 - w v (nd_neg v)) = 0
    · rw [← mul_add]; obtain c | c | c := lt_trichotomy (nd_neg v) v
      --> c : nd_neg v < v  ⊢ … * (1 - w (nd_neg v) v + (1 - w v (nd_neg v))) = 0
      all_goals first | norm_num [w, c, c.not_gt, c.ne, c.ne'] | simp [w, c]
    --> v : ℕ;  ha✝ : v < nd_count
    --> ⊢ uv (ru_x (z_rep v)) * (uv (ub_one - 2 ^ 31 + rs_coreT (z_rep v) / 2 ^ 32) * uv (best (z_rep v)) ^ 2 / uv (ru_n (z_rep (nd_rev v)))) * (1 - w (nd_neg v) v) ≠ 0 → nd_neg v ≠ v
    exact mt fun c => by simp [w, c]
  simp only [mul_one_sub, sum_sub_distrib, sub_eq_zero] at S
  --> S : ∑ x ∈ range nd_count, y x = ∑ x ∈ range nd_count, y x * w (nd_neg x) x
  refine (mul_le_mul_of_nonneg_left (H.trans_eq (.trans (sum_congr rfl fun v k => by erw [(ok (mem_range.1 k)).2.2.1]; rfl) S)) (uv_nonneg K)).trans
    ((mul_sum ..).trans_le (sum_le_sum fun v k => ?_))
  --> v : ℕ;  k : v ∈ range nd_count  ⊢ uv K * (y v * w (nd_neg v) v) ≤ cost K v
  simp only [cost, mem_range.1 k, true_and, ite_not, w, y]; split; /-> h✝ : nd_neg v < v  ⊢ uv K * (uv (ru_x (z_rep v)) * (uv (rs_g v) * uv (best (z_rep v)) ^ 2 / uv (ru_n (z_rep (nd_rev v)))) * 0) ≤ 0 -/ simp
  --> h✝ : ¬nd_neg v < v
  --> ⊢ uv K * (uv (ru_x (z_rep v)) * (uv (rs_g v) * uv (best (z_rep v)) ^ 2 / uv (ru_n (z_rep (nd_rev v)))) * ↑(if nd_neg v = v then 1 else 2)) ≤ uv (rs_price K v) * (uv (best v) * uv (best v))
  grw [rs_price, ← uv_mul, ← uv_mul, ← uv_nat, ← uv_div, ← uv_mul, show z_rep v = v from min_eq_left (by omega)]; /-> ⊢ uv K * (uv (ru_x v) * (uv (rs_g v) * uv (best v) ^ 2 / uv (ru_n (z_rep (nd_rev v)))) * ↑(if nd_neg v = v then 1 else 2)) ≤ uv K * ↑(if nd_neg v = v then 1 else 2) * (uv (ru_x v) * uv (rs_g v) / uv (ru_n (z_rep (nd_rev v)))) * (uv (best v) * uv (best v)) -/ exact le_of_eq (by ring)

theorem converges (F : RsEstNum_facts) : cert.Converges := netOK.converges (super F)

theorem bet (F : RsEstNum_facts) (G : RsJobNum_facts) (lam : ℝ) : Fine.Bet (fun d => rs_bet d lam) (lam * |cert.total - cert.Q z_coef|) := by
  simp only [rs_bet, and_comm (a := _ < 65535), ite_and _ (_ < 65535)]; generalize hK : ub_one + _ = K
  --> K : ℕ;  hK : ub_one + ub_log (1.6 * lam) 256 = K
  --> ⊢ Fine.Bet (fun d => if 1 < lam ∧ lam < 2 ^ 255 then if rs_total d K < 65535 then rexp (-↑(rs_total d K)) else 0 else 0) …
  refine .ite (fun h => ⟨?_, fun _ => by positivity, (lintegral_mono fun d => ?_).trans ((bet_round nd_count (2 ^ 30 - 1) (cost K)).trans ?_)⟩) fun _ => .lose
  --> h : 1 < lam ∧ lam < 2 ^ 255
  --> ⊢ Measurable fun d => if rs_total d K < 65535 then rexp (-↑(rs_total d K)) else 0
  · obtain ⟨f, e⟩ := (Function.factorsThrough_iff (f := fun d (v : Fin nd_count) => randint d v (2 ^ 30)) (rs_total · K)).1 fun d e h => by
      --> d e : Draw;  h : (fun d v => randint d (↑v) (2 ^ 30)) d = (fun d v => randint d (↑v) (2 ^ 30)) e
      --> ⊢ (fun x => rs_total x K) d = (fun x => rs_total x K) e
      simp only [rs_total, job_congr fun v k => congrFun h ⟨v, k⟩]
    --> f : (Fin nd_count → ℕ) → ℕ;  e : (fun x => rs_total x K) = f ∘ fun d v => randint d (↑v) (2 ^ 30)
    exact (measurable_from_nat (f := fun n => if n < 65535 then exp (-n) else 0)).comp (e ▸ (measurable_of_countable f).comp (by fun_prop))
  --> h : 1 < lam ∧ lam < 2 ^ 255;  d : Draw
  --> ⊢ ENNReal.ofReal (if rs_total d K < 65535 then rexp (-↑(rs_total d K)) else 0) ≤ ENNReal.ofReal (rexp (-↑(∑ v ∈ range nd_count, (⌈cost K v * (↑(2 ^ 30 - 1) + 1)⌉₊ + randint d v (2 ^ 30 - 1 + 1)) / (2 ^ 30 - 1 + 1))))
  · refine ENNReal.ofReal_le_ofReal ?_; split_ifs with c; swap; /-> c : ¬rs_total d K < 65535  ⊢ 0 ≤ rexp … -/ positivity
    --> c : rs_total d K < 65535  ⊢ rexp (-↑(rs_total d K)) ≤ rexp …
    grw [← total_spec G c]; /-> ⊢ rexp (-↑(∑ v ∈ range nd_count, due d K v)) ≤ … -/ norm_num only [due, le_rfl]
  --> h : 1 < lam ∧ lam < 2 ^ 255
  --> ⊢ ENNReal.ofReal (rexp (-∑ v ∈ range nd_count, cost K v / 1.6)) ≤ ENNReal.ofReal (rexp (-…))
  have : 1.6 * lam ≤ uv K := (@ub_log_spec _ 256 (by linarith) (by norm_num at h; linarith)).1.trans (by norm_num [← hK, uv_eq, ub_one_eq])
  gcongr; grw [← sum_div, ← cost_spec F, ← this]; /-> ⊢ lam * |cert.total - cert.Q z_coef| ≤ 1.6 * lam * |cert.total - cert.Q z_coef| / 1.6 -/ exact le_of_eq (by ring)
end L.Resid
end
end

section -- L.Top.Test
/-! # A bet that wins a factor of 10⁹ too often proves the bound. -/

namespace L.Top
open Numerics Chance MeasureTheory Real

theorem le_of_wins {f : Draw → ℝ} {c x : ℝ} (m : Measurable f) (p : ∀ d, 0 ≤ f d) (h : ∫⁻ d, .ofReal (f d) ∂law ≤ .ofReal (exp (-c)))
    (k : (1 : ℝ) / 10 ^ 9 < law.real {d | log 1000000000 ≤ log (f d * exp x) ∧ True}) : c ≤ x := by
  rw [show (1000000000 : ℝ) = 10 ^ 9 by norm_num] at k
  --> k : 1 / 10 ^ 9 < law.real {d | log (10 ^ 9) ≤ log (f d * rexp x) ∧ True}
  by_contra! e
  --> e : x < c  ⊢ False
  refine k.not_ge (ENNReal.toReal_le_of_le_ofReal (by positivity) ?_)
  --> ⊢ law {d | log (10 ^ 9) ≤ log (f d * rexp x) ∧ True} ≤ ENNReal.ofReal (1 / 10 ^ 9)
  calc law _ ≤ law {d | ENNReal.ofReal (10 ^ 9 * exp (-c)) ≤ .ofReal (f d)} := measure_mono fun d (w : log _ ≤ _ ∧ _) => by
        --> d : Draw;  w : log (10 ^ 9) ≤ log (f d * rexp x) ∧ True
        --> ⊢ d ∈ {d | ENNReal.ofReal (10 ^ 9 * rexp (-c)) ≤ ENNReal.ofReal (f d)}
        have : 1 < f d * exp x := (log_pos_iff (mul_nonneg (p d) (exp_nonneg x))).1 ((log_pos (by norm_num)).trans_le w.1)
        refine ENNReal.ofReal_le_ofReal ?_
        --> ⊢ 10 ^ 9 * rexp (-c) ≤ f d
        have := p d
        --> this : 0 ≤ f d
        grw [exp_neg, mul_inv_le_iff₀ (exp_pos c), (log_le_log_iff (by positivity) (by linarith)).1 w.1, e]
    _ ≤ _ := by
      grw [meas_ge_le_lintegral_div m.ennreal_ofReal.aemeasurable (by simp [exp_pos]) ENNReal.ofReal_ne_top, h,
        ← ENNReal.ofReal_div_of_pos (by positivity), div_mul_cancel_right₀ (exp_ne_zero _), one_div]

theorem of_claim (F : OneNum_facts) (G : ClaimNum_facts) (h : ct_sgn * ∑' w, trueVal w ≤ tp_claim) :
    (tp_side = 0 → Upper tp_bound) ∧ (tp_side = 1 → Lower tp_bound) := by
  obtain ⟨a, b⟩ := abs_le.1 (One.bound F)
  --> a : -on_err ≤ ∫ (x : Ray), log (d0 x) ∂mu - on_value
  --> b : ∫ (x : Ray), log (d0 x) ∂mu - on_value ≤ on_err
  have e := value_eq_trueVal
  --> e : value = 1 + log (5 / 2) + ∫ (x : Ray), log (d0 x) ∂mu - (∑' (w : Word), trueVal w) / (π * r)
  rw [tp_claim, ← div_le_iff₀' (by positivity), mul_div_assoc, ct_sgn, G.1] at h
  --> h : (if tp_side = 0 then -1 else 1) * ((∑' (w : Word), trueVal w) / (π * (2 / 5))) ≤ (if tp_side = 0 then -1 else 1) * (1 + log (5 / 2) + on_value - tp_bound) - on_err
  rw [show r = 2 / 5 from rfl] at e
  --> e : value = 1 + log (5 / 2) + ∫ (x : Ray), log (d0 x) ∂mu - (∑' (w : Word), trueVal w) / (π * (2 / 5))
  unfold Upper Lower
  --> ⊢ (tp_side = 0 → value ≤ tp_bound) ∧ (tp_side = 1 → tp_bound ≤ value)
  constructor <;> intro s <;> simp only [s, one_ne_zero, if_true, if_false] at h <;> linarith

end L.Top
end

section -- L.Wit.Walk
/-! # A ray that is shot with upward rounding bounds `nxt` from below. -/

set_option autoImplicit false
set_option maxHeartbeats 100000

noncomputable section
namespace L.Wit
open Real Geo Letter Numerics

theorem le_wt_sin (v : ℕ) : 2 ^ 60 * sin (v / 2 ^ 60) ≤ wt_sin v := by
  push_cast [wt_sin, Fx.cast_fx_pos]
  --> ⊢ 2 ^ 60 * sin (↑v / 2 ^ 60) ≤ 2 ^ 60 * max (fx_real (fx_sin (fx_nat v))) 0 + 16
  linarith only [le_max_left (fx_real (fx_sin (fx_nat v))) 0, Fx.fv_nat v ▸ (abs_le.1 (Fx.fv_sin (fx_nat v))).1]

theorem abs_wt_cos (v : ℕ) : |wt_cos v - 2 ^ 60 * (cos (v / 2 ^ 60) + 1)| ≤ 16 := by
  rw [wt_cos, Fx.cast_fx_pos, ← mul_sub, abs_mul, ← max_eq_left (neg_le_iff_add_nonneg.1 (neg_one_le_cos _))]
  --> ⊢ |2 ^ 60| * |max (fx_real (fx_add (fx_cos (fx_nat v)) (fx_nat (2 ^ 60)))) 0 - max (cos (↑v / 2 ^ 60) + 1) 0| ≤ 16
  grw [abs_max_sub_max_le_abs, Fx.fv_add, Fx.fv_nat, Nat.cast_pow, Nat.cast_two, div_self (by norm_num), add_sub_add_right_eq_sub,
    ← Fx.fv_nat, Fx.fv_cos]
  --> ⊢ |2 ^ 60| * (16 / 2 ^ 60) ≤ 16
  norm_num

def ray (a v : ℕ) : ℝ := v / 2 ^ 60 - (1 + a) * π / 4

def lev (a : ℝ) : ℝ := 2 / 5 * (1 + sin a)

def Test (A B : ℕ) (q s c Q : ℝ) : Prop := B ≠ 0 ∧ s < q ∨
  (A ≠ 0 → (A - 1) * s + 4 / 5 ≤ c + q) ∧ (B ≠ 0 ∧ s < q + (B - 1) * c ∨ A * s + 4 / 5 ≤ Q + q + B * c)

def Fit (x n : ℕ) (l : Letter) : Prop :=
  x / 4294967296 ≤ Comb.rank (if n = 0 then l else -l) ∧ Comb.rank (if n = 0 then l else -l) ≤ x % 4294967296

def Above (k a : ℕ) (l : Letter) : Prop := a = 1 ∧ l = axis ∨ a = 0 ∧ ∃ m, l = quad m ∧ (9 < k → k ≤ 1073741824 + m)

def Holds (n : ℕ) (P : ℝ → Prop) : Prop := (n = 0 → ∀ x, P x) ∧ (n ≤ 1 → ∃ x, P x)

def Reads (t d n : ℕ) (w : Word) (i : ℕ) : Prop := IsWord w ∧ ∀ k, Fit (wt_span t d k) n (nth w (i + k))

variable {A B A' B' a a' d f i k n q t v x : ℕ} {m : ℤ} {φ b c Q Q' : ℝ} {l l' : Letter} {P P' : ℝ → Prop} {w : Word}

theorem Holds.imp (h : Holds n P) (H : ∀ x, P x → P' x) : Holds n P' := ⟨fun e x => H x (h.1 e x), (h.2 · |>.imp H)⟩

theorem Holds.of (h : n ≤ 1 → ∀ x, P x) : Holds n P := ⟨(h <| ·.le.step), (⟨0, h · 0⟩)⟩

theorem P_bounds : wt_P ≤ 2 ^ 58 * π ∧ 2 ^ 58 * π ≤ wt_P + 1 := by
  rw [wt_P]; push_cast; /-> ⊢ 905502432259640355 ≤ 2 ^ 58 * π ∧ 2 ^ 58 * π ≤ 905502432259640355 + 1 -/ constructor <;> linarith only [pi_gt_d20, pi_lt_d20]

theorem D_eq : (wt_D : ℝ) = 2 ^ 62 / 5 + 1 / 5 := by norm_num [wt_D]

theorem lt_D : ¬wt_D ≤ 2 ^ 60 * lev c := by rw [D_eq, lev]; /-> ⊢ ¬2 ^ 62 / 5 + 1 / 5 ≤ 2 ^ 60 * (2 / 5 * (1 + sin c)) -/ linarith only [sin_le_one c]

theorem le_top_of_lt (h : q < wt_D) : q ≤ 2 ^ 60 * lev (π / 2) := by
  rw [lev, sin_pi_div_two]; /-> ⊢ ↑q ≤ 2 ^ 60 * (2 / 5 * (1 + 1)) -/ linarith only [show (q : ℝ) + 1 ≤ wt_D from mod_cast h, D_eq]

theorem cast_sub_ge (a b : ℕ) : (a - b : ℝ) ≤ (a - b : ℕ) := sub_le_iff_le_add.2 (mod_cast le_tsub_add)

theorem jump_spec {s e : ℕ} {S C : ℝ} (h : wt_jump A B q s e ≤ 2 ^ 60 * lev c) (hq : q ≤ 2 ^ 60 * Q)
    (hA : A ≤ 2 ^ 29 → A' ≤ A) (hB : B ≤ B') (hs : 2 ^ 60 * S ≤ s) (he : e ≤ 2 ^ 60 * C) : Test A' B' Q S C (lev c) := by
  rw [wt_jump] at h
  --> h : ↑(if B ≠ 0 ∧ s < q then 0 else if 2 ^ 29 < A ∨ A ≠ 0 ∧ (2 ^ 62 / A < s ∨ e + q < (A - 1) * s + wt_D) then wt_D else if B ≠ 0 ∧ s < q + (B - 1) * min e (2 ^ 62 / B) then 0 else A * s + wt_D - (q + B * min e (2 ^ 62 / B))) ≤ 2 ^ 60 * lev c
  have hg := (Nat.cast_le.2 (min_le_left e (2 ^ 62 / B))).trans he
  --> hg : ↑(min e (2 ^ 62 / B)) ≤ 2 ^ 60 * C
  have M {A A' : ℕ} (h : A' ≤ A) := mul_le_mul_of_nonneg (Nat.cast_le.2 h) hs A'.cast_nonneg s.cast_nonneg
  --> M : ∀ {A A' : ℕ}, A' ≤ A → ↑A' * (2 ^ 60 * S) ≤ ↑A * ↑s
  have N {B B' : ℕ} (h : B ≤ B') := mul_le_mul (Nat.cast_le.2 h) hg (Nat.cast_nonneg _) B'.cast_nonneg
  --> N : ∀ {B_1 B' : ℕ}, B_1 ≤ B' → ↑B_1 * ↑(min e (2 ^ 62 / B)) ≤ ↑B' * (2 ^ 60 * C)
  generalize min e _ = g at h N
  --> g : ℕ
  --> h : ↑(if B ≠ 0 ∧ s < q then 0 else if … then wt_D else if B ≠ 0 ∧ s < q + (B - 1) * g then 0 else A * s + wt_D - (q + B * g)) ≤ 2 ^ 60 * lev c
  --> N : ∀ {B B' : ℕ}, B ≤ B' → ↑B * ↑g ≤ ↑B' * (2 ^ 60 * C)
  have Z (k : B ≠ 0) := (k.bot_lt.trans_le hB).ne'
  --> Z : B ≠ 0 → B' ≠ ⊥
  split_ifs at h with h1 h2 h3
  --> h1 : B ≠ 0 ∧ s < q;  h : ↑0 ≤ 2 ^ 60 * lev c
  · exact .inl ⟨Z h1.1, by linarith only [hs, hq, (Nat.cast_lt (α := ℝ)).2 h1.2]⟩
  --> h1 : ¬(B ≠ 0 ∧ s < q);  h2 : 2 ^ 29 < A ∨ A ≠ 0 ∧ (2 ^ 62 / A < s ∨ e + q < (A - 1) * s + wt_D)
  --> h : ↑wt_D ≤ 2 ^ 60 * lev c
  · exact (lt_D h).elim
  --> h1 : ¬(B ≠ 0 ∧ s < q);  h2 : ¬(2 ^ 29 < A ∨ A ≠ 0 ∧ (2 ^ 62 / A < s ∨ e + q < (A - 1) * s + wt_D))
  --> h3 : B ≠ 0 ∧ s < q + (B - 1) * g;  h : ↑0 ≤ 2 ^ 60 * lev c
  all_goals
    push Not at h2
    replace hA := hA h2.1
    refine .inr ⟨fun k => ?_, ?_⟩
    · have := (Nat.cast_le (α := ℝ)).2 (h2.2 (k.bot_lt.trans_le hA).ne').2
      push_cast at this
      rw [← Nat.cast_pred k.bot_lt]
      linarith only [this, M (Nat.sub_le_sub_right hA 1), D_eq, hq, he]
  --> h2 : A ≤ 2 ^ 29 ∧ (A ≠ 0 → s ≤ 2 ^ 62 / A ∧ (A - 1) * s + wt_D ≤ e + q);  hA : A' ≤ A
  --> ⊢ B' ≠ 0 ∧ S < Q + (↑B' - 1) * C ∨ ↑A' * S + 4 / 5 ≤ lev c + Q + ↑B' * C
  · refine .inl ⟨Z h3.1, ?_⟩
    --> ⊢ S < Q + (↑B' - 1) * C
    rw [← Nat.cast_pred (Z h3.1).bot_lt]
    --> ⊢ S < Q + ↑(B' - 1) * C
    linarith only [hs, hq, N (Nat.sub_le_sub_right hB 1), show (s : ℝ) < q + (B - 1 : ℕ) * g from mod_cast h3.2]
  --> h3 : ¬(B ≠ 0 ∧ s < q + (B - 1) * g);  h : ↑(A * s + wt_D - (q + B * g)) ≤ 2 ^ 60 * lev c
  --> h2 : A ≤ 2 ^ 29 ∧ (A ≠ 0 → s ≤ 2 ^ 62 / A ∧ (A - 1) * s + wt_D ≤ e + q);  hA : A' ≤ A
  --> ⊢ B' ≠ 0 ∧ S < Q + (↑B' - 1) * C ∨ ↑A' * S + 4 / 5 ≤ lev c + Q + ↑B' * C
  · replace h := (cast_sub_ge ..).trans h
    --> h : ↑(A * s + wt_D) - ↑(q + B * g) ≤ 2 ^ 60 * lev c
    push_cast at h
    --> h : ↑A * ↑s + ↑wt_D - (↑q + ↑B * ↑g) ≤ 2 ^ 60 * lev c
    exact .inr (by linarith only [h, hq, M hA, N hB, D_eq])

theorem quad_spec (h : wt_quad A B q v ≤ 2 ^ 60 * lev c) (hq : q ≤ 2 ^ 60 * Q) (A' B' : ℕ)
    (H : (A ≤ 2 ^ 29 → A' ≤ A) ∧ B ≤ B' := by omega) :
    |ray 0 v| ≤ π / 4 ∧ Test A' B' Q (sin (π / 4 + ray 0 v)) (cos (π / 4 + ray 0 v)) (lev c) := by
  rw [wt_quad] at h
  --> h : ↑(if v ≤ 2 * wt_P then wt_jump A B q (wt_sin v) (wt_cos v - (2 ^ 60 + 16)) else wt_D) ≤ 2 ^ 60 * lev c
  split_ifs at h with hv
  swap; /-> hv : ¬v ≤ 2 * wt_P;  h : ↑wt_D ≤ 2 ^ 60 * lev c -/ · exact (lt_D h).elim
  --> hv : v ≤ 2 * wt_P;  h : ↑(wt_jump A B q (wt_sin v) (wt_cos v - (2 ^ 60 + 16))) ≤ 2 ^ 60 * lev c
  have e : π / 4 + ray 0 v = v / 2 ^ 60 := by simp [ray]
  have h0 : (0 : ℝ) ≤ v / 2 ^ 60 := by positivity
  have h1 : v / 2 ^ 60 ≤ π / 2 := by linarith only [P_bounds.1, show (v : ℝ) ≤ 2 * wt_P from mod_cast hv]
  refine ⟨abs_le.2 ⟨by linarith only [e, h0], by linarith only [e, h1]⟩, e ▸ jump_spec h hq H.1 H.2 (le_wt_sin v) ?_⟩
  --> ⊢ ↑(wt_cos v - (2 ^ 60 + 16)) ≤ 2 ^ 60 * cos (↑v / 2 ^ 60)
  rcases le_total (wt_cos v) (2 ^ 60 + 16) with k | k
  --> k : wt_cos v ≤ 2 ^ 60 + 16
  · rw [Nat.sub_eq_zero_of_le k, Nat.cast_zero]
    --> ⊢ 0 ≤ 2 ^ 60 * cos (↑v / 2 ^ 60)
    exact mul_nonneg (by positivity) (cos_nonneg_of_mem_Icc ⟨by linarith only [h0, h1], h1⟩)
  --> k : 2 ^ 60 + 16 ≤ wt_cos v
  · push_cast [Nat.cast_sub k, -Nat.reducePow]; /-> ⊢ ↑(wt_cos v) - (2 ^ 60 + 16) ≤ 2 ^ 60 * cos (↑v / 2 ^ 60) -/ linarith only [le_of_abs_le (abs_wt_cos v)]

theorem missRes_eq (K : ℕ) (a u : ℝ) : missRes K a u = lev a - sin (π / 4 + u) + K * cos (π / 4 + u) := by rw [missRes, r_eq, lev]

theorem missRes_neg (K : ℕ) (a u : ℝ) : missRes K (-a) (-u) = 4 / 5 - lev a - cos (π / 4 + u) + K * sin (π / 4 + u) := by
  rw [missRes, show π / 4 + -u = π / 2 - (π / 4 + u) by ring, sin_pi_div_two_sub, cos_pi_div_two_sub, sin_neg, r_eq, lev]; /-> ⊢ 2 / 5 * (1 + -sin a) - cos (π / 4 + u) + ↑K * sin (π / 4 + u) = 4 / 5 - 2 / 5 * (1 + sin a) - cos (π / 4 + u) + ↑K * sin (π / 4 + u) -/ ring

theorem graze_zero_le_graze (K : ℕ) (a : ℝ) : graze 0 a ≤ graze K a := by
  have h := abs_graze_le 0 a
  --> h : |graze 0 a| ≤ π / 4
  refine (like_graze h ..).le.2 (((like_graze h ..).eq.1 rfl).trans_le (add_le_add le_rfl
    (mul_le_mul_of_nonneg_right (Nat.cast_le.2 K.zero_le) (cos_nonneg_of_mem_Icc ⟨?_, ?_⟩)))) <;>
    linarith only [(abs_le.1 h).1, (abs_le.1 h).2]

theorem fly_spec (h : wt_fly k a q v ≤ 2 ^ 60 * lev c) (hq : q ≤ 2 ^ 60 * lev φ) (hl : Above k a l) : ray a v ≤ cmap l φ c := by
  rw [wt_fly] at h
  --> h : ↑(if v = 0 then 0 else if a = 0 then wt_quad (1073741824 - k + 1) (k - 1073741824 + 1) q v else if v ≤ 4 * wt_P then wt_D + (2 ^ 60 + 16) - (wt_cos v + q) else wt_D) ≤ 2 ^ 60 * lev c
  obtain ⟨rfl, rfl⟩ | ⟨rfl, m, rfl, hm⟩ := hl
  --> h : ↑(if v = 0 then 0 else if 1 = 0 then … else …) ≤ 2 ^ 60 * lev c  ⊢ ray 1 v ≤ cmap axis φ c
  · rw [if_neg one_ne_zero] at h
    --> h : ↑(if v = 0 then 0 else if v ≤ 4 * wt_P then wt_D + (2 ^ 60 + 16) - (wt_cos v + q) else wt_D) ≤ 2 ^ 60 * lev c
    rw [show ray 1 v = v / 2 ^ 60 - π / 2 by rw [ray]; push_cast; /-> ⊢ ↑v / 2 ^ 60 - (1 + 1) * π / 4 = ↑v / 2 ^ 60 - π / 2 -/ ring]
    --> ⊢ ↑v / 2 ^ 60 - π / 2 ≤ cmap axis φ c
    split_ifs at h with h0 h1
    --> h0 : v = 0;  h : ↑0 ≤ 2 ^ 60 * lev c
    · simpa [h0] using (abs_le.1 (abs_cmap_le ..)).1
    swap; /-> h0 : ¬v = 0;  h1 : ¬v ≤ 4 * wt_P;  h : ↑wt_D ≤ 2 ^ 60 * lev c -/ · exact (lt_D h).elim
    --> h0 : ¬v = 0;  h1 : v ≤ 4 * wt_P;  h : ↑(wt_D + (2 ^ 60 + 16) - (wt_cos v + q)) ≤ 2 ^ 60 * lev c
    replace h := (cast_sub_ge ..).trans h
    --> h : ↑(wt_D + (2 ^ 60 + 16)) - ↑(wt_cos v + q) ≤ 2 ^ 60 * lev c
    rw [cmap_axis, (like_map rfl _ ..).le, across_axis, sin_sub_pi_div_two, r_eq]
    --> ⊢ -cos (↑v / 2 ^ 60) ≤ 2 / 5 * (sin φ + sin c)
    · push_cast [lev] at h hq
      --> hq : ↑q ≤ 2 ^ 60 * (2 / 5 * (1 + sin φ))
      --> h : ↑wt_D + 1152921504606846992 - (↑(wt_cos v) + ↑q) ≤ 2 ^ 60 * (2 / 5 * (1 + sin c))
      linarith only [h, hq, D_eq, le_of_abs_le (abs_wt_cos v)]
    --> ⊢ |↑v / 2 ^ 60 - π / 2 - axis.dir| ≤ π / 2
    rw [dir_axis, abs_le]
    --> ⊢ -(π / 2) ≤ ↑v / 2 ^ 60 - π / 2 - 0 ∧ ↑v / 2 ^ 60 - π / 2 - 0 ≤ π / 2
    constructor <;> linarith only [v.cast_nonneg (α := ℝ), P_bounds.1, show (v : ℝ) ≤ 4 * wt_P from mod_cast h1]
  --> h : ↑(if v = 0 then 0 else if 0 = 0 then … else …) ≤ 2 ^ 60 * lev c;  m : ℤ
  --> hm : 9 < k → ↑k ≤ 1073741824 + m  ⊢ ray 0 v ≤ cmap (quad m) φ c
  rw [if_pos (Eq.refl 0)] at h
  --> h : ↑(if v = 0 then 0 else wt_quad (1073741824 - k + 1) (k - 1073741824 + 1) q v) ≤ 2 ^ 60 * lev c
  split_ifs at h with h0
  --> h0 : v = 0;  h : ↑0 ≤ 2 ^ 60 * lev c
  · simpa [h0, ray] using (abs_le.1 (abs_cmap_quad_le ..)).1
  --> h0 : ¬v = 0;  h : ↑(wt_quad (1073741824 - k + 1) (k - 1073741824 + 1) q v) ≤ 2 ^ 60 * lev c
  obtain ⟨hb, T⟩ := quad_spec h hq ((-m).toNat + 1) (m.toNat + 1)
  --> hb : |ray 0 v| ≤ π / 4
  --> T : Test ((-m).toNat + 1) (m.toNat + 1) (lev φ) (sin (π / 4 + ray 0 v)) (cos (π / 4 + ray 0 v)) (lev c)
  generalize ray 0 v = b at hb T
  --> b : ℝ;  hb : |b| ≤ π / 4
  --> T : Test ((-m).toNat + 1) (m.toNat + 1) (lev φ) (sin (π / 4 + b)) (cos (π / 4 + b)) (lev c)
  --> ⊢ b ≤ cmap (quad m) φ c
  simp only [Test, Nat.cast_succ, add_sub_cancel_right, Nat.succ_ne_zero, Ne, not_false_iff, true_and, true_imp_iff] at T
  --> T : sin (π / 4 + b) < lev φ ∨ ↑(-m).toNat * sin (π / 4 + b) + 4 / 5 ≤ cos (π / 4 + b) + lev φ ∧ (sin (π / 4 + b) < lev φ + ↑m.toNat * cos (π / 4 + b) ∨ (↑(-m).toNat + 1) * sin (π / 4 + b) + 4 / 5 ≤ lev c + lev φ + (↑m.toNat + 1) * cos (π / 4 + b))
  have G K := missRes_eq .. ▸ (like_graze hb K φ).le
  --> G : ∀ (K : ℕ), b ≤ graze K φ ↔ 0 ≤ lev φ - sin (π / 4 + b) + ↑K * cos (π / 4 + b)
  obtain T | ⟨H, T⟩ := T
  --> T : sin (π / 4 + b) < lev φ
  · exact le_max_of_le_left (((G 0).2 (by simpa using T.le)).trans (le_min (graze_zero_le φ) (graze_zero_le_graze ..)))
  --> H : ↑(-m).toNat * sin (π / 4 + b) + 4 / 5 ≤ cos (π / 4 + b) + lev φ
  --> T : sin (π / 4 + b) < lev φ + ↑m.toNat * cos (π / 4 + b) ∨ (↑(-m).toNat + 1) * sin (π / 4 + b) + 4 / 5 ≤ lev c + lev φ + (↑m.toNat + 1) * cos (π / 4 + b)
  replace H := (like_graze' hb (-m).toNat (-φ)).le.2 (by rw [missRes_neg]; /-> ⊢ 4 / 5 - lev φ - cos (π / 4 + b) + ↑(-m).toNat * sin (π / 4 + b) ≤ 0 -/ linarith only [H])
  --> H : b ≤ -graze (-m).toNat (-φ)
  refine le_max_iff.2 (T.imp (fun T => le_min (H.trans (neg_le_neg (graze_zero_le_graze ..))) ((G _).2 (by linarith only [T])))
    fun T => le_min (H.trans (neg_le_neg (min_le_right ..))) ((like_quad' hb ..).le.2 ?_))
  --> T : (↑(-m).toNat + 1) * sin (π / 4 + b) + 4 / 5 ≤ lev c + lev φ + (↑m.toNat + 1) * cos (π / 4 + b)
  --> ⊢ missRes (-m).toNat (-c) (-b) ≤ missRes m.toNat φ b
  rw [missRes_neg, missRes_eq]; /-> ⊢ 4 / 5 - lev c - cos (π / 4 + b) + ↑(-m).toNat * sin (π / 4 + b) ≤ lev φ - sin (π / 4 + b) + ↑m.toNat * cos (π / 4 + b) -/ linarith only [T]

/-- The sectors are in order. -/
theorem Above.cmap_le (h : Above k a l) (h' : Above i a' l') (e : (a + a' + n) % 2 = 1) :
    cmap l φ c ≤ cmap l' φ b + (n + 1) * π / 4 := by
  have W m a : graze 0 a ≤ wall (quad m) a := le_min (graze_zero_le a) (graze_zero_le_graze ..)
  have Q1 m : _ ≤ cmap _ _ b := (W m φ).trans (le_max_left ..)
  --> Q1 : ∀ (m : ℤ), graze 0 φ ≤ cmap (quad m) φ b
  have Q2 m := (Geo.cmap_le (quad m) φ c).trans (neg_le_neg (W ..))
  --> Q2 : ∀ (m : ℤ), cmap (quad m) φ c ≤ -graze 0 (-φ)
  have A a c : cmap axis a c ≤ graze 0 a + π / 4 := by simpa [cmap_axis, graze, map_le_map_iff (l := axis) rfl] using sin_le_one c
  have A' := (cmap_neg axis φ b).ge.trans (A ..)
  --> A' : -cmap axis φ b ≤ graze 0 (-φ) + π / 4
  have N {j : ℕ} (h : j ≤ n) := mul_le_mul_of_nonneg_right (Nat.cast_le.2 h) pi_pos.le
  --> N : ∀ {j : ℕ}, j ≤ n → ↑j * π ≤ ↑n * π
  have N0 := N n.zero_le
  --> N0 : ↑0 * π ≤ ↑n * π
  have N1 := @N 1
  --> N1 : 1 ≤ n → ↑1 * π ≤ ↑n * π
  push_cast at N0 N1
  --> N0 : 0 * π ≤ ↑n * π;  N1 : 1 ≤ n → 1 * π ≤ ↑n * π
  obtain ⟨rfl, rfl⟩ | ⟨rfl, m, rfl, -⟩ := h <;> obtain ⟨rfl, rfl⟩ | ⟨rfl, m', rfl, -⟩ := h'
  --> e : (1 + 1 + n) % 2 = 1  ⊢ cmap axis φ c ≤ cmap axis φ b + (↑n + 1) * π / 4
  · linarith only [A φ c, A', graze_zero_le φ, N1 (by omega)]
  --> e : (1 + 0 + n) % 2 = 1;  m' : ℤ  ⊢ cmap axis φ c ≤ cmap (quad m') φ b + (↑n + 1) * π / 4
  · linarith only [A φ c, Q1 m', N0]
  --> m : ℤ;  e : (0 + 1 + n) % 2 = 1  ⊢ cmap (quad m) φ c ≤ cmap axis φ b + (↑n + 1) * π / 4
  · linarith only [Q2 m, A', N0]
  --> m : ℤ;  e : (0 + 0 + n) % 2 = 1;  m' : ℤ  ⊢ cmap (quad m) φ c ≤ cmap (quad m') φ b + (↑n + 1) * π / 4
  · linarith only [Q2 m, Q1 m', A', A φ b, N1 (by omega)]

theorem turn_spec (h : ray ((a + k) % 2) (wt_turn k a q v) ≤ π / 2) :
    ∃ φ, |φ| ≤ π / 2 ∧ q ≤ 2 ^ 60 * lev φ ∧ 2 * φ ≤ (k - 4) * π / 4 + ray a v + ray ((a + k) % 2) (wt_turn k a q v) := by
  have ha := (Nat.cast_le_one (α := ℝ)).2 (Nat.le_of_lt_succ (Nat.mod_lt (a + k) two_pos))
  --> ha : ↑((a + k) % Nat.succ 1) ≤ 1
  simp only [wt_turn, ray] at h ⊢
  --> h : ↑(if wt_acos q ≤ 4 * wt_P ∧ 5 * q + 2 * wt_cos (wt_acos q) + 32 ≤ 2 ^ 62 then 2 * wt_acos q + (2 + a + (a + k) % 2) * (wt_P + 1) - (v + k * wt_P) else 2 ^ 62) / 2 ^ 60 - (1 + ↑((a + k) % 2)) * π / 4 ≤ π / 2
  --> ⊢ ∃ φ, |φ| ≤ π / 2 ∧ ↑q ≤ 2 ^ 60 * lev φ ∧ 2 * φ ≤ (↑k - 4) * π / 4 + (↑v / 2 ^ 60 - (1 + ↑a) * π / 4) + (↑(if wt_acos q ≤ 4 * wt_P ∧ 5 * q + 2 * wt_cos (wt_acos q) + 32 ≤ 2 ^ 62 then 2 * wt_acos q + (2 + a + (a + k) % 2) * (wt_P + 1) - (v + k * wt_P) else 2 ^ 62) / 2 ^ 60 - (1 + ↑((a + k) % 2)) * π / 4)
  generalize (a + k) % 2 = a', wt_acos q = z at h ha
  --> a' z : ℕ
  --> h : ↑(if z ≤ 4 * wt_P ∧ 5 * q + 2 * wt_cos z + 32 ≤ 2 ^ 62 then 2 * z + (2 + a + a') * (wt_P + 1) - (v + k * wt_P) else 2 ^ 62) / 2 ^ 60 - (1 + ↑a') * π / 4 ≤ π / 2
  --> ha : ↑a' ≤ 1
  --> ⊢ ∃ φ, |φ| ≤ π / 2 ∧ ↑q ≤ 2 ^ 60 * lev φ ∧ 2 * φ ≤ … + (↑(if z ≤ 4 * wt_P ∧ 5 * q + 2 * wt_cos z + 32 ≤ 2 ^ 62 then 2 * z + (2 + a + a') * (wt_P + 1) - (v + k * wt_P) else 2 ^ 62) / 2 ^ 60 - (1 + ↑a') * π / 4)
  split_ifs at h ⊢ with H
  swap; /-> H : ¬(z ≤ 4 * wt_P ∧ 5 * q + 2 * wt_cos z + 32 ≤ 2 ^ 62);  h : ↑(2 ^ 62) / 2 ^ 60 - (1 + ↑a') * π / 4 ≤ π / 2  ⊢ ∃ φ, |φ| ≤ π / 2 ∧ ↑q ≤ 2 ^ 60 * lev φ ∧ 2 * φ ≤ … + (↑(2 ^ 62) / 2 ^ 60 - (1 + ↑a') * π / 4) -/ · push_cast at h; /-> h : 4611686018427387904 / 2 ^ 60 - (1 + ↑a') * π / 4 ≤ π / 2 -/ linarith only [h, pi_lt_four, mul_le_of_le_one_left pi_pos.le ha]
  --> H : z ≤ 4 * wt_P ∧ 5 * q + 2 * wt_cos z + 32 ≤ 2 ^ 62
  --> h : ↑(2 * z + (2 + a + a') * (wt_P + 1) - (v + k * wt_P)) / 2 ^ 60 - (1 + ↑a') * π / 4 ≤ π / 2
  --> ⊢ ∃ φ, |φ| ≤ π / 2 ∧ ↑q ≤ 2 ^ 60 * lev φ ∧ 2 * φ ≤ … + (↑(2 * z + (2 + a + a') * (wt_P + 1) - (v + k * wt_P)) / 2 ^ 60 - (1 + ↑a') * π / 4)
  rify at H
  --> H : ↑z ≤ 4 * ↑wt_P ∧ 5 * ↑q + 2 * ↑(wt_cos z) + 32 ≤ 2 ^ 62
  refine ⟨z / 2 ^ 60 - π / 2, ?_, ?_, ?_⟩
  --> ⊢ |↑z / 2 ^ 60 - π / 2| ≤ π / 2
  · rw [abs_le]; /-> ⊢ -(π / 2) ≤ ↑z / 2 ^ 60 - π / 2 ∧ ↑z / 2 ^ 60 - π / 2 ≤ π / 2 -/ constructor <;> linarith only [z.cast_nonneg (α := ℝ), P_bounds.1, H.1]
  --> ⊢ ↑q ≤ 2 ^ 60 * lev (↑z / 2 ^ 60 - π / 2)
  · rw [lev, sin_sub_pi_div_two]; /-> ⊢ ↑q ≤ 2 ^ 60 * (2 / 5 * (1 + -cos (↑z / 2 ^ 60))) -/ linarith only [H.2, (abs_le.1 (abs_wt_cos z)).1]
  --> ⊢ 2 * (↑z / 2 ^ 60 - π / 2) ≤ …
  grw [← cast_sub_ge]
  --> ⊢ 2 * (↑z / 2 ^ 60 - π / 2) ≤ … + ((↑(2 * z + (2 + a + a') * (wt_P + 1)) - ↑(v + k * wt_P)) / 2 ^ 60 - (1 + ↑a') * π / 4)
  push_cast
  --> ⊢ 2 * (↑z / 2 ^ 60 - π / 2) ≤ … + ((2 * ↑z + (2 + ↑a + ↑a') * (↑wt_P + 1) - (↑v + ↑k * ↑wt_P)) / 2 ^ 60 - (1 + ↑a') * π / 4)
  linarith only [mul_le_mul_of_nonneg_left P_bounds.1 k.cast_nonneg,
    mul_le_mul_of_nonneg_left P_bounds.2 (show (0 : ℝ) ≤ 2 + a + a' by positivity)]

theorem Fit.low (h : Fit x n (quad m)) (k : 9 < wt_low x n 2147483648) : wt_low x n 2147483648 ≤ 1073741824 + m := by
  unfold Fit wt_low at *
  --> h : x / 4294967296 ≤ Comb.rank (if n = 0 then quad m else -quad m) ∧ Comb.rank (if n = 0 then quad m else -quad m) ≤ x % 4294967296
  --> k : 9 < if n = 0 then x / 4294967296 else 2147483648 - x % 4294967296
  --> ⊢ ↑(if n = 0 then x / 4294967296 else 2147483648 - x % 4294967296) ≤ 1073741824 + m
  split_ifs at * <;> simp only [neg_quad, Comb.rank] at h <;> omega

theorem Fit.above (h : Fit x n l) (hl : l.isFlight) : Above (wt_low x n 2147483648) (if l = axis then 1 else 0) l := by
  obtain rfl | ⟨m, rfl⟩ := isFlight_iff.1 hl
  --> h : Fit x n axis;  hl : axis.isFlight = true
  --> ⊢ Above (wt_low x n 2147483648) (if axis = axis then 1 else 0) axis
  exacts [.inl ⟨rfl, rfl⟩, .inr ⟨rfl, m, rfl, h.low⟩]

theorem lt_of_go (h : wt_go f t d n k a q v ≤ 1) : q < wt_D := by_contra fun k => by
  --> ⊢ False
  rw [wt_go] at h
  simp [k, show q ≠ 0 from fun e => k (e ▸ Nat.succ_pos _)] at h

theorem lev_mono (h : φ ≤ c) (hφ : |φ| ≤ π / 2) (hc : |c| ≤ π / 2) : 2 ^ 60 * lev φ ≤ 2 ^ 60 * lev c := by
  grw [lev, lev, (like_sin hφ hc).le.2 h]

theorem Reads.go (h : Reads t d n w i) (hl : (nth w (i + k)).isFlight) (ha : a = if nth w (i + k) = axis then 1 else 0) :
    Holds (wt_go f t d n (k + 1) a q v) fun x => q ≤ 2 ^ 60 * lev (nxt w (i + k) x (ray a v)) := by
  induction f using Nat.strong_induction_on generalizing k a q v with | _ f ih
  --> ih : ∀ m < f, ∀ {a k q v : ℕ}, (nth w (i + k)).isFlight = true → (a = if nth w (i + k) = axis then 1 else 0) → Holds (wt_go m t d n (k + 1) a q v) fun x => ↑q ≤ 2 ^ 60 * lev (nxt w (i + k) x (ray a v))
  have hw := h.1.shape
  --> hw : Shape 0 w
  have hi : i + k ≤ w.length := not_lt.1 fun e => by cases nth_of_length_lt e ▸ hl
  have odd := h.1.odd
  --> odd : List.length w % 2 = 1
  have odd' := (hw.isFlight_iff (Nat.pos_of_ne_zero fun e => by cases e ▸ hl) hi).1 hl
  --> odd' : (i + k + 0) % 2 = 1
  have T (e : i + k < w.length) := isTurn_iff.1 (hw.isTurn (i + k + 1))
  --> T : i + k < List.length w → ∃ τ, nth w (i + k + 1) = turn τ
  have F : Fit _ n (nth w (i + k + 1)) := h.2 (k + 1)
  --> F : Fit (wt_span t d (k + 1)) n (nth w (i + k + 1))
  rw [wt_go]
  generalize hx : (if q ≠ 0 ∧ q < wt_D ∧ v ≤ _ then wt_span .. else _) = x
  --> x : ℕ
  --> hx : (if q ≠ 0 ∧ q < wt_D ∧ v ≤ (2 + 2 * a) * wt_P then wt_span t d (k + 1) else 4294967295) = x
  --> ⊢ Holds (if x % 4294967296 < 8 ∧ f ≠ 0 then wt_go (f - 1) t d n (k + 1 + 2) ((a + wt_low x n 8) % 2) (wt_fly (wt_low (wt_span t d (k + 1 + 1)) n 2147483648) ((a + wt_low x n 8) % 2) q (if x % 4294967296 < 8 then wt_turn (wt_low x n 8) a q v else 0)) (if x % 4294967296 < 8 then wt_turn (wt_low x n 8) a q v else 0) else if q = 0 then 0 else if x / 4294967296 = 8 then 1 else 2) …
  generalize hρ : wt_low x n 8 = ρ
  --> ρ : ℕ;  hρ : wt_low x n 8 = ρ
  --> ⊢ Holds (if x % 4294967296 < 8 ∧ f ≠ 0 then wt_go (f - 1) t d n (k + 1 + 2) ((a + ρ) % 2) (wt_fly … ((a + ρ) % 2) q (if x % 4294967296 < 8 then wt_turn ρ a q v else 0)) (if x % 4294967296 < 8 then wt_turn ρ a q v else 0) else …) …
  generalize hu : wt_turn .. = u
  --> u : ℕ;  hu : wt_turn ρ a q v = u
  --> ⊢ Holds (if x % 4294967296 < 8 ∧ f ≠ 0 then wt_go (f - 1) t d n (k + 1 + 2) ((a + ρ) % 2) (wt_fly … ((a + ρ) % 2) q (if x % 4294967296 < 8 then u else 0)) (if x % 4294967296 < 8 then u else 0) else …) …
  have X (e : x ≠ 4294967295) := (ite_eq_iff.1 hx).resolve_right (e ·.2.symm)
  --> X : x ≠ 4294967295 → (q ≠ 0 ∧ q < wt_D ∧ v ≤ (2 + 2 * a) * wt_P) ∧ wt_span t d (k + 1) = x
  rw [apply_ite (Holds · _), ite_prop_iff_and]
  --> ⊢ (x % 4294967296 < 8 ∧ f ≠ 0 → Holds (wt_go (f - 1) t d n (k + 1 + 2) ((a + ρ) % 2) … …) …) ∧ (¬(x % 4294967296 < 8 ∧ f ≠ 0) → Holds (if q = 0 then 0 else if x / 4294967296 = 8 then 1 else 2) fun x => ↑q ≤ 2 ^ 60 * lev (nxt w (i + k) x (ray a v)))
  refine ⟨fun h1 => ?go, fun h1 => ?_⟩
  swap
  --> h1 : ¬(x % 4294967296 < 8 ∧ f ≠ 0)
  --> ⊢ Holds (if q = 0 then 0 else if x / 4294967296 = 8 then 1 else 2) fun x => ↑q ≤ 2 ^ 60 * lev (nxt w (i + k) x (ray a v))
  split_ifs with h2 h3
  --> h2 : q = 0  ⊢ Holds 0 fun x => ↑q ≤ 2 ^ 60 * lev (nxt w (i + k) x (ray a v))
  · exact .of fun _ _ => by grw [h2, lev, ← neg_one_le_sin]; /-> x✝¹ : 0 ≤ 1;  x✝ : ℝ  ⊢ ↑0 ≤ 2 ^ 60 * (2 / 5 * (1 + -1)) -/ norm_num
  --> h2 : ¬q = 0;  h3 : x / 4294967296 = 8
  --> ⊢ Holds 1 fun x => ↑q ≤ 2 ^ 60 * lev (nxt w (i + k) x (ray a v))
  · obtain ⟨H, e⟩ := X (by omega)
    --> H : q ≠ 0 ∧ q < wt_D ∧ v ≤ (2 + 2 * a) * wt_P;  e : wt_span t d (k + 1) = x
    refine ⟨nofun, fun _ => ⟨π / 2, ?_⟩⟩
    --> x✝ : 1 ≤ 1  ⊢ (fun x => ↑q ≤ 2 ^ 60 * lev (nxt w (i + k) x (ray a v))) (π / 2)
    obtain e' | e' := hi.eq_or_lt
    --> e' : i + k = List.length w  ⊢ ↑q ≤ 2 ^ 60 * lev (nxt w (i + k) (π / 2) (ray a v))
    · simpa only [e', nxt_length, cl_eq abs_top] using le_top_of_lt H.2.1
    --> e' : i + k < List.length w  ⊢ ↑q ≤ 2 ^ 60 * lev (nxt w (i + k) (π / 2) (ray a v))
    obtain ⟨τ, hτ⟩ := T e'
    --> τ : ℤ;  hτ : nth w (i + k + 1) = turn τ
    replace F := F.1
    --> F : wt_span t d (k + 1) / 4294967296 ≤ Comb.rank (if n = 0 then nth w (i + k + 1) else -nth w (i + k + 1))
    rw [hτ, e, h3] at F
    --> F : 8 ≤ Comb.rank (if n = 0 then turn τ else -turn τ)
    clear * - F
    split at F <;> simp only [neg_turn, Comb.rank] at F <;> split at F <;> omega
  --> h2 : ¬q = 0;  h3 : ¬x / 4294967296 = 8
  --> ⊢ Holds 2 fun x => ↑q ≤ 2 ^ 60 * lev (nxt w (i + k) x (ray a v))
  · exact .of nofun
  --> h1 : x % 4294967296 < 8 ∧ f ≠ 0
  --> ⊢ Holds (wt_go (f - 1) t d n (k + 1 + 2) ((a + ρ) % 2) (wt_fly (wt_low (wt_span t d (k + 1 + 1)) n 2147483648) ((a + ρ) % 2) q (if x % 4294967296 < 8 then u else 0)) (if x % 4294967296 < 8 then u else 0)) fun x => ↑q ≤ 2 ^ 60 * lev (nxt w (i + k) x (ray a v))
  obtain ⟨⟨-, -, hv⟩, e⟩ := X (by omega)
  --> e : wt_span t d (k + 1) = x;  hv : v ≤ (2 + 2 * a) * wt_P
  rw [e] at F
  --> F : Fit x n (nth w (i + k + 1))
  rw [if_pos h1.1]
  --> ⊢ Holds (wt_go (f - 1) t d n (k + 1 + 2) ((a + ρ) % 2) (wt_fly … ((a + ρ) % 2) q u) u) …
  replace hi : i + k < w.length := not_le.1 fun e =>
    h1.1.not_ge (by simpa only [nth_of_length_lt (Nat.lt_succ_of_le e), neg_stop, ite_self] using! F.2)
  obtain ⟨τ, hτ⟩ := T hi
  --> τ : ℤ;  hτ : nth w (i + k + 1) = turn τ
  obtain ⟨t1, t2, t3⟩ := h.1.turn _ _ hτ
  --> t1 : -3 ≤ τ;  t2 : τ ≤ 3;  t3 : τ % 2 = 0 ↔ (nth w (i + k) = axis ↔ nth w (i + k + 2) = axis)
  obtain ⟨j, rfl⟩ : ∃ j : ℕ, ρ - 4 + j = τ := Int.le.dest <| by
    --> ⊢ ↑ρ - 4 ≤ τ
    clear * - F hτ t1 t2 hρ
    simp only [wt_low, Fit, hτ] at F hρ
    --> hρ : (if n = 0 then x / 4294967296 else 8 - x % 4294967296) = ρ
    --> F : x / 4294967296 ≤ Comb.rank (if n = 0 then turn τ else -turn τ) ∧ Comb.rank (if n = 0 then turn τ else -turn τ) ≤ x % 4294967296
    split_ifs at * <;> simp only [neg_turn, Comb.rank] at F <;> split at F <;> omega
  have hl' := hw.isFlight (i + k + 2)
  --> hl' : (nth w (i + k + 2)).isFlight = true
  have hi' : i + k + 1 < w.length := by omega
  have A : Above _ (if nth w (i + k + 2) = axis then 1 else 0) (nth w (i + k + 2)) := (h.2 (k + 2)).above hl'
  --> A : Above (wt_low (wt_span t d (k + 2)) n 2147483648) (if nth w (i + k + 2) = axis then 1 else 0) (nth w (i + k + 2))
  have par : (if nth w (i + k + 2) = axis then 1 else 0) = (a + ρ + j) % 2 := by
    clear * - ha t3
    split_ifs at * <;> rename_i p q <;> simp [p, q] at t3 <;> omega
  have hb : |ray a v| ≤ π / 2 := by
    rify at hv
    --> hv : ↑v ≤ (2 + 2 * ↑a) * ↑wt_P
    rw [ray, abs_le]
    --> ⊢ -(π / 2) ≤ ↑v / 2 ^ 60 - (1 + ↑a) * π / 4 ∧ ↑v / 2 ^ 60 - (1 + ↑a) * π / 4 ≤ π / 2
    split at ha <;> push_cast [ha] at hv ⊢ <;> constructor <;> linarith only [hv, P_bounds.1, v.cast_nonneg (α := ℝ)]
  obtain g | g := lt_or_ge 1 (wt_go (f - 1) t d n (k + 1 + 2) ((a + ρ) % 2) (wt_fly _ _ q u) u)
  --> g : 1 < wt_go (f - 1) t d n (k + 1 + 2) ((a + ρ) % 2) (wt_fly ?m.1340 ?m.1341 q u) u
  · exact .of (g.not_ge · |>.elim)
  --> g : wt_go (f - 1) t d n (k + 1 + 2) ((a + ρ) % 2) (wt_fly (wt_low (wt_span t d (k + 1 + 1)) n 2147483648) ((a + ρ) % 2) q u) u ≤ 1
  obtain ⟨l, B⟩ : ∃ l, Above (wt_low (wt_span t d (k + 2)) n 2147483648) ((a + ρ) % 2) l :=
    (a + ρ).mod_two_eq_zero_or_one.elim (⟨_, .inr ⟨·, _, rfl, fun _ => le_add_of_nonneg_left (by decide)⟩⟩) (⟨_, .inl ⟨·, rfl⟩⟩)
  have top {φ} hq := fly_spec (φ := φ) (le_top_of_lt (lt_of_go g)) hq B
  --> top : ∀ {φ : ℝ}, ↑q ≤ 2 ^ 60 * lev φ → ray ((a + ρ) % 2) u ≤ cmap l φ (π / 2)
  subst hu
  --> g : wt_go (f - 1) t d n (k + 1 + 2) ((a + ρ) % 2) (wt_fly … ((a + ρ) % 2) q (wt_turn ρ a q v)) (wt_turn ρ a q v) ≤ 1
  --> top : ∀ {φ : ℝ}, ↑q ≤ 2 ^ 60 * lev φ → ray ((a + ρ) % 2) (wt_turn ρ a q v) ≤ cmap l φ (π / 2)
  --> ⊢ Holds (wt_go (f - 1) t d n (k + 1 + 2) ((a + ρ) % 2) (wt_fly … ((a + ρ) % 2) q (wt_turn ρ a q v)) (wt_turn ρ a q v)) …
  obtain ⟨φ, p1, p2, p3⟩ := turn_spec ((top (le_top_of_lt (X (by omega)).1.2.1)).trans (le_of_abs_le (abs_cmap_le ..)))
  --> φ : ℝ;  p1 : |φ| ≤ π / 2;  p2 : ↑q ≤ 2 ^ 60 * lev φ
  --> p3 : 2 * φ ≤ (↑ρ - 4) * π / 4 + ray a v + ray ((a + ρ) % 2) (wt_turn ρ a q v)
  refine Holds.imp (P := fun x => ray ((a + ρ) % 2) (wt_turn ρ a q v) ≤ nxt w (i + k + 1) x φ + j * π / 4) ?_
    fun x H => p2.trans (lev_mono ?_ p1 (nice_nxt.3 _))
  --> ⊢ Holds … fun x => ray ((a + ρ) % 2) (wt_turn ρ a q v) ≤ nxt w (i + k + 1) x φ + ↑j * π / 4
  · simp only [nxt_eq hi']
    --> ⊢ Holds … fun x => ray ((a + ρ) % 2) (wt_turn ρ a q v) ≤ aim1 (nth w (i + k + 1 + 1)) (nxt w (i + k + 1 + 1) x) φ + ↑j * π / 4
    obtain _ | j := j
    --> hτ : nth w (i + k + 1) = turn (↑ρ - 4 + ↑0);  t1 : -3 ≤ ↑ρ - 4 + ↑0;  t2 : ↑ρ - 4 + ↑0 ≤ 3
    --> t3 : (↑ρ - 4 + ↑0) % 2 = 0 ↔ (nth w (i + k) = axis ↔ nth w (i + k + 2) = axis)
    --> par : (if nth w (i + k + 2) = axis then 1 else 0) = (a + ρ + 0) % 2
    --> ⊢ Holds … fun x => ray ((a + ρ) % 2) (wt_turn ρ a q v) ≤ … + ↑0 * π / 4
    · exact (ih _ (Nat.sub_one_lt h1.2) (k := k + 2) hl' par.symm).imp fun x H =>
        le_add_of_le_of_nonneg ((nice_nxt.like _ p1 _).le.2 (fly_spec H p2 (par ▸ A))) (by positivity)
    --> hτ : nth w (i + k + 1) = turn (↑ρ - 4 + ↑(j + 1));  t1 : -3 ≤ ↑ρ - 4 + ↑(j + 1)
    --> t2 : ↑ρ - 4 + ↑(j + 1) ≤ 3
    --> t3 : (↑ρ - 4 + ↑(j + 1)) % 2 = 0 ↔ (nth w (i + k) = axis ↔ nth w (i + k + 2) = axis)
    --> par : (if nth w (i + k + 2) = axis then 1 else 0) = (a + ρ + (j + 1)) % 2
    --> ⊢ Holds … fun x => ray ((a + ρ) % 2) (wt_turn ρ a q v) ≤ … + ↑(j + 1) * π / 4
    · refine .of fun _ x => (top p2).trans ?_
      --> F : Fit x✝¹ n (nth w (i + k + 1))
      --> hx : (if q ≠ 0 ∧ q < wt_D ∧ v ≤ (2 + 2 * a) * wt_P then wt_span t d (k + 1) else 4294967295) = x✝¹
      --> hρ : wt_low x✝¹ n 8 = ρ
      --> X : x✝¹ ≠ 4294967295 → (q ≠ 0 ∧ q < wt_D ∧ v ≤ (2 + 2 * a) * wt_P) ∧ wt_span t d (k + 1) = x✝¹
      --> h1 : x✝¹ % 4294967296 < 8 ∧ f ≠ 0;  e : wt_span t d (k + 1) = x✝¹;  x : ℝ
      --> ⊢ cmap l φ (π / 2) ≤ aim1 (nth w (i + k + 1 + 1)) (nxt w (i + k + 1 + 1) x) φ + ↑(j + 1) * π / 4
      rw [(nice_nxt.like _ p1 _).eq.1 rfl, Nat.cast_succ]
      --> ⊢ cmap l φ (π / 2) ≤ cmap (nth w (i + k + 1 + 1)) φ (nxt w (i + k + 1 + 1) x (aim1 (nth w (i + k + 1 + 1)) (nxt w (i + k + 1 + 1) x) φ)) + (↑j + 1) * π / 4
      exact B.cmap_le A (by clear * - par; /-> ⊢ (((a + ρ) % 2 + if nth w (i + k + 2) = axis then 1 else 0) + j) % 2 = 1 -/ omega)
  --> F : Fit x✝ n (nth w (i + k + 1))
  --> hx : (if q ≠ 0 ∧ q < wt_D ∧ v ≤ (2 + 2 * a) * wt_P then wt_span t d (k + 1) else 4294967295) = x✝
  --> hρ : wt_low x✝ n 8 = ρ
  --> X : x✝ ≠ 4294967295 → (q ≠ 0 ∧ q < wt_D ∧ v ≤ (2 + 2 * a) * wt_P) ∧ wt_span t d (k + 1) = x✝
  --> h1 : x✝ % 4294967296 < 8 ∧ f ≠ 0;  e : wt_span t d (k + 1) = x✝;  x : ℝ
  --> H : ray ((a + ρ) % 2) (wt_turn ρ a q v) ≤ nxt w (i + k + 1) x φ + ↑j * π / 4
  --> ⊢ φ ≤ nxt w (i + k) x (ray a v)
  rw [nxt_eq hi, (nice_nxt.like _ hb _).le, hτ, cmap_eq_cl (by nofun), map_turn]
  --> ⊢ φ ≤ cl (↑(↑ρ - 4 + ↑j) * π / 8 + (ray a v + nxt w (i + k + 1) x φ) / 2)
  exact le_max_of_le_right (le_min (le_of_abs_le p1) (by push_cast; /-> ⊢ φ ≤ (↑ρ - 4 + ↑j) * π / 8 + (ray a v + nxt w (i + k + 1) x φ) / 2 -/ linarith only [H, p3]))

theorem Reads.hit {s : Bool} (h : Reads t d s.toNat w i) (hl : (nth w (i + 1)).isFlight) (ha : a = wt_axis (wt_span t d 1)) :
    Holds (wt_hit t d s.toNat a v) fun x => ray a v ≤ nxt w i x (sg s (-(π / 2))) := by
  rw [wt_hit]
  --> ⊢ Holds (if a < 2 then wt_go 128 t d s.toNat 2 a (wt_fly (wt_low (wt_span t d 1) s.toNat 2147483648) a (s.toNat * (wt_D - 1)) v) v else 2) …
  split_ifs with k
  swap; /-> k : ¬a < 2  ⊢ Holds 2 fun x => ray a v ≤ nxt w i x (sg s (-(π / 2))) -/ · exact .of nofun
  --> k : a < 2  ⊢ Holds (wt_go 128 t d s.toNat 2 a … v) …
  replace ha : a = if nth w (i + 1) = axis then 1 else 0 := by
    have F := h.2 1
    --> F : Fit (wt_span t d 1) s.toNat (nth w (i + 1))
    obtain e | ⟨m, e⟩ := isFlight_iff.1 hl <;> simp only [e, Fit, wt_axis, reduceCtorEq, if_true, if_false] at F ha ⊢ <;>
      split at F <;> simp only [neg_axis, neg_quad, Comb.rank] at F <;> split_ifs at ha <;> omega
  refine (h.go hl ha).imp fun x H => ?_
  --> x : ℝ
  --> H : ↑(wt_fly (wt_low (wt_span t d 1) s.toNat 2147483648) a (s.toNat * (wt_D - 1)) v) ≤ 2 ^ 60 * lev (nxt w (i + 1) x (ray a v))
  --> ⊢ ray a v ≤ nxt w i x (sg s (-(π / 2)))
  rw [nxt_eq (lt_length_of_nth fun e => by cases e ▸ hl), (nice_nxt.like _ (abs_sg.trans_le abs_bot) _).le]
  --> ⊢ ray a v ≤ cmap (nth w (i + 1)) (sg s (-(π / 2))) (nxt w (i + 1) x (ray a v))
  refine fly_spec H ?_ (ha ▸ (h.2 1).above hl)
  --> ⊢ ↑(s.toNat * (wt_D - 1)) ≤ 2 ^ 60 * lev (sg s (-(π / 2)))
  cases s
  --> h : Reads t d false.toNat w i
  --> H : ↑(wt_fly (wt_low (wt_span t d 1) false.toNat 2147483648) a (false.toNat * (wt_D - 1)) v) ≤ …
  --> ⊢ ↑(false.toNat * (wt_D - 1)) ≤ 2 ^ 60 * lev (sg false (-(π / 2)))
  · simp [sg, lev]
  --> h : Reads t d true.toNat w i
  --> H : ↑(wt_fly (wt_low (wt_span t d 1) true.toNat 2147483648) a (true.toNat * (wt_D - 1)) v) ≤ …
  --> ⊢ ↑(true.toNat * (wt_D - 1)) ≤ 2 ^ 60 * lev (sg true (-(π / 2)))
  · simpa [sg] using le_top_of_lt (Nat.sub_one_lt (Nat.succ_ne_zero _))

theorem Reads.miss (h : Reads t d n w i) (hl : nth w i = quad m) (s : Bool) :
    Holds (wt_miss t d s.toNat n v) fun x => ray 0 v ≤ sg s (fut w i s x) := by
  refine (h.go (k := 0) (congrArg _ hl) (by simp [hl])).imp fun x H => ?_
  --> x : ℝ
  --> H : ↑(if s.toNat = 0 then wt_quad (1073741824 - wt_low (wt_span t d 0) n 2147483648) 1 0 v else wt_quad 1 (wt_low (wt_span t d 0) n 2147483648 - 1073741824) (wt_D - 1) v) ≤ 2 ^ 60 * lev (nxt w (i + 0) x (ray 0 v))
  --> ⊢ ray 0 v ≤ sg s (fut w i s x)
  have F := (hl ▸ h.2 0 : Fit _ n (quad m)).low
  --> F : 9 < wt_low (wt_span t d 0) n 2147483648 → ↑(wt_low (wt_span t d 0) n 2147483648) ≤ 1073741824 + m
  rw [fut, if_neg fun k => (by cases nth_of_length_lt k ▸ hl), hl]
  --> ⊢ ray 0 v ≤ sg s (thr (quad m) (nxt w i x) s)
  rw [add_zero] at H
  --> H : … ≤ 2 ^ 60 * lev (nxt w i x (ray 0 v))
  cases s
  --> H : ↑(if false.toNat = 0 then … else …) ≤ 2 ^ 60 * lev (nxt w i x (ray 0 v))
  --> ⊢ ray 0 v ≤ sg false (thr (quad m) (nxt w i x) false)
  · obtain ⟨hb, T⟩ := quad_spec (Q := 0) (if_pos rfl ▸ H) (by simp) (-m).toNat 1
    --> hb : |ray 0 v| ≤ π / 4
    --> T : Test (-m).toNat 1 0 (sin (π / 4 + ray 0 v)) (cos (π / 4 + ray 0 v)) (lev (nxt w i x (ray 0 v)))
    have S := sin_nonneg_of_nonneg_of_le_pi (x := π / 4 + ray 0 v) (by linarith only [(abs_le.1 hb).1])
      (by linarith only [(abs_le.1 hb).2, pi_pos])
    --> S : 0 ≤ sin (π / 4 + ray 0 v)
    obtain ⟨T1, T2⟩ := T.resolve_left (S.not_gt ·.2)
    --> T1 : (-m).toNat ≠ 0 → (↑(-m).toNat - 1) * sin (π / 4 + ray 0 v) + 4 / 5 ≤ cos (π / 4 + ray 0 v) + 0
    --> T2 : 1 ≠ 0 ∧ sin (π / 4 + ray 0 v) < 0 + (↑1 - 1) * cos (π / 4 + ray 0 v) ∨ ↑(-m).toNat * sin (π / 4 + ray 0 v) + 4 / 5 ≤ lev (nxt w i x (ray 0 v)) + 0 + ↑1 * cos (π / 4 + ray 0 v)
    replace T2 := T2.resolve_left (by simpa)
    --> T2 : ↑(-m).toNat * sin (π / 4 + ray 0 v) + 4 / 5 ≤ lev (nxt w i x (ray 0 v)) + 0 + ↑1 * cos (π / 4 + ray 0 v)
    refine (nice_nxt.like_th hb m 0).le.2 ?_
    --> ⊢ (if m < 0 then max (missRes m.toNat 0 (ray 0 v) + missRes (-m).toNat (-0) (-ray 0 v)) (missRes (-m).toNat (-nxt w i x (ray 0 v)) (-ray 0 v)) else missRes (-m).toNat (-nxt w i x (ray 0 v)) (-ray 0 v)) ≤ 0
    simp only [missRes_neg]
    --> ⊢ (if m < 0 then max (missRes m.toNat 0 (ray 0 v) + (4 / 5 - lev 0 - cos (π / 4 + ray 0 v) + ↑(-m).toNat * sin (π / 4 + ray 0 v))) (4 / 5 - lev (nxt w i x (ray 0 v)) - cos (π / 4 + ray 0 v) + ↑(-m).toNat * sin (π / 4 + ray 0 v)) else 4 / 5 - lev (nxt w i x (ray 0 v)) - cos (π / 4 + ray 0 v) + ↑(-m).toNat * sin (π / 4 + ray 0 v)) ≤ 0
    push_cast at T2
    --> T2 : ↑(-m).toNat * sin (π / 4 + ray 0 v) + 4 / 5 ≤ lev (nxt w i x (ray 0 v)) + 0 + 1 * cos (π / 4 + ray 0 v)
    split_ifs with k
    --> k : m < 0
    --> ⊢ max (missRes m.toNat 0 (ray 0 v) + (4 / 5 - lev 0 - cos (π / 4 + ray 0 v) + ↑(-m).toNat * sin (π / 4 + ray 0 v))) (4 / 5 - lev (nxt w i x (ray 0 v)) - cos (π / 4 + ray 0 v) + ↑(-m).toNat * sin (π / 4 + ray 0 v)) ≤ 0
    · rw [missRes_eq, Int.toNat_of_nonpos k.le, Nat.cast_zero]
      --> ⊢ max (lev 0 - sin (π / 4 + ray 0 v) + 0 * cos (π / 4 + ray 0 v) + …) … ≤ 0
      exact max_le (by linarith only [T1 (by omega)]) (by linarith only [T2])
    --> k : ¬m < 0
    --> ⊢ 4 / 5 - lev (nxt w i x (ray 0 v)) - cos (π / 4 + ray 0 v) + ↑(-m).toNat * sin (π / 4 + ray 0 v) ≤ 0
    · linarith only [T2]
  --> H : ↑(if true.toNat = 0 then … else …) ≤ 2 ^ 60 * lev (nxt w i x (ray 0 v))
  --> ⊢ ray 0 v ≤ sg true (thr (quad m) (nxt w i x) true)
  obtain ⟨hb, T⟩ := quad_spec (Q := 4 / 5) (show (wt_quad 1 _ _ v : ℝ) ≤ _ from H) (by norm_num [wt_D]) 1 m.toNat
  --> hb : |ray 0 v| ≤ π / 4
  --> T : Test 1 m.toNat (4 / 5) (sin (π / 4 + ray 0 v)) (cos (π / 4 + ray 0 v)) (lev (nxt w i x (ray 0 v)))
  have C := cos_nonneg_of_mem_Icc (x := π / 4 + ray 0 v) (by constructor <;> linarith only [(abs_le.1 hb).1, (abs_le.1 hb).2])
  --> C : 0 ≤ cos (π / 4 + ray 0 v)
  refine le_neg.1 ((nice_nxt.like_th' hb m).ge.2 ?_)
  --> ⊢ 0 ≤ if 0 < m then max (missRes (-m).toNat (-nxt w i x (ray 0 v)) (-ray 0 v) + missRes m.toNat (nxt w i x (ray 0 v)) (ray 0 v)) (missRes m.toNat (nxt w i x (ray 0 v)) (ray 0 v)) else missRes m.toNat (nxt w i x (ray 0 v)) (ray 0 v)
  simp only [missRes_neg]
  --> ⊢ 0 ≤ if 0 < m then max (4 / 5 - lev (nxt w i x (ray 0 v)) - cos (π / 4 + ray 0 v) + ↑(-m).toNat * sin (π / 4 + ray 0 v) + …) … else …
  obtain ⟨k, T⟩ | T := T.elim (fun k => .inl ⟨k.1, lt_add_of_lt_of_nonneg k.2
    (mul_nonneg (sub_nonneg.2 (Nat.one_le_cast.2 k.1.bot_lt)) C)⟩) And.right
  --> k : m.toNat ≠ 0;  T : sin (π / 4 + ray 0 v) < 4 / 5 + (↑m.toNat - 1) * cos (π / 4 + ray 0 v)
  · rw [if_pos (by omega), missRes_eq, Int.toNat_of_nonpos (by omega), Nat.cast_zero]
    --> ⊢ 0 ≤ max (… + 0 * sin (π / 4 + ray 0 v) + (lev (nxt w i x (ray 0 v)) - sin (π / 4 + ray 0 v) + ↑m.toNat * cos (π / 4 + ray 0 v))) (lev (nxt w i x (ray 0 v)) - sin (π / 4 + ray 0 v) + ↑m.toNat * cos (π / 4 + ray 0 v))
    exact le_max_of_le_left (by linarith only [T])
  --> T : ↑1 * sin (π / 4 + ray 0 v) + 4 / 5 ≤ lev (nxt w i x (ray 0 v)) + 4 / 5 + ↑m.toNat * cos (π / 4 + ray 0 v)
  rw [Nat.cast_one] at T
  --> T : 1 * sin (π / 4 + ray 0 v) + 4 / 5 ≤ lev (nxt w i x (ray 0 v)) + 4 / 5 + ↑m.toNat * cos (π / 4 + ray 0 v)
  rw [missRes_eq]
  --> ⊢ 0 ≤ if 0 < m then max (… + (lev (nxt w i x (ray 0 v)) - sin (π / 4 + ray 0 v) + ↑m.toNat * cos (π / 4 + ray 0 v))) (lev (nxt w i x (ray 0 v)) - sin (π / 4 + ray 0 v) + ↑m.toNat * cos (π / 4 + ray 0 v)) else lev (nxt w i x (ray 0 v)) - sin (π / 4 + ray 0 v) + ↑m.toNat * cos (π / 4 + ray 0 v)
  split
  --> h✝ : 0 < m
  --> ⊢ 0 ≤ max (4 / 5 - lev (nxt w i x (ray 0 v)) - cos (π / 4 + ray 0 v) + ↑(-m).toNat * sin (π / 4 + ray 0 v) + (lev (nxt w i x (ray 0 v)) - sin (π / 4 + ray 0 v) + ↑m.toNat * cos (π / 4 + ray 0 v))) (lev (nxt w i x (ray 0 v)) - sin (π / 4 + ray 0 v) + ↑m.toNat * cos (π / 4 + ray 0 v))
  exacts [le_max_of_le_right (by linarith only [T]), by linarith only [T]]

end L.Wit
end
end

section -- L.Wit.Main
/-! # The leaves of the tree have the types that they claim. -/

set_option autoImplicit false
set_option maxHeartbeats 100000

noncomputable section
namespace L.Wit
open Real Geo Letter Numerics Comb

def Mark (ρ : ℕ) (l : Letter) : Prop := ρ = 0 ∧ (∃ m, l = quad m) ∨ (ρ = 1 ∨ ρ = 2) ∧ l = turn (ρ - 4)

variable {a b d f i j t v x ρ : ℕ} {l : Letter} {P : ℝ → Prop} {w : Word}

theorem Reads.neg (h : Reads t d 0 w i) : Reads t d 1 (negW w) i := ⟨h.1.neg, fun k => by simpa [Fit] using h.2 k⟩

theorem Holds.neg (h : Holds a P) : Holds a (P <| -·) := ⟨fun e _ => h.1 e _, fun e => neg_surjective.exists.1 (h.2 e)⟩

theorem Reads.side {d : Bool} (h : Reads t d.toNat 0 w i) (hm : Mark ρ (nth w i)) (s : Bool) :
    Holds (wt_side t d.toNat s.toNat ρ v) fun x => ray (if ρ = 0 then 0 else wt_axis (wt_span t d.toNat 1)) v +
      sg s (ρ * π / 8) ≤ sg s (fut w i (d && (nth w i).isFlight) x) := by
  obtain ⟨rfl, m, e⟩ | ⟨k, e⟩ := hm
  --> m : ℤ;  e : nth w i = quad m
  --> ⊢ Holds (wt_side t d.toNat s.toNat 0 v) fun x => ray (if 0 = 0 then 0 else wt_axis (wt_span t d.toNat 1)) v + sg s (↑0 * π / 8) ≤ …
  · simp only [Nat.cast_zero, zero_mul, zero_div, sg_zero, add_zero, e]
    --> ⊢ Holds (wt_side t d.toNat s.toNat 0 v) fun x => ray (if True then 0 else wt_axis (wt_span t d.toNat 1)) v ≤ sg s (fut w i (d && (quad m).isFlight) x)
    have e' := nth_negW.trans (congrArg (-·) e)
    --> e' : nth (negW w) i = -quad m
    cases d <;> cases s
    --> h : Reads t false.toNat 0 w i
    --> ⊢ Holds (wt_side t false.toNat false.toNat 0 v) fun x => ray (if True then 0 else wt_axis (wt_span t false.toNat 1)) v ≤ sg false (fut w i (false && (quad m).isFlight) x)
    exacts [h.miss e _, (h.neg.miss e' true).neg.imp fun _ k => k.trans_eq (congrArg _ (fut_neg (d := false))),
      (h.neg.miss e' false).neg.imp fun _ k => k.trans_eq (fut_neg (d := true)), h.miss e _]
  --> k : ρ = 1 ∨ ρ = 2;  e : nth w i = turn (↑ρ - 4)
  obtain _ | i := i
  --> h : Reads t d.toNat 0 w 0;  e : nth w 0 = turn (↑ρ - 4)
  --> ⊢ Holds (wt_side t d.toNat s.toNat ρ v) fun x => … ≤ sg s (fut w 0 (d && (nth w 0).isFlight) x)
  · cases e
  --> h : Reads t d.toNat 0 w (i + 1);  e : nth w (i + 1) = turn (↑ρ - 4)
  --> ⊢ Holds (wt_side t d.toNat s.toNat ρ v) fun x => … ≤ sg s (fut w (i + 1) (d && (nth w (i + 1)).isFlight) x)
  have hi := lt_length_of_nth (e.trans_ne nofun)
  --> hi : i < List.length w
  have even := (h.1.shape.isFlight_iff i.succ_pos hi).not.1 (by rw [e]; /-> ⊢ ¬(turn (↑ρ - 4)).isFlight = true -/ nofun)
  --> even : ¬(i.succ + 0) % 2 = 1
  have hl := have := h.1.odd; h.1.shape.isFlight (i + 1 + 1)
  --> hl : (nth w (i + 1 + 1)).isFlight = true
  simp only [wt_side, fut, if_neg (Nat.not_lt.2 hi), e, isFlight, Bool.and_false, thr, th, if_neg (show ρ ≠ 0 by omega)]
  --> ⊢ Holds (wt_hit t d.toNat s.toNat (wt_axis (wt_span t d.toNat 1)) v) fun x => ray (wt_axis (wt_span t d.toNat 1)) v + sg s (↑ρ * π / 8) ≤ sg s (nxt w (i + 1) x (-(π / 2)) + (↑(↑ρ - 4) * π / 8 + π / 2))
  cases s
  --> ⊢ Holds (wt_hit t d.toNat false.toNat (wt_axis (wt_span t d.toNat 1)) v) fun x => … + sg false (↑ρ * π / 8) ≤ sg false …
  · refine (h.hit (s := false) hl rfl).imp fun x k => ?_
    --> x : ℝ;  k : ray (wt_axis (wt_span t d.toNat 1)) v ≤ nxt w (i + 1) x (sg false (-(π / 2)))
    --> ⊢ ray (wt_axis (wt_span t d.toNat 1)) v + sg false (↑ρ * π / 8) ≤ sg false (nxt w (i + 1) x (-(π / 2)) + (↑(↑ρ - 4) * π / 8 + π / 2))
    push_cast [sg, cond] at k ⊢
    --> k : ray (wt_axis (wt_span t d.toNat 1)) v ≤ nxt w (i + 1) x (-(π / 2))
    --> ⊢ ray (wt_axis (wt_span t d.toNat 1)) v + ↑ρ * π / 8 ≤ nxt w (i + 1) x (-(π / 2)) + ((↑ρ - 4) * π / 8 + π / 2)
    linarith only [k]
  --> ⊢ Holds (wt_hit t d.toNat true.toNat (wt_axis (wt_span t d.toNat 1)) v) fun x => … + sg true (↑ρ * π / 8) ≤ sg true …
  · refine (h.neg.hit (s := true) (by simpa) rfl).neg.imp fun x k => ?_
    --> x : ℝ;  k : ray (wt_axis (wt_span t d.toNat 1)) v ≤ nxt (negW w) (i + 1) (-x) (sg true (-(π / 2)))
    --> ⊢ ray (wt_axis (wt_span t d.toNat 1)) v + sg true (↑ρ * π / 8) ≤ sg true (nxt w (i + 1) x (-(π / 2)) + (↑(↑ρ - 4) * π / 8 + π / 2))
    push_cast [sg, cond, nxt, ← negW_drop, aim_neg, ng_neg] at k ⊢
    --> k : ray (wt_axis (wt_span t d.toNat 1)) v ≤ -aim x (List.drop (i + 1) w) (-(π / 2))
    --> ⊢ … + -(↑ρ * π / 8) ≤ -(aim x (List.drop (i + 1) w) (-(π / 2)) + ((↑ρ - 4) * π / 8 + π / 2))
    linarith only [k]

theorem find_spec {s T e : ℕ} (h : wt_find f t s ρ a b T v e = 1) : ∃ v, wt_side t 0 s ρ v ≤ b ∧ wt_side t 1 s ρ (T - v) ≤ a := by
  induction f using Nat.strong_induction_on generalizing v e with | _ f ih
  --> ih : ∀ m < f, ∀ {v e : ℕ}, wt_find m t s ρ a b T v e = 1 → ∃ v, wt_side t 0 s ρ v ≤ b ∧ wt_side t 1 s ρ (T - v) ≤ a
  rw [wt_find] at h
  --> h : (if (if b < wt_side t 0 s ρ v then 0 else if a < wt_side t 1 s ρ (T - v) then 2 else 1) = 1 then 1 else if f = 0 then 0 else wt_find (f - 1) t s ρ a b T (v + (if b < wt_side t 0 s ρ v then 0 else if a < wt_side t 1 s ρ (T - v) then 2 else 1) * e - e) (e / 2)) = 1
  obtain ⟨h, -⟩ | ⟨-, h⟩ := ite_eq_iff.1 h
  --> h : (if b < wt_side t 0 s ρ v then 0 else if a < wt_side t 1 s ρ (T - v) then 2 else 1) = 1
  · exact ⟨v, by clear * - h; /-> ⊢ wt_side t 0 s ρ v ≤ b ∧ wt_side t 1 s ρ (T - v) ≤ a -/ split_ifs at h <;> omega⟩
  --> h : (if f = 0 then 0 else …) = 1
  · exact (ite_eq_iff.1 h).elim nofun fun k => ih _ (Nat.sub_one_lt k.1) k.2

theorem Holds.out (h : Holds b P) (hb : b ≤ a) (ha : a ≤ 1) : ∃ x, ∀ y, P (if a = 0 then y else x) :=
  (h.2 (hb.trans ha)).imp fun _ k _ => by split; /-> h✝ : a = 0  ⊢ P x✝ -/ exacts [h.1 (by omega) _, k]

theorem rank_le (l : Letter) : rank l ≤ 2147483648 := by cases l <;> simp only [rank] <;> (try split) <;> omega

theorem reads (h : Match t w i) : Reads t 0 0 w i ∧ Reads t 1 0 w.reverse (w.length + 1 - i) := by
  obtain ⟨-, hw, -, hi, s, rfl, -, H⟩ := h
  --> hw : IsWord w;  s : ℕ;  hi : s + tr_mark t ≤ List.length w
  --> H : ∀ j ≤ tr_len t + 1, Has (tr_at t j) (nth w (s + j))
  --> ⊢ Reads t 0 0 w (s + tr_mark t) ∧ Reads t 1 0 (List.reverse w) (List.length w + 1 - (s + tr_mark t))
  have Z l : Fit 4294967295 0 l := ⟨Nat.zero_le _, (rank_le l).trans (by decide)⟩
  refine ⟨⟨hw, fun k => ?_⟩, hw.reverse, fun k => ?_⟩ <;> simp only [wt_span, one_ne_zero, if_true, if_false, false_or] <;>
    split_ifs with e
  --> k : ℕ;  e : tr_mark t + k ≤ tr_len t + 1 ∧ (True ∨ k ≤ tr_mark t)
  --> ⊢ Fit (bk_span (tr_at t (tr_mark t + k))) 0 (nth w (s + tr_mark t + k))
  · exact (add_assoc s ..).symm ▸ H _ e.1
  --> k : ℕ;  e : ¬(tr_mark t + k ≤ tr_len t + 1 ∧ (True ∨ k ≤ tr_mark t))
  --> ⊢ Fit 4294967295 0 (nth w (s + tr_mark t + k))
  · exact Z _
  --> k : ℕ;  e : tr_mark t - k ≤ tr_len t + 1 ∧ k ≤ tr_mark t
  --> ⊢ Fit (bk_span (tr_at t (tr_mark t - k))) 0 (nth (List.reverse w) (List.length w + 1 - (s + tr_mark t) + k))
  · rw [nth_reverse (j := s + (tr_mark t - k)) (by omega)]; /-> ⊢ Fit (bk_span (tr_at t (tr_mark t - k))) 0 (nth w (s + (tr_mark t - k))) -/ exact H _ e.1
  --> k : ℕ;  e : ¬(tr_mark t - k ≤ tr_len t + 1 ∧ k ≤ tr_mark t)
  --> ⊢ Fit 4294967295 0 (nth (List.reverse w) (List.length w + 1 - (s + tr_mark t) + k))
  · exact Z _

theorem sign_spec (h : Match t w i) (hm : Mark ρ (nth w i)) (s : Bool) (e : wt_sign t s.toNat ρ a b = 1)
    (H : a ≤ 1 ∧ b ≤ 1 := by decide) :
    ∃ y x, ∀ y' x', 0 < sg s (gap w i (nth w i).isFlight (if a = 0 then y' else y) (if b = 0 then x' else x)) := by
  obtain ⟨v, h1, h2⟩ := find_spec e
  --> v : ℕ;  h1 : wt_side t 0 s.toNat ρ v ≤ b
  --> h2 : wt_side t 1 s.toNat ρ ((if ρ = 0 then 2 else 2 + wt_axis (wt_span t 0 1) + wt_axis (wt_span t 1 1) + 2 * s.toNat * ρ - ρ) * (wt_P + 1) + 1 - v) ≤ a
  have E := nth_reverse (Nat.sub_add_cancel h.le.step)
  --> E : nth (List.reverse w) (List.length w + 1 - i) = nth w i
  obtain ⟨x, X⟩ := ((reads h).1.side (d := false) hm s).out h1 H.2
  --> x : ℝ
  --> X : ∀ (y : ℝ), ray (if ρ = 0 then 0 else wt_axis (wt_span t false.toNat 1)) v + sg s (↑ρ * π / 8) ≤ sg s (fut w i (false && (nth w i).isFlight) (if b = 0 then y else x))
  obtain ⟨y, Y⟩ := ((reads h).2.side (d := true) (E ▸ hm) s).out h2 H.1
  --> y : ℝ
  --> Y : ∀ (y_1 : ℝ), ray (if ρ = 0 then 0 else wt_axis (wt_span t true.toNat 1)) ((if ρ = 0 then 2 else 2 + wt_axis (wt_span t 0 1) + wt_axis (wt_span t 1 1) + 2 * s.toNat * ρ - ρ) * (wt_P + 1) + 1 - v) + sg s (↑ρ * π / 8) ≤ sg s (fut (List.reverse w) (List.length w + 1 - i) (true && (nth (List.reverse w) (List.length w + 1 - i)).isFlight) (if a = 0 then y_1 else y))
  refine ⟨y, x, fun y' x' => lt_of_lt_of_eq (lt_of_lt_of_le ?_ (add_le_add (Y y') (X x'))) ?_⟩
  swap; /-> y' x' : ℝ  ⊢ sg s (fut (List.reverse w) (List.length w + 1 - i) (true && (nth (List.reverse w) (List.length w + 1 - i)).isFlight) (if a = 0 then y' else y)) + sg s (fut w i (false && (nth w i).isFlight) (if b = 0 then x' else x)) = … -/ · rw [gap, Bool.xor_self, E]; cases s; exacts [rfl, (neg_add ..).symm]
  --> y' x' : ℝ
  --> ⊢ 0 < ray (if ρ = 0 then 0 else wt_axis (wt_span t true.toNat 1)) ((if ρ = 0 then 2 else 2 + wt_axis (wt_span t 0 1) + wt_axis (wt_span t 1 1) + 2 * s.toNat * ρ - ρ) * (wt_P + 1) + 1 - v) + sg s (↑ρ * π / 8) + (ray (if ρ = 0 then 0 else wt_axis (wt_span t false.toNat 1)) v + sg s (↑ρ * π / 8))
  have key {n : ℕ} {c : ℝ} (h : c ≤ n) := mul_le_mul h P_bounds.2 (by positivity) n.cast_nonneg
  --> key : ∀ {n : ℕ} {c : ℝ}, c ≤ ↑n → c * (2 ^ 58 * π) ≤ ↑n * (↑wt_P + 1)
  grw [ray, ray, ← cast_sub_ge]
  --> ⊢ 0 < (↑(… + 1) - ↑v) / 2 ^ 60 - (1 + ↑(if ρ = 0 then 0 else wt_axis (wt_span t true.toNat 1))) * π / 4 + sg s (↑ρ * π / 8) + (↑v / 2 ^ 60 - (1 + ↑…) * π / 4 + sg s (↑ρ * π / 8))
  split_ifs with k
  --> k : ρ = 0
  --> ⊢ 0 < (↑(2 * (wt_P + 1) + 1) - ↑v) / 2 ^ 60 - (1 + ↑0) * π / 4 + sg s (↑ρ * π / 8) + (↑v / 2 ^ 60 - (1 + ↑0) * π / 4 + sg s (↑ρ * π / 8))
  · push_cast [k, zero_mul, zero_div, sg_zero]; /-> ⊢ 0 < (2 * (↑wt_P + 1) + 1 - ↑v) / 2 ^ 60 - (1 + 0) * π / 4 + 0 + (↑v / 2 ^ 60 - (1 + 0) * π / 4 + 0) -/ linarith only [P_bounds.2]
  --> k : ¬ρ = 0
  --> ⊢ 0 < (↑((… - ρ) * (wt_P + 1) + 1) - ↑v) / 2 ^ 60 - (1 + ↑(wt_axis (wt_span t true.toNat 1))) * π / 4 + sg s (↑ρ * π / 8) + (↑v / 2 ^ 60 - (1 + ↑(wt_axis (wt_span t false.toNat 1))) * π / 4 + sg s (↑ρ * π / 8))
  · push_cast
    --> ⊢ 0 < (↑… * (↑wt_P + 1) + 1 - ↑v) / 2 ^ 60 - … + sg s (↑ρ * π / 8) + …
    grw [← key (cast_sub_ge ..)]
    --> ⊢ 0 < ((↑(… + 2 * s.toNat * ρ) - ↑ρ) * (2 ^ 58 * π) + 1 - ↑v) / 2 ^ 60 - … + sg s (↑ρ * π / 8) + …
    cases s <;> push_cast [sg, cond, Bool.toNat] <;> linarith only

theorem free (h : Reads t d 0 w i) (hm : Mark 2 (nth w i)) (e : wt_axis (wt_span t d 1) = 0) : Sure w i false := by
  have T := (hm.resolve_left nofun).2
  --> T : nth w i = turn (↑2 - 4)
  obtain ⟨j, hj⟩ := Nat.le.dest (not_lt.1 fun k => by cases nth_of_length_lt k ▸ T : i ≤ w.length)
  --> j : ℕ;  hj : i + j = List.length w
  rw [← sure_reverse (j := j + 1) (by omega), T]
  --> ⊢ Sure (List.reverse w) (j + 1) (false ^^ (turn (↑2 - 4)).isFlight)
  refine h.1.reverse.sure_free ((nth_reverse (by omega)).trans T) (.inr ⟨rfl, fun k => ?_⟩)
  --> k : nth (List.reverse w) j = axis  ⊢ False
  have F : rank (nth w (i + 1)) ≤ _ := (h.2 1).2
  --> F : rank (nth w (i + 1)) ≤ wt_span t d 1 % 4294967296
  rw [← nth_reverse (i := j) (by omega), k, rank] at F
  --> F : 2147483648 ≤ wt_span t d 1 % 4294967296
  rw [wt_axis, if_neg F.not_gt] at e
  --> e : (if wt_span t d 1 / 4294967296 = 2147483648 then 1 else 2) = 0
  split at e <;> cases e

theorem leaf_spec {k : ℕ} (h : Match t w i) (e : wt_leaf t k = 1) : k = 1 ∧ Sure w i (nth w i).isFlight ∨ ∃ ρ, Mark ρ (nth w i) ∧
    (k = 7 ∨ wt_sign t 0 ρ (if k = 3 then 1 else 0) (if k = 4 then 1 else 0) = 1) ∧
    (k = 1 ∨ wt_sign t 1 ρ (if k = 3 then 1 else 0) (if k = 4 then 1 else 0) = 1) := by
  replace e := ((ite_eq_iff.1 e).resolve_right nofun).1
  obtain ⟨R, R'⟩ := reads h
  --> R : Reads t 0 0 w i;  R' : Reads t 1 0 (List.reverse w) (List.length w + 1 - i)
  have F : _ ≤ rank (nth w i) ∧ rank (nth w i) ≤ _ := R.2 0
  --> F : wt_span t 0 0 / 4294967296 ≤ rank (nth w i) ∧ rank (nth w i) ≤ wt_span t 0 0 % 4294967296
  generalize wt_span t 0 0 = x at e F
  --> x : ℕ;  F : x / 4294967296 ≤ rank (nth w i) ∧ rank (nth w i) ≤ x % 4294967296
  generalize hρ : (if x = 4294967297 then 1 else _) = ρ at e
  --> ρ : ℕ;  hρ : (if x = 4294967297 then 1 else if x = 8589934594 then 2 else 0) = ρ
  --> e : k = 1 ∧ ρ = 2 ∧ (wt_axis (wt_span t 0 1) = 0 ∨ wt_axis (wt_span t 1 1) = 0) ∨ (ρ ≠ 0 ∨ 8 < x / 4294967296 ∧ wt_axis x = 0) ∧ (k = 7 ∨ wt_sign t 0 ρ (if k = 3 then 1 else 0) (if k = 4 then 1 else 0) = 1) ∧ (k = 1 ∨ wt_sign t 1 ρ (if k = 3 then 1 else 0) (if k = 4 then 1 else 0) = 1)
  have M (k : ρ ≠ 0 ∨ 8 < x / 4294967296 ∧ wt_axis x = 0) : Mark ρ (nth w i) := by
    have : (ρ = 1 ∨ ρ = 2) ∧ x = 4294967297 * ρ ∨ ρ = 0 ∧ 8 < x / 4294967296 ∧ x % 4294967296 < 2147483648 := by
      have : wt_axis x = 0 → x % 4294967296 < 2147483648 := by unfold wt_axis; /-> ⊢ (if x % 4294967296 < 2147483648 then 0 else if x / 4294967296 = 2147483648 then 1 else 2) = 0 → x % 4294967296 < 2147483648 -/ split_ifs with k <;> simp [k]
      split_ifs at hρ <;> omega
    clear * - this F
    generalize nth w i = l at F
    --> l : Letter;  F : x / 4294967296 ≤ rank l ∧ rank l ≤ x % 4294967296  ⊢ Mark ρ l
    cases l <;> simp only [rank] at F <;> simp [Mark] <;> (try split at F) <;> omega
  refine e.imp (fun ⟨k, e, H⟩ => ⟨k, ?_⟩) fun k => ⟨ρ, M k.1, k.2⟩
  --> e✝ : k✝ = 1 ∧ ρ = 2 ∧ (wt_axis (wt_span t 0 1) = 0 ∨ wt_axis (wt_span t 1 1) = 0) ∨ (ρ ≠ 0 ∨ 8 < x / 4294967296 ∧ wt_axis x = 0) ∧ (k✝ = 7 ∨ wt_sign t 0 ρ (if k✝ = 3 then 1 else 0) (if k✝ = 4 then 1 else 0) = 1) ∧ (k✝ = 1 ∨ wt_sign t 1 ρ (if k✝ = 3 then 1 else 0) (if k✝ = 4 then 1 else 0) = 1)
  --> x✝ : k✝ = 1 ∧ ρ = 2 ∧ (wt_axis (wt_span t 0 1) = 0 ∨ wt_axis (wt_span t 1 1) = 0);  k : k✝ = 1
  --> e : ρ = 2;  H : wt_axis (wt_span t 0 1) = 0 ∨ wt_axis (wt_span t 1 1) = 0
  --> ⊢ Sure w i (nth w i).isFlight
  subst e
  --> hρ : (if x = 4294967297 then 1 else if x = 8589934594 then 2 else 0) = 2
  --> e : k✝ = 1 ∧ 2 = 2 ∧ (wt_axis (wt_span t 0 1) = 0 ∨ wt_axis (wt_span t 1 1) = 0) ∨ (2 ≠ 0 ∨ 8 < x / 4294967296 ∧ wt_axis x = 0) ∧ (k✝ = 7 ∨ wt_sign t 0 2 (if k✝ = 3 then 1 else 0) (if k✝ = 4 then 1 else 0) = 1) ∧ (k✝ = 1 ∨ wt_sign t 1 2 (if k✝ = 3 then 1 else 0) (if k✝ = 4 then 1 else 0) = 1)
  --> M : 2 ≠ 0 ∨ 8 < x / 4294967296 ∧ wt_axis x = 0 → Mark 2 (nth w i)
  --> x✝ : k✝ = 1 ∧ 2 = 2 ∧ (wt_axis (wt_span t 0 1) = 0 ∨ wt_axis (wt_span t 1 1) = 0)
  replace M := M (.inl two_ne_zero)
  --> M : Mark 2 (nth w i)
  have E : (nth w i).isFlight = false := congrArg _ (M.resolve_left nofun).2
  refine H.elim (E.symm ▸ free R M ·) fun H => ?_
  --> H : wt_axis (wt_span t 1 1) = 0
  rw [← sure_reverse (Nat.add_sub_cancel' h.le.step), Bool.xor_self]
  --> ⊢ Sure (List.reverse w) (List.length w + 1 - i) false
  exact free R' (nth_reverse (Nat.sub_add_cancel h.le.step) ▸ M) H

theorem witOK (F : WitNum_facts) : WitOK := by
  have K {t w i k} (h : Match t w i) (e : tr_kind t = k) (n : ¬(k % 3 ≠ 1 ∧ k ≠ 3)) :=
    leaf_spec (k := k) h ((e ▸ F.1 t h.lt :).resolve_left n)
  --> K : ∀ {t : ℕ} {w : Word} {i k : ℕ}, Match t w i → tr_kind t = k → ¬(k % 3 ≠ 1 ∧ k ≠ 3) → k = 1 ∧ Sure w i (nth w i).isFlight ∨ ∃ ρ, Mark ρ (nth w i) ∧ (k = 7 ∨ wt_sign t 0 ρ (if k = 3 then 1 else 0) (if k = 4 then 1 else 0) = 1) ∧ (k = 1 ∨ wt_sign t 1 ρ (if k = 3 then 1 else 0) (if k = 4 then 1 else 0) = 1)
  constructor <;> intro t w i h e <;> obtain ⟨k, H⟩ | ⟨ρ, M, h1, h2⟩ := K h e (by decide)
  --> t : ℕ;  w : Word;  i : ℕ;  h : Match t w i;  e : tr_kind t = 1;  k : 1 = 1
  --> H : Sure w i (nth w i).isFlight  ⊢ Sure w i (nth w i).isFlight
  any_goals cases k
  · exact H
  --> t : ℕ;  w : Word;  i : ℕ;  h : Match t w i;  e : tr_kind t = 1;  ρ : ℕ;  M : Mark ρ (nth w i)
  --> h1 : 1 = 7 ∨ wt_sign t 0 ρ (if 1 = 3 then 1 else 0) (if 1 = 4 then 1 else 0) = 1
  --> h2 : 1 = 1 ∨ wt_sign t 1 ρ (if 1 = 3 then 1 else 0) (if 1 = 4 then 1 else 0) = 1
  --> ⊢ Sure w i (nth w i).isFlight
  · obtain ⟨_, _, H⟩ := sign_spec h M false (h1.resolve_left nofun)
    --> w✝¹ w✝ : ℝ
    --> H : ∀ (y' x' : ℝ), 0 < sg false (gap w i (nth w i).isFlight (if (if 1 = 3 then 1 else 0) = 0 then y' else w✝¹) (if (if 1 = 4 then 1 else 0) = 0 then x' else w✝))
    exact ⟨H⟩
  --> t : ℕ;  w : Word;  i : ℕ;  h : Match t w i;  e : tr_kind t = 7;  ρ : ℕ;  M : Mark ρ (nth w i)
  --> h1 : 7 = 7 ∨ wt_sign t 0 ρ (if 7 = 3 then 1 else 0) (if 7 = 4 then 1 else 0) = 1
  --> h2 : 7 = 1 ∨ wt_sign t 1 ρ (if 7 = 3 then 1 else 0) (if 7 = 4 then 1 else 0) = 1
  --> ⊢ Never w i (nth w i).isFlight
  · obtain ⟨_, _, H⟩ := sign_spec h M true (h2.resolve_left nofun)
    --> w✝¹ w✝ : ℝ
    --> H : ∀ (y' x' : ℝ), 0 < sg true (gap w i (nth w i).isFlight (if (if 7 = 3 then 1 else 0) = 0 then y' else w✝¹) (if (if 7 = 4 then 1 else 0) = 0 then x' else w✝))
    exact ⟨(neg_pos.1 <| H · ·)⟩
  --> t : ℕ;  w : Word;  i : ℕ;  h : Match t w i;  e : tr_kind t = 3;  ρ : ℕ;  M : Mark ρ (nth w i)
  --> h1 : 3 = 7 ∨ wt_sign t 0 ρ (if 3 = 3 then 1 else 0) (if 3 = 4 then 1 else 0) = 1
  --> h2 : 3 = 1 ∨ wt_sign t 1 ρ (if 3 = 3 then 1 else 0) (if 3 = 4 then 1 else 0) = 1
  --> ⊢ EL w i (nth w i).isFlight
  all_goals
    obtain ⟨y, x, h1⟩ := sign_spec h M false (h1.resolve_left nofun)
    obtain ⟨y', x', h2⟩ := sign_spec h M true (h2.resolve_left nofun)
  --> y x : ℝ
  --> h1 : ∀ (y' x' : ℝ), 0 < sg false (gap w i (nth w i).isFlight (if (if 3 = 3 then 1 else 0) = 0 then y' else y) (if (if 3 = 4 then 1 else 0) = 0 then x' else x))
  --> y' x' : ℝ
  --> h2 : ∀ (y'_1 x'_1 : ℝ), 0 < sg true (gap w i (nth w i).isFlight (if (if 3 = 3 then 1 else 0) = 0 then y'_1 else y') (if (if 3 = 4 then 1 else 0) = 0 then x'_1 else x'))
  · exact ⟨h.pos, y', y, fun x => ⟨neg_pos.1 (h2 0 x), h1 0 x⟩⟩
  --> e : tr_kind t = 4;  h1✝ : 4 = 7 ∨ wt_sign t 0 ρ (if 4 = 3 then 1 else 0) (if 4 = 4 then 1 else 0) = 1
  --> h2✝ : 4 = 1 ∨ wt_sign t 1 ρ (if 4 = 3 then 1 else 0) (if 4 = 4 then 1 else 0) = 1;  y x : ℝ
  --> h1 : ∀ (y' x' : ℝ), 0 < sg false (gap w i (nth w i).isFlight (if (if 4 = 3 then 1 else 0) = 0 then y' else y) (if (if 4 = 4 then 1 else 0) = 0 then x' else x))
  --> y' x' : ℝ
  --> h2 : ∀ (y'_1 x'_1 : ℝ), 0 < sg true (gap w i (nth w i).isFlight (if (if 4 = 3 then 1 else 0) = 0 then y'_1 else y') (if (if 4 = 4 then 1 else 0) = 0 then x'_1 else x'))
  --> ⊢ EL (List.reverse w) (List.length w + 1 - i) false
  · refine ⟨Nat.sub_pos_of_lt (Nat.lt_succ_of_le h.le), x', x, fun y => ?_⟩
    --> h1 : ∀ (y' x' : ℝ), 0 < sg false (gap w i (nth w i).isFlight (if (if 4 = 3 then 1 else 0) = 0 then y' else y✝) …)
    --> ⊢ gap (List.reverse w) (List.length w + 1 - i) false x' y < 0 ∧ 0 < gap (List.reverse w) (List.length w + 1 - i) false x y
    simp only [gap_reverse' (Nat.add_sub_cancel' h.le.step), Bool.false_xor]
    --> ⊢ gap w i (nth w i).isFlight y x' < 0 ∧ 0 < gap w i (nth w i).isFlight y x
    exact ⟨neg_pos.1 (h2 y 0), h1 y 0⟩

end L.Wit
end
end

section -- L.Top.Main
/-! # The bounds. tools/make.py sets the side and the bound in ClaimNum.py, and appends `main`. -/

namespace L.Top
open Numerics Finset

theorem claim (F : Facts) : ct_sgn * ∑' w, trueVal w ≤ tp_claim := by
  obtain ⟨C, -, V⟩ := Comb.verified F.BlockNum F.WalkNum F.VerifyNum
  --> C : CertOK;  V : Comb.WitOK → Comb.CutsOK ∧ Comb.T2
  obtain ⟨K, T⟩ := V (Wit.witOK F.WitNum)
  --> K : Comb.CutsOK;  T : Comb.T2
  have Z := F.ZNum
  --> Z : ZNum_facts
  have G := F.GaussNum
  --> G : GaussNum_facts
  have : Resid.Known := ⟨C, K, Z, G, F.RsLightNum⟩
  have R : Eval.Ready := ⟨F.RuleNum, F.MassNum, Grid.gridOO Z G, Grid.gridCO Z G, Grid.gridCC Z G⟩
  have pos : 0 < tp_lam := Real.exp_pos _
  have D := Fine.bet_spec F.FineNum pos.le tp_log
  --> D : Fine.Bet (fun x => fs_bet x tp_lam tp_log) (tp_lam * (ct_sgn * ∑' (w : Word), {w | Comb.Dropped w}.indicator trueVal w))
  rw [T summable_trueVal (Resid.converges F.RsEstNum), ← mul_le_mul_iff_right₀ pos]
  --> ⊢ tp_lam * (ct_sgn * (cert.total + ccSum + ∑' (w : Word), {w | Comb.Dropped w}.indicator trueVal w)) ≤ tp_lam * tp_claim
  generalize (∑' w : Word, _ : ℝ) = x at D
  --> x : ℝ;  D : Fine.Bet (fun x => fs_bet x tp_lam tp_log) (tp_lam * (ct_sgn * x))
  --> ⊢ tp_lam * (ct_sgn * (cert.total + ccSum + x)) ≤ tp_lam * tp_claim
  have B (i : ℕ) : Fine.Bet (tp_bet · i) (if i = 0 then _ else if i = 1 then _ else _) :=
    .ite (fun a => (R.bet C Z K).mono (if_pos a).le) fun a => .mono (.ite (fun b => D.mono (if_pos b).le)
      fun b => (Resid.bet F.RsEstNum F.RsJobNum _).mono (if_neg b).le) (if_neg a).le
  --> B : ∀ (i : ℕ), Fine.Bet (fun x => tp_bet x i) (if i = 0 then tp_lam * ct_sgn * (cert.Q z_coef + ccSum) else if i = 1 then tp_lam * (ct_sgn * x) else tp_lam * |cert.total - cert.Q z_coef|)
  have P := Fine.Bet.prod (n := 3) fun i _ => B i
  --> P : Fine.Bet (fun d => ∏ i ∈ range 3, tp_bet (Chance.part d i) i) (∑ i ∈ range 3, if i = 0 then tp_lam * ct_sgn * (cert.Q z_coef + ccSum) else if i = 1 then tp_lam * (ct_sgn * x) else tp_lam * |cert.total - cert.Q z_coef|)
  have h := le_of_wins P.meas P.nonneg P.le F.TopNum.1
  --> h : (∑ i ∈ range 3, if i = 0 then tp_lam * ct_sgn * (cert.Q z_coef + ccSum) else if i = 1 then tp_lam * (ct_sgn * x) else tp_lam * |cert.total - cert.Q z_coef|) ≤ tp_lam * tp_claim
  have e : ct_sgn * (cert.total - cert.Q z_coef) ≤ |cert.total - cert.Q z_coef| := by
    unfold ct_sgn; /-> ⊢ (if ct_side = 0 then -1 else 1) * (cert.total - cert.Q z_coef) ≤ |cert.total - cert.Q z_coef| -/ split <;> simp only [neg_one_mul, one_mul, neg_le_abs, le_abs_self]
  simp only [sum_range_succ, sum_range_zero, Nat.reduceEqDiff, if_true, if_false] at h
  --> h : 0 + … + tp_lam * (ct_sgn * x) + … ≤ tp_lam * tp_claim
  linear_combination h + tp_lam * e

theorem bounds (F : Facts) : (tp_side = 0 → Upper tp_bound) ∧ (tp_side = 1 → Lower tp_bound) :=
  of_claim F.OneNum F.ClaimNum (claim F)

end L.Top
end
```
